# Elastic compliance of an anharmonic surface: bounds proved in Lean

## Problem

Each site (i, j) of the square {0, …, L}² carries a real height φ. The boundary is free, and the height differences have density proportional to exp(−Σ V(φ(x) − φ(y))), summed over the bonds, where V(t) = t²/2 + t⁴/4. The total tilt is T = Σ over j of (φ(L, j) − φ(0, j)). The number is the compliance, or inverse stiffness, of the surface: the limit superior of E[T²] / L². Without the quartic term it would be 1.

## Result

The exact value is between 0.56634197991 and 0.56634201821. The gap is 6.8e-8 of its size. This result is probabilistic: some of the numerical facts use random numbers, and the proof shows that the chance of a false bound passing is at most 10⁻⁹.

## The claim in Lean 4

```lean
import Mathlib

namespace Problem

noncomputable section

abbrev Heights (L : ℕ) := Fin (L + 1) × Fin (L + 1) → ℝ

def V (t : ℝ) : ℝ := t ^ 2 / 2 + t ^ 4 / 4

def energy {L : ℕ} (φ : Heights L) : ℝ :=
  ∑ i : Fin L, ∑ j : Fin (L + 1),
    (V (φ (i.succ, j) - φ (i.castSucc, j)) + V (φ (j, i.succ) - φ (j, i.castSucc)))

/-- The term in `φ (0, 0)` makes the weight integrable, and doesn't change the law of the height
differences. -/
def weight {L : ℕ} (φ : Heights L) : ℝ := Real.exp (-energy φ - φ (0, 0) ^ 2 / 2)

def tilt {L : ℕ} (φ : Heights L) : ℝ := ∑ j : Fin (L + 1), (φ (Fin.last L, j) - φ (0, j))

def tiltVariance (L : ℕ) : ℝ :=
  (∫ φ : Heights L, tilt φ ^ 2 * weight φ) / ∫ φ : Heights L, weight φ

end

end Problem

noncomputable def value : ℝ :=
  Filter.limsup (fun L : ℕ => Problem.tiltVariance L / (L : ℝ) ^ 2) Filter.atTop

def Lower (b : ℝ) : Prop := b ≤ value

def Upper (b : ℝ) : Prop := value ≤ b
```

## Numerical facts

The proof assumes some finite numerical facts, as the proposition `Facts`, with their definitions in the namespace `Numerics`. They were checked in ball arithmetic by a generated program, which isn't shown.

Some assertions are random. `Passes d` says that those hold for a draw `d` of independent uniform numbers, whose law is `Chance.law`. Of them, `Facts` says only that they hold with probability above 10⁻⁹.

## Proof

These are the proof's source modules, each compiled separately. Generated modules, and some other modules and declarations, are left out, often including the final theorem. Some of these lemmas weren't needed in the end, and some belong to baselines or tests with numerical facts of their own. Only the facts behind the result above were checked. Comments that start with `-->` or `/->` are Lean's own output: what is new in the first goal and its hypotheses before the next tactic, apart from very long entries. In them, … is a subterm that hasn't changed since that goal or hypothesis was last shown.

```lean
section -- Base.Defs
/-! The edges of the free box, the gradient, and the orthogonal projector onto gradients. -/

namespace Base

open Matrix

noncomputable section

/-- An orthogonal projector. -/
structure IsProj {E : Type*} [Fintype E] (P : Matrix E E ℝ) : Prop where
  transpose_eq : Pᵀ = P
  mul_self : P * P = P

namespace IsProj

variable {E : Type*} [Fintype E] {P : Matrix E E ℝ} (hP : IsProj P)
include hP

theorem symm (e f : E) : P e f = P f e := congrFun (congrFun hP.transpose_eq f) e

theorem sum_mul (e f : E) : ∑ g, P e g * P g f = P e f := congrFun (congrFun hP.mul_self e) f

theorem mulVec_mulVec (v : E → ℝ) : P *ᵥ (P *ᵥ v) = P *ᵥ v := by
  rw [Matrix.mulVec_mulVec, hP.mul_self]

theorem dot_comm (u v : E → ℝ) : (P *ᵥ u) ⬝ᵥ v = u ⬝ᵥ (P *ᵥ v) := by
  rw [dotProduct_mulVec, ← mulVec_transpose, hP.transpose_eq]

theorem dot_self (u v : E → ℝ) : (P *ᵥ u) ⬝ᵥ (P *ᵥ v) = u ⬝ᵥ (P *ᵥ v) := by
  rw [hP.dot_comm, hP.mulVec_mulVec]

theorem pythagoras (v : E → ℝ) :
    ∑ e, (P *ᵥ v) e ^ 2 + ∑ e, (v e - (P *ᵥ v) e) ^ 2 = ∑ e, v e ^ 2 := by
  have h := hP.dot_self v v
  --> h : P *ᵥ v ⬝ᵥ P *ᵥ v = v ⬝ᵥ P *ᵥ v
  simp only [dotProduct, ← sq] at h
  --> h : ∑ x, (P *ᵥ v) x ^ 2 = ∑ i, v i * (P *ᵥ v) i
  simp only [sub_sq, Finset.sum_add_distrib, Finset.sum_sub_distrib, mul_assoc, ← Finset.mul_sum]
  --> ⊢ ∑ e, (P *ᵥ v) e ^ 2 + (∑ x, v x ^ 2 - 2 * ∑ i, v i * (P *ᵥ v) i + ∑ x, (P *ᵥ v) x ^ 2) = ∑ e, v e ^ 2
  linarith

theorem sum_sq_le (v : E → ℝ) : ∑ e, (P *ᵥ v) e ^ 2 ≤ ∑ e, v e ^ 2 := by
  rw [← hP.pythagoras v]
  --> ⊢ ∑ e, (P *ᵥ v) e ^ 2 ≤ ∑ e, (P *ᵥ v) e ^ 2 + ∑ e, (v e - (P *ᵥ v) e) ^ 2
  exact le_add_of_nonneg_right (by positivity)

theorem sum_sub_sq_le (v : E → ℝ) : ∑ e, (v e - (P *ᵥ v) e) ^ 2 ≤ ∑ e, v e ^ 2 := by
  rw [← hP.pythagoras v]
  --> ⊢ ∑ e, (v e - (P *ᵥ v) e) ^ 2 ≤ ∑ e, (P *ᵥ v) e ^ 2 + ∑ e, (v e - (P *ᵥ v) e) ^ 2
  exact le_add_of_nonneg_left (by positivity)

theorem sum_sq (e : E) : ∑ f, P e f ^ 2 = P e e := by
  rw [← hP.sum_mul e e]
  --> ⊢ ∑ f, P e f ^ 2 = ∑ g, P e g * P g e
  exact Finset.sum_congr rfl fun f _ => by rw [sq, hP.symm f e]

theorem diag_nonneg (e : E) : 0 ≤ P e e := by
  rw [← hP.sum_sq]; /-> ⊢ 0 ≤ ∑ f, P e f ^ 2 -/ positivity

theorem sq_le_diag (e f : E) : P e f ^ 2 ≤ P e e := by
  rw [← hP.sum_sq e]
  --> ⊢ P e f ^ 2 ≤ ∑ f, P e f ^ 2
  exact Finset.single_le_sum (f := fun f => P e f ^ 2) (fun _ _ => sq_nonneg _) (Finset.mem_univ f)

theorem diag_le_one (e : E) : P e e ≤ 1 := by
  nlinarith [hP.sq_le_diag e e]

theorem abs_le_one (e f : E) : |P e f| ≤ 1 :=
  (sq_le_one_iff_abs_le_one _).1 ((hP.sq_le_diag e f).trans (hP.diag_le_one e))

end IsProj

section RangeProj

variable {E S : Type*} [Fintype E] [Fintype S] (A : Matrix E S ℝ)

theorem exists_pinv : ∃ G : Matrix S E ℝ, Aᵀ * A * G = Aᵀ := by
  classical
  have h : LinearMap.range (Aᵀ * A).mulVecLin = LinearMap.range Aᵀ.mulVecLin := by
    refine Submodule.eq_of_le_of_finrank_eq ?_
      ((rank_transpose_mul_self A).trans (rank_transpose A).symm)
    --> ⊢ (Aᵀ * A).mulVecLin.range ≤ Aᵀ.mulVecLin.range
    rw [mulVecLin_mul]
    --> ⊢ (Aᵀ.mulVecLin ∘ₗ A.mulVecLin).range ≤ Aᵀ.mulVecLin.range
    exact LinearMap.range_comp_le_range _ _
  have h' (e : E) : ∃ g : S → ℝ, (Aᵀ * A) *ᵥ g = Aᵀ *ᵥ Pi.single e 1 :=
    h.ge ⟨Pi.single e 1, rfl⟩
  choose g hg using h'
  --> g : E → S → ℝ;  hg : ∀ (e : E), (Aᵀ * A) *ᵥ g e = Aᵀ *ᵥ Pi.single e 1
  refine ⟨Matrix.of fun s e => g e s, ?_⟩
  --> ⊢ (Aᵀ * A * of fun s e => g e s) = Aᵀ
  ext s e
  --> s : S;  e : E  ⊢ (Aᵀ * A * of fun s e => g e s) s e = Aᵀ s e
  exact (congrFun (hg e) s).trans (by simp)

/-- A solution operator for the normal equations. -/
def pinv : Matrix S E ℝ := (exists_pinv A).choose

/-- The orthogonal projector onto the range of a matrix. -/
def rangeProj : Matrix E E ℝ := A * pinv A

theorem transpose_mul_rangeProj : Aᵀ * rangeProj A = Aᵀ := by
  rw [rangeProj, ← Matrix.mul_assoc]
  --> ⊢ Aᵀ * A * pinv A = Aᵀ
  exact (exists_pinv A).choose_spec

theorem isProj_rangeProj : IsProj (rangeProj A) := by
  have h : (rangeProj A)ᵀ * rangeProj A = (rangeProj A)ᵀ := by
    rw [show (rangeProj A)ᵀ = (pinv A)ᵀ * Aᵀ from transpose_mul _ _, Matrix.mul_assoc,
      transpose_mul_rangeProj]
  have h' : (rangeProj A)ᵀ = rangeProj A := by
    have := congrArg Matrix.transpose h
    --> this : ((rangeProj A)ᵀ * rangeProj A)ᵀ = (rangeProj A)ᵀᵀ
    rwa [transpose_mul, transpose_transpose, h] at this
  exact ⟨h', by rwa [h'] at h⟩

theorem rangeProj_mul : rangeProj A * A = A := by
  simpa [(isProj_rangeProj A).transpose_eq] using
    congrArg Matrix.transpose (transpose_mul_rangeProj A)

end RangeProj

abbrev Site (L : ℕ) := Fin (L + 1) × Fin (L + 1)

/-- `(0, i, j)` goes from `(i, j)` to `(i + 1, j)`, and `(1, i, j)` from `(j, i)` to `(j, i + 1)`. -/
abbrev Edge (L : ℕ) := Fin 2 × Fin L × Fin (L + 1)

variable {L : ℕ}

def src (e : Edge L) : Site L :=
  if e.1 = 0 then (e.2.1.castSucc, e.2.2) else (e.2.2, e.2.1.castSucc)

def tgt (e : Edge L) : Site L := if e.1 = 0 then (e.2.1.succ, e.2.2) else (e.2.2, e.2.1.succ)

@[simp] theorem src_zero (i : Fin L) (j : Fin (L + 1)) : src (0, i, j) = (i.castSucc, j) := rfl
@[simp] theorem src_one (i : Fin L) (j : Fin (L + 1)) : src (1, i, j) = (j, i.castSucc) := rfl
@[simp] theorem tgt_zero (i : Fin L) (j : Fin (L + 1)) : tgt (0, i, j) = (i.succ, j) := rfl
@[simp] theorem tgt_one (i : Fin L) (j : Fin (L + 1)) : tgt (1, i, j) = (j, i.succ) := rfl

theorem card_edge (L : ℕ) : Fintype.card (Edge L) = 2 * (L * (L + 1)) := by simp

theorem sum_edge {M : Type*} [AddCommMonoid M] (f : Edge L → M) :
    ∑ e, f e = ∑ i, ∑ j, (f (0, i, j) + f (1, i, j)) := by
  simp only [Fintype.sum_prod_type, Fin.sum_univ_two, Finset.sum_add_distrib]

/-- The height differences. -/
def grad (φ : Site L → ℝ) : Edge L → ℝ := fun e => φ (tgt e) - φ (src e)

/-- The matrix of `grad`. -/
def gradM (L : ℕ) : Matrix (Edge L) (Site L) ℝ :=
  Matrix.of fun e s => (if s = tgt e then 1 else 0) - (if s = src e then 1 else 0)

@[simp] theorem gradM_mulVec (φ : Site L → ℝ) : gradM L *ᵥ φ = grad φ := by
  ext e
  --> e : Edge L  ⊢ (gradM L *ᵥ φ) e = grad φ e
  simp [gradM, grad, mulVec, dotProduct, sub_mul]

/-- The orthogonal projector onto the gradients of the box. -/
@[irreducible] def PL (L : ℕ) : Matrix (Edge L) (Edge L) ℝ := rangeProj (gradM L)

theorem isProj_PL (L : ℕ) : IsProj (PL L) := by
  unfold PL; /-> ⊢ IsProj (rangeProj (gradM L)) -/ exact isProj_rangeProj _

theorem PL_mul_gradM (L : ℕ) : PL L * gradM L = gradM L := by
  unfold PL; /-> ⊢ rangeProj (gradM L) * gradM L = gradM L -/ exact rangeProj_mul _

theorem exists_PL_eq_mul (L : ℕ) : ∃ G : Matrix (Site L) (Edge L) ℝ, PL L = gradM L * G := by
  unfold PL; /-> ⊢ ∃ G, rangeProj (gradM L) = gradM L * G -/ exact ⟨_, rfl⟩

@[simp] theorem PL_grad (φ : Site L → ℝ) : PL L *ᵥ grad φ = grad φ := by
  rw [← gradM_mulVec, Matrix.mulVec_mulVec, PL_mul_gradM]

theorem exists_PL_eq_grad (v : Edge L → ℝ) : ∃ φ : Site L → ℝ, PL L *ᵥ v = grad φ := by
  obtain ⟨G, hG⟩ := exists_PL_eq_mul L
  --> G : Matrix (Site L) (Edge L) ℝ;  hG : PL L = gradM L * G
  exact ⟨G *ᵥ v, by rw [← gradM_mulVec, Matrix.mulVec_mulVec, hG]⟩

/-- `PL` kills the divergence-free fields. -/
theorem PL_eq_zero {v : Edge L → ℝ} (hv : ∀ φ : Site L → ℝ, v ⬝ᵥ grad φ = 0) : PL L *ᵥ v = 0 := by
  obtain ⟨φ, hφ⟩ := exists_PL_eq_grad v
  --> φ : Site L → ℝ;  hφ : PL L *ᵥ v = grad φ
  rw [← dotProduct_self_eq_zero, (isProj_PL L).dot_self, hφ, hv]

theorem PL_eq_grad {v : Edge L → ℝ} {ψ : Site L → ℝ}
    (hv : ∀ φ : Site L → ℝ, v ⬝ᵥ grad φ = grad ψ ⬝ᵥ grad φ) : PL L *ᵥ v = grad ψ := by
  have h := PL_eq_zero (v := v - grad ψ) fun φ => by rw [sub_dotProduct, hv, sub_self]
  --> h : PL L *ᵥ (v - grad ψ) = 0
  rwa [mulVec_sub, PL_grad, sub_eq_zero] at h

/-- The indicator of the edges in direction `a`. -/
def dirL (L : ℕ) (a : Fin 2) : Edge L → ℝ := fun e => if e.1 = a then 1 else 0

/-- The indicator of the edges in direction `0`. -/
def hL (L : ℕ) : Edge L → ℝ := fun e => if e.1 = 0 then 1 else 0

theorem dirL_zero (L : ℕ) : dirL L 0 = hL L := rfl

theorem dirL_eq_grad (L : ℕ) (a : Fin 2) :
    dirL L a = grad fun s : Site L => if a = 0 then ((s.1 : ℕ) : ℝ) else (s.2 : ℕ) := by
  ext ⟨b, i, j⟩
  --> b : Fin 2;  i : Fin L;  j : Fin (L + 1)
  --> ⊢ dirL L a (b, i, j) = grad (fun s => if a = 0 then ↑↑s.1 else ↑↑s.2) (b, i, j)
  fin_cases a <;> fin_cases b <;> simp [dirL, grad]

@[simp] theorem PL_dirL (L : ℕ) (a : Fin 2) : PL L *ᵥ dirL L a = dirL L a := by
  rw [dirL_eq_grad, PL_grad]

@[simp] theorem PL_hL (L : ℕ) : PL L *ᵥ hL L = hL L := PL_dirL L 0

theorem sum_hL (L : ℕ) : ∑ e, hL L e = L * (L + 1) := by
  rw [sum_edge]; /-> ⊢ ∑ i, ∑ j, (hL L (0, i, j) + hL L (1, i, j)) = ↑L * (↑L + 1) -/ simp [hL, mul_add]

theorem energy_eq (φ : Problem.Heights L) : Problem.energy φ = ∑ e, Problem.V (grad φ e) := by
  rw [sum_edge]; /-> ⊢ Problem.energy φ = ∑ i, ∑ j, (Problem.V (grad φ (0, i, j)) + Problem.V (grad φ (1, i, j))) -/ rfl

theorem tilt_eq (φ : Problem.Heights L) : Problem.tilt φ = ∑ e, hL L e * grad φ e := by
  rw [sum_edge, Finset.sum_comm]
  --> ⊢ Problem.tilt φ = ∑ y, ∑ x, (hL L (0, x, y) * grad φ (0, x, y) + hL L (1, x, y) * grad φ (1, x, y))
  refine Finset.sum_congr rfl fun j _ => ?_
  --> j : Fin (L + 1);  x✝ : j ∈ Finset.univ
  --> ⊢ φ (Fin.last L, j) - φ (0, j) = ∑ x, (hL L (0, x, j) * grad φ (0, x, j) + hL L (1, x, j) * grad φ (1, x, j))
  have h1 := Fin.sum_univ_succ fun i => φ (i, j)
  --> h1 : ∑ i, φ (i, j) = φ (0, j) + ∑ i, φ (i.succ, j)
  have h2 := Fin.sum_univ_castSucc fun i => φ (i, j)
  --> h2 : ∑ i, φ (i, j) = ∑ i, φ (i.castSucc, j) + φ (Fin.last L, j)
  simp [hL, grad]
  --> ⊢ φ (Fin.last L, j) - φ (0, j) = ∑ x, φ (x.succ, j) - ∑ x, φ (x.castSucc, j)
  linarith

end

end Base
end

section -- Base.State
/-! The algebraic interface to the Gibbs expectation of polynomials, and its consequences. -/

namespace Base

open Matrix MvPolynomial

noncomputable section

/-- Polynomial observables. -/
abbrev Obs (E : Type*) := MvPolynomial E ℝ

variable {E : Type*}

theorem pderiv_pderiv_comm (e f : E) (F : Obs E) : pderiv e (pderiv f F) = pderiv f (pderiv e F) := by
  classical
  have h (a b c : E) : pderiv a (pderiv b (X c : Obs E)) = 0 := by
    rw [pderiv_X, Pi.single_apply]; /-> ⊢ (pderiv a) (if c = b then 1 else 0) = 0 -/ split <;> simp
  induction F using MvPolynomial.induction_on with
  --> a : ℝ  ⊢ (pderiv e) ((pderiv f) (C a)) = (pderiv f) ((pderiv e) (C a))
  | C a => simp
  --> p q : MvPolynomial E ℝ;  hp : (pderiv e) ((pderiv f) p) = (pderiv f) ((pderiv e) p)
  --> hq : (pderiv e) ((pderiv f) q) = (pderiv f) ((pderiv e) q)
  --> ⊢ (pderiv e) ((pderiv f) (p + q)) = (pderiv f) ((pderiv e) (p + q))
  | add p q hp hq => simp only [map_add, hp, hq]
  --> p : MvPolynomial E ℝ;  g : E;  hp : (pderiv e) ((pderiv f) p) = (pderiv f) ((pderiv e) p)
  --> ⊢ (pderiv e) ((pderiv f) (p * X g)) = (pderiv f) ((pderiv e) (p * X g))
  | mul_X p g hp => simp only [pderiv_mul, map_add, hp, h]; /-> ⊢ (pderiv f) ((pderiv e) p) * X g + (pderiv f) p * (pderiv e) (X g) + ((pderiv e) p * (pderiv f) (X g) + p * 0) = (pderiv f) ((pderiv e) p) * X g + (pderiv e) p * (pderiv f) (X g) + ((pderiv f) p * (pderiv e) (X g) + p * 0) -/ ring

/-- The substitution `x ↦ -x`. -/
def negX : Obs E →ₐ[ℝ] Obs E := aeval fun e => -X e

@[simp] theorem negX_X (e : E) : negX (X e) = -X e := aeval_X _ _

@[simp] theorem negX_C (c : ℝ) : negX (C c : Obs E) = C c := aeval_C _ _

theorem eval_negX (x : E → ℝ) (F : Obs E) : eval x (negX F) = eval (-x) F := by
  induction F using MvPolynomial.induction_on <;> simp [*]

variable [Fintype E] (P : Matrix E E ℝ)

/-- A real matrix applied to a vector of observables. -/
def pmul (v : E → Obs E) (e : E) : Obs E := ∑ f, C (P e f) * v f

/-- The projected derivative `(P ∇)_e`. -/
def Dp (e : E) : Derivation ℝ (Obs E) (Obs E) := ∑ f, P e f • pderiv f

/-- `(P (x + x³))_e`. -/
def force (e : E) : Obs E := pmul P (fun f => X f + X f ^ 3) e

/-- The adjoint of `Dp P e`. -/
def delta (e : E) : Module.End ℝ (Obs E) := LinearMap.mulLeft ℝ (force P e) - (Dp P e).toLinearMap

/-- Minus the generator of the Langevin dynamics. -/
def gen : Module.End ℝ (Obs E) := ∑ e, delta P e * (Dp P e).toLinearMap

theorem Dp_apply (e : E) (F : Obs E) : Dp P e F = ∑ f, C (P e f) * pderiv f F := by
  have h := congrFun (map_sum Derivation.coeFnAddMonoidHom
    (fun f => P e f • (pderiv f : Derivation ℝ (Obs E) (Obs E))) Finset.univ) F
  --> h : Derivation.coeFnAddMonoidHom (∑ x, P e x • pderiv x) F = (∑ x, Derivation.coeFnAddMonoidHom (P e x • pderiv x)) F
  simpa only [Dp, Derivation.coeFnAddMonoidHom_apply, Finset.sum_apply, Derivation.smul_apply,
    smul_eq_C_mul] using h

theorem Dp_eq_pmul (e : E) (F : Obs E) : Dp P e F = pmul P (fun f => pderiv f F) e := Dp_apply P e F

theorem delta_apply (e : E) (F : Obs E) : delta P e F = force P e * F - Dp P e F := rfl

theorem gen_apply (F : Obs E) : gen P F = ∑ e, delta P e (Dp P e F) := by
  simp [gen]

@[simp] theorem Dp_X (e f : E) : Dp P e (X f) = C (P e f) := by
  classical simp [Dp_apply, Pi.single_apply]

theorem Dp_C (e : E) (c : ℝ) : Dp P e (C c) = 0 := derivation_C _ _

theorem Dp_mul (e : E) (F G : Obs E) : Dp P e (F * G) = Dp P e F * G + F * Dp P e G := by
  rw [Derivation.leibniz, smul_eq_mul, smul_eq_mul]; /-> ⊢ F * (Dp P e) G + G * (Dp P e) F = (Dp P e) F * G + F * (Dp P e) G -/ ring

theorem Dp_C_mul (e : E) (c : ℝ) (F : Obs E) : Dp P e (C c * F) = C c * Dp P e F := by
  rw [Dp_mul, Dp_C]; /-> ⊢ 0 * F + C c * (Dp P e) F = C c * (Dp P e) F -/ ring

theorem Dp_comm (e f : E) (F : Obs E) : Dp P e (Dp P f F) = Dp P f (Dp P e F) := by
  simp only [Dp_apply, map_sum (pderiv _), pderiv_C_mul, Finset.mul_sum]
  --> ⊢ ∑ x, ∑ i, C (P e x) * (C (P f i) * (pderiv x) ((pderiv i) F)) = ∑ x, ∑ i, C (P f x) * (C (P e i) * (pderiv x) ((pderiv i) F))
  rw [Finset.sum_comm]
  --> ⊢ ∑ y, ∑ x, C (P e x) * (C (P f y) * (pderiv x) ((pderiv y) F)) = …
  refine Finset.sum_congr rfl fun a _ => Finset.sum_congr rfl fun b _ => ?_
  --> a : E;  x✝¹ : a ∈ Finset.univ;  b : E;  x✝ : b ∈ Finset.univ
  --> ⊢ C (P e b) * (C (P f a) * (pderiv b) ((pderiv a) F)) = C (P f a) * (C (P e b) * (pderiv a) ((pderiv b) F))
  rw [pderiv_pderiv_comm]; /-> ⊢ C (P e b) * (C (P f a) * (pderiv a) ((pderiv b) F)) = C (P f a) * (C (P e b) * (pderiv a) ((pderiv b) F)) -/ ring

theorem Dp_force (e f : E) :
    Dp P f (force P e) = ∑ g, C (P e g) * C (P f g) * (1 + 3 * X g ^ 2) := by
  rw [force, pmul, map_sum]
  --> ⊢ ∑ x, (Dp P f) (C (P e x) * (X x + X x ^ 3)) = ∑ g, C (P e g) * C (P f g) * (1 + 3 * X g ^ 2)
  refine Finset.sum_congr rfl fun g _ => ?_
  --> g : E;  x✝ : g ∈ Finset.univ
  --> ⊢ (Dp P f) (C (P e g) * (X g + X g ^ 3)) = C (P e g) * C (P f g) * (1 + 3 * X g ^ 2)
  simp only [pow_three, Dp_mul, map_add, Dp_X, Dp_C]; /-> ⊢ 0 * (X g + X g * (X g * X g)) + C (P e g) * (C (P f g) + (C (P f g) * (X g * X g) + X g * (C (P f g) * X g + X g * C (P f g)))) = … -/ ring

@[simp] theorem eval_pmul (x : E → ℝ) (v : E → Obs E) (e : E) :
    eval x (pmul P v e) = (P *ᵥ fun f => eval x (v f)) e := by
  simp [pmul, mulVec, dotProduct]

variable {P}

theorem IsProj.pmul_pmul (hP : IsProj P) (v : E → Obs E) : pmul P (pmul P v) = pmul P v := by
  refine funext fun e => MvPolynomial.funext fun x => ?_
  --> e : E;  x : E → ℝ  ⊢ (eval x) (pmul P (pmul P v) e) = (eval x) (pmul P v e)
  simp only [eval_pmul]
  --> ⊢ (P *ᵥ fun f => (P *ᵥ fun f => (eval x) (v f)) f) e = (P *ᵥ fun f => (eval x) (v f)) e
  exact congrFun (hP.mulVec_mulVec _) e

theorem IsProj.sum_pmul_mul (hP : IsProj P) (u v : E → Obs E) :
    ∑ e, pmul P u e * v e = ∑ e, u e * pmul P v e := by
  refine MvPolynomial.funext fun x => ?_
  --> x : E → ℝ  ⊢ (eval x) (∑ e, pmul P u e * v e) = (eval x) (∑ e, u e * pmul P v e)
  simp only [map_sum, map_mul, eval_pmul]
  --> ⊢ ∑ x_1, (P *ᵥ fun f => (eval x) (u f)) x_1 * (eval x) (v x_1) = ∑ x_1, (eval x) (u x_1) * (P *ᵥ fun f => (eval x) (v f)) x_1
  exact hP.dot_comm _ _

theorem IsProj.pmul_Dp (hP : IsProj P) (F : Obs E) (e : E) :
    pmul P (fun f => Dp P f F) e = Dp P e F := by
  simp only [Dp_eq_pmul]
  --> ⊢ pmul P (fun f => pmul P (fun f => (pderiv f) F) f) e = pmul P (fun f => (pderiv f) F) e
  exact congrFun (hP.pmul_pmul _) e

theorem IsProj.sum_pmul_mul_Dp (hP : IsProj P) (u : E → Obs E) (F : Obs E) :
    ∑ e, pmul P u e * Dp P e F = ∑ e, u e * Dp P e F := by
  simp only [hP.sum_pmul_mul, hP.pmul_Dp]

/-- A positive, even solution of the Schwinger–Dyson equations, supported on the range of `P`. -/
structure State (P : Matrix E E ℝ) where
  isProj : IsProj P
  /-- The expectation. -/
  ex : Obs E →ₗ[ℝ] ℝ
  ex_one : ex 1 = 1
  ex_nonneg : ∀ {F : Obs E}, (∀ x, P *ᵥ x = x → 0 ≤ eval x F) → 0 ≤ ex F
  ex_negX : ∀ F, ex (negX F) = ex F
  sd : ∀ e F, ex (force P e * F) = ex (Dp P e F)

/-- A state in which the Poisson equation can be solved approximately in polynomials. -/
structure Gibbs (P : Matrix E E ℝ) extends State P where
  dense : ∀ (F : Obs E) (ε : ℝ), 0 < ε → ∃ g, ex ((F - C (ex F) - gen P g) ^ 2) ≤ ε

namespace State

variable (μ : State P)

attribute [simp] ex_one

@[simp] theorem ex_C_mul (c : ℝ) (F : Obs E) : μ.ex (C c * F) = c * μ.ex F := by
  rw [← smul_eq_C_mul, map_smul, smul_eq_mul]

@[simp] theorem ex_C (c : ℝ) : μ.ex (C c) = c := by
  simpa only [mul_one, ex_one] using μ.ex_C_mul c 1

@[simp] theorem ex_ofNat_mul (n : ℕ) [n.AtLeastTwo] (F : Obs E) :
    μ.ex (ofNat(n) * F) = ofNat(n) * μ.ex F := by
  rw [← μ.ex_C_mul, map_ofNat]

theorem ex_mono {F G : Obs E} (h : ∀ x, P *ᵥ x = x → eval x F ≤ eval x G) : μ.ex F ≤ μ.ex G := by
  simpa using μ.ex_nonneg (F := G - F) (by simpa using h)

theorem ex_congr {F G : Obs E} (h : ∀ x, P *ᵥ x = x → eval x F = eval x G) : μ.ex F = μ.ex G :=
  (μ.ex_mono fun x hx => (h x hx).le).antisymm (μ.ex_mono fun x hx => (h x hx).ge)

theorem ex_sq_nonneg (F : Obs E) : 0 ≤ μ.ex (F ^ 2) :=
  μ.ex_nonneg fun x _ => by rw [map_pow]; /-> ⊢ 0 ≤ (eval x) F ^ 2 -/ positivity

theorem ex_mul_self_nonneg (F : Obs E) : 0 ≤ μ.ex (F * F) := sq F ▸ μ.ex_sq_nonneg F

/-- `P x = x` almost surely. -/
theorem ex_pmul_X_mul (e : E) (F : Obs E) : μ.ex (pmul P X e * F) = μ.ex (X e * F) :=
  μ.ex_congr fun x hx => by simp [hx]

theorem sum_ex_X_mul (e : E) (F : Obs E) : ∑ f, P e f * μ.ex (X f * F) = μ.ex (X e * F) := by
  simpa [pmul, Finset.sum_mul, mul_assoc] using μ.ex_pmul_X_mul e F

/-- The Schwinger–Dyson equation, written out. -/
theorem sd' (e : E) (F : Obs E) :
    μ.ex (X e * F) + ∑ f, P e f * μ.ex (X f ^ 3 * F) = ∑ f, P e f * μ.ex (pderiv f F) := by
  have h := μ.sd e F
  --> h : μ.ex (force P e * F) = μ.ex ((Dp P e) F)
  simp only [force, pmul, Dp_apply, Finset.sum_mul, mul_assoc, map_sum, ex_C_mul] at h
  --> h : ∑ x, P e x * μ.ex ((X x + X x ^ 3) * F) = ∑ x, P e x * μ.ex ((pderiv x) F)
  simpa only [add_mul, map_add, mul_add, Finset.sum_add_distrib, sum_ex_X_mul] using h

theorem two_mul_ex_mul_le (F G : Obs E) : 2 * μ.ex (F * G) ≤ μ.ex (F ^ 2) + μ.ex (G ^ 2) := by
  have h := μ.ex_sq_nonneg (F - G)
  --> h : 0 ≤ μ.ex ((F - G) ^ 2)
  simp only [sub_sq, mul_assoc, map_add, map_sub, ex_ofNat_mul] at h
  --> h : 0 ≤ μ.ex (F ^ 2) - 2 * μ.ex (F * G) + μ.ex (G ^ 2)
  linarith

theorem two_mul_mul_ex_mul_le (t : ℝ) (F G : Obs E) :
    2 * (t * μ.ex (F * G)) ≤ t ^ 2 * μ.ex (F ^ 2) + μ.ex (G ^ 2) := by
  have h := μ.two_mul_ex_mul_le (t • F) G
  --> h : 2 * μ.ex (t • F * G) ≤ μ.ex ((t • F) ^ 2) + μ.ex (G ^ 2)
  simpa only [smul_mul_assoc, smul_pow, map_smul, smul_eq_mul] using h

theorem sq_ex_mul_le (F G : Obs E) : μ.ex (F * G) ^ 2 ≤ μ.ex (F ^ 2) * μ.ex (G ^ 2) := by
  have h := discrim_le_zero (a := μ.ex (F ^ 2)) (b := -2 * μ.ex (F * G)) (c := μ.ex (G ^ 2))
    fun t => by linarith [μ.two_mul_mul_ex_mul_le t F G]
  --> h : discrim (μ.ex (F ^ 2)) (-2 * μ.ex (F * G)) (μ.ex (G ^ 2)) ≤ 0
  rw [discrim] at h
  --> h : (-2 * μ.ex (F * G)) ^ 2 - 4 * μ.ex (F ^ 2) * μ.ex (G ^ 2) ≤ 0
  linarith

theorem sq_ex_le (F : Obs E) : μ.ex F ^ 2 ≤ μ.ex (F ^ 2) := by
  simpa using μ.sq_ex_mul_le F 1

theorem ex_sub_C_mul (F G : Obs E) (c : ℝ) : μ.ex ((F - C c) * G) = μ.ex (F * G) - c * μ.ex G := by
  rw [sub_mul, map_sub, ex_C_mul]

theorem ex_center_mul (F G : Obs E) :
    μ.ex ((F - C (μ.ex F)) * (G - C (μ.ex G))) = μ.ex (F * G) - μ.ex F * μ.ex G := by
  rw [ex_sub_C_mul, mul_comm F, ex_sub_C_mul, mul_comm G, map_sub, ex_C]; /-> ⊢ μ.ex (F * G) - μ.ex G * μ.ex F - μ.ex F * (μ.ex G - μ.ex G) = μ.ex (F * G) - μ.ex F * μ.ex G -/ ring

theorem ex_center_sq (F : Obs E) : μ.ex ((F - C (μ.ex F)) ^ 2) = μ.ex (F ^ 2) - μ.ex F ^ 2 := by
  simp only [sq, ex_center_mul]

/-- Integration by parts. -/
theorem ex_delta_mul (e : E) (F G : Obs E) : μ.ex (delta P e F * G) = μ.ex (F * Dp P e G) := by
  rw [delta_apply, sub_mul, map_sub, mul_assoc, μ.sd, Dp_mul, map_add]; /-> ⊢ μ.ex ((Dp P e) F * G) + μ.ex (F * (Dp P e) G) - μ.ex ((Dp P e) F * G) = μ.ex (F * (Dp P e) G) -/ ring

@[simp] theorem ex_delta (e : E) (F : Obs E) : μ.ex (delta P e F) = 0 := by
  simpa using μ.ex_delta_mul e F 1

theorem ex_gen_mul (F G : Obs E) : μ.ex (gen P F * G) = ∑ e, μ.ex (Dp P e F * Dp P e G) := by
  simp only [gen_apply, Finset.sum_mul, map_sum, ex_delta_mul]

@[simp] theorem ex_gen (F : Obs E) : μ.ex (gen P F) = 0 := by
  simp [gen_apply]

theorem ex_gen_mul_comm (F G : Obs E) : μ.ex (gen P F * G) = μ.ex (F * gen P G) := by
  rw [mul_comm F, ex_gen_mul, ex_gen_mul]
  --> ⊢ ∑ e, μ.ex ((Dp P e) F * (Dp P e) G) = ∑ e, μ.ex ((Dp P e) G * (Dp P e) F)
  simp only [mul_comm]

/-- The covariance of two divergences. -/
theorem ex_div_mul_div (U W : E → Obs E) :
    μ.ex ((∑ e, delta P e (U e)) * ∑ f, delta P f (W f)) =
      ∑ g, μ.ex ((1 + 3 * X g ^ 2) * (pmul P U g * pmul P W g)) +
        ∑ e, ∑ f, μ.ex (Dp P f (U e) * Dp P e (W f)) := by
  have h (e f : E) : μ.ex (delta P e (U e) * delta P f (W f)) =
      μ.ex (Dp P e (force P f) * (U e * W f)) + μ.ex (Dp P f (U e) * Dp P e (W f)) := by
    rw [ex_delta_mul, mul_comm (Dp P f _), ← μ.ex_delta_mul f, ← map_add]
    --> ⊢ μ.ex (U e * (Dp P e) ((delta P f) (W f))) = μ.ex ((Dp P e) (force P f) * (U e * W f) + (delta P f) ((Dp P e) (W f)) * U e)
    congr 1
    --> ⊢ U e * (Dp P e) ((delta P f) (W f)) = (Dp P e) (force P f) * (U e * W f) + (delta P f) ((Dp P e) (W f)) * U e
    simp only [delta_apply, map_sub, Dp_mul, Dp_comm P e f]; /-> ⊢ U e * ((Dp P e) (force P f) * W f + force P f * (Dp P e) (W f) - (Dp P f) ((Dp P e) (W f))) = (Dp P e) (force P f) * (U e * W f) + (force P f * (Dp P e) (W f) - (Dp P f) ((Dp P e) (W f))) * U e -/ ring
  simp only [Finset.sum_mul_sum, map_sum, h, Finset.sum_add_distrib, add_left_inj]
  --> ⊢ ∑ x, ∑ x_1, μ.ex ((Dp P x) (force P x_1) * (U x * W x_1)) = …
  simp only [← map_sum μ.ex]
  --> ⊢ μ.ex (∑ x, ∑ x_1, (Dp P x) (force P x_1) * (U x * W x_1)) = μ.ex (∑ x, (1 + 3 * X x ^ 2) * (pmul P U x * pmul P W x))
  congr 1
  --> ⊢ ∑ x, ∑ x_1, (Dp P x) (force P x_1) * (U x * W x_1) = ∑ x, (1 + 3 * X x ^ 2) * (pmul P U x * pmul P W x)
  simp only [pmul, Finset.sum_mul_sum]
  --> ⊢ … = ∑ x, (1 + 3 * X x ^ 2) * ∑ i, ∑ j, C (P x i) * U i * (C (P x j) * W j)
  simp only [Dp_force, Finset.sum_mul, Finset.mul_sum]
  --> ⊢ ∑ x, ∑ x_1, ∑ i, C (P x_1 i) * C (P x i) * (1 + 3 * X i ^ 2) * (U x * W x_1) = ∑ x, ∑ x_1, ∑ i, (1 + 3 * X x ^ 2) * (C (P x x_1) * U x_1 * (C (P x i) * W i))
  rw [Finset.sum_comm_cycle]
  --> ⊢ ∑ z, ∑ x, ∑ y, C (P y z) * C (P x z) * (1 + 3 * X z ^ 2) * (U x * W y) = …
  refine Finset.sum_congr rfl fun g _ => Finset.sum_congr rfl fun e _ =>
    Finset.sum_congr rfl fun f _ => ?_
  --> g : E;  x✝² : g ∈ Finset.univ;  e : E;  x✝¹ : e ∈ Finset.univ;  f : E;  x✝ : f ∈ Finset.univ
  --> ⊢ C (P f g) * C (P e g) * (1 + 3 * X g ^ 2) * (U e * W f) = (1 + 3 * X g ^ 2) * (C (P g e) * U e * (C (P g f) * W f))
  rw [μ.isProj.symm g e, μ.isProj.symm g f]; /-> ⊢ … = (1 + 3 * X g ^ 2) * (C (P e g) * U e * (C (P f g) * W f)) -/ ring

theorem bochner (g : Obs E) : μ.ex (gen P g ^ 2) =
    ∑ e, μ.ex (Dp P e g ^ 2) + ∑ e, 3 * μ.ex ((X e * Dp P e g) ^ 2) +
      ∑ e, ∑ f, μ.ex (Dp P f (Dp P e g) ^ 2) := by
  have h (e f : E) : Dp P f (Dp P e g) * Dp P e (Dp P f g) = Dp P f (Dp P e g) ^ 2 := by
    rw [Dp_comm P e f, sq]
  rw [sq, gen_apply, ex_div_mul_div]
  --> ⊢ ∑ g_1, μ.ex ((1 + 3 * X g_1 ^ 2) * (pmul P (fun e => (Dp P e) g) g_1 * pmul P (fun e => (Dp P e) g) g_1)) + ∑ e, ∑ f, μ.ex ((Dp P f) ((Dp P e) g) * (Dp P e) ((Dp P f) g)) = …
  simp only [h, μ.isProj.pmul_Dp, ← sq, add_mul, one_mul, map_add, mul_assoc, ex_ofNat_mul, mul_pow,
    Finset.sum_add_distrib]

end State

variable (P) in
/-- The residual `P (∇F - 3 x² u - δ S)` of the Helffer–Sjöstrand bound. -/
def hsRes (F : Obs E) (u : E → Obs E) (S : E → E → Obs E) : E → Obs E :=
  pmul P fun e => pderiv e F - 3 * X e ^ 2 * u e - ∑ f, delta P f (S e f)

namespace Gibbs

variable (μ : Gibbs P)

/-- The variational formula for the variance. -/
theorem var_le {F : Obs E} {M : ℝ} (h : ∀ g, 2 * μ.ex (gen P g * F) ≤ M + μ.ex (gen P g ^ 2)) :
    μ.ex (F ^ 2) - μ.ex F ^ 2 ≤ M := by
  refine le_of_forall_pos_le_add fun ε hε => ?_
  --> ε : ℝ;  hε : 0 < ε  ⊢ μ.ex (F ^ 2) - μ.ex F ^ 2 ≤ M + ε
  obtain ⟨g, hg⟩ := μ.dense F ε hε
  --> g : Obs E;  hg : μ.ex ((F - C (μ.ex F) - (gen P) g) ^ 2) ≤ ε
  rw [sub_sq, map_add, map_sub, μ.ex_center_sq, mul_assoc, μ.ex_ofNat_mul, μ.ex_sub_C_mul,
    μ.ex_gen, mul_comm F] at hg
  --> hg : μ.ex (F ^ 2) - μ.ex F ^ 2 - 2 * (μ.ex ((gen P) g * F) - μ.ex F * 0) + μ.ex ((gen P) g ^ 2) ≤ ε
  linarith [h g]

/-- The Helffer–Sjöstrand bound, given any bound `M` on `Σ_e ⟨R_e, (1 + gen)⁻¹ R_e⟩` for the residual `R`. -/
theorem hs_of_le (F : Obs E) (u : E → Obs E) (S : E → E → Obs E) {M : ℝ}
    (hM : ∀ g, ∑ e, 2 * μ.ex (hsRes P F u S e * Dp P e g) ≤
      M + ∑ e, μ.ex (Dp P e g ^ 2) + ∑ e, ∑ f, μ.ex ((Dp P f (Dp P e g) - S e f) ^ 2)) :
    μ.ex (F ^ 2) - μ.ex F ^ 2 ≤
      M + ∑ e, 3 * μ.ex ((X e * u e) ^ 2) + ∑ e, ∑ f, μ.ex (S e f ^ 2) := by
  refine μ.var_le fun g => ?_
  --> g : Obs E  ⊢ 2 * μ.ex ((gen P) g * F) ≤ … + μ.ex ((gen P) g ^ 2)
  have h0 := congrArg μ.ex (μ.isProj.sum_pmul_mul_Dp (fun e => pderiv e F) g)
  --> h0 : μ.ex (∑ e, pmul P (fun e => (pderiv e) F) e * (Dp P e) g) = μ.ex (∑ e, (pderiv e) F * (Dp P e) g)
  have h1 : μ.ex (∑ e, hsRes P F u S e * Dp P e g) = _ :=
    congrArg μ.ex (μ.isProj.sum_pmul_mul_Dp _ g)
  --> h1 : μ.ex (∑ e, hsRes P F u S e * (Dp P e) g) = μ.ex (∑ e, ((pderiv e) F - 3 * X e ^ 2 * u e - ∑ f, (delta P f) (S e f)) * (Dp P e) g)
  have h2 (e : E) : 3 * X e ^ 2 * u e * Dp P e g = 3 * (X e * u e * (X e * Dp P e g)) := by ring
  have h3 := Finset.sum_le_sum (s := Finset.univ) fun e _ =>
    μ.two_mul_ex_mul_le (X e * u e) (X e * Dp P e g)
  --> h3 : ∑ i, 2 * μ.ex (X i * u i * (X i * (Dp P i) g)) ≤ ∑ i, (μ.ex ((X i * u i) ^ 2) + μ.ex ((X i * (Dp P i) g) ^ 2))
  have h4 := hM g
  --> h4 : ∑ e, 2 * μ.ex (hsRes P F u S e * (Dp P e) g) ≤ M + ∑ e, μ.ex ((Dp P e) g ^ 2) + ∑ e, ∑ f, μ.ex (((Dp P f) ((Dp P e) g) - S e f) ^ 2)
  simp only [← Dp_eq_pmul, map_sum] at h0
  --> h0 : ∑ x, μ.ex ((Dp P x) F * (Dp P x) g) = ∑ x, μ.ex ((pderiv x) F * (Dp P x) g)
  simp only [sub_mul, h2, Finset.sum_mul, map_sum, map_sub, μ.ex_delta_mul, μ.ex_ofNat_mul,
    mul_comm (S _ _)] at h1
  --> h1 : ∑ x, μ.ex (hsRes P F u S x * (Dp P x) g) = ∑ x, (μ.ex ((pderiv x) F * (Dp P x) g) - 3 * μ.ex (X x * u x * (X x * (Dp P x) g)) - ∑ x_1, μ.ex ((Dp P x_1) ((Dp P x) g) * S x x_1))
  simp only [sub_sq, mul_assoc, map_add, map_sub, μ.ex_ofNat_mul] at h4
  --> h4 : … ≤ M + ∑ e, μ.ex ((Dp P e) g ^ 2) + ∑ x, ∑ x_1, (μ.ex ((Dp P x_1) ((Dp P x) g) ^ 2) - 2 * μ.ex ((Dp P x_1) ((Dp P x) g) * S x x_1) + μ.ex (S x x_1 ^ 2))
  rw [μ.bochner, μ.ex_gen_mul_comm, mul_comm g, μ.ex_gen_mul]
  --> ⊢ 2 * ∑ e, μ.ex ((Dp P e) F * (Dp P e) g) ≤ … + (∑ e, μ.ex ((Dp P e) g ^ 2) + ∑ e, 3 * μ.ex ((X e * (Dp P e) g) ^ 2) + ∑ e, ∑ f, μ.ex ((Dp P f) ((Dp P e) g) ^ 2))
  simp only [Finset.sum_add_distrib, Finset.sum_sub_distrib, ← Finset.mul_sum] at h1 h3 h4 ⊢
  --> h1 : … = ∑ x, μ.ex ((pderiv x) F * (Dp P x) g) - 3 * ∑ i, μ.ex (X i * u i * (X i * (Dp P i) g)) - ∑ x, …
  --> h3 : 2 * ∑ i, … ≤ ∑ x, μ.ex ((X x * u x) ^ 2) + ∑ x, μ.ex ((X x * (Dp P x) g) ^ 2)
  --> h4 : 2 * ∑ i, μ.ex (hsRes P F u S i * (Dp P i) g) ≤ M + ∑ e, μ.ex ((Dp P e) g ^ 2) + (∑ x, ∑ x_1, μ.ex ((Dp P x_1) ((Dp P x) g) ^ 2) - 2 * ∑ i, ∑ i_1, μ.ex ((Dp P i_1) ((Dp P i) g) * S i i_1) + ∑ x, ∑ x_1, μ.ex (S x x_1 ^ 2))
  --> ⊢ … ≤ M + 3 * ∑ i, μ.ex ((X i * u i) ^ 2) + ∑ e, ∑ f, μ.ex (S e f ^ 2) + (∑ e, μ.ex ((Dp P e) g ^ 2) + 3 * ∑ i, μ.ex ((X i * (Dp P i) g) ^ 2) + …)
  linarith

/-- The Helffer–Sjöstrand dual bound. -/
theorem hs (F : Obs E) (u : E → Obs E) (S : E → E → Obs E) :
    μ.ex (F ^ 2) - μ.ex F ^ 2 ≤
      ∑ e, μ.ex (hsRes P F u S e ^ 2) + ∑ e, 3 * μ.ex ((X e * u e) ^ 2) +
        ∑ e, ∑ f, μ.ex (S e f ^ 2) := by
  refine μ.hs_of_le F u S fun g => le_add_of_le_of_nonneg ?_
    (Finset.sum_nonneg fun _ _ => Finset.sum_nonneg fun _ _ => μ.ex_sq_nonneg _)
  --> g : Obs E
  --> ⊢ ∑ e, 2 * μ.ex (hsRes P F u S e * (Dp P e) g) ≤ ∑ e, μ.ex (hsRes P F u S e ^ 2) + ∑ e, μ.ex ((Dp P e) g ^ 2)
  rw [← Finset.sum_add_distrib]
  --> ⊢ ∑ e, 2 * μ.ex (hsRes P F u S e * (Dp P e) g) ≤ ∑ x, (μ.ex (hsRes P F u S x ^ 2) + μ.ex ((Dp P x) g ^ 2))
  exact Finset.sum_le_sum fun e _ => μ.two_mul_ex_mul_le _ _

theorem brascampLieb (F : Obs E) (u : E → Obs E) :
    μ.ex (F ^ 2) - μ.ex F ^ 2 ≤
      ∑ e, μ.ex (pmul P (fun f => pderiv f F - 3 * X f ^ 2 * u f) e ^ 2) +
        ∑ e, 3 * μ.ex ((X e * u e) ^ 2) := by
  simpa [hsRes] using μ.hs F u 0

theorem poincare (F : Obs E) : μ.ex (F ^ 2) - μ.ex F ^ 2 ≤ ∑ e, μ.ex (Dp P e F ^ 2) := by
  simpa [Dp_eq_pmul] using μ.brascampLieb F 0

end Gibbs

end

end Base
end

section -- Base.Core
/-! The polynomials are a core for the generator: every polynomial is a Stieltjes vector, and an Euler
scheme for the wave equation turns that into an approximate resolvent. -/

namespace Base

open MvPolynomial

noncomputable section

variable {E : Type*}

/-- `p` has degree at most `n`, and its coefficients weighted by `R ^ degree` sum to at most `M`. -/
inductive Bd (R : ℝ) : ℕ → ℝ → Obs E → Prop
  | const (c : ℝ) : Bd R 0 |c| (C c)
  | mulX {n M p} (e : E) : Bd R n M p → Bd R (n + 1) (R * M) (X e * p)
  | add {n M N p q} : Bd R n M p → Bd R n N q → Bd R n (M + N) (p + q)
  | mono {n m M N p q} : Bd R n M p → n ≤ m → M ≤ N → p = q → Bd R m N q

namespace Bd

variable {R M : ℝ} {n : ℕ} {p : Obs E}

theorem zero : Bd R n 0 (0 : Obs E) := (const 0).mono n.zero_le (by simp) (by simp)

theorem nonneg (hR : 0 < R) (h : Bd R n M p) : 0 ≤ M := by
  induction h with
  --> a✝² : Bd R n✝ M✝ p✝;  a✝¹ : n✝ ≤ m✝;  h : M✝ ≤ N✝;  a✝ : p✝ = q✝;  ih : 0 ≤ M✝  ⊢ 0 ≤ N✝
  | mono _ _ h _ ih => exact ih.trans h
  | _ => positivity

theorem mulC (c : ℝ) (h : Bd R n M p) : Bd R n (|c| * M) (C c * p) := by
  induction h with
  --> a : ℝ  ⊢ Bd R 0 (|c| * |a|) (C c * C a)
  | const a => exact (const (c * a)).mono le_rfl (abs_mul _ _).le C_mul
  --> e : E;  a✝ : Bd R n✝ M✝ p✝;  ih : Bd R n✝ (|c| * M✝) (C c * p✝)
  --> ⊢ Bd R (n✝ + 1) (|c| * (R * M✝)) (C c * (X e * p✝))
  | mulX e _ ih => exact (ih.mulX e).mono le_rfl (by linarith) (by ring)
  --> a✝¹ : Bd R n✝ M✝ p✝;  a✝ : Bd R n✝ N✝ q✝;  h1 : Bd R n✝ (|c| * M✝) (C c * p✝)
  --> h2 : Bd R n✝ (|c| * N✝) (C c * q✝)  ⊢ Bd R n✝ (|c| * (M✝ + N✝)) (C c * (p✝ + q✝))
  | add _ _ h1 h2 => exact (h1.add h2).mono le_rfl (by linarith) (by ring)
  --> a✝ : Bd R n✝ M✝ p✝;  h1 : n✝ ≤ m✝;  h2 : M✝ ≤ N✝;  h3 : p✝ = q✝;  ih : Bd R n✝ (|c| * M✝) (C c * p✝)
  --> ⊢ Bd R m✝ (|c| * N✝) (C c * q✝)
  | mono _ h1 h2 h3 ih => exact ih.mono h1 (by gcongr) (by rw [h3])

theorem deriv (hR : 0 < R) (f : E) (h : Bd R n M p) : Bd R n (n * M / R) (pderiv f p) := by
  induction h with
  --> a : ℝ  ⊢ Bd R 0 (↑0 * |a| / R) ((pderiv f) (C a))
  | const a => exact zero.mono le_rfl (by simp) (by simp)
  | @mulX n M p e h ih =>
    --> e : E;  ih : Bd R n (↑n * M / R) ((pderiv f) p)
    --> ⊢ Bd R (n + 1) (↑(n + 1) * (R * M) / R) ((pderiv f) (X e * p))
    have := h.nonneg hR
    --> this : 0 ≤ M
    by_cases he : e = f
    --> he : e = f
    · exact ((ih.mulX e).add (h.mono n.le_succ le_rfl rfl)).mono le_rfl
        (le_of_eq (by push_cast; field_simp)) (by simp [he])
    --> he : ¬e = f
    · exact (ih.mulX e).mono le_rfl (by push_cast; field_simp; /-> ⊢ ↑n * M ≤ M * (↑n + 1) -/ linarith)
        (by simp [pderiv_X_of_ne he])
  --> a✝¹ : Bd R n✝ M✝ p✝;  a✝ : Bd R n✝ N✝ q✝;  h1 : Bd R n✝ (↑n✝ * M✝ / R) ((pderiv f) p✝)
  --> h2 : Bd R n✝ (↑n✝ * N✝ / R) ((pderiv f) q✝)  ⊢ Bd R n✝ (↑n✝ * (M✝ + N✝) / R) ((pderiv f) (p✝ + q✝))
  | add _ _ h1 h2 => exact (h1.add h2).mono le_rfl (le_of_eq (by ring)) (by simp)
  | mono h h1 h2 h3 ih =>
    --> h : Bd R n✝ M✝ p✝;  h1 : n✝ ≤ m✝;  h2 : M✝ ≤ N✝;  h3 : p✝ = q✝
    --> ih : Bd R n✝ (↑n✝ * M✝ / R) ((pderiv f) p✝)  ⊢ Bd R m✝ (↑m✝ * N✝ / R) ((pderiv f) q✝)
    have := h.nonneg hR
    --> this : 0 ≤ M✝
    exact ih.mono h1 (by gcongr) (by rw [h3])

theorem abs_eval_le (hR : 0 < R) {x : E → ℝ} {t : ℝ} (ht : 1 ≤ t) (hx : ∀ e, |x e| ≤ R * t)
    (h : Bd R n M p) : |eval x p| ≤ M * t ^ n := by
  induction h with
  --> a : ℝ  ⊢ |(eval x) (C a)| ≤ |a| * t ^ 0
  | const a => simp
  | mulX e _ ih =>
    --> e : E;  a✝ : Bd R n✝ M✝ p✝;  ih : |(eval x) p✝| ≤ M✝ * t ^ n✝
    --> ⊢ |(eval x) (X e * p✝)| ≤ R * M✝ * t ^ (n✝ + 1)
    rw [map_mul, abs_mul, eval_X]
    --> ⊢ |x e| * |(eval x) p✝| ≤ R * M✝ * t ^ (n✝ + 1)
    exact (mul_le_mul (hx e) ih (abs_nonneg _) (by positivity)).trans_eq (by ring)
  --> a✝¹ : Bd R n✝ M✝ p✝;  a✝ : Bd R n✝ N✝ q✝;  h1 : |(eval x) p✝| ≤ M✝ * t ^ n✝
  --> h2 : |(eval x) q✝| ≤ N✝ * t ^ n✝  ⊢ |(eval x) (p✝ + q✝)| ≤ (M✝ + N✝) * t ^ n✝
  | add _ _ h1 h2 => rw [map_add, add_mul]; /-> ⊢ |(eval x) p✝ + (eval x) q✝| ≤ M✝ * t ^ n✝ + N✝ * t ^ n✝ -/ exact (abs_add_le _ _).trans (add_le_add h1 h2)
  | mono h h1 h2 h3 ih =>
    --> h : Bd R n✝ M✝ p✝;  h1 : n✝ ≤ m✝;  h2 : M✝ ≤ N✝;  h3 : p✝ = q✝;  ih : |(eval x) p✝| ≤ M✝ * t ^ n✝
    --> ⊢ |(eval x) q✝| ≤ N✝ * t ^ m✝
    have := (h.nonneg hR).trans h2
    --> this : 0 ≤ N✝
    exact h3 ▸ ih.trans (by gcongr)

theorem eval_le [Fintype E] (hR : 0 < R) (hn : n ≤ R ^ 4) (h : Bd R n M p) (x : E → ℝ) :
    eval x p ≤ M * Real.exp (∑ e, x e ^ 4 / 4) := by
  have hs : 0 ≤ ∑ e, (|x e| / R) ^ 4 / 4 := by positivity
  refine (le_abs_self _).trans ((h.abs_eval_le hR (Real.one_le_exp hs) fun e => ?_).trans ?_)
  --> e : E  ⊢ |x e| ≤ R * Real.exp (∑ e, (|x e| / R) ^ 4 / 4)
  · have h1 := Finset.single_le_sum (f := fun e => (|x e| / R) ^ 4 / 4) (fun _ _ => by positivity)
      (Finset.mem_univ e)
    --> h1 : (|x e| / R) ^ 4 / 4 ≤ ∑ x_1, (|x x_1| / R) ^ 4 / 4
    rw [← div_le_iff₀' hR]
    --> ⊢ |x e| / R ≤ Real.exp (∑ e, (|x e| / R) ^ 4 / 4)
    refine le_trans ?_ (Real.add_one_le_exp _)
    --> ⊢ |x e| / R ≤ ∑ e, (|x e| / R) ^ 4 / 4 + 1
    linarith [sq_nonneg ((|x e| / R) ^ 2 - 1), sq_nonneg (|x e| / R - 1)]
  --> ⊢ M * Real.exp (∑ e, (|x e| / R) ^ 4 / 4) ^ n ≤ M * Real.exp (∑ e, x e ^ 4 / 4)
  · have := h.nonneg hR
    --> this : 0 ≤ M
    rw [← Real.exp_nat_mul, Finset.mul_sum]
    --> ⊢ M * Real.exp (∑ i, ↑n * ((|x i| / R) ^ 4 / 4)) ≤ M * Real.exp (∑ e, x e ^ 4 / 4)
    gcongr with e
    --> e : E;  a✝ : e ∈ Finset.univ  ⊢ ↑n * ((|x e| / R) ^ 4 / 4) ≤ x e ^ 4 / 4
    refine (mul_le_mul_of_nonneg_right hn (by positivity)).trans_eq ?_
    --> ⊢ R ^ 4 * ((|x e| / R) ^ 4 / 4) = x e ^ 4 / 4
    rw [div_pow, Even.pow_abs (by decide)]
    --> ⊢ R ^ 4 * (x e ^ 4 / R ^ 4 / 4) = x e ^ 4 / 4
    field_simp

end Bd

/-- `T` raises the degree by at most `d` and the weighted norm by at most `K * R ^ d`. -/
def OrdC (d : ℕ) (K : ℝ) (T : Obs E → Obs E) : Prop :=
  ∀ (R M : ℝ) (n : ℕ) (p : Obs E), 1 ≤ R → (n + d : ℕ) ≤ R ^ 4 → Bd R n M p →
    Bd R (n + d) (K * R ^ d * M) (T p)

theorem OrdC.comp {d d' : ℕ} {K K' : ℝ} {T T' : Obs E → Obs E} (h : OrdC d K T) (h' : OrdC d' K' T') :
    OrdC (d + d') (K * K') fun p => T (T' p) := fun R M n p hR hn hp =>
  (h R _ _ _ hR (le_trans (Nat.cast_le.2 (by omega)) hn)
    (h' R M n p hR (le_trans (Nat.cast_le.2 (by omega)) hn) hp)).mono (by omega) (le_of_eq (by ring)) rfl

theorem OrdC.pow {d : ℕ} {K : ℝ} {T : Module.End ℝ (Obs E)} (h : OrdC d K T) (i : ℕ) :
    OrdC (d * i) (K ^ i) (T ^ i : Module.End ℝ (Obs E)) := by
  induction i with
  --> ⊢ OrdC (d * 0) (K ^ 0) ⇑(T ^ 0)
  | zero => exact fun R M n p _ _ hp => by simpa using hp
  --> ih : OrdC (d * i) (K ^ i) ⇑(T ^ i)  ⊢ OrdC (d * (i + 1)) (K ^ (i + 1)) ⇑(T ^ (i + 1))
  | succ i ih => exact ih.comp h

def HasOrd (d : ℕ) (T : Obs E → Obs E) : Prop := ∃ K, 0 < K ∧ OrdC d K T

namespace HasOrd

variable {d d' : ℕ} {T T' : Obs E → Obs E}

theorem comp : HasOrd d T → HasOrd d' T' → HasOrd (d + d') fun p => T (T' p)
  | ⟨_, h0, h⟩, ⟨_, h0', h'⟩ => ⟨_, mul_pos h0 h0', h.comp h'⟩

theorem add : HasOrd d T → HasOrd d T' → HasOrd d fun p => T p + T' p
  | ⟨_, h0, h⟩, ⟨_, h0', h'⟩ => ⟨_, add_pos h0 h0', fun R M n p hR hn hp =>
    ((h R M n p hR hn hp).add (h' R M n p hR hn hp)).mono le_rfl (by linarith) rfl⟩

theorem mono (h : HasOrd d T) (hd : d ≤ d') (hT : ∀ p, T p = T' p) : HasOrd d' T' := by
  obtain ⟨K, h0, h⟩ := h
  --> K : ℝ;  h0 : 0 < K;  h : OrdC d K T
  refine ⟨K, h0, fun R M n p hR hn hp => ?_⟩
  --> R M : ℝ;  n : ℕ;  p : Obs E;  hR : 1 ≤ R;  hn : ↑(n + d') ≤ R ^ 4;  hp : Bd R n M p
  --> ⊢ Bd R (n + d') (K * R ^ d' * M) (T' p)
  have := hp.nonneg (by positivity)
  --> this : 0 ≤ M
  exact (h R M n p hR (le_trans (by gcongr) hn) hp).mono (by omega) (by gcongr) (hT p)

theorem sum {ι : Type*} (s : Finset ι) {T : ι → Obs E → Obs E} (h : ∀ i, HasOrd d (T i)) :
    HasOrd d fun p => ∑ i ∈ s, T i p := by
  induction s using Finset.cons_induction with
  | empty =>
    --> ⊢ HasOrd d fun p => ∑ i ∈ ∅, T i p
    refine ⟨1, one_pos, fun R M n p hR _ hp => ?_⟩
    --> R M : ℝ;  n : ℕ;  p : Obs E;  hR : 1 ≤ R;  x✝ : ↑(n + d) ≤ R ^ 4;  hp : Bd R n M p
    --> ⊢ Bd R (n + d) (1 * R ^ d * M) ((fun p => ∑ i ∈ ∅, T i p) p)
    have := hp.nonneg (by positivity)
    --> this : 0 ≤ M
    exact Bd.zero.mono le_rfl (by positivity) rfl
  --> i : ι;  h✝ : i ∉ s;  ih : HasOrd d fun p => ∑ i ∈ s, T i p
  --> ⊢ HasOrd d fun p => ∑ i ∈ Finset.cons i s h✝, T i p
  | cons i s _ ih => simpa only [Finset.sum_cons] using (h i).add ih

theorem mulC (c : ℝ) : HasOrd 0 fun p : Obs E => C c * p :=
  ⟨|c| + 1, by positivity, fun R M n p hR _ hp =>
    (hp.mulC c).mono le_rfl (by linarith [hp.nonneg (by positivity)]) rfl⟩

theorem mulX (e : E) : HasOrd 1 fun p : Obs E => X e * p :=
  ⟨1, one_pos, fun R M n p hR _ hp => (hp.mulX e).mono le_rfl (by simp) rfl⟩

theorem deriv (e : E) : HasOrd 3 fun p : Obs E => pderiv e p := by
  refine ⟨1, one_pos, fun R M n p hR hn hp => ?_⟩
  --> R M : ℝ;  n : ℕ;  p : Obs E;  hR : 1 ≤ R;  hn : ↑(n + 3) ≤ R ^ 4;  hp : Bd R n M p
  --> ⊢ Bd R (n + 3) (1 * R ^ 3 * M) ((fun p => (pderiv e) p) p)
  have h0 : 0 < R := by positivity
  refine (hp.deriv h0 e).mono (by omega) ?_ rfl
  --> ⊢ ↑n * M / R ≤ 1 * R ^ 3 * M
  push_cast at hn
  --> hn : ↑n + 3 ≤ R ^ 4
  rw [div_le_iff₀ h0]
  --> ⊢ ↑n * M ≤ 1 * R ^ 3 * M * R
  linarith [hp.nonneg h0, mul_le_mul_of_nonneg_right hn (hp.nonneg h0)]

theorem mul (F : Obs E) : ∃ d, HasOrd d fun p => F * p := by
  induction F using MvPolynomial.induction_on with
  --> a : ℝ  ⊢ ∃ d, HasOrd d fun p => C a * p
  | C a => exact ⟨_, mulC a⟩
  | add p q hp hq =>
    --> p q : MvPolynomial E ℝ;  hp : ∃ d, HasOrd d fun p_1 => p * p_1;  hq : ∃ d, HasOrd d fun p => q * p
    --> ⊢ ∃ d, HasOrd d fun p_1 => (p + q) * p_1
    obtain ⟨⟨a, ha⟩, b, hb⟩ := And.intro hp hq
    --> a : ℕ;  ha : HasOrd a fun p_1 => p * p_1;  b : ℕ;  hb : HasOrd b fun p => q * p
    exact ⟨a + b, ((ha.mono (by omega) fun _ => rfl).add (hb.mono (by omega) fun _ => rfl)).mono le_rfl
      fun _ => by ring⟩
  --> p : MvPolynomial E ℝ;  e : E;  hp : ∃ d, HasOrd d fun p_1 => p * p_1
  --> ⊢ ∃ d, HasOrd d fun p_1 => p * X e * p_1
  | mul_X p e hp => exact ⟨_, (hp.choose_spec.comp (mulX e)).mono le_rfl fun _ => by ring⟩

end HasOrd

variable [Fintype E] {P : Matrix E E ℝ}

theorem hasOrd_gen (P : Matrix E E ℝ) : HasOrd 6 (gen P) := by
  have hD (e : E) : HasOrd 3 (Dp P e) :=
    (HasOrd.sum .univ fun f => (HasOrd.mulC (P e f)).comp (.deriv f)).mono le_rfl
      fun p => (Dp_apply P e p).symm
  have hX (f : E) : HasOrd 3 fun p : Obs E => X f * p + X f * (X f * (X f * p)) :=
    ((HasOrd.mulX f).mono (by omega) fun _ => rfl).add
      (((HasOrd.mulX f).comp (.mulX f)).comp (.mulX f))
  have hF (e : E) : HasOrd 3 fun p => force P e * p :=
    (HasOrd.sum .univ fun f => (HasOrd.mulC (P e f)).comp (hX f)).mono le_rfl fun p => by
      --> e : E;  p : Obs E  ⊢ ∑ i, C (P e i) * (X i * p + X i * (X i * (X i * p))) = force P e * p
      rw [force, pmul, Finset.sum_mul]
      --> ⊢ ∑ i, C (P e i) * (X i * p + X i * (X i * (X i * p))) = ∑ i, C (P e i) * (X i + X i ^ 3) * p
      exact Finset.sum_congr rfl fun _ _ => by ring
  have hd (e : E) : HasOrd 3 (delta P e) :=
    ((hF e).add ((HasOrd.mulC (-1)).comp (hD e))).mono le_rfl fun p => by
      --> e : E;  p : Obs E  ⊢ force P e * p + C (-1) * (Dp P e) p = (delta P e) p
      simp [delta_apply, sub_eq_add_neg]
  exact (HasOrd.sum .univ fun e => (hd e).comp (hD e)).mono le_rfl fun p => (gen_apply P p).symm

theorem exists_wave {η a : ℝ} (hη : 0 ≤ η) (ha : 0 ≤ a) (k : ℕ) : ∃ c s : Polynomial ℝ,
    c * c + .C η * (s * (.X * s)) = (.C η * .X + 1) ^ k ∧ 1 ≤ c.eval (-a) ∧ k ≤ s.eval (-a) ∧
      η * a * (k * (k - 1)) / 2 ≤ c.eval (-a) := by
  induction k with
  --> ⊢ ∃ c s, … = (Polynomial.C η * Polynomial.X + 1) ^ 0 ∧ 1 ≤ Polynomial.eval (-a) c ∧ ↑0 ≤ Polynomial.eval (-a) s ∧ η * a * (↑0 * (↑0 - 1)) / 2 ≤ Polynomial.eval (-a) c
  | zero => exact ⟨1, 0, by simp⟩
  | succ k ih =>
    --> ih : ∃ c s, c * c + Polynomial.C η * (s * (Polynomial.X * s)) = (Polynomial.C η * Polynomial.X + 1) ^ k ∧ 1 ≤ Polynomial.eval (-a) c ∧ ↑k ≤ Polynomial.eval (-a) s ∧ η * a * (↑k * (↑k - 1)) / 2 ≤ Polynomial.eval (-a) c
    --> ⊢ ∃ c s, … = (Polynomial.C η * Polynomial.X + 1) ^ (k + 1) ∧ 1 ≤ Polynomial.eval (-a) c ∧ ↑(k + 1) ≤ Polynomial.eval (-a) s ∧ η * a * (↑(k + 1) * (↑(k + 1) - 1)) / 2 ≤ Polynomial.eval (-a) c
    obtain ⟨c, s, h, h1, h2, h3⟩ := ih
    --> c s : Polynomial ℝ
    --> h : c * c + Polynomial.C η * (s * (Polynomial.X * s)) = (Polynomial.C η * Polynomial.X + 1) ^ k
    --> h1 : 1 ≤ Polynomial.eval (-a) c;  h2 : ↑k ≤ Polynomial.eval (-a) s
    --> h3 : η * a * (↑k * (↑k - 1)) / 2 ≤ Polynomial.eval (-a) c
    refine ⟨c - .C η * .X * s, s + c, by rw [pow_succ, ← h]; ring, ?_⟩
    --> ⊢ 1 ≤ Polynomial.eval (-a) (c - Polynomial.C η * Polynomial.X * s) ∧ ↑(k + 1) ≤ Polynomial.eval (-a) (s + c) ∧ … ≤ Polynomial.eval (-a) (c - Polynomial.C η * Polynomial.X * s)
    have h4 := mul_le_mul_of_nonneg_left h2 (mul_nonneg hη ha)
    --> h4 : η * a * ↑k ≤ η * a * Polynomial.eval (-a) s
    have h5 : 0 ≤ η * a * k := by positivity
    simp only [Polynomial.eval_sub, Polynomial.eval_mul, Polynomial.eval_C, Polynomial.eval_X,
      Polynomial.eval_add, Nat.cast_succ]
    --> ⊢ 1 ≤ Polynomial.eval (-a) c - η * -a * Polynomial.eval (-a) s ∧ ↑k + 1 ≤ Polynomial.eval (-a) s + Polynomial.eval (-a) c ∧ η * a * ((↑k + 1) * (↑k + 1 - 1)) / 2 ≤ Polynomial.eval (-a) c - η * -a * Polynomial.eval (-a) s
    refine ⟨?_, ?_, ?_⟩ <;> linarith

namespace State

variable (μ : State P)

/-- `exp (Σ x⁴ / 4)` has a finite expectation. -/
def Growth : Prop := ∃ K, 0 < K ∧ ∀ (p : Obs E) (M : ℝ), 0 ≤ M →
  (∀ x : E → ℝ, eval x p ≤ M * Real.exp (∑ e, x e ^ 4 / 4)) → μ.ex p ≤ K * M

theorem stieltjes (hμ : μ.Growth) (F : Obs E) : ∃ K B : ℝ, 0 < K ∧ 0 < B ∧ ∀ i m : ℕ, i ≤ m ^ 2 →
    μ.ex (F * (gen P ^ i) F) ≤ K * (B * m) ^ i * i.factorial := by
  obtain ⟨K, hK, hμ⟩ := hμ
  --> K : ℝ;  hK : 0 < K
  --> hμ : ∀ (p : Obs E) (M : ℝ), 0 ≤ M → (∀ (x : E → ℝ), (eval x) p ≤ M * Real.exp (∑ e, x e ^ 4 / 4)) → μ.ex p ≤ K * M
  obtain ⟨A, hA, hgen⟩ := hasOrd_gen P
  --> A : ℝ;  hA : 0 < A;  hgen : OrdC 6 A ⇑(gen P)
  obtain ⟨d, B, hB, hF⟩ := HasOrd.mul F
  --> d : ℕ;  B : ℝ;  hB : 0 < B;  hF : OrdC d B fun p => F * p
  obtain ⟨c, hc⟩ : ∃ c : ℝ, c = 6 + 2 * d := ⟨_, rfl⟩
  have hc1 : 1 ≤ c := by linarith [d.cast_nonneg (α := ℝ)]
  have hF0 := μ.ex_mul_self_nonneg F
  --> hF0 : 0 ≤ μ.ex (F * F)
  refine ⟨K * B ^ 2 * c ^ d + μ.ex (F * F), 2 ^ d * A * c ^ 2 * Real.exp 1, by positivity, by positivity,
    fun i m him => ?_⟩
  --> i m : ℕ;  him : i ≤ m ^ 2
  --> ⊢ μ.ex (F * (gen P ^ i) F) ≤ (K * B ^ 2 * c ^ d + μ.ex (F * F)) * (2 ^ d * A * c ^ 2 * Real.exp 1 * ↑m) ^ i * ↑i.factorial
  rcases i.eq_zero_or_pos with rfl | hi
  --> him : 0 ≤ m ^ 2
  --> ⊢ μ.ex (F * (gen P ^ 0) F) ≤ (K * B ^ 2 * c ^ d + μ.ex (F * F)) * … ^ 0 * ↑(Nat.factorial 0)
  · simp; /-> ⊢ 0 ≤ K * B ^ 2 * c ^ d -/ positivity
  --> hi : i > 0
  have hi1 : (1 : ℝ) ≤ i := by exact_mod_cast hi
  obtain ⟨R, hR, hR4⟩ : ∃ R : ℝ, 1 ≤ R ∧ R ^ 4 = c * i := by
    refine ⟨√√(c * i), by simpa only [Real.one_le_sqrt] using one_le_mul_of_one_le_of_one_le hc1 hi1, ?_⟩
    --> ⊢ √√(c * ↑i) ^ 4 = c * ↑i
    rw [pow_mul _ 2 2, Real.sq_sqrt (by positivity), Real.sq_sqrt (by positivity)]
  have hn : ((0 + (d + (6 * i + d)) : ℕ) : ℝ) ≤ R ^ 4 := by
    rw [hR4, hc]; push_cast
    --> ⊢ 0 + (↑d + (6 * ↑i + ↑d)) ≤ (6 + 2 * ↑d) * ↑i
    linarith [mul_le_mul_of_nonneg_left hi1 d.cast_nonneg]
  have h1 := hμ _ _ (by positivity)
    ((hF.comp ((hgen.pow i).comp hF) R _ _ _ hR hn (.const 1)).eval_le (by positivity) hn)
  --> h1 : μ.ex ((fun p => F * (gen P ^ i) (F * p)) (C 1)) ≤ K * (B * (A ^ i * B) * R ^ (d + (6 * i + d)) * |1|)
  simp only [C_1, mul_one, abs_one] at h1
  --> h1 : μ.ex (F * (gen P ^ i) F) ≤ K * (B * (A ^ i * B) * R ^ (d + (6 * i + d)))
  have h2 : R ^ 2 ≤ c * m := by
    refine le_of_sq_le_sq ?_ (by positivity)
    --> ⊢ (R ^ 2) ^ 2 ≤ (c * ↑m) ^ 2
    rw [← pow_mul, hR4, mul_pow]
    --> ⊢ c * ↑i ≤ c ^ 2 * ↑m ^ 2
    gcongr
    --> ⊢ c ≤ c ^ 2
    · exact le_self_pow₀ hc1 two_ne_zero
    --> ⊢ ↑i ≤ ↑m ^ 2
    · exact_mod_cast him
  have h3 : R ^ 2 ≤ c * 2 ^ i := by
    refine (pow_le_pow_right₀ hR (by omega : 2 ≤ 4)).trans ?_
    --> ⊢ R ^ 4 ≤ c * 2 ^ i
    rw [hR4]; gcongr; /-> ⊢ ↑i ≤ 2 ^ i -/ exact_mod_cast i.lt_two_pow_self.le
  have h4 : (i : ℝ) ^ i ≤ Real.exp 1 ^ i * i.factorial := by
    rw [← div_le_iff₀ (by positivity), ← Real.exp_nat_mul, mul_one]
    --> ⊢ ↑i ^ i / ↑i.factorial ≤ Real.exp ↑i
    exact Real.pow_div_factorial_le_exp _ i.cast_nonneg i
  calc _ ≤ K * B ^ 2 * (R ^ 2) ^ d * (A * c * R ^ 2) ^ i * i ^ i := h1.trans_eq (by
          --> ⊢ K * (B * (A ^ i * B) * R ^ (d + (6 * i + d))) = K * B ^ 2 * (R ^ 2) ^ d * (A * c * R ^ 2) ^ i * ↑i ^ i
          rw [mul_assoc _ (_ ^ i) (_ ^ i), ← mul_pow, show A * c * R ^ 2 * i = A * R ^ 2 * R ^ 4 by
            rw [hR4]; /-> ⊢ A * c * R ^ 2 * ↑i = A * R ^ 2 * (c * ↑i) -/ ring]
          --> ⊢ K * (B * (A ^ i * B) * R ^ (d + (6 * i + d))) = K * B ^ 2 * (R ^ 2) ^ d * (A * R ^ 2 * R ^ 4) ^ i
          ring)
    _ ≤ K * B ^ 2 * (c * 2 ^ i) ^ d * (A * c * (c * m)) ^ i * (Real.exp 1 ^ i * i.factorial) := by gcongr
    _ = (K * B ^ 2 * c ^ d + 0) * (2 ^ d * A * c ^ 2 * Real.exp 1 * m) ^ i * i.factorial := by
          simp only [mul_pow, pow_right_comm (2 : ℝ) d]; /-> ⊢ K * B ^ 2 * (c ^ d * (2 ^ i) ^ d) * (A ^ i * c ^ i * (c ^ i * ↑m ^ i)) * (Real.exp 1 ^ i * ↑i.factorial) = (K * B ^ 2 * c ^ d + 0) * ((2 ^ i) ^ d * A ^ i * (c ^ 2) ^ i * Real.exp 1 ^ i * ↑m ^ i) * ↑i.factorial -/ ring
    _ ≤ _ := by gcongr

theorem energy_le (hμ : μ.Growth) (F : Obs E) : ∃ K b : ℝ, 0 < b ∧ ∀ m : ℕ, 0 < m →
    μ.ex (F * Polynomial.aeval (gen P) ((.C (b / m ^ 3) * .X + 1 : Polynomial ℝ) ^ m ^ 2) F) ≤ K := by
  obtain ⟨K, B, hK, hB, h⟩ := μ.stieltjes hμ F
  --> K B : ℝ;  hK : 0 < K;  hB : 0 < B
  --> h : ∀ (i m : ℕ), i ≤ m ^ 2 → μ.ex (F * (gen P ^ i) F) ≤ K * (B * ↑m) ^ i * ↑i.factorial
  refine ⟨K * 2, 1 / (2 * B), by positivity, fun m hm => ?_⟩
  --> m : ℕ;  hm : 0 < m
  --> ⊢ μ.ex (F * ((Polynomial.aeval (gen P)) ((Polynomial.C (1 / (2 * B) / ↑m ^ 3) * Polynomial.X + 1) ^ m ^ 2)) F) ≤ K * 2
  refine le_trans ?_ (mul_le_mul_of_nonneg_left (sum_geometric_two_le (m ^ 2 + 1)) hK.le)
  --> ⊢ … ≤ K * ∑ i ∈ Finset.range (m ^ 2 + 1), (1 / 2) ^ i
  rw [add_pow, map_sum, LinearMap.sum_apply, Finset.mul_sum, Finset.mul_sum, map_sum]
  --> ⊢ ∑ x ∈ Finset.range (m ^ 2 + 1), μ.ex (F * ((Polynomial.aeval (gen P)) ((Polynomial.C (1 / (2 * B) / ↑m ^ 3) * Polynomial.X) ^ x * 1 ^ (m ^ 2 - x) * ↑((m ^ 2).choose x))) F) ≤ ∑ i ∈ Finset.range (m ^ 2 + 1), K * (1 / 2) ^ i
  refine Finset.sum_le_sum fun i hi => ?_
  --> i : ℕ;  hi : i ∈ Finset.range (m ^ 2 + 1)
  --> ⊢ μ.ex (F * ((Polynomial.aeval (gen P)) (… ^ i * 1 ^ (m ^ 2 - i) * ↑((m ^ 2).choose i))) F) ≤ K * (1 / 2) ^ i
  have h1 (η : ℝ) (n j : ℕ) : (.C η * .X : Polynomial ℝ) ^ i * 1 ^ j * n = (η ^ i * n) • .X ^ i := by
    simp [Polynomial.smul_eq_C_mul]; /-> ⊢ (Polynomial.C η * Polynomial.X) ^ i * ↑n = Polynomial.C η ^ i * ↑n * Polynomial.X ^ i -/ ring
  rw [h1, map_smul, Polynomial.aeval_X_pow, LinearMap.smul_apply, mul_smul_comm, map_smul, smul_eq_mul]
  --> ⊢ (1 / (2 * B) / ↑m ^ 3) ^ i * ↑((m ^ 2).choose i) * μ.ex (F * (gen P ^ i) F) ≤ K * (1 / 2) ^ i
  grw [h i m (Finset.mem_range_succ_iff.1 hi), Nat.choose_le_pow_div (α := ℝ)]
  --> ⊢ (1 / (2 * B) / ↑m ^ 3) ^ i * (↑(m ^ 2) ^ i / ↑i.factorial) * (K * (B * ↑m) ^ i * ↑i.factorial) ≤ K * (1 / 2) ^ i
  refine le_of_eq ?_
  --> ⊢ … = K * (1 / 2) ^ i
  simp only [div_pow, Nat.cast_pow]
  --> ⊢ 1 ^ i / (2 * B) ^ i / (↑m ^ 3) ^ i * ((↑m ^ 2) ^ i / ↑i.factorial) * (K * (B * ↑m) ^ i * ↑i.factorial) = K * (1 ^ i / 2 ^ i)
  field_simp
  --> ⊢ (↑m ^ 2) ^ i * (B * ↑m) ^ i * 2 ^ i = (2 * B) ^ i * (↑m ^ 3) ^ i
  ring

theorem ex_aeval_mul (q : Polynomial ℝ) (F G : Obs E) :
    μ.ex (Polynomial.aeval (gen P) q F * G) = μ.ex (F * Polynomial.aeval (gen P) q G) := by
  induction q using Polynomial.induction_on generalizing F G with
  --> a : ℝ
  --> ⊢ μ.ex (((Polynomial.aeval (gen P)) (Polynomial.C a)) F * G) = μ.ex (F * ((Polynomial.aeval (gen P)) (Polynomial.C a)) G)
  | C a => simp
  --> p : Polynomial ℝ
  --> hp : ∀ (F G : Obs E), μ.ex (((Polynomial.aeval (gen P)) p) F * G) = μ.ex (F * ((Polynomial.aeval (gen P)) p) G)
  --> hq : ∀ (F G : Obs E), μ.ex (((Polynomial.aeval (gen P)) q) F * G) = μ.ex (F * ((Polynomial.aeval (gen P)) q) G)
  --> ⊢ μ.ex (((Polynomial.aeval (gen P)) (p + q)) F * G) = μ.ex (F * ((Polynomial.aeval (gen P)) (p + q)) G)
  | add p q hp hq => simp only [map_add, LinearMap.add_apply, add_mul, mul_add, hp, hq]
  | monomial n a ih =>
    --> n : ℕ;  a : ℝ
    --> ih : ∀ (F G : Obs E), μ.ex (((Polynomial.aeval (gen P)) (Polynomial.C a * Polynomial.X ^ n)) F * G) = μ.ex (F * ((Polynomial.aeval (gen P)) (Polynomial.C a * Polynomial.X ^ n)) G)
    --> ⊢ μ.ex (((Polynomial.aeval (gen P)) (Polynomial.C a * Polynomial.X ^ (n + 1))) F * G) = μ.ex (F * ((Polynomial.aeval (gen P)) (Polynomial.C a * Polynomial.X ^ (n + 1))) G)
    rw [pow_succ, ← mul_assoc]
    --> ⊢ μ.ex (((Polynomial.aeval (gen P)) (Polynomial.C a * Polynomial.X ^ n * Polynomial.X)) F * G) = μ.ex (F * ((Polynomial.aeval (gen P)) (Polynomial.C a * Polynomial.X ^ n * Polynomial.X)) G)
    generalize Polynomial.C a * .X ^ n = q at ih ⊢
    --> ih : ∀ (F G : Obs E), μ.ex (((Polynomial.aeval (gen P)) q) F * G) = μ.ex (F * ((Polynomial.aeval (gen P)) q) G)
    --> ⊢ μ.ex (((Polynomial.aeval (gen P)) (q * Polynomial.X)) F * G) = μ.ex (F * ((Polynomial.aeval (gen P)) (q * Polynomial.X)) G)
    conv_rhs => rw [mul_comm q]
    --> ⊢ … = μ.ex (F * ((Polynomial.aeval (gen P)) (Polynomial.X * q)) G)
    simp only [map_mul, Module.End.mul_apply, ih, Polynomial.aeval_X, μ.ex_gen_mul_comm]

theorem exists_resolvent (hμ : μ.Growth) (F : Obs E) {a ε : ℝ} (ha : 0 < a) (hε : 0 < ε) :
    ∃ g, μ.ex ((F - gen P g - a • g) ^ 2) ≤ ε := by
  obtain ⟨K, b, hb, h⟩ := μ.energy_le hμ F
  --> K b : ℝ;  hb : 0 < b
  --> h : ∀ (m : ℕ), 0 < m → μ.ex (F * ((Polynomial.aeval (gen P)) ((Polynomial.C (b / ↑m ^ 3) * Polynomial.X + 1) ^ m ^ 2)) F) ≤ K
  obtain ⟨m, hm0, hm⟩ := ((Filter.eventually_gt_atTop 0).and
    (tendsto_natCast_atTop_atTop.eventually_ge_atTop (K / ε / (b * a / 2) + 1))).exists
  --> m : ℕ;  hm0 : 0 < m;  hm : K / ε / (b * a / 2) + 1 ≤ ↑m
  have hη : 0 ≤ b / m ^ 3 := by positivity
  obtain ⟨c, s, hcs, h1, -, h2⟩ := exists_wave hη ha.le (m ^ 2)
  --> c s : Polynomial ℝ
  --> hcs : c * c + Polynomial.C (b / ↑m ^ 3) * (s * (Polynomial.X * s)) = (Polynomial.C (b / ↑m ^ 3) * Polynomial.X + 1) ^ m ^ 2
  --> h1 : 1 ≤ Polynomial.eval (-a) c
  --> h2 : b / ↑m ^ 3 * a * (↑(m ^ 2) * (↑(m ^ 2) - 1)) / 2 ≤ Polynomial.eval (-a) c
  have h3 : K / ε ≤ c.eval (-a) ^ 2 := by
    refine le_trans ?_ (h2.trans (le_self_pow₀ h1 two_ne_zero))
    --> ⊢ K / ε ≤ b / ↑m ^ 3 * a * (↑(m ^ 2) * (↑(m ^ 2) - 1)) / 2
    rw [← le_sub_iff_add_le, div_le_iff₀ (by positivity)] at hm
    --> hm : K / ε ≤ (↑m - 1) * (b * a / 2)
    refine hm.trans ?_
    --> ⊢ (↑m - 1) * (b * a / 2) ≤ b / ↑m ^ 3 * a * (↑(m ^ 2) * (↑(m ^ 2) - 1)) / 2
    have : (1 : ℝ) ≤ m := by exact_mod_cast hm0
    push_cast
    --> ⊢ (↑m - 1) * (b * a / 2) ≤ b / ↑m ^ 3 * a * (↑m ^ 2 * (↑m ^ 2 - 1)) / 2
    field_simp
    --> ⊢ ↑m * (↑m - 1) ≤ ↑m ^ 2 - 1
    linarith
  have h4 : μ.ex (Polynomial.aeval (gen P) c F ^ 2) ≤ K := by
    refine le_trans ?_ (h m hm0)
    --> ⊢ … ≤ μ.ex (F * ((Polynomial.aeval (gen P)) ((Polynomial.C (b / ↑m ^ 3) * Polynomial.X + 1) ^ m ^ 2)) F)
    rw [← hcs, ← Polynomial.smul_eq_C_mul, sq]
    --> ⊢ μ.ex (((Polynomial.aeval (gen P)) c) F * ((Polynomial.aeval (gen P)) c) F) ≤ μ.ex (F * ((Polynomial.aeval (gen P)) (c * c + (b / ↑m ^ 3) • (s * (Polynomial.X * s)))) F)
    simp only [map_add, map_smul, map_mul, LinearMap.add_apply, LinearMap.smul_apply,
      Module.End.mul_apply, mul_add, mul_smul_comm, Polynomial.aeval_X]
    --> ⊢ … ≤ μ.ex (F * ((Polynomial.aeval (gen P)) c) (((Polynomial.aeval (gen P)) c) F)) + (b / ↑m ^ 3) • μ.ex (F * ((Polynomial.aeval (gen P)) s) ((gen P) (((Polynomial.aeval (gen P)) s) F)))
    rw [← μ.ex_aeval_mul c F, ← μ.ex_aeval_mul s F, ← μ.ex_gen_mul_comm, μ.ex_gen_mul]
    --> ⊢ … ≤ μ.ex (((Polynomial.aeval (gen P)) c) F * ((Polynomial.aeval (gen P)) c) F) + (b / ↑m ^ 3) • ∑ e, μ.ex ((Dp P e) (((Polynomial.aeval (gen P)) s) F) * (Dp P e) (((Polynomial.aeval (gen P)) s) F))
    exact le_add_of_nonneg_right (mul_nonneg hη (Finset.sum_nonneg fun _ _ => μ.ex_mul_self_nonneg _))
  obtain ⟨r, hr⟩ := Polynomial.X_sub_C_dvd_sub_C_eval (a := -a) (p := c)
  --> r : Polynomial ℝ
  --> hr : c - Polynomial.C (Polynomial.eval (-a) c) = (Polynomial.X - Polynomial.C (-a)) * r
  generalize c.eval (-a) = t at h1 h3 hr
  --> t : ℝ;  h1 : 1 ≤ t;  h3 : K / ε ≤ t ^ 2
  --> hr : c - Polynomial.C t = (Polynomial.X - Polynomial.C (-a)) * r
  refine ⟨-t⁻¹ • Polynomial.aeval (gen P) r F, ?_⟩
  --> ⊢ μ.ex ((F - (gen P) (-t⁻¹ • ((Polynomial.aeval (gen P)) r) F) - a • -t⁻¹ • ((Polynomial.aeval (gen P)) r) F) ^ 2) ≤ ε
  have h5 : F - gen P (-t⁻¹ • Polynomial.aeval (gen P) r F) - a • -t⁻¹ • Polynomial.aeval (gen P) r F =
      t⁻¹ • Polynomial.aeval (gen P) c F := by
    rw [sub_eq_iff_eq_add.1 hr]
    --> ⊢ … = t⁻¹ • ((Polynomial.aeval (gen P)) ((Polynomial.X - Polynomial.C (-a)) * r + Polynomial.C t)) F
    simp only [map_add, map_mul, map_sub, map_smul, Polynomial.aeval_X, Polynomial.aeval_C,
      LinearMap.add_apply, LinearMap.sub_apply, Module.End.mul_apply, Module.algebraMap_end_apply]
    --> ⊢ F - -t⁻¹ • (gen P) (((Polynomial.aeval (gen P)) r) F) - … = t⁻¹ • ((gen P) (((Polynomial.aeval (gen P)) r) F) - -a • ((Polynomial.aeval (gen P)) r) F + t • F)
    match_scalars <;> field_simp
  rw [h5, smul_pow, map_smul, smul_eq_mul, inv_pow, inv_mul_le_iff₀ (by positivity)]
  --> ⊢ μ.ex (((Polynomial.aeval (gen P)) c) F ^ 2) ≤ t ^ 2 * ε
  exact h4.trans ((div_le_iff₀ hε).1 h3)

/-- A qualitative Poincaré inequality. -/
def Ergodic : Prop := ∀ F : Obs E, ∃ K B : ℝ, 0 < K ∧ 0 < B ∧ ∀ G : Obs E,
  μ.ex (F * G) - μ.ex F * μ.ex G ≤ K + B * ∑ e, μ.ex (Dp P e G ^ 2)

theorem dense_of_ergodic (hμ : μ.Growth) (he : μ.Ergodic) (F : Obs E) (ε : ℝ) (hε : 0 < ε) :
    ∃ g, μ.ex ((F - C (μ.ex F) - gen P g) ^ 2) ≤ ε := by
  have h0 : μ.ex (F - C (μ.ex F)) = 0 := by simp
  generalize F - C (μ.ex F) = H at h0
  --> H : Obs E;  h0 : μ.ex H = 0  ⊢ ∃ g, μ.ex ((H - (gen P) g) ^ 2) ≤ ε
  obtain ⟨K, B, hK, hB, he⟩ := he H
  --> K B : ℝ;  hK : 0 < K;  hB : 0 < B
  --> he : ∀ (G : Obs E), μ.ex (H * G) - μ.ex H * μ.ex G ≤ K + B * ∑ e, μ.ex ((Dp P e) G ^ 2)
  obtain ⟨a, ha, ha'⟩ : ∃ a, 0 < a ∧ a * (B * K) = ε / 4 :=
    ⟨ε / 4 / (B * K), by positivity, by field_simp⟩
  obtain ⟨g, hg⟩ := μ.exists_resolvent hμ H ha (half_pos hε)
  --> g : Obs E;  hg : μ.ex ((H - (gen P) g - a • g) ^ 2) ≤ ε / 2
  refine ⟨g, ?_⟩
  --> ⊢ μ.ex ((H - (gen P) g) ^ 2) ≤ ε
  have h1 : μ.ex (H * g) ≤ B * K + μ.ex (gen P g * g) := by
    have := he (B⁻¹ • g)
    --> this : μ.ex (H * B⁻¹ • g) - μ.ex H * μ.ex (B⁻¹ • g) ≤ K + B * ∑ e, μ.ex ((Dp P e) (B⁻¹ • g) ^ 2)
    simp only [h0, mul_smul_comm, map_smul, Derivation.map_smul, smul_pow, smul_eq_mul,
      ← Finset.mul_sum] at this
    --> this : B⁻¹ * μ.ex (H * g) - 0 * (B⁻¹ * μ.ex g) ≤ K + B * (B⁻¹ ^ 2 * ∑ i, μ.ex ((Dp P i) g ^ 2))
    simp only [μ.ex_gen_mul, ← sq]
    --> ⊢ μ.ex (H * g) ≤ B * K + ∑ x, μ.ex ((Dp P x) g ^ 2)
    field_simp at this
    --> this : μ.ex (H * g) - 0 * μ.ex g ≤ B * K + ∑ i, μ.ex ((Dp P i) g ^ 2)
    linarith
  rw [sub_sq, mul_assoc, map_add, map_sub, ex_ofNat_mul, mul_smul_comm, map_smul, sub_mul, map_sub,
    smul_eq_mul] at hg
  --> hg : μ.ex ((H - (gen P) g) ^ 2) - 2 * (a * (μ.ex (H * g) - μ.ex ((gen P) g * g))) + μ.ex ((a • g) ^ 2) ≤ ε / 2
  linarith [mul_le_mul_of_nonneg_left h1 ha.le, μ.ex_sq_nonneg (a • g)]

end State

end

end Base
end

section -- Base.Inst
/-! Shortcut instances. With all of Mathlib imported, instance search finds these through étale algebras,
Picard groups or the uniqueness of Haar measure, and the kernels would have to replay all of that. -/

namespace Base

open MeasureTheory

instance (priority := high) (M : Type*) [AddCommMonoid M] [Module ℝ M] : Module.IsTorsionFree ℝ M :=
  DivisionSemiring.to_moduleIsTorsionFree
instance (priority := high) (M : Type*) [AddCommMonoid M] [Module ℂ M] : Module.IsTorsionFree ℂ M :=
  DivisionSemiring.to_moduleIsTorsionFree
instance (priority := high) (M : Type*) [AddCommMonoid M] [Module ℚ M] : Module.IsTorsionFree ℚ M :=
  DivisionSemiring.to_moduleIsTorsionFree
instance (priority := high) (M : Type*) [AddCommGroup M] [Module ℝ M] : Module.Free ℝ M :=
  .of_divisionRing _ _
instance (priority := high) (M : Type*) [AddCommGroup M] [Module ℂ M] : Module.Free ℂ M :=
  .of_divisionRing _ _
instance (priority := high) (M : Type*) [AddCommGroup M] [Module ℝ M] : Module.Projective ℝ M := .of_free
instance (priority := high) (M : Type*) [AddCommGroup M] [Module ℂ M] : Module.Projective ℂ M := .of_free
instance (priority := high) : FaithfulSMul ℝ ℝ := ⟨fun h => mul_right_cancel₀ one_ne_zero (h 1)⟩
instance (priority := high) : FaithfulSMul ℂ ℂ := ⟨fun h => mul_right_cancel₀ one_ne_zero (h 1)⟩
instance (priority := high) : FaithfulSMul ℝ ℂ := ⟨fun h => by simpa using h 1⟩
instance (priority := high) : IsNoetherianRing ℝ := PrincipalIdealRing.isNoetherianRing
instance (priority := high) : IsNoetherianRing ℂ := PrincipalIdealRing.isNoetherianRing
instance (priority := high) : PosSMulStrictMono ℝ ℝ := ⟨fun _ ha _ _ h => mul_lt_mul_of_pos_left h ha⟩
instance (priority := high) : (volume : Measure ℝ).IsNegInvariant :=
  ⟨by simpa only [Measure.neg, neg_one_mul, inv_neg, inv_one, abs_neg, abs_one, ENNReal.ofReal_one, one_smul]
    using Real.map_volume_mul_left (a := -1) (by simp)⟩
instance (priority := high) (S : Type*) [Fintype S] : (volume : Measure (S → ℝ)).IsNegInvariant :=
  Measure.pi.isNegInvariant _

end Base
end

section -- Base.Tame
/-! Functions of polynomial growth, and a crude Poincaré inequality for quasi-concave densities. -/

namespace Base

open MeasureTheory

noncomputable section

variable {U V W : Type*} [NormedAddCommGroup U] [NormedAddCommGroup V] [NormedAddCommGroup W]

/-- Continuous, with polynomial growth. -/
@[fun_prop] def Tame (f : V → W) : Prop := Continuous f ∧ ∃ n : ℕ, ∀ x, ‖f x‖ ≤ (2 + ‖x‖) ^ n

namespace Tame

theorem pow_le (x : V) {n m : ℕ} (h : n ≤ m) : (2 + ‖x‖) ^ n ≤ (2 + ‖x‖) ^ m :=
  pow_le_pow_right₀ (by linarith [norm_nonneg x]) h

theorem pow_add_le (x : V) (n m : ℕ) : (2 + ‖x‖) ^ n + (2 + ‖x‖) ^ m ≤ (2 + ‖x‖) ^ (n + m + 1) := by
  have : 0 ≤ (2 + ‖x‖) ^ (n + m) * ‖x‖ := by positivity
  rw [pow_succ]
  --> ⊢ (2 + ‖x‖) ^ n + (2 + ‖x‖) ^ m ≤ (2 + ‖x‖) ^ (n + m) * (2 + ‖x‖)
  linarith [pow_le x (n.le_add_right m), pow_le x (m.le_add_left n)]

@[fun_prop] protected theorem id : Tame fun x : V => x := ⟨continuous_id, 1, by simp⟩

@[fun_prop] protected theorem const (c : W) : Tame fun _ : V => c := by
  obtain ⟨n, hn⟩ := pow_unbounded_of_one_lt ‖c‖ one_lt_two
  --> n : ℕ;  hn : ‖c‖ < 2 ^ n
  exact ⟨continuous_const, n, fun x => hn.le.trans (by gcongr; /-> x : V  ⊢ 2 ≤ 2 + ‖x‖ -/ simp)⟩

@[fun_prop] protected theorem comp {g : V → W} {f : U → V} (hg : Tame g) (hf : Tame f) :
    Tame fun x => g (f x) := by
  obtain ⟨⟨hg, m, hm⟩, hf, n, hn⟩ := And.intro hg hf
  --> hg : Continuous g;  m : ℕ;  hm : ∀ (x : V), ‖g x‖ ≤ (2 + ‖x‖) ^ m;  hf : Continuous f;  n : ℕ
  --> hn : ∀ (x : U), ‖f x‖ ≤ (2 + ‖x‖) ^ n
  refine ⟨hg.comp hf, (1 + n + 1) * m, fun x => (hm _).trans ?_⟩
  --> x : U  ⊢ (2 + ‖f x‖) ^ m ≤ (2 + ‖x‖) ^ ((1 + n + 1) * m)
  rw [pow_mul]
  --> ⊢ (2 + ‖f x‖) ^ m ≤ ((2 + ‖x‖) ^ (1 + n + 1)) ^ m
  gcongr
  --> ⊢ 2 + ‖f x‖ ≤ (2 + ‖x‖) ^ (1 + n + 1)
  linarith [pow_add_le x 1 n, hn x, norm_nonneg x]

@[fun_prop] protected theorem add {f g : V → W} (hf : Tame f) (hg : Tame g) :
    Tame fun x => f x + g x := by
  obtain ⟨⟨hg, m, hm⟩, hf, n, hn⟩ := And.intro hg hf
  --> hg : Continuous g;  m : ℕ;  hm : ∀ (x : V), ‖g x‖ ≤ (2 + ‖x‖) ^ m;  hf : Continuous f;  n : ℕ
  --> hn : ∀ (x : V), ‖f x‖ ≤ (2 + ‖x‖) ^ n
  exact ⟨hf.add hg, _, fun x => (norm_add_le_of_le (hn x) (hm x)).trans (pow_add_le x n m)⟩

theorem of_le {f : V → W} {g : V → U} (hf : Tame f) (hg : Continuous g) (h : ∀ x, ‖g x‖ ≤ ‖f x‖) :
    Tame g := ⟨hg, hf.2.imp fun _ hn x => (h x).trans (hn x)⟩

@[fun_prop] protected theorem neg {f : V → W} (hf : Tame f) : Tame fun x => -f x :=
  hf.of_le hf.1.neg (by simp)

@[fun_prop] protected theorem sub {f g : V → W} (hf : Tame f) (hg : Tame g) :
    Tame fun x => f x - g x := by
  simpa only [sub_eq_add_neg] using hf.add hg.neg

@[fun_prop] protected theorem norm {f : V → W} (hf : Tame f) : Tame fun x => ‖f x‖ :=
  hf.of_le hf.1.norm (by simp)

@[fun_prop] protected theorem fst {f : V → U × W} (hf : Tame f) : Tame fun x => (f x).1 :=
  hf.of_le hf.1.fst fun _ => norm_fst_le _

@[fun_prop] protected theorem snd {f : V → U × W} (hf : Tame f) : Tame fun x => (f x).2 :=
  hf.of_le hf.1.snd fun _ => norm_snd_le _

@[fun_prop] protected theorem apply {E : Type*} [Fintype E] (e : E) : Tame fun x : E → W => x e :=
  Tame.id.of_le (continuous_apply e) fun _ => norm_le_pi_norm _ _

@[fun_prop] protected theorem mul {f g : V → ℝ} (hf : Tame f) (hg : Tame g) :
    Tame fun x => f x * g x := by
  obtain ⟨⟨hg, m, hm⟩, hf, n, hn⟩ := And.intro hg hf
  --> hg : Continuous g;  m : ℕ;  hm : ∀ (x : V), ‖g x‖ ≤ (2 + ‖x‖) ^ m;  hf : Continuous f;  n : ℕ
  --> hn : ∀ (x : V), ‖f x‖ ≤ (2 + ‖x‖) ^ n
  exact ⟨hf.mul hg, n + m, fun x => (norm_mul_le_of_le (hn x) (hm x)).trans (pow_add _ _ _).ge⟩

@[fun_prop] protected theorem pow {f : V → ℝ} (hf : Tame f) (n : ℕ) : Tame fun x => f x ^ n := by
  induction n with
  --> ⊢ Tame fun x => f x ^ 0
  | zero => simpa only [pow_zero] using Tame.const _
  --> ih : Tame fun x => f x ^ n  ⊢ Tame fun x => f x ^ (n + 1)
  | succ n ih => simpa only [pow_succ] using ih.mul hf

@[fun_prop] protected theorem eval {E : Type*} [Fintype E] (F : MvPolynomial E ℝ) :
    Tame fun x : E → ℝ => MvPolynomial.eval x F := by
  induction F using MvPolynomial.induction_on with
  --> a : ℝ  ⊢ Tame fun x => (MvPolynomial.eval x) (MvPolynomial.C a)
  | C a => simpa using Tame.const _
  --> p q : MvPolynomial E ℝ;  hp : Tame fun x => (MvPolynomial.eval x) p
  --> hq : Tame fun x => (MvPolynomial.eval x) q  ⊢ Tame fun x => (MvPolynomial.eval x) (p + q)
  | add p q hp hq => simpa using hp.add hq
  --> p : MvPolynomial E ℝ;  e : E;  hp : Tame fun x => (MvPolynomial.eval x) p
  --> ⊢ Tame fun x => (MvPolynomial.eval x) (p * MvPolynomial.X e)
  | mul_X p e hp => simpa using hp.mul (.apply e)

protected theorem clm [NormedSpace ℝ V] [NormedSpace ℝ W] (A : V →L[ℝ] W) : Tame A :=
  ((Tame.const ‖A‖).mul Tame.id.norm).of_le A.continuous (by simpa using A.le_opNorm)

end Tame

variable [MeasurableSpace V] (ν : Measure V)

/-- Balls have polynomial volume. -/
class PolyVol : Prop where
  out : ∃ d : ℕ, ∀ n : ℕ, ν (Metric.closedBall 0 n) ≤ .ofReal ((2 + n) ^ d)

instance (S : Type*) [Fintype S] : PolyVol (volume : Measure (S → ℝ)) :=
  ⟨2 * Fintype.card S, fun n => by
    --> ⊢ volume (Metric.closedBall 0 ↑n) ≤ ENNReal.ofReal ((2 + ↑n) ^ (2 * Fintype.card S))
    rw [Real.volume_pi_closedBall _ n.cast_nonneg, pow_mul]
    --> ⊢ ENNReal.ofReal ((2 * ↑n) ^ Fintype.card S) ≤ ENNReal.ofReal (((2 + ↑n) ^ 2) ^ Fintype.card S)
    gcongr
    --> ⊢ 2 * ↑n ≤ (2 + ↑n) ^ 2
    linarith [sq_nonneg (n + 1 : ℝ)]⟩

instance [SFinite ν] [h : PolyVol ν] : PolyVol (ν.prod ν) := by
  obtain ⟨d, hd⟩ := h
  --> d : ℕ;  hd : ∀ (n : ℕ), ν (Metric.closedBall 0 ↑n) ≤ ENNReal.ofReal ((2 + ↑n) ^ d)
  refine ⟨d + d, fun n => ?_⟩
  --> n : ℕ  ⊢ (ν.prod ν) (Metric.closedBall 0 ↑n) ≤ ENNReal.ofReal ((2 + ↑n) ^ (d + d))
  rw [← closedBall_prod_same, Measure.prod_prod, pow_add, ENNReal.ofReal_mul (by positivity)]
  --> ⊢ ν (Metric.closedBall 0.1 ↑n) * ν (Metric.closedBall 0.2 ↑n) ≤ ENNReal.ofReal ((2 + ↑n) ^ d) * ENNReal.ofReal ((2 + ↑n) ^ d)
  exact mul_le_mul' (hd n) (hd n)

variable [BorelSpace V] [hν : PolyVol ν]

theorem exists_integrable_inv : ∃ m : ℕ, Integrable (fun x : V => ((1 + ‖x‖) ^ m)⁻¹) ν := by
  obtain ⟨d, hd⟩ := hν
  --> d : ℕ;  hd : ∀ (n : ℕ), ν (Metric.closedBall 0 ↑n) ≤ ENNReal.ofReal ((2 + ↑n) ^ d)
  refine ⟨d + 2, Measurable.aestronglyMeasurable (by fun_prop), ?_⟩
  --> ⊢ HasFiniteIntegral (fun x => ((1 + ‖x‖) ^ (d + 2))⁻¹) ν
  have hs := ((summable_nat_add_iff 2).2 (Real.summable_nat_pow_inv.2 one_lt_two)).mul_left (3 ^ (d + 2))
  --> hs : Summable fun i => 3 ^ (d + 2) * (↑(i + 2) ^ 2)⁻¹
  calc _ ≤ ∫⁻ x, ∑' n : ℕ,
        (Metric.closedBall 0 n).indicator (fun _ => .ofReal (((2 + n) / 3) ^ (d + 2))⁻¹) x ∂ν := by
        refine lintegral_mono fun x => le_trans ?_ (ENNReal.le_tsum ⌈‖x‖⌉₊)
        --> x : V
        --> ⊢ ‖(fun x => ((1 + ‖x‖) ^ (d + 2))⁻¹) x‖ₑ ≤ (Metric.closedBall 0 ↑⌈‖x‖⌉₊).indicator (fun x_1 => ENNReal.ofReal (((2 + ↑⌈‖x‖⌉₊) / 3) ^ (d + 2))⁻¹) x
        rw [Set.indicator_of_mem (by simpa using Nat.le_ceil _), Real.enorm_eq_ofReal (by positivity)]
        --> ⊢ ENNReal.ofReal ((fun x => ((1 + ‖x‖) ^ (d + 2))⁻¹) x) ≤ ENNReal.ofReal (((2 + ↑⌈‖x‖⌉₊) / 3) ^ (d + 2))⁻¹
        dsimp only
        --> ⊢ ENNReal.ofReal ((1 + ‖x‖) ^ (d + 2))⁻¹ ≤ ENNReal.ofReal (((2 + ↑⌈‖x‖⌉₊) / 3) ^ (d + 2))⁻¹
        gcongr
        --> ⊢ (2 + ↑⌈‖x‖⌉₊) / 3 ≤ 1 + ‖x‖
        linarith [Nat.ceil_lt_add_one (norm_nonneg x), norm_nonneg x]
    _ ≤ _ := ?_
    _ < _ := hs.tsum_ofReal_lt_top
  --> ⊢ ∫⁻ (x : V), ∑' (n : ℕ), (Metric.closedBall 0 ↑n).indicator (fun x => ENNReal.ofReal (((2 + ↑n) / 3) ^ (d + 2))⁻¹) x ∂ν ≤ ∑' (i : ℕ), ENNReal.ofReal (3 ^ (d + 2) * (↑(i + 2) ^ 2)⁻¹)
  rw [lintegral_tsum fun _ => (measurable_const.indicator measurableSet_closedBall).aemeasurable]
  --> ⊢ ∑' (i : ℕ), ∫⁻ (a : V), (Metric.closedBall 0 ↑i).indicator (fun x => ENNReal.ofReal (((2 + ↑i) / 3) ^ (d + 2))⁻¹) a ∂ν ≤ …
  refine ENNReal.tsum_le_tsum fun n => ?_
  --> n : ℕ
  --> ⊢ ∫⁻ (a : V), (Metric.closedBall 0 ↑n).indicator (fun x => ENNReal.ofReal (((2 + ↑n) / 3) ^ (d + 2))⁻¹) a ∂ν ≤ ENNReal.ofReal (3 ^ (d + 2) * (↑(n + 2) ^ 2)⁻¹)
  grw [lintegral_indicator_const measurableSet_closedBall, hd, ← ENNReal.ofReal_mul (by positivity)]
  --> ⊢ ENNReal.ofReal ((((2 + ↑n) / 3) ^ (d + 2))⁻¹ * (2 + ↑n) ^ d) ≤ ENNReal.ofReal (3 ^ (d + 2) * (↑(n + 2) ^ 2)⁻¹)
  refine ENNReal.ofReal_le_ofReal (le_of_eq ?_)
  --> ⊢ (((2 + ↑n) / 3) ^ (d + 2))⁻¹ * (2 + ↑n) ^ d = 3 ^ (d + 2) * (↑(n + 2) ^ 2)⁻¹
  rw [div_pow, add_comm n]; push_cast
  --> ⊢ ((2 + ↑n) ^ (d + 2) / 3 ^ (d + 2))⁻¹ * (2 + ↑n) ^ d = 3 ^ (d + 2) * ((2 + ↑n) ^ 2)⁻¹
  field_simp; /-> ⊢ (2 + ↑n) ^ 2 * (2 + ↑n) ^ d = (2 + ↑n) ^ (d + 2) -/ ring

variable [NormedSpace ℝ V] [SecondCountableTopology V] [SFinite ν] [ν.IsAddRightInvariant]

omit [NormedSpace ℝ V] [SecondCountableTopology V] [SFinite ν] [ν.IsAddRightInvariant] in
theorem Tame.integrable_mul {f H : V → ℝ} (hf : Tame f) (hH : Continuous H)
    (hc : ∃ c, 0 < c ∧ ∀ x, c * ‖x‖ ^ 2 ≤ H x) : Integrable (fun x => f x * Real.exp (-H x)) ν := by
  obtain ⟨m, hm⟩ := exists_integrable_inv ν
  --> m : ℕ;  hm : Integrable (fun x => ((1 + ‖x‖) ^ m)⁻¹) ν
  obtain ⟨hf, n, hn⟩ := hf
  --> hf : Continuous f;  n : ℕ;  hn : ∀ (x : V), ‖f x‖ ≤ (2 + ‖x‖) ^ n
  obtain ⟨c, hc, hcH⟩ := hc
  --> c : ℝ;  hc : 0 < c;  hcH : ∀ (x : V), c * ‖x‖ ^ 2 ≤ H x
  refine (hm.const_mul (Real.exp (n + (n + m) ^ 2 / c))).mono'
    (Continuous.aestronglyMeasurable (by fun_prop)) (.of_forall fun x => ?_)
  --> x : V  ⊢ ‖f x * Real.exp (-H x)‖ ≤ Real.exp (↑n + (↑n + ↑m) ^ 2 / c) * ((1 + ‖x‖) ^ m)⁻¹
  have h1 : 1 + ‖x‖ ≤ Real.exp ‖x‖ := by linarith [Real.add_one_le_exp ‖x‖]
  have h2 : 2 + ‖x‖ ≤ Real.exp (1 + ‖x‖) := by linarith [Real.add_one_le_exp (1 + ‖x‖)]
  have h3 : (n + m) * ‖x‖ - c * ‖x‖ ^ 2 ≤ (n + m) ^ 2 / c := by
    rw [le_div_iff₀ hc]
    --> ⊢ ((↑n + ↑m) * ‖x‖ - c * ‖x‖ ^ 2) * c ≤ (↑n + ↑m) ^ 2
    linarith [sq_nonneg (n + m - 2 * c * ‖x‖), sq_nonneg (n + m : ℝ)]
  rw [le_mul_inv_iff₀ (by positivity), norm_mul, Real.norm_of_nonneg (Real.exp_nonneg _)]
  --> ⊢ ‖f x‖ * Real.exp (-H x) * (1 + ‖x‖) ^ m ≤ Real.exp (↑n + (↑n + ↑m) ^ 2 / c)
  grw [hn x, h1, h2]
  --> ⊢ Real.exp (1 + ‖x‖) ^ n * Real.exp (-H x) * Real.exp ‖x‖ ^ m ≤ Real.exp (↑n + (↑n + ↑m) ^ 2 / c)
  simp only [← Real.exp_nat_mul, ← Real.exp_add, Real.exp_le_exp]
  --> ⊢ ↑n * (1 + ‖x‖) + -H x + ↑m * ‖x‖ ≤ ↑n + (↑n + ↑m) ^ 2 / c
  linarith [hcH x]

omit [NormedSpace ℝ V] [ν.IsAddRightInvariant] in
theorem Tame.integrable_mul_prod {f : V × V → ℝ} {H : V → ℝ} (hf : Tame f) (hH : Continuous H)
    (hc : ∃ c, 0 < c ∧ ∀ x, c * ‖x‖ ^ 2 ≤ H x) :
    Integrable (fun p => f p * Real.exp (-(H p.1 + H p.2))) (ν.prod ν) := by
  obtain ⟨c, hc, hcH⟩ := hc
  --> c : ℝ;  hc : 0 < c;  hcH : ∀ (x : V), c * ‖x‖ ^ 2 ≤ H x
  have h0 (x : V) : 0 ≤ H x := le_trans (by positivity) (hcH x)
  refine hf.integrable_mul _ (by fun_prop) ⟨c, hc, fun p => ?_⟩
  --> p : V × V  ⊢ c * ‖p‖ ^ 2 ≤ H p.1 + H p.2
  rw [Prod.norm_def, max_def]
  --> ⊢ c * (if ‖p.1‖ ≤ ‖p.2‖ then ‖p.2‖ else ‖p.1‖) ^ 2 ≤ H p.1 + H p.2
  split <;> linarith [hcH p.1, hcH p.2, h0 p.1, h0 p.2]

omit hν in
theorem integral_lineDeriv_eq_zero {F F' : V → ℝ} {v : V} (hF : Integrable F ν) (hF' : Integrable F' ν)
    (hc : Continuous F') (h : ∀ x, HasDerivAt (fun t : ℝ => F (x + t • v)) (F' x) 0) : ∫ x, F' x ∂ν = 0 := by
  have h1 (x : V) : ∫ t in Set.Ioc (0 : ℝ) 1, F' (x + t • v) = F (x + v) - F x := by
    have h0 (t : ℝ) : HasDerivAt (fun t : ℝ => F (x + t • v)) (F' (x + t • v)) t := by
      have := HasDerivAt.comp_sub_const (f := fun s : ℝ => F (x + t • v + s • v)) t t
        ((sub_self t).symm ▸ h _)
      --> this : HasDerivAt (fun x_1 => F (x + t • v + (x_1 - t) • v)) (F' (x + t • v)) t
      simpa only [add_assoc, ← add_smul, add_sub_cancel] using this
    have := intervalIntegral.integral_eq_sub_of_hasDerivAt (a := 0) (b := 1) (fun t _ => h0 t)
      (Continuous.intervalIntegrable (by fun_prop) _ _)
    --> this : ∫ (y : ℝ) in 0..1, F' (x + y • v) = F (x + 1 • v) - F (x + 0 • v)
    simpa [intervalIntegral.integral_of_le] using this
  have h2 := (MeasurePreserving.id (volume.restrict (Set.Ioc (0 : ℝ) 1))).skew_product
    (g := fun t x => x + t • v) (by fun_prop) (.of_forall fun _ => map_add_right_eq_self ν _)
  --> h2 : MeasurePreserving (fun p => (id p.1, p.2 + p.1 • v)) ((volume.restrict (Set.Ioc 0 1)).prod ν) ((volume.restrict (Set.Ioc 0 1)).prod ν)
  have h3 := hF'.comp_snd (volume.restrict (Set.Ioc (0 : ℝ) 1))
  --> h3 : Integrable (fun x => F' x.2) ((volume.restrict (Set.Ioc 0 1)).prod ν)
  have h4 := (integral_map h2.aemeasurable (h2.map_eq.symm ▸ h3.aestronglyMeasurable)).trans
    (integral_prod_symm _ (h2.integrable_comp_of_integrable h3))
  --> h4 : ∫ (y : ℝ × V), F' y.2 ∂Measure.map (fun p => (id p.1, p.2 + p.1 • v)) ((volume.restrict (Set.Ioc 0 1)).prod ν) = ∫ (y : V), ∫ (x : ℝ) in Set.Ioc 0 1, F' (id (x, y).1, (x, y).2 + (x, y).1 • v).2 ∂ν
  rw [h2.map_eq, integral_prod _ h3] at h4
  --> h4 : ∫ (x : ℝ) in Set.Ioc 0 1, ∫ (y : V), F' (x, y).2 ∂ν = …
  simpa [h1, integral_sub (hF.comp_add_right v) hF, integral_add_right_eq_self] using h4

omit hν in
theorem integral_segment {k N : V → ℝ} (hk : Integrable k ν) (hN : Integrable N ν) :
    Integrable (fun p : V × V => ∫ t in Set.Ioc (0 : ℝ) 1, k (p.1 - p.2) * N (p.2 + t • (p.1 - p.2)))
      (ν.prod ν) ∧
    ∫ p : V × V, (∫ t in Set.Ioc (0 : ℝ) 1, k (p.1 - p.2) * N (p.2 + t • (p.1 - p.2))) ∂ν.prod ν =
      (∫ x, k x ∂ν) * ∫ x, N x ∂ν := by
  have h1 (t : ℝ) : MeasurePreserving (fun p : V × V => (p.1 - p.2, p.2 + t • (p.1 - p.2)))
      (ν.prod ν) (ν.prod ν) :=
    ((MeasurePreserving.id ν).skew_product (g := fun w y => y + t • w) (by fun_prop)
      (.of_forall fun _ => map_add_right_eq_self ν _)).comp (measurePreserving_sub_prod ν ν)
  have h2 := (MeasurePreserving.id (volume.restrict (Set.Ioc (0 : ℝ) 1))).skew_product
    (g := fun t (p : V × V) => (p.1 - p.2, p.2 + t • (p.1 - p.2))) (by fun_prop)
    (.of_forall fun t => (h1 t).map_eq)
  --> h2 : MeasurePreserving (fun p => (id p.1, p.2.1 - p.2.2, p.2.2 + p.1 • (p.2.1 - p.2.2))) ((volume.restrict (Set.Ioc 0 1)).prod (ν.prod ν)) ((volume.restrict (Set.Ioc 0 1)).prod (ν.prod ν))
  have h3 := (hk.mul_prod hN).comp_snd (volume.restrict (Set.Ioc (0 : ℝ) 1))
  --> h3 : Integrable (fun x => k x.2.1 * N x.2.2) ((volume.restrict (Set.Ioc 0 1)).prod (ν.prod ν))
  have h4 := h2.integrable_comp_of_integrable h3
  --> h4 : Integrable ((fun x => k x.2.1 * N x.2.2) ∘ fun p => (id p.1, p.2.1 - p.2.2, p.2.2 + p.1 • (p.2.1 - p.2.2))) ((volume.restrict (Set.Ioc 0 1)).prod (ν.prod ν))
  refine ⟨h4.integral_prod_right, (integral_prod_symm _ h4).symm.trans ?_⟩
  --> ⊢ ∫ (z : ℝ × V × V), ((fun x => k x.2.1 * N x.2.2) ∘ fun p => (id p.1, p.2.1 - p.2.2, p.2.2 + p.1 • (p.2.1 - p.2.2))) z ∂(volume.restrict (Set.Ioc 0 1)).prod (ν.prod ν) = …
  refine (integral_map h2.aemeasurable (h2.map_eq.symm ▸ h3.aestronglyMeasurable)).symm.trans ?_
  --> ⊢ ∫ (y : ℝ × V × V), k y.2.1 * N y.2.2 ∂Measure.map (fun p => …) (… (ν.prod ν)) = …
  rw [h2.map_eq, integral_prod _ h3]
  --> ⊢ ∫ (x : ℝ) in Set.Ioc 0 1, ∫ (y : V × V), k (x, y).2.1 * N (x, y).2.2 ∂ν.prod ν = …
  simp [integral_prod_mul]

theorem weak_poincare {f H : V → ℝ} (hf : Tame f) (hH : Continuous H)
    (hc : ∃ c, 0 < c ∧ ∀ x, c * ‖x‖ ^ 2 ≤ H x)
    (hq : ∀ x y, ∀ t ∈ Set.Ioc (0 : ℝ) 1, H (y + t • (x - y)) ≤ H x + H y) {Q : V → ℝ} (hQ : Tame Q) :
    ∃ K B : ℝ, ∀ g N : V → ℝ, Tame g → Tame N → (∀ x, 0 ≤ N x) →
      (∀ x y a, a * (g x - g y) ≤ a ^ 2 * Q (x - y) + ∫ t in (0 : ℝ)..1, N (y + t • (x - y))) →
      (∫ x, f x * g x * Real.exp (-H x) ∂ν) * (∫ x, Real.exp (-H x) ∂ν) -
        (∫ x, f x * Real.exp (-H x) ∂ν) * (∫ x, g x * Real.exp (-H x) ∂ν) ≤
        K + B * ∫ x, N x * Real.exp (-H x) ∂ν := by
  obtain ⟨m, hm⟩ := exists_integrable_inv ν
  --> m : ℕ;  hm : Integrable (fun x => ((1 + ‖x‖) ^ m)⁻¹) ν
  have hi {f : V × V → ℝ} (hf : Tame f) := hf.integrable_mul_prod ν hH hc
  --> hi : ∀ {f : V × V → ℝ}, Tame f → Integrable (fun p => f p * Real.exp (-(H p.1 + H p.2))) (ν.prod ν)
  have h1 := hi (f := fun p => f p.1 ^ 2 * (1 + ‖p.1 - p.2‖) ^ m * Q (p.1 - p.2)) (by fun_prop)
  --> h1 : Integrable (fun p => f p.1 ^ 2 * (1 + ‖p.1 - p.2‖) ^ m * Q (p.1 - p.2) * Real.exp (-(H p.1 + H p.2))) (ν.prod ν)
  refine ⟨∫ p, f p.1 ^ 2 * (1 + ‖p.1 - p.2‖) ^ m * Q (p.1 - p.2) * Real.exp (-(H p.1 + H p.2)) ∂ν.prod ν,
    ∫ x, ((1 + ‖x‖) ^ m)⁻¹ ∂ν, fun g N hg hN hN0 h => ?_⟩
  --> g N : V → ℝ;  hg : Tame g;  hN : Tame N;  hN0 : ∀ (x : V), 0 ≤ N x
  --> h : ∀ (x y : V) (a : ℝ), a * (g x - g y) ≤ a ^ 2 * Q (x - y) + ∫ (t : ℝ) in 0..1, N (y + t • (x - y))
  --> ⊢ … ≤ ∫ (p : V × V), f p.1 ^ 2 * (1 + ‖p.1 - p.2‖) ^ m * Q (p.1 - p.2) * Real.exp (-(H p.1 + H p.2)) ∂ν.prod ν + (∫ (x : V), ((1 + ‖x‖) ^ m)⁻¹ ∂ν) * ∫ (x : V), N x * Real.exp (-H x) ∂ν
  obtain ⟨h2, h3⟩ := integral_segment ν hm (hN.integrable_mul ν hH hc)
  --> h2 : Integrable (fun p => ∫ (t : ℝ) in Set.Ioc 0 1, ((1 + ‖p.1 - p.2‖) ^ m)⁻¹ * (N (p.2 + t • (p.1 - p.2)) * Real.exp (-H (p.2 + t • (p.1 - p.2))))) (ν.prod ν)
  --> h3 : ∫ (p : V × V), ∫ (t : ℝ) in Set.Ioc 0 1, ((1 + ‖p.1 - p.2‖) ^ m)⁻¹ * (N (p.2 + t • (p.1 - p.2)) * Real.exp (-H (p.2 + t • (p.1 - p.2)))) ∂ν.prod ν = (∫ (x : V), ((1 + ‖x‖) ^ m)⁻¹ ∂ν) * ∫ (x : V), N x * Real.exp (-H x) ∂ν
  have h4 := ((hf.mul hg).integrable_mul ν hH hc).mul_prod ((Tame.const 1).integrable_mul ν hH hc)
  --> h4 : Integrable (fun z => f z.1 * g z.1 * Real.exp (-H z.1) * (1 * Real.exp (-H z.2))) (ν.prod ν)
  have h5 := (hf.integrable_mul ν hH hc).mul_prod (hg.integrable_mul ν hH hc)
  --> h5 : Integrable (fun z => f z.1 * Real.exp (-H z.1) * (g z.2 * Real.exp (-H z.2))) (ν.prod ν)
  simp only [one_mul] at h4
  --> h4 : Integrable (fun z => f z.1 * g z.1 * Real.exp (-H z.1) * Real.exp (-H z.2)) (ν.prod ν)
  rw [← h3, ← integral_add h1 h2, ← integral_prod_mul, ← integral_prod_mul, ← integral_sub h4 h5]
  --> ⊢ ∫ (a : V × V), f a.1 * g a.1 * Real.exp (-H a.1) * Real.exp (-H a.2) - f a.1 * Real.exp (-H a.1) * (g a.2 * Real.exp (-H a.2)) ∂ν.prod ν ≤ ∫ (a : V × V), f a.1 ^ 2 * (1 + ‖a.1 - a.2‖) ^ m * Q (a.1 - a.2) * Real.exp (-(H a.1 + H a.2)) + ∫ (t : ℝ) in Set.Ioc 0 1, ((1 + ‖a.1 - a.2‖) ^ m)⁻¹ * (N (a.2 + t • (a.1 - a.2)) * Real.exp (-H (a.2 + t • (a.1 - a.2)))) ∂ν.prod ν
  refine integral_mono (h4.sub h5) (h1.add h2) fun ⟨x, y⟩ => ?_
  --> x✝ : V × V;  x y : V  ⊢ (long)
  dsimp only
  --> ⊢ f x * g x * Real.exp (-H x) * Real.exp (-H y) - f x * Real.exp (-H x) * (g y * Real.exp (-H y)) ≤ f x ^ 2 * (1 + ‖x - y‖) ^ m * Q (x - y) * Real.exp (-(H x + H y)) + ∫ (t : ℝ) in Set.Ioc 0 1, ((1 + ‖x - y‖) ^ m)⁻¹ * (N (y + t • (x - y)) * Real.exp (-H (y + t • (x - y))))
  have hw : 0 < (1 + ‖x - y‖) ^ m := by positivity
  generalize (1 + ‖x - y‖) ^ m = w at hw
  --> w : ℝ;  hw : 0 < w
  --> ⊢ … ≤ f x ^ 2 * w * Q (x - y) * Real.exp (-(H x + H y)) + ∫ (t : ℝ) in Set.Ioc 0 1, w⁻¹ * …
  have h6 := h x y (f x * w)
  --> h6 : f x * w * (g x - g y) ≤ (f x * w) ^ 2 * Q (x - y) + ∫ (t : ℝ) in 0..1, N (y + t • (x - y))
  rw [intervalIntegral.integral_of_le zero_le_one] at h6
  --> h6 : f x * w * (g x - g y) ≤ (f x * w) ^ 2 * Q (x - y) + ∫ (x_1 : ℝ) in Set.Ioc 0 1, N (y + x_1 • (x - y)) ∂volume
  have h7 : (∫ t in Set.Ioc (0 : ℝ) 1, N (y + t • (x - y))) * Real.exp (-(H x + H y)) ≤
      ∫ t in Set.Ioc (0 : ℝ) 1, N (y + t • (x - y)) * Real.exp (-H (y + t • (x - y))) := by
    have := hN.1
    --> this : Continuous N
    rw [← integral_mul_const]
    --> ⊢ ∫ (a : ℝ) in Set.Ioc 0 1, N (y + a • (x - y)) * Real.exp (-(H x + H y)) ≤ …
    refine setIntegral_mono_on (Continuous.integrableOn_Ioc (by fun_prop))
      (Continuous.integrableOn_Ioc (by fun_prop)) measurableSet_Ioc fun t ht => ?_
    --> t : ℝ;  ht : t ∈ Set.Ioc 0 1
    --> ⊢ N (y + t • (x - y)) * Real.exp (-(H x + H y)) ≤ N (y + t • (x - y)) * Real.exp (-H (y + t • (x - y)))
    exact mul_le_mul_of_nonneg_left (Real.exp_le_exp.2 (neg_le_neg (hq x y t ht))) (hN0 _)
  rw [integral_const_mul]
  --> ⊢ … ≤ … + w⁻¹ * ∫ (a : ℝ) in Set.Ioc 0 1, N (y + a • (x - y)) * Real.exp (-H (y + a • (x - y)))
  grw [← h7, ← sub_le_iff_le_add'.2 h6]
  --> ⊢ … ≤ … + w⁻¹ * ((f x * w * (g x - g y) - (f x * w) ^ 2 * Q (x - y)) * Real.exp (-(H x + H y)))
  rw [neg_add, Real.exp_add]
  --> ⊢ … ≤ f x ^ 2 * w * Q (x - y) * (Real.exp (-H x) * Real.exp (-H y)) + w⁻¹ * (… * (Real.exp (-H x) * Real.exp (-H y)))
  exact le_of_eq (by field_simp; /-> ⊢ f x * (g x - g y) = f x * (f x * w * Q (x - y) + (g x - g y - f x * w * Q (x - y))) -/ ring)

end

end Base
end

section -- Base.Coords
/-! The Gibbs state, built from linear coordinates `x = A φ` with a Gaussian pinning `B φ` of the kernel. -/

namespace Base

open MeasureTheory Matrix MvPolynomial

noncomputable section

variable {E S K : Type*} [Fintype E] [Fintype S] [Fintype K] {P : Matrix E E ℝ}

omit [Fintype E] in
theorem hasDerivAt_eval (D : Derivation ℝ (Obs E) (Obs E)) {v : E → ℝ} (hD : ∀ e, D (X e) = C (v e))
    (F : Obs E) (x : E → ℝ) (t : ℝ) :
    HasDerivAt (fun t : ℝ => eval (x + t • v) F) (eval (x + t • v) (D F)) t := by
  induction F using MvPolynomial.induction_on with
  --> a : ℝ  ⊢ HasDerivAt (fun t => (eval (x + t • v)) (C a)) ((eval (x + t • v)) (D (C a))) t
  | C a => simpa using hasDerivAt_const t a
  --> p q : MvPolynomial E ℝ;  hp : HasDerivAt (fun t => (eval (x + t • v)) p) ((eval (x + t • v)) (D p)) t
  --> hq : HasDerivAt (fun t => (eval (x + t • v)) q) ((eval (x + t • v)) (D q)) t
  --> ⊢ HasDerivAt (fun t => (eval (x + t • v)) (p + q)) ((eval (x + t • v)) (D (p + q))) t
  | add p q hp hq => simpa using hp.fun_add hq
  | mul_X p e hp =>
    --> p : MvPolynomial E ℝ;  e : E
    --> hp : HasDerivAt (fun t => (eval (x + t • v)) p) ((eval (x + t • v)) (D p)) t
    --> ⊢ HasDerivAt (fun t => (eval (x + t • v)) (p * X e)) ((eval (x + t • v)) (D (p * X e))) t
    simp only [map_mul, eval_X]
    --> ⊢ HasDerivAt (fun t => (eval (x + t • v)) p * (x + t • v) e) ((eval (x + t • v)) (D (p * X e))) t
    exact (hp.fun_mul ((hasDerivAt_mul_const (v e)).const_add (x e))).congr_deriv (by simp [hD]; /-> ⊢ (eval (x + t • v)) (D p) * (x e + t * v e) + (eval (x + t • v)) p * v e = (eval (x + t • v)) p * v e + (x e + t * v e) * (eval (x + t • v)) (D p) -/ ring)

theorem mul_eval_sub_le (hP : IsProj P) (G : Obs E) (x v : E → ℝ) (hv : P *ᵥ v = v) (a : ℝ) :
    a * (eval (x + v) G - eval x G) ≤
      a ^ 2 * eval v (∑ e, X e ^ 2) + ∫ t in (0 : ℝ)..1, eval (x + t • v) (∑ e, Dp P e G ^ 2) := by
  have h0 (F : Obs E) : (∑ e, v e • Dp P e) F = ∑ e, C (v e) * Dp P e F := by
    simpa only [Derivation.coeFnAddMonoidHom_apply, Finset.sum_apply, Derivation.smul_apply,
      smul_eq_C_mul] using
      congrFun (map_sum Derivation.coeFnAddMonoidHom (fun e => v e • Dp P e) Finset.univ) F
  have h1 := hasDerivAt_eval (∑ e, v e • Dp P e) (v := v) (fun e => by
    --> e : E  ⊢ (∑ e, v e • Dp P e) (X e) = C (v e)
    rw [h0, ← congrFun hv e]
    --> ⊢ ∑ e_1, C (v e_1) * (Dp P e_1) (X e) = C ((P *ᵥ v) e)
    simp [mulVec, dotProduct, hP.symm e, mul_comm]) G x
  --> h1 : ∀ (t : ℝ), HasDerivAt (fun t => (eval (x + t • v)) G) ((eval (x + t • v)) ((∑ e, v e • Dp P e) G)) t
  have hi (F : Obs E) : IntervalIntegrable (fun t : ℝ => eval (x + t • v) F) volume 0 1 :=
    (F.continuous_eval.comp (by fun_prop)).intervalIntegrable _ _
  have h2 := intervalIntegral.integral_eq_sub_of_hasDerivAt (fun t _ => h1 t) (hi _)
  --> h2 : ∫ (y : ℝ) in 0..1, (eval (x + y • v)) ((∑ e, v e • Dp P e) G) = (eval (x + 1 • v)) G - (eval (x + 0 • v)) G
  rw [one_smul, zero_smul, add_zero] at h2
  --> h2 : ∫ (y : ℝ) in 0..1, (eval (x + y • v)) ((∑ e, v e • Dp P e) G) = (eval (x + v)) G - (eval x) G
  rw [← h2, ← intervalIntegral.integral_const_mul]
  --> ⊢ ∫ (x_1 : ℝ) in 0..1, a * (eval (x + x_1 • v)) ((∑ e, v e • Dp P e) G) ≤ …
  refine (intervalIntegral.integral_mono zero_le_one ((hi _).const_mul a)
    ((intervalIntegrable_const (c := a ^ 2 * eval v (∑ e, X e ^ 2))).add (hi (∑ e, Dp P e G ^ 2)))
    fun t => ?_).trans_eq ?_
  --> t : ℝ  ⊢ a * (eval (x + t • v)) ((∑ e, v e • Dp P e) G) ≤ a ^ 2 * (eval v) (∑ e, X e ^ 2) + …
  · simp only [h0, map_sum, map_mul, map_pow, eval_C, eval_X, Finset.mul_sum, ← Finset.sum_add_distrib]
    --> ⊢ ∑ i, a * (v i * (eval (x + t • v)) ((Dp P i) G)) ≤ ∑ x_1, (a ^ 2 * v x_1 ^ 2 + (eval (x + t • v)) ((Dp P x_1) G) ^ 2)
    refine Finset.sum_le_sum fun e _ => ?_
    --> e : E;  x✝ : e ∈ Finset.univ
    --> ⊢ a * (v e * (eval (x + t • v)) ((Dp P e) G)) ≤ a ^ 2 * v e ^ 2 + (eval (x + t • v)) ((Dp P e) G) ^ 2
    generalize eval (x + t • v) (Dp P e G) = y
    --> y : ℝ  ⊢ a * (v e * y) ≤ a ^ 2 * v e ^ 2 + y ^ 2
    linarith [sq_nonneg (a * v e - y), sq_nonneg (a * v e + y)]
  --> ⊢ ∫ (u : ℝ) in 0..1, a ^ 2 * (eval v) (∑ e, X e ^ 2) + (eval (x + u • v)) (∑ e, (Dp P e) G ^ 2) = …
  · rw [intervalIntegral.integral_add intervalIntegrable_const (hi _), intervalIntegral.integral_const,
      sub_zero, one_smul]

theorem pow_segment_le {n : ℕ} (hn : Even n) (x y : ℝ) {t : ℝ} (ht : t ∈ Set.Ioc 0 1) :
    (y + t * (x - y)) ^ n ≤ x ^ n + y ^ n := by
  have h := (hn.convexOn_pow (𝕜 := ℝ)).le_on_segment' (Set.mem_univ x) (Set.mem_univ y) ht.1.le
    (sub_nonneg.2 ht.2) (by ring)
  --> h : (t • x + (1 - t) • y) ^ n ≤ max (x ^ n) (y ^ n)
  rw [show y + t * (x - y) = t • x + (1 - t) • y by simp only [smul_eq_mul]; /-> ⊢ y + t * (x - y) = t * x + (1 - t) * y -/ ring]
  --> ⊢ (t • x + (1 - t) • y) ^ n ≤ x ^ n + y ^ n
  exact h.trans (max_le_add_of_nonneg (hn.pow_nonneg _) (hn.pow_nonneg _))

/-- Linear coordinates for the range of `P`. -/
structure Coords (P : Matrix E E ℝ) (S K : Type*) where
  isProj : IsProj P
  A : (S → ℝ) →ₗ[ℝ] E → ℝ
  B : (S → ℝ) →ₗ[ℝ] K → ℝ
  proj_A : ∀ φ, P *ᵥ A φ = A φ
  lift : ∀ e, ∃ ψ, A ψ = P e ∧ B ψ = 0
  inj : ∀ φ, A φ = 0 → B φ = 0 → φ = 0

namespace Coords

variable (c : Coords P S K)

/-- The Gaussian part of the energy. -/
def H₀ (φ : S → ℝ) : ℝ := ∑ e, c.A φ e ^ 2 / 2 + ∑ k, c.B φ k ^ 2 / 2

def H (φ : S → ℝ) : ℝ := c.H₀ φ + ∑ e, c.A φ e ^ 4 / 4

def Z : ℝ := ∫ φ, Real.exp (-c.H φ)

theorem continuous_H₀ : Continuous c.H₀ := by
  have := c.A.continuous_of_finiteDimensional
  --> this : Continuous ⇑c.A
  have := c.B.continuous_of_finiteDimensional
  --> this : Continuous ⇑c.B
  unfold H₀; /-> ⊢ Continuous fun φ => ∑ e, c.A φ e ^ 2 / 2 + ∑ k, c.B φ k ^ 2 / 2 -/ fun_prop

theorem continuous_H : Continuous c.H := by
  have := c.A.continuous_of_finiteDimensional
  --> this : Continuous ⇑c.A
  have := c.continuous_H₀
  --> this : Continuous c.H₀
  unfold H; /-> ⊢ Continuous fun φ => c.H₀ φ + ∑ e, c.A φ e ^ 4 / 4 -/ fun_prop

theorem coercive₀ : ∃ a, 0 < a ∧ ∀ φ, a * ‖φ‖ ^ 2 ≤ c.H₀ φ := by
  obtain ⟨a, ha, h⟩ := (c.A.prod c.B).exists_antilipschitzWith
    (LinearMap.ker_eq_bot'.2 fun φ h => c.inj φ (congrArg Prod.fst h) (congrArg Prod.snd h))
  --> a : NNReal;  ha : a > 0;  h : AntilipschitzWith a ⇑(c.A.prod c.B)
  refine ⟨(2 * a ^ 2)⁻¹, by positivity, fun φ => ?_⟩
  --> φ : S → ℝ  ⊢ (2 * ↑a ^ 2)⁻¹ * ‖φ‖ ^ 2 ≤ c.H₀ φ
  have h0 : 0 ≤ ∑ e, c.A φ e ^ 2 / 2 := by positivity
  have h1 : 0 ≤ ∑ k, c.B φ k ^ 2 / 2 := by positivity
  have h2 : ‖(c.A.prod c.B) φ‖ ≤ √(2 * c.H₀ φ) := by
    refine norm_prod_le_iff (x := (c.A φ, c.B φ)) |>.2 ⟨?_, ?_⟩ <;>
      refine (pi_norm_le_iff_of_nonneg (by positivity)).2 fun e => Real.abs_le_sqrt ?_ <;> rw [H₀]
    --> e : E  ⊢ (c.A φ, c.B φ).1 e ^ 2 ≤ 2 * (∑ e, c.A φ e ^ 2 / 2 + ∑ k, c.B φ k ^ 2 / 2)
    · linarith [Finset.single_le_sum (f := fun e => c.A φ e ^ 2 / 2) (fun _ _ => by positivity)
        (Finset.mem_univ e)]
    --> e : K  ⊢ (c.A φ, c.B φ).2 e ^ 2 ≤ 2 * (∑ e, c.A φ e ^ 2 / 2 + ∑ k, c.B φ k ^ 2 / 2)
    · linarith [Finset.single_le_sum (f := fun e => c.B φ e ^ 2 / 2) (fun _ _ => by positivity)
        (Finset.mem_univ e)]
  grw [h.le_mul_norm (map_zero _) φ, h2]
  --> ⊢ (2 * ↑a ^ 2)⁻¹ * (↑a * √(2 * c.H₀ φ)) ^ 2 ≤ c.H₀ φ
  rw [mul_pow, Real.sq_sqrt (by rw [H₀]; /-> ⊢ 0 ≤ 2 * (∑ e, c.A φ e ^ 2 / 2 + ∑ k, c.B φ k ^ 2 / 2) -/ positivity)]
  --> ⊢ (2 * ↑a ^ 2)⁻¹ * (↑a ^ 2 * (2 * c.H₀ φ)) ≤ c.H₀ φ
  exact le_of_eq (by field_simp)

theorem coercive : ∃ a, 0 < a ∧ ∀ φ, a * ‖φ‖ ^ 2 ≤ c.H φ :=
  c.coercive₀.imp fun _ h => ⟨h.1, fun φ => le_add_of_le_of_nonneg (h.2 φ) (by positivity)⟩

theorem integrable {f : (S → ℝ) → ℝ} (hf : Tame f) : Integrable fun φ => f φ * Real.exp (-c.H φ) :=
  hf.integrable_mul _ c.continuous_H c.coercive

omit [Fintype K] in
theorem tame_A : Tame c.A := Tame.clm c.A.toContinuousLinearMap

omit [Fintype K] in
theorem tame (F : Obs E) : Tame fun φ => eval (c.A φ) F := (Tame.eval F).comp c.tame_A

theorem Z_pos : 0 < c.Z := integral_exp_pos (by simpa using c.integrable (.const 1))

/-- The expectation. -/
def ex : Obs E →ₗ[ℝ] ℝ where
  toFun F := (∫ φ, eval (c.A φ) F * Real.exp (-c.H φ)) / c.Z
  map_add' F G := by
    --> ⊢ (∫ (φ : S → ℝ), (eval (c.A φ)) (F + G) * Real.exp (-c.H φ)) / c.Z = (∫ (φ : S → ℝ), (eval (c.A φ)) F * Real.exp (-c.H φ)) / c.Z + (∫ (φ : S → ℝ), (eval (c.A φ)) G * Real.exp (-c.H φ)) / c.Z
    simp only [map_add, add_mul, integral_add (c.integrable (c.tame F)) (c.integrable (c.tame G)), add_div]
  map_smul' a F := by simp [mul_assoc, integral_const_mul, mul_div_assoc]

theorem ex_apply (F : Obs E) : c.ex F = (∫ φ, eval (c.A φ) F * Real.exp (-c.H φ)) / c.Z := rfl

/-- The Schwinger–Dyson equation for functions of polynomial growth. -/
theorem integral_force_mul (e : E) {f f' : (E → ℝ) → ℝ} (hf : Tame f) (hf' : Tame f')
    (h : ∀ x, HasDerivAt (fun t : ℝ => f (x + t • P e)) (f' x) 0) :
    ∫ φ, eval (c.A φ) (force P e) * f (c.A φ) * Real.exp (-c.H φ) =
      ∫ φ, f' (c.A φ) * Real.exp (-c.H φ) := by
  obtain ⟨ψ, hA, hB⟩ := c.lift e
  --> ψ : S → ℝ;  hA : c.A ψ = P e;  hB : c.B ψ = 0
  have h1 (φ : S → ℝ) : HasDerivAt (fun t : ℝ => c.H (φ + t • ψ)) (eval (c.A φ) (force P e)) 0 := by
    have h (n : ℕ) (a : ℝ) := HasDerivAt.fun_sum (u := Finset.univ) fun f _ =>
      (((hasDerivAt_mul_const (x := 0) (P e f)).const_add (c.A φ f)).fun_pow n).div_const a
    --> h : ∀ (n : ℕ) (a : ℝ), HasDerivAt (fun y => ∑ i, (c.A φ i + y * P e i) ^ n / a) (∑ i, ↑n * (c.A φ i + 0 * P e i) ^ (n - 1) * P e i / a) 0
    simp only [H, H₀, map_add, map_smul, hA, hB, smul_zero, add_zero]
    --> ⊢ HasDerivAt (fun t => ∑ x, (c.A φ + t • P e) x ^ 2 / 2 + ∑ x, c.B φ x ^ 2 / 2 + ∑ x, (c.A φ + t • P e) x ^ 4 / 4) ((eval (c.A φ)) (force P e)) 0
    refine (((h 2 2).add_const _).fun_add (h 4 4)).congr_deriv ?_
    --> ⊢ ∑ i, ↑2 * (c.A φ i + 0 * P e i) ^ (2 - 1) * P e i / 2 + ∑ i, ↑4 * (c.A φ i + 0 * P e i) ^ (4 - 1) * P e i / 4 = (eval (c.A φ)) (force P e)
    rw [force, pmul, map_sum, ← Finset.sum_add_distrib]
    --> ⊢ ∑ x, (↑2 * (c.A φ x + 0 * P e x) ^ (2 - 1) * P e x / 2 + ↑4 * (c.A φ x + 0 * P e x) ^ (4 - 1) * P e x / 4) = ∑ x, (eval (c.A φ)) (C (P e x) * (X x + X x ^ 3))
    exact Finset.sum_congr rfl fun _ _ => by simp; /-> x✝ : x✝¹ ∈ Finset.univ  ⊢ 2 * c.A φ x✝¹ * P e x✝¹ / 2 + 4 * c.A φ x✝¹ ^ 3 * P e x✝¹ / 4 = P e x✝¹ * (c.A φ x✝¹ + c.A φ x✝¹ ^ 3) -/ ring
  have t1 := hf.comp c.tame_A
  --> t1 : Tame fun x => f (c.A x)
  have t2 := hf'.comp c.tame_A
  --> t2 : Tame fun x => f' (c.A x)
  have t3 := (c.tame (force P e)).mul t1
  --> t3 : Tame fun x => (eval (c.A x)) (force P e) * f (c.A x)
  rw [eq_comm, ← sub_eq_zero, ← integral_sub (c.integrable t2) (c.integrable t3)]
  --> ⊢ ∫ (a : S → ℝ), f' (c.A a) * Real.exp (-c.H a) - (eval (c.A a)) (force P e) * f (c.A a) * Real.exp (-c.H a) = 0
  simp only [← sub_mul]
  --> ⊢ ∫ (a : S → ℝ), (f' (c.A a) - (eval (c.A a)) (force P e) * f (c.A a)) * Real.exp (-c.H a) = 0
  refine integral_lineDeriv_eq_zero _ (v := ψ) (c.integrable t1) (c.integrable (t2.sub t3))
    ((t2.sub t3).1.mul c.continuous_H.neg.rexp) fun φ => ?_
  --> φ : S → ℝ
  --> ⊢ HasDerivAt (fun t => f (c.A (φ + t • ψ)) * Real.exp (-c.H (φ + t • ψ))) ((f' (c.A φ) - (eval (c.A φ)) (force P e) * f (c.A φ)) * Real.exp (-c.H φ)) 0
  simp only [map_add, map_smul, hA]
  --> ⊢ HasDerivAt (fun t => f (c.A φ + t • P e) * Real.exp (-c.H (φ + t • ψ))) … 0
  exact ((h (c.A φ)).fun_mul (h1 φ).fun_neg.exp).congr_deriv (by simp; /-> ⊢ f' (c.A φ) * Real.exp (-c.H φ) + -(f (c.A φ) * (Real.exp (-c.H φ) * (eval (c.A φ)) (force P e))) = … * Real.exp (-c.H φ) -/ ring)

def state : State P where
  isProj := c.isProj
  ex := c.ex
  ex_one := by simpa [ex_apply, Z] using c.Z_pos.ne'
  ex_nonneg h :=
    div_nonneg (integral_nonneg fun φ => mul_nonneg (h _ (c.proj_A φ)) (Real.exp_nonneg _)) c.Z_pos.le
  ex_negX F := by
    --> ⊢ c.ex (negX F) = c.ex F
    rw [ex_apply, ex_apply, ← integral_neg_eq_self]
    --> ⊢ (∫ (x : S → ℝ), (eval (c.A (-x))) (negX F) * Real.exp (-c.H (-x))) / c.Z = (∫ (φ : S → ℝ), (eval (c.A φ)) F * Real.exp (-c.H φ)) / c.Z
    simp [eval_negX, H, H₀, Even.neg_pow (by decide : Even 4)]
  sd e F := by
    --> ⊢ c.ex (force P e * F) = c.ex ((Dp P e) F)
    simp only [ex_apply, map_mul]
    --> ⊢ (∫ (φ : S → ℝ), (eval (c.A φ)) (force P e) * (eval (c.A φ)) F * Real.exp (-c.H φ)) / c.Z = (∫ (φ : S → ℝ), (eval (c.A φ)) ((Dp P e) F) * Real.exp (-c.H φ)) / c.Z
    rw [c.integral_force_mul e (.eval F) (.eval (Dp P e F)) fun x => by
      --> x : E → ℝ  ⊢ HasDerivAt (fun t => (eval (x + t • P e)) F) ((eval x) ((Dp P e) F)) 0
      simpa using hasDerivAt_eval (Dp P e) (Dp_X P e) F x 0]

theorem growth : c.state.Growth := by
  have hi (M : ℝ) := (Tame.const M).integrable_mul volume c.continuous_H₀ c.coercive₀
  --> hi : ∀ (M : ℝ), Integrable (fun x => M * Real.exp (-c.H₀ x)) volume
  refine ⟨(∫ φ, Real.exp (-c.H₀ φ)) / c.Z, div_pos (integral_exp_pos (by simpa using hi 1)) c.Z_pos,
    fun p M _ h => ?_⟩
  --> p : Obs E;  M : ℝ;  x✝ : 0 ≤ M;  h : ∀ (x : E → ℝ), (eval x) p ≤ M * Real.exp (∑ e, x e ^ 4 / 4)
  --> ⊢ c.state.ex p ≤ (∫ (φ : S → ℝ), Real.exp (-c.H₀ φ)) / c.Z * M
  rw [mul_comm, ← mul_div_assoc, ← integral_const_mul]
  --> ⊢ c.state.ex p ≤ (∫ (a : S → ℝ), M * Real.exp (-c.H₀ a)) / c.Z
  refine div_le_div_of_nonneg_right (integral_mono (c.integrable (c.tame p)) (hi M) fun φ => ?_) c.Z_pos.le
  --> φ : S → ℝ  ⊢ (eval (c.A φ)) p * Real.exp (-c.H φ) ≤ M * Real.exp (-c.H₀ φ)
  refine (mul_le_mul_of_nonneg_right (h _) (Real.exp_nonneg _)).trans_eq ?_
  --> ⊢ M * Real.exp (∑ e, c.A φ e ^ 4 / 4) * Real.exp (-c.H φ) = M * Real.exp (-c.H₀ φ)
  simp [mul_assoc, ← Real.exp_add, H]

omit [Fintype S] in
theorem H_segment_le (x y : S → ℝ) (t : ℝ) (ht : t ∈ Set.Ioc 0 1) :
    c.H (y + t • (x - y)) ≤ c.H x + c.H y := by
  have h1 := Finset.sum_le_sum (s := Finset.univ) fun e _ => pow_segment_le even_two (c.A x e) (c.A y e) ht
  --> h1 : ∑ i, (c.A y i + t * (c.A x i - c.A y i)) ^ 2 ≤ ∑ i, (c.A x i ^ 2 + c.A y i ^ 2)
  have h2 := Finset.sum_le_sum (s := Finset.univ) fun e _ => pow_segment_le even_two (c.B x e) (c.B y e) ht
  --> h2 : ∑ i, (c.B y i + t * (c.B x i - c.B y i)) ^ 2 ≤ ∑ i, (c.B x i ^ 2 + c.B y i ^ 2)
  have h3 := Finset.sum_le_sum (s := Finset.univ) fun e _ =>
    pow_segment_le (by decide : Even 4) (c.A x e) (c.A y e) ht
  --> h3 : ∑ i, (c.A y i + t * (c.A x i - c.A y i)) ^ 4 ≤ ∑ i, (c.A x i ^ 4 + c.A y i ^ 4)
  simp only [H, H₀, map_add, map_smul, map_sub, Pi.add_apply, Pi.smul_apply, Pi.sub_apply, smul_eq_mul,
    ← Finset.sum_div]
  --> ⊢ (∑ i, (c.A y i + t * (c.A x i - c.A y i)) ^ 2) / 2 + (∑ i, (c.B y i + t * (c.B x i - c.B y i)) ^ 2) / 2 + (∑ i, (c.A y i + t * (c.A x i - c.A y i)) ^ 4) / 4 ≤ (∑ i, c.A x i ^ 2) / 2 + (∑ i, c.B x i ^ 2) / 2 + (∑ i, c.A x i ^ 4) / 4 + ((∑ i, c.A y i ^ 2) / 2 + (∑ i, c.B y i ^ 2) / 2 + (∑ i, c.A y i ^ 4) / 4)
  rw [Finset.sum_add_distrib] at h1 h2 h3
  --> h1 : ∑ i, (c.A y i + t * (c.A x i - c.A y i)) ^ 2 ≤ ∑ x_1, c.A x x_1 ^ 2 + ∑ x, c.A y x ^ 2
  --> h2 : ∑ i, (c.B y i + t * (c.B x i - c.B y i)) ^ 2 ≤ ∑ x_1, c.B x x_1 ^ 2 + ∑ x, c.B y x ^ 2
  --> h3 : ∑ i, (c.A y i + t * (c.A x i - c.A y i)) ^ 4 ≤ ∑ x_1, c.A x x_1 ^ 4 + ∑ x, c.A y x ^ 4
  linarith

theorem ergodic : c.state.Ergodic := fun F => by
  --> ⊢ ∃ K_1 B, 0 < K_1 ∧ 0 < B ∧ ∀ (G : Obs E), c.state.ex (F * G) - c.state.ex F * c.state.ex G ≤ K_1 + B * ∑ e, c.state.ex ((Dp P e) G ^ 2)
  obtain ⟨a, b, h⟩ := weak_poincare volume (c.tame F) c.continuous_H c.coercive c.H_segment_le
    (c.tame (∑ e, X e ^ 2))
  --> a b : ℝ
  have hZ := c.Z_pos
  --> hZ : 0 < c.Z
  refine ⟨max (a / c.Z ^ 2) 1, max (b / c.Z) 1, by positivity, by positivity, fun G => ?_⟩
  --> G : Obs E  ⊢ … ≤ max (a / c.Z ^ 2) 1 + max (b / c.Z) 1 * ∑ e, c.state.ex ((Dp P e) G ^ 2)
  have h1 := h _ _ (c.tame G) (c.tame (∑ e, Dp P e G ^ 2))
    (fun x => by simp only [map_sum, map_pow]; positivity) fun x y a => by
      --> x y : S → ℝ
      --> ⊢ a * ((eval (c.A x)) G - (eval (c.A y)) G) ≤ a ^ 2 * (eval (c.A (x - y))) (∑ e, X e ^ 2) + ∫ (t : ℝ) in 0..1, (eval (c.A (y + t • (x - y)))) (∑ e, (Dp P e) G ^ 2)
      have := mul_eval_sub_le c.isProj G (c.A y) _ (c.proj_A (x - y)) a
      --> this : a * ((eval (c.A y + c.A (x - y))) G - (eval (c.A y)) G) ≤ a ^ 2 * (eval (c.A (x - y))) (∑ e, X e ^ 2) + ∫ (t : ℝ) in 0..1, (eval (c.A y + t • c.A (x - y))) (∑ e, (Dp P e) G ^ 2)
      rw [← map_add, add_sub_cancel] at this
      --> this : a * ((eval (c.A x)) G - (eval (c.A y)) G) ≤ …
      simpa only [map_add, map_smul] using this
  --> h1 : ((∫ (x : S → ℝ), (eval (c.A x)) F * (eval (c.A x)) G * Real.exp (-c.H x)) * ∫ (x : S → ℝ), Real.exp (-c.H x)) - (∫ (x : S → ℝ), (eval (c.A x)) F * Real.exp (-c.H x)) * ∫ (x : S → ℝ), (eval (c.A x)) G * Real.exp (-c.H x) ≤ a + b * ∫ (x : S → ℝ), (eval (c.A x)) (∑ e, (Dp P e) G ^ 2) * Real.exp (-c.H x)
  have h2 (F : Obs E) : ∫ φ, eval (c.A φ) F * Real.exp (-c.H φ) = c.state.ex F * c.Z :=
    (div_mul_cancel₀ _ hZ.ne').symm
  have h3 : 0 ≤ ∑ e, c.state.ex (Dp P e G ^ 2) := Finset.sum_nonneg fun _ _ => c.state.ex_sq_nonneg _
  simp only [← map_mul, h2] at h1
  --> h1 : (c.state.ex (F * G) * c.Z * ∫ (x : S → ℝ), Real.exp (-c.H x)) - c.state.ex F * c.Z * (c.state.ex G * c.Z) ≤ a + b * (c.state.ex (∑ e, (Dp P e) G ^ 2) * c.Z)
  rw [← Z, map_sum] at h1
  --> h1 : c.state.ex (F * G) * c.Z * c.Z - … ≤ a + b * ((∑ x, c.state.ex ((Dp P x) G ^ 2)) * c.Z)
  grw [← le_max_left, ← le_max_left]
  --> ⊢ c.state.ex (F * G) - c.state.ex F * c.state.ex G ≤ a / c.Z ^ 2 + b / c.Z * ∑ e, c.state.ex ((Dp P e) G ^ 2)
  field_simp
  --> ⊢ (c.state.ex (F * G) - c.state.ex F * c.state.ex G) * c.Z ^ 2 ≤ a + c.Z * b * ∑ e, c.state.ex ((Dp P e) G ^ 2)
  linarith

def gibbs : Gibbs P := ⟨c.state, c.state.dense_of_ergodic c.growth c.ergodic⟩

theorem gibbs_ex (F : Obs E) : c.gibbs.ex F = (∫ φ, eval (c.A φ) F * Real.exp (-c.H φ)) / c.Z := rfl

theorem ex_rename (σ : S ≃ S) (τ : E ≃ E) (hA : ∀ φ, c.A (φ ∘ σ) = c.A φ ∘ τ)
    (hB : ∀ φ, c.B (φ ∘ σ) = c.B φ) (F : Obs E) : c.gibbs.ex (rename τ F) = c.gibbs.ex F := by
  rw [gibbs_ex, gibbs_ex, eq_comm, ← (volume_preserving_arrowCongr' σ.symm (.refl ℝ) (.id _)).integral_comp']
  --> ⊢ (∫ (x : S → ℝ), (eval (c.A ((MeasurableEquiv.arrowCongr' σ.symm (MeasurableEquiv.refl ℝ)) x))) F * Real.exp (-c.H ((MeasurableEquiv.arrowCongr' σ.symm (MeasurableEquiv.refl ℝ)) x)) ∂volume) / c.Z = (∫ (φ : S → ℝ), (eval (c.A φ)) ((rename ⇑τ) F) * Real.exp (-c.H φ)) / c.Z
  congr 2 with φ
  --> φ : S → ℝ  ⊢ (eval (c.A (… φ))) F * Real.exp (-c.H (… φ)) = …
  change eval (c.A (φ ∘ σ)) F * Real.exp (-c.H (φ ∘ σ)) = _
  --> ⊢ (eval (c.A (φ ∘ ⇑σ))) F * Real.exp (-c.H (φ ∘ ⇑σ)) = (eval (c.A φ)) ((rename ⇑τ) F) * Real.exp (-c.H φ)
  simp only [eval_rename, H, H₀, hA, hB, Function.comp_apply, τ.sum_comp fun e => c.A φ e ^ 2 / 2,
    τ.sum_comp fun e => c.A φ e ^ 4 / 4]

end Coords

/-- Every projector has coordinates, and so a Gibbs state. -/
def IsProj.coords (hP : IsProj P) : Coords P E E where
  isProj := hP
  A := P.mulVecLin
  B := LinearMap.id - P.mulVecLin
  proj_A := hP.mulVec_mulVec
  lift e := by
    --> ⊢ ∃ ψ, P.mulVecLin ψ = P e ∧ (LinearMap.id - P.mulVecLin) ψ = 0
    have : P *ᵥ P e = P e := funext fun f => by simp only [mulVec, dotProduct, hP.symm e, hP.sum_mul]
    exact ⟨P e, this, sub_eq_zero.2 this.symm⟩
  inj _ h1 h2 := (sub_eq_zero.1 h2).trans h1

end

end Base
end

section -- Base.Box
/-! The Gibbs state of the free box, and how `value` is read off from it. -/

namespace Base

open Matrix MvPolynomial Filter Topology

noncomputable section

section Linear

variable {E : Type*} [Fintype E] {P : Matrix E E ℝ}

/-- The linear observable `h · x`. -/
def lin (h : E → ℝ) : Obs E := ∑ e, C (h e) * X e

@[simp] theorem eval_lin (h x : E → ℝ) : eval x (lin h) = ∑ e, h e * x e := by simp [lin]

@[simp] theorem pderiv_lin (h : E → ℝ) (e : E) : pderiv e (lin h) = C (h e) := by
  classical simp [lin, Pi.single_apply]

@[simp] theorem Dp_lin (h : E → ℝ) (e : E) : Dp P e (lin h) = C ((P *ᵥ h) e) := by
  simp [Dp_apply, mulVec, dotProduct]

@[simp] theorem State.ex_X (μ : State P) (e : E) : μ.ex (X e) = 0 := by
  have := μ.ex_negX (X e)
  --> this : μ.ex (negX (X e)) = μ.ex (X e)
  rw [negX_X, map_neg] at this
  --> this : -μ.ex (X e) = μ.ex (X e)
  linarith

@[simp] theorem State.ex_lin (μ : State P) (h : E → ℝ) : μ.ex (lin h) = 0 := by simp [lin]

/-- Equipartition. -/
theorem State.sum_ex_sq_add (μ : State P) : ∑ e, μ.ex (X e ^ 2) + ∑ e, μ.ex (X e ^ 4) = ∑ e, P e e := by
  have h := congrArg μ.ex (μ.isProj.sum_pmul_mul (fun f => X f + X f ^ 3) X)
  --> h : μ.ex (∑ e, pmul P (fun f => X f + X f ^ 3) e * X e) = μ.ex (∑ e, (X e + X e ^ 3) * pmul P X e)
  simp only [map_sum, ← force.eq_1, μ.sd, Dp_X, ex_C, mul_comm (_ + _), ex_pmul_X_mul] at h
  --> h : ∑ x, P x x = ∑ x, μ.ex (X x * (X x + X x ^ 3))
  rw [h, ← Finset.sum_add_distrib]
  --> ⊢ ∑ x, (μ.ex (X x ^ 2) + μ.ex (X x ^ 4)) = ∑ x, μ.ex (X x * (X x + X x ^ 3))
  exact Finset.sum_congr rfl fun e _ => (map_add _ _ _).symm.trans (congrArg _ (by ring))

end Linear

variable {L : ℕ}

theorem eq_of_grad_eq_zero {φ : Site L → ℝ} (h : grad φ = 0) (s : Site L) : φ s = φ (0, 0) := by
  obtain ⟨i, j⟩ := s
  --> i j : Fin (L + 1)  ⊢ φ (i, j) = φ (0, 0)
  induction i using Fin.induction with
  | zero =>
    --> ⊢ φ (0, j) = φ (0, 0)
    induction j using Fin.induction with
    --> ⊢ φ (0, 0) = φ (0, 0)
    | zero => rfl
    --> j : Fin L;  ih : φ (0, j.castSucc) = φ (0, 0)  ⊢ φ (0, j.succ) = φ (0, 0)
    | succ j ih => exact (sub_eq_zero.1 (congrFun h (1, j, 0))).trans ih
  --> i : Fin L;  ih : φ (i.castSucc, j) = φ (0, 0)  ⊢ φ (i.succ, j) = φ (0, 0)
  | succ i ih => exact (sub_eq_zero.1 (congrFun h (0, i, j))).trans ih

theorem trace_PL (L : ℕ) : ∑ e, PL L e e = L * (L + 2) := by
  obtain ⟨G, hG⟩ := exists_PL_eq_mul L
  --> G : Matrix (Site L) (Edge L) ℝ;  hG : PL L = gradM L * G
  have h1 (φ : Site L → ℝ) (s : Site L) :
      ((G * gradM L) *ᵥ φ - φ) s = ((G * gradM L) *ᵥ φ - φ) (0, 0) := by
    refine eq_of_grad_eq_zero ?_ s
    --> ⊢ grad ((G * gradM L) *ᵥ φ - φ) = 0
    rw [← gradM_mulVec, mulVec_sub, Matrix.mulVec_mulVec, ← Matrix.mul_assoc, ← hG, PL_mul_gradM, sub_self]
  have h2 : (G * gradM L) *ᵥ 1 = 0 := by
    rw [← Matrix.mulVec_mulVec, gradM_mulVec, show grad 1 = (0 : Edge L → ℝ) from
      _root_.funext fun _ => sub_self _, mulVec_zero]
  change trace (PL L) = _
  --> ⊢ (PL L).trace = ↑L * (↑L + 2)
  rw [hG, trace_mul_comm]
  --> ⊢ (G * gradM L).trace = ↑L * (↑L + 2)
  generalize G * gradM L = M at h1 h2
  --> M : Matrix (Site L) (Site L) ℝ
  --> h1 : ∀ (φ : Site L → ℝ) (s : Site L), (M *ᵥ φ - φ) s = (M *ᵥ φ - φ) (0, 0);  h2 : M *ᵥ 1 = 0
  --> ⊢ M.trace = ↑L * (↑L + 2)
  have h3 := Finset.sum_congr (rfl : Finset.univ = _) fun s _ => h1 (Pi.single s 1) s
  --> h3 : ∑ s, (M *ᵥ Pi.single s 1 - Pi.single s 1) s = ∑ s, (M *ᵥ Pi.single s 1 - Pi.single s 1) (0, 0)
  have h4 : ∑ s, M (0, 0) s = 0 := by simpa [mulVec, dotProduct] using congrFun h2 (0, 0)
  simp [Pi.single_apply, h4] at h3
  --> h3 : ∑ x, M x x - (↑L + 1) * (↑L + 1) = -1
  simp only [trace, diag]
  --> ⊢ ∑ i, M i i = ↑L * (↑L + 2)
  linarith

def coordsL (L : ℕ) : Coords (PL L) (Site L) Unit where
  isProj := isProj_PL L
  A := (gradM L).mulVecLin
  B := LinearMap.pi fun _ => LinearMap.proj (0, 0)
  proj_A := by simp
  lift e := by
    --> ⊢ ∃ ψ, (gradM L).mulVecLin ψ = PL L e ∧ (LinearMap.pi fun x => LinearMap.proj (0, 0)) ψ = 0
    obtain ⟨φ, hφ⟩ := exists_PL_eq_grad (Pi.single e 1)
    --> φ : Site L → ℝ;  hφ : PL L *ᵥ Pi.single e 1 = grad φ
    refine ⟨fun s => φ s - φ (0, 0), _root_.funext fun f => ?_, _root_.funext fun _ => sub_self _⟩
    --> f : Edge L  ⊢ (gradM L).mulVecLin (fun s => φ s - φ (0, 0)) f = PL L e f
    simpa [grad, (isProj_PL L).symm e] using (congrFun hφ f).symm
  inj φ h1 h2 := _root_.funext fun s => (eq_of_grad_eq_zero (by simpa using h1) s).trans (congrFun h2 ())

@[simp] theorem coordsL_A (φ : Site L → ℝ) : (coordsL L).A φ = grad φ := gradM_mulVec φ

theorem coordsL_H (φ : Site L → ℝ) : Real.exp (-(coordsL L).H φ) = Problem.weight φ := by
  simp only [Problem.weight, energy_eq, Problem.V, Coords.H, Coords.H₀, coordsL_A, Finset.sum_add_distrib]
  --> ⊢ Real.exp (-(∑ x, grad φ x ^ 2 / 2 + ∑ k, (coordsL L).B φ k ^ 2 / 2 + ∑ x, grad φ x ^ 4 / 4)) = Real.exp (-(∑ x, grad φ x ^ 2 / 2 + ∑ x, grad φ x ^ 4 / 4) - φ (0, 0) ^ 2 / 2)
  simp [coordsL]
  --> ⊢ -∑ x, grad φ x ^ 4 / 4 + (-(φ (0, 0) ^ 2 / 2) + -∑ x, grad φ x ^ 2 / 2) = -∑ x, grad φ x ^ 4 / 4 + -∑ x, grad φ x ^ 2 / 2 - φ (0, 0) ^ 2 / 2
  ring

/-- The law of the height differences in the box of side `L`. -/
@[irreducible] def gibbsL (L : ℕ) : Gibbs (PL L) := (coordsL L).gibbs

theorem gibbsL_ex (F : Obs (Edge L)) : (gibbsL L).ex F =
    (∫ φ : Problem.Heights L, eval (grad φ) F * Problem.weight φ) /
      ∫ φ : Problem.Heights L, Problem.weight φ := by
  simp only [gibbsL, Coords.gibbs_ex, Coords.Z, coordsL_A, coordsL_H]

theorem tiltVariance_eq (L : ℕ) : Problem.tiltVariance L = (gibbsL L).ex (lin (hL L) ^ 2) := by
  simp only [gibbsL_ex, Problem.tiltVariance, tilt_eq, map_pow, eval_lin]

/-- The reflection in the diagonal. -/
def swapE (L : ℕ) : Edge L ≃ Edge L := (Equiv.swap 0 1).prodCongr (Equiv.refl _)

@[simp] theorem swapE_zero (p : Fin L × Fin (L + 1)) : swapE L (0, p) = (1, p) := rfl
@[simp] theorem swapE_one (p : Fin L × Fin (L + 1)) : swapE L (1, p) = (0, p) := rfl

theorem gibbsL_swap (F : Obs (Edge L)) : (gibbsL L).ex (rename (swapE L) F) = (gibbsL L).ex F := by
  unfold gibbsL
  --> ⊢ (coordsL L).gibbs.ex ((rename ⇑(swapE L)) F) = (coordsL L).gibbs.ex F
  refine (coordsL L).ex_rename (Equiv.prodComm _ _) _ (fun φ => ?_) (fun _ => rfl) F
  --> φ : Site L → ℝ
  --> ⊢ (coordsL L).A (φ ∘ ⇑(Equiv.prodComm (Fin (L + 1)) (Fin (L + 1)))) = (coordsL L).A φ ∘ ⇑(swapE L)
  ext ⟨a, i, j⟩
  --> a : Fin 2;  i : Fin L;  j : Fin (L + 1)
  --> ⊢ (coordsL L).A … (a, i, j) = ((coordsL L).A φ ∘ ⇑(swapE L)) (a, i, j)
  fin_cases a <;> simp [grad]

theorem tiltVariance_eq_dir (L : ℕ) (a : Fin 2) :
    Problem.tiltVariance L = (gibbsL L).ex (lin (dirL L a) ^ 2) := by
  rw [tiltVariance_eq]
  --> ⊢ (gibbsL L).ex (lin (hL L) ^ 2) = (gibbsL L).ex (lin (dirL L a) ^ 2)
  fin_cases a
  --> ⊢ (gibbsL L).ex (lin (hL L) ^ 2) = (gibbsL L).ex (lin (dirL L ((fun i => i) ⟨0, ⋯⟩)) ^ 2)
  · rfl
  --> ⊢ (gibbsL L).ex (lin (hL L) ^ 2) = (gibbsL L).ex (lin (dirL L ((fun i => i) ⟨1, ⋯⟩)) ^ 2)
  · rw [← gibbsL_swap, lin, lin, sum_edge, sum_edge]
    --> ⊢ (gibbsL L).ex ((rename ⇑(swapE L)) ((∑ i, ∑ j, (C (hL L (0, i, j)) * X (0, i, j) + C (hL L (1, i, j)) * X (1, i, j))) ^ 2)) = (gibbsL L).ex ((∑ i, ∑ j, (C (dirL L ((fun i => i) ⟨1, ⋯⟩) (0, i, j)) * X (0, i, j) + C (dirL L ((fun i => i) ⟨1, ⋯⟩) (1, i, j)) * X (1, i, j))) ^ 2)
    simp [hL, dirL]

theorem tiltVariance_nonneg (L : ℕ) : 0 ≤ Problem.tiltVariance L :=
  tiltVariance_eq L ▸ (gibbsL L).ex_sq_nonneg _

theorem hL_sq (e : Edge L) : hL L e ^ 2 = hL L e := by simp [hL]

theorem tiltVariance_le (L : ℕ) : Problem.tiltVariance L ≤ L * (L + 1) := by
  have h := (gibbsL L).poincare (lin (hL L))
  --> h : (gibbsL L).ex (lin (hL L) ^ 2) - (gibbsL L).ex (lin (hL L)) ^ 2 ≤ ∑ e, (gibbsL L).ex ((Dp (PL L) e) (lin (hL L)) ^ 2)
  simp only [State.ex_lin, Dp_lin, PL_hL, ← C_pow, State.ex_C, hL_sq, sum_hL] at h
  --> h : (gibbsL L).ex (lin (hL L) ^ 2) - 0 ^ 2 ≤ ↑L * (↑L + 1)
  linarith [tiltVariance_eq L]

theorem exists_ultrafilter : ∃ U : Ultrafilter ℕ, (U : Filter ℕ) ≤ atTop ∧
    Tendsto (fun L : ℕ => Problem.tiltVariance L / (L : ℝ) ^ 2) U (𝓝 value) := by
  refine mapClusterPt_iff_ultrafilter.1 (MapClusterPt.limsup
    (isCoboundedUnder_le_of_le _ fun L => div_nonneg (tiltVariance_nonneg L) (by positivity))
    (isBoundedUnder_of ⟨2, fun L => div_le_of_le_mul₀ (by positivity) (by positivity) ?_⟩))
  --> L : ℕ  ⊢ Problem.tiltVariance L ≤ 2 * ↑L ^ 2
  have : (L : ℝ) ≤ L * L := by exact_mod_cast L.le_mul_self
  linarith [tiltVariance_le L]

/-- An ultrafilter of large boxes along which the limit superior is attained. -/
def ultra : Ultrafilter ℕ := exists_ultrafilter.choose

theorem ultra_le : (ultra : Filter ℕ) ≤ atTop := exists_ultrafilter.choose_spec.1

theorem tendsto_value : Tendsto (fun L : ℕ => Problem.tiltVariance L / (L : ℝ) ^ 2) ultra (𝓝 value) :=
  exists_ultrafilter.choose_spec.2

/-- The same, normalised by the number of edges. -/
theorem tendsto_value_card (a : Fin 2) :
    Tendsto (fun L : ℕ => (gibbsL L).ex (lin (dirL L a) ^ 2) / Fintype.card (Edge L)) ultra
      (𝓝 (value / 2)) := by
  have h := (tendsto_value.mul ((tendsto_natCast_div_add_atTop (1 : ℝ)).mono_left ultra_le)).div_const 2
  --> h : Tendsto (fun a => Problem.tiltVariance a / ↑a ^ 2 * (↑a / (↑a + 1)) / 2) (↑ultra) (𝓝 (value * 1 / 2))
  rw [mul_one] at h
  --> h : Tendsto (fun a => Problem.tiltVariance a / ↑a ^ 2 * (↑a / (↑a + 1)) / 2) (↑ultra) (𝓝 (value / 2))
  refine h.congr' (ultra_le ((eventually_gt_atTop 0).mono fun L hL => ?_))
  --> L : ℕ;  hL : 0 < L  ⊢ Problem.tiltVariance L / ↑L ^ 2 * (↑L / (↑L + 1)) / 2 = … L
  simp only [card_edge, tiltVariance_eq_dir L a]
  --> ⊢ (gibbsL L).ex (lin (dirL L a) ^ 2) / ↑L ^ 2 * (↑L / (↑L + 1)) / 2 = (gibbsL L).ex (lin (dirL L a) ^ 2) / ↑(2 * (L * (L + 1)))
  push_cast
  --> ⊢ … = (gibbsL L).ex (lin (dirL L a) ^ 2) / (2 * (↑L * (↑L + 1)))
  field_simp

end

end Base
end

section -- Base.Baseline
/-! Cheap bounds that use nothing about the lattice but the trace of the projector. -/

namespace Base.Baseline

open Matrix MvPolynomial Filter Topology

variable {E : Type*} [Fintype E] {P : Matrix E E ℝ} (μ : Gibbs P) {h : E → ℝ}

theorem cramerRao (hh : P *ᵥ h = h) (t : ℝ) :
    2 * (t * ∑ e, h e ^ 2) ≤ t ^ 2 * ∑ e, h e ^ 2 * (1 + 3 * μ.ex (X e ^ 2)) + μ.ex (lin h ^ 2) := by
  have h1 := μ.two_mul_mul_ex_mul_le t (∑ e, delta P e (C (h e))) (lin h)
  --> h1 : 2 * (t * μ.ex ((∑ e, (delta P e) (C (h e))) * lin h)) ≤ t ^ 2 * μ.ex ((∑ e, (delta P e) (C (h e))) ^ 2) + μ.ex (lin h ^ 2)
  have h2 (e : E) : pmul P (fun e => C (h e)) e = C (h e) := MvPolynomial.funext fun x => by simp [hh]
  rw [sq (∑ _, _), μ.ex_div_mul_div] at h1
  --> h1 : … ≤ t ^ 2 * (∑ g, μ.ex ((1 + 3 * X g ^ 2) * (pmul P (fun x => C (h x)) g * pmul P (fun x => C (h x)) g)) + ∑ e, ∑ f, μ.ex ((Dp P f) (C (h e)) * (Dp P e) (C (h f)))) + μ.ex (lin h ^ 2)
  simp only [Finset.sum_mul, map_sum, μ.ex_delta_mul, Dp_lin, hh, h2, ← C_mul, μ.ex_C, Dp_C, mul_zero,
    map_zero, Finset.sum_const_zero, add_zero, mul_comm ((1 : Obs E) + _), μ.ex_C_mul, map_add, μ.ex_one,
    μ.ex_ofNat_mul] at h1
  --> h1 : 2 * (t * ∑ x, h x * h x) ≤ t ^ 2 * ∑ x, h x * h x * (1 + 3 * μ.ex (X x ^ 2)) + μ.ex (lin h ^ 2)
  simpa only [sq] using h1

theorem sq_lower (t : ℝ) :
    2 * (t * ∑ e, P e e) ≤ t ^ 2 * (∑ e, P e e + 3 * ∑ e, μ.ex (X e ^ 2)) + ∑ e, μ.ex (X e ^ 2) := by
  have hP := μ.isProj
  --> hP : IsProj P
  have h1 := Finset.sum_le_sum (s := Finset.univ) fun e _ => cramerRao μ (h := P e)
    (_root_.funext fun f => by simp only [mulVec, dotProduct, hP.symm e, hP.sum_mul]) t
  --> h1 : ∑ i, 2 * (t * ∑ e, P i e ^ 2) ≤ ∑ i, (t ^ 2 * ∑ e, P i e ^ 2 * (1 + 3 * μ.ex (X e ^ 2)) + μ.ex (lin (P i) ^ 2))
  have h2 (e : E) : μ.ex (lin (P e) ^ 2) = μ.ex (X e ^ 2) :=
    μ.ex_congr fun x hx => by simp [← congrFun hx e, mulVec, dotProduct]
  simp only [hP.sum_sq, h2, Finset.sum_add_distrib, ← Finset.mul_sum] at h1
  --> h1 : 2 * (t * ∑ i, P i i) ≤ t ^ 2 * ∑ i, ∑ e, P i e ^ 2 * (1 + 3 * μ.ex (X e ^ 2)) + ∑ x, μ.ex (X x ^ 2)
  refine h1.trans ?_
  --> ⊢ t ^ 2 * ∑ i, ∑ e, P i e ^ 2 * (1 + 3 * μ.ex (X e ^ 2)) + ∑ x, μ.ex (X x ^ 2) ≤ …
  rw [Finset.sum_comm, Finset.mul_sum _ _ 3, ← Finset.sum_add_distrib]
  --> ⊢ t ^ 2 * ∑ y, ∑ x, P x y ^ 2 * (1 + 3 * μ.ex (X y ^ 2)) + ∑ x, μ.ex (X x ^ 2) ≤ t ^ 2 * ∑ x, (P x x + 3 * μ.ex (X x ^ 2)) + ∑ e, μ.ex (X e ^ 2)
  gcongr with e
  --> e : E;  a✝ : e ∈ Finset.univ
  --> ⊢ ∑ x, P x e ^ 2 * (1 + 3 * μ.ex (X e ^ 2)) ≤ P e e + 3 * μ.ex (X e ^ 2)
  simp only [← Finset.sum_mul, ← hP.symm e, hP.sum_sq]
  --> ⊢ P e e * (1 + 3 * μ.ex (X e ^ 2)) ≤ P e e + 3 * μ.ex (X e ^ 2)
  linarith [mul_le_mul_of_nonneg_right (hP.diag_le_one e) (μ.ex_sq_nonneg (X e))]

theorem var_upper (t : ℝ) : μ.ex (lin h ^ 2) ≤
    ∑ e, h e ^ 2 * (1 + (3 * t ^ 2 - 6 * t) * μ.ex (X e ^ 2) + 9 * t ^ 2 * μ.ex (X e ^ 4)) := by
  have h1 := μ.brascampLieb (lin h) fun e => C (t * h e)
  --> h1 : μ.ex (lin h ^ 2) - μ.ex (lin h) ^ 2 ≤ ∑ e, μ.ex (pmul P (fun f => (pderiv f) (lin h) - 3 * X f ^ 2 * C (t * h f)) e ^ 2) + ∑ e, 3 * μ.ex ((X e * C (t * h e)) ^ 2)
  rw [μ.ex_lin, zero_pow two_ne_zero, sub_zero] at h1
  --> h1 : μ.ex (lin h ^ 2) ≤ …
  have h2 (v : E → Obs E) : ∑ e, μ.ex (pmul P v e ^ 2) ≤ ∑ e, μ.ex (v e ^ 2) := by
    rw [← map_sum, ← map_sum]
    --> ⊢ μ.ex (∑ x, pmul P v x ^ 2) ≤ μ.ex (∑ x, v x ^ 2)
    exact μ.ex_mono fun x _ => by simpa using μ.isProj.sum_sq_le _
  grw [h1, h2, ← Finset.sum_add_distrib]
  --> ⊢ ∑ x, (μ.ex (((pderiv x) (lin h) - 3 * X x ^ 2 * C (t * h x)) ^ 2) + 3 * μ.ex ((X x * C (t * h x)) ^ 2)) ≤ …
  refine (Finset.sum_congr rfl fun e _ => ?_).le
  --> e : E;  x✝ : e ∈ Finset.univ
  --> ⊢ μ.ex (((pderiv e) (lin h) - 3 * X e ^ 2 * C (t * h e)) ^ 2) + 3 * μ.ex ((X e * C (t * h e)) ^ 2) = …
  rw [← μ.ex_one]
  --> ⊢ … = h e ^ 2 * (μ.ex 1 + … + 9 * t ^ 2 * μ.ex (X e ^ 4))
  simp only [← μ.ex_C_mul, ← map_add]
  --> ⊢ μ.ex (… ^ 2 + C 3 * (X e * C (t * h e)) ^ 2) = μ.ex (C (h e ^ 2) * (1 + C (3 * t ^ 2 - 6 * t) * X e ^ 2 + C (9 * t ^ 2) * X e ^ 4))
  exact μ.ex_congr fun x _ => by simp; /-> x : E → ℝ;  x✝ : P *ᵥ x = x  ⊢ (h e - 3 * x e ^ 2 * (t * h e)) ^ 2 + 3 * (x e * (t * h e)) ^ 2 = h e ^ 2 * (1 + (3 * t ^ 2 - 6 * t) * x e ^ 2 + 9 * t ^ 2 * x e ^ 4) -/ ring

theorem bounds (L : ℕ) (hL' : 100000 ≤ L) :
    Problem.tiltVariance L / (L : ℝ) ^ 2 ∈ Set.Icc 0.476 0.868 := by
  have h0 : (100000 * L : ℝ) ≤ L * L := by exact_mod_cast Nat.mul_le_mul_right L hL'
  have h0' : (0 : ℝ) < L := by positivity
  have hs (n : ℕ) : ∑ e, hL L e * (gibbsL L).ex (X e ^ n) = (∑ e, (gibbsL L).ex (X e ^ n)) / 2 := by
    rw [Finset.sum_div, sum_edge, sum_edge]
    --> ⊢ ∑ i, ∑ j, (hL L (0, i, j) * (gibbsL L).ex (X (0, i, j) ^ n) + hL L (1, i, j) * (gibbsL L).ex (X (1, i, j) ^ n)) = ∑ i, ∑ j, ((gibbsL L).ex (X (0, i, j) ^ n) / 2 + (gibbsL L).ex (X (1, i, j) ^ n) / 2)
    simp [hL, ← gibbsL_swap (X (1, _) ^ n)]
  have h1 := cramerRao (gibbsL L) (PL_hL L) 0.4766
  --> h1 : 2 * (0.4766 * ∑ e, hL L e ^ 2) ≤ 0.4766 ^ 2 * ∑ e, hL L e ^ 2 * (1 + 3 * (gibbsL L).ex (X e ^ 2)) + (gibbsL L).ex (lin (hL L) ^ 2)
  have h2 := sq_lower (gibbsL L) 0.434
  --> h2 : 2 * (0.434 * ∑ e, PL L e e) ≤ 0.434 ^ 2 * (∑ e, PL L e e + 3 * ∑ e, (gibbsL L).ex (X e ^ 2)) + ∑ e, (gibbsL L).ex (X e ^ 2)
  have h3 := var_upper (gibbsL L) (h := hL L) 0.2036
  --> h3 : (gibbsL L).ex (lin (hL L) ^ 2) ≤ ∑ e, hL L e ^ 2 * (1 + (3 * 0.2036 ^ 2 - 6 * 0.2036) * (gibbsL L).ex (X e ^ 2) + 9 * 0.2036 ^ 2 * (gibbsL L).ex (X e ^ 4))
  have h4 := (gibbsL L).sum_ex_sq_add
  --> h4 : ∑ e, (gibbsL L).ex (X e ^ 2) + ∑ e, (gibbsL L).ex (X e ^ 4) = ∑ e, PL L e e
  have h5 := Finset.sum_le_sum (s := Finset.univ) fun e _ => (gibbsL L).two_mul_mul_ex_mul_le 0.366 1 (X e ^ 2)
  --> h5 : ∑ i, 2 * (0.366 * (gibbsL L).ex (1 * X i ^ 2)) ≤ ∑ i, (0.366 ^ 2 * (gibbsL L).ex (1 ^ 2) + (gibbsL L).ex ((X i ^ 2) ^ 2))
  simp only [hL_sq, mul_add (hL L _), mul_one, mul_left_comm (hL L _), Finset.sum_add_distrib,
    ← Finset.mul_sum, hs, sum_hL, ← tiltVariance_eq] at h1 h3
  --> h1 : 2 * (0.4766 * (↑L * (↑L + 1))) ≤ 0.4766 ^ 2 * (↑L * (↑L + 1) + 3 * ((∑ e, (gibbsL L).ex (X e ^ 2)) / 2)) + Problem.tiltVariance L
  --> h3 : Problem.tiltVariance L ≤ ↑L * (↑L + 1) + (3 * 0.2036 ^ 2 - 6 * 0.2036) * ((∑ e, (gibbsL L).ex (X e ^ 2)) / 2) + 9 * 0.2036 ^ 2 * ((∑ e, (gibbsL L).ex (X e ^ 4)) / 2)
  simp [Finset.sum_add_distrib, ← Finset.mul_sum, ← pow_mul] at h5
  --> h5 : 2 * (0.366 * ∑ i, (gibbsL L).ex (X i ^ 2)) ≤ 2 * (↑L * (↑L + 1)) * 0.366 ^ 2 + ∑ x, (gibbsL L).ex (X x ^ 4)
  rw [trace_PL] at h2 h4
  --> h2 : 2 * (0.434 * (↑L * (↑L + 2))) ≤ 0.434 ^ 2 * (↑L * (↑L + 2) + 3 * ∑ e, (gibbsL L).ex (X e ^ 2)) + ∑ e, (gibbsL L).ex (X e ^ 2)
  --> h4 : ∑ e, (gibbsL L).ex (X e ^ 2) + ∑ e, (gibbsL L).ex (X e ^ 4) = ↑L * (↑L + 2)
  rw [Set.mem_Icc, le_div_iff₀ (by positivity), div_le_iff₀ (by positivity)]
  --> ⊢ 0.476 * ↑L ^ 2 ≤ Problem.tiltVariance L ∧ Problem.tiltVariance L ≤ 0.868 * ↑L ^ 2
  constructor <;> linarith

theorem value_mem : value ∈ Set.Icc 0.476 0.868 :=
  isClosed_Icc.mem_of_tendsto tendsto_value (ultra_le (eventually_atTop.2 ⟨_, bounds⟩))

end Base.Baseline
end

section -- Base.BaselineLower
end

section -- Base.BaselineUpper
end

section -- Green.Defs
/-! The potential kernel of `ℤ²`, and the projector `P` of edge space onto gradients. -/

namespace Green

noncomputable section

/-- The Gudermannian function. -/
def gd (t : ℝ) : ℝ := Real.arctan (Real.sinh t)

/-- A discrete exponential, in the diagonal coordinates `u = x + y`, `v = x - y`. -/
def wave (u v t : ℝ) : ℂ := Complex.exp (-(u * t + v * gd t * Complex.I))

/-- The discrete logarithm in the half plane `0 ≤ u`. -/
def dlog (u v : ℝ) : ℂ := ∫ t in Set.Ioi (0 : ℝ), (1 - wave u v t) / (Real.sinh t : ℝ)

/-- The potential kernel: its Laplacian is `δ₀`, and it vanishes at the origin. -/
@[irreducible] def pot (x y : ℤ) : ℝ :=
  (dlog (|(x : ℝ)| + |(y : ℝ)|) (|(x : ℝ)| - |(y : ℝ)|)).re / (2 * Real.pi)

abbrev Site := ℤ × ℤ

/-- `(0, x, y)` goes from `(x, y)` to `(x + 1, y)`, and `(1, x, y)` from `(x, y)` to `(x, y + 1)`. -/
abbrev Edge := Fin 2 × ℤ × ℤ

def unit (d : Fin 2) : Site := if d = 0 then (1, 0) else (0, 1)

@[simp] theorem unit_zero : unit 0 = (1, 0) := rfl
@[simp] theorem unit_one : unit 1 = (0, 1) := rfl

def grad (u : Site → ℝ) (e : Edge) : ℝ := u (e.2 + unit e.1) - u e.2

/-- The net flow out of a site. -/
def dvg (J : Edge → ℝ) (v : Site) : ℝ :=
  J (0, v) - J (0, v - unit 0) + (J (1, v) - J (1, v - unit 1))

def potAt (v : Site) : ℝ := pot v.1 v.2

/-- The potential of a dipole on the edge `e`. -/
def dip (e : Edge) (v : Site) : ℝ := potAt (v - e.2) - potAt (v - e.2 - unit e.1)

/-- The orthogonal projector onto gradients (the transfer-current matrix). -/
def P (e f : Edge) : ℝ := grad (dip e) f

/-- `P` between two edges in direction `0` whose centres differ by `(x, y)`. -/
def pxx (x y : ℤ) : ℝ := pot (x + 1) y + pot (x - 1) y - 2 * pot x y

/-- `P` between two perpendicular edges whose centres differ by `(x + 1/2, y + 1/2)`. -/
def pxy (x y : ℤ) : ℝ := pot (x + 1) (y + 1) + pot x y - pot (x + 1) y - pot x (y + 1)

def toC (v : Site) : ℂ := ⟨v.1, v.2⟩

/-- The centre of an edge. -/
def ctr (e : Edge) : ℂ := toC e.2 + toC (unit e.1) / 2

/-- The Euclidean distance between the centres of two edges. -/
def sep (e f : Edge) : ℝ := ‖ctr f - ctr e‖

/-- The continuum kernel `(δ_{ij} |w|² - 2 w_i w_j) / (2 π |w|⁴)`. -/
def cont (i j : Fin 2) (w : ℂ) : ℝ := -(toC (unit i) * toC (unit j) / w ^ 2).re / (2 * Real.pi)

def shift (a : Site) (e : Edge) : Edge := (e.1, e.2 + a)

/-- The reflection `(x, y) ↦ (y, x)`, which keeps orientations. -/
def swap (e : Edge) : Edge := (1 - e.1, e.2.2, e.2.1)

/-- The reflection `x ↦ c - x`, which multiplies orientations by `sgn 0`. -/
def flipX (c : ℤ) (e : Edge) : Edge := (e.1, c - e.2.1 - (unit e.1).1, e.2.2)

/-- The reflection `y ↦ c - y`, which multiplies orientations by `sgn 1`. -/
def flipY (c : ℤ) (e : Edge) : Edge := (e.1, e.2.1, c - e.2.2 - (unit e.1).2)

def sgn (i : Fin 2) (e : Edge) : ℝ := if e.1 = i then -1 else 1

@[elab_as_elim] theorem edge_cases {p : Edge → Prop} (h0 : ∀ x y, p (0, x, y))
    (h1 : ∀ x y, p (1, x, y)) : ∀ e, p e
  | (0, x, y) => h0 x y
  | (1, x, y) => h1 x y

end

end Green
end

section -- Green.Integral
/-! Identities and estimates for the discrete logarithm. -/

namespace Green

open MeasureTheory Set
open Complex (I)

noncomputable section

/-- `f` has integral `a` over the positive reals. -/
def HasInt (f : ℝ → ℂ) (a : ℂ) : Prop := IntegrableOn f (Ioi 0) ∧ ∫ t in Ioi 0, f t = a

namespace HasInt

variable {f g : ℝ → ℂ} {a b : ℂ}

theorem add (hf : HasInt f a) (hg : HasInt g b) : HasInt (fun t => f t + g t) (a + b) :=
  ⟨hf.1.add hg.1, by rw [integral_add hf.1 hg.1, hf.2, hg.2]⟩

theorem sub (hf : HasInt f a) (hg : HasInt g b) : HasInt (fun t => f t - g t) (a - b) :=
  ⟨hf.1.sub hg.1, by rw [integral_sub hf.1 hg.1, hf.2, hg.2]⟩

theorem mul (c : ℂ) (hf : HasInt f a) : HasInt (fun t => c * f t) (c * a) :=
  ⟨hf.1.const_mul c, by rw [integral_const_mul, hf.2]⟩

theorem unique (hf : HasInt f a) (hg : HasInt g b) (h : ∀ t, 0 < t → f t = g t) : a = b := by
  rw [← hf.2, ← hg.2]
  --> ⊢ ∫ (t : ℝ) in Ioi 0, f t = ∫ (t : ℝ) in Ioi 0, g t
  exact setIntegral_congr_fun measurableSet_Ioi h

theorem moment {u : ℝ} (hu : 0 < u) (n : ℕ) :
    IntegrableOn (fun t => t ^ n * Real.exp (-(u * t))) (Ioi 0) ∧
      ∫ t in Ioi 0, t ^ n * Real.exp (-(u * t)) = n.factorial / u ^ (n + 1) := by
  have h := Real.integral_rpow_mul_exp_neg_mul_Ioi (a := n + 1) (by positivity) hu
  --> h : ∫ (t : ℝ) in Ioi 0, t ^ (↑n + 1 - 1) * Real.exp (-(u * t)) = (1 / u) ^ (↑n + 1) * Real.Gamma (↑n + 1)
  rw [Real.Gamma_nat_eq_factorial, add_sub_cancel_right, ← Nat.cast_succ] at h
  --> h : ∫ (t : ℝ) in Ioi 0, t ^ ↑n * Real.exp (-(u * t)) = (1 / u) ^ ↑n.succ * ↑n.factorial
  simp only [Real.rpow_natCast] at h
  --> h : ∫ (t : ℝ) in Ioi 0, t ^ n * Real.exp (-(u * t)) = (1 / u) ^ n.succ * ↑n.factorial
  exact ⟨Integrable.of_integral_ne_zero (by rw [h]; /-> ⊢ (1 / u) ^ n.succ * ↑n.factorial ≠ 0 -/ positivity),
    by rw [h, one_div, inv_pow, inv_mul_eq_div]⟩

theorem norm_le (hf : HasInt f a) {u : ℝ} (hu : 0 < u) {n : ℕ} (c : Fin n → ℝ)
    (h : ∀ t, 0 < t → ‖f t‖ ≤ (∑ i, c i * t ^ i.1) * Real.exp (-(u * t))) :
    ‖a‖ ≤ ∑ i, c i * (i.1.factorial / u ^ (i.1 + 1)) := by
  simp only [Finset.sum_mul, mul_assoc] at h
  --> h : ∀ (t : ℝ), 0 < t → ‖f t‖ ≤ ∑ x, c x * (t ^ ↑x * Real.exp (-(u * t)))
  have hi (i : Fin n) (_ : i ∈ Finset.univ) := (moment hu i).1.const_mul (c i)
  --> hi : ∀ i ∈ Finset.univ, Integrable (fun x => c i * (x ^ ↑i * Real.exp (-(u * x)))) (volume.restrict (Ioi 0))
  rw [← hf.2]
  --> ⊢ ‖∫ (t : ℝ) in Ioi 0, f t‖ ≤ ∑ i, c i * (↑(↑i).factorial / u ^ (↑i + 1))
  refine (norm_integral_le_of_norm_le (integrable_finsetSum _ hi)
    (ae_restrict_of_forall_mem measurableSet_Ioi h)).trans_eq ?_
  --> ⊢ ∫ (x : ℝ) in Ioi 0, ∑ i, c i * (x ^ ↑i * Real.exp (-(u * x))) = ∑ i, c i * (↑(↑i).factorial / u ^ (↑i + 1))
  rw [integral_finsetSum _ hi]
  --> ⊢ ∑ i, ∫ (a : ℝ) in Ioi 0, c i * (a ^ ↑i * Real.exp (-(u * a))) = ∑ i, c i * (↑(↑i).factorial / u ^ (↑i + 1))
  simp only [integral_const_mul, (moment hu _).2]

end HasInt

theorem sqrt_one_add_sinh_sq (t : ℝ) : √(1 + Real.sinh t ^ 2) = Real.cosh t := by
  rw [← Real.cosh_sq', Real.sqrt_sq (Real.cosh_pos t).le]

def sech (t : ℝ) : ℝ := 1 / Real.cosh t

theorem sech_pos (t : ℝ) : 0 < sech t := one_div_pos.2 (Real.cosh_pos t)

theorem sech_le_one (t : ℝ) : sech t ≤ 1 := (div_le_one (Real.cosh_pos t)).2 (Real.one_le_cosh t)

theorem sech_sq_add (t : ℝ) : sech t ^ 2 + Real.tanh t ^ 2 = 1 := by
  rw [sech, Real.tanh_eq_sinh_div_cosh, div_pow, div_pow, ← add_div, one_pow, ← Real.cosh_sq',
    div_self (by positivity)]

theorem hasDerivAt_gd (t : ℝ) : HasDerivAt gd (sech t) t := by
  refine (Real.hasDerivAt_sinh t).arctan.congr_deriv ?_
  --> ⊢ 1 / (1 + Real.sinh t ^ 2) * Real.cosh t = sech t
  rw [← Real.cosh_sq', sech]
  --> ⊢ 1 / Real.cosh t ^ 2 * Real.cosh t = 1 / Real.cosh t
  field_simp

theorem hasDerivAt_tanh (t : ℝ) : HasDerivAt Real.tanh (sech t ^ 2) t := by
  rw [funext Real.tanh_eq_sinh_div_cosh]
  --> ⊢ HasDerivAt (fun x => Real.sinh x / Real.cosh x) (sech t ^ 2) t
  refine ((Real.hasDerivAt_sinh t).fun_div (Real.hasDerivAt_cosh t)
    (Real.cosh_pos t).ne').congr_deriv ?_
  --> ⊢ (Real.cosh t * Real.cosh t - Real.sinh t * Real.sinh t) / Real.cosh t ^ 2 = sech t ^ 2
  rw [← sq, ← sq, Real.cosh_sq_sub_sinh_sq, sech, one_div_pow]

theorem hasDerivAt_sech (t : ℝ) : HasDerivAt sech (-(sech t * Real.tanh t)) t := by
  refine ((hasDerivAt_const t 1).fun_div (Real.hasDerivAt_cosh t)
    (Real.cosh_pos t).ne').congr_deriv ?_
  --> ⊢ (0 * Real.cosh t - 1 * Real.sinh t) / Real.cosh t ^ 2 = -(sech t * Real.tanh t)
  rw [sech, Real.tanh_eq_sinh_div_cosh]
  --> ⊢ (0 * Real.cosh t - 1 * Real.sinh t) / Real.cosh t ^ 2 = -(1 / Real.cosh t * (Real.sinh t / Real.cosh t))
  ring

theorem norm_le_of_deriv {E : Type*} [NormedAddCommGroup E] [NormedSpace ℝ E] {f f' : ℝ → E}
    {B B' : ℝ → ℝ} (hf : ∀ t, HasDerivAt f (f' t) t) (hB : ∀ t, HasDerivAt B (B' t) t)
    (h0 : ‖f 0‖ ≤ B 0) (h : ∀ t, 0 ≤ t → ‖f' t‖ ≤ B' t) {t : ℝ} (ht : 0 ≤ t) : ‖f t‖ ≤ B t :=
  image_norm_le_of_norm_deriv_right_le_deriv_boundary
    (fun t _ => (hf t).continuousAt.continuousWithinAt) (fun t _ => (hf t).hasDerivWithinAt) h0 hB
    (fun t ht => h t ht.1) ⟨ht, le_rfl⟩

theorem abs_tanh_le {t : ℝ} (ht : 0 ≤ t) : |Real.tanh t| ≤ t :=
  norm_le_of_deriv hasDerivAt_tanh hasDerivAt_id' (by simp)
    (fun t _ => by
      --> ⊢ ‖sech t ^ 2‖ ≤ 1
      rw [Real.norm_of_nonneg (sq_nonneg _)]
      --> ⊢ sech t ^ 2 ≤ 1
      exact pow_le_one₀ (sech_pos t).le (sech_le_one t)) ht

theorem abs_sech_sub_le {t : ℝ} (ht : 0 ≤ t) : |sech t - 1| ≤ t ^ 2 / 2 :=
  norm_le_of_deriv (fun t => (hasDerivAt_sech t).sub_const 1)
    (fun t => (hasDerivAt_pow 2 t).div_const 2) (by simp [sech])
    (fun t ht => by
      --> ⊢ ‖-(sech t * Real.tanh t)‖ ≤ ↑2 * t ^ (2 - 1) / 2
      simpa [abs_of_pos (sech_pos t)] using
        mul_le_mul (sech_le_one t) (abs_tanh_le ht) (abs_nonneg _) zero_le_one) ht

theorem norm_wave (u v t : ℝ) : ‖wave u v t‖ = Real.exp (-(u * t)) := by
  simp [wave, Complex.norm_exp]

theorem wave_zero (u v : ℝ) : wave u v 0 = 1 := by simp [wave, gd]

theorem hasDerivAt_wave (u v t : ℝ) :
    HasDerivAt (wave u v) (wave u v t * -(u + v * sech t * I)) t := by
  refine (((hasDerivAt_id' t).ofReal_comp.const_mul (u : ℂ)).fun_add
    (((hasDerivAt_gd t).ofReal_comp.const_mul (v : ℂ)).mul_const I)).fun_neg.cexp.congr_deriv ?_
  --> ⊢ Complex.exp (-(↑u * ↑t + ↑v * ↑(gd t) * I)) * -(↑u * ↑1 + ↑v * ↑(sech t) * I) = wave u v t * -(↑u + ↑v * ↑(sech t) * I)
  rw [Complex.ofReal_one, mul_one, wave]

@[fun_prop] theorem continuous_wave (u v : ℝ) : Continuous (wave u v) :=
  continuous_iff_continuousAt.2 fun t => (hasDerivAt_wave u v t).continuousAt

@[fun_prop] theorem continuous_sech : Continuous sech :=
  continuous_iff_continuousAt.2 fun t => (hasDerivAt_sech t).continuousAt

@[fun_prop] theorem continuous_tanh : Continuous Real.tanh :=
  continuous_iff_continuousAt.2 fun t => (hasDerivAt_tanh t).continuousAt

theorem norm_rate_le (u v t : ℝ) : ‖u + v * sech t * I‖ ≤ |u| + |v| := by
  refine (norm_add_le _ _).trans ?_
  --> ⊢ ‖↑u‖ + ‖↑v * ↑(sech t) * I‖ ≤ |u| + |v|
  simpa [abs_of_pos (sech_pos t)] using mul_le_of_le_one_right (abs_nonneg v) (sech_le_one t)

theorem hasInt_dlog {u : ℝ} (hu : 0 ≤ u) (v : ℝ) :
    HasInt (fun t => (1 - wave u v t) / (Real.sinh t : ℝ)) (dlog u v) := by
  refine ⟨((exp_neg_integrableOn_Ioi 0 one_half_pos).const_mul (2 * (|u| + |v|))).mono'
    (Measurable.aestronglyMeasurable (by fun_prop))
    (ae_restrict_of_forall_mem measurableSet_Ioi fun t (ht : 0 < t) => ?_), rfl⟩
  --> t : ℝ;  ht : 0 < t  ⊢ ‖(1 - wave u v t) / ↑(Real.sinh t)‖ ≤ 2 * (|u| + |v|) * Real.exp (-(1 / 2) * t)
  have h1 : ‖wave u v t - 1‖ ≤ (|u| + |v|) * t :=
    norm_le_of_deriv (fun t => (hasDerivAt_wave u v t).sub_const 1)
      (fun t => (hasDerivAt_id' t).const_mul (|u| + |v|)) (by simp [wave_zero])
      (fun t ht => by
        --> ht✝ : 0 < t✝;  ht : 0 ≤ t  ⊢ ‖wave u v t * -(↑u + ↑v * ↑(sech t) * I)‖ ≤ (|u| + |v|) * 1
        rw [norm_mul, norm_neg, norm_wave, mul_comm]
        --> ⊢ ‖↑u + ↑v * ↑(sech t) * I‖ * Real.exp (-(u * t)) ≤ (|u| + |v|) * 1
        exact mul_le_mul (norm_rate_le u v t) (by simpa using mul_nonneg hu ht) (by positivity)
          (by positivity)) ht.le
  have h2 : t / 2 ≤ Real.sinh (t / 2) := Real.self_le_sinh_iff.2 (by positivity)
  have h3 : 1 ≤ 2 * Real.exp (-(t / 2)) * Real.cosh (t / 2) := by
    have : Real.exp (-(t / 2)) * Real.exp (t / 2) = 1 := by simp [← Real.exp_add]
    rw [Real.cosh_eq]
    --> ⊢ 1 ≤ 2 * Real.exp (-(t / 2)) * ((Real.exp (t / 2) + Real.exp (-(t / 2))) / 2)
    linarith [sq_nonneg (Real.exp (-(t / 2)))]
  have h4 : Real.sinh t = 2 * Real.sinh (t / 2) * Real.cosh (t / 2) := by
    rw [← Real.sinh_two_mul]; congr 1; /-> ⊢ t = 2 * (t / 2) -/ ring
  have hs := Real.sinh_pos_iff.2 ht
  --> hs : 0 < Real.sinh t
  rw [norm_div, Complex.norm_of_nonneg hs.le, div_le_iff₀ hs, norm_sub_rev, h4,
    show -(1 / 2) * t = -(t / 2) by ring]
  --> ⊢ ‖wave u v t - 1‖ ≤ 2 * (|u| + |v|) * Real.exp (-(t / 2)) * (2 * Real.sinh (t / 2) * Real.cosh (t / 2))
  linarith [mul_le_mul_of_nonneg_left (mul_le_mul h2 h3 zero_le_one (by linarith))
    (show 0 ≤ |u| + |v| by positivity)]

theorem integrableOn_wave_mul {u : ℝ} (hu : 0 < u) (v : ℝ) {g : ℝ → ℂ} (hg : Continuous g) {C : ℝ}
    (hC : ∀ t, ‖g t‖ ≤ C) : IntegrableOn (fun t => wave u v t * g t) (Ioi 0) := by
  refine ((exp_neg_integrableOn_Ioi 0 hu).mul_const C).mono' (by fun_prop) (.of_forall fun t => ?_)
  --> t : ℝ  ⊢ ‖wave u v t * g t‖ ≤ Real.exp (-u * t) * C
  rw [norm_mul, norm_wave, neg_mul]
  --> ⊢ Real.exp (-(u * t)) * ‖g t‖ ≤ Real.exp (-(u * t)) * C
  exact mul_le_mul_of_nonneg_left (hC t) (Real.exp_pos _).le

/-- Integration by parts against `wave`. -/
theorem hasInt_parts {u : ℝ} (hu : 0 < u) (v : ℝ) {g g' : ℝ → ℂ}
    (hg : ∀ t, HasDerivAt g (g' t) t) (hg' : Continuous g') {C C' : ℝ} (hC : ∀ t, ‖g t‖ ≤ C)
    (hC' : ∀ t, ‖g' t‖ ≤ C') :
    HasInt (fun t => wave u v t * ((u + v * sech t * I) * g t - g' t)) (g 0) := by
  have hc : Continuous g := continuous_iff_continuousAt.2 fun t => (hg t).continuousAt
  have hi := integrableOn_wave_mul hu v (g := fun t => (u + v * sech t * I) * g t - g' t)
    (by fun_prop) fun t => norm_sub_le_of_le (norm_mul_le_of_le (norm_rate_le u v t) (hC t)) (hC' t)
  --> hi : IntegrableOn (fun t => wave u v t * ((↑u + ↑v * ↑(sech t) * I) * g t - g' t)) (Ioi 0) volume
  have hd (t : ℝ) : HasDerivAt (fun t => -(wave u v t * g t))
      (wave u v t * ((u + v * sech t * I) * g t - g' t)) t :=
    ((hasDerivAt_wave u v t).fun_mul (hg t)).fun_neg.congr_deriv (by ring)
  refine ⟨hi, ?_⟩
  --> ⊢ ∫ (t : ℝ) in Ioi 0, (fun t => wave u v t * ((↑u + ↑v * ↑(sech t) * I) * g t - g' t)) t = g 0
  rw [integral_Ioi_of_hasDerivAt_of_tendsto' (fun t _ => hd t) hi
    (tendsto_zero_of_hasDerivAt_of_integrableOn_Ioi (fun t _ => hd t) hi
      (integrableOn_wave_mul hu v hc hC).neg), wave_zero]
  --> ⊢ 0 - -(1 * g 0) = g 0
  ring

theorem hasInt_rate {u : ℝ} (hu : 0 < u) (v : ℝ) (c : ℂ) :
    HasInt (fun t => wave u v t * ((u + v * sech t * I) * c - 0)) c :=
  hasInt_parts hu v (fun t => hasDerivAt_const t c) continuous_const (fun _ => le_rfl)
    fun _ => le_rfl

/-- Everything in the integrands is a rational function of `c = cosh t` and `s = sinh t`. -/
theorem wave_rules {t : ℝ} (ht : 0 < t) : ∃ c s : ℂ, c ≠ 0 ∧ s ≠ 0 ∧ c ^ 2 = 1 + s ^ 2 ∧
    (Real.sinh t : ℝ) = s ∧ sech t = 1 / c ∧ (Real.tanh t : ℝ) = s / c ∧
    (∀ u v, wave (u + 1) v t = wave u v t * (c - s)) ∧
    (∀ u v, wave (u - 1) v t = wave u v t * (c + s)) ∧
    (∀ u v, wave u (v + 1) t = wave u v t * (1 / c - s / c * I)) ∧
    (∀ u v, wave u (v - 1) t = wave u v t * (1 / c + s / c * I)) := by
  have hc : 1 / Complex.cosh t = Complex.cos (gd t) := by
    rw [← Complex.ofReal_cos, gd, Real.cos_arctan, sqrt_one_add_sinh_sq]; /-> ⊢ 1 / Complex.cosh ↑t = ↑(1 / Real.cosh t) -/ simp
  have hs : Complex.sinh t / Complex.cosh t = Complex.sin (gd t) := by
    rw [← Complex.ofReal_sin, gd, Real.sin_arctan, sqrt_one_add_sinh_sq]; /-> ⊢ Complex.sinh ↑t / Complex.cosh ↑t = ↑(Real.sinh t / Real.cosh t) -/ simp
  refine ⟨Complex.cosh t, Complex.sinh t, mod_cast (Real.cosh_pos t).ne',
    mod_cast (Real.sinh_pos_iff.2 ht).ne', mod_cast Real.cosh_sq' t, by simp, by simp [sech],
    by simp [Real.tanh_eq_sinh_div_cosh], ?_, ?_, ?_, ?_⟩ <;>
  · intro u v
    simp only [hc, hs, Complex.cosh_sub_sinh, Complex.cosh_add_sinh, Complex.cos_sub_sin_I,
      Complex.cos_add_sin_I, wave, ← Complex.exp_add]
    congr 1
    push_cast
    ring

theorem dlog_zero : dlog 0 0 = 0 := by simp [dlog, wave]

theorem dlog_neg (u v : ℝ) : dlog u (-v) = starRingEnd ℂ (dlog u v) := by
  rw [dlog, dlog, ← integral_conj]
  --> ⊢ ∫ (t : ℝ) in Ioi 0, (1 - wave u (-v) t) / ↑(Real.sinh t) = ∫ (x : ℝ) in Ioi 0, (starRingEnd ℂ) ((1 - wave u v x) / ↑(Real.sinh x))
  simp [wave, ← Complex.exp_conj, -Complex.ofReal_sinh]

theorem re_dlog_one : (dlog 1 1).re = Real.pi / 2 := by
  have h := integral_Ioi_of_hasDerivAt_of_nonneg' (a := 0) (fun t _ => hasDerivAt_gd t)
    (fun t _ => (sech_pos t).le) ((Real.tendsto_arctan_atTop.mono_right nhdsWithin_le_nhds).comp
      Real.sinhOrderIso.tendsto_atTop)
  --> h : ∫ (x : ℝ) in Ioi 0, sech x = Real.pi / 2 - gd 0
  rw [show gd 0 = 0 by simp [gd], sub_zero] at h
  --> h : ∫ (x : ℝ) in Ioi 0, sech x = Real.pi / 2
  rw [← h]
  --> ⊢ (dlog 1 1).re = ∫ (x : ℝ) in Ioi 0, sech x
  refine (integral_re (hasInt_dlog zero_le_one 1).1).symm.trans
    (setIntegral_congr_fun measurableSet_Ioi fun t ht => ?_)
  --> t : ℝ;  ht : t ∈ Ioi 0  ⊢ RCLike.re ((1 - wave 1 1 t) / ↑(Real.sinh t)) = sech t
  obtain ⟨c, s, hc, hs, -, r⟩ := wave_rules ht
  --> c s : ℂ;  hc : c ≠ 0;  hs : s ≠ 0
  --> r : ↑(Real.sinh t) = s ∧ ↑(sech t) = 1 / c ∧ ↑(Real.tanh t) = s / c ∧ (∀ (u v : ℝ), wave (u + 1) v t = wave u v t * (c - s)) ∧ (∀ (u v : ℝ), wave (u - 1) v t = wave u v t * (c + s)) ∧ (∀ (u v : ℝ), wave u (v + 1) t = wave u v t * (1 / c - s / c * I)) ∧ ∀ (u v : ℝ), wave u (v - 1) t = wave u v t * (1 / c + s / c * I)
  have : (1 - wave (0 + 1) (0 + 1) t) / (Real.sinh t : ℝ) =
      sech t + (1 - (Real.tanh t : ℝ)) * I := by
    simp only [r, show wave 0 0 t = 1 by simp [wave]]
    --> ⊢ (1 - 1 * (1 / c - s / c * I) * (c - s)) / s = 1 / c + (1 - s / c) * I
    field_simp
    --> ⊢ c - (1 - s * I) * (c - s) = s * (1 + I * (c - s))
    ring
  rw [zero_add] at this
  --> this : (1 - wave 1 1 t) / ↑(Real.sinh t) = ↑(sech t) + (1 - ↑(Real.tanh t)) * I
  simp [this, -Complex.ofReal_sinh, -Complex.ofReal_tanh]

/-- The second derivative of the discrete logarithm, which is about `1 / (u + v i)²`. -/
def dsq (u v : ℝ) : ℂ := ∫ t in Ioi (0 : ℝ), wave u v t * (Real.tanh t : ℝ)

theorem norm_tanh_le (t : ℝ) : ‖((Real.tanh t : ℝ) : ℂ)‖ ≤ 1 := by
  rw [Complex.norm_real]; /-> ⊢ ‖Real.tanh t‖ ≤ 1 -/ exact (Real.abs_tanh_lt_one t).le

theorem norm_sech_le (t : ℝ) : ‖(sech t : ℂ)‖ ≤ 1 := by
  rw [Complex.norm_of_nonneg (sech_pos t).le]; /-> ⊢ sech t ≤ 1 -/ exact sech_le_one t

theorem hasInt_dsq {u : ℝ} (hu : 0 < u) (v : ℝ) :
    HasInt (fun t => wave u v t * (Real.tanh t : ℝ)) (dsq u v) :=
  ⟨integrableOn_wave_mul hu v (by fun_prop) norm_tanh_le, rfl⟩

theorem dlog_identities {u : ℝ} (hu : 1 ≤ u) (v : ℝ) :
    dlog (u + 1) (v + 1) + dlog (u - 1) (v - 1) - 2 * dlog u v = -2 * I * dsq u v ∧
    dlog (u + 1) (v - 1) + dlog (u - 1) (v + 1) - 2 * dlog u v = 2 * I * dsq u v ∧
    (u - v) * (dlog (u + 1) (v + 1) - dlog (u - 1) (v - 1)) -
      (u + v) * (dlog (u + 1) (v - 1) - dlog (u - 1) (v + 1)) = 4 * I ∧
    u * (dlog (u + 1) v - dlog (u - 1) v) + v * (dlog u (v + 1) - dlog u (v - 1)) = 2 ∧
    dlog (u + 1) v + dlog (u - 1) v - dlog u (v + 1) - dlog u (v - 1) = -2 * dsq u v := by
  have h : 0 < u := by linarith
  have p := hasInt_dlog (u := u + 1) (by linarith)
  --> p : ∀ (v : ℝ), HasInt (fun t => (1 - wave (u + 1) v t) / ↑(Real.sinh t)) (dlog (u + 1) v)
  have z := hasInt_dlog h.le
  --> z : ∀ (v : ℝ), HasInt (fun t => (1 - wave u v t) / ↑(Real.sinh t)) (dlog u v)
  have m := hasInt_dlog (u := u - 1) (by linarith)
  --> m : ∀ (v : ℝ), HasInt (fun t => (1 - wave (u - 1) v t) / ↑(Real.sinh t)) (dlog (u - 1) v)
  have q := hasInt_dsq h v
  --> q : HasInt (fun t => wave u v t * ↑(Real.tanh t)) (dsq u v)
  refine ⟨(((p _).add (m _)).sub ((z _).mul _)).unique (q.mul _) ?_,
    (((p _).add (m _)).sub ((z _).mul _)).unique (q.mul _) ?_,
    ((((p _).sub (m _)).mul _).sub (((p _).sub (m _)).mul _)).unique (hasInt_rate h v _) ?_,
    ((((p _).sub (m _)).mul _).add (((z _).sub (z _)).mul _)).unique (hasInt_rate h v _) ?_,
    ((((p _).add (m _)).sub (z _)).sub (z _)).unique (q.mul _) ?_⟩
  --> ⊢ ∀ (t : ℝ), 0 < t → (1 - wave (u + 1) (v + 1) t) / ↑(Real.sinh t) + (1 - wave (u - 1) (v - 1) t) / ↑(Real.sinh t) - 2 * ((1 - wave u v t) / ↑(Real.sinh t)) = -2 * I * (wave u v t * ↑(Real.tanh t))
  all_goals
    intro t ht
    obtain ⟨c, s, hc, hs, e, r⟩ := wave_rules ht
    simp only [r]
    clear r p z m q
    field_simp
  --> t : ℝ;  ht : 0 < t;  c s : ℂ;  hc : c ≠ 0;  hs : s ≠ 0;  e : c ^ 2 = 1 + s ^ 2
  --> ⊢ c - wave u v t * (1 - s * I) * (c - s) + (c - wave u v t * (1 + s * I) * (c + s)) - c * 2 * (1 - wave u v t) = -(wave u v t * s ^ 2 * I * 2)
  · ring
  --> t : ℝ;  ht : 0 < t;  c s : ℂ;  hc : c ≠ 0;  hs : s ≠ 0;  e : c ^ 2 = 1 + s ^ 2
  --> ⊢ c - wave u v t * (1 + s * I) * (c - s) + (c - wave u v t * (1 - s * I) * (c + s)) - c * 2 * (1 - wave u v t) = wave u v t * s ^ 2 * I * 2
  · ring
  --> t : ℝ;  ht : 0 < t;  c s : ℂ;  hc : c ≠ 0;  hs : s ≠ 0;  e : c ^ 2 = 1 + s ^ 2
  --> ⊢ (↑u - ↑v) * (c - wave u v t * (1 - s * I) * (c - s) - (c - wave u v t * (1 + s * I) * (c + s))) - (↑u + ↑v) * (c - wave u v t * (c - s) * (1 + s * I) - (c - wave u v t * (1 - s * I) * (c + s))) = wave u v t * s * (I * (↑u * c + ↑v * I) * 4 - c * 0)
  · linear_combination -4 * wave u v t * s * v * Complex.I_sq
  --> t : ℝ;  ht : 0 < t;  c s : ℂ;  hc : c ≠ 0;  hs : s ≠ 0;  e : c ^ 2 = 1 + s ^ 2
  --> ⊢ ↑u * c * (1 - wave u v t * (c - s) - (1 - wave u v t * (c + s))) + ↑v * (c - wave u v t * (1 - s * I) - (c - wave u v t * (1 + s * I))) = wave u v t * s * ((↑u * c + ↑v * I) * 2 - c * 0)
  · ring
  --> t : ℝ;  ht : 0 < t;  c s : ℂ;  hc : c ≠ 0;  hs : s ≠ 0;  e : c ^ 2 = 1 + s ^ 2
  --> ⊢ c * (1 - wave u v t * (c - s) + (1 - wave u v t * (c + s))) - (c - wave u v t * (1 - s * I)) - (c - wave u v t * (1 + s * I)) = -(wave u v t * s ^ 2 * 2)
  · linear_combination -2 * wave u v t * e

theorem norm_dlog_sub_le {u : ℝ} (hu : 0 < u) (v : ℝ) :
    ‖dlog (u + 1) (v + 1) - dlog u v‖ ≤ 3 / u := by
  refine (((hasInt_dlog (by linarith) _).sub (hasInt_dlog hu.le _)).norm_le hu ![3]
    fun t ht => ?_).trans_eq (by simp [div_eq_mul_inv])
  --> t : ℝ;  ht : 0 < t
  --> ⊢ ‖(1 - wave (u + 1) (v + 1) t) / ↑(Real.sinh t) - (1 - wave u v t) / ↑(Real.sinh t)‖ ≤ (∑ i, ![3] i * t ^ ↑i) * Real.exp (-(u * t))
  obtain ⟨c, s, hc, hs, -, r⟩ := wave_rules ht
  --> c s : ℂ;  hc : c ≠ 0;  hs : s ≠ 0
  --> r : ↑(Real.sinh t) = s ∧ ↑(sech t) = 1 / c ∧ ↑(Real.tanh t) = s / c ∧ (∀ (u v : ℝ), wave (u + 1) v t = wave u v t * (c - s)) ∧ (∀ (u v : ℝ), wave (u - 1) v t = wave u v t * (c + s)) ∧ (∀ (u v : ℝ), wave u (v + 1) t = wave u v t * (1 / c - s / c * I)) ∧ ∀ (u v : ℝ), wave u (v - 1) t = wave u v t * (1 / c + s / c * I)
  refine le_trans (le_of_eq (congrArg _ ?_)) ((norm_mul_le_of_le (norm_add_le_of_le (norm_sech_le t)
    (norm_mul_le_of_le (norm_sub_le_of_le norm_one.le (norm_tanh_le t)) Complex.norm_I.le))
    (norm_wave u v t).le).trans (by rw [Fin.sum_univ_one]; /-> ⊢ (1 + (1 + 1) * 1) * Real.exp (-(u * t)) ≤ ![3] 0 * t ^ ↑0 * Real.exp (-(u * t)) -/ norm_num))
  --> ⊢ … = (↑(sech t) + (1 - ↑(Real.tanh t)) * I) * wave u v t
  simp only [r]
  --> ⊢ (1 - wave u v t * (1 / c - s / c * I) * (c - s)) / s - (1 - wave u v t) / s = (1 / c + (1 - s / c) * I) * wave u v t
  field_simp
  --> ⊢ c - wave u v t * (1 - s * I) * (c - s) - c * (1 - wave u v t) = wave u v t * s * (1 + I * (c - s))
  ring

theorem norm_dsq_le {u : ℝ} (hu : 0 < u) (v : ℝ) : ‖dsq u v‖ ≤ 1 / u ^ 2 := by
  refine ((hasInt_dsq hu v).norm_le hu ![0, 1] fun t ht => ?_).trans_eq (by simp)
  --> t : ℝ;  ht : 0 < t  ⊢ ‖wave u v t * ↑(Real.tanh t)‖ ≤ (∑ i, ![0, 1] i * t ^ ↑i) * Real.exp (-(u * t))
  rw [norm_mul, norm_wave, mul_comm, Complex.norm_real]
  --> ⊢ ‖Real.tanh t‖ * Real.exp (-(u * t)) ≤ (∑ i, ![0, 1] i * t ^ ↑i) * Real.exp (-(u * t))
  exact mul_le_mul_of_nonneg_right (by simpa using abs_tanh_le ht.le) (Real.exp_pos _).le

theorem norm_dsq_sub_le {u v : ℝ} (hu : 0 < u) (hv : |v| ≤ u) :
    ‖dsq u v - 1 / (u + v * I) ^ 2‖ ≤ 17 / (u ^ 2 + v ^ 2) ^ 2 := by
  obtain ⟨z, hz⟩ : ∃ z : ℂ, u + v * I = z := ⟨_, rfl⟩
  have hn : ‖z‖ ^ 2 = u ^ 2 + v ^ 2 := by rw [Complex.sq_norm, ← hz, Complex.normSq_add_mul_I]
  have hp : 0 < ‖z‖ := lt_of_pow_lt_pow_left₀ 2 (norm_nonneg z) (by rw [hn]; simp; /-> ⊢ 0 < u ^ 2 + v ^ 2 -/ positivity)
  have h0 : z ≠ 0 := norm_pos_iff.1 hp
  have h := hasInt_parts hu v
    (fun t => ((hasDerivAt_tanh t).ofReal_comp.mul_const z⁻¹).add_const (1 / z ^ 2)) (by fun_prop)
    (fun t => norm_add_le_of_le (norm_mul_le_of_le (norm_tanh_le t) le_rfl) le_rfl)
    (fun t => norm_mul_le_of_le (r₁ := 1) (by
      --> t : ℝ  ⊢ ‖↑(sech t ^ 2)‖ ≤ 1
      rw [Complex.ofReal_pow, norm_pow]; exact pow_le_one₀ (norm_nonneg _) (norm_sech_le t)) le_rfl)
  --> h : HasInt (fun t => wave u v t * ((↑u + ↑v * ↑(sech t) * I) * (↑(Real.tanh t) * z⁻¹ + 1 / z ^ 2) - ↑(sech t ^ 2) * z⁻¹)) (↑(Real.tanh 0) * z⁻¹ + 1 / z ^ 2)
  rw [Real.tanh_zero, Complex.ofReal_zero, zero_mul, zero_add] at h
  --> h : HasInt … (1 / z ^ 2)
  rw [hz, ← hn]
  --> ⊢ ‖dsq u v - 1 / z ^ 2‖ ≤ 17 / (‖z‖ ^ 2) ^ 2
  refine (((hasInt_dsq hu v).sub h).norm_le hu
    ![0, 0, 1 / ‖z‖ + u / (2 * ‖z‖ ^ 2), u / (2 * ‖z‖)] fun t ht => ?_).trans ?_
  --> t : ℝ;  ht : 0 < t
  --> ⊢ ‖wave u v t * ↑(Real.tanh t) - wave u v t * ((↑u + ↑v * ↑(sech t) * I) * (↑(Real.tanh t) * z⁻¹ + 1 / z ^ 2) - ↑(sech t ^ 2) * z⁻¹)‖ ≤ (∑ i, ![0, 0, 1 / ‖z‖ + u / (2 * ‖z‖ ^ 2), u / (2 * ‖z‖)] i * t ^ ↑i) * Real.exp (-(u * t))
  · have h1 := abs_tanh_le ht.le
    --> h1 : |Real.tanh t| ≤ t
    have h2 := abs_sech_sub_le ht.le
    --> h2 : |sech t - 1| ≤ t ^ 2 / 2
    calc _ = ‖(Real.tanh t ^ 2 : ℝ) / z + v * (sech t - 1 : ℝ) * I / z ^ 2 +
          v * (sech t - 1 : ℝ) * (Real.tanh t : ℝ) * I / z‖ * ‖wave u v t‖ := by
          rw [← norm_mul, norm_sub_rev, eq_sub_of_add_eq hz, eq_sub_of_add_eq (sech_sq_add t)]
          --> ⊢ ‖wave u v t * ((z - ↑v * I + ↑v * ↑(sech t) * I) * (↑(Real.tanh t) * z⁻¹ + 1 / z ^ 2) - ↑(1 - Real.tanh t ^ 2) * z⁻¹) - wave u v t * ↑(Real.tanh t)‖ = ‖(… + …) * wave u v t‖
          congr 1
          --> ⊢ wave u v t * ((z - ↑v * I + ↑v * ↑(sech t) * I) * (↑(Real.tanh t) * z⁻¹ + 1 / z ^ 2) - ↑(1 - Real.tanh t ^ 2) * z⁻¹) - wave u v t * ↑(Real.tanh t) = (↑(Real.tanh t ^ 2) / z + ↑v * ↑(sech t - 1) * I / z ^ 2 + ↑v * ↑(sech t - 1) * ↑(Real.tanh t) * I / z) * wave u v t
          push_cast
          --> ⊢ wave u v t * ((z - ↑v * I + ↑v * ↑(sech t) * I) * (Complex.tanh ↑t * z⁻¹ + 1 / z ^ 2) - (1 - Complex.tanh ↑t ^ 2) * z⁻¹) - wave u v t * Complex.tanh ↑t = (Complex.tanh ↑t ^ 2 / z + ↑v * (↑(sech t) - 1) * I / z ^ 2 + ↑v * (↑(sech t) - 1) * Complex.tanh ↑t * I / z) * wave u v t
          field_simp
          --> ⊢ wave u v t * ((z - ↑v * I + ↑v * I * ↑(sech t)) * (z * Complex.tanh ↑t + 1) - z * (1 - Complex.tanh ↑t ^ 2) - z ^ 2 * Complex.tanh ↑t) = wave u v t * (z * Complex.tanh ↑t ^ 2 + ↑v * I * (↑(sech t) - 1) + z * ↑v * I * Complex.tanh ↑t * (↑(sech t) - 1))
          ring
      _ ≤ (t ^ 2 / ‖z‖ + u * (t ^ 2 / 2) / ‖z‖ ^ 2 + u * (t ^ 2 / 2) * t / ‖z‖) *
          ‖wave u v t‖ := by
          refine mul_le_mul_of_nonneg_right (norm_add₃_le.trans ?_) (norm_nonneg _)
          --> ⊢ ‖↑(Real.tanh t ^ 2) / z‖ + ‖↑v * ↑(sech t - 1) * I / z ^ 2‖ + ‖…‖ ≤ … + u * (t ^ 2 / 2) * t / ‖z‖
          simp only [norm_div, norm_mul, Complex.norm_real, norm_pow, Complex.norm_I, mul_one,
            Real.norm_eq_abs]
          --> ⊢ |Real.tanh t| ^ 2 / ‖z‖ + |v| * |sech t - 1| / ‖z‖ ^ 2 + |v| * |sech t - 1| * |Real.tanh t| / ‖z‖ ≤ …
          gcongr
      _ = _ := by
          rw [norm_wave]
          --> ⊢ … * Real.exp (-(u * t)) = …
          congr 1
          --> ⊢ … + u * (t ^ 2 / 2) * t / ‖z‖ = ∑ i, …
          simp [Fin.sum_univ_four]
          --> ⊢ … = (‖z‖⁻¹ + u / (2 * ‖z‖ ^ 2)) * t ^ 2 + u / (2 * ‖z‖) * t ^ 3
          ring
  --> ⊢ ∑ i, ![0, 0, 1 / ‖z‖ + u / (2 * ‖z‖ ^ 2), u / (2 * ‖z‖)] i * (↑(↑i).factorial / u ^ (↑i + 1)) ≤ 17 / (‖z‖ ^ 2) ^ 2
  · have h2 : ‖z‖ ^ 2 ≤ 2 * u ^ 2 := by
      linarith [sq_le_sq' (abs_le.1 hv).1 (abs_le.1 hv).2]
    have h3 : ‖z‖ / u ≤ 1.42 := (div_le_iff₀ hu).2
      (le_of_pow_le_pow_left₀ two_ne_zero (by positivity) (by linarith [sq_nonneg u]))
    calc _ = (5 * (‖z‖ / u) ^ 3 + (‖z‖ / u) ^ 2) / (‖z‖ ^ 2) ^ 2 := by
          simp [Fin.sum_univ_four, Nat.factorial]
          --> ⊢ (‖z‖⁻¹ + u / (2 * ‖z‖ ^ 2)) * (2 / u ^ 3) + u / (2 * ‖z‖) * (6 / u ^ 4) = …
          field_simp
          --> ⊢ 2 * (‖z‖ * 2 + u) + ‖z‖ * 6 = 2 * (‖z‖ * 5 + u)
          ring
      _ ≤ (5 * 1.42 ^ 3 + 1.42 ^ 2) / (‖z‖ ^ 2) ^ 2 := by gcongr
      _ ≤ _ := by gcongr; /-> ⊢ 5 * 1.42 ^ 3 + 1.42 ^ 2 ≤ 17 -/ norm_num

end

end Green
end

section -- Ker.Far
/-! Two terms of the asymptotics of the kernel. -/

namespace Ker

open Green MeasureTheory
open Complex (I)

set_option maxHeartbeats 200000

theorem exists_moments {u : ℝ} (hu : 0 < u) (v : ℝ) : ∃ M : ℕ → ℂ, dsq u v = 2 * M 1 ∧
    (∀ k, ‖M k‖ ≤ k.factorial / u ^ (k + 1) / 2 ^ k) ∧
    ∀ k, (u + v * I) * M k + (u - v * I) * M (k + 2) - k / 2 * (M (k - 1) - M (k - 1 + 4)) = 0 ^ k := by
  obtain ⟨x, h0, h1, h2, hd, e⟩ : ∃ x : ℝ → ℝ, x 0 = 0 ∧ (∀ t, |x t| ≤ 1) ∧ (∀ t, 0 < t → |x t| ≤ t / 2) ∧
      (∀ t, HasDerivAt x ((1 - x t ^ 2) / 2) t) ∧ ∀ t, sech t = (1 - x t ^ 2) / (1 + x t ^ 2) ∧ t.tanh = 2 * x t / (1 + x t ^ 2) := by
    refine ⟨fun t => (t / 2).tanh, by simp, fun t => (Real.abs_tanh_lt_one _).le, fun t ht => abs_tanh_le (by positivity),
      fun t => ((hasDerivAt_tanh _).comp t ((hasDerivAt_id' t).div_const 2)).congr_deriv (by linarith [sech_sq_add (t / 2)]), fun t => ?_⟩
    --> t : ℝ
    --> ⊢ sech t = (1 - (fun t => Real.tanh (t / 2)) t ^ 2) / (1 + (fun t => Real.tanh (t / 2)) t ^ 2) ∧ Real.tanh t = 2 * (fun t => Real.tanh (t / 2)) t / (1 + (fun t => Real.tanh (t / 2)) t ^ 2)
    obtain ⟨t, rfl⟩ : ∃ s, 2 * s = t := ⟨t / 2, by ring⟩
    --> ⊢ sech (2 * t) = (1 - (fun t => Real.tanh (t / 2)) (2 * t) ^ 2) / (1 + (fun t => Real.tanh (t / 2)) (2 * t) ^ 2) ∧ Real.tanh (2 * t) = 2 * (fun t => Real.tanh (t / 2)) (2 * t) / (1 + (fun t => Real.tanh (t / 2)) (2 * t) ^ 2)
    simp only [mul_div_cancel_left₀ t two_ne_zero]
    --> ⊢ sech (2 * t) = (1 - Real.tanh t ^ 2) / (1 + Real.tanh t ^ 2) ∧ Real.tanh (2 * t) = 2 * Real.tanh t / (1 + Real.tanh t ^ 2)
    simp only [sech, Real.tanh_eq_sinh_div_cosh, Real.cosh_two_mul, Real.sinh_two_mul]
    --> ⊢ 1 / (Real.cosh t ^ 2 + Real.sinh t ^ 2) = (1 - (Real.sinh t / Real.cosh t) ^ 2) / (1 + (Real.sinh t / Real.cosh t) ^ 2) ∧ 2 * Real.sinh t * Real.cosh t / (Real.cosh t ^ 2 + Real.sinh t ^ 2) = 2 * (Real.sinh t / Real.cosh t) / (1 + (Real.sinh t / Real.cosh t) ^ 2)
    constructor <;> field_simp
    --> ⊢ 1 = Real.cosh t ^ 2 - Real.sinh t ^ 2
    simp
  have hc : Continuous x := continuous_iff_continuousAt.2 fun t => (hd t).continuousAt
  have hp (k t) : ‖(x t : ℂ) ^ (k : ℕ)‖ ≤ 1 := by simpa using pow_le_one₀ (abs_nonneg _) (h1 t)
  have hn (t) : 1 ≤ ‖1 + (x t : ℂ) ^ 2‖ := le_trans (by simp [sq, mul_self_nonneg]) (Complex.re_le_norm _)
  have hz (t) := norm_pos_iff.1 (one_pos.trans_le (hn t))
  --> hz : ∀ (t : ℝ), 1 + ↑(x t) ^ 2 ≠ 0
  have hM (k : ℕ) : HasInt (fun t => wave u v t * (x t ^ k / (1 + x t ^ 2))) _ := ⟨integrableOn_wave_mul hu v (C := 1)
    (by fun_prop (disch := exact hz)) fun t => by grw [norm_div, ← hn, hp, div_one], rfl⟩
  --> hM : ∀ (k : ℕ), HasInt (fun t => wave u v t * (↑(x t) ^ k / (1 + ↑(x t) ^ 2))) (∫ (t : ℝ) in Set.Ioi 0, (fun t => wave u v t * (↑(x t) ^ k / (1 + ↑(x t) ^ 2))) t)
  refine ⟨_, (hasInt_dsq hu v).unique ((hM 1).mul 2) fun t _ => ?_, fun k => ?_, fun k =>
    (((((hM k).mul _).add ((hM _).mul _)).sub (((hM _).sub (hM _)).mul _)).unique (hasInt_parts hu v
    (fun t => (hd t).ofReal_comp.fun_pow k) (by fun_prop) (hp k) fun t => norm_mul_le_of_le (r₂ := 1)
    (norm_mul_le_of_le le_rfl (hp _ t)) ?_) fun t _ => ?_).trans (by simp [h0])⟩
  --> t : ℝ;  x✝ : 0 < t
  --> ⊢ wave u v t * ↑(Real.tanh t) = 2 * (wave u v t * (↑(x t) ^ 1 / (1 + ↑(x t) ^ 2)))
  · simp [e]; /-> ⊢ wave u v t * (2 * ↑(x t) / (1 + ↑(x t) ^ 2)) = 2 * (wave u v t * (↑(x t) / (1 + ↑(x t) ^ 2))) -/ ring
  --> k : ℕ
  --> ⊢ ‖∫ (t : ℝ) in Set.Ioi 0, (fun t => wave u v t * (↑(x t) ^ k / (1 + ↑(x t) ^ 2))) t‖ ≤ ↑k.factorial / u ^ (k + 1) / 2 ^ k
  · rw [← (HasInt.moment hu k).2, ← integral_div]
    --> ⊢ … ≤ ∫ (a : ℝ) in Set.Ioi 0, a ^ k * Real.exp (-(u * a)) / 2 ^ k
    refine norm_integral_le_of_norm_le ((HasInt.moment hu k).1.div_const _) (ae_restrict_of_forall_mem measurableSet_Ioi fun t ht => ?_)
    --> t : ℝ;  ht : t ∈ Set.Ioi 0
    --> ⊢ ‖wave u v t * (↑(x t) ^ k / (1 + ↑(x t) ^ 2))‖ ≤ t ^ k * Real.exp (-(u * t)) / 2 ^ k
    grw [norm_mul, norm_div, ← hn, norm_pow, Complex.norm_real, Real.norm_eq_abs, h2 t ht, norm_wave, div_pow]
    --> ⊢ Real.exp (-(u * t)) * (t ^ k / 2 ^ k / 1) ≤ t ^ k * Real.exp (-(u * t)) / 2 ^ k
    exact le_of_eq (by ring)
  --> k : ℕ;  t : ℝ  ⊢ ‖↑((1 - x t ^ 2) / 2)‖ ≤ 1
  · push_cast; grw [norm_div, norm_sub_le, hp]; /-> ⊢ (‖1‖ + 1) / ‖2‖ ≤ 1 -/ simp
  --> k : ℕ;  t : ℝ;  x✝ : 0 < t
  --> ⊢ (↑u + ↑v * I) * (wave u v t * (↑(x t) ^ k / (1 + ↑(x t) ^ 2))) + (↑u - ↑v * I) * (wave u v t * (↑(x t) ^ (k + 2) / (1 + ↑(x t) ^ 2))) - ↑k / 2 * (wave u v t * (↑(x t) ^ (k - 1) / (1 + ↑(x t) ^ 2)) - wave u v t * (↑(x t) ^ (k - 1 + 4) / (1 + ↑(x t) ^ 2))) = wave u v t * ((↑u + ↑v * ↑(sech t) * I) * ↑(x t) ^ k - ↑k * ↑(x t) ^ (k - 1) * ↑((1 - x t ^ 2) / 2))
  · push_cast [e]; field_simp [hz t]; /-> ⊢ wave u v t * (((↑u + ↑v * I) * ↑(x t) ^ k + (↑u - ↑v * I) * ↑(x t) ^ (k + 2)) * 2 - ↑k * (↑(x t) ^ (k - 1) - ↑(x t) ^ (k - 1 + 4))) = wave u v t * (↑(x t) ^ k * 2 * (↑u * (1 + ↑(x t) ^ 2) + ↑v * I * (1 - ↑(x t) ^ 2)) - (1 + ↑(x t) ^ 2) * ↑k * ↑(x t) ^ (k - 1) * (1 - ↑(x t) ^ 2)) -/ ring

theorem norm_dsq_sub_inv {u : ℝ} (hu : 100 ≤ u) (v : ℝ) :
    ‖dsq u v - ⟨(u ^ 2 - v ^ 2) * (1 + 2 / (u ^ 2 + v ^ 2)), 2 * u * v * (1 - 2 / (u ^ 2 + v ^ 2))⟩⁻¹‖ ≤ 15.5 / u ^ 6 := by
  have h0 : 0 < u := by positivity
  obtain ⟨M, h1, h2, h3⟩ := exists_moments h0 v
  --> M : ℕ → ℂ;  h1 : dsq u v = 2 * M 1;  h2 : ∀ (k : ℕ), ‖M k‖ ≤ ↑k.factorial / u ^ (k + 1) / 2 ^ k
  --> h3 : ∀ (k : ℕ), (↑u + ↑v * I) * M k + (↑u - ↑v * I) * M (k + 2) - ↑k / 2 * (M (k - 1) - M (k - 1 + 4)) = 0 ^ k
  obtain ⟨z, q, hz, hq, e1, e2, e3⟩ : ∃ z q : ℂ, u ≤ ‖z‖ ∧ ‖q‖ = 1 ∧ u + v * I = z ∧ u - v * I = q * z ∧
      ⟨(u ^ 2 - v ^ 2) * (1 + 2 / (u ^ 2 + v ^ 2)), 2 * u * v * (1 - 2 / (u ^ 2 + v ^ 2))⟩ = z ^ 2 + 2 * q := by
    have : u + v * I ≠ 0 := Complex.ne_zero_of_re_pos (by simpa)
    refine ⟨u + v * I, star (u + v * I) / (u + v * I), le_trans (by simp) (Complex.re_le_norm _),
      by rw [norm_div, norm_star]; simpa, rfl, by simp [this, sub_eq_add_neg], ?_⟩
    --> ⊢ … = (↑u + ↑v * I) ^ 2 + 2 * (star (↑u + ↑v * I) / (↑u + ↑v * I))
    apply Complex.ext <;> simp [Complex.div_re, Complex.div_im, Complex.normSq, sq] <;> ring
  rw [e1, e2] at h3
  --> h3 : ∀ (k : ℕ), z * M k + q * z * M (k + 2) - ↑k / 2 * (M (k - 1) - M (k - 1 + 4)) = 0 ^ k
  rw [e3, h1]
  --> ⊢ ‖2 * M 1 - (z ^ 2 + 2 * q)⁻¹‖ ≤ 15.5 / u ^ 6
  have h4 : ‖z‖ ^ 2 ≤ ‖z ^ 2 + 2 * q‖ + 2 := by grw [← norm_pow, norm_le_add_norm_add _ (2 * q)]; /-> ⊢ ‖z ^ 2 + 2 * q‖ + ‖2 * q‖ ≤ ‖z ^ 2 + 2 * q‖ + 2 -/ simp [hq]
  have h5 := mul_le_mul_of_nonneg_left hz (norm_nonneg z)
  --> h5 : ‖z‖ * u ≤ ‖z‖ * ‖z‖
  have h6 := mul_le_mul_of_nonneg_left hu (norm_nonneg z)
  --> h6 : ‖z‖ * 100 ≤ ‖z‖ * u
  have h7 : 0 < ‖z ^ 2 + 2 * q‖ := by linarith
  refine le_of_mul_le_mul_right ?_ h7
  --> ⊢ ‖2 * M 1 - (z ^ 2 + 2 * q)⁻¹‖ * ‖z ^ 2 + 2 * q‖ ≤ 15.5 / u ^ 6 * ‖z ^ 2 + 2 * q‖
  rw [← norm_mul, sub_mul, inv_mul_cancel₀ (norm_pos_iff.1 h7), show 2 * M 1 * (z ^ 2 + 2 * q) - 1 =
    z * (4 * q ^ 2 - 1) * M 4 + 2 * q ^ 2 * z ^ 2 * M 5 + 4 * q * M 5 + 3 * q * z * M 6 by
      linear_combination 2 * z * h3 1 + h3 0 - 2 * q * z * h3 3 - 4 * q * h3 2]
  --> ⊢ ‖z * (4 * q ^ 2 - 1) * M 4 + 2 * q ^ 2 * z ^ 2 * M 5 + 4 * q * M 5 + 3 * q * z * M 6‖ ≤ 15.5 / u ^ 6 * ‖z ^ 2 + 2 * q‖
  grw [norm_add₄_le]
  --> ⊢ ‖z * (4 * q ^ 2 - 1) * M 4‖ + ‖2 * q ^ 2 * z ^ 2 * M 5‖ + ‖4 * q * M 5‖ + ‖3 * q * z * M 6‖ ≤ 15.5 / u ^ 6 * ‖z ^ 2 + 2 * q‖
  simp only [norm_mul]
  --> ⊢ ‖z‖ * ‖4 * q ^ 2 - 1‖ * ‖M 4‖ + ‖2‖ * ‖q ^ 2‖ * ‖z ^ 2‖ * ‖M 5‖ + ‖4‖ * ‖q‖ * ‖M 5‖ + ‖3‖ * ‖q‖ * ‖z‖ * ‖M 6‖ ≤ 15.5 / u ^ 6 * ‖z ^ 2 + 2 * q‖
  grw [h2, h2, h2, norm_sub_le]
  --> ⊢ ‖z‖ * (‖4 * q ^ 2‖ + ‖1‖) * (↑(Nat.factorial 4) / u ^ (4 + 1) / 2 ^ 4) + ‖2‖ * ‖q ^ 2‖ * ‖z ^ 2‖ * (↑(Nat.factorial 5) / u ^ (5 + 1) / 2 ^ 5) + ‖4‖ * ‖q‖ * (↑(Nat.factorial 5) / u ^ (5 + 1) / 2 ^ 5) + ‖3‖ * ‖q‖ * ‖z‖ * (↑(Nat.factorial 6) / u ^ (6 + 1) / 2 ^ 6) ≤ 15.5 / u ^ 6 * ‖z ^ 2 + 2 * q‖
  norm_num [hq, Nat.factorial]
  --> ⊢ ‖z‖ * 5 * (24 / u ^ 5 / 16) + 2 * ‖z‖ ^ 2 * (120 / u ^ 6 / 32) + 4 * (120 / u ^ 6 / 32) + 3 * ‖z‖ * (720 / u ^ 7 / 64) ≤ 31 / 2 / u ^ 6 * ‖z ^ 2 + 2 * q‖
  grw [show u ^ 7 ≥ u ^ 6 from pow_le_pow_right₀ (by linarith) (by simp)]
  --> ⊢ … + 3 * ‖z‖ * (720 / u ^ 6 / 64) ≤ 31 / 2 / u ^ 6 * ‖z ^ 2 + 2 * q‖
  field_simp
  --> ⊢ 2 * ((‖z‖ * (5 * 24 * u * 32 + ‖z‖ * 16 * 2 * 120) + 16 * 120 * 4) * 64 + ‖z‖ * 16 * 32 * 3 * 720) ≤ 16 * 32 * 64 * 31 * ‖z ^ 2 + 2 * q‖
  linarith

end Ker
end

section -- LY.Poly
/-! Wick's rule on polynomials in any set of variables, and the interacting state of a finite set of vertices. -/

namespace LY

open Finset MvPolynomial

set_option maxHeartbeats 200000

noncomputable section

variable {E E' ι R R' : Type*} [CommRing R] [CommRing R']

/-- The derivative in direction `v`. -/
def dd (v : E → R) : Derivation R (MvPolynomial E R) (MvPolynomial E R) := mkDerivation R fun e => C (v e)

@[simp] theorem dd_X (v : E → R) (e : E) : dd v (X e) = C (v e) := mkDerivation_X _ _ _

theorem dd_X_mul (v : E → R) (e : E) (Q : MvPolynomial E R) : dd v (X e * Q) = X e * dd v Q + v e • Q := by
  simp [smul_eq_C_mul]; /-> ⊢ Q * C (v e) = C (v e) * Q -/ ring

theorem dd_comm (v w : E → R) (Q : MvPolynomial E R) : dd v (dd w Q) = dd w (dd v Q) := by
  induction Q using MvPolynomial.induction_on <;> simp [*]; /-> n✝ : E;  a✝ : (dd v) ((dd w) p✝) = (dd w) ((dd v) p✝)  ⊢ C (w n✝) * (dd v) p✝ + (X n✝ * (dd w) ((dd v) p✝) + (dd w) p✝ * C (v n✝)) = C (v n✝) * (dd w) p✝ + (X n✝ * (dd w) ((dd v) p✝) + (dd v) p✝ * C (w n✝)) -/ ring

theorem dd_sub (v w : E → R) : dd (v - w) = dd v - dd w := derivation_ext (by simp)

theorem dd_neg (v : E → R) : dd (-v) = -dd v := derivation_ext (by simp)

def mono (p : ι → E) (α : List ι) : MvPolynomial E R := (α.map fun i => X (p i)).prod

theorem mono_cons (p : ι → E) (i : ι) (α : List ι) : mono (R := R) p (i :: α) = X (p i) * mono p α := rfl

theorem dd_mono (v : E → R) (p : ι → E) (α : List ι) :
    dd v (mono p α) = ∑ i : Fin α.length, v (p α[i]) • mono p (α.eraseIdx i) := by
  induction α with
  --> ⊢ (dd v) (mono p []) = ∑ i, v (p [][i]) • mono p ([].eraseIdx ↑i)
  | nil => simp [mono]
  --> i : ι;  ih : (dd v) (mono p α) = ∑ i, v (p α[i]) • mono p (α.eraseIdx ↑i)
  --> ⊢ (dd v) (mono p (i :: α)) = ∑ i_1, v (p (i :: α)[i_1]) • mono p ((i :: α).eraseIdx ↑i_1)
  | cons i α ih => rw [mono_cons, dd_X_mul, ih, add_comm]; /-> ⊢ v (p i) • mono p α + X (p i) * ∑ i, v (p α[i]) • mono p (α.eraseIdx ↑i) = … -/ simp [Fin.sum_univ_succ, mono_cons, mul_sum]

/-- Induction on the degree. -/
theorem dd_induction {P : MvPolynomial E R → Prop} (add : ∀ p q, P p → P q → P (p + q))
    (smul : ∀ (r : R) p, P p → P (r • p)) (one : P 1) (X_mul : ∀ e Q, (∀ v, P (dd v Q)) → P (X e * Q))
    (Q : MvPolynomial E R) : P Q := by
  have h (α : List E) : P (mono id α) := by
    induction α using (measure List.length).wf.induction with | _ α ih
    --> ih : ∀ (y : List E), WellFoundedRelation.rel y α → P (mono id y)
    obtain _ | ⟨e, α⟩ := α
    --> ih : ∀ (y : List E), WellFoundedRelation.rel y [] → P (mono id y)  ⊢ P (mono id [])
    · exact one
    --> e : E;  ih : ∀ (y : List E), WellFoundedRelation.rel y (e :: α) → P (mono id y)
    --> ⊢ P (mono id (e :: α))
    refine X_mul _ (mono id α) fun v => dd_mono v id α ▸ sum_induction _ P add (by simpa using smul 0 _ one) fun i _ => ?_
    --> v : E → R;  i : Fin α.length;  x✝ : i ∈ univ  ⊢ P (v (id α[i]) • mono id (α.eraseIdx ↑i))
    exact smul _ _ (ih _ (Nat.lt_succ_of_le (α.length_eraseIdx_le i)))
  suffices ∀ α, P (Q * mono id α) from mul_one Q ▸ this []
  induction Q using MvPolynomial.induction_on with
  --> r : R  ⊢ ∀ (α : List E), P (C r * mono id α)
  | C r => exact fun α => C_mul' (a := r) ▸ smul _ _ (h α)
  --> p q : MvPolynomial E R;  hp : ∀ (α : List E), P (p * mono id α)
  --> hq : ∀ (α : List E), P (q * mono id α)  ⊢ ∀ (α : List E), P ((p + q) * mono id α)
  | add p q hp hq => exact fun α => add_mul p q _ ▸ add _ _ (hp α) (hq α)
  --> p : MvPolynomial E R;  e : E;  hp : ∀ (α : List E), P (p * mono id α)
  --> ⊢ ∀ (α : List E), P (p * X e * mono id α)
  | mul_X p e hp => intro α; /-> α : List E -/ simpa only [mono_cons, mul_assoc, id] using hp (e :: α)

/-- `G` is the Gaussian expectation with covariance `K`. -/
structure IsG (K : E → E → R) (G : MvPolynomial E R →ₗ[R] R) : Prop where
  one : G 1 = 1
  X_mul : ∀ e Q, G (X e * Q) = G (dd (K e) Q)

def gauss (K : E → E → R) : MvPolynomial E R →ₗ[R] R := Classical.epsilon (IsG K)

variable {K : E → E → R} {K' : E' → E' → R'}

theorem isG (hK : ∀ e f, K e f = K f e) : IsG K (gauss K) := by
  let A (e : E) (Q : MvPolynomial E R) := X e * Q + dd (K e) Q
  have : LeftCommutative A := ⟨fun e f Q => by simp only [A, map_add, dd_X_mul, dd_comm (K e), hK e f]; /-> e f : E;  Q : MvPolynomial E R  ⊢ X e * (X f * Q + (dd (K f)) Q) + (X f * (dd (K e)) Q + K f e • Q + (dd (K f)) ((dd (K e)) Q)) = X f * (X e * Q + (dd (K e)) Q) + (X e * (dd (K f)) Q + K f e • Q + (dd (K f)) ((dd (K e)) Q)) -/ ring⟩
  obtain ⟨H, hH⟩ : ∃ H : Module.End R (MvPolynomial E R), ∀ α, H (monomial α 1) = α.toMultiset.foldr A 1 :=
    ⟨_, (basisMonomials E R).constr_basis R _⟩
  have h0 : H 1 = 1 := hH 0
  have h1 (e Q) : H (X e * Q) = X e * H Q + dd (K e) (H Q) := by
    refine LinearMap.congr_fun (f := H ∘ₗ .mulLeft R (X e)) (g := (.mulLeft R (X e) + (dd (K e)).toLinearMap) ∘ₗ H)
      ((basisMonomials E R).ext fun α => ?_) Q
    --> α : E →₀ ℕ
    --> ⊢ (H ∘ₗ LinearMap.mulLeft R (X e)) ((basisMonomials E R) α) = ((LinearMap.mulLeft R (X e) + ↑(dd (K e))) ∘ₗ H) ((basisMonomials E R) α)
    simp [hH, show X e * monomial α (1 : R) = monomial (.single e 1 + α) 1 by simp [X], A]
  have h2 (v Q) : H (dd v Q) = dd v (H Q) := by
    induction Q using MvPolynomial.induction_on with
    --> p : MvPolynomial E R;  e : E;  hp : H ((dd v) p) = (dd v) (H p)
    --> ⊢ H ((dd v) (p * X e)) = (dd v) (H (p * X e))
    | mul_X p e hp => simp only [mul_comm p, dd_X_mul, map_add, map_smul, h1, hp, dd_comm v]; /-> ⊢ X e * (dd v) (H p) + (dd (K e)) ((dd v) (H p)) + v e • H p = X e * (dd v) (H p) + v e • H p + (dd (K e)) ((dd v) (H p)) -/ ring
    | _ => simp [C_eq_smul_one, *]
  exact Classical.epsilon_spec ⟨lcoeff R 0 ∘ₗ H, by simp [h0], by simp [h1, h2, ← constantCoeff_eq]⟩

/-- The product of the vertex `f` over `Λ`. -/
def vert (f : Polynomial R) (Λ : Finset E) : MvPolynomial E R := ∏ e ∈ Λ, f.aeval (X e)

/-- The graphs on `Λ` with external legs `v` and `h`, divided by the vacuum graphs. -/
def two (K : E → E → R) (f : Polynomial R) (Λ : Finset E) (v h : E → R) : R :=
  Ring.inverse (gauss K (vert f Λ)) * gauss K (dd h (dd v (vert f Λ)))

variable {f U : Polynomial R} {Λ : Finset E}

theorem dvd_gauss_vert (hK : ∀ e f, K e f = K f e) {z : R} (hz : .C z ∣ f - 1) : z ∣ gauss K (vert f Λ) - 1 := by
  obtain ⟨Q, h⟩ : C z ∣ vert f Λ - 1 := prod_induction _ (C z ∣ · - 1)
    (fun _ _ h h' => by simpa using dvd_mul_sub_mul h h') (by simp)
    fun e _ => by simpa using map_dvd (Polynomial.aeval (X e : MvPolynomial E R)) hz
  exact ⟨gauss K Q, by simpa [C_mul', (isG hK).one] using congrArg (gauss K) h⟩

section Subst

/-- A change of ring, names and signs. -/
def subst (φ : R →+* R') (σ : E → E') (s : E → R') : MvPolynomial E R →+* MvPolynomial E' R' :=
  eval₂Hom (C.comp φ) fun e => s e • X (σ e)

variable {φ : R →+* R'} {σ : E → E'} {s : E → R'} {v h : E → R} {v' h' : E' → R'}

@[simp] theorem subst_C (r : R) : subst φ σ s (C r) = C (φ r) := eval₂_C _ _ _

@[simp] theorem subst_X (e : E) : subst φ σ s (X e) = s e • X (σ e) := eval₂_X _ _ _

theorem subst_dd (h : ∀ e, φ (v e) = s e * v' (σ e)) (Q : MvPolynomial E R) :
    subst φ σ s (dd v Q) = dd v' (subst φ σ s Q) := by
  induction Q using MvPolynomial.induction_on <;> simp [smul_eq_C_mul, *]

theorem IsG.subst {G G'} (hG : IsG K G) (hG' : IsG K' G') (h : ∀ e f, φ (K e f) = s e * s f * K' (σ e) (σ f))
    (Q : MvPolynomial E R) : φ (G Q) = G' (subst φ σ s Q) := by
  induction Q using dd_induction with
  --> a✝¹ : φ (G p✝) = G' ((LY.subst φ σ s) p✝);  a✝ : φ (G q✝) = G' ((LY.subst φ σ s) q✝)
  --> ⊢ φ (G (p✝ + q✝)) = G' ((LY.subst φ σ s) (p✝ + q✝))
  | add => simp [*]
  --> r : R;  p : MvPolynomial E R;  hp : φ (G p) = G' ((LY.subst φ σ s) p)
  --> ⊢ φ (G (r • p)) = G' ((LY.subst φ σ s) (r • p))
  | smul r p hp => rw [map_smul, ← C_mul', map_mul]; /-> ⊢ φ (r • G p) = G' ((LY.subst φ σ s) (C r) * (LY.subst φ σ s) p) -/ simp [C_mul', hp]
  --> ⊢ φ (G 1) = G' ((LY.subst φ σ s) 1)
  | one => simp [hG.one, hG'.one]
  | X_mul e Q ih =>
    --> e : E;  ih : ∀ (v : E → R), φ (G ((dd v) Q)) = G' ((LY.subst φ σ s) ((dd v) Q))
    --> ⊢ φ (G (X e * Q)) = G' ((LY.subst φ σ s) (X e * Q))
    rw [hG.X_mul, ih, subst_dd (v' := s e • K' (σ e)) fun f => by simp [h]; /-> f : E  ⊢ s e * s f * K' (σ e) (σ f) = s f * (s e * K' (σ e) (σ f)) -/ ring,
      show dd (s e • K' (σ e)) = s e • dd (K' (σ e)) from derivation_ext (by simp [smul_eq_C_mul])]
    --> ⊢ G' ((s e • dd (K' (σ e))) ((LY.subst φ σ s) Q)) = G' ((LY.subst φ σ s) (X e * Q))
    simp [hG'.X_mul]

theorem subst_vert (σ : E ↪ E') (hf : f.comp (-.X) = f) (hs : ∀ e, s e = 1 ∨ s e = -1) :
    subst φ σ s (vert f Λ) = vert (f.map φ) (Λ.map σ) := by
  rw [vert, vert, map_prod, prod_map]
  --> ⊢ ∏ x ∈ Λ, (subst φ (⇑σ) s) ((Polynomial.aeval (X x)) f) = ∏ x ∈ Λ, (Polynomial.aeval (X (σ x))) (Polynomial.map φ f)
  refine prod_congr rfl fun e _ => (Polynomial.map_aeval_eq_aeval_map (φ := φ) (RingHom.ext (by simp)) _ _).trans ?_
  --> e : E;  x✝ : e ∈ Λ
  --> ⊢ (Polynomial.aeval ((subst φ (⇑σ) s) (X e))) (Polynomial.map φ f) = (Polynomial.aeval (X (σ e))) (Polynomial.map φ f)
  obtain h | h := hs e
  --> h : s e = 1
  · simp [h]
  --> h : s e = -1
  · nth_rw 1 [← hf]; /-> ⊢ … (Polynomial.map φ (f.comp (-Polynomial.X))) = … -/ simp [h, Polynomial.map_comp, Polynomial.aeval_comp]

theorem map_two (σ : E ↪ E') (hf : f.comp (-.X) = f) (hs : ∀ e, s e = 1 ∨ s e = -1) (hK : ∀ e f, K e f = K f e)
    (hK' : ∀ e f, K' e f = K' f e) (h0 : IsUnit (gauss K (vert f Λ))) (h1 : ∀ e f, φ (K e f) = s e * s f * K' (σ e) (σ f))
    (h2 : ∀ e, φ (v e) = s e * v' (σ e)) (h3 : ∀ e, φ (h e) = s e * h' (σ e)) :
    φ (two K f Λ v h) = two K' (f.map φ) (Λ.map σ) v' h' := by
  obtain ⟨u, hu⟩ := h0
  --> u : Rˣ;  hu : ↑u = (gauss K) (vert f Λ)
  simp only [two, ← subst_vert σ hf hs, ← subst_dd h2, ← subst_dd h3, ← (isG hK).subst (isG hK') h1, map_mul, ← hu,
    Ring.inverse_unit]
  --> ⊢ φ ↑u⁻¹ * φ ((gauss K) ((dd h) ((dd v) (vert f Λ)))) = Ring.inverse (φ ↑u) * φ ((gauss K) ((dd h) ((dd v) (vert f Λ))))
  exact congrArg (· * _) (Ring.inverse_unit (u.map φ.toMonoidHom)).symm

end Subst

/-- The derivative conjugated by `vert f Λ`, where `U = f' / f`. -/
def nab (U : Polynomial R) (Λ : Finset E) (v : E → R) : Module.End R (MvPolynomial E R) :=
  (dd v).toLinearMap + .mulLeft R (∑ g ∈ Λ, v g • U.aeval (X g))

section Nab

variable (v w : E → R) (Q : MvPolynomial E R)

theorem nab_apply : nab U Λ v Q = dd v Q + (∑ g ∈ Λ, v g • U.aeval (X g)) * Q := rfl

theorem map_nab (φ : MvPolynomial E R →ₗ[R] R) :
    φ (nab U Λ v Q) = φ (dd v Q) + ∑ g ∈ Λ, v g * φ (U.aeval (X g) * Q) := by simp [nab_apply, sum_mul]

theorem nab_one : nab U Λ v 1 = ∑ g ∈ Λ, v g • U.aeval (X g) := by simp [nab_apply]

theorem nab_X_mul (e : E) : nab U Λ v (X e * Q) = X e * nab U Λ v Q + v e • Q := by
  rw [nab_apply, nab_apply, dd_X_mul]; /-> ⊢ X e * (dd v) Q + v e • Q + (∑ g ∈ Λ, v g • (Polynomial.aeval (X g)) U) * (X e * Q) = X e * ((dd v) Q + (∑ g ∈ Λ, v g • (Polynomial.aeval (X g)) U) * Q) + v e • Q -/ ring

theorem nab_sub : nab U Λ (v - w) Q = nab U Λ v Q - nab U Λ w Q := by
  simp [nab_apply, dd_sub, sub_smul]; /-> ⊢ (dd v) Q - (dd w) Q + (∑ x ∈ Λ, v x • (Polynomial.aeval (X x)) U - ∑ x ∈ Λ, w x • (Polynomial.aeval (X x)) U) * Q = (dd v) Q + (∑ g ∈ Λ, v g • (Polynomial.aeval (X g)) U) * Q - ((dd w) Q + (∑ g ∈ Λ, w g • (Polynomial.aeval (X g)) U) * Q) -/ ring

theorem nab_comm : nab U Λ v (nab U Λ w Q) = nab U Λ w (nab U Λ v Q) := by
  have : dd v (∑ g ∈ Λ, w g • U.aeval (X g)) = dd w (∑ g ∈ Λ, v g • U.aeval (X g)) := by
    rw [map_sum, map_sum]; /-> ⊢ ∑ x ∈ Λ, (dd v) (w x • (Polynomial.aeval (X x)) U) = ∑ x ∈ Λ, (dd w) (v x • (Polynomial.aeval (X x)) U) -/ exact sum_congr rfl fun _ _ => by simp [smul_eq_C_mul]; /-> x✝¹ : E;  x✝ : x✝¹ ∈ Λ  ⊢ C (w x✝¹) * ((Polynomial.aeval (X x✝¹)) (Polynomial.derivative U) * C (v x✝¹)) = C (v x✝¹) * ((Polynomial.aeval (X x✝¹)) (Polynomial.derivative U) * C (w x✝¹)) -/ ring
  simp only [nab_apply, map_add, Derivation.leibniz, dd_comm v, this, smul_eq_mul]; ring

theorem nab_mul_vert (h : f.derivative = U * f) : nab U Λ v Q * vert f Λ = dd v (Q * vert f Λ) := by
  suffices dd v (vert f Λ) = (∑ g ∈ Λ, v g • U.aeval (X g)) * vert f Λ by simp [nab_apply, this]; /-> this : (dd v) (vert f Λ) = (∑ g ∈ Λ, v g • (Polynomial.aeval (X g)) U) * vert f Λ  ⊢ ((dd v) Q + (∑ g ∈ Λ, v g • (Polynomial.aeval (X g)) U) * Q) * vert f Λ = Q * ((∑ g ∈ Λ, v g • (Polynomial.aeval (X g)) U) * vert f Λ) + vert f Λ * (dd v) Q -/ ring
  unfold vert
  --> ⊢ (dd v) (∏ e ∈ Λ, (Polynomial.aeval (X e)) f) = … * ∏ e ∈ Λ, (Polynomial.aeval (X e)) f
  induction Λ using cons_induction <;> simp [smul_eq_C_mul, *]; ring

theorem rename_nab [Fintype E] (σ : E ↪ E') {Λ : Finset E'} (hΛ : ∀ e, σ e ∈ Λ) :
    rename σ (nab U univ v Q) = nab U Λ (Function.extend σ v 0) (rename σ Q) := by
  rw [nab_apply, nab_apply, map_add, map_mul, map_sum]
  --> ⊢ (rename ⇑σ) ((dd v) Q) + (∑ x, (rename ⇑σ) (v x • (Polynomial.aeval (X x)) U)) * (rename ⇑σ) Q = (dd (Function.extend (⇑σ) v 0)) ((rename ⇑σ) Q) + (∑ g ∈ Λ, Function.extend (⇑σ) v 0 g • (Polynomial.aeval (X g)) U) * (rename ⇑σ) Q
  congr 1
  --> ⊢ (rename ⇑σ) ((dd v) Q) = (dd (Function.extend (⇑σ) v 0)) ((rename ⇑σ) Q)
  · induction Q using MvPolynomial.induction_on <;> simp [σ.injective.extend_apply, *]
  --> ⊢ (∑ x, (rename ⇑σ) (v x • (Polynomial.aeval (X x)) U)) * (rename ⇑σ) Q = (∑ g ∈ Λ, Function.extend (⇑σ) v 0 g • (Polynomial.aeval (X g)) U) * (rename ⇑σ) Q
  · exact congrArg (· * _) (sum_of_injOn σ σ.injective.injOn (fun e _ => hΛ e) (by simp +contextual)
      (by simp [σ.injective.extend_apply, ← Polynomial.aeval_algHom_apply]))

end Nab

/-- An even solution of the Schwinger–Dyson equations. -/
structure SD (U : Polynomial R) (Λ : Finset E) (K : E → E → R) (μ : MvPolynomial E R →ₗ[R] R) : Prop where
  one : μ 1 = 1
  odd : ∀ v, μ (nab U Λ v 1) = 0
  X_mul : ∀ e Q, μ (X e * Q) = μ (nab U Λ (K e) Q)

def Nil (U : Polynomial R) : Prop := ∃ z, IsNilpotent z ∧ .C z ∣ U

/-- An even unipotent vertex and its logarithmic derivative. -/
structure Vtx (f U : Polynomial R) : Prop where
  half : IsUnit (2 : R)
  even : f.comp (-.X) = f
  unip : Nil (f - 1)
  nil : Nil U
  der : f.derivative = U * f

theorem Nil.exists_vtx (h : Nil (f - 1)) (h2 : IsUnit (2 : R)) (hf : f.comp (-.X) = f) : ∃ U, Vtx f U := by
  obtain ⟨z, hz, g, hg⟩ := id h
  --> z : R;  hz : IsNilpotent z;  g : Polynomial R;  hg : f - 1 = Polynomial.C z * g
  obtain ⟨k, hk⟩ := ((Commute.all _ g).isNilpotent_mul_right (hz.map Polynomial.C)).isUnit_add_one.exists_left_inv
  --> k : Polynomial R;  hk : k * (Polynomial.C z * g + 1) = 1
  obtain rfl := eq_add_of_sub_eq hg
  --> h : Nil (Polynomial.C z * g + 1 - 1)
  --> hf : (Polynomial.C z * g + 1).comp (-Polynomial.X) = Polynomial.C z * g + 1
  --> hg : Polynomial.C z * g + 1 - 1 = Polynomial.C z * g  ⊢ ∃ U, Vtx (Polynomial.C z * g + 1) U
  exact ⟨_, h2, hf, h, ⟨z, hz, g.derivative * k, rfl⟩, by simp [mul_assoc, hk]⟩

/-- The interacting state. -/
def st (K : E → E → R) (f : Polynomial R) (Λ : Finset E) : MvPolynomial E R →ₗ[R] R :=
  Ring.inverse (gauss K (vert f Λ)) • gauss K ∘ₗ .mulRight R (vert f Λ)

theorem Vtx.isUnit (hf : Vtx f U) (hK : ∀ e f, K e f = K f e) : IsUnit (gauss K (vert f Λ)) := by
  obtain ⟨z, hz, h⟩ := hf.unip
  --> z : R;  hz : IsNilpotent z;  h : Polynomial.C z ∣ f - 1
  obtain ⟨g, hg⟩ := dvd_gauss_vert (Λ := Λ) hK h
  --> g : R;  hg : (gauss K) (vert f Λ) - 1 = z * g
  exact eq_add_of_sub_eq hg ▸ ((Commute.all _ g).isNilpotent_mul_right hz).isUnit_add_one

theorem Vtx.sd (hf : Vtx f U) (hK : ∀ e f, K e f = K f e) : SD U Λ K (st K f Λ) := by
  refine ⟨?_, fun v => ?_, fun e Q => ?_⟩ <;>
    simp only [st, LinearMap.smul_apply, LinearMap.comp_apply, LinearMap.mulRight_apply, nab_mul_vert _ _ hf.der, one_mul]
  --> ⊢ Ring.inverse ((gauss K) (vert f Λ)) • (gauss K) (vert f Λ) = 1
  · exact Ring.inverse_mul_cancel _ (hf.isUnit hK)
  --> v : E → R  ⊢ Ring.inverse ((gauss K) (vert f Λ)) • (gauss K) ((dd v) (vert f Λ)) = 0
  · have := (isG hK).subst (φ := .id R) (σ := Function.Embedding.refl E) (s := -1) (isG hK) (by simp) (dd v (vert f Λ))
    --> this : (RingHom.id R) ((gauss K) ((dd v) (vert f Λ))) = (gauss K) ((subst (RingHom.id R) (⇑(Function.Embedding.refl E)) (-1)) ((dd v) (vert f Λ)))
    rw [subst_dd (v' := -v) (by simp), subst_vert _ hf.even (by simp)] at this
    --> this : … = (gauss K) ((dd (-v)) (vert (Polynomial.map (RingHom.id R) f) (Finset.map (Function.Embedding.refl E) Λ)))
    exact smul_eq_zero_of_right _ (hf.half.mul_right_eq_zero.1 (by simpa [dd_neg, eq_neg_iff_add_eq_zero, two_mul] using this))
  --> e : E;  Q : MvPolynomial E R
  --> ⊢ Ring.inverse ((gauss K) (vert f Λ)) • (gauss K) (X e * Q * vert f Λ) = Ring.inverse ((gauss K) (vert f Λ)) • (gauss K) ((dd (K e)) (Q * vert f Λ))
  · rw [mul_assoc, (isG hK).X_mul]

theorem Vtx.two_eq (hf : Vtx f U) (v h : E → R) :
    two K f Λ v h = ∑ g ∈ Λ, v g * st K f Λ (nab U Λ h (U.aeval (X g))) :=
  .trans (b := st K f Λ (nab U Λ h (nab U Λ v 1))) (by simp [two, st, nab_mul_vert _ _ hf.der]) (by simp [nab_one])

/-- `x Λ` depends only on finitely many sites. -/
def Local (x : Finset E → R) : Prop :=
  ∀ᶠ S : Finset E in .atTop, ∀ Λ Λ', (∀ e ∈ S, e ∈ Λ ↔ e ∈ Λ') → x Λ = x Λ'

namespace Local

variable {x y : Finset E → R}

@[simp] theorem const (r : R) : Local fun _ : Finset E => r := .of_forall fun _ _ _ _ => rfl

theorem map₂ (hx : Local x) (hy : Local y) (F : R → R → R) : Local fun Λ => F (x Λ) (y Λ) :=
  (hx.and hy).mono fun _ h _ _ hS => congrArg₂ F (h.1 _ _ hS) (h.2 _ _ hS)

theorem const_mul (hx : Local x) (r : R) : Local fun Λ => r * x Λ := (const r).map₂ hx _

theorem sum {v : E → R} (hv : v.support.Finite) {x : E → Finset E → R} (hx : ∀ g, Local (x g)) :
    Local fun Λ => ∑ g ∈ Λ, v g * x g Λ := by
  filter_upwards [hv.eventually_all.2 fun g _ => (hx g).and (Filter.eventually_ge_atTop {g})] with S hS Λ Λ' h
  --> S : Finset E
  --> hS : ∀ i ∈ Function.support v, (∀ (Λ Λ' : Finset E), (∀ e ∈ S, e ∈ Λ ↔ e ∈ Λ') → x i Λ = x i Λ') ∧ {i} ⊆ S
  --> Λ Λ' : Finset E;  h : ∀ e ∈ S, e ∈ Λ ↔ e ∈ Λ'  ⊢ ∑ g ∈ Λ, v g * x g Λ = ∑ g ∈ Λ', v g * x g Λ'
  have h1 (g) (hg : v g ≠ 0) := (hS g hg).imp (· _ _ h) fun h' => h g (h' (mem_singleton_self g))
  --> h1 : ∀ (g : E), v g ≠ 0 → x g Λ = x g Λ' ∧ (g ∈ Λ ↔ g ∈ Λ')
  classical
  refine sum_congr_of_eq_on_inter ?_ ?_ ?_ <;> intro g <;> by_cases hg : v g = 0 <;> simp +contextual [h1 g, hg]

theorem eventually (hx : Local x) : ∃ r, ∀ᶠ Λ in .atTop, x Λ = r :=
  hx.exists.elim fun S h => ⟨x S, (Filter.eventually_ge_atTop S).mono fun _ hΛ => h _ _ fun _ he => iff_of_true (hΛ he) he⟩

end Local

theorem Nil.local (hU : Nil U) (hK : ∀ e, (K e).support.Finite) (φ : Finset E → MvPolynomial E R →ₗ[R] R)
    (h1 : Local (φ · 1)) (h : ∀ e Q, Local fun Λ => φ Λ (X e * Q) - φ Λ (nab U Λ (K e) Q)) (Q : MvPolynomial E R) :
    Local (φ · Q) := by
  obtain ⟨z, ⟨n, hn⟩, U, rfl⟩ := hU
  --> z : R;  n : ℕ;  hn : z ^ n = 0
  --> h : ∀ (e : E) (Q : MvPolynomial E R), Local fun Λ => (φ Λ) (X e * Q) - (φ Λ) ((nab (Polynomial.C z * U) Λ (K e)) Q)
  replace hn (Λ Q) : z ^ n * φ Λ Q = 0 := by simp [hn]
  induction n generalizing φ Q with
  --> hn : ∀ (Λ : Finset E) (Q : MvPolynomial E R), z ^ 0 * (φ Λ) Q = 0
  | zero => simp_all
  | succ n ih =>
    --> ih : ∀ (φ : Finset E → MvPolynomial E R →ₗ[R] R), (Local fun x => (φ x) 1) → ∀ (Q : MvPolynomial E R), (∀ (e : E) (Q : MvPolynomial E R), Local fun Λ => (φ Λ) (X e * Q) - (φ Λ) ((nab (Polynomial.C z * U) Λ (K e)) Q)) → (∀ (Λ : Finset E) (Q : MvPolynomial E R), z ^ n * (φ Λ) Q = 0) → Local fun x => (φ x) Q
    --> hn : ∀ (Λ : Finset E) (Q : MvPolynomial E R), z ^ (n + 1) * (φ Λ) Q = 0
    replace ih (Q) := ih (z • φ) (h1.const_mul z) Q fun e Q => by simpa [mul_sub] using (h e Q).const_mul z
    --> ih : ∀ (Q : MvPolynomial E R), (∀ (Λ : Finset E) (Q : MvPolynomial E R), z ^ n * ((z • φ) Λ) Q = 0) → Local fun x => ((z • φ) x) Q
    induction Q using dd_induction with
    --> p q : MvPolynomial E R;  hp : Local fun x => (φ x) p;  hq : Local fun x => (φ x) q
    --> ⊢ Local fun x => (φ x) (p + q)
    | add p q hp hq => simpa using hp.map₂ hq (· + ·)
    --> r : R;  p : MvPolynomial E R;  hp : Local fun x => (φ x) p  ⊢ Local fun x => (φ x) (r • p)
    | smul r p hp => simpa using hp.const_mul r
    --> ⊢ Local fun x => (φ x) 1
    | one => exact h1
    | X_mul e Q hQ =>
      --> e : E;  hQ : ∀ (v : E → R), Local fun x => (φ x) ((dd v) Q)  ⊢ Local fun x => (φ x) (X e * Q)
      have := (h e Q).map₂ ((hQ (K e)).map₂ (.sum (hK e) fun g => ih (U.aeval (X g) * Q)
        (by simpa [pow_succ, mul_assoc] using hn)) (· + ·)) (· + ·)
      --> this : Local fun Λ => (φ Λ) (X e * Q) - (φ Λ) ((nab (Polynomial.C z * U) Λ (K e)) Q) + ((φ Λ) ((dd (K e)) Q) + ∑ g ∈ Λ, K e g * ((z • φ) Λ) ((Polynomial.aeval (X g)) U * Q))
      simpa [map_nab, C_mul'] using this

/-- With a kernel of finite range, every expectation and response is local. -/
theorem Vtx.local (hf : Vtx f U) (hK : ∀ e f, K e f = K f e) (hK' : ∀ e, (K e).support.Finite) (h : E → R)
    (Q : MvPolynomial E R) : Local (st K f · Q) ∧ Local fun Λ => st K f Λ (nab U Λ h Q) := by
  have h1 := hf.nil.local hK' (st K f) (by simp [(hf.sd hK).one]) (by simp [(hf.sd hK).X_mul])
  --> h1 : ∀ (Q : MvPolynomial E R), Local fun x => (st K f x) Q
  exact ⟨h1 Q, hf.nil.local hK' (fun Λ => st K f Λ ∘ₗ nab U Λ h) (by simp [(hf.sd hK).odd])
    (by simp [nab_X_mul, (hf.sd hK).X_mul, nab_comm h, (h1 _).const_mul]) Q⟩

end

end LY
end

section -- H.Defs
/-! The objects shared by all parts of the sampler. See docs/spec.md. -/

namespace H

open Finset PowerSeries Complex

noncomputable section

/-! ### The medial lattice -/

abbrev Site := ℤ × ℤ

/-- 0 for a horizontal edge, 1 for a vertical one. -/
def par (a : Site) : ℕ := ((a.1 + a.2) % 2).toNat

def rot (a : Site) : Site := (-a.2, a.1)

/-- The eight symmetries about a site. -/
def turn (σ : ℕ) (a : Site) : Site := rot^[σ / 2] (Prod.swap^[σ % 2] a)

/-- Two sites touch if their difference is one of these nine. -/
def king : Finset Site := Icc (-1) 1

def edge (a : Site) : Green.Edge := (if par a = 0 then 0 else 1, (a.1 + a.2 + 1) / 2, (a.1 - a.2) / 2)

def K (a b : Site) : ℝ := 2 * Green.P (edge a) (edge b) - if a = b then 1 else 0

/-- In this gauge the kernel is translation invariant: `I ^ par a * I ^ par b * K a b = kap (b - a)`. -/
def kap (d : Site) : ℂ := I ^ par d * K 0 d

def Clump (S : Finset Site) : Prop := S.Nonempty ∧ ∀ A ⊂ S, A.Nonempty → ∃ x ∈ A, ∃ y ∈ S \ A, y - x ∈ king

def move (o : Site) (A : Multiset Site) : Multiset Site := A.map (· + o)

/-- The field on the sites of parity `ω`. -/
def field (ω : ℕ) (v : Site) : ℝ⟦X⟧ := if par v = ω then 1 else 0

/-- The vertex `g` on each site of `S`, with all lines inside `S`, open legs `J`, and `η` legs to the field. -/
def amp (g : Polynomial ℝ⟦X⟧) (S : Finset Site) (J : Multiset Site) (η ω : ℕ) : ℝ⟦X⟧ :=
  C (η.factorial : ℝ)⁻¹ * LY.gauss (fun a b => C (K a b))
    ((LY.dd (field ω))^[η] (∏ v ∈ S, (g.hasseDeriv (J.count v)).aeval (MvPolynomial.X v)))

/-! ### Leaves -/

/-- A finite family of terms whose translates add up to `amp`, below order `N`. Order `n` has at most `2 * c * n` legs. -/
structure Leaves (ι : Type) where
  (N c : ℕ)
  /-- The weights of the orders. -/
  w : ℕ → ℝ
  all : Finset ι
  (sites legs : ι → Multiset Site)
  eta : ι → ℕ
  /-- `val i π ω` is for a translation of parity `π`, and `field ω`. -/
  val : ι → ℕ → ℕ → ℝ⟦X⟧

/-- Leaves with their translations, and the legs that are still open. -/
structure Grp (ι : Type) where
  leaves : Multiset (ι × Site)
  legs : Multiset Site

variable {ι : Type} (L : Leaves ι)

/-- All that the value of a finished group depends on. -/
def Grp.code (g : Grp ι) : Multiset (ι × ℕ) := g.leaves.map fun x => (x.1, par x.2)

namespace Leaves

def Graded (w : ι → ℝ⟦X⟧) : Prop := ∀ i ∈ L.all, ∀ n < L.N, coeff n (w i) ≠ 0 →
  (L.sites i).card ≤ n ∧ (L.legs i).card + L.eta i ≤ 2 * L.c * n

open Classical in
structure Complete (g : Polynomial ℝ⟦X⟧) : Prop where
  sites : ∀ i ∈ L.all, L.sites i ≠ 0 ∧ (L.sites i).Nodup ∧ L.legs i ⊆ L.sites i
  eta : ∀ i ∈ L.all, L.eta i ≤ 2 ∧ Even ((L.legs i).card + L.eta i)
  graded : ∀ π < 2, ∀ ω < 2, L.Graded (L.val · π ω)
  sum : ∀ (S : Finset Site) J, ∀ η ≤ 2, ∀ ω < 2, ∀ n < L.N, Even (J.card + η) →
    ∑ i ∈ L.all, ∑ᶠ o, (if move o (L.sites i) = S.1 ∧ move o (L.legs i) = J ∧ L.eta i = η
      then coeff n (L.val i (par o) ω) else 0) = if Clump S ∧ J ⊆ S.1 then coeff n (amp g S J η ω) else 0

/-- What the code of a finished group satisfies. -/
def Valid (l : Multiset (ι × ℕ)) : Prop := (∀ x ∈ l, x.1 ∈ L.all ∧ x.2 < 2) ∧ (l.map fun x => L.eta x.1).sum = 2

/-- The product of the leaves, summed over the orders, the parity of a common translation, and the two fields. -/
def Phi (l : Multiset (ι × ℕ)) : ℂ := ∑ π ∈ range 2,
  (-I) ^ (l.map fun x => ((L.legs x.1).map fun v => (par v + x.2 + π) % 2).sum).sum *
    (∑ ω ∈ range 2, ∑ n ∈ range L.N, L.w n * coeff n (l.map fun x => L.val x.1 ((x.2 + π) % 2) ω).prod : ℝ)

def sitesOf (l : Multiset (ι × Site)) : Multiset Site := l.bind fun x => move x.2 (L.sites x.1)

def maxLegs (n : ℕ) : ℕ := 2 * L.c * min n (L.N - 1 - n)

end Leaves

/-! ### The flow -/

/-- The interaction that remains between groups: lines, and the factor `core` for each touching pair of sites.
`line` decreases at the rate `dline`, and `core` increases at the rate `dcore`. -/
structure Step where
  (line dline : Site → ℂ)
  (core dcore : ℝ)

/-- `m` ordered lines from `A` to `B`. The legs that remain go to `φ`. -/
def pairs (w : Site → ℂ) (φ : Multiset Site → ℂ) : ℕ → Multiset Site → Multiset Site → ℂ
  | 0, A, B => φ (A + B)
  | m + 1, A, B => (A.map fun x => (B.map fun y => w (y - x) * pairs w φ m (A.erase x) (B.erase y)).sum).sum

/-- Translate `h` by `o`, and join it to `g` by `m` lines. `k` of the touching pairs get no factor. -/
def glue (s : Step) (m k : ℕ) (g h : Grp ι) (o : Site) (φ : Grp ι → ℂ) : ℂ :=
  (s.core ^ ((L.sitesOf g.leaves ×ˢ L.sitesOf h.leaves).countP (fun p => p.2 + o - p.1 ∈ king) - k) / m.factorial : ℝ) *
    pairs s.line (fun J => φ ⟨g.leaves + h.leaves.map fun x => (x.1, x.2 + o), J⟩) m g.legs (move o h.legs)

/-- A merge with `m` lines in all, caused by the first line or by a touching pair. -/
def merge (s : Step) (m : ℕ) (g h : Grp ι) (φ : Grp ι → ℂ) : ℂ :=
  (if m = 0 then 0 else (g.legs.map fun x => (h.legs.map fun y => ∑ᶠ d,
    s.dline d * glue L s (m - 1) 0 ⟨g.leaves, g.legs.erase x⟩ ⟨h.leaves, h.legs.erase y⟩ (x + d - y) φ).sum).sum) -
  s.dcore * ((L.sitesOf g.leaves).map fun x => ((L.sitesOf h.leaves).map fun y => ∑ d ∈ king,
    glue L s m 1 g h (x + d - y) φ).sum).sum

/-- `(a, e, i, m)`: the first child has order `a` and `e` field legs, and keeps `i` of its `i + m` open legs.
Once the core is `free`, a single line that leaves no open leg sums to zero, and is left out. -/
def choices (free : Prop) [Decidable free] (n η j : ℕ) : Finset (ℕ × ℕ × ℕ × ℕ) :=
  {c ∈ range n ×ˢ range (η + 1) ×ˢ range (j + 1) ×ˢ range (L.c * L.N + 1) | n ≤ 2 * c.1 ∧
    (c.2.2.1 + c.2.2.2 + c.2.1) % 2 = 0 ∧ c.2.2.1 + c.2.2.2 ≤ L.maxLegs c.1 ∧ j - c.2.2.1 + c.2.2.2 ≤ L.maxLegs (n - c.1) ∧
    ¬(free ∧ j = 0 ∧ c.2.2.2 = 1)}

def half (n a : ℕ) : ℝ := if n = 2 * a then 1 / 2 else 1

/-- For each order, number of field legs and number of open legs, a weighted sum over groups. -/
abbrev Gas (ι : Type) := ℕ → ℕ → ℕ → (Grp ι → ℂ) → ℂ

def step (s : Step) (F : Gas ι) : Gas ι := fun n η j φ => ∑ c ∈ choices L (s.core = 1) n η j,
  half n c.1 * F c.1 c.2.1 (c.2.2.1 + c.2.2.2) fun g => F (n - c.1) (η - c.2.1) (j - c.2.2.1 + c.2.2.2) fun h =>
    merge L s c.2.2.2 g h φ

def Leaves.withLegs (η j : ℕ) : Finset ι := {i ∈ L.all | L.eta i = η ∧ (L.legs i).card = j}

def flow (s : ℕ → Step) (bar : ι → ℝ⟦X⟧) : ℕ → Gas ι
  | 0 => fun n η j φ => ∑ i ∈ L.withLegs η j, (coeff n (bar i) : ℝ) * φ ⟨{(i, 0)}, L.legs i⟩
  | t + 1 => flow s bar t + step L (s t) (flow s bar t)

/-! ### The path that the program follows, and its envelope -/

/-- The number whose logarithm is stored as `l`. -/
def pw (l : ℝ) : ℝ := 2 ^ (-l / 2 ^ 44)

/-- Outside `king`, `kap d` is nearly `I ^ ph d * pw (ell d)`; inside, `pw (ell d)` is nearly 0. Lines are clipped at `pw (lev t)`,
which pauses from `t1` to `t2` while the hard core is removed. Cell `s < S` is the times from `start s` to `start (s + 1)`,
and `ball s` contains every `d` that is clipped in it. `start 0 = 0`, and `t1` and `t2` are starts of cells. -/
structure Path where
  (ell ph : Site → ℕ)
  (lev0 t1 t2 S : ℕ)
  start : ℕ → ℕ
  ball : ℕ → Finset Site

namespace Path

variable (P : Path)

abbrev Mayer (t : ℕ) : Prop := P.t1 ≤ t ∧ t < P.t2

def lev (t : ℕ) : ℕ := P.lev0 + (t - (min t P.t2 - P.t1))

def steps (t : ℕ) : Step where
  line d := I ^ P.ph d * pw (max (P.ell d) (P.lev t) : ℕ)
  dline d := if ¬P.Mayer t ∧ P.ell d ≤ P.lev t then I ^ P.ph d * ((1 - pw 1) * pw (P.lev t) : ℝ) else 0
  core := (min t P.t2 - P.t1 : ℕ) / (P.t2 - P.t1 : ℕ)
  dcore := if P.Mayer t then 1 / (P.t2 - P.t1 : ℕ) else 0

/-- Bounds the merges in cell `s` of orders `a`, `b`, for one ordered choice of the ends of `m` lines. -/
def rate (s a b m : ℕ) : ℝ := (P.start (s + 1) - P.start s : ℕ) * pw (P.lev (P.start s)) ^ m / m.factorial *
  if P.Mayer (P.start s) then (9 * a * b / (P.t2 - P.t1 : ℕ) : ℝ) else m * #(P.ball s) * (1 - pw 1)

/-- The envelope of one choice in cell `s`. `U` bounds the mass of `flow` throughout that cell. -/
def term (U : ℕ → ℕ → ℕ → ℝ) (s n η j : ℕ) (c : ℕ × ℕ × ℕ × ℕ) : ℝ := half n c.1 * P.rate s c.1 (n - c.1) c.2.2.2 *
  ((c.2.2.1 + c.2.2.2).descFactorial c.2.2.2 * U c.1 c.2.1 (c.2.2.1 + c.2.2.2)) *
  ((j - c.2.2.1 + c.2.2.2).descFactorial c.2.2.2 * U (n - c.1) (η - c.2.1) (j - c.2.2.1 + c.2.2.2))

end Path

/-- Bounds for the mass of the leaves, for that added in cell `s`, and for the total up to the end of cell `s`. -/
structure Env where
  leaf : ℕ → ℕ → ℕ → ℝ
  (inc tot : ℕ → ℕ → ℕ → ℕ → ℝ)

structure Super (P : Path) (bar : ι → ℝ⟦X⟧) (U : Env) : Prop where
  nonneg : ∀ i ∈ L.all, ∀ n < L.N, 0 ≤ coeff n (bar i)
  graded : L.Graded bar
  le : ∀ n < L.N, ∀ η ≤ 2, ∀ j ≤ L.maxLegs n, (j + η) % 2 = 0 → ∑ i ∈ L.withLegs η j, coeff n (bar i) ≤ U.leaf n η j ∧
    ∀ s < P.S, ∑ c ∈ choices L (P.t2 ≤ P.start s) n η j, P.term (U.tot s) s n η j c ≤ U.inc s n η j ∧
      U.leaf n η j + ∑ s' ∈ range (s + 1), U.inc s' n η j ≤ U.tot s n η j

end

end H
end

section -- H.Basic
namespace H

open Finset PowerSeries Numerics

noncomputable section

theorem par_lt (a : Site) : par a < 2 := by unfold par; /-> ⊢ ((a.1 + a.2) % 2).toNat < 2 -/ omega

@[simp] theorem par_zero : par 0 = 0 := rfl

theorem par_add (a b : Site) : par (a + b) = (par a + par b) % 2 := by simp only [par, Prod.fst_add, Prod.snd_add]; /-> ⊢ ((a.1 + b.1 + (a.2 + b.2)) % 2).toNat = (((a.1 + a.2) % 2).toNat + ((b.1 + b.2) % 2).toNat) % 2 -/ omega

theorem par_sub (a b : Site) : par (a - b) = (par a + par b) % 2 := by simp only [par, Prod.fst_sub, Prod.snd_sub]; /-> ⊢ ((a.1 - b.1 + (a.2 - b.2)) % 2).toNat = (((a.1 + a.2) % 2).toNat + ((b.1 + b.2) % 2).toNat) % 2 -/ omega

@[simp] theorem par_rot (a : Site) : par (rot a) = par a := by simp only [par, rot]; /-> ⊢ ((-a.2 + a.1) % 2).toNat = ((a.1 + a.2) % 2).toNat -/ omega

theorem mem_king {a : Site} : a ∈ king ↔ (-1 ≤ a.1 ∧ -1 ≤ a.2) ∧ a.1 ≤ 1 ∧ a.2 ≤ 1 := mem_Icc

theorem pw_pos (l : ℝ) : 0 < pw l := Real.rpow_pos_of_pos two_pos _

@[simp] theorem pw_zero : pw 0 = 1 := by simp [pw]

theorem pw_add (a b : ℝ) : pw (a + b) = pw a * pw b := by rw [pw, neg_add, add_div, Real.rpow_add two_pos]; /-> ⊢ 2 ^ (-a / 2 ^ 44) * 2 ^ (-b / 2 ^ 44) = pw a * pw b -/ rfl

theorem pw_anti : StrictAnti pw := fun _ _ h => Real.rpow_lt_rpow_of_exponent_lt one_lt_two (by gcongr)

/-- The mass of order `n` that is stored as the cost `l`. -/
def mass (n l : ℕ) : ℝ := 1024 ^ n * pw l

theorem mass_pos (n l : ℕ) : 0 < mass n l := mul_pos (by positivity) (pw_pos _)

theorem mass_add (m n k l : ℕ) : mass (m + n) (k + l) = mass m k * mass n l := by
  simp only [mass, Nat.cast_add, pw_add]; /-> ⊢ 1024 ^ (m + n) * (pw ↑k * pw ↑l) = 1024 ^ m * pw ↑k * (1024 ^ n * pw ↑l) -/ ring

theorem hArg_eq (a : ℕ → ℕ) {t : ℕ} (h : t < 12) :
    hArg t (a 0) (a 1) (a 2) (a 3) (a 4) (a 5) (a 6) (a 7) (a 8) (a 9) (a 10) (a 11) = a t := by interval_cases t <;> rfl

theorem hFloor_eq (x : ℝ) (k : ℕ) : hFloor x k = min ⌊x⌋₊ (2 ^ k - 1) := by
  suffices ∀ a ≤ ⌊x⌋₊, hFloorFrom x a k = min ⌊x⌋₊ (a + 2 ^ k - 1) by simpa [hFloor] using this 0 (by simp)
  induction k with
  --> ⊢ ∀ a ≤ ⌊x⌋₊, hFloorFrom x a 0 = min ⌊x⌋₊ (a + 2 ^ 0 - 1)
  | zero => intro a h; rw [hFloorFrom]; /-> a : ℕ;  h : a ≤ ⌊x⌋₊  ⊢ (if 0 = 0 then a else hFloorFrom x (if x < ↑(a + 2 ^ (0 - 1)) then a else a + 2 ^ (0 - 1)) (0 - 1)) = min ⌊x⌋₊ (a + 2 ^ 0 - 1) -/ simp [h]
  | succ k ih =>
    --> ih : ∀ a ≤ ⌊x⌋₊, hFloorFrom x a k = min ⌊x⌋₊ (a + 2 ^ k - 1)
    --> ⊢ ∀ a ≤ ⌊x⌋₊, hFloorFrom x a (k + 1) = min ⌊x⌋₊ (a + 2 ^ (k + 1) - 1)
    intro a h
    --> a : ℕ;  h : a ≤ ⌊x⌋₊
    have := Nat.floor_lt' (a := x) (n := a + 2 ^ k) (by simp)
    --> this : ⌊x⌋₊ < a + 2 ^ k ↔ x < ↑(a + 2 ^ k)
    rw [hFloorFrom, if_neg k.succ_ne_zero, Nat.add_sub_cancel]
    --> ⊢ hFloorFrom x (if x < ↑(a + 2 ^ k) then a else a + 2 ^ k) k = min ⌊x⌋₊ (a + 2 ^ (k + 1) - 1)
    simp only [← this]
    --> ⊢ hFloorFrom x (if ⌊x⌋₊ < a + 2 ^ k then a else a + 2 ^ k) k = min ⌊x⌋₊ (a + 2 ^ (k + 1) - 1)
    split <;> rw [ih] <;> omega

theorem hG_ne_zero {i d : ℕ} (h : hG i d ≠ 0) : i < lyN ∧ d % 2 = 0 ∧ 4 ≤ d ∧ d ≤ 2 * lyC * i := by
  obtain ⟨h1, h⟩ := ite_ne_right_iff.1 h
  --> h1 : 0 < d ∧ d % 2 = 0;  h : lyD (d / 2) i * lyRho ^ i / ∏ k ∈ range (d / 2), (2 * ↑k + 1) ≠ 0
  rw [mul_assoc]
  --> ⊢ i < lyN ∧ d % 2 = 0 ∧ 4 ≤ d ∧ d ≤ 2 * (lyC * i)
  by_contra h2
  --> h2 : ¬(i < lyN ∧ d % 2 = 0 ∧ 4 ≤ d ∧ d ≤ 2 * (lyC * i))  ⊢ False
  rw [lyD, if_neg (by omega), if_neg (by omega)] at h
  --> h : ↑0 * lyRho ^ i / ∏ k ∈ range (d / 2), (2 * ↑k + 1) ≠ 0
  simp at h

/-- The vertex, without its constant term. -/
def vx : Polynomial ℝ⟦X⟧ := ∑ d ∈ range (2 * lyC * lyN + 1), .monomial d (.mk (hG · d))

@[simp] theorem coeff_vx (d : ℕ) : vx.coeff d = .mk (hG · d) := by
  simp only [vx, Polynomial.finsetSum_coeff, Polynomial.coeff_monomial, sum_ite_eq', ite_eq_left_iff, mem_range_succ_iff]
  --> ⊢ ¬d ≤ 2 * lyC * lyN → 0 = PowerSeries.mk fun x => hG x d
  refine fun h => ext fun i => by_contra fun h' => h ?_
  --> h : ¬d ≤ 2 * lyC * lyN;  i : ℕ;  h' : ¬(coeff i) 0 = (coeff i) (PowerSeries.mk fun x => hG x d)
  --> ⊢ d ≤ 2 * lyC * lyN
  have := hG_ne_zero (i := i) (d := d) (by simpa [eq_comm] using h')
  --> this : i < lyN ∧ d % 2 = 0 ∧ 4 ≤ d ∧ d ≤ 2 * lyC * i
  exact this.2.2.2.trans (Nat.mul_le_mul_left _ this.1.le)

end

end H
end

section -- Green.Pot
/-! The potential kernel on the lattice: symmetries, recurrences and asymptotics. -/

namespace Green

open Real

noncomputable section

/-- The potential kernel in the half plane `0 ≤ x + y`. -/
def half (x y : ℤ) : ℝ := (dlog (x + y) (x - y)).re / (2 * π)

theorem pot_eq_half_abs (x y : ℤ) : pot x y = half |x| |y| := by
  rw [pot, half, Int.cast_abs, Int.cast_abs]

theorem pot_eq_half {x y : ℤ} (hx : 0 ≤ x) (hy : 0 ≤ y) : pot x y = half x y := by
  rw [pot_eq_half_abs, abs_of_nonneg hx, abs_of_nonneg hy]

theorem pot_neg_left (x y : ℤ) : pot (-x) y = pot x y := by simp only [pot_eq_half_abs, abs_neg]

theorem pot_neg_right (x y : ℤ) : pot x (-y) = pot x y := by simp only [pot_eq_half_abs, abs_neg]

theorem pot_comm (x y : ℤ) : pot x y = pot y x := by
  rw [pot, pot, ← neg_sub, dlog_neg, Complex.conj_re, add_comm]

theorem pot_zero : pot 0 0 = 0 := by simp [pot, dlog_zero]

theorem pot_one_zero : pot 1 0 = 1 / 4 := by
  simp [pot, re_dlog_one]
  --> ⊢ π / 2 / (2 * π) = 4⁻¹
  field_simp
  --> ⊢ 4 = 2 ^ 2
  norm_num

theorem re_dlog_eq (x y : ℤ) {u v : ℝ} (hu : x + y = u) (hv : x - y = v) :
    (dlog u v).re = 2 * π * half x y := by
  rw [half, hu, hv, mul_div_cancel₀ _ (by positivity)]

theorem half_vertex {x y : ℤ} (h : 1 ≤ x + y) :
    half (x + 1) y + half (x - 1) y - 2 * half x y = (dsq (x + y) (x - y)).im / π ∧
    half x (y + 1) + half x (y - 1) - 2 * half x y = -(dsq (x + y) (x - y)).im / π ∧
    y * (half (x + 1) y - half (x - 1) y) = x * (half x (y + 1) - half x (y - 1)) := by
  obtain ⟨h1, h2, h3, -⟩ := dlog_identities (u := x + y) (mod_cast h) (x - y)
  --> h1 : dlog (↑x + ↑y + 1) (↑x - ↑y + 1) + dlog (↑x + ↑y - 1) (↑x - ↑y - 1) - 2 * dlog (↑x + ↑y) (↑x - ↑y) = -2 * Complex.I * dsq (↑x + ↑y) (↑x - ↑y)
  --> h2 : dlog (↑x + ↑y + 1) (↑x - ↑y - 1) + dlog (↑x + ↑y - 1) (↑x - ↑y + 1) - 2 * dlog (↑x + ↑y) (↑x - ↑y) = 2 * Complex.I * dsq (↑x + ↑y) (↑x - ↑y)
  --> h3 : (↑(↑x + ↑y) - ↑(↑x - ↑y)) * (dlog (↑x + ↑y + 1) (↑x - ↑y + 1) - dlog (↑x + ↑y - 1) (↑x - ↑y - 1)) - (↑(↑x + ↑y) + ↑(↑x - ↑y)) * (dlog (↑x + ↑y + 1) (↑x - ↑y - 1) - dlog (↑x + ↑y - 1) (↑x - ↑y + 1)) = 4 * Complex.I
  apply_fun Complex.re at h1 h2 h3
  --> h1 : (… - 2 * dlog (↑x + ↑y) (↑x - ↑y)).re = (-2 * Complex.I * dsq (↑x + ↑y) (↑x - ↑y)).re
  --> h2 : (… - 2 * dlog (↑x + ↑y) (↑x - ↑y)).re = (2 * Complex.I * dsq (↑x + ↑y) (↑x - ↑y)).re
  --> h3 : (… - …).re = (4 * Complex.I).re
  simp [re_dlog_eq x y rfl rfl,
    @re_dlog_eq (x + 1) y (x + y + 1) (x - y + 1) (by push_cast; ring) (by push_cast; /-> ⊢ ↑x + 1 - ↑y = ↑x - ↑y + 1 -/ ring),
    @re_dlog_eq (x - 1) y (x + y - 1) (x - y - 1) (by push_cast; ring) (by push_cast; /-> ⊢ ↑x - 1 - ↑y = ↑x - ↑y - 1 -/ ring),
    @re_dlog_eq x (y + 1) (x + y + 1) (x - y - 1) (by push_cast; ring) (by push_cast; /-> ⊢ ↑x - (↑y + 1) = ↑x - ↑y - 1 -/ ring),
    @re_dlog_eq x (y - 1) (x + y - 1) (x - y + 1) (by push_cast; ring) (by push_cast; /-> ⊢ ↑x - (↑y - 1) = ↑x - ↑y + 1 -/ ring)]
    at h1 h2 h3
  --> h1 : 2 * π * half (x + 1) y + 2 * π * half (x - 1) y - 2 * (2 * π * half x y) = 2 * (dsq (↑x + ↑y) (↑x - ↑y)).im
  --> h2 : 2 * π * half x (y + 1) + 2 * π * half x (y - 1) - 2 * (2 * π * half x y) = -(2 * (dsq (↑x + ↑y) (↑x - ↑y)).im)
  --> h3 : (↑y + ↑y) * (2 * π * half (x + 1) y - 2 * π * half (x - 1) y) - (↑x + ↑x) * (2 * π * half x (y + 1) - 2 * π * half x (y - 1)) = 0
  exact ⟨eq_div_of_mul_eq pi_ne_zero (by linarith), eq_div_of_mul_eq pi_ne_zero (by linarith),
    mul_left_cancel₀ pi_ne_zero (by linarith)⟩

theorem pot_face {x y : ℤ} (hx : 0 ≤ x) (hy : 0 ≤ y) :
    (x + y + 1) * (pot (x + 1) (y + 1) - pot x y) + (x - y) * (pot (x + 1) y - pot x (y + 1)) =
      1 / π ∧ pxy x y = -(dsq (x + y + 1) (x - y)).re / π := by
  obtain ⟨-, -, -, h1, h2⟩ := dlog_identities (u := x + y + 1) (by norm_cast; omega) (x - y)
  --> h1 : ↑(↑x + ↑y + 1) * (dlog (↑x + ↑y + 1 + 1) (↑x - ↑y) - dlog (↑x + ↑y + 1 - 1) (↑x - ↑y)) + ↑(↑x - ↑y) * (dlog (↑x + ↑y + 1) (↑x - ↑y + 1) - dlog (↑x + ↑y + 1) (↑x - ↑y - 1)) = 2
  --> h2 : dlog (↑x + ↑y + 1 + 1) (↑x - ↑y) + dlog (↑x + ↑y + 1 - 1) (↑x - ↑y) - dlog (↑x + ↑y + 1) (↑x - ↑y + 1) - dlog (↑x + ↑y + 1) (↑x - ↑y - 1) = -2 * dsq (↑x + ↑y + 1) (↑x - ↑y)
  apply_fun Complex.re at h1 h2
  --> h1 : (… + …).re = Complex.re 2
  --> h2 : (… - dlog (↑x + ↑y + 1) (↑x - ↑y - 1)).re = (-2 * dsq (↑x + ↑y + 1) (↑x - ↑y)).re
  simp [re_dlog_eq x y rfl rfl,
    @re_dlog_eq (x + 1) y (x + y + 1) (x - y + 1) (by push_cast; ring) (by push_cast; ring),
    @re_dlog_eq x (y + 1) (x + y + 1) (x - y - 1) (by push_cast; ring) (by push_cast; ring),
    @re_dlog_eq (x + 1) (y + 1) (x + y + 1 + 1) (x - y) (by push_cast; ring) (by push_cast; /-> ⊢ ↑x + 1 - (↑y + 1) = ↑x - ↑y -/ ring)]
    at h1 h2
  --> h1 : (↑x + ↑y + 1) * (2 * π * half (x + 1) (y + 1) - 2 * π * half x y) + (↑x - ↑y) * (2 * π * half (x + 1) y - 2 * π * half x (y + 1)) = 2
  --> h2 : 2 * π * half (x + 1) (y + 1) + 2 * π * half x y - 2 * π * half (x + 1) y - 2 * π * half x (y + 1) = -(2 * (dsq (↑x + ↑y + 1) (↑x - ↑y)).re)
  simp (disch := omega) only [pxy, pot_eq_half]
  --> ⊢ (↑x + ↑y + 1) * (half (x + 1) (y + 1) - half x y) + (↑x - ↑y) * (half (x + 1) y - half x (y + 1)) = 1 / π ∧ half (x + 1) (y + 1) + half x y - half (x + 1) y - half x (y + 1) = …
  exact ⟨eq_div_of_mul_eq pi_ne_zero (by linarith), eq_div_of_mul_eq pi_ne_zero (by linarith)⟩

theorem pot_vertex {x y : ℤ} (hx : 0 ≤ x) (hy : 0 ≤ y) (h : 1 ≤ x + y) :
    pxx x y = (dsq (x + y) (x - y)).im / π ∧ pxx y x = -(dsq (x + y) (x - y)).im / π ∧
    y * (pot (x + 1) y - pot (x - 1) y) = x * (pot x (y + 1) - pot x (y - 1)) := by
  have h3 := (half_vertex h).2.2
  --> h3 : ↑y * (half (x + 1) y - half (x - 1) y) = ↑x * (half x (y + 1) - half x (y - 1))
  have e1 : pot (x - 1) y = half (x - 1) y := by
    obtain rfl | hx := hx.eq_or_lt
    --> hx : 0 ≤ 0;  h : 1 ≤ 0 + y
    --> h3 : ↑y * (half (0 + 1) y - half (0 - 1) y) = ↑0 * (half 0 (y + 1) - half 0 (y - 1))
    --> ⊢ pot (0 - 1) y = half (0 - 1) y
    · simpa [pot_eq_half_abs, abs_of_nonneg hy, show y ≠ 0 by omega, sub_eq_zero] using h3
    --> hx : 0 < x
    · exact pot_eq_half (by omega) hy
  have e2 : pot x (y - 1) = half x (y - 1) := by
    obtain rfl | hy := hy.eq_or_lt
    --> hy : 0 ≤ 0;  h : 1 ≤ x + 0
    --> h3 : ↑0 * (half (x + 1) 0 - half (x - 1) 0) = ↑x * (half x (0 + 1) - half x (0 - 1))
    --> e1 : pot (x - 1) 0 = half (x - 1) 0  ⊢ pot x (0 - 1) = half x (0 - 1)
    · simpa [pot_eq_half_abs, abs_of_nonneg hx, show x ≠ 0 by omega, sub_eq_zero] using h3
    --> hy : 0 < y
    · exact pot_eq_half hx (by omega)
  rw [pxx, pxx, pot_comm (y + 1), pot_comm (y - 1), pot_comm y, e1, e2, pot_eq_half hx hy,
    pot_eq_half hx (by omega), pot_eq_half (by omega) hy]
  --> ⊢ half (x + 1) y + half (x - 1) y - 2 * half x y = (dsq (↑x + ↑y) (↑x - ↑y)).im / π ∧ half x (y + 1) + half x (y - 1) - 2 * half x y = -(dsq (↑x + ↑y) (↑x - ↑y)).im / π ∧ ↑y * (half (x + 1) y - half (x - 1) y) = ↑x * (half x (y + 1) - half x (y - 1))
  exact half_vertex h

theorem pxx_neg_left (x y : ℤ) : pxx (-x) y = pxx x y := by
  rw [pxx, pxx, pot_neg_left, ← pot_neg_left (x + 1), ← pot_neg_left (x - 1)]
  --> ⊢ pot (-x + 1) y + pot (-x - 1) y - 2 * pot x y = pot (-(x + 1)) y + pot (-(x - 1)) y - 2 * pot x y
  ring_nf

theorem pxx_neg_right (x y : ℤ) : pxx x (-y) = pxx x y := by simp only [pxx, pot_neg_right]

theorem pxx_zero : pxx 0 0 = 1 / 2 := by
  norm_num [pxx, pot_neg_left, pot_one_zero, pot_zero]

theorem pxy_comm (x y : ℤ) : pxy x y = pxy y x := by
  rw [pxy, pxy, pot_comm (y + 1), pot_comm (y + 1), pot_comm y, pot_comm y]
  --> ⊢ pot (x + 1) (y + 1) + pot x y - pot (x + 1) y - pot x (y + 1) = pot (x + 1) (y + 1) + pot x y - pot x (y + 1) - pot (x + 1) y
  ring

theorem pxy_flip_left (x y : ℤ) : pxy (-1 - x) y = -pxy x y := by
  rw [pxy, pxy, show -1 - x + 1 = -x by ring, show -1 - x = -(x + 1) by ring]
  --> ⊢ pot (-x) (y + 1) + pot (-(x + 1)) y - pot (-x) y - pot (-(x + 1)) (y + 1) = -(pot (x + 1) (y + 1) + pot x y - pot (x + 1) y - pot x (y + 1))
  simp only [pot_neg_left]
  --> ⊢ pot x (y + 1) + pot (x + 1) y - pot x y - pot (x + 1) (y + 1) = …
  ring

theorem pxy_flip_right (x y : ℤ) : pxy x (-1 - y) = -pxy x y := by
  rw [pxy_comm, pxy_flip_left, pxy_comm]

@[elab_as_elim] theorem vertex_cases {p : ℤ → Prop} (x : ℤ) (pos : ∀ x, 0 ≤ x → p x)
    (neg : ∀ x, p x → p (-x)) : p x :=
  (le_total 0 x).elim (pos x) fun h => neg_neg x ▸ neg _ (pos _ (by omega))

@[elab_as_elim] theorem face_cases {p : ℤ → Prop} (x : ℤ) (pos : ∀ x, 0 ≤ x → p x)
    (neg : ∀ x, p x → p (-1 - x)) : p x :=
  (le_or_gt 0 x).elim (pos x) fun h => sub_sub_cancel (-1) x ▸ neg _ (pos _ (by omega))

theorem cast_flip (x : ℤ) : ((-1 - x : ℤ) : ℝ) + 1 / 2 = -(x + 1 / 2) := by push_cast; /-> ⊢ -1 - ↑x + 1 / 2 = -(↑x + 1 / 2) -/ ring

/-- The Laplacian of `pot` is `δ₀`. -/
theorem pxx_add_swap (x y : ℤ) : pxx x y + pxx y x = if x = 0 ∧ y = 0 then 1 else 0 := by
  induction x using vertex_cases with
  --> h : pxx x y + pxx y x = if x = 0 ∧ y = 0 then 1 else 0
  --> ⊢ pxx (-x) y + pxx y (-x) = if -x = 0 ∧ y = 0 then 1 else 0
  | neg x h => simpa only [pxx_neg_left, pxx_neg_right, neg_eq_zero]
  | pos x hx =>
  --> hx : 0 ≤ x
  induction y using vertex_cases with
  --> h : pxx x y + pxx y x = if x = 0 ∧ y = 0 then 1 else 0
  --> ⊢ pxx x (-y) + pxx (-y) x = if x = 0 ∧ -y = 0 then 1 else 0
  | neg y h => simpa only [pxx_neg_left, pxx_neg_right, neg_eq_zero]
  | pos y hy =>
  --> hy : 0 ≤ y
  split_ifs with h
  --> h : x = 0 ∧ y = 0  ⊢ pxx x y + pxx y x = 1
  · rw [h.1, h.2, pxx_zero, add_halves]
  --> h : ¬(x = 0 ∧ y = 0)  ⊢ pxx x y + pxx y x = 0
  · obtain ⟨h1, h2, -⟩ := pot_vertex hx hy (by omega)
    --> h1 : pxx x y = (dsq (↑x + ↑y) (↑x - ↑y)).im / π;  h2 : pxx y x = -(dsq (↑x + ↑y) (↑x - ↑y)).im / π
    linear_combination h1 + h2

theorem pot_laplacian (x y : ℤ) :
    pot (x + 1) y + pot (x - 1) y + pot x (y + 1) + pot x (y - 1) - 4 * pot x y =
      if x = 0 ∧ y = 0 then 1 else 0 := by
  rw [← pxx_add_swap, pxx, pxx, pot_comm (y + 1), pot_comm (y - 1), pot_comm y]
  --> ⊢ … = pot (x + 1) y + pot (x - 1) y - 2 * pot x y + (pot x (y + 1) + pot x (y - 1) - 2 * pot x y)
  ring

theorem dsq_est {X Y : ℝ} (hX : 0 ≤ X) (hY : 0 ≤ Y) (h : 0 < X + Y) :
    ‖dsq (X + Y) (X - Y) / π‖ ≤ 1 / (π * (|X| + |Y|) ^ 2) ∧
    ‖dsq (X + Y) (X - Y) / π - ⟨X * Y / (π * (X ^ 2 + Y ^ 2) ^ 2),
      (Y ^ 2 - X ^ 2) / (2 * π * (X ^ 2 + Y ^ 2) ^ 2)⟩‖ ≤ 17 / (4 * π * (X ^ 2 + Y ^ 2) ^ 2) := by
  have e : (X + Y) ^ 2 + (X - Y) ^ 2 = 2 * (X ^ 2 + Y ^ 2) := by ring
  have h1 := div_le_div_of_nonneg_right (norm_dsq_le h (X - Y)) (norm_nonneg (π : ℂ))
  --> h1 : ‖dsq (X + Y) (X - Y)‖ / ‖↑π‖ ≤ 1 / (X + Y) ^ 2 / ‖↑π‖
  have h2 := div_le_div_of_nonneg_right (norm_dsq_sub_le h (v := X - Y)
    (abs_le.2 ⟨by linarith, by linarith⟩)) (norm_nonneg (π : ℂ))
  --> h2 : ‖dsq (X + Y) (X - Y) - 1 / (↑(X + Y) + ↑(X - Y) * Complex.I) ^ 2‖ / ‖↑π‖ ≤ 17 / ((X + Y) ^ 2 + (X - Y) ^ 2) ^ 2 / ‖↑π‖
  rw [← norm_div, Complex.norm_of_nonneg pi_nonneg] at h1 h2
  --> h1 : ‖dsq (X + Y) (X - Y) / ↑π‖ ≤ 1 / (X + Y) ^ 2 / π;  h2 : ‖(dsq (X + Y) (X - Y) - …) / ↑π‖ ≤ … / π
  refine ⟨h1.trans_eq ?_, le_trans (le_of_eq (congrArg _ ?_)) (h2.trans_eq ?_)⟩
  --> ⊢ 1 / (X + Y) ^ 2 / π = 1 / (π * (|X| + |Y|) ^ 2)
  · rw [abs_of_nonneg hX, abs_of_nonneg hY, div_div, mul_comm]
  --> ⊢ … = (dsq (X + Y) (X - Y) - 1 / (↑(X + Y) + ↑(X - Y) * Complex.I) ^ 2) / ↑π
  · rw [sub_div (dsq _ _), sub_right_inj, one_div]
    --> ⊢ … = ((↑(X + Y) + ↑(X - Y) * Complex.I) ^ 2)⁻¹ / ↑π
    apply Complex.ext <;>
    · simp only [Complex.div_ofReal_re, Complex.div_ofReal_im, Complex.inv_re, Complex.inv_im,
        map_pow, Complex.normSq_add_mul_I, e]
      generalize X ^ 2 + Y ^ 2 = r
      simp [sq]
      ring
  --> ⊢ 17 / ((X + Y) ^ 2 + (X - Y) ^ 2) ^ 2 / π = 17 / (4 * π * (X ^ 2 + Y ^ 2) ^ 2)
  · rw [e, div_div]
    --> ⊢ 17 / ((2 * (X ^ 2 + Y ^ 2)) ^ 2 * π) = 17 / (4 * π * (X ^ 2 + Y ^ 2) ^ 2)
    ring

theorem pxx_est (x y : ℤ) (h : ¬(x = 0 ∧ y = 0)) :
    |pxx x y| ≤ 1 / (π * (|(x : ℝ)| + |(y : ℝ)|) ^ 2) ∧
    |pxx x y - (y ^ 2 - x ^ 2) / (2 * π * (x ^ 2 + y ^ 2) ^ 2)| ≤
      17 / (4 * π * (x ^ 2 + y ^ 2) ^ 2) := by
  revert h
  --> ⊢ ¬(x = 0 ∧ y = 0) → …
  induction x using vertex_cases with
  --> h : ¬(x = 0 ∧ y = 0) → |pxx x y| ≤ 1 / (π * (|↑x| + |↑y|) ^ 2) ∧ |pxx x y - (↑y ^ 2 - ↑x ^ 2) / (2 * π * (↑x ^ 2 + ↑y ^ 2) ^ 2)| ≤ 17 / (4 * π * (↑x ^ 2 + ↑y ^ 2) ^ 2)
  --> ⊢ ¬(-x = 0 ∧ y = 0) → |pxx (-x) y| ≤ 1 / (π * (|↑(-x)| + |↑y|) ^ 2) ∧ |pxx (-x) y - (↑y ^ 2 - ↑(-x) ^ 2) / (2 * π * (↑(-x) ^ 2 + ↑y ^ 2) ^ 2)| ≤ 17 / (4 * π * (↑(-x) ^ 2 + ↑y ^ 2) ^ 2)
  | neg x h => simpa only [pxx_neg_left, neg_eq_zero, Int.cast_neg, abs_neg, neg_sq]
  | pos x hx =>
  --> hx : 0 ≤ x
  induction y using vertex_cases with
  --> h : ¬(x = 0 ∧ y = 0) → |pxx x y| ≤ 1 / (π * (|↑x| + |↑y|) ^ 2) ∧ |pxx x y - (↑y ^ 2 - ↑x ^ 2) / (2 * π * (↑x ^ 2 + ↑y ^ 2) ^ 2)| ≤ 17 / (4 * π * (↑x ^ 2 + ↑y ^ 2) ^ 2)
  --> ⊢ ¬(x = 0 ∧ -y = 0) → |pxx x (-y)| ≤ 1 / (π * (|↑x| + |↑(-y)|) ^ 2) ∧ |pxx x (-y) - (↑(-y) ^ 2 - ↑x ^ 2) / (2 * π * (↑x ^ 2 + ↑(-y) ^ 2) ^ 2)| ≤ 17 / (4 * π * (↑x ^ 2 + ↑(-y) ^ 2) ^ 2)
  | neg y h => simpa only [pxx_neg_right, neg_eq_zero, Int.cast_neg, abs_neg, neg_sq]
  | pos y hy =>
  --> hy : 0 ≤ y
  intro h
  obtain ⟨h1, h2⟩ := @dsq_est x y (mod_cast hx) (mod_cast hy) (by norm_cast; /-> ⊢ 0 < x + y -/ omega)
  --> h1 : ‖dsq (↑x + ↑y) (↑x - ↑y) / ↑π‖ ≤ 1 / (π * (|↑x| + |↑y|) ^ 2)
  --> h2 : ‖dsq (↑x + ↑y) (↑x - ↑y) / ↑π - { re := ↑x * ↑y / (π * (↑x ^ 2 + ↑y ^ 2) ^ 2), im := (↑y ^ 2 - ↑x ^ 2) / (2 * π * (↑x ^ 2 + ↑y ^ 2) ^ 2) }‖ ≤ 17 / (4 * π * (↑x ^ 2 + ↑y ^ 2) ^ 2)
  rw [(pot_vertex hx hy (by omega)).1, ← Complex.div_ofReal_im]
  --> ⊢ |(dsq (↑x + ↑y) (↑x - ↑y) / ↑π).im| ≤ 1 / (π * (|↑x| + |↑y|) ^ 2) ∧ |(dsq (↑x + ↑y) (↑x - ↑y) / ↑π).im - …| ≤ …
  exact ⟨(Complex.abs_im_le_norm _).trans h1, (Complex.abs_im_le_norm _).trans h2⟩

theorem pxy_est (x y : ℤ) :
    |pxy x y| ≤ 1 / (π * (|(x : ℝ) + 1 / 2| + |(y : ℝ) + 1 / 2|) ^ 2) ∧
    |pxy x y + (x + 1 / 2) * (y + 1 / 2) / (π * ((x + 1 / 2) ^ 2 + (y + 1 / 2) ^ 2) ^ 2)| ≤
      17 / (4 * π * ((x + 1 / 2) ^ 2 + (y + 1 / 2) ^ 2) ^ 2) := by
  induction x using face_cases with
  --> h : |pxy x y| ≤ 1 / (π * (|↑x + 1 / 2| + |↑y + 1 / 2|) ^ 2) ∧ |pxy x y + (↑x + 1 / 2) * (↑y + 1 / 2) / (π * ((↑x + 1 / 2) ^ 2 + (↑y + 1 / 2) ^ 2) ^ 2)| ≤ 17 / (4 * π * ((↑x + 1 / 2) ^ 2 + (↑y + 1 / 2) ^ 2) ^ 2)
  --> ⊢ |pxy (-1 - x) y| ≤ 1 / (π * (|↑(-1 - x) + 1 / 2| + |↑y + 1 / 2|) ^ 2) ∧ |pxy (-1 - x) y + (↑(-1 - x) + 1 / 2) * (↑y + 1 / 2) / (π * ((↑(-1 - x) + 1 / 2) ^ 2 + (↑y + 1 / 2) ^ 2) ^ 2)| ≤ 17 / (4 * π * ((↑(-1 - x) + 1 / 2) ^ 2 + (↑y + 1 / 2) ^ 2) ^ 2)
  | neg x h => simpa only [pxy_flip_left, cast_flip, abs_neg, neg_sq, neg_mul, neg_div, ← neg_add]
  | pos x hx =>
  --> hx : 0 ≤ x
  induction y using face_cases with
  --> h : |pxy x y| ≤ 1 / (π * (|↑x + 1 / 2| + |↑y + 1 / 2|) ^ 2) ∧ |pxy x y + (↑x + 1 / 2) * (↑y + 1 / 2) / (π * ((↑x + 1 / 2) ^ 2 + (↑y + 1 / 2) ^ 2) ^ 2)| ≤ 17 / (4 * π * ((↑x + 1 / 2) ^ 2 + (↑y + 1 / 2) ^ 2) ^ 2)
  --> ⊢ |pxy x (-1 - y)| ≤ 1 / (π * (|↑x + 1 / 2| + |↑(-1 - y) + 1 / 2|) ^ 2) ∧ |pxy x (-1 - y) + (↑x + 1 / 2) * (↑(-1 - y) + 1 / 2) / (π * ((↑x + 1 / 2) ^ 2 + (↑(-1 - y) + 1 / 2) ^ 2) ^ 2)| ≤ 17 / (4 * π * ((↑x + 1 / 2) ^ 2 + (↑(-1 - y) + 1 / 2) ^ 2) ^ 2)
  | neg y h => simpa only [pxy_flip_right, cast_flip, abs_neg, neg_sq, mul_neg, neg_div, ← neg_add]
  | pos y hy =>
  --> hy : 0 ≤ y
  obtain ⟨h1, h2⟩ := @dsq_est (x + 1 / 2) (y + 1 / 2) (by positivity) (by positivity) (by positivity)
  --> h1 : ‖dsq (↑x + 1 / 2 + (↑y + 1 / 2)) (↑x + 1 / 2 - (↑y + 1 / 2)) / ↑π‖ ≤ 1 / (π * (|↑x + 1 / 2| + |↑y + 1 / 2|) ^ 2)
  --> h2 : ‖dsq (↑x + 1 / 2 + (↑y + 1 / 2)) (↑x + 1 / 2 - (↑y + 1 / 2)) / ↑π - { re := (↑x + 1 / 2) * (↑y + 1 / 2) / (π * ((↑x + 1 / 2) ^ 2 + (↑y + 1 / 2) ^ 2) ^ 2), im := ((↑y + 1 / 2) ^ 2 - (↑x + 1 / 2) ^ 2) / (2 * π * ((↑x + 1 / 2) ^ 2 + (↑y + 1 / 2) ^ 2) ^ 2) }‖ ≤ 17 / (4 * π * ((↑x + 1 / 2) ^ 2 + (↑y + 1 / 2) ^ 2) ^ 2)
  rw [add_sub_add_right_eq_sub, add_add_add_comm, add_halves] at h1 h2
  --> h1 : ‖dsq (↑x + ↑y + 1) (↑x - ↑y) / ↑π‖ ≤ 1 / (π * (|↑x + 1 / 2| + |↑y + 1 / 2|) ^ 2)
  --> h2 : ‖dsq (↑x + ↑y + 1) (↑x - ↑y) / ↑π - …‖ ≤ …
  rw [(pot_face hx hy).2, neg_div, ← Complex.div_ofReal_re, abs_neg, neg_add_eq_sub, abs_sub_comm]
  --> ⊢ |(dsq (↑x + ↑y + 1) (↑x - ↑y) / ↑π).re| ≤ … ∧ |(dsq (↑x + ↑y + 1) (↑x - ↑y) / ↑π).re - …| ≤ …
  exact ⟨(Complex.abs_re_le_norm _).trans h1, (Complex.abs_re_le_norm _).trans h2⟩

theorem abs_pot_sub_le (x y : ℤ) :
    |pot (x + 1) y - pot x y| ≤ 2 / (1 + (|(x : ℝ)| + |(y : ℝ)|)) := by
  refine le_trans (b := 2 / (|(x : ℝ) + 1 / 2| + |(y : ℝ)| + 3 / 2)) ?_
    (div_le_div_of_nonneg_left zero_le_two (by positivity) (by
      --> ⊢ 1 + (|↑x| + |↑y|) ≤ |↑x + 1 / 2| + |↑y| + 3 / 2
      linarith [show |(x : ℝ)| ≤ |(x : ℝ) + 1 / 2| + 1 / 2 by
        simpa using abs_sub ((x : ℝ) + 1 / 2) (1 / 2)]))
  --> ⊢ |pot (x + 1) y - pot x y| ≤ 2 / (|↑x + 1 / 2| + |↑y| + 3 / 2)
  induction x using face_cases with
  | neg x h =>
    --> h : |pot (x + 1) y - pot x y| ≤ 2 / (|↑x + 1 / 2| + |↑y| + 3 / 2)
    --> ⊢ |pot (-1 - x + 1) y - pot (-1 - x) y| ≤ 2 / (|↑(-1 - x) + 1 / 2| + |↑y| + 3 / 2)
    rwa [cast_flip, abs_neg, show -1 - x + 1 = -x by ring, show -1 - x = -(x + 1) by ring,
      pot_neg_left, pot_neg_left, abs_sub_comm]
  | pos x hx =>
  --> hx : 0 ≤ x
  induction y using vertex_cases with
  --> h : |pot (x + 1) y - pot x y| ≤ 2 / (|↑x + 1 / 2| + |↑y| + 3 / 2)
  --> ⊢ |pot (x + 1) (-y) - pot x (-y)| ≤ 2 / (|↑x + 1 / 2| + |↑(-y)| + 3 / 2)
  | neg y h => simpa only [pot_neg_right, Int.cast_neg, abs_neg]
  | pos y hy =>
  --> hy : 0 ≤ y
  by_cases h : x = 0 ∧ y = 0
  --> h : x = 0 ∧ y = 0
  · norm_num [h, pot_one_zero, pot_zero, abs_of_pos]
  --> h : ¬(x = 0 ∧ y = 0)
  have hu : (1 : ℝ) ≤ x + y := by norm_cast; /-> ⊢ 1 ≤ x + y -/ omega
  have h1 := (Complex.abs_re_le_norm _).trans (norm_dlog_sub_le (one_pos.trans_le hu) (x - y))
  --> h1 : |(dlog (↑x + ↑y + 1) (↑x - ↑y + 1) - dlog (↑x + ↑y) (↑x - ↑y)).re| ≤ 3 / (↑x + ↑y)
  rw [Complex.sub_re, re_dlog_eq x y rfl rfl,
    re_dlog_eq (x + 1) y (by push_cast; ring) (by push_cast; ring), ← mul_sub, abs_mul,
    abs_of_pos two_pi_pos, le_div_iff₀ (by positivity)] at h1
  --> h1 : 2 * π * |half (x + 1) y - half x y| * (↑x + ↑y) ≤ 3
  rw [pot_eq_half hx hy, pot_eq_half (by omega) hy, le_div_iff₀ (by positivity),
    abs_of_nonneg (a := (x : ℝ) + _) (by positivity), abs_of_nonneg (a := (y : ℝ)) (by positivity)]
  --> ⊢ |half (x + 1) y - half x y| * (↑x + 1 / 2 + ↑y + 3 / 2) ≤ 2
  have h2 := abs_nonneg (half (x + 1) y - half x y)
  --> h2 : 0 ≤ |half (x + 1) y - half x y|
  have h3 := mul_le_mul_of_nonneg_left hu h2
  --> h3 : |half (x + 1) y - half x y| * 1 ≤ |half (x + 1) y - half x y| * (↑x + ↑y)
  linarith [mul_le_mul_of_nonneg_left pi_gt_three.le (mul_nonneg h2 (zero_le_one.trans hu))]

end

end Green
end

section -- Green.Basic
/-! The projector `P` of `ℤ²`: symmetries, decay, and `P² = P`. -/

namespace Green

open Real

noncomputable section

/-! ### Explicit form and symmetries -/

theorem P_00 (x y x' y' : ℤ) : P (0, x, y) (0, x', y') = pxx (x' - x) (y' - y) := by
  dsimp [P, grad, dip, potAt, pxx]; /-> ⊢ pot (x' + 1 - x) (y' + 0 - y) - pot (x' + 1 - x - 1) (y' + 0 - y - 0) - (pot (x' - x) (y' - y) - pot (x' - x - 1) (y' - y - 0)) = pot (x' - x + 1) (y' - y) + pot (x' - x - 1) (y' - y) - 2 * pot (x' - x) (y' - y) -/ ring_nf

theorem P_11 (x y x' y' : ℤ) : P (1, x, y) (1, x', y') = pxx (y' - y) (x' - x) := by
  simp only [pxx, pot_comm _ (x' - x)]
  --> ⊢ P (1, x, y) (1, x', y') = pot (x' - x) (y' - y + 1) + pot (x' - x) (y' - y - 1) - 2 * pot (x' - x) (y' - y)
  dsimp [P, grad, dip, potAt]; /-> ⊢ pot (x' + 0 - x) (y' + 1 - y) - pot (x' + 0 - x - 0) (y' + 1 - y - 1) - (pot (x' - x) (y' - y) - pot (x' - x - 0) (y' - y - 1)) = … -/ ring_nf

theorem P_01 (x y x' y' : ℤ) : P (0, x, y) (1, x', y') = pxy (x' - x - 1) (y' - y) := by
  dsimp [P, grad, dip, potAt, pxy]; /-> ⊢ pot (x' + 0 - x) (y' + 1 - y) - pot (x' + 0 - x - 1) (y' + 1 - y - 0) - (pot (x' - x) (y' - y) - pot (x' - x - 1) (y' - y - 0)) = pot (x' - x - 1 + 1) (y' - y + 1) + pot (x' - x - 1) (y' - y) - pot (x' - x - 1 + 1) (y' - y) - pot (x' - x - 1) (y' - y + 1) -/ ring_nf

theorem P_10 (x y x' y' : ℤ) : P (1, x, y) (0, x', y') = pxy (x' - x) (y' - y - 1) := by
  dsimp [P, grad, dip, potAt, pxy]; /-> ⊢ pot (x' + 1 - x) (y' + 0 - y) - pot (x' + 1 - x - 0) (y' + 0 - y - 1) - (pot (x' - x) (y' - y) - pot (x' - x - 0) (y' - y - 1)) = pot (x' - x + 1) (y' - y - 1 + 1) + pot (x' - x) (y' - y - 1) - pot (x' - x + 1) (y' - y - 1) - pot (x' - x) (y' - y - 1 + 1) -/ ring_nf

theorem P_symm (e f : Edge) : P e f = P f e := by
  induction e using edge_cases <;> induction f using edge_cases <;>
    simp only [P_00, P_01, P_10, P_11] <;>
    first | rw [← pxx_neg_left, ← pxx_neg_right] | rw [← neg_neg (pxy _ _), ← pxy_flip_left, ← pxy_flip_right]
  --> x✝¹ y✝¹ x✝ y✝ : ℤ  ⊢ pxx (-(x✝ - x✝¹)) (-(y✝ - y✝¹)) = pxx (x✝¹ - x✝) (y✝¹ - y✝)
  all_goals congr 1 <;> ring

@[simp] theorem P_self (e : Edge) : P e e = 1 / 2 := by
  induction e using edge_cases <;> simp only [P_00, P_11, sub_self, pxx_zero]

theorem P_shift (a : Site) (e f : Edge) : P (shift a e) (shift a f) = P e f := by
  simp only [P, grad, dip, shift, add_right_comm _ a, add_sub_add_right_eq_sub]

@[simp] theorem swap_zero (x y : ℤ) : swap (0, x, y) = (1, y, x) := rfl
@[simp] theorem swap_one (x y : ℤ) : swap (1, x, y) = (0, y, x) := rfl
@[simp] theorem flipX_zero (c x y : ℤ) : flipX c (0, x, y) = (0, c - x - 1, y) := rfl
@[simp] theorem flipX_one (c x y : ℤ) : flipX c (1, x, y) = (1, c - x, y) := by simp [flipX]
@[simp] theorem flipY_zero (c x y : ℤ) : flipY c (0, x, y) = (0, x, c - y) := by simp [flipY]
@[simp] theorem flipY_one (c x y : ℤ) : flipY c (1, x, y) = (1, x, c - y - 1) := rfl

theorem swap_involutive : Function.Involutive swap := edge_cases (by simp) (by simp)

theorem flipX_involutive (c : ℤ) : Function.Involutive (flipX c) := fun e =>
  Prod.ext rfl (Prod.ext (by dsimp [flipX]; ring) rfl)

theorem flipY_involutive (c : ℤ) : Function.Involutive (flipY c) := fun e =>
  Prod.ext rfl (Prod.ext rfl (by dsimp [flipY]; /-> ⊢ c - (c - e.2.2 - (unit e.1).2) - (unit e.1).2 = e.2.2 -/ ring))

theorem sgn_mul_self (i : Fin 2) (e : Edge) : sgn i e * sgn i e = 1 := by
  unfold sgn; /-> ⊢ ((if e.1 = i then -1 else 1) * if e.1 = i then -1 else 1) = 1 -/ split_ifs <;> norm_num

@[simp] theorem abs_sgn (i : Fin 2) (e : Edge) : |sgn i e| = 1 := by
  unfold sgn; /-> ⊢ |if e.1 = i then -1 else 1| = 1 -/ split_ifs <;> norm_num

def shiftEquiv (a : Site) : Edge ≃ Edge := (Equiv.refl _).prodCongr (Equiv.addRight a)

@[simp] theorem shiftEquiv_apply (a : Site) (e : Edge) : shiftEquiv a e = shift a e := rfl

theorem P_swap (e f : Edge) : P (swap e) (swap f) = P e f := by
  induction e using edge_cases <;> induction f using edge_cases <;>
    simp only [swap_zero, swap_one, P_00, P_01, P_10, P_11] <;> exact pxy_comm _ _

theorem P_flipX (c : ℤ) (e f : Edge) : P (flipX c e) (flipX c f) = sgn 0 e * sgn 0 f * P e f := by
  induction e using edge_cases <;> induction f using edge_cases <;>
    simp [sgn, P_00, P_01, P_10, P_11, ← pxy_flip_left] <;>
    [rw [← pxx_neg_left]; skip; skip; rw [← pxx_neg_right]] <;> congr 1 <;> ring

theorem P_flipY (c : ℤ) (e f : Edge) : P (flipY c e) (flipY c f) = sgn 1 e * sgn 1 f * P e f := by
  induction e using edge_cases <;> induction f using edge_cases <;>
    simp [sgn, P_00, P_01, P_10, P_11, ← pxy_flip_right] <;>
    [rw [← pxx_neg_right]; skip; skip; rw [← pxx_neg_left]] <;> congr 1 <;> ring

/-- Self-duality: the two diagonal blocks of `P` add up to the identity. -/
theorem P_00_add_P_11 (v w : Site) :
    P (0, v) (0, w) + P (1, v) (1, w) = if w = v then 1 else 0 := by
  rw [P_00, P_11, pxx_add_swap]
  --> ⊢ (if w.1 - v.1 = 0 ∧ w.2 - v.2 = 0 then 1 else 0) = if w = v then 1 else 0
  simp only [sub_eq_zero, Prod.ext_iff]

theorem curl_P (e : Edge) (v : Site) :
    P e (0, v) + P e (1, v + unit 0) = P e (1, v) + P e (0, v + unit 1) := by
  simp only [P, grad, add_right_comm v (unit 1)]; /-> ⊢ dip e (v + unit 0) - dip e v + (dip e (v + unit 0 + unit 1) - dip e (v + unit 0)) = dip e (v + unit 1) - dip e v + (dip e (v + unit 0 + unit 1) - dip e (v + unit 1)) -/ ring

theorem dvg_grad_potAt (v : Site) : dvg (grad potAt) v = if v = 0 then 1 else 0 := by
  simp only [Prod.ext_iff, Prod.fst_zero, Prod.snd_zero, ← pot_laplacian]
  --> ⊢ dvg (grad potAt) v = pot (v.1 + 1) v.2 + pot (v.1 - 1) v.2 + pot v.1 (v.2 + 1) + pot v.1 (v.2 - 1) - 4 * pot v.1 v.2
  dsimp [dvg, grad, potAt]; /-> ⊢ pot (v.1 + 1) (v.2 + 0) - pot v.1 v.2 - (pot (v.1 - 1 + 1) (v.2 - 0 + 0) - pot (v.1 - 1) (v.2 - 0)) + (pot (v.1 + 0) (v.2 + 1) - pot v.1 v.2 - (pot (v.1 - 0 + 0) (v.2 - 1 + 1) - pot (v.1 - 0) (v.2 - 1))) = … -/ ring_nf

theorem dvg_P (e : Edge) (v : Site) :
    dvg (P e) v = (if v = e.2 then 1 else 0) - if v = e.2 + unit e.1 then 1 else 0 := by
  simp only [← sub_eq_zero (a := v), ← dvg_grad_potAt]
  --> ⊢ dvg (P e) v = dvg (grad potAt) (v - e.2) - dvg (grad potAt) (v - (e.2 + unit e.1))
  dsimp only [dvg, P, grad, dip]; ring_nf

/-- `δ_e - P e` is divergence free. -/
theorem dvg_single_sub_P (e : Edge) (v : Site) :
    dvg (fun f => (if f = e then 1 else 0) - P e f) v = 0 := by
  have h := dvg_P e v
  --> h : dvg (P e) v = (if v = e.2 then 1 else 0) - if v = e.2 + unit e.1 then 1 else 0
  unfold dvg at h ⊢
  --> h : P e (0, v) - P e (0, v - unit 0) + (P e (1, v) - P e (1, v - unit 1)) = …
  --> ⊢ … (0, v) - (fun f => (if f = e then 1 else 0) - P e f) (0, v - unit 0) + ((fun f => (if f = e then 1 else 0) - P e f) (1, v) - (fun f => (if f = e then 1 else 0) - P e f) (1, v - unit 1)) = 0
  induction e using edge_cases <;>
  · simp only [Prod.mk.injEq, sub_eq_iff_eq_add (a := v), true_and, false_and, if_false,
      zero_ne_one, one_ne_zero]
    linarith

/-! ### Geometry -/

@[simp] theorem toC_re (v : Site) : (toC v).re = v.1 := rfl
@[simp] theorem toC_im (v : Site) : (toC v).im = v.2 := rfl

theorem toC_add (v w : Site) : toC (v + w) = toC v + toC w := by apply Complex.ext <;> simp
theorem toC_sub (v w : Site) : toC (v - w) = toC v - toC w := by apply Complex.ext <;> simp

@[simp] theorem norm_toC_unit (d : Fin 2) : ‖toC (unit d)‖ = 1 := by
  fin_cases d <;> simp [Complex.norm_eq_sqrt_sq_add_sq]

theorem ctr_re (e : Edge) : (ctr e).re = e.2.1 + (unit e.1).1 / 2 := by simp [ctr]
theorem ctr_im (e : Edge) : (ctr e).im = e.2.2 + (unit e.1).2 / 2 := by simp [ctr]

theorem ctr_shift (a : Site) (e : Edge) : ctr (shift a e) = ctr e + toC a := by
  simp only [ctr, shift, toC_add]; /-> ⊢ toC e.2 + toC a + toC (unit e.1) / 2 = toC e.2 + toC (unit e.1) / 2 + toC a -/ ring

theorem sep_nonneg (e f : Edge) : 0 ≤ sep e f := norm_nonneg _
theorem one_add_sep_pos (e f : Edge) : 0 < 1 + sep e f := by unfold sep; /-> ⊢ 0 < 1 + ‖ctr f - ctr e‖ -/ positivity
@[simp] theorem sep_self (e : Edge) : sep e e = 0 := by simp [sep]
theorem sep_comm (e f : Edge) : sep e f = sep f e := norm_sub_rev _ _

theorem sep_triangle (e f g : Edge) : sep e g ≤ sep e f + sep f g :=
  (norm_sub_le_norm_sub_add_norm_sub _ _ _).trans_eq (add_comm _ _)

theorem sep_shift (a : Site) (e f : Edge) : sep (shift a e) (shift a f) = sep e f := by
  simp only [sep, ctr_shift, add_sub_add_right_eq_sub]

theorem sep_sq (e f : Edge) : sep e f ^ 2 = (ctr f - ctr e).re ^ 2 + (ctr f - ctr e).im ^ 2 := by
  rw [sep, Complex.sq_norm, Complex.normSq_apply, sq, sq]

theorem sep_swap (e f : Edge) : sep (swap e) (swap f) = sep e f := by
  have h : ∀ e, (ctr (swap e)).re = (ctr e).im ∧ (ctr (swap e)).im = (ctr e).re :=
    edge_cases (by simp [ctr]) (by simp [ctr])
  simp only [sep, Complex.norm_eq_sqrt_sq_add_sq, Complex.sub_re, Complex.sub_im, h, add_comm]

/-- Edge transitivity. -/
theorem exists_symmetry (e f : Edge) :
    ∃ σ : Edge ≃ Edge, σ e = f ∧ ∀ a b, P (σ a) (σ b) = P a b ∧ sep (σ a) (σ b) = sep a b := by
  obtain h | h : e.1 = f.1 ∨ 1 - e.1 = f.1 := by omega
  · exact ⟨shiftEquiv (f.2 - e.2), Prod.ext h (add_sub_cancel _ _),
      fun a b => ⟨P_shift _ a b, sep_shift _ a b⟩⟩
  · exact ⟨swap_involutive.toPerm.trans (shiftEquiv (f.2 - (swap e).2)),
      Prod.ext h (add_sub_cancel _ _),
      fun a b => ⟨(P_shift _ _ _).trans (P_swap a b), (sep_shift _ _ _).trans (sep_swap a b)⟩⟩

theorem half_le_sep_sq {e f : Edge} (h : e ≠ f) : 1 / 2 ≤ sep e f ^ 2 := by
  have h1 : 2 ≤ (2 * (f.2.1 - e.2.1) + (unit f.1).1 - (unit e.1).1).natAbs +
      (2 * (f.2.2 - e.2.2) + (unit f.1).2 - (unit e.1).2).natAbs := by
    revert h
    --> ⊢ e ≠ f → 2 ≤ (2 * (f.2.1 - e.2.1) + (unit f.1).1 - (unit e.1).1).natAbs + (2 * (f.2.2 - e.2.2) + (unit f.1).2 - (unit e.1).2).natAbs
    induction e using edge_cases <;> induction f using edge_cases <;> simp <;> omega
  have key (a b : ℤ) (h : 2 ≤ a.natAbs + b.natAbs) : (2 : ℝ) ≤ a ^ 2 + b ^ 2 := by
    rify at h
    --> h : 2 ≤ |↑a| + |↑b|
    linarith [pow_le_pow_left₀ zero_le_two h 2, sq_nonneg (|(a : ℝ)| - |(b : ℝ)|), sq_abs (a : ℝ),
      sq_abs (b : ℝ)]
  have h2 := key _ _ h1
  --> h2 : 2 ≤ ↑(2 * (f.2.1 - e.2.1) + (unit f.1).1 - (unit e.1).1) ^ 2 + ↑(2 * (f.2.2 - e.2.2) + (unit f.1).2 - (unit e.1).2) ^ 2
  push_cast at h2
  --> h2 : 2 ≤ (2 * (↑f.2.1 - ↑e.2.1) + ↑(unit f.1).1 - ↑(unit e.1).1) ^ 2 + (2 * (↑f.2.2 - ↑e.2.2) + ↑(unit f.1).2 - ↑(unit e.1).2) ^ 2
  simp only [sep_sq, Complex.sub_re, Complex.sub_im, ctr_re, ctr_im]
  --> ⊢ 1 / 2 ≤ (↑f.2.1 + ↑(unit f.1).1 / 2 - (↑e.2.1 + ↑(unit e.1).1 / 2)) ^ 2 + (↑f.2.2 + ↑(unit f.1).2 / 2 - (↑e.2.2 + ↑(unit e.1).2 / 2)) ^ 2
  linarith

/-! ### Decay -/

theorem cont_eq (w : ℂ) :
    cont 0 0 w = (w.im ^ 2 - w.re ^ 2) / (2 * π * (w.re ^ 2 + w.im ^ 2) ^ 2) ∧
    cont 1 1 w = (w.re ^ 2 - w.im ^ 2) / (2 * π * (w.re ^ 2 + w.im ^ 2) ^ 2) ∧
    cont 0 1 w = -(w.re * w.im / (π * (w.re ^ 2 + w.im ^ 2) ^ 2)) ∧
    cont 1 0 w = -(w.re * w.im / (π * (w.re ^ 2 + w.im ^ 2) ^ 2)) := by
  simp only [cont, Complex.div_re, map_pow, Complex.normSq_apply w, ← sq]
  generalize w.re ^ 2 + w.im ^ 2 = r
  --> r : ℝ  ⊢ (long)
  simp [sq]
  --> ⊢ -((w.re * w.re - w.im * w.im) / (r * r)) / (2 * π) = (w.im * w.im - w.re * w.re) / (2 * π * (r * r)) ∧ -((w.im * w.im - w.re * w.re) / (r * r)) / (2 * π) = (w.re * w.re - w.im * w.im) / (2 * π * (r * r)) ∧ -((w.re * w.im + w.im * w.re) / (r * r)) / (2 * π) = -(w.re * w.im / (π * (r * r)))
  and_intros <;> ring

theorem abs_cont_le (i j : Fin 2) (w : ℂ) : |cont i j w| ≤ 1 / (2 * π * ‖w‖ ^ 2) := by
  rw [cont, abs_div, abs_neg, abs_of_pos two_pi_pos, mul_comm (2 * π), ← div_div 1]
  --> ⊢ |(toC (unit i) * toC (unit j) / w ^ 2).re| / (2 * π) ≤ 1 / ‖w‖ ^ 2 / (2 * π)
  exact div_le_div_of_nonneg_right ((Complex.abs_re_le_norm _).trans (by simp)) two_pi_pos.le

theorem P_est {e f : Edge} (h : e ≠ f) :
    |P e f| ≤ 1 / (π * (|(ctr f - ctr e).re| + |(ctr f - ctr e).im|) ^ 2) ∧
    |P e f - cont e.1 f.1 (ctr f - ctr e)| ≤ 17 / (4 * π * sep e f ^ 4) := by
  rw [pow_mul (sep e f) 2 2, sep_sq]
  --> ⊢ … ∧ … ≤ 17 / (4 * π * ((ctr f - ctr e).re ^ 2 + (ctr f - ctr e).im ^ 2) ^ 2)
  revert h
  --> ⊢ e ≠ f → |P e f| ≤ 1 / (π * (|(ctr f - ctr e).re| + |(ctr f - ctr e).im|) ^ 2) ∧ |P e f - cont e.1 f.1 (ctr f - ctr e)| ≤ 17 / (4 * π * ((ctr f - ctr e).re ^ 2 + (ctr f - ctr e).im ^ 2) ^ 2)
  induction e using edge_cases <;> induction f using edge_cases <;> rename_i x y x' y' <;> intro h
  --> x y x' y' : ℤ;  h : (0, x, y) ≠ (0, x', y')
  --> ⊢ |P (0, x, y) (0, x', y')| ≤ 1 / (π * (|(ctr (0, x', y') - ctr (0, x, y)).re| + |(ctr (0, x', y') - ctr (0, x, y)).im|) ^ 2) ∧ |P (0, x, y) (0, x', y') - cont (0, x, y).1 (0, x', y').1 (ctr (0, x', y') - ctr (0, x, y))| ≤ 17 / (4 * π * ((ctr (0, x', y') - ctr (0, x, y)).re ^ 2 + (ctr (0, x', y') - ctr (0, x, y)).im ^ 2) ^ 2)
  · rw [show ctr _ - ctr _ = ⟨(x' - x : ℤ), (y' - y : ℤ)⟩ by apply Complex.ext <;> simp [ctr]]
    --> ⊢ |P (0, x, y) (0, x', y')| ≤ 1 / (π * (|{ re := ↑(x' - x), im := ↑(y' - y) }.re| + |{ re := ↑(x' - x), im := ↑(y' - y) }.im|) ^ 2) ∧ |P (0, x, y) (0, x', y') - cont (0, x, y).1 (0, x', y').1 { re := ↑(x' - x), im := ↑(y' - y) }| ≤ 17 / (4 * π * ({ re := ↑(x' - x), im := ↑(y' - y) }.re ^ 2 + { re := ↑(x' - x), im := ↑(y' - y) }.im ^ 2) ^ 2)
    simpa only [cont_eq, P_00] using pxx_est (x' - x) (y' - y) (by simp at h; /-> h : x = x' → ¬y = y'  ⊢ ¬(x' - x = 0 ∧ y' - y = 0) -/ omega)
  --> x y x' y' : ℤ;  h : (0, x, y) ≠ (1, x', y')
  --> ⊢ |P (0, x, y) (1, x', y')| ≤ 1 / (π * (|(ctr (1, x', y') - ctr (0, x, y)).re| + |(ctr (1, x', y') - ctr (0, x, y)).im|) ^ 2) ∧ |P (0, x, y) (1, x', y') - cont (0, x, y).1 (1, x', y').1 (ctr (1, x', y') - ctr (0, x, y))| ≤ 17 / (4 * π * ((ctr (1, x', y') - ctr (0, x, y)).re ^ 2 + (ctr (1, x', y') - ctr (0, x, y)).im ^ 2) ^ 2)
  · rw [show ctr _ - ctr _ = ⟨(x' - x - 1 : ℤ) + 1 / 2, (y' - y : ℤ) + 1 / 2⟩ by
      apply Complex.ext <;> simp [ctr] <;> ring]
    simpa only [cont_eq, P_01, sub_neg_eq_add] using pxy_est _ _
  --> x y x' y' : ℤ;  h : (1, x, y) ≠ (0, x', y')
  --> ⊢ |P (1, x, y) (0, x', y')| ≤ 1 / (π * (|(ctr (0, x', y') - ctr (1, x, y)).re| + |(ctr (0, x', y') - ctr (1, x, y)).im|) ^ 2) ∧ |P (1, x, y) (0, x', y') - cont (1, x, y).1 (0, x', y').1 (ctr (0, x', y') - ctr (1, x, y))| ≤ 17 / (4 * π * ((ctr (0, x', y') - ctr (1, x, y)).re ^ 2 + (ctr (0, x', y') - ctr (1, x, y)).im ^ 2) ^ 2)
  · rw [show ctr _ - ctr _ = ⟨(x' - x : ℤ) + 1 / 2, (y' - y - 1 : ℤ) + 1 / 2⟩ by
      apply Complex.ext <;> simp [ctr] <;> ring]
    simpa only [cont_eq, P_10, sub_neg_eq_add] using pxy_est _ _
  --> x y x' y' : ℤ;  h : (1, x, y) ≠ (1, x', y')
  --> ⊢ |P (1, x, y) (1, x', y')| ≤ 1 / (π * (|(ctr (1, x', y') - ctr (1, x, y)).re| + |(ctr (1, x', y') - ctr (1, x, y)).im|) ^ 2) ∧ |P (1, x, y) (1, x', y') - cont (1, x, y).1 (1, x', y').1 (ctr (1, x', y') - ctr (1, x, y))| ≤ 17 / (4 * π * ((ctr (1, x', y') - ctr (1, x, y)).re ^ 2 + (ctr (1, x', y') - ctr (1, x, y)).im ^ 2) ^ 2)
  · rw [show ctr _ - ctr _ = ⟨(x' - x : ℤ), (y' - y : ℤ)⟩ by apply Complex.ext <;> simp [ctr]]
    --> ⊢ |P (1, x, y) (1, x', y')| ≤ 1 / (π * (|{ re := ↑(x' - x), im := ↑(y' - y) }.re| + |{ re := ↑(x' - x), im := ↑(y' - y) }.im|) ^ 2) ∧ |P (1, x, y) (1, x', y') - cont (1, x, y).1 (1, x', y').1 { re := ↑(x' - x), im := ↑(y' - y) }| ≤ 17 / (4 * π * ({ re := ↑(x' - x), im := ↑(y' - y) }.re ^ 2 + { re := ↑(x' - x), im := ↑(y' - y) }.im ^ 2) ^ 2)
    simpa only [cont_eq, P_11, add_comm] using pxx_est (y' - y) (x' - x) (by simp at h; /-> h : x = x' → ¬y = y'  ⊢ ¬(y' - y = 0 ∧ x' - x = 0) -/ omega)

theorem abs_P_le_of_ne {e f : Edge} (h : e ≠ f) : |P e f| ≤ 1 / (π * sep e f ^ 2) := by
  have := one_half_pos.trans_le (half_le_sep_sq h)
  --> this : 0 < sep e f ^ 2
  refine (P_est h).1.trans ?_
  --> ⊢ 1 / (π * (|(ctr f - ctr e).re| + |(ctr f - ctr e).im|) ^ 2) ≤ 1 / (π * sep e f ^ 2)
  gcongr
  --> ⊢ 0 ≤ sep e f
  exacts [sep_nonneg _ _, Complex.norm_le_abs_re_add_abs_im _]

theorem abs_P_le_sharp {e f : Edge} (h : e ≠ f) :
    |P e f| ≤ 1 / (2 * π * sep e f ^ 2) + 17 / (4 * π * sep e f ^ 4) :=
  (norm_le_insert' (P e f) _).trans (add_le_add (abs_cont_le _ _ _) (P_est h).2)

theorem abs_P_le (e f : Edge) : |P e f| ≤ 2 / (1 + sep e f) ^ 2 := by
  obtain rfl | h := eq_or_ne e f
  --> ⊢ |P e e| ≤ 2 / (1 + sep e e) ^ 2
  · norm_num [abs_of_pos]
  --> h : e ≠ f
  have h1 := half_le_sep_sq h
  --> h1 : 1 / 2 ≤ sep e f ^ 2
  refine (abs_P_le_of_ne h).trans ?_
  --> ⊢ 1 / (π * sep e f ^ 2) ≤ 2 / (1 + sep e f) ^ 2
  rw [div_le_div_iff₀ (by positivity) (pow_pos (one_add_sep_pos e f) 2)]
  --> ⊢ 1 * (1 + sep e f) ^ 2 ≤ 2 * (π * sep e f ^ 2)
  linarith [mul_le_mul_of_nonneg_right pi_gt_three.le (sq_nonneg (sep e f)),
    sq_nonneg (sep e f - 1 / 2)]

theorem abs_dip_le (e f : Edge) : |dip e f.2| ≤ 4 / (1 + sep e f) := by
  have h1 : |dip e f.2| ≤ 2 / (1 + (|(toC (f.2 - e.2)).re| + |(toC (f.2 - e.2)).im|)) := by
    have (x y : ℤ) : |pot x y - pot (x - 1) y| ≤ 2 / (1 + (|(x : ℝ)| + |(y : ℝ)|)) := by
      simpa only [show -x + 1 = -(x - 1) by ring, pot_neg_left, Int.cast_neg, abs_neg,
        abs_sub_comm] using abs_pot_sub_le (-x) y
    unfold dip
    --> ⊢ |potAt (f.2 - e.2) - potAt (f.2 - e.2 - unit e.1)| ≤ …
    generalize f.2 - e.2 = v
    --> v : ℤ × ℤ  ⊢ |potAt v - potAt (v - unit e.1)| ≤ 2 / (1 + (|(toC v).re| + |(toC v).im|))
    induction e using edge_cases
    --> x✝ y✝ : ℤ  ⊢ |potAt v - potAt (v - unit (0, x✝, y✝).1)| ≤ 2 / (1 + (|(toC v).re| + |(toC v).im|))
    · simpa [potAt] using this v.1 v.2
    --> x✝ y✝ : ℤ  ⊢ |potAt v - potAt (v - unit (1, x✝, y✝).1)| ≤ 2 / (1 + (|(toC v).re| + |(toC v).im|))
    · simpa [potAt, pot_comm, add_comm] using this v.2 v.1
  have h2 : sep e f ≤ ‖toC (f.2 - e.2)‖ + 1 / 2 + 1 / 2 := by
    rw [sep, show ctr f - ctr e = toC (f.2 - e.2) + toC (unit f.1) / 2 - toC (unit e.1) / 2 by
      rw [ctr, ctr, toC_sub]; /-> ⊢ toC f.2 + toC (unit f.1) / 2 - (toC e.2 + toC (unit e.1) / 2) = toC f.2 - toC e.2 + toC (unit f.1) / 2 - toC (unit e.1) / 2 -/ ring]
    --> ⊢ ‖toC (f.2 - e.2) + toC (unit f.1) / 2 - toC (unit e.1) / 2‖ ≤ ‖toC (f.2 - e.2)‖ + 1 / 2 + 1 / 2
    exact norm_sub_le_of_le (norm_add_le_of_le le_rfl (by simp)) (by simp)
  refine h1.trans ((div_le_div_iff₀ (by positivity) (one_add_sep_pos e f)).2 ?_)
  --> ⊢ 2 * (1 + sep e f) ≤ 4 * (1 + (|(toC (f.2 - e.2)).re| + |(toC (f.2 - e.2)).im|))
  linarith [Complex.norm_le_abs_re_add_abs_im (toC (f.2 - e.2)), norm_nonneg (toC (f.2 - e.2))]

/-! ### Summability -/

theorem summable_site {s : ℝ} (hs : 2 < s) (c : ℂ) :
    Summable fun v : Site => 1 / (1 + ‖toC v + c‖) ^ s := by
  have h (a : ℝ) : Summable fun n : ℤ => 1 / (1 + |n + a|) ^ (s / 2) := by
    refine ((summable_one_div_int_add_rpow a (s / 2)).2 (by linarith)).of_norm_bounded_eventually ?_
    --> ⊢ ∀ᶠ (i : ℤ) in Filter.cofinite, ‖1 / (1 + |↑i + a|) ^ (s / 2)‖ ≤ 1 / |↑i + a| ^ (s / 2)
    filter_upwards [Filter.eventually_cofinite_ne ⌊-a⌋] with n hn
    --> n : ℤ;  hn : n ≠ ⌊-a⌋  ⊢ ‖1 / (1 + |↑n + a|) ^ (s / 2)‖ ≤ 1 / |↑n + a| ^ (s / 2)
    have : n + a ≠ 0 := fun h => hn (by rw [← eq_neg_of_add_eq_zero_left h, Int.floor_intCast])
    rw [norm_of_nonneg (by positivity)]
    --> ⊢ 1 / (1 + |↑n + a|) ^ (s / 2) ≤ 1 / |↑n + a| ^ (s / 2)
    gcongr
    --> ⊢ |↑n + a| ≤ 1 + |↑n + a|
    linarith
  refine ((h c.re).mul_of_nonneg (h c.im) (fun _ => by positivity)
    fun _ => by positivity).of_nonneg_of_le (fun _ => by positivity) fun v => ?_
  --> v : Site
  --> ⊢ 1 / (1 + ‖toC v + c‖) ^ s ≤ 1 / (1 + |↑v.1 + c.re|) ^ (s / 2) * (1 / (1 + |↑v.2 + c.im|) ^ (s / 2))
  conv_lhs => rw [← add_halves s, rpow_add (by positivity), ← one_div_mul_one_div]
  --> ⊢ 1 / (1 + ‖toC v + c‖) ^ (s / 2) * (1 / (1 + ‖toC v + c‖) ^ (s / 2)) ≤ …
  gcongr
  --> ⊢ |↑v.1 + c.re| ≤ ‖toC v + c‖
  exacts [Complex.abs_re_le_norm (toC v + c), Complex.abs_im_le_norm (toC v + c)]

theorem summable_sep {s : ℝ} (hs : 2 < s) (e : Edge) :
    Summable fun f => 1 / (1 + sep e f) ^ s := by
  refine (summable_prod_of_nonneg fun f => by unfold sep; positivity).2 ⟨fun d => ?_, .of_finite⟩
  --> d : Fin 2  ⊢ Summable fun y => 1 / (1 + sep e (d, y)) ^ s
  simpa only [← add_sub_assoc] using! summable_site hs (toC (unit d) / 2 - ctr e)

theorem summable_sep_pow {n : ℕ} (hn : 2 < n) (e : Edge) (C : ℝ) :
    Summable fun f => C / (1 + sep e f) ^ n := by
  simpa only [rpow_natCast, mul_one_div] using (summable_sep (s := n) (mod_cast hn) e).mul_left C

theorem exists_hasSum_sep {s : ℝ} (hs : 2 < s) :
    ∃ C, ∀ e, HasSum (fun f => 1 / (1 + sep e f) ^ s) C := by
  refine (summable_sep hs 0).imp fun C h e => ?_
  --> C : ℝ;  h : HasSum (fun f => 1 / (1 + sep 0 f) ^ s) C;  e : Edge
  obtain ⟨σ, rfl, hσ⟩ := exists_symmetry 0 e
  --> σ : Edge ≃ Edge;  hσ : ∀ (a b : Edge), P (σ a) (σ b) = P a b ∧ sep (σ a) (σ b) = sep a b
  --> ⊢ HasSum (fun f => 1 / (1 + sep (σ 0) f) ^ s) C
  simpa only [← σ.hasSum_iff (f := fun f => 1 / (1 + sep (σ 0) f) ^ s), Function.comp_def, hσ]

/-! ### `P` is a projector -/

/-- Summation by parts against any field that decays like `P`. -/
theorem hasSum_P_mul_of_dvg {J : Edge → ℝ} {f : Edge} {C : ℝ}
    (hJ : ∀ g, |J g| ≤ C / (1 + sep f g) ^ 2) (e : Edge) {a : ℝ}
    (ha : HasSum (fun v => dip e v * dvg J v) a) : HasSum (fun g => P e g * J g) (-a) := by
  have h1 (e : Edge) : Summable fun g : Edge => dip e g.2 * J g := by
    refine (summable_sep_pow (n := 3) (by norm_num) f (4 * (1 + sep f e) * C)).of_norm_bounded
      fun g => ?_
    --> g : Edge  ⊢ ‖dip e g.2 * J g‖ ≤ 4 * (1 + sep f e) * C / (1 + sep f g) ^ 3
    rw [pow_succ', mul_div_mul_comm]
    --> ⊢ ‖dip e g.2 * J g‖ ≤ 4 * (1 + sep f e) / (1 + sep f g) * (C / (1 + sep f g) ^ 2)
    refine norm_mul_le_of_le ((abs_dip_le e g).trans ?_) (hJ g)
    --> ⊢ 4 / (1 + sep e g) ≤ 4 * (1 + sep f e) / (1 + sep f g)
    rw [div_le_div_iff₀ (one_add_sep_pos _ _) (one_add_sep_pos _ _)]
    --> ⊢ 4 * (1 + sep f g) ≤ 4 * (1 + sep f e) * (1 + sep e g)
    linarith [sep_triangle f e g, mul_nonneg (sep_nonneg f e) (sep_nonneg e g)]
  have h2 (d : Fin 2) : ∃ b, HasSum (fun v => P e (d, v) * J (d, v)) b ∧
      HasSum (fun v => dip e v * (J (d, v) - J (d, v - unit d))) (-b) := by
    obtain ⟨p, hp⟩ := (h1 e).prod_factor d
    --> p : ℝ;  hp : HasSum (fun c => dip e (d, c).2 * J (d, c)) p
    obtain ⟨q, hq⟩ : Summable fun v => dip e (v + unit d) * J (d, v) := by
      simpa only [dip, sub_sub_eq_add_sub] using (h1 (e.1, e.2 - unit d)).prod_factor d
    refine ⟨q - p, by simpa only [← sub_mul] using! hq.sub hp, ?_⟩
    --> ⊢ HasSum (fun v => dip e v * (J (d, v) - J (d, v - unit d))) (-(q - p))
    simpa [mul_sub] using hp.sub ((Equiv.subRight (unit d)).hasSum_iff.2 hq)
  choose b hb hb' using h2
  --> b : Fin 2 → ℝ;  hb : ∀ (d : Fin 2), HasSum (fun v => P e (d, v) * J (d, v)) (b d)
  --> hb' : ∀ (d : Fin 2), HasSum (fun v => dip e v * (J (d, v) - J (d, v - unit d))) (-b d)
  have hs : Summable fun g => P e g * J g := .of_abs <|
    (summable_prod_of_nonneg fun _ => abs_nonneg _).2 ⟨fun d => (hb d).summable.abs, .of_finite⟩
  rw [hs.hasSum_iff, (hs.hasSum.prod_fiberwise hb).unique (hasSum_fintype _), Fin.sum_univ_two,
    ha.unique (by simpa only [← mul_add] using! (hb' 0).add (hb' 1))]
  --> ⊢ b 0 + b 1 = -(-b 0 + -b 1)
  ring

/-- `P² = P`. -/
theorem hasSum_P_mul_P (e f : Edge) : HasSum (fun g => P e g * P g f) (P e f) := by
  simp only [P_symm _ f]
  --> ⊢ HasSum (fun g => P e g * P f g) (P f e)
  rw [P_symm f e, P, grad, ← neg_sub]
  --> ⊢ HasSum (fun g => P e g * P f g) (-(dip e f.2 - dip e (f.2 + unit f.1)))
  refine hasSum_P_mul_of_dvg (abs_P_le f) e ?_
  --> ⊢ HasSum (fun v => dip e v * dvg (P f) v) (dip e f.2 - dip e (f.2 + unit f.1))
  simp +contextual only [dvg_P, mul_sub, mul_ite, mul_one, mul_zero]
  --> ⊢ HasSum (fun v => (if v = f.2 then dip e f.2 else 0) - if v = f.2 + unit f.1 then dip e (f.2 + unit f.1) else 0) …
  exact (hasSum_ite_eq _ _).sub (hasSum_ite_eq _ _)

theorem hasSum_P_sq (e : Edge) : HasSum (fun f => P e f ^ 2) (1 / 2) := by
  simpa only [P_self, P_symm _ e, sq] using hasSum_P_mul_P e e

section Form

variable {ι : Type*} (s : Finset ι) (p : ι → Edge) (v : ι → ℝ)

theorem hasSum_P_apply_sq :
    HasSum (fun g => (∑ i ∈ s, v i * P (p i) g) ^ 2) (∑ i ∈ s, ∑ j ∈ s, v i * v j * P (p i) (p j)) := by
  simp only [sq, Finset.sum_mul_sum]
  --> ⊢ HasSum (fun g => ∑ i ∈ s, ∑ j ∈ s, v i * P (p i) g * (v j * P (p j) g)) …
  refine hasSum_sum fun i _ => hasSum_sum fun j _ => ?_
  --> i : ι;  x✝¹ : i ∈ s;  j : ι;  x✝ : j ∈ s
  --> ⊢ HasSum (fun g => v i * P (p i) g * (v j * P (p j) g)) (v i * v j * P (p i) (p j))
  simpa only [P_symm (p j), mul_mul_mul_comm] using (hasSum_P_mul_P (p i) (p j)).mul_left (v i * v j)

/-- `0 ≤ P`. -/
theorem P_form_nonneg : 0 ≤ ∑ i ∈ s, ∑ j ∈ s, v i * v j * P (p i) (p j) :=
  (hasSum_P_apply_sq s p v).nonneg fun _ => sq_nonneg _

/-- `P ≤ 1`. -/
theorem P_form_le (hp : Set.InjOn p s) :
    ∑ i ∈ s, ∑ j ∈ s, v i * v j * P (p i) (p j) ≤ ∑ i ∈ s, v i ^ 2 := by
  have h1 := sum_le_hasSum (s.image p) (fun _ _ => sq_nonneg _) (hasSum_P_apply_sq s p v)
  --> h1 : ∑ i ∈ Finset.image p s, (∑ i_1 ∈ s, v i_1 * P (p i_1) i) ^ 2 ≤ ∑ i ∈ s, ∑ j ∈ s, v i * v j * P (p i) (p j)
  have h2 : ∑ i ∈ s, ∑ j ∈ s, v i * v j * P (p i) (p j) =
      ∑ j ∈ s, v j * ∑ i ∈ s, v i * P (p i) (p j) := by
    rw [Finset.sum_comm]
    --> ⊢ ∑ y ∈ s, ∑ x ∈ s, v x * v y * P (p x) (p y) = ∑ j ∈ s, v j * ∑ i ∈ s, v i * P (p i) (p j)
    simp only [Finset.mul_sum, mul_assoc, mul_left_comm]
  have h3 := s.sum_le_sum fun j _ => two_mul_le_add_sq (v j) (∑ i ∈ s, v i * P (p i) (p j))
  --> h3 : ∑ i ∈ s, 2 * v i * ∑ i_1 ∈ s, v i_1 * P (p i_1) (p i) ≤ ∑ i ∈ s, (v i ^ 2 + (∑ i_1 ∈ s, v i_1 * P (p i_1) (p i)) ^ 2)
  rw [Finset.sum_image hp] at h1
  --> h1 : ∑ x ∈ s, (∑ i ∈ s, v i * P (p i) (p x)) ^ 2 ≤ ∑ i ∈ s, ∑ j ∈ s, v i * v j * P (p i) (p j)
  simp only [mul_assoc, ← Finset.mul_sum, Finset.sum_add_distrib] at h3
  --> h3 : 2 * ∑ i ∈ s, v i * ∑ i_1 ∈ s, v i_1 * P (p i_1) (p i) ≤ ∑ x ∈ s, v x ^ 2 + ∑ x ∈ s, (∑ i ∈ s, v i * P (p i) (p x)) ^ 2
  linarith

end Form

end

end Green
end

section -- H.Kernel
/-! The symmetries of the kernel. -/

namespace H

open Complex
open Green hiding Site

theorem par_cases (a : Site) : par a = 0 ∨ par a = 1 := by have := par_lt a; /-> this : par a < 2 -/ omega

@[simp] theorem par_swap (a : Site) : par a.swap = par a := by simp [par, add_comm]

@[simp] theorem par_neg (a : Site) : par (-a) = par a := (par_rot (rot a)).trans (par_rot a)

theorem rot_sub (a b : Site) : rot (a - b) = rot a - rot b := Prod.ext (neg_sub' _ _) rfl

theorem turn_induction {P : ℕ → ℕ → (Site → Site) → Prop} (h0 : P 0 0 id) (h1 : P 0 1 Prod.swap)
    (h : ∀ m n f, P m n f → P (m + 1) n (rot ∘ f)) (σ : ℕ) : P (σ / 2) (σ % 2) (turn σ) := by
  unfold turn
  --> ⊢ P (σ / 2) (σ % 2) fun a => rot^[σ / 2] (Prod.swap^[σ % 2] a)
  induction σ / 2 with
  --> ⊢ P 0 (σ % 2) fun a => rot^[0] (Prod.swap^[σ % 2] a)
  | zero => obtain h | h := σ.mod_two_eq_zero_or_one <;> rw [h] <;> assumption
  --> n : ℕ;  ih : P n (σ % 2) fun a => rot^[n] (Prod.swap^[σ % 2] a)
  --> ⊢ P (n + 1) (σ % 2) fun a => rot^[n + 1] (Prod.swap^[σ % 2] a)
  | succ n ih => rw [Function.iterate_succ']; /-> ⊢ P (n + 1) (σ % 2) fun a => (rot ∘ rot^[n]) (Prod.swap^[σ % 2] a) -/ exact h _ _ _ ih

@[simp] theorem par_turn (σ : ℕ) (a : Site) : par (turn σ a) = par a :=
  turn_induction (P := fun _ _ f => par (f a) = par a) rfl (by simp) (by simp) σ

theorem turn_sub (σ : ℕ) (a b : Site) : turn σ (a - b) = turn σ a - turn σ b :=
  turn_induction (P := fun _ _ f => f (a - b) = f a - f b) rfl rfl (by simp +contextual [rot_sub]) σ

theorem turn_bijective (σ : ℕ) : (turn σ).Bijective :=
  turn_induction (P := fun _ _ f => f.Bijective) Function.bijective_id Prod.swap_bijective
    (fun _ _ _ => ((neg_bijective.prodMap Function.bijective_id).comp Prod.swap_bijective).comp) σ

theorem edge_bijective : edge.Bijective := by
  refine Function.bijective_iff_has_inverse.2 ⟨fun e => (e.2.1 + e.2.2, e.2.1 - e.2.2 - e.1), fun a => ?_,
    edge_cases (fun x y => ?_) fun x y => ?_⟩ <;> unfold edge par <;> split <;> simp [Prod.ext_iff] at * <;> omega

theorem K_formula (a b : Site) {x y : ℤ} (hx : x = ((b - a).1 + (b - a).2) / 2) (hy : y = ((b - a).1 - (b - a).2) / 2) :
    K a b = (-1) ^ (par a * par b) * if par (b - a) = 0 then pxx x y - pxx y x else 2 * pxy x y := by
  have h (h : par a = par b) : (if a = b then 1 else 0) = pxx x y + pxx y x :=
    (if_congr (by simp [par, Prod.ext_iff] at *; omega) rfl rfl).trans (pxx_add_swap x y).symm
  rw [Prod.fst_sub, Prod.snd_sub] at hx hy
  --> hx : x = (b.1 - a.1 + (b.2 - a.2)) / 2;  hy : y = (b.1 - a.1 - (b.2 - a.2)) / 2
  obtain ha | ha := par_cases a <;> obtain hb | hb := par_cases b <;> unfold K <;>
    first | rw [h (by omega)] | rw [if_neg (by rintro rfl; omega)]
  --> ha : par a = 0;  hb : par b = 0  ⊢ 2 * P (edge a) (edge b) - (pxx x y + pxx y x) = …
  all_goals simp [edge, par_sub, ha, hb, P_00, P_01, P_10, P_11]; unfold par at ha hb
  --> ha : ((a.1 + a.2) % 2).toNat = 0;  hb : ((b.1 + b.2) % 2).toNat = 0
  --> ⊢ 2 * pxx ((b.1 + b.2 + 1) / 2 - (a.1 + a.2 + 1) / 2) ((b.1 - b.2) / 2 - (a.1 - a.2) / 2) - (pxx x y + pxx y x) = pxx x y - pxx y x
  · rw [show pxx _ _ = pxx x y by congr 1 <;> omega]; /-> ⊢ 2 * pxx x y - (pxx x y + pxx y x) = pxx x y - pxx y x -/ ring
  --> ha : ((a.1 + a.2) % 2).toNat = 0;  hb : ((b.1 + b.2) % 2).toNat = 1
  --> ⊢ pxy ((b.1 + b.2 + 1) / 2 - (a.1 + a.2 + 1) / 2 - 1) ((b.1 - b.2) / 2 - (a.1 - a.2) / 2) = pxy x y
  · congr 1 <;> omega
  --> ha : ((a.1 + a.2) % 2).toNat = 1;  hb : ((b.1 + b.2) % 2).toNat = 0
  --> ⊢ pxy ((b.1 + b.2 + 1) / 2 - (a.1 + a.2 + 1) / 2) ((b.1 - b.2) / 2 - (a.1 - a.2) / 2 - 1) = pxy x y
  · congr 1 <;> omega
  --> ha : ((a.1 + a.2) % 2).toNat = 1;  hb : ((b.1 + b.2) % 2).toNat = 1
  --> ⊢ 2 * pxx ((b.1 - b.2) / 2 - (a.1 - a.2) / 2) ((b.1 + b.2 + 1) / 2 - (a.1 + a.2 + 1) / 2) - (pxx x y + pxx y x) = pxx y x - pxx x y
  · rw [show pxx _ _ = pxx y x by congr 1 <;> omega]; /-> ⊢ 2 * pxx y x - (pxx x y + pxx y x) = pxx y x - pxx x y -/ ring

theorem K_eq (a b : Site) : K a b = (-1) ^ (par a * par b) * K 0 (b - a) := by simp [K_formula _ _ rfl rfl]

@[simp] theorem K_self (a : Site) : K a a = 0 := by simp [K_formula _ _ rfl rfl]

theorem K_zero_rot_swap (d : Site) : K 0 (rot d) = -K 0 d ∧ K 0 d.swap = (-1) ^ par d * K 0 d := by
  rw [K_formula 0 d rfl rfl, K_formula 0 (rot d) (x := (d.1 - d.2) / 2) (y := -par d - (d.1 + d.2) / 2),
    K_formula 0 d.swap (x := (d.1 + d.2) / 2) (y := -par d - (d.1 - d.2) / 2)]
  · obtain h | h := par_cases d <;> simp [h, pxx_neg_left, pxx_neg_right, pxy_flip_right, pxy_comm ((d.1 - d.2) / 2) (_ / 2)]
  --> ⊢ (d.1 + d.2) / 2 = ((Prod.swap d - 0).1 + (Prod.swap d - 0).2) / 2
  all_goals simp only [rot, par, sub_zero, Prod.swap]; omega

theorem K_symm (a b : Site) : K a b = K b a := by
  rw [K_eq, K_eq b, mul_comm (par a), ← neg_sub a, ← neg_neg (K 0 (a - b)), ← (K_zero_rot_swap _).1, ← (K_zero_rot_swap _).1]; /-> ⊢ (-1) ^ (par b * par a) * K 0 (-(a - b)) = (-1) ^ (par b * par a) * K 0 (rot (rot (a - b))) -/ rfl

theorem K_add (a b o : Site) : K (a + o) (b + o) = (-1) ^ (par o * (1 + par a + par b)) * K a b := by
  rw [K_eq, K_eq a]
  --> ⊢ (-1) ^ (par (a + o) * par (b + o)) * K 0 (b + o - (a + o)) = … * ((-1) ^ (par a * par b) * K 0 (b - a))
  obtain ha | ha := par_cases a <;> obtain hb | hb := par_cases b <;> obtain h | h := par_cases o <;> norm_num [par_add, *]

theorem K_turn (σ : ℕ) (a b : Site) : K (turn σ a) (turn σ b) = (-1) ^ (σ / 2 + σ % 2 * (par a + par b)) * K a b := by
  refine turn_induction (P := fun m n f => K (f a) (f b) = (-1) ^ (m + n * (par a + par b)) * K a b) (by simp) ?_
    (fun m n f h => ?_) σ
  --> ⊢ K (Prod.swap a) (Prod.swap b) = (-1) ^ (0 + 1 * (par a + par b)) * K a b
  · rw [K_eq, K_eq a, ← Prod.swap_sub, (K_zero_rot_swap _).2, par_sub, ← neg_one_pow_eq_pow_mod_two, par_swap, par_swap]; /-> ⊢ (-1) ^ (par a * par b) * ((-1) ^ (par b + par a) * K 0 (b - a)) = (-1) ^ (0 + 1 * (par a + par b)) * ((-1) ^ (par a * par b) * K 0 (b - a)) -/ ring
  --> m n : ℕ;  f : Site → Site;  h : K (f a) (f b) = (-1) ^ (m + n * (par a + par b)) * K a b
  --> ⊢ K ((rot ∘ f) a) ((rot ∘ f) b) = (-1) ^ (m + 1 + n * (par a + par b)) * K a b
  · rw [K_eq] at h ⊢
    --> h : (-1) ^ (par (f a) * par (f b)) * K 0 (f b - f a) = (-1) ^ (m + n * (par a + par b)) * K a b
    --> ⊢ (-1) ^ (par ((rot ∘ f) a) * par ((rot ∘ f) b)) * K 0 ((rot ∘ f) b - (rot ∘ f) a) = …
    simp only [Function.comp_apply, ← rot_sub, K_zero_rot_swap, par_rot]
    --> ⊢ (-1) ^ (par (f a) * par (f b)) * -K 0 (f b - f a) = (-1) ^ (m + 1 + n * (par a + par b)) * K a b
    linear_combination -h

theorem kap_sub (a b : Site) : kap (b - a) = I ^ par a * I ^ par b * K a b := by
  rw [K_eq]
  --> ⊢ kap (b - a) = I ^ par a * I ^ par b * ↑((-1) ^ (par a * par b) * K 0 (b - a))
  obtain ha | ha := par_cases a <;> obtain hb | hb := par_cases b <;> simp [kap, par_sub, *]

theorem kap_rot (d : Site) : kap (rot d) = -kap d := by simp [kap, K_zero_rot_swap]

theorem kap_swap (d : Site) : kap d.swap = (-1) ^ par d * kap d := by simp [kap, K_zero_rot_swap, mul_left_comm]

end H
end

section -- Ker.Table
/-! The values of the kernel in Ker/Num.py. Exported: `kK_eq`. -/

namespace Ker

open Real Numerics H
open Green hiding Site

set_option maxHeartbeats 200000

noncomputable section

/-- The gradient of `pot` along row `y`, from the diagonal: alternately upwards and rightwards. -/
def zig (y k : ℕ) : ℝ :=
  (if k % 2 = 0 then pot (y + (k / 2 : ℕ)) (y + 1) else pot (y + (k / 2 : ℕ) + 1) y) -
    pot (y + (k / 2 : ℕ)) y

theorem zig_even (y j : ℕ) : zig y (2 * j) = pot (y + j) (y + 1) - pot (y + j) y ∧
    kLeft y (2 * j) = j + 2 * y ∧ kRight y (2 * j) = j ∧ 2 * j % 2 = 0 := by
  simp [zig, kLeft, kRight]

theorem zig_odd (y j : ℕ) : zig y (2 * j + 1) = pot (y + j + 1) y - pot (y + j) y ∧
    kLeft y (2 * j + 1) = j ∧ kRight y (2 * j + 1) = j + (2 * y + 1) ∧ (2 * j + 1) % 2 = 1 := by
  simp [zig, kLeft, kRight, Nat.mul_add_div]

theorem kRight_pos (y k : ℕ) : (0 : ℝ) < kRight y (k + 1) := by
  obtain ⟨j, rfl | rfl⟩ := k.even_or_odd' <;>
    simp only [show 2 * j + 1 + 1 = 2 * (j + 1) from rfl, zig_even, zig_odd y] <;> positivity

theorem zig_rec (y k : ℕ) : kRight y (k + 1) * zig y (k + 1 + 1) =
    kLeft y (k + 1) * zig y k - (2 * y + (k + 1) : ℕ) * zig y (k + 1) + ((k + 1) % 2 : ℕ) / π := by
  obtain ⟨j, rfl | rfl⟩ := k.even_or_odd' <;>
    simp only [show 2 * j + 1 + 1 = 2 * (j + 1) from rfl, zig_even y, zig_odd y] <;> push_cast
  --> j : ℕ
  --> ⊢ (↑j + (2 * ↑y + 1)) * (pot (↑y + (↑j + 1)) (↑y + 1) - pot (↑y + (↑j + 1)) ↑y) = ↑j * (pot (↑y + ↑j) (↑y + 1) - pot (↑y + ↑j) ↑y) - (2 * ↑y + (2 * ↑j + 1)) * (pot (↑y + ↑j + 1) ↑y - pot (↑y + ↑j) ↑y) + 1 / π
  · have := (@pot_face (y + j) y (by omega) (by omega)).1
    --> this : (↑(↑y + ↑j) + ↑↑y + 1) * (pot (↑y + ↑j + 1) (↑y + 1) - pot (↑y + ↑j) ↑y) + (↑(↑y + ↑j) - ↑↑y) * (pot (↑y + ↑j + 1) ↑y - pot (↑y + ↑j) (↑y + 1)) = 1 / π
    push_cast at this
    --> this : (↑y + ↑j + ↑y + 1) * … + (↑y + ↑j - ↑y) * … = 1 / π
    simp only [← add_assoc]
    --> ⊢ (↑j + 2 * ↑y + 1) * (pot (↑y + ↑j + 1) (↑y + 1) - pot (↑y + ↑j + 1) ↑y) = … - (2 * ↑y + 2 * ↑j + 1) * … + 1 / π
    linear_combination this
  --> j : ℕ
  --> ⊢ (↑j + 1) * (pot (↑y + (↑j + 1) + 1) ↑y - pot (↑y + (↑j + 1)) ↑y) = (↑j + 1 + 2 * ↑y) * (pot (↑y + ↑j + 1) ↑y - pot (↑y + ↑j) ↑y) - (2 * ↑y + 2 * (↑j + 1)) * (pot (↑y + (↑j + 1)) (↑y + 1) - pot (↑y + (↑j + 1)) ↑y) + 0 / π
  · have := (@pot_vertex (y + j + 1) y (by omega) (by omega) (by omega)).2.2
    --> this : ↑↑y * (pot (↑y + ↑j + 1 + 1) ↑y - pot (↑y + ↑j + 1 - 1) ↑y) = ↑(↑y + ↑j + 1) * (pot (↑y + ↑j + 1) (↑y + 1) - pot (↑y + ↑j + 1) (↑y - 1))
    have h := pot_laplacian (y + j + 1) y
    --> h : pot (↑y + ↑j + 1 + 1) ↑y + pot (↑y + ↑j + 1 - 1) ↑y + pot (↑y + ↑j + 1) (↑y + 1) + pot (↑y + ↑j + 1) (↑y - 1) - 4 * pot (↑y + ↑j + 1) ↑y = if ↑y + ↑j + 1 = 0 ∧ ↑y = 0 then 1 else 0
    rw [if_neg (by omega)] at h
    --> h : pot (↑y + ↑j + 1 + 1) ↑y + pot (↑y + ↑j + 1 - 1) ↑y + pot (↑y + ↑j + 1) (↑y + 1) + pot (↑y + ↑j + 1) (↑y - 1) - 4 * pot (↑y + ↑j + 1) ↑y = 0
    push_cast [add_sub_cancel_right] at this h
    --> this : ↑y * (pot (↑y + ↑j + 1 + 1) ↑y - pot (↑y + ↑j) ↑y) = (↑y + ↑j + 1) * …
    --> h : pot (↑y + ↑j + 1 + 1) ↑y + pot (↑y + ↑j) ↑y + pot (↑y + ↑j + 1) (↑y + 1) + pot (↑y + ↑j + 1) (↑y - 1) - 4 * pot (↑y + ↑j + 1) ↑y = 0
    simp only [← add_assoc]
    --> ⊢ (↑j + 1) * (pot (↑y + ↑j + 1 + 1) ↑y - pot (↑y + ↑j + 1) ↑y) = … - (2 * ↑y + 2 * (↑j + 1)) * (pot (↑y + ↑j + 1) (↑y + 1) - pot (↑y + ↑j + 1) ↑y) + 0 / π
    linear_combination (y + j + 1) * h - this

theorem abs_zig_le (y k : ℕ) : |zig y k| ≤ 2 := by
  have h (x y : ℤ) := (abs_pot_sub_le x y).trans
    (div_le_self zero_le_two (le_add_of_nonneg_right (by positivity)))
  --> h : ∀ (x y : ℤ), |pot (x + 1) y - pot x y| ≤ 2
  unfold zig
  --> ⊢ |(if k % 2 = 0 then pot (↑y + ↑(k / 2)) (↑y + 1) else pot (↑y + ↑(k / 2) + 1) ↑y) - pot (↑y + ↑(k / 2)) ↑y| ≤ 2
  split_ifs
  --> h✝ : k % 2 = 0  ⊢ |pot (↑y + ↑(k / 2)) (↑y + 1) - pot (↑y + ↑(k / 2)) ↑y| ≤ 2
  exacts [by simpa only [pot_comm] using h y (y + (k / 2 : ℕ)), h _ _]

theorem zig_one (y : ℕ) : zig y 1 = zig y 0 := by simp [zig, pot_comm]

theorem zig_two (y : ℕ) : zig y 2 = zig (y + 1) 0 := by
  have h := pot_laplacian (y + 1) (y + 1)
  --> h : pot (↑y + 1 + 1) (↑y + 1) + pot (↑y + 1 - 1) (↑y + 1) + pot (↑y + 1) (↑y + 1 + 1) + pot (↑y + 1) (↑y + 1 - 1) - 4 * pot (↑y + 1) (↑y + 1) = if ↑y + 1 = 0 ∧ ↑y + 1 = 0 then 1 else 0
  rw [if_neg (by omega), add_sub_cancel_right, pot_comm y, pot_comm (y + 1 + 1)] at h
  --> h : pot (↑y + 1) (↑y + 1 + 1) + pot (↑y + 1) ↑y + pot (↑y + 1) (↑y + 1 + 1) + pot (↑y + 1) ↑y - 4 * pot (↑y + 1) (↑y + 1) = 0
  simp [zig]
  --> ⊢ pot (↑y + 1) (↑y + 1) - pot (↑y + 1) ↑y = pot (↑y + 1) (↑y + 1 + 1) - pot (↑y + 1) (↑y + 1)
  linarith

theorem diag_spec (y : ℕ) : kDiag y = zig y 0 := by
  induction y with
  --> ⊢ kDiag 0 = zig 0 0
  | zero => simp [kDiag.eq_def 0, zig, pot_comm 0 1, pot_one_zero, pot_zero]
  | succ y ih =>
    --> ih : kDiag y = zig y 0  ⊢ kDiag (y + 1) = zig (y + 1) 0
    have h := zig_rec y 0
    --> h : ↑(kRight y (0 + 1)) * zig y (0 + 1 + 1) = ↑(kLeft y (0 + 1)) * zig y 0 - ↑(2 * y + (0 + 1)) * zig y (0 + 1) + ↑((0 + 1) % 2) / π
    simp [kLeft, kRight, zig_one, zig_two] at h
    --> h : (2 * ↑y + 1) * zig (y + 1) 0 = -((2 * ↑y + 1) * zig y 0) + π⁻¹
    rw [kDiag.eq_def, if_neg y.succ_ne_zero, Nat.add_sub_cancel, ih, sub_eq_iff_eq_add,
      show 2 * (y + 1) - 1 = 2 * y + 1 from rfl, div_eq_iff (by positivity)]
    --> ⊢ 1 / π = (zig (y + 1) 0 + zig y 0) * ↑(2 * y + 1)
    push_cast
    --> ⊢ 1 / π = (zig (y + 1) 0 + zig y 0) * (2 * ↑y + 1)
    linear_combination -h

theorem rough_spec (y k : ℕ) : kRough y k = zig y k := by
  induction k using Nat.twoStepInduction with
  --> ⊢ kRough y 0 = zig y 0
  | zero => rw [kRough.eq_def, if_pos two_pos, diag_spec]
  --> ⊢ kRough y 1 = zig y 1
  | one => rw [kRough.eq_def, if_pos one_lt_two, diag_spec, zig_one]
  | more k h0 h1 =>
    --> h0 : kRough y k = zig y k;  h1 : kRough y (k + 1) = zig y (k + 1)  ⊢ kRough y (k + 2) = zig y (k + 2)
    have h := abs_le.1 (abs_zig_le y (k + 2))
    --> h : -2 ≤ zig y (k + 2) ∧ zig y (k + 2) ≤ 2
    rw [kRough.eq_def, if_neg (by omega), Nat.add_sub_cancel, Nat.add_succ_sub_one, h0, h1, ← zig_rec,
      mul_div_cancel_left₀ _ (kRight_pos y k).ne', max_eq_right h.1, min_eq_right h.2]

theorem sweep_spec (y k : ℕ) : 0 ≤ kMul y k ∧ zig y k = kAdd y k - kMul y k * zig y (k + 1) := by
  induction k with
  --> ⊢ 0 ≤ kMul y 0 ∧ zig y 0 = kAdd y 0 - kMul y 0 * zig y (0 + 1)
  | zero => simp [kMul.eq_def y 0, kAdd.eq_def y 0, diag_spec]
  | succ k ih =>
    --> ih : 0 ≤ kMul y k ∧ zig y k = kAdd y k - kMul y k * zig y (k + 1)
    --> ⊢ 0 ≤ kMul y (k + 1) ∧ zig y (k + 1) = kAdd y (k + 1) - kMul y (k + 1) * zig y (k + 1 + 1)
    obtain ⟨h0, h1⟩ := ih
    --> h0 : 0 ≤ kMul y k;  h1 : zig y k = kAdd y k - kMul y k * zig y (k + 1)
    have := kRight_pos y k
    --> this : 0 < ↑(kRight y (k + 1))
    rw [kAdd.eq_def, kMul.eq_def, if_neg k.succ_ne_zero, if_neg k.succ_ne_zero, Nat.add_sub_cancel]
    --> ⊢ 0 ≤ ↑(kRight y (k + 1)) / (↑(2 * y + (k + 1)) + ↑(kLeft y (k + 1)) * kMul y k) ∧ zig y (k + 1) = (↑(kLeft y (k + 1)) * kAdd y k + ↑((k + 1) % 2) / π) * (↑(kRight y (k + 1)) / (↑(2 * y + (k + 1)) + ↑(kLeft y (k + 1)) * kMul y k)) / ↑(kRight y (k + 1)) - ↑(kRight y (k + 1)) / (↑(2 * y + (k + 1)) + ↑(kLeft y (k + 1)) * kMul y k) * zig y (k + 1 + 1)
    refine ⟨by positivity, ?_⟩
    --> ⊢ zig y (k + 1) = (↑(kLeft y (k + 1)) * kAdd y k + ↑((k + 1) % 2) / π) * (↑(kRight y (k + 1)) / (↑(2 * y + (k + 1)) + ↑(kLeft y (k + 1)) * kMul y k)) / ↑(kRight y (k + 1)) - ↑(kRight y (k + 1)) / (↑(2 * y + (k + 1)) + ↑(kLeft y (k + 1)) * kMul y k) * zig y (k + 1 + 1)
    field_simp
    --> ⊢ zig y (k + 1) * π * … = ↑(kLeft y (k + 1)) * kAdd y k * π + ↑((k + 1) % 2) - π * ↑(kRight y (k + 1)) * zig y (k + 1 + 1)
    linear_combination (norm := skip) π * (zig_rec y k + kLeft y (k + 1) * h1)
    --> ⊢ … + π * (↑(kLeft y (k + 1)) * zig y k - ↑(2 * y + (k + 1)) * zig y (k + 1) + ↑((k + 1) % 2) / π + ↑(kLeft y (k + 1)) * (kAdd y k - kMul y k * zig y (k + 1))) - (… + π * (↑(kRight y (k + 1)) * zig y (k + 1 + 1) + ↑(kLeft y (k + 1)) * zig y k)) = 0
    field_simp
    --> ⊢ … + (π * (↑(kLeft y (k + 1)) * zig y k - zig y (k + 1) * ↑(2 * y + (k + 1))) + ↑((k + 1) % 2) + π * ↑(kLeft y (k + 1)) * (kAdd y k - zig y (k + 1) * kMul y k)) - (π * ↑(kLeft y (k + 1)) * kAdd y k + ↑((k + 1) % 2) - … + …) = 0
    ring

theorem back_spec (y : ℕ) {k : ℕ} (h : k ≤ kJ) : kBack y (kJ - k) = zig y k := by
  induction h using Nat.decreasingInduction with
  --> ⊢ kBack y (kJ - kJ) = zig y kJ
  | self => rw [kBack.eq_def, if_pos kJ.sub_self, rough_spec]
  | of_succ k h ih =>
    --> h : k < kJ;  ih : kBack y (kJ - (k + 1)) = zig y (k + 1)
    rw [kBack.eq_def, if_neg (by omega), Nat.sub_sub_self h.le, Nat.sub_sub, ih, (sweep_spec y k).2]

theorem K_oct (y b : ℕ) : K 0 ((2 * y + b : ℕ), b) = pxx (y + b) y - pxx y (y + b) ∧
    K 0 ((2 * y + 1 + b : ℕ), b) = 2 * pxy (y + b) y := by
  constructor <;> rw [K_formula _ _ (x := y + b) (y := y) (by simp; omega) (by simp; try omega)] <;>
    [rw [if_pos]; rw [if_neg]] <;> simp [par] <;> omega

theorem kExact_eq {a b : ℕ} (h : b ≤ a) (hb : b ≤ kR + 64) : kExact a b = -K 0 (a, b) := by
  obtain ⟨y, rfl⟩ := Nat.exists_eq_add_of_le' h
  --> y : ℕ;  h : b ≤ y + b  ⊢ kExact (y + b) b = -K 0 (↑(y + b), ↑b)
  simp (disch := unfold kJ; omega) only [kExact, back_spec]
  --> ⊢ 2 * (zig ((y + b - b) / 2) (2 * b + (y + b - b) % 2 - 1) - zig ((y + b - b) / 2) (2 * b + (y + b - b) % 2 + 1)) = -K 0 (↑(y + b), ↑b)
  obtain ⟨y, rfl | rfl⟩ := y.even_or_odd' <;> simp only [K_oct, Nat.add_sub_cancel]
  --> h : b ≤ 2 * y + b
  --> ⊢ 2 * (zig (2 * y / 2) (2 * b + 2 * y % 2 - 1) - zig (2 * y / 2) (2 * b + 2 * y % 2 + 1)) = -(pxx (↑y + ↑b) ↑y - pxx (↑y) (↑y + ↑b))
  · obtain _ | b := b
    --> hb : 0 ≤ kR + 64;  h : 0 ≤ 2 * y + 0
    --> ⊢ 2 * (zig (2 * y / 2) (2 * 0 + 2 * y % 2 - 1) - zig (2 * y / 2) (2 * 0 + 2 * y % 2 + 1)) = -(pxx (↑y + ↑0) ↑y - pxx (↑y) (↑y + ↑0))
    · simp [zig_one]
    --> hb : b + 1 ≤ kR + 64;  h : b + 1 ≤ 2 * y + (b + 1)
    --> ⊢ 2 * (zig (2 * y / 2) (2 * (b + 1) + 2 * y % 2 - 1) - zig (2 * y / 2) (2 * (b + 1) + 2 * y % 2 + 1)) = -(pxx (↑y + ↑(b + 1)) ↑y - pxx (↑y) (↑y + ↑(b + 1)))
    have := pxx_add_swap (y + (b + 1)) y
    --> this : pxx (↑y + (↑b + 1)) ↑y + pxx (↑y) (↑y + (↑b + 1)) = if ↑y + (↑b + 1) = 0 ∧ ↑y = 0 then 1 else 0
    rw [if_neg (by omega)] at this
    --> this : pxx (↑y + (↑b + 1)) ↑y + pxx (↑y) (↑y + (↑b + 1)) = 0
    simp [show 2 * (b + 1) - 1 = 2 * b + 1 from rfl, zig_odd, ← add_assoc] at this ⊢
    --> this : pxx (↑y + ↑b + 1) ↑y + pxx (↑y) (↑y + ↑b + 1) = 0
    --> ⊢ 2 * (pot (↑y + ↑b + 1) ↑y - pot (↑y + ↑b) ↑y - (pot (↑y + ↑b + 1 + 1) ↑y - pot (↑y + ↑b + 1) ↑y)) = pxx (↑y) (↑y + ↑b + 1) - pxx (↑y + ↑b + 1) ↑y
    linarith [add_sub_cancel_right (y + b : ℤ) 1 ▸ pxx.eq_1 (y + b + 1) y]
  --> h : b ≤ 2 * y + 1 + b
  --> ⊢ 2 * (zig ((2 * y + 1) / 2) (2 * b + (2 * y + 1) % 2 - 1) - zig ((2 * y + 1) / 2) (2 * b + (2 * y + 1) % 2 + 1)) = -(2 * pxy (↑y + ↑b) ↑y)
  · simp [Nat.mul_add_div, show 2 * b + 1 + 1 = 2 * (b + 1) from rfl, zig_even, pxy, ← add_assoc]
    --> ⊢ 2 * (pot (↑y + ↑b) (↑y + 1) - pot (↑y + ↑b) ↑y - (pot (↑y + ↑b + 1) (↑y + 1) - pot (↑y + ↑b + 1) ↑y)) = -(2 * (pot (↑y + ↑b + 1) (↑y + 1) + pot (↑y + ↑b) ↑y - pot (↑y + ↑b + 1) ↑y - pot (↑y + ↑b) (↑y + 1)))
    ring

theorem K_dsq {a b : ℕ} (h : b ≤ a) (ha : a ≠ 0) :
    -K 0 (a, b) = 2 / π * (Complex.I ^ ((a + b + 1) % 2) * dsq a b).re := by
  obtain ⟨y, rfl⟩ := Nat.exists_eq_add_of_le' h
  --> y : ℕ;  h : b ≤ y + b;  ha : y + b ≠ 0
  --> ⊢ -K 0 (↑(y + b), ↑b) = 2 / π * (Complex.I ^ ((y + b + b + 1) % 2) * dsq ↑(y + b) ↑b).re
  obtain ⟨y, rfl | rfl⟩ := y.even_or_odd' <;> simp only [K_oct]
  --> h : b ≤ 2 * y + b;  ha : 2 * y + b ≠ 0
  --> ⊢ -(pxx (↑y + ↑b) ↑y - pxx (↑y) (↑y + ↑b)) = 2 / π * (Complex.I ^ ((2 * y + b + b + 1) % 2) * dsq ↑(2 * y + b) ↑b).re
  · obtain ⟨h1, h2, -⟩ := @pot_vertex (y + b) y (by omega) (by omega) (by omega)
    --> h1 : pxx (↑y + ↑b) ↑y = (dsq (↑(↑y + ↑b) + ↑↑y) (↑(↑y + ↑b) - ↑↑y)).im / π
    --> h2 : pxx (↑y) (↑y + ↑b) = -(dsq (↑(↑y + ↑b) + ↑↑y) (↑(↑y + ↑b) - ↑↑y)).im / π
    rw [h1, h2, show (2 * y + b + b + 1) % 2 = 1 by omega]; simp; /-> ⊢ -(dsq (↑y + ↑b + ↑y) ↑b).im / π - (dsq (↑y + ↑b + ↑y) ↑b).im / π = -(2 / π * (dsq (2 * ↑y + ↑b) ↑b).im) -/ ring_nf
  --> h : b ≤ 2 * y + 1 + b;  ha : 2 * y + 1 + b ≠ 0
  --> ⊢ -(2 * pxy (↑y + ↑b) ↑y) = 2 / π * (Complex.I ^ ((2 * y + 1 + b + b + 1) % 2) * dsq ↑(2 * y + 1 + b) ↑b).re
  · rw [(pot_face (by omega) (by omega)).2, show (2 * y + 1 + b + b + 1) % 2 = 0 by omega]; simp; /-> ⊢ -(2 * (-(dsq (↑y + ↑b + ↑y + 1) ↑b).re / π)) = 2 / π * (dsq (2 * ↑y + 1 + ↑b) ↑b).re -/ ring_nf

theorem abs_part_le (k : ℕ) (z : ℂ) : |2 / π * (Complex.I ^ k * z).re| ≤ 0.637 * ‖z‖ := by
  grw [abs_mul, Complex.abs_re_le_norm, abs_of_pos (by positivity), ← pi_gt_d2]
  --> ⊢ 2 / 3.14 * ‖Complex.I ^ k * z‖ ≤ 0.637 * ‖z‖
  exact mul_le_mul (by norm_num) (by simp) (norm_nonneg _) (by norm_num)

theorem kFar_near {a b : ℕ} (h : b ≤ a) (ha : 100 ≤ a) : 0 ≤ kFar a b ∧ |-K 0 (a, b) - kFar a b| ≤ 10 / a ^ 6 := by
  have h1 : (100 : ℝ) ≤ a := mod_cast ha
  constructor
  --> ⊢ 0 ≤ kFar a b
  · have : (0 : ℝ) ≤ a ^ 2 - b ^ 2 := by grw [h, sub_self]
    have : (0 : ℝ) ≤ 1 - 2 / (a ^ 2 + b ^ 2) := by grw [← sq_nonneg (b : ℝ), ← h1]; /-> ⊢ 0 ≤ 1 - 2 / (100 ^ 2 + 0) -/ norm_num
    unfold kFar; /-> ⊢ 0 ≤ have e := 2 / (↑a ^ 2 + ↑b ^ 2); have x := (↑a ^ 2 - ↑b ^ 2) * (1 + e); have y := 2 * ↑a * ↑b * (1 - e); (2 / π * if (a + b) % 2 = 0 then y else x) / (x ^ 2 + y ^ 2) -/ positivity
  --> ⊢ |-K 0 (↑a, ↑b) - kFar a b| ≤ 10 / ↑a ^ 6
  refine le_trans (le_of_eq (congrArg _ ?_)) (((abs_part_le ((a + b + 1) % 2) _).trans
    (mul_le_mul_of_nonneg_left (norm_dsq_sub_inv h1 b) (by norm_num))).trans (by rw [mul_div]; gcongr; /-> ⊢ 0.637 * 15.5 ≤ 10 -/ norm_num))
  --> ⊢ -K 0 (↑a, ↑b) - kFar a b = 2 / π * (Complex.I ^ ((a + b + 1) % 2) * (dsq ↑a ↑b - { re := (↑a ^ 2 - ↑b ^ 2) * (1 + 2 / (↑a ^ 2 + ↑b ^ 2)), im := 2 * ↑a * ↑b * (1 - 2 / (↑a ^ 2 + ↑b ^ 2)) }⁻¹)).re
  rw [K_dsq h (by omega), mul_sub (_ ^ _), Complex.sub_re, mul_sub (2 / π), sub_right_inj, ← Nat.mod_add_mod]
  --> ⊢ kFar a b = 2 / π * (Complex.I ^ (((a + b) % 2 + 1) % 2) * …).re
  obtain e | e := (a + b).mod_two_eq_zero_or_one <;> simp [kFar, e, Complex.normSq, sq, neg_div, mul_div]

/-- The sup norm. -/
def rad (d : Site) : ℕ := max d.1.natAbs d.2.natAbs

def low (d : Site) : ℕ := min d.1.natAbs d.2.natAbs

def ph (d : Site) : ℕ :=
  if par d = 0 then if min d.1 d.2 < 0 ∧ 0 ≤ max d.1 d.2 then 0 else 2 else if d.1.natAbs < d.2.natAbs then 1 else 3

/-- The displacement that the program writes as `x`, `y`. -/
def dec (x y : ℕ) : Site := (x - 16777216, y - 16777216)

theorem low_le (d : Site) : low d ≤ rad d := min_le_max

theorem ph_spec (d : Site) : ph d < 4 ∧ ph d % 2 = par d := by have := par_lt d; unfold ph; /-> this : par d < 2  ⊢ (if par d = 0 then if min d.1 d.2 < 0 ∧ 0 ≤ max d.1 d.2 then 0 else 2 else if d.1.natAbs < d.2.natAbs then 1 else 3) < 4 ∧ (if par d = 0 then if min d.1 d.2 < 0 ∧ 0 ≤ max d.1 d.2 then 0 else 2 else if d.1.natAbs < d.2.natAbs then 1 else 3) % 2 = par d -/ split_ifs <;> omega

theorem dec_spec (x y : ℕ) : max (kAbs x) (kAbs y) = rad (dec x y) ∧ min (kAbs x) (kAbs y) = low (dec x y) ∧ kPh x y = ph (dec x y) := by
  have (x : ℕ) : kAbs x = (x - 16777216 : ℤ).natAbs := by unfold kAbs; /-> ⊢ max (x - 16777216) (16777216 - x) = (↑x - 16777216).natAbs -/ omega
  rw [kPh, this, this]
  --> ⊢ max (↑x - 16777216).natAbs (↑y - 16777216).natAbs = rad (dec x y) ∧ min (↑x - 16777216).natAbs (↑y - 16777216).natAbs = low (dec x y) ∧ (if x % 2 = y % 2 then if min x y < 16777216 ∧ 16777216 ≤ max x y then 0 else 2 else if (↑x - 16777216).natAbs < (↑y - 16777216).natAbs then 1 else 3) = ph (dec x y)
  exact ⟨rfl, rfl, if_congr (by simp only [par, dec]; omega) (if_congr (by simp [dec]) rfl rfl) rfl⟩

theorem K_fold (d : Site) : K 0 d = (-1) ^ (ph d / 2) * -K 0 (rad d, low d) := by
  obtain ⟨x, y⟩ := d
  --> x y : ℤ  ⊢ K 0 (x, y) = (-1) ^ (ph (x, y) / 2) * -K 0 (↑(rad (x, y)), ↑(low (x, y)))
  have h (x y : ℤ) : K 0 (y.natAbs, x) = (if y < 0 then -1 else (-1) ^ par (x, y)) * K 0 (x, y) := by
    split
    --> h✝ : y < 0  ⊢ K 0 (↑y.natAbs, x) = -1 * K 0 (x, y)
    · rw [show (y.natAbs : ℤ) = -y by omega, neg_one_mul]; /-> ⊢ K 0 (-y, x) = -K 0 (x, y) -/ exact (K_zero_rot_swap (x, y)).1
    --> h✝ : ¬y < 0  ⊢ K 0 (↑y.natAbs, x) = (-1) ^ par (x, y) * K 0 (x, y)
    · rw [show (y.natAbs : ℤ) = y by omega]; /-> ⊢ K 0 (y, x) = (-1) ^ par (x, y) * K 0 (x, y) -/ exact (K_zero_rot_swap (x, y)).2
  have hp (x y : ℤ) : par (y.natAbs, x) = par (x, y) := by simp only [par]; /-> ⊢ ((↑y.natAbs + x) % 2).toNat = ((x + y) % 2).toNat -/ omega
  have e (a b : ℕ) : K 0 ((max a b : ℕ), (min a b : ℕ)) = (if a < b then (-1) ^ par (a, b) else 1) * K 0 (a, b) := by
    split_ifs with h
    --> h : a < b  ⊢ K 0 (↑(max a b), ↑(min a b)) = (-1) ^ par (↑a, ↑b) * K 0 (↑a, ↑b)
    exacts [by simpa [h.le] using (K_zero_rot_swap (a, b)).2, by simp [not_lt.1 h]]
  rw [rad, low, e, h, h, hp, hp]
  --> ⊢ K 0 (x, y) = (-1) ^ (ph (x, y) / 2) * -((if (x, y).1.natAbs < (x, y).2.natAbs then (-1) ^ par ((x, y).1, (x, y).2) else 1) * ((if (x, y).1 < 0 then -1 else (-1) ^ par ((x, y).1, (x, y).2)) * ((if (x, y).2 < 0 then -1 else (-1) ^ par ((x, y).1, (x, y).2)) * K 0 ((x, y).1, (x, y).2))))
  obtain h0 | h0 := par_cases (x, y) <;> by_cases h1 : x < 0 <;> by_cases h2 : y < 0 <;> by_cases h3 : x.natAbs < y.natAbs <;>
    simp [ph, h0, h1, h2, h3, le_of_not_gt, not_le_of_gt]

theorem kap_fold (d : Site) : kap d = Complex.I ^ ph d * (-K 0 (rad d, low d) : ℝ) := by
  rw [← (ph d).mod_add_div 2, kap, K_fold d, (ph_spec d).2]; /-> ⊢ Complex.I ^ par d * ↑((-1) ^ (ph d / 2) * -K 0 (↑(rad d), ↑(low d))) = Complex.I ^ (par d + 2 * (ph d / 2)) * ↑(-K 0 (↑(rad d), ↑(low d))) -/ simp [pow_add, pow_mul, mul_assoc]

theorem kK_eq' {x y u v : ℕ} (h : x < u + 32 ∧ u < x + 32 ∧ y < v + 32 ∧ v < y + 32) : kK x y u v = K (x, y) (u, v) := by
  have e : dec (u + 32 - x + 16777184) (v + 32 - y + 16777184) = ((u, v) : Site) - ((x, y) : Site) := by simp [dec]; /-> ⊢ ↑(u + 32 - x) + 16777184 - 16777216 = ↑u - ↑x ∧ ↑(v + 32 - y) + 16777184 - 16777216 = ↑v - ↑y -/ omega
  simp only [kK, kTab, dec_spec, e]
  --> ⊢ (-1) ^ ((if x % 2 = y % 2 ∨ u % 2 = v % 2 then 0 else 1) + ph ((↑u, ↑v) - (↑x, ↑y)) / 2) * kExact (rad ((↑u, ↑v) - (↑x, ↑y))) (low ((↑u, ↑v) - (↑x, ↑y))) = K (↑x, ↑y) (↑u, ↑v)
  rw [kExact_eq (low_le _) (by simp [low]; omega), pow_add, mul_assoc, ← K_fold, K_eq (x, y)]
  --> ⊢ ((-1) ^ if x % 2 = y % 2 ∨ u % 2 = v % 2 then 0 else 1) * K 0 ((↑u, ↑v) - (↑x, ↑y)) = (-1) ^ (par (↑x, ↑y) * par (↑u, ↑v)) * K 0 ((↑u, ↑v) - (↑x, ↑y))
  congr 2
  --> ⊢ (if x % 2 = y % 2 ∨ u % 2 = v % 2 then 0 else 1) = par (↑x, ↑y) * par (↑u, ↑v)
  obtain h | h := par_cases (x, y) <;> rw [h] <;> simp only [par] at * <;> split <;> omega

theorem kK_eq {x y u v : ℕ} (hx : x < 32) (hy : y < 32) (hu : u < 32) (hv : v < 32) : kK x y u v = K (x, y) (u, v) :=
  kK_eq' (by omega)

end

end Ker
end

section -- Ker.Path
/-! The path that the program follows, and how close its lines are to the kernel. -/

namespace Ker

open Real Numerics H Finset

set_option maxHeartbeats 200000

noncomputable section

def square (r i : ℕ) : Site := ((i % (2 * r + 1) : ℕ) - r, (i / (2 * r + 1) : ℕ) - r)

/-- Point `i` of the ball of cell `s`. -/
def pt (s i : ℕ) : Site := if s < kSq then square 32 (kOrd i) else square (kSize s) i

@[simps lev0 t1 t2 S start] def path : H.Path where
  ell d := kEll (rad d) (low d)
  ph := ph
  lev0 := kLev0
  t1 := kT1
  t2 := kT2
  S := kS + 1
  start := kStart
  ball s := (range (kCount s)).image (pt s)

variable {s t i r : ℕ} {d : Site}

/-! ### Lines -/

theorem kLine_eq (x y : ℕ) : kLine x y = 4 * path.ell (dec x y) + path.ph (dec x y) := by
  rw [show kLine x y = kSlow x y from ite_eq_right_iff.2 fun _ => by rw [kNear, Nat.sub_add_cancel, Nat.sub_add_cancel] <;> omega]
  --> ⊢ kSlow x y = 4 * path.ell (dec x y) + path.ph (dec x y)
  simp only [kSlow, dec_spec, path]

theorem ph_lt (d : Site) : path.ph d < 4 := (ph_spec d).1

theorem ph_mod (d : Site) : path.ph d % 2 = par d := (ph_spec d).2

theorem ell_wide (h : ¬rad d < kR ∧ ¬rad d < 640) : path.ell d = kWide (rad d) (low d) := by simp only [path, kEll, h, if_false]

theorem ell_eq (h : ¬rad d < kR → rad d < 640) :
    path.ell d = kLog (if rad d < kR then if rad d < 2 then 0 else kExact (rad d) (low d) else kFar (rad d) (low d)) := by
  simp +contextual only [path, kEll, kOct, if_neg (low_le d).not_gt, apply_ite kLog, h, not_false_eq_true, if_true]

theorem rad_turn (σ : ℕ) (d : Site) : rad (turn σ d) = rad d ∧ low (turn σ d) = low d :=
  turn_induction (P := fun _ _ f => rad (f d) = rad d ∧ low (f d) = low d) ⟨rfl, rfl⟩ ⟨max_comm .., min_comm ..⟩
    (by simp [rad, low, rot, max_comm, min_comm]) σ

theorem ell_turn (σ : ℕ) (d : Site) : path.ell (turn σ d) = path.ell d := by simp only [path, rad_turn]

theorem king_iff : d ∈ king ↔ rad d < 2 := by rw [mem_king, rad]; /-> ⊢ (-1 ≤ d.1 ∧ -1 ≤ d.2) ∧ d.1 ≤ 1 ∧ d.2 ≤ 1 ↔ max d.1.natAbs d.2.natAbs < 2 -/ omega

theorem kLev_eq : kLev = path.lev := rfl

theorem pw_eq (l : ℝ) : pw l = exp (log 2 * (-l / 17592186044416)) := by norm_num [pw, rpow_def_of_pos]

theorem kPw_eq (l : ℕ) : kPw l = pw l := (pw_eq l).symm

theorem kLevel_eq (s : ℕ) : kLevel s = pw (path.lev (kStart s)) := kPw_eq _

theorem kLevel_pos (s : ℕ) : 0 < kLevel s := exp_pos _

theorem lev_mono : Monotone path.lev := fun _ _ _ => by unfold H.Path.lev; /-> ⊢ path.lev0 + (x✝² - (min x✝² path.t2 - path.t1)) ≤ path.lev0 + (x✝¹ - (min x✝¹ path.t2 - path.t1)) -/ omega

theorem pw_lev_anti : Antitone fun t => pw (path.lev t) := fun _ _ h => pw_anti.antitone (Nat.mono_cast (lev_mono h))

theorem kLevel_le_one (s : ℕ) : kLevel s ≤ 1 := by simpa [kLevel_eq] using pw_anti.antitone (path.lev _).cast_nonneg

/-- The logarithmic speed of the level. -/
def speed : ℝ := log 2 / 2 ^ 44

theorem speed_mem : 3.94e-14 ≤ speed ∧ speed ≤ 3.95e-14 := by
  unfold speed; /-> ⊢ 394e-16 ≤ log 2 / 2 ^ 44 ∧ log 2 / 2 ^ 44 ≤ 395e-16 -/ constructor <;> linarith [log_two_lt_d9, log_two_gt_d9]

theorem pw_exp (l : ℝ) : pw l = exp (-(speed * l)) := by rw [pw_eq, speed]; /-> ⊢ rexp (log 2 * (-l / 17592186044416)) = rexp (-(log 2 / 2 ^ 44 * l)) -/ ring_nf

theorem pw_one : 1 - pw 1 ≤ speed ∧ speed * pw 1 ≤ 1 - pw 1 := by
  have := mul_le_mul_of_nonneg_right ((add_one_le_exp _).trans (pw_exp (-1)).ge) (pw_pos 1).le
  --> this : (-(speed * -1) + 1) * pw 1 ≤ pw (-1) * pw 1
  rw [← pw_add, neg_add_cancel, pw_zero] at this
  --> this : (-(speed * -1) + 1) * pw 1 ≤ 1
  constructor <;> linarith [(add_one_le_exp _).trans (pw_exp 1).ge]

theorem kLog_spec {x : ℝ} (h : x ≤ 1) : pw 1 * pw (kLog x) ≤ max x 1e-18 ∧ pw 1 * max x 1e-18 ≤ pw (kLog x) := by
  obtain ⟨l, e⟩ : ∃ l, log (max x 1e-18) / log 2 * 17592186044416 = -l := ⟨_, (neg_neg _).symm⟩
  have h0 : pw l = max x 1e-18 := by rw [pw_eq, ← e, mul_div_cancel_right₀, mul_div_cancel₀, exp_log] <;> positivity
  have h1 : 0 ≤ l := pw_anti.le_iff_ge.1 (by norm_num [h0, h])
  have h2 : l ≤ 60 * 2 ^ 44 := pw_anti.le_iff_ge.1 (by rw [h0]; /-> ⊢ pw (60 * 2 ^ 44) ≤ max x 1e-18 -/ norm_num [pw])
  have h3 := Nat.floor_le (a := 0.3 + l) (by positivity)
  --> h3 : ↑⌊0.3 + l⌋₊ ≤ 0.3 + l
  rw [kLog, e, ← h0, hFloor_eq, sub_neg_eq_add, min_eq_left (Nat.floor_le_of_le (by push_cast; /-> ⊢ 0.3 + l ≤ 1125899906842623 -/ linarith))]
  --> ⊢ pw 1 * pw ↑⌊0.3 + l⌋₊ ≤ pw l ∧ pw 1 * pw l ≤ pw ↑⌊0.3 + l⌋₊
  simp only [← pw_add, pw_anti.le_iff_ge]
  --> ⊢ l ≤ 1 + ↑⌊0.3 + l⌋₊ ∧ ↑⌊0.3 + l⌋₊ ≤ 1 + l
  constructor <;> linarith [Nat.lt_floor_add_one (0.3 + l)]

theorem quot (a b : ℕ) {c : ℕ} (h : c = a / b) : (a / b - 1 : ℝ) ≤ c ∧ c ≤ (a / b : ℝ) :=
  h ▸ ⟨Nat.floor_div_eq_div (K := ℝ) a b ▸ (Nat.sub_one_lt_floor _).le, Nat.cast_div_le⟩

theorem two_div_pi : 0.63 ≤ 2 / π ∧ 2 / π ≤ 0.637 := ⟨by grw [pi_lt_d2]; norm_num, by grw [← pi_gt_d2]; /-> ⊢ 2 / 3.14 ≤ 0.637 -/ norm_num⟩

theorem log_fine {x : ℝ} {u c : ℕ} (h : 0 ≤ x ∧ x ≤ 1 / 4096) (ht : 2 ^ 44 * x - 1 ≤ t ∧ t ≤ 2 ^ 44 * x) (hu : u = t * t / 35184372088832)
    (hc : c = 3098164009 * (t - u) / 2147483648) : (c : ℝ) ≤ 2 ^ 44 ∧ |speed * c - log (1 + x)| ≤ 2e-11 := by
  have a := abs_log_sub_add_sum_range_le (x := -x) (by rw [abs_neg, abs_of_nonneg h.1]; linarith) 2
  --> a : |∑ i ∈ range 2, (-x) ^ (i + 1) / (↑i + 1) + log (1 - -x)| ≤ |(-x)| ^ (2 + 1) / (1 - |(-x)|)
  replace a := abs_le.1 (a.trans (c := 1.5e-11) (by obtain ⟨h, k⟩ := h; /-> h : 0 ≤ x;  k : x ≤ 1 / 4096  ⊢ |(-x)| ^ (2 + 1) / (1 - |(-x)|) ≤ 15e-12 -/ rw [abs_neg, abs_of_nonneg h, div_le_iff₀] <;> linarith [pow_le_pow_left₀ h k 3]))
  --> a : -15e-12 ≤ … ∧ ∑ i ∈ range 2, (-x) ^ (i + 1) / (↑i + 1) + log (1 - -x) ≤ 15e-12
  norm_num [sum_range_succ] at a
  --> a : -(3 / 200000000000) ≤ -x + x ^ 2 / 2 + log (1 + x) ∧ -x + x ^ 2 / 2 + log (1 + x) ≤ 3 / 200000000000
  replace hu := quot _ _ hu
  --> hu : ↑(t * t) / ↑35184372088832 - 1 ≤ ↑u ∧ ↑u ≤ ↑(t * t) / ↑35184372088832
  replace hc := quot _ _ hc
  --> hc : ↑(3098164009 * (t - u)) / ↑2147483648 - 1 ≤ ↑c ∧ ↑c ≤ ↑(3098164009 * (t - u)) / ↑2147483648
  have h0 := t.cast_nonneg (α := ℝ)
  --> h0 : 0 ≤ ↑t
  have h1 : (t : ℝ) ≤ 2 ^ 32 := by linarith
  push_cast at hu
  --> hu : ↑t * ↑t / 35184372088832 - 1 ≤ ↑u ∧ ↑u ≤ ↑t * ↑t / 35184372088832
  push_cast [show u ≤ t by rify; linarith [mul_le_mul_of_nonneg_left h1 h0]] at hc
  --> hc : 3098164009 * (↑t - ↑u) / 2147483648 - 1 ≤ ↑c ∧ ↑c ≤ 3098164009 * (↑t - ↑u) / 2147483648
  have h2 := c.cast_nonneg (α := ℝ)
  --> h2 : 0 ≤ ↑c
  rw [abs_le, speed]
  --> ⊢ ↑c ≤ 2 ^ 44 ∧ -2e-11 ≤ log 2 / 2 ^ 44 * ↑c - log (1 + x) ∧ log 2 / 2 ^ 44 * ↑c - log (1 + x) ≤ 2e-11
  and_intros <;> linarith [mul_le_mul_of_nonneg_left log_two_lt_d9.le h2, mul_le_mul_of_nonneg_left log_two_gt_d9.le h2, u.cast_nonneg (α := ℝ),
    mul_self_le_mul_self h0 ht.2, mul_le_mul_of_nonneg_left ht.1 h0, mul_le_mul_of_nonneg_left ht.1 h.1]

theorem kQuick_spec {X : ℕ} (h : 0 < X ∧ X < 2 ^ 57) : ∃ e, |e| ≤ 5e-11 ∧ pw (kQuick X) = 2 / π * (X / 2 ^ 60) * (1 + e) := by
  let P (s Y k : ℕ) := 8 * Y = X * 2 ^ k ∧ 3 ≤ k ∧ 2 ^ 57 ≤ Y * 2 ^ s ∧ Y < 2 ^ 57
  have S {Y k} s A B (h : P (s + s) Y k) (e : A * B = 2 ^ 57 ∧ 2 ^ s = B := by norm_num) :
      P s (if Y < A then Y * B else Y) (if Y < A then k + s else k) := by
    have : 0 < B := e.2 ▸ s.two_pow_pos
    split <;> simp only [P, ← e.1, pow_add, e.2, ← mul_assoc] at h ⊢
    --> h✝ : Y < A;  h : 8 * Y = X * 2 ^ k ∧ 3 ≤ k ∧ A * B ≤ Y * B * B ∧ Y < A * B
    --> ⊢ 8 * Y * B = X * 2 ^ k * B ∧ 3 ≤ k + s ∧ A * B ≤ Y * B * B ∧ Y * B < A * B
    exacts [⟨h.1 ▸ rfl, le_add_right h.2.1, h.2.2.1, by gcongr⟩, ⟨h.1, h.2.1, by gcongr; omega, h.2.2.2⟩]
  unfold kQuick; extract_lets k0 Y1 k1 Y2 k2 Y3 k3 Y4 k4 Y5 k5 Y k t
  --> k0 Y1 k1 Y2 k2 Y3 k3 Y4 k4 Y5 k5 Y k t : ℕ
  --> ⊢ ∃ e, |e| ≤ 5e-11 ∧ pw ↑(17592186044416 * k + kLogTab (Y / 17592186044416) - 3098164009 * (t - t * t / 35184372088832) / 2147483648) = 2 / π * (↑X / 2 ^ 60) * (1 + e)
  obtain ⟨h1, h2, h3⟩ : P 1 Y k := S 1 _ _ (S 2 _ _ (S 4 _ _ (S 8 _ _ (S 16 _ _ (S 32 _ _ ⟨mul_comm .., le_rfl, by omega⟩)))))
  have ht := quot _ _ (c := t) rfl
  --> ht : ↑(Y % 17592186044416) / ↑(Y / 17592186044416) - 1 ≤ ↑t ∧ ↑t ≤ ↑(Y % 17592186044416) / ↑(Y / 17592186044416)
  clear_value t k Y; clear * - h1 h2 h3 ht
  obtain ⟨i, z, e1, e2, rfl, h4⟩ : ∃ i z, Y / 17592186044416 = i ∧ Y % 17592186044416 = z ∧ Y = 2 ^ 44 * i + z ∧ 4096 ≤ i ∧ i ≤ 8192 ∧ z ≤ 2 ^ 44 :=
    ⟨_, _, rfl, rfl, by omega⟩
  --> ⊢ ∃ e, |e| ≤ 5e-11 ∧ pw ↑(17592186044416 * k + kLogTab ((2 ^ 44 * i + z) / 17592186044416) - …) = 2 / π * (↑X / 2 ^ 60) * (1 + e)
  simp only [e1, e2, kLogTab] at ht ⊢
  --> ht : ↑z / ↑i - 1 ≤ ↑t ∧ ↑t ≤ ↑z / ↑i
  --> ⊢ ∃ e, |e| ≤ 5e-11 ∧ pw ↑(17592186044416 * k + kLog (2 / π * ↑i / 8192) - …) = 2 / π * (↑X / 2 ^ 60) * (1 + e)
  clear e1 e2 h3
  obtain ⟨a, b⟩ := log_fine (x := z / i / 2 ^ 44) (t := t) ⟨by positivity, by grw [← h4.1, h4.2.2]; norm_num⟩ (by rwa [mul_div_cancel₀ _ (by simp)]) rfl rfl
  --> a : ↑(3098164009 * (t - t * t / 35184372088832) / 2147483648) ≤ 2 ^ 44
  --> b : |speed * ↑(3098164009 * (t - t * t / 35184372088832) / 2147483648) - log (1 + ↑z / ↑i / 2 ^ 44)| ≤ 2e-11
  have h0 : 1e-18 ≤ 2 / π * i / 8192 := by grw [← h4.1, ← two_div_pi.1]; /-> ⊢ 1e-18 ≤ 0.63 * ↑4096 / 8192 -/ norm_num
  obtain ⟨y, hy⟩ : ∃ y, 2 / π * i / 8192 = pw y := ⟨-log _ / speed, by rw [pw_exp, mul_div_cancel₀, neg_neg, exp_log] <;> linarith [speed_mem]⟩
  have L := kLog_spec (x := 2 / π * i / 8192) (by grw [h4.2.1, two_div_pi.2]; /-> ⊢ 0.637 * ↑8192 / 8192 ≤ 1 -/ norm_num)
  --> L : pw 1 * pw ↑(kLog (2 / π * ↑i / 8192)) ≤ max (2 / π * ↑i / 8192) 1e-18 ∧ pw 1 * max (2 / π * ↑i / 8192) 1e-18 ≤ pw ↑(kLog (2 / π * ↑i / 8192))
  rw [max_eq_left h0] at L
  --> L : … ≤ 2 / π * ↑i / 8192 ∧ pw 1 * (2 / π * ↑i / 8192) ≤ pw ↑(kLog (2 / π * ↑i / 8192))
  generalize kLog _ = l, _ / 2147483648 = c at *
  --> l c : ℕ;  a : ↑c ≤ 2 ^ 44;  b : |speed * ↑c - log (1 + ↑z / ↑i / 2 ^ 44)| ≤ 2e-11
  --> L : pw 1 * pw ↑l ≤ 2 / π * ↑i / 8192 ∧ pw 1 * (2 / π * ↑i / 8192) ≤ pw ↑l
  --> ⊢ ∃ e, |e| ≤ 5e-11 ∧ pw ↑(17592186044416 * k + l - c) = 2 / π * (↑X / 2 ^ 60) * (1 + e)
  simp only [hy, ← pw_add, pw_anti.le_iff_ge] at L
  --> L : y ≤ 1 + ↑l ∧ ↑l ≤ 1 + y
  obtain ⟨e, he, E⟩ : ∃ e, |e| ≤ 2.5e-11 ∧ e = speed * c - log (1 + z / i / 2 ^ 44) + speed * (y - l) := ⟨_, by
    --> ⊢ |speed * ↑c - log (1 + ↑z / ↑i / 2 ^ 44) + speed * (y - ↑l)| ≤ 25e-12
    grw [abs_add_le, b, abs_mul, abs_le.2 (show -1 ≤ y - l ∧ y - l ≤ 1 by constructor <;> linarith), abs_of_pos] <;> linarith [speed_mem], rfl⟩
  refine ⟨_, (abs_exp_sub_one_le (x := e) (by linarith)).trans (by linarith), ?_⟩
  --> ⊢ pw ↑(17592186044416 * k + l - c) = 2 / π * (↑X / 2 ^ 60) * (1 + (rexp e - 1))
  rify at h1 h2
  --> h1 : 8 * (2 ^ 44 * ↑i + ↑z) = ↑X * 2 ^ k;  h2 : 3 ≤ ↑k
  have := h4.1
  --> this : 4096 ≤ i
  trans pw (2 ^ 44 * k) * pw y * exp (log (1 + z / i / 2 ^ 44)) * exp e
  --> ⊢ pw ↑(17592186044416 * k + l - c) = pw (2 ^ 44 * ↑k) * pw y * rexp (log (1 + ↑z / ↑i / 2 ^ 44)) * rexp e
  · rw [Nat.cast_sub (by rify; linarith [l.cast_nonneg (α := ℝ)])]; simp only [pw_exp, ← exp_add, E]; push_cast; /-> ⊢ rexp (-(speed * (17592186044416 * ↑k + ↑l - ↑c))) = rexp (-(speed * (2 ^ 44 * ↑k)) + -(speed * y) + log (1 + ↑z / ↑i / 2 ^ 44) + (speed * ↑c - log (1 + ↑z / ↑i / 2 ^ 44) + speed * (y - ↑l))) -/ ring_nf
  --> ⊢ pw (2 ^ 44 * ↑k) * pw y * rexp (log (1 + ↑z / ↑i / 2 ^ 44)) * rexp e = …
  rw [exp_log (by positivity), ← hy, eq_div_of_mul_eq (by simp) h1.symm, pw, neg_div, mul_div_cancel_left₀ _ (by simp), rpow_neg zero_le_two, rpow_natCast]
  --> ⊢ (2 ^ k)⁻¹ * (2 / π * ↑i / 8192) * (1 + ↑z / ↑i / 2 ^ 44) * rexp e = 2 / π * (8 * (2 ^ 44 * ↑i + ↑z) / 2 ^ k / 2 ^ 60) * (1 + (rexp e - 1))
  field

theorem cheb {p e : ℝ} (h0 : 0 ≤ p) (h1 : 0 ≤ 1 - p) (he : |e| ≤ 1 / 204800) :
    |p * (1 + e) / (1 + 2 * e * (2 * p ^ 2 - 1) + e ^ 2) - (p - e * (4 * p ^ 3 - 3 * p))| ≤ 2.5e-11 := by
  have {x : ℝ} (y : ℝ) (h : 1 - x ^ 2 = (1 - p) * (1 + p) * y ^ 2 := by ring) : |x| ≤ 1 := by
    rw [← sq_le_one_iff_abs_le_one, ← sub_nonneg, h]; /-> ⊢ 0 ≤ (1 - p) * (1 + p) * y ^ 2 -/ positivity
  have h : 0.99 ≤ 1 + 2 * e * (2 * p ^ 2 - 1) + e ^ 2 := by
    linarith [abs_le.1 (norm_mul_le_of_le (α := ℝ) he (this (x := 2 * p ^ 2 - 1) (2 * p))), sq_nonneg e]
  rw [div_sub' (by linarith), show p * (1 + e) - _ = e ^ 2 * (16 * p ^ 5 - 20 * p ^ 3 + 5 * p + e * (4 * p ^ 3 - 3 * p)) from ?_]
  swap; /-> ⊢ p * (1 + e) - … * (p - e * (4 * p ^ 3 - 3 * p)) = e ^ 2 * (16 * p ^ 5 - 20 * p ^ 3 + 5 * p + e * (4 * p ^ 3 - 3 * p)) -/ ring
  --> ⊢ |e ^ 2 * (16 * p ^ 5 - 20 * p ^ 3 + 5 * p + e * (4 * p ^ 3 - 3 * p)) / …| ≤ 25e-12
  grw [abs_div, ← h.trans (le_abs_self _), abs_mul, abs_pow, abs_add_le, abs_mul, he, this (16 * p ^ 4 - 12 * p ^ 2 + 1), this (x := 4 * p ^ 3 - 3 * p) (4 * p ^ 2 - 1), he]
  --> ⊢ (1 / 204800) ^ 2 * (1 + 1 / 204800 * 1) / 0.99 ≤ 25e-12
  norm_num

theorem kFixed_spec {w : ℕ} (o : ℕ) (hr : 409600 ≤ r) (hw : w ≤ r) : kFixed r w o / 2 ^ 60 ≤ (1.001 / r : ℝ) ∧
    |((w / r - (if o = 0 then -2 else 2) / r * (4 * (w / r) ^ 3 - 3 * (w / r))) / r - kFixed r w o / 2 ^ 60 : ℝ)| ≤ 1.5e-16 := by
  unfold kFixed; extract_lets P q A B
  --> P q A B : ℕ
  --> ⊢ ↑((if o = 0 then P + B - A else P + A - B) / r) / 2 ^ 60 ≤ 1.001 / ↑r ∧ |… - ↑((if o = 0 then P + B - A else P + A - B) / r) / 2 ^ 60| ≤ 15e-17
  have hQ := quot 1152921504606846976 r rfl
  --> hQ : ↑1152921504606846976 / ↑r - 1 ≤ ↑(1152921504606846976 / r) ∧ ↑(1152921504606846976 / r) ≤ ↑1152921504606846976 / ↑r
  have hq := quot _ _ (c := q) rfl
  --> hq : ↑P / ↑1099511627776 - 1 ≤ ↑q ∧ ↑q ≤ ↑P / ↑1099511627776
  have hA := quot _ _ (c := A) rfl
  --> hA : ↑(6 * P) / ↑r - 1 ≤ ↑A ∧ ↑A ≤ ↑(6 * P) / ↑r
  have hB := quot _ _ (c := B) rfl
  --> hB : ↑(8 * (q * q * q)) / ↑r - 1 ≤ ↑B ∧ ↑B ≤ ↑(8 * (q * q * q)) / ↑r
  rify at hr hw
  --> hr : 409600 ≤ ↑r;  hw : ↑w ≤ ↑r
  have h0 : (0 : ℝ) ≤ w / r := by positivity
  have h1 : (w / r : ℝ) ≤ 1 := div_le_one_of_le₀ hw r.cast_nonneg
  have hP : (2 ^ 60 * (w / r) - r : ℝ) ≤ P ∧ P ≤ (2 ^ 60 * (w / r) : ℝ) := by
    push_cast [P] at hQ ⊢; /-> hQ : 1152921504606846976 / ↑r - 1 ≤ ↑(1152921504606846976 / r) ∧ ↑(1152921504606846976 / r) ≤ 1152921504606846976 / ↑r  ⊢ 2 ^ 60 * (↑w / ↑r) - ↑r ≤ ↑w * ↑(1152921504606846976 / r) ∧ ↑w * ↑(1152921504606846976 / r) ≤ 2 ^ 60 * (↑w / ↑r) -/ exact ⟨by linear_combination (w : ℝ) * hQ.1 + hw, by linear_combination (w : ℝ) * hQ.2⟩
  generalize (w / r : ℝ) = p at *
  --> p : ℝ;  h0 : 0 ≤ p;  h1 : p ≤ 1;  hP : 2 ^ 60 * p - ↑r ≤ ↑P ∧ ↑P ≤ 2 ^ 60 * p
  --> ⊢ … ∧ |(p - (if o = 0 then -2 else 2) / ↑r * (4 * p ^ 3 - 3 * p)) / ↑r - …| ≤ 15e-17
  clear_value A B q P; clear hQ hw
  push_cast at hq hA hB
  --> hq : ↑P / 1099511627776 - 1 ≤ ↑q ∧ ↑q ≤ ↑P / 1099511627776
  --> hA : 6 * ↑P / ↑r - 1 ≤ ↑A ∧ ↑A ≤ 6 * ↑P / ↑r
  --> hB : 8 * (↑q * ↑q * ↑q) / ↑r - 1 ≤ ↑B ∧ ↑B ≤ 8 * (↑q * ↑q * ↑q) / ↑r
  have h2 : q ≤ 2 ^ 20 * p := by linarith
  have h7 : q ≤ (2 ^ 20 : ℝ) := by linarith
  have h8 := mul_self_le_mul_self q.cast_nonneg h7
  --> h8 : ↑q * ↑q ≤ 2 ^ 20 * 2 ^ 20
  have h3 := And.intro (pow_le_pow_left₀ q.cast_nonneg h2 3) (mul_le_mul_of_nonneg_right h8 q.cast_nonneg)
  --> h3 : ↑q ^ 3 ≤ (2 ^ 20 * p) ^ 3 ∧ ↑q * ↑q * ↑q ≤ 2 ^ 20 * 2 ^ 20 * ↑q
  have h4 := mul_le_mul_of_nonneg_left (show q * q + 2 ^ 20 * q * p + 2 ^ 40 * p ^ 2 ≤ 3 * 2 ^ 40 by grw [h8, h7, h1]; norm_num) (sub_nonneg.2 h2)
  --> h4 : (2 ^ 20 * p - ↑q) * (↑q * ↑q + 2 ^ 20 * ↑q * p + 2 ^ 40 * p ^ 2) ≤ (2 ^ 20 * p - ↑q) * (3 * 2 ^ 40)
  obtain ⟨u, e, u0, u1, u2⟩ : ∃ u : ℝ, (∀ x, x / r = x * u) ∧ 0 ≤ u ∧ u ≤ 1 / 409600 ∧ r * u = 1 := ⟨1 / r, fun _ => by ring, by positivity, by gcongr, by field⟩
  simp only [e] at hA hB ⊢
  --> hA : 6 * ↑P * u - 1 ≤ ↑A ∧ ↑A ≤ 6 * ↑P * u
  --> hB : 8 * (↑q * ↑q * ↑q) * u - 1 ≤ ↑B ∧ ↑B ≤ 8 * (↑q * ↑q * ↑q) * u
  --> ⊢ … ≤ 1.001 * u ∧ |(p - (if o = 0 then -2 else 2) * u * (4 * p ^ 3 - 3 * p)) * u - …| ≤ 15e-17
  have M {x y : ℝ} (h : x ≤ y) := mul_le_mul_of_nonneg_right h u0
  --> M : ∀ {x y : ℝ}, x ≤ y → x * u ≤ y * u
  have h5 := mul_le_mul_of_nonneg_left u1 P.cast_nonneg
  --> h5 : ↑P * u ≤ ↑P * (1 / 409600)
  have h6 : A ≤ (P / 50000 : ℝ) ∧ B ≤ (P / 50000 : ℝ) := by constructor <;> linarith only [hA.2, hB.2, h5, M h3.2, M hq.2, P.cast_nonneg (α := ℝ)]
  generalize hN : (if o = 0 then P + B - A else _) = N
  --> N : ℕ;  hN : (if o = 0 then P + B - A else P + A - B) = N
  --> ⊢ ↑(N / r) / 2 ^ 60 ≤ 1.001 * u ∧ |… - ↑(N / r) / 2 ^ 60| ≤ 15e-17
  have hX := quot N r rfl
  --> hX : ↑N / ↑r - 1 ≤ ↑(N / r) ∧ ↑(N / r) ≤ ↑N / ↑r
  simp only [e] at hX
  --> hX : ↑N * u - 1 ≤ ↑(N / r) ∧ ↑(N / r) ≤ ↑N * u
  suffices N ≤ (1.001 * 2 ^ 60 : ℝ) ∧ |2 ^ 60 * (p - (if o = 0 then -2 else 2) * u * (4 * p ^ 3 - 3 * p)) - N| ≤ (r + 6.6e7 : ℝ) by
    --> this : ↑N ≤ 1.001 * 2 ^ 60 ∧ |2 ^ 60 * (p - (if o = 0 then -2 else 2) * u * (4 * p ^ 3 - 3 * p)) - ↑N| ≤ ↑r + 66e6
    rw [abs_le] at this ⊢; /-> this : ↑N ≤ 1.001 * 2 ^ 60 ∧ -(↑r + 66e6) ≤ … ∧ 2 ^ 60 * (p - (if o = 0 then -2 else 2) * u * (4 * p ^ 3 - 3 * p)) - ↑N ≤ ↑r + 66e6  ⊢ ↑(N / r) / 2 ^ 60 ≤ 1.001 * u ∧ -15e-17 ≤ … ∧ (p - (if o = 0 then -2 else 2) * u * (4 * p ^ 3 - 3 * p)) * u - ↑(N / r) / 2 ^ 60 ≤ 15e-17 -/ and_intros <;> linarith only [M this.1, M this.2.1, M this.2.2, hX.1, hX.2, u1, u2]
  have := A.cast_nonneg (α := ℝ); have := B.cast_nonneg (α := ℝ)
  --> this✝ : 0 ≤ ↑A;  this : 0 ≤ ↑B
  rw [← hN, abs_le]; clear hX
  --> ⊢ ↑(if o = 0 then P + B - A else P + A - B) ≤ 1.001 * 2 ^ 60 ∧ -(↑r + 66e6) ≤ … - ↑(if o = 0 then P + B - A else P + A - B) ∧ 2 ^ 60 * (p - (if o = 0 then -2 else 2) * u * (4 * p ^ 3 - 3 * p)) - ↑(if o = 0 then P + B - A else P + A - B) ≤ ↑r + 66e6
  split <;> rw [Nat.cast_sub (by rify; linarith), Nat.cast_add] <;> and_intros <;> linarith [M hP.1, M hP.2, M h3.1, M h4, M hq.1]

theorem kWide_spec {a b : ℕ} (h : b ≤ a) (ha : 640 ≤ a) : ∃ x : ℝ, (x = 1e-18 ∨ x ≤ 0.639 / a ^ 2 ∧ (b = 0 → a % 2 ≠ 0)) ∧
    1e-19 ≤ x ∧ |kFar a b - x| ≤ 2.2e-16 ∧ pw 1 * pw (kWide a b) ≤ x ∧ pw 1 * x ≤ pw (kWide a b) := by
  unfold kWide
  --> ⊢ ∃ x, … ∧ 1e-19 ≤ x ∧ |kFar a b - x| ≤ 22e-17 ∧ pw 1 * pw ↑(have X := kFixed (a * a + b * b) (if (a + b) % 2 = 0 then 2 * a * b else a * a - b * b) ((a + b) % 2); if X = 0 then kLogTab 0 else kQuick X) ≤ x ∧ pw 1 * x ≤ pw ↑(have X := kFixed (a * a + b * b) (if (a + b) % 2 = 0 then 2 * a * b else a * a - b * b) ((a + b) % 2); if X = 0 then kLogTab 0 else kQuick X)
  generalize hr : a * a + b * b = r, hw : (if (a + b) % 2 = 0 then 2 * a * b else _) = w
  --> r w : ℕ;  hr : a * a + b * b = r;  hw : (if (a + b) % 2 = 0 then 2 * a * b else a * a - b * b) = w
  --> ⊢ ∃ x, … ∧ 1e-19 ≤ x ∧ |kFar a b - x| ≤ 22e-17 ∧ pw 1 * pw ↑(have X := kFixed r w ((a + b) % 2); …) ≤ x ∧ pw 1 * x ≤ pw ↑(have X := kFixed r w ((a + b) % 2); …)
  have h1 : a ^ 2 ≤ r := by rw [sq]; /-> ⊢ a * a ≤ r -/ omega
  have h2 : 409600 ≤ r := by grw [← h1, ← ha]; /-> ⊢ 409600 ≤ 640 ^ 2 -/ simp
  have h3 : w ≤ r := by rw [← hw]; split; linarith [two_mul_le_add_sq a b]; /-> h✝ : ¬(a + b) % 2 = 0  ⊢ a * a - b * b ≤ r -/ omega
  obtain ⟨h4, h5⟩ := kFixed_spec ((a + b) % 2) h2 h3
  --> h4 : ↑(kFixed r w ((a + b) % 2)) / 2 ^ 60 ≤ 1.001 / ↑r
  --> h5 : |(↑w / ↑r - (if (a + b) % 2 = 0 then -2 else 2) / ↑r * (4 * (↑w / ↑r) ^ 3 - 3 * (↑w / ↑r))) / ↑r - ↑(kFixed r w ((a + b) % 2)) / 2 ^ 60| ≤ 15e-17
  have h6 := cheb (p := w / r) (e := (if (a + b) % 2 = 0 then -2 else 2) / r) (by positivity) (by grw [h3, div_self_le_one, sub_self])
    (by grw [abs_div, Nat.abs_cast, ← h2]; /-> ⊢ |if (a + b) % 2 = 0 then -2 else 2| / ↑409600 ≤ 1 / 204800 -/ split <;> norm_num)
  --> h6 : |↑w / ↑r * (1 + (if (a + b) % 2 = 0 then -2 else 2) / ↑r) / (1 + 2 * ((if (a + b) % 2 = 0 then -2 else 2) / ↑r) * (2 * (↑w / ↑r) ^ 2 - 1) + ((if (a + b) % 2 = 0 then -2 else 2) / ↑r) ^ 2) - (↑w / ↑r - (if (a + b) % 2 = 0 then -2 else 2) / ↑r * (4 * (↑w / ↑r) ^ 3 - 3 * (↑w / ↑r)))| ≤ 25e-12
  generalize hf : (w / r * (1 + _) / _ : ℝ) = f at h6
  --> f : ℝ
  --> hf : ↑w / ↑r * (1 + (if (a + b) % 2 = 0 then -2 else 2) / ↑r) / (1 + 2 * ((if (a + b) % 2 = 0 then -2 else 2) / ↑r) * (2 * (↑w / ↑r) ^ 2 - 1) + ((if (a + b) % 2 = 0 then -2 else 2) / ↑r) ^ 2) = f
  --> h6 : |f - (↑w / ↑r - (if (a + b) % 2 = 0 then -2 else 2) / ↑r * (4 * (↑w / ↑r) ^ 3 - 3 * (↑w / ↑r)))| ≤ 25e-12
  rw [show kFar a b = 2 / π * (f / r) by
    rw [← hf, kFar, mul_div_assoc, div_div, ← hr, ← hw]; congr 1
    refine (mul_div_mul_right _ _ (inv_ne_zero (show (a ^ 2 + b ^ 2 : ℝ) ≠ 0 by positivity))).symm.trans ?_
    split <;> push_cast [Nat.mul_le_mul h h] <;> congr 1 <;> field]
  --> ⊢ ∃ x, … ∧ 1e-19 ≤ x ∧ |2 / π * (f / ↑r) - x| ≤ 22e-17 ∧ …
  generalize hX : kFixed r w _ = X at *
  --> X : ℕ;  hX : kFixed r w ((a + b) % 2) = X;  h4 : ↑X / 2 ^ 60 ≤ 1.001 / ↑r
  --> h5 : |… - ↑X / 2 ^ 60| ≤ 15e-17
  --> ⊢ ∃ x, … ∧ 1e-19 ≤ x ∧ |2 / π * (f / ↑r) - x| ≤ 22e-17 ∧ pw 1 * pw ↑(have X := X; …) ≤ x ∧ pw 1 * x ≤ pw ↑(have X := X; …)
  have h7 : |f / r - X / 2 ^ 60| ≤ 2.2e-16 := by grw [(abs_sub_le _ _ _).trans (add_le_add le_rfl h5), ← sub_div, abs_div, h6, Nat.abs_cast, ← h2]; /-> ⊢ 25e-12 / ↑409600 + 15e-17 ≤ 22e-17 -/ norm_num
  clear h5 h6 hf
  have c : |2 / π| ≤ 0.637 := (abs_of_pos (by positivity)).trans_le two_div_pi.2
  obtain rfl | h0 := X.eq_zero_or_pos
  --> hX : kFixed r w ((a + b) % 2) = 0;  h4 : ↑0 / 2 ^ 60 ≤ 1.001 / ↑r
  --> h7 : |f / ↑r - ↑0 / 2 ^ 60| ≤ 22e-17
  --> ⊢ ∃ x, … ∧ 1e-19 ≤ x ∧ |2 / π * (f / ↑r) - x| ≤ 22e-17 ∧ pw 1 * pw ↑(have X := 0; …) ≤ x ∧ pw 1 * x ≤ pw ↑(have X := 0; …)
  · refine ⟨_, .inl rfl, by norm_num, ?_, by have := kLog_spec zero_le_one; norm_num [kLogTab] at this ⊢; /-> this : pw 1 * pw ↑(kLog 0) ≤ 1 / 1000000000000000000 ∧ pw 1 * (1 / 1000000000000000000) ≤ pw ↑(kLog 0)  ⊢ pw 1 * pw ↑(kLog 0) ≤ 1 / 1000000000000000000 ∧ pw 1 * (1 / 1000000000000000000) ≤ pw ↑(kLog 0) -/ exact this⟩
    --> ⊢ |2 / π * (f / ↑r) - 1e-18| ≤ 22e-17
    rw [Nat.cast_zero, zero_div, sub_zero] at h7; grw [abs_sub, abs_mul, c, h7]; /-> h7 : |f / ↑r| ≤ 22e-17  ⊢ 0.637 * 22e-17 + |1e-18| ≤ 22e-17 -/ norm_num
  --> h0 : X > 0
  have h5 : (X / 2 ^ 60 : ℝ) ≤ 2.5e-6 := by grw [h4, ← h2]; /-> ⊢ 1.001 / ↑409600 ≤ 25e-7 -/ norm_num
  obtain ⟨e, he, E⟩ := kQuick_spec ⟨h0, by rify; /-> ⊢ ↑X < 2 ^ 57 -/ linarith only [h5]⟩
  --> e : ℝ;  he : |e| ≤ 5e-11;  E : pw ↑(kQuick X) = 2 / π * (↑X / 2 ^ 60) * (1 + e)
  have ⟨e1, e2⟩ := abs_le.1 he
  --> e1 : -5e-11 ≤ e;  e2 : e ≤ 5e-11
  have := mul_le_of_le_one_left (pw_pos (kQuick X)).le (pw_zero ▸ (pw_anti one_pos).le : pw 1 ≤ 1)
  --> this : pw 1 * pw ↑(kQuick X) ≤ pw ↑(kQuick X)
  simp only [h0.ne', if_false]
  --> ⊢ ∃ x, … ∧ 1e-19 ≤ x ∧ |2 / π * (f / ↑r) - x| ≤ 22e-17 ∧ pw 1 * pw ↑(kQuick X) ≤ x ∧ pw 1 * x ≤ pw ↑(kQuick X)
  refine ⟨_, .inr ⟨?_, fun k l => h0.ne' ?_⟩, ?_, ?_, this, this⟩
  --> ⊢ pw ↑(kQuick X) ≤ 0.639 / ↑a ^ 2
  · grw [E, e2, h4, two_div_pi.2, ← h1]; push_cast; field_simp; /-> ⊢ 0.637 * 1.001 * (1 + 5e-11) ≤ 0.639 -/ norm_num
  --> k : b = 0;  l : a % 2 = 0  ⊢ X = 0
  · simp [← hX, ← hw, kFixed, k, l]
  --> ⊢ 1e-19 ≤ pw ↑(kQuick X)
  · grw [E, ← e1, ← two_div_pi.1, ← Nat.succ_le_of_lt h0]; /-> ⊢ 1e-19 ≤ 0.63 * (↑(Nat.succ 0) / 2 ^ 60) * (1 + -5e-11) -/ norm_num
  --> ⊢ |2 / π * (f / ↑r) - pw ↑(kQuick X)| ≤ 22e-17
  rw [E, mul_assoc, ← mul_sub, mul_one_add, ← sub_sub]
  --> ⊢ |2 / π * (f / ↑r - ↑X / 2 ^ 60 - ↑X / 2 ^ 60 * e)| ≤ 22e-17
  grw [abs_mul, c, abs_sub, h7, abs_mul, he, abs_of_pos (by positivity), h5]; /-> ⊢ 0.637 * (22e-17 + 25e-7 * 5e-11) ≤ 22e-17 -/ norm_num

theorem ell_lt (d : Site) : path.ell d < 2 ^ 50 := by
  by_cases h : ¬rad d < kR → rad d < 640
  --> h : ¬rad d < kR → rad d < 640
  · rw [ell_eq h, kLog, hFloor_eq]; /-> ⊢ min ⌊0.3 - log (max (if rad d < kR then if rad d < 2 then 0 else kExact (rad d) (low d) else kFar (rad d) (low d)) 1e-18) / log 2 * 17592186044416⌋₊ (2 ^ 50 - 1) < 2 ^ 50 -/ simp
  --> h : ¬(¬rad d < kR → rad d < 640)
  obtain ⟨x, -, a, -, -, b⟩ := kWide_spec (low_le d) (by omega)
  --> x : ℝ;  a : 1e-19 ≤ x;  b : pw 1 * x ≤ pw ↑(kWide (rad d) (low d))
  grw [ell_wide (by omega), ← Nat.cast_lt (α := ℝ), ← pw_anti.lt_iff_gt, ← b, ← show 0.999 ≤ pw 1 by linarith [pw_one, speed_mem], ← a]
  --> ⊢ pw ↑(2 ^ 50) < 0.999 * 1e-19
  norm_num [pw]

/-- The modulus of the weak kernel cut at `r`. We only prove that it is nearly nonnegative. -/
def weak (r : ℕ) (d : Site) : ℝ := if 2 ≤ rad d ∧ rad d ≤ r then -K 0 (rad d, low d) else 0

theorem abs_K_le (h : rad d ≠ 0) : |-K 0 (rad d, low d)| ≤ 0.637 / rad d ^ 2 := by
  grw [K_dsq (low_le d) h, abs_part_le, Green.norm_dsq_le (by positivity), mul_one_div]

theorem abs_weak_le (r : ℕ) (d : Site) : |weak r d| ≤ 0.637 / rad d ^ 2 := by
  unfold weak; split
  --> h✝ : 2 ≤ rad d ∧ rad d ≤ r  ⊢ |(-K 0 (↑(rad d), ↑(low d)))| ≤ 0.637 / ↑(rad d) ^ 2
  exacts [abs_K_le (by omega), by rw [abs_zero]; /-> h✝ : ¬(2 ≤ rad d ∧ rad d ≤ r)  ⊢ 0 ≤ 0.637 / ↑(rad d) ^ 2 -/ positivity]

def weak' (d : Site) : ℝ := if path.ell d < 52 * 2 ^ 44 then pw (path.ell d) else 0

/-- The weak kernel as the program has it, cut at 52 octaves. -/
def kap' (d : Site) : ℂ := Complex.I ^ path.ph d * weak' d

theorem norm_kap' (d : Site) : ‖kap' d‖ = weak' d ∧ weak' d ≤ pw (path.ell d) := by unfold kap' weak'; /-> ⊢ (‖Complex.I ^ path.ph d * ↑(if path.ell d < 52 * 2 ^ 44 then pw ↑(path.ell d) else 0)‖ = if path.ell d < 52 * 2 ^ 44 then pw ↑(path.ell d) else 0) ∧ (if path.ell d < 52 * 2 ^ 44 then pw ↑(path.ell d) else 0) ≤ pw ↑(path.ell d) -/ split <;> simp [(pw_pos _).le]

theorem weak'_eq (d : Site) : weak' d = if 1 / 2 ^ 52 < pw (path.ell d) then pw (path.ell d) else 0 :=
  if_congr (by rw [← Nat.cast_lt (α := ℝ), ← pw_anti.lt_iff_gt, pw]; norm_num) rfl rfl

/-- The kernel `κ`, of modulus about `w`, is within the accuracy of the program's. -/
structure Approx (κ : Site → ℂ) (w : Site → ℝ) : Prop where
  eq : ∀ d, κ d = Complex.I ^ path.ph d * w d
  fin : κ.support.Finite
  le : ∀ d, |w d| ≤ 0.64 / rad d ^ 2
  near : ∀ d, ∃ x, 0 < x ∧ |w d - x| ≤ kDelta ∧ pw 1 * pw (path.ell d) ≤ x ∧ pw 1 * x ≤ pw (path.ell d)

theorem rad_square (h : i < (2 * r + 1) ^ 2) : rad (square r i) ≤ r := by
  have := i.mod_lt (y := 2 * r + 1) (by omega)
  --> this : i % (2 * r + 1) < 2 * r + 1
  have := Nat.div_lt_of_lt_mul (h.trans_eq (sq _))
  --> this : i / (2 * r + 1) < 2 * r + 1
  simp only [rad, square]; generalize i / _ = x, i % _ = y at *; /-> x y : ℕ;  this✝ : y < 2 * r + 1;  this : x < 2 * r + 1  ⊢ max (↑y - ↑r).natAbs (↑x - ↑r).natAbs ≤ r -/ omega

theorem square_inj (r : ℕ) : (square r).Injective := fun i j h => by
  --> ⊢ i = j
  simp only [square, Prod.mk.injEq, sub_left_inj, Nat.cast_inj] at h
  --> h : i % (2 * r + 1) = j % (2 * r + 1) ∧ i / (2 * r + 1) = j / (2 * r + 1)
  exact Nat.ext_div_mod h.2 h.1

theorem square_surj (h : rad d ≤ r) : ∃ i < (2 * r + 1) ^ 2, square r i = d := by
  obtain ⟨x, y, hx, hy, rfl⟩ : ∃ x y : ℕ, x < 2 * r + 1 ∧ y ≤ 2 * r ∧ d = (x - (r : ℤ), y - (r : ℤ)) :=
    ⟨(d.1 + r).toNat, (d.2 + r).toNat, by simp only [rad, Prod.ext_iff] at *; /-> h : max d.1.natAbs d.2.natAbs ≤ r  ⊢ (d.1 + ↑r).toNat < 2 * r + 1 ∧ (d.2 + ↑r).toNat ≤ 2 * r ∧ d.1 = ↑(d.1 + ↑r).toNat - ↑r ∧ d.2 = ↑(d.2 + ↑r).toNat - ↑r -/ omega⟩
  --> ⊢ ∃ i < (2 * r + 1) ^ 2, square r i = (↑x - ↑r, ↑y - ↑r)
  refine ⟨x + (2 * r + 1) * y, by grw [hy]; linarith, ?_⟩
  --> ⊢ square r (x + (2 * r + 1) * y) = (↑x - ↑r, ↑y - ↑r)
  rw [square, Nat.add_mul_mod_self_left, Nat.add_mul_div_left _ _ hx.pos, Nat.mod_eq_of_lt hx, Nat.div_eq_of_lt hx, zero_add]

theorem kSquare_eq (hr : r < 2 ^ 20) (h : i < (2 * r + 1) ^ 2) :
    rad (square r i) < 2 ^ 20 ∧ kSquare r i = (square r i).1 + 2 ^ 24 + 2 ^ 32 * ((square r i).2 + 2 ^ 24) :=
  ⟨(rad_square h).trans_lt hr, by simp only [kSquare, square]; /-> ⊢ ↑(16777216 - r + i % (2 * r + 1) + 4294967296 * (16777216 - r + i / (2 * r + 1))) = ↑(i % (2 * r + 1)) - ↑r + 2 ^ 24 + 2 ^ 32 * (↑(i / (2 * r + 1)) - ↑r + 2 ^ 24) -/ omega⟩

/-! ### Cells -/

variable [F : Ker.Num.Facts]

theorem bounds : kStart 0 = 0 ∧ kM1 < kM2 ∧ kM2 < kS ∧ kS ≤ 125 ∧ kLev0 + kStart (kS + 1) < 2 ^ 50 ∧ 128 ≤ kR := F.out.2.1

theorem start_zero : kStart 0 = 0 := bounds.1

theorem start_succ (h : s ≤ kS) : kStart s < kStart (s + 1) := F.out.2.2.1 s (by omega)

theorem start_le (h : i ≤ s) (hs : s ≤ kS + 1) : kStart i ≤ kStart s := by
  induction s, h using Nat.le_induction <;> grind [start_succ]

theorem start_le_iff (hs : s ≤ kS) (ht : kStart s ≤ t ∧ t < kStart (s + 1)) (hi : i ≤ kS + 1) : kStart i ≤ t ↔ i ≤ s := by
  have := @start_le s i _; have := @start_le i (s + 1) _; /-> this✝ : i ≤ s → s ≤ kS + 1 → kStart i ≤ kStart s;  this : s + 1 ≤ i → i ≤ kS + 1 → kStart (s + 1) ≤ kStart i -/ omega

/-- No cell straddles `t1` or `t2`. -/
theorem cell_iff (hs : s ≤ kS) (ht : kStart s ≤ t ∧ t < kStart (s + 1)) : (kT1 ≤ t ↔ kM1 ≤ s) ∧ (kT2 ≤ t ↔ kM2 ≤ s) := by
  have := bounds; /-> this : kStart 0 = 0 ∧ kM1 < kM2 ∧ kM2 < kS ∧ kS ≤ 125 ∧ kLev0 + kStart (kS + 1) < 2 ^ 50 ∧ 128 ≤ kR -/ constructor <;> exact start_le_iff hs ht (by omega)

theorem mayer_iff (hs : s ≤ kS) (ht : kStart s ≤ t ∧ t < kStart (s + 1)) : path.Mayer t ↔ kM1 ≤ s ∧ s < kM2 := by
  simp only [H.Path.Mayer, ← not_le, path, cell_iff hs ht]

theorem t1_lt_t2 : path.t1 < path.t2 := by have h := bounds; /-> h : kStart 0 = 0 ∧ kM1 < kM2 ∧ kM2 < kS ∧ kS ≤ 125 ∧ kLev0 + kStart (kS + 1) < 2 ^ 50 ∧ 128 ≤ kR -/ exact (start_succ (by omega)).trans_le (start_le h.2.1 (by omega))

theorem core_eq_one : (path.steps t).core = 1 ↔ path.t2 ≤ t := by
  have := t1_lt_t2
  --> this : path.t1 < path.t2
  exact (div_eq_one_iff_eq (Nat.cast_ne_zero.2 (by omega))).trans (by rw [Nat.cast_inj]; /-> ⊢ min t path.t2 - path.t1 = path.t2 - path.t1 ↔ path.t2 ≤ t -/ omega)

theorem level_le (h : i ≤ s) (hs : s ≤ kS + 1) : kLevel s ≤ kLevel i := by simpa only [kLevel_eq] using pw_lev_anti (start_le h hs)

theorem count_le (h : s < kSq) : kCount s ≤ 4225 := by
  have := F.out.2.2.2.1
  --> this : kSq < kS ∧ ∀ s < kS, kSize s < if s < kSq then 4225 else 1048576
  have := this.2 s (h.trans this.1)
  --> this : kSize s < if s < kSq then 4225 else 1048576
  simp only [kCount, if_pos h] at *; /-> this : kSize s < 4225  ⊢ max 1 (kSize s) ≤ 4225 -/ omega

omit F in theorem count_pos (s : ℕ) : 0 < kCount s := by unfold kCount; /-> ⊢ 0 < if s < kSq then max 1 (kSize s) else (2 * kSize s + 1) ^ 2 -/ split <;> simp

theorem kBall_eq (hs : s < kS) (hi : i < kCount s) :
    rad (pt s i) < 2 ^ 20 ∧ kBall s i = (pt s i).1 + 2 ^ 24 + 2 ^ 32 * ((pt s i).2 + 2 ^ 24) := by
  unfold pt kBall; split_ifs with h
  --> h : s < kSq
  --> ⊢ rad (square 32 (kOrd i)) < 2 ^ 20 ∧ ↑(kList i) = (square 32 (kOrd i)).1 + 2 ^ 24 + 2 ^ 32 * ((square 32 (kOrd i)).2 + 2 ^ 24)
  · exact kSquare_eq (by simp) (F.out.2.2.2.2.1 i (hi.trans_le (count_le h))).1
  --> h : ¬s < kSq
  --> ⊢ rad (square (kSize s) i) < 2 ^ 20 ∧ ↑(kSquare (kSize s) i) = (square (kSize s) i).1 + 2 ^ 24 + 2 ^ 32 * ((square (kSize s) i).2 + 2 ^ 24)
  · exact kSquare_eq ((F.out.2.2.2.1.2 s hs).trans_eq (if_neg h)) (hi.trans_eq (if_neg h))

theorem pt_inj (s : ℕ) : Set.InjOn (pt s) (range (kCount s)) := fun i hi j hj e => by
  --> ⊢ i = j
  unfold pt at e; split_ifs at e with h
  --> h : s < kSq;  e : square 32 (kOrd i) = square 32 (kOrd j)
  · have (i) (hi : i ∈ range (kCount s)) := (F.out.2.2.2.2.1 i ((mem_range.1 hi).trans_le (count_le h))).2.2.1
    --> this : ∀ i ∈ range (kCount s), kInv (kOrd i) = i
    rw [← this i hi, square_inj _ e, this j hj]
  --> h : ¬s < kSq;  e : square (kSize s) i = square (kSize s) j
  · exact square_inj _ e

theorem card_ball (s : ℕ) : #(path.ball s) = kCount s := (card_image_of_injOn (pt_inj s)).trans (card_range _)

theorem sum_ball {M : Type*} [AddCommMonoid M] (s : ℕ) (f : Site → M) : ∑ d ∈ path.ball s, f d = ∑ i ∈ range (kCount s), f (pt s i) :=
  sum_image (pt_inj s)

/-! ### Accuracy -/

theorem delta_pos : 0 < kDelta ∧ kDelta ≤ 3e-12 := by
  unfold kDelta; /-> ⊢ 0 < 10 / ↑kR ^ 6 + 23e-17 ∧ 10 / ↑kR ^ 6 + 23e-17 ≤ 3e-12 -/ exact ⟨by positivity, by grw [← bounds.2.2.2.2.2]; /-> ⊢ 10 / ↑128 ^ 6 + 23e-17 ≤ 3e-12 -/ norm_num⟩

theorem weak_near (hr : 10 ^ 9 ≤ r) (d : Site) :
    ∃ x : ℝ, (x = 1e-18 ∨ 2 ≤ rad d ∧ x ≤ 0.639 / rad d ^ 2 ∧ (low d = 0 → rad d % 2 ≠ 0)) ∧
      0 < x ∧ |weak r d - x| ≤ kDelta ∧ pw 1 * pw (path.ell d) ≤ x ∧ pw 1 * x ≤ pw (path.ell d) := by
  have h0 : (0 : ℝ) ≤ 10 / kR ^ 6 := by positivity
  have hR := bounds.2.2.2.2.2
  --> hR : 128 ≤ kR
  have h3 : |weak (rad d) d| ≤ 0.64 ∧ |weak r d - weak (rad d) d| ≤ 1e-18 := by
    by_cases h : 2 ≤ rad d
    --> h : 2 ≤ rad d
    · refine ⟨by grw [abs_weak_le, ← h]; norm_num, ?_⟩
      --> ⊢ |weak r d - weak (rad d) d| ≤ 1e-18
      obtain h1 | h1 := le_or_gt (rad d) r
      --> h1 : rad d ≤ r
      · norm_num [weak, h1]
      --> h1 : r < rad d
      grw [weak, if_neg (by omega), zero_sub, abs_neg, abs_weak_le, ← hr.trans h1.le]; /-> ⊢ 0.637 / ↑(10 ^ 9) ^ 2 ≤ 1e-18 -/ norm_num
    --> h : ¬2 ≤ rad d
    norm_num [weak, h]
  by_cases k : kR ≤ rad d ∧ 640 ≤ rad d
  --> k : kR ≤ rad d ∧ 640 ≤ rad d
  · obtain ⟨x, a, b, c, e⟩ := kWide_spec (low_le d) k.2
    --> x : ℝ;  a : x = 1e-18 ∨ x ≤ 0.639 / ↑(rad d) ^ 2 ∧ (low d = 0 → rad d % 2 ≠ 0);  b : 1e-19 ≤ x
    --> c : |kFar (rad d) (low d) - x| ≤ 22e-17
    --> e : pw 1 * pw ↑(kWide (rad d) (low d)) ≤ x ∧ pw 1 * x ≤ pw ↑(kWide (rad d) (low d))
    refine ⟨x, a.imp_right (.intro (by omega)), by linarith, ?_, by rwa [ell_wide (by omega)]⟩
    --> ⊢ |weak r d - x| ≤ kDelta
    grw [abs_sub_le _ (weak (rad d) d), h3.2, weak, if_pos (by omega), abs_sub_le _ (kFar (rad d) (low d)), c, (kFar_near (low_le d) (by omega)).2, ← k.1, kDelta]
    --> ⊢ 1e-18 + (10 / ↑kR ^ 6 + 22e-17) ≤ 10 / ↑kR ^ 6 + 23e-17
    linarith
  --> k : ¬(kR ≤ rad d ∧ 640 ≤ rad d)
  obtain ⟨x, e, h1, h2, h4⟩ : ∃ x, path.ell d = kLog x ∧ -1e-18 ≤ x ∧ |weak (rad d) d - x| ≤ 10 / kR ^ 6 ∧
      (x ≠ 0 → 2 ≤ rad d ∧ x ≤ 0.639 / rad d ^ 2 ∧ (low d = 0 → rad d % 2 ≠ 0)) := by
    refine ⟨_, ell_eq (by omega), ?_⟩
    have h := low_le d
    --> h : low d ≤ rad d  ⊢ (long)
    unfold weak; split_ifs with h1 <;> try omega
    --> h1 : rad d < kR;  h✝¹ : rad d < 2;  h✝ : ¬(2 ≤ rad d ∧ rad d ≤ rad d)
    --> ⊢ -1e-18 ≤ 0 ∧ |0 - 0| ≤ 10 / ↑kR ^ 6 ∧ (0 ≠ 0 → 2 ≤ rad d ∧ 0 ≤ 0.639 / ↑(rad d) ^ 2 ∧ (low d = 0 → rad d % 2 ≠ 0))
    · norm_num [h0]
    --> h1 : rad d < kR;  h✝¹ : ¬rad d < 2;  h✝ : 2 ≤ rad d ∧ rad d ≤ rad d
    --> ⊢ -1e-18 ≤ kExact (rad d) (low d) ∧ |-K 0 (↑(rad d), ↑(low d)) - kExact (rad d) (low d)| ≤ 10 / ↑kR ^ 6 ∧ (kExact (rad d) (low d) ≠ 0 → 2 ≤ rad d ∧ kExact (rad d) (low d) ≤ 0.639 / ↑(rad d) ^ 2 ∧ (low d = 0 → rad d % 2 ≠ 0))
    all_goals have h2 := le_of_abs_le (abs_K_le (d := d) (by omega))
    --> h2 : -K 0 (↑(rad d), ↑(low d)) ≤ 0.637 / ↑(rad d) ^ 2
    · refine ⟨F.out.1 _ h1 _ (by omega), ?_⟩
      --> ⊢ |-K 0 (↑(rad d), ↑(low d)) - kExact (rad d) (low d)| ≤ 10 / ↑kR ^ 6 ∧ (kExact (rad d) (low d) ≠ 0 → 2 ≤ rad d ∧ kExact (rad d) (low d) ≤ 0.639 / ↑(rad d) ^ 2 ∧ (low d = 0 → rad d % 2 ≠ 0))
      rw [kExact_eq h (by omega), sub_self, abs_zero]
      --> ⊢ 0 ≤ 10 / ↑kR ^ 6 ∧ (-K 0 (↑(rad d), ↑(low d)) ≠ 0 → 2 ≤ rad d ∧ -K 0 (↑(rad d), ↑(low d)) ≤ 0.639 / ↑(rad d) ^ 2 ∧ (low d = 0 → rad d % 2 ≠ 0))
      refine ⟨h0, fun h => ⟨by omega, h2.trans (by gcongr; norm_num), fun h3 h4 => h ?_⟩⟩
      --> h : -K 0 (↑(rad d), ↑(low d)) ≠ 0;  h3 : low d = 0;  h4 : rad d % 2 = 0
      --> ⊢ -K 0 (↑(rad d), ↑(low d)) = 0
      have := K_zero_rot_swap (rad d, 0)
      --> this : K 0 (rot (↑(rad d), 0)) = -K 0 (↑(rad d), 0) ∧ K 0 (↑(rad d), 0).swap = (-1) ^ par (↑(rad d), 0) * K 0 (↑(rad d), 0)
      simp [rot, show par (rad d, 0) = 0 by simp only [par]; omega, h3] at this ⊢; /-> this : K 0 (0, ↑(rad d)) = -K 0 (↑(rad d), 0) ∧ K 0 (0, ↑(rad d)) = K 0 (↑(rad d), 0)  ⊢ K 0 (↑(rad d), 0) = 0 -/ linarith
    --> h1 : ¬rad d < kR;  h2 : -K 0 (↑(rad d), ↑(low d)) ≤ 0.637 / ↑(rad d) ^ 2
    --> ⊢ -1e-18 ≤ kFar (rad d) (low d) ∧ |-K 0 (↑(rad d), ↑(low d)) - kFar (rad d) (low d)| ≤ 10 / ↑kR ^ 6 ∧ (kFar (rad d) (low d) ≠ 0 → 2 ≤ rad d ∧ kFar (rad d) (low d) ≤ 0.639 / ↑(rad d) ^ 2 ∧ (low d = 0 → rad d % 2 ≠ 0))
    obtain ⟨h3, h4⟩ := kFar_near h (by omega)
    --> h3 : 0 ≤ kFar (rad d) (low d)
    --> h4 : |-K 0 (↑(rad d), ↑(low d)) - kFar (rad d) (low d)| ≤ 10 / ↑(rad d) ^ 6
    refine ⟨by linarith, by grw [h4, ← not_lt.1 h1], fun h => ⟨by omega, ?_, fun h3 h4 => h (by simp [kFar, h3, h4])⟩⟩
    --> h : kFar (rad d) (low d) ≠ 0  ⊢ kFar (rad d) (low d) ≤ 0.639 / ↑(rad d) ^ 2
    have : (100 : ℝ) ≤ rad d := by norm_cast; /-> ⊢ 100 ≤ rad d -/ omega
    grw [← sub_le_iff_le_add.1 (sub_le_of_abs_sub_le_left h4) |>.ge, h2]
    --> ⊢ 0.637 / ↑(rad d) ^ 2 + 10 / ↑(rad d) ^ 6 ≤ 0.639 / ↑(rad d) ^ 2
    field_simp; /-> ⊢ 0.637 * ↑(rad d) ^ 4 + 10 ≤ ↑(rad d) ^ 4 * 0.639 -/ linarith [pow_le_pow_left₀ (by simp) this 4]
  have := delta_pos.2
  --> this : kDelta ≤ 3e-12
  simp only [abs_le, kDelta, e] at h2 h3 this ⊢
  --> this : 10 / ↑kR ^ 6 + 23e-17 ≤ 3e-12
  --> h2 : -(10 / ↑kR ^ 6) ≤ weak (rad d) d - x ∧ weak (rad d) d - x ≤ 10 / ↑kR ^ 6
  --> h3 : (-0.64 ≤ weak (rad d) d ∧ weak (rad d) d ≤ 0.64) ∧ -1e-18 ≤ weak r d - weak (rad d) d ∧ weak r d - weak (rad d) d ≤ 1e-18
  --> ⊢ ∃ x_1, (x_1 = 1e-18 ∨ 2 ≤ rad d ∧ x_1 ≤ 0.639 / ↑(rad d) ^ 2 ∧ (low d = 0 → rad d % 2 ≠ 0)) ∧ 0 < x_1 ∧ (-(10 / ↑kR ^ 6 + 23e-17) ≤ weak r d - x_1 ∧ weak r d - x_1 ≤ 10 / ↑kR ^ 6 + 23e-17) ∧ pw 1 * pw ↑(kLog x) ≤ x_1 ∧ pw 1 * x_1 ≤ pw ↑(kLog x)
  refine ⟨_, (le_total x _).imp max_eq_right fun h => (max_eq_left h).symm ▸ h4 (by linarith), by positivity, ?_, kLog_spec (by linarith)⟩
  --> ⊢ -(10 / ↑kR ^ 6 + 23e-17) ≤ weak r d - max x 1e-18 ∧ weak r d - max x 1e-18 ≤ 10 / ↑kR ^ 6 + 23e-17
  obtain h | h := max_cases x 1e-18 <;> constructor <;> linarith

theorem weak'_ne (h : weak' d ≠ 0) : weak' d ≤ 0.64 / rad d ^ 2 ∧ 2 ≤ rad d ∧ rad d < 2 ^ 26 ∧ (low d = 0 → rad d % 2 ≠ 0) := by
  obtain ⟨x, h1, -, -, h2, -⟩ := weak_near le_rfl d
  --> x : ℝ;  h1 : x = 1e-18 ∨ 2 ≤ rad d ∧ x ≤ 0.639 / ↑(rad d) ^ 2 ∧ (low d = 0 → rad d % 2 ≠ 0)
  --> h2 : pw 1 * pw ↑(path.ell d) ≤ x
  have h3 := (ite_ne_right_iff.1 (weak'_eq d ▸ h)).1
  --> h3 : 1 / 2 ^ 52 < pw ↑(path.ell d)
  grw [← show 0.999 ≤ pw 1 by linarith [pw_one, speed_mem]] at h2
  --> h2 : 0.999 * pw ↑(path.ell d) ≤ x
  obtain ⟨h1, h4, h5⟩ := h1.resolve_left (by linarith)
  --> h1 : 2 ≤ rad d;  h4 : x ≤ 0.639 / ↑(rad d) ^ 2;  h5 : low d = 0 → rad d % 2 ≠ 0
  rw [weak'_eq, if_pos h3]
  --> ⊢ pw ↑(path.ell d) ≤ 0.64 / ↑(rad d) ^ 2 ∧ 2 ≤ rad d ∧ rad d < 2 ^ 26 ∧ (low d = 0 → rad d % 2 ≠ 0)
  refine ⟨by rw [div_eq_mul_inv] at h4 ⊢; linarith, h1, not_le.1 fun h => ?_, h5⟩
  --> h : 2 ^ 26 ≤ rad d  ⊢ False
  grw [← h] at h4; push_cast at h4; /-> h4 : x ≤ 0.639 / 67108864 ^ 2 -/ linarith

theorem kap'_ne (h : kap' d ≠ 0) : d ∉ king ∧ d.1.natAbs < 2 ^ 26 ∧ d.2.natAbs < 2 ^ 26 := by
  have := (weak'_ne (Complex.ofReal_ne_zero.1 (right_ne_zero_of_mul h))).2
  --> this : 2 ≤ rad d ∧ rad d < 2 ^ 26 ∧ (low d = 0 → rad d % 2 ≠ 0)
  rw [king_iff, ← max_lt_iff, ← rad]; /-> ⊢ ¬rad d < 2 ∧ rad d < 2 ^ 26 -/ omega

theorem kap'_king (h : d ∈ king) : kap' d = 0 := by_contra fun k => (kap'_ne k).1 h

theorem kap'_turn_of {σ k : ℕ} (h : 2 ≤ rad d → (low d = 0 → rad d % 2 ≠ 0) → ph (turn σ d) = (2 * k + ph d) % 4) :
    kap' (turn σ d) = (-1) ^ k * kap' d := by
  rw [kap', weak', ell_turn, ← weak', kap', ← mul_assoc, mul_eq_mul_right_iff, or_iff_not_imp_right, Complex.ofReal_eq_zero]
  --> ⊢ ¬weak' d = 0 → Complex.I ^ path.ph (turn σ d) = (-1) ^ k * Complex.I ^ path.ph d
  exact fun k => (congrArg _ (h (weak'_ne k).2.1 (weak'_ne k).2.2.2)).trans (by rw [← Complex.I_pow_eq_pow_mod, pow_add, pow_mul, Complex.I_sq]; /-> h : 2 ≤ rad d → (low d = 0 → rad d % 2 ≠ 0) → ph (turn σ d) = (2 * k✝ + ph d) % 4;  k : ¬weak' d = 0  ⊢ (-1) ^ k✝ * Complex.I ^ ph d = (-1) ^ k✝ * Complex.I ^ path.ph d -/ rfl)

theorem kap'_rot (d : Site) : kap' (rot d) = -kap' d := (kap'_turn_of (σ := 2) (k := 1) (d := d) fun _ h => by
  --> ⊢ ph (turn 2 d) = (2 * 1 + ph d) % 4
  replace h : par d = 0 → d.1 ≠ 0 ∧ d.2 ≠ 0 := by unfold par low rad at *; /-> x✝ : 2 ≤ max d.1.natAbs d.2.natAbs;  h : min d.1.natAbs d.2.natAbs = 0 → max d.1.natAbs d.2.natAbs % 2 ≠ 0  ⊢ ((d.1 + d.2) % 2).toNat = 0 → d.1 ≠ 0 ∧ d.2 ≠ 0 -/ omega
  change ph (rot d) = _; simp only [ph, par_rot, min_lt_iff, le_max_iff]; split_ifs <;> simp only [rot, par] at * <;> omega).trans (by simp)

theorem kap'_swap (d : Site) : kap' d.swap = (-1) ^ par d * kap' d := kap'_turn_of (σ := 1) fun _ _ => by
  --> ⊢ ph (turn 1 d) = (2 * par d + ph d) % 4
  change ph d.swap = _; simp only [ph, par_swap]; /-> ⊢ (if par d = 0 then if min (Prod.swap d).1 (Prod.swap d).2 < 0 ∧ 0 ≤ max (Prod.swap d).1 (Prod.swap d).2 then 0 else 2 else if (Prod.swap d).1.natAbs < (Prod.swap d).2.natAbs then 1 else 3) = (2 * par d + if par d = 0 then if min d.1 d.2 < 0 ∧ 0 ≤ max d.1 d.2 then 0 else 2 else if d.1.natAbs < d.2.natAbs then 1 else 3) % 4 -/ split_ifs <;> simp only [Prod.swap, par] at * <;> omega

theorem kap'_turn (σ : ℕ) (d : Site) : kap' (turn σ d) = (-1) ^ (σ / 2 + σ % 2 * par d) * kap' d :=
  turn_induction (P := fun m n f => kap' (f d) = (-1) ^ (m + n * par d) * kap' d) (by simp) (by simp [kap'_swap])
    (fun _ _ _ h => by rw [Function.comp, kap'_rot, h]; ring) σ

theorem kap'_neg (d : Site) : kap' (-d) = kap' d := (kap'_turn 4 d).trans (by simp)

theorem approx_kap' : Approx kap' weak' := by
  refine ⟨fun _ => rfl, (Set.finite_Icc (-2 ^ 26, -2 ^ 26) (2 ^ 26, 2 ^ 26)).subset fun d h => ?_, fun d => ?_, fun d => ?_⟩
  --> d : ℤ × ℤ;  h : d ∈ Function.support kap'  ⊢ d ∈ Set.Icc (-2 ^ 26, -2 ^ 26) (2 ^ 26, 2 ^ 26)
  · have := (kap'_ne h).2; simp only [Set.mem_Icc, Prod.le_def]; /-> this : d.1.natAbs < 2 ^ 26 ∧ d.2.natAbs < 2 ^ 26  ⊢ (-2 ^ 26 ≤ d.1 ∧ -2 ^ 26 ≤ d.2) ∧ d.1 ≤ 2 ^ 26 ∧ d.2 ≤ 2 ^ 26 -/ omega
  --> d : Site  ⊢ |weak' d| ≤ 0.64 / ↑(rad d) ^ 2
  · rw [abs_of_nonneg ((norm_kap' d).1 ▸ norm_nonneg _)]
    --> ⊢ weak' d ≤ 0.64 / ↑(rad d) ^ 2
    exact (eq_or_ne _ 0).elim (·.trans_le (by positivity)) (weak'_ne · |>.1)
  --> d : Site
  --> ⊢ ∃ x, 0 < x ∧ |weak' d - x| ≤ kDelta ∧ pw 1 * pw ↑(path.ell d) ≤ x ∧ pw 1 * x ≤ pw ↑(path.ell d)
  have h := pw_pos (path.ell d)
  --> h : 0 < pw ↑(path.ell d)
  have := mul_le_of_le_one_left h.le (pw_zero ▸ (pw_anti one_pos).le : pw 1 ≤ 1)
  --> this : pw 1 * pw ↑(path.ell d) ≤ pw ↑(path.ell d)
  refine ⟨_, h, ?_, this, this⟩
  --> ⊢ |weak' d - pw ↑(path.ell d)| ≤ kDelta
  rw [weak'_eq]; split
  --> h✝ : 1 / 2 ^ 52 < pw ↑(path.ell d)  ⊢ |pw ↑(path.ell d) - pw ↑(path.ell d)| ≤ kDelta
  · simp [delta_pos.1.le]
  --> h✝ : ¬1 / 2 ^ 52 < pw ↑(path.ell d)  ⊢ |0 - pw ↑(path.ell d)| ≤ kDelta
  exact le_add_of_nonneg_of_le (by positivity) (abs_le.2 ⟨by linarith, by linarith⟩)

variable {κ : Site → ℂ} {w : Site → ℝ}

omit F in theorem weak_le (hr : Approx κ w) (d : Site) : -kDelta ≤ w d ∧ ∀ h, 0 < h → |min h (w d) - min h (pw (path.ell d))| ≤ 4e-14 * h + kDelta := by
  obtain ⟨x, h0, h1, h2, h3⟩ := hr.near d
  --> x : ℝ;  h0 : 0 < x;  h1 : |w d - x| ≤ kDelta;  h2 : pw 1 * pw ↑(path.ell d) ≤ x
  --> h3 : pw 1 * x ≤ pw ↑(path.ell d)
  grw [← show 1 - 4e-14 ≤ pw 1 by linarith [pw_one, speed_mem]] at h2 h3
  --> h2 : (1 - 4e-14) * pw ↑(path.ell d) ≤ x;  h3 : (1 - 4e-14) * x ≤ pw ↑(path.ell d)
  · grind only [abs_le, = min_def]
  --> ⊢ 0 ≤ pw ↑(path.ell d)
  exact (pw_pos _).le

theorem below (hr : Approx κ w) {h : ℝ} (h0 : min |w d| (pw (path.ell d)) + kDelta < (1 - 4e-14) * h) :
    |w d| < h ∧ pw (path.ell d) < h := by
  obtain ⟨h1, h2⟩ := weak_le hr d
  --> h1 : -kDelta ≤ w d
  --> h2 : ∀ (h : ℝ), 0 < h → |min h (w d) - min h (pw ↑(path.ell d))| ≤ 4e-14 * h + kDelta
  have := And.intro (h2 h) (And.intro delta_pos.1 (pw_pos (path.ell d)))
  --> this : (0 < h → |min h (w d) - min h (pw ↑(path.ell d))| ≤ 4e-14 * h + kDelta) ∧ 0 < kDelta ∧ 0 < pw ↑(path.ell d)
  clear h2
  grind only [abs, = max_def, = min_def]

theorem in_list (h : rad d ≤ 32) : ∃ i < 4225, square 32 (kOrd i) = d ∧ kAbove i = pw (path.ell d) + 4e-12 := by
  obtain ⟨i, hi, rfl⟩ := square_surj h
  --> i : ℕ;  hi : i < (2 * 32 + 1) ^ 2;  h : rad (square 32 i) ≤ 32
  --> ⊢ ∃ i_1 < 4225, square 32 (kOrd i_1) = square 32 i ∧ kAbove i_1 = pw ↑(path.ell (square 32 i)) + 4e-12
  obtain ⟨-, h1, -, e⟩ := F.out.2.2.2.2.1 i hi
  --> h1 : kInv i < 4225;  e : kOrd (kInv i) = i
  refine ⟨_, h1, by rw [e], ?_⟩
  --> ⊢ kAbove (kInv i) = pw ↑(path.ell (square 32 i)) + 4e-12
  rw [kAbove, kPw_eq, kLine_eq, Nat.mul_add_div four_pos, Nat.div_eq_of_lt (ph_lt _), kList, e,
    show dec _ _ = square 32 i by simp only [dec, kSquare, square, Prod.ext_iff]; omega, add_zero]

theorem outside (hr : Approx κ w) (hs : s < kS) (hd : d ∉ path.ball s) :
    |w d| < kLevel (s + 1) ∧ pw (path.ell d) < kLevel (s + 1) := by
  have h0 (i) (h : pt s i = d) : ¬i < kCount s := fun hi => hd (mem_image.2 ⟨i, mem_range.2 hi, h⟩)
  obtain ⟨h1, h2, -⟩ := F.out.2.2.2.2.2.2
  --> h1 : ∀ s < kS, 0.64 / (↑(if s < kSq then 32 else kSize s) + 1) ^ 2 + 2 * kDelta < (1 - 4e-14) * kLevel (s + 1)
  --> h2 : ∀ s < kSq, ∀ i < 4225, i < kCount s ∨ kAbove i < kLevel (s + 1)
  refine below hr ?_
  --> ⊢ min |w d| (pw ↑(path.ell d)) + kDelta < (1 - 4e-14) * kLevel (s + 1)
  obtain h | h := lt_or_ge (if s < kSq then 32 else kSize s) (rad d)
  --> h : (if s < kSq then 32 else kSize s) < rad d
  · grw [min_le_left, hr.le, ← Nat.succ_le_of_lt h, Nat.cast_succ]
    --> ⊢ 0.64 / (↑(if s < kSq then 32 else kSize s) + 1) ^ 2 + kDelta < (1 - 4e-14) * kLevel (s + 1)
    linarith [h1 s hs, delta_pos]
  --> h : rad d ≤ if s < kSq then 32 else kSize s
  unfold pt at h0
  --> h0 : ∀ (i : ℕ), (if s < kSq then square 32 (kOrd i) else square (kSize s) i) = d → ¬i < kCount s
  split_ifs at h h0 with hs
  --> hs : s < kSq;  h : rad d ≤ 32;  h0 : ∀ (i : ℕ), square 32 (kOrd i) = d → ¬i < kCount s
  · obtain ⟨i, hi, e, h⟩ := in_list h
    --> i : ℕ;  hi : i < 4225;  e : square 32 (kOrd i) = d;  h : kAbove i = pw ↑(path.ell d) + 4e-12
    linarith [(h2 s hs i hi).resolve_left (h0 i e), min_le_right |w d| (pw (path.ell d)), delta_pos, kLevel_le_one (s + 1)]
  --> hs : ¬s < kSq;  h : rad d ≤ kSize s;  h0 : ∀ (i : ℕ), square (kSize s) i = d → ¬i < kCount s
  · obtain ⟨i, hi, e⟩ := square_surj h
    --> i : ℕ;  hi : i < (2 * kSize s + 1) ^ 2;  e : square (kSize s) i = d
    exact (h0 i e (hi.trans_eq (if_neg hs).symm)).elim

theorem below_top (hr : Approx κ w) (d : Site) : |w d| < kLevel 0 ∧ pw (path.ell d) < kLevel 0 := by
  obtain ⟨h1, h2⟩ := F.out.2.2.2.2.2.1
  --> h1 : 1e-2 ≤ kLevel 0;  h2 : ∀ i < 4225, kAbove i < kLevel 0
  refine below hr ?_
  --> ⊢ min |w d| (pw ↑(path.ell d)) + kDelta < (1 - 4e-14) * kLevel 0
  obtain h | h := le_total 32 (rad d)
  --> h : 32 ≤ rad d
  · grw [min_le_left, hr.le, ← h, ← h1, delta_pos.2]; /-> ⊢ 0.64 / ↑32 ^ 2 + 3e-12 < (1 - 4e-14) * 1e-2 -/ norm_num
  --> h : rad d ≤ 32
  · obtain ⟨i, hi, -, h⟩ := in_list h
    --> i : ℕ;  hi : i < 4225;  h : kAbove i = pw ↑(path.ell d) + 4e-12
    linarith [h2 i hi, min_le_right |w d| (pw (path.ell d)), delta_pos, kLevel_le_one 0]

theorem mem_ball (hs : s < kS) (ht : t ≤ kStart (s + 1)) (h : path.ell d ≤ path.lev t) : d ∈ path.ball s := by
  refine by_contra fun hd => (outside approx_kap' hs hd).2.not_ge ?_
  --> hd : d ∉ path.ball s  ⊢ kLevel (s + 1) ≤ pw ↑(path.ell d)
  rw [kLevel_eq, pw_anti.le_iff_ge, Nat.cast_le]
  --> ⊢ path.ell d ≤ path.lev (kStart (s + 1))
  exact h.trans (lev_mono ht)

theorem support_dline (hs : s < kS) (ht : t ≤ kStart (s + 1)) : (path.steps t).dline.support ⊆ path.ball s :=
  fun _ h => mem_ball hs ht (ite_ne_right_iff.1 h).1.2

theorem finite_dline (ht : t ≤ kStart kS) : (path.steps t).dline.support.Finite :=
  have := bounds.2.2.1.ne_zero
  (finite_toSet _).subset (support_dline (Nat.sub_one_lt this) (by rwa [Nat.sub_one_add_one this]))

theorem Approx.norm_le (h : Approx κ w) (d : Site) : ‖κ d‖ ≤ pw path.lev0 := by
  simpa [h.eq, kLevel_eq, start_zero, H.Path.lev] using (below_top h d).1.le

end

end Ker
end

section -- Flow.Defs
/-! The exact flow, and the linearity, support and integrability of all flows. (Mathlib owns the namespace `Flow`.) -/

namespace Fl

open Finset H MeasureTheory ENNReal

set_option maxHeartbeats 200000

noncomputable section

variable {ι α β : Type} (L : Leaves ι)

/-- A finite combination of values at points that satisfy `p`, with coefficients that are `L^q` functions of time. -/
inductive Comb (q : ℝ≥0∞) (p : α → Prop) : (ℝ → (α → ℂ) → ℂ) → Prop
  | zero : Comb q p fun _ _ => 0
  | single {a : ℝ → ℂ} {x : α} : MemLp a q → p x → Comb q p fun t φ => a t * φ x
  | add {F G} : Comb q p F → Comb q p G → Comb q p fun t φ => F t φ + G t φ

/-- A finite linear combination of values at points that satisfy `p`. -/
def Lin (p : α → Prop) (F : (α → ℂ) → ℂ) : Prop := Comb ⊤ p fun _ => F

/-- The invariant of a group of order `n`, with `η` field legs and `j` open legs. -/
structure Typ (n η j : ℕ) (g : Grp ι) : Prop where
  mem : ∀ x ∈ g.leaves, x.1 ∈ L.all
  sub : g.legs ⊆ L.sitesOf g.leaves
  size : (L.sitesOf g.leaves).card ≤ n
  legs : g.legs.card = j
  eta : (g.leaves.map fun x => L.eta x.1).sum = η

def Good (F : Gas ι) : Prop := ∀ n < L.N, ∀ η j, Lin (Typ L n η j) (F n η j)

structure Reg (q : ℝ≥0∞) (s : ℝ → Step) : Prop where
  line : ∀ d, MemLp (fun t => (s t).line d) ⊤
  core : MemLp (fun t => ((s t).core : ℂ)) ⊤
  dline : ∀ d, MemLp (fun t => (s t).dline d) q
  dcore : MemLp (fun t => ((s t).dcore : ℂ)) q
  fin : ∃ D : Finset Site, ∀ t, (s t).dline.support ⊆ D

/-- `f'` is integrable on the whole line, and `f` is a primitive. -/
def Der (f f' : ℝ → ℂ) : Prop := Integrable f' ∧ ∀ t, f t = f 0 + ∫ u in 0..t, f' u

structure Smooth (s : ℝ → Step) : Prop where
  line : ∀ d, Der (fun t => (s t).line d) fun t => -(s t).dline d
  core : Der (fun t => (s t).core) fun t => (s t).dcore
  fin : ∃ D : Finset Site, ∀ t, (s t).dline.support ⊆ D

def base (bar : ι → PowerSeries ℝ) : Gas ι := fun n η j φ => ∑ i ∈ L.withLegs η j, ((bar i).coeff n : ℝ) * φ ⟨{(i, 0)}, L.legs i⟩

theorem flow_zero (s : ℕ → Step) (bar : ι → PowerSeries ℝ) : flow L s bar 0 = base L bar := rfl

/-- The exact flow. Use `cflow_eq`. -/
def cflow (s : ℝ → Step) (bar : ι → PowerSeries ℝ) (t : ℝ) (n η j : ℕ) (φ : Grp ι → ℂ) : ℂ :=
  base L bar n η j φ + ∫ u in 0..t, step L (s u) (fun m η j φ => if m < n then cflow s bar u m η j φ else 0) n η j φ
termination_by n

/-- The weak kernel, cut to a square. -/
def kapR (r : ℕ) (d : Site) : ℂ := if d ∉ king ∧ d.1.natAbs ≤ r ∧ d.2.natAbs ≤ r then kap d else 0

def pause (P : H.Path) (t : ℝ) : ℝ := max (min t P.t2 - P.t1) 0

def clev (P : H.Path) (t : ℝ) : ℝ := P.lev0 + (t - pause P t)

/-- The exact path is `cstep P (kapR r)`. -/
def cstep (P : H.Path) (k : Site → ℂ) (t : ℝ) : Step where
  line d := k d / ‖k d‖ * (min (pw (clev P t)) ‖k d‖ : ℝ)
  dline d := if ¬(P.t1 ≤ t ∧ t < P.t2) ∧ pw (clev P t) ≤ ‖k d‖ then k d / ‖k d‖ * (Real.log 2 / 2 ^ 44 * pw (clev P t) : ℝ) else 0
  core := pause P t / (P.t2 - P.t1 : ℕ)
  dcore := if P.t1 ≤ t ∧ t < P.t2 then 1 / (P.t2 - P.t1 : ℕ) else 0

/-! ### Linearity -/

variable {q q₁ q₂ : ℝ≥0∞} {p : α → Prop} {p' : β → Prop}

namespace Comb

variable {F G : ℝ → (α → ℂ) → ℂ}

theorem of_eq (h : Comb q p F) (e : ∀ t φ, F t φ = G t φ) : Comb q p G := funext₂ e ▸ h

theorem pure {x : α} (h : p x) : Comb ⊤ p fun _ φ => φ x := (single (memLp_top_const 1) h).of_eq (by simp)

theorem mul [HolderTriple q₁ q₂ q] {a : ℝ → ℂ} (ha : MemLp a q₁) (h : Comb q₂ p F) : Comb q p fun t φ => a t * F t φ := by
  induction h with
  --> ⊢ Comb q p fun t φ => a t * (fun x x_1 => 0) t φ
  | zero => simpa using zero
  --> x✝ : α;  hb : MemLp a✝ q₂ volume;  hx : p x✝
  --> ⊢ Comb q p fun t φ => a t * (fun t φ => a✝ t * φ x✝) t φ
  | single hb hx => simpa [mul_assoc] using single (hb.mul' (r := q) ha) hx
  --> a✝¹ : Comb q₂ p F✝;  a✝ : Comb q₂ p G✝;  h : Comb q p fun t φ => a t * F✝ t φ
  --> h' : Comb q p fun t φ => a t * G✝ t φ  ⊢ Comb q p fun t φ => a t * (fun t φ => F✝ t φ + G✝ t φ) t φ
  | add _ _ h h' => simpa [mul_add] using h.add h'

theorem const_mul (h : Comb q p F) (c : ℂ) : Comb q p fun t φ => c * F t φ := h.mul (memLp_top_const c)

theorem sub (h : Comb q p F) (h' : Comb q p G) : Comb q p fun t φ => F t φ - G t φ :=
  (h.add (h'.const_mul (-1))).of_eq fun _ _ => by ring

theorem ite (h : Comb q p F) {S : Set ℝ} (hS : NullMeasurableSet S) : Comb q p fun t φ => S.indicator 1 t * F t φ :=
  h.mul (memLp_top_of_bound (aestronglyMeasurable_one.indicator₀ hS) 1 (.of_forall fun _ => (norm_indicator_le_norm_self _ _).trans (by simp)))

theorem msum {A : Multiset β} {F : β → ℝ → (α → ℂ) → ℂ} (h : ∀ x ∈ A, Comb q p (F x)) :
    Comb q p fun t φ => (A.map (F · t φ)).sum := by
  induction A using Multiset.induction <;> simp_all [zero, add]

theorem sum {A : Finset β} {F : β → ℝ → (α → ℂ) → ℂ} (h : ∀ x ∈ A, Comb q p (F x)) : Comb q p fun t φ => ∑ x ∈ A, F x t φ := msum h

theorem bind [HolderTriple q₁ q₂ q] (h : Comb q₁ p F) {G : α → ℝ → (β → ℂ) → ℂ} (hG : ∀ x, p x → Comb q₂ p' (G x)) :
    Comb q p' fun t φ => F t (G · t φ) := by
  induction h with
  --> ⊢ Comb q p' fun t φ => (fun x x_1 => 0) t fun x => G x t φ
  | zero => exact zero
  --> a✝ : ℝ → ℂ;  x✝ : α;  ha : MemLp a✝ q₁ volume;  hx : p x✝
  --> ⊢ Comb q p' fun t φ => (fun t φ => a✝ t * φ x✝) t fun x => G x t φ
  | single ha hx => exact (hG _ hx).mul ha
  --> a✝¹ : Comb q₁ p F✝;  a✝ : Comb q₁ p G✝;  h : Comb q p' fun t φ => F✝ t fun x => G x t φ
  --> h' : Comb q p' fun t φ => G✝ t fun x => G x t φ
  --> ⊢ Comb q p' fun t φ => (fun t φ => F✝ t φ + G✝ t φ) t fun x => G x t φ
  | add _ _ h h' => exact h.add h'

theorem map (h : Comb q p F) (f : α → β) (hf : ∀ x, p x → p' (f x)) : Comb q p' fun t φ => F t fun x => φ (f x) :=
  h.bind fun x hx => pure (hf x hx)

theorem memLp (h : Comb q p F) (φ : α → ℂ) : MemLp (F · φ) q := by
  induction h with
  --> ⊢ MemLp (fun x => (fun x x_1 => 0) x φ) q volume
  | zero => exact .zero'
  --> a✝¹ : ℝ → ℂ;  x✝ : α;  ha : MemLp a✝¹ q volume;  a✝ : p x✝
  --> ⊢ MemLp (fun x => (fun t φ => a✝¹ t * φ x✝) x φ) q volume
  | single ha _ => exact ha.mul_const _
  --> a✝¹ : Comb q p F✝;  a✝ : Comb q p G✝;  h : MemLp (fun x => F✝ x φ) q volume
  --> h' : MemLp (fun x => G✝ x φ) q volume  ⊢ MemLp (fun x => (fun t φ => F✝ t φ + G✝ t φ) x φ) q volume
  | add _ _ h h' => exact h.add h'

theorem integrable (h : Comb 1 p F) (φ : α → ℂ) : Integrable (F · φ) := memLp_one_iff_integrable.1 (h.memLp φ)

theorem lin (h : Comb q p F) (t : ℝ) : Lin p (F t) := by
  induction h with
  --> ⊢ Lin p ((fun x x_1 => 0) t)
  | zero => exact zero
  --> a✝¹ : ℝ → ℂ;  x✝ : α;  a✝ : MemLp a✝¹ q volume;  hx : p x✝  ⊢ Lin p ((fun t φ => a✝¹ t * φ x✝) t)
  | single _ hx => exact (pure hx).const_mul _
  --> a✝¹ : Comb q p F✝;  a✝ : Comb q p G✝;  h : Lin p (F✝ t);  h' : Lin p (G✝ t)
  --> ⊢ Lin p ((fun t φ => F✝ t φ + G✝ t φ) t)
  | add _ _ h h' => exact h.add h'

theorem exists_sum (h : Comb q p F) :
    ∃ (A : Finset α) (w : α → ℝ → ℂ), (∀ x ∈ A, p x) ∧ F = fun t φ => ∑ x ∈ A, w x t * φ x := by
  classical
  induction h with
  --> ⊢ ∃ A w, (∀ x ∈ A, p x) ∧ (fun x x_1 => 0) = fun t φ => ∑ x ∈ A, w x t * φ x
  | zero => exact ⟨∅, by simp⟩
  --> a : ℝ → ℂ;  x : α;  a✝ : MemLp a q volume;  hx : p x
  --> ⊢ ∃ A w, (∀ x ∈ A, p x) ∧ (fun t φ => a t * φ x) = fun t φ => ∑ x ∈ A, w x t * φ x
  | @single a x _ hx => exact ⟨{x}, fun _ => a, by simpa⟩
  | add _ _ h h' =>
    --> a✝¹ : Comb q p F✝;  a✝ : Comb q p G✝
    --> h : ∃ A w, (∀ x ∈ A, p x) ∧ F✝ = fun t φ => ∑ x ∈ A, w x t * φ x
    --> h' : ∃ A w, (∀ x ∈ A, p x) ∧ G✝ = fun t φ => ∑ x ∈ A, w x t * φ x
    --> ⊢ ∃ A w, (∀ x ∈ A, p x) ∧ (fun t φ => F✝ t φ + G✝ t φ) = fun t φ => ∑ x ∈ A, w x t * φ x
    obtain ⟨A, v, hA, rfl⟩ := h
    --> A : Finset α;  v : α → ℝ → ℂ;  hA : ∀ x ∈ A, p x;  a✝ : Comb q p fun t φ => ∑ x ∈ A, v x t * φ x
    --> ⊢ ∃ A_1 w, (∀ x ∈ A_1, p x) ∧ (fun t φ => (fun t φ => ∑ x ∈ A, v x t * φ x) t φ + G✝ t φ) = fun t φ => ∑ x ∈ A_1, w x t * φ x
    obtain ⟨B, w, hB, rfl⟩ := h'
    --> B : Finset α;  w : α → ℝ → ℂ;  hB : ∀ x ∈ B, p x;  a✝ : Comb q p fun t φ => ∑ x ∈ B, w x t * φ x
    --> ⊢ ∃ A_1 w_1, (∀ x ∈ A_1, p x) ∧ (fun t φ => … + (fun t φ => ∑ x ∈ B, w x t * φ x) t φ) = fun t φ => ∑ x ∈ A_1, w_1 x t * φ x
    exact ⟨A ∪ B, fun x t => (if x ∈ A then v x t else 0) + if x ∈ B then w x t else 0, forall_mem_union.2 ⟨hA, hB⟩,
      by simp [add_mul, sum_add_distrib]⟩

end Comb

namespace Lin

variable {F : (α → ℂ) → ℂ} (h : Lin p F) {φ ψ : α → ℂ}
include h

theorem exists_sum : ∃ (A : Finset α) (w : α → ℂ), (∀ x ∈ A, p x) ∧ F = fun φ => ∑ x ∈ A, w x * φ x :=
  (Comb.exists_sum h).imp fun _ ⟨w, h, e⟩ => ⟨(w · 0), h, congrFun e 0⟩

theorem congr (e : ∀ x, p x → φ x = ψ x) : F φ = F ψ := by
  obtain ⟨A, w, hA, rfl⟩ := h.exists_sum; /-> A : Finset α;  w : α → ℂ;  hA : ∀ x ∈ A, p x;  h : Lin p fun φ => ∑ x ∈ A, w x * φ x  ⊢ (fun φ => ∑ x ∈ A, w x * φ x) φ = (fun φ => ∑ x ∈ A, w x * φ x) ψ -/ exact sum_congr rfl fun x hx => by rw [e x (hA x hx)]

protected theorem map_add : F (fun x => φ x + ψ x) = F φ + F ψ := by
  obtain ⟨A, w, -, rfl⟩ := h.exists_sum; /-> A : Finset α;  w : α → ℂ;  h : Lin p fun φ => ∑ x ∈ A, w x * φ x  ⊢ ((fun φ => ∑ x ∈ A, w x * φ x) fun x => φ x + ψ x) = (fun φ => ∑ x ∈ A, w x * φ x) φ + (fun φ => ∑ x ∈ A, w x * φ x) ψ -/ simp only [mul_add, sum_add_distrib]

protected theorem map_sub : F (fun x => φ x - ψ x) = F φ - F ψ := by simp [eq_sub_iff_add_eq, ← h.map_add]

protected theorem map_mul {c : ℂ} : F (fun x => c * φ x) = c * F φ := by
  obtain ⟨A, w, -, rfl⟩ := h.exists_sum; /-> A : Finset α;  w : α → ℂ;  h : Lin p fun φ => ∑ x ∈ A, w x * φ x  ⊢ ((fun φ => ∑ x ∈ A, w x * φ x) fun x => c * φ x) = c * (fun φ => ∑ x ∈ A, w x * φ x) φ -/ simp only [mul_sum, mul_left_comm]

protected theorem map_sum {B : Finset β} {φ : α → β → ℂ} : F (fun x => ∑ y ∈ B, φ x y) = ∑ y ∈ B, F (φ · y) := by
  obtain ⟨A, w, -, rfl⟩ := h.exists_sum; /-> A : Finset α;  w : α → ℂ;  h : Lin p fun φ => ∑ x ∈ A, w x * φ x  ⊢ ((fun φ => ∑ x ∈ A, w x * φ x) fun x => ∑ y ∈ B, φ x y) = ∑ y ∈ B, (fun φ => ∑ x ∈ A, w x * φ x) fun x => φ x y -/ simp only [mul_sum, A.sum_comm (t := B)]

theorem eq_zero (e : ∀ x, p x → φ x = 0) : F φ = 0 := by rw [← zero_mul (F φ), ← h.map_mul]; /-> ⊢ F φ = F fun x => 0 * φ x -/ exact h.congr (by simpa)

theorem comm {G : (β → ℂ) → ℂ} (hG : Lin p' G) (φ : α → β → ℂ) : F (fun x => G (φ x)) = G fun y => F (φ · y) := by
  obtain ⟨A, w, -, rfl⟩ := hG.exists_sum; /-> A : Finset β;  w : β → ℂ;  hG : Lin p' fun φ => ∑ x ∈ A, w x * φ x  ⊢ (F fun x => (fun φ => ∑ x ∈ A, w x * φ x) (φ x)) = (fun φ => ∑ x ∈ A, w x * φ x) fun y => F fun x => φ x y -/ simp only [h.map_sum, h.map_mul]

theorem bind {G : α → (β → ℂ) → ℂ} (hG : ∀ x, p x → Lin p' (G x)) : Lin p' fun φ => F (G · φ) := Comb.bind h hG

end Lin

theorem Der.memLp {f f' : ℝ → ℂ} (h : Der f f') : MemLp f ⊤ :=
  have := (memLp_top_const (μ := volume) (f 0)).add (memLp_top_of_bound (h.1.continuous_primitive 0).aestronglyMeasurable (∫ t, ‖f' t‖)
    (.of_forall fun _ => intervalIntegral.norm_integral_le_integral_norm_uIoc.trans (setIntegral_le_integral h.1.norm (.of_forall (by simp)))))
  this.ae_eq (.of_forall fun t => (h.2 t).symm)

theorem Comb.integral {F : ℝ → (α → ℂ) → ℂ} (h : Comb 1 p F) : Comb ⊤ p fun t φ => ∫ u in 0..t, F u φ := by
  induction h with
  --> ⊢ Comb ∞ p fun t φ => ∫ (u : ℝ) in 0..t, (fun x x_1 => 0) u φ
  | zero => simpa using zero
  | single ha hx =>
    --> a✝ : ℝ → ℂ;  x✝ : α;  ha : MemLp a✝ 1 volume;  hx : p x✝
    --> ⊢ Comb ∞ p fun t φ => ∫ (u : ℝ) in 0..t, (fun t φ => a✝ t * φ x✝) u φ
    simp only [intervalIntegral.integral_mul_const]
    --> ⊢ Comb ∞ p fun t φ => (∫ (x : ℝ) in 0..t, a✝ x) * φ x✝
    exact single (Der.memLp ⟨memLp_one_iff_integrable.1 ha, by simp⟩) hx
  --> a : Comb 1 p F✝;  b : Comb 1 p G✝;  h : Comb ∞ p fun t φ => ∫ (u : ℝ) in 0..t, F✝ u φ
  --> h' : Comb ∞ p fun t φ => ∫ (u : ℝ) in 0..t, G✝ u φ
  --> ⊢ Comb ∞ p fun t φ => ∫ (u : ℝ) in 0..t, (fun t φ => F✝ t φ + G✝ t φ) u φ
  | add a b h h' => exact (h.add h').of_eq fun _ φ =>
      (intervalIntegral.integral_add (a.integrable φ).intervalIntegrable (b.integrable φ).intervalIntegrable).symm

/-! ### Supports -/

variable {L} {s : ℝ → Step} {m n η j : ℕ} {g h k : Grp ι}

/-- `J` is what `m` lines between `A` and `B` may leave. -/
def Rest (m : ℕ) (A B J : Multiset Site) : Prop := J ≤ A + B ∧ J.card + 2 * m = A.card + B.card ∧ m ≤ A.card ∧ m ≤ B.card

def Joins (m : ℕ) (g h k : Grp ι) : Prop :=
  ∃ o, k.leaves = g.leaves + h.leaves.map (fun x => (x.1, x.2 + o)) ∧ Rest m g.legs (move o h.legs) k.legs

theorem Rest.succ {A B J : Multiset Site} {x y : Site} (hx : x ∈ A) (hy : y ∈ B) (h : Rest m (A.erase x) (B.erase y) J) :
    Rest (m + 1) A B J := ⟨h.1.trans (add_le_add (A.erase_le x) (B.erase_le y)), by
  --> ⊢ J.card + 2 * (m + 1) = A.card + B.card ∧ m + 1 ≤ A.card ∧ m + 1 ≤ B.card
  rw [← A.card_erase_add_one hx, ← B.card_erase_add_one hy]; have := h.2; /-> this : J.card + 2 * m = (A.erase x).card + (B.erase y).card ∧ m ≤ (A.erase x).card ∧ m ≤ (B.erase y).card  ⊢ J.card + 2 * (m + 1) = (A.erase x).card + 1 + ((B.erase y).card + 1) ∧ m + 1 ≤ (A.erase x).card + 1 ∧ m + 1 ≤ (B.erase y).card + 1 -/ omega⟩

theorem move_erase (o x : Site) (A : Multiset Site) : move o (A.erase x) = (move o A).erase (x + o) :=
  A.map_erase _ (add_left_injective o) x

theorem comb_pairs {w : ℝ → Site → ℂ} (hw : ∀ d, MemLp (w · d) ⊤) (m : ℕ) (A B : Multiset Site) :
    Comb ⊤ (Rest m A B) fun t φ => pairs (w t) φ m A B := by
  induction m generalizing A B with
  --> ⊢ Comb ∞ (Rest 0 A B) fun t φ => pairs (w t) φ 0 A B
  | zero => exact .pure (by simp [Rest])
  --> ih : ∀ (A B : Multiset Site), Comb ∞ (Rest m A B) fun t φ => pairs (w t) φ m A B
  --> ⊢ Comb ∞ (Rest (m + 1) A B) fun t φ => pairs (w t) φ (m + 1) A B
  | succ m ih => exact .msum fun x hx => .msum fun y hy => ((ih _ _).map id fun _ => Rest.succ hx hy).mul (hw _)

theorem lin_pairs (w : Site → ℂ) (m : ℕ) (A B : Multiset Site) : Lin (Rest m A B) (pairs w · m A B) :=
  comb_pairs (fun d => memLp_top_const (w d)) m A B

theorem Reg.merge (hs : Reg q s) (m : ℕ) (g h : Grp ι) : Comb q (Joins m g h) fun t φ => merge L (s t) m g h φ := by
  obtain ⟨D, hD⟩ := hs.fin
  --> D : Finset Site;  hD : ∀ (t : ℝ), Function.support (s t).dline ⊆ ↑D
  have h1 (a b : ℕ) : MemLp (fun t => (((s t).core ^ a / b : ℝ) : ℂ)) ⊤ := by
    induction a with
    --> ⊢ MemLp (fun t => ↑((s t).core ^ 0 / ↑b)) ∞ volume
    | zero => exact memLp_top_const ((1 / b : ℝ) : ℂ)
    --> ih : MemLp (fun t => ↑((s t).core ^ a / ↑b)) ∞ volume
    --> ⊢ MemLp (fun t => ↑((s t).core ^ (a + 1) / ↑b)) ∞ volume
    | succ a ih => simpa [pow_succ', mul_div_assoc] using ih.mul' (r := ⊤) hs.core
  simp only [H.merge, fun t (f : Site → ℂ) => finsum_eq_sum_of_support_subset _ ((Function.support_mul_subset_left _ f).trans (hD t))]
  refine .sub ?_ (.mul (q₂ := ⊤) hs.dcore (.msum fun x _ => .msum fun y _ => .sum fun d _ =>
    ((comb_pairs hs.line _ _ _).map _ fun _ h => ⟨_, rfl, h⟩).mul (h1 _ _)))
  --> ⊢ Comb q (Joins m g h) fun t φ => if m = 0 then 0 else (Multiset.map (fun x => (Multiset.map (fun x_1 => ∑ i ∈ D, (s t).dline i * glue L (s t) (m - 1) 0 { leaves := g.leaves, legs := g.legs.erase x } { leaves := h.leaves, legs := h.legs.erase x_1 } (x + i - x_1) φ) h.legs).sum) g.legs).sum
  obtain _ | m := m
  --> ⊢ Comb q (Joins 0 g h) fun t φ => if 0 = 0 then 0 else (Multiset.map (fun x => (Multiset.map (fun x_1 => ∑ i ∈ D, (s t).dline i * glue L (s t) (0 - 1) 0 … … (x + i - x_1) φ) h.legs).sum) g.legs).sum
  · exact .zero
  --> ⊢ Comb q (Joins (m + 1) g h) fun t φ => if m + 1 = 0 then 0 else (Multiset.map (fun x => (Multiset.map (fun x_1 => ∑ i ∈ D, (s t).dline i * glue L (s t) (m + 1 - 1) 0 … … (x + i - x_1) φ) h.legs).sum) g.legs).sum
  exact .msum fun x hx => .msum fun y hy => .sum fun d _ => .mul (q₂ := ⊤) (hs.dline d) (((comb_pairs hs.line _ _ _).map _
    fun _ h => ⟨_, rfl, .succ hx (Multiset.mem_map_of_mem _ hy) (move_erase _ _ _ ▸ h)⟩).mul (h1 _ _))

theorem reg_const {s : Step} (h : s.dline.support.Finite) : Reg ⊤ fun _ => s :=
  ⟨fun _ => memLp_top_const _, memLp_top_const _, fun _ => memLp_top_const _, memLp_top_const _, h.toFinset, by simp⟩

theorem lin_merge {s : Step} (hs : s.dline.support.Finite) (m : ℕ) (g h : Grp ι) : Lin (Joins m g h) (merge L s m g h) :=
  (reg_const hs).merge m g h

@[simp] theorem sitesOf_add (a b : Multiset (ι × Site)) : L.sitesOf (a + b) = L.sitesOf a + L.sitesOf b := a.add_bind _ _

@[simp] theorem sitesOf_map (a : Multiset (ι × Site)) (o : Site) :
    L.sitesOf (a.map fun x => (x.1, x.2 + o)) = move o (L.sitesOf a) := by
  simp [Leaves.sitesOf, move, Multiset.bind_map, Multiset.map_bind, add_assoc]

@[simp] theorem card_move (o : Site) (A : Multiset Site) : (move o A).card = A.card := A.card_map _

theorem Typ.join {a b e f i l : ℕ} (hg : Typ L a e i g) (hh : Typ L b f l h) (hk : Joins m g h k)
    (h1 : a + b ≤ n ∧ e + f = η ∧ i + l = j + 2 * m) : Typ L n η j k := by
  obtain ⟨o, h2, h3, h4, -⟩ := hk
  --> o : Site;  h2 : k.leaves = g.leaves + Multiset.map (fun x => (x.1, x.2 + o)) h.leaves
  --> h3 : k.legs ≤ g.legs + move o h.legs;  h4 : k.legs.card + 2 * m = g.legs.card + (move o h.legs).card
  rw [card_move, hg.legs, hh.legs] at h4
  --> h4 : k.legs.card + 2 * m = i + l
  refine ⟨?_, ?_, ?_, by omega, ?_⟩ <;> rw [h2]
  --> ⊢ ∀ x ∈ g.leaves + Multiset.map (fun x => (x.1, x.2 + o)) h.leaves, x.1 ∈ L.all
  · exact fun x hx => (Multiset.mem_add.1 hx).elim (hg.mem x) fun hx => (Multiset.mem_map.1 hx).elim fun y h => h.2 ▸ hh.mem y h.1
  --> ⊢ k.legs ⊆ L.sitesOf (g.leaves + Multiset.map (fun x => (x.1, x.2 + o)) h.leaves)
  · rw [sitesOf_add, sitesOf_map]
    --> ⊢ k.legs ⊆ L.sitesOf g.leaves + move o (L.sitesOf h.leaves)
    exact fun x hx => Multiset.mem_add.2 ((Multiset.mem_add.1 (Multiset.mem_of_le h3 hx)).imp (hg.sub ·) (Multiset.map_subset_map hh.sub ·))
  --> ⊢ (L.sitesOf (g.leaves + Multiset.map (fun x => (x.1, x.2 + o)) h.leaves)).card ≤ n
  · simpa using (add_le_add hg.size hh.size).trans h1.1
  --> ⊢ (Multiset.map (fun x => L.eta x.1) (g.leaves + Multiset.map (fun x => (x.1, x.2 + o)) h.leaves)).sum = η
  · simp [hg.eta, hh.eta, h1]

theorem mem_choices {free : Prop} [Decidable free] {c : ℕ × ℕ × ℕ × ℕ} : c ∈ choices L free n η j ↔
    (c.1 < n ∧ c.2.1 < η + 1 ∧ c.2.2.1 < j + 1 ∧ c.2.2.2 < L.c * L.N + 1) ∧ n ≤ 2 * c.1 ∧ (c.2.2.1 + c.2.2.2 + c.2.1) % 2 = 0 ∧
    c.2.2.1 + c.2.2.2 ≤ L.maxLegs c.1 ∧ j - c.2.2.1 + c.2.2.2 ≤ L.maxLegs (n - c.1) ∧ ¬(free ∧ j = 0 ∧ c.2.2.2 = 1) := by
  simp only [choices, mem_filter, mem_product, mem_range]

theorem Reg.free (hs : Reg q s) : NullMeasurableSet {t | (s t).core = 1} := by
  simpa using hs.core.1.nullMeasurableSet_eq_fun aestronglyMeasurable_one

theorem Reg.step (hs : Reg q s) {F : ℝ → Gas ι} (hF : ∀ m < n, ∀ η j, Comb ⊤ (Typ L m η j) (F · m η j)) (η j : ℕ) :
    Comb q (Typ L n η j) fun t => step L (s t) (F t) n η j := by
  have (P : Prop) [Decidable P] := Comb.sum (q := q) (A := choices L P n η j) fun c hc =>
    have ⟨h1, h2, _⟩ := mem_choices.1 hc
    .const_mul ((hF _ h1.1 c.2.1 (c.2.2.1 + c.2.2.2)).bind (q₂ := q) fun g hg =>
      (hF (n - c.1) (by omega) (η - c.2.1) (j - c.2.2.1 + c.2.2.2)).bind fun h hh =>
      (hs.merge (L := L) c.2.2.2 g h).map (p' := Typ L n η j) id fun k hk => hg.join hh hk (by omega)) (half n c.1)
  --> this : ∀ (P : Prop) [inst : Decidable P], Comb q (Typ L n η j) fun t φ => ∑ x ∈ choices L P n η j, ↑(half n x.1) * F t x.1 x.2.1 (x.2.2.1 + x.2.2.2) fun x_1 => F t (n - x.1) (η - x.2.1) (j - x.2.2.1 + x.2.2.2) fun x_2 => H.merge L (s t) x.2.2.2 x_1 x_2 fun x => φ (id x)
  exact ((this True).ite hs.free).add ((this False).ite hs.free.compl) |>.of_eq fun t φ => by
    --> t : ℝ;  φ : Grp ι → ℂ  ⊢ (long)
    by_cases h : (s t).core = 1 <;> simp [H.step, h]

theorem Good.step {F : Gas ι} (hF : Good L F) {s : Step} (hs : s.dline.support.Finite) : Good L (step L s F) :=
  fun _ hn => (reg_const hs).step fun m hm => hF m (hm.trans hn)

theorem Smooth.reg (hs : Smooth s) : Reg 1 s := ⟨fun d => (hs.line d).memLp, hs.core.memLp,
  fun d => memLp_one_iff_integrable.2 (integrable_neg_iff.1 (hs.line d).1), memLp_one_iff_integrable.2 hs.core.1, hs.fin⟩

theorem cflow_eq (s : ℝ → Step) (bar : ι → PowerSeries ℝ) (t : ℝ) (n η j : ℕ) (φ : Grp ι → ℂ) :
    cflow L s bar t n η j φ = base L bar n η j φ + ∫ u in 0..t, step L (s u) (cflow L s bar u) n η j φ := by
  rw [cflow]
  --> ⊢ base L bar n η j φ + ∫ (u : ℝ) in 0..t, step L (s u) (fun m η j φ => if m < n then cflow L s bar u m η j φ else 0) n η j φ = …
  refine congrArg _ (intervalIntegral.integral_congr fun u _ => sum_congr rfl fun c hc => ?_)
  --> u : ℝ;  x✝ : u ∈ Set.uIcc 0 t;  c : ℕ × ℕ × ℕ × ℕ;  hc : c ∈ choices L ((s u).core = 1) n η j
  --> ⊢ (↑(half n c.1) * … c.1 c.2.1 (c.2.2.1 + c.2.2.2) fun g => (fun m η j φ => if m < n then cflow L s bar u m η j φ else 0) (n - c.1) (η - c.2.1) (j - c.2.2.1 + c.2.2.2) fun h => merge L (s u) c.2.2.2 g h φ) = ↑(half n c.1) * cflow L s bar u c.1 c.2.1 (c.2.2.1 + c.2.2.2) fun g => cflow L s bar u (n - c.1) (η - c.2.1) (j - c.2.2.1 + c.2.2.2) fun h => merge L (s u) c.2.2.2 g h φ
  obtain ⟨h1, h2, -⟩ := mem_choices.1 hc
  --> h1 : c.1 < n ∧ c.2.1 < η + 1 ∧ c.2.2.1 < j + 1 ∧ c.2.2.2 < L.c * L.N + 1;  h2 : n ≤ 2 * c.1
  simp (disch := omega) only [if_pos]

@[simp] theorem cflow_zero (s : ℝ → Step) (bar : ι → PowerSeries ℝ) : cflow L s bar 0 = base L bar := by ext; /-> x✝³ x✝² x✝¹ : ℕ;  x✝ : Grp ι → ℂ  ⊢ cflow L s bar 0 x✝³ x✝² x✝¹ x✝ = base L bar x✝³ x✝² x✝¹ x✝ -/ simp [cflow_eq s bar 0]

section

variable {f : Polynomial (PowerSeries ℝ)} {bar : ι → PowerSeries ℝ} (hL : L.Complete f) (hb : L.Graded bar)
include hL hb

theorem good_base : Good L (base L bar) := fun n hn η j => .sum fun i hi => by
  --> ⊢ Comb ∞ (Typ L n η j) fun x φ => ↑((PowerSeries.coeff n) (bar i)) * φ { leaves := {(i, 0)}, legs := L.legs i }
  obtain ⟨hi, h⟩ := mem_filter.1 hi
  --> hi : i ∈ L.all;  h : L.eta i = η ∧ (L.legs i).card = j
  by_cases h0 : (bar i).coeff n = 0
  --> h0 : (PowerSeries.coeff n) (bar i) = 0
  · simpa [h0] using .zero
  --> h0 : ¬(PowerSeries.coeff n) (bar i) = 0
  exact .single (memLp_top_const _) (by constructor <;> simp [Leaves.sitesOf, move, hi, h, hL.sites i hi, hb i hi n hn h0])

theorem good_flow {s : ℕ → Step} {t : ℕ} (hs : ∀ u < t, (s u).dline.support.Finite) : Good L (flow L s bar t) := by
  induction t with
  --> hs : ∀ u < 0, (Function.support (s u).dline).Finite  ⊢ Good L (flow L s bar 0)
  | zero => exact good_base hL hb
  | succ t ih =>
    --> ih : (∀ u < t, (Function.support (s u).dline).Finite) → Good L (flow L s bar t)
    --> hs : ∀ u < t + 1, (Function.support (s u).dline).Finite  ⊢ Good L (flow L s bar (t + 1))
    rw [Nat.forall_lt_succ_right] at hs
    --> hs : (∀ m < t, (Function.support (s m).dline).Finite) ∧ (Function.support (s t).dline).Finite
    exact fun n hn η j => (ih hs.1 n hn η j).add ((ih hs.1).step hs.2 n hn η j)

variable (hs : Smooth s)
include hs

theorem comb_cflow (hn : n < L.N) (η j : ℕ) : Comb ⊤ (Typ L n η j) (cflow L s bar · n η j) := by
  induction n using Nat.strong_induction_on generalizing η j with | _ n ih
  --> ih : ∀ m < n, m < L.N → ∀ (η j : ℕ), Comb ∞ (Typ L m η j) fun x => cflow L s bar x m η j
  exact ((good_base hL hb n hn η j).add (hs.reg.step (fun m hm => ih m hm (hm.trans hn)) η j).integral).of_eq
    fun _ _ => (cflow_eq ..).symm

theorem good_cflow (t : ℝ) : Good L (cflow L s bar t) := fun _ hn η j => (comb_cflow hL hb hs hn η j).lin t

theorem integrable_step (hn : n < L.N) (η j : ℕ) (φ : Grp ι → ℂ) : Integrable fun t => step L (s t) (cflow L s bar t) n η j φ :=
  (hs.reg.step (fun _ hm => comb_cflow hL hb hs (hm.trans hn)) η j).integrable φ

theorem cflow_sub (hn : n < L.N) (η j : ℕ) (φ : Grp ι → ℂ) (a b : ℝ) :
    cflow L s bar b n η j φ - cflow L s bar a n η j φ = ∫ u in a..b, step L (s u) (cflow L s bar u) n η j φ := by
  rw [cflow_eq, cflow_eq, add_sub_add_left_eq_sub, intervalIntegral.integral_interval_sub_left] <;>
    exact (integrable_step hL hb hs hn η j φ).intervalIntegrable

end

theorem Typ.valid (h : Typ L n 2 j g) : L.Valid g.code :=
  ⟨Multiset.forall_mem_map_iff.2 fun x hx => ⟨h.mem x hx, par_lt _⟩, by simpa [Grp.code] using h.eta⟩

/-! ### The exact path -/

theorem Der.congr {f f' g g' : ℝ → ℂ} (h : Der f f') (e : ∀ t, f t = g t) (e' : ∀ t, f' t = g' t) : Der g g' :=
  funext e ▸ funext e' ▸ h

theorem der_of_right {f f' : ℝ → ℝ} (hf : Continuous f) (h : ∀ t, HasDerivWithinAt f (f' t) (.Ioi t) t) (h0 : ∀ t, 0 ≤ f' t)
    {M : ℝ} (hM : ∀ a b, f a - f b ≤ M) (c : ℂ) : Der (c * f ·) (c * f' ·) := by
  have h1 (a b) : IntegrableOn f' (.Ioc a b) :=
    intervalIntegral.integrableOn_deriv_right_of_nonneg hf.continuousOn (fun t _ => h t) fun t _ => h0 t
  have h2 (a b) := intervalIntegral.integral_eq_sub_of_hasDeriv_right hf.continuousOn (fun t _ => h t) ⟨h1 a b, h1 b a⟩
  --> h2 : ∀ (a b : ℝ), ∫ (y : ℝ) in a..b, f' y = f b - f a
  exact ⟨(integrable_of_intervalIntegral_norm_bounded M (fun _ => h1 _ _) Filter.tendsto_neg_atTop_atBot Filter.tendsto_id
    (.of_forall fun t => by simp only [Real.norm_of_nonneg (h0 _), h2, hM])).ofReal.const_mul c,
    by simp [intervalIntegral.integral_ofReal, h2, mul_sub]⟩

theorem hasDeriv_max {f : ℝ → ℝ} {f' t : ℝ} (h : HasDerivWithinAt f f' (.Ioi t) t) (hf : Monotone f) (c : ℝ) :
    HasDerivWithinAt (fun t => max (f t) c) (if c ≤ f t then f' else 0) (.Ioi t) t := by
  split_ifs with h1
  --> h1 : c ≤ f t  ⊢ HasDerivWithinAt (fun t => max (f t) c) f' (Set.Ioi t) t
  · exact h.congr (fun u hu => max_eq_left (h1.trans (hf hu.le))) (max_eq_left h1)
  --> h1 : ¬c ≤ f t  ⊢ HasDerivWithinAt (fun t => max (f t) c) 0 (Set.Ioi t) t
  · exact (hasDerivWithinAt_const _ _ c).congr_of_eventuallyEq
      ((h.continuousWithinAt.eventually_le_const (not_le.1 h1)).mono fun _ => max_eq_right) (max_eq_right (not_le.1 h1).le)

variable (P : H.Path)

@[simp] theorem pause_natCast (t : ℕ) : pause P t = (min t P.t2 - P.t1 : ℕ) := by
  rw [pause]; norm_cast; simp only [Int.subNatNat_eq_coe]; /-> ⊢ max (↑(min t P.t2) - ↑P.t1) 0 = ↑(min t P.t2 - P.t1) -/ omega

@[simp] theorem clev_natCast (t : ℕ) : clev P t = P.lev t := by
  rw [clev, pause_natCast, ← Nat.cast_sub (by omega), Path.lev, Nat.cast_add]

theorem clev_mono : Monotone (clev P) := fun a b h => by unfold clev pause; /-> ⊢ ↑P.lev0 + (a - max (min a ↑P.t2 - ↑P.t1) 0) ≤ ↑P.lev0 + (b - max (min b ↑P.t2 - ↑P.t1) 0) -/ grind

theorem finite_kapR (r : ℕ) : (kapR r).support.Finite := (Set.finite_Icc (-r : Site) r).subset fun d h => by
  --> ⊢ d ∈ Set.Icc (-↑r) ↑r
  have := (ite_ne_right_iff.1 h).1.2
  --> this : d.1.natAbs ≤ r ∧ d.2.natAbs ≤ r
  simp [Prod.le_def]; /-> ⊢ (-↑r ≤ d.1 ∧ -↑r ≤ d.2) ∧ d.1 ≤ ↑r ∧ d.2 ≤ ↑r -/ omega

theorem smooth_cstep (hP : P.t1 ≤ P.t2) {k : Site → ℂ} (hk : k.support.Finite) : Smooth (cstep P k) := by
  rify at hP
  --> hP : ↑P.t1 ≤ ↑P.t2
  have h0 (t) := hasDeriv_max (hasDerivWithinAt_id t _) monotone_id
  --> h0 : ∀ (t c : ℝ), HasDerivWithinAt (fun t => max (id t) c) (if c ≤ id t then 1 else 0) (Set.Ioi t) t
  have h1 (t : ℝ) : HasDerivWithinAt (pause P) (if P.t1 ≤ t ∧ t < P.t2 then 1 else 0) (.Ioi t) t := by
    rw [show pause P = fun t : ℝ => max t P.t1 - max t P.t2 + (P.t2 - P.t1) by grind only [pause, max_def, min_def]]
    --> ⊢ HasDerivWithinAt (fun t => max t ↑P.t1 - max t ↑P.t2 + (↑P.t2 - ↑P.t1)) … (Set.Ioi t) t
    exact (((h0 t _).sub (h0 t _)).add_const _).congr_deriv (by grind only [id])
  have h2 : Continuous (pause P) := by unfold pause; /-> ⊢ Continuous fun t => max (min t ↑P.t2 - ↑P.t1) 0 -/ fun_prop
  have h3 (t : ℝ) : HasDerivWithinAt (fun t => -pw (clev P t))
      (if P.t1 ≤ t ∧ t < P.t2 then 0 else Real.log 2 / 2 ^ 44 * pw (clev P t)) (.Ioi t) t :=
    (((((hasDerivWithinAt_id t _).sub (h1 t)).const_add _).neg.div_const _).const_rpow two_pos).neg.congr_deriv
      (by split <;> simp [pw, clev]; /-> t : ℝ;  h✝ : ¬(↑P.t1 ≤ t ∧ t < ↑P.t2)  ⊢ -(Real.log 2 * (-1 / 2 ^ 44) * 2 ^ ((pause P t - t + -↑P.lev0) / 2 ^ 44)) = Real.log 2 / 2 ^ 44 * 2 ^ ((pause P t - t + -↑P.lev0) / 2 ^ 44) -/ ring)
  refine ⟨fun d => (der_of_right (by unfold pw clev; fun_prop (disch := simp)) (fun t => hasDeriv_max (h3 t)
    (pw_anti.antitone.comp_monotone (clev_mono P)).neg (-‖k d‖)) (fun t => by positivity [pw_pos (clev P t)]) (M := ‖k d‖)
    (by have := norm_nonneg (k d); grind [pw_pos]) (-(k d / ‖k d‖))).congr (by simp [cstep, max_neg_neg]) fun t => ?_,
    (der_of_right h2 h1 (fun _ => by positivity) (M := P.t2 - P.t1) (by grind [pause]) (P.t2 - P.t1 : ℕ)⁻¹).congr
    (by simp [cstep, div_eq_inv_mul]) fun t => ?_, hk.toFinset, fun t => Function.support_subset_iff'.2 (by simp +contextual [cstep])⟩ <;>
  simp only [cstep, neg_le_neg_iff, ite_and (¬_)] <;> split_ifs <;> simp

end

end Fl
end

section -- Mach.Sem
/-! The flow as a mixture of merges, each of which is an average of terms of modulus at most 1. -/

namespace Mach

open Finset H Fl Numerics Complex
open Ker (path)

set_option maxHeartbeats 200000

noncomputable section

variable {α β ι : Type} {p : α → Prop} {q : β → Prop} {F G : (α → ℂ) → ℂ} {M N : ℝ}

/-- A finite combination of values at points that satisfy `p`, of total mass at most `M`. -/
structure Mass (p : α → Prop) (F : (α → ℂ) → ℂ) (M : ℝ) : Prop where
  lin : Lin p F
  le : ∀ φ, (∀ a, p a → ‖φ a‖ ≤ 1) → ‖F φ‖ ≤ M

namespace Mass

theorem zero (h : 0 ≤ M) : Mass p (fun _ => 0) M := ⟨.zero, by simp [h]⟩

theorem pure {a : α} (h : p a) : Mass p (fun φ => φ a) 1 := ⟨.pure h, fun _ k => k a h⟩

theorem mono (h : Mass p F M) (k : M ≤ N) : Mass p F N := ⟨h.lin, fun φ a => (h.le φ a).trans k⟩

theorem mul {c : ℂ} (h : Mass p F M) (k : ‖c‖ * M ≤ N) : Mass p (fun φ => c * F φ) N :=
  ⟨h.lin.const_mul c, fun φ a => by grw [norm_mul, h.le φ a, k]⟩

theorem div (h : Mass p F M) : Mass p (fun φ => (M : ℂ)⁻¹ * F φ) 1 :=
  h.mul ((mul_le_mul_of_nonneg_left (le_abs_self M) (norm_nonneg _)).trans (by simp [inv_mul_le_one]))

theorem add (h : Mass p F M) (k : Mass p G N) : Mass p (fun φ => F φ + G φ) (M + N) :=
  ⟨h.lin.add k.lin, fun φ a => norm_add_le_of_le (h.le φ a) (k.le φ a)⟩

theorem msum {A : Multiset β} {F : β → (α → ℂ) → ℂ} {M : β → ℝ} (h : ∀ x ∈ A, Mass p (F x) (M x)) :
    Mass p (fun φ => (A.map (F · φ)).sum) (A.map M).sum := by
  induction A using Multiset.induction <;> simp_all [zero, add]

theorem card {A : Multiset β} {F : β → (α → ℂ) → ℂ} (h : ∀ x ∈ A, Mass p (F x) M) :
    Mass p (fun φ => (A.map (F · φ)).sum) (A.card * M) := by simpa using msum h

theorem bind (h : Mass p F M) {G : α → (β → ℂ) → ℂ} (k : ∀ x, p x → Mass q (G x) 1) : Mass q (fun φ => F (G · φ)) M :=
  ⟨h.lin.bind fun x a => (k x a).lin, fun φ b => h.le _ fun x a => (k x a).le φ b⟩

end Mass

/-- `pairs`, as an average. -/
def wires (w : Site → ℂ) (φ : Multiset Site → ℂ) : ℕ → Multiset Site → Multiset Site → ℂ
  | 0, A, B => φ (A + B)
  | m + 1, A, B => ((A.card * B.card : ℝ) : ℂ)⁻¹ *
    (A.map fun x => (B.map fun y => w (y - x) * wires w φ m (A.erase x) (B.erase y)).sum).sum

theorem mul_msum {A B : Multiset α} {a b : ℂ} {f g : α → α → ℂ} (h : ∀ u ∈ A, ∀ v ∈ B, a * f u v = b * g u v) :
    a * (A.map fun u => (B.map (f u)).sum).sum = b * (A.map fun u => (B.map (g u)).sum).sum := by
  simp +contextual only [← Multiset.sum_map_mul_left, h]

theorem pairs_eq (w : Site → ℂ) (c : ℂ) (φ m A B) :
    pairs (c * w ·) φ m A B = A.card.descFactorial m * B.card.descFactorial m * c ^ m * wires w φ m A B := by
  induction m generalizing A B with
  --> ⊢ pairs (fun x => c * w x) φ 0 A B = ↑(A.card.descFactorial 0) * ↑(B.card.descFactorial 0) * c ^ 0 * wires w φ 0 A B
  | zero => simp [pairs, wires]
  | succ m ih =>
    --> ih : ∀ (A B : Multiset Site), pairs (fun x => c * w x) φ m A B = ↑(A.card.descFactorial m) * ↑(B.card.descFactorial m) * c ^ m * wires w φ m A B
    --> ⊢ pairs (fun x => c * w x) φ (m + 1) A B = ↑(A.card.descFactorial (m + 1)) * ↑(B.card.descFactorial (m + 1)) * c ^ (m + 1) * wires w φ (m + 1) A B
    rw [wires, ← mul_assoc]
    --> ⊢ … = … * (↑(↑A.card * ↑B.card))⁻¹ * (Multiset.map (fun x => (Multiset.map (fun y => w (y - x) * wires w φ m (A.erase x) (B.erase y)) B).sum) A).sum
    refine (one_mul _).symm.trans (mul_msum fun x hx y hy => ?_)
    --> x : Site;  hx : x ∈ A;  y : Site;  hy : y ∈ B
    --> ⊢ 1 * ((fun x => c * w x) (y - x) * pairs (fun x => c * w x) φ m (A.erase x) (B.erase y)) = … * (w (y - x) * wires w φ m (A.erase x) (B.erase y))
    simp only [ih, ← A.card_erase_add_one hx, ← B.card_erase_add_one hy, Nat.succ_descFactorial_succ]
    --> ⊢ 1 * (c * w (y - x) * (↑((A.erase x).card.descFactorial m) * ↑((B.erase y).card.descFactorial m) * c ^ m * wires w φ m (A.erase x) (B.erase y))) = ↑(((A.erase x).card + 1) * (A.erase x).card.descFactorial m) * ↑(((B.erase y).card + 1) * (B.erase y).card.descFactorial m) * c ^ (m + 1) * (↑(↑((A.erase x).card + 1) * ↑((B.erase y).card + 1)))⁻¹ * …
    push_cast; /-> ⊢ … = (↑(A.erase x).card + 1) * ↑((A.erase x).card.descFactorial m) * ((↑(B.erase y).card + 1) * ↑((B.erase y).card.descFactorial m)) * c ^ (m + 1) * ((↑(A.erase x).card + 1) * (↑(B.erase y).card + 1))⁻¹ * … -/ field

theorem mass_wires {w : Site → ℂ} (hw : ∀ d, ‖w d‖ ≤ 1) (m A B) : Mass (Rest m A B) (wires w · m A B) 1 := by
  induction m generalizing A B with
  --> ⊢ Mass (Rest 0 A B) (fun x => wires w x 0 A B) 1
  | zero => exact .pure (by simp [Rest])
  | succ m ih =>
    --> ih : ∀ (A B : Multiset Site), Mass (Rest m A B) (fun x => wires w x m A B) 1
    --> ⊢ Mass (Rest (m + 1) A B) (fun x => wires w x (m + 1) A B) 1
    exact ((Mass.card fun x hx => .card fun y hy => ((ih _ _).bind fun _ h => .pure (h.succ hx hy)).mul
      ((mul_one _).trans_le (hw _))).mono (by simp)).div

def ray (s τ : ℕ) (d : Site) : ℂ := I ^ path.ph d * pw (max (path.ell d) (path.lev τ) - path.lev (kStart s) : ℕ)

theorem norm_phase (a b : ℕ) : ‖I ^ a * pw b‖ ≤ 1 := by simpa [abs_of_pos (pw_pos _)] using pw_anti.antitone b.cast_nonneg

theorem norm_core (τ k : ℕ) : ‖((path.steps τ).core : ℂ) ^ k‖ ≤ 1 := by
  simp only [norm_pow, H.Path.steps, ofReal_div, ofReal_natCast, norm_div, norm_natCast]
  --> ⊢ (↑(min τ path.t2 - path.t1) / ↑(path.t2 - path.t1)) ^ k ≤ 1
  exact pow_le_one₀ (by positivity) (div_le_one_of_le₀ (Nat.cast_le.2 (by omega)) (by simp))

/-- A merge in cell `s`, by `m` lines, of children of orders `a` and `b`, with `e` and `f` field legs, that keep `A` and `B` legs. -/
structure Rec where
  (s e f m a b A B : ℕ)

variable (L : Leaves ι)

def shift (o : Site) (h : Grp ι) : Grp ι := ⟨h.leaves.map fun x => (x.1, x.2 + o), move o h.legs⟩

def touch (g h : Grp ι) (o : Site) : ℕ := (L.sitesOf g.leaves ×ˢ L.sitesOf h.leaves).countP fun p => p.2 + o - p.1 ∈ king

def tie (s τ m : ℕ) (g h : Grp ι) (φ : ℕ × Grp ι → ℂ) : ℂ :=
  wires (ray s τ) (fun J => φ ⟨τ + 1, g.leaves + h.leaves, J⟩) m g.legs h.legs

def ends (y : ℕ) (g : Grp ι) : Multiset Site := if y = 0 then g.legs else L.sitesOf g.leaves

def cut (y : ℕ) (g : Grp ι) (u : Site) : Grp ι := ⟨g.leaves, if y = 0 then g.legs.erase u else g.legs⟩

def dirs (y s τ : ℕ) : Finset Site := if y = 0 then {d ∈ path.ball s | path.ell d ≤ path.lev τ} else king

def placed (y s τ m : ℕ) (g h : Grp ι) (u v d : Site) (φ : ℕ × Grp ι → ℂ) : ℂ :=
  I ^ (if y = 0 then path.ph d else 2) * pw (path.lev τ - path.lev (kStart s) : ℕ) *
    ((path.steps τ).core ^ (touch L g h (u + d - v) - y) * tie s τ (m - (1 - y)) (cut y g u) (shift (u + d - v) (cut y h v)) φ)

namespace Rec

variable (R : Rec)

def may : ℕ := if kM1 ≤ R.s ∧ R.s < kM2 ∨ R.m = 0 then 1 else 0
def na : ℕ := if R.may = 0 then R.A + R.m else R.a
def nb : ℕ := if R.may = 0 then R.B + R.m else R.b
def nd : ℕ := if R.may = 0 then kCount R.s else 9
def nt : ℕ := kStart (R.s + 1) - kStart R.s

theorem may_cases : R.may = 0 ∧ 0 < R.m ∧ ¬(kM1 ≤ R.s ∧ R.s < kM2) ∨ R.may = 1 ∧ (kM1 ≤ R.s ∧ R.s < kM2 ∨ R.m = 0) := by
  unfold may; /-> ⊢ (if kM1 ≤ R.s ∧ R.s < kM2 ∨ R.m = 0 then 1 else 0) = 0 ∧ 0 < R.m ∧ ¬(kM1 ≤ R.s ∧ R.s < kM2) ∨ (if kM1 ≤ R.s ∧ R.s < kM2 ∨ R.m = 0 then 1 else 0) = 1 ∧ (kM1 ≤ R.s ∧ R.s < kM2 ∨ R.m = 0) -/ split <;> omega

end Rec

def joins (R : Rec) (τ : ℕ) (g h : Grp ι) (φ : ℕ × Grp ι → ℂ) : ℂ := ((R.nb * R.na * R.nd : ℝ) : ℂ)⁻¹ *
  ((ends L R.may g).map fun u => ((ends L R.may h).map fun v => ∑ d ∈ dirs R.may R.s τ, placed L R.may R.s τ R.m g h u v d φ).sum).sum

/-- Groups come with 1 + the time of their last merge. -/
def link (R : Rec) (x y : ℕ × Grp ι) (φ : ℕ × Grp ι → ℂ) : ℂ := ((R.nt : ℝ) : ℂ)⁻¹ *
  ∑ τ ∈ Ico (kStart R.s) (kStart (R.s + 1)), (if max x.1 y.1 ≤ τ then 1 else 0) * joins L R τ x.2 y.2 φ

variable {L} {R : Rec} {g h : Grp ι} {e f s τ n η j : ℕ}

theorem mass_tie (s τ m : ℕ) (g h : Grp ι) :
    Mass (fun x => x.2.leaves = g.leaves + h.leaves ∧ Rest m g.legs h.legs x.2.legs) (tie s τ m g h) 1 :=
  (mass_wires (fun _ => norm_phase ..) ..).bind fun _ h => .pure ⟨rfl, h⟩

variable [Ker.Num.Facts]

theorem mass_placed (hg : Typ L R.a e (R.A + R.m) g) (hh : Typ L R.b f (R.B + R.m) h) (k : R.a + R.b = n ∧ e + f = η ∧ R.A + R.B = j)
    {u v} (hu : u ∈ ends L R.may g) (hv : v ∈ ends L R.may h) (d) : Mass (fun x => Typ L n η j x.2) (placed L R.may R.s τ R.m g h u v d) 1 := by
  refine .mul (.mul ((mass_tie _ _ _ (cut R.may g u) (shift (u + d - v) (cut R.may h v))).bind
    fun x hx => .pure (a := x) (hg.join (m := R.m) hh ⟨u + d - v, hx.1, ?_⟩ (by omega))) ((mul_one _).trans_le (norm_core ..)))
    ((mul_one _).trans_le (norm_phase ..))
  --> x : ℕ × Grp ι
  --> hx : x.2.leaves = (cut R.may g u).leaves + (shift (u + d - v) (cut R.may h v)).leaves ∧ Rest (R.m - (1 - R.may)) (cut R.may g u).legs (shift (u + d - v) (cut R.may h v)).legs x.2.legs
  --> ⊢ Rest R.m g.legs (move (u + d - v) h.legs) x.2.legs
  obtain k | k := R.may_cases
  --> k : R.may = 0 ∧ 0 < R.m ∧ ¬(kM1 ≤ R.s ∧ R.s < kM2)
  · simp only [k.1, ends, cut, shift, if_true, move_erase] at hu hv hx
    --> hu : u ∈ g.legs;  hv : v ∈ h.legs
    --> hx : x.2.leaves = g.leaves + Multiset.map (fun x => (x.1, x.2 + (u + d - v))) h.leaves ∧ Rest (R.m - (1 - 0)) (g.legs.erase u) ((move (u + d - v) h.legs).erase (v + (u + d - v))) x.2.legs
    exact Nat.sub_add_cancel k.2.1 ▸ hx.2.succ hu (Multiset.mem_map_of_mem _ hv)
  --> k : R.may = 1 ∧ (kM1 ≤ R.s ∧ R.s < kM2 ∨ R.m = 0)
  · simpa [k.1, cut, shift] using hx.2

theorem mass_joins (hg : Typ L R.a e (R.A + R.m) g) (hh : Typ L R.b f (R.B + R.m) h) (k : R.a + R.b = n ∧ e + f = η ∧ R.A + R.B = j) :
    Mass (fun x => Typ L n η j x.2) (joins L R τ g h) 1 := by
  unfold joins
  --> ⊢ Mass (fun x => Typ L n η j x.2) (fun φ => (↑(↑R.nb * ↑R.na * ↑R.nd))⁻¹ * (Multiset.map (fun u => (Multiset.map (fun v => ∑ d ∈ dirs R.may R.s τ, placed L R.may R.s τ R.m g h u v d φ) (ends L R.may h)).sum) (ends L R.may g)).sum) 1
  refine ((Mass.card fun u hu => .card fun v hv => .card fun d _ => mass_placed hg hh k hu hv d).mono ?_).div
  --> ⊢ ↑(ends L R.may g).card * (↑(ends L R.may h).card * (↑(dirs R.may R.s τ).val.card * 1)) ≤ ↑R.nb * ↑R.na * ↑R.nd
  obtain k | k := R.may_cases
  --> k : R.may = 0 ∧ 0 < R.m ∧ ¬(kM1 ≤ R.s ∧ R.s < kM2)
  · simp only [k.1, ends, dirs, Rec.na, Rec.nb, Rec.nd, if_true, hg.legs, hh.legs, card_val]
    --> ⊢ ↑(R.A + R.m) * (↑(R.B + R.m) * (↑(#({d ∈ path.ball R.s | path.ell d ≤ path.lev τ})) * 1)) ≤ ↑(R.B + R.m) * ↑(R.A + R.m) * ↑(kCount R.s)
    grw [card_filter_le, Ker.card_ball]; /-> ⊢ ↑(R.A + R.m) * (↑(R.B + R.m) * (↑(kCount R.s) * 1)) ≤ ↑(R.B + R.m) * ↑(R.A + R.m) * ↑(kCount R.s) -/ linarith
  --> k : R.may = 1 ∧ (kM1 ≤ R.s ∧ R.s < kM2 ∨ R.m = 0)
  · simp only [k.1, ends, dirs, Rec.na, Rec.nb, Rec.nd, one_ne_zero, if_false]
    --> ⊢ ↑(L.sitesOf g.leaves).card * (↑(L.sitesOf h.leaves).card * (↑king.val.card * 1)) ≤ ↑R.b * ↑R.a * ↑9
    grw [hg.size, hh.size, show king.val.card = 9 from rfl]; /-> ⊢ ↑R.a * (↑R.b * (↑9 * 1)) ≤ ↑R.b * ↑R.a * ↑9 -/ linarith

theorem mass_link {x y : ℕ × Grp ι} (hg : Typ L R.a e (R.A + R.m) x.2) (hh : Typ L R.b f (R.B + R.m) y.2)
    (k : R.a + R.b = n ∧ e + f = η ∧ R.A + R.B = j) : Mass (fun x => Typ L n η j x.2) (link L R x y) 1 :=
  ((Mass.card fun _ _ => (mass_joins hg hh k).mul (N := 1) (by split <;> simp)).mono (by simp [Rec.nt])).div

omit [Ker.Num.Facts] in
theorem pw_split {l : ℕ} (hτ : kStart s ≤ τ) (h : path.lev τ ≤ l) : pw l = pw (path.lev (kStart s)) * pw (l - path.lev (kStart s) : ℕ) := by
  simp [← pw_add, (Ker.lev_mono hτ).trans h]

theorem glue_eq (hτ : kStart s ≤ τ) (m y o) (φ : ℕ × Grp ι → ℂ) : glue L (path.steps τ) m y g h o (fun k => φ (τ + 1, k)) =
    g.legs.card.descFactorial m * h.legs.card.descFactorial m * pw (path.lev (kStart s)) ^ m / m.factorial *
      ((path.steps τ).core ^ (touch L g h o - y) * tie s τ m g (shift o h) φ) := by
  rw [glue, show (path.steps τ).line = (pw (path.lev (kStart s)) * ray s τ ·) from funext fun d => by
    --> d : Site  ⊢ (path.steps τ).line d = ↑(pw ↑(path.lev (kStart s))) * ray s τ d
    simp only [H.Path.steps, ray, pw_split hτ (le_max_right _ _), ofReal_mul]; ring, pairs_eq, card_move, tie, touch, shift]
  push_cast; ring

theorem merge_eq (hs : R.s < kS) (hτ : kStart R.s ≤ τ ∧ τ < kStart (R.s + 1)) (ha : R.a ≠ 0) (hb : R.b ≠ 0)
    (hg : g.legs.card = R.A + R.m) (hh : h.legs.card = R.B + R.m) (φ : ℕ × Grp ι → ℂ) :
    merge L (path.steps τ) R.m g h (fun k => φ (τ + 1, k)) = (path.rate R.s R.a R.b R.m * (R.A + R.m).descFactorial R.m *
      (R.B + R.m).descFactorial R.m / R.nt : ℝ) * joins L R τ g h φ := by
  have h0 : R.nt ≠ 0 := Nat.sub_ne_zero_of_lt (Ker.start_succ hs.le)
  have h3 := Ker.mayer_iff hs.le hτ
  --> h3 : path.Mayer τ ↔ kM1 ≤ R.s ∧ R.s < kM2
  have h4 := Ker.mayer_iff hs.le ⟨le_rfl, Ker.start_succ hs.le⟩
  --> h4 : path.Mayer (kStart R.s) ↔ kM1 ≤ R.s ∧ R.s < kM2
  rw [joins, ← mul_assoc, H.Path.rate, Ker.path_start, Ker.path_start, ← Rec.nt, Ker.card_ball, Rec.na, Rec.nb, Rec.nd, ← hg, ← hh]
  simp only [merge, glue_eq hτ.1, h4, placed,
    fun f : Site → ℂ => finsum_eq_sum_of_support_subset _ ((Function.support_mul_subset_left _ f).trans (Ker.support_dline hs hτ.2.le))]
  generalize (path.steps τ).core = c
  --> c : ℝ  ⊢ (long)
  by_cases k : kM1 ≤ R.s ∧ R.s < kM2
  --> k : kM1 ≤ R.s ∧ R.s < kM2  ⊢ (long)
  · rw [show path.lev τ - path.lev (kStart R.s) = 0 by have := h3.2 k; have := h4.2 k; unfold H.Path.lev; /-> this✝ : path.Mayer τ;  this : path.Mayer (kStart R.s)  ⊢ path.lev0 + (τ - (min τ path.t2 - path.t1)) - (path.lev0 + (kStart R.s - (min (kStart R.s) path.t2 - path.t1))) = 0 -/ omega]
    simp only [H.Path.steps, h3, k, Rec.may, and_self, true_or, not_true, false_and, if_true, if_false, one_ne_zero, zero_mul,
      sum_const_zero, Multiset.sum_map_zero, ite_self, zero_sub, ← neg_mul]
    refine mul_msum fun u _ v _ => ?_
    --> u : Site;  x✝¹ : u ∈ L.sitesOf g.leaves;  v : Site;  x✝ : v ∈ L.sitesOf h.leaves  ⊢ (long)
    simp only [mul_sum, ← mul_assoc _ _ (_ * tie ..)]
    refine sum_congr rfl fun d _ => congrArg (· * _) ?_
    --> d : Site;  x✝ : d ∈ dirs 1 R.s τ
    --> ⊢ -↑(1 / ↑(path.t2 - path.t1)) * (↑(g.legs.card.descFactorial R.m) * ↑(h.legs.card.descFactorial R.m) * ↑(pw ↑(path.lev (kStart R.s))) ^ R.m / ↑R.m.factorial) = ↑(↑R.nt * pw ↑(path.lev (kStart R.s)) ^ R.m / ↑R.m.factorial * (9 * ↑R.a * ↑R.b / ↑(path.t2 - path.t1)) * ↑(g.legs.card.descFactorial R.m) * ↑(h.legs.card.descFactorial R.m) / ↑R.nt) * (↑(↑R.b * ↑R.a * ↑9))⁻¹ * (I ^ 2 * ↑(pw ↑0))
    push_cast [I_sq, pw_zero]; /-> ⊢ -(1 / ↑(path.t2 - path.t1)) * … = ↑R.nt * ↑(pw ↑(path.lev (kStart R.s))) ^ R.m / ↑R.m.factorial * … * ↑(g.legs.card.descFactorial R.m) * ↑(h.legs.card.descFactorial R.m) / ↑R.nt * (↑R.b * ↑R.a * 9)⁻¹ * (-1 * 1) -/ field_simp
  --> k : ¬(kM1 ≤ R.s ∧ R.s < kM2)  ⊢ (long)
  obtain hm | ⟨m, hm⟩ : R.m = 0 ∨ ∃ m, R.m = m + 1 := by cases R.m <;> simp
  · simp [H.Path.steps, h3, k, hm]
  simp only [H.Path.steps, h3, k, Rec.may, false_or, not_false_eq_true, true_and, hm, m.succ_ne_zero, if_false, if_true, ofReal_zero,
    zero_mul, sub_zero, dirs, ite_mul, ← sum_filter]
  refine (one_mul _).symm.trans (mul_msum fun u hu v hv => ?_)
  --> u : Site;  hu : u ∈ g.legs;  v : Site;  hv : v ∈ h.legs  ⊢ (long)
  simp only [mul_sum, ← mul_assoc _ _ (_ * tie ..), ← Multiset.card_erase_add_one hu, ← Multiset.card_erase_add_one hv]
  refine sum_congr rfl fun d _ => congrArg (· * _) ?_
  --> d : Site;  x✝ : d ∈ {a ∈ path.ball R.s | path.ell a ≤ path.lev τ}  ⊢ (long)
  have := (Ker.count_pos R.s).ne'
  --> this : kCount R.s ≠ 0  ⊢ (long)
  push_cast [Nat.succ_descFactorial_succ, Nat.factorial_succ, pw_split hτ.1 le_rfl]; field

variable (L) (bar : ι → PowerSeries ℝ) (U : Env)

def added (a b n η j : ℕ) (φ : ℕ × Grp ι → ℂ) : ℂ :=
  ∑ τ ∈ Ico a b, step L (path.steps τ) (flow L path.steps bar τ) n η j fun g => φ (τ + 1, g)

/-- The flow up to the end of cell `s`, divided by its envelope. -/
def gas (s n η j : ℕ) (φ : ℕ × Grp ι → ℂ) : ℂ :=
  (U.tot s n η j : ℂ)⁻¹ * (base L bar n η j (fun g => φ (0, g)) + added L bar 0 (kStart (s + 1)) n η j φ)

variable {L bar U} {p : Polynomial (PowerSeries ℝ)}

theorem added_zero (hs : s ≤ kS) (φ) : added L bar 0 (kStart s) n η j φ = ∑ i ∈ range s, added L bar (kStart i) (kStart (i + 1)) n η j φ := by
  induction s with
  --> hs : 0 ≤ kS
  --> ⊢ added L bar 0 (kStart 0) n η j φ = ∑ i ∈ range 0, added L bar (kStart i) (kStart (i + 1)) n η j φ
  | zero => simp [added, Ker.start_zero]
  --> ih : s ≤ kS → added L bar 0 (kStart s) n η j φ = ∑ i ∈ range s, added L bar (kStart i) (kStart (i + 1)) n η j φ
  --> hs : s + 1 ≤ kS
  --> ⊢ added L bar 0 (kStart (s + 1)) n η j φ = ∑ i ∈ range (s + 1), added L bar (kStart i) (kStart (i + 1)) n η j φ
  | succ s ih => rw [sum_range_succ, ← ih (by omega)]; /-> ⊢ … = added L bar 0 (kStart s) n η j φ + added L bar (kStart s) (kStart (s + 1)) n η j φ -/ exact (sum_Ico_consecutive _ (by simp) (Ker.start_succ (by omega)).le).symm

variable (hL : L.Complete p) (S : Super L path bar U) (hU : ∀ s n η j, 0 < U.tot s n η j)
include hL S

omit [Ker.Num.Facts] in
theorem typ_leaf {i : ι} (hi : i ∈ L.withLegs η j) (hn : n < L.N) (h0 : (bar i).coeff n ≠ 0) : Typ L n η j ⟨{(i, 0)}, L.legs i⟩ := by
  obtain ⟨hi, h⟩ := mem_filter.1 hi
  --> hi : i ∈ L.all;  h : L.eta i = η ∧ (L.legs i).card = j
  constructor <;> simp [Leaves.sitesOf, move, hi, h, hL.sites i hi, S.graded i hi n hn h0]

theorem lin_step (hs : s < kS) (hτ : τ < kStart (s + 1)) (hn : n < L.N) :
    Lin (Typ L n η j) (step L (path.steps τ) (flow L path.steps bar τ) n η j) :=
  have : kStart (s + 1) ≤ kStart kS := Ker.start_le hs (by omega)
  (good_flow hL S.graded fun _ _ => Ker.finite_dline (by omega)).step (Ker.finite_dline (by omega)) n hn η j

include hU

theorem flow_eq (hs : s < kS) (hτ : τ ≤ kStart (s + 1)) (hn : n < L.N) (φ) :
    flow L path.steps bar τ n η j φ = U.tot s n η j * gas L bar U s n η j fun x => (if x.1 ≤ τ then 1 else 0) * φ x.2 := by
  rw [gas, mul_inv_cancel_left₀ (mod_cast (hU s n η j).ne'), added, ← range_eq_Ico, ← sum_subset (range_mono hτ) fun t a b =>
    (lin_step hL S hs (mem_range.1 a) hn).eq_zero (by simp [mem_range.not.1 b])]
  --> ⊢ flow L path.steps bar τ n η j φ = (base L bar n η j fun g => (if (0, g).1 ≤ τ then 1 else 0) * φ (0, g).2) + ∑ x ∈ range τ, step L (path.steps x) (flow L path.steps bar x) n η j fun g => (if (x + 1, g).1 ≤ τ then 1 else 0) * φ (x + 1, g).2
  simp +contextual only [zero_le, if_true, one_mul, Nat.add_one_le_iff, ← mem_range]
  --> ⊢ flow L path.steps bar τ n η j φ = (base L bar n η j fun g => φ g) + ∑ x ∈ range τ, step L (path.steps x) (flow L path.steps bar x) n η j fun g => φ g
  clear hτ
  induction τ with
  --> ⊢ flow L path.steps bar 0 n η j φ = (base L bar n η j fun g => φ g) + ∑ x ∈ range 0, …
  | zero => simp [flow_zero]
  --> t : ℕ
  --> ih : flow L path.steps bar t n η j φ = (base L bar n η j fun g => φ g) + ∑ x ∈ range t, step L (path.steps x) (flow L path.steps bar x) n η j fun g => φ g
  --> ⊢ flow L path.steps bar (t + 1) n η j φ = (base L bar n η j fun g => φ g) + ∑ x ∈ range (t + 1), …
  | succ t ih => rw [sum_range_succ, ← add_assoc, ← ih]; /-> ⊢ … = flow L path.steps bar t n η j φ + step L (path.steps t) (flow L path.steps bar t) n η j fun g => φ g -/ rfl

abbrev Node (L : Leaves ι) (n η j : ℕ) : Prop := n < L.N ∧ η ≤ 2 ∧ j ≤ L.maxLegs n ∧ (j + η) % 2 = 0

theorem added_eq (hs : s < kS) (ok : Node L n η j) (ih : ∀ a < n, ∀ η j, Node L a η j → Lin (fun x => Typ L a η j x.2) (gas L bar U s a η j))
    (φ) : added L bar (kStart s) (kStart (s + 1)) n η j φ = ∑ c ∈ choices L (path.t2 ≤ path.start s) n η j,
      path.term (U.tot s) s n η j c * gas L bar U s (n - c.1) (η - c.2.1) (j - c.2.2.1 + c.2.2.2) fun y =>
        gas L bar U s c.1 c.2.1 (c.2.2.1 + c.2.2.2) fun x => link L ⟨s, c.2.1, η - c.2.1, c.2.2.2, c.1, n - c.1, c.2.2.1, j - c.2.2.1⟩ x y φ := by
  have h0 τ (h : τ ∈ Ico (kStart s) (kStart (s + 1))) : choices L ((path.steps τ).core = 1) n η j = choices L (path.t2 ≤ path.start s) n η j := by
    simp [Ker.core_eq_one, Ker.cell_iff hs.le (mem_Ico.1 h), Ker.cell_iff hs.le ⟨le_rfl, Ker.start_succ hs.le⟩]
  simp +contextual only [added, step, h0]
  --> ⊢ (∑ x ∈ Ico (kStart s) (kStart (s + 1)), ∑ x_1 ∈ …, ↑(half n x_1.1) * flow L path.steps bar x x_1.1 x_1.2.1 (x_1.2.2.1 + x_1.2.2.2) fun g => flow L path.steps bar x (n - x_1.1) (η - x_1.2.1) (j - x_1.2.2.1 + x_1.2.2.2) fun h => merge L (path.steps x) x_1.2.2.2 g h fun g => φ (x + 1, g)) = ∑ c ∈ choices L (path.t2 ≤ path.start s) n η j, …
  refine sum_comm.trans (sum_congr rfl fun ⟨a, e, i, m⟩ hc => ?_)
  --> x✝ : ℕ × ℕ × ℕ × ℕ;  a e i m : ℕ;  hc : (a, e, i, m) ∈ choices L (path.t2 ≤ path.start s) n η j
  --> ⊢ (long)
  obtain ⟨h1, h2, h3, h4, h5, -⟩ := mem_choices.1 hc
  --> h1 : (a, e, i, m).1 < n ∧ (a, e, i, m).2.1 < η + 1 ∧ (a, e, i, m).2.2.1 < j + 1 ∧ (a, e, i, m).2.2.2 < L.c * L.N + 1
  --> h2 : n ≤ 2 * (a, e, i, m).1
  --> h3 : ((a, e, i, m).2.2.1 + (a, e, i, m).2.2.2 + (a, e, i, m).2.1) % 2 = 0
  --> h4 : (a, e, i, m).2.2.1 + (a, e, i, m).2.2.2 ≤ L.maxLegs (a, e, i, m).1
  --> h5 : j - (a, e, i, m).2.2.1 + (a, e, i, m).2.2.2 ≤ L.maxLegs (n - (a, e, i, m).1)  ⊢ (long)
  dsimp only at *
  --> h1 : a < n ∧ e < η + 1 ∧ i < j + 1 ∧ m < L.c * L.N + 1;  h2 : n ≤ 2 * a;  h3 : (i + m + e) % 2 = 0
  --> h4 : i + m ≤ L.maxLegs a;  h5 : j - i + m ≤ L.maxLegs (n - a)  ⊢ (long)
  have A := ih a h1.1 e (i + m) (by omega)
  --> A : Lin (fun x => Typ L a e (i + m) x.2) (gas L bar U s a e (i + m))  ⊢ (long)
  have B := ih (n - a) (by omega) (η - e) (j - i + m) (by omega)
  --> B : Lin (fun x => Typ L (n - a) (η - e) (j - i + m) x.2) (gas L bar U s (n - a) (η - e) (j - i + m))
  --> ⊢ (long)
  simp only [B.comm A, link, mul_sum, B.map_sum, A.map_sum]
  refine sum_congr rfl fun τ hτ => ?_
  --> τ : ℕ;  hτ : τ ∈ Ico (kStart s) (kStart (s + 1))  ⊢ (long)
  rw [mem_Ico] at hτ
  --> hτ : kStart s ≤ τ ∧ τ < kStart (s + 1)  ⊢ (long)
  simp (disch := omega) only [flow_eq hL S hU hs hτ.2.le, ← A.map_mul, ← B.map_mul]
  refine A.congr fun x hx => B.congr fun y hy => ?_
  --> x : ℕ × Grp ι;  hx : Typ L a e (i + m) x.2;  y : ℕ × Grp ι
  --> hy : Typ L (n - a) (η - e) (j - i + m) y.2  ⊢ (long)
  rw [merge_eq (R := ⟨s, e, η - e, m, a, n - a, i, j - i⟩) hs hτ (by dsimp; omega) (by dsimp; omega) hx.legs hy.legs, H.Path.term]
  simp only [max_le_iff, ite_and]
  push_cast; split_ifs <;> ring

theorem mass_gas (hs : s < kS) (ok : Node L n η j) : Mass (fun x => Typ L n η j x.2) (gas L bar U s n η j) 1 := by
  induction n using Nat.strong_induction_on generalizing s η j with | _ n ih
  --> ih : ∀ m < n, ∀ {s η j : ℕ}, s < kS → Node L m η j → Mass (fun x => Typ L m η j x.2) (gas L bar U s m η j) 1
  obtain ⟨h1, h2⟩ := S.le n ok.1 η ok.2.1 j ok.2.2.1 ok.2.2.2
  --> h1 : ∑ i ∈ L.withLegs η j, (PowerSeries.coeff n) (bar i) ≤ U.leaf n η j
  --> h2 : ∀ s < path.S, ∑ c ∈ choices L (path.t2 ≤ path.start s) n η j, path.term (U.tot s) s n η j c ≤ U.inc s n η j ∧ U.leaf n η j + ∑ s' ∈ range (s + 1), U.inc s' n η j ≤ U.tot s n η j
  have h0 {i} (hi : i ∈ range (s + 1)) : i < kS := (mem_range.1 hi).trans_le hs
  unfold gas
  --> ⊢ Mass (fun x => Typ L n η j x.2) (fun φ => (↑(U.tot s n η j))⁻¹ * ((base L bar n η j fun g => φ (0, g)) + added L bar 0 (kStart (s + 1)) n η j φ)) 1
  simp only [added_zero hs, fun φ => sum_congr rfl fun i hi => added_eq hL S hU (h0 hi) ok (fun a ha _ _ ok => (ih a ha (h0 hi) ok).lin) φ]
  refine ((Mass.add (.mono (.msum fun i hi => ?_) h1) (.msum fun i hi => .mono (.msum fun c hc => ?_)
    (h2 i (Nat.lt_succ_of_lt (h0 hi))).1)).mono (h2 s (Nat.lt_succ_of_lt hs)).2).div
  --> i : ι;  hi : i ∈ (L.withLegs η j).val
  --> ⊢ Mass (fun x => Typ L n η j x.2) (fun φ => ↑((PowerSeries.coeff n) (bar i)) * (fun g => φ (0, g)) { leaves := {(i, 0)}, legs := L.legs i }) ((PowerSeries.coeff n) (bar i))
  · obtain h0 | h0 := (S.nonneg i (mem_filter.1 hi).1 n ok.1).eq_or_lt'
    --> h0 : (PowerSeries.coeff n) (bar i) = 0
    · simpa [h0] using .zero le_rfl
    --> h0 : 0 < (PowerSeries.coeff n) (bar i)
    exact .mul (.pure (typ_leaf hL S hi ok.1 h0.ne')) (by simp [abs_of_pos h0])
  --> i : ℕ;  hi : i ∈ (range (s + 1)).val;  c : ℕ × ℕ × ℕ × ℕ
  --> hc : c ∈ (choices L (path.t2 ≤ path.start i) n η j).val
  --> ⊢ Mass (fun x => Typ L n η j x.2) (fun φ => ↑(path.term (U.tot i) i n η j c) * gas L bar U i (n - c.1) (η - c.2.1) (j - c.2.2.1 + c.2.2.2) fun y => gas L bar U i c.1 c.2.1 (c.2.2.1 + c.2.2.2) fun x => link L { s := i, e := c.2.1, f := η - c.2.1, m := c.2.2.2, a := c.1, b := n - c.1, A := c.2.2.1, B := j - c.2.2.1 } x y φ) (path.term (U.tot i) i n η j c)
  obtain ⟨h1, h2, h3, h4, h5, -⟩ := mem_choices.1 hc
  --> h1 : c.1 < n ∧ c.2.1 < η + 1 ∧ c.2.2.1 < j + 1 ∧ c.2.2.2 < L.c * L.N + 1;  h2 : n ≤ 2 * c.1
  --> h3 : (c.2.2.1 + c.2.2.2 + c.2.1) % 2 = 0;  h4 : c.2.2.1 + c.2.2.2 ≤ L.maxLegs c.1
  --> h5 : j - c.2.2.1 + c.2.2.2 ≤ L.maxLegs (n - c.1)
  refine .mul ((ih _ (by omega) (h0 hi) (by omega)).bind fun y hy => (ih _ h1.1 (h0 hi) (by omega)).bind fun x hx => ?_) ?_
  --> y : ℕ × Grp ι;  hy : Typ L (n - c.1) (η - c.2.1) (j - c.2.2.1 + c.2.2.2) y.2;  x : ℕ × Grp ι
  --> hx : Typ L c.1 c.2.1 (c.2.2.1 + c.2.2.2) x.2  ⊢ Mass (fun x => Typ L n η j x.2) (link L … x y) 1
  · exact mass_link (R := ⟨i, _, _, _, _, _, _, _⟩) hx hy (by dsimp; /-> ⊢ c.1 + (n - c.1) = n ∧ c.2.1 + (η - c.2.1) = η ∧ c.2.2.1 + (j - c.2.2.1) = j -/ omega)
  --> ⊢ ‖↑(path.term (U.tot i) i n η j c)‖ * 1 ≤ path.term (U.tot i) i n η j c
  have := sub_pos.2 (pw_zero ▸ pw_anti one_pos)
  --> this : 0 < 1 - pw 1
  rw [mul_one, Complex.norm_of_nonneg]
  --> ⊢ 0 ≤ path.term (U.tot i) i n η j c
  unfold H.Path.term H.Path.rate half
  positivity [pw_pos (path.lev (path.start i)), hU i c.1 c.2.1 (c.2.2.1 + c.2.2.2), hU i (n - c.1) (η - c.2.1) (j - c.2.2.1 + c.2.2.2)]

end

end Mach
end

section -- Prob.Uses
/-! All the measure theory: functions of disjoint ranges of indices are independent. -/

set_option maxHeartbeats 200000

namespace Prob

open Finset MeasureTheory ProbabilityTheory Chance

variable {α β : Type} {t T t' T' j n : ℕ} {g : Draw → β}

@[reducible] def alg (t T : ℕ) : MeasurableSpace Draw :=
  ⨆ k ∈ {k : List ℕ × ℕ | t ≤ k.1.headD k.2 ∧ k.1.headD k.2 < T}, .comap (· k) inferInstance

theorem alg_le : alg t T ≤ .pi := iSup₂_le fun k _ => (measurable_pi_apply k).comap_le

theorem measurable_coord (k : List ℕ × ℕ) (h : t ≤ k.1.headD k.2 ∧ k.1.headD k.2 < T) : Measurable[alg t T] (· k) :=
  .of_comap_le (le_iSup₂_of_le k h le_rfl)

/-- `f` has finitely many values, and only uses the numbers and parts from `t` to `T - 1`. -/
structure Uses (t T : ℕ) (f : Draw → α) : Prop where
  fin : (Set.range f).Finite
  meas : ∀ A, MeasurableSet[alg t T] (f ⁻¹' A)

namespace Uses

theorem const (a : α) : Uses t T fun _ => a := ⟨Set.finite_range_const, fun A => .const (a ∈ A)⟩

theorem map (h : Uses t T g) (φ : β → α) : Uses t T fun d => φ (g d) :=
  ⟨Set.range_comp' φ g ▸ h.fin.image φ, fun A => h.meas (φ ⁻¹' A)⟩

theorem mono (h : Uses t' T' g) (ht : t ≤ t' ∧ T' ≤ T := by omega) : Uses t T g :=
  ⟨h.fin, fun A => (biSup_mono fun _ h => ⟨ht.1.trans h.1, h.2.trans_le ht.2⟩ : alg t' T' ≤ alg t T) _ (h.meas A)⟩

theorem rand (j : ℕ) (hn : 0 < n) : Uses j (j + 1) (randint · j n) :=
  ⟨(Set.finite_Iio n).subset (Set.range_subset_iff.2 (randint_lt · j hn)), fun A =>
    ((measurable_subtype_coe.const_mul (n : ℝ)).nat_floor.comp (measurable_coord ([], j) ⟨le_rfl, j.lt_succ_self⟩))
      (MeasurableSet.of_discrete (s := (· % n) ⁻¹' A))⟩

theorem part (h : Uses t' T' g) (ht : t ≤ j ∧ j < T) : Uses t T fun d => g (part d j) :=
  ⟨h.fin.subset (Set.range_comp_subset_range _ g), fun A =>
    @measurable_pi_lambda _ _ _ (alg t T) _ (Chance.part · j) (fun k => measurable_coord (j :: k.1, k.2) ht) _ (alg_le _ (h.meas A))⟩

theorem bind (h : Uses t T g) (F : β → Draw → α) (hF : ∀ d, Uses t T (F (g d))) : Uses t T fun d => F (g d) d := by
  refine ⟨(h.fin.biUnion (t := fun a => .range (F a)) (Set.forall_mem_range.2 fun d => (hF d).fin)).subset ?_, fun A => ?_⟩
  --> ⊢ (Set.range fun d => F (g d) d) ⊆ ⋃ i ∈ Set.range g, Set.range (F i)
  · exact Set.range_subset_iff.2 fun d => Set.mem_biUnion (Set.mem_range_self d) ⟨d, rfl⟩
  --> A : Set α  ⊢ MeasurableSet ((fun d => F (g d) d) ⁻¹' A)
  · convert h.fin.measurableSet_biUnion (m := alg t T) (f := fun a => g ⁻¹' {a} ∩ F a ⁻¹' A)
      (Set.forall_mem_range.2 fun d => (h.meas _).inter ((hF d).meas A))
    --> ⊢ (fun d => F (g d) d) ⁻¹' A = ⋃ b ∈ Set.range g, g ⁻¹' {b} ∩ F b ⁻¹' A
    ext d; simp; /-> d : Draw  ⊢ F (g d) d ∈ A ↔ ∃ i, g d = g i ∧ F (g i) d ∈ A -/ grind

theorem measurable {f : Draw → ℝ} (h : Uses t T f) : Measurable f := fun A _ => alg_le _ (h.meas A)

theorem integrable {f : Draw → ℝ} (h : Uses t T f) : Integrable f law :=
  (SimpleFunc.mk f (fun _ => alg_le _ (h.meas _)) h.fin).integrable_of_isFiniteMeasure

theorem integral_mul {f g : Draw → ℝ} (hf : Uses t T f) (hg : Uses t' T' g) (h : T ≤ t' ∨ T' ≤ t := by omega) :
    ∫ d, f d * g d ∂law = (∫ d, f d ∂law) * ∫ d, g d ∂law := by
  refine IndepFun.integral_fun_mul_eq_mul_integral ?_ hf.integrable.1 hg.integrable.1
  --> ⊢ f ⟂ᵢ[law] g
  have : Indep (alg t T) (alg t' T') law := indep_iSup_of_disjoint (fun k => (measurable_pi_apply k).comap_le)
    (iIndepFun_infinitePi fun _ => measurable_id) (Set.disjoint_left.2 fun _ ⟨_, _⟩ ⟨_, _⟩ => by omega)
  exact indep_of_indep_of_le this (fun _ ⟨A, _, e⟩ => e ▸ hf.meas A) fun _ ⟨A, _, e⟩ => e ▸ hg.meas A

theorem integral_eq' (h : Uses t T g) (F : β → Draw → ℝ) {s : Finset β} (hs : ∀ d, g d ∈ s) (hF : ∀ a ∈ s, Uses t' T' (F a))
    (ht : T ≤ t' ∨ T' ≤ t := by omega) : ∫ d, F (g d) d ∂law = ∑ a ∈ s, law.real {d | g d = a} * ∫ d, F a d ∂law := by
  classical
  trans ∫ d, ∑ a ∈ s, (if g d = a then 1 else 0) * F a d ∂law
  --> ⊢ ∫ (d : Draw), F (g d) d ∂law = ∫ (d : Draw), ∑ a ∈ s, (if g d = a then 1 else 0) * F a d ∂law
  · simp [hs]
  --> ⊢ ∫ (d : Draw), ∑ a ∈ s, (if g d = a then 1 else 0) * F a d ∂law = …
  have hi a := h.map fun b => if b = a then (1 : ℝ) else 0
  --> hi : ∀ (a : β), Uses t T fun d => if g d = a then 1 else 0
  rw [integral_finsetSum _ fun a ha => (hF a ha).integrable.bdd_mul (c := 1) (hi a).integrable.1 (.of_forall fun _ => by split <;> simp)]
  --> ⊢ ∑ i ∈ s, ∫ (a : Draw), (if g a = i then 1 else 0) * F i a ∂law = …
  refine sum_congr rfl fun a ha => ?_
  --> a : β;  ha : a ∈ s  ⊢ ∫ (a_1 : Draw), (if g a_1 = a then 1 else 0) * F a a_1 ∂law = …
  rw [(hi a).integral_mul (hF a ha), ← integral_indicator_one (s := {d | g d = a}) (alg_le _ (h.meas {a}))]; /-> ⊢ (∫ (d : Draw), if g d = a then 1 else 0 ∂law) * ∫ (d : Draw), F a d ∂law = (∫ (x : Draw), {d | g d = a}.indicator 1 x ∂law) * ∫ (d : Draw), F a d ∂law -/ rfl

theorem integral_eq (h : Uses t t' g) (F : β → Draw → ℝ) {s : Finset β} (hs : ∀ d, g d ∈ s) (hF : ∀ a ∈ s, Uses t' T (F a)) :
    ∫ d, F (g d) d ∂law = ∑ a ∈ s, law.real {d | g d = a} * ∫ d, F a d ∂law := h.integral_eq' F hs hF

theorem integral_bind (h : Uses t T g) (F : β → Draw → ℝ) (hF : ∀ d, Uses t' T' (F (g d))) (ht : T ≤ t' ∨ T' ≤ t := by omega) :
    ∫ d, F (g d) d ∂law = ∫ d, ∫ e, F (g d) e ∂law ∂law := by
  have hs d : g d ∈ h.fin.toFinset := by simp
  simp [h.integral_eq' F hs (by simpa using hF) ht, h.integral_eq (T := T) (fun a _ => ∫ e, F a e ∂law) hs fun _ _ => .const _]

end Uses

theorem integral_rand (F : ℕ → Draw → ℝ) (hn : 0 < n) (hF : ∀ a < n, Uses (j + 1) T (F a)) :
    ∫ d, F (randint d j n) d ∂law = (∑ a ∈ range n, ∫ d, F a d ∂law) / n := by
  rw [(Uses.rand j hn).integral_eq F (fun d => mem_range.2 (randint_lt d j hn)) (by simpa using hF), sum_div]
  --> ⊢ ∑ a ∈ range n, law.real {d | randint d j n = a} * ∫ (d : Draw), F a d ∂law = ∑ i ∈ range n, (∫ (d : Draw), F i d ∂law) / ↑n
  exact sum_congr rfl fun a h => by rw [law_randint j (mem_range.1 h)]; /-> a : ℕ;  h : a ∈ range n  ⊢ 1 / ↑n * ∫ (d : Draw), F a d ∂law = (∫ (d : Draw), F a d ∂law) / ↑n -/ ring

end Prob
end

section -- Prob.Wp
/-! A calculus for random functions `f x d` of a seed `x` that is uniform on a finset `s`. Without a seed, take `s = range 1`.

Use the rules backwards, on the unfolded program: `refine .rand j n v ?_ fun a ha => ?_`. The arguments with a default are found by
themselves: `pull` rewrites with the term that you name, wherever it occurs, to find the continuation `F`. Split an `if` as usual once its
test no longer depends on `x` or `d`. To use a rule for `Est` on a `Wp`, scale the value by `Wp.affine`, and apply `Est.wp`. -/

set_option maxHeartbeats 200000

namespace Prob

open Finset MeasureTheory Chance

variable {α β σ τ ι κ : Type}

/-- The results that can occur, and what each is worth. -/
structure Post (α : Type) where
  ok : α → Prop
  val : α → ℝ

/-- `f` uses the indices from `t` to `T - 1`, its result is always `Q.ok`, and on average it is worth at least `v`. -/
structure Wp (Q : Post α) (s : Finset σ) (t T : ℕ) (f : σ → Draw → α) (v : ℝ) : Prop where
  uses : ∀ x ∈ s, Uses t T (f x) ∧ ∀ d, Q.ok (f x d)
  le : #s * v ≤ ∑ x ∈ s, ∫ d, Q.val (f x d) ∂law

/-- With `pay` for `Q`, `f` is an estimate of `v`. -/
structure Est (Q : Post α) (s : Finset σ) (t T : ℕ) (f : σ → Draw → α) (v ε : ℝ) : Prop where
  wp : Wp Q s t T f (v - ε)
  abs : |v| ≤ 1

@[simps] noncomputable def pay : Post ℕ := ⟨fun _ => True, fun X => 1 - X / 2 ^ 40⟩

macro "pull" : tactic => `(tactic| (intro _ _ _ h; beta_reduce at h; simp -failIfUnchanged only [h] <;> with_reducible exact rfl))

macro "pull₂" : tactic =>
  `(tactic| (intro _ _ _ _ h k; beta_reduce at h k; simp -failIfUnchanged only [h, k] <;> with_reducible exact rfl))

macro "pos_tac" : tactic => `(tactic| first | assumption | omega | positivity)

theorem sum_range_slots {M : Type*} [AddCommMonoid M] (n : ℕ) (w : ℕ → ℕ) (Φ : ℕ → M) :
    ∑ y ∈ range (∑ c ∈ range n, w c), Φ y = ∑ c ∈ range n, ∑ z ∈ range (w c), Φ (∑ i ∈ range c, w i + z) := by
  induction n with
  --> ⊢ ∑ y ∈ range (∑ c ∈ range 0, w c), Φ y = ∑ c ∈ range 0, ∑ z ∈ range (w c), Φ (∑ i ∈ range c, w i + z)
  | zero => rfl
  --> ih : ∑ y ∈ range (∑ c ∈ range n, w c), Φ y = ∑ c ∈ range n, ∑ z ∈ range (w c), Φ (∑ i ∈ range c, w i + z)
  --> ⊢ ∑ y ∈ range (∑ c ∈ range (n + 1), w c), Φ y = ∑ c ∈ range (n + 1), …
  | succ n ih => rw [sum_range_succ, sum_range_add, ih, sum_range_succ]

theorem sum_range_mul {M : Type*} [AddCommMonoid M] (n k : ℕ) (Φ : ℕ → M) :
    ∑ y ∈ range (n * k), Φ y = ∑ c ∈ range n, ∑ z ∈ range k, Φ (c * k + z) := by simpa using sum_range_slots n (fun _ => k) Φ

theorem sum_div_mod {M : Type*} [AddCommMonoid M] (n k : ℕ) (Φ : ℕ → ℕ → M) :
    ∑ y ∈ range (n * k), Φ (y / k) (y % k) = ∑ c ∈ range n, ∑ z ∈ range k, Φ c z := by
  refine (sum_range_mul ..).trans (sum_congr rfl fun c _ => sum_congr rfl fun z h => ?_)
  --> c : ℕ;  x✝ : c ∈ range n;  z : ℕ;  h : z ∈ range k  ⊢ Φ ((c * k + z) / k) ((c * k + z) % k) = Φ c z
  rw [mem_range] at h
  --> h : z < k
  rw [Nat.mul_add_mod_of_lt h, add_comm, Nat.add_mul_div_right _ _ (by omega), Nat.div_eq_of_lt h, zero_add]

variable {Q : Post α} {P : Post β} {s : Finset σ} {s' : Finset τ} {t T t' T' N : ℕ} {f f' : σ → Draw → α} {V V' ε ε' : ℝ}

namespace Wp

theorem ret {a : α} (h : Q.ok a) (hv : V ≤ Q.val a) : Wp Q s t T (fun _ _ => a) V :=
  ⟨fun _ _ => ⟨.const a, fun _ => h⟩, by grw [hv]; /-> ⊢ ↑(#s) * Q.val a ≤ ∑ x ∈ s, ∫ (d : Draw), Q.val a ∂law -/ simp⟩

theorem mono (h : Wp Q s t' T' f V') (hv : V ≤ V') (ht : t ≤ t' ∧ T' ≤ T := by omega) : Wp Q s t T f V :=
  ⟨fun x hx => (h.uses x hx).imp_left (·.mono ht), by grw [hv, h.le]⟩

theorem congr (h : Wp Q s t T f' V) (e : ∀ x ∈ s, ∀ d, f x d = f' x d) : Wp Q s t T f V :=
  ⟨fun x hx => funext (e x hx) ▸ h.uses x hx, h.le.trans_eq (sum_congr rfl fun x hx => by rw [funext (e x hx)])⟩

/-- A function of the result, and a new scale for the value. -/
theorem map {g : σ → Draw → β} {F : β → α} (h : Wp P s t' T' g V') (k : ℝ) (hk : 0 ≤ k)
    (hF : ∀ a, P.ok a → Q.ok (F a) ∧ k * (P.val a - V') ≤ Q.val (F a) - V)
    (e : ∀ x d a, g x d = a → f x d = F a := by pull) (ht : t ≤ t' ∧ T' ≤ T := by omega) : Wp Q s t T f V := by
  refine congr ⟨fun x hx => ⟨((h.uses x hx).1.map F).mono ht, fun d => (hF _ ((h.uses x hx).2 d)).1⟩, ?_⟩ fun x _ d => e x d _ rfl
  --> ⊢ ↑(#s) * V ≤ ∑ x ∈ s, ∫ (d : Draw), Q.val (F (g x d)) ∂law
  trans ∑ x ∈ s, (k * ∫ d, P.val (g x d) ∂law + (V - k * V'))
  --> ⊢ ↑(#s) * V ≤ ∑ x ∈ s, (k * ∫ (d : Draw), P.val (g x d) ∂law + (V - k * V'))
  · rw [sum_add_distrib, ← mul_sum, sum_const, nsmul_eq_mul]; /-> ⊢ ↑(#s) * V ≤ k * ∑ i ∈ s, ∫ (d : Draw), P.val (g i d) ∂law + ↑(#s) * (V - k * V') -/ linear_combination k * h.le
  --> ⊢ ∑ x ∈ s, (k * ∫ (d : Draw), P.val (g x d) ∂law + (V - k * V')) ≤ ∑ x ∈ s, ∫ (d : Draw), Q.val (F (g x d)) ∂law
  gcongr with x hx
  --> x : σ;  hx : x ∈ s
  --> ⊢ k * ∫ (d : Draw), P.val (g x d) ∂law + (V - k * V') ≤ ∫ (d : Draw), Q.val (F (g x d)) ∂law
  have hi φ := ((h.uses x hx).1.map φ).integrable
  --> hi : ∀ (φ : β → ℝ), Integrable (fun d => φ (g x d)) law
  refine le_of_eq_of_le ?_ (integral_mono (hi fun a => k * P.val a + (V - k * V')) (hi fun a => Q.val (F a)) fun d => ?_)
  --> ⊢ k * ∫ (d : Draw), P.val (g x d) ∂law + (V - k * V') = ∫ (x_1 : Draw), k * P.val (g x x_1) + (V - k * V') ∂law
  · simp [integral_add (hi fun a => k * P.val a) (integrable_const _), integral_const_mul]
  --> d : Draw  ⊢ k * P.val (g x d) + (V - k * V') ≤ Q.val (F (g x d))
  · linarith [(hF _ ((h.uses x hx).2 d)).2]

theorem affine {P : Post α} (h : Wp P s t T f V') (k : ℝ) (hk : 0 ≤ k)
    (hF : ∀ a, P.ok a → Q.ok a ∧ k * (P.val a - V') ≤ Q.val a - V) : Wp Q s t T f V := h.map k hk hF

/-- The general rule for seeds: `s` consists of `w i` copies of each `S i`. -/
theorem mix (I : Finset ι) (w : ι → ℕ) (S : ι → Finset τ) (F : ι → τ → Draw → α) (v : ι → ℝ)
    (e : ∀ Φ : (Draw → α) → ℝ, ∑ x ∈ s, Φ (f x) = ∑ i ∈ I, w i * ∑ y ∈ S i, Φ (F i y))
    (hv : #s * V ≤ ∑ i ∈ I, w i * (#(S i) * v i)) (h : ∀ i ∈ I, w i ≠ 0 → (S i).Nonempty → Wp Q (S i) t T (F i) (v i)) :
    Wp Q s t T f V := by
  classical
  constructor
  --> ⊢ ∀ x ∈ s, Uses t T (f x) ∧ ∀ (d : Draw), Q.ok (f x d)
  · have := (e fun f => if Uses t T f ∧ ∀ d, Q.ok (f d) then 0 else 1).trans (sum_eq_zero fun i hi =>
      mul_eq_zero_of_ne_zero_imp_eq_zero fun hw => sum_eq_zero fun y hy => if_pos ((h i hi (mod_cast hw) ⟨y, hy⟩).uses y hy))
    --> this : (∑ x ∈ s, if Uses t T (f x) ∧ ∀ (d : Draw), Q.ok (f x d) then 0 else 1) = 0
    rw [sum_eq_zero_iff_of_nonneg fun _ _ => by positivity] at this
    --> this : ∀ i ∈ s, (if Uses t T (f i) ∧ ∀ (d : Draw), Q.ok (f i d) then 0 else 1) = 0
    simpa only [ite_eq_left_iff, one_ne_zero, imp_false, not_not] using this
  --> ⊢ ↑(#s) * V ≤ ∑ x ∈ s, ∫ (d : Draw), Q.val (f x d) ∂law
  · refine hv.trans ((sum_le_sum fun i hi => ?_).trans (e fun f => ∫ d, Q.val (f d) ∂law).ge)
    --> i : ι;  hi : i ∈ I
    --> ⊢ ↑(w i) * (↑(#(S i)) * v i) ≤ ↑(w i) * ∑ y ∈ S i, ∫ (d : Draw), Q.val (F i y d) ∂law
    by_cases! h0 : w i = 0 ∨ S i = ∅
    --> h0 : w i = 0 ∨ S i = ∅
    · obtain h0 | h0 := h0 <;> simp [h0]
    --> h0 : w i ≠ 0 ∧ (S i).Nonempty
    · grw [(h i hi h0.1 h0.2).le]

theorem seed {F : τ → Draw → α} (h : Wp Q s' t T F V) (w : ℕ)
    (e : ∀ Φ : (Draw → α) → ℝ, ∑ x ∈ s, Φ (f x) = w * ∑ y ∈ s', Φ (F y)) : Wp Q s t T f V :=
  mix {()} (fun _ => w) _ _ _ (by simpa) (by simp [← mul_assoc, show (#s : ℝ) = w * #s' by simpa using e 1]) fun _ _ _ _ => h

theorem iff_one {g : Draw → α} :
    Wp Q (range 1) t T (fun _ => g) V ↔ (Uses t T g ∧ ∀ d, Q.ok (g d)) ∧ V ≤ ∫ d, Q.val (g d) ∂law :=
  ⟨fun h => ⟨h.uses 0 (by simp), by simpa using h.le⟩, fun h => ⟨fun _ _ => h.1, by simpa using h.2⟩⟩

/-- A seed that isn't used. -/
theorem any {g : Draw → α} (h : Wp Q (range N) t T (fun _ => g) V) (hN : 0 < N := by pos_tac) : Wp Q s t T (fun _ => g) V :=
  ⟨fun _ _ => h.uses 0 (by simpa), by grw [show V ≤ ∫ d, Q.val (g d) ∂law by simpa [hN] using h.le]; /-> ⊢ ↑(#s) * ∫ (d : Draw), Q.val (g d) ∂law ≤ ∑ x ∈ s, ∫ (d : Draw), Q.val (g d) ∂law -/ simp⟩

theorem part {F : σ → Draw → α} (j : ℕ) (h : Wp Q s t' T' F V) (e : ∀ x d a, part d j = a → f x d = F x a := by pull)
    (ht : t ≤ j ∧ j < T := by omega) : Wp Q s t T f V := by
  refine congr ⟨fun x hx => ⟨(h.uses x hx).1.part ht, fun _ => (h.uses x hx).2 _⟩, h.le.trans_eq (sum_congr rfl fun x hx => ?_)⟩
    fun x _ d => e x d _ rfl
  --> x : σ;  hx : x ∈ s
  --> ⊢ ∫ (d : Draw), Q.val (F x d) ∂law = ∫ (d : Draw), Q.val (F x (Chance.part d j)) ∂law
  … (left out)

/-- A random number joins the seed. -/
theorem grow {F : ℕ → σ → Draw → α} (j n : ℕ) (h : Wp Q (s ×ˢ range n) (j + 1) T (fun x => F x.2 x.1) V)
    (e : ∀ x d a, randint d j n = a → f x d = F a x d := by pull) (hn : 0 < n := by pos_tac) (ht : t ≤ j ∧ j < T := by omega) :
    Wp Q s t T f V := by
  have hu x (hx : x ∈ s) a (ha : a < n) := h.uses (x, a) (by simp [hx, ha])
  --> hu : ∀ x ∈ s, ∀ a < n, Uses (j + 1) T (F (x, a).2 (x, a).1) ∧ ∀ (d : Draw), Q.ok (F (x, a).2 (x, a).1 d)
  refine congr ⟨fun x hx => ⟨.bind (Uses.rand j hn).mono (F · x) fun d => (hu x hx _ (randint_lt d j hn)).1.mono,
    fun d => (hu x hx _ (randint_lt d j hn)).2 d⟩, ?_⟩ fun x _ d => e x d _ rfl
  --> ⊢ ↑(#s) * V ≤ ∑ x ∈ s, ∫ (d : Draw), Q.val (F (randint d j n) x d) ∂law
  rw [sum_congr rfl fun x hx => integral_rand (fun a d => Q.val (F a x d)) hn fun a ha => (hu x hx a ha).1.map _, ← sum_div,
    le_div_iff₀ (by simpa), mul_right_comm]
  --> ⊢ ↑(#s) * ↑n * V ≤ ∑ i ∈ s, ∑ a ∈ range n, ∫ (d : Draw), Q.val (F a i d) ∂law
  simpa [sum_product] using h.le

theorem rand {F : ℕ → σ → Draw → α} (j n : ℕ) (v : ℕ → ℝ) (hv : n * V ≤ ∑ a ∈ range n, v a)
    (h : ∀ a < n, Wp Q s (j + 1) T (F a) (v a)) (e : ∀ x d a, randint d j n = a → f x d = F a x d := by pull)
    (hn : 0 < n := by pos_tac) (ht : t ≤ j ∧ j < T := by omega) : Wp Q s t T f V :=
  grow j n (mix (range n) 1 _ F v (by simp [sum_product_right]) (by simp [← mul_sum, mul_assoc]; /-> ⊢ ↑(#s) * (↑n * V) ≤ ↑(#s) * ∑ i ∈ range n, v i -/ gcongr)
    fun a ha _ _ => h a (mem_range.1 ha)) e

/-- Call `g` with one seed, and go on with another, and with the indices from `j` to `J - 1`. -/
theorem bind₂ {g : σ → Draw → β} {F : β → τ → Draw → α} {j J : ℕ} (h : Wp P s t' T' g V) (hF : ∀ a, P.ok a → Wp Q s' j J (F a) (P.val a))
    (ht : t ≤ t' ∧ t ≤ j ∧ T' ≤ T ∧ J ≤ T ∧ (T' ≤ j ∨ J ≤ t') := by omega) :
    Wp Q (s ×ˢ s') t T (fun x d => F (g x.1 d) x.2 d) V := by
  have hu x hx y hy d := (hF _ ((h.uses x hx).2 d)).uses y hy
  --> hu : ∀ x ∈ s, ∀ y ∈ s', ∀ (d : Draw), Uses j J (F (g x d) y) ∧ ∀ (d_1 : Draw), Q.ok (F (g x d) y d_1)
  refine ⟨fun ⟨x, y⟩ hx => ?_, ?_⟩
  --> x✝ : σ × τ;  x : σ;  y : τ;  hx : (x, y) ∈ s ×ˢ s'
  --> ⊢ (Uses t T fun d => F (g (x, y).1 d) (x, y).2 d) ∧ ∀ (d : Draw), Q.ok (F (g (x, y).1 d) (x, y).2 d)
  · obtain ⟨hx, hy⟩ := mem_product.1 hx
    --> hx : (x, y).1 ∈ s;  hy : (x, y).2 ∈ s'
    exact ⟨.bind (h.uses x hx).1.mono (F · y) fun d => (hu x hx y hy d).1.mono, fun d => (hu x hx y hy d).2 d⟩
  --> ⊢ ↑(#(s ×ˢ s')) * V ≤ ∑ x ∈ s ×ˢ s', ∫ (d : Draw), Q.val (F (g x.1 d) x.2 d) ∂law
  grw [card_product, Nat.cast_mul, mul_right_comm, h.le, sum_product, sum_mul]
  --> ⊢ ∑ i ∈ s, (∫ (d : Draw), P.val (g i d) ∂law) * ↑(#s') ≤ ∑ x ∈ s, ∑ y ∈ s', ∫ (d : Draw), Q.val (F (g (x, y).1 d) (x, y).2 d) ∂law
  gcongr with x hx
  --> x : σ;  hx : x ∈ s
  --> ⊢ (∫ (d : Draw), P.val (g x d) ∂law) * ↑(#s') ≤ ∑ y ∈ s', ∫ (d : Draw), Q.val (F (g (x, y).1 d) (x, y).2 d) ∂law
  have hg := h.uses x hx
  --> hg : Uses t' T' (g x) ∧ ∀ (d : Draw), P.ok (g x d)
  rw [sum_congr rfl fun y hy => hg.1.integral_bind (fun a d => Q.val (F a y d)) fun d => (hu x hx y hy d).1.map _,
    ← integral_finsetSum _ fun y _ => (hg.1.map fun a => ∫ d, Q.val (F a y d) ∂law).integrable, mul_comm, ← integral_const_mul]
  --> ⊢ ∫ (a : Draw), ↑(#s') * P.val (g x a) ∂law ≤ ∫ (a : Draw), ∑ i ∈ s', ∫ (d : Draw), Q.val (F (g x a) i d) ∂law ∂law
  exact integral_mono (hg.1.map fun a => #s' * P.val a).integrable (hg.1.map fun a => ∑ y ∈ s', ∫ d, Q.val (F a y d) ∂law).integrable
    fun d => (hF _ (hg.2 d)).le

/-- Call `g`, and keep the seed. -/
theorem bind {g : Draw → β} {F : β → σ → Draw → α} (h : Wp P (range 1) t' T' (fun _ => g) V)
    (hF : ∀ a, P.ok a → Wp Q s T' T (F a) (P.val a)) (e : ∀ x d a, g d = a → f x d = F a x d := by pull)
    (ht : t ≤ t' ∧ t ≤ T' ∧ T' ≤ T := by omega) : Wp Q s t T f V :=
  ((h.bind₂ hF).seed 1 (by simp)).congr fun x _ d => e x d _ rfl

/-- Call `g`, which uses up the seed, and go on with the indices from `j` to `J - 1`, before or after those of `g`. -/
theorem bindAt {g : σ → Draw → β} {F : β → Draw → α} (h : Wp P s t' T' g V) (j J : ℕ)
    (hF : ∀ a, P.ok a → Wp Q (range 1) j J (fun _ => F a) (P.val a)) (e : ∀ x d a, g x d = a → f x d = F a d := by pull)
    (ht : t ≤ t' ∧ t ≤ j ∧ T' ≤ T ∧ J ≤ T ∧ (T' ≤ j ∨ J ≤ t') := by omega) : Wp Q s t T f V :=
  ((h.bind₂ hF ht).seed 1 (by simp)).congr fun x _ d => e x d _ rfl

/-- Two calls with the SAME seed and indices. -/
theorem both {P' : Post κ} {g : σ → Draw → β} {g' : σ → Draw → κ} (h : Wp P s t T g V) (k : Wp P' s t T g' V') :
    Wp ⟨fun a : β × κ => P.ok a.1 ∧ P'.ok a.2, fun a => P.val a.1 + P'.val a.2⟩ s t T (fun x d => (g x d, g' x d)) (V + V') := by
  refine ⟨fun x hx => ⟨(h.uses x hx).1.bind (·, g' x ·) fun _ => (k.uses x hx).1.map _, fun d => ⟨(h.uses x hx).2 d, (k.uses x hx).2 d⟩⟩, ?_⟩
  --> ⊢ ↑(#s) * (V + V') ≤ ∑ x ∈ s, ∫ (d : Draw), ….val (g x d, g' x d) ∂law
  grw [mul_add, h.le, k.le, ← sum_add_distrib]
  --> ⊢ ∑ x ∈ s, (∫ (d : Draw), P.val (g x d) ∂law + ∫ (d : Draw), P'.val (g' x d) ∂law) ≤ …
  exact sum_le_sum fun x hx => (integral_add ((h.uses x hx).1.map _).integrable ((k.uses x hx).1.map _).integrable).ge

/-- Call `g`, which uses up the seed. -/
theorem bind' {g : σ → Draw → β} {F : β → Draw → α} (h : Wp P s t' T' g V)
    (hF : ∀ a, P.ok a → Wp Q (range 1) T' T (fun _ => F a) (P.val a)) (e : ∀ x d a, g x d = a → f x d = F a d := by pull)
    (ht : t ≤ t' ∧ t ≤ T' ∧ T' ≤ T := by omega) : Wp Q s t T f V :=
  h.bindAt T' T hF e

/-- A loop whose terms use `k` indices each. `Q i` is the invariant after `i` terms. `Wp.sum` is the same for sums. -/
@[to_additive] theorem prod {M : Type} [CommMonoid M] {g : ℕ → Draw → M} {n : ℕ} (t k : ℕ) (Q : ℕ → Post M) (h0 : (Q 0).ok 1)
    (h : ∀ i < n, ∀ a, (Q i).ok a → Wp ⟨fun b => (Q (i + 1)).ok (a * b), fun b => (Q (i + 1)).val (a * b)⟩ (range 1)
      (t + k * i) (t + k * i + k) (fun _ => g i) ((Q i).val a)) :
    Wp (Q n) (range 1) t (t + k * n) (fun _ d => ∏ i ∈ range n, g i d) ((Q 0).val 1) := by
  induction n with
  --> h : ∀ i < 0, ∀ (a : M), (Q i).ok a → Wp { ok := fun b => (Q (i + 1)).ok (a * b), val := fun b => (Q (i + 1)).val (a * b) } (range 1) (t + k * i) (t + k * i + k) (fun x => g i) ((Q i).val a)
  --> ⊢ Wp (Q 0) (range 1) t (t + k * 0) (fun x d => ∏ i ∈ range 0, g i d) ((Q 0).val 1)
  | zero => exact ret h0 le_rfl
  | succ n ih =>
    --> ih : (∀ i < n, ∀ (a : M), (Q i).ok a → Wp { ok := fun b => (Q (i + 1)).ok (a * b), val := fun b => (Q (i + 1)).val (a * b) } (range 1) (t + k * i) (t + k * i + k) (fun x => g i) ((Q i).val a)) → Wp (Q n) (range 1) t (t + k * n) (fun x d => ∏ i ∈ range n, g i d) ((Q 0).val 1)
    --> h : ∀ i < n + 1, …
    --> ⊢ Wp (Q (n + 1)) (range 1) t (t + k * (n + 1)) (fun x d => ∏ i ∈ range (n + 1), g i d) ((Q 0).val 1)
    simp only [prod_range_succ, Nat.mul_succ]
    --> ⊢ Wp (Q (n + 1)) (range 1) t (t + (k * n + k)) (fun x d => (∏ i ∈ range n, g i d) * g n d) ((Q 0).val 1)
    refine (ih fun i hi => h i (by omega)).bind fun a ha => ?_
    --> a : M;  ha : (Q n).ok a
    --> ⊢ Wp (Q (n + 1)) (range 1) (t + k * n) (t + (k * n + k)) (fun x d => a * g n d) ((Q n).val a)
    exact (h n n.lt_succ_self a ha).bind' (F := fun b _ => a * b) fun b hb => ret hb le_rfl

end Wp

namespace Est

theorem pure {a : α} (h : Q.ok a) (hv : V - ε ≤ Q.val a) (h1 : |V| ≤ 1) : Est Q s t T (fun _ _ => a) V ε := ⟨.ret h hv, h1⟩

theorem ret {X : ℕ} (h1 : |V| ≤ 1) (h : X ≤ 2 ^ 40 * (1 - V + ε)) : Est pay s t T (fun _ _ => X) V ε :=
  pure trivial (by rw [pay_val]; linarith) h1

theorem reject (hv : V = 0) (h : 0 ≤ ε) : Est pay s t T (fun _ _ => 1099511627776) V ε := ret (by simp [hv]) (by push_cast; /-> ⊢ 1099511627776 ≤ 2 ^ 40 * (1 - V + ε) -/ linarith)

theorem giveUp (h1 : |V| ≤ 1) (h : 0 ≤ ε) : Est pay s t T (fun _ _ => 0) V ε := ret h1 (by push_cast; /-> ⊢ 0 ≤ 2 ^ 40 * (1 - V + ε) -/ linarith [le_abs_self V])

theorem near (h : Est Q s t' T' f V' ε') (h1 : |V| ≤ 1) (hv : V - ε ≤ V' - ε') (ht : t ≤ t' ∧ T' ≤ T := by omega) :
    Est Q s t T f V ε := ⟨h.wp.mono hv ht, h1⟩

theorem mono (h : Est Q s t' T' f V' ε') (hv : V = V') (hε : ε' ≤ ε) (ht : t ≤ t' ∧ T' ≤ T := by omega) : Est Q s t T f V ε :=
  h.near (hv ▸ h.abs) (by linarith) ht

theorem congr (h : Est Q s t T f' V ε) (e : ∀ x ∈ s, ∀ d, f x d = f' x d) : Est Q s t T f V ε := ⟨h.wp.congr e, h.abs⟩

theorem any {g : Draw → α} (h : Est Q (range N) t T (fun _ => g) V ε) (hN : 0 < N := by pos_tac) :
    Est Q s t T (fun _ => g) V ε := ⟨h.wp.any hN, h.abs⟩

theorem seed {F : τ → Draw → α} (h : Est Q s' t T F V ε) (w : ℕ)
    (e : ∀ Φ : (Draw → α) → ℝ, ∑ x ∈ s, Φ (f x) = w * ∑ y ∈ s', Φ (F y)) : Est Q s t T f V ε := ⟨h.wp.seed w e, h.abs⟩

theorem abs_mean {I : Finset ι} {p v : ι → ℝ} {n : ℝ} (hn : 0 < n) (hv : n * V = ∑ i ∈ I, v i) (hp : ∑ i ∈ I, p i ≤ n)
    (h : ∀ i ∈ I, |v i| ≤ p i) : |V| ≤ 1 := by
  have := ((abs_sum_le_sum_abs v I).trans (sum_le_sum h)).trans hp
  --> this : |∑ i ∈ I, v i| ≤ n
  rwa [← hv, abs_mul, abs_of_pos hn, mul_le_iff_le_one_right hn] at this

/-- The general rule for seeds: `s` consists of `w i` copies of each `S i`. -/
theorem mix (I : Finset ι) (w : ι → ℕ) (S : ι → Finset τ) (F : ι → τ → Draw → α) (v : ι → ℝ) (hs : s.Nonempty)
    (e : ∀ Φ : (Draw → α) → ℝ, ∑ x ∈ s, Φ (f x) = ∑ i ∈ I, w i * ∑ y ∈ S i, Φ (F i y))
    (hv : #s * V = ∑ i ∈ I, w i * (#(S i) * v i)) (h : ∀ i ∈ I, w i ≠ 0 → (S i).Nonempty → Est Q (S i) t T (F i) (v i) ε) :
    Est Q s t T f V ε := by
  have e1 : (#s : ℝ) = ∑ i ∈ I, (w i * #(S i) : ℝ) := by simpa using e 1
  refine ⟨.mix I w S F _ e ?_ fun i a b c => (h i a b c).wp, abs_mean (by simpa) hv e1.ge fun i hi => ?_⟩
  --> ⊢ ↑(#s) * (V - ε) ≤ ∑ i ∈ I, ↑(w i) * (↑(#(S i)) * (v i - ε))
  · rw [mul_sub, hv, e1, sum_mul]; /-> ⊢ ∑ i ∈ I, ↑(w i) * (↑(#(S i)) * v i) - ∑ i ∈ I, ↑(w i) * ↑(#(S i)) * ε ≤ … -/ simp [mul_sub, mul_assoc]
  --> i : ι;  hi : i ∈ I  ⊢ |↑(w i) * (↑(#(S i)) * v i)| ≤ ↑(w i) * ↑(#(S i))
  by_cases! h0 : w i = 0 ∨ S i = ∅
  --> h0 : w i = 0 ∨ S i = ∅
  · obtain h0 | h0 := h0 <;> simp [h0]
  --> h0 : w i ≠ 0 ∧ (S i).Nonempty
  · grw [abs_mul, abs_mul, (h i hi h0.1 h0.2).abs]; /-> ⊢ |↑(w i)| * (|↑(#(S i))| * 1) ≤ ↑(w i) * ↑(#(S i)) -/ simp

/-- A random number, with the value `v a` if it is `a`. The seed is kept. -/
theorem rand {F : ℕ → σ → Draw → α} (j n : ℕ) (v : ℕ → ℝ) (hv : n * V = ∑ a ∈ range n, v a)
    (h : ∀ a < n, Est Q s (j + 1) T (F a) (v a) ε) (e : ∀ x d a, randint d j n = a → f x d = F a x d := by pull)
    (hn : 0 < n := by pos_tac) (ht : t ≤ j ∧ j < T := by omega) : Est Q s t T f V ε :=
  ⟨.rand j n _ (by simp [mul_sub, hv]) (fun a ha => (h a ha).wp) e, abs_mean (by simpa) hv (by simp) fun a ha => (h a (mem_range.1 ha)).abs⟩

/-- Roulette: the value is `v` below `k`, and `v'` from there on. -/
theorem coin {F : ℕ → σ → Draw → α} (j n k : ℕ) (v v' : ℝ) (hk : k ≤ n) (hv : n * V = k * v + (n - k) * v')
    (h : ∀ a < k, Est Q s (j + 1) T (F a) v ε) (h' : ∀ a < n, ¬a < k → Est Q s (j + 1) T (F a) v' ε)
    (e : ∀ x d a, randint d j n = a → f x d = F a x d := by pull) (hn : 0 < n := by pos_tac) (ht : t ≤ j ∧ j < T := by omega) :
    Est Q s t T f V ε := by
  refine rand j n (if · < k then v else v') ?_ (fun a ha => by split; exacts [h a ‹_›, h' a ha ‹_›]) e
  --> ⊢ ↑n * V = ∑ a ∈ range n, if a < k then v else v'
  obtain ⟨n, rfl⟩ := k.exists_eq_add_of_le hk
  --> hk : k ≤ k + n;  hv : ↑(k + n) * V = ↑k * v + (↑(k + n) - ↑k) * v'
  --> h' : ∀ a < k + n, ¬a < k → Est Q s (j + 1) T (F a) v' ε
  --> e : ∀ (x : σ) (d : Draw) (a : ℕ), randint d j (k + n) = a → f x d = F a x d;  hn : 0 < k + n
  --> ⊢ ↑(k + n) * V = ∑ a ∈ range (k + n), if a < k then v else v'
  rw [hv, sum_range_add, sum_ite_of_true (by simp)]; /-> ⊢ ↑k * v + (↑(k + n) - ↑k) * v' = ∑ x ∈ range k, v + ∑ x ∈ range n, if k + x < k then v else v' -/ simp

/-- A random number joins the seed. -/
theorem grow {F : ℕ → σ → Draw → α} (j n : ℕ) (h : Est Q (s ×ˢ range n) (j + 1) T (fun x => F x.2 x.1) V ε)
    (e : ∀ x d a, randint d j n = a → f x d = F a x d := by pull) (hn : 0 < n := by pos_tac) (ht : t ≤ j ∧ j < T := by omega) :
    Est Q s t T f V ε := ⟨.grow j n h.wp e, h.abs⟩

/-- A random number replaces the seed. -/
theorem fresh {F : ℕ → Draw → α} (j n : ℕ) (h : Est Q (range n) (j + 1) T F V ε)
    (e : ∀ x d a, randint d j n = a → f x d = F a d := by pull) (hn : 0 < n := by pos_tac) (ht : t ≤ j ∧ j < T := by omega) :
    Est Q s t T f V ε := grow j n (h.seed #s (by simp [sum_product])) e

variable {f : ℕ → Draw → α}

/-- A random number becomes the last digit of the seed. -/
theorem wide {F : ℕ → Draw → α} (j n : ℕ) (h : Est Q (range (N * n)) (j + 1) T F V ε)
    (e : ∀ x d y, x * n + randint d j n = y → f x d = F y d := by pull) (hn : 0 < n := by pos_tac)
    (ht : t ≤ j ∧ j < T := by omega) : Est Q (range N) t T f V ε :=
  grow (F := fun a x => F (x * n + a)) j n (h.seed 1 (by simp [sum_product, sum_range_mul])) fun x d a h => e x d _ (h ▸ rfl)

/-- The last digit of the seed is dropped. -/
theorem div {F : ℕ → Draw → α} (n k : ℕ) (h : Est Q (range n) t T F V ε)
    (e : ∀ x d y, x / k = y → f x d = F y d := by pull) (hN : N = n * k := by first | omega | ring) : Est Q (range N) t T f V ε :=
  (h.seed k fun Φ => by simp [hN, sum_div_mod n k fun c _ => Φ (F c), mul_sum]).congr fun x _ d => e x d _ rfl

/-- The first digit of the seed is a choice among `n`. -/
theorem first {F : ℕ → ℕ → Draw → α} (n k : ℕ) (v : ℕ → ℝ) (hv : n * V = ∑ c ∈ range n, v c)
    (h : ∀ c < n, Est Q (range k) t T (F c) (v c) ε) (e : ∀ x d c y, x / k = c → x % k = y → f x d = F c y d := by pull₂)
    (hN : N = n * k := by first | omega | ring) (h0 : 0 < N := by pos_tac) : Est Q (range N) t T f V ε :=
  (mix (range n) 1 _ F v (by simp [h0.ne']) (fun Φ => by simp [hN, sum_div_mod n k fun c y => Φ (F c y)])
    (by simp [hN, ← mul_sum, ← hv]; ring) fun c hc _ _ => h c (mem_range.1 hc)).congr fun x _ d => e x d _ _ rfl rfl

/-- The last digit of the seed is a choice among `n`. -/
theorem last {F : ℕ → ℕ → Draw → α} (n k : ℕ) (v : ℕ → ℝ) (hv : n * V = ∑ c ∈ range n, v c)
    (h : ∀ c < n, Est Q (range k) t T (F c) (v c) ε) (e : ∀ x d c y, x % n = c → x / n = y → f x d = F c y d := by pull₂)
    (hN : N = k * n := by first | omega | ring) (h0 : 0 < N := by pos_tac) : Est Q (range N) t T f V ε :=
  (mix (range n) 1 _ F v (by simp [h0.ne']) (fun Φ => by simp [hN, sum_div_mod k n fun y c => Φ (F c y), sum_comm (s := range k)])
    (by simp [hN, ← mul_sum, ← hv]; ring) fun c hc _ _ => h c (mem_range.1 hc)).congr fun x _ d => e x d _ _ rfl rfl

theorem append (a b : ℕ) (hN : N = a + b) (h : Est Q (range a) t T f V ε) (k : Est Q (range b) t T (fun z => f (a + z)) V ε) :
    Est Q (range N) t T f V ε :=
  ⟨.mix univ 1 (fun i => range (cond i a b)) (fun i z => f (cond i z (a + z))) (fun _ => V - ε) (by simp [hN, sum_range_add])
    (by simp [hN, add_mul]) fun i _ _ _ => i.rec k.wp h.wp, h.abs⟩

/-- The seed falls in one of `n` slots, of widths `w`. Its place in the slot is the new seed. -/
theorem slots (n : ℕ) (w : ℕ → ℕ) (v : ℕ → ℝ) (hN : N = ∑ c ∈ range n, w c) (hv : N * V = ∑ c ∈ range n, w c * v c)
    (h : ∀ c < n, 0 < w c → Est Q (range (w c)) t T (fun z => f (∑ i ∈ range c, w i + z)) (v c) ε) (h0 : 0 < N := by pos_tac) :
    Est Q (range N) t T f V ε :=
  mix (range n) 1 _ _ v (by simp [h0.ne']) (by simp [hN, sum_range_slots]) (by simpa)
    fun c hc _ h0 => h c (mem_range.1 hc) (by simpa [pos_iff_ne_zero] using h0)

end Est

/-- The widths `w`, out of `N`, are within `δ` of the probabilities `p`. -/
structure Near (N : ℕ) (I : Finset ι) (w : ι → ℕ) (p : ι → ℝ) (δ : ℝ) : Prop where
  pos : 0 < N
  fit : ∑ i ∈ I, w i ≤ N
  one : ∑ i ∈ I, |p i| ≤ 1
  near : ∑ i ∈ I, |p i - w i / N| ≤ δ

/-- Option `i` takes `w i` of the first seeds, in any order, and the rest reject. -/
theorem Near.mix {I : Finset ι} {w : ι → ℕ} {p : ι → ℝ} {δ : ℝ} {f : ℕ → Draw → α} {G : Draw → α} (h : Near N I w p δ)
    (F : ι → ℕ → Draw → α) (v : ι → ℝ)
    (e : ∀ Φ : (Draw → α) → ℝ, ∑ y ∈ range (∑ i ∈ I, w i), Φ (f y) = ∑ i ∈ I, ∑ z ∈ range (w i), Φ (F i z))
    (e0 : ∀ y < N, ∑ i ∈ I, w i ≤ y → f y = G) (h0 : Est Q (range 1) t T (fun _ => G) 0 ε)
    (h1 : ∀ i ∈ I, Est Q (range (w i)) t T (F i) (v i) ε) : Est Q (range N) t T f (∑ i ∈ I, p i * v i) (ε + δ) := by
  have key (q : ι → ℝ) : |∑ i ∈ I, q i * v i| ≤ ∑ i ∈ I, |q i| :=
    (abs_sum_le_sum_abs _ _).trans (sum_le_sum fun i hi => by grw [abs_mul, (h1 i hi).abs, mul_one])
  obtain ⟨k, hk⟩ := Nat.exists_eq_add_of_le h.fit
  --> k : ℕ;  hk : N = ∑ i ∈ I, w i + k
  have hN := h.pos.ne'
  --> hN : N ≠ 0
  refine (Est.mix (V := ∑ i ∈ I, w i / N * v i) (ε := ε) I.insertNone (·.elim k 1) (fun i => range (i.elim 1 w)) (·.elim (fun _ => G) F)
    (·.elim 0 v) (by simpa) (fun Φ => ?_) ?_ (forall_mem_insertNone.2 ⟨fun _ _ => h0, fun i hi _ _ => h1 i hi⟩)).near
    ((key p).trans h.one) ?_
  --> Φ : (Draw → α) → ℝ
  --> ⊢ ∑ x ∈ range N, Φ (f x) = ∑ i ∈ insertNone I, ↑(i.elim k 1) * ∑ y ∈ range (i.elim 1 w), Φ (i.elim (fun x => G) F y)
  · rw [hk, sum_range_add, e, add_comm, sum_congr rfl fun y hy => congrArg Φ (e0 _ (by simpa [hk] using hy) le_self_add)]; /-> ⊢ ∑ y ∈ range k, Φ G + ∑ i ∈ I, ∑ z ∈ range (w i), Φ (F i z) = … -/ simp
  --> ⊢ ↑(#(range N)) * ∑ i ∈ I, ↑(w i) / ↑N * v i = ∑ i ∈ insertNone I, ↑(i.elim k 1) * (↑(#(range (i.elim 1 w))) * i.elim 0 v)
  · simp [mul_sum, ← mul_assoc, mul_div_cancel₀, hN]
  --> ⊢ ∑ i ∈ I, p i * v i - (ε + δ) ≤ ∑ i ∈ I, ↑(w i) / ↑N * v i - ε
  · have := (le_abs_self _).trans ((key _).trans h.near)
    --> this : ∑ i ∈ I, (p i - ↑(w i) / ↑N) * v i ≤ δ
    simp only [sub_mul, sum_sub_distrib] at this; /-> this : ∑ x ∈ I, p x * v x - ∑ x ∈ I, ↑(w x) / ↑N * v x ≤ δ -/ linarith

/-- Given a seed from `s`, `g` takes the option `i ∈ I` with probability `p i`, up to `δ` in all. It then returns `(c + 1) * 2 ^ 32 + x'`,
with `R c i` and `x'` uniform. Otherwise it returns 0. Use it by `Pick.bind`. Prove it by `Pick.map`, or by the rules for `Est`. -/
structure Pick (s : Finset σ) (t T : ℕ) (g : σ → Draw → ℕ) (I : Finset ι) (p : ι → ℝ) (R : ℕ → ι → Prop) (δ : ℝ) : Prop where
  run : ∀ {α : Type} {Q : Post α} {T' ε} (F : ℕ → ℕ → Draw → α) (v : ι → ℝ), T ≤ T' → Est Q (range 1) T T' (fun _ => F 0 0) 0 ε →
    (∀ i ∈ I, ∀ c, R c i → Est Q (range 4294967296) T T' (F (c + 1)) (v i) ε) →
    Est Q s t T' (fun x d => F (g x d / 4294967296) (g x d % 4294967296) d) (∑ i ∈ I, p i * v i) (ε + δ)

namespace Pick

variable {g g' : σ → Draw → ℕ} {I : Finset ι} {p : ι → ℝ} {R : ℕ → ι → Prop} {δ δ' : ℝ}

theorem bind {F : ℕ → ℕ → Draw → α} (h : Pick s t' T' g I p R δ) (v : ι → ℝ) (hv : V = ∑ i ∈ I, p i * v i)
    (h0 : Est Q (range 1) T' T (fun _ => F 0 0) 0 (ε - δ))
    (h1 : ∀ i ∈ I, ∀ c, R c i → Est Q (range 4294967296) T' T (F (c + 1)) (v i) (ε - δ))
    (e : ∀ x d c y, g x d / 4294967296 = c → g x d % 4294967296 = y → f x d = F c y d := by pull₂)
    (ht : t ≤ t' ∧ T' ≤ T := by omega) : Est Q s t T f V ε :=
  ((h.run F v ht.2 h0 h1).mono hv (by simp)).congr fun x _ d => e x d _ _ rfl rfl

theorem sum_le (h : Pick s t T g I p R δ) : ∑ i ∈ I, p i ≤ 1 := by
  simpa using le_of_abs_le (h.run (fun _ _ _ => 0) (fun _ => 1) le_rfl (.giveUp (by simp) le_rfl)
    fun _ _ _ _ => .giveUp (by simp) le_rfl).abs

/-- Rename the options by `m` and their codes by `code`. Options that `m` misses must have probability 0. -/
theorem map {K : Finset κ} {q : κ → ℝ} {R' : ℕ → κ → Prop} (h : Pick s t' T' g I p R δ') (m : ι → κ) (code : ℕ → ℕ)
    (hq : ∀ v : κ → ℝ, ∑ k ∈ K, q k * v k = ∑ i ∈ I, p i * v (m i)) (hR : ∀ i ∈ I, ∀ c, R c i → m i ∈ K ∧ R' (code c) (m i))
    (e : ∀ x d, (g x d = 0 → g' x d = 0) ∧ ∀ c, g x d / 4294967296 = c + 1 → g' x d = (code c + 1) * 4294967296 + g x d % 4294967296)
    (hδ : δ' ≤ δ := by norm_num) (ht : t ≤ t' ∧ T' ≤ T := by omega) : Pick s t T g' K q R' δ := by
  have hg x hx d : g x d / 4294967296 = 0 → g x d % 4294967296 = 0 :=
    ((h.run (Q := ⟨id, 0⟩) (ε := 0) (fun c y _ => c = 0 → y = 0) 0 le_rfl (.pure (by simp) (by simp) (by simp)) fun _ _ _ _ => by
      --> x : σ;  hx : x ∈ s;  d : Draw;  x✝³ : ι;  x✝² : x✝³ ∈ I;  x✝ : R x✝¹ x✝³
      --> ⊢ Est { ok := id, val := 0 } (range 4294967296) T' T' (fun y x => x✝¹ + 1 = 0 → y = 0) (0 x✝³) 0
      simpa using .pure trivial (by simp) (by simp)).wp.uses x hx).2 d
  refine ⟨fun F v hT h0 h1 => ((h.run (fun c => F (if c = 0 then 0 else code (c - 1) + 1)) _ (ht.2.trans hT) (h0.mono rfl le_rfl)
    fun i hi c hc => (h1 _ (hR i hi c hc).1 _ (hR i hi c hc).2).mono rfl le_rfl).mono (hq v) (by simpa)).congr fun x hx d => ?_⟩
  --> Q✝ : Post α✝;  F : ℕ → ℕ → Draw → α✝;  v : κ → ℝ;  hT : T ≤ T'✝
  --> h0 : Est Q✝ (range 1) T T'✝ (fun x => F 0 0) 0 ε✝
  --> h1 : ∀ i ∈ K, ∀ (c : ℕ), R' c i → Est Q✝ (range 4294967296) T T'✝ (F (c + 1)) (v i) ε✝;  x : σ
  --> hx : x ∈ s;  d : Draw
  --> ⊢ F (g' x d / 4294967296) (g' x d % 4294967296) d = F (if g x d / 4294967296 = 0 then 0 else code (g x d / 4294967296 - 1) + 1) (g x d % 4294967296) d
  have := hg x hx d
  --> this : g x d / 4294967296 = 0 → g x d % 4294967296 = 0
  have := (e x d).imp_right (· (g x d / 4294967296 - 1))
  --> this : (g x d = 0 → g' x d = 0) ∧ (g x d / 4294967296 = g x d / 4294967296 - 1 + 1 → g' x d = (code (g x d / 4294967296 - 1) + 1) * 4294967296 + g x d % 4294967296)
  exact congrArg₂ (F · · d) (by split <;> omega) (by omega)

theorem mono {q : ι → ℝ} {R' : ℕ → ι → Prop} (h : Pick s t' T' g I p R δ') (hq : ∀ i ∈ I, q i = p i)
    (hR : ∀ i ∈ I, ∀ c, R c i → R' c i) (hδ : δ' ≤ δ := by norm_num) (ht : t ≤ t' ∧ T' ≤ T := by omega) : Pick s t T g I q R' δ :=
  h.map (·) (·) (fun _ => sum_congr rfl fun i hi => by rw [hq i hi]) (fun i hi c hc => ⟨hi, hR i hi c hc⟩)
    (fun _ _ => ⟨id, by omega⟩) hδ ht

end Pick

end Prob
end

section -- H.Leaf
/-! The leaves that the program uses, their weights, and the number that an evaluator estimates. -/

namespace H

open Finset PowerSeries Complex Numerics

noncomputable section

def cube (k : ℕ) (s : ℕ → Finset ℕ) : Finset (ℕ → ℕ) := ((range k).finsupp s).map ⟨_, DFunLike.coe_injective⟩

/-- The hafnian of `A` with `r v` copies of the site `v`. -/
def mom (A : ℕ → ℕ → ℝ) (k : ℕ) (r : ℕ → ℕ) : ℝ := LY.gauss A (∏ v ∈ range k, .X v ^ r v)

/-- `-t ≤ A ≤ t` on the first `k` sites. -/
def Dom (A : ℕ → ℕ → ℝ) (k : ℕ) (t : ℕ → ℝ) : Prop :=
  ∀ x : ℕ → ℝ, |∑ u ∈ range k, ∑ v ∈ range k, x u * A u v * x v| ≤ ∑ v ∈ range k, t v * x v ^ 2

/-- A vertex with `a` external and `r` internal legs. -/
def coef (a r : ℕ) : ℝ⟦X⟧ := .mk fun n => (a + r).choose a * hG n (a + r)

def zsum (w : ℕ → ℝ) (f : ℝ⟦X⟧) : ℝ := ∑ n ∈ range lyN, w n * coeff n f

def wT (n : ℕ) : ℝ := lyW n / 4294967296

def wM (τ : ℝ) (n : ℕ) : ℝ := (hM 0 n + τ * hM 1 n) / 65536

/-- Clumps up to symmetry. Shape `c` stands for `wt c` clumps up to translation.
It is tabulated for fewer than `capA c` external legs in all, and a total degree below `capD c v` at site `v`. -/
structure Shapes where
  all : Finset ℕ
  (size wt capA : ℕ → ℕ)
  capD : ℕ → ℕ → ℕ
  site : ℕ → ℕ → Site

/-- Shape `c` with `j` open legs, `J v` of them at site `v`, and `η` field legs. Mode 0 is the table.
In mode `v + 1`, the first site beyond the table is `v`, and `F` places the field legs. -/
@[ext] structure Leaf where
  (c mode η j : ℕ)
  (J F : ℕ → ℕ)

/-- Leaves, each with a `turn` and the parity of a translation. -/
abbrev Code := Multiset ((Leaf × ℕ) × ℕ)

namespace Shapes

variable (S : Shapes) (i : Leaf)

open Classical in
structure Ok : Prop where
  size : ∀ c ∈ S.all, 0 < S.size c ∧ S.size c < lyN ∧ 0 < S.wt c
  inj : ∀ c ∈ S.all, Set.InjOn (S.site c) (range (S.size c))
  sum : ∀ A : Finset Site, #A < lyN → ∑ c ∈ S.all, ∑ σ ∈ range 8, ∑ᶠ o,
    (if (range (S.size c)).image (fun v => turn σ (S.site c v) + o) = A then S.wt c else 0) = if Clump A then 8 else 0

def mat (c u v : ℕ) : ℝ := K (S.site c u) (S.site c v)

abbrev spread (c j : ℕ) : Finset (ℕ → ℕ) := piAntidiag (range (S.size c)) j

def modes (c j : ℕ) : ℕ := if j < S.capA c then S.size c else 1

/-- The limit on the internal degree, with `j` external legs at `J`. -/
def cap (c j : ℕ) (J : ℕ → ℕ) (v : ℕ) : ℕ := if j < S.capA c then S.capD c v - J v else 0

open Classical in
def tabs (η j : ℕ) : Finset Leaf :=
  ({c ∈ S.all | j + η < S.capA c}.sigma (S.spread · j)).image fun x => ⟨x.1, 0, η, j, x.2, 0⟩

open Classical in
def hils (η j : ℕ) : Finset Leaf := (S.all.sigma fun c => range (S.modes c (j + η)) ×ˢ S.spread c j ×ˢ S.spread c η).image
  fun x => ⟨x.1, x.2.1 + 1, η, j, x.2.2.1, x.2.2.2⟩

structure Mem : Prop where
  c : i.c ∈ S.all
  η : i.η ≤ 2
  even : (i.j + i.η) % 2 = 0
  j : i.j + i.η < 2 * lyC * lyN
  J : i.J ∈ S.spread i.c i.j
  tab : i.mode = 0 → i.j + i.η < S.capA i.c ∧ i.F = 0
  hil : i.mode ≠ 0 → i.mode ≤ S.modes i.c (i.j + i.η) ∧ i.F ∈ S.spread i.c i.η

/-- The internal degrees at site `v`. -/
def win (R : ℕ → ℕ) (mode v : ℕ) : Finset ℕ := Ico (if v + 1 = mode then R v else 0) (if mode = 0 ∨ v + 1 < mode then R v else 2 * lyC * lyN)

/-- The clump with the kernel `(-1) ^ α * K` and external legs `J`. -/
def raw (c α : ℕ) (s : ℕ → Finset ℕ) (J : ℕ → ℕ) : ℝ⟦X⟧ := ∑ r ∈ cube (S.size c) s,
  ((-1) ^ (α * ((∑ v ∈ range (S.size c), r v) / 2)) * mom (S.mat c) (S.size c) r) • ∏ v ∈ range (S.size c), coef (J v) (r v)

/-- The number of ways to place the field legs `F`, if they are all on sites of parity `ω`. -/
def ways (F : ℕ → ℕ) (ω : ℕ) : ℕ :=
  ∏ v ∈ range (S.size i.c), if F v = 0 ∨ par (S.site i.c v) = ω then (i.J v + F v).choose (F v) else 0

/-- The value of a leaf. It depends on `ω` only if `η = 1`. -/
def V (α ω : ℕ) : ℝ⟦X⟧ := ∑ F ∈ if i.mode = 0 then S.spread i.c i.η else {i.F},
  (if i.η = 2 then S.ways i F 0 + S.ways i F 1 else S.ways i F ω) • S.raw i.c α (win (S.cap i.c (i.j + i.η) (i.J + F)) i.mode) (i.J + F)

def odd : ℕ := ∑ v ∈ range (S.size i.c), i.J v * par (S.site i.c v)

def phase (σ π ω : ℕ) : ℕ := (3 + 2 * σ) * S.odd i + 3 * π * i.j + 2 * i.η * (σ + π) * (ω + π)

/-- With `S.V` for `val`, this is `Phi` without the factors `wt / 8`. -/
def Psi (val : Leaf → ℕ → ℕ → ℝ⟦X⟧) (l : Code) : ℂ := ∑ π ∈ range 2, ∑ ω ∈ range ((l.map (·.1.1.η % 2)).sum / 2 + 1),
  I ^ (l.map fun x => S.phase x.1.1 x.1.2 ((x.2 + π) % 2) ω).sum *
    zsum wT (l.map fun x => val x.1.1 ((x.1.2 / 2 + x.2 + π) % 2) ((ω + x.2 + π) * x.1.1.η % 2)).prod

open Classical in
def leaves : Leaves (Leaf × ℕ) where
  N := lyN
  c := lyC
  w := wT
  all := ({x ∈ range 3 ×ˢ range (2 * lyC * lyN) | (x.2 + x.1) % 2 = 0 ∧ x.2 + x.1 < 2 * lyC * lyN}.biUnion
    fun x => S.tabs x.1 x.2 ∪ S.hils x.1 x.2) ×ˢ range 8
  sites x := ∑ v ∈ range (S.size x.1.c), {turn x.2 (S.site x.1.c v)}
  legs x := ∑ v ∈ range (S.size x.1.c), x.1.J v • {turn x.2 (S.site x.1.c v)}
  eta x := x.1.η
  val := fun (i, σ) π ω => (S.wt i.c / 8 * (-1) ^ ((σ + π) * (S.odd i + i.η * (ω + π))) : ℝ) •
    ∑ F ∈ if i.mode = 0 then S.spread i.c i.η else {i.F},
      S.ways i F ((ω + π) % 2) • S.raw i.c ((σ / 2 + π) % 2) (win (S.cap i.c (i.j + i.η) (i.J + F)) i.mode) (i.J + F)

/-- The word `a` describes the leaf `i`, except for `J`. Its low three bits are for the turn.
`ent e i` says that `i` is entry `e` of the tables. -/
structure Head (ent : ℕ → Leaf → Prop) (a : ℕ) (i : Leaf) : Prop where
  mem : S.Mem i
  mode : a / 8 % 16 = i.mode
  η : a / 128 % 4 = i.η
  c : a / 512 % 2 ^ 29 = i.c
  tab : i.mode = 0 → ent (a / 2 ^ 38) i
  hil : i.mode ≠ 0 → ∀ v < S.size i.c, a / 2 ^ 38 / 4 ^ v % 4 = i.F v

/-- The input of an evaluator: `c` heads, and a word with the legs of all their sites. -/
structure Enc (ent : ℕ → Leaf → Prop) (c JJ : ℕ) (a : ℕ → ℕ) (i : ℕ → Leaf) : Prop where
  head : ∀ t < c, S.Head ent (a t) (i t)
  legs : ∀ t < c, ∀ v < S.size (i t).c, JJ / 32 ^ (∑ u ∈ range t, S.size (i u).c) / 32 ^ v % 32 = (i t).J v
  size : ∑ t ∈ range c, S.size (i t).c < lyN
  η : ∑ t ∈ range c, (i t).η = 2

end Shapes

def code (c pars : ℕ) (a : ℕ → ℕ) (i : ℕ → Leaf) : Code := (range c).1.map fun t => ((i t, a t % 8), pars / 2 ^ t % 2)

def Small (η : ℕ) (f : ℕ → ℕ → ℝ⟦X⟧) (b : ℝ⟦X⟧) : Prop :=
  ∀ α < 2, ∀ n < lyN, √(∑ ω ∈ range (η % 2 + 1), coeff n (f α ω) ^ 2) ≤ coeff n b

/-- The `12 / n`-mean of `pw x` and `pw y` is at most 1. -/
def Skew (n : ℕ) (x y : ℝ) : Prop := ∃ s t, pw (12 * s) + pw (12 * t) ≤ 2 ∧ n * s ≤ x ∧ n * t ≤ y

def Polar (T : ℕ → ℝ⟦X⟧) (b : ℝ⟦X⟧) : Prop :=
  ∀ n < lyN, ∀ m x y, m + n ≤ 12 → Skew m x y → pw x * |coeff n (T 0)| + pw y * |coeff n (T 1)| ≤ 2 * coeff n b

/-- In a product of order at most 12, summed over two lanes, `b` can replace `T 0` and `T 1`. -/
def Holder (T : ℕ → ℝ⟦X⟧) (b : ℝ⟦X⟧) : Prop := ∀ U c, Polar U c → Polar (T * U) (b * c)

/-- The computed value, a bound on the mean over `α` of it and of the true one, and the relative error. -/
structure Weight where
  val : ℕ → ℕ → ℝ⟦X⟧
  bar : ℝ⟦X⟧
  err : ℝ

structure Weight.Ok (w : Weight) (S : Shapes) (i : Leaf) : Prop where
  pos : ∀ n < lyN, 0 ≤ coeff n w.bar
  lanes : ∃ T, 0 ≤ w.err ∧ Holder T w.bar ∧ ∀ α < 2, Small i.η (fun _ => S.V i α) (T α) ∧ Small i.η (fun _ => w.val α) (T α) ∧
    Small i.η (fun _ => S.V i α - w.val α) (w.err • T α)
  graded : ∀ n < lyN, coeff n w.bar ≠ 0 → S.size i.c ≤ n ∧ i.j + i.η ≤ 2 * lyC * n

def tilt (i : Leaf) : ℝ := mass 1 (hTilt i.mode i.η i.j)

def Plain (l : Multiset Leaf) : Prop := (l.map (·.mode)).sum = 0 ∧ (l.map (·.j)).sum < hCut l.card

instance : DecidablePred Plain := fun _ => instDecidableAnd

/-- How often all strata together draw the code `l`, if its tilts multiply to `τ`. -/
def den (W : Leaf → Weight) (τ : ℝ) (l : Code) : ℝ := 2 * zsum (wM τ) (l.map fun x => (W x.1.1).bar).prod

namespace Shapes

variable (S : Shapes) (W : Leaf → Weight)

/-- What a leaf sampler draws in proportion to. -/
def weight (n : ℕ) (i : Leaf) : ℝ := S.wt i.c * coeff n (W i).bar

/-- The input of `flow` in component `μ`: the turn is uniform. -/
def bar (μ : ℕ) (x : Leaf × ℕ) : ℝ⟦X⟧ := .mk fun n => tilt x.1 ^ μ * S.weight W n x.1 / 8

/-- Use `target_eq` and `norm_ratio_sub_le`. -/
def target (l : Code) : ℂ := if Plain (l.map (·.1.1)) then 0 else
  S.leaves.Phi l / (l.map fun x => (S.wt x.1.1.c / 8 : ℝ)).prod / den W (l.map (tilt ·.1.1)).prod l

end Shapes

@[simp] theorem card_code (c pars a i) : (code c pars a i).card = c := by simp [code]

@[to_additive (attr := simp)] theorem prod_map_code {M : Type*} [CommMonoid M] (c pars a i) (f : _ → M) :
    ((code c pars a i).map f).prod = ∏ t ∈ range c, f ((i t, a t % 8), pars / 2 ^ t % 2) := by rw [code, Multiset.map_map]; /-> ⊢ (Multiset.map (f ∘ fun t => ((i t, a t % 8), pars / 2 ^ t % 2)) (range c).val).prod = … -/ rfl

theorem mem_cube {k : ℕ} {s : ℕ → Finset ℕ} {r : ℕ → ℕ} : r ∈ cube k s ↔ (∀ v < k, r v ∈ s v) ∧ ∀ v, r v ≠ 0 → v < k := by
  simp only [cube, mem_map, mem_finsupp_iff, subset_iff, mem_range, Finsupp.mem_support_iff]
  --> ⊢ (∃ a, ((∀ ⦃x : ℕ⦄, a x ≠ 0 → x < k) ∧ ∀ i < k, a i ∈ s i) ∧ { toFun := DFunLike.coe, inj' := cube._proof_1 } a = r) ↔ …
  exact ⟨by rintro ⟨f, h, rfl⟩; exact h.symm, fun h => ⟨.onFinset (range k) r (by simpa using h.2), h.symm, rfl⟩⟩

@[simp] theorem cube_zero (s : ℕ → Finset ℕ) : cube 0 s = {0} := by ext; /-> a✝ : ℕ → ℕ  ⊢ a✝ ∈ cube 0 s ↔ a✝ ∈ {0} -/ simp [mem_cube, funext_iff]

theorem sum_cube_succ {M : Type*} [AddCommMonoid M] (k : ℕ) (s : ℕ → Finset ℕ) (f : (ℕ → ℕ) → M) :
    ∑ r ∈ cube (k + 1) s, f r = ∑ r ∈ cube k s, ∑ a ∈ s k, f (Function.update r k a) := by
  rw [← sum_product']
  --> ⊢ ∑ r ∈ cube (k + 1) s, f r = ∑ x ∈ cube k s ×ˢ s k, f (Function.update x.1 k x.2)
  refine sum_nbij' (fun r => (Function.update r k 0, r k)) (fun x => Function.update x.1 k x.2) ?_ ?_ ?_ ?_ ?_ <;>
    simp [mem_cube] <;> grind

theorem sum_cube_prod {R : Type*} [CommSemiring R] (k : ℕ) (s : ℕ → Finset ℕ) (f : ℕ → ℕ → R) :
    ∑ r ∈ cube k s, ∏ v ∈ range k, f v (r v) = ∏ v ∈ range k, ∑ a ∈ s v, f v a := by
  induction k with
  --> ⊢ ∑ r ∈ cube 0 s, ∏ v ∈ range 0, f v (r v) = ∏ v ∈ range 0, ∑ a ∈ s v, f v a
  | zero => simp
  | succ k ih =>
    --> ih : ∑ r ∈ cube k s, ∏ v ∈ range k, f v (r v) = ∏ v ∈ range k, ∑ a ∈ s v, f v a
    --> ⊢ ∑ r ∈ cube (k + 1) s, ∏ v ∈ range (k + 1), f v (r v) = ∏ v ∈ range (k + 1), ∑ a ∈ s v, f v a
    simp only [sum_cube_succ, prod_range_succ, ← ih, sum_mul_sum, Function.update_self]
    --> ⊢ ∑ x ∈ cube k s, ∑ x_1 ∈ s k, (∏ v ∈ range k, f v (Function.update x k x_1 v)) * f k x_1 = ∑ i ∈ cube k s, ∑ j ∈ s k, (∏ v ∈ range k, f v (i v)) * f k j
    congr! 5; /-> x✝² : ℕ → ℕ;  a✝² : x✝² ∈ cube k s;  a✝¹ : x✝¹ ∈ s k;  a✝ : x✝ ∈ range k  ⊢ Function.update x✝² k x✝¹ x✝ = x✝² x✝ -/ grind

theorem sum_spread_succ {M : Type*} [AddCommMonoid M] (k j : ℕ) (f : (ℕ → ℕ) → M) : ∑ r ∈ piAntidiag (range (k + 1)) j, f r =
    ∑ a ∈ range (j + 1), ∑ r ∈ piAntidiag (range k) (j - a), f (Function.update r k a) := by
  rw [range_add_one, ← cons_eq_insert _ _ notMem_range_self, piAntidiag_cons, sum_disjiUnion, Nat.sum_antidiagonal_eq_sum_range_succ_mk]
  --> ⊢ ∑ k_1 ∈ range j.succ, ∑ x ∈ Finset.map (addRightEmbedding fun t => if t = k then (k_1, j - k_1).1 else 0) ((range k).piAntidiag (k_1, j - k_1).2), f x = …
  simp only [sum_map]
  --> ⊢ ∑ x ∈ range j.succ, ∑ x_1 ∈ (range k).piAntidiag (j - x), f ((addRightEmbedding fun t => if t = k then x else 0) x_1) = …
  congr! 3 with a _ r h
  --> a : ℕ;  a✝ : a ∈ range (j + 1);  r : ℕ → ℕ;  h : r ∈ (range k).piAntidiag (j - a)
  --> ⊢ (addRightEmbedding fun t => if t = k then a else 0) r = Function.update r k a
  ext v; simp at h ⊢; /-> v : ℕ;  h : (range k).sum r = j - a ∧ ∀ (i : ℕ), ¬r i = 0 → i < k  ⊢ (r v + if v = k then a else 0) = Function.update r k a v -/ grind

namespace Shapes

variable (S : Shapes) {M : Type*} [AddCommMonoid M] (η j : ℕ)

theorem sum_tabs (f : Leaf → M) :
    ∑ i ∈ S.tabs η j, f i = ∑ c ∈ S.all with j + η < S.capA c, ∑ J ∈ S.spread c j, f ⟨c, 0, η, j, J, 0⟩ := by
  classical
  rw [tabs, sum_image (by rintro ⟨_, _⟩ _ ⟨_, _⟩ _ ⟨⟩; rfl), sum_sigma]

theorem sum_hils (f : Leaf → M) : ∑ i ∈ S.hils η j, f i =
    ∑ c ∈ S.all, ∑ v ∈ range (S.modes c (j + η)), ∑ J ∈ S.spread c j, ∑ F ∈ S.spread c η, f ⟨c, v + 1, η, j, J, F⟩ := by
  classical
  rw [hils, sum_image (by rintro ⟨_, _, _, _⟩ _ ⟨_, _, _, _⟩ _ ⟨⟩; rfl)]; /-> ⊢ ∑ x ∈ S.all.sigma fun c => range (S.modes c (j + η)) ×ˢ S.spread c j ×ˢ S.spread c η, f { c := x.fst, mode := x.snd.1 + 1, η := η, j := j, J := x.snd.2.1, F := x.snd.2.2 } = … -/ simp only [sum_sigma, sum_product]

variable {S η j} {i : Leaf}

theorem mem_tabs : i ∈ S.tabs η j ↔ (i.η = η ∧ i.j = j ∧ i.mode = 0) ∧ i.c ∈ S.all ∧ i.J ∈ S.spread i.c j ∧ j + η < S.capA i.c ∧ i.F = 0 := by
  simp only [tabs, mem_image, mem_sigma, mem_filter]
  --> ⊢ (∃ a, ((a.fst ∈ S.all ∧ j + η < S.capA a.fst) ∧ a.snd ∈ S.spread a.fst j) ∧ { c := a.fst, mode := 0, η := η, j := j, J := a.snd, F := 0 } = i) ↔ …
  exact ⟨by rintro ⟨x, h, rfl⟩; simp only [h, and_self], fun h => ⟨⟨i.c, i.J⟩, by simp only [h, and_self, Leaf.ext_iff]⟩⟩

theorem mem_hils : i ∈ S.hils η j ↔
    (i.η = η ∧ i.j = j ∧ i.mode ≠ 0) ∧ i.c ∈ S.all ∧ i.J ∈ S.spread i.c j ∧ i.mode ≤ S.modes i.c (j + η) ∧ i.F ∈ S.spread i.c η := by
  simp only [hils, mem_image, mem_sigma, mem_product, mem_range]
  --> ⊢ (∃ a, (a.fst ∈ S.all ∧ a.snd.1 < S.modes a.fst (j + η) ∧ a.snd.2.1 ∈ S.spread a.fst j ∧ a.snd.2.2 ∈ S.spread a.fst η) ∧ { c := a.fst, mode := a.snd.1 + 1, η := η, j := j, J := a.snd.2.1, F := a.snd.2.2 } = i) ↔ …
  exact ⟨by rintro ⟨x, h, rfl⟩; simp [h], fun h => ⟨⟨i.c, i.mode - 1, i.J, i.F⟩, by simp [h, Leaf.ext_iff]; /-> h : (i.η = η ∧ i.j = j ∧ i.mode ≠ 0) ∧ i.c ∈ S.all ∧ i.J ∈ S.spread i.c j ∧ i.mode ≤ S.modes i.c (j + η) ∧ i.F ∈ S.spread i.c η  ⊢ i.mode - 1 < S.modes i.c (j + η) ∧ i.mode - 1 + 1 = i.mode -/ omega⟩⟩

theorem mem_all {x : Leaf × ℕ} : x ∈ S.leaves.all ↔ S.Mem x.1 ∧ x.2 < 8 := by
  simp only [leaves, mem_product, mem_biUnion, mem_filter, mem_range, mem_union, mem_tabs, mem_hils]
  --> ⊢ (∃ a, ((a.1 < 3 ∧ a.2 < 2 * lyC * lyN) ∧ (a.2 + a.1) % 2 = 0 ∧ a.2 + a.1 < 2 * lyC * lyN) ∧ ((x.1.η = a.1 ∧ x.1.j = a.2 ∧ x.1.mode = 0) ∧ x.1.c ∈ S.all ∧ x.1.J ∈ S.spread x.1.c a.2 ∧ a.2 + a.1 < S.capA x.1.c ∧ x.1.F = 0 ∨ (x.1.η = a.1 ∧ x.1.j = a.2 ∧ x.1.mode ≠ 0) ∧ x.1.c ∈ S.all ∧ x.1.J ∈ S.spread x.1.c a.2 ∧ x.1.mode ≤ S.modes x.1.c (a.2 + a.1) ∧ x.1.F ∈ S.spread x.1.c a.1)) ∧ x.2 < 8 ↔ S.Mem x.1 ∧ x.2 < 8
  refine and_congr_left' ⟨?_, fun ⟨_, _, _, _, _, _, _⟩ => ⟨(x.1.η, x.1.j), by grind only⟩⟩
  --> ⊢ … → S.Mem x.1
  rintro ⟨⟨_, _⟩, h, ⟨⟨rfl, rfl, _⟩, _⟩ | ⟨⟨rfl, rfl, _⟩, _⟩⟩ <;> constructor <;> grind only

theorem sum_withLegs (h : η ≤ 2 ∧ (j + η) % 2 = 0 ∧ j + η < 2 * lyC * lyN) (f : Leaf × ℕ → M) : ∑ x ∈ S.leaves.withLegs η j, f x =
    ∑ i ∈ S.tabs η j, ∑ σ ∈ range 8, f (i, σ) + ∑ i ∈ S.hils η j, ∑ σ ∈ range 8, f (i, σ) := by
  classical
  rw [← sum_union (disjoint_left.2 fun _ a b => (mem_hils.1 b).1.2.2 (mem_tabs.1 a).1.2.2), ← sum_product]
  --> ⊢ ∑ x ∈ S.leaves.withLegs η j, f x = ∑ x ∈ (S.tabs η j ∪ S.hils η j) ×ˢ range 8, f x
  congr; ext x
  --> x : Leaf × ℕ  ⊢ x ∈ S.leaves.withLegs η j ↔ x ∈ (S.tabs η j ∪ S.hils η j) ×ˢ range 8
  simp only [Leaves.withLegs, mem_filter, mem_all, mem_product, mem_range, mem_union, mem_tabs, mem_hils]
  --> ⊢ (S.Mem x.1 ∧ x.2 < 8) ∧ S.leaves.eta x = η ∧ (S.leaves.legs x).card = j ↔ ((x.1.η = η ∧ x.1.j = j ∧ x.1.mode = 0) ∧ x.1.c ∈ S.all ∧ x.1.J ∈ S.spread x.1.c j ∧ j + η < S.capA x.1.c ∧ x.1.F = 0 ∨ (x.1.η = η ∧ x.1.j = j ∧ x.1.mode ≠ 0) ∧ x.1.c ∈ S.all ∧ x.1.J ∈ S.spread x.1.c j ∧ x.1.mode ≤ S.modes x.1.c (j + η) ∧ x.1.F ∈ S.spread x.1.c η) ∧ x.2 < 8
  have (h : x.1.J ∈ S.spread x.1.c x.1.j) : (S.leaves.legs x).card = x.1.j := by simpa [leaves] using (mem_piAntidiag.1 h).1
  have : S.leaves.eta x = x.1.η := rfl
  refine ⟨fun ⟨⟨⟨_, _, _, _, _, _, _⟩, _⟩, _⟩ => ?_, fun _ => ⟨⟨⟨?_, ?_, ?_, ?_, ?_, ?_, ?_⟩, ?_⟩, ?_⟩⟩ <;> grind only

end Shapes

end

end H
end

section -- Mach.Laws
/-! What the machine needs to know about its choosers. -/

namespace Mach

open Finset H Fl Numerics Prob Chance

noncomputable section

/-- `g` has a seed below `N`, and 16 indices from `t` on. It returns 0, which is worth 0, or some `c` that is worth a `v` with `P c v`.
On average it is worth `V`. -/
structure Draws (N t : ℕ) (g : ℕ → Draw → ℕ) (V : ℂ) (P : ℕ → ℂ → Prop) : Prop where
  run : ∀ {α : Type} {Q : Post α} {T ε} (z : ℂ) (F : ℕ → Draw → α), t + 16 ≤ T → Est Q (range 1) (t + 16) T (fun _ => F 0) 0 ε →
    (∀ c v, P c v → Est Q (range 1) (t + 16) T (fun _ => F c) (z * v).re ε) →
    Est Q (range N) t T (fun x d => F (g x d) d) (z * V).re (ε + 1 / 2 ^ 36)

theorem Draws.or {N t g V P} {Q : ℕ → ℂ → Prop} (h : Draws N t g V P) : Draws N t g V fun c v => Q c v ∨ P c v :=
  ⟨fun z F a b k => h.run z F a b fun c v h => k c v (.inr h)⟩

def unpack (c : ℕ) : Rec where
  b := c % 16
  f := c / 16 % 4
  B := c / 64 % 256
  a := c / 16384 % 16
  e := c / 262144 % 4
  A := c / 1048576 % 256
  m := c / 268435456 % 256
  s := c / 68719476736

abbrev Born := ℕ × Grp (Leaf × ℕ)

variable (S : Shapes) (ent : ℕ → Leaf → Prop)

abbrev Rec.Ok (R : Rec) : Prop := (R.s < kS ∧ 0 < R.b ∧ R.b ≤ R.a) ∧ Node S.leaves R.a R.e (R.A + R.m) ∧ Node S.leaves R.b R.f (R.B + R.m) ∧
  Node S.leaves (R.a + R.b) (R.e + R.f) (R.A + R.B)

def single (i : Leaf) (σ : ℕ) : Born := (0, ⟨{((i, σ), 0)}, S.leaves.legs (i, σ)⟩)

def turned (Φ : Born → ℂ) (i : Leaf) : ℂ := (8⁻¹ : ℝ) * ∑ σ ∈ range 8, Φ (single S i σ)

structure Done (head legs : ℕ) (i : Leaf) : Prop where
  ok : S.Head ent head i
  turn : head % 8 = 0
  lt : legs < 32 ^ S.size i.c
  legs : ∀ v < S.size i.c, legs / 32 ^ v % 32 = i.J v

/-- `G` is `gas`, and `U s n η j x` is what becomes of a group `x` on the spine from cell `s` on, divided by the adjoint envelope. -/
structure Laws (W : Leaf → Weight) (μ : ℕ) (G : ℕ → ℕ → ℕ → ℕ → (Born → ℂ) → ℂ) (U : ℕ → ℕ → ℕ → ℕ → Born → ℂ)
    (Up Down : Draw → (t x μ s n η j : ℕ) → ℕ) (Pick : Draw → (t x k n η j : ℕ) → ℕ) (Head Legs : ℕ → ℕ → ℕ) : Prop where
  mass {s n η j} : s < kS → Node S.leaves n η j → Mass (fun x => Typ S.leaves n η j x.2) (G s n η j) 1
  le {s n η j x} : s < kS → Node S.leaves n η j → Typ S.leaves n η j x.2 → ‖U s n η j x‖ ≤ 1
  up {s n η j x} (t) : s < kS → Node S.leaves n η j → Typ S.leaves n η j x.2 →
    Draws 1073741824 t (fun y d => Up d t y μ s n η j) (U s n η j x) fun c v => c = 1 ∧ η = 2 ∧ v = S.target W x.2.code ∨
      ∃ R, unpack c = R ∧ R.Ok S ∧ (R.a = n ∧ R.e = η ∧ R.A + R.m = j) ∧
        v = G R.s R.b R.f (R.B + R.m) (link S.leaves R x · (U R.s (R.a + R.b) (R.e + R.f) (R.A + R.B)))
  down {s n η j} (t Φ) : s < kS → Node S.leaves n η j → 2 * n < lyN →
    Draws 65536 t (fun y d => Down d t y μ s n η j) (G s n η j Φ) fun k v =>
      (k = 1 ∨ k = 2) ∧ (∀ t, Draws 4294967296 t (fun y d => Pick d t y k n η j) v fun p v => p = 1 ∧ v = 0 ∨ ∃ i, S.Mem i ∧
        (S.size i.c ≤ n ∧ i.η = η ∧ i.j = j) ∧ v = turned S Φ i ∧ (p = 1 ∨ 1 < p ∧ Done S ent (Head k p) (Legs k p) i)) ∨
      ∃ R, unpack k = R ∧ R.Ok S ∧ (R.a + R.b = n ∧ R.e + R.f = η ∧ R.A + R.B = j) ∧
        v = G R.s R.a R.e (R.A + R.m) fun x => G R.s R.b R.f (R.B + R.m) (link S.leaves R x · Φ)

end

end Mach
end

section -- Prob.Cost
/-! Arithmetic with costs. -/

set_option maxHeartbeats 200000

namespace Prob

open Finset Numerics H Real

theorem div_bounds (a b : ℕ) : (a / b - 1 : ℝ) < (a / b : ℕ) ∧ (a / b : ℕ) ≤ (a / b : ℝ) :=
  ⟨Nat.floor_div_eq_div (K := ℝ) a b ▸ Nat.sub_one_lt_floor _, Nat.cast_div_le⟩

theorem pUnit_pos : 0 < pUnit := by unfold pUnit; /-> ⊢ 0 < 17592186044416 / log 2 -/ positivity

theorem pw_eq_exp (l : ℝ) : pw l = exp (-(l / pUnit)) := by rw [pw, rpow_def_of_pos two_pos, pUnit]; field_simp; /-> ⊢ rexp (-(log 2 * l / 2 ^ 44)) = rexp (-(log 2 * l / 17592186044416)) -/ norm_num

@[simp] theorem pMass_eq (n l : ℕ) : pMass n l = mass n l := by rw [mass, pw_eq_exp, pMass]

@[simp] theorem mass_zero (l : ℕ) : mass 0 l = pw l := by simp [mass]

@[simp] theorem pTwo_eq (k : ℕ) : pTwo k = 2 ^ k := rfl

theorem pw_sub (a b : ℝ) : pw (a - b) = pw a / pw b := by rw [eq_div_iff (pw_pos b).ne', ← pw_add, sub_add_cancel]

theorem pw_octave (e : ℕ) : pw (e * 2 ^ 44) = (2 ^ e)⁻¹ := by simp [pw, neg_div]

theorem pw_le_octave {l : ℕ} (e : ℕ) (h : e * 2 ^ 44 ≤ l) : pw l ≤ (2 ^ e)⁻¹ := pw_octave e ▸ pw_anti.antitone (mod_cast h)

theorem pw_nat_le (l : ℕ) : pw l ≤ 1 := by simpa using pw_le_octave 0

theorem pw_log {x : ℝ} (h : 0 < x) : pw (log x * pUnit) = x⁻¹ := by simp [pw_eq_exp, pUnit_pos.ne', exp_neg, exp_log h]

theorem mass_div (n : ℕ) {a b : ℕ} (h : b ≤ a) : mass n a / mass n b = pw (a - b : ℕ) := by
  simp [mass, h, pw_sub, mul_div_mul_left]

theorem mul_mass_le {x : ℝ} {k l : ℕ} (n : ℕ) (h : x * pw k ≤ 1) (hl : k ≤ l) : x * mass n l ≤ mass n (l - k) := by
  obtain ⟨l, rfl⟩ := k.exists_eq_add_of_le hl
  --> hl : k ≤ k + l  ⊢ x * mass n (k + l) ≤ mass n (k + l - k)
  refine le_of_eq_of_le ?_ (mul_le_of_le_one_left (mass_pos ..).le h)
  --> ⊢ x * mass n (k + l) = x * pw ↑k * mass n (k + l - k)
  simp [mass, pw_add]; /-> ⊢ x * (1024 ^ n * (pw ↑k * pw ↑l)) = x * pw ↑k * (1024 ^ n * pw ↑l) -/ ring

theorem pUp_spec {x : ℝ} {k : ℕ} (m : ℕ) (h0 : 0 < x) (h : x ≤ 2 ^ m) (hk : m * 2 ^ 44 ≤ 2 ^ k - 1) : x * pw (pUp x k) ≤ 1 := by
  rw [pUp, hFloor_eq]
  --> ⊢ x * pw ↑(min ⌊log x * pUnit + 1.3⌋₊ (2 ^ k - 1)) ≤ 1
  obtain e | e := min_choice ⌊log x * pUnit + 1.3⌋₊ (2 ^ k - 1) <;> rw [e]
  --> e : min ⌊log x * pUnit + 1.3⌋₊ (2 ^ k - 1) = ⌊log x * pUnit + 1.3⌋₊
  --> ⊢ x * pw ↑⌊log x * pUnit + 1.3⌋₊ ≤ 1
  · grw [pw_anti.antitone (a := log x * pUnit) (by linarith [Nat.lt_floor_add_one (log x * pUnit + 1.3)]), pw_log h0, mul_inv_le_one]
  --> e : min ⌊log x * pUnit + 1.3⌋₊ (2 ^ k - 1) = 2 ^ k - 1  ⊢ x * pw ↑(2 ^ k - 1) ≤ 1
  · grw [pw_le_octave m hk, h, mul_inv_le_one]

theorem pCost_spec {n : ℕ} {x : ℝ} (h : 0 < pCost n x) : |x| ≤ mass n (pCost n x) := by
  have h0 : 0 < pTiny := pow_pos (by norm_num) _
  have : pCost n x ≤ (10 * n : ℕ) * 2 ^ 44 - log (|x| + pTiny) * pUnit := by
    rw [pCost, hFloor_eq] at h ⊢
    --> h : 0 < min ⌊↑(10240 * n) - log (|x| + pTiny) * pUnit / 17179869184 - 0.3⌋₊ (2 ^ 22 - 1) * 17179869184
    --> ⊢ ↑(min ⌊↑(10240 * n) - log (|x| + pTiny) * pUnit / 17179869184 - 0.3⌋₊ (2 ^ 22 - 1) * 17179869184) ≤ …
    grw [min_le_left, Nat.cast_mul, Nat.floor_le (Nat.pos_of_floor_pos (by omega)).le]
    --> ⊢ (… - 0.3) * ↑17179869184 ≤ …
    push_cast; /-> ⊢ (10240 * ↑n - … - 0.3) * 17179869184 ≤ 10 * ↑n * 2 ^ 44 - log (|x| + pTiny) * pUnit -/ linarith
  grw [mass, ← pw_anti.antitone this, pw_sub, pw_octave, pw_log (by positivity), pow_mul]
  --> ⊢ |x| ≤ 1024 ^ n * (((2 ^ 10) ^ n)⁻¹ / (|x| + pTiny)⁻¹)
  norm_num [h0.le]

theorem pCost_dvd (n : ℕ) (x : ℝ) : 2 ^ 34 ∣ pCost n x := by rw [pCost]; /-> ⊢ 2 ^ 34 ∣ hFloor (↑(10240 * n) - log (|x| + pTiny) * pUnit / 17179869184 - 0.3) 22 * 17179869184 -/ omega

theorem pLen_le (x k : ℕ) : pLen x ≤ k ↔ x < 2 ^ k := by
  induction k generalizing x with rw [pLen]
  --> ⊢ (if x = 0 then 0 else pLen (x / 2) + 1) ≤ 0 ↔ x < 2 ^ 0
  | zero => split <;> omega
  --> ih : ∀ (x : ℕ), pLen x ≤ k ↔ x < 2 ^ k
  --> ⊢ (if x = 0 then 0 else pLen (x / 2) + 1) ≤ k + 1 ↔ x < 2 ^ (k + 1)
  | succ k ih => have := ih (x / 2); have := k.two_pow_pos; /-> this✝ : pLen (x / 2) ≤ k ↔ x / 2 < 2 ^ k;  this : 0 < 2 ^ k -/ split <;> omega

theorem pLog_eq (x : ℕ) : ∃ e, (x - 1) / 2 ^ e < 8192 ∧ pLog x = e * 17592186044416 + pLogTab ((x - 1) / 2 ^ e) := by
  unfold pLog; extract_lets z u y w; split <;> rename_i c
  swap; /-> z u y w : ℕ;  c : ¬z / 9223372036854775808 < 2  ⊢ ∃ e, (x - 1) / 2 ^ e < 8192 ∧ z * 17592186044416 + pLogTab 0 = e * 17592186044416 + pLogTab ((x - 1) / 2 ^ e) -/ · exact ⟨z, by rw [Nat.div_eq_of_lt z.lt_two_pow_self]; /-> ⊢ 0 < 8192 ∧ z * 17592186044416 + pLogTab 0 = z * 17592186044416 + pLogTab 0 -/ simp⟩
  --> z u y w : ℕ;  c : z / 9223372036854775808 < 2
  --> ⊢ ∃ e, (x - 1) / 2 ^ e < 8192 ∧ (26 * min (z / 549755813888) 1 + 13 * min (u / 67108864) 1 + w % 16) * 17592186044416 + pLogTab (y * (w / 16) / 8192) = …
  generalize hk : 26 * _ + _ = k
  --> k : ℕ;  hk : 26 * min (z / 549755813888) 1 + 13 * min (u / 67108864) 1 = k
  --> ⊢ ∃ e, (x - 1) / 2 ^ e < 8192 ∧ (k + w % 16) * 17592186044416 + pLogTab (y * (w / 16) / 8192) = …
  have h : z / 2 ^ k = y ∧ y / 8192 < 2 ^ 13 := by
    have a (n) {m} (h : 0 < m) : min (n / m) 1 = if n < m then 0 else 1 := by split <;> simp_all [Nat.div_eq_of_lt, Nat.le_div_iff_mul_le]
    simp only [← hk, a, Nat.ofNat_pos, y, u]; clear * - c; split_ifs <;> simp only [Nat.reduceMul, Nat.reduceAdd, Nat.reducePow, true_and] <;> omega
  have a := (pLen_le ..).2 h.2; have b := (pLen_le (y / 8192) _).1 le_rfl
  --> a : pLen (y / 8192) ≤ 13;  b : y / 8192 < 2 ^ pLen (y / 8192)
  simp only [show w % 16 = pLen (y / 8192) ∧ w / 16 = pTwo (13 - pLen (y / 8192)) by simp only [w, pShift]; /-> ⊢ (pLen (y / 8192) + 16 * pTwo (13 - pLen (y / 8192))) % 16 = pLen (y / 8192) ∧ (pLen (y / 8192) + 16 * pTwo (13 - pLen (y / 8192))) / 16 = pTwo (13 - pLen (y / 8192)) -/ omega]
  --> ⊢ ∃ e, (x - 1) / 2 ^ e < 8192 ∧ (k + pLen (y / 8192)) * 17592186044416 + pLogTab (y * pTwo (13 - pLen (y / 8192)) / 8192) = …
  generalize pLen _ = l at a b
  --> l : ℕ;  a : l ≤ 13;  b : y / 8192 < 2 ^ l
  --> ⊢ ∃ e, (x - 1) / 2 ^ e < 8192 ∧ (k + l) * 17592186044416 + pLogTab (y * pTwo (13 - l) / 8192) = …
  refine ⟨k + l, ?_⟩
  --> ⊢ (x - 1) / 2 ^ (k + l) < 8192 ∧ … = (k + l) * 17592186044416 + pLogTab ((x - 1) / 2 ^ (k + l))
  rw [pow_add, ← Nat.div_div_eq_div_mul, h.1, Nat.div_lt_iff_lt_mul (by simp), ← Nat.mul_div_mul_right y _ (13 - l).two_pow_pos, pow_mul_pow_sub _ a]
  --> ⊢ y < 8192 * 2 ^ l ∧ … = (k + l) * 17592186044416 + pLogTab (y * 2 ^ (13 - l) / 2 ^ 13)
  exact ⟨by omega, rfl⟩

theorem mul_pw_pLog (x : ℕ) : x * pw (pLog x) ≤ 1 := by
  obtain ⟨e, h, a⟩ := pLog_eq x; rw [a]
  --> e : ℕ;  h : (x - 1) / 2 ^ e < 8192;  a : pLog x = e * 17592186044416 + pLogTab ((x - 1) / 2 ^ e)
  --> ⊢ ↑x * pw ↑(e * 17592186044416 + pLogTab ((x - 1) / 2 ^ e)) ≤ 1
  have hx : x ≤ 2 ^ e * ((x - 1) / 2 ^ e + 1) := Nat.le_of_pred_lt (Nat.lt_mul_div_succ _ (by simp))
  refine le_trans ?_ (pUp_spec (x := ((x - 1) / 2 ^ e + 1 : ℕ)) (k := 48) 13 (by positivity) (mod_cast h) (by simp))
  --> ⊢ … ≤ ↑((x - 1) / 2 ^ e + 1) * pw ↑(pUp (↑((x - 1) / 2 ^ e + 1)) 48)
  rw [Nat.cast_add, pw_add, ← mul_assoc, Nat.cast_mul, show ((17592186044416 : ℕ) : ℝ) = 2 ^ 44 by norm_num, pw_octave]
  --> ⊢ ↑x * (2 ^ e)⁻¹ * pw ↑(pLogTab ((x - 1) / 2 ^ e)) ≤ …
  exact mul_le_mul_of_nonneg_right ((mul_inv_le_iff₀' (by simp)).2 (mod_cast hx)) (pw_pos _).le

theorem pLog_spec (n : ℕ) {x l : ℕ} (h : 0 < l - pLog x) : x * mass n l ≤ mass n (l - pLog x) :=
  mul_mass_le n (mul_pw_pLog x) (by omega)

theorem pAdd_le (a b : ℕ) : pAdd a b ≤ min a b := Nat.sub_le ..

theorem pAdd_spec (n : ℕ) {a b : ℕ} (h : 0 < pAdd a b) : mass n a + mass n b ≤ mass n (pAdd a b) := by
  rw [← fn_min_add_fn_max (mass n)]
  --> ⊢ mass n (min a b) + mass n (max a b) ≤ mass n (pAdd a b)
  rw [pAdd] at h ⊢
  --> h : 0 < min a b - pAddTab (min ((max a b - min a b) / 17179869184) 32767)
  --> ⊢ mass n (min a b) + mass n (max a b) ≤ mass n (min a b - pAddTab (min ((max a b - min a b) / 17179869184) 32767))
  obtain ⟨c, e⟩ := Nat.exists_eq_add_of_le (min_le_max (a := a) (b := b))
  --> c : ℕ;  e : max a b = min a b + c
  rw [e, Nat.add_sub_cancel_left] at h ⊢
  --> h : 0 < min a b - pAddTab (min (c / 17179869184) 32767)
  --> ⊢ mass n (min a b) + mass n (min a b + c) ≤ mass n (min a b - pAddTab (min (c / 17179869184) 32767))
  generalize hk : min (c / _) _ = k at *
  --> k : ℕ;  hk : min (c / 17179869184) 32767 = k;  h : 0 < min a b - pAddTab k
  --> ⊢ mass n (min a b) + mass n (min a b + c) ≤ mass n (min a b - pAddTab k)
  have h0 := add_pos one_pos (mass_pos 0 (k * 17179869184))
  --> h0 : 0 < 1 + mass 0 (k * 17179869184)
  refine le_trans ?_ (mul_mass_le (x := 1 + mass 0 (k * 17179869184)) n ?_ (by omega))
  --> ⊢ mass n (min a b) + mass n (min a b + c) ≤ (1 + mass 0 (k * 17179869184)) * mass n (min a b)
  · have : mass 0 c ≤ mass 0 (k * 17179869184) := by simp only [mass_zero]; /-> ⊢ pw ↑c ≤ pw ↑(k * 17179869184) -/ exact pw_anti.antitone (Nat.cast_le.2 (by omega))
    linear_combination mass_add n 0 (min a b) c + (mul_le_mul_of_nonneg_left this (mass_pos n (min a b)).le)
  --> ⊢ (1 + mass 0 (k * 17179869184)) * pw ↑(pAddTab k) ≤ 1
  · refine le_trans (mul_le_mul_of_nonneg_left (pw_anti.antitone ?_) h0.le) (pUp_spec (k := 45) 1 h0 ?_ (by simp))
    --> ⊢ ↑(pUp (1 + mass 0 (k * 17179869184)) 45) ≤ ↑(pAddTab k)
    · simp [pAddTab]
    --> ⊢ 1 + mass 0 (k * 17179869184) ≤ 2 ^ 1
    · grw [mass_zero, pw_nat_le]; /-> ⊢ 1 + 1 ≤ 2 ^ 1 -/ norm_num

theorem pPw_fine {r : ℕ} (h : r < 2 ^ 32) :
    |(r * (2977044472 - r * 251896 / 4294967296) / 4294967296 : ℕ) - 2 ^ 44 * (1 - pw r)| ≤ 24 := by
  have h0 : (0 : ℝ) ≤ r := r.cast_nonneg
  have h1 : (r : ℝ) ≤ 2 ^ 32 := mod_cast h.le
  have a := div_bounds (r * 251896) 4294967296
  --> a : ↑(r * 251896) / ↑4294967296 - 1 < ↑(r * 251896 / 4294967296) ∧ ↑(r * 251896 / 4294967296) ≤ ↑(r * 251896) / ↑4294967296
  have b := div_bounds (r * (2977044472 - r * 251896 / 4294967296)) 4294967296
  --> b : ↑(r * (2977044472 - r * 251896 / 4294967296)) / ↑4294967296 - 1 < ↑(r * (2977044472 - r * 251896 / 4294967296) / 4294967296) ∧ ↑(r * (2977044472 - r * 251896 / 4294967296) / 4294967296) ≤ ↑(r * (2977044472 - r * 251896 / 4294967296)) / ↑4294967296
  push_cast [show r * 251896 / 4294967296 ≤ 2977044472 by omega] at a b
  --> a : ↑r * 251896 / 4294967296 - 1 < ↑(r * 251896 / 4294967296) ∧ ↑(r * 251896 / 4294967296) ≤ ↑r * 251896 / 4294967296
  --> b : ↑r * (2977044472 - ↑(r * 251896 / 4294967296)) / 4294967296 - 1 < … ∧ … ≤ ↑r * (2977044472 - ↑(r * 251896 / 4294967296)) / 4294967296
  have lo : r * 0.6931471803 / 2 ^ 44 ≤ r / pUnit := by grw [pUnit, div_div_eq_mul_div, log_two_gt_d9]; /-> ⊢ ↑r * log 2 / 2 ^ 44 ≤ ↑r * log 2 / 17592186044416 -/ norm_num
  have hi : r / pUnit ≤ r * 0.6931471808 / 2 ^ 44 := by grw [pUnit, div_div_eq_mul_div, log_two_lt_d9]; /-> ⊢ ↑r * 0.6931471808 / 17592186044416 ≤ ↑r * 0.6931471808 / 2 ^ 44 -/ norm_num
  rw [pw_eq_exp]
  --> ⊢ |↑(r * (2977044472 - r * 251896 / 4294967296) / 4294967296) - 2 ^ 44 * (1 - rexp (-(↑r / pUnit)))| ≤ 24
  generalize r / pUnit = y at *
  --> y : ℝ;  lo : ↑r * 0.6931471803 / 2 ^ 44 ≤ y;  hi : y ≤ ↑r * 0.6931471808 / 2 ^ 44
  --> ⊢ |↑(r * (2977044472 - r * 251896 / 4294967296) / 4294967296) - 2 ^ 44 * (1 - rexp (-y))| ≤ 24
  have y0 : 0 ≤ y := le_trans (by positivity) lo
  have y1 : |-y| ≤ 0.694 / 2 ^ 12 := by rw [abs_neg, abs_of_nonneg y0]; /-> ⊢ y ≤ 0.694 / 2 ^ 12 -/ linarith
  have e := exp_bound (n := 3) (y1.trans (by norm_num)) (by simp)
  --> e : |rexp (-y) - ∑ m ∈ range 3, (-y) ^ m / ↑m.factorial| ≤ |(-y)| ^ 3 * (↑(Nat.succ 3) / (↑(Nat.factorial 3) * ↑3))
  grw [y1] at e
  --> e : … ≤ (0.694 / 2 ^ 12) ^ 3 * …
  norm_num [sum_range_succ, Nat.factorial, abs_le] at e
  --> e : 1 + -y + y ^ 2 / 2 ≤ rexp (-y) + 41781923 / 38654705664000000000 ∧ rexp (-y) ≤ 41781923 / 38654705664000000000 + (1 + -y + y ^ 2 / 2)
  rw [abs_le]; constructor
  --> ⊢ -24 ≤ ↑(r * (2977044472 - r * 251896 / 4294967296) / 4294967296) - 2 ^ 44 * (1 - rexp (-y))
  · linarith [pow_le_pow_left₀ (by positivity) lo 2, mul_le_mul_of_nonneg_left a.2 h0, pow_le_pow_left₀ h0 h1 2]
  --> ⊢ ↑(r * (2977044472 - r * 251896 / 4294967296) / 4294967296) - 2 ^ 44 * (1 - rexp (-y)) ≤ 24
  · linarith [pow_le_pow_left₀ y0 hi 2, mul_le_mul_of_nonneg_left a.1.le h0, pow_le_pow_left₀ h0 h1 2, sq_nonneg (r : ℝ)]

theorem pPw_spec (l : ℕ) : (2 ^ 62 - 2 ^ 24) * pw l - 1 ≤ pPw l ∧ pPw l ≤ 2 ^ 62 * pw l := by
  unfold pPw; extract_lets a r; split; swap
  --> a r : ℕ;  h✝ : ¬l < 1125899906842624  ⊢ (2 ^ 62 - 2 ^ 24) * pw ↑l - 1 ≤ ↑0 ∧ ↑0 ≤ 2 ^ 62 * pw ↑l
  · have := pw_le_octave (l := l) 62 (by omega)
    --> this : pw ↑l ≤ (2 ^ 62)⁻¹
    push_cast; /-> ⊢ (2 ^ 62 - 2 ^ 24) * pw ↑l - 1 ≤ 0 ∧ 0 ≤ 2 ^ 62 * pw ↑l -/ constructor <;> linarith [pw_pos l]
  --> a r : ℕ;  h✝ : l < 1125899906842624
  --> ⊢ (2 ^ 62 - 2 ^ 24) * pw ↑l - 1 ≤ ↑((a - a / 1073741824 * (r * (2977044472 - r * 251896 / 4294967296) / 4294967296) / 16384) / pTwo (l / 17592186044416)) ∧ ↑((a - a / 1073741824 * (r * (2977044472 - r * 251896 / 4294967296) / 4294967296) / 16384) / pTwo (l / 17592186044416)) ≤ 2 ^ 62 * pw ↑l
  have hd := abs_le.1 (pPw_fine (r := r) (by omega))
  --> hd : -24 ≤ ↑(r * (2977044472 - r * 251896 / 4294967296) / 4294967296) - 2 ^ 44 * (1 - pw ↑r) ∧ ↑(r * (2977044472 - r * 251896 / 4294967296) / 4294967296) - 2 ^ 44 * (1 - pw ↑r) ≤ 24
  have d1 : r * (2977044472 - r * 251896 / 4294967296) / 4294967296 ≤ 2 ^ 32 :=
    Nat.div_le_of_le_mul (Nat.mul_le_mul (by omega) (by omega))
  generalize r * _ / 4294967296 = δ at hd d1 ⊢
  --> δ : ℕ;  hd : -24 ≤ ↑δ - 2 ^ 44 * (1 - pw ↑r) ∧ ↑δ - 2 ^ 44 * (1 - pw ↑r) ≤ 24;  d1 : δ ≤ 2 ^ 32
  --> ⊢ (2 ^ 62 - 2 ^ 24) * pw ↑l - 1 ≤ ↑((a - a / 1073741824 * δ / 16384) / pTwo (l / 17592186044416)) ∧ ↑((a - a / 1073741824 * δ / 16384) / pTwo (l / 17592186044416)) ≤ 2 ^ 62 * pw ↑l
  obtain ⟨P, hP⟩ : ∃ P, pw (l / 4294967296 % 4096 * 4294967296 : ℕ) = P := ⟨_, rfl⟩
  have P1 : P ≤ 1 := hP ▸ pw_nat_le _
  have P0 : (2 ^ 1)⁻¹ ≤ P := by rw [← hP, ← pw_octave]; /-> ⊢ pw (↑1 * 2 ^ 44) ≤ pw ↑(l / 4294967296 % 4096 * 4294967296) -/ exact pw_anti.antitone ((Nat.cast_le (n := 2 ^ 44).2 (by omega)).trans (by norm_num))
  have e : pw l = P * pw r / 2 ^ (l / 17592186044416) := by
    rw [← hP, div_eq_mul_inv, ← pw_octave, ← pw_add, ← pw_add]; 
    --> ⊢ pw ↑l = pw (↑(l / 4294967296 % 4096 * 4294967296) + ↑r + ↑(l / 17592186044416) * 2 ^ 44)
    have : l = 4294967296 * (l / 4294967296 % 4096) + r + 17592186044416 * (l / 17592186044416) := by omega
    replace := congrArg (Nat.cast (R := ℝ)) this
    --> this : ↑l = ↑(4294967296 * (l / 4294967296 % 4096) + r + 17592186044416 * (l / 17592186044416))
    exact congrArg pw (by push_cast at this ⊢; /-> this : ↑l = 4294967296 * ↑(l / 4294967296 % 4096) + ↑r + 17592186044416 * ↑(l / 17592186044416)  ⊢ ↑l = ↑(l / 4294967296 % 4096) * 4294967296 + ↑r + ↑(l / 17592186044416) * 2 ^ 44 -/ linarith)
  have ha : a = ⌊4611686018418999296 * P + 0.3⌋₊ := by
    simp only [a, pPwTab, hFloor_eq, pMass_eq, mass_zero, hP]; /-> ⊢ min ⌊4611686018418999296 * P + 0.3⌋₊ (2 ^ 62 - 1) = ⌊4611686018418999296 * P + 0.3⌋₊ -/ exact min_eq_left (Nat.floor_le_of_le (by norm_num; /-> ⊢ 4611686018418999296 * P + 3 / 10 ≤ 4611686018427387903 -/ linarith))
  clear_value a r
  replace ha := (Nat.floor_eq_iff (by linarith)).1 ha.symm
  --> ha : ↑a ≤ 4611686018418999296 * P + 0.3 ∧ 4611686018418999296 * P + 0.3 < ↑a + 1
  have b := div_bounds a 1073741824
  --> b : ↑a / ↑1073741824 - 1 < ↑(a / 1073741824) ∧ ↑(a / 1073741824) ≤ ↑a / ↑1073741824
  have c := div_bounds (a / 1073741824 * δ) 16384
  --> c : ↑(a / 1073741824 * δ) / ↑16384 - 1 < ↑(a / 1073741824 * δ / 16384) ∧ ↑(a / 1073741824 * δ / 16384) ≤ ↑(a / 1073741824 * δ) / ↑16384
  have d := div_bounds (a - a / 1073741824 * δ / 16384) (2 ^ (l / 17592186044416))
  --> d : ↑(a - a / 1073741824 * δ / 16384) / ↑(2 ^ (l / 17592186044416)) - 1 < ↑((a - a / 1073741824 * δ / 16384) / 2 ^ (l / 17592186044416)) ∧ ↑((a - a / 1073741824 * δ / 16384) / 2 ^ (l / 17592186044416)) ≤ ↑(a - a / 1073741824 * δ / 16384) / ↑(2 ^ (l / 17592186044416))
  push_cast [show a / 1073741824 * δ / 16384 ≤ a by grw [d1]; omega] at b c d
  --> b : ↑a / 1073741824 - 1 < ↑(a / 1073741824) ∧ ↑(a / 1073741824) ≤ ↑a / 1073741824
  --> c : ↑(a / 1073741824) * ↑δ / 16384 - 1 < ↑(a / 1073741824 * δ / 16384) ∧ ↑(a / 1073741824 * δ / 16384) ≤ ↑(a / 1073741824) * ↑δ / 16384
  --> d : (↑a - ↑(a / 1073741824 * δ / 16384)) / 2 ^ (l / 17592186044416) - 1 < … ∧ … ≤ (↑a - ↑(a / 1073741824 * δ / 16384)) / 2 ^ (l / 17592186044416)
  have a0 : (0 : ℝ) ≤ a := a.cast_nonneg
  have d0 : (0 : ℝ) ≤ δ := δ.cast_nonneg
  replace d1 : (δ : ℝ) ≤ 2 ^ 32 := mod_cast d1
  have := mul_le_mul_of_nonneg_left (show 0.99 ≤ pw r by linarith) (show 0 ≤ P by linarith)
  --> this : P * 0.99 ≤ P * pw ↑r
  have := pw_nat_le r
  --> this : pw ↑r ≤ 1
  simp only [e, ← mul_div_assoc, pTwo]
  --> ⊢ (2 ^ 62 - 2 ^ 24) * (P * pw ↑r) / 2 ^ (l / 17592186044416) - 1 ≤ ↑((a - a / 1073741824 * δ / 16384) / 2 ^ (l / 17592186044416)) ∧ ↑((a - a / 1073741824 * δ / 16384) / 2 ^ (l / 17592186044416)) ≤ 2 ^ 62 * (P * pw ↑r) / 2 ^ (l / 17592186044416)
  refine ⟨le_trans ?_ d.1.le, d.2.trans ?_⟩
  --> ⊢ … ≤ (↑a - ↑(a / 1073741824 * δ / 16384)) / 2 ^ (l / 17592186044416) - 1
  · gcongr ?_ / _ - _
    --> ⊢ (2 ^ 62 - 2 ^ 24) * (P * pw ↑r) ≤ ↑a - ↑(a / 1073741824 * δ / 16384)
    linarith [mul_le_mul_of_nonneg_left b.2 d0, mul_le_mul_of_nonneg_left hd.2 a0, mul_le_mul_of_nonneg_left ha.2.le (pw_pos r).le]
  --> ⊢ (↑a - ↑(a / 1073741824 * δ / 16384)) / 2 ^ (l / 17592186044416) ≤ …
  · gcongr ?_ / _
    --> ⊢ ↑a - ↑(a / 1073741824 * δ / 16384) ≤ 2 ^ 62 * (P * pw ↑r)
    linarith [mul_le_mul_of_nonneg_left b.1.le d0, mul_le_mul_of_nonneg_left hd.1 a0, mul_le_mul_of_nonneg_left ha.1 (pw_pos r).le]

theorem pPw_le (l : ℕ) : pPw l ≤ 2 ^ 62 := by rify; /-> ⊢ ↑(pPw l) ≤ 2 ^ 62 -/ linarith [(pPw_spec l).2, pw_nat_le l]

theorem pExp_eq (l : ℕ) : pExp l = pPw (l / 17179869184 * 17179869184) := by
  have z l (h : 63 * 2 ^ 44 ≤ l) : pPw l = 0 := Nat.lt_one_iff.1 (by rify; /-> h : 63 * 2 ^ 44 ≤ l  ⊢ ↑(pPw l) < 1 -/ linarith [(pPw_spec l).2, pw_le_octave 63 h])
  rw [pExp, pExpTab, min_def]; split
  --> h✝ : l / 17179869184 ≤ 65535
  --> ⊢ pPw (l / 17179869184 * 17179869184) = pPw (l / 17179869184 * 17179869184)
  · rfl
  --> h✝ : ¬l / 17179869184 ≤ 65535  ⊢ pPw (65535 * 17179869184) = pPw (l / 17179869184 * 17179869184)
  · rw [z, z] <;> omega

end Prob
end

section -- Prob.Main
/-! Choosers from slots, and the urn. The rules are in Prob/Wp.lean, and the arithmetic of costs in Prob/Cost.lean. -/

set_option maxHeartbeats 200000

namespace Prob

open Finset Numerics H Chance

variable {α ι : Type} {I : Finset ι} {w l : ι → ℕ} {p : ι → ℝ} {t T N n : ℕ} {δ : ℝ}

theorem Est.slot {Q : Post α} {V ε : ℝ} {c : ℕ} (F : ℕ → ℕ → Draw → α) (w : ℕ) (h : Est Q (range 4294967296) (t + 2) T (F c) V ε)
    (ht : t + 2 ≤ T) : Est Q (range w) (t + 1) T (fun z d => F (pSlot d t c z w / 4294967296) (pSlot d t c z w % 4294967296) d) V ε := by
  refine .append (4294967296 * (w / 4294967296)) (w % 4294967296) (by omega) ?_ ?_
  --> ⊢ Est Q (range (4294967296 * (w / 4294967296))) (t + 1) T … V ε
  · refine .congr (f' := fun z => F c (z / (w / 4294967296))) (.div 4294967296 (w / 4294967296) (h.mono rfl le_rfl)) fun z hz d => ?_
    --> z : ℕ;  hz : z ∈ range (4294967296 * (w / 4294967296));  d : Draw
    --> ⊢ F (pSlot d t c z w / 4294967296) (pSlot d t c z w % 4294967296) d = F c (z / (w / 4294967296)) d
    have := Nat.div_lt_of_lt_mul ((mem_range.1 hz).trans_eq (mul_comm ..))
    --> this : z / (w / 4294967296) < 4294967296
    rw [pSlot, if_pos (Nat.div_lt_of_lt_mul (mem_range.1 hz))]
    --> ⊢ F ((c * 4294967296 + z / (w / 4294967296)) / 4294967296) ((c * 4294967296 + z / (w / 4294967296)) % 4294967296) d = F c (z / (w / 4294967296)) d
    generalize z / _ = y at *; /-> y : ℕ;  this : y < 4294967296  ⊢ F ((c * 4294967296 + y) / 4294967296) ((c * 4294967296 + y) % 4294967296) d = F c y d -/ exact congrArg₂ (F · · d) (by omega) (by omega)
  --> ⊢ Est Q (range (w % 4294967296)) (t + 1) T (fun z d => F (pSlot d t c (4294967296 * (w / 4294967296) + z) w / 4294967296) (pSlot d t c (4294967296 * (w / 4294967296) + z) w % 4294967296) d) V ε
  · refine .congr (f' := fun _ d => F c (randint d (t + 1) 4294967296) d) (.fresh (t + 1) 4294967296 h) fun z hz d => ?_
    --> z : ℕ;  hz : z ∈ range (w % 4294967296);  d : Draw  ⊢ … = F c (randint d (t + 1) 4294967296) d
    have := randint_lt d (t + 1) (n := 4294967296) (by simp)
    --> this : randint d (t + 1) 4294967296 < 4294967296
    rw [pSlot, if_neg (by omega)]; /-> ⊢ F ((c * 4294967296 + randint d (t + 1) 4294967296) / 4294967296) ((c * 4294967296 + randint d (t + 1) 4294967296) % 4294967296) d = … -/ exact congrArg₂ (F · · d) (by omega) (by omega)

/-- A function that ends in `pSlot` or 0 is a chooser. For slots in order, `sum_range_slots` gives `e`. -/
theorem Near.pick {g : ℕ → Draw → ℕ} (h : Near N I w p δ) (code : ι → ℕ) (e : ∀ Φ : (Draw → ℕ) → ℝ,
    ∑ y ∈ range (∑ i ∈ I, w i), Φ (g y) = ∑ i ∈ I, ∑ z ∈ range (w i), Φ (pSlot · t (code i + 1) z (w i)))
    (e0 : ∀ y < N, ∑ i ∈ I, w i ≤ y → ∀ d, g y d = 0) : Pick (range N) (t + 1) (t + 2) g I p (· = code ·) δ :=
  ⟨fun F v hT h0 h1 => h.mix _ v (fun Φ => e fun g => Φ fun d => F (g d / 4294967296) (g d % 4294967296) d)
    (fun y a b => by simp only [e0 y a b, Nat.zero_div, Nat.zero_mod]) (h0.mono rfl le_rfl) fun i hi => (h1 i hi _ rfl).slot F _ hT⟩

theorem Pick.wide {g : ℕ → Draw → ℕ} {R : ℕ → ι → Prop} (h : Pick (range 4611686018427387904) (t + 1) T g I p R δ)
    (ht : t < T := by omega) : Pick (range 4294967296) t T (fun x d => g (pWide d t x) d) I p R δ :=
  ⟨fun F v hT h0 h1 => by
    --> ⊢ Est Q✝ (range 4294967296) t T'✝ (fun x d => F (g (pWide d t x) d / 4294967296) (g (pWide d t x) d % 4294967296) d) (∑ i ∈ I, p i * v i) (ε✝ + δ)
    unfold pWide
    --> ⊢ Est Q✝ (range 4294967296) t T'✝ (fun x d => F (g (x * 1073741824 + randint d t 1073741824) d / 4294967296) (g (x * 1073741824 + randint d t 1073741824) d % 4294967296) d) (∑ i ∈ I, p i * v i) (ε✝ + δ)
    refine .wide t 1073741824 ?_
    --> ⊢ Est Q✝ (range (4294967296 * 1073741824)) (t + 1) T'✝ (fun y d => F (g y d / 4294967296) (g y d % 4294967296) d) (∑ i ∈ I, p i * v i) (ε✝ + δ)
    simpa only [Nat.reduceMul] using h.run F v hT h0 h1⟩

/-- A scan `G c y`, which has got to option `c`, passes the first `n` slots. -/
theorem scan_add {w : ℕ → ℕ} (G : ℕ → ℕ → α) (h : ∀ c < n, ∀ y, G c (w c + y) = G (c + 1) y) (z : ℕ) :
    G 0 (∑ i ∈ range n, w i + z) = G n z := by
  induction n generalizing z with
  --> h : ∀ c < 0, ∀ (y : ℕ), G c (w c + y) = G (c + 1) y  ⊢ G 0 (∑ i ∈ range 0, w i + z) = G 0 z
  | zero => simp
  --> ih : (∀ c < n, ∀ (y : ℕ), G c (w c + y) = G (c + 1) y) → ∀ (z : ℕ), G 0 (∑ i ∈ range n, w i + z) = G n z
  --> h : ∀ c < n + 1, ∀ (y : ℕ), G c (w c + y) = G (c + 1) y
  --> ⊢ G 0 (∑ i ∈ range (n + 1), w i + z) = G (n + 1) z
  | succ n ih => rw [sum_range_succ, add_assoc, ih fun c hc => h c (by omega), h n (by omega)]

theorem near_of_le (ρ : ℝ) (hN : 0 < N) (hw : ∑ i ∈ I, w i ≤ N) (hp : ∑ i ∈ I, p i ≤ 1) (hρ : 0 ≤ ρ) (hδ : ρ + #I ≤ δ * N)
    (h : ∀ i ∈ I, 0 ≤ p i ∧ |p i * N - w i| ≤ ρ * p i + 1) : Near N I w p δ := by
  have h0 : (0 : ℝ) < N := by simpa
  refine ⟨hN, hw, (sum_congr rfl fun i hi => abs_of_nonneg (h i hi).1).trans_le hp, ?_⟩
  --> ⊢ ∑ i ∈ I, |p i - ↑(w i) / ↑N| ≤ δ
  simp only [sub_div' h0.ne', abs_div, abs_of_pos h0, ← sum_div, div_le_iff₀ h0]
  --> ⊢ ∑ i ∈ I, |p i * ↑N - ↑(w i)| ≤ δ * ↑N
  grw [sum_le_sum fun i hi => (h i hi).2, sum_add_distrib, ← mul_sum, hp]; /-> ⊢ ρ * 1 + ∑ x ∈ I, 1 ≤ δ * ↑N -/ simpa

theorem near_pPw (h : ∑ i ∈ I, pw (l i) ≤ 1) (hI : #I ≤ 2 ^ 24) :
    Near 4611686018427387904 I (fun i => pPw (l i)) (fun i => pw (l i)) (1 / 2 ^ 37) := by
  refine near_of_le (2 ^ 24) (by simp) ?_ h (by simp) (by grw [hI]; norm_num) fun i _ => ⟨(pw_pos _).le, ?_⟩
  --> ⊢ ∑ i ∈ I, pPw (l i) ≤ 4611686018427387904
  · rify; grw [sum_le_sum fun i _ => (pPw_spec (l i)).2, ← mul_sum, h]; /-> ⊢ 2 ^ 62 * 1 ≤ 4611686018427387904 -/ norm_num
  --> i : ι;  x✝ : i ∈ I  ⊢ |pw ↑(l i) * ↑4611686018427387904 - ↑(pPw (l i))| ≤ 2 ^ 24 * pw ↑(l i) + 1
  · have := pPw_spec (l i)
    --> this : (2 ^ 62 - 2 ^ 24) * pw ↑(l i) - 1 ≤ ↑(pPw (l i)) ∧ ↑(pPw (l i)) ≤ 2 ^ 62 * pw ↑(l i)
    push_cast; /-> ⊢ |pw ↑(l i) * 4611686018427387904 - ↑(pPw (l i))| ≤ 2 ^ 24 * pw ↑(l i) + 1 -/ rw [abs_of_nonneg] <;> linarith

/-- If the widths leave a little room, then `L` bounds the total. -/
theorem near_of_room {L : ℕ} (h : ∑ i ∈ I, pPw (l i - L) ≤ 4611686018360279040) (hI : #I ≤ 2 ^ 24) (n : ℕ) :
    (∀ i ∈ I, L < l i) ∧ Near 4611686018427387904 I (fun i => pPw (l i - L)) (fun i => mass n (l i) / mass n L) (1 / 2 ^ 37) := by
  have h1 : ∑ i ∈ I, pw (l i - L : ℕ) < 1 := by
    have := sum_le_sum fun i (_ : i ∈ I) => (pPw_spec (l i - L)).1
    --> this : ∑ i ∈ I, ((2 ^ 62 - 2 ^ 24) * pw ↑(l i - L) - 1) ≤ ∑ i ∈ I, ↑(pPw (l i - L))
    rw [sum_sub_distrib, ← mul_sum, sum_const, nsmul_eq_mul] at this
    --> this : (2 ^ 62 - 2 ^ 24) * ∑ i ∈ I, pw ↑(l i - L) - ↑(#I) * 1 ≤ ∑ i ∈ I, ↑(pPw (l i - L))
    rify at h hI; /-> h : ∑ x ∈ I, ↑(pPw (l x - L)) ≤ 4611686018360279040;  hI : ↑(#I) ≤ 2 ^ 24 -/ linarith
  have h2 i (hi : i ∈ I) : L < l i := Nat.lt_of_sub_ne_zero fun e => by
    --> i : ι;  hi : i ∈ I;  e : l i - L = 0  ⊢ False
    simpa [e] using (single_le_sum (fun _ _ => (pw_pos _).le) hi).trans_lt h1
  have := near_pPw h1.le hI
  --> this : Near 4611686018427387904 I (fun i => pPw (l i - L)) (fun i => pw ↑(l i - L)) (1 / 2 ^ 37)
  refine ⟨h2, this.1, this.2, le_of_eq_of_le ?_ this.3, le_of_eq_of_le ?_ this.4⟩ <;>
    exact sum_congr rfl fun i hi => by rw [mass_div n (h2 i hi).le]

/-- `f y` is `done (c + 1) z (w c)` if `y` has the place `z` in slot `c`, and 0 beyond the slots. -/
structure Slots (n : ℕ) (w f : ℕ → ℕ) (done : ℕ → ℕ → ℕ → ℕ) : Prop where
  size : n ≤ 2 ^ 24
  room : ∑ c ∈ range n, w c ≤ 4611686018360279040
  hit : ∀ c < n, ∀ z < w c, f (∑ i ∈ range c, w i + z) = done (c + 1) z (w c)
  miss : ∀ y < 4611686018427387904, ∑ c ∈ range n, w c ≤ y → f y = 0

theorem Slots.sum {w : ℕ → ℕ} {g : ℕ → Draw → ℕ} {D : Draw → ℕ → ℕ → ℕ → ℕ} (h : ∀ d, Slots n w (g · d) (D d)) (Φ : (Draw → ℕ) → ℝ) :
    ∑ y ∈ range (∑ c ∈ range n, w c), Φ (g y) = ∑ c ∈ range n, ∑ z ∈ range (w c), Φ (D · (c + 1) z (w c)) :=
  (sum_range_slots ..).trans (sum_congr rfl fun c hc => sum_congr rfl fun z hz =>
    congrArg Φ (funext fun d => (h d).hit c (mem_range.1 hc) z (mem_range.1 hz)))

theorem Slots.pick {l : ℕ → ℕ} {L : ℕ} {g : ℕ → Draw → ℕ} (h : ∀ d, Slots N (fun c => pPw (l c - L)) (g · d) (pSlot d t)) (n : ℕ) :
    Pick (range 4611686018427387904) (t + 1) (t + 2) g (range N) (fun c => mass n (l c) / mass n L) (· = ·) (1 / 2 ^ 37) :=
  (near_of_room (h 0).room (by simpa using (h 0).size) n).2.pick (·) (Slots.sum h) fun y a b d => (h d).miss y a b

theorem urn_slots (N : ℕ) (sz : ℕ → ℕ) (cost wd guess : ℕ → ℕ → ℕ) (done : ℕ → Draw → ℕ → ℕ → ℕ → ℕ → ℕ)
    (size head owner flat cum : ℕ → ℕ) (find : ℕ → ℕ → ℕ → ℕ → ℕ) (slow : Draw → ℕ → ℕ → ℕ → ℕ → ℕ → ℕ) (go : Draw → ℕ → ℕ → ℕ → ℕ)
    (e1 : ∀ u, size u = if u < N then sz u else 0)
    (e2 : ∀ p, flat p = have u := owner (p / 8); have c := p - pFirst (head u); if c < size u then cost u c else 4611686018427387904)
    (e3 : ∀ p, cum p = have u := owner (p / 8); have c := p - pFirst (head u)
      if p = 0 ∨ c = 0 then 0 else if c ≤ size u then cum (p - 1) + wd (flat (p - 1)) u else 4611686018427387904)
    (e4 : ∀ k y o h, find k y o h = have j := if cum (max o (k - 1 - h)) ≤ y then 0 else h
      if k = 0 ∨ j = 0 ∧ cum (k - 1) ≤ y then k else find (k - 1 - j) y o (j + j + 1))
    (e5 : ∀ d t y u o g, slow d t y u o g = have k := find g y o 1; have a := cum (k - 1); have b := cum k
      if b < 4611686018427387904 then done u d t (k - o) (y - a) (b - a) else 0)
    (e6 : ∀ d t y u, go d t y u = have h := head u; have o := pFirst h; have e := h / 33554432 - 1
      have g := max o (min e (guess h y)); have a := cum (g - 1); have b := cum g
      if a ≤ y ∧ y < b ∧ b < 4611686018427387904 then done u d t (g - o) (y - a) (b - a) else slow d t y u o (if y < b then g else e))
    (h : ∀ u < N, size u ≤ 16777216 ∧ cum (pFirst (head u) + size u) ≤ 4611686018360279040 ∧
      pFirst (head u) + size u < head u / 33554432 - 1 ∧ ∀ c < head u % 33554432, owner ((pFirst (head u) + c) / 8) = u)
    (u : ℕ) (hu : u < N) : (∀ c < sz u, flat (pFirst (head u) + c) = cost u c) ∧
      ∀ t d, Slots (sz u) (fun c => wd (cost u c) u) (go d t · u) (done u d t) := by
  obtain ⟨h1, h2, h3, h4⟩ := h u hu
  --> h1 : size u ≤ 16777216;  h2 : cum (pFirst (head u) + size u) ≤ 4611686018360279040
  --> h3 : pFirst (head u) + size u < head u / 33554432 - 1
  --> h4 : ∀ c < head u % 33554432, owner ((pFirst (head u) + c) / 8) = u
  replace e1 := (e1 u).trans (if_pos hu)
  --> e1 : size u = sz u
  replace h4 c (hc : pFirst (head u) + c ≤ head u / 33554432 - 1) := h4 c (by rw [pFirst] at hc; /-> c : ℕ;  hc : head u / 33554432 - head u % 33554432 + c ≤ head u / 33554432 - 1  ⊢ c < head u % 33554432 -/ omega)
  --> h4 : ∀ (c : ℕ), pFirst (head u) + c ≤ head u / 33554432 - 1 → owner ((pFirst (head u) + c) / 8) = u
  replace e6 d t y := e6 d t y u
  --> e6 : ∀ (d : Draw) (t y : ℕ), …
  dsimp only at e2 e3 e5 e6
  --> e2 : ∀ (p : ℕ), flat p = if p - pFirst (head (owner (p / 8))) < size (owner (p / 8)) then cost (owner (p / 8)) (p - pFirst (head (owner (p / 8)))) else 4611686018427387904
  --> e3 : ∀ (p : ℕ), cum p = if p = 0 ∨ p - pFirst (head (owner (p / 8))) = 0 then 0 else if p - pFirst (head (owner (p / 8))) ≤ size (owner (p / 8)) then cum (p - 1) + wd (flat (p - 1)) (owner (p / 8)) else 4611686018427387904
  --> e5 : ∀ (d : Draw) (t y u o g : ℕ), slow d t y u o g = if cum (find g y o 1) < 4611686018427387904 then done u d t (find g y o 1 - o) (y - cum (find g y o 1 - 1)) (cum (find g y o 1) - cum (find g y o 1 - 1)) else 0
  rw [e1] at h1 h2 h3
  --> h1 : sz u ≤ 16777216;  h2 : cum (pFirst (head u) + sz u) ≤ 4611686018360279040
  --> h3 : pFirst (head u) + sz u < head u / 33554432 - 1
  generalize ho : pFirst (head u) = o, head u / 33554432 - 1 = e at h2 h3 h4 e6 ⊢
  --> o e : ℕ;  ho : pFirst (head u) = o;  h2 : cum (o + sz u) ≤ 4611686018360279040;  h3 : o + sz u < e
  --> h4 : ∀ (c : ℕ), o + c ≤ e → owner ((o + c) / 8) = u  ⊢ (∀ c < sz u, flat (o + c) = cost u c) ∧ …
  have hf c (hc : c < sz u) : flat (o + c) = cost u c := by rw [e2, h4 c (by omega)]; /-> ⊢ (if o + c - pFirst (head u) < size u then cost u (o + c - pFirst (head u)) else 4611686018427387904) = cost u c -/ simp [ho, e1, hc]
  refine ⟨hf, fun t d => ?_⟩
  --> t : ℕ;  d : Draw
  obtain ⟨S, hS⟩ : ∃ S : ℕ → ℕ, ∀ c, ∑ i ∈ range c, wd (cost u i) u = S c := ⟨_, fun _ => rfl⟩
  have S1 c : S (c + 1) = S c + wd (cost u c) u := by simp only [← hS, sum_range_succ]
  have S2 : Monotone S := monotone_nat_of_le_succ (by simp [S1])
  have hc c (hc : o + c ≤ e) : cum (o + c) = if c ≤ sz u then S c else 4611686018427387904 := by
    induction c with
    --> hc : o + 0 ≤ e  ⊢ cum (o + 0) = if 0 ≤ sz u then S 0 else 4611686018427387904
    | zero => rw [e3, h4 _ hc]; /-> ⊢ (if o + 0 = 0 ∨ o + 0 - pFirst (head u) = 0 then 0 else if o + 0 - pFirst (head u) ≤ size u then cum (o + 0 - 1) + wd (flat (o + 0 - 1)) u else 4611686018427387904) = … -/ simp [ho, ← hS]
    | succ c ih =>
      --> ih : o + c ≤ e → cum (o + c) = if c ≤ sz u then S c else 4611686018427387904;  hc : o + (c + 1) ≤ e
      --> ⊢ cum (o + (c + 1)) = if c + 1 ≤ sz u then S (c + 1) else 4611686018427387904
      rw [e3, h4 _ hc, if_neg (by omega), ho, e1, Nat.add_sub_cancel_left, Nat.add_succ_sub_one, ih (by omega), S1]
      --> ⊢ (if c + 1 ≤ sz u then (if c ≤ sz u then S c else 4611686018427387904) + wd (flat (o + c)) u else 4611686018427387904) = if c + 1 ≤ sz u then S c + wd (cost u c) u else 4611686018427387904
      exact ite_congr rfl (fun h => by rw [hf c h, if_pos (by omega)]) fun _ => rfl
  have c0 : cum o = 0 := by simpa [← hS] using hc 0 (by omega)
  have ce : cum e = 4611686018427387904 := by rw [show e = o + (e - o) by omega, hc, if_neg] <;> omega
  rw [hc _ h3.le, if_pos le_rfl] at h2
  --> h2 : S (sz u) ≤ 4611686018360279040
  have hF y k : ∀ h, o ≤ k → y < cum k → ∀ r, find k y o h = r → o ≤ r ∧ r ≤ k ∧ cum (r - 1) ≤ y ∧ y < cum r := by
    induction k using Nat.strong_induction_on with | _ k ih
    --> ih : ∀ m < k, ∀ (h : ℕ), o ≤ m → y < cum m → ∀ (r : ℕ), find m y o h = r → o ≤ r ∧ r ≤ m ∧ cum (r - 1) ≤ y ∧ y < cum r
    intro h a b r
    --> h : ℕ;  a : o ≤ k;  b : y < cum k;  r : ℕ
    have : k ≠ o := by rintro rfl; /-> ho : pFirst (head u) = k;  h3 : k + sz u < e;  h4 : ∀ (c : ℕ), k + c ≤ e → owner ((k + c) / 8) = u;  hf : ∀ c < sz u, flat (k + c) = cost u c;  hc : ∀ (c : ℕ), k + c ≤ e → cum (k + c) = if c ≤ sz u then S c else 4611686018427387904;  c0 : cum k = 0;  ih : ∀ m < k, ∀ (h : ℕ), k ≤ m → y < cum m → ∀ (r : ℕ), find m y k h = r → k ≤ r ∧ r ≤ m ∧ cum (r - 1) ≤ y ∧ y < cum r;  a : k ≤ k  ⊢ False -/ omega
    rw [e4]; extract_lets j
    --> j : ℕ  ⊢ (if k = 0 ∨ j = 0 ∧ cum (k - 1) ≤ y then k else find (k - 1 - j) y o (j + j + 1)) = r → …
    have : j = 0 ∨ o ≤ k - 1 - j ∧ y < cum (k - 1 - j) := by
      obtain ⟨m, _⟩ | ⟨m, _⟩ := max_cases o (k - 1 - h) <;> simp only [j, m] <;> split <;> omega
    have : j = 0 → cum (k - 1 - j) = cum (k - 1) := fun h => by rw [h, Nat.sub_zero]
    clear_value j; split <;> intro hr
    --> h✝ : k = 0 ∨ j = 0 ∧ cum (k - 1) ≤ y;  hr : k = r
    · subst hr; /-> ⊢ o ≤ k ∧ k ≤ k ∧ cum (k - 1) ≤ y ∧ y < cum k -/ omega
    --> h✝ : ¬(k = 0 ∨ j = 0 ∧ cum (k - 1) ≤ y);  hr : find (k - 1 - j) y o (j + j + 1) = r
    · have := ih _ (by omega) _ (by omega) (by omega) r hr; /-> this : o ≤ r ∧ r ≤ k - 1 - j ∧ cum (r - 1) ≤ y ∧ y < cum r -/ omega
  have key y (hy : y < 4611686018427387904) : ∃ c, o + (c + 1) ≤ e ∧ cum (o + c) ≤ y ∧ y < cum (o + (c + 1)) ∧ go d t y u =
      if cum (o + (c + 1)) < 4611686018427387904 then done u d t (c + 1) (y - cum (o + c)) (cum (o + (c + 1)) - cum (o + c)) else 0 := by
    obtain ⟨k, hk, e⟩ : ∃ k, (o ≤ k ∧ k ≤ e ∧ cum (k - 1) ≤ y ∧ y < cum k) ∧ go d t y u =
        if cum k < 4611686018427387904 then done u d t (k - o) (y - cum (k - 1)) (cum k - cum (k - 1)) else 0 := by
      rw [e6]; generalize hg : max o _ = g; split
      --> g : ℕ;  hg : max o (min e (guess (head u) y)) = g
      --> h✝ : cum (g - 1) ≤ y ∧ y < cum g ∧ cum g < 4611686018427387904
      --> ⊢ ∃ k, … ∧ done u d t (g - o) (y - cum (g - 1)) (cum g - cum (g - 1)) = …
      · exact ⟨g, by omega, (if_pos (by omega)).symm⟩
      --> g : ℕ;  hg : max o (min e (guess (head u) y)) = g
      --> h✝ : ¬(cum (g - 1) ≤ y ∧ y < cum g ∧ cum g < 4611686018427387904)
      --> ⊢ ∃ k, … ∧ slow d t y u o (if y < cum g then g else e) = …
      · refine ⟨_, ?_, e5 ..⟩
        --> ⊢ o ≤ find (if y < cum g then g else e) y o 1 ∧ find (if y < cum g then g else e) y o 1 ≤ e ∧ cum (find (if y < cum g then g else e) y o 1 - 1) ≤ y ∧ y < cum (find (if y < cum g then g else e) y o 1)
        exact (hF _ _ _ (by split <;> omega) (by split <;> omega) _ rfl).imp_right (.imp_left (·.trans (by split <;> omega)))
    --> ⊢ ∃ c, o + (c + 1) ≤ e✝ ∧ …
    obtain ⟨c, rfl⟩ := o.exists_eq_add_of_lt (hk.1.lt_of_ne (by rintro rfl; /-> hk : o ≤ o ∧ o ≤ e✝ ∧ cum (o - 1) ≤ y ∧ y < cum o;  e : go d t y u = if cum o < 4611686018427387904 then done u d t (o - o) (y - cum (o - 1)) (cum o - cum (o - 1)) else 0  ⊢ False -/ omega))
    --> c : ℕ;  hk : o ≤ o + c + 1 ∧ o + c + 1 ≤ e✝ ∧ cum (o + c + 1 - 1) ≤ y ∧ y < cum (o + c + 1)
    --> e : go d t y u = if cum (o + c + 1) < 4611686018427387904 then done u d t (o + c + 1 - o) (y - cum (o + c + 1 - 1)) (cum (o + c + 1) - cum (o + c + 1 - 1)) else 0
    exact ⟨c, hk.2.1, hk.2.2.1, hk.2.2.2, by simpa [add_assoc] using e⟩
  refine ⟨h1, hS _ ▸ h2, fun i hi z hz => ?_, fun y hy hn => ?_⟩ <;> rw [hS] at *
  --> i : ℕ;  hi : i < sz u;  z : ℕ;  hz : z < wd (cost u i) u
  --> ⊢ go d t (S i + z) u = done u d t (i + 1) z (wd (cost u i) u)
  · have := S1 i; have := @S2 (i + 1) _ hi
    --> this✝ : S (i + 1) = S i + wd (cost u i) u;  this : S (i + 1) ≤ S (sz u)
    obtain ⟨c, a, b⟩ := key (S i + z) (by omega)
    --> c : ℕ;  a : o + (c + 1) ≤ e
    --> b : cum (o + c) ≤ S i + z ∧ S i + z < cum (o + (c + 1)) ∧ go d t (S i + z) u = if cum (o + (c + 1)) < 4611686018427387904 then done u d t (c + 1) (S i + z - cum (o + c)) (cum (o + (c + 1)) - cum (o + c)) else 0
    rw [hc _ a, hc c (by omega)] at b
    obtain rfl : c = i := by have := @S2 (c + 1) i; have := @S2 (i + 1) c; /-> this✝ : c + 1 ≤ i → S (c + 1) ≤ S i;  this : i + 1 ≤ c → S (i + 1) ≤ S c -/ split_ifs at b <;> omega
    --> ⊢ go d t (S c + z) u = done u d t (c + 1) z (wd (cost u c) u)
    rw [b.2.2, if_pos hi.le, if_pos (Nat.succ_le_of_lt hi), if_pos (by omega), S1]; /-> ⊢ done u d t (c + 1) (S c + z - S c) (S c + wd (cost u c) u - S c) = done u d t (c + 1) z (wd (cost u c) u) -/ simp
  --> y : ℕ;  hy : y < 4611686018427387904;  hn : S (sz u) ≤ y  ⊢ go d t y u = 0
  · obtain ⟨c, a, -, b, e⟩ := key y hy
    --> h3 : o + sz u < e✝;  h4 : ∀ (c : ℕ), o + c ≤ e✝ → owner ((o + c) / 8) = u
    --> hc : ∀ (c : ℕ), o + c ≤ e✝ → cum (o + c) = if c ≤ sz u then S c else 4611686018427387904
    --> ce : cum e✝ = 4611686018427387904;  key : ∀ y < 4611686018427387904, ∃ c, o + (c + 1) ≤ e✝ ∧ …;  c : ℕ
    --> a : o + (c + 1) ≤ e✝;  b : y < cum (o + (c + 1))
    --> e : go d t y u = if cum (o + (c + 1)) < 4611686018427387904 then done u d t (c + 1) (y - cum (o + c)) (cum (o + (c + 1)) - cum (o + c)) else 0
    rw [e, if_neg]; rw [hc _ a] at b ⊢
    --> b : y < if c + 1 ≤ sz u then S (c + 1) else 4611686018427387904
    --> ⊢ ¬(if c + 1 ≤ sz u then S (c + 1) else 4611686018427387904) < 4611686018427387904
    have := @S2 (c + 1) (sz u); /-> this : c + 1 ≤ sz u → S (c + 1) ≤ S (sz u) -/ split_ifs at b ⊢ <;> omega

/-- What Prob/urn.tpl gives. State `theorem urn : Urn tN tSz tC tUrnTotal tUrnCost tUrnAt tUrnPick := urn% tUrn Tab.Num.Facts.out`. -/
structure Urn (N : ℕ) (size : ℕ → ℕ) (cost : ℕ → ℕ → ℕ) (total : ℕ → ℕ) (look : ℕ → ℕ → ℕ) (go pick : Draw → ℕ → ℕ → ℕ → ℕ) : Prop where
  look {u c} : u < N → c < size u → look u c = cost u c
  lt {u c} : u < N → c < size u → total u < cost u c
  go {u} : u < N → ∀ n t, Pick (range 4611686018427387904) (t + 1) (t + 2) (fun y d => go d t y u) (range (size u))
    (fun c => mass n (cost u c) / mass n (total u)) (· = ·) (1 / 2 ^ 37)
  pick {u} : u < N → ∀ n t, Pick (range 4294967296) t (t + 2) (fun x d => pick d t x u) (range (size u))
    (fun c => mass n (cost u c) / mass n (total u)) (· = ·) (1 / 2 ^ 37)

variable {size total head flat : ℕ → ℕ} {cost look : ℕ → ℕ → ℕ} {go pick : Draw → ℕ → ℕ → ℕ → ℕ}

theorem Urn.le (h : Urn N size cost total look go pick) {u : ℕ} (hu : u < N) (n : ℕ) :
    ∑ c ∈ range (size u), mass n (cost u c) ≤ mass n (total u) := by
  simpa [← sum_div, div_le_one (mass_pos ..)] using (h.go hu n 0).sum_le

theorem Urn.of (e1 : ∀ u c, look u c = flat (pFirst (head u) + c)) (e2 : ∀ d t x u, pick d t x u = go d t (pWide d t x) u)
    (h : ∀ u < N, (∀ c < size u, flat (pFirst (head u) + c) = cost u c) ∧
      ∀ t d, Slots (size u) (fun c => pPw (cost u c - total u)) (go d t · u) (pSlot d t)) : Urn N size cost total look go pick :=
  ⟨fun hu hc => (e1 ..).trans ((h _ hu).1 _ hc),
    fun hu hc => (near_of_room ((h _ hu).2 0 0).room (by simpa using ((h _ hu).2 0 0).size) 0).1 _ (mem_range.2 hc),
    fun hu n t => Slots.pick ((h _ hu).2 t) n, fun hu n t => by simpa only [e2] using (Slots.pick ((h _ hu).2 t) n).wide⟩

def urnName (n : Lean.Ident) (s : String) : Lean.Ident := Lean.mkIdent (n.getId.appendAfter s)

macro "urn_slots% " n:ident h:term:max wd:term:max k:term:max done:term:max : term => do
  let a := #["Size", "Head", "Owner", "Flat", "Cum", "Find", "Slow", "At"].map (urnName n)
  let e := #["Size", "Flat", "Cum", "Find", "Slow", "At"].map fun s => Lean.mkIdent ((urnName n s).getId ++ `eq_1)
  `(urn_slots _ _ _ $wd (fun h y => $(urnName n "Guide") (pPlace h y / $k)) $done $a* $e*
    (by have h := $h; repeat first | with_reducible exact h.1 | replace h := h.2))

macro "urn% " n:ident h:term:max : term =>
  `(Urn.of (head := $(urnName n "Head")) (flat := $(urnName n "Flat")) (fun _ _ => rfl) (fun _ _ _ _ => rfl)
    (urn_slots% $n $h (fun l u => pPw (l - $(urnName n "Total") u)) 1 (fun _ => pSlot)))

end Prob
end

section -- Dp.Recs
/-! A row lists each of its merges once, and the costs of their factors are nearly exact. -/

set_option maxHeartbeats 200000

namespace Dp

open Finset Numerics H Prob
open Mach (Rec unpack)
open Ker (path)

noncomputable section

@[ext] structure Ty where
  (n η j : ℕ)
deriving DecidableEq

abbrev Is (v : Ty) : Prop := v.n < lyN ∧ v.η ≤ 2 ∧ v.j ≤ hJ v.n ∧ (v.j + v.η) % 2 = 0

def node (v : Ty) : ℕ := v.n + 16 * v.η + 64 * v.j

def fst (R : Rec) : Ty := ⟨R.a, R.e, R.A + R.m⟩
def snd (R : Rec) : Ty := ⟨R.b, R.f, R.B + R.m⟩
def top (R : Rec) : Ty := ⟨R.a + R.b, R.e + R.f, R.A + R.B⟩
def own (up : ℕ) (R : Rec) : Ty := if up = 0 then top R else fst R

abbrev Ok (R : Rec) : Prop := (0 < R.b ∧ R.b ≤ R.a) ∧ Is (fst R) ∧ Is (snd R) ∧ Is (top R)

def pack (R : Rec) : ℕ := R.b + 16 * R.f + 64 * R.B + 16384 * R.a + 262144 * R.e + 1048576 * R.A + 268435456 * R.m

/-- `l` is the cost of `x`, rounded down by at most `e`, or both are huge. -/
structure Co (x : ℝ) (l e : ℕ) : Prop where
  pos : 0 ≤ x
  le : x ≤ pw l
  ge : l < 576460752303423488 → pw l * pw e ≤ x

theorem Co.mul {x y : ℝ} {l k e f : ℕ} (a : Co x l e) (b : Co y k f) : Co (x * y) (l + k) (e + f) := by
  have p a b := (mul_pos (pw_pos a) (pw_pos b)).le
  --> p : ∀ (a b : ℝ), 0 ≤ pw a * pw b
  refine ⟨mul_nonneg a.1 b.1, ?_, fun h => ?_⟩ <;> simp only [Nat.cast_add, pw_add]
  --> ⊢ x * y ≤ pw ↑l * pw ↑k
  · exact mul_le_mul a.2 b.2 b.1 (pw_pos _).le
  --> h : l + k < 576460752303423488  ⊢ pw ↑l * pw ↑k * (pw ↑e * pw ↑f) ≤ x * y
  · rw [mul_mul_mul_comm]; /-> ⊢ pw ↑l * pw ↑e * (pw ↑k * pw ↑f) ≤ x * y -/ exact mul_le_mul (a.3 (le_self_add.trans_lt h)) (b.3 (le_add_self.trans_lt h)) (p ..) a.1

theorem Co.mono {x y : ℝ} {l e f : ℕ} (a : Co x l e) (h : y = x) (k : e ≤ f := by decide) : Co y l f :=
  h ▸ ⟨a.1, a.2, fun h => (mul_le_mul_of_nonneg_left (pw_anti.antitone (Nat.cast_le.2 k)) (pw_pos _).le).trans (a.3 h)⟩

theorem co_pw (l : ℕ) : Co (pw l) l 0 := ⟨(pw_pos _).le, le_rfl, by simp⟩

theorem co_cost {x : ℝ} (h : 0 ≤ x) (k : 0 < uCostOf x) : Co (x * pw 18014398509481984) (uCostOf x) 2 := by
  unfold uCostOf at *; split <;> rename_i a
  --> k : 0 < if x ≤ 0 then 1152921504606846976 else hFloor (18014398509481984 - Real.log x * pUnit - 0.3) 60
  --> a : x ≤ 0  ⊢ Co (x * pw 18014398509481984) 1152921504606846976 2
  · simpa only [a.antisymm h, zero_mul] using ⟨le_rfl, (pw_pos _).le, by simp⟩
  --> k : 0 < if x ≤ 0 then 1152921504606846976 else hFloor (18014398509481984 - Real.log x * pUnit - 0.3) 60
  --> a : ¬x ≤ 0
  --> ⊢ Co (x * pw 18014398509481984) (hFloor (18014398509481984 - Real.log x * pUnit - 0.3) 60) 2
  rw [if_neg a] at k; rw [← inv_inv x, ← pw_log (not_le.1 a), inv_mul_eq_div, ← pw_sub, pw_log (not_le.1 a), inv_inv]
  --> k : 0 < hFloor (18014398509481984 - Real.log x * pUnit - 0.3) 60
  --> ⊢ Co (pw (18014398509481984 - Real.log x * pUnit)) (hFloor (18014398509481984 - Real.log x * pUnit - 0.3) 60) 2
  generalize _ - x.log * pUnit = y at k ⊢
  --> y : ℝ;  k : 0 < hFloor (y - 0.3) 60  ⊢ Co (pw y) (hFloor (y - 0.3) 60) 2
  rw [hFloor_eq] at k ⊢
  --> k : 0 < min ⌊y - 0.3⌋₊ (2 ^ 60 - 1)  ⊢ Co (pw y) (min ⌊y - 0.3⌋₊ (2 ^ 60 - 1)) 2
  have := Nat.floor_le (Nat.pos_of_floor_pos (lt_min_iff.1 k).1).le
  --> this : ↑⌊y - 0.3⌋₊ ≤ y - 0.3
  refine ⟨(pw_pos _).le, pw_anti.antitone (by grw [min_le_left]; linarith), fun h => ?_⟩
  --> h : min ⌊y - 0.3⌋₊ (2 ^ 60 - 1) < 576460752303423488
  --> ⊢ pw ↑(min ⌊y - 0.3⌋₊ (2 ^ 60 - 1)) * pw ↑2 ≤ pw y
  rw [← pw_add, min_eq_left (by omega)]
  --> ⊢ pw (↑⌊y - 0.3⌋₊ + ↑2) ≤ pw y
  exact pw_anti.antitone (by push_cast; /-> ⊢ y ≤ ↑⌊y - 0.3⌋₊ + 2 -/ linarith [Nat.lt_floor_add_one (y - 0.3)])

def coef (R : Rec) : ℝ := uTimes (uPhase R.s) R.a R.b (R.A + R.B) R.m / 2 * (R.A + R.m).descFactorial R.m * (R.B + R.m).descFactorial R.m * uReal (145 + R.s) R.m

def nth (s r i : ℕ) : Rec := { unpack (uWord (uStart r + i)) with s }

variable {R : Rec} {v w : Ty} {up s r i j m : ℕ}

theorem pack_nth : pack (nth s r i) = uWord (uStart r + i) := by
  have : uWord (uStart r + i) < 68719476736 := by unfold uWord; /-> ⊢ (have q := uBeforeFind 7481916 0 (uStart r + i) 0; uBlock q (uStart r + i - uBefore q) % 68719476736) < 68719476736 -/ exact Nat.mod_lt _ (by simp)
  simp only [pack, nth, unpack]; generalize uWord _ = w at *; /-> w : ℕ;  this : w < 68719476736  ⊢ w % 16 + 16 * (w / 16 % 4) + 64 * (w / 64 % 256) + 16384 * (w / 16384 % 16) + 262144 * (w / 262144 % 4) + 1048576 * (w / 1048576 % 256) + 268435456 * (w / 268435456 % 256) = w -/ omega

theorem Ok.own (h : Ok R) : Is (own up R) := by unfold Dp.own; split; /-> h✝ : up = 0  ⊢ Is (top R) -/ exacts [h.2.2.2, h.2.1]

variable [F : Rows.Facts]

theorem Is.lt (h : Is v) : v.n < 13 ∧ v.η < 3 ∧ v.j < 145 := by
  obtain ⟨-, a, -, b⟩ := H.Num.Facts.out.1
  --> a : lyN ≤ 13;  b : lyC ≤ 12
  refine ⟨h.1.trans_le a, Nat.lt_succ_of_le h.2.1, Nat.lt_succ_of_le (h.2.2.1.trans ?_)⟩
  --> ⊢ hJ v.n ≤ 144
  exact Nat.mul_le_mul (m₂ := 6) (Nat.mul_le_mul_left 2 b) (by clear h; /-> ⊢ min v.n (lyN - 1 - v.n) ≤ 6 -/ omega)

theorem Is.node (h : Is v) : node v < 9280 ∧ (node v % 16 = v.n ∧ node v / 16 % 4 = v.η ∧ node v / 64 = v.j) ∧ uIs (node v) = 1 := by
  have : Dp.node v < 9280 ∧ Dp.node v % 16 = v.n ∧ Dp.node v / 16 % 4 = v.η ∧ Dp.node v / 64 = v.j := by replace h := h.lt; rw [Dp.node]; /-> h : v.n < 13 ∧ v.η < 3 ∧ v.j < 145  ⊢ v.n + 16 * v.η + 64 * v.j < 9280 ∧ (v.n + 16 * v.η + 64 * v.j) % 16 = v.n ∧ (v.n + 16 * v.η + 64 * v.j) / 16 % 4 = v.η ∧ (v.n + 16 * v.η + 64 * v.j) / 64 = v.j -/ omega
  simp only [uIs, this, if_pos h, and_self]

theorem Is.inj (a : Is v) (b : Is w) (h : Dp.node v = Dp.node w) : v = w := by
  have := b.node.2.1; simp only [← h, a.node.2.1] at this; /-> this : v.n = w.n ∧ v.η = w.η ∧ v.j = w.j -/ exact Ty.ext_iff.2 this

theorem Ok.unpack (h : Ok R) (s : ℕ) : unpack (pack R + 68719476736 * s) = { R with s } := by
  replace h := And.intro h.2.1.lt h.2.2.1.lt
  --> h : ((fst R).n < 13 ∧ (fst R).η < 3 ∧ (fst R).j < 145) ∧ (snd R).n < 13 ∧ (snd R).η < 3 ∧ (snd R).j < 145
  replace h : R.b < 16 ∧ R.f < 4 ∧ R.B < 256 ∧ R.a < 16 ∧ R.e < 4 ∧ R.A < 256 ∧ R.m < 256 := by simp only [fst, snd] at h; /-> h : (R.a < 13 ∧ R.e < 3 ∧ R.A + R.m < 145) ∧ R.b < 13 ∧ R.f < 3 ∧ R.B + R.m < 145 -/ omega
  have d {a n b : ℕ} (h : a < n) : (a + n * b) / n = b ∧ (a + n * b) % n = a := (Nat.div_mod_unique h.pos).2 ⟨rfl, h⟩
  have e w : Mach.unpack w = let x := w / 16 / 4 / 256; let y := x / 16 / 4 / 256
      ⟨y / 256, x / 16 % 4, w / 16 % 4, y % 256, x % 16, w % 16, x / 16 / 4 % 256, w / 16 / 4 % 256⟩ := by
    simp only [Mach.unpack, Nat.div_div_eq_div_mul, Nat.reduceMul]
  rw [show pack R + _ = R.b + 16 * (R.f + 4 * (R.B + 256 * (R.a + 16 * (R.e + 4 * (R.A + 256 * (R.m + 256 * s)))))) by clear h; rw [pack]; omega, e]
  simp only [d, h]

theorem Ok.parts (h : Ok R) : pack R < 68719476736 ∧ pack R / 268435456 = R.m ∧ pack R % 16384 + 64 * R.m = node (snd R) ∧
    pack R / 16384 % 16384 + 64 * R.m = node (fst R) ∧ pack R / 16384 % 16384 + pack R % 16384 = node (top R) := by
  replace h := And.intro h.2.1.node.1 h.2.2.1.node.1
  --> h : node (fst R) < 9280 ∧ node (snd R) < 9280
  simp only [node, fst, snd, top] at h ⊢
  --> h : R.a + 16 * R.e + 64 * (R.A + R.m) < 9280 ∧ R.b + 16 * R.f + 64 * (R.B + R.m) < 9280
  --> ⊢ pack R < 68719476736 ∧ pack R / 268435456 = R.m ∧ pack R % 16384 + 64 * R.m = R.b + 16 * R.f + 64 * (R.B + R.m) ∧ pack R / 16384 % 16384 + 64 * R.m = R.a + 16 * R.e + 64 * (R.A + R.m) ∧ … = R.a + R.b + 16 * (R.e + R.f) + 64 * (R.A + R.B)
  have e := pack.eq_1 R
  --> e : pack R = R.b + 16 * R.f + 64 * R.B + 16384 * R.a + 262144 * R.e + 1048576 * R.A + 268435456 * R.m
  have : pack R % 16384 = R.b + 16 * R.f + 64 * R.B ∧ pack R / 16384 = R.a + 16 * R.e + 64 * R.A + 16384 * R.m := by omega
  rw [this.1, this.2, Nat.add_mul_mod_self_left, Nat.mod_eq_of_lt] <;> clear this <;> omega

theorem Ok.unpack' (h : Ok R) : Mach.unpack (pack R) = { R with s := 0 } := by simpa using h.unpack 0

theorem finite_recs (s : ℕ) : {R | Ok R ∧ R.s = s}.Finite := ((Set.finite_Iio _).image (unpack <| · + 68719476736 * s)).subset
  fun R h => ⟨pack R, Set.mem_Iio.2 h.1.parts.1, (h.1.unpack s).trans (h.2 ▸ rfl)⟩

def row (up s : ℕ) (v : Ty) : Finset Rec := {R ∈ (finite_recs s).toFinset | own up R = v}

theorem mem_row : R ∈ row up s v ↔ Ok R ∧ R.s = s ∧ own up R = v := by rw [row, mem_filter, Set.Finite.mem_toFinset]; /-> ⊢ R ∈ {R | Ok R ∧ R.s = s} ∧ own up R = v ↔ Ok R ∧ R.s = s ∧ own up R = v -/ exact and_assoc

theorem Ok.uOwn (h : Ok R) : uOwn up (pack R) = node (Dp.own up R) := by rw [Numerics.uOwn, Dp.own]; /-> ⊢ (pack R / 16384 % 16384 + if up = 0 then pack R % 16384 else 64 * (pack R / 268435456)) = node (if up = 0 then top R else fst R) -/ split <;> simp only [h.parts]

theorem nth_mem (hup : up < 2) (h : Is v) (hi : i < uLen (9280 * up + node v)) : nth s (9280 * up + node v) i ∈ row up s v := by
  obtain ⟨a, b, -⟩ := (F.out.1 up hup _ h.node.1).2 i hi
  --> a : uOk (uWord (uStart (9280 * up + node v) + i)) ≠ 0
  --> b : uOwn up (uWord (uStart (9280 * up + node v) + i)) = node v
  replace a : Ok (nth s (9280 * up + node v) i) := by unfold nth; generalize uWord _ = w at a; /-> w : ℕ;  a : uOk w ≠ 0  ⊢ Ok (have __src := unpack w; { s := s, e := __src.e, f := __src.f, m := __src.m, a := __src.a, b := __src.b, A := __src.A, B := __src.B }) -/ exact (ite_ne_right_iff.1 a).1
  rw [← pack_nth (s := s), a.uOwn] at b
  --> b : node (own up (nth s (9280 * up + node v) i)) = node v
  exact mem_row.2 ⟨a, rfl, a.own.inj h b⟩

theorem sum_row {M : Type} [AddCommMonoid M] (hup : up < 2) (h : Is v) (f : Rec → M) :
    ∑ R ∈ row up s v, f R = ∑ i ∈ range (uLen (9280 * up + node v)), f (nth s (9280 * up + node v) i) := by
  have a {i} hi := ((F.out.1 up hup _ h.node.1).2 i (mem_range.1 hi)).2.2
  --> a : ∀ {i : ℕ}, i ∈ range (uLen (9280 * up + node v)) → uRank up (uWord (uStart (9280 * up + node v) + i)) = i
  refine .symm (sum_bij (fun i _ => nth s _ i) (fun i hi => nth_mem hup h (mem_range.1 hi)) (fun i hi j hj e => ?_) (fun R hR => ?_) fun _ _ => rfl)
  --> i : ℕ;  hi : i ∈ range (uLen (9280 * up + node v));  j : ℕ
  --> hj : j ∈ range (uLen (9280 * up + node v))
  --> e : nth s (9280 * up + node v) i = nth s (9280 * up + node v) j  ⊢ i = j
  · simpa only [pack_nth, a hi, a hj] using congrArg (uRank up <| pack ·) e
  --> R : Rec;  hR : R ∈ row up s v
  --> ⊢ ∃ a, ∃ (_ : a ∈ range (uLen (9280 * up + node v))), nth s (9280 * up + node v) a = R
  obtain ⟨k, rfl, rfl⟩ := mem_row.1 hR
  --> k : Ok R;  h : Is (own up R)
  --> a : ∀ {i : ℕ}, i ∈ range (uLen (9280 * up + node (own up R))) → uRank up (uWord (uStart (9280 * up + node (own up R)) + i)) = i
  --> hR : R ∈ row up R.s (own up R)
  --> ⊢ ∃ a, ∃ (_ : a ∈ range (uLen (9280 * up + node (own up R)))), nth R.s (9280 * up + node (own up R)) a = R
  have l {a b c : ℕ} (h : a + b ≤ c) := Nat.lt_sub_of_add_lt (Nat.lt_succ_of_le h)
  --> l : ∀ {a b c : ℕ}, a + b ≤ c → a < c.succ - b
  have b := F.out.2.1 R.a k.2.1.1 R.b (lt_min (Nat.lt_succ_of_le k.1.2) (Nat.lt_sub_iff_add_lt'.2 k.2.2.2.1)) R.e k.2.1.lt.2.1
    R.f (Nat.lt_sub_iff_add_lt'.2 k.2.2.2.lt.2.1) R.m (le_add_self.trans_lt k.2.1.lt.2.2) R.A (l k.2.1.2.2.1) R.B (l k.2.2.1.2.2.1)
  --> b : uOk (R.b + 16 * R.f + 64 * R.B + 16384 * R.a + 262144 * R.e + 1048576 * R.A + 268435456 * R.m) = 0 ∨ uRank 0 (R.b + 16 * R.f + 64 * R.B + 16384 * R.a + 262144 * R.e + 1048576 * R.A + 268435456 * R.m) ≠ 1048576 ∧ uRank 1 (R.b + 16 * R.f + 64 * R.B + 16384 * R.a + 262144 * R.e + 1048576 * R.A + 268435456 * R.m) ≠ 1048576
  have c w (h : Ok (unpack w)) : uOk w ≠ 0 := ite_ne_right_iff.2 ⟨h, one_ne_zero⟩
  rw [← pack, or_iff_right (c _ (k.unpack' ▸ k))] at b
  --> b : uRank 0 (pack R) ≠ 1048576 ∧ uRank 1 (pack R) ≠ 1048576
  replace b : uRank up (pack R) ≠ 1048576 := by interval_cases up; /-> hup : 0 < 2;  h : Is (own 0 R);  a : ∀ {i : ℕ}, i ∈ range (uLen (9280 * 0 + node (own 0 R))) → uRank 0 (uWord (uStart (9280 * 0 + node (own 0 R)) + i)) = i;  hR : R ∈ row 0 R.s (own 0 R)  ⊢ uRank 0 (pack R) ≠ 1048576 -/ exacts [b.1, b.2]
  simp only [uRank, k.uOwn, ite_ne_right_iff] at b
  exact ⟨_, mem_range.2 b.1.1, by rw [nth, b.1.2, k.unpack']⟩

theorem co_log (hj : j < 146 + kS) (hm : m < 145) : Co (uReal j m * pw 18014398509481984) (uLog (145 * j + m)) 2 := by
  have := F.out.2.2.1 (145 * j + m) (by omega)
  --> this : 0 < uLog (145 * j + m)
  simp only [uLog, show (145 * j + m) / 145 = j ∧ (145 * j + m) % 145 = m by omega] at this ⊢
  --> this : 0 < uCostOf (uReal j m)  ⊢ Co (uReal j m * pw 18014398509481984) (uCostOf (uReal j m)) 2
  refine co_cost ?_ this
  --> ⊢ 0 ≤ uReal j m
  simp only [uReal, Ker.kLevel_eq, pMass_eq, mass_zero]
  --> ⊢ 0 ≤ if j < 145 then ↑m.factorial * ↑(j.choose m) else ↑(kStart (j - 145 + 1) - kStart (j - 145)) * pw ↑(path.lev (kStart (j - 145))) ^ m / ↑m.factorial * if kM1 ≤ j - 145 ∧ j - 145 < kM2 then 9 / ↑(kT2 - kT1) else ↑m * ↑(kCount (j - 145)) * (1 - pw ↑1)
  positivity [sub_nonneg.2 (pw_nat_le 1), pw_pos (path.lev (kStart (j - 145)))]

theorem Ok.co {p : ℕ} (h : Ok R) (hs : R.s ≤ kS) (e : pack R = uWord p) :
    Co (coef R * pw 72057594037927936) (uStat (3 * p + uPhase R.s) + uLog (145 * (145 + R.s) + R.m)) 8 := by
  have f {j m} (hj : j < 145) (hm : m < 145) : Co (j.descFactorial m * pw 18014398509481984) (uLog (145 * j + m)) 2 := by
    simpa [uReal, hj, Nat.descFactorial_eq_factorial_mul_choose] using co_log (j := j) (by clear h; omega) hm
  have m : R.m < 145 := le_add_self.trans_lt h.2.1.lt.2.2
  have z : uPhase R.s < 3 := by unfold uPhase; /-> ⊢ (if R.s < kM1 then 0 else if R.s < kM2 then 1 else 2) < 3 -/ split_ifs <;> decide
  have q z j : uTimes z R.a R.b j R.m < 145 := by
    replace h : R.b ≤ R.a ∧ R.a + R.b < 13 := ⟨h.1.2, h.2.2.2.lt.1⟩
    have : R.a * R.b ≤ 12 * 6 := Nat.mul_le_mul (by omega) (by omega)
    unfold uTimes; /-> ⊢ (if z = 2 ∧ j = 0 ∧ R.m = 1 then 0 else (if R.a = R.b then 1 else 2) * if z = 1 then R.a * R.b else 1) < 145 -/ split_ifs <;> omega
  obtain ⟨-, -, -, k⟩ := Rec.mk.inj h.unpack'
  --> k : pack R / 268435456 % 256 = R.m ∧ pack R / 16384 % 16 = R.a ∧ pack R % 16 = R.b ∧ pack R / 1048576 % 256 = R.A ∧ pack R / 64 % 256 = R.B
  unfold uStat
  --> ⊢ Co (coef R * pw 72057594037927936) ((have w := uWord ((3 * p + uPhase R.s) / 3); have m := w / 268435456 % 256; 17592186044416 + uLog (145 * uTimes ((3 * p + uPhase R.s) % 3) (w / 16384 % 16) (w % 16) (w / 1048576 % 256 + w / 64 % 256) m + 1) + uLog (145 * (w / 1048576 % 256 + m) + m) + uLog (145 * (w / 64 % 256 + m) + m)) + uLog (145 * (145 + R.s) + R.m)) 8
  simp only [Nat.mul_add_div three_pos, Nat.mul_add_mod, Nat.div_eq_of_lt z, Nat.mod_eq_of_lt z, add_zero, ← e, k]
  --> ⊢ Co (coef R * pw 72057594037927936) (17592186044416 + uLog (145 * uTimes (uPhase R.s) R.a R.b (R.A + R.B) R.m + 1) + uLog (145 * (R.A + R.m) + R.m) + uLog (145 * (R.B + R.m) + R.m) + uLog (145 * (145 + R.s) + R.m)) 8
  have := ((((co_pw 17592186044416).mul (f (m := 1) (q (uPhase R.s) (R.A + R.B)) (by simp))).mul (f (j := R.A + R.m) h.2.1.lt.2.2 m)).mul
    (f (j := R.B + R.m) h.2.2.1.lt.2.2 m)).mul (co_log (j := 145 + R.s) (by clear * - hs; omega) m)
  refine this.mono ?_
  --> ⊢ coef R * pw 72057594037927936 = pw ↑17592186044416 * (↑((uTimes (uPhase R.s) R.a R.b (R.A + R.B) R.m).descFactorial 1) * pw 18014398509481984) * (↑((R.A + R.m).descFactorial R.m) * pw 18014398509481984) * (↑((R.B + R.m).descFactorial R.m) * pw 18014398509481984) * (uReal (145 + R.s) R.m * pw 18014398509481984)
  rw [show (72057594037927936 : ℝ) = 2 ^ 54 + 2 ^ 54 + 2 ^ 54 + 2 ^ 54 by norm_num, show pw (17592186044416 : ℕ) = 2⁻¹ by norm_num [pw]]
  --> ⊢ coef R * pw (2 ^ 54 + 2 ^ 54 + 2 ^ 54 + 2 ^ 54) = 2⁻¹ * … * … * … * …
  simp only [pw_add, coef]; norm_num; /-> ⊢ ↑… / 2 * ↑((R.A + R.m).descFactorial R.m) * ↑((R.B + R.m).descFactorial R.m) * uReal (145 + R.s) R.m * (pw 18014398509481984 * pw 18014398509481984 * pw 18014398509481984 * pw 18014398509481984) = 1 / 2 * (↑(uTimes (uPhase R.s) R.a R.b (R.A + R.B) R.m) * pw 18014398509481984) * … * … * … -/ ring

theorem sum_choices (S : Shapes) (h : Is v) (hs : s ≤ kS) (U) (f : Rec → ℂ) : ∑ c ∈ choices S.leaves (path.t2 ≤ path.start s) v.n v.η v.j,
    path.term U s v.n v.η v.j c * f ⟨s, c.2.1, v.η - c.2.1, c.2.2.2, c.1, v.n - c.1, c.2.2.1, v.j - c.2.2.1⟩ =
      ∑ R ∈ row 0 s v, (coef R * U R.b R.f (R.B + R.m) * U R.a R.e (R.A + R.m) : ℝ) * f R := by
  have t := And.intro (le_refl (kStart s)) (Ker.start_succ hs)
  --> t : kStart s ≤ kStart s ∧ kStart s < kStart (s + 1)
  have z : (uPhase s = 1 ↔ kM1 ≤ s ∧ s < kM2) ∧ (uPhase s = 2 ↔ path.t2 ≤ path.start s) := by
    rw [Ker.path_t2, Ker.path_start, (Ker.cell_iff hs t).2, uPhase]; have := Ker.bounds.2.1; clear * - this; /-> this : kM1 < kM2  ⊢ ((if s < kM1 then 0 else if s < kM2 then 1 else 2) = 1 ↔ kM1 ≤ s ∧ s < kM2) ∧ ((if s < kM1 then 0 else if s < kM2 then 1 else 2) = 2 ↔ kM2 ≤ s) -/ split_ifs <;> simp <;> omega
  have L : S.leaves.maxLegs = hJ := rfl
  refine sum_of_injOn (fun c => ⟨s, c.2.1, v.η - c.2.1, c.2.2.2, c.1, v.n - c.1, c.2.2.1, v.j - c.2.2.1⟩)
    (fun _ _ _ _ => congrArg fun R : Rec => (R.a, R.e, R.A, R.m)) (fun ⟨a, e, i, m⟩ k => ?_) (fun R k e => ?_) fun ⟨a, e, i, m⟩ k => ?_
  --> x✝ : ℕ × ℕ × ℕ × ℕ;  a e i m : ℕ
  --> k : (a, e, i, m) ∈ ↑(choices S.leaves (path.t2 ≤ path.start s) v.n v.η v.j)
  --> ⊢ (fun c => …) (a, e, i, m) ∈ ↑(row 0 s v)
  · obtain ⟨n, η, j⟩ := v
    --> n η j : ℕ;  h : Is { n := n, η := η, j := j }
    --> k : (a, e, i, m) ∈ ↑(choices S.leaves (path.t2 ≤ path.start s) { n := n, η := η, j := j }.n { n := n, η := η, j := j }.η { n := n, η := η, j := j }.j)
    --> ⊢ (fun c => { s := s, e := c.2.1, f := { n := n, η := η, j := j }.η - c.2.1, m := c.2.2.2, a := c.1, b := { n := n, η := η, j := j }.n - c.1, A := c.2.2.1, B := { n := n, η := η, j := j }.j - c.2.2.1 }) (a, e, i, m) ∈ ↑(row 0 s { n := n, η := η, j := j })
    obtain ⟨⟨h1, h2, h3, -⟩, h4, h5, h6, h7, -⟩ := Fl.mem_choices.1 k
    --> h1 : (a, e, i, m).1 < { n := n, η := η, j := j }.n
    --> h2 : (a, e, i, m).2.1 < { n := n, η := η, j := j }.η + 1
    --> h3 : (a, e, i, m).2.2.1 < { n := n, η := η, j := j }.j + 1
    --> h4 : { n := n, η := η, j := j }.n ≤ 2 * (a, e, i, m).1
    --> h5 : ((a, e, i, m).2.2.1 + (a, e, i, m).2.2.2 + (a, e, i, m).2.1) % 2 = 0
    --> h6 : (a, e, i, m).2.2.1 + (a, e, i, m).2.2.2 ≤ S.leaves.maxLegs (a, e, i, m).1
    --> h7 : { n := n, η := η, j := j }.j - (a, e, i, m).2.2.1 + (a, e, i, m).2.2.2 ≤ S.leaves.maxLegs ({ n := n, η := η, j := j }.n - (a, e, i, m).1)
    obtain ⟨⟨b, rfl⟩, ⟨f, rfl⟩, B, rfl⟩ : (∃ b, n = a + b) ∧ (∃ f, η = e + f) ∧ ∃ B, j = i + B := by
      simpa only [← le_iff_exists_add] using ⟨h1.le, Nat.le_of_lt_succ h2, Nat.le_of_lt_succ h3⟩
    --> ⊢ (fun c => { s := s, e := c.2.1, f := { n := a + b, η := e + f, j := i + B }.η - c.2.1, m := c.2.2.2, a := c.1, b := { n := a + b, η := e + f, j := i + B }.n - c.1, A := c.2.2.1, B := { n := a + b, η := e + f, j := i + B }.j - c.2.2.1 }) (a, e, i, m) ∈ ↑(row 0 s { n := a + b, η := e + f, j := i + B })
    simp only [Nat.add_sub_cancel_left, L] at h1 h4 h5 h6 h7 ⊢
    --> h5 : (i + m + e) % 2 = 0;  h1 : a < a + b;  h4 : a + b ≤ 2 * a;  h6 : i + m ≤ hJ a;  h7 : B + m ≤ hJ b
    --> ⊢ { s := s, e := e, f := f, m := m, a := a, b := b, A := i, B := B } ∈ …
    refine mem_row.2 ⟨?_, rfl, rfl⟩
    --> ⊢ Ok { s := s, e := e, f := f, m := m, a := a, b := b, A := i, B := B }
    clear z t hs h2 h3; simp only [Ok, Is, fst, snd, top] at h ⊢; /-> h : a + b < lyN ∧ e + f ≤ 2 ∧ i + B ≤ hJ (a + b) ∧ (i + B + (e + f)) % 2 = 0  ⊢ (0 < b ∧ b ≤ a) ∧ (a < lyN ∧ e ≤ 2 ∧ i + m ≤ hJ a ∧ (i + m + e) % 2 = 0) ∧ (b < lyN ∧ f ≤ 2 ∧ B + m ≤ hJ b ∧ (B + m + f) % 2 = 0) ∧ a + b < lyN ∧ e + f ≤ 2 ∧ i + B ≤ hJ (a + b) ∧ (i + B + (e + f)) % 2 = 0 -/ omega
  --> R : Rec;  k : R ∈ row 0 s v
  --> e : R ∉ (fun c => { s := s, e := c.2.1, f := v.η - c.2.1, m := c.2.2.2, a := c.1, b := v.n - c.1, A := c.2.2.1, B := v.j - c.2.2.1 }) '' ↑(choices S.leaves (path.t2 ≤ path.start s) v.n v.η v.j)
  --> ⊢ ↑(coef R * U R.b R.f (R.B + R.m) * U R.a R.e (R.A + R.m)) * f R = 0
  · obtain ⟨⟨a, b, c, -⟩, rfl, rfl⟩ := mem_row.1 k
    --> a : 0 < R.b ∧ R.b ≤ R.a;  b : Is (fst R);  c : Is (snd R);  hs : R.s ≤ kS
    --> t : kStart R.s ≤ kStart R.s ∧ kStart R.s < kStart (R.s + 1)
    --> z : (uPhase R.s = 1 ↔ kM1 ≤ R.s ∧ R.s < kM2) ∧ (uPhase R.s = 2 ↔ path.t2 ≤ path.start R.s)
    --> h : Is (own 0 R);  k : R ∈ row 0 R.s (own 0 R)
    --> e : R ∉ (fun c => { s := R.s, e := c.2.1, f := (own 0 R).η - c.2.1, m := c.2.2.2, a := c.1, b := (own 0 R).n - c.1, A := c.2.2.1, B := (own 0 R).j - c.2.2.1 }) '' ↑(choices S.leaves (path.t2 ≤ path.start R.s) (own 0 R).n (own 0 R).η (own 0 R).j)
    suffices path.t2 ≤ path.start R.s ∧ R.A + R.B = 0 ∧ R.m = 1 by rw [coef, uTimes, if_pos (this.imp_left z.2.2)]; /-> this : path.t2 ≤ path.start R.s ∧ R.A + R.B = 0 ∧ R.m = 1  ⊢ ↑(↑0 / 2 * ↑((R.A + R.m).descFactorial R.m) * ↑((R.B + R.m).descFactorial R.m) * uReal (145 + R.s) R.m * U R.b R.f (R.B + R.m) * U R.a R.e (R.A + R.m)) * f R = 0 -/ simp
    have l : hJ R.a ≤ S.leaves.c * S.leaves.N := by rw [hJ, mul_comm 2, mul_assoc]; /-> ⊢ lyC * (2 * min R.a (lyN - 1 - R.a)) ≤ S.leaves.c * S.leaves.N -/ exact Nat.mul_le_mul_left (m := lyN) _ (by clear * -; /-> ⊢ 2 * min R.a (lyN - 1 - R.a) ≤ lyN -/ omega)
    contrapose e
    --> e : ¬(path.t2 ≤ path.start R.s ∧ R.A + R.B = 0 ∧ R.m = 1)
    --> ⊢ R ∈ (fun c => { s := R.s, e := c.2.1, f := (own 0 R).η - c.2.1, m := c.2.2.2, a := c.1, b := (own 0 R).n - c.1, A := c.2.2.1, B := (own 0 R).j - c.2.2.1 }) '' ↑(choices S.leaves (path.t2 ≤ path.start R.s) (own 0 R).n (own 0 R).η (own 0 R).j)
    refine ⟨(R.a, R.e, R.A, R.m), Fl.mem_choices.2 ?_, by simp [own, top]⟩
    simp only [own, top, if_true, L, Is, fst, snd, Nat.add_sub_cancel_left] at b c ⊢
    --> b : R.a < lyN ∧ R.e ≤ 2 ∧ R.A + R.m ≤ hJ R.a ∧ (R.A + R.m + R.e) % 2 = 0
    --> c : R.b < lyN ∧ R.f ≤ 2 ∧ R.B + R.m ≤ hJ R.b ∧ (R.B + R.m + R.f) % 2 = 0
    --> ⊢ (R.a < R.a + R.b ∧ R.e < R.e + R.f + 1 ∧ R.A < R.A + R.B + 1 ∧ R.m < S.leaves.c * S.leaves.N + 1) ∧ R.a + R.b ≤ 2 * R.a ∧ (R.A + R.m + R.e) % 2 = 0 ∧ R.A + R.m ≤ hJ R.a ∧ R.B + R.m ≤ hJ R.b ∧ ¬(path.t2 ≤ path.start R.s ∧ R.A + R.B = 0 ∧ R.m = 1)
    simp only [e, b, c, not_false_eq_true, and_true]; clear * - a b l; /-> ⊢ … ∧ R.a + R.b ≤ 2 * R.a -/ omega
  --> x✝ : ℕ × ℕ × ℕ × ℕ;  a e i m : ℕ
  --> k : (a, e, i, m) ∈ choices S.leaves (path.t2 ≤ path.start s) v.n v.η v.j  ⊢ (long)
  obtain ⟨⟨h1 : a < _, -⟩, -, -, -, -, h2⟩ := Fl.mem_choices.1 k
  --> h1 : a < v.n;  h2 : ¬(path.t2 ≤ path.start s ∧ v.j = 0 ∧ (a, e, i, m).2.2.2 = 1)  ⊢ (long)
  refine congrArg (Complex.ofReal · * _) ?_
  simp only [H.Path.term, H.Path.rate, coef, uTimes, uReal, z, Nat.add_sub_cancel' (Nat.le_of_lt_succ (Fl.mem_choices.1 k).1.2.2.1), if_neg h2]
  simp only [Ker.path_start, Ker.mayer_iff hs t, Ker.kLevel_eq, Ker.card_ball, pMass_eq, mass_zero, Ker.path_t1, Ker.path_t2, half,
    Nat.add_sub_cancel_left, if_neg (Nat.le_add_right 145 s).not_gt, show a = v.n - a ↔ v.n = 2 * a by clear * - h1; omega]
  split_ifs <;> push_cast <;> ring

end

end Dp
end

section -- Shape.Grow
/-! Every clump whose least site is `root` is grown in exactly one way, and the eight images of a clump share the weight 8. -/

namespace Shape

open Finset H

set_option maxHeartbeats 200000

def root : Site := (16, 16)

def Above (a : Site) : Prop := 16 < a.1 ∨ a.1 = 16 ∧ 16 ≤ a.2

def slot (p : ℕ → Site) (s : ℕ) : Site := ((p (s / 9)).1 + (s + 1) % 3 - 1, (p (s / 9)).2 + (s / 3 + 1) % 3 - 1)

def New (p : ℕ → Site) (s : ℕ) : Prop := Above (slot p s) ∧ ∀ u < s, slot p u ≠ slot p s

structure Inv (p : ℕ → Site) (k c : ℕ) : Prop where
  zero : p 0 = root
  le : c ≤ 9 * k
  card : #((range k).image p) = k
  old : ∀ v < k, ∃ s < c, s / 9 ≤ v - 1 ∧ Above (p v) ∧ slot p s = p v

def Normal (A : Finset Site) : Prop := Clump A ∧ root ∈ A ∧ ∀ x ∈ A, Above x

/-- The first `k` sites of `p`, with the slots below `c` decided, can still grow into `A`. -/
def Cons (A : Finset Site) (p : ℕ → Site) (k c : ℕ) : Prop := (range k).image p ⊆ A ∧ ∀ s < c, slot p s ∉ A \ (range k).image p

def Push (p q : ℕ → Site) (k s : ℕ) : Prop := (∀ v ≤ k - 1, q v = p v) ∧ q k = slot p s

variable {p q : ℕ → Site} {k c s v : ℕ} {A B : Finset Site}

theorem king_iff {x : Site} : x - p v ∈ king ↔ ∃ s, s / 9 = v ∧ slot p s = x := by
  simp only [mem_king, Prod.fst_sub, Prod.snd_sub, Prod.ext_iff, slot]
  --> ⊢ (-1 ≤ x.1 - (p v).1 ∧ -1 ≤ x.2 - (p v).2) ∧ x.1 - (p v).1 ≤ 1 ∧ x.2 - (p v).2 ≤ 1 ↔ ∃ s, s / 9 = v ∧ (p (s / 9)).1 + (↑s + 1) % 3 - 1 = x.1 ∧ (p (s / 9)).2 + (↑s / 3 + 1) % 3 - 1 = x.2
  refine ⟨fun h => ⟨9 * v + ((x.1 - (p v).1) % 3).toNat + 3 * ((x.2 - (p v).2) % 3).toNat, ?_⟩, by rintro ⟨s, rfl, h⟩; /-> s : ℕ;  h : (p (s / 9)).1 + (↑s + 1) % 3 - 1 = x.1 ∧ (p (s / 9)).2 + (↑s / 3 + 1) % 3 - 1 = x.2  ⊢ (-1 ≤ x.1 - (p (s / 9)).1 ∧ -1 ≤ x.2 - (p (s / 9)).2) ∧ x.1 - (p (s / 9)).1 ≤ 1 ∧ x.2 - (p (s / 9)).2 ≤ 1 -/ omega⟩
  --> h : (-1 ≤ x.1 - (p v).1 ∧ -1 ≤ x.2 - (p v).2) ∧ x.1 - (p v).1 ≤ 1 ∧ x.2 - (p v).2 ≤ 1  ⊢ (long)
  rw [show _ / 9 = v by omega]; /-> ⊢ v = v ∧ (p v).1 + (↑(9 * v + ((x.1 - (p v).1) % 3).toNat + 3 * ((x.2 - (p v).2) % 3).toNat) + 1) % 3 - 1 = x.1 ∧ (p v).2 + (↑(9 * v + ((x.1 - (p v).1) % 3).toNat + 3 * ((x.2 - (p v).2) % 3).toNat) / 3 + 1) % 3 - 1 = x.2 -/ omega

theorem new_iff : New p s ↔ Above (slot p s) ∧ ∀ v < s / 9, slot p s - p v ∉ king := by
  simp only [king_iff]
  --> ⊢ New p s ↔ Above (slot p s) ∧ ∀ v < s / 9, ¬∃ s_1, s_1 / 9 = v ∧ slot p s_1 = slot p s
  refine and_congr_right' ⟨fun h v hv ⟨u, a, b⟩ => h u (by omega) b, fun h u hu e => h _ (by_contra fun h => ?_) ⟨u, rfl, e⟩⟩
  --> h✝ : ∀ v < s / 9, ¬∃ s_1, s_1 / 9 = v ∧ slot p s_1 = slot p s;  u : ℕ;  hu : u < s
  --> e : slot p u = slot p s;  h : ¬u / 9 < s / 9  ⊢ False
  simp [slot, show u / 9 = s / 9 by omega] at e; /-> e : (↑u + 1) % 3 = (↑s + 1) % 3 ∧ (↑u / 3 + 1) % 3 = (↑s / 3 + 1) % 3 -/ omega

theorem Push.slots (h : Push p q k s) (hv : v / 9 ≤ k - 1) : slot q v = slot p v := by rw [slot, h.1 _ hv, slot]

theorem Push.sites (h : Push p q k s) : (range (k + 1)).image q = insert (slot p s) ((range k).image p) := by
  rw [range_add_one, image_insert, h.2, image_congr fun v hv => h.1 v (by simp at hv; /-> v : ℕ;  hv : v < k  ⊢ v ≤ k - 1 -/ omega)]

theorem Inv.fresh (h : Inv p k c) (hc : c ≤ s) (hs : New p s) : slot p s ∉ (range k).image p := fun e => by
  --> ⊢ False
  obtain ⟨v, hv, e⟩ := mem_image.1 e
  --> v : ℕ;  hv : v ∈ range k;  e : p v = slot p s
  obtain ⟨u, a, -, -, b⟩ := h.old v (mem_range.1 hv)
  --> u : ℕ;  a : u < c;  b : slot p u = p v
  exact hs.2 u (by omega) (b.trans e)

theorem Inv.push (h : Inv p k c) (hq : Push p q k s) (hc : s ∈ Ico c (max 1 (9 * k))) (hs : New p s) : Inv q (k + 1) (s + 1) := by
  rw [mem_Ico] at hc
  --> hc : c ≤ s ∧ s < max 1 (9 * k)
  refine ⟨(hq.1 0 (by simp)).trans h.zero, by omega, by rw [hq.sites, card_insert_of_notMem (h.fresh hc.1 hs), h.card],
    Nat.forall_lt_succ_right.2 ⟨fun v hv => ?_, s, by simp, by omega, hq.2 ▸ ⟨hs.1, hq.slots (by omega)⟩⟩⟩
  --> v : ℕ;  hv : v < k  ⊢ ∃ s_1 < s + 1, s_1 / 9 ≤ v - 1 ∧ Above (q v) ∧ slot q s_1 = q v
  obtain ⟨u, a, b⟩ := h.old v hv
  --> u : ℕ;  a : u < c;  b : u / 9 ≤ v - 1 ∧ Above (p v) ∧ slot p u = p v
  exact ⟨u, by omega, by rwa [hq.1 v (by omega), hq.slots (by omega)]⟩

theorem Inv.near (h : Inv p k c) (hv : v ≤ k - 1) : (p v).1 ≤ 16 + v ∧ 16 - v ≤ (p v).1 ∧ (p v).2 ≤ 16 + v ∧ 16 - v ≤ (p v).2 := by
  induction v using Nat.case_strong_induction_on with
  --> hv : 0 ≤ k - 1  ⊢ (p 0).1 ≤ 16 + ↑0 ∧ 16 - ↑0 ≤ (p 0).1 ∧ (p 0).2 ≤ 16 + ↑0 ∧ 16 - ↑0 ≤ (p 0).2
  | hz => simp [h.zero, root]
  | hi v ih =>
    --> ih : ∀ m ≤ v, m ≤ k - 1 → (p m).1 ≤ 16 + ↑m ∧ 16 - ↑m ≤ (p m).1 ∧ (p m).2 ≤ 16 + ↑m ∧ 16 - ↑m ≤ (p m).2
    --> hv : v + 1 ≤ k - 1
    --> ⊢ (p (v + 1)).1 ≤ 16 + ↑(v + 1) ∧ 16 - ↑(v + 1) ≤ (p (v + 1)).1 ∧ (p (v + 1)).2 ≤ 16 + ↑(v + 1) ∧ 16 - ↑(v + 1) ≤ (p (v + 1)).2
    obtain ⟨u, -, a, -, b⟩ := h.old (v + 1) (by omega)
    --> u : ℕ;  a : u / 9 ≤ v + 1 - 1;  b : slot p u = p (v + 1)
    have := ih (u / 9) a (by omega)
    --> this : (p (u / 9)).1 ≤ 16 + ↑(u / 9) ∧ 16 - ↑(u / 9) ≤ (p (u / 9)).1 ∧ (p (u / 9)).2 ≤ 16 + ↑(u / 9) ∧ 16 - ↑(u / 9) ≤ (p (u / 9)).2
    simp only [← b, slot]; /-> ⊢ (p (u / 9)).1 + (↑u + 1) % 3 - 1 ≤ 16 + ↑(v + 1) ∧ 16 - ↑(v + 1) ≤ (p (u / 9)).1 + (↑u + 1) % 3 - 1 ∧ (p (u / 9)).2 + (↑u / 3 + 1) % 3 - 1 ≤ 16 + ↑(v + 1) ∧ 16 - ↑(v + 1) ≤ (p (u / 9)).2 + (↑u / 3 + 1) % 3 - 1 -/ omega

theorem Inv.normal (h : Inv p (k + 1) c) : Normal ((range (k + 1)).image p) := by
  have hm v (hv : v < k + 1) := mem_image_of_mem p (mem_range.2 hv)
  --> hm : ∀ v < k + 1, p v ∈ image p (range (k + 1))
  refine ⟨⟨by simp, fun B hB ⟨x, hx⟩ => ?_⟩, h.zero ▸ hm 0 (by simp), forall_mem_image.2 fun v hv =>
    (h.old v (mem_range.1 hv)).elim fun _ h => h.2.2.1⟩
  --> B : Finset Site;  hB : B ⊂ image p (range (k + 1));  x✝ : B.Nonempty;  x : Site;  hx : x ∈ B
  --> ⊢ ∃ x ∈ B, ∃ y ∈ image p (range (k + 1)) \ B, y - x ∈ king
  by_contra! e
  --> e : ∀ x ∈ B, ∀ y ∈ image p (range (k + 1)) \ B, y - x ∉ king  ⊢ False
  have key v (hv : v < k + 1) : p v ∈ B ↔ p 0 ∈ B := by
    induction v using Nat.case_strong_induction_on with
    --> hv : 0 < k + 1  ⊢ p 0 ∈ B ↔ p 0 ∈ B
    | hz => rfl
    | hi v ih =>
      --> ih : ∀ m ≤ v, m < k + 1 → (p m ∈ B ↔ p 0 ∈ B);  hv : v + 1 < k + 1  ⊢ p (v + 1) ∈ B ↔ p 0 ∈ B
      obtain ⟨u, -, a, -, b⟩ := h.old _ hv
      --> u : ℕ;  a : u / 9 ≤ v + 1 - 1;  b : slot p u = p (v + 1)
      have := king_iff.2 ⟨u, rfl, b⟩
      --> this : p (v + 1) - p (u / 9) ∈ king
      rw [← ih _ a (by omega)]
      --> ⊢ p (v + 1) ∈ B ↔ p (u / 9) ∈ B
      constructor <;> refine fun h1 => by_contra fun h2 => e _ h1 _ (mem_sdiff.2 ⟨hm _ (by omega), h2⟩) ?_
      --> h1 : p (v + 1) ∈ B;  h2 : p (u / 9) ∉ B  ⊢ p (u / 9) - p (v + 1) ∈ king
      exacts [by simp [mem_king] at this ⊢; omega, this]
  replace key : ∀ x ∈ (range (k + 1)).image p, x ∈ B ↔ p 0 ∈ B := by simpa using key
  exact hB.2 fun y hy => (key y hy).2 ((key x (hB.1 hx)).1 hx)

theorem Inv.step (h : Inv p k c) (hA : Normal A) (hk : k < #A) : ∃ u, (Cons A p k c → u ∈ Ico c (max 1 (9 * k)) ∧ New p u) ∧
    ∀ s ∈ Ico c (max 1 (9 * k)), New p s → ∀ q, Push p q k s → (Cons A q (k + 1) (s + 1) ↔ s = u ∧ Cons A p k c) := by
  obtain ⟨u, hu⟩ : ∃ u, (range k).image p ⊆ A → u < max 1 (9 * k) ∧ slot p u ∈ A \ (range k).image p ∧
      ∀ s < u, slot p s ∉ A \ (range k).image p := by
    by_cases hs : (range k).image p ⊆ A
    swap; /-> hs : ¬image p (range k) ⊆ A -/ · simp only [hs, false_imp_iff, exists_const]
    --> hs : image p (range k) ⊆ A
    obtain ⟨s, a, b⟩ : ∃ s < max 1 (9 * k), slot p s ∈ A \ (range k).image p := by
      obtain rfl | h0 := eq_or_ne k 0
      --> h : Inv p 0 c;  hk : 0 < #A;  hs : image p (range 0) ⊆ A
      --> ⊢ ∃ s < max 1 (9 * 0), slot p s ∈ A \ image p (range 0)
      · exact ⟨0, by simpa [slot, h.zero] using hA.2.1⟩
      --> h0 : k ≠ 0
      obtain ⟨x, a, y, b, e⟩ := hA.1.2 _ (hs.ssubset_of_ne fun e => hk.ne' (e ▸ h.card)) (by simpa)
      --> x : Site;  a : x ∈ image p (range k);  y : Site;  b : y ∈ A \ image p (range k);  e : y - x ∈ king
      obtain ⟨v, hv, rfl⟩ := mem_image.1 a
      --> v : ℕ;  hv : v ∈ range k;  a : p v ∈ image p (range k);  e : y - p v ∈ king
      obtain ⟨s, rfl, rfl⟩ := king_iff.1 e
      --> s : ℕ;  hv : s / 9 ∈ range k;  a : p (s / 9) ∈ image p (range k)
      --> b : slot p s ∈ A \ image p (range k);  e : slot p s - p (s / 9) ∈ king
      exact ⟨s, by simp at hv; omega, b⟩
    have e : ∃ s, slot p s ∈ A \ (range k).image p := ⟨s, b⟩
    exact ⟨_, fun _ => ⟨(Nat.find_min' e b).trans_lt a, Nat.find_spec e, fun _ => Nat.find_min e⟩⟩
  refine ⟨u, fun e => ?_, fun s hs hn q hq => ?_⟩
  --> e : Cons A p k c  ⊢ u ∈ Ico c (max 1 (9 * k)) ∧ New p u
  · obtain ⟨a, b, d⟩ := hu e.1
    --> a : u < max 1 (9 * k);  b : slot p u ∈ A \ image p (range k)
    --> d : ∀ s < u, slot p s ∉ A \ image p (range k)
    exact ⟨mem_Ico.2 ⟨not_lt.1 fun x => e.2 u x b, by omega⟩, hA.2.2 _ (mem_sdiff.1 b).1, fun s hs e => d s hs (e ▸ b)⟩
  --> s : ℕ;  hs : s ∈ Ico c (max 1 (9 * k));  hn : New p s;  q : ℕ → Site;  hq : Push p q k s
  --> ⊢ Cons A q (k + 1) (s + 1) ↔ s = u ∧ Cons A p k c
  rw [mem_Ico] at hs
  --> hs : c ≤ s ∧ s < max 1 (9 * k)
  have h1 := h.fresh hs.1 hn
  --> h1 : slot p s ∉ image p (range k)
  have h2 := hn.2
  --> h2 : ∀ u < s, slot p u ≠ slot p s
  have h3 v (hv : v < s + 1) : slot q v = slot p v := hq.slots (by omega)
  simp +contextual only [Cons, hq.sites, h3, insert_subset_iff, mem_sdiff, mem_insert] at hu ⊢
  --> hu : image p (range k) ⊆ A → u < max 1 (9 * k) ∧ (slot p u ∈ A ∧ slot p u ∉ image p (range k)) ∧ ∀ s < u, ¬(slot p s ∈ A ∧ slot p s ∉ image p (range k))
  --> ⊢ ((slot p s ∈ A ∧ image p (range k) ⊆ A) ∧ ∀ s_1 < s + 1, ¬(slot p s_1 ∈ A ∧ ¬(slot p s_1 = slot p s ∨ slot p s_1 ∈ image p (range k)))) ↔ s = u ∧ image p (range k) ⊆ A ∧ ∀ s < c, ¬(slot p s ∈ A ∧ slot p s ∉ image p (range k))
  generalize (range k).image p = S at *
  --> S : Finset Site;  h1 : slot p s ∉ S
  --> hu : S ⊆ A → u < max 1 (9 * k) ∧ (slot p u ∈ A ∧ slot p u ∉ S) ∧ ∀ s < u, ¬(slot p s ∈ A ∧ slot p s ∉ S)
  --> ⊢ ((slot p s ∈ A ∧ S ⊆ A) ∧ ∀ s_1 < s + 1, ¬(slot p s_1 ∈ A ∧ ¬(slot p s_1 = slot p s ∨ slot p s_1 ∈ S))) ↔ s = u ∧ S ⊆ A ∧ ∀ s < c, ¬(slot p s ∈ A ∧ slot p s ∉ S)
  generalize (S ⊆ A) = P at *
  --> P : Prop
  --> hu : P → u < max 1 (9 * k) ∧ (slot p u ∈ A ∧ slot p u ∉ S) ∧ ∀ s < u, ¬(slot p s ∈ A ∧ slot p s ∉ S)
  --> ⊢ ((slot p s ∈ A ∧ P) ∧ …) ↔ s = u ∧ P ∧ …
  clear * - h1 h2 hs hu
  grind only

theorem clump_image (h : Clump A) {f : Site → Site} (hf : ∀ x y, y - x ∈ king → f y - f x ∈ king) : Clump (A.image f) := by
  refine ⟨h.1.image f, fun B hB ⟨_, hx⟩ => ?_⟩
  --> B : Finset Site;  hB : B ⊂ image f A;  x✝ : B.Nonempty;  w✝ : Site;  hx : w✝ ∈ B
  --> ⊢ ∃ x ∈ B, ∃ y ∈ image f A \ B, y - x ∈ king
  obtain ⟨x, a, rfl⟩ := mem_image.1 (hB.1 hx)
  --> x : Site;  a : x ∈ A;  hx : f x ∈ B
  obtain ⟨x, a, y, b, e⟩ := h.2 {x ∈ A | f x ∈ B} (filter_ssubset.2 (by simpa [image_subset_iff] using hB.2)) ⟨x, by simp [*]⟩
  --> a✝ : x✝ ∈ A;  hx : f x✝ ∈ B;  a : x ∈ {x ∈ A | f x ∈ B};  y : Site;  b : y ∈ A \ {x ∈ A | f x ∈ B}
  --> e : y - x ∈ king
  exact ⟨_, (mem_filter.1 a).2, _, by grind, hf x y e⟩

theorem Normal.shift (hA : Normal A) (hB : Normal B) {o : Site} : A.image (· + o) = B ↔ o = 0 ∧ A = B := by
  refine ⟨fun e => ?_, by simp +contextual⟩
  --> e : image (fun x => x + o) A = B  ⊢ o = 0 ∧ A = B
  obtain rfl : o = 0 := by
    subst e
    --> hB : Normal (image (fun x => x + o) A)
    obtain ⟨x, a, b⟩ := mem_image.1 hB.2.1
    --> x : Site;  a : x ∈ A;  b : x + o = root
    have := And.intro (hA.2.2 x a) (hB.2.2 _ (mem_image_of_mem _ hA.2.1))
    --> this : Above x ∧ Above (root + o)
    simp [Above, root, Prod.ext_iff] at this b ⊢; /-> this : (16 < x.1 ∨ x.1 = 16 ∧ 16 ≤ x.2) ∧ (0 < o.1 ∨ o.1 = 0 ∧ 0 ≤ o.2);  b : x.1 + o.1 = 16 ∧ x.2 + o.2 = 16  ⊢ o.1 = 0 ∧ o.2 = 0 -/ omega
  --> ⊢ 0 = 0 ∧ A = B
  simpa using e

def T (σ : Fin 8) : Site →+ Site := .ofMapSub (turn σ) (turn_sub σ)

def comp (σ τ : Fin 8) : Fin 8 := if σ % 2 = 0 then σ + τ else σ - τ

def back (σ : Fin 8) : Fin 8 := if σ % 2 = 0 then -σ else σ

theorem T_T (σ τ : Fin 8) (x : Site) : T σ (T τ x) = T (comp σ τ) x := by
  have : ∀ σ τ, T σ (T τ (1, 0)) = T (comp σ τ) (1, 0) ∧ T σ (T τ (0, 1)) = T (comp σ τ) (0, 1) := by decide +kernel
  rw [show x = x.1 • (1, 0) + x.2 • (0, 1) by simp]; /-> ⊢ (T σ) ((T τ) (x.1 • (1, 0) + x.2 • (0, 1))) = (T (comp σ τ)) (x.1 • (1, 0) + x.2 • (0, 1)) -/ simp only [map_add, map_zsmul, this]

theorem T_back (σ : Fin 8) (x : Site) : T (back σ) (T σ x) = x := by rw [T_T, (by decide : ∀ σ, comp (back σ) σ = 0)]; /-> ⊢ (T 0) x = x -/ rfl

theorem T_inj (σ : Fin 8) (o : Site) : Function.Injective (T σ · + o) := (add_left_injective o).comp (turn_bijective σ).1

theorem clump_T (h : Clump A) (σ : Fin 8) (o : Site) : Clump (A.image (T σ · + o)) := clump_image h fun x y h => by
  --> ⊢ (T σ) y + o - ((T σ) x + o) ∈ king
  rw [add_sub_add_right_eq_sub, ← map_sub]
  --> ⊢ (T σ) (y - x) ∈ king
  refine turn_induction (P := fun _ _ f => f (y - x) ∈ king) h ?_ (fun _ _ _ h => ?_) σ <;> simp [mem_king, rot] at h ⊢ <;> omega

theorem exists_normal (h : Clump A) (σ : Fin 8) : ∃ o, Normal (A.image (T σ · + o)) := by
  obtain ⟨x, a, b⟩ := A.exists_min_image (toLex <| T σ ·) h.1
  --> x : Site;  a : x ∈ A;  b : ∀ x' ∈ A, toLex ((T σ) x) ≤ toLex ((T σ) x')
  refine ⟨root - T σ x, clump_T h .., mem_image.2 ⟨x, a, by simp⟩, forall_mem_image.2 fun y hy => ?_⟩
  --> y : Site;  hy : y ∈ A  ⊢ Above ((T σ) y + (root - (T σ) x))
  have := Prod.Lex.toLex_le_toLex.1 (b y hy)
  --> this : ((T σ) x).1 < ((T σ) y).1 ∨ ((T σ) x).1 = ((T σ) y).1 ∧ ((T σ) x).2 ≤ ((T σ) y).2
  simp [Above, root]; /-> ⊢ 16 < ((T σ) y).1 + (16 - ((T σ) x).1) ∨ ((T σ) y).1 + (16 - ((T σ) x).1) = 16 ∧ 16 ≤ ((T σ) y).2 + (16 - ((T σ) x).2) -/ omega

def hash (μ : Site → ℕ) (A : Finset Site) (σ : Fin 8) : ℕ := ∑ x ∈ A, μ (T σ (#A • x - ∑ y ∈ A, y))

def tie (h : Fin 8 → ℕ) (σ : Fin 8) : ℕ := if ∀ τ, h σ ≤ h τ then 1 else 0

def share (h : Fin 8 → ℕ) : ℕ := if 8 % ∑ σ, tie h σ = 0 then tie h 0 * (8 / ∑ σ, tie h σ) else 1

theorem sum_share (μ : Site → ℕ) (A : Finset Site) (o : Fin 8 → Site) : ∑ σ, share (hash μ (A.image (T (back σ) · + o σ))) = 8 := by
  have h1 σ o τ : hash μ (A.image (T σ · + o)) τ = hash μ A (comp τ σ) := by
    simp only [hash, sum_image (T_inj σ o).injOn, card_image_of_injective _ (T_inj σ o), ← T_T, smul_add, sum_add_distrib, sum_const,
      add_sub_add_right_eq_sub, map_sub (T σ), map_nsmul, map_sum]
  have h2 : back.Bijective ∧ ∀ σ, (comp · σ).Bijective ∧ comp 0 σ = σ := by decide +kernel
  have h3 σ o τ : tie (hash μ (A.image (T σ · + o))) τ = tie (hash μ A) (comp τ σ) := by
    simp only [tie, h1]; /-> ⊢ (if ∀ (τ_1 : Fin 8), hash μ A (comp τ σ) ≤ hash μ A (comp τ_1 σ) then 1 else 0) = if ∀ (τ_1 : Fin 8), hash μ A (comp τ σ) ≤ hash μ A τ_1 then 1 else 0 -/ exact if_congr (Iff.symm (h2.2 σ).1.2.forall) rfl rfl
  simp only [share, h3, fun σ => (h2.2 σ).1.sum_comp (tie (hash μ A)), h2.2, sum_ite_irrel, ← sum_mul, h2.1.sum_comp]
  --> ⊢ (if 8 % ∑ i, tie (hash μ A) i = 0 then (∑ i, tie (hash μ A) i) * (8 / ∑ i, tie (hash μ A) i) else ∑ x, 1) = 8
  split
  --> h✝ : 8 % ∑ i, tie (hash μ A) i = 0  ⊢ (∑ i, tie (hash μ A) i) * (8 / ∑ i, tie (hash μ A) i) = 8
  exacts [Nat.mul_div_cancel' (Nat.dvd_of_mod_eq_zero ‹_›), rfl]

open Classical in
theorem sum_images {I : Finset ℕ} {S : ℕ → Finset Site} {w : ℕ → ℕ} (μ : Site → ℕ) (hS : ∀ c ∈ I, Normal (S c))
    (h : ∀ B, Normal B → #B = #A → ∑ c ∈ I, (if S c = B then w c else 0) = if #B ≤ k then share (hash μ B) else 1) :
    ∑ c ∈ I, ∑ σ : Fin 8, ∑ᶠ o, (if (S c).image (T σ · + o) = A then w c else 0) = if Clump A then 8 else 0 := by
  split_ifs with hA
  swap; · exact sum_eq_zero fun c hc => sum_eq_zero fun σ _ => finsum_eq_zero_of_forall_eq_zero fun o =>
    if_neg (by rintro rfl; /-> c : ℕ;  hc : c ∈ I;  σ : Fin 8;  x✝ : σ ∈ univ;  o : Site;  h : ∀ (B : Finset Site), Normal B → #B = #(image (fun x => (T σ) x + o) (S c)) → …;  hA : ¬Clump (image (fun x => (T σ) x + o) (S c))  ⊢ False -/ exact hA (clump_T (hS c hc).1 σ o))
  --> hA : Clump A
  --> ⊢ (∑ c ∈ I, ∑ σ, ∑ᶠ (o : Site), if image (fun x => (T σ) x + o) (S c) = A then w c else 0) = 8
  choose o ho using fun σ => exists_normal hA (back σ)
  --> o : Fin 8 → Site;  ho : ∀ (σ : Fin 8), Normal (image (fun x => (T (back σ)) x + o σ) A)
  have e σ := card_image_of_injective A (T_inj (back σ) (o σ))
  --> e : ∀ (σ : Fin 8), #(image (fun x => (T (back σ)) x + o σ) A) = #A
  refine sum_comm.trans ((sum_congr rfl fun σ _ => (sum_congr rfl fun c hc => ?_).trans (h _ (ho σ) (e σ))).trans ?_)
  --> σ : Fin 8;  x✝ : σ ∈ univ;  c : ℕ;  hc : c ∈ I
  --> ⊢ (∑ᶠ (o : Site), …) = if S c = image (fun x => (T (back σ)) x + o σ) A then w c else 0
  · have this u : (S c).image (T σ · + u) = A ↔ u = T σ (-o σ) ∧ S c = A.image (T (back σ) · + o σ) := by
      rw [← (image_injective (T_inj (back σ) (o σ))).eq_iff, ← (T_inj (back σ) (o σ)).eq_iff, image_image]
      --> ⊢ image ((fun x => (T (back σ)) x + o σ) ∘ fun x => (T σ) x + u) (S c) = … ↔ (T (back σ)) u + o σ = (T (back σ)) ((T σ) (-o σ)) + o σ ∧ S c = image (fun x => (T (back σ)) x + o σ) A
      simpa only [Function.comp_def, map_add, T_back, add_assoc, neg_add_cancel] using (hS c hc).shift (ho σ)
    simp only [this, ite_and]
    --> ⊢ (∑ᶠ (o_1 : Site), if o_1 = (T σ) (-o σ) then … else 0) = if S c = image (fun x => (T (back σ)) x + o σ) A then w c else 0
    exact (finsum_eq_single _ _ fun _ h => if_neg h).trans (if_pos rfl)
  --> ⊢ (∑ σ, if #(image (fun x => (T (back σ)) x + o σ) A) ≤ k then share (hash μ (image (fun x => (T (back σ)) x + o σ) A)) else 1) = 8
  · simp [e, sum_share]

end Shape
end

section -- Shape.Main
/-! The list of shapes. Exported: `shapes`, `ok`, and the lemmas after it. -/

namespace Shape

open Finset H Numerics

set_option maxHeartbeats 200000

noncomputable section

def pt (X Y v : ℕ) : Site := (sDig X v, sDig Y v)

@[simps] def shapes : Shapes := ⟨range sAll, sSize, sWt, sCapA, sCapD, fun c v => (sDig (sX c) v, sDig (sY c) v)⟩

@[simp] theorem sPow_eq (v : ℕ) : sPow v = 32 ^ v := rfl

theorem sDig_eq (X v : ℕ) : sDig X v = X / 32 ^ v % 32 := rfl

theorem sDig_lt (X v : ℕ) : sDig X v < 32 := Nat.mod_lt _ (by simp)

theorem sDig_succ (X v : ℕ) : sDig X (v + 1) = sDig (X / 32) v := by simp [sDig, Nat.div_div_eq_div_mul, pow_succ']

variable {X Y k c s v a f : ℕ} {A : Finset Site} {g : ℕ → ℕ}

theorem sDig_mod (h : v < k) : sDig (X % 32 ^ k) v = sDig X v := by
  simp only [sDig_eq, ← Nat.mod_mul_right_div_self, ← pow_succ, Nat.mod_mod_of_dvd _ (pow_dvd_pow 32 h)]

theorem Inv.slot_eq (h : Inv (pt X Y) k c) (hk : k < 13) (hs : s / 9 ≤ k - 1) :
    slot (pt X Y) s = (↑(sSlot (sDig X (s / 9)) s), ↑(sSlot (sDig Y (s / 9)) (s / 3))) ∧ sSlot (sDig X (s / 9)) s < 32 ∧ sSlot (sDig Y (s / 9)) (s / 3) < 32 := by
  have := h.near hs
  --> this : (pt X Y (s / 9)).1 ≤ 16 + ↑(s / 9) ∧ 16 - ↑(s / 9) ≤ (pt X Y (s / 9)).1 ∧ (pt X Y (s / 9)).2 ≤ 16 + ↑(s / 9) ∧ 16 - ↑(s / 9) ≤ (pt X Y (s / 9)).2
  simp only [slot, sSlot, pt, Prod.ext_iff] at this ⊢; /-> this : ↑(sDig X (s / 9)) ≤ 16 + ↑(s / 9) ∧ 16 - ↑(s / 9) ≤ ↑(sDig X (s / 9)) ∧ ↑(sDig Y (s / 9)) ≤ 16 + ↑(s / 9) ∧ 16 - ↑(s / 9) ≤ ↑(sDig Y (s / 9))  ⊢ (↑(sDig X (s / 9)) + (↑s + 1) % 3 - 1 = ↑(sDig X (s / 9) + (s + 1) % 3 - 1) ∧ ↑(sDig Y (s / 9)) + (↑s / 3 + 1) % 3 - 1 = ↑(sDig Y (s / 9) + (s / 3 + 1) % 3 - 1)) ∧ sDig X (s / 9) + (s + 1) % 3 - 1 < 32 ∧ sDig Y (s / 9) + (s / 3 + 1) % 3 - 1 < 32 -/ omega

theorem Inv.sPush_eq (h : Inv (pt X Y) k c) (hk : k < 13) (hs : s < max 1 (9 * k)) :
    Push (pt X Y) (pt (sPush X k s 1) (sPush Y k s 3)) k s ∧ sPush X k s 1 < 32 ^ (k + 1) ∧ sPush Y k s 3 < 32 ^ (k + 1) := by
  have h0 := h.slot_eq (s := s) hk (by omega)
  --> h0 : slot (pt X Y) s = (↑(sSlot (sDig X (s / 9)) s), ↑(sSlot (sDig Y (s / 9)) (s / 3))) ∧ sSlot (sDig X (s / 9)) s < 32 ∧ sSlot (sDig Y (s / 9)) (s / 3) < 32
  have h1 X i : sPush X k s i / 32 ^ k = sSlot (sDig X (s / 9)) (s / i) := by simp [sPush, Nat.add_mul_div_left]
  have h2 : pt (sPush X k s 1) (sPush Y k s 3) k = slot (pt X Y) s := by simp only [pt, sDig_eq _ k, h1, Nat.div_one, Nat.mod_eq_of_lt, h0]
  refine ⟨⟨fun v hv => ?_, h2⟩, by simp [pow_succ', ← Nat.div_lt_iff_lt_mul, h1, h0]⟩
  --> v : ℕ;  hv : v ≤ k - 1  ⊢ pt (sPush X k s 1) (sPush Y k s 3) v = pt X Y v
  obtain hv | ⟨rfl, rfl, rfl⟩ : v < k ∨ v = 0 ∧ k = 0 ∧ s = 0 := by omega
  · rw [pt, ← sDig_mod hv, ← sDig_mod (X := sPush Y ..) hv]; /-> ⊢ (↑(sDig (sPush X k s 1 % 32 ^ k) v), ↑(sDig (sPush Y k s 3 % 32 ^ k) v)) = pt X Y v -/ simp [sPush, sDig_mod hv, pt]
  --> ⊢ pt (sPush X 0 0 1) (sPush Y 0 0 3) 0 = pt X Y 0
  · simp [h2, slot]

def mix (x : Site) : ℕ := sMix (x.1 + 512).toNat (x.2 + 512).toNat

theorem digit_sum (h : ∀ s < k, g s < a) (hv : v < k) : (∑ s ∈ range k, a ^ s * g s) / a ^ v % a = g v := by
  have := finFunctionFinEquiv_symm_apply_val (finFunctionFinEquiv fun s : Fin k => ⟨g s, h s s.2⟩) ⟨v, hv⟩
  --> this : ↑(finFunctionFinEquiv.symm (finFunctionFinEquiv fun s => ⟨g ↑s, ⋯⟩) ⟨v, hv⟩) = ↑(finFunctionFinEquiv fun s => ⟨g ↑s, ⋯⟩) / a ^ ↑⟨v, hv⟩ % a
  rw [Equiv.symm_apply_apply] at this
  --> this : ↑⟨g ↑⟨v, hv⟩, ⋯⟩ = ↑(finFunctionFinEquiv fun s => ⟨g ↑s, ⋯⟩) / a ^ ↑⟨v, hv⟩ % a
  simpa [sum_range, mul_comm] using this.symm

theorem sSum_eq (hk : k ≤ 12 ∧ a < 4294967296 ∧ c < 16) (f : ℕ) (x y : ℕ → ℕ) (h : ∀ v, a + c * (1000 * sDig X v + sDig Y v) = 1000000 * f + 1000 * x v + y v ∧ x v < 1000 ∧ y v < 1000) :
    sSum a c k X Y = ∑ v ∈ range k, sEntry f (x v) (y v) := by
  obtain ⟨g, e⟩ : ∃ g : ℕ → ℕ, ∀ d, sTab (a + c * (1000 * (X / d % 32) + Y / d % 32)) = g d := ⟨_, fun _ => rfl⟩
  refine .trans ?_ (sum_congr rfl fun v _ => (e (32 ^ v)).symm.trans ?_)
  --> ⊢ sSum a c k X Y = ∑ v ∈ range k, g (32 ^ v)
  · simp only [sSum, sSix, Nat.div_div_eq_div_mul, Nat.mod_eq_of_lt, hk, e]; replace hk := hk.1; clear * - hk
    --> hk : k ≤ 12  ⊢ (long)
    interval_cases k <;> simp [sum_range_succ, add_assoc]
  --> v : ℕ;  x✝ : v ∈ range k
  --> ⊢ sTab (a + c * (1000 * (X / 32 ^ v % 32) + Y / 32 ^ v % 32)) = sEntry f (x v) (y v)
  simp only [← sDig_eq, sTab, h]
  --> ⊢ sEntry ((1000000 * f + 1000 * x v + y v) / 1000000) ((1000000 * f + 1000 * x v + y v) / 1000 % 1000) ((1000000 * f + 1000 * x v + y v) % 1000) = sEntry f (x v) (y v)
  have := (h v).2
  --> this : x v < 1000 ∧ y v < 1000
  congr 1 <;> omega

theorem Inv.cover (h : Inv (pt X Y) k c) (hk : k < 13) (hs : s / 9 ≤ k - 1) : sCover X Y (s / 9) / sHex (s % 9) % 16 = 0 ↔ New (pt X Y) s := by
  replace h := h.near hs
  --> h : (pt X Y (s / 9)).1 ≤ 16 + ↑(s / 9) ∧ 16 - ↑(s / 9) ≤ (pt X Y (s / 9)).1 ∧ (pt X Y (s / 9)).2 ≤ 16 + ↑(s / 9) ∧ 16 - ↑(s / 9) ≤ (pt X Y (s / 9)).2
  simp only [sCover, new_iff, slot, pt] at h ⊢
  --> h : ↑(sDig X (s / 9)) ≤ 16 + ↑(s / 9) ∧ 16 - ↑(s / 9) ≤ ↑(sDig X (s / 9)) ∧ ↑(sDig Y (s / 9)) ≤ 16 + ↑(s / 9) ∧ 16 - ↑(s / 9) ≤ ↑(sDig Y (s / 9))
  --> ⊢ (sSum (3032032 - (1000 * sDig X (s / 9) + sDig Y (s / 9))) 1 (s / 9) X Y + sLow (32 * sDig X (s / 9) + sDig Y (s / 9))) / sHex (s % 9) % 16 = 0 ↔ Above (↑(sDig X (s / 9)) + (↑s + 1) % 3 - 1, ↑(sDig Y (s / 9)) + (↑s / 3 + 1) % 3 - 1) ∧ ∀ v < s / 9, (↑(sDig X (s / 9)) + (↑s + 1) % 3 - 1, ↑(sDig Y (s / 9)) + (↑s / 3 + 1) % 3 - 1) - (↑(sDig X v), ↑(sDig Y v)) ∉ king
  generalize s / 9 = v at *
  --> v : ℕ;  hs : v ≤ k - 1
  --> h : ↑(sDig X v) ≤ 16 + ↑v ∧ 16 - ↑v ≤ ↑(sDig X v) ∧ ↑(sDig Y v) ≤ 16 + ↑v ∧ 16 - ↑v ≤ ↑(sDig Y v)
  --> ⊢ (sSum (3032032 - (1000 * sDig X v + sDig Y v)) 1 v X Y + sLow (32 * sDig X v + sDig Y v)) / sHex (s % 9) % 16 = 0 ↔ Above (↑(sDig X v) + (↑s + 1) % 3 - 1, ↑(sDig Y v) + (↑s / 3 + 1) % 3 - 1) ∧ ∀ v_1 < v, (↑(sDig X v) + (↑s + 1) % 3 - 1, ↑(sDig Y v) + (↑s / 3 + 1) % 3 - 1) - (↑(sDig X v_1), ↑(sDig Y v_1)) ∉ king
  rw [sSum_eq (by omega) 3 (sDig X · + 32 - sDig X v) (sDig Y · + 32 - sDig Y v) fun u => by have := sDig_lt X u; have := sDig_lt Y u; /-> u : ℕ;  this✝ : sDig X u < 32;  this : sDig Y u < 32  ⊢ 3032032 - (1000 * sDig X v + sDig Y v) + 1 * (1000 * sDig X u + sDig Y u) = 1000000 * 3 + 1000 * (sDig X u + 32 - sDig X v) + (sDig Y u + 32 - sDig Y v) ∧ sDig X u + 32 - sDig X v < 1000 ∧ sDig Y u + 32 - sDig Y v < 1000 -/ omega]
  --> ⊢ (∑ v_1 ∈ range v, sEntry 3 (sDig X v_1 + 32 - sDig X v) (sDig Y v_1 + 32 - sDig Y v) + sLow (32 * sDig X v + sDig Y v)) / sHex (s % 9) % 16 = 0 ↔ …
  simp only [sEntry, Nat.reduceLT, Nat.reduceEqDiff, if_false, sLow, sum_comm (s := range v), ← mul_sum, ← sum_add_distrib, ← mul_add, sHex]
  --> ⊢ (∑ x ∈ range 9, 16 ^ x * (∑ i ∈ range v, sNear (sDig X i + 32 - sDig X v) (sDig Y i + 32 - sDig Y v) x + if 32 * sSlot ((32 * sDig X v + sDig Y v) / 32) x + sSlot ((32 * sDig X v + sDig Y v) % 32) (x / 3) < 528 then 1 else 0)) / 16 ^ (s % 9) % 16 = 0 ↔ …
  rw [digit_sum (fun i _ => by grw [sum_le_card_nsmul _ _ 1 fun _ _ => by unfold sNear; split <;> simp]; split <;> simp <;> omega) (by omega)]
  --> ⊢ (∑ i ∈ range v, sNear (sDig X i + 32 - sDig X v) (sDig Y i + 32 - sDig Y v) (s % 9) + if 32 * sSlot ((32 * sDig X v + sDig Y v) / 32) (s % 9) + sSlot ((32 * sDig X v + sDig Y v) % 32) (s % 9 / 3) < 528 then 1 else 0) = 0 ↔ …
  simp only [Nat.add_eq_zero_iff, sum_eq_zero_iff, mem_range, sNear, ite_eq_right_iff, one_ne_zero, imp_false, Above, mem_king, Prod.mk_sub_mk,
    Nat.mul_add_div (show 0 < 32 by simp), Nat.mul_add_mod, Nat.div_eq_of_lt, Nat.mod_eq_of_lt, sDig_lt]
  simp only [sSlot, show (s % 9 + 1) % 3 = (s + 1) % 3 by omega, show (s % 9 / 3 + 1) % 3 = (s / 3 + 1) % 3 by omega]
  exact and_comm.trans (and_congr (by omega) (forall₂_congr fun u _ => not_congr (by omega)))

theorem sTurn_eq (σ : Fin 8) (h : X ≤ 1024 ∧ Y ≤ 1024) : T σ (X - 512, Y - 512) = ((sTurn σ X Y - 512, sTurn (σ + 6) X Y - 512) : Site) := by
  change turn _ _ = _
  --> ⊢ turn ↑σ (↑X - 512, ↑Y - 512) = (↑(sTurn (↑σ) X Y) - 512, ↑(sTurn (↑σ + 6) X Y) - 512)
  fin_cases σ <;> simp [sTurn, turn, rot] <;> omega

theorem sWeight_eq (h : #((range k).image (pt X Y)) = k) (hk : k ≤ 12) : sWeight X Y k = share (hash mix ((range k).image (pt X Y))) := by
  have h0 := injOn_of_card_image_eq (h.trans (card_range k).symm)
  --> h0 : Set.InjOn (pt X Y) ↑(range k)
  have le {g : ℕ → ℕ} {n} (h : ∀ v, g v < n) : ∑ v ∈ range k, g v ≤ 12 * n := (sum_le_sum fun v _ => (h v).le).trans (by grw [hk]; /-> g : ℕ → ℕ;  n : ℕ;  h : ∀ (v : ℕ), g v < n  ⊢ ∑ i ∈ range 12, n ≤ 12 * n -/ simp)
  have h1 X v : ∃ z < 1000, z + ∑ v ∈ range k, sDig X v = k * sDig X v + 512 := by
    have := le (sDig_lt X); have := Nat.mul_le_mul hk (sDig_lt X v).le
    --> this✝ : ∑ v ∈ range k, sDig X v ≤ 12 * 32;  this : k * sDig X v ≤ 12 * 32
    exact ⟨k * sDig X v + 512 - ∑ v ∈ range k, sDig X v, by omega⟩
  choose z h1 using h1
  --> z : ℕ → ℕ → ℕ;  h1 : ∀ (X v : ℕ), z X v < 1000 ∧ z X v + ∑ v ∈ range k, sDig X v = k * sDig X v + 512
  have h2 (σ : Fin 8) : hash mix ((range k).image (pt X Y)) σ =
      sSum (1000000 * (σ / 4) + (512512 - sSum 2000000 1 k X Y)) k k X Y / 65536 ^ (σ.1 % 4) % 65536 := by
    rw [sSum_eq (by omega) (σ / 4) (z X) (z Y) fun v => ?_]
    --> ⊢ … = (∑ v ∈ range k, sEntry (↑σ / 4) (z X v) (z Y v)) / 65536 ^ (↑σ % 4) % 65536
    · simp only [sEntry, show σ.1 / 4 < 2 by omega, if_true, sum_comm (s := range k), ← mul_sum, hash, sum_image h0, h]
      --> ⊢ ∑ x ∈ range k, mix ((T σ) (k • pt X Y x - ∑ x ∈ range k, pt X Y x)) = (∑ x ∈ range 4, 65536 ^ x * ∑ i ∈ range k, sMix (sTurn (4 * (↑σ / 4) + x) (z X i) (z Y i)) (sTurn (4 * (↑σ / 4) + x + 6) (z X i) (z Y i))) / 65536 ^ (↑σ % 4) % 65536
      rw [digit_sum (fun _ _ => (le (n := 5449) fun _ => by rw [sMix]; omega).trans_lt (by simp)) (by omega), Nat.div_add_mod]
      --> ⊢ … = ∑ v ∈ range k, sMix (sTurn (↑σ) (z X v) (z Y v)) (sTurn (↑σ + 6) (z X v) (z Y v))
      refine sum_congr rfl fun v _ => ?_
      --> v : ℕ;  x✝ : v ∈ range k  ⊢ mix ((T σ) (k • pt X Y v - ∑ x ∈ range k, pt X Y x)) = …
      have := And.intro (h1 X v) (h1 Y v)
      --> this : (z X v < 1000 ∧ z X v + ∑ v ∈ range k, sDig X v = k * sDig X v + 512) ∧ z Y v < 1000 ∧ z Y v + ∑ v ∈ range k, sDig Y v = k * sDig Y v + 512
      rw [show k • _ - _ = ((z X v - 512, z Y v - 512) : Site) by zify at this; simp [pt, Prod.ext_iff, Prod.fst_sum, Prod.snd_sum]; /-> this : (↑(z X v) < 1000 ∧ ↑(z X v) + ∑ x ∈ range k, ↑(sDig X x) = ↑k * ↑(sDig X v) + 512) ∧ ↑(z Y v) < 1000 ∧ ↑(z Y v) + ∑ x ∈ range k, ↑(sDig Y x) = ↑k * ↑(sDig Y v) + 512  ⊢ ↑k * ↑(sDig X v) - ∑ x ∈ range k, ↑(sDig X x) = ↑(z X v) - 512 ∧ ↑k * ↑(sDig Y v) - ∑ x ∈ range k, ↑(sDig Y x) = ↑(z Y v) - 512 -/ omega,
        sTurn_eq σ (by omega)]
      --> ⊢ mix (↑(sTurn (↑σ) (z X v) (z Y v)) - 512, ↑(sTurn (↑σ + 6) (z X v) (z Y v)) - 512) = …
      simp [mix]
    --> v : ℕ
    --> ⊢ 1000000 * (↑σ / 4) + (512512 - sSum 2000000 1 k X Y) + k * (1000 * sDig X v + sDig Y v) = 1000000 * (↑σ / 4) + 1000 * z X v + z Y v ∧ z X v < 1000 ∧ z Y v < 1000
    rw [sSum_eq (by omega) 2 (sDig X) (sDig Y) fun u => by have := sDig_lt X u; have := sDig_lt Y u; /-> u : ℕ;  this✝ : sDig X u < 32;  this : sDig Y u < 32  ⊢ 2000000 + 1 * (1000 * sDig X u + sDig Y u) = 1000000 * 2 + 1000 * sDig X u + sDig Y u ∧ sDig X u < 1000 ∧ sDig Y u < 1000 -/ omega]
    --> ⊢ 1000000 * (↑σ / 4) + (512512 - ∑ v ∈ range k, sEntry 2 (sDig X v) (sDig Y v)) + k * (1000 * sDig X v + sDig Y v) = … ∧ z X v < 1000 ∧ z Y v < 1000
    simp only [sEntry, lt_irrefl, if_false, if_true, sum_add_distrib, ← mul_sum, mul_add, mul_left_comm k]
    --> ⊢ 1000000 * (↑σ / 4) + (512512 - (1000 * ∑ i ∈ range k, sDig X i + ∑ x ∈ range k, sDig Y x)) + (1000 * (k * sDig X v) + k * sDig Y v) = … ∧ z X v < 1000 ∧ z Y v < 1000
    have := And.intro (h1 X v) (h1 Y v); have := le (sDig_lt X); have := le (sDig_lt Y); /-> this✝¹ : (z X v < 1000 ∧ z X v + ∑ v ∈ range k, sDig X v = k * sDig X v + 512) ∧ z Y v < 1000 ∧ z Y v + ∑ v ∈ range k, sDig Y v = k * sDig Y v + 512;  this✝ : ∑ v ∈ range k, sDig X v ≤ 12 * 32;  this : ∑ v ∈ range k, sDig Y v ≤ 12 * 32 -/ omega
  generalize hash _ _ = g at *
  --> g : Fin 8 → ℕ;  h2 : ∀ (σ : Fin 8), g σ = …  ⊢ sWeight X Y k = share g
  have h3 σ : tie g σ = 1 - (g σ - min (min (min (g 0) (g 1)) (min (g 2) (g 3))) (min (min (g 4) (g 5)) (min (g 6) (g 7)))) := by
    rw [show ∀ a b, 1 - (a - b) = if a ≤ b then 1 else 0 by intros; /-> ⊢ 1 - (a✝ - b✝) = if a✝ ≤ b✝ then 1 else 0 -/ split <;> omega]
    --> ⊢ tie g σ = if g σ ≤ … then 1 else 0
    exact if_congr (by simp [Fin.forall_fin_succ]) rfl rfl
  simp only [share, h3, Fin.sum_univ_eight, h2, sWeight, Fin.coe_ofNat_eq_mod, Nat.reduceMod, Nat.reduceDiv, Nat.reduceMul, Nat.reducePow, zero_add]

structure Node where
  (X Y k c : ℕ)

@[simps] def Node.kid (n : Node) (s : ℕ) : Node := ⟨sPush n.X n.k s 1, sPush n.Y n.k s 3, n.k + 1, s + 1⟩

def Node.opts (n : Node) : Finset ℕ := {s ∈ Ico n.c (max 1 (9 * n.k)) | sCover n.X n.Y (s / 9) / sHex (s % 9) % 16 = 0}

def row (a : ℕ) : Node := ⟨sRow (2 * a), sRow (2 * a + 1), sStep a % 16, sStep a / 16 % 128⟩

variable {n : Node}

theorem opts_sub : n.opts ⊆ Ico n.c (max 1 (9 * n.k)) := filter_subset ..

theorem sSite_eq : sSite f X Y k c v =
    ∑ i ∈ range 9, if 1 - sCover X Y v / 16 ^ i % 16 - (c - 9 * v - i) - (i - 9 * k) = 0 then 0 else sKid f X Y k (9 * v + i) := by
  simp only [sSite, sum_range_succ, sum_range_zero, zero_add]; rfl

theorem sum_sSite : ∑ v ∈ range (max 1 n.k - n.c / 9), sSite f n.X n.Y n.k n.c (n.c / 9 + v) = ∑ s ∈ n.opts, sKid f n.X n.Y n.k s := by
  simp only [sSite_eq, ← Prob.sum_div_mod]
  --> ⊢ (∑ y ∈ range ((max 1 n.k - n.c / 9) * 9), if 1 - sCover n.X n.Y (n.c / 9 + y / 9) / 16 ^ (y % 9) % 16 - (n.c - 9 * (n.c / 9 + y / 9) - y % 9) - (y % 9 - 9 * n.k) = 0 then 0 else sKid f n.X n.Y n.k (9 * (n.c / 9 + y / 9) + y % 9)) = ∑ s ∈ n.opts, sKid f n.X n.Y n.k s
  rw [← inter_eq_right.2 (show n.opts ⊆ Ico (9 * (n.c / 9)) (9 * max 1 n.k) from opts_sub.trans (Ico_subset_Ico (by omega) (by omega))),
    ← sum_ite_mem, sum_Ico_eq_sum_range]
  --> ⊢ … = ∑ k ∈ range (9 * max 1 n.k - 9 * (n.c / 9)), if 9 * (n.c / 9) + k ∈ n.opts then sKid f n.X n.Y n.k (9 * (n.c / 9) + k) else 0
  refine sum_congr (congrArg _ (by omega)) fun r hr => (ite_not ..).symm.trans (if_congr ?_ (congrArg _ (by omega)) rfl)
  --> r : ℕ;  hr : r ∈ range (9 * max 1 n.k - 9 * (n.c / 9))
  --> ⊢ ¬1 - sCover n.X n.Y (n.c / 9 + r / 9) / 16 ^ (r % 9) % 16 - (n.c - 9 * (n.c / 9 + r / 9) - r % 9) - (r % 9 - 9 * n.k) = 0 ↔ 9 * (n.c / 9) + r ∈ n.opts
  simp only [Node.opts, mem_filter, mem_Ico, mem_range, Nat.mul_add_div (show 0 < 9 by simp), Nat.mul_add_mod] at hr ⊢
  --> hr : r < 9 * max 1 n.k - 9 * (n.c / 9)
  --> ⊢ … ↔ (n.c ≤ 9 * (n.c / 9) + r ∧ 9 * (n.c / 9) + r < max 1 (9 * n.k)) ∧ sCover n.X n.Y (n.c / 9 + r / 9) / sHex (r % 9) % 16 = 0
  rw [sHex]; /-> ⊢ … ↔ … ∧ sCover n.X n.Y (n.c / 9 + r / 9) / 16 ^ (r % 9) % 16 = 0 -/ omega

theorem sMore_eq : sMore X Y (k + 1) c = #(Node.opts ⟨X, Y, k + 1, c⟩) := by
  refine Eq.trans ?_ ((sum_sSite (f := 0)).trans (card_eq_sum_ones _).symm)
  --> ⊢ sMore X Y (k + 1) c = ∑ v ∈ range (max 1 ….k - { X := X, Y := Y, k := k + 1, c := c }.c / 9), sSite 0 { X := X, Y := Y, k := k + 1, c := c }.X { X := X, Y := Y, k := k + 1, c := c }.Y { X := X, Y := Y, k := k + 1, c := c }.k { X := X, Y := Y, k := k + 1, c := c }.c ({ X := X, Y := Y, k := k + 1, c := c }.c / 9 + v)
  have e a b : (if 1 - a - b = 0 then 0 else 1) = 1 - a - b := by split <;> omega
  simp [sKid, sMore, sSite, mul_add, e]

theorem sKid_two : sKid 2 n.X n.Y n.k s = #(n.kid s).opts := (zero_add _).trans sMore_eq

theorem sCover_push (h : v < k) : sCover (sPush X k s 1) (sPush Y k s 3) v = sCover X Y v := by
  have a X i u (e : u ≤ v) : sDig (sPush X k s i) u = sDig X u := by rw [← sDig_mod (e.trans_lt h)]; /-> ⊢ sDig (sPush X k s i % 32 ^ k) u = sDig X u -/ simp [sPush, sDig_mod (e.trans_lt h)]
  have b u (_ : u < 12) X i (e : ¬v ≤ u) := a X i u (by omega)
  --> b : ∀ u < 12, ∀ (X i : ℕ), ¬v ≤ u → sDig (sPush X k s i) u = sDig X u
  simp only [Nat.forall_lt_succ_right, sDig_eq, Nat.reducePow] at b
  simp +contextual only [sCover, a, le_rfl, sSum, sSix, Nat.div_div_eq_div_mul, Nat.sub_le_iff_le_add, Nat.reduceAdd, Nat.reduceMul, b, not_false_eq_true]

theorem sKids_eq (hf : f < 3) : sKids f a = let n := row a; if f = if n.k + 3 < lyN then 2 else 0 then 0 else ∑ s ∈ n.opts, sKid f n.X n.Y n.k s := by
  refine congrArg (ite _ 0) ?_
  --> ⊢ (if f = 0 then sCounts a % 256 else if f = 1 then sCounts a / 256 % 256 else sCounts a % 256 * (sCounts a % 256 - 1) / 2 + sCounts a / 65536) = ∑ s ∈ (row a).opts, sKid f (row a).X (row a).Y (row a).k s
  have l : #(row a).opts < 256 := by grw [opts_sub]; simp [row]; /-> ⊢ max 1 (9 * (sStep a % 16)) - sStep a / 16 % 128 < 256 -/ omega
  rw [show sCounts a = _ from sum_sSite (n := row a)]; generalize row a = n at l
  --> n : Node;  l : #n.opts < 256
  --> ⊢ (if f = 0 then (∑ s ∈ n.opts, sKid 3 n.X n.Y n.k s) % 256 else if f = 1 then (∑ s ∈ n.opts, sKid 3 n.X n.Y n.k s) / 256 % 256 else (∑ s ∈ n.opts, sKid 3 n.X n.Y n.k s) % 256 * ((∑ s ∈ n.opts, sKid 3 n.X n.Y n.k s) % 256 - 1) / 2 + (∑ s ∈ n.opts, sKid 3 n.X n.Y n.k s) / 65536) = ∑ s ∈ n.opts, sKid f n.X n.Y n.k s
  obtain ⟨g, e⟩ : ∃ g : ℕ → ℕ, ∀ s, sMore (sPush n.X n.k s 1) (sPush n.Y n.k s 3) (n.k + 1) (max (s + 1) (9 * n.k)) = g s := ⟨_, fun _ => rfl⟩
  have h1 : ∑ s ∈ n.opts, sKid 1 n.X n.Y n.k s ≤ #n.opts * 1 := sum_le_card_nsmul _ _ 1 (by simp [sKid])
  have h2 s (hs : s ∈ n.opts) : sKid 2 n.X n.Y n.k s = #{r ∈ n.opts | s < r} + g s := by
    replace hs := mem_Ico.1 (opts_sub hs)
    --> hs : n.c ≤ s ∧ s < max 1 (9 * n.k)
    rw [sKid_two, ← e, sMore_eq, Node.kid, ← card_filter_add_card_filter_not (· / 9 < n.k)]
    --> ⊢ #({x ∈ { X := sPush n.X n.k s 1, Y := sPush n.Y n.k s 3, k := n.k + 1, c := s + 1 }.opts | x / 9 < n.k}) + #({a ∈ { X := sPush n.X n.k s 1, Y := sPush n.Y n.k s 3, k := n.k + 1, c := s + 1 }.opts | ¬a / 9 < n.k}) = #({r ∈ n.opts | s < r}) + #{ X := sPush n.X n.k s 1, Y := sPush n.Y n.k s 3, k := n.k + 1, c := max (s + 1) (9 * n.k) }.opts
    congr 2 <;> ext r <;> simp only [Node.opts, mem_filter, mem_Ico]
    --> r : ℕ
    --> ⊢ ((s + 1 ≤ r ∧ r < max 1 (9 * (n.k + 1))) ∧ sCover (sPush n.X n.k s 1) (sPush n.Y n.k s 3) (r / 9) / sHex (r % 9) % 16 = 0) ∧ r / 9 < n.k ↔ ((n.c ≤ r ∧ r < max 1 (9 * n.k)) ∧ sCover n.X n.Y (r / 9) / sHex (r % 9) % 16 = 0) ∧ s < r
    · by_cases h : r / 9 < n.k <;> [rw [sCover_push h]; skip] <;> omega
    --> r : ℕ
    --> ⊢ ((s + 1 ≤ r ∧ r < max 1 (9 * (n.k + 1))) ∧ sCover (sPush n.X n.k s 1) (sPush n.Y n.k s 3) (r / 9) / sHex (r % 9) % 16 = 0) ∧ ¬r / 9 < n.k ↔ (max (s + 1) (9 * n.k) ≤ r ∧ r < max 1 (9 * (n.k + 1))) ∧ sCover (sPush n.X n.k s 1) (sPush n.Y n.k s 3) (r / 9) / sHex (r % 9) % 16 = 0
    omega
  have h3 s : sKid 3 n.X n.Y n.k s = 1 + 256 * sKid 1 n.X n.Y n.k s + 65536 * g s ∧ sKid 0 n.X n.Y n.k s = 1 := by simp [sKid, e]
  have t (S : Finset ℕ) : ∑ s ∈ S, #{r ∈ S | s < r} = (#S).choose 2 := S.induction_on_min rfl fun a S h ih => by
    --> S✝ S : Finset ℕ;  h : ∀ x ∈ S, a < x;  ih : ∑ s ∈ S, #({r ∈ S | s < r}) = (#S).choose 2
    --> ⊢ ∑ s ∈ insert a S, #({r ∈ insert a S | s < r}) = (#(insert a S)).choose 2
    simp +contextual [(mt (h a) (lt_irrefl a)), filter_insert, fun x e => (h x e).not_gt, filter_true_of_mem h, ih, Nat.choose]
  simp only [h3, sum_add_distrib, ← mul_sum, ← card_eq_sum_ones]
  generalize e : _ + 65536 * _ = w
  --> w : ℕ;  e : #n.opts + 256 * ∑ i ∈ n.opts, sKid 1 n.X n.Y n.k i + 65536 * ∑ i ∈ n.opts, g i = w
  --> ⊢ (if f = 0 then w % 256 else if f = 1 then w / 256 % 256 else w % 256 * (w % 256 - 1) / 2 + w / 65536) = ∑ s ∈ n.opts, sKid f n.X n.Y n.k s
  rw [show w % 256 = #n.opts by omega, ← Nat.choose_two_right]
  --> ⊢ (if f = 0 then #n.opts else if f = 1 then w / 256 % 256 else (#n.opts).choose 2 + w / 65536) = ∑ s ∈ n.opts, sKid f n.X n.Y n.k s
  interval_cases f <;> simp only [Nat.reduceEqDiff, ↓reduceIte, sum_congr rfl h2, h3, sum_add_distrib, t, ← card_eq_sum_ones] <;> omega

theorem sum_sSeek (hk : n.k ≤ 16) : ∑ r ∈ range (∑ s ∈ n.opts, sKid f n.X n.Y n.k s), g (sSeek f n.X n.Y n.k n.c r) =
    ∑ s ∈ n.opts, ∑ r ∈ range (sKid f n.X n.Y n.k s), g (256 * r + s) := by
  have h : max 1 (9 * n.k) - n.c ≤ 256 := by omega
  simp only [Node.opts, sum_filter, sum_Ico_eq_sum_range, sSeek]
  --> ⊢ ∑ r ∈ range (∑ k ∈ range (max 1 (9 * n.k) - n.c), if sCover n.X n.Y ((n.c + k) / 9) / sHex ((n.c + k) % 9) % 16 = 0 then sKid f n.X n.Y n.k (n.c + k) else 0), g (sNth 256 f n.X n.Y n.k n.c r (sCover n.X n.Y (n.c / 9))) = ∑ k ∈ range (max 1 (9 * n.k) - n.c), if sCover n.X n.Y ((n.c + k) / 9) / sHex ((n.c + k) % 9) % 16 = 0 then ∑ r ∈ range (sKid f n.X n.Y n.k (n.c + k)), g (256 * r + (n.c + k)) else 0
  generalize _ - n.c = m at *
  --> m : ℕ;  h : m ≤ 256  ⊢ ∑ r ∈ range (∑ k ∈ range m, …), … = ∑ k ∈ range m, …
  obtain ⟨a, h, e⟩ : ∃ a, m ≤ a ∧ sNth 256 = sNth a := ⟨_, h, rfl⟩
  rw [e]; generalize n.c = s; clear * - h
  --> s : ℕ
  --> ⊢ ∑ r ∈ range (∑ k ∈ range m, if sCover n.X n.Y ((s + k) / 9) / sHex ((s + k) % 9) % 16 = 0 then sKid f n.X n.Y n.k (s + k) else 0), g (sNth a f n.X n.Y n.k s r (sCover n.X n.Y (s / 9))) = ∑ k ∈ range m, if sCover n.X n.Y ((s + k) / 9) / sHex ((s + k) % 9) % 16 = 0 then ∑ r ∈ range (sKid f n.X n.Y n.k (s + k)), g (256 * r + (s + k)) else 0
  induction m generalizing a s with
  --> h : 0 ≤ a  ⊢ ∑ r ∈ range (∑ k ∈ range 0, …), … = ∑ k ∈ range 0, …
  | zero => rfl
  | succ m ih =>
    --> ih : ∀ (a : ℕ), m ≤ a → ∀ (s : ℕ), ∑ r ∈ range (∑ k ∈ range m, if sCover n.X n.Y ((s + k) / 9) / sHex ((s + k) % 9) % 16 = 0 then sKid f n.X n.Y n.k (s + k) else 0), g (sNth a f n.X n.Y n.k s r (sCover n.X n.Y (s / 9))) = ∑ k ∈ range m, if sCover n.X n.Y ((s + k) / 9) / sHex ((s + k) % 9) % 16 = 0 then ∑ r ∈ range (sKid f n.X n.Y n.k (s + k)), g (256 * r + (s + k)) else 0
    --> h : m + 1 ≤ a  ⊢ ∑ r ∈ range (∑ k ∈ range (m + 1), …), … = ∑ k ∈ range (m + 1), …
    simp only [sum_range_succ', ← add_assoc s, add_right_comm s _ 1, ← ih (a - 1) (by omega) (s + 1), add_zero]
    rw [add_comm, sum_range_add, add_comm _ (ite ..)]
    refine congrArg₂ _ ?_ (sum_congr rfl fun r _ => ?_)
    --> ⊢ ∑ x ∈ range (if sCover n.X n.Y (s / 9) / sHex (s % 9) % 16 = 0 then sKid f n.X n.Y n.k s else 0), g (sNth a f n.X n.Y n.k s x (sCover n.X n.Y (s / 9))) = if sCover n.X n.Y (s / 9) / sHex (s % 9) % 16 = 0 then ∑ x ∈ range (sKid f n.X n.Y n.k s), g (256 * x + s) else 0
    · split
      --> h✝ : sCover n.X n.Y (s / 9) / sHex (s % 9) % 16 = 0  ⊢ ∑ x ∈ range (sKid f n.X n.Y n.k s), … = …
      exacts [sum_congr rfl fun r hr => by rw [sNth]; simp only [*, if_true, mem_range.1 hr, show a ≠ 0 by omega, if_false], rfl]
    --> r : ℕ
    --> x✝ : r ∈ range (∑ k ∈ range m, if sCover n.X n.Y ((s + 1 + k) / 9) / sHex ((s + 1 + k) % 9) % 16 = 0 then sKid f n.X n.Y n.k (s + 1 + k) else 0)
    --> ⊢ g (sNth a f n.X n.Y n.k s ((if sCover n.X n.Y (s / 9) / sHex (s % 9) % 16 = 0 then sKid f n.X n.Y n.k s else 0) + r) (sCover n.X n.Y (s / 9))) = g (sNth (a - 1) f n.X n.Y n.k (s + 1) r (sCover n.X n.Y ((s + 1) / 9)))
    rw [sNth, if_neg (by omega), if_neg (by omega), Nat.add_sub_cancel_left, ← apply_ite (sCover _ _), show ite _ _ _ = (s + 1) / 9 by split <;> omega]

theorem sCum_succ : sCum (a + 1) = sCum a + sKids (a / sRows) (a % sRows) := by rw [sCum]; /-> ⊢ (if a + 1 = 0 then 0 else sCum (a + 1 - 1) + sKids ((a + 1 - 1) / sRows) ((a + 1 - 1) % sRows)) = … -/ rfl

theorem sCum_mono : Monotone sCum := monotone_nat_of_le_succ (by simp [sCum_succ])

theorem sFind_spec (a k c v : ℕ) : (c < sCum (a + 1) → v ≤ a → sFind k c v ≤ a) ∧ (sCum a ≤ c → a < v + k → a ≤ sFind k c v) := by
  induction k using Nat.strong_induction_on generalizing v with | _ k ih
  --> ih : ∀ m < k, ∀ (v : ℕ), (c < sCum (a + 1) → v ≤ a → sFind m c v ≤ a) ∧ (sCum a ≤ c → a < v + m → a ≤ sFind m c v)
  have := @sCum_mono (v + k / 2) a; have := @sCum_mono (a + 1) (v + k / 2)
  --> this✝ : v + k / 2 ≤ a → sCum (v + k / 2) ≤ sCum a
  --> this : a + 1 ≤ v + k / 2 → sCum (a + 1) ≤ sCum (v + k / 2)
  rw [sFind]; split_ifs
  --> h✝ : k < 2  ⊢ (c < sCum (a + 1) → v ≤ a → v ≤ a) ∧ (sCum a ≤ c → a < v + k → a ≤ v)
  exacts [by omega, by have := ih (k / 2) (by omega) v; omega, by have := ih (k - k / 2) (by omega) (v + k / 2); /-> h✝¹ : ¬k < 2;  h✝ : ¬c < sCum (v + k / 2);  this : (c < sCum (a + 1) → v + k / 2 ≤ a → sFind (k - k / 2) c (v + k / 2) ≤ a) ∧ (sCum a ≤ c → a < v + k / 2 + (k - k / 2) → a ≤ sFind (k - k / 2) c (v + k / 2))  ⊢ (c < sCum (a + 1) → v ≤ a → sFind (k - k / 2) c (v + k / 2) ≤ a) ∧ (sCum a ≤ c → a < v + k → a ≤ sFind (k - k / 2) c (v + k / 2)) -/ omega]

theorem sum_key (f : ℕ) (hf : f < 3) (G : Node → ℕ → ℕ → ℕ) (hG : ∀ x, x / 65536 / sRows = f → g x = G (row (x / 65536 % sRows)) (x % 256) (x / 256 % 256)) :
    ∑ c ∈ Ico (sCum (f * sRows)) (sCum ((f + 1) * sRows)), g (sKey c) = ∑ a ∈ range sRows, let n := row a
      if f = if n.k + 3 < lyN then 2 else 0 then 0 else ∑ s ∈ n.opts, ∑ r ∈ range (sKid f n.X n.Y n.k s), G n s r := by
  rw [add_one_mul]
  --> ⊢ ∑ c ∈ Ico (sCum (f * sRows)) (sCum (f * sRows + sRows)), g (sKey c) = …
  refine (sum_range_induction _ (fun a => ∑ c ∈ Ico (sCum (f * sRows)) (sCum (f * sRows + a)), g (sKey c)) (by simp) _ fun a h => ?_).symm
  --> a : ℕ;  h : a < sRows
  --> ⊢ ∑ c ∈ Ico (sCum (f * sRows)) (sCum (f * sRows + (a + 1))), g (sKey c) = ∑ c ∈ Ico (sCum (f * sRows)) (sCum (f * sRows + a)), g (sKey c) + …
  rw [← sum_Ico_consecutive _ (sCum_mono (Nat.le_add_right _ a)) (sCum_mono (by omega)), add_right_inj, sum_Ico_eq_sum_range, ← add_assoc]
  --> ⊢ ∑ k ∈ range (sCum (f * sRows + a + 1) - sCum (f * sRows + a)), g (sKey (sCum (f * sRows + a) + k)) = …
  have h0 : f * sRows + a < 3 * sRows := by interval_cases f <;> omega
  replace h : (f * sRows + a) % sRows = a ∧ (f * sRows + a) / sRows = f := ((Nat.div_mod_unique h.pos).2 ⟨by ring, h⟩).symm
  generalize f * sRows + a = b at *
  --> b : ℕ;  h0 : b < 3 * sRows;  h : b % sRows = a ∧ b / sRows = f
  --> ⊢ ∑ k ∈ range (sCum (b + 1) - sCum b), g (sKey (sCum b + k)) = …
  extract_lets n
  --> n : Node
  --> ⊢ ∑ k ∈ range (sCum (b + 1) - sCum b), g (sKey (sCum b + k)) = if f = if n.k + 3 < lyN then 2 else 0 then 0 else ∑ s ∈ n.opts, ∑ r ∈ range (sKid f n.X n.Y n.k s), G n s r
  have hk : n.k < 16 := Nat.mod_lt _ (by simp)
  rw [sum_congr rfl (g := fun r => g (65536 * b + sSeek f n.X n.Y n.k n.c r)) fun r hr => ?_, sCum_succ, h.1, h.2, Nat.add_sub_cancel_left,
    show sKids f a = if f = if n.k + 3 < lyN then 2 else 0 then 0 else _ from sKids_eq hf]
  --> ⊢ ∑ r ∈ range (if f = if n.k + 3 < lyN then 2 else 0 then 0 else ∑ s ∈ (row a).opts, sKid f (row a).X (row a).Y (row a).k s), g (65536 * b + sSeek f n.X n.Y n.k n.c r) = …
  · generalize ite (n.k + 3 < lyN) 2 0 = y; split
    --> y : ℕ;  h✝ : f = y  ⊢ ∑ x ∈ range 0, g (65536 * b + sSeek f n.X n.Y n.k n.c x) = 0
    · rfl
    --> y : ℕ;  h✝ : ¬f = y
    --> ⊢ ∑ x ∈ range (∑ s ∈ (row a).opts, …), g (65536 * b + sSeek f n.X n.Y n.k n.c x) = …
    refine (sum_sSeek (g := fun x => g (_ + x)) hk.le).trans (sum_congr rfl fun s hs => sum_congr rfl fun r hr => ?_)
    --> s : ℕ;  hs : s ∈ n.opts;  r : ℕ;  hr : r ∈ range (sKid f n.X n.Y n.k s)
    --> ⊢ g (65536 * b + (256 * r + s)) = G n s r
    replace hr : r < 256 := (mem_range.1 hr).trans_le <| by
      --> ⊢ sKid f n.X n.Y n.k s ≤ 256
      interval_cases f
      --> hf : 0 < 3
      --> hG : ∀ (x : ℕ), x / 65536 / sRows = 0 → g x = G (row (x / 65536 % sRows)) (x % 256) (x / 256 % 256)
      --> h : b % sRows = a ∧ b / sRows = 0;  h✝ : ¬0 = y;  hr : r ∈ range (sKid 0 n.X n.Y n.k s)
      --> ⊢ sKid 0 n.X n.Y n.k s ≤ 256
      exacts [by simp [sKid], by simp [sKid], by grw [sKid_two, opts_sub]; simp; /-> hf : 2 < 3;  hG : ∀ (x : ℕ), x / 65536 / sRows = 2 → g x = G (row (x / 65536 % sRows)) (x % 256) (x / 256 % 256);  h : b % sRows = a ∧ b / sRows = 2;  h✝ : ¬2 = y;  hr : r ∈ range (sKid 2 n.X n.Y n.k s)  ⊢ 1 ≤ 256 + (s + 1) ∧ 9 * (n.k + 1) ≤ 256 + (s + 1) -/ omega]
    generalize e : 65536 * b + _ = x
    --> x : ℕ;  e : 65536 * b + (256 * r + s) = x  ⊢ g x = G n s r
    replace e : x / 65536 = b ∧ x % 256 = s ∧ x / 256 % 256 = r := by have := mem_Ico.1 (opts_sub hs); /-> this : n.c ≤ s ∧ s < max 1 (9 * n.k) -/ omega
    rw [hG] <;> simp only [e, h, n]
  --> r : ℕ;  hr : r ∈ range (sCum (b + 1) - sCum b)
  --> ⊢ g (sKey (sCum b + r)) = g (65536 * b + sSeek f n.X n.Y n.k n.c r)
  have e x := sFind_spec b (3 * sRows) (1024 * x) 0
  --> e : ∀ (x : ℕ), (1024 * x < sCum (b + 1) → 0 ≤ b → sFind (3 * sRows) (1024 * x) 0 ≤ b) ∧ (sCum b ≤ 1024 * x → b < 0 + 3 * sRows → b ≤ sFind (3 * sRows) (1024 * x) 0)
  have := sFind_spec b (sGuide ((sCum b + r) / 1024 + 1) + 1 - sGuide ((sCum b + r) / 1024)) (sCum b + r) (sGuide ((sCum b + r) / 1024))
  simp only [← sGuide.eq_1, mem_range] at e hr
  --> e : ∀ (x : ℕ), (1024 * x < sCum (b + 1) → 0 ≤ b → sGuide x ≤ b) ∧ (sCum b ≤ 1024 * x → b < 0 + 3 * sRows → b ≤ sGuide x)
  --> hr : r < sCum (b + 1) - sCum b
  replace e := And.intro ((e ((sCum b + r) / 1024)).1 (by omega) (by omega)) ((e ((sCum b + r) / 1024 + 1)).2 (by omega) (by omega))
  --> e : sGuide ((sCum b + r) / 1024) ≤ b ∧ b ≤ sGuide ((sCum b + r) / 1024 + 1)
  simp only [sKey, le_antisymm (this.1 (by omega) e.1) (this.2 (by omega) (by omega)), h, n, row, Nat.add_sub_cancel_left]

def item (c i : ℕ) : ℕ := sField (sKey (sCum sRows + c)) i

theorem free_le : sFree ≤ sAll := Nat.sub_le_sub_right (sCum_mono (by omega)) _

theorem sum_item (g : ℕ → ℕ → ℕ → ℕ → ℕ) : (∑ c ∈ range sFree, g (item c 0) (item c 1) (item c 2) (item c 3) =
      ∑ a ∈ range sRows, ∑ s ∈ (row a).opts, let n := (row a).kid s; min 1 (sWeight n.X n.Y n.k) * g n.k n.X n.Y (sWeight n.X n.Y n.k)) ∧
    ∑ c ∈ Ico sFree sAll, g (item c 0) (item c 1) (item c 2) (item c 3) = ∑ a ∈ range sRows, if (row a).k + 3 < lyN then 0 else
      ∑ s ∈ (row a).opts, ∑ r ∈ ((row a).kid s).opts, let n := ((row a).kid s).kid r; g n.k n.X n.Y 1 := by
  let F x := g (sField x 0) (sField x 1) (sField x 2) (sField x 3)
  have e a b : ∑ c ∈ Ico a b, g (item c 0) (item c 1) (item c 2) (item c 3) = _ := sum_Ico_add (F <| sKey ·) a b _
  --> e : ∀ (a b : ℕ), ∑ c ∈ Ico a b, g (item c 0) (item c 1) (item c 2) (item c 3) = ∑ x ∈ Ico (a + sCum sRows) (b + sCum sRows), F (sKey x)
  rw [range_eq_Ico, e, e, sFree, sAll, Nat.sub_add_cancel (sCum_mono (by omega)), Nat.sub_add_cancel (sCum_mono (by omega)),
    sum_key 2 (by simp) (fun n s r => let n := n.kid s; let n := n.kid (sSeek 0 n.X n.Y n.k n.c r); g n.k n.X n.Y 1) (by simp +contextual [F, sField, row])]
  --> ⊢ (∑ x ∈ Ico (0 + sCum sRows) (sCum (2 * sRows)), F (sKey x) = …) ∧ (∑ a ∈ range sRows, have n := row a; if 2 = if n.k + 3 < lyN then 2 else 0 then 0 else ∑ s ∈ n.opts, ∑ r ∈ range (sKid 2 n.X n.Y n.k s), let n := n.kid s; let n := n.kid (sSeek 0 n.X n.Y n.k n.c r); g n.k n.X n.Y 1) = …
  refine ⟨?_, sum_congr rfl fun a _ => if_congr (by split <;> omega) rfl (sum_congr rfl fun s _ => ?_)⟩
  --> ⊢ ∑ x ∈ Ico (0 + sCum sRows) (sCum (2 * sRows)), F (sKey x) = ∑ a ∈ range sRows, ∑ s ∈ (row a).opts, let n := (row a).kid s; min 1 (sWeight n.X n.Y n.k) * g n.k n.X n.Y (sWeight n.X n.Y n.k)
  · simpa [sKid, apply_ite (1 = ·)] using
      sum_key (g := F) 1 (by simp) (fun n s _ => let n := n.kid s; g n.k n.X n.Y (sWeight n.X n.Y n.k)) (by simp +contextual [F, sField, row])
  --> a : ℕ;  x✝¹ : a ∈ range sRows;  s : ℕ;  x✝ : s ∈ (row a).opts
  --> ⊢ (∑ r ∈ range (sKid 2 (row a).X (row a).Y (row a).k s), let n := (row a).kid s; …) = …
  rw [sKid_two]
  --> ⊢ (∑ r ∈ range #((row a).kid s).opts, …) = …
  simpa [sKid] using sum_sSeek (f := 0) (n := (row a).kid s) (g := fun r => let n := ((row a).kid s).kid r; g n.k n.X n.Y 1) (Nat.mod_lt _ (by simp))

abbrev Node.Inv (n : Node) : Prop := Shape.Inv (pt n.X n.Y) n.k n.c

theorem Node.Inv.kid (h : n.Inv) (hk : n.k < 13) (hs : s ∈ n.opts) : (n.kid s).Inv ∧ (n.kid s).X < 32 ^ (n.k + 1) ∧ (n.kid s).Y < 32 ^ (n.k + 1) :=
  have := (mem_Ico.1 (opts_sub hs)).2
  (h.sPush_eq hk this).imp_left (h.push · (opts_sub hs) ((h.cover hk (by omega)).1 (mem_filter.1 hs).2))

open Classical

def Node.ind (A : Finset Site) (k : ℕ) (n : Node) : ℕ := if n.k = k ∧ Cons A (pt n.X n.Y) k n.c then 1 else 0

theorem Node.Inv.sum (h : n.Inv) (hA : Normal A) (hk : k < #A ∧ k < 13) : ∑ s ∈ n.opts, (n.kid s).ind A (k + 1) = n.ind A k := by
  obtain h | rfl := ne_or_eq n.k k
  --> h : n.k ≠ k
  · simp [ind, h]
  --> hk : n.k < #A ∧ n.k < 13  ⊢ ∑ s ∈ n.opts, ind A (n.k + 1) (n.kid s) = ind A n.k n
  obtain ⟨u, h1, h2⟩ := h.step hA hk.1
  --> u : ℕ;  h1 : Cons A (pt n.X n.Y) n.k n.c → u ∈ Ico n.c (max 1 (9 * n.k)) ∧ New (pt n.X n.Y) u
  --> h2 : ∀ s ∈ Ico n.c (max 1 (9 * n.k)), New (pt n.X n.Y) s → ∀ (q : ℕ → Site), Push (pt n.X n.Y) q n.k s → (Cons A q (n.k + 1) (s + 1) ↔ s = u ∧ Cons A (pt n.X n.Y) n.k n.c)
  rw [opts, filter_congr fun s hs => h.cover hk.2 (by rw [mem_Ico] at hs; /-> s : ℕ;  hs : n.c ≤ s ∧ s < max 1 (9 * n.k)  ⊢ s / 9 ≤ n.k - 1 -/ omega),
    sum_congr rfl (g := fun s => if s = u ∧ Cons A (pt n.X n.Y) n.k n.c then 1 else 0) fun s hs => ?_]
  --> ⊢ (∑ s ∈ Ico n.c (max 1 (9 * n.k)) with New (pt n.X n.Y) s, if s = u ∧ Cons A (pt n.X n.Y) n.k n.c then 1 else 0) = ind A n.k n
  · by_cases e : Cons A (pt n.X n.Y) n.k n.c <;> simp [ind, e, h1]
  --> s : ℕ;  hs : s ∈ {s ∈ Ico n.c (max 1 (9 * n.k)) | New (pt n.X n.Y) s}
  --> ⊢ ind A (n.k + 1) (n.kid s) = if s = u ∧ Cons A (pt n.X n.Y) n.k n.c then 1 else 0
  obtain ⟨a, b⟩ := mem_filter.1 hs
  --> a : s ∈ Ico n.c (max 1 (9 * n.k));  b : New (pt n.X n.Y) s
  simp [ind, h2 s a b _ (h.sPush_eq hk.2 (mem_Ico.1 a).2).1]

theorem Node.Inv.ind (h : n.Inv) (e : (range n.k).image (pt n.X n.Y) = A → a = f) :
    (if (range n.k).image (pt n.X n.Y) = A then a else 0) = n.ind A #A * f := by
  rw [Node.ind, boole_mul]
  --> ⊢ … = if n.k = #A ∧ Cons A (pt n.X n.Y) (#A) n.c then f else 0
  exact .symm <| if_ctx_congr ⟨fun e => eq_of_subset_of_card_le (e.1 ▸ e.2.1) (by rw [h.card, e.1]), by rintro rfl; simp [Cons, h.card]⟩ (e · |>.symm) fun _ => rfl

theorem moves_spec {U V : ℕ} (h : sMoves k a U V X Y ≠ 0) :
    (U < 32 ^ k ∧ V < 32 ^ k) ∧ ∃ σ o, (range k).image (pt X Y) ⊆ ((range k).image (pt U V)).image (T σ · + o) := by
  refine (ite_ne_right_iff.1 h).imp_right fun h => ?_
  --> h : ∏ v ∈ range k, ∑ u ∈ range k, (fun v x y => if sTurn (a % 8) x y = sDig X v + a / 8 % 1024 ∧ sTurn (a % 8 + 6) x y = sDig Y v + a / 8192 then 1 else 0) v (sDig U u + 512) (sDig V u + 512) ≠ 0
  --> ⊢ ∃ σ o, image (pt X Y) (range k) ⊆ image (fun x => (T σ) x + o) (image (pt U V) (range k))
  obtain ⟨σ, e⟩ : ∃ σ : Fin 8, a % 8 = σ := ⟨.ofNat 8 a, rfl⟩
  refine ⟨σ, (512 - (a / 8 % 1024 : ℕ), 512 - (a / 8192 : ℕ)), image_subset_iff.2 fun v hv => ?_⟩
  --> v : ℕ;  hv : v ∈ range k
  --> ⊢ pt X Y v ∈ image (fun x => (T σ) x + (512 - ↑(a / 8 % 1024), 512 - ↑(a / 8192))) (image (pt U V) (range k))
  obtain ⟨u, hu, h⟩ := exists_ne_zero_of_sum_ne_zero (prod_ne_zero_iff.1 h v hv)
  --> u : ℕ;  hu : u ∈ range k
  --> h : (fun v x y => if sTurn (a % 8) x y = sDig X v + a / 8 % 1024 ∧ sTurn (a % 8 + 6) x y = sDig Y v + a / 8192 then 1 else 0) v (sDig U u + 512) (sDig V u + 512) ≠ 0
  have := sTurn_eq (X := sDig U u + 512) (Y := sDig V u + 512) σ (by grw [sDig_lt, sDig_lt]; /-> ⊢ 32 + 512 ≤ 1024 ∧ 32 + 512 ≤ 1024 -/ simp)
  --> this : (T σ) (↑(sDig U u + 512) - 512, ↑(sDig V u + 512) - 512) = (↑(sTurn (↑σ) (sDig U u + 512) (sDig V u + 512)) - 512, ↑(sTurn (↑σ + 6) (sDig U u + 512) (sDig V u + 512)) - 512)
  simp only [← e, (ite_ne_right_iff.1 h).1, Nat.cast_add, Nat.cast_ofNat, add_sub_cancel_right] at this
  --> this : (T σ) (↑(sDig U u), ↑(sDig V u)) = (↑(sDig X v) + ↑(a / 8 % 1024) - 512, ↑(sDig Y v) + ↑(a / 8192) - 512)
  exact mem_image.2 ⟨_, mem_image_of_mem _ hu, by rw [pt, this]; /-> ⊢ (↑(sDig X v) + ↑(a / 8 % 1024) - 512, ↑(sDig Y v) + ↑(a / 8192) - 512) + … = pt X Y v -/ ext <;> dsimp only [pt, Prod.mk_add_mk] <;> ring⟩

variable [List.Facts]

theorem lyN_le : 4 ≤ lyN ∧ lyN ≤ 13 ∧ 2 ≤ lyC ∧ lyC ≤ 12 := H.Num.Facts.out.1

theorem sum_row (g : Node → ℕ) : ∑ a ∈ range sRows, g (row a) =
    ∑ a ∈ range sRows, (if (row a).k + 3 < lyN then ∑ s ∈ (row a).opts, g ((row a).kid s) else 0) + g ⟨16, 16, 0, 0⟩ := by
  obtain ⟨h0, h1, h2⟩ := List.Facts.out.1
  --> h0 : sStep 0 = 0;  h1 : sCum sRows + 1 = sRows;  h2 : ∀ c < sCum sRows, sSame (c + 1) (sKey c) = 1
  nth_rw 1 [← h1, sum_range_succ']
  --> ⊢ ∑ k ∈ range (sCum sRows), g (row (k + 1)) + g (row 0) = …
  congr 1
  swap; /-> ⊢ g (row 0) = g { X := 16, Y := 16, k := 0, c := 0 } -/ · rw [row, h0, sRow, sRow.eq_1 (_ + 1)]; /-> ⊢ g { X := if 2 * 0 < 2 then 16 else sPush (sRow (2 * 0 - 2 - 2 * sBack (2 * 0 / 2))) (sStep (2 * 0 / 2) % 16 - 1) (sStep (2 * 0 / 2) / 16 % 128 - 1) (2 * 0 % 2 * 2 + 1), Y := if 2 * 0 + 1 < 2 then 16 else sPush (sRow (2 * 0 + 1 - 2 - 2 * sBack ((2 * 0 + 1) / 2))) (sStep ((2 * 0 + 1) / 2) % 16 - 1) (sStep ((2 * 0 + 1) / 2) / 16 % 128 - 1) ((2 * 0 + 1) % 2 * 2 + 1), k := 0 % 16, c := 0 / 16 % 128 } = … -/ rfl
  --> ⊢ … = ∑ a ∈ range sRows, …
  convert sum_key (g := fun x => g ⟨sField x 1, sField x 2, sField x 0, x % 256 + 1⟩) 0 (by simp) (fun n s _ => g (n.kid s))
    (fun x h => by simp [sField, row, Node.kid, h]) using 1
  --> ⊢ … = ∑ c ∈ Ico (sCum (0 * sRows)) (sCum ((0 + 1) * sRows)), g { X := sField (sKey c) 1, Y := sField (sKey c) 2, k := sField (sKey c) 0, c := sKey c % 256 + 1 }
  · exact .symm <| sum_congr (by simp [sCum.eq_1 0]) fun c h => by simp only [row, (ite_ne_right_iff.1 (ne_zero_of_eq_one (h2 c (mem_range.1 h)))).1]
  --> ⊢ (∑ a ∈ range sRows, …) = ∑ a ∈ range sRows, have n := row a; if 0 = if n.k + 3 < lyN then 2 else 0 then 0 else ∑ s ∈ n.opts, ∑ r ∈ range (sKid 0 n.X n.Y n.k s), g (n.kid s)
  · exact sum_congr rfl fun _ _ => by split <;> simp [*, sKid]

theorem row_inv (h : a ∈ range sRows) : (row a).Inv ∧ (row a).k + 3 ≤ lyN ∧ lyN ≤ 13 := by
  induction a using (measure (row · |>.k)).wf.induction with | _ a ih
  --> ih : ∀ (y : ℕ), WellFoundedRelation.rel y a → y ∈ range sRows → (row y).Inv ∧ (row y).k + 3 ≤ lyN ∧ lyN ≤ 13
  have := lyN_le
  --> this : 4 ≤ lyN ∧ lyN ≤ 13 ∧ 2 ≤ lyC ∧ lyC ≤ 12
  by_contra e
  --> e : ¬((row a).Inv ∧ (row a).k + 3 ≤ lyN ∧ lyN ≤ 13)  ⊢ False
  refine one_ne_zero ((if_pos rfl).symm.trans (sum_eq_zero_iff.1 ((sum_row (if · = row a then 1 else 0)).trans ?_) a h))
  --> ⊢ ((∑ a_1 ∈ range sRows, if (row a_1).k + 3 < lyN then ∑ s ∈ (row a_1).opts, if (row a_1).kid s = row a then 1 else 0 else 0) + if { X := 16, Y := 16, k := 0, c := 0 } = row a then 1 else 0) = 0
  simp only [Nat.add_eq_zero_iff, sum_eq_zero_iff, ite_eq_right_iff, one_ne_zero]
  --> ⊢ (∀ i ∈ range sRows, (row i).k + 3 < lyN → ∀ i_1 ∈ (row i).opts, (row i).kid i_1 = row a → False) ∧ (… → False)
  refine ⟨fun b hb hk s hs h => e (h ▸ ?_), fun h => e (h ▸ ⟨⟨rfl, le_rfl, rfl, by simp⟩, by dsimp only; /-> h : { X := 16, Y := 16, k := 0, c := 0 } = row a  ⊢ 0 + 3 ≤ lyN ∧ lyN ≤ 13 -/ omega⟩)⟩
  --> b : ℕ;  hb : b ∈ range sRows;  hk : (row b).k + 3 < lyN;  s : ℕ;  hs : s ∈ (row b).opts
  --> h : (row b).kid s = row a  ⊢ ((row b).kid s).Inv ∧ ((row b).kid s).k + 3 ≤ lyN ∧ lyN ≤ 13
  exact ⟨((ih b (congrArg Node.k h).le hb).1.kid (by omega) hs).1, hk, this.2.1⟩

theorem sum_ind (hA : Normal A) (hk : k ≤ #A) : ∑ a ∈ range sRows, (row a).ind A k = if k + 3 ≤ lyN then 1 else 0 := by
  split <;> rename_i h
  swap; /-> h : ¬k + 3 ≤ lyN  ⊢ ∑ a ∈ range sRows, Node.ind A k (row a) = 0 -/ · exact sum_eq_zero fun a ha => if_neg (by have := (row_inv ha).2; /-> a : ℕ;  ha : a ∈ range sRows;  this : (row a).k + 3 ≤ lyN ∧ lyN ≤ 13  ⊢ ¬((row a).k = k ∧ Cons A (pt (row a).X (row a).Y) k (row a).c) -/ omega)
  --> h : k + 3 ≤ lyN  ⊢ ∑ a ∈ range sRows, Node.ind A k (row a) = 1
  induction k with rw [sum_row]
  --> hk : 0 ≤ #A;  h : 0 + 3 ≤ lyN
  --> ⊢ (∑ a ∈ range sRows, if (row a).k + 3 < lyN then ∑ s ∈ (row a).opts, Node.ind A 0 ((row a).kid s) else 0) + Node.ind A 0 { X := 16, Y := 16, k := 0, c := 0 } = 1
  | zero => simp [Node.ind, Cons]
  | succ k ih =>
    --> ih : k ≤ #A → k + 3 ≤ lyN → ∑ a ∈ range sRows, Node.ind A k (row a) = 1;  hk : k + 1 ≤ #A
    --> h : k + 1 + 3 ≤ lyN
    --> ⊢ (∑ a ∈ range sRows, if (row a).k + 3 < lyN then ∑ s ∈ (row a).opts, Node.ind A (k + 1) ((row a).kid s) else 0) + Node.ind A (k + 1) { X := 16, Y := 16, k := 0, c := 0 } = 1
    rw [Node.ind, if_neg (by simp)]
    --> ⊢ (∑ a ∈ range sRows, if (row a).k + 3 < lyN then ∑ s ∈ (row a).opts, Node.ind A (k + 1) ((row a).kid s) else 0) + 0 = 1
    refine (sum_congr rfl fun a ha => ?_).trans (ih (by omega) (by omega))
    --> a : ℕ;  ha : a ∈ range sRows  ⊢ (if (row a).k + 3 < lyN then … else 0) = Node.ind A k (row a)
    rw [(row_inv ha).1.sum hA (by have := lyN_le; omega), ite_eq_left_iff]
    --> ⊢ ¬(row a).k + 3 < lyN → 0 = Node.ind A k (row a)
    exact fun _ => (if_neg (by omega)).symm

structure Item (P : Prop) (k X Y w : ℕ) : Prop where
  inv : ∃ s, Inv (pt X Y) k s ∧ X < 32 ^ k ∧ Y < 32 ^ k
  size : (0 < k ∧ k < lyN ∧ 0 < w) ∧ (P → k + 1 = lyN ∧ w = 1)

theorem item_inv (h : c < sAll) : Item (sFree ≤ c) (item c 0) (item c 1) (item c 2) (item c 3) := by
  have := (sum_item (if Item (sFree ≤ c) · · · · then 0 else 1)).imp (congrArg (· = 0)) (congrArg (· = 0))
  simp only [sum_eq_zero_iff, mul_eq_zero, ite_eq_left_iff, one_ne_zero, imp_false, not_not, or_iff_not_imp_left] at this
  obtain e | e := lt_or_ge c sFree
  --> e : c < sFree
  · refine this.1.mpr (fun a ha s hs _ => ?_) c (mem_range.2 e)
    --> a : ℕ;  ha : a ∈ range sRows;  s : ℕ;  hs : s ∈ (row a).opts
    --> x✝ : ¬min 1 (sWeight ((row a).kid s).X ((row a).kid s).Y ((row a).kid s).k) = 0
    --> ⊢ Item (sFree ≤ c) ((row a).kid s).k ((row a).kid s).X ((row a).kid s).Y (sWeight ((row a).kid s).X ((row a).kid s).Y ((row a).kid s).k)
    obtain ⟨h, _⟩ := row_inv ha
    --> h : (row a).Inv;  right✝ : (row a).k + 3 ≤ lyN ∧ lyN ≤ 13
    exact ⟨⟨_, h.kid (by omega) hs⟩, by simp only [Node.kid_k] at *; /-> x✝ : ¬min 1 (sWeight ((row a).kid s).X ((row a).kid s).Y ((row a).k + 1)) = 0  ⊢ (0 < (row a).k + 1 ∧ (row a).k + 1 < lyN ∧ 0 < sWeight ((row a).kid s).X ((row a).kid s).Y ((row a).k + 1)) ∧ (sFree ≤ c → (row a).k + 1 + 1 = lyN ∧ sWeight ((row a).kid s).X ((row a).kid s).Y ((row a).k + 1) = 1) -/ omega⟩
  --> e : sFree ≤ c
  refine this.2.mpr (fun a ha _ s hs r hr => ?_) c (mem_Ico.2 ⟨e, h⟩)
  --> a : ℕ;  ha : a ∈ range sRows;  x✝ : ¬(row a).k + 3 < lyN;  s : ℕ;  hs : s ∈ (row a).opts;  r : ℕ
  --> hr : r ∈ ((row a).kid s).opts
  --> ⊢ Item (sFree ≤ c) (((row a).kid s).kid r).k (((row a).kid s).kid r).X (((row a).kid s).kid r).Y 1
  obtain ⟨h, _⟩ := row_inv ha
  --> h : (row a).Inv;  right✝ : (row a).k + 3 ≤ lyN ∧ lyN ≤ 13
  refine ⟨⟨_, (h.kid (by omega) hs).1.kid ?_ hr⟩, ?_⟩ <;> simp only [Node.kid_k, and_true] <;> omega

theorem sGet_eq (h : a < 4) : sGet c a = if a % 3 = 0 ∨ sOwn c = 0 then item c a else sInfo (sOwn c) a := by
  rw [sGet]; split
  --> h✝ : c < sFree  ⊢ sMemo (4 * c + a) = if a % 3 = 0 ∨ sOwn c = 0 then item c a else sInfo (sOwn c) a
  · simp only [sMemo, Nat.mul_add_div four_pos, Nat.mul_add_mod, Nat.mod_eq_of_lt h, Nat.div_eq_of_lt h, add_zero, sKeys, item]
  --> h✝ : ¬c < sFree  ⊢ sSlow c a = if a % 3 = 0 ∨ sOwn c = 0 then item c a else sInfo (sOwn c) a
  · exact (if_pos (.inr (if_neg (by have := List.Facts.out.2.1.1; omega)))).symm

theorem get_eq : sSize c = item c 0 ∧ sWt c = item c 3 := by simp [sSize, sWt, sGet_eq]

theorem shape (h : c < sAll) : (sX c < 32 ^ sSize c ∧ sY c < 32 ^ sSize c) ∧ Set.InjOn (shapes.site c) (range (sSize c)) ∧
    ∃ σ o, (range (item c 0)).image (pt (item c 1) (item c 2)) = ((range (sSize c)).image (shapes.site c)).image (T σ · + o) := by
  obtain ⟨s, h1, h2⟩ := (item_inv h).inv
  --> s : ℕ;  h1 : Inv (pt (item c 1) (item c 2)) (item c 0) s
  --> h2 : item c 1 < 32 ^ item c 0 ∧ item c 2 < 32 ^ item c 0
  rw [get_eq.1]
  --> ⊢ (sX c < 32 ^ item c 0 ∧ sY c < 32 ^ item c 0) ∧ Set.InjOn (shapes.site c) ↑(range (item c 0)) ∧ ∃ σ o, … = image (fun x => (T σ) x + o) (image (shapes.site c) (range (item c 0)))
  refine And.imp_right (a := ∃ σ o, (range (item c 0)).image (pt (item c 1) (item c 2)) ⊆ ((range (item c 0)).image (pt (sX c) (sY c))).image (T σ · + o))
    (fun ⟨σ, o, e⟩ => ⟨injOn_of_card_image_eq (card_image_le.antisymm ?_), σ, o, eq_of_subset_of_card_le e ?_⟩) ?_
  --> x✝ : ∃ σ o, image (pt (item c 1) (item c 2)) (range (item c 0)) ⊆ image (fun x => (T σ) x + o) (image (pt (sX c) (sY c)) (range (item c 0)))
  --> σ : Fin 8;  o : Site
  --> e : image (pt (item c 1) (item c 2)) (range (item c 0)) ⊆ image (fun x => (T σ) x + o) (image (pt (sX c) (sY c)) (range (item c 0)))
  --> ⊢ #(range (item c 0)) ≤ #(image (shapes.site c) (range (item c 0)))
  · exact (by simp [h1.card] : _ ≤ _).trans ((card_le_card e).trans card_image_le)
  --> x✝ : ∃ σ o, image (pt (item c 1) (item c 2)) (range (item c 0)) ⊆ image (fun x => (T σ) x + o) (image (pt (sX c) (sY c)) (range (item c 0)))
  --> σ : Fin 8;  o : Site
  --> e : image (pt (item c 1) (item c 2)) (range (item c 0)) ⊆ image (fun x => (T σ) x + o) (image (pt (sX c) (sY c)) (range (item c 0)))
  --> ⊢ #(image (fun x => (T σ) x + o) …) ≤ #(image (pt (item c 1) (item c 2)) (range (item c 0)))
  · grw [h1.card, card_image_le, card_image_le, card_range]
  --> ⊢ … ∧ ∃ σ o, … ⊆ image (fun x => (T σ) x + o) (image (pt (sX c) (sY c)) (range (item c 0)))
  by_cases e : sOwn c = 0 <;> simp only [sX, sY, sGet_eq, e, Nat.reduceLT, Nat.reduceMod, Nat.reduceEqDiff, false_or, if_true, if_false]
  --> e : sOwn c = 0
  --> ⊢ (item c 1 < 32 ^ item c 0 ∧ item c 2 < 32 ^ item c 0) ∧ ∃ σ o, … ⊆ image (fun x => (T σ) x + o) (image (pt (item c 1) (item c 2)) (range (item c 0)))
  · exact ⟨h2, 0, 0, fun x h => mem_image.2 ⟨x, h, add_zero _⟩⟩
  --> e : ¬sOwn c = 0
  --> ⊢ (sInfo (sOwn c) 1 < 32 ^ item c 0 ∧ sInfo (sOwn c) 2 < 32 ^ item c 0) ∧ ∃ σ o, … ⊆ image (fun x => (T σ) x + o) (image (pt (sInfo (sOwn c) 1) (sInfo (sOwn c) 2)) (range (item c 0)))
  · exact moves_spec ((List.Facts.out.2.1.2.2 c (ite_ne_right_iff.1 e).1).resolve_left e)

theorem size_bounds (h : c < sAll) : 0 < sSize c ∧ sSize c < lyN ∧ 0 < sWt c := by simpa only [get_eq] using (item_inv h).size.1

theorem unstored (h : c < sAll) : sFree ≤ c → sSize c + 1 = lyN ∧ sWt c = 1 := by simpa only [get_eq] using (item_inv h).size.2

theorem sum_normal (hA : Normal A) (h : #A < lyN) : ∑ c ∈ range sAll, (if (range (item c 0)).image (pt (item c 1) (item c 2)) = A then item c 3 else 0) =
    if #A ≤ lyN - 2 then share (hash mix A) else 1 := by
  obtain ⟨k, hk⟩ := Nat.exists_eq_add_one.2 hA.1.1.card_pos
  --> k : ℕ;  hk : #A = k + 1
  have := lyN_le
  --> this : 4 ≤ lyN ∧ lyN ≤ 13 ∧ 2 ≤ lyC ∧ lyC ≤ 12
  simp only [← sum_range_add_sum_Ico _ free_le, sum_item fun k X Y w => if (range k).image (pt X Y) = A then w else 0]
  trans (∑ a ∈ range sRows, (row a).ind A k) * share (hash mix A) + (∑ a ∈ range sRows, (row a).ind A (k - 1)) * if k + 2 < lyN then 0 else 1
  swap; /-> ⊢ ((∑ a ∈ range sRows, Node.ind A k (row a)) * share (hash mix A) + (∑ a ∈ range sRows, Node.ind A (k - 1) (row a)) * if k + 2 < lyN then 0 else 1) = … -/ · rw [sum_ind hA (by omega), sum_ind hA (by omega)]; /-> ⊢ ((if k + 3 ≤ lyN then 1 else 0) * share (hash mix A) + (if k - 1 + 3 ≤ lyN then 1 else 0) * if k + 2 < lyN then 0 else 1) = … -/ split_ifs <;> omega
  rw [sum_mul, sum_mul]
  refine congrArg₂ _ (sum_congr rfl fun a ha => ?_) (sum_congr rfl fun a ha => ?_) <;> obtain ⟨h1, _⟩ := row_inv ha
  --> a : ℕ;  ha : a ∈ range sRows;  h1 : (row a).Inv;  right✝ : (row a).k + 3 ≤ lyN ∧ lyN ≤ 13
  --> ⊢ (∑ x ∈ (row a).opts, min 1 (sWeight ((row a).kid x).X ((row a).kid x).Y ((row a).kid x).k) * if image (pt ((row a).kid x).X ((row a).kid x).Y) (range ((row a).kid x).k) = A then sWeight ((row a).kid x).X ((row a).kid x).Y ((row a).kid x).k else 0) = Node.ind A k (row a) * share (hash mix A)
  · rw [← h1.sum hA (by omega), sum_mul, ← hk]
    --> ⊢ … = ∑ i ∈ (row a).opts, Node.ind A (#A) ((row a).kid i) * share (hash mix A)
    refine sum_congr rfl fun s hs => ?_
    --> s : ℕ;  hs : s ∈ (row a).opts
    --> ⊢ (min 1 (sWeight ((row a).kid s).X ((row a).kid s).Y ((row a).kid s).k) * if image (pt ((row a).kid s).X ((row a).kid s).Y) (range ((row a).kid s).k) = A then sWeight ((row a).kid s).X ((row a).kid s).Y ((row a).kid s).k else 0) = Node.ind A (#A) ((row a).kid s) * share (hash mix A)
    have h := (h1.kid (by omega) hs).1
    --> h : ((row a).kid s).Inv
    rw [← h.ind fun e => e ▸ sWeight_eq h.card (by rw [Node.kid_k]; /-> e : image (pt ((row a).kid s).X ((row a).kid s).Y) (range ((row a).kid s).k) = A  ⊢ (row a).k + 1 ≤ 12 -/ omega)]
    --> ⊢ … = if image (pt ((row a).kid s).X ((row a).kid s).Y) (range ((row a).kid s).k) = A then sWeight ((row a).kid s).X ((row a).kid s).Y ((row a).kid s).k else 0
    cases sWeight .. <;> simp
  --> a : ℕ;  ha : a ∈ range sRows;  h1 : (row a).Inv;  right✝ : (row a).k + 3 ≤ lyN ∧ lyN ≤ 13
  --> ⊢ (if (row a).k + 3 < lyN then 0 else ∑ x ∈ (row a).opts, ∑ x_1 ∈ ((row a).kid x).opts, if image (pt (((row a).kid x).kid x_1).X (((row a).kid x).kid x_1).Y) (range (((row a).kid x).kid x_1).k) = A then 1 else 0) = Node.ind A (k - 1) (row a) * if k + 2 < lyN then 0 else 1
  trans if (row a).k + 3 < lyN then 0 else ∑ s ∈ (row a).opts, ((row a).kid s).ind A k
  --> ⊢ … = if (row a).k + 3 < lyN then 0 else ∑ s ∈ (row a).opts, Node.ind A k ((row a).kid s)
  · refine congrArg _ (sum_congr rfl fun s hs => ?_)
    --> s : ℕ;  hs : s ∈ (row a).opts
    --> ⊢ (∑ x ∈ ((row a).kid s).opts, if image (pt (((row a).kid s).kid x).X (((row a).kid s).kid x).Y) (range (((row a).kid s).kid x).k) = A then 1 else 0) = Node.ind A k ((row a).kid s)
    have h := (h1.kid (by omega) hs).1
    --> h : ((row a).kid s).Inv
    rw [← h.sum hA (by omega), ← hk]
    --> ⊢ … = ∑ s_1 ∈ ((row a).kid s).opts, Node.ind A (#A) (((row a).kid s).kid s_1)
    exact sum_congr rfl fun r hr => ((h.kid (by rw [Node.kid_k]; omega) hr).1.ind fun _ => rfl).trans (mul_one _)
  --> ⊢ (if (row a).k + 3 < lyN then 0 else ∑ s ∈ (row a).opts, Node.ind A k ((row a).kid s)) = …
  obtain _ | k := k
  --> hk : #A = 0 + 1
  --> ⊢ (if (row a).k + 3 < lyN then 0 else ∑ s ∈ (row a).opts, Node.ind A 0 ((row a).kid s)) = Node.ind A (0 - 1) (row a) * if 0 + 2 < lyN then 0 else 1
  · simp [Node.ind, show 2 < lyN by omega]
  --> hk : #A = k + 1 + 1
  --> ⊢ (if (row a).k + 3 < lyN then 0 else ∑ s ∈ (row a).opts, Node.ind A (k + 1) ((row a).kid s)) = Node.ind A (k + 1 - 1) (row a) * if k + 1 + 2 < lyN then 0 else 1
  rw [h1.sum hA (by omega), Nat.add_sub_cancel, Node.ind]; /-> ⊢ (if (row a).k + 3 < lyN then 0 else if (row a).k = k ∧ Cons A (pt (row a).X (row a).Y) k (row a).c then 1 else 0) = (if (row a).k = k ∧ Cons A (pt (row a).X (row a).Y) k (row a).c then 1 else 0) * if k + 1 + 2 < lyN then 0 else 1 -/ split_ifs <;> omega

theorem ok : shapes.Ok := by
  refine ⟨fun c h => size_bounds (mem_range.1 h), fun c h => (shape (mem_range.1 h)).2.1, fun A hN => (sum_congr rfl fun c h => ?_).trans
    (sum_images (A := A) mix (fun c h => ?_) fun B hB e => sum_normal hB (e ▸ hN))⟩ <;> replace h := mem_range.1 h
  --> A : Finset Site;  hN : #A < lyN;  c : ℕ;  h : c < sAll
  --> ⊢ (∑ σ ∈ range 8, ∑ᶠ (o : Site), if image (fun v => turn σ (shapes.site c v) + o) (range (shapes.size c)) = A then shapes.wt c else 0) = ∑ σ, ∑ᶠ (o : Site), if image (fun x => (T σ) x + o) (image (pt (item c 1) (item c 2)) (range (item c 0))) = A then item c 3 else 0
  · obtain ⟨τ, u, e⟩ := (shape h).2.2
    --> τ : Fin 8;  u : Site
    --> e : image (pt (item c 1) (item c 2)) (range (item c 0)) = image (fun x => (T τ) x + u) (image (shapes.site c) (range (sSize c)))
    rw [sum_range, ← ((by decide +kernel : ∀ τ, (comp · τ).Bijective) τ).sum_comp, e]
    --> ⊢ (∑ i, ∑ᶠ (o : Site), if image (fun v => turn (↑(comp i τ)) (shapes.site c v) + o) (range (shapes.size c)) = A then shapes.wt c else 0) = ∑ σ, ∑ᶠ (o : Site), if image (fun x => (T σ) x + o) (image (fun x => (T τ) x + u) (image (shapes.site c) (range (sSize c)))) = A then item c 3 else 0
    refine sum_congr rfl fun σ _ => (finsum_comp_equiv (.addLeft (T σ u))).symm.trans ?_
    --> σ : Fin 8;  x✝ : σ ∈ univ
    --> ⊢ (∑ᶠ (i : Site), if image (fun v => turn (↑(comp σ τ)) (shapes.site c v) + (Equiv.addLeft ((T σ) u)) i) (range (shapes.size c)) = A then shapes.wt c else 0) = …
    simp only [image_image, Function.comp_def, map_add, T_T, add_assoc, ← get_eq.2]; /-> ⊢ … = ∑ᶠ (o : Site), if image (fun x => (T (comp σ τ)) (shapes.site c x) + ((T σ) u + o)) (range (sSize c)) = A then sWt c else 0 -/ rfl
  --> A : Finset Site;  hN : #A < lyN;  c : ℕ;  h : c < sAll
  --> ⊢ Normal (image (pt (item c 1) (item c 2)) (range (item c 0)))
  obtain ⟨⟨s, h, -⟩, ⟨e, -⟩, -⟩ := item_inv h
  --> s : ℕ;  h : Inv (pt (item c 1) (item c 2)) (item c 0) s;  e : 0 < item c 0
  rw [← Nat.sub_add_cancel e] at h ⊢
  --> h : Inv (pt (item c 1) (item c 2)) (item c 0 - Nat.succ 0 + Nat.succ 0) s
  --> ⊢ Normal (image (pt (item c 1) (item c 2)) (range (item c 0 - Nat.succ 0 + Nat.succ 0)))
  exact h.normal

theorem sX_lt (h : c < sAll) : sX c < 32 ^ sSize c ∧ sY c < 32 ^ sSize c := (shape h).1

theorem bounds : sTabs ≤ sFree ∧ sFree ≤ sAll ∧ sAll ≤ 536870912 := ⟨List.Facts.out.2.1.1, free_le, List.Facts.out.2.1.2.1⟩

omit [List.Facts]

theorem capA_le (c : ℕ) : sCapA c ≤ 32 := by rw [sCapA]; /-> ⊢ (if c < sTabs then min (sInfo (sOwn c) 3) 32 else 0) ≤ 32 -/ split <;> omega

theorem cap_eq_zero (h : sTabs ≤ c) : sCapA c = 0 := if_neg h.not_gt

end

end Shape
end

section -- Mach.Word
/-! Words for legs, sites and weights. -/

namespace Mach

open Finset H Numerics Complex
open Ker (path)
open Shape (shapes)

set_option maxHeartbeats 200000

noncomputable section

variable {J K n u v c i k o q z S : ℕ} {p : ℕ → ℕ} {a b Z O : Site} {ps qs : List Site}

theorem mPow_eq (h : v ≤ 12) : mPow v = 32 ^ v := by interval_cases v <;> rfl

/-- Each site as often as its digit of `J` says. -/
def bag (J : ℕ) : List Site → List Site
  | [] => []
  | a :: l => .replicate (J % 32) a ++ bag (J / 32) l

theorem bag_subset : bag J ps ⊆ ps := by induction ps generalizing J <;> grind [bag]

theorem bag_map (f) : bag J (ps.map f) = (bag J ps).map f := by induction ps generalizing J <;> simp [bag, *]

theorem bag_append (h : J < 32 ^ qs.length) : bag (J + 32 ^ qs.length * K) (qs ++ ps) = bag J qs ++ bag K ps := by
  induction qs generalizing J with
  --> h : J < 32 ^ [].length  ⊢ bag (J + 32 ^ [].length * K) ([] ++ ps) = bag J [] ++ bag K ps
  | nil => simp_all [bag]
  --> a : Site;  l : List Site
  --> ih : ∀ {J : ℕ}, J < 32 ^ l.length → bag (J + 32 ^ l.length * K) (l ++ ps) = bag J l ++ bag K ps
  --> h : J < 32 ^ (a :: l).length
  --> ⊢ bag (J + 32 ^ (a :: l).length * K) (a :: l ++ ps) = bag J (a :: l) ++ bag K ps
  | cons a l ih => simp [bag, pow_succ', mul_assoc, Nat.add_mul_div_left, ih (J := J / 32) (by rw [List.length_cons] at h; /-> h : J < 32 ^ (l.length + 1)  ⊢ J / 32 < 32 ^ l.length -/ omega)]

theorem cat_lt (h : J < 32 ^ n) (k : K < 32 ^ v) : J + 32 ^ n * K < 32 ^ (n + v) := by grw [pow_add, ← Nat.add_one_le_of_lt k]; /-> ⊢ J + 32 ^ n * K < 32 ^ n * (K + 1) -/ linarith

def leg (i c J : ℕ) : ℕ → ℕ
  | 0 => 0
  | n + 1 => (if i < c + J % 32 then 0 else 1) + leg i (c + J % 32) (J / 32) n

theorem leg_eq : leg i c J n = if i < c then 0 else leg (i - c) 0 J n := by
  induction n generalizing i c J with
  --> ⊢ leg i c J 0 = if i < c then 0 else leg (i - c) 0 J 0
  | zero => simp [leg]
  --> ih : ∀ {J c i : ℕ}, leg i c J n = if i < c then 0 else leg (i - c) 0 J n
  --> ⊢ leg i c J (n + 1) = if i < c then 0 else leg (i - c) 0 J (n + 1)
  | succ n ih => rw [leg, leg, ih, @ih _ (0 + _), zero_add, Nat.sub_sub]; /-> ⊢ ((if i < c + J % 32 then 0 else 1) + if i < c + J % 32 then 0 else leg (i - (c + J % 32)) 0 (J / 32) n) = if i < c then 0 else (if i - c < J % 32 then 0 else 1) + if i - c < J % 32 then 0 else leg (i - (c + J % 32)) 0 (J / 32) n -/ grind

theorem mPick_eq : mPick J i = leg i 0 J 11 := by
  iterate 6 rw [leg]
  rw [leg_eq, mPick, show mLater = fun J i => leg i 0 J 5 by ext; /-> ⊢ mLater x✝¹ x✝ = leg x✝ 0 x✝¹ 5 -/ simp [mLater, leg, Nat.div_div_eq_div_mul, add_assoc]]
  simp only [Nat.div_div_eq_div_mul, Nat.reduceMul, Nat.div_one, zero_add]
  split; /-> h✝ : i < J % 32 + J / 32 % 32 + J / 1024 % 32 + J / 32768 % 32 + J / 1048576 % 32 + J / 33554432 % 32  ⊢ (long) -/ · simp only [add_zero, add_assoc]
  --> h✝ : ¬i < J % 32 + J / 32 % 32 + J / 1024 % 32 + J / 32768 % 32 + J / 1048576 % 32 + J / 33554432 % 32
  --> ⊢ (long)
  simp (disch := omega) only [if_neg, ← add_assoc]

theorem mPick_spec (hn : ps.length ≤ 12) (h : (bag J ps)[i]? = some a) :
    ps[mPick J i]? = some a ∧ bag J ps = a ::ₘ bag (J - mPow (mPick J i)) ps := by
  suffices ps[mPick J i]? = some a ∧ 32 ^ mPick J i ≤ J ∧ bag J ps = a ::ₘ bag (J - 32 ^ mPick J i) ps by
    --> this : ps[mPick J i]? = some a ∧ 32 ^ mPick J i ≤ J ∧ ↑(bag J ps) = a ::ₘ ↑(bag (J - 32 ^ mPick J i) ps)
    rw [mPow_eq ((List.getElem?_eq_some_iff.1 this.1).1.le.trans hn)]; /-> ⊢ ps[mPick J i]? = some a ∧ ↑(bag J ps) = a ::ₘ ↑(bag (J - 32 ^ mPick J i) ps) -/ exact this.imp_right And.right
  rw [mPick_eq]; change _ ≤ 11 + 1 at hn
  --> hn : ps.length ≤ 11 + 1
  --> ⊢ ps[leg i 0 J 11]? = some a ∧ 32 ^ leg i 0 J 11 ≤ J ∧ ↑(bag J ps) = a ::ₘ ↑(bag (J - 32 ^ leg i 0 J 11) ps)
  generalize 11 = n at *
  --> n : ℕ;  hn : ps.length ≤ n + 1
  --> ⊢ ps[leg i 0 J n]? = some a ∧ 32 ^ leg i 0 J n ≤ J ∧ ↑(bag J ps) = a ::ₘ ↑(bag (J - 32 ^ leg i 0 J n) ps)
  induction ps generalizing n J i with
  --> h : (bag J [])[i]? = some a;  hn : [].length ≤ n + 1
  --> ⊢ [][leg i 0 J n]? = some a ∧ 32 ^ leg i 0 J n ≤ J ∧ ↑(bag J []) = a ::ₘ ↑(bag (J - 32 ^ leg i 0 J n) [])
  | nil => simp [bag] at h
  | cons b l ih =>
    --> b : Site;  l : List Site
    --> ih : ∀ {J i : ℕ}, (bag J l)[i]? = some a → ∀ (n : ℕ), l.length ≤ n + 1 → l[leg i 0 J n]? = some a ∧ 32 ^ leg i 0 J n ≤ J ∧ ↑(bag J l) = a ::ₘ ↑(bag (J - 32 ^ leg i 0 J n) l)
    --> h : (bag J (b :: l))[i]? = some a;  hn : (b :: l).length ≤ n + 1
    --> ⊢ (b :: l)[leg i 0 J n]? = some a ∧ 32 ^ leg i 0 J n ≤ J ∧ ↑(bag J (b :: l)) = a ::ₘ ↑(bag (J - 32 ^ leg i 0 J n) (b :: l))
    rw [bag, List.getElem?_append, List.length_replicate] at h
    --> h : (if i < J % 32 then (List.replicate (J % 32) b)[i]? else (bag (J / 32) l)[i - J % 32]?) = some a
    split at h <;> rename_i k
    --> k : i < J % 32;  h : (List.replicate (J % 32) b)[i]? = some a
    · rw [show leg i 0 J n = 0 by cases n; rfl; rw [leg, leg_eq]; /-> hn : (b :: l).length ≤ n✝ + 1 + 1  ⊢ ((if i < 0 + J % 32 then 0 else 1) + if i < 0 + J % 32 then 0 else leg (i - (0 + J % 32)) 0 (J / 32) n✝) = 0 -/ simp [k]]
      --> ⊢ (b :: l)[0]? = some a ∧ 32 ^ 0 ≤ J ∧ ↑(bag J (b :: l)) = a ::ₘ ↑(bag (J - 32 ^ 0) (b :: l))
      obtain rfl : b = a := by simpa [k] using h
      --> ⊢ (b :: l)[0]? = some b ∧ 32 ^ 0 ≤ J ∧ ↑(bag J (b :: l)) = b ::ₘ ↑(bag (J - 32 ^ 0) (b :: l))
      simp [bag, List.replicate_succ, show 1 ≤ J ∧ J % 32 = (J - 1) % 32 + 1 ∧ (J - 1) / 32 = J / 32 by omega]
    --> k : ¬i < J % 32;  h : (bag (J / 32) l)[i - J % 32]? = some a
    obtain _ | n := n
    --> hn : (b :: l).length ≤ 0 + 1
    --> ⊢ (b :: l)[leg i 0 J 0]? = some a ∧ 32 ^ leg i 0 J 0 ≤ J ∧ ↑(bag J (b :: l)) = a ::ₘ ↑(bag (J - 32 ^ leg i 0 J 0) (b :: l))
    · simp_all [bag]
    --> hn : (b :: l).length ≤ n + 1 + 1
    --> ⊢ (b :: l)[leg i 0 J (n + 1)]? = some a ∧ 32 ^ leg i 0 J (n + 1) ≤ J ∧ ↑(bag J (b :: l)) = a ::ₘ ↑(bag (J - 32 ^ leg i 0 J (n + 1)) (b :: l))
    obtain ⟨h1, h2, h3⟩ := ih h n (by simpa using hn)
    --> h1 : l[leg (i - J % 32) 0 (J / 32) n]? = some a;  h2 : 32 ^ leg (i - J % 32) 0 (J / 32) n ≤ J / 32
    --> h3 : ↑(bag (J / 32) l) = a ::ₘ ↑(bag (J / 32 - 32 ^ leg (i - J % 32) 0 (J / 32) n) l)
    rw [leg, leg_eq, zero_add, if_neg k, if_neg k, add_comm, pow_succ']
    --> ⊢ (b :: l)[leg (i - J % 32) 0 (J / 32) n + 1]? = some a ∧ 32 * 32 ^ leg (i - J % 32) 0 (J / 32) n ≤ J ∧ ↑(bag J (b :: l)) = a ::ₘ ↑(bag (J - 32 * 32 ^ leg (i - J % 32) 0 (J / 32) n) (b :: l))
    have := (Nat.mul_le_mul_left 32 h2).trans (J.mul_div_le _)
    --> this : 32 * 32 ^ leg (i - J % 32) 0 (J / 32) n ≤ J
    simp only [bag, ← Multiset.coe_add, h3, Nat.sub_mul_mod this, Nat.sub_mul_div]
    --> ⊢ … ∧ … ∧ ↑(List.replicate (J % 32) b) + a ::ₘ ↑(bag (J / 32 - 32 ^ leg (i - J % 32) 0 (J / 32) n) l) = a ::ₘ (↑(List.replicate (J % 32) b) + ↑(bag (J / 32 - 32 ^ leg (i - J % 32) 0 (J / 32) n) l))
    exact ⟨h1, this, Multiset.add_cons ..⟩

theorem sum_elim {α M : Type} [AddCommMonoid M] {l : List α} (h : l.length ≤ n) (f : α → M) :
    (l.map f).sum = ∑ i ∈ range n, l[i]?.elim 0 f := by
  induction l generalizing n with
  --> h : [].length ≤ n  ⊢ (List.map f []).sum = ∑ i ∈ range n, [][i]?.elim 0 f
  | nil => simp
  --> a : α;  ih : ∀ {n : ℕ}, l.length ≤ n → (List.map f l).sum = ∑ i ∈ range n, l[i]?.elim 0 f
  --> h : (a :: l).length ≤ n  ⊢ (List.map f (a :: l)).sum = ∑ i ∈ range n, (a :: l)[i]?.elim 0 f
  | cons a l ih => cases n; cases h; /-> h : (a :: l).length ≤ n✝ + 1  ⊢ (List.map f (a :: l)).sum = ∑ i ∈ range (n✝ + 1), (a :: l)[i]?.elim 0 f -/ simp [sum_range_succ', ih (Nat.le_of_succ_le_succ h), add_comm]

def enc (a : Site) : ℤ := a.1 + 2 ^ 24 + 2 ^ 32 * (a.2 + 2 ^ 24)

def Box (r : ℤ) (a : Site) : Prop := -r ≤ a.1 ∧ a.1 ≤ r ∧ -r ≤ a.2 ∧ a.2 ≤ r

def At (r : ℤ) (z : ℕ) (a : Site) : Prop := Box r a ∧ z = enc a

theorem mAdd_def : mAdd = fun p q => p + q - 72057594054705152 := rfl

/-- `omega` on coordinates, from the given facts only. -/
scoped macro "coords" h:term,* : tactic => do
  `(tactic| (have h := $(← h.getElems.foldrM (fun a b => `(And.intro $a $b)) (← `(trivial))); clear * - h; revert h; simp only [At, Box, enc,
    mAdd_def, Prod.fst_add, Prod.snd_add, Prod.fst_sub, Prod.snd_sub, Prod.ext_iff, mem_king, Ker.dec, Ker.rad, par, and_true]; omega))

theorem At.halves (h : At (2 ^ 24) z a) : (z % 4294967296 : ℕ) = a.1 + 2 ^ 24 ∧ (z / 4294967296 : ℕ) = a.2 + 2 ^ 24 := by coords h

theorem At.line (h : At (2 ^ 24) z a) : mLine z = 4 * path.ell a + path.ph a := by
  simp only [mLine, mNear, Ker.kLine_eq]
  split <;> rename_i k <;> rw [show Ker.dec _ _ = a by coords h, k]

theorem At.king (h : At (2 ^ 24) z Z) (k : At (2 ^ 24) o a) : mKing z o = if Z - a ∈ king then 1 else 0 := by
  unfold mKing
  --> ⊢ (have z := z % 4611686018427387904 + 9223372041149743105 - o % 4611686018427387904; if max (z % 4294967296) (z / 4294967296 % 2147483648) < 3 then 1 else 0) = if Z - a ∈ H.king then 1 else 0
  rw [z.mod_eq_of_lt (by coords h), o.mod_eq_of_lt (by coords k)]
  --> ⊢ (have z := z + 9223372041149743105 - o; …) = if Z - a ∈ H.king then 1 else 0
  extract_lets x
  --> x : ℕ
  --> ⊢ (if max (x % 4294967296) (x / 4294967296 % 2147483648) < 3 then 1 else 0) = if Z - a ∈ H.king then 1 else 0
  have : (x % 4294967296 : ℕ) + 2 ^ 32 * (x / 4294967296 : ℕ) = (z + 9223372041149743105 - o : ℕ) := x.mod_add_div _
  have e := x.mod_lt (y := 4294967296) (by simp)
  --> e : x % 4294967296 < 4294967296
  generalize x % 4294967296 = u, x / 4294967296 = v at *
  --> u v : ℕ;  this : u + 2 ^ 32 * v = z + 9223372041149743105 - o;  e : u < 4294967296
  --> ⊢ (if max u (v % 2147483648) < 3 then 1 else 0) = if Z - a ∈ H.king then 1 else 0
  have b : Box (2 ^ 25) (Z - a) ∧ u + 2 ^ 32 * v = (Z - a).1 + 1 + 2 ^ 32 * ((Z - a).2 + 1 + 2 ^ 31) := by coords h, k, this
  generalize Z - a = D at *
  --> D : Site;  b : Box (2 ^ 25) D ∧ ↑u + 2 ^ 32 * ↑v = D.1 + 1 + 2 ^ 32 * (D.2 + 1 + 2 ^ 31)
  --> ⊢ (if max u (v % 2147483648) < 3 then 1 else 0) = if D ∈ H.king then 1 else 0
  have : u = D.1 + 1 ∧ v = D.2 + 1 + 2 ^ 31 ∨ D.1 < -1 ∧ 3 ≤ u := by coords b, e
  exact if_congr (by coords b.1, this) rfl rfl

def Holds (p : ℕ → ℕ) (ps : List Site) : Prop := ∀ v a, ps[v]? = some a → At (2 ^ 24) (p v) a

theorem Holds.congr {p'} (h : Holds p ps) (e : ∀ v < ps.length, p' v = p v) : Holds p' ps :=
  fun v a k => e v (List.getElem?_eq_some_iff.1 k).1 ▸ h v a k

theorem holds_append : Holds p (qs ++ ps) ↔ Holds p qs ∧ Holds (fun v => p (qs.length + v)) ps := by
  refine ⟨fun h => ⟨fun v a k => h v a (by grind), fun v a k => h _ a (by grind)⟩, fun h v a k => ?_⟩
  --> h : Holds p qs ∧ Holds (fun v => p (qs.length + v)) ps;  v : ℕ;  a : Site
  --> k : (qs ++ ps)[v]? = some a  ⊢ At (2 ^ 24) (p v) a
  rw [List.getElem?_append] at k; split at k
  --> h✝ : v < qs.length;  k : qs[v]? = some a
  exacts [h.1 v a k, Nat.add_sub_cancel' (not_lt.1 ‹_›) ▸ h.2 _ a k]

theorem Holds.append {w} (h : Holds w qs) (k : Holds p ps) (e : qs.length = n) : Holds (fun v => if v < n then w v else p (v - n)) (qs ++ ps) :=
  holds_append.2 ⟨h.congr (by simp +contextual [e]), k.congr (by simp [e])⟩

/-- `o` is a translation `O` that keeps `qs` in range. -/
def Moves (o : ℕ) (O : Site) (qs : List Site) : Prop := At (2 ^ 24) o O ∧ ∀ b ∈ qs, Box (2 ^ 24) (b + O)

theorem Holds.move (h : Holds p qs) (k : Moves o O qs) : Holds (fun v => mAdd (p v) o) (qs.map (· + O)) := fun v a e => by
  --> ⊢ At (2 ^ 24) ((fun v => mAdd (p v) o) v) a
  rw [List.getElem?_map, Option.map_eq_some_iff] at e
  --> e : ∃ a_1, qs[v]? = some a_1 ∧ a_1 + O = a
  obtain ⟨b, e, rfl⟩ := e
  --> b : Site;  e : qs[v]? = some b  ⊢ At (2 ^ 24) ((fun v => mAdd (p v) o) v) (b + O)
  coords k.1.2, (h v b e).2, k.2 b (List.mem_of_getElem? e)

theorem Holds.sum (h : Holds p ps) {f : ℕ → ℕ} {g} (e : ∀ z a, At (2 ^ 24) z a → f z = g a) :
    ∑ v ∈ range ps.length, f (p v) = (ps.map g).sum := by
  rw [sum_range, ← Fin.sum_univ_fun_getElem]; /-> ⊢ ∑ i, f (p ↑i) = ∑ i, g ps[↑i] -/ exact sum_congr rfl fun v _ => e _ _ (h _ _ (by simp))

def halo (ps : List Site) (Z : Site) : ℕ := (ps.map fun a => if Z - a ∈ king then 1 else 0).sum

def Counts (T : ℕ → ℕ) (ps : List Site) : Prop := ∀ z Z, At (2 ^ 24) z Z → T z = halo ps Z

theorem Holds.counts (h : Holds p ps) : Counts (fun z => ∑ v ∈ range ps.length, mKing z (p v)) ps := fun _ _ k => h.sum fun _ _ => k.king

/-- `f (a 0) .. (a (n - 1))`. -/
scoped macro "args% " n:num f:term:max a:term:max : term => n.getNat.foldM (fun i _ g => `($g ($a $(Lean.quote i)))) f

def upto (n : ℕ) (f : ℕ → ℕ) (i : ℕ) : ℕ → ℕ
  | 0 => if n = i then 0 else f i
  | k + 1 => if n = i then 0 else f i + upto n f (i + 1) k

theorem upto_eq (f) (h : i ≤ n ∧ n ≤ i + k + 1) : upto n f i k = ∑ v ∈ Ico i n, f v := by
  induction k generalizing i with rw [upto] <;> split <;> try simp only [‹n = i›, Ico_self, sum_empty]
  --> h : i ≤ n ∧ n ≤ i + 0 + 1;  h✝ : ¬n = i  ⊢ f i = ∑ v ∈ Ico i n, f v
  | zero => simp [show n = i + 1 by omega]
  --> ih : ∀ {i : ℕ}, i ≤ n ∧ n ≤ i + k + 1 → upto n f i k = ∑ v ∈ Ico i n, f v
  --> h : i ≤ n ∧ n ≤ i + (k + 1) + 1;  h✝ : ¬n = i  ⊢ f i + upto n f (i + 1) k = ∑ v ∈ Ico i n, f v
  | succ k ih => rw [ih (by omega), sum_eq_sum_Ico_succ_bot (a := i) (by omega)]

theorem mTouch_eq (h : n + k ≤ 12) : args% 12 (mTouch z (n + k) n) p = ∑ v ∈ range k, mKing z (p (n + v)) := by
  refine (upto_eq (i := 0) (k := 11) (n := n + k) (fun v => if v < n then 0 else mKing z (p v)) (by omega)).trans ?_
  --> ⊢ (∑ v ∈ Ico 0 (n + k), if v < n then 0 else mKing z (p v)) = ∑ v ∈ range k, mKing z (p (n + v))
  rw [← range_eq_Ico, sum_range_add]; /-> ⊢ ((∑ x ∈ range n, if x < n then 0 else mKing z (p x)) + ∑ x ∈ range k, if n + x < n then 0 else mKing z (p (n + x))) = ∑ v ∈ range k, mKing z (p (n + v)) -/ simp +contextual

theorem mOverlap_eq (h : n ≤ 6) : args% 12 (mOverlap o k n) p = ∑ v ∈ range n, args% 12 (mTouch (mAdd (p v) o) k n) p := by
  rw [range_eq_Ico, ← upto_eq (k := 5) _ (by omega)]; /-> ⊢ … = upto n (fun v => …) 0 5 -/ rfl

def spots (c σ : ℕ) : List Site := (List.range (sSize c)).map fun v => turn σ (shapes.site c v)

@[simp] theorem length_spots : (spots c i).length = sSize c := by simp [spots]

def wt (S : ℕ) : ℂ := I ^ S * pw (S / 4 : ℕ)

theorem wt_add : wt (4 * n + S) = pw n * wt S := by simp [wt, Nat.mul_add_div, pw_add, pow_add, pow_mul, mul_left_comm]

theorem wt_mul : wt (mMul S K n) = wt S * (I ^ K * pw n) := by
  rw [mMul, wt_add]; simp [wt, ← I_pow_eq_pow_mod, pw_add]; /-> ⊢ ↑(pw ↑(S / 4)) * ↑(pw ↑n) * I ^ (S + K) = I ^ S * ↑(pw ↑(S / 4)) * (I ^ K * ↑(pw ↑n)) -/ ring

variable [F : Bits.Facts]

theorem at_site (hv : v < 12) : At 32 (mSite q v) (turn (q % 8) (shapes.site (q / 8) v)) := by
  have : mSite q v = mSpot q v := ite_eq_right_iff.2 fun h => by
    --> h : q < mSmall  ⊢ mSites (12 * (q % 4294967296) + v) = mSpot q v
    rw [q.mod_eq_of_lt (by rw [mSmall] at h; omega), mSites]; /-> ⊢ mSpot ((12 * q + v) / 12) ((12 * q + v) % 12) = mSpot q v -/ exact congrArg₂ _ (by omega) (by omega)
  simp only [this, mSpot, Shape.shapes_site]
  --> ⊢ At 32 (sTurn (q % 8) (sDig (sX (q / 8)) v + 512) (sDig (sY (q / 8)) v + 512) + 4294967296 * sTurn (q % 8 + 6) (sDig (sX (q / 8)) v + 512) (sDig (sY (q / 8)) v + 512) + 72055395031449088) (turn (q % 8) (↑(sDig (sX (q / 8)) v), ↑(sDig (sY (q / 8)) v)))
  have h := And.intro (Shape.sDig_lt (sX (q / 8)) v) (Shape.sDig_lt (sY (q / 8)) v)
  --> h : sDig (sX (q / 8)) v < 32 ∧ sDig (sY (q / 8)) v < 32
  generalize sDig (sX _) v = x, sDig (sY _) v = y at *
  --> x y : ℕ;  h : x < 32 ∧ y < 32
  --> ⊢ At 32 (sTurn (q % 8) (x + 512) (y + 512) + 4294967296 * sTurn (q % 8 + 6) (x + 512) (y + 512) + 72055395031449088) (turn (q % 8) (↑x, ↑y))
  have e := Shape.sTurn_eq (X := x + 512) (Y := y + 512) ⟨q % 8, by omega⟩ (by omega)
  --> e : (Shape.T ⟨q % 8, ⋯⟩) (↑(x + 512) - 512, ↑(y + 512) - 512) = (↑(sTurn (↑⟨q % 8, ⋯⟩) (x + 512) (y + 512)) - 512, ↑(sTurn (↑⟨q % 8, ⋯⟩ + 6) (x + 512) (y + 512)) - 512)
  simp only [Nat.cast_add, Nat.cast_ofNat, add_sub_cancel_right, Shape.T, AddMonoidHom.coe_of_map_sub] at e
  --> e : turn (q % 8) (↑x, ↑y) = (↑(sTurn (q % 8) (x + 512) (y + 512)) - 512, ↑(sTurn (q % 8 + 6) (x + 512) (y + 512)) - 512)
  coords e, (Ker.rad_turn (q % 8) (x, y)).1.trans_le (show _ ≤ 32 by coords h)

theorem holds_site (h : sSize (q / 8) ≤ 12) : Holds (mSite q) (spots (q / 8) (q % 8)) := fun v a e => by
  --> ⊢ At (2 ^ 24) (mSite q v) a
  obtain ⟨k, rfl⟩ := List.getElem?_eq_some_iff.1 e
  --> k : v < (spots (q / 8) (q % 8)).length
  --> e : (spots (q / 8) (q % 8))[v]? = some (spots (q / 8) (q % 8))[v]
  --> ⊢ At (2 ^ 24) (mSite q v) (spots (q / 8) (q % 8))[v]
  simp only [spots, List.getElem_map, List.getElem_range]
  --> ⊢ At (2 ^ 24) (mSite q v) (turn (q % 8) (shapes.site (q / 8) v))
  coords at_site (q := q) (k.trans_le (by simpa))

theorem counts_halo (h : sSize (q / 8) ≤ 12) : Counts (mHalo q (mSite q 0)) (spots (q / 8) (q % 8)) := fun z Z hz => by
  --> ⊢ mHalo q (mSite q 0) z = halo (spots (q / 8) (q % 8)) Z
  have C : Counts (mCount q) (spots (q / 8) (q % 8)) := by have := (holds_site h).counts; /-> this : Counts (fun z => ∑ v ∈ range (spots (q / 8) (q % 8)).length, mKing z (mSite q v)) (spots (q / 8) (q % 8)) -/ rwa [length_spots] at this
  rw [mHalo]; split; swap; /-> h✝ : ¬q < mSmall  ⊢ mCount q z = halo (spots (q / 8) (q % 8)) Z -/ exact C z Z hz
  --> h✝ : q < mSmall
  --> ⊢ mDot q (min (z % 4294967296 - (mSite q 0 % 4294967296 - 8)) 16) (min (z / 4294967296 - (mSite q 0 / 4294967296 - 8)) 16) = halo (spots (q / 8) (q % 8)) Z
  have G x y (k : x < 17 ∧ y < 17) : mGood q x y = 1 := by convert F.out.1 (17 * (17 * q + x) + y) (by omega) <;> omega
  replace G x y k := (Ne.ite_eq_left_iff one_ne_zero).1 (G x y k)
  have h0 := at_site (q := q) (v := 0) (by simp)
  --> h0 : At 32 (mSite q 0) (turn (q % 8) (shapes.site (q / 8) 0))
  generalize turn _ _ = a at h0
  --> a : Site;  h0 : At 32 (mSite q 0) a
  generalize hx : min (z % _ - _) 16 = x, hy : min (z / _ - _) 16 = y
  --> x y : ℕ;  hx : min (z % 4294967296 - (mSite q 0 % 4294967296 - 8)) 16 = x
  --> hy : min (z / 4294967296 - (mSite q 0 / 4294967296 - 8)) 16 = y
  --> ⊢ mDot q x y = halo (spots (q / 8) (q % 8)) Z
  have k : x < 17 ∧ y < 17 := by simp [← hx, ← hy]
  have h1 := And.intro hz.halves (At.halves (z := mSite q 0) (a := a) (by coords h0))
  --> h1 : (↑(z % 4294967296) = Z.1 + 2 ^ 24 ∧ ↑(z / 4294967296) = Z.2 + 2 ^ 24) ∧ ↑(mSite q 0 % 4294967296) = a.1 + 2 ^ 24 ∧ ↑(mSite q 0 / 4294967296) = a.2 + 2 ^ 24
  rw [(G x y k).1, C _ (a + (x - (8 : ℤ), y - (8 : ℤ))) (by
    --> ⊢ At (2 ^ 24) (mCell q x y) (a + (↑x - 8, ↑y - 8))
    rw [show mCell = fun q x y => mSite q 0 + x + 4294967296 * y - 34359738376 from rfl]; /-> ⊢ At (2 ^ 24) ((fun q x y => mSite q 0 + x + 4294967296 * y - 34359738376) q x y) (a + (↑x - 8, ↑y - 8)) -/ coords h0, k)]
  --> ⊢ halo (spots (q / 8) (q % 8)) (a + (↑x - 8, ↑y - 8)) = halo (spots (q / 8) (q % 8)) Z
  refine congrArg List.sum (List.map_congr_left (List.forall_mem_map.2 fun v hv => if_congr ?_ rfl rfl))
  --> v : ℕ;  hv : v ∈ List.range (sSize (q / 8))
  --> ⊢ a + (↑x - 8, ↑y - 8) - turn (q % 8) (shapes.site (q / 8) v) ∈ king ↔ Z - turn (q % 8) (shapes.site (q / 8) v) ∈ king
  rw [List.mem_range] at hv
  --> hv : v < sSize (q / 8)
  have h2 := at_site (q := q) (hv.trans_le h)
  --> h2 : At 32 (mSite q v) (turn (q % 8) (shapes.site (q / 8) v))
  have h3 := (G v 0 (by omega)).2
  --> h3 : 0 < min ((mAt q (if v < sSize (q / 8) then v else 0) + 30064771079 - mAt q 0) % 4294967296) ((mAt q (if v < sSize (q / 8) then v else 0) + 30064771079 - mAt q 0) / 4294967296) ∧ max ((mAt q (if v < sSize (q / 8) then v else 0) + 30064771079 - mAt q 0) % 4294967296) ((mAt q (if v < sSize (q / 8) then v else 0) + 30064771079 - mAt q 0) / 4294967296) < 14
  generalize turn _ _ = b at *
  --> b : Site;  h2 : At 32 (mSite q v) b  ⊢ a + (↑x - 8, ↑y - 8) - b ∈ king ↔ Z - b ∈ king
  rw [if_pos hv, mAt, mAt] at h3
  --> h3 : 0 < min ((mSite q v + 30064771079 - mSite q 0) % 4294967296) ((mSite q v + 30064771079 - mSite q 0) / 4294967296) ∧ max ((mSite q v + 30064771079 - mSite q 0) % 4294967296) ((mSite q v + 30064771079 - mSite q 0) / 4294967296) < 14
  have : Box 6 (b - a) := by coords h0, h2, h3
  generalize z % _ = z1, z / _ = z2, mSite q 0 % _ = a1, mSite q 0 / _ = a2 at h1 hx hy
  --> z1 z2 a1 a2 : ℕ
  --> h1 : (↑z1 = Z.1 + 2 ^ 24 ∧ ↑z2 = Z.2 + 2 ^ 24) ∧ ↑a1 = a.1 + 2 ^ 24 ∧ ↑a2 = a.2 + 2 ^ 24
  --> hx : min (z1 - (a1 - 8)) 16 = x;  hy : min (z2 - (a2 - 8)) 16 = y
  have key {z a x : ℕ} {Z A B : ℤ} (h : min (z - (a - 8)) 16 = x) (_ : z = Z + 2 ^ 24) (_ : a = A + 2 ^ 24) (_ : -32 ≤ A) (_ : -6 ≤ B - A)
    (_ : B - A ≤ 6) : (-1 ≤ A + (x - 8) - B ↔ -1 ≤ Z - B) ∧ (A + (x - 8) - B ≤ 1 ↔ Z - B ≤ 1) := by clear hx hy h3; omega
  have k1 := key hx h1.1.1 h1.2.1 h0.1.1 this.1 this.2.1
  --> k1 : (-1 ≤ a.1 + (↑x - 8) - b.1 ↔ -1 ≤ Z.1 - b.1) ∧ (a.1 + (↑x - 8) - b.1 ≤ 1 ↔ Z.1 - b.1 ≤ 1)
  have k2 := key hy h1.1.2 h1.2.2 h0.1.2.2.1 this.2.2.1 this.2.2.2
  --> k2 : (-1 ≤ a.2 + (↑y - 8) - b.2 ↔ -1 ≤ Z.2 - b.2) ∧ (a.2 + (↑y - 8) - b.2 ≤ 1 ↔ Z.2 - b.2 ≤ 1)
  rw [mem_king, mem_king]; /-> ⊢ (-1 ≤ (a + (↑x - 8, ↑y - 8) - b).1 ∧ -1 ≤ (a + (↑x - 8, ↑y - 8) - b).2) ∧ (a + (↑x - 8, ↑y - 8) - b).1 ≤ 1 ∧ (a + (↑x - 8, ↑y - 8) - b).2 ≤ 1 ↔ (-1 ≤ (Z - b).1 ∧ -1 ≤ (Z - b).2) ∧ (Z - b).1 ≤ 1 ∧ (Z - b).2 ≤ 1 -/ exact (k1.1.and k2.1).and (k1.2.and k2.2)

end

end Mach
end

section -- Mach.Rules
/-! The judgement for the machine. A choice uses the last digit of the seed, and leaves the rest. -/

namespace Mach

open Finset H Numerics Prob Chance Complex

set_option maxHeartbeats 200000

noncomputable section

variable {α : Type} {Q : Post α} {f t t' T n k e e' N M : ℕ}

/-- A result for each value of a uniform number below `n`. -/
def each (Q : Post α) (n : ℕ) : Post (Fin n → α) := ⟨fun a => ∀ y, Q.ok (a y), fun a => (∑ y, Q.val (a y)) / n⟩

theorem uses_pi {f : Draw → Fin n → α} (h : ∀ y, Uses t T (f · y)) : Uses t T f := by
  induction n with
  --> f : Draw → Fin 0 → α;  h : ∀ (y : Fin 0), Uses t T fun x => f x y
  | zero => convert Uses.const ![]
  --> ih : ∀ {f : Draw → Fin n → α}, (∀ (y : Fin n), Uses t T fun x => f x y) → Uses t T f
  --> f : Draw → Fin (n + 1) → α;  h : ∀ (y : Fin (n + 1)), Uses t T fun x => f x y
  | succ n ih => simpa using (h 0).bind (fun a d => (Fin.cons a (Fin.tail (f d)) : _ → α)) fun _ => (ih fun y => h y.succ).map _

theorem est_each {σ : Type} {S : Finset σ} {V ε : ℝ} {f : σ → ℕ → Draw → α} (hn : 0 < n := by pos_tac) :
    Est (each Q n) S t T (fun x d y => f x y d) V ε ↔ Est Q (S ×ˢ range n) t T (fun x => f x.1 x.2) V ε := by
  have u : (∀ x ∈ S, Uses t T (fun d (y : Fin n) => f x y d) ∧ ∀ d (y : Fin n), Q.ok (f x y d)) ↔
      ∀ x ∈ S ×ˢ range n, Uses t T (f x.1 x.2) ∧ ∀ d, Q.ok (f x.1 x.2 d) := by
    simp only [mem_product, mem_range, Prod.forall]
    --> ⊢ … ↔ ∀ (a : σ) (b : ℕ), a ∈ S ∧ b < n → Uses t T (f a b) ∧ ∀ (d : Draw), Q.ok (f a b d)
    exact ⟨fun h x y k => (h x k.1).imp (·.map (· ⟨y, k.2⟩)) (· · ⟨y, k.2⟩),
      fun h x k => ⟨uses_pi fun y => (h x y ⟨k, y.2⟩).1, fun d y => (h x y ⟨k, y.2⟩).2 d⟩⟩
  have e (h : ∀ x ∈ S, Uses t T fun d (y : Fin n) => f x y d) : #S * (V - ε) ≤ ∑ x ∈ S, ∫ d, (∑ y : Fin n, Q.val (f x y d)) / n ∂law ↔
      #(S ×ˢ range n) * (V - ε) ≤ ∑ x ∈ S ×ˢ range n, ∫ d, Q.val (f x.1 x.2 d) ∂law := by
    simp only [MeasureTheory.integral_div, ← sum_div, sum_product, sum_range, card_product, card_range]
    --> ⊢ ↑(#S) * (V - ε) ≤ (∑ i ∈ S, ∫ (a : Draw), ∑ y, Q.val (f i (↑y) a) ∂law) / ↑n ↔ ↑(#S * n) * (V - ε) ≤ ∑ x ∈ S, ∑ i, ∫ (d : Draw), Q.val (f x (↑i) d) ∂law
    rw [le_div_iff₀ (by simpa), mul_right_comm, Nat.cast_mul, sum_congr rfl fun x hx =>
      MeasureTheory.integral_finsetSum _ fun y _ => ((h x hx).map fun a => Q.val (a y)).integrable]
  exact ⟨fun ⟨⟨a, b⟩, c⟩ => ⟨⟨u.1 a, (e fun x h => (a x h).1).1 b⟩, c⟩, fun ⟨⟨a, b⟩, c⟩ => ⟨⟨u.2 a, (e fun x h => (u.2 a x h).1).2 b⟩, c⟩⟩

def avg (n : ℕ) (v : ℕ → ℂ) : ℂ := (n : ℂ)⁻¹ * ∑ i ∈ range n, v i

theorem avg_le {v} (h : ∀ i < n, ‖v i‖ ≤ 1) : ‖avg n v‖ ≤ 1 := by
  grw [avg, norm_mul, norm_sum_le_of_le _ fun i k => h i (mem_range.1 k)]; /-> ⊢ ‖(↑n)⁻¹‖ * ∑ b ∈ range n, 1 ≤ 1 -/ simp [inv_mul_le_one]

/-- A rejection returns the allowance for errors of `f` more steps. -/
def out (f : ℕ) : ℕ := 64 * f + 1099511627776

structure Gets (f T N t e : ℕ) (F : ℕ → Draw → ℕ) (z V : ℂ) : Prop where
  est : Est pay (range N) t T F (z * V).re ((1024 * f + e) / 2 ^ 44)

namespace Gets

variable {g G : ℕ → Draw → ℕ} {F : ℕ → ℕ → Draw → ℕ} {z z' V V' : ℂ} {v : ℕ → ℂ}

theorem out (h : V = 0) (k : ∀ x d, g x d = out f) : Gets f T N t e g z V := by
  refine ⟨.congr (.ret (by simp [h]) ?_) fun x _ => k x⟩
  --> ⊢ ↑(Mach.out f) ≤ 2 ^ 40 * (1 - (z * V).re + (1024 * ↑f + ↑e) / 2 ^ 44)
  rw [h, mul_zero, zero_re, Mach.out]; push_cast; /-> ⊢ 64 * ↑f + 1099511627776 ≤ 2 ^ 40 * (1 - 0 + (1024 * ↑f + ↑e) / 2 ^ 44) -/ linarith [e.cast_nonneg (α := ℝ)]

theorem giveUp (h : ‖V‖ ≤ 1) : Gets f T N t e (fun _ _ => 0) (wt n) V :=
  ⟨.giveUp (by grw [abs_re_le_norm, norm_mul, wt, norm_phase, h]; simp) (by positivity)⟩

theorem mono (h : Gets f T N t' e' g z' V') (hv : z * V = z' * V') (ht : t ≤ t' ∧ e' ≤ e := by omega) : Gets f T N t e g z V :=
  ⟨h.1.mono (congrArg _ hv) (by grw [ht.2])⟩

theorem congr (h : Gets f T N t e G z V) (k : ∀ x d, g x d = G x d) : Gets f T N t e g z V := funext₂ k ▸ h

theorem any {g : Draw → ℕ} (h : Gets f T 1 t e (fun _ => g) z V) : Gets f T N t e (fun _ => g) z V := ⟨h.1.any⟩

theorem fresh (j n : ℕ) (h : Gets f T n (j + 1) e G z V) (k : ∀ x d a, randint d j n = a → g x d = G a d := by pull)
    (ht : 0 < n ∧ t ≤ j ∧ j < T := by omega) : Gets f T N t e g z V := ⟨.fresh j n h.1 k⟩

theorem mean (hn : 0 < n) (h : ∀ i, ∃ T t, Gets f T 1 t e (fun _ => g i) z V) (ht : t < T) :
    Gets (f + 1) T 1 t e (fun _ d => (∑ i ∈ range n, g i (part d t)) / n + 64) z V := by
  choose T' t' h using h
  --> T' t' : ℕ → ℕ;  h : ∀ (i : ℕ), Gets f (T' i) 1 (t' i) e (fun x => g i) z V
  have a (k : ℕ) : Wp ⟨fun _ => True, fun X : ℕ => k - X / 2 ^ 40⟩ (range 1) t T (fun _ d => ∑ i ∈ range k, g i (part d t))
      ((k : ℕ) * ((z * V).re - (1024 * f + e) / 2 ^ 44)) := by
    induction k with
    --> ⊢ Wp { ok := fun x => True, val := fun X => ↑0 - ↑X / 2 ^ 40 } (range 1) t T (fun x d => ∑ i ∈ range 0, g i (part d t)) (↑0 * …)
    | zero => exact .ret trivial (by simp)
    | succ k ih =>
      --> ih : Wp { ok := fun x => True, val := fun X => ↑k - ↑X / 2 ^ 40 } (range 1) t T (fun x d => ∑ i ∈ range k, g i (part d t)) (↑k * ((z * V).re - (1024 * ↑f + ↑e) / 2 ^ 44))
      --> ⊢ Wp { ok := fun x => True, val := fun X => ↑(k + 1) - ↑X / 2 ^ 40 } (range 1) t T (fun x d => ∑ i ∈ range (k + 1), g i (part d t)) (↑(k + 1) * …)
      exact (ih.both ((h k).1.wp.part t fun _ _ _ => congrArg (g k))).map (F := fun a => a.1 + a.2) 1 zero_le_one (fun a _ => ⟨trivial, by push_cast [pay_val]; /-> a : ℕ × ℕ;  x✝ : { ok := fun a => { ok := fun x => True, val := fun X => ↑k - ↑X / 2 ^ 40 }.ok a.1 ∧ pay.ok a.2, val := fun a => { ok := fun x => True, val := fun X => ↑k - ↑X / 2 ^ 40 }.val a.1 + pay.val a.2 }.ok a  ⊢ 1 * (↑k - ↑a.1 / 2 ^ 40 + (1 - ↑a.2 / 2 ^ 40) - (↑k * … + ((z * V).re - (1024 * ↑f + ↑e) / 2 ^ 44))) ≤ ↑k + 1 - (↑a.1 + ↑a.2) / 2 ^ 40 - (↑k + 1) * ((z * V).re - (1024 * ↑f + ↑e) / 2 ^ 44) -/ linarith⟩)
        fun _ _ _ e => e ▸ sum_range_succ ..
  --> a : ∀ (k : ℕ), Wp { ok := fun x => True, val := fun X => ↑k - ↑X / 2 ^ 40 } (range 1) t T (fun x d => ∑ i ∈ range k, g i (part d t)) (↑k * ((z * V).re - (1024 * ↑f + ↑e) / 2 ^ 44))
  refine ⟨(a n).map (F := (· / n + 64)) (n : ℝ)⁻¹ (by simp) fun X _ => ⟨trivial, ?_⟩, (h 0).1.abs⟩
  --> X : ℕ;  x✝ : { ok := fun x => True, val := fun X => ↑n - ↑X / 2 ^ 40 }.ok X
  --> ⊢ (↑n)⁻¹ * ({ ok := fun x => True, val := fun X => ↑n - ↑X / 2 ^ 40 }.val X - ↑n * ((z * V).re - (1024 * ↑f + ↑e) / 2 ^ 44)) ≤ pay.val (X / n + 64) - ((z * V).re - (1024 * ↑(f + 1) + ↑e) / 2 ^ 44)
  push_cast [pay_val]; grw [Nat.cast_div_le]; /-> ⊢ (↑n)⁻¹ * (↑n - ↑X / 2 ^ 40 - …) ≤ 1 - (↑X / ↑n + 64) / 2 ^ 40 - ((z * V).re - (1024 * (↑f + 1) + ↑e) / 2 ^ 44) -/ exact le_of_eq (by field)

theorem re_avg (h : 0 < n) : n * (z * avg n v).re = ∑ i ∈ range n, (z * v i).re := by
  rw [← re_sum, ← mul_sum, ← re_ofReal_mul, mul_left_comm]; /-> ⊢ (z * (↑↑n * avg n v)).re = (z * ∑ i ∈ range n, v i).re -/ simp [-mul_re, avg, h.ne']

theorem rand (j n : ℕ) (h : ∀ i < n, Gets f T N (j + 1) e (F i) z (v i)) (k : ∀ x d a, randint d j n = a → g x d = F a x d := by pull)
    (ht : 0 < n ∧ t ≤ j ∧ j < T := by omega) : Gets f T N t e g z (avg n v) := ⟨.rand j n _ (re_avg ht.1) (fun i a => (h i a).1) k⟩

theorem last (n M : ℕ) (h : ∀ i < n, Gets f T M t e (F i) z (v i)) (k : ∀ x d c y, x % n = c → x / n = y → g x d = F c y d := by pull₂)
    (hN : N = M * n ∧ 0 < M ∧ 0 < n := by omega) : Gets f T N t e g z (avg n v) :=
  ⟨.last n M _ (re_avg hN.2.2) (fun i a => (h i a).1) k hN.1 (by simp [hN])⟩

theorem uni (j K n M : ℕ) (v) (hv : V = avg n v) (h : ∀ i < n, Gets f T M (j + 1) e (F i) z (v i))
    (k : ∀ x d c y, mUni d j x K n = c → x / K = y → g x d = F c y d := by pull₂)
    (ht : N = M * K ∧ 0 < M ∧ 0 < K ∧ 0 < n ∧ t ≤ j ∧ j < T := by omega) : Gets f T N t e g z V := by
  obtain ⟨rfl, hM, hK, hn, ht⟩ := ht
  --> hM : 0 < M;  hK : 0 < K;  hn : 0 < n;  ht : t ≤ j ∧ j < T  ⊢ Gets f T (M * K) t e g z V
  refine ⟨.grow (F := fun r x => F ((x % K * n + r) / K) (x / K)) j n (.mix (range n) (fun _ => K) _ F _ (by simp [hM.ne', hK.ne', hn.ne'])
    (fun Φ => ?_) ?_ fun i a _ _ => (h i (mem_range.1 a)).1) fun x d r e => k _ _ _ _ ?_ rfl⟩
  --> Φ : (Draw → ℕ) → ℝ
  --> ⊢ ∑ x ∈ range (M * K) ×ˢ range n, Φ (F ((x.1 % K * n + x.2) / K) (x.1 / K)) = ∑ i ∈ range n, ↑K * ∑ y ∈ range M, Φ (F i y)
  · rw [sum_product, sum_div_mod M K fun y x => ∑ r ∈ range n, Φ (F ((x * n + r) / K) y), ← mul_sum, sum_comm (t := range M), mul_sum]
    --> ⊢ ∑ c ∈ range M, ∑ z ∈ range K, ∑ r ∈ range n, Φ (F ((z * n + r) / K) c) = ∑ i ∈ range M, ↑K * ∑ x ∈ range n, Φ (F x i)
    refine sum_congr rfl fun y _ => ?_
    --> y : ℕ;  x✝ : y ∈ range M
    --> ⊢ ∑ z ∈ range K, ∑ r ∈ range n, Φ (F ((z * n + r) / K) y) = ↑K * ∑ x ∈ range n, Φ (F x y)
    rw [← sum_range_mul K n fun x => Φ (F (x / K) y), mul_comm, sum_div_mod n K fun x _ => Φ (F x y)]; /-> ⊢ ∑ c ∈ range n, ∑ z ∈ range K, Φ (F c y) = ↑K * ∑ x ∈ range n, Φ (F x y) -/ simp [mul_sum]
  --> ⊢ ↑(#(range (M * K) ×ˢ range n)) * (z * V).re = ∑ i ∈ range n, ↑K * (↑(#(range M)) * (z * v i).re)
  · simp [-mul_re, ← mul_sum, ← re_avg hn, hv]; /-> ⊢ ↑M * ↑K * ↑n * (z * avg n v).re = ↑K * (↑M * (↑n * (z * avg n v).re)) -/ ring
  --> h : ∀ i < n, Gets f T M (j + 1) e✝ (F i) z (v i);  x : ℕ;  d : Draw;  r : ℕ;  e : randint d j n = r
  --> ⊢ mUni d j x K n = (x % K * n + r) / K
  have := e ▸ randint_lt d j hn
  --> this : r < n
  simp only [mUni, e]; split; swap; /-> h✝ : ¬n ≤ K - x % K * n % K  ⊢ (x % K * n + r) / K = (x % K * n + r) / K -/ rfl
  --> h✝ : n ≤ K - x % K * n % K  ⊢ x % K * n / K = (x % K * n + r) / K
  rw [Nat.add_div_eq_of_add_mod_lt (by grw [r.mod_le]; omega), r.div_eq_of_lt (by omega)]; /-> ⊢ x % K * n / K = x % K * n / K + 0 -/ rfl

theorem draws {K j P} (M : ℕ) (h : Draws K j G V P) (h1 : ∀ c v, P c v → Gets f T M (j + 16) (e - 256) (F c) z v) (h0 : ∀ x d, F 0 x d = Mach.out f)
    (k : ∀ x d c y, G (x % K) d = c → x / K = y → g x d = F c y d := by pull₂)
    (ht : N = M * K ∧ 0 < M ∧ t ≤ j ∧ j + 16 ≤ T ∧ 256 ≤ e := by omega) : Gets f T N t e g z V := by
  have E {c V} (h : Gets f T M (j + 16) (e - 256) (F c) z V) :=
    (est_each (n := M) (S := range 1) (f := fun _ => F c)).2 (h.1.seed 1 (by simp))
  --> E : ∀ {c : ℕ} {V : ℂ}, Gets f T M (j + 16) (e - 256) (F c) z V → Est (each pay M) (range 1) (j + 16) T (fun x d y => F c (↑y) d) (z * V).re ((1024 * ↑f + ↑(e - 256)) / 2 ^ 44)
  have := h.run z (fun c d (y : Fin M) => F c y d) ht.2.2.2.1 (by simpa using E (out rfl h0)) fun c v a => E (h1 c v a)
  --> this : Est (each pay M) (range K) j T (fun x d y => F (G x d) (↑y) d) (z * V).re ((1024 * ↑f + ↑(e - 256)) / 2 ^ 44 + 1 / 2 ^ 36)
  refine ⟨((((est_each (f := fun x y d => F (G x d) y d)).1 this).seed 1 fun Φ => ?_).mono rfl (by push_cast [ht.2]; linarith)).congr
    fun x _ d => k x d _ _ rfl rfl⟩
  --> Φ : (Draw → ℕ) → ℝ
  --> ⊢ (∑ x ∈ range N, Φ fun d => F (G (x % K) d) (x / K) d) = ↑1 * ∑ y ∈ range K ×ˢ range M, Φ fun d => F (G y.1 d) y.2 d
  simp [ht.1, sum_product_right, ← sum_div_mod M K]

theorem refill (k : ℕ) (h : Gets f T (2097152 ^ (if k = 0 then 2 else k - 1) * 128 * 16384) (t + 1) e G z V)
    (a : ∀ x d a, (if k = 0 then randint d t 9223372036854775808 else x) = a → g x d = G a d := by pull) (ht : t < T := by omega) :
    Gets f T (2097152 ^ k) t e g z V := by
  refine .congr ?_ fun x d => a x d _ rfl
  --> ⊢ Gets f T (2097152 ^ k) t e (fun x d => G (if k = 0 then randint d t 9223372036854775808 else x) d) z V
  cases k <;> simp [mul_assoc] at h ⊢
  --> a : ∀ (x : ℕ) (d : Draw) (a : ℕ), (if 0 = 0 then randint d t 9223372036854775808 else x) = a → g x d = G a d
  --> h : Gets f T 9223372036854775808 (t + 1) e G z V
  --> ⊢ Gets f T 1 t e (fun x d => G (randint d t 9223372036854775808) d) z V
  exacts [fresh t 9223372036854775808 h, h.mono rfl]

variable [A : Bits.Facts]

theorem odds (c M : ℕ) (hc : c < 64) (hv : z * V = pw (mOdds c / 256 : ℕ) * (z' * V')) (h : ∀ a, ¬mOdds c % 256 ≤ a → Gets f T M t e (F a) z' V')
    (h0 : ∀ a, mOdds c % 256 ≤ a → ∀ x d, F a x d = Mach.out f) (k : ∀ x d c y, x % 128 = c → x / 128 = y → g x d = F c y d := by pull₂)
    (hM : 0 < M := by omega) : Gets f T (M * 128) t (e + 1) g z V := by
  obtain ⟨a, -, b⟩ := A.out.2.1 c hc
  --> a : mOdds c % 256 ≤ 128;  b : |pMass 0 (mOdds c / 256) - ↑(mOdds c % 256) / 128| ≤ 1 / 17592186044416
  rw [pMass_eq, mass_zero] at b
  --> b : |pw ↑(mOdds c / 256) - ↑(mOdds c % 256) / 128| ≤ 1 / 17592186044416
  generalize mOdds c % 256 = n at *
  --> n : ℕ;  h : ∀ (a : ℕ), ¬n ≤ a → Gets f T M t e (F a) z' V'
  --> h0 : ∀ (a : ℕ), n ≤ a → ∀ (x : ℕ) (d : Draw), F a x d = Mach.out f;  a : n ≤ 128
  --> b : |pw ↑(mOdds c / 256) - ↑n / 128| ≤ 1 / 17592186044416
  have := (h 0 fun h => by
    --> h : n ≤ 0  ⊢ False
    have := pw_anti.antitone (show (mOdds c / 256 : ℕ) ≤ ((8 : ℕ) * 2 ^ 44 : ℝ) by grw [(A.out.2.1 c hc).2.1, hc]; /-> ⊢ ↑(64 * 2199023255552) ≤ ↑8 * 2 ^ 44 -/ norm_num)
    --> this : pw (↑8 * 2 ^ 44) ≤ pw ↑(mOdds c / 256)
    rw [pw_octave] at this; rify at h; linarith [le_of_abs_le b]).1.abs
  --> this : |(z' * V').re| ≤ 1
  refine ⟨(last (v := fun a => if a < n then V' else 0) (z := z') (f := f) (e := e) 128 M (fun a _ => ?_) k).1.near ?_ ?_ ⟨le_rfl, le_rfl⟩⟩
  --> a : ℕ;  x✝ : a < 128  ⊢ Gets f T M t e (F a) z' (if a < n then V' else 0)
  · split; /-> h✝ : a < n  ⊢ Gets f T M t e (F a) z' V' -/ exacts [h a (by omega), out rfl (h0 a (by omega))]
  --> ⊢ |(z * V).re| ≤ 1
  · grw [hv, re_ofReal_mul, abs_mul, this, abs_of_pos (pw_pos _), pw_nat_le]; /-> ⊢ 1 * 1 ≤ 1 -/ simp
  --> ⊢ (z * V).re - (1024 * ↑f + ↑(e + 1)) / 2 ^ 44 ≤ (z' * avg 128 fun a => if a < n then V' else 0).re - (1024 * ↑f + ↑e) / 2 ^ 44
  rw [avg, ← sum_filter, show {a ∈ range 128 | a < n} = range n by ext; simp; omega, hv, re_ofReal_mul]
  --> ⊢ pw ↑(mOdds c / 256) * (z' * V').re - (1024 * ↑f + ↑(e + 1)) / 2 ^ 44 ≤ (z' * ((↑128)⁻¹ * ∑ a ∈ range n, V')).re - (1024 * ↑f + ↑e) / 2 ^ 44
  have := le_of_abs_le (norm_mul_le_of_le (α := ℝ) b this)
  --> this : (pw ↑(mOdds c / 256) - ↑n / 128) * (z' * V').re ≤ 1 / 17592186044416 * 1
  simp at this ⊢; /-> this : (pw ↑(mOdds c / 256) - ↑n / 128) * (z'.re * V'.re - z'.im * V'.im) ≤ 17592186044416⁻¹  ⊢ pw ↑(mOdds c / 256) * (z'.re * V'.re - z'.im * V'.im) ≤ z'.re * (128⁻¹ * (↑n * V'.re)) - z'.im * (128⁻¹ * (↑n * V'.im)) - (1024 * ↑f + ↑e) / 2 ^ 44 + (1024 * ↑f + (↑e + 1)) / 2 ^ 44 -/ linarith

theorem core (q j τ : ℕ) (hv : z * V = (Ker.path.steps τ).core ^ q * (z' * V')) (h : Gets f T N (j + q) e (F 1) z' V') (h0 : ∀ x d, F 0 x d = Mach.out f)
    (k : ∀ x d a, mCore q d j τ = a → g x d = F a x d := by pull) (ht : t ≤ j ∧ j + q ≤ T := by omega) : Gets f T N t e g z V := by
  refine .congr (.mono (t' := j) (e' := e) ?_ hv) fun x d => k x d _ rfl
  --> ⊢ Gets f T N j e (fun x d => F (mCore q d j τ) x d) (↑(Ker.path.steps τ).core ^ q) (z' * V')
  replace ht := ht.2; clear k hv
  --> ht : j + q ≤ T
  induction q generalizing j with unfold mCore
  --> h : Gets f T N (j + 0) e (F 1) z' V';  ht : j + 0 ≤ T
  --> ⊢ Gets f T N j e (fun x d => F (if 0 = 0 then 1 else if randint d j (kT2 - kT1) < min τ kT2 - kT1 then mCore (0 - 1) d (j + 1) τ else 0) x d) (↑(Ker.path.steps τ).core ^ 0) (z' * V')
  | zero => exact h.mono (by simp)
  | succ q ih =>
    --> ih : ∀ (j : ℕ), Gets f T N (j + q) e (F 1) z' V' → j + q ≤ T → Gets f T N j e (fun x d => F (mCore q d j τ) x d) (↑(Ker.path.steps τ).core ^ q) (z' * V')
    --> h : Gets f T N (j + (q + 1)) e (F 1) z' V';  ht : j + (q + 1) ≤ T
    --> ⊢ Gets f T N j e (fun x d => F (if q + 1 = 0 then 1 else if randint d j (kT2 - kT1) < min τ kT2 - kT1 then mCore (q + 1 - 1) d (j + 1) τ else 0) x d) (↑(Ker.path.steps τ).core ^ (q + 1)) (z' * V')
    have : 0 < kT2 - kT1 := Nat.sub_pos_of_lt Ker.t1_lt_t2
    refine ⟨.coin (F := fun r x d => F (if r < min τ kT2 - kT1 then mCore q d (j + 1) τ else 0) x d) j (kT2 - kT1) (min τ kT2 - kT1) _ _ (by omega) ?_
      (fun a k => (ih (j + 1) (h.mono rfl) (by omega)).1.congr (by simp [k])) (fun a _ k => (out (z := 1) rfl (by simp [k, h0])).1) (by simp)⟩
    --> ⊢ ↑(kT2 - kT1) * (↑(Ker.path.steps τ).core ^ (q + 1) * (z' * V')).re = ↑(min τ kT2 - kT1) * (↑(Ker.path.steps τ).core ^ q * (z' * V')).re + (↑(kT2 - kT1) - ↑(min τ kT2 - kT1)) * (1 * 0).re
    simp only [← ofReal_pow, re_ofReal_mul, mul_zero, zero_re, H.Path.steps, Ker.path_t1, Ker.path_t2]
    --> ⊢ ↑(kT2 - kT1) * ((↑(min τ kT2 - kT1) / ↑(kT2 - kT1)) ^ (q + 1) * (z' * V').re) = ↑(min τ kT2 - kT1) * ((↑(min τ kT2 - kT1) / ↑(kT2 - kT1)) ^ q * (z' * V').re) + 0
    rw [pow_succ]; /-> ⊢ ↑(kT2 - kT1) * (… * (↑(min τ kT2 - kT1) / ↑(kT2 - kT1)) * (z' * V').re) = ↑(min τ kT2 - kT1) * ((↑(min τ kT2 - kT1) / ↑(kT2 - kT1)) ^ q * (z' * V').re) + 0 -/ field

end Gets

end

end Mach
end

section -- Dp.Urn
/-! The law of one urn. -/

set_option maxHeartbeats 200000

namespace Dp

open Finset Numerics H Prob Chance

noncomputable section

abbrev width (u i : ℕ) : ℕ := pPw (uCost u i)
abbrev cum (u i : ℕ) : ℕ := ∑ k ∈ range i, width u k
def pick (u y : ℕ) : ℕ := uScan (uSize u) u 0 y
def Used (u : ℕ) : Prop := u < uCount ∧ u / 37120 % 2 = 0

variable {u i k t x y z T N M : ℕ}

theorem scan_lt (n : ℕ) : uScan n u i y < 8796093022208 := by
  induction n generalizing i y with rw [uScan]
  --> ⊢ (if 0 = 0 then 0 else if y < if 0 = 0 then 0 else pPw (uCost u i) then uCode u i % 8796093022208 else uScan (0 - 1) u (i + 1) (y - if 0 = 0 then 0 else pPw (uCost u i))) < 8796093022208
  | zero => simp
  --> ih : ∀ {i y : ℕ}, uScan n u i y < 8796093022208
  --> ⊢ (if n + 1 = 0 then 0 else if y < if n + 1 = 0 then 0 else pPw (uCost u i) then uCode u i % 8796093022208 else uScan (n + 1 - 1) u (i + 1) (y - if n + 1 = 0 then 0 else pPw (uCost u i))) < 8796093022208
  | succ n ih => simp only [n.succ_ne_zero, if_false]; split; /-> h✝ : y < pPw (uCost u i)  ⊢ uCode u i % 8796093022208 < 8796093022208 -/ exacts [Nat.mod_lt _ (by simp), ih]

theorem pick_add (h : i ≤ uSize u) : pick u (cum u i + z) = uScan (uSize u - i) u i z :=
  scan_add (fun c => uScan (uSize u - c) u c) (fun c k y => by rw [uScan]; simp [Nat.sub_ne_zero_of_lt (k.trans_le h), Nat.sub_sub]) z

theorem pick_hit (h : i < uSize u) (k : z < width u i) : pick u (cum u i + z) = uCode u i % 8796093022208 := by
  rw [pick_add h.le, uScan]; /-> ⊢ (if uSize u - i = 0 then 0 else if z < if uSize u - i = 0 then 0 else pPw (uCost u i) then uCode u i % 8796093022208 else uScan (uSize u - i - 1) u (i + 1) (z - if uSize u - i = 0 then 0 else pPw (uCost u i))) = uCode u i % 8796093022208 -/ simp only [Nat.sub_ne_zero_of_lt h, if_false, if_pos k]

theorem pick_miss (h : cum u (uSize u) ≤ y) : pick u y = 0 := by rw [← Nat.add_sub_cancel' h, pick_add le_rfl, uScan]; /-> ⊢ (if uSize u - uSize u = 0 then 0 else if y - cum u (uSize u) < if uSize u - uSize u = 0 then 0 else pPw (uCost u (uSize u)) then uCode u (uSize u) % 8796093022208 else uScan (uSize u - uSize u - 1) u (uSize u + 1) (y - cum u (uSize u) - if uSize u - uSize u = 0 then 0 else pPw (uCost u (uSize u)))) = 0 -/ simp

variable [F : Up.Facts]

theorem search_eq (hu : Used u) (h : z = y ∨ y ≤ z ∧ z / 70368744177664 < uSearch u y / 70368744177664) : uSearch u y % 8796093022208 = pick u z := by
  have l : y ≤ z := h.elim (·.ge) (·.1)
  let P e := z = y ∨ z < 70368744177664 * (e / 70368744177664) → e % 8796093022208 = pick u z
  suffices P (uSearch u y) from this (h.imp_right (by omega))
  clear h
  have a : P (pick u y) := fun h => by
    --> h : z = y ∨ z < 70368744177664 * (pick u y / 70368744177664)  ⊢ pick u y % 8796093022208 = pick u z
    have : pick u y < _ := scan_lt _
    --> this : pick u y < 8796093022208
    rw [Nat.mod_eq_of_lt this, show z = y by omega]
  unfold uSearch; extract_lets o n f; split; /-> o n : ℕ;  f : ℕ → ℕ;  h✝ : uHead (uSpot u + 1) - uHead (uSpot u) = 0  ⊢ P (uScan n u 0 y) -/ exact a
  --> o n : ℕ;  f : ℕ → ℕ;  h✝ : ¬uHead (uSpot u + 1) - uHead (uSpot u) = 0  ⊢ P (f (uCumFind n o y 0))
  obtain ⟨c0, c1, -⟩ := ((F.out.1 u hu.1).neg_resolve_left hu.2).2.2.resolve_left ‹_›
  --> c0 : uCum (uPlace u) = 0
  --> c1 : ∀ i < uSize u, uCum (uPlace u + (i + 1)) = uCum (uPlace u + i) + pPw (uCost u i)
  have c i (h : i ≤ uSize u) : uCum (uPlace u + i) = cum u i := by
    induction i with
    --> h : 0 ≤ uSize u  ⊢ uCum (uPlace u + 0) = cum u 0
    | zero => rw [add_zero, c0, cum, sum_range_zero]
    --> ih : i ≤ uSize u → uCum (uPlace u + i) = cum u i;  h : i + 1 ≤ uSize u
    --> ⊢ uCum (uPlace u + (i + 1)) = cum u (i + 1)
    | succ i ih => rw [c1 i h, ih (Nat.le_of_succ_le h), cum, cum, sum_range_succ]
  have b : P (if uCum (o + n) ≤ y then 4611686018427387904 else pick u y) := by
    split; /-> h✝ : uCum (o + n) ≤ y  ⊢ P 4611686018427387904 -/ exacts [fun _ => by rw [pick_miss ((c _ le_rfl).ge.trans (le_trans ‹_› l))], a]
  generalize uCumFind n o y 0 = i
  --> i : ℕ  ⊢ P (f i)
  simp only [f]; split <;> rename_i h
  --> h : n ≤ i ∨ y < uCum (o + i)
  --> ⊢ P (if y < 0 then 8796093022208 * (0 / 8796093022208) + uCode u i % 8796093022208 else if uCum (o + n) ≤ y then 4611686018427387904 else uScan n u 0 y)
  · rwa [if_neg y.not_lt_zero]
  --> h : ¬(n ≤ i ∨ y < uCum (o + i))
  --> ⊢ P (if y < uCum (o + (i + 1)) then 8796093022208 * (uCum (o + (i + 1)) / 8796093022208) + uCode u i % 8796093022208 else if uCum (o + n) ≤ y then 4611686018427387904 else uScan n u 0 y)
  rw [not_or, not_le, not_lt] at h; rw [c _ h.1.le] at h
  --> h : i < n ∧ cum u i ≤ y
  rw [c _ h.1, cum, sum_range_succ, ← cum]; split; swap; /-> h✝ : ¬y < cum u i + width u i  ⊢ P (if uCum (o + n) ≤ y then 4611686018427387904 else uScan n u 0 y) -/ exact b
  --> h✝ : y < cum u i + width u i
  --> ⊢ P (8796093022208 * ((cum u i + width u i) / 8796093022208) + uCode u i % 8796093022208)
  intro k
  --> k : z = y ∨ z < 70368744177664 * ((8796093022208 * ((cum u i + width u i) / 8796093022208) + uCode u i % 8796093022208) / 70368744177664)
  --> ⊢ … % 8796093022208 = pick u z
  rw [← Nat.add_sub_cancel' (h.2.trans l), pick_hit h.1 (by omega), Nat.mul_add_mod, Nat.mod_mod]

theorem search_at (hu : Used u) (hk : 0 < k) (hy : y ≤ 70368744177664 * x) (h : x + k ≤ uSearch u y / 70368744177664) (d : Draw) :
    uSearch u y % 8796093022208 = pick u (70368744177664 * x + randint d t (70368744177664 * k)) :=
  search_eq hu (.inr (by have := randint_lt d t (n := 70368744177664 * k) (by omega); /-> this : randint d t (70368744177664 * k) < 70368744177664 * k  ⊢ y ≤ 70368744177664 * x + randint d t (70368744177664 * k) ∧ (70368744177664 * x + randint d t (70368744177664 * k)) / 70368744177664 < uSearch u y / 70368744177664 -/ omega))

theorem draw_eq (hu : Used u) (hk : 0 < k) (hx : x < 65536) (d : Draw) :
    uDraw d t u x k = pick u (70368744177664 * x + randint d t (70368744177664 * k)) := by
  have a := ((F.out.1 u hu.1).neg_resolve_left hu.2).2.2
  --> a : uHead (uSpot u + 1) - uHead (uSpot u) = 0 ∨ uCum (uPlace u) = 0 ∧ (∀ i < uSize u, uCum (uPlace u + (i + 1)) = uCum (uPlace u + i) + pPw (uCost u i)) ∧ ∀ g < uHead (uSpot u + 1) - uHead (uSpot u), uOwner ((uHead (uSpot u) + g) / 16) = u
  unfold uDraw; dsimp only
  generalize hG : uHead (_ + 1) - _ = G at a ⊢
  --> G : ℕ;  hG : uHead (uSpot u + 1) - uHead (uSpot u) = G
  --> a : G = 0 ∨ uCum (uPlace u) = 0 ∧ … ∧ ∀ g < G, …  ⊢ (long)
  obtain rfl | g := G.eq_zero_or_pos
  --> hG : uHead (uSpot u + 1) - uHead (uSpot u) = 0;  a : 0 = 0 ∨ uCum (uPlace u) = 0 ∧ … ∧ ∀ g < 0, …
  --> ⊢ (long)
  · rw [if_neg (by simp [hk.ne']), if_neg (by simp [hk.ne']), search_eq hu (.inl rfl)]
  --> g : G > 0  ⊢ (long)
  simp only [if_neg g.ne']
  generalize hi : _ + G * x / 65536 = i
  --> i : ℕ;  hi : uHead (uSpot u) + G * x / 65536 = i
  --> ⊢ (if x + k ≤ uRough (i / 16) / 140737488355328 ∧ uRough (i / 16) / 8796093022208 % 16 ≤ i % 16 then uRough (i / 16) else if x + k ≤ uGuide i / 70368744177664 then uGuide i else uSearch u …) % 8796093022208 = pick u (70368744177664 * x + randint d t (70368744177664 * k))
  have b p (h1 : p / 16 = i / 16) (h2 : p ≤ i) : x + k ≤ uGuide p / 70368744177664 →
      uGuide p % 8796093022208 = pick u (70368744177664 * x + randint d t (70368744177664 * k)) := by
    simp only [uGuide, h1, ← hi, (a.resolve_left g.ne').2.2 (G * x / 65536) (Nat.div_lt_of_lt_mul (by rw [mul_comm]; gcongr)), hG]
    --> ⊢ x + k ≤ uSearch u (70368744177664 * (65536 * (p - uHead (uSpot u)) / G)) / 70368744177664 → uSearch u (70368744177664 * (65536 * (p - uHead (uSpot u)) / G)) % 8796093022208 = …
    exact (search_at hu hk (Nat.mul_le_mul_left _ (Nat.div_le_of_le_mul (by omega))) · d)
  clear hi; split <;> rename_i h
  --> h : x + k ≤ uRough (i / 16) / 140737488355328 ∧ uRough (i / 16) / 8796093022208 % 16 ≤ i % 16
  --> ⊢ uRough (i / 16) % 8796093022208 = pick u (70368744177664 * x + randint d t (70368744177664 * k))
  · simp only [uRough] at h ⊢; generalize uBest _ _ _ _ = m at h ⊢
    --> m : ℕ
    --> h : x + k ≤ (140737488355328 * (uGuide (16 * (i / 16) + m % 16) / 70368744177664) + 8796093022208 * (m % 16) + uGuide (16 * (i / 16) + m % 16) % 8796093022208) / 140737488355328 ∧ (140737488355328 * (uGuide (16 * (i / 16) + m % 16) / 70368744177664) + 8796093022208 * (m % 16) + uGuide (16 * (i / 16) + m % 16) % 8796093022208) / 8796093022208 % 16 ≤ i % 16
    --> ⊢ (140737488355328 * (uGuide (16 * (i / 16) + m % 16) / 70368744177664) + 8796093022208 * (m % 16) + uGuide (16 * (i / 16) + m % 16) % 8796093022208) % 8796093022208 = …
    rw [← b (16 * (i / 16) + m % 16)] <;> omega
  --> h : ¬(x + k ≤ uRough (i / 16) / 140737488355328 ∧ uRough (i / 16) / 8796093022208 % 16 ≤ i % 16)
  --> ⊢ (if x + k ≤ uGuide i / 70368744177664 then uGuide i else …) % 8796093022208 = …
  split; /-> h✝ : x + k ≤ uGuide i / 70368744177664  ⊢ uGuide i % 8796093022208 = pick u (70368744177664 * x + randint d t (70368744177664 * k)) -/ exacts [b _ rfl le_rfl ‹_›, search_eq hu (.inl rfl)]

/-- Urn `u` has the masses `p`, relative to its total. -/
structure Odds (u : ℕ) (p : ℕ → ℝ) : Prop where
  lt : Used u
  co : ∀ i < uSize u, ∃ L, uCost u i = L - (72057594037927936 + uTot u) ∧ Co (p i * (pw 72057594037927936 * pw (uTot u))) L 8

omit F in
theorem tot_lt (u : ℕ) : uTot u < 144115188075855872 := by rw [uTot]; split; /-> h✝ : uIs (u % 9280) = 0  ⊢ 0 < 144115188075855872 -/ exacts [by simp, Nat.mod_lt _ (by simp)]

theorem size_le (hu : Used u) : uSize u ≤ 65536 := by
  unfold uSize; split
  --> h✝ : u / 18560 % 2 = 1  ⊢ uLen (u % 18560) ≤ 65536
  · simpa only [Nat.div_add_mod] using (Rows.Facts.out.1 (u % 18560 / 9280) (by omega) (u % 18560 % 9280) (by omega)).1
  --> h✝ : ¬u / 18560 % 2 = 1
  --> ⊢ uIs (u % 9280) * (2 + if u / 9280 % 2 = 0 then u / 74240 + 1 else kS - u / 74240) ≤ 65536
  have := Ker.bounds.2.2.2.1
  --> this : kS ≤ 125
  replace hu := hu.1; unfold uCount at hu; unfold uIs; /-> hu : u < 74240 * (kS + 1)  ⊢ (if u % 9280 % 16 < lyN ∧ u % 9280 / 16 % 4 ≤ 2 ∧ u % 9280 / 64 ≤ hJ (u % 9280 % 16) ∧ (u % 9280 / 64 + u % 9280 / 16 % 4) % 2 = 0 then 1 else 0) * … ≤ 65536 -/ split_ifs <;> clear * - hu this <;> omega

theorem sum_pw (hu : Used u) : ∑ i ∈ range (uSize u), pw (uCost u i) < 1 := by
  have a : ∑ i ∈ range (uSize u), pExp (uCost u i) = uSum u := by
    unfold uSum; dsimp only; split; swap; /-> h✝ : ¬u / 18560 % 2 = 1  ⊢ ∑ i ∈ range (uSize u), pExp (uCost u i) = ∑ i ∈ range (uSize u), pExp (uCost u i) -/ rfl
    --> h✝ : u / 18560 % 2 = 1
    --> ⊢ … = ∑ i ∈ range (uSize u), pExpTab (min ((uTerm (37120 * (u / 37120)) (u / 9280 % 2) (145 * (145 + u / 74240)) (uPhase (u / 74240)) (uStart (u % 18560) + i) - (72057594037927936 + uTot u)) / 17179869184) 65535)
    unfold pExp uCost; simp only [*, if_true]
  have b l : (2 ^ 62 - 2 ^ 24) * pw (l : ℕ) - 1 ≤ pExp l := by
    grw [pExp_eq, ← (pPw_spec _).1, pw_anti.antitone (Nat.cast_le.2 (Nat.div_mul_le_self l _))]
  have c := (Nat.cast_le (α := ℝ)).2 (a.trans_le ((F.out.1 u hu.1).neg_resolve_left hu.2).1)
  --> c : ↑(∑ i ∈ range (uSize u), pExp (uCost u i)) ≤ ↑4611686018158952448
  grw [Nat.cast_sum, ← sum_le_sum fun _ _ => b _, sum_sub_distrib, ← mul_sum, sum_const, card_range, nsmul_one, Nat.cast_le.2 (size_le hu)] at c
  --> c : (2 ^ 62 - 2 ^ 24) * ∑ i ∈ range (uSize u), pw ↑(uCost u i) - ↑65536 ≤ ↑4611686018158952448
  push_cast at c; /-> c : (2 ^ 62 - 2 ^ 24) * ∑ i ∈ range (uSize u), pw ↑(uCost u i) - 65536 ≤ 4611686018158952448 -/ linarith

variable {p : ℕ → ℝ} (h : Odds u p)
include h

theorem Odds.close (hi : i ∈ range (uSize u)) : 0 ≤ p i ∧ p i ≤ pw (uCost u i) ∧ width u i ≤ (2 ^ 62 + 2 ^ 24) * p i := by
  obtain ⟨L, e, a, b, c⟩ := h.co i (mem_range.1 hi)
  --> L : ℕ;  e : uCost u i = L - (72057594037927936 + uTot u)
  --> a : 0 ≤ p i * (pw 72057594037927936 * pw ↑(uTot u))
  --> b : p i * (pw 72057594037927936 * pw ↑(uTot u)) ≤ pw ↑L
  --> c : L < 576460752303423488 → pw ↑L * pw ↑8 ≤ p i * (pw 72057594037927936 * pw ↑(uTot u))
  have z : uCost u i ≠ 0 := fun e => by simpa [e] using (single_le_sum (fun _ _ => (pw_pos _).le) hi).trans_lt (sum_pw h.lt)
  rw [width]; generalize uCost u i = l at *
  --> l : ℕ;  e : l = L - (72057594037927936 + uTot u);  z : l ≠ 0
  --> ⊢ 0 ≤ p i ∧ p i ≤ pw ↑l ∧ ↑(pPw l) ≤ (2 ^ 62 + 2 ^ 24) * p i
  replace e : L = l + (72057594037927936 + uTot u) := by omega
  have q := mul_pos (pw_pos 72057594037927936) (pw_pos (uTot u))
  --> q : 0 < pw 72057594037927936 * pw ↑(uTot u)
  rw [show pw L = pw l * (pw 72057594037927936 * pw (uTot u)) by simp [e, pw_add]] at b c
  --> c : L < 576460752303423488 → pw ↑l * … * pw ↑8 ≤ p i * (pw 72057594037927936 * pw ↑(uTot u))
  --> b : p i * (pw 72057594037927936 * pw ↑(uTot u)) ≤ pw ↑l * (pw 72057594037927936 * pw ↑(uTot u))
  replace a := nonneg_of_mul_nonneg_left a q
  --> a : 0 ≤ p i
  refine ⟨a, le_of_mul_le_mul_right b q, ?_⟩
  --> ⊢ ↑(pPw l) ≤ (2 ^ 62 + 2 ^ 24) * p i
  by_cases k : l < 1125899906842624
  swap; /-> k : ¬l < 1125899906842624 -/ · unfold pPw; simp only [if_neg k, Nat.cast_zero]; /-> ⊢ 0 ≤ (2 ^ 62 + 2 ^ 24) * p i -/ positivity
  --> k : l < 1125899906842624
  replace c := le_of_mul_le_mul_right ((mul_right_comm ..).trans_le (c (by have := tot_lt u; omega))) q
  --> c : pw ↑l * pw ↑8 ≤ p i
  have : 1 - 8 / 2 ^ 44 ≤ pw (8 : ℕ) := by grw [pw_eq_exp, ← Real.add_one_le_exp, pUnit, div_div_eq_mul_div, Real.log_two_lt_d9]; /-> ⊢ 1 - 8 / 2 ^ 44 ≤ -(↑8 * 0.6931471808 / 17592186044416) + 1 -/ norm_num
  have q := pw_pos l
  --> q : 0 < pw ↑l
  grw [← c, ← this, (pPw_spec l).2]; norm_num; /-> ⊢ 4611686018427387904 * pw ↑l ≤ 4611686018444165120 * (pw ↑l * (2199023255551 / 2199023255552)) -/ linarith only [q]

theorem Odds.sum_le : ∑ i ∈ range (uSize u), p i ≤ 1 := (sum_le_sum fun _ hi => (h.close hi).2.1).trans (sum_pw h.lt).le

theorem Odds.near : Near 4611686018427387904 (range (uSize u)) (width u) p (1 / 2 ^ 37) := by
  refine near_of_le (2 ^ 24) (by simp) ?_ h.sum_le (by simp) (by grw [card_range, size_le h.lt]; norm_num) fun i hi => ⟨(h.close hi).1, ?_⟩
  --> ⊢ ∑ i ∈ range (uSize u), width u i ≤ 4611686018427387904
  · rify; grw [sum_le_sum fun i _ => (pPw_spec _).2, ← mul_sum, sum_pw h.lt]; norm_num
  --> i : ℕ;  hi : i ∈ range (uSize u)  ⊢ |p i * ↑4611686018427387904 - ↑(width u i)| ≤ 2 ^ 24 * p i + 1
  have := h.close hi; have := pPw_spec (uCost u i)
  --> this✝ : 0 ≤ p i ∧ p i ≤ pw ↑(uCost u i) ∧ ↑(width u i) ≤ (2 ^ 62 + 2 ^ 24) * p i
  --> this : (2 ^ 62 - 2 ^ 24) * pw ↑(uCost u i) - 1 ≤ ↑(pPw (uCost u i)) ∧ ↑(pPw (uCost u i)) ≤ 2 ^ 62 * pw ↑(uCost u i)
  push_cast; /-> ⊢ |p i * 4611686018427387904 - ↑(width u i)| ≤ 2 ^ 24 * p i + 1 -/ exact abs_le.2 ⟨by linarith, by linarith⟩

variable {α : Type} {Q : Post α} {ε : ℝ} (z : ℂ) (v : ℕ → ℂ)

theorem Odds.est (F : ℕ → Draw → α) (h0 : Est Q (range 1) t T (fun _ => F 0) 0 ε)
    (h1 : ∀ i < uSize u, p i ≠ 0 → Est Q (range 1) t T (fun _ => F (uCode u i % 8796093022208)) (z * v i).re ε) :
    Est Q (range 4611686018427387904) t T (fun y => F (pick u y)) (z * ∑ i ∈ range (uSize u), p i * v i).re (ε + 1 / 2 ^ 37) := by
  refine (h.near.mix (fun i _ => F (uCode u i % 8796093022208)) (fun i => if p i = 0 then 0 else (z * v i).re) (fun Φ => ?_)
    (fun y _ a => by rw [pick_miss a]) h0 fun i hi => ?_).mono ?_ le_rfl
  --> Φ : (Draw → α) → ℝ
  --> ⊢ ∑ y ∈ range (∑ i ∈ range (uSize u), width u i), Φ (F (pick u y)) = ∑ i ∈ range (uSize u), ∑ z ∈ range (width u i), Φ (F (uCode u i % 8796093022208))
  · rw [sum_range_slots]; congr! 4 with i a y b; /-> i : ℕ;  a : i ∈ range (uSize u);  y : ℕ;  b : y ∈ range (width u i)  ⊢ pick u (∑ i ∈ range i, width u i + y) = uCode u i % 8796093022208 -/ exact pick_hit (mem_range.1 a) (mem_range.1 b)
  --> i : ℕ;  hi : i ∈ range (uSize u)
  --> ⊢ Est Q (range (width u i)) t T (fun x => F (uCode u i % 8796093022208)) (if p i = 0 then 0 else (z * v i).re) ε
  · split <;> rename_i a
    --> a : p i = 0  ⊢ Est Q (range (width u i)) t T (fun x => F (uCode u i % 8796093022208)) 0 ε
    exacts [h0.seed 0 (by simp [show width u i = 0 by simpa [a] using (h.close hi).2.2]), (h1 i (mem_range.1 hi) a).any]
  --> ⊢ … = ∑ i ∈ range (uSize u), p i * if p i = 0 then 0 else (z * v i).re
  · rw [mul_sum, Complex.re_sum]; congr! 1; rw [mul_left_comm, Complex.re_ofReal_mul]; /-> a✝ : x✝ ∈ range (uSize u)  ⊢ p x✝ * (z * v x✝).re = p x✝ * if p x✝ = 0 then 0 else (z * v x✝).re -/ simp +contextual [eq_comm (a := _ * _)]

theorem Odds.draw (hN : k * N = 65536) (hM : 0 < M) (F : ℕ → ℕ → Draw → α) (hT : t < T) (h0 : Est Q (range M) (t + 1) T (F 0) 0 ε)
    (h1 : ∀ i < uSize u, p i ≠ 0 → Est Q (range M) (t + 1) T (F (uCode u i % 8796093022208)) (z * v i).re ε) :
    Est Q (range (N * M)) t T (fun x d => F (uDraw d t u (k * (x / M)) k) (x % M) d) (z * ∑ i ∈ range (uSize u), p i * v i).re (ε + 1 / 2 ^ 37) := by
  have hk : 0 < k := Nat.pos_of_mul_pos_right (hN.ge.trans_lt' (by simp))
  have e {G V} (h : Est Q (range M) (t + 1) T G V ε) := (Mach.est_each (S := range 1) (f := fun _ => G) hM).2 (h.seed 1 (by simp))
  --> e : ∀ {G : ℕ → Draw → α} {V : ℝ}, Est Q (range M) (t + 1) T G V ε → Est (Mach.each Q M) (range 1) (t + 1) T (fun x d y => G (↑y) d) V ε
  have := h.est z v (fun c d (y : Fin M) => F c y d) (e h0) (e <| h1 · · ·)
  --> this : Est (Mach.each Q M) (range 4611686018427387904) (t + 1) T (fun y d y_1 => F (pick u y) (↑y_1) d) (z * ∑ i ∈ range (uSize u), ↑(p i) * v i).re (ε + 1 / 2 ^ 37)
  rw [show 4611686018427387904 = N * (70368744177664 * k) by rw [mul_comm, mul_assoc, hN]; norm_num] at this
  --> this : Est (Mach.each Q M) (range (N * (70368744177664 * k))) (t + 1) T … … (ε + 1 / 2 ^ 37)
  refine ((Mach.est_each (S := range N) (f := fun x y d => F (uDraw d t u (k * x) k) y d) hM).1 ?_).seed 1 fun Φ => by
    --> Φ : (Draw → α) → ℝ
    --> ⊢ (∑ x ∈ range (N * M), Φ fun d => …) = ↑1 * ∑ y ∈ range N ×ˢ range M, Φ fun d => F (uDraw d t u (k * y.1) k) y.2 d
    simp [sum_product, sum_div_mod N M fun x y => Φ fun d => F (uDraw d t u (k * x) k) y d]
  --> ⊢ Est (Mach.each Q M) (range N) t T (fun x d y => F (uDraw d t u (k * x) k) (↑y) d) … (ε + 1 / 2 ^ 37)
  refine (Est.wide t _ this fun _ d _ => congrArg fun x (y : Fin M) => F (pick u x) y d).congr fun x hx d => ?_
  --> x : ℕ;  hx : x ∈ range N;  d : Draw
  --> ⊢ (fun y => F (uDraw d t u (k * x) k) (↑y) d) = fun y => F (pick u (x * (70368744177664 * k) + randint d t (70368744177664 * k))) (↑y) d
  rw [draw_eq h.lt hk (hN ▸ Nat.mul_lt_mul_of_pos_left (mem_range.1 hx) hk), mul_comm x, mul_assoc]

end

end Dp
end

section -- Dp.Mean
/-! A chooser picks an ending or a cell, and then a merge in that cell. -/

set_option maxHeartbeats 200000

namespace Dp

open Finset Numerics H Prob Chance
open Mach (Rec unpack Draws)

noncomputable section

def urn (μ z up s : ℕ) (v : Ty) : ℕ := 74240 * s + 37120 * μ + (18560 * z + (9280 * up + node v))

def ord (up : ℕ) (v : Ty) : ℕ := if up = 0 then v.n else 400 - v.n

/-- The envelope, or its adjoint if `up = 1`. With `z = 1`, what cell `s` adds to it. -/
def tot (μ z up s : ℕ) (v : Ty) : ℝ := mass (ord up v) (uTot (urn μ z up s v))

def rate (μ up : ℕ) (R : Rec) : ℝ := coef R * tot μ 0 0 R.s (snd R) * tot μ 0 up R.s (own (1 - up) R)

def leafCost (v : Ty) (c : ℕ) : ℕ := if c = 0 then tMass v.n v.η v.j else lMass v.n v.η v.j

def ending (μ up : ℕ) (v : Ty) (c : ℕ) : ℝ :=
  if up = 0 then mass v.n (leafCost v c) * mass 1 (hTilt c v.η v.j) ^ μ else (if c = 0 ∧ v.η = 2 ∧ v.j = 0 then hM μ v.n else 0 : ℕ)

def cells (up s : ℕ) : ℕ := if up = 0 then s + 1 else kS - s

def second (M t u y : ℕ) (d : Draw) : ℕ := if M = 65536 then uDraw d t u y 1 else uSearch u (randint d t 4611686018427387904) % 8796093022208

structure At (μ up s : ℕ) (v : Ty) : Prop where
  lt : μ < 1 ∧ up < 2 ∧ s ≤ kS
  is : Is v

variable {μ z up s u t T k N M : ℕ} {v : Ty} {P : ℕ → ℂ → Prop} {V : ℂ} {g g' : ℕ → Draw → ℕ}

theorem tot_pos : 0 < tot μ z up s v := mass_pos ..

theorem tot_ne : (tot μ z up s v : ℂ) ≠ 0 := mod_cast tot_pos.ne'

theorem div_tot (x K : ℝ) : x / tot μ z up s v * (K * pw (uTot (urn μ z up s v))) = x / 1024 ^ ord up v * K := by
  rw [tot, mass]; generalize uTot _ = l; have := pw_pos l; /-> l : ℕ;  this : 0 < pw ↑l  ⊢ x / (1024 ^ ord up v * pw ↑l) * (K * pw ↑l) = x / 1024 ^ ord up v * K -/ field_simp

theorem norm_le (h : Draws N t g V fun _ v => ‖v‖ ≤ 1) : ‖V‖ ≤ 1 := by
  obtain ⟨z, a, b⟩ := V.exists_norm_eq_mul_self
  --> z : ℂ;  a : ‖z‖ = 1;  b : ↑‖V‖ = z * V
  simpa [← b] using (h.run z (fun _ _ => 0) le_rfl (.giveUp (by simp) le_rfl) fun _ v h => .giveUp ((Complex.abs_re_le_norm _).trans (by simpa [a])) le_rfl).abs

theorem draws_congr (h : Draws N t g V P) (e : ∀ x < N, ∀ d, g' x d = g x d) : Draws N t g' V P :=
  ⟨fun z F a b c => (h.run z F a b c).congr fun x h d => by rw [e x (mem_range.1 h)]⟩

variable [F : Up.Facts]

def mean (μ up s : ℕ) (v : Ty) (e : ℕ → ℂ) (f : Rec → ℂ) : ℂ := (tot μ 0 up s v : ℂ)⁻¹ *
  (∑ c ∈ range 2, ending μ up v c * e c + ∑ i ∈ range (cells up s), ∑ R ∈ row up (up * s + i) v, rate μ up R * f R)

theorem Odds.second {α p ε} {Q : Post α} (h : Odds u p) (z) (v : ℕ → ℂ) (F : ℕ → Draw → α) (hT : t < T) (h0 : Est Q (range 1) (t + 1) T (fun _ => F 0) 0 ε)
    (h1 : ∀ i < uSize u, p i ≠ 0 → Est Q (range 1) (t + 1) T (fun _ => F (uCode u i % 8796093022208)) (z * v i).re ε) :
    Est Q (range M) t T (fun y d => F (second M t u y d) d) (z * ∑ i ∈ range (uSize u), p i * v i).re (ε + 1 / 2 ^ 37) := by
  by_cases e : M = 65536 <;> simp only [Dp.second, e, if_true, if_false]
  --> e : M = 65536  ⊢ Est Q (range 65536) t T (fun y d => F (uDraw d t u y 1) d) … (ε + 1 / 2 ^ 37)
  · simpa only [mul_one, one_mul, Nat.div_one] using h.draw z v (one_mul _) one_pos (fun c _ => F c) hT h0 h1
  --> e : ¬M = 65536
  --> ⊢ Est Q (range M) t T (fun y d => F (uSearch u (randint d t 4611686018427387904) % 8796093022208) d) … (ε + 1 / 2 ^ 37)
  exact .fresh t 4611686018427387904 (h.est z v F h0 h1) fun _ d _ e => by rw [e, search_eq h.lt (.inl rfl)]

namespace At

variable (h : At μ up s v)
include h

theorem digits (hz : z < 2) (e : u = urn μ z up s v) : Used u ∧ u / 74240 = s ∧ u / 37120 % 2 = μ ∧ 37120 * (u / 37120) = 74240 * s + 37120 * μ ∧
    u / 18560 % 2 = z ∧ u / 9280 % 2 = up ∧ u % 18560 = 9280 * up + node v ∧ u % 9280 = node v := by
  replace h := And.intro h.lt h.is.node.1; rw [urn] at e
  --> e : u = 74240 * s + 37120 * μ + (18560 * z + (9280 * up + node v))
  --> h : (μ < 1 ∧ up < 2 ∧ s ≤ kS) ∧ node v < 9280
  have d {n q r} (h : r + n * q = u) (k : r < n) : u / n = q ∧ u % n = r := (Nat.div_mod_unique k.pos).2 ⟨h, k⟩
  have a := @d 74240 s (37120 * μ + 18560 * z + 9280 * up + node v) (by rw [e]; ring) (by omega)
  --> a : u / 74240 = s ∧ u % 74240 = 37120 * μ + 18560 * z + 9280 * up + node v
  have b := @d 37120 (2 * s + μ) (18560 * z + 9280 * up + node v) (by rw [e]; ring) (by omega)
  --> b : u / 37120 = 2 * s + μ ∧ u % 37120 = 18560 * z + 9280 * up + node v
  have c := @d 18560 (2 * (2 * s + μ) + z) (9280 * up + node v) (by rw [e]; ring) (by omega)
  --> c : u / 18560 = 2 * (2 * s + μ) + z ∧ u % 18560 = 9280 * up + node v
  replace d := @d 9280 (2 * (4 * s + 2 * μ + z) + up) (node v) (by rw [e]; ring) h.2
  --> d : u / 9280 = 2 * (4 * s + 2 * μ + z) + up ∧ u % 9280 = node v
  exact ⟨⟨Nat.lt_of_lt_of_le (Nat.lt_mul_div_succ u (by simp)) (Nat.mul_le_mul_left 74240 (by simp [a, h])), by rw [b.1, Nat.mul_add_mod, Nat.lt_one_iff.1 h.1.1]⟩, by
    --> ⊢ u / 74240 = s ∧ u / 37120 % 2 = μ ∧ 37120 * (u / 37120) = 74240 * s + 37120 * μ ∧ u / 18560 % 2 = z ∧ u / 9280 % 2 = up ∧ u % 18560 = 9280 * up + node v ∧ u % 9280 = node v
    simp only [a, b, c, d, Nat.mul_add_mod, Nat.mod_eq_of_lt, h, hz, h.1.1.trans one_lt_two, true_and, and_true]; /-> ⊢ 37120 * (2 * s + μ) = 74240 * s + 37120 * μ -/ ring⟩

theorem cell (i) : uCell (urn μ 0 up s v) + 74240 * i = urn μ 1 up (up * s + i) v := by
  simp only [uCell, h.digits two_pos rfl]
  --> ⊢ (18560 + if up = 0 then urn μ 0 up s v % 74240 else urn μ 0 up s v) + 74240 * i = urn μ 1 up (up * s + i) v
  replace h := And.intro h.lt h.is.node.1
  --> h : (μ < 1 ∧ up < 2 ∧ s ≤ kS) ∧ node v < 9280
  obtain rfl | rfl : up = 0 ∨ up = 1 := (by omega) <;> simp only [urn, if_true, one_ne_zero, if_false, zero_mul, one_mul, zero_add, add_assoc (74240 * s), Nat.mul_add_mod]
  --> ⊢ 18560 + (37120 * μ + (18560 * 0 + (9280 * 0 + node v))) % 74240 + 74240 * i = 74240 * i + 37120 * μ + (18560 * 1 + (9280 * 0 + node v))
  · rw [Nat.mod_eq_of_lt (by omega)]; /-> ⊢ 18560 + … + 74240 * i = … -/ ring
  --> ⊢ 18560 + (74240 * s + (37120 * μ + (18560 * 0 + (9280 * 1 + node v)))) + 74240 * i = 74240 * (s + i) + 37120 * μ + (18560 * 1 + (9280 * 1 + node v))
  ring

theorem size : uSize (urn μ 0 up s v) = 2 + cells up s ∧ uSize (urn μ 1 up s v) = uLen (9280 * up + node v) := by
  simp [uSize, h.digits two_pos rfl, h.digits one_lt_two rfl, h.is.node, cells]

theorem merges : Odds (urn μ 1 up s v) fun i => rate μ up (nth s (9280 * up + node v) i) / tot μ 1 up s v := by
  have D := h.digits one_lt_two rfl
  --> D : Used (urn μ 1 up s v) ∧ urn μ 1 up s v / 74240 = s ∧ urn μ 1 up s v / 37120 % 2 = μ ∧ 37120 * (urn μ 1 up s v / 37120) = 74240 * s + 37120 * μ ∧ urn μ 1 up s v / 18560 % 2 = 1 ∧ urn μ 1 up s v / 9280 % 2 = up ∧ urn μ 1 up s v % 18560 = 9280 * up + node v ∧ urn μ 1 up s v % 9280 = node v
  refine ⟨D.1, fun i hi => ?_⟩
  --> i : ℕ;  hi : i < uSize (urn μ 1 up s v)
  --> ⊢ ∃ L, uCost (urn μ 1 up s v) i = L - (72057594037927936 + uTot (urn μ 1 up s v)) ∧ Co (… * (pw 72057594037927936 * pw ↑(uTot (urn μ 1 up s v)))) L 8
  have e := @pack_nth s (9280 * up + node v) i
  --> e : pack (nth s (9280 * up + node v) i) = uWord (uStart (9280 * up + node v) + i)
  have k := mem_row.1 (nth_mem (s := s) h.lt.2.1 h.is (hi.trans_eq h.size.2))
  --> k : Ok (nth s (9280 * up + node v) i) ∧ (nth s (9280 * up + node v) i).s = s ∧ own up (nth s (9280 * up + node v) i) = v
  simp only [uCost, uTerm, D, if_true, ← e, div_tot]
  generalize nth _ _ _ = R at e k ⊢; obtain ⟨k, rfl, rfl⟩ := k; rw [k.parts.2.1]
  --> R : Rec;  k : Ok R;  e : pack R = uWord (uStart (9280 * up + node (own up R)) + i)
  --> h : At μ up R.s (own up R)
  --> D : Used (urn μ 1 up R.s (own up R)) ∧ urn μ 1 up R.s (own up R) / 74240 = R.s ∧ urn μ 1 up R.s (own up R) / 37120 % 2 = μ ∧ 37120 * (urn μ 1 up R.s (own up R) / 37120) = 74240 * R.s + 37120 * μ ∧ urn μ 1 up R.s (own up R) / 18560 % 2 = 1 ∧ urn μ 1 up R.s (own up R) / 9280 % 2 = up ∧ urn μ 1 up R.s (own up R) % 18560 = 9280 * up + node (own up R) ∧ urn μ 1 up R.s (own up R) % 9280 = node (own up R)
  --> hi : i < uSize (urn μ 1 up R.s (own up R))  ⊢ (long)
  refine ⟨_, rfl, (((k.co h.lt.2.2 e).mul (co_pw _)).mul (co_pw _)).mono (f := 8) ?_⟩
  --> ⊢ rate μ up R / 1024 ^ ord up (own up R) * pw 72057594037927936 = coef R * pw 72057594037927936 * pw ↑(uTot (74240 * R.s + 37120 * μ + (pack R % 16384 + 64 * R.m))) * pw ↑(uTot (74240 * R.s + 37120 * μ + (pack R / 16384 % 16384 + if up = 0 then 64 * R.m else 9280 + pack R % 16384)))
  have a : pack R / 16384 % 16384 + (if up = 0 then 64 * R.m else 9280 + pack R % 16384) = 9280 * up + node (own (1 - up) R) ∧
      ord up (own up R) = ord 0 (snd R) + ord up (own (1 - up) R) := by
    have l : R.a + R.b < 13 := k.2.2.2.lt.1; have := h.lt.2.1
    --> this : up < 2
    interval_cases up <;> simp [own, add_left_comm _ 9280, k.parts] <;> simp [ord, top, fst, snd] <;> clear * - l <;> omega
  simp only [k.parts, a, rate, tot, mass, urn, mul_zero, zero_add, pow_add]
  generalize uTot _ = a; generalize uTot _ = b; /-> a b : ℕ  ⊢ coef R * (1024 ^ ord 0 (snd R) * pw ↑a) * (1024 ^ ord up (own (1 - up) R) * pw ↑b) / (1024 ^ ord 0 (snd R) * 1024 ^ ord up (own (1 - up) R)) * pw 72057594037927936 = coef R * pw 72057594037927936 * pw ↑a * pw ↑b -/ field_simp

theorem odds : Odds (urn μ 0 up s v) fun i => (if i < 2 then ending μ up v i else tot μ 1 up (up * s + (i - 2)) v) / tot μ 0 up s v := by
  have D := h.digits two_pos rfl
  --> D : Used (urn μ 0 up s v) ∧ urn μ 0 up s v / 74240 = s ∧ urn μ 0 up s v / 37120 % 2 = μ ∧ 37120 * (urn μ 0 up s v / 37120) = 74240 * s + 37120 * μ ∧ urn μ 0 up s v / 18560 % 2 = 0 ∧ urn μ 0 up s v / 9280 % 2 = up ∧ urn μ 0 up s v % 18560 = 9280 * up + node v ∧ urn μ 0 up s v % 9280 = node v
  refine ⟨D.1, fun i hi => ?_⟩
  --> i : ℕ;  hi : i < uSize (urn μ 0 up s v)
  --> ⊢ ∃ L, uCost (urn μ 0 up s v) i = L - (72057594037927936 + uTot (urn μ 0 up s v)) ∧ Co (… * (pw 72057594037927936 * pw ↑(uTot (urn μ 0 up s v)))) L 8
  simp only [uCost, D, zero_ne_one, if_false, div_tot, h.cell]
  --> ⊢ ∃ L, (if i < 2 then uEnd (8 * node v + 4 * up + 2 * μ + i) else 72057594037927936 + uTot (urn μ 1 up (up * s + (i - 2)) v)) - … = L - (72057594037927936 + uTot (urn μ 0 up s v)) ∧ Co (… / 1024 ^ ord up v * pw 72057594037927936) L 8
  refine ⟨_, rfl, ?_⟩; clear D hi
  --> ⊢ Co … (if i < 2 then uEnd (8 * node v + 4 * up + 2 * μ + i) else 72057594037927936 + uTot (urn μ 1 up (up * s + (i - 2)) v)) 8
  split; swap
  --> h✝ : ¬i < 2
  --> ⊢ Co (tot μ 1 up (up * s + (i - 2)) v / 1024 ^ ord up v * pw 72057594037927936) (72057594037927936 + …) 8
  · refine ((co_pw _).mul (co_pw _)).mono ?_
    --> ⊢ … * pw 72057594037927936 = pw ↑72057594037927936 * pw ↑(uTot (urn μ 1 up (up * s + (i - 2)) v))
    rw [tot, mass, mul_div_cancel_left₀ _ (by simp), Nat.cast_ofNat, mul_comm]
  --> h✝ : i < 2
  --> ⊢ Co (ending μ up v i / 1024 ^ ord up v * pw 72057594037927936) (uEnd (8 * node v + 4 * up + 2 * μ + i)) 8
  have n := h.is.node; have l := h.lt
  --> n : node v < 9280 ∧ (node v % 16 = v.n ∧ node v / 16 % 4 = v.η ∧ node v / 64 = v.j) ∧ uIs (node v) = 1
  --> l : μ < 1 ∧ up < 2 ∧ s ≤ kS
  generalize e : 8 * node v + 4 * up + 2 * μ + i = p
  --> p : ℕ;  e : 8 * node v + 4 * up + 2 * μ + i = p
  --> ⊢ Co (ending μ up v i / 1024 ^ ord up v * pw 72057594037927936) (uEnd p) 8
  have d : p % 2 = i ∧ p / 2 % 2 = μ ∧ p / 4 % 2 = up ∧ p / 8 = node v ∧ (node v / 16 = 2 ↔ v.η = 2 ∧ v.j = 0) := by
    replace h := h.is.lt; clear n; rw [show p / 2 = 4 * node v + 2 * up + μ by omega, show p / 4 = 2 * node v + up by omega]; rw [node] at *; /-> e : 8 * (v.n + 16 * v.η + 64 * v.j) + 4 * up + 2 * μ + i = p;  h : v.n < 13 ∧ v.η < 3 ∧ v.j < 145  ⊢ p % 2 = i ∧ (4 * (v.n + 16 * v.η + 64 * v.j) + 2 * up + μ) % 2 = μ ∧ (2 * (v.n + 16 * v.η + 64 * v.j) + up) % 2 = up ∧ p / 8 = v.n + 16 * v.η + 64 * v.j ∧ ((v.n + 16 * v.η + 64 * v.j) / 16 = 2 ↔ v.η = 2 ∧ v.j = 0) -/ omega
  have a : pw 175921860444160 = 1024⁻¹ := by norm_num [pw]
  have b k : pw (175921860444160 * k : ℕ) = (1024 ^ k)⁻¹ := by
    clear * - a; induction k; simp; rw [Nat.mul_succ, Nat.cast_add, pw_add, Nat.cast_ofNat, pow_succ, mul_inv]; /-> a✝ : pw ↑(175921860444160 * n✝) = (1024 ^ n✝)⁻¹  ⊢ pw ↑(175921860444160 * n✝) * pw 175921860444160 = (1024 ^ n✝)⁻¹ * 1024⁻¹ -/ congr
  simp only [uEnd, d, n, one_ne_zero, if_false, ending, ord, ← leafCost.eq_1]; split
  --> h✝ : up = 0
  --> ⊢ Co (mass v.n (leafCost v i) * mass 1 (hTilt i v.η v.j) ^ μ / 1024 ^ v.n * pw 72057594037927936) (leafCost v i + if μ = 0 then 72057594037927936 else 71881672177483776 + hTilt i v.η v.j) 8
  · generalize leafCost v i = x, hTilt _ _ _ = y
    --> x y : ℕ
    --> ⊢ Co (mass v.n x * mass 1 y ^ μ / 1024 ^ v.n * pw 72057594037927936) (x + if μ = 0 then 72057594037927936 else 71881672177483776 + y) 8
    have c := pw_sub 72057594037927936 175921860444160; norm_num [a] at c
    --> c : pw 71881672177483776 = pw 72057594037927936 / (1 / 1024)
    refine (co_pw _).mono ?_
    --> ⊢ … * pw 72057594037927936 = pw ↑…
    obtain rfl | rfl : μ = 0 ∨ μ = 1 := (by clear * - l; omega) <;> simp [mass, pw_add, c]
    --> ⊢ 1024 ^ v.n * pw ↑x * (1024 * pw ↑y) / 1024 ^ v.n * pw 72057594037927936 = pw ↑x * (pw 72057594037927936 * 1024 * pw ↑y)
    field_simp
  --> h✝ : ¬up = 0
  --> ⊢ Co (↑(if i = 0 ∧ v.η = 2 ∧ v.j = 0 then hM μ v.n else 0) / 1024 ^ (400 - v.n) * pw 72057594037927936) (54043195528445952 + 175921860444160 * (400 - v.n) + uCostOf ↑(if i = 0 ∧ v.η = 2 ∧ v.j = 0 then hM μ v.n else 0)) 8
  refine (((co_pw _).mul (co_pw _)).mul (co_cost (Nat.cast_nonneg _) ?_)).mono ?_
  --> ⊢ 0 < uCostOf ↑(if i = 0 ∧ v.η = 2 ∧ v.j = 0 then hM μ v.n else 0)
  · split; /-> h✝ : i = 0 ∧ v.η = 2 ∧ v.j = 0  ⊢ 0 < uCostOf ↑(hM μ v.n) -/ exacts [F.out.2.1 μ l.1 _ h.is.1, by simp [uCostOf]]
  --> ⊢ … * pw 72057594037927936 = pw ↑54043195528445952 * pw ↑(175921860444160 * (400 - v.n)) * (… * pw 18014398509481984)
  rw [b, Nat.cast_ofNat, show (72057594037927936 : ℝ) = 54043195528445952 + 18014398509481984 by norm_num, pw_add]; /-> ⊢ … * (pw 54043195528445952 * pw 18014398509481984) = pw 54043195528445952 * (1024 ^ (400 - v.n))⁻¹ * … -/ field_simp

theorem sum_le : ∑ R ∈ row up s v, rate μ up R ≤ tot μ 1 up s v ∧
    ∑ c ∈ range 2, ending μ up v c + ∑ i ∈ range (cells up s), tot μ 1 up (up * s + i) v ≤ tot μ 0 up s v := by
  have := And.intro h.merges.sum_le h.odds.sum_le
  --> this : ∑ i ∈ range (uSize (urn μ 1 up s v)), rate μ up (nth s (9280 * up + node v) i) / tot μ 1 up s v ≤ 1 ∧ ∑ i ∈ range (uSize (urn μ 0 up s v)), (if i < 2 then ending μ up v i else tot μ 1 up (up * s + (i - 2)) v) / tot μ 0 up s v ≤ 1
  rw [h.size.1, sum_range_add] at this
  --> this : … ∧ ∑ x ∈ range 2, (if x < 2 then ending μ up v x else tot μ 1 up (up * s + (x - 2)) v) / tot μ 0 up s v + ∑ x ∈ range (cells up s), (if 2 + x < 2 then ending μ up v (2 + x) else tot μ 1 up (up * s + (2 + x - 2)) v) / tot μ 0 up s v ≤ 1
  simpa [← sum_div, div_le_one tot_pos, h.size, sum_row h.lt.2.1 h.is, sum_range_succ, ← add_div, add_comm 2] using this

variable {S : Shapes} {e : ℕ → ℂ} {f : Rec → ℂ} (hs : s < kS) (t : ℕ) (he : ∀ c < 2, ending μ up v c ≠ 0 → P (c + 1) (e c))
  (hf : ∀ c R, unpack c = R → R.Ok S → own up R = v → P c (f R))
include hs he hf

theorem draws (hN : k * N = 65536) (hM : 0 < M) : Draws (N * M) t
    (fun x d => let c := uDraw d t (urn μ 0 up s v) (k * (x / M)) k; if c < 3 then c else second M (t + 1) c (x % M) d) (mean μ up s v e f) P := by
  refine ⟨@fun _ Q T ε z F hT h0 h1 => ?_⟩
  --> x✝ : Type;  Q : Post x✝;  T : ℕ;  ε : ℝ;  z : ℂ;  F : ℕ → Draw → x✝;  hT : t + 16 ≤ T
  --> h0 : Est Q (range 1) (t + 16) T (fun x => F 0) 0 ε
  --> h1 : ∀ (c : ℕ) (v : ℂ), P c v → Est Q (range 1) (t + 16) T (fun x => F c) (z * v).re ε
  --> ⊢ Est Q (range (N * M)) t T (fun x d => F (let c := …; …) d) (z * mean μ up s v e f).re (ε + 1 / 2 ^ 36)
  have A := h.odds.draw (Q := Q) (t := t) (T := T) (ε := ε + 1 / 2 ^ 37) z (fun i => if i < 2 then e i else
    (∑ R ∈ row up (up * s + (i - 2)) v, rate μ up R * f R) / tot μ 1 up (up * s + (i - 2)) v) hN hM
    (fun c y d => F (if c < 3 then c else second M (t + 1) c y d) d) (by omega) (h0.any.mono rfl (by simp))
  refine (A fun i hi hp => ?_).mono ?_ (by linarith only); swap
  --> ⊢ (z * mean μ up s v e f).re = (z * ∑ i ∈ range (uSize (urn μ 0 up s v)), ↑((if i < 2 then ending μ up v i else tot μ 1 up (up * s + (i - 2)) v) / tot μ 0 up s v) * if i < 2 then e i else (∑ R ∈ row up (up * s + (i - 2)) v, ↑(rate μ up R) * f R) / ↑(tot μ 1 up (up * s + (i - 2)) v)).re
  · rw [h.size.1, sum_range_add, mean]
    refine congrArg (fun x => (z * x).re) ?_
    simp [sum_range_succ, div_mul_div_cancel₀' tot_ne, ← sum_div, add_comm 2]; /-> ⊢ (↑(tot μ 0 up s v))⁻¹ * (↑(ending μ up v 0) * e 0 + ↑(ending μ up v 1) * e 1 + ∑ i ∈ range (cells up s), ∑ R ∈ row up (up * s + i) v, ↑(rate μ up R) * f R) = ↑(ending μ up v 0) / ↑(tot μ 0 up s v) * e 0 + ↑(ending μ up v 1) / ↑(tot μ 0 up s v) * e 1 + (∑ i ∈ range (cells up s), ∑ R ∈ row up (up * s + i) v, ↑(rate μ up R) * f R) / ↑(tot μ 0 up s v) -/ ring
  --> i : ℕ;  hi : i < uSize (urn μ 0 up s v)
  --> hp : (if i < 2 then ending μ up v i else tot μ 1 up (up * s + (i - 2)) v) / tot μ 0 up s v ≠ 0
  --> ⊢ Est Q (range M) (t + 1) T (fun y d => F (if uCode (urn μ 0 up s v) i % 8796093022208 < 3 then uCode (urn μ 0 up s v) i % 8796093022208 else second M (t + 1) (uCode (urn μ 0 up s v) i % 8796093022208) y d) d) (z * if i < 2 then e i else (∑ R ∈ row up (up * s + (i - 2)) v, ↑(rate μ up R) * f R) / ↑(tot μ 1 up (up * s + (i - 2)) v)).re (ε + 1 / 2 ^ 37)
  clear A
  rw [h.size.1, cells] at hi
  --> hi : i < 2 + if up = 0 then s + 1 else kS - s
  simp only [uCode, h.digits two_pos rfl, zero_ne_one, if_false, h.cell]
  --> ⊢ Est Q (range M) (t + 1) T (fun y d => F (if (if i < 2 then i + 1 else urn μ 1 up (up * s + (i - 2)) v) % 8796093022208 < 3 then (if i < 2 then i + 1 else urn μ 1 up (up * s + (i - 2)) v) % 8796093022208 else second M (t + 1) ((if i < 2 then i + 1 else urn μ 1 up (up * s + (i - 2)) v) % 8796093022208) y d) d) … (ε + 1 / 2 ^ 37)
  by_cases l : i < 2 <;> simp only [l, if_true, if_false] at hp ⊢
  --> l : i < 2;  hp : ending μ up v i / tot μ 0 up s v ≠ 0
  --> ⊢ Est Q (range M) (t + 1) T (fun y d => F (if (i + 1) % 8796093022208 < 3 then (i + 1) % 8796093022208 else second M (t + 1) ((i + 1) % 8796093022208) y d) d) (z * e i).re (ε + 1 / 2 ^ 37)
  · simp only [show (i + 1) % 8796093022208 = i + 1 ∧ i + 1 < 3 by clear * - l; omega, if_true]
    --> ⊢ Est Q (range M) (t + 1) T (fun y d => F (i + 1) d) (z * e i).re (ε + 1 / 2 ^ 37)
    exact (h1 _ _ (he i l (div_ne_zero_iff.1 hp).1)).any.mono rfl (by simp)
  --> l : ¬i < 2;  hp : tot μ 1 up (up * s + (i - 2)) v / tot μ 0 up s v ≠ 0
  --> ⊢ Est Q (range M) (t + 1) T (fun y d => F (if urn μ 1 up (up * s + (i - 2)) v % 8796093022208 < 3 then urn μ 1 up (up * s + (i - 2)) v % 8796093022208 else second M (t + 1) (urn μ 1 up (up * s + (i - 2)) v % 8796093022208) y d) d) (z * (… / ↑(tot μ 1 up (up * s + (i - 2)) v))).re (ε + 1 / 2 ^ 37)
  replace hs : up * s + (i - 2) < kS := by have := h.lt.2.1; clear * - this hi hs l; /-> F : Up.Facts;  this : up < 2 -/ interval_cases up <;> simp at hi <;> omega
  clear hi hp; generalize up * s + _ = r at hs ⊢
  --> r : ℕ;  hs : r < kS
  --> ⊢ Est Q (range M) (t + 1) T (fun y d => F (if urn μ 1 up r v % 8796093022208 < 3 then urn μ 1 up r v % 8796093022208 else second M (t + 1) (urn μ 1 up r v % 8796093022208) y d) d) (z * ((∑ R ∈ row up r v, ↑(rate μ up R) * f R) / ↑(tot μ 1 up r v))).re (ε + 1 / 2 ^ 37)
  replace h : At μ up r v := ⟨⟨h.lt.1, h.lt.2.1, hs.le⟩, h.is⟩
  have D := h.digits one_lt_two rfl
  --> D : Used (urn μ 1 up r v) ∧ urn μ 1 up r v / 74240 = r ∧ urn μ 1 up r v / 37120 % 2 = μ ∧ 37120 * (urn μ 1 up r v / 37120) = 74240 * r + 37120 * μ ∧ urn μ 1 up r v / 18560 % 2 = 1 ∧ urn μ 1 up r v / 9280 % 2 = up ∧ urn μ 1 up r v % 18560 = 9280 * up + node v ∧ urn μ 1 up r v % 9280 = node v
  have b := hs.trans_le Ker.bounds.2.2.2.1
  --> b : r < 125
  simp only [show urn μ 1 up r v % 8796093022208 = urn μ 1 up r v ∧ ¬urn μ 1 up r v < 3 by
    have := And.intro h.lt h.is.node.1; clear * - b this; rw [urn]; omega, if_false]
  --> ⊢ Est Q (range M) (t + 1) T (fun y d => F (second M (t + 1) (urn μ 1 up r v) y d) d) … (ε + 1 / 2 ^ 37)
  have A := h.merges.second (M := M) (t := t + 1) (T := T) z (f <| nth r (9280 * up + node v) ·) F (by clear * - hT; omega) (h0.mono rfl le_rfl (by simp))
  refine (A fun i hi _ => ?_).mono ?_ le_rfl (by simp); swap
  --> ⊢ … = (z * ∑ i ∈ range (uSize (urn μ 1 up r v)), ↑(rate μ up (nth r (9280 * up + node v) i) / tot μ 1 up r v) * f (nth r (9280 * up + node v) i)).re
  · simp only [sum_row h.lt.2.1 h.is, h.size, sum_div, Complex.ofReal_div, div_mul_eq_mul_div]
  --> Q : Post x✝¹;  F : ℕ → Draw → x✝¹;  l : ¬i✝ < 2;  hi : i < uSize (urn μ 1 up r v)
  --> x✝ : rate μ up (nth r (9280 * up + node v) i) / tot μ 1 up r v ≠ 0
  --> ⊢ Est Q (range 1) (t + 1 + 1) T (fun x => F (uCode (urn μ 1 up r v) i % 8796093022208)) (z * f (nth r (9280 * up + node v) i)).re ε
  have k := mem_row.1 (nth_mem (s := r) h.lt.2.1 h.is (hi.trans_eq h.size.2))
  --> hN : k✝ * N = 65536
  --> k : Ok (nth r (9280 * up + node v) i) ∧ (nth r (9280 * up + node v) i).s = r ∧ own up (nth r (9280 * up + node v) i) = v
  simp only [uCode, D, if_true, ← @pack_nth r]
  --> ⊢ Est Q (range 1) (t + 1 + 1) T (fun x => F ((pack (nth r (9280 * up + node v) i) + 68719476736 * r) % 8796093022208)) … ε
  obtain ⟨R, hR⟩ : ∃ R, nth r (9280 * up + node v) i = R := ⟨_, rfl⟩
  rw [hR] at k ⊢; clear hR; obtain ⟨k, rfl, e⟩ := k
  --> he : ∀ c < 2, ending μ up v c ≠ 0 → P (c + 1) (e✝ c);  k : Ok R;  e : own up R = v;  hs : R.s < kS
  --> h : At μ up R.s v
  --> D : Used (urn μ 1 up R.s v) ∧ urn μ 1 up R.s v / 74240 = R.s ∧ urn μ 1 up R.s v / 37120 % 2 = μ ∧ 37120 * (urn μ 1 up R.s v / 37120) = 74240 * R.s + 37120 * μ ∧ urn μ 1 up R.s v / 18560 % 2 = 1 ∧ urn μ 1 up R.s v / 9280 % 2 = up ∧ urn μ 1 up R.s v % 18560 = 9280 * up + node v ∧ urn μ 1 up R.s v % 9280 = node v
  --> b : R.s < 125;  hi : i < uSize (urn μ 1 up R.s v)
  --> x✝ : rate μ up (nth R.s (9280 * up + node v) i) / tot μ 1 up R.s v ≠ 0
  --> ⊢ Est Q (range 1) (t + 1 + 1) T (fun x => F ((pack R + 68719476736 * R.s) % 8796093022208)) (z * f R).re ε
  rw [Nat.mod_eq_of_lt (by have := k.parts.1; clear * - this b; /-> k : ℕ;  F : Up.Facts;  e : ℕ → ℂ;  this : pack R < 68719476736  ⊢ pack R + 68719476736 * R.s < 8796093022208 -/ omega)]
  --> ⊢ Est Q (range 1) (t + 1 + 1) T (fun x => F (pack R + 68719476736 * R.s)) (z * f R).re ε
  exact (h1 _ _ (hf _ R (k.unpack R.s) ⟨⟨hs, k.1⟩, k.2⟩ e)).mono rfl le_rfl (by simp)

theorem rise (k : up = 1) : Draws 1073741824 t (fun y d => uUp d t y μ s v.n v.η v.j) (mean μ up s v e f) P := by
  refine draws_congr (h.draws hs t he hf (k := 4) (N := 16384) (M := 65536) rfl (by simp)) fun x _ d => ?_
  --> x : ℕ;  x✝ : x < 1073741824;  d : Draw
  --> ⊢ uUp d t x μ s v.n v.η v.j = have c := uDraw d t (urn μ 0 up s v) (4 * (x / 65536)) 4; if c < 3 then c else second 65536 (t + 1) c (x % 65536) d
  simp only [uUp, second, urn, k, node, if_true, mul_zero, zero_add, mul_one]

theorem fall (k : up = 0) : Draws 65536 t (fun y d => uDown d t y μ s v.n v.η v.j) (mean μ up s v e f) P := by
  refine draws_congr (h.draws hs t he hf (one_mul _) one_pos) fun x hx d => ?_
  --> x : ℕ;  hx : x < 65536;  d : Draw
  --> ⊢ uDown d t x μ s v.n v.η v.j = have c := uDraw d t (urn μ 0 up s v) (1 * (x / 1)) 1; if c < 3 then c else second 1 (t + 1) c (x % 1) d
  have a : 74240 * s + 37120 * μ + node v = urn μ 0 up s v ∧ ¬9280 ≤ urn μ 0 up s v % 37120 := by have := h.is.node.1; rw [urn]; /-> this : node v < 9280  ⊢ 74240 * s + 37120 * μ + node v = 74240 * s + 37120 * μ + (18560 * 0 + (9280 * up + node v)) ∧ ¬9280 ≤ (74240 * s + 37120 * μ + (18560 * 0 + (9280 * up + node v))) % 37120 -/ omega
  have l := (h.digits two_pos rfl).1
  --> l : Used (urn μ 0 up s v)
  generalize urn _ _ _ _ _ = u at a l ⊢
  --> u : ℕ;  a : 74240 * s + 37120 * μ + node v = u ∧ ¬9280 ≤ u % 37120;  l : Used u
  --> ⊢ uDown d t x μ s v.n v.η v.j = have c := uDraw d t u (1 * (x / 1)) 1; …
  have e := ite_eq_right_iff.2 fun h => (search_at (t := t) l one_pos (Nat.zero_le _) h d).trans (draw_eq l one_pos hx d).symm
  --> he : ∀ c < 2, ending μ up v c ≠ 0 → P (c + 1) (e✝ c)
  --> e : (if x + 1 ≤ uSearch u 0 / 70368744177664 then uSearch u 0 % 8796093022208 else uDraw d t u x 1) = uDraw d t u x 1
  simp only [uDown, second, ← node.eq_1, a, ((F.out.1 u l.1).neg_resolve_left l.2).2.1.resolve_left a.2, e, Nat.reduceEqDiff, if_false, one_mul, Nat.div_one]

end At

end

end Dp
end

section -- Tab.Fix
/-! Fixed-point arithmetic. -/

namespace Tab

open Finset H Numerics

set_option maxHeartbeats 200000

def Near (X : ℕ) (x : ℝ) (ε : ℕ) : Prop := X ≤ 2 ^ 62 ∧ (ε ≤ 2 ^ 58 → |X - 2 ^ 61 * (1 + x)| ≤ (ε : ℝ))

def Coef (C : ℕ) (c : ℝ) : Prop := C < 2 ^ 62 → |C - 2 ^ 62 * ((-1) ^ C * c)| ≤ 2.4

variable {X C k n ε δ : ℕ} {x y c : ℝ}

theorem Near.mono (h : Near X x ε) (e : y = x) (hε : ε ≤ δ) : Near X y δ := ⟨h.1, fun a => by grw [e, h.2 (hε.trans a), hε]⟩

theorem sign_eq (n : ℕ) : (-1 : ℝ) ^ n = if n % 2 = 0 then 1 else -1 := by simp only [neg_one_pow_eq_ite, Nat.even_iff]

theorem Near.flip (h : Near X x ε) (n : ℕ) : Near (if n % 2 = 0 then X else 4611686018427387904 - X) ((-1) ^ n * x) ε := by
  rw [sign_eq]; split
  --> h✝ : n % 2 = 0  ⊢ Near X (1 * x) ε
  · rwa [one_mul]
  --> h✝ : ¬n % 2 = 0  ⊢ Near (4611686018427387904 - X) (-1 * x) ε
  refine ⟨by omega, fun a => (h.2 a).trans_eq' ?_⟩
  --> a : ε ≤ 2 ^ 58  ⊢ |↑X - 2 ^ 61 * (1 + x)| = |↑(4611686018427387904 - X) - 2 ^ 61 * (1 + -1 * x)|
  rw [Nat.cast_sub (h.1.trans_eq (by norm_num)), abs_sub_comm]; push_cast; /-> ⊢ |2 ^ 61 * (1 + x) - ↑X| = |4611686018427387904 - ↑X - 2 ^ 61 * (1 + -1 * x)| -/ ring_nf

theorem coef_tRound : Coef (tRound x) x := by
  unfold tRound; extract_lets Z; intro h
  --> Z : ℕ
  --> h : (if Z < 2305843009213693952 then 2 * (2305843009213693952 - Z) + 1 else 2 * (Z - 2305843009213693952)) < 2 ^ 62
  --> ⊢ |↑(if Z < 2305843009213693952 then 2 * (2305843009213693952 - Z) + 1 else 2 * (Z - 2305843009213693952)) - 2 ^ 62 * (((-1) ^ if Z < 2305843009213693952 then 2 * (2305843009213693952 - Z) + 1 else 2 * (Z - 2305843009213693952)) * x)| ≤ 2.4
  have : Z = _ := hFloor_eq ..
  --> this : Z = min ⌊2305843009213693952 * (1 + x) + 0.3⌋₊ (2 ^ 63 - 1)
  have : ⌊2305843009213693952 * (1 + x) + 0.3⌋₊ = Z ∧ Z ≠ 0 := by split at h <;> omega
  have := (Nat.floor_eq_iff' this.2).1 this.1
  --> this : ↑Z ≤ 2305843009213693952 * (1 + x) + 0.3 ∧ 2305843009213693952 * (1 + x) + 0.3 < ↑Z + 1
  rw [sign_eq, abs_le]; split_ifs <;> try omega
  --> h✝¹ : Z < 2305843009213693952;  h✝ : ¬(2 * (2305843009213693952 - Z) + 1) % 2 = 0
  --> ⊢ -2.4 ≤ ↑(2 * (2305843009213693952 - Z) + 1) - 2 ^ 62 * (-1 * x) ∧ ↑(2 * (2305843009213693952 - Z) + 1) - 2 ^ 62 * (-1 * x) ≤ 2.4
  all_goals push_cast; rw [Nat.cast_sub (by omega)]; push_cast; constructor <;> linarith

theorem Near.mul (h : Near X x ε) (hc : Coef C c) (hC : C < 2 ^ 62) :
    tMul C X ≤ C ∧ (ε ≤ 2 ^ 58 → |tMul C X - C / 2 - 2 ^ 61 * (c * x)| ≤ C * (ε / 2 ^ 62 : ℝ) + 3.5) := by
  replace h := h.flip C; replace hc := hc hC
  --> h : Near (if C % 2 = 0 then X else 4611686018427387904 - X) ((-1) ^ C * x) ε
  --> hc : |↑C - 2 ^ 62 * ((-1) ^ C * c)| ≤ 2.4
  rw [tMul, show c * x = (-1) ^ C * c * ((-1) ^ C * x) by rw [sign_eq]; /-> ⊢ c * x = (if C % 2 = 0 then 1 else -1) * c * ((if C % 2 = 0 then 1 else -1) * x) -/ split <;> ring]
  generalize ite (C % 2 = 0) X _ = Y, (-1) ^ C * c = c, (-1) ^ C * x = x at h hc ⊢
  --> Y : ℕ;  h : Near Y x ε;  hc : |↑C - 2 ^ 62 * c| ≤ 2.4
  --> ⊢ C / 2147483648 * (Y / 2147483648) + (C / 2147483648 * (Y % 2147483648) + C % 2147483648 * (Y / 2147483648)) / 2147483648 ≤ C ∧ (ε ≤ 2 ^ 58 → |↑(C / 2147483648 * (Y / 2147483648) + (C / 2147483648 * (Y % 2147483648) + C % 2147483648 * (Y / 2147483648)) / 2147483648) - ↑C / 2 - 2 ^ 61 * (c * x)| ≤ ↑C * (↑ε / 2 ^ 62) + 3.5)
  have a := Nat.mul_lt_mul'' (C.mod_lt (y := 2147483648) (by simp)) (Y.mod_lt (y := 2147483648) (by simp))
  --> a : C % 2147483648 * (Y % 2147483648) < 2147483648 * 2147483648
  have b m : C * Y = m * (m * (C / m * (Y / m)) + C / m * (Y % m) + C % m * (Y / m)) + C % m * (Y % m) := by
    linear_combination (congrArg₂ (· * ·) (C.div_add_mod m) (Y.div_add_mod m)).symm
  specialize b 2147483648
  --> b : C * Y = 2147483648 * (2147483648 * (C / 2147483648 * (Y / 2147483648)) + C / 2147483648 * (Y % 2147483648) + C % 2147483648 * (Y / 2147483648)) + C % 2147483648 * (Y % 2147483648)
  generalize e : (_ + _ : ℕ) = T
  --> T : ℕ
  --> e : C / 2147483648 * (Y / 2147483648) + (C / 2147483648 * (Y % 2147483648) + C % 2147483648 * (Y / 2147483648)) / 2147483648 = T
  --> ⊢ T ≤ C ∧ (ε ≤ 2 ^ 58 → |↑T - ↑C / 2 - 2 ^ 61 * (c * x)| ≤ ↑C * (↑ε / 2 ^ 62) + 3.5)
  refine ⟨by have := Nat.mul_le_mul_left C h.1; omega, fun l => ?_⟩
  --> l : ε ≤ 2 ^ 58  ⊢ |↑T - ↑C / 2 - 2 ^ 61 * (c * x)| ≤ ↑C * (↑ε / 2 ^ 62) + 3.5
  have t : T * 2 ^ 62 ≤ C * Y ∧ C * Y ≤ (T + 2) * 2 ^ 62 ∧ 0 ≤ Y ∧ Y ≤ 2 ^ 62 ∧ 0 ≤ C := by have := h.1; /-> this : Y ≤ 2 ^ 62 -/ omega
  replace h := abs_le.1 (h.2 l)
  --> h : -↑ε ≤ ↑Y - 2 ^ 61 * (1 + x) ∧ ↑Y - 2 ^ 61 * (1 + x) ≤ ↑ε
  rify at t l
  --> t : ↑T * 2 ^ 62 ≤ ↑C * ↑Y ∧ ↑C * ↑Y ≤ (↑T + 2) * 2 ^ 62 ∧ 0 ≤ ↑Y ∧ ↑Y ≤ 2 ^ 62 ∧ 0 ≤ ↑C
  --> l : ↑ε ≤ 2 ^ 58
  have := abs_le.1 (norm_mul_le_of_le (α := ℝ) (a₂ := x) (r₂ := 1.25) hc (abs_le.2 ⟨by linarith, by linarith⟩))
  --> this : -(2.4 * 1.25) ≤ (↑C - 2 ^ 62 * c) * x ∧ (↑C - 2 ^ 62 * c) * x ≤ 2.4 * 1.25
  rw [abs_le]; /-> ⊢ -(↑C * (↑ε / 2 ^ 62) + 3.5) ≤ ↑T - ↑C / 2 - 2 ^ 61 * (c * x) ∧ ↑T - ↑C / 2 - 2 ^ 61 * (c * x) ≤ ↑C * (↑ε / 2 ^ 62) + 3.5 -/ constructor <;> linarith [mul_le_mul_of_nonneg_left h.1 t.2.2.2.2, mul_le_mul_of_nonneg_left h.2 t.2.2.2.2]

/-- `x` fits the format. If `P`, it is stored as `Y`. -/
def Has (P : Prop) (Y : ℕ) (x : ℝ) (ε : ℕ) : Prop := ∃ X, Near X x ε ∧ (P → Y = X)

variable {P Q : Prop}

theorem Has.mono (h : Has P X x ε) (e : y = x) (k : ε ≤ δ ∧ (Q → P) := by omega) : Has Q X y δ := h.imp fun _ h => ⟨h.1.mono e k.1, h.2 ∘ k.2⟩

theorem Has.congr (h : Has P X x ε) (e : P → k = X) : Has P k x ε := h.imp fun _ h => ⟨h.1, fun p => (e p).trans (h.2 p)⟩

theorem Has.sum {C Y : ℕ → ℕ} (c x : ℕ → ℝ) (h : ∀ i < n, Has P (Y i) (x i) ε ∧ Coef (C i) (c i))
    (e : ∀ A, ∑ i ∈ range n, C i = A → A < 2 ^ 62 ∧ 2 * X + A ≤ 2 ^ 62 + n ∧ 2 ^ 62 ≤ 2 * X + A + n ∧ X + A ≤ 2 ^ 62) :
    Has P (X + ∑ i ∈ range n, tMul (C i) (Y i)) (∑ i ∈ range n, c i * x i) (ε + 4 * n) := by
  obtain ⟨a, e⟩ := e _ rfl
  --> a : ∑ i ∈ range n, C i < 2 ^ 62
  --> e : 2 * X + ∑ i ∈ range n, C i ≤ 2 ^ 62 + n ∧ 2 ^ 62 ≤ 2 * X + ∑ i ∈ range n, C i + n ∧ X + ∑ i ∈ range n, C i ≤ 2 ^ 62
  simp only [← mem_range] at h
  --> h : ∀ i ∈ range n, Has P (Y i) (x i) ε ∧ Coef (C i) (c i)
  choose! Z k z using fun i hi => (h i hi).1
  --> Z : ℕ → ℕ;  k : ∀ i ∈ range n, Near (Z i) (x i) ε;  z : ∀ i ∈ range n, P → Y i = Z i
  replace h i hi := (k i hi).mul (h i hi).2 ((single_le_sum (by simp) hi).trans_lt a)
  --> h : ∀ i ∈ range n, tMul (C i) (Z i) ≤ C i ∧ (ε ≤ 2 ^ 58 → |↑(tMul (C i) (Z i)) - ↑(C i) / 2 - 2 ^ 61 * (c i * x i)| ≤ ↑(C i) * (↑ε / 2 ^ 62) + 3.5)
  refine ⟨_, ⟨?_, fun l => ?_⟩, fun p => congrArg _ (sum_congr rfl fun i hi => congrArg _ (z i hi p))⟩
  --> ⊢ X + ∑ i ∈ range n, tMul (C i) (Z i) ≤ 2 ^ 62
  · grw [sum_le_sum fun i hi => (h i hi).1]; /-> ⊢ X + ∑ i ∈ range n, C i ≤ 2 ^ 62 -/ omega
  --> l : ε + 4 * n ≤ 2 ^ 58
  --> ⊢ |↑(X + ∑ i ∈ range n, tMul (C i) (Z i)) - 2 ^ 61 * (1 + ∑ i ∈ range n, c i * x i)| ≤ ↑(ε + 4 * n)
  have := (abs_sum_le_sum_abs ..).trans (sum_le_sum fun i hi => (h i hi).2 (le_self_add.trans l))
  --> this : |∑ i ∈ range n, (↑(tMul (C i) (Z i)) - ↑(C i) / 2 - 2 ^ 61 * (c i * x i))| ≤ ∑ i ∈ range n, (↑(C i) * (↑ε / 2 ^ 62) + 3.5)
  simp only [sum_sub_distrib, sum_add_distrib, ← sum_div, ← mul_sum, ← sum_mul, sum_const, card_range, nsmul_eq_mul, abs_le] at this ⊢
  --> this : -((∑ i ∈ range n, ↑(C i)) * (↑ε / 2 ^ 62) + ↑n * 3.5) ≤ ∑ x ∈ range n, ↑(tMul (C x) (Z x)) - (∑ i ∈ range n, ↑(C i)) / 2 - 2 ^ 61 * ∑ i ∈ range n, c i * x i ∧ ∑ x ∈ range n, ↑(tMul (C x) (Z x)) - (∑ i ∈ range n, ↑(C i)) / 2 - 2 ^ 61 * ∑ i ∈ range n, c i * x i ≤ (∑ i ∈ range n, ↑(C i)) * (↑ε / 2 ^ 62) + ↑n * 3.5
  --> ⊢ -↑(ε + 4 * n) ≤ … ∧ ↑(X + ∑ i ∈ range n, tMul (C i) (Z i)) - 2 ^ 61 * (1 + ∑ i ∈ range n, c i * x i) ≤ ↑(ε + 4 * n)
  rify at a e ⊢
  --> a : ∑ x ∈ range n, ↑(C x) < 2 ^ 62
  --> e : 2 * ↑X + ∑ x ∈ range n, ↑(C x) ≤ 2 ^ 62 + ↑n ∧ 2 ^ 62 ≤ 2 * ↑X + ∑ x ∈ range n, ↑(C x) + ↑n ∧ ↑X + ∑ x ∈ range n, ↑(C x) ≤ 2 ^ 62
  --> ⊢ -(↑ε + 4 * ↑n) ≤ ↑X + ∑ x ∈ range n, ↑(tMul (C x) (Z x)) - … ∧ ↑X + ∑ x ∈ range n, ↑(tMul (C x) (Z x)) - … ≤ ↑ε + 4 * ↑n
  constructor <;> linarith [mul_le_mul_of_nonneg_left a.le ε.cast_nonneg]

end Tab
end

section -- H.Mom
/-! Hafnians with repeated sites. -/

namespace H

open Finset MvPolynomial

set_option maxHeartbeats 200000

variable {A : ℕ → ℕ → ℝ} (hA : ∀ u v, A u v = A v u) {k : ℕ} {r : ℕ → ℕ}

theorem exists_add_single {u : ℕ} (h : r u ≠ 0) : ∃ q : ℕ → ℕ, r = q + Pi.single u 1 :=
  ⟨r - Pi.single u 1, by ext; simp [Pi.single_apply]; /-> ⊢ r x✝ = (r x✝ - if x✝ = u then 1 else 0) + if x✝ = u then 1 else 0 -/ grind only⟩

theorem sum_add_single {u : ℕ} (h : u < k) : ∑ v ∈ range k, (r + Pi.single u 1 : ℕ → ℕ) v = ∑ v ∈ range k, r v + 1 := by
  simp [sum_add_distrib, h]

theorem prod_add_single {M : Type*} [CommMonoid M] (x : ℕ → M) {u : ℕ} (h : u < k) :
    ∏ v ∈ range k, x v ^ (r + Pi.single u 1 : ℕ → ℕ) v = x u * ∏ v ∈ range k, x v ^ r v := by
  simp only [Pi.add_apply, pow_add, prod_mul_distrib]; /-> ⊢ (∏ x_1 ∈ range k, x x_1 ^ r x_1) * ∏ x_1 ∈ range k, x x_1 ^ Pi.single u 1 x_1 = x u * ∏ x_1 ∈ range k, x x_1 ^ r x_1 -/ simp [Pi.single_apply, h, mul_comm]

@[elab_as_elim] theorem deg_induction (k : ℕ) {P : (ℕ → ℕ) → Prop} (zero : ∀ r, (∀ v < k, r v = 0) → P r)
    (succ : ∀ r, ∀ u < k, (∀ q ≤ r, P q) → P (r + Pi.single u 1)) (r : ℕ → ℕ) : P r := by
  induction r using (measure fun r : ℕ → ℕ => ∑ v ∈ range k, r v).wf.induction with | _ r ih
  --> ih : ∀ (y : ℕ → ℕ), WellFoundedRelation.rel y r → P y
  by_cases! h : ∀ v < k, r v = 0
  --> h : ∀ v < k, r v = 0
  · exact zero r h
  --> h : ∃ v < k, r v ≠ 0
  obtain ⟨u, hu, h⟩ := h
  --> u : ℕ;  hu : u < k;  h : r u ≠ 0
  obtain ⟨r, rfl⟩ := exists_add_single h
  --> ih : ∀ (y : ℕ → ℕ), WellFoundedRelation.rel y (r + Pi.single u 1) → P y
  --> h : (r + Pi.single u 1) u ≠ 0  ⊢ P (r + Pi.single u 1)
  exact succ r u hu fun q h => ih q ((Nat.lt_succ_of_le (sum_le_sum fun v _ => h v)).trans_eq (sum_add_single hu).symm)

theorem dd_prod_pow (a : ℕ → ℝ) : LY.dd a (∏ v ∈ range k, X v ^ r v) =
    ∑ u ∈ range k, (a u * r u) • ∏ v ∈ range k, X v ^ (r - Pi.single u 1 : ℕ → ℕ) v := by
  induction range k using cons_induction with
  --> ⊢ (LY.dd a) (∏ v ∈ ∅, X v ^ r v) = ∑ u ∈ ∅, (a u * ↑(r u)) • ∏ v ∈ ∅, X v ^ (r - Pi.single u 1) v
  | empty => simp
  | cons u s h ih =>
    --> u : ℕ;  s : Finset ℕ;  h : u ∉ s
    --> ih : (LY.dd a) (∏ v ∈ s, X v ^ r v) = ∑ u ∈ s, (a u * ↑(r u)) • ∏ v ∈ s, X v ^ (r - Pi.single u 1) v
    --> ⊢ (LY.dd a) (∏ v ∈ cons u s h, X v ^ r v) = ∑ u_1 ∈ cons u s h, (a u_1 * ↑(r u_1)) • ∏ v ∈ cons u s h, X v ^ (r - Pi.single u_1 1) v
    have (v) (hv : v ∈ s) : v ≠ u ∧ u ≠ v := by grind only
    simp +contextual [sum_insert h, prod_insert h, ih, this, mul_sum]
    --> ⊢ ∑ x ∈ s, (a x * ↑(r x)) • (X u ^ r u * ∏ x_1 ∈ s, X x_1 ^ (r x_1 - Pi.single x 1 x_1)) + (∏ x ∈ s, X x ^ r x) * (↑(r u) * (X u ^ (r u - 1) * C (a u))) = (a u * ↑(r u)) • (X u ^ (r u - 1) * ∏ x ∈ s, X x ^ r x) + ∑ x ∈ s, (a x * ↑(r x)) • (X u ^ r u * ∏ x_1 ∈ s, X x_1 ^ (r x_1 - Pi.single x 1 x_1))
    simp [smul_eq_C_mul]; /-> ⊢ ∑ x ∈ s, C (a x) * ↑(r x) * … + … = C (a u) * ↑(r u) * … + ∑ x ∈ s, C (a x) * ↑(r x) * … -/ ring

include hA

theorem mom_zero (h : ∀ v < k, r v = 0) : mom A k r = 1 := by
  rw [mom, prod_eq_one (by simp +contextual [h]), (LY.isG hA).one]

theorem mom_add_single {u : ℕ} (h : u < k) :
    mom A k (r + Pi.single u 1) = ∑ v ∈ range k, A u v * r v * mom A k (r - Pi.single v 1) := by
  simp only [mom, prod_add_single _ h, (LY.isG hA).X_mul, dd_prod_pow, map_sum, map_smul, smul_eq_mul]

theorem mom_scale {B : ℕ → ℕ → ℝ} (c : ℝ) (s : ℕ → ℝ) (h : ∀ u v, B u v = c * s u * s v * A u v) :
    mom B k r = c ^ ((∑ v ∈ range k, r v) / 2) * (∏ v ∈ range k, s v ^ r v) * mom A k r := by
  have hB (u v) : B u v = B v u := by rw [h, h, hA]; /-> ⊢ c * s u * s v * A v u = c * s v * s u * A v u -/ ring
  induction r using deg_induction k with
  --> h : ∀ v < k, r v = 0
  | zero r h => rw [mom_zero hA h, mom_zero hB h, sum_eq_zero, prod_eq_one] <;> simp +contextual [h]
  | succ r u hu ih =>
    --> u : ℕ;  hu : u < k
    --> ih : ∀ q ≤ r, mom B k q = (c ^ ((∑ v ∈ range k, q v) / 2) * ∏ v ∈ range k, s v ^ q v) * mom A k q
    --> ⊢ mom B k (r + Pi.single u 1) = (c ^ ((∑ v ∈ range k, (r + Pi.single u 1) v) / 2) * ∏ v ∈ range k, s v ^ (r + Pi.single u 1) v) * mom A k (r + Pi.single u 1)
    rw [mom_add_single hA hu, mom_add_single hB hu, mul_sum]
    --> ⊢ ∑ v ∈ range k, B u v * ↑(r v) * mom B k (r - Pi.single v 1) = ∑ i ∈ range k, … * (A u i * ↑(r i) * mom A k (r - Pi.single i 1))
    refine sum_congr rfl fun v hv => ?_
    --> v : ℕ;  hv : v ∈ range k  ⊢ … = … * (A u v * ↑(r v) * mom A k (r - Pi.single v 1))
    by_cases h0 : r v = 0
    --> h0 : r v = 0
    · simp [h0]
    --> h0 : ¬r v = 0
    obtain ⟨r, rfl⟩ := exists_add_single h0
    --> ih : ∀ q ≤ r + Pi.single v 1, mom B k q = (c ^ ((∑ v ∈ range k, q v) / 2) * ∏ v ∈ range k, s v ^ q v) * mom A k q
    --> h0 : ¬(r + Pi.single v 1) v = 0
    --> ⊢ B u v * ↑((r + Pi.single v 1) v) * mom B k (r + Pi.single v 1 - Pi.single v 1) = (c ^ ((∑ v_1 ∈ range k, (r + Pi.single v 1 + Pi.single u 1) v_1) / 2) * ∏ v_1 ∈ range k, s v_1 ^ (r + Pi.single v 1 + Pi.single u 1) v_1) * (A u v * ↑((r + Pi.single v 1) v) * mom A k (r + Pi.single v 1 - Pi.single v 1))
    simp only [add_tsub_cancel_right, ih r le_self_add, sum_add_single, prod_add_single, hu, mem_range.1 hv, h]
    --> ⊢ c * s u * s v * A u v * ↑((r + Pi.single v 1) v) * ((c ^ ((∑ v ∈ range k, r v) / 2) * ∏ v ∈ range k, s v ^ r v) * mom A k r) = c ^ ((∑ v ∈ range k, r v + 1 + 1) / 2) * (s u * (s v * ∏ v ∈ range k, s v ^ r v)) * (A u v * ↑((r + Pi.single v 1) v) * mom A k r)
    rw [add_assoc, one_add_one_eq_two, Nat.add_div_right _ two_pos]; /-> ⊢ … = c ^ ((∑ v ∈ range k, r v) / 2 + 1) * … * … -/ ring

theorem mom_odd (h : (∑ v ∈ range k, r v) % 2 = 1) : mom A k r = 0 := self_eq_neg.1 <|
  (mom_scale hA 1 (fun _ => -1) (by simp)).trans (by rw [prod_pow_eq_pow_sum, neg_one_pow_eq_pow_mod_two, h]; /-> ⊢ 1 ^ ((∑ v ∈ range k, r v) / 2) * (-1) ^ 1 * mom A k r = -mom A k r -/ ring)

theorem gauss_prod_pow {E R : Type*} [CommRing R] (φ : ℝ →+* R) {B : E → E → R} (hB : ∀ u v, B u v = B v u) (p : ℕ → E)
    (h : ∀ u v, B (p u) (p v) = φ (A u v)) (x : ℕ → R) :
    LY.gauss B (∏ v ∈ range k, x v • X (p v) ^ r v) = φ (mom A k r) * ∏ v ∈ range k, x v := by
  rw [mom, (LY.isG hA).subst (σ := p) (s := 1) (LY.isG hB) (by simp [h]), prod_smul]; /-> ⊢ (LY.gauss B) ((∏ i ∈ range k, x i) • ∏ i ∈ range k, X (p i) ^ r i) = (LY.gauss B) ((LY.subst φ p 1) (∏ v ∈ range k, X v ^ r v)) * ∏ v ∈ range k, x v -/ simp [mul_comm]

/-- The generating function. -/
theorem sum_mom (m : ℕ) (x : ℕ → ℂ) : ∑ r ∈ piAntidiag (range k) (2 * m), mom A k r * ∏ v ∈ range k, x v ^ r v / (r v).factorial =
    ((∑ u ∈ range k, ∑ v ∈ range k, x u * A u v * x v) / 2) ^ m / m.factorial := by
  have hB (u v) : (A u v : ℂ) = A v u := by rw [hA]
  obtain ⟨L, hL⟩ : ∃ L : MvPolynomial ℕ ℂ, L = ∑ v ∈ range k, x v • X v := ⟨_, rfl⟩
  trans LY.gauss (R := ℂ) (A · ·) (L ^ (2 * m)) / (2 * m).factorial
  --> ⊢ … = (LY.gauss fun x1 x2 => ↑(A x1 x2)) (L ^ (2 * m)) / ↑(2 * m).factorial
  · rw [hL, sum_pow_eq_sum_piAntidiag, map_sum, sum_div]
    --> ⊢ … = ∑ i ∈ (range k).piAntidiag (2 * m), (LY.gauss fun x1 x2 => ↑(A x1 x2)) (↑(Nat.multinomial (range k) i) * ∏ i_1 ∈ range k, (x i_1 • X i_1) ^ i i_1) / ↑(2 * m).factorial
    refine sum_congr rfl fun r h => ?_
    --> r : ℕ → ℕ;  h : r ∈ (range k).piAntidiag (2 * m)
    --> ⊢ … = (LY.gauss fun x1 x2 => ↑(A x1 x2)) (↑(Nat.multinomial (range k) r) * ∏ i ∈ range k, (x i • X i) ^ r i) / ↑(2 * m).factorial
    simp only [← nsmul_eq_mul, map_nsmul, _root_.smul_pow, gauss_prod_pow hA Complex.ofRealHom hB (·) fun _ _ => rfl]
    --> ⊢ … = Nat.multinomial (range k) r • (Complex.ofRealHom (mom A k r) * ∏ v ∈ range k, x v ^ r v) / ↑(2 * m).factorial
    simp [← (mem_piAntidiag.1 h).1, ← Nat.multinomial_spec]
    --> ⊢ ↑(mom A k r) * ((∏ x_1 ∈ range k, x x_1 ^ r x_1) / ∏ x ∈ range k, ↑(r x).factorial) = ↑(Nat.multinomial (range k) r) * (↑(mom A k r) * ∏ x_1 ∈ range k, x x_1 ^ r x_1) / ((∏ i ∈ range k, ↑(r i).factorial) * ↑(Nat.multinomial (range k) r))
    have := Nat.cast_ne_zero (R := ℂ).2 (Nat.multinomial_pos (range k) r).ne'
    --> this : ↑(Nat.multinomial (range k) r) ≠ 0
    field_simp
  --> ⊢ (LY.gauss fun x1 x2 => ↑(A x1 x2)) (L ^ (2 * m)) / ↑(2 * m).factorial = …
  have h (n : ℕ) : LY.gauss (R := ℂ) (A · ·) (L ^ (n + 2)) =
      (∑ u ∈ range k, ∑ v ∈ range k, x u * A u v * x v) * ((n + 1) * LY.gauss (R := ℂ) (A · ·) (L ^ n)) := by
    have (a : ℕ → ℂ) : LY.dd a (L ^ (n + 1)) = ∑ v ∈ range k, (a v * x v * (n + 1)) • L ^ n := by
      simp [congrArg (LY.dd a) hL, mul_sum, smul_eq_C_mul]; congr! 1; /-> a✝ : x✝ ∈ range k  ⊢ (↑n + 1) * (L ^ n * (C (x x✝) * C (a x✝))) = C (a x✝) * C (x x✝) * (↑n + 1) * L ^ n -/ ring
    rw [pow_succ', congrArg (· * _) hL]
    --> ⊢ (LY.gauss fun x1 x2 => ↑(A x1 x2)) ((∑ v ∈ range k, x v • X v) * L ^ (n + 1)) = …
    simp [↓this, sum_mul, (LY.isG hB).X_mul, mul_sum, mul_assoc]
  generalize ∑ u ∈ range k, ∑ v ∈ range k, x u * A u v * x v = q at h
  --> q : ℂ;  h : ∀ (n : ℕ), … = q * …
  --> ⊢ (LY.gauss fun x1 x2 => ↑(A x1 x2)) (L ^ (2 * m)) / ↑(2 * m).factorial = (q / 2) ^ m / ↑m.factorial
  induction m with
  --> ⊢ (LY.gauss fun x1 x2 => ↑(A x1 x2)) (L ^ (2 * 0)) / ↑(2 * 0).factorial = (q / 2) ^ 0 / ↑(Nat.factorial 0)
  | zero => simp [(LY.isG hB).one]
  | succ m ih =>
    --> ih : (LY.gauss fun x1 x2 => ↑(A x1 x2)) (L ^ (2 * m)) / ↑(2 * m).factorial = (q / 2) ^ m / ↑m.factorial
    --> ⊢ (LY.gauss fun x1 x2 => ↑(A x1 x2)) (L ^ (2 * (m + 1))) / ↑(2 * (m + 1)).factorial = (q / 2) ^ (m + 1) / ↑(m + 1).factorial
    rw [mul_add_one, h, (div_eq_iff (by simp [Nat.factorial_ne_zero])).1 ih, div_eq_iff (by simp [Nat.factorial_ne_zero])]
    --> ⊢ q * ((↑(2 * m) + 1) * ((q / 2) ^ m / ↑m.factorial * ↑(2 * m).factorial)) = … * ↑(2 * m + 2).factorial
    simp [Nat.factorial_succ]
    --> ⊢ q * ((2 * ↑m + 1) * …) = (q / 2) ^ (m + 1) / ((↑m + 1) * ↑m.factorial) * ((2 * ↑m + 1 + 1) * ((2 * ↑m + 1) * ↑(2 * m).factorial))
    have := Nat.cast_add_one_ne_zero (R := ℂ) m
    --> this : ↑m + 1 ≠ 0
    field_simp; /-> ⊢ q * (2 * ↑m + 1) * (q / 2) ^ m * ↑(2 * m).factorial * (↑m + 1) / ↑m.factorial = (2 * ↑m + 1) * ↑(2 * m).factorial * (q / 2) ^ (m + 1) * (2 * ↑m + 1 + 1) / ↑m.factorial -/ ring

theorem mom_add (l : ℕ) (h : ∀ u < k, ∀ v < l, A u (k + v) = 0) :
    mom A (k + l) r = mom A k r * mom (fun u v => A (k + u) (k + v)) l fun v => r (k + v) := by
  have hB (u v) := hA (k + u) (k + v)
  --> hB : ∀ (u v : ℕ), A (k + u) (k + v) = A (k + v) (k + u)
  have hc {A k r q} (h : ∀ v < k, r v = q v) : mom A k r = mom A k q := by unfold mom; congr! 3 with v hv; /-> v : ℕ;  hv : v ∈ range k  ⊢ r v = q v -/ grind
  induction r using deg_induction (k + l) with
  --> h : ∀ v < k + l, r v = 0
  | zero r h => rw [mom_zero hA h, mom_zero hA, mom_zero hB, one_mul] <;> exact fun _ _ => h _ (by omega)
  | succ r u hu ih =>
    --> u : ℕ;  hu : u < k + l
    --> ih : ∀ q ≤ r, mom A (k + l) q = mom A k q * mom (fun u v => A (k + u) (k + v)) l fun v => q (k + v)
    --> ⊢ mom A (k + l) (r + Pi.single u 1) = mom A k (r + Pi.single u 1) * mom (fun u v => A (k + u) (k + v)) l fun v => (r + Pi.single u 1) (k + v)
    simp only [mom_add_single hA hu, sum_range_add, ih _ tsub_le_self]
    --> ⊢ ∑ x ∈ range k, A u x * ↑(r x) * (mom A k (r - Pi.single x 1) * mom (fun u v => A (k + u) (k + v)) l fun v => (r - Pi.single x 1) (k + v)) + ∑ x ∈ range l, A u (k + x) * ↑(r (k + x)) * (mom A k (r - Pi.single (k + x) 1) * mom (fun u v => A (k + u) (k + v)) l fun v => (r - Pi.single (k + x) 1) (k + v)) = …
    obtain hk | hk := lt_or_ge u k
    --> hk : u < k
    on_goal 1 => rw [mom_add_single hA hk, sum_mul, sum_eq_zero (s := range l) (by simp +contextual [h u hk]), add_zero]
    on_goal 2 =>
      --> hk : k ≤ u
      obtain ⟨u, rfl⟩ := exists_add_of_le hk
      --> hu : k + u < k + l;  hk : k ≤ k + u
      --> ⊢ ∑ x ∈ range k, A (k + u) x * ↑(r x) * … + ∑ x ∈ range l, A (k + u) (k + x) * ↑(r (k + x)) * … = mom A k (r + Pi.single (k + u) 1) * mom (fun u v => A (k + u) (k + v)) l fun v => (r + Pi.single (k + u) 1) (k + v)
      rw [hc (k := l) (q := (fun v => r (k + v)) + Pi.single u 1) (by simp [Pi.single_apply]), mom_add_single hB (by omega),
        mul_sum, sum_eq_zero (by simp +contextual [hA (k + u), h _ _ u (by omega)]), zero_add]
      --> ⊢ … = ∑ i ∈ range l, mom A k (r + Pi.single (k + u) 1) * (A (k + u) (k + i) * ↑(r (k + i)) * mom (fun u v => A (k + u) (k + v)) l ((fun v => r (k + v)) - Pi.single i 1))
      simp only [mul_left_comm (mom A k _)]
    --> ⊢ … = ∑ i ∈ range k, A u i * ↑(r i) * mom A k (r - Pi.single i 1) * …
    all_goals simp only [mul_assoc]; congr! 4 <;> refine hc fun _ _ => ?_ <;> simp only [Pi.add_apply, Pi.sub_apply, Pi.single_apply] <;> grind only [mem_range]

end H
end

section -- Tab.Ways
/-! Binary search, digits and ranks. -/

namespace Tab

open Finset H Numerics Shape

set_option maxHeartbeats 200000

variable {R a b f j k n p u v x y : ℕ} {J F : ℕ → ℕ}

theorem good {P : Prop} [Decidable P] (h : (if P then 1 else 0) ≠ 0) : P := (ite_ne_right_iff.1 h).1

structure Blocks (cum len : ℕ → ℕ) (F : ℕ → ℕ → ℕ → ℕ) : Prop where
  sum : ∀ b, cum b = if b = 0 then 0 else cum (b - 1) + len (b - 1)
  eq : ∀ n p a, F n p a = if n = 0 then a else F (n / 2) p (if cum (a + (n + 1) / 2) ≤ p then a + (n + 1) / 2 else a)

namespace Blocks

variable {cum len} {F : ℕ → ℕ → ℕ → ℕ} (h : Blocks cum len F)
include h

theorem succ (b : ℕ) : cum (b + 1) = cum b + len b := h.sum _

theorem mono : Monotone cum := monotone_nat_of_le_succ (by simp [h.succ])

theorem lt (hy : y < len b) (hb : b < n) : cum b + y < cum n := lt_of_lt_of_le (by simpa [h.succ]) (h.mono hb)

theorem find (hy : y < len b) (n a : ℕ) (hb : a ≤ b ∧ b ≤ a + n := by omega) : F n (cum b + y) a = b := by
  induction n using Nat.strong_induction_on generalizing a with | _ n ih
  --> ih : ∀ m < n, ∀ (a : ℕ), a ≤ b ∧ b ≤ a + m → F m (cum b + y) a = b
  have := h.lt (n := a + (n + 1) / 2) hy; have := h.mono (a := a + (n + 1) / 2) (b := b)
  --> this✝ : b < a + (n + 1) / 2 → cum b + y < cum (a + (n + 1) / 2)
  --> this : a + (n + 1) / 2 ≤ b → cum (a + (n + 1) / 2) ≤ cum b
  rw [h.eq]; /-> ⊢ (if n = 0 then a else F (n / 2) (cum b + y) (if cum (a + (n + 1) / 2) ≤ cum b + y then a + (n + 1) / 2 else a)) = b -/ split_ifs <;> (try apply ih) <;> omega

theorem exists_eq (hp : p < cum n) : ∃ b < n, ∃ y < len b, p = cum b + y := by
  induction n with
  --> hp : p < cum 0  ⊢ ∃ b < 0, ∃ y < len b, p = cum b + y
  | zero => simp [h.sum 0] at hp
  --> ih : p < cum n → ∃ b < n, ∃ y < len b, p = cum b + y;  hp : p < cum (n + 1)
  --> ⊢ ∃ b < n + 1, ∃ y < len b, p = cum b + y
  | succ n ih => exact if a : p < cum n then (ih a).imp fun _ => .imp_left Nat.le.step else ⟨n, .refl, p - cum n, by rw [h.succ] at hp; /-> hp : p < cum n + len n;  a : ¬p < cum n  ⊢ p - cum n < len n ∧ p = cum n + (p - cum n) -/ omega⟩

end Blocks

theorem dig_add (h : x / R ^ u % R + a < R) (v : ℕ) : (x + R ^ u * a) / R ^ v % R = x / R ^ v % R + if v = u then a else 0 := by
  have r := h.pos
  --> r : 0 < R
  induction u generalizing x v with
  | zero =>
    --> h : x / R ^ 0 % R + a < R  ⊢ (x + R ^ 0 * a) / R ^ v % R = x / R ^ v % R + if v = 0 then a else 0
    have := (Nat.div_mod_unique (a := x + a) (c := x % R + a) (d := x / R) r).2 ⟨by have := x.div_add_mod R; omega, by simpa using h⟩
    --> this : (x + a) / R = x / R ∧ (x + a) % R = x % R + a
    cases v <;> simp [pow_succ', ← Nat.div_div_eq_div_mul, this]
  | succ u ih =>
    --> ih : ∀ {x : ℕ}, x / R ^ u % R + a < R → ∀ (v : ℕ), (x + R ^ u * a) / R ^ v % R = x / R ^ v % R + if v = u then a else 0
    --> h : x / R ^ (u + 1) % R + a < R
    --> ⊢ (x + R ^ (u + 1) * a) / R ^ v % R = x / R ^ v % R + if v = u + 1 then a else 0
    rw [pow_succ', ← Nat.div_div_eq_div_mul] at h
    --> h : x / R / R ^ u % R + a < R
    cases v <;> simp [pow_succ', ← Nat.div_div_eq_div_mul, mul_assoc, Nat.add_mul_div_left, r, ih h]

theorem sDig_add (h : sDig x u + a < 32) (v : ℕ) : sDig (x + sPow u * a) v = sDig x v + if v = u then a else 0 := dig_add h v

theorem allQ (v : ℕ) : Blocks (tQ v) (tWays v) (tQFind · v) := ⟨by rintro (_ | b) <;> rw [tQ] <;> simp [tWays], fun _ => tQFind.eq_1 _ _⟩

abbrev legs (v : ℕ) (J : ℕ → ℕ) : ℕ := ∑ u ∈ range v, J u

/-- The rank of `J` among the ways to put as many legs on `k` sites. -/
noncomputable def rank (k : ℕ) (J : ℕ → ℕ) : ℕ := ∑ v ∈ range k, tQ v (legs v J)

theorem rank_succ (v J) : legs (v + 1) J = legs v J + J v ∧ rank (v + 1) J = tQ v (legs v J) + rank v J :=
  ⟨sum_range_succ .., sum_range_succ_comm ..⟩

theorem tWays_succ : tWays (v + 1) j = tQ v (j + 1) := rfl

theorem rank_lt (v J) : rank v J < tWays v (legs v J) := by
  induction v with
  --> ⊢ rank 0 J < tWays 0 (legs 0 J)
  | zero => rw [tWays]; /-> ⊢ rank 0 J < if 0 = 0 then 1 - legs 0 J else tQ (0 - 1) (legs 0 J + 1) -/ exact one_pos
  --> ih : rank v J < tWays v (legs v J)  ⊢ rank (v + 1) J < tWays (v + 1) (legs (v + 1) J)
  | succ v ih => simp only [rank_succ, tWays_succ]; /-> ⊢ tQ v (legs v J) + rank v J < tQ v (legs v J + J v + 1) -/ exact (allQ v).lt ih (by omega)

theorem exists_rank (h : y < tWays v j) (T : ℕ → ℕ) : ∃ J, legs v J = j ∧ rank v J = y ∧ ∀ u, v ≤ u → J u = T u := by
  induction v generalizing y j T with
  --> h : y < tWays 0 j  ⊢ ∃ J, legs 0 J = j ∧ rank 0 J = y ∧ ∀ (u : ℕ), 0 ≤ u → J u = T u
  | zero => rw [tWays, if_pos rfl] at h; /-> h : y < 1 - j -/ exact ⟨T, by simp [rank, legs]; /-> ⊢ 0 = j ∧ 0 = y -/ omega⟩
  | succ v ih =>
    --> ih : ∀ {j y : ℕ}, y < tWays v j → ∀ (T : ℕ → ℕ), ∃ J, legs v J = j ∧ rank v J = y ∧ ∀ (u : ℕ), v ≤ u → J u = T u
    --> h : y < tWays (v + 1) j
    --> ⊢ ∃ J, legs (v + 1) J = j ∧ rank (v + 1) J = y ∧ ∀ (u : ℕ), v + 1 ≤ u → J u = T u
    obtain ⟨s, hs, y, hy, rfl⟩ := (allQ v).exists_eq (tWays_succ ▸ h)
    --> s : ℕ;  hs : s < j + 1;  hy : y < tWays v s;  h : tQ v s + y < tWays (v + 1) j
    --> ⊢ ∃ J, legs (v + 1) J = j ∧ rank (v + 1) J = tQ v s + y ∧ ∀ (u : ℕ), v + 1 ≤ u → J u = T u
    obtain ⟨J, rfl, rfl, z⟩ := ih hy fun u => if u = v then j - s else T u
    --> J : ℕ → ℕ;  hs : legs v J < j + 1;  z : ∀ (u : ℕ), v ≤ u → J u = if u = v then j - legs v J else T u
    --> hy : rank v J < tWays v (legs v J);  h : tQ v (legs v J) + rank v J < tWays (v + 1) j
    --> ⊢ ∃ J_1, legs (v + 1) J_1 = j ∧ rank (v + 1) J_1 = tQ v (legs v J) + rank v J ∧ ∀ (u : ℕ), v + 1 ≤ u → J_1 u = T u
    exact ⟨J, by simp [rank_succ, z]; omega, (rank_succ ..).2, fun u hu => (z u (by omega)).trans (if_neg (by omega))⟩

theorem split (hv : v < 8) (h : legs (v + 1) J < 256) : tSplit (8 * rank (v + 1) J + v) / 256 = rank v J ∧ tSplit (8 * rank (v + 1) J + v) % 256 = legs v J := by
  have d x : (8 * x + v) % 8 = v ∧ (8 * x + v) / 8 = x := by omega
  rw [(rank_succ ..).1] at h
  --> h : legs v J + J v < 256
  simp only [tSplit, tCut, d, rank_succ, (allQ v).find (rank_lt v J) 255 0]; /-> ⊢ (256 * (tQ v (legs v J) + rank v J - tQ v (legs v J)) + legs v J) / 256 = rank v J ∧ (256 * (tQ v (legs v J) + rank v J - tQ v (legs v J)) + legs v J) % 256 = legs v J -/ omega

theorem plus (hk : k ≤ 8) (h : legs k J < 256 ∧ legs k F < 256) : tPlus k (rank k J) (rank k F) = rank k (J + F) := by
  induction k with rw [tPlus]
  --> hk : 0 ≤ 8;  h : legs 0 J < 256 ∧ legs 0 F < 256
  --> ⊢ (if 0 = 0 then 0 else tQ (0 - 1) (tSplit (8 * rank 0 J + (0 - 1)) % 256 + tSplit (8 * rank 0 F + (0 - 1)) % 256) + tPlus (0 - 1) (tSplit (8 * rank 0 J + (0 - 1)) / 256) (tSplit (8 * rank 0 F + (0 - 1)) / 256)) = rank 0 (J + F)
  | zero => rfl
  | succ v ih =>
    --> v : ℕ;  ih : v ≤ 8 → legs v J < 256 ∧ legs v F < 256 → tPlus v (rank v J) (rank v F) = rank v (J + F)
    --> hk : v + 1 ≤ 8;  h : legs (v + 1) J < 256 ∧ legs (v + 1) F < 256
    --> ⊢ (if v + 1 = 0 then 0 else tQ (v + 1 - 1) (tSplit (8 * rank (v + 1) J + (v + 1 - 1)) % 256 + tSplit (8 * rank (v + 1) F + (v + 1 - 1)) % 256) + tPlus (v + 1 - 1) (tSplit (8 * rank (v + 1) J + (v + 1 - 1)) / 256) (tSplit (8 * rank (v + 1) F + (v + 1 - 1)) / 256)) = rank (v + 1) (J + F)
    simp only [Nat.add_sub_cancel, split hk h.1, split hk h.2]
    --> ⊢ (if v + 1 = 0 then 0 else tQ v (legs v J + legs v F) + tPlus v (rank v J) (rank v F)) = rank (v + 1) (J + F)
    simp only [rank_succ] at h ⊢
    --> h : legs v J + J v < 256 ∧ legs v F + F v < 256  ⊢ … = tQ v (legs v (J + F)) + rank v (J + F)
    simp [ih (by omega) (by omega), legs, sum_add_distrib]

theorem word (hk : v ≤ 8) (h : legs v J < 32) : let w := tWord v (legs v J) (rank v J); w < 32 ^ v ∧ ∀ u, sDig w u = if u < v then J u else 0 := by
  induction v with rw [tWord]
  --> hk : 0 ≤ 8;  h : legs 0 J < 32
  --> ⊢ let w := if 0 = 0 then 0 else tWord (0 - 1) (tSplit (8 * rank 0 J + (0 - 1)) % 256) (tSplit (8 * rank 0 J + (0 - 1)) / 256) + 32 ^ (0 - 1) * (legs 0 J - tSplit (8 * rank 0 J + (0 - 1)) % 256); w < 32 ^ 0 ∧ ∀ (u : ℕ), sDig w u = if u < 0 then J u else 0
  | zero => simp [sDig]
  | succ v ih =>
    --> ih : v ≤ 8 → legs v J < 32 → let w := tWord v (legs v J) (rank v J); w < 32 ^ v ∧ ∀ (u : ℕ), sDig w u = if u < v then J u else 0
    --> hk : v + 1 ≤ 8;  h : legs (v + 1) J < 32
    --> ⊢ let w := if v + 1 = 0 then 0 else tWord (v + 1 - 1) (tSplit (8 * rank (v + 1) J + (v + 1 - 1)) % 256) (tSplit (8 * rank (v + 1) J + (v + 1 - 1)) / 256) + 32 ^ (v + 1 - 1) * (legs (v + 1) J - tSplit (8 * rank (v + 1) J + (v + 1 - 1)) % 256); w < 32 ^ (v + 1) ∧ ∀ (u : ℕ), sDig w u = if u < v + 1 then J u else 0
    simp only [Nat.add_sub_cancel, split hk (h.trans (by simp))]
    --> ⊢ (if v + 1 = 0 then 0 else tWord v (legs v J) (rank v J) + 32 ^ v * (legs (v + 1) J - legs v J)) < 32 ^ (v + 1) ∧ ∀ (u : ℕ), sDig (if v + 1 = 0 then 0 else tWord v (legs v J) (rank v J) + 32 ^ v * (legs (v + 1) J - legs v J)) u = if u < v + 1 then J u else 0
    simp only [rank_succ, Nat.add_sub_cancel_left, v.succ_ne_zero, if_false] at h ⊢
    --> h : legs v J + J v < 32
    --> ⊢ tWord v (legs v J) (rank v J) + 32 ^ v * J v < 32 ^ (v + 1) ∧ ∀ (u : ℕ), sDig (tWord v (legs v J) (rank v J) + 32 ^ v * J v) u = if u < v + 1 then J u else 0
    obtain ⟨a, b⟩ := ih (by omega) (by omega)
    --> a : tWord v (legs v J) (rank v J) < 32 ^ v
    --> b : ∀ (u : ℕ), sDig (tWord v (legs v J) (rank v J)) u = if u < v then J u else 0
    refine ⟨by grw [show J v ≤ 31 by omega]; omega, fun u => ?_⟩
    --> u : ℕ
    rw [← sPow, sDig_add] <;> rw [b] <;> grind only

theorem word_rank (hk : k ≤ 8) (hj : j < 32) (h : J ∈ piAntidiag (range k) j) :
    rank k J < tWays k j ∧ tWord k j (rank k J) < 32 ^ k ∧ sDig (tWord k j (rank k J)) = J := by
  obtain ⟨rfl, z⟩ := mem_piAntidiag.1 h
  --> z : ∀ (i : ℕ), J i ≠ 0 → i ∈ range k;  hj : (range k).sum J < 32
  --> h : J ∈ (range k).piAntidiag ((range k).sum J)
  --> ⊢ rank k J < tWays k ((range k).sum J) ∧ tWord k ((range k).sum J) (rank k J) < 32 ^ k ∧ sDig (tWord k ((range k).sum J) (rank k J)) = J
  exact ⟨rank_lt .., (word hk hj).1, funext fun u => ((word hk hj).2 u).trans (by grind only [mem_range])⟩

theorem exists_spread (h : y < tWays k j) : ∃ J ∈ piAntidiag (range k) j, rank k J = y :=
  (exists_rank h 0).imp fun _ ⟨a, b, z⟩ => ⟨mem_piAntidiag.2 ⟨a, fun u h => by simpa using mt (z u) h⟩, b⟩

theorem rank_single : rank k (Pi.single u 1) = k - 1 - u := by
  have z v : tQ v 0 = 0 := (allQ v).sum 0
  have o v : tQ v 1 = 1 := by induction v <;> rw [tQ] <;> simp [*]
  induction k with
  --> ⊢ rank 0 (Pi.single u 1) = 0 - 1 - u
  | zero => simp [rank]
  --> ih : rank k (Pi.single u 1) = k - 1 - u  ⊢ rank (k + 1) (Pi.single u 1) = k + 1 - 1 - u
  | succ k ih => simp only [rank_succ, ih, legs, sum_pi_single', mem_range]; /-> ⊢ tQ k (if u < k then 1 else 0) + (k - 1 - u) = k + 1 - 1 - u -/ split <;> simp only [z, o] <;> omega

theorem skips [Rank.Facts] (hf : f < k) (hk : k < 8) (h : legs k J < 256) (hy : rank k J < tRanks k) :
    rank k J + tSkips k (rank k J) f = rank k (J + Pi.single (k - 1 - f) 1) := by
  have := Rank.Facts.out.1 (8 * k + f) (by omega)
  --> this : ∀ y < tRanks ((8 * k + f) / 8), (8 * k + f) / 8 ≤ (8 * k + f) % 8 ∨ tPlus ((8 * k + f) / 8) y ((8 * k + f) % 8) = y + tSkips ((8 * k + f) / 8) y ((8 * k + f) % 8)
  simp only [show (8 * k + f) % 8 = f ∧ (8 * k + f) / 8 = k by omega, hf.not_ge, false_or] at this
  --> this : ∀ y < tRanks k, tPlus k y f = y + tSkips k y f
  rw [← this _ hy, ← plus hk.le ⟨h, by rw [legs, sum_pi_single']; split <;> simp⟩, rank_single, Nat.sub_sub_self (by omega)]

end Tab
end

section -- Tab.Part
/-! The derivatives of a clump, one site and one line at a time. -/

namespace Tab

open Finset PowerSeries H Numerics Shape Nat

set_option maxHeartbeats 200000

noncomputable section

variable {c u v k m α : ℕ} {J : ℕ → ℕ}

def vert (D d : ℕ) : ℝ⟦X⟧ := if d < D then .mk fun i => d ! * hG (i + 1) d else 0

def der (c k : ℕ) (f : (ℕ → ℕ) → ℝ⟦X⟧) (J : ℕ → ℕ) : ℝ⟦X⟧ := ∑ u ∈ range k, shapes.mat c k u • f (J + Pi.single u 1)

def tab (c α : ℕ) : ℕ → (ℕ → ℕ) → ℝ⟦X⟧
  | 0, _ => 1
  | k + 1, J => ∑ r ∈ range (sCapD c k), ((-1) ^ (α * r) / r ! : ℝ) • ((der c k)^[r] (tab c α k) J * vert (sCapD c k) (J k + r))

def fac (k : ℕ) (J : ℕ → ℕ) : ℝ := ∏ v ∈ range k, ((J v)! : ℝ)

theorem fac_pos : 0 < fac k J := prod_pos fun _ _ => by positivity

theorem prod_site {M : Type} [CommMonoid M] {f g : ℕ → M} {a b : M} (hu : u < v) (h : ∀ v ≠ u, f v = g v) (e : a * f u = b * g u) :
    a * ∏ u ∈ range v, f u = b * ∏ u ∈ range v, g u := by
  simp only [← mul_prod_erase _ _ (mem_range.2 hu), ← mul_assoc, e, prod_congr rfl fun v hv => h v (ne_of_mem_erase hv)]

theorem part_eq : (-1 : ℝ) ^ (α * m) • (der c k)^[m] (tab c α k) J = ∑ r ∈ cube k fun v => range (sCapD c v),
    mom ((-1 : ℝ) ^ α • shapes.mat c) (k + 1) (r + Pi.single k m) • ∏ v ∈ range k, ((r v)! : ℝ)⁻¹ • vert (sCapD c v) (J v + r v) := by
  generalize e : (-1 : ℝ) ^ α • shapes.mat c = A
  --> A : ℕ → ℕ → ℝ;  e : (-1) ^ α • shapes.mat c = A
  --> ⊢ … = ∑ r ∈ cube k fun v => range (sCapD c v), mom A (k + 1) (r + Pi.single k m) • …
  have hA u v : A u v = A v u := e ▸ congrArg ((-1 : ℝ) ^ α * ·) (K_symm ..)
  induction k using Nat.strong_induction_on generalizing m J with | _ k ih
  --> ih : ∀ m < k, ∀ {m_1 : ℕ} {J : ℕ → ℕ}, (-1) ^ (α * m_1) • (der c m)^[m_1] (tab c α m) J = ∑ r ∈ cube m fun v => range (sCapD c v), mom A (m + 1) (r + Pi.single m m_1) • ∏ v ∈ range m, (↑(r v)!)⁻¹ • vert (sCapD c v) (J v + r v)
  induction m generalizing J with
  | zero =>
    --> ⊢ (-1) ^ (α * 0) • (der c k)^[0] (tab c α k) J = ∑ r ∈ cube k fun v => range (sCapD c v), mom A (k + 1) (r + Pi.single k 0) • …
    obtain _ | k := k; /-> ih : ∀ m < 0, ∀ {m_1 : ℕ} {J : ℕ → ℕ}, (-1) ^ (α * m_1) • (der c m)^[m_1] (tab c α m) J = ∑ r ∈ cube m fun v => range (sCapD c v), mom A (m + 1) (r + Pi.single m m_1) • ∏ v ∈ range m, (↑(r v)!)⁻¹ • vert (sCapD c v) (J v + r v)  ⊢ (-1) ^ (α * 0) • (der c 0)^[0] (tab c α 0) J = ∑ r ∈ cube 0 fun v => range (sCapD c v), mom A (0 + 1) (r + Pi.single 0 0) • ∏ v ∈ range 0, … -/ · simp [tab, mom_zero hA]
    --> ih : ∀ m < k + 1, …
    --> ⊢ (-1) ^ (α * 0) • (der c (k + 1))^[0] (tab c α (k + 1)) J = ∑ r ∈ cube (k + 1) fun v => range (sCapD c v), mom A (k + 1 + 1) (r + Pi.single (k + 1) 0) • ∏ v ∈ range (k + 1), …
    simp only [mul_zero, pow_zero, one_smul, Function.iterate_zero_apply, tab, sum_cube_succ, Pi.single_zero, add_zero]
    --> ⊢ ∑ r ∈ range (sCapD c k), ((-1) ^ (α * r) / ↑r !) • ((der c k)^[r] (tab c α k) J * vert (sCapD c k) (J k + r)) = ∑ r ∈ cube k fun v => range (sCapD c v), ∑ a ∈ range (sCapD c k), mom A (k + 1 + 1) (Function.update r k a) • ∏ v ∈ range (k + 1), (↑(Function.update r k a v)!)⁻¹ • vert (sCapD c v) (J v + Function.update r k a v)
    refine .trans (sum_congr rfl fun m _ => ?_) sum_comm
    --> x✝ : m ∈ range (sCapD c k)
    --> ⊢ ((-1) ^ (α * m) / ↑m !) • ((der c k)^[m] (tab c α k) J * vert (sCapD c k) (J k + m)) = ∑ y ∈ cube k fun v => range (sCapD c v), mom A (k + 1 + 1) (Function.update y k m) • ∏ v ∈ range (k + 1), (↑(Function.update y k m v)!)⁻¹ • vert (sCapD c v) (J v + Function.update y k m v)
    rw [div_eq_mul_inv, ← smul_mul_smul_comm, ih k k.lt_succ_self, sum_mul]
    --> ⊢ ∑ i ∈ cube k fun v => range (sCapD c v), (mom A (k + 1) (i + Pi.single k m) • ∏ v ∈ range k, (↑(i v)!)⁻¹ • vert (sCapD c v) (J v + i v)) * (↑m !)⁻¹ • vert (sCapD c k) (J k + m) = …
    refine sum_congr rfl fun r hr => ?_
    --> r : ℕ → ℕ;  hr : r ∈ cube k fun v => range (sCapD c v)
    --> ⊢ (mom A (k + 1) (r + Pi.single k m) • ∏ v ∈ range k, (↑(r v)!)⁻¹ • vert (sCapD c v) (J v + r v)) * … = mom A (k + 1 + 1) (Function.update r k m) • ∏ v ∈ range (k + 1), (↑(Function.update r k m v)!)⁻¹ • vert (sCapD c v) (J v + Function.update r k m v)
    have z v (h : k ≤ v) : r v = 0 := not_not.1 (mt ((mem_cube.1 hr).2 v) h.not_gt)
    rw [show Function.update r k m = r + Pi.single k m by ext v; by_cases h : v = k <;> simp [h, z], smul_mul_assoc, prod_range_succ]
    --> ⊢ mom A (k + 1) (r + Pi.single k m) • ((∏ v ∈ range k, …) * …) = mom A (k + 1 + 1) (r + Pi.single k m) • ((∏ x ∈ range k, (↑((r + Pi.single k m) x)!)⁻¹ • vert (sCapD c x) (J x + (r + Pi.single k m) x)) * (↑((r + Pi.single k m) k)!)⁻¹ • vert (sCapD c k) (J k + (r + Pi.single k m) k))
    refine congrArg₂ _ ?_ (congrArg₂ _ (prod_congr rfl fun v h => by simp [(mem_range.1 h).ne]) (by simp [z]))
    --> ⊢ mom A (k + 1) (r + Pi.single k m) = mom A (k + 1 + 1) (r + Pi.single k m)
    simp [mom, prod_range_succ _ (k + 1), z]
  | succ m ih =>
  --> ih : ∀ {J : ℕ → ℕ}, (-1) ^ (α * m) • (der c k)^[m] (tab c α k) J = ∑ r ∈ cube k fun v => range (sCapD c v), mom A (k + 1) (r + Pi.single k m) • ∏ v ∈ range k, …
  --> ⊢ (-1) ^ (α * (m + 1)) • (der c k)^[m + 1] (tab c α k) J = ∑ r ∈ cube k fun v => range (sCapD c v), mom A (k + 1) (r + Pi.single k (m + 1)) • …
  simp only [Pi.single_add, ← add_assoc, mom_add_single hA k.lt_succ_self, sum_range_succ, show A k k = 0 by simp [← e, Shapes.mat],
    zero_mul, add_zero, sum_smul, Function.iterate_succ_apply', der, smul_sum]
  --> ⊢ ∑ x ∈ range k, (-1) ^ (α * (m + 1)) • shapes.mat c k x • (der c k)^[m] (tab c α k) (J + Pi.single x 1) = ∑ x ∈ cube k fun v => range (sCapD c v), ∑ i ∈ range k, (A k i * ↑((x + Pi.single k m) i) * mom A k.succ (x + Pi.single k m - Pi.single i 1)) • ∏ v ∈ range k, (↑(x v)!)⁻¹ • vert (sCapD c v) (J v + x v)
  refine .trans (sum_congr rfl fun u hu => ?_) sum_comm
  --> u : ℕ;  hu : u ∈ range k
  --> ⊢ (-1) ^ (α * (m + 1)) • shapes.mat c k u • (der c k)^[m] (tab c α k) (J + Pi.single u 1) = ∑ y ∈ cube k fun v => range (sCapD c v), (A k u * ↑((y + Pi.single k m) u) * mom A k.succ (y + Pi.single k m - Pi.single u 1)) • ∏ v ∈ range k, (↑(y v)!)⁻¹ • vert (sCapD c v) (J v + y v)
  have l := mem_range.1 hu
  --> l : u < k
  rw [smul_smul, show _ * shapes.mat c k u = A k u * (-1) ^ (α * m) by simp [← e]; ring, mul_smul, ih, smul_sum]
  --> ⊢ ∑ x ∈ cube k fun v => range (sCapD c v), A k u • mom A (k + 1) (x + Pi.single k m) • ∏ v ∈ range k, (↑(x v)!)⁻¹ • vert (sCapD c v) ((J + Pi.single u 1) v + x v) = …
  have key (r : ℕ → ℕ) (x : ℝ) : A k u • x • ∏ v ∈ range k, ((r v)! : ℝ)⁻¹ • vert (sCapD c v) ((J + Pi.single u 1 : ℕ → ℕ) v + r v) =
      let q : ℕ → ℕ := r + Pi.single u 1; (A k u * q u * x) • ∏ v ∈ range k, ((q v)! : ℝ)⁻¹ • vert (sCapD c v) (J v + q v) := by
    dsimp only; rw [smul_smul, smul_eq_C_mul, smul_eq_C_mul]
    --> ⊢ C (A k u * x) * … = C (A k u * ↑((r + Pi.single u 1) u) * x) * ∏ v ∈ range k, (↑((r + Pi.single u 1) v)!)⁻¹ • vert (sCapD c v) (J v + (r + Pi.single u 1) v)
    refine prod_site l ?_ ?_; /-> ⊢ ∀ (v : ℕ), v ≠ u → … = … -/ · simp +contextual
    --> ⊢ C (A k u * x) * (↑(r u)!)⁻¹ • vert (sCapD c u) ((J + Pi.single u 1) u + r u) = … * (↑((r + Pi.single u 1) u)!)⁻¹ • vert (sCapD c u) (J u + (r + Pi.single u 1) u)
    simp only [← smul_eq_C_mul, smul_smul, Pi.add_apply, Pi.single_eq_same, factorial_succ]
    --> ⊢ (A k u * x * (↑(r u)!)⁻¹) • vert (sCapD c u) (J u + 1 + r u) = (A k u * ↑(r u + 1) * x * (↑((r u + 1) * (r u)!))⁻¹) • vert (sCapD c u) (J u + (r u + 1))
    exact congrArg₂ (· • vert _ ·) (by push_cast; field_simp) (by omega)
  have s (r : ℕ → ℕ) : r + Pi.single u 1 + Pi.single k m - Pi.single u 1 = r + Pi.single k m := by rw [add_right_comm, add_tsub_cancel_right]
  simp only [Pi.add_apply _ (Pi.single k m : ℕ → ℕ) u, Pi.single_eq_of_ne l.ne, add_zero]
  --> ⊢ … = ∑ x ∈ cube k fun v => range (sCapD c v), (A k u * ↑(x u) * mom A k.succ (x + Pi.single k m - Pi.single u 1)) • ∏ v ∈ range k, (↑(x v)!)⁻¹ • vert (sCapD c v) (J v + x v)
  refine sum_bij_ne_zero (fun r _ _ => r + Pi.single u 1) (fun r hr h => ?_) (by simp) (fun r hr h => ?_) fun r _ _ => by rw [key, s]
  --> r : ℕ → ℕ;  hr : r ∈ cube k fun v => range (sCapD c v)
  --> h : A k u • mom A (k + 1) (r + Pi.single k m) • ∏ v ∈ range k, (↑(r v)!)⁻¹ • vert (sCapD c v) ((J + Pi.single u 1) v + r v) ≠ 0
  --> ⊢ r + Pi.single u 1 ∈ cube k fun v => range (sCapD c v)
  · replace h := (ite_ne_right_iff.1 (right_ne_zero_of_smul (mt (prod_eq_zero hu) (right_ne_zero_of_smul (right_ne_zero_of_smul h)) :))).1
    --> h : (J + Pi.single u 1) u + r u < sCapD c u
    simp only [mem_cube, mem_range, Pi.add_apply, Pi.single_apply] at hr h ⊢; clear * - hr h l; /-> hr : (∀ v < k, r v < sCapD c v) ∧ ∀ (v : ℕ), r v ≠ 0 → v < k;  h : (J u + if True then 1 else 0) + r u < sCapD c u  ⊢ (∀ v < k, (r v + if v = u then 1 else 0) < sCapD c v) ∧ ∀ (v : ℕ), (r v + if v = u then 1 else 0) ≠ 0 → v < k -/ grind only
  --> r : ℕ → ℕ;  hr : r ∈ cube k fun v => range (sCapD c v)
  --> h : (A k u * ↑(r u) * mom A k.succ (r + Pi.single k m - Pi.single u 1)) • ∏ v ∈ range k, (↑(r v)!)⁻¹ • vert (sCapD c v) (J v + r v) ≠ 0
  --> ⊢ ∃ a, ∃ (_ : a ∈ cube k fun v => range (sCapD c v)) (_ : A k u • mom A (k + 1) (a + Pi.single k m) • ∏ v ∈ range k, (↑(a v)!)⁻¹ • vert (sCapD c v) ((J + Pi.single u 1) v + a v) ≠ 0), a + Pi.single u 1 = r
  · obtain ⟨r, rfl⟩ := exists_add_single (r := r) (u := u) fun z => by simp [z] at h
    --> hr : r + Pi.single u 1 ∈ cube k fun v => range (sCapD c v)
    --> h : (A k u * ↑((r + Pi.single u 1) u) * mom A k.succ (r + Pi.single u 1 + Pi.single k m - Pi.single u 1)) • ∏ v ∈ range k, (↑((r + Pi.single u 1) v)!)⁻¹ • vert (sCapD c v) (J v + (r + Pi.single u 1) v) ≠ 0
    --> ⊢ ∃ a, ∃ (_ : …) (_ : …), a + Pi.single u 1 = r + Pi.single u 1
    refine ⟨r, ?_, by rwa [key, ← s], rfl⟩
    --> ⊢ r ∈ cube k fun v => range (sCapD c v)
    simp only [mem_cube, mem_range, Pi.add_apply] at hr ⊢; clear * - hr; /-> hr : (∀ v < k, r v + Pi.single u 1 v < sCapD c v) ∧ ∀ (v : ℕ), r v + Pi.single u 1 v ≠ 0 → v < k  ⊢ (∀ v < k, r v < sCapD c v) ∧ ∀ (v : ℕ), r v ≠ 0 → v < k -/ grind only

theorem tab_eq : X ^ sSize c * tab c α (sSize c) J = fac (sSize c) J • shapes.raw c α (fun v => range (sCapD c v - J v)) J := by
  have h := @part_eq c (sSize c) 0 α J
  --> h : (-1) ^ (α * 0) • (der c (sSize c))^[0] (tab c α (sSize c)) J = ∑ r ∈ cube (sSize c) fun v => range (sCapD c v), mom ((-1) ^ α • shapes.mat c) (sSize c + 1) (r + Pi.single (sSize c) 0) • ∏ v ∈ range (sSize c), (↑(r v)!)⁻¹ • vert (sCapD c v) (J v + r v)
  simp only [mul_zero, pow_zero, one_smul, Function.iterate_zero_apply, Pi.single_zero, add_zero] at h
  --> h : tab c α (sSize c) J = ∑ x ∈ …, mom ((-1) ^ α • shapes.mat c) (sSize c + 1) x • ∏ v ∈ range (sSize c), (↑(x v)!)⁻¹ • vert (sCapD c v) (J v + x v)
  rw [h, Shapes.raw, mul_sum, smul_sum, shapes_size]
  --> ⊢ ∑ i ∈ cube (sSize c) fun v => range (sCapD c v), X ^ sSize c * mom ((-1) ^ α • shapes.mat c) (sSize c + 1) i • ∏ v ∈ range (sSize c), (↑(i v)!)⁻¹ • vert (sCapD c v) (J v + i v) = ∑ x ∈ cube (sSize c) fun v => range (sCapD c v - J v), fac (sSize c) J • ((-1) ^ (α * ((∑ v ∈ range (sSize c), x v) / 2)) * mom (shapes.mat c) (sSize c) x) • ∏ v ∈ range (sSize c), coef (J v) (x v)
  generalize sSize c = k; clear h
  --> k : ℕ
  --> ⊢ ∑ i ∈ cube k fun v => range (sCapD c v), X ^ k * mom ((-1) ^ α • shapes.mat c) (k + 1) i • ∏ v ∈ range k, … = ∑ x ∈ cube k fun v => range (sCapD c v - J v), fac k J • ((-1) ^ (α * ((∑ v ∈ range k, x v) / 2)) * mom (shapes.mat c) k x) • ∏ v ∈ range k, coef (J v) (x v)
  classical
  refine .symm (sum_subset_zero_on_sdiff (fun r => ?_) (fun r h => ?_) fun r h => ?_)
  --> r : ℕ → ℕ  ⊢ (r ∈ cube k fun v => range (sCapD c v - J v)) → r ∈ cube k fun v => range (sCapD c v)
  · simp only [mem_cube, mem_range]; /-> ⊢ ((∀ v < k, r v < sCapD c v - J v) ∧ ∀ (v : ℕ), r v ≠ 0 → v < k) → (∀ v < k, r v < sCapD c v) ∧ ∀ (v : ℕ), r v ≠ 0 → v < k -/ grind only
  --> r : ℕ → ℕ;  h : r ∈ (cube k fun v => range (sCapD c v)) \ cube k fun v => range (sCapD c v - J v)
  --> ⊢ X ^ k * mom ((-1) ^ α • shapes.mat c) (k + 1) r • ∏ v ∈ range k, (↑(r v)!)⁻¹ • vert (sCapD c v) (J v + r v) = 0
  · obtain ⟨v, a, b⟩ : ∃ v ∈ range k, ¬J v + r v < sCapD c v := by simp only [mem_sdiff, mem_cube, mem_range] at *; /-> h : ((∀ v < k, r v < sCapD c v) ∧ ∀ (v : ℕ), r v ≠ 0 → v < k) ∧ ¬((∀ v < k, r v < sCapD c v - J v) ∧ ∀ (v : ℕ), r v ≠ 0 → v < k)  ⊢ ∃ v < k, ¬J v + r v < sCapD c v -/ grind only
    rw [prod_eq_zero a] <;> simp [vert, b]
  --> r : ℕ → ℕ;  h : r ∈ cube k fun v => range (sCapD c v - J v)
  --> ⊢ fac k J • ((-1) ^ (α * ((∑ v ∈ range k, r v) / 2)) * mom (shapes.mat c) k r) • ∏ v ∈ range k, coef (J v) (r v) = X ^ k * mom ((-1) ^ α • shapes.mat c) (k + 1) r • ∏ v ∈ range k, (↑(r v)!)⁻¹ • vert (sCapD c v) (J v + r v)
  obtain ⟨h, z⟩ := mem_cube.1 h
  --> h : ∀ v < k, r v ∈ range (sCapD c v - J v);  z : ∀ (v : ℕ), r v ≠ 0 → v < k
  have e v (hv : v ∈ range k) : X * ((r v)! : ℝ)⁻¹ • vert (sCapD c v) (J v + r v) = ((J v)! : ℝ) • coef (J v) (r v) := by
    have : hG 0 (J v + r v) = 0 := by_contra fun h => by have := hG_ne_zero h; /-> h : ¬hG 0 (J v + r v) = 0;  this : 0 < lyN ∧ (J v + r v) % 2 = 0 ∧ 4 ≤ J v + r v ∧ J v + r v ≤ 2 * lyC * 0  ⊢ False -/ omega
    rw [vert, if_pos (Nat.add_lt_of_lt_sub' (mem_range.1 (h v (mem_range.1 hv)))), ← add_choose_mul_factorial_mul_factorial, ← choose_symm_add]
    --> ⊢ (X * (↑(r v)!)⁻¹ • PowerSeries.mk fun i => ↑((J v + r v).choose (J v) * (J v)! * (r v)!) * hG (i + 1) (J v + r v)) = ↑(J v)! • coef (J v) (r v)
    ext (_ | n) <;> simp [coef, this]; /-> n : ℕ  ⊢ (↑(r v)!)⁻¹ * (↑((J v + r v).choose (J v)) * ↑(J v)! * ↑(r v)! * hG (n + 1) (J v + r v)) = ↑(J v)! * (↑((J v + r v).choose (J v)) * hG (n + 1) (J v + r v)) -/ field_simp
  have a A : mom A (k + 1) r = mom A k r := by simp [mom, prod_range_succ, not_not.1 (mt (z k) k.lt_irrefl)]
  rw [mul_smul_comm, pow_eq_prod_const X, ← prod_mul_distrib, prod_congr rfl e, prod_smul, smul_comm, a,
    mom_scale (A := shapes.mat c) (B := (-1 : ℝ) ^ α • shapes.mat c) (fun _ _ => K_symm ..) ((-1) ^ α) 1 (by simp)]
  --> ⊢ … • fac k J • ∏ v ∈ range k, coef (J v) (r v) = ((((-1) ^ α) ^ ((∑ v ∈ range k, r v) / 2) * ∏ v ∈ range k, 1 v ^ r v) * mom (shapes.mat c) k r) • (∏ i ∈ range k, ↑(J i)!) • ∏ i ∈ range k, coef (J i) (r i)
  simp [pow_mul, fac]

end

end Tab
end

section -- Tab.Level
/-! All levels are copies of two programs. -/

namespace Tab

open Finset Numerics

set_option maxHeartbeats 400000

noncomputable section

variable {k n q r p O z w : ℕ}

def tGet6 (r a i : ℕ) : ℕ := if r ≤ 5 then tGet6_0 r a i else tGet6_6 r a i

def get : ℕ → ℕ → ℕ → ℕ → ℕ
  | 4 => fun r a i => if r ≤ 5 then tGet4_0 r a i else if r ≤ 11 then tGet4_6 r a i else tGet4_12 r a i
  | 5 => fun r a i => if r ≤ 5 then tGet5_0 r a i else if r ≤ 11 then tGet5_6 r a i else tGet5_12 r a i
  | 0 => tGet0_0 | 1 => tGet1_0 | 2 => tGet2_0 | 3 => tGet3_0 | 6 => tGet6 | 7 => tGet7_0 | _ => fun _ a i => tL8_0 (a + i)

def dot (q n : ℕ) (X : ℕ → ℕ) : ℕ := tRest q + ∑ i ∈ range n, tMul (tC (16 * q + i)) (X i)

def link (g : ℕ → ℕ → ℕ → ℕ) (i z S : ℕ) : ℕ := let R := tLink i; let n := z % 32 / 2 + 1
  tMul (tWeight i + z % 2 * (S % 2)) (dot (16 * (R / 64 % 32) + n) n fun j => g (R % 64) (tFrom R (S / 256) (z % 2)) (2 * j))

def top (k : ℕ) (t : ℕ → ℕ → ℕ → ℕ) (z w : ℕ) : ℕ := let S := tSplit (8 * (z / 32) + k); let y := w + S % 256
  if z = 31 then 0 else tSpare y + ∑ h ∈ range (tCount y), t (32 * y + h) z S

def line (k : ℕ) (g : ℕ → ℕ) (z w : ℕ) : ℕ :=
  let a := tFrom w (z / 32) (z % 32); let S := tSkip (16 * (z / 32) + 2 * k)
  let T := if k ≤ 5 then 0 else tSkip (16 * (z / 32) + (2 * k + 1))
  let X S d := g (a + w / 16777216 % 32 * (S / d % 65536)); let Y i S d := if k ≤ i then 0 else X S d
  if z = 31 then 0 else tDot w k (g a) (Y 1 S 1) (Y 2 S 65536) (Y 3 S 4294967296) (Y 4 S 281474976710656) (Y 5 T 1) (Y 6 T 65536)

theorem dot_eq (X : ℕ → ℕ) (h : 0 < n) (l : n < 8) : dot (w % 8388608) n X = let Y i := if n ≤ i then 0 else X i
    tDot w n (X 0) (Y 1) (Y 2) (Y 3) (Y 4) (Y 5) (Y 6) := by
  obtain ⟨f, e⟩ : ∃ f : ℕ → ℕ, ∀ i, tMul (tC (16 * (w % 8388608) + i)) (X i) = f i := ⟨_, fun _ => rfl⟩
  simp only [dot, tDot, ← tMul.eq_1]
  simp +contextual only [if_false, e]
  --> ⊢ tRest (w % 8388608) + ∑ x ∈ range n, f x = tRest (w % 8388608) + (f 0 + if n ≤ 1 then 0 else f 1 + if n ≤ 2 then 0 else f 2 + if n ≤ 3 then 0 else f 3 + if n ≤ 4 then 0 else f 4 + if n ≤ 5 then 0 else f 5 + if n ≤ 6 then 0 else f 6)
  interval_cases n <;> simp [sum_range_succ, add_assoc]

theorem top_eq {g} (h : z % 32 < 24) : top k (link g) z w = let S := tSplit (8 * (z / 32) + k); let n := z % 32 / 2 + 1; let y := w + S % 256
    tSpare y + ∑ h ∈ range (tCount y), let R := tLink (32 * y + h)
      tMul (tWeight (32 * y + h) + z % 2 * (S % 256 % 2)) (dot (16 * (R / 64 % 32) + n) n fun i => g (R % 64) (tFrom R (S / 256) (z % 2)) (2 * i)) := by
  simp only [top, link, if_neg (show z ≠ 31 by omega), Nat.mod_mul_right_mod _ 2 128]

theorem line_eq {g} (h : z % 32 < 24) (k0 : 0 < k) (hk : k < 8) :
    line k g z w = dot (w % 8388608) k fun f => g (tFrom w (z / 32) (z % 32) + w / 16777216 % 32 * tSkips k (z / 32) f) := by
  rw [dot_eq _ k0 (by omega), line, if_neg (by omega)]
  by_cases a : k ≤ 5
  --> a : k ≤ 5  ⊢ (long)
  · simp [tSkips, a, a.trans (Nat.le_succ _)]
  --> a : ¬k ≤ 5  ⊢ (long)
  · simp [tSkips, a]

theorem get_add (k r a i) : get k r a i = get k r (a + i) 0 := by unfold get; split <;> rfl

macro "levels" : tactic => `(tactic| simp only [get, tGet1_0, tGet2_0, tGet3_0, tGet4_0, tGet4_6, tGet4_12, tGet5_0, tGet5_6, tGet5_12, tGet6, tGet6_0, tGet6_6, tGet7_0,
  Nat.reduceLeDiff, le_refl, tTop, tSerial, Nat.reducePow, Nat.reduceDiv, Nat.reduceMod,
  Nat.reduceAdd, Nat.reduceSub, Nat.reduceMul, Nat.reduceEqDiff, ↓reduceIte, add_zero])

theorem tTop_eq (k0 : 0 < k) (hk : k ≤ 8) : tTop k p = get k 0 p 0 := by interval_cases k <;> levels

theorem get_top (hk : k < 8) : get (k + 1) 0 p 0 = let o := tLevel (64 * (k + 1)) + p / 64; top k (link (get k)) (tPlace (tChunk (2 * o)) p) (tChunk (2 * o + 1)) := by
  have e : link (get 4) = tTerm4 ∧ link (get 5) = tTerm5 ∧ link (get 6) = tTerm6 := by
    unfold link dot; simp only [get, tGet6, apply_ite (tMul _), sum_ite_irrel]; exact ⟨rfl, rfl, rfl⟩
  interval_cases k <;> (try simp only [e]) <;> levels <;> rfl

theorem get_line (k0 : 0 < k) (hk : k < 8) (r0 : 0 < r) : r < tSerial k → get k r p 0 =
    let o := tLevel (64 * k + r) + p / 64; line k (get k (r - 1) · 0) (tPlace (tChunk (2 * o)) p) (tChunk (2 * o + 1)) := by
  interval_cases k <;> intro h <;> simp only [tSerial, Nat.reducePow, Nat.reduceDiv, Nat.reduceMod] at h <;> interval_cases r <;> levels <;> rfl

theorem get_add_serial (k0 : 0 < k) (hk : k < 8) : get k (r + tSerial k) p 0 = get k (tSerial k) p 0 := by interval_cases k <;> levels

theorem get_tail (k0 : 0 < k) (hk : k < 8) : get k (tSerial k) p 0 = let o := tLevel (64 * k + tSerial k) + p / 64; let w := tChunk (2 * o + 1)
    line k (fun i => if w / 8388608 % 2 = 0 then get k (tSerial k - 1) i 0 else if i < p then get k (tSerial k) i 0 else 0) (tPlace (tChunk (2 * o)) p) w := by
  interval_cases k <;> levels
  --> k0 : 0 < 1;  hk : 1 < 8
  --> ⊢ tL1_1 p = line 1 (fun i => if tChunk (2 * (tLevel 65 + p / 64) + 1) / 8388608 % 2 = 0 then tL1_0 i else if i < p then tL1_1 i else 0) (tPlace (tChunk (2 * (tLevel 65 + p / 64))) p) (tChunk (2 * (tLevel 65 + p / 64) + 1))
  exacts [tL1_1.eq_1 p, tL2_1.eq_1 p, tL3_1.eq_1 p, tL4_17.eq_1 p, tL5_13.eq_1 p, tL6_7.eq_1 p, tL7_5.eq_1 p]

end

end Tab
end

section -- Tab.Cell
/-! Each block holds what it should. -/

namespace Tab

open Finset PowerSeries H Numerics Shape Prob
open scoped Nat

set_option maxHeartbeats 200000

noncomputable section

variable {a b c c' k l m n r s y α ε : ℕ} {J : ℕ → ℕ}

def unit (x : ℝ) : ℝ := pw (274877906944 * x)

theorem unit_mul {x y z : ℝ} (h : x + y = z) : unit x * unit y = unit z := by simp only [← h, unit, mul_add, pw_add]

theorem unit_nat (n : ℕ) : unit (64 * n) = (2 ^ n)⁻¹ := by rw [← pw_octave, unit]; /-> ⊢ pw (274877906944 * (64 * ↑n)) = pw (↑n * 2 ^ 44) -/ ring_nf

theorem mass_unit (n N : ℕ) : mass n (274877906944 * N) = unit (N - 640 * n) := by
  rw [mass, Nat.cast_mul, Nat.cast_ofNat, ← unit, ← @unit_mul (64 * (10 * n : ℕ)) (N - 640 * n) N (by push_cast; ring), unit_nat, pow_mul]
  --> ⊢ 1024 ^ n * (((2 ^ 10) ^ n)⁻¹ * unit (↑N - 640 * ↑n)) = unit (↑N - 640 * ↑n)
  norm_num

def scale (b : ℕ) : ℝ := unit (tX b - 16384)

abbrev val (c α k r : ℕ) := (der c k)^[r] (tab c α k)

theorem tItem_eq (c v : ℕ) : tItem c (2 * v) / 32 = sDig (sX c) v ∧ tItem c (2 * v) % 32 = sDig (sY c) v ∧ tItem c (2 * v + 1) = sCapD c v := by
  simp [tItem, Nat.mul_add_div, sDig_lt]

theorem val_congr (h : ∀ u < 2 * k + min r 1, tItem c' u = tItem c u) : val c' α k r = val c α k r := by
  have d k (h : ∀ u ≤ k, tItem c' (2 * u) = tItem c (2 * u)) : der c' k = der c k := funext₂ fun f J => sum_congr rfl fun u hu => by
    --> h✝ : ∀ u < 2 * k✝ + min r 1, tItem c' u = tItem c u;  h : ∀ u ≤ k, tItem c' (2 * u) = tItem c (2 * u)
    --> f : (ℕ → ℕ) → ℝ⟦X⟧;  J : ℕ → ℕ;  u : ℕ;  hu : u ∈ range k
    --> ⊢ shapes.mat c' k u • f (J + Pi.single u 1) = shapes.mat c k u • f (J + Pi.single u 1)
    simp only [Shapes.mat, shapes_site, ← (tItem_eq _ _).1, ← (tItem_eq _ _).2.1, h k le_rfl, h u (mem_range_le hu)]
  have t m (hm : m ≤ k) : tab c' α m = tab c α m := by
    induction m with funext J
    --> hm : 0 ≤ k;  J : ℕ → ℕ  ⊢ tab c' α 0 J = tab c α 0 J
    | zero => rfl
    --> ih : m ≤ k → tab c' α m = tab c α m;  hm : m + 1 ≤ k;  J : ℕ → ℕ
    --> ⊢ tab c' α (m + 1) J = tab c α (m + 1) J
    | succ m ih => simp only [tab, ih (by omega), d m fun u _ => h _ (by omega), ← (tItem_eq _ _).2.2, h (2 * m + 1) (by omega)]
  obtain _ | r := r; /-> h : ∀ u < 2 * k + min 0 1, tItem c' u = tItem c u  ⊢ val c' α k 0 = val c α k 0 -/ · exact t k le_rfl
  --> h : ∀ u < 2 * k + min (r + 1) 1, tItem c' u = tItem c u  ⊢ val c' α k (r + 1) = val c α k (r + 1)
  rw [val, t k le_rfl, d k fun u _ => h _ (by omega)]

def Holds (b c k r s : ℕ) : Prop := ∀ J, legs k J = s → ∀ α < 2, ∀ e < 12,
  Has (e < tE b) (get k r (64 * tBase b + (2 * tE b * rank k J + (2 * e + α))) 0) (scale b * coeff e (val c α k r J)) (tEps b)

def Good (k r : ℕ) : Prop := ∀ {b c s}, c < sTabs → tIs b c k r s ≠ 0 → Holds b c k r s

theorem lt_tSize (h : legs (tK b) J = tS b) (hl : l < 2 * tE b) : 2 * tE b * rank (tK b) J + l < tSize b := by
  grw [tSize, ← h, ← Nat.add_one_le_of_lt (rank_lt ..), mul_add_one]; /-> ⊢ 2 * tE b * rank (tK b) J + l < 2 * tE b * rank (tK b) J + 2 * tE b -/ omega

variable [Block.Facts]

theorem Good.of (hk : 2 * k + min r 1 < 17) (h : ∀ b < tBlocks, tK b = k → tR b = r → Holds b (tShape b) k r (tS b)) : Good k r := by
  intro b c s hc hb
  --> b c s : ℕ;  hc : c < sTabs;  hb : tIs b c k r s ≠ 0  ⊢ Holds b c k r s
  replace hb := good hb
  --> hb : b < tBlocks ∧ tK b = k ∧ tR b = r ∧ tS b = s ∧ tShape b = tTwin (2 * k + min r 1) c
  have e α : val (tTwin (2 * k + min r 1) c) α k r = val c α k r := val_congr fun u hu => by
    --> α u : ℕ;  hu : u < 2 * k + min r 1  ⊢ tItem (tTwin (2 * k + min r 1) c) u = tItem c u
    generalize 2 * k + min r 1 = m at hk hu ⊢
    --> m : ℕ;  hk : m < 17;  hu : u < m  ⊢ tItem (tTwin m c) u = tItem c u
    have := Block.Facts.out.1 (272 * c + 16 * m + u) (by omega)
    --> this : tAlike ((272 * c + 16 * m + u) / 16 % 17) ((272 * c + 16 * m + u) / 272) ((272 * c + 16 * m + u) % 16) ≠ 0
    generalize e : _ + u = i at this
    --> i : ℕ;  e : 272 * c + 16 * m + u = i;  this : tAlike (i / 16 % 17) (i / 272) (i % 16) ≠ 0
    simpa only [show i / 16 % 17 = m ∧ i / 272 = c ∧ i % 16 = u by omega, hu.not_ge, false_or] using good this
  simpa only [Holds, hb, e] using h b hb.1 hb.2.1 hb.2.2.1

theorem has_dot {P} {X : ℕ → ℕ} {x : ℕ → ℝ} (h : ∀ i < n, Has P (X i) (x i) ε) (hN : tNorm m n ≠ 0) (l : m < 32 + sTabs ∧ 0 < n ∧ n < 16) :
    Has P (dot (16 * m + n) n X) (∑ i ∈ range n, tCoef m n i * unit (tNorm m n - 640) * x i) (ε + 4 * n) := by
  refine .sum _ _ (fun i hi => ⟨h i hi, ?_⟩) fun A e => ?_
  --> i : ℕ;  hi : i < n  ⊢ Coef (tC (16 * (16 * m + n) + i)) (tCoef m n i * unit (↑(tNorm m n) - 640))
  · generalize e : _ + i = j
    --> j : ℕ;  e : 16 * (16 * m + n) + i = j  ⊢ Coef (tC j) (tCoef m n i * unit (↑(tNorm m n) - 640))
    simpa [tC, show j / 256 = m ∧ j / 16 % 16 = n ∧ j % 16 = i by omega, hi, hN, mass_unit] using coef_tRound
  --> A : ℕ;  e : ∑ i ∈ range n, tC (16 * (16 * m + n) + i) = A
  --> ⊢ A < 2 ^ 62 ∧ 2 * tRest (16 * m + n) + A ≤ 2 ^ 62 + n ∧ 2 ^ 62 ≤ 2 * tRest (16 * m + n) + A + n ∧ tRest (16 * m + n) + A ≤ 2 ^ 62
  · have := Block.Facts.out.2.1 (16 * m + n) (by omega)
    --> this : 0 < tRest (16 * m + n)
    rw [tRest, show (16 * m + n) % 16 = n by omega, e] at this ⊢; /-> this : 0 < (4611686018427387904 - A) / 2  ⊢ A < 2 ^ 62 ∧ 2 * ((4611686018427387904 - A) / 2) + A ≤ 2 ^ 62 + n ∧ 2 ^ 62 ≤ 2 * ((4611686018427387904 - A) / 2) + A + n ∧ (4611686018427387904 - A) / 2 + A ≤ 2 ^ 62 -/ omega

theorem coef_weight (g : ℕ) (hr : r < 64) (hs : s < 2) :
    Coef ((if g / 64 < 61 then 2 * (tInv (64 * r + g % 64) / 2 ^ (g / 64)) else 0) + s) ((-1) ^ s * (unit (g + 640 - tLogFac r) / r !)) := by
  have h := Block.Facts.out.2.2.1 (64 * r + g % 64) (by omega)
  --> h : |↑(tInv (64 * r + g % 64)) - tInverse ((64 * r + g % 64) / 64) ((64 * r + g % 64) % 64) + 0.2| ≤ 0.6
  have l : tInv (64 * r + g % 64) < 2 ^ 61 := by rw [tInv, hFloor_eq]; /-> ⊢ min ⌊tInverse ((64 * r + g % 64) / 64) ((64 * r + g % 64) % 64) + 0.3⌋₊ (2 ^ 61 - 1) < 2 ^ 61 -/ omega
  have e : unit (g + 640 - tLogFac r) / r ! = tInverse r (g % 64) / 2 ^ (g / 64) / 2 ^ 61 := by
    have := congrArg (Nat.cast (R := ℝ)) (g.div_add_mod 64)
    --> this : ↑(64 * (g / 64) + g % 64) = ↑g
    have i x : (unit x)⁻¹ = unit (-x) := inv_eq_of_mul_eq_one_right ((unit_mul rfl).trans (by simp [unit]))
    rw [← unit_mul (x := (g % 64 : ℕ) + (640 - tLogFac r)) (y := 64 * (g / 64 : ℕ)) (by push_cast at this; linarith), ← unit_mul rfl, unit_nat]
    --> ⊢ unit ↑(g % 64) * unit (640 - ↑(tLogFac r)) * (2 ^ (g / 64))⁻¹ / ↑r ! = …
    simp only [tInverse, pMass_eq, mass_unit, div_eq_mul_inv, i]; simp; /-> ⊢ … * (↑r !)⁻¹ = 2305843009213693952 * (unit ↑(g % 64) * unit (640 - ↑(tLogFac r)) * (↑r !)⁻¹) * (2 ^ (g / 64))⁻¹ * (2 ^ 61)⁻¹ -/ ring
  simp only [show (64 * r + g % 64) / 64 = r ∧ (64 * r + g % 64) % 64 = g % 64 by omega, abs_le] at h
  --> h : -0.6 ≤ ↑(tInv (64 * r + g % 64)) - tInverse r (g % 64) + 0.2 ∧ ↑(tInv (64 * r + g % 64)) - tInverse r (g % 64) + 0.2 ≤ 0.6
  generalize tInv _ = Z, tInverse .. = x, g / 64 = t at h l e ⊢
  --> Z : ℕ;  x : ℝ;  t : ℕ;  h : -0.6 ≤ ↑Z - x + 0.2 ∧ ↑Z - x + 0.2 ≤ 0.6;  l : Z < 2 ^ 61
  --> e : unit (↑g + 640 - ↑(tLogFac r)) / ↑r ! = x / 2 ^ t / 2 ^ 61
  --> ⊢ Coef ((if t < 61 then 2 * (Z / 2 ^ t) else 0) + s) ((-1) ^ s * (unit (↑g + 640 - ↑(tLogFac r)) / ↑r !))
  rw [e, ite_eq_left_iff.2 fun a => by rw [Nat.div_eq_of_lt (l.trans_le (Nat.pow_le_pow_right two_pos (not_lt.1 a)))]]
  --> ⊢ Coef (2 * (Z / 2 ^ t) + s) ((-1) ^ s * (x / 2 ^ t / 2 ^ 61))
  have a := And.intro (Z.div_mul_le_self (2 ^ t)) <| And.intro (Nat.add_one_le_of_lt (Nat.lt_mul_div_succ Z t.two_pow_pos)) (@Nat.one_le_two_pow t)
  --> a : Z / 2 ^ t * 2 ^ t ≤ Z ∧ Z + 1 ≤ 2 ^ t * (Z / 2 ^ t + 1) ∧ 1 ≤ 2 ^ t
  generalize Z / 2 ^ t = Y at a; rify at a
  --> Y : ℕ;  a : ↑Y * 2 ^ t ≤ ↑Z ∧ ↑Z + 1 ≤ 2 ^ t * (↑Y + 1) ∧ 1 ≤ 2 ^ t
  --> ⊢ Coef (2 * Y + s) ((-1) ^ s * (x / 2 ^ t / 2 ^ 61))
  have : Y - 0.4 ≤ x / 2 ^ t ∧ x / 2 ^ t ≤ Y + 1 := by rw [le_div_iff₀ (by simp), div_le_iff₀ (by simp)]; /-> ⊢ (↑Y - 0.4) * 2 ^ t ≤ x ∧ x ≤ (↑Y + 1) * 2 ^ t -/ constructor <;> linarith
  intro; /-> a✝ : 2 * Y + s < 2 ^ 62  ⊢ |↑(2 * Y + s) - 2 ^ 62 * ((-1) ^ (2 * Y + s) * ((-1) ^ s * (x / 2 ^ t / 2 ^ 61)))| ≤ 2.4 -/ interval_cases s <;> norm_num [pow_add, abs_le] <;> constructor <;> linarith

theorem place (hb : b < tBlocks) (hk : tK b ≠ 0) (h : legs (tK b) J = tS b) (hl : l < 2 * tE b) :
    let p := 64 * tBase b + (2 * tE b * rank (tK b) J + l)
    tPlace (tChunk (2 * (tOffset b + p / 64))) p = 32 * rank (tK b) J + l ∧ tChunk (2 * (tOffset b + p / 64) + 1) = tPlan b := by
  obtain ⟨-, -, E, -, g⟩ := Block.Facts.out.2.2.2.1 b hb
  --> E : tE b ≤ 12
  --> g : if tK b = 0 then tR b ≠ 0 ∨ tX b = 16384 else (if tR b = 0 then tGoodTop b else tGoodLine b) ≠ 0 ∧ tGoodChunks b (tOffset b + tBase b) ≠ 0
  rw [if_neg hk] at g
  --> g : (if tR b = 0 then tGoodTop b else tGoodLine b) ≠ 0 ∧ tGoodChunks b (tOffset b + tBase b) ≠ 0
  replace h := lt_tSize h hl
  --> h : 2 * tE b * rank (tK b) J + l < tSize b
  have d := (Nat.div_mod_unique (d := rank (tK b) J) hl.pos).2 ⟨add_comm .., hl⟩
  --> d : (2 * tE b * rank (tK b) J + l) / (2 * tE b) = rank (tK b) J ∧ (2 * tE b * rank (tK b) J + l) % (2 * tE b) = l
  generalize _ + l = z at h d ⊢
  --> z : ℕ;  h : z < tSize b;  d : z / (2 * tE b) = rank (tK b) J ∧ z % (2 * tE b) = l
  --> ⊢ let p := 64 * tBase b + z; …
  simp only [Nat.mul_add_div (show 0 < 64 by simp), ← add_assoc, tPlace, good g.2 (z / 64) (by omega)]
  --> ⊢ (if 64 * (tEnd b (z / 64) / 2048) + (64 * tBase b + z) % 64 ≤ tEnd b (z / 64) / 32 then 32 * ((64 * (tEnd b (z / 64) / 2048) + (64 * tBase b + z) % 64) / (tEnd b (z / 64) % 32)) + (64 * (tEnd b (z / 64) / 2048) + (64 * tBase b + z) % 64) % (tEnd b (z / 64) % 32) else 31) = 32 * rank (tK b) J + l ∧ True
  have : 64 * (tEnd b (z / 64) / 2048) + (64 * tBase b + z) % 64 = z ∧ tEnd b (z / 64) % 32 = 2 * tE b ∧ z ≤ tEnd b (z / 64) / 32 := by
    rw [tEnd]; clear * - E h; /-> ⊢ 64 * ((32 * min (tSize b - 1) (64 * (z / 64) + 63) + 2 * tE b) / 2048) + (64 * tBase b + z) % 64 = z ∧ (32 * min (tSize b - 1) (64 * (z / 64) + 63) + 2 * tE b) % 32 = 2 * tE b ∧ z ≤ (32 * min (tSize b - 1) (64 * (z / 64) + 63) + 2 * tE b) / 32 -/ omega
  simp only [this, d, if_true, and_self]

theorem Good.line (k0 : 0 < k) (k8 : k < 8) (ih : Good k r) : Good k (r + 1) := Good.of (by omega) fun b hb hk hr J hJ α hα e he => by
  --> ⊢ Has (e < tE b) (get k (r + 1) (64 * tBase b + (2 * tE b * rank k J + (2 * e + α))) 0) (scale b * (coeff e) (val (tShape b) α k (r + 1) J)) (tEps b)
  obtain ⟨hc, -, E, R, g⟩ := Block.Facts.out.2.2.2.1 b hb
  --> hc : tShape b < sTabs;  E : tE b ≤ 12;  R : tWays (tK b) (tS b) ≤ tRanks (tK b)
  --> g : if tK b = 0 then tR b ≠ 0 ∨ tX b = 16384 else (if tR b = 0 then tGoodTop b else tGoodLine b) ≠ 0 ∧ tGoodChunks b (tOffset b + tBase b) ≠ 0
  subst hk
  --> k0 : 0 < tK b;  k8 : tK b < 8;  ih : Good (tK b) r;  hJ : legs (tK b) J = tS b
  --> ⊢ Has (e < tE b) (get (tK b) (r + 1) (64 * tBase b + (2 * tE b * rank (tK b) J + (2 * e + α))) 0) (scale b * (coeff e) (val (tShape b) α (tK b) (r + 1) J)) (tEps b)
  rw [if_neg k0.ne', if_neg (by omega)] at g
  --> g : tGoodLine b ≠ 0 ∧ tGoodChunks b (tOffset b + tBase b) ≠ 0
  obtain ⟨is, w, -, F, eps, N, x, tail⟩ := good g.1; clear g
  --> is : tIs (tParent b) (tShape b) (tK b) (tR b - 1) (tS b + 1) ≠ 0
  --> w : tPlan b / 1099511627776 = tBase (tParent b) ∧ tPlan b / 16777216 % 32 = 2 * tE (tParent b) ∧ tPlan b % 8388608 = 16 * (32 + tShape b) + tK b
  --> F : tE b ≤ tE (tParent b);  eps : tEps (tParent b) + 4 * tK b ≤ tEps b
  --> N : tNorm (32 + tShape b) (tK b) ≠ 0;  x : tX b + 640 = tX (tParent b) + tNorm (32 + tShape b) (tK b)
  --> tail : if tPlan b / 8388608 % 2 = 0 then tR b ≤ tSerial (tK b) else tSerial (tK b) < tR b ∧ 64 * tBase (tParent b) + tSize (tParent b) ≤ 64 * tBase b
  rw [hr] at is tail
  --> is : tIs (tParent b) (tShape b) (tK b) (r + 1 - 1) (tS b + 1) ≠ 0
  --> tail : if tPlan b / 8388608 % 2 = 0 then r + 1 ≤ tSerial (tK b) else tSerial (tK b) < r + 1 ∧ …
  obtain ⟨-, pk, -, ps, -⟩ := good is
  --> pk : tK (tParent b) = tK b;  ps : tS (tParent b) = tS b + 1
  have l f : legs (tK b) (J + Pi.single (tK b - 1 - f) 1) = tS b + 1 := hJ ▸ sum_add_single (by omega)
  refine ((has_dot (fun f _ => ih hc is _ (l f) α hα e he) N (by omega)).mono ?_).congr fun h => ?_
  --> ⊢ scale b * … = ∑ i ∈ range (tK b), tCoef (32 + tShape b) (tK b) i * unit (↑(tNorm (32 + tShape b) (tK b)) - 640) * (scale (tParent b) * (coeff e) (val (tShape b) α (tK b) r (J + Pi.single (tK b - 1 - i) 1)))
  · rw [val, Function.iterate_succ_apply', der, ← sum_range_reflect, map_sum, mul_sum]
    --> ⊢ ∑ i ∈ range (tK b), scale b * (coeff e) (shapes.mat (tShape b) (tK b) (tK b - 1 - i) • (der (tShape b) (tK b))^[r] (tab (tShape b) α (tK b)) (J + Pi.single (tK b - 1 - i) 1)) = …
    refine sum_congr rfl fun f _ => ?_
    --> f : ℕ;  x✝ : f ∈ range (tK b)
    --> ⊢ scale b * (coeff e) (shapes.mat (tShape b) (tK b) (tK b - 1 - f) • (der (tShape b) (tK b))^[r] (tab (tShape b) α (tK b)) (J + Pi.single (tK b - 1 - f) 1)) = tCoef (32 + tShape b) (tK b) f * … * (scale (tParent b) * (coeff e) (val (tShape b) α (tK b) r (J + Pi.single (tK b - 1 - f) 1)))
    rw [tCoef, if_pos le_self_add, Nat.add_sub_cancel_left, @Nat.mod_eq_of_lt _ 16 (by omega), @Nat.mod_eq_of_lt _ 16 (by omega), scale,
      ← unit_mul (x := tNorm (32 + tShape b) (tK b) - 640) (y := tX (tParent b) - 16384) (by rify at x; /-> x : ↑(tX b) + 640 = ↑(tX (tParent b)) + ↑(tNorm (32 + tShape b) (tK b))  ⊢ ↑(tNorm (32 + tShape b) (tK b)) - 640 + (↑(tX (tParent b)) - 16384) = ↑(tX b) - 16384 -/ linarith)]
    --> ⊢ … * unit (↑(tX (tParent b)) - 16384) * (coeff e) (shapes.mat (tShape b) (tK b) (tK b - 1 - f) • (der (tShape b) (tK b))^[r] (tab (tShape b) α (tK b)) (J + Pi.single (tK b - 1 - f) 1)) = kK (tItem (tShape b) (2 * tK b) / 32) (tItem (tShape b) (2 * tK b) % 32) (tItem (tShape b) (2 * (tK b - 1 - f)) / 32) (tItem (tShape b) (2 * (tK b - 1 - f)) % 32) * unit (↑(tNorm (32 + tShape b) (tK b)) - 640) * …
    simp [tItem_eq, Ker.kK_eq, sDig_lt, Shapes.mat, scale]; ring
  --> h : e < tE b
  --> ⊢ get (tK b) (r + 1) … 0 = dot (16 * (32 + tShape b) + tK b) (tK b) fun f => get (tK b) r (64 * tBase (tParent b) + (2 * tE (tParent b) * rank (tK b) (J + Pi.single (tK b - 1 - f) 1) + (2 * e + α))) 0
  replace h : 2 * e + α < 2 * tE b := by omega
  generalize 2 * e + α = m at h ⊢
  --> m : ℕ;  h : m < 2 * tE b
  --> ⊢ get (tK b) (r + 1) (64 * tBase b + (2 * tE b * rank (tK b) J + m)) 0 = dot (16 * (32 + tShape b) + tK b) (tK b) fun f => get (tK b) r (64 * tBase (tParent b) + (… + m)) 0
  have p := place hb k0.ne' hJ h
  --> p : have p := 64 * tBase b + (2 * tE b * rank (tK b) J + m); tPlace (tChunk (2 * (tOffset b + p / 64))) p = 32 * rank (tK b) J + m ∧ tChunk (2 * (tOffset b + p / 64) + 1) = tPlan b
  have d y : (32 * y + m) / 32 = y ∧ (32 * y + m) % 32 = m := by omega
  have key g (hg : ∀ z < tSize (tParent b), g (64 * tBase (tParent b) + z) = get (tK b) r (64 * tBase (tParent b) + z) 0) :
      Tab.line (tK b) g (32 * rank (tK b) J + m) (tPlan b) = dot (16 * (32 + tShape b) + tK b) (tK b) fun f =>
        get (tK b) r (64 * tBase (tParent b) + (2 * tE (tParent b) * rank (tK b) (J + Pi.single (tK b - 1 - f) 1) + m)) 0 := by
    rw [line_eq (by rw [(d _).2]; omega) k0 k8]; simp only [tFrom, w, d, dot]
    congr! 3 with f hf
    --> f : ℕ;  hf : f ∈ range (tK b)
    --> ⊢ g (64 * tBase (tParent b) + (2 * tE (tParent b) * rank (tK b) J + m) + 2 * tE (tParent b) * tSkips (tK b) (rank (tK b) J) f) = …
    rw [← hg _ (by rw [← pk] at l ⊢; /-> l : ∀ (f : ℕ), legs (tK (tParent b)) (J + Pi.single (tK (tParent b) - 1 - f) 1) = tS b + 1  ⊢ 2 * tE (tParent b) * rank (tK (tParent b)) (J + Pi.single (tK (tParent b) - 1 - f) 1) + m < tSize (tParent b) -/ exact lt_tSize ((l f).trans ps.symm) (by omega)),
      ← skips (mem_range.1 hf) k8 (hJ.trans_lt (Nat.mod_lt _ (by simp))) ((hJ ▸ rank_lt ..).trans_le R)]
    --> ⊢ … = g (64 * tBase (tParent b) + (2 * tE (tParent b) * (rank (tK b) J + tSkips (tK b) (rank (tK b) J) f) + m))
    exact congrArg g (by ring)
  simp only [tOffset, hr] at p
  --> p : tPlace (tChunk (2 * (tLevel (64 * tK b + min (r + 1) (tSerial (tK b))) + (64 * tBase b + (2 * tE b * rank (tK b) J + m)) / 64))) (64 * tBase b + (2 * tE b * rank (tK b) J + m)) = 32 * rank (tK b) J + m ∧ tChunk (2 * (tLevel (64 * tK b + min (r + 1) (tSerial (tK b))) + (64 * tBase b + (2 * tE b * rank (tK b) J + m)) / 64) + 1) = tPlan b
  obtain a | a := lt_or_ge (r + 1) (tSerial (tK b))
  --> a : r + 1 < tSerial (tK b)
  · simp only [min_eq_left a.le] at p
    --> p : tPlace (tChunk (2 * (tLevel (64 * tK b + (r + 1)) + …))) … = 32 * rank (tK b) J + m ∧ tChunk (2 * (tLevel (64 * tK b + (r + 1)) + …) + 1) = tPlan b
    simp only [get_line k0 k8 r.add_one_pos a, p]; /-> ⊢ Tab.line (tK b) (fun x => get (tK b) (r + 1 - 1) x 0) (32 * rank (tK b) J + m) (tPlan b) = … -/ exact key _ fun _ _ => rfl
  --> a : tSerial (tK b) ≤ r + 1
  have s {r} (h : tSerial (tK b) ≤ r) p : get (tK b) r p 0 = get (tK b) (tSerial (tK b)) p 0 := Nat.sub_add_cancel h ▸ get_add_serial k0 k8
  rw [min_eq_right a] at p; rw [s a, get_tail k0 k8]; simp only [p]
  --> p : tPlace (tChunk (2 * (tLevel (64 * tK b + tSerial (tK b)) + …))) … = 32 * rank (tK b) J + m ∧ tChunk (2 * (tLevel (64 * tK b + tSerial (tK b)) + …) + 1) = tPlan b
  --> ⊢ Tab.line (tK b) (fun i => if tPlan b / 8388608 % 2 = 0 then get (tK b) (tSerial (tK b) - 1) i 0 else if i < 64 * tBase b + (2 * tE b * rank (tK b) J + m) then get (tK b) (tSerial (tK b)) i 0 else 0) (32 * rank (tK b) J + m) (tPlan b) = …
  refine key _ fun z hz => ?_
  --> z : ℕ;  hz : z < tSize (tParent b)
  --> ⊢ (if tPlan b / 8388608 % 2 = 0 then get (tK b) (tSerial (tK b) - 1) (64 * tBase (tParent b) + z) 0 else if 64 * tBase (tParent b) + z < … then get (tK b) (tSerial (tK b)) (64 * tBase (tParent b) + z) 0 else 0) = get (tK b) r (64 * tBase (tParent b) + z) 0
  clear * - tail hz a s
  split at tail
  --> h✝ : tPlan b / 8388608 % 2 = 0;  tail : r + 1 ≤ tSerial (tK b)
  · rw [if_pos ‹_›, a.antisymm tail]; /-> ⊢ get (tK b) (r + 1 - 1) (64 * tBase (tParent b) + z) 0 = get (tK b) r (64 * tBase (tParent b) + z) 0 -/ rfl
  --> h✝ : ¬tPlan b / 8388608 % 2 = 0
  --> tail : tSerial (tK b) < r + 1 ∧ 64 * tBase (tParent b) + tSize (tParent b) ≤ 64 * tBase b
  · rw [if_neg ‹_›, if_pos (by omega), s (r := r) (by omega)]

theorem tab_succ : tab c α (k + 1) J = ∑ h ∈ range ((sCapD c k + 1 - (J k + tDeg (J k) 0)) / 2), let r := tDeg (J k) h
    ((-1) ^ (α * r) / r ! : ℝ) • (val c α k r J * .mk fun i => (J k + r)! * hG (i + 1) (J k + r)) := by
  refine .symm (sum_of_injOn (tDeg (J k)) (by simp [Set.InjOn, tDeg]) (by simp [Set.MapsTo, tDeg]; omega) (fun r _ h => ?_)
    fun _ h => by rw [vert, if_pos (by simp only [mem_range, tDeg] at h ⊢; /-> h : x✝ < (sCapD c k + 1 - (J k + (max (4 - J k) (J k % 2) + 2 * 0))) / 2  ⊢ J k + (max (4 - J k) (J k % 2) + 2 * x✝) < sCapD c k -/ omega)])
  --> r : ℕ;  x✝ : r ∈ range (sCapD c k)
  --> h : r ∉ tDeg (J k) '' ↑(range ((sCapD c k + 1 - (J k + tDeg (J k) 0)) / 2))
  --> ⊢ ((-1) ^ (α * r) / ↑r !) • ((der c k)^[r] (tab c α k) J * vert (sCapD c k) (J k + r)) = 0
  refine smul_eq_zero_of_right _ (mul_eq_zero_of_right _ (ite_eq_right_iff.2 fun _ => ext fun i => ?_))
  --> x✝ : J k + r < sCapD c k;  i : ℕ
  --> ⊢ (coeff i) (PowerSeries.mk fun i => ↑(J k + r)! * hG (i + 1) (J k + r)) = (coeff i) 0
  suffices hG (i + 1) (J k + r) = 0 by simp [this]
  refine by_contra fun z => h ⟨(r - tDeg (J k) 0) / 2, ?_⟩
  --> z : ¬hG (i + 1) (J k + r) = 0
  --> ⊢ (r - tDeg (J k) 0) / 2 ∈ ↑(range ((sCapD c k + 1 - (J k + tDeg (J k) 0)) / 2)) ∧ tDeg (J k) ((r - tDeg (J k) 0) / 2) = r
  have := hG_ne_zero z
  --> this : i + 1 < lyN ∧ (J k + r) % 2 = 0 ∧ 4 ≤ J k + r ∧ J k + r ≤ 2 * lyC * (i + 1)
  simp [tDeg]; /-> ⊢ (r - max (4 - J k) (J k % 2)) / 2 < (sCapD c k + 1 - (J k + max (4 - J k) (J k % 2))) / 2 ∧ max (4 - J k) (J k % 2) + 2 * ((r - max (4 - J k) (J k % 2)) / 2) = r -/ omega

theorem Good.top (k8 : k < 8) (ih : ∀ r, Good k r) : Good (k + 1) 0 := Good.of (by omega) fun b hb hk hr J hJ α hα e he => by
  --> ⊢ Has (e < tE b) (get (k + 1) 0 (64 * tBase b + (2 * tE b * rank (k + 1) J + (2 * e + α))) 0) (scale b * (coeff e) (val (tShape b) α (k + 1) 0 J)) (tEps b)
  obtain ⟨hc, -, E, -, g⟩ := Block.Facts.out.2.2.2.1 b hb
  --> hc : tShape b < sTabs;  E : tE b ≤ 12
  --> g : if tK b = 0 then tR b ≠ 0 ∨ tX b = 16384 else (if tR b = 0 then tGoodTop b else tGoodLine b) ≠ 0 ∧ tGoodChunks b (tOffset b + tBase b) ≠ 0
  rw [if_neg (by omega), if_pos hr] at g
  --> g : tGoodTop b ≠ 0 ∧ tGoodChunks b (tOffset b + tBase b) ≠ 0
  have hs := hJ ▸ (rank_succ k J).1
  --> hs : tS b = legs k J + J k
  obtain ⟨even, g⟩ := good g.1
  --> even : tS b % 2 = 0
  --> g : ∀ s < tS b + 1, tOwner (tGroup b + s) = b ∧ tCount (tGroup b + s) ≤ 32 ∧ 32 < tSpare (tGroup b + s) ∧ ∀ h < tCount (tGroup b + s), tGoodLink (32 * (tGroup b + s) + h) ≠ 0
  obtain ⟨own, n32, spare, g⟩ := g (legs k J) (by omega)
  --> own : tOwner (tGroup b + legs k J) = b;  n32 : tCount (tGroup b + legs k J) ≤ 32
  --> spare : 32 < tSpare (tGroup b + legs k J)
  --> g : ∀ h < tCount (tGroup b + legs k J), tGoodLink (32 * (tGroup b + legs k J) + h) ≠ 0
  have ha : tA (tGroup b + legs k J) = J k := by rw [tA, own]; /-> ⊢ tS b - (tGroup b + legs k J - tGroup b) = J k -/ omega
  generalize hy : tGroup b + legs k J = y at *
  --> y : ℕ;  hy : tGroup b + legs k J = y;  own : tOwner y = b;  n32 : tCount y ≤ 32
  --> spare : 32 < tSpare y;  g : ∀ h < tCount y, tGoodLink (32 * y + h) ≠ 0;  ha : tA y = J k
  have d h (hh : h < tCount y) : (32 * y + h) / 32 = y ∧ (32 * y + h) % 32 = h := by omega
  replace g h hh := good (g h hh)
  simp +contextual only [d, own, ha, hk, hs, Nat.add_sub_cancel] at g
  obtain ⟨ε, hε⟩ := Nat.exists_eq_add_of_le' (show 4 * tCount y ≤ tEps b from (tCount y).eq_zero_or_pos.elim (by omega) fun h => by have := g 0 h; /-> h : tCount y > 0  ⊢ 4 * tCount y ≤ tEps b -/ omega)
  --> ε : ℕ;  hε : tEps b = ε + 4 * tCount y
  let r := tDeg (J k); let p h := tSource (32 * y + h); let m h := (J k + r h) / 2
  refine ((Has.sum (P := e < tE b) (X := tSpare y) (n := tCount y) (ε := ε) (C := fun h => tWeight (32 * y + h) + α * (legs k J % 2))
    (Y := fun h => dot (16 * m h + (e + 1)) (e + 1) fun i => get k (r h) (64 * tBase (p h) + (2 * tE (p h) * rank k J + (2 * i + α))) 0)
    (fun h => (-1) ^ (α * (legs k J % 2)) * (unit (tGap (32 * y + h) + 640 - tLogFac (r h)) / (r h)!))
    (fun h => ∑ i ∈ range (e + 1), tCoef (m h) (e + 1) i * unit (tNorm (m h) (e + 1) - 640) * (scale (p h) * coeff i (val (tShape b) α k (r h) J)))
    (fun h hh => ?_) fun A a => ?_).mono ?_).congr fun h => ?_
  --> h : ℕ;  hh : h < tCount y  ⊢ (long)
  · obtain ⟨is, w, F, eps, N, -⟩ := g h hh
    --> is : tIs (tSource (32 * y + h)) (tShape b) k (tDeg (J k) h) (legs k J) ≠ 0
    --> w : tLink (32 * y + h) / 1099511627776 = tBase (tSource (32 * y + h)) ∧ tLink (32 * y + h) / 16777216 % 32 = 2 * tE (tSource (32 * y + h)) ∧ tLink (32 * y + h) % 64 = tDeg (J k) h ∧ tLink (32 * y + h) / 64 % 32 = (J k + tDeg (J k) h) / 2
    --> F : tE b ≤ tE (tSource (32 * y + h));  eps : tEps (tSource (32 * y + h)) + 48 + 4 * tCount y ≤ tEps b
    --> N : tNormData 0 ((J k + tDeg (J k) h) / 2) ≠ 0  ⊢ (long)
    have l : m h < 32 ∧ r h < 64 := by simp only [m, r]; /-> ⊢ (J k + tDeg (J k) h) / 2 < 32 ∧ tDeg (J k) h < 64 -/ omega
    refine ⟨(has_dot (fun i hi => (ih _ hc is J rfl α hα i (by omega)).mono (Q := e < tE b) (δ := tEps (p h)) rfl ⟨le_rfl, by omega⟩)
      (by rwa [tNorm, if_pos l.1]) (by omega)).mono rfl (by simp only [p]; omega), ?_⟩
    --> ⊢ Coef (tWeight (32 * y + h) + α * (legs k J % 2)) ((-1) ^ (α * (legs k J % 2)) * (unit (↑(tGap (32 * y + h)) + 640 - ↑(tLogFac (r h))) / ↑(r h)!))
    simp only [tWeight, d h hh, hh, true_and, ha]
    --> ⊢ Coef ((if tGap (32 * y + h) / 64 < 61 then 2 * (tInv (64 * tDeg (J k) h + tGap (32 * y + h) % 64) / pTwo (tGap (32 * y + h) / 64)) else 0) + α * (legs k J % 2)) …
    exact coef_weight _ l.2 (by interval_cases α <;> omega)
  --> A : ℕ;  a : ∑ i ∈ range (tCount y), (tWeight (32 * y + i) + α * (legs k J % 2)) = A
  --> ⊢ A < 2 ^ 62 ∧ 2 * tSpare y + A ≤ 2 ^ 62 + tCount y ∧ 2 ^ 62 ≤ 2 * tSpare y + A + tCount y ∧ tSpare y + A ≤ 2 ^ 62
  · by_cases z : tCount y = 0; /-> z : tCount y = 0 -/ · simp [tSpare, z, ← a]
    --> z : ¬tCount y = 0
    have : tCount y * (α * (legs k J % 2)) ≤ tCount y * (1 * 1) := by gcongr <;> omega
    rw [sum_add_distrib, sum_const, card_range, smul_eq_mul] at a
    --> a : ∑ x ∈ range (tCount y), tWeight (32 * y + x) + tCount y * (α * (legs k J % 2)) = A
    rw [tSpare] at spare ⊢; clear * - this a spare n32 z; /-> spare : 32 < (4611686018427387904 - ∑ h ∈ range (tCount y), tWeight (32 * y + h)) / 2  ⊢ A < 2 ^ 62 ∧ 2 * ((4611686018427387904 - ∑ h ∈ range (tCount y), tWeight (32 * y + h)) / 2) + A ≤ 2 ^ 62 + tCount y ∧ 2 ^ 62 ≤ 2 * ((4611686018427387904 - ∑ h ∈ range (tCount y), tWeight (32 * y + h)) / 2) + A + tCount y ∧ (4611686018427387904 - ∑ h ∈ range (tCount y), tWeight (32 * y + h)) / 2 + A ≤ 2 ^ 62 -/ omega
  --> ⊢ scale b * … = ∑ i ∈ range (tCount y), (-1) ^ (α * (legs k J % 2)) * (unit (↑(tGap (32 * y + i)) + 640 - ↑(tLogFac (r i))) / ↑(r i)!) * ∑ i_1 ∈ range (e + 1), tCoef (m i) (e + 1) i_1 * unit (↑(tNorm (m i) (e + 1)) - 640) * (scale (p i) * (coeff i_1) (val (tShape b) α k (r i) J))
  · have n : tCount y = (sCapD (tShape b) k + 1 - (J k + tDeg (J k) 0)) / 2 := by rw [tCount, own, hk, ha]; /-> ⊢ (sCapD (tShape b) (k + 1 - 1) + 1 - (J k + tDeg (J k) 0)) / 2 = … -/ rfl
    rw [val, Function.iterate_zero_apply, tab_succ, ← n, map_sum, mul_sum]
    --> ⊢ ∑ i ∈ range (tCount y), scale b * (coeff e) (have r := tDeg (J k) i; ((-1) ^ (α * r) / ↑r !) • (val (tShape b) α k r J * PowerSeries.mk fun i => ↑(J k + r)! * hG (i + 1) (J k + r))) = …
    refine sum_congr rfl fun h hh => ?_
    --> h : ℕ;  hh : h ∈ range (tCount y)
    --> ⊢ scale b * (coeff e) (have r := tDeg (J k) h; …) = (-1) ^ (α * (legs k J % 2)) * (unit (↑(tGap (32 * y + h)) + 640 - ↑(tLogFac (r h))) / ↑(r h)!) * ∑ i ∈ range (e + 1), tCoef (m h) (e + 1) i * unit (↑(tNorm (m h) (e + 1)) - 640) * (scale (p h) * (coeff i) (val (tShape b) α k (r h) J))
    rw [mem_range] at hh
    --> hh : h < tCount y
    obtain ⟨-, w, -, -, -, gap⟩ := g h hh
    --> w : tLink (32 * y + h) / 1099511627776 = tBase (tSource (32 * y + h)) ∧ tLink (32 * y + h) / 16777216 % 32 = 2 * tE (tSource (32 * y + h)) ∧ tLink (32 * y + h) % 64 = tDeg (J k) h ∧ tLink (32 * y + h) / 64 % 32 = (J k + tDeg (J k) h) / 2
    --> gap : 0 < tGap (32 * y + h)
    have l : m h < 32 ∧ 2 * m h = J k + r h := by simp only [m, r, tDeg] at w ⊢; clear * - w; /-> w : … ∧ … ∧ tLink (32 * y + h) % 64 = max (4 - J k) (J k % 2) + 2 * h ∧ tLink (32 * y + h) / 64 % 32 = (J k + (max (4 - J k) (J k % 2) + 2 * h)) / 2  ⊢ (J k + (max (4 - J k) (J k % 2) + 2 * h)) / 2 < 32 ∧ 2 * ((J k + (max (4 - J k) (J k % 2) + 2 * h)) / 2) = J k + (max (4 - J k) (J k % 2) + 2 * h) -/ omega
    have x : tGap (32 * y + h) + tX (p h) + tNormData 0 (m h) = tX b + tLogFac (r h) := by simp only [tGap, d h hh, own, ha, p, m, r] at gap ⊢; /-> gap : 0 < tX b + tLogFac (tDeg (J k) h) - (tX (tSource (32 * y + h)) + tNormData 0 ((J k + tDeg (J k) h) / 2))  ⊢ tX b + tLogFac (tDeg (J k) h) - (tX (tSource (32 * y + h)) + tNormData 0 ((J k + tDeg (J k) h) / 2)) + tX (tSource (32 * y + h)) + tNormData 0 ((J k + tDeg (J k) h) / 2) = tX b + tLogFac (tDeg (J k) h) -/ omega
    rw [coeff_smul, coeff_mul, Nat.sum_antidiagonal_eq_sum_range_succ_mk, smul_eq_mul, mul_sum, mul_sum, mul_sum]
    --> ⊢ ∑ i ∈ range e.succ, scale b * ((-1) ^ (α * tDeg (J k) h) / ↑(tDeg (J k) h)! * ((coeff (i, e - i).1) (val (tShape b) α k (tDeg (J k) h) J) * (coeff (i, e - i).2) (PowerSeries.mk fun i => ↑(J k + tDeg (J k) h)! * hG (i + 1) (J k + tDeg (J k) h)))) = ∑ i ∈ range (e + 1), … * (… * …)
    refine sum_congr rfl fun i hi => ?_
    --> i : ℕ;  hi : i ∈ range (e + 1)  ⊢ (long)
    have : tCoef (m h) (e + 1) i = (J k + r h)! * hG (e - i + 1) (J k + r h) := by
      rw [tCoef, if_neg l.1.not_ge, l.2, Nat.sub_add_comm (mem_range_succ_iff.1 hi), ite_eq_left_iff]
      --> ⊢ ¬(e - i + 1 < lyN ∧ m h ≤ lyC * lyN) → 0 = ↑(J k + r h)! * hG (e - i + 1) (J k + r h)
      refine fun a => .symm (mul_eq_zero_of_right _ (by_contra fun z => a ?_))
      --> a : ¬(e - i + 1 < lyN ∧ m h ≤ lyC * lyN);  z : ¬hG (e - i + 1) (J k + r h) = 0
      --> ⊢ e - i + 1 < lyN ∧ m h ≤ lyC * lyN
      obtain ⟨a, -, -, z⟩ := hG_ne_zero z
      --> a : e - i + 1 < lyN;  z : J k + r h ≤ 2 * lyC * (e - i + 1)
      exact ⟨a, by grw [← a]; /-> ⊢ m h ≤ lyC * (e - i + 1) -/ linarith⟩
    rw [this, tNorm, if_pos l.1, coeff_mk, show legs k J % 2 = r h % 2 by omega, pow_mul', pow_mul', ← neg_one_pow_eq_pow_mod_two, scale, scale,
      ← @unit_mul (tGap (32 * y + h) + 640 - tLogFac (r h)) (tNormData 0 (m h) - 640 + (tX (p h) - 16384)) _ (by rify at x; linarith), ← unit_mul rfl]
    ring
  --> h : e < tE b
  --> ⊢ get (k + 1) 0 … 0 = tSpare y + ∑ i ∈ range (tCount y), tMul (tWeight (32 * y + i) + α * (legs k J % 2)) (dot (16 * m i + (e + 1)) (e + 1) fun i_1 => get k (r i) (64 * tBase (p i) + (2 * tE (p i) * rank k J + (2 * i_1 + α))) 0)
  have q := place (l := 2 * e + α) hb (by omega) (hk ▸ hJ) (by omega)
  --> q : have p := 64 * tBase b + (2 * tE b * rank (tK b) J + (2 * e + α)); tPlace (tChunk (2 * (tOffset b + p / 64))) p = 32 * rank (tK b) J + (2 * e + α) ∧ tChunk (2 * (tOffset b + p / 64) + 1) = tPlan b
  have z y : (32 * y + (2 * e + α)) / 32 = y ∧ (32 * y + (2 * e + α)) % 32 / 2 = e ∧ (32 * y + (2 * e + α)) % 2 = α := by clear * - he hα; omega
  simp only [tOffset, tPlan, hr, hk, Nat.zero_min, add_zero, if_true] at q
  --> q : tPlace (tChunk (2 * (tLevel (64 * (k + 1)) + (64 * tBase b + (2 * tE b * rank (k + 1) J + (2 * e + α))) / 64))) (64 * tBase b + (2 * tE b * rank (k + 1) J + (2 * e + α))) = 32 * rank (k + 1) J + (2 * e + α) ∧ tChunk (2 * (tLevel (64 * (k + 1)) + (64 * tBase b + (2 * tE b * rank (k + 1) J + (2 * e + α))) / 64) + 1) = tGroup b
  simp only [get_top k8, q]; rw [top_eq (by omega)]
  simp only [z, split k8 (hJ.trans_lt (Nat.mod_lt _ (by simp))), hy]
  --> ⊢ tSpare y + ∑ x ∈ range (tCount y), tMul (tWeight (32 * y + x) + α * (legs k J % 2)) (dot (16 * (tLink (32 * y + x) / 64 % 32) + (e + 1)) (e + 1) fun i => get k (tLink (32 * y + x) % 64) (tFrom (tLink (32 * y + x)) (rank k J) α) (2 * i)) = …
  congr! 3 with h hh
  --> h : ℕ;  hh : h ∈ range (tCount y)
  --> ⊢ (dot (16 * (tLink (32 * y + h) / 64 % 32) + (e + 1)) (e + 1) fun i => get k (tLink (32 * y + h) % 64) (tFrom (tLink (32 * y + h)) (rank k J) α) (2 * i)) = dot (16 * m h + (e + 1)) (e + 1) fun i => get k (r h) (64 * tBase (p h) + (2 * tE (p h) * rank k J + (2 * i + α))) 0
  simp only [tFrom, (g h (mem_range.1 hh)).2.1]
  --> ⊢ (dot (16 * ((J k + tDeg (J k) h) / 2) + (e + 1)) (e + 1) fun i => get k (tDeg (J k) h) (64 * tBase (tSource (32 * y + h)) + (2 * tE (tSource (32 * y + h)) * rank k J + α)) (2 * i)) = …
  refine congrArg _ (funext fun i => (get_add ..).trans (congrArg (get k (r h) · 0) ?_)); /-> i : ℕ  ⊢ 64 * tBase (tSource (32 * y + h)) + … + 2 * i = 64 * tBase (p h) + … -/ ring

theorem holds (h : 2 * k + min r 1 < 17) : Good k r := by
  induction k generalizing r with
  | zero =>
    --> h : 2 * 0 + min r 1 < 17  ⊢ Good 0 r
    refine Good.of h fun b hb hk hr J _ α hα e he => ⟨_, ?_, fun _ => rfl⟩
    --> b : ℕ;  hb : b < tBlocks;  hk : tK b = 0;  hr : tR b = r;  J : ℕ → ℕ;  x✝ : legs 0 J = tS b;  α : ℕ
    --> hα : α < 2;  e : ℕ;  he : e < 12
    --> ⊢ Near (get 0 r (64 * tBase b + (2 * tE b * rank 0 J + (2 * e + α))) 0) (scale b * (coeff e) (val (tShape b) α 0 r J)) (tEps b)
    have x := (Block.Facts.out.2.2.2.1 b hb).2.2.2.2
    --> x : if tK b = 0 then tR b ≠ 0 ∨ tX b = 16384 else (if tR b = 0 then tGoodTop b else tGoodLine b) ≠ 0 ∧ tGoodChunks b (tOffset b + tBase b) ≠ 0
    have : (64 * tBase b + (2 * e + α)) % 64 < 2 ↔ e = 0 := by omega
    simp only [get, tGet0_0, rank, sum_range_zero, mul_zero, zero_add, add_zero, this]
    --> ⊢ Near (if r = 0 ∧ e = 0 then 4611686018427387904 else 2305843009213693952) … (tEps b)
    obtain _ | r := r
    --> h : 2 * 0 + min 0 1 < 17;  hr : tR b = 0
    --> ⊢ Near (if 0 = 0 ∧ e = 0 then 4611686018427387904 else 2305843009213693952) (scale b * (coeff e) (val (tShape b) α 0 0 J)) (tEps b)
    · simp [hk, hr] at x
      --> x : tX b = 16384
      by_cases z : e = 0 <;> norm_num [z, Near, val, tab, scale, x, unit]
    --> h : 2 * 0 + min (r + 1) 1 < 17;  hr : tR b = r + 1
    --> ⊢ Near (if r + 1 = 0 ∧ e = 0 then 4611686018427387904 else 2305843009213693952) (scale b * (coeff e) (val (tShape b) α 0 (r + 1) J)) (tEps b)
    · rw [val, Function.iterate_succ_apply']; /-> ⊢ Near … (scale b * (coeff e) (der (tShape b) 0 ((der (tShape b) 0)^[r] (tab (tShape b) α 0)) J)) (tEps b) -/ norm_num [der, Near]
  | succ k ih =>
    --> ih : ∀ {r : ℕ}, 2 * k + min r 1 < 17 → Good k r;  h : 2 * (k + 1) + min r 1 < 17  ⊢ Good (k + 1) r
    induction r with
    --> h : 2 * (k + 1) + min 0 1 < 17  ⊢ Good (k + 1) 0
    | zero => exact Good.top (by omega) fun _ => ih (by omega)
    --> ih : 2 * (k + 1) + min r 1 < 17 → Good (k + 1) r;  h : 2 * (k + 1) + min (r + 1) 1 < 17
    --> ⊢ Good (k + 1) (r + 1)
    | succ r ih => exact Good.line k.add_one_pos (by omega) (ih (by omega))

end

end Tab
end

section -- Tab.Entry
/-! The numbering of the table leaves. -/

namespace Tab

open Finset H Numerics Shape

set_option maxHeartbeats 200000

noncomputable section

variable {a b e j η : ℕ} {i : Leaf}

def key (i : Leaf) : ℕ := 32768 * (4 * i.j + i.η) + i.c

def idx (i : Leaf) : ℕ := tEnt (key i) + rank (sSize i.c) i.J

@[simps] def leaf (e : ℕ) : Leaf := ⟨tKey e % 32768, 0, tEta (tKey e), tKey e / 32768 / 4, sDig (tLegs e), 0⟩

structure ent (e : ℕ) (i : Leaf) : Prop where
  zero : i.mode = 0 ∧ i.F = 0
  le : i.η < 3 ∧ (i.j + i.η) % 2 = 0 ∧ i.j + i.η < sCapA i.c
  J : i.J ∈ piAntidiag (range (sSize i.c)) i.j
  eq : idx i = e

theorem tEnt_succ : tEnt (b + 1) = tEnt b + tEntries b := by rw [tEnt]; /-> ⊢ (if b + 1 = 0 then 2 else tEnt (b + 1 - 1) + tEntries (b + 1 - 1)) = tEnt b + tEntries b -/ rfl

theorem tEnt_mono : Monotone tEnt := monotone_nat_of_le_succ (by simp [tEnt_succ])

theorem exists_ent (h0 : tEnt 0 ≤ e) (h : e < tEnt b) : ∃ i, ent e i := by
  induction b with
  --> h : e < tEnt 0
  | zero => omega
  | succ b ih =>
    --> ih : e < tEnt b → ∃ i, ent e i;  h : e < tEnt (b + 1)
    refine (lt_or_ge ..).elim ih fun a => ?_
    --> a : tEnt b ≤ e
    obtain ⟨y, rfl⟩ := Nat.exists_eq_add_of_le a
    --> y : ℕ;  h0 : tEnt 0 ≤ tEnt b + y;  ih : tEnt b + y < tEnt b → ∃ i, ent (tEnt b + y) i
    --> h : tEnt b + y < tEnt (b + 1);  a : tEnt b ≤ tEnt b + y  ⊢ ∃ i, ent (tEnt b + y) i
    rw [tEnt_succ, add_lt_add_iff_left, tEntries] at h
    --> h : y < if tEta b < 3 ∧ tEnds b % 2 = 0 ∧ tEnds b < sCapA (b % 32768) then tWays (sSize (b % 32768)) (b / 32768 / 4) else 0
    have l := (ite_ne_right_iff.1 h.pos.ne').1
    --> l : tEta b < 3 ∧ tEnds b % 2 = 0 ∧ tEnds b < sCapA (b % 32768)
    obtain ⟨J, m, rfl⟩ := exists_spread (h.trans_eq (if_pos l))
    --> J : ℕ → ℕ;  m : J ∈ (range (sSize (b % 32768))).piAntidiag (b / 32768 / 4)
    --> h0 : tEnt 0 ≤ tEnt b + rank (sSize (b % 32768)) J
    --> ih : tEnt b + rank (sSize (b % 32768)) J < tEnt b → ∃ i, ent (tEnt b + rank (sSize (b % 32768)) J) i
    --> h : rank (sSize (b % 32768)) J < …;  a : tEnt b ≤ tEnt b + rank (sSize (b % 32768)) J
    --> ⊢ ∃ i, ent (tEnt b + rank (sSize (b % 32768)) J) i
    exact ⟨⟨b % 32768, 0, tEta b, b / 32768 / 4, J, 0⟩, ⟨rfl, rfl⟩, l, m, congrArg (tEnt · + _) (by simp only [key, tEta]; /-> ⊢ 32768 * (4 * (b / 32768 / 4) + b / 32768 % 4) + b % 32768 = b -/ omega)⟩

variable [Leaf.Facts]

namespace ent

variable (h : ent e i)
include h

theorem bounds : i.c < sTabs ∧ i.c < sAll ∧ sTabs < 32768 ∧ i.j + i.η < 32 ∧ i.η < 3 := by
  have a : i.c < sTabs := lt_of_not_ge fun a => by simpa [cap_eq_zero a] using h.le
  have := Shape.bounds; have := capA_le i.c; have := Leaf.Facts.out.2.2.1.1; have := h.le; /-> this✝² : sTabs ≤ sFree ∧ sFree ≤ sAll ∧ sAll ≤ 536870912;  this✝¹ : sCapA i.c ≤ 32;  this✝ : sTabs < 32768;  this : i.η < 3 ∧ (i.j + i.η) % 2 = 0 ∧ i.j + i.η < sCapA i.c -/ omega

theorem digits : key i < tKeys ∧ key i % 32768 = i.c ∧ tEta (key i) = i.η ∧ key i / 32768 / 4 = i.j ∧ tEnds (key i) = i.j + i.η := by
  have := h.bounds; have := lyN_le.1
  --> this✝ : i.c < sTabs ∧ i.c < sAll ∧ sTabs < 32768 ∧ i.j + i.η < 32 ∧ i.η < 3;  this : 4 ≤ lyN
  simp only [tEnds, tEta, key, tKeys]; /-> ⊢ 32768 * (4 * i.j + i.η) + i.c < 4194304 * min lyN 1 ∧ (32768 * (4 * i.j + i.η) + i.c) % 32768 = i.c ∧ (32768 * (4 * i.j + i.η) + i.c) / 32768 % 4 = i.η ∧ (32768 * (4 * i.j + i.η) + i.c) / 32768 / 4 = i.j ∧ (32768 * (4 * i.j + i.η) + i.c) / 32768 / 4 + (32768 * (4 * i.j + i.η) + i.c) / 32768 % 4 = i.j + i.η -/ omega

theorem rank_lt : rank (sSize i.c) i.J < tEntries (key i) := by
  simp only [tEntries, h.digits, h.le, and_self, if_true]; /-> ⊢ rank (sSize i.c) i.J < tWays (sSize i.c) i.j -/ exact (mem_piAntidiag.1 h.J).1 ▸ Tab.rank_lt ..

theorem lt (b : ℕ) : e < tEnt b ↔ key i < b := by
  have := @tEnt_mono b (key i); have := h.rank_lt; have := @tEnt_mono (key i + 1) b
  --> this✝¹ : b ≤ key i → tEnt b ≤ tEnt (key i);  this✝ : rank (sSize i.c) i.J < tEntries (key i)
  --> this : key i + 1 ≤ b → tEnt (key i + 1) ≤ tEnt b
  rw [tEnt_succ] at this; rw [← h.eq, idx]; /-> this : key i + 1 ≤ b → tEnt (key i) + tEntries (key i) ≤ tEnt b  ⊢ tEnt (key i) + rank (sSize i.c) i.J < tEnt b ↔ key i < b -/ omega

theorem ok : tGoodKey (key i) i.c (tLoc (key i)) ≠ 0 := h.digits.2.1 ▸ (Leaf.Facts.out.2.2.1.2.2 _ h.digits.1).resolve_left h.rank_lt.pos.ne'

theorem block : tK (tLoc (key i)) = sSize i.c ∧ 0 < sSize i.c ∧ sSize i.c ≤ 8 :=
  have a := good (good h.ok).1
  ⟨a.2.1, (size_bounds h.bounds.2.1).1, a.2.1 ▸ (Block.Facts.out.2.2.2.1 _ a.1).2.1⟩

theorem read : tKey e = key i ∧ e - tEnt (key i) = rank (sSize i.c) i.J ∧ tLegs e < 32 ^ sSize i.c ∧ sDig (tLegs e) = i.J := by
  have k := h.block.2; have := h.bounds
  --> k : 0 < sSize i.c ∧ sSize i.c ≤ 8
  --> this : i.c < sTabs ∧ i.c < sAll ∧ sTabs < 32768 ∧ i.j + i.η < 32 ∧ i.η < 3
  have a : tInfo e = 4194304 * tWord (sSize i.c) i.j (rank (sSize i.c) i.J) + key i := by
    rw [tWord, if_neg k.1.ne', ← h.eq, idx]
    --> ⊢ tInfo (tEnt (key i) + rank (sSize i.c) i.J) = 4194304 * (tWord (sSize i.c - 1) (tSplit (8 * rank (sSize i.c) i.J + (sSize i.c - 1)) % 256) (tSplit (8 * rank (sSize i.c) i.J + (sSize i.c - 1)) / 256) + 32 ^ (sSize i.c - 1) * (i.j - tSplit (8 * rank (sSize i.c) i.J + (sSize i.c - 1)) % 256)) + key i
    simp only [tInfo, (good h.ok).2.2.2.2.2 _ h.rank_lt, h.digits, Nat.add_sub_cancel_left, tWords, Nat.mul_add_mod, @Nat.mod_eq_of_lt (sSize i.c - 1) 8 (by omega), sPow]
  have : key i < 4194304 := by rw [key]; /-> ⊢ 32768 * (4 * i.j + i.η) + i.c < 4194304 -/ omega
  refine ⟨by rw [tKey]; omega, Nat.sub_eq_of_eq_add' h.eq.symm, ?_⟩
  --> ⊢ tLegs e < 32 ^ sSize i.c ∧ sDig (tLegs e) = i.J
  rw [show tLegs e = tWord (sSize i.c) i.j (rank (sSize i.c) i.J) by rw [tLegs]; /-> ⊢ tInfo e / 4194304 = tWord (sSize i.c) i.j (rank (sSize i.c) i.J) -/ omega]
  --> ⊢ tWord (sSize i.c) i.j (rank (sSize i.c) i.J) < 32 ^ sSize i.c ∧ sDig (tWord (sSize i.c) i.j (rank (sSize i.c) i.J)) = i.J
  exact (word_rank k.2 (by omega) h.J).2

theorem leaf_eq : leaf e = i := by simp only [leaf, h.read, h.digits, Leaf.ext_iff, h.zero, and_self]

theorem lt_all : e < tAll := tAll.eq_1 ▸ (h.lt _).2 h.digits.1

theorem mem : i ∈ shapes.tabs η j ↔ i.η = η ∧ i.j = j := by
  refine Shapes.mem_tabs.trans ⟨fun h => ⟨h.1.1, h.1.2.1⟩, ?_⟩
  --> ⊢ i.η = η ∧ i.j = j → (i.η = η ∧ i.j = j ∧ i.mode = 0) ∧ i.c ∈ shapes.all ∧ i.J ∈ shapes.spread i.c j ∧ j + η < shapes.capA i.c ∧ i.F = 0
  rintro ⟨rfl, rfl⟩
  --> ⊢ (i.η = i.η ∧ i.j = i.j ∧ i.mode = 0) ∧ i.c ∈ shapes.all ∧ i.J ∈ shapes.spread i.c i.j ∧ i.j + i.η < shapes.capA i.c ∧ i.F = 0
  exact ⟨⟨rfl, rfl, h.zero.1⟩, mem_range.2 h.bounds.2.1, h.J, h.le.2.2, h.zero.2⟩

theorem head_eq : tHead e = 274877906944 * e + 512 * i.c + 128 * i.η := by simp only [tHead, h.read, h.digits]

theorem head (hj : i.j + i.η < 2 * lyC * lyN) {σ : ℕ} (hσ : σ < 8) : shapes.Head ent (tHead e + σ) i := by
  have b := h.bounds
  --> b : i.c < sTabs ∧ i.c < sAll ∧ sTabs < 32768 ∧ i.j + i.η < 32 ∧ i.η < 3
  rw [h.head_eq]
  --> ⊢ shapes.Head ent (274877906944 * e + 512 * i.c + 128 * i.η + σ) i
  refine ⟨⟨mem_range.2 b.2.1, ?_, h.le.2.1, hj, h.J, fun _ => ⟨h.le.2.2, h.zero.2⟩, absurd h.zero.1⟩, .trans ?_ h.zero.1.symm, ?_, ?_,
    fun _ => ⟨h.1, h.2, h.3, h.4.trans ?_⟩, absurd h.zero.1⟩ <;> omega

end ent

theorem ent_leaf (h0 : tEnt a ≤ e) (h : e < tEnt b) : ent e (leaf e) := (exists_ent ((tEnt_mono a.zero_le).trans h0) h).elim fun _ h => h.leaf_eq ▸ h

theorem ent_of_mem (h : e ∈ Ico (tStart a) (tStart b)) : ent e (leaf e) := by rw [tStart, tStart, mem_Ico] at h; /-> h : tEnt (32768 * a) ≤ e ∧ e < tEnt (32768 * b) -/ exact ent_leaf h.1 h.2

omit [Leaf.Facts] in
theorem ent_idx (hη : η ≤ 2) (hj : (j + η) % 2 = 0) (h : i ∈ shapes.tabs η j) : ent (idx i) i := by
  obtain ⟨⟨rfl, rfl, m⟩, -, J, c, F⟩ := Shapes.mem_tabs.1 h
  --> hη : i.η ≤ 2;  m : i.mode = 0;  hj : (i.j + i.η) % 2 = 0;  h : i ∈ shapes.tabs i.η i.j
  --> J : i.J ∈ shapes.spread i.c i.j;  c : i.j + i.η < shapes.capA i.c;  F : i.F = 0
  exact ⟨⟨m, F⟩, ⟨by omega, hj, c⟩, J, rfl⟩

theorem bijOn_leaf (hη : η ≤ 2) (hj : (j + η) % 2 = 0) : Set.BijOn leaf (Ico (tStart (4 * j + η)) (tStart (4 * j + η + 1))) (shapes.tabs η j) := by
  have a {e i} (h : ent e i) : e ∈ Ico (tStart (4 * j + η)) (tStart (4 * j + η + 1)) ↔ i ∈ shapes.tabs η j := by
    have := h.bounds
    --> this : i.c < sTabs ∧ i.c < sAll ∧ sTabs < 32768 ∧ i.j + i.η < 32 ∧ i.η < 3
    rw [mem_Ico, ← not_lt, tStart, tStart, h.lt, h.lt, h.mem, key]; /-> ⊢ ¬32768 * (4 * i.j + i.η) + i.c < 32768 * (4 * j + η) ∧ 32768 * (4 * i.j + i.η) + i.c < 32768 * (4 * j + η + 1) ↔ i.η = η ∧ i.j = j -/ omega
  exact ⟨fun e h => (a (ent_of_mem h)).1 h, fun e h e' k l => by rw [← (ent_of_mem h).eq, l, (ent_of_mem k).eq],
    fun i h => have k := ent_idx hη hj h; ⟨_, (a k).2 h, k.leaf_eq⟩⟩

end

end Tab
end

section -- H.Maj
/-! Bounds on products of series, coefficient by coefficient. -/

namespace H

open Finset PowerSeries Numerics

set_option maxHeartbeats 200000

/-- `f` is bounded by `b`, coefficient by coefficient. -/
def Maj (f b : ℝ⟦X⟧) : Prop := ∀ n < lyN, |coeff n f| ≤ coeff n b

def Pos (b : ℝ⟦X⟧) : Prop := ∀ n < lyN, 0 ≤ coeff n b

/-- `f` has only the orders that allow `k` sites and `j` legs. -/
def Fits (k j : ℕ) (f : ℝ⟦X⟧) : Prop := ∀ n < lyN, coeff n f ≠ 0 → k ≤ n ∧ j ≤ 2 * lyC * n

variable {ι : Type*} {a b : ℝ⟦X⟧} {l : Multiset ι} {B : ι → ℝ⟦X⟧}

theorem lt_of_mem_antidiagonal {n : ℕ} {x : ℕ × ℕ} (h : x ∈ antidiagonal n) (hn : n < lyN) : x.1 < lyN ∧ x.2 < lyN := by
  simp at h; /-> h : x.1 + x.2 = n -/ omega

theorem Pos.one : Pos 1 := fun _ _ => by rw [coeff_one]; /-> ⊢ 0 ≤ if x✝¹ = 0 then 1 else 0 -/ positivity

theorem Pos.mul (ha : Pos a) (hb : Pos b) : Pos (a * b) := fun n hn => coeff_mul n a b ▸ sum_nonneg fun _ h =>
  have := lt_of_mem_antidiagonal h hn; mul_nonneg (ha _ this.1) (hb _ this.2)

theorem Pos.prod (h : ∀ i ∈ l, Pos (B i)) : Pos (l.map B).prod :=
  Multiset.prod_induction _ _ (fun _ _ => .mul) .one (Multiset.forall_mem_map_iff.2 h)

theorem Pos.zsum_nonneg {w : ℕ → ℝ} (h : Pos a) (hw : ∀ n < lyN, 0 ≤ w n) : 0 ≤ zsum w a :=
  sum_nonneg fun _ hn => mul_nonneg (hw _ (mem_range.1 hn)) (h _ (mem_range.1 hn))

theorem Fits.prod {k j : ι → ℕ} (h : ∀ i ∈ l, Fits (k i) (j i) (B i)) : Fits (l.map k).sum (l.map j).sum (l.map B).prod := by
  induction l using Multiset.induction with
  --> h : ∀ i ∈ 0, Fits (k i) (j i) (B i)
  --> ⊢ Fits (Multiset.map k 0).sum (Multiset.map j 0).sum (Multiset.map B 0).prod
  | empty => simp [Fits]
  | cons i l ih =>
    --> i : ι
    --> ih : (∀ i ∈ l, Fits (k i) (j i) (B i)) → Fits (Multiset.map k l).sum (Multiset.map j l).sum (Multiset.map B l).prod
    --> h : ∀ i_1 ∈ i ::ₘ l, Fits (k i_1) (j i_1) (B i_1)
    --> ⊢ Fits (Multiset.map k (i ::ₘ l)).sum (Multiset.map j (i ::ₘ l)).sum (Multiset.map B (i ::ₘ l)).prod
    rw [Multiset.forall_mem_cons] at h
    --> h : Fits (k i) (j i) (B i) ∧ ∀ x ∈ l, Fits (k x) (j x) (B x)
    simp only [Multiset.map_cons, Multiset.sum_cons, Multiset.prod_cons, Fits, coeff_mul]
    --> ⊢ ∀ n < lyN, ∑ p ∈ HasAntidiagonal.antidiagonal n, (coeff p.1) (B i) * (coeff p.2) (Multiset.map B l).prod ≠ 0 → k i + (Multiset.map k l).sum ≤ n ∧ j i + (Multiset.map j l).sum ≤ 2 * lyC * n
    intro n hn h1
    --> n : ℕ;  hn : n < lyN
    --> h1 : ∑ p ∈ HasAntidiagonal.antidiagonal n, (coeff p.1) (B i) * (coeff p.2) (Multiset.map B l).prod ≠ 0
    obtain ⟨x, hx, h0⟩ := exists_ne_zero_of_sum_ne_zero h1
    --> x : ℕ × ℕ;  hx : x ∈ HasAntidiagonal.antidiagonal n
    --> h0 : (coeff x.1) (B i) * (coeff x.2) (Multiset.map B l).prod ≠ 0
    obtain rfl := mem_antidiagonal.1 hx
    --> hn : x.1 + x.2 < lyN
    --> h1 : ∑ p ∈ HasAntidiagonal.antidiagonal (x.1 + x.2), (coeff p.1) (B i) * (coeff p.2) (Multiset.map B l).prod ≠ 0
    --> hx : x ∈ HasAntidiagonal.antidiagonal (x.1 + x.2)
    --> ⊢ k i + (Multiset.map k l).sum ≤ x.1 + x.2 ∧ j i + (Multiset.map j l).sum ≤ 2 * lyC * (x.1 + x.2)
    have := h.1 _ (by omega) (left_ne_zero_of_mul h0)
    --> this : k i ≤ x.1 ∧ j i ≤ 2 * lyC * x.1
    have := ih h.2 _ (by omega) (right_ne_zero_of_mul h0)
    --> this : (Multiset.map k l).sum ≤ x.2 ∧ (Multiset.map j l).sum ≤ 2 * lyC * x.2
    rw [mul_add]; /-> ⊢ k i + (Multiset.map k l).sum ≤ x.1 + x.2 ∧ j i + (Multiset.map j l).sum ≤ 2 * lyC * x.1 + 2 * lyC * x.2 -/ omega

theorem Fits.sum {k j : ℕ} {s : Finset ι} (h : ∀ i ∈ s, Fits k j (B i)) : Fits k j (∑ i ∈ s, B i) := fun n hn h0 =>
  (exists_ne_zero_of_sum_ne_zero (map_sum (coeff n) B s ▸ h0)).elim fun i hi => h i hi.1 n hn hi.2

theorem Fits.smul {k j : ℕ} {R : Type} [Semiring R] [Module R ℝ] (h : Fits k j a) (x : R) : Fits k j (x • a) :=
  fun n hn h0 => h n hn (right_ne_zero_of_smul (a := x) h0)

theorem fits_coef (j r : ℕ) : Fits 1 (j + r) (coef j r) := fun n _ h => by
  --> ⊢ 1 ≤ n ∧ j + r ≤ 2 * lyC * n
  rw [coef, coeff_mk] at h
  --> h : ↑((j + r).choose j) * hG n (j + r) ≠ 0
  have := hG_ne_zero (right_ne_zero_of_mul h)
  --> this : n < lyN ∧ (j + r) % 2 = 0 ∧ 4 ≤ j + r ∧ j + r ≤ 2 * lyC * n
  cases n <;> omega

/-- The norm of the values for the two fields, when `p` factors depend on the field. -/
noncomputable def nm : ℕ → ℝ → ℝ → ℝ
  | 0, x, y => max |x| |y|
  | 1, x, y => √(x ^ 2 + y ^ 2)
  | _ + 2, x, y => |x| + |y|

theorem le_nm (p : ℕ) (x y : ℝ) : |x| ≤ nm p x y ∧ |y| ≤ nm p x y := by
  rcases p with _ | _ | p <;> simp [nm, Real.abs_le_sqrt, sq_nonneg]

theorem nm_nonneg (p : ℕ) (x y : ℝ) : 0 ≤ nm p x y := (abs_nonneg _).trans (le_nm ..).1

theorem nm_add (p : ℕ) (x y u v : ℝ) : nm p (x + u) (y + v) ≤ nm p x y + nm p u v := by
  rcases p with _ | _ | p
  --> ⊢ nm 0 (x + u) (y + v) ≤ nm 0 x y + nm 0 u v
  · exact norm_add_le (x, y) (u, v)
  --> ⊢ nm (0 + 1) (x + u) (y + v) ≤ nm (0 + 1) x y + nm (0 + 1) u v
  · simpa [Complex.norm_eq_sqrt_sq_add_sq, nm] using norm_add_le (E := ℂ) ⟨x, y⟩ ⟨u, v⟩
  --> ⊢ nm (p + 1 + 1) (x + u) (y + v) ≤ nm (p + 1 + 1) x y + nm (p + 1 + 1) u v
  · simp only [nm]; /-> ⊢ |x + u| + |y + v| ≤ |x| + |y| + (|u| + |v|) -/ grw [abs_add_le, abs_add_le, add_add_add_comm]

theorem nm_sum (p : ℕ) (s : Finset ι) (x y : ι → ℝ) : nm p (∑ i ∈ s, x i) (∑ i ∈ s, y i) ≤ ∑ i ∈ s, nm p (x i) (y i) := by
  induction s using cons_induction with
  --> ⊢ nm p (∑ i ∈ ∅, x i) (∑ i ∈ ∅, y i) ≤ ∑ i ∈ ∅, nm p (x i) (y i)
  | empty => rcases p with _ | _ | p <;> simp [nm]
  --> a✝ : ι;  h✝ : a✝ ∉ s✝;  ih : nm p (∑ i ∈ s✝, x i) (∑ i ∈ s✝, y i) ≤ ∑ i ∈ s✝, nm p (x i) (y i)
  --> ⊢ nm p (∑ i ∈ cons a✝ s✝ h✝, x i) (∑ i ∈ cons a✝ s✝ h✝, y i) ≤ ∑ i ∈ cons a✝ s✝ h✝, nm p (x i) (y i)
  | cons _ _ _ ih => simp only [sum_cons]; /-> ⊢ nm p (x a✝ + ∑ i ∈ s✝, x i) (y a✝ + ∑ i ∈ s✝, y i) ≤ nm p (x a✝) (y a✝) + ∑ i ∈ s✝, nm p (x i) (y i) -/ grw [nm_add, ih]

theorem nm_mul' (p q : ℕ) (x y u v : ℝ) : nm q (x * u) (y * v) ≤ nm p x y * nm q u v := by
  obtain ⟨h1, h2⟩ := le_nm p x y
  --> h1 : |x| ≤ nm p x y;  h2 : |y| ≤ nm p x y
  have h0 := nm_nonneg p x y
  --> h0 : 0 ≤ nm p x y
  generalize nm p x y = c at *
  --> c : ℝ;  h1 : |x| ≤ c;  h2 : |y| ≤ c;  h0 : 0 ≤ c  ⊢ nm q (x * u) (y * v) ≤ c * nm q u v
  rcases q with _ | _ | q <;> simp only [nm, abs_mul]
  --> ⊢ max (|x| * |u|) (|y| * |v|) ≤ c * max |u| |v|
  · grw [h1, h2, mul_max_of_nonneg _ _ h0]
  --> ⊢ √((x * u) ^ 2 + (y * v) ^ 2) ≤ c * √(u ^ 2 + v ^ 2)
  · grw [mul_pow, mul_pow, ← sq_abs x, ← sq_abs y, h1, h2, ← mul_add]; /-> ⊢ √(c ^ 2 * (u ^ 2 + v ^ 2)) ≤ c * √(u ^ 2 + v ^ 2) -/ simp [h0]
  --> ⊢ |x| * |u| + |y| * |v| ≤ c * (|u| + |v|)
  · grw [h1, h2, mul_add]

theorem nm_mul {p : ℕ} (h : p < 2) (q : ℕ) (x y u v : ℝ) : nm (q + p) (x * u) (y * v) ≤ nm p x y * nm q u v :=
  match p, q with
  | 0, _ | 1, _ + 2 => nm_mul' ..
  | 1, 0 => by simpa only [mul_comm] using nm_mul' 0 1 u v x y
  | 1, 1 => by
    --> ⊢ nm (1 + 1) (x * u) (y * v) ≤ nm 1 x y * nm 1 u v
    simp only [nm, abs_mul]
    --> ⊢ |x| * |u| + |y| * |v| ≤ √(x ^ 2 + y ^ 2) * √(u ^ 2 + v ^ 2)
    rw [← Real.sqrt_mul (by positivity), ← sq_abs x, ← sq_abs y, ← sq_abs u, ← sq_abs v]
    --> ⊢ |x| * |u| + |y| * |v| ≤ √((|x| ^ 2 + |y| ^ 2) * (|u| ^ 2 + |v| ^ 2))
    exact Real.le_sqrt_of_sq_le (by linarith [sq_nonneg (|x| * |v| - |y| * |u|)])

def Maj2 (p : ℕ) (f g b : ℝ⟦X⟧) : Prop := ∀ n < lyN, nm p (coeff n f) (coeff n g) ≤ coeff n b

variable {p q : ℕ} {f g f' g' : ℝ⟦X⟧}

theorem Maj2.add (h : Maj2 p f g a) (h' : Maj2 p f' g' b) : Maj2 p (f + f') (g + g') (a + b) :=
  fun n hn => (nm_add ..).trans (add_le_add (h n hn) (h' n hn))

theorem Maj2.mul (h : Maj2 (p % 2) f g a) (h' : Maj2 q f' g' b) : Maj2 (p % 2 + q) (f * f') (g * g') (a * b) := fun n hn => by
  --> ⊢ nm (p % 2 + q) ((coeff n) (f * f')) ((coeff n) (g * g')) ≤ (coeff n) (a * b)
  simp only [coeff_mul, add_comm _ q]
  --> ⊢ nm (q + p % 2) (∑ p ∈ HasAntidiagonal.antidiagonal n, (coeff p.1) f * (coeff p.2) f') (∑ p ∈ HasAntidiagonal.antidiagonal n, (coeff p.1) g * (coeff p.2) g') ≤ ∑ p ∈ HasAntidiagonal.antidiagonal n, (coeff p.1) a * (coeff p.2) b
  refine (nm_sum ..).trans (sum_le_sum fun _ hx => (nm_mul (by omega) ..).trans ?_)
  --> x✝ : ℕ × ℕ;  hx : x✝ ∈ HasAntidiagonal.antidiagonal n
  --> ⊢ nm (p % 2) ((coeff x✝.1) f) ((coeff x✝.1) g) * nm q ((coeff x✝.2) f') ((coeff x✝.2) g') ≤ (coeff x✝.1) a * (coeff x✝.2) b
  have := (lt_of_mem_antidiagonal hx hn).imp (h _) (h' _)
  --> this : nm (p % 2) ((coeff x✝.1) f) ((coeff x✝.1) g) ≤ (coeff x✝.1) a ∧ nm q ((coeff x✝.2) f') ((coeff x✝.2) g') ≤ (coeff x✝.2) b
  exact mul_le_mul this.1 this.2 (nm_nonneg ..) ((nm_nonneg ..).trans this.1)

theorem Maj2.prod {p : ι → ℕ} {δ : ι → ℝ} {f g f' g' : ι → ℝ⟦X⟧} (h : ∀ i ∈ l, Maj2 (p i % 2) (f i) (g i) (B i) ∧
    Maj2 (p i % 2) (f' i) (g' i) (B i) ∧ Maj2 (p i % 2) (f i - f' i) (g i - g' i) (δ i • B i)) :
    let P (f : ι → ℝ⟦X⟧) := (l.map f).prod; let M := Maj2 (l.map (p · % 2)).sum
    M (P f) (P g) (P B) ∧ M (P f') (P g') (P B) ∧ M (P f - P f') (P g - P g') ((l.map δ).sum • P B) := by
  induction l using Multiset.induction with
  --> h : ∀ i ∈ 0, Maj2 (p i % 2) (f i) (g i) (B i) ∧ Maj2 (p i % 2) (f' i) (g' i) (B i) ∧ Maj2 (p i % 2) (f i - f' i) (g i - g' i) (δ i • B i)
  --> ⊢ let P := fun f => (Multiset.map f 0).prod; let M := Maj2 (Multiset.map (fun x => p x % 2) 0).sum; M (P f) (P g) (P B) ∧ M (P f') (P g') (P B) ∧ M (P f - P f') (P g - P g') ((Multiset.map δ 0).sum • P B)
  | empty => simp [Maj2, nm, apply_ite abs]
  | cons i l ih =>
    --> i : ι
    --> ih : (∀ i ∈ l, Maj2 (p i % 2) (f i) (g i) (B i) ∧ Maj2 (p i % 2) (f' i) (g' i) (B i) ∧ Maj2 (p i % 2) (f i - f' i) (g i - g' i) (δ i • B i)) → let P := fun f => (Multiset.map f l).prod; let M := Maj2 (Multiset.map (fun x => p x % 2) l).sum; M (P f) (P g) (P B) ∧ M (P f') (P g') (P B) ∧ M (P f - P f') (P g - P g') ((Multiset.map δ l).sum • P B)
    --> h : ∀ i_1 ∈ i ::ₘ l, Maj2 (p i_1 % 2) (f i_1) (g i_1) (B i_1) ∧ Maj2 (p i_1 % 2) (f' i_1) (g' i_1) (B i_1) ∧ Maj2 (p i_1 % 2) (f i_1 - f' i_1) (g i_1 - g' i_1) (δ i_1 • B i_1)
    --> ⊢ let P := fun f => (Multiset.map f (i ::ₘ l)).prod; let M := Maj2 (Multiset.map (fun x => p x % 2) (i ::ₘ l)).sum; M (P f) (P g) (P B) ∧ M (P f') (P g') (P B) ∧ M (P f - P f') (P g - P g') ((Multiset.map δ (i ::ₘ l)).sum • P B)
    obtain ⟨h, h'⟩ := (Multiset.forall_mem_cons.1 h).imp_right ih
    --> h : Maj2 (p i % 2) (f i) (g i) (B i) ∧ Maj2 (p i % 2) (f' i) (g' i) (B i) ∧ Maj2 (p i % 2) (f i - f' i) (g i - g' i) (δ i • B i)
    --> h' : let P := fun f => (Multiset.map f l).prod; let M := Maj2 (Multiset.map (fun x => p x % 2) l).sum; M (P f) (P g) (P B) ∧ M (P f') (P g') (P B) ∧ M (P f - P f') (P g - P g') ((Multiset.map δ l).sum • P B)
    simp only [Multiset.map_cons, Multiset.sum_cons, Multiset.prod_cons]
    refine ⟨h.1.mul h'.1, h.2.1.mul h'.2.1, ?_⟩
    --> ⊢ Maj2 (p i % 2 + (Multiset.map (fun x => p x % 2) l).sum) (f i * (Multiset.map f l).prod - f' i * (Multiset.map f' l).prod) (g i * (Multiset.map g l).prod - g' i * (Multiset.map g' l).prod) ((δ i + (Multiset.map δ l).sum) • (B i * (Multiset.map B l).prod))
    convert (h.2.2.mul h'.1).add (h.2.1.mul h'.2.2) using 1 <;> first | ring1 | simp [add_smul]

theorem wT_nonneg (n : ℕ) : 0 ≤ wT n := by unfold wT; /-> ⊢ 0 ≤ ↑(lyW n) / 4294967296 -/ positivity

theorem Maj2.zsum_le {f : ℕ → ℝ⟦X⟧} (h : Maj2 p (f 0) (f 1) b) (hp : p ≤ 2) : ∑ ω ∈ range (p / 2 + 1), |zsum wT (f ω)| ≤ zsum wT b := by
  refine le_trans ?_ ((nm_sum ..).trans (sum_le_sum fun n hn => (nm_mul' 0 p (wT n) (wT n) ..).trans
    (mul_le_mul (by simp [nm, abs_of_nonneg (wT_nonneg n)]) (h n (mem_range.1 hn)) (nm_nonneg ..) (wT_nonneg n))))
  --> ⊢ … ≤ nm p (∑ i ∈ range lyN, wT i * (coeff i) (f 0)) (∑ i ∈ range lyN, wT i * (coeff i) (f 1))
  obtain rfl | hp := hp.eq_or_lt
  --> h : Maj2 2 (f 0) (f 1) b;  hp : 2 ≤ 2  ⊢ ∑ ω ∈ range (2 / 2 + 1), |zsum wT (f ω)| ≤ nm 2 … …
  · simp [sum_range_succ, nm, zsum]
  --> hp : p < 2
  · rw [Nat.div_eq_of_lt hp, sum_range_one]; /-> ⊢ |zsum wT (f 0)| ≤ nm p (∑ i ∈ range lyN, wT i * (coeff i) (f 0)) (∑ i ∈ range lyN, wT i * (coeff i) (f 1)) -/ exact (le_nm ..).1

theorem Small.pos {η : ℕ} {f} (h : Small η f b) : Pos b := fun n hn => (Real.sqrt_nonneg _).trans (h 0 two_pos n hn)

theorem Small.maj2 {η : ℕ} {f} (h : Small η f b) (α x y : ℕ) :
    Maj2 (η % 2) (f (α % 2) ((0 + x + y) * η % 2)) (f (α % 2) ((1 + x + y) * η % 2)) b := fun n hn => by
  --> ⊢ nm (η % 2) ((coeff n) (f (α % 2) ((0 + x + y) * η % 2))) ((coeff n) (f (α % 2) ((1 + x + y) * η % 2))) ≤ (coeff n) b
  refine (h (α % 2) (by omega) n hn).trans_eq' ?_
  --> ⊢ √(∑ ω ∈ range (η % 2 + 1), (coeff n) (f (α % 2) ω) ^ 2) = …
  simp only [add_assoc, Nat.mul_mod _ η, Nat.add_mod _ (x + y)]
  --> ⊢ … = nm (η % 2) ((coeff n) (f (α % 2) ((0 % 2 + (x + y) % 2) % 2 * (η % 2) % 2))) ((coeff n) (f (α % 2) ((1 % 2 + (x + y) % 2) % 2 * (η % 2) % 2)))
  obtain h | h := η.mod_two_eq_zero_or_one <;> obtain h' | h' := (x + y).mod_two_eq_zero_or_one <;> rw [h, h'] <;>
    simp [nm, sum_range_succ, Real.sqrt_sq_eq_abs, add_comm]

variable {m n : ℕ} {x y u v : ℝ} {T U : ℕ → ℝ⟦X⟧}

open Prob

theorem Skew.zero (h : 0 ≤ x) (k : 0 ≤ y) : Skew n x y := ⟨0, 0, by norm_num [h, k]⟩

theorem Skew.symm : Skew n x y → Skew n y x := fun ⟨s, t, h, k⟩ => ⟨t, s, by linarith, k.symm⟩

theorem Skew.add : Skew m x y → Skew n u v → Skew (m + n) (x + u) (y + v) := by
  rintro ⟨s, t, h, a, b⟩ ⟨p, q, k, c, d⟩
  --> s t : ℝ;  h : pw (12 * s) + pw (12 * t) ≤ 2;  a : ↑m * s ≤ x;  b : ↑m * t ≤ y;  p q : ℝ
  --> k : pw (12 * p) + pw (12 * q) ≤ 2;  c : ↑n * p ≤ u;  d : ↑n * q ≤ v
  obtain rfl | e := n.eq_zero_or_pos
  --> c : ↑0 * p ≤ u;  d : ↑0 * q ≤ v  ⊢ Skew (m + 0) (x + u) (y + v)
  · exact ⟨s, t, h, by grw [← a, ← b, ← c, ← d]; /-> ⊢ ↑(m + 0) * s ≤ ↑m * s + ↑0 * p ∧ ↑(m + 0) * t ≤ ↑m * t + ↑0 * q -/ simp⟩
  --> e : n > 0
  have w : (m / (m + n) + n / (m + n) : ℝ) = 1 := by field_simp
  have f x y : pw (12 * ((m * x + n * y) / (m + n))) ≤ m / (m + n) * pw (12 * x) + n / (m + n) * pw (12 * y) := by
    simp only [pw_eq_exp]
    --> ⊢ Real.exp (-(12 * ((↑m * x + ↑n * y) / (↑m + ↑n)) / pUnit)) ≤ ↑m / (↑m + ↑n) * Real.exp (-(12 * x / pUnit)) + ↑n / (↑m + ↑n) * Real.exp (-(12 * y / pUnit))
    exact (convexOn_exp.2 trivial trivial (by positivity) (by positivity) w).trans_eq' (congrArg _ (by simp only [smul_eq_mul]; /-> ⊢ ↑m / (↑m + ↑n) * -(12 * x / pUnit) + ↑n / (↑m + ↑n) * -(12 * y / pUnit) = -… -/ ring))
  refine ⟨_, _, (add_le_add (f s p) (f t q)).trans (by linear_combination (m / (m + n) : ℝ) * h + (n / (m + n) : ℝ) * k + 2 * w), ?_⟩
  --> ⊢ ↑(m + n) * ((↑m * s + ↑n * p) / (↑m + ↑n)) ≤ x + u ∧ ↑(m + n) * ((↑m * t + ↑n * q) / (↑m + ↑n)) ≤ y + v
  constructor <;> rw [Nat.cast_add, mul_div_cancel₀ _ (by positivity)] <;> linarith

theorem Holder.of (h : ∀ n < lyN, ∃ x y, Skew n x y ∧ |coeff n (T 0)| ≤ pw x * coeff n b ∧ |coeff n (T 1)| ≤ pw y * coeff n b) : Holder T b := by
  intro U c k n hn m x y l s
  --> U : ℕ → ℝ⟦X⟧;  c : ℝ⟦X⟧;  k : Polar U c;  n : ℕ;  hn : n < lyN;  m : ℕ;  x y : ℝ;  l : m + n ≤ 12
  --> s : Skew m x y
  --> ⊢ pw x * |(coeff n) ((T * U) 0)| + pw y * |(coeff n) ((T * U) 1)| ≤ 2 * (coeff n) (b * c)
  have := pw_pos x; have := pw_pos y
  --> this✝ : 0 < pw x;  this : 0 < pw y
  grw [Pi.mul_apply, Pi.mul_apply, coeff_mul, coeff_mul, coeff_mul, abs_sum_le_sum_abs, abs_sum_le_sum_abs, mul_sum, mul_sum, mul_sum, ← sum_add_distrib]
  --> ⊢ ∑ x_1 ∈ HasAntidiagonal.antidiagonal n, (pw x * |(coeff x_1.1) (T 0) * (coeff x_1.2) (U 0)| + pw y * |(coeff x_1.1) (T 1) * (coeff x_1.2) (U 1)|) ≤ ∑ i ∈ HasAntidiagonal.antidiagonal n, 2 * ((coeff i.1) b * (coeff i.2) c)
  refine sum_le_sum fun i e => ?_
  --> i : ℕ × ℕ;  e : i ∈ HasAntidiagonal.antidiagonal n
  --> ⊢ pw x * |(coeff i.1) (T 0) * (coeff i.2) (U 0)| + pw y * |(coeff i.1) (T 1) * (coeff i.2) (U 1)| ≤ 2 * ((coeff i.1) b * (coeff i.2) c)
  replace e := HasAntidiagonal.mem_antidiagonal.1 e
  --> e : i.1 + i.2 = n
  obtain ⟨u, v, t, a, d⟩ := h i.1 (by omega)
  --> u v : ℝ;  t : Skew i.1 u v;  a : |(coeff i.1) (T 0)| ≤ pw u * (coeff i.1) b
  --> d : |(coeff i.1) (T 1)| ≤ pw v * (coeff i.1) b
  have := mul_le_mul_of_nonneg_left (k i.2 (by omega) _ _ _ (by omega) (s.add t)) (nonneg_of_mul_nonneg_right ((abs_nonneg _).trans a) (pw_pos _))
  --> this : (coeff i.1) b * (pw (x + u) * |(coeff i.2) (U 0)| + pw (y + v) * |(coeff i.2) (U 1)|) ≤ (coeff i.1) b * (2 * (coeff i.2) c)
  rw [pw_add, pw_add] at this
  --> this : (coeff i.1) b * (pw x * pw u * |(coeff i.2) (U 0)| + pw y * pw v * |(coeff i.2) (U 1)|) ≤ (coeff i.1) b * (2 * (coeff i.2) c)
  grw [abs_mul, abs_mul, a, d]; /-> ⊢ pw x * (pw u * (coeff i.1) b * |(coeff i.2) (U 0)|) + pw y * (pw v * (coeff i.1) b * |(coeff i.2) (U 1)|) ≤ 2 * ((coeff i.1) b * (coeff i.2) c) -/ linarith

theorem Pos.holder (h : Pos b) : Holder (fun _ => b) b := .of fun n k => ⟨0, 0, .zero le_rfl le_rfl, by simp [abs_of_nonneg (h n k)]⟩

theorem Holder.smul (h : Holder T b) (k : 0 ≤ x) : Holder (x • T ·) (x • b) := fun U c a n d m u v e f => by
  --> ⊢ pw u * |(coeff n) (((fun x_1 => x • T x_1) * U) 0)| + pw v * |(coeff n) (((fun x_1 => x • T x_1) * U) 1)| ≤ 2 * (coeff n) (x • b * c)
  simp only [Pi.mul_apply, smul_mul_assoc, map_smul, smul_eq_mul, abs_mul, abs_of_nonneg k, mul_left_comm _ x, ← mul_add]
  --> ⊢ x * (pw u * |(coeff n) (T 0 * U 0)| + pw v * |(coeff n) (T 1 * U 1)|) ≤ x * (2 * (coeff n) (b * c))
  exact mul_le_mul_of_nonneg_left (h U c a n d m u v e f) k

theorem Holder.sum {s : Finset ι} {T : ι → _} (h : ∀ i ∈ s, Holder (T i) (B i)) : Holder (∑ i ∈ s, T i ·) (∑ i ∈ s, B i) := fun U c a n d m u v e f => by
  --> ⊢ pw u * |(coeff n) (((fun x => ∑ i ∈ s, T i x) * U) 0)| + pw v * |(coeff n) (((fun x => ∑ i ∈ s, T i x) * U) 1)| ≤ 2 * (coeff n) ((∑ i ∈ s, B i) * c)
  simp only [Pi.mul_apply, sum_mul, map_sum]; have := pw_pos u; have := pw_pos v
  --> this✝ : 0 < pw u;  this : 0 < pw v
  --> ⊢ pw u * |∑ x ∈ s, (coeff n) (T x 0 * U 0)| + pw v * |∑ x ∈ s, (coeff n) (T x 1 * U 1)| ≤ 2 * ∑ x ∈ s, (coeff n) (B x * c)
  grw [abs_sum_le_sum_abs, abs_sum_le_sum_abs, mul_sum, mul_sum, mul_sum, ← sum_add_distrib]
  --> ⊢ ∑ x ∈ s, (pw u * |(coeff n) (T x 0 * U 0)| + pw v * |(coeff n) (T x 1 * U 1)|) ≤ ∑ i ∈ s, 2 * (coeff n) (B i * c)
  exact sum_le_sum (h · · U c a n d m u v e f)

theorem Holder.prod {T : ι → _} (h : ∀ i ∈ l, Holder (T i) (B i)) : Holder (fun π => (l.map (T · π)).prod) (l.map B).prod := fun U c k => by
  --> ⊢ Polar ((fun π => (Multiset.map (fun x => T x π) l).prod) * U) ((Multiset.map B l).prod * c)
  induction l using Multiset.induction with
  --> h : ∀ i ∈ 0, Holder (T i) (B i)
  --> ⊢ Polar ((fun π => (Multiset.map (fun x => T x π) 0).prod) * U) ((Multiset.map B 0).prod * c)
  | empty => simpa [Pi.mul_def]
  --> i : ι
  --> ih : (∀ i ∈ l, Holder (T i) (B i)) → Polar ((fun π => (Multiset.map (fun x => T x π) l).prod) * U) ((Multiset.map B l).prod * c)
  --> h : ∀ i_1 ∈ i ::ₘ l, Holder (T i_1) (B i_1)
  --> ⊢ Polar ((fun π => (Multiset.map (fun x => T x π) (i ::ₘ l)).prod) * U) ((Multiset.map B (i ::ₘ l)).prod * c)
  | cons i l ih => rw [Multiset.forall_mem_cons] at h; /-> h : Holder (T i) (B i) ∧ ∀ x ∈ l, Holder (T x) (B x) -/ simpa [Pi.mul_def, mul_assoc] using h.1 _ _ (ih h.2)

theorem Holder.shift (h : Holder T b) (α : ℕ) : Holder (fun π => T ((α + π) % 2)) b := fun U c k => by
  --> ⊢ Polar ((fun π => T ((α + π) % 2)) * U) (b * c)
  have s {U c} (h : Polar U c) : Polar (fun π => U (1 - π)) c := fun n a m x y b s => (add_comm ..).trans_le (h n a m y x b s.symm)
  obtain e | e := α.mod_two_eq_zero_or_one <;> simp only [← Nat.mod_add_mod α, e]
  --> e : α % 2 = 0  ⊢ Polar ((fun π => T ((0 + π) % 2)) * U) (b * c)
  exacts [h U c k, s (h _ c (s k))]

theorem Holder.norm_le [F : Num.Facts] (h : Holder T b) (hp : p ≤ 2) {f : ℕ → ℕ → ℝ⟦X⟧} {e : ℕ → ℕ → ℕ} (k : ∀ π < 2, Maj2 p (f π 0) (f π 1) (T π)) :
    ‖∑ π ∈ range 2, ∑ ω ∈ range (p / 2 + 1), Complex.I ^ e π ω * zsum wT (f π ω)‖ ≤ 2 * zsum wT b := by
  refine (norm_sum_le_of_le _ fun π a => le_trans (by grw [norm_sum_le]; simp) ((k π (mem_range.1 a)).zsum_le hp)).trans ?_
  --> ⊢ ∑ b ∈ range 2, zsum wT (T b) ≤ 2 * zsum wT b
  refine sum_comm.trans_le ((sum_le_sum fun n a => ?_).trans (mul_sum ..).ge)
  --> n : ℕ;  a : n ∈ range lyN  ⊢ ∑ x ∈ range 2, wT n * (coeff n) (T x) ≤ 2 * (wT n * (coeff n) b)
  rw [mem_range] at a
  --> a : n < lyN
  grw [← mul_sum, mul_left_comm, ← mul_one b]
  --> ⊢ wT n * ∑ i ∈ range 2, (coeff n) (T i) ≤ wT n * (2 * (coeff n) (b * 1))
  refine mul_le_mul_of_nonneg_left (le_trans ?_ (h 1 1 (fun n _ m x y l s => ?_) n a 0 0 0 (by have := F.out.1; omega) (.zero le_rfl le_rfl))) (wT_nonneg n)
  --> ⊢ ∑ i ∈ range 2, (coeff n) (T i) ≤ pw 0 * |(coeff n) ((T * 1) 0)| + pw 0 * |(coeff n) ((T * 1) 1)|
  · simp [sum_range_succ, add_le_add, le_abs_self]
  --> a : n✝ < lyN;  m : ℕ;  x y : ℝ;  l : m + n ≤ 12;  s : Skew m x y
  --> ⊢ pw x * |(coeff n) (1 0)| + pw y * |(coeff n) (1 1)| ≤ 2 * (coeff n) 1
  obtain ⟨s, t, a, b⟩ := s.add (.zero (n := 12 - m) le_rfl le_rfl)
  --> h : Holder T b✝;  s t : ℝ;  a : pw (12 * s) + pw (12 * t) ≤ 2
  --> b : ↑(m + (12 - m)) * s ≤ x + 0 ∧ ↑(m + (12 - m)) * t ≤ y + 0
  rw [Nat.add_sub_cancel' (by omega), add_zero, add_zero] at b
  --> b : ↑12 * s ≤ x ∧ ↑12 * t ≤ y
  cases n <;> simp
  --> x✝ : 0 < lyN;  l : m + 0 ≤ 12  ⊢ pw x + pw y ≤ 2
  exact (add_le_add (pw_anti.antitone b.1) (pw_anti.antitone b.2)).trans a

end H
end

section -- Tab.Field
/-! Field legs, and the division by factorials. -/

namespace Tab

open Finset PowerSeries H Numerics Shape Prob

set_option maxHeartbeats 200000

noncomputable section

variable {a e k m n o y z α ω ε W X : ℕ} {F : ℕ → ℕ} {i : Leaf}

theorem Has.mix {ι P} {s : Finset ι} {w Y : ι → ℕ} {x : ι → ℝ} (h : ∀ f ∈ s, Has P (Y f) (x f) ε) (e : m = ∑ f ∈ s, w f) (hm : m ≤ 64) (hε : ε ≤ 2 ^ 58) :
    Has P (2 ^ 55 * (64 - m) + ∑ f ∈ s, w f * (Y f / 64)) ((∑ f ∈ s, w f * x f) / 64) (m * (ε / 64 + 2)) := by
  choose! Z k z using h
  --> Z : ι → ℕ;  k : ∀ f ∈ s, Near (Z f) (x f) ε;  z : ∀ f ∈ s, P → Y f = Z f
  refine ⟨2 ^ 55 * (64 - m) + ∑ f ∈ s, w f * (Z f / 64), ⟨?_, fun _ => ?_⟩, fun p => congrArg _ (sum_congr rfl fun f hf => by rw [z f hf p])⟩
  --> ⊢ 2 ^ 55 * (64 - m) + ∑ f ∈ s, w f * (Z f / 64) ≤ 2 ^ 62
  · grw [sum_le_sum fun f hf => Nat.mul_le_mul_left (w f) (Nat.div_le_div_right (c := 64) (k f hf).1), ← sum_mul, ← e]; /-> ⊢ 2 ^ 55 * (64 - m) + m * (2 ^ 62 / 64) ≤ 2 ^ 62 -/ omega
  --> x✝ : m * (ε / 64 + 2) ≤ 2 ^ 58
  --> ⊢ |↑(2 ^ 55 * (64 - m) + ∑ f ∈ s, w f * (Z f / 64)) - 2 ^ 61 * (1 + (∑ f ∈ s, ↑(w f) * x f) / 64)| ≤ ↑(m * (ε / 64 + 2))
  have a f (hf : f ∈ s) : |w f * ((Z f / 64 : ℕ) - 2 ^ 55 * (1 + x f))| ≤ w f * ((ε / 64 : ℕ) + 2 : ℝ) := by
    have := abs_le.1 ((k f hf).2 hε); have a := And.intro (div_bounds (Z f) 64) (div_bounds ε 64)
    --> this : -↑ε ≤ ↑(Z f) - 2 ^ 61 * (1 + x f) ∧ ↑(Z f) - 2 ^ 61 * (1 + x f) ≤ ↑ε
    --> a : (↑(Z f) / ↑64 - 1 < ↑(Z f / 64) ∧ ↑(Z f / 64) ≤ ↑(Z f) / ↑64) ∧ ↑ε / ↑64 - 1 < ↑(ε / 64) ∧ ↑(ε / 64) ≤ ↑ε / ↑64
    push_cast at a
    --> a : (↑(Z f) / 64 - 1 < ↑(Z f / 64) ∧ ↑(Z f / 64) ≤ ↑(Z f) / 64) ∧ ↑ε / 64 - 1 < ↑(ε / 64) ∧ ↑(ε / 64) ≤ ↑ε / 64
    refine norm_mul_le_of_le (α := ℝ) (Nat.abs_cast _).le (abs_le.2 ⟨?_, ?_⟩) <;> linarith
  have := (abs_sum_le_sum_abs ..).trans (sum_le_sum a)
  --> this : |∑ i ∈ s, ↑(w i) * (↑(Z i / 64) - 2 ^ 55 * (1 + x i))| ≤ ∑ i ∈ s, ↑(w i) * (↑(ε / 64) + 2)
  simp only [mul_sub, mul_left_comm _ (2 ^ 55 : ℝ), mul_one_add, sum_sub_distrib, sum_add_distrib, ← mul_sum, ← sum_mul, ← Nat.cast_sum, ← e, mul_add, mul_one] at this
  --> this : |∑ x ∈ s, ↑(w x) * ↑(Z x / 64) - (↑m * 2 ^ 55 + 2 ^ 55 * ∑ i ∈ s, ↑(w i) * x i)| ≤ ↑m * ↑(ε / 64) + ↑m * 2
  push_cast [hm]; /-> ⊢ |36028797018963968 * (64 - ↑m) + ∑ x ∈ s, ↑(w x) * ↑(Z x / 64) - …| ≤ ↑m * (↑(ε / 64) + 2) -/ exact le_of_eq_of_le (congrArg abs (by ring)) (this.trans_eq (mul_add ..).symm)

def step (z : ℕ) (X g : ℕ → ℕ) (f : ℕ) : ℕ := let w := tNext (38 * z + f); if w % 64 = 0 then 562949953421312 * w else w / 64 * X (w % 64) + g (w % 64)

theorem loop_eq {X} (hz : tFields z ≠ 0) (L : ℕ → ℕ → ℕ) (R : ℕ) (h : ∀ n f, L n f = (step z X)^[R + 1] (fun f => if n = 0 then 0 else L (n - 1) f) f) :
    L 36 37 = 2 ^ 55 * (64 - tShares z) + ∑ f ∈ range 36, tShare (38 * z + f) * X (f + 1) := by
  suffices ∀ f n r, f ≤ n → n < 37 → (step z X)^[r + 1] (fun f => if n = 0 then 0 else L (n - 1) f) (f + 1) =
    2 ^ 55 * (64 - tShares z) + ∑ f ∈ range f, tShare (38 * z + f) * X (f + 1) from (h ..).trans (this 36 36 R le_rfl .refl)
  have e f (h : f < 37) : tNext (38 * z + (f + 1)) = tLast f z := by rw [tNext, show _ / 38 = z by omega, if_neg hz]; congr 1; /-> ⊢ (38 * z + (f + 1)) % 38 - 1 = f -/ omega
  intro f
  --> f : ℕ  ⊢ ∀ (n r : ℕ), …
  induction f with (intro n r a b; rw [Function.iterate_succ_apply', step, e _ (by omega), tLast])
  --> n r : ℕ;  a : 0 ≤ n;  b : n < 37  ⊢ (long)
  | zero => simp; /-> ⊢ 562949953421312 * (64 * (64 - tShares z)) = 36028797018963968 * (64 - tShares z) -/ omega
  | succ f ih =>
    --> ih : ∀ (n r : ℕ), f ≤ n → n < 37 → (step z X)^[r + 1] (fun f => if n = 0 then 0 else L (n - 1) f) (f + 1) = 2 ^ 55 * (64 - tShares z) + ∑ f ∈ range f, tShare (38 * z + f) * X (f + 1)
    --> n r : ℕ;  a : f + 1 ≤ n;  b : n < 37  ⊢ (long)
    simp only [f.add_one_ne_zero, if_false, Nat.add_sub_cancel]
    rw [sum_range_succ, ← add_assoc _ (Finset.sum ..)]
    generalize tShare (38 * z + f) = m
    --> m : ℕ
    --> ⊢ (if (if m = 0 then tLast f z else 64 * m + (f + 1)) % 64 = 0 then 562949953421312 * if m = 0 then tLast f z else 64 * m + (f + 1) else (if m = 0 then tLast f z else 64 * m + (f + 1)) / 64 * X ((if m = 0 then tLast f z else 64 * m + (f + 1)) % 64) + (step z X)^[r] … ((if m = 0 then tLast f z else 64 * m + (f + 1)) % 64)) = 2 ^ 55 * (64 - tShares z) + ∑ x ∈ range f, tShare (38 * z + x) * X (x + 1) + m * X (f + 1)
    by_cases c : m = 0
    --> c : m = 0
    · rw [if_pos c, c, zero_mul, ← ih n r (by omega) b, Function.iterate_succ_apply', step, e _ (by omega), add_zero]
    --> c : ¬m = 0
    simp only [c, if_false, show (64 * m + (f + 1)) % 64 = f + 1 ∧ (64 * m + (f + 1)) / 64 = m by omega, f.add_one_ne_zero]
    --> ⊢ m * X (f + 1) + (step z X)^[r] … (f + 1) = …
    rw [add_comm, add_left_inj]
    --> ⊢ (step z X)^[r] (fun f => if n = 0 then 0 else L (n - 1) f) (f + 1) = 2 ^ 55 * (64 - tShares z) + ∑ x ∈ range f, tShare (38 * z + x) * X (x + 1)
    obtain _ | r := r
    --> ⊢ (step z X)^[0] … (f + 1) = …
    exacts [(if_neg (by omega)).trans ((h ..).trans (ih _ _ (by omega) (by omega))), ih _ _ (by omega) b]

theorem tSum_eq (h : tFields z ≠ 0) (hz : z % 4 ≠ 0) :
    tSum k a W y o z = 2 ^ 55 * (64 - tShares z) + ∑ f ∈ range 36, tShare (38 * z + f) * (tTop k (a + W * tSums (o + (f + 1))) / 64) := by
  have := loop_eq (X := fun f => tTop k (a + W * tSums (o + f)) / 64) h
  --> this : ∀ (L : ℕ → ℕ → ℕ) (R : ℕ), (∀ (n f : ℕ), L n f = (step z fun f => tTop k (a + W * tSums (o + f)) / 64)^[R + 1] (fun f => if n = 0 then 0 else L (n - 1) f) f) → L 36 37 = 2 ^ 55 * (64 - tShares z) + ∑ f ∈ range 36, tShare (38 * z + f) * (tTop k (a + W * tSums (o + (f + 1))) / 64)
  rw [tSum, if_neg hz]; split_ifs <;> try (subst k; simp only [tTop, Nat.reduceEqDiff, ↓reduceIte] at this ⊢)
  --> this : ∀ (L : ℕ → ℕ → ℕ) (R : ℕ), (∀ (n f : ℕ), L n f = (step z fun f => tL5_0 (a + W * tSums (o + f)) / 64)^[R + 1] … f) → L 36 37 = 2 ^ 55 * (64 - tShares z) + ∑ x ∈ range 36, tShare (38 * z + x) * (tL5_0 (a + W * tSums (o + (x + 1))) / 64)
  --> ⊢ tLoop5 36 37 a W o (38 * z) = 2 ^ 55 * (64 - tShares z) + ∑ x ∈ range 36, tShare (38 * z + x) * (tL5_0 (a + W * tSums (o + (x + 1))) / 64)
  exacts [this (tLoop5 · · a W o (38 * z)) 2 fun _ _ => tLoop5.eq_1 .., this (tLoop6 · · a W o (38 * z)) 2 fun _ _ => tLoop6.eq_1 ..,
    this (tLoop7 · · a W o (38 * z)) 2 fun _ _ => tLoop7.eq_1 .., this (tLoop0 · · a W o (38 * z) k) 0 fun _ _ => tLoop0.eq_1 ..]

theorem ways_eq (F ω : ℕ) : shapes.ways i (sDig F) ω * (fac (sSize i.c) i.J * tFac (sSize i.c) F) = tAllowed i.c F ω * fac (sSize i.c) (i.J + sDig F) := by
  simp only [Shapes.ways, tAllowed, fac, tFac, shapes_size, Nat.cast_prod, ← prod_mul_distrib]
  --> ⊢ ∏ x ∈ range (sSize i.c), ↑(if sDig F x = 0 ∨ par (shapes.site i.c x) = ω then (i.J x + sDig F x).choose (sDig F x) else 0) * (↑(i.J x).factorial * ↑(sDig F x).factorial) = ∏ x ∈ range (sSize i.c), ↑(if sDig F x = 0 ∨ (sDig (sX i.c) x + sDig (sY i.c) x) % 2 = ω then 1 else 0) * ↑((i.J + sDig F) x).factorial
  refine prod_congr rfl fun v _ => ?_
  --> v : ℕ;  x✝ : v ∈ range (sSize i.c)
  --> ⊢ ↑(if sDig F v = 0 ∨ par (shapes.site i.c v) = ω then (i.J v + sDig F v).choose (sDig F v) else 0) * (↑(i.J v).factorial * ↑(sDig F v).factorial) = ↑(if sDig F v = 0 ∨ (sDig (sX i.c) v + sDig (sY i.c) v) % 2 = ω then 1 else 0) * ↑((i.J + sDig F) v).factorial
  rw [show par (shapes.site i.c v) = (sDig (sX i.c) v + sDig (sY i.c) v) % 2 by simp only [par, shapes_site]; /-> ⊢ ((↑(sDig (sX i.c) v) + ↑(sDig (sY i.c) v)) % 2).toNat = (sDig (sX i.c) v + sDig (sY i.c) v) % 2 -/ omega]
  --> ⊢ ↑(if … then (i.J v + sDig F v).choose (sDig F v) else 0) * (↑(i.J v).factorial * ↑(sDig F v).factorial) = ↑(if sDig F v = 0 ∨ (sDig (sX i.c) v + sDig (sY i.c) v) % 2 = ω then 1 else 0) * ↑((i.J + sDig F) v).factorial
  split <;> simp [← Nat.add_choose_mul_factorial_mul_factorial, mul_assoc]

theorem ent.fits (h : ent e i) : Fits (sSize i.c) (i.j + i.η) (shapes.V i α ω) := by
  rw [Shapes.V, if_pos h.zero.1]
  --> ⊢ Fits (sSize i.c) (i.j + i.η) (∑ F ∈ shapes.spread i.c i.η, (if i.η = 2 then shapes.ways i F 0 + shapes.ways i F 1 else shapes.ways i F ω) • shapes.raw i.c α (Shapes.win (shapes.cap i.c (i.j + i.η) (i.J + F)) i.mode) (i.J + F))
  refine .sum fun F hF => .smul (.sum fun r _ => .smul (fun n hn a => ?_) _) _
  --> F : ℕ → ℕ;  hF : F ∈ shapes.spread i.c i.η;  r : ℕ → ℕ
  --> x✝ : r ∈ cube (shapes.size i.c) (Shapes.win (shapes.cap i.c (i.j + i.η) (i.J + F)) i.mode);  n : ℕ
  --> hn : n < lyN;  a : (coeff n) (∏ v ∈ range (shapes.size i.c), coef ((i.J + F) v) (r v)) ≠ 0
  --> ⊢ sSize i.c ≤ n ∧ i.j + i.η ≤ 2 * lyC * n
  have b := Fits.prod (l := (range (sSize i.c)).1) (fun v _ => fits_coef (i.J v + F v) (r v)) n hn a
  --> b : (Multiset.map (fun v => 1) (range (sSize i.c)).val).sum ≤ n ∧ (Multiset.map (fun v => i.J v + F v + r v) (range (sSize i.c)).val).sum ≤ 2 * lyC * n
  have c : legs _ F = _ ∧ legs _ i.J = _ := ⟨(mem_piAntidiag.1 hF).1, (mem_piAntidiag.1 h.J).1⟩
  --> c : legs (shapes.size i.c) F = i.η ∧ legs (sSize i.c) i.J = i.j
  simp only [sum_map_val, sum_add_distrib, ← card_eq_sum_ones, card_range, shapes_size, legs, Pi.add_apply] at b c ⊢; /-> b : sSize i.c ≤ n ∧ ∑ x ∈ range (sSize i.c), i.J x + ∑ x ∈ range (sSize i.c), F x + ∑ x ∈ range (sSize i.c), r x ≤ 2 * lyC * n;  c : ∑ x ∈ range (sSize i.c), F x = i.η ∧ ∑ u ∈ range (sSize i.c), i.J u = i.j -/ omega

def lane (e l z : ℕ) : ℕ := let b := tLoc (tKey e); let y := e - tEnt (tKey e); tSum (tK b) (64 * tBase b + l) (2 * tE b) y (37 * (tBefore (tK b) + y)) z

def gain (i : Leaf) : ℝ := 2 ^ tUnit (key i) * fac (sSize i.c) i.J

def frac (q : ℕ) : ℝ := tFac 3 (q % 32768) / 2 ^ (tLog (q % 32768) / 17592186044416)

def ulp (e n : ℕ) : ℕ := let l q := tLog (q % 32768) - 2
  175921860444160 * n + (17592186044416 * tUnit (tKey e) + (l (tLegs e) + l (tLegs e / 32768) + l (tLegs e / 1073741824)))

theorem pw_mul_nat (n : ℕ) : pw (17592186044416 * n) = (2 ^ n)⁻¹ := by rw [← pw_octave]; /-> ⊢ pw (17592186044416 * ↑n) = pw (↑n * 2 ^ 44) -/ ring_nf

variable [Leaf.Facts]

theorem Near.frac {x} (h : Near X x ε) (q : ℕ) : Near (2305843009213693952 - tFrac (q % 32768) + tMul (2 * tFrac (q % 32768)) X) ((frac q)⁻¹ * x) (ε + 4) := by
  obtain ⟨a, b, -⟩ := Leaf.Facts.out.2.1 (q % 32768) (by omega)
  --> a : |↑(tFrac (q % 32768)) - tFraction (q % 32768)| ≤ 1;  b : tFrac (q % 32768) < 2305843009213693952
  rw [abs_le, tFraction, ← inv_div, ← Tab.frac] at a
  --> a : -1 ≤ ↑(tFrac (q % 32768)) - 2305843009213693952 * (Tab.frac q)⁻¹ ∧ ↑(tFrac (q % 32768)) - 2305843009213693952 * (Tab.frac q)⁻¹ ≤ 1
  generalize tFrac _ = f, (Tab.frac q)⁻¹ = c at a b ⊢
  --> f : ℕ;  c : ℝ;  a : -1 ≤ ↑f - 2305843009213693952 * c ∧ ↑f - 2305843009213693952 * c ≤ 1
  --> b : f < 2305843009213693952  ⊢ Near (2305843009213693952 - f + tMul (2 * f) X) (c * x) (ε + 4)
  obtain ⟨Y, a, e⟩ := Has.sum (P := True) (n := 1) (X := 2305843009213693952 - f) (C := fun _ => 2 * f) (Y := fun _ => X) (fun _ => c) (fun _ => x)
    (fun _ _ => ⟨⟨X, h, fun _ => rfl⟩, fun _ => by norm_num [abs_le]; constructor <;> linarith⟩) (by simp; /-> ⊢ 2 * f < 4611686018427387904 ∧ 2 * (2305843009213693952 - f) + 2 * f ≤ 4611686018427387905 ∧ 4611686018427387903 ≤ 2 * (2305843009213693952 - f) + 2 * f ∧ 2305843009213693952 - f + 2 * f ≤ 4611686018427387904 -/ omega)
  --> Y : ℕ;  a : Near Y (∑ i ∈ range 1, c * x) (ε + 4 * 1)
  --> e : True → 2305843009213693952 - f + ∑ i ∈ range 1, tMul (2 * f) X = Y
  simpa [← e trivial] using a

theorem frac_le (q : ℕ) {x y : ℝ} (h : |x| ≤ y) : |frac q * x| ≤ 2 * y := by
  have a := (Leaf.Facts.out.2.1 (q % 32768) (by omega)).2.2.1
  --> a : 1152921504606846976 ≤ tFraction (q % 32768)
  rw [tFraction, ← inv_div, ← frac] at a
  --> a : 1152921504606846976 ≤ 2305843009213693952 * (frac q)⁻¹
  grw [abs_mul, abs_of_pos (inv_pos.1 (by linarith)), ← inv_inv (frac q), inv_le_of_inv_le₀ two_pos (by linarith), h]

namespace ent

variable (h : ent e i)
include h

theorem fields (hz : z / 4 = i.c ∧ (z % 4 + 1) / 2 = i.η) : tFields z = tWays (sSize i.c) i.η ∧ tFields z ≤ 36 ∧ tShares z ≤ 64 :=
  ⟨by simp [tFields, hz, h.le.2.2.pos.ne'], by simpa using (Leaf.Facts.out.1 (38 * z) (by have := h.bounds; omega)).1⟩

theorem sum_share (hz : z / 4 = i.c ∧ (z % 4 + 1) / 2 = i.η) (g : ℕ → ℕ) : ∑ f ∈ range 36, tShare (38 * z + f) * g f =
    ∑ F ∈ piAntidiag (range (sSize i.c)) i.η, tShare (38 * z + rank (sSize i.c) F) * g (rank (sSize i.c) F) := by
  have w {F} := word_rank (J := F) h.block.2.2 (h.le.1.trans (by simp))
  --> w : ∀ {F : ℕ → ℕ}, F ∈ (range (sSize i.c)).piAntidiag i.η → rank (sSize i.c) F < tWays (sSize i.c) i.η ∧ tWord (sSize i.c) i.η (rank (sSize i.c) F) < 32 ^ sSize i.c ∧ sDig (tWord (sSize i.c) i.η (rank (sSize i.c) F)) = F
  obtain ⟨a, b, -⟩ := h.fields hz
  --> a : tFields z = tWays (sSize i.c) i.η;  b : tFields z ≤ 36
  refine .symm (sum_of_injOn _ (fun F x G y e => by rw [← (w x).2.2, e, (w y).2.2]) (fun F x => mem_range.2 ((w x).1.trans_le (a ▸ b))) (fun f hf n => ?_) fun _ _ => rfl)
  --> f : ℕ;  hf : f ∈ range 36;  n : f ∉ rank (sSize i.c) '' ↑((range (sSize i.c)).piAntidiag i.η)
  --> ⊢ tShare (38 * z + f) * g f = 0
  rw [mem_range] at hf
  --> hf : f < 36
  simp only [tShare, show (38 * z + f) / 38 = z ∧ (38 * z + f) % 38 = f by omega, a, if_neg (mt exists_spread n), zero_mul]

theorem share (hz : z / 4 = i.c ∧ (z % 4 + 1) / 2 = i.η) (hω : i.η ≠ 2 → z % 4 - 1 = ω) (hF : F ∈ piAntidiag (range (sSize i.c)) i.η) :
    rank (sSize i.c) F < 36 ∧ tShare (38 * z + rank (sSize i.c) F) * fac (sSize i.c) (i.J + F) =
      2 ^ (6 - tDrop i.η) * fac (sSize i.c) i.J * (if i.η = 2 then shapes.ways i F 0 + shapes.ways i F 1 else shapes.ways i F ω : ℕ) := by
  obtain ⟨l, -, w⟩ := word_rank h.block.2.2 (h.le.1.trans (by simp)) hF
  --> l : rank (sSize i.c) F < tWays (sSize i.c) i.η
  --> w : sDig (tWord (sSize i.c) i.η (rank (sSize i.c) F)) = F
  have := h.fields hz; have := h.bounds
  --> this✝ : tFields z = tWays (sSize i.c) i.η ∧ tFields z ≤ 36 ∧ tShares z ≤ 64
  --> this : i.c < sTabs ∧ i.c < sAll ∧ sTabs < 32768 ∧ i.j + i.η < 32 ∧ i.η < 3
  generalize rank _ F = f at l w ⊢
  --> f : ℕ;  l : f < tWays (sSize i.c) i.η;  w : sDig (tWord (sSize i.c) i.η f) = F
  --> ⊢ f < 36 ∧ ↑(tShare (38 * z + f)) * fac (sSize i.c) (i.J + F) = …
  have a := (Leaf.Facts.out.1 (38 * z + f) (by omega)).2
  --> a : tFields ((38 * z + f) / 38) ≤ (38 * z + f) % 38 ∨ ↑(tShare (38 * z + f)) * tFac (sSize ((38 * z + f) / 38 / 4)) (tField ((38 * z + f) / 38) ((38 * z + f) % 38)) = ↑(tPlaced ((38 * z + f) / 38 / 4) ((38 * z + f) / 38 % 4) (tField ((38 * z + f) / 38) ((38 * z + f) % 38)))
  simp only [show (38 * z + f) / 38 = z ∧ (38 * z + f) % 38 = f ∧ ¬tFields z ≤ f ∧ (z % 4 = 3 ↔ i.η = 2) by omega, false_or, tField, tPlaced, hz] at a
  --> a : ↑(tShare (38 * z + f)) * tFac (sSize i.c) (tWord (sSize i.c) i.η f) = ↑(2 ^ (6 - tDrop i.η) * if i.η = 2 then tAllowed i.c (tWord (sSize i.c) i.η f) 0 + tAllowed i.c (tWord (sSize i.c) i.η f) 1 else tAllowed i.c (tWord (sSize i.c) i.η f) (z % 4 - 1))
  generalize tWord _ _ f = X at a w; subst w
  --> X : ℕ
  --> a : ↑(tShare (38 * z + f)) * tFac (sSize i.c) X = ↑(2 ^ (6 - tDrop i.η) * if i.η = 2 then tAllowed i.c X 0 + tAllowed i.c X 1 else tAllowed i.c X (z % 4 - 1))
  --> hF : sDig X ∈ (range (sSize i.c)).piAntidiag i.η
  --> ⊢ f < 36 ∧ ↑(tShare (38 * z + f)) * fac (sSize i.c) (i.J + sDig X) = … * ↑(if i.η = 2 then shapes.ways i (sDig X) 0 + shapes.ways i (sDig X) 1 else shapes.ways i (sDig X) ω)
  refine ⟨by omega, mul_left_cancel₀ (a := tFac (sSize i.c) X) fac_pos.ne' ?_⟩
  --> ⊢ tFac (sSize i.c) X * (↑(tShare (38 * z + f)) * fac (sSize i.c) (i.J + sDig X)) = tFac (sSize i.c) X * (… * …)
  have b := @ways_eq i X
  --> b : ∀ (ω : ℕ), ↑(shapes.ways i (sDig X) ω) * (fac (sSize i.c) i.J * tFac (sSize i.c) X) = ↑(tAllowed i.c X ω) * fac (sSize i.c) (i.J + sDig X)
  split_ifs at a ⊢ with c <;> push_cast at a ⊢
  --> c : i.η = 2;  a : … = 2 ^ (6 - tDrop i.η) * (↑(tAllowed i.c X 0) + ↑(tAllowed i.c X 1))
  --> ⊢ … = tFac (sSize i.c) X * (… * (↑(shapes.ways i (sDig X) 0) + ↑(shapes.ways i (sDig X) 1)))
  · linear_combination fac (sSize i.c) (i.J + sDig X) * a - 2 ^ (6 - tDrop i.η) * (b 0 + b 1)
  --> c : ¬i.η = 2
  --> a : ↑(tShare (38 * z + f)) * tFac (sSize i.c) X = 2 ^ (6 - tDrop i.η) * ↑(tAllowed i.c X (z % 4 - 1))
  --> ⊢ … = tFac (sSize i.c) X * (… * ↑(shapes.ways i (sDig X) ω))
  · rw [hω c] at a; /-> a : ↑(tShare (38 * z + f)) * tFac (sSize i.c) X = 2 ^ (6 - tDrop i.η) * ↑(tAllowed i.c X ω) -/ linear_combination fac (sSize i.c) (i.J + sDig X) * a - 2 ^ (6 - tDrop i.η) * b ω

theorem has (hω : ω ≤ i.η % 2) (hα : α < 2) (hm : m < 12) : Has (m < tE (tLoc (key i))) (lane e (2 * m + α) (tRow (key i) ω))
    (gain i * coeff (m + sSize i.c) (shapes.V i α ω) / 2 ^ 61) (tSlack (key i)) := by
  obtain ⟨is, x, -, -, eps, sites⟩ := good h.ok
  --> is : tIs (tLoc (key i)) i.c (sSize i.c) 0 (tEnds (key i)) ≠ 0
  --> x : tX (tLoc (key i)) + 64 * (tUnit (key i) + tDrop (tEta (key i))) = 20288
  --> eps : tEps (tLoc (key i)) + tSlack (key i) ≤ 1048576
  --> sites : ∀ i_1 < tEntries (key i), tEntAt (tEnt (key i) + i_1) = key i ∧ tSites (tBefore (sSize i.c) + i_1) = sSize i.c
  obtain ⟨k, k0, k8⟩ := h.block
  --> k : tK (tLoc (key i)) = sSize i.c;  k0 : 0 < sSize i.c;  k8 : sSize i.c ≤ 8
  have l := h.bounds
  --> l : i.c < sTabs ∧ i.c < sAll ∧ sTabs < 32768 ∧ i.j + i.η < 32 ∧ i.η < 3
  have hz : (tRow (key i) ω / 4 = i.c ∧ (tRow (key i) ω % 4 + 1) / 2 = i.η) ∧ (i.η ≠ 2 → tRow (key i) ω % 4 - 1 = ω) := by
    simp only [tRow, h.digits]; clear * - hω l; /-> ⊢ ((4 * i.c + if i.η = 1 then 1 + ω else 3 * (i.η / 2)) / 4 = i.c ∧ ((4 * i.c + if i.η = 1 then 1 + ω else 3 * (i.η / 2)) % 4 + 1) / 2 = i.η) ∧ (i.η ≠ 2 → (4 * i.c + if i.η = 1 then 1 + ω else 3 * (i.η / 2)) % 4 - 1 = ω) -/ split <;> omega
  have most : tShares (tRow (key i) ω) ≤ max (tShares (tRow (key i) 0)) (tShares (tRow (key i) 1)) := by obtain rfl | rfl : ω = 0 ∨ ω = 1 := (by omega) <;> simp
  have w J : Shapes.win (shapes.cap i.c (i.j + i.η) J) 0 = fun v => range (sCapD i.c v - J v) := by ext; /-> ⊢ a✝ ∈ Shapes.win (shapes.cap i.c (i.j + i.η) J) 0 x✝ ↔ a✝ ∈ range (sCapD i.c x✝ - J x✝) -/ simp [Shapes.win, Shapes.cap, h.le]
  have t J : coeff m (val i.c α (sSize i.c) 0 J) = _ := (coeff_X_pow_mul ..).symm.trans (congrArg (coeff (m + sSize i.c)) (@tab_eq i.c α J))
  --> t : ∀ (J : ℕ → ℕ), (coeff m) (val i.c α (sSize i.c) 0 J) = (coeff (m + sSize i.c)) (fac (sSize i.c) J • shapes.raw i.c α (fun v => range (sCapD i.c v - J v)) J)
  simp only [lane, tSlack, h.read, h.digits, k, Shapes.V, h.zero, w, if_true, Shapes.spread, shapes_size] at is x eps ⊢
  --> is : tIs (tLoc (key i)) i.c (sSize i.c) 0 (i.j + i.η) ≠ 0
  --> x : tX (tLoc (key i)) + 64 * (tUnit (key i) + tDrop i.η) = 20288
  --> eps : (tEps (tLoc (key i)) + if i.η = 0 then tEps (tLoc (key i)) else max (tShares (tRow (key i) 0)) (tShares (tRow (key i) 1)) * (tEps (tLoc (key i)) / 64 + 2)) ≤ 1048576
  --> ⊢ (long)
  generalize tLoc (key i) = b at is x eps ⊢; generalize tRow (key i) ω = z at hz most ⊢
  --> b : ℕ;  is : tIs b i.c (sSize i.c) 0 (i.j + i.η) ≠ 0
  --> x : tX b + 64 * (tUnit (key i) + tDrop i.η) = 20288
  --> eps : (tEps b + if i.η = 0 then tEps b else … * (tEps b / 64 + 2)) ≤ 1048576;  z : ℕ
  --> hz : (z / 4 = i.c ∧ (z % 4 + 1) / 2 = i.η) ∧ (i.η ≠ 2 → z % 4 - 1 = ω)
  --> most : tShares z ≤ max (tShares (tRow (key i) 0)) (tShares (tRow (key i) 1))  ⊢ (long)
  have s := @unit_mul (tX b - 16384) (64 * (tUnit (key i) + tDrop i.η : ℕ)) (64 * (61 : ℕ)) (by rify at x ⊢; /-> x : ↑(tX b) + 64 * (↑(tUnit (key i)) + ↑(tDrop i.η)) = 20288  ⊢ ↑(tX b) - 16384 + 64 * (↑(tUnit (key i)) + ↑(tDrop i.η)) = 64 * 61 -/ linarith)
  --> s : unit (↑(tX b) - 16384) * unit (64 * ↑(tUnit (key i) + tDrop i.η)) = unit (64 * ↑61)  ⊢ (long)
  rw [unit_nat, unit_nat, mul_inv_eq_iff_eq_mul₀ (by simp), ← scale, pow_add _ _ (tDrop _)] at s
  --> s : scale b = (2 ^ 61)⁻¹ * (2 ^ tUnit (key i) * 2 ^ tDrop i.η)  ⊢ (long)
  have d {J j} (h : J ∈ piAntidiag (range (sSize i.c)) j) : legs (sSize i.c) J = j := (mem_piAntidiag.1 h).1
  have a F hF := (holds (by omega) l.1 is (i.J + F) (sum_add_distrib.trans (congrArg₂ _ (d h.J) (d hF))) α hα m hm).congr
    (k := tTop (sSize i.c) (64 * tBase b + (2 * m + α) + 2 * tE b * rank (sSize i.c) (i.J + F))) fun _ => by rw [tTop_eq k0 k8, add_right_comm, add_assoc]
  --> a : ∀ F ∈ (range (sSize i.c)).piAntidiag i.η, Has (m < tE b) (tTop (sSize i.c) (64 * tBase b + (2 * m + α) + 2 * tE b * rank (sSize i.c) (i.J + F))) (scale b * (coeff m) (val i.c α (sSize i.c) 0 (i.J + F))) (tEps b)
  --> ⊢ (long)
  by_cases η : i.η = 0
  --> η : i.η = 0  ⊢ (long)
  · rw [tSum, if_pos (by omega), if_pos η]
    --> ⊢ Has (m < tE b) (tTop (sSize i.c) (64 * tBase b + (2 * m + α) + 2 * tE b * rank (sSize i.c) i.J)) (gain i * (coeff (m + sSize i.c)) (∑ x ∈ (range (sSize i.c)).piAntidiag i.η, (if i.η = 2 then shapes.ways i x 0 + shapes.ways i x 1 else shapes.ways i x ω) • shapes.raw i.c α (fun v => range (sCapD i.c v - (i.J + x) v)) (i.J + x)) / 2 ^ 61) (tEps b)
    specialize a 0 (by simp [η]); rw [add_zero] at a
    --> a : Has (m < tE b) (tTop (sSize i.c) (64 * tBase b + (2 * m + α) + 2 * tE b * rank (sSize i.c) i.J)) (scale b * (coeff m) (val i.c α (sSize i.c) 0 i.J)) (tEps b)
    refine a.mono ?_
    --> ⊢ … / 2 ^ 61 = scale b * (coeff m) (val i.c α (sSize i.c) 0 i.J)
    rw [t, s]; simp [η, Shapes.ways, tDrop, gain]; /-> ⊢ 2 ^ tUnit (key i) * fac (sSize i.c) i.J * (coeff (m + sSize i.c)) (shapes.raw i.c α (fun v => range (sCapD i.c v - i.J v)) i.J) / 2 ^ 61 = (2 ^ 61)⁻¹ * 2 ^ tUnit (key i) * (fac (sSize i.c) i.J * (coeff (m + sSize i.c)) (shapes.raw i.c α (fun v => range (sCapD i.c v - i.J v)) i.J)) -/ ring
  --> η : ¬i.η = 0  ⊢ (long)
  obtain ⟨f, -, M⟩ := h.fields hz.1
  --> f : tFields z = tWays (sSize i.c) i.η;  M : tShares z ≤ 64  ⊢ (long)
  rw [if_neg η] at eps ⊢
  --> eps : tEps b + max (tShares (tRow (key i) 0)) (tShares (tRow (key i) 1)) * (tEps b / 64 + 2) ≤ 1048576
  --> ⊢ (long)
  refine ((Has.mix a (by simpa [tShares] using h.sum_share hz.1 1) M (by omega)).mono ?_ ⟨by gcongr, id⟩).congr fun _ => ?_
  --> ⊢ gain i * (coeff (m + sSize i.c)) (∑ x ∈ (range (sSize i.c)).piAntidiag i.η, (if i.η = 2 then shapes.ways i x 0 + shapes.ways i x 1 else shapes.ways i x ω) • shapes.raw i.c α (fun v => range (sCapD i.c v - (i.J + x) v)) (i.J + x)) / 2 ^ 61 = (∑ f ∈ (range (sSize i.c)).piAntidiag i.η, ↑(tShare (38 * z + rank (sSize i.c) f)) * (scale b * (coeff m) (val i.c α (sSize i.c) 0 (i.J + f)))) / 64
  · simp only [map_sum, mul_sum, sum_div, t, map_nsmul, coeff_smul]
    refine sum_congr rfl fun F hF => ?_
    --> F : ℕ → ℕ;  hF : F ∈ (range (sSize i.c)).piAntidiag i.η
    --> ⊢ gain i * (if i.η = 2 then shapes.ways i F 0 + shapes.ways i F 1 else shapes.ways i F ω) • (coeff (m + sSize i.c)) (shapes.raw i.c α (fun v => range (sCapD i.c v - (i.J + F) v)) (i.J + F)) / 2 ^ 61 = ↑(tShare (38 * z + rank (sSize i.c) F)) * (scale b * fac (sSize i.c) (i.J + F) • (coeff (m + sSize i.c)) (shapes.raw i.c α (fun v => range (sCapD i.c v - (i.J + F) v)) (i.J + F))) / 64
    rw [mul_left_comm, smul_eq_mul, ← mul_assoc _ (fac ..), (h.share hz.1 hz.2 hF).2, s, pow_sub₀ _ two_ne_zero (by rw [tDrop]; split_ifs <;> simp), gain, nsmul_eq_mul]
    --> ⊢ 2 ^ tUnit (key i) * fac (sSize i.c) i.J * (↑… * …) / 2 ^ 61 = (2 ^ 61)⁻¹ * (2 ^ tUnit (key i) * 2 ^ tDrop i.η) * (2 ^ 6 * (2 ^ tDrop i.η)⁻¹ * fac (sSize i.c) i.J * ↑(if i.η = 2 then shapes.ways i F 0 + shapes.ways i F 1 else shapes.ways i F ω) * …) / 64
    field_simp; /-> ⊢ fac (sSize i.c) i.J * … * … * 64 = fac (sSize i.c) i.J * … * … * 2 ^ 6 -/ ring
  --> x✝ : m < tE b
  --> ⊢ tSum (sSize i.c) (64 * tBase b + (2 * m + α)) (2 * tE b) (rank (sSize i.c) i.J) (37 * (tBefore (sSize i.c) + rank (sSize i.c) i.J)) z = 2 ^ 55 * (64 - tShares z) + ∑ f ∈ (range (sSize i.c)).piAntidiag i.η, tShare (38 * z + rank (sSize i.c) f) * (tTop (sSize i.c) (64 * tBase b + (2 * m + α) + 2 * tE b * rank (sSize i.c) (i.J + f)) / 64)
  rw [tSum_eq (by have := Tab.rank_lt (sSize i.c) (Pi.single 0 i.η); simp [legs, k0] at this; omega) (by omega), h.sum_share hz.1]
  --> ⊢ 2 ^ 55 * (64 - tShares z) + ∑ F ∈ (range (sSize i.c)).piAntidiag i.η, tShare (38 * z + rank (sSize i.c) F) * (tTop (sSize i.c) (64 * tBase b + (2 * m + α) + 2 * tE b * tSums (37 * … + (rank (sSize i.c) F + 1))) / 64) = …
  refine congrArg _ (sum_congr rfl fun F hF => ?_)
  --> F : ℕ → ℕ;  hF : F ∈ (range (sSize i.c)).piAntidiag i.η
  --> ⊢ … = tShare (38 * z + rank (sSize i.c) F) * (tTop (sSize i.c) (64 * tBase b + (2 * m + α) + 2 * tE b * rank (sSize i.c) (i.J + F)) / 64)
  have := (h.share hz.1 hz.2 hF).1
  --> this : rank (sSize i.c) F < 36
  have c y f (h : f < 36) : (37 * y + (f + 1)) / 37 = y ∧ (37 * y + (f + 1)) % 37 - 1 = f := by clear * - h; omega
  simp only [tSums, c _ _ this, sites _ h.rank_lt, Nat.add_sub_cancel_left]
  --> ⊢ … * (tTop (sSize i.c) (64 * tBase b + (2 * m + α) + 2 * tE b * tPlus (sSize i.c) (rank (sSize i.c) i.J) (rank (sSize i.c) F)) / 64) = …
  rw [plus k8 (by rw [d hF, d h.J]; /-> ⊢ i.j < 256 ∧ i.η < 256 -/ omega)]

theorem fac_eq : fac (sSize i.c) i.J = tFac 3 (tLegs e % 32768) * tFac 3 (tLegs e / 32768 % 32768) * tFac 3 (tLegs e / 1073741824 % 32768) := by
  have a X : tFac 3 (X % 32768) = tFac 3 X := prod_congr rfl fun v hv => by rw [← sDig_mod (X := X) (mem_range.1 hv)]; /-> X v : ℕ;  hv : v ∈ range 3  ⊢ ↑(sDig (X % 32768) v).factorial = ↑(sDig (X % 32 ^ 3) v).factorial -/ rfl
  rw [a, a, a, fac, prod_subset (range_mono h.block.2.2.step) fun v _ a => by simp [not_not.1 (mt ((mem_piAntidiag.1 h.J).2 v) a)], ← h.read.2.2.2]
  --> ⊢ ∏ x ∈ range (Nat.succ 8), ↑(sDig (tLegs e) x).factorial = tFac 3 (tLegs e) * tFac 3 (tLegs e / 32768) * tFac 3 (tLegs e / 1073741824)
  simp [tFac, prod_range_succ, sDig, Nat.div_div_eq_div_mul, mul_assoc]

theorem divide (n : ℕ) (hX : X ≤ 2 ^ 62) : |gain i * ((tDivide (tLegs e) X - 2 ^ 61) * mass n (2 ^ 44 * tEx e n)) - (X - 2 ^ 61)| ≤ 96 := by
  have a : Near X (X / 2 ^ 61 - 1) 0 := ⟨hX, fun _ => by simp [mul_div_cancel₀]⟩
  have m : mass n (2 ^ 44 * tEx e n) = 2 ^ (10 * n) / 2 ^ tEx e n := by norm_num [mass, pw_mul_nat, pow_mul, div_eq_mul_inv]
  simp only [m, gain, h.fac_eq, tDivide, ← tMul.eq_1, Nat.div_one]
  rw [tEx, h.read.1]; generalize tLegs e = J
  --> J : ℕ  ⊢ (long)
  replace a := frac_le J <| frac_le (J / 32768) <| frac_le (J / 1073741824) <| (((a.frac J).frac (J / 32768)).frac (J / 1073741824)).2 (by simp)
  refine le_of_eq_of_le (congrArg _ ?_) (a.trans (by norm_num))
  have p q : tFac 3 q ≠ 0 := fac_pos.ne'
  generalize _ + tMul _ _ = Y
  --> Y : ℕ  ⊢ (long)
  simp only [frac, pow_add _ (10 * n), pow_add _ (_ + tUnit _), pow_add _ _ (_ / _)]; field_simp [p]; ring

theorem le_ulp (n : ℕ) : 1 ≤ gain i * mass n (ulp e n) := by
  have a q := (Leaf.Facts.out.2.1 (q % 32768) (by omega)).2.2.2
  --> a : ∀ (q : ℕ), 1 ≤ tFac 3 (q % 32768) * pMass 0 (tLog (q % 32768) - 2)
  refine (one_le_mul_of_one_le_of_one_le (a (tLegs e)) (one_le_mul_of_one_le_of_one_le (a (tLegs e / 32768)) (a (tLegs e / 1073741824)))).trans_eq ?_
  --> ⊢ tFac 3 (tLegs e % 32768) * pMass 0 (tLog (tLegs e % 32768) - 2) * (tFac 3 (tLegs e / 32768 % 32768) * pMass 0 (tLog (tLegs e / 32768 % 32768) - 2) * (tFac 3 (tLegs e / 1073741824 % 32768) * pMass 0 (tLog (tLegs e / 1073741824 % 32768) - 2))) = gain i * mass n (ulp e n)
  have := pw_mul_nat (10 * n)
  --> this : pw (17592186044416 * ↑(10 * n)) = (2 ^ (10 * n))⁻¹
  norm_num [← mul_assoc, pow_mul] at this
  --> this : pw (175921860444160 * ↑n) = (1024 ^ n)⁻¹
  simp [gain, h.fac_eq, ulp, mass, pw_add, pw_mul_nat, this, h.read.1]; /-> ⊢ tFac 3 (tLegs e % 32768) * pw ↑(tLog (tLegs e % 32768) - 2) * (tFac 3 (tLegs e / 32768 % 32768) * pw ↑… * (… * pw ↑…)) = 2 ^ tUnit (key i) * (tFac 3 (tLegs e % 32768) * tFac 3 (tLegs e / 32768 % 32768) * tFac 3 (tLegs e / 1073741824 % 32768)) * ((2 ^ tUnit (key i))⁻¹ * (pw ↑(tLog (tLegs e % 32768) - 2) * pw ↑(tLog (tLegs e / 32768 % 32768) - 2) * pw ↑(tLog (tLegs e / 1073741824 % 32768) - 2))) -/ field_simp

end ent

end

end Tab
end

section -- Tab.Weight
/-! The weights of the table leaves. -/

namespace Tab

open Finset PowerSeries H Numerics Shape Prob

set_option maxHeartbeats 200000

noncomputable section

variable {e n α ω : ℕ} {i : Leaf} {f : ℕ → ℕ → ℝ⟦X⟧}

@[simps] def entry (e : ℕ) : Weight := ⟨fun α ω => .mk fun n => if tLook e n = 0 then 0 else (tFix e α ω n - 2 ^ 61) * mass n (2 ^ 44 * tEx e n),
  .mk fun n => if tLook e n = 0 then 0 else mass n (tLook e n), tErr e / 2 ^ 40⟩

def weights (H : Leaf → Weight) (i : Leaf) : Weight := if i.mode = 0 then entry (idx i) else H i

abbrev Offered (n : ℕ) (i : Leaf) : Prop := sSize i.c ≤ n ∧ n < lyN ∧ i.j + i.η ≤ 2 * lyC * n

def cost (e n α z : ℕ) : ℕ := let b := tLoc (tKey e); let m := 2 * (n - tK b) + α; let l := ulp e n - 17592186044416 * tCopies (tKey e % 32768)
  if m < 2 * tE b then l - pLog (tAbs (lane e m z) + tFloor (tKey e)) else l - 1811995162574848

def both (e n α : ℕ) : ℕ := let z := tRow (tKey e) 0
  min ((if tEta (tKey e) = 1 then pAdd (2 * cost e n α z) (2 * cost e n α (z + 1)) / 2 else cost e n α z) / 68719476736) 65279

def field (e n : ℕ) : ℕ := let k := tK (tLoc (tKey e)); if k ≤ n ∧ n < lyN ∧ tEnds (tKey e) ≤ 2 * lyC * n then tJoin k n (both e n 0) (both e n 1) else 0

def skew (e n α : ℕ) : ℝ := if tLook e n = 0 then 0 else 68719476736 * (both e n α - tBar e n)

theorem tBars_eq (p : ℕ) : tBars p = let f i := field (p / 3) (4 * (p % 3) + i)
    if 4 * (p % 3) + 4 < tK (tLoc (tKey (p / 3))) then 0 else f 1 + 65536 * f 2 + 4294967296 * f 3 + 281474976710656 * f 4 := by rw [tBars]; rfl

theorem three {v w x y A E r : ℝ} (hx : |x| ≤ A) (hv : |v - x| ≤ E) (hw : |w - x| ≤ 96) (hr : 1 ≤ r) (h : y = v ∨ y = w ∨ y = (v - w) * r) :
    |y| ≤ A + (E + 96) * r := by
  rw [abs_le] at *
  --> hx : -A ≤ x ∧ x ≤ A;  hv : -E ≤ v - x ∧ v - x ≤ E;  hw : -96 ≤ w - x ∧ w - x ≤ 96
  --> ⊢ -(A + (E + 96) * r) ≤ y ∧ y ≤ A + (E + 96) * r
  obtain rfl | rfl | rfl := h <;> constructor <;> nlinarith

theorem le_tAbs : |(n - 2 ^ 61 : ℝ)| ≤ tAbs n := by
  delta tAbs; generalize hc : 2305843009213693952 = c, hd : 4611686018427387904 = d
  --> c d : ℕ;  hc : 2305843009213693952 = c;  hd : 4611686018427387904 = d
  --> ⊢ |↑n - 2 ^ 61| ≤ ↑(max n (d - n) - c)
  replace hd : d = 2 * c := by omega
  rw [show (2 ^ 61 : ℝ) = c by norm_num [← hc], abs_sub_le_iff, sub_le_iff_le_add, sub_le_iff_le_add]; clear hc; norm_cast; /-> ⊢ n ≤ max n (d - n) - c + c ∧ c ≤ max n (d - n) - c + n -/ omega

variable [Leaf.Facts]

theorem mean_le (n d) : 3 * tMean n d ≤ 64 * n := by grw [tMean, pAdd_le, min_le_left]; simp only [Nat.reduceSub]; /-> ⊢ 3 * (17592186044416 * n / 824633720832) ≤ 64 * n -/ omega

theorem mean_skew {d g : ℕ} {x y : ℝ} (e : g ≤ tMean n d) (hx : -g ≤ x) (hy : 8 * d - g ≤ y) : Skew n (68719476736 * x) (68719476736 * y) := by
  rw [tMean, Nat.le_div_iff_mul_le (by simp)] at e
  --> e : g * 824633720832 ≤ (pAdd 35184372088832 (35184372088832 + 6597069766656 * d / max n 1) - 17592186044416) * n
  generalize a : _ / max n 1 = q at e
  --> q : ℕ;  a : 6597069766656 * d / max n 1 = q
  --> e : g * 824633720832 ≤ (pAdd 35184372088832 (35184372088832 + q) - 17592186044416) * n
  replace a := a ▸ (Nat.mul_le_mul_right _ (le_max_left n 1)).trans (Nat.mul_div_le (6597069766656 * d) _)
  --> a : n * q ≤ 6597069766656 * d
  have b := pAdd_spec 0 (a := 35184372088832) (b := 35184372088832 + q)
  --> b : 0 < pAdd 35184372088832 (35184372088832 + q) → mass 0 35184372088832 + mass 0 (35184372088832 + q) ≤ mass 0 (pAdd 35184372088832 (35184372088832 + q))
  generalize pAdd .. = P at b e
  --> P : ℕ;  b : 0 < P → mass 0 35184372088832 + mass 0 (35184372088832 + q) ≤ mass 0 P
  --> e : g * 824633720832 ≤ (P - 17592186044416) * n
  obtain c | c := le_total P 17592186044416
  --> c : P ≤ 17592186044416
  · obtain rfl : g = 0 := by simpa [c] using e
    push_cast at hx hy; /-> hx : -0 ≤ x;  hy : 8 * ↑d - 0 ≤ y -/ exact .zero (by linarith) (by linarith [d.cast_nonneg (α := ℝ)])
  --> c : 17592186044416 ≤ P
  replace b := mul_le_mul_of_nonneg_left (b (by omega)) (pw_pos (-P - 2 ^ 44)).le
  --> b : pw (-↑P - 2 ^ 44) * (mass 0 35184372088832 + mass 0 (35184372088832 + q)) ≤ pw (-↑P - 2 ^ 44) * mass 0 P
  rify [c] at a e
  --> a : ↑n * ↑q ≤ 6597069766656 * ↑d;  e : ↑g * 824633720832 ≤ (↑P - 17592186044416) * ↑n
  refine ⟨(2 ^ 44 - P) / 12, (2 ^ 44 - P + q) / 12, ?_, by linarith, by linarith⟩
  --> ⊢ pw (12 * ((2 ^ 44 - ↑P) / 12)) + pw (12 * ((2 ^ 44 - ↑P + ↑q) / 12)) ≤ 2
  push_cast [mass_zero, mul_add, ← pw_add] at b
  --> b : pw (-↑P - 2 ^ 44 + 35184372088832) + pw (-↑P - 2 ^ 44 + (35184372088832 + ↑q)) ≤ pw (-↑P - 2 ^ 44 + ↑P)
  exact (b.trans_eq (by norm_num [pw, sub_add_eq_add_sub])).trans_eq' (by congr 2 <;> ring)

theorem join_spec {k x y z} (e : z = tJoin k n x y) (h : z < 2 ^ 64) : (0 < min x y ∧ min x y ≤ z ∧ 68719476736 * z ≤ 68719476736 * min x y + tLift k n) ∧
    Skew n (68719476736 * (x - z)) (68719476736 * (y - z)) := by
  wlog a : x ≤ y
  --> this : ∀ {n : ℕ} [Leaf.Facts] {k x y z : ℕ}, z = tJoin k n x y → z < 2 ^ 64 → x ≤ y → (0 < min x y ∧ min x y ≤ z ∧ 68719476736 * z ≤ 68719476736 * min x y + tLift k n) ∧ Skew n (68719476736 * (↑x - ↑z)) (68719476736 * (↑y - ↑z))
  --> a : ¬x ≤ y
  · exact min_comm x y ▸ (this (k := k) (by rw [e, tJoin, tJoin, min_comm x, max_comm]) h (le_of_not_ge a)).imp_right .symm
  --> a : x ≤ y
  simp only [tJoin, min_eq_left a, max_eq_right a, tLift] at e ⊢
  --> e : z = if x = 0 then 2 ^ (64 + x) else x + if k < 3 then 0 else tMean n (min ((y - x) / 8) 255)
  --> ⊢ (0 < x ∧ x ≤ z ∧ 68719476736 * z ≤ 68719476736 * x + if k < 3 then 0 else 17592186044416 * n / 12) ∧ …
  generalize d : min _ 255 = D at e
  --> D : ℕ;  d : min ((y - x) / 8) 255 = D
  --> e : z = if x = 0 then 2 ^ (64 + x) else x + if k < 3 then 0 else tMean n D
  split at e; /-> h✝ : x = 0;  e : z = 2 ^ (64 + x) -/ · simp [e, ‹x = 0›] at h
  --> h✝ : ¬x = 0;  e : z = x + if k < 3 then 0 else tMean n D
  have b : z - x ≤ tMean n D ∧ z ≤ x + (z - x) ∧ x + 8 * D ≤ y := by split at e <;> omega
  refine ⟨by have := mean_le n D; split_ifs at e ⊢ <;> omega, mean_skew b.1 ?_ ?_⟩ <;> rify at b <;> linarith

theorem field_lt (h : field e n < 2 ^ 64) : field e n < 65536 := by
  simp only [field] at h ⊢; split_ifs at h ⊢; swap; /-> h✝ : ¬(tK (tLoc (tKey e)) ≤ n ∧ n < lyN ∧ tEnds (tKey e) ≤ 2 * lyC * n);  h : 0 < 2 ^ 64  ⊢ 0 < 65536 -/ simp
  --> h✝ : tK (tLoc (tKey e)) ≤ n ∧ n < lyN ∧ tEnds (tKey e) ≤ 2 * lyC * n
  --> h : tJoin (tK (tLoc (tKey e))) n (both e n 0) (both e n 1) < 2 ^ 64
  --> ⊢ tJoin (tK (tLoc (tKey e))) n (both e n 0) (both e n 1) < 65536
  have a := (join_spec rfl h).1.2.2; have := lyN_le.2.1; have : both e n 0 ≤ _ := min_le_right ..
  --> a : 68719476736 * tJoin (tK (tLoc (tKey e))) n (both e n 0) (both e n 1) ≤ 68719476736 * min (both e n 0) (both e n 1) + tLift (tK (tLoc (tKey e))) n
  --> this✝ : lyN ≤ 13;  this : both e n 0 ≤ 65279
  rw [tLift] at a; /-> a : … ≤ … + if tK (tLoc (tKey e)) < 3 then 0 else 17592186044416 * n / 12 -/ split at a <;> omega

theorem tBar_eq (he : e < tAll) (hn : n < 12) : tBar e (n + 1) = field e (n + 1) := by
  have a := Leaf.Facts.out.2.2.2.1 (3 * e + n / 4) (by omega)
  --> a : tBars (3 * e + n / 4) ≤ 18446744073709551615
  have b i := @field_lt e (4 * (n / 4) + i)
  --> b : ∀ (i : ℕ) [Leaf.Facts], field e (4 * (n / 4) + i) < 2 ^ 64 → field e (4 * (n / 4) + i) < 65536
  simp only [tBar, tBars_eq, Nat.add_sub_cancel, show (3 * e + n / 4) / 3 = e ∧ (3 * e + n / 4) % 3 = n / 4 by omega] at a ⊢
  --> a : (if 4 * (n / 4) + 4 < tK (tLoc (tKey e)) then 0 else field e (4 * (n / 4) + 1) + 65536 * field e (4 * (n / 4) + 2) + 4294967296 * field e (4 * (n / 4) + 3) + 281474976710656 * field e (4 * (n / 4) + 4)) ≤ 18446744073709551615
  --> ⊢ (if 4 * (n / 4) + 4 < tK (tLoc (tKey e)) then 0 else field e (4 * (n / 4) + 1) + 65536 * field e (4 * (n / 4) + 2) + 4294967296 * field e (4 * (n / 4) + 3) + 281474976710656 * field e (4 * (n / 4) + 4)) / pTwo (16 * (n % 4)) % 65536 = field e (n + 1)
  split_ifs at a ⊢
  --> h✝ : 4 * (n / 4) + 4 < tK (tLoc (tKey e));  a : 0 ≤ 18446744073709551615
  --> ⊢ 0 / pTwo (16 * (n % 4)) % 65536 = field e (n + 1)
  · rw [field, if_neg (by omega)]; /-> ⊢ 0 / pTwo (16 * (n % 4)) % 65536 = 0 -/ simp
  --> h✝ : ¬4 * (n / 4) + 4 < tK (tLoc (tKey e));  a : … ≤ 18446744073709551615
  --> ⊢ (… + …) / pTwo (16 * (n % 4)) % 65536 = field e (n + 1)
  rw [show n + 1 = 4 * (n / 4) + (n % 4 + 1) by omega]
  --> ⊢ … = field e (4 * (n / 4) + (n % 4 + 1))
  have := b 1 (by omega); have := b 2 (by omega); have := b 3 (by omega); have := b 4 (by omega); have := n.mod_lt four_pos; clear a
  --> this✝³ : field e (4 * (n / 4) + 1) < 65536;  this✝² : field e (4 * (n / 4) + 2) < 65536
  --> this✝¹ : field e (4 * (n / 4) + 3) < 65536;  this✝ : field e (4 * (n / 4) + 4) < 65536
  --> this : n % 4 < 4
  interval_cases n % 4 <;> simp only [pTwo, Nat.reduceMul, Nat.reducePow, Nat.reduceAdd] <;> omega

namespace ent

variable (h : ent e i)
include h

theorem look (hn : n < lyN) : (tLook e n ≠ 0 ↔ Offered n i) ∧ Skew n (skew e n 0) (skew e n 1) ∧
    ∀ α < 2, 0 ≤ skew e n α + tLift (sSize i.c) n ∧ (Offered n i → 0 < both e n α) := by
  have k := h.block.2.1; have := lyN_le.2.1
  --> k : 0 < sSize i.c;  this : lyN ≤ 13
  obtain _ | n := n; /-> hn : 0 < lyN  ⊢ (tLook e 0 ≠ 0 ↔ Offered 0 i) ∧ Skew 0 (skew e 0 0) (skew e 0 1) ∧ ∀ α < 2, 0 ≤ skew e 0 α + ↑(tLift (sSize i.c) 0) ∧ (Offered 0 i → 0 < both e 0 α) -/ · simp [tLook, Offered, k.ne', skew, Skew.zero]
  --> hn : n + 1 < lyN
  --> ⊢ (tLook e (n + 1) ≠ 0 ↔ Offered (n + 1) i) ∧ Skew (n + 1) (skew e (n + 1) 0) (skew e (n + 1) 1) ∧ ∀ α < 2, 0 ≤ skew e (n + 1) α + ↑(tLift (sSize i.c) (n + 1)) ∧ (Offered (n + 1) i → 0 < both e (n + 1) α)
  have a := tBar_eq h.lt_all (n := n) (by omega)
  --> a : tBar e (n + 1) = field e (n + 1)
  simp +contextual only [field, h.read, h.block, h.digits] at a
  --> a : tBar e (n + 1) = if sSize i.c ≤ n + 1 ∧ n + 1 < lyN ∧ i.j + i.η ≤ 2 * lyC * (n + 1) then tJoin (sSize i.c) (n + 1) (both e (n + 1) 0) (both e (n + 1) 1) else 0
  split at a <;> rename_i c; swap; /-> c : ¬(sSize i.c ≤ n + 1 ∧ n + 1 < lyN ∧ i.j + i.η ≤ 2 * lyC * (n + 1));  a : tBar e (n + 1) = 0 -/ · simp [tLook, a, show ¬Offered (n + 1) i from c, skew, Skew.zero]
  --> c : sSize i.c ≤ n + 1 ∧ n + 1 < lyN ∧ i.j + i.η ≤ 2 * lyC * (n + 1)
  --> a : tBar e (n + 1) = tJoin (sSize i.c) (n + 1) (both e (n + 1) 0) (both e (n + 1) 1)
  obtain ⟨b, d⟩ := join_spec a (by rw [tBar]; /-> ⊢ tBars (3 * e + (n + 1 - 1) / 4) / pTwo (16 * ((n + 1 - 1) % 4)) % 65536 < 2 ^ 64 -/ omega)
  --> b : 0 < min (both e (n + 1) 0) (both e (n + 1) 1) ∧ min (both e (n + 1) 0) (both e (n + 1) 1) ≤ tBar e (n + 1) ∧ 68719476736 * tBar e (n + 1) ≤ 68719476736 * min (both e (n + 1) 0) (both e (n + 1) 1) + tLift (sSize i.c) (n + 1)
  --> d : Skew (n + 1) (68719476736 * (↑(both e (n + 1) 0) - ↑(tBar e (n + 1)))) (68719476736 * (↑(both e (n + 1) 1) - ↑(tBar e (n + 1))))
  have z : tLook e (n + 1) ≠ 0 := by simp only [tLook]; /-> ⊢ (if n + 1 = 0 ∨ tBar e (n + 1) = 0 then 0 else 68719476736 * tBar e (n + 1) + 17592186044416 * tCopies (tKey e % 32768)) ≠ 0 -/ split <;> omega
  simp only [skew, if_neg z]
  --> ⊢ … ∧ Skew (n + 1) (68719476736 * (↑(both e (n + 1) 0) - ↑(tBar e (n + 1)))) (68719476736 * (↑(both e (n + 1) 1) - ↑(tBar e (n + 1)))) ∧ ∀ α < 2, 0 ≤ 68719476736 * (↑(both e (n + 1) α) - ↑(tBar e (n + 1))) + ↑(tLift (sSize i.c) (n + 1)) ∧ …
  refine ⟨iff_of_true z c, d, fun α k => ?_⟩
  --> α : ℕ;  k : α < 2
  replace k : min (both e (n + 1) 0) (both e (n + 1) 1) ≤ both e (n + 1) α := by interval_cases α <;> simp
  exact ⟨by replace b := b.2.2; grw [k] at b; rify at b; linarith, fun _ => b.1.trans_le k⟩

theorem bar_eq (hn : n < lyN) : sWt i.c * coeff n (entry e).bar = if Offered n i then mass n (68719476736 * tBar e n) else 0 := by
  simp only [← (h.look hn).1, entry_bar, coeff_mk, ite_not]; split <;> rename_i a; /-> a : tLook e n = 0  ⊢ ↑(sWt i.c) * 0 = 0 -/ · simp
  --> a : ¬tLook e n = 0  ⊢ ↑(sWt i.c) * mass n (tLook e n) = mass n (68719476736 * tBar e n)
  rw [tLook] at a ⊢; rw [if_neg (ite_ne_left_iff.1 a).1]
  --> a : ¬(if n = 0 ∨ tBar e n = 0 then 0 else 68719476736 * tBar e n + 17592186044416 * tCopies (tKey e % 32768)) = 0
  --> ⊢ ↑(sWt i.c) * mass n (68719476736 * tBar e n + 17592186044416 * tCopies (tKey e % 32768)) = mass n (68719476736 * tBar e n)
  simp [← (good h.ok).2.2.2.1, h.read.1, h.digits, mass, pw_add, pw_mul_nat]; /-> ⊢ 2 ^ tCopies i.c * (1024 ^ n * (pw (68719476736 * ↑(tBar e n)) * (2 ^ tCopies i.c)⁻¹)) = 1024 ^ n * pw (68719476736 * ↑(tBar e n)) -/ field_simp

theorem weight (H) (hn : n < lyN) : shapes.weight (weights H) n i = if Offered n i then mass n (68719476736 * tBar e n) else 0 := by
  rw [Shapes.weight, weights, if_pos h.zero.1, h.eq]; /-> ⊢ ↑(shapes.wt i.c) * (coeff n) (entry e).bar = if Offered n i then mass n (68719476736 * tBar e n) else 0 -/ exact h.bar_eq hn

variable (hf : f = shapes.V i ∨ f = (entry e).val ∨ f = (entry e).err⁻¹ • (shapes.V i - (entry e).val))
include hf

theorem cost_spec (hω : ω ≤ i.η % 2) (hα : α < 2) (hn : Offered n i) :
    0 < cost e n α (tRow (key i) ω) → sWt i.c * |coeff n (f α ω)| ≤ mass n (cost e n α (tRow (key i) ω)) := by
  obtain ⟨-, -, d, w, eps, -⟩ := good h.ok
  --> d : tErrData (tLoc (key i)) ≤ 40;  w : pTwo (tCopies i.c) = sWt i.c
  --> eps : tEps (tLoc (key i)) + tSlack (key i) ≤ 1048576
  have s Q (l : ℕ) (b : Q * pw l ≤ 1) (a : |gain i * coeff n (f α ω)| ≤ Q) (p : 0 < ulp e n - 17592186044416 * tCopies i.c - l) :
      sWt i.c * |coeff n (f α ω)| ≤ mass n (ulp e n - 17592186044416 * tCopies i.c - l) := by
    grw [← mul_mass_le n b (by omega), ← mul_le_mul_of_nonneg_right a (mass_pos ..).le, ← mul_mass_le (x := sWt i.c) n (by simp [← w, pw_mul_nat]) (by omega),
      abs_mul, abs_of_pos (a := gain i) (mul_pos (by simp) fac_pos)]
    --> ⊢ ↑(sWt i.c) * |(coeff n) (f α ω)| ≤ gain i * |(coeff n) (f α ω)| * (↑(sWt i.c) * mass n (ulp e n))
    linear_combination sWt i.c * |coeff n (f α ω)| * h.le_ulp n
  obtain ⟨X, ⟨l, a⟩, x⟩ := h.has (m := n - sSize i.c) hω hα (by have := lyN_le; have := h.block; /-> this✝ : 4 ≤ lyN ∧ lyN ≤ 13 ∧ 2 ≤ lyC ∧ lyC ≤ 12;  this : tK (tLoc (key i)) = sSize i.c ∧ 0 < sSize i.c ∧ sSize i.c ≤ 8  ⊢ n - sSize i.c < 12 -/ omega)
  --> X : ℕ;  x : n - sSize i.c < tE (tLoc (key i)) → lane e (2 * (n - sSize i.c) + α) (tRow (key i) ω) = X
  --> l : X ≤ 2 ^ 62
  --> a : tSlack (key i) ≤ 2 ^ 58 → |↑X - 2 ^ 61 * (1 + gain i * (coeff (n - sSize i.c + sSize i.c)) (shapes.V i α ω) / 2 ^ 61)| ≤ ↑(tSlack (key i))
  replace a := abs_le.1 (a (by omega)); rw [Nat.sub_add_cancel hn.1] at a
  --> a : -↑(tSlack (key i)) ≤ ↑X - 2 ^ 61 * (1 + gain i * (coeff n) (shapes.V i α ω) / 2 ^ 61) ∧ ↑X - 2 ^ 61 * (1 + gain i * (coeff n) (shapes.V i α ω) / 2 ^ 61) ≤ ↑(tSlack (key i))
  have t X hX (z : tFix e α ω n = tDivide (tLegs e) X) A E a b := @three (gain i * coeff n (shapes.V i α ω)) _ _ (gain i * coeff n (f α ω)) A E
    (2 ^ (40 - tErrData (tLoc (key i)))) a b (h.divide (X := X) n hX) (one_le_pow₀ one_le_two) <| by
      --> x : n - sSize i.c < tE (tLoc (key i)) → lane e (2 * (n - sSize i.c) + α) (tRow (key i) ω) = X✝
      --> l : X✝ ≤ 2 ^ 62
      --> a✝ : -↑(tSlack (key i)) ≤ ↑X✝ - 2 ^ 61 * (1 + gain i * (coeff n) (shapes.V i α ω) / 2 ^ 61) ∧ ↑X✝ - 2 ^ 61 * (1 + gain i * (coeff n) (shapes.V i α ω) / 2 ^ 61) ≤ ↑(tSlack (key i))
      --> hX : X ≤ 2 ^ 62;  z : tFix e α ω n = tDivide (tLegs e) X;  A E : ℝ;  a : |↑X - 2 ^ 61| ≤ A
      --> b : |gain i * (coeff n) (shapes.V i α ω) - (↑X - 2 ^ 61)| ≤ E
      --> ⊢ gain i * (coeff n) (f α ω) = gain i * (coeff n) (shapes.V i α ω) ∨ gain i * (coeff n) (f α ω) = gain i * ((↑(tDivide (tLegs e) X) - 2 ^ 61) * mass n (2 ^ 44 * tEx e n)) ∨ gain i * (coeff n) (f α ω) = (gain i * (coeff n) (shapes.V i α ω) - gain i * ((↑(tDivide (tLegs e) X) - 2 ^ 61) * mass n (2 ^ 44 * tEx e n))) * 2 ^ (40 - tErrData (tLoc (key i)))
      refine hf.imp ?_ (.imp ?_ ?_) <;> rintro rfl <;> simp [(h.look hn.2.1).1.2 hn, z, tErr, h.read.1, pow_sub₀, d]
      --> hf : … = shapes.V i ∨ (entry e).err⁻¹ • (shapes.V i - (entry e).val) = (entry e).val ∨ (entry e).err⁻¹ • (shapes.V i - (entry e).val) = (entry e).err⁻¹ • (shapes.V i - (entry e).val)
      --> s : ∀ (Q : ℝ) (l : ℕ), Q * pw ↑l ≤ 1 → |gain i * (coeff n) (((entry e).err⁻¹ • (shapes.V i - (entry e).val)) α ω)| ≤ Q → … → ↑(sWt i.c) * |(coeff n) (((entry e).err⁻¹ • (shapes.V i - (entry e).val)) α ω)| ≤ …
      --> ⊢ gain i * (2 ^ 40 / 2 ^ tErrData (tLoc (key i)) * ((coeff n) (shapes.V i α ω) - (↑(tDivide (tLegs e) X) - 2 ^ 61) * mass n (17592186044416 * tEx e n))) = (gain i * (coeff n) (shapes.V i α ω) - gain i * ((↑(tDivide (tLegs e) X) - 2 ^ 61) * mass n (17592186044416 * tEx e n))) * (2 ^ 40 * (2 ^ tErrData (tLoc (key i)))⁻¹)
      ring
  --> t : ∀ X ≤ 2 ^ 62, tFix e α ω n = tDivide (tLegs e) X → ∀ (A E : ℝ), |↑X - 2 ^ 61| ≤ A → |gain i * (coeff n) (shapes.V i α ω) - (↑X - 2 ^ 61)| ≤ E → |gain i * (coeff n) (f α ω)| ≤ A + (E + 96) * 2 ^ (40 - tErrData (tLoc (key i)))
  simp only [cost, tFix, lane, h.read, h.block, h.digits, show ∀ m E, 2 * m + α < 2 * E ↔ m < E by clear * - hα; omega] at t x ⊢
  --> t : ∀ X ≤ 2 ^ 62, tDivide (tLegs e) (if n - sSize i.c < tE (tLoc (key i)) then tSum (sSize i.c) (64 * tBase (tLoc (key i)) + (2 * (n - sSize i.c) + α)) (2 * tE (tLoc (key i))) (rank (sSize i.c) i.J) (37 * (tBefore (sSize i.c) + rank (sSize i.c) i.J)) (tRow (key i) ω) else 2305843009213693952) = tDivide (tLegs e) X → …
  --> x : n - sSize i.c < tE (tLoc (key i)) → tSum (sSize i.c) (64 * tBase (tLoc (key i)) + (2 * (n - sSize i.c) + α)) (2 * tE (tLoc (key i))) (rank (sSize i.c) i.J) (37 * (tBefore (sSize i.c) + rank (sSize i.c) i.J)) (tRow (key i) ω) = X
  --> ⊢ (long)
  split <;> rename_i c
  --> c : n - sSize i.c < tE (tLoc (key i))  ⊢ (long)
  · refine s _ _ (mul_pw_pLog _) ?_
    --> ⊢ |gain i * (coeff n) (f α ω)| ≤ ↑(tAbs (tSum (sSize i.c) (64 * tBase (tLoc (key i)) + (2 * (n - sSize i.c) + α)) (2 * tE (tLoc (key i))) (rank (sSize i.c) i.J) (37 * (tBefore (sSize i.c) + rank (sSize i.c) i.J)) (tRow (key i) ω)) + tFloor (key i))
    rw [tFloor, if_neg h.rank_lt.pos.ne', pTwo]; push_cast
    --> ⊢ |gain i * (coeff n) (f α ω)| ≤ ↑(tAbs …) + (↑(tSlack (key i)) + 96) * 2 ^ (40 - tErrData (tLoc (key i)))
    exact t X l (by rw [if_pos c, x c]) _ _ (by rw [x c]; exact le_tAbs) (abs_le.2 ⟨by linarith, by linarith⟩)
  --> c : ¬n - sSize i.c < tE (tLoc (key i))
  --> ⊢ 0 < ulp e n - 17592186044416 * tCopies i.c - 1811995162574848 → ↑(sWt i.c) * |(coeff n) (f α ω)| ≤ mass n (ulp e n - 17592186044416 * tCopies i.c - 1811995162574848)
  refine s (2 ^ 103) _ (by grw [pw_le_octave 103 (by omega), mul_inv_le_one]) ((t 2305843009213693952 (by simp) (by rw [if_neg c]) 0 (2 ^ 62) (by norm_num) ?_).trans ?_)
  --> ⊢ |gain i * (coeff n) (shapes.V i α ω) - (↑2305843009213693952 - 2 ^ 61)| ≤ 2 ^ 62
  · replace eps := le_add_self.trans eps
    --> eps : tSlack (key i) ≤ 1048576
    rify at l eps; push_cast; rw [abs_le]; /-> l : ↑X ≤ 2 ^ 62;  eps : ↑(tSlack (key i)) ≤ 1048576  ⊢ -2 ^ 62 ≤ gain i * (coeff n) (shapes.V i α ω) - (2305843009213693952 - 2 ^ 61) ∧ gain i * (coeff n) (shapes.V i α ω) - (2305843009213693952 - 2 ^ 61) ≤ 2 ^ 62 -/ constructor <;> linarith [X.cast_nonneg (α := ℝ)]
  --> ⊢ 0 + (2 ^ 62 + 96) * 2 ^ (40 - tErrData (tLoc (key i))) ≤ 2 ^ 103
  · grw [Nat.sub_le] <;> norm_num

theorem small {x : ℝ} (hx : 0 ≤ x) (hα : α < 2) : Small i.η (fun _ => x • f α) (x • .mk fun n => pw (skew e n α) * coeff n (entry e).bar) := by
  intro _ _ n hn
  --> a✝ : α✝ < 2;  n : ℕ;  hn : n < lyN
  --> ⊢ √(∑ ω ∈ range (i.η % 2 + 1), (coeff n) ((fun x_1 => x • f α) α✝ ω) ^ 2) ≤ (coeff n) …
  simp only [coeff_mk, Pi.smul_apply, coeff_smul, smul_eq_mul, mul_pow, ← mul_sum, Real.sqrt_mul (sq_nonneg x), Real.sqrt_sq hx]; gcongr
  --> ⊢ √(∑ i ∈ range (i.η % 2 + 1), (coeff n) (f α i) ^ 2) ≤ pw (skew e n α) * (coeff n) (entry e).bar
  by_cases z : tLook e n = 0
  --> z : tLook e n = 0
  · have v ω : coeff n (shapes.V i α ω) = 0 := by_contra fun a => (h.look hn).1.2 ((h.fits n hn a).imp_right (.intro hn)) z
    obtain rfl | rfl | rfl := hf <;> simp [z, v]
  --> z : ¬tLook e n = 0
  rw [skew, if_neg z]
  --> ⊢ … ≤ pw (68719476736 * (↑(both e n α) - ↑(tBar e n))) * (coeff n) (entry e).bar
  replace z := (h.look hn).1.1 z
  --> z : Offered n i
  have w : (0 : ℝ) < sWt i.c := Nat.cast_pos.2 (size_bounds h.bounds.2.1).2.2
  have s l : mass n l ^ 2 = mass (n + n) (2 * l) := by rw [two_mul, mass_add, sq]
  have a ω hω p := (pow_le_pow_left₀ (by positivity) (h.cost_spec (ω := ω) hf hω hα z p) 2).trans_eq (s _)
  --> a : ∀ ω ≤ i.η % 2, 0 < cost e n α (tRow (key i) ω) → (↑(sWt i.c) * |(coeff n) (f α ω)|) ^ 2 ≤ mass (n + n) (2 * cost e n α (tRow (key i) ω))
  have m {k l} (h : k ≤ l) : mass (n + n) l ≤ mass (n + n) k := mul_le_mul_of_nonneg_left (pw_anti.antitone (Nat.cast_le.2 h)) (by simp)
  refine le_of_mul_le_mul_left ?_ w
  --> ⊢ ↑(sWt i.c) * … ≤ ↑(sWt i.c) * (… * (coeff n) (entry e).bar)
  rw [mul_left_comm, h.bar_eq hn, if_pos z, show pw _ * _ = mass n (68719476736 * both e n α) by simp [mass, mul_left_comm (pw _), ← pw_add, mul_sub],
    ← sq_le_sq₀ (by positivity) (mass_pos ..).le, s, mul_pow, Real.sq_sqrt (by positivity), mul_sum]
  --> ⊢ ∑ i_1 ∈ range (i.η % 2 + 1), ↑(sWt i.c) ^ 2 * (coeff n) (f α i_1) ^ 2 ≤ mass (n + n) (2 * (68719476736 * both e n α))
  have b := ((h.look hn).2.2 α hα).2 z
  --> b : 0 < both e n α
  simp only [both, h.read, h.digits, mul_pow, sq_abs] at a b ⊢; split_ifs at b ⊢ with c
  --> a : ∀ ω ≤ i.η % 2, 0 < cost e n α (tRow (key i) ω) → ↑(sWt i.c) ^ 2 * (coeff n) (f α ω) ^ 2 ≤ …
  --> c : i.η = 1
  --> b : 0 < min (pAdd (2 * cost e n α (tRow (key i) 0)) (2 * cost e n α (tRow (key i) 0 + 1)) / 2 / 68719476736) 65279
  --> ⊢ … ≤ mass (n + n) (2 * (68719476736 * min (pAdd (2 * cost e n α (tRow (key i) 0)) (2 * cost e n α (tRow (key i) 0 + 1)) / 2 / 68719476736) 65279))
  · rw [show tRow (key i) 0 + 1 = tRow (key i) 1 by simp [tRow, h.digits, c]] at b ⊢
    --> b : 0 < min (pAdd (2 * cost e n α (tRow (key i) 0)) (2 * cost e n α (tRow (key i) 1)) / 2 / 68719476736) 65279
    --> ⊢ … ≤ mass (n + n) (2 * (68719476736 * min (pAdd (2 * cost e n α (tRow (key i) 0)) (2 * cost e n α (tRow (key i) 1)) / 2 / 68719476736) 65279))
    have := pAdd_le (2 * cost e n α (tRow (key i) 0)) (2 * cost e n α (tRow (key i) 1))
    --> this : pAdd (2 * cost e n α (tRow (key i) 0)) (2 * cost e n α (tRow (key i) 1)) ≤ min (2 * cost e n α (tRow (key i) 0)) (2 * cost e n α (tRow (key i) 1))
    grw [c, sum_range_succ, sum_range_one, a 0 (by omega) (by omega), a 1 (by omega) (by omega), pAdd_spec _ (by omega)]
    --> ⊢ mass (n + n) (pAdd (2 * cost e n α (tRow (key i) 0)) (2 * cost e n α (tRow (key i) 1))) ≤ …
    exact m (by omega)
  --> a : ∀ ω ≤ i.η % 2, 0 < cost e n α (tRow (key i) ω) → ↑(sWt i.c) ^ 2 * (coeff n) (f α ω) ^ 2 ≤ …
  --> c : ¬i.η = 1;  b : 0 < min (cost e n α (tRow (key i) 0) / 68719476736) 65279
  --> ⊢ … ≤ mass (n + n) (2 * (68719476736 * min (cost e n α (tRow (key i) 0) / 68719476736) 65279))
  · grw [show i.η % 2 = 0 by have := h.le.1; omega, sum_range_one, a 0 (by omega) (by omega)]
    --> ⊢ mass (n + n) (2 * cost e n α (tRow (key i) 0)) ≤ …
    exact m (by omega)

omit hf in
theorem peak (hα : α < 2) (hω : ω ≤ i.η % 2) (hn : n < lyN) : |coeff n ((entry e).val α ω)| * pw (tLift (sSize i.c) n) ≤ coeff n (entry e).bar := by
  have a := h.small (.inr (.inl rfl)) zero_le_one hα α hα n hn
  --> a : √(∑ ω ∈ range (i.η % 2 + 1), (coeff n) ((fun x => 1 • (entry e).val α) α ω) ^ 2) ≤ (coeff n) (1 • PowerSeries.mk fun n => pw (skew e n α) * (coeff n) (entry e).bar)
  simp only [one_smul, coeff_mk] at a
  --> a : √(∑ x ∈ range (i.η % 2 + 1), (coeff n) ((entry e).val α x) ^ 2) ≤ pw (skew e n α) * (coeff n) (entry e).bar
  replace a := (Real.abs_le_sqrt (single_le_sum (fun _ _ => sq_nonneg _) (mem_range_succ_iff.2 hω))).trans a
  --> a : |(coeff n) ((entry e).val α ω)| ≤ pw (skew e n α) * (coeff n) (entry e).bar
  have := nonneg_of_mul_nonneg_right ((abs_nonneg _).trans a) (pw_pos _)
  --> this : 0 ≤ (coeff n) (entry e).bar
  grw [mul_le_mul_of_nonneg_right a (pw_pos _).le, mul_right_comm, ← pw_add, pw_anti.antitone ((h.look hn).2.2 α hα).1, pw_zero, one_mul]

omit hf in
theorem entry_ok : (entry e).Ok shapes i := by
  have a {f α} hf := h.small (f := f) (α := α) hf zero_le_one
  --> a : ∀ {f : ℕ → ℕ → ℝ⟦X⟧} {α : ℕ}, f = shapes.V i ∨ f = (entry e).val ∨ f = (entry e).err⁻¹ • (shapes.V i - (entry e).val) → α < 2 → H.Small i.η (fun x => 1 • f α) (1 • PowerSeries.mk fun n => pw (skew e n α) * (coeff n) (entry e).bar)
  have p : 0 < (entry e).err := by simp [tErr]
  have b n : 0 ≤ coeff n (entry e).bar := by rw [entry_bar, coeff_mk]; /-> ⊢ 0 ≤ if tLook e n = 0 then 0 else mass n (tLook e n) -/ exact ite_nonneg le_rfl (mass_pos ..).le
  simp only [one_smul] at a
  --> a : ∀ {f : ℕ → ℕ → ℝ⟦X⟧} {α : ℕ}, … → α < 2 → H.Small i.η (fun x => f α) (PowerSeries.mk …)
  refine ⟨fun n _ => b n, ⟨fun α => .mk fun n => pw (skew e n α) * coeff n (entry e).bar, p.le,
    .of fun n hn => ⟨_, _, (h.look hn).2.1, by simp [abs_of_nonneg, b, (pw_pos _).le, -entry_bar]⟩, fun α k => ⟨a (.inl rfl) k, a (.inr (.inl rfl)) k,
    by simpa only [Pi.smul_apply, Pi.sub_apply, smul_inv_smul₀ p.ne'] using h.small (.inr (.inr rfl)) p.le k⟩⟩,
    fun n hn a => ((h.look hn).1.1 ?_).imp_right (·.2)⟩
  --> n : ℕ;  hn : n < lyN;  a : (coeff n) (entry e).bar ≠ 0  ⊢ tLook e n ≠ 0
  contrapose a; /-> a : tLook e n = 0  ⊢ (coeff n) (entry e).bar = 0 -/ simp [a]

end ent

end

end Tab
end

section -- Tab.Urn
/-! The total weight at a node, and the law of the sampler. -/

namespace Tab

open Finset H Numerics Shape Prob Chance

set_option maxHeartbeats 200000

variable {a c e j m n t u x η : ℕ} {i : Leaf}

theorem tAdd_spec (h : 0 < tAdd m u a) : ∑ c ∈ range m, mass n (tCost u (a + c)) ≤ mass n (tAdd m u a) := by
  have s {a b x y} (h : 0 < a → x ≤ mass n a) (k : 0 < b → y ≤ mass n b) (p : 0 < pAdd a b) : x + y ≤ mass n (pAdd a b) := by
    have := pAdd_le a b
    --> this : pAdd a b ≤ min a b
    grw [h (by omega), k (by omega), pAdd_spec n p]
  induction m using Nat.strong_induction_on generalizing a with | _ m ih
  --> ih : ∀ m_1 < m, ∀ {a : ℕ}, 0 < tAdd m_1 u a → ∑ c ∈ range m_1, mass n (tCost u (a + c)) ≤ mass n (tAdd m_1 u a)
  rw [tAdd] at h ⊢; by_cases l : m < 5 <;> simp only [l, if_true, if_false] at h ⊢
  --> l : m < 5
  --> h : 0 < pAdd (pAdd (if 0 < m then tCost u (a + 0) else 72057594037927936) (if 1 < m then tCost u (a + 1) else 72057594037927936)) (pAdd (if 2 < m then tCost u (a + 2) else 72057594037927936) (if 3 < m then tCost u (a + 3) else 72057594037927936))
  --> ⊢ … ≤ mass n (pAdd (pAdd (if 0 < m then tCost u (a + 0) else 72057594037927936) (if 1 < m then tCost u (a + 1) else 72057594037927936)) (pAdd (if 2 < m then tCost u (a + 2) else 72057594037927936) (if 3 < m then tCost u (a + 3) else 72057594037927936)))
  · refine le_trans ?_ (s (pAdd_spec n) (pAdd_spec n) h)
    --> ⊢ … ≤ mass n … + mass n … + (mass n … + mass n …)
    interval_cases m <;> simp [sum_range_succ] <;> linarith [mass_pos n 72057594037927936]
  --> l : ¬m < 5;  h : 0 < pAdd (tAdd (m / 2) u a) (tAdd (m - m / 2) u (a + m / 2))
  --> ⊢ ∑ c ∈ range m, mass n (tCost u (a + c)) ≤ mass n (pAdd (tAdd (m / 2) u a) (tAdd (m - m / 2) u (a + m / 2)))
  refine le_of_eq_of_le ?_ (s (ih _ (by omega)) (ih _ (by omega)) h)
  --> ⊢ … = ∑ c ∈ range (m / 2), mass n (tCost u (a + c)) + ∑ c ∈ range (m - m / 2), mass n (tCost u (a + m / 2 + c))
  simp only [add_assoc, ← sum_range_add fun c => mass n (tCost u (a + c)), Nat.add_sub_cancel' (m.div_le_self 2)]

theorem tPick_eq (d) : tPick d t x n η j = let u := tIndex n η j; let c := tUrnPick d t x u / 4294967296; if c = 0 then 0 else tStart (u % 132) + (c - 1) := by
  unfold tPick; extract_lets u h o g b c c'
  --> u h o g b c c' : ℕ
  --> ⊢ (if c = 0 then 0 else tStart (u % 132) + (c - 1)) = if c' = 0 then 0 else tStart (u % 132) + (c' - 1)
  suffices c = c' by rw [this]
  refine ite_eq_right_iff.2 fun a => ?_
  --> a : tUrnCum (g - 1) ≤ 1073741824 * x ∧ x < b / 1073741824 ∧ b < 4611686018427387904
  --> ⊢ g - o = tUrnPick d t x u / 4294967296
  have r t n := @randint_lt d t n
  --> r : ∀ (t n : ℕ), 0 < n → randint d t n < n
  have e : pWide d t x / 1073741824 = x := by have := r t 1073741824; rw [pWide]; /-> this : 0 < 1073741824 → randint d t 1073741824 < 1073741824  ⊢ (x * 1073741824 + randint d t 1073741824) / 1073741824 = x -/ omega
  simp only [tUrnPick, tUrnAt, pPlace, e, Nat.div_one]
  rw [if_pos (show tUrnCum (g - 1) ≤ _ ∧ _ < b ∧ b < _ by omega), pSlot, mul_comm _ 4294967296, Nat.mul_add_div (by simp)]
  refine left_eq_add.2 (Nat.div_eq_of_lt ?_)
  split
  exacts [Nat.div_lt_of_lt_mul (Nat.lt_mul_of_div_lt ‹_› (by simp)), r _ _ (by simp)]

variable [Leaf.Facts]

theorem urn : Urn 1716 tPartners tCost tUrnTotal tUrnCost tUrnAt tUrnPick := urn% tUrn Leaf.Facts.out

theorem ent_option (h : c < tOptions u) : let e := tStart (u % 132) + c; ent e (leaf e) ∧ 1 < e := by
  have := tEnt_mono (32768 * (u % 132)).zero_le
  --> this : tEnt 0 ≤ tEnt (32768 * (u % 132))
  rw [tEnt, if_pos rfl] at this
  --> this : 2 ≤ tEnt (32768 * (u % 132))
  rw [tOptions] at h; rw [tStart]
  --> h : c < if u / 132 < lyN ∧ u % 132 / 4 ≤ hJ (u / 132) ∧ tEnds (32768 * (u % 132)) ≤ 2 * lyC * (u / 132) then tEnt (32768 * (u % 132) + tBelow (u / 132)) - tEnt (32768 * (u % 132)) else 0
  --> ⊢ let e := tEnt (32768 * (u % 132)) + c; ent e (leaf e) ∧ 1 < e
  exact ⟨ent_leaf (b := 32768 * (u % 132) + tBelow (u / 132)) le_self_add (by split at h <;> omega), by omega⟩

variable (N : Mach.Node shapes.leaves n η j)
include N

theorem index : tIndex n η j < 1716 ∧ tIndex n η j / 132 = n ∧ tIndex n η j % 132 = 4 * min j 32 + η := by
  have := N.1.trans_le lyN_le.2.1; have := N.2.1
  --> this✝ : n < 13;  this : η ≤ 2
  rw [tIndex]; /-> ⊢ 132 * n + (4 * min j 32 + η) < 1716 ∧ (132 * n + (4 * min j 32 + η)) / 132 = n ∧ (132 * n + (4 * min j 32 + η)) % 132 = 4 * min j 32 + η -/ omega

theorem ent.option (h : ent e i) : let u := tIndex n η j; tStart (u % 132) ≤ e ∧ e - tStart (u % 132) < tOptions u ↔ (i.η = η ∧ i.j = j) ∧ Offered n i := by
  simp only [tOptions, tStart, index N, tEnds, tEta, Offered]
  --> ⊢ (tEnt (32768 * (4 * min j 32 + η)) ≤ e ∧ e - tEnt (32768 * (4 * min j 32 + η)) < if n < lyN ∧ (4 * min j 32 + η) / 4 ≤ hJ n ∧ 32768 * (4 * min j 32 + η) / 32768 / 4 + 32768 * (4 * min j 32 + η) / 32768 % 4 ≤ 2 * lyC * n then tEnt (32768 * (4 * min j 32 + η) + tBelow n) - tEnt (32768 * (4 * min j 32 + η)) else 0) ↔ (i.η = η ∧ i.j = j) ∧ sSize i.c ≤ n ∧ n < lyN ∧ i.j + i.η ≤ 2 * lyC * n
  obtain ⟨(hn : n < lyN), hη, (hj : j ≤ hJ n), -⟩ := N
  --> hn : n < lyN;  hη : η ≤ 2;  hj : j ≤ hJ n
  have b := h.bounds
  --> b : i.c < sTabs ∧ i.c < sAll ∧ sTabs < 32768 ∧ i.j + i.η < 32 ∧ i.η < 3
  have c := Leaf.Facts.out.2.2.2.2.1 (lyN * i.c + n) (by nlinarith)
  --> c : if sSize ((lyN * i.c + n) / lyN) ≤ (lyN * i.c + n) % lyN then (lyN * i.c + n) / lyN < tBelow ((lyN * i.c + n) % lyN) else tBelow ((lyN * i.c + n) % lyN) ≤ (lyN * i.c + n) / lyN
  simp only [Nat.mul_add_div hn.pos, Nat.mul_add_mod, Nat.mod_eq_of_lt hn, Nat.div_eq_of_lt hn, add_zero] at c
  --> c : if sSize i.c ≤ n then i.c < tBelow n else tBelow n ≤ i.c
  have : tBelow n ≤ sTabs := min_le_right ..
  generalize k : 32768 * _ = a
  --> a : ℕ;  k : 32768 * (4 * min j 32 + η) = a
  --> ⊢ (tEnt a ≤ e ∧ e - tEnt a < if n < lyN ∧ (4 * min j 32 + η) / 4 ≤ hJ n ∧ a / 32768 / 4 + a / 32768 % 4 ≤ 2 * lyC * n then tEnt (a + tBelow n) - tEnt a else 0) ↔ …
  have := And.intro (h.lt a) (h.lt (a + tBelow n))
  --> this : (e < tEnt a ↔ key i < a) ∧ (e < tEnt (a + tBelow n) ↔ key i < a + tBelow n)
  rw [key] at this; /-> this : (e < tEnt a ↔ 32768 * (4 * i.j + i.η) + i.c < a) ∧ (e < tEnt (a + tBelow n) ↔ 32768 * (4 * i.j + i.η) + i.c < a + tBelow n) -/ split_ifs at c ⊢ <;> omega

theorem done (h : c < tOptions (tIndex n η j)) : let e := tStart (tIndex n η j % 132) + c
    Mach.Done shapes ent (tHead e) (tLegs e) (leaf e) ∧ sSize (leaf e).c ≤ n ∧ (leaf e).η = η ∧ (leaf e).j = j := by
  have k := (ent_option h).1
  --> k : ent (tStart (tIndex n η j % 132) + c) (leaf (tStart (tIndex n η j % 132) + c))
  obtain ⟨a, b, c, d⟩ := (k.option N).1 (by simpa)
  --> h : c✝ < tOptions (tIndex n η j)
  --> k : ent (tStart (tIndex n η j % 132) + c✝) (leaf (tStart (tIndex n η j % 132) + c✝))
  --> a : (leaf (tStart (tIndex n η j % 132) + c✝)).η = η ∧ (leaf (tStart (tIndex n η j % 132) + c✝)).j = j
  --> b : sSize (leaf (tStart (tIndex n η j % 132) + c✝)).c ≤ n;  c : n < lyN
  --> d : (leaf (tStart (tIndex n η j % 132) + c✝)).j + (leaf (tStart (tIndex n η j % 132) + c✝)).η ≤ 2 * lyC * n
  --> ⊢ let e := tStart (tIndex n η j % 132) + c✝; …
  exact ⟨⟨k.head (σ := 0) (d.trans_lt (by have := lyN_le; gcongr; omega)) (by simp), by rw [k.head_eq]; omega, k.read.2.2.1, fun _ _ => rfl⟩, b, a⟩

theorem sum_tabs (H) (v : Leaf → ℝ) : ∑ i ∈ shapes.tabs η j, shapes.weight (weights H) n i * v i =
    let u := tIndex n η j; ∑ c ∈ range (tOptions u), mass n (tCost u c) * v (leaf (tStart (u % 132) + c)) := by
  extract_lets u
  --> u : ℕ
  --> ⊢ ∑ i ∈ shapes.tabs η j, shapes.weight (weights H) n i * v i = ∑ c ∈ range (tOptions u), mass n (tCost u c) * v (leaf (tStart (u % 132) + c))
  have a {c} (h : c ∈ range (tOptions u)) := (ent_option (mem_range.1 h)).1
  --> a : ∀ {c : ℕ}, c ∈ range (tOptions u) → ent (tStart (u % 132) + c) (leaf (tStart (u % 132) + c))
  have b {c} h := ((@a c h).option N).1 (by simpa [u] using h)
  --> b : ∀ {c : ℕ}, c ∈ range (tOptions u) → ((leaf (tStart (u % 132) + c)).η = η ∧ (leaf (tStart (u % 132) + c)).j = j) ∧ Offered n (leaf (tStart (u % 132) + c))
  refine .symm (sum_of_injOn (leaf <| tStart (u % 132) + ·) (fun x h y k e => Nat.add_left_cancel ((a h).eq.symm.trans ((congrArg _ e).trans (a k).eq)))
    (fun c h => (a h).mem.2 (b h).1) (fun i h z => ?_) fun c h => by rw [(a h).weight H N.1, if_pos (b h).2, tCost, (index N).2.1])
  --> i : Leaf;  h : i ∈ shapes.tabs η j
  --> z : i ∉ (fun x => leaf (tStart (u % 132) + x)) '' ↑(range (tOptions u))
  --> ⊢ shapes.weight (weights H) n i * v i = 0
  have k := ent_idx N.2.1 N.2.2.2 h
  --> k : ent (idx i) i
  rw [k.weight H N.1, if_neg fun o => z ⟨idx i - tStart (u % 132), by simp [u, (k.option N).2 ⟨k.mem.1 h, o⟩, k.leaf_eq]⟩, zero_mul]

theorem tMass_le : tMass n η j ≤ 72057594037927936 := (Leaf.Facts.out.2.2.2.2.2.2.1 _ (index N).1).2

theorem sum_weight_le (H) : ∑ i ∈ shapes.tabs η j, shapes.weight (weights H) n i ≤ mass n (tMass n η j) := by
  have a := sum_tabs N H fun _ => 1
  --> a : ∑ i ∈ shapes.tabs η j, shapes.weight (weights H) n i * 1 = have u := tIndex n η j; ∑ c ∈ range (tOptions u), mass n (tCost u c) * 1
  have p := (Leaf.Facts.out.2.2.2.2.2.2.1 _ (index N).1).1
  --> p : 0 < tTotal (tIndex n η j)
  simp only [mul_one] at a; rw [a, tMass]
  --> a : ∑ x ∈ shapes.tabs η j, shapes.weight (weights H) n x = ∑ x ∈ range (tOptions (tIndex n η j)), mass n (tCost (tIndex n η j) x)
  --> ⊢ ∑ x ∈ range (tOptions (tIndex n η j)), mass n (tCost (tIndex n η j) x) ≤ mass n (tTotal (tIndex n η j))
  rw [tTotal] at p ⊢; split_ifs at p ⊢ with h
  --> h : 2 * (tIndex n η j / 132) < lyN;  p : 0 < tUrnTotal (tIndex n η j)
  --> ⊢ ∑ x ∈ range (tOptions (tIndex n η j)), mass n (tCost (tIndex n η j) x) ≤ mass n (tUrnTotal (tIndex n η j))
  · simpa [tPartners, h] using urn.le (index N).1 n
  --> h : ¬2 * (tIndex n η j / 132) < lyN
  --> p : 0 < min (tAdd (tOptions (tIndex n η j)) (tIndex n η j) 0) 72057594037927936
  --> ⊢ … ≤ mass n (min (tAdd (tOptions (tIndex n η j)) (tIndex n η j) 0) 72057594037927936)
  refine le_trans (by simpa [mass] using tAdd_spec (n := n) (lt_min_iff.1 p).1) (mul_le_mul_of_nonneg_left (pw_anti.antitone (Nat.cast_le.2 (min_le_left ..))) (by simp))

theorem draws (hn : 2 * n < lyN) (H t) (v : Leaf → ℂ) : Mach.Draws 4294967296 t (fun x d => tPick d t x n η j)
    (∑ i ∈ shapes.tabs η j, (shapes.weight (weights H) n i / mass n (tMass n η j) : ℝ) * v i) fun p w => ∃ i, shapes.Mem i ∧
      (shapes.size i.c ≤ n ∧ i.η = η ∧ i.j = j) ∧ w = v i ∧ (p = 1 ∨ 1 < p ∧ Mach.Done shapes ent (tHead p) (tLegs p) i) := by
  refine ⟨fun z F l h0 h1 => ?_⟩
  --> α✝ : Type;  Q✝ : Post α✝;  ε✝ : ℝ;  z : ℂ;  F : ℕ → Draw → α✝;  l : t + 16 ≤ T✝
  --> h0 : Est Q✝ (range 1) (t + 16) T✝ (fun x => F 0) 0 ε✝
  --> h1 : ∀ (c : ℕ) (v_1 : ℂ), (∃ i, shapes.Mem i ∧ (shapes.size i.c ≤ n ∧ i.η = η ∧ i.j = j) ∧ v_1 = v i ∧ (c = 1 ∨ 1 < c ∧ Mach.Done shapes ent (tHead c) (tLegs c) i)) → Est Q✝ (range 1) (t + 16) T✝ (fun x => F c) (z * v_1).re ε✝
  --> ⊢ Est Q✝ (range 4294967296) t T✝ (fun x d => F (tPick d t x n η j) d) (z * ∑ i ∈ shapes.tabs η j, …).re (ε✝ + 1 / 2 ^ 36)
  have p := urn.pick (index N).1 n t
  --> p : Pick (range 4294967296) t (t + 2) (fun x d => tUrnPick d t x (tIndex n η j)) (range (tPartners (tIndex n η j))) (fun c => mass n (tCost (tIndex n η j) c) / mass n (tUrnTotal (tIndex n η j))) (fun x1 x2 => x1 = x2) (1 / 2 ^ 37)
  simp only [tPartners, tPick_eq, tMass, tTotal, (index N).2.1, hn, if_true] at p ⊢
  --> p : Pick (range 4294967296) t (t + 2) … (range (tOptions (tIndex n η j))) … (fun x1 x2 => x1 = x2) (1 / 2 ^ 37)
  --> ⊢ Est Q✝ (range 4294967296) t T✝ (fun x d => F (if tUrnPick d t x (tIndex n η j) / 4294967296 = 0 then 0 else tStart (tIndex n η j % 132) + (tUrnPick d t x (tIndex n η j) / 4294967296 - 1)) d) (z * ∑ x ∈ shapes.tabs η j, ↑(shapes.weight (weights H) n x / mass n (tUrnTotal (tIndex n η j))) * v x).re (ε✝ + 1 / 2 ^ 36)
  refine (p.run (fun c _ => F (if c = 0 then 0 else tStart (tIndex n η j % 132) + (c - 1))) (fun c => (z * v (leaf (tStart (tIndex n η j % 132) + c))).re)
    (le_trans (by omega) l) (h0.mono rfl le_rfl) ?_).mono ?_ (by norm_num)
  --> ⊢ ∀ i ∈ range (tOptions (tIndex n η j)), ∀ (c : ℕ), c = i → Est Q✝ (range 4294967296) (t + 2) T✝ (fun x => F (if c + 1 = 0 then 0 else tStart (tIndex n η j % 132) + (c + 1 - 1))) (z * v (leaf (tStart (tIndex n η j % 132) + i))).re ε✝
  · rintro c h _ rfl
    --> h : c✝ ∈ range (tOptions (tIndex n η j))
    --> ⊢ Est Q✝ (range 4294967296) (t + 2) T✝ (fun x => F (if c✝ + 1 = 0 then 0 else tStart (tIndex n η j % 132) + (c✝ + 1 - 1))) (z * v (leaf (tStart (tIndex n η j % 132) + c✝))).re ε✝
    rw [mem_range] at h
    --> h : c✝ < tOptions (tIndex n η j)
    have a := done N h
    --> a : have e := tStart (tIndex n η j % 132) + c✝; Mach.Done shapes ent (tHead e) (tLegs e) (leaf e) ∧ sSize (leaf e).c ≤ n ∧ (leaf e).η = η ∧ (leaf e).j = j
    exact (h1 _ _ ⟨_, a.1.ok.mem, a.2, rfl, .inr ⟨(ent_option h).2, a.1⟩⟩).any.mono rfl le_rfl
  --> ⊢ … = ∑ i ∈ range (tOptions (tIndex n η j)), mass n (tCost (tIndex n η j) i) / mass n (tUrnTotal (tIndex n η j)) * (z * v (leaf (tStart (tIndex n η j % 132) + i))).re
  simp only [mul_sum, Complex.re_sum, mul_left_comm z, Complex.re_ofReal_mul, mul_comm_div, sum_tabs N]

end Tab
end

section -- Hil.Dom
/-! Every word that `lFit` returns dominates the kernel. -/

namespace Hil

open Finset H Numerics Shape

set_option maxHeartbeats 200000

variable {k c w j o X Y : ℕ}

theorem lTv_bounds (k w v : ℕ) : 0 < lTv k w v ∧ lTv k w v < 512 := by unfold lTv lLevel; /-> ⊢ (0 < if w = 0 then 256 else min (lGrid k (w / lUnit k v % lUnit k 1)) 510 + 1) ∧ (if w = 0 then 256 else min (lGrid k (w / lUnit k v % lUnit k 1)) 510 + 1) < 512 -/ split <;> omega

theorem dom_one {p : ℕ → Site} (h : Set.InjOn p (range k)) : Dom (fun u v => K (p u) (p v)) k 1 := fun x => by
  --> ⊢ |∑ u ∈ range k, ∑ v ∈ range k, x u * (fun u v => K (p u) (p v)) u v * x v| ≤ ∑ v ∈ range k, 1 v * x v ^ 2
  have h1 := Green.P_form_nonneg (range k) (edge ∘ p) x
  --> h1 : 0 ≤ ∑ i ∈ range k, ∑ j ∈ range k, x i * x j * Green.P ((edge ∘ p) i) ((edge ∘ p) j)
  have h2 := Green.P_form_le (range k) _ x (edge_bijective.1.comp_injOn h)
  --> h2 : ∑ i ∈ range k, ∑ j ∈ range k, x i * x j * Green.P ((edge ∘ p) i) ((edge ∘ p) j) ≤ ∑ i ∈ range k, x i ^ 2
  rw [sum_congr rfl fun u hu => sum_congr rfl fun v hv => show x u * K (p u) (p v) * x v =
    2 * (x u * x v * Green.P ((edge ∘ p) u) ((edge ∘ p) v)) - if u = v then x v ^ 2 else 0 by
      simp only [K, h.eq_iff hu hv, Function.comp]; /-> ⊢ x u * (2 * Green.P (edge (p u)) (edge (p v)) - if u = v then 1 else 0) * x v = 2 * (x u * x v * Green.P (edge (p u)) (edge (p v))) - if u = v then x v ^ 2 else 0 -/ split <;> subst_vars <;> ring]
  --> ⊢ |∑ u ∈ range k, ∑ v ∈ range k, (2 * (x u * x v * Green.P ((edge ∘ p) u) ((edge ∘ p) v)) - if u = v then x v ^ 2 else 0)| ≤ ∑ v ∈ range k, 1 v * x v ^ 2
  simp +contextual only [sum_sub_distrib, ← mul_sum, sum_ite_eq, if_true, Pi.one_apply, one_mul]
  --> ⊢ |2 * ∑ i ∈ range k, ∑ i_1 ∈ range k, x i * x i_1 * Green.P ((edge ∘ p) i) ((edge ∘ p) i_1) - ∑ x_1 ∈ range k, x x_1 ^ 2| ≤ ∑ x_1 ∈ range k, x x_1 ^ 2
  exact abs_le.2 ⟨by linarith, by linarith⟩

theorem sum_symm {f : ℕ → ℕ → ℝ} (h : ∀ u v, f u v = f v u) :
    ∑ u ∈ range k, ∑ v ∈ range k, f u v = ∑ u ∈ range k, (f u u + 2 * ∑ v ∈ range u, f u v) := by
  induction k with
  --> ⊢ ∑ u ∈ range 0, ∑ v ∈ range 0, f u v = ∑ u ∈ range 0, (f u u + 2 * ∑ v ∈ range u, f u v)
  | zero => rfl
  --> ih : ∑ u ∈ range k, ∑ v ∈ range k, f u v = ∑ u ∈ range k, (f u u + 2 * ∑ v ∈ range u, f u v)
  --> ⊢ ∑ u ∈ range (k + 1), ∑ v ∈ range (k + 1), f u v = ∑ u ∈ range (k + 1), (f u u + 2 * ∑ v ∈ range u, f u v)
  | succ k ih => simp only [sum_range_succ, ← ih]; simp only [sum_add_distrib, h _ k]; /-> ⊢ ∑ x ∈ range k, ∑ v ∈ range k, f x v + ∑ x ∈ range k, f k x + (∑ x ∈ range k, f k x + f k k) = ∑ x ∈ range k, ∑ v ∈ range k, f x v + (f k k + 2 * ∑ x ∈ range k, f k x) -/ ring

def Pos (j o : ℕ) (A : ℕ → ℕ → ℝ) (t : ℕ → ℕ) (M : ℕ → ℕ → ℕ) : Prop := (∀ u, M u u ≤ o) → ∀ x : ℕ → ℝ,
  0 ≤ ∑ u ∈ range j, ((t u / 256 + (M u u - o) / 2 ^ 40 - (12 - j) / 2 ^ 18) * x u ^ 2 + 2 * ∑ v ∈ range u, x u * (A u v + (M u v - o) / 2 ^ 40) * x v)

def Sound (k X Y j : ℕ) (F : ℕ → ℕ → (ℕ → ℕ → ℕ) → (ℕ → ℕ → ℕ) → ℕ) : Prop := ∀ W o a b w, F W o a b = w → w ≠ 0 →
  let t v := lLevel k (w / lUnit k 1 ^ v % lUnit k 1)
  w / lUnit k 1 ^ j = W ∧ Pos j o (fun u v => K (pt X Y u) (pt X Y v)) t a ∧ Pos j o (fun u v => -K (pt X Y u) (pt X Y v)) t b

variable [Fit.Facts]

theorem Pos.succ {A t M d} {e : ℕ → ℕ} (h : Pos j (4398046511104 + o) A t fun u v => lUpd (M u v) (lQuot (M j u) (e u) o d) (lQuot (M j v) (e v) o d))
    (hj : j < 12) (hd : lPivot (t j) (M j j) o = d) (h0 : d ≠ 0) (ht : ∀ v, t v < 512) (he : ∀ v, |2 ^ 20 * (1 + A j v) - e v| ≤ 1) : Pos (j + 1) o A t M := fun hM x => by
  --> ⊢ 0 ≤ ∑ u ∈ range (j + 1), ((↑(t u) / 256 + (↑(M u u) - ↑o) / 2 ^ 40 - (12 - ↑(j + 1)) / 2 ^ 18) * x u ^ 2 + 2 * ∑ v ∈ range u, x u * (A u v + (↑(M u v) - ↑o) / 2 ^ 40) * x v)
  replace hd : d ≤ 2097152 ∧ d * d + 67108864 + o ≤ M j j + t j * 4294967296 := by
    have := And.intro d.le_mul_self ((lPivot.eq_1 ..).symm.trans hd ▸ Fit.Facts.out.2.1 _ (by omega))
    --> this : d ≤ d * d ∧ d * d ≤ min ((M j j + t j * 4294967296 - o) / 67108864 - 1) 32767 * 67108864
    exact ⟨Nat.mul_self_le_mul_self_iff.1 (by omega), by omega⟩
  obtain ⟨L, hL⟩ : ∃ L : ℕ → ℕ, ∀ u, lQuot (M j u) (e u) o d = L u := ⟨_, fun _ => rfl⟩
  obtain ⟨l, hl⟩ : ∃ l : ℕ → ℝ, ∀ u, L u = 2 ^ 20 * (l u + 2) := ⟨(L · / 2 ^ 20 - 2), fun _ => by ring⟩
  have h1 z u v : (lUpd z (L u) (L v) - (4398046511104 + o : ℕ) : ℝ) / 2 ^ 40 = (z - o) / 2 ^ 40 - l u * l v := by
    have a u : L u ≤ 4194304 := by rw [← hL, lQuot]; /-> ⊢ min ((M j u + (e u + 2 * d) * 1048576 - (1099511627776 + o)) / d) 4194304 ≤ 4194304 -/ exact min_le_right ..
    rw [lUpd, Nat.cast_sub (le_add_left (by nlinarith only [a u, a v, (L u).zero_le, (L v).zero_le]))]; push_cast [hl]; /-> ⊢ (↑z + (2 ^ 20 * (l u + 2) + 2 ^ 20 * (l v + 2)) * 2097152 - 2 ^ 20 * (l u + 2) * (2 ^ 20 * (l v + 2)) - (4398046511104 + ↑o)) / 2 ^ 40 = (↑z - ↑o) / 2 ^ 40 - l u * l v -/ ring
  simp only [Pos, hL, h1] at h
  --> h : (∀ (u : ℕ), lUpd (M u u) (L u) (L u) ≤ 4398046511104 + o) → ∀ (x : ℕ → ℝ), 0 ≤ ∑ x_1 ∈ range j, ((↑(t x_1) / 256 + ((↑(M x_1 x_1) - ↑o) / 2 ^ 40 - l x_1 * l x_1) - (12 - ↑j) / 2 ^ 18) * x x_1 ^ 2 + 2 * ∑ x_2 ∈ range x_1, x x_1 * (A x_1 x_2 + ((↑(M x_1 x_2) - ↑o) / 2 ^ 40 - l x_1 * l x_2)) * x x_2)
  replace h := h fun u => by have := h1 (M u u) u u; have a := hM u; rify at a this ⊢; /-> u : ℕ;  a : ↑(M u u) ≤ ↑o;  this : (↑(lUpd (M u u) (L u) (L u)) - (4398046511104 + ↑o)) / 2 ^ 40 = (↑(M u u) - ↑o) / 2 ^ 40 - l u * l u  ⊢ ↑(lUpd (M u u) (L u) (L u)) ≤ 4398046511104 + ↑o -/ linarith [mul_self_nonneg (l u)]
  --> h : ∀ (x : ℕ → ℝ), 0 ≤ ∑ x_1 ∈ range j, ((↑(t x_1) / 256 + ((↑(M x_1 x_1) - ↑o) / 2 ^ 40 - l x_1 * l x_1) - (12 - ↑j) / 2 ^ 18) * x x_1 ^ 2 + 2 * ∑ x_2 ∈ range x_1, x x_1 * (A x_1 x_2 + ((↑(M x_1 x_2) - ↑o) / 2 ^ 40 - l x_1 * l x_2)) * x x_2)
  have h2 u (hu : u ∈ range j) : |A j u + (M j u - o) / 2 ^ 40 - d / 2 ^ 20 * l u| ≤ 1 / 2 ^ 18 := by
    have a : 0 < L u ∧ L u < 4194304 := by
      have a := h (Pi.single u 1)
      --> a : 0 ≤ ∑ x ∈ range j, ((↑(t x) / 256 + ((↑(M x x) - ↑o) / 2 ^ 40 - l x * l x) - (12 - ↑j) / 2 ^ 18) * Pi.single u 1 x ^ 2 + 2 * ∑ x_1 ∈ range x, Pi.single u 1 x * (A x x_1 + ((↑(M x x_1) - ↑o) / 2 ^ 40 - l x * l x_1)) * Pi.single u 1 x_1)
      rw [sum_eq_single_of_mem u hu (by simp +contextual), sum_eq_zero fun v hv => by simp [(mem_range.1 hv).ne], Pi.single_eq_same] at a
      --> a : 0 ≤ (↑(t u) / 256 + ((↑(M u u) - ↑o) / 2 ^ 40 - l u * l u) - (12 - ↑j) / 2 ^ 18) * 1 ^ 2 + 2 * 0
      have := And.intro (ht u) (hM u); rify at this hj ⊢; rw [hl]
      --> this : ↑(t u) < 512 ∧ ↑(M u u) ≤ ↑o;  hj : ↑j < 12
      --> ⊢ 0 < 2 ^ 20 * (l u + 2) ∧ 2 ^ 20 * (l u + 2) < 4194304
      constructor <;> linarith [sq_nonneg (l u + 1), sq_nonneg (l u - 1)]
    have b := (Nat.div_eq_iff (by omega)).1 ((min_eq_iff.1 (hL u)).resolve_right (by omega)).1
    --> b : L u * d ≤ M j u + (e u + 2 * d) * 1048576 - (1099511627776 + o) ∧ M j u + (e u + 2 * d) * 1048576 - (1099511627776 + o) ≤ L u * d + d - 1
    have : L u * d + 2 ^ 40 + o ≤ M j u + (e u + 2 * d) * 2 ^ 20 ∧ M j u + (e u + 2 * d) * 2 ^ 20 ≤ L u * d + 2 ^ 40 + o + 2 ^ 21 := by
      have := mul_ne_zero a.1.ne' h0
      --> this : L u * d ≠ 0
      generalize L u * d = y at *; /-> y : ℕ;  b : y ≤ … ∧ … ≤ y + d - 1;  this : y ≠ 0  ⊢ y + 2 ^ 40 + o ≤ M j u + (e u + 2 * d) * 2 ^ 20 ∧ M j u + (e u + 2 * d) * 2 ^ 20 ≤ y + 2 ^ 40 + o + 2 ^ 21 -/ omega
    rify at this; rw [hl] at this
    --> this : 2 ^ 20 * (l u + 2) * ↑d + 2 ^ 40 + ↑o ≤ ↑(M j u) + (↑(e u) + 2 * ↑d) * 2 ^ 20 ∧ ↑(M j u) + (↑(e u) + 2 * ↑d) * 2 ^ 20 ≤ 2 ^ 20 * (l u + 2) * ↑d + 2 ^ 40 + ↑o + 2 ^ 21
    have := abs_le.1 (he u)
    --> this : -1 ≤ 2 ^ 20 * (1 + A j u) - ↑(e u) ∧ 2 ^ 20 * (1 + A j u) - ↑(e u) ≤ 1
    exact abs_le.2 ⟨by linarith, by linarith⟩
  replace h := h x
  --> h : 0 ≤ ∑ x_1 ∈ range j, ((↑(t x_1) / 256 + ((↑(M x_1 x_1) - ↑o) / 2 ^ 40 - l x_1 * l x_1) - (12 - ↑j) / 2 ^ 18) * x x_1 ^ 2 + 2 * ∑ x_2 ∈ range x_1, x x_1 * (A x_1 x_2 + ((↑(M x_1 x_2) - ↑o) / 2 ^ 40 - l x_1 * l x_2)) * x x_2)
  have h3 := sq_nonneg (∑ u ∈ range j, l u * x u + d / 2 ^ 20 * x j)
  --> h3 : 0 ≤ (∑ u ∈ range j, l u * x u + ↑d / 2 ^ 20 * x j) ^ 2
  rw [add_sq, sq, sum_mul_sum, sum_symm fun _ _ => mul_comm ..] at h3
  --> h3 : 0 ≤ ∑ u ∈ range j, (l u * x u * (l u * x u) + 2 * ∑ v ∈ range u, l u * x u * (l v * x v)) + (2 * ∑ u ∈ range j, l u * x u) * (↑d / 2 ^ 20 * x j) + (↑d / 2 ^ 20 * x j) ^ 2
  have h4 := sum_nonneg fun u hu => show 0 ≤ 2 * x j * (A j u + (M j u - o) / 2 ^ 40 - d / 2 ^ 20 * l u) * x u + (x j ^ 2 + x u ^ 2) / 2 ^ 18 by
    linear_combination (x u + x j) ^ 2 / 2 * (abs_le.1 (h2 u hu)).1 + (x u - x j) ^ 2 / 2 * (abs_le.1 (h2 u hu)).2
  --> h4 : 0 ≤ ∑ i ∈ range j, (2 * x j * (A j i + (↑(M j i) - ↑o) / 2 ^ 40 - ↑d / 2 ^ 20 * l i) * x i + (x j ^ 2 + x i ^ 2) / 2 ^ 18)
  replace h := add_nonneg (add_nonneg h h4) h3
  --> h : 0 ≤ … + ∑ i ∈ range j, (2 * x j * (A j i + (↑(M j i) - ↑o) / 2 ^ 40 - ↑d / 2 ^ 20 * l i) * x i + (x j ^ 2 + x i ^ 2) / 2 ^ 18) + (∑ u ∈ range j, (l u * x u * (l u * x u) + 2 * ∑ v ∈ range u, l u * x u * (l v * x v)) + (2 * ∑ u ∈ range j, l u * x u) * (↑d / 2 ^ 20 * x j) + (↑d / 2 ^ 20 * x j) ^ 2)
  simp only [mul_sum (range j), sum_mul, ← add_assoc, ← sum_add_distrib] at h
  --> h : 0 ≤ ∑ x_1 ∈ range j, (… + … + 2 * x j * (A j x_1 + (↑(M j x_1) - ↑o) / 2 ^ 40 - ↑d / 2 ^ 20 * l x_1) * x x_1 + (x j ^ 2 + x x_1 ^ 2) / 2 ^ 18 + l x_1 * x x_1 * (l x_1 * x x_1) + 2 * ∑ v ∈ range x_1, l x_1 * x x_1 * (l v * x v) + 2 * (l x_1 * x x_1) * (↑d / 2 ^ 20 * x j)) + (↑d / 2 ^ 20 * x j) ^ 2
  rw [sum_range_succ, ← add_sub_cancel_right (Finset.sum ..) (∑ _ ∈ range j, x j ^ 2 / 2 ^ 18 + 2 * ∑ v ∈ range j, x j * (A j v + (M j v - o) / 2 ^ 40) * x v)]
  nth_rw 1 [mul_sum, ← sum_add_distrib, ← sum_add_distrib]
  refine h.trans (le_trans (add_le_add_left (sum_congr rfl fun u _ => ?_).le _) (le_trans (add_le_add_right ?_ _) ((add_sub_assoc' ..).trans (add_sub_right_comm ..)).le))
  --> u : ℕ;  x✝ : u ∈ range j  ⊢ (long)
  · simp only [← add_sub_assoc (A ..), mul_sub (x u), sub_mul _ _ (x _), sum_sub_distrib, show ∀ v, x u * (l u * l v) * x v = l u * x u * (l v * x v) by intro; /-> ⊢ x u * (l u * l v✝) * x v✝ = l u * x u * (l v✝ * x v✝) -/ ring]
    push_cast; ring
  --> ⊢ (↑d / 2 ^ 20 * x j) ^ 2 ≤ (↑(t j) / 256 + (↑(M j j) - ↑o) / 2 ^ 40 - (12 - ↑(j + 1)) / 2 ^ 18) * x j ^ 2 + 2 * ∑ v ∈ range j, x j * (A j v + (↑(M j v) - ↑o) / 2 ^ 40) * x v - (∑ x_1 ∈ range j, x j ^ 2 / 2 ^ 18 + 2 * ∑ v ∈ range j, x j * (A j v + (↑(M j v) - ↑o) / 2 ^ 40) * x v)
  replace hd := hd.2; rify at hd
  --> hd : ↑d * ↑d + 67108864 + ↑o ≤ ↑(M j j) + ↑(t j) * 4294967296
  rw [sum_const, card_range, nsmul_eq_mul]; push_cast; /-> ⊢ (↑d / 2 ^ 20 * x j) ^ 2 ≤ (… - (12 - (↑j + 1)) / 2 ^ 18) * x j ^ 2 + … - (↑j * (x j ^ 2 / 2 ^ 18) + …) -/ linear_combination x j ^ 2 / 2 ^ 40 * hd + 5 / 2 ^ 18 * sq_nonneg (x j)

theorem Sound.succ {F G} {q : ℕ → (ℕ → ℕ → ℕ) → (ℕ → ℕ → ℕ) → ℕ} (h : Sound k X Y j F) (hj : j < 12) (e : ∀ W o a b, G W o a b =
    let e v := lEntry (lFrom (lPos X Y j)) (X / 32 ^ v) (Y / 32 ^ v)
    let x := lDigit k w j (q o a b) ((o - a j j) / 1048576) ((o - b j j) / 1048576)
    let d (a : ℕ → ℕ → ℕ) := lPivot (lLevel k x) (a j j) o
    let f a (e : ℕ → ℕ) u v := lUpd (a u v) (lQuot (a j u) (e u) o (d a)) (lQuot (a j v) (e v) o (d a))
    if d a * d b = 0 then 0 else F (x + lUnit k 1 * W) (4398046511104 + o) (f a e) (f b (2097152 - e ·))) : Sound k X Y (j + 1) G := by
  intro W o a b z hz h0
  --> W o : ℕ;  a b : ℕ → ℕ → ℕ;  z : ℕ;  hz : G W o a b = z;  h0 : z ≠ 0
  --> ⊢ have t := fun v => lLevel k (z / lUnit k 1 ^ v % lUnit k 1); z / lUnit k 1 ^ (j + 1) = W ∧ Pos (j + 1) o (fun u v => K (pt X Y u) (pt X Y v)) t a ∧ Pos (j + 1) o (fun u v => -K (pt X Y u) (pt X Y v)) t b
  simp only [e] at hz
  have hx q a b : lDigit k w j q a b < lUnit k 1 := Nat.mod_lt _ (by simp [lUnit])
  split at hz <;> rename_i hd
  --> hd : lPivot (lLevel k (lDigit k w j (q o a b) ((o - a j j) / 1048576) ((o - b j j) / 1048576))) (a j j) o * lPivot (lLevel k (lDigit k w j (q o a b) ((o - a j j) / 1048576) ((o - b j j) / 1048576))) (b j j) o = 0
  --> hz : 0 = z
  · omega
  --> hd : ¬lPivot (lLevel k (lDigit k w j (q o a b) ((o - a j j) / 1048576) ((o - b j j) / 1048576))) (a j j) o * lPivot (lLevel k (lDigit k w j (q o a b) ((o - a j j) / 1048576) ((o - b j j) / 1048576))) (b j j) o = 0
  obtain ⟨h1, h2, h3⟩ := h _ _ _ _ _ hz h0
  --> h1 : z / lUnit k 1 ^ j = lDigit k w j (q o a b) ((o - a j j) / 1048576) ((o - b j j) / 1048576) + lUnit k 1 * W
  replace h1 := (Nat.div_mod_unique (hx 0 0 0).pos).2 ⟨h1.symm, hx ..⟩
  --> h1 : z / lUnit k 1 ^ j / lUnit k 1 = W ∧ z / lUnit k 1 ^ j % lUnit k 1 = …
  have h4 v : |2 ^ 20 * (1 + K (pt X Y j) (pt X Y v)) - lEntry (lFrom (lPos X Y j)) (X / 32 ^ v) (Y / 32 ^ v)| ≤ 1 := by
    have := Fit.Facts.out.1 _ (sDig_lt X j) _ (sDig_lt Y j) _ (sDig_lt X v) _ (sDig_lt Y v)
    --> this : |1048576 * (1 + kK (sDig X j) (sDig Y j) (sDig X v) (sDig Y v)) - ↑(lKer (lFrom (64 * sDig X j + sDig Y j) + (64 * sDig X v + sDig Y v)))| ≤ 1
    rw [Ker.kK_eq (sDig_lt ..) (sDig_lt ..) (sDig_lt ..) (sDig_lt ..)] at this
    --> this : |1048576 * (1 + K (↑(sDig X j), ↑(sDig Y j)) (↑(sDig X v), ↑(sDig Y v))) - …| ≤ 1
    norm_num [lEntry, lPos, ← sDig_eq] at this ⊢; /-> ⊢ |1048576 * (1 + K (pt X Y j) (pt X Y v)) - ↑(lKer (lFrom (64 * sDig X j + sDig Y j) + (64 * sDig X v + sDig Y v)))| ≤ 1 -/ exact this
  refine ⟨by rw [pow_succ, ← Nat.div_div_eq_div_mul, h1.1], h2.succ hj (by rw [h1.2]) (left_ne_zero_of_mul hd) (fun _ => by rw [lLevel]; omega) h4,
    h3.succ hj (by rw [h1.2]) (right_ne_zero_of_mul hd) (fun _ => by rw [lLevel]; omega) fun v => (h4 v).trans_eq' ?_⟩
  --> v : ℕ
  --> ⊢ |2 ^ 20 * (1 + K (pt X Y j) (pt X Y v)) - ↑(lEntry (lFrom (lPos X Y j)) (X / 32 ^ v) (Y / 32 ^ v))| = |2 ^ 20 * (1 + -K (pt X Y j) (pt X Y v)) - ↑(2097152 - lEntry (lFrom (lPos X Y j)) (X / 32 ^ v) (Y / 32 ^ v))|
  rw [Nat.cast_sub (by rw [lEntry, lKer, hFloor_eq]; omega), ← abs_neg]; push_cast; /-> ⊢ |(-(… - …))| = |… - (2097152 - ↑(lEntry (lFrom (lPos X Y j)) (X / 32 ^ v) (Y / 32 ^ v)))| -/ ring_nf

open Lean in
/-- `Sound` for `lCholn`, applied to the lower triangles of two matrices. -/
macro "sound%" n:num X:ident Y:ident w:ident : term => do
  let mut h ← `((show Sound $n $X $Y 0 fun W o _ _ => lChol0 $n $X $Y $w W o by simp [Sound, Pos, lChol0]))
  for j in [:n.getNat] do
    let f := mkIdent (.mkSimple s!"lChol{j + 1}")
    let mut e ← `($f $n $X $Y $w W o)
    for a in [← `(a), ← `(b)] do for u in [:j + 1] do for v in [:u + 1] do e ← `($e ($a $(quote u) $(quote v)))
    h ← `(Sound.succ (j := $(quote j)) (w := $w) (G := fun W o a b => $e) $h (by decide) fun _ _ _ _ => $(mkIdent (f.getId ++ `eq_1)) ..)
  return h

theorem dom_fit (hc : c < sAll) (w : ℕ) : Dom (shapes.mat c) (sSize c) (lTv (sSize c) (lFit (sSize c) (sX c) (sY c) w) · / 256) := fun x => by
  --> ⊢ |∑ u ∈ range (sSize c), ∑ v ∈ range (sSize c), x u * shapes.mat c u v * x v| ≤ ∑ v ∈ range (sSize c), (fun x => ↑(lTv (sSize c) (lFit (sSize c) (sX c) (sY c) w) x) / 256) v * x v ^ 2
  by_cases h : lFit (sSize c) (sX c) (sY c) w = 0
  --> h : lFit (sSize c) (sX c) (sY c) w = 0
  · simpa [lTv, Shapes.mat, h] using dom_one (ok.inj c (mem_range.2 hc)) x
  --> h : ¬lFit (sSize c) (sX c) (sY c) w = 0
  have key k X Y (h : 0 < k) (h : k < 13) : ∃ F, Sound k X Y k F ∧ F 0 0 (fun _ _ => 0) (fun _ _ => 0) = lFit k X Y w := by
    interval_cases k <;> simp only [lFit, Nat.reduceEqDiff, ↓reduceIte]
    --> h✝ : 0 < 1;  h : 1 < 13
    --> ⊢ ∃ F, Sound 1 X Y 1 F ∧ (F 0 0 (fun x x_1 => 0) fun x x_1 => 0) = lChol1 1 X Y w 0 0 0 0
    exacts [⟨_, sound% 1 X Y w, rfl⟩, ⟨_, sound% 2 X Y w, rfl⟩, ⟨_, sound% 3 X Y w, rfl⟩, ⟨_, sound% 4 X Y w, rfl⟩,
      ⟨_, sound% 5 X Y w, rfl⟩, ⟨_, sound% 6 X Y w, rfl⟩, ⟨_, sound% 7 X Y w, rfl⟩, ⟨_, sound% 8 X Y w, rfl⟩,
      ⟨_, sound% 9 X Y w, rfl⟩, ⟨_, sound% 10 X Y w, rfl⟩, ⟨_, sound% 11 X Y w, rfl⟩, ⟨_, sound% 12 X Y w, rfl⟩]
  --> key : ∀ (k X Y : ℕ), 0 < k → k < 13 → ∃ F, Sound k X Y k F ∧ (F 0 0 (fun x x_1 => 0) fun x x_1 => 0) = lFit k X Y w
  obtain ⟨F, a, b⟩ := key _ (sX c) (sY c) (size_bounds hc).1 ((size_bounds hc).2.1.trans_le lyN_le.2.1)
  --> F : ℕ → ℕ → (ℕ → ℕ → ℕ) → (ℕ → ℕ → ℕ) → ℕ;  a : Sound (sSize c) (sX c) (sY c) (sSize c) F
  --> b : (F 0 0 (fun x x_1 => 0) fun x x_1 => 0) = lFit (sSize c) (sX c) (sY c) w
  replace a := (a _ _ _ _ _ b h).2.imp (· (by simp) x) (· (by simp) x)
  have : 0 ≤ (12 - sSize c) / 2 ^ 18 * ∑ v ∈ range (sSize c), x v ^ 2 := by
    grw [Nat.cast_le.2 (show sSize c ≤ 12 by have := size_bounds hc; have := lyN_le; omega)]; /-> ⊢ 0 ≤ (12 - ↑12) / 2 ^ 18 * ∑ v ∈ range (sSize c), x v ^ 2 -/ simp
  rw [sum_symm fun u v => by rw [Shapes.mat, K_symm, ← Shapes.mat]; ring, abs_le]
  --> ⊢ -… ≤ ∑ u ∈ range (sSize c), (x u * shapes.mat c u u * x u + 2 * ∑ v ∈ range u, x u * shapes.mat c u v * x v) ∧ ∑ u ∈ range (sSize c), (x u * shapes.mat c u u * x u + 2 * ∑ v ∈ range u, x u * shapes.mat c u v * x v) ≤ ∑ v ∈ range (sSize c), (fun x => ↑(lTv (sSize c) (lFit (sSize c) (sX c) (sY c) w) x) / 256) v * x v ^ 2
  simp +contextual only [lTv, h, if_false, lUnit, mem_range.1, lt_sup_iff, true_or, if_true]
  --> ⊢ -∑ x_1 ∈ range (sSize c), ↑(lLevel (sSize c) (lFit (sSize c) (sX c) (sY c) w / (lMaxDigit (sSize c) + 1) ^ x_1 % if 1 < sSize c ∨ 1 < 2 then (lMaxDigit (sSize c) + 1) ^ 1 else 0)) / 256 * x x_1 ^ 2 ≤ … ∧ … ≤ ∑ x_1 ∈ range (sSize c), ↑(lLevel (sSize c) (lFit (sSize c) (sX c) (sY c) w / (lMaxDigit (sSize c) + 1) ^ x_1 % if 1 < sSize c ∨ 1 < 2 then (lMaxDigit (sSize c) + 1) ^ 1 else 0)) / 256 * x x_1 ^ 2
  simp [lUnit, Shapes.mat, pt, sub_mul, sum_add_distrib, ← mul_sum] at a ⊢
  constructor <;> linarith

end Hil
end

section -- H.Fock
/-! The Brascamp–Lieb inequality for hafnians: by the second variation, a maximiser has no particles. -/

namespace H

open Finset Function Filter Topology Complex ComplexConjugate

set_option maxHeartbeats 200000

theorem second_test {f f' : ℝ → ℝ} {c : ℝ} (h : ∀ x, HasDerivAt f (f' x) x) (h' : HasDerivAt f' c 0) (h0 : IsLocalMin f 0) :
    f' 0 = 0 ∧ 0 ≤ c := by
  obtain rfl := deriv_eq h
  --> h : ∀ (x : ℝ), HasDerivAt f (deriv f x) x;  h' : HasDerivAt (deriv f) c 0  ⊢ deriv f 0 = 0 ∧ 0 ≤ c
  refine ⟨h0.deriv_eq_zero, h'.deriv ▸ not_lt.1 fun hc => hc.ne ?_⟩
  --> hc : deriv (deriv f) 0 < 0  ⊢ deriv (deriv f) 0 = 0
  simpa using (EventuallyLE.antisymm (isLocalMax_of_deriv_deriv_neg hc h0.deriv_eq_zero (h 0).continuousAt) h0).deriv.deriv_eq

variable {ι : Type} [Fintype ι] [DecidableEq ι]

def Dom' (A : ι → ι → ℝ) (t : ι → ℝ) : Prop :=
  (∀ u v, A u v = A v u) ∧ ∀ x : ι → ℝ, |∑ u, ∑ v, x u * A u v * x v| ≤ ∑ v, t v * x v ^ 2

theorem psd_pair {P Q : ι → ι → ℝ} (h : ∀ u v, P u v = P v u) (hP : ∀ x : ι → ℝ, 0 ≤ ∑ u, ∑ v, x u * P u v * x v)
    (hQ : ∀ x : ι → ℝ, 0 ≤ ∑ u, ∑ v, x u * Q u v * x v) : 0 ≤ ∑ u, ∑ v, P u v * Q u v := by
  obtain ⟨s, hs⟩ : ∃ s : Finset ι, ∀ u ∉ s, ∀ v, P u v = 0 := ⟨univ, by simp⟩
  induction s using cons_induction generalizing P with
  --> hs : ∀ u ∉ ∅, ∀ (v : ι), P u v = 0
  | empty => simp [hs]
  | cons a s _ ih =>
    --> a : ι;  h✝ : a ∉ s
    --> ih : ∀ {P : ι → ι → ℝ}, (∀ (u v : ι), P u v = P v u) → (∀ (x : ι → ℝ), 0 ≤ ∑ u, ∑ v, x u * P u v * x v) → (∀ u ∉ s, ∀ (v : ι), P u v = 0) → 0 ≤ ∑ u, ∑ v, P u v * Q u v
    --> hs : ∀ u ∉ cons a s h✝, ∀ (v : ι), P u v = 0
    have h0 : 0 ≤ P a a := by simpa [Pi.single_apply] using hP (Pi.single a 1)
    have h1 (x : ι → ℝ) : (∑ u, x u * P a u) ^ 2 ≤ (∑ u, ∑ v, x u * P u v * x v) * P a a := by
      have := discrim_le_zero (a := P a a) (b := 2 * ∑ u, x u * P a u) (c := ∑ u, ∑ v, x u * P u v * x v) fun t =>
        (hP (x + Pi.single a t)).trans_eq (by
          --> t : ℝ
          --> ⊢ ∑ u, ∑ v, (x + Pi.single a t) u * P u v * (x + Pi.single a t) v = P a a * (t * t) + (2 * ∑ u, x u * P a u) * t + ∑ u, ∑ v, x u * P u v * x v
          simp [Pi.single_apply, add_mul, mul_add, sum_add_distrib, h _ a, ← sum_mul]; simp only [mul_assoc t, ← mul_sum, mul_comm (P a _)]; /-> ⊢ ∑ x_1, ∑ x_2, x x_1 * P x_1 x_2 * x x_2 + t * ∑ i, x i * P a i + ((∑ i, x i * P a i) * t + t * (t * P a a)) = t * (t * P a a) + (2 * ∑ i, x i * P a i) * t + ∑ x_1, ∑ x_2, x x_1 * P x_1 x_2 * x x_2 -/ ring)
      --> this : discrim (P a a) (2 * ∑ u, x u * P a u) (∑ u, ∑ v, x u * P u v * x v) ≤ 0
      rw [discrim] at this; /-> this : (2 * ∑ u, x u * P a u) ^ 2 - 4 * P a a * ∑ u, ∑ v, x u * P u v * x v ≤ 0 -/ linarith
    have h2 (x : ι → ℝ) := div_le_of_le_mul₀ h0 (hP x) (h1 x)
    --> h2 : ∀ (x : ι → ℝ), (∑ u, x u * P a u) ^ 2 / P a a ≤ ∑ u, ∑ v, x u * P u v * x v
    refine (add_nonneg (div_nonneg (hQ (P a)) h0) (ih (P := fun u v => P u v - P a u * P a v / P a a) (fun u v => by rw [h, mul_comm])
      (fun x => (sub_nonneg.2 (h2 x)).trans_eq ?_) fun u hu v => ?_)).trans_eq ?_
    rotate_left
    --> u : ι;  hu : u ∉ s;  v : ι  ⊢ P u v - P a u * P a v / P a a = 0
    · obtain rfl | e := eq_or_ne u a
      --> hs : ∀ u_1 ∉ cons u s h✝, ∀ (v : ι), P u_1 v = 0;  h0 : 0 ≤ P u u
      --> h1 : ∀ (x : ι → ℝ), (∑ u_1, x u_1 * P u u_1) ^ 2 ≤ (∑ u, ∑ v, x u * P u v * x v) * P u u
      --> h2 : ∀ (x : ι → ℝ), (∑ u_1, x u_1 * P u u_1) ^ 2 / P u u ≤ ∑ u, ∑ v, x u * P u v * x v
      --> ⊢ P u v - P u u * P u v / P u u = 0
      · exact sub_eq_zero.2 (mul_div_cancel_left_of_imp fun e => by simpa [e, Pi.single_apply] using h1 (Pi.single v 1)).symm
      --> e : u ≠ a
      · simp [h a, hs u (by simp [e, hu])]
    --> ⊢ (∑ u, ∑ v, P a u * Q u v * P a v) / P a a + ∑ u, ∑ v, (P u v - P a u * P a v / P a a) * Q u v = ∑ u, ∑ v, P u v * Q u v
    all_goals simp only [sq, sum_mul_sum, sum_div, ← sum_add_distrib, ← sum_sub_distrib]; congr! 2; ring

theorem Dom'.pair {A G : ι → ι → ℝ} {t d : ι → ℝ} (hA : Dom' A t) (hG : Dom' G d) : ∑ u, ∑ v, A u v * G u v ≤ ∑ v, t v * d v := by
  have h {A : ι → ι → ℝ} {t} (h : Dom' A t) {s : ℝ} (hs : |s| = 1) (x : ι → ℝ) :
      0 ≤ ∑ u, ∑ v, x u * ((if u = v then t u else 0) + s * A u v) * x v := by
    have := h.2 x
    --> this : |∑ u, ∑ v, x u * A u v * x v| ≤ ∑ v, t v * x v ^ 2
    rw [← one_mul |_|, ← hs, ← abs_mul, abs_le, neg_le_iff_add_nonneg'] at this
    --> this : 0 ≤ ∑ v, t v * x v ^ 2 + s * ∑ u, ∑ v, x u * A u v * x v ∧ s * ∑ u, ∑ v, x u * A u v * x v ≤ ∑ v, t v * x v ^ 2
    simpa [mul_add, add_mul, sum_add_distrib, mul_sum, sq, mul_left_comm, mul_assoc] using this.1
  have (s : ℝ) (hs) := psd_pair (fun u v => by have := hA.1 u v; grind only) (h hA hs) (h hG ((abs_neg s).trans hs))
  --> this : ∀ (s : ℝ), |s| = 1 → 0 ≤ ∑ u, ∑ v, ((if u = v then t u else 0) + s * A u v) * ((if u = v then d u else 0) + -s * G u v)
  have h := add_nonneg (this 1 (by simp)) (this (-1) (by simp))
  --> h : 0 ≤ ∑ u, ∑ v, ((if u = v then t u else 0) + 1 * A u v) * ((if u = v then d u else 0) + -1 * G u v) + ∑ u, ∑ v, ((if u = v then t u else 0) + -1 * A u v) * ((if u = v then d u else 0) + - -1 * G u v)
  have (t a d g : ℝ) : (t + a) * (d + -g) + (t + -a) * (d + g) = 2 * (t * d - a * g) := by ring
  simpa [← sum_add_distrib, this, ← mul_sum] using h

section

variable {E : Type} [NormedAddCommGroup E] [InnerProductSpace ℂ E] (T : ContinuousMultilinearMap ℂ (fun _ : ι => E) ℂ) {F : ι → E}

omit [DecidableEq ι] in
theorem exists_maximiser [ProperSpace E] [Nontrivial E] : ∃ F : ι → E, (∀ v, ‖F v‖ = 1) ∧ ∀ G, ‖T G‖ ≤ ‖T F‖ * ∏ v, ‖G v‖ := by
  obtain ⟨F, h1, h2⟩ := (isCompact_univ_pi fun _ : ι => isCompact_sphere (0 : E) 1).exists_isMaxOn
    (Set.univ_pi_nonempty_iff.2 (by simp)) T.coe_continuous.norm.continuousOn
  --> F : ι → E;  h1 : F ∈ Set.univ.pi fun x => Metric.sphere 0 1
  --> h2 : IsMaxOn (fun x => ‖T x‖) (Set.univ.pi fun x => Metric.sphere 0 1) F
  refine ⟨F, by simpa using h1, fun G => ?_⟩
  --> G : ι → E
  by_cases! h : ∃ v, G v = 0
  --> h : ∃ v, G v = 0
  · rw [T.map_coord_zero _ h.choose_spec, norm_zero]; /-> ⊢ 0 ≤ ‖T F‖ * ∏ v, ‖G v‖ -/ positivity
  --> h : ∀ (v : ι), G v ≠ 0
  rw [← inv_mul_le_iff₀' (prod_pos (by simp [h]))]
  --> ⊢ (∏ i, ‖G i‖)⁻¹ * ‖T G‖ ≤ ‖T F‖
  simpa [T.map_smul_univ] using h2 (a := fun v => (‖G v‖⁻¹ : ℂ) • G v) (by simp [norm_smul, h])

theorem hasDerivAt_multi (F g : ι → E) (x : ℝ) :
    HasDerivAt (fun x : ℝ => (T (F + (x : ℂ) • g)).re) (∑ u, (T (update F u (g u) + (x : ℂ) • update g u 0)).re) x := by
  refine ((T.hasFDerivAt _).comp_hasDerivAt _ (((hasDerivAt_id' (x : ℂ)).smul_const g).const_add F)).real_of_complex.congr_deriv ?_
  --> ⊢ ((T.linearDeriv (F + ↑x • g)) (1 • g)).re = ∑ u, (T (update F u (g u) + ↑x • update g u 0)).re
  simp [← update_smul, ← update_add]

variable {T} (hF : ∀ v, ‖F v‖ = 1) (h1 : T F = 1) (hT : ∀ G, ‖T G‖ ≤ ∏ v, ‖G v‖)
include hF h1 hT

theorem variation (g : ι → E) {a : ℝ} (ha : ∑ u, (inner ℂ (F u) (g u)).re = a) : ∑ u, (T (update F u (g u))).re = a ∧
    ∑ u, ∑ v, (T (update (update F u (g u)) v (update g u 0 v))).re ≤ a * a + ∑ v, ‖g v‖ ^ 2 := by
  generalize hb : ∑ v, ‖g v‖ ^ 2 = b
  --> b : ℝ;  hb : ∑ v, ‖g v‖ ^ 2 = b  ⊢ ∑ u, (T (update F u (g u))).re = a ∧ … ≤ a * a + b
  have h (x) := (((hasDerivAt_mul_const a).fun_add ((hasDerivAt_pow 2 x).mul_const (b / 2))).congr_deriv (g' := a + x * b) (by ring)).exp
  --> h : ∀ (x : ℝ), HasDerivAt (fun x => Real.exp (x * a + x ^ 2 * (b / 2))) (Real.exp (x * a + x ^ 2 * (b / 2)) * (a + x * b)) x
  have := second_test (fun x => (h x).fun_sub (hasDerivAt_multi T F g x))
    (((h 0).fun_mul ((hasDerivAt_mul_const b).const_add a)).fun_sub (.fun_sum fun u _ => hasDerivAt_multi T _ _ 0))
    (.of_forall fun x => ?_)
  --> this : Real.exp (0 * a + 0 ^ 2 * (b / 2)) * (a + 0 * b) - ∑ u, (T (update F u (g u) + ↑0 • update g u 0)).re = 0 ∧ 0 ≤ Real.exp (0 * a + 0 ^ 2 * (b / 2)) * (a + 0 * b) * (a + 0 * b) + Real.exp (0 * a + 0 ^ 2 * (b / 2)) * b - ∑ i, ∑ u, (T (update (update F i (g i)) u (update g i 0 u) + ↑0 • update (update g i 0) u 0)).re
  · simpa [sub_eq_zero, eq_comm (a := a)] using this
  --> x : ℝ
  --> ⊢ (fun i => Real.exp (i * a + i ^ 2 * (b / 2)) - (T (F + ↑i • g)).re) 0 ≤ (fun i => Real.exp (i * a + i ^ 2 * (b / 2)) - (T (F + ↑i • g)).re) x
  suffices (T (F + (x : ℂ) • g)).re ≤ Real.exp (x * a + x ^ 2 * (b / 2)) by simpa [h1]
  grw [re_le_norm, hT, ← ha, ← hb, sum_div, mul_sum, mul_sum, ← sum_add_distrib, Real.exp_sum]
  --> ⊢ ∏ v, ‖(F + ↑x • g) v‖ ≤ ∏ x_1, Real.exp (x * (inner ℂ (F x_1) (g x_1)).re + x ^ 2 * (‖g x_1‖ ^ 2 / 2))
  gcongr with v
  --> v : ι;  a✝ : v ∈ univ
  --> ⊢ ‖(F + ↑x • g) v‖ ≤ Real.exp (x * (inner ℂ (F v) (g v)).re + x ^ 2 * (‖g v‖ ^ 2 / 2))
  have : ‖(F + (x : ℂ) • g) v‖ ^ 2 = 1 + 2 * (x * (inner ℂ (F v) (g v)).re) + x ^ 2 * ‖g v‖ ^ 2 := by
    simp [norm_add_sq (𝕜 := ℂ), hF, norm_smul, mul_pow, -Complex.coe_smul, inner_smul_right]
  grw [← Real.add_one_le_exp]
  --> ⊢ ‖(F + ↑x • g) v‖ ≤ x * (inner ℂ (F v) (g v)).re + x ^ 2 * (‖g v‖ ^ 2 / 2) + 1
  linarith [sq_nonneg (‖(F + (x : ℂ) • g) v‖ - 1)]

theorem first_variation (u : ι) (x : E) : T (update F u x) = inner ℂ (F u) x := by
  have (x : E) : (T (update F u x)).re = (inner ℂ (F u) x).re := by
    convert (variation hF h1 hT (Pi.single u x) rfl).1 using 1 <;> rw [Fintype.sum_eq_single u] <;>
      simp +contextual [fun v => T.map_coord_zero v (update_self v 0 F)]
  exact Complex.ext (this x) (by simpa using this (I • x))

theorem Dom'.second_variation {A : ι → ι → ℝ} {t : ι → ℝ} (hA : Dom' A t) (h0 : ∀ v, A v v = 0) (a : ι → E) :
    ∑ u, ∑ v, A u v * (T (update (update F u (a u)) v (a v))).re ≤ ∑ v, t v * ‖a v‖ ^ 2 := by
  obtain ⟨m, g, hg, rfl⟩ : ∃ (m : ι → ℂ) (g : ι → E), (∀ v, inner ℂ (F v) (g v) = 0) ∧ a = fun v => m v • F v + g v :=
    ⟨fun v => inner ℂ (F v) (a v), fun v => a v - inner ℂ (F v) (a v) • F v, by simp [hF]⟩
  --> ⊢ ∑ u, ∑ v, A u v * (T (update (update F u ((fun v => m v • F v + g v) u)) v ((fun v => m v • F v + g v) v))).re ≤ ∑ v, t v * ‖(fun v => m v • F v + g v) v‖ ^ 2
  let G (u v) := T (update (update F u (g u)) v (update g u 0 v))
  have h2 (u) : G u u = 0 := T.map_coord_zero u (by simp)
  have h3 (z : ι → ℂ) : ∑ u, ∑ v, (z u * G u v * z v).re ≤ ∑ v, ‖g v‖ ^ 2 * ‖z v‖ ^ 2 := by
    convert (variation hF h1 hT (fun v => z v • g v) (a := 0) (by simp [hg])).2 using 1
    --> ⊢ ∑ u, ∑ v, (z u * G u v * z v).re = ∑ u, ∑ v, (T (update (update F u (z u • g u)) v (update (fun v => z v • g v) u 0 v))).re
    · congr! 3 with u _ v
      --> u : ι;  a✝¹ : u ∈ univ;  v : ι;  a✝ : v ∈ univ
      --> ⊢ z u * G u v * z v = T (update (update F u (z u • g u)) v (update (fun v => z v • g v) u 0 v))
      obtain rfl | h := eq_or_ne v u
      --> ⊢ z v * G v v * z v = T (update (update F v (z v • g v)) v (update (fun v => z v • g v) v 0 v))
      · rw [h2, T.map_coord_zero v] <;> simp
      --> h : v ≠ u
      · simp [G, h]; simp [update_comm h.symm]; /-> ⊢ z u * T (update (update F v (g v)) u (g u)) * z v = z v * (z u * T (update (update F v (g v)) u (g u))) -/ ring
    --> ⊢ ∑ v, ‖g v‖ ^ 2 * ‖z v‖ ^ 2 = 0 * 0 + ∑ v, ‖z v • g v‖ ^ 2
    · simp [norm_smul, mul_pow, mul_comm]
  have h4 := hA.pair (G := fun u v => (G u v).re) (d := (‖g ·‖ ^ 2)) ⟨fun u v => by
    --> u v : ι  ⊢ (fun u v => (G u v).re) u v = (fun u v => (G u v).re) v u
    obtain rfl | h := eq_or_ne u v; /-> ⊢ (fun u v => (G u v).re) u u = (fun u v => (G u v).re) u u -/ exacts [rfl, by simp [G, h, h.symm, update_comm h]],
    fun x => abs_le'.2 ⟨by simpa using h3 (x ·), by simpa using h3 (x · * I)⟩⟩
  --> h4 : ∑ u, ∑ v, A u v * (G u v).re ≤ ∑ v, t v * ‖g v‖ ^ 2
  have := add_le_add (add_le_add h4 (abs_le'.1 (hA.2 fun v => (m v).re)).1) (abs_le'.1 (hA.2 fun v => (m v).im)).2
  --> this : ∑ u, ∑ v, A u v * (G u v).re + ∑ u, ∑ v, (m u).re * A u v * (m v).re + -∑ u, ∑ v, (m u).im * A u v * (m v).im ≤ ∑ v, t v * ‖g v‖ ^ 2 + ∑ v, t v * (m v).re ^ 2 + ∑ v, t v * (m v).im ^ 2
  simp only [← sum_neg_distrib, ← sum_add_distrib] at this
  --> this : ∑ x, ∑ x_1, (A x x_1 * (G x x_1).re + (m x).re * A x x_1 * (m x_1).re + -((m x).im * A x x_1 * (m x_1).im)) ≤ ∑ x, (t x * ‖g x‖ ^ 2 + t x * (m x).re ^ 2 + t x * (m x).im ^ 2)
  refine (this.trans_eq (sum_congr rfl fun u _ => ?_)).trans_eq' (sum_congr rfl fun u _ => ?_)
  swap
  --> u : ι;  x✝ : u ∈ univ
  --> ⊢ ∑ x, (A u x * (G u x).re + (m u).re * A u x * (m x).re + -((m u).im * A u x * (m x).im)) = …
  · congr! 1 with v
    --> v : ι;  a✝ : v ∈ univ
    --> ⊢ A u v * (G u v).re + (m u).re * A u v * (m v).re + -((m u).im * A u v * (m v).im) = …
    obtain rfl | h := eq_or_ne v u
    --> ⊢ A v v * (G v v).re + (m v).re * A v v * (m v).re + -((m v).im * A v v * (m v).im) = A v v * (T (update (update F v ((fun v => m v • F v + g v) v)) v ((fun v => m v • F v + g v) v))).re
    · simp [h0]
    --> h : v ≠ u
    simp only [G, T.map_update_add, T.map_update_smul]
    --> ⊢ A u v * (T (update (update F u (g u)) v (update g u 0 v))).re + (m u).re * A u v * (m v).re + -((m u).im * A u v * (m v).im) = A u v * (m v • T (update (update F u (m u • F u + g u)) v (F v)) + T (update (update F u (m u • F u + g u)) v (g v))).re
    simp only [update_comm h.symm, T.map_update_add, T.map_update_smul, update_eq_self]
    --> ⊢ A u v * (T (update (update F v (update g u 0 v)) u (g u))).re + (m u).re * A u v * (m v).re + -((m u).im * A u v * (m v).im) = A u v * (m v • (m u • T F + T (update F u (g u))) + (m u • T (update (update F v (g v)) u (F u)) + T (update (update F v (g v)) u (g u)))).re
    simp [update_comm h, h, h1, first_variation hF h1 hT, hg]; /-> ⊢ A u v * (T (update (update F u (g u)) v (g v))).re + (m u).re * A u v * (m v).re + -((m u).im * A u v * (m v).im) = A u v * ((m v).re * (m u).re - (m v).im * (m u).im + (T (update (update F u (g u)) v (g v))).re) -/ ring
  --> u : ι;  x✝ : u ∈ univ
  --> ⊢ t u * ‖g u‖ ^ 2 + t u * (m u).re ^ 2 + t u * (m u).im ^ 2 = t u * ‖(fun v => m v • F v + g v) u‖ ^ 2
  · simp [norm_add_sq (𝕜 := ℂ), hg, inner_smul_left, norm_smul, hF, Complex.sq_norm, normSq]; /-> ⊢ … = t u * ((m u).re * (m u).re + (m u).im * (m u).im + ‖g u‖ ^ 2) -/ ring

end

variable {A : ℕ → ℕ → ℝ} {k D : ℕ} {t : ℕ → ℝ}

noncomputable def contract (D : ℕ) (M : (ℕ → ℕ) → ℝ) (f : Fin k → ℕ → ℂ) : ℂ := ∑ r ∈ cube k fun _ => range D, M r * ∏ v, f v (r v)

theorem contract_update (M) (f : Fin k → ℕ → ℂ) (u g) :
    contract D M (update f u g) = ∑ r ∈ cube k fun _ => range D, M r * (g (r u) * ∏ v ∈ {u}ᶜ, f v (r v)) := by
  simp only [contract, Fintype.prod_eq_mul_prod_compl u, update_self]
  --> ⊢ ∑ x ∈ cube k fun x => range D, ↑(M x) * (g (x ↑u) * ∏ v ∈ {u}ᶜ, update f u g v (x ↑v)) = …
  congr! 4; /-> x✝¹ : ℕ → ℕ;  a✝¹ : x✝¹ ∈ cube k fun x => range D;  a✝ : x✝ ∈ {u}ᶜ  ⊢ update f u g x✝ (x✝¹ ↑x✝) = f x✝ (x✝¹ ↑x✝) -/ simp_all

theorem contract_shift (M) {f : Fin k → ℕ → ℂ} {u} (h : f u D = 0) :
    contract D M (update f u fun r => (r + 1) * f u (r + 1)) = contract D (fun r => r u * M (r - Pi.single u.1 1)) f := by
  conv_rhs => rw [← update_eq_self u f]
  --> ⊢ … = contract D … (update f u (f u))
  simp only [contract_update]
  --> ⊢ ∑ r ∈ cube k fun x => range D, ↑(M r) * ((↑(r ↑u) + 1) * f u (r ↑u + 1) * ∏ v ∈ {u}ᶜ, f v (r ↑v)) = ∑ r ∈ cube k fun x => range D, ↑(↑(r ↑u) * M (r - Pi.single (↑u) 1)) * (f u (r ↑u) * ∏ v ∈ {u}ᶜ, f v (r ↑v))
  have h3 (r : ℕ → ℕ) : ∏ v ∈ {u}ᶜ, f v (r v + (Pi.single u.1 1 : ℕ → ℕ) v) = ∏ v ∈ {u}ᶜ, f v (r v) :=
    prod_congr rfl (by simp +contextual [Fin.val_inj])
  refine sum_bij_ne_zero (fun r _ _ => r + Pi.single u.1 1) ?_ (by simp +contextual) (fun r h1 h2 => ?_) fun r _ _ => ?_
  --> ⊢ ∀ a ∈ cube k fun x => range D, ↑(M a) * ((↑(a ↑u) + 1) * f u (a ↑u + 1) * ∏ v ∈ {u}ᶜ, f v (a ↑v)) ≠ 0 → a + Pi.single (↑u) 1 ∈ cube k fun x => range D
  · simp [mem_cube, Pi.single_apply]; /-> ⊢ ∀ (a : ℕ → ℕ), (∀ v < k, a v < D) → (∀ (v : ℕ), ¬a v = 0 → v < k) → ¬M a = 0 → ¬↑(a ↑u) + 1 = 0 → ¬f u (a ↑u + 1) = 0 → ¬∏ v ∈ {u}ᶜ, f v (a ↑v) = 0 → (∀ v < k, (a v + if v = ↑u then 1 else 0) < D) ∧ ∀ (v : ℕ), (a v = 0 → v = ↑u) → v < k -/ grind
  --> r : ℕ → ℕ;  h1 : r ∈ cube k fun x => range D
  --> h2 : ↑(↑(r ↑u) * M (r - Pi.single (↑u) 1)) * (f u (r ↑u) * ∏ v ∈ {u}ᶜ, f v (r ↑v)) ≠ 0
  --> ⊢ ∃ a, ∃ (_ : a ∈ cube k fun x => range D) (_ : ↑(M a) * ((↑(a ↑u) + 1) * f u (a ↑u + 1) * ∏ v ∈ {u}ᶜ, f v (a ↑v)) ≠ 0), a + Pi.single (↑u) 1 = r
  · obtain ⟨r, rfl⟩ := exists_add_single (r := r) (u := u) fun h => by simp [h] at h2
    --> h1 : r + Pi.single (↑u) 1 ∈ cube k fun x => range D
    --> h2 : ↑(↑((r + Pi.single (↑u) 1) ↑u) * M (r + Pi.single (↑u) 1 - Pi.single (↑u) 1)) * (f u ((r + Pi.single (↑u) 1) ↑u) * ∏ v ∈ {u}ᶜ, f v ((r + Pi.single (↑u) 1) ↑v)) ≠ 0
    --> ⊢ ∃ a, ∃ (_ : a ∈ cube k fun x => range D) (_ : …), a + Pi.single (↑u) 1 = r + Pi.single (↑u) 1
    refine ⟨r, by simp [mem_cube] at h1 ⊢; grind, ?_, rfl⟩
    --> ⊢ ↑(M r) * ((↑(r ↑u) + 1) * f u (r ↑u + 1) * ∏ v ∈ {u}ᶜ, f v (r ↑v)) ≠ 0
    simp [h3] at h2; /-> h2 : (¬↑(r ↑u) + 1 = 0 ∧ ¬M r = 0) ∧ ¬f u (r ↑u + 1) = 0 ∧ ¬∏ v ∈ {u}ᶜ, f v (r ↑v) = 0 -/ simp [h2]
  --> r : ℕ → ℕ;  x✝¹ : r ∈ cube k fun x => range D
  --> x✝ : ↑(M r) * ((↑(r ↑u) + 1) * f u (r ↑u + 1) * ∏ v ∈ {u}ᶜ, f v (r ↑v)) ≠ 0
  --> ⊢ … = ↑(↑((r + Pi.single (↑u) 1) ↑u) * M (r + Pi.single (↑u) 1 - Pi.single (↑u) 1)) * (f u ((r + Pi.single (↑u) 1) ↑u) * ∏ v ∈ {u}ᶜ, f v ((r + Pi.single (↑u) 1) ↑v))
  · simp [h3]; /-> ⊢ … = (↑(r ↑u) + 1) * ↑(M r) * (f u (r ↑u + 1) * ∏ v ∈ {u}ᶜ, f v (r ↑v)) -/ ring

theorem contract_number (hA : ∀ u v, A u v = A v u) (h0 : ∀ v, A v v = 0) {f : Fin k → ℕ → ℂ} (h : ∀ u, f u D = 0) (u) :
    contract D (mom A k) (update f u fun r => r * f u r) = ∑ v : Fin k, A u v *
      contract D (mom A k) (update (update f u fun r => (r + 1) * f u (r + 1)) v fun r => (r + 1) * f v (r + 1)) := by
  have (v : Fin k) (g) : A u v * contract D (mom A k) (update (update f u g) v fun r => (r + 1) * f v (r + 1)) =
      A u v * contract D (fun r => r v * mom A k (r - Pi.single v.1 1)) (update f u g) := by
    by_cases h' : v = u
    --> h' : v = u
    · simp [h', h0]
    --> h' : ¬v = u
    · rw [← contract_shift] <;> simp [h, h']
  simp only [this, contract_shift _ (h u)]
  --> ⊢ … = ∑ x, ↑(A ↑u ↑x) * contract D (fun r => ↑(r ↑u) * (↑((r - Pi.single (↑u) 1) ↑x) * mom A k (r - Pi.single (↑u) 1 - Pi.single (↑x) 1))) f
  conv_rhs => rw [← update_eq_self u f]
  --> ⊢ … = ∑ x, ↑(A ↑u ↑x) * contract D … (update f u (f u))
  simp only [contract_update, mul_sum]
  --> ⊢ ∑ r ∈ cube k fun x => range D, ↑(mom A k r) * (↑(r ↑u) * f u (r ↑u) * ∏ v ∈ {u}ᶜ, f v (r ↑v)) = ∑ x, ∑ i ∈ cube k fun x => range D, ↑(A ↑u ↑x) * (↑(↑(i ↑u) * (↑((i - Pi.single (↑u) 1) ↑x) * mom A k (i - Pi.single (↑u) 1 - Pi.single (↑x) 1))) * (f u (i ↑u) * ∏ v ∈ {u}ᶜ, f v (i ↑v)))
  refine (sum_congr rfl fun r _ => ?_).trans sum_comm
  --> r : ℕ → ℕ;  x✝ : r ∈ cube k fun x => range D
  --> ⊢ … = ∑ y, ↑(A ↑u ↑y) * (↑(↑(r ↑u) * (↑((r - Pi.single (↑u) 1) ↑y) * mom A k (r - Pi.single (↑u) 1 - Pi.single (↑y) 1))) * (f u (r ↑u) * ∏ v ∈ {u}ᶜ, f v (r ↑v)))
  by_cases h : r u = 0
  --> h : r ↑u = 0
  · simp [h]
  --> h : ¬r ↑u = 0
  obtain ⟨r, rfl⟩ := exists_add_single h
  --> x✝ : r + Pi.single (↑u) 1 ∈ cube k fun x => range D;  h : ¬(r + Pi.single (↑u) 1) ↑u = 0
  --> ⊢ ↑(mom A k (r + Pi.single (↑u) 1)) * (↑((r + Pi.single (↑u) 1) ↑u) * f u ((r + Pi.single (↑u) 1) ↑u) * ∏ v ∈ {u}ᶜ, f v ((r + Pi.single (↑u) 1) ↑v)) = ∑ y, ↑(A ↑u ↑y) * (↑(↑((r + Pi.single (↑u) 1) ↑u) * (↑((r + Pi.single (↑u) 1 - Pi.single (↑u) 1) ↑y) * mom A k (r + Pi.single (↑u) 1 - Pi.single (↑u) 1 - Pi.single (↑y) 1))) * (f u ((r + Pi.single (↑u) 1) ↑u) * ∏ v ∈ {u}ᶜ, f v ((r + Pi.single (↑u) 1) ↑v)))
  simp [mom_add_single hA u.2, sum_range, sum_mul]; congr! 1; /-> a✝ : x✝ ∈ univ  ⊢ ↑(A ↑u ↑x✝) * ↑(r ↑x✝) * ↑(mom A k (r - Pi.single (↑x✝) 1)) * ((↑(r ↑u) + 1) * f u (r ↑u + 1) * ∏ x ∈ {u}ᶜ, f x (r ↑x + Pi.single (↑u) 1 ↑x)) = ↑(A ↑u ↑x✝) * ((↑(r ↑u) + 1) * (↑(r ↑x✝) * ↑(mom A k (r - Pi.single (↑x✝) 1))) * (f u (r ↑u + 1) * ∏ x ∈ {u}ᶜ, f x (r ↑x + Pi.single (↑u) 1 ↑x))) -/ ring

theorem Dom'.norm_contract_le {t t' : Fin k → ℝ} (h : Dom' (A ·.1 ·.1) t) (hA : ∀ u v, A u v = A v u) (h0 : ∀ v, A v v = 0)
    (ht : ∀ v, t v < t' v) (f : Fin k → ℕ → ℂ) :
    ‖contract (D + 1) (mom A k) f‖ ≤ ∏ v, √(∑ r ∈ range (D + 1), r.factorial * t' v ^ r * ‖f v r‖ ^ 2) := by
  have t0 (v) : 0 < t' v := (ht v).trans_le' (by simpa [Pi.single_apply] using (abs_nonneg _).trans (h.2 (Pi.single v 1)))
  obtain ⟨w, w0, hw⟩ : ∃ w : Fin k → ℕ → ℝ, (∀ v r, w v r ≠ 0) ∧ ∀ v r, w v r ^ 2 = r.factorial * t' v ^ r :=
    ⟨fun v r => √(r.factorial * t' v ^ r), fun v _ => by positivity [t0 v], fun v _ => Real.sq_sqrt (by positivity [t0 v])⟩
  let e (v) (f : ℕ → ℂ) : EuclideanSpace ℂ (Fin (D + 1)) := .toLp 2 fun r => w v r * f r
  have he (v f) : ‖e v f‖ ^ 2 = ∑ r ∈ range (D + 1), r.factorial * t' v ^ r * ‖f r‖ ^ 2 := by
    simp [EuclideanSpace.norm_sq_eq, e, mul_pow, hw, sum_range]
  obtain ⟨T, hT⟩ : ∃ T : ContinuousMultilinearMap ℂ (fun _ => EuclideanSpace ℂ (Fin (D + 1))) ℂ,
      ∀ f, contract (D + 1) (mom A k) f = T fun v => e v (f v) := by
    use ∑ r ∈ cube k fun _ => range (D + 1), (mom A k r : ℂ) • .compContinuousLinearMap (.mkPiAlgebra ℂ (Fin k) ℂ)
      fun v => (w v (r v) : ℂ)⁻¹ • EuclideanSpace.proj (Fin.ofNat _ (r v))
    --> ⊢ ∀ (f : Fin k → ℕ → ℂ), contract (D + 1) (mom A k) f = (∑ r ∈ cube k fun x => range (D + 1), ↑(mom A k r) • (ContinuousMultilinearMap.mkPiAlgebra ℂ (Fin k) ℂ).compContinuousLinearMap fun v => (↑(w v (r ↑v)))⁻¹ • EuclideanSpace.proj (Fin.ofNat (D + 1) (r ↑v))) fun v => e v (f v)
    simp [e]
    --> ⊢ ∀ (f : Fin k → ℕ → ℂ), contract (D + 1) (mom A k) f = ∑ x ∈ cube k fun x => range (D + 1), ↑(mom A k x) * ∏ i, (↑(w i (x ↑i)))⁻¹ * (↑(w i (x ↑i % (D + 1))) * f i (x ↑i % (D + 1)))
    exact fun f => sum_congr rfl fun r h => by simp [Nat.mod_eq_of_lt (mem_range.1 ((mem_cube.1 h).1 _ (Fin.is_lt _))), w0]
  --> T : EuclideanSpace ℂ (Fin (D + 1)) [×k]→L[ℂ] ℂ
  --> hT : ∀ (f : Fin k → ℕ → ℂ), contract (D + 1) (mom A k) f = T fun v => e v (f v)
  obtain ⟨F, h1, h2⟩ := exists_maximiser T
  --> F : Fin k → EuclideanSpace ℂ (Fin (D + 1));  h1 : ∀ (v : Fin k), ‖F v‖ = 1
  --> h2 : ∀ (G : Fin k → EuclideanSpace ℂ (Fin (D + 1))), ‖T G‖ ≤ ‖T F‖ * ∏ v, ‖G v‖
  simp only [hT, ← he, Real.sqrt_sq (norm_nonneg _)]
  --> ⊢ ‖T fun v => e v (f v)‖ ≤ ∏ x, ‖e x (f x)‖
  refine (h2 _).trans (mul_le_of_le_one_left (by positivity) ?_)
  --> ⊢ ‖T F‖ ≤ 1
  by_cases h3 : T F = 0
  --> h3 : T F = 0
  · simp [h3]
  --> h3 : ¬T F = 0
  obtain ⟨f, h4, hF⟩ : ∃ f : Fin k → ℕ → ℂ, (∀ v, f v (D + 1) = 0) ∧ ∀ v, e v (f v) = F v :=
    ⟨fun v r => if r ≤ D then F v (Fin.ofNat _ r) / w v r else 0, by simp [e, Fin.is_le, mul_div_cancel₀, w0]⟩
  let a (v) := e v fun r => (r + 1) * f v (r + 1)
  have h5 (G) : ‖((T F)⁻¹ • T) G‖ ≤ ∏ v, ‖G v‖ := by simp [inv_mul_le_iff₀, h3, h2]
  have h6 (u : Fin k) : ∑ v : Fin k, A u v * (((T F)⁻¹ • T) (update (update F u (a u)) v (a v))).re = t' u * ‖a u‖ ^ 2 := by
    have := contract_number hA h0 h4 u
    --> this : contract (D + 1) (mom A k) (update f u fun r => ↑r * f u r) = ∑ v, ↑(A ↑u ↑v) * contract (D + 1) (mom A k) (update (update f u fun r => (↑r + 1) * f u (r + 1)) v fun r => (↑r + 1) * f v (r + 1))
    simp only [hT, apply_update e, hF] at this
    --> this : (T fun v => update (fun k => F k) u (e u fun r => ↑r * f u r) v) = ∑ x, ↑(A ↑u ↑x) * T fun v => update (fun k_1 => update (fun k => F k) u (e u fun r => (↑r + 1) * f u (r + 1)) k_1) x (e x fun r => (↑r + 1) * f x (r + 1)) v
    trans (inner ℂ (F u) (e u fun r => r * f u r)).re
    --> ⊢ … = (inner ℂ (F u) (e u fun r => ↑r * f u r)).re
    · simp [← first_variation h1 (inv_mul_cancel₀ h3) h5, this, mul_sum, mul_left_comm (T F)⁻¹, a]
    --> ⊢ (inner ℂ (F u) (e u fun r => ↑r * f u r)).re = t' u * ‖a u‖ ^ 2
    trans ∑ r ∈ range (D + 1), r * w u r ^ 2 * ‖f u r‖ ^ 2
    --> ⊢ (inner ℂ (F u) (e u fun r => ↑r * f u r)).re = ∑ r ∈ range (D + 1), ↑r * w u r ^ 2 * ‖f u r‖ ^ 2
    · simp [← hF, PiLp.inner_apply, e, sum_range, Complex.sq_norm, normSq]; congr! 1; /-> x✝ : Fin (D + 1);  a✝ : x✝ ∈ univ  ⊢ w u ↑x✝ * (↑↑x✝ * (f u ↑x✝).re) * (w u ↑x✝ * (f u ↑x✝).re) + w u ↑x✝ * (↑↑x✝ * (f u ↑x✝).im) * (w u ↑x✝ * (f u ↑x✝).im) = ↑↑x✝ * w u ↑x✝ ^ 2 * ((f u ↑x✝).re * (f u ↑x✝).re + (f u ↑x✝).im * (f u ↑x✝).im) -/ ring
    --> ⊢ ∑ r ∈ range (D + 1), ↑r * w u r ^ 2 * ‖f u r‖ ^ 2 = t' u * ‖a u‖ ^ 2
    simp only [a, he]; rw [sum_range_succ', sum_range_succ]
    --> ⊢ ∑ k ∈ range D, ↑(k + 1) * w u (k + 1) ^ 2 * ‖f u (k + 1)‖ ^ 2 + ↑0 * w u 0 ^ 2 * ‖f u 0‖ ^ 2 = t' u * (∑ x ∈ range D, ↑x.factorial * t' u ^ x * ‖(↑x + 1) * f u (x + 1)‖ ^ 2 + ↑D.factorial * t' u ^ D * ‖(↑D + 1) * f u (D + 1)‖ ^ 2)
    simp [h4, mul_sum, hw, Nat.factorial_succ]; norm_cast; congr! 1; push_cast; /-> a✝ : x✝ ∈ range D  ⊢ (↑x✝ + 1) * ((↑x✝ + 1) * ↑x✝.factorial * t' u ^ (x✝ + 1)) * ‖f u (x✝ + 1)‖ ^ 2 = t' u * (↑x✝.factorial * t' u ^ x✝ * ((↑x✝ + 1) * ‖f u (x✝ + 1)‖) ^ 2) -/ ring
  have h7 := h.second_variation h1 (inv_mul_cancel₀ h3) h5 (h0 ·) a
  --> h7 : ∑ u, ∑ v, A ↑u ↑v * (((T F)⁻¹ • T) (update (update F u (a u)) v (a v))).re ≤ ∑ v, t v * ‖a v‖ ^ 2
  simp only [h6] at h7
  --> h7 : ∑ x, t' x * ‖a x‖ ^ 2 ≤ ∑ v, t v * ‖a v‖ ^ 2
  have h8 (v) : a v = 0 := by_contra fun h => h7.not_gt <|
    sum_lt_sum (fun v _ => by grw [ht]) ⟨v, mem_univ _, by gcongr; /-> v : Fin k;  h : ¬a v = 0  ⊢ t v < t' v -/ exact ht v⟩
  have h9 (v r) (h : r < D + 1) (h' : r ≠ 0) : f v r = 0 := by
    obtain ⟨r, rfl⟩ := Nat.exists_eq_succ_of_ne_zero h'
    --> h : r.succ < D + 1;  h' : r.succ ≠ 0  ⊢ f v r.succ = 0
    simpa [w0, Nat.cast_add_one_ne_zero] using show w v r * ((r + 1) * f v (r + 1)) = 0 from congr($(h8 v) ⟨r, by omega⟩)
  have (v : Fin k) : ‖f v 0‖ = 1 := by
    have := he v (f v)
    --> this : ‖e v (f v)‖ ^ 2 = ∑ r ∈ range (D + 1), ↑r.factorial * t' v ^ r * ‖f v r‖ ^ 2
    rw [hF, h1, sum_eq_single 0 (by simp +contextual [h9]) (by simp)] at this
    --> this : 1 ^ 2 = ↑(Nat.factorial 0) * t' v ^ 0 * ‖f v 0‖ ^ 2
    exact (sq_eq_sq₀ (by simp) (by simp)).1 (by simp only [this]; /-> ⊢ ‖f v 0‖ ^ 2 = ↑(Nat.factorial 0) * t' v ^ 0 * ‖f v 0‖ ^ 2 -/ simp)
  rw [← funext hF, ← hT, contract, sum_eq_single 0 (fun r h h' => ?_) (by simp [mem_cube])]
  --> ⊢ ‖↑(mom A k 0) * ∏ v, f v (0 ↑v)‖ ≤ 1
  · simp [mom_zero hA, this]
  --> r : ℕ → ℕ;  h : r ∈ cube k fun x => range (D + 1);  h' : r ≠ 0  ⊢ ↑(mom A k r) * ∏ v, f v (r ↑v) = 0
  obtain ⟨v, hv⟩ := ne_iff.1 h'
  --> v : ℕ;  hv : r v ≠ 0 v
  rw [mem_cube] at h
  --> h : (∀ v < k, r v ∈ range (D + 1)) ∧ ∀ (v : ℕ), r v ≠ 0 → v < k
  rw [prod_eq_zero (mem_univ (Fin.mk v (h.2 v hv))) (h9 _ _ (mem_range.1 (h.1 v (h.2 v hv))) hv), mul_zero]

theorem Dom.abs_sum_le (h : Dom A k t) (hA : ∀ u v, A u v = A v u) (h0 : ∀ v, A v v = 0)
    (s : ℕ → Finset ℕ) (F : ℕ → ℕ → ℝ) : |∑ r ∈ cube k s, mom A k r * ∏ v ∈ range k, F v (r v)| ≤
      ∏ v ∈ range k, √(∑ r ∈ s v, r.factorial * t v ^ r * F v r ^ 2) := by
  obtain ⟨D, hD⟩ := ((range k).biUnion s).exists_nat_subset_range
  --> D : ℕ;  hD : (range k).biUnion s ⊆ range D
  replace hD (v : Fin k) : s v ⊆ range (D + 1) := (biUnion_subset.1 hD v (by simp)).trans (by simp)
  have h1 : Dom' (ι := Fin k) (A · ·) (t ·) := ⟨(hA · ·), fun x => by
    --> x : Fin k → ℝ
    --> ⊢ |∑ u, ∑ v, x u * (fun x1 x2 => A ↑x1 ↑x2) u v * x v| ≤ ∑ v, (fun x => t ↑x) v * x v ^ 2
    simpa only [sum_range, Fin.val_injective.extend_apply] using h (extend Fin.val x 0)⟩
  refine ge_of_tendsto (x := 𝓝[>] 0) (f := fun ε => ∏ v ∈ range k, √(∑ r ∈ s v, r.factorial * (t v + ε) ^ r * F v r ^ 2))
    (tendsto_nhdsWithin_of_tendsto_nhds (Continuous.tendsto' (by fun_prop) _ _ (by simp))) (eventually_nhdsWithin_of_forall fun ε hε => ?_)
  --> ε : ℝ;  hε : ε ∈ Set.Ioi 0
  --> ⊢ … ≤ ∏ v ∈ range k, √(∑ r ∈ s v, ↑r.factorial * (t v + ε) ^ r * F v r ^ 2)
  have := h1.norm_contract_le (D := D) hA h0 (fun _ => lt_add_of_pos_right _ hε) fun v r => (if r ∈ s v then F v r else 0 : ℝ)
  --> this : ‖contract (D + 1) (mom A k) fun v r => ↑(if r ∈ s ↑v then F (↑v) r else 0)‖ ≤ ∏ v, √(∑ r ∈ range (D + 1), ↑r.factorial * (t ↑v + ε) ^ r * ‖↑(if r ∈ s ↑v then F (↑v) r else 0)‖ ^ 2)
  simp only [contract, ← ofReal_prod, ← ofReal_mul, ← ofReal_sum, norm_real, Real.norm_eq_abs, sq_abs] at this
  --> this : |∑ i ∈ cube k fun x => range (D + 1), mom A k i * ∏ i_1, if i ↑i_1 ∈ s ↑i_1 then F (↑i_1) (i ↑i_1) else 0| ≤ ∏ x, √(∑ x_1 ∈ range (D + 1), ↑x_1.factorial * (t ↑x + ε) ^ x_1 * (if x_1 ∈ s ↑x then F (↑x) x_1 else 0) ^ 2)
  refine (this.trans_eq (by simp [prod_range, inter_eq_right.2 (hD _)])).trans_eq' (congrArg abs ?_)
  --> ⊢ (∑ i ∈ cube k fun x => range (D + 1), mom A k i * ∏ i_1, if i ↑i_1 ∈ s ↑i_1 then F (↑i_1) (i ↑i_1) else 0) = …
  simp only [prod_ite_zero, mul_ite, mul_zero, ← sum_filter, prod_range]
  --> ⊢ ∑ a ∈ cube k fun x => range (D + 1) with ∀ i ∈ univ, a ↑i ∈ s ↑i, mom A k a * ∏ i, F (↑i) (a ↑i) = ∑ x ∈ cube k s, mom A k x * ∏ i, F (↑i) (x ↑i)
  congr; ext; simp only [mem_filter, mem_cube, mem_univ, true_imp_iff, Fin.forall_iff]
  --> a✝ : ℕ → ℕ
  --> ⊢ (((∀ v < k, a✝ v ∈ range (D + 1)) ∧ ∀ (v : ℕ), a✝ v ≠ 0 → v < k) ∧ ∀ i < k, a✝ i ∈ s i) ↔ (∀ i < k, a✝ i ∈ s i) ∧ ∀ (v : ℕ), a✝ v ≠ 0 → v < k
  exact ⟨fun h => ⟨h.2, h.1.2⟩, fun h => ⟨⟨fun v hv => hD ⟨v, hv⟩ (h.1 v hv), h.2⟩, h.1⟩⟩

end H
end

section -- H.BL
/-! The bound on a Hilbert leaf. The inequality itself is `Dom.abs_sum_le`, in H/Fock.lean. -/

namespace H

open Finset PowerSeries Numerics

set_option maxHeartbeats 200000

theorem Dom.maj_raw {S : Shapes} {c : ℕ} {t : ℕ → ℝ} (h : Dom (S.mat c) (S.size c) t) {s : ℕ → Finset ℕ} {J : ℕ → ℕ} {b : ℕ → ℝ⟦X⟧}
    (hb : ∀ v < S.size c, ∀ n < lyN, √(∑ r ∈ s v, r.factorial * t v ^ r * coeff n (coef (J v) r) ^ 2) ≤ coeff n (b v)) (α : ℕ) :
    Maj (S.raw c α s J) (∏ v ∈ range (S.size c), b v) := fun n hn => by
  --> ⊢ |(coeff n) (S.raw c α s J)| ≤ (coeff n) (∏ v ∈ range (S.size c), b v)
  have hA (u v) : S.mat c u v = S.mat c v u := K_symm _ _
  replace h : Dom ((-1 : ℝ) ^ α • S.mat c) (S.size c) t := fun x => by
    --> x : ℕ → ℝ
    --> ⊢ |∑ u ∈ range (S.size c), ∑ v ∈ range (S.size c), x u * ((-1) ^ α • S.mat c) u v * x v| ≤ ∑ v ∈ range (S.size c), t v * x v ^ 2
    simpa [mul_left_comm _ (_ ^ α), mul_assoc (_ ^ α), ← mul_sum] using h x
  simp only [Shapes.raw, map_sum, map_smul, coeff_prod, smul_sum]
  --> ⊢ |∑ x ∈ cube (S.size c) s, ∑ x_1 ∈ (range (S.size c)).finsuppAntidiag n, ((-1) ^ (α * ((∑ v ∈ range (S.size c), x v) / 2)) * mom (S.mat c) (S.size c) x) • ∏ i ∈ range (S.size c), (coeff (x_1 i)) (coef (J i) (x i))| ≤ ∑ l ∈ (range (S.size c)).finsuppAntidiag n, ∏ i ∈ range (S.size c), (coeff (l i)) (b i)
  grw [sum_comm, abs_sum_le_sum_abs]
  --> ⊢ ∑ i ∈ …, |∑ x ∈ cube (S.size c) s, … • ∏ i_1 ∈ range (S.size c), (coeff (i i_1)) (coef (J i_1) (x i_1))| ≤ …
  gcongr with l hl
  --> l : ℕ →₀ ℕ;  hl : l ∈ (range (S.size c)).finsuppAntidiag n
  --> ⊢ |∑ x ∈ cube (S.size c) s, … • ∏ i ∈ range (S.size c), (coeff (l i)) (coef (J i) (x i))| ≤ …
  refine ((h.abs_sum_le (by simp [hA]) (by simp [Shapes.mat]) s fun v r => coeff (l v) (coef (J v) r)).trans
    (prod_le_prod (by simp) fun v hv => hb v (mem_range.1 hv) _ (hn.trans_le' ?_))).trans_eq' ?_
  --> v : ℕ;  hv : v ∈ range (S.size c)  ⊢ l v ≤ n
  · exact (single_le_sum (by simp) hv).trans_eq (mem_finsuppAntidiag.1 hl).1
  --> ⊢ |∑ r ∈ cube (S.size c) s, mom ((-1) ^ α • S.mat c) (S.size c) r * ∏ v ∈ range (S.size c), (coeff (l v)) (coef (J v) (r v))| = …
  · simp [mom_scale hA (B := (-1 : ℝ) ^ α • S.mat c) ((-1) ^ α) 1 (by simp), pow_mul]

theorem Shapes.Mem.ways {S : Shapes} {i : Leaf} (hi : S.Mem i) (hm : i.mode ≠ 0) (h : i.η ≠ 0) :
    S.ways i i.F 0 = 0 ∨ S.ways i i.F 1 = 0 := by
  obtain ⟨v, hv, h⟩ := exists_ne_zero_of_sum_ne_zero ((mem_piAntidiag.1 (hi.hil hm).2).1.trans_ne h)
  --> v : ℕ;  hv : v ∈ range (S.size i.c);  h : i.F v ≠ 0
  refine (par_cases (S.site i.c v)).symm.imp ?_ ?_ <;> exact fun h' => prod_eq_zero hv (by simp [h, h'])

theorem Dom.small {S : Shapes} {i : Leaf} {t : ℕ → ℝ} (h : Dom (S.mat i.c) (S.size i.c) t) (hi : S.Mem i) (hm : i.mode ≠ 0)
    {b : ℕ → ℝ⟦X⟧} {x : ℝ} (hx : ∀ ω < 2, S.ways i i.F ω ≤ x) (hb : ∀ v < S.size i.c, ∀ n < lyN,
      √(∑ r ∈ Shapes.win (S.cap i.c (i.j + i.η) (i.J + i.F)) i.mode v, r.factorial * t v ^ r * coeff n (coef (i.J v + i.F v) r) ^ 2) ≤
        coeff n (b v)) : Small i.η (S.V i) (x • ∏ v ∈ range (S.size i.c), b v) := fun α _ n hn => by
  --> ⊢ √(∑ ω ∈ range (i.η % 2 + 1), (coeff n) (S.V i α ω) ^ 2) ≤ (coeff n) (x • ∏ v ∈ range (S.size i.c), b v)
  have h0 := hx 0 two_pos
  --> h0 : ↑(S.ways i i.F 0) ≤ x
  have h1 := hx 1 one_lt_two
  --> h1 : ↑(S.ways i i.F 1) ≤ x
  have h2 := (Nat.cast_nonneg _).trans h0
  --> h2 : 0 ≤ x
  refine le_trans ?_ (mul_le_mul_of_nonneg_left (h.maj_raw (J := i.J + i.F) hb α n hn) h2)
  --> ⊢ … ≤ x * |(coeff n) (S.raw i.c α (Shapes.win (S.cap i.c (i.j + i.η) (i.J + i.F)) i.mode) (i.J + i.F))|
  simp only [Shapes.V, hm, if_false, sum_singleton, map_nsmul]
  --> ⊢ √(∑ x ∈ range (i.η % 2 + 1), ((if i.η = 2 then S.ways i i.F 0 + S.ways i i.F 1 else S.ways i i.F x) • …) ^ 2) ≤ x * |(coeff n) (S.raw i.c α (Shapes.win (S.cap i.c (i.j + i.η) (i.J + i.F)) i.mode) (i.J + i.F))|
  simp only [nsmul_eq_mul, mul_pow, ← sum_mul, Real.sqrt_mul' _ (sq_nonneg _), Real.sqrt_sq_eq_abs]
  --> ⊢ √(∑ i_1 ∈ range (i.η % 2 + 1), ↑(if i.η = 2 then S.ways i i.F 0 + S.ways i i.F 1 else S.ways i i.F i_1) ^ 2) * … ≤ x * |(coeff n) (S.raw i.c α (Shapes.win (S.cap i.c (i.j + i.η) (i.J + i.F)) i.mode) (i.J + i.F))|
  gcongr
  --> ⊢ √(∑ i_1 ∈ range (i.η % 2 + 1), ↑(if i.η = 2 then S.ways i i.F 0 + S.ways i i.F 1 else S.ways i i.F i_1) ^ 2) ≤ x
  have := hi.η
  --> this : i.η ≤ 2
  obtain h | h | h : i.η = 0 ∨ i.η = 1 ∨ i.η = 2 := by omega
  · simp [h, h0]
  all_goals obtain h' | h' := hi.ways hm (h.trans_ne (by decide)) <;> simp [sum_range_succ, h, h', h0, h1]

end H
end

section -- Hil.Piece
/-! What the assertions say about the piece of a leaf, and the bound that it gives. -/

namespace Hil

open Finset PowerSeries H Numerics Shape Prob

set_option maxHeartbeats 200000

noncomputable section

def ms (n l : ℕ) : ℝ := mass n (17179869184 * l)

theorem ms_eq (n l : ℕ) : mass n (l * 17179869184) = ms n l := by rw [mul_comm, ms]

theorem ms_pos (n l : ℕ) : 0 < ms n l := mass_pos ..

theorem ms_add (m n k l : ℕ) : ms (m + n) (k + l) = ms m k * ms n l := by simp only [ms, mul_add, mass_add]

theorem ms_one (n : ℕ) : ms n (10240 * n) = 1 := by
  rw [ms, mass, show ((_ * _ : ℕ) : ℝ) = (10 * n : ℕ) * 2 ^ 44 by push_cast; ring, pw_octave, pow_mul]; /-> ⊢ 1024 ^ n * ((2 ^ 10) ^ n)⁻¹ = 1 -/ norm_num

theorem ms_anti (n : ℕ) : Antitone (ms n) := fun _ _ h => mul_le_mul_of_nonneg_left (pw_anti.antitone (by gcongr)) (by positivity)

/-- The factor of a site of kind `g`, with `a` legs, divided by `X`. -/
def site (g a : ℕ) : ℝ⟦X⟧ := .mk fun i => if lSite g i a < 1073741824 then ms (i + 1) (lSite g i a) else 0

def piece (c m j : ℕ) : ℕ := 262144 * (if j < sCapA c then m else 13) + c

def core (i : Leaf) : ℝ⟦X⟧ := if ∑ v ∈ range (sSize i.c), i.F v * (2 * lColour i.c v + 1) = 4 then 0 else
  ∏ v ∈ range (sSize i.c), (pw (lBin (i.F v) (i.J v)))⁻¹ • (X * site (lKindIn (piece i.c i.mode (i.j + i.η)) (sSize i.c) v) (i.J v + i.F v))

@[simps] def W (i : Leaf) : Weight := ⟨shapes.V i, core i, 0⟩

variable {c m j k p v : ℕ} {i : Leaf}

theorem of_ite {P : Prop} [Decidable P] (h : (if P then 1 else 0) = 1) : P := by simpa using h

theorem le_spread {J : ℕ → ℕ} (h : J ∈ piAntidiag (range m) j) (hv : v < m) : J v ≤ j :=
  (single_le_sum (by simp) (mem_range.2 hv)).trans_eq (mem_piAntidiag.1 h).1

theorem lDigits_eq (h : m ≤ 12) (J : ℕ) : lDigits m J = ∑ v ∈ range m, sDig J v := by
  have h1 {v} (h : m ≤ v) : J % 32 ^ m / 32 ^ v = 0 := Nat.div_eq_of_lt ((Nat.mod_lt _ (by simp)).trans_le (Nat.pow_le_pow_right (by simp) h))
  have h2 x n : ∑ v ∈ range n, sDig x v + (∑ v ∈ range n, x / 32 ^ (v + 1)) * 31 + x / 32 ^ n = x := by
    induction n with
    --> ⊢ ∑ v ∈ range 0, sDig x v + (∑ v ∈ range 0, x / 32 ^ (v + 1)) * 31 + x / 32 ^ 0 = x
    | zero => simp
    --> ih : ∑ v ∈ range n, sDig x v + (∑ v ∈ range n, x / 32 ^ (v + 1)) * 31 + x / 32 ^ n = x
    --> ⊢ ∑ v ∈ range (n + 1), sDig x v + (∑ v ∈ range (n + 1), x / 32 ^ (v + 1)) * 31 + x / 32 ^ (n + 1) = x
    | succ n ih => rw [sum_range_succ, sum_range_succ, sDig_eq x n, pow_succ, ← Nat.div_div_eq_div_mul]; generalize x / 32 ^ n = y at *; /-> y : ℕ;  ih : ∑ v ∈ range n, sDig x v + (∑ v ∈ range n, x / 32 ^ (v + 1)) * 31 + y = x  ⊢ ∑ x_1 ∈ range n, sDig x x_1 + y % 32 + (∑ x_1 ∈ range n, x / 32 ^ (x_1 + 1) + y / 32) * 31 + y / 32 = x -/ omega
  have := h2 (J % 32 ^ m) 12
  --> this : ∑ v ∈ range 12, sDig (J % 32 ^ m) v + (∑ v ∈ range 12, J % 32 ^ m / 32 ^ (v + 1)) * 31 + J % 32 ^ m / 32 ^ 12 = J % 32 ^ m
  rw [eventually_constant_sum (fun v hv => by rw [sDig_eq, h1 hv, Nat.zero_mod]) h, sum_congr rfl fun v hv => sDig_mod (mem_range.1 hv), sum_range_succ, h1 h] at this
  --> this : ∑ v ∈ range m, sDig J v + (∑ x ∈ range 11, J % 32 ^ m / 32 ^ (x + 1) + 0) * 31 + 0 = J % 32 ^ m
  exact Nat.sub_eq_of_eq_add (by simpa only [sum_range_succ, sum_range_zero, zero_add, add_zero, Nat.reduceAdd, Nat.reducePow, sPow_eq] using this.symm)

theorem decode (h : m = 13 ∨ m < 13 ∧ c < 262144) : lShape (262144 * m + c) = c ∧ lMode (262144 * m + c) = m % 13 := by
  rw [lShape, lMode]; /-> ⊢ 262144 * m + c - min ((262144 * m + c) / 262144) 13 * 262144 = c ∧ min ((262144 * m + c) / 262144) 13 % 13 = m % 13 -/ omega

theorem lRaw_eq (h : lLive p ≠ 0) : lRaw p = lRawOf p := by rw [lRaw, lRaws, if_neg h, ite_self]

variable [Walk.Facts]

theorem lt_upto (hk : k < lyN) : c < sUpto k ↔ c < sAll ∧ sSize c ≤ k := by
  obtain ⟨-, h1, h2, -, h3⟩ := Walk.Facts.out.2.2.2.2.2.1
  --> h1 : sUpto (lyN - 2) = sFree;  h2 : sUpto (lyN - 1) = sAll
  --> h3 : ∀ k < lyN, sUpto (k - 1) ≤ sUpto k ∧ (k ≤ lSmall ∨ lOnes k ≠ 0 ∧ lCovers (lTrie k) k 159 ≠ 0 ∧ max sTabs lFine ≤ sUpto (k - 1))
  have m (a b : ℕ) (h : a ≤ b) : b < lyN → sUpto a ≤ sUpto b := h.rec (fun _ => le_rfl) fun _ ih h => (ih (by omega)).trans (h3 _ h).1
  by_cases hc : c < sAll
  swap; /-> hc : ¬c < sAll -/ · have := m k (lyN - 1); /-> this : k ≤ lyN - 1 → lyN - 1 < lyN → sUpto k ≤ sUpto (lyN - 1) -/ omega
  --> hc : c < sAll
  have : sUpto (sSize c - 1) ≤ c ∧ c < sUpto (sSize c) := (lt_or_ge c sFree).elim (fun h => (Walk.Facts.out.2.2.2.2.2.2.1 c h).imp_right (·.1))
    fun h => by rw [Nat.eq_sub_of_add_eq (unstored hc h).1, Nat.sub_sub, h1, h2]; /-> h : sFree ≤ c  ⊢ sFree ≤ c ∧ c < sAll -/ omega
  have := size_bounds hc; have := m k (sSize c - 1); have := m (sSize c) k; /-> this✝¹ : 0 < sSize c ∧ sSize c < lyN ∧ 0 < sWt c;  this✝ : k ≤ sSize c - 1 → sSize c - 1 < lyN → sUpto k ≤ sUpto (sSize c - 1);  this : sSize c ≤ k → k < lyN → sUpto (sSize c) ≤ sUpto k -/ omega

theorem small_or (hc : c < sAll) : (0 < sSize c ∧ sSize c < 13) ∧ (¬lSmall < sSize c ∧ c < 262144 ∧ (∀ m < 14, lValid (262144 * m + c) (sSize c) = 1) ∨
    lSmall < sSize c ∧ lOnes (sSize c) ≠ 0 ∧ lCovers (lTrie (sSize c)) (sSize c) 159 ≠ 0 ∧ sCapA c = 0 ∧ ¬c < lFine) := by
  obtain ⟨-, -, -, h1, h2⟩ := Walk.Facts.out.2.2.2.2.2.1
  --> h1 : lSmall + 1 < lyN
  --> h2 : ∀ k < lyN, sUpto (k - 1) ≤ sUpto k ∧ (k ≤ lSmall ∨ lOnes k ≠ 0 ∧ lCovers (lTrie k) k 159 ≠ 0 ∧ max sTabs lFine ≤ sUpto (k - 1))
  have h0 := size_bounds hc
  --> h0 : 0 < sSize c ∧ sSize c < lyN ∧ 0 < sWt c
  refine ⟨by have := lyN_le; omega, (em' (lSmall < sSize c)).imp (fun h => ?_) fun h => ?_⟩
  --> h : ¬lSmall < sSize c
  --> ⊢ ¬lSmall < sSize c ∧ c < 262144 ∧ ∀ m < 14, lValid (262144 * m + c) (sSize c) = 1
  · exact ⟨h, (Walk.Facts.out.2.2.2.2.2.2.1 c (by have := unstored hc; omega)).2.2.2.2.resolve_left h⟩
  --> h : lSmall < sSize c
  --> ⊢ lSmall < sSize c ∧ lOnes (sSize c) ≠ 0 ∧ lCovers (lTrie (sSize c)) (sSize c) 159 ≠ 0 ∧ sCapA c = 0 ∧ ¬c < lFine
  obtain ⟨a, b, _⟩ := (h2 _ h0.2.1).2.resolve_left h.not_ge
  --> a : lOnes (sSize c) ≠ 0;  b : lCovers (lTrie (sSize c)) (sSize c) 159 ≠ 0
  --> right✝ : max sTabs lFine ≤ sUpto (sSize c - 1)
  have := lt_upto (c := c) (k := sSize c - 1)
  --> this : sSize c - 1 < lyN → (c < sUpto (sSize c - 1) ↔ c < sAll ∧ sSize c ≤ sSize c - 1)
  exact ⟨h, a, b, cap_eq_zero (by omega), by omega⟩

theorem piece_spec (hc : c < sAll) (hm : m ≤ lModes c j) : lShape (piece c m j) = c ∧ lMode (piece c m j) = if j < sCapA c then m else 0 := by
  have := (small_or hc).imp_right fun h => h.imp (·.2.1) (·.2.2.2.1)
  --> this : (0 < sSize c ∧ sSize c < 13) ∧ (c < 262144 ∨ sCapA c = 0)
  rw [lModes] at hm
  --> hm : m ≤ if j < sCapA c then sSize c else 1
  refine (decode ?_).imp_right (·.trans ?_) <;> split_ifs at hm ⊢ <;> omega

def word (p k : ℕ) : ℕ := if lSmall < k ∧ lGain p / 128 = lOnes k then 0 else lRaw p

theorem kind_spec (p k v : ℕ) : lKindIn p k v < lDim 0 ∧ lKind (lKindIn p k v) 0 ≤ (if v + 1 = lMode p then lWindow p else 0) ∧
    lTv k (word p k) v ≤ lKind (lKindIn p k v) 1 := Walk.Facts.out.2.1.2 _ (by rw [lWindow]; split_ifs <;> omega) _ (lTv_bounds ..).2

theorem dom_raw (hc : c < sAll) (h : lShape p = c) (hw : m = 0 ∨ m = lRaw p) : Dom (shapes.mat c) (sSize c) (lTv (sSize c) m · / 256) := by
  obtain rfl | rfl : m = 0 ∨ m = lRawOf p := by rw [lRaw, lRaws] at hw; /-> hw : m = 0 ∨ m = if p < lPieces then if lLive p = 0 then 0 else lRawOf p else lRawOf p -/ split_ifs at hw <;> omega
  --> ⊢ Dom (shapes.mat c) (sSize c) fun x => ↑(lTv (sSize c) 0 x) / 256
  · exact fun x => by simpa [lTv, Shapes.mat] using dom_one (ok.inj c (mem_range.2 hc)) x
  --> ⊢ Dom (shapes.mat c) (sSize c) fun x => ↑(lTv (sSize c) (lRawOf p) x) / 256
  · subst h; /-> hc : lShape p < sAll  ⊢ Dom (shapes.mat (lShape p)) (sSize (lShape p)) fun x => ↑(lTv (sSize (lShape p)) (lRawOf p) x) / 256 -/ exact dom_fit hc _

theorem bin_spec {f a : ℕ} (h : f < 3 ∧ a < 312) : lLoss ^ f ≤ (a + f).choose f * pw (lBin f a) ∧ (a + f).choose f * pw (lBin f a) ≤ 1 ∧
    ∀ g < lDim 0, ∀ n, lBin f a < lSite g n (a + f) * 17179869184 := by
  obtain ⟨h1, h2, h3⟩ := Walk.Facts.out.2.2.1 f h.1 a h.2
  --> h1 : lLoss ^ f ≤ ↑((a + f).choose f) * pMass 0 (lBin f a)
  --> h2 : ↑((a + f).choose f) * pMass 0 (lBin f a) ≤ 1
  --> h3 : ∀ g < lDim 0, ∀ i < 12, lBin f a / 17179869184 < lSite g i (a + f)
  refine ⟨by simpa using h1, by simpa using h2, fun g hg n => ?_⟩
  --> g : ℕ;  hg : g < lDim 0;  n : ℕ
  have := And.intro (h3 g hg n) lyN_le
  --> this : (n < 12 → lBin f a / 17179869184 < lSite g n (a + f)) ∧ 4 ≤ lyN ∧ lyN ≤ 13 ∧ 2 ≤ lyC ∧ lyC ≤ 12
  have : lBin f a ≤ 1 * (2 ^ 48 - 1) := by rw [lBin, pUp, hFloor_eq]; /-> ⊢ min f 1 * min ⌊Real.log ↑((a + f).choose f) * pUnit + 1.3⌋₊ (2 ^ 48 - 1) ≤ 1 * (2 ^ 48 - 1) -/ gcongr <;> apply min_le_right
  rw [lSite] at *; split_ifs at * <;> omega

omit [Walk.Facts] in
theorem norm_le [H.Num.Facts] {g n a : ℕ} {s : Finset ℕ} (hs : ∀ r ∈ s, lKind g 0 - a ≤ r) (ht : m ≤ lKind g 1) (h0 : 0 < lSite g n a)
    (hn : n + 1 < lyN ∧ (lKind g 0 = 0 ∨ a < 32)) : √(∑ r ∈ s, r.factorial * (m / 256) ^ r * coeff (n + 1) (coef a r) ^ 2) ≤ coeff n (site g a) := by
  rw [site, coeff_mk, ← sum_filter_of_ne (p := (a + · ≤ 2 * lyC * (n + 1))) fun r _ e => (hG_ne_zero fun h => by simp [coef, h] at e).2.2.2]
  --> ⊢ √(∑ x ∈ s with a + x ≤ 2 * lyC * (n + 1), ↑x.factorial * (↑m / 256) ^ x * (coeff (n + 1)) (coef a x) ^ 2) ≤ if lSite g n a < 1073741824 then ms (n + 1) (lSite g n a) else 0
  by_cases e : a ≤ 2 * lyC * (n + 1)
  swap; /-> e : ¬a ≤ 2 * lyC * (n + 1) -/ · rw [filter_false_of_mem (by omega)]; /-> ⊢ √(∑ x ∈ ∅, …) ≤ … -/ simpa using ite_nonneg (ms_pos ..).le le_rfl
  --> e : a ≤ 2 * lyC * (n + 1)
  have h3 : 17179869184 * lSite g n a ≤ pCost (n + 1) (lNorm (lKind g 0 - a) (lKind g 1) (n + 1) a) ∧ lSite g n a < 1073741824 := by
    rw [lSite, if_pos ⟨hn.1, e, hn.2⟩, pCost, hFloor_eq]; omega
  refine le_trans (b := lNorm (lKind g 0 - a) (lKind g 1) (n + 1) a) (Real.sqrt_le_sqrt ?_) ?_
  swap; /-> ⊢ lNorm (lKind g 0 - a) (lKind g 1) (n + 1) a ≤ if lSite g n a < 1073741824 then ms (n + 1) (lSite g n a) else 0 -/ · grw [if_pos h3.2, le_abs_self (lNorm ..), pCost_spec (n := n + 1) (by omega), ms, mass, mass, pw_anti.antitone (Nat.cast_le.2 h3.1)]
  --> ⊢ ∑ x ∈ s with a + x ≤ 2 * lyC * (n + 1), … ≤ ∑ r ∈ range (2 * lyC * (n + 1) + 1 - a - (lKind g 0 - a)), lSquare (n + 1) a (lKind g 0 - a + r) * lPower (lKind g 1) (lKind g 0 - a + r)
  rw [← sum_Ico_eq_sum_range fun r => lSquare _ _ r * lPower _ r]
  --> ⊢ … ≤ ∑ k ∈ Ico (lKind g 0 - a) (2 * lyC * (n + 1) + 1 - a), lSquare (n + 1) a k * lPower (lKind g 1) k
  refine (sum_le_sum fun r hr => ?_).trans (sum_le_sum_of_subset_of_nonneg (fun r hr => ?_) fun _ _ _ => by unfold lSquare lPower; /-> x✝¹ : x✝² ∈ Ico (lKind g 0 - a) (2 * lyC * (n + 1) + 1 - a);  x✝ : x✝² ∉ {x ∈ s | a + x ≤ 2 * lyC * (n + 1)}  ⊢ 0 ≤ (if a + x✝² ≤ 2 * lyC * (n + 1) then ↑x✝².factorial * (↑((a + x✝²).choose a) * hG (n + 1) (a + x✝²)) ^ 2 else 0) * (↑(lKind g 1) / 256) ^ x✝² -/ positivity)
  --> r : ℕ;  hr : r ∈ {x ∈ s | a + x ≤ 2 * lyC * (n + 1)}
  --> ⊢ ↑r.factorial * (↑m / 256) ^ r * (coeff (n + 1)) (coef a r) ^ 2 ≤ lSquare (n + 1) a r * lPower (lKind g 1) r
  · grw [lSquare, if_pos (mem_filter.1 hr).2, lPower, coef, coeff_mk, mul_right_comm, ht]
  --> r : ℕ;  hr : r ∈ {x ∈ s | a + x ≤ 2 * lyC * (n + 1)}
  --> ⊢ r ∈ Ico (lKind g 0 - a) (2 * lyC * (n + 1) + 1 - a)
  · have := (mem_filter.1 hr).imp_left (hs r); rw [mem_Ico]; /-> this : lKind g 0 - a ≤ r ∧ a + r ≤ 2 * lyC * (n + 1)  ⊢ lKind g 0 - a ≤ r ∧ r < 2 * lyC * (n + 1) + 1 - a -/ omega

theorem leaf_le (hi : shapes.Mem i) (hm : i.mode ≠ 0) (hv : v < sSize i.c) : i.J v ≤ i.j ∧ i.F v ≤ i.η ∧ i.η ≤ 2 ∧ i.j + i.η < 312 :=
  ⟨le_spread hi.J hv, le_spread (hi.hil hm).2 hv, hi.η, hi.j.trans_le (by grw [lyN_le.2.1, lyN_le.2.2.2])⟩

theorem small_core (hi : shapes.Mem i) (hm : i.mode ≠ 0) : Small i.η (shapes.V i) (core i) := by
  have hc := mem_range.1 hi.c
  --> hc : i.c < sAll
  obtain ⟨h1, hF⟩ := hi.hil hm
  --> h1 : i.mode ≤ shapes.modes i.c (i.j + i.η);  hF : i.F ∈ shapes.spread i.c i.η
  have h := piece_spec hc h1
  --> h : lShape (piece i.c i.mode (i.j + i.η)) = i.c ∧ lMode (piece i.c i.mode (i.j + i.η)) = if i.j + i.η < sCapA i.c then i.mode else 0
  have h0 v (hv : v < sSize i.c) := bin_spec (f := i.F v) (a := i.J v) (by have := leaf_le hi hm hv; /-> v : ℕ;  hv : v < sSize i.c;  this : i.J v ≤ i.j ∧ i.F v ≤ i.η ∧ i.η ≤ 2 ∧ i.j + i.η < 312  ⊢ i.F v < 3 ∧ i.J v < 312 -/ omega)
  --> h0 : ∀ v < sSize i.c, lLoss ^ i.F v ≤ ↑((i.J v + i.F v).choose (i.F v)) * pw ↑(lBin (i.F v) (i.J v)) ∧ ↑((i.J v + i.F v).choose (i.F v)) * pw ↑(lBin (i.F v) (i.J v)) ≤ 1 ∧ ∀ g < lDim 0, ∀ (n : ℕ), lBin (i.F v) (i.J v) < lSite g n (i.J v + i.F v) * 17179869184
  rw [core]; generalize piece _ _ _ = p at *
  --> p : ℕ;  h : lShape p = i.c ∧ lMode p = if i.j + i.η < sCapA i.c then i.mode else 0
  --> ⊢ H.Small i.η (shapes.V i) (if ∑ v ∈ range (sSize i.c), i.F v * (2 * lColour i.c v + 1) = 4 then 0 else ∏ v ∈ range (sSize i.c), (pw ↑(lBin (i.F v) (i.J v)))⁻¹ • (X * site (lKindIn p (sSize i.c) v) (i.J v + i.F v)))
  convert (dom_raw (m := word p (sSize i.c)) hc h.1 (ite_eq_or_eq ..)).small hi hm
    (x := if ∑ v ∈ range (sSize i.c), i.F v * (2 * lColour i.c v + 1) = 4 then 0 else ∏ v ∈ range (sSize i.c), (pw (lBin (i.F v) (i.J v)))⁻¹)
    (b := fun v => X * site (lKindIn p (sSize i.c) v) (i.J v + i.F v)) (fun ω _ => ?_) (fun v hv n hn => ?_) using 1
  --> ⊢ … = (if ∑ v ∈ range (sSize i.c), i.F v * (2 * lColour i.c v + 1) = 4 then 0 else ∏ v ∈ range (sSize i.c), (pw ↑(lBin (i.F v) (i.J v)))⁻¹) • ∏ v ∈ range (shapes.size i.c), X * site (lKindIn p (sSize i.c) v) (i.J v + i.F v)
  · simp only [ite_smul, zero_smul, shapes_size, prod_smul]
  --> ω : ℕ;  x✝ : ω < 2
  --> ⊢ ↑(shapes.ways i i.F ω) ≤ if … then 0 else ∏ v ∈ range (sSize i.c), (pw ↑(lBin (i.F v) (i.J v)))⁻¹
  · split_ifs with e
    swap
    --> e : ¬∑ v ∈ range (sSize i.c), i.F v * (2 * lColour i.c v + 1) = 4
    --> ⊢ ↑(shapes.ways i i.F ω) ≤ ∏ v ∈ range (sSize i.c), (pw ↑(lBin (i.F v) (i.J v)))⁻¹
    · rw [Shapes.ways, Nat.cast_prod]
      --> ⊢ ∏ i_1 ∈ range (shapes.size i.c), ↑(if i.F i_1 = 0 ∨ par (shapes.site i.c i_1) = ω then (i.J i_1 + i.F i_1).choose (i.F i_1) else 0) ≤ …
      refine prod_le_prod (fun _ _ => Nat.cast_nonneg _) fun v hv => ?_
      --> v : ℕ;  hv : v ∈ range (shapes.size i.c)
      --> ⊢ ↑(if i.F v = 0 ∨ par (shapes.site i.c v) = ω then (i.J v + i.F v).choose (i.F v) else 0) ≤ (pw ↑(lBin (i.F v) (i.J v)))⁻¹
      rw [← one_div, le_div_iff₀ (pw_pos _)]; split; /-> h✝ : i.F v = 0 ∨ par (shapes.site i.c v) = ω  ⊢ ↑((i.J v + i.F v).choose (i.F v)) * pw ↑(lBin (i.F v) (i.J v)) ≤ 1 -/ exacts [(h0 v (mem_range.1 hv)).2.1, by simp]
    --> e : ∑ v ∈ range (sSize i.c), i.F v * (2 * lColour i.c v + 1) = 4  ⊢ ↑(shapes.ways i i.F ω) ≤ 0
    refine Nat.cast_nonpos.2 (by_contra fun a => ?_)
    --> a : ¬shapes.ways i i.F ω = 0  ⊢ False
    rw [sum_congr rfl (g := (i.F · * (2 * ω + 1))), ← sum_mul, ← shapes_size, (mem_piAntidiag.1 hF).1] at e
    --> e : i.η * (2 * ω + 1) = 4
    · have := hi.η; /-> this : i.η ≤ 2 -/ interval_cases ω <;> omega
    --> ⊢ ∀ x ∈ range (sSize i.c), i.F x * (2 * lColour i.c x + 1) = i.F x * (2 * ω + 1)
    intro v hv
    --> v : ℕ;  hv : v ∈ range (sSize i.c)  ⊢ i.F v * (2 * lColour i.c v + 1) = i.F v * (2 * ω + 1)
    obtain a | rfl := (ite_ne_right_iff.1 (prod_ne_zero_iff.1 a v hv)).1
    --> a : i.F v = 0
    exacts [by simp only [a, zero_mul], congrArg _ (by simp only [par, shapes_site, lColour]; /-> x✝ : par (shapes.site i.c v) < 2;  a : ¬shapes.ways i i.F (par (shapes.site i.c v)) = 0  ⊢ 2 * ((sDig (sX i.c) v + sDig (sY i.c) v) % 2) + 1 = 2 * ((↑(sDig (sX i.c) v) + ↑(sDig (sY i.c) v)) % 2).toNat + 1 -/ omega)]
  --> v : ℕ;  hv : v < shapes.size i.c;  n : ℕ;  hn : n < lyN
  --> ⊢ √(∑ r ∈ Shapes.win (shapes.cap i.c (i.j + i.η) (i.J + i.F)) i.mode v, ↑r.factorial * (↑(lTv (sSize i.c) (word p (sSize i.c)) v) / 256) ^ r * (coeff n) (coef (i.J v + i.F v) r) ^ 2) ≤ (coeff n) …
  obtain _ | n := n
  --> hn : 0 < lyN  ⊢ √(∑ r ∈ …, … * (coeff 0) (coef (i.J v + i.F v) r) ^ 2) ≤ (coeff 0) …
  · rw [sum_eq_zero fun r _ => by rw [not_imp_comm.1 (fits_coef _ r 0 hn) (by omega)]; simp]; /-> ⊢ √0 ≤ (coeff 0) (X * site (lKindIn p (sSize i.c) v) (i.J v + i.F v)) -/ simp
  --> hn : n + 1 < lyN  ⊢ √(∑ r ∈ …, … * (coeff (n + 1)) (coef (i.J v + i.F v) r) ^ 2) ≤ (coeff (n + 1)) …
  obtain ⟨f1, f2, f3⟩ := kind_spec p (sSize i.c) v
  --> f1 : lKindIn p (sSize i.c) v < lDim 0
  --> f2 : lKind (lKindIn p (sSize i.c) v) 0 ≤ if v + 1 = lMode p then lWindow p else 0
  --> f3 : lTv (sSize i.c) (word p (sSize i.c)) v ≤ lKind (lKindIn p (sSize i.c) v) 1
  replace f2 : lKind (lKindIn p (sSize i.c) v) 0 = 0 ∨ i.j + i.η < sCapA i.c ∧ v + 1 = i.mode ∧ lKind (lKindIn p (sSize i.c) v) 0 ≤ sCapD i.c v := by
    rw [lWindow, h.1] at f2; replace h := h.2; generalize lMode p = m at h f2; clear * - h f2
    --> m : ℕ;  h : m = if i.j + i.η < sCapA i.c then i.mode else 0
    --> f2 : lKind (lKindIn p (sSize i.c) v) 0 ≤ if v + 1 = m then if m = 0 then 0 else min (sCapD i.c (m - 1)) 127 else 0
    split at f2
    --> h✝ : v + 1 = m
    --> f2 : lKind (lKindIn p (sSize i.c) v) 0 ≤ if m = 0 then 0 else min (sCapD i.c (m - 1)) 127
    exacts [by subst ‹v + 1 = m›; rw [if_neg (by simp), Nat.add_sub_cancel] at f2; split at h <;> omega, by omega]
  have := And.intro (leaf_le hi hm hv) (capA_le i.c)
  --> this : (i.J v ≤ i.j ∧ i.F v ≤ i.η ∧ i.η ≤ 2 ∧ i.j + i.η < 312) ∧ sCapA i.c ≤ 32
  rw [coeff_succ_X_mul]
  --> ⊢ … ≤ (coeff n) (site (lKindIn p (sSize i.c) v) (i.J v + i.F v))
  refine norm_le (fun r hr => le_trans ?_ (mem_Ico.1 hr).1) f3 (Nat.pos_of_mul_pos_right ((h0 v hv).2.2 _ f1 n).pos) (by omega)
  --> r : ℕ;  hr : r ∈ Shapes.win (shapes.cap i.c (i.j + i.η) (i.J + i.F)) i.mode v
  --> ⊢ lKind (lKindIn p (sSize i.c) v) 0 - (i.J v + i.F v) ≤ if v + 1 = i.mode then shapes.cap i.c (i.j + i.η) (i.J + i.F) v else 0
  obtain e | e := f2
  --> e : lKind (lKindIn p (sSize i.c) v) 0 = 0
  exacts [by omega, by grw [e.2.2]; simp only [Shapes.cap, shapes, e, if_true]; /-> e : i.j + i.η < sCapA i.c ∧ v + 1 = i.mode ∧ lKind (lKindIn p (sSize i.c) v) 0 ≤ sCapD i.c v  ⊢ sCapD i.c v - (i.J v + i.F v) ≤ sCapD i.c v - (i.J + i.F) v -/ rfl]

theorem W_ok (hi : shapes.Mem i) (hm : i.mode ≠ 0) : (W i).Ok shapes i := by
  refine ⟨(small_core hi hm).pos, ⟨_, le_rfl, (small_core hi hm).pos.holder, fun α h =>
    ⟨fun _ _ => small_core hi hm α h, fun _ _ => small_core hi hm α h, fun _ _ n hn => by simp⟩⟩, ?_⟩
  --> ⊢ ∀ n < lyN, (coeff n) (W i).bar ≠ 0 → shapes.size i.c ≤ n ∧ i.j + i.η ≤ 2 * lyC * n
  rw [W_bar, core]; split
  --> h✝ : ∑ v ∈ range (sSize i.c), i.F v * (2 * lColour i.c v + 1) = 4
  --> ⊢ ∀ n < lyN, (coeff n) 0 ≠ 0 → shapes.size i.c ≤ n ∧ i.j + i.η ≤ 2 * lyC * n
  · simp
  --> h✝ : ¬∑ v ∈ range (sSize i.c), i.F v * (2 * lColour i.c v + 1) = 4
  --> ⊢ ∀ n < lyN, (coeff n) (∏ v ∈ range (sSize i.c), (pw ↑(lBin (i.F v) (i.J v)))⁻¹ • (X * site (lKindIn (piece i.c i.mode (i.j + i.η)) (sSize i.c) v) (i.J v + i.F v))) ≠ 0 → …
  rw [← (mem_piAntidiag.1 hi.J).1, ← (mem_piAntidiag.1 (hi.hil hm).2).1, ← sum_add_distrib]
  --> ⊢ ∀ n < lyN, (coeff n) (∏ v ∈ range (sSize i.c), (pw ↑(lBin (i.F v) (i.J v)))⁻¹ • (X * site (lKindIn (piece i.c i.mode (∑ x ∈ range (shapes.size i.c), (i.J x + i.F x))) (sSize i.c) v) (i.J v + i.F v))) ≠ 0 → shapes.size i.c ≤ n ∧ ∑ x ∈ range (shapes.size i.c), (i.J x + i.F x) ≤ 2 * lyC * n
  change Fits (sSize i.c) _ _
  --> ⊢ Fits (sSize i.c) … (∏ v ∈ range (sSize i.c), (pw ↑(lBin (i.F v) (i.J v)))⁻¹ • (X * site (lKindIn (piece i.c i.mode (∑ x ∈ range (shapes.size i.c), (i.J x + i.F x))) (sSize i.c) v) (i.J v + i.F v)))
  nth_rw 1 [← card_range (sSize i.c), card_eq_sum_ones]
  --> ⊢ Fits (∑ x ∈ range (sSize i.c), 1) … …
  refine Fits.prod fun v hv n _ h => ?_
  --> v : ℕ;  hv : v ∈ (range (sSize i.c)).val;  n : ℕ;  x✝ : n < lyN
  --> h : (coeff n) ((pw ↑(lBin (i.F v) (i.J v)))⁻¹ • (X * site (lKindIn (piece i.c i.mode (∑ x ∈ range (shapes.size i.c), (i.J x + i.F x))) (sSize i.c) v) (i.J v + i.F v))) ≠ 0
  --> ⊢ 1 ≤ n ∧ i.J v + i.F v ≤ 2 * lyC * n
  rw [map_smul] at h; replace h := right_ne_zero_of_smul h
  --> h : (coeff n) … ≠ 0
  cases n <;> simp only [coeff_zero_X_mul, coeff_succ_X_mul, site, coeff_mk, ite_ne_right_iff, ne_self_iff_false] at h
  --> x✝ : n✝ + 1 < lyN
  --> h : lSite … n✝ (i.J v + i.F v) < 1073741824 ∧ ms (n✝ + 1) (lSite (lKindIn (piece i.c i.mode (∑ x ∈ range (shapes.size i.c), (i.J x + i.F x))) (sSize i.c) v) n✝ (i.J v + i.F v)) ≠ 0
  --> ⊢ 1 ≤ n✝ + 1 ∧ i.J v + i.F v ≤ 2 * lyC * (n✝ + 1)
  replace h := h.1; rw [lSite] at h; /-> h : (if n✝ + 1 < lyN ∧ i.J v + i.F v ≤ 2 * lyC * (n✝ + 1) ∧ (lKind … 0 = 0 ∨ i.J v + i.F v < 32) then pCost (n✝ + 1) (lNorm (lKind … 0 - (i.J v + i.F v)) (lKind (lKindIn (piece i.c i.mode (∑ x ∈ range (shapes.size i.c), (i.J x + i.F x))) (sSize i.c) v) 1) (n✝ + 1) (i.J v + i.F v)) / 17179869184 else 2147483648) < 1073741824 -/ split at h <;> omega

omit [Walk.Facts] in
@[simp] theorem lLook_zero (x : ℕ) : lLook x 0 = 0 := by simp [lLook]

/-- What the evaluator reads from the words `a` and `J` of the leaf `i`. -/
structure Read (a J : ℕ) (i : Leaf) : Prop where
  leg : ∀ v < sSize i.c, lLeg a v = i.F v
  bar : (W i).bar = ∏ v ∈ range (sSize i.c), .mk fun n =>
    if lLook (lIndex (lWhich a J) a J v) n = 0 then 0 else mass n (lLook (lIndex (lWhich a J) a J v) n)
  dom : Dom (shapes.mat i.c) (sSize i.c) (lTv (sSize i.c) (lT a J) · / 256)

theorem read {ent} {a J : ℕ} (ha : shapes.Head ent a i) (hm : i.mode ≠ 0) (hJ : ∀ v < sSize i.c, J / 32 ^ v % 32 = i.J v) : Read a J i := by
  have hc := mem_range.1 ha.mem.c
  --> hc : i.c < sAll
  have h := piece_spec hc (ha.mem.hil hm).1
  --> h : lShape (piece i.c i.mode (i.j + i.η)) = i.c ∧ lMode (piece i.c i.mode (i.j + i.η)) = if i.j + i.η < sCapA i.c then i.mode else 0
  have h0 := And.intro (size_bounds hc) lyN_le
  --> h0 : (0 < sSize i.c ∧ sSize i.c < lyN ∧ 0 < sWt i.c) ∧ 4 ≤ lyN ∧ lyN ≤ 13 ∧ 2 ≤ lyC ∧ lyC ≤ 12
  have h1 : lDigits (sSize i.c) J = i.j :=
    (lDigits_eq (by omega) J).trans ((sum_congr rfl fun v hv => hJ v (mem_range.1 hv)).trans (mem_piAntidiag.1 ha.mem.J).1)
  have e : a / 512 % 536870912 = i.c := ha.c
  have h2 : lWhich a J = piece i.c i.mode (i.j + i.η) := by rw [lWhich, e, h1, ha.mode, ha.η, piece]
  have h3 v (hv : v < sSize i.c) : lLeg a v = i.F v := by simpa [lLeg, pow_mul] using ha.hil hm v hv
  refine ⟨h3, ?_, ?_⟩
  swap; /-> ⊢ Dom (shapes.mat i.c) (sSize i.c) fun x => ↑(lTv (sSize i.c) (lT a J) x) / 256 -/ · simp only [lT, e, h2]; split_ifs; /-> h✝ : lSmall < sSize i.c  ⊢ Dom (shapes.mat i.c) (sSize i.c) fun x => ↑(lTv (sSize i.c) (lSearch (sSize i.c) (sX i.c) (sY i.c)) x) / 256 -/ exacts [dom_fit hc _, dom_raw hc h.1 (.inr rfl), dom_fit hc _]
  --> ⊢ (W i).bar = ∏ v ∈ range (sSize i.c), PowerSeries.mk fun n => if lLook (lIndex (lWhich a J) a J v) n = 0 then 0 else mass n (lLook (lIndex (lWhich a J) a J v) n)
  rw [W_bar, core, show ∑ v ∈ _, _ = lMixed i.c a from sum_congr rfl fun v hv => by rw [h3 v (mem_range.1 hv)]; /-> v : ℕ;  hv : v ∈ range (sSize i.c)  ⊢ i.F v * (2 * lColour i.c v + 1) = if i.F v = 0 then 0 else i.F v * (2 * lColour i.c v + 1) -/ split <;> simp [*]]
  --> ⊢ (if lMixed i.c a = 4 then 0 else ∏ v ∈ range (sSize i.c), (pw ↑(lBin (i.F v) (i.J v)))⁻¹ • (X * site (lKindIn (piece i.c i.mode (i.j + i.η)) (sSize i.c) v) (i.J v + i.F v))) = …
  simp only [lIndex, h2, h.1]
  --> ⊢ … = ∏ x ∈ range (sSize i.c), PowerSeries.mk fun n => if lLook (if x = 0 ∧ lMixed i.c a = 4 then 3 else lLeg a x + 4 * (sDig J x + 32 * lKindIn (piece i.c i.mode (i.j + i.η)) (sSize i.c) x)) n = 0 then 0 else mass n (lLook (if x = 0 ∧ lMixed i.c a = 4 then 3 else lLeg a x + 4 * (sDig J x + 32 * lKindIn (piece i.c i.mode (i.j + i.η)) (sSize i.c) x)) n)
  split <;> rename_i e
  --> e : lMixed i.c a = 4
  --> ⊢ 0 = ∏ x ∈ range (sSize i.c), PowerSeries.mk fun n => if lLook (if x = 0 ∧ lMixed i.c a = 4 then 3 else lLeg a x + 4 * (sDig J x + 32 * lKindIn (piece i.c i.mode (i.j + i.η)) (sSize i.c) x)) n = 0 then 0 else mass n (lLook (if x = 0 ∧ lMixed i.c a = 4 then 3 else lLeg a x + 4 * (sDig J x + 32 * lKindIn (piece i.c i.mode (i.j + i.η)) (sSize i.c) x)) n)
  · exact (prod_eq_zero (mem_range.2 h0.1.1) (by ext; simp [e, lLook])).symm
  --> e : ¬lMixed i.c a = 4  ⊢ (long)
  refine prod_congr rfl fun v hv => ?_
  --> v : ℕ;  hv : v ∈ range (sSize i.c)
  --> ⊢ … = PowerSeries.mk fun n => if lLook (if v = 0 ∧ lMixed i.c a = 4 then 3 else lLeg a v + 4 * (sDig J v + 32 * lKindIn (piece i.c i.mode (i.j + i.η)) (sSize i.c) v)) n = 0 then 0 else mass n (lLook (if v = 0 ∧ lMixed i.c a = 4 then 3 else lLeg a v + 4 * (sDig J v + 32 * lKindIn (piece i.c i.mode (i.j + i.η)) (sSize i.c) v)) n)
  rw [mem_range] at hv
  --> hv : v < sSize i.c
  rw [if_neg (e ·.2), h3 v hv, ← hJ v hv, ← sDig_eq]
  --> ⊢ (pw ↑(lBin (i.F v) (sDig J v)))⁻¹ • (X * site … (sDig J v + i.F v)) = PowerSeries.mk fun n => if lLook (i.F v + …) n = 0 then 0 else mass n (lLook (i.F v + …) n)
  have hg := (kind_spec (piece i.c i.mode (i.j + i.η)) (sSize i.c) v).1
  --> hg : lKindIn (piece i.c i.mode (i.j + i.η)) (sSize i.c) v < lDim 0
  generalize lKindIn _ _ v = g at *; generalize hx : i.F v + _ = x
  --> g : ℕ;  hg : g < lDim 0;  x : ℕ;  hx : i.F v + 4 * (sDig J v + 32 * g) = x
  --> ⊢ (pw ↑(lBin (i.F v) (sDig J v)))⁻¹ • (X * site g (sDig J v + i.F v)) = PowerSeries.mk fun n => if lLook x n = 0 then 0 else mass n (lLook x n)
  replace hx : i.F v ≠ 3 ∧ x % 4 = i.F v ∧ x / 128 = g ∧ x / 4 % 32 = sDig J v := by have := leaf_le ha.mem hm hv; have := sDig_lt J v; /-> this✝ : i.J v ≤ i.j ∧ i.F v ≤ i.η ∧ i.η ≤ 2 ∧ i.j + i.η < 312;  this : sDig J v < 32 -/ omega
  ext (_ | n)
  --> ⊢ (coeff 0) ((pw ↑(lBin (i.F v) (sDig J v)))⁻¹ • (X * site g (sDig J v + i.F v))) = (coeff 0) (PowerSeries.mk …)
  · simp
  --> n : ℕ
  --> ⊢ (coeff (n + 1)) ((pw ↑(lBin (i.F v) (sDig J v)))⁻¹ • (X * site g (sDig J v + i.F v))) = (coeff (n + 1)) (PowerSeries.mk …)
  have := (bin_spec (f := i.F v) (a := sDig J v) (by omega)).2.2 g hg n
  --> this : lBin (i.F v) (sDig J v) < lSite g n (sDig J v + i.F v) * 17179869184
  simp only [site, map_smul, coeff_succ_X_mul, coeff_mk, lLook, hx, n.succ_ne_zero, or_self, if_false]
  by_cases a : lSite g n (sDig J v + i.F v) < 1073741824 <;>
    simp [a, Nat.sub_ne_zero_of_lt this, ← ms_eq, mass, this.le, pw_sub, inv_mul_eq_div, mul_div_assoc]

end

end Hil
end

section -- Inner.Wick
/-! More on hafnians: permutations, degrees that are too large, and block-diagonal matrices. -/

namespace Inner

open Finset PowerSeries H

set_option maxHeartbeats 200000

variable {A B : ℕ → ℕ → ℝ} {k c : ℕ} {r q len : ℕ → ℕ} {t : ℕ → ℝ} {s s' : ℕ → Finset ℕ} {f f' : ℕ → ℕ → ℝ⟦X⟧}

structure Sym (A : ℕ → ℕ → ℝ) : Prop where
  symm : ∀ u v, A u v = A v u
  diag : ∀ v, A v v = 0

theorem Sym.comp (h : Sym A) (σ : ℕ → ℕ) : Sym fun u v => A (σ u) (σ v) := ⟨fun _ _ => h.1 .., fun _ => h.2 _⟩

theorem mom_congr (hA : Sym A) (hB : Sym B) (h : ∀ u < k, ∀ v < k, A u v = B u v) : mom A k r = mom B k r := by
  induction r using deg_induction k with
  --> h : ∀ v < k, r v = 0
  | zero r h => rw [mom_zero hA.1 h, mom_zero hB.1 h]
  --> u : ℕ;  hu : u < k;  ih : ∀ q ≤ r, mom A k q = mom B k q
  --> ⊢ mom A k (r + Pi.single u 1) = mom B k (r + Pi.single u 1)
  | succ r u hu ih => simp +contextual [mom_add_single hA.1 hu, mom_add_single hB.1 hu, ih _ tsub_le_self, sum_range, h u hu]

theorem mom_perm (hA : Sym A) (σ : Equiv.Perm ℕ) (h : ∀ v, v ∈ range k ↔ σ v ∈ range k) :
    mom (fun u v => A (σ u) (σ v)) k (fun v => r (σ v)) = mom A k r := by
  have := gauss_prod_pow (k := k) (r := fun v => r (σ v)) (hA.comp σ).1 (.id _) hA.1 σ (by simp) 1
  --> this : (LY.gauss A) (∏ v ∈ range k, 1 v • MvPolynomial.X (σ v) ^ r (σ v)) = (RingHom.id ℝ) (mom (fun u v => A (σ u) (σ v)) k fun v => r (σ v)) * ∏ v ∈ range k, 1 v
  rw [mom.eq_1 A, ← prod_equiv σ h fun _ _ => rfl]; /-> ⊢ … = (LY.gauss A) (∏ i ∈ range k, MvPolynomial.X (σ i) ^ r (σ i)) -/ simpa using this.symm

theorem mom_large (hA : Sym A) (hc : c < k) (h : ∑ v ∈ range k, r v < 2 * r c) : mom A k r = 0 := by
  induction r using deg_induction k with
  --> h0 : ∀ v < k, r v = 0
  | zero r h0 => simp [h0 c hc] at h
  | succ r u hu ih =>
    --> u : ℕ;  hu : u < k;  ih : ∀ q ≤ r, ∑ v ∈ range k, q v < 2 * q c → mom A k q = 0
    --> h : ∑ v ∈ range k, (r + Pi.single u 1) v < 2 * (r + Pi.single u 1) c
    --> ⊢ mom A k (r + Pi.single u 1) = 0
    refine (mom_add_single hA.1 hu).trans (sum_eq_zero fun v hv => mul_eq_zero_of_ne_zero_imp_eq_zero fun h0 => ih _ tsub_le_self ?_)
    --> v : ℕ;  hv : v ∈ range k;  h0 : A u v * ↑(r v) ≠ 0
    --> ⊢ ∑ v_1 ∈ range k, (r - Pi.single v 1) v_1 < 2 * (r - Pi.single v 1) c
    obtain ⟨r, rfl⟩ := exists_add_single (r := r) (u := v) fun e => by simp [e] at h0
    --> ih : ∀ q ≤ r + Pi.single v 1, ∑ v ∈ range k, q v < 2 * q c → mom A k q = 0
    --> h : ∑ v_1 ∈ range k, (r + Pi.single v 1 + Pi.single u 1) v_1 < 2 * (r + Pi.single v 1 + Pi.single u 1) c
    --> h0 : A u v * ↑((r + Pi.single v 1) v) ≠ 0
    --> ⊢ ∑ v_1 ∈ range k, (r + Pi.single v 1 - Pi.single v 1) v_1 < 2 * (r + Pi.single v 1 - Pi.single v 1) c
    have : u ≠ v := fun e => by simp [e, hA.2] at h0
    rw [sum_add_single hu, sum_add_single (mem_range.1 hv)] at h
    --> h : ∑ v ∈ range k, r v + 1 + 1 < 2 * (r + Pi.single v 1 + Pi.single u 1) c
    simp [Pi.single_apply] at h ⊢; /-> h : ∑ v ∈ range k, r v + 1 + 1 < 2 * ((r c + if c = v then 1 else 0) + if c = u then 1 else 0)  ⊢ ∑ x ∈ range k, r x < 2 * r c -/ split_ifs at h <;> omega

theorem abs_mom_le (hA : Sym A) (h : Dom A k t) : |mom A k r| ≤ ∏ v ∈ range k, √((r v).factorial * t v ^ r v) := by
  have e : cube k ({r ·}) = {fun v => if v < k then r v else 0} := by ext; simp [mem_cube, funext_iff]; /-> ⊢ ((∀ v < k, a✝ v = r v) ∧ ∀ (v : ℕ), ¬a✝ v = 0 → v < k) ↔ ∀ (x : ℕ), a✝ x = if x < k then r x else 0 -/ grind
  simpa [e, mom, prod_range] using h.abs_sum_le hA.1 hA.2 ({r ·}) 1

noncomputable def wick (A : ℕ → ℕ → ℝ) (k : ℕ) (s : ℕ → Finset ℕ) (f : ℕ → ℕ → ℝ⟦X⟧) : ℝ⟦X⟧ :=
  ∑ r ∈ cube k s, mom A k r • ∏ v ∈ range k, f v (r v)

theorem sum_cube_add (l : ℕ) (F G : (ℕ → ℕ) → ℝ⟦X⟧) (h : ∀ r l a, F (Function.update r (k + l) a) = F r) :
    ∑ r ∈ cube (k + l) s, F r * G (fun v => r (k + v)) = (∑ r ∈ cube k s, F r) * ∑ r ∈ cube l fun v => s (k + v), G r := by
  induction l generalizing G with
  --> ⊢ (∑ r ∈ cube (k + 0) s, F r * G fun v => r (k + v)) = (∑ r ∈ cube k s, F r) * ∑ r ∈ cube 0 fun v => s (k + v), G r
  | zero => simp [sum_mul]; congr! 3 with r hr; ext v; have := (mem_cube.1 hr).2 (k + v); simp; /-> r : ℕ → ℕ;  hr : r ∈ cube k s;  v : ℕ;  this : r (k + v) ≠ 0 → k + v < k  ⊢ r (k + v) = 0 -/ omega
  | succ l ih =>
    --> ih : ∀ (G : (ℕ → ℕ) → ℝ⟦X⟧), (∑ r ∈ cube (k + l) s, F r * G fun v => r (k + v)) = (∑ r ∈ cube k s, F r) * ∑ r ∈ cube l fun v => s (k + v), G r
    --> ⊢ (∑ r ∈ cube (k + (l + 1)) s, F r * G fun v => r (k + v)) = (∑ r ∈ cube k s, F r) * ∑ r ∈ cube (l + 1) fun v => s (k + v), G r
    rw [← add_assoc, sum_cube_succ, sum_cube_succ, ← ih]
    --> ⊢ (∑ r ∈ cube (k + l) s, ∑ a ∈ s (k + l), F (Function.update r (k + l) a) * G fun v => Function.update r (k + l) a (k + v)) = ∑ r ∈ cube (k + l) s, F r * ∑ a ∈ s (k + l), G (Function.update (fun v => r (k + v)) l a)
    simp only [h, mul_sum, Function.update_comp_eq_of_injective' _ (add_right_injective k)]

theorem wick_add (hA : Sym A) (l : ℕ) (h : ∀ u < k, ∀ v < l, A u (k + v) = 0) :
    wick A (k + l) s f = wick A k s f * wick (fun u v => A (k + u) (k + v)) l (fun v => s (k + v)) fun v => f (k + v) := by
  refine .trans ?_ (sum_cube_add _ _ _ fun r l a => ?_)
  --> ⊢ wick A (k + l) s f = ∑ r ∈ cube (k + l) s, (mom A k r • ∏ v ∈ range k, f v (r v)) * (mom (fun u v => A (k + u) (k + v)) l fun v => r (k + v)) • ∏ v ∈ range l, (fun v => f (k + v)) v ((fun v => r (k + v)) v)
  · simp only [wick, mom_add hA.1 l h, prod_range_add, smul_mul_smul]
  --> h : ∀ u < k, ∀ v < l✝, A u (k + v) = 0;  r : ℕ → ℕ;  a : ℕ
  --> ⊢ mom A k (Function.update r (k + l) a) • ∏ v ∈ range k, f v (Function.update r (k + l) a v) = mom A k r • ∏ v ∈ range k, f v (r v)
  · simp [mom, prod_range, show ∀ v : Fin k, v ≠ k + l by omega]

theorem wick_congr (hA : Sym A) (hB : Sym B) (h : ∀ u < k, (∀ v < k, A u v = B u v) ∧ s u = s' u ∧ f u = f' u) :
    wick A k s f = wick B k s' f' :=
  sum_congr (by ext; simp +contextual only [mem_cube, h]) fun r _ => by simp [mom_congr hA hB (h · · |>.1), prod_range, h]

theorem exists_block {v : ℕ} (h : v < ∑ q ∈ range c, len q) : ∃ q < c, ∃ u < len q, v = ∑ p ∈ range q, len p + u := by
  induction c with
  --> h : v < ∑ q ∈ range 0, len q  ⊢ ∃ q < 0, ∃ u < len q, v = ∑ p ∈ range q, len p + u
  | zero => simp at h
  | succ c ih =>
    --> ih : v < ∑ q ∈ range c, len q → ∃ q < c, ∃ u < len q, v = ∑ p ∈ range q, len p + u
    --> h : v < ∑ q ∈ range (c + 1), len q  ⊢ ∃ q < c + 1, ∃ u < len q, v = ∑ p ∈ range q, len p + u
    rw [sum_range_succ] at h
    --> h : v < ∑ x ∈ range c, len x + len c
    obtain a | a := lt_or_ge v (∑ q ∈ range c, len q)
    --> a : v < ∑ q ∈ range c, len q
    exacts [(ih a).imp fun _ h => ⟨by omega, h.2⟩, ⟨c, by omega, v - ∑ q ∈ range c, len q, by omega⟩]

theorem prod_blocks (F : ℕ → ℝ⟦X⟧) : ∏ v ∈ range (∑ q ∈ range c, len q), F v = ∏ q ∈ range c, ∏ v ∈ range (len q), F (∑ p ∈ range q, len p + v) := by
  induction c with
  --> ⊢ ∏ v ∈ range (∑ q ∈ range 0, len q), F v = ∏ q ∈ range 0, ∏ v ∈ range (len q), F (∑ p ∈ range q, len p + v)
  | zero => rfl
  --> ih : ∏ v ∈ range (∑ q ∈ range c, len q), F v = ∏ q ∈ range c, ∏ v ∈ range (len q), F (∑ p ∈ range q, len p + v)
  --> ⊢ ∏ v ∈ range (∑ q ∈ range (c + 1), len q), F v = ∏ q ∈ range (c + 1), …
  | succ c ih => rw [sum_range_succ, prod_range_add, ih, prod_range_succ]

variable {B : ℕ → ℕ → ℕ → ℝ} {off : ℕ → ℕ} (ho : ∀ q, ∑ p ∈ range q, len p = off q)
  (h : ∀ p < c, ∀ u < len p, ∀ q < c, ∀ v < len q, A (off p + u) (off q + v) = if p = q then B p u v else 0)
include ho h

theorem wick_blocks {s' : ℕ → ℕ → _} {f' : ℕ → ℕ → _} (hA : Sym A) (hB : ∀ q, Sym (B q))
    (hs : ∀ q < c, ∀ v < len q, s (off q + v) = s' q v ∧ f (off q + v) = f' q v) :
    wick A (off c) s f = ∏ q ∈ range c, wick (B q) (len q) (s' q) (f' q) := by
  refine (prod_range_induction _ (fun c => wick A (off c) s f) (by simp [← ho, wick, mom_zero hA.1]) _ fun q hq => ?_).symm
  --> q : ℕ;  hq : q < c
  --> ⊢ wick A (off (q + 1)) s f = wick A (off q) s f * wick (B q) (len q) (s' q) (f' q)
  rw [← ho, sum_range_succ, ho, wick_add hA, wick_congr (hA.comp _) (hB q) fun u hu => ⟨by simp +contextual [h, hq, hu], hs q hq u hu⟩]
  --> ⊢ ∀ u < off q, ∀ v < len q, A u (off q + v) = 0
  intro u hu v hv
  --> u : ℕ;  hu : u < off q;  v : ℕ;  hv : v < len q
  obtain ⟨p, hp, u, a, rfl⟩ := exists_block (ho q ▸ hu)
  --> p : ℕ;  hp : p < q;  a : u < len p;  hu : ∑ p ∈ range p, len p + u < off q
  --> ⊢ A (∑ p ∈ range p, len p + u) (off q + v) = 0
  rw [ho, h p (by omega) u a q hq v hv, if_neg hp.ne]

theorem dom_blocks (hB : ∀ q < c, ∃ t', Dom (B q) (len q) t' ∧ ∀ v < len q, t' v ≤ t (off q + v)) : Dom A (off c) t := fun x => by
  --> ⊢ |∑ u ∈ range (off c), ∑ v ∈ range (off c), x u * A u v * x v| ≤ ∑ v ∈ range (off c), t v * x v ^ 2
  simp only [← ho c, Prob.sum_range_slots]
  --> ⊢ |∑ c_1 ∈ range c, ∑ z ∈ range (len c_1), ∑ c ∈ range c, ∑ z_1 ∈ range (len c), x (∑ p ∈ range c_1, len p + z) * A (∑ p ∈ range c_1, len p + z) (∑ p ∈ range c, len p + z_1) * x (∑ p ∈ range c, len p + z_1)| ≤ ∑ c ∈ range c, ∑ z ∈ range (len c), t (∑ p ∈ range c, len p + z) * x (∑ p ∈ range c, len p + z) ^ 2
  simp only [ho]
  --> ⊢ |∑ x_1 ∈ range c, ∑ x_2 ∈ range (len x_1), ∑ x_3 ∈ range c, ∑ x_4 ∈ range (len x_3), x (off x_1 + x_2) * A (off x_1 + x_2) (off x_3 + x_4) * x (off x_3 + x_4)| ≤ ∑ x_1 ∈ range c, ∑ x_2 ∈ range (len x_1), t (off x_1 + x_2) * x (off x_1 + x_2) ^ 2
  refine (abs_sum_le_sum_abs ..).trans (sum_le_sum fun q hq => ?_)
  --> q : ℕ;  hq : q ∈ range c
  --> ⊢ |∑ x_1 ∈ range (len q), ∑ x_2 ∈ range c, ∑ x_3 ∈ range (len x_2), x (off q + x_1) * A (off q + x_1) (off x_2 + x_3) * x (off x_2 + x_3)| ≤ ∑ x_1 ∈ range (len q), t (off q + x_1) * x (off q + x_1) ^ 2
  obtain ⟨t', h1, h2⟩ := hB q (mem_range.1 hq)
  --> t' : ℕ → ℝ;  h1 : Dom (B q) (len q) t';  h2 : ∀ v < len q, t' v ≤ t (off q + v)
  refine le_of_eq_of_le (congrArg _ (sum_congr rfl fun u hu => ?_)) ((h1 fun v => x (off q + v)).trans (by gcongr with v hv; /-> v : ℕ;  hv : v ∈ range (len q)  ⊢ t' v ≤ t (off q + v) -/ exact h2 v (mem_range.1 hv)))
  --> u : ℕ;  hu : u ∈ range (len q)
  --> ⊢ ∑ x_1 ∈ range c, ∑ x_2 ∈ range (len x_1), x (off q + u) * A (off q + u) (off x_1 + x_2) * x (off x_1 + x_2) = ∑ v ∈ range (len q), x (off q + u) * B q u v * x (off q + v)
  rw [sum_eq_single_of_mem q hq fun p hp e => sum_eq_zero fun v hv => by simp_all [eq_comm]]
  --> ⊢ ∑ x_1 ∈ range (len q), x (off q + u) * A (off q + u) (off q + x_1) * x (off q + x_1) = …
  exact sum_congr rfl fun v hv => by simp_all

end Inner
end

section -- Inner.Small
/-! Loops on a capital, and bounds by logarithms. -/

namespace Inner

open Finset H Numerics Prob Complex

set_option maxHeartbeats 200000

noncomputable section

variable {a b c n k x : ℕ} {v w : ℝ}

@[simps] def debt : Post ℕ := ⟨fun _ => True, (-·)⟩

theorem debt_ret {t T : ℕ} (h : v ≤ -x) : Wp debt (range 1) t T (fun _ _ => x) v := .ret trivial h

def next (F : ℕ → ℕ → ℕ) (a R b s : ℕ) : ℕ :=
  let g := if s % 4194304 = 0 then 0 else iShares s a R b
  if g = 0 then s else s % 4194304 - g + 4194304 * min (F g (s / 4194304 + g * a / 2097152)) 2199023255552

theorem loop {f : ℕ → Chance.Draw → ℕ} (F : Chance.Draw → ℕ → ℕ → ℕ → ℕ) (R b k t : ℕ) (hv : v ≤ a)
    (e : ∀ i d, f i d = if i = 0 then 2097152 + 4194304 * x else next (F d i) a R b (f (i - 1) d))
    (h : ∀ i g Y : ℕ, R * g ≤ Y * 2097152 → Wp debt (range 1) (k * i + t) (k * i + t + k) (fun _ d => F d i g Y) (g / 2097152 * v - Y)) (n : ℕ) :
    Wp debt (range 1) t (k * (n + 1) + t) (fun _ d => f n d / 4194304) (v - a - x) := by
  let P : Post ℕ := ⟨fun _ => True, fun s => (s % 4194304 : ℕ) / 2097152 * (v - a) - (s / 4194304 : ℕ)⟩
  have p {s} (y) (h : s < 4194304) : P.val (s + 4194304 * y) = s / 2097152 * (v - a) - y := by simp only [P]; /-> ⊢ ↑((s + 4194304 * y) % 4194304) / 2097152 * (v - ↑a) - ↑((s + 4194304 * y) / 4194304) = ↑s / 2097152 * (v - ↑a) - ↑y -/ congr <;> omega
  suffices Wp P (range 1) t (k * (n + 1) + t) (fun _ => f n) (v - a - x) from this.map (F := (· / 4194304)) 1 zero_le_one fun s _ =>
    ⟨trivial, by simp only [P, debt]; /-> this : Wp P (range 1) t (k * (n + 1) + t) (fun x => f n) (v - ↑a - ↑x);  s : ℕ;  x✝ : P.ok s  ⊢ 1 * (↑(s % 4194304) / 2097152 * (v - ↑a) - ↑(s / 4194304) - (v - ↑a - ↑x)) ≤ -↑(s / 4194304) - (v - ↑a - ↑x) -/ linarith [mul_le_mul_of_nonneg_left hv (s % 4194304).cast_nonneg]⟩
  --> ⊢ Wp P (range 1) t (k * (n + 1) + t) (fun x => f n) (v - ↑a - ↑x)
  induction n with
  --> ⊢ Wp P (range 1) t (k * (0 + 1) + t) (fun x => f 0) (v - ↑a - ↑x)
  | zero => exact .congr (.ret trivial ((p (s := 2097152) x (by omega)).ge.trans' (by simp))) fun _ _ => e 0
  | succ n ih =>
    --> ih : Wp P (range 1) t (k * (n + 1) + t) (fun x => f n) (v - ↑a - ↑x)
    --> ⊢ Wp P (range 1) t (k * (n + 1 + 1) + t) (fun x => f (n + 1)) (v - ↑a - ↑x)
    have := And.intro (k.mul_add_one n) (k.mul_add_one (n + 1))
    --> this : k * (n + 1) = k * n + k ∧ k * (n + 1 + 1) = k * (n + 1) + k
    refine ih.bind (F := fun s _ d => next (F d (n + 1)) a R b s) (fun s _ => ?_) fun _ d _ k => by rw [e, ← k, if_neg (by simp)]; /-> h : ∀ (i g Y : ℕ), R * g ≤ Y * 2097152 → Wp debt (range 1) (k✝ * i + t) (k✝ * i + t + k✝) (fun x d => F d i g Y) (↑g / 2097152 * v - ↑Y);  ih : Wp P (range 1) t (k✝ * (n + 1) + t) (fun x => f n) (v - ↑a - ↑x);  this : k✝ * (n + 1) = k✝ * n + k✝ ∧ k✝ * (n + 1 + 1) = k✝ * (n + 1) + k✝;  d : Chance.Draw;  k : f n d = x✝  ⊢ next (F d (n + 1)) a R b (f (n + 1 - 1) d) = next (F d (n + 1)) a R b (f n d) -/ rfl
    --> s : ℕ;  x✝ : P.ok s
    --> ⊢ Wp P (range 1) (k * (n + 1) + t) (k * (n + 1 + 1) + t) (fun x d => next (F d (n + 1)) a R b s) (P.val s)
    unfold next; extract_lets g; split <;> rename_i e
    --> g : ℕ;  e : g = 0  ⊢ Wp P (range 1) (k * (n + 1) + t) (k * (n + 1 + 1) + t) (fun x d => s) (P.val s)
    · exact .ret trivial le_rfl
    --> g : ℕ;  e : ¬g = 0
    --> ⊢ Wp P (range 1) (k * (n + 1) + t) (k * (n + 1 + 1) + t) (fun x d => s % 4194304 - g + 4194304 * min (F d (n + 1) g (s / 4194304 + g * a / 2097152)) 2199023255552) (P.val s)
    have k : g ≤ s % 4194304 ∧ R ≤ (s / 4194304 + g * a / 2097152) * 2097152 / g := by
      obtain ⟨a, b⟩ := ite_ne_left_iff.1 e
      --> hv : v ≤ ↑a✝
      --> e✝ : ∀ (i : ℕ) (d : Chance.Draw), f i d = if i = 0 then 2097152 + 4194304 * x else next (F d i) a✝ R b✝ (f (i - 1) d)
      --> p : ∀ {s : ℕ} (y : ℕ), s < 4194304 → P.val (s + 4194304 * y) = ↑s / 2097152 * (v - ↑a✝) - ↑y
      --> ih : Wp P (range 1) t (k * (n + 1) + t) (fun x => f n) (v - ↑a✝ - ↑x);  a : ¬s % 4194304 = 0
      --> b : 0 ≠ iShares s a✝ R b✝  ⊢ g ≤ s % 4194304 ∧ R ≤ (s / 4194304 + g * a✝ / 2097152) * 2097152 / g
      replace b := (ite_ne_right_iff.1 b.symm).1
      --> b : (s % 4194304 - 1) / ((s % 4194304 - 1) / (s / 4194304 * b✝ * 8192 / (R - a✝ * b✝ / 256 + 1)) + 1) + 1 ≤ s % 4194304 ∧ R ≤ (s / 4194304 + ((s % 4194304 - 1) / ((s % 4194304 - 1) / (s / 4194304 * b✝ * 8192 / (R - a✝ * b✝ / 256 + 1)) + 1) + 1) * a✝ / 2097152) * 2097152 / ((s % 4194304 - 1) / ((s % 4194304 - 1) / (s / 4194304 * b✝ * 8192 / (R - a✝ * b✝ / 256 + 1)) + 1) + 1)
      rwa [show g = _ from (if_neg a).trans (if_pos b)]
    --> ⊢ Wp P (range 1) (k✝ * (n + 1) + t) (k✝ * (n + 1 + 1) + t) … (P.val s)
    refine (h (n + 1) g _ (Nat.mul_le_of_le_div _ _ _ k.2)).map 1 zero_le_one fun y _ => ⟨trivial, ?_⟩
    --> y : ℕ;  x✝ : debt.ok y
    --> ⊢ 1 * (debt.val y - (↑g / 2097152 * v - ↑(s / 4194304 + g * a / 2097152))) ≤ P.val (s % 4194304 - g + 4194304 * min y 2199023255552) - P.val s
    have := (div_bounds (g * a) 2097152).2
    --> this : ↑(g * a / 2097152) ≤ ↑(g * a) / ↑2097152
    grw [p _ (by omega), min_le_left]; push_cast [P, debt, k] at this ⊢; /-> this : ↑(g * a / 2097152) ≤ ↑g * ↑a / 2097152  ⊢ 1 * (-↑y - (↑g / 2097152 * v - (↑(s / 4194304) + ↑(g * a / 2097152)))) ≤ (↑(s % 4194304) - ↑g) / 2097152 * (v - ↑a) - ↑y - (↑(s % 4194304) / 2097152 * (v - ↑a) - ↑(s / 4194304)) -/ linarith

theorem dm (x n a b : ℕ) (h : a + n * b = x ∧ a < n := by omega) : x / n = b ∧ x % n = a := (Nat.div_mod_unique h.2.pos).2 h

theorem sum_coin (h : k ≤ n) (a b : ℝ) : ∑ c ∈ range n, (if c < k then a else b) = k * a + (n - k) * b := by
  obtain ⟨n, rfl⟩ := k.exists_eq_add_of_le h
  --> h : k ≤ k + n  ⊢ (∑ c ∈ range (k + n), if c < k then a else b) = ↑k * a + (↑(k + n) - ↑k) * b
  rw [sum_range_add, sum_ite_of_true (by simp)]; /-> ⊢ (∑ x ∈ range k, a + ∑ x ∈ range n, if k + x < k then a else b) = ↑k * a + (↑(k + n) - ↑k) * b -/ simp

theorem floor_le (h : 0 ≤ w) (k : v ≤ w) : hFloor v n ≤ w := by grw [hFloor_eq, min_le_left, k, Nat.floor_le h]

theorem le_floor (h : w ≤ v) (k : w ≤ 2 ^ n) : w ≤ hFloor v n + 1 := by
  rw [hFloor_eq, min_def]; /-> ⊢ w ≤ ↑(if ⌊v⌋₊ ≤ 2 ^ n - 1 then ⌊v⌋₊ else 2 ^ n - 1) + 1 -/ split <;> simp [k, h.trans (Nat.lt_floor_add_one v).le]

theorem floor_near (h : 0 ≤ v ∧ v ≤ 2 ^ k) : hFloor v k ≤ v ∧ v ≤ hFloor v k + 1 := ⟨floor_le h.1 le_rfl, le_floor le_rfl h.2⟩

theorem round_near (h : 0 ≤ v ∧ v + 1 ≤ 2 ^ k) (e : w = v + 0.3) : |hFloor w k - v| ≤ 1 := by
  have := floor_near (v := w) (k := k) (by constructor <;> linarith)
  --> this : ↑(hFloor w k) ≤ w ∧ w ≤ ↑(hFloor w k) + 1
  rw [abs_le]; /-> ⊢ -1 ≤ ↑(hFloor w k) - v ∧ ↑(hFloor w k) - v ≤ 1 -/ constructor <;> linarith

@[simp] theorem pw_nonneg (l : ℝ) : 0 ≤ pw l := (pw_pos l).le

open Mathlib.Meta.Positivity Qq in
@[positivity pw _, mass _ _] def pwPos : PositivityExt where eval {u α} _ p e := match p with | none => pure .none | some _ => do
  match u, α, e with
  | 0, ~q(ℝ), ~q(pw $a) => assertInstancesCommute; pure (.positive q(pw_pos $a))
  | 0, ~q(ℝ), ~q(mass $a $b) => assertInstancesCommute; pure (.positive q(mass_pos $a $b))
  | _, _, _ => failure

theorem le_cost (h : v ≤ 1) : v ≤ pw (pCost 0 v) := (pCost 0 v).eq_zero_or_pos.elim (by simp [·, h]) fun h => by simpa using le_of_abs_le (pCost_spec h)

theorem pw_neg (v : ℝ) : pw (-v) = (pw v)⁻¹ := by simpa using pw_sub 0 v

theorem pw_mul (n : ℕ) (v : ℝ) : pw v ^ n = pw (n * v) := by simp [pw_eq_exp, ← Real.exp_nat_mul, mul_div]

theorem le_log (x : ℕ) : x ≤ pw (-pLog x) := by rw [pw_neg, ← one_div, le_div_iff₀ (pw_pos _)]; /-> ⊢ ↑x * pw ↑(pLog x) ≤ 1 -/ exact mul_pw_pLog x

theorem le_fact (n : ℕ) : (n.factorial : ℝ)⁻¹ ≤ pw (iFact n) := by simpa [iFact] using le_cost (Nat.cast_inv_le_one _)

theorem le_small (r : ℕ → ℕ) : |∏ v ∈ range k, iScale (r v)| ≤ pw (∑ v ∈ range k, iSmall (r v) : ℕ) := by
  unfold iScale; rw [abs_of_nonneg (by positivity)]
  --> ⊢ ∏ v ∈ range k, √↑(r v).factorial / √↑(r v) ^ r v ≤ pw ↑(∑ v ∈ range k, iSmall (r v))
  refine (prod_le_prod (fun _ _ => by positivity) fun v _ => le_cost (div_le_one_of_le₀ ?_ (by positivity))).trans_eq ?_
  --> v : ℕ;  x✝ : v ∈ range k  ⊢ √↑(r v).factorial ≤ √↑(r v) ^ r v
  · rw [Real.sqrt_le_left (by positivity), pow_right_comm, Real.sq_sqrt (by simp)]; /-> ⊢ ↑(r v).factorial ≤ ↑(r v) ^ r v -/ exact mod_cast Nat.factorial_le_pow _
  --> ⊢ ∏ i ∈ range k, pw ↑(pCost 0 (√↑(r i).factorial / √↑(r i) ^ r i)) = pw ↑(∑ v ∈ range k, iSmall (r v))
  · simp [pw_eq_exp, ← Real.exp_sum, sum_div, iSmall, iScale]

theorem le_large (n : ℕ) : n ^ n / n.factorial ≤ pw (-iLarge n) := by
  grw [div_eq_mul_inv, le_log n, pw_mul, mul_le_mul_of_nonneg_left (le_fact n) (pw_pos _).le, ← pw_add]
  --> ⊢ pw (↑n * -↑(pLog n) + ↑(iFact n)) ≤ pw (-↑(iLarge n))
  have : (n * pLog n : ℝ) ≤ iLarge n + iFact n := by simpa only [iLarge, iFact, ← Nat.cast_add, ← Nat.cast_mul, Nat.cast_le] using le_tsub_add
  exact pw_anti.antitone (by linarith)

theorem le_up (h : iUp a b < 2 ^ 63) : 2 ^ 62 * pw (a - b) ≤ iUp a b := by
  simp only [iUp] at h ⊢; split_ifs at h ⊢ with e
  --> e : a < b;  h : 9223372036854775808 < 2 ^ 63  ⊢ 2 ^ 62 * pw (↑a - ↑b) ≤ ↑9223372036854775808
  · omega
  --> e : ¬a < b;  h : pPw (a - b) + pPw (a - b) / 137438953472 + 2 < 2 ^ 63
  --> ⊢ 2 ^ 62 * pw (↑a - ↑b) ≤ ↑(pPw (a - b) + pPw (a - b) / 137438953472 + 2)
  have h1 := (pPw_spec (a - b)).1
  --> h1 : (2 ^ 62 - 2 ^ 24) * pw ↑(a - b) - 1 ≤ ↑(pPw (a - b))
  rw [Nat.cast_sub (not_lt.1 e)] at h1
  --> h1 : (2 ^ 62 - 2 ^ 24) * pw (↑a - ↑b) - 1 ≤ ↑(pPw (a - b))
  generalize pPw _ = p at h1
  --> p : ℕ;  h1 : (2 ^ 62 - 2 ^ 24) * pw (↑a - ↑b) - 1 ≤ ↑p
  --> ⊢ 2 ^ 62 * pw (↑a - ↑b) ≤ ↑(p + p / 137438953472 + 2)
  have : p + 1 ≤ (p / 137438953472 + 1) * 137438953472 := by omega
  generalize p / _ = q at this
  --> q : ℕ;  this : p + 1 ≤ (q + 1) * 137438953472  ⊢ 2 ^ 62 * pw (↑a - ↑b) ≤ ↑(p + q + 2)
  rify at this ⊢; /-> this : ↑p + 1 ≤ (↑q + 1) * 137438953472  ⊢ 2 ^ 62 * pw (↑a - ↑b) ≤ ↑p + ↑q + 2 -/ linarith [pw_pos (a - b)]

def cpart (c : ℕ) : ℂ →ₗ[ℝ] ℝ := if c = 0 then reLm else imLm

theorem abs_cpart_le (c : ℕ) (z : ℂ) : |cpart c z| ≤ ‖z‖ := by cases c; /-> ⊢ |(cpart 0) z| ≤ ‖z‖ -/ exacts [abs_re_le_norm z, abs_im_le_norm z]

theorem iTimes_eq (n c : ℕ) (x y : ℂ) : iTimes n c (cpart 0 x) (cpart 1 x) (cpart 0 y) (cpart 1 y) = cpart c (x * y ^ n) / n.factorial := by
  induction n generalizing x with rw [iTimes]
  --> ⊢ (if 0 = 0 then if c = 0 then (cpart 0) x else (cpart 1) x else iTimes (0 - 1) c ((cpart 0) x * (cpart 0) y - (cpart 1) x * (cpart 1) y) ((cpart 0) x * (cpart 1) y + (cpart 1) x * (cpart 0) y) ((cpart 0) y) ((cpart 1) y) / ↑0) = (cpart c) (x * y ^ 0) / ↑(Nat.factorial 0)
  | zero => cases c <;> simp [cpart]
  --> ih : ∀ (x : ℂ), iTimes n c ((cpart 0) x) ((cpart 1) x) ((cpart 0) y) ((cpart 1) y) = (cpart c) (x * y ^ n) / ↑n.factorial
  --> ⊢ (if n + 1 = 0 then if c = 0 then (cpart 0) x else (cpart 1) x else iTimes (n + 1 - 1) c ((cpart 0) x * (cpart 0) y - (cpart 1) x * (cpart 1) y) ((cpart 0) x * (cpart 1) y + (cpart 1) x * (cpart 0) y) ((cpart 0) y) ((cpart 1) y) / ↑(n + 1)) = (cpart c) (x * y ^ (n + 1)) / ↑(n + 1).factorial
  | succ n ih => rw [pow_succ', ← mul_assoc, Nat.factorial_succ, mul_comm (n + 1), Nat.cast_mul, ← div_div, ← ih]; /-> ⊢ … = iTimes n c ((cpart 0) (x * y)) ((cpart 1) (x * y)) ((cpart 0) y) ((cpart 1) y) / ↑(n + 1) -/ rfl

@[irreducible] def root : ℂ := exp (I * (Real.pi / 64 : ℝ))

@[simp] theorem norm_root : ‖root‖ = 1 := by rw [root, norm_exp_I_mul_ofReal]

theorem root_prim : IsPrimitiveRoot root 128 := by
  rw [root]; convert isPrimitiveRoot_exp 128 (by simp) using 2; push_cast; /-> ⊢ I * (↑Real.pi / 64) = 2 * ↑Real.pi * I / 128 -/ ring

theorem iRoot_eq (n : ℕ) : iRoot n = cpart 0 (root ^ n) ∧ iRoot (n + 96) = cpart 1 (root ^ n) := by
  rw [root, ← exp_nat_mul, iRoot, iRoot, ← Real.cos_sub_two_pi (↑(n + 96) * _)]
  --> ⊢ Real.cos (↑n * (Real.pi / 64)) = (cpart 0) (cexp (↑n * (I * ↑(Real.pi / 64)))) ∧ Real.cos (↑(n + 96) * (Real.pi / 64) - 2 * Real.pi) = (cpart 1) (cexp (↑n * (I * ↑(Real.pi / 64))))
  simp [cpart, exp_re, exp_im, -Real.cos_sub_two_pi]
  --> ⊢ Real.cos ((↑n + 96) * (Real.pi / 64) - 2 * Real.pi) = Real.sin (↑n * (Real.pi / 64))
  rw [← Real.cos_sub_pi_div_two]; /-> ⊢ Real.cos ((↑n + 96) * (Real.pi / 64) - 2 * Real.pi) = Real.cos (↑n * (Real.pi / 64) - Real.pi / 2) -/ ring_nf

theorem mul_near {x y x' y' a b c d : ℝ} (h1 : |x - x'| ≤ a) (h2 : |y - y'| ≤ b) (h3 : |y| ≤ c) (h4 : |x'| ≤ d) : |x * y - x' * y'| ≤ a * c + d * b :=
  le_of_eq_of_le (congrArg _ (by ring)) (norm_add_le_of_le (E := ℝ) (norm_mul_le_of_le h1 h3) (norm_mul_le_of_le h4 h2))

end

end Inner
end

section -- Inner.Word
/-! Complex numbers in fixed point. -/

namespace Inner

open Finset H Numerics Prob Complex

set_option maxHeartbeats 200000

variable {n z : ℕ} {o e ε : ℝ} {ζ : ℂ} {w : ℕ → ℕ}

def lane (c z : ℕ) : ℕ := if c = 0 then z % 1073741824 else z / 1073741824

def pack (w : ℕ → ℕ) : ℕ := w 0 + 1073741824 * w 1

def nsum (f : ℕ → ℕ) (n : ℕ) : ℕ := n.rec 0 fun i a => a.add (f i)

noncomputable def row (n : ℕ) (C s : ℕ → ℕ) : ℕ := nsum (fun u => C u * s u) n + iOffset n (nsum C n) - 32768 * nsum s n

def squares (n : ℕ) (C : ℕ → ℕ) : ℕ := nsum (fun u => C u * C u) n + n * 1073741824 - 65536 * nsum C n

def L1 (n : ℕ) (C : ℕ → ℕ) : ℝ := ∑ u ∈ range n, |(C u - 32768 : ℝ)|

def Near (o e : ℝ) (z : ℕ) (ζ : ℂ) : Prop := ∀ c < 2, |lane c z - o - cpart c ζ| ≤ e

theorem nsum_eq : nsum w n = ∑ u ∈ range n, w u := (sum_range_induction _ (nsum w) rfl _ fun _ _ => rfl).symm

theorem le_squares : ∑ u ∈ range n, (w u - 32768 : ℝ) ^ 2 ≤ squares n w := by
  have : _ ≤ squares n w + _ := le_tsub_add
  --> this : nsum (fun u => w u * w u) n + n * 1073741824 ≤ squares n w + 65536 * nsum w n
  rify [nsum_eq] at this
  --> this : ∑ x ∈ range n, ↑(w x) * ↑(w x) + ↑n * 1073741824 ≤ ↑(squares n w) + 65536 * ∑ x ∈ range n, ↑(w x)
  simp [sub_sq, sum_add_distrib, ← sum_mul, ← mul_sum, ← sq] at this ⊢; /-> this : ∑ x ∈ range n, ↑(w x) ^ 2 + ↑n * 1073741824 ≤ ↑(squares n w) + 65536 * ∑ x ∈ range n, ↑(w x)  ⊢ ∑ x ∈ range n, ↑(w x) ^ 2 - (2 * ∑ i ∈ range n, ↑(w i)) * 32768 + ↑n * 32768 ^ 2 ≤ ↑(squares n w) -/ linarith

theorem L1_le (n w) (a : ℝ) : 2 * L1 n w * a ≤ squares n w + n * a ^ 2 := by
  grw [← le_squares, L1, mul_sum, sum_mul, sum_le_sum fun _ _ => two_mul_le_add_sq ..]; /-> ⊢ ∑ i ∈ range n, (|↑(w i) - 32768| ^ 2 + a ^ 2) ≤ ∑ u ∈ range n, (↑(w u) - 32768) ^ 2 + ↑n * a ^ 2 -/ simp [sum_add_distrib]

theorem L1_nonneg (n w) : 0 ≤ L1 n w := sum_nonneg (by simp)

theorem bond_ne_zero {u} (h : squares n w < 2 ^ 30) (hu : u < n) : w u ≠ 0 := fun e => by
  --> ⊢ False
  have := (single_le_sum (fun _ _ => sq_nonneg _) (mem_range.2 hu)).trans (@le_squares n w)
  --> this : (↑(w u) - 32768) ^ 2 ≤ ↑(squares n w)
  rify at h; norm_num [e, -Nat.ofNat_le_cast] at this; /-> h : ↑(squares n w) < 2 ^ 30;  this : 1073741824 ≤ ↑(squares n w) -/ linarith

theorem pack_lane (z : ℕ) : pack (lane · z) = z := by simp [pack, lane, Nat.mod_add_div]

theorem lane_pack {c : ℕ} (hc : c < 2) (h : w 0 < 2 ^ 30) : lane c (pack w) = w c := by
  unfold lane pack; /-> ⊢ (if c = 0 then (w 0 + 1073741824 * w 1) % 1073741824 else (w 0 + 1073741824 * w 1) / 1073741824) = w c -/ interval_cases c <;> split <;> omega

theorem Near.sub (a b : ℕ → ℕ) (hz : z = pack a - pack b) (h : ∀ c < 2, |a c - b c - o - cpart c ζ| ≤ e) (k : ‖ζ‖ + e ≤ o ∧ o + ‖ζ‖ + e < 2 ^ 30) :
    Near o e z ζ := fun c hc => by
  --> ⊢ |↑(lane c z) - o - (cpart c) ζ| ≤ e
  have l c (hc : c < 2) : b c ≤ a c ∧ a c < b c + 2 ^ 30 := by
    rify; /-> ⊢ ↑(b c) ≤ ↑(a c) ∧ ↑(a c) < ↑(b c) + 2 ^ 30 -/ constructor <;> linarith [abs_le.1 (h c hc), abs_le.1 (abs_cpart_le c ζ)]
  have := l 0 two_pos
  --> this : b 0 ≤ a 0 ∧ a 0 < b 0 + 2 ^ 30
  rw [show z = pack fun c => a c - b c by
    simp only [hz, pack, Nat.mul_sub]; /-> ⊢ a 0 + 1073741824 * a 1 - (b 0 + 1073741824 * b 1) = a 0 - b 0 + (1073741824 * a 1 - 1073741824 * b 1) -/ exact (tsub_add_tsub_comm this.1 (by grw [(l 1 one_lt_two).1])).symm,
    lane_pack hc (by omega), Nat.cast_sub (l c hc).1]; /-> ⊢ |↑(a c) - ↑(b c) - o - (cpart c) ζ| ≤ e -/ exact h c hc

theorem Near.mono {ξ} (h : Near o ε z ξ) (k : ε ≤ e) (a : ξ = ζ) : Near o e z ζ := fun c hc => a ▸ (h c hc).trans k

theorem cpart_mul (c : ℕ) (a : ℝ) : cpart c (a * ζ) = a * cpart c ζ := map_smul (cpart c) a ζ

theorem cpart_unit (c : ℕ) : cpart c (2048 * ζ) = 2048 * cpart c ζ := cpart_mul c 2048

theorem near_wave (n : ℕ) : Near 2048 0.5 (iWave n) (2048 * root ^ n) := by
  have b n : |iLevel n - 2048 - 2048 * iRoot n| ≤ 0.5 := by
    have a : _ ≤ iRoot n ∧ iRoot n ≤ 1 := Real.cos_mem_Icc _
    --> a : -1 ≤ iRoot n ∧ iRoot n ≤ 1
    have := floor_near (v := 2048 * iRoot n + 2048.5) (k := 13) (by constructor <;> linarith)
    --> this : ↑(hFloor (2048 * iRoot n + 2048.5) 13) ≤ 2048 * iRoot n + 2048.5 ∧ 2048 * iRoot n + 2048.5 ≤ ↑(hFloor (2048 * iRoot n + 2048.5) 13) + 1
    rw [abs_le, iLevel]; /-> ⊢ -0.5 ≤ ↑(hFloor (2048 * iRoot n + 2048.5) 13) - 2048 - 2048 * iRoot n ∧ ↑(hFloor (2048 * iRoot n + 2048.5) 13) - 2048 - 2048 * iRoot n ≤ 0.5 -/ constructor <;> linarith
  intro c hc
  --> c : ℕ;  hc : c < 2  ⊢ |↑(lane c (iWave n)) - 2048 - (cpart c) (2048 * root ^ n)| ≤ 0.5
  rw [show iWave n = pack fun c => iLevel (n + 96 * c) from rfl, lane_pack hc (by grw [iLevel, hFloor_eq, min_le_right]; /-> ⊢ 2 ^ 13 - 1 < 2 ^ 30 -/ simp)]
  --> ⊢ |↑(iLevel (n + 96 * c)) - 2048 - (cpart c) (2048 * root ^ n)| ≤ 0.5
  interval_cases c <;> simp [cpart_unit, ← (iRoot_eq n).1, ← (iRoot_eq n).2, b]

theorem Near.mul {c} {a κ : ℝ} (h : Near 2048 0.5 z (2048 * ζ) ∧ ‖ζ‖ ≤ 1) (k : |a - κ| ≤ e) (hc : c < 2) :
    |(lane c z - 2048) * a - 2048 * cpart c ζ * κ| ≤ 0.5 * |a| + 2048 * e :=
  mul_near (cpart_unit c ▸ h.1 c hc) k le_rfl (by grw [abs_mul, abs_cpart_le, h.2]; /-> ⊢ |2048| * 1 ≤ 2048 -/ simp)

theorem near_row {C s : ℕ → ℕ} {κ : ℕ → ℝ} {σ : ℕ → ℂ} (h : ∀ u < n, |C u - 32768 - κ u| ≤ 0.52)
    (k : ∀ u < n, Near 2048 0.5 (s u) (2048 * σ u) ∧ ‖σ u‖ ≤ 1) (hζ : ζ = ∑ u ∈ range n, κ u * σ u)
    (l : e = ∑ u ∈ range n, |(C u - 32768 : ℝ)|) (hn : (n : ℝ) ≤ 12 ∧ e ≤ 255000) :
    Near (2 ^ 29 + 1024) (e / 2 + 1065 * n) (row n C s) (2048 * ζ) ∧ ‖ζ‖ ≤ e + 7 := by
  have b : ‖ζ‖ ≤ e + 7 := by
    refine hζ ▸ (norm_sum_le_of_le _ (n := fun u => |(C u - 32768 : ℝ)| + 0.52) fun u hu => ?_).trans (by simp [sum_add_distrib]; /-> ⊢ ∑ x ∈ range n, |↑(C x) - 32768| + ↑n * 0.52 ≤ e + 7 -/ linarith)
    --> u : ℕ;  hu : u ∈ range n  ⊢ ‖↑(κ u) * σ u‖ ≤ |↑(C u) - 32768| + 0.52
    rw [mem_range] at hu; grw [norm_mul, (k u hu).2, ← h u hu, ← abs_sub]; /-> hu : u < n  ⊢ ‖↑(κ u)‖ * 1 ≤ |↑(C u) - 32768 - (↑(C u) - 32768 - κ u)| -/ simp
  refine ⟨.sub (fun c => ∑ u ∈ range n, lane c (s u) * C u + (n * 67108864 + 536871936 - 2048 * nsum C n)) (fun c => 32768 * ∑ u ∈ range n, lane c (s u))
    ?_ (fun c hc => ?_) (by norm_num; constructor <;> linarith), b⟩
  --> ⊢ row n C s = (pack fun c => ∑ u ∈ range n, lane c (s u) * C u + (n * 67108864 + 536871936 - 2048 * nsum C n)) - pack fun c => 32768 * ∑ u ∈ range n, lane c (s u)
  · conv_lhs => rw [← funext fun u => pack_lane (s u)]
    --> ⊢ (row n C fun u => pack fun x => lane x (s u)) = …
    simp only [row, iOffset, nsum_eq, pack, mul_comm (C _), add_mul, sum_add_distrib, mul_assoc, ← mul_sum]; exact congrArg₂ _ (by ring) (by ring)
  --> c : ℕ;  hc : c < 2
  --> ⊢ |↑(∑ u ∈ range n, lane c (s u) * C u + (n * 67108864 + 536871936 - 2048 * nsum C n)) - ↑(32768 * ∑ u ∈ range n, lane c (s u)) - (2 ^ 29 + 1024) - (cpart c) (2048 * ζ)| ≤ e / 2 + 1065 * ↑n
  have d := abs_le.1 <| (abs_sum_le_sum_abs ..).trans <| sum_le_sum fun u hu => Near.mul (k u (mem_range.1 hu)) (h u (mem_range.1 hu)) hc
  --> d : -∑ i ∈ range n, (0.5 * |↑(C i) - 32768| + 2048 * 0.52) ≤ ∑ i ∈ range n, ((↑(lane c (s i)) - 2048) * (↑(C i) - 32768) - 2048 * (cpart c) (σ i) * κ i) ∧ ∑ i ∈ range n, ((↑(lane c (s i)) - 2048) * (↑(C i) - 32768) - 2048 * (cpart c) (σ i) * κ i) ≤ ∑ i ∈ range n, (0.5 * |↑(C i) - 32768| + 2048 * 0.52)
  have a := (sum_le_sum fun u _ => le_abs_self _).trans l.ge
  --> a : ∑ i ∈ range n, (↑(C i) - 32768) ≤ e
  simp only [cpart_unit, hζ, map_sum, cpart_mul, mul_comm (κ _), nsum_eq]
  --> ⊢ |↑(∑ u ∈ range n, lane c (s u) * C u + (n * 67108864 + 536871936 - 2048 * ∑ u ∈ range n, C u)) - … - (2 ^ 29 + 1024) - 2048 * ∑ x ∈ range n, (cpart c) (σ x) * κ x| ≤ e / 2 + 1065 * ↑n
  simp only [sub_mul, mul_sub, sum_sub_distrib, sum_add_distrib, sum_const, card_range, nsmul_eq_mul, mul_assoc, ← mul_sum, ← sum_mul] at d a
  --> a : ∑ x ∈ range n, ↑(C x) - ↑n * 32768 ≤ e
  rw [Nat.cast_add, Nat.cast_sub (by rify; linarith)]; push_cast [abs_le]; /-> ⊢ -(e / 2 + 1065 * ↑n) ≤ ∑ x ∈ range n, ↑(lane c (s x)) * ↑(C x) + (↑n * 67108864 + 536871936 - 2048 * ∑ x ∈ range n, ↑(C x)) - 32768 * ∑ x ∈ range n, ↑(lane c (s x)) - (2 ^ 29 + 1024) - … ∧ ∑ x ∈ range n, ↑(lane c (s x)) * ↑(C x) + (↑n * 67108864 + 536871936 - 2048 * ∑ x ∈ range n, ↑(C x)) - 32768 * ∑ x ∈ range n, ↑(lane c (s x)) - (2 ^ 29 + 1024) - 2048 * ∑ x ∈ range n, (cpart c) (σ x) * κ x ≤ e / 2 + 1065 * ↑n -/ constructor <;> linarith

theorem Near.cross {f : ℕ} {φ ξ : ℂ} {E : ℝ} (h : Near (2 ^ 29) e z (2048 * ζ)) (hf : Near (2 ^ 29 + 1024) ε f (2048 * φ) ∧ ‖φ‖ ≤ o)
    (hξ : ξ = ζ + φ * root ^ n) (he : ε ≤ 2e5 ∧ e + 2 * ε + o + 2150 ≤ E ∧ 2048 * ‖ξ‖ + E < 2 ^ 29) : Near (2 ^ 29) E (iCross z f n) (2048 * ξ) := by
  unfold iCross; extract_lets x y a b
  --> x y a b : ℕ
  --> ⊢ Near (2 ^ 29) E (z + x * a + y * b + 1152921505680588800 - (262144 * (a + b) + 2199023257600 * (x + y))) (2048 * ξ)
  have k c (hc : c < 2) : |(lane c f / 2048 : ℕ) - 2 ^ 18 - cpart c φ| ≤ ε / 2048 + 0.5 := by
    have := div_bounds (lane c f) 2048; push_cast at this
    --> this : ↑(lane c f) / 2048 - 1 < ↑(lane c f / 2048) ∧ ↑(lane c f / 2048) ≤ ↑(lane c f) / 2048
    rw [abs_le]; /-> ⊢ -(ε / 2048 + 0.5) ≤ … ∧ ↑(lane c f / 2048) - 2 ^ 18 - (cpart c) φ ≤ ε / 2048 + 0.5 -/ constructor <;> linarith [abs_le.1 (hf.1 c hc), @cpart_unit φ c]
  have l c (hc : c < 2) : |((lane c f / 2048 : ℕ) - 2 ^ 18 : ℝ)| ≤ o + 100 := by linarith [(abs_sub_abs_le_abs_sub ..).trans (k c hc), abs_cpart_le c φ, hf.2]
  have p : root ^ (n + 32) = I * root ^ n := by rw [pow_add, mul_comm, ← exp_pi_div_two_mul_I, root, ← exp_nat_mul]; push_cast; /-> ⊢ cexp (32 * (I * (↑Real.pi / 64))) * cexp (I * (↑Real.pi / 64)) ^ n = cexp (↑Real.pi / 2 * I) * cexp (I * (↑Real.pi / 64)) ^ n -/ ring_nf
  refine .sub (fun c => lane c z + x * lane c a + y * lane c b + 2 ^ 30) (fun c => 2 ^ 18 * (lane c a + lane c b) + 2048 * (x + y)) ?_ (fun c hc => ?_)
    (by norm_num; /-> ⊢ 2048 * ‖ξ‖ + E ≤ 536870912 ∧ 536870912 + 2048 * ‖ξ‖ + E < 1073741824 -/ constructor <;> linarith)
  --> ⊢ … - … = (pack fun c => lane c z + x * lane c a + y * lane c b + 2 ^ 30) - pack fun c => 2 ^ 18 * (lane c a + lane c b) + 2048 * (x + y)
  · clear_value a b x y; conv_lhs => rw [← pack_lane z, ← pack_lane a, ← pack_lane b]
    --> ⊢ (((pack fun x => lane x z) + x * pack fun x => lane x a) + y * pack fun x => lane x b) + 1152921505680588800 - (262144 * ((pack fun x => lane x a) + pack fun x => lane x b) + 2199023257600 * (x + y)) = …
    simp only [pack]; exact congrArg₂ _ (by ring) (by ring)
  --> c : ℕ;  hc : c < 2
  --> ⊢ |↑(lane c z + x * lane c a + y * lane c b + 2 ^ 30) - ↑(2 ^ 18 * (lane c a + lane c b) + 2048 * (x + y)) - 2 ^ 29 - (cpart c) (2048 * ξ)| ≤ E
  have h0 := abs_le.1 (Near.mul ⟨near_wave n, by simp⟩ (k 0 two_pos) hc)
  --> h0 : -(0.5 * |↑(lane 0 f / 2048) - 2 ^ 18| + 2048 * (ε / 2048 + 0.5)) ≤ (↑(lane c (iWave n)) - 2048) * (↑(lane 0 f / 2048) - 2 ^ 18) - 2048 * (cpart c) (root ^ n) * (cpart 0) φ ∧ (↑(lane c (iWave n)) - 2048) * (↑(lane 0 f / 2048) - 2 ^ 18) - 2048 * (cpart c) (root ^ n) * (cpart 0) φ ≤ 0.5 * |↑(lane 0 f / 2048) - 2 ^ 18| + 2048 * (ε / 2048 + 0.5)
  have h1 := abs_le.1 (Near.mul ⟨near_wave (n + 32), by simp⟩ (k 1 one_lt_two) hc)
  --> h1 : -(0.5 * |↑(lane 1 f / 2048) - 2 ^ 18| + 2048 * (ε / 2048 + 0.5)) ≤ (↑(lane c (iWave (n + 32))) - 2048) * (↑(lane 1 f / 2048) - 2 ^ 18) - 2048 * (cpart c) (root ^ (n + 32)) * (cpart 1) φ ∧ (↑(lane c (iWave (n + 32))) - 2048) * (↑(lane 1 f / 2048) - 2 ^ 18) - 2048 * (cpart c) (root ^ (n + 32)) * (cpart 1) φ ≤ 0.5 * |↑(lane 1 f / 2048) - 2 ^ 18| + 2048 * (ε / 2048 + 0.5)
  replace hξ : ξ = ζ + cpart 0 φ * root ^ n + cpart 1 φ * root ^ (n + 32) := by simp [cpart, p]; /-> ⊢ ξ = ζ + ↑φ.re * root ^ n + ↑φ.im * (I * root ^ n) -/ linear_combination hξ - root ^ n * re_add_im φ
  replace h := h c hc
  --> h : |↑(lane c z) - 2 ^ 29 - (cpart c) (2048 * ζ)| ≤ e
  push_cast [hξ, cpart_unit, map_add, cpart_mul, abs_le, a, b, show x = lane 0 f / 2048 ∧ y = lane 1 f / 2048 by simp [x, y, lane]] at h ⊢
  --> h : -e ≤ ↑(lane c z) - 2 ^ 29 - 2048 * (cpart c) ζ ∧ ↑(lane c z) - 2 ^ 29 - 2048 * (cpart c) ζ ≤ e
  --> ⊢ (long)
  constructor <;> linarith [l 0 two_pos, l 1 one_lt_two]

theorem Near.dp_le {E : ℕ} (h : Near o e z (2 ^ 20 * ζ)) (he : 2 ^ 29 ≤ o ∧ o + e ≤ 2 ^ 29 + E) (n : ℕ) :
    ‖ζ ^ n / n.factorial‖ ≤ pw (n * ((20 : ℕ) * 2 ^ 44 + -iLog z E) + iFact n) := by
  rw [pw_add, ← pw_mul]; refine norm_mul_le_of_le ?_ (by simpa using le_fact n)
  --> ⊢ ‖ζ ^ n‖ ≤ pw (↑20 * 2 ^ 44 + -↑(iLog z E)) ^ n
  rw [norm_pow]; gcongr
  --> ⊢ ‖ζ‖ ≤ pw (↑20 * 2 ^ 44 + -↑(iLog z E))
  suffices ‖2 ^ 20 * ζ‖ ≤ pw (-iLog z E) by grw [pw_add, pw_octave, ← this]; /-> this : ‖2 ^ 20 * ζ‖ ≤ pw (-↑(iLog z E))  ⊢ ‖ζ‖ ≤ (2 ^ 20)⁻¹ * ‖2 ^ 20 * ζ‖ -/ simp
  generalize _ * ζ = ζ at h
  --> h : Near o e z ζ  ⊢ ‖ζ‖ ≤ pw (-↑(iLog z E))
  have a c (hc : c < 2) : cpart c ζ * cpart c ζ ≤ ((iAbs (lane c z) + E) * (iAbs (lane c z) + E) : ℕ) := by
    have : lane c z ≤ 2 ^ 29 + iAbs (lane c z) ∧ 2 ^ 29 ≤ lane c z + iAbs (lane c z) := by unfold iAbs; /-> ⊢ lane c z ≤ 2 ^ 29 + (max (lane c z) (1073741824 - lane c z) - 536870912) ∧ 2 ^ 29 ≤ lane c z + (max (lane c z) (1073741824 - lane c z) - 536870912) -/ omega
    rw [← abs_mul_abs_self]; rify at this ⊢
    --> this : ↑(lane c z) ≤ 2 ^ 29 + ↑(iAbs (lane c z)) ∧ 2 ^ 29 ≤ ↑(lane c z) + ↑(iAbs (lane c z))
    --> ⊢ |(cpart c) ζ| * |(cpart c) ζ| ≤ (↑(iAbs (lane c z)) + ↑E) * (↑(iAbs (lane c z)) + ↑E)
    exact mul_self_le_mul_self (abs_nonneg _) (by rw [abs_le]; /-> ⊢ -(↑(iAbs (lane c z)) + ↑E) ≤ (cpart c) ζ ∧ (cpart c) ζ ≤ ↑(iAbs (lane c z)) + ↑E -/ constructor <;> linarith [abs_le.1 (h c hc)])
  refine le_of_sq_le_sq ((Complex.sq_norm _).trans_le ((add_le_add (a 0 two_pos) (a 1 one_lt_two)).trans ?_)) (by simp)
  --> ⊢ ↑((iAbs (lane 0 z) + E) * (iAbs (lane 0 z) + E)) + ↑((iAbs (lane 1 z) + E) * (iAbs (lane 1 z) + E)) ≤ pw (-↑(iLog z E)) ^ 2
  grw [← Nat.cast_add, le_log (_ + _), pw_mul, mul_neg, ← Nat.cast_mul]
  --> ⊢ pw (-↑(pLog ((iAbs (lane 0 z) + E) * (iAbs (lane 0 z) + E) + (iAbs (lane 1 z) + E) * (iAbs (lane 1 z) + E)))) ≤ pw (-↑(2 * iLog z E))
  exact pw_anti.antitone (neg_le_neg (Nat.cast_le.2 (by simp [iLog, lane]; /-> ⊢ pLog ((iAbs (z % 1073741824) + E) * (iAbs (z % 1073741824) + E) + (iAbs (z / 1073741824) + E) * (iAbs (z / 1073741824) + E)) ≤ 2 * (pLog ((iAbs (z % 1073741824) + E) * (iAbs (z % 1073741824) + E) + (iAbs (z / 1073741824) + E) * (iAbs (z / 1073741824) + E)) / 2 + 1) -/ omega)))

abbrev Radius (a : ℕ) (ρ : ℝ) : Prop := |a - 2097152 * ρ| ≤ 1 ∧ 0 ≤ ρ ∧ ρ ≤ 46

theorem radius (h : n < 65536) : Radius (iRadius n) (iRho n) := by
  have h0 : 0 ≤ iRho n := by unfold iRho; /-> ⊢ 0 ≤ √↑(n / 512) / √(↑(max (n % 512) 16) / 256) -/ positivity
  have h1 : iRho n ≤ 46 := by
    rw [iRho, ← Real.sqrt_div (by simp), Real.sqrt_le_left (by simp)]
    --> ⊢ ↑(n / 512) / (↑(max (n % 512) 16) / 256) ≤ 46 ^ 2
    grw [show n / 512 ≤ 128 by omega, ← le_max_right]; /-> ⊢ ↑128 / (↑16 / 256) ≤ 46 ^ 2 -/ norm_num
  exact ⟨round_near (by constructor <;> linarith) rfl, h0, h1⟩

theorem near_bond {K a b x y : ℕ} (h : |K - 2 ^ 31 - 2 ^ 31 * o| ≤ 1 ∧ |o| ≤ 0.5) (ha : Radius a e) (hb : Radius b ε)
    (k : z = iBond (K + 4294967296 * n) a b x y % 4294967296) (hz : z ≠ 0) : |z - 32768 - 512 * o * e * ε| ≤ 0.52 := by
  have h1 := abs_le.1 (mul_near ha.1 hb.1 (c := 1e8) (d := 1e8) (by simp; linarith [le_of_abs_le hb.1, hb.2]) (by rw [abs_le]; /-> ⊢ -1e8 ≤ 2097152 * e ∧ 2097152 * e ≤ 1e8 -/ constructor <;> linarith [ha.2]))
  --> h1 : -(1 * 1e8 + 1e8 * 1) ≤ ↑a * ↑b - 2097152 * e * (2097152 * ε) ∧ ↑a * ↑b - 2097152 * e * (2097152 * ε) ≤ 1 * 1e8 + 1e8 * 1
  have h2 := div_bounds (a * b) 4194304
  --> h2 : ↑(a * b) / ↑4194304 - 1 < ↑(a * b / 4194304) ∧ ↑(a * b / 4194304) ≤ ↑(a * b) / ↑4194304
  have h3 := mul_le_mul ha.2.2 hb.2.2 hb.2.1 (by simp)
  --> h3 : e * ε ≤ 46 * 46
  simp only [iBond, Nat.add_mul_mod_self_left, Nat.mod_eq_of_lt (show K < 4294967296 by rify; linarith [abs_le.1 h.1, abs_le.1 h.2])] at k
  --> k : z = (K * (a * b / 4194304) + 144117387099111424 - 2147483648 * (a * b / 4194304)) / 4398046511104 % 4294967296
  generalize a * b / _ = p at h2 k
  --> p : ℕ;  h2 : ↑(a * b) / ↑4194304 - 1 < ↑p ∧ ↑p ≤ ↑(a * b) / ↑4194304
  --> k : z = (K * p + 144117387099111424 - 2147483648 * p) / 4398046511104 % 4294967296
  push_cast at h2
  --> h2 : ↑a * ↑b / 4194304 - 1 < ↑p ∧ ↑p ≤ ↑a * ↑b / 4194304
  have h4 := abs_le.1 (mul_near h.1 (y := p) (y' := 2 ^ 20 * e * ε) (b := 49) (c := 3e9) (d := 2 ^ 30) (by rw [abs_le]; constructor <;> linarith) (by simp; /-> ⊢ ↑p ≤ 3e9 -/ linarith)
    (by grw [abs_mul, h.2]; /-> ⊢ |2 ^ 31| * 0.5 ≤ 2 ^ 30 -/ norm_num))
  --> h4 : -(1 * 3e9 + 2 ^ 30 * 49) ≤ (↑K - 2 ^ 31) * ↑p - 2 ^ 31 * o * (2 ^ 20 * e * ε) ∧ (↑K - 2 ^ 31) * ↑p - 2 ^ 31 * o * (2 ^ 20 * e * ε) ≤ 1 * 3e9 + 2 ^ 30 * 49
  have h5 := abs_le.1 (norm_mul_le_of_le (α := ℝ) h.2 ((abs_of_nonneg (mul_nonneg ha.2.1 hb.2.1)).trans_le h3))
  --> h5 : -(0.5 * (46 * 46)) ≤ o * (e * ε) ∧ o * (e * ε) ≤ 0.5 * (46 * 46)
  generalize hq : _ - 2147483648 * p = q at k
  --> q : ℕ;  hq : K * p + 144117387099111424 - 2147483648 * p = q;  k : z = q / 4398046511104 % 4294967296
  replace hq := Nat.eq_add_of_sub_eq (Nat.lt_of_sub_ne_zero (by rw [hq]; rintro rfl; exact hz k)).le hq
  --> hq : K * p + 144117387099111424 = q + 2147483648 * p
  have := div_bounds q 4398046511104
  --> this : ↑q / ↑4398046511104 - 1 < ↑(q / 4398046511104) ∧ ↑(q / 4398046511104) ≤ ↑q / ↑4398046511104
  rify at hq; push_cast at this
  --> this : ↑q / 4398046511104 - 1 < ↑(q / 4398046511104) ∧ ↑(q / 4398046511104) ≤ ↑q / 4398046511104
  --> hq : ↑K * ↑p + 144117387099111424 = ↑q + 2147483648 * ↑p
  rw [k, Nat.mod_eq_of_lt (Nat.cast_lt (α := ℝ) |>.1 (by push_cast; linarith)), abs_le]; /-> ⊢ -0.52 ≤ ↑(q / 4398046511104) - 32768 - 512 * o * e * ε ∧ ↑(q / 4398046511104) - 32768 - 512 * o * e * ε ≤ 0.52 -/ constructor <;> linarith

theorem sum_odds {Y G y d : ℕ} (h1 : e ≤ Y) (h2 : y < 4194303 → e ≤ 2 ^ 20 * y) : ∑ c ∈ range 1073741824,
    ((if iOdds Y G y d ≤ c then G else 4096 * hFloor ((G + (Y - e - G) * 1073741824 / iOdds Y G y d) / 4096 - 0.3) 30 : ℕ) : ℝ) ≤ 2 ^ 30 * (Y - e) := by
  obtain ⟨a, b, c⟩ : 0 < iOdds Y G y d ∧ iOdds Y G y d ≤ 1073741824 ∧ -G * iOdds Y G y d ≤ (Y - e - G) * 1073741824 := by
    unfold iOdds; extract_lets p; split <;> rename_i k
    --> p : ℕ;  k : y < 4194303 ∧ G + 1048576 * y - Y ≤ p * (G / 1024) / 1048576
    --> ⊢ 0 < p ∧ p ≤ 1073741824 ∧ -↑G * ↑p ≤ (↑Y - e - ↑G) * 1073741824
    · refine ⟨by simp [p], min_le_right .., ?_⟩
      --> ⊢ -↑G * ↑p ≤ (↑Y - e - ↑G) * 1073741824
      clear_value p
      have : (G + 1048576 * y) * 2 ^ 30 ≤ p * G + Y * 2 ^ 30 := by have := p.mul_div_le_mul_div_assoc G 1024; /-> this : p * (G / 1024) ≤ p * G / 1024 -/ omega
      rify at this; /-> this : (↑G + 1048576 * ↑y) * 2 ^ 30 ≤ ↑p * ↑G + ↑Y * 2 ^ 30 -/ linarith [h2 k.1]
    --> p : ℕ;  k : ¬(y < 4194303 ∧ G + 1048576 * y - Y ≤ p * (G / 1024) / 1048576)
    --> ⊢ 0 < 1073741824 ∧ 1073741824 ≤ 1073741824 ∧ -↑G * ↑1073741824 ≤ (↑Y - e - ↑G) * 1073741824
    · exact ⟨by omega, le_rfl, by push_cast; /-> ⊢ -↑G * 1073741824 ≤ (↑Y - e - ↑G) * 1073741824 -/ linarith⟩
  generalize iOdds .. = p at a b c
  --> p : ℕ;  a : 0 < p;  b : p ≤ 1073741824;  c : -↑G * ↑p ≤ (↑Y - e - ↑G) * 1073741824
  --> ⊢ ∑ c ∈ range 1073741824, ↑(if p ≤ c then G else 4096 * hFloor ((↑G + (↑Y - e - ↑G) * 1073741824 / ↑p) / 4096 - 0.3) 30) ≤ 2 ^ 30 * (↑Y - e)
  rw [← le_div_iff₀ (Nat.cast_pos.2 a)] at c
  --> c : -↑G ≤ (↑Y - e - ↑G) * 1073741824 / ↑p
  push_cast [← not_lt (b := p), ite_not, sum_coin b]
  --> ⊢ ↑p * (4096 * ↑(hFloor … 30)) + (1073741824 - ↑p) * ↑G ≤ 2 ^ 30 * (↑Y - e)
  grw [floor_le (by linarith) (sub_le_self _ (by norm_num))]; field_simp; /-> ⊢ ↑p * ↑G + (↑Y - e - ↑G) * 1073741824 + ↑G * (1073741824 - ↑p) ≤ (↑Y - e) * 2 ^ 30 -/ linarith

variable [Guide.Facts]

theorem ker_near (U W : ℕ) : |iLine U W - 2 ^ 31 - 2 ^ 31 * iMatrix (iWhere U W)| ≤ 1 ∧ |iMatrix (iWhere U W)| ≤ 0.5 := by
  have h := Guide.Facts.out.1 (iWhere U W) (by grw [iWhere, min_le_right]; /-> ⊢ 4096 + U / 131072 % 4 * 8192 < 32768 -/ omega)
  --> h : |iMatrix (iWhere U W)| ≤ 0.5
  rw [sub_sub]; /-> ⊢ |↑(iLine U W) - (2 ^ 31 + 2 ^ 31 * iMatrix (iWhere U W))| ≤ 1 ∧ |iMatrix (iWhere U W)| ≤ 0.5 -/ exact ⟨round_near (by constructor <;> linarith [abs_le.1 h]) (by ring), h⟩

theorem matrix_eq {x y q s u v p t : ℕ} (h : x < 32 ∧ y < 32 ∧ q < 16 ∧ s < 2) (k : u < 32 ∧ v < 32 ∧ p < 16 ∧ t < 2) :
    iMatrix (iWhere (iSite x y q s) (iSite u v p t)) = if q = p then (-1) ^ s * K (x, y) (u, v) else 0 := by
  have a {x y q s} (h : x < 32 ∧ y < 32 ∧ q < 16 ∧ s < 2) := dm (iSite x y q s) 131072 _ _ ⟨rfl, by omega⟩
  --> a : ∀ {x y q s : ℕ}, x < 32 ∧ y < 32 ∧ q < 16 ∧ s < 2 → iSite x y q s / 131072 = (x + y) % 2 + 2 * s ∧ iSite x y q s % 131072 = 64 * x + y + 4096 * (q + 1)
  obtain ⟨i, hi⟩ : ∃ i, u + 32 = i + x := Nat.exists_eq_add_of_le' (by omega)
  obtain ⟨j, hj⟩ : ∃ i, v + 32 = i + y := Nat.exists_eq_add_of_le' (by omega)
  rw [iWhere, (a h).1, (a h).2, (a k).2, ← Ker.kK_eq' (by omega), kK, hi, hj, Nat.add_sub_cancel, Nat.add_sub_cancel,
    show ite _ 0 1 = (x + y) % 2 - (i + j) % 2 by clear * - hi hj; grind only, Nat.mod_eq_of_lt (b := 4) (by omega), iMatrix]
  have := (x + y).mod_lt two_pos
  --> this : (x + y) % 2 < 2  ⊢ (long)
  generalize (x + y) % 2 = o at this
  --> o : ℕ;  this : o < 2  ⊢ (long)
  generalize e : min _ 4096 + _ = z
  --> z : ℕ
  --> e : min (64 * u + v + 4096 * (p + 1) - (64 * x + y + 4096 * (q + 1) - 2080)) 4096 + (o + 2 * s) * 8192 = z
  --> ⊢ (if z % 4096 = 0 then 0 else (-1) ^ (z / 16384) * kTab (z / 8192 % 2 - (z / 64 + z) % 2) (z / 64 % 64) (z % 64)) = if q = p then (-1) ^ s * kTab (o - (i + j) % 2) i j else 0
  by_cases b : q = p
  --> b : q = p
  · obtain ⟨e, c⟩ : z = j + 64 * i + 8192 * o + 16384 * s ∧ 0 < j ∧ j < 64 ∧ i < 64 := by omega
    clear * - b c e this
    simp [b, c.1.ne', dm z 4096 (j + 64 * i) (2 * o + 4 * s), dm z 16384 (j + 64 * i + 8192 * o) s, dm z 8192 (j + 64 * i) (o + 2 * s), dm z 64 j (i + 128 * o + 256 * s)]
    --> ⊢ kTab (o % 2 - (i + 128 * o + 256 * s + z) % 2) ((i + 128 * o + 256 * s) % 64) j = kTab (o - (i + j) % 2) i j
    congr 1 <;> omega
  --> b : ¬q = p
  · rw [if_neg b, if_pos (Nat.mod_eq_zero_of_dvd ⟨min (p - q) 1 + 2 * o + 4 * s, by omega⟩)]

attribute [local irreducible] range

theorem sum_pick {g m : ℕ} (hg : g < 1025) (hm : m < 2) (Φ : ℕ → ℕ → ℝ) : ∑ t ∈ range 1024, Φ (iPick m g t % 128) (iPick m g t / 512) =
    ∑ a ∈ range 128, (if m = 0 then 8 else iCount 1 g a : ℕ) * Φ a (iCount 1 g a) := by
  have h := Guide.Facts.out.2.1 g hg m hm
  --> h : ∀ y < 1024, iCount 0 g (y % 128) = 8 ∧ iCount 1 g (y % 128) ≤ 44 ∧ iPick m g y / 512 = iCount 1 g (iPick m g y % 128)
  trans ∑ a ∈ range 128, iCount m g a * Φ a (iCount 1 g a)
  --> ⊢ … = ∑ a ∈ range 128, ↑(iCount m g a) * Φ a (iCount 1 g a)
  · simp only [iCount.eq_1 m, Nat.cast_sum, sum_mul]
    --> ⊢ … = ∑ x ∈ range 128, ∑ i ∈ range 1024, ↑(if iPick m g i % 128 = x then 1 else 0) * Φ x (iCount 1 g x)
    rw [sum_comm]; refine sum_congr rfl fun t ht => ?_
    --> t : ℕ;  ht : t ∈ range 1024
    --> ⊢ … = ∑ x ∈ range 128, ↑(if iPick m g t % 128 = x then 1 else 0) * Φ x (iCount 1 g x)
    simp [(h t (mem_range.1 ht)).2.2, Nat.mod_lt]
  --> ⊢ ∑ a ∈ range 128, ↑(iCount m g a) * Φ a (iCount 1 g a) = …
  refine sum_congr rfl fun a ha => ?_
  --> a : ℕ;  ha : a ∈ range 128
  --> ⊢ ↑(iCount m g a) * Φ a (iCount 1 g a) = ↑(if m = 0 then 8 else iCount 1 g a) * Φ a (iCount 1 g a)
  rw [mem_range] at ha
  --> ha : a < 128
  have := Nat.mod_eq_of_lt ha ▸ h a (by omega)
  --> this : iCount 0 g a = 8 ∧ iCount 1 g a ≤ 44 ∧ iPick m g a / 512 = iCount 1 g (iPick m g a % 128)
  interval_cases m <;> simp [this.1]

end Inner
end

section -- Inner.Phase
/-! A hafnian as an average over phases, with one site in closed form. -/

namespace Inner

open Finset Polynomial H

set_option maxHeartbeats 200000

noncomputable section

variable {ι : Type} {s : Finset ι} {a : ι → ℂ} {e : ι → ℕ} {A : ℕ → ℕ → ℝ} {t : ℕ → ℝ} {c k n : ℕ} {ω : ℂ}

theorem extract (p : ℂ[X]) (h : ∀ y, ∑ i ∈ s, a i * y ^ e i = p.eval y) : ∑ i ∈ s with e i = n, a i = p.coeff n := by
  have := CharZero.infinite ℂ
  --> this : Infinite ℂ
  obtain rfl : ∑ i ∈ s, monomial (e i) (a i) = p := Polynomial.funext (by simpa [eval_finsetSum])
  --> ⊢ ∑ i ∈ s with e i = n, a i = (∑ i ∈ s, (monomial (e i)) (a i)).coeff n
  simp [coeff_monomial, sum_filter]

def dp (z : ℂ) (n : ℕ) : ℂ := z ^ n / n.factorial

theorem exists_binomial (a b : ℂ) (m : ℕ) :
    ∃ p : ℂ[X], (∀ y, p.eval y = dp (a + b * y) m) ∧ ∀ n, p.coeff n = if n ≤ m then dp a (m - n) * dp b n else 0 := by
  refine ⟨∑ n ∈ range (m + 1), monomial n (dp a (m - n) * dp b n), fun y => ?_, by simp only [finsetSum_coeff, coeff_monomial]; /-> ⊢ ∀ (n : ℕ), (∑ x ∈ range (m + 1), if x = n then dp a (m - x) * dp b x else 0) = … -/ simp⟩
  --> y : ℂ  ⊢ eval y (∑ n ∈ range (m + 1), (monomial n) (dp a (m - n) * dp b n)) = dp (a + b * y) m
  simp only [dp, add_comm a, add_pow, eval_finsetSum, eval_monomial, sum_div]
  --> ⊢ ∑ x ∈ range (m + 1), a ^ (m - x) / ↑(m - x).factorial * (b ^ x / ↑x.factorial) * y ^ x = ∑ i ∈ range (m + 1), (b * y) ^ i * a ^ (m - i) * ↑(m.choose i) / ↑m.factorial
  congr! 1 with n h
  --> n : ℕ;  h : n ∈ range (m + 1)
  --> ⊢ a ^ (m - n) / ↑(m - n).factorial * (b ^ n / ↑n.factorial) * y ^ n = (b * y) ^ n * a ^ (m - n) * ↑(m.choose n) / ↑m.factorial
  have := m.factorial_ne_zero
  --> this : m.factorial ≠ 0
  rw [Nat.cast_choose _ (mem_range_succ_iff.1 h), mul_pow]; /-> ⊢ … = b ^ n * y ^ n * a ^ (m - n) * (↑m.factorial / (↑n.factorial * ↑(m - n).factorial)) / ↑m.factorial -/ field_simp

def fld (A : ℕ → ℕ → ℝ) (x : ℕ → ℂ) (u n : ℕ) : ℂ := ∑ v ∈ range n, A u v * x v

def lines (A : ℕ → ℕ → ℝ) (x : ℕ → ℂ) (n : ℕ) : ℂ := ∑ u ∈ range n, fld A x u u * x u

theorem form_eq (hA : Sym A) (x : ℕ → ℂ) : ∑ u ∈ range n, ∑ v ∈ range n, x u * A u v * x v = 2 * lines A x n := by
  induction n with
  --> ⊢ ∑ u ∈ range 0, ∑ v ∈ range 0, x u * ↑(A u v) * x v = 2 * lines A x 0
  | zero => simp [lines]
  | succ n ih =>
    --> ih : ∑ u ∈ range n, ∑ v ∈ range n, x u * ↑(A u v) * x v = 2 * lines A x n
    --> ⊢ ∑ u ∈ range (n + 1), ∑ v ∈ range (n + 1), x u * ↑(A u v) * x v = 2 * lines A x (n + 1)
    simp only [sum_range_succ, sum_add_distrib, ih, lines, fld, hA.2, hA.1 _ n, ← sum_mul, mul_assoc (x n), ← mul_sum]
    --> ⊢ 2 * ∑ u ∈ range n, (∑ v ∈ range u, ↑(A u v) * x v) * x u + x n * ∑ i ∈ range n, ↑(A n i) * x i + (∑ i ∈ range n, x i * ↑(A n i) + x n * ↑0) * x n = 2 * (∑ u ∈ range n, (∑ v ∈ range u, ↑(A u v) * x v) * x u + (∑ v ∈ range n, ↑(A n v) * x v) * x n)
    simp [mul_comm]; /-> ⊢ 2 * ∑ x_1 ∈ range n, x x_1 * ∑ x_2 ∈ range x_1, x x_2 * ↑(A x_1 x_2) + x n * ∑ x_1 ∈ range n, x x_1 * ↑(A n x_1) + x n * ∑ i ∈ range n, x i * ↑(A n i) = 2 * (∑ x_1 ∈ range n, x x_1 * ∑ x_2 ∈ range x_1, x x_2 * ↑(A x_1 x_2) + x n * ∑ x_1 ∈ range n, x x_1 * ↑(A n x_1)) -/ ring

theorem norm_form_le (h : Dom A n t) (x : ℕ → ℂ) : ‖∑ u ∈ range n, ∑ v ∈ range n, x u * A u v * x v‖ ≤ ∑ v ∈ range n, t v * ‖x v‖ ^ 2 := by
  obtain ⟨c, h1, h2⟩ := Complex.exists_norm_eq_mul_self (∑ u ∈ range n, ∑ v ∈ range n, x u * A u v * x v)
  --> c : ℂ;  h1 : ‖c‖ = 1
  --> h2 : ↑‖∑ u ∈ range n, ∑ v ∈ range n, x u * ↑(A u v) * x v‖ = c * ∑ u ∈ range n, ∑ v ∈ range n, x u * ↑(A u v) * x v
  obtain ⟨c, rfl⟩ : ∃ d, d ^ 2 = c := ⟨_, Complex.cpow_ofNat_inv_pow c 2⟩
  rw [← Complex.ofReal_re ‖_‖, h2]
  --> ⊢ (c ^ 2 * ∑ u ∈ range n, ∑ v ∈ range n, x u * ↑(A u v) * x v).re ≤ ∑ v ∈ range n, t v * ‖x v‖ ^ 2
  refine le_of_eq_of_le ?_ ((sub_le_sub (le_of_abs_le (h fun v => (c * x v).re)) (neg_le_of_abs_le (h fun v => (c * x v).im))).trans_eq ?_)
  --> ⊢ … = ∑ u ∈ range n, ∑ v ∈ range n, (c * x u).re * A u v * (c * x v).re - ∑ u ∈ range n, ∑ v ∈ range n, (c * x u).im * A u v * (c * x v).im
  · simp [mul_sum, ← sum_sub_distrib, sq]; congr! 2; ring
  --> ⊢ ∑ v ∈ range n, t v * (c * x v).re ^ 2 - -∑ v ∈ range n, t v * (c * x v).im ^ 2 = ∑ v ∈ range n, t v * ‖x v‖ ^ 2
  · simp only [sub_neg_eq_add, ← sum_add_distrib, ← mul_add, ← Complex.sq_norm_sub_sq_re, norm_mul, mul_pow, ← norm_pow c, h1]; /-> ⊢ ∑ x_1 ∈ range n, t x_1 * ((c * x x_1).re ^ 2 + (1 * ‖x x_1‖ ^ 2 - (c * x x_1).re ^ 2)) = ∑ v ∈ range n, t v * ‖x v‖ ^ 2 -/ simp

def closed (A : ℕ → ℕ → ℝ) (x : ℕ → ℂ) (k c n r : ℕ) (ρ : ℂ) : ℂ := dp (lines A x k) n * dp (fld A x c k * ρ) r

theorem norm_dp_le {z : ℂ} (a d : ℝ) (ha : a = n ∨ 0 < a) (h : ‖z‖ ≤ a + d) (k : n * d ≤ a * d) : ‖dp z n‖ ≤ a ^ n / n.factorial * Real.exp d := by
  obtain ⟨rfl, rfl⟩ | ha : a = 0 ∧ n = 0 ∨ 0 < a := by obtain rfl | h := ha <;> simp [n.eq_zero_or_pos, *]
  --> ⊢ ‖dp z 0‖ ≤ 0 ^ 0 / ↑(Nat.factorial 0) * Real.exp d
  · simpa [dp] using (norm_nonneg z).trans h
  have : ‖z‖ ≤ a * .exp (d / a) := by grw [← Real.add_one_le_exp]; field_simp; /-> ⊢ ‖z‖ ≤ d + a -/ linarith
  grw [dp, norm_div, norm_pow, this, mul_pow, ← Real.exp_nat_mul, mul_div, (div_le_iff₀' ha).2 k]; /-> ⊢ a ^ n * Real.exp d / ‖↑n.factorial‖ ≤ a ^ n / ↑n.factorial * Real.exp d -/ simp [div_mul_eq_mul_div]

theorem closed_spec (hA : Sym A) (hc : c < k) {x : ℕ → ℂ} (hx : x c = 0) (r : ℕ) (ρ : ℂ) : closed A x k c n r ρ =
    ∑ q ∈ piAntidiag (range k) (2 * (n + r)) with q c = r, mom A k q * ∏ v ∈ range k, dp (if v = c then ρ else x v) (q v) ∧
    ∀ t, Dom A k t → 2 * (‖lines A x k‖ + ‖fld A x c k * ρ‖) ≤ ∑ v ∈ range k, t v * ‖if v = c then ρ else x v‖ ^ 2 := by
  let Y (y : ℂ) v := if v = c then ρ * y else x v
  have h0 y : ∑ u ∈ range k, ∑ v ∈ range k, Y y u * A u v * Y y v = 2 * (lines A x k + fld A x c k * ρ * y) := by
    have this v : Y y v = x v + if v = c then ρ * y else 0 := by split <;> simp [Y, *]
    simp [this, add_mul, mul_add, sum_add_distrib, form_eq hA, hc, hA.2]
    --> ⊢ 2 * lines A x k + ∑ x_1 ∈ range k, ρ * y * ↑(A c x_1) * x x_1 + ∑ x_1 ∈ range k, x x_1 * ↑(A x_1 c) * (ρ * y) = 2 * lines A x k + 2 * (fld A x c k * ρ * y)
    simp only [← sum_add_distrib, fld, sum_mul, mul_sum, hA.1 _ c, add_assoc]; congr! 2; /-> a✝ : x✝ ∈ range k  ⊢ ρ * y * ↑(A c x✝) * x x✝ + x x✝ * ↑(A c x✝) * (ρ * y) = 2 * (↑(A c x✝) * x x✝ * ρ * y) -/ ring
  rw [closed]
  --> ⊢ dp (lines A x k) n * dp (fld A x c k * ρ) r = … ∧ …
  generalize lines A x k = z0, fld A x c k * ρ = z1 at h0
  --> z0 z1 : ℂ;  h0 : ∀ (y : ℂ), ∑ u ∈ range k, ∑ v ∈ range k, Y y u * ↑(A u v) * Y y v = 2 * (z0 + z1 * y)
  --> ⊢ dp z0 n * dp z1 r = … ∧ ∀ (t : ℕ → ℝ), Dom A k t → 2 * (‖z0‖ + ‖z1‖) ≤ …
  refine ⟨?_, fun t ht => ?_⟩
  --> ⊢ dp z0 n * dp z1 r = ∑ q ∈ (range k).piAntidiag (2 * (n + r)) with q c = r, ↑(mom A k q) * ∏ v ∈ range k, dp (if v = c then ρ else x v) (q v)
  · obtain ⟨p, a, b⟩ := exists_binomial z0 z1 (n + r)
    --> p : ℂ[X];  a : ∀ (y : ℂ), eval y p = dp (z0 + z1 * y) (n + r)
    --> b : ∀ (n_1 : ℕ), p.coeff n_1 = if n_1 ≤ n + r then dp z0 (n + r - n_1) * dp z1 n_1 else 0
    rw [extract p fun y => ?_, b]; /-> ⊢ dp z0 n * dp z1 r = if r ≤ n + r then dp z0 (n + r - r) * dp z1 r else 0 -/ · simp
    --> y : ℂ
    --> ⊢ ∑ i ∈ (range k).piAntidiag (2 * (n + r)), (↑(mom A k i) * ∏ v ∈ range k, dp (if v = c then ρ else x v) (i v)) * y ^ i c = eval y p
    have := sum_mom (k := k) hA.1 (n + r) (Y y)
    --> this : ∑ r ∈ (range k).piAntidiag (2 * (n + r)), ↑(mom A k r) * ∏ v ∈ range k, Y y v ^ r v / ↑(r v).factorial = ((∑ u ∈ range k, ∑ v ∈ range k, Y y u * ↑(A u v) * Y y v) / 2) ^ (n + r) / ↑(n + r).factorial
    rw [h0, mul_div_cancel_left₀ _ two_ne_zero] at this
    --> this : … = (z0 + z1 * y) ^ (n + r) / ↑(n + r).factorial
    simp only [a, dp, ← this, ← mul_prod_erase _ _ (mem_range.2 hc)]
    --> ⊢ ∑ x_1 ∈ (range k).piAntidiag (2 * (n + r)), ↑(mom A k x_1) * ((if True then ρ else x c) ^ x_1 c / ↑(x_1 c).factorial * ∏ v ∈ (range k).erase c, (if v = c then ρ else x v) ^ x_1 v / ↑(x_1 v).factorial) * y ^ x_1 c = ∑ x ∈ (range k).piAntidiag (2 * (n + r)), ↑(mom A k x) * (Y y c ^ x c / ↑(x c).factorial * ∏ v ∈ (range k).erase c, Y y v ^ x v / ↑(x v).factorial)
    congr! 1 with q
    --> q : ℕ → ℕ;  a✝ : q ∈ (range k).piAntidiag (2 * (n + r))
    --> ⊢ ↑(mom A k q) * ((if True then ρ else x c) ^ q c / ↑(q c).factorial * ∏ v ∈ (range k).erase c, (if v = c then ρ else x v) ^ q v / ↑(q v).factorial) * y ^ q c = ↑(mom A k q) * (Y y c ^ q c / ↑(q c).factorial * ∏ v ∈ (range k).erase c, Y y v ^ q v / ↑(q v).factorial)
    rw [mul_assoc, mul_right_comm]; congr! 2
    --> ⊢ (if True then ρ else x c) ^ q c / ↑(q c).factorial * y ^ q c = Y y c ^ q c / ↑(q c).factorial
    exacts [by simp [Y]; ring, prod_congr rfl fun v hv => by simp [Y, ne_of_mem_erase hv]]
  --> t : ℕ → ℝ;  ht : Dom A k t
  obtain ⟨a, a1, a2⟩ := Complex.exists_norm_mul_eq_self z0
  --> a : ℂ;  a1 : ‖a‖ = 1;  a2 : a * ↑‖z0‖ = z0
  obtain ⟨b, b1, b2⟩ := Complex.exists_norm_eq_mul_self z1
  --> b : ℂ;  b1 : ‖b‖ = 1;  b2 : ↑‖z1‖ = b * z1
  have := norm_form_le ht (Y (a * b))
  --> this : ‖∑ u ∈ range k, ∑ v ∈ range k, Y (a * b) u * ↑(A u v) * Y (a * b) v‖ ≤ ∑ v ∈ range k, t v * ‖Y (a * b) v‖ ^ 2
  rw [h0, show z0 + _ = a * (‖z0‖ + ‖z1‖ : ℝ) by push_cast; rw [mul_add, a2, b2]; ring] at this
  --> this : ‖2 * (a * ↑(‖z0‖ + ‖z1‖))‖ ≤ ∑ v ∈ range k, t v * ‖Y (a * b) v‖ ^ 2
  simp only [Y, apply_ite norm, norm_mul, a1, b1, mul_one] at this ⊢
  --> this : ‖2‖ * (1 * ‖↑(‖z0‖ + ‖z1‖)‖) ≤ ∑ x_1 ∈ range k, t x_1 * (if x_1 = c then ‖ρ‖ else ‖x x_1‖) ^ 2
  --> ⊢ 2 * (‖z0‖ + ‖z1‖) ≤ ∑ x_1 ∈ range k, t x_1 * (if x_1 = c then ‖ρ‖ else ‖x x_1‖) ^ 2
  grw [← this, Complex.norm_real, ← Real.le_norm_self]; /-> ⊢ 2 * (‖z0‖ + ‖z1‖) ≤ ‖2‖ * (1 * (‖z0‖ + ‖z1‖)) -/ simp

theorem sum_closed (hA : Sym A) (hω : IsPrimitiveRoot ω 128) (hc : c < k) (hk : k ≤ 12) {r : ℕ → ℕ} (ρ : ℕ → ℝ)
    (hr : r ∈ piAntidiag (range k) (2 * (n + r c))) (h : ∀ v, r v < 128) :
    ∑ p ∈ cube 12 fun _ => range 128, ω ^ (127 * ∑ v ∈ range k, (if v = c then 0 else r v) * p v) *
      closed A (fun v => ↑(if v = c then 0 else ρ v) * ω ^ p v) k c n (r c) (ρ c) =
      (128 ^ 12 * (mom A k r * ∏ v ∈ range k, ρ v ^ r v / (r v).factorial) : ℝ) := by
  let e (q : ℕ → ℕ) v := if v < k ∧ v ≠ c then q v + 127 * r v else 0
  trans ∑ q ∈ piAntidiag (range k) (2 * (n + r c)) with q c = r c,
    mom A k q * ((∏ v ∈ range k, dp (ρ v) (q v)) * ∏ v ∈ range 12, ∑ p ∈ range 128, (ω ^ e q v) ^ p)
  --> ⊢ … = ∑ q ∈ (range k).piAntidiag (2 * (n + r c)) with q c = r c, ↑(mom A k q) * ((∏ v ∈ range k, dp (↑(ρ v)) (q v)) * ∏ v ∈ range 12, ∑ p ∈ range 128, (ω ^ e q v) ^ p)
  · simp only [← sum_cube_prod, mul_sum (cube ..)]
    --> ⊢ … = ∑ x ∈ … with x c = r c, ∑ i ∈ cube 12 fun x => range 128, ↑(mom A k x) * ((∏ v ∈ range k, dp (↑(ρ v)) (x v)) * ∏ v ∈ range 12, (ω ^ e x v) ^ i v)
    rw [sum_comm]; refine sum_congr rfl fun p _ => ?_
    --> p : ℕ → ℕ;  x✝ : p ∈ cube 12 fun x => range 128
    --> ⊢ … = ∑ x ∈ … with x c = r c, ↑(mom A k x) * ((∏ v ∈ range k, dp (↑(ρ v)) (x v)) * ∏ v ∈ range 12, (ω ^ e x v) ^ p v)
    rw [(closed_spec hA hc (by simp) ..).1, mul_sum, mul_sum]; refine sum_congr rfl fun q _ => ?_
    --> q : ℕ → ℕ;  x✝ : q ∈ {q ∈ (range k).piAntidiag (2 * (n + r c)) | q c = r c}
    --> ⊢ (ω ^ ∑ i ∈ range k, 127 * ((if i = c then 0 else r i) * p i)) * (↑(mom A k q) * ∏ v ∈ range k, dp (if v = c then ↑(ρ c) else …) (q v)) = ↑(mom A k q) * ((∏ v ∈ range k, dp (↑(ρ v)) (q v)) * ∏ v ∈ range 12, (ω ^ e q v) ^ p v)
    rw [eventually_constant_prod (fun v hv => by simp [e, hv.not_gt]) hk, mul_left_comm, ← prod_pow_eq_pow_sum, ← prod_mul_distrib, ← prod_mul_distrib]
    --> ⊢ ↑(mom A k q) * ∏ x ∈ range k, ω ^ (127 * ((if x = c then 0 else r x) * p x)) * dp (if x = c then ↑(ρ c) else ↑(if x = c then 0 else ρ x) * ω ^ p x) (q x) = ↑(mom A k q) * ∏ x ∈ range k, dp (↑(ρ x)) (q x) * (ω ^ e q x) ^ p x
    congr! 2 with v hv
    --> v : ℕ;  hv : v ∈ range k
    --> ⊢ ω ^ (127 * ((if v = c then 0 else r v) * p v)) * dp (if v = c then ↑(ρ c) else ↑(if v = c then 0 else ρ v) * ω ^ p v) (q v) = dp (↑(ρ v)) (q v) * (ω ^ e q v) ^ p v
    by_cases a : v = c <;> simp [a, e, dp, mem_range.1 hv]; /-> a : ¬v = c  ⊢ ω ^ (127 * (r v * p v)) * ((↑(ρ v) * ω ^ p v) ^ q v / ↑(q v).factorial) = ↑(ρ v) ^ q v / ↑(q v).factorial * (ω ^ (q v + 127 * r v)) ^ p v -/ ring
  --> ⊢ ∑ q ∈ (range k).piAntidiag (2 * (n + r c)) with q c = r c, ↑(mom A k q) * ((∏ v ∈ range k, dp (↑(ρ v)) (q v)) * ∏ v ∈ range 12, ∑ p ∈ range 128, (ω ^ e q v) ^ p) = …
  rw [sum_eq_single_of_mem r (by simp only [mem_filter, hr, and_self]) fun q hq ne => ?_]
  --> ⊢ ↑(mom A k r) * ((∏ v ∈ range k, dp (↑(ρ v)) (r v)) * ∏ v ∈ range 12, ∑ p ∈ range 128, (ω ^ e r v) ^ p) = …
  · have this v : ω ^ e r v = 1 := (hω.pow_eq_one_iff_dvd _).2 (by simp only [e]; /-> v : ℕ  ⊢ 128 ∣ if v < k ∧ v ≠ c then r v + 127 * r v else 0 -/ split <;> omega)
    simp [this, dp]; /-> ⊢ ↑(mom A k r) * (((∏ x ∈ range k, ↑(ρ x) ^ r x) / ∏ x ∈ range k, ↑(r x).factorial) * 128 ^ 12) = 128 ^ 12 * (↑(mom A k r) * ((∏ x ∈ range k, ↑(ρ x) ^ r x) / ∏ x ∈ range k, ↑(r x).factorial)) -/ ring
  --> q : ℕ → ℕ;  hq : q ∈ {q ∈ (range k).piAntidiag (2 * (n + r c)) | q c = r c};  ne : q ≠ r
  --> ⊢ ↑(mom A k q) * ((∏ v ∈ range k, dp (↑(ρ v)) (q v)) * ∏ v ∈ range 12, ∑ p ∈ range 128, (ω ^ e q v) ^ p) = 0
  simp only [mem_filter, mem_piAntidiag, mem_range] at hq hr
  --> hq : ((range k).sum q = 2 * (n + r c) ∧ ∀ (i : ℕ), q i ≠ 0 → i < k) ∧ q c = r c
  --> hr : (range k).sum r = 2 * (n + r c) ∧ ∀ (i : ℕ), r i ≠ 0 → i < k
  obtain ⟨v, a, b⟩ : ∃ v < k, q v < r v := by
    by_contra! a
    --> a : ∀ v < k, r v ≤ q v  ⊢ False
    have b := (sum_eq_sum_iff_of_le (by simpa)).1 (hr.1.trans hq.1.1.symm)
    --> b : ∀ i ∈ range k, r i = q i
    exact ne (funext fun v => by have := b v ∘ mem_range.2; have := hr.2 v; have := hq.1.2 v; /-> v : ℕ;  this✝¹ : v < k → r v = q v;  this✝ : r v ≠ 0 → v < k;  this : q v ≠ 0 → v < k  ⊢ q v = r v -/ omega)
  rw [prod_eq_zero (mem_range.2 (a.trans_le hk)), mul_zero, mul_zero]
  --> ⊢ ∑ p ∈ range 128, (ω ^ e q v) ^ p = 0
  rw [geom_sum_eq, pow_right_comm, hω.1]; /-> ⊢ (1 ^ e q v - 1) / (ω ^ e q v - 1) = 0 -/ · simp
  --> ⊢ ω ^ e q v ≠ 1
  rw [Ne, hω.pow_eq_one_iff_dvd, show e q v = _ from if_pos ⟨a, by rintro rfl; /-> hc : v < k;  hq : ((range k).sum q = 2 * (n + r v) ∧ ∀ (i : ℕ), q i ≠ 0 → i < k) ∧ q v = r v;  hr : (range k).sum r = 2 * (n + r v) ∧ ∀ (i : ℕ), r i ≠ 0 → i < k  ⊢ False -/ omega⟩]
  --> ⊢ ¬128 ∣ q v + 127 * r v
  have := h v; /-> this : r v < 128 -/ omega

end

end Inner
end

section -- Inner.Lift
/-! `#lift N [r] f a b`, for a function `f` that is not recursive, makes each local `x` of `f` a definition `N.x`, and proves
`N.eq : f a b = ..` in terms of these. Their parameters are the first `variable`, and the others that they need.
The locals in brackets are also parameters of those that follow. The locals of `ask` all have the same parameters. -/

namespace Inner

open Lean Meta

/-- A local, what stands for it in definitions and in the theorem, and the proof that it equals the latter. -/
structure Lifted where (x short long h : Expr)

partial def lift (N : Name) (cut : Array Name) (scope : Array Expr) (env : Array Lifted) (e : Expr) : MetaM (Expr × Expr) := do
  let long (e : Expr) := e.replaceFVars (env.map (·.x)) (env.map (·.long))
  match e with
  | .letE n t v b _ =>
    let (w, p) ← lift N cut scope env v
    let among (x : Expr) (l : List Name) := l.contains <$> x.fvarId!.getUserName
    let xs ← scope.filterM fun x => pure (x == scope[0]! || w.containsFVar x.fvarId!) <||> among scope.back! [`how] <&&> among x [`j, `y0, `y1, `how]
    let w ← mkLambdaFVars xs w
    addDecl <| .defnDecl <| ← mkDefinitionValInferringUnsafe (N ++ n) [] (← mkForallFVars xs t) w (.regular (getMaxHeight (← getEnv) w + 1))
    modifyEnv (addNoncomputable · (N ++ n)); enableRealizationsForConst (N ++ n)
    let c := mkAppN (.const (N ++ n) []) xs
    lambdaTelescope w fun ys e => do
      let f := .const (N ++ n) []
      let value ← mkLambdaFVars ys (← ys.foldlM mkCongrFun (← mkExpectedTypeHint (← mkEqRefl f) (← mkEq f w)))
      addDecl <| .thmDecl { name := N ++ n ++ `eq_1, levelParams := [], type := ← mkForallFVars ys (← mkEq (mkAppN f ys) e), value }
    withLocalDeclD n t fun x => do withLocalDeclD `h (← mkEq x (long c)) fun h => do
      let (r, q) ← lift N cut (if n ∈ cut then scope.push x else scope) (env.push ⟨x, if n ∈ cut then x else c, long c, h⟩) (b.instantiate1 x)
      return (r.replaceFVar x c, .letE n t v (.abstract (.app (← mkLambdaFVars #[h] q) p) #[x]) false)
  | .lam n t b _ => withLocalDeclD n t fun x => do
    let (r, p) ← lift N cut (scope.push x) env (b.instantiate1 x)
    let f := (mkLambdaFVars #[x] ·)
    return (← f r, mkApp5 (.const ``funext [1, 1]) t (← f (← inferType r)) e (long (← f r)) (← f p))
  | e =>
    let env := env.filter (e.containsFVar ·.x.fvarId!)
    return (e.replaceFVars (env.map (·.x)) (env.map (·.short)), ← env.foldlM (mkCongr · ·.h) (← mkEqRefl (← mkLambdaFVars (env.map (·.x)) e)))

elab "#lift " N:ident " [" cut:ident,* "] " t:term : command => Elab.Command.runTermElabM fun xs => do
  let N := (← getCurrNamespace) ++ N.getId
  let e ← Elab.Term.elabTermAndSynthesize t none
  let (r, p) ← lift N (cut.getElems.map (·.getId)) xs #[] (← delta? e).get!
  addDecl <| .thmDecl { name := N ++ `eq, levelParams := [], type := ← mkForallFVars xs (← mkEq e r), value := ← mkLambdaFVars xs p }

end Inner
end

section -- Inner.Spin
/-! One sample of a hafnian: `ask` as a machine, its law, and the bounds on its result. -/

namespace Inner

open Finset H Numerics Prob

set_option maxHeartbeats 200000

noncomputable section

/-- `each% n f x y` is `f (x 0) (y 0) .. (x (n - 1)) (y (n - 1))`. -/
scoped macro "each% " n:num f:term:max xs:term:max* : term =>
  (List.range n.getNat).foldlM (fun f i => xs.foldlM (fun f x => `($f ($x $(Lean.quote i)))) f) f

structure Sp where
  (k c m flat l hint size : ℕ)
  (S T r : ℕ → ℕ)
  H : ℕ → ℕ → ℕ

structure St where
  p : ℕ → ℕ
  (q D : ℕ)

def dig (y v : ℕ) : ℕ := y / 1024 ^ v % 1024

def digs (y z v : ℕ) : ℕ := if v < 6 then dig y v else dig z (v - 6)

theorem dig_add {y n : ℕ} (h : y < 1024 ^ n) (a : ℕ) : dig (a * 1024 ^ n + y) = fun v => if v < n then dig y v else dig a (v - n) := by
  ext v; unfold dig; split <;> rename_i k
  --> v : ℕ;  k : v < n  ⊢ (a * 1024 ^ n + y) / 1024 ^ v % 1024 = y / 1024 ^ v % 1024
  · simp only [← Nat.mod_mul_right_div_self, ← pow_succ]
    --> ⊢ (a * 1024 ^ n + y) % 1024 ^ (v + 1) / 1024 ^ v = y % 1024 ^ (v + 1) / 1024 ^ v
    rw [← Nat.mod_mod_of_dvd _ (pow_dvd_pow _ k), Nat.mul_add_mod_of_lt h]
  --> v : ℕ;  k : ¬v < n  ⊢ (a * 1024 ^ n + y) / 1024 ^ v % 1024 = a / 1024 ^ (v - n) % 1024
  · obtain ⟨v, rfl⟩ := exists_add_of_le (not_lt.1 k)
    --> k : ¬n + v < n  ⊢ (a * 1024 ^ n + y) / 1024 ^ (n + v) % 1024 = a / 1024 ^ (n + v - n) % 1024
    rw [pow_add, ← Nat.div_div_eq_div_mul, (dm (_ + y) _ y a ⟨by ring, h⟩).1, Nat.add_sub_cancel_left]

theorem le_power {a : ℝ} {y : ℕ} (n : ℕ) (h : 0 ≤ a) (k : a ≤ y / 512) : a ^ n / n.factorial ≤ pw (-iPower n y) := by
  grw [k, div_eq_mul_inv, div_eq_mul_inv, show (512 : ℝ) = 2 ^ 9 by norm_num, le_log y, ← pw_octave, ← pw_add, pw_mul,
    mul_le_mul_of_nonneg_left (le_fact n) (pw_pos _).le, ← pw_add]
  --> ⊢ pw (↑n * (-↑(pLog y) + ↑9 * 2 ^ 44) + ↑(iFact n)) ≤ pw (-↑(iPower n y))
  have : _ ≤ iPower n y + _ := le_tsub_add
  --> this : n * pLog y ≤ iPower n y + (n * 158329674399744 + iFact n)
  rify at this; /-> this : ↑n * ↑(pLog y) ≤ ↑(iPower n y) + (↑n * 158329674399744 + ↑(iFact n)) -/ exact pw_anti.antitone (by push_cast; /-> ⊢ -↑(iPower n y) ≤ ↑n * (-↑(pLog y) + 9 * 2 ^ 44) + ↑(iFact n) -/ linarith)

theorem le_peak {L z : ℂ} {n r y : ℕ} (h : ∀ b : ℝ, 2 * (‖L‖ + ‖z‖ * |b|) ≤ 2 * (n + r) + r * (b ^ 2 - 1)) (hy : y < 512 * r → 0 < y ∧ 512 * ‖z‖ ≤ y) :
    ‖dp L n * dp z r‖ ≤ pw (-iPeak n r y) := by
  have k {a b : ℕ} {u v d : ℝ} (p : u ≤ pw (-a)) (q : v ≤ pw (-b)) (h : ‖dp L n‖ ≤ u * .exp d) (k : ‖dp z r‖ ≤ v * .exp (-d)) : ‖dp L n * dp z r‖ ≤ pw (-(b + a : ℕ)) := by
    grw [p] at h; grw [q] at k
    --> h : ‖dp L n‖ ≤ pw (-↑a) * Real.exp d;  k : ‖dp z r‖ ≤ pw (-↑b) * Real.exp (-d)
    refine (norm_mul_le_of_le h k).trans_eq ?_
    --> ⊢ pw (-↑a) * Real.exp d * (pw (-↑b) * Real.exp (-d)) = pw (-↑(b + a))
    rw [mul_mul_mul_comm, ← Real.exp_add, ← pw_add]; /-> ⊢ pw (-↑a + -↑b) * Real.exp (d + -d) = pw (-↑(b + a)) -/ simp
  rw [iPeak]; split
  --> h✝ : 512 * r ≤ y  ⊢ ‖dp L n * dp z r‖ ≤ pw (-↑(iLarge r + iLarge n))
  · exact k (le_large n) (le_large r) (norm_dp_le _ (r - ‖z‖) (.inl rfl) (by linarith [@abs_one ℝ _ _ _ ▸ h 1]) le_rfl) (norm_dp_le _ _ (.inl rfl) (by simp) le_rfl)
  --> h✝ : ¬512 * r ≤ y
  --> ⊢ ‖dp L n * dp z r‖ ≤ pw (-↑(iPower r y + iPower n (512 * n + (256 * r - y * y / (1024 * r)))))
  obtain ⟨a, b, c⟩ := and_iff_left_of_imp hy |>.2 (by omega)
  --> a : y < 512 * r;  b : 0 < y;  c : 512 * ‖z‖ ≤ ↑y
  have d := (div_bounds (y * y) (1024 * r)).2
  --> d : ↑(y * y / (1024 * r)) ≤ ↑(y * y) / ↑(1024 * r)
  have e := le_tsub_add (b := 256 * r) (a := y * y / (1024 * r))
  --> e : 256 * r ≤ 256 * r - y * y / (1024 * r) + y * y / (1024 * r)
  generalize _ - y * y / _ = w at e ⊢; generalize y * y / _ = q at d e
  --> w q : ℕ;  d : ↑q ≤ ↑(y * y) / ↑(1024 * r);  e : 256 * r ≤ w + q
  --> ⊢ ‖dp L n * dp z r‖ ≤ pw (-↑(iPower r y + iPower n (512 * n + w)))
  have : 0 < r := by omega
  obtain ⟨β, f⟩ : ∃ β : ℝ, y = 512 * r * β := ⟨y / (512 * r), by field_simp⟩
  rify [f] at a b c d e this
  --> a : 512 * ↑r * β < 512 * ↑r;  b : 0 < 512 * ↑r * β;  c : 512 * ‖z‖ ≤ 512 * ↑r * β
  --> d : ↑q ≤ 512 * ↑r * β * (512 * ↑r * β) / (1024 * ↑r);  e : 256 * ↑r ≤ ↑w + ↑q;  this : 0 < ↑r
  rw [show 512 * r * β * (512 * r * β) / (1024 * r) = 256 * r * β ^ 2 by field_simp; ring] at d
  --> d : ↑q ≤ 256 * ↑r * β ^ 2
  obtain ⟨b0, b1⟩ : 0 < β ∧ β < 1 := by constructor <;> nlinarith only [a, b, this]
  have p : 0 < r * (1 - β ^ 2) / 2 := half_pos (mul_pos this (by nlinarith only [b0, b1]))
  have q : 0 ≤ r * β - ‖z‖ := by linarith
  have s := mul_nonneg (sub_pos.2 b1).le q
  --> s : 0 ≤ (1 - β) * (↑r * β - ‖z‖)
  refine k (le_power n (add_nonneg n.cast_nonneg p.le) ?_) (le_power r (mul_pos this b0).le ?_)
    (norm_dp_le _ (r * β - ‖z‖) (.inr (by positivity)) ?_ ?_) (norm_dp_le _ _ (.inr (by positivity)) ?_ ?_)
  --> ⊢ ↑n + ↑r * (1 - β ^ 2) / 2 ≤ ↑(512 * n + w) / 512
  all_goals push_cast; linarith [abs_of_pos b0 ▸ h β, mul_nonneg p.le q, mul_nonneg this.le s]

theorem le_reach (C : ℕ → ℕ) : 0 < each% 12 iReach C ∧ L1 12 C + 7 ≤ each% 12 iReach C := by
  rw [show each% 12 iReach C = ∑ u ∈ range 12, (max (C u) (65536 - C u) - 32768) + 7 by rw [iReach]; simp only [sum_range_succ, sum_range_zero],
    Nat.cast_add, Nat.cast_sum, L1]
  --> ⊢ 0 < ∑ u ∈ range 12, (max (C u) (65536 - C u) - 32768) + 7 ∧ ∑ u ∈ range 12, |↑(C u) - 32768| + 7 ≤ ∑ x ∈ range 12, ↑(max (C x) (65536 - C x) - 32768) + ↑7
  refine ⟨by positivity, add_le_add (sum_le_sum fun u _ => ?_) (by simp)⟩
  --> u : ℕ;  x✝ : u ∈ range 12  ⊢ |↑(C u) - 32768| ≤ ↑(max (C u) (65536 - C u) - 32768)
  generalize h : max _ _ - 32768 = x
  --> x : ℕ;  h : max (C u) (65536 - C u) - 32768 = x  ⊢ |↑(C u) - 32768| ≤ ↑x
  have : C u ≤ x + 32768 ∧ 32768 ≤ C u + x := by omega
  rify at this; rw [abs_le]; /-> this : ↑(C u) ≤ ↑x + 32768 ∧ 32768 ≤ ↑(C u) + ↑x  ⊢ -↑x ≤ ↑(C u) - 32768 ∧ ↑(C u) - 32768 ≤ ↑x -/ constructor <;> linarith

namespace Sp

variable (g : Sp) (p : ℕ → ℕ) (v u : ℕ) (s : St)

def place : ℕ := if v < g.k then g.S v + 524288 * (g.T v + 512 * if v = u then 0 else g.r v) else 0
def V := g.place g.c 16
def W := g.place v g.c
def n := g.m - g.V / 268435456
def deg := g.W v / 268435456
def on := if g.deg v = 0 then 0 else u
def rho := g.on v (iRadius (g.W v / 524288))
def far := if g.deg v = 0 then 32768 else iBond (iLine g.V (g.W v)) (iRadius (g.V / 524288)) (g.rho v) 0 0
def bond := g.on v <| iBond (if v < g.k then iLine (g.S v) (g.S u) + 4294967296 * g.H v u else 0) (g.rho v) (g.rho u)
  (g.on v (iBend (g.far v) (21000 / (g.V / 268435456 + 1)) (v - g.c))) (g.far u)
def B := g.far v % 4294967296
def C := g.bond v u % 4294967296
def U := g.on v (nsum (g.C v) v)
def Q := g.on v (nsum (fun u => g.C v u * g.C v u) v + v * 1073741824 - 65536 * g.U v)
def wave := if g.deg v = 0 then 2199023257600 else iWave (p v)
def field (C : ℕ → ℕ) := nsum (fun u => C u * g.wave p u) v + g.on v (iOffset v u) - 32768 * nsum (g.wave p) v
def f := g.on v (g.field p v (g.U v) (g.C v))
def z := row 12 g.B (g.wave p)
def slack := 288 * g.size + 44000

def word (mode t : ℕ) := if g.deg v = 0 ∨ mode = 2 then t % 128 + 4096 else
  iGuide mode t (g.f s.p v) (g.field s.p v (nsum (g.bond v · / 4294967296) v) (g.bond v · / 4294967296)) s.q (g.deg v)

def cross := if g.deg v = 0 then s.q else iCross s.q (g.f s.p v) u

def step (a n : ℕ) : St := ⟨fun u => if u = v then a else s.p u, g.cross v a s, s.D * n⟩

def run (mode : ℕ) (t : ℕ → ℕ) : ℕ → St
  | 0 => ⟨0, 576460752840294400, 1⟩
  | v + 1 => g.step v (run mode t v) (g.word v (run mode t v) mode (t v) % 128) (g.word v (run mode t v) mode (t v) / 512)

def bound := iUp g.l (g.n * iLog s.q (4 * g.slack) + g.V / 268435456 * iLog (g.z s.p) g.slack)

def exact : ℝ := each% 12 (iExact g.k g.n g.V) g.W p

def mix (D : ℕ) : ℝ := 17592186044416 / ((g.flat * 68719476736 : ℕ) + (256 - g.flat : ℕ) * D)

def out := iFinish s.q (g.z s.p - 1099511628800) g.n (g.V / 268435456) (g.flat * 4096 + (256 - g.flat) * (s.D / 16777216)) (g.bound s)
  (g.hint + 8192 * nsum (fun v => g.deg v * s.p v) 12)

def turn (α : ℝ) (doubt Y c : ℕ) : ℕ :=
  let G := Y + 2199023255552 - g.out s % 4398046511104
  let odds := iOdds Y G (g.out s / 4398046511104) doubt
  if odds ≤ c then G else 4096 * hFloor ((G + (Y - α * (g.mix s.D * g.exact s.p) - G) * 1073741824 / odds) / 4096 - 0.3) 30

def Fits : Prop := nsum g.Q 12 + squares 12 g.B ≤ 4096 * g.size * g.size ∧ 0 < g.size ∧ g.size ≤ 440

def E : ℝ := ∑ u ∈ range v, if g.deg u = 0 then 0 else L1 u (g.C u)

def ρ : ℝ := √(g.r v) / √(g.T v / 256)

def x : ℂ := ↑(if v = g.c then 0 else g.ρ v) * root ^ p v

structure Ok (A : ℕ → ℕ → ℝ) : Prop where
  k : (0 < g.k → g.c < g.k) ∧ g.k ≤ 12 ∧ g.c ≠ 16 ∧ g.r g.c ≤ g.m
  sym : Sym A
  dom : Dom A g.k (g.T · / 256)
  mem : g.r ∈ piAntidiag (range g.k) (2 * g.m)
  r : ∀ v, g.r v < 128
  site : ∀ v < g.k, g.S v < 524288 ∧ 16 ≤ g.T v ∧ g.T v < 512
  A : ∀ u < g.k, ∀ v < g.k, iMatrix (iWhere (g.S u) (g.S v)) = A u v

attribute [local irreducible] range

variable {g : Sp} {A : ℕ → ℕ → ℝ} {m n v : ℕ} {p t : ℕ → ℕ}

theorem run_congr (h : ∀ v < n, t v = p v) : g.run m t n = g.run m p n := by
  induction n with
  --> h : ∀ v < 0, t v = p v  ⊢ g.run m t 0 = g.run m p 0
  | zero => rfl
  --> ih : (∀ v < n, t v = p v) → g.run m t n = g.run m p n;  h : ∀ v < n + 1, t v = p v
  --> ⊢ g.run m t (n + 1) = g.run m p (n + 1)
  | succ n ih => rw [Nat.forall_lt_succ_right] at h; /-> h : (∀ m < n, t m = p m) ∧ t n = p n -/ rw [run, run, ih h.1, h.2]

theorem run_eq (q : ℕ → ℕ) (h0 : 576460752840294400 = q 0)
    (h : ∀ v < 12, g.word v ⟨(p · % 128), q v, 0⟩ m (t v) = p v ∧ g.cross v (p v % 128) ⟨(p · % 128), q v, 0⟩ = q (v + 1)) :
    let s := g.run m t 12; let z : St := ⟨(p · % 128), q 12, ∏ u ∈ range 12, p u / 512⟩
    g.bound s = g.bound z ∧ g.out s = g.out z ∧ g.exact s.p = g.exact z.p ∧ s.D = z.D := by
  suffices ∀ v ≤ 12, g.run m t v = ⟨fun u => if u < v then p u % 128 else 0, q v, ∏ u ∈ range v, p u / 512⟩ by
    --> this : ∀ v ≤ 12, g.run m t v = { p := fun u => if u < v then p u % 128 else 0, q := q v, D := ∏ u ∈ range v, p u / 512 }
    simp only [this 12 le_rfl, out, bound, z, row, exact, nsum_eq, sum_range, wave, Fin.is_lt, Nat.reduceLT, reduceIte, and_self]
  intro v hv; induction v with
  --> hv : 0 ≤ 12
  --> ⊢ g.run m t 0 = { p := fun u => if u < 0 then p u % 128 else 0, q := q 0, D := ∏ u ∈ range 0, p u / 512 }
  | zero => simp [run, h0, Pi.zero_def]
  | succ v ih =>
    --> v : ℕ
    --> ih : v ≤ 12 → g.run m t v = { p := fun u => if u < v then p u % 128 else 0, q := q v, D := ∏ u ∈ range v, p u / 512 }
    --> hv : v + 1 ≤ 12
    --> ⊢ g.run m t (v + 1) = { p := fun u => if u < v + 1 then p u % 128 else 0, q := q (v + 1), D := ∏ u ∈ range (v + 1), p u / 512 }
    replace h := h v hv
    --> h : g.word v { p := fun x => p x % 128, q := q v, D := 0 } m (t v) = p v ∧ g.cross v (p v % 128) { p := fun x => p x % 128, q := q v, D := 0 } = q (v + 1)
    simp only [run, ih (by omega), step, word, cross, f, field, nsum_eq, sum_range, wave, Fin.is_lt, reduceIte] at h ⊢
    rw [h.1, h.2, prod_range_succ]; congr; clear * -; /-> ⊢ (fun u => if u = v then p v % 128 else if u < v then p u % 128 else 0) = … -/ grind

theorem pick_zero (g y : ℕ) : iPick 0 g y % 128 = y % 128 := by
  rw [iPick, if_pos rfl]; /-> ⊢ (if g = 1024 then y % 128 + 4096 else y % 128 + iNoise (g % 16 * 128 + (y + 128 - g / 8) % 128) / 512 * 512) % 128 = y % 128 -/ split <;> omega

theorem Ok.place (h : g.Ok A) (hv : v < g.k) (u : ℕ) : (g.place v u % 524288 = g.S v ∧ g.place v u / 524288 < 65536) ∧
    g.place v u / 268435456 = (if v = u then 0 else g.r v) ∧ iRho (g.place v u / 524288) = if v = u then 0 else g.ρ v := by
  obtain ⟨a, b, c⟩ := h.site v hv
  --> a : g.S v < 524288;  b : 16 ≤ g.T v;  c : g.T v < 512
  have d := h.r v
  --> d : g.r v < 128
  simp only [← Nat.div_div_eq_div_mul _ 524288 512, dm (g.place v u) _ _ _ ⟨(if_pos hv).symm, a⟩, iRho, fun r => dm _ _ _ r ⟨rfl, c⟩]
  --> ⊢ (True ∧ (g.T v + 512 * if v = u then 0 else g.r v) < 65536) ∧ True ∧ √↑(if v = u then 0 else g.r v) / √(↑(max (g.T v) 16) / 256) = if v = u then 0 else g.ρ v
  split <;> simp [ρ, b] <;> omega

theorem Ok.mat (h : g.Ok A) {u : ℕ} (hu : u < g.k) (hv : v < g.k) (a b : ℕ) : iMatrix (iWhere (g.place u a) (g.place v b)) = A u v := by
  rw [← h.A u hu v hv, ← (h.place hu a).1.1, ← (h.place hv b).1.1]
  --> ⊢ iMatrix (iWhere (g.place u a) (g.place v b)) = iMatrix (iWhere (g.place u a % 524288) (g.place v b % 524288))
  simp only [iWhere, Nat.mod_mul_right_mod _ 131072 4, Nat.mod_mul_right_div_self _ 131072 4, Nat.mod_mod]

theorem Ok.cases (h : g.Ok A) : g.k = 0 ∧ g.r = 0 ∧ g.m = 0 ∧ g.V = 0 ∧ g.n = 0 ∨ g.c < g.k := by
  refine g.k.eq_zero_or_pos.imp (fun e => ?_) h.k.1
  --> e : g.k = 0  ⊢ g.k = 0 ∧ g.r = 0 ∧ g.m = 0 ∧ g.V = 0 ∧ g.n = 0
  have := h.mem
  --> this : g.r ∈ (range g.k).piAntidiag (2 * g.m)
  simp [e, mem_piAntidiag] at this; /-> this : g.m = 0 ∧ ∀ (i : ℕ), g.r i = 0 -/ simp [funext_iff, e, this, V, n, Sp.place]

theorem Ok.V (h : g.Ok A) : g.V / 268435456 = g.r g.c ∧ iRho (g.V / 524288) = g.ρ g.c ∧ g.n + g.r g.c = g.m := by
  obtain k | k := h.cases <;> [simp [k, ρ, iRho]; simp [Sp.V, n, h.place k, h.k]]

theorem Ok.exact_eq (h : g.Ok A) (p : ℕ → ℕ) : g.exact p = cpart 0
    (root ^ (127 * ∑ v ∈ range g.k, (if v = g.c then 0 else g.r v) * p v) * closed A (g.x p) g.k g.c g.n (g.r g.c) (g.ρ g.c)) := by
  obtain k | k := h.cases; /-> k : g.k = 0 ∧ g.r = 0 ∧ g.m = 0 ∧ g.V = 0 ∧ g.n = 0 -/ · simp [exact, iExact, iTimes.eq_1 0, iRoot, k, closed, dp, cpart]
  --> k : g.c < g.k
  unfold exact iExact; extract_lets W q row L turn a0 b0 first
  --> W q : ℕ → ℕ;  row : ℕ → ℕ → ℕ → ℝ;  L : ℕ → ℝ;  turn : ℕ;  a0 b0 : ℝ;  first : ℕ → ℝ
  --> ⊢ iTimes (g.V / 268435456) 0 (first 0) (first 1) (row g.V 0 g.k) (row g.V 96 g.k) = …
  have e v (hv : v < g.k) : W v = g.place v g.c ∧ q v = p v := ⟨hArg_eq g.W (hv.trans_le h.k.2.1), hArg_eq p (hv.trans_le h.k.2.1)⟩
  have a u (hu : u < g.k) s a n (hn : n ≤ g.k) : let z := fld A (g.x p) u n * (iRho (g.place u s / 524288) * root ^ a)
      row (g.place u s) a n = cpart 0 z ∧ row (g.place u s) (a + 96) n = cpart 1 z := by
    simp only [row, fld, sum_mul, mul_sum, map_sum]
    --> ⊢ ∑ i ∈ range n, iRho (g.place u s / 524288) * (iMatrix (iWhere (g.place u s) (W i)) * iRho (W i / 524288) * iRoot (q i + a)) = ∑ x ∈ range n, (cpart 0) (↑(A u x) * g.x p x * …) ∧ ∑ i ∈ range n, iRho (g.place u s / 524288) * (iMatrix (iWhere (g.place u s) (W i)) * iRho (W i / 524288) * iRoot (q i + (a + 96))) = ∑ x ∈ range n, (cpart 1) (↑(A u x) * g.x p x * (↑(iRho (g.place u s / 524288)) * root ^ a))
    constructor <;> refine sum_congr rfl fun v hv => ?_ <;> replace hv := (mem_range.1 hv).trans_le hn
    --> v : ℕ;  hv : v < g.k
    --> ⊢ iRho (g.place u s / 524288) * (iMatrix (iWhere (g.place u s) (W v)) * iRho (W v / 524288) * iRoot (q v + a)) = (cpart 0) (↑(A u v) * g.x p v * …)
    all_goals
      simp only [e v hv, h.mat hu hv, h.place hv, ← add_assoc, (iRoot_eq _).2]
      simp only [(iRoot_eq _).1, ← smul_eq_mul _ (cpart _ _), ← map_smul, Complex.real_smul, x]
      congr 1; push_cast; ring
  have b : a0 = cpart 0 (lines A (g.x p) g.k) ∧ b0 = cpart 1 (lines A (g.x p) g.k) := by
    simp only [a0, b0, L, lines, sum_range, e, Fin.is_lt, Fin.is_le', add_zero, map_sum, (a _ _ _ _ _ _).2]
    --> ⊢ ∑ x, row (g.place (↑x) g.c) (p ↑x) ↑x = ∑ x, (cpart 0) (fld A (g.x p) ↑x ↑x * g.x p ↑x) ∧ ∑ x, (cpart 1) (fld A (g.x p) ↑x ↑x * (↑(iRho (g.place (↑x) g.c / 524288)) * root ^ p ↑x)) = ∑ x, (cpart 1) (fld A (g.x p) ↑x ↑x * g.x p ↑x)
    simp only [(a _ _ _ _ _ _).1, Fin.is_lt, Fin.is_le', h.place, x, and_self]
  replace a := a _ k 16 0 _ le_rfl
  --> a : let z := fld A (g.x p) g.c g.k * (↑(iRho (g.place g.c 16 / 524288)) * root ^ 0); row (g.place g.c 16) 0 g.k = (cpart 0) z ∧ row (g.place g.c 16) (0 + 96) g.k = (cpart 1) z
  simp only [← V.eq_1, h.V, zero_add] at a ⊢
  --> a : row g.V 0 g.k = (cpart 0) (fld A (g.x p) g.c g.k * (↑(g.ρ g.c) * root ^ 0)) ∧ row g.V 96 g.k = (cpart 1) (fld A (g.x p) g.c g.k * (↑(g.ρ g.c) * root ^ 0))
  --> ⊢ iTimes (g.r g.c) 0 (first 0) (first 1) (row g.V 0 g.k) (row g.V 96 g.k) = …
  simp only [first, a, b, iRoot_eq turn, iTimes_eq, div_eq_inv_mul (cpart _ _), ← smul_eq_mul _ (cpart _ _), ← map_smul]
  --> ⊢ (cpart 0) ((↑(g.r g.c).factorial)⁻¹ • ((↑g.n.factorial)⁻¹ • (root ^ turn * lines A (g.x p) g.k ^ g.n) * (fld A (g.x p) g.c g.k * (↑(g.ρ g.c) * root ^ 0)) ^ g.r g.c)) = …
  congr 1
  --> ⊢ (↑(g.r g.c).factorial)⁻¹ • … = … * …
  simp [turn, sum_range, e, h.place, closed, dp]; /-> ⊢ (↑(g.r g.c).factorial)⁻¹ * ((↑g.n.factorial)⁻¹ * (root ^ (127 * ∑ x, if ↑x = g.c then 0 else g.r ↑x * p ↑x) * lines A (g.x p) g.k ^ g.n) * (fld A (g.x p) g.c g.k * ↑(g.ρ g.c)) ^ g.r g.c) = root ^ (127 * ∑ x, if ↑x = g.c then 0 else g.r ↑x * p ↑x) * (lines A (g.x p) g.k ^ g.n / ↑g.n.factorial * ((fld A (g.x p) g.c g.k * ↑(g.ρ g.c)) ^ g.r g.c / ↑(g.r g.c).factorial)) -/ ring

theorem Ok.norm_le (h : g.Ok A) (p : ℕ → ℕ) (b : ℝ) :
    2 * (‖lines A (g.x p) g.k‖ + ‖fld A (g.x p) g.c g.k * g.ρ g.c‖ * |b|) ≤ 2 * (g.n + g.r g.c) + g.r g.c * (b ^ 2 - 1) := by
  obtain k | k := h.cases; · simp [k, lines, fld]
  --> k : g.c < g.k
  rw [← Real.norm_eq_abs, ← Complex.norm_real, ← norm_mul, mul_assoc]
  --> ⊢ 2 * (‖lines A (g.x p) g.k‖ + ‖fld A (g.x p) g.c g.k * (↑(g.ρ g.c) * ↑b)‖) ≤ …
  refine ((closed_spec (n := 0) h.sym k (by simp [x]) 0 _).2 _ h.dom).trans_eq <|
    (sum_congr rfl (g := fun v => (g.r v : ℝ) + if v = g.c then g.r v * (b ^ 2 - 1) else 0) fun v hv => ?_).trans
    (by simpa [sum_add_distrib, k, ← h.V.2.2] using congrArg (Nat.cast (R := ℝ)) (mem_piAntidiag.1 h.mem).1)
  --> v : ℕ;  hv : v ∈ range g.k
  --> ⊢ ↑(g.T v) / 256 * ‖if v = g.c then ↑(g.ρ g.c) * ↑b else g.x p v‖ ^ 2 = ↑(g.r v) + if v = g.c then ↑(g.r v) * (b ^ 2 - 1) else 0
  have : 0 < g.T v := (h.site v (mem_range.1 hv)).2.1.trans' (by omega)
  rw [show g.r v = g.T v / 256 * g.ρ v ^ 2 by simp [ρ, div_pow]; /-> ⊢ ↑(g.r v) = ↑(g.T v) / 256 * (↑(g.r v) / (↑(g.T v) / 256)) -/ field_simp]
  --> ⊢ … = ↑(g.T v) / 256 * g.ρ v ^ 2 + if v = g.c then ↑(g.T v) / 256 * g.ρ v ^ 2 * (b ^ 2 - 1) else 0
  split <;> simp [x, mul_pow, *]; /-> h✝ : v = g.c  ⊢ ↑(g.T g.c) / 256 * (g.ρ g.c ^ 2 * b ^ 2) = ↑(g.T g.c) / 256 * g.ρ g.c ^ 2 + ↑(g.T g.c) / 256 * g.ρ g.c ^ 2 * (b ^ 2 - 1) -/ ring

theorem Ok.idle (h : g.Ok A) (e : g.deg v = 0) : v < g.k → g.x p v = 0 := fun hv => by
  --> ⊢ g.x p v = 0
  rw [deg, W, (h.place hv _).2.1] at e
  --> e : (if v = g.c then 0 else g.r v) = 0
  unfold x; /-> ⊢ ↑(if v = g.c then 0 else g.ρ v) * root ^ p v = 0 -/ split_ifs at e ⊢ <;> simp [ρ, e]

theorem Ok.rho (h : g.Ok A) (v : ℕ) : Radius (g.rho v) (iRho (g.W v / 524288)) ∧ if g.deg v = 0 then iRho (g.W v / 524288) = 0 else v < g.k := by
  unfold Sp.rho on; split <;> rename_i k <;> rw [deg] at k
  --> k : g.W v / 268435456 = 0  ⊢ Radius 0 (iRho (g.W v / 524288)) ∧ iRho (g.W v / 524288) = 0
  · simp [Radius, iRho, Nat.div_div_eq_div_mul, k]
  --> k : ¬g.W v / 268435456 = 0  ⊢ Radius (iRadius (g.W v / 524288)) (iRho (g.W v / 524288)) ∧ v < g.k
  have : v < g.k := by_contra fun e => k (by rw [W, Sp.place, if_neg e])
  exact ⟨radius (h.place this _).1.2, this⟩

theorem Fits.le (h : g.Fits) (hn : n ≤ 12) : 0 ≤ g.E n ∧ g.E n + L1 12 g.B ≤ 576 * g.size ∧ (g.size : ℝ) ≤ 440 ∧ nsum g.Q n + squares 12 g.B < 2 ^ 30 := by
  have p u := ite_nonneg (p := g.deg u = 0) le_rfl (L1_nonneg u (g.C u))
  --> p : ∀ (u : ℕ), 0 ≤ if g.deg u = 0 then 0 else L1 u (g.C u)
  obtain ⟨a, b, c⟩ := h
  --> a : nsum g.Q 12 + squares 12 g.B ≤ 4096 * g.size * g.size;  b : 0 < g.size;  c : g.size ≤ 440
  rw [nsum_eq] at a ⊢
  --> a : ∑ u ∈ range 12, g.Q u + squares 12 g.B ≤ 4096 * g.size * g.size
  --> ⊢ 0 ≤ g.E n ∧ g.E n + L1 12 g.B ≤ 576 * ↑g.size ∧ ↑g.size ≤ 440 ∧ ∑ u ∈ range n, g.Q u + squares 12 g.B < 2 ^ 30
  refine ⟨sum_nonneg' p, ?_, mod_cast c, by grw [hn, a, c]; /-> ⊢ 4096 * 440 * 440 < 2 ^ 30 -/ simp⟩
  --> ⊢ g.E n + L1 12 g.B ≤ 576 * ↑g.size
  have : 2 * g.E 12 * (7 * g.size) ≤ ∑ u ∈ range 12, (g.Q u + u * (7 * g.size) ^ 2 : ℝ) := by
    rw [E, mul_sum, sum_mul]; gcongr 1 with u; unfold Q U on; split
    --> u : ℕ;  a✝ : u ∈ range 12;  h✝ : g.deg u = 0  ⊢ 2 * 0 * (7 * ↑g.size) ≤ ↑0 + ↑u * (7 * ↑g.size) ^ 2
    exacts [by rw [mul_zero, zero_mul]; positivity, L1_le ..]
  rw [sum_add_distrib, ← sum_mul, ← Nat.cast_sum _ (·), sum_range_id] at this
  --> this : 2 * g.E 12 * (7 * ↑g.size) ≤ ∑ x ∈ range 12, ↑(g.Q x) + ↑(12 * (12 - 1) / 2) * (7 * ↑g.size) ^ 2
  have l := L1_le 12 g.B (7 * g.size)
  --> l : 2 * L1 12 g.B * (7 * ↑g.size) ≤ ↑(squares 12 g.B) + ↑12 * (7 * ↑g.size) ^ 2
  rify at a b; push_cast at this l
  --> this : 2 * g.E 12 * (7 * ↑g.size) ≤ ∑ x ∈ range 12, ↑(g.Q x) + 66 * (7 * ↑g.size) ^ 2
  --> l : 2 * L1 12 g.B * (7 * ↑g.size) ≤ ↑(squares 12 g.B) + 12 * (7 * ↑g.size) ^ 2
  --> a : ∑ x ∈ range 12, ↑(g.Q x) + ↑(squares 12 g.B) ≤ 4096 * ↑g.size * ↑g.size;  b : 0 < ↑g.size
  grw [show g.E n ≤ g.E 12 from sum_le_sum_of_subset_of_nonneg (range_mono hn) fun _ _ _ => p _]
  --> ⊢ g.E 12 + L1 12 g.B ≤ 576 * ↑g.size
  exact le_of_mul_le_mul_right (by linarith [mul_pos b b]) b

theorem busy (h : ¬g.deg v = 0) : g.Q v = squares v (g.C v) ∧ g.f p v = row v (g.C v) (g.wave p) := by
  have a u : g.on v u = u := if_neg h
  rw [Q, f, field, U, a, a, a, a, squares, row]; /-> ⊢ nsum (fun u => g.C v u * g.C v u) v + v * 1073741824 - 65536 * nsum (g.C v) v = nsum (fun u => g.C v u * g.C v u) v + v * 1073741824 - 65536 * nsum (g.C v) v ∧ nsum (fun u => g.C v u * g.wave p u) v + iOffset v (nsum (g.C v) v) - 32768 * nsum (g.wave p) v = nsum (fun u => g.C v u * g.wave p u) v + iOffset v (nsum (g.C v) v) - 32768 * nsum (g.wave p) v -/ exact ⟨rfl, rfl⟩

theorem word_eq (g : Sp) (n : ℕ) (s : St) : ∃ a < 1025, ∀ t, ∀ m < 2, g.word n s m t = iPick m a t := by
  by_cases h : g.deg n = 0
  --> h : g.deg n = 0
  exacts [⟨1024, by omega, fun _ _ _ => if_pos (.inl h)⟩,
    ⟨_, Nat.lt_add_right 1 (Nat.mod_lt (y := 1024) _ (by omega)), fun _ _ k => (if_neg (·.elim h k.ne)).trans (iGuide.eq_1 ..)⟩]

theorem run_two (g : Sp) (t n) : (g.run 2 t n).p = (g.run 0 t n).p ∧ (g.run 2 t n).q = (g.run 0 t n).q := by
  induction n with
  --> ⊢ (g.run 2 t 0).p = (g.run 0 t 0).p ∧ (g.run 2 t 0).q = (g.run 0 t 0).q
  | zero => simp [run]
  | succ n ih =>
    --> ih : (g.run 2 t n).p = (g.run 0 t n).p ∧ (g.run 2 t n).q = (g.run 0 t n).q
    --> ⊢ (g.run 2 t (n + 1)).p = (g.run 0 t (n + 1)).p ∧ (g.run 2 t (n + 1)).q = (g.run 0 t (n + 1)).q
    obtain ⟨a, h, e⟩ := g.word_eq n (g.run 0 t n)
    --> a : ℕ;  h : a < 1025;  e : ∀ (t_1 m : ℕ), m < 2 → g.word n (g.run 0 t n) m t_1 = iPick m a t_1
    simp only [run, step, cross, ih, e _ 0 two_pos, pick_zero]; /-> ⊢ ((fun u => if u = n then g.word n (g.run 2 t n) 2 (t n) % 128 else (g.run 0 t n).p u) = fun u => if u = n then t n % 128 else (g.run 0 t n).p u) ∧ (if g.deg n = 0 then (g.run 0 t n).q else iCross (g.run 0 t n).q (g.f (g.run 0 t n).p n) (g.word n (g.run 2 t n) 2 (t n) % 128)) = if g.deg n = 0 then (g.run 0 t n).q else iCross (g.run 0 t n).q (g.f (g.run 0 t n).p n) (t n % 128) -/ simp [word, show ∀ a, (a + 4096) % 128 = a % 128 by omega]

theorem out_eq (hf : g.flat ≤ 256) :
    (if m = 0 ∧ g.bound (g.run 2 t 12) < 512 * g.flat then 6597069766656 else g.out (g.run m t 12)) = g.out (g.run m t 12) := by
  refine ite_eq_right_iff.2 ?_; rintro ⟨rfl, h⟩
  --> h : g.bound (g.run 2 t 12) < 512 * g.flat  ⊢ 6597069766656 = g.out (g.run 0 t 12)
  simp only [bound, run_two] at h
  --> h : iUp g.l (g.n * iLog (g.run 0 t 12).q (4 * g.slack) + g.V / 268435456 * iLog (g.z (g.run 0 t 12).p) g.slack) < 512 * g.flat
  rw [out, bound, iFinish]
  generalize iUp .. = y, (256 - g.flat) * _ = M at h ⊢
  --> y M : ℕ;  h : y < 512 * g.flat
  --> ⊢ 6597069766656 = min (y / min (g.flat * 4096 + M) 1099511627776 + 1) 4194303 * 4398046511104 + (if y < (g.flat * 4096 + M) / 8 then 2199023255552 else iGuess (g.hint + 8192 * nsum (fun v => g.deg v * (g.run 0 t 12).p v) 12 - (g.n * iArg (g.run 0 t 12).q + g.V / 268435456 * iArg (g.z (g.run 0 t 12).p - 1099511628800))) (g.flat * 4096 + M)) % 4398046511104
  rw [if_pos (by omega), Nat.div_eq_of_lt (a := y) (by omega)]; /-> ⊢ 6597069766656 = min (0 + 1) 4194303 * 4398046511104 + 2199023255552 % 4398046511104 -/ simp

variable [Guide.Facts]

theorem sum_run (g : Sp) (n : ℕ) : ∃ w : St → ℕ → ℕ, ∀ m < 2, ∀ G : St → ℝ, ∑ y ∈ range (1024 ^ (n + 1)), G (g.run m (dig y) (n + 1)) =
    ∑ y ∈ range (1024 ^ n), let s := g.run m (dig y) n; ∑ a ∈ range 128, (if m = 0 then 8 else w s a : ℕ) * G (g.step n s a (w s a)) := by
  choose w a b using g.word_eq n
  --> w : St → ℕ;  a : ∀ (s : St), w s < 1025
  --> b : ∀ (s : St) (t m : ℕ), m < 2 → g.word n s m t = iPick m (w s) t
  refine ⟨fun s => iCount 1 (w s), fun m hm G => ?_⟩
  --> m : ℕ;  hm : m < 2;  G : St → ℝ
  --> ⊢ … = ∑ y ∈ range (1024 ^ n), let s := g.run m (dig y) n; ∑ a ∈ range 128, ↑(if m = 0 then 8 else (fun s => iCount 1 (w s)) s a) * G (g.step n s a ((fun s => iCount 1 (w s)) s a))
  rw [pow_succ', sum_range_mul, sum_comm]; refine sum_congr rfl fun y hy => ?_
  --> y : ℕ;  hy : y ∈ range (1024 ^ n)
  --> ⊢ ∑ x ∈ range 1024, G (g.run m (dig (x * 1024 ^ n + y)) (n + 1)) = …
  simp only [← sum_pick (a _) hm fun a b => G (g.step n (g.run m (dig y) n) a b)]
  --> ⊢ … = ∑ t ∈ range 1024, G (g.step n (g.run m (dig y) n) (iPick m (w (g.run m (dig y) n)) t % 128) (iPick m (w (g.run m (dig y) n)) t / 512))
  refine sum_congr rfl fun t ht => ?_
  --> t : ℕ;  ht : t ∈ range 1024  ⊢ G (g.run m (dig (t * 1024 ^ n + y)) (n + 1)) = …
  rw [dig_add (mem_range.1 hy), run, run_congr fun _ h => if_pos h, b _ _ _ hm]; /-> ⊢ G (g.step n (g.run m (dig y) n) (iPick m (w (g.run m (dig y) n)) (if n < n then dig y n else dig t (n - n)) % 128) (iPick m (w (g.run m (dig y) n)) (if n < n then dig y n else dig t (n - n)) / 512)) = … -/ simp [dig, Nat.mod_eq_of_lt (mem_range.1 ht)]

theorem sum_guided (g : Sp) (n : ℕ) (G : St → ℝ) :
    ∑ y ∈ range (1024 ^ n), (g.run 0 (dig y) n).D * G (g.run 0 (dig y) n) = 8 ^ n * ∑ y ∈ range (1024 ^ n), G (g.run 1 (dig y) n) := by
  induction n generalizing G with
  --> ⊢ ∑ y ∈ range (1024 ^ 0), ↑(g.run 0 (dig y) 0).D * G (g.run 0 (dig y) 0) = 8 ^ 0 * ∑ y ∈ range (1024 ^ 0), G (g.run 1 (dig y) 0)
  | zero => simp [run]
  | succ n ih =>
    --> ih : ∀ (G : St → ℝ), ∑ y ∈ range (1024 ^ n), ↑(g.run 0 (dig y) n).D * G (g.run 0 (dig y) n) = 8 ^ n * ∑ y ∈ range (1024 ^ n), G (g.run 1 (dig y) n)
    --> ⊢ ∑ y ∈ range (1024 ^ (n + 1)), ↑(g.run 0 (dig y) (n + 1)).D * G (g.run 0 (dig y) (n + 1)) = 8 ^ (n + 1) * ∑ y ∈ range (1024 ^ (n + 1)), G (g.run 1 (dig y) (n + 1))
    obtain ⟨w, h⟩ := g.sum_run n
    --> w : St → ℕ → ℕ
    --> h : ∀ m < 2, ∀ (G : St → ℝ), ∑ y ∈ range (1024 ^ (n + 1)), G (g.run m (dig y) (n + 1)) = ∑ y ∈ range (1024 ^ n), have s := g.run m (dig y) n; ∑ a ∈ range 128, ↑(if m = 0 then 8 else w s a) * G (g.step n s a (w s a))
    rw [h 0 two_pos fun s => s.D * G s, h 1 one_lt_two, pow_succ', mul_assoc]
    --> ⊢ (∑ y ∈ range (1024 ^ n), have s := g.run 0 (dig y) n; ∑ a ∈ range 128, ↑(if 0 = 0 then 8 else w s a) * (↑(g.step n s a (w s a)).D * G (g.step n s a (w s a)))) = 8 * (8 ^ n * ∑ y ∈ range (1024 ^ n), have s := g.run 1 (dig y) n; ∑ a ∈ range 128, ↑(if 1 = 0 then 8 else w s a) * G (g.step n s a (w s a)))
    simp only [one_ne_zero, reduceIte, ← ih fun s => ∑ a ∈ range 128, w s a * G (g.step n s a (w s a))]
    --> ⊢ ∑ x ∈ range (1024 ^ n), ∑ x_1 ∈ range 128, ↑8 * (↑(g.step n (g.run 0 (dig x) n) x_1 (w (g.run 0 (dig x) n) x_1)).D * G (g.step n (g.run 0 (dig x) n) x_1 (w (g.run 0 (dig x) n) x_1))) = 8 * ∑ y ∈ range (1024 ^ n), ↑(g.run 0 (dig y) n).D * ∑ a ∈ range 128, ↑(w (g.run 0 (dig y) n) a) * G (g.step n (g.run 0 (dig y) n) a (w (g.run 0 (dig y) n) a))
    simp only [mul_sum, step, Nat.cast_mul, mul_assoc, Nat.cast_ofNat]

theorem sum_flat (g : Sp) (n : ℕ) (Φ : (ℕ → ℕ) → ℝ) : ∑ y ∈ range (1024 ^ n), Φ (g.run 0 (dig y) n).p = 8 ^ n * ∑ p ∈ cube n fun _ => range 128, Φ p := by
  induction n generalizing Φ with
  --> ⊢ ∑ y ∈ range (1024 ^ 0), Φ (g.run 0 (dig y) 0).p = 8 ^ 0 * ∑ p ∈ cube 0 fun x => range 128, Φ p
  | zero => simp [run]
  | succ n ih =>
    --> ih : ∀ (Φ : (ℕ → ℕ) → ℝ), ∑ y ∈ range (1024 ^ n), Φ (g.run 0 (dig y) n).p = 8 ^ n * ∑ p ∈ cube n fun x => range 128, Φ p
    --> ⊢ ∑ y ∈ range (1024 ^ (n + 1)), Φ (g.run 0 (dig y) (n + 1)).p = 8 ^ (n + 1) * ∑ p ∈ cube (n + 1) fun x => range 128, Φ p
    obtain ⟨w, h⟩ := g.sum_run n
    --> w : St → ℕ → ℕ
    --> h : ∀ m < 2, ∀ (G : St → ℝ), ∑ y ∈ range (1024 ^ (n + 1)), G (g.run m (dig y) (n + 1)) = ∑ y ∈ range (1024 ^ n), have s := g.run m (dig y) n; ∑ a ∈ range 128, ↑(if m = 0 then 8 else w s a) * G (g.step n s a (w s a))
    rw [h 0 two_pos (Φ ·.p), pow_succ', mul_assoc, sum_cube_succ, ← ih]
    --> ⊢ (∑ y ∈ range (1024 ^ n), have s := g.run 0 (dig y) n; ∑ a ∈ range 128, ↑(if 0 = 0 then 8 else w s a) * Φ (g.step n s a (w s a)).p) = 8 * ∑ y ∈ range (1024 ^ n), ∑ a ∈ range 128, Φ (Function.update (g.run 0 (dig y) n).p n a)
    simp [mul_sum, step, ← Function.update_apply]

variable (h : g.Ok A)
include h

theorem Ok.row {C} {a : ℝ} (p s) (hv : 0 < g.k → v < g.k) (hn : (n : ℝ) ≤ 12 ∧ L1 n C ≤ 255000) (hQ : squares n C < 2 ^ 30)
    (k : ∀ u < n, C u ≠ 0 → |C u - 32768 - 512 * iMatrix (iWhere (g.place v s) (g.W u)) * a * iRho (g.W u / 524288)| ≤ 0.52) :
    let z := 512 * (fld A (g.x p) v (min n g.k) * a); Near (2 ^ 29 + 1024) (L1 n C / 2 + 1065 * n) (row n C (g.wave p)) (2048 * z) ∧ ‖z‖ ≤ L1 n C + 7 := by
  refine near_row (σ := fun u => if g.deg u = 0 then 0 else root ^ p u) (fun u hu => k u hu (bond_ne_zero hQ hu)) (fun u _ => ?_) ?_ rfl hn
  --> u : ℕ;  x✝ : u < n
  --> ⊢ Near 2048 0.5 (g.wave p u) (2048 * if g.deg u = 0 then 0 else root ^ p u) ∧ ‖if g.deg u = 0 then 0 else root ^ p u‖ ≤ 1
  · unfold wave; split; /-> h✝ : g.deg u = 0  ⊢ Near 2048 0.5 2199023257600 (2048 * 0) ∧ ‖0‖ ≤ 1 -/ exacts [by norm_num [Near, lane], ⟨near_wave _, by simp⟩]
  --> ⊢ … = ∑ u ∈ range n, ↑(512 * iMatrix (iWhere (g.place v s) (g.W u)) * a * iRho (g.W u / 524288)) * if g.deg u = 0 then 0 else root ^ p u
  rw [fld, ← range_inter_range, sum_mul, mul_sum, ← sum_ite_mem]; congr! 1 with u
  --> u : ℕ;  a✝ : u ∈ range n  ⊢ (if u ∈ range g.k then 512 * (↑(A v u) * g.x p u * ↑a) else 0) = …
  have a := (h.rho u).2
  --> k : ∀ u < n, C u ≠ 0 → |↑(C u) - 32768 - … * a✝¹ * iRho (g.W u / 524288)| ≤ 0.52
  --> a : if g.deg u = 0 then iRho (g.W u / 524288) = 0 else u < g.k
  --> ⊢ (if u ∈ range g.k then 512 * (↑(A v u) * g.x p u * ↑a✝¹) else 0) = ↑(… * a✝¹ * iRho (g.W u / 524288)) * …
  by_cases b : u < g.k <;> split_ifs at a with c <;> try contradiction
  --> b : u < g.k;  c : g.deg u = 0;  a : iRho (g.W u / 524288) = 0
  · simp [c, h.idle c b]
  --> b : u < g.k;  c : ¬g.deg u = 0;  a : u < g.k
  · simp only [mem_range, b, c, reduceIte, W, h.mat (hv b.pos) b, h.place b, x]; push_cast; /-> ⊢ 512 * (↑(A v u) * (↑(if u = g.c then 0 else g.ρ u) * root ^ p u) * ↑a✝¹) = 512 * ↑(A v u) * ↑a✝¹ * ↑(if u = g.c then 0 else g.ρ u) * root ^ p u -/ ring
  --> b : ¬u < g.k;  c : g.deg u = 0;  a : iRho (g.W u / 524288) = 0
  · simp [b, c]

theorem Ok.far (hg : g.Fits) (p) : Near (2 ^ 29 + 1024) (288 * g.size + 12780) (g.z p) (2 ^ 20 * (fld A (g.x p) g.c g.k * g.ρ g.c)) ∧
    512 * ‖fld A (g.x p) g.c g.k * g.ρ g.c‖ ≤ each% 12 iReach g.B := by
  obtain ⟨a, b, c, d⟩ := hg.le le_rfl
  --> a : 0 ≤ g.E 12;  b : g.E 12 + L1 12 g.B ≤ 576 * ↑g.size;  c : ↑g.size ≤ 440
  --> d : nsum g.Q 12 + squares 12 g.B < 2 ^ 30
  refine (h.row (a := iRho (g.V / 524288)) p 16 h.k.1 ⟨by simp, by linarith⟩ (by omega) fun u _ => ?_).imp
    (·.mono (by push_cast; linarith) (by rw [min_eq_right h.k.2.1, h.V.2.1]; ring)) fun e => by simpa [h.k.2.1, h.V.2.1] using e.trans (le_reach _).2
  --> u : ℕ;  x✝ : u < 12
  --> ⊢ g.B u ≠ 0 → |↑(g.B u) - 32768 - 512 * iMatrix (iWhere (g.place g.c 16) (g.W u)) * iRho (g.V / 524288) * iRho (g.W u / 524288)| ≤ 0.52
  obtain ⟨a, b⟩ := h.rho u
  --> a : Radius (g.rho u) (iRho (g.W u / 524288))
  --> b : if g.deg u = 0 then iRho (g.W u / 524288) = 0 else u < g.k
  split_ifs at b with e; /-> e : g.deg u = 0;  b : iRho (g.W u / 524288) = 0 -/ · norm_num [B, Sp.far, e, b]
  --> e : ¬g.deg u = 0;  b : u < g.k
  exact near_bond (n := 0) (x := 0) (y := 0) (ker_near g.V _) (radius (h.cases.elim (by simp [·]) (h.place · 16 |>.1.2))) a (by simp [B, Sp.far, e])

theorem Ok.near (hg : g.Fits) (hn : n ≤ 12) (e : ∀ u < n, (g.run m t n).p u = p u) : let z := 512 * lines A (g.x p) (min n g.k)
    Near (2 ^ 29) (2 * g.E n + 1065 * n * (n + 1.1)) (g.run m t n).q (2048 * z) ∧ ‖z‖ ≤ g.E n + 7 * n := by
  induction' n with n ih
  --> hn : 0 ≤ 12;  e : ∀ u < 0, (g.run m t 0).p u = p u
  --> ⊢ let z := 512 * lines A (g.x p) (min 0 g.k); Near (2 ^ 29) (2 * g.E 0 + 1065 * ↑0 * (↑0 + 1.1)) (g.run m t 0).q (2048 * z) ∧ ‖z‖ ≤ g.E 0 + 7 * ↑0
  · exact ⟨.mono (z := 576460752840294400) (ε := 0) (ξ := 0) (by norm_num [Near, lane]) (by simp [E]) (by simp [lines]), by simp [lines, E]⟩
  --> ih : n ≤ 12 → (∀ u < n, (g.run m t n).p u = p u) → let z := 512 * lines A (g.x p) (min n g.k); Near (2 ^ 29) (2 * g.E n + 1065 * ↑n * (↑n + 1.1)) (g.run m t n).q (2048 * z) ∧ ‖z‖ ≤ g.E n + 7 * ↑n
  --> hn : n + 1 ≤ 12;  e : ∀ u < n + 1, (g.run m t (n + 1)).p u = p u
  --> ⊢ let z := 512 * lines A (g.x p) (min (n + 1) g.k); Near (2 ^ 29) (2 * g.E (n + 1) + 1065 * ↑(n + 1) * (↑(n + 1) + 1.1)) (g.run m t (n + 1)).q (2048 * z) ∧ ‖z‖ ≤ g.E (n + 1) + 7 * ↑(n + 1)
  rw [run] at e ⊢
  --> e : ∀ u < n + 1, (g.step n (g.run m t n) (g.word n (g.run m t n) m (t n) % 128) (g.word n (g.run m t n) m (t n) / 512)).p u = p u
  --> ⊢ let z := …; Near (2 ^ 29) … (g.step n (g.run m t n) (g.word n (g.run m t n) m (t n) % 128) (g.word n (g.run m t n) m (t n) / 512)).q (2048 * z) ∧ ‖z‖ ≤ g.E (n + 1) + 7 * ↑(n + 1)
  generalize g.run m t n = s at *
  --> s : St
  --> ih : n ≤ 12 → (∀ u < n, s.p u = p u) → let z := 512 * lines A (g.x p) (min n g.k); Near (2 ^ 29) … s.q (2048 * z) ∧ ‖z‖ ≤ g.E n + 7 * ↑n
  --> e : ∀ u < n + 1, (g.step n s (g.word n s m (t n) % 128) (g.word n s m (t n) / 512)).p u = p u
  --> ⊢ let z := …; Near (2 ^ 29) … (g.step n s (g.word n s m (t n) % 128) (g.word n s m (t n) / 512)).q (2048 * z) ∧ ‖z‖ ≤ g.E (n + 1) + 7 * ↑(n + 1)
  generalize g.word n s m (t n) % 128 = a at e ⊢
  --> a : ℕ;  e : ∀ u < n + 1, (g.step n s a (g.word n s m (t n) / 512)).p u = p u
  --> ⊢ let z := …; Near (2 ^ 29) … (g.step n s a (g.word n s m (t n) / 512)).q (2048 * z) ∧ ‖z‖ ≤ g.E (n + 1) + 7 * ↑(n + 1)
  obtain ⟨o, rfl⟩ : (∀ u < n, s.p u = p u) ∧ a = p n := by simpa +contextual only [step, Nat.forall_lt_succ_right, Nat.ne_of_lt, reduceIte] using e
  --> ⊢ let z := …; Near (2 ^ 29) … (g.step n s (p n) (g.word n s m (t n) / 512)).q (2048 * z) ∧ ‖z‖ ≤ g.E (n + 1) + 7 * ↑(n + 1)
  obtain ⟨a, b⟩ := ih (by omega) o
  --> a : Near (2 ^ 29) (2 * g.E n + 1065 * ↑n * (↑n + 1.1)) s.q (2048 * (512 * lines A (g.x p) (min n g.k)))
  --> b : ‖512 * lines A (g.x p) (min n g.k)‖ ≤ g.E n + 7 * ↑n
  have h0 : (n : ℝ) ≤ 11 := Nat.cast_le.2 (show n ≤ 11 by omega)
  have h1 := n.cast_nonneg (α := ℝ); have := mul_self_le_mul_self h1 h0; have := L1_nonneg 12 g.B; have := (hg.le (n := n) (by omega)).1
  --> h1 : 0 ≤ ↑n;  this✝¹ : ↑n * ↑n ≤ 11 * 11;  this✝ : 0 ≤ L1 12 g.B;  this : 0 ≤ g.E n
  obtain ⟨-, l, _, q⟩ := hg.le hn
  --> l : g.E (n + 1) + L1 12 g.B ≤ 576 * ↑g.size;  left✝ : ↑g.size ≤ 440
  --> q : nsum g.Q (n + 1) + squares 12 g.B < 2 ^ 30
  obtain ⟨r, k⟩ := h.rho n
  --> r : Radius (g.rho n) (iRho (g.W n / 524288))
  --> k : if g.deg n = 0 then iRho (g.W n / 524288) = 0 else n < g.k
  rw [E, sum_range_succ, ← E] at l ⊢; rw [nsum_eq, sum_range_succ] at q
  --> l : (g.E n + if g.deg n = 0 then 0 else L1 n (g.C n)) + L1 12 g.B ≤ 576 * ↑g.size
  --> q : ∑ x ∈ range n, g.Q x + g.Q n + squares 12 g.B < 2 ^ 30
  --> ⊢ let z := …; Near (2 ^ 29) (2 * (g.E n + if g.deg n = 0 then 0 else L1 n (g.C n)) + 1065 * ↑(n + 1) * (↑(n + 1) + 1.1)) … (2048 * z) ∧ ‖z‖ ≤ (g.E n + if g.deg n = 0 then 0 else L1 n (g.C n)) + 7 * ↑(n + 1)
  clear ih e; rw [step, cross]; split_ifs at l k ⊢ with d
  --> d : g.deg n = 0;  l : g.E n + 0 + L1 12 g.B ≤ 576 * ↑g.size;  k : iRho (g.W n / 524288) = 0
  --> ⊢ have z := …; Near (2 ^ 29) (2 * (g.E n + 0) + 1065 * ↑(n + 1) * (↑(n + 1) + 1.1)) { p := fun u => if u = n then p n else s.p u, q := s.q, D := s.D * (g.word n s m (t n) / 512) }.q (2048 * z) ∧ ‖z‖ ≤ g.E n + 0 + 7 * ↑(n + 1)
  · rw [show lines .. = lines A (g.x p) (min n g.k) by
      obtain k | k := lt_or_ge n g.k <;> [simp [k.le, k, lines, sum_range_succ, h.idle d k]; simp [k, k.trans n.le_succ]]]
    --> ⊢ have z := 512 * lines A (g.x p) (min n g.k); …
    push_cast; /-> ⊢ Near (2 ^ 29) (2 * (g.E n + 0) + 1065 * (↑n + 1) * (↑n + 1 + 1.1)) s.q (2048 * (512 * lines A (g.x p) (min n g.k))) ∧ ‖512 * lines A (g.x p) (min n g.k)‖ ≤ g.E n + 0 + 7 * (↑n + 1) -/ exact ⟨a.mono (by linarith) rfl, by linarith⟩
  --> d : ¬g.deg n = 0;  l : g.E n + L1 n (g.C n) + L1 12 g.B ≤ 576 * ↑g.size;  k : n < g.k
  --> ⊢ have z := …; Near (2 ^ 29) (2 * (g.E n + L1 n (g.C n)) + 1065 * ↑(n + 1) * (↑(n + 1) + 1.1)) { p := fun u => if u = n then p n else s.p u, q := iCross s.q (g.f s.p n) (p n), D := s.D * (g.word n s m (t n) / 512) }.q (2048 * z) ∧ ‖z‖ ≤ g.E n + L1 n (g.C n) + 7 * ↑(n + 1)
  have w := busy (p := s.p) d
  --> w : g.Q n = squares n (g.C n) ∧ g.f s.p n = Inner.row n (g.C n) (g.wave s.p)
  have c := h.row (C := g.C n) (n := n) p g.c (fun _ => k) (by constructor <;> linarith) (by omega) fun u hu =>
    near_bond (K := iLine (g.S n) (g.S u)) (by rw [W, h.mat k (by omega), ← h.A n k u (by omega)]; exact ker_near ..) r (h.rho u).1
      (congrArg (· % 4294967296) ((if_neg d).trans (congrArg (iBond · ..) (if_pos k))))
  --> c : have z := 512 * (fld A (g.x p) n (min n g.k) * ↑(iRho (g.W n / 524288))); Near (2 ^ 29 + 1024) (L1 n (g.C n) / 2 + 1065 * ↑n) (Inner.row n (g.C n) (g.wave p)) (2048 * z) ∧ ‖z‖ ≤ L1 n (g.C n) + 7
  rw [min_eq_left (by omega)] at a b c ⊢
  --> a : Near (2 ^ 29) (2 * g.E n + 1065 * ↑n * (↑n + 1.1)) s.q (2048 * (512 * lines A (g.x p) n))
  --> b : ‖512 * lines A (g.x p) n‖ ≤ g.E n + 7 * ↑n
  --> c : have z := 512 * (fld A (g.x p) n n * ↑(iRho (g.W n / 524288))); …
  --> ⊢ have z := 512 * lines A (g.x p) (n + 1); …
  have e : 512 * lines A (g.x p) (n + 1) = 512 * lines A (g.x p) n + 512 * (fld A (g.x p) n n * iRho (g.W n / 524288)) * root ^ p n := by
    rw [lines, sum_range_succ, ← lines, W, (h.place k _).2.2, x]; /-> ⊢ 512 * (lines A (g.x p) n + fld A (g.x p) n n * (↑(if n = g.c then 0 else g.ρ n) * root ^ p n)) = 512 * lines A (g.x p) n + 512 * (fld A (g.x p) n n * ↑(if n = g.c then 0 else g.ρ n)) * root ^ p n -/ ring
  have z : ‖512 * lines A (g.x p) (n + 1)‖ ≤ _ := e ▸ norm_add_le_of_le b (norm_mul_le_of_le (r₂ := 1) c.2 (by simp))
  --> z : ‖512 * lines A (g.x p) (n + 1)‖ ≤ g.E n + 7 * ↑n + (L1 n (g.C n) + 7) * 1
  push_cast; refine ⟨a.cross (by rwa [w.2, show Inner.row .. = Inner.row n (g.C n) (g.wave p) by simp [Inner.row, nsum_eq, sum_range, wave, o]]) e (ε := L1 n (g.C n) / 2 + 1065 * n)
    (o := L1 n (g.C n) + 7) ⟨?_, ?_, ?_⟩, ?_⟩ <;> linarith

variable {α : ℝ} {Y : ℕ} (hf : 0 < g.flat ∧ g.flat ≤ 256) 
  (h1 : ∃ y, (y < 65536 → g.Fits ∧ y = each% 12 iReach g.B) ∧ |α| * pw (-iPeak g.n (g.V / 268435456) y) * 256 ≤ Y * g.flat)
  (h2 : 0 < g.l → g.Fits ∧ |α| * pw ((62 + 20 * g.m) * 2 ^ 44 + (iFact g.n + iFact (g.V / 268435456))) ≤ pw g.l)
include hf h1 h2

theorem Ok.sum_turn (doubt m t) : let s := g.run m t 12
    ∑ c ∈ range 1073741824, (g.turn s α doubt Y c : ℝ) ≤ 2 ^ 30 * (Y - α * (g.mix s.D * g.exact s.p)) := by
  have n1 k := (h.near (m := m) (t := t) k le_rfl fun _ _ => rfl).1
  --> n1 : g.Fits → Near (2 ^ 29) (2 * g.E 12 + 1065 * ↑12 * (↑12 + 1.1)) (g.run m t 12).q (2048 * (512 * lines A (g.x (g.run m t 12).p) (min 12 g.k)))
  generalize g.run m t 12 = s at n1
  --> s : St;  n1 : g.Fits → Near (2 ^ 29) … s.q (2048 * (512 * lines A (g.x s.p) (min 12 g.k)))
  --> ⊢ let s := s; ∑ c ∈ range 1073741824, ↑(g.turn s α doubt Y c) ≤ 2 ^ 30 * (↑Y - α * (g.mix s.D * g.exact s.p))
  simp only [turn, out, bound, h.V, min_eq_right h.k.2.1, ← mul_assoc (2048 : ℂ), show (2048 * 512 : ℂ) = 2 ^ 20 by norm_num] at h1 h2 n1 ⊢
  --> h1 : ∃ y, … ∧ |α| * pw (-↑(iPeak g.n (g.r g.c) y)) * 256 ≤ ↑Y * ↑g.flat
  --> h2 : 0 < g.l → g.Fits ∧ |α| * pw ((62 + 20 * ↑g.m) * 2 ^ 44 + (↑(iFact g.n) + ↑(iFact (g.r g.c)))) ≤ pw ↑g.l
  --> n1 : g.Fits → Near (2 ^ 29) (2 * g.E 12 + 1065 * ↑12 * (↑12 + 1.1)) s.q (2 ^ 20 * lines A (g.x s.p) g.k)
  --> ⊢ (long)
  have h0 := hf.1
  --> h0 : 0 < g.flat  ⊢ (long)
  have a : α * (g.mix s.D * g.exact s.p) ≤ |α| * (g.mix s.D * ‖closed A (g.x s.p) g.k g.c g.n (g.r g.c) (g.ρ g.c)‖) := (le_abs_self _).trans <|
    norm_mul_le_of_le (α := ℝ) le_rfl (norm_mul_le_of_le (abs_of_nonneg (by unfold mix; positivity)).le (by grw [Real.norm_eq_abs, h.exact_eq, abs_cpart_le]; /-> ⊢ ‖root ^ (127 * ∑ v ∈ range g.k, (if v = g.c then 0 else g.r v) * s.p v) * closed A (g.x s.p) g.k g.c g.n (g.r g.c) ↑(g.ρ g.c)‖ ≤ ‖closed A (g.x s.p) g.k g.c g.n (g.r g.c) ↑(g.ρ g.c)‖ -/ simp))
  refine sum_odds (a.trans ?_) fun k => a.trans ?_ <;> clear a
  --> ⊢ |α| * (g.mix s.D * ‖closed A (g.x s.p) g.k g.c g.n (g.r g.c) ↑(g.ρ g.c)‖) ≤ ↑Y
  · obtain ⟨y, a, h1⟩ := h1
    --> y : ℕ
    --> a : y < 65536 → g.Fits ∧ y = iReach (g.B 0) (g.B 1) (g.B 2) (g.B 3) (g.B 4) (g.B 5) (g.B 6) (g.B 7) (g.B 8) (g.B 9) (g.B 10) (g.B 11)
    --> h1 : |α| * pw (-↑(iPeak g.n (g.r g.c) y)) * 256 ≤ ↑Y * ↑g.flat
    have := le_peak (y := y) (h.norm_le s.p) fun k => by
      --> k : y < 512 * g.r g.c  ⊢ 0 < y ∧ 512 * ‖fld A (g.x s.p) g.c g.k * ↑(g.ρ g.c)‖ ≤ ↑y
      obtain ⟨o, rfl⟩ := a (by have := h.r g.c; /-> this : g.r g.c < 128  ⊢ y < 65536 -/ omega)
      --> o : g.Fits
      --> a : … < 65536 → g.Fits ∧ iReach (g.B 0) (g.B 1) (g.B 2) (g.B 3) (g.B 4) (g.B 5) (g.B 6) (g.B 7) (g.B 8) (g.B 9) (g.B 10) (g.B 11) = iReach (g.B 0) (g.B 1) (g.B 2) (g.B 3) (g.B 4) (g.B 5) (g.B 6) (g.B 7) (g.B 8) (g.B 9) (g.B 10) (g.B 11)
      --> h1 : |α| * pw (-↑(iPeak g.n (g.r g.c) (iReach (g.B 0) (g.B 1) (g.B 2) (g.B 3) (g.B 4) (g.B 5) (g.B 6) (g.B 7) (g.B 8) (g.B 9) (g.B 10) (g.B 11)))) * 256 ≤ ↑Y * ↑g.flat
      --> k : iReach (g.B 0) (g.B 1) (g.B 2) (g.B 3) (g.B 4) (g.B 5) (g.B 6) (g.B 7) (g.B 8) (g.B 9) (g.B 10) (g.B 11) < 512 * g.r g.c
      --> ⊢ 0 < iReach (g.B 0) (g.B 1) (g.B 2) (g.B 3) (g.B 4) (g.B 5) (g.B 6) (g.B 7) (g.B 8) (g.B 9) (g.B 10) (g.B 11) ∧ … ≤ ↑(iReach (g.B 0) (g.B 1) (g.B 2) (g.B 3) (g.B 4) (g.B 5) (g.B 6) (g.B 7) (g.B 8) (g.B 9) (g.B 10) (g.B 11))
      exact ⟨(le_reach _).1, (h.far o _).2⟩
    --> this : ‖dp (lines A (g.x s.p) g.k) g.n * dp (fld A (g.x s.p) g.c g.k * ↑(g.ρ g.c)) (g.r g.c)‖ ≤ pw (-↑(iPeak g.n (g.r g.c) y))
    grw [mix, closed, this, ← le_add_of_nonneg_right (by positivity), ← (div_le_iff₀ (by simpa)).2 h1]; push_cast; /-> ⊢ |α| * (17592186044416 / (↑g.flat * 68719476736) * pw (-↑(iPeak g.n (g.r g.c) y))) ≤ |α| * pw (-↑(iPeak g.n (g.r g.c) y)) * 256 / ↑g.flat -/ exact le_of_eq (by ring)
  --> k : iFinish s.q (g.z s.p - 1099511628800) g.n (g.r g.c) (g.flat * 4096 + (256 - g.flat) * (s.D / 16777216)) (iUp g.l (g.n * iLog s.q (4 * g.slack) + g.r g.c * iLog (g.z s.p) g.slack)) (g.hint + 8192 * nsum (fun v => g.deg v * s.p v) 12) / 4398046511104 < 4194303
  --> ⊢ |α| * (g.mix s.D * ‖closed A (g.x s.p) g.k g.c g.n (g.r g.c) ↑(g.ρ g.c)‖) ≤ 2 ^ 20 * ↑(iFinish s.q (g.z s.p - 1099511628800) g.n (g.r g.c) (g.flat * 4096 + (256 - g.flat) * (s.D / 16777216)) (iUp g.l (g.n * iLog s.q (4 * g.slack) + g.r g.c * iLog (g.z s.p) g.slack)) (g.hint + 8192 * nsum (fun v => g.deg v * s.p v) 12) / 4398046511104)
  revert k; generalize hy : iUp .. = y; unfold iFinish
  --> y : ℕ;  hy : iUp g.l (g.n * iLog s.q (4 * g.slack) + g.r g.c * iLog (g.z s.p) g.slack) = y  ⊢ (long)
  rw [(dm (_ + _) 4398046511104 _ _ ⟨by rw [add_comm, mul_comm], Nat.mod_lt _ (by omega)⟩).1]
  --> ⊢ min (y / min … 1099511627776 + 1) 4194303 < 4194303 → |α| * (g.mix s.D * ‖closed A (g.x s.p) g.k g.c g.n (g.r g.c) ↑(g.ρ g.c)‖) ≤ 2 ^ 20 * ↑(min (y / min (g.flat * 4096 + (256 - g.flat) * (s.D / 16777216)) 1099511627776 + 1) 4194303)
  generalize e : g.flat * 4096 + _ = M
  --> M : ℕ;  e : g.flat * 4096 + (256 - g.flat) * (s.D / 16777216) = M
  --> ⊢ min (y / min M 1099511627776 + 1) 4194303 < 4194303 → … ≤ 2 ^ 20 * ↑(min (y / min M 1099511627776 + 1) 4194303)
  have hM : 0 < M := e ▸ by positivity
  replace e : g.mix s.D ≤ 2 ^ 44 / (M * 16777216 : ℕ) := div_le_div₀ (by simp) (by norm_num) (by positivity) <| by
    --> ⊢ ↑(M * 16777216) ≤ ↑(g.flat * 68719476736) + ↑(256 - g.flat) * ↑s.D
    rw [← Nat.cast_mul, ← Nat.cast_add, Nat.cast_le, ← e, add_mul, mul_assoc, mul_assoc]; grw [Nat.div_mul_le_self]; /-> ⊢ g.flat * (4096 * 16777216) + (256 - g.flat) * s.D ≤ g.flat * 68719476736 + (256 - g.flat) * s.D -/ simp
  have a := Nat.lt_mul_div_succ y (b := min M 1099511627776) (by omega)
  --> a : y < min M 1099511627776 * (y / min M 1099511627776 + 1)
  generalize y / _ + 1 = z at a
  --> z : ℕ;  a : y < min M 1099511627776 * z  ⊢ min z 4194303 < 4194303 → … ≤ 2 ^ 20 * ↑(min z 4194303)
  intro k
  --> k : min z 4194303 < 4194303
  have b : y < 2 ^ 62 := a.trans_le (Nat.mul_le_mul (m₂ := 2 ^ 22) (min_le_right ..) (by omega))
  have c : _ ≤ (y : ℝ) := (le_up (hy.trans_lt (b.trans (by simp)))).trans_eq (by rw [hy])
  --> c : 2 ^ 62 * pw (↑g.l - ↑(g.n * iLog s.q (4 * g.slack) + g.r g.c * iLog (g.z s.p) g.slack)) ≤ ↑y
  grw [min_le_left] at a
  --> a : y < M * z
  clear hy; rify at a b
  --> a : ↑y < ↑M * ↑z;  b : ↑y < 2 ^ 62
  obtain ⟨o, h2⟩ := h2 (Nat.pos_of_ne_zero fun e => by grw [e, Nat.cast_zero, zero_sub, pw_neg, pw_nat_le] at c; /-> c : 2 ^ 62 * 1⁻¹ ≤ ↑y;  e : g.l = 0  ⊢ False -/ linarith)
  --> o : g.Fits;  h2 : |α| * pw ((62 + 20 * ↑g.m) * 2 ^ 44 + (↑(iFact g.n) + ↑(iFact (g.r g.c)))) ≤ pw ↑g.l
  have := (o.le le_rfl).2.1; have := L1_nonneg 12 g.B
  --> this✝ : g.E 12 + L1 12 g.B ≤ 576 * ↑g.size;  this : 0 ≤ L1 12 g.B
  replace d : |α| * ‖closed A (g.x s.p) g.k g.c g.n (g.r g.c) (g.ρ g.c)‖ ≤ M * z := by
    grw [closed, norm_mul, dp, dp, (n1 o).dp_le (E := 4 * g.slack) ⟨le_rfl, by push_cast [slack]; /-> ⊢ 2 ^ 29 + (2 * g.E 12 + 1065 * 12 * (12 + 1.1)) ≤ 2 ^ 29 + 4 * (288 * ↑g.size + 44000) -/ linarith⟩,
      (h.far o _).1.dp_le (E := g.slack) ⟨by simp, by push_cast [slack]; linarith⟩, ← a, ← c, sub_eq_add_neg, pw_add g.l, ← h2, ← inv_inv (2 ^ 62 : ℝ), ← pw_octave]
    --> ⊢ |α| * (pw (↑g.n * (↑20 * 2 ^ 44 + -↑(iLog s.q (4 * g.slack))) + ↑(iFact g.n)) * pw (↑(g.r g.c) * (↑20 * 2 ^ 44 + -↑(iLog (g.z s.p) g.slack)) + ↑(iFact (g.r g.c)))) ≤ (pw (↑62 * 2 ^ 44))⁻¹ * (|α| * pw ((62 + 20 * ↑g.m) * 2 ^ 44 + (↑(iFact g.n) + ↑(iFact (g.r g.c)))) * pw (-↑(g.n * iLog s.q (4 * g.slack) + g.r g.c * iLog (g.z s.p) g.slack)))
    simp only [← pw_neg, mul_assoc |α|, mul_left_comm _ |α|, ← pw_add]
    --> ⊢ |α| * pw (… + ↑(iFact g.n) + …) ≤ |α| * pw (-(↑62 * 2 ^ 44) + ((62 + 20 * ↑g.m) * 2 ^ 44 + (↑(iFact g.n) + ↑(iFact (g.r g.c))) + -…))
    push_cast [← h.V.2.2]; ring_nf; /-> ⊢ |α| * pw (↑g.n * 351843720888320 - ↑g.n * ↑(iLog s.q (g.slack * 4)) + ↑(iFact g.n) + ↑(g.r g.c) * 351843720888320 - ↑(g.r g.c) * ↑(iLog (g.z s.p) g.slack) + ↑(iFact (g.r g.c))) ≤ |α| * pw (↑g.n * 351843720888320 - ↑g.n * ↑(iLog s.q (g.slack * 4)) + ↑(iFact g.n) + ↑(g.r g.c) * 351843720888320 - ↑(g.r g.c) * ↑(iLog (g.z s.p) g.slack) + ↑(iFact (g.r g.c))) -/ rfl
  grw [min_eq_left (by omega), mul_left_comm, e, d]; push_cast; field_simp; /-> ⊢ 2 ^ 24 * ↑z ≤ 16777216 * ↑z -/ linarith

theorem Ok.turn (doubt t : ℕ) : Wp debt (range 1) t (t + 3) (fun _ d => g.turn (g.run (if Chance.randint d (t + 2) (256 * 1073741824) / 1073741824 < g.flat then 0 else 1)
    (digs (Chance.randint d t (1024 ^ 6)) (Chance.randint d (t + 1) (1024 ^ 6))) 12) α doubt Y (Chance.randint d (t + 2) (256 * 1073741824) % 1073741824))
      (α * (mom A g.k g.r * ∏ v ∈ range g.k, g.ρ v ^ g.r v / (g.r v).factorial) - Y) := by
  generalize e : mom .. * _ = ν
  --> ν : ℝ;  e : mom A g.k g.r * ∏ v ∈ range g.k, g.ρ v ^ g.r v / ↑(g.r v).factorial = ν
  --> ⊢ Wp debt (range 1) t (t + 3) … (α * ν - ↑Y)
  have a : ∑ p ∈ cube 12 fun _ => range 128, g.exact p = 128 ^ 12 * ν := by
    simp only [h.exact_eq, ← e]; obtain k | k := h.cases
    --> k : g.k = 0 ∧ g.r = 0 ∧ g.m = 0 ∧ g.V = 0 ∧ g.n = 0
    --> ⊢ ∑ x ∈ cube 12 fun x => range 128, (cpart 0) (root ^ (127 * ∑ v ∈ range g.k, (if v = g.c then 0 else g.r v) * x v) * closed A (g.x x) g.k g.c g.n (g.r g.c) ↑(g.ρ g.c)) = 128 ^ 12 * (mom A g.k g.r * ∏ v ∈ range g.k, g.ρ v ^ g.r v / ↑(g.r v).factorial)
    · simpa [k, closed, dp, cpart, mom_zero h.sym.1] using sum_cube_prod (R := ℝ) 12 (fun _ => range 128) 1
    --> k : g.c < g.k
    --> ⊢ ∑ x ∈ cube 12 fun x => range 128, (cpart 0) (root ^ (127 * ∑ v ∈ range g.k, (if v = g.c then 0 else g.r v) * x v) * closed A (g.x x) g.k g.c g.n (g.r g.c) ↑(g.ρ g.c)) = 128 ^ 12 * (mom A g.k g.r * ∏ v ∈ range g.k, g.ρ v ^ g.r v / ↑(g.r v).factorial)
    · rw [← map_sum]; /-> ⊢ (cpart 0) (∑ x ∈ cube 12 fun x => range 128, … * …) = … -/ exact congrArg (cpart 0) (sum_closed h.sym root_prim k h.k.2.1 g.ρ (h.V.2.2 ▸ h.mem) h.r)
  --> a : ∑ p ∈ cube 12 fun x => range 128, g.exact p = 128 ^ 12 * ν
  let G m y := g.mix (g.run m (dig y) 12).D * g.exact (g.run m (dig y) 12).p
  have b : ∑ y ∈ range (1024 ^ 12), (g.flat * G 0 y + (256 - g.flat) * G 1 y) = 2 ^ 128 * ν := by
    have b := g.sum_flat 12 g.exact
    --> b : ∑ y ∈ range (1024 ^ 12), g.exact (g.run 0 (dig y) 12).p = 8 ^ 12 * ∑ p ∈ cube 12 fun x => range 128, g.exact p
    have c := g.sum_guided 12 fun s => g.mix s.D * g.exact s.p
    --> c : ∑ y ∈ range (1024 ^ 12), ↑(g.run 0 (dig y) 12).D * (g.mix (g.run 0 (dig y) 12).D * g.exact (g.run 0 (dig y) 12).p) = 8 ^ 12 * ∑ y ∈ range (1024 ^ 12), g.mix (g.run 1 (dig y) 12).D * g.exact (g.run 1 (dig y) 12).p
    have d y : 2 ^ 36 * g.flat * G 0 y + (256 - g.flat) * ((g.run 0 (dig y) 12).D * G 0 y) = 2 ^ 44 * g.exact (g.run 0 (dig y) 12).p := by
      have := hf.1
      --> this : 0 < g.flat
      simp only [G, mix, ← Nat.cast_ofNat (R := ℝ) (n := 256), ← Nat.cast_sub hf.2]; push_cast; field_simp; /-> ⊢ 17592186044416 * g.exact (g.run 0 (dig y) 12).p * (2 ^ 36 * ↑g.flat + ↑(256 - g.flat) * ↑(g.run 0 (dig y) 12).D) = 2 ^ 44 * (↑g.flat * 68719476736 + ↑(256 - g.flat) * ↑(g.run 0 (dig y) 12).D) * g.exact (g.run 0 (dig y) 12).p -/ ring
    generalize 1024 ^ 12 = N at b c
    --> N : ℕ
    --> b : ∑ y ∈ range N, g.exact (g.run 0 (dig y) 12).p = 8 ^ 12 * ∑ p ∈ cube 12 fun x => range 128, g.exact p
    --> c : ∑ y ∈ range N, … = 8 ^ 12 * ∑ y ∈ range N, …
    --> ⊢ ∑ y ∈ range N, (↑g.flat * G 0 y + (256 - ↑g.flat) * G 1 y) = 2 ^ 128 * ν
    replace d := sum_congr (s₁ := range N) rfl fun y _ => d y
    --> d : ∑ y ∈ range N, (2 ^ 36 * ↑g.flat * G 0 y + …) = ∑ y ∈ range N, …
    simp only [sum_add_distrib, ← mul_sum, G, c, b, a] at d ⊢; linarith
  have c y z (hy : y < 1024 ^ 6) : digs y z = _ := (dig_add hy z).symm
  --> c : ∀ (y z : ℕ), y < 1024 ^ 6 → digs y z = dig (z * 1024 ^ 6 + y)
  rw [pow_add _ 6 6, sum_range_mul, sum_comm] at b
  --> b : ∑ y ∈ range (1024 ^ 6), ∑ x ∈ range (1024 ^ 6), (↑g.flat * G 0 (x * 1024 ^ 6 + y) + (256 - ↑g.flat) * G 1 (x * 1024 ^ 6 + y)) = 2 ^ 128 * ν
  generalize hN : 1024 ^ 6 = N at b c
  --> N : ℕ;  hN : 1024 ^ 6 = N
  --> b : ∑ y ∈ range N, ∑ x ∈ range N, (↑g.flat * G 0 (x * N + y) + (256 - ↑g.flat) * G 1 (x * N + y)) = 2 ^ 128 * ν
  --> c : ∀ (y z : ℕ), y < N → digs y z = dig (z * N + y)
  --> ⊢ Wp debt (range 1) t (t + 3) (fun x d => g.turn (g.run … (digs (Chance.randint d t N) (Chance.randint d (t + 1) N)) 12) α doubt Y …) (α * ν - ↑Y)
  refine .rand t N (fun y => (∑ z ∈ range N, (α / 256 * (g.flat * G 0 (z * N + y) + (256 - g.flat) * G 1 (z * N + y)) - Y)) / N) ?_ fun y hy => ?_
  --> ⊢ ↑N * (α * ν - ↑Y) ≤ ∑ a ∈ range N, (∑ z ∈ range N, (α / 256 * (↑g.flat * G 0 (z * N + a) + (256 - ↑g.flat) * G 1 (z * N + a)) - ↑Y)) / ↑N
  · simp only [← sum_div, sum_sub_distrib, ← mul_sum, b, sum_const, card_range, nsmul_eq_mul]; push_cast [← hN]; /-> ⊢ 1152921504606846976 * (α * ν - ↑Y) ≤ (α / 256 * (2 ^ 128 * ν) - 1152921504606846976 * (1152921504606846976 * ↑Y)) / 1152921504606846976 -/ linarith
  --> y : ℕ;  hy : y < N
  --> ⊢ Wp debt (range 1) (t + 1) (t + 3) (fun x d => g.turn (g.run … (digs y (Chance.randint d (t + 1) N)) 12) α doubt Y …) ((∑ z ∈ range N, (α / 256 * (↑g.flat * G 0 (z * N + y) + (256 - ↑g.flat) * G 1 (z * N + y)) - ↑Y)) / ↑N)
  refine .rand (t + 1) N _ (mul_div_cancel₀ _ (by simp [← hN])).le fun z _ => ?_
  --> z : ℕ;  x✝ : z < N
  --> ⊢ Wp debt (range 1) (t + 1 + 1) (t + 3) (fun x d => g.turn (g.run … (digs y z) 12) α doubt Y …) …
  refine .rand (t + 2) (256 * 1073741824) _ ?_ fun _ _ => debt_ret le_rfl
  --> ⊢ ↑(256 * 1073741824) * … ≤ ∑ a ∈ range (256 * 1073741824), -↑(g.turn (g.run (if a / 1073741824 < g.flat then 0 else 1) (digs y z) 12) α doubt Y (a % 1073741824))
  rw [sum_neg_distrib, sum_div_mod _ _ fun m c => (g.turn (g.run (if m < g.flat then 0 else 1) (digs y z) 12) α doubt Y c : ℝ), c y z hy]
  --> ⊢ … ≤ -∑ c ∈ range 256, ∑ z_1 ∈ range 1073741824, ↑(g.turn (g.run (if c < g.flat then 0 else 1) (dig (z * N + y)) 12) α doubt Y z_1)
  grw [sum_le_sum fun m _ => (h.sum_turn hf h1 h2 ..).trans_eq (apply_ite (fun m => 2 ^ 30 * (Y - α * G m (z * N + y))) (m < g.flat) 0 1), sum_coin hf.2]
  --> ⊢ … ≤ -(↑g.flat * (2 ^ 30 * (↑Y - α * G 0 (z * N + y))) + (↑256 - ↑g.flat) * (2 ^ 30 * (↑Y - α * G 1 (z * N + y))))
  push_cast; /-> ⊢ 274877906944 * … ≤ -(… + (256 - ↑g.flat) * …) -/ linarith

end Sp

end

end Inner
end

section -- Inner.Defs
/-! A name for each local of `iMain`. -/

namespace Inner

structure In where
  (tau ph w c pars JJ : ℕ)
  a : ℕ → ℕ

variable (g : In) (d : Chance.Draw)

#lift In [j, limit, aim] each% 12 (Numerics.iMain d g.tau g.ph g.w g.c g.pars g.JJ) g.a

end Inner
end

section -- Inner.Series
/-! Series in fixed point, with the positive and negative terms apart. -/

namespace Inner

open Finset PowerSeries H Numerics Prob

set_option maxHeartbeats 200000

variable {E j x v w : ℕ} {m n y z a b : ℝ} {V W : ℕ → ℕ} {A B Y Z : ℝ⟦X⟧}

theorem conv (e : ℕ) : coeff e (A * B) = ∑ h ∈ range (e + 1), coeff h A * coeff (e - h) B := by rw [coeff_mul, Nat.sum_antidiagonal_eq_sum_range_succ_mk]

def Le (E : ℕ) (Z A : ℝ⟦X⟧) : Prop := ∀ e < E, |coeff e Z| ≤ coeff e A

theorem Le.mul (h : Le E Z A) (k : Le E Y B) : Le E (Z * Y) (A * B) := fun e he => by
  --> ⊢ |(coeff e) (Z * Y)| ≤ (coeff e) (A * B)
  rw [conv, conv]; /-> ⊢ |∑ h ∈ range (e + 1), (coeff h) Z * (coeff (e - h)) Y| ≤ ∑ h ∈ range (e + 1), (coeff h) A * (coeff (e - h)) B -/ exact norm_sum_le_of_le (E := ℝ) _ fun i hi => norm_mul_le_of_le (h _ ((mem_range.1 hi).trans_le he)) (k _ (by omega))

theorem Le.prod {Z A : ℕ → ℝ⟦X⟧} (h : ∀ v < x, Le E (Z v) (A v)) : Le E (∏ v ∈ range x, Z v) (∏ v ∈ range x, A v) := by
  simp only [prod_range]; /-> ⊢ Le E (∏ i, Z ↑i) (∏ i, A ↑i) -/ exact prod_hom_rel (fun _ _ => by rw [coeff_one]; split <;> simp) fun v _ _ => (h v v.2).mul

def Rep (n : ℝ) (w : ℕ) (z a : ℝ) : Prop := ∃ P N : ℕ, P + 4294967296 * N = w ∧ P ≤ 2 ^ 30 * (a + z) ∧ N ≤ 2 ^ 30 * (a - z) ∧ 2 ^ 31 * a - (P + N) ≤ n

theorem Rep.le (h : Rep n w z a) : |z| ≤ a := by
  obtain ⟨P, N, -, _, _, _⟩ := h
  --> P N : ℕ;  left✝¹ : ↑P ≤ 2 ^ 30 * (a + z);  left✝ : ↑N ≤ 2 ^ 30 * (a - z)
  --> right✝ : 2 ^ 31 * a - (↑P + ↑N) ≤ n
  rw [abs_le]; /-> ⊢ -a ≤ z ∧ z ≤ a -/ constructor <;> linarith [P.cast_nonneg (α := ℝ), N.cast_nonneg (α := ℝ)]

theorem Rep.mono (h : Rep n w y b) (k : n ≤ m) (e : y = z ∧ b = a := by constructor <;> ring) : Rep m w z a := by unfold Rep at *; grw [← k, ← e.1, ← e.2]; /-> h : ∃ P N, P + 4294967296 * N = w ∧ ↑P ≤ 2 ^ 30 * (b + y) ∧ ↑N ≤ 2 ^ 30 * (b - y) ∧ 2 ^ 31 * b - (↑P + ↑N) ≤ n  ⊢ ∃ P N, P + 4294967296 * N = w ∧ ↑P ≤ 2 ^ 30 * (b + y) ∧ ↑N ≤ 2 ^ 30 * (b - y) ∧ 2 ^ 31 * b - (↑P + ↑N) ≤ n -/ exact h

theorem Rep.out (h : Rep n w z a) (k : a ≤ 1) : ∃ P N : ℕ, (w / 4294967296 = N ∧ w % 4294967296 = P) ∧
    P ≤ 2 ^ 30 * (a + z) ∧ N ≤ 2 ^ 30 * (a - z) ∧ 2 ^ 31 * a - (P + N) ≤ n :=
  h.imp fun _ => .imp fun _ e => ⟨dm _ _ _ _ ⟨e.1, by rify; linarith [e.2.1, le_of_abs_le h.le]⟩, e.2⟩

theorem Rep.sum {n z a : ℕ → ℝ} (h : ∀ i < x, Rep (n i) (W i) (z i) (a i)) :
    Rep (∑ i ∈ range x, n i) (∑ i ∈ range x, W i) (∑ i ∈ range x, z i) (∑ i ∈ range x, a i) := by
  choose! P N e a b c using fun i hi => h i (mem_range.1 hi)
  --> h : ∀ i < x, Rep (n i) (W i) (z i) (a✝ i);  P N : ℕ → ℕ
  --> e : ∀ i ∈ range x, P i + 4294967296 * N i = W i;  a : ∀ i ∈ range x, ↑(P i) ≤ 2 ^ 30 * (a✝ i + z i)
  --> b : ∀ i ∈ range x, ↑(N i) ≤ 2 ^ 30 * (a✝ i - z i)
  --> c : ∀ i ∈ range x, 2 ^ 31 * a✝ i - (↑(P i) + ↑(N i)) ≤ n i
  --> ⊢ Rep (∑ i ∈ range x, n i) (∑ i ∈ range x, W i) (∑ i ∈ range x, z i) (∑ i ∈ range x, a✝ i)
  use ∑ i ∈ range x, P i, ∑ i ∈ range x, N i
  --> ⊢ ∑ i ∈ range x, P i + 4294967296 * ∑ i ∈ range x, N i = ∑ i ∈ range x, W i ∧ ↑(∑ i ∈ range x, P i) ≤ 2 ^ 30 * (∑ i ∈ range x, a✝ i + ∑ i ∈ range x, z i) ∧ ↑(∑ i ∈ range x, N i) ≤ 2 ^ 30 * (∑ i ∈ range x, a✝ i - ∑ i ∈ range x, z i) ∧ 2 ^ 31 * ∑ i ∈ range x, a✝ i - (↑(∑ i ∈ range x, P i) + ↑(∑ i ∈ range x, N i)) ≤ ∑ i ∈ range x, n i
  simp only [Nat.cast_sum, ← sum_add_distrib, ← sum_sub_distrib, mul_sum]
  --> ⊢ ∑ x ∈ range x, (P x + 4294967296 * N x) = ∑ i ∈ range x, W i ∧ ∑ x ∈ range x, ↑(P x) ≤ ∑ i ∈ range x, 2 ^ 30 * (a✝ i + z i) ∧ ∑ x ∈ range x, ↑(N x) ≤ ∑ i ∈ range x, 2 ^ 30 * (a✝ i - z i) ∧ ∑ x ∈ range x, (2 ^ 31 * a✝ x - (↑(P x) + ↑(N x))) ≤ ∑ i ∈ range x, n i
  exact ⟨sum_congr rfl e, sum_le_sum a, sum_le_sum b, sum_le_sum c⟩

theorem Rep.mul (h : Rep n w z a) (k : Rep m v y b) (ha : a ≤ 1) (hb : b ≤ 1) : Rep (n * b + m * a + 2) (iMul w v) (z * y) (a * b) := by
  obtain ⟨P, N, e, p, q, r⟩ := h.out ha
  --> P N : ℕ;  e : w / 4294967296 = N ∧ w % 4294967296 = P;  p : ↑P ≤ 2 ^ 30 * (a + z)
  --> q : ↑N ≤ 2 ^ 30 * (a - z);  r : 2 ^ 31 * a - (↑P + ↑N) ≤ n
  obtain ⟨Q, M, f, s, t, u⟩ := k.out hb
  --> Q M : ℕ;  f : v / 4294967296 = M ∧ v % 4294967296 = Q;  s : ↑Q ≤ 2 ^ 30 * (b + y)
  --> t : ↑M ≤ 2 ^ 30 * (b - y);  u : 2 ^ 31 * b - (↑Q + ↑M) ≤ m
  refine ⟨_, _, rfl, ?_⟩
  have c := div_bounds (P * Q + N * M) 2147483648; have d := div_bounds (P * M + N * Q) 2147483648
  --> c : ↑(P * Q + N * M) / ↑2147483648 - 1 < ↑((P * Q + N * M) / 2147483648) ∧ ↑((P * Q + N * M) / 2147483648) ≤ ↑(P * Q + N * M) / ↑2147483648
  --> d : ↑(P * M + N * Q) / ↑2147483648 - 1 < ↑((P * M + N * Q) / 2147483648) ∧ ↑((P * M + N * Q) / 2147483648) ≤ ↑(P * M + N * Q) / ↑2147483648
  --> ⊢ (long)
  have g {P Q : ℕ} {a b : ℝ} (h : P ≤ a) (k : Q ≤ b) := mul_le_mul h k (by simp) (h.trans' (by simp))
  --> g : ∀ {P Q : ℕ} {a b : ℝ}, ↑P ≤ a → ↑Q ≤ b → ↑P * ↑Q ≤ a * b  ⊢ (long)
  push_cast [e, f] at c d ⊢
  --> c : (↑P * ↑Q + ↑N * ↑M) / 2147483648 - 1 < ↑((P * Q + N * M) / 2147483648) ∧ ↑((P * Q + N * M) / 2147483648) ≤ (↑P * ↑Q + ↑N * ↑M) / 2147483648
  --> d : (↑P * ↑M + ↑N * ↑Q) / 2147483648 - 1 < ↑((P * M + N * Q) / 2147483648) ∧ ↑((P * M + N * Q) / 2147483648) ≤ (↑P * ↑M + ↑N * ↑Q) / 2147483648
  --> ⊢ ↑((P * Q + N * M) / 2147483648) ≤ 2 ^ 30 * (a * b + z * y) ∧ ↑((P * M + N * Q) / 2147483648) ≤ 2 ^ 30 * (a * b - z * y) ∧ 2 ^ 31 * (a * b) - (↑((P * Q + N * M) / 2147483648) + ↑((P * M + N * Q) / 2147483648)) ≤ n * b + m * a + 2
  refine ⟨by linarith [g p s, g q t], by linarith [g p t, g q s], ?_⟩
  --> ⊢ 2 ^ 31 * (a * b) - (↑((P * Q + N * M) / 2147483648) + ↑((P * M + N * Q) / 2147483648)) ≤ n * b + m * a + 2
  linarith [mul_le_mul_of_nonneg_left r ((abs_nonneg _).trans k.le), mul_le_mul u (add_le_add p q) (by positivity) (by linarith)]

theorem Rep.size (h : Rep 1024 w z a) (ha : a ≤ 1) : |z| ≤ iSize w 1024 / 2 ^ 20 * a := by
  obtain ⟨P, N, e, p, q, r⟩ := h.out ha
  --> P N : ℕ;  e : w / 4294967296 = N ∧ w % 4294967296 = P;  p : ↑P ≤ 2 ^ 30 * (a + z)
  --> q : ↑N ≤ 2 ^ 30 * (a - z);  r : 2 ^ 31 * a - (↑P + ↑N) ≤ 1024
  have c : _ < _ * iSize w 1024 := Nat.lt_mul_div_succ _ (by omega)
  --> c : (max (w % 4294967296 - w / 4294967296) (w / 4294967296 - w % 4294967296) + 1024) * 1048576 < (w % 4294967296 + w / 4294967296 + 1024) * iSize w 1024
  rw [e.1, e.2] at c
  --> c : (max (P - N) (N - P) + 1024) * 1048576 < (P + N + 1024) * iSize w 1024
  generalize iSize .. = s, f : max (P - N) _ = D at c
  --> s D : ℕ;  f : max (P - N) (N - P) = D;  c : (D + 1024) * 1048576 < (P + N + 1024) * s
  --> ⊢ |z| ≤ ↑s / 2 ^ 20 * a
  obtain ⟨d, f⟩ : P ≤ N + D ∧ N ≤ P + D := by clear * - f; omega
  obtain k | k := le_total (2 ^ 20 : ℝ) s
  --> k : 2 ^ 20 ≤ ↑s
  · grw [← h.le, ← k]; /-> ⊢ |z| ≤ 2 ^ 20 / 2 ^ 20 * |z| -/ simp
  --> k : ↑s ≤ 2 ^ 20
  rify at c d f; rw [abs_le]; /-> c : (↑D + 1024) * 1048576 < (↑P + ↑N + 1024) * ↑s;  d : ↑P ≤ ↑N + ↑D;  f : ↑N ≤ ↑P + ↑D  ⊢ -(↑s / 2 ^ 20 * a) ≤ z ∧ z ≤ ↑s / 2 ^ 20 * a -/ constructor <;> linarith [mul_nonneg (sub_nonneg.2 k) (sub_nonneg.2 r)]

theorem rep_pair {P N : ℕ} (s : ℕ) (h : P ≤ 2 ^ 30 * (a + z) ∧ N ≤ 2 ^ 30 * (a - z) ∧ 2 ^ 31 * a - (P + N) ≤ n) : Rep n (iPair s P N) ((-1) ^ s * z) a := by
  rw [iPair, neg_one_pow_eq_pow_mod_two]
  --> ⊢ Rep n (if s % 2 = 0 then P + 4294967296 * N else N + 4294967296 * P) ((-1) ^ (s % 2) * z) a
  obtain e | e := s.mod_two_eq_zero_or_one <;> simp [e] <;> exact ⟨_, _, rfl, by and_intros <;> linarith⟩

theorem rep_split {l s : ℕ} (h : v * 17592186044416 ≤ l) (k : |(x - 2305843009213693952) / (2 : ℝ) ^ s| ≤ pw l) :
    Rep 4 (iSplit (l - v * 17592186044416) x s (v + 30)) (2 ^ v * ((x - 2305843009213693952) / 2 ^ s)) (2 ^ v * pw l) := by
  unfold iSplit; extract_lets y a z
  --> y a z : ℕ  ⊢ Rep 4 (iPair (min (2305843009213693952 - x) 1) (a + z) (a - z - 1)) … (2 ^ v * pw ↑l)
  have e : (x - 2305843009213693952 : ℝ) = (-1) ^ min (2305843009213693952 - x) 1 * y := by
    generalize f : min _ 1 = i
    --> i : ℕ;  f : min (2305843009213693952 - x) 1 = i  ⊢ ↑x - 2305843009213693952 = (-1) ^ i * ↑y
    obtain ⟨rfl, e⟩ | ⟨rfl, e⟩ : i = 0 ∧ x = 2 ^ 61 + y ∨ i = 1 ∧ x + y = 2 ^ 61 := by omega
    --> ⊢ ↑x - 2305843009213693952 = (-1) ^ 0 * ↑y
    all_goals clear_value z y; rify at e; norm_num at e ⊢; linarith
  have b : 2 ^ (v + 30) * (y / 2 ^ s : ℝ) - 1 < z ∧ z ≤ 2 ^ (v + 30) * (y / 2 ^ s : ℝ) := by
    simp only [z]; clear z; clear_value y; split <;> rename_i k
    --> k : y = 0 ∨ v + 30 + 63 < s ∧ y < 9223372036854775808
    --> ⊢ 2 ^ (v + 30) * (↑y / 2 ^ s) - 1 < ↑0 ∧ ↑0 ≤ 2 ^ (v + 30) * (↑y / 2 ^ s)
    · refine ⟨?_, by push_cast; /-> ⊢ 0 ≤ 2 ^ (v + 30) * (↑y / 2 ^ s) -/ positivity⟩
      --> ⊢ 2 ^ (v + 30) * (↑y / 2 ^ s) - 1 < ↑0
      obtain rfl | k := k; /-> k : |(↑x - 2305843009213693952) / 2 ^ s| ≤ pw ↑l;  e : ↑x - 2305843009213693952 = (-1) ^ min (2305843009213693952 - x) 1 * ↑0  ⊢ 2 ^ (v + 30) * (↑0 / 2 ^ s) - 1 < ↑0 -/ · simp
      --> k : v + 30 + 63 < s ∧ y < 9223372036854775808
      grw [← Nat.succ_le_of_lt k.1, k.2.le] <;> simp [pow_succ]; field_simp; /-> ⊢ 9223372036854775808 < 2 ^ 64 -/ norm_num
    --> k : ¬(y = 0 ∨ v + 30 + 63 < s ∧ y < 9223372036854775808)
    --> ⊢ 2 ^ (v + 30) * (↑y / 2 ^ s) - 1 < ↑(y * pTwo (v + 30 - s) / pTwo (s - (v + 30))) ∧ ↑(y * pTwo (v + 30 - s) / pTwo (s - (v + 30))) ≤ 2 ^ (v + 30) * (↑y / 2 ^ s)
    rw [show (_ * _ : ℝ) = (y * pTwo (v + 30 - s) : ℕ) / pTwo (s - (v + 30)) from ?_]; /-> ⊢ ↑(y * pTwo (v + 30 - s)) / ↑(pTwo (s - (v + 30))) - 1 < … ∧ … ≤ ↑(y * pTwo (v + 30 - s)) / ↑(pTwo (s - (v + 30))) -/ · exact div_bounds ..
    --> ⊢ 2 ^ (v + 30) * (↑y / 2 ^ s) = ↑(y * pTwo (v + 30 - s)) / ↑(pTwo (s - (v + 30)))
    simp; field_simp; simp only [mul_right_comm _ (y : ℝ), mul_comm (y : ℝ), ← pow_add]; congr 2; /-> ⊢ v + 30 + (s - (v + 30)) = s + (v + 30 - s) -/ omega
  have d : _ < (a : ℝ) ∧ (a : ℝ) ≤ _ := div_bounds ..
  --> d : ↑(pPw (l - v * 17592186044416)) / ↑4294967296 - 1 < ↑a ∧ ↑a ≤ ↑(pPw (l - v * 17592186044416)) / ↑4294967296
  clear_value z a y
  rw [e, mul_div_assoc] at k ⊢
  --> k : |(-1) ^ min (2305843009213693952 - x) 1 * (↑y / 2 ^ s)| ≤ pw ↑l
  --> ⊢ Rep 4 … (2 ^ v * ((-1) ^ min (2305843009213693952 - x) 1 * (↑y / 2 ^ s))) (2 ^ v * pw ↑l)
  rw [abs_mul, abs_neg_one_pow, one_mul, abs_le] at k
  --> k : -pw ↑l ≤ ↑y / 2 ^ s ∧ ↑y / 2 ^ s ≤ pw ↑l
  rw [mul_left_comm]; apply rep_pair
  --> ⊢ ↑(a + z) ≤ 2 ^ 30 * (2 ^ v * pw ↑l + 2 ^ v * (↑y / 2 ^ s)) ∧ ↑(a - z - 1) ≤ 2 ^ 30 * (2 ^ v * pw ↑l - 2 ^ v * (↑y / 2 ^ s)) ∧ 2 ^ 31 * (2 ^ v * pw ↑l) - (↑(a + z) + ↑(a - z - 1)) ≤ 4
  have c := pPw_spec (l - v * 17592186044416)
  --> c : (2 ^ 62 - 2 ^ 24) * pw ↑(l - v * 17592186044416) - 1 ≤ ↑(pPw (l - v * 17592186044416)) ∧ ↑(pPw (l - v * 17592186044416)) ≤ 2 ^ 62 * pw ↑(l - v * 17592186044416)
  rw [show pw _ = 2 ^ v * pw l by rw [Nat.cast_sub h, pw_sub, mul_comm _ (pw l), ← div_inv_eq_mul (pw l), ← pw_octave]; norm_num] at c
  --> c : (2 ^ 62 - 2 ^ 24) * (2 ^ v * pw ↑l) - 1 ≤ ↑(pPw (l - v * 17592186044416)) ∧ ↑(pPw (l - v * 17592186044416)) ≤ 2 ^ 62 * (2 ^ v * pw ↑l)
  have f := pPw_le (l - v * 17592186044416)
  --> f : pPw (l - v * 17592186044416) ≤ 2 ^ 62
  generalize pPw _ = p at c d f
  --> p : ℕ;  c : (2 ^ 62 - 2 ^ 24) * (2 ^ v * pw ↑l) - 1 ≤ ↑p ∧ ↑p ≤ 2 ^ 62 * (2 ^ v * pw ↑l)
  --> d : ↑p / ↑4294967296 - 1 < ↑a ∧ ↑a ≤ ↑p / ↑4294967296;  f : p ≤ 2 ^ 62
  clear h e
  generalize e : a - z - 1 = N
  --> N : ℕ;  e : a - z - 1 = N  ⊢ … ∧ ↑N ≤ … ∧ 2 ^ 31 * (2 ^ v * pw ↑l) - (↑(a + z) + ↑N) ≤ 4
  obtain e | e : N = 0 ∧ a ≤ z ∨ a = N + z + 1 := by clear * - e; omega
  all_goals rify [pow_add _ v] at b d e f ⊢; and_intros <;> linarith only [b, c, d, e, f, mul_le_mul_of_nonneg_left k.2 (pow_pos two_pos v).le]

def Reps (E : ℕ) (n : ℝ) (W : ℕ → ℕ) (u : ℝ) (Z A : ℝ⟦X⟧) : Prop :=
  0 < u ∧ ∑ e ∈ range E, u * coeff e A ≤ 1 ∧ ∀ e < E, Rep n (W e) (u * coeff e Z) (u * coeff e A)

theorem Reps.le (h : Reps E n W a Z A) (k : x < E) : ∑ e ∈ range (x + 1), a * coeff e A ≤ 1 ∧ a * coeff x A ≤ 1 := by
  have a s (k : s ⊆ range E) := (sum_le_sum_of_subset_of_nonneg k fun e he _ => (abs_nonneg _).trans (h.2.2 e (mem_range.1 he)).le).trans h.2.1
  --> h : Reps E n W a✝ Z A;  a : ∀ s ⊆ range E, ∑ i ∈ s, a✝ * (coeff i) A ≤ 1
  --> ⊢ ∑ e ∈ range (x + 1), a✝ * (coeff e) A ≤ 1 ∧ a✝ * (coeff x) A ≤ 1
  exact ⟨a _ (range_mono k), by simpa [k] using a {x}⟩

theorem Reps.mono (h : Reps E n W a Z A) (k : n ≤ m) (e : ∀ e < E, V e = W e) : Reps E m V a Z A := ⟨h.1, h.2.1, fun i hi => e i hi ▸ (h.2.2 i hi).mono k⟩

theorem Reps.mul (h : Reps E n W a Z A) (k : Reps E m V b Y B) (hE : E ≤ 12) :
    Reps E (n + m + 24) (fun e => ∑ h ∈ range (e + 1), iMul (W h) (V (e - h))) (a * b) (Z * Y) (A * B) := by
  simp only [Reps, conv, mul_sum, mul_mul_mul_comm a b]
  --> ⊢ 0 < a * b ∧ ∑ x ∈ range E, ∑ x_1 ∈ range (x + 1), a * (coeff x_1) A * (b * (coeff (x - x_1)) B) ≤ 1 ∧ ∀ e < E, Rep (n + m + 24) (∑ h ∈ range (e + 1), iMul (W h) (V (e - h))) (∑ x ∈ range (e + 1), a * (coeff x) Z * (b * (coeff (e - x)) Y)) (∑ x ∈ range (e + 1), a * (coeff x) A * (b * (coeff (e - x)) B))
  refine ⟨mul_pos h.1 k.1, h.2.1.trans' ?_, fun e he => (Rep.sum fun i hi =>
    (h.2.2 i (by omega)).mul (k.2.2 _ (by omega)) (h.le (by omega)).2 (k.le (x := e - i) (by omega)).2).mono ?_⟩
  --> ⊢ … ≤ ∑ e ∈ range E, a * (coeff e) A
  · rw [sum_range_diag_flip E fun i j => a * coeff i A * (b * coeff j B)]
    --> ⊢ ∑ m ∈ range E, ∑ k ∈ range (E - m), a * (coeff m) A * (b * (coeff k) B) ≤ ∑ e ∈ range E, a * (coeff e) A
    refine sum_le_sum fun i hi => ?_
    --> i : ℕ;  hi : i ∈ range E
    --> ⊢ ∑ k ∈ range (E - i), a * (coeff i) A * (b * (coeff k) B) ≤ a * (coeff i) A
    rw [mem_range] at hi; rw [← mul_sum, show E - i = E - i - 1 + 1 by omega]
    --> hi : i < E  ⊢ a * (coeff i) A * ∑ i ∈ range (E - i - 1 + 1), b * (coeff i) B ≤ a * (coeff i) A
    exact mul_le_of_le_one_right ((abs_nonneg _).trans (h.2.2 i hi).le) (k.le (by omega)).1
  --> e : ℕ;  he : e < E
  --> ⊢ ∑ i ∈ range (e + 1), (n * (b * (coeff (e - i)) B) + m * (a * (coeff i) A) + 2) ≤ n + m + 24
  have c {n w z a} : Rep n w z a → 0 ≤ n := fun ⟨_, _, _, _, _, _⟩ => by linarith
  have := c (h.2.2 e he); have := c (k.2.2 e he)
  --> this✝ : 0 ≤ n;  this : 0 ≤ m
  have := sum_range_reflect (b * coeff · B) (e + 1)
  --> this : ∑ j ∈ range (e + 1), b * (coeff (e + 1 - 1 - j)) B = ∑ j ∈ range (e + 1), b * (coeff j) B
  rw [Nat.add_sub_cancel] at this
  --> this : ∑ j ∈ range (e + 1), b * (coeff (e - j)) B = ∑ j ∈ range (e + 1), b * (coeff j) B
  grw [sum_add_distrib, sum_add_distrib, ← mul_sum, this, (k.le he).1, ← mul_sum, (h.le he).1, show e + 1 ≤ 12 by omega]; /-> ⊢ n * 1 + m * 1 + ∑ x ∈ range 12, 2 ≤ n + m + 24 -/ norm_num

theorem Reps.size (h : Reps E n W a Z A) (hn : n ≤ 1024) (k : x < E) : |coeff x Z| ≤ iSize (W x) 1024 / 2 ^ 20 * coeff x A := by
  simpa [abs_of_pos, h.1, mul_left_comm _ a] using ((h.2.2 x k).mono hn ⟨rfl, rfl⟩).size (h.le k).2

variable [Rows.Facts]

theorem vert_le (h : j < 145) (k : x < 12) : 2 ^ 54 ≤ iVert j x ∧ |iVertex j x| ≤ pw (iVert j x) := by
  have := (Rows.Facts.out.2.2.1 (j + 145 * x) (by omega)).1
  --> this : 18014398509481984 ≤ iVert ((j + 145 * x) % 145) ((j + 145 * x) / 145 % 12)
  simp only [dm _ _ _ x ⟨rfl, h⟩, Nat.mod_eq_of_lt k] at this
  --> this : 18014398509481984 ≤ iVert j x
  exact ⟨this, mass_zero _ ▸ pCost_spec (this.trans' (by simp))⟩

theorem reps_one (h : j < 145) (k : 0 < E ∧ E ≤ 12) : Reps E 4 (iOne j E) (iNorm j E)⁻¹ (.mk (iVertex j)) (.mk (pw <| iVert j ·)) := by
  have a : 0 < iNorm j E := sum_pos (by simp [pw_pos]) (by simp [k.1.ne'])
  refine ⟨by simpa, by simp [← mul_sum, iNorm, inv_mul_le_one], fun e he => ?_⟩
  --> e : ℕ;  he : e < E
  --> ⊢ Rep 4 (iOne j E e) ((iNorm j E)⁻¹ * (coeff e) (PowerSeries.mk (iVertex j))) ((iNorm j E)⁻¹ * (coeff e) …)
  have b : pMass 0 (iVert j e) ≤ iNorm j E := single_le_sum (f := (pMass 0 <| iVert j ·)) (by simp) (mem_range.2 he)
  have c (s : ℝ) (hs : |s| = 1) : let x : ℝ := 2 ^ 30 * ((pw (iVert j e) + s * iVertex j e) / iNorm j E); iSide j E e s ≤ x ∧ x - 1 ≤ iSide j E e s + 1 := by
    have := abs_le.1 (norm_mul_le_of_le (α := ℝ) hs.le (vert_le h (he.trans_le k.2)).2)
    --> this : -(1 * pw ↑(iVert j e)) ≤ s * iVertex j e ∧ s * iVertex j e ≤ 1 * pw ↑(iVert j e)
    simp only [iSide, pMass_eq, mass_zero] at b ⊢
    --> b : pw ↑(iVert j e) ≤ iNorm j E
    --> ⊢ ↑(hFloor (1073741824 * … - 0.3) 31) ≤ 2 ^ 30 * ((pw ↑(iVert j e) + s * iVertex j e) / iNorm j E) ∧ 2 ^ 30 * ((pw ↑(iVert j e) + s * iVertex j e) / iNorm j E) - 1 ≤ ↑(hFloor (1073741824 * ((pw ↑(iVert j e) + s * iVertex j e) / iNorm j E) - 0.3) 31) + 1
    have d : (pw (iVert j e) + s * iVertex j e) / iNorm j E ≤ 2 := (div_le_iff₀ a).2 (by linarith)
    exact ⟨floor_le (mul_nonneg (by simp) (div_nonneg (by linarith) a.le)) (by linarith), le_floor (by linarith) (by linarith)⟩
  refine ⟨iSide j E e 1, iSide j E e (-1), by simp [iOne, iPair, he], ?_⟩
  --> ⊢ ↑(iSide j E e 1) ≤ 2 ^ 30 * ((iNorm j E)⁻¹ * … + (iNorm j E)⁻¹ * (coeff e) (PowerSeries.mk (iVertex j))) ∧ ↑(iSide j E e (-1)) ≤ 2 ^ 30 * ((iNorm j E)⁻¹ * (coeff e) (PowerSeries.mk fun x => pw ↑(iVert j x)) - (iNorm j E)⁻¹ * (coeff e) (PowerSeries.mk (iVertex j))) ∧ 2 ^ 31 * ((iNorm j E)⁻¹ * (coeff e) (PowerSeries.mk fun x => pw ↑(iVert j x))) - (↑(iSide j E e 1) + ↑(iSide j E e (-1))) ≤ 4
  simp only [coeff_mk, div_eq_inv_mul] at c ⊢
  --> c : ∀ (s : ℝ), |s| = 1 → ↑(iSide j E e s) ≤ 2 ^ 30 * ((iNorm j E)⁻¹ * (pw ↑(iVert j e) + s * iVertex j e)) ∧ 2 ^ 30 * ((iNorm j E)⁻¹ * (pw ↑(iVert j e) + s * iVertex j e)) - 1 ≤ ↑(iSide j E e s) + 1
  --> ⊢ ↑(iSide j E e 1) ≤ 2 ^ 30 * ((iNorm j E)⁻¹ * pw ↑(iVert j e) + (iNorm j E)⁻¹ * iVertex j e) ∧ ↑(iSide j E e (-1)) ≤ 2 ^ 30 * ((iNorm j E)⁻¹ * pw ↑(iVert j e) - (iNorm j E)⁻¹ * iVertex j e) ∧ 2 ^ 31 * ((iNorm j E)⁻¹ * pw ↑(iVert j e)) - … ≤ 4
  and_intros <;> linarith [c 1 (by simp), c (-1) (by simp)]

theorem reps_two (h : j < 145) (hx : x < 145) (k : 0 < E ∧ E ≤ 12) : ∃ u, Reps E 32 (fun e => iTwo (e + 12 * (j + 145 * (x + 145 * E)))) u
    (.mk (iVertex j) * if x = 0 then 1 else .mk (iVertex x)) (.mk (pw <| iVert j ·) * if x = 0 then 1 else .mk (pw <| iVert x ·)) := by
  have a e (he : e < E) : iTwo (e + 12 * (j + 145 * (x + 145 * E))) = iProduct e j x E := by
    simp only [iTwo, fun n a b h => dm _ n a b ⟨rfl, h⟩, h, hx, he.trans_le k.2]
  split <;> simp only [iProduct, *, reduceIte, mul_one] at a ⊢
  --> h✝ : x = 0;  a : ∀ e < E, iTwo (e + 12 * (j + 145 * (0 + 145 * E))) = iOne j E e
  --> ⊢ ∃ u, Reps E 32 (fun e => iTwo (e + 12 * (j + 145 * (0 + 145 * E)))) u (PowerSeries.mk (iVertex j)) …
  exacts [⟨_, (reps_one h k).mono (by norm_num) a⟩, ⟨_, ((reps_one h k).mul (reps_one hx k) k.2).mono (by norm_num) a⟩]

end Inner
end

section -- Inner.Draw
/-! Sums of costs, and drawing the order and the degree of one site. -/

namespace Inner

open Finset H Numerics Prob

set_option maxHeartbeats 200000

variable {a b e f h j l n s x y N T : ℕ} {C S : ℕ → ℕ} {Φ : ℕ → ℝ}

noncomputable section

def low (l : ℕ) : ℝ := if l < 2 ^ 60 then pw l else 0

def fold (lane n : ℕ) (C : ℕ → ℕ) : ℕ → ℕ → ℕ
  | 0, _ => 1152921504606846976
  | f + 1, h => if h < n then iAdd lane (C h) (fold lane n C f (h + 1)) else 1152921504606846976

def slots (g : ℕ → ℕ → ℕ) (w : ℕ → ℕ) (s : ℕ) : ℕ → ℕ → ℕ → ℕ
  | 0, h, z => if z < w h then g h z else 0
  | f + 1, h, z => if z < w h then g h z else if h + 1 < s then slots g w s f (h + 1) (z - w h) else 0

def move (x y : ℕ) (C S : ℕ → ℕ) (T s z : ℕ) : ℕ :=
  if 0 < s then slots (fun h => iDegree x (h + y) (S (s - 1 - h)) T (s - h)) (fun h => pPw (C h + S (s - 1 - h) - T) + 16777217) s 11 0 z else 0

def win (x y : ℕ) : Finset ℕ := Ico (iFrom x y) (iTo x)

def Good (X : ℕ) (M : ℝ) (t : ℕ) (f : Chance.Draw → ℕ) (v ε : ℝ) : Prop := |v| ≤ M ∧ Wp debt (range 1) t 16777216 (fun _ => f) (v - ε * (M / (12 * 2 ^ 30)) - X)

theorem mem_win : j ∈ win x y ↔ (2 ≤ j ∧ y % 408 / 12 ≤ 2 * j) ∧ 145 ≤ j + x ∧ (x < 146 ∧ j < 145 ∨ j + 146 < x) := by
  rw [win, mem_Ico, iFrom, iTo]; generalize y % 408 / 12 = a; /-> a : ℕ  ⊢ (max (145 - x) (max ((a + 1) / 2) 2) ≤ j ∧ j < if x < 146 then 145 else x - 146) ↔ (2 ≤ j ∧ a ≤ 2 * j) ∧ … -/ split <;> omega

theorem cls (hy : y % 12 = 0) (k : h < 12) : (h + y) / 408 = y / 408 ∧ (h + y) % 408 / 12 = y % 408 / 12 ∧ (h + y) % 408 % 12 = h := by omega

theorem cost_eq (h : j < 145) : iCost y j = iVert j (y % 408 % 12) + (iLegs (y % 408 / 12) (2 * j - y % 408 / 12) + (2 * j - y % 408 / 12) * iHalf (y / 408)) := by
  simp only [iCost, iBoth, dm _ _ _ (y % 408) ⟨rfl, h⟩, add_assoc]

theorem low_nonneg (l : ℕ) : 0 ≤ low l := by unfold low; /-> ⊢ 0 ≤ if l < 2 ^ 60 then pw ↑l else 0 -/ positivity

theorem low_add (a b : ℕ) : low (a + b) ≤ low a * low b := by
  rw [low]; split
  --> h✝ : a + b < 2 ^ 60  ⊢ pw ↑(a + b) ≤ low a * low b
  exacts [by rw [low, low, if_pos (by omega), if_pos (by omega), Nat.cast_add, pw_add], mul_nonneg (low_nonneg a) (low_nonneg b)]

theorem add_up (h : l + 35184372092928 ≤ a ∧ l + 35184372092928 ≤ b ∧ 0 < l) : l ≤ iAdd 0 a b ∧ pw a + pw b ≤ pw (iAdd 0 a b) := by
  rw [show iAdd 0 a b = pAdd a b by simp [iAdd, pAdd]]
  --> ⊢ l ≤ pAdd a b ∧ pw ↑a + pw ↑b ≤ pw ↑(pAdd a b)
  refine (and_iff_left_of_imp fun k => by simpa only [mass_zero] using pAdd_spec 0 (h.2.2.trans_le k)).2 ?_
  --> ⊢ l ≤ pAdd a b
  grw [pAdd, pAddTab, pUp, hFloor_eq, min_le_right _ (_ - 1)]; /-> ⊢ l ≤ min a b - (2 ^ 45 - 1 + 4096) -/ omega

theorem fold_up (k : ∀ h < n, 2 ^ 52 ≤ C h) (e : n ≤ h + f ∧ f ≤ 12) :
    2 ^ 52 - 2 ^ 46 * f ≤ fold 0 n C f h ∧ ∑ h ∈ Ico h n, pw (C h) ≤ pw (fold 0 n C f h) := by
  induction f generalizing h with rw [fold]
  --> e : n ≤ h + 0 ∧ 0 ≤ 12
  --> ⊢ 2 ^ 52 - 2 ^ 46 * 0 ≤ 1152921504606846976 ∧ ∑ h ∈ Ico h n, pw ↑(C h) ≤ pw ↑1152921504606846976
  | zero => simp [show n ≤ h from e.1]
  | succ f ih =>
    --> ih : ∀ {h : ℕ}, n ≤ h + f ∧ f ≤ 12 → 2 ^ 52 - 2 ^ 46 * f ≤ fold 0 n C f h ∧ ∑ h ∈ Ico h n, pw ↑(C h) ≤ pw ↑(fold 0 n C f h)
    --> e : n ≤ h + (f + 1) ∧ f + 1 ≤ 12
    --> ⊢ (2 ^ 52 - 2 ^ 46 * (f + 1) ≤ if h < n then iAdd 0 (C h) (fold 0 n C f (h + 1)) else 1152921504606846976) ∧ ∑ h ∈ Ico h n, pw ↑(C h) ≤ pw ↑(if h < n then iAdd 0 (C h) (fold 0 n C f (h + 1)) else 1152921504606846976)
    split <;> rename_i a
    --> a : h < n
    --> ⊢ 2 ^ 52 - 2 ^ 46 * (f + 1) ≤ iAdd 0 (C h) (fold 0 n C f (h + 1)) ∧ ∑ h ∈ Ico h n, pw ↑(C h) ≤ pw ↑(iAdd 0 (C h) (fold 0 n C f (h + 1)))
    · replace ih := ih (h := h + 1) (by omega)
      --> ih : 2 ^ 52 - 2 ^ 46 * f ≤ fold 0 n C f (h + 1) ∧ ∑ h ∈ Ico (h + 1) n, pw ↑(C h) ≤ pw ↑(fold 0 n C f (h + 1))
      grw [sum_eq_sum_Ico_succ_bot a, ih.2]; /-> ⊢ … ∧ pw ↑(C h) + pw ↑(fold 0 n C f (h + 1)) ≤ … -/ exact add_up (by have := k h a; /-> this : 2 ^ 52 ≤ C h  ⊢ 2 ^ 52 - 2 ^ 46 * (f + 1) + 35184372092928 ≤ C h ∧ 2 ^ 52 - 2 ^ 46 * (f + 1) + 35184372092928 ≤ fold 0 n C f (h + 1) ∧ 0 < 2 ^ 52 - 2 ^ 46 * (f + 1) -/ omega)
    --> a : ¬h < n
    --> ⊢ 2 ^ 52 - 2 ^ 46 * (f + 1) ≤ 1152921504606846976 ∧ ∑ h ∈ Ico h n, pw ↑(C h) ≤ pw ↑1152921504606846976
    · exact ⟨by omega, by simp [not_lt.1 a]⟩

theorem sum_slot (h : n ≤ N) (f g : ℕ → ℕ) : ∑ z ∈ range N, Φ (if z < n then f z else g (z - n)) = ∑ z ∈ range n, Φ (f z) + ∑ z ∈ range (N - n), Φ (g z) := by
  obtain ⟨N, rfl⟩ := exists_add_of_le h
  --> h : n ≤ n + N  ⊢ ∑ z ∈ range (n + N), … = ∑ z ∈ range n, Φ (f z) + ∑ z ∈ range (n + N - n), Φ (g z)
  rw [sum_range_add]; simp only [Nat.add_sub_cancel_left]; /-> ⊢ ∑ x ∈ range n, Φ (if x < n then f x else g (x - n)) + ∑ x ∈ range N, Φ (if n + x < n then f (n + x) else g x) = ∑ z ∈ range n, Φ (f z) + ∑ x ∈ range N, Φ (g x) -/ simp [sum_range]

theorem sum_scan (h0 : Φ 0 = 0) (e : ∀ i, pPw (iBoth (a + i) + (l + i * b) - T) = C i) (h : ∑ i ∈ range (n + 1), C i ≤ N) :
    ∑ z ∈ range N, Φ (iScan (n + 1) a l b T z) = ∑ i ∈ range (n + 1), C i * Φ (n + 1 - i) := by
  induction n generalizing a l C N with
    (simp only [iScan.eq_1 (_ + 1) a, show pPw (iBoth a + l - T) = C 0 by simp [← e]]; rw [sum_range_succ'] at h ⊢)
  --> h : ∑ k ∈ range 0, C (k + 1) + C 0 ≤ N
  --> ⊢ ∑ x ∈ range N, Φ (if x < C 0 then 0 + 1 else if 0 + 1 < 2 then 0 else iScan (0 + 1 - 1) (a + 1) (l + b) b T (x - C 0)) = ∑ k ∈ range 0, ↑(C (k + 1)) * Φ (0 + 1 - (k + 1)) + ↑(C 0) * Φ (0 + 1 - 0)
  | zero => simpa [h0] using sum_slot (Φ := Φ) (le_of_add_le_right h) 1 0
  | succ n ih =>
    --> ih : ∀ {a l N : ℕ} {C : ℕ → ℕ}, (∀ (i : ℕ), pPw (iBoth (a + i) + (l + i * b) - T) = C i) → ∑ i ∈ range (n + 1), C i ≤ N → ∑ z ∈ range N, Φ (iScan (n + 1) a l b T z) = ∑ i ∈ range (n + 1), ↑(C i) * Φ (n + 1 - i)
    --> h : ∑ k ∈ range (n + 1), C (k + 1) + C 0 ≤ N
    --> ⊢ ∑ x ∈ range N, Φ (if x < C 0 then n + 1 + 1 else if n + 1 + 1 < 2 then 0 else iScan (n + 1 + 1 - 1) (a + 1) (l + b) b T (x - C 0)) = ∑ k ∈ range (n + 1), ↑(C (k + 1)) * Φ (n + 1 + 1 - (k + 1)) + ↑(C 0) * Φ (n + 1 + 1 - 0)
    simp only [if_neg (show ¬n + 1 + 1 < 2 by omega), Nat.add_sub_cancel]
    --> ⊢ ∑ x ∈ range N, Φ (if x < C 0 then n + 1 + 1 else iScan (n + 1) (a + 1) (l + b) b T (x - C 0)) = …
    rw [sum_slot (le_of_add_le_right h), ih (C := fun i => C (i + 1)) (fun i => by rw [← e]; ring_nf) (by omega), add_comm]; /-> ⊢ ∑ i ∈ range (n + 1), ↑(C (i + 1)) * Φ (n + 1 - i) + ∑ z ∈ range (C 0), Φ (n + 1 + 1) = … -/ simp

theorem sum_degree (h0 : Φ 0 = 0) (h : ∑ j ∈ win x y, pPw (iCost y j + l - T) ≤ N) :
    ∑ z ∈ range N, Φ (iDegree x y l T e z) = ∑ j ∈ win x y, pPw (iCost y j + l - T) * Φ (e + 16 * j) := by
  simp only [iDegree, win, sum_Ico_eq_sum_range] at h ⊢
  --> h : ∑ k ∈ range (iTo x - iFrom x y), pPw (iCost y (iFrom x y + k) + l - T) ≤ N  ⊢ (long)
  obtain ⟨r, a⟩ : ∃ r, 2 * iFrom x y = y % 408 / 12 + r := exists_add_of_le (by unfold iFrom; /-> ⊢ y % 408 / 12 ≤ 2 * max (145 - x) (max ((y % 408 / 12 + 1) / 2) 2) -/ omega)
  generalize iFrom x y = j, iTo x = J at *
  --> j J : ℕ;  h : ∑ k ∈ range (J - j), pPw (iCost y (j + k) + l - T) ≤ N;  a : 2 * j = y % 408 / 12 + r
  --> ⊢ ∑ z ∈ range N, Φ (if (if j < J then iScan (J - j) (j + 145 * (y % 408)) ((2 * j - y % 408 / 12) * iHalf (y / 408) + l) (2 * iHalf (y / 408)) T z else 0) = 0 then 0 else e + 16 * (J - if j < J then iScan (J - j) (j + 145 * (y % 408)) ((2 * j - y % 408 / 12) * iHalf (y / 408) + l) (2 * iHalf (y / 408)) T z else 0)) = ∑ k ∈ range (J - j), ↑(pPw (iCost y (j + k) + l - T)) * Φ (e + 16 * (j + k))
  obtain k | k := le_or_gt J j
  --> k : J ≤ j
  · simp [k, k.not_gt, h0]
  --> k : j < J
  obtain ⟨n, rfl⟩ := Nat.exists_eq_add_of_lt k
  --> n : ℕ;  h : ∑ k ∈ range (j + n + 1 - j), pPw (iCost y (j + k) + l - T) ≤ N;  k : j < j + n + 1
  --> ⊢ ∑ z ∈ range N, Φ (if (if j < j + n + 1 then iScan (j + n + 1 - j) (j + 145 * (y % 408)) … (2 * iHalf (y / 408)) T z else 0) = 0 then 0 else e + 16 * (j + n + 1 - if j < j + n + 1 then iScan (j + n + 1 - j) (j + 145 * (y % 408)) … (2 * iHalf (y / 408)) T z else 0)) = ∑ k ∈ range (j + n + 1 - j), …
  simp only [if_pos k, show j + n + 1 - j = n + 1 by omega] at h ⊢
  --> h : ∑ x ∈ range (n + 1), pPw (iCost y (j + x) + l - T) ≤ N
  --> ⊢ ∑ x ∈ range N, Φ (if iScan (n + 1) (j + 145 * (y % 408)) … (2 * iHalf (y / 408)) T x = 0 then 0 else e + 16 * (j + n + 1 - iScan (n + 1) (j + 145 * (y % 408)) … (2 * iHalf (y / 408)) T x)) = ∑ x ∈ range (n + 1), ↑(pPw (iCost y (j + x) + l - T)) * Φ (e + 16 * (j + x))
  refine (sum_scan (Φ := fun i => Φ (if i = 0 then 0 else e + 16 * (j + n + 1 - i))) h0 (fun i => ?_) h).trans (sum_congr rfl fun i hi => ?_)
  --> i : ℕ
  --> ⊢ pPw (iBoth (j + 145 * (y % 408) + i) + (… + l + i * (2 * iHalf (y / 408))) - T) = pPw (iCost y (j + i) + l - T)
  · rw [iCost, mul_add 2, a, add_assoc (_ / 12)]; simp only [Nat.add_sub_cancel_left]; /-> ⊢ pPw (iBoth (j + 145 * (y % 408) + i) + (r * iHalf (y / 408) + l + i * (2 * iHalf (y / 408))) - T) = pPw (iBoth (j + i + 145 * (y % 408)) + (r + 2 * i) * iHalf (y / 408) + l - T) -/ ring_nf
  --> i : ℕ;  hi : i ∈ range (n + 1)
  --> ⊢ ↑(pPw (iCost y (j + i) + l - T)) * Φ (if n + 1 - i = 0 then 0 else e + 16 * (j + n + 1 - (n + 1 - i))) = ↑(pPw (iCost y (j + i) + l - T)) * Φ (e + 16 * (j + i))
  · rw [mem_range] at hi; rw [if_neg (by omega)]; congr 4; /-> hi : i < n + 1  ⊢ j + n + 1 - (n + 1 - i) = j + i -/ omega

theorem sum_slots {g} {V : ℕ → ℝ} (h0 : Φ 0 = 0) (e : ∀ h < s, ∑ z ∈ range (C h), Φ (g h z) = V h) (k : h < s ∧ s ≤ h + f + 1) (hN : ∑ h ∈ Ico h s, C h ≤ N) :
    ∑ z ∈ range N, Φ (slots g C s f h z) = ∑ h ∈ Ico h s, V h := by
  induction f generalizing h N with simp only [slots, sum_eq_sum_Ico_succ_bot k.1, ← e h k.1] at hN ⊢
  --> k : h < s ∧ s ≤ h + 0 + 1;  hN : C h + ∑ h ∈ Ico (h + 1) s, C h ≤ N
  --> ⊢ ∑ z ∈ range N, Φ (if z < C h then g h z else 0) = ∑ z ∈ range (C h), Φ (g h z) + ∑ h ∈ Ico (h + 1) s, V h
  | zero => simpa [h0, k] using sum_slot (Φ := Φ) (le_of_add_le_left hN) _ 0
  | succ f ih =>
    --> ih : ∀ {h N : ℕ}, h < s ∧ s ≤ h + f + 1 → ∑ h ∈ Ico h s, C h ≤ N → ∑ z ∈ range N, Φ (slots g C s f h z) = ∑ h ∈ Ico h s, V h
    --> k : h < s ∧ s ≤ h + (f + 1) + 1;  hN : C h + ∑ h ∈ Ico (h + 1) s, C h ≤ N
    --> ⊢ ∑ z ∈ range N, Φ (if z < C h then g h z else if h + 1 < s then slots g C s f (h + 1) (z - C h) else 0) = ∑ z ∈ range (C h), Φ (g h z) + ∑ h ∈ Ico (h + 1) s, V h
    obtain a | a := le_or_gt s (h + 1)
    --> a : s ≤ h + 1
    · simpa [h0, a.not_gt, a] using sum_slot (Φ := Φ) (le_of_add_le_left hN) _ 0
    --> a : h + 1 < s
    · simp only [if_pos a]; /-> ⊢ ∑ x ∈ range N, Φ (if x < C h then g h x else slots g C s f (h + 1) (x - C h)) = … -/ rw [sum_slot, ih] <;> omega

theorem good_move {X t : ℕ} {M : ℝ} (F : ℕ → Chance.Draw → ℕ) (u : ℕ → ℕ → ℝ) (hM : 0 ≤ M) (he : e < 12 ∧ y % 12 = 0 ∧ x < 292 ∧ t < 13)
    (hC : ∀ h < e + 1, ∑ j ∈ win x (h + y), pw (iCost (h + y) j) ≤ pw (C h)) (hT : ∑ h ∈ range (e + 1), pw (C h + S (e - h) : ℕ) ≤ pw T)
    (h0 : ∀ d, F 0 d = X) (k : ∀ h < e + 1, ∀ j ∈ win x y, Good X M (t + 1) (F (e + 1 - h + 16 * j)) (u (e - h) j) n) :
    Good X M t (fun d => F (move x y C S T (e + 1) (Chance.randint d t 4611686018695823360)) d)
      (∑ h ∈ range (e + 1), ∑ j ∈ win x y, pw (iCost (h + y) j + S (e - h) : ℕ) / pw T * u (e - h) j) (n + 1 : ℕ) := by
  have w h (k : h < e + 1) : win x (h + y) = win x y := by simp only [win, iFrom, cls he.2.1 (k.trans_le he.1)]
  have p {l : ℕ} (h : pw l ≤ pw T) : (2 ^ 62 - 2 ^ 24) * (pw l / pw T) - 1 ≤ pPw (l - T) ∧ pPw (l - T) ≤ 2 ^ 62 * (pw l / pw T) := by
    rw [← pw_sub, ← Nat.cast_sub (Nat.cast_le.1 (pw_anti.le_iff_ge.1 h))]; /-> ⊢ (2 ^ 62 - 2 ^ 24) * pw ↑(l - T) - 1 ≤ ↑(pPw (l - T)) ∧ ↑(pPw (l - T)) ≤ 2 ^ 62 * pw ↑(l - T) -/ exact pPw_spec _
  have one {s : Finset ℕ} {f : ℕ → ℕ} {i x} (h : ∑ i ∈ s, pw (f i) ≤ x) (k : i ∈ s) := (single_le_sum (by simp) k).trans h
  --> one : ∀ {s : Finset ℕ} {f : ℕ → ℕ} {i : ℕ} {x : ℝ}, ∑ i ∈ s, pw ↑(f i) ≤ x → i ∈ s → pw ↑(f i) ≤ x
  have hU {h} := one (i := h) hT
  --> hU : ∀ {h : ℕ}, h ∈ range (e + 1) → pw ↑(C h + S (e - h)) ≤ pw ↑T
  replace hC h (k : h ∈ range (e + 1)) : ∑ j ∈ win x y, pw (iCost (h + y) j + S (e - h) : ℕ) ≤ pw (C h + S (e - h) : ℕ) := by
    push_cast [pw_add, ← sum_mul, mem_range] at k ⊢; /-> k : h < e + 1  ⊢ (∑ i ∈ win x y, pw ↑(iCost (h + y) i)) * pw ↑(S (e - h)) ≤ pw ↑(C h) * pw ↑(S (e - h)) -/ grw [← hC h k, w h k]
  generalize hN : 4611686018695823360 = N
  --> N : ℕ;  hN : 4611686018695823360 = N
  --> ⊢ Good X M t (fun d => F (move x y C S T (e + 1) (Chance.randint d t N)) d) … ↑(n + 1)
  have a (Φ : ℕ → ℝ) (h0 : Φ 0 = 0) : ∑ z ∈ range N, Φ (move x y C S T (e + 1) z) =
      ∑ h ∈ range (e + 1), ∑ j ∈ win x y, pPw (iCost (h + y) j + S (e - h) - T) * Φ (e + 1 - h + 16 * j) := by
    simp only [move, if_pos e.succ_pos, range_eq_Ico (e + 1), Nat.add_sub_cancel]
    --> ⊢ ∑ x_1 ∈ range N, Φ (slots (fun h => iDegree x (h + y) (S (e - h)) T (e + 1 - h)) (fun h => pPw (C h + S (e - h) - T) + 16777217) (e + 1) 11 0 x_1) = ∑ x_1 ∈ Ico 0 (e + 1), ∑ j ∈ win x y, ↑(pPw (iCost (x_1 + y) j + S (e - x_1) - T)) * Φ (e + 1 - x_1 + 16 * j)
    refine sum_slots h0 (fun h k => ?_) (by omega) ?_
    --> h : ℕ;  k : h < e + 1
    --> ⊢ ∑ z ∈ range (pPw (C h + S (e - h) - T) + 16777217), Φ (iDegree x (h + y) (S (e - h)) T (e + 1 - h) z) = ∑ j ∈ win x y, ↑(pPw (iCost (h + y) j + S (e - h) - T)) * Φ (e + 1 - h + 16 * j)
    · rw [sum_degree h0] <;> rw [w h k]
      --> ⊢ ∑ j ∈ win x y, pPw (iCost (h + y) j + S (e - h) - T) ≤ pPw (C h + S (e - h) - T) + 16777217
      rw [← mem_range] at k
      --> k : h ∈ range (e + 1)
      rify; grw [sum_le_sum fun j hj => (p ((one (hC h k) hj).trans (hU k))).2, ← mul_sum, ← sum_div, hC h k]
      --> ⊢ 2 ^ 62 * (pw ↑(C h + S (e - h)) / pw ↑T) ≤ ↑(pPw (C h + S (e - h) - T)) + 16777217
      linarith [p (one hT k), (div_le_one (pw_pos _)).2 (one hT k)]
    --> ⊢ ∑ h ∈ Ico 0 (e + 1), (pPw (C h + S (e - h) - T) + 16777217) ≤ N
    rify; grw [← range_eq_Ico, sum_add_distrib, sum_le_sum fun h k => (p (one hT k)).2, ← mul_sum, ← sum_div, hT, div_self_le_one, he.1, ← hN]; /-> ⊢ 2 ^ 62 * 1 + ∑ x ∈ range (12 + 1), 16777217 ≤ ↑4611686018695823360 -/ norm_num
  let Φ w := if w = 0 then 0 else u (w % 16 - 1) (w / 16)
  have b h (k : h < e + 1) j : Φ (e + 1 - h + 16 * j) = u (e - h) j := (if_neg (by omega)).trans (by congr 1 <;> omega)
  have c : ∑ h ∈ range (e + 1), ∑ j ∈ win x y, pw (iCost (h + y) j + S (e - h) : ℕ) / pw T * M ≤ M := by
    simp only [← sum_mul, ← sum_div]; /-> ⊢ (∑ i ∈ range (e + 1), ∑ i_1 ∈ win x y, pw ↑(iCost (i + y) i_1 + S (e - i))) / pw ↑T * M ≤ M -/ grw [sum_le_sum hC, hT, div_self_le_one, one_mul]
  refine ⟨c.trans' (norm_sum_le_of_le (E := ℝ) _ fun h a => norm_sum_le_of_le _ fun j hj => norm_mul_le_of_le (abs_of_pos (by positivity)).le (k h (mem_range.1 a) j hj).1), ?_⟩
  --> ⊢ Wp debt (range 1) t 16777216 (fun x_1 d => …) (∑ h ∈ range (e + 1), … - ↑(n + 1) * (M / (12 * 2 ^ 30)) - ↑X)
  refine .rand t N (fun z => Φ (move x y C S T (e + 1) z) - n * (M / (12 * 2 ^ 30)) - X) ?_ fun z hz => ?_
  --> ⊢ ↑N * … ≤ ∑ a ∈ range N, (Φ (move x y C S T (e + 1) a) - ↑n * (M / (12 * 2 ^ 30)) - ↑X)
  · have d h (a : h ∈ range (e + 1)) j (hj : j ∈ win x y) : let π := pw (iCost (h + y) j + S (e - h) : ℕ) / pw T
        N * (π * u (e - h) j) - 285212672 * (π * M) - M ≤ pPw (iCost (h + y) j + S (e - h) - T) * Φ (e + 1 - h + 16 * j) := by
      intro π
      --> π : ℝ
      --> ⊢ ↑N * (π * u (e - h) j) - 285212672 * (π * M) - M ≤ ↑(pPw (iCost (h + y) j + S (e - h) - T)) * Φ (e + 1 - h + 16 * j)
      have p : _ * π - 1 ≤ _ ∧ _ ≤ _ * π := p ((one (hC h a) hj).trans (hU a))
      --> p : (2 ^ 62 - 2 ^ 24) * π - 1 ≤ ↑(pPw (iCost (h + y) j + S (e - h) - T)) ∧ ↑(pPw (iCost (h + y) j + S (e - h) - T)) ≤ 2 ^ 62 * π
      have : 0 ≤ π := by positivity
      rw [mem_range] at a; push_cast [b h a, ← hN]; /-> a : h < e + 1  ⊢ 4611686018695823360 * (π * u (e - h) j) - 285212672 * (π * M) - M ≤ … * u (e - h) j -/ nlinarith only [p, this, hM, le_of_abs_le (k h a j hj).1]
    grw [sum_sub_distrib, sum_sub_distrib, a Φ rfl, ← sum_le_sum fun h a => sum_le_sum (d h a)]
    --> ⊢ … ≤ ∑ i ∈ range (e + 1), ∑ i_1 ∈ win x y, (↑N * (pw ↑(iCost (i + y) i_1 + S (e - i)) / pw ↑T * u (e - i) i_1) - 285212672 * (pw ↑(iCost (i + y) i_1 + S (e - i)) / pw ↑T * M) - M) - ∑ x ∈ range N, ↑n * (M / (12 * 2 ^ 30)) - ∑ x ∈ range N, ↑X
    simp only [sum_sub_distrib, ← mul_sum, sum_const, card_range, nsmul_eq_mul]
    --> ⊢ … ≤ ↑N * ∑ i ∈ range (e + 1), ∑ i_1 ∈ win x y, … * u (e - i) i_1 - 285212672 * ∑ i ∈ range (e + 1), ∑ i_1 ∈ win x y, … * M - ↑(#(win x y)) * (↑(e + 1) * M) - ↑n * (↑N * (M / (12 * 2 ^ 30))) - ↑N * ↑X
    grw [c, Nat.cast_le.2 (show e + 1 ≤ 12 from he.1), show #(win x y) ≤ 145 by rw [win, Nat.card_Ico, iTo]; /-> ⊢ (if x < 146 then 145 else x - 146) - iFrom x y ≤ 145 -/ split <;> omega]
    --> ⊢ … ≤ … - 285212672 * M - ↑145 * (↑12 * M) - ↑n * (↑N * (M / (12 * 2 ^ 30))) - ↑N * ↑X
    simp only [← hN, Nat.cast_ofNat, Nat.cast_succ n]; /-> ⊢ 4611686018695823360 * (… - (↑n + 1) * (M / (12 * 2 ^ 30)) - ↑X) ≤ 4611686018695823360 * … - 285212672 * M - 145 * (12 * M) - ↑n * (4611686018695823360 * (M / (12 * 2 ^ 30))) - 4611686018695823360 * ↑X -/ linarith
  --> z : ℕ;  hz : z < N
  --> ⊢ Wp debt (range 1) (t + 1) 16777216 (fun x_1 => F (move x y C S T (e + 1) z)) (Φ (move x y C S T (e + 1) z) - ↑n * (M / (12 * 2 ^ 30)) - ↑X)
  classical
  have d := a (fun w => if w = 0 ∨ ∃ h ∈ range (e + 1), ∃ j ∈ win x y, w = e + 1 - h + 16 * j then 0 else 1) (if_pos (.inl rfl))
  --> d : (∑ z ∈ range N, if move x y C S T (e + 1) z = 0 ∨ ∃ h ∈ range (e + 1), ∃ j ∈ win x y, move x y C S T (e + 1) z = e + 1 - h + 16 * j then 0 else 1) = ∑ h ∈ range (e + 1), ∑ j ∈ win x y, ↑(pPw (iCost (h + y) j + S (e - h) - T)) * if e + 1 - h + 16 * j = 0 ∨ ∃ h_1 ∈ range (e + 1), ∃ j_1 ∈ win x y, e + 1 - h + 16 * j = e + 1 - h_1 + 16 * j_1 then 0 else 1
  replace d := (sum_eq_zero_iff_of_nonneg fun _ _ => by positivity).1 (d.trans <| sum_eq_zero fun h a => sum_eq_zero fun j b =>
    mul_eq_zero_of_right _ (if_pos (.inr ⟨h, a, j, b, rfl⟩))) z (mem_range.2 hz)
  --> d : (if … then 0 else 1) = 0
  obtain d | ⟨h, a, j, hj, d⟩ := (@Ne.ite_eq_left_iff ℝ _ (_) _ _ zero_ne_one).1 d <;> simp only [d]
  --> d : move x y C S T (e + 1) z = 0
  --> ⊢ Wp debt (range 1) (t + 1) 16777216 (fun x => F 0) (Φ 0 - ↑n * (M / (12 * 2 ^ 30)) - ↑X)
  · refine (debt_ret ?_).congr fun _ _ => h0
    --> ⊢ Φ 0 - ↑n * (M / (12 * 2 ^ 30)) - ↑X ≤ -↑X
    simp only [Φ, if_true]; simp; /-> ⊢ 0 ≤ ↑n * (M / (12 * 2 ^ 30)) -/ positivity
  --> h : ℕ;  a : h ∈ range (e + 1);  j : ℕ;  hj : j ∈ win x y
  --> d : move x y C S T (e + 1) z = e + 1 - h + 16 * j
  --> ⊢ Wp debt (range 1) (t + 1) 16777216 (fun x => F (e + 1 - h + 16 * j)) (Φ (e + 1 - h + 16 * j) - ↑n * (M / (12 * 2 ^ 30)) - ↑X)
  exacts [b h (mem_range.1 a) j ▸ (k h (mem_range.1 a) j hj).2]

variable [Rows.Facts]

theorem add_low (a b : ℕ) : low (iAdd 1 a b) ≤ low a + low b := by
  wlog h : a ≤ b
  --> this : ∀ [Rows.Facts] (a b : ℕ), a ≤ b → low (iAdd 1 a b) ≤ low a + low b;  h : ¬a ≤ b
  · simpa only [iAdd, max_comm a, min_comm a, add_comm] using this b a (by omega)
  --> h : a ≤ b
  simp only [iAdd, max_eq_right h, min_eq_left h, one_ne_zero, if_false]; split <;> rename_i k
  swap; /-> k : ¬((b - a) / 17179869184 < 32768 ∧ b < 1152921504606846976)  ⊢ low (a - 0) ≤ low a + low b -/ · simp [low_nonneg]
  --> k : (b - a) / 17179869184 < 32768 ∧ b < 1152921504606846976
  --> ⊢ low (a - iLowTab ((b - a) / 17179869184)) ≤ low a + low b
  have c := Rows.Facts.out.1 _ k.1
  --> c : 1 ≤ (1 + pMass 0 (((b - a) / 17179869184 + 1) * 17179869184)) * pMass 0 (iLowTab ((b - a) / 17179869184))
  simp only [pMass_eq, mass_zero] at c
  --> c : 1 ≤ (1 + pw ↑(((b - a) / 17179869184 + 1) * 17179869184)) * pw ↑(iLowTab ((b - a) / 17179869184))
  grw [pw_anti.antitone (Nat.cast_le.2 (show b - a ≤ ((b - a) / 17179869184 + 1) * 17179869184 by omega)), Nat.cast_sub h, pw_sub] at c
  --> c : 1 ≤ (1 + pw ↑b / pw ↑a) * pw ↑(iLowTab ((b - a) / 17179869184))
  generalize iLowTab _ = t at c
  --> t : ℕ;  c : 1 ≤ (1 + pw ↑b / pw ↑a) * pw ↑t  ⊢ low (a - t) ≤ low a + low b
  rw [low, low, low, if_pos (by omega), if_pos (by omega), if_pos (by omega)]
  --> ⊢ pw ↑(a - t) ≤ pw ↑a + pw ↑b
  grw [pw_anti.antitone (a := a - t) (by rw [sub_le_iff_le_add]; exact mod_cast le_tsub_add), pw_sub]
  --> ⊢ pw ↑a / pw ↑t ≤ pw ↑a + pw ↑b
  field_simp at c ⊢; /-> c : pw ↑a ≤ (pw ↑a + pw ↑b) * pw ↑t  ⊢ pw ↑a ≤ (pw ↑a + pw ↑b) * pw ↑t -/ linarith

theorem fold_low : low (fold 1 n C f h) ≤ ∑ h ∈ Ico h n, low (C h) := by
  fun_induction fold with
  --> a : h < n;  ih : low (fold 1 n C f (h + 1)) ≤ ∑ h ∈ Ico (h + 1) n, low (C h)
  --> ⊢ low (iAdd 1 (C h) (fold 1 n C f (h + 1))) ≤ ∑ h ∈ Ico h n, low (C h)
  | case2 f h a ih => grw [add_low, ih, sum_eq_sum_Ico_succ_bot a]
  | _ => exact sum_nonneg fun _ _ => low_nonneg _

omit [Rows.Facts] in
@[simp] theorem window_eq (x y : ℕ) : iWindow x y = iTotal x y := by
  have a x : iKept x y = iTotal (x + 115) y := by
    induction x with
    --> ⊢ iKept 0 y = iTotal (0 + 115) y
    | zero => rw [iKept, if_pos rfl, iTail]
    --> ih : iKept x y = iTotal (x + 115) y  ⊢ iKept (x + 1) y = iTotal (x + 1 + 115) y
    | succ x ih => rw [iKept, iTotal]; simp [ih]
  rw [iWindow, ite_eq_right_iff, a]; /-> ⊢ 115 ≤ x ∧ x < 177 → iTotal (x - 115 + 115) y = iTotal x y -/ exact fun h => by rw [Nat.sub_add_cancel h.1]

theorem total_up (h : x < 292) (y : ℕ) : 2 ^ 54 - 35184372092928 * x ≤ iTotal x y ∧ ∑ j ∈ win x y, pw (iCost y j) ≤ pw (iTotal x y) := by
  induction x using Nat.strong_induction_on with | _ x ih
  --> ih : ∀ m < x, m < 292 → 2 ^ 54 - 35184372092928 * m ≤ iTotal m y ∧ ∑ j ∈ win m y, pw ↑(iCost y j) ≤ pw ↑(iTotal m y)
  rw [iTotal]; generalize e : max (145 - x) _ = j
  --> j : ℕ;  e : max (145 - x) (x - 147) = j
  --> ⊢ (2 ^ 54 - 35184372092928 * x ≤ if x = 0 then 72057594037927936 else if x = 146 then 72057594037927936 else if j < iFrom 145 y then iTotal (x - 1) y else iAdd 0 (iTotal (x - 1) y) (iCost y j)) ∧ ∑ j ∈ win x y, pw ↑(iCost y j) ≤ pw ↑(if x = 0 then 72057594037927936 else if x = 146 then 72057594037927936 else if j < iFrom 145 y then iTotal (x - 1) y else iAdd 0 (iTotal (x - 1) y) (iCost y j))
  rw [iFrom]; split_ifs with a b c
  --> a : x = 0
  --> ⊢ 2 ^ 54 - 35184372092928 * x ≤ 72057594037927936 ∧ ∑ j ∈ win x y, pw ↑(iCost y j) ≤ pw ↑72057594037927936
  iterate 2 simp [win, iFrom, iTo, ‹x = _›]
  --> a : ¬x = 0;  b : ¬x = 146;  c : j < max (145 - 145) (max ((y % 408 / 12 + 1) / 2) 2)
  --> ⊢ 2 ^ 54 - 35184372092928 * x ≤ iTotal (x - 1) y ∧ ∑ j ∈ win x y, pw ↑(iCost y j) ≤ pw ↑(iTotal (x - 1) y)
  all_goals replace ih := ih (x - 1) (by omega) (by omega)
  --> ih : 2 ^ 54 - 35184372092928 * (x - 1) ≤ iTotal (x - 1) y ∧ ∑ j ∈ win (x - 1) y, pw ↑(iCost y j) ≤ pw ↑(iTotal (x - 1) y)
  · exact ⟨by omega, ih.2.trans_eq' (sum_congr (by ext; simp only [mem_win]; omega) fun _ _ => rfl)⟩
  --> c : ¬j < max (145 - 145) (max ((y % 408 / 12 + 1) / 2) 2)
  --> ih : 2 ^ 54 - 35184372092928 * (x - 1) ≤ iTotal (x - 1) y ∧ ∑ j ∈ win (x - 1) y, pw ↑(iCost y j) ≤ pw ↑(iTotal (x - 1) y)
  --> ⊢ 2 ^ 54 - 35184372092928 * x ≤ iAdd 0 (iTotal (x - 1) y) (iCost y j) ∧ ∑ j ∈ win x y, pw ↑(iCost y j) ≤ pw ↑(iAdd 0 (iTotal (x - 1) y) (iCost y j))
  grw [show win x y = insert j (win (x - 1) y) by ext; simp only [mem_win, mem_insert]; omega, sum_insert (by rw [mem_win]; omega), ih.2, add_comm (pw _)]
  --> ⊢ … ∧ pw ↑(iTotal (x - 1) y) + pw ↑(iCost y j) ≤ …
  have k : j < 145 := by omega
  have := (vert_le k (Nat.mod_lt (y % 408) (by omega))).1.trans (le_self_add.trans (cost_eq k).ge)
  --> this : 2 ^ 54 ≤ iCost y j
  exact add_up (by clear c e; /-> ⊢ 2 ^ 54 - 35184372092928 * x + 35184372092928 ≤ iTotal (x - 1) y ∧ 2 ^ 54 - 35184372092928 * x + 35184372092928 ≤ iCost y j ∧ 0 < 2 ^ 54 - 35184372092928 * x -/ omega)

end

end Inner
end

section -- Inner.Bound
/-! What the tables of `iMain` bound. -/

namespace Inner

open Finset PowerSeries H Numerics Prob

set_option maxHeartbeats 200000

noncomputable section

namespace In

variable (g : In) (j : ℕ → ℕ) (l y e : ℕ)

abbrev S := iMain.S g.cost
def row : ℝ⟦X⟧ := .mk (g.entry 0 l y)
def u (p : ℕ) := ∑ l ∈ range g.lanes, ((-1) ^ (g.sign l + l * p) * ((g.sign l / 2 : ℕ) / g.total) : ℝ) • ∏ y ∈ range (g.c + 1), g.row (l + 2) y
def z := coeff (g.E - 1) (g.u (g.m j % 2) * ∏ v ∈ range g.k, .mk (iVertex (j v)))
def up : ℝ⟦X⟧ := ∏ y ∈ range (y + 1), .mk (pw <| g.cost (2 * y) ·)
def b := coeff e (PowerSeries.mk (pw <| g.S (2 * g.c) ·) * ∏ v ∈ range y, .mk (pw <| iVert (j v) ·))
def Z := coeff (g.E - 1) (∏ y ∈ range (g.c + g.k + 1), g.row 0 y)
def B (u v : ℕ) := iMatrix (iWhere (g.site 2 u) (g.site 2 v))
def win := Inner.win (g.site 1 y) (g.site 0 y)
def scale := (g.w * g.total : ℕ) * pw (g.S (2 * (g.c + g.k)) (g.E - 1)) / (2 * g.Z)
def term := g.z j / g.b j g.k (g.E - 1) * ∏ v ∈ range g.k, iRatio (g.site 0 v % 408 / 12) (g.site 0 v / 408) (g.r j v)
def sum := ∑ j ∈ cube g.k g.win,
  mom g.B g.k (g.r j) * (∏ v ∈ range g.k, (g.site 0 v % 408 / 12 + g.r j v).choose (g.site 0 v % 408 / 12) / mass 146 0) * g.z j
def value := g.total * g.sum / (2 * g.Z) * g.w

theorem site_lt : g.site 0 y % 12 = 0 ∧ g.site 1 y < 292 := by
  have a q u : g.cap q u ≤ 145 := by unfold cap; /-> ⊢ (if g.legs q 1 + g.eta q < sCapA (g.head q / 512 % 536870912) then min ((sCapD (g.head q / 512 % 536870912) u + 1) / 2) 145 else 0) ≤ 145 -/ split <;> omega
  simp only [site, info, reduceIte, one_ne_zero]
  --> ⊢ (12 * (sDig (g.J (g.own y)) (y - g.leaf (g.own y) 0) + lLeg (g.head (g.own y)) (y - g.leaf (g.own y) 0)) + 408 * g.tv (g.own y) (y - g.leaf (g.own y) 0)) % 12 = 0 ∧ (if y - g.leaf (g.own y) 0 + 1 < iMode (g.head (g.own y)) then 146 + g.cap (g.own y) (y - g.leaf (g.own y) 0) else if y - g.leaf (g.own y) 0 + 1 = iMode (g.head (g.own y)) then 145 - g.cap (g.own y) (y - g.leaf (g.own y) 0) else 145) < 292
  have := a (g.own y) (y - g.leaf (g.own y) 0); /-> this : g.cap (g.own y) (y - g.leaf (g.own y) 0) ≤ 145 -/ split_ifs <;> omega

theorem S_eq (h : l < 2) : g.S (2 * (y + 1) + l) e = fold l (e + 1) (fun h => g.cost (2 * (y + 1) + l) h + g.S (2 * y + l) (e - h)) 12 0 := by
  rw [S, iMain.S, if_neg (by omega), Nat.mul_add_mod, Nat.mod_eq_of_lt h, show _ - 2 = 2 * y + l by omega]; simp only [fold, Nat.reduceAdd]

theorem Q_eq (h : l ≠ 1) (F) : iMain.Q g.c g.cost F l y e = coeff e (∏ y ∈ range (y + 1), .mk (F l y)) := by
  induction y generalizing e with rw [iMain.Q, prod_range_succ_comm]
  --> ⊢ (if l = 1 ∧ 0 ≤ g.c then pMass 0 (iMain.S g.cost (2 * g.c) e) else if 0 = 0 then F l 0 e else ∑ h ∈ range (e + 1), F l 0 h * iMain.Q g.c g.cost F l (0 - 1) (e - h)) = (coeff e) (PowerSeries.mk (F l 0) * ∏ x ∈ range 0, PowerSeries.mk (F l x))
  | zero => simp [h]
  --> ih : ∀ (e : ℕ), iMain.Q g.c g.cost F l y e = (coeff e) (∏ y ∈ range (y + 1), PowerSeries.mk (F l y))
  --> ⊢ (if l = 1 ∧ y + 1 ≤ g.c then pMass 0 (iMain.S g.cost (2 * g.c) e) else if y + 1 = 0 then F l 0 e else ∑ h ∈ range (e + 1), F l (y + 1) h * iMain.Q g.c g.cost F l (y + 1 - 1) (e - h)) = (coeff e) (PowerSeries.mk (F l (y + 1)) * ∏ x ∈ range (y + 1), PowerSeries.mk (F l x))
  | succ y ih => simp [h, conv, ih]

theorem b_succ : g.b j (y + 1) e = ∑ h ∈ range (e + 1), pw (iVert (j y) h) * g.b j y (e - h) := by rw [b, prod_range_succ_comm, mul_left_comm, conv]; /-> ⊢ ∑ h ∈ range (e + 1), (coeff h) (PowerSeries.mk fun x => pw ↑(iVert (j y) x)) * (coeff (e - h)) ((PowerSeries.mk fun x => pw ↑(g.S (2 * g.c) x)) * ∏ x ∈ range y, PowerSeries.mk fun x_1 => pw ↑(iVert (j x) x_1)) = … -/ simp [b]

theorem b_pos : 0 < g.b j y e ∧ iMain.Q g.c g.cost (g.entry j) 1 (g.c + y) e = g.b j y e := by
  induction y generalizing e with rw [iMain.Q]
  --> ⊢ 0 < g.b j 0 e ∧ (if 1 = 1 ∧ g.c + 0 ≤ g.c then pMass 0 (iMain.S g.cost (2 * g.c) e) else if g.c + 0 = 0 then g.entry j 1 0 e else ∑ h ∈ range (e + 1), g.entry j 1 (g.c + 0) h * iMain.Q g.c g.cost (g.entry j) 1 (g.c + 0 - 1) (e - h)) = g.b j 0 e
  | zero => simp [b, pw_pos]
  --> ih : ∀ (e : ℕ), 0 < g.b j y e ∧ iMain.Q g.c g.cost (g.entry j) 1 (g.c + y) e = g.b j y e
  --> ⊢ 0 < g.b j (y + 1) e ∧ (if 1 = 1 ∧ g.c + (y + 1) ≤ g.c then pMass 0 (iMain.S g.cost (2 * g.c) e) else if g.c + (y + 1) = 0 then g.entry j 1 0 e else ∑ h ∈ range (e + 1), g.entry j 1 (g.c + (y + 1)) h * iMain.Q g.c g.cost (g.entry j) 1 (g.c + (y + 1) - 1) (e - h)) = g.b j (y + 1) e
  | succ y ih => rw [b_succ]; /-> ⊢ 0 < ∑ h ∈ range (e + 1), pw ↑(iVert (j y) h) * g.b j y (e - h) ∧ … = ∑ h ∈ range (e + 1), pw ↑(iVert (j y) h) * g.b j y (e - h) -/ exact ⟨sum_pos (by simp [ih, pw_pos]) (by simp), by simp [ih, entry.eq_1 g j 1 (_ + _)]⟩

theorem amp_eq (f : ℕ) : g.amp f j = f / 2097152 * g.scale * (g.thin (g.m j % 2) * g.term j) * ∏ v ∈ range g.k, iScale (g.r j v) := by
  have a l : ∏ y ∈ range (g.c + g.k + 1), .mk (g.entry j (l + 2) y) = (∏ y ∈ range (g.c + 1), g.row (l + 2) y) * ∏ v ∈ range g.k, .mk (iVertex (j v)) := by
    rw [add_right_comm, prod_range_add]; unfold row entry
    simp [prod_range, Nat.sub_sub, Nat.lt_add_right, (Fin.is_le _).not_gt]
  have b : g.entry j 0 = g.entry 0 0 := by ext; /-> ⊢ g.entry j 0 x✝¹ x✝ = g.entry 0 0 x✝¹ x✝ -/ simp [entry]
  simp only [amp, g.Q_eq 0 _ _ zero_ne_one, g.Q_eq (_ + 2) _ _ (Nat.succ_succ_ne_one _), a, b, b_pos, scale, term, z, u, Z, row, sum_mul, map_sum, smul_mul_assoc,
    map_smul, smul_eq_mul, prod_mul_distrib, pMass_eq, mass_zero]; ring

theorem entry_eq (h : y ≤ g.c) : g.entry j (l + 2) y e = (g.fix l y e - 2305843009213693952) / 2 ^ g.ex y e := by simp [entry, h.not_gt]

end In

def In.lift (g : In) (f e : ℕ) : ℕ := if f ≠ 0 ∧ iMode (g.head (f - 1)) = 0 then tLift (g.shape (f - 1) 0) (g.order f e) else 0

structure Ready (g : In) : Prop where
  E : 0 < g.E ∧ g.E ≤ 12
  k : g.k ≤ 12 ∧ g.c ≤ 12 ∧ g.lanes ≤ 4
  size : ∀ q < g.c, g.shape q 0 < 13
  site : ∀ v < g.k, g.site 2 v < 524288 ∧ 16 ≤ g.site 0 v / 408 ∧ g.site 0 v / 408 < 512
  sym : Sym g.B
  dom : Dom g.B g.k fun v => (g.site 0 v / 408 : ℕ) / 256
  le : ∀ l, ∀ q < g.c, ∀ e < g.E, |coeff e (g.row (l + 2) (q + 1))| * pw (g.lift (q + 1) e) ≤ coeff e (g.row 0 (q + 1))

variable [Rows.Facts] {g : In} {j : ℕ → ℕ} {e f v : ℕ}

theorem top_lt (e : ℕ) : lyN - 1 - e < lyN := by have := H.Num.Facts.out.1; /-> this : 4 ≤ lyN ∧ lyN ≤ 13 ∧ 2 ≤ lyC ∧ lyC ≤ 12 -/ omega

theorem ratio_le (h : e < 34 ∧ v < 512 ∧ f < 290) : |iRatio e v f| ≤ 1 := by
  have a := pCost_spec (Rows.Facts.out.2.2.1 (f + 290 * e) (by omega)).2.1
  --> a : |↑(((f + 290 * e) / 290 + (f + 290 * e) % 290).choose ((f + 290 * e) / 290)) * √↑((f + 290 * e) % 290).factorial * √2 ^ ((f + 290 * e) % 290)| ≤ mass 146 (pCost 146 (↑(((f + 290 * e) / 290 + (f + 290 * e) % 290).choose ((f + 290 * e) / 290)) * √↑((f + 290 * e) % 290).factorial * √2 ^ ((f + 290 * e) % 290)))
  have b := (Rows.Facts.out.2.2.1 v (by omega)).2.2
  --> b : √(↑(v % 512) / 512) ≤ pMass 0 (iHalf (v % 512))
  simp only [dm _ _ _ e ⟨rfl, h.2.2⟩, Nat.mod_eq_of_lt h.2.1, pMass_eq, mass_zero, iRatio] at a b ⊢
  --> a : |↑((e + f).choose e) * √↑f.factorial * √2 ^ f| ≤ mass 146 (pCost 146 (↑((e + f).choose e) * √↑f.factorial * √2 ^ f))
  --> b : √(↑v / 512) ≤ pw ↑(iHalf v)
  --> ⊢ |↑((e + f).choose e) * (√↑f.factorial * √(↑v / 256) ^ f) / mass 146 (iLegs e f + f * iHalf v)| ≤ 1
  rw [abs_of_nonneg (by positivity), div_le_one (mass_pos ..), mass_add 146 0, mass_zero, Nat.cast_mul, ← pw_mul, show (v / 256 : ℝ) = 2 * (v / 512) by ring]
  --> ⊢ ↑((e + f).choose e) * (√↑f.factorial * √(2 * (↑v / 512)) ^ f) ≤ mass 146 (iLegs e f) * pw ↑(iHalf v) ^ f
  grw [iLegs, ← a, ← b, ← le_abs_self, Real.sqrt_mul zero_le_two, mul_pow]; /-> ⊢ ↑((e + f).choose e) * (√↑f.factorial * (√2 ^ f * √(↑v / 512) ^ f)) ≤ ↑((e + f).choose e) * √↑f.factorial * √2 ^ f * √(↑v / 512) ^ f -/ linarith

omit [Rows.Facts] in
theorem seat_spec {a} (h : iSeat a ≠ 0) : iSeat a ≠ 1 ∧ iSeat a ≠ 2 ∧ iWho (iSeat a) = a / 128 := by
  simp only [iSeat] at h ⊢; /-> h : (if iWho (128 * (tKey (a / 274877906944) / 32768) + min (a / 274877906944 - tStart (tKey (a / 274877906944) / 32768)) 124 + 3) = a / 128 then 128 * (tKey (a / 274877906944) / 32768) + min (a / 274877906944 - tStart (tKey (a / 274877906944) / 32768)) 124 + 3 else 0) ≠ 0  ⊢ (long) -/ split at h <;> simp_all

omit [Rows.Facts] in
@[simp] theorem In.seen_eq (g : In) (f e : ℕ) : g.seen f e = g.look f e := by
  rw [seen, ite_eq_left_iff, seat, look]
  split_ifs <;> intro h <;> simp [iSeen, iOrder, order, shape, Nat.div_div_eq_div_mul, seat_spec, *]; /-> h✝¹ : ¬f = 0;  h✝ : g.c < f;  h : ¬0 = 0  ⊢ iShift (tLook (iWho 0 / 2147483648) (e + sGet (iWho 0 / 4 % 536870912) 0)) (e + sGet (iWho 0 / 4 % 536870912) 0) = iShift (lLook (g.site 3 (f - g.c - 1)) (e + 1)) (e + 1) -/ contradiction

omit [Rows.Facts] in
theorem In.word_eq (g : In) (he : e < g.E) (l f : ℕ) :
    g.word l f e = iSplit (g.cost (2 * f) e - g.norm f * 17592186044416) (g.fix l f e) (g.ex f e) (g.norm f + 30) := by
  rw [word, norms]; split_ifs with h; /-> h : g.seat f = 0  ⊢ … = iSplit (g.cost (2 * f) e - g.norm f * 17592186044416) (g.fix l f e) (g.ex f e) (g.norm f + 30) -/ rfl
  --> h : ¬g.seat f = 0  ⊢ iReady (g.seat f) g.E e (g.side l f) = …
  have a e : iSeen (g.seat f) e = g.look f e := (if_neg h).symm.trans (g.seen_eq f e)
  have b : ¬g.c < f := fun b => h (by simp [seat, b, b.ne_zero])
  have c e : iPrice (g.seat f) e = g.cost (2 * f) e := by
    simp [iPrice, cost, raw, a, b, not_lt.1 b]; clear a
    --> ⊢ (if g.look f e = 0 then 1152921504606846976 else g.look f e - if g.seat f = 1 ∨ g.seat f = 2 then 0 else tLift (sGet (iWho (g.seat f) / 4 % 536870912) 0) (iOrder (g.seat f) e)) = if g.look f e = 0 then 1152921504606846976 else g.look f e - if ¬f = 0 ∧ iMode (g.head (f - 1)) = 0 then tLift (g.shape (f - 1) 0) (g.order f e) else 0
    rw [seat, if_neg b] at h ⊢
    --> h : ¬(if f = 0 then 1 else if iMode (g.head (f - 1)) = 0 then iSeat (g.head (f - 1)) else 2) = 0
    --> ⊢ (long)
    split_ifs at h <;> simp [iOrder, order, shape, Nat.div_div_eq_div_mul, seat_spec, *]
  have d : iHeight (g.seat f) g.E = g.norm f := by simp only [iHeight, c, In.norm]
  simp only [iReady, if_pos he, a, c, d]; clear a c d
  rw [seat, if_neg b] at h ⊢
  --> h : ¬(if f = 0 then 1 else if iMode (g.head (f - 1)) = 0 then iSeat (g.head (f - 1)) else 2) = 0
  --> ⊢ (long)
  split_ifs at h <;> simp [fix, ex, side, flip, field, eta, iOrder, order, shape, Nat.div_div_eq_div_mul, Nat.add_mul_div_left, -Nat.add_mod_mod, seat_spec, *]

theorem In.cost_eq (g : In) (v e : ℕ) : g.cost (2 * (g.c + v + 1)) e = iTotal (g.site 1 v) (e + g.site 0 v) ∧ 2 ^ 52 ≤ iTotal (g.site 1 v) (e + g.site 0 v) := by
  have a := (g.site_lt v).2
  --> a : g.site 1 v < 292
  have b : 2 ^ 52 ≤ _ := (total_up a (e + g.site 0 v)).1.trans' (by omega)
  --> b : 2 ^ 52 ≤ iTotal (g.site 1 v) (e + g.site 0 v)
  exact ⟨by simp [cost, raw, add_assoc, (b.trans_lt' (Nat.two_pow_pos _)).ne'], b⟩

theorem In.low_le (g : In) (f e : ℕ) : low (g.S (2 * f + 1) e) ≤ coeff e (∏ y ∈ range (f + 1), g.row 0 y) := by
  induction f generalizing e with
  | zero =>
    --> ⊢ low (g.S (2 * 0 + 1) e) ≤ (coeff e) (∏ y ∈ range (0 + 1), g.row 0 y)
    have a μ (h : μ < 2) : low (iLow μ (lyN - 1 - e)) ≤ hM μ (lyN - 1 - e) / 65536 / mass (256 - 12 * μ) 0 := by
      unfold low; split; swap; /-> h✝ : ¬iLow μ (lyN - 1 - e) < 2 ^ 60  ⊢ 0 ≤ ↑(hM μ (lyN - 1 - e)) / 65536 / mass (256 - 12 * μ) 0 -/ positivity
      --> h✝ : iLow μ (lyN - 1 - e) < 2 ^ 60
      --> ⊢ pw ↑(iLow μ (lyN - 1 - e)) ≤ ↑(hM μ (lyN - 1 - e)) / 65536 / mass (256 - 12 * μ) 0
      grw [← ((Rows.Facts.out.2.1 _ (top_lt e)).1 μ h).resolve_left (not_le.2 ‹_›)]; /-> ⊢ pw ↑(iLow μ (lyN - 1 - e)) ≤ pMass (256 - 12 * μ) (iLow μ (lyN - 1 - e)) / mass (256 - 12 * μ) 0 -/ simp [mass]
    rw [S, iMain.S]; simp [cost, row, entry]
    --> ⊢ low (iAdd 1 (iLow 0 (lyN - 1 - e)) (g.tau + iLow 1 (lyN - 1 - e))) ≤ (↑(hM 0 (lyN - 1 - e)) + mass 12 g.tau * ↑(hM 1 (lyN - 1 - e))) / 65536 / mass 256 0
    have b : low g.tau ≤ pw g.tau := by unfold low; /-> ⊢ (if g.tau < 2 ^ 60 then pw ↑g.tau else 0) ≤ pw ↑g.tau -/ split <;> simp
    grw [add_low, low_add, mul_le_mul b (a 1 one_lt_two) (low_nonneg _) (by simp), a 0 two_pos]
    --> ⊢ ↑(hM 0 (lyN - 1 - e)) / 65536 / mass (256 - 12 * 0) 0 + pw ↑g.tau * (↑(hM 1 (lyN - 1 - e)) / 65536 / mass (256 - 12 * 1) 0) ≤ …
    simp [mass]; /-> ⊢ ↑(hM 0 (lyN - 1 - e)) / 65536 / 1024 ^ 256 + pw ↑g.tau * (↑(hM 1 (lyN - 1 - e)) / 65536 / 1024 ^ 244) ≤ (↑(hM 0 (lyN - 1 - e)) + 1024 ^ 12 * pw ↑g.tau * ↑(hM 1 (lyN - 1 - e))) / 65536 / 1024 ^ 256 -/ linarith
  | succ f ih =>
    --> ih : ∀ (e : ℕ), low (g.S (2 * f + 1) e) ≤ (coeff e) (∏ y ∈ range (f + 1), g.row 0 y)
    --> ⊢ low (g.S (2 * (f + 1) + 1) e) ≤ (coeff e) (∏ y ∈ range (f + 1 + 1), g.row 0 y)
    grw [g.S_eq _ _ _ one_lt_two, fold_low, ← range_eq_Ico, prod_range_succ_comm, conv]
    --> ⊢ ∑ h ∈ range (e + 1), low (g.cost (2 * (f + 1) + 1) h + g.S (2 * f + 1) (e - h)) ≤ ∑ h ∈ range (e + 1), (coeff h) (g.row 0 (f + 1)) * (coeff (e - h)) (∏ x ∈ range (f + 1), g.row 0 x)
    refine sum_le_sum fun h _ => ?_
    --> h : ℕ;  x✝ : h ∈ range (e + 1)
    --> ⊢ low (g.cost (2 * (f + 1) + 1) h + g.S (2 * f + 1) (e - h)) ≤ (coeff h) (g.row 0 (f + 1)) * (coeff (e - h)) (∏ x ∈ range (f + 1), g.row 0 x)
    suffices _ from (low_add ..).trans (mul_le_mul this (ih _) (low_nonneg _) ((low_nonneg _).trans this))
    --> ⊢ low (g.cost (2 * (f + 1) + 1) h) ≤ (coeff h) (g.row 0 (f + 1))
    simp [cost, raw, row, entry, Nat.mul_add_div]; split <;> simp [low]; /-> h✝ : ¬g.look (f + 1) h = 0  ⊢ (if g.look (f + 1) h < 1152921504606846976 then pw ↑(g.look (f + 1) h) else 0) ≤ pw ↑(g.look (f + 1) h) -/ split <;> simp

theorem In.scale_le (a : g.S (2 * (g.c + g.k) + 1) (g.E - 1) < 2 ^ 60) (b : g.R < 2 ^ 63) : |g.scale| ≤ g.R := by
  have c : _ ≤ g.Z := (if_pos a).ge.trans (g.low_le ..)
  --> c : pw ↑(g.S (2 * (g.c + g.k) + 1) (g.E - 1)) ≤ g.Z
  have := (pw_pos _).trans_le c
  --> this : 0 < g.Z
  grw [R, ← le_up b, scale, abs_of_nonneg (by positivity), ← c, le_log (g.w * _)]
  --> ⊢ pw (-↑(pLog (g.w * g.total))) * pw ↑(g.S (2 * (g.c + g.k)) (g.E - 1)) / (2 * pw ↑(g.S (2 * (g.c + g.k) + 1) (g.E - 1))) ≤ 2 ^ 62 * pw (↑(iMain.S g.cost (2 * (g.c + g.k)) (g.E - 1) + 1108307720798208) - ↑(iMain.S g.cost (2 * (g.c + g.k) + 1) (g.E - 1) + pLog (g.w * g.total)))
  have := pw_octave 63
  --> this : pw (↑63 * 2 ^ 44) = (2 ^ 63)⁻¹
  norm_num [pw_sub, pw_add, pw_neg] at this ⊢; rw [this]; /-> this : pw 1108307720798208 = 1 / 9223372036854775808  ⊢ (pw ↑(pLog (g.w * g.total)))⁻¹ * … / … ≤ 4611686018427387904 * (pw ↑(iMain.S g.cost (2 * (g.c + g.k)) (g.E - 1)) * (1 / 9223372036854775808) / (pw ↑(iMain.S g.cost (2 * (g.c + g.k) + 1) (g.E - 1)) * pw ↑(pLog (g.w * g.total)))) -/ exact le_of_eq (by ring)

namespace Ready

variable (h : Ready g)
include h

theorem cost_lift (he : e < 12) (a : f ≤ g.c) : 2 ^ 52 ≤ g.cost (2 * f) e ∧ (g.look f e ≠ 0 → g.look f e = g.cost (2 * f) e + g.lift f e) := by
  rw [show g.cost (2 * f) e = if g.look f e = 0 then 2 ^ 60 else g.look f e - g.lift f e by simp [In.cost, In.raw, a, a.not_gt, In.lift]]
  --> ⊢ (2 ^ 52 ≤ if g.look f e = 0 then 2 ^ 60 else g.look f e - g.lift f e) ∧ (g.look f e ≠ 0 → g.look f e = (if g.look f e = 0 then 2 ^ 60 else g.look f e - g.lift f e) + g.lift f e)
  suffices g.look f e ≠ 0 → 2 ^ 52 + g.lift f e ≤ g.look f e by split <;> omega
  have := (Rows.Facts.out.2.1 _ (top_lt e)).2.2
  --> this : pLog (lyW (lyN - 1 - e)) < 1125899906842624
  have := h.size (f - 1)
  --> this : f - 1 < g.c → g.shape (f - 1) 0 < 13
  rw [In.look, if_neg a.not_gt, iShift, In.lift, tLift, In.order, ite_and, ite_not]; split_ifs <;> omega

theorem le_cost (he : e < 12) (f : ℕ) : 2 ^ 52 ≤ g.cost (2 * f) e := by
  obtain a | a := lt_or_ge g.c f
  --> a : g.c < f
  · obtain ⟨v, rfl⟩ := Nat.exists_eq_add_of_lt a; /-> v : ℕ;  a : g.c < g.c + v + 1  ⊢ 2 ^ 52 ≤ g.cost (2 * (g.c + v + 1)) e -/ simp only [g.cost_eq]
  --> a : f ≤ g.c
  exact (h.cost_lift he a).1

theorem S_up (he : e < 12) (f : ℕ) : ∑ i ∈ range (e + 1), pw (g.cost (2 * (f + 1)) i + g.S (2 * f) (e - i) : ℕ) ≤ pw (g.S (2 * (f + 1)) e) := by
  have := g.S_eq 0 f e two_pos
  --> this : g.S (2 * (f + 1) + 0) e = fold 0 (e + 1) (fun h => g.cost (2 * (f + 1) + 0) h + g.S (2 * f + 0) (e - h)) 12 0
  rw [add_zero, add_zero] at this; rw [this, range_eq_Ico]
  --> this : g.S (2 * (f + 1)) e = fold 0 (e + 1) (fun h => g.cost (2 * (f + 1)) h + g.S (2 * f) (e - h)) 12 0
  --> ⊢ ∑ i ∈ Ico 0 (e + 1), … ≤ pw ↑(fold 0 (e + 1) (fun h => g.cost (2 * (f + 1)) h + g.S (2 * f) (e - h)) 12 0)
  exact (fold_up (fun i hi => le_add_right (h.le_cost (by omega) _)) (by omega)).2

theorem le_up (f : ℕ) : Le g.E (g.up f) (.mk (pw <| g.S (2 * f) ·)) := by
  induction f with (intro e he; rw [In.up, prod_range_succ_comm, coeff_mk])
  --> e : ℕ;  he : e < g.E
  --> ⊢ |(coeff e) ((PowerSeries.mk fun x => pw ↑(g.cost (2 * 0) x)) * ∏ x ∈ range 0, PowerSeries.mk fun x_1 => pw ↑(g.cost (2 * x) x_1))| ≤ pw ↑(g.S (2 * 0) e)
  | zero => rw [In.S, iMain.S]; simp [abs_of_nonneg]
  | succ f ih =>
    --> ih : Le g.E (g.up f) (PowerSeries.mk fun x => pw ↑(g.S (2 * f) x));  e : ℕ;  he : e < g.E
    --> ⊢ |(coeff e) ((PowerSeries.mk fun x => pw ↑(g.cost (2 * (f + 1)) x)) * ∏ x ∈ range (f + 1), PowerSeries.mk fun x_1 => pw ↑(g.cost (2 * x) x_1))| ≤ pw ↑(g.S (2 * (f + 1)) e)
    grw [← h.S_up (he.trans_le h.E.2), ← In.up, Le.mul (fun _ _ => (abs_of_nonneg (by simp)).le) ih e he]; /-> ⊢ (coeff e) (… * PowerSeries.mk fun x => pw ↑(g.S (2 * f) x)) ≤ ∑ i ∈ range (e + 1), pw ↑(g.cost (2 * (f + 1)) i + g.S (2 * f) (e - i)) -/ simp [conv, pw_add]

theorem reps_word (hf : f ≤ g.c) (l : ℕ) : Reps g.E 4 (g.word l f) (2 ^ g.norm f) (g.row (l + 2) f) (.mk (pw <| g.cost (2 * f) ·)) := by
  have a : ∑ e ∈ range g.E, pw (g.cost (2 * f) e) ≤ pw (g.norm f * 17592186044416 : ℕ) := by
    grw [range_eq_Ico, (fold_up (f := 12) (fun _ a => h.le_cost (a.trans_le h.E.2) f) (by simp [h.E])).2]
    --> ⊢ pw ↑(fold 0 g.E (g.cost (2 * f)) 12 0) ≤ pw ↑(g.norm f * 17592186044416)
    simp only [pw_anti.le_iff_ge, Nat.cast_le, fold, Nat.reduceAdd, In.norm, Nat.div_mul_le_self]
  simp only [Reps, coeff_mk, In.row, g.entry_eq _ _ _ _ hf]
  --> ⊢ 0 < 2 ^ g.norm f ∧ ∑ x ∈ range g.E, 2 ^ g.norm f * pw ↑(g.cost (2 * f) x) ≤ 1 ∧ ∀ e < g.E, Rep 4 (g.word l f e) (2 ^ g.norm f * ((↑(g.fix l f e) - 2305843009213693952) / 2 ^ g.ex f e)) (2 ^ g.norm f * pw ↑(g.cost (2 * f) e))
  refine ⟨by simp, by grw [← mul_sum, a, ← le_inv_mul_iff₀ (by simp), ← pw_octave]; norm_num, fun e he => g.word_eq he l f ▸
    rep_split (Nat.cast_le.1 (pw_anti.le_iff_ge.1 ((single_le_sum (by simp) (mem_range.2 he)).trans a))) ?_⟩
  --> e : ℕ;  he : e < g.E
  --> ⊢ |(↑(g.fix l f e) - 2305843009213693952) / 2 ^ g.ex f e| ≤ pw ↑(g.cost (2 * f) e)
  refine le_of_mul_le_mul_right (le_trans (b := if g.look f e = 0 then 0 else pw (g.look f e)) ?_ ?_) (pw_pos (g.lift f e))
  swap; /-> ⊢ (if g.look f e = 0 then 0 else pw ↑(g.look f e)) ≤ pw ↑(g.cost (2 * f) e) * pw ↑(g.lift f e) -/ · split; positivity; /-> h✝ : ¬g.look f e = 0  ⊢ pw ↑(g.look f e) ≤ pw ↑(g.cost (2 * f) e) * pw ↑(g.lift f e) -/ rw [(h.cost_lift (he.trans_le h.E.2) hf).2 ‹_›, Nat.cast_add, pw_add]
  --> ⊢ … * pw ↑(g.lift f e) ≤ if g.look f e = 0 then 0 else pw ↑(g.look f e)
  obtain _ | f := f
  --> hf : 0 ≤ g.c;  a : ∑ e ∈ range g.E, pw ↑(g.cost (2 * 0) e) ≤ pw ↑(g.norm 0 * 17592186044416)
  --> ⊢ |(↑(g.fix l 0 e) - 2305843009213693952) / 2 ^ g.ex 0 e| * pw ↑(g.lift 0 e) ≤ if g.look 0 e = 0 then 0 else pw ↑(g.look 0 e)
  · have a : _ < 45598946227126272 := (Rows.Facts.out.2.1 _ (top_lt e)).2.2.trans (by omega)
    --> a : pLog (lyW (lyN - 1 - e)) < 45598946227126272
    rw [div_eq_mul_inv, ← pw_octave, In.look, if_pos rfl, if_neg (by omega), Nat.cast_sub a.le, sub_eq_neg_add (Nat.cast _) (Nat.cast _), pw_add]
    --> ⊢ |… * pw (↑(g.ex 0 e) * 2 ^ 44)| * pw ↑(g.lift 0 e) ≤ pw (-↑(pLog (lyW (lyN - 1 - e)))) * pw ↑45598946227126272
    grw [← le_log]; /-> ⊢ … ≤ ↑(lyW (lyN - 1 - e)) * pw ↑45598946227126272 -/ norm_num [In.lift, In.fix, In.ex, abs_of_nonneg]
  --> hf : f + 1 ≤ g.c
  --> a : ∑ e ∈ range g.E, pw ↑(g.cost (2 * (f + 1)) e) ≤ pw ↑(g.norm (f + 1) * 17592186044416)
  --> ⊢ |(↑(g.fix l (f + 1) e) - 2305843009213693952) / 2 ^ g.ex (f + 1) e| * pw ↑(g.lift (f + 1) e) ≤ if g.look (f + 1) e = 0 then 0 else pw ↑(g.look (f + 1) e)
  · have := h.le l f hf e he
    --> this : |(coeff e) (g.row (l + 2) (f + 1))| * pw ↑(g.lift (f + 1) e) ≤ (coeff e) (g.row 0 (f + 1))
    rw [In.row, coeff_mk, g.entry_eq _ _ _ _ hf] at this; /-> this : |(↑(g.fix l (f + 1) e) - 2305843009213693952) / 2 ^ g.ex (f + 1) e| * pw ↑(g.lift (f + 1) e) ≤ (coeff e) (g.row 0 (f + 1)) -/ simpa [In.row, In.entry] using this

theorem reps_start (ht : g.total ≠ 0) (p : ℕ) : Reps g.E 352 (g.start p) (∏ f ∈ range (g.c + 1), 2 ^ g.norm f) (g.u p) (g.up g.c) := by
  have a l f (hf : f ≤ g.c) : Reps g.E (28 * f + 4) (iMain.rest g.word l f) (∏ f ∈ range (f + 1), 2 ^ g.norm f) (∏ f ∈ range (f + 1), g.row (l + 2) f) (g.up f) := by
    induction f with
    --> hf : 0 ≤ g.c
    --> ⊢ Reps g.E (28 * ↑0 + 4) (iMain.rest g.word l 0) (∏ f ∈ range (0 + 1), 2 ^ g.norm f) (∏ f ∈ range (0 + 1), g.row (l + 2) f) (g.up 0)
    | zero => simpa [In.up] using (h.reps_word hf l).mono le_rfl fun _ _ => (iMain.rest.eq_1 _ l 0 _).trans (if_pos rfl)
    | succ f ih =>
      --> ih : f ≤ g.c → Reps g.E (28 * ↑f + 4) (iMain.rest g.word l f) (∏ f ∈ range (f + 1), 2 ^ g.norm f) (∏ f ∈ range (f + 1), g.row (l + 2) f) (g.up f)
      --> hf : f + 1 ≤ g.c
      --> ⊢ Reps g.E (28 * ↑(f + 1) + 4) (iMain.rest g.word l (f + 1)) (∏ f ∈ range (f + 1 + 1), 2 ^ g.norm f) (∏ f ∈ range (f + 1 + 1), g.row (l + 2) f) (g.up (f + 1))
      simp only [In.up, prod_range_succ_comm _ (f + 1)]
      --> ⊢ Reps g.E (28 * ↑(f + 1) + 4) (iMain.rest g.word l (f + 1)) (2 ^ g.norm (f + 1) * ∏ f ∈ range (f + 1), 2 ^ g.norm f) (g.row (l + 2) (f + 1) * ∏ f ∈ range (f + 1), g.row (l + 2) f) ((PowerSeries.mk fun x => pw ↑(g.cost (2 * (f + 1)) x)) * ∏ y ∈ range (f + 1), PowerSeries.mk fun x => pw ↑(g.cost (2 * y) x))
      exact ((h.reps_word hf l).mul (ih (by omega)) h.E.2).mono (by push_cast; linarith) fun _ _ => by rw [iMain.rest]; /-> x✝ : x✝¹ < g.E  ⊢ (if f + 1 = 0 then g.word l 0 x✝¹ else ∑ h ∈ range (x✝¹ + 1), iMul (g.word l (f + 1) h) (iMain.rest g.word l (f + 1 - 1) (x✝¹ - h))) = ∑ h ∈ range (x✝¹ + 1), iMul (g.word l (f + 1) h) (iMain.rest g.word l f (x✝¹ - h)) -/ simp
  replace a l := a l _ le_rfl
  --> a : ∀ (l : ℕ), Reps g.E (28 * ↑g.c + 4) (iMain.rest g.word l g.c) (∏ f ∈ range (g.c + 1), 2 ^ g.norm f) (∏ f ∈ range (g.c + 1), g.row (l + 2) f) (g.up g.c)
  generalize ∏ f ∈ _, (2 : ℝ) ^ _ = u at a
  --> u : ℝ;  a : ∀ (l : ℕ), Reps g.E (28 * ↑g.c + 4) (iMain.rest g.word l g.c) u … (g.up g.c)
  --> ⊢ Reps g.E 352 (g.start p) u (g.u p) (g.up g.c)
  have b : ∑ l ∈ range g.lanes, ((g.sign l / 2 : ℕ) / g.total : ℝ) = 1 := by rw [← sum_div, ← Nat.cast_sum]; /-> ⊢ ↑(∑ x ∈ range g.lanes, g.sign x / 2) / ↑g.total = 1 -/ exact div_self (mod_cast ht)
  refine ⟨(a 0).1, (a 0).2.1, fun e he => (Rep.sum fun l hl => (rep_pair (n := 1) (z := (g.sign l / 2 : ℕ) / g.total) _ ?_).mul ((a l).2.2 e he)
    ((single_le_sum (fun _ _ => by positivity) (mem_range.2 hl)).trans b.le) ((a l).le he).2).mono ?_ ⟨?_, by rw [← sum_mul, b, one_mul]⟩⟩
  --> e : ℕ;  he : e < g.E;  l : ℕ;  hl : l < g.lanes
  --> ⊢ ↑(2147483648 * (g.sign l / 2) / g.total) ≤ 2 ^ 30 * (↑(g.sign l / 2) / ↑g.total + ↑(g.sign l / 2) / ↑g.total) ∧ ↑0 ≤ 2 ^ 30 * (↑(g.sign l / 2) / ↑g.total - ↑(g.sign l / 2) / ↑g.total) ∧ 2 ^ 31 * (↑(g.sign l / 2) / ↑g.total) - (↑(2147483648 * (g.sign l / 2) / g.total) + ↑0) ≤ 1
  · have := div_bounds (2147483648 * (g.sign l / 2)) g.total
    --> this : ↑(2147483648 * (g.sign l / 2)) / ↑g.total - 1 < ↑(2147483648 * (g.sign l / 2) / g.total) ∧ ↑(2147483648 * (g.sign l / 2) / g.total) ≤ ↑(2147483648 * (g.sign l / 2)) / ↑g.total
    push_cast [mul_div_assoc] at this ⊢; /-> this : 2147483648 * (↑(g.sign l / 2) / ↑g.total) - 1 < … ∧ … ≤ 2147483648 * (↑(g.sign l / 2) / ↑g.total)  ⊢ … ∧ 0 ≤ … ∧ … - (… + 0) ≤ 1 -/ and_intros <;> linarith
  --> e : ℕ;  he : e < g.E
  --> ⊢ ∑ i ∈ range g.lanes, (1 * (u * (coeff e) (g.up g.c)) + (28 * ↑g.c + 4) * (↑(g.sign i / 2) / ↑g.total) + 2) ≤ 352
  · grw [sum_add_distrib, sum_add_distrib, ← mul_sum _ _ (_ + 4), b, ((a 0).le he).2, h.k.2.2, h.k.2.1]; /-> ⊢ ∑ x ∈ range 4, 1 * 1 + (28 * ↑12 + 4) * 1 + ∑ x ∈ range 4, 2 ≤ 352 -/ norm_num
  --> e : ℕ;  he : e < g.E
  --> ⊢ ∑ i ∈ range g.lanes, (-1) ^ (g.sign i + i * p) * (↑(g.sign i / 2) / ↑g.total) * (u * (coeff e) (∏ f ∈ range (g.c + 1), g.row (i + 2) f)) = u * (coeff e) (g.u p)
  · simp only [In.u, map_sum, map_smul, mul_sum, smul_eq_mul, mul_left_comm u]

theorem term_le (ht : g.total ≠ 0) (hj : ∀ v, j v < 145 ∧ (j v = 0 ↔ g.k ≤ v)) :
    |g.thin (g.m j % 2) * g.term j| ≤ (min (g.thin (g.m j % 2) * iSize (g.coef j) 1024) 1048576 : ℕ) / 2 ^ 20 := by
  have s := h.reps_start ht (g.m j % 2)
  --> s : Reps g.E 352 (g.start (g.m j % 2)) (∏ f ∈ range (g.c + 1), 2 ^ g.norm f) (g.u (g.m j % 2)) (g.up g.c)
  have a {Z} (k : Le g.E Z (g.up g.c)) {F : ℕ → ℕ → ℝ} (a : ∀ v, ∀ e < 12, |F v e| ≤ pw (iVert (j v) e)) :
      |coeff (g.E - 1) (Z * ∏ v ∈ range g.k, .mk (F v))| ≤ g.b j g.k (g.E - 1) :=
    Le.mul (fun e he => (k e he).trans (le_of_abs_le (h.le_up _ e he))) (.prod fun v _ e he => by simpa using a v e (he.trans_le h.E.2)) _ (by simp [h.E])
  have b v : 2 * v ≤ g.k + 1 → ∃ u W, (∀ e < g.E, ¬(g.k ≤ 2 * v ∧ e + 1 < g.E) → iMain.P g.k g.E g.start (g.m j) (g.pair j) v e = W e) ∧
      Reps g.E (352 + 56 * v) W u (g.u (g.m j % 2) * ∏ v ∈ range (2 * v), if j v = 0 then 1 else .mk (iVertex (j v)))
        (g.up g.c * ∏ v ∈ range (2 * v), if j v = 0 then 1 else .mk (pw <| iVert (j v) ·)) := by
    induction v with intro k
    --> k : 2 * 0 ≤ g.k + 1
    --> ⊢ ∃ u W, (∀ e < g.E, ¬(g.k ≤ 2 * 0 ∧ e + 1 < g.E) → iMain.P g.k g.E g.start (g.m j) (g.pair j) 0 e = W e) ∧ Reps g.E (352 + 56 * ↑0) W u (g.u (g.m j % 2) * ∏ v ∈ range (2 * 0), …) (g.up g.c * ∏ v ∈ range (2 * 0), …)
    | zero => exact ⟨_, _, fun _ _ _ => (iMain.P.eq_1 ..).trans (if_pos rfl), by simpa using s⟩
    | succ v ih =>
      --> ih : 2 * v ≤ g.k + 1 → ∃ u W, (∀ e < g.E, ¬(g.k ≤ 2 * v ∧ e + 1 < g.E) → iMain.P g.k g.E g.start (g.m j) (g.pair j) v e = W e) ∧ Reps g.E (352 + 56 * ↑v) W u (g.u (g.m j % 2) * ∏ v ∈ range (2 * v), if j v = 0 then 1 else PowerSeries.mk (iVertex (j v))) (g.up g.c * ∏ v ∈ range (2 * v), if j v = 0 then 1 else PowerSeries.mk fun x => pw ↑(iVert (j v) x))
      --> k : 2 * (v + 1) ≤ g.k + 1
      --> ⊢ ∃ u W, (∀ e < g.E, ¬(g.k ≤ 2 * (v + 1) ∧ e + 1 < g.E) → iMain.P g.k g.E g.start (g.m j) (g.pair j) (v + 1) e = W e) ∧ Reps g.E (352 + 56 * ↑(v + 1)) W u (g.u (g.m j % 2) * ∏ v ∈ range (2 * (v + 1)), …) (g.up g.c * ∏ v ∈ range (2 * (v + 1)), …)
      obtain ⟨u, W, a, b⟩ := ih (by omega)
      --> u : ℝ;  W : ℕ → ℕ
      --> a : ∀ e < g.E, ¬(g.k ≤ 2 * v ∧ e + 1 < g.E) → iMain.P g.k g.E g.start (g.m j) (g.pair j) v e = W e
      --> b : Reps g.E (352 + 56 * ↑v) W u (g.u (g.m j % 2) * ∏ v ∈ range (2 * v), if j v = 0 then 1 else PowerSeries.mk (iVertex (j v))) (g.up g.c * ∏ v ∈ range (2 * v), if j v = 0 then 1 else PowerSeries.mk fun x => pw ↑(iVert (j v) x))
      obtain ⟨w, c⟩ := reps_two (hj (2 * v)).1 (hj (2 * v + 1)).1 h.E
      --> w : ℝ
      --> c : Reps g.E 32 (fun e => iTwo (e + 12 * (j (2 * v) + 145 * (j (2 * v + 1) + 145 * g.E)))) w (PowerSeries.mk (iVertex (j (2 * v))) * if j (2 * v + 1) = 0 then 1 else PowerSeries.mk (iVertex (j (2 * v + 1)))) ((PowerSeries.mk fun x => pw ↑(iVert (j (2 * v)) x)) * if j (2 * v + 1) = 0 then 1 else PowerSeries.mk fun x => pw ↑(iVert (j (2 * v + 1)) x))
      have d A (F : ℕ → ℝ⟦X⟧) : A * ∏ v ∈ range (2 * (v + 1)), F v = F (2 * v) * F (2 * v + 1) * (A * ∏ v ∈ range (2 * v), F v) := by
        simp only [mul_add, prod_range_succ]; /-> ⊢ A * ((∏ x ∈ range (2 * v), F x) * F (2 * v) * F (2 * v + 1)) = F (2 * v) * F (2 * v + 1) * (A * ∏ x ∈ range (2 * v), F x) -/ ring
      simp only [d, if_neg (mt (hj (2 * v)).2.1 (by omega))]; refine ⟨_, _, fun e he k => ?_, (c.mul b h.E.2).mono (m := 352 + 56 * (v + 1 : ℕ)) (by push_cast; linarith) fun _ _ => rfl⟩
      --> e : ℕ;  he : e < g.E;  k : ¬(g.k ≤ 2 * (v + 1) ∧ e + 1 < g.E)
      --> ⊢ … = ∑ h ∈ range (e + 1), iMul (iTwo (h + 12 * (j (2 * v) + 145 * (j (2 * v + 1) + 145 * g.E)))) (W (e - h))
      rw [iMain.P, if_neg (by simp), if_neg k, Nat.add_sub_cancel, In.pair]
      --> ⊢ ∑ h ∈ range (e + 1), iMul … (iMain.P g.k g.E g.start (g.m j) (g.pair j) v (e - h)) = ∑ h ∈ range (e + 1), iMul (iTwo (h + 12 * (j (2 * v) + 145 * (j (2 * v + 1) + 145 * g.E)))) (W (e - h))
      exact sum_congr rfl fun i _ => by rw [a] <;> omega
  obtain ⟨u, W, e, b⟩ := b ((g.k + 1) / 2) (by omega)
  --> u : ℝ;  W : ℕ → ℕ
  --> e : ∀ e < g.E, ¬(g.k ≤ 2 * ((g.k + 1) / 2) ∧ e + 1 < g.E) → iMain.P g.k g.E g.start (g.m j) (g.pair j) ((g.k + 1) / 2) e = W e
  --> b : Reps g.E (352 + 56 * ↑((g.k + 1) / 2)) W u (g.u (g.m j % 2) * ∏ v ∈ range (2 * ((g.k + 1) / 2)), …) (g.up g.c * ∏ v ∈ range (2 * ((g.k + 1) / 2)), …)
  have := h.E
  --> this : 0 < g.E ∧ g.E ≤ 12
  replace b := b.size (x := g.E - 1) (by grw [h.k.1]; norm_num) (by omega)
  --> b : |(coeff (g.E - 1)) …| ≤ ↑(iSize (W (g.E - 1)) 1024) / 2 ^ 20 * (coeff (g.E - 1)) …
  have c (F : ℕ → ℝ⟦X⟧) : ∏ v ∈ range (2 * ((g.k + 1) / 2)), (if j v = 0 then 1 else F v) = ∏ v ∈ range g.k, F v :=
    (eventually_constant_prod (fun v a => if_pos ((hj v).2.2 a)) (by omega)).trans (prod_ite_of_false (by simp [hj]) ..)
  rw [c, c, ← e _ (by omega) (by omega), ← In.coef] at b
  --> b : |(coeff (g.E - 1)) (g.u (g.m j % 2) * ∏ v ∈ range g.k, PowerSeries.mk (iVertex (j v)))| ≤ ↑(iSize (g.coef j) 1024) / 2 ^ 20 * (coeff (g.E - 1)) (g.up g.c * ∏ v ∈ range g.k, …)
  grw [le_of_abs_le (a (Z := g.up g.c) (.prod fun _ _ _ _ => by simp [abs_of_nonneg]) (by simp [abs_of_nonneg]))] at b
  --> b : … ≤ ↑(iSize (g.coef j) 1024) / 2 ^ 20 * g.b j g.k (g.E - 1)
  have p := (g.b_pos j g.k (g.E - 1)).1
  --> p : 0 < g.b j g.k (g.E - 1)
  grw [In.term, ← mul_assoc, abs_mul, abs_prod, prod_le_one (by simp) fun v hv => ratio_le ⟨by omega, (h.site v (mem_range.1 hv)).2.2,
    by have := (hj v).1; rw [In.r]; omega⟩, Nat.cast_min, ← min_div_div_right (by simp), le_min_iff, mul_one, mul_div, abs_div, abs_of_pos p, div_le_iff₀ p, div_le_iff₀ p]
  --> ⊢ |↑(g.thin (g.m j % 2)) * g.z j| ≤ ↑… / 2 ^ 20 * g.b j g.k (g.E - 1) ∧ |↑(g.thin (g.m j % 2)) * g.z j| ≤ ↑1048576 / 2 ^ 20 * g.b j g.k (g.E - 1)
  refine ⟨by grw [abs_mul, In.z, b]; simp; linarith, ?_⟩
  --> ⊢ |↑(g.thin (g.m j % 2)) * g.z j| ≤ ↑1048576 / 2 ^ 20 * g.b j g.k (g.E - 1)
  replace a := a (Z := (g.thin (g.m j % 2) : ℝ) • g.u (g.m j % 2)) (fun e he => ?_) fun v _ a => (vert_le (hj v).1 a).2
  --> a : |(coeff (g.E - 1)) (↑(g.thin (g.m j % 2)) • g.u (g.m j % 2) * ∏ v ∈ range g.k, PowerSeries.mk (iVertex (j v)))| ≤ g.b j g.k (g.E - 1)
  · norm_num at a ⊢; /-> a : ↑(g.thin (g.m j % 2)) * |(coeff (g.E - 1)) (g.u (g.m j % 2) * …)| ≤ g.b j g.k (g.E - 1)  ⊢ ↑(g.thin (g.m j % 2)) * |g.z j| ≤ g.b j g.k (g.E - 1) -/ exact a
  --> e : ℕ;  he : e < g.E  ⊢ |(coeff e) (↑(g.thin (g.m j % 2)) • g.u (g.m j % 2))| ≤ (coeff e) (g.up g.c)
  rw [In.thin]; split <;> rename_i k <;> simp
  --> k : ∑ e ∈ range g.E, (iSize (g.start (g.m j % 2) e) 1024 - 32768) = 0 ∧ iSize (g.start (g.m j % 2) (g.E - 1)) 0 < 9
  --> ⊢ 32 * |(coeff e) (g.u (g.m j % 2))| ≤ (coeff e) (g.up g.c)
  · grw [s.size (by norm_num) he, Nat.le_of_sub_eq_zero (sum_eq_zero_iff.1 k.1 e (mem_range.2 he))]
    --> ⊢ 32 * (↑32768 / 2 ^ 20 * (coeff e) (g.up g.c)) ≤ (coeff e) (g.up g.c)
    exacts [by push_cast; linarith, (abs_nonneg _).trans (by simpa [abs_of_pos s.1, s.1] using (s.2.2 e he).le)]
  --> k : ¬(∑ e ∈ range g.E, (iSize (g.start (g.m j % 2) e) 1024 - 32768) = 0 ∧ iSize (g.start (g.m j % 2) (g.E - 1)) 0 < 9)
  --> ⊢ |(coeff e) (g.u (g.m j % 2))| ≤ (coeff e) (g.up g.c)
  · simpa [abs_of_pos s.1, s.1] using (s.2.2 e he).le

end Ready

end

end Inner
end

section -- H.Share
/-! The two components share every group, and each share is bounded. -/

namespace H.Shapes

open Finset PowerSeries Complex Numerics

set_option maxHeartbeats 200000

variable {S : Shapes} {W : Leaf → Weight} (hW : ∀ i, S.Mem i → (W i).Ok S i) (μ : ℕ) {l : Code}

theorem tilt_pos (i : Leaf) : 0 < tilt i := mass_pos ..

theorem Enc.valid {ent c JJ a i} (h : S.Enc ent c JJ a i) (pars : ℕ) : S.leaves.Valid (code c pars a i) :=
  ⟨Multiset.forall_mem_map_iff.2 fun t ht => ⟨mem_all.2 ⟨(h.head t (mem_range.1 ht)).mem, Nat.mod_lt _ (by simp)⟩, Nat.mod_lt _ two_pos⟩,
    (sum_map_code ..).trans h.η⟩

theorem Mem.card_legs {x : Leaf × ℕ} (h : S.Mem x.1) : (S.leaves.legs x).card = x.1.j := by
  simpa [leaves] using (mem_piAntidiag.1 h.J).1

@[simp] theorem card_sites (x : Leaf × ℕ) : (S.leaves.sites x).card = S.size x.1.c := by simp [leaves]

theorem graded_of_fits {w : Leaf × ℕ → ℝ⟦X⟧} (h : ∀ x, S.Mem x.1 → Fits (S.size x.1.c) (x.1.j + x.1.η) (w x)) : S.leaves.Graded w :=
  fun x hx => by rw [card_sites, (mem_all.1 hx).1.card_legs]; /-> ⊢ ∀ n < S.leaves.N, (coeff n) (w x) ≠ 0 → S.size x.1.c ≤ n ∧ x.1.j + S.leaves.eta x ≤ 2 * S.leaves.c * n -/ exact h x (mem_all.1 hx).1

theorem mem_of_valid (h : S.leaves.Valid l) {x} (hx : x ∈ l) : S.Mem x.1.1 := (mem_all.1 (h.1 x hx).1).1

theorem Mem.phase_eq {x : Leaf × ℕ} (hx : S.Mem x.1) {π : ℕ} (h : π < 2) (ω : ℕ) : I ^ S.phase x.1 x.2 π ω =
    (-I) ^ ((S.leaves.legs x).map fun v => (par v + π) % 2).sum * (-1) ^ ((x.2 + π) * (S.odd x.1 + x.1.η * (ω + π))) := by
  rw [← I_pow_three, ← I_sq, phase, ← (mem_piAntidiag.1 hx.J).1]
  --> ⊢ I ^ ((3 + 2 * x.2) * S.odd x.1 + 3 * π * (range (S.size x.1.c)).sum x.1.J + 2 * x.1.η * (x.2 + π) * (ω + π)) = (I ^ 3) ^ … * (I ^ 2) ^ …
  simp only [← pow_mul, ← pow_add, odd, leaves]
  --> ⊢ I ^ ((3 + 2 * x.2) * ∑ v ∈ range (S.size x.1.c), x.1.J v * par (S.site x.1.c v) + … + 2 * x.1.η * (x.2 + π) * (ω + π)) = I ^ (3 * (Multiset.map (fun v => (par v + π) % 2) (∑ v ∈ range (S.size x.1.c), x.1.J v • {turn x.2 (S.site x.1.c v)})).sum + 2 * ((x.2 + π) * (∑ v ∈ range (S.size x.1.c), x.1.J v * par (S.site x.1.c v) + x.1.η * (ω + π))))
  refine pow_eq_pow_of_modEq ?_ I_pow_four
  --> ⊢ … + 2 * x.1.η * (x.2 + π) * (ω + π) ≡ … + … [MOD 4]
  rw [← ZMod.natCast_eq_natCast_iff]
  --> ⊢ ↑(… + 2 * x.1.η * (x.2 + π) * (ω + π)) = ↑(… + …)
  induction range (S.size x.1.c) using cons_induction with
  --> ⊢ ↑((3 + 2 * x.2) * ∑ v ∈ ∅, x.1.J v * par (S.site x.1.c v) + 3 * π * ∅.sum x.1.J + 2 * x.1.η * (x.2 + π) * (ω + π)) = ↑(3 * (Multiset.map (fun v => (par v + π) % 2) (∑ v ∈ ∅, …)).sum + 2 * ((x.2 + π) * (∑ v ∈ ∅, x.1.J v * par (S.site x.1.c v) + x.1.η * (ω + π))))
  | empty => simp; /-> ⊢ 2 * ↑x.1.η * (↑x.2 + ↑π) * (↑ω + ↑π) = 2 * ((↑x.2 + ↑π) * (↑x.1.η * (↑ω + ↑π))) -/ ring
  | cons v s _ ih =>
    --> v : ℕ;  s : Finset ℕ;  h✝ : v ∉ s
    --> ih : ↑((3 + 2 * x.2) * ∑ v ∈ s, x.1.J v * par (S.site x.1.c v) + 3 * π * s.sum x.1.J + 2 * x.1.η * (x.2 + π) * (ω + π)) = ↑(3 * (Multiset.map (fun v => (par v + π) % 2) (∑ v ∈ s, x.1.J v • {turn x.2 (S.site x.1.c v)})).sum + 2 * ((x.2 + π) * (∑ v ∈ s, x.1.J v * par (S.site x.1.c v) + x.1.η * (ω + π))))
    --> ⊢ ↑((3 + 2 * x.2) * ∑ v ∈ cons v s h✝, x.1.J v * par (S.site x.1.c v) + 3 * π * (cons v s h✝).sum x.1.J + 2 * x.1.η * (x.2 + π) * (ω + π)) = ↑(3 * (Multiset.map (fun v => (par v + π) % 2) (∑ v ∈ cons v s h✝, …)).sum + 2 * ((x.2 + π) * (∑ v ∈ cons v s h✝, x.1.J v * par (S.site x.1.c v) + x.1.η * (ω + π))))
    simp only [sum_cons, Multiset.map_add, Multiset.sum_add, Multiset.map_nsmul, Multiset.sum_nsmul]
    obtain h' | h' := par_cases (S.site x.1.c v) <;> interval_cases π <;> simp [h'] at ih ⊢ <;> grind only

theorem Phi_eq (h : S.leaves.Valid l) : S.leaves.Phi l = (l.map fun x => (S.wt x.1.1.c / 8 : ℝ)).prod * S.Psi S.V l := by
  rw [Psi, mul_sum]
  --> ⊢ S.leaves.Phi l = ∑ i ∈ range 2, … * ∑ ω ∈ range ((Multiset.map (fun x => x.1.1.η % 2) l).sum / 2 + 1), I ^ (Multiset.map (fun x => S.phase x.1.1 x.1.2 ((x.2 + i) % 2) ω) l).sum * ↑(zsum wT (Multiset.map (fun x => S.V x.1.1 ((x.1.2 / 2 + x.2 + i) % 2) ((ω + x.2 + i) * x.1.1.η % 2)) l).prod)
  refine sum_congr rfl fun π _ => ?_
  --> π : ℕ;  x✝ : π ∈ range 2  ⊢ (long)
  obtain ⟨V, hV⟩ : ∃ V : Leaf → ℕ → ℕ → ℝ⟦X⟧, ∀ i α ω, ∑ F ∈ if i.mode = 0 then S.spread i.c i.η else {i.F},
    S.ways i F ω • S.raw i.c α (win (S.cap i.c (i.j + i.η) (i.J + F)) i.mode) (i.J + F) = V i α ω := ⟨_, fun _ _ _ => rfl⟩
  have h1 (i α ω) : S.V i α ω = if i.η = 2 then V i α 0 + V i α 1 else V i α ω := by
    simp only [Shapes.V, ite_smul, sum_ite_irrel, add_smul, sum_add_distrib, hV]
  have h2 (x) (hx : x ∈ l) (h0 : x.1.1.η = 0) (α ω) : V x.1.1 α (ω % 2) = V x.1.1 α 0 := by
    rw [← hV, ← hV, h0]; split <;> rename_i h1
    --> h1 : x.1.1.mode = 0
    --> ⊢ ∑ x_1 ∈ S.spread x.1.1.c 0, S.ways x.1.1 x_1 (ω % 2) • S.raw x.1.1.c α (win (S.cap x.1.1.c (x.1.1.j + 0) (x.1.1.J + x_1)) x.1.1.mode) (x.1.1.J + x_1) = ∑ x_1 ∈ S.spread x.1.1.c 0, S.ways x.1.1 x_1 0 • S.raw x.1.1.c α (win (S.cap x.1.1.c (x.1.1.j + 0) (x.1.1.J + x_1)) x.1.1.mode) (x.1.1.J + x_1)
    · simp [ways]
    --> h1 : ¬x.1.1.mode = 0
    --> ⊢ ∑ x_1 ∈ {x.1.1.F}, S.ways x.1.1 x_1 (ω % 2) • S.raw x.1.1.c α (win (S.cap x.1.1.c (x.1.1.j + 0) (x.1.1.J + x_1)) x.1.1.mode) (x.1.1.J + x_1) = ∑ x_1 ∈ {x.1.1.F}, S.ways x.1.1 x_1 0 • S.raw x.1.1.c α (win (S.cap x.1.1.c (x.1.1.j + 0) (x.1.1.J + x_1)) x.1.1.mode) (x.1.1.J + x_1)
    · simp [ways, show x.1.1.F = 0 by simpa [h0] using ((mem_of_valid h hx).hil h1).2]
  trans (l.map fun x => (S.wt x.1.1.c / 8 : ℝ)).prod * ∑ ω ∈ range 2, I ^ (l.map fun x => S.phase x.1.1 x.1.2 ((x.2 + π) % 2) ω).sum *
    zsum wT (l.map fun x => V x.1.1 ((x.1.2 / 2 + x.2 + π) % 2) ((ω + x.2 + π) % 2)).prod
  · rw [ofReal_sum, mul_sum, mul_sum]
    refine sum_congr rfl fun ω _ => ?_
    --> ω : ℕ;  x✝ : ω ∈ range 2
    --> ⊢ (-I) ^ (Multiset.map (fun x => (Multiset.map (fun v => (par v + x.2 + π) % 2) (S.leaves.legs x.1)).sum) l).sum * ↑(∑ n ∈ range S.leaves.N, S.leaves.w n * (coeff n) (Multiset.map (fun x => S.leaves.val x.1 ((x.2 + π) % 2) ω) l).prod) = … * (I ^ (Multiset.map (fun x => S.phase x.1.1 x.1.2 ((x.2 + π) % 2) ω) l).sum * ↑(zsum wT (Multiset.map (fun x => V x.1.1 ((x.1.2 / 2 + x.2 + π) % 2) ((ω + x.2 + π) % 2)) l).prod))
    have h3 (x π) : S.leaves.val x π ω = C _ * V x.1 _ _ := (smul_eq_C_mul _ _).trans (congrArg _ (hV ..))
    --> h3 : ∀ (x : Leaf × ℕ) (π : ℕ), S.leaves.val x π ω = C (↑(S.wt x.1.c) / 8 * (-1) ^ ((x.2 + π) * (S.odd x.1 + x.1.η * (ω + π)))) * V x.1 ((x.2 / 2 + π) % 2) ((ω + π) % 2)
    simp only [h3, Multiset.prod_map_mul, Multiset.prod_hom' l C, coeff_C_mul, mul_left_comm (S.leaves.w _)]
    --> ⊢ … * ↑(∑ x ∈ range S.leaves.N, (Multiset.map (fun i => ↑(S.wt i.1.1.c) / 8) l).prod * (Multiset.map (fun i => (-1) ^ ((i.1.2 + (i.2 + π) % 2) * (S.odd i.1.1 + i.1.1.η * (ω + (i.2 + π) % 2)))) l).prod * (S.leaves.w x * (coeff x) (Multiset.map (fun i => V i.1.1 ((i.1.2 / 2 + (i.2 + π) % 2) % 2) ((ω + (i.2 + π) % 2) % 2)) l).prod)) = …
    simp only [← mul_sum, ofReal_mul]
    --> ⊢ … * (↑… * ↑… * ↑(∑ i ∈ range S.leaves.N, S.leaves.w i * (coeff i) …)) = …
    simp only [← mul_assoc, zsum]
    --> ⊢ … * … * … * … = … * … * ↑(∑ n ∈ range lyN, wT n * (coeff n) …)
    rw [mul_comm (_ ^ _), mul_assoc _ (_ ^ _)]
    --> ⊢ … * ((-I) ^ (Multiset.map (fun x => (Multiset.map (fun v => (par v + x.2 + π) % 2) (S.leaves.legs x.1)).sum) l).sum * …) * … = …
    congr 2
    swap; simp only [Nat.add_mod_mod, add_assoc]; /-> ⊢ ∑ x ∈ range S.leaves.N, S.leaves.w x * (coeff x) (Multiset.map (fun x => V x.1.1 ((x.1.2 / 2 + (x.2 + π)) % 2) ((ω + (x.2 + π)) % 2)) l).prod = ∑ x ∈ range lyN, wT x * (coeff x) (Multiset.map (fun x => V x.1.1 ((x.1.2 / 2 + (x.2 + π)) % 2) ((ω + (x.2 + π)) % 2)) l).prod -/ rfl
    --> ⊢ (-I) ^ (Multiset.map (fun x => (Multiset.map (fun v => (par v + x.2 + π) % 2) (S.leaves.legs x.1)).sum) l).sum * ↑(Multiset.map (fun i => (-1) ^ ((i.1.2 + (i.2 + π) % 2) * (S.odd i.1.1 + i.1.1.η * (ω + (i.2 + π) % 2)))) l).prod = I ^ (Multiset.map (fun x => S.phase x.1.1 x.1.2 ((x.2 + π) % 2) ω) l).sum
    have h3 (z : ℂ) (f : _ → ℕ) : z ^ (l.map f).sum = (l.map (z ^ f ·)).prod :=
      Multiset.induction_on l (by simp) (by simp +contextual [pow_add])
    rw [h3, h3, ← ofRealHom_eq_coe, ← Multiset.prod_hom', ← Multiset.prod_map_mul]
    --> ⊢ (Multiset.map (fun i => (-I) ^ (Multiset.map (fun v => (par v + i.2 + π) % 2) (S.leaves.legs i.1)).sum * ofRealHom ((-1) ^ …)) l).prod = (Multiset.map (fun x => I ^ …) l).prod
    congr! 2 with x hx
    --> x : (Leaf × ℕ) × ℕ;  hx : x ∈ l
    --> ⊢ (-I) ^ (Multiset.map (fun v => (par v + x.2 + π) % 2) (S.leaves.legs x.1)).sum * ofRealHom ((-1) ^ ((x.1.2 + (x.2 + π) % 2) * (S.odd x.1.1 + x.1.1.η * (ω + (x.2 + π) % 2)))) = …
    simp [(mem_of_valid h hx).phase_eq (Nat.mod_lt _ two_pos), add_assoc]
  congr 1
  --> ⊢ ∑ ω ∈ range 2, I ^ (Multiset.map (fun x => S.phase x.1.1 x.1.2 ((x.2 + π) % 2) ω) l).sum * ↑(zsum wT (Multiset.map (fun x => V x.1.1 ((x.1.2 / 2 + x.2 + π) % 2) ((ω + x.2 + π) % 2)) l).prod) = ∑ ω ∈ …, I ^ (Multiset.map (fun x => S.phase x.1.1 x.1.2 ((x.2 + π) % 2) ω) l).sum * ↑(zsum wT (Multiset.map (fun x => S.V x.1.1 ((x.1.2 / 2 + x.2 + π) % 2) ((ω + x.2 + π) * x.1.1.η % 2)) l).prod)
  have h3 : (l.map (·.1.1.η)).sum = 2 := h.2
  by_cases! h4 : ∃ x ∈ l, x.1.1.η = 2
  --> h4 : ∃ x ∈ l, x.1.1.η = 2
  · obtain ⟨x, hx, h4⟩ := h4
    --> x : (Leaf × ℕ) × ℕ;  hx : x ∈ l;  h4 : x.1.1.η = 2
    obtain ⟨l, rfl⟩ := Multiset.exists_cons_of_mem hx
    --> l : Multiset ((Leaf × ℕ) × ℕ);  h : S.leaves.Valid (x ::ₘ l)
    --> h2 : ∀ x_1 ∈ x ::ₘ l, x_1.1.1.η = 0 → ∀ (α ω : ℕ), V x_1.1.1 α (ω % 2) = V x_1.1.1 α 0
    --> h3 : (Multiset.map (fun x => x.1.1.η) (x ::ₘ l)).sum = 2;  hx : x ∈ x ::ₘ l
    --> ⊢ ∑ ω ∈ range 2, I ^ (Multiset.map … (x ::ₘ l)).sum * ↑(zsum wT (Multiset.map … (x ::ₘ l)).prod) = ∑ ω ∈ range ((Multiset.map (fun x => x.1.1.η % 2) (x ::ₘ l)).sum / 2 + 1), I ^ (Multiset.map … (x ::ₘ l)).sum * ↑(zsum wT (Multiset.map … (x ::ₘ l)).prod)
    replace h3 : ∀ x ∈ l, x.1.1.η = 0 := Multiset.forall_mem_map_iff.1 (Multiset.sum_eq_zero_iff.1 (by simpa [h4] using h3))
    have h5 (ω π) : I ^ S.phase x.1.1 x.1.2 π ω = I ^ S.phase x.1.1 x.1.2 π 0 := by simp only [phase, h4, pow_add I, mul_assoc 4, pow_mul I 4, I_pow_four, one_pow, Nat.reduceMul]
    have h6 (x) (hx : x ∈ l) (π) : S.phase x.1.1 x.1.2 π 1 = S.phase x.1.1 x.1.2 π 0 := by simp [phase, h3 x hx]
    obtain h | h := (x.2 + π).mod_two_eq_zero_or_one <;>
      simp +contextual [h1, h3, h4, h2, h5 1, h6, pow_add, sum_range_succ, zsum, add_mul, mul_add, sum_add_distrib, add_assoc, ← Nat.add_mod_mod 1 (x.2 + π), h]
    --> h : (x.2 + π) % 2 = 1  ⊢ (long)
    all_goals ring
  --> h4 : ∀ x ∈ l, x.1.1.η ≠ 2
  replace h4 (x) (hx : x ∈ l) : x.1.1.η < 2 := (mem_of_valid h hx).η.lt_of_ne (h4 x hx)
  rw [Multiset.map_congr rfl fun x hx => Nat.mod_eq_of_lt (h4 x hx), h3]
  --> ⊢ … = ∑ ω ∈ range (2 / 2 + 1), …
  congr! 6 with ω _ x hx
  --> ω : ℕ;  a✝ : ω ∈ range (2 / 2 + 1);  x : (Leaf × ℕ) × ℕ;  hx : x ∈ l
  --> ⊢ V x.1.1 ((x.1.2 / 2 + x.2 + π) % 2) ((ω + x.2 + π) % 2) = S.V x.1.1 ((x.1.2 / 2 + x.2 + π) % 2) ((ω + x.2 + π) * x.1.1.η % 2)
  obtain h | h := Nat.le_one_iff_eq_zero_or_eq_one.1 (Nat.le_of_lt_succ (h4 x hx)) <;> simp [h1, h, h2 x hx]

include hW

theorem weight_nonneg {i : Leaf} (h : S.Mem i) {n : ℕ} (hn : n < lyN) : 0 ≤ S.weight W n i := mul_nonneg (by simp) ((hW i h).pos n hn)

theorem graded_bar : S.leaves.Graded (S.bar W μ) := graded_of_fits fun x hx n hn h =>
  (hW _ hx).graded n hn fun e => h (by simp [bar, weight, e])

theorem Psi_bounds [Num.Facts] (h : S.leaves.Valid l) : let b := 2 * zsum wT (l.map fun x => (W x.1.1).bar).prod
    ‖S.Psi S.V l‖ ≤ b ∧ ‖S.Psi (fun i => (W i).val) l‖ ≤ b ∧ ‖S.Psi S.V l - S.Psi (fun i => (W i).val) l‖ ≤ (l.map fun x => (W x.1.1).err).sum * b := by
  have p : (l.map (·.1.1.η % 2)).sum ≤ 2 := (Multiset.sum_map_le_sum_map _ _ fun _ _ => Nat.mod_le _ _).trans_eq h.2
  choose! T e m s using fun x (hx : x ∈ l) => (hW _ (mem_of_valid h hx)).lanes
  --> T : (Leaf × ℕ) × ℕ → ℕ → ℝ⟦X⟧;  e : ∀ x ∈ l, 0 ≤ (W x.1.1).err
  --> m : ∀ x ∈ l, Holder (T x) (W x.1.1).bar
  --> s : ∀ x ∈ l, ∀ α < 2, Small x.1.1.η (fun x_1 => S.V x.1.1 α) (T x α) ∧ Small x.1.1.η (fun x_1 => (W x.1.1).val α) (T x α) ∧ Small x.1.1.η (fun x_1 => S.V x.1.1 α - (W x.1.1).val α) ((W x.1.1).err • T x α)
  replace m := Holder.prod fun x hx => (m x hx).shift (x.1.2 / 2 + x.2)
  --> m : Holder (fun π => (Multiset.map (fun x => T x ((x.1.2 / 2 + x.2 + π) % 2)) l).prod) (Multiset.map (fun x => (W x.1.1).bar) l).prod
  have h2 (π : ℕ) := Maj2.prod fun x hx => have s := s x hx _ ((x.1.2 / 2 + x.2 + π).mod_lt two_pos)
    And.intro (s.1.maj2 0 x.2 π) <| And.intro (s.2.1.maj2 0 x.2 π) (s.2.2.maj2 0 x.2 π)
  refine ⟨m.norm_le p fun π _ => (h2 π).1, m.norm_le p fun π _ => (h2 π).2.1, ?_⟩
  --> ⊢ … ≤ … * (2 * zsum wT (Multiset.map (fun x => (W x.1.1).bar) l).prod)
  simp only [Psi, zsum, ← sum_sub_distrib, ← mul_sub, ← ofReal_sub, ← map_sub]
  refine ((m.smul (Multiset.sum_nonneg (Multiset.forall_mem_map_iff.2 e))).norm_le p fun π _ => by exact (h2 π).2.2).trans_eq ?_
  --> ⊢ 2 * zsum wT (… • …) = (Multiset.map (fun x => (W x.1.1).err) l).sum * (2 * ∑ n ∈ range lyN, wT n * (coeff n) (Multiset.map (fun x => (W x.1.1).bar) l).prod)
  simp [zsum, mul_left_comm (wT _), ← mul_sum]; /-> ⊢ 2 * (… * ∑ i ∈ range lyN, wT i * (coeff i) …) = … -/ ring

variable [F : Num.Facts] (h : S.leaves.Valid l) {τ e : ℝ}
include h

theorem den_bounds (hτ : 0 ≤ τ) : 0 ≤ den W τ l ∧ 2 * zsum wT (l.map fun x => (W x.1.1).bar).prod ≤ hBeta / 65536 * den W τ l := by
  have h0 := Pos.prod fun x hx => (hW _ (mem_of_valid h hx)).pos
  --> h0 : Pos (Multiset.map (fun x => (W x.1.1).bar) l).prod
  refine ⟨mul_nonneg zero_le_two (h0.zsum_nonneg fun _ _ => by unfold wM; positivity), ?_⟩
  --> ⊢ 2 * zsum wT (Multiset.map (fun x => (W x.1.1).bar) l).prod ≤ ↑hBeta / 65536 * den W τ l
  simp only [den, zsum, mul_sum]
  --> ⊢ ∑ i ∈ range lyN, 2 * (wT i * (coeff i) …) ≤ ∑ i ∈ range lyN, ↑hBeta / 65536 * (2 * (wM τ i * (coeff i) (Multiset.map (fun x => (W x.1.1).bar) l).prod))
  refine sum_le_sum fun n hn => ?_
  --> n : ℕ;  hn : n ∈ range lyN
  --> ⊢ 2 * (wT n * (coeff n) …) ≤ ↑hBeta / 65536 * (2 * (wM τ n * (coeff n) …))
  have := (F.out.2.1.2 n (mem_range.1 hn)).2
  --> this : lyW n ≤ hBeta * hM 0 n
  have h0 := h0 n (mem_range.1 hn)
  --> h0 : 0 ≤ (coeff n) (Multiset.map (fun x => (W x.1.1).bar) l).prod
  rify at this
  --> this : ↑(lyW n) ≤ ↑hBeta * ↑(hM 0 n)
  grw [wM, wT, ← hτ]; /-> ⊢ 2 * (↑(lyW n) / 4294967296 * …) ≤ ↑hBeta / 65536 * (2 * ((↑(hM 0 n) + 0 * ↑(hM 1 n)) / 65536 * …)) -/ linarith [mul_le_mul_of_nonneg_right this h0]

theorem norm_ratio_le (hτ : 0 ≤ τ) : ‖S.Psi S.V l / den W τ l‖ ≤ hBeta / 65536 ∧ ‖S.Psi (fun i => (W i).val) l / den W τ l‖ ≤ hBeta / 65536 := by
  obtain ⟨h0, h1⟩ := den_bounds hW h hτ
  --> h0 : 0 ≤ den W τ l
  --> h1 : 2 * zsum wT (Multiset.map (fun x => (W x.1.1).bar) l).prod ≤ ↑hBeta / 65536 * den W τ l
  simp only [norm_div, Complex.norm_of_nonneg h0]
  --> ⊢ ‖S.Psi S.V l‖ / den W τ l ≤ ↑hBeta / 65536 ∧ ‖S.Psi (fun i => (W i).val) l‖ / den W τ l ≤ ↑hBeta / 65536
  refine ((Psi_bounds hW h).imp_right (·.1)).imp ?_ ?_ <;> exact fun h => div_le_of_le_mul₀ h0 (by positivity) (h.trans h1)

theorem norm_ratio_sub_le (hτ : 0 ≤ τ) (h2 : 0 ≤ e) (he : (l.map fun x => (W x.1.1).err).sum ≤ e) :
    ‖S.Psi S.V l / den W τ l - S.Psi (fun i => (W i).val) l / den W τ l‖ ≤ e := by
  obtain ⟨h0, h1⟩ := den_bounds hW h hτ
  --> h0 : 0 ≤ den W τ l
  --> h1 : 2 * zsum wT (Multiset.map (fun x => (W x.1.1).bar) l).prod ≤ ↑hBeta / 65536 * den W τ l
  obtain ⟨a, -, b⟩ := Psi_bounds hW h
  --> a : ‖S.Psi S.V l‖ ≤ 2 * zsum wT (Multiset.map (fun x => (W x.1.1).bar) l).prod
  --> b : ‖S.Psi S.V l - S.Psi (fun i => (W i).val) l‖ ≤ (Multiset.map (fun x => (W x.1.1).err) l).sum * (2 * zsum wT (Multiset.map (fun x => (W x.1.1).bar) l).prod)
  replace a := (norm_nonneg _).trans a
  --> a : 0 ≤ 2 * zsum wT (Multiset.map (fun x => (W x.1.1).bar) l).prod
  rw [← sub_div, norm_div, Complex.norm_of_nonneg h0]
  --> ⊢ ‖S.Psi S.V l - S.Psi (fun i => (W i).val) l‖ / den W τ l ≤ e
  exact div_le_of_le_mul₀ h0 h2 (by grw [b, he, h1, F.out.2.1.1]; /-> ⊢ e * (↑65536 / 65536 * den W τ l) ≤ e * den W τ l -/ simp)

theorem norm_target_le_one : ‖S.target W l‖ ≤ 1 := by
  rw [target]; split; /-> h✝ : Plain (Multiset.map (fun x => x.1.1) l)  ⊢ ‖0‖ ≤ 1 -/ simp
  --> h✝ : ¬Plain (Multiset.map (fun x => x.1.1) l)
  --> ⊢ ‖S.leaves.Phi l / ↑(Multiset.map (fun x => ↑(S.wt x.1.1.c) / 8) l).prod / ↑(den W (Multiset.map (fun x => tilt x.1.1) l).prod l)‖ ≤ 1
  grw [Phi_eq h, mul_div_right_comm, mul_div_assoc, norm_mul, norm_div, div_self_le_one,
    (norm_ratio_le hW h (Multiset.prod_map_nonneg fun _ _ => (tilt_pos _).le)).1, F.out.2.1.1]; /-> ⊢ 1 * (↑65536 / 65536) ≤ 1 -/ simp

variable (hS : S.Ok)
include hS

omit hW F in
theorem prod_wt_pos : 0 < (l.map fun x => (S.wt x.1.1.c / 8 : ℝ)).prod :=
  Multiset.prod_pos (Multiset.forall_mem_map_iff.2 fun x hx => by positivity [(hS.size _ (mem_of_valid h hx).c).2.2])

omit hW F in
theorem target_eq : S.target W l = if Plain (l.map (·.1.1)) then 0 else S.Psi S.V l / den W (l.map (tilt ·.1.1)).prod l := by
  rw [target, Phi_eq h, mul_div_cancel_left₀ _ (ofReal_ne_zero.2 (prod_wt_pos h hS).ne')]

theorem sum_target : (∑ μ ∈ range 2, ∑ n ∈ range lyN, hM μ n / 32768 * coeff n (l.map (S.bar W μ ·.1)).prod : ℝ) * S.target W l =
    if Plain (l.map (·.1.1)) then 0 else S.leaves.Phi l := by
  have h1 (μ x) : S.bar W μ x = C (tilt x.1 ^ μ * (S.wt x.1.c / 8)) * (W x.1).bar := by
    ext; rw [coeff_C_mul, bar, coeff_mk, weight]; /-> ⊢ tilt x.1 ^ μ * (↑(S.wt x.1.c) * (coeff n✝) (W x.1).bar) / 8 = tilt x.1 ^ μ * (↑(S.wt x.1.c) / 8) * (coeff n✝) (W x.1).bar -/ ring
  rw [show ∑ μ ∈ range 2, _ = (l.map fun x => (S.wt x.1.1.c / 8 : ℝ)).prod * den W (l.map (tilt ·.1.1)).prod l from ?_, target]
  --> ⊢ (↑((Multiset.map (fun x => ↑(S.wt x.1.1.c) / 8) l).prod * den W (Multiset.map (fun x => tilt x.1.1) l).prod l) * if … then 0 else S.leaves.Phi l / ↑(Multiset.map (fun x => ↑(S.wt x.1.1.c) / 8) l).prod / ↑(den W (Multiset.map (fun x => tilt x.1.1) l).prod l)) = if Plain (Multiset.map (fun x => x.1.1) l) then 0 else S.leaves.Phi l
  · split; /-> h✝ : Plain (Multiset.map (fun x => x.1.1) l)  ⊢ ↑((Multiset.map (fun x => ↑(S.wt x.1.1.c) / 8) l).prod * den W (Multiset.map (fun x => tilt x.1.1) l).prod l) * 0 = 0 -/ simp
    --> h✝ : ¬Plain (Multiset.map (fun x => x.1.1) l)  ⊢ … * (… / …) = S.leaves.Phi l
    rw [div_div, ← ofReal_mul]
    --> ⊢ … * (S.leaves.Phi l / ↑(… * den W … l)) = S.leaves.Phi l
    refine mul_div_cancel_of_imp' fun e => ?_
    --> e : ↑((Multiset.map (fun x => ↑(S.wt x.1.1.c) / 8) l).prod * den W (Multiset.map (fun x => tilt x.1.1) l).prod l) = 0
    --> ⊢ S.leaves.Phi l = 0
    rw [ofReal_eq_zero, mul_eq_zero_iff_left (prod_wt_pos h hS).ne'] at e
    --> e : den W (Multiset.map (fun x => tilt x.1.1) l).prod l = 0
    rw [Phi_eq h, norm_le_zero_iff.1 ((Psi_bounds hW h).1.trans ((den_bounds hW h (Multiset.prod_map_nonneg fun _ _ => (tilt_pos _).le)).2.trans_eq
      (mul_eq_zero_of_right _ e))), mul_zero]
  --> ⊢ ∑ μ ∈ range 2, … = (Multiset.map (fun x => ↑(S.wt x.1.1.c) / 8) l).prod * den W (Multiset.map (fun x => tilt x.1.1) l).prod l
  simp only [h1, Multiset.prod_map_mul, Multiset.prod_hom' l C, coeff_C_mul, den, zsum, mul_sum, sum_comm (s := range 2)]
  --> ⊢ ∑ y ∈ range lyN, ∑ x ∈ range 2, ↑(hM x y) / 32768 * ((Multiset.map (fun i => tilt i.1.1 ^ x) l).prod * (Multiset.map (fun i => ↑(S.wt i.1.1.c) / 8) l).prod * (coeff y) (Multiset.map (fun i => (W i.1.1).bar) l).prod) = ∑ i ∈ range lyN, (Multiset.map (fun i => ↑(S.wt i.1.1.c) / 8) l).prod * (2 * (wM … i * (coeff i) (Multiset.map (fun i => (W i.1.1).bar) l).prod))
  exact sum_congr rfl fun _ _ => by simp [sum_range_succ, wM, -Multiset.prod_map_div]; /-> x✝¹ : ℕ;  x✝ : x✝¹ ∈ range lyN  ⊢ ↑(hM 0 x✝¹) / 32768 * (… * (coeff x✝¹) …) + ↑(hM 1 x✝¹) / 32768 * (… * (Multiset.map (fun i => ↑(S.wt i.1.1.c) / 8) l).prod * (coeff x✝¹) …) = (Multiset.map (fun i => ↑(S.wt i.1.1.c) / 8) l).prod * (2 * ((↑(hM 0 x✝¹) + (Multiset.map (fun x => tilt x.1.1) l).prod * ↑(hM 1 x✝¹)) / 65536 * (coeff x✝¹) (Multiset.map (fun i => (W i.1.1).bar) l).prod)) -/ ring

end H.Shapes
end

section -- Inner.Setup
/-! The target as one sum over the degrees of all Hilbert sites. -/

namespace Inner

open Finset PowerSeries H Numerics Shape Complex Prob

set_option maxHeartbeats 200000

noncomputable section

def vert (a r : ℕ) : ℝ⟦X⟧ := .mk fun e => (a + r).choose a / mass 146 0 * (hG (e + 1) (a + r) / mass 110 0)

def Same (A B : ℝ⟦X⟧) : Prop := ∀ e < 12, coeff e A = coeff e B

theorem Same.mul {A B Y Z} (h : Same Z A) (k : Same Y B) : Same (Z * Y) (A * B) := fun e he => by
  --> ⊢ (coeff e) (Z * Y) = (coeff e) (A * B)
  rw [conv, conv]; /-> ⊢ ∑ h ∈ range (e + 1), (coeff h) Z * (coeff (e - h)) Y = ∑ h ∈ range (e + 1), (coeff h) A * (coeff (e - h)) B -/ exact sum_congr rfl fun i hi => by rw [h _ ((mem_range.1 hi).trans_le he), k _ (by omega)]

theorem Same.prod {A B : ℕ → ℝ⟦X⟧} {s} (h : ∀ v ∈ s, Same (A v) (B v)) : Same (∏ v ∈ s, A v) (∏ v ∈ s, B v) := by
  simp only [← prod_attach s]; /-> ⊢ Same (∏ x ∈ s.attach, A ↑x) (∏ x ∈ s.attach, B ↑x) -/ exact prod_hom_rel (fun _ _ => rfl) fun v _ _ => (h v v.2).mul

/-- `A` is `B`, shifted by `k` orders, and scaled as `n` factors of order 256. -/
def Shift (k n : ℕ) (A B : ℝ⟦X⟧) : Prop := ∃ C, A = X ^ k * C ∧ Same C (mass 256 0 ^ n • B)

theorem Shift.prod {A B : ℕ → ℝ⟦X⟧} {k n : ℕ → ℕ} {c} (h : ∀ v < c, Shift (k v) (n v) (A v) (B v)) :
    Shift (∑ v ∈ range c, k v) (∑ v ∈ range c, n v) (∏ v ∈ range c, A v) (∏ v ∈ range c, B v) := by
  choose! C a b using fun v hv => h v (mem_range.1 hv)
  --> C : ℕ → ℝ⟦X⟧;  a : ∀ v ∈ range c, A v = X ^ k v * C v
  --> b : ∀ v ∈ range c, Same (C v) (mass 256 0 ^ n v • B v)
  exact ⟨_, by rw [prod_congr rfl a, prod_mul_distrib, prod_pow_eq_pow_sum], by rw [← prod_pow_eq_pow_sum, ← prod_smul]; /-> ⊢ Same (∏ x ∈ range c, C x) (∏ i ∈ range c, mass 256 0 ^ n i • B i) -/ exact .prod b⟩

theorem mass_shift {n : ℕ} (h : n ≤ 256) (l : ℕ) : mass n l = mass 256 0 * pw (l + (256 - n) * 175921860444160 : ℕ) := by
  generalize 256 = m at *
  --> m : ℕ;  h : n ≤ m  ⊢ mass n l = mass m 0 * pw ↑(l + (m - n) * 175921860444160)
  obtain ⟨m, rfl⟩ := exists_add_of_le h
  --> h : n ≤ n + m  ⊢ mass n l = mass (n + m) 0 * pw ↑(l + (n + m - n) * 175921860444160)
  have := pw_octave 10
  --> this : pw (↑10 * 2 ^ 44) = (2 ^ 10)⁻¹
  norm_num at this; simp [mass, pw_add, ← pw_mul, this, pow_add]; /-> this : pw 175921860444160 = 1 / 1024  ⊢ 1024 ^ n * pw ↑l = 1024 ^ n * 1024 ^ m * (pw ↑l * (1024 ^ m)⁻¹) -/ field_simp

theorem hG_lt {e d : ℕ} (h : hG e d ≠ 0) : (e < lyN ∧ d % 2 = 0 ∧ 4 ≤ d) ∧ d < 2 * (lyC * lyN) ∧ (lyN ≤ 13 → lyC ≤ 12 → d ≤ 288) := by
  obtain ⟨a, b, c, d⟩ := hG_ne_zero h
  --> h : hG e d✝ ≠ 0;  a : e < lyN;  b : d✝ % 2 = 0;  c : 4 ≤ d✝;  d : d✝ ≤ 2 * lyC * e
  --> ⊢ (e < lyN ∧ d✝ % 2 = 0 ∧ 4 ≤ d✝) ∧ d✝ < 2 * (lyC * lyN) ∧ (lyN ≤ 13 → lyC ≤ 12 → d✝ ≤ 288)
  exact ⟨⟨a, b, c⟩, by nlinarith [show 0 < lyC by nlinarith], fun _ _ => by nlinarith⟩

theorem wick_half [H.Num.Facts] {A k} {a : ℕ → ℕ} {s w : ℕ → Finset ℕ} (h : ∀ v < k, ∀ j, (j ∈ w v → a v ≤ 2 * j) ∧
    (2 ≤ j ∧ j < 145 ∧ j < lyC * lyN ∧ a v ≤ 2 * j → (j ∈ w v ↔ 2 * j - a v ∈ s v))) : wick A k s (vert <| a ·) = ∑ j ∈ cube k w,
      (mom A k (fun v => 2 * j v - a v) * ∏ v ∈ range k, (a v + (2 * j v - a v)).choose (a v) / mass 146 0) • ∏ v ∈ range k, .mk (iVertex (j v)) := by
  have b {x : ℝ} {r : ℕ → ℕ} (e : x • ∏ v ∈ range k, vert (a v) (r v) ≠ 0) v (hv : v < k) : ∃ j, a v + r v = 2 * j ∧ 2 ≤ j ∧ j < 145 ∧ j < lyC * lyN := by
    obtain ⟨n, e⟩ := exists_coeff_ne_zero_iff_ne_zero.2 (mt (prod_eq_zero (f := fun v => vert (a v) (r v)) (mem_range.2 hv)) (right_ne_zero_of_smul e))
    --> n : ℕ;  e : (coeff n) (vert (a v) (r v)) ≠ 0
    have := hG_lt (e := n + 1) (d := a v + r v) fun k => by simp [vert, k] at e
    --> this : (n + 1 < lyN ∧ (a v + r v) % 2 = 0 ∧ 4 ≤ a v + r v) ∧ a v + r v < 2 * (lyC * lyN) ∧ (lyN ≤ 13 → lyC ≤ 12 → a v + r v ≤ 288)
    exact ⟨(a v + r v) / 2, by have := H.Num.Facts.out.1; /-> this : 4 ≤ lyN ∧ lyN ≤ 13 ∧ 2 ≤ lyC ∧ lyC ≤ 12  ⊢ a v + r v = 2 * ((a v + r v) / 2) ∧ 2 ≤ (a v + r v) / 2 ∧ (a v + r v) / 2 < 145 ∧ (a v + r v) / 2 < lyC * lyN -/ omega⟩
  trans ∑ j ∈ cube k w, mom A k (fun v => 2 * j v - a v) • ∏ v ∈ range k, vert (a v) (2 * j v - a v)
  --> ⊢ (wick A k s fun x => vert (a x)) = ∑ j ∈ cube k w, (mom A k fun v => 2 * j v - a v) • ∏ v ∈ range k, vert (a v) (2 * j v - a v)
  · symm; refine sum_bij_ne_zero (fun j _ _ v => 2 * j v - a v) ?_ ?_ ?_ fun _ _ _ => rfl <;> simp only [mem_cube, funext_iff]
    --> ⊢ ∀ (a_1 : ℕ → ℕ), ((∀ v < k, a_1 v ∈ w v) ∧ ∀ (v : ℕ), a_1 v ≠ 0 → v < k) → (mom A k fun v => 2 * a_1 v - a v) • ∏ v ∈ range k, vert (a v) (2 * a_1 v - a v) ≠ 0 → (∀ v < k, 2 * a_1 v - a v ∈ s v) ∧ ∀ (v : ℕ), 2 * a_1 v - a v ≠ 0 → v < k
    · exact fun j hj e => ⟨fun v hv => ((h v hv _).2 (by obtain ⟨_, _⟩ := b e v hv; have := (h v hv _).1 (hj.1 v hv); omega)).1 (hj.1 v hv), fun v _ => hj.2 v (by omega)⟩
    --> ⊢ ∀ (a₁ : ℕ → ℕ), ((∀ v < k, a₁ v ∈ w v) ∧ ∀ (v : ℕ), a₁ v ≠ 0 → v < k) → (mom A k fun v => 2 * a₁ v - a v) • ∏ v ∈ range k, vert (a v) (2 * a₁ v - a v) ≠ 0 → ∀ (a₂ : ℕ → ℕ), ((∀ v < k, a₂ v ∈ w v) ∧ ∀ (v : ℕ), a₂ v ≠ 0 → v < k) → (mom A k fun v => 2 * a₂ v - a v) • ∏ v ∈ range k, vert (a v) (2 * a₂ v - a v) ≠ 0 → (∀ (x : ℕ), 2 * a₁ x - a x = 2 * a₂ x - a x) → ∀ (x : ℕ), a₁ x = a₂ x
    · intro j hj _ i hi _ e v
      --> j : ℕ → ℕ;  hj : (∀ v < k, j v ∈ w v) ∧ ∀ (v : ℕ), j v ≠ 0 → v < k
      --> h₁₂✝ : (mom A k fun v => 2 * j v - a v) • ∏ v ∈ range k, vert (a v) (2 * j v - a v) ≠ 0;  i : ℕ → ℕ
      --> hi : (∀ v < k, i v ∈ w v) ∧ ∀ (v : ℕ), i v ≠ 0 → v < k
      --> h₂₂✝ : (mom A k fun v => 2 * i v - a v) • ∏ v ∈ range k, vert (a v) (2 * i v - a v) ≠ 0
      --> e : ∀ (x : ℕ), 2 * j x - a x = 2 * i x - a x;  v : ℕ  ⊢ j v = i v
      have := fun hv => And.intro ((h v hv _).1 (hj.1 v hv)) ((h v hv _).1 (hi.1 v hv)); have := e v; have := hj.2 v; have := hi.2 v; /-> this✝² : v < k → a v ≤ 2 * j v ∧ a v ≤ 2 * i v;  this✝¹ : 2 * j v - a v = 2 * i v - a v;  this✝ : j v ≠ 0 → v < k;  this : i v ≠ 0 → v < k -/ omega
    --> ⊢ ∀ (b : ℕ → ℕ), ((∀ v < k, b v ∈ s v) ∧ ∀ (v : ℕ), b v ≠ 0 → v < k) → mom A k b • ∏ x ∈ range k, vert (a x) (b x) ≠ 0 → ∃ a_3, ∃ (_ : (∀ v < k, a_3 v ∈ w v) ∧ ∀ (v : ℕ), a_3 v ≠ 0 → v < k) (_ : (mom A k fun v => 2 * a_3 v - a v) • ∏ v ∈ range k, vert (a v) (2 * a_3 v - a v) ≠ 0), ∀ (x : ℕ), 2 * a_3 x - a x = b x
    intro r hr e
    --> r : ℕ → ℕ;  hr : (∀ v < k, r v ∈ s v) ∧ ∀ (v : ℕ), r v ≠ 0 → v < k
    --> e : mom A k r • ∏ x ∈ range k, vert (a x) (r x) ≠ 0
    --> ⊢ ∃ a_1, ∃ (_ : (∀ v < k, a_1 v ∈ w v) ∧ ∀ (v : ℕ), a_1 v ≠ 0 → v < k) (_ : (mom A k fun v => 2 * a_1 v - a v) • ∏ v ∈ range k, vert (a v) (2 * a_1 v - a v) ≠ 0), ∀ (x : ℕ), 2 * a_1 x - a x = r x
    choose! j c using b e
    --> j : ℕ → ℕ;  c : ∀ v < k, a v + r v = 2 * j v ∧ 2 ≤ j v ∧ j v < 145 ∧ j v < lyC * lyN
    have d v : 2 * (if v < k then j v else 0) - a v = r v := by have := c v; have := hr.2 v; /-> this✝ : v < k → a v + r v = 2 * j v ∧ 2 ≤ j v ∧ j v < 145 ∧ j v < lyC * lyN;  this : r v ≠ 0 → v < k -/ split <;> omega
    refine ⟨_, ⟨fun v hv => ((h v hv _).2 ?_).2 (d v ▸ hr.1 v hv), by simp +contextual⟩, by simpa only [d], d⟩
    --> v : ℕ;  hv : v < k
    --> ⊢ (2 ≤ if v < k then j v else 0) ∧ (if v < k then j v else 0) < 145 ∧ (if v < k then j v else 0) < lyC * lyN ∧ a v ≤ 2 * if v < k then j v else 0
    have := c v hv; rw [if_pos hv]; /-> this : a v + r v = 2 * j v ∧ 2 ≤ j v ∧ j v < 145 ∧ j v < lyC * lyN  ⊢ 2 ≤ j v ∧ j v < 145 ∧ j v < lyC * lyN ∧ a v ≤ 2 * j v -/ omega
  --> ⊢ ∑ j ∈ cube k w, (mom A k fun v => 2 * j v - a v) • ∏ v ∈ range k, vert (a v) (2 * j v - a v) = …
  refine sum_congr rfl fun j hj => ?_
  --> j : ℕ → ℕ;  hj : j ∈ cube k w
  --> ⊢ (mom A k fun v => 2 * j v - a v) • ∏ v ∈ range k, vert (a v) (2 * j v - a v) = ((mom A k fun v => 2 * j v - a v) * ∏ v ∈ range k, ↑((a v + (2 * j v - a v)).choose (a v)) / mass 146 0) • ∏ v ∈ range k, PowerSeries.mk (iVertex (j v))
  rw [mul_smul, ← prod_smul]; congr! 2 with v hv
  --> v : ℕ;  hv : v ∈ range k
  --> ⊢ vert (a v) (2 * j v - a v) = (… / mass 146 0) • PowerSeries.mk (iVertex (j v))
  rw [mem_range] at hv; ext e
  --> hv : v < k;  e : ℕ
  --> ⊢ (coeff e) (vert (a v) (2 * j v - a v)) = (coeff e) (… • PowerSeries.mk (iVertex (j v)))
  simp only [vert, Nat.add_sub_cancel' ((h v hv _).1 ((mem_cube.1 hj).1 v hv)), map_smul, coeff_mk, iVertex, pMass_eq]
  --> ⊢ ↑((2 * j v).choose (a v)) / mass 146 0 * (hG (e + 1) (2 * j v) / mass 110 0) = (↑((2 * j v).choose (a v)) / mass 146 0) • if e + 1 < lyN ∧ j v ≤ lyC * lyN then hG (e + 1) (2 * j v) / mass 110 0 else 0
  by_cases k : hG (e + 1) (2 * j v) = 0 <;> [simp [k]; rw [if_pos (by have := hG_lt k; omega), smul_eq_mul]]

theorem eq_shift {f : ℕ → ℝ} {k j : ℕ} (h : Fits k j (.mk f)) (hk : k < lyN) : .mk f = X ^ k * .mk fun e => f (e + k) := by
  ext n; have := h n; simp only [coeff_X_pow_mul', coeff_mk] at *; /-> n : ℕ;  this : n < lyN → f n ≠ 0 → k ≤ n ∧ j ≤ 2 * lyC * n  ⊢ f n = if k ≤ n then f (n - k + k) else 0 -/ grind only

theorem sym_mat (x : ℝ) (c : ℕ) : Sym (x • shapes.mat c) := ⟨by simp [Shapes.mat, K_symm], by simp [Shapes.mat]⟩

theorem raw_eq (h : 1 < lyN) (c α s J) :
    shapes.raw c α s J = X ^ sSize c * mass 256 0 ^ sSize c • wick ((-1 : ℝ) ^ α • shapes.mat c) (sSize c) s fun v => vert (J v) := by
  have e a r : coef a r = X ^ 1 * mass 256 0 • vert a r := (eq_shift (fits_coef a r) h).trans <| congrArg _ <| by
    --> a r : ℕ  ⊢ (PowerSeries.mk fun e => ↑((a + r).choose a) * hG (e + 1) (a + r)) = mass 256 0 • vert a r
    ext; simp [vert, show mass 256 0 = _ from mass_add 146 110 0 0]; /-> ⊢ ↑((a + r).choose a) * hG (n✝ + 1) (a + r) = mass 146 0 * mass 110 0 * (↑((a + r).choose a) / mass 146 0 * (hG (n✝ + 1) (a + r) / mass 110 0)) -/ field_simp
  simp [Shapes.raw, wick, mul_sum, e, prod_mul_distrib, pow_mul, prod_smul, smul_sum, smul_smul, mul_comm (mass 256 0 ^ _),
    mom_scale (A := shapes.mat c) (B := (-1 : ℝ) ^ α • shapes.mat c) (fun _ _ => K_symm ..) ((-1) ^ α) 1 (by simp)]

/-- The weights are those of `Tab` in mode 0, and those of `Hil` otherwise. -/
structure Tables (ent : ℕ → Leaf → Prop) (W : Leaf → Weight) : Prop where
  ok : ∀ i, shapes.Mem i → (W i).Ok shapes i
  hil {a J i} : shapes.Head ent a i → i.mode ≠ 0 → (∀ v < sSize i.c, J / 32 ^ v % 32 = i.J v) → W i = ⟨shapes.V i, ∏ v ∈ range (sSize i.c),
      .mk fun n => if lLook (lIndex (lWhich a J) a J v) n = 0 then 0 else mass n (lLook (lIndex (lWhich a J) a J v) n), 0⟩ ∧
    (∀ x, lLook x 0 = 0) ∧ (∀ v < sSize i.c, lLeg a v = i.F v ∧ lTv (sSize i.c) (lT a J) v < 512) ∧
    Dom (shapes.mat i.c) (sSize i.c) (lTv (sSize i.c) (lT a J) · / 256)
  tab {e i} : ent e i → i.mode = 0 →
    (∀ α < 2, ∀ ω ≤ i.η % 2, (W i).val α ω = .mk (fun n => if tLook e n = 0 then 0 else (tFix e α ω n - 2 ^ 61) * mass n (2 ^ 44 * tEx e n)) ∧
      ∀ n < lyN, |coeff n ((W i).val α ω)| * pw (tLift (sSize i.c) n) ≤ coeff n (W i).bar) ∧
    (W i).bar = .mk (fun n => if tLook e n = 0 then 0 else mass n (tLook e n)) ∧ (W i).err ≤ tErr e / 2 ^ 40

variable (g : In)

def In.len (q : ℕ) : ℕ := if iMode (g.head q) = 0 then 0 else g.shape q 0

def In.off (q : ℕ) : ℕ := g.leaf q 0

theorem In.off_eq (q : ℕ) : ∑ p ∈ range q, g.len p = g.off q := by simp [off, leaf, sites, len]

theorem In.k_eq : g.k = g.off g.c := by simp [off, leaf, k]

variable [Eval.Facts]

variable {g} {ent : ℕ → Leaf → Prop} {W : Leaf → Weight} {i : ℕ → Leaf} {q v : ℕ}

omit [Eval.Facts] in
theorem own_eq (hq : q < g.c) (hv : v < g.len q) : g.own (g.off q + v) = q ∧ ∀ i, g.site i (g.off q + v) = g.info q v i := by
  have m : Monotone g.off := funext g.off_eq ▸ (sum_mono_set _).comp range_mono
  have h p : g.off (p + 1) ≤ g.off q + v ↔ p ∈ range q := by
    have := @m (p + 1) q; have := @m (q + 1) (p + 1); have := sum_range_succ g.len q
    --> this✝¹ : p + 1 ≤ q → g.off (p + 1) ≤ g.off q;  this✝ : q + 1 ≤ p + 1 → g.off (q + 1) ≤ g.off (p + 1)
    --> this : ∑ x ∈ range (q + 1), g.len x = ∑ x ∈ range q, g.len x + g.len q
    simp only [mem_range, g.off_eq] at this ⊢; /-> this : g.off (q + 1) = g.off q + g.len q  ⊢ g.off (p + 1) ≤ g.off q + v ↔ p < q -/ omega
  simp [In.site, In.own, ← In.off.eq_1, h, -mem_range, Nat.le_sub_one_of_lt hq]

variable (h : shapes.Enc ent g.c g.JJ g.a i)
include h

theorem count_lt : g.c < 13 := by
  simpa using ((card_nsmul_le_sum _ _ 1 fun q hq => (ok.size _ (h.head q (mem_range.1 hq)).mem.c).1).trans_lt h.size).trans_le lyN_le.2.1

theorem leaf (hq : q < g.c) : (g.head q = g.a q ∧ iMode (g.a q) = (i q).mode ∧ g.a q / 512 % 536870912 = (i q).c ∧ g.eta q = (i q).η ∧
    g.shape q 0 = sSize (i q).c ∧ g.shape q 1 = sX (i q).c ∧ g.shape q 2 = sY (i q).c) ∧ ∀ v < sSize (i q).c, sDig (g.J q) v = (i q).J v := by
  have := count_lt h
  --> this : g.c < 13
  have e q (hq : q < g.c) : g.head q = g.a q ∧ g.a q / 512 % 536870912 = (i q).c := ⟨hArg_eq _ (by omega), (h.head q hq).c⟩
  simp only [In.eta, In.shape, e q hq, iMode, (h.head q hq).mode, (h.head q hq).η, sSize, sX, sY, true_and, In.J, sDig, sPow]
  --> ⊢ ∀ v < sGet (i q).c 0, g.JJ / 32 ^ g.sites q 1 / 32 ^ v % 32 = (i q).J v
  exact fun v hv => by rw [← h.legs q hq v hv, In.sites]; congr! 5 with u hu; /-> v : ℕ;  hv : v < sGet (i q).c 0;  u : ℕ;  hu : u ∈ range q  ⊢ (if iMode (g.head u) + 1 = 0 then 0 else g.shape u 0) = shapes.size (i u).c -/ simp [In.shape, e u ((mem_range.1 hu).trans hq), sSize]

theorem leaf' (hq : q < g.c) : g.legs q 1 = (i q).j ∧ g.legs q 0 = shapes.odd (i q) := by
  simp [In.legs, iDigits, leaf h hq, ← (mem_piAntidiag.1 (h.head q hq).mem.J).1, Shapes.odd, sum_range]; /-> ⊢ ∑ x, (i q).J ↑x * iColour (sX (i q).c) (sY (i q).c) ↑x = ∑ i_1, (i q).J ↑i_1 * par (↑(sDig (sX (i q).c) ↑i_1), ↑(sDig (sY (i q).c) ↑i_1)) -/ rfl

theorem F_le (hq : q < g.c) (hm : (i q).mode ≠ 0) (a : v < sSize (i q).c) : (i q).F v ≤ 2 :=
  ((single_le_sum (by simp) (mem_range.2 a)).trans (mem_piAntidiag.1 ((h.head q hq).mem.hil hm).2).1.le).trans (h.head q hq).mem.η

theorem len_eq (hq : q < g.c) : g.len q = if (i q).mode = 0 then 0 else sSize (i q).c := by simp only [In.len, leaf h hq]

theorem of_lt_len (hq : q < g.c) (hv : v < g.len q) : (i q).mode ≠ 0 ∧ v < sSize (i q).c := by rw [len_eq h hq] at hv; /-> hv : v < if (i q).mode = 0 then 0 else sSize (i q).c -/ split at hv <;> omega

theorem E_eq : ∑ q ∈ range g.c, sSize (i q).c + g.E = lyN ∧ 0 < g.E ∧ g.E < lyN ∧ g.k < lyN := by
  have a : g.E = lyN - ∑ q ∈ range g.c, sSize (i q).c := by simp [In.E, In.sites, sum_range, leaf h]
  have b : g.k ≤ ∑ q ∈ range g.c, sSize (i q).c := sum_le_sum fun q hq => le_of_forall_lt fun _ a => (of_lt_len h (mem_range.1 hq) a).2
  have c := And.intro h.size <| sum_pos (fun q hq => (ok.size _ (h.head q (mem_range.1 hq)).mem.c).1) (nonempty_of_sum_ne_zero (h.η.trans_ne (by simp)))
  --> c : ∑ t ∈ range g.c, shapes.size (i t).c < lyN ∧ 0 < ∑ i_1 ∈ range g.c, shapes.size (i i_1).c
  simp only [shapes_size] at c; /-> c : ∑ x ∈ range g.c, sSize (i x).c < lyN ∧ 0 < ∑ x ∈ range g.c, sSize (i x).c -/ omega

theorem B_eq (u v) : let p u := pt (g.shape (g.own u) 1) (g.shape (g.own u) 2) (u - g.off (g.own u))
    g.B u v = if g.own u = g.own v then (-1) ^ g.flip (g.own u) 0 * H.K (p u) (p v) else 0 := by
  have a u : g.own u < 16 := (sum_le_card_nsmul _ _ 1 fun _ _ => by split <;> simp).trans_lt (by have := count_lt h; simp; /-> this : g.c < 13  ⊢ g.c - 1 < 16 -/ omega)
  simp only [In.B, In.site, In.info, Nat.reduceEqDiff, reduceIte]
  apply matrix_eq <;> exact ⟨sDig_lt .., sDig_lt .., a _, Nat.mod_lt _ two_pos⟩

theorem sym_B : Sym g.B := ⟨fun u v => by simp +contextual only [B_eq h, eq_comm (a := g.own u), K_symm], by simp [B_eq h]⟩

theorem blocks (s : ℕ) : ∀ p < g.c, ∀ u < g.len p, ∀ q < g.c, ∀ v < g.len q, ((-1 : ℝ) ^ s • g.B) (g.off p + u) (g.off q + v) =
    if p = q then ((-1 : ℝ) ^ g.flip p (s % 2) • shapes.mat (i p).c) u v else 0 := by
  intro p hp u hu q hq v hv
  --> p : ℕ;  hp : p < g.c;  u : ℕ;  hu : u < g.len p;  q : ℕ;  hq : q < g.c;  v : ℕ;  hv : v < g.len q
  simp only [Pi.smul_apply, B_eq h, own_eq hp hu, own_eq hq hv]
  --> ⊢ ((-1) ^ s • if p = q then (-1) ^ g.flip p 0 * K (pt (g.shape p 1) (g.shape p 2) (g.off p + u - g.off p)) (pt (g.shape q 1) (g.shape q 2) (g.off q + v - g.off q)) else 0) = if p = q then (-1) ^ g.flip p (s % 2) • shapes.mat (i p).c u v else 0
  simp +contextual [leaf h hq, In.flip, ← neg_one_pow_eq_pow_mod_two, pow_add, Shapes.mat, pt, mul_assoc, mul_left_comm]

theorem zsum_eq {w : ℕ → ℝ} {f F R : ℕ → ℝ⟦X⟧} (a : ∀ e, w (lyN - 1 - e) = mass 256 0 * coeff e (R 0))
    (e : ∀ q < g.c, Shift (sSize (i q).c) (max (g.len q) 1) (f q) ((if (i q).mode = 0 then R (q + 1) else 1) * F q))
    (k : ∀ q < g.c, (i q).mode ≠ 0 → R (q + 1) = pw 45035996273704960 • 1) : zsum w (∏ q ∈ range g.c, f q) =
    mass 256 0 ^ (∑ q ∈ range g.c, max (g.len q) 1 + 1) * (∏ q ∈ range g.c, if (i q).mode = 0 then 1 else mass 256 0) *
      coeff (g.E - 1) ((∏ y ∈ range (g.c + 1), R y) * ∏ q ∈ range g.c, F q) := by
  obtain ⟨C, e, b⟩ := Shift.prod e
  --> C : ℝ⟦X⟧;  e : ∏ v ∈ range g.c, f v = (X ^ ∑ v ∈ range g.c, sSize (i v).c) * C
  --> b : Same C ((mass 256 0 ^ ∑ v ∈ range g.c, max (g.len v) 1) • ∏ v ∈ range g.c, (if (i v).mode = 0 then R (v + 1) else 1) * F v)
  have m : 1 = mass 256 0 * pw 45035996273704960 := by simpa using mass_shift (n := 0) (by simp) 0
  rw [prod_mul_distrib, prod_congr rfl (g := fun q => (if (i q).mode = 0 then 1 else mass 256 0) • R (q + 1)) fun q hq => by
    --> b : Same C (… • ((∏ x ∈ range g.c, if (i x).mode = 0 then R (x + 1) else 1) * ∏ x ∈ range g.c, F x))
    --> q : ℕ;  hq : q ∈ range g.c
    --> ⊢ (if (i q).mode = 0 then R (q + 1) else 1) = (if (i q).mode = 0 then 1 else mass 256 0) • R (q + 1)
    split <;> simp [k q (mem_range.1 hq), smul_smul, ← m, *, -k, -m], prod_smul] at b
  --> b : Same C (… • (((∏ i_1 ∈ range g.c, if (i i_1).mode = 0 then 1 else mass 256 0) • ∏ i ∈ range g.c, R (i + 1)) * ∏ x ∈ range g.c, F x))
  have E := E_eq h
  --> E : ∑ q ∈ range g.c, sSize (i q).c + g.E = lyN ∧ 0 < g.E ∧ g.E < lyN ∧ g.k < lyN
  trans mass 256 0 * coeff (g.E - 1) (R 0 * C)
  --> ⊢ zsum w (∏ q ∈ range g.c, f q) = mass 256 0 * (coeff (g.E - 1)) (R 0 * C)
  · rw [zsum, ← sum_range_reflect, conv, mul_sum, e, eventually_constant_sum (N := g.E - 1 + 1) (fun _ _ => by rw [coeff_X_pow_mul', if_neg (by omega), mul_zero]) (by omega)]
    --> ⊢ ∑ k ∈ range (g.E - 1 + 1), w (lyN - 1 - k) * (coeff (lyN - 1 - k)) ((X ^ ∑ v ∈ range g.c, sSize (i v).c) * C) = ∑ i ∈ range (g.E - 1 + 1), mass 256 0 * ((coeff i) (R 0) * (coeff (g.E - 1 - i)) C)
    refine sum_congr rfl fun n hn => ?_
    --> n : ℕ;  hn : n ∈ range (g.E - 1 + 1)
    --> ⊢ w (lyN - 1 - n) * (coeff (lyN - 1 - n)) … = mass 256 0 * ((coeff n) (R 0) * (coeff (g.E - 1 - n)) C)
    rw [mem_range] at hn; rw [a, mul_assoc, coeff_X_pow_mul', if_pos (by omega)]; congr 4; /-> hn : n < g.E - 1 + 1  ⊢ lyN - 1 - n - ∑ v ∈ range g.c, sSize (i v).c = g.E - 1 - n -/ omega
  --> ⊢ mass 256 0 * (coeff (g.E - 1)) (R 0 * C) = …
  rw [Same.mul (fun _ _ => rfl) b _ (by have := lyN_le; omega), prod_range_succ', mul_comm _ (R 0)]
  --> ⊢ mass 256 0 * (coeff (g.E - 1)) (R 0 * (mass 256 0 ^ ∑ v ∈ range g.c, max (g.len v) 1) • (((∏ i_1 ∈ range g.c, if (i i_1).mode = 0 then 1 else mass 256 0) • ∏ i ∈ range g.c, R (i + 1)) * ∏ x ∈ range g.c, F x)) = … * (coeff (g.E - 1)) ((R 0 * ∏ k ∈ range g.c, R (k + 1)) * ∏ q ∈ range g.c, F q)
  simp only [smul_mul_assoc, mul_smul_comm, map_smul, smul_eq_mul, mul_assoc]; /-> ⊢ mass 256 0 * (… * (… * (coeff (g.E - 1)) (R 0 * ((∏ i ∈ range g.c, R (i + 1)) * ∏ x ∈ range g.c, F x)))) = mass 256 0 ^ (∑ v ∈ range g.c, max (g.len v) 1 + 1) * ((∏ i_1 ∈ range g.c, if (i i_1).mode = 0 then 1 else mass 256 0) * (coeff (g.E - 1)) (R 0 * ((∏ i ∈ range g.c, R (i + 1)) * ∏ x ∈ range g.c, F x))) -/ ring

variable (hW : Tables ent W)
include hW

local macro "hil% " hq:term:max hm:term:max : term => `(hW.hil (h.head _ $hq) $hm (leaf h $hq).2)

theorem site (hq : q < g.c) (hv : v < g.len q) : g.site 0 (g.off q + v) % 408 / 12 = (i q).J v + (i q).F v ∧
    g.site 0 (g.off q + v) / 408 = max (lTv (sSize (i q).c) (lT (g.a q) (g.J q)) v) 16 := by
  obtain ⟨hm, a⟩ := of_lt_len h hq hv
  --> hm : (i q).mode ≠ 0;  a : v < sSize (i q).c
  have b := F_le h hq hm a
  --> b : (i q).F v ≤ 2
  have := sDig_lt (g.J q) v
  --> this : sDig (g.J q) v < 32
  simp only [own_eq hq hv, In.info, In.tv, In.leaf, leaf h hq, (hil% hq hm).2.2.1 v a, hm, a, reduceIte, one_ne_zero] at this ⊢; /-> this : (i q).J v < 32  ⊢ (12 * ((i q).J v + (i q).F v) + 408 * …) % 408 / 12 = (i q).J v + (i q).F v ∧ (12 * ((i q).J v + (i q).F v) + 408 * max (lTv (sSize (i q).c) (lT (g.a q) (g.J q)) v) 16) / 408 = max (lTv (sSize (i q).c) (lT (g.a q) (g.J q)) v) 16 -/ omega

theorem ways_eq (hq : q < g.c) (hm : (i q).mode ≠ 0) (o : ℕ) : g.ways q o = shapes.ways (i q) (i q).F o := by
  simp only [In.ways, leaf h hq, hm, if_false, iWays]
  --> ⊢ (∏ x ∈ range (sSize (i q).c), if lLeg (g.a q) x = 0 then 1 else if iColour (sX (i q).c) (sY (i q).c) x = o then ((sDig (g.J q) x + 1) * if lLeg (g.a q) x = 1 then 1 else sDig (g.J q) x + 2) / lLeg (g.a q) x else 0) = shapes.ways (i q) (i q).F o
  refine prod_congr rfl fun v hv => ?_
  --> v : ℕ;  hv : v ∈ range (shapes.size (i q).c)
  --> ⊢ (if lLeg (g.a q) v = 0 then 1 else if iColour (sX (i q).c) (sY (i q).c) v = o then ((sDig (g.J q) v + 1) * if lLeg (g.a q) v = 1 then 1 else sDig (g.J q) v + 2) / lLeg (g.a q) v else 0) = if (i q).F v = 0 ∨ par (shapes.site (i q).c v) = o then ((i q).J v + (i q).F v).choose ((i q).F v) else 0
  simp at hv
  --> hv : v < sSize (i q).c
  simp +contextual [leaf h hq, (hil% hq hm).2.2.1 v hv, hv, ite_or, Nat.choose_eq_descFactorial_div_factorial, Nat.descFactorial_eq_prod_range]
  --> ⊢ (if (i q).F v = 0 then 1 else if … then (if (i q).F v = 1 then (i q).J v + 1 else ((i q).J v + 1) * ((i q).J v + 2)) / (i q).F v else 0) = if (i q).F v = 0 then 1 else if par (↑(sDig (sX (i q).c) v), ↑(sDig (sY (i q).c) v)) = o then (∏ i_1 ∈ range ((i q).F v), ((i q).J v + (i q).F v - i_1)) / ((i q).F v).factorial else 0
  have := F_le h hq hm hv
  --> this : (i q).F v ≤ 2
  interval_cases (i q).F v <;> simp [prod_range_succ, mul_comm] <;> rfl

theorem tab_eq (hq : q < g.c) (hm : (i q).mode = 0) (l : ℕ) : Shift (sSize (i q).c) 1 (W (i q)).bar (g.row 0 (q + 1)) ∧
    Shift (sSize (i q).c) 1 ((W (i q)).val (g.flip q (l % 2)) (g.field q l)) (g.row (l + 2) (q + 1)) ∧
    ∀ n < lyN, |coeff n ((W (i q)).val (g.flip q (l % 2)) (g.field q l))| * pw (tLift (sSize (i q).c) n) ≤ coeff n (W (i q)).bar := by
  have a := hW.ok _ (h.head q hq).mem
  --> a : (W (i q)).Ok shapes (i q)
  have b : sSize (i q).c < lyN := (ok.size _ (h.head q hq).mem.c).2.1
  have c : g.field q l ≤ (i q).η % 2 := by simp only [In.field, leaf h hq]; rw [← Nat.mul_mod_mod]; /-> ⊢ (l / 2 + g.par q + l % 2) * ((i q).η % 2) % 2 ≤ (i q).η % 2 -/ obtain h | h := (i q).η.mod_two_eq_zero_or_one <;> rw [h] <;> omega
  have d : g.flip q (l % 2) < 2 := Nat.mod_lt _ two_pos
  obtain ⟨e1, e2, -⟩ := hW.tab ((h.head q hq).tab hm) hm
  --> e1 : ∀ α < 2, ∀ ω ≤ (i q).η % 2, ((W (i q)).val α ω = PowerSeries.mk fun n => if tLook (g.a q / 2 ^ 38) n = 0 then 0 else (↑(tFix (g.a q / 2 ^ 38) α ω n) - 2 ^ 61) * mass n (2 ^ 44 * tEx (g.a q / 2 ^ 38) n)) ∧ ∀ n < lyN, |(coeff n) ((W (i q)).val α ω)| * pw ↑(tLift (sSize (i q).c) n) ≤ (coeff n) (W (i q)).bar
  --> e2 : (W (i q)).bar = PowerSeries.mk fun n => if tLook (g.a q / 2 ^ 38) n = 0 then 0 else mass n (tLook (g.a q / 2 ^ 38) n)
  obtain ⟨e1, f⟩ := e1 _ d _ c
  --> e1 : (W (i q)).val (g.flip q (l % 2)) (g.field q l) = PowerSeries.mk fun n => if tLook (g.a q / 2 ^ 38) n = 0 then 0 else (↑(tFix (g.a q / 2 ^ 38) (g.flip q (l % 2)) (g.field q l) n) - 2 ^ 61) * …
  --> f : ∀ n < lyN, |(coeff n) ((W (i q)).val (g.flip q (l % 2)) (g.field q l))| * pw ↑(tLift (sSize (i q).c) n) ≤ (coeff n) (W (i q)).bar
  refine ⟨⟨_, e2.trans (eq_shift (e2 ▸ a.graded) b), ?_⟩,
    ⟨_, e1.trans (eq_shift (fun n hn z => a.graded n hn fun e => z (by simpa [e, e1, ← le_div_iff₀ (pw_pos _)] using f n hn)) b), ?_⟩, f⟩ <;> intro e he
  --> e : ℕ;  he : e < 12
  --> ⊢ (coeff e) (PowerSeries.mk fun e => if tLook (g.a q / 2 ^ 38) (e + sSize (i q).c) = 0 then 0 else mass (e + sSize (i q).c) (tLook (g.a q / 2 ^ 38) (e + sSize (i q).c))) = (coeff e) (mass 256 0 ^ 1 • g.row 0 (q + 1))
  all_goals simp [In.row, In.entry, In.fix, In.ex, In.look, In.order, iShift, hq.not_ge, hq, leaf h hq, hm, mass_shift (n := e + sSize (i q).c) (by have := lyN_le; omega)]
  all_goals by_cases k : tLook (g.a q / 274877906944) (e + sSize (i q).c) = 0 <;> simp [k]
  --> k : ¬tLook (g.a q / 274877906944) (e + sSize (i q).c) = 0  ⊢ (long)
  rw [div_eq_mul_inv, ← pw_octave (_ + _)]; push_cast; ring_nf

omit hW in
theorem hil_eq (l q : ℕ) (hq : q < g.c) (hm : (i q).mode ≠ 0) : g.row 0 (q + 1) = pw 45035996273704960 • 1 ∧ g.row (l + 2) (q + 1) = pw 45035996273704960 • 1 := by
  constructor <;> ext (_ | e) <;> simp only [In.row, coeff_mk, In.entry, div_eq_mul_inv, ← pw_octave] <;> simp [In.fix, In.ex, In.look, hq.not_ge, leaf h hq, hm]
  --> ⊢ (2305843009213693953 - 2305843009213693952) * pw (2560 * 2 ^ 44) = pw 45035996273704960
  norm_num

theorem ready : Ready g := by
  have E := E_eq h; have := lyN_le; have := count_lt h
  --> E : ∑ q ∈ range g.c, sSize (i q).c + g.E = lyN ∧ 0 < g.E ∧ g.E < lyN ∧ g.k < lyN
  --> this✝ : 4 ≤ lyN ∧ lyN ≤ 13 ∧ 2 ≤ lyC ∧ lyC ≤ 12;  this : g.c < 13
  refine ⟨by omega, ⟨by omega, by omega, ?_⟩, fun q hq => ?_, fun v hv => ?_, sym_B h, ?_, fun l q hq e he => ?_⟩
  --> ⊢ g.lanes ≤ 4
  · grw [In.lanes, sum_le_sum fun q hq => (Nat.mod_le ..).trans (leaf h (mem_range.1 hq)).1.2.2.2.1.le, h.η]
  --> q : ℕ;  hq : q < g.c  ⊢ g.shape q 0 < 13
  · simp only [leaf h hq]; /-> ⊢ sSize (i q).c < 13 -/ exact (ok.size _ (h.head q hq).mem.c).2.1.trans_le (by omega)
  --> v : ℕ;  hv : v < g.k  ⊢ g.site 2 v < 524288 ∧ 16 ≤ g.site 0 v / 408 ∧ g.site 0 v / 408 < 512
  · obtain ⟨q, hq, v, a, rfl⟩ := exists_block (g.off_eq _ ▸ g.k_eq ▸ hv)
    --> q : ℕ;  hq : q < g.c;  a : v < g.len q;  hv : ∑ p ∈ range q, g.len p + v < g.k
    --> ⊢ g.site 2 (∑ p ∈ range q, g.len p + v) < 524288 ∧ 16 ≤ g.site 0 (∑ p ∈ range q, g.len p + v) / 408 ∧ g.site 0 (∑ p ∈ range q, g.len p + v) / 408 < 512
    have b := of_lt_len h hq a
    --> b : (i q).mode ≠ 0 ∧ v < sSize (i q).c
    simp only [In.off_eq, site h hW hq a]
    --> ⊢ g.site 2 (g.off q + v) < 524288 ∧ 16 ≤ max (lTv (sSize (i q).c) (lT (g.a q) (g.J q)) v) 16 ∧ max (lTv (sSize (i q).c) (lT (g.a q) (g.J q)) v) 16 < 512
    simp [(hil% hq b.1).2.2.1 v b.2, own_eq hq a, In.info, iSite, In.flip]
    --> ⊢ 64 * sDig (g.shape q 1) v + sDig (g.shape q 2) v + 4096 * (q + 1) + 131072 * ((sDig (g.shape q 1) v + sDig (g.shape q 2) v) % 2 + 2 * ((g.head q % 8 / 2 + g.par q) % 2)) < 524288
    have := sDig_lt (g.shape q 1) v; have := sDig_lt (g.shape q 2) v; /-> this✝ : sDig (g.shape q 1) v < 32;  this : sDig (g.shape q 2) v < 32 -/ omega
  --> ⊢ Dom g.B g.k fun v => ↑(g.site 0 v / 408) / 256
  · rw [show g.B = (-1 : ℝ) ^ 0 • g.B by simp, g.k_eq]
    --> ⊢ Dom ((-1) ^ 0 • g.B) (g.off g.c) fun v => ↑(g.site 0 v / 408) / 256
    refine dom_blocks g.off_eq (blocks h 0) fun q hq => ⟨(lTv (sSize (i q).c) (lT (g.a q) (g.J q)) · / 256), fun x => ?_, fun v hv => ?_⟩
    --> q : ℕ;  hq : q < g.c;  x : ℕ → ℝ
    --> ⊢ |∑ u ∈ range (g.len q), ∑ v ∈ range (g.len q), x u * ((-1) ^ g.flip q (0 % 2) • shapes.mat (i q).c) u v * x v| ≤ ∑ v ∈ range (g.len q), (fun x => ↑(lTv (sSize (i q).c) (lT (g.a q) (g.J q)) x) / 256) v * x v ^ 2
    · rw [len_eq h hq]; split <;> rename_i hm
      --> hm : (i q).mode = 0
      --> ⊢ |∑ x_1 ∈ range 0, ∑ x_2 ∈ range 0, x x_1 * … x_1 x_2 * x x_2| ≤ ∑ x_1 ∈ range 0, … x_1 * x x_1 ^ 2
      · simp
      --> hm : ¬(i q).mode = 0
      --> ⊢ |∑ x_1 ∈ range (sSize (i q).c), ∑ x_2 ∈ range (sSize (i q).c), x x_1 * … x_1 x_2 * x x_2| ≤ ∑ x_1 ∈ range (sSize (i q).c), … x_1 * x x_1 ^ 2
      · simpa [mul_left_comm _ ((-1 : ℝ) ^ _), mul_assoc ((-1 : ℝ) ^ _), ← mul_sum] using (hil% hq hm).2.2.2 x
    --> q : ℕ;  hq : q < g.c;  v : ℕ;  hv : v < g.len q
    --> ⊢ (fun x => ↑(lTv (sSize (i q).c) (lT (g.a q) (g.J q)) x) / 256) v ≤ ↑(g.site 0 (g.off q + v) / 408) / 256
    · grw [(site h hW hq hv).2, ← le_max_left]
  --> l q : ℕ;  hq : q < g.c;  e : ℕ;  he : e < g.E
  --> ⊢ |(coeff e) (g.row (l + 2) (q + 1))| * pw ↑(g.lift (q + 1) e) ≤ (coeff e) (g.row 0 (q + 1))
  by_cases hm : (i q).mode = 0
  --> hm : (i q).mode = 0
  · obtain ⟨⟨_, a, b⟩, ⟨_, c, d⟩, f⟩ := tab_eq h hW hq hm l
    --> w✝¹ : ℝ⟦X⟧;  a : (W (i q)).bar = X ^ sSize (i q).c * w✝¹
    --> b : Same w✝¹ (mass 256 0 ^ 1 • g.row 0 (q + 1))
    --> f : ∀ n < lyN, |(coeff n) ((W (i q)).val (g.flip q (l % 2)) (g.field q l))| * pw ↑(tLift (sSize (i q).c) n) ≤ (coeff n) (W (i q)).bar
    --> w✝ : ℝ⟦X⟧;  c : (W (i q)).val (g.flip q (l % 2)) (g.field q l) = X ^ sSize (i q).c * w✝
    --> d : Same w✝ (mass 256 0 ^ 1 • g.row (l + 2) (q + 1))
    simpa [a, c, b e (by omega), d e (by omega), abs_of_pos, mass_pos, In.lift, In.order, leaf h hq, hm, mul_assoc] using f (e + sSize (i q).c)
      (by have := single_le_sum (f := fun q => sSize (i q).c) (by simp) (mem_range.2 hq); /-> this : sSize (i q).c ≤ ∑ x ∈ range g.c, sSize (i x).c  ⊢ e + sSize (i q).c < lyN -/ omega)
  --> hm : ¬(i q).mode = 0
  · cases e <;> simp [hil_eq h l q hq hm, abs_of_nonneg, In.lift, leaf h hq, hm]

theorem value_eq : (I ^ g.ph * (shapes.Psi (fun i => (W i).val) (code g.c g.pars g.a i) / den W (mass 12 g.tau) (code g.c g.pars g.a i))).re * g.w = g.value := by
  have Z := @zsum_eq g _ _ _ h
  generalize hM : mass 256 0 ^ _ * _ = M at Z
  --> M : ℝ
  --> hM : (mass 256 0 ^ (∑ q ∈ range g.c, max (g.len q) 1 + 1) * ∏ q ∈ range g.c, if (i q).mode = 0 then 1 else mass 256 0) = M
  --> Z : ∀ {w : ℕ → ℝ} {f F R : ℕ → ℝ⟦X⟧}, (∀ (e : ℕ), w (lyN - 1 - e) = mass 256 0 * (coeff e) (R 0)) → (∀ q < g.c, Shift (sSize (i q).c) (max (g.len q) 1) (f q) ((if (i q).mode = 0 then R (q + 1) else 1) * F q)) → (∀ q < g.c, (i q).mode ≠ 0 → R (q + 1) = pw 45035996273704960 • 1) → zsum w (∏ q ∈ range g.c, f q) = M * (coeff (g.E - 1)) ((∏ y ∈ range (g.c + 1), R y) * ∏ q ∈ range g.c, F q)
  replace hM : 0 < M := hM ▸ by positivity
  have N : 1 < lyN := by have := lyN_le; omega
  have P q hq : 1 ≤ sSize (i q).c := (ok.size _ (h.head q hq).mem.c).1
  have a : den W (mass 12 g.tau) (code g.c g.pars g.a i) = 2 * (M * g.Z) := by
    rw [den, prod_map_code, In.Z, add_right_comm, prod_range_add, g.k_eq, ← g.off_eq, prod_blocks]
    --> ⊢ 2 * zsum (wM (mass 12 g.tau)) (∏ t ∈ range g.c, (W ((i t, g.a t % 8), g.pars / 2 ^ t % 2).1.1).bar) = 2 * (M * (coeff (g.E - 1)) ((∏ x ∈ range (g.c + 1), g.row 0 x) * ∏ q ∈ range g.c, ∏ v ∈ range (g.len q), g.row 0 (g.c + 1 + (∑ p ∈ range q, g.len p + v))))
    refine congrArg _ (Z (fun e => by simp [wM, In.row, In.entry]; field_simp) (fun q hq => ?_) (hil_eq h 0 · · · |>.1))
    --> q : ℕ;  hq : q < g.c
    --> ⊢ Shift (sSize (i q).c) (max (g.len q) 1) (W ((i q, g.a q % 8), g.pars / 2 ^ q % 2).1.1).bar ((if (i q).mode = 0 then g.row 0 (q + 1) else 1) * …)
    split <;> rename_i hm
    --> hm : (i q).mode = 0  ⊢ Shift (sSize (i q).c) (max (g.len q) 1) … (g.row 0 (q + 1) * …)
    · simpa [len_eq h hq, hm] using (tab_eq h hW hq hm 0).1
    --> hm : ¬(i q).mode = 0  ⊢ Shift (sSize (i q).c) (max (g.len q) 1) … (1 * …)
    have a := Shift.prod (k := fun _ => 1) (n := fun _ => 1) (B := fun v => g.row 0 (g.c + 1 + (g.off q + v))) fun v (hv : v < g.len q) =>
      ⟨_, eq_shift (j := 0) (f := fun n => let l := lLook (lIndex (lWhich (g.a q) (g.J q)) (g.a q) (g.J q) v) n; if l = 0 then 0 else mass n l)
        (by rintro (_ | _) <;> simp [(hil% hq hm).2.1]) N, fun e he => ?_⟩
    --> a : Shift (∑ v ∈ range (g.len q), 1) (∑ v ∈ range (g.len q), 1) (∏ v ∈ range (g.len q), PowerSeries.mk fun n => let l := lLook (lIndex (lWhich (g.a q) (g.J q)) (g.a q) (g.J q) v) n; if l = 0 then 0 else mass n l) (∏ v ∈ range (g.len q), g.row 0 (g.c + 1 + (g.off q + v)))
    · simpa [len_eq h hq, hm, P q hq, (hil% hq hm).1, g.off_eq] using a
    --> v : ℕ;  hv : v < g.len q;  e : ℕ;  he : e < 12
    --> ⊢ (coeff e) (PowerSeries.mk fun e => let l := lLook (lIndex (lWhich (g.a q) (g.J q)) (g.a q) (g.J q) v) (e + 1); if l = 0 then 0 else mass (e + 1) l) = (coeff e) (mass 256 0 ^ 1 • g.row 0 (g.c + 1 + (g.off q + v)))
    simp [In.row, In.entry, In.look, Nat.lt_add_right, Nat.sub_sub _ g.c, own_eq hq hv, In.info, In.leaf, leaf h hq, hm, mass_shift (n := e + 1) (by omega)]
    --> ⊢ (if … = 0 then 0 else mass 256 0 * pw (↑(lLook (lIndex (lWhich (g.a q) (g.J q)) (g.a q) (g.J q) v) (e + 1)) + ↑(255 - e) * 175921860444160)) = if iShift (lLook (lIndex (lWhich (g.a q) (g.J q)) (g.a q) (g.J q) v) (e + 1)) (e + 1) = 0 then 0 else mass 256 0 * pw ↑(iShift (lLook (lIndex (lWhich (g.a q) (g.J q)) (g.a q) (g.J q) v) (e + 1)) (e + 1))
    split <;> simp [iShift, *]
  suffices (I ^ g.ph * shapes.Psi (fun i => (W i).val) (code g.c g.pars g.a i)).re = M * (g.total * g.sum) by
    --> this : (I ^ g.ph * shapes.Psi (fun i => (W i).val) (code g.c g.pars g.a i)).re = M * (↑g.total * g.sum)
    rw [mul_div, div_ofReal_re, a, this, In.value]; /-> ⊢ M * (↑g.total * g.sum) / (2 * (M * g.Z)) * ↑g.w = ↑g.total * g.sum / (2 * g.Z) * ↑g.w -/ field_simp
  trans ∑ l ∈ range g.lanes, (I ^ g.quarter l).re * zsum wT (∏ q ∈ range g.c, (W (i q)).val (g.flip q (l % 2)) (g.field q l))
  --> ⊢ … = ∑ l ∈ range g.lanes, (I ^ g.quarter l).re * zsum wT (∏ q ∈ range g.c, (W (i q)).val (g.flip q (l % 2)) (g.field q l))
  · simp only [Shapes.Psi, sum_map_code, prod_map_code, mul_sum, re_sum, ← mul_assoc, re_mul_ofReal, ← pow_add]
    --> ⊢ ∑ x ∈ range 2, ∑ x_1 ∈ range ((∑ x ∈ range g.c, (i x).η % 2) / 2 + 1), (I ^ (g.ph + ∑ x_2 ∈ range g.c, shapes.phase (i x_2) (g.a x_2 % 8) ((g.pars / 2 ^ x_2 % 2 + x) % 2) x_1)).re * zsum wT (∏ x_2 ∈ range g.c, (W (i x_2)).val ((g.a x_2 % 8 / 2 + g.pars / 2 ^ x_2 % 2 + x) % 2) ((x_1 + g.pars / 2 ^ x_2 % 2 + x) * (i x_2).η % 2)) = …
    rw [sum_comm, ← sum_div_mod]
    --> ⊢ ∑ y ∈ range (… * 2), (I ^ (g.ph + ∑ x ∈ range g.c, shapes.phase (i x) (g.a x % 8) ((g.pars / 2 ^ x % 2 + y % 2) % 2) (y / 2))).re * zsum wT (∏ x ∈ range g.c, (W (i x)).val ((g.a x % 8 / 2 + g.pars / 2 ^ x % 2 + y % 2) % 2) ((y / 2 + g.pars / 2 ^ x % 2 + y % 2) * (i x).η % 2)) = …
    simp only [In.lanes, In.quarter, In.phase, In.flip, In.field, In.par, sum_range (n := g.c), prod_range, leaf h, leaf' h, Fin.is_lt, Shapes.phase, pTwo]
  --> ⊢ ∑ l ∈ range g.lanes, (I ^ g.quarter l).re * zsum wT (∏ q ∈ range g.c, (W (i q)).val (g.flip q (l % 2)) (g.field q l)) = M * (↑g.total * g.sum)
  simp only [In.sum, In.z, In.u, sum_mul, map_sum, mul_sum, sum_comm (s := cube ..)]
  --> ⊢ … = ∑ x ∈ range g.lanes, ∑ i ∈ cube g.k g.win, M * (↑g.total * ((mom g.B g.k (g.r i) * ∏ v ∈ range g.k, ↑((g.site 0 v % 408 / 12 + g.r i v).choose (g.site 0 v % 408 / 12)) / mass 146 0) * (coeff (g.E - 1)) ((((-1) ^ (g.sign x + x * (g.m i % 2)) * (↑(g.sign x / 2) / ↑g.total)) • ∏ y ∈ range (g.c + 1), g.row (x + 2) y) * ∏ v ∈ range g.k, PowerSeries.mk (iVertex (i v)))))
  refine sum_congr rfl fun l hl => ?_
  --> l : ℕ;  hl : l ∈ range g.lanes
  --> ⊢ … = ∑ i ∈ cube g.k g.win, M * (↑g.total * (… * (coeff (g.E - 1)) ((((-1) ^ (g.sign l + l * (g.m i % 2)) * (↑(g.sign l / 2) / ↑g.total)) • ∏ y ∈ range (g.c + 1), g.row (l + 2) y) * …)))
  let s q := Shapes.win (shapes.cap (i q).c ((i q).j + (i q).η) ((i q).J + (i q).F)) (i q).mode
  rw [Z (R := g.row (l + 2)) (F := fun q => ((if iMode (g.head q) = 0 then 1 else if g.eta q = 2 then g.ways q 0 + g.ways q 1 else g.ways q (g.field q l) : ℕ) : ℝ) •
      wick ((-1 : ℝ) ^ g.flip q (l % 2) • shapes.mat (i q).c) (g.len q) (s q) fun v => vert ((i q).J v + (i q).F v)) _ _ (hil_eq h l · · · |>.2),
    prod_smul, ← wick_blocks g.off_eq (blocks h l) (s := fun v => s (g.own v) (v - g.off (g.own v))) (f := fun v => vert (g.site 0 v % 408 / 12))
      ⟨by simp [(sym_B h).1], by simp [(sym_B h).2]⟩ (fun _ => sym_mat ..) fun q hq v hv => by simp [site h hW hq hv, (own_eq hq hv).1], ← g.k_eq, wick_half (w := g.win)]
  · simp only [smul_sum, mul_sum, map_sum, mul_smul_comm, smul_mul_assoc, map_smul, smul_eq_mul, ← Nat.cast_prod, Pi.one_apply, one_pow, prod_const_one,
      mom_scale (sym_B h).1 (B := (-1 : ℝ) ^ l • g.B) ((-1) ^ l) 1 (by simp), ← In.r.eq_1, ← In.ends.eq_1, ← In.m.eq_1]
    refine sum_congr rfl fun j _ => ?_
    --> j : ℕ → ℕ;  x✝ : j ∈ cube g.k g.win  ⊢ (long)
    have b : (g.total * ((g.sign l / 2 : ℕ) / g.total) : ℝ) = _ := mul_div_cancel_of_imp' fun e => mod_cast sum_eq_zero_iff.1 (Nat.cast_eq_zero.1 e) l hl
    --> b : ↑g.total * (↑(g.sign l / 2) / ↑g.total) = ↑(g.sign l / 2)  ⊢ (long)
    have c := dm (g.sign l) 2 _ _ ⟨rfl, Nat.mod_lt _ two_pos⟩
    --> c : (g.sign l / 2 = (1 - g.quarter l % 2) * ∏ q ∈ range g.c, if iMode (g.head q) = 0 then 1 else if g.eta q = 2 then g.ways q 0 + g.ways q 1 else g.ways q (g.field q l)) ∧ g.sign l % 2 = g.quarter l / 2 % 2
    --> ⊢ (long)
    have d : (I ^ g.quarter l).re = (-1) ^ g.sign l * (1 - g.quarter l % 2 : ℕ) := by
      rw [neg_one_pow_eq_pow_mod_two, c.2, I_pow_eq_pow_mod, ← Nat.mod_mul_right_div_self, ← Nat.mod_mul_right_mod _ 2 2]
      --> ⊢ (I ^ (g.quarter l % 4)).re = (-1) ^ (g.quarter l % (2 * 2) / 2) * ↑(1 - g.quarter l % (2 * 2) % 2)
      have := (g.quarter l).mod_lt four_pos; /-> this : g.quarter l % 4 < 4 -/ interval_cases g.quarter l % 4 <;> simp
    generalize (_ / g.total : ℝ) = x at b ⊢
    --> x : ℝ;  b : ↑g.total * x = ↑(g.sign l / 2)  ⊢ (long)
    rw [c.1, Nat.cast_mul] at b
    --> b : ↑g.total * x = ↑(1 - g.quarter l % 2) * ↑(∏ q ∈ range g.c, if iMode (g.head q) = 0 then 1 else if g.eta q = 2 then g.ways q 0 + g.ways q 1 else g.ways q (g.field q l))
    --> ⊢ (long)
    rw [d, pow_add, pow_mul', ← neg_one_pow_eq_pow_mod_two, pow_right_comm]; clear * - b; grobner
  --> ⊢ ∀ v < g.k, ∀ (j : ℕ), (j ∈ g.win v → g.site 0 v % 408 / 12 ≤ 2 * j) ∧ (2 ≤ j ∧ j < 145 ∧ j < lyC * lyN ∧ g.site 0 v % 408 / 12 ≤ 2 * j → (j ∈ g.win v ↔ 2 * j - g.site 0 v % 408 / 12 ∈ s (g.own v) (v - g.off (g.own v))))
  · intro v hv j
    --> v : ℕ;  hv : v < g.k;  j : ℕ
    obtain ⟨q, hq, v, a, rfl⟩ := exists_block (g.off_eq _ ▸ g.k_eq ▸ hv)
    --> q : ℕ;  hq : q < g.c;  a : v < g.len q;  hv : ∑ p ∈ range q, g.len p + v < g.k
    --> ⊢ (j ∈ g.win (∑ p ∈ range q, g.len p + v) → g.site 0 (∑ p ∈ range q, g.len p + v) % 408 / 12 ≤ 2 * j) ∧ (2 ≤ j ∧ j < 145 ∧ j < lyC * lyN ∧ g.site 0 (∑ p ∈ range q, g.len p + v) % 408 / 12 ≤ 2 * j → (j ∈ g.win (∑ p ∈ range q, g.len p + v) ↔ 2 * j - g.site 0 (∑ p ∈ range q, g.len p + v) % 408 / 12 ∈ s (g.own (∑ p ∈ range q, g.len p + v)) (∑ p ∈ range q, g.len p + v - g.off (g.own (∑ p ∈ range q, g.len p + v)))))
    simp only [In.win, mem_win, g.off_eq, site h hW hq a]
    simp [own_eq hq a, In.info, In.cap, leaf h hq, leaf' h hq, s, Shapes.win, Shapes.cap, of_lt_len h hq a, mul_assoc]
    clear * -; split_ifs <;> omega
  --> ⊢ ∀ (e : ℕ), wT (lyN - 1 - e) = mass 256 0 * (coeff e) (g.row (l + 2) 0)
  · intro e
    --> e : ℕ
    have := mass_shift (n := 0) (by simp) (32 * 2 ^ 44); have a := pw_octave 32
    --> this : mass 0 (32 * 2 ^ 44) = mass 256 0 * pw ↑(32 * 2 ^ 44 + (256 - 0) * 175921860444160)
    --> a : pw (↑32 * 2 ^ 44) = (2 ^ 32)⁻¹
    simp only [In.row, coeff_mk, In.entry, Nat.reduceEqDiff, div_eq_mul_inv _ (_ ^ _ : ℝ), ← pw_octave]
    --> ⊢ wT (lyN - 1 - e) = mass 256 0 * if False then if True then (↑(Numerics.hM 0 (lyN - 1 - e)) + pMass 12 g.tau * ↑(Numerics.hM 1 (lyN - 1 - e))) / 65536 / pMass 256 0 else if g.look 0 e = 0 then 0 else pMass 0 (g.look 0 e) else if False then pMass 0 (iVert (0 (0 - g.c - 1)) e) else if g.c < 0 then iVertex (0 (0 - g.c - 1)) e else (↑(g.fix (l + 2 - 2) 0 e) - 2305843009213693952) * pw (↑(g.ex 0 e) * 2 ^ 44)
    norm_num [wT, In.fix, In.ex] at this a ⊢; /-> this : pw 562949953421312 = mass 256 0 * pw 45598946227126272;  a : pw 562949953421312 = 1 / 4294967296  ⊢ ↑(lyW (lyN - 1 - e)) / 4294967296 = mass 256 0 * (↑(lyW (lyN - 1 - e)) * pw 45598946227126272) -/ rw [mul_left_comm, ← this, a, mul_one_div]
  --> ⊢ ∀ q < g.c, Shift (sSize (i q).c) (max (g.len q) 1) ((W (i q)).val (g.flip q (l % 2)) (g.field q l)) ((if (i q).mode = 0 then g.row (l + 2) (q + 1) else 1) * ↑(if iMode (g.head q) = 0 then 1 else if g.eta q = 2 then g.ways q 0 + g.ways q 1 else g.ways q (g.field q l)) • wick ((-1) ^ g.flip q (l % 2) • shapes.mat (i q).c) (g.len q) (s q) fun v => vert ((i q).J v + (i q).F v))
  intro q hq
  --> q : ℕ;  hq : q < g.c
  by_cases hm : (i q).mode = 0
  --> hm : (i q).mode = 0
  · simpa [leaf h hq, len_eq h hq, hm, wick, mom_zero (sym_mat ..).1] using (tab_eq h hW hq hm l).2.1
  --> hm : ¬(i q).mode = 0
  refine ⟨_, ?_, fun _ _ => rfl⟩
  --> ⊢ (W (i q)).val (g.flip q (l % 2)) (g.field q l) = X ^ sSize (i q).c * mass 256 0 ^ max (g.len q) 1 • …
  simp only [(hil% hq hm).1, Shapes.V, leaf h hq, len_eq h hq, hm, if_false, sum_singleton, ways_eq h hW hq hm, raw_eq N, max_eq_left (P q hq),
    one_mul, mul_smul_comm, Nat.cast_smul_eq_nsmul, Pi.add_apply, s, smul_comm (M := ℕ) _ (_ : ℝ)]

end

end Inner
end

section -- Tab.Main
/-! The weights of all leaves. The other exports are `bijOn_leaf` (Entry), `sum_weight_le`, `tMass_le`, `draws` (Urn) and `first` (Scan). -/

namespace Tab

noncomputable abbrev W := weights Hil.W

theorem tables [Leaf.Facts] [Hil.Walk.Facts] : Inner.Tables ent W where
  ok i h := by
    --> ⊢ (W i).Ok Shape.shapes i
    rw [W, weights]; split <;> rename_i m
    --> m : i.mode = 0  ⊢ (entry (idx i)).Ok Shape.shapes i
    exacts [(ent_idx h.η h.even (H.Shapes.mem_tabs.2 ⟨⟨rfl, rfl, m⟩, h.c, h.J, h.tab m⟩)).entry_ok, Hil.W_ok h m]
  hil h m J := have r := Hil.read h m J
    ⟨r.bar ▸ if_neg m, Hil.lLook_zero, fun v h => ⟨r.leg v h, (Hil.lTv_bounds ..).2⟩, r.dom⟩
  tab h m := by rw [W, weights, if_pos m, h.eq]; exact ⟨fun _ a _ b => ⟨rfl, fun _ => h.peak a b⟩, rfl, le_rfl⟩

end Tab
end

section -- Hil.Mass
/-! The sum over the leaves of a piece, as a tree of choices, one site at a time. -/

namespace Hil

open Finset PowerSeries H Numerics Shape Prob
open Function (update)

set_option maxHeartbeats 200000

noncomputable section

variable {p s j v n η c m r x a S : ℕ} {J F : ℕ → ℕ} {Good : ℕ → ℝ → Prop} {V : ℝ}

def opts (u s : ℕ) : Finset ℕ := {x ∈ range (u + 1) | x % 160 ≤ s % 160}

@[simp] theorem mem_opts : x ∈ opts a s ↔ x ≤ a ∧ x % 160 ≤ s % 160 := by simp [opts]

theorem sum_opts {M : Type} [AddCommMonoid M] (g : ℕ → M) :
    ∑ u ∈ opts s s, g u = ∑ i ∈ range (s / 160 + 1), ∑ a ∈ range (s % 160 + 1), g (a + 160 * i) := by
  rw [← sum_product']
  --> ⊢ ∑ u ∈ opts s s, g u = ∑ x ∈ range (s / 160 + 1) ×ˢ range (s % 160 + 1), g (x.2 + 160 * x.1)
  apply sum_nbij' (fun u => (u / 160, u % 160)) fun x => x.2 + 160 * x.1 <;> simp [Nat.mod_add_div] <;> omega

def Z (g : ℕ → ℕ) (v s : ℕ) (φ : (ℕ → ℕ) → ℝ) : ℝ := ∑ J ∈ piAntidiag (range v) (s % 160), coeff (s / 160) (∏ u ∈ range v, site (g u) (J u)) * φ J

theorem update_lt (J : ℕ → ℕ) (a u) (h : u ∈ range v) : update J v a u = J u := Function.update_of_ne (mem_range.1 h).ne ..

theorem Z_succ (g φ) : Z g (v + 1) s φ = ∑ u ∈ opts s s, coeff ((s - u) / 160) (site (g v) ((s - u) % 160)) * Z g v u fun J => φ (update J v ((s - u) % 160)) := by
  rw [sum_opts, sum_comm, ← sum_flip]
  --> ⊢ Z g (v + 1) s φ = ∑ r ∈ range (s % 160 + 1), ∑ x ∈ range (s / 160 + 1), (coeff ((s - (s % 160 - r + 160 * x)) / 160)) (site (g v) ((s - (s % 160 - r + 160 * x)) % 160)) * Z g v (s % 160 - r + 160 * x) fun J => φ (update J v ((s - (s % 160 - r + 160 * x)) % 160))
  simp +contextual only [Z, sum_spread_succ, prod_range_succ_comm, Function.update_self, update_lt, coeff_mul, Nat.sum_antidiagonal_eq_sum_range_succ_mk,
    sum_mul, mul_sum, mul_assoc]
  refine sum_congr rfl fun a ha => sum_comm.trans ((sum_congr rfl fun i hi => ?_).trans (sum_flip _))
  --> a : ℕ;  ha : a ∈ range (s % 160 + 1);  i : ℕ;  hi : i ∈ range (s / 160).succ  ⊢ (long)
  rw [mem_range] at ha hi
  --> ha : a < s % 160 + 1;  hi : i < (s / 160).succ  ⊢ (long)
  generalize e : _ + 160 * _ = u
  --> u : ℕ;  e : s % 160 - a + 160 * (s / 160 - i) = u
  --> ⊢ ∑ x ∈ (range v).piAntidiag (s % 160 - a), (coeff i) (site (g v) a) * ((coeff (s / 160 - i)) (∏ x_1 ∈ range v, site (g x_1) (x x_1)) * φ (update x v a)) = ∑ i ∈ (range v).piAntidiag (u % 160), (coeff ((s - u) / 160)) (site (g v) ((s - u) % 160)) * ((coeff (u / 160)) (∏ u ∈ range v, site (g u) (i u)) * φ (update i v ((s - u) % 160)))
  simp only [(by omega : u % 160 = s % 160 - a ∧ u / 160 = s / 160 - i ∧ (s - u) % 160 = a ∧ (s - u) / 160 = i)]

def rest (p v u : ℕ) : ℕ := lSuf (lSpot (lEdge p v % 17179869184) u)

def step (p v s c u b : ℕ) : ℕ := lCost (1920 * (lEdge p v / 34359738368 % 4096) + s - u) + b - (c + lEdge p v / 140737488355328)

def Kid (l : ℕ) (P : ℝ → Prop) (U : ℝ) : Prop := 0 < l ∧ (2 ^ 29 ≤ l ∧ U = 0 ∨ P U)

/-- The results `r` from the sites up to `v` have values with `Good r`, whose weighted sum is `V` times the mass of `c`. -/
def Tree (Good : ℕ → ℝ → Prop) (p : ℕ) : (v s c J : ℕ) → ℝ → Prop
  | 0, s, c, J, V => ∃ U, V = ms 0 (step p 0 s c 0 0) * U ∧ Kid (step p 0 s c 0 0) (Good (J + lMark 0 s)) U
  | v + 1, s, c, J, V => ∃ (l : ℕ → ℕ) (U : ℕ → ℝ), (∀ u, step p (v + 1) s c u (rest p (v + 1) u) = l u) ∧ s < 1920 ∧ ∑ u ∈ opts s s, ms 0 (l u) ≤ 1 - 1 / 2 ^ 24 ∧
    V = ∑ u ∈ opts s s, ms 0 (l u) * U u ∧ ∀ u ∈ opts s s, Kid (l u) (Tree Good p v u (rest p (v + 1) u) (J + lMark (v + 1) (s - u))) (U u)

/-- The result 0 rejects, and 1 gives up, which is worth the most. -/
def Fine (Good : ℕ → ℝ → Prop) (b : ℝ) : Prop := Good 0 0 ∧ Good 1 b ∧ ∀ {r V}, Good r V → V ≤ b

theorem ms_le (l : ℕ) : ms 0 l ≤ 1 := (ms_anti 0 l.zero_le).trans_eq (ms_one 0)

theorem ms_sub (h : c ≤ a) : ms 0 a / ms 0 c = ms 0 (a - c) := by rw [div_eq_iff (ms_pos ..).ne', ← ms_add, Nat.sub_add_cancel h]

theorem ms_two (z : ℕ) : ms 0 (1024 * z) = (2 ^ z)⁻¹ := by rw [ms, mass_zero, ← pw_octave]; push_cast; /-> ⊢ pw (17179869184 * (1024 * ↑z)) = pw (↑z * 2 ^ 44) -/ ring_nf

theorem Kid.le {P b} (h : Kid a P V) (g : Fine Good b) (k : P V → V ≤ b) : V ≤ b := h.2.elim (·.2 ▸ g.2.2 g.1) k

theorem ms_lt (h : 0 < c) : ms 0 c ≤ 1 - 1 / 2 ^ 24 := by
  have e n : ms 0 1 ^ n = ms 0 n := by induction n; /-> ⊢ ms 0 1 ^ 0 = ms 0 0 -/ exacts [(ms_one 0).symm, by simp only [pow_succ, ms_add 0 0, *]]
  linarith [((one_add_mul_sub_le_pow (by linarith [ms_pos 0 1]) _).trans_eq (e _)).trans_eq (ms_two 1), ms_anti 0 (a := 1) h, show ((1024 * 1 : ℕ) : ℝ) * (ms 0 1 - 1) = 1024 * (ms 0 1 - 1) by simp]

theorem Tree.lt {J b} (g : Fine Good b) (h : Tree Good p v s c J V) : V ≤ (1 - 1 / 2 ^ 24) * b := by
  have := g.2.2 g.1
  --> this : 0 ≤ b
  induction v generalizing s c J V with
  --> h : Tree Good p 0 s c J V
  | zero => obtain ⟨U, rfl, h⟩ := h; grw [h.le g g.2.2, ms_lt h.1]; /-> U : ℝ;  h : Kid (step p 0 s c 0 0) (Good (J + lMark 0 s)) U  ⊢ 0 ≤ ms 0 (step p 0 s c 0 0) -/ exact (ms_pos ..).le
  | succ v ih =>
    --> ih : ∀ {s c : ℕ} {V : ℝ} {J : ℕ}, Tree Good p v s c J V → V ≤ (1 - 1 / 2 ^ 24) * b
    --> h : Tree Good p (v + 1) s c J V
    obtain ⟨l, U, -, -, a, rfl, h⟩ := h
    --> l : ℕ → ℕ;  U : ℕ → ℝ;  a : ∑ u ∈ opts s s, ms 0 (l u) ≤ 1 - 1 / 2 ^ 24
    --> h : ∀ u ∈ opts s s, Kid (l u) (Tree Good p v u (rest p (v + 1) u) (J + lMark (v + 1) (s - u))) (U u)
    --> ⊢ ∑ u ∈ opts s s, ms 0 (l u) * U u ≤ (1 - 1 / 2 ^ 24) * b
    grw [sum_le_sum fun u hu => mul_le_mul_of_nonneg_left ((h u hu).le g fun h => by linarith [ih h]) (ms_pos ..).le, ← sum_mul, a]

theorem Tree.le {J b} (g : Fine Good b) (h : Tree Good p v s c J V) : V ≤ b := by linarith [h.lt g, g.2.2 g.1]

theorem update_mem (h : J ∈ piAntidiag (range v) j) (e : n = j + a) : update J v a ∈ piAntidiag (range (v + 1)) n := by
  simp [sum_range_succ, sum_update_of_notMem] at h ⊢; /-> h : (range v).sum J = j ∧ ∀ (i : ℕ), ¬J i = 0 → i < v  ⊢ ∑ x ∈ range v, J x + a = n ∧ ∀ (i : ℕ), ¬update J v a i = 0 → i ≤ v -/ grind

theorem kid {g b ρ l} (R : ℕ) (e : 10240 + lSite g m a + b - (c + ρ) = l) (h : 0 < l ∧ c + ρ < 2 ^ 23 ∧ n = m + x + 2) (V : ℝ) :
    ∃ U, coeff m (site g a) * V / ms n (c + (R + ρ)) = ms 0 l * U ∧ ∀ {P}, P (V / ms x (b + R)) → Kid l P U := by
  rw [site, coeff_mk]; split
  swap; /-> h✝ : ¬lSite g m a < 1073741824  ⊢ ∃ U, 0 * V / ms n (c + (R + ρ)) = ms 0 l * U ∧ ∀ {P : ℝ → Prop}, P (V / ms x (b + R)) → Kid l P U -/ · exact ⟨0, by simp, fun _ => ⟨h.1, .inl ⟨by omega, rfl⟩⟩⟩
  --> h✝ : lSite g m a < 1073741824
  --> ⊢ ∃ U, ms (m + 1) (lSite g m a) * V / ms n (c + (R + ρ)) = ms 0 l * U ∧ …
  refine ⟨_, ?_, fun k => ⟨h.1, .inr k⟩⟩
  --> ⊢ ms (m + 1) (lSite g m a) * V / ms n (c + (R + ρ)) = ms 0 l * (V / ms x (b + R))
  rw [mul_div_right_comm, ← mul_comm_div]
  --> ⊢ ms (m + 1) (lSite g m a) / ms n (c + (R + ρ)) * V = ms 0 l / ms x (b + R) * V
  refine congrArg (· * _) ?_
  --> ⊢ ms (m + 1) (lSite g m a) / ms n (c + (R + ρ)) = ms 0 l / ms x (b + R)
  rw [div_eq_div_iff (ms_pos ..).ne' (ms_pos ..).ne', ← ms_add, ← ms_add, ← mul_one (ms ..), ← ms_one 1, ← ms_add]
  --> ⊢ ms (m + 1 + x + 1) (lSite g m a + (b + R) + 10240 * 1) = ms (0 + n) (l + (c + (R + ρ)))
  exact congrArg₂ ms (by omega) (by omega)

variable [Walk.Facts]

theorem lExp_near (h : c ≠ 0) : lExp c ≤ 2 ^ 54 * ms 0 c ∧ 2 ^ 54 * ms 0 c ≤ lExp c + 2 := by
  have h1 := abs_le.1 ((Walk.Facts.out.1.1 (min c 65535) (by omega)).resolve_left (by omega))
  --> h1 : -1 ≤ 18014398509481984 * pMass 0 (min c 65535 * 17179869184) - ↑(lExpTab (min c 65535)) - 1 ∧ 18014398509481984 * pMass 0 (min c 65535 * 17179869184) - ↑(lExpTab (min c 65535)) - 1 ≤ 1
  rw [pMass_eq, ms_eq] at h1
  --> h1 : -1 ≤ 18014398509481984 * ms 0 (min c 65535) - ↑(lExpTab (min c 65535)) - 1 ∧ 18014398509481984 * ms 0 (min c 65535) - ↑(lExpTab (min c 65535)) - 1 ≤ 1
  obtain h | h := min_cases c 65535 <;> simp only [lExp, h.1, Walk.Facts.out.1.2, Nat.cast_zero] at h1 ⊢ <;> constructor
  --> h : min c 65535 = c ∧ c ≤ 65535
  --> h1 : -1 ≤ 18014398509481984 * ms 0 c - ↑(lExpTab c) - 1 ∧ 18014398509481984 * ms 0 c - ↑(lExpTab c) - 1 ≤ 1
  --> ⊢ ↑(lExpTab c) ≤ 2 ^ 54 * ms 0 c
  exacts [by linarith, by linarith, by linarith [ms_pos 0 c], by linarith [ms_anti 0 h.2.le]]

theorem lSlot_near (h : c ≠ 0) : 2 ^ 53 * ms 0 c ≤ lSlot c ∧ lSlot c ≤ 2 ^ 53 * ms 0 c + 2 := by
  rw [lSlot, lSlots, if_neg (by omega), Nat.div_div_eq_div_mul, pTwo]; generalize e : min c _ - 1 = x
  --> x : ℕ;  e : min c 63489 - 1 = x
  --> ⊢ 2 ^ 53 * ms 0 c ≤ ↑((1 + lExpTab (x % 1024 + 1)) / (2 * 2 ^ (x / 1024)) + 1) ∧ ↑((1 + lExpTab (x % 1024 + 1)) / (2 * 2 ^ (x / 1024)) + 1) ≤ 2 ^ 53 * ms 0 c + 2
  have a := lExp_near (x % 1024).succ_ne_zero
  --> a : ↑(lExp (x % 1024).succ) ≤ 2 ^ 54 * ms 0 (x % 1024).succ ∧ 2 ^ 54 * ms 0 (x % 1024).succ ≤ ↑(lExp (x % 1024).succ) + 2
  rw [lExp, min_eq_left (by omega)] at a
  --> a : ↑(lExpTab (x % 1024).succ) ≤ 2 ^ 54 * ms 0 (x % 1024).succ ∧ 2 ^ 54 * ms 0 (x % 1024).succ ≤ ↑(lExpTab (x % 1024).succ) + 2
  have b : ms 0 (x % 1024 + 1) = ms 0 (x + 1) * 2 ^ (x / 1024) := by rw [← div_inv_eq_mul, ← ms_two, ms_sub (by omega)]; /-> ⊢ ms 0 (x % 1024 + 1) = ms 0 (x + 1 - 1024 * (x / 1024)) -/ exact congrArg _ (by omega)
  generalize lExpTab _ = w at a
  --> w : ℕ;  a : ↑w ≤ 2 ^ 54 * ms 0 (x % 1024).succ ∧ 2 ^ 54 * ms 0 (x % 1024).succ ≤ ↑w + 2
  --> ⊢ 2 ^ 53 * ms 0 c ≤ ↑((1 + w) / (2 * 2 ^ (x / 1024)) + 1) ∧ ↑((1 + w) / (2 * 2 ^ (x / 1024)) + 1) ≤ 2 ^ 53 * ms 0 c + 2
  have h1 := Nat.div_mul_le_self (1 + w) (2 * 2 ^ (x / 1024))
  --> h1 : (1 + w) / (2 * 2 ^ (x / 1024)) * (2 * 2 ^ (x / 1024)) ≤ 1 + w
  have h2 : _ + 1 ≤ _ := Nat.lt_div_mul_add (a := 1 + w) (b := 2 * 2 ^ (x / 1024)) (by simp)
  --> h2 : 1 + w + 1 ≤ (1 + w) / (2 * 2 ^ (x / 1024)) * (2 * 2 ^ (x / 1024)) + 2 * 2 ^ (x / 1024)
  generalize (1 + w) / _ = y at *
  --> y : ℕ;  h1 : y * (2 * 2 ^ (x / 1024)) ≤ 1 + w
  --> h2 : 1 + w + 1 ≤ y * (2 * 2 ^ (x / 1024)) + 2 * 2 ^ (x / 1024)
  --> ⊢ 2 ^ 53 * ms 0 c ≤ ↑(y + 1) ∧ ↑(y + 1) ≤ 2 ^ 53 * ms 0 c + 2
  have h3 : (1 : ℝ) ≤ 2 ^ (x / 1024) := one_le_pow₀ one_le_two
  rify at h1 h2; push_cast
  --> h1 : ↑y * (2 * 2 ^ (x / 1024)) ≤ 1 + ↑w
  --> h2 : 1 + ↑w + 1 ≤ ↑y * (2 * 2 ^ (x / 1024)) + 2 * 2 ^ (x / 1024)
  --> ⊢ 2 ^ 53 * ms 0 c ≤ ↑y + 1 ∧ ↑y + 1 ≤ 2 ^ 53 * ms 0 c + 2
  obtain rfl | ⟨rfl, k⟩ : x + 1 = c ∨ x = 63488 ∧ 1024 * 62 ≤ c := by omega
  --> ⊢ 2 ^ 53 * ms 0 (x + 1) ≤ ↑y + 1 ∧ ↑y + 1 ≤ 2 ^ 53 * ms 0 (x + 1) + 2
  · rw [b] at a; /-> a : ↑w ≤ 2 ^ 54 * (ms 0 (x + 1) * 2 ^ (x / 1024)) ∧ 2 ^ 54 * (ms 0 (x + 1) * 2 ^ (x / 1024)) ≤ ↑w + 2 -/ constructor <;> nlinarith only [a, h1, h2, h3]
  have := (ms_anti 0 k).trans_eq (ms_two _)
  --> this : ms 0 c ≤ (2 ^ 62)⁻¹
  norm_num at h1; /-> h1 : ↑y * 9223372036854775808 ≤ 1 + ↑w -/ constructor <;> linarith [ms_pos 0 c, ms_le (63488 % 1024).succ, y.cast_nonneg (α := ℝ)]

theorem bound_le (hc : c < lDim 1) (hx : x < 1920) (h : lRho c a ≠ 0) : lBound (1920 * c + x) + lRho c a ≤ 10240 + lSite a (x / 160) (x % 160) := by
  have h0 := Walk.Facts.out.2.2.2.1 (1920 * c + x) (by omega)
  --> h0 : 0 < lBound (1920 * c + x)
  replace h := (ite_ne_right_iff.1 h).1
  --> h : lClass c 0 ≤ a ∧ a ≤ lClass c 1
  have (m : ℕ) (e : a < m) : lLeast m c x ≤ lCost (1920 * a + x) - lRho c a := by
    induction m, e using Nat.le_induction with rw [lLeast, if_neg (by omega)]
    --> ⊢ min (lLeast (a.succ - 1) c x) (lCost (1920 * (a.succ - 1) + x) - lRho c (a.succ - 1)) ≤ lCost (1920 * a + x) - lRho c a
    | base => exact min_le_right ..
    --> hmn✝ : a.succ ≤ n✝;  ih : lLeast n✝ c x ≤ lCost (1920 * a + x) - lRho c a
    --> ⊢ min (lLeast (n✝ + 1 - 1) c x) (lCost (1920 * (n✝ + 1 - 1) + x) - lRho c (n✝ + 1 - 1)) ≤ lCost (1920 * a + x) - lRho c a
    | succ _ _ ih => exact min_le_of_left_le ih
  replace := this (lClass c 1 + 1)
  --> this : a < lClass c 1 + 1 → lLeast (lClass c 1 + 1) c x ≤ lCost (1920 * a + x) - lRho c a
  simp only [lBound, lCost, (by omega : ∀ c, (1920 * c + x) / 1920 = c ∧ (1920 * c + x) % 1920 = x)] at h0 this ⊢; /-> h0 : 0 < lLeast (lClass c 1 + 1) c x;  this : a < lClass c 1 + 1 → lLeast (lClass c 1 + 1) c x ≤ 10240 + lSite a (x / 160) (x % 160) - lRho c a  ⊢ lLeast (lClass c 1 + 1) c x + lRho c a ≤ 10240 + lSite a (x / 160) (x % 160) -/ omega

theorem tree {k q} (hk : sSize (lShape p) = k) (hE : ∀ v < k, lEdge p v = lEdgeOf p v) (hv : v < k) (hq : lUp (k - 1 - v) (lTop p k) = q) (hs : s < 1920)
    (h0 : lHas q (s % 160) (s / 160) ≠ 0) (h : S = lRhos v q (lMode p) (lWindow p) k (word p k) ∧ S ≠ 0) (hc : lSuf (lSpot (lTab q) s) = c) (J : ℕ) (φ)
    (g : ∀ A ∈ piAntidiag (range (v + 1)) (s % 160), Good (J + ∑ u ∈ range (v + 1), lMark u (A u)) (φ A)) :
    Tree Good p v s c J (Z (lKindIn p k) (v + 1) s φ / ms (s / 160 + 2 * (v + 1)) (c + S)) := by
  induction v using Nat.strong_induction_on generalizing q s S c J φ with | _ v ih
  --> ih : ∀ m < v, ∀ {s c S q : ℕ}, m < k → lUp (k - 1 - m) (lTop p k) = q → s < 1920 → lHas q (s % 160) (s / 160) ≠ 0 → S = lRhos m q (lMode p) (lWindow p) k (word p k) ∧ S ≠ 0 → lSuf (lSpot (lTab q) s) = c → ∀ (J : ℕ) (φ : (ℕ → ℕ) → ℝ), (∀ A ∈ (range (m + 1)).piAntidiag (s % 160), Good (J + ∑ u ∈ range (m + 1), lMark u (A u)) (φ A)) → Tree Good p m s c J (Z (lKindIn p k) (m + 1) s φ / ms (s / 160 + 2 * (m + 1)) (c + S))
  rw [lRhos, word, ← lKindIn, ← word] at h
  --> h : (S = if q ≠ 0 ∧ q < lDepth 13 ∧ lRho (lNode (4 * q + 1)) (lKindIn p k v) ≠ 0 ∧ (v = 0 ∧ lNode (4 * q) = 0 ∨ (if v = 0 then 0 else lRhos (v - 1) (lNode (4 * q)) (lMode p) (lWindow p) k (word p k)) ≠ 0) then (if v = 0 then 0 else lRhos (v - 1) (lNode (4 * q)) (lMode p) (lWindow p) k (word p k)) + lRho (lNode (4 * q + 1)) (lKindIn p k v) else 0) ∧ S ≠ 0
  generalize ho : lNode (4 * q) = o at h; generalize hR : ite (v = 0) 0 _ = R, hρ : lRho _ _ = ρ at h
  --> o : ℕ;  ho : lNode (4 * q) = o;  R ρ : ℕ
  --> hR : (if v = 0 then 0 else lRhos (v - 1) o (lMode p) (lWindow p) k (word p k)) = R
  --> hρ : lRho (lNode (4 * q + 1)) (lKindIn p k v) = ρ
  --> h : (S = if q ≠ 0 ∧ q < lDepth 13 ∧ ρ ≠ 0 ∧ (v = 0 ∧ o = 0 ∨ R ≠ 0) then R + ρ else 0) ∧ S ≠ 0
  obtain ⟨rfl, h1, h2, h3, h4⟩ : S = R + ρ ∧ q ≠ 0 ∧ q < lDepth 13 ∧ ρ ≠ 0 ∧ (v = 0 ∧ o = 0 ∨ R ≠ 0) := by split at h <;> omega
  --> ⊢ Tree Good p v s c J (Z (lKindIn p k) (v + 1) s φ / ms (s / 160 + 2 * (v + 1)) (c + (R + ρ)))
  obtain ⟨h5, h6⟩ := (Walk.Facts.out.2.2.2.2.1 q h2).resolve_left h1
  --> h5 : lNode (4 * q + 1) < lDim 1
  --> h6 : ∀ e < lNode (4 * q + 3) % 16, ∀ j < lTab q % 256, lSound q (j + 160 * e) = 1
  have a := (ite_ne_right_iff.1 h0).1
  --> a : s % 160 < lTab q % 256 ∧ s / 160 < lNode (4 * q + 3) % 16 ∧ s % 160 + 2 * lyC * (s / 160) < lNode (4 * q + 3) / 16
  replace h6 := of_ite (h6 _ a.2.1 _ a.1)
  simp only [Nat.mod_add_div, h0, false_or, ho, hc] at h6
  --> h6 : o = 0 ∧ c < lBound (1920 * lNode (4 * q + 1) + s) ∨ o ≠ 0 ∧ lHas o (s % 160) (s / 160) ≠ 0 ∧ lRoom (1920 * lNode (4 * q + 1) + s) (lTab o) s c + 1073741824 ≤ lSlot 1
  replace hE := hE v hv
  --> hE : lEdge p v = lEdgeOf p v
  simp only [lEdgeOf, hk, hq, ho, hρ] at hE
  --> hE : lEdge p v = lTab o + 17179869184 * (lColour (lShape p) v + 2 * (lKindIn p k v + 4096 * ρ))
  replace hE : lEdge p v % 17179869184 = lTab o ∧ lEdge p v / 34359738368 % 4096 = lKindIn p k v ∧ lEdge p v / 140737488355328 = ρ := by
    generalize lEdge p v = E at hE ⊢
    --> E : ℕ;  hE : E = lTab o + 17179869184 * (lColour (lShape p) v + 2 * (lKindIn p k v + 4096 * ρ))
    --> ⊢ E % 17179869184 = lTab o ∧ E / 34359738368 % 4096 = lKindIn p k v ∧ E / 140737488355328 = ρ
    have a := (kind_spec p k v).1.trans_le Walk.Facts.out.2.1.1
    --> a : lKindIn p k v < 4096
    have : E % 17179869184 = lTab o ∧ E / 34359738368 = lKindIn p k v + 4096 * ρ := by clear * - hE; rw [lTab, lColour] at *; /-> hE : E = lNode (4 * o + 2) % 17179869184 + 17179869184 * ((sDig (sX (lShape p)) v + sDig (sY (lShape p)) v) % 2 + 2 * (lKindIn p k v + 4096 * ρ))  ⊢ E % 17179869184 = lNode (4 * o + 2) % 17179869184 ∧ E / 34359738368 = lKindIn p k v + 4096 * ρ -/ omega
    rw [← Nat.div_div_eq_div_mul E 34359738368 4096, this.1, this.2]; clear * - a; /-> ⊢ lTab o = lTab o ∧ (lKindIn p k v + 4096 * ρ) % 4096 = lKindIn p k v ∧ (lKindIn p k v + 4096 * ρ) / 4096 = ρ -/ omega
  have e {u} (h : u ≤ s) b : 10240 + lSite (lKindIn p k v) ((s - u) / 160) ((s - u) % 160) + b - (c + ρ) = step p v s c u b := by
    have := (s.sub_le u).trans_lt hs
    --> this : s - u < 1920
    simp only [step, hE, lCost, Nat.add_sub_assoc h, Nat.mul_add_div hs.pos, Nat.mul_add_mod, Nat.mod_eq_of_lt this, Nat.div_eq_of_lt this, add_zero]
  have B {u} (h : u ≤ s) b : lBound (1920 * lNode (4 * q + 1) + s - u) + b - c ≤ step p v s c u b := by
    grw [← e h, ← bound_le h5 ((s.sub_le u).trans_lt hs) (hρ.trans_ne h3), hρ, Nat.add_sub_assoc h]; clear * -; /-> ⊢ lBound (1920 * lNode (4 * q + 1) + (s - u)) + b - c ≤ lBound (1920 * lNode (4 * q + 1) + (s - u)) + ρ + b - (c + ρ) -/ omega
  replace hc : c + ρ < 2 ^ 23 := by grw [← hc, lSuf, min_le_right, ← hρ, lRho]; clear * -; /-> ⊢ (4194304 + if lClass (lNode (4 * q + 1)) 0 ≤ lKindIn p k v ∧ lKindIn p k v ≤ lClass (lNode (4 * q + 1)) 1 then lRhoData (lClass (lNode (4 * q + 1)) 2 + lKindIn p k v) % 131072 else 0) < 2 ^ 23 -/ split <;> omega
  clear h a h0 h1 h2 h3 h5 hρ hk
  replace hE := hE.1
  --> hE : lEdge p v % 17179869184 = lTab o
  rw [Z_succ]
  --> ⊢ Tree Good p v s c J ((∑ u ∈ opts s s, (coeff ((s - u) / 160)) (site (lKindIn p k v) ((s - u) % 160)) * Z (lKindIn p k) v u fun J => φ (update J v ((s - u) % 160))) / …)
  obtain _ | v := v
  --> ih : ∀ m < 0, ∀ {s c S q : ℕ}, m < k → lUp (k - 1 - m) (lTop p k) = q → s < 1920 → lHas q (s % 160) (s / 160) ≠ 0 → S = lRhos m q (lMode p) (lWindow p) k (word p k) ∧ S ≠ 0 → lSuf (lSpot (lTab q) s) = c → ∀ (J : ℕ) (φ : (ℕ → ℕ) → ℝ), (∀ A ∈ (range (m + 1)).piAntidiag (s % 160), Good (J + ∑ u ∈ range (m + 1), lMark u (A u)) (φ A)) → Tree Good p m s c J (Z (lKindIn p k) (m + 1) s φ / ms (s / 160 + 2 * (m + 1)) (c + S))
  --> hv : 0 < k;  hq : lUp (k - 1 - 0) (lTop p k) = q
  --> g : ∀ A ∈ (range (0 + 1)).piAntidiag (s % 160), Good (J + ∑ u ∈ range (0 + 1), lMark u (A u)) (φ A)
  --> hR : (if 0 = 0 then 0 else lRhos (0 - 1) o (lMode p) (lWindow p) k (word p k)) = R
  --> h4 : 0 = 0 ∧ o = 0 ∨ R ≠ 0
  --> e : ∀ {u : ℕ}, u ≤ s → ∀ (b : ℕ), 10240 + lSite (lKindIn p k 0) ((s - u) / 160) ((s - u) % 160) + b - (c + ρ) = step p 0 s c u b
  --> B : ∀ {u : ℕ}, u ≤ s → ∀ (b : ℕ), lBound (1920 * lNode (4 * q + 1) + s - u) + b - c ≤ step p 0 s c u b
  --> hE : lEdge p 0 % 17179869184 = lTab o
  --> ⊢ Tree Good p 0 s c J ((∑ u ∈ opts s s, (coeff ((s - u) / 160)) (site (lKindIn p k 0) ((s - u) % 160)) * Z (lKindIn p k) 0 u fun J => φ (update J 0 ((s - u) % 160))) / ms (s / 160 + 2 * (0 + 1)) (c + (R + ρ)))
  · rw [if_pos rfl] at hR; subst hR
    --> h4 : 0 = 0 ∧ o = 0 ∨ 0 ≠ 0  ⊢ Tree Good p 0 s c J (… / ms (s / 160 + 2 * (0 + 1)) (c + (0 + ρ)))
    obtain ⟨U, a, b⟩ := kid (x := 0) 0 (e s.zero_le 0) ⟨by have := B s.zero_le 0; rw [Nat.sub_zero] at this; omega, hc, rfl⟩ (φ (update 0 0 (s % 160)))
    --> U : ℝ
    --> a : (coeff ((s - 0) / 160)) (site (lKindIn p k 0) ((s - 0) % 160)) * φ (update 0 0 (s % 160)) / ms ((s - 0) / 160 + 0 + 2) (c + (0 + ρ)) = ms 0 (step p 0 s c 0 0) * U
    --> b : ∀ {P : ℝ → Prop}, P (φ (update 0 0 (s % 160)) / ms 0 (0 + 0)) → Kid (step p 0 s c 0 0) P U
    refine ⟨U, ?_, b (by simpa [ms_one 0, lMark] using g _ (update_mem (J := 0) (by simp) (zero_add _).symm))⟩
    --> ⊢ … / … = ms 0 (step p 0 s c 0 0) * U
    rw [← a, sum_eq_single 0 (fun u _ _ => ?_)] <;> try simp [Z]
    --> u : ℕ;  x✝¹ : u ∈ opts s s;  x✝ : u ≠ 0
    --> ⊢ u < 160 → … = 0 ∨ ∑ x ∈ ∅.piAntidiag (u % 160), φ (update x 0 ((s - u) % 160)) = 0
    by_cases h : u % 160 = 0 <;> simp [h]; /-> h : u % 160 = 0  ⊢ u < 160 → … ∨ φ (update 0 0 ((s - u) % 160)) = 0 -/ omega
  --> ih : ∀ m < v + 1, …;  hv : v + 1 < k;  hq : lUp (k - 1 - (v + 1)) (lTop p k) = q
  --> g : ∀ A ∈ (range (v + 1 + 1)).piAntidiag (s % 160), Good (J + ∑ u ∈ range (v + 1 + 1), lMark u (A u)) (φ A)
  --> hR : (if v + 1 = 0 then 0 else lRhos (v + 1 - 1) o (lMode p) (lWindow p) k (word p k)) = R
  --> h4 : v + 1 = 0 ∧ o = 0 ∨ R ≠ 0
  --> e : ∀ {u : ℕ}, u ≤ s → ∀ (b : ℕ), 10240 + lSite (lKindIn p k (v + 1)) ((s - u) / 160) ((s - u) % 160) + b - (c + ρ) = step p (v + 1) s c u b
  --> B : ∀ {u : ℕ}, u ≤ s → ∀ (b : ℕ), lBound (1920 * lNode (4 * q + 1) + s - u) + b - c ≤ step p (v + 1) s c u b
  --> hE : lEdge p (v + 1) % 17179869184 = lTab o
  --> ⊢ Tree Good p (v + 1) s c J ((∑ u ∈ opts s s, (coeff ((s - u) / 160)) (site (lKindIn p k (v + 1)) ((s - u) % 160)) * Z (lKindIn p k) (v + 1) u fun J => φ (update J (v + 1) ((s - u) % 160))) / ms (s / 160 + 2 * (v + 1 + 1)) (c + (R + ρ)))
  rw [if_neg v.succ_ne_zero, Nat.add_sub_cancel] at hR
  --> hR : lRhos v o (lMode p) (lWindow p) k (word p k) = R
  obtain ⟨-, h1, h2⟩ := h6.resolve_left fun h => by rw [lRhos, if_neg (by omega)] at hR; /-> hR : 0 = R;  h : o = 0 ∧ c < lBound (1920 * lNode (4 * q + 1) + s)  ⊢ False -/ omega
  --> h1 : lHas o (s % 160) (s / 160) ≠ 0
  --> h2 : lRoom (1920 * lNode (4 * q + 1) + s) (lTab o) s c + 1073741824 ≤ lSlot 1
  clear h6
  obtain ⟨l, hl⟩ : ∃ l : ℕ → ℕ, ∀ u, step p (v + 1) s c u (lSuf (lSpot (lTab o) u)) = l u := ⟨_, fun _ => rfl⟩
  replace h2 : ∑ u ∈ opts s s, ms 0 (l u) ≤ 1 - 1 / 2 ^ 24 := by
    rw [lRoom, ← sum_opts fun u => lSlot (lBound (_ - u) + lSuf (lSpot _ u) - c + 1)] at h2; rify at h2
    --> h2 : ∑ x ∈ opts s s, ↑(lSlot (lBound (1920 * lNode (4 * q + 1) + s - x) + lSuf (lSpot (lTab o) x) - c + 1)) + 1073741824 ≤ ↑(lSlot 1)
    grw [← sum_le_sum (f := fun u => 2 ^ 53 * (ms 0 (l u) * ms 0 1)) fun u hu => ?_, ← mul_sum, ← sum_mul, (lSlot_near one_ne_zero).2] at h2
    --> h2 : 2 ^ 53 * ((∑ i ∈ opts s s, ms 0 (l i)) * ms 0 1) + 1073741824 ≤ 2 ^ 53 * ms 0 1 + 2
    · nlinarith only [h2, ms_pos 0 1, ms_le 1]
    --> u : ℕ;  hu : u ∈ opts s s
    --> ⊢ 2 ^ 53 * (ms 0 (l u) * ms 0 1) ≤ ↑(lSlot (lBound (1920 * lNode (4 * q + 1) + s - u) + lSuf (lSpot (lTab o) u) - c + 1))
    grw [← (lSlot_near (Nat.succ_ne_zero _)).1, ← ms_add, ← hl, ms_anti 0 (Nat.succ_le_succ (B (mem_opts.1 hu).1 _))]
  choose! U a b using fun u (hu : u ∈ opts s s) => kid (n := s / 160 + 2 * (v + 1 + 1)) (x := u / 160 + 2 * (v + 1)) R ((e (mem_opts.1 hu).1 _).trans (hl u))
    ⟨(ms_anti 0).reflect_lt (by grw [single_le_sum (fun u _ => (ms_pos 0 (l u)).le) hu, h2, ms_one 0]; norm_num), hc, by clear * - hu; rw [mem_opts] at hu; /-> u : ℕ;  hu : u ≤ s ∧ u % 160 ≤ s % 160  ⊢ s / 160 + 2 * (v + 1 + 1) = (s - u) / 160 + (u / 160 + 2 * (v + 1)) + 2 -/ omega⟩
    (Z (lKindIn p k) (v + 1) u fun J => φ (update J (v + 1) ((s - u) % 160)))
  --> U : ℕ → ℝ
  --> a : ∀ u ∈ opts s s, ((coeff ((s - u) / 160)) (site (lKindIn p k (v + 1)) ((s - u) % 160)) * Z (lKindIn p k) (v + 1) u fun J => φ (update J (v + 1) ((s - u) % 160))) / ms (s / 160 + 2 * (v + 1 + 1)) (c + (R + ρ)) = ms 0 (l u) * U u
  --> b : ∀ u ∈ opts s s, ∀ {P : ℝ → Prop}, P ((Z (lKindIn p k) (v + 1) u fun J => φ (update J (v + 1) ((s - u) % 160))) / ms (u / 160 + 2 * (v + 1)) (lSuf (lSpot (lTab o) u) + R)) → Kid (l u) P (U u)
  refine ⟨l, U, by simpa only [rest, hE], hs, h2, (sum_div ..).trans (sum_congr rfl a), fun u hu => b u hu ?_⟩
  --> u : ℕ;  hu : u ∈ opts s s
  --> ⊢ Tree Good p v u (rest p (v + 1) u) (J + lMark (v + 1) (s - u)) ((Z (lKindIn p k) (v + 1) u …) / ms (u / 160 + 2 * (v + 1)) (lSuf (lSpot (lTab o) u) + R))
  replace hu : s % 160 = u % 160 + (s - u) % 160 ∧ u ≤ s := by clear * - hu; rw [mem_opts] at hu; /-> hu : u ≤ s ∧ u % 160 ≤ s % 160 -/ omega
  rw [rest, hE]
  --> ⊢ Tree Good p v u (lSuf (lSpot (lTab o) u)) (J + lMark (v + 1) (s - u)) …
  refine ih v (q := o) (by simp) (by omega) (by rw [lUp, if_neg (by omega), Nat.sub_sub _ v, hq, ho]) (hu.2.trans_lt hs)
    (ne_zero_of_eq_one (if_pos ?_)) ⟨hR.symm, by omega⟩ rfl _ _ fun A hA => ?_
  --> ⊢ u % 160 < lTab o % 256 ∧ u / 160 < lNode (4 * o + 3) % 16 ∧ u % 160 + 2 * lyC * (u / 160) < lNode (4 * o + 3) / 16
  · grw [le_self_add.trans hu.1.ge, hu.2]; /-> ⊢ s % 160 < lTab o % 256 ∧ s / 160 < lNode (4 * o + 3) % 16 ∧ s % 160 + 2 * lyC * (s / 160) < lNode (4 * o + 3) / 16 -/ exact (ite_ne_right_iff.1 h1).1
  --> A : ℕ → ℕ;  hA : A ∈ (range (v + 1)).piAntidiag (u % 160)
  --> ⊢ Good (J + lMark (v + 1) (s - u) + ∑ u ∈ range (v + 1), lMark u (A u)) (φ (update A (v + 1) ((s - u) % 160)))
  have := g _ (update_mem hA hu.1)
  --> this : Good (J + ∑ u_1 ∈ range (v + 1 + 1), lMark u_1 (update A (v + 1) ((s - u) % 160) u_1)) (φ (update A (v + 1) ((s - u) % 160)))
  rw [sum_range_succ_comm] at this
  --> this : Good (J + (lMark (v + 1) (update A (v + 1) ((s - u) % 160) (v + 1)) + ∑ x ∈ range (v + 1), lMark x (update A (v + 1) ((s - u) % 160) x))) …
  simpa +contextual only [Function.update_self, update_lt, add_assoc, lMark, Nat.mod_mod] using this

theorem gain_spec (hc : c < sAll) (h : lShape p = c) (hp : lLive p ≠ 0) : lGain p % 128 = lCopies c + 10 * sSize c ∧
    lGain p / 128 = max (lRhos (sSize c - 1) (lTop p (sSize c)) (lMode p) (lWindow p) (sSize c) (lRaw p)) (lOnes (sSize c)) := by
  have := (small_or hc).1
  --> this : 0 < sSize c ∧ sSize c < 13
  have e (a : ¬p < lPieces) : lGainOf p = lGainAt p (sSize (lShape p)) (lRaw p) := by
    simp only [lGainOf, lRaw, lRawOf, sSize, sX, sY, sGet, sSlow, a, if_false, show ¬lShape p < sFree by rw [lPieces] at a; rw [lShape]; /-> a : ¬p < 3407872 + sFree  ⊢ ¬p - min (p / 262144) 13 * 262144 < sFree -/ omega]
  simp +contextual only [lGain, lGains, hp, if_false, e, not_false_eq_true, ite_self]; simp only [lGainAt, h, lCopies]; split <;> omega

structure Piece (c m j s p : ℕ) : Prop where
  shape : lShape p = c
  live : lLive p ≠ 0
  kind : lKindIn (piece c m j) (sSize c) = lKindIn p (sSize c)
  has : lHas (lTop p (sSize c)) (s % 160) (s / 160) ≠ 0
  rhos : lGain p / 128 = lRhos (sSize c - 1) (lTop p (sSize c)) (lMode p) (lWindow p) (sSize c) (word p (sSize c)) ∧ lGain p / 128 ≠ 0

/-- The mode `m` of the shape `c` starts in the state `s`. -/
structure Kind (n η j c m s : ℕ) : Prop where
  node : n < lyN ∧ η ≤ 2 ∧ j ≤ hJ n ∧ (j + η) % 2 = 0
  lt : c < sAll
  size : sSize c ≤ n
  mode : m < lModes c (j + η)
  eq : s = j + η + 160 * (n - sSize c)

theorem node_lt (N : n < lyN ∧ η ≤ 2 ∧ j ≤ hJ n ∧ (j + η) % 2 = 0) : (j + η < 160 ∧ η < 3) ∧ n < 13 ∧ j + η < 2 * lyC * lyN := by
  have := lyN_le
  --> this : 4 ≤ lyN ∧ lyN ≤ 13 ∧ 2 ≤ lyC ∧ lyC ≤ 12
  have : hJ n ≤ 24 * 6 := Nat.mul_le_mul (by omega) (by omega)
  exact ⟨by omega, by omega, by grw [N.2.2.1, hJ, min_le_left, ← Nat.succ_le_of_lt N.1, Nat.mul_succ]; /-> ⊢ 2 * lyC * n + η < 2 * lyC * n + 2 * lyC -/ omega⟩

theorem Kind.piece (K : Kind n η j c m s) : Piece c (m + 1) (j + η) s (lPiece c (m + 1) (sSize c) s) := by
  have N := node_lt K.node
  --> N : (j + η < 160 ∧ η < 3) ∧ n < 13 ∧ j + η < 2 * lyC * lyN
  have hs : s % 160 = j + η ∧ s / 160 = n - sSize c := by have := K.eq; /-> this : s = j + η + 160 * (n - sSize c) -/ omega
  have hp := piece_spec K.lt (m := m + 1) K.mode
  --> hp : lShape (Hil.piece c (m + 1) (j + η)) = c ∧ lMode (Hil.piece c (m + 1) (j + η)) = if j + η < sCapA c then m + 1 else 0
  have cov {q a} (h : lCovers q (sSize c) a ≠ 0) (e : j + η ≤ a) : lHas q (s % 160) (s / 160) ≠ 0 := by
    have a := And.intro K.node K.size
    --> h : lCovers q (sSize c) a✝ ≠ 0;  e : j + η ≤ a✝
    --> a : (n < lyN ∧ η ≤ 2 ∧ j ≤ hJ n ∧ (j + η) % 2 = 0) ∧ sSize c ≤ n
    have := (ite_ne_right_iff.1 (prod_ne_zero_iff.1 h (n - sSize c) (mem_range.2 (by omega)))).1
    --> this : min (hJ (sSize c + (n - sSize c)) + 2) a✝ < lTab q % 256 ∧ n - sSize c < lNode (4 * q + 3) % 16 ∧ min (hJ (sSize c + (n - sSize c)) + 2) a✝ + 2 * lyC * (n - sSize c) < lNode (4 * q + 3) / 16
    rw [Nat.add_sub_cancel' a.2] at this
    --> this : min (hJ n + 2) a✝ < lTab q % 256 ∧ … ∧ min (hJ n + 2) a✝ + 2 * lyC * (n - sSize c) < lNode (4 * q + 3) / 16
    rw [hs.1, hs.2, lHas, if_pos] <;> omega
  obtain ⟨h0, ⟨h1, h2, h3⟩ | ⟨h1, h2, h3, h4⟩⟩ := small_or K.lt
  --> h0 : 0 < sSize c ∧ sSize c < 13;  h1 : ¬lSmall < sSize c;  h2 : c < 262144
  --> h3 : ∀ m < 14, lValid (262144 * m + c) (sSize c) = 1
  · have key a (ha : a < 14) {p} (e : 262144 * a + c = p) (h : lLive p ≠ 0) (k : lKindIn (Hil.piece c (m + 1) (j + η)) (sSize c) = lKindIn p (sSize c))
        (f : p < 262144 ∨ lCovers (lTop p (sSize c)) (sSize c) (if lMode p = 0 then 159 else sCapA c - 1) ≠ 0 → lHas (lTop p (sSize c)) (s % 160) (s / 160) ≠ 0) :
        Piece c (m + 1) (j + η) s p := by
      have b : lShape p = c := e ▸ (decode (by omega)).1
      have := (of_ite (e ▸ h3 a ha)).resolve_left h
      --> this : 127 < lGain p ∧ (p < 262144 ∨ lCovers (lTop p (sSize c)) (sSize c) (if lMode p = 0 then 159 else sCapA (lShape p) - 1) ≠ 0)
      exact ⟨b, h, k, f (b ▸ this.2), by simp [gain_spec K.lt b h, word, lOnes, h1], by omega⟩
    have hm := K.mode
    --> hm : m < lModes c (j + η)
    simp only [lPiece, hs, Hil.piece, lModes] at hp hm key cov ⊢
    --> hp : lShape ((262144 * if j + η < sCapA c then m + 1 else 13) + c) = c ∧ lMode ((262144 * if j + η < sCapA c then m + 1 else 13) + c) = …
    --> hm : m < if j + η < sCapA c then sSize c else 1
    --> key : ∀ a < 14, ∀ {p : ℕ}, 262144 * a + c = p → lLive p ≠ 0 → lKindIn ((262144 * if j + η < sCapA c then m + 1 else 13) + c) (sSize c) = lKindIn p (sSize c) → (… → lHas (lTop p (sSize c)) (j + η) (n - sSize c) ≠ 0) → Piece c (m + 1) (j + η) s p
    --> cov : ∀ {q a : ℕ}, lCovers q (sSize c) a ≠ 0 → j + η ≤ a → lHas q (j + η) (n - sSize c) ≠ 0
    --> ⊢ Piece c (m + 1) (j + η) s ((262144 * if j + η < sCapA c then m + 1 else if c < lFine ∧ lHas (lTop c (sSize c)) (j + η) (n - sSize c) ≠ 0 then 0 else 13) + c)
    split_ifs at hp hm key ⊢ with a b
    --> a : j + η < sCapA c;  hp : lShape (262144 * (m + 1) + c) = c ∧ lMode (262144 * (m + 1) + c) = m + 1
    --> hm : m < sSize c
    --> key : ∀ a < 14, ∀ {p : ℕ}, 262144 * a + c = p → lLive p ≠ 0 → lKindIn (262144 * (m + 1) + c) (sSize c) = lKindIn p (sSize c) → …
    --> ⊢ Piece c (m + 1) (j + η) s (262144 * (m + 1) + c)
    · exact key _ (by omega) rfl (by rw [lLive, hp.1, hp.2]; split_ifs <;> omega) rfl fun h => cov (h.resolve_left (by omega)) (by split <;> omega)
    swap; /-> a : ¬j + η < sCapA c;  hp : lShape (262144 * 13 + c) = c ∧ lMode (262144 * 13 + c) = 0;  hm : m < 1;  key : ∀ a < 14, ∀ {p : ℕ}, 262144 * a + c = p → lLive p ≠ 0 → lKindIn (262144 * 13 + c) (sSize c) = lKindIn p (sSize c) → …;  b : ¬(c < lFine ∧ lHas (lTop c (sSize c)) (j + η) (n - sSize c) ≠ 0)  ⊢ Piece c (m + 1) (j + η) s (262144 * 13 + c) -/ · exact key _ (by simp) rfl (by rw [lLive, hp.2, if_neg (by omega)]; simp) rfl fun h => cov (h.resolve_left (by omega)) (by split <;> omega)
    --> a : ¬j + η < sCapA c;  hp : lShape (262144 * 13 + c) = c ∧ lMode (262144 * 13 + c) = 0;  hm : m < 1
    --> key : ∀ a < 14, ∀ {p : ℕ}, 262144 * a + c = p → lLive p ≠ 0 → lKindIn (262144 * 13 + c) (sSize c) = lKindIn p (sSize c) → …
    --> b : c < lFine ∧ lHas (lTop c (sSize c)) (j + η) (n - sSize c) ≠ 0
    --> ⊢ Piece c (m + 1) (j + η) s (262144 * 0 + c)
    have e := decode (m := 0) (c := c) (by omega)
    --> e : lShape (262144 * 0 + c) = c ∧ lMode (262144 * 0 + c) = 0 % 13
    rw [mul_zero, zero_add] at e ⊢
    --> e : lShape c = c ∧ lMode c = 0 % 13  ⊢ Piece c (m + 1) (j + η) s c
    have h : lLive c ≠ 0 := by rw [lLive, if_pos h2]; /-> ⊢ lFine - c ≠ 0 -/ omega
    refine key 0 (by simp) (by simp) h (funext fun v => ?_) fun _ => b.2
    --> v : ℕ  ⊢ lKindIn (262144 * 13 + c) (sSize c) v = lKindIn c (sSize c) v
    simp only [lKindIn, lRaw_eq h, lRaw_eq (p := 262144 * 13 + c) (by rw [lLive, hp.2, if_neg (by omega)]; simp), lRawOf, lRawAt, lPlace, lWindow, hp, e, h1, false_and]
  --> h0 : 0 < sSize c ∧ sSize c < 13;  h1 : lSmall < sSize c;  h2 : lOnes (sSize c) ≠ 0
  --> h3 : lCovers (lTrie (sSize c)) (sSize c) 159 ≠ 0;  h4 : sCapA c = 0 ∧ ¬c < lFine
  have e : lPiece c (m + 1) (sSize c) s = Hil.piece c (m + 1) (j + η) := by simp [lPiece, Hil.piece, h4]
  have h : lLive (Hil.piece c (m + 1) (j + η)) ≠ 0 := by rw [lLive, if_neg (by simp [Hil.piece, h4]; omega)]; /-> ⊢ (if lMode (Hil.piece c (m + 1) (j + η)) = 0 then 1 else if sCapA (lShape (Hil.piece c (m + 1) (j + η))) = 0 then 0 else sSize (lShape (Hil.piece c (m + 1) (j + η))) + 1 - lMode (Hil.piece c (m + 1) (j + η))) ≠ 0 -/ simp [hp, h4]
  rw [e]; generalize hP : Hil.piece _ _ _ = p at h hp
  --> p : ℕ;  hP : Hil.piece c (m + 1) (j + η) = p;  h : lLive p ≠ 0
  --> hp : lShape p = c ∧ lMode p = if j + η < sCapA c then m + 1 else 0  ⊢ Piece c (m + 1) (j + η) s p
  have g := (gain_spec K.lt hp.1 h).2
  --> g : lGain p / 128 = max (lRhos (sSize c - 1) (lTop p (sSize c)) (lMode p) (lWindow p) (sSize c) (lRaw p)) (lOnes (sSize c))
  refine ⟨hp.1, h, by rw [hP], by rw [lTop, if_pos h1]; exact cov h3 (by omega), ?_, by omega⟩
  --> ⊢ lGain p / 128 = lRhos (sSize c - 1) (lTop p (sSize c)) (lMode p) (lWindow p) (sSize c) (word p (sSize c))
  rw [word]; split <;> rename_i a
  --> a : lSmall < sSize c ∧ lGain p / 128 = lOnes (sSize c)
  --> ⊢ lGain p / 128 = lRhos (sSize c - 1) (lTop p (sSize c)) (lMode p) (lWindow p) (sSize c) 0
  exacts [by simp [a, lOnes, lTop, lWindow, hp, h4], by omega]

theorem copies_eq (hc : c < sAll) : sWt c * ms 0 (1024 * lCopies c) = 1 := by
  simp [ms_two, show sWt c = 2 ^ lCopies c from (lt_or_ge c sFree).elim (fun h => (Walk.Facts.out.2.2.2.2.2.2.1 c h).2.2.1.symm) fun h => by
    --> h : sFree ≤ c  ⊢ sWt c = 2 ^ lCopies c
    simp [unstored hc h, lCopies, h.not_gt]]

def total (n η j : ℕ) (φ : Leaf → ℝ) (c m : ℕ) : ℝ :=
  ∑ J ∈ shapes.spread c j, ∑ F ∈ shapes.spread c η, shapes.weight W n ⟨c, m + 1, η, j, J, F⟩ * φ ⟨c, m + 1, η, j, J, F⟩


end

end Hil
end

section -- Hil.Seeds
/-! The walk, as a function of its seed. Slots are rounded up, and the seeds in doubt give up, so there is no error. -/

namespace Hil

open Finset H Numerics Shape Prob Chance

set_option maxHeartbeats 200000

variable {n w p s v c J L M N : ℕ} {V X Y b : ℝ} {Good : ℕ → ℝ → Prop} {f f' : ℕ → Draw → ℕ → ℕ} {F : Draw → ℕ → ℕ}

/-- `f` uses `n` indices from its second argument on. -/
def Runs (Good : ℕ → ℝ → Prop) (n : ℕ) (f : Draw → ℕ → ℕ) (V : ℝ) : Prop := ∀ ⦃α : Type⦄ ⦃Q : Post α⦄ ⦃t t' T ε⦄ (G : ℕ → Draw → α), t + n ≤ t' ∧ t' ≤ T →
  (∀ r V, Good r V → Wp Q (range 1) t' T (fun _ => G r) (V - ε)) → Wp Q (range 1) t T (fun _ d => G (f d t) d) (V - ε)

theorem Runs.ret (h : Good c X) (hv : V ≤ X) : Runs Good n (fun _ _ => c) V := fun _ _ _ _ _ _ _ _ k => (k _ _ h).mono (by simpa)

/-- The first `M` or more seeds are worth `X` together. -/
def Seeds (Good : ℕ → ℝ → Prop) (n M : ℕ) (f : ℕ → Draw → ℕ → ℕ) (X : ℝ) : Prop :=
  ∃ u : ℕ → ℝ, (∀ y, Runs Good n (f y) (u y)) ∧ ∀ N, M ≤ N → X ≤ ∑ y ∈ range N, u y

namespace Seeds

theorem mono (h : Seeds Good n M f' Y) (hM : M ≤ N) (hX : X = Y) (e : ∀ y d t, f y d t = f' y d t) : Seeds Good n N f X :=
  have ⟨u, a, b⟩ := h; ⟨u, funext₃ e ▸ a, fun _ h => hX ▸ b _ (hM.trans h)⟩

theorem zero (g : Fine Good b) : Seeds Good n 0 (fun _ _ _ => 0) 0 := ⟨0, fun _ => .ret g.1 le_rfl, by simp⟩

theorem append (h : Seeds Good n w f X) (k : Seeds Good n M f' Y) : Seeds Good n (w + M) (fun y d t => if y < w then f y d t else f' (y - w) d t) (X + Y) := by
  obtain ⟨u, a, b⟩ := h; obtain ⟨v, c, d⟩ := k
  --> u : ℕ → ℝ;  a : ∀ (y : ℕ), Runs Good n (f y) (u y);  b : ∀ (N : ℕ), w ≤ N → X ≤ ∑ y ∈ range N, u y
  --> v : ℕ → ℝ;  c : ∀ (y : ℕ), Runs Good n (f' y) (v y);  d : ∀ (N : ℕ), M ≤ N → Y ≤ ∑ y ∈ range N, v y
  refine ⟨fun y => if y < w then u y else v (y - w), fun y => by by_cases h : y < w <;> simp only [h, if_true, if_false, a, c], fun N h => ?_⟩
  --> N : ℕ;  h : w + M ≤ N  ⊢ X + Y ≤ ∑ y ∈ range N, (fun y => if y < w then u y else v (y - w)) y
  obtain ⟨N, rfl⟩ := Nat.exists_eq_add_of_le (le_of_add_le_left h)
  --> h : w + M ≤ w + N  ⊢ X + Y ≤ ∑ y ∈ range (w + N), (fun y => if y < w then u y else v (y - w)) y
  grw [sum_range_add, sum_ite_of_true (by simp), b w le_rfl, d N (by omega)]; /-> ⊢ ∑ y ∈ range w, u y + ∑ y ∈ range N, v y ≤ ∑ x ∈ range w, u x + ∑ x ∈ range N, if w + x < w then u (w + x) else v (w + x - w) -/ simp

theorem cut (h : Seeds Good n M f X) (g : Fine Good b) (hw : M ≤ w) : Seeds Good n M (fun y d t => if y < w then f y d t else 0) X := by
  obtain ⟨u, a, b⟩ := h
  --> g : Fine Good b✝;  u : ℕ → ℝ;  a : ∀ (y : ℕ), Runs Good n (f y) (u y)
  --> b : ∀ (N : ℕ), M ≤ N → X ≤ ∑ y ∈ range N, u y
  refine ⟨fun y => if y ∈ range w then u y else 0, fun y => ?_, fun N h => by rw [sum_ite_mem, range_inter_range]; /-> N : ℕ;  h : M ≤ N  ⊢ X ≤ ∑ i ∈ range (min N w), u i -/ exact b _ (by omega)⟩
  --> y : ℕ
  --> ⊢ Runs Good n ((fun y d t => if y < w then f y d t else 0) y) ((fun y => if y ∈ range w then u y else 0) y)
  simp only [mem_range]; split; /-> h✝ : y < w  ⊢ Runs Good n (fun d t => f y d t) (u y) -/ exacts [a y, .ret g.1 le_rfl]

theorem digit {f : ℕ → ℕ → Draw → ℕ → ℕ} {X : ℕ → ℝ} (hc : 0 < c) (h : ∀ l < c, Seeds Good n M (f l) (X l)) :
    Seeds Good n (c * M) (fun y => f (y % c) (y / c)) (∑ l ∈ range c, X l) := by
  choose! u a b using h
  --> u : ℕ → ℕ → ℝ;  a : ∀ l < c, ∀ (y : ℕ), Runs Good n (f l y) (u l y)
  --> b : ∀ l < c, ∀ (N : ℕ), M ≤ N → X l ≤ ∑ y ∈ range N, u l y
  refine ⟨_, fun y => a _ (y.mod_lt hc) _, fun N h => ?_⟩
  --> N : ℕ;  h : c * M ≤ N  ⊢ ∑ l ∈ range c, X l ≤ ∑ y ∈ range N, u (y % c) (y / c)
  have e l x : x < (N - l) ⌈/⌉ c ↔ l + c * x < N := by rw [← not_le, ceilDiv_le_iff_le_mul hc]; /-> ⊢ ¬N - l ≤ c * x ↔ l + c * x < N -/ omega
  grw [sum_le_sum fun l hl => b l (mem_range.1 hl) _ (le_of_forall_lt fun x hx => (e l x).2 (by nlinarith only [mem_range.1 hl, hx, h])), sum_sigma']
  --> ⊢ ∑ x ∈ (range c).sigma fun i => range ((N - i) ⌈/⌉ c), u x.fst x.snd ≤ ∑ y ∈ range N, u (y % c) (y / c)
  refine (sum_nbij' (fun x => x.1 + c * x.2) (fun y => ⟨y % c, y / c⟩) ?_ ?_ ?_ ?_ ?_).le <;>
    simp +contextual [e, Nat.mod_add_div, Nat.mod_lt, hc, Nat.add_mul_div_left, Nat.mod_eq_of_lt, Nat.div_eq_of_lt]

theorem edge (g : Fine Good b) (hV : V ≤ b) (h0 : 0 ≤ X) (hX : X ≤ w ∧ w ≤ X + 2) (h : 2 < w → Runs Good n F V) :
    Seeds Good n ⌈X⌉₊ (fun y d t => if w ≤ y + 2 then if y < w then 1 else 0 else F d t) (X * V) := by
  refine ⟨fun y => (min (y + 1 : ℕ).cast X - min y.cast X) * V, fun y => ?_, fun N h => ?_⟩
  swap; /-> N : ℕ;  h : ⌈X⌉₊ ≤ N  ⊢ X * V ≤ ∑ y ∈ range N, (fun y => (min (↑(y + 1)) X - min (↑y) X) * V) y -/ · rw [← sum_mul, sum_range_sub (min ·.cast X), min_eq_right (Nat.ceil_le.1 h)]; /-> ⊢ X * V ≤ (X - min (↑0) X) * V -/ simp [h0]
  --> y : ℕ  ⊢ Runs Good n (… y) ((fun y => (min (↑(y + 1)) X - min (↑y) X) * V) y)
  beta_reduce; split_ifs with a e
  --> a : w ≤ y + 2;  e : y < w  ⊢ Runs Good n (fun d t => 1) ((min (↑(y + 1)) X - min (↑y) X) * V)
  · exact .ret g.2.1 (by grw [hV]; /-> ⊢ (min (↑(y + 1)) X - min (↑y) X) * b ≤ b -/ exacts [mul_le_of_le_one_left (g.2.2 g.1) (by push_cast; grind only [min_def]), by simp])
  --> a : w ≤ y + 2;  e : ¬y < w  ⊢ Runs Good n (fun d t => 0) ((min (↑(y + 1)) X - min (↑y) X) * V)
  · rify at e; /-> e : ¬↑y < ↑w -/ exact .ret g.1 (by rw [min_eq_right, min_eq_right] <;> push_cast <;> linarith)
  --> a : ¬w ≤ y + 2  ⊢ Runs Good n (fun d t => F d t) ((min (↑(y + 1)) X - min (↑y) X) * V)
  replace h := h (by omega)
  --> h : Runs Good n F V
  replace a : y + 3 ≤ w := by omega
  rify at a; convert h; /-> a : ↑y + 3 ≤ ↑w  ⊢ (min (↑(y + 1)) X - min (↑y) X) * V = V -/ rw [min_eq_left, min_eq_left] <;> push_cast <;> linarith

theorem skip (h : Seeds Good n M f X) : Seeds Good (n + 1) M (fun y d t => f y d (t + 1)) X :=
  h.imp fun _ => .imp_left fun h y _ _ t _ _ _ G _ k => (h y (t := t + 1) G (by omega) k).mono le_rfl

end Seeds

theorem Runs.rand {u : ℕ → ℝ} (h : ∀ y, Runs Good n (f y) (u y)) (hN : 0 < N) (hv : N * V ≤ ∑ y ∈ range N, u y) :
    Runs Good (n + 1) (fun d t => f (randint d t N) d (t + 1)) V := fun _ _ t _ _ ε G _ k => by
  --> ⊢ Wp x✝³ (range 1) t x✝¹ (fun x d => G ((fun d t => f (randint d t N) d (t + 1)) d t) d) (V - ε)
  refine .rand t N (u · - ε) (by simpa [mul_sub]) fun y _ => ?_
  --> x✝⁴ : Post x✝⁵;  G : ℕ → Draw → x✝⁵;  x✝¹ : t + (n + 1) ≤ x✝³ ∧ x✝³ ≤ x✝²
  --> k : ∀ (r : ℕ) (V : ℝ), Good r V → Wp x✝⁴ (range 1) x✝³ x✝² (fun x => G r) (V - ε);  y : ℕ;  x✝ : y < N
  --> ⊢ Wp x✝⁴ (range 1) (t + 1) x✝² (fun x d => G (f y d (t + 1)) d) (u y - ε)
  exact h y G (by omega) k

theorem Seeds.fresh (h : Seeds Good n M f X) (N : ℕ) (hN : 0 < N ∧ M ≤ N) (hv : N * V = X) : Runs Good (n + 1) (fun d t => f (randint d t N) d (t + 1)) V :=
  have ⟨_, a, b⟩ := h; .rand a hN.1 (hv ▸ b N hN.2)

def next (G u : ℕ) : ℕ := u - 1 - if u % 160 = 0 then 159 - G % 160 else 0

def look (w : ℕ → ℕ) (G : ℕ) (F : ℕ → ℕ → ℕ) (u y : ℕ) : ℕ := if y < w u then 2048 * y + u else if u = 0 then 2047 else F (next G u) (y - w u)

theorem Seeds.scan {f : ℕ → ℕ → Draw → ℕ → ℕ} {w : ℕ → ℕ} {X : ℕ → ℝ} {G F} (g : Fine Good b) (hs : s < 1920 ∧ G % 160 = s % 160)
    (e : ∀ u y, F u y = look w G (look w G (look w G F)) u y) (h : ∀ u ∈ opts s s, Seeds Good n (w u) (fun y d t => if y < w u then f u y d t else 0) (X u)) :
    Seeds Good n (∑ x ∈ opts s s, w x) (fun y d t => if F s y % 2048 = 2047 then 0 else f (F s y % 2048) (F s y / 2048) d t) (∑ x ∈ opts s s, X x) := by
  let S (F : ℕ → ℕ → ℕ) (m) := ∀ u < m, u ∈ opts s s →
    Seeds Good n (∑ x ∈ opts u s, w x) (fun y d t => if F u y % 2048 = 2047 then 0 else f (F u y % 2048) (F u y / 2048) d t) (∑ x ∈ opts u s, X x)
  suffices k : ∀ {F m}, S F m → S (look w G F) (m + 1) from
    Nat.rec (motive := S F) (fun _ h => absurd h (by simp)) (fun m h u a => funext₂ e ▸ k (k (k h)) u (by omega)) _ s s.lt_succ_self (by simp)
  --> ⊢ ∀ {F : ℕ → ℕ → ℕ} {m : ℕ}, S F m → S (look w G F) (m + 1)
  intro F m k u hm hu
  --> e : ∀ (u y : ℕ), F✝ u y = look w G (look w G (look w G F✝)) u y;  m : ℕ;  k : S F m;  u : ℕ
  --> hm : u < m + 1;  hu : u ∈ opts s s
  --> ⊢ Seeds Good n (∑ x ∈ opts u s, w x) (fun y d t => if look w G F u y % 2048 = 2047 then 0 else f (look w G F u y % 2048) (look w G F u y / 2048) d t) (∑ x ∈ opts u s, X x)
  replace h := h u hu; rw [mem_opts] at hu
  --> hu : u ≤ s ∧ u % 160 ≤ s % 160
  --> h : Seeds Good n (w u) (fun y d t => if y < w u then f u y d t else 0) (X u)
  have a y : (2048 * y + u) % 2048 = u ∧ (2048 * y + u) / 2048 = y ∧ u ≠ 2047 := by omega
  by_cases z : u = 0
  --> z : u = 0
  · rw [show opts u s = {u} by ext; simp; /-> ⊢ a✝ ≤ u ∧ a✝ % 160 ≤ s % 160 ↔ a✝ = u -/ omega]
    --> ⊢ Seeds Good n (∑ x ∈ {u}, w x) … (∑ x ∈ {u}, X x)
    refine (h.append (.zero g)).mono (by simp) (by simp) fun y d t => ?_
    --> y : ℕ;  d : Draw;  t : ℕ
    --> ⊢ (if look w G F u y % 2048 = 2047 then 0 else …) = if y < w u then if y < w u then f u y d t else 0 else 0
    by_cases c : y < w u <;> simp only [look, c, if_pos z, a y, if_true, if_false]
  --> z : ¬u = 0
  have e : next G u < u ∧ next G u ∈ opts s s ∧ ∀ x, x ∈ opts u s ↔ x ∈ insert u (opts (next G u) s) := by simp only [mem_insert, mem_opts, next]; clear a; /-> ⊢ (u - 1 - if u % 160 = 0 then 159 - G % 160 else 0) < u ∧ ((u - 1 - if u % 160 = 0 then 159 - G % 160 else 0) ≤ s ∧ (u - 1 - if u % 160 = 0 then 159 - G % 160 else 0) % 160 ≤ s % 160) ∧ ∀ (x : ℕ), x ≤ u ∧ x % 160 ≤ s % 160 ↔ x = u ∨ (x ≤ u - 1 - if u % 160 = 0 then 159 - G % 160 else 0) ∧ x % 160 ≤ s % 160 -/ split <;> refine ⟨?_, ?_, fun _ => ?_⟩ <;> omega
  rw [Finset.ext e.2.2]
  --> ⊢ Seeds Good n (∑ x ∈ insert u (opts (next G u) s), w x) … (∑ x ∈ insert u (opts (next G u) s), X x)
  refine (h.append (k _ (by omega) e.2.1)).mono (by simp [e.1.not_ge]) (by simp [e.1.not_ge]) fun y d t => ?_
  --> y : ℕ;  d : Draw;  t : ℕ
  --> ⊢ (if look w G F u y % 2048 = 2047 then 0 else …) = if y < w u then if y < w u then f u y d t else 0 else if F (next G u) (y - w u) % 2048 = 2047 then 0 else f (F (next G u) (y - w u) % 2048) (F (next G u) (y - w u) / 2048) d t
  by_cases c : y < w u <;> simp only [look, c, z, a y, if_true, if_false]

def Walks (Good : ℕ → ℝ → Prop) (p v : ℕ) : Prop := ∀ ⦃s c J V L⦄, Tree Good p v s c J V → lOne < L →
  Seeds Good v ⌈2 ^ 53 * ms 0 (L - lOne)⌉₊ (fun y d t => lWalk v d t p s c L y J) (2 ^ 53 * ms 0 (L - lOne) * V)

variable [Walk.Facts]

theorem lOne_eq : lOne = 2 ^ 28 := by have := lyN_le; rw [lOne]; /-> this : 4 ≤ lyN ∧ lyN ≤ 13 ∧ 2 ≤ lyC ∧ lyC ≤ 12  ⊢ 268435456 * min lyN 1 = 2 ^ 28 -/ omega

theorem far (h : 2 ^ 29 ≤ L) : lSlot (L - lOne) < 3 := by
  have := lOne_eq
  --> this : lOne = 2 ^ 28
  rify; grw [(lSlot_near (by omega)).2, ms_anti 0 (a := 1024 * 54) (by omega), ms_two]; /-> ⊢ 2 ^ 53 * (2 ^ 54)⁻¹ + 2 < 3 -/ norm_num

theorem Walks.go {l : ℕ → ℕ} {U : ℕ → ℝ} (w : Walks Good p v) (g : Fine Good b) (e : ∀ u, step p (v + 1) s c u (rest p (v + 1) u) = l u) (hs : s < 1920)
    (k : ∀ u ∈ opts s s, Kid (l u) (Tree Good p v u (rest p (v + 1) u) (J + lMark (v + 1) (s - u))) (U u)) (hL : L - lOne - min c 15000 = 0) :
    ∃ f, Seeds Good v (∑ u ∈ opts s s, lSlot (lCost (1920 * (lEdge p (v + 1) / 34359738368 % 4096) + s - u) + rest p (v + 1) u - (c + lEdge p (v + 1) / 140737488355328 + lOne - L)))
      f (∑ u ∈ opts s s, if lOne < L + l u then 2 ^ 53 * ms 0 (L + l u - lOne) * U u else 0) ∧ ∀ y d t, lWalk (v + 1) d t p s c L y J = f y d (t + 1) := by
  generalize hG : _ + s = G, hT : _ - L = T
  --> G T : ℕ;  hG : 1920 * (lEdge p (v + 1) / 34359738368 % 4096) + s = G
  --> hT : c + lEdge p (v + 1) / 140737488355328 + lOne - L = T
  --> ⊢ ∃ f, Seeds Good v (∑ u ∈ opts s s, lSlot (lCost (G - u) + rest p (v + 1) u - T)) f … ∧ …
  refine ⟨_, .scan (G := G) (F := (lScan · G (lEdge p (v + 1) % 17179869184) T)) (f := fun u y d t => lWalk v d t p u (rest p (v + 1) u) (L + l u) y (J + lMark (v + 1) (s - u)))
    g (by omega) (fun _ _ => by rw [lScan]; rfl) fun u hu => ?_, fun y d t => by rw [lWalk]; /-> y : ℕ;  d : Draw;  t : ℕ  ⊢ (long) -/ simp +contextual [hL, ← e, step, rest, hG, hT]⟩
  --> u : ℕ;  hu : u ∈ opts s s
  --> ⊢ Seeds Good v (lSlot …) (fun y d t => if y < lSlot (lCost (G - u) + rest p (v + 1) u - T) then lWalk v d t p u (rest p (v + 1) u) (L + l u) y (J + lMark (v + 1) (s - u)) else 0) (if lOne < L + l u then … else 0)
  obtain ⟨a, k⟩ := k u hu
  --> a : 0 < l u
  --> k : 2 ^ 29 ≤ l u ∧ U u = 0 ∨ Tree Good p v u (rest p (v + 1) u) (J + lMark (v + 1) (s - u)) (U u)
  rw [show _ - T = L + l u - lOne by have := e u; rw [step, hG] at this; /-> this : lCost (G - u) + rest p (v + 1) u - (c + lEdge p (v + 1) / 140737488355328) = l u -/ omega]
  --> ⊢ Seeds Good v (lSlot (L + l u - lOne)) (fun y d t => if y < lSlot (L + l u - lOne) then … else 0) …
  clear hG hT hL
  split <;> rename_i h
  swap; /-> h : ¬lOne < L + l u  ⊢ Seeds Good v (lSlot (L + l u - lOne)) … 0 -/ · simpa [lSlot, lSlots, Nat.sub_eq_zero_of_le (not_lt.1 h)] using Seeds.zero g
  --> h : lOne < L + l u  ⊢ Seeds Good v (lSlot (L + l u - lOne)) … (2 ^ 53 * ms 0 (L + l u - lOne) * U u)
  refine (Seeds.append ?_ (.zero g)).mono le_rfl (add_zero _).symm fun _ _ _ => rfl
  --> ⊢ Seeds Good v (Decidable.rec (fun h => (fun x => (1 + lExpTab ((min (L + l u - lOne) 63489 - 1) % 1024 + 1)) / 2 / pTwo ((min (L + l u - lOne) 63489 - 1) / 1024) + 1) h) (fun h => (fun x => 0) h) (instDecidableEqNat (min (L + l u - lOne) 63489) 0)) (fun x x_1 x_2 => lWalk v x_1 x_2 p u (rest p (v + 1) u) (L + l u) x (J + lMark (v + 1) (s - u))) …
  obtain k | k := k
  swap; /-> k : Tree Good p v u (rest p (v + 1) u) (J + lMark (v + 1) (s - u)) (U u) -/ · exact (w k h).mono (Nat.ceil_le.2 (lSlot_near (by omega)).1) rfl fun _ _ _ => rfl
  --> k : 2 ^ 29 ≤ l u ∧ U u = 0
  refine ⟨0, fun y => ?_, by simp [k]⟩
  --> y : ℕ  ⊢ Runs Good v (… y) (0 y)
  have := lOne_eq
  --> this : lOne = 2 ^ 28
  unfold lWalk; simp only []
  rw [funext₂ fun _ _ => if_pos ⟨by omega, (Nat.le_of_lt_succ (far (by split <;> omega))).trans le_add_self⟩]
  --> ⊢ Runs Good v (fun x x_1 => if y < lSlot ((if v = 0 then L + l u + (lCost (1920 * (lEdge p v / 34359738368 % 4096) + u) - (rest p (v + 1) u + lEdge p v / 140737488355328)) else L + l u) - lOne) then 1 else 0) (0 y)
  generalize lSlot _ = w; split; /-> w : ℕ;  h✝ : y < w  ⊢ Runs Good v (fun x x_1 => 1) (0 y) -/ exacts [.ret g.2.1 (g.2.2 g.1), .ret g.1 le_rfl]

theorem walks (g : Fine Good b) : Walks Good p v := by
  have P l : 0 ≤ 2 ^ 53 * ms 0 l := by linarith [ms_pos 0 l]
  induction v with intro s c J V L h hL
  | zero =>
    --> s c J : ℕ;  V : ℝ;  L : ℕ;  h : Tree Good p 0 s c J V;  hL : lOne < L
    --> ⊢ Seeds Good 0 ⌈2 ^ 53 * ms 0 (L - lOne)⌉₊ (fun y d t => lWalk 0 d t p s c L y J) (2 ^ 53 * ms 0 (L - lOne) * V)
    obtain ⟨U, rfl, k⟩ := h
    --> U : ℝ;  k : Kid (step p 0 s c 0 0) (Good (J + lMark 0 s)) U
    --> ⊢ Seeds Good 0 ⌈2 ^ 53 * ms 0 (L - lOne)⌉₊ … (2 ^ 53 * ms 0 (L - lOne) * (ms 0 (step p 0 s c 0 0) * U))
    have e : ms 0 (L + step p 0 s c 0 0 - lOne) = _ := (congrArg _ (Nat.sub_add_comm hL.le)).trans (ms_add 0 0 ..)
    --> e : ms 0 (L + step p 0 s c 0 0 - lOne) = ms 0 (L - lOne) * ms 0 (step p 0 s c 0 0)
    refine (Seeds.edge g (k.le g g.2.2) (P (L + step p 0 s c 0 0 - lOne)) (lSlot_near (by omega)) fun h =>
      .ret (k.2.resolve_left fun k => (far (le_add_left k.1)).not_ge h) le_rfl).mono ?_ (by rw [e]; ring) fun y d t => by rw [lWalk]; simp [step]
    --> ⊢ ⌈2 ^ 53 * ms 0 (L + step p 0 s c 0 0 - lOne)⌉₊ ≤ ⌈2 ^ 53 * ms 0 (L - lOne)⌉₊
    grw [ms_anti 0 (a := L - lOne) (by omega)]
  | succ v ih => ?_
  --> ih : Walks Good p v;  s c J : ℕ;  V : ℝ;  L : ℕ;  h : Tree Good p (v + 1) s c J V;  hL : lOne < L
  --> ⊢ Seeds Good (v + 1) ⌈2 ^ 53 * ms 0 (L - lOne)⌉₊ (fun y d t => lWalk (v + 1) d t p s c L y J) (2 ^ 53 * ms 0 (L - lOne) * V)
  obtain ⟨l, U, e, hs, a, hV, k⟩ := id h
  --> l : ℕ → ℕ;  U : ℕ → ℝ;  e : ∀ (u : ℕ), step p (v + 1) s c u (rest p (v + 1) u) = l u;  hs : s < 1920
  --> a : ∑ u ∈ opts s s, ms 0 (l u) ≤ 1 - 1 / 2 ^ 24;  hV : V = ∑ u ∈ opts s s, ms 0 (l u) * U u
  --> k : ∀ u ∈ opts s s, Kid (l u) (Tree Good p v u (rest p (v + 1) u) (J + lMark (v + 1) (s - u))) (U u)
  have key L (h : lOne ≤ L) (hL : L - lOne - min c 15000 = 0) : ∃ f, Seeds Good v ⌈2 ^ 53 * ms 0 (L - lOne)⌉₊ f (2 ^ 53 * ms 0 (L - lOne) * V) ∧
      ∀ y d t, lWalk (v + 1) d t p s c L y J = f y d (t + 1) := by
    refine (ih.go g e hs k hL).imp fun _ => .imp_left fun s => s.mono ?_ ?_ fun _ _ _ => rfl
    swap; · rw [sum_ite_of_true fun u hu => lt_add_of_le_of_pos h (k u hu).1]; simp only [hV, mul_sum, Nat.sub_add_comm h, ms_add 0 0, mul_assoc]
    --> h✝ : Tree Good p (v + 1) s✝ c J V;  e : ∀ (u : ℕ), step p (v + 1) s✝ c u (rest p (v + 1) u) = l u
    --> hs : s✝ < 1920;  a : ∑ u ∈ opts s✝ s✝, ms 0 (l u) ≤ 1 - 1 / 2 ^ 24
    --> hV : V = ∑ u ∈ opts s✝ s✝, ms 0 (l u) * U u
    --> k : ∀ u ∈ opts s✝ s✝, Kid (l u) (Tree Good p v u (rest p (v + 1) u) (J + lMark (v + 1) (s✝ - u))) (U u)
    --> x✝ : ℕ → Draw → ℕ → ℕ
    --> s : Seeds Good v (∑ u ∈ opts s✝ s✝, lSlot (lCost (1920 * (lEdge p (v + 1) / 34359738368 % 4096) + s✝ - u) + rest p (v + 1) u - (c + lEdge p (v + 1) / 140737488355328 + lOne - L))) x✝ (∑ u ∈ opts s✝ s✝, if lOne < L + l u then 2 ^ 53 * ms 0 (L + l u - lOne) * U u else 0)
    --> ⊢ ∑ u ∈ opts s✝ s✝, lSlot (lCost (1920 * (lEdge p (v + 1) / 34359738368 % 4096) + s✝ - u) + rest p (v + 1) u - (c + lEdge p (v + 1) / 140737488355328 + lOne - L)) ≤ ⌈2 ^ 53 * ms 0 (L - lOne)⌉₊
    rify; grw [← Nat.le_ceil, sum_le_sum (g := fun u => 2 ^ 53 * (ms 0 (L - lOne) * ms 0 (l u)) + 2) fun u hu => ?_]
    --> ⊢ ∑ i ∈ opts s✝ s✝, (2 ^ 53 * (ms 0 (L - lOne) * ms 0 (l i)) + 2) ≤ 2 ^ 53 * ms 0 (L - lOne)
    · grw [sum_add_distrib, ← mul_sum, ← mul_sum, a, sum_const, opts, nsmul_eq_mul, card_filter_le, card_range, Nat.add_one_le_of_lt hs]
      --> ⊢ 2 ^ 53 * (ms 0 (L - lOne) * (1 - 1 / 2 ^ 24)) + ↑1920 * 2 ≤ 2 ^ 53 * ms 0 (L - lOne)
      exacts [by push_cast; linarith [(ms_two 15).ge.trans (ms_anti 0 (a := L - lOne) (by omega))], (ms_pos ..).le]
    --> u : ℕ;  hu : u ∈ opts s✝ s✝  ⊢ ↑(lSlot …) ≤ 2 ^ 53 * (ms 0 (L - lOne) * ms 0 (l u)) + 2
    have := And.intro (e u) (k u hu).1; rw [step] at this
    --> this : lCost (1920 * (lEdge p (v + 1) / 34359738368 % 4096) + s✝ - u) + rest p (v + 1) u - (c + lEdge p (v + 1) / 140737488355328) = l u ∧ 0 < l u
    grw [(lSlot_near (by omega)).2, ← ms_add, ms_anti 0 (a := L - lOne + l u) (by omega)]
  by_cases z : L - lOne - min c 15000 = 0
  --> z : L - lOne - min c 15000 = 0
  · obtain ⟨f, a, e⟩ := key L hL.le z; /-> f : ℕ → Draw → ℕ → ℕ;  a : Seeds Good v ⌈2 ^ 53 * ms 0 (L - lOne)⌉₊ f (2 ^ 53 * ms 0 (L - lOne) * V);  e : ∀ (y : ℕ) (d : Draw) (t : ℕ), lWalk (v + 1) d t p s c L y J = f y d (t + 1) -/ exact a.skip.mono le_rfl rfl e
  --> z : ¬L - lOne - min c 15000 = 0
  obtain ⟨f, a, e⟩ := key lOne le_rfl (by simp)
  --> f : ℕ → Draw → ℕ → ℕ
  --> a : Seeds Good v ⌈2 ^ 53 * ms 0 (lOne - lOne)⌉₊ f (2 ^ 53 * ms 0 (lOne - lOne) * V)
  --> e : ∀ (y : ℕ) (d : Draw) (t : ℕ), lWalk (v + 1) d t p s c lOne y J = f y d (t + 1)
  refine (Seeds.edge g (h.le g) (P _) (lSlot_near (by omega)) fun _ => a.fresh 9007199254740992 (by norm_num [ms, pw]) (by norm_num [ms, pw])).mono le_rfl rfl fun y d t => ?_
  --> y : ℕ;  d : Draw;  t : ℕ
  --> ⊢ lWalk (v + 1) d t p s c L y J = if lSlot (L - lOne) ≤ y + 2 then if y < lSlot (L - lOne) then 1 else 0 else f (randint d t 9007199254740992) d (t + 1)
  rw [← e, lWalk, lWalk.eq_1 (v + 1)]; simp [z]

end Hil
end

section -- Hil.Split
/-! Random legs become field legs. Then a whole piece is a tree. -/

namespace Hil

open Finset H Numerics Shape Prob Chance
open Pi (single)

set_option maxHeartbeats 200000

noncomputable section

variable {n η j h k u p s c m w : ℕ} {V b : ℝ} {P : ℕ → ℝ → Prop} {J : ℕ → ℕ} {ψ : (ℕ → ℕ) → (ℕ → ℕ) → ℝ}

theorem add_mem (hu : u < k) : J + single u 1 ∈ piAntidiag (range k) (n + 1) ↔ J ∈ piAntidiag (range k) n := by
  simp [Pi.add_def, sum_add_distrib, hu, Pi.single_apply]; /-> ⊢ ∑ x ∈ range k, J x = n → ((∀ (i : ℕ), (J i = 0 → i = u) → i < k) ↔ ∀ (i : ℕ), ¬J i = 0 → i < k) -/ grind only

theorem sub_add (h : J u ≠ 0) : J - single u 1 + single u 1 = J := by ext; simp [Pi.single_apply]; /-> ⊢ ((J x✝ - if x✝ = u then 1 else 0) + if x✝ = u then 1 else 0) = J x✝ -/ grind only

theorem sum_shift (hu : u < k) (g : (ℕ → ℕ) → ℝ) :
    ∑ J ∈ piAntidiag (range k) (n + 1), J u * g J = ∑ J ∈ piAntidiag (range k) n, (J u + 1) * g (J + single u 1) := by
  refine (sum_of_injOn (· + single u 1) (add_left_injective _).injOn (fun _ => (add_mem hu).2) (fun J a b => ?_) (by simp)).symm
  --> J : ℕ → ℕ;  a : J ∈ (range k).piAntidiag (n + 1)
  --> b : J ∉ (fun x => x + single u 1) '' ↑((range k).piAntidiag n)  ⊢ ↑(J u) * g J = 0
  exact mul_eq_zero_of_left (Nat.cast_eq_zero.2 (by_contra fun h => b ⟨_, (add_mem hu).1 (by rwa [sub_add h]), sub_add h⟩)) _

def taken (k : ℕ) (ψ : (ℕ → ℕ) → (ℕ → ℕ) → ℝ) : ℕ → (J F : ℕ → ℕ) → ℝ
  | 0, J, F => ψ J F
  | h + 1, J, F => ∑ u ∈ range k, J u * taken k ψ h (J - single u 1) (F + single u 1)

def bins (k : ℕ) (J F : ℕ → ℕ) : ℝ := ∏ v ∈ range k, ((J v + F v).choose (F v) : ℝ)

theorem bins_shift (hu : u ∈ range k) (F) : (J u + 1) * bins k (J + single u 1) F = (F u + 1) * bins k J (F + single u 1) := by
  simp +contextual only [bins, ← mul_prod_erase _ _ hu, ← mul_assoc, Pi.add_apply, Pi.single_eq_same, ← add_assoc]
  --> ⊢ (↑(J u) + 1) * ↑((J u + 1 + F u).choose (F u)) * ∏ x ∈ (range k).erase u, ↑((J x + single u 1 x + F x).choose (F x)) = (↑(F u) + 1) * ↑((J u + F u + 1).choose (F u + 1)) * ∏ x ∈ (range k).erase u, ↑((J x + F x + single u 1 x).choose (F x + single u 1 x))
  refine congrArg₂ (· * ·) ?_ (prod_congr rfl fun v hv => by simp [ne_of_mem_erase hv])
  --> ⊢ (↑(J u) + 1) * ↑((J u + 1 + F u).choose (F u)) = (↑(F u) + 1) * ↑((J u + F u + 1).choose (F u + 1))
  norm_cast; /-> ⊢ (J u + 1) * (J u + 1 + F u).choose (F u) = (F u + 1) * (J u + F u + 1).choose (F u + 1) -/ rw [mul_comm (F u + 1), Nat.choose_succ_right_eq, add_right_comm _ (F u), Nat.add_sub_cancel, mul_comm]

theorem sum_taken (w : (ℕ → ℕ) → ℝ) : ∑ J ∈ piAntidiag (range k) (j + h), ∑ F ∈ piAntidiag (range k) n, bins k J F * (w (J + F) * taken k ψ h J F) =
    (n + h).descFactorial h * ∑ J ∈ piAntidiag (range k) j, ∑ F ∈ piAntidiag (range k) (n + h), bins k J F * (w (J + F) * ψ J F) := by
  induction h generalizing n with
  --> ⊢ ∑ J ∈ (range k).piAntidiag (j + 0), ∑ F ∈ (range k).piAntidiag n, bins k J F * (w (J + F) * taken k ψ 0 J F) = ↑((n + 0).descFactorial 0) * ∑ J ∈ (range k).piAntidiag j, ∑ F ∈ (range k).piAntidiag (n + 0), bins k J F * (w (J + F) * ψ J F)
  | zero => simp [taken]
  | succ h ih => ?_
  --> ih : ∀ {n : ℕ}, ∑ J ∈ (range k).piAntidiag (j + h), ∑ F ∈ (range k).piAntidiag n, bins k J F * (w (J + F) * taken k ψ h J F) = ↑((n + h).descFactorial h) * ∑ J ∈ (range k).piAntidiag j, ∑ F ∈ (range k).piAntidiag (n + h), bins k J F * (w (J + F) * ψ J F)
  --> ⊢ ∑ J ∈ (range k).piAntidiag (j + (h + 1)), ∑ F ∈ (range k).piAntidiag n, bins k J F * (w (J + F) * taken k ψ (h + 1) J F) = ↑((n + (h + 1)).descFactorial (h + 1)) * ∑ J ∈ (range k).piAntidiag j, ∑ F ∈ (range k).piAntidiag (n + (h + 1)), bins k J F * (w (J + F) * ψ J F)
  rw [Nat.descFactorial_succ, show n + (h + 1) = n + 1 + h by ring, Nat.add_sub_cancel, Nat.cast_mul, mul_assoc, ← ih]
  --> ⊢ … = ↑(n + 1) * ∑ J ∈ (range k).piAntidiag (j + h), ∑ F ∈ (range k).piAntidiag (n + 1), bins k J F * (w (J + F) * taken k ψ h J F)
  trans ∑ u ∈ range k, ∑ J ∈ piAntidiag (range k) (j + h + 1), J u * ∑ F ∈ piAntidiag (range k) n, bins k J F * (w (J + F) * taken k ψ h (J - single u 1) (F + single u 1))
  --> ⊢ … = ∑ u ∈ range k, ∑ J ∈ (range k).piAntidiag (j + h + 1), ↑(J u) * ∑ F ∈ (range k).piAntidiag n, bins k J F * (w (J + F) * taken k ψ h (J - single u 1) (F + single u 1))
  · simp only [taken, mul_sum, sum_comm (s := range k), mul_left_comm (Nat.cast _ : ℝ), add_assoc]
  --> ⊢ ∑ u ∈ range k, ∑ J ∈ (range k).piAntidiag (j + h + 1), ↑(J u) * ∑ F ∈ (range k).piAntidiag n, bins k J F * (w (J + F) * taken k ψ h (J - single u 1) (F + single u 1)) = …
  trans ∑ u ∈ range k, ∑ J ∈ piAntidiag (range k) (j + h), ∑ F ∈ piAntidiag (range k) (n + 1), F u * (bins k J F * (w (J + F) * taken k ψ h J F))
  swap; /-> ⊢ ∑ u ∈ range k, ∑ J ∈ (range k).piAntidiag (j + h), ∑ F ∈ (range k).piAntidiag (n + 1), ↑(F u) * (bins k J F * (w (J + F) * taken k ψ h J F)) = … -/ · simp only [sum_comm (s := range k), ← sum_mul, ← Nat.cast_sum, mul_sum]; /-> ⊢ ∑ x ∈ (range k).piAntidiag (j + h), ∑ x_1 ∈ (range k).piAntidiag (n + 1), ↑(∑ x ∈ range k, x_1 x) * (bins k x x_1 * (w (x + x_1) * taken k ψ h x x_1)) = ∑ x ∈ (range k).piAntidiag (j + h), ∑ i ∈ (range k).piAntidiag (n + 1), ↑(n + 1) * (bins k x i * (w (x + i) * taken k ψ h x i)) -/ exact sum_congr rfl fun _ _ => sum_congr rfl fun _ h => by rw [← (mem_piAntidiag.1 h).1]
  --> ⊢ … = ∑ u ∈ range k, ∑ J ∈ (range k).piAntidiag (j + h), ∑ F ∈ (range k).piAntidiag (n + 1), ↑(F u) * (bins k J F * (w (J + F) * taken k ψ h J F))
  refine sum_congr rfl fun u hu => ?_
  --> u : ℕ;  hu : u ∈ range k
  --> ⊢ ∑ J ∈ (range k).piAntidiag (j + h + 1), ↑(J u) * ∑ F ∈ (range k).piAntidiag n, bins k J F * (w (J + F) * taken k ψ h (J - single u 1) (F + single u 1)) = ∑ J ∈ (range k).piAntidiag (j + h), ∑ F ∈ (range k).piAntidiag (n + 1), ↑(F u) * (bins k J F * (w (J + F) * taken k ψ h J F))
  simp only [sum_shift (mem_range.1 hu)]
  --> ⊢ ∑ J ∈ (range k).piAntidiag (j + h), (↑(J u) + 1) * ∑ F ∈ (range k).piAntidiag n, bins k (J + single u 1) F * (w (J + single u 1 + F) * taken k ψ h (J + single u 1 - single u 1) (F + single u 1)) = ∑ x ∈ (range k).piAntidiag (j + h), ∑ J ∈ (range k).piAntidiag n, (↑(J u) + 1) * (bins k x (J + single u 1) * (w (x + (J + single u 1)) * taken k ψ h x (J + single u 1)))
  simp only [mul_sum, ← mul_assoc, bins_shift hu, add_tsub_cancel_right, ← add_assoc, add_right_comm _ (single u 1 : ℕ → ℕ)]

theorem taken_le (g : ∀ J ∈ piAntidiag (range k) j, ∀ F ∈ piAntidiag (range k) η, ψ J F ≤ b) (e : n + h = η) (hJ : J ∈ piAntidiag (range k) (j + h))
    {F} (hF : F ∈ piAntidiag (range k) n) : taken k ψ h J F ≤ (j + h).descFactorial h * b := by
  induction h generalizing n J F with
  --> e : n + 0 = η;  hJ : J ∈ (range k).piAntidiag (j + 0)
  --> ⊢ taken k ψ 0 J F ≤ ↑((j + 0).descFactorial 0) * b
  | zero => simpa [taken] using g J hJ F (e ▸ hF)
  | succ h ih => ?_
  --> ih : ∀ {n : ℕ} {J : ℕ → ℕ}, n + h = η → J ∈ (range k).piAntidiag (j + h) → ∀ {F : ℕ → ℕ}, F ∈ (range k).piAntidiag n → taken k ψ h J F ≤ ↑((j + h).descFactorial h) * b
  --> e : n + (h + 1) = η;  hJ : J ∈ (range k).piAntidiag (j + (h + 1))
  --> ⊢ taken k ψ (h + 1) J F ≤ ↑((j + (h + 1)).descFactorial (h + 1)) * b
  rw [← add_assoc, Nat.succ_descFactorial_succ, add_assoc, ← (mem_piAntidiag.1 hJ).1, Nat.cast_mul, mul_assoc, Nat.cast_sum, sum_mul]
  --> ⊢ taken k ψ (h + 1) J F ≤ ∑ i ∈ range k, ↑(J i) * (↑((j + h).descFactorial h) * b)
  refine sum_le_sum fun u hu => ?_
  --> u : ℕ;  hu : u ∈ range k
  --> ⊢ ↑(J u) * taken k ψ h (J - single u 1) (F + single u 1) ≤ ↑(J u) * (↑((j + h).descFactorial h) * b)
  rw [mem_range] at hu
  --> hu : u < k
  by_cases a : J u = 0; /-> a : J u = 0 -/ · simp [a]
  --> a : ¬J u = 0
  grw [ih (by omega) ((add_mem hu).1 (by rwa [sub_add a])) ((add_mem hu).2 hF)]

def enc (k : ℕ) (a J : ℕ → ℕ) : ℕ := ∑ v ∈ range k, a v * J v

theorem enc_add (hu : u < k) (a) : enc k a (J + single u 1) = enc k a J + a u := by simp [enc, mul_add, sum_add_distrib, Pi.single_apply, hu]

theorem enc_lt (h : ∀ v < k, J v < 32) : enc k (32 ^ ·) J < 32 ^ k := by
  simpa [enc, sum_range, mul_comm, -Fin.is_lt] using (finFunctionFinEquiv fun s : Fin k => ⟨J s, h s s.2⟩).2

theorem sum_legs (hk : k < 13 ∧ n < 256) (hJ : J ∈ piAntidiag (range k) n) (h : ∀ v < k, J v < 32) (g : ℕ → ℝ) :
    ∑ l ∈ range n, g (lLegAt (enc k (32 ^ ·) J) l) = ∑ u ∈ range k, J u * g u := by
  obtain ⟨rfl, z⟩ := mem_piAntidiag.1 hJ
  --> z : ∀ (i : ℕ), J i ≠ 0 → i ∈ range k;  hk : k < 13 ∧ (range k).sum J < 256
  --> hJ : J ∈ (range k).piAntidiag ((range k).sum J)
  --> ⊢ ∑ l ∈ range ((range k).sum J), g (lLegAt (enc k (fun x => 32 ^ x) J) l) = ∑ u ∈ range k, ↑(J u) * g u
  have e v : enc k (32 ^ ·) J / 32 ^ v % 32 = J v := (lt_or_ge v k).elim (digit_sum h) fun a => by
    --> v : ℕ;  a : k ≤ v  ⊢ enc k (fun x => 32 ^ x) J / 32 ^ v % 32 = J v
    rw [Nat.div_eq_of_lt ((enc_lt h).trans_le (Nat.pow_le_pow_right (by simp) a)), not_imp_comm.1 (z v) (by simpa)]; /-> ⊢ 0 % 32 = 0 -/ rfl
  have f A l : lLegAt A l = ∑ v ∈ range 11, (l % 256 + 512 - ∑ i ∈ range (v + 1), A / 32 ^ i % 32) / 512 := by
    simp only [lLegAt, sum_range_succ, sum_range_zero, zero_add, Nat.sub_sub, Nat.reducePow]
  refine (sum_range_slots ..).trans (sum_congr rfl fun u hu => (sum_congr rfl fun x hx => congrArg g (?_ : _ = u)).trans (by simp))
  --> u : ℕ;  hu : u ∈ range k;  x : ℕ;  hx : x ∈ range (J u)
  --> ⊢ lLegAt (enc k (fun x => 32 ^ x) J) (∑ i ∈ range u, J i + x) = u
  have m {a b} (h : a ≤ b) := sum_le_sum_of_subset (f := J) (range_mono h)
  --> m : ∀ {a b : ℕ}, a ≤ b → ∑ x ∈ range a, J x ≤ ∑ x ∈ range b, J x
  rw [mem_range] at hu hx
  --> hu : u < k;  hx : x < J u
  simp only [f, e]; clear e f z h hJ
  --> ⊢ ∑ x_1 ∈ range 11, ((∑ i ∈ range u, J i + x) % 256 + 512 - ∑ i ∈ range (x_1 + 1), J i) / 512 = u
  have := And.intro (sum_range_succ J u) (@m (u + 1) _ hu)
  --> this : ∑ x ∈ range (u + 1), J x = ∑ x ∈ range u, J x + J u ∧ ∑ x ∈ range (u + 1), J x ≤ ∑ x ∈ range k, J x
  rw [sum_congr rfl (g := (if · ∈ range u then 1 else 0)), sum_ite_mem]; /-> ⊢ ∑ i ∈ range 11 ∩ range u, 1 = u -/ · simp; /-> ⊢ u ≤ 11 -/ omega
  --> ⊢ ∀ x_1 ∈ range 11, … = if x_1 ∈ range u then 1 else 0
  intro v _; have := @m (v + 1) u; have := @m (u + 1) (v + 1); have : ∑ i ∈ range k, J i < 256 := hk.2
  --> v : ℕ;  a✝ : v ∈ range 11
  --> ⊢ ((∑ i ∈ range u, J i + x) % 256 + 512 - ∑ i ∈ range (v + 1), J i) / 512 = if v ∈ range u then 1 else 0
  simp only [mem_range]; /-> ⊢ ((∑ i ∈ range u, J i + x) % 256 + 512 - ∑ i ∈ range (v + 1), J i) / 512 = if v < u then 1 else 0 -/ split <;> omega

def Takes (P : ℕ → ℝ → Prop) (k j w n h : ℕ) (a : ℕ → ℕ) (X : ℝ) (ψ : (ℕ → ℕ) → (ℕ → ℕ) → ℝ) (f : ℕ → ℕ → ℕ → ℕ) : Prop := ∀ J ∈ piAntidiag (range k) (j + h), (∀ v < k, J v < 32) →
  ∀ F ∈ piAntidiag (range k) n, Seeds P 0 ((j + h).descFactorial h * w) (fun y _ _ => f y (enc k (32 ^ ·) J) (enc k a F)) (X * taken k ψ h J F)

theorem Takes.succ {a X f} (t : Takes P k j w (n + 1) h a X ψ f) (hk : k < 13 ∧ j + (h + 1) < 256) {a' : ℕ → ℕ} (e : ∀ u < k, a' u = a u) :
    Takes P k j w n (h + 1) a X ψ fun y J F => have u := lLegAt J (y % (j + (h + 1))); f (y / (j + (h + 1))) (J - sPow u) (F + a' u) := fun J hJ l F hF => by
  --> ⊢ Seeds P 0 ((j + (h + 1)).descFactorial (h + 1) * w) (fun y x x_1 => (fun y J F => have u := lLegAt J (y % (j + (h + 1))); f (y / (j + (h + 1))) (J - sPow u) (F + a' u)) y (enc k (fun x => 32 ^ x) J) (enc k a F)) (X * taken k ψ (h + 1) J F)
  have s := sum_legs hk hJ l
  --> s : ∀ (g : ℕ → ℝ), ∑ l ∈ range (j + (h + 1)), g (lLegAt (enc k (fun x => 32 ^ x) J) l) = ∑ u ∈ range k, ↑(J u) * g u
  rw [taken, ← s, mul_sum]
  --> ⊢ Seeds P 0 … … (∑ i ∈ range (j + (h + 1)), X * taken k ψ h (J - single (lLegAt (enc k (fun x => 32 ^ x) J) i) 1) (F + single (lLegAt (enc k (fun x => 32 ^ x) J) i) 1))
  refine (Seeds.digit (f := fun l y _ _ => f y (enc k (32 ^ ·) J - sPow (lLegAt _ l)) (enc k a F + a' (lLegAt _ l))) (j + h).succ_pos fun x hx => ?_).mono
    (M := _ * ((j + h).descFactorial h * w)) (by rw [← mul_assoc, ← Nat.succ_descFactorial_succ]; rfl) rfl fun _ _ _ => rfl
  --> x : ℕ;  hx : x < (j + h).succ
  --> ⊢ Seeds P 0 ((j + h).descFactorial h * w) (fun y x_1 x_2 => f y (enc k (fun x => 32 ^ x) J - sPow (lLegAt (enc k (fun x => 32 ^ x) J) x)) (enc k a F + a' (lLegAt (enc k (fun x => 32 ^ x) J) x))) (X * taken k ψ h (J - single (lLegAt (enc k (fun x => 32 ^ x) J) x) 1) (F + single (lLegAt (enc k (fun x => 32 ^ x) J) x) 1))
  replace s := (sum_eq_zero_iff_of_nonneg fun _ _ => by positivity).1 ((s (if J · = 0 then 1 else 0)).trans (by simp +contextual)) x (mem_range.2 hx)
  --> s : (if J (lLegAt (enc k (fun x => 32 ^ x) J) x) = 0 then 1 else 0) = 0
  generalize lLegAt _ x = u at s ⊢
  --> u : ℕ;  s : (if J u = 0 then 1 else 0) = 0
  --> ⊢ Seeds P 0 ((j + h).descFactorial h * w) (fun y x x_1 => f y (enc k (fun x => 32 ^ x) J - sPow u) (enc k a F + a' u)) (X * taken k ψ h (J - single u 1) (F + single u 1))
  obtain ⟨J, rfl⟩ : ∃ K : ℕ → ℕ, K + single u 1 = J := ⟨_, sub_add (by simpa using s)⟩
  --> ⊢ Seeds P 0 ((j + h).descFactorial h * w) (fun y x x_1 => f y (enc k (fun x => 32 ^ x) (J + single u 1) - sPow u) (enc k a F + a' u)) (X * taken k ψ h (J + single u 1 - single u 1) (F + single u 1))
  have hu := mem_range.1 ((mem_piAntidiag.1 hJ).2 u (by simp))
  --> hu : u < k
  simpa [enc_add hu, e u hu] using t J ((add_mem hu).1 hJ) (fun v h => le_self_add.trans_lt (l v h)) _ ((add_mem hu).2 hF)

def Loose (P : ℕ → ℝ → Prop) (r : ℕ) (V : ℝ) : Prop := ∃ U, P r U ∧ V ≤ U + 1 / 2 ^ 40

def Splits (P : ℕ → ℝ → Prop) (b : ℝ) (p j η A : ℕ) (V : ℝ) : Prop := Runs (Loose P) 1 (lSplit · · p j η A) V ∧ V ≤ b + 1 / 2 ^ 40

theorem Fine.loose (g : Fine P b) : Fine (Loose P) (b + 1 / 2 ^ 40) :=
  ⟨⟨0, g.1, by simp⟩, ⟨b, g.2.1, le_rfl⟩, fun ⟨_, a, b⟩ => by linarith [g.2.2 a]⟩

theorem Fine.splits (g : Fine P b) : Fine (Splits P b p j η) (b + 1 / 2 ^ 40) := by
  simp only [Fine, Splits, lSplit.eq_1 _ _ _ _ _ 0, lSplit.eq_1 _ _ _ _ _ 1, Nat.reduceLT, if_true]
  --> ⊢ (Runs (Loose P) 1 (fun x1 x2 => 0) 0 ∧ 0 ≤ b + 1 / 2 ^ 40) ∧ (Runs (Loose P) 1 (fun x1 x2 => 1) (b + 1 / 2 ^ 40) ∧ b + 1 / 2 ^ 40 ≤ b + 1 / 2 ^ 40) ∧ ∀ {r : ℕ} {V : ℝ}, Runs (Loose P) 1 (fun x1 x2 => lSplit x1 x2 p j η r) V ∧ V ≤ b + 1 / 2 ^ 40 → V ≤ b + 1 / 2 ^ 40
  exact ⟨⟨.ret g.loose.1 le_rfl, g.loose.2.2 g.loose.1⟩, ⟨.ret g.loose.2.1 le_rfl, le_rfl⟩, And.right⟩

theorem Runs.wp {α} {Q : Post α} {f T ε} (h : Runs (Splits P b p j η) n f V) (G : ℕ → Draw → α) (t u t' : ℕ)
    (hG : ∀ r V, P r V → Est Q (range 1) t' T (fun _ => G r) V ε) (ht : t + n ≤ u ∧ u < t' ∧ t' ≤ T := by omega) :
    Wp Q (range 1) t T (fun _ d => G (lSplit d u p j η (f d t)) d) (V - (ε + 1 / 2 ^ 40)) :=
  h (fun A d => G (lSplit d u p j η A) d) ⟨ht.1, by omega⟩ fun _ _ h => h.1 G ht.2 fun _ _ ⟨_, a, b⟩ => (hG _ _ a).wp.mono (by linarith)

variable [Walk.Facts]

theorem splits {a} (g : Fine P b) (hk : k < 13 ∧ j + η < 160 ∧ η < 3) (e : ∀ u < k, 8 * pTwo (2 * u) + (2 * (lEdge p u / 17179869184 % 2) + 1) = a u)
    (h : ∀ J ∈ piAntidiag (range k) j, ∀ F ∈ piAntidiag (range k) η, ψ J F ≤ b + 1 / 2 ^ 40 ∧ ((∀ v < k, J v < 32) → Loose P (lFinish (enc k (32 ^ ·) J) (enc k a F)) (ψ J F)))
    (hJ : J ∈ piAntidiag (range k) (j + η)) : Splits P b p j η (2 + ∑ u ∈ range k, lMark u (J u)) (lShare (3 * (j + η) + η) / 2 ^ 54 * taken k ψ η J 0) := by
  obtain ⟨h1, h2⟩ := Walk.Facts.out.2.2.2.2.2.2.2.2.2.1 (3 * (j + η) + η) (by omega)
  --> h1 : |↑(lKeep (3 * (j + η) + η)) - lShare (3 * (j + η) + η) - 1| ≤ 1
  --> h2 : ↑((3 * (j + η) + η) % 3).factorial * ↑(((3 * (j + η) + η) / 3).choose ((3 * (j + η) + η) % 3)) * ↑(lKeep (3 * (j + η) + η)) ≤ 18014398509481984
  rw [Nat.mul_add_mod, Nat.mul_add_div three_pos, Nat.mod_eq_of_lt hk.2.2, Nat.div_eq_of_lt hk.2.2, ← Nat.cast_mul, ← Nat.descFactorial_eq_factorial_mul_choose, add_zero] at h2
  --> h2 : ↑((j + η).descFactorial η) * ↑(lKeep (3 * (j + η) + η)) ≤ 18014398509481984
  have h0 : 0 ≤ lShare (3 * (j + η) + η) := by rw [lShare, pMass_eq]; /-> ⊢ 0 ≤ 18014398509481984 * (mass 0 (lPairs (3 * (j + η) + η) * 17179869184) / (lLoss ^ ((3 * (j + η) + η) % 3) * ↑((3 * (j + η) + η) % 3).factorial)) -/ exact mul_nonneg (by simp) (div_nonneg (mass_pos ..).le (by norm_num [lLoss]))
  simp only [Splits, lSplit, Nat.add_sub_cancel_left, (Nat.le_add_right 2 _).not_gt, if_false]
  generalize lShare _ = X, lKeep _ = w at h0 h1 h2 ⊢
  --> X : ℝ;  w : ℕ;  h0 : 0 ≤ X;  h1 : |↑w - X - 1| ≤ 1
  --> h2 : ↑((j + η).descFactorial η) * ↑w ≤ 18014398509481984  ⊢ (long)
  replace g := g.loose; rw [abs_le] at h1
  --> h1 : -1 ≤ ↑w - X - 1 ∧ ↑w - X - 1 ≤ 1;  g : Fine (Loose P) (b + 1 / 2 ^ 40)  ⊢ (long)
  have l : X / 2 ^ 54 * taken k ψ η J 0 ≤ b + 1 / 2 ^ 40 := by
    grw [taken_le (h · · · · |>.1) (zero_add _) hJ (by simp), ← mul_assoc]
    --> ⊢ X / 2 ^ 54 * ↑((j + η).descFactorial η) * (b + 1 / 2 ^ 40) ≤ b + 1 / 2 ^ 40
    exact mul_le_of_le_one_left (g.2.2 g.1) (by grw [show X ≤ w by linarith]; /-> ⊢ ↑w / 2 ^ 54 * ↑((j + η).descFactorial η) ≤ 1 -/ linarith)
  refine ⟨?_, l⟩
  --> ⊢ Runs (Loose P) 1 (fun x1 x2 => if ∑ u ∈ range k, lMark u (J u) < 1152921504606846976 then if η = 2 then lTake2 p j w (randint x1 x2 18014398509481984) (∑ u ∈ range k, lMark u (J u)) 0 else if η = 1 then lTake1 p j w (randint x1 x2 18014398509481984) (∑ u ∈ range k, lMark u (J u)) 0 else lTake0 p j w (randint x1 x2 18014398509481984) (∑ u ∈ range k, lMark u (J u)) 0 else 1) (X / 2 ^ 54 * taken k ψ η J 0)
  rw [sum_congr rfl fun u hu => by rw [lMark, Nat.mod_eq_of_lt ((le_spread hJ (mem_range.1 hu)).trans_lt hk.2.1)], sum_add_distrib, ← mul_sum]
  split; swap; /-> h✝ : ¬∑ x ∈ range k, sPow x * (J x % 32) + 1152921504606846976 * ∑ i ∈ range k, J i / 32 < 1152921504606846976  ⊢ Runs (Loose P) 1 (fun x1 x2 => 1) (X / 2 ^ 54 * taken k ψ η J 0) -/ · exact .ret g.2.1 l
  --> h✝ : ∑ x ∈ range k, sPow x * (J x % 32) + 1152921504606846976 * ∑ i ∈ range k, J i / 32 < 1152921504606846976
  --> ⊢ (long)
  have z : ∑ u ∈ range k, J u / 32 = 0 := by omega
  replace l : ∀ v < k, J v < 32 := by simpa using z
  rw [z, sum_congr rfl fun u hu => by rw [Nat.mod_eq_of_lt (l u (mem_range.1 hu))]]
  --> ⊢ Runs (Loose P) 1 (fun x1 x2 => if η = 2 then lTake2 p j w (randint x1 x2 18014398509481984) (∑ u ∈ range k, sPow u * J u + 1152921504606846976 * 0) 0 else if η = 1 then lTake1 p j w (randint x1 x2 18014398509481984) (∑ u ∈ range k, sPow u * J u + 1152921504606846976 * 0) 0 else lTake0 p j w (randint x1 x2 18014398509481984) (∑ u ∈ range k, sPow u * J u + 1152921504606846976 * 0) 0) (X / 2 ^ 54 * taken k ψ η J 0)
  have t : Takes (Loose P) k j w η 0 a X ψ (lTake0 p j w) := fun J a l F b =>
    (Seeds.edge g (h J a F b).1 h0 (w := w) (by constructor <;> linarith) fun _ => .ret ((h J a F b).2 l) le_rfl).mono (by simp; linarith) rfl fun _ _ _ => rfl
  suffices t : Takes (Loose P) k j w 0 η a X ψ (if η = 2 then lTake2 p j w else if η = 1 then lTake1 p j w else lTake0 p j w) by
    --> t : Takes (Loose P) k j w 0 η a X ψ (if η = 2 then lTake2 p j w else if η = 1 then lTake1 p j w else lTake0 p j w)
    simpa [enc, ite_apply] using (t J hJ l 0 (by simp)).fresh (V := X / 2 ^ 54 * taken k ψ η J 0) _ ⟨by simp, (mod_cast h2 : _ ≤ 18014398509481984)⟩ (by push_cast; /-> ⊢ 18014398509481984 * (X / 2 ^ 54 * taken k ψ η J 0) = X * taken k ψ η J 0 -/ ring)
  obtain rfl | rfl | rfl : η = 0 ∨ η = 1 ∨ η = 2 := by omega
  --> ⊢ Takes (Loose P) k j w 0 0 a X ψ (if 0 = 2 then lTake2 p j w else if 0 = 1 then lTake1 p j w else lTake0 p j w)
  exacts [t, t.succ (by omega) e, (t.succ (by omega) e).succ (by omega) e]

theorem Piece.edge (P : Piece c m j s p) (hc : c < sAll) (v) (hv : v < sSize c) : lEdge p v = lEdgeOf p v := by
  have := And.intro (gain_spec hc P.1 P.2).1 (small_or hc).1
  --> this : lGain p % 128 = lCopies c + 10 * sSize c ∧ 0 < sSize c ∧ sSize c < 13
  simp only [lEdge, lEdges, (by omega : (12 * p + v) / 12 = p ∧ (12 * p + v) % 12 = v ∧ ¬lGain p % 128 ≤ 10 * v + 9), if_false, ite_self]

theorem Kind.finish {F} (K : Kind n η j c m s) (M : shapes.Mem ⟨c, m + 1, η, j, J, F⟩) (hC : ∀ v < sSize c, J v < 32) (g0 : P 0 0) (g : ∀ r, r = 1 ∨ 1 < r ∧
    (∀ ent, Mach.Done shapes ent (8 * (m + 1) + 128 * η + 512 * c + 274877906944 * lFields (r % 512)) (r / 512) ⟨c, m + 1, η, j, J, F⟩) → P r V) :
    P (lFinish (enc (sSize c) (32 ^ ·) J) (enc (sSize c) (fun v => 8 * 4 ^ v + (2 * lColour c v + 1)) F)) (if ∑ v ∈ range (sSize c), F v * (2 * lColour c v + 1) = 4 then 0 else V) := by
  have hF : F ∈ piAntidiag (range (sSize c)) η := (M.hil m.succ_ne_zero).2
  have N := And.intro K.node.2.1 (small_or K.lt).1
  --> N : η ≤ 2 ∧ 0 < sSize c ∧ sSize c < 13
  have h1 : ∑ v ∈ range (sSize c), F v * (2 * lColour c v + 1) ≤ η * 3 := by
    rw [← (mem_piAntidiag.1 hF).1, sum_mul]; /-> ⊢ ∑ v ∈ range (sSize c), F v * (2 * lColour c v + 1) ≤ ∑ i ∈ range (sSize c), F i * 3 -/ exact sum_le_sum fun _ _ => Nat.mul_le_mul_left _ (by rw [lColour]; /-> x✝ : x✝¹ ∈ range (sSize c)  ⊢ 2 * ((sDig (sX c) x✝¹ + sDig (sY c) x✝¹) % 2) + 1 ≤ 3 -/ omega)
  simp only [enc.eq_1 _ _ F, add_mul (8 * _), sum_add_distrib, mul_assoc, ← mul_sum, mul_comm (_ + 1) (F _)]
  --> ⊢ P (lFinish (enc (sSize c) (fun x => 32 ^ x) J) (8 * ∑ i ∈ range (sSize c), 4 ^ i * F i + ∑ x ∈ range (sSize c), F x * (2 * lColour c x + 1))) …
  generalize ∑ v ∈ range (sSize c), F v * _ = B, hA : ∑ v ∈ range (sSize c), _ * F v = A at h1 ⊢
  --> B A : ℕ;  hA : ∑ v ∈ range (sSize c), 4 ^ v * F v = A;  h1 : B ≤ η * 3
  --> ⊢ P (lFinish (enc (sSize c) (fun x => 32 ^ x) J) (8 * A + B)) (if B = 4 then 0 else V)
  rw [lFinish, show _ % 8 = B by omega]; split_ifs with _ h
  --> _ : B = 4  ⊢ P 0 0
  · exact g0
  swap; /-> _ : ¬B = 4;  h : ¬(8 * A + B < 134217728 ∧ enc (sSize c) (fun x => 32 ^ x) J < 36028797018963968 ∧ lFields ((8 * A + B) / 8 % 367 + 2) = (8 * A + B) / 8)  ⊢ P 1 V -/ · exact g 1 (.inl rfl)
  --> _ : ¬B = 4
  --> h : 8 * A + B < 134217728 ∧ enc (sSize c) (fun x => 32 ^ x) J < 36028797018963968 ∧ lFields ((8 * A + B) / 8 % 367 + 2) = (8 * A + B) / 8
  --> ⊢ P (512 * enc (sSize c) (fun x => 32 ^ x) J + ((8 * A + B) / 8 % 367 + 2)) V
  rw [show _ / 8 = A by omega] at h ⊢
  --> h : 8 * A + B < 134217728 ∧ enc (sSize c) (fun x => 32 ^ x) J < 36028797018963968 ∧ lFields (A % 367 + 2) = A
  --> ⊢ P (512 * enc (sSize c) (fun x => 32 ^ x) J + (A % 367 + 2)) V
  refine g _ (.inr ⟨by omega, fun _ => ?_⟩)
  --> x✝ : ℕ → Leaf → Prop
  --> ⊢ Mach.Done shapes x✝ (8 * (m + 1) + 128 * η + 512 * c + 274877906944 * lFields (… % 512)) ((512 * enc (sSize c) (fun x => 32 ^ x) J + (A % 367 + 2)) / 512) { c := c, mode := m + 1, η := η, j := j, J := J, F := F }
  rw [Nat.mul_add_mod, Nat.mod_eq_of_lt (b := 512) (by omega), h.2.2, Nat.mul_add_div (by simp), Nat.div_eq_of_lt (by omega)]
  --> ⊢ Mach.Done shapes x✝ (8 * (m + 1) + 128 * η + 512 * c + 274877906944 * A) (enc (sSize c) (fun x => 32 ^ x) J + 0) …
  have h2 : m < 13 ∧ c < 536870912 := ⟨K.mode.trans (by rw [lModes]; split <;> omega), K.lt.trans_le bounds.2.2⟩
  clear h h1
  refine ⟨⟨M, ?_, ?_, ?_, by simp, fun _ v hv => ?_⟩, by omega, enc_lt hC, fun v => digit_sum hC⟩ <;> dsimp only <;> try omega
  --> x✝ : { c := c, mode := m + 1, η := η, j := j, J := J, F := F }.mode ≠ 0;  v : ℕ
  --> hv : v < shapes.size { c := c, mode := m + 1, η := η, j := j, J := J, F := F }.c
  --> ⊢ (8 * (m + 1) + 128 * η + 512 * c + 274877906944 * A) / 2 ^ 38 / 4 ^ v % 4 = F v
  rw [show _ / 2 ^ 38 = A by omega, ← hA]; /-> ⊢ (∑ v ∈ range (sSize c), 4 ^ v * F v) / 4 ^ v % 4 = F v -/ exact digit_sum (fun u hu => by have := le_spread hF hu; omega) hv

theorem Kind.tree (K : Kind n η j c m s) (e : lPiece c (m + 1) (sSize c) s = p) (ent) (φ : Leaf → ℝ) (g0 : Fine P b) (g1 : ∀ {r V}, P r V → |V| ≤ 1)
    (g : ∀ i, shapes.Mem i → i.c = c ∧ i.η = η ∧ i.j = j → ∀ r, r = 1 ∨ 1 < r ∧
      Mach.Done shapes ent (8 * (m + 1) + 128 * η + 512 * c + 274877906944 * lFields (r % 512)) (r / 512) i → P r (φ i)) :
    ∃ V, Tree (Splits P b p j η) p (sSize c - 1) s (lTotal p (sSize c) s) 2 V ∧
      ms 0 (lPairs (3 * (j + η) + η)) * total n η j φ c m = ms n (lTotal p (sSize c) s + lGain p / 128) / ms 0 (1024 * (lGain p % 128)) * V := by
  have Q := e ▸ K.piece
  --> Q : Piece c (m + 1) (j + η) s p
  have N := node_lt K.node
  --> N : (j + η < 160 ∧ η < 3) ∧ n < 13 ∧ j + η < 2 * lyC * lyN
  have h0 := (small_or K.lt).1
  --> h0 : 0 < sSize c ∧ sSize c < 13
  have hs : s % 160 = j + η ∧ s / 160 = n - sSize c ∧ sSize c - 1 + 1 = sSize c := by have := K.eq; omega
  let ρ (J F : ℕ → ℕ) := ∏ v ∈ range (sSize c), lLoss ^ F v / ((J v + F v).choose (F v) * pw (lBin (F v) (J v)))
  have L : 0 < lLoss := by norm_num [lLoss]
  refine ⟨_, Hil.tree (congrArg _ Q.shape) (Q.edge K.lt) (by omega) (by rw [lUp, if_pos (by simp)]) (by omega) Q.has Q.rhos (lTotal.eq_1 ..).symm 2
    (lShare (3 * (j + η) + η) / 2 ^ 54 * taken (sSize c) (fun J F => if ∑ v ∈ range (sSize c), F v * (2 * lColour c v + 1) = 4 then 0 else ρ J F * φ ⟨c, m + 1, η, j, J, F⟩) η · 0) ?_, ?_⟩
  swap
  --> ⊢ … = … * ((Z (lKindIn p (sSize c)) (sSize c - 1 + 1) s fun x => lShare (3 * (j + η) + η) / 2 ^ 54 * taken (sSize c) (fun J F => if ∑ v ∈ range (sSize c), F v * (2 * lColour c v + 1) = 4 then 0 else ρ J F * φ { c := c, mode := m + 1, η := η, j := j, J := J, F := F }) η x 0) / ms (s / 160 + 2 * (sSize c - 1 + 1)) (lTotal p (sSize c) s + lGain p / 128))
  · have : ms n (lTotal p (sSize c) s + lGain p / 128) / ms 0 (1024 * (lGain p % 128)) / ms (n - sSize c + 2 * sSize c) (lTotal p (sSize c) s + lGain p / 128) = sWt c := by
      rw [div_div, ← ms_add, div_eq_iff (ms_pos ..).ne', ← one_mul (ms ..), ← copies_eq K.lt, ← mul_one (ms n _), ← ms_one (sSize c), mul_assoc, ← ms_add, ← ms_add,
        (gain_spec K.lt Q.1 Q.2).1]
      --> ⊢ ↑(sWt c) * ms (0 + (n + sSize c)) (1024 * lCopies c + (lTotal p (sSize c) s + lGain p / 128 + 10240 * sSize c)) = ↑(sWt c) * ms (0 + (n - sSize c + 2 * sSize c)) (1024 * (lCopies c + 10 * sSize c) + …)
      exact congrArg _ (congrArg₂ ms (by have := K.size; omega) (by ring))
    have t ψ := @sum_taken 0 j η (sSize c) ψ
    --> t : ∀ (ψ : (ℕ → ℕ) → (ℕ → ℕ) → ℝ) (w : (ℕ → ℕ) → ℝ), ∑ J ∈ (range (sSize c)).piAntidiag (j + η), ∑ F ∈ (range (sSize c)).piAntidiag 0, bins (sSize c) J F * (w (J + F) * taken (sSize c) ψ η J F) = ↑((0 + η).descFactorial η) * ∑ J ∈ (range (sSize c)).piAntidiag j, ∑ F ∈ (range (sSize c)).piAntidiag (0 + η), bins (sSize c) J F * (w (J + F) * ψ J F)
    simp only [piAntidiag_zero, sum_singleton, bins.eq_1 _ _ 0, Pi.zero_apply, Nat.choose_zero_right, Nat.cast_one, prod_const_one, one_mul, add_zero, zero_add] at t
    --> t : ∀ (ψ : (ℕ → ℕ) → (ℕ → ℕ) → ℝ) (w : (ℕ → ℕ) → ℝ), ∑ x ∈ …, w x * taken (sSize c) ψ η x 0 = ↑(η.descFactorial η) * ∑ x ∈ (range (sSize c)).piAntidiag j, ∑ x_1 ∈ (range (sSize c)).piAntidiag η, bins (sSize c) x x_1 * (w (x + x_1) * ψ x x_1)
    rw [← mul_comm_div, Z]
    --> ⊢ … = … / … * ∑ J ∈ (range (sSize c - 1 + 1)).piAntidiag (s % 160), (PowerSeries.coeff (s / 160)) (∏ u ∈ range (sSize c - 1 + 1), site (lKindIn p (sSize c) u) (J u)) * (lShare (3 * (j + η) + η) / 2 ^ 54 * taken (sSize c) (fun J F => if ∑ v ∈ range (sSize c), F v * (2 * lColour c v + 1) = 4 then 0 else ρ J F * φ { c := c, mode := m + 1, η := η, j := j, J := J, F := F }) η J 0)
    simp only [hs, this, mul_left_comm _ (_ / 2 ^ 54 : ℝ), ← mul_sum, t]
    simp only [total, mul_sum]; clear t this
    refine sum_congr rfl fun J _ => sum_congr rfl fun F hF => ?_
    --> J : ℕ → ℕ;  x✝ : J ∈ (range (sSize c)).piAntidiag j;  F : ℕ → ℕ
    --> hF : F ∈ (range (sSize c)).piAntidiag η  ⊢ (long)
    have : bins (sSize c) J F ≠ 0 := by simp [bins, prod_eq_zero_iff, Nat.choose_eq_zero_iff]
    replace hF : ∑ v ∈ range (sSize c), F v = η := (mem_piAntidiag.1 hF).1
    simp only [Shapes.weight, W_bar, core, Q.kind]; split; /-> h✝ : ∑ x ∈ range (sSize c), F x * (2 * lColour c x + 1) = 4  ⊢ ms 0 (lPairs (3 * (j + η) + η)) * (↑(shapes.wt c) * (PowerSeries.coeff n) 0 * …) = lShare (3 * (j + η) + η) / 2 ^ 54 * (↑(sWt c) * (↑(η.descFactorial η) * (bins (sSize c) J F * ((PowerSeries.coeff (n - sSize c)) (∏ x ∈ range (sSize c), site (lKindIn p (sSize c) x) ((J + F) x)) * 0)))) -/ · simp
    --> h✝ : ¬∑ x ∈ range (sSize c), F x * (2 * lColour c x + 1) = 4  ⊢ (long)
    simp [prod_smul, prod_mul_distrib, PowerSeries.coeff_X_pow_mul', K.size, ρ, ← bins.eq_1, prod_pow_eq_pow_sum, hF, lShare, ms_eq, Nat.mod_eq_of_lt N.1.2, Nat.descFactorial_self, -mass_zero]
    field_simp; norm_num
  --> ⊢ ∀ A ∈ (range (sSize c - 1 + 1)).piAntidiag (s % 160), Splits P b p j η (2 + ∑ u ∈ range (sSize c - 1 + 1), lMark u (A u)) (lShare (3 * (j + η) + η) / 2 ^ 54 * taken (sSize c) (fun J F => if ∑ v ∈ range (sSize c), F v * (2 * lColour c v + 1) = 4 then 0 else ρ J F * φ { c := c, mode := m + 1, η := η, j := j, J := J, F := F }) η A 0)
  simp only [hs]
  --> ⊢ ∀ A ∈ (range (sSize c)).piAntidiag (j + η), Splits P b p j η (2 + ∑ x ∈ range (sSize c), lMark x (A x)) …
  refine fun A => splits (a := fun v => 8 * 4 ^ v + (2 * lColour c v + 1)) g0 ⟨h0.2, N.1⟩ (fun u hu => ?_) fun J hJ F hF => ?_
  --> A : ℕ → ℕ;  u : ℕ;  hu : u < sSize c
  --> ⊢ 8 * pTwo (2 * u) + (2 * (lEdge p u / 17179869184 % 2) + 1) = 8 * 4 ^ u + (2 * lColour c u + 1)
  · simp only [Q.edge K.lt u hu, lEdgeOf, Q.shape, lTab, lColour, pTwo, pow_mul, Nat.reducePow]; clear * -; /-> ⊢ 8 * 4 ^ u + (2 * ((lNode (4 * lNode (4 * lUp (sSize c - 1 - u) (lTop p (sSize c))) + 2) % 17179869184 + 17179869184 * ((sDig (sX c) u + sDig (sY c) u) % 2 + 2 * (lKindIn p (sSize c) u + 4096 * lRho (lNode (4 * lUp (sSize c - 1 - u) (lTop p (sSize c)) + 1)) (lKindIn p (sSize c) u)))) / 17179869184 % 2) + 1) = 8 * 4 ^ u + (2 * ((sDig (sX c) u + sDig (sY c) u) % 2) + 1) -/ omega
  --> A J : ℕ → ℕ;  hJ : J ∈ (range (sSize c)).piAntidiag j;  F : ℕ → ℕ
  --> hF : F ∈ (range (sSize c)).piAntidiag η
  --> ⊢ (if … then 0 else …) ≤ b + 1 / 2 ^ 40 ∧ ((∀ v < sSize c, J v < 32) → Loose P (lFinish (enc (sSize c) (fun x => 32 ^ x) J) (enc (sSize c) (fun v => 8 * 4 ^ v + (2 * lColour c v + 1)) F)) (if ∑ v ∈ range (sSize c), F v * (2 * lColour c v + 1) = 4 then 0 else ρ J F * φ { c := c, mode := m + 1, η := η, j := j, J := J, F := F }))
  have M : shapes.Mem ⟨c, m + 1, η, j, J, F⟩ := ⟨mem_range.2 K.lt, K.node.2.1, K.node.2.2.2, N.2.2, hJ, by simp, fun _ => ⟨K.mode, hF⟩⟩
  have B v (hv : v ∈ range (sSize c)) := bin_spec (f := F v) (a := J v) (by grw [le_spread hJ (mem_range.1 hv), le_spread hF (mem_range.1 hv)]; /-> v : ℕ;  hv : v ∈ range (sSize c)  ⊢ η < 3 ∧ j < 312 -/ omega)
  --> B : ∀ v ∈ range (sSize c), lLoss ^ F v ≤ ↑((J v + F v).choose (F v)) * pw ↑(lBin (F v) (J v)) ∧ ↑((J v + F v).choose (F v)) * pw ↑(lBin (F v) (J v)) ≤ 1 ∧ ∀ g < lDim 0, ∀ (n : ℕ), lBin (F v) (J v) < lSite g n (J v + F v) * 17179869184
  have C v hv := (pow_pos L _).trans_le (B v hv).1
  --> C : ∀ v ∈ range (sSize c), 0 < ↑((J v + F v).choose (F v)) * pw ↑(lBin (F v) (J v))
  have h1 : ρ J F ≤ 1 := prod_le_one (fun v hv => (div_pos (pow_pos L _) (C v hv)).le) fun v hv => (div_le_one (C v hv)).2 (B v hv).1
  have h2 : _ ≤ ρ J F := prod_le_prod (fun v _ => (pow_pos L (F v)).le) fun v hv => le_div_self (pow_pos L _).le (C v hv) (B v hv).2.1
  --> h2 : ∏ i ∈ range (sSize c), lLoss ^ F i ≤ ρ J F
  rw [prod_pow_eq_pow_sum] at h2
  --> h2 : lLoss ^ ∑ i ∈ range (sSize c), F i ≤ ρ J F
  replace h2 := (pow_le_pow_of_le_one L.le (by norm_num [lLoss]) ((mem_piAntidiag.1 hF).1.trans_le K.node.2.1)).trans h2
  --> h2 : lLoss ^ 2 ≤ ρ J F
  replace g r h : Loose P r (ρ J F * φ ⟨c, m + 1, η, j, J, F⟩) := have g := g _ M (by simp) r h
    ⟨_, g, by rw [lLoss] at h2; /-> h2 : (1 - 1 / 4398046511104) ^ 2 ≤ ρ J F;  r : ℕ;  h : r = 1 ∨ 1 < r ∧ Mach.Done shapes ent (8 * (m + 1) + 128 * η + 512 * c + 274877906944 * lFields (r % 512)) (r / 512) { c := c, mode := m + 1, η := η, j := j, J := J, F := F };  g : P r (φ { c := c, mode := m + 1, η := η, j := j, J := J, F := F })  ⊢ … ≤ … + 1 / 2 ^ 40 -/ nlinarith only [h1, h2, neg_le_of_abs_le (g1 g)]⟩
  refine ⟨?_, fun h => K.finish M h g0.loose.1 fun r h => g r (h.imp_right (.imp_right (· ent)))⟩
  --> ⊢ (if ∑ v ∈ range (sSize c), F v * (2 * lColour c v + 1) = 4 then 0 else ρ J F * φ { c := c, mode := m + 1, η := η, j := j, J := J, F := F }) ≤ b + 1 / 2 ^ 40
  split; /-> h✝ : ∑ v ∈ range (sSize c), F v * (2 * lColour c v + 1) = 4  ⊢ 0 ≤ b + 1 / 2 ^ 40 -/ exacts [g0.loose.2.2 g0.loose.1, g0.loose.2.2 (g 1 (.inl rfl))]

end

end Hil
end

section -- Hil.Main
/-! The law of a partner. Exported: `draws` and `sum_weight_le`, with `W`, `W_ok`, `small_core` and `read` in Hil/Piece.lean. -/

namespace Hil

open Finset H Numerics Shape Prob Chance
open Function (update)

set_option maxHeartbeats 200000

noncomputable section

variable {α : Type} {Q : Post α} {n η j t T p s v c m x y r E S J F N : ℕ} {V V' ε : ℝ} {Good : ℕ → ℝ → Prop} {φ : Leaf → ℝ}

def tot (n η j c m : ℕ) : ℝ := ms 0 (lPairs (3 * (j + η) + η)) * total n η j 1 c m

def Below (n : ℕ) (V : ℝ) (l : ℕ) : Prop := 0 < l → V ≤ mass n l

theorem Below.zero : Below n 0 x := fun _ => (mass_pos ..).le

theorem Below.add (a : Below n V x) (b : Below n V' y) : Below n (V + V') (pAdd x y) := fun h =>
  have := lt_min_iff.1 (h.trans_le (pAdd_le x y)); (add_le_add (a this.1) (b this.2)).trans (pAdd_spec n h)

theorem ms_price (h : 0 < (x - y) * 17179869184) : mass n ((x - y) * 17179869184) = ms n x / ms 0 y := by
  rw [ms_eq, eq_div_iff (ms_pos ..).ne', ← ms_add, Nat.sub_add_cancel (by omega), add_zero]

variable [Walk.Facts]

theorem Kind.le (K : Kind n η j c m s) (e : lPiece c (m + 1) (sSize c) s = p) (h : ∀ i, shapes.Mem i → i.c = c ∧ i.η = η ∧ i.j = j → |φ i| ≤ 1) :
    ms 0 (lPairs (3 * (j + η) + η)) * total n η j φ c m ≤ ms n (lTotal p (sSize c) s + lGain p / 128) / ms 0 (1024 * (lGain p % 128)) := by
  have g : Fine (fun _ V => |V| ≤ 1) 1 := ⟨by simp, by simp, le_of_abs_le⟩
  --> g : Fine (fun x V => |V| ≤ 1) 1
  obtain ⟨V, a, e⟩ := K.tree e ⊤ φ g id fun i a b _ _ => h i a b
  --> V : ℝ;  a : Tree (Splits (fun x V => |V| ≤ 1) 1 p j η) p (sSize c - 1) s (lTotal p (sSize c) s) 2 V
  --> e : ms 0 (lPairs (3 * (j + η) + η)) * total n η j φ c m = ms n (lTotal p (sSize c) s + lGain p / 128) / ms 0 (1024 * (lGain p % 128)) * V
  exact e.trans_le (mul_le_of_le_one_right (div_pos (ms_pos ..) (ms_pos ..)).le (by linarith [a.lt g.splits]))

theorem mass_eq (N : n < lyN ∧ η ≤ 2 ∧ j ≤ hJ n ∧ (j + η) % 2 = 0) : mass n (lMass n η j) = mass n (lMasses (j + η + 160 * n)) / ms 0 (lPairs (3 * (j + η) + η)) ∧
    0 < lMasses (j + η + 160 * n) ∧ lMass n η j ≤ 72057594037927936 := by
  replace N := node_lt N
  --> N : (j + η < 160 ∧ η < 3) ∧ n < 13 ∧ j + η < 2 * lyC * lyN
  have M := Walk.Facts.out.2.2.2.2.2.2.2.2.1 (j + η + 160 * n) (by omega) η N.1.2
  --> M : lMasses (j + η + 160 * n) ≤ 72057594037927936 ∧ lPairs (3 * ((j + η + 160 * n) % 160) + η) * 17179869184 < lMasses (j + η + 160 * n)
  rw [Nat.add_mul_mod_self_left, Nat.mod_eq_of_lt N.1.1] at M
  --> M : … ∧ lPairs (3 * (j + η) + η) * 17179869184 < lMasses (j + η + 160 * n)
  rw [lMass, eq_div_iff (ms_pos ..).ne', ← ms_eq, ← mass_add, Nat.sub_add_cancel M.2.le]
  --> ⊢ mass (n + 0) (lMasses (j + η + 160 * n)) = mass n (lMasses (j + η + 160 * n)) ∧ 0 < lMasses (j + η + 160 * n) ∧ lMasses (j + η + 160 * n) - lPairs (3 * (j + η) + η) * 17179869184 ≤ 72057594037927936
  exact ⟨rfl, M.2.pos, (Nat.sub_le ..).trans M.1⟩

theorem sum_hils (hn : m < lyN) (φ : Leaf → ℝ) : ∑ i ∈ shapes.hils η j with sSize i.c ≤ m, shapes.weight W n i * φ i =
    ∑ c ∈ range (sUpto m), ∑ m ∈ range (lModes c (j + η)), total n η j φ c m := by
  rw [show range (sUpto m) = {c ∈ range sAll | sSize c ≤ m} by ext; simp [lt_upto hn], sum_filter, sum_filter, Shapes.sum_hils]
  refine sum_congr rfl fun c _ => ?_
  --> c : ℕ;  x✝ : c ∈ range sAll
  --> ⊢ (∑ v ∈ range (shapes.modes c (j + η)), ∑ J ∈ shapes.spread c j, ∑ F ∈ shapes.spread c η, if sSize { c := c, mode := v + 1, η := η, j := j, J := J, F := F }.c ≤ m then shapes.weight W n { c := c, mode := v + 1, η := η, j := j, J := J, F := F } * φ { c := c, mode := v + 1, η := η, j := j, J := J, F := F } else 0) = if sSize c ≤ m then … else 0
  by_cases h : sSize c ≤ m <;> simp only [h, if_true, if_false, sum_const_zero]; /-> h : sSize c ≤ m  ⊢ ∑ x ∈ range (shapes.modes c (j + η)), ∑ x_1 ∈ shapes.spread c j, ∑ x_2 ∈ shapes.spread c η, shapes.weight W n { c := c, mode := x + 1, η := η, j := j, J := x_1, F := x_2 } * φ { c := c, mode := x + 1, η := η, j := j, J := x_1, F := x_2 } = … -/ rfl

omit [Walk.Facts] in
theorem sum_sizes (s : Finset Leaf) (φ : Leaf → ℝ) : ∑ i ∈ s with sSize i.c ≤ n, shapes.weight W n i * φ i = ∑ i ∈ s, shapes.weight W n i * φ i :=
  sum_filter_of_ne fun i _ => not_imp_comm.1 fun h => by rw [Shapes.weight, W_bar, core]; /-> ⊢ ↑(shapes.wt i.c) * (PowerSeries.coeff n) (if ∑ v ∈ range (sSize i.c), i.F v * (2 * lColour i.c v + 1) = 4 then 0 else ∏ v ∈ range (sSize i.c), (pw ↑(lBin (i.F v) (i.J v)))⁻¹ • (PowerSeries.X * site (lKindIn (piece i.c i.mode (i.j + i.η)) (sSize i.c) v) (i.J v + i.F v))) * φ i = 0 -/ split <;> simp [prod_smul, prod_mul_distrib, PowerSeries.coeff_X_pow_mul', h]

theorem Kind.of (N : n < lyN ∧ η ≤ 2 ∧ j ≤ hJ n ∧ (j + η) % 2 = 0) (hc : c < sUpto n) (hm : m < lModes c (j + η)) :
    Kind n η j c m (j + η + 160 * n - 160 * sSize c) := have := (lt_upto N.1).1 hc; ⟨N, this.1, this.2, hm, by omega⟩

theorem Kind.most (K : Kind n η j c m s) (h : lSmall < sSize c) : lModes c (j + η) = 1 ∧ lPiece c (m + 1) (sSize c) s = 3407872 + c ∧
    ∀ p, 3407872 + c = p → lMost (sSize c) s ≤ lTotal p (sSize c) s + lGain p / 128 - 1024 * (lGain p % 128) := by
  obtain ⟨h0, h1⟩ := small_or K.lt
  --> h0 : 0 < sSize c ∧ sSize c < 13
  --> h1 : (¬lSmall < sSize c ∧ c < 262144 ∧ ∀ m < 14, lValid (262144 * m + c) (sSize c) = 1) ∨ lSmall < sSize c ∧ lOnes (sSize c) ≠ 0 ∧ lCovers (lTrie (sSize c)) (sSize c) 159 ≠ 0 ∧ sCapA c = 0 ∧ ¬c < lFine
  replace h1 := (h1.resolve_left (·.1 h)).2.2.2
  --> h1 : sCapA c = 0 ∧ ¬c < lFine
  have e : lPiece c (m + 1) (sSize c) s = 3407872 + c := by simp [lPiece, h1]
  refine ⟨by simp [lModes, h1], e, fun p a => ?_⟩
  --> p : ℕ;  a : 3407872 + c = p
  have P := e.trans a ▸ K.piece
  --> P : Piece c (m + 1) (j + η) s p
  have := Walk.Facts.out.2.2.2.2.2.1.2.1 ▸ lt_upto (c := c) (Nat.sub_lt K.node.1.pos two_pos)
  --> this : c < sFree ↔ c < sAll ∧ sSize c ≤ lyN - 2
  simp only [lMost, lTotal, lTop, h, if_true, gain_spec K.lt P.1 P.2, lCopies]
  --> ⊢ lSuf (lSpot (lTab (lTrie (sSize c))) s) + lOnes (sSize c) - 1024 * ((if sSize c + 1 < lyN then 3 else 0) + 10 * sSize c) ≤ lSuf (lSpot (lTab (lTrie (sSize c))) s) + max (lRhos (sSize c - 1) (lTrie (sSize c)) (lMode p) (lWindow p) (sSize c) (lRaw p)) (lOnes (sSize c)) - 1024 * ((if c < sFree then min (sWt c / 2) 3 else 0) + 10 * sSize c)
  gcongr <;> [simp; split_ifs <;> omega]

theorem Kind.fewer (K : Kind n η j c m s) (h : lSmall < sSize c) (a : 3407872 + c = p) (l : 0 < lMost (sSize c) s) :
    lMost (sSize c) s + (lGain p / 128 - lOnes (sSize c)) ≤ lTotal p (sSize c) s + lGain p / 128 - 1024 * (lGain p % 128) := by
  have P := (K.most h).2.1.trans a ▸ K.piece
  --> P : Piece c (m + 1) (j + η) s p
  have := Walk.Facts.out.2.2.2.2.2.1.2.1 ▸ lt_upto (c := c) (Nat.sub_lt K.node.1.pos two_pos)
  --> this : c < sFree ↔ c < sAll ∧ sSize c ≤ lyN - 2
  simp only [lMost, lTotal, lTop, h, if_true, gain_spec K.lt P.1 P.2, lCopies] at l ⊢
  --> l : 0 < lSuf (lSpot (lTab (lTrie (sSize c))) s) + lOnes (sSize c) - 1024 * ((if sSize c + 1 < lyN then 3 else 0) + 10 * sSize c)
  --> ⊢ (long)
  generalize lRhos _ _ _ _ _ _ = x, lOnes _ = y, lSuf _ = z at l ⊢
  --> x y z : ℕ;  l : 0 < z + y - 1024 * ((if sSize c + 1 < lyN then 3 else 0) + 10 * sSize c)
  --> ⊢ z + y - 1024 * ((if sSize c + 1 < lyN then 3 else 0) + 10 * sSize c) + (max x y - y) ≤ z + max x y - 1024 * ((if c < sFree then min (sWt c / 2) 3 else 0) + 10 * sSize c)
  clear a P; split_ifs at l ⊢ <;> omega

theorem urn : Urn 1120 lUrnLen lOption lUrnTotal lUrnCost lUrnAt lUrnPick := urn% lUrn Walk.Facts.out

theorem node_digits (N : n < lyN ∧ η ≤ 2 ∧ j ≤ hJ n ∧ (j + η) % 2 = 0) (e : j + η + 160 * n = x) :
    lUsed x ≠ 0 ∧ x % 160 = j + η ∧ x / 160 = n := by have := node_lt N; simp [lUsed, (by omega : x % 160 = j + η ∧ x / 160 = n)]; /-> this : (j + η < 160 ∧ η < 3) ∧ n < 13 ∧ j + η < 2 * lyC * lyN  ⊢ n < lyN ∧ (j + η) % 2 = 0 ∧ j + η ≤ hJ n + 2 -/ omega

theorem est_pick (N : n < lyN ∧ η ≤ 2 ∧ j ≤ hJ n ∧ (j + η) % 2 = 0) (h : 2 * n < lyN) (ent) (G : ℕ → Draw → α) (ht : t + 16 ≤ T)
    (h0 : Est Q (range 1) (t + 16) T (fun _ => G 0) 0 ε) (h2 : Est Q (range 1) (t + 16) T (fun _ => G 1) 0 ε) (h1 : ∀ p i, shapes.Mem i → sSize i.c ≤ n ∧ i.η = η ∧ i.j = j →
      p = 1 ∨ 1 < p ∧ Mach.Done shapes ent (lHead p) (lLegs p) i → Est Q (range 1) (t + 16) T (fun _ => G p) (φ i) ε) :
    Est Q (range 4294967296) t T (fun x d => G (lPick d t x n η j) d) ((∑ i ∈ shapes.hils η j, shapes.weight W n i * φ i) / mass n (lMass n η j)) (ε + 1 / 2 ^ 36) := by
  obtain ⟨B, B1, B2⟩ : ∃ B, Est Q (range 1) (t + 16) T (fun _ => G 1) B ε ∧ ∀ {V}, Est Q (range 1) (t + 16) T (fun _ => G 1) V ε → V ≤ B := by
    have k {V} (h : Est Q (range 1) (t + 16) T (fun _ => G 1) V ε) := le_min (le_of_abs_le h.2) (sub_le_iff_le_add.1 (Wp.iff_one.1 h.1).2)
    --> k : ∀ {V : ℝ}, Est Q (range 1) (t + 16) T (fun x => G 1) V ε → V ≤ min 1 (∫ (d : Draw), Q.val (G 1 d) ∂law + ε)
    exact ⟨_, ⟨Wp.iff_one.2 ⟨(Wp.iff_one.1 h2.1).1, by simp⟩, by simp [abs_of_nonneg (k h2)]⟩, k⟩
  --> B : ℝ;  B1 : Est Q (range 1) (t + 16) T (fun x => G 1) B ε
  --> B2 : ∀ {V : ℝ}, Est Q (range 1) (t + 16) T (fun x => G 1) V ε → V ≤ B
  have hn : n ≤ 6 := by have := lyN_le; omega
  simp only [lPick, (mass_eq N).1, div_div_eq_mul_div]; generalize e : j + η + 160 * n = u
  --> u : ℕ;  e : j + η + 160 * n = u
  --> ⊢ Est Q (range 4294967296) t T (fun x d => G (if lUrnPick d t x u / 4294967296 ≠ 0 ∧ (lUrnPick d t x u / 4294967296 - 1) % 6 < lModes ((lUrnPick d t x u / 4294967296 - 1) / 6) (j + η) then lChoose d (t + 2) ((lUrnPick d t x u / 4294967296 - 1) / 6) ((lUrnPick d t x u / 4294967296 - 1) % 6 + 1) n η j else 0) d) (… * ms 0 (lPairs (3 * (j + η) + η)) / mass n (lMasses u)) (ε + 1 / 2 ^ 36)
  have hu : u < 1120 := by have := node_lt N; /-> this : (j + η < 160 ∧ η < 3) ∧ n < 13 ∧ j + η < 2 * lyC * lyN -/ omega
  have D := node_digits N e
  --> D : lUsed u ≠ 0 ∧ u % 160 = j + η ∧ u / 160 = n
  have L : lUrnLen u = sUpto n * 6 ∧ lMasses u = lUrnTotal u := by simp [lUrnLen, lMasses, D, h]
  refine (urn.pick hu n t).bind (fun o => (if o % 6 < lModes (o / 6) (j + η) then total n η j φ (o / 6) (o % 6) else 0) * ms 0 (lPairs (3 * (j + η) + η)) / mass n (lOption u o)) ?_ ?_ ?_
  --> ⊢ … / mass n (lMasses u) = ∑ i ∈ range (lUrnLen u), mass n (lOption u i) / mass n (lUrnTotal u) * ((if i % 6 < lModes (i / 6) (j + η) then total n η j φ (i / 6) (i % 6) else 0) * ms 0 (lPairs (3 * (j + η) + η)) / mass n (lOption u i))
  · simp only [L, div_mul_div_cancel₀' (mass_pos ..).ne', ← sum_div, ← sum_mul]
    --> ⊢ … / mass n (lUrnTotal u) = (∑ i ∈ range (sUpto n * 6), if i % 6 < lModes (i / 6) (j + η) then total n η j φ (i / 6) (i % 6) else 0) * ms 0 (lPairs (3 * (j + η) + η)) / mass n (lUrnTotal u)
    rw [← sum_sizes, sum_hils N.1, sum_div_mod _ 6 fun c m => if m < lModes c (j + η) then total n η j φ c m else 0]
    --> ⊢ (∑ c ∈ range (sUpto n), ∑ m ∈ range (lModes c (j + η)), total n η j φ c m) * ms 0 (lPairs (3 * (j + η) + η)) / mass n (lUrnTotal u) = (∑ c ∈ range (sUpto n), ∑ z ∈ range 6, if z < lModes c (j + η) then total n η j φ c z else 0) * ms 0 (lPairs (3 * (j + η) + η)) / mass n (lUrnTotal u)
    refine congrArg (· * _ / _) (sum_congr rfl fun c hc => (sum_congr ?_ fun _ _ => rfl).trans (sum_filter ..))
    --> c : ℕ;  hc : c ∈ range (sUpto n)  ⊢ range (lModes c (j + η)) = {a ∈ range 6 | a < lModes c (j + η)}
    have := (lt_upto N.1).1 (mem_range.1 hc)
    --> this : c < sAll ∧ sSize c ≤ n
    ext; rw [mem_filter, mem_range, mem_range, lModes]; /-> ⊢ (a✝ < if j + η < sCapA c then sSize c else 1) ↔ a✝ < 6 ∧ a✝ < if j + η < sCapA c then sSize c else 1 -/ split <;> omega
  --> ⊢ Est Q (range 1) (t + 2) T (fun x d => G (if 0 ≠ 0 ∧ (0 - 1) % 6 < lModes ((0 - 1) / 6) (j + η) then lChoose d (t + 2) ((0 - 1) / 6) ((0 - 1) % 6 + 1) n η j else 0) d) 0 (ε + 1 / 2 ^ 36 - 1 / 2 ^ 37)
  · simp only [ne_self_iff_false, false_and, if_false]; /-> ⊢ Est Q (range 1) (t + 2) T (fun x d => G 0 d) 0 (ε + 1 / 2 ^ 36 - 1 / 2 ^ 37) -/ exact h0.mono rfl (by linarith)
  --> ⊢ ∀ i ∈ range (lUrnLen u), ∀ (c : ℕ), c = i → Est Q (range 4294967296) (t + 2) T (fun y d => G (if c + 1 ≠ 0 ∧ (c + 1 - 1) % 6 < lModes ((c + 1 - 1) / 6) (j + η) then lChoose d (t + 2) ((c + 1 - 1) / 6) ((c + 1 - 1) % 6 + 1) n η j else 0) d) ((if i % 6 < lModes (i / 6) (j + η) then total n η j φ (i / 6) (i % 6) else 0) * ms 0 (lPairs (3 * (j + η) + η)) / mass n (lOption u i)) (ε + 1 / 2 ^ 36 - 1 / 2 ^ 37)
  rintro _ ho o rfl
  --> o : ℕ;  ho : o ∈ range (lUrnLen u)
  --> ⊢ Est Q (range 4294967296) (t + 2) T (fun y d => G (if o + 1 ≠ 0 ∧ (o + 1 - 1) % 6 < lModes ((o + 1 - 1) / 6) (j + η) then lChoose d (t + 2) ((o + 1 - 1) / 6) ((o + 1 - 1) % 6 + 1) n η j else 0) d) ((if o % 6 < lModes (o / 6) (j + η) then total n η j φ (o / 6) (o % 6) else 0) * ms 0 (lPairs (3 * (j + η) + η)) / mass n (lOption u o)) (ε + 1 / 2 ^ 36 - 1 / 2 ^ 37)
  rw [mem_range] at ho
  --> ho : o < lUrnLen u
  have b := (urn.lt hu ho).pos
  --> b : 0 < lOption u o
  simp only [lOption, D, ne_eq, o.succ_ne_zero, not_false_eq_true, true_and, add_tsub_cancel_right] at b ⊢
  --> b : 0 < if o % 6 < lModes (o / 6) (j + η) then lPrice (o / 6) (o % 6 + 1) u else 4611686018427387904
  --> ⊢ Est Q (range 4294967296) (t + 2) T (fun y d => G (if o % 6 < lModes (o / 6) (j + η) then lChoose d (t + 2) (o / 6) (o % 6 + 1) n η j else 0) d) (… / mass n (if o % 6 < lModes (o / 6) (j + η) then lPrice (o / 6) (o % 6 + 1) u else 4611686018427387904)) (ε + 1 / 2 ^ 36 - 1 / 2 ^ 37)
  by_cases a : o % 6 < lModes (o / 6) (j + η) <;> simp only [a, if_true, if_false] at b ⊢
  swap; /-> a : ¬o % 6 < lModes (o / 6) (j + η);  b : 0 < 4611686018427387904  ⊢ Est Q (range 4294967296) (t + 2) T (fun y d => G 0 d) (0 * ms 0 (lPairs (3 * (j + η) + η)) / mass n 4611686018427387904) (ε + 1 / 2 ^ 36 - 1 / 2 ^ 37) -/ · exact h0.any.mono (by simp) (by linarith)
  --> a : o % 6 < lModes (o / 6) (j + η);  b : 0 < lPrice (o / 6) (o % 6 + 1) u
  --> ⊢ Est Q (range 4294967296) (t + 2) T (fun y d => G (lChoose d (t + 2) (o / 6) (o % 6 + 1) n η j) d) (total n η j φ (o / 6) (o % 6) * ms 0 (lPairs (3 * (j + η) + η)) / mass n (lPrice (o / 6) (o % 6 + 1) u)) (ε + 1 / 2 ^ 36 - 1 / 2 ^ 37)
  have K := Kind.of N (by omega) a
  --> K : Kind n η j (o / 6) (o % 6) (j + η + 160 * n - 160 * sSize (o / 6))
  rw [e] at K
  --> K : Kind n η j (o / 6) (o % 6) (u - 160 * sSize (o / 6))
  generalize o / 6 = c, o % 6 = m at K b ⊢
  --> c m : ℕ;  K : Kind n η j c m (u - 160 * sSize c);  b : 0 < lPrice c (m + 1) u
  --> ⊢ Est Q (range 4294967296) (t + 2) T (fun y d => G (lChoose d (t + 2) c (m + 1) n η j) d) (total n η j φ c m * ms 0 (lPairs (3 * (j + η) + η)) / mass n (lPrice c (m + 1) u)) (ε + 1 / 2 ^ 36 - 1 / 2 ^ 37)
  have k := And.intro K.size (small_or K.lt).1
  --> k : sSize c ≤ n ∧ 0 < sSize c ∧ sSize c < 13
  simp only [lChoose, lPrice, ← K.eq] at b ⊢
  --> b : 0 < (lTotal (lPiece c (m + 1) (sSize c) (u - 160 * sSize c)) (sSize c) (u - 160 * sSize c) + lGain (lPiece c (m + 1) (sSize c) (u - 160 * sSize c)) / 128 - 1024 * (lGain (lPiece c (m + 1) (sSize c) (u - 160 * sSize c)) % 128)) * 17179869184
  --> ⊢ (long)
  generalize u - 160 * _ = s at K b ⊢; generalize hp : lPiece c _ _ s = p at b ⊢
  --> s : ℕ;  K : Kind n η j c m s;  p : ℕ;  hp : lPiece c (m + 1) (sSize c) s = p
  --> b : 0 < (lTotal p (sSize c) s + lGain p / 128 - 1024 * (lGain p % 128)) * 17179869184  ⊢ (long)
  clear D L a ho e hu
  have g : Fine (fun r V => Est Q (range 1) (t + 16) T (fun _ => G (if r < 2 then r else 524288 * r + (8 * (m + 1) + 128 * η + 512 * c))) V ε ∧ V ≤ B) B :=
    ⟨⟨h0, B2 h2⟩, ⟨B1, le_rfl⟩, And.right⟩
  --> g : Fine (fun r V => Est Q (range 1) (t + 16) T (fun x => G (if r < 2 then r else 524288 * r + (8 * (m + 1) + 128 * η + 512 * c))) V ε ∧ V ≤ B) B
  --> ⊢ (long)
  have f i hi (e : i.c = c ∧ i.η = η ∧ i.j = j) := h1 1 i hi ⟨e.1 ▸ k.1, e.2⟩ (.inl rfl)
  --> f : ∀ (i : Leaf), shapes.Mem i → i.c = c ∧ i.η = η ∧ i.j = j → Est Q (range 1) (t + 16) T (fun x => G 1) (φ i) ε
  --> ⊢ (long)
  obtain ⟨V, a, e⟩ := K.tree hp ent φ g (·.1.2) fun i hi e r hr => .symm <| .intro (B2 (f i hi e)) <| h1 _ i hi ⟨e.1 ▸ k.1, e.2⟩ (hr.imp (by simp +contextual) fun r => by
      --> i : Leaf;  hi : shapes.Mem i;  e : i.c = c ∧ i.η = η ∧ i.j = j
      --> hr : r✝ = 1 ∨ 1 < r✝ ∧ Mach.Done shapes ent (8 * (m + 1) + 128 * η + 512 * c + 274877906944 * lFields (r✝ % 512)) (r✝ / 512) i
      --> r : 1 < r✝ ∧ Mach.Done shapes ent (8 * (m + 1) + 128 * η + 512 * c + 274877906944 * lFields (r✝ % 512)) (r✝ / 512) i
      --> ⊢ (1 < if r✝ < 2 then r✝ else 524288 * r✝ + (8 * (m + 1) + 128 * η + 512 * c)) ∧ Mach.Done shapes ent (lHead (if r✝ < 2 then r✝ else 524288 * r✝ + (8 * (m + 1) + 128 * η + 512 * c))) (lLegs (if r✝ < 2 then r✝ else 524288 * r✝ + (8 * (m + 1) + 128 * η + 512 * c))) i
      have := (Walk.Facts.out.2.2.2.2.2.2.1 c (by have := unstored K.lt; have := lyN_le; omega)).2.2.2.1
      --> this : 6 < sSize c ∨ c < 1024
      have : 8 * (m + 1) + 128 * η + 512 * c < 524288 := by have := K.mode; rw [lModes] at this; /-> this : m < if j + η < sCapA c then sSize c else 1 -/ split at this <;> omega
      rw [if_neg (by omega), lHead, lLegs, Nat.mul_add_mod, Nat.mul_add_div this.pos, Nat.mod_eq_of_lt this, Nat.div_eq_of_lt this, add_zero]
      --> ⊢ 1 < … ∧ Mach.Done shapes ent (8 * (m + 1) + 128 * η + 512 * c + 274877906944 * lFields (r✝ % 512)) (r✝ / 512) i
      exact r.imp_left (by omega))
  --> V : ℝ
  --> a : Tree (Splits (fun r V => Est Q (range 1) (t + 16) T (fun x => G (if r < 2 then r else 524288 * r + (8 * (m + 1) + 128 * η + 512 * c))) V ε ∧ V ≤ B) B p j η) p (sSize c - 1) s (lTotal p (sSize c) s) 2 V
  --> e : ms 0 (lPairs (3 * (j + η) + η)) * total n η j φ c m = ms n (lTotal p (sSize c) s + lGain p / 128) / ms 0 (1024 * (lGain p % 128)) * V
  --> ⊢ (long)
  have l := And.intro (K.le (φ := -φ) hp fun i a b => by simpa using (f i a b).2) (K.le hp (f · · · |>.2))
  --> l : ms 0 (lPairs (3 * (j + η) + η)) * total n η j (-φ) c m ≤ ms n (lTotal p (sSize c) s + lGain p / 128) / ms 0 (1024 * (lGain p % 128)) ∧ ms 0 (lPairs (3 * (j + η) + η)) * total n η j φ c m ≤ ms n (lTotal p (sSize c) s + lGain p / 128) / ms 0 (1024 * (lGain p % 128))
  --> ⊢ (long)
  rw [show total _ _ _ (-φ) c m = -total n η j φ c m by simp [total], mul_neg, e, ← ms_price b] at l
  --> l : -(mass n ((lTotal p (sSize c) s + lGain p / 128 - 1024 * (lGain p % 128)) * 17179869184) * V) ≤ mass n ((lTotal p (sSize c) s + lGain p / 128 - 1024 * (lGain p % 128)) * 17179869184) ∧ mass n ((lTotal p (sSize c) s + lGain p / 128 - 1024 * (lGain p % 128)) * 17179869184) * V ≤ mass n ((lTotal p (sSize c) s + lGain p / 128 - 1024 * (lGain p % 128)) * 17179869184)
  --> ⊢ (long)
  rw [mul_comm (total ..), e, ← ms_price b, mul_div_cancel_left₀ _ (mass_pos ..).ne']
  refine ⟨(((walks g.splits (L := lOne + 1024) a (by simp)).fresh (V := V) 4503599627370496 ?_ ?_).wp _ (t + 2) (t + 2 + 13) (t + 16) fun _ _ h => h.1).any.mono (by linarith), ?_⟩
  --> ⊢ 0 < 4503599627370496 ∧ ⌈2 ^ 53 * ms 0 (lOne + 1024 - lOne)⌉₊ ≤ 4503599627370496
  iterate 2 rw [Nat.add_sub_cancel_left, ms_two 1]; norm_num
  --> ⊢ |V| ≤ 1
  simpa only [← mul_neg, mul_le_iff_le_one_right (mass_pos ..), abs_le'] using l.symm

theorem draws (N : n < lyN ∧ η ≤ 2 ∧ j ≤ hJ n ∧ (j + η) % 2 = 0) (h : 2 * n < lyN) (ent) (φ : Leaf → ℂ) (t : ℕ) :
    Mach.Draws 4294967296 t (fun x d => lPick d t x n η j) ((∑ i ∈ shapes.hils η j, shapes.weight W n i * φ i) / mass n (lMass n η j)) fun p v =>
      p = 1 ∧ v = 0 ∨ ∃ i, shapes.Mem i ∧ (sSize i.c ≤ n ∧ i.η = η ∧ i.j = j) ∧ v = φ i ∧ (p = 1 ∨ 1 < p ∧ Mach.Done shapes ent (lHead p) (lLegs p) i) :=
  ⟨fun z G ht h0 h1 => (est_pick N h ent G ht h0 (by simpa using h1 1 0 (by simp)) fun p i a b c => h1 p _ (.inr ⟨i, a, b, rfl, c⟩)).mono
    (by simp only [← mul_div_assoc, mul_sum, mul_left_comm z, Complex.div_ofReal_re, Complex.re_sum, Complex.re_ofReal_mul]) le_rfl⟩

theorem sum_weight_le (N : n < lyN ∧ η ≤ 2 ∧ j ≤ hJ n ∧ (j + η) % 2 = 0) :
    ∑ i ∈ shapes.hils η j, shapes.weight W n i ≤ mass n (lMass n η j) ∧ lMass n η j ≤ 72057594037927936 := by
  obtain ⟨E, M⟩ := mass_eq N
  --> E : mass n (lMass n η j) = mass n (lMasses (j + η + 160 * n)) / ms 0 (lPairs (3 * (j + η) + η))
  --> M : 0 < lMasses (j + η + 160 * n) ∧ lMass n η j ≤ 72057594037927936
  refine ⟨?_, M.2⟩
  --> ⊢ ∑ i ∈ shapes.hils η j, shapes.weight W n i ≤ mass n (lMass n η j)
  have S := (sum_sizes ..).symm.trans (sum_hils (n := n) (η := η) (j := j) N.1 1)
  --> S : ∑ i ∈ shapes.hils η j, shapes.weight W n i * 1 i = ∑ c ∈ range (sUpto n), ∑ m ∈ range (lModes c (j + η)), total n η j 1 c m
  simp only [Pi.one_apply, mul_one] at S
  --> S : ∑ x ∈ shapes.hils η j, shapes.weight W n x = …
  simp only [E, le_div_iff₀' (ms_pos ..), S, mul_sum, ← tot.eq_1]; clear E S
  --> ⊢ ∑ x ∈ range (sUpto n), ∑ x_1 ∈ range (lModes x (j + η)), tot n η j x x_1 ≤ mass n (lMasses (j + η + 160 * n))
  have h0 c m a b : Below n (tot n η j c m) (lPrice c (m + 1) (j + η + 160 * n)) := fun h => by
    --> c m : ℕ;  a : ?m.106 c m;  b : ?m.107 c m a;  h : 0 < lPrice c (m + 1) (j + η + 160 * n)
    --> ⊢ tot n η j c m ≤ mass n (lPrice c (m + 1) (j + η + 160 * n))
    rw [lPrice] at h ⊢; rw [ms_price h]; exact (Kind.of (c := c) (m := m) N a b).le rfl (by simp)
  have K c a := Kind.of (c := c) (m := 0) N a (by have := small_or ((lt_upto N.1).1 a).1; rw [lModes]; /-> c : ℕ;  a : c < sUpto n;  this : (0 < sSize c ∧ sSize c < 13) ∧ ((¬lSmall < sSize c ∧ c < 262144 ∧ ∀ m < 14, lValid (262144 * m + c) (sSize c) = 1) ∨ lSmall < sSize c ∧ lOnes (sSize c) ≠ 0 ∧ lCovers (lTrie (sSize c)) (sSize c) 159 ≠ 0 ∧ sCapA c = 0 ∧ ¬c < lFine)  ⊢ 0 < if j + η < sCapA c then sSize c else 1 -/ split <;> omega)
  --> K : ∀ c < sUpto n, Kind n η j c 0 (j + η + 160 * n - 160 * sSize c)
  generalize e : j + η + 160 * n = u at *
  --> u : ℕ;  e : j + η + 160 * n = u;  M : 0 < lMasses u ∧ lMass n η j ≤ 72057594037927936
  --> h0 : ∀ (c m : ℕ), c < sUpto n → m < lModes c (j + η) → Below n (tot n η j c m) (lPrice c (m + 1) u)
  --> K : ∀ c < sUpto n, Kind n η j c 0 (u - 160 * sSize c)
  --> ⊢ ∑ x ∈ range (sUpto n), ∑ x_1 ∈ range (lModes x (j + η)), tot n η j x x_1 ≤ mass n (lMasses u)
  by_cases h : 2 * n < lyN
  --> h : 2 * n < lyN
  · have hu : u < 1120 := by have := And.intro (node_lt N) lyN_le; /-> this : ((j + η < 160 ∧ η < 3) ∧ n < 13 ∧ j + η < 2 * lyC * lyN) ∧ 4 ≤ lyN ∧ lyN ≤ 13 ∧ 2 ≤ lyC ∧ lyC ≤ 12 -/ omega
    have a := And.intro (urn.le hu n) fun c h => (urn.lt (c := c) hu h).pos
    --> a : ∑ c ∈ range (lUrnLen u), mass n (lOption u c) ≤ mass n (lUrnTotal u) ∧ ∀ c < lUrnLen u, 0 < lOption u c
    simp only [lMasses, lUrnLen, lOption, node_digits N e, h, if_false, if_true, ne_eq, not_false_eq_true, and_self, sum_range_mul] at a ⊢
    --> a : ∑ c ∈ range (sUpto n), ∑ z ∈ range 6, mass n (if (c * 6 + z) % 6 < lModes ((c * 6 + z) / 6) (j + η) then lPrice ((c * 6 + z) / 6) ((c * 6 + z) % 6 + 1) u else 4611686018427387904) ≤ mass n (lUrnTotal u) ∧ ∀ c < sUpto n * 6, 0 < if c % 6 < lModes (c / 6) (j + η) then lPrice (c / 6) (c % 6 + 1) u else 4611686018427387904
    --> ⊢ ∑ x ∈ range (sUpto n), ∑ x_1 ∈ range (lModes x (j + η)), tot n η j x x_1 ≤ mass n (lUrnTotal u)
    refine (sum_le_sum fun c hc => ?_).trans a.1
    --> c : ℕ;  hc : c ∈ range (sUpto n)
    --> ⊢ ∑ x ∈ range (lModes c (j + η)), tot n η j c x ≤ ∑ z ∈ range 6, mass n (if (c * 6 + z) % 6 < lModes ((c * 6 + z) / 6) (j + η) then lPrice ((c * 6 + z) / 6) ((c * 6 + z) % 6 + 1) u else 4611686018427387904)
    rw [mem_range] at hc
    --> hc : c < sUpto n
    have b : lModes c (j + η) ≤ 6 := by have := And.intro ((lt_upto N.1).1 hc) lyN_le; rw [lModes]; /-> this : (c < sAll ∧ sSize c ≤ n) ∧ 4 ≤ lyN ∧ lyN ≤ 13 ∧ 2 ≤ lyC ∧ lyC ≤ 12  ⊢ (if j + η < sCapA c then sSize c else 1) ≤ 6 -/ split <;> omega
    refine (sum_le_sum fun m hm => ?_).trans (sum_le_sum_of_subset_of_nonneg (range_mono b) fun _ _ _ => (mass_pos ..).le)
    --> m : ℕ;  hm : m ∈ range (lModes c (j + η))
    --> ⊢ tot n η j c m ≤ mass n (if (c * 6 + m) % 6 < lModes ((c * 6 + m) / 6) (j + η) then lPrice ((c * 6 + m) / 6) ((c * 6 + m) % 6 + 1) u else 4611686018427387904)
    rw [mem_range] at hm
    --> hm : m < lModes c (j + η)
    replace a := a.2 (c * 6 + m) (by omega)
    --> a : 0 < if (c * 6 + m) % 6 < lModes ((c * 6 + m) / 6) (j + η) then lPrice ((c * 6 + m) / 6) ((c * 6 + m) % 6 + 1) u else 4611686018427387904
    simp only [(by omega : (c * 6 + m) / 6 = c ∧ (c * 6 + m) % 6 = m), hm, if_true] at a ⊢; /-> a : 0 < lPrice c (m + 1) u  ⊢ tot n η j c m ≤ mass n (lPrice c (m + 1) u) -/ exact h0 c m hc hm a
  --> h : ¬2 * n < lyN
  have h1 c (a : c < sUpto n) m (b : m ≤ lModes c (j + η)) : Below n (∑ m ∈ range m, tot n η j c m) (lAddModes m c u) := by
    induction m with
    --> b : 0 ≤ lModes c (j + η)  ⊢ Below n (∑ m ∈ range 0, tot n η j c m) (lAddModes 0 c u)
    | zero => exact .zero
    --> ih : m ≤ lModes c (j + η) → Below n (∑ m ∈ range m, tot n η j c m) (lAddModes m c u)
    --> b : m + 1 ≤ lModes c (j + η)  ⊢ Below n (∑ m ∈ range (m + 1), tot n η j c m) (lAddModes (m + 1) c u)
    | succ m ih => rw [lAddModes]; cases m; /-> ih : 0 ≤ lModes c (j + η) → Below n (∑ m ∈ range 0, tot n η j c m) (lAddModes 0 c u);  b : 0 + 1 ≤ lModes c (j + η)  ⊢ Below n (∑ m ∈ range (0 + 1), tot n η j c m) (if 0 + 1 < 2 then lPrice c 1 u else pAdd (lAddModes (0 + 1 - 1) c u) (lPrice c (0 + 1) u)) -/ exacts [by simpa using h0 c 0 a b, by rw [if_neg (by simp), sum_range_succ]; /-> ih : n✝ + 1 ≤ lModes c (j + η) → Below n (∑ m ∈ range (n✝ + 1), tot n η j c m) (lAddModes (n✝ + 1) c u);  b : n✝ + 1 + 1 ≤ lModes c (j + η)  ⊢ Below n (∑ x ∈ range (n✝ + 1), tot n η j c x + tot n η j c (n✝ + 1)) (pAdd (lAddModes (n✝ + 1 + 1 - 1) c u) (lPrice c (n✝ + 1 + 1) u)) -/ exact (ih (by omega)).add (h0 c _ a b)]
  have h2 m : ∀ c, c + m ≤ sUpto n → Below n (∑ i ∈ range m, ∑ m ∈ range (lModes (c + i) (j + η)), tot n η j (c + i) m) (lAddShapes m c (j + η) u) := by
    induction m using Nat.strong_induction_on with | _ m ih
    --> ih : ∀ m_1 < m, ∀ (c : ℕ), c + m_1 ≤ sUpto n → Below n (∑ i ∈ range m_1, ∑ m ∈ range (lModes (c + i) (j + η)), tot n η j (c + i) m) (lAddShapes m_1 c (j + η) u)
    intro c hc; rw [lAddShapes]; split
    --> c : ℕ;  hc : c + m ≤ sUpto n;  h✝ : m < 2  ⊢ Below n … (lAddModes (lModes c (j + η)) c u)
    · interval_cases m; /-> ih : ∀ m < 0, ∀ (c : ℕ), c + m ≤ sUpto n → Below n (∑ i ∈ range m, …) (lAddShapes m c (j + η) u);  hc : c + 0 ≤ sUpto n;  h✝ : 0 < 2  ⊢ Below n (∑ i ∈ range 0, …) (lAddModes (lModes c (j + η)) c u) -/ exacts [.zero, by simpa using h1 c hc _ le_rfl]
    --> c : ℕ;  hc : c + m ≤ sUpto n;  h✝ : ¬m < 2
    --> ⊢ Below n … (pAdd (lAddShapes (m / 2) c (j + η) u) (lAddShapes (m - m / 2) (c + m / 2) (j + η) u))
    nth_rw 1 [← Nat.add_sub_cancel' (m.div_le_self 2), sum_range_add]
    --> ⊢ Below n (∑ x ∈ range (m / 2), ∑ m ∈ range (lModes (c + x) (j + η)), tot n η j (c + x) m + ∑ x ∈ range (m - m / 2), ∑ m_1 ∈ range (lModes (c + (m / 2 + x)) (j + η)), tot n η j (c + (m / 2 + x)) m_1) …
    simp only [← add_assoc]
    --> ⊢ Below n (… + ∑ x ∈ range (m - m / 2), ∑ x_1 ∈ range (lModes (c + m / 2 + x) (j + η)), tot n η j (c + m / 2 + x) x_1) …
    apply (ih _ _ _ _).add (ih _ _ _ _) <;> omega
  suffices ∀ k ≤ n, Below n (∑ c ∈ range (sUpto k), ∑ m ∈ range (lModes c (j + η)), tot n η j c m) (lAddSizes k (j + η) u) by
    --> this : ∀ k ≤ n, Below n (∑ c ∈ range (sUpto k), ∑ m ∈ range (lModes c (j + η)), tot n η j c m) (lAddSizes k (j + η) u)
    simp only [lMasses, node_digits N e, h, if_false] at M ⊢
    --> M : 0 < lAddSizes n (j + η) u ∧ lMass n η j ≤ 72057594037927936
    --> ⊢ ∑ x ∈ range (sUpto n), ∑ x_1 ∈ range (lModes x (j + η)), tot n η j x x_1 ≤ mass n (lAddSizes n (j + η) u)
    exact this n le_rfl M.1
  intro k hk
  --> k : ℕ;  hk : k ≤ n
  induction k with
  --> hk : 0 ≤ n
  --> ⊢ Below n (∑ c ∈ range (sUpto 0), ∑ m ∈ range (lModes c (j + η)), tot n η j c m) (lAddSizes 0 (j + η) u)
  | zero => rw [Walk.Facts.out.2.2.2.2.2.1.1]; /-> ⊢ Below n (∑ c ∈ range 0, ∑ m ∈ range (lModes c (j + η)), tot n η j c m) (lAddSizes 0 (j + η) u) -/ exact .zero
  | succ k ih => ?_
  --> ih : k ≤ n → Below n (∑ c ∈ range (sUpto k), ∑ m ∈ range (lModes c (j + η)), tot n η j c m) (lAddSizes k (j + η) u)
  --> hk : k + 1 ≤ n  ⊢ Below n (∑ c ∈ range (sUpto (k + 1)), …) (lAddSizes (k + 1) (j + η) u)
  obtain ⟨m, e⟩ : ∃ m, sUpto (k + 1) = sUpto k + m := Nat.exists_eq_add_of_le (Walk.Facts.out.2.2.2.2.2.1.2.2.2.2 (k + 1) (by omega)).1
  have l c := And.intro (lt_upto (c := c) N.1) (And.intro (lt_upto (c := c) (k := k) (by omega)) (lt_upto (c := c) (hk.trans_lt N.1)))
  --> l : ∀ (c : ℕ), (c < sUpto n ↔ c < sAll ∧ sSize c ≤ n) ∧ (c < sUpto k ↔ c < sAll ∧ sSize c ≤ k) ∧ (c < sUpto (k + 1) ↔ c < sAll ∧ sSize c ≤ k + 1)
  rw [lAddSizes, if_neg k.succ_ne_zero, Nat.add_sub_cancel, e, sum_range_add, Nat.add_sub_cancel_left]
  --> ⊢ Below n (∑ x ∈ range (sUpto k), ∑ m ∈ range (lModes x (j + η)), tot n η j x m + ∑ x ∈ range m, ∑ m ∈ range (lModes (sUpto k + x) (j + η)), tot n η j (sUpto k + x) m) (pAdd (lAddSizes k (j + η) u) (if lSmall < k + 1 then lMost (k + 1) (u - 160 * (k + 1)) * 17179869184 - pLog (if lyN - 3 = k + 1 then lFewer3 else if lyN - 2 = k + 1 then lFewer2 else m) else lAddShapes m (sUpto k) (j + η) u))
  refine (ih (by omega)).add ?_
  --> ⊢ Below n (∑ x ∈ range m, …) …
  split; swap; /-> h✝ : ¬lSmall < k + 1  ⊢ Below n … (lAddShapes m (sUpto k) (j + η) u) -/ · exact h2 _ _ (by have := l (sUpto n); /-> this : (sUpto n < sUpto n ↔ sUpto n < sAll ∧ sSize (sUpto n) ≤ n) ∧ (sUpto n < sUpto k ↔ sUpto n < sAll ∧ sSize (sUpto n) ≤ k) ∧ (sUpto n < sUpto (k + 1) ↔ sUpto n < sAll ∧ sSize (sUpto n) ≤ k + 1)  ⊢ sUpto k + m ≤ sUpto n -/ omega)
  --> h✝ : lSmall < k + 1  ⊢ Below n … (… - …)
  generalize hM : ite (lyN - 3 = k + 1) lFewer3 _ = M
  --> M : ℕ;  hM : (if lyN - 3 = k + 1 then lFewer3 else if lyN - 2 = k + 1 then lFewer2 else m) = M
  --> ⊢ Below n … (… - pLog M)
  obtain ⟨w, hw⟩ : ∃ w : ℕ → ℕ, ∀ i, lGain (3407872 + (sUpto k + i)) / 128 - lOnes (k + 1) = w i := ⟨_, fun _ => rfl⟩
  replace hM : ∑ i ∈ range m, 2 ^ (20 - w i / 1024) ≤ 1048576 * M := by
    obtain rfl | rfl : lFewer (k + 1) = M ∨ m = M := by rw [← hM, lFewer3, lFewer2]; clear * -; /-> ⊢ (lFewer (k + 1) = if lyN - 3 = k + 1 then lFewer (lyN - 3) else if lyN - 2 = k + 1 then lFewer (lyN - 2) else m) ∨ m = if lyN - 3 = k + 1 then lFewer (lyN - 3) else if lyN - 2 = k + 1 then lFewer (lyN - 2) else m -/ split_ifs <;> simp only [*, true_or, or_true]
    --> ⊢ ∑ i ∈ range m, 2 ^ (20 - w i / 1024) ≤ 1048576 * lFewer (k + 1)
    · simp only [lFewer, pTwo, Nat.add_sub_cancel, e, Nat.add_sub_cancel_left, hw]; clear * -; /-> ⊢ ∑ i ∈ range m, 2 ^ (20 - w i / 1024) ≤ 1048576 * ((1048575 + ∑ i ∈ range m, 2 ^ (20 - w i / 1024)) / 1048576) -/ omega
    --> ⊢ ∑ i ∈ range m, 2 ^ (20 - w i / 1024) ≤ 1048576 * m
    grw [sum_le_card_nsmul _ _ _ fun _ _ => Nat.pow_le_pow_right two_pos (Nat.sub_le 20 _)]; /-> ⊢ #(range m) • 2 ^ 20 ≤ 1048576 * m -/ simp [mul_comm]
  refine fun h => le_trans (b := ∑ i ∈ range m, (2 ^ (20 - w i / 1024) : ℕ) / 1048576 * ms n (lMost (k + 1) (u - 160 * (k + 1))))
    (sum_le_sum fun i hi => ?_) (le_trans ?_ (pLog_spec n h)); swap
  --> h : 0 < lMost (k + 1) (u - 160 * (k + 1)) * 17179869184 - pLog M
  --> ⊢ ∑ i ∈ range m, ↑(2 ^ (20 - w i / 1024)) / 1048576 * ms n (lMost (k + 1) (u - 160 * (k + 1))) ≤ ↑M * mass n (lMost (k + 1) (u - 160 * (k + 1)) * 17179869184)
  · grw [← sum_mul, ← sum_div, ← Nat.cast_sum, ms_eq, hM]; /-> ⊢ ↑(1048576 * M) / 1048576 * … ≤ ↑M * ms n (lMost (k + 1) (u - 160 * (k + 1))) -/ exacts [by simp, (ms_pos ..).le]
  --> h : 0 < lMost (k + 1) (u - 160 * (k + 1)) * 17179869184 - pLog M;  i : ℕ;  hi : i ∈ range m
  --> ⊢ ∑ m ∈ range (lModes (sUpto k + i) (j + η)), tot n η j (sUpto k + i) m ≤ ↑(2 ^ (20 - w i / 1024)) / 1048576 * ms n (lMost (k + 1) (u - 160 * (k + 1)))
  obtain ⟨a, b⟩ : sUpto k + i < sUpto n ∧ sSize (sUpto k + i) = k + 1 := by have := l (sUpto k + i); rw [mem_range] at hi; /-> hi : i < m;  this : (sUpto k + i < sUpto n ↔ sUpto k + i < sAll ∧ sSize (sUpto k + i) ≤ n) ∧ (sUpto k + i < sUpto k ↔ sUpto k + i < sAll ∧ sSize (sUpto k + i) ≤ k) ∧ (sUpto k + i < sUpto (k + 1) ↔ sUpto k + i < sAll ∧ sSize (sUpto k + i) ≤ k + 1) -/ omega
  obtain ⟨e, f, -⟩ := (K _ a).most (by rwa [b])
  --> e : lModes (sUpto k + i) (j + η) = 1
  --> f : lPiece (sUpto k + i) (0 + 1) (sSize (sUpto k + i)) (u - 160 * sSize (sUpto k + i)) = 3407872 + (sUpto k + i)
  replace h := Nat.pos_of_mul_pos_right (h.trans_le (Nat.sub_le ..))
  --> h : 0 < lMost (k + 1) (u - 160 * (k + 1))
  have g := (K _ a).fewer (by rwa [b]) rfl (by rwa [b])
  --> g : lMost (sSize (sUpto k + i)) (u - 160 * sSize (sUpto k + i)) + (lGain (3407872 + (sUpto k + i)) / 128 - lOnes (sSize (sUpto k + i))) ≤ lTotal (3407872 + (sUpto k + i)) (sSize (sUpto k + i)) (u - 160 * sSize (sUpto k + i)) + lGain (3407872 + (sUpto k + i)) / 128 - 1024 * (lGain (3407872 + (sUpto k + i)) % 128)
  have p := h0 _ 0 a (e ▸ one_pos)
  --> p : Below n (tot n η j (sUpto k + i) 0) (lPrice (sUpto k + i) (0 + 1) u)
  simp only [lPrice, f, Below, ms_eq] at p
  --> p : 0 < (lTotal (3407872 + (sUpto k + i)) (sSize (sUpto k + i)) (u - 160 * sSize (sUpto k + i)) + lGain (3407872 + (sUpto k + i)) / 128 - 1024 * (lGain (3407872 + (sUpto k + i)) % 128)) * 17179869184 → tot n η j (sUpto k + i) 0 ≤ ms n (lTotal (3407872 + (sUpto k + i)) (sSize (sUpto k + i)) (u - 160 * sSize (sUpto k + i)) + lGain (3407872 + (sUpto k + i)) / 128 - 1024 * (lGain (3407872 + (sUpto k + i)) % 128))
  rw [b] at g p; rw [hw] at g
  --> g : lMost (k + 1) (u - 160 * (k + 1)) + w i ≤ lTotal (3407872 + (sUpto k + i)) (k + 1) (u - 160 * (k + 1)) + … - …
  --> p : 0 < (lTotal (3407872 + (sUpto k + i)) (k + 1) (u - 160 * (k + 1)) + … - …) * 17179869184 → tot n η j (sUpto k + i) 0 ≤ ms n (lTotal (3407872 + (sUpto k + i)) (k + 1) (u - 160 * (k + 1)) + … - …)
  generalize _ - 1024 * _ = x, lMost _ _ = y at g p h ⊢
  --> x y : ℕ;  g : y + w i ≤ x;  p : 0 < x * 17179869184 → tot n η j (sUpto k + i) 0 ≤ ms n x;  h : 0 < y
  --> ⊢ … ≤ ↑(2 ^ (20 - w i / 1024)) / 1048576 * ms n y
  grw [e, sum_range_one, p (Nat.mul_pos (h.trans_le (le_of_add_le_left g)) (by simp))]
  --> ⊢ ms n x ≤ ↑(2 ^ (20 - w i / 1024)) / 1048576 * ms n y
  have := ms_anti (n + 0) (show y + 1024 * 20 ≤ x + 1024 * (20 - w i / 1024) by clear * - g; omega)
  --> this : ms (n + 0) (x + 1024 * (20 - w i / 1024)) ≤ ms (n + 0) (y + 1024 * 20)
  rw [ms_add, ms_add, ms_two, ms_two] at this
  --> this : ms n x * (2 ^ (20 - w i / 1024))⁻¹ ≤ ms n y * (2 ^ 20)⁻¹
  push_cast; field_simp at this ⊢; /-> this : ms n x * 2 ^ 20 ≤ 2 ^ (20 - w i / 1024) * ms n y  ⊢ ms n x * 1048576 ≤ 2 ^ (20 - w i / 1024) * ms n y -/ linarith only [this]

end

end Hil
end

section -- H.Complete
/-! The leaves add up to the clumps. -/

namespace H

open Finset PowerSeries Numerics Function

set_option maxHeartbeats 200000

theorem leibniz_spread {R A : Type} [CommRing R] [CommRing A] [Algebra R A] (D : Derivation R A A) {f : ℕ → ℕ → A}
    (h : ∀ v a, D (f v a) = (a + 1) * f v (a + 1)) (k : ℕ) {η : ℕ} (hη : η ≤ 2) :
    D^[η] (∏ v ∈ range k, f v 0) = η.factorial • ∑ F ∈ piAntidiag (range k) η, ∏ v ∈ range k, f v (F v) := by
  induction k generalizing η with
  --> ⊢ (⇑D)^[η] (∏ v ∈ range 0, f v 0) = η.factorial • ∑ F ∈ (range 0).piAntidiag η, ∏ v ∈ range 0, f v (F v)
  | zero => interval_cases η <;> simp
  | succ k ih =>
    --> ih : ∀ {η : ℕ}, η ≤ 2 → (⇑D)^[η] (∏ v ∈ range k, f v 0) = η.factorial • ∑ F ∈ (range k).piAntidiag η, ∏ v ∈ range k, f v (F v)
    --> ⊢ (⇑D)^[η] (∏ v ∈ range (k + 1), f v 0) = η.factorial • ∑ F ∈ (range (k + 1)).piAntidiag η, ∏ v ∈ range (k + 1), f v (F v)
    have (F : ℕ → ℕ) (a : ℕ) : ∏ v ∈ range k, f v (update F k a v) = ∏ v ∈ range k, f v (F v) := by congr! 2; /-> a✝ : x✝ ∈ range k  ⊢ update F k a x✝ = F x✝ -/ grind
    have h1 := ih one_le_two
    --> h1 : (⇑D)^[1] (∏ v ∈ range k, f v 0) = Nat.factorial 1 • ∑ F ∈ (range k).piAntidiag 1, ∏ v ∈ range k, f v (F v)
    have h2 := ih le_rfl
    --> h2 : (⇑D)^[2] (∏ v ∈ range k, f v 0) = Nat.factorial 2 • ∑ F ∈ (range k).piAntidiag 2, ∏ v ∈ range k, f v (F v)
    simp only [sum_spread_succ, prod_range_succ, this, update_self, ← sum_mul]
    --> ⊢ (⇑D)^[η] ((∏ v ∈ range k, f v 0) * f k 0) = η.factorial • ∑ x ∈ range (η + 1), (∑ i ∈ (range k).piAntidiag (η - x), ∏ v ∈ range k, f v (i v)) * f k x
    simp at h1 h2
    --> h1 : D (∏ v ∈ range k, f v 0) = ∑ F ∈ (range k).piAntidiag 1, ∏ v ∈ range k, f v (F v)
    --> h2 : D (D (∏ v ∈ range k, f v 0)) = 2 * ∑ F ∈ (range k).piAntidiag 2, ∏ v ∈ range k, f v (F v)
    interval_cases η <;> simp [sum_range_succ, h, h2, ← h1] <;> ring

theorem lt_of_hG {n a r : ℕ} (h : hG n (a + r) ≠ 0) : r < 2 * lyC * lyN := by
  have := hG_ne_zero h
  --> this : n < lyN ∧ (a + r) % 2 = 0 ∧ 4 ≤ a + r ∧ a + r ≤ 2 * lyC * n
  have := Nat.mul_lt_mul_of_pos_left this.1 (Nat.pos_of_mul_pos_right (by omega : 0 < 2 * lyC * n)); /-> this : 2 * lyC * n < 2 * lyC * lyN -/ omega

theorem amp_eq {k η : ℕ} {p : ℕ → Site} (hp : Set.InjOn p (range k)) (hη : η ≤ 2) (ω : ℕ) {J : Multiset Site} {j : ℕ → ℕ}
    (hj : ∀ v ∈ range k, J.count (p v) = j v) : amp vx ((range k).image p) J η ω = ∑ F ∈ piAntidiag (range k) η,
      (∏ v ∈ range k, if F v = 0 ∨ par (p v) = ω then (j v + F v).choose (F v) else 0) •
        ∑ r ∈ cube k fun _ => range (2 * lyC * lyN), mom (K on p) k r • ∏ v ∈ range k, coef (j v + F v) (r v) := by
  have h1 (a) : vx.hasseDeriv a = ∑ r ∈ range (2 * lyC * lyN), coef a r • .X ^ r := by
    ext r n
    --> r n : ℕ
    --> ⊢ (coeff n) (((Polynomial.hasseDeriv a) vx).coeff r) = (coeff n) ((∑ r ∈ range (2 * lyC * lyN), coef a r • Polynomial.X ^ r).coeff r)
    simp [Polynomial.hasseDeriv_coeff, ← nsmul_eq_mul, add_comm r]
    --> ⊢ (a + r).choose a • hG n (a + r) = (coeff n) (if r < 2 * lyC * lyN then coef a r else 0)
    split_ifs
    --> h✝ : r < 2 * lyC * lyN  ⊢ (a + r).choose a • hG n (a + r) = (coeff n) (coef a r)
    · simp [coef]
    --> h✝ : ¬r < 2 * lyC * lyN  ⊢ (a + r).choose a • hG n (a + r) = (coeff n) 0
    · simp [not_imp_comm.1 (lt_of_hG (n := n) (a := a)) ‹_›]
  let f (v a : ℕ) : MvPolynomial Site ℝ⟦X⟧ :=
    (if a = 0 ∨ par (p v) = ω then (j v + a).choose a else 0) • (vx.hasseDeriv (j v + a)).aeval (.X (p v))
  have h2 (v a : ℕ) : LY.dd (field ω) (f v a) = (a + 1) * f v (a + 1) := by
    have := congr($(Polynomial.hasseDeriv_comp 1 (j v + a)) vx)
    --> this : (Polynomial.hasseDeriv 1 ∘ₗ Polynomial.hasseDeriv (j v + a)) vx = ((1 + (j v + a)).choose 1 • Polynomial.hasseDeriv (1 + (j v + a))) vx
    simp [add_comm 1] at this
    --> this : Polynomial.derivative ((Polynomial.hasseDeriv (j v + a)) vx) = ↑(j v) * (Polynomial.hasseDeriv (j v + a + 1)) vx + ↑a * (Polynomial.hasseDeriv (j v + a + 1)) vx + (Polynomial.hasseDeriv (j v + a + 1)) vx
    simp only [f, map_nsmul]
    --> ⊢ (if a = 0 ∨ par (p v) = ω then (j v + a).choose a else 0) • (LY.dd (field ω)) ((Polynomial.aeval (MvPolynomial.X (p v))) ((Polynomial.hasseDeriv (j v + a)) vx)) = (↑a + 1) * (if a + 1 = 0 ∨ par (p v) = ω then (j v + (a + 1)).choose (a + 1) else 0) • (Polynomial.aeval (MvPolynomial.X (p v))) ((Polynomial.hasseDeriv (j v + (a + 1))) vx)
    by_cases h : par (p v) = ω <;> simp [ H.field, h, this, ← mul_assoc, ← add_assoc]
    --> h : par (p v) = ω
    --> ⊢ ↑((j v + a).choose a) * ↑(j v) * … ((Polynomial.hasseDeriv (j v + a + 1)) vx) + ↑((j v + a).choose a) * ↑a * … ((Polynomial.hasseDeriv (j v + a + 1)) vx) + ↑((j v + a).choose a) * (Polynomial.aeval (MvPolynomial.X (p v))) ((Polynomial.hasseDeriv (j v + a + 1)) vx) = (↑a + 1) * ↑((j v + a + 1).choose (a + 1)) * (Polynomial.aeval (MvPolynomial.X (p v))) ((Polynomial.hasseDeriv (j v + a + 1)) vx)
    rw [← add_mul, ← add_mul, ← mul_add, ← mul_add_one]
    --> ⊢ ↑((j v + a).choose a) * (↑(j v) + ↑a + 1) * … = …
    congr 1; norm_cast; /-> ⊢ ↑((j v + a).choose a * (j v + a + 1)) = ↑((a + 1) * (j v + a + 1).choose (a + 1)) -/ rw [mul_comm, Nat.add_one_mul_choose_eq, mul_comm]
  replace h2 := leibniz_spread _ h2 k hη
  --> h2 : (⇑(LY.dd (field ω)))^[η] (∏ v ∈ range k, f v 0) = η.factorial • ∑ F ∈ (range k).piAntidiag η, ∏ v ∈ range k, f v (F v)
  simp only [f, true_or, if_true, Nat.choose_zero_right, one_smul, add_zero] at h2
  --> h2 : (⇑(LY.dd (field ω)))^[η] (∏ x ∈ range k, (Polynomial.aeval (MvPolynomial.X (p x))) ((Polynomial.hasseDeriv (j x)) vx)) = η.factorial • ∑ x ∈ (range k).piAntidiag η, ∏ x_1 ∈ range k, (if x x_1 = 0 ∨ par (p x_1) = ω then (j x_1 + x x_1).choose (x x_1) else 0) • (Polynomial.aeval (MvPolynomial.X (p x_1))) ((Polynomial.hasseDeriv (j x_1 + x x_1)) vx)
  rw [amp, prod_image hp, prod_congr rfl fun v hv => by rw [hj v hv], h2, map_nsmul, ← smul_eq_C_mul, ← Nat.cast_smul_eq_nsmul ℝ,
    inv_smul_smul₀ (by positivity), map_sum]
  --> ⊢ ∑ x ∈ (range k).piAntidiag η, (LY.gauss fun a b => C (K a b)) (∏ x_1 ∈ range k, (if x x_1 = 0 ∨ par (p x_1) = ω then (j x_1 + x x_1).choose (x x_1) else 0) • (Polynomial.aeval (MvPolynomial.X (p x_1))) ((Polynomial.hasseDeriv (j x_1 + x x_1)) vx)) = …
  congr! 1
  --> a✝ : x✝ ∈ (range k).piAntidiag η
  --> ⊢ (LY.gauss fun a b => C (K a b)) (∏ x ∈ range k, (if x✝ x = 0 ∨ par (p x) = ω then (j x + x✝ x).choose (x✝ x) else 0) • (Polynomial.aeval (MvPolynomial.X (p x))) ((Polynomial.hasseDeriv (j x + x✝ x)) vx)) = (∏ v ∈ range k, if x✝ v = 0 ∨ par (p v) = ω then (j v + x✝ v).choose (x✝ v) else 0) • ∑ r ∈ …, mom (K on p) k r • ∏ v ∈ range k, coef (j v + x✝ v) (r v)
  rw [prod_smul, map_nsmul]
  --> ⊢ (∏ i ∈ range k, if x✝ i = 0 ∨ par (p i) = ω then (j i + x✝ i).choose (x✝ i) else 0) • (LY.gauss fun a b => C (K a b)) (∏ i ∈ range k, (Polynomial.aeval (MvPolynomial.X (p i))) ((Polynomial.hasseDeriv (j i + x✝ i)) vx)) = …
  simp only [h1, map_sum, map_smul, Polynomial.aeval_X_pow, ← sum_cube_prod, smul_eq_C_mul,
    gauss_prod_pow (A := K on p) (fun _ _ => K_symm _ _) C (fun u v => congrArg C (K_symm u v)) p fun _ _ => rfl]

theorem fits_prod (k : ℕ) (J r : ℕ → ℕ) {η F} (hF : F ∈ piAntidiag (range k) η) :
    Fits k (∑ v ∈ range k, J v + η) (∏ v ∈ range k, coef (J v + F v) (r v)) := fun n hn h =>
  (Fits.prod (fun v _ => fits_coef (J v + F v) (r v)) n hn h).imp (le_trans (by simp))
    (le_trans (by simp only [sum_map_val, sum_add_distrib, ← (mem_piAntidiag.1 hF).1, le_self_add]))

theorem fits_amp (A : Finset Site) {η : ℕ} (hη : η ≤ 2) (ω : ℕ) {J} (hJ : ∀ x ∈ J, x ∈ A) : Fits #A (Multiset.card J + η) (amp vx A J η ω) := by
  obtain ⟨p, hp⟩ := (range #A).finite_toSet.exists_bijOn_of_encard_eq (t := (A : Set Site)) (by simp [-coe_range])
  --> p : ℕ → Site;  hp : Set.BijOn p ↑(range #A) ↑A
  generalize #A = k at hp
  --> k : ℕ;  hp : Set.BijOn p ↑(range k) ↑A  ⊢ Fits k (J.card + η) (amp vx A J η ω)
  obtain rfl := coe_inj.1 (coe_image.trans hp.image_eq)
  --> hJ : ∀ x ∈ J, x ∈ image p (range k);  hp : Set.BijOn p ↑(range k) ↑(image p (range k))
  --> ⊢ Fits k (J.card + η) (amp vx (image p (range k)) J η ω)
  rw [amp_eq hp.injOn hη ω fun _ _ => rfl, ← Multiset.sum_count_eq_card hJ, sum_image hp.injOn]
  --> ⊢ Fits k (∑ x ∈ range k, Multiset.count (p x) J + η) (∑ F ∈ (range k).piAntidiag η, (∏ v ∈ range k, if F v = 0 ∨ par (p v) = ω then (Multiset.count (p v) J + F v).choose (F v) else 0) • ∑ r ∈ cube k fun x => range (2 * lyC * lyN), mom (K on p) k r • ∏ v ∈ range k, coef (Multiset.count (p v) J + F v) (r v))
  exact .sum fun F hF => .smul (.sum fun r _ => (fits_prod k _ r hF).smul _) _

namespace Shapes

variable {S : Shapes} {c : ℕ}


theorem fits_val (π ω : ℕ) : S.leaves.Graded (S.leaves.val · π ω) := graded_of_fits fun x h =>
  .smul (.sum fun F hF => .smul (.sum fun r _ => .smul ((mem_piAntidiag.1 h.J).1 ▸ fits_prod _ _ r
    (by split_ifs at hF with h'; exacts [hF, mem_singleton.1 hF ▸ (h.hil h').2])) _) _) _

theorem sum_raw (α j J) : ∑ m ∈ range (S.modes c j + 1), S.raw c α (win (S.cap c j J) m) J = S.raw c α (fun _ => range (2 * lyC * lyN)) J ∨ S.size c = 0 := by
  refine or_iff_not_imp_right.2 fun h0 => ?_
  --> h0 : ¬S.size c = 0
  --> ⊢ ∑ m ∈ range (S.modes c j + 1), S.raw c α (win (S.cap c j J) m) J = S.raw c α (fun x => range (2 * lyC * lyN)) J
  have h1 (s) : S.raw c α s J = ∑ r ∈ cube (S.size c) fun _ => range (2 * lyC * lyN), (if ∀ v < S.size c, r v ∈ s v then 1 else 0) •
      ((-1) ^ (α * ((∑ v ∈ range (S.size c), r v) / 2)) * mom (S.mat c) (S.size c) r) • ∏ v ∈ range (S.size c), coef (J v) (r v) := by
    simp only [ite_smul, one_smul, zero_smul, ← sum_filter]
    --> ⊢ S.raw c α s J = ∑ a ∈ … with ∀ v < S.size c, a v ∈ s v, ((-1) ^ (α * ((∑ v ∈ range (S.size c), a v) / 2)) * mom (S.mat c) (S.size c) a) • ∏ v ∈ range (S.size c), coef (J v) (a v)
    refine (sum_subset (by simp +contextual [subset_iff, mem_cube]) fun r h h' => by_contra fun h2 => h' ?_).symm
    --> r : ℕ → ℕ;  h : r ∈ cube (S.size c) s
    --> h' : r ∉ {a ∈ cube (S.size c) fun x => range (2 * lyC * lyN) | ∀ v < S.size c, a v ∈ s v}
    --> h2 : ¬((-1) ^ (α * ((∑ v ∈ range (S.size c), r v) / 2)) * mom (S.mat c) (S.size c) r) • ∏ v ∈ range (S.size c), coef (J v) (r v) = 0
    --> ⊢ r ∈ {a ∈ cube (S.size c) fun x => range (2 * lyC * lyN) | ∀ v < S.size c, a v ∈ s v}
    rw [mem_cube] at h
    --> h : (∀ v < S.size c, r v ∈ s v) ∧ ∀ (v : ℕ), r v ≠ 0 → v < S.size c
    refine mem_filter.2 ⟨mem_cube.2 ⟨fun v hv => ?_, h.2⟩, h.1⟩
    --> v : ℕ;  hv : v < S.size c  ⊢ r v ∈ range (2 * lyC * lyN)
    obtain ⟨n, hn⟩ := exists_coeff_ne_zero_iff_ne_zero.2 (prod_ne_zero_iff.1 (right_ne_zero_of_smul h2) v (mem_range.2 hv))
    --> n : ℕ;  hn : (coeff n) (coef (J v) (r v)) ≠ 0
    exact mem_range.2 (lt_of_hG (right_ne_zero_of_mul ((coeff_mk _ _).symm.trans_ne hn)))
  --> h1 : ∀ (s : ℕ → Finset ℕ), S.raw c α s J = ∑ r ∈ cube (S.size c) fun x => range (2 * lyC * lyN), (if ∀ v < S.size c, r v ∈ s v then 1 else 0) • ((-1) ^ (α * ((∑ v ∈ range (S.size c), r v) / 2)) * mom (S.mat c) (S.size c) r) • ∏ v ∈ range (S.size c), coef (J v) (r v)
  rw [sum_congr rfl fun _ _ => h1 _, sum_comm]
  --> ⊢ ∑ y ∈ cube (S.size c) fun x => range (2 * lyC * lyN), ∑ x ∈ range (S.modes c j + 1), (if ∀ v < S.size c, y v ∈ win (S.cap c j J) x v then 1 else 0) • ((-1) ^ (α * ((∑ v ∈ range (S.size c), y v) / 2)) * mom (S.mat c) (S.size c) y) • ∏ v ∈ range (S.size c), coef (J v) (y v) = …
  refine sum_congr rfl fun r hr => sum_smul.symm.trans (.trans (congrArg (· • _) ?_) (one_smul _ _))
  --> r : ℕ → ℕ;  hr : r ∈ cube (S.size c) fun x => range (2 * lyC * lyN)
  --> ⊢ (∑ i ∈ range (S.modes c j + 1), if ∀ v < S.size c, r v ∈ win (S.cap c j J) i v then 1 else 0) = 1
  replace hr := (mem_cube.1 hr).1
  --> hr : ∀ v < S.size c, r v ∈ range (2 * lyC * lyN)
  rw [← card_filter, card_eq_one_iff_existsUnique]
  --> ⊢ ∃! a, a ∈ {i ∈ range (S.modes c j + 1) | ∀ v < S.size c, r v ∈ win (S.cap c j J) i v}
  have : S.modes c j = S.size c ∨ S.modes c j = 1 ∧ ∀ v, S.cap c j J v = 0 := by unfold modes cap; /-> ⊢ (if j < S.capA c then S.size c else 1) = S.size c ∨ (if j < S.capA c then S.size c else 1) = 1 ∧ ∀ (v : ℕ), (if j < S.capA c then S.capD c v - J v else 0) = 0 -/ split <;> simp
  simp only [mem_filter, mem_range, win, mem_Ico] at hr ⊢
  --> hr : ∀ v < S.size c, r v < 2 * lyC * lyN
  --> ⊢ ∃! a, a < S.modes c j + 1 ∧ ∀ v < S.size c, (if v + 1 = a then S.cap c j J v else 0) ≤ r v ∧ r v < if a = 0 ∨ v + 1 < a then S.cap c j J v else 2 * lyC * lyN
  clear h1
  by_cases! h : ∃ v < S.size c, S.cap c j J v ≤ r v
  --> h : ∃ v < S.size c, S.cap c j J v ≤ r v
  · obtain ⟨v, h1, h2⟩ := Nat.findX h
    --> v : ℕ;  h1 : v < S.size c ∧ S.cap c j J v ≤ r v;  h2 : ∀ m < v, ¬(m < S.size c ∧ S.cap c j J m ≤ r m)
    exact ⟨v + 1, ⟨by have := this.imp_right fun h => And.intro h.1 (h.2 0); have := h2 0; omega, by grind only⟩, fun m h => by have := h.2 v; have := h.2 (m - 1); have := h2 (m - 1); grind only⟩
  --> h : ∀ v < S.size c, r v < S.cap c j J v
  · exact ⟨0, by simpa, fun m h' => by have := h'.2 (m - 1); /-> m : ℕ;  h' : (fun a => a < S.modes c j + 1 ∧ ∀ v < S.size c, (if v + 1 = a then S.cap c j J v else 0) ≤ r v ∧ r v < if a = 0 ∨ v + 1 < a then S.cap c j J v else 2 * lyC * lyN) m;  this : m - 1 < S.size c → (if m - 1 + 1 = m then S.cap c j J (m - 1) else 0) ≤ r (m - 1) ∧ r (m - 1) < if m = 0 ∨ m - 1 + 1 < m then S.cap c j J (m - 1) else 2 * lyC * lyN  ⊢ m = 0 -/ grind only⟩

theorem amp_turn (hp : Set.InjOn (S.site c) (range (S.size c))) (σ : ℕ) (o : Site) {η ω : ℕ} (hη : η ≤ 2) (hω : ω < 2)
    {J : Multiset Site} {j : ℕ → ℕ} (hj : ∀ v ∈ range (S.size c), J.count (turn σ (S.site c v) + o) = j v) :
    amp vx ((range (S.size c)).image fun v => turn σ (S.site c v) + o) J η ω =
      (-1 : ℝ) ^ ((σ + par o) * (S.odd ⟨c, 0, η, 0, j, 0⟩ + η * (ω + par o))) • ∑ F ∈ S.spread c η,
        S.ways ⟨c, 0, η, 0, j, 0⟩ F ((ω + par o) % 2) • S.raw c ((σ / 2 + par o) % 2) (fun _ => range (2 * lyC * lyN)) (j + F) := by
  rw [amp_eq (by exact ((add_left_injective o).comp (turn_bijective σ).1).comp_injOn hp) hη ω hj, smul_sum]
  refine sum_congr rfl fun F hF => ?_
  --> F : ℕ → ℕ;  hF : F ∈ S.spread c η
  --> ⊢ (∏ v ∈ range (S.size c), if F v = 0 ∨ par (turn σ (S.site c v) + o) = ω then (j v + F v).choose (F v) else 0) • ∑ r ∈ cube (S.size c) fun x => range (2 * lyC * lyN), mom (K on fun v => turn σ (S.site c v) + o) (S.size c) r • ∏ v ∈ range (S.size c), coef (j v + F v) (r v) = … • …
  have (a : Site) : par (turn σ a + o) = ω ↔ par a = (ω + par o) % 2 := by have := par_lt a; rw [par_add, par_turn]; /-> this : par a < 2  ⊢ (par a + par o) % 2 = ω ↔ par a = (ω + par o) % 2 -/ omega
  simp only [this, smul_comm (_ ^ _ : ℝ) (S.ways ..)]
  --> ⊢ (∏ x ∈ range (S.size c), if F x = 0 ∨ par (S.site c x) = (ω + par o) % 2 then (j x + F x).choose (F x) else 0) • … = … • (-1) ^ ((σ + par o) * (S.odd { c := c, mode := 0, η := η, j := 0, J := j, F := 0 } + η * (ω + par o))) • …
  change S.ways ⟨c, 0, η, 0, j, 0⟩ F _ • _ = _
  --> ⊢ … • ∑ r ∈ cube (S.size c) fun x => range (2 * lyC * lyN), mom (K on fun v => turn σ (S.site c v) + o) (S.size c) r • ∏ v ∈ range (S.size c), coef (j v + F v) (r v) = S.ways … F ((ω + par o) % 2) • (-1) ^ ((σ + par o) * (S.odd { c := c, mode := 0, η := η, j := 0, J := j, F := 0 } + η * (ω + par o))) • …
  by_cases h0 : S.ways ⟨c, 0, η, 0, j, 0⟩ F ((ω + par o) % 2) = 0
  --> h0 : S.ways { c := c, mode := 0, η := η, j := 0, J := j, F := 0 } F ((ω + par o) % 2) = 0
  · simp [h0]
  --> h0 : ¬S.ways { c := c, mode := 0, η := η, j := 0, J := j, F := 0 } F ((ω + par o) % 2) = 0
  rw [raw, smul_sum (M := ℝ)]
  --> ⊢ … = … • ∑ x ∈ cube (S.size c) fun x => range (2 * lyC * lyN), … • ((-1) ^ ((σ / 2 + par o) % 2 * ((∑ v ∈ range (S.size c), x v) / 2)) * mom (S.mat c) (S.size c) x) • ∏ v ∈ range (S.size c), coef ((j + F) v) (x v)
  congr! 2 with r
  --> r : ℕ → ℕ;  a✝ : r ∈ cube (S.size c) fun x => range (2 * lyC * lyN)
  --> ⊢ … = … • ((-1) ^ ((σ / 2 + par o) % 2 * ((∑ v ∈ range (S.size c), r v) / 2)) * mom (S.mat c) (S.size c) r) • ∏ v ∈ range (S.size c), coef ((j + F) v) (r v)
  by_cases h1 : ∏ v ∈ range (S.size c), coef (j v + F v) (r v) = 0
  --> h1 : ∏ v ∈ range (S.size c), coef (j v + F v) (r v) = 0
  · simp [h1]
  --> h1 : ¬∏ v ∈ range (S.size c), coef (j v + F v) (r v) = 0
  have h2 {m n : ℕ} (h : (m : ZMod 2) = n) : (-1 : ℝ) ^ m = (-1) ^ n := pow_eq_pow_of_modEq ((ZMod.natCast_eq_natCast_iff ..).1 h) neg_one_sq
  rw [smul_smul, mom_scale (A := S.mat c) (fun _ _ => K_symm _ _) ((-1) ^ ((σ / 2 + par o) % 2)) fun v => (-1) ^ ((σ + par o) * par (S.site c v))]
  swap
  --> ⊢ ∀ (u v : ℕ), … u v = (-1) ^ ((σ / 2 + par o) % 2) * (-1) ^ ((σ + par o) * par (S.site c u)) * (-1) ^ ((σ + par o) * par (S.site c v)) * S.mat c u v
  · intro u v
    --> u v : ℕ
    simp only [onFun, K_add, K_turn, ← mul_assoc, ← pow_add]
    --> ⊢ (-1) ^ (par o * (1 + par (turn σ (S.site c u)) + par (turn σ (S.site c v))) + (σ / 2 + σ % 2 * (par (S.site c u) + par (S.site c v)))) * K (S.site c u) (S.site c v) = (-1) ^ ((σ / 2 + par o) % 2 + (σ + par o) * par (S.site c u) + (σ + par o) * par (S.site c v)) * S.mat c u v
    exact congrArg (· * _) (h2 (by simp; /-> ⊢ ↑(par o) * (1 + ↑(par (S.site c u)) + ↑(par (S.site c v))) + (↑(σ / 2) + ↑σ * (↑(par (S.site c u)) + ↑(par (S.site c v)))) = ↑(σ / 2) + ↑(par o) + (↑σ + ↑(par o)) * ↑(par (S.site c u)) + (↑σ + ↑(par o)) * ↑(par (S.site c v)) -/ ring))
  --> ⊢ ((((-1) ^ ((σ / 2 + par o) % 2)) ^ ((∑ v ∈ range (S.size c), r v) / 2) * ∏ v ∈ range (S.size c), ((-1) ^ ((σ + par o) * par (S.site c v))) ^ r v) * mom (S.mat c) (S.size c) r) • … = (… * …) • …
  simp only [← pow_mul, prod_pow_eq_pow_sum, ← mul_assoc, ← pow_add]
  --> ⊢ ((-1) ^ ((σ / 2 + par o) % 2 * ((∑ v ∈ range (S.size c), r v) / 2) + ∑ i ∈ range (S.size c), (σ + par o) * par (S.site c i) * r i) * mom (S.mat c) (S.size c) r) • … = ((-1) ^ ((σ + par o) * … + (σ / 2 + par o) % 2 * ((∑ v ∈ range (S.size c), r v) / 2)) * mom (S.mat c) (S.size c) r) • …
  refine congrArg (fun x => (x * _) • _) (h2 ?_)
  --> ⊢ ↑((σ / 2 + par o) % 2 * ((∑ v ∈ range (S.size c), r v) / 2) + ∑ i ∈ range (S.size c), (σ + par o) * par (S.site c i) * r i) = ↑((σ + par o) * (S.odd { c := c, mode := 0, η := η, j := 0, J := j, F := 0 } + η * (ω + par o)) + (σ / 2 + par o) % 2 * ((∑ v ∈ range (S.size c), r v) / 2))
  rw [add_comm, ← (mem_piAntidiag.1 hF).1, odd, sum_mul, ← sum_add_distrib, mul_sum]
  --> ⊢ ↑(… + …) = ↑(∑ i ∈ range (S.size { c := c, mode := 0, η := (range (S.size c)).sum F, j := 0, J := j, F := 0 }.c), (σ + par o) * ({ c := c, mode := 0, η := (range (S.size c)).sum F, j := 0, J := j, F := 0 }.J i * par (S.site { c := c, mode := 0, η := (range (S.size c)).sum F, j := 0, J := j, F := 0 }.c i) + F i * (ω + par o)) + (σ / 2 + par o) % 2 * ((∑ v ∈ range (S.size c), r v) / 2))
  push_cast
  --> ⊢ ∑ x ∈ range (S.size c), (↑σ + ↑(par o)) * ↑(par (S.site c x)) * ↑(r x) + ↑((σ / 2 + par o) % 2) * ↑((∑ v ∈ range (S.size c), r v) / 2) = ∑ x ∈ range (S.size c), (↑σ + ↑(par o)) * (↑(j x) * ↑(par (S.site c x)) + ↑(F x) * (↑ω + ↑(par o))) + ↑((σ / 2 + par o) % 2) * ↑((∑ v ∈ range (S.size c), r v) / 2)
  refine congrArg (· + _) (sum_congr rfl fun v hv => ?_)
  --> v : ℕ;  hv : v ∈ range (S.size c)
  --> ⊢ (↑σ + ↑(par o)) * ↑(par (S.site c v)) * ↑(r v) = (↑σ + ↑(par o)) * (↑(j v) * ↑(par (S.site c v)) + ↑(F v) * (↑ω + ↑(par o)))
  obtain ⟨n, hn⟩ := exists_coeff_ne_zero_iff_ne_zero.2 (prod_ne_zero_iff.1 h1 v hv)
  --> n : ℕ;  hn : (coeff n) (coef (j v + F v) (r v)) ≠ 0
  have := congrArg (Nat.cast (R := ZMod 2)) (hG_ne_zero (right_ne_zero_of_mul ((coeff_mk _ _).symm.trans_ne hn))).2.1
  --> this : ↑((j v + F v + r v) % 2) = ↑0
  simp [CharTwo.add_eq_zero] at this
  --> this : ↑(j v) + ↑(F v) = ↑(r v)
  obtain h | h := (ite_ne_right_iff.1 (prod_ne_zero_iff.1 h0 v hv)).1 <;> simp [h, ← this] <;> ring

variable [Num.Facts]

theorem Ok.sum_fiber (hS : S.Ok) (hc : c ∈ S.all) (σ : ℕ) (o : Site) {η ω n : ℕ} (hη : η ≤ 2) (hω : ω < 2) (hn : n < lyN)
    {J : Multiset Site} (hJ : Even (J.card + η)) (A : Finset Site) {s : Finset Leaf} (hs : ∀ i, i ∈ s ↔ S.Mem i ∧ i.c = c) :
    ∑ i ∈ s, (if move o (S.leaves.sites (i, σ)) = A.1 ∧ move o (S.leaves.legs (i, σ)) = J ∧ i.η = η
      then coeff n (S.leaves.val (i, σ) (par o) ω) else 0) =
    (if (range (S.size c)).image (fun v => turn σ (S.site c v) + o) = A then S.wt c else 0) •
      ((if ∀ x ∈ J, x ∈ A then coeff n (amp vx A J η ω) else 0) / 8) := by
  classical
  let p (v) := turn σ (S.site c v) + o
  have hp : Set.InjOn p _ := ((add_left_injective o).comp (turn_bijective σ).1).comp_injOn (hS.inj c hc)
  --> hp : Set.InjOn p ↑(range (S.size c))
  let j (v) := if v < S.size c then J.count (p v) else 0
  have h1 (J' : ℕ → ℕ) (m) : J' ∈ S.spread c m ∧ ∑ v ∈ range (S.size c), J' v • {p v} = J ↔
      (∀ x ∈ J, x ∈ (range (S.size c)).image p) ∧ J' = j ∧ m = J.card := by
    constructor
    --> ⊢ J' ∈ S.spread c m ∧ ∑ v ∈ range (S.size c), J' v • {p v} = J → (∀ x ∈ J, x ∈ image p (range (S.size c))) ∧ J' = j ∧ m = J.card
    · rintro ⟨h, rfl⟩
      --> h : J' ∈ S.spread c m;  hJ : Even ((∑ v ∈ range (S.size c), J' v • {p v}).card + η)
      --> ⊢ (∀ x ∈ …, x ∈ image p (range (S.size c))) ∧ J' = j ∧ m = (∑ v ∈ range (S.size c), J' v • {p v}).card
      rw [mem_piAntidiag] at h
      --> h : (range (S.size c)).sum J' = m ∧ ∀ (i : ℕ), J' i ≠ 0 → i ∈ range (S.size c)
      refine ⟨by simp [-Prod.forall]; grind only, _root_.funext fun v => ?_, by simp [h.1]⟩
      --> v : ℕ  ⊢ J' v = j v
      simp only [j, Multiset.count_sum']; split_ifs with hv
      --> hv : v < S.size c  ⊢ J' v = ∑ x ∈ range (S.size c), Multiset.count (p v) (J' x • {p x})
      · rw [sum_eq_single_of_mem v (mem_range.2 hv) fun u hu h => by simp [(hp.ne hu (mem_range.2 hv) h).symm]]; /-> ⊢ J' v = Multiset.count (p v) (J' v • {p v}) -/ simp
      --> hv : ¬v < S.size c  ⊢ J' v = 0
      · exact by_contra (hv ∘ mem_range.1 ∘ h.2 v)
    --> ⊢ … → J' ∈ S.spread c m ∧ ∑ v ∈ range (S.size c), J' v • {p v} = J
    · rintro ⟨h, rfl, rfl⟩
      --> h : ∀ x ∈ J, x ∈ image p (range (S.size c))
      --> ⊢ j ∈ S.spread c J.card ∧ ∑ v ∈ range (S.size c), j v • {p v} = J
      have : ∑ v ∈ range (S.size c), j v • {p v} = J := by
        rw [sum_congr rfl fun v hv => congrArg (· • {p v}) (if_pos (mem_range.1 hv)), ← sum_image (f := fun x => J.count x • ({x} : Multiset Site)) hp,
          ← sum_subset (s₁ := J.toFinset) (fun x hx => h x (by simpa using hx)) (by simp +contextual), J.toFinset_sum_count_nsmul_eq]
      exact ⟨mem_piAntidiag.2 ⟨by simpa using congrArg Multiset.card this, fun _ h => mem_range.2 (ite_ne_right_iff.1 h).1⟩, this⟩
  have h2 (i) (hi : i ∈ s) : (move o (S.leaves.sites (i, σ)) = A.1 ∧ move o (S.leaves.legs (i, σ)) = J ∧ i.η = η) ↔
      ((range (S.size c)).image p = A ∧ ∀ x ∈ J, x ∈ A) ∧ i.J = j ∧ i.j = J.card ∧ i.η = η := by
    obtain ⟨h, rfl⟩ := (hs i).1 hi
    --> h : S.Mem i;  hc : i.c ∈ S.all;  hs : ∀ (i_1 : Leaf), i_1 ∈ s ↔ S.Mem i_1 ∧ i_1.c = i.c
    --> hp : Set.InjOn p ↑(range (S.size i.c))
    --> h1 : ∀ (J' : ℕ → ℕ) (m : ℕ), J' ∈ S.spread i.c m ∧ ∑ v ∈ range (S.size i.c), J' v • {p v} = J ↔ (∀ x ∈ J, x ∈ image p (range (S.size i.c))) ∧ J' = j ∧ m = J.card
    --> ⊢ … ↔ (image p (range (S.size i.c)) = A ∧ ∀ x ∈ J, x ∈ A) ∧ i.J = j ∧ i.j = J.card ∧ i.η = η
    have h1 := (and_iff_right h.J).symm.trans (h1 _ _)
    --> h1 : ∑ v ∈ range (S.size i.c), i.J v • {p v} = J ↔ … ∧ i.J = j ∧ i.j = J.card
    have h2 (s) (f : ℕ → _) : move o (∑ v ∈ s, f v) = ∑ v ∈ s, (f v).map (· + o) := map_sum (Multiset.mapAddMonoidHom _) _ _
    simp only [leaves, h2, Multiset.map_nsmul, Multiset.map_singleton]
    --> ⊢ ∑ v ∈ range (S.size i.c), {turn σ (S.site i.c v) + o} = A.val ∧ ∑ v ∈ range (S.size i.c), i.J v • {turn σ (S.site i.c v) + o} = J ∧ i.η = η ↔ …
    rw [h1, show ∑ v ∈ range _, {p v} = ((range _).image p).1 from
      (Multiset.bind_singleton _ _).trans (image_val_of_injOn hp).symm, val_inj]
    --> ⊢ image p (range (S.size i.c)) = A ∧ ((∀ x ∈ J, x ∈ image p (range (S.size i.c))) ∧ i.J = j ∧ i.j = J.card) ∧ i.η = η ↔ …
    simp +contextual only [and_assoc, and_congr_right_iff, implies_true]
  rw [sum_congr rfl fun i hi => (if_congr (h2 i hi) rfl rfl).trans (ite_and ..), sum_ite_irrel, sum_const_zero, ite_and]
  --> ⊢ (if image p (range (S.size c)) = A then if ∀ x ∈ J, x ∈ A then ∑ x ∈ s, if x.J = j ∧ x.j = J.card ∧ x.η = η then (coeff n) (S.leaves.val (x, σ) (par o) ω) else 0 else 0 else 0) = …
  split_ifs with h3 h4 <;> try simp only [zero_div, smul_zero, zero_smul]
  --> h3 : image p (range (S.size c)) = A;  h4 : ∀ x ∈ J, x ∈ A
  --> ⊢ (∑ x ∈ s, …) = S.wt c • ((coeff n) (amp vx A J η ω) / 8)
  subst h3
  --> h2 : ∀ i ∈ s, move o (S.leaves.sites (i, σ)) = (image p (range (S.size c))).val ∧ … ↔ (image p (range (S.size c)) = image p (range (S.size c)) ∧ ∀ x ∈ J, x ∈ image p (range (S.size c))) ∧ i.J = j ∧ i.j = J.card ∧ i.η = η
  --> h4 : ∀ x ∈ J, x ∈ image p (range (S.size c))
  --> ⊢ … = S.wt c • ((coeff n) (amp vx (image p (range (S.size c))) J η ω) / 8)
  have h5 := ((h1 _ _).2 ⟨h4, rfl, rfl⟩).1
  --> h5 : j ∈ S.spread c J.card
  by_cases! h6 : 2 * lyC * lyN ≤ J.card + η
  --> h6 : 2 * lyC * lyN ≤ J.card + η
  · rw [sum_eq_zero fun i hi => if_neg (by have := ((hs i).1 hi).1.j; omega), not_imp_comm.1 (fits_amp _ hη ω h4 n hn)]
    --> ⊢ 0 = S.wt c • (0 / 8)
    · simp
    --> ⊢ ¬(#(image p (range (S.size c))) ≤ n ∧ J.card + η ≤ 2 * lyC * n)
    · exact fun h => (h6.trans h.2).not_gt (Nat.mul_lt_mul_of_pos_left hn (by have := Num.Facts.out.1; /-> h : #(image p (range (S.size c))) ≤ n ∧ J.card + η ≤ 2 * lyC * n;  this : 4 ≤ lyN ∧ lyN ≤ 13 ∧ 2 ≤ lyC ∧ lyC ≤ 12  ⊢ 2 * lyC > 0 -/ omega))
  --> h6 : J.card + η < 2 * lyC * lyN
  rw [amp_turn (hS.inj c hc) σ o hη hω (j := j) fun v hv => (if_pos (mem_range.1 hv)).symm, ← sum_filter]
  --> ⊢ ∑ a ∈ s with a.J = j ∧ a.j = J.card ∧ a.η = η, (coeff n) (S.leaves.val (a, σ) (par o) ω) = S.wt c • ((coeff n) ((-1) ^ ((σ + par o) * (S.odd { c := c, mode := 0, η := η, j := 0, J := j, F := 0 } + η * (ω + par o))) • ∑ F ∈ S.spread c η, S.ways { c := c, mode := 0, η := η, j := 0, J := j, F := 0 } F ((ω + par o) % 2) • S.raw c ((σ / 2 + par o) % 2) (fun x => range (2 * lyC * lyN)) (j + F)) / 8)
  clear_value j; clear h1 h2 h4
  rw [Nat.even_iff] at hJ
  --> hJ : (J.card + η) % 2 = 0
  have h7 : {i ∈ s | i.J = j ∧ i.j = J.card ∧ i.η = η} = {i ∈ S.tabs η J.card ∪ S.hils η J.card | i.c = c ∧ i.J = j} := by
    ext; simp only [mem_filter, hs, mem_union, mem_tabs, mem_hils]; clear hs
    --> a✝ : Leaf
    --> ⊢ (S.Mem a✝ ∧ a✝.c = c) ∧ a✝.J = j ∧ a✝.j = J.card ∧ a✝.η = η ↔ ((a✝.η = η ∧ a✝.j = J.card ∧ a✝.mode = 0) ∧ a✝.c ∈ S.all ∧ a✝.J ∈ S.spread a✝.c J.card ∧ J.card + η < S.capA a✝.c ∧ a✝.F = 0 ∨ (a✝.η = η ∧ a✝.j = J.card ∧ a✝.mode ≠ 0) ∧ a✝.c ∈ S.all ∧ a✝.J ∈ S.spread a✝.c J.card ∧ a✝.mode ≤ S.modes a✝.c (J.card + η) ∧ a✝.F ∈ S.spread a✝.c η) ∧ a✝.c = c ∧ a✝.J = j
    refine ⟨fun ⟨⟨⟨_, _, _, _, _, _, _⟩, _⟩, _⟩ => ?_, fun _ => ⟨⟨⟨?_, ?_, ?_, ?_, ?_, ?_, ?_⟩, ?_⟩, ?_⟩⟩ <;> grind only
  have h0 := (hS.size c hc).1
  --> h0 : 0 < S.size c
  rw [h7, sum_filter, sum_union (disjoint_left.2 fun _ a b => (mem_hils.1 b).1.2.2 (mem_tabs.1 a).1.2.2), sum_tabs, sum_hils]
  simp only [← (sum_raw _ (J.card + η) _).resolve_right h0.ne', sum_range_succ', ite_and, sum_ite_irrel, sum_const_zero,
    sum_ite_eq', h5, hc, if_true, mem_filter, leaves, Nat.succ_ne_zero, if_false, sum_singleton]
  rw [ite_eq_left_iff.2 fun h => ?_, sum_comm, add_comm]
  · simp only [← map_sum, ← map_add, ← smul_sum, ← smul_add, ways, odd, ← sum_add_distrib]
    rw [map_smul, map_smul, smul_eq_mul, smul_eq_mul, nsmul_eq_mul]; ring
  --> h : ¬J.card + η < S.capA c
  --> ⊢ 0 = (coeff n) ((↑(S.wt c) / 8 * (-1) ^ ((σ + par o) * (S.odd { c := c, mode := 0, η := η, j := J.card, J := j, F := 0 } + η * (ω + par o)))) • ∑ x ∈ S.spread c η, S.ways { c := c, mode := 0, η := η, j := J.card, J := j, F := 0 } x ((ω + par o) % 2) • S.raw c ((σ / 2 + par o) % 2) (win (S.cap c (J.card + η) (j + x)) 0) (j + x))
  have this (j) : cube (S.size c) (win (S.cap c (J.card + η) j) 0) = ∅ :=
    eq_empty_of_forall_notMem fun r e => by simpa [win, cap, h] using (mem_cube.1 e).1 0 h0
  simp [raw, this]

theorem Ok.complete (hS : S.Ok) : S.leaves.Complete vx := by
  have h0 (x) : S.leaves.sites x = (range (S.size x.1.c)).1.map (turn x.2 ∘ S.site x.1.c) := by
    rw [← Multiset.bind_singleton]; /-> ⊢ S.leaves.sites x = (range (S.size x.1.c)).val.bind fun x_1 => {(turn x.2 ∘ S.site x.1.c) x_1} -/ rfl
  refine ⟨fun x h => ?_, fun x h => ?_, fun _ _ _ _ => fits_val _ _, fun A J η hη ω hω n hn hJ => ?_⟩
  --> x : Leaf × ℕ;  h : x ∈ S.leaves.all
  --> ⊢ S.leaves.sites x ≠ 0 ∧ (S.leaves.sites x).Nodup ∧ S.leaves.legs x ⊆ S.leaves.sites x
  · replace h := (mem_all.1 h).1.c
    --> h : x.1.c ∈ S.all
    rw [h0]
    --> ⊢ Multiset.map (turn x.2 ∘ S.site x.1.c) (range (S.size x.1.c)).val ≠ 0 ∧ (Multiset.map (turn x.2 ∘ S.site x.1.c) (range (S.size x.1.c)).val).Nodup ∧ S.leaves.legs x ⊆ Multiset.map (turn x.2 ∘ S.site x.1.c) (range (S.size x.1.c)).val
    exact ⟨Multiset.card_pos.1 (by simp [hS.size _ h]), (range _).2.map_on ((turn_bijective _).1.comp_injOn (hS.inj _ h)),
      fun _ => by simp [leaves]; /-> x✝ : Site  ⊢ ∀ x_1 < S.size x.1.c, ¬x.1.J x_1 = 0 → x✝ = turn x.2 (S.site x.1.c x_1) → ∃ a < S.size x.1.c, turn x.2 (S.site x.1.c a) = x✝ -/ grind only⟩
  --> x : Leaf × ℕ;  h : x ∈ S.leaves.all
  --> ⊢ S.leaves.eta x ≤ 2 ∧ Even ((S.leaves.legs x).card + S.leaves.eta x)
  · replace h := (mem_all.1 h).1
    --> h : S.Mem x.1
    exact ⟨h.η, h.card_legs ▸ Nat.even_iff.2 h.even⟩
  --> A : Finset Site;  J : Multiset Site;  η : ℕ;  hη : η ≤ 2;  ω : ℕ;  hω : ω < 2;  n : ℕ
  --> hn : n < S.leaves.N;  hJ : Even (J.card + η)
  --> ⊢ (∑ i ∈ S.leaves.all, ∑ᶠ (o : Site), if move o (S.leaves.sites i) = A.val ∧ move o (S.leaves.legs i) = J ∧ S.leaves.eta i = η then (coeff n) (S.leaves.val i (par o) ω) else 0) = if Clump A ∧ J ⊆ A.val then (coeff n) (amp vx A J η ω) else 0
  classical
  obtain ⟨s, h1⟩ : ∃ s : Finset Leaf, S.leaves.all = s ×ˢ range 8 := ⟨_, rfl⟩
  have h2 (i) : i ∈ s ↔ S.Mem i := by simpa [h1] using S.mem_all (x := (i, 0))
  have h3 (c) (hc : c ∈ S.all) (σ) : {o | ∀ v < S.size c, turn σ (S.site c v) + o ∈ A}.Finite :=
    (A.finite_toSet.preimage (add_right_injective _).injOn).subset fun _ h => h 0 (hS.size c hc).1
  trans (∑ c ∈ S.all, ∑ σ ∈ range 8, ∑ᶠ o, if (range (S.size c)).image (fun v => turn σ (S.site c v) + o) = A then S.wt c else 0) •
    ((if ∀ x ∈ J, x ∈ A then coeff n (amp vx A J η ω) else 0) / 8)
  --> ⊢ … = (∑ c ∈ S.all, ∑ σ ∈ range 8, ∑ᶠ (o : Site), if image (fun v => turn σ (S.site c v) + o) (range (S.size c)) = A then S.wt c else 0) • ((if ∀ x ∈ J, x ∈ A then (coeff n) (amp vx A J η ω) else 0) / 8)
  · rw [h1, sum_product, ← sum_fiberwise_of_maps_to fun i h => ((h2 i).1 h).c]
    --> ⊢ (∑ j ∈ S.all, ∑ i ∈ s with i.c = j, ∑ y ∈ range 8, ∑ᶠ (o : Site), if move o (S.leaves.sites (i, y)) = A.val ∧ move o (S.leaves.legs (i, y)) = J ∧ S.leaves.eta (i, y) = η then (coeff n) (S.leaves.val (i, y) (par o) ω) else 0) = …
    simp only [sum_smul]
    --> ⊢ … = ∑ x ∈ S.all, ∑ i ∈ range 8, (∑ᶠ (o : Site), if image (fun v => turn i (S.site x v) + o) (range (S.size x)) = A then S.wt x else 0) • …
    refine sum_congr rfl fun c hc => sum_comm.trans (sum_congr rfl fun σ _ => ?_)
    --> c : ℕ;  hc : c ∈ S.all;  σ : ℕ;  x✝ : σ ∈ range 8
    --> ⊢ (∑ x ∈ s with x.c = c, ∑ᶠ (o : Site), if move o (S.leaves.sites (x, σ)) = A.val ∧ move o (S.leaves.legs (x, σ)) = J ∧ S.leaves.eta (x, σ) = η then (coeff n) (S.leaves.val (x, σ) (par o) ω) else 0) = (∑ᶠ (o : Site), if image (fun v => turn σ (S.site c v) + o) (range (S.size c)) = A then S.wt c else 0) • …
    rw [sum_finsum_comm _ _ fun i hi => (h3 c hc σ).subset fun o h v hv => ?_, finsum_smul' ((h3 c hc σ).subset fun o h v hv => ?_)]
    --> ⊢ (∑ᶠ (b : Site), ∑ a ∈ s with a.c = c, if move b (S.leaves.sites (a, σ)) = A.val ∧ move b (S.leaves.legs (a, σ)) = J ∧ S.leaves.eta (a, σ) = η then (coeff n) (S.leaves.val (a, σ) (par b) ω) else 0) = ∑ᶠ (i : Site), (if image (fun v => turn σ (S.site c v) + i) (range (S.size c)) = A then S.wt c else 0) • …
    · exact finsum_congr fun o => hS.sum_fiber hc σ o hη hω hn hJ A (by simp [h2])
    --> o : Site
    --> h : o ∈ support fun o => if image (fun v => turn σ (S.site c v) + o) (range (S.size c)) = A then S.wt c else 0
    --> v : ℕ;  hv : v < S.size c  ⊢ turn σ (S.site c v) + o ∈ A
    · exact (ite_ne_right_iff.1 h).1 ▸ mem_image_of_mem _ (mem_range.2 hv)
    --> i : Leaf;  hi : i ∈ {i ∈ s | i.c = c};  o : Site
    --> h : o ∈ support fun o => if move o (S.leaves.sites (i, σ)) = A.val ∧ move o (S.leaves.legs (i, σ)) = J ∧ S.leaves.eta (i, σ) = η then (coeff n) (S.leaves.val (i, σ) (par o) ω) else 0
    --> v : ℕ;  hv : v < S.size c  ⊢ turn σ (S.site c v) + o ∈ A
    · rw [mem_def, ← (ite_ne_right_iff.1 h).1.1, h0, (mem_filter.1 hi).2]
      --> ⊢ turn σ (S.site c v) + o ∈ move o (Multiset.map (turn (i, σ).2 ∘ S.site c) (range (S.size c)).val)
      exact Multiset.mem_map_of_mem _ (Multiset.mem_map_of_mem _ (mem_range.2 hv))
  --> ⊢ (∑ c ∈ S.all, ∑ σ ∈ range 8, ∑ᶠ (o : Site), if image (fun v => turn σ (S.site c v) + o) (range (S.size c)) = A then S.wt c else 0) • ((if ∀ x ∈ J, x ∈ A then (coeff n) (amp vx A J η ω) else 0) / 8) = …
  by_cases h4 : ∀ x ∈ J, x ∈ A
  swap; /-> h4 : ¬∀ x ∈ J, x ∈ A -/ rw [if_neg h4, if_neg fun h => h4 h.2, zero_div, smul_zero]
  --> h4 : ∀ x ∈ J, x ∈ A
  rw [if_pos h4]
  --> ⊢ … • ((coeff n) (amp vx A J η ω) / 8) = …
  by_cases h5 : coeff n (amp vx A J η ω) = 0
  --> h5 : (coeff n) (amp vx A J η ω) = 0
  · simp [h5]
  --> h5 : ¬(coeff n) (amp vx A J η ω) = 0
  rw [hS.sum A ((fits_amp A hη ω h4 n hn h5).1.trans_lt hn)]
  --> ⊢ (if Clump A then 8 else 0) • ((coeff n) (amp vx A J η ω) / 8) = …
  simp [show J ⊆ A.1 from h4, mul_div_cancel₀]

end Shapes

end H
end

section -- Dp.Main
/-! The envelope is a supersolution, the choosers follow the flow, and a sum over first leaves gives all of it. -/

set_option maxHeartbeats 200000

namespace Dp

open Finset Numerics H Prob
open Mach (Rec link turned added)
open Shape (shapes)
open Ker (path)

noncomputable section

def env (μ : ℕ) : Env := ⟨fun n η j => ∑ c ∈ range 2, ending μ 0 ⟨n, η, j⟩ c, (tot μ 1 0 · ⟨·, ·, ·⟩), (tot μ 0 0 · ⟨·, ·, ·⟩)⟩

abbrev bar := shapes.bar Tab.W

abbrev gas (μ s : ℕ) (v : Ty) := Mach.gas shapes.leaves (bar μ) (env μ) s v.n v.η v.j

abbrev meet (μ : ℕ) (R : Rec) (Φ : Mach.Born → ℂ) (x : Mach.Born) : ℂ := gas μ R.s (snd R) (link shapes.leaves R x · Φ)

def kind (v : Ty) (Φ : Mach.Born → ℂ) (c : ℕ) : ℂ := if c = 0 then ∑ i ∈ shapes.tabs v.η v.j, shapes.weight Tab.W v.n i * turned shapes Φ i
  else ∑ i ∈ shapes.hils v.η v.j, shapes.weight Hil.W v.n i * turned shapes Φ i

def start (μ : ℕ) (v : Ty) (Φ : Mach.Born → ℂ) : ℂ := ∑ c ∈ range 2, (mass 1 (hTilt c v.η v.j) ^ μ : ℝ) * kind v Φ c

def ty (q : ℕ) : Ty := ⟨q % 16, q / 16 % 4, q / 64⟩

irreducible_def nodes : Finset Ty := {v ∈ (range 9280).image ty | Is v}

theorem sum_nodes (f : Ty → ℝ) : ∑ v ∈ nodes, f v = ∑ q ∈ range 9280, if Is (ty q) then f (ty q) else 0 := by
  rw [nodes_def, sum_filter, sum_image (Set.injOn_of_injective fun a b e => by simp [ty] at e; /-> a b : ℕ;  e : a % 16 = b % 16 ∧ a / 16 % 4 = b / 16 % 4 ∧ a / 64 = b / 64  ⊢ a = b -/ omega)]

variable [Up.Facts] {μ s : ℕ} {v : Ty}

theorem mem_nodes : v ∈ nodes ↔ Is v := by
  rw [nodes_def, mem_filter, mem_image]; /-> ⊢ (∃ a ∈ range 9280, ty a = v) ∧ Is v ↔ Is v -/ exact and_iff_right_of_imp fun h => ⟨_, mem_range.2 h.node.1, Ty.ext_iff.2 h.node.2.1⟩

def fate (μ s : ℕ) (v : Ty) : Mach.Born → ℂ :=
  let U (R : Rec) := if v.n < (top R).n ∧ v.n < lyN then fate μ R.s (top R) else 0
  fun x => mean μ 1 s v (fun _ => shapes.target Tab.W x.2.code) fun R => meet μ R (U R) x
termination_by lyN - v.n

theorem fate_eq (x) : fate μ s v x = mean μ 1 s v (fun _ => shapes.target Tab.W x.2.code) fun R => meet μ R (fate μ R.s (top R)) x := by
  rw [fate]; simp only [mean]
  refine congrArg (_ * ·) (congrArg _ (sum_congr rfl fun _ _ => sum_congr rfl fun R k => ?_))
  --> x✝ : x✝¹ ∈ range (cells 1 s);  R : Rec;  k : R ∈ row 1 (1 * s + x✝¹) v
  --> ⊢ ↑(rate μ 1 R) * meet μ R (if v.n < (top R).n ∧ v.n < lyN then fate μ R.s (top R) else 0) x = ↑(rate μ 1 R) * meet μ R (fate μ R.s (top R)) x
  obtain ⟨h, -, rfl⟩ := mem_row.1 k
  --> h : Ok R;  k : R ∈ row 1 (1 * s + x✝¹) (own 1 R)
  --> ⊢ ↑(rate μ 1 R) * meet μ R (if (own 1 R).n < (top R).n ∧ (own 1 R).n < lyN then fate μ R.s (top R) else 0) x = …
  rw [if_pos ⟨Nat.lt_add_of_pos_right h.1.1, h.2.1.1⟩]

theorem base_eq (h : Is v) (Φ) : Fl.base shapes.leaves (bar μ) v.n v.η v.j (fun g => Φ (0, g)) = start μ v Φ := by
  have a : hJ v.n ≤ 2 * lyC * v.n := Nat.mul_le_mul_left _ (min_le_left ..)
  rw [Fl.base, Shapes.sum_withLegs ⟨h.2.1, h.2.2.2, by nlinarith only [a, h.1, h.2.1, h.2.2.1, H.Num.Facts.out.1.2.2.1]⟩, start, sum_range_succ _ 1, sum_range_one]
  --> ⊢ ∑ i ∈ shapes.tabs v.η v.j, ∑ σ ∈ range 8, ↑((PowerSeries.coeff v.n) (bar μ (i, σ))) * Φ (0, { leaves := {((i, σ), 0)}, legs := shapes.leaves.legs (i, σ) }) + ∑ i ∈ shapes.hils v.η v.j, ∑ σ ∈ range 8, ↑((PowerSeries.coeff v.n) (bar μ (i, σ))) * Φ (0, { leaves := {((i, σ), 0)}, legs := shapes.leaves.legs (i, σ) }) = ↑(mass 1 (hTilt 0 v.η v.j) ^ μ) * kind v Φ 0 + ↑(mass 1 (hTilt 1 v.η v.j) ^ μ) * kind v Φ 1
  simp only [kind, if_true, one_ne_zero, if_false, turned, mul_sum, Shapes.bar, PowerSeries.coeff_mk, tilt, Mach.single]
  refine congrArg₂ _ ?_ ?_ <;> refine sum_congr rfl fun i hi => sum_congr rfl fun _ _ => ?_
  --> i : Leaf;  hi : i ∈ shapes.tabs v.η v.j;  x✝ : x✝¹ ∈ range 8
  --> ⊢ ↑(mass 1 (hTilt i.mode i.η i.j) ^ μ * shapes.weight Tab.W v.n i / 8) * Φ (0, { leaves := {((i, x✝¹), 0)}, legs := shapes.leaves.legs (i, x✝¹) }) = ↑(mass 1 (hTilt 0 v.η v.j) ^ μ) * (↑(shapes.weight Tab.W v.n i) * (↑8⁻¹ * Φ (0, { leaves := {((i, x✝¹), 0)}, legs := shapes.leaves.legs (i, x✝¹) })))
  · simp only [(Shapes.mem_tabs.1 hi).1]; push_cast; /-> ⊢ ↑(mass 1 (hTilt 0 v.η v.j)) ^ μ * ↑(shapes.weight Tab.W v.n i) / 8 * … = ↑(mass 1 (hTilt 0 v.η v.j)) ^ μ * (↑(shapes.weight Tab.W v.n i) * (8⁻¹ * …)) -/ ring
  --> i : Leaf;  hi : i ∈ shapes.hils v.η v.j;  x✝ : x✝¹ ∈ range 8
  --> ⊢ ↑(mass 1 (hTilt i.mode i.η i.j) ^ μ * shapes.weight Tab.W v.n i / 8) * Φ (0, { leaves := {((i, x✝¹), 0)}, legs := shapes.leaves.legs (i, x✝¹) }) = ↑(mass 1 (hTilt 1 v.η v.j) ^ μ) * (↑(shapes.weight Hil.W v.n i) * (↑8⁻¹ * Φ (0, { leaves := {((i, x✝¹), 0)}, legs := shapes.leaves.legs (i, x✝¹) })))
  have e := (Shapes.mem_hils.1 hi).1
  --> e : i.η = v.η ∧ i.j = v.j ∧ i.mode ≠ 0
  simp only [Shapes.weight, Tab.weights, e, if_false, hTilt, min_self, min_eq_right (Nat.one_le_iff_ne_zero.2 e.2.2)]; push_cast; /-> ⊢ ↑(mass 1 (hTiltData 1 v.η v.j)) ^ μ * (↑(shapes.wt i.c) * ↑((PowerSeries.coeff v.n) (Hil.W i).bar)) / 8 * … = ↑(mass 1 (hTiltData 1 v.η v.j)) ^ μ * (↑(shapes.wt i.c) * ↑((PowerSeries.coeff v.n) (Hil.W i).bar) * (8⁻¹ * …)) -/ ring

theorem choices_eq (h : Is v) (hs : s ≤ kS) (f : Rec → ℂ) : ∑ c ∈ choices shapes.leaves (path.t2 ≤ path.start s) v.n v.η v.j,
    path.term ((env μ).tot s) s v.n v.η v.j c * f ⟨s, c.2.1, v.η - c.2.1, c.2.2.2, c.1, v.n - c.1, c.2.2.1, v.j - c.2.2.1⟩ = ∑ R ∈ row 0 s v, rate μ 0 R * f R :=
  (sum_choices shapes h hs _ f).trans (sum_congr rfl fun R k => by simp [rate, env, own, fst, snd, (mem_row.1 k).2.1])

variable (hμ : μ < 1)
include hμ

theorem super : Super shapes.leaves path (bar μ) (env μ) where
  nonneg i hi n hn := by rw [bar, Shapes.bar, PowerSeries.coeff_mk]; /-> ⊢ 0 ≤ tilt i.1 ^ μ * shapes.weight Tab.W n i.1 / 8 -/ positivity [Shapes.tilt_pos i.1, Shapes.weight_nonneg Tab.tables.ok (Shapes.mem_all.1 hi).1 hn]
  graded := Shapes.graded_bar Tab.tables.ok μ
  le n hn η hη j hj e := by
    --> ⊢ ∑ i ∈ shapes.leaves.withLegs η j, (PowerSeries.coeff n) (bar μ i) ≤ (env μ).leaf n η j ∧ ∀ s < path.S, ∑ c ∈ choices shapes.leaves (path.t2 ≤ path.start s) n η j, path.term ((env μ).tot s) s n η j c ≤ (env μ).inc s n η j ∧ (env μ).leaf n η j + ∑ s' ∈ range (s + 1), (env μ).inc s' n η j ≤ (env μ).tot s n η j
    have h : Is ⟨n, η, j⟩ := ⟨hn, hη, hj, e⟩
    refine ⟨?_, fun s hs => ?_⟩
    --> ⊢ ∑ i ∈ shapes.leaves.withLegs η j, (PowerSeries.coeff n) (bar μ i) ≤ (env μ).leaf n η j
    · have := base_eq (μ := μ) h fun _ => 1
      --> this : (Fl.base shapes.leaves (bar μ) { n := n, η := η, j := j }.n { n := n, η := η, j := j }.η { n := n, η := η, j := j }.j fun g => 1) = start μ { n := n, η := η, j := j } fun x => 1
      simp [start, Fl.base, sum_range_succ, kind, turned] at this; norm_cast at this
      --> this : ∑ i ∈ shapes.leaves.withLegs η j, (PowerSeries.coeff n) (bar μ i) = mass 1 (hTilt 0 η j) ^ μ * ∑ i ∈ shapes.tabs η j, shapes.weight Tab.W n i + mass 1 (hTilt 1 η j) ^ μ * ∑ i ∈ shapes.hils η j, shapes.weight Hil.W n i
      grw [this, Tab.sum_weight_le h, (Hil.sum_weight_le h).1]; /-> ⊢ mass 1 (hTilt 0 η j) ^ μ * mass { n := n, η := η, j := j }.n (tMass { n := n, η := η, j := j }.n { n := n, η := η, j := j }.η { n := n, η := η, j := j }.j) + mass 1 (hTilt 1 η j) ^ μ * mass { n := n, η := η, j := j }.n (lMass { n := n, η := η, j := j }.n { n := n, η := η, j := j }.η { n := n, η := η, j := j }.j) ≤ (env μ).leaf n η j -/ simp [env, ending, leafCost, sum_range_succ, mul_comm]
    --> s : ℕ;  hs : s < path.S
    replace hs : s ≤ kS := Nat.le_of_lt_succ hs
    have a := At.sum_le ⟨⟨hμ, two_pos, hs⟩, h⟩
    --> a : ∑ R ∈ row 0 s { n := n, η := η, j := j }, rate μ 0 R ≤ tot μ 1 0 s { n := n, η := η, j := j } ∧ ∑ c ∈ range 2, ending μ 0 { n := n, η := η, j := j } c + ∑ i ∈ range (cells 0 s), tot μ 1 0 (0 * s + i) { n := n, η := η, j := j } ≤ tot μ 0 0 s { n := n, η := η, j := j }
    have := choices_eq (μ := μ) h hs fun _ => 1
    --> this : ∑ c ∈ choices shapes.leaves (path.t2 ≤ path.start s) { n := n, η := η, j := j }.n { n := n, η := η, j := j }.η { n := n, η := η, j := j }.j, ↑(path.term ((env μ).tot s) s { n := n, η := η, j := j }.n { n := n, η := η, j := j }.η { n := n, η := η, j := j }.j c) * 1 = ∑ R ∈ row 0 s { n := n, η := η, j := j }, ↑(rate μ 0 R) * 1
    simp only [mul_one, ← Complex.ofReal_sum, Complex.ofReal_inj] at this
    --> this : ∑ i ∈ choices shapes.leaves (path.t2 ≤ path.start s) n η j, path.term ((env μ).tot s) s n η j i = ∑ i ∈ row 0 s { n := n, η := η, j := j }, rate μ 0 i
    rw [this]; /-> ⊢ ∑ i ∈ row 0 s { n := n, η := η, j := j }, rate μ 0 i ≤ (env μ).inc s n η j ∧ … -/ simpa [env, cells] using a

section

variable (hs : s < kS) (h : Is v)
include hs h

theorem mass_gas : Mach.Mass (fun x => Fl.Typ shapes.leaves v.n v.η v.j x.2) (gas μ s v) 1 :=
  Mach.mass_gas Shape.ok.complete (super hμ) (by simp [env, tot_pos]) hs h

theorem added_row (Φ) : added shapes.leaves (bar μ) (kStart s) (kStart (s + 1)) v.n v.η v.j Φ = ∑ R ∈ row 0 s v, rate μ 0 R * gas μ R.s (fst R) (meet μ R Φ) := by
  rw [Mach.added_eq Shape.ok.complete (super hμ) (by simp [env, tot_pos]) hs h fun a _ η j k => (mass_gas (v := ⟨a, η, j⟩) hμ hs k).lin]
  refine (choices_eq h hs.le fun R => gas μ R.s (snd R) fun y => gas μ R.s (fst R) (link shapes.leaves R · y Φ)).trans (sum_congr rfl fun R k => congrArg _ ?_)
  --> R : Rec;  k : R ∈ row 0 s v
  --> ⊢ (gas μ R.s (snd R) fun y => gas μ R.s (fst R) fun x => link shapes.leaves R x y Φ) = gas μ R.s (fst R) (meet μ R Φ)
  obtain ⟨a, rfl, -⟩ := mem_row.1 k
  --> a : Ok R;  hs : R.s < kS;  k : R ∈ row 0 R.s v
  exact (mass_gas hμ hs a.2.2.1).lin.comm (mass_gas hμ hs a.2.1).lin _

theorem gas_eq (Φ) : gas μ s v Φ = mean μ 0 s v (fun c => kind v Φ c / mass v.n (leafCost v c)) fun R => gas μ R.s (fst R) (meet μ R Φ) := by
  rw [gas, Mach.gas, base_eq h, Mach.added_zero hs, sum_congr rfl fun i hi => added_row hμ ((mem_range.1 hi).trans_le hs) h Φ, mean]
  --> ⊢ (↑((env μ).tot s v.n v.η v.j))⁻¹ * (start μ v Φ + ∑ i ∈ range s.succ, ∑ R ∈ row 0 i v, ↑(rate μ 0 R) * gas μ R.s (fst R) (meet μ R Φ)) = (↑(tot μ 0 0 s v))⁻¹ * (∑ c ∈ range 2, ↑(ending μ 0 v c) * (kind v Φ c / ↑(mass v.n (leafCost v c))) + ∑ i ∈ range (cells 0 s), ∑ R ∈ row 0 (0 * s + i) v, ↑(rate μ 0 R) * gas μ R.s (fst R) (meet μ R Φ))
  refine congrArg₂ _ (by simp [env]) (congrArg₂ _ (sum_congr rfl fun c _ => ?_) (by simp [cells]))
  --> c : ℕ;  x✝ : c ∈ range 2
  --> ⊢ ↑(mass 1 (hTilt c v.η v.j) ^ μ) * kind v Φ c = ↑(ending μ 0 v c) * (kind v Φ c / ↑(mass v.n (leafCost v c)))
  have := Complex.ofReal_ne_zero.2 (mass_pos v.n (leafCost v c)).ne'
  --> this : ↑(mass v.n (leafCost v c)) ≠ 0
  simp [ending]; /-> ⊢ ↑(mass 1 (hTilt c v.η v.j)) ^ μ * kind v Φ c = ↑(mass v.n (leafCost v c)) * ↑(mass 1 (hTilt c v.η v.j)) ^ μ * … -/ field_simp

theorem fate_draws {P x} (t) (he : v.η = 2 → P 1 (shapes.target Tab.W x.2.code))
    (hf : ∀ c R, Mach.unpack c = R → R.Ok shapes → fst R = v → P c (meet μ R (fate μ R.s (top R)) x)) :
    Mach.Draws 1073741824 t (fun y d => uUp d t y μ s v.n v.η v.j) (fate μ s v x) P := by
  rw [fate_eq]
  --> ⊢ Mach.Draws 1073741824 t … (mean μ 1 s v (fun x_1 => shapes.target Tab.W x.2.code) fun R => meet μ R (fate μ R.s (top R)) x) P
  exact At.rise ⟨⟨hμ, one_lt_two, hs.le⟩, h⟩ hs t (by simp +contextual [ending, he]) hf rfl

theorem fate_le {x} (hx : Fl.Typ shapes.leaves v.n v.η v.j x.2) : ‖fate μ s v x‖ ≤ 1 := by
  induction e : lyN - v.n using Nat.strong_induction_on generalizing s v x with | _ k ih
  --> k : ℕ
  --> ih : ∀ m < k, ∀ {s : ℕ} {v : Ty}, s < kS → Is v → ∀ {x : Mach.Born}, Fl.Typ shapes.leaves v.n v.η v.j x.2 → lyN - v.n = m → ‖fate μ s v x‖ ≤ 1
  --> e : lyN - v.n = k
  refine norm_le (fate_draws hμ hs h 0 (fun e => Shapes.norm_target_le_one Tab.tables.ok (e ▸ hx).valid) ?_)
  --> ⊢ ∀ (c : ℕ) (R : Rec), Mach.unpack c = R → Rec.Ok shapes R → fst R = v → ‖meet μ R (fate μ R.s (top R)) x‖ ≤ 1
  rintro - R - ⟨⟨a, b, -⟩, -, c, d⟩ rfl
  --> R : Rec;  a : R.s < kS;  b : 0 < R.b;  c : Mach.Node shapes.leaves R.b R.f (R.B + R.m)
  --> d : Mach.Node shapes.leaves (R.a + R.b) (R.e + R.f) (R.A + R.B);  h : Is (fst R)
  --> hx : Fl.Typ shapes.leaves (fst R).n (fst R).η (fst R).j x.2;  e : lyN - (fst R).n = k
  exact (mass_gas (v := snd R) hμ a c).le _ fun y hy => (Mach.mass_link hx hy ⟨rfl, rfl, rfl⟩).le _ fun z hz =>
    ih (v := top R) _ (e ▸ Nat.sub_lt_sub_left h.1 (Nat.lt_add_of_pos_right b)) a d hz rfl

end

theorem laws : Mach.Laws shapes Tab.ent Tab.W μ (Mach.gas shapes.leaves (bar μ) (env μ)) (fate μ · ⟨·, ·, ·⟩) uUp uDown mDraw mHead mLegs where
  mass {s n η j} := mass_gas (v := ⟨n, η, j⟩) hμ
  le {s n η j x} hs h := fate_le (v := ⟨n, η, j⟩) hμ hs h
  up {s n η j x} t hs h _ := by
    --> ⊢ Mach.Draws 1073741824 t (fun y d => uUp d t y μ s n η j) (fate μ s { n := n, η := η, j := j } x) fun c v => c = 1 ∧ η = 2 ∧ v = shapes.target Tab.W x.2.code ∨ ∃ R, Mach.unpack c = R ∧ Rec.Ok shapes R ∧ (R.a = n ∧ R.e = η ∧ R.A + R.m = j) ∧ v = Mach.gas shapes.leaves (bar μ) (env μ) R.s R.b R.f (R.B + R.m) fun x_1 => link shapes.leaves R x x_1 (fate μ R.s { n := R.a + R.b, η := R.e + R.f, j := R.A + R.B })
    apply fate_draws (v := ⟨n, η, j⟩) hμ hs h t
    --> ⊢ { n := n, η := η, j := j }.η = 2 → 1 = 1 ∧ η = 2 ∧ shapes.target Tab.W x.2.code = shapes.target Tab.W x.2.code ∨ ∃ R, Mach.unpack 1 = R ∧ Rec.Ok shapes R ∧ (R.a = n ∧ R.e = η ∧ R.A + R.m = j) ∧ shapes.target Tab.W x.2.code = …
    exacts [fun e => .inl ⟨rfl, e, rfl⟩, fun c R a b e => .inr ⟨R, a, b, Ty.ext_iff.1 e, rfl⟩]
  down {s n η j} t Φ hs h hn := by
    rw [← gas.eq_1 μ s ⟨n, η, j⟩, gas_eq hμ hs h]
    refine At.fall (v := ⟨n, η, j⟩) ⟨⟨hμ, two_pos, hs.le⟩, h⟩ hs t (fun c hc _ => .inl ⟨by omega, fun t => ?_⟩) (fun c R a b e => .inr ⟨R, a, b, Ty.ext_iff.1 e, rfl⟩) rfl
    --> c : ℕ;  hc : c < 2;  x✝ : ending μ 0 { n := n, η := η, j := j } c ≠ 0
    --> ⊢ Mach.Draws 4294967296 t (fun y d => mDraw d t y (c + 1) n η j) (kind { n := n, η := η, j := j } Φ c / ↑(mass { n := n, η := η, j := j }.n (leafCost { n := n, η := η, j := j } c))) fun p v => p = 1 ∧ v = 0 ∨ ∃ i, shapes.Mem i ∧ (shapes.size i.c ≤ n ∧ i.η = η ∧ i.j = j) ∧ v = turned shapes Φ i ∧ (p = 1 ∨ 1 < p ∧ Mach.Done shapes Tab.ent (mHead (c + 1) p) (mLegs (c + 1) p) i)
    interval_cases c <;> simp only [mDraw, mHead, mLegs, kind, leafCost, Nat.reduceAdd, Nat.reduceEqDiff, one_ne_zero, if_true, if_false]
    --> hc : 0 < 2;  x✝ : ending μ 0 { n := n, η := η, j := j } 0 ≠ 0
    --> ⊢ Mach.Draws 4294967296 t (fun y d => tPick d t y n η j) ((∑ x ∈ shapes.tabs η j, ↑(shapes.weight Tab.W n x) * turned shapes Φ x) / ↑(mass n (tMass n η j))) fun p v => p = 1 ∧ v = 0 ∨ ∃ i, shapes.Mem i ∧ … ∧ v = turned shapes Φ i ∧ (p = 1 ∨ 1 < p ∧ Mach.Done shapes Tab.ent (tHead p) (tLegs p) i)
    · simpa only [sum_div, Complex.ofReal_div, div_mul_eq_mul_div] using (Tab.draws h hn Hil.W t (turned shapes Φ)).or
    --> hc : 1 < 2;  x✝ : ending μ 0 { n := n, η := η, j := j } 1 ≠ 0
    --> ⊢ Mach.Draws 4294967296 t (fun y d => lPick d t y n η j) ((∑ x ∈ shapes.hils η j, ↑(shapes.weight Hil.W n x) * turned shapes Φ x) / ↑(mass n (lMass n η j))) fun p v => p = 1 ∧ v = 0 ∨ ∃ i, shapes.Mem i ∧ … ∧ v = turned shapes Φ i ∧ (p = 1 ∨ 1 < p ∧ Mach.Done shapes Tab.ent (lHead p) (lLegs p) i)
    exact Hil.draws h hn Tab.ent _ t

theorem sum_fate : ∑ v ∈ nodes, tot μ 0 1 0 v * start μ v (fate μ 0 v) =
    ∑ n ∈ range lyN, hM μ n * flow shapes.leaves path.steps (bar μ) (kStart kS) n 2 0 (shapes.target Tab.W ·.code) := by
  let B t v Φ := start μ v Φ + added shapes.leaves (bar μ) 0 t v.n v.η v.j Φ
  let A s v := tot μ 0 1 s v * B (kStart s) v (fate μ s v)
  let X (R : Rec) := tot μ 0 1 R.s (top R) * (rate μ 0 R * gas μ R.s (fst R) (meet μ R (fate μ R.s (top R))))
  have step {s} (hs : s < kS) v (h : v ∈ nodes) : A s v + ∑ R ∈ row 0 s v, X R = A (s + 1) v + ∑ R ∈ row 1 s v, X R := by
    rw [mem_nodes] at h
    --> h : Is v
    have L := (mass_gas hμ hs h).lin
    --> L : Fl.Lin (fun x => Fl.Typ shapes.leaves v.n v.η v.j x.2) (gas μ s v)
    have a x : tot μ 0 1 s v * fate μ s v x = tot μ 0 1 (s + 1) v * fate μ (s + 1) v x + ∑ R ∈ row 1 s v, rate μ 1 R * meet μ R (fate μ R.s (top R)) x := by
      simp only [fate_eq x, mean, mul_inv_cancel_left₀ tot_ne, cells, one_ne_zero, if_false, one_mul]
      rw [show kS - s = kS - (s + 1) + 1 by omega, sum_range_succ' _ (kS - _)]; simp only [add_assoc, add_comm 1, add_zero]
    replace a := congrArg (tot μ 0 0 s v * gas μ s v ·) (funext a)
    --> a : (↑(tot μ 0 0 s v) * gas μ s v fun x => ↑(tot μ 0 1 s v) * fate μ s v x) = ↑(tot μ 0 0 s v) * gas μ s v fun x => …
    simp only [L.map_add, L.map_mul, L.map_sum, mul_add, mul_left_comm (tot μ 0 0 s v : ℂ), mul_sum] at a
    --> a : ↑(tot μ 0 1 s v) * (↑(tot μ 0 0 s v) * gas μ s v (fate μ s v)) = ↑(tot μ 0 1 (s + 1) v) * (↑(tot μ 0 0 s v) * gas μ s v (fate μ (s + 1) v)) + ∑ x ∈ row 1 s v, ↑(rate μ 1 x) * (↑(tot μ 0 0 s v) * gas μ s v (meet μ x (fate μ x.s (top x))))
    have b Φ : tot μ 0 0 s v * gas μ s v Φ = B (kStart (s + 1)) v Φ := by simp only [Mach.gas, env, mul_inv_cancel_left₀ tot_ne, base_eq h, B]
    rw [b, b] at a
    --> a : ↑(tot μ 0 1 s v) * B (kStart (s + 1)) v (fate μ s v) = ↑(tot μ 0 1 (s + 1) v) * B (kStart (s + 1)) v (fate μ (s + 1) v) + …
    refine .trans ?_ (a.trans (congrArg _ (sum_congr rfl fun R k => ?_)))
    --> ⊢ A s v + ∑ R ∈ row 0 s v, X R = ↑(tot μ 0 1 s v) * B (kStart (s + 1)) v (fate μ s v)
    · simp only [A, B, Mach.added_zero hs, Mach.added_zero hs.le, sum_range_succ, added_row hμ hs h, ← add_assoc, mul_add, mul_sum]
      exact congrArg _ (sum_congr rfl fun R k => by obtain ⟨-, rfl, rfl⟩ := mem_row.1 k; simp only [X, own, if_true])
    --> R : Rec;  k : R ∈ row 1 s v
    --> ⊢ ↑(rate μ 1 R) * (↑(tot μ 0 0 s v) * gas μ s v (meet μ R (fate μ R.s (top R)))) = X R
    obtain ⟨-, rfl, rfl⟩ := mem_row.1 k; simp [X, rate, own]; ring
  have fib up s : ∑ v ∈ nodes, ∑ R ∈ row up s v, X R = ∑ R ∈ (finite_recs s).toFinset, X R :=
    sum_fiberwise_of_maps_to (fun R h => mem_nodes.2 ((Set.Finite.mem_toFinset _).1 h).1.own) X
  have a s (hs : s ≤ kS) : ∑ v ∈ nodes, tot μ 0 1 0 v * start μ v (fate μ 0 v) = ∑ v ∈ nodes, A s v := by
    induction s with
    --> hs : 0 ≤ kS  ⊢ ∑ v ∈ nodes, ↑(tot μ 0 1 0 v) * start μ v (fate μ 0 v) = ∑ v ∈ nodes, A 0 v
    | zero => simp [A, B, added, Ker.start_zero]
    --> ih : s ≤ kS → ∑ v ∈ nodes, ↑(tot μ 0 1 0 v) * start μ v (fate μ 0 v) = ∑ v ∈ nodes, A s v
    --> hs : s + 1 ≤ kS  ⊢ ∑ v ∈ nodes, ↑(tot μ 0 1 0 v) * start μ v (fate μ 0 v) = ∑ v ∈ nodes, A (s + 1) v
    | succ s ih => simpa only [sum_add_distrib, fib, add_left_inj, ih (Nat.le_of_lt hs)] using sum_congr rfl (step hs)
  have b {v} (h : Is v) t (φ : Grp _ → ℂ) : B t v (φ ·.2) = flow shapes.leaves path.steps (bar μ) t v.n v.η v.j φ := by
    simp only [B, ← base_eq h, added, ← range_eq_Ico]
    --> ⊢ ((Fl.base shapes.leaves (bar μ) v.n v.η v.j fun g => φ g) + ∑ x ∈ range t, H.step shapes.leaves (path.steps x) (flow shapes.leaves path.steps (bar μ) x) v.n v.η v.j fun g => φ g) = …
    induction t with
    --> ⊢ (… + ∑ x ∈ range 0, …) = flow shapes.leaves path.steps (bar μ) 0 v.n v.η v.j φ
    | zero => exact add_zero _
    --> ih : ((Fl.base shapes.leaves (bar μ) v.n v.η v.j fun g => φ g) + ∑ x ∈ range t, H.step shapes.leaves (path.steps x) (flow shapes.leaves path.steps (bar μ) x) v.n v.η v.j fun g => φ g) = flow shapes.leaves path.steps (bar μ) t v.n v.η v.j φ
    --> ⊢ (… + ∑ x ∈ range (t + 1), …) = flow shapes.leaves path.steps (bar μ) (t + 1) v.n v.η v.j φ
    | succ t ih => rw [sum_range_succ, ← add_assoc, ih]; /-> ⊢ (flow shapes.leaves path.steps (bar μ) t v.n v.η v.j φ + H.step shapes.leaves (path.steps t) (flow shapes.leaves path.steps (bar μ) t) v.n v.η v.j fun g => φ g) = … -/ rfl
  have c {v} (h : Is v) : A kS v = ending μ 1 v 0 * flow shapes.leaves path.steps (bar μ) (kStart kS) v.n v.η v.j (shapes.target Tab.W ·.code) := by
    have L := Fl.good_flow Shape.ok.complete (super hμ).graded (fun _ h => Ker.finite_dline h.le) v.n h.1 v.η v.j
    --> L : Fl.Lin (Fl.Typ shapes.leaves v.n v.η v.j) (flow shapes.leaves (fun x => path.steps x) (bar μ) (kStart kS) v.n v.η v.j)
    rw [← eq_inv_mul_iff_mul_eq₀ tot_ne, ← L.map_mul, ← L.map_mul, ← b h]
    --> ⊢ B (kStart kS) v (fate μ kS v) = B (kStart kS) v fun x => (↑(tot μ 0 1 kS v))⁻¹ * (↑(ending μ 1 v 0) * shapes.target Tab.W x.2.code)
    exact congrArg _ (funext fun x => by simp [fate_eq x, mean, cells, sum_range_succ, ending])
  rw [a kS le_rfl]
  --> ⊢ ∑ v ∈ nodes, A kS v = …
  have n {n} (h : n ∈ range lyN) : Is ⟨n, 2, 0⟩ := ⟨mem_range.1 h, by simp⟩
  refine .symm (sum_of_injOn (⟨·, 2, 0⟩) (fun _ _ _ _ => congrArg Ty.n) (fun _ h => mem_nodes.2 (n h)) (fun v h k => ?_) fun _ h => by simp [c (n h), ending])
  --> v : Ty;  h : v ∈ nodes;  k : v ∉ (fun x => { n := x, η := 2, j := 0 }) '' ↑(range lyN)  ⊢ A kS v = 0
  rw [mem_nodes] at h
  --> h : Is v
  have : ¬(v.η = 2 ∧ v.j = 0) := fun e => k ⟨v.n, mem_range.2 h.1, (Ty.ext_iff.2 ⟨rfl, e⟩ : v = ⟨v.n, 2, 0⟩).symm⟩
  simp [c h, ending, this]

end

end Dp
end

section -- Mach.Lines
/-! One merge, wherever the sites of its children are kept. -/

namespace Mach

open Finset H Fl Numerics Prob Chance Complex
open Ker (path)
open Shape (shapes)

set_option maxHeartbeats 200000

noncomputable section

variable {f t T e n m η j u v c o y J JA JB S τ M aim : ℕ} {a b D O : Site} {ps qs : List Site} {R : Rec} {g h : Born} {Φ : Born → ℂ}

def Fits (n : ℕ) (ps : List Site) : Prop := ∀ a ∈ ps, ∀ b ∈ ps, Box (1048640 * n - 1048576) a ∧ Box (1048640 * n - 1048576) (a - b)

theorem Fits.join (h : Fits n ps) (k : Fits m qs) (ha : a ∈ ps) (hb : b ∈ qs) (hD : Box (2 ^ 20) D) :
    Fits (n + m) (qs.map (· + (a + D - b)) ++ ps) := by
  simp only [Fits, List.forall_mem_append, List.forall_mem_map]
  refine ⟨fun x hx => ⟨fun y hy => ?_, fun y hy => ?_⟩, fun x hx => ⟨fun y hy => ?_, fun y hy => ?_⟩⟩
  --> x : Site;  hx : x ∈ qs;  y : Site;  hy : y ∈ qs
  --> ⊢ Box (1048640 * ↑(n + m) - 1048576) (x + (a + D - b)) ∧ Box (1048640 * ↑(n + m) - 1048576) (x + (a + D - b) - (y + (a + D - b)))
  · coords hD, (h a ha a ha).1, (k x hx b hb).2, (k x hx y hy).2
  --> x : Site;  hx : x ∈ qs;  y : Site;  hy : y ∈ ps
  --> ⊢ Box (1048640 * ↑(n + m) - 1048576) (x + (a + D - b)) ∧ Box (1048640 * ↑(n + m) - 1048576) (x + (a + D - b) - y)
  · coords hD, h a ha y hy, (k x hx b hb).2
  --> x : Site;  hx : x ∈ ps;  y : Site;  hy : y ∈ qs
  --> ⊢ Box (1048640 * ↑(n + m) - 1048576) x ∧ Box (1048640 * ↑(n + m) - 1048576) (x - (y + (a + D - b)))
  · coords hD, h x hx a ha, (k y hy b hb).2
  --> x : Site;  hx : x ∈ ps;  y : Site;  hy : y ∈ ps
  --> ⊢ Box (1048640 * ↑(n + m) - 1048576) x ∧ Box (1048640 * ↑(n + m) - 1048576) (x - y)
  · coords h x hx y hy

structure Lay (n η j : ℕ) (g : Born) (ps : List Site) (J : ℕ) : Prop where
  typ : Typ shapes.leaves n η j g.2
  fits : Fits n ps
  sites : shapes.leaves.sitesOf g.2.leaves = ps
  legs : g.2.legs = bag J ps
  lt : J < 32 ^ ps.length

theorem Lay.len (h : Lay n η j g ps J) : ps.length ≤ n ∧ (bag J ps).length = j := by
  simpa [h.sites, h.legs] using And.intro h.typ.size h.typ.legs

def tips (y J : ℕ) (ps : List Site) : List Site := if y = 0 then bag J ps else ps

theorem Lay.sum (h : Lay n η j g ps J) (F : Site → ℂ) :
    ((ends shapes.leaves y g.2).map F).sum = ∑ e ∈ range (if y = 0 then j else n), (tips y J ps)[e]?.elim 0 F := by
  unfold ends tips; split
  --> h✝ : y = 0  ⊢ (Multiset.map (fun x => F x) g.2.legs).sum = ∑ x ∈ range j, (bag J ps)[x]?.elim 0 F
  exacts [h.legs ▸ sum_elim h.len.2.le F, h.sites ▸ sum_elim h.len.1 F]

structure End (y : ℕ) (g : Born) (ps : List Site) (J u : ℕ) (a : Site) : Prop where
  get : ps[u]? = some a
  mem : a ∈ ends shapes.leaves y g.2
  legs : (cut y g.2 a).legs = bag (if y = 0 then J - mPow u else J) ps

theorem Lay.tip (h : Lay n η j g ps J) (hn : n ≤ 12) (he : e < if y = 0 then j else n) (hu : (if y = 0 then mPick J e else e) = u) :
    u < n ∧ ((tips y J ps)[e]? = none ∧ y ≠ 0 ∧ ps.length ≤ u ∨ ∃ a, (tips y J ps)[e]? = some a ∧ End y g ps J u a) := by
  have := h.len
  --> this : ps.length ≤ n ∧ (bag J ps).length = j
  unfold tips; split_ifs at he hu ⊢ with k <;> subst hu
  --> k : y = 0;  he : e < j
  --> ⊢ mPick J e < n ∧ ((bag J ps)[e]? = none ∧ y ≠ 0 ∧ ps.length ≤ mPick J e ∨ ∃ a, (bag J ps)[e]? = some a ∧ End y g ps J (mPick J e) a)
  · have a := List.getElem?_eq_getElem (this.2 ▸ he)
    --> a : (bag J ps)[e]? = some (bag J ps)[e]
    have b := mPick_spec (by omega) a
    --> b : ps[mPick J e]? = some (bag J ps)[e] ∧ ↑(bag J ps) = (bag J ps)[e] ::ₘ ↑(bag (J - mPow (mPick J e)) ps)
    exact ⟨(List.getElem?_eq_some_iff.1 b.1).1.trans_le this.1, .inr ⟨_, a, b.1, by simp [ends, k, h.legs], by simp [cut, k, h.legs, b.2]⟩⟩
  --> k : ¬y = 0;  he : e < n
  --> ⊢ e < n ∧ (ps[e]? = none ∧ y ≠ 0 ∧ ps.length ≤ e ∨ ∃ a, ps[e]? = some a ∧ End y g ps J e a)
  refine ⟨he, (le_or_gt ps.length e).imp (by simp +contextual [k]) fun l => ⟨ps[e], by simp, ?_⟩⟩
  --> l : e < ps.length  ⊢ End y g ps J e ps[e]
  constructor <;> simp [ends, cut, k, h.legs, h.sites]

theorem End.len (k : End R.may g ps J u a) (h : Lay n η (j + R.m) g ps J) :
    let J := if R.may = 0 then J - mPow u else J; (bag J ps).length = j + (R.m - (1 - R.may)) ∧ J < 32 ^ ps.length := by
  refine ⟨(congrArg Multiset.card k.legs).symm.trans ?_, h.lt.trans_le' (by split <;> omega)⟩
  --> ⊢ (cut R.may g.2 a).legs.card = j + (R.m - (1 - R.may))
  have := k.mem
  --> this : a ∈ ends shapes.leaves R.may g.2
  obtain e | e := R.may_cases <;> simp [ends, e.1] at this <;> simp [cut, e.1, this, h.typ.legs]; /-> e : R.may = 0 ∧ 0 < R.m ∧ ¬(kM1 ≤ R.s ∧ R.s < kM2);  this : a ∈ g.2.legs  ⊢ j + R.m - 1 = j + (R.m - 1) -/ omega

theorem touch_eq (hg : shapes.leaves.sitesOf g.2.leaves = ps) (hh : shapes.leaves.sitesOf h.2.leaves = qs) :
    touch shapes.leaves g.2 h.2 O = ((qs.map (· + O)).map (halo ps)).sum := by
  rw [touch, hg, hh]; clear * -
  --> ⊢ Multiset.countP (fun p => p.2 + O - p.1 ∈ king) (↑ps ×ˢ ↑qs) = …
  induction qs with
  --> ⊢ Multiset.countP (fun p => p.2 + O - p.1 ∈ king) (↑ps ×ˢ ↑[]) = (List.map (halo ps) (List.map (fun x => x + O) [])).sum
  | nil => simp
  | cons b B ih =>
    --> b : Site;  B : List Site
    --> ih : Multiset.countP (fun p => p.2 + O - p.1 ∈ king) (↑ps ×ˢ ↑B) = (List.map (halo ps) (List.map (fun x => x + O) B)).sum
    --> ⊢ Multiset.countP (fun p => p.2 + O - p.1 ∈ king) (↑ps ×ˢ ↑(b :: B)) = (List.map (halo ps) (List.map (fun x => x + O) (b :: B))).sum
    rw [← Multiset.cons_coe, Multiset.product_cons, Multiset.countP_add, ih]; clear ih
    --> ⊢ Multiset.countP (fun p => p.2 + O - p.1 ∈ king) (Multiset.map (fun a => (a, b)) ↑ps) + (List.map (halo ps) (List.map (fun x => x + O) B)).sum = …
    simp [halo]; /-> ⊢ List.countP ((fun b => decide (b.2 + O - b.1 ∈ king)) ∘ fun a => (a, b)) ps = (List.map (fun a => if b + O - a ∈ king then 1 else 0) ps).sum -/ induction ps <;> simp [List.countP_cons, Nat.add_comm, *]

def Rec.dir (R : Rec) (i : ℕ) : Site := if R.may = 0 then Ker.pt R.s i else Ker.square 1 i

def timed (R : Rec) (g h : Born) (a D : Site) (Φ : Born → ℂ) (b : Site) : ℂ := avg R.nt fun i => let τ := kStart R.s + i
  if τ < max g.1 h.1 ∨ R.may = 0 ∧ path.lev τ < path.ell D then 0 else placed shapes.leaves R.may R.s τ R.m g.2 h.2 a b D Φ

/-- `link`, if the first line goes from `a` to `a + D`. -/
def aimed (R : Rec) (g : Born) (a D : Site) (Φ : Born → ℂ) (h : Born) : ℂ :=
  (R.nb : ℂ)⁻¹ * ((ends shapes.leaves R.may h.2).map (timed R g h a D Φ)).sum

/-- The sites of the two children, their overlap, and the lines between them. -/
structure View where
  (p w ov : ℕ → ℕ)
  Ln : ℕ → Draw → (t k x l E JA JB mode lev A B nb top cut o : ℕ) → ℕ

structure View.Ok (X : View) (ps qs : List Site) : Prop where
  p : Holds X.p ps
  w : Holds X.w qs
  ov : ∃ T, Counts T ps ∧ ∀ o, X.ov o = ∑ v ∈ range qs.length, T (mAdd (X.w v) o)
  eq (m d t k x l E JA JB mode lev A B nb top cut o) : X.Ln m d t k x l E JA JB mode lev A B nb top cut o =
    let y := if k = 0 then randint d t 9223372036854775808 else x
    let e := mUni d (t + 1) y 16384 ((A + m) * (B + m))
    let u := mPick JA (e / (B + m))
    let v := mPick JB (e % (B + m))
    let K := mLine (X.w v + o - X.p u)
    let g := mOdds (min ((l + (K / 4 - top) - (cut - m * mSlope)) / 2199023255552) 63)
    if m = 0 then (if mode = 0 then 4 * l + E else JB + mPow nb * JA) + 1 else if m = 0 ∨ g % 256 ≤ y / 16384 % 128 then 0 else
      X.Ln (m - 1) d (t + 2) (if k = 0 then 2 else k - 1) (y / 16384 / 128) (l + (K / 4 - top) - g / 256) (mMul E K (lev - max (K / 4) top))
        (JA - mPow u) (JB - mPow v) mode lev A B nb top cut o

def View.hit (X : View) (R : Rec) (f t S aim JA JB nb b cut : ℕ) (F : (S J o τ : ℕ) → Draw → ℕ) (x : ℕ) (d : Draw) : ℕ :=
  let e := mUni d (t + 51) x 128 R.nb
  let v := if R.may = 0 then mPick JB e else e
  let o := X.p (aim % 16) + aim / 16 - X.w v
  let L mode E lev := X.Ln (R.m - (1 - R.may)) d (t + 200) 1 (x / 128) (S / 4) E (if R.may = 0 then JA - mPow (aim % 16) else JA)
    (if R.may = 0 then JB - mPow v else JB) mode lev R.A R.B nb (kLev (kStart R.s)) cut o
  let J := if nb ≤ v ∨ R.s < kM1 ∧ R.may < X.ov o then 0 else L 1 0 0
  let τ := kStart R.s + randint d (t + 52) R.nt
  let K := if R.may = 0 then mLine (aim / 16) else 2
  let E := if τ < b ∨ kLev τ < K / 4 ∨ mCore (X.ov o - R.may) d (t + 53) τ = 0 then 0 else mMul 0 K (kLev τ - kLev (kStart R.s)) + 1
  if J = 0 then out f else if E = 0 then out f else F (L 0 (mMul (E - 1) S 0) (kLev τ) - 1) (J - 1) o τ d

variable [Bits.Facts] {X : View}

seal mOdds mLine mUni mPick mPow mMul kLev randint

theorem link_eq {p G} (hG : Lin p G) : G (link shapes.leaves R g · Φ) =
    ((R.na * R.nd : ℕ) : ℂ)⁻¹ * ((ends shapes.leaves R.may g.2).map fun a => ∑ i ∈ range R.nd, G (aimed R g a (R.dir i) Φ)).sum := by
  have (τ) (F : Site → ℂ) : ∑ d ∈ dirs R.may R.s τ, F d = ∑ i ∈ range R.nd, if R.may = 0 ∧ path.lev τ < path.ell (R.dir i) then 0 else F (R.dir i) := by
    by_cases h : R.may = 0 <;> simp only [dirs, Rec.dir, Rec.nd, h, if_true, if_false, true_and, false_and]
    --> h : R.may = 0
    --> ⊢ ∑ d ∈ path.ball R.s with path.ell d ≤ path.lev τ, F d = ∑ x ∈ range (kCount R.s), if path.lev τ < path.ell (Ker.pt R.s x) then 0 else F (Ker.pt R.s x)
    · simp only [sum_filter, Ker.sum_ball, ← not_le, ite_not]
    --> h : ¬R.may = 0  ⊢ ∑ d ∈ king, F d = ∑ x ∈ range 9, F (Ker.square 1 x)
    · rw [show king = (range 9).image (Ker.square 1) by decide, sum_image (Ker.square_inj 1).injOn]
  simp only [sum_multiset_map_count, nsmul_eq_mul, ← hG.map_sum, ← hG.map_mul]
  --> ⊢ … = G fun x => (↑(R.na * R.nd))⁻¹ * ∑ y ∈ (ends shapes.leaves R.may g.2).toFinset, ↑(Multiset.count y (ends shapes.leaves R.may g.2)) * ∑ y_1 ∈ range R.nd, aimed R g y (R.dir y_1) Φ x
  congr; ext h
  --> h : ℕ × Grp (Leaf × ℕ)
  --> ⊢ link shapes.leaves R g h Φ = (↑(R.na * R.nd))⁻¹ * ∑ y ∈ …, … * ∑ y_1 ∈ range R.nd, aimed R g y (R.dir y_1) Φ h
  simp only [link, joins, aimed, timed, avg, this, sum_multiset_map_count, nsmul_eq_mul, mul_sum, sum_Ico_eq_sum_range, ← Rec.nt.eq_1,
    sum_comm (s := range _) (t := Multiset.toFinset _), sum_comm (s := range R.nt) (t := range R.nd)]
  congr! 4
  --> x✝³ : Site;  a✝³ : x✝³ ∈ (ends shapes.leaves R.may g.2).toFinset;  x✝² : Site
  --> a✝² : x✝² ∈ (ends shapes.leaves R.may h.2).toFinset;  x✝¹ : ℕ;  a✝¹ : x✝¹ ∈ range R.nd;  x✝ : ℕ
  --> a✝ : x✝ ∈ range R.nt  ⊢ (long)
  simp only [ite_or, ← not_lt (b := max _ _), ite_not]
  push_cast; split_ifs <;> ring

theorem timed_zero (hs : R.s < kM1) (k : R.may < touch shapes.leaves g.2 h.2 (a + D - b)) : timed R g h a D Φ b = 0 := by
  refine mul_eq_zero_of_right _ (sum_eq_zero fun i hi => ?_)
  --> i : ℕ;  hi : i ∈ range R.nt
  --> ⊢ (have τ := kStart R.s + i; if τ < max g.1 h.1 ∨ R.may = 0 ∧ path.lev τ < path.ell D then 0 else placed shapes.leaves R.may R.s τ R.m g.2 h.2 a b D Φ) = 0
  have : kStart (R.s + 1) ≤ kT1 := Ker.start_le hs (by have := Ker.bounds; /-> this : kStart 0 = 0 ∧ kM1 < kM2 ∧ kM2 < kS ∧ kS ≤ 125 ∧ kLev0 + kStart (kS + 1) < 2 ^ 50 ∧ 128 ≤ kR  ⊢ kM1 ≤ kS + 1 -/ omega)
  rw [mem_range, Rec.nt] at hi
  --> hi : i < kStart (R.s + 1) - kStart R.s
  simp [placed, H.Path.steps, show min (kStart R.s + i) kT2 - kT1 = 0 by omega, Nat.sub_ne_zero_of_lt k]

theorem Rec.Ok.le (h : R.Ok shapes) : (R.s < kS ∧ 0 < R.b ∧ R.b ≤ R.a) ∧ R.a + R.b ≤ 12 ∧ R.m ≤ 144 ∧ 0 < R.na ∧ 0 < R.nb ∧ 0 < R.nd ∧ 0 < R.nt := by
  have := H.Num.Facts.out.1
  --> this : 4 ≤ lyN ∧ lyN ≤ 13 ∧ 2 ≤ lyC ∧ lyC ≤ 12
  have : R.a + R.b < lyN := h.2.2.2.1
  have : R.A + R.m ≤ 2 * 12 * 6 := h.2.1.2.2.1.trans (show 2 * lyC * min R.a (lyN - 1 - R.a) ≤ _ from Nat.mul_le_mul (by omega) (by omega))
  have := And.intro (Ker.count_pos R.s) (Ker.start_succ h.1.1.le)
  --> this : 0 < kCount R.s ∧ kStart R.s < kStart (R.s + 1)
  have := R.may_cases
  --> this : R.may = 0 ∧ 0 < R.m ∧ ¬(kM1 ≤ R.s ∧ R.s < kM2) ∨ R.may = 1 ∧ (kM1 ≤ R.s ∧ R.s < kM2 ∨ R.m = 0)
  replace h := h.1
  --> h : R.s < kS ∧ 0 < R.b ∧ R.b ≤ R.a
  unfold na nb nd nt; /-> ⊢ (R.s < kS ∧ 0 < R.b ∧ R.b ≤ R.a) ∧ R.a + R.b ≤ 12 ∧ R.m ≤ 144 ∧ (0 < if R.may = 0 then R.A + R.m else R.a) ∧ (0 < if R.may = 0 then R.B + R.m else R.b) ∧ (0 < if R.may = 0 then kCount R.s else 9) ∧ 0 < kStart (R.s + 1) - kStart R.s -/ split <;> omega

theorem aimed_le (ok : R.Ok shapes) (hg : Typ shapes.leaves R.a R.e (R.A + R.m) g.2) (ha : a ∈ ends shapes.leaves R.may g.2)
    (hΦ : ∀ x : Born, Typ shapes.leaves (R.a + R.b) (R.e + R.f) (R.A + R.B) x.2 → ‖Φ x‖ ≤ 1) (hh : Typ shapes.leaves R.b R.f (R.B + R.m) h.2) :
    ‖aimed R g a D Φ h‖ ≤ 1 := by
  refine ((Mass.card fun _ => .pure (p := (· ∈ ends shapes.leaves R.may h.2))).mono (N := R.nb) ?_).div.le _ fun b hb => avg_le fun i _ => ?_
  --> ⊢ ↑(ends shapes.leaves R.may h.2).card * 1 ≤ ↑R.nb
  · unfold ends Rec.nb; /-> ⊢ ↑(if R.may = 0 then h.2.legs else shapes.leaves.sitesOf h.2.leaves).card * 1 ≤ ↑(if R.may = 0 then R.B + R.m else R.b) -/ split <;> simp [hh.legs, hh.size]
  --> b : Site;  hb : b ∈ ends shapes.leaves R.may h.2;  i : ℕ;  x✝ : i < R.nt
  --> ⊢ ‖have τ := kStart R.s + i; if τ < max g.1 h.1 ∨ R.may = 0 ∧ path.lev τ < path.ell D then 0 else placed shapes.leaves R.may R.s τ R.m g.2 h.2 a b D Φ‖ ≤ 1
  · dsimp only; split; simp; /-> h✝ : ¬(kStart R.s + i < max g.1 h.1 ∨ R.may = 0 ∧ path.lev (kStart R.s + i) < path.ell D)  ⊢ ‖placed shapes.leaves R.may R.s (kStart R.s + i) R.m g.2 h.2 a b D Φ‖ ≤ 1 -/ exact (mass_placed hg hh ⟨rfl, rfl, rfl⟩ ha hb D).le _ hΦ

theorem View.Ok.lines (ok : X.Ok ps qs) {qs : List Site} {φ} {F : ℕ → ℕ → Draw → ℕ} {A B s nb cut t1 : ℕ} (hn : ps.length ≤ 12 ∧ qs.length ≤ 12 ∧ kStart s ≤ τ ∧ t1 ≤ T)
    (hK : ∀ u v a b, ps[u]? = some a → qs[v]? = some b → At (2 ^ 24) (X.w v + o - X.p u) (b - a)) (h0 : ∀ d, F 0 0 d = out f)
    (H : ∀ JA JB S, (bag JA ps).length = A ∧ JA < 32 ^ ps.length → (bag JB qs).length = B ∧ JB < 32 ^ qs.length →
      Gets f T 1 t1 0 (fun _ => F (JB + mPow nb * JA + 1) (S + 1)) (wt S) (φ (bag JA ps + bag JB qs)))
    {k l E E' : ℕ} (hA : (bag JA ps).length = A + m ∧ JA < 32 ^ ps.length) (hB : (bag JB qs).length = B + m ∧ JB < 32 ^ qs.length) (ht : t + 2 * m ≤ t1) :
    Gets f T (2097152 ^ k) t m (fun x d => F (X.Ln m d t k x l E' JA JB 1 0 A B nb (kLev (kStart s)) cut o)
      (X.Ln m d t k x l E JA JB 0 (kLev τ) A B nb (kLev (kStart s)) cut o) d) (pw l * wt E) (wires (ray s τ) φ m (bag JA ps) (bag JB qs)) := by
  induction m generalizing t k l E E' JA JB with
  --> hA : (bag JA ps).length = A + 0 ∧ JA < 32 ^ ps.length
  --> hB : (bag JB qs).length = B + 0 ∧ JB < 32 ^ qs.length;  ht : t + 2 * 0 ≤ t1
  --> ⊢ Gets f T (2097152 ^ k) t 0 (fun x d => F (X.Ln 0 d t k x l E' JA JB 1 0 A B nb (kLev (kStart s)) cut o) (X.Ln 0 d t k x l E JA JB 0 (kLev τ) A B nb (kLev (kStart s)) cut o) d) (↑(pw ↑l) * wt E) (wires (ray s τ) φ 0 ↑(bag JA ps) ↑(bag JB qs))
  | zero => exact ((H _ _ (4 * l + E) hA hB).any.mono (by rw [wt_add]; rfl)).congr fun _ _ => by rw [ok.eq, if_pos rfl, ok.eq, if_pos rfl]; /-> x✝ : Draw  ⊢ F ((if 1 = 0 then 4 * l + E' else JB + mPow nb * JA) + 1) ((if 0 = 0 then 4 * l + E else JB + mPow nb * JA) + 1) x✝ = F (JB + mPow nb * JA + 1) (4 * l + E + 1) x✝ -/ rfl
  | succ m ih =>
    --> ih : ∀ {t JA JB k l E E' : ℕ}, (bag JA ps).length = A + m ∧ JA < 32 ^ ps.length → (bag JB qs).length = B + m ∧ JB < 32 ^ qs.length → t + 2 * m ≤ t1 → Gets f T (2097152 ^ k) t m (fun x d => F (X.Ln m d t k x l E' JA JB 1 0 A B nb (kLev (kStart s)) cut o) (X.Ln m d t k x l E JA JB 0 (kLev τ) A B nb (kLev (kStart s)) cut o) d) (↑(pw ↑l) * wt E) (wires (ray s τ) φ m ↑(bag JA ps) ↑(bag JB qs))
    --> hA : (bag JA ps).length = A + (m + 1) ∧ JA < 32 ^ ps.length
    --> hB : (bag JB qs).length = B + (m + 1) ∧ JB < 32 ^ qs.length;  ht : t + 2 * (m + 1) ≤ t1
    --> ⊢ Gets f T (2097152 ^ k) t (m + 1) (fun x d => F (X.Ln (m + 1) d t k x l E' JA JB 1 0 A B nb (kLev (kStart s)) cut o) (X.Ln (m + 1) d t k x l E JA JB 0 (kLev τ) A B nb (kLev (kStart s)) cut o) d) (↑(pw ↑l) * wt E) (wires (ray s τ) φ (m + 1) ↑(bag JA ps) ↑(bag JB qs))
    simp only [ok.eq (m + 1), m.succ_ne_zero, if_false, false_or, Nat.add_sub_cancel]
    refine .refill k ?_
    generalize (if k = 0 then 2 else k - 1) = k, hn : A + (m + 1) = na, hn' : B + (m + 1) = nb at hA hB ⊢
    --> H : ∀ (JA JB S : ℕ), … → … → Gets f T 1 t1 0 (fun x => F (JB + mPow nb✝ * JA + 1) (S + 1)) (wt S) (φ (↑(bag JA ps) + ↑(bag JB qs)))
    --> ih : ∀ {t JA JB k l E E' : ℕ}, … → … → t + 2 * m ≤ t1 → Gets f T (2097152 ^ k) t m (fun x d => F (X.Ln m d t k x l E' JA JB 1 0 A B nb✝ (kLev (kStart s)) cut o) (X.Ln m d t k x l E JA JB 0 (kLev τ) A B nb✝ (kLev (kStart s)) cut o) d) (↑(pw ↑l) * wt E) …
    --> na : ℕ;  hn : A + (m + 1) = na;  hn' : B + (m + 1) = nb
    --> hA : (bag JA ps).length = na ∧ JA < 32 ^ ps.length
    --> hB : (bag JB qs).length = nb ∧ JB < 32 ^ qs.length  ⊢ (long)
    have : 0 < 2097152 ^ k ∧ 0 < na * nb := by simp; /-> ⊢ 0 < na ∧ 0 < nb -/ omega
    let V a b := ray s τ (b - a) * wires (ray s τ) φ m (.erase (bag JA ps) a) (.erase (bag JB qs) b)
    refine .uni (t + 1) 16384 (na * nb) (2097152 ^ k * 128) (fun e => (bag JA ps)[e / nb]?.elim 0 fun a => (bag JB qs)[e % nb]?.elim 0 (V a)) ?_ fun e he => ?_
    --> ⊢ wires (ray s τ) φ (m + 1) ↑(bag JA ps) ↑(bag JB qs) = avg (na * nb) fun e => (bag JA ps)[e / nb]?.elim 0 fun a => (bag JB qs)[e % nb]?.elim 0 (V a)
    · rw [avg, sum_div_mod na nb fun u v => (bag JA ps)[u]?.elim 0 fun a => (bag JB qs)[v]?.elim 0 (V a), wires]
      --> ⊢ (↑(↑(↑(bag JA ps)).card * ↑(↑(bag JB qs)).card))⁻¹ * (Multiset.map (fun x => (Multiset.map (fun y => ray s τ (y - x) * wires (ray s τ) φ m ((↑(bag JA ps)).erase x) ((↑(bag JB qs)).erase y)) ↑(bag JB qs)).sum) ↑(bag JA ps)).sum = (↑(na * nb))⁻¹ * ∑ c ∈ range na, ∑ z ∈ range nb, (bag JA ps)[c]?.elim 0 fun a => (bag JB qs)[z]?.elim 0 (V a)
      refine congrArg₂ _ (by simp [hA, hB]) ((sum_elim hA.1.le _).trans (sum_congr rfl fun u _ => ?_))
      --> u : ℕ;  x✝ : u ∈ range na
      --> ⊢ ((bag JA ps)[u]?.elim 0 fun x => …) = ∑ z ∈ range nb, (bag JA ps)[u]?.elim 0 …
      cases (bag JA ps)[u]?; /-> ⊢ (none.elim 0 …) = ∑ z ∈ range nb, none.elim 0 … -/ exacts [sum_const_zero.symm, sum_elim hB.1.le _]
    --> e : ℕ;  he : e < na * nb  ⊢ (long)
    obtain ⟨a, ha⟩ : ∃ a, (bag JA ps)[e / nb]? = some a := ⟨_, List.getElem?_eq_getElem (Nat.div_lt_of_lt_mul (by rwa [hA.1, mul_comm]))⟩
    obtain ⟨b, hb⟩ : ∃ a, (bag JB qs)[e % nb]? = some a := ⟨_, List.getElem?_eq_getElem (hB.1 ▸ e.mod_lt (by omega))⟩
    obtain ⟨a1, a2⟩ := mPick_spec (by omega) ha
    --> a1 : ps[mPick JA (e / nb)]? = some a
    --> a2 : ↑(bag JA ps) = a ::ₘ ↑(bag (JA - mPow (mPick JA (e / nb))) ps)  ⊢ (long)
    obtain ⟨b1, b2⟩ := mPick_spec (by omega) hb
    --> b1 : qs[mPick JB (e % nb)]? = some b
    --> b2 : ↑(bag JB qs) = b ::ₘ ↑(bag (JB - mPow (mPick JB (e % nb))) qs)  ⊢ (long)
    replace hK := (hK _ _ _ _ a1 b1).line
    --> hK : mLine (X.w (mPick JB (e % nb)) + o - X.p (mPick JA (e / nb))) = 4 * path.ell (b - a) + path.ph (b - a)
    --> ⊢ (long)
    have a3 := congrArg Multiset.card a2
    --> a3 : (↑(bag JA ps)).card = (a ::ₘ ↑(bag (JA - mPow (mPick JA (e / nb))) ps)).card  ⊢ (long)
    have b3 := congrArg Multiset.card b2
    --> b3 : (↑(bag JB qs)).card = (b ::ₘ ↑(bag (JB - mPow (mPick JB (e % nb))) qs)).card  ⊢ (long)
    simp only [Multiset.card_cons, Multiset.coe_card] at a3 b3
    --> a3 : (bag JA ps).length = (bag (JA - mPow (mPick JA (e / nb))) ps).length + 1
    --> b3 : (bag JB qs).length = (bag (JB - mPow (mPick JB (e % nb))) qs).length + 1  ⊢ (long)
    simp only [ha, hb, Option.elim, V, a2, b2, Multiset.erase_cons_head]
    generalize mLine _ = K at hK ⊢
    --> K : ℕ;  hK : K = 4 * path.ell (b - a) + path.ph (b - a)  ⊢ (long)
    generalize hc : min _ 63 = c
    --> c : ℕ;  hc : min ((l + (K / 4 - kLev (kStart s)) - (cut - (m + 1) * mSlope)) / 2199023255552) 63 = c
    --> ⊢ (long)
    have c0 : c < 64 := by simp [← hc]
    have c1 : mOdds c / 256 ≤ l + (K / 4 - kLev (kStart s)) := by
      grw [(Bits.Facts.out.2.1 c c0).2.1, ← hc, min_le_left, Nat.div_mul_le_self, Nat.sub_le]
    clear hc
    specialize @ih (t + 2) (JA - mPow (mPick JA (e / nb))) (JB - mPow (mPick JB (e % nb))) k (l + (K / 4 - kLev (kStart s)) - mOdds c / 256)
      (mMul E K (kLev τ - max (K / 4) (kLev (kStart s)))) (mMul E' K 0) (by omega) (by omega) (by omega)
    refine .odds c _ c0 ?_ (fun a h => ih.congr ?_) ?_
    rotate_left; simp [h]; simp +contextual [h0]
    --> ⊢ ↑(pw ↑l) * wt E * (ray s τ (b - a) * wires (ray s τ) φ m ↑(bag (JA - mPow (mPick JA (e / nb))) ps) ↑(bag (JB - mPow (mPick JB (e % nb))) qs)) = ↑(pw ↑(mOdds c / 256)) * (↑(pw ↑(l + (K / 4 - kLev (kStart s)) - mOdds c / 256)) * wt (mMul E K (kLev τ - max (K / 4) (kLev (kStart s)))) * wires (ray s τ) φ m ↑(bag (JA - mPow (mPick JA (e / nb))) ps) ↑(bag (JB - mPow (mPick JB (e % nb))) qs))
    obtain ⟨k1, k2⟩ : path.ell (b - a) = K / 4 ∧ path.ph (b - a) = K % 4 := by coords hK, Ker.ph_lt (b - a)
    have (u v w) (h : u ≤ v) : max w v - u = w - u + (v - max w u : ℕ) := by clear * - h; omega
    rw [ray, k1, k2, this _ _ _ (Ker.lev_mono (by omega)), ← Ker.kLev_eq, ← I_pow_eq_pow_mod, Nat.cast_sub c1, wt_mul]
    --> ⊢ ↑(pw ↑l) * wt E * (I ^ K * ↑(pw ↑(K / 4 - kLev (kStart s) + …)) * …) = ↑(pw ↑(mOdds c / 256)) * (↑(pw (↑(l + (K / 4 - kLev (kStart s))) - ↑(mOdds c / 256))) * (wt E * (I ^ K * ↑(pw ↑(kLev τ - max (K / 4) (kLev (kStart s)))))) * wires (ray s τ) φ m ↑(bag (JA - mPow (mPick JA (e / nb))) ps) ↑(bag (JB - mPow (mPick JB (e % nb))) qs))
    have := ofReal_ne_zero.2 (pw_pos (mOdds c / 256 : ℕ)).ne'
    --> this : ↑(pw ↑(mOdds c / 256)) ≠ 0
    push_cast [pw_sub, pw_add]; /-> ⊢ ↑(pw ↑l) * wt E * (I ^ K * (↑(pw ↑(K / 4 - kLev (kStart s))) * …) * …) = ↑(pw ↑(mOdds c / 256)) * (↑(pw ↑l) * ↑(pw ↑(K / 4 - kLev (kStart s))) / ↑(pw ↑(mOdds c / 256)) * (wt E * (I ^ K * ↑(pw ↑(kLev τ - max (K / 4) (kLev (kStart s)))))) * wires (ray s τ) φ m ↑(bag (JA - mPow (mPick JA (e / nb))) ps) ↑(bag (JB - mPow (mPick JB (e % nb))) qs)) -/ field

structure Aimed (R : Rec) (g : Born) (ps : List Site) (J aim : ℕ) (a D : Site) : Prop where
  ok : R.Ok shapes
  lay : Lay R.a R.e (R.A + R.m) g ps J
  tip : End R.may g ps J (aim % 16) a
  dir : At (2 ^ 20) (aim / 16) D

def Rec.shot (R : Rec) (J t x : ℕ) (d : Draw) : ℕ :=
  let e := mUni d t x 16384 (R.na * R.nd)
  if R.may = 0 then mPick J (e / R.nd) + 16 * kBall R.s (e % R.nd) else e / R.nd + 16 * kSquare 1 (e % R.nd)

theorem Lay.shot {G C p z N E} {F : ℕ → ℕ → Draw → ℕ} (hg : Lay R.a R.e (R.A + R.m) g ps J) (ok : R.Ok shapes) (t M : ℕ)
    (hG : Lin (fun h : Born => Typ shapes.leaves n η j h.2) G) (hp : Holds p ps) (hC : Counts C ps)
    (h0 : ∀ aim, R.may ≠ 0 ∧ ps.length ≤ aim % 16 ∨ R.s < kM1 ∧ R.may < C (mAdd (p (aim % 16)) (aim / 16)) → ∀ x d, F aim x d = out f)
    (h1 : ∀ aim a D, Aimed R g ps J aim a D → ¬ps.length ≤ aim % 16 ∧ ¬(R.s < kM1 ∧ R.may < C (mAdd (p (aim % 16)) (aim / 16))) →
      Gets f T M (t + 1) e (F aim) z (G (aimed R g a D Φ)))
    (k : ∀ x d c y, R.shot J t x d = c → x / 16384 = y → E x d = F c y d := by pull₂)
    (ht : N = M * 16384 ∧ 0 < M ∧ c ≤ t ∧ t < T := by omega) : Gets f T N c e E z (G (link shapes.leaves R g · Φ)) := by
  obtain ⟨b1, b2, -, b3, -, b4, -⟩ := ok.le
  --> b1 : R.s < kS ∧ 0 < R.b ∧ R.b ≤ R.a;  b2 : R.a + R.b ≤ 12;  b3 : 0 < R.na;  b4 : 0 < R.nd
  have := Nat.mul_pos b3 b4
  --> this : 0 < R.na * R.nd
  refine .congr ?_ fun x d => k x d _ _ rfl rfl
  --> ⊢ Gets f T N c e (fun x d => F (R.shot J t x d) (x / 16384) d) z (G fun x => link shapes.leaves R g x Φ)
  unfold Rec.shot
  --> ⊢ Gets f T N c e (fun x d => F (have e := mUni d t x 16384 (R.na * R.nd); if R.may = 0 then mPick J (e / R.nd) + 16 * kBall R.s (e % R.nd) else e / R.nd + 16 * kSquare 1 (e % R.nd)) (x / 16384) d) z …
  refine .uni t 16384 (R.na * R.nd) M (fun e => (tips R.may J ps)[e / R.nd]?.elim 0 fun a => G (aimed R g a (R.dir (e % R.nd)) Φ)) ?_ fun e he => ?_
  --> ⊢ … = avg (R.na * R.nd) fun e => (tips R.may J ps)[e / R.nd]?.elim 0 fun a => G (aimed R g a (R.dir (e % R.nd)) Φ)
  · rw [link_eq hG, hg.sum, avg, sum_div_mod _ _ fun u i => (tips R.may J ps)[u]?.elim 0 fun a => G (aimed R g a (R.dir i) Φ)]
    --> ⊢ ((↑(R.na * R.nd))⁻¹ * ∑ e ∈ range (if R.may = 0 then R.A + R.m else R.a), (tips R.may J ps)[e]?.elim 0 fun a => ∑ i ∈ range R.nd, G (aimed R g a (R.dir i) Φ)) = (↑(R.na * R.nd))⁻¹ * ∑ c ∈ range R.na, ∑ z ∈ range R.nd, (tips R.may J ps)[c]?.elim 0 fun a => G (aimed R g a (R.dir z) Φ)
    exact congrArg _ (sum_congr rfl fun u _ => by cases (tips R.may J ps)[u]? <;> simp)
  --> h1 : ∀ (aim : ℕ) (a D : Site), Aimed R g ps J aim a D → … → Gets f T M (t + 1) e✝ (F aim) z (G (aimed R g a D Φ))
  --> he : e < R.na * R.nd
  --> ⊢ Gets f T M (t + 1) e✝ (F (if R.may = 0 then … else …)) z ((tips R.may J ps)[e / R.nd]?.elim 0 fun a => G (aimed R g a (R.dir (e % R.nd)) Φ))
  obtain ⟨hu, k⟩ := hg.tip (le_self_add.trans b2) ((Nat.div_lt_iff_lt_mul b4).2 he) rfl
  --> hu : (if R.may = 0 then mPick J (e / R.nd) else e / R.nd) < R.a
  --> k : ((tips R.may J ps)[e / R.nd]? = none ∧ R.may ≠ 0 ∧ ps.length ≤ if R.may = 0 then mPick J (e / R.nd) else e / R.nd) ∨ ∃ a, (tips R.may J ps)[e / R.nd]? = some a ∧ End R.may g ps J (if R.may = 0 then mPick J (e / R.nd) else e / R.nd) a
  have hi := e.mod_lt b4
  --> hi : e % R.nd < R.nd
  generalize e % R.nd = i, e / R.nd = e at *
  --> h1 : ∀ (aim : ℕ) (a D : Site), Aimed R g ps J aim a D → … → Gets f T M (t + 1) e✝¹ (F aim) z (G (aimed R g a D Φ))
  --> he : e✝ < R.na * R.nd;  i : ℕ;  hu : (if R.may = 0 then mPick J e else e) < R.a
  --> k : ((tips R.may J ps)[e]? = none ∧ R.may ≠ 0 ∧ ps.length ≤ if R.may = 0 then mPick J e else e) ∨ ∃ a, (tips R.may J ps)[e]? = some a ∧ End R.may g ps J (if R.may = 0 then mPick J e else e) a
  --> hi : i < R.nd
  --> ⊢ Gets f T M (t + 1) e✝¹ (F (if R.may = 0 then mPick J e + 16 * kBall R.s i else e + 16 * kSquare 1 i)) z ((tips R.may J ps)[e]?.elim 0 fun a => G (aimed R g a (R.dir i) Φ))
  generalize ha : (if R.may = 0 then mPick J e + _ else _) = aim
  --> aim : ℕ;  ha : (if R.may = 0 then mPick J e + 16 * kBall R.s i else e + 16 * kSquare 1 i) = aim
  --> ⊢ Gets f T M (t + 1) e✝¹ (F aim) z ((tips R.may J ps)[e]?.elim 0 fun a => G (aimed R g a (R.dir i) Φ))
  have ⟨hu, hD⟩ : (if R.may = 0 then mPick J e else e) = aim % 16 ∧ At (2 ^ 20) (aim / 16) (R.dir i) := by
    unfold Rec.dir Rec.nd at *; split_ifs at hi ha hu ⊢
    --> b4 : 0 < if R.may = 0 then kCount R.s else 9;  this : 0 < R.na * if R.may = 0 then kCount R.s else 9
    --> he : e✝ < R.na * if R.may = 0 then kCount R.s else 9;  h✝ : R.may = 0;  hi : i < kCount R.s
    --> ha : mPick J e + 16 * kBall R.s i = aim;  hu : mPick J e < R.a
    --> ⊢ mPick J e = aim % 16 ∧ At (2 ^ 20) (aim / 16) (Ker.pt R.s i)
    · coords Ker.kBall_eq b1.1 hi, ha, hu, b2
    --> b4 : 0 < if R.may = 0 then kCount R.s else 9;  this : 0 < R.na * if R.may = 0 then kCount R.s else 9
    --> he : e✝ < R.na * if R.may = 0 then kCount R.s else 9;  h✝ : ¬R.may = 0;  hi : i < 9
    --> ha : e + 16 * kSquare 1 i = aim;  hu : e < R.a
    --> ⊢ e = aim % 16 ∧ At (2 ^ 20) (aim / 16) (Ker.square 1 i)
    · coords Ker.kSquare_eq (r := 1) (by simp) hi, ha, hu, b2
  obtain ⟨k, l⟩ | ⟨a, k, A⟩ := hu ▸ k <;> rw [k]
  --> k : (tips R.may J ps)[e]? = none;  l : R.may ≠ 0 ∧ ps.length ≤ aim % 16
  --> ⊢ Gets f T M (t + 1) e✝¹ (F aim) z (none.elim 0 fun a => G (aimed R g a (R.dir i) Φ))
  · exact .out rfl (h0 _ (.inl l))
  --> a : Site;  k : (tips R.may J ps)[e]? = some a;  A : End R.may g ps J (aim % 16) a
  --> ⊢ Gets f T M (t + 1) e✝¹ (F aim) z ((some a).elim 0 fun a => G (aimed R g a (R.dir i) Φ))
  refine by_cases (fun k => .out (hG.eq_zero fun h hh => ?_) (h0 _ (.inr k))) fun k =>
    h1 _ _ _ ⟨ok, hg, A, hD⟩ ⟨(List.getElem?_eq_some_iff.1 A.get).1.not_ge, k⟩
  --> k : R.s < kM1 ∧ R.may < C (mAdd (p (aim % 16)) (aim / 16));  h : Born
  --> hh : Typ shapes.leaves n η j h.2  ⊢ aimed R g a (R.dir i) Φ h = 0
  refine mul_eq_zero_of_right _ (Multiset.sum_eq_zero (Multiset.forall_mem_map_iff.2 fun b hb => timed_zero k.1 (k.2.trans_le ?_)))
  --> b : Site;  hb : b ∈ ends shapes.leaves R.may h.2
  --> ⊢ C (mAdd (p (aim % 16)) (aim / 16)) ≤ touch shapes.leaves g.2 h.2 (a + R.dir i - b)
  replace hb : b ∈ shapes.leaves.sitesOf h.2.leaves := by unfold ends at hb; split at hb; /-> h✝ : R.may = 0;  hb : b ∈ h.2.legs -/ exacts [hh.sub hb, hb]
  have ha := List.mem_of_getElem? A.get
  --> ha : a ∈ ps
  rw [hC _ (a + R.dir i) (by coords hD, (hp _ _ A.get).2, (hg.fits a ha a ha).1, b2), touch_eq hg.sites (Multiset.coe_toList _).symm]
  --> ⊢ halo ps (a + R.dir i) ≤ (List.map (halo ps) (List.map (fun x => x + (a + R.dir i - b)) (shapes.leaves.sitesOf h.2.leaves).toList)).sum
  exact List.le_sum_of_mem (List.mem_map_of_mem (List.mem_map.2 ⟨b, by simpa⟩))

theorem Aimed.hit {F nb born cut} (A : Aimed R g ps JA aim a D) (hh : Lay R.b R.f (R.B + R.m) h qs JB) (ok : X.Ok ps qs) (hT : t + 1024 ≤ T)
    (hn : qs.length = nb) (hb : max g.1 h.1 = born) (H : ∀ S J o O τ l, Moves o O qs → let z : Born := (τ + 1, ⟨g.2.leaves + (shift O h.2).leaves, l⟩)
      Lay (R.a + R.b) (R.e + R.f) (R.A + R.B) z (qs.map (· + O) ++ ps) J → Gets f T 1 (t + 1024) 0 (fun _ => F S J o τ) (wt S) (Φ z)) :
    Gets f T 268435456 (t + 51) 256 (X.hit R f t S aim JA JB nb born cut F) (wt S) (aimed R g a D Φ h) := by
  subst hn hb
  --> ⊢ Gets f T 268435456 (t + 51) 256 (X.hit R f t S aim JA JB qs.length (max g.1 h.1) cut F) (wt S) (aimed R g a D Φ h)
  obtain ⟨-, b1, b2, -, b3, -, b4⟩ := A.ok.le
  --> b1 : R.a + R.b ≤ 12;  b2 : R.m ≤ 144;  b3 : 0 < R.nb;  b4 : 0 < R.nt
  have b5 := And.intro A.lay.len.1 hh.len.1
  --> b5 : ps.length ≤ R.a ∧ qs.length ≤ R.b
  unfold View.hit
  refine .uni (t + 51) 128 R.nb 2097152 _ (congrArg (_ * ·) (hh.sum _)) fun e he => ?_
  --> e : ℕ;  he : e < R.nb  ⊢ (long)
  generalize hv : (if R.may = 0 then mPick JB e else e) = v
  --> v : ℕ;  hv : (if R.may = 0 then mPick JB e else e) = v  ⊢ (long)
  obtain ⟨-, ⟨k, -, l⟩ | ⟨b, k, B⟩⟩ := hh.tip (by omega) he hv <;> rw [k]
  --> k : (tips R.may JB qs)[e]? = none;  l : qs.length ≤ v  ⊢ (long)
  · exact .out rfl (by simp [l])
  --> b : Site;  k : (tips R.may JB qs)[e]? = some b;  B : End R.may h qs JB v b  ⊢ (long)
  clear hv he k
  have ha := List.mem_of_getElem? A.tip.get
  --> ha : a ∈ ps  ⊢ (long)
  have hb := List.mem_of_getElem? B.get
  --> hb : b ∈ qs  ⊢ (long)
  have fit := A.lay.fits.join hh.fits ha hb A.dir.1
  --> fit : Fits (R.a + R.b) (List.map (fun x => x + (a + D - b)) qs ++ ps)  ⊢ (long)
  have mem {x} (h : x ∈ qs) := List.mem_append_left ps (List.mem_map_of_mem (f := (· + (a + D - b))) h)
  --> mem : ∀ {x : Site}, x ∈ qs → x + (a + D - b) ∈ List.map (fun x => x + (a + D - b)) qs ++ ps  ⊢ (long)
  have ho : Moves (X.p (aim % 16) + aim / 16 - X.w v) (a + D - b) qs :=
    ⟨by (coords A.dir, (ok.p _ _ A.tip.get).2, (ok.w _ _ B.get).2, (A.lay.fits a ha a ha).1, (hh.fits b hb b hb).1, b1),
      fun x h => by coords (fit _ (mem h) _ (mem h)).1, b1⟩
  generalize X.p _ + _ - _ = o at ho ⊢
  --> o : ℕ;  ho : Moves o (a + D - b) qs  ⊢ (long)
  obtain ⟨C, hC, e⟩ := ok.ov
  --> C : ℕ → ℕ;  hC : Counts C ps;  e : ∀ (o : ℕ), X.ov o = ∑ v ∈ range qs.length, C (mAdd (X.w v) o)
  --> ⊢ (long)
  rw [e, ← qs.length_map, (ok.w.move ho).sum hC, ← touch_eq A.lay.sites hh.sites, List.length_map, Option.elim]
  simp only [(List.getElem?_eq_some_iff.1 B.get).1.not_ge, false_or]
  by_cases k : R.s < kM1 ∧ R.may < touch shapes.leaves g.2 h.2 (a + D - b) <;> simp only [k, and_self, if_true, if_false]
  --> k : R.s < kM1 ∧ R.may < touch shapes.leaves g.2 h.2 (a + D - b)
  --> ⊢ Gets f T 2097152 (t + 51 + 1) 256 (fun y d => out f) (wt S) (timed R g h a D Φ b)
  · exact .out (timed_zero k.1 k.2) fun _ _ => rfl
  --> k : ¬(R.s < kM1 ∧ R.may < touch shapes.leaves g.2 h.2 (a + D - b))  ⊢ (long)
  replace k : touch shapes.leaves g.2 h.2 (a + D - b) ≤ 12 * 12 := (Multiset.countP_le_card ..).trans (by
    --> ⊢ (shapes.leaves.sitesOf g.2.leaves ×ˢ shapes.leaves.sitesOf h.2.leaves).card ≤ 12 * 12
    simp only [Multiset.card_product, A.lay.sites, hh.sites, Multiset.coe_card]; /-> ⊢ ps.length * qs.length ≤ 12 * 12 -/ gcongr <;> omega)
  refine .rand (t + 52) R.nt fun i _ => ?_
  --> i : ℕ;  x✝ : i < R.nt  ⊢ (long)
  have hτ := (kStart R.s).le_add_right i
  --> hτ : kStart R.s ≤ kStart R.s + i  ⊢ (long)
  generalize kStart R.s + i = τ, hK : (if R.may = 0 then mLine _ else 2) = K at hτ ⊢
  --> τ K : ℕ;  hK : (if R.may = 0 then mLine (aim / 16) else 2) = K;  hτ : kStart R.s ≤ τ  ⊢ (long)
  replace hK : (kLev τ < K / 4 ↔ R.may = 0 ∧ path.lev τ < path.ell D) ∧ (if R.may = 0 then path.ph D else 2) = K % 4 := by
    rw [Ker.kLev_eq]; /-> ⊢ (path.lev τ < K / 4 ↔ R.may = 0 ∧ path.lev τ < path.ell D) ∧ (if R.may = 0 then path.ph D else 2) = K % 4 -/ split_ifs at hK ⊢ with k <;> coords k, hK, Ker.ph_lt D, At.line (z := aim / 16) (a := D) (by coords A.dir)
  by_cases l : τ < max g.1 h.1 ∨ R.may = 0 ∧ path.lev τ < path.ell D <;> simp only [hK, ← or_assoc, l, true_or, false_or, if_true, if_false]
  --> l : τ < max g.1 h.1 ∨ R.may = 0 ∧ path.lev τ < path.ell D
  --> ⊢ Gets f T 2097152 (t + 52 + 1) 256 (fun x d => if X.Ln (R.m - (1 - R.may)) d (t + 200) 1 x (S / 4) 0 (if R.may = 0 then JA - mPow (aim % 16) else JA) (if R.may = 0 then JB - mPow v else JB) 1 0 R.A R.B qs.length (kLev (kStart R.s)) cut o = 0 then out f else out f) (wt S) 0
  · exact .out rfl (by simp)
  --> l : ¬(τ < max g.1 h.1 ∨ R.may = 0 ∧ path.lev τ < path.ell D)  ⊢ (long)
  rw [placed, hK.2, ← I_pow_eq_pow_mod, ← Ker.kLev_eq, tie, A.tip.legs, shift, B.legs, move, Multiset.map_coe, ← bag_map]
  clear l hK
  have {a b c e V : ℂ} (h : a * b = e) : a * (b * (c * V)) = c * (e * V) := by rw [← h]; /-> ⊢ a * (b * (c * V)) = c * (a * b * V) -/ ring
  refine .core (touch shapes.leaves g.2 h.2 (a + D - b) - R.may) (t + 53) τ (z' := pw (S / 4 : ℕ) * wt (mMul (mMul 0 K (kLev τ - kLev (kStart R.s))) S 0))
    (V' := wires ..) (by refine this ?_; rw [wt_mul, wt_mul]; simp [wt]; ring) ?_ ?_
  swap; simp
  refine ((ok.lines (F := fun J S d => if J = 0 then out f else F (S - 1) (J - 1) o τ d) (t1 := t + 1024) (t := t + 200) (k := 1) (E' := 0) (o := o)
    (nb := qs.length) (cut := cut) (by simp; omega) (fun u v x y hx hy => ?_) (by simp) (fun JA JB S hA hB => ?_) (A.tip.len A.lay)
    (by simpa [bag_map] using B.len hh) (by omega)).mono rfl).congr (by simp)
  --> B : End R.may h qs JB v✝ b;  u : ℕ;  x y : Site;  hx : ps[u]? = some x
  --> hy : (List.map (fun x => x + (a + D - b)) qs)[v]? = some y  ⊢ At (2 ^ 24) (X.w v + o - X.p u) (y - x)
  · rw [List.getElem?_map, Option.map_eq_some_iff] at hy
    --> hy : ∃ a_1, qs[v]? = some a_1 ∧ a_1 + (a + D - b) = y
    obtain ⟨y, hy, rfl⟩ := hy
    --> hy : qs[v]? = some y  ⊢ At (2 ^ 24) (X.w v + o - X.p u) (y + (a + D - b) - x)
    coords b1, ho.1.2, (ok.p _ _ hx).2, (ok.w _ _ hy).2, (fit _ (mem (List.mem_of_getElem? hy)) x (by simp [List.mem_of_getElem? hx])).2
  --> A : Aimed R g ps JA✝ aim a D;  hh : Lay R.b R.f (R.B + R.m) h qs JB✝;  B : End R.may h qs JB✝ v b
  --> hA : (bag JA ps).length = R.A ∧ JA < 32 ^ ps.length
  --> hB : (bag JB (List.map (fun x => x + (a + D - b)) qs)).length = R.B ∧ JB < 32 ^ (List.map (fun x => x + (a + D - b)) qs).length
  --> ⊢ (long)
  have e := bag_append (K := JA) (ps := ps) hB.2
  --> e : bag (JB + 32 ^ (List.map (fun x => x + (a + D - b)) qs).length * JA) (List.map (fun x => x + (a + D - b)) qs ++ ps) = bag JB (List.map (fun x => x + (a + D - b)) qs) ++ bag JA ps
  --> ⊢ (long)
  rw [List.length_map] at e hB
  --> hB : (bag JB (List.map (fun x => x + (a + D - b)) qs)).length = R.B ∧ JB < 32 ^ qs.length
  --> e : bag (JB + 32 ^ qs.length * JA) … = …  ⊢ (long)
  simp only [Nat.succ_ne_zero, if_false, Nat.add_sub_cancel, mPow_eq (show qs.length ≤ 12 by omega)]
  --> ⊢ Gets f T 1 (t + 1024) 0 (fun x d => F S (JB + 32 ^ qs.length * JA) o τ d) (wt S) (Φ (τ + 1, { leaves := (Mach.cut R.may g.2 a).leaves + Multiset.map (fun x => (x.1, x.2 + (a + D - b))) (Mach.cut R.may h.2 b).leaves, legs := ↑(bag JA ps) + ↑(bag JB (List.map (fun x => x + (a + D - b)) qs)) }))
  have s : shapes.leaves.sitesOf (g.2.leaves + (shift (a + D - b) h.2).leaves) = (qs.map (· + (a + D - b)) ++ ps : List _) := by
    simp [shift, A.lay.sites, hh.sites, move, List.perm_append_comm]
  --> s : shapes.leaves.sitesOf (g.2.leaves + (shift (a + D - b) h.2).leaves) = ↑(List.map (fun x => x + (a + D - b)) qs ++ ps)
  rw [Multiset.add_comm (bag JA ps : Multiset Site), Multiset.coe_add, ← e]
  --> ⊢ Gets f T 1 (t + 1024) 0 … (wt S) (Φ (τ + 1, { leaves := …, legs := ↑(bag (JB + 32 ^ qs.length * JA) (List.map (fun x => x + (a + D - b)) qs ++ ps)) }))
  refine H _ _ _ _ _ _ ho ⟨⟨fun x k => (Multiset.mem_add.1 k).elim (A.lay.typ.mem x) fun k => (by obtain ⟨x, l, rfl⟩ := Multiset.mem_map.1 k; /-> x : (Leaf × ℕ) × Site;  l : x ∈ h.2.leaves;  k✝ : (x.1, x.2 + (a + D - b)) ∈ (τ + 1, { leaves := g.2.leaves + (shift (a + D - b) h.2).leaves, legs := ↑(bag (JB + 32 ^ qs.length * JA) (List.map (fun x => x + (a + D - b)) qs ++ ps)) }).2.leaves;  k : (x.1, x.2 + (a + D - b)) ∈ (shift (a + D - b) h.2).leaves  ⊢ (x.1, x.2 + (a + D - b)).1 ∈ shapes.leaves.all -/ exact hh.typ.mem x l),
    by rw [s]; exact bag_subset, by simp [s]; omega, by simp [e]; omega, by simp [shift, A.lay.typ.eta, hh.typ.eta]⟩, fit, s, rfl, by simpa using cat_lt hB.2 hA.2⟩

end

end Mach
end

section -- Mach.State
/-! The state of the machine, and its program in pieces. -/

namespace Mach

open Finset H Fl Numerics Prob Chance Complex
open Shape (shapes)

set_option maxHeartbeats 200000

noncomputable section

structure Led where
  (KK tau modes legs : ℕ)
  a : ℕ → ℕ

def Led.nil : Led := ⟨0, 0, 0, 0, fun _ => 0⟩

def Led.cons (L : Led) (a K j : ℕ) : Led :=
  ⟨K + mPow (sSize (mCode a / 8)) * L.KK, mTilt a j + L.tau, a / 8 % 16 + L.modes, j + L.legs, fun t => if t = 0 then a else L.a (t - 1)⟩

structure St where
  L : Led
  (pars G J : ℕ)
  p : ℕ → ℕ

def St.pos (σ : St) (v : ℕ) : ℕ := args% 12 (hArg v) σ.p

def St.view (σ : St) (n k : ℕ) : View := ⟨fun v => σ.pos (n + v), σ.pos, fun o => args% 12 (mOverlap o (n + k) n) σ.p,
  fun m d t k x l E JA JB mode lev A B nb top cut o => args% 12 (mLinesP m d t k x l E JA JB mode lev A B nb top cut o n) σ.p⟩

def pair (qa qb : ℕ) : View := ⟨mSite qa, mSite qb, fun o => ∑ v ∈ range (sSize (qb / 8)), mHalo qa (mSite qa 0) (mAdd (mSite qb v) o),
  (mLinesQ · · · · · · · · · · · · · · · · · qa qb)⟩

structure Prog where
  μ : ℕ
  (Up Down : Draw → (t x μ s n η j : ℕ) → ℕ)
  Pick : Draw → (t x k n η j : ℕ) → ℕ
  (Head Legs : ℕ → ℕ → ℕ)
  Eval : Draw → (t tau ph w c pars JJ : ℕ) → (ℕ → ℕ) → ℕ
  go : (f t : ℕ) → List ℕ → ℕ → St → Draw → ℕ

namespace Prog

variable (M : Prog) (f t : ℕ)

def next (r : List ℕ) (S : ℕ) (σ : St) (d : Draw) : ℕ := if f = 0 then 0 else M.go (f - 1) (t + 1024) r S σ d

def stop (S : ℕ) (L : Led) (pars c : ℕ) (d : Draw) : ℕ := 64 * f + if L.modes = 0 ∧ L.legs < hCut c then 1099511627776 else
  M.Eval d (t + 17) (L.tau + 175921860444160 * (12 - c)) (S % 4) (pPw (S / 4) / 4194304) c pars L.KK L.a

def up (S : ℕ) (L : Led) (pars c s n η j : ℕ) (F : ℕ → ℕ → Draw → ℕ) (x : ℕ) (d : Draw) : ℕ :=
  let k := M.Up d (t + 1) (x % 1073741824) M.μ s n η j
  if k = 0 then out f else if k = 1 then M.stop f t S L pars c d else F k (x / 1073741824) d

def pick (k n η j : ℕ) (F : (a K x : ℕ) → Draw → ℕ) (x : ℕ) (d : Draw) : ℕ :=
  let e := M.Pick d (t + 35) (x % 4294967296) k n η j
  if e = 0 then out f else if e = 1 then 0 else F (M.Head k e + x / 4294967296 % 8) (M.Legs k e) (x / 4294967296 / 8) d

/-- `N k l` pops `k` words and pushes `l`. -/
def body (r : ℕ → ℕ) (S : ℕ) (σ : St) (N : ℕ → List ℕ → ℕ → St → Draw → ℕ) (d : Draw) : ℕ :=
  let c := r 0 / 8
  let R := unpack c
  let n := σ.G % 16
  let x := randint d t (if r 0 % 8 < 2 then 2251799813685248 else if r 0 % 8 = 2 then 16384 else if r 0 % 8 = 3 then 268435456 else 1073741824)
  if r 0 % 8 < 2 then
    let h := if r 0 % 8 = 0 then c / 16384 else c
    let j := h / 64 % 256 + R.m
    let k := M.Down d (t + 18) (x % 65536) M.μ R.s (h % 16) (h / 16 % 4) j
    if k = 0 then out f else if k < 3 then M.pick f t k (h % 16) (h / 16 % 4) j (fun a K _ => let n := sSize (mCode a / 8)
      N 1 [] S ⟨σ.L.cons a K j, 2 * σ.pars, n + 16, K, fun v => if v < n then mSite (mCode a) v else σ.pos (v - n)⟩) (x / 65536) d
    else N 1 [8 * k, 8 * k + 2] S σ d
  else if r 0 % 8 = 2 then
    let aim := R.shot σ.J (t + 17) x d
    if n ≤ aim % 16 ∨ R.s < kM1 ∧ R.may < args% 12 (mTouch (mAdd (σ.pos (aim % 16)) (aim / 16)) n 0) σ.p then out f
    else N 1 [8 * c + 1, 8 * c + 3, aim, σ.G, σ.J] S σ d
  else if r 0 % 8 = 3 then (σ.view n (r 2 % 16)).hit R f t S (r 1) (r 3) σ.J n (max (r 2 / 256) (σ.G / 256)) (mCut M.μ σ.L.modes σ.L.legs c)
    (fun S J o τ => N 4 [] S ⟨σ.L, mFlip (σ.G / 16 % 16) σ.pars o, σ.G % 256 + r 2 % 256 + 256 * (τ + 1), J, fun v => if v < n then mAdd (σ.p v) o else σ.p v⟩) x d
  else M.up f t S σ.L σ.pars (σ.G / 16 % 16) R.s (R.a + R.b) (R.e + R.f) (R.A + R.B) (fun k _ => N 1 [8 * k + 2, 8 * k + 4] S σ) x d

def meet (S c aim a J j b K : ℕ) : ℕ → Draw → ℕ :=
  let R := unpack c
  let n := sSize (mCode b / 8)
  let L := (Led.nil.cons a J j).cons b K (R.B + R.m)
  (pair (mCode a) (mCode b)).hit R 62 t S aim J K n 0 (mCut M.μ L.modes L.legs c) fun S J o τ => M.next 62 t [8 * c + 4] S
    ⟨L, mFlip 1 0 o, n + 16 + (sSize (mCode a / 8) + 16) + 256 * (τ + 1), J, fun v => if v < n then mAdd (mSite (mCode b) v) o else mSite (mCode a) (v - n)⟩

def first (S a J j c x : ℕ) (d : Draw) : ℕ :=
  let R := unpack c
  let q := mCode a
  let aim := R.shot J (t + 17) x d
  let k := if R.may ≠ 0 ∧ sSize (q / 8) ≤ aim % 16 ∨ R.s < kM1 ∧ R.may < mHalo q (mSite q 0) (mAdd (mSite q (aim % 16)) (aim / 16)) then 0
    else M.Down d (t + 18) (x / 16384 % 65536) M.μ R.s R.b R.f (R.B + R.m)
  if k = 0 then out 62 else if k < 3 then M.pick 62 t k R.b R.f (R.B + R.m) (M.meet t S c aim a J j) (randint d (t + 34) 9223372036854775808) d
  else M.next 62 t [8 * k, 8 * k + 2, 8 * c + 3, aim, sSize (q / 8) + 16, J, 8 * c + 4] S ⟨.cons .nil a J j, 0, sSize (q / 8) + 16, J, mSite q⟩ d

def run (S n η j head J : ℕ) (d : Draw) : ℕ :=
  let y := randint d t 9223372036854775808
  M.up 62 t S (.cons .nil (head + y % 8) J j) 0 1 0 n η j (M.first t S (head + y % 8) J j) (y / 8) d

end Prog

variable (ent : ℕ → Leaf → Prop)

inductive Book : List (Leaf × ℕ) → Led → Prop
  | nil : Book [] .nil
  | cons {l L a K i σ} : Done shapes ent a K i → σ < 8 → Book l L → Book ((i, σ) :: l) (L.cons (a + σ) K i.j)

abbrev Placed := List ((Leaf × ℕ) × Site)

def bits : Placed → ℕ
  | [] => 0
  | x :: l => par x.2 + 2 * bits l

structure Has (σ : St) (l : Placed) (ps : List Site) : Prop where
  book : Book ent (l.map (·.1)) σ.L
  pars : σ.pars = bits l
  holds : Holds σ.p ps

/-- The newest group is `g`, with the leaves `l` and the sites `ps`. Below them are `l0` and `ps0`. -/
structure Made (n η j : ℕ) (g : Born) (σ : St) (l l0 : Placed) (ps ps0 : List Site) : Prop where
  lay : Lay n η j g ps σ.J
  leaves : g.2.leaves = l
  G : σ.G = ps.length + 16 * l.length + 256 * g.1 ∧ l.length ≤ n
  has : Has ent σ (l ++ l0) (ps ++ ps0)

structure Lone (n η j a K : ℕ) (i : Leaf) (σ : ℕ) : Prop where
  lay : Lay n η j (single shapes i σ) (spots (mCode a / 8) (mCode a % 8)) K
  book {l L} : Book ent l L → Book ent ((i, σ) :: l) (L.cons a K j)
  pos : 1 ≤ n
  le : sSize (mCode a / 8) ≤ 12

variable {ent} {a K k n η j o q q' : ℕ} {i : Leaf} {l l0 : Placed} {ps qs : List Site} {O : Site} {σ : St} {L : Led}

theorem mFlip_eq (h : At (2 ^ 24) o O) : mFlip l.length (bits (l ++ l0)) o = bits (l.map (fun x => (x.1, x.2 + O)) ++ l0) := by
  have : (o + o / 4294967296) % 2 = par O := by
    have := h.halves.2
    --> this : ↑(o / 4294967296) = O.2 + 2 ^ 24
    generalize o / _ = y at *
    --> y : ℕ;  this : ↑y = O.2 + 2 ^ 24  ⊢ (o + y) % 2 = par O
    coords this, h.2
  induction l with
  --> ⊢ mFlip [].length (bits ([] ++ l0)) o = bits (List.map (fun x => (x.1, x.2 + O)) [] ++ l0)
  | nil => rw [mFlip]; /-> ⊢ (if [].length = 0 then bits ([] ++ l0) else (bits ([] ++ l0) + o + o / 4294967296) % 2 + 2 * mFlip ([].length - 1) (bits ([] ++ l0) / 2) o) = … -/ rfl
  | cons x l ih =>
    --> x : (Leaf × ℕ) × Site;  l : List ((Leaf × ℕ) × Site)
    --> ih : mFlip l.length (bits (l ++ l0)) o = bits (List.map (fun x => (x.1, x.2 + O)) l ++ l0)
    --> ⊢ mFlip (x :: l).length (bits (x :: l ++ l0)) o = bits (List.map (fun x => (x.1, x.2 + O)) (x :: l) ++ l0)
    rw [mFlip]; simp [bits, Nat.add_mul_div_left, Nat.div_eq_of_lt (par_lt _), ih, par_add, ← this, add_assoc, add_comm (2 * _)]
    --> ⊢ (par x.2 + (o + (o / 4294967296 + 2 * bits (l ++ l0)))) % 2 = (par x.2 + (o + o / 4294967296)) % 2
    generalize o / _ = y; clear * -; /-> y : ℕ  ⊢ (par x.2 + (o + (y + 2 * bits (l ++ l0)))) % 2 = (par x.2 + (o + y)) % 2 -/ omega

theorem Holds.pos (h : Holds σ.p ps) (k : ps.length ≤ 12) : Holds σ.pos ps := h.congr fun _ h => hArg_eq _ (h.trans_le k)

theorem Holds.view (h : Holds σ.p (qs ++ ps)) (k : qs.length ≤ 6 ∧ qs.length + ps.length ≤ 12) : (σ.view qs.length ps.length).Ok ps qs := by
  have := holds_append.1 (h.pos (by simp [k]))
  --> this : Holds σ.pos qs ∧ Holds (fun v => σ.pos (qs.length + v)) ps
  exact ⟨this.2, this.1, ⟨_, (holds_append.1 h).2.counts, fun _ => (mOverlap_eq k.1).trans (sum_congr rfl fun v h => by
    --> x✝ v : ℕ;  h : v ∈ range qs.length
    --> ⊢ mTouch (mAdd (σ.p v) x✝) (qs.length + ps.length) qs.length (σ.p 0) (σ.p 1) (σ.p 2) (σ.p 3) (σ.p 4) (σ.p 5) (σ.p 6) (σ.p 7) (σ.p 8) (σ.p 9) (σ.p 10) (σ.p 11) = ∑ v_1 ∈ range ps.length, mKing (mAdd ((σ.view qs.length ps.length).w v) x✝) (σ.p (qs.length + v_1))
    rw [mTouch_eq k.2, show (σ.view _ _).w v = _ from hArg_eq σ.p (by coords mem_range.1 h, k)])⟩,
    by intros; dsimp only [St.view, St.pos]; /-> m✝ : ℕ;  d✝ : Draw;  t✝ k✝ x✝ l✝ E✝ JA✝ JB✝ mode✝ lev✝ A✝ B✝ nb✝ top✝ cut✝ o✝ : ℕ  ⊢ (long) -/ rw [mLinesP]⟩

theorem typ_single (h : shapes.Mem i) (hk : k < 8) (hn : sSize i.c ≤ n) : Typ shapes.leaves n i.η i.j (single shapes i k).2 := by
  refine ⟨by simp [single, Shapes.mem_all, h, hk], fun _ => ?_, by simpa [single, Leaves.sitesOf], h.card_legs (x := (i, k)), rfl⟩
  --> x✝ : Site
  --> ⊢ x✝ ∈ (single shapes i k).2.legs → x✝ ∈ shapes.leaves.sitesOf (single shapes i k).2.leaves
  simpa [single, Leaves.sitesOf, move, Shapes.leaves] using fun v a _ b => ⟨v, a, b⟩

theorem Done.head (h : Done shapes ent a K i) (hk : k < 8) : shapes.Head ent (a + k) i ∧ (a + k) % 8 = k ∧ mCode (a + k) / 8 = i.c ∧ mCode (a + k) % 8 = k := by
  have := h.turn
  --> this : a % 8 = 0
  have e n (h : 8 ∣ n) : (a + k) / n = a / n := by obtain ⟨n, rfl⟩ := h; simp only [← Nat.div_div_eq_div_mul]; congr 1; /-> h : Done shapes ent a K i  ⊢ (a + k) / 8 = a / 8 -/ omega
  have H : shapes.Head ent (a + k) i := by
    refine ⟨h.1.1, ?_, ?_, ?_, ?_, ?_⟩ <;> rw [e _ (by simp)]
    --> ⊢ a / 8 % 16 = i.mode
    exacts [h.1.2, h.1.3, h.1.4, h.1.5, h.1.6]
  rw [mCode, show (a + k) / 512 % 536870912 = _ from H.c]
  --> ⊢ shapes.Head ent (a + k) i ∧ (a + k) % 8 = k ∧ ((a + k) % 8 + 8 * i.c) / 8 = i.c ∧ ((a + k) % 8 + 8 * i.c) % 8 = k
  exact ⟨H, by coords this, hk⟩

theorem bag_range (f : ℕ → Site) : (bag K ((List.range n).map f) : Multiset Site) = ∑ v ∈ range n, (K / 32 ^ v % 32) • {f v} := by
  induction n generalizing K f with
  --> ⊢ ↑(bag K (List.map f (List.range 0))) = ∑ v ∈ range 0, (K / 32 ^ v % 32) • {f v}
  | zero => rfl
  | succ n ih =>
    --> ih : ∀ {K : ℕ} (f : ℕ → Site), ↑(bag K (List.map f (List.range n))) = ∑ v ∈ range n, (K / 32 ^ v % 32) • {f v}
    --> ⊢ ↑(bag K (List.map f (List.range (n + 1)))) = ∑ v ∈ range (n + 1), (K / 32 ^ v % 32) • {f v}
    rw [List.range_succ_eq_map, List.map_cons, bag, List.map_map, ← Multiset.coe_add, ih, sum_range_succ', add_comm]
    --> ⊢ ∑ v ∈ range n, (K / 32 / 32 ^ v % 32) • {(f ∘ Nat.succ) v} + ↑(List.replicate (K % 32) (f 0)) = ∑ k ∈ range n, (K / 32 ^ (k + 1) % 32) • {f (k + 1)} + (K / 32 ^ 0 % 32) • {f 0}
    simp [Multiset.nsmul_singleton, Multiset.coe_replicate, pow_succ', Nat.div_div_eq_div_mul]

variable [Bits.Facts]

theorem pair_ok (h : sSize (q / 8) ≤ 12) (k : sSize (q' / 8) ≤ 12) : (pair q q').Ok (spots (q / 8) (q % 8)) (spots (q' / 8) (q' % 8)) :=
  ⟨holds_site h, holds_site k, ⟨_, counts_halo h, by simp [pair]⟩, by intros; dsimp only [pair]; /-> d✝ : Draw  ⊢ (long) -/ rw [mLinesQ]⟩

theorem Done.size (h : Done shapes ent a K i) : 0 < sSize i.c ∧ sSize i.c ≤ 12 := by
  coords Shape.size_bounds (mem_range.1 h.ok.mem.c), H.Num.Facts.out.1

theorem Done.lone (h : Done shapes ent a K i) (hk : k < 8) (hn : sSize i.c ≤ n) : Lone ent n i.η i.j (a + k) K i k := by
  have e := h.head hk
  --> e : shapes.Head ent (a + k) i ∧ (a + k) % 8 = k ∧ mCode (a + k) / 8 = i.c ∧ mCode (a + k) % 8 = k
  refine ⟨⟨typ_single h.ok.mem hk hn, ?_, ?_, ?_, by simpa [e] using h.lt⟩, .cons h hk, h.size.1.trans_le hn, by simp [e, h.size]⟩ <;> simp only [e, spots]
  --> ⊢ Fits n (List.map (fun v => H.turn k (shapes.site i.c v)) (List.range (sSize i.c)))
  · have (v : ℕ) : Ker.rad (_root_.H.turn k (shapes.site i.c v)) ≤ 32 := by simp only [Ker.rad_turn, Shape.shapes_site, sDig]; /-> ⊢ Ker.rad (↑(sX i.c / sPow v % 32), ↑(sY i.c / sPow v % 32)) ≤ 32 -/ (coords)
    exact List.forall_mem_map.2 fun u _ => List.forall_mem_map.2 fun v _ => by coords this u, this v, h.size, hn
  --> ⊢ shapes.leaves.sitesOf (single shapes i k).2.leaves = ↑(List.map (fun v => H.turn k (shapes.site i.c v)) (List.range (sSize i.c)))
  · simp [single, Leaves.sitesOf, move, Shapes.leaves]
    --> ⊢ ∑ x ∈ range (sSize i.c), {H.turn k (↑(sDig (sX i.c) x), ↑(sDig (sY i.c) x))} = ↑(List.map (fun v => H.turn k (↑(sDig (sX i.c) v), ↑(sDig (sY i.c) v))) (List.range (sSize i.c)))
    exact Multiset.bind_singleton ..
  --> ⊢ (single shapes i k).2.legs = ↑(bag K (List.map (fun v => H.turn k (shapes.site i.c v)) (List.range (sSize i.c))))
  · exact (sum_congr rfl fun v k => by rw [h.legs v (mem_range.1 k)]).trans (bag_range _).symm

theorem Book.enc (h : Book ent (l.map (·.1)) L) : ∃ i : ℕ → Leaf, code l.length (bits l) L.a i = (l.map fun x => (x.1, par x.2) : List _) ∧
    (∀ t < l.length, shapes.Head ent (L.a t) (i t) ∧ ∀ v < sSize (i t).c, L.KK / 32 ^ (∑ u ∈ range t, sSize (i u).c) / 32 ^ v % 32 = (i t).J v) ∧
    ∑ t ∈ range l.length, (i t).mode = L.modes ∧ ∑ t ∈ range l.length, (i t).j = L.legs ∧ ∏ t ∈ range l.length, tilt (i t) = mass l.length L.tau := by
  induction l generalizing L with
  --> h : Book ent (List.map (fun x => x.1) []) L
  --> ⊢ ∃ i, code [].length (bits []) L.a i = ↑(List.map (fun x => (x.1, par x.2)) []) ∧ (∀ t < [].length, …) ∧ ∑ t ∈ range [].length, (i t).mode = L.modes ∧ ∑ t ∈ range [].length, (i t).j = L.legs ∧ ∏ t ∈ range [].length, tilt (i t) = mass [].length L.tau
  | nil => cases h; /-> ⊢ ∃ i, code [].length (bits []) Led.nil.a i = … ∧ (∀ t < [].length, shapes.Head ent (Led.nil.a t) (i t) ∧ ∀ v < sSize (i t).c, (Led.nil.KK / 32 ^ ∑ u ∈ range t, sSize (i u).c) / 32 ^ v % 32 = (i t).J v) ∧ ∑ t ∈ range [].length, (i t).mode = Led.nil.modes ∧ ∑ t ∈ range [].length, (i t).j = Led.nil.legs ∧ ∏ t ∈ range [].length, tilt (i t) = mass [].length Led.nil.tau -/ exact ⟨fun _ => ⟨0, 0, 0, 0, 0, 0⟩, rfl, by simp [Led.nil]⟩
  | cons x l ih =>
    --> x : (Leaf × ℕ) × Site;  l : List ((Leaf × ℕ) × Site)
    --> ih : ∀ {L : Led}, Book ent (List.map (fun x => x.1) l) L → ∃ i, code l.length (bits l) L.a i = ↑(List.map (fun x => (x.1, par x.2)) l) ∧ (∀ t < l.length, shapes.Head ent (L.a t) (i t) ∧ ∀ v < sSize (i t).c, (L.KK / 32 ^ ∑ u ∈ range t, sSize (i u).c) / 32 ^ v % 32 = (i t).J v) ∧ ∑ t ∈ range l.length, (i t).mode = L.modes ∧ ∑ t ∈ range l.length, (i t).j = L.legs ∧ ∏ t ∈ range l.length, tilt (i t) = mass l.length L.tau
    --> h : Book ent (List.map (fun x => x.1) (x :: l)) L
    --> ⊢ ∃ i, code (x :: l).length (bits (x :: l)) L.a i = ↑(List.map (fun x => (x.1, par x.2)) (x :: l)) ∧ (∀ t < (x :: l).length, …) ∧ ∑ t ∈ range (x :: l).length, (i t).mode = L.modes ∧ ∑ t ∈ range (x :: l).length, (i t).j = L.legs ∧ ∏ t ∈ range (x :: l).length, tilt (i t) = mass (x :: l).length L.tau
    obtain ⟨⟨i, k⟩, O⟩ := x
    --> O : Site;  i : Leaf;  k : ℕ;  h : Book ent (List.map (fun x => x.1) (((i, k), O) :: l)) L  ⊢ (long)
    obtain _ | ⟨D, hk, h⟩ := h
    --> D : Done shapes ent a✝ K✝ i;  hk : k < 8;  h : Book ent (List.map (fun x => x.1) l) L✝  ⊢ (long)
    obtain ⟨f, h1, h2, h3⟩ := ih h
    --> f : ℕ → Leaf;  h1 : code l.length (bits l) L✝.a f = ↑(List.map (fun x => (x.1, par x.2)) l)
    --> h2 : ∀ t < l.length, shapes.Head ent (L✝.a t) (f t) ∧ ∀ v < sSize (f t).c, (L✝.KK / 32 ^ ∑ u ∈ range t, sSize (f u).c) / 32 ^ v % 32 = (f t).J v
    --> h3 : ∑ t ∈ range l.length, (f t).mode = L✝.modes ∧ ∑ t ∈ range l.length, (f t).j = L✝.legs ∧ ∏ t ∈ range l.length, tilt (f t) = mass l.length L✝.tau
    --> ⊢ (long)
    obtain ⟨H, e⟩ := D.head hk
    --> H : shapes.Head ent (a✝ + k) i
    --> e : (a✝ + k) % 8 = k ∧ mCode (a✝ + k) / 8 = i.c ∧ mCode (a✝ + k) % 8 = k  ⊢ (long)
    refine ⟨fun t => if t = 0 then i else f (t - 1), ?_, Nat.forall_lt_succ_left.2 ⟨⟨H, fun v k => ?_⟩, ?_⟩, ?_⟩
    --> ⊢ (code (((i, k), O) :: l).length (bits (((i, k), O) :: l)) (L✝.cons (a✝ + k) K✝ i.j).a fun t => if t = 0 then i else f (t - 1)) = ↑(List.map (fun x => (x.1, par x.2)) (((i, k), O) :: l))
    · rw [List.map_cons, ← Multiset.cons_coe, ← h1]
      --> ⊢ … = (((i, k), O).1, par ((i, k), O).2) ::ₘ code l.length (bits l) L✝.a f
      simp [code, Multiset.range, List.range_succ_eq_map, Led.cons, e, bits, Function.comp_def, pow_succ', ← Nat.div_div_eq_div_mul,
        Nat.add_mul_div_left, Nat.div_eq_of_lt (par_lt _), Nat.mod_eq_of_lt (par_lt _)]
    --> hk : k✝ < 8;  H : shapes.Head ent (a✝ + k✝) i
    --> e : (a✝ + k✝) % 8 = k✝ ∧ mCode (a✝ + k✝) / 8 = i.c ∧ mCode (a✝ + k✝) % 8 = k✝;  v : ℕ
    --> k : v < sSize ((fun t => if t = 0 then i else f (t - 1)) 0).c
    --> ⊢ ((L✝.cons (a✝ + k✝) K✝ i.j).KK / 32 ^ ∑ u ∈ range 0, sSize ((fun t => if t = 0 then i else f (t - 1)) u).c) / 32 ^ v % 32 = ((fun t => if t = 0 then i else f (t - 1)) 0).J v
    · obtain ⟨n, hn⟩ := Nat.exists_eq_add_of_lt (show v < sSize i.c from k)
      --> n : ℕ;  hn : sSize i.c = v + n + 1
      refine .trans ?_ (D.legs v k)
      --> ⊢ … = K✝ / 32 ^ v % 32
      simp only [Led.cons, e, mPow_eq D.size.2]
      --> ⊢ ((K✝ + 32 ^ sSize i.c * L✝.KK) / 32 ^ ∑ x ∈ range 0, sSize (if x = 0 then i else f (x - 1)).c) / 32 ^ v % 32 = K✝ / 32 ^ v % 32
      simp [hn, add_assoc, pow_add _ v, pow_succ', mul_assoc, Nat.add_mul_div_left]
    --> ⊢ ∀ m < l.length, shapes.Head ent ((L✝.cons (a✝ + k) K✝ i.j).a (m + 1)) ((fun t => if t = 0 then i else f (t - 1)) (m + 1)) ∧ ∀ v < sSize ((fun t => if t = 0 then i else f (t - 1)) (m + 1)).c, ((L✝.cons (a✝ + k) K✝ i.j).KK / 32 ^ ∑ u ∈ range (m + 1), sSize ((fun t => if t = 0 then i else f (t - 1)) u).c) / 32 ^ v % 32 = ((fun t => if t = 0 then i else f (t - 1)) (m + 1)).J v
    · simpa [Led.cons, e, mPow_eq D.size.2, sum_range_succ', add_comm _ (sSize i.c), pow_add, ← Nat.div_div_eq_div_mul, Nat.add_mul_div_left,
        Nat.div_eq_of_lt (b := 32 ^ sSize i.c) D.lt] using h2
    --> ⊢ ∑ t ∈ range (((i, k), O) :: l).length, ((fun t => if t = 0 then i else f (t - 1)) t).mode = (L✝.cons (a✝ + k) K✝ i.j).modes ∧ ∑ t ∈ range (((i, k), O) :: l).length, ((fun t => if t = 0 then i else f (t - 1)) t).j = (L✝.cons (a✝ + k) K✝ i.j).legs ∧ ∏ t ∈ range (((i, k), O) :: l).length, tilt ((fun t => if t = 0 then i else f (t - 1)) t) = mass (((i, k), O) :: l).length (L✝.cons (a✝ + k) K✝ i.j).tau
    · simp [sum_range_succ', prod_range_succ', h3, Led.cons, mTilt, H.mode, H.η]
      --> ⊢ L✝.modes + i.mode = i.mode + L✝.modes ∧ L✝.legs + i.j = i.j + L✝.legs ∧ mass l.length L✝.tau * tilt i = mass (l.length + 1) (hTilt i.mode i.η i.j + L✝.tau)
      simp [tilt, ← mass_add, add_comm]

end

end Mach
end

section -- Mach.Walk
/-! The machine follows the laws of its choosers. -/

namespace Mach

open Finset H Fl Numerics Prob Chance Complex
open Shape (shapes)

set_option maxHeartbeats 200000

noncomputable section

structure Machine extends Prog where
  ent : ℕ → Leaf → Prop
  W : Leaf → Weight
  G : ℕ → ℕ → ℕ → ℕ → (Born → ℂ) → ℂ
  U : ℕ → ℕ → ℕ → ℕ → Born → ℂ
  laws : Laws shapes ent W μ G U Up Down Pick Head Legs
  ok : ∀ i, shapes.Mem i → (W i).Ok shapes i
  eval {c JJ a i w} (t tau ph pars) : shapes.Enc ent c JJ a i → w ≤ 2 ^ 40 → Est pay (range 1) t (t + 1) (fun _ d => Eval d t tau ph w c pars JJ a)
    ((I ^ ph * (shapes.Psi shapes.V (code c pars a i) / den W (mass 12 tau) (code c pars a i))).re * w / 2 ^ 40) 0
  eq {r : List ℕ} (f t S σ) : r.length ≤ 16 → ∃ (n : ℕ) (u : ℕ → ℕ), ∀ d, go f t r S σ d =
    if 1 < n then if f ≠ 0 then (∑ i ∈ range n, go (f - 1) (u i) r S σ (part d t)) / n + 64 else 0
    else toProg.body f t (r.getD · 0) S σ (fun k l => toProg.next f t (l ++ r.drop k)) d

theorem turned_eq (Φ i) : turned shapes Φ i = avg 8 fun k => Φ (single shapes i k) := by simp [turned, avg]

theorem Rec.Ok.big {c} {R : Rec} (h : R.Ok shapes) (e : unpack c = R) : c ≠ 0 ∧ c ≠ 1 ∧ ¬c < 3 := by
  coords h.1.2, show c / 16384 % 16 = R.a from congrArg Rec.a e

namespace Machine

variable (M : Machine) {f t t' e N S s n η j k c a J aim : ℕ} {r : List ℕ} {σ : St} {V : ℂ} {Φ : Born → ℂ} {g : Born} {l l0 : Placed} {ps ps0 : List Site}

def Go (r : List ℕ) (σ : St) (V : ℂ) : Prop := ∀ f t S, Gets f (t + 1024 + 1024 * f) 1 t 1024 (fun _ => M.go f t r S σ) (wt S) V

/-- The tasks `r` turn a new group into an estimate of `Φ`. -/
structure Kont (r : List ℕ) (n η j : ℕ) (l0 : Placed) (ps0 : List Site) (Φ : Born → ℂ) : Prop where
  le : ∀ g : Born, Typ shapes.leaves n η j g.2 → ‖Φ g‖ ≤ 1
  go : ∀ {g σ l ps}, Made M.ent n η j g σ l l0 ps ps0 → M.Go r σ (Φ g)

/-- There is room to make a group of order `n`. -/
abbrev Room (n r k : ℕ) : Prop := (r + 4 * n ≤ 19 ∨ r + 2 * n ≤ 15 ∨ r + n ≤ 11) ∧ n + k ≤ 12 ∧ 2 * n < lyN

def Forks (n : ℕ) : Prop := ∀ {k R r l0 ps0 Φ σ}, unpack k = R → R.Ok shapes → R.a + R.b = n → Room n r.length ps0.length →
  M.Kont r (R.a + R.b) (R.e + R.f) (R.A + R.B) l0 ps0 Φ → Has M.ent σ l0 ps0 →
  M.Go (8 * k :: (8 * k + 2) :: r) σ (M.G R.s R.a R.e (R.A + R.m) fun x => M.G R.s R.b R.f (R.B + R.m) (link shapes.leaves R x · Φ))

variable {M}

seal mHalo mSite mTouch mAdd sSize randint Rec.shot Rec.may

theorem Go.next (h : M.Go r σ V) (ht : t' ≤ t + 1024 := by omega) : Gets f (t + 1024 + 1024 * f) N t' e (fun _ => M.next f t r S σ) (wt S) V := by
  unfold Prog.next
  --> ⊢ Gets f (t + 1024 + 1024 * f) N t' e (fun x d => if f = 0 then 0 else M.go (f - 1) (t + 1024) r S σ d) (wt S) V
  obtain _ | f := f
  --> ⊢ Gets 0 (t + 1024 + 1024 * 0) N t' e (fun x d => if 0 = 0 then 0 else M.go (0 - 1) (t + 1024) r S σ d) (wt S) V
  · exact ⟨.giveUp (h 0 0 S).1.abs (by positivity)⟩
  --> ⊢ Gets (f + 1) (t + 1024 + 1024 * (f + 1)) N t' e (fun x d => if f + 1 = 0 then 0 else M.go (f + 1 - 1) (t + 1024) r S σ d) (wt S) V
  · exact ⟨(h f (t + 1024) S).any.1.mono rfl (by push_cast; /-> ⊢ (1024 * ↑f + 1024) / 2 ^ 44 ≤ (1024 * (↑f + 1) + ↑e) / 2 ^ 44 -/ linarith [e.cast_nonneg (α := ℝ)])⟩

theorem Go.step (hr : r.length < 16) (h : ∀ f t S, Gets f (t + 1024 + 1024 * f) 1 t 1024
    (fun _ d => M.body f t ((c :: r).getD · 0) S σ (fun k l => M.next f t (l ++ (c :: r).drop k)) d) (wt S) V) : M.Go (c :: r) σ V := by
  intro f; induction f using Nat.strong_induction_on with | _ f ih
  --> f : ℕ
  --> ih : ∀ m < f, ∀ (t S : ℕ), Gets m (t + 1024 + 1024 * m) 1 t 1024 (fun x => M.go m t (c :: r) S σ) (wt S) V
  --> ⊢ ∀ (t S : ℕ), Gets f (t + 1024 + 1024 * f) 1 t 1024 (fun x => M.go f t (c :: r) S σ) (wt S) V
  intro t S
  --> t S : ℕ
  obtain ⟨n, u, e⟩ := M.eq (r := c :: r) f t S σ hr
  --> n : ℕ;  u : ℕ → ℕ
  --> e : ∀ (d : Draw), M.go f t (c :: r) S σ d = if 1 < n then if f ≠ 0 then (∑ i ∈ range n, M.go (f - 1) (u i) (c :: r) S σ (part d t)) / n + 64 else 0 else M.body f t (fun x => (c :: r).getD x 0) S σ (fun k l => M.next f t (l ++ List.drop k (c :: r))) d
  refine .congr ?_ fun _ => e
  --> ⊢ Gets f (t + 1024 + 1024 * f) 1 t 1024 (fun x d => if 1 < n then if f ≠ 0 then (∑ i ∈ range n, M.go (f - 1) (u i) (c :: r) S σ (part d t)) / n + 64 else 0 else M.body f t (fun x => (c :: r).getD x 0) S σ (fun k l => M.next f t (l ++ List.drop k (c :: r))) d) (wt S) V
  split_ifs with k l
  --> k : 1 < n;  l : f ≠ 0  ⊢ Gets f (t + 1024 + 1024 * f) 1 t 1024 (fun x d => …) (wt S) V
  · obtain ⟨f, rfl⟩ := Nat.exists_eq_add_one_of_ne_zero l
    --> ih : ∀ m < f + 1, ∀ (t S : ℕ), Gets m (t + 1024 + 1024 * m) 1 t 1024 (fun x => M.go m t (c :: r) S σ) (wt S) V
    --> e : ∀ (d : Draw), M.go (f + 1) t (c :: r) S σ d = if 1 < n then if f + 1 ≠ 0 then (∑ i ∈ range n, M.go (f + 1 - 1) (u i) (c :: r) S σ (part d t)) / n + 64 else 0 else M.body (f + 1) t (fun x => (c :: r).getD x 0) S σ (fun k l => M.next (f + 1) t (l ++ List.drop k (c :: r))) d
    --> l : f + 1 ≠ 0
    --> ⊢ Gets (f + 1) (t + 1024 + 1024 * (f + 1)) 1 t 1024 (fun x d => (∑ i ∈ range n, M.go (f + 1 - 1) (u i) (c :: r) S σ (part d t)) / n + 64) (wt S) V
    exact .mean k.pos (fun i => ⟨_, _, ih f f.lt_succ_self (u i) S⟩) (by omega)
  --> k : 1 < n;  l : ¬f ≠ 0  ⊢ Gets f (t + 1024 + 1024 * f) 1 t 1024 (fun x d => 0) (wt S) V
  exacts [⟨.giveUp (h 0 0 S).1.abs (by positivity)⟩, h f t S]

/-- Select the branch of `body`. -/
macro "task" h:term : tactic => `(tactic| simp only [Prog.body, List.getD_cons_zero, List.getD_cons_succ, Nat.mul_add_mod, Nat.mul_add_div (m := 8) (by simp),
  Nat.reduceMod, Nat.reduceDiv, add_zero, Nat.reduceLT, Nat.reduceEqDiff, ↓reduceIte, List.drop_succ_cons, List.drop_zero, List.cons_append, List.nil_append, $h:term])

variable [Bits.Facts]

theorem gets_stop (h : Made M.ent n 2 j g σ l [] ps []) (hn : n < lyN) :
    Gets f (t + 1024 + 1024 * f) N (t + 17) 768 (fun _ => M.stop f t S σ.L σ.pars l.length) (wt S) (shapes.target M.W g.2.code) := by
  have ⟨B, p, _⟩ := h.has
  --> B : Book M.ent (List.map (fun x => x.1) (l ++ [])) σ.L;  p : σ.pars = bits (l ++ [])
  --> holds✝ : Holds σ.p (ps ++ [])
  rw [List.append_nil] at B p
  --> B : Book M.ent (List.map (fun x => x.1) l) σ.L;  p : σ.pars = bits l
  obtain ⟨i, e, h1, h2⟩ := B.enc
  --> i : ℕ → Leaf;  e : code (List.length l) (bits l) σ.L.a i = ↑(List.map (fun x => (x.1, par x.2)) l)
  --> h1 : ∀ t < List.length l, shapes.Head M.ent (σ.L.a t) (i t) ∧ ∀ v < sSize (i t).c, (σ.L.KK / 32 ^ ∑ u ∈ range t, sSize (i u).c) / 32 ^ v % 32 = (i t).J v
  --> h2 : ∑ t ∈ range (List.length l), (i t).mode = σ.L.modes ∧ ∑ t ∈ range (List.length l), (i t).j = σ.L.legs ∧ ∏ t ∈ range (List.length l), tilt (i t) = mass (List.length l) σ.L.tau
  replace e : code l.length σ.pars σ.L.a i = g.2.code := by rw [p, e, Grp.code, h.leaves]; /-> ⊢ ↑(List.map (fun x => (x.1, par x.2)) l) = Multiset.map (fun x => (x.1, par x.2)) ↑l -/ rfl
  have v := h.lay.typ.valid
  --> v : shapes.leaves.Valid g.2.code
  have sum (f : Leaf → ℕ) : ∑ t ∈ range l.length, f (i t) = (g.2.leaves.map (f ·.1.1)).sum := by simpa [Grp.code] using congr((($e).map (f ·.1.1)).sum)
  have E := M.eval (w := pPw (S / 4) / 4194304) (t + 17) (σ.L.tau + 175921860444160 * (12 - l.length)) (S % 4) σ.pars ⟨fun t h => (h1 t h).1, fun t h => (h1 t h).2,
    hn.trans_le' (by simpa [sum (sSize ·.c), Leaves.sitesOf] using h.lay.typ.size), (sum _).trans h.lay.typ.eta⟩ (by coords pPw_le (S / 4))
  --> E : Est pay (range 1) (t + 17) (t + 17 + 1) (fun x d => M.Eval d (t + 17) (σ.L.tau + 175921860444160 * (12 - List.length l)) (S % 4) (pPw (S / 4) / 4194304) (List.length l) σ.pars σ.L.KK σ.L.a) ((I ^ (S % 4) * (shapes.Psi shapes.V (code (List.length l) σ.pars σ.L.a i) / ↑(den M.W (mass 12 (σ.L.tau + 175921860444160 * (12 - List.length l))) (code (List.length l) σ.pars σ.L.a i)))).re * ↑(pPw (S / 4) / 4194304) / 2 ^ 40) 0
  have : mass 12 (σ.L.tau + 175921860444160 * (12 - l.length)) = mass l.length σ.L.tau := by
    nth_rw 1 [← Nat.add_sub_cancel' (show l.length ≤ 12 by coords h.G.2, hn, H.Num.Facts.out.1), mass_add]
    --> ⊢ mass (List.length l) σ.L.tau * mass (12 - List.length l) (175921860444160 * (12 - List.length l)) = mass (List.length l) σ.L.tau
    generalize 12 - l.length = k
    --> k : ℕ  ⊢ mass (List.length l) σ.L.tau * mass k (175921860444160 * k) = mass (List.length l) σ.L.tau
    rw [mass.eq_1 k, show (175921860444160 * k : ℕ) = ((10 * k : ℕ) * 2 ^ 44 : ℝ) by push_cast; ring, pw_octave, pow_mul]; /-> ⊢ mass (List.length l) σ.L.tau * (1024 ^ k * ((2 ^ 10) ^ k)⁻¹) = mass (List.length l) σ.L.tau -/ norm_num
  have T : shapes.target M.W g.2.code = if σ.L.modes = 0 ∧ σ.L.legs < hCut l.length then 0 else
      shapes.Psi shapes.V g.2.code / den M.W (mass l.length σ.L.tau) g.2.code := by
    rw [Shapes.target_eq v Shape.ok]; /-> ⊢ (if Plain (Multiset.map (fun x => x.1.1) g.2.code) then 0 else shapes.Psi shapes.V g.2.code / ↑(den M.W (Multiset.map (fun x => tilt x.1.1) g.2.code).prod g.2.code)) = … -/ simp only [← e, Plain, Multiset.map_map, sum_map_code, prod_map_code, Function.comp, h2, Multiset.card_map, card_code]
  unfold Prog.stop; split_ifs at T ⊢
  --> h✝ : σ.L.modes = 0 ∧ σ.L.legs < hCut (List.length l);  T : shapes.target M.W g.2.code = 0
  --> ⊢ Gets f (t + 1024 + 1024 * f) N (t + 17) 768 (fun x d => 64 * f + 1099511627776) (wt S) (shapes.target M.W g.2.code)
  · exact .out T fun _ _ => rfl
  --> h✝ : ¬(σ.L.modes = 0 ∧ σ.L.legs < hCut (List.length l))
  --> T : shapes.target M.W g.2.code = shapes.Psi shapes.V g.2.code / ↑(den M.W (mass (List.length l) σ.L.tau) g.2.code)
  --> ⊢ Gets f (t + 1024 + 1024 * f) N (t + 17) 768 (fun x d => 64 * f + M.Eval d (t + 17) (σ.L.tau + 175921860444160 * (12 - List.length l)) (S % 4) (pPw (S / 4) / 4194304) (List.length l) σ.pars σ.L.KK σ.L.a) (wt S) (shapes.target M.W g.2.code)
  rw [this, e, ← T, ← I_pow_eq_pow_mod] at E
  --> E : Est pay (range 1) (t + 17) (t + 17 + 1) … ((I ^ S * shapes.target M.W g.2.code).re * ↑(pPw (S / 4) / 4194304) / 2 ^ 40) 0
  have k := Shapes.norm_target_le_one M.ok v
  --> k : ‖shapes.target M.W g.2.code‖ ≤ 1
  refine .any ⟨E.wp.map 1 zero_le_one fun a _ => ⟨trivial, ?_⟩, (Gets.giveUp (f := 0) (T := 0) (N := 0) (t := 0) (e := 0) k).1.abs⟩
  --> a : ℕ;  x✝ : pay.ok a
  --> ⊢ 1 * (pay.val a - ((I ^ S * shapes.target M.W g.2.code).re * ↑(pPw (S / 4) / 4194304) / 2 ^ 40 - 0)) ≤ pay.val (64 * f + a) - ((wt S * shapes.target M.W g.2.code).re - (1024 * ↑f + ↑768) / 2 ^ 44)
  have a : |pw (S / 4 : ℕ) - (pPw (S / 4) / 4194304 : ℕ) / 2 ^ 40| ≤ 1 / 2 ^ 36 := by
    have := div_bounds (pPw (S / 4)) 4194304
    --> this : ↑(pPw (S / 4)) / ↑4194304 - 1 < ↑(pPw (S / 4) / 4194304) ∧ ↑(pPw (S / 4) / 4194304) ≤ ↑(pPw (S / 4)) / ↑4194304
    rw [abs_le]; /-> ⊢ -(1 / 2 ^ 36) ≤ … ∧ pw ↑(S / 4) - ↑(pPw (S / 4) / 4194304) / 2 ^ 40 ≤ 1 / 2 ^ 36 -/ constructor <;> linarith only [this.1, this.2, pw_nat_le (S / 4), (pPw_spec (S / 4)).1, (pPw_spec (S / 4)).2]
  --> ⊢ 1 * (pay.val a✝ - …) ≤ pay.val (64 * f + a✝) - …
  have b : |(I ^ S * shapes.target M.W g.2.code).re| ≤ 1 := (abs_re_le_norm _).trans (by simpa)
  rw [wt, mul_right_comm, re_mul_ofReal]; push_cast [pay_val]
  --> ⊢ 1 * (1 - ↑a✝ / 2 ^ 40 - …) ≤ 1 - (64 * ↑f + ↑a✝) / 2 ^ 40 - ((I ^ S * shapes.target M.W g.2.code).re * pw ↑(S / 4) - (1024 * ↑f + 768) / 2 ^ 44)
  linarith only [le_of_abs_le (norm_mul_le_of_le (α := ℝ) a b)]

theorem gets_up {F L pars} (h : Made M.ent n η j g σ l [] ps []) (e : σ.L = L ∧ σ.pars = pars ∧ l.length = c) (hs : s < kS) (ok : Node shapes.leaves n η j)
    (hN : 0 < N) (H : ∀ c R, unpack c = R → R.Ok shapes → R.a = n ∧ R.e = η ∧ R.A + R.m = j → Gets f (t + 1024 + 1024 * f) N (t + 17) 768 (F c) (wt S)
      (M.G R.s R.b R.f (R.B + R.m) (link shapes.leaves R g · (M.U R.s (R.a + R.b) (R.e + R.f) (R.A + R.B))))) :
    Gets f (t + 1024 + 1024 * f) (N * 1073741824) (t + 1) 1024 (M.up f t S L pars c s n η j F) (wt S) (M.U s n η j g) := by
  obtain ⟨rfl, rfl, rfl⟩ := e
  --> ⊢ Gets f (t + 1024 + 1024 * f) (N * 1073741824) (t + 1) 1024 (M.up f t S σ.L σ.pars (List.length l) s n η j F) (wt S) (M.U s n η j g)
  unfold Prog.up
  --> ⊢ Gets f (t + 1024 + 1024 * f) (N * 1073741824) (t + 1) 1024 (fun x d => have k := M.Up d (t + 1) (x % 1073741824) M.μ s n η j; if k = 0 then out f else if k = 1 then M.stop f t S σ.L σ.pars (List.length l) d else F k (x / 1073741824) d) (wt S) (M.U s n η j g)
  refine .draws N (M.laws.up (t + 1) hs ok h.lay.typ) ?_ ?_; swap; /-> ⊢ ∀ (x : ℕ) (d : Draw), (if 0 = 0 then out f else if 0 = 1 then … else F 0 x d) = out f -/ simp
  --> ⊢ ∀ (c : ℕ) (v : ℂ), (c = 1 ∧ η = 2 ∧ v = shapes.target M.W g.2.code ∨ ∃ R, unpack c = R ∧ Rec.Ok shapes R ∧ (R.a = n ∧ R.e = η ∧ R.A + R.m = j) ∧ v = M.G R.s R.b R.f (R.B + R.m) fun x => link shapes.leaves R g x (M.U R.s (R.a + R.b) (R.e + R.f) (R.A + R.B))) → Gets f (t + 1024 + 1024 * f) N (t + 1 + 16) (1024 - 256) (fun y d => if c = 0 then out f else if c = 1 then … else F c y d) (wt S) v
  rintro c _ (⟨rfl, rfl, rfl⟩ | ⟨R, e, k, l, rfl⟩)
  --> h : Made M.ent n 2 j g σ l [] ps [];  ok : Node shapes.leaves n 2 j
  --> H : ∀ (c : ℕ) (R : Rec), unpack c = R → Rec.Ok shapes R → R.a = n ∧ R.e = 2 ∧ R.A + R.m = j → …
  --> ⊢ Gets f (t + 1024 + 1024 * f) N (t + 1 + 16) (1024 - 256) (fun y d => if 1 = 0 then out f else if 1 = 1 then … else F 1 y d) (wt S) (shapes.target M.W g.2.code)
  · exact gets_stop h ok.1
  --> h : Made M.ent n η j g σ l✝ [] ps [];  R : Rec;  e : unpack c = R;  k : Rec.Ok shapes R
  --> l : R.a = n ∧ R.e = η ∧ R.A + R.m = j
  --> ⊢ Gets f (t + 1024 + 1024 * f) N (t + 1 + 16) (1024 - 256) (fun y d => if c = 0 then out f else if c = 1 then M.stop f t S σ.L σ.pars (List.length l✝) d else F c y d) (wt S) (M.G R.s R.b R.f (R.B + R.m) …)
  · simp only [Rec.Ok.big k e, if_false]; /-> ⊢ Gets f (t + 1024 + 1024 * f) N (t + 1 + 16) (1024 - 256) (fun y d => F c y d) (wt S) … -/ exact H c R e k l

theorem gets_pick {F T} (h : Draws 4294967296 (t + 35) (fun y d => M.Pick d (t + 35) y k n η j) V fun p v => p = 1 ∧ v = 0 ∨ ∃ i, shapes.Mem i ∧
      (sSize i.c ≤ n ∧ i.η = η ∧ i.j = j) ∧ v = turned shapes Φ i ∧ (p = 1 ∨ 1 < p ∧ Done shapes M.ent (M.Head k p) (M.Legs k p) i))
    (K : M.Kont r n η j l0 ps0 Φ) (H : ∀ a K i σ, Lone M.ent n η j a K i σ → Gets f T N (t + 51) (e - 256) (F a K) (wt S) (Φ (single shapes i σ)))
    (ht : 0 < N ∧ t + 51 ≤ T ∧ 256 ≤ e ∧ t' ≤ t + 35 := by omega) : Gets f T (N * 8 * 4294967296) t' e (M.pick f t k n η j F) (wt S) V := by
  unfold Prog.pick
  --> ⊢ Gets f T (N * 8 * 4294967296) t' e (fun x d => have e := M.Pick d (t + 35) (x % 4294967296) k n η j; if e = 0 then out f else if e = 1 then 0 else F (M.Head k e + x / 4294967296 % 8) (M.Legs k e) (x / 4294967296 / 8) d) (wt S) V
  refine .draws (N * 8) h ?_ ?_; swap; /-> ⊢ ∀ (x : ℕ) (d : Draw), (if 0 = 0 then out f else if 0 = 1 then 0 else F (M.Head k 0 + x % 8) (M.Legs k 0) (x / 8) d) = out f -/ simp
  --> ⊢ ∀ (c : ℕ) (v : ℂ), (c = 1 ∧ v = 0 ∨ ∃ i, shapes.Mem i ∧ (sSize i.c ≤ n ∧ i.η = η ∧ i.j = j) ∧ v = turned shapes Φ i ∧ (c = 1 ∨ 1 < c ∧ Done shapes M.ent (M.Head k c) (M.Legs k c) i)) → Gets f T (N * 8) (t + 35 + 16) (e - 256) (fun y d => if c = 0 then out f else if c = 1 then 0 else F (M.Head k c + y % 8) (M.Legs k c) (y / 8) d) (wt S) v
  rintro p _ (⟨rfl, rfl⟩ | ⟨i, hi, ⟨hn, rfl, rfl⟩, rfl, rfl | ⟨h, D⟩⟩)
  --> ⊢ Gets f T (N * 8) (t + 35 + 16) (e - 256) (fun y d => if 1 = 0 then out f else if 1 = 1 then 0 else F (M.Head k 1 + y % 8) (M.Legs k 1) (y / 8) d) (wt S) 0
  · exact .giveUp (by simp)
  --> i : Leaf;  hi : shapes.Mem i;  hn : sSize i.c ≤ n
  --> h : Draws 4294967296 (t + 35) (fun y d => M.Pick d (t + 35) y k n i.η i.j) V fun p v => p = 1 ∧ v = 0 ∨ ∃ i_1, shapes.Mem i_1 ∧ (sSize i_1.c ≤ n ∧ i_1.η = i.η ∧ i_1.j = i.j) ∧ v = turned shapes Φ i_1 ∧ (p = 1 ∨ 1 < p ∧ Done shapes M.ent (M.Head k p) (M.Legs k p) i_1)
  --> K : M.Kont r n i.η i.j l0 ps0 Φ
  --> H : ∀ (a K : ℕ) (i_1 : Leaf) (σ : ℕ), Lone M.ent n i.η i.j a K i_1 σ → Gets f T N (t + 51) (e - 256) (F a K) (wt S) (Φ (single shapes i_1 σ))
  --> ⊢ Gets f T (N * 8) (t + 35 + 16) (e - 256) (fun y d => if 1 = 0 then out f else if 1 = 1 then 0 else F (M.Head k 1 + y % 8) (M.Legs k 1) (y / 8) d) (wt S) (turned shapes Φ i)
  all_goals rw [turned_eq]
  --> ⊢ Gets f T (N * 8) (t + 35 + 16) (e - 256) … (wt S) (avg 8 fun k => Φ (single shapes i k))
  · exact .giveUp (avg_le fun _ h => K.le _ (typ_single hi h hn))
  --> p : ℕ;  h : 1 < p;  D : Done shapes M.ent (M.Head k p) (M.Legs k p) i
  --> ⊢ Gets f T (N * 8) (t + 35 + 16) (e - 256) (fun y d => if p = 0 then out f else if p = 1 then 0 else F (M.Head k p + y % 8) (M.Legs k p) (y / 8) d) (wt S) (avg 8 fun k => Φ (single shapes i k))
  simp only [h.ne', h.ne_zero, if_false]
  --> ⊢ Gets f T (N * 8) (t + 35 + 16) (e - 256) (fun y d => …) (wt S) …
  refine .last 8 N fun _ h => ?_
  --> h : x✝ < 8
  --> ⊢ Gets f T N (t + 35 + 16) (e - 256) (F (M.Head k p + x✝) (M.Legs k p)) (wt S) (Φ (single shapes i x✝))
  exact H _ _ _ _ (D.lone h hn)

theorem Forks.child (ih : M.Forks n) (K : M.Kont r n η j l0 ps0 Φ) (H : Has M.ent σ l0 ps0) (hk : k < 2) (hs : s < kS) (ok : Node shapes.leaves n η j)
    (e : let h := if k = 0 then c / 16384 else c; (unpack c).s = s ∧ h % 16 = n ∧ h / 16 % 4 = η ∧ h / 64 % 256 + (unpack c).m = j)
    (hr : 0 < n ∧ Room n r.length ps0.length) : M.Go ((8 * c + k) :: r) σ (M.G s n η j Φ) := by
  refine .step (by coords hr) fun f t S => ?_
  --> f t S : ℕ
  --> ⊢ Gets f (t + 1024 + 1024 * f) 1 t 1024 (fun x d => M.body f t (fun x => ((8 * c + k) :: r).getD x 0) S σ (fun k_1 l => M.next f t (l ++ List.drop k_1 ((8 * c + k) :: r))) d) (wt S) (M.G s n η j Φ)
  dsimp only at e
  --> e : (unpack c).s = s ∧ (if k = 0 then c / 16384 else c) % 16 = n ∧ (if k = 0 then c / 16384 else c) / 16 % 4 = η ∧ (if k = 0 then c / 16384 else c) / 64 % 256 + (unpack c).m = j
  task And.intro e (show k % 8 = k ∧ k / 8 = 0 ∧ k < 2 by coords hk)
  clear e
  refine .fresh t 2251799813685248 ?_
  refine .draws (1 * 8 * 4294967296) (M.laws.down (t + 18) Φ hs ok hr.2.2.2) ?_ ?_; swap; /-> ⊢ ∀ (x : ℕ) (d : Draw), (if 0 = 0 then out f else if 0 < 3 then M.pick f t 0 n η j (fun a K x => M.next f t r S { L := σ.L.cons a K j, pars := 2 * σ.pars, G := sSize (mCode a / 8) + 16, J := K, p := fun v => if v < sSize (mCode a / 8) then mSite (mCode a) v else σ.pos (v - sSize (mCode a / 8)) }) x d else M.next f t (8 * 0 :: (8 * 0 + 2) :: r) S σ d) = out f -/ simp
  clear ok
  rintro k v (⟨h, D⟩ | ⟨R, e, ok, ⟨rfl, rfl, rfl⟩, rfl⟩); swap
  --> hk : k✝ < 2;  R : Rec;  e : unpack k = R;  ok : Rec.Ok shapes R;  ih : M.Forks (R.a + R.b)
  --> hr : 0 < R.a + R.b ∧ Room (R.a + R.b) r.length ps0.length
  --> K : M.Kont r (R.a + R.b) (R.e + R.f) (R.A + R.B) l0 ps0 Φ  ⊢ (long)
  · simp only [Rec.Ok.big ok e, if_false]; /-> ⊢ Gets f (t + 1024 + 1024 * f) (1 * 8 * 4294967296) (t + 18 + 16) (1024 - 256) (fun y d => M.next f t (8 * k :: (8 * k + 2) :: r) S σ d) (wt S) (M.G R.s R.a R.e (R.A + R.m) fun x => M.G R.s R.b R.f (R.B + R.m) fun x_1 => link shapes.leaves R x x_1 Φ) -/ exact (ih e ok rfl hr.2 K H).next
  --> hk : k✝ < 2;  v : ℂ;  h : k = 1 ∨ k = 2
  --> D : ∀ (t : ℕ), Draws 4294967296 t (fun y d => M.Pick d t y k n η j) v fun p v => p = 1 ∧ v = 0 ∨ ∃ i, shapes.Mem i ∧ (shapes.size i.c ≤ n ∧ i.η = η ∧ i.j = j) ∧ v = turned shapes Φ i ∧ (p = 1 ∨ 1 < p ∧ Done shapes M.ent (M.Head k p) (M.Legs k p) i)
  --> ⊢ (long)
  simp only [show k ≠ 0 ∧ k < 3 by (coords h), if_true, if_false]
  --> ⊢ Gets f (t + 1024 + 1024 * f) (1 * 8 * 4294967296) (t + 18 + 16) (1024 - 256) (fun y d => M.pick f t k n η j (fun a K x => M.next f t r S { L := σ.L.cons a K j, pars := 2 * σ.pars, G := sSize (mCode a / 8) + 16, J := K, p := fun v => if v < sSize (mCode a / 8) then mSite (mCode a) v else σ.pos (v - sSize (mCode a / 8)) }) y d) (wt S) v
  refine gets_pick (D _) K fun a J i k h => (K.go (l := [((i, k), 0)]) (ps := spots (mCode a / 8) (mCode a % 8)) ?_).next
  --> hk : k✝¹ < 2;  h✝ : k✝ = 1 ∨ k✝ = 2
  --> D : ∀ (t : ℕ), Draws 4294967296 t (fun y d => M.Pick d t y k✝ n η j) v fun p v => p = 1 ∧ v = 0 ∨ ∃ i, shapes.Mem i ∧ … ∧ v = turned shapes Φ i ∧ (p = 1 ∨ 1 < p ∧ Done shapes M.ent (M.Head k✝ p) (M.Legs k✝ p) i)
  --> a J : ℕ;  i : Leaf;  h : Lone M.ent n η j a J i k
  --> ⊢ Made M.ent n η j (single shapes i k) { L := σ.L.cons a J j, pars := 2 * σ.pars, G := sSize (mCode a / 8) + 16, J := J, p := … } [((i, k), 0)] l0 (spots (mCode a / 8) (mCode a % 8)) ps0
  exact ⟨h.lay, rfl, by simp [single, h.pos], h.book H.book, by simp [bits, H.pars], (holds_site h.le).append (H.holds.pos (by coords hr)) length_spots⟩

theorem Kont.hit {R a D} (K : M.Kont r (R.a + R.b) (R.e + R.f) (R.A + R.B) l0 ps0 Φ) (e : unpack c = R) (H : Made M.ent R.a R.e (R.A + R.m) g σ l l0 ps ps0)
    (A : Aimed R g ps σ.J aim a D) (hr : r.length ≤ 12) :
    M.Kont ((8 * c + 3) :: aim :: σ.G :: σ.J :: r) R.b R.f (R.B + R.m) (l ++ l0) (ps ++ ps0) (aimed R g a D Φ) := by
  refine ⟨fun _ => aimed_le A.ok A.lay.typ A.tip.mem K.le, fun {h σ' l' qs} B => .step (by simp; omega) fun f t S => ?_⟩
  --> h : Born;  σ' : St;  l' : Placed;  qs : List Site
  --> B : Made M.ent R.b R.f (R.B + R.m) h σ' l' (l ++ l0) qs (ps ++ ps0);  f t S : ℕ
  --> ⊢ Gets f (t + 1024 + 1024 * f) 1 t 1024 (fun x d => M.body f t (fun x => ….getD x 0) S σ' (fun k l => M.next f t (l ++ List.drop k ((8 * c + 3) :: aim :: σ.G :: σ.J :: r))) d) (wt S) (aimed R g a D Φ h)
  have b : qs.length ≤ 6 ∧ qs.length + ps.length ≤ 12 ∧ l'.length + l.length ≤ 12 := by coords A.ok.1.2, A.ok.le.2.1, H.G.2, B.G.2, H.lay.len.1, B.lay.len.1
  have {G a b c : ℕ} (h : G = a + 16 * b + 256 * c) (k : a < 16 ∧ b < 16) : G % 16 = a ∧ G / 16 % 16 = b ∧ G / 256 = c ∧ G % 256 = a + 16 * b := by coords h, k
  task And.intro e (And.intro (this H.G.1 (by coords b)) (this B.G.1 (by coords b)))
  have ⟨h1, h2⟩ := holds_append.1 B.has.holds
  --> h1 : Holds σ'.p qs;  h2 : Holds (fun v => σ'.p (qs.length + v)) (ps ++ ps0)  ⊢ (long)
  refine .fresh t 268435456 ?_
  refine (A.hit B.lay ((holds_append.2 ⟨h1, (holds_append.1 h2).1⟩).view (b.imp_right And.left)) (by omega) rfl rfl fun S J o O τ _ m k =>
    (K.go (l := l'.map (fun x => (x.1, x.2 + O)) ++ l) (ps := qs.map (· + O) ++ ps) ?_).next).mono rfl
  --> J o : ℕ;  O : Site;  τ : ℕ;  x✝ : Multiset Site;  m : Moves o O qs
  --> k : Lay (R.a + R.b) (R.e + R.f) (R.A + R.B) (τ + 1, { leaves := g.2.leaves + (shift O h.2).leaves, legs := x✝ }) (List.map (fun x => x + O) qs ++ ps) J
  --> ⊢ (long)
  refine ⟨k, by simp [shift, H.leaves, B.leaves, List.perm_append_comm], by simp; (coords H.G.2, B.G.2), by simpa [Function.comp_def] using B.has.book,
    by simp [B.has.pars, mFlip_eq m.1], ?_⟩
  --> ⊢ Holds { L := σ'.L, pars := mFlip (List.length l') σ'.pars o, G := qs.length + 16 * List.length l' + (ps.length + 16 * List.length l) + 256 * (τ + 1), J := J, p := fun v => if v < qs.length then mAdd (σ'.p v) o else σ'.p v }.p (List.map (fun x => x + O) qs ++ ps ++ ps0)
  rw [List.append_assoc, holds_append]
  --> ⊢ Holds … (List.map (fun x => x + O) qs) ∧ Holds (fun v => { L := σ'.L, pars := mFlip (List.length l') σ'.pars o, G := qs.length + 16 * List.length l' + (ps.length + 16 * List.length l) + 256 * (τ + 1), J := J, p := fun v => if v < qs.length then mAdd (σ'.p v) o else σ'.p v }.p ((List.map (fun x => x + O) qs).length + v)) (ps ++ ps0)
  exact ⟨(h1.move m).congr (by simp +contextual), h2.congr (by simp)⟩

theorem Kont.shot {R} (K : M.Kont r (R.a + R.b) (R.e + R.f) (R.A + R.B) l0 ps0 Φ) (ih : M.Forks R.b) (e : unpack c = R) (ok : R.Ok shapes)
    (hr : Room R.b (r.length + 4) (R.a + ps0.length)) :
    M.Kont ((8 * c + 2) :: r) R.a R.e (R.A + R.m) l0 ps0 fun g => M.G R.s R.b R.f (R.B + R.m) (link shapes.leaves R g · Φ) := by
  have G := M.laws.mass ok.1.1 ok.2.2.1
  --> G : Mass (fun x => Typ shapes.leaves R.b R.f (R.B + R.m) x.2) (M.G R.s R.b R.f (R.B + R.m)) 1
  refine ⟨fun g hg => G.le _ fun h hh => (mass_link hg hh ⟨rfl, rfl, rfl⟩).le _ K.le, fun {g σ l ps} H => .step (by coords hr, ok.1) fun f t S => ?_⟩
  --> g : Born;  σ : St;  l : Placed;  ps : List Site;  H : Made M.ent R.a R.e (R.A + R.m) g σ l l0 ps ps0
  --> f t S : ℕ
  --> ⊢ Gets f (t + 1024 + 1024 * f) 1 t 1024 (fun x d => M.body f t (fun x => ((8 * c + 2) :: r).getD x 0) S σ (fun k l => M.next f t (l ++ List.drop k ((8 * c + 2) :: r))) d) (wt S) (M.G R.s R.b R.f (R.B + R.m) fun x => link shapes.leaves R g x Φ)
  have b : 0 + ps.length ≤ 12 ∧ σ.G % 16 = 0 + ps.length := by coords H.G, H.lay.len, hr.2
  task And.intro e (And.intro b.2 (@mTouch_eq _ _ · σ.p b.1))
  have h := (holds_append.1 H.has.holds).1
  --> h : Holds σ.p ps  ⊢ (long)
  simp only [zero_add] at b ⊢
  --> b : ps.length ≤ 12 ∧ σ.G % 16 = ps.length
  --> ⊢ Gets f (t + 1024 + 1024 * f) 1 t 1024 (fun x d => if ps.length ≤ R.shot σ.J (t + 17) (randint d t 16384) d % 16 ∨ R.s < kM1 ∧ R.may < ∑ x ∈ range ps.length, mKing (mAdd (σ.pos (R.shot σ.J (t + 17) (randint d t 16384) d % 16)) (R.shot σ.J (t + 17) (randint d t 16384) d / 16)) (σ.p x) then out f else M.next f t ((8 * c + 1) :: (8 * c + 3) :: R.shot σ.J (t + 17) (randint d t 16384) d :: σ.G :: σ.J :: r) S σ d) (wt S) …
  refine .fresh t 16384 ?_
  --> ⊢ Gets f (t + 1024 + 1024 * f) 16384 (t + 1) 1024 (fun a d => if ps.length ≤ R.shot σ.J (t + 17) a d % 16 ∨ R.s < kM1 ∧ R.may < ∑ x ∈ range ps.length, mKing (mAdd (σ.pos (R.shot σ.J (t + 17) a d % 16)) (R.shot σ.J (t + 17) a d / 16)) (σ.p x) then out f else M.next f t ((8 * c + 1) :: (8 * c + 3) :: R.shot σ.J (t + 17) a d :: σ.G :: σ.J :: r) S σ d) (wt S) …
  refine H.lay.shot ok (t + 17) 1 G.lin (h.pos b.1) h.counts (fun _ h _ _ => ?_) fun aim a D A h => ?_
  --> h : R.may ≠ 0 ∧ ps.length ≤ x✝² % 16 ∨ R.s < kM1 ∧ R.may < ∑ v ∈ range ps.length, mKing (mAdd (σ.pos (x✝² % 16)) (x✝² / 16)) (σ.p v)
  --> x✝ : Draw
  --> ⊢ (if ps.length ≤ x✝² % 16 ∨ R.s < kM1 ∧ R.may < ∑ x ∈ range ps.length, mKing (mAdd (σ.pos (x✝² % 16)) (x✝² / 16)) (σ.p x) then out f else M.next f t ((8 * c + 1) :: (8 * c + 3) :: x✝² :: σ.G :: σ.J :: r) S σ x✝) = out f
  · exact if_pos (h.imp_left And.right)
  --> aim : ℕ;  a D : Site;  A : Aimed R g ps σ.J aim a D
  --> h : ¬ps.length ≤ aim % 16 ∧ ¬(R.s < kM1 ∧ R.may < ∑ v ∈ range ps.length, mKing (mAdd (σ.pos (aim % 16)) (aim / 16)) (σ.p v))
  --> ⊢ Gets f (t + 1024 + 1024 * f) 1 (t + 17 + 1) 1024 (fun y d => if ps.length ≤ aim % 16 ∨ R.s < kM1 ∧ R.may < ∑ x ∈ range ps.length, mKing (mAdd (σ.pos (aim % 16)) (aim / 16)) (σ.p x) then out f else M.next f t ((8 * c + 1) :: (8 * c + 3) :: aim :: σ.G :: σ.J :: r) S σ d) (wt S) (M.G R.s R.b R.f (R.B + R.m) (aimed R g a D Φ))
  simp only [h, or_self, if_false]
  --> ⊢ Gets f (t + 1024 + 1024 * f) 1 (t + 17 + 1) 1024 (fun y d => …) (wt S) …
  exact (ih.child (K.hit e H A (by coords hr, ok.1)) H.has one_lt_two ok.1.1 ok.2.2.1 (by simp [← e, unpack]) (by simp [Room]; coords hr, ok.1, H.lay.len)).next

theorem forks : M.Forks n := by
  induction n using Nat.strong_induction_on with | _ n ih
  --> ih : ∀ m < n, M.Forks m
  rintro k R r l0 ps0 Φ σ e ok rfl hr K H
  --> k : ℕ;  R : Rec;  r : List ℕ;  l0 : Placed;  ps0 : List Site;  Φ : Born → ℂ;  σ : St
  --> e : unpack k = R;  ok : Rec.Ok shapes R;  ih : ∀ m < R.a + R.b, M.Forks m
  --> hr : Room (R.a + R.b) r.length ps0.length;  K : M.Kont r (R.a + R.b) (R.e + R.f) (R.A + R.B) l0 ps0 Φ
  --> H : Has M.ent σ l0 ps0
  --> ⊢ M.Go (8 * k :: (8 * k + 2) :: r) σ (M.G R.s R.a R.e (R.A + R.m) fun x => M.G R.s R.b R.f (R.B + R.m) fun x_1 => link shapes.leaves R x x_1 Φ)
  exact Forks.child (ih R.a (by coords ok.1)) (K.shot (ih R.b (by coords ok.1)) e ok (by unfold Room; coords ok.1, hr)) H two_pos ok.1.1 ok.2.1
    (by simp [← e, unpack, Nat.div_div_eq_div_mul]) (by simp [Room]; /-> ⊢ 0 < R.a ∧ (r.length + 1 + 4 * R.a ≤ 19 ∨ r.length + 1 + 2 * R.a ≤ 15 ∨ r.length + 1 + R.a ≤ 11) ∧ R.a + ps0.length ≤ 12 ∧ 2 * R.a < lyN -/ coords ok.1, hr)

theorem spine {R} (e : unpack c = R) (ok : R.Ok shapes) :
    M.Kont [8 * c + 4] (R.a + R.b) (R.e + R.f) (R.A + R.B) [] [] (M.U R.s (R.a + R.b) (R.e + R.f) (R.A + R.B)) := by
  induction h : 12 - (R.a + R.b) using Nat.strong_induction_on generalizing c R with | _ n ih
  --> n : ℕ
  --> ih : ∀ m < n, ∀ {c : ℕ} {R : Rec}, unpack c = R → Rec.Ok shapes R → 12 - (R.a + R.b) = m → M.Kont [8 * c + 4] (R.a + R.b) (R.e + R.f) (R.A + R.B) [] [] (M.U R.s (R.a + R.b) (R.e + R.f) (R.A + R.B))
  --> h : 12 - (R.a + R.b) = n
  refine ⟨fun _ => M.laws.le ok.1.1 ok.2.2.2, fun H => .step (by simp) fun f t S => ?_⟩
  --> g✝ : Born;  σ✝ : St;  l✝ : Placed;  ps✝ : List Site
  --> H : Made M.ent (R.a + R.b) (R.e + R.f) (R.A + R.B) g✝ σ✝ l✝ [] ps✝ [];  f t S : ℕ
  --> ⊢ Gets f (t + 1024 + 1024 * f) 1 t 1024 (fun x d => M.body f t (fun x => [8 * c + 4].getD x 0) S σ✝ (fun k l => M.next f t (l ++ List.drop k [8 * c + 4])) d) (wt S) (M.U R.s (R.a + R.b) (R.e + R.f) (R.A + R.B) g✝)
  task e
  --> ⊢ Gets f (t + 1024 + 1024 * f) 1 t 1024 (fun x d => M.up f t S σ✝.L σ✝.pars (σ✝.G / 16 % 16) R.s (R.a + R.b) (R.e + R.f) (R.A + R.B) (fun k x => M.next f t [8 * k + 2, 8 * k + 4] S σ✝) (randint d t 1073741824) d) (wt S) …
  refine .fresh t 1073741824 ?_
  --> ⊢ Gets f (t + 1024 + 1024 * f) 1073741824 (t + 1) 1024 (M.up f t S σ✝.L σ✝.pars (σ✝.G / 16 % 16) R.s (R.a + R.b) (R.e + R.f) (R.A + R.B) fun k x => …) (wt S) …
  refine gets_up H ⟨rfl, rfl, by coords H.G, H.lay.len, ok.le.2.1⟩ ok.1.1 ok.2.2.2 one_pos fun c R e ok k => ?_
  --> e✝ : unpack c✝ = R✝;  ok✝ : Rec.Ok shapes R✝;  h : 12 - (R✝.a + R✝.b) = n
  --> H : Made M.ent (R✝.a + R✝.b) (R✝.e + R✝.f) (R✝.A + R✝.B) g✝ σ✝ l✝ [] ps✝ []
  --> k : R.a = R✝.a + R✝.b ∧ R.e = R✝.e + R✝.f ∧ R.A + R.m = R✝.A + R✝.B
  --> ⊢ Gets f (t + 1024 + 1024 * f) 1 (t + 17) 768 (fun x => M.next f t [8 * c + 2, 8 * c + 4] S σ✝) (wt S) (M.G R.s R.b R.f (R.B + R.m) fun x => link shapes.leaves R g✝ x (M.U R.s (R.a + R.b) (R.e + R.f) (R.A + R.B)))
  rw [← k.1, ← k.2.1, ← k.2.2] at H
  --> H : Made M.ent R.a R.e (R.A + R.m) g✝ σ✝ l✝ [] ps✝ []
  exact (((ih _ (by coords h, k.1, ok.1, ok.le.2.1) e ok rfl).shot forks e ok (by
    --> ⊢ Room R.b ([8 * c + 4].length + 4) (R.a + [].length)
    simp [Room]; coords ok.1, ok.le.2.1, (show R.a + R.b < lyN from ok.2.2.2.1))).go H).next

theorem est {i} (D : Done shapes M.ent a J i) (hn : sSize i.c ≤ n) (N : Node shapes.leaves n i.η i.j) :
    Gets 62 (t + 1024 + 1024 * 62) 1 t 1024 (fun _ => M.run t S n i.η i.j a J) (wt S) (turned shapes (M.U 0 n i.η i.j) i) := by
  rw [turned_eq]; unfold Prog.run
  --> ⊢ Gets 62 (t + 1024 + 1024 * 62) 1 t 1024 (fun x d => have y := randint d t 9223372036854775808; M.up 62 t S (Led.nil.cons (a + y % 8) J i.j) 0 1 0 n i.η i.j (M.first t S (a + y % 8) J i.j) (y / 8) d) (wt S) (avg 8 fun k => M.U 0 n i.η i.j (single shapes i k))
  refine .fresh t 9223372036854775808 ?_
  --> ⊢ Gets 62 (t + 1024 + 1024 * 62) 9223372036854775808 (t + 1) 1024 (fun a_1 => M.up 62 t S (Led.nil.cons (a + a_1 % 8) J i.j) 0 1 0 n i.η i.j (M.first t S (a + a_1 % 8) J i.j) (a_1 / 8)) (wt S) …
  refine .last 8 (1073741824 * 1073741824) fun k h => ?_
  --> k : ℕ;  h : k < 8
  --> ⊢ Gets 62 (t + 1024 + 1024 * 62) (1073741824 * 1073741824) (t + 1) 1024 (M.up 62 t S (Led.nil.cons (a + k) J i.j) 0 1 0 n i.η i.j (M.first t S (a + k) J i.j)) (wt S) (M.U 0 n i.η i.j (single shapes i k))
  replace h := D.lone h hn
  --> h : Lone M.ent n i.η i.j (a + k) J i k
  generalize a + k = a, i.η = η, i.j = j at h N ⊢
  --> D : Done shapes M.ent a✝ J i;  η j : ℕ;  h : Lone M.ent n η j a J i k;  N : Node shapes.leaves n η j
  --> ⊢ Gets 62 (t + 1024 + 1024 * 62) (1073741824 * 1073741824) (t + 1) 1024 (M.up 62 t S (Led.nil.cons a J j) 0 1 0 n η j (M.first t S a J j)) (wt S) (M.U 0 n η j (single shapes i k))
  have H : Made M.ent n η j _ ⟨.cons .nil a J j, 0, sSize (mCode a / 8) + 16, J, mSite (mCode a)⟩ [((i, k), 0)] [] _ [] :=
    ⟨h.lay, rfl, by simp [single, h.pos], h.book .nil, rfl, by simpa using holds_site h.le⟩
  --> H : Made M.ent n η j (single shapes i k) { L := Led.nil.cons a J j, pars := 0, G := sSize (mCode a / 8) + 16, J := J, p := mSite (mCode a) } [((i, k), 0)] [] (spots (mCode a / 8) (mCode a % 8)) []
  refine gets_up H ⟨rfl, rfl, rfl⟩ Ker.bounds.2.2.1.pos N (by simp) ?_
  --> ⊢ ∀ (c : ℕ) (R : Rec), unpack c = R → Rec.Ok shapes R → R.a = n ∧ R.e = η ∧ R.A + R.m = j → Gets 62 (t + 1024 + 1024 * 62) 1073741824 (t + 17) 768 (M.first t S a J j c) (wt S) (M.G R.s R.b R.f (R.B + R.m) fun x => link shapes.leaves R (single shapes i k) x (M.U R.s (R.a + R.b) (R.e + R.f) (R.A + R.B)))
  clear N D hn
  rintro c R e ok ⟨rfl, rfl, rfl⟩
  --> c : ℕ;  R : Rec;  e : unpack c = R;  ok : Rec.Ok shapes R;  h : Lone M.ent R.a R.e (R.A + R.m) a J i k
  --> H : Made M.ent R.a R.e (R.A + R.m) (single shapes i k) { L := Led.nil.cons a J (R.A + R.m), pars := 0, G := sSize (mCode a / 8) + 16, J := J, p := mSite (mCode a) } [((i, k), 0)] [] (spots (mCode a / 8) (mCode a % 8)) []
  --> ⊢ Gets 62 (t + 1024 + 1024 * 62) 1073741824 (t + 17) 768 (M.first t S a J (R.A + R.m) c) (wt S) …
  unfold Prog.first; rw [e]
  refine h.lay.shot ok (t + 17) 65536 (M.laws.mass ok.1.1 ok.2.2.1).lin (holds_site h.le) (counts_halo h.le) (fun _ h _ _ => ?_) fun aim x D A l => ?_
  --> h : R.may ≠ 0 ∧ (spots (mCode a / 8) (mCode a % 8)).length ≤ x✝² % 16 ∨ R.s < kM1 ∧ R.may < mHalo (mCode a) (mSite (mCode a) 0) (mAdd (mSite (mCode a) (x✝² % 16)) (x✝² / 16))
  --> x✝ : Draw  ⊢ (long)
  · rw [length_spots] at h; /-> h : R.may ≠ 0 ∧ sSize (mCode a / 8) ≤ x✝² % 16 ∨ …  ⊢ (long) -/ simp only [h, if_true]
  --> aim : ℕ;  x D : Site;  A : Aimed R (single shapes i k) (spots (mCode a / 8) (mCode a % 8)) J aim x D
  --> l : ¬(spots (mCode a / 8) (mCode a % 8)).length ≤ aim % 16 ∧ ¬(R.s < kM1 ∧ R.may < mHalo (mCode a) (mSite (mCode a) 0) (mAdd (mSite (mCode a) (aim % 16)) (aim / 16)))
  --> ⊢ (long)
  rw [length_spots] at l
  --> l : ¬sSize (mCode a / 8) ≤ aim % 16 ∧ …  ⊢ (long)
  simp only [l, and_false, or_self, if_false]
  have K := (spine e ok).hit e H A (by simp)
  have hr : Room R.b 5 (sSize (mCode a / 8)) := by
    unfold Room; /-> ⊢ (5 + 4 * R.b ≤ 19 ∨ 5 + 2 * R.b ≤ 15 ∨ 5 + R.b ≤ 11) ∧ R.b + sSize (mCode a / 8) ≤ 12 ∧ 2 * R.b < lyN -/ coords ok.1, ok.le.2.1, (show R.a + R.b < lyN from ok.2.2.2.1), length_spots.ge.trans h.lay.len.1
  clear l
  refine .draws 1 (M.laws.down (t + 18) _ ok.1.1 ok.2.2.1 hr.2.2) ?_ ?_; swap; /-> ⊢ ∀ (x : ℕ) (d : Draw), (if 0 = 0 then out 62 else if 0 < 3 then M.pick 62 t 0 R.b R.f (R.B + R.m) (M.meet t S c aim a J (R.A + R.m)) (randint d (t + 34) 9223372036854775808) d else M.next 62 t [8 * 0, 8 * 0 + 2, 8 * c + 3, aim, sSize (mCode a / 8) + 16, J, 8 * c + 4] S { L := Led.nil.cons a J (R.A + R.m), pars := 0, G := sSize (mCode a / 8) + 16, J := J, p := mSite (mCode a) } d) = out 62 -/ simp
  rintro k v (⟨l, D⟩ | ⟨R', e, ok, ⟨h1, h2, h3⟩, rfl⟩); swap
  --> h : Lone M.ent R.a R.e (R.A + R.m) a J i k✝
  --> H : Made M.ent R.a R.e (R.A + R.m) (single shapes i k✝) … [((i, k✝), 0)] [] (spots (mCode a / 8) (mCode a % 8)) []
  --> A : Aimed R (single shapes i k✝) (spots (mCode a / 8) (mCode a % 8)) J aim x D;  R' : Rec
  --> e : unpack k = R';  ok : Rec.Ok shapes R';  h1 : R'.a + R'.b = R.b;  h2 : R'.e + R'.f = R.f
  --> h3 : R'.A + R'.B = R.B + R.m  ⊢ (long)
  · simp only [Rec.Ok.big ok e, if_false]; exact (forks e ok h1 (by simpa) (by rw [h1, h2, h3]; exact K) H.has).next
  --> h : Lone M.ent R.a R.e (R.A + R.m) a J i k✝
  --> H : Made M.ent R.a R.e (R.A + R.m) (single shapes i k✝) … [((i, k✝), 0)] [] (spots (mCode a / 8) (mCode a % 8)) []
  --> A : Aimed R (single shapes i k✝) (spots (mCode a / 8) (mCode a % 8)) J aim x D✝;  v : ℂ
  --> l : k = 1 ∨ k = 2
  --> D : ∀ (t : ℕ), Draws 4294967296 t (fun y d => M.Pick d t y k R.b R.f (R.B + R.m)) v fun p v => p = 1 ∧ v = 0 ∨ ∃ i_1, shapes.Mem i_1 ∧ (shapes.size i_1.c ≤ R.b ∧ i_1.η = R.f ∧ i_1.j = R.B + R.m) ∧ v = turned shapes (aimed R (single shapes i k✝) x D✝ (M.U R.s (R.a + R.b) (R.e + R.f) (R.A + R.B))) i_1 ∧ (p = 1 ∨ 1 < p ∧ Done shapes M.ent (M.Head k p) (M.Legs k p) i_1)
  --> ⊢ (long)
  simp only [show k ≠ 0 ∧ k < 3 by (coords l), if_true, if_false]
  --> ⊢ Gets 62 (t + 1024 + 1024 * 62) 1 (t + 18 + 16) (768 - 256) (fun y d => M.pick 62 t k R.b R.f (R.B + R.m) (M.meet t S c aim a J (R.A + R.m)) (randint d (t + 34) 9223372036854775808) d) (wt S) v
  refine .fresh (t + 34) 9223372036854775808 ?_
  --> ⊢ Gets 62 (t + 1024 + 1024 * 62) 9223372036854775808 (t + 34 + 1) (768 - 256) (M.pick 62 t k R.b R.f (R.B + R.m) (M.meet t S c aim a J (R.A + R.m))) (wt S) v
  refine gets_pick (N := 268435456) (D _) K fun b K i' k' B => ?_
  --> b K : ℕ;  i' : Leaf;  k' : ℕ;  B : Lone M.ent R.b R.f (R.B + R.m) b K i' k'
  --> ⊢ Gets 62 (t + 1024 + 1024 * 62) 268435456 (t + 51) (768 - 256 - 256) (M.meet t S c aim a J (R.A + R.m) b K) (wt S) (aimed R (single shapes i k✝) x D✝ (M.U R.s (R.a + R.b) (R.e + R.f) (R.A + R.B)) (single shapes i' k'))
  unfold Prog.meet; rw [e]
  refine A.hit B.lay (pair_ok h.le B.le) le_self_add length_spots rfl fun S J o O τ _ m l => ?_
  --> h : Lone M.ent R.a R.e (R.A + R.m) a J✝ i k✝
  --> H : Made M.ent R.a R.e (R.A + R.m) (single shapes i k✝) { L := Led.nil.cons a J✝ (R.A + R.m), pars := 0, G := sSize (mCode a / 8) + 16, J := J✝, p := mSite (mCode a) } [((i, k✝), 0)] [] (spots (mCode a / 8) (mCode a % 8)) []
  --> A : Aimed R (single shapes i k✝) (spots (mCode a / 8) (mCode a % 8)) J✝ aim x D✝;  o : ℕ;  O : Site
  --> τ : ℕ;  x✝ : Multiset Site;  m : Moves o O (spots (mCode b / 8) (mCode b % 8))
  --> l : Lay (R.a + R.b) (R.e + R.f) (R.A + R.B) (τ + 1, { leaves := (single shapes i k✝).2.leaves + (shift O (single shapes i' k').2).leaves, legs := x✝ }) (List.map (fun x => x + O) (spots (mCode b / 8) (mCode b % 8)) ++ spots (mCode a / 8) (mCode a % 8)) J
  --> ⊢ (long)
  refine ((spine e ok).go (l := [((i', k'), 0 + O), ((i, _), 0)]) ⟨l, Multiset.pair_comm .., by simp; /-> ⊢ sSize (mCode b / 8) + 16 + (sSize (mCode a / 8) + 16) = sSize (mCode b / 8) + sSize (mCode a / 8) + 32 ∧ 2 ≤ R.a + R.b -/ exact ⟨by ring, add_le_add h.pos B.pos⟩,
    B.book (h.book .nil), mFlip_eq (l := [((i', k'), 0)]) (l0 := []) m.1, ?_⟩).next
  --> ⊢ Holds { L := (Led.nil.cons a J✝ (R.A + R.m)).cons b K (R.B + R.m), pars := mFlip 1 0 o, G := sSize (mCode b / 8) + 16 + (sSize (mCode a / 8) + 16) + 256 * (τ + 1), J := J, p := fun v => if v < sSize (mCode b / 8) then mAdd (mSite (mCode b) v) o else mSite (mCode a) (v - sSize (mCode b / 8)) }.p (List.map (fun x => x + O) (spots (mCode b / 8) (mCode b % 8)) ++ spots (mCode a / 8) (mCode a % 8) ++ [])
  simpa using ((holds_site B.le).move m).append (holds_site h.le) rfl

end Machine

end

end Mach
end

section -- Mach.Main
/-! `mRun` estimates `U`. Exported: `Parts`, `est`. -/

namespace Mach

open Finset H Fl Numerics Prob Chance Complex
open Shape (shapes)

set_option maxHeartbeats 200000

noncomputable section

def go (μ f t : ℕ) (r : ℕ → ℕ) (S : ℕ) (σ : St) (d : Draw) : ℕ :=
  args% 16 (args% 12 (args% 12 (mGo f d μ t S σ.L.KK σ.pars σ.L.tau σ.L.modes σ.L.legs σ.G σ.J) σ.L.a) σ.p) r

def prog (μ : ℕ) : Prog := ⟨μ, uUp, uDown, mDraw, mHead, mLegs, fun d t tau ph w c pars JJ a => args% 12 (iEval d t tau ph w c pars JJ) a,
  fun f t r => go μ f t (r.getD · 0)⟩

/-- `exact`, checked by the kernel only. -/
elab "by_kernel " h:term : tactic => Lean.Elab.Tactic.withMainContext do (← Lean.Elab.Tactic.getMainGoal).assign (← Lean.Elab.Tactic.elabTerm h none)

theorem go_eq (μ f t r S σ d) : go μ f t r S σ d = let n := mCopies t S σ.L.modes σ.L.legs σ.G (r 0) (r 2) (r 5)
    if 1 < n then if f ≠ 0 then (∑ i ∈ range n, go μ (f - 1) ((t / 4503599627370496 * n + (n - 1)) * 4503599627370496 + 131072 * i) r S σ (part d t)) / n + 64 else 0
    else (prog μ).body f t r S σ (fun k l => (prog μ).next f t (l ++ ((List.range 16).map r).drop k)) d := by
  by_kernel args% 16 (args% 12 (args% 12 (mGo.eq_def f d μ t S σ.L.KK σ.pars σ.L.tau σ.L.modes σ.L.legs σ.G σ.J) σ.L.a) σ.p) r

theorem mRun_eq (d t μ n j a J ph l) : mRun d t μ n j a J ph l = (prog μ).run t (4 * l + ph % 4) n (a / 128 % 4) j a J d := by
  unfold Prog.run Prog.first Prog.meet Prog.next
  simp -zeta only [Led.cons, Led.nil, mul_zero, add_zero, Nat.reduceEqDiff, if_false]
  by_kernel Eq.refl (mRun d t μ n j a J ph l)

structure Parts (ent : ℕ → Leaf → Prop) (W : Leaf → Weight) (μ : ℕ) (G : ℕ → ℕ → ℕ → ℕ → (Born → ℂ) → ℂ) (U : ℕ → ℕ → ℕ → ℕ → Born → ℂ) : Prop where
  laws : Laws shapes ent W μ G U uUp uDown mDraw mHead mLegs
  ok : ∀ i, shapes.Mem i → (W i).Ok shapes i
  eval {c JJ a i w} (t tau ph pars) : shapes.Enc ent c JJ a i → w ≤ 2 ^ 40 →
    Est pay (range 1) t (t + 1) (fun _ d => args% 12 (iEval d t tau ph w c pars JJ) a)
      ((I ^ ph * (shapes.Psi shapes.V (code c pars a i) / den W (mass 12 tau) (code c pars a i))).re * w / 2 ^ 40) 0

theorem go_list (μ) {r : List ℕ} (f t S σ) (h : r.length ≤ 16) : ∃ (n : ℕ) (u : ℕ → ℕ), ∀ d, (prog μ).go f t r S σ d =
    if 1 < n then if f ≠ 0 then (∑ i ∈ range n, (prog μ).go (f - 1) (u i) r S σ (part d t)) / n + 64 else 0
    else (prog μ).body f t (r.getD · 0) S σ (fun k l => (prog μ).next f t (l ++ r.drop k)) d := by
  have e k l : (prog μ).next f t (l ++ r.drop k) = (prog μ).next f t (l ++ ((List.range 16).map (r.getD · 0)).drop k) := by
    have (i : ℕ) : (l ++ ((List.range 16).map (r.getD · 0)).drop k).getD i 0 = (l ++ r.drop k).getD i 0 := by grind
    ext; /-> x✝ : Draw  ⊢ (prog μ).next f t (l ++ List.drop k r) x✝² x✝¹ x✝ = (prog μ).next f t … x✝² x✝¹ x✝ -/ simp only [Prog.next, prog, this]
  simp only [e, show (prog μ).go = fun f t r => go μ f t (r.getD · 0) from rfl]
  --> ⊢ ∃ n u, ∀ (d : Draw), go μ f t (fun x => r.getD x 0) S σ d = if 1 < n then if f ≠ 0 then (∑ x ∈ range n, go μ (f - 1) (u x) (fun x => r.getD x 0) S σ (part d t)) / n + 64 else 0 else (prog μ).body f t (fun x => r.getD x 0) S σ (fun k l => (prog μ).next f t (l ++ List.drop k (List.map (fun x => r.getD x 0) (List.range 16)))) d
  exact ⟨_, _, go_eq μ f t _ S σ⟩

theorem wt_seed (l ph : ℕ) : wt (4 * l + ph % 4) = I ^ ph * pw l := by
  rewrite [wt_add, wt, ← I_pow_eq_pow_mod]; /-> ⊢ ↑(pw ↑l) * (I ^ ph * ↑(pw ↑(ph % 4 / 4))) = I ^ ph * ↑(pw ↑l) -/ simp [mul_comm]

theorem Parts.est [Bits.Facts] {ent W μ G U head legs i n} (P : Parts ent W μ G U) (D : Done shapes ent head legs i) (hn : sSize i.c ≤ n)
    (N : Node shapes.leaves n i.η i.j) (t ph l : ℕ) : Est pay (range 1) t (t + 65536) (fun _ d => mRun d t μ n i.j head legs ph l)
      (I ^ ph * pw l * turned shapes (U 0 n i.η i.j) i).re (63 / 2 ^ 34) := by
  simp only [mRun_eq, D.ok.η]
  --> ⊢ Est pay (range 1) t (t + 65536) (fun x d => (prog μ).run t (4 * l + ph % 4) n i.η i.j head legs d) … (63 / 2 ^ 34)
  refine (Machine.est (M := ⟨prog μ, ent, W, G, U, P.1, P.2, P.3, go_list μ⟩) (S := 4 * l + ph % 4) (t := t) D hn N).1.mono ?_ (by norm_num)
  --> ⊢ … = (wt (4 * l + ph % 4) * turned shapes ({ toProg := prog μ, ent := ent, W := W, G := G, U := U, laws := ⋯, ok := ⋯, eval := ⋯, eq := ⋯ }.U 0 n i.η i.j) i).re
  dsimp only; /-> ⊢ … = (wt (4 * l + ph % 4) * turned shapes (U 0 n i.η i.j) i).re -/ rw [wt_seed]

end

end Mach
end

section -- Prob.Fair
/-! Sums of independent samples. A payment `y` multiplies the wealth by `exp (-(256 / 257 * y)) = 1 - 256 / 257 * util y`.

A sample has `E (util y) ≥ v`, which is `Wp` or `Est` for `Q.lin`. That survives random choices, but not sums.
`Fair` is the weaker `E (util y) ≥ util v`. It survives sums, but only those random choices that leave `v` alone. -/

set_option maxHeartbeats 200000

namespace Prob

open Finset Chance Numerics Real

noncomputable section

variable {α β σ : Type} {Q : Post α} {P : Post β} {t T t' T' n : ℕ} {f : Draw → α} {g : Draw → β} {V V' ε : ℝ}

def util (y : ℝ) : ℝ := 257 / 256 * (1 - exp (-(256 / 257 * y)))

@[simp] theorem util_zero : util 0 = 0 := by simp [util]

@[gcongr] theorem util_mono (h : V ≤ V') : util V ≤ util V' := by unfold util; /-> ⊢ 257 / 256 * (1 - rexp (-(256 / 257 * V))) ≤ 257 / 256 * (1 - rexp (-(256 / 257 * V'))) -/ gcongr

theorem util_le (y : ℝ) : util y ≤ y := by rw [util]; /-> ⊢ 257 / 256 * (1 - rexp (-(256 / 257 * y))) ≤ y -/ linarith [add_one_le_exp (-(256 / 257 * y))]

theorem util_add (a b : ℝ) : util (a + b) = util a + exp (-(256 / 257 * a)) * util b := by simp only [util, mul_add, neg_add, exp_add]; /-> ⊢ 257 / 256 * (1 - rexp (-(256 / 257 * a)) * rexp (-(256 / 257 * b))) = 257 / 256 * (1 - rexp (-(256 / 257 * a))) + rexp (-(256 / 257 * a)) * (257 / 256 * (1 - rexp (-(256 / 257 * b)))) -/ ring

@[simps] def owe (O : ℕ) : Post ℕ := ⟨fun _ => True, fun Y => (Y - O) / 2 ^ 40⟩

@[simps] def cash : Post ℝ := ⟨fun _ => True, (·)⟩

@[simps] def Post.lin (Q : Post α) : Post α := ⟨Q.ok, fun a => util (Q.val a)⟩

theorem pLoss_spec (X : ℕ) : 1 - X / 2 ^ 40 ≤ util (pLoss X / 2 ^ 40 - 1) := by
  suffices ∃ y : ℝ, 2 ^ 40 * (1 + 257 / 256 * y) ≤ pLoss X ∧ exp (-y) ≤ (X + 4294967296) / 1103806595072 by
    --> this : ∃ y, 2 ^ 40 * (1 + 257 / 256 * y) ≤ ↑(pLoss X) ∧ rexp (-y) ≤ (↑X + 4294967296) / 1103806595072
    obtain ⟨y, a, b⟩ := this
    --> y : ℝ;  a : 2 ^ 40 * (1 + 257 / 256 * y) ≤ ↑(pLoss X)
    --> b : rexp (-y) ≤ (↑X + 4294967296) / 1103806595072
    grw [util, ← show y ≤ 256 / 257 * (pLoss X / 2 ^ 40 - 1) by linarith]; /-> ⊢ 1 - ↑X / 2 ^ 40 ≤ 257 / 256 * (1 - rexp (-y)) -/ linarith
  unfold pLoss; extract_lets e
  --> e : ℕ
  --> ⊢ ∃ y, 2 ^ 40 * (1 + 257 / 256 * y) ≤ ↑(if e < 2147483648 then 2199025352704 - X - (4611686018427387904 - e * e) / 2199023255552 else pDear X) ∧ …
  have a : (e : ℝ) = |(1099511627776 - X : ℝ)| := by rw [← max_sub_min_eq_abs, Nat.cast_sub min_le_max]; /-> ⊢ ↑(max X 1099511627776) - ↑(min X 1099511627776) = max (↑X) 1099511627776 - min (↑X) 1099511627776 -/ simp
  clear_value e; split <;> rename_i h
  --> h : e < 2147483648  ⊢ ∃ y, 2 ^ 40 * (1 + 257 / 256 * y) ≤ ↑(2199025352704 - X - …) ∧ …
  · have b := Nat.mul_lt_mul'' h h
    --> b : e * e < 2147483648 * 2147483648
    generalize hY : _ - X - _ = Y
    --> Y : ℕ;  hY : 2199025352704 - X - (4611686018427387904 - e * e) / 2199023255552 = Y
    --> ⊢ ∃ y, 2 ^ 40 * (1 + 257 / 256 * y) ≤ ↑Y ∧ rexp (-y) ≤ (↑X + 4294967296) / 1103806595072
    replace hY : 2 ^ 82 + e * e ≤ 2 ^ 41 * (Y + X) := by omega
    obtain ⟨x, hx⟩ : ∃ x : ℝ, 1099511627776 - X = 2 ^ 40 * x := ⟨1 - X / 2 ^ 40, by ring⟩
    rify at h hY; rw [a, hx] at h hY; rw [abs_mul_abs_self] at hY
    --> h : |2 ^ 40 * x| < 2147483648;  hY : 2 ^ 82 + 2 ^ 40 * x * (2 ^ 40 * x) ≤ 2 ^ 41 * (↑Y + ↑X)
    replace h : |x| ≤ 1 / 512 := by norm_num at h; /-> h : 1099511627776 * |x| < 2147483648 -/ linarith
    refine ⟨256 / 257 * x * (1 + x / 2), by linarith, ?_⟩
    --> ⊢ rexp (-(256 / 257 * x * (1 + x / 2))) ≤ (↑X + 4294967296) / 1103806595072
    generalize hy : -(_ * (1 + x / 2)) = y
    --> y : ℝ;  hy : -(256 / 257 * x * (1 + x / 2)) = y  ⊢ rexp y ≤ (↑X + 4294967296) / 1103806595072
    have c : |y| ≤ 0.9971 * |x| := by grw [← hy, abs_neg, abs_mul, abs_add_le, abs_div, h]; norm_num; /-> ⊢ 256 / 257 * |x| * (1025 / 1024) ≤ 9971 / 10000 * |x| -/ linarith [abs_nonneg x]
    have d := le_of_abs_le (exp_bound (x := y) (n := 3) (by linarith) (by simp))
    --> d : rexp y - ∑ m ∈ range 3, y ^ m / ↑m.factorial ≤ |y| ^ 3 * (↑(Nat.succ 3) / (↑(Nat.factorial 3) * ↑3))
    have k := pow_le_pow_left₀ (abs_nonneg _) c 2
    --> k : |y| ^ 2 ≤ (0.9971 * |x|) ^ 2
    grw [pow_succ, sq_abs, c, h] at d
    --> d : … ≤ y ^ 2 * (0.9971 * (1 / 512)) * …
    norm_num [sum_range_succ, Nat.factorial, mul_pow] at d k
    --> d : rexp y ≤ y ^ 2 * (9971 / 5120000) * (2 / 9) + (1 + y + y ^ 2 / 2)
    --> k : y ^ 2 ≤ 99420841 / 100000000 * x ^ 2
    linarith [sq_nonneg x]
  --> h : ¬e < 2147483648
  --> ⊢ ∃ y, 2 ^ 40 * (1 + 257 / 256 * y) ≤ ↑(pDear X) ∧ rexp (-y) ≤ (↑X + 4294967296) / 1103806595072
  rw [pDear, H.hFloor_eq]
  --> ⊢ ∃ y, 2 ^ 40 * (1 + 257 / 256 * y) ≤ ↑(4096 * min ⌊268435456 - 269484032 * log ((↑X + 4294967296) / 1103806595072) + 1.3⌋₊ (2 ^ 31 - 1)) ∧ …
  have b : (2 ^ 9 : ℝ)⁻¹ ≤ (X + 4294967296) / 1103806595072 := by linarith [X.cast_nonneg (α := ℝ)]
  refine ⟨-log _, ?_, ((congrArg _ (neg_neg _)).trans (exp_log (by positivity))).le⟩
  --> ⊢ 2 ^ 40 * (1 + 257 / 256 * -…) ≤ ↑(4096 * min ⌊268435456 - 269484032 * log ((↑X + 4294967296) / 1103806595072) + 1.3⌋₊ (2 ^ 31 - 1))
  replace b := log_le_log (by simp) b
  --> b : log (2 ^ 9)⁻¹ ≤ log ((↑X + 4294967296) / 1103806595072)
  rw [log_inv, log_pow] at b
  --> b : -(↑9 * log 2) ≤ log ((↑X + 4294967296) / 1103806595072)
  generalize hz : _ + (1.3 : ℝ) = z
  --> z : ℝ;  hz : 268435456 - 269484032 * log ((↑X + 4294967296) / 1103806595072) + 1.3 = z
  --> ⊢ 2 ^ 40 * (1 + 257 / 256 * -log ((↑X + 4294967296) / 1103806595072)) ≤ ↑(4096 * min ⌊z⌋₊ (2 ^ 31 - 1))
  obtain m | m := min_choice ⌊z⌋₊ (2 ^ 31 - 1) <;> rw [m] <;> push_cast at b ⊢ <;> linarith [Nat.lt_floor_add_one z, log_two_lt_d9]

theorem Wp.loss {s : Finset σ} {f : σ → Draw → α} {g : σ → Draw → ℕ} {F : ℕ → α} (h : Wp pay s t' T' g V)
    (hF : ∀ Y, Q.ok (F Y) ∧ Y / 2 ^ 40 - 1 ≤ Q.val (F Y)) (e : ∀ x d a, pLoss (g x d) = a → f x d = F a := by pull)
    (ht : t ≤ t' ∧ T' ≤ T := by omega) : Wp Q.lin s t T f V :=
  h.map (F := F ∘ pLoss) 1 zero_le_one (fun X _ => ⟨(hF _).1, by simpa using (pLoss_spec X).trans (util_mono (hF _).2)⟩) fun x d _ h => e x d _ (h ▸ rfl)

structure Fair (Q : Post α) (t T : ℕ) (f : Draw → α) (v : ℝ) : Prop where
  wp : Wp Q.lin (range 1) t T (fun _ => f) (util v)

namespace Fair

theorem sample (h : Wp Q.lin (range 1) t T (fun _ => f) V) : Fair Q t T f V := ⟨h.mono (util_le V)⟩

theorem ret {a : α} (h : Q.ok a) (hv : V ≤ Q.val a) : Fair Q t T (fun _ => a) V := ⟨.ret h (util_mono hv)⟩

theorem mono (h : Fair Q t' T' f V') (hv : V ≤ V') (ht : t ≤ t' ∧ T' ≤ T := by omega) : Fair Q t T f V := ⟨h.wp.mono (util_mono hv)⟩

theorem congr {f' : Draw → α} (h : Fair Q t T f' V) (e : ∀ d, f d = f' d) : Fair Q t T f V := funext e ▸ h

theorem part {F : Draw → α} (j : ℕ) (h : Fair Q t' T' F V) (e : ∀ (_ : ℕ) d a, part d j = a → f d = F a := by pull)
    (ht : t ≤ j ∧ j < T := by omega) : Fair Q t T f V := ⟨h.wp.part j e⟩

/-- `g` is worth `V'`, and what it does pay is passed on. -/
theorem bind {F : β → Draw → α} (h : Fair P t' T' g V') (hF : ∀ a, P.ok a → Fair Q T' T (F a) (V - V' + P.val a))
    (e : ∀ (_ : ℕ) d a, g d = a → f d = F a d := by pull) (ht : t ≤ t' ∧ t ≤ T' ∧ T' ≤ T := by omega) : Fair Q t T f V := by
  refine ⟨.bind (P := ⟨P.ok, fun a => util (V - V' + P.val a)⟩) (F := fun a _ => F a) ?_ (fun a ha => (hF a ha).wp) e⟩
  --> ⊢ Wp { ok := P.ok, val := fun a => util (V - V' + P.val a) } (range 1) t' T' (fun x => g) (util V)
  refine h.wp.affine _ (exp_nonneg (-(256 / 257 * (V - V')))) fun a ha => ⟨ha, ?_⟩
  --> a : β;  ha : P.lin.ok a
  --> ⊢ rexp (-(256 / 257 * (V - V'))) * (P.lin.val a - util V') ≤ ….val a - util V
  have := util_add (V - V') V'
  --> this : util (V - V' + V') = util (V - V') + rexp (-(256 / 257 * (V - V'))) * util V'
  simp only [sub_add_cancel, util_add, Post.lin] at this ⊢; /-> this : util V = util (V - V') + rexp (-(256 / 257 * (V - V'))) * util V'  ⊢ rexp (-(256 / 257 * (V - V'))) * (util (P.val a) - util V') ≤ util (V - V') + rexp (-(256 / 257 * (V - V'))) * util (P.val a) - util V -/ linarith

theorem map {F : β → α} (h : Fair P t' T' g V') (hF : ∀ a, P.ok a → Q.ok (F a) ∧ V - V' + P.val a ≤ Q.val (F a))
    (e : ∀ (_ : ℕ) d a, g d = a → f d = F a := by pull) (ht : t ≤ t' ∧ t ≤ T' ∧ T' ≤ T := by omega) : Fair Q t T f V :=
  h.bind (fun a ha => ret (hF a ha).1 (hF a ha).2) e

/-- Two calls. `F` is usually a sum, less an offset. -/
theorem add {P' : Post σ} {g' : Draw → σ} {F : β → σ → α} {j J : ℕ} {W : ℝ} (h : Fair P t' T' g V') (k : Fair P' j J g' W)
    (hF : ∀ a b, P.ok a → P'.ok b → Q.ok (F a b) ∧ V - V' + P.val a - W + P'.val b ≤ Q.val (F a b))
    (e : ∀ (_ : ℕ) d a b, g d = a → g' d = b → f d = F a b := by pull₂) (ht : t ≤ t' ∧ t ≤ T' ∧ T' ≤ j ∧ T' ≤ J ∧ J ≤ T := by omega) : Fair Q t T f V :=
  h.bind (fun a ha => k.map (f := fun d => F a (g' d)) (hF a · ha) fun _ _ _ => congrArg _) fun x d a h => e x d a _ h rfl

theorem loop [AddCommMonoid β] {g : ℕ → Draw → β} {v : ℕ → ℝ} {k : ℕ} (Q : ℕ → Post β) (h0 : (Q 0).ok 0 ∧ 0 ≤ (Q 0).val 0)
    (h1 : ∀ i a b, (Q i).ok a → P.ok b → (Q (i + 1)).ok (a + b) ∧ (Q i).val a + P.val b ≤ (Q (i + 1)).val (a + b))
    (h : ∀ i < n, Fair P (t + k * i) (t + k * i + k) (g i) (v i)) :
    Fair (Q n) t (t + k * n) (fun d => ∑ i ∈ range n, g i d) (∑ i ∈ range n, v i) := by
  induction n with
  --> h : ∀ i < 0, Fair P (t + k * i) (t + k * i + k) (g i) (v i)
  --> ⊢ Fair (Q 0) t (t + k * 0) (fun d => ∑ i ∈ range 0, g i d) (∑ i ∈ range 0, v i)
  | zero => exact ret h0.1 h0.2
  | succ n ih =>
    --> ih : (∀ i < n, Fair P (t + k * i) (t + k * i + k) (g i) (v i)) → Fair (Q n) t (t + k * n) (fun d => ∑ i ∈ range n, g i d) (∑ i ∈ range n, v i)
    --> h : ∀ i < n + 1, Fair P (t + k * i) (t + k * i + k) (g i) (v i)
    --> ⊢ Fair (Q (n + 1)) t (t + k * (n + 1)) (fun d => ∑ i ∈ range (n + 1), g i d) (∑ i ∈ range (n + 1), v i)
    simp only [sum_range_succ, Nat.mul_succ]
    --> ⊢ Fair (Q (n + 1)) t (t + (k * n + k)) (fun d => ∑ i ∈ range n, g i d + g n d) (∑ i ∈ range n, v i + v n)
    refine (ih fun i hi => h i (by omega)).bind fun a ha => ?_
    --> a : β;  ha : (Q n).ok a
    --> ⊢ Fair (Q (n + 1)) (t + k * n) (t + (k * n + k)) (fun d => a + g n d) (∑ i ∈ range n, v i + v n - ∑ i ∈ range n, v i + (Q n).val a)
    exact (h n n.lt_succ_self).map (F := (a + ·)) fun b hb => by simpa using h1 n a b ha hb

/-- Each term uses `k` indices. -/
theorem sum {g : ℕ → Draw → ℕ} (O t k n : ℕ) (v : ℕ → ℝ) (h : ∀ i < n, Fair (owe O) (t + k * i) (t + k * i + k) (g i) (v i)) :
    Fair (owe (O * n)) t (t + k * n) (fun d => ∑ i ∈ range n, g i d) (∑ i ∈ range n, v i) :=
  loop (fun n => owe (O * n)) (by simp) (fun _ _ _ _ _ => ⟨trivial, by simp; linarith⟩) h

theorem parts {g : ℕ → Draw → ℝ} (n : ℕ) (v : ℕ → ℝ) (h : ∀ i < n, ∃ t T, Fair cash t T (g i) (v i)) :
    Fair cash 0 n (fun d => ∑ i ∈ range n, g i (Chance.part d i)) (∑ i ∈ range n, v i) :=
  (loop (P := cash) (t := 0) (k := 1) (fun _ => cash) (by simp) (by simp) fun i hi =>
    have ⟨_, _, a⟩ := h i hi; a.part i fun _ _ _ => congrArg _).mono le_rfl

end Fair

end

end Prob
end

section -- Hil.Enum
/-! The leaves that start a sample. Exported: `first`, and for the tables `Pays`, `charge`, `Calls` and `Starts`. -/

namespace Hil

open Finset H Numerics Shape Prob Chance

set_option maxHeartbeats 200000

noncomputable section

variable {μ n η j ph l a k z i t T t' T' O O' p s v c m r S J F N : ℕ} {V V' : ℝ} {f g : Draw → ℕ} {φ : Leaf → ℝ} {ent : ℕ → Leaf → Prop}

def paid (O : ℕ) : Post ℕ := ⟨fun _ => True, fun Y => (Y - O) / 2 ^ 34⟩

abbrev Pays (O : ℕ) := Fair (paid O)

theorem lZero_eq [H.Num.Facts] : lZero = 2251799813685248 := by have := H.Num.Facts.out.1; rw [lZero]; /-> this : 4 ≤ lyN ∧ lyN ≤ 13 ∧ 2 ≤ lyC ∧ lyC ≤ 12  ⊢ 2251799813685248 * min lyN 1 = 2251799813685248 -/ omega

theorem Pays.shift (h : Pays O' t' T' g V') (k : ℕ) (hv : V ≤ V' + k / 2 ^ 34) {F : ℕ → ℕ} (e : ∀ (_ : ℕ) d a, g d = a → f d = F a := by pull)
    (hF : ∀ Y, Y + O + k ≤ F Y + O' := by intro; beta_reduce; omega) (ht : t ≤ t' ∧ t ≤ T' ∧ T' ≤ T := by omega) : Pays O t T f V :=
  h.map (fun Y _ => ⟨trivial, by have := hF Y; rify at this; simp only [paid]; linarith⟩) e

theorem Pays.add (h : Pays O t T f V) (k : Pays O' t' T' g V') (ht : t ≤ T ∧ T ≤ t' ∧ T ≤ T' := by omega) : Pays (O + O') t T' (fun d => f d + g d) (V + V') :=
  Fair.add (F := (· + ·)) h k fun _ _ _ _ => ⟨trivial, by simp [paid]; /-> ⊢ (↑x✝³ - ↑O) / 2 ^ 34 + (↑x✝² - ↑O') / 2 ^ 34 ≤ (↑x✝³ + ↑x✝² - (↑O + ↑O')) / 2 ^ 34 -/ linarith⟩

theorem Pays.sum {g : ℕ → Draw → ℕ} {v : ℕ → ℝ} (t k : ℕ) (h : ∀ i < n, Pays O (t + k * i) (t + k * i + k) (g i) (v i)) :
    Pays (O * n) t (t + k * n) (fun d => ∑ i ∈ range n, g i d) (∑ i ∈ range n, v i) :=
  .loop (fun n => paid (O * n)) (by simp [paid]) (fun _ _ _ _ _ => ⟨trivial, by simp [paid]; linarith⟩) h

theorem chargeWp {ε} (h : Wp pay (range 1) t T (fun _ => f) (V - ε)) (hε : ε ≤ 1 / 2 ^ 28 := by norm_num) (ht : t ≤ T := by omega) :
    Pays 17179869184 t T (fun d => lCharge (f d)) V := by
  have : Fair (owe (2 ^ 40)) t T (fun d => pLoss (f d)) _ := .sample (h.loss (F := id) (fun _ => ⟨trivial, by simp; linarith⟩) fun _ _ _ => id)
  --> this : Fair (owe (2 ^ 40)) t T (fun d => pLoss (f d)) (V - ε)
  refine this.map (F := fun Y => (4159 + Y) / 64) (fun Y _ => ⟨trivial, ?_⟩) fun _ _ _ e => by rw [lCharge, e]
  --> Y : ℕ;  x✝ : (owe (2 ^ 40)).ok Y
  --> ⊢ V - (V - ε) + (owe (2 ^ 40)).val Y ≤ (paid 17179869184).val ((4159 + Y) / 64)
  have : 4096 + Y ≤ 64 * ((4159 + Y) / 64) := by omega
  generalize _ / 64 = Z at *; rify at this; simp [paid]; /-> Z : ℕ;  this : 4096 + ↑Y ≤ 64 * ↑Z  ⊢ ε + (↑Y - 1099511627776) / 2 ^ 40 ≤ (↑Z - 17179869184) / 2 ^ 34 -/ linarith

theorem charge {ε} (h : Est pay (range 1) t T (fun _ => f) V ε) (hε : ε ≤ 1 / 2 ^ 28 := by norm_num) (ht : t ≤ T := by omega) :
    Pays 17179869184 t T (fun d => lCharge (f d)) V := chargeWp h.wp hε

def Calls (μ n j ph l a r : ℕ) (V : ℝ) : Prop := ∀ t T, t + 65536 ≤ T → Est pay (range 1) t T (fun _ d => lCall d t μ n j ph l a r) V (4064 / 2 ^ 40)

theorem calls : Calls μ n j ph l a 0 0 ∧ ∀ r V, Calls μ n j ph l a r V → |V| ≤ 1 :=
  ⟨fun _ _ _ => by simp only [lCall, if_true]; exact .ret (by simp) (by norm_num), fun _ _ h => (h 0 _ le_rfl).abs⟩

theorem fine : Fine (Calls μ n j ph l a) 1 :=
  ⟨calls.1, fun _ _ _ => by simp only [lCall, one_ne_zero, if_false, if_true]; exact .giveUp (by simp) (by norm_num), fun h => le_of_abs_le (calls.2 _ _ h)⟩

theorem Seeds.pays {w L U : ℕ} (h : Seeds (Splits (Calls μ n j ph l a) 1 p j (a / 128 % 4)) v w (fun y d t => lWalk v d t p s c L y J) (U * V)) (hv : 0 < U ∧ v ≤ 11) (t : ℕ) :
    Pays lZero t (t + 131072 * (w ⌈/⌉ U)) (lSome v · t μ n j ph l a p s c L J U w) V := by
  obtain ⟨u, h, b⟩ := h.append (.zero fine.splits)
  --> u : ℕ → ℝ
  --> h : ∀ (y : ℕ), Runs … v ((fun y d t => if y < w then lWalk v d t p s c L y J else 0) y) (u y)
  --> b : ∀ (N : ℕ), w + 0 ≤ N → ↑U * V + 0 ≤ ∑ y ∈ range N, u y
  replace b := (b _ ((le_smul_ceilDiv hv.1).trans_eq (mul_comm ..))).trans_eq (sum_range_mul ..)
  --> b : ↑U * V + 0 ≤ ∑ c ∈ range ((w + 0) ⌈/⌉ U), ∑ z ∈ range U, u (c * U + z)
  simp only [lSome, ← Nat.ceilDiv_eq_add_pred_div, add_zero, mul_comm _ U] at b ⊢
  --> b : ↑U * V ≤ ∑ x ∈ range (w ⌈/⌉ U), ∑ x_1 ∈ range U, u (U * x + x_1)
  --> ⊢ Pays lZero t (t + 131072 * (w ⌈/⌉ U)) (fun x => lZero + ∑ x_1 ∈ range (w ⌈/⌉ U), lCharge (lCall x (t + 131072 * x_1 + 16) μ n j ph l a (lSplit x (t + 131072 * x_1 + 13) p j (a / 128 % 4) (if U * x_1 + randint x (t + 131072 * x_1) U < w then lWalk v x (t + 131072 * x_1 + 1) p s c L (U * x_1 + randint x (t + 131072 * x_1) U) J else 0))) - 17179869184 * (w ⌈/⌉ U)) V
  refine (Pays.sum (n := w ⌈/⌉ U) t 131072 fun i _ => chargeWp ((Runs.rand (h <| U * i + ·) hv.1 (mul_div_cancel₀ _ (by simp; omega)).le).wp _
    (t + 131072 * i) (t + 131072 * i + 13) (t + 131072 * i + 16) fun _ _ h => h _ _ (by omega))).shift 0 ?_
  --> ⊢ V ≤ ∑ i ∈ range (w ⌈/⌉ U), (∑ y ∈ range U, u (U * i + y)) / ↑U + ↑0 / 2 ^ 34
  simpa [← sum_div, le_div_iff₀', hv]

def Starts (ent : ℕ → Leaf → Prop) (μ n η j ph l : ℕ) (φ : Leaf → ℝ) : Prop := ∀ i, shapes.Mem i → sSize i.c ≤ n ∧ i.η = η ∧ i.j = j → ∀ a r,
  r = 1 ∨ 1 < r ∧ Mach.Done shapes ent (a + 274877906944 * lFields (r % 512)) (r / 512) i → Calls μ n j ph l a r (φ i)

theorem starts [Mach.Bits.Facts] {W G U} (P : Mach.Parts ent W μ G U) (N : Mach.Node shapes.leaves n η j) (ph l : ℕ) :
    Starts ent μ n η j ph l fun i => pw l * (.I ^ ph * Mach.turned shapes (U 0 n η j) i).re := by
  rintro i hi ⟨hn, rfl, rfl⟩ a r (rfl | ⟨h, D⟩) t T ht
  --> i : Leaf;  hi : shapes.Mem i;  hn : sSize i.c ≤ n;  N : Mach.Node shapes.leaves n i.η i.j;  a t T : ℕ
  --> ht : t + 65536 ≤ T
  --> ⊢ Est pay (range 1) t T (fun x d => lCall d t μ n i.j ph l a 1) ((fun i_1 => pw ↑l * (Complex.I ^ ph * Mach.turned shapes (U 0 n i.η i.j) i_1).re) i) (4064 / 2 ^ 40)
  · simp only [lCall, one_ne_zero, if_false, if_true]
    --> ⊢ Est pay (range 1) t T (fun x d => 0) (pw ↑l * (Complex.I ^ ph * Mach.turned shapes (U 0 n i.η i.j) i).re) (4064 / 2 ^ 40)
    refine .giveUp ?_ (by norm_num)
    --> ⊢ |pw ↑l * (Complex.I ^ ph * Mach.turned shapes (U 0 n i.η i.j) i).re| ≤ 1
    grw [abs_mul, abs_of_pos (pw_pos _), pw_nat_le, Complex.abs_re_le_norm]
    --> ⊢ 1 * ‖Complex.I ^ ph * Mach.turned shapes (U 0 n i.η i.j) i‖ ≤ 1
    simpa [Mach.turned_eq] using Mach.avg_le fun _ h => P.1.le Ker.bounds.2.2.1.pos N (Mach.typ_single hi h hn)
  --> i : Leaf;  hi : shapes.Mem i;  hn : sSize i.c ≤ n;  N : Mach.Node shapes.leaves n i.η i.j;  a r : ℕ
  --> h : 1 < r;  D : Mach.Done shapes ent (a + 274877906944 * lFields (r % 512)) (r / 512) i;  t T : ℕ
  --> ht : t + 65536 ≤ T
  --> ⊢ Est pay (range 1) t T (fun x d => lCall d t μ n i.j ph l a r) ((fun i_1 => pw ↑l * (Complex.I ^ ph * Mach.turned shapes (U 0 n i.η i.j) i_1).re) i) (4064 / 2 ^ 40)
  simp only [lCall, h.ne', h.ne_zero, if_false]
  --> ⊢ Est pay (range 1) t T (fun x d => mRun d t μ n i.j (a + 274877906944 * lFields (r % 512)) (r / 512) ph l) (pw ↑l * (Complex.I ^ ph * Mach.turned shapes (U 0 n i.η i.j) i).re) (4064 / 2 ^ 40)
  exact (P.est D hn N t ph l).mono (by rw [mul_comm _ (pw l : ℂ), mul_assoc, Complex.re_ofReal_mul]) (by norm_num)

theorem mean_le (f : ℕ → ℝ) : n * (∑ r ∈ range n, f r - V) ≤ ∑ r ∈ range n, (n * f r - V) := by simp [mul_sub, mul_sum]

theorem pays_range {b : ℕ → ℝ} (h : ∀ r < m, Pays lZero (134217728 * r) (134217728 * r + 134217728) (lBlock · μ n j ph l η k s T z r) (b r)) (hm : i + N ≤ m) :
    Pays lZero (134217728 * i) (134217728 * (i + N)) (lRange N · μ n j ph l η k s T z i) (∑ r ∈ range N, b (i + r)) := by
  induction N using Nat.strong_induction_on generalizing i with | _ N ih
  --> ih : ∀ m_1 < N, ∀ {i : ℕ}, i + m_1 ≤ m → Pays lZero (134217728 * i) (134217728 * (i + m_1)) (fun x => lRange m_1 x μ n j ph l η k s T z i) (∑ r ∈ range m_1, b (i + r))
  unfold lRange; split
  --> h✝ : N < 1000
  --> ⊢ Pays lZero (134217728 * i) (134217728 * (i + N)) (fun x => ∑ r ∈ range N, lBlock x μ n j ph l η k s T z (i + r) + lZero - lZero * N) (∑ r ∈ range N, b (i + r))
  · exact (Pays.sum (n := N) (134217728 * i) 134217728 fun r hr => (h (i + r) (by omega)).mono le_rfl).shift 0 (by simp)
  --> h✝ : ¬N < 1000
  --> ⊢ Pays lZero (134217728 * i) (134217728 * (i + N)) (fun x => lRange (N / 2) x μ n j ph l η k s T z i + lRange (N - N / 2) x μ n j ph l η k s T z (i + N / 2) - lZero) (∑ r ∈ range N, b (i + r))
  refine ((ih (N / 2) (by omega) (i := i) (by omega)).add (ih (N - N / 2) (by omega) (i := i + N / 2) (by omega))).shift 0 ?_
  --> ⊢ ∑ r ∈ range N, b (i + r) ≤ ∑ r ∈ range (N / 2), b (i + r) + ∑ r ∈ range (N - N / 2), b (i + N / 2 + r) + ↑0 / 2 ^ 34
  simp [add_assoc, ← sum_range_add fun r => b (i + r), N.div_le_self]

variable [Walk.Facts]

theorem Calls.many (h : Calls μ n j ph l a r V) (T : ℕ) : ∃ t, Pays lZero 0 t (lMany · μ n j ph l a r T) (V / ms 0 T) := by
  have h1 := le_of_abs_le (calls.2 _ _ h)
  --> h1 : V ≤ 1
  induction T using Nat.strong_induction_on with | _ T ih
  --> ih : ∀ m < T, ∃ t, Pays lZero 0 t (fun x => lMany x μ n j ph l a r m) (V / ms 0 m)
  have h2 := ms_pos 0 T
  --> h2 : 0 < ms 0 T
  unfold lMany; generalize hw : lExp _ = w; simp only []
  --> w : ℕ;  hw : lExp (22528 - T) = w
  --> ⊢ ∃ t, Pays lZero 0 t (fun x => if r = 0 then lZero else if 22528 ≤ T then lMany (part x 0) μ n j ph l a r (T - 1024) + lMany (part x 1) μ n j ph l a r (T - 1024) - lZero else lZero + ∑ i ∈ range (w / 4294967296 + 1), lCharge (lCall x (131072 * i + 16) μ n j ph l a (if i < w / 4294967296 ∨ randint x (131072 * i) 4294967296 < w % 4294967296 then r else 0)) + 16 - 17179869184 * (w / 4294967296 + 1)) (V / ms 0 T)
  split <;> rename_i e
  --> e : r = 0  ⊢ ∃ t, Pays lZero 0 t (fun x => lZero) (V / ms 0 T)
  · have := (h 0 _ le_rfl).wp.le; norm_num [lCall, e] at this
    --> this : V ≤ 0
    exact ⟨0, .ret trivial (by simpa [paid, div_le_iff₀ h2])⟩
  --> e : ¬r = 0  ⊢ ∃ t, Pays lZero 0 t (fun x => …) (V / ms 0 T)
  split <;> rename_i e
  --> e : 22528 ≤ T  ⊢ ∃ t, Pays lZero 0 t (fun x => …) (V / ms 0 T)
  · generalize hz : T - 1024 = z
    --> z : ℕ;  hz : T - 1024 = z
    --> ⊢ ∃ t, Pays lZero 0 t (fun x => lMany (part x 0) μ n j ph l a r z + lMany (part x 1) μ n j ph l a r z - lZero) (V / ms 0 T)
    obtain ⟨_, b⟩ := ih z (by omega)
    --> b : Pays lZero 0 w✝ (fun x => lMany x μ n j ph l a r z) (V / ms 0 z)
    replace b i : Pays lZero i (i + 1) (fun d => lMany (part d i) μ n j ph l a r z) (V / ms 0 z) := b.part i
    refine ⟨2, ((b 0).add (b 1)).shift 0 ?_⟩
    --> ⊢ V / ms 0 T ≤ V / ms 0 z + V / ms 0 z + ↑0 / 2 ^ 34
    rw [show T = 1024 * 1 + z by omega, ms_add 0 0, ms_two]; simp [div_eq_mul_inv]; /-> ⊢ V * ((ms 0 z)⁻¹ * 2) ≤ V * (ms 0 z)⁻¹ + V * (ms 0 z)⁻¹ -/ linarith
  --> e : ¬22528 ≤ T  ⊢ ∃ t, Pays lZero 0 t (fun x => …) (V / ms 0 T)
  refine ⟨_, (Pays.sum (O := 17179869184) (n := w / 4294967296 + 1) (v := fun i => if i < w / 4294967296 then V else (w % 4294967296 : ℕ) / 2 ^ 32 * V) 0 131072 fun i _ =>
    charge (ε := 4064 / 2 ^ 40) (f := fun d => lCall d (131072 * i + 16) μ n j ph l a
      (if i < w / 4294967296 ∨ randint d (131072 * i) 4294967296 < w % 4294967296 then r else 0)) ?_).shift 16 ?_ (ht := ⟨le_rfl, zero_le, le_rfl⟩)⟩
  --> i : ℕ;  x✝ : i < w / 4294967296 + 1
  --> ⊢ Est pay (range 1) (0 + 131072 * i) (0 + 131072 * i + 131072) (fun x d => lCall d (131072 * i + 16) μ n j ph l a (if i < w / 4294967296 ∨ randint d (131072 * i) 4294967296 < w % 4294967296 then r else 0)) (if i < w / 4294967296 then V else ↑(w % 4294967296) / 2 ^ 32 * V) (4064 / 2 ^ 40)
  · by_cases b : i < w / 4294967296 <;> simp only [b, true_or, false_or, if_true, if_false]
    --> b : i < w / 4294967296
    --> ⊢ Est pay (range 1) (0 + 131072 * i) (0 + 131072 * i + 131072) (fun x d => lCall d (131072 * i + 16) μ n j ph l a r) V (4064 / 2 ^ 40)
    · exact (h _ _ le_rfl).mono rfl le_rfl
    --> b : ¬i < w / 4294967296
    --> ⊢ Est pay (range 1) (0 + 131072 * i) (0 + 131072 * i + 131072) (fun x d => lCall d (131072 * i + 16) μ n j ph l a (if … then r else 0)) (↑(w % 4294967296) / 2 ^ 32 * V) (4064 / 2 ^ 40)
    refine .coin (131072 * i) 4294967296 (w % 4294967296) V 0 (by omega) (by push_cast; ring) (fun _ b => ?_) fun _ _ b => ?_
    --> b : x✝ < w % 4294967296
    --> ⊢ Est pay (range 1) (131072 * i + 1) (0 + 131072 * i + 131072) (fun x d => lCall d (131072 * i + 16) μ n j ph l a (if x✝ < w % 4294967296 then r else 0)) V (4064 / 2 ^ 40)
    exacts [by rw [if_pos b]; exact (h _ _ le_rfl).mono rfl le_rfl, by rw [if_neg b]; /-> x✝ : x✝¹ < 4294967296;  b : ¬x✝¹ < w % 4294967296  ⊢ Est pay (range 1) (131072 * i + 1) (0 + 131072 * i + 131072) (fun x d => lCall d (131072 * i + 16) μ n j ph l a 0) 0 (4064 / 2 ^ 40) -/ exact (calls.1 _ _ le_rfl).mono rfl le_rfl]
  --> ⊢ V / ms 0 T ≤ (∑ i ∈ range (w / 4294967296 + 1), if i < w / 4294967296 then V else ↑(w % 4294967296) / 2 ^ 32 * V) + ↑16 / 2 ^ 34
  have b := lExp_near (Nat.sub_ne_zero_of_lt (not_le.1 e))
  --> b : ↑(lExp (22528 - T)) ≤ 2 ^ 54 * ms 0 (22528 - T) ∧ 2 ^ 54 * ms 0 (22528 - T) ≤ ↑(lExp (22528 - T)) + 2
  rw [hw, ← ms_sub (by omega), ms_two 22, ← w.div_add_mod 4294967296] at b
  --> b : ↑(4294967296 * (w / 4294967296) + w % 4294967296) ≤ 2 ^ 54 * ((2 ^ 22)⁻¹ / ms 0 T) ∧ 2 ^ 54 * ((2 ^ 22)⁻¹ / ms 0 T) ≤ ↑(4294967296 * (w / 4294967296) + w % 4294967296) + 2
  rw [sum_range_succ, sum_ite_of_true (by simp), if_neg (lt_irrefl _), sum_const, card_range, nsmul_eq_mul]
  --> ⊢ V / ms 0 T ≤ ↑(w / 4294967296) * V + ↑(w % 4294967296) / 2 ^ 32 * V + ↑16 / 2 ^ 34
  push_cast [div_eq_mul_inv _ (ms 0 T)] at b ⊢; /-> b : 4294967296 * ↑(w / 4294967296) + ↑(w % 4294967296) ≤ 2 ^ 54 * ((2 ^ 22)⁻¹ * (ms 0 T)⁻¹) ∧ 2 ^ 54 * ((2 ^ 22)⁻¹ * (ms 0 T)⁻¹) ≤ 4294967296 * ↑(w / 4294967296) + ↑(w % 4294967296) + 2  ⊢ V * (ms 0 T)⁻¹ ≤ ↑(w / 4294967296) * V + ↑(w % 4294967296) / 2 ^ 32 * V + 16 / 2 ^ 34 -/ nlinarith only [b, h1]

section

attribute [local irreducible] lOne lSlot lSome lFew ms

variable {L : ℕ} (h : Tree (Splits (Calls μ n j ph l a) 1 p j (a / 128 % 4)) p v s c J V) (hv : v ≤ 11)
include h hv

theorem Tree.few (t m : ℕ) (hm : lOne < L + 1024 * (m + 1)) : Pays lZero t (t + 131072 * 2 ^ m) (lFew v · t μ n j ph l a p s c L J) (ms 0 L / ms 0 lOne / 4 * V) := by
  simp only [lFew, pTwo]; generalize hz : _ / 1024 = z
  --> z : ℕ;  hz : (lOne + 1024 - L) / 1024 = z
  --> ⊢ Pays lZero t (t + 131072 * 2 ^ m) (fun x => if z < 56 then lSome v x t μ n j ph l a p s c (L + 1024 * z) J (2 ^ (55 - z)) (lSlot (L + 1024 * z - lOne)) else lZero + 17179869184 * 2 ^ z) (ms 0 L / ms 0 lOne / 4 * V)
  have e : ms 0 L / ms 0 lOne = 2 ^ z * ms 0 (L + 1024 * z - lOne) := by rw [← ms_sub (by omega), ms_add 0 0, ms_two]; /-> ⊢ ms 0 L / ms 0 lOne = 2 ^ z * (ms 0 L * (2 ^ z)⁻¹ / ms 0 lOne) -/ field_simp
  rw [e]; split; swap
  --> h✝ : ¬z < 56
  --> ⊢ Pays lZero t (t + 131072 * 2 ^ m) (fun x => lZero + 17179869184 * 2 ^ z) (2 ^ z * ms 0 (L + 1024 * z - lOne) / 4 * V)
  · have := ms_pos 0 (L + 1024 * z - lOne)
    --> this : 0 < ms 0 (L + 1024 * z - lOne)
    exact .ret trivial (by grw [h.le fine.splits, ms_le]; simp [paid]; /-> ⊢ 2 ^ z / 4 * (1 + (2 ^ 40)⁻¹) ≤ 17179869184 * 2 ^ z / 2 ^ 34 -/ linarith [pow_pos (two_pos (α := ℝ)) z])
  --> h✝ : z < 56
  --> ⊢ Pays lZero t (t + 131072 * 2 ^ m) (fun x => …) (2 ^ z * ms 0 (L + 1024 * z - lOne) / 4 * V)
  have k := lSlot_near (c := L + 1024 * z - lOne) (by omega)
  --> k : 2 ^ 53 * ms 0 (L + 1024 * z - lOne) ≤ ↑(lSlot (L + 1024 * z - lOne)) ∧ ↑(lSlot (L + 1024 * z - lOne)) ≤ 2 ^ 53 * ms 0 (L + 1024 * z - lOne) + 2
  have : lSlot (L + 1024 * z - lOne) ⌈/⌉ 2 ^ (55 - z) ≤ 2 ^ m := by
    grw [ceilDiv_le_iff_le_mul (by simp), ← pow_add, ← Nat.pow_le_pow_right two_pos (i := 54) (by omega)]; rify; grw [k.2, ms_le]; /-> ⊢ 2 ^ 53 * 1 + 2 ≤ 2 ^ 54 -/ norm_num
  refine (Seeds.pays (U := 2 ^ (55 - z)) ((walks fine.splits h (by omega)).mono (Nat.ceil_le.2 k.1) ?_ fun _ _ _ => rfl) (by simpa) t).mono le_rfl
  --> ⊢ ↑(2 ^ (55 - z)) * (2 ^ z * ms 0 (L + 1024 * z - lOne) / 4 * V) = 2 ^ 53 * ms 0 (L + 1024 * z - lOne) * V
  push_cast; rw [pow_sub₀ _ two_ne_zero (by omega)]; field_simp; /-> ⊢ 2 ^ 2 * ms 0 (L + 1024 * z - lOne) * V = ms 0 (L + 1024 * z - lOne) * 4 * V -/ ring

theorem Tree.any (t : ℕ) (k : ∃ t, Pays lZero 0 t (lEnum v · μ n j ph l a p s c L J) (ms 0 L / ms 0 lOne / 4 * V)) : Pays lZero t (t + 8388608)
    (fun d => if lOne < L + lDeep then lFew v d t μ n j ph l a p s c L J else lEnum v (part d t) μ n j ph l a p s c L J) (ms 0 L / ms 0 lOne / 4 * V) := by
  obtain ⟨_, k⟩ := k
  --> k : Pays lZero 0 w✝ (fun x => lEnum v x μ n j ph l a p s c L J) (ms 0 L / ms 0 lOne / 4 * V)
  split; /-> h✝ : lOne < L + lDeep  ⊢ Pays lZero t (t + 8388608) (fun d => lFew v d t μ n j ph l a p s c L J) (ms 0 L / ms 0 lOne / 4 * V) -/ exacts [(h.few hv t 6 (by rw [lDeep] at *; omega)).mono le_rfl, k.part t]

theorem Tree.enum : ∃ t, Pays lZero 0 t (lEnum v · μ n j ph l a p s c L J) (ms 0 L / ms 0 lOne / 4 * V) := by
  have f {v s c J V L} h hv := @Tree.few μ n j ph l a p s v c J V _ L h hv 0 lOne (by omega)
  --> f : ∀ {v s c J : ℕ} {V : ℝ} {L : ℕ}, Tree (Splits (Calls μ n j ph l a) 1 p j (a / 128 % 4)) p v s c J V → v ≤ 11 → Pays lZero 0 (0 + 131072 * 2 ^ lOne) (fun x => lFew v x 0 μ n j ph l a p s c L J) (ms 0 L / ms 0 lOne / 4 * V)
  induction v generalizing s c J V L with
  --> h : Tree (Splits (Calls μ n j ph l a) 1 p j (a / 128 % 4)) p 0 s c J V;  hv : 0 ≤ 11
  --> ⊢ ∃ t, Pays lZero 0 t (fun x => lEnum 0 x μ n j ph l a p s c L J) (ms 0 L / ms 0 lOne / 4 * V)
  | zero => unfold lEnum; simp only [true_or, if_true]; /-> ⊢ ∃ t, Pays lZero 0 t (fun x => lFew 0 x 0 μ n j ph l a p s c L J) (ms 0 L / ms 0 lOne / 4 * V) -/ exact ⟨_, f h hv⟩
  | succ v ih => ?_
  --> ih : ∀ {s c J : ℕ} {V : ℝ} {L : ℕ}, Tree (Splits (Calls μ n j ph l a) 1 p j (a / 128 % 4)) p v s c J V → v ≤ 11 → ∃ t, Pays lZero 0 t (fun x => lEnum v x μ n j ph l a p s c L J) (ms 0 L / ms 0 lOne / 4 * V)
  --> h : Tree (Splits (Calls μ n j ph l a) 1 p j (a / 128 % 4)) p (v + 1) s c J V;  hv : v + 1 ≤ 11
  --> ⊢ ∃ t, Pays lZero 0 t (fun x => lEnum (v + 1) x μ n j ph l a p s c L J) (ms 0 L / ms 0 lOne / 4 * V)
  conv => enter [1, t, 4, d]; rw [lEnum]
  by_cases hL : lOne < L
  --> hL : lOne < L  ⊢ (long)
  · simp only [hL, or_true, if_true]; /-> ⊢ ∃ t, Pays lZero 0 t (fun d => lFew (v + 1) d 0 μ n j ph l a p s c L J) (ms 0 L / ms 0 lOne / 4 * V) -/ exact ⟨_, f h hv⟩
  --> hL : ¬lOne < L  ⊢ (long)
  obtain ⟨x, U, e, hs, -, rfl, k⟩ := h
  --> x : ℕ → ℕ;  U : ℕ → ℝ;  e : ∀ (u : ℕ), step p (v + 1) s c u (rest p (v + 1) u) = x u;  hs : s < 1920
  --> k : ∀ u ∈ opts s s, Kid (x u) (Tree (Splits (Calls μ n j ph l a) 1 p j (a / 128 % 4)) p v u (rest p (v + 1) u) (J + lMark (v + 1) (s - u))) (U u)
  --> ⊢ (long)
  obtain ⟨F, h1, h2⟩ := (walks fine.splits).go (L := L) fine.splits e hs k (by omega)
  --> F : ℕ → Draw → ℕ → ℕ
  --> h1 : Seeds (Splits (Calls μ n j ph l a) 1 p j (a / 128 % 4)) v (∑ u ∈ opts s s, lSlot (lCost (1920 * (lEdge p (v + 1) / 34359738368 % 4096) + s - u) + rest p (v + 1) u - (c + lEdge p (v + 1) / 140737488355328 + lOne - L))) F (∑ u ∈ opts s s, if lOne < L + x u then 2 ^ 53 * ms 0 (L + x u - lOne) * U u else 0)
  --> h2 : ∀ (y : ℕ) (d : Draw) (t : ℕ), lWalk (v + 1) d t p s c L y J = F y d (t + 1)  ⊢ (long)
  simp only [hL, v.succ_ne_zero, or_false, if_false, Nat.add_sub_cancel, ← rest.eq_1, ← step.eq_1, e]
  have H u (hu : u ∈ opts s s) : Pays lZero (8388608 * u) (8388608 * u + 8388608) (fun d => if lOne < L + x u then lZero else
      if lOne < L + x u + lDeep then lFew v d (8388608 * u) μ n j ph l a p u (rest p (v + 1) u) (L + x u) (J + lMark (v + 1) (s - u)) else
      lEnum v (part d (8388608 * u)) μ n j ph l a p u (rest p (v + 1) u) (L + x u) (J + lMark (v + 1) (s - u))) (if lOne < L + x u then 0 else ms 0 (L + x u) / ms 0 lOne / 4 * U u) := by
    by_cases b : lOne < L + x u <;> simp only [b, if_true, if_false]
    --> b : lOne < L + x u  ⊢ Pays lZero (8388608 * u) (8388608 * u + 8388608) (fun d => lZero) 0
    · exact .ret trivial (by simp [paid])
    --> b : ¬lOne < L + x u
    --> ⊢ Pays lZero (8388608 * u) (8388608 * u + 8388608) (fun d => …) (ms 0 (L + x u) / ms 0 lOne / 4 * U u)
    have := (k u hu).2.resolve_left fun h => by have := lOne_eq; /-> h : 2 ^ 29 ≤ x u ∧ U u = 0;  this : lOne = 2 ^ 28  ⊢ False -/ omega
    --> this : Tree (Splits (Calls μ n j ph l a) 1 p j (a / 128 % 4)) p v u (rest p (v + 1) u) (J + lMark (v + 1) (s - u)) (U u)
    exact this.any (by omega) _ (ih this (by omega))
  clear f ih k e
  rw [sum_opts] at h1
  --> h1 : Seeds … v (∑ i ∈ range (s / 160 + 1), ∑ a ∈ range (s % 160 + 1), lSlot (lCost (… - (a + 160 * i)) + rest p (v + 1) (a + 160 * i) - …)) F …
  --> ⊢ (long)
  refine ⟨_, ((Pays.sum (O := lZero) (n := s / 160 + 1) 0 1342177280 fun i hi => (Pays.sum (n := s % 160 + 1) (1342177280 * i) 8388608 fun a ha =>
    (H (a + 160 * i) (by simp; omega)).mono le_rfl).shift 0 (le_add_of_nonneg_right (by simp)) (F := (· - lZero * (s % 160))) (fun _ _ _ => congrArg (· - _))
    (by simp only [Nat.mul_succ]; omega)).add (Seeds.pays (U := 36028797018963968) (h1.skip.mono le_rfl (mul_div_cancel₀ _ (by simp)) h2) ⟨by simp, hv⟩ 17179869184)).shift
    0 (le_of_eq ?_) (hF := by omega) (ht := ⟨le_rfl, zero_le, le_rfl⟩)⟩
  --> ⊢ ms 0 L / ms 0 lOne / 4 * ∑ u ∈ opts s s, ms 0 (x u) * U u = (∑ i ∈ range (s / 160 + 1), ∑ i_1 ∈ range (s % 160 + 1), if lOne < L + x (i_1 + 160 * i) then 0 else ms 0 (L + x (i_1 + 160 * i)) / ms 0 lOne / 4 * U (i_1 + 160 * i)) + (∑ u ∈ opts s s, if lOne < L + x u then 2 ^ 53 * ms 0 (L + x u - lOne) * U u else 0) / ↑36028797018963968 + ↑0 / 2 ^ 34
  rw [← sum_opts fun u => if lOne < L + x u then 0 else ms 0 (L + x u) / ms 0 lOne / 4 * U u, Nat.cast_zero, zero_div, add_zero, sum_div, ← sum_add_distrib, mul_sum]
  --> ⊢ ∑ i ∈ opts s s, ms 0 L / ms 0 lOne / 4 * (ms 0 (x i) * U i) = ∑ x_1 ∈ opts s s, ((if lOne < L + x x_1 then 0 else ms 0 (L + x x_1) / ms 0 lOne / 4 * U x_1) + (if lOne < L + x x_1 then 2 ^ 53 * ms 0 (L + x x_1 - lOne) * U x_1 else 0) / ↑36028797018963968)
  refine sum_congr rfl fun u _ => ?_
  --> u : ℕ;  x✝ : u ∈ opts s s
  --> ⊢ ms 0 L / ms 0 lOne / 4 * (ms 0 (x u) * U u) = (if lOne < L + x u then 0 else ms 0 (L + x u) / ms 0 lOne / 4 * U u) + (if lOne < L + x u then 2 ^ 53 * ms 0 (L + x u - lOne) * U u else 0) / ↑36028797018963968
  split; /-> h✝ : lOne < L + x u  ⊢ ms 0 L / ms 0 lOne / 4 * (ms 0 (x u) * U u) = 0 + 2 ^ 53 * ms 0 (L + x u - lOne) * U u / ↑36028797018963968 -/ exacts [by rw [← ms_sub (by omega), ms_add 0 0]; push_cast; ring, by rw [ms_add 0 0]; /-> h✝ : ¬lOne < L + x u  ⊢ … = ms 0 L * ms 0 (x u) / ms 0 lOne / 4 * U u + 0 / ↑36028797018963968 -/ ring]

end

namespace Kind

variable (K : Kind n η j c m s) (H : Starts ent μ n η j ph l φ) (e : lPiece c (m + 1) (sSize c) s = p) (hT : T < 2 ^ 27)
include K H e hT

theorem calls : ∃ V, Tree (Splits (Calls μ n j ph l (8 * (m + 1) + 128 * η + 512 * c)) 1 p j η) p (sSize c - 1) s (lTotal p (sSize c) s) 2 V ∧ sSize c - 1 ≤ 11 ∧
    ms 0 (lPairs (3 * (j + η) + η)) * total n η j φ c m / ms n T = ms 0 (lStart (lTotal p (sSize c) s) (lGain p) T) / ms 0 lOne / 4 * V := by
  obtain ⟨V, a, e⟩ := K.tree e ent φ fine (Hil.calls.2 _ _) fun i hi e => H i hi ⟨e.1 ▸ K.size, e.2⟩ _
  --> V : ℝ
  --> a : Tree (Splits (Calls μ n j ph l (8 * (m + 1) + 128 * η + 512 * c)) 1 p j η) p (sSize c - 1) s (lTotal p (sSize c) s) 2 V
  --> e : ms 0 (lPairs (3 * (j + η) + η)) * total n η j φ c m = ms n (lTotal p (sSize c) s + lGain p / 128) / ms 0 (1024 * (lGain p % 128)) * V
  refine ⟨V, a, by have := (small_or K.lt).1; omega, ?_⟩
  --> ⊢ ms 0 (lPairs (3 * (j + η) + η)) * total n η j φ c m / ms n T = ms 0 (lStart (lTotal p (sSize c) s) (lGain p) T) / ms 0 lOne / 4 * V
  rw [e, mul_div_right_comm, div_div, ← ms_add, div_right_comm, div_eq_mul_inv _ 4, show (4 : ℝ) = 2 ^ 2 by norm_num, ← ms_two]
  --> ⊢ ms n (lTotal p (sSize c) s + lGain p / 128) / ms (0 + n) (1024 * (lGain p % 128) + T) * V = … * ms 0 (1024 * 2) / ms 0 lOne * V
  exact congrArg (· * V) ((div_eq_div_iff (ms_pos ..).ne' (ms_pos ..).ne').2 (by simp only [← ms_add, lStart]; have := lOne_eq; /-> this : lOne = 2 ^ 28  ⊢ ms (n + 0) (lTotal p (sSize c) s + lGain p / 128 + lOne) = ms (0 + 0 + (0 + n)) (lTotal p (sSize c) s + lGain p / 128 + (lOne - (T + 1024 * (lGain p % 128) + 2048)) + 1024 * 2 + (1024 * (lGain p % 128) + T)) -/ apply congrArg₂ ms <;> omega))

theorem light (h : T + 1024 * (lGain p % 128) < lTotal p (sSize c) s + lGain p / 128) (ht : t + 14 ≤ t' ∧ t' + 65536 ≤ T') :
    Wp pay (range 1) t T' (fun _ d => lCall d t' μ n j ph l (8 * (m + 1) + 128 * η + 512 * c) (lSplit d (t + 13) p j η (lLight d t p (sSize c) s T)))
      (ms 0 (lPairs (3 * (j + η) + η)) * total n η j φ c m / ms n T - 1 / 2 ^ 28) := by
  obtain ⟨V, a, b, e⟩ := K.calls H e hT
  --> V : ℝ
  --> a : Tree (Splits (Calls μ n j ph l (8 * (m + 1) + 128 * η + 512 * c)) 1 p j η) p (sSize c - 1) s (lTotal p (sSize c) s) 2 V
  --> b : sSize c - 1 ≤ 11
  --> e : ms 0 (lPairs (3 * (j + η) + η)) * total n η j φ c m / ms n T = ms 0 (lStart (lTotal p (sSize c) s) (lGain p) T) / ms 0 lOne / 4 * V
  replace h : lOne < lStart (lTotal p (sSize c) s) (lGain p) T + 2048 := by rw [lStart]; /-> ⊢ lOne < lTotal p (sSize c) s + lGain p / 128 + (lOne - (T + 1024 * (lGain p % 128) + 2048)) + 2048 -/ omega
  simp only [e, lLight]
  refine (((walks fine.splits a h).cut fine.splits (Nat.ceil_le.2 (lSlot_near (by omega)).1)).fresh 9007199254740992 ⟨by simp, by grw [ms_le]; /-> ⊢ ⌈2 ^ 53 * 1⌉₊ ≤ 9007199254740992 -/ norm_num⟩
    (mul_div_cancel₀ _ (by simp)) |>.wp _ t (t + 13) t' fun _ _ h => h t' T' ht.2).mono ?_
  --> ⊢ ms 0 (lStart (lTotal p (sSize c) s) (lGain p) T) / ms 0 lOne / 4 * V - 1 / 2 ^ 28 ≤ 2 ^ 53 * ms 0 (lStart (lTotal p (sSize c) s) (lGain p) T + 2048 - lOne) * V / ↑9007199254740992 - (4064 / 2 ^ 40 + 1 / 2 ^ 40)
  rw [← ms_sub h.le, ms_add 0 0 _ 2048, ms_two 2, mul_div_right_comm (ms ..)]; push_cast; /-> ⊢ … ≤ 2 ^ 53 * (ms 0 (lStart (lTotal p (sSize c) s) (lGain p) T) / ms 0 lOne * (2 ^ 2)⁻¹) * V / 9007199254740992 - (4064 / 2 ^ 40 + 1 / 2 ^ 40) -/ linarith

theorem any : Pays lZero t (t + 8388608) (lAny · t μ n j ph l (8 * (m + 1) + 128 * η + 512 * c) p (sSize c) s T) (ms 0 (lPairs (3 * (j + η) + η)) * total n η j φ c m / ms n T) := by
  obtain ⟨V, a, b, e⟩ := K.calls H e hT
  --> V : ℝ
  --> a : Tree (Splits (Calls μ n j ph l (8 * (m + 1) + 128 * η + 512 * c)) 1 p j η) p (sSize c - 1) s (lTotal p (sSize c) s) 2 V
  --> b : sSize c - 1 ≤ 11
  --> e : ms 0 (lPairs (3 * (j + η) + η)) * total n η j φ c m / ms n T = ms 0 (lStart (lTotal p (sSize c) s) (lGain p) T) / ms 0 lOne / 4 * V
  nth_rw 2 [show η = (8 * (m + 1) + 128 * η + 512 * c) / 128 % 4 by have := And.intro K.mode K.node.2.1; rw [lModes] at this; split at this <;> omega] at a
  --> a : Tree (Splits … 1 p j ((8 * (m + 1) + 128 * η + 512 * c) / 128 % 4)) p (sSize c - 1) s (lTotal p (sSize c) s) 2 V
  simp only [lAny, e]; exact a.any b t (a.enum b)

end Kind

theorem pays_block (N : n < lyN ∧ η ≤ 2 ∧ j ≤ hJ n ∧ (j + η) % 2 = 0) (H : Starts ent μ n η j ph l φ) (hs : j + η + 160 * (n - k) = s)
    (hz : z = 0 ∨ lSmall < k ∧ T + 1024 * z < lMost k s) (hk : k ≤ n ∧ T + 1024 * z < 2 ^ 27) (hi : z = 0 → sUpto (k - 1) + i < sUpto k) :
    Pays lZero (134217728 * i) (134217728 * i + 134217728) (lBlock · μ n j ph l η k s T z i) (∑ r ∈ range (pTwo z),
      (fun c => if c < sUpto k then ∑ m ∈ range (lModes c (j + η)), ms 0 (lPairs (3 * (j + η) + η)) * total n η j φ c m / ms n T else 0) (sUpto (k - 1) + (i * pTwo z + r))) := by
  have K {c} (a : sUpto (k - 1) ≤ c) (b : c < sUpto k) : sSize c = k ∧ ∀ m < lModes c (j + η), Kind n η j c m s := by
    have := lt_upto (c := c) (k := k - 1); rw [lt_upto (by omega)] at b
    --> b : c < sAll ∧ sSize c ≤ k;  this : k - 1 < lyN → (c < sUpto (k - 1) ↔ c < sAll ∧ sSize c ≤ k - 1)
    exact ⟨by omega, fun m h => ⟨N, b.1, by omega, h, by omega⟩⟩
  simp only [lBlock, ← add_assoc (sUpto _)]; clear N hs
  by_cases e : z = 0
  --> e : z = 0  ⊢ (long)
  · simp only [e, if_true, pTwo, pow_zero, mul_one, sum_range_one, add_zero, hi e]
    replace K := K le_self_add (hi e)
    --> K : sSize (sUpto (k - 1) + i) = k ∧ ∀ m < lModes (sUpto (k - 1) + i) (j + η), Kind n η j (sUpto (k - 1) + i) m s
    --> ⊢ (long)
    generalize sUpto _ + i = c at K ⊢; obtain ⟨rfl, K⟩ := K
    --> c : ℕ;  K : ∀ m < lModes c (j + η), Kind n η j c m s
    --> hz : z = 0 ∨ lSmall < sSize c ∧ T + 1024 * z < lMost (sSize c) s
    --> hk : sSize c ≤ n ∧ T + 1024 * z < 2 ^ 27;  hi : z = 0 → sUpto (sSize c - 1) + i < sUpto (sSize c)
    --> ⊢ Pays lZero (134217728 * i) (134217728 * i + 134217728) (fun x => ∑ x_1 ∈ range (lModes c (j + η)), lAny x (134217728 * i + 8388608 * x_1) μ n j ph l (8 * (x_1 + 1) + 128 * η + 512 * c) (lPiece c (x_1 + 1) (sSize c) s) (sSize c) s T + lZero - lZero * lModes c (j + η)) (∑ x ∈ range (lModes c (j + η)), ms 0 (lPairs (3 * (j + η) + η)) * total n η j φ c x / ms n T)
    have : lModes c (j + η) ≤ 16 := not_lt.1 fun h => by have := small_or (K _ h).lt; rw [lModes] at h; /-> h : 16 < if j + η < sCapA c then sSize c else 1;  this : (0 < sSize c ∧ sSize c < 13) ∧ ((¬lSmall < sSize c ∧ c < 262144 ∧ ∀ m < 14, lValid (262144 * m + c) (sSize c) = 1) ∨ lSmall < sSize c ∧ lOnes (sSize c) ≠ 0 ∧ lCovers (lTrie (sSize c)) (sSize c) 159 ≠ 0 ∧ sCapA c = 0 ∧ ¬c < lFine)  ⊢ False -/ split at h <;> omega
    exact (Pays.sum (134217728 * i) 8388608 fun m h => (K m h).any (T := T) H rfl (by omega)).shift 0 (by simp)
  --> e : ¬z = 0  ⊢ (long)
  simp only [e, if_false]
  have := lZero_eq
  --> this : lZero = 2251799813685248  ⊢ (long)
  refine (chargeWp (t := 134217728 * i) (T := 134217728 * i + 134217728) ?_ le_rfl).shift 0 (le_add_of_nonneg_right (by simp)) (F := (lZero + · - lZero / 131072)) fun _ _ _ => congrArg (_ + · - _)
  refine .rand (134217728 * i) (pTwo z) _ (mean_le _) (fun r _ => ?_) (hn := z.two_pow_pos)
  --> r : ℕ;  x✝ : r < pTwo z  ⊢ (long)
  replace K := @K (sUpto (k - 1) + i * pTwo z + r) (by omega)
  --> K : sUpto (k - 1) + i * pTwo z + r < sUpto k → sSize (sUpto (k - 1) + i * pTwo z + r) = k ∧ ∀ m < lModes (sUpto (k - 1) + i * pTwo z + r) (j + η), Kind n η j (sUpto (k - 1) + i * pTwo z + r) m s
  --> ⊢ (long)
  generalize _ + r = c at K ⊢; split <;> rename_i b
  swap; /-> c : ℕ;  K : c < sUpto k → sSize c = k ∧ ∀ m < lModes c (j + η), Kind n η j c m s;  b : ¬c < sUpto k  ⊢ Wp pay (range 1) (134217728 * i + 1) (134217728 * i + 134217728) (fun x d => lCall d (134217728 * i + 16) μ n j ph l (8 + 128 * η + 512 * c) 0) (↑(pTwo z) * 0 - 1 / 2 ^ 28) -/ · exact (calls.1 _ _ le_rfl).wp.mono (by norm_num)
  --> c : ℕ;  K : c < sUpto k → sSize c = k ∧ ∀ m < lModes c (j + η), Kind n η j c m s;  b : c < sUpto k
  --> ⊢ Wp pay (range 1) (134217728 * i + 1) (134217728 * i + 134217728) (fun x d => lCall d (134217728 * i + 16) μ n j ph l (8 + 128 * η + 512 * c) (lSplit d (134217728 * i + 1 + 13) (3407872 + c) j η (lLight d (134217728 * i + 1) (3407872 + c) k s (T + 1024 * z)))) (↑(pTwo z) * ∑ x ∈ range (lModes c (j + η)), ms 0 (lPairs (3 * (j + η) + η)) * total n η j φ c x / ms n T - 1 / 2 ^ 28)
  replace K := K b; obtain ⟨rfl, K⟩ := K
  --> K : ∀ m < lModes c (j + η), Kind n η j c m s
  --> hz : z = 0 ∨ lSmall < sSize c ∧ T + 1024 * z < lMost (sSize c) s
  --> hk : sSize c ≤ n ∧ T + 1024 * z < 2 ^ 27;  hi : z = 0 → sUpto (sSize c - 1) + i < sUpto (sSize c)
  --> b : c < sUpto (sSize c)
  --> ⊢ Wp pay (range 1) (134217728 * i + 1) (134217728 * i + 134217728) (fun x d => lCall d (134217728 * i + 16) μ n j ph l (8 + 128 * η + 512 * c) (lSplit d (134217728 * i + 1 + 13) (3407872 + c) j η (lLight d (134217728 * i + 1) (3407872 + c) (sSize c) s (T + 1024 * z)))) …
  replace hz := hz.resolve_left e
  --> hz : lSmall < sSize c ∧ T + 1024 * z < lMost (sSize c) s
  replace K := K 0 (by rw [lModes]; /-> ⊢ 0 < if j + η < sCapA c then sSize c else 1 -/ split <;> omega)
  --> K : Kind n η j c 0 s
  obtain ⟨e, a, b⟩ := K.most hz.1
  --> e : lModes c (j + η) = 1;  a : lPiece c (0 + 1) (sSize c) s = 3407872 + c
  --> b : ∀ (p : ℕ), 3407872 + c = p → lMost (sSize c) s ≤ lTotal p (sSize c) s + lGain p / 128 - 1024 * (lGain p % 128)
  refine (K.light (t := 134217728 * i + 1) H a hk.2 (by have := b _ rfl; omega) ⟨by omega, le_rfl⟩).mono (le_of_eq (congrArg (· - _) ?_))
  --> ⊢ … = ms 0 (lPairs (3 * (j + η) + η)) * total n η j φ c 0 / ms n (T + 1024 * z)
  rw [show ms n (T + _) = _ from ms_add n 0 .., ms_two, e]; simp; /-> ⊢ 2 ^ z * (… / ms n T) = ms 0 (lPairs (3 * (j + η) + η)) * total n η j φ c 0 / (ms n T * (2 ^ z)⁻¹) -/ field_simp

theorem first [Mach.Bits.Facts] {W' G U} (P : Mach.Parts ent W' μ G U) (N : n < lyN ∧ η ≤ 2 ∧ j ≤ hJ n ∧ (j + η) % 2 = 0) (hk : k < n) (ha : a ≤ 1000) (ph L : ℕ) :
    let v k := ∑ i ∈ shapes.hils η j with sSize i.c ≤ k, shapes.weight W n i * (.I ^ ph * Mach.turned shapes (U 0 n η j) i).re
    ∃ t, Pays lZero 0 t (lFirst · μ n η j (k + 1) ph a L) (mass a L * (v (k + 1) - v k)) := by
  simp only [lFirst]
  generalize hT : _ + _ % 16384 = T, hs : _ + 160 * _ = s; generalize hz : ite (lSmall < k + 1) _ 0 = z, hl : L + _ - _ = l
  --> T s : ℕ;  hT : 10240 * (n + a) - L / 17179869184 + lBoost (k + 1 + 13 * μ) (min j 31) % 16384 = T
  --> hs : j + η + 160 * (n - (k + 1)) = s;  z l : ℕ
  --> hz : (if lSmall < k + 1 then min ((lMost (k + 1) s - (T + lPairs (3 * (j + η) + η)) - 1) / 1024) 40 else 0) = z
  --> hl : L + 17179869184 * T - 175921860444160 * (n + a) = l
  --> ⊢ ∃ t, Pays lZero 0 t (fun x => lRange ((sUpto (k + 1) - sUpto (k + 1 - 1) + pTwo z - 1) / pTwo z) x μ n j ph l η (k + 1) s (T + lPairs (3 * (j + η) + η)) z 0) (mass a L * (∑ i ∈ shapes.hils η j with sSize i.c ≤ k + 1, … - ∑ i ∈ shapes.hils η j with sSize i.c ≤ k, shapes.weight W n i * (Complex.I ^ ph * Mach.turned shapes (U 0 n η j) i).re))
  have e : mass a L = pw l / ms n T := by
    rw [eq_div_iff (ms_pos ..).ne', ← mul_one (pw l), ← mass_zero, ← ms_one (n + a), ms, ms, ← mass_add, ← mass_add]
    --> ⊢ mass (a + n) (L + 17179869184 * T) = mass (0 + (n + a)) (l + 17179869184 * (10240 * (n + a)))
    exact congrArg₂ mass (by omega) (by omega)
  obtain ⟨m, hm⟩ : ∃ m, sUpto (k + 1) = sUpto k + m := Nat.exists_eq_add_of_le (Walk.Facts.out.2.2.2.2.2.1.2.2.2.2 (k + 1) (by omega)).1
  rw [Nat.add_sub_cancel, hm, Nat.add_sub_cancel_left]
  --> ⊢ ∃ t, Pays lZero 0 t (fun x => lRange ((m + pTwo z - 1) / pTwo z) x μ n j ph l η (k + 1) s (T + lPairs (3 * (j + η) + η)) z 0) …
  have h : m ≤ pTwo z * ((m + pTwo z - 1) / pTwo z) := le_smul_ceilDiv z.two_pow_pos
  have : n < 13 ∧ lPairs (3 * (j + η) + η) < 2 ^ 15 := ⟨(node_lt N).2.1, by rw [lPairs]; /-> ⊢ pUp (max (↑(((3 * (j + η) + η) / 3).choose ((3 * (j + η) + η) % 3))) 1) 48 / 17179869184 % 16384 + 2 < 2 ^ 15 -/ omega⟩
  generalize hM : _ / pTwo z = M at h ⊢
  --> M : ℕ;  hM : (m + pTwo z - 1) / pTwo z = M;  h : m ≤ pTwo z * M
  --> ⊢ ∃ t, Pays lZero 0 t (fun x => lRange M x μ n j ph l η (k + 1) s (T + lPairs (3 * (j + η) + η)) z 0) …
  refine ⟨_, (pays_range (fun i hi => pays_block N (starts P N ph l) hs (by split at hz <;> omega) (by split at hz <;> omega)
    fun e => by simpa [← hM, e, hm] using hi) le_rfl).mono (le_of_eq ?_) ⟨le_rfl, le_rfl⟩⟩
  --> ⊢ mass a L * … = ∑ r ∈ range M, ∑ r_1 ∈ range (pTwo z), (fun c => if c < sUpto (k + 1) then ∑ m ∈ range (lModes c (j + η)), ms 0 (lPairs (3 * (j + η) + η)) * total n η j (fun i => pw ↑l * (Complex.I ^ ph * Mach.turned shapes (U 0 n η j) i).re) c m / ms n (T + lPairs (3 * (j + η) + η)) else 0) (sUpto (k + 1 - 1) + ((0 + r) * pTwo z + r_1))
  rw [e, div_mul_eq_mul_div]
  --> ⊢ pw ↑l * … / ms n T = …
  simp only [mul_sub, mul_sum, mul_left_comm (pw l), zero_add, Nat.add_sub_cancel, hm, add_lt_add_iff_left]
  rw [sum_hils (by omega), sum_hils (by omega), hm, sum_range_add_sub_sum_range, show range m = {r ∈ range (M * pTwo z) | r < m} by ext; simp only [mem_filter, mem_range, mul_comm M]; /-> ⊢ a✝ < m ↔ a✝ < pTwo z * M ∧ a✝ < m -/ omega]
  simp only [sum_div, sum_filter, sum_range_mul, ite_div, zero_div, add_comm T, show ∀ x, ms n (x + T) = _ from fun x => zero_add n ▸ ms_add 0 n x T, mul_div_mul_left _ _ (ms_pos ..).ne']

end

end Hil
end

section -- Tab.Scan
/-! The table leaves that start a sample. -/

namespace Tab

open Finset H Numerics Shape Prob Chance
open Hil (Pays Calls ms)

set_option maxHeartbeats 200000

variable [First.Facts] {a e j l m n t z ph μ η T U : ℕ} {φ : ℕ → ℝ}

theorem est_tOne (h : e < m → U < 4 * tBar e n ∧ Calls μ n j ph l (tHead e) (512 * tLegs e + 2) (φ e)) : Est pay (range 1) (t + 1) (t + 16 + 65536)
    (fun _ d => tOne d t μ n j ph l U e m) (if e < m then ms 0 (4 * tBar e n) / ms 0 U * φ e else 0) (1 / 2 ^ 28) := by
  unfold tOne; by_cases c : e < m <;> simp only [c, true_and, false_and, if_true, if_false]
  swap; /-> c : ¬e < m  ⊢ Est pay (range 1) (t + 1) (t + 16 + 65536) (fun x d => 1099511631840) 0 (1 / 2 ^ 28) -/ · exact .ret (by simp) (by norm_num)
  --> c : e < m
  --> ⊢ Est pay (range 1) (t + 1) (t + 16 + 65536) (fun x d => if randint d (t + 1) 18014398509481984 < lExp (4 * tBar e n - U) then lCall d (t + 16) μ n j ph l (tHead e) (512 * tLegs e + 2) else 1099511631840) (ms 0 (4 * tBar e n) / ms 0 U * φ e) (1 / 2 ^ 28)
  obtain ⟨c, h⟩ := h c
  --> c : U < 4 * tBar e n;  h : Calls μ n j ph l (tHead e) (512 * tLegs e + 2) (φ e)
  have a := Hil.lExp_near (Nat.sub_ne_zero_of_lt c); have b := Hil.calls.2 _ _ h
  --> a : ↑(lExp (4 * tBar e n - U)) ≤ 2 ^ 54 * ms 0 (4 * tBar e n - U) ∧ 2 ^ 54 * ms 0 (4 * tBar e n - U) ≤ ↑(lExp (4 * tBar e n - U)) + 2
  --> b : |φ e| ≤ 1
  rw [Hil.ms_sub c.le]; generalize _ - U = k at a ⊢
  --> k : ℕ;  a : ↑(lExp k) ≤ 2 ^ 54 * ms 0 k ∧ 2 ^ 54 * ms 0 k ≤ ↑(lExp k) + 2
  --> ⊢ Est pay (range 1) (t + 1) (t + 16 + 65536) (fun x d => if randint d (t + 1) 18014398509481984 < lExp k then … else 1099511631840) (ms 0 k * φ e) (1 / 2 ^ 28)
  refine .near (V' := lExp k / 2 ^ 54 * φ e) (ε' := 4064 / 2 ^ 40) ?_ (by grw [abs_mul, b, abs_of_pos (Hil.ms_pos ..), Hil.ms_le, one_mul])
    (by nlinarith only [a, le_of_abs_le b]) ⟨le_rfl, le_rfl⟩
  --> ⊢ Est pay (range 1) (t + 1) (t + 16 + 65536) … (↑(lExp k) / 2 ^ 54 * φ e) (4064 / 2 ^ 40)
  refine .coin (t + 1) 18014398509481984 (lExp k) (φ e) 0 (by rify; linarith [Hil.ms_le k]) (by push_cast; ring) (fun _ b => ?_) fun _ _ b => ?_
  --> b : x✝ < lExp k
  --> ⊢ Est pay (range 1) (t + 1 + 1) (t + 16 + 65536) (fun x d => if x✝ < lExp k then … else 1099511631840) (φ e) (4064 / 2 ^ 40)
  exacts [by simp only [if_pos b]; exact (h _ _ le_rfl).mono rfl le_rfl, by simp only [if_neg b]; /-> x✝ : x✝¹ < 18014398509481984;  b : ¬x✝¹ < lExp k  ⊢ Est pay (range 1) (t + 1 + 1) (t + 16 + 65536) (fun x d => 1099511631840) 0 (4064 / 2 ^ 40) -/ exact .ret (by simp) (by norm_num)]

theorem pays_range (h : ∀ c < m, Calls μ n j ph l (tHead (a + c)) (512 * tLegs (a + c) + 2) (φ (a + c))) (hm : m ≤ 2 ^ z) (he : m = 0 ∨ e = a) :
    Pays lZero (131072 * a) (131072 * (a + m)) (tRange z · μ n j ph l T e m) (∑ c ∈ range m, ms 0 (4 * tBar (a + c) n) / ms 0 T * φ (a + c)) := by
  induction z using Nat.strong_induction_on generalizing a e m with | _ z ih
  --> ih : ∀ m < z, ∀ {a e m_1 : ℕ}, (∀ c < m_1, Calls μ n j ph l (tHead (a + c)) (512 * tLegs (a + c) + 2) (φ (a + c))) → m_1 ≤ 2 ^ m → m_1 = 0 ∨ e = a → Pays lZero (131072 * a) (131072 * (a + m_1)) (fun x => tRange m x μ n j ph l T e m_1) (∑ c ∈ range m_1, ms 0 (4 * tBar (a + c) n) / ms 0 T * φ (a + c))
  simp only [tRange.eq_1 z]; split <;> rename_i m0
  --> m0 : m = 0  ⊢ Pays lZero (131072 * a) (131072 * (a + m)) (fun x => lZero) …
  · exact .ret trivial (by simp [m0, Hil.paid])
  --> m0 : ¬m = 0  ⊢ (long)
  obtain rfl := he.resolve_left m0
  --> h : ∀ c < m, Calls μ n j ph l (tHead (e + c)) (512 * tLegs (e + c) + 2) (φ (e + c))
  --> he : m = 0 ∨ e = e  ⊢ (long)
  split <;> rename_i c
  --> c : z < 7 ∧ z % 3 = 0 ∧ tExcess m e n (T + 1024 * z + 1) = 0
  --> ⊢ Pays lZero (131072 * e) (131072 * (e + m)) (fun x => lZero + lCharge (tOne x (131072 * e) μ n j ph l (T + 1024 * z) (e + randint x (131072 * e) (pTwo z)) (e + m)) - lZero / 131072) (∑ c ∈ range m, ms 0 (4 * tBar (e + c) n) / ms 0 T * φ (e + c))
  · have := Hil.lZero_eq
    --> this : lZero = 2251799813685248
    refine (Hil.charge (t := 131072 * e) (T := 131072 * e + 16 + 65536) ?_ le_rfl).shift 0 (le_add_of_nonneg_right (by simp)) (F := (lZero + · - lZero / 131072)) fun _ _ _ => congrArg (_ + · - _)
    --> ⊢ Est pay (range 1) (131072 * e) (131072 * e + 16 + 65536) (fun x x_1 => tOne x_1 (131072 * e) μ n j ph l (T + 1024 * z) (e + randint x_1 (131072 * e) (pTwo z)) (e + m)) … (1 / 2 ^ 28)
    refine .rand (F := fun r _ d => tOne d (131072 * e) μ n j ph l (T + 1024 * z) (e + r) (e + m)) (131072 * e) (pTwo z) _ ?_
      (fun r _ => est_tOne fun _ => ⟨Nat.le_of_sub_eq_zero (sum_eq_zero_iff.1 c.2.2 r (mem_range.2 (by omega))), h r (by omega)⟩) (hn := z.two_pow_pos)
    --> ⊢ ↑(pTwo z) * ∑ c ∈ range m, … = ∑ a ∈ range (pTwo z), if e + a < e + m then ms 0 (4 * tBar (e + a) n) / ms 0 (T + 1024 * z) * φ (e + a) else 0
    simp only [add_lt_add_iff_left, ← mem_range (n := m), sum_ite_mem, pTwo, range_inter_range, min_eq_right hm, mul_sum, Hil.ms_add 0 0, Hil.ms_two]
    --> ⊢ ∑ i ∈ range m, ↑(2 ^ z) * (ms 0 (4 * tBar (e + i) n) / ms 0 T * φ (e + i)) = ∑ x ∈ range m, ms 0 (4 * tBar (e + x) n) / (ms 0 T * (2 ^ z)⁻¹) * φ (e + x)
    exact sum_congr rfl fun _ _ => by push_cast; /-> x✝ : x✝¹ ∈ range m  ⊢ 2 ^ z * (ms 0 (4 * tBar (e + x✝¹) n) / ms 0 T * φ (e + x✝¹)) = ms 0 (4 * tBar (e + x✝¹) n) / (ms 0 T * (2 ^ z)⁻¹) * φ (e + x✝¹) -/ field_simp
  --> c : ¬(z < 7 ∧ z % 3 = 0 ∧ tExcess m e n (T + 1024 * z + 1) = 0)
  --> ⊢ Pays lZero (131072 * e) (131072 * (e + m)) (fun x => if z = 0 then lMany (part x (131072 * e)) μ n j ph l (tHead e) (512 * tLegs e + 2) (T - 4 * tBar e n) else tRange (z - 1) x μ n j ph l T e (min m (pTwo (z - 1))) + tRange (z - 1) x μ n j ph l T (e + pTwo (z - 1)) (m - pTwo (z - 1)) - lZero) (∑ c ∈ range m, ms 0 (4 * tBar (e + c) n) / ms 0 T * φ (e + c))
  obtain _ | z := z
  --> ih : ∀ m < 0, ∀ {a e m_1 : ℕ}, (∀ c < m_1, Calls μ n j ph l (tHead (a + c)) (512 * tLegs (a + c) + 2) (φ (a + c))) → m_1 ≤ 2 ^ m → m_1 = 0 ∨ e = a → Pays lZero (131072 * a) (131072 * (a + m_1)) (fun x => tRange m x μ n j ph l T e m_1) (∑ c ∈ range m_1, ms 0 (4 * tBar (a + c) n) / ms 0 T * φ (a + c))
  --> hm : m ≤ 2 ^ 0;  c : ¬(0 < 7 ∧ 0 % 3 = 0 ∧ tExcess m e n (T + 1024 * 0 + 1) = 0)
  --> ⊢ Pays lZero (131072 * e) (131072 * (e + m)) (fun x => if 0 = 0 then … else tRange (0 - 1) x μ n j ph l T e (min m (pTwo (0 - 1))) + tRange (0 - 1) x μ n j ph l T (e + pTwo (0 - 1)) (m - pTwo (0 - 1)) - lZero) …
  · obtain rfl : m = 1 := by omega
    --> ⊢ Pays lZero (131072 * e) (131072 * (e + 1)) (fun x => if 0 = 0 then … else tRange (0 - 1) x μ n j ph l T e (min 1 (pTwo (0 - 1))) + tRange (0 - 1) x μ n j ph l T (e + pTwo (0 - 1)) (1 - pTwo (0 - 1)) - lZero) (∑ c ∈ range 1, …)
    obtain ⟨_, k⟩ := (h 0 one_pos).many (T - 4 * tBar e n)
    --> k : Pays lZero 0 w✝ (fun x => lMany x μ n j ph l (tHead (e + 0)) (512 * tLegs (e + 0) + 2) (T - 4 * tBar e n)) (φ (e + 0) / ms 0 (T - 4 * tBar e n))
    simp [tExcess] at c
    --> c : ¬T + 1 - 4 * tBar e n = 0
    rw [← Hil.ms_sub (by omega)] at k
    --> k : Pays lZero 0 w✝ … (φ (e + 0) / (ms 0 T / ms 0 (4 * tBar e n)))
    exact (k.mono (by simp [div_div_eq_mul_div, mul_comm, mul_div]) ⟨le_rfl, le_rfl⟩).part (131072 * e) fun _ _ _ h => by simp [h]
  --> ih : ∀ m < z + 1, …;  hm : m ≤ 2 ^ (z + 1)
  --> c : ¬(z + 1 < 7 ∧ (z + 1) % 3 = 0 ∧ tExcess m e n (T + 1024 * (z + 1) + 1) = 0)
  --> ⊢ Pays lZero (131072 * e) (131072 * (e + m)) (fun x => if z + 1 = 0 then … else tRange (z + 1 - 1) x μ n j ph l T e (min m (pTwo (z + 1 - 1))) + tRange (z + 1 - 1) x μ n j ph l T (e + pTwo (z + 1 - 1)) (m - pTwo (z + 1 - 1)) - lZero) …
  simp only [z.add_one_ne_zero, if_false, Nat.add_sub_cancel, pTwo]
  --> ⊢ Pays lZero (131072 * e) (131072 * (e + m)) (fun x => tRange z x μ n j ph l T e (min m (2 ^ z)) + tRange z x μ n j ph l T (e + 2 ^ z) (m - 2 ^ z) - lZero) …
  refine ((@ih z .refl e e (min m (2 ^ z)) (fun c _ => h c (by omega)) (by omega) (by omega)).add
    (@ih z .refl (e + min m (2 ^ z)) (e + 2 ^ z) (m - 2 ^ z) (fun c _ => add_assoc e _ _ ▸ h _ (by omega)) (by omega) (by omega))).shift 0 ?_
  --> ⊢ ∑ c ∈ range m, … ≤ ∑ c ∈ range (min m (2 ^ z)), ms 0 (4 * tBar (e + c) n) / ms 0 T * φ (e + c) + ∑ c ∈ range (m - 2 ^ z), ms 0 (4 * tBar (e + min m (2 ^ z) + c) n) / ms 0 T * φ (e + min m (2 ^ z) + c) + ↑0 / 2 ^ 34
  simp [add_assoc, ← sum_range_add fun c => ms 0 (4 * tBar (e + c) n) / ms 0 T * φ (e + c), show min m (2 ^ z) + (m - 2 ^ z) = m by omega]

theorem first {W G U} (P : Mach.Parts ent W μ G U) (N : Mach.Node shapes.leaves n η j) (H) (ph a L : ℕ) : ∃ t, Pays lZero 0 t (tFirst · μ n η j ph a L)
    (mass a L * ∑ i ∈ shapes.tabs η j, shapes.weight (weights H) n i * (.I ^ ph * Mach.turned shapes (U 0 n η j) i).re) := by
  simp only [tFirst, sum_tabs N]
  --> ⊢ ∃ t, Pays lZero 0 t (fun x => tRange 26 x μ n j ph (L + 17179869184 * (10240 * (n + a) - L / 17179869184) - 175921860444160 * (n + a)) (10240 * (n + a) - L / 17179869184) (tStart (tIndex n η j % 132)) (tOptions (tIndex n η j))) (mass a L * ∑ c ∈ range (tOptions (tIndex n η j)), mass n (tCost (tIndex n η j) c) * (Complex.I ^ ph * Mach.turned shapes (U 0 n η j) (leaf (tStart (tIndex n η j % 132) + c))).re)
  generalize hT : _ - L / _ = T; generalize hl : L + _ - _ = l
  --> T : ℕ;  hT : 10240 * (n + a) - L / 17179869184 = T;  l : ℕ
  --> hl : L + 17179869184 * T - 175921860444160 * (n + a) = l
  --> ⊢ ∃ t, Pays lZero 0 t (fun x => tRange 26 x μ n j ph l T (tStart (tIndex n η j % 132)) (tOptions (tIndex n η j))) …
  have e : mass a L = pw l / ms n T := by
    rw [eq_div_iff (Hil.ms_pos ..).ne', ← mul_one (pw l), ← mass_zero, ← Hil.ms_one (n + a), ms, ms, ← mass_add, ← mass_add]
    --> ⊢ mass (a + n) (L + 17179869184 * T) = mass (0 + (n + a)) (l + 17179869184 * (10240 * (n + a)))
    exact congrArg₂ mass (by omega) (by omega)
  refine ⟨_, (pays_range (φ := fun e => pw l * (.I ^ ph * Mach.turned shapes (U 0 n η j) (leaf e)).re) (fun c h => ?_)
    (le_of_forall_lt fun c h => (le_add_self.trans_lt (ent_option h).1.lt_all).trans_le Leaf.Facts.out.2.2.1.2.1) (.inr rfl)).mono (le_of_eq ?_) ⟨zero_le, le_rfl⟩⟩
  --> c : ℕ;  h : c < tOptions (tIndex n η j)
  --> ⊢ Calls μ n j ph l (tHead (tStart (tIndex n η j % 132) + c)) (512 * tLegs (tStart (tIndex n η j % 132) + c) + 2) (pw ↑l * …)
  · obtain ⟨a, b⟩ := done N h
    --> hT : 10240 * (n + a✝) - L / 17179869184 = T
    --> hl : L + 17179869184 * T - 175921860444160 * (n + a✝) = l;  e : mass a✝ L = pw ↑l / ms n T
    --> a : Mach.Done shapes ent (tHead (tStart (tIndex n η j % 132) + c)) (tLegs (tStart (tIndex n η j % 132) + c)) (leaf (tStart (tIndex n η j % 132) + c))
    --> b : sSize (leaf (tStart (tIndex n η j % 132) + c)).c ≤ n ∧ (leaf (tStart (tIndex n η j % 132) + c)).η = η ∧ (leaf (tStart (tIndex n η j % 132) + c)).j = j
    exact Hil.starts P N ph l _ a.ok.mem b _ _ (.inr (by simpa [Nat.mul_add_div, show lFields 2 = 0 by decide +kernel] using a))
  --> ⊢ mass a L * … = ∑ c ∈ range (tOptions (tIndex n η j)), ms 0 (4 * tBar (tStart (tIndex n η j % 132) + c) n) / ms 0 T * (pw ↑l * (Complex.I ^ ph * Mach.turned shapes (U 0 n η j) (leaf (tStart (tIndex n η j % 132) + c))).re)
  refine (mul_sum ..).trans (sum_congr rfl fun c _ => ?_)
  --> c : ℕ;  x✝ : c ∈ range (tOptions (tIndex n η j))
  --> ⊢ mass a L * (mass n (tCost (tIndex n η j) c) * …) = …
  rw [e, tCost, (index N).2.1]; norm_num [ms, mass, ← mul_assoc, -Complex.mul_re]; left; /-> ⊢ pw ↑l / (1024 ^ n * pw (17179869184 * ↑T)) * 1024 ^ n * pw (68719476736 * ↑(tBar (tStart (tIndex n η j % 132) + c) n)) = pw (68719476736 * ↑(tBar (tStart (tIndex n η j % 132) + c) n)) / pw (17179869184 * ↑T) * pw ↑l -/ field_simp

end Tab
end

section -- Inner.Run
/-! The loops over phases and over degrees. -/

namespace Inner

open Finset H Numerics Prob Chance

set_option maxHeartbeats 200000

noncomputable section

namespace In

variable (g : In) (f X : ℕ) (j : ℕ → ℕ)

def nu : ℝ := mom g.B g.k (g.r j) / ∏ v ∈ range g.k, √(g.r j v).factorial * √((g.site 0 v / 408 : ℕ) / 256) ^ g.r j v

def sp (l hint : ℕ) : Sp := ⟨g.k, g.best j % 16, g.m j, g.flat f X j, l, hint, g.size j, g.site 2, (g.site 0 · / 408), g.r j, g.paths⟩

def L (v j : ℕ) : ℕ := iLegs (g.site 0 v % 408 / 12) (2 * j - g.site 0 v % 408 / 12) + (2 * j - g.site 0 v % 408 / 12) * iHalf (g.site 0 v / 408)

def chain : ℕ → (ℕ → (ℕ → ℕ) → Draw → ℕ) → ℕ → Draw → ℕ
  | 0, F, w, d => F w 0 d
  | v + 1, F, w, d => let w := g.move v (w % 16) (randint d (g.k - v) 4611686018695823360); chain v (fun x j => F x (Function.update j v (w / 16))) w d

/-- `locals% n w a b` is the sequence `w0 a b, w1 a b, ..` of length `n`. -/
local macro "locals% " n:num w:ident xs:term:max* : term => do
  `(([$(← (Array.range n.getNat).mapM fun i => `($(Lean.mkIdent (w.getId.appendAfter (toString i))) $xs*)),*].getD · 0))

scoped elab "kernel_rfl" : tactic => Lean.Elab.Tactic.closeMainGoalUsing `rfl fun t _ => do Lean.Meta.mkEqRefl (← Lean.Meta.whnfR t).appArg!

theorem ask_eq (l h x y m : ℕ) : let a := g.sp f X j l h; let z := a.run m (digs x y) 12; let ask := (g.ask f X j x y l h · m)
    ask 14 = a.bound z ∧ ask 13 = a.out z ∧ each% 12 (iExact g.k (g.n j) (g.V j)) a.W ask = a.exact z.p ∧ ask 12 = z.D := by
  have a := (g.sp f X j l h).run_eq (m := m) (t := digs x y) (p := locals% 12 w g j x y m) (locals% 13 q g j x y m) rfl fun v _ => by
    --> v : ℕ;  x✝ : v < 12  ⊢ (long)
    interval_cases v <;> simp only [List.getD_cons_succ, List.getD_cons_zero, digs, dig, reduceIte, Nat.reduceLT, Nat.reduceSub, Nat.reducePow] <;> constructor <;> kernel_rfl
  simp only [a]; clear a
  simp only [ask, dense, Sp.out, Sp.exact, nsum_eq, sum_range_succ, sum_range_zero, prod_range_succ, prod_range_zero, List.getD_cons_succ, List.getD_cons_zero,
    hArg, reduceIte, Nat.reduceLT, Nat.reduceEqDiff, and_true, zero_add]
  refine ⟨?_, ?_, ?_⟩ <;> kernel_rfl

theorem turn_eq (s : ℕ) : ∃ h, ∀ Y x y z, g.turn f X j s Y x y z = let a := g.sp f X j (g.limit f X j s) h
    a.turn (a.run (g.mode f X j z) (digs x y) 12) (s / 2097152 * g.amp f j) (g.doubt j) Y (z % 1073741824) := by
  refine ⟨g.aim f j s, fun Y x y z => ?_⟩
  --> Y x y z : ℕ  ⊢ g.turn f X j s Y x y z = let a := g.sp f X j (g.limit f X j s) (g.aim f j s); …
  unfold turn odds G out; generalize g.aim .. = h, g.limit .. = l
  --> h l : ℕ  ⊢ (long)
  have e := g.ask_eq f X j l h x y
  --> e : ∀ (m : ℕ), have a := g.sp f X j l h; have z := a.run m (digs x y) 12; have ask := fun x_1 => g.ask f X j x y l h x_1 m; ask 14 = a.bound z ∧ ask 13 = a.out z ∧ iExact g.k (g.n j) (g.V j) (a.W 0) (ask 0) (a.W 1) (ask 1) (a.W 2) (ask 2) (a.W 3) (ask 3) (a.W 4) (ask 4) (a.W 5) (ask 5) (a.W 6) (ask 6) (a.W 7) (ask 7) (a.W 8) (ask 8) (a.W 9) (ask 9) (a.W 10) (ask 10) (a.W 11) (ask 11) = a.exact z.p ∧ ask 12 = z.D
  --> ⊢ (long)
  dsimp only at e ⊢
  rw [Sp.turn, ← Sp.out_eq (by simp [sp, flat, iFlat]), ← (e ..).1, ← (e ..).2.1, ← (e ..).2.2.1, ← (e ..).2.2.2]; kernel_rfl

theorem fits (h : g.squares j ≤ 4096 * g.size j * g.size j) (l a) : (g.sp f X j l a).Fits :=
  ⟨h.trans_eq' (by kernel_rfl), Nat.succ_pos _, Nat.succ_le_succ (min_le_right ..)⟩

theorem move_eq (v s z : ℕ) : g.move v s z = Inner.move (g.site 1 v) (g.site 0 v) (g.cost (2 * (g.c + v + 1))) (g.S (2 * (g.c + v))) (g.top v s) s z := by
  simp only [Inner.move, slots, Nat.reduceAdd, S, ← width.eq_1, ← degree.eq_1]; rfl

theorem chain_eq (d F) {v : ℕ} (h : v ≤ g.k) :
    g.chain v F (iMain.walk g.k g.E g.move d (g.k - v)) d = F (iMain.walk g.k g.E g.move d g.k) (fun u => if u < v then g.j d u else 0) d := by
  induction v generalizing F with rw [chain]
  --> h : 0 ≤ g.k
  --> ⊢ F (iMain.walk g.k g.E g.move d (g.k - 0)) 0 d = F (iMain.walk g.k g.E g.move d g.k) (fun u => if u < 0 then g.j d u else 0) d
  | zero => simp [Pi.zero_def]
  | succ v ih =>
    --> ih : ∀ (F : ℕ → (ℕ → ℕ) → Draw → ℕ), v ≤ g.k → g.chain v F (iMain.walk g.k g.E g.move d (g.k - v)) d = F (iMain.walk g.k g.E g.move d g.k) (fun u => if u < v then g.j d u else 0) d
    --> h : v + 1 ≤ g.k
    --> ⊢ g.chain v (fun x j => F x (Function.update j v (g.move v (iMain.walk g.k g.E g.move d (g.k - (v + 1)) % 16) (randint d (g.k - v) 4611686018695823360) / 16))) (g.move v (iMain.walk g.k g.E g.move d (g.k - (v + 1)) % 16) (randint d (g.k - v) 4611686018695823360)) d = F (iMain.walk g.k g.E g.move d g.k) (fun u => if u < v + 1 then g.j d u else 0) d
    have := iMain.walk.eq_1 g.k g.E g.move d (g.k - v)
    --> this : iMain.walk g.k g.E g.move d (g.k - v) = if g.k - v = 0 then g.E else g.move (g.k - (g.k - v)) (iMain.walk g.k g.E g.move d (g.k - v - 1) % 16) (randint d (g.k - v) 4611686018695823360)
    rw [if_neg (by omega), Nat.sub_sub_self (by omega), Nat.sub_sub] at this
    --> this : … = g.move v (iMain.walk g.k g.E g.move d (g.k - (v + 1)) % 16) …
    rw [← this, ih _ (by omega), ← In.j]; congr 1; clear * -; /-> ⊢ Function.update (fun u => if u < v then g.j d u else 0) v (g.j d v) = fun u => if u < v + 1 then g.j d u else 0 -/ grind

theorem chain_zero {F} (h : ∀ j d, F 0 j d = X) (v d) : g.chain v F 0 d = X := by
  induction v generalizing F <;> simp [chain, move, *]

theorem best_eq (h : g.k ≤ 12) (e : ∀ v, g.r j v ≠ 0 → v < g.k) :
    (0 < g.k → g.best j % 16 < g.k) ∧ g.r j (g.best j % 16) = g.best j / 16 ∧ ∀ v, 16 * g.r j v ≤ g.best j := by
  have a : (range 12).sup (fun v => if v < g.k then 16 * g.r j v + v else 0) = g.best j := by
    simp only [show range 12 = {0, 1, 2, 3, 4, 5, 6, 7, 8, 9, 10, 11} by decide, sup_insert, sup_singleton, best, Nat.max_zero]
  have b v : 16 * g.r j v ≤ g.best j := by have := Finset.sup_le_iff.1 a.le v ∘ mem_range.2; have := e v; /-> this✝ : v < 12 → (if v < g.k then 16 * g.r j v + v else 0) ≤ g.best j;  this : g.r j v ≠ 0 → v < g.k -/ split_ifs at * <;> omega
  obtain ⟨v, -, c⟩ := exists_mem_eq_sup (range 12) (by simp) fun v => if v < g.k then 16 * g.r j v + v else 0
  --> v : ℕ
  --> c : ((range 12).sup fun v => if v < g.k then 16 * g.r j v + v else 0) = if v < g.k then 16 * g.r j v + v else 0
  rw [a] at c; rw [← and_assoc, and_iff_left b]; clear a
  --> c : g.best j = if v < g.k then 16 * g.r j v + v else 0
  --> ⊢ (0 < g.k → g.best j % 16 < g.k) ∧ g.r j (g.best j % 16) = g.best j / 16
  split at c; rw [show g.best j % 16 = v by omega]; /-> h✝ : v < g.k;  c : g.best j = 16 * g.r j v + v  ⊢ (0 < g.k → v < g.k) ∧ g.r j v = g.best j / 16 -/ omega
  --> h✝ : ¬v < g.k;  c : g.best j = 0
  simpa [c] using b 0

theorem thin_pos : 0 < g.thin f := by unfold thin; /-> ⊢ 0 < if ∑ e ∈ range g.E, (iSize (g.start f e) 1024 - 32768) = 0 ∧ iSize (g.start f (g.E - 1)) 0 < 9 then 32 else 1 -/ split <;> simp

end In

namespace Ready

open scoped In
variable {g : In} (h : Ready g) {f X v : ℕ} {j : ℕ → ℕ}
include h

theorem nu_le (j) : |g.nu j| ≤ 1 := by
  rw [In.nu, abs_div]
  --> ⊢ |mom g.B g.k (g.r j)| / |∏ v ∈ range g.k, √↑(g.r j v).factorial * √(↑(g.site 0 v / 408) / 256) ^ g.r j v| ≤ 1
  refine div_le_one_of_le₀ ((abs_mom_le h.sym h.dom).trans (le_trans (prod_le_prod (fun _ _ => Real.sqrt_nonneg _) fun v _ => ?_) (le_abs_self _))) (abs_nonneg _)
  --> v : ℕ;  x✝ : v ∈ range g.k  ⊢ √(↑(g.r j v).factorial * (↑(g.site 0 v / 408) / 256) ^ g.r j v) ≤ …
  rw [Real.sqrt_le_left, mul_pow, pow_right_comm, Real.sq_sqrt, Real.sq_sqrt] <;> positivity

variable [Rows.Facts]

theorem chain {M : ℝ} (hM : 0 ≤ M) (hv : v ≤ g.k) {F} {Φ : (ℕ → ℕ) → ℝ} (h0 : ∀ j d, F 0 j d = X)
    (k : ∀ w ≠ 0, ∀ j ∈ cube v g.win, Good X M 13 (F w j) (Φ j) 0) {w e : ℕ} (hw : w % 16 = e + 1) (he : e < 12) :
    Good X M (g.k - v + 1) (g.chain v F w) (∑ j ∈ cube v g.win, (∏ u ∈ range v, pw (g.L u (j u))) * g.b j v e / pw (g.S (2 * (g.c + v)) e) * Φ j) v := by
  have := h.k
  --> this : g.k ≤ 12 ∧ g.c ≤ 12 ∧ g.lanes ≤ 4
  induction v generalizing F Φ w e with (change Good _ _ _ (fun d => g.chain _ F w d) _ _; simp only [In.chain])
  --> hv : 0 ≤ g.k;  k : ∀ (w : ℕ), w ≠ 0 → ∀ j ∈ cube 0 g.win, Good X M 13 (F w j) (Φ j) 0
  --> ⊢ Good X M (g.k - 0 + 1) (fun d => F w 0 d) (∑ j ∈ cube 0 g.win, (∏ u ∈ range 0, pw ↑(g.L u (j u))) * g.b j 0 e / pw ↑(g.S (2 * (g.c + 0)) e) * Φ j) ↑0
  | zero => simpa [In.b, (pw_pos _).ne', Good] using (k w (by omega) 0 (by simp)).imp_right (·.mono (t := g.k + 1) (T := 16777216) le_rfl)
  | succ v ih =>
    --> ih : v ≤ g.k → ∀ {F : ℕ → (ℕ → ℕ) → Draw → ℕ} {Φ : (ℕ → ℕ) → ℝ}, (∀ (j : ℕ → ℕ) (d : Draw), F 0 j d = X) → (∀ (w : ℕ), w ≠ 0 → ∀ j ∈ cube v g.win, Good X M 13 (F w j) (Φ j) 0) → ∀ {w e : ℕ}, w % 16 = e + 1 → e < 12 → Good X M (g.k - v + 1) (g.chain v F w) (∑ j ∈ cube v g.win, (∏ u ∈ range v, pw ↑(g.L u (j u))) * g.b j v e / pw ↑(g.S (2 * (g.c + v)) e) * Φ j) ↑v
    --> hv : v + 1 ≤ g.k;  k : ∀ (w : ℕ), w ≠ 0 → ∀ j ∈ cube (v + 1) g.win, Good X M 13 (F w j) (Φ j) 0
    --> ⊢ Good X M (g.k - (v + 1) + 1) (fun d => g.chain v (fun x j => F x (Function.update j v (g.move v (w % 16) (randint d (g.k - v) 4611686018695823360) / 16))) (g.move v (w % 16) (randint d (g.k - v) 4611686018695823360)) d) (∑ j ∈ cube (v + 1) g.win, (∏ u ∈ range (v + 1), pw ↑(g.L u (j u))) * g.b j (v + 1) e / pw ↑(g.S (2 * (g.c + (v + 1))) e) * Φ j) ↑(v + 1)
    have a := g.site_lt v
    --> a : g.site 0 v % 12 = 0 ∧ g.site 1 v < 292
    have b := good_move (t := g.k - v) (fun w => g.chain v (fun x j => F x (Function.update j v (w / 16))) w)
      (fun e i => ∑ j ∈ cube v g.win, (∏ u ∈ range v, pw (g.L u (j u))) * g.b j v e / pw (g.S (2 * (g.c + v)) e) * Φ (Function.update j v i)) (n := v)
      hM ⟨he, a.1, a.2, by omega⟩ (fun i _ => (g.cost_eq v i).1 ▸ (total_up a.2 _).2) (h.S_up he (g.c + v)) (g.chain_zero X (by simp [h0]) v) fun x hx i hi => ?_
    · simp only [hw, g.move_eq, In.top, Nat.add_sub_cancel, show g.k - (v + 1) + 1 = g.k - v by omega]
      --> ⊢ Good X M (g.k - v) (fun d => g.chain v (fun x j => F x (Function.update j v (move (g.site 1 v) (g.site 0 v) (g.cost (2 * (g.c + v + 1))) (g.S (2 * (g.c + v))) (iMain.S g.cost (2 * (g.c + v + 1)) e) (e + 1) … / 16))) (move (g.site 1 v) (g.site 0 v) (g.cost (2 * (g.c + v + 1))) (g.S (2 * (g.c + v))) (iMain.S g.cost (2 * (g.c + v + 1)) e) (e + 1) …) d) … ↑(v + 1)
      refine (congrArg (Good _ _ _ _ · _) ?_).mp b
      --> ⊢ ∑ h ∈ range (e + 1), ∑ j ∈ win (g.site 1 v) (g.site 0 v), pw ↑(iCost (h + g.site 0 v) j + g.S (2 * (g.c + v)) (e - h)) / pw ↑(g.S (2 * (g.c + v + 1)) e) * ∑ j_1 ∈ cube v g.win, (∏ u ∈ range v, pw ↑(g.L u (j_1 u))) * g.b j_1 v (e - h) / pw ↑(g.S (2 * (g.c + v)) (e - h)) * Φ (Function.update j_1 v j) = ∑ j ∈ cube (v + 1) g.win, …
      simp only [sum_cube_succ, g.b_succ, mul_sum, sum_div, sum_mul, prod_range_succ]
      rw [sum_comm, sum_comm (s := cube ..)]; refine sum_congr rfl fun i hi => ?_
      --> i : ℕ;  hi : i ∈ g.win v  ⊢ (long)
      rw [sum_comm]; refine sum_congr rfl fun j _ => sum_congr rfl fun x hx => ?_
      --> j : ℕ → ℕ;  x✝ : j ∈ cube v g.win;  x : ℕ;  hx : x ∈ range (e + 1)  ⊢ (long)
      rw [cost_eq (by have := (mem_win.1 hi).2.2; /-> this : g.site 1 v < 146 ∧ i < 145 ∨ i + 146 < g.site 1 v  ⊢ i < 145 -/ omega)]
      simp only [cls a.1 ((mem_range.1 hx).trans_le he), ← In.L.eq_1]
      simp [In.b, prod_range, Nat.ne_of_lt, pw_add, add_assoc]; field_simp
    --> x : ℕ;  hx : x < e + 1;  i : ℕ;  hi : i ∈ win (g.site 1 v) (g.site 0 v)
    --> ⊢ Good X M (g.k - v + 1) (g.chain v (fun x_1 j => F x_1 (Function.update j v ((e + 1 - x + 16 * i) / 16))) (e + 1 - x + 16 * i)) (∑ j ∈ cube v g.win, (∏ u ∈ range v, pw ↑(g.L u (j u))) * g.b j v (e - x) / pw ↑(g.S (2 * (g.c + v)) (e - x)) * Φ (Function.update j v i)) ↑v
    rw [(dm _ 16 (e + 1 - x) i ⟨rfl, by omega⟩).1]
    --> ⊢ Good X M (g.k - v + 1) (g.chain v (fun x j => F x (Function.update j v i)) (e + 1 - x + 16 * i)) … ↑v
    refine ih (F := fun x j => F x (Function.update j v i)) (w := e + 1 - x + 16 * i) (e := e - x) (by omega) (by simp [h0]) (fun w hw j hj => k w hw _ ?_) (by omega) (by omega)
    --> hw✝ : w✝ % 16 = e + 1;  hw : w ≠ 0;  j : ℕ → ℕ;  hj : j ∈ cube v g.win
    --> ⊢ Function.update j v i ∈ cube (v + 1) g.win
    simp only [mem_cube] at hj ⊢; clear * - hj hi; /-> hj : (∀ v_1 < v, j v_1 ∈ g.win v_1) ∧ ∀ (v_1 : ℕ), j v_1 ≠ 0 → v_1 < v  ⊢ (∀ v_1 < v + 1, Function.update j v i v_1 ∈ g.win v_1) ∧ ∀ (v_1 : ℕ), Function.update j v i v_1 ≠ 0 → v_1 < v + 1 -/ grind [In.win]

variable [Guide.Facts] (ht : g.total ≠ 0) (hR : |g.scale| ≤ g.R)
include ht hR

theorem degrees (hX : g.R * f ≤ X * 2097152) (hj : ∀ v, j v < 145 ∧ (j v = 0 ↔ g.k ≤ v)) : Good X (f / 2097152 * g.R) 13
    (fun d => if g.ends j % 2 = 0 ∧ g.best j / 16 ≤ g.m j ∧ randint d 13 (g.thin (g.m j % 2)) = 0 then g.degrees d f X j else X)
    (f / 2097152 * g.scale * g.term j * g.nu j) 0 := by
  have t := h.term_le ht hj
  --> t : |↑(g.thin (g.m j % 2)) * g.term j| ≤ ↑(min (g.thin (g.m j % 2) * iSize (g.coef j) 1024) 1048576) / 2 ^ 20
  have p := g.thin_pos (g.m j % 2)
  --> p : 0 < g.thin (g.m j % 2)
  have r v (a : g.r j v ≠ 0) : v < g.k := by have := hj v; rw [In.r] at a; /-> a : 2 * j v - g.site 0 v % 408 / 12 ≠ 0;  this : j v < 145 ∧ (j v = 0 ↔ g.k ≤ v) -/ omega
  obtain ⟨b1, b2, b3⟩ := g.best_eq j h.k.1 r
  --> b1 : 0 < g.k → g.best j % 16 < g.k;  b2 : g.r j (g.best j % 16) = g.best j / 16
  --> b3 : ∀ (v : ℕ), 16 * g.r j v ≤ g.best j
  refine ⟨?_, ?_⟩
  --> ⊢ |↑f / 2097152 * g.scale * g.term j * g.nu j| ≤ ↑f / 2097152 * ↑g.R
  · grw [abs_mul, Nat.abs_cast, ← Nat.succ_le_of_lt p, min_le_right] at t
    --> t : ↑(Nat.succ 0) * |g.term j| ≤ ↑1048576 / 2 ^ 20
    norm_num at t; grw [abs_mul, abs_mul, abs_mul, t, hR, h.nu_le]; /-> t : |g.term j| ≤ 1  ⊢ |↑f / 2097152| * ↑g.R * 1 * 1 ≤ ↑f / 2097152 * ↑g.R -/ simp [abs_div]
  --> ⊢ Wp debt (range 1) 13 16777216 (fun x d => …) (↑f / 2097152 * g.scale * g.term j * g.nu j - 0 * (↑f / 2097152 * ↑g.R / (12 * 2 ^ 30)) - ↑X)
  rw [zero_mul, sub_zero]
  --> ⊢ Wp debt (range 1) 13 16777216 … (… - ↑X)
  by_cases k : g.ends j % 2 = 0 ∧ g.best j / 16 ≤ g.m j <;> simp only [← and_assoc, k, true_and, false_and, if_false]
  swap
  --> k : ¬(g.ends j % 2 = 0 ∧ g.best j / 16 ≤ g.m j)
  --> ⊢ Wp debt (range 1) 13 16777216 (fun x d => X) (↑f / 2097152 * g.scale * g.term j * g.nu j - ↑X)
  · refine debt_ret (by_contra fun e => k ?_)
    --> e : ¬↑f / 2097152 * g.scale * g.term j * g.nu j - ↑X ≤ -↑X
    --> ⊢ g.ends j % 2 = 0 ∧ g.best j / 16 ≤ g.m j
    replace e : mom g.B g.k (g.r j) ≠ 0 := fun a => by simp [In.nu, a] at e
    have := mt (mom_odd h.sym.1) e; have := fun a => mt (mom_large h.sym (r (g.best j % 16) a)) e
    --> this✝ : ¬(∑ v ∈ range g.k, g.r j v) % 2 = 1
    --> this : g.r j (g.best j % 16) ≠ 0 → ¬∑ v ∈ range g.k, g.r j v < 2 * g.r j (g.best j % 16)
    rw [In.m, In.ends]; /-> ⊢ (∑ v ∈ range g.k, g.r j v) % 2 = 0 ∧ g.best j / 16 ≤ (∑ v ∈ range g.k, g.r j v) / 2 -/ omega
  --> k : g.ends j % 2 = 0 ∧ g.best j / 16 ≤ g.m j
  --> ⊢ Wp debt (range 1) 13 16777216 (fun x d => if … then g.degrees d f X j else X) …
  have e := g.amp_eq j f
  --> e : g.amp f j = ↑f / 2097152 * g.scale * (↑(g.thin (g.m j % 2)) * g.term j) * ∏ v ∈ range g.k, iScale (g.r j v)
  generalize hα : f / 2097152 * g.scale * (_ * _) = α at e
  --> α : ℝ;  hα : ↑f / 2097152 * g.scale * (↑(g.thin (g.m j % 2)) * g.term j) = α
  --> e : g.amp f j = α * ∏ v ∈ range g.k, iScale (g.r j v)
  have a : |α| ≤ g.A f X j := by
    grw [← hα, abs_mul, t, abs_mul, hR, abs_of_nonneg (by positivity), In.A]
    --> ⊢ ↑f / 2097152 * ↑g.R * (↑(min (g.thin (g.m j % 2) * iSize (g.coef j) 1024) 1048576) / 2 ^ 20) ≤ ↑(min (g.share f * min (g.thin (g.m j % 2) * iSize (g.coef j) 1024) 1048576 / 1048576 + 1) X)
    have c := min_le_right (g.thin (g.m j % 2) * iSize (g.coef j) 1024) 1048576
    --> c : min (g.thin (g.m j % 2) * iSize (g.coef j) 1024) 1048576 ≤ 1048576
    generalize min _ 1048576 = n at c
    --> n : ℕ;  c : n ≤ 1048576
    --> ⊢ ↑f / 2097152 * ↑g.R * (↑n / 2 ^ 20) ≤ ↑(min (g.share f * n / 1048576 + 1) X)
    rw [Nat.cast_min]; refine le_min ?_ (by grw [c]; rify at hX ⊢; /-> hX : ↑g.R * ↑f ≤ ↑X * 2097152  ⊢ ↑f / 2097152 * ↑g.R * (1048576 / 2 ^ 20) ≤ ↑X -/ linarith)
    --> ⊢ ↑f / 2097152 * ↑g.R * (↑n / 2 ^ 20) ≤ ↑(g.share f * n / 1048576 + 1)
    grw [show (f / 2097152 * g.R : ℝ) ≤ g.share f by grw [In.share, Nat.cast_succ, ← (div_bounds ..).1]; push_cast; /-> ⊢ ↑f / 2097152 * ↑g.R ≤ ↑f * ↑g.R / 2097152 - 1 + 1 -/ linarith,
      Nat.cast_succ, ← (div_bounds ..).1]; push_cast; /-> ⊢ ↑(g.share f) * (↑n / 2 ^ 20) ≤ ↑(g.share f) * ↑n / 1048576 - 1 + 1 -/ linarith
  have c : α * g.nu j ≤ g.A f X j := by grw [le_abs_self (_ * _), abs_mul, a, h.nu_le, mul_one]
  refine .rand 13 (g.thin (g.m j % 2)) (fun x => (if x = 0 then α * g.nu j else 0) - X) (by simp [p, ← hα]; linarith) fun x _ => ?_
  --> x : ℕ;  x✝ : x < g.thin (g.m j % 2)
  --> ⊢ Wp debt (range 1) (13 + 1) 16777216 (fun x_1 d => if x = 0 then g.degrees d f X j else X) ((if x = 0 then α * g.nu j else 0) - ↑X)
  clear t hα; unfold In.degrees; split_ifs with _ b
  rotate_left; /-> _ : x = 0;  b : ¬(g.F j < 4194304 ∧ g.best j < 2048 ∧ g.m j < 200)  ⊢ Wp debt (range 1) (13 + 1) 16777216 (fun x d => X - g.A f X j) (α * g.nu j - ↑X) -/ · exact debt_ret (by rw [Nat.cast_sub (show g.A f X j ≤ X from min_le_right ..)]; /-> ⊢ α * g.nu j - ↑X ≤ -(↑X - ↑(g.A f X j)) -/ linarith)
  --> _ : ¬x = 0  ⊢ Wp debt (range 1) (13 + 1) 16777216 (fun x d => X) (0 - ↑X)
  · exact debt_ret (by simp)
  --> _ : x = 0;  b : g.F j < 4194304 ∧ g.best j < 2048 ∧ g.m j < 200
  --> ⊢ Wp debt (range 1) (13 + 1) 16777216 (fun x d => iMain.spin (g.again d f X j) (g.s1 f X j) (g.n1 f X j) / 4194304) (α * g.nu j - ↑X)
  refine (loop (f := fun i d => iMain.spin (g.again d f X j) (g.s1 f X j) i) (x := X - g.A f X j) (fun d i s Y => g.turn f X j s Y (randint d (3 * i + 14) 1152921504606846976)
    (randint d (3 * i + 15) 1152921504606846976) (randint d (3 * i + 16) 274877906944)) (g.most f X j) 254 3 14 c
    (fun _ _ => by rw [iMain.spin, In.again, In.s1, In.g, next])
    (fun i s Y hY => ?_) (g.n1 f X j)).mono (by rw [Nat.cast_sub (show g.A f X j ≤ X from min_le_right ..)]; linarith) (by grw [In.n1, iSteps, Nat.div_le_self]; /-> ⊢ 13 + 1 ≤ 14 ∧ 3 * (4194304 - 1 + 1) + 14 ≤ 16777216 -/ omega)
  --> i s Y : ℕ;  hY : g.most f X j * s ≤ Y * 2097152
  --> ⊢ Wp debt (range 1) (3 * i + 14) (3 * i + 14 + 3) (fun x d => g.turn f X j s Y (randint d (3 * i + 14) 1152921504606846976) (randint d (3 * i + 15) 1152921504606846976) (randint d (3 * i + 16) 274877906944)) (↑s / 2097152 * (α * g.nu j) - ↑Y)
  obtain ⟨hint, d⟩ := g.turn_eq f X j s
  --> hint : ℕ
  --> d : ∀ (Y x y z : ℕ), g.turn f X j s Y x y z = have a := g.sp f X j (g.limit f X j s) hint; a.turn (a.run (g.mode f X j z) (digs x y) 12) (↑s / 2097152 * g.amp f j) (g.doubt j) Y (z % 1073741824)
  have hf : 0 < g.flat f X j ∧ g.flat f X j ≤ 256 := by simp [In.flat, iFlat]
  replace a : |s / 2097152 * g.amp f j| ≤ s / 2097152 * (g.A f X j * pw (g.small j)) := by grw [e, abs_mul, abs_mul, a, le_small, abs_of_nonneg (by positivity), In.small]
  have ok l : (g.sp f X j l hint).Ok g.B := ⟨⟨b1, h.k.1, (Nat.mod_lt _ (by simp)).ne, b2.trans_le k.2⟩, h.sym, h.dom,
    by simpa using ⟨show g.ends j = 2 * (g.ends j / 2) by omega, r⟩, fun v => show g.r j v < _ by have := b3 v; omega, h.site, fun _ _ _ _ => rfl⟩
  have T := (ok (g.limit f X j s)).turn (α := s / 2097152 * g.amp f j) (Y := Y) hf
  simp only [d, In.mode, Nat.reducePow, Nat.reduceMul, show ∀ l, (g.sp f X j l hint).flat = g.flat f X j ∧ (g.sp f X j l hint).l = l ∧ (g.sp f X j l hint).m = g.m j ∧
    (g.sp f X j l hint).V = g.V j ∧ (g.sp f X j l hint).n = g.n j from fun _ => ⟨rfl, rfl, rfl, rfl, rfl⟩] at T ⊢
  --> ⊢ Wp debt (range 1) (3 * i + 14) (3 * i + 14 + 3) (fun x d => (g.sp f X j (g.limit f X j s) hint).turn ((g.sp f X j (g.limit f X j s) hint).run (if randint d (3 * i + 16) 274877906944 / 1073741824 < g.flat f X j then 0 else 1) (digs … …) 12) (↑s / 2097152 * g.amp f j) (g.doubt j) Y (randint d (3 * i + 16) 274877906944 % 1073741824)) (↑s / 2097152 * (α * g.nu j) - ↑Y)
  refine (T ?_ ?_ (g.doubt j) (3 * i + 14)).mono (sub_le_sub_right (le_of_eq ?_) _) ⟨le_rfl, le_rfl⟩ <;> clear T ok d
  · have c : _ ≤ (g.F j : ℝ) := Inner.le_up (b.1.trans (by simp))
    generalize hy : ite (g.squares j ≤ 4096 * g.size j * g.size j) _ 65536 = y at c
    --> y : ℕ
    --> hy : (if g.squares j ≤ 4096 * g.size j * g.size j then iReach (g.C12_0 j % 4294967296) (g.C12_1 j % 4294967296) (g.C12_2 j % 4294967296) (g.C12_3 j % 4294967296) (g.C12_4 j % 4294967296) (g.C12_5 j % 4294967296) (g.C12_6 j % 4294967296) (g.C12_7 j % 4294967296) (g.C12_8 j % 4294967296) (g.C12_9 j % 4294967296) (g.C12_10 j % 4294967296) (g.C12_11 j % 4294967296) else 65536) = y
    --> c : 2 ^ 62 * pw (↑(949978046398464 + g.small j) - ↑(iPeak (g.n j) (g.V j / 268435456) y)) ≤ ↑(g.F j)
    --> ⊢ (long)
    refine ⟨y, fun k => ?_, ?_⟩
    --> k : y < 65536  ⊢ (long)
    · split at hy; /-> h✝ : g.squares j ≤ 4096 * g.size j * g.size j;  hy : iReach (g.C12_0 j % 4294967296) (g.C12_1 j % 4294967296) (g.C12_2 j % 4294967296) (g.C12_3 j % 4294967296) (g.C12_4 j % 4294967296) (g.C12_5 j % 4294967296) (g.C12_6 j % 4294967296) (g.C12_7 j % 4294967296) (g.C12_8 j % 4294967296) (g.C12_9 j % 4294967296) (g.C12_10 j % 4294967296) (g.C12_11 j % 4294967296) = y  ⊢ (long) -/ exacts [⟨g.fits f X j ‹_› .., hy.symm.trans (by kernel_rfl)⟩, (k.ne' hy).elim]
    --> ⊢ |↑s / 2097152 * g.amp f j| * pw (-↑(iPeak (g.n j) (g.V j / 268435456) y)) * 256 ≤ ↑Y * ↑(g.flat f X j)
    have d : _ < _ * g.most f X j := Nat.lt_mul_div_succ _ hf.1
    --> d : g.A f X j * min (g.F j) 4194304 < g.flat f X j * g.most f X j
    rw [min_eq_left b.1.le] at d; rify at d hY
    --> d : ↑(g.A f X j) * ↑(g.F j) < ↑(g.flat f X j) * ↑(g.most f X j)
    --> hY : ↑(g.most f X j) * ↑s ≤ ↑Y * 2097152
    grw [a, ← (div_le_iff₀ (by simp)).2 hY, ← (div_le_iff₀' (by simp [hf])).2 d.le, ← c]
    --> ⊢ ↑s / 2097152 * (↑(g.A f X j) * pw ↑(g.small j)) * … * 256 ≤ ↑(g.A f X j) * (2 ^ 62 * pw (↑(949978046398464 + g.small j) - ↑(iPeak (g.n j) (g.V j / 268435456) y))) / ↑(g.flat f X j) * ↑s / 2097152 * ↑(g.flat f X j)
    have := pw_octave 54; have p := hf.1
    --> this : pw (↑54 * 2 ^ 44) = (2 ^ 54)⁻¹;  p : 0 < g.flat f X j
    norm_num [pw_sub, pw_add, pw_neg] at this ⊢; rw [this]; field_simp; /-> this : pw 949978046398464 = 1 / 18014398509481984  ⊢ ↑s * ↑(g.A f X j) * 256 * 18014398509481984 ≤ ↑s * ↑(g.A f X j) * 4611686018427387904 -/ linarith
  --> ⊢ 0 < g.limit f X j s → (g.sp f X j (g.limit f X j s) hint).Fits ∧ |↑s / 2097152 * g.amp f j| * pw ((62 + 20 * ↑(g.m j)) * 2 ^ 44 + (↑(iFact (g.n j)) + ↑(iFact (g.V j / 268435456)))) ≤ pw ↑(g.limit f X j s)
  · rw [In.limit, In.level]; split; swap; /-> h✝ : ¬g.squares j ≤ 4096 * g.size j * g.size j  ⊢ 0 < 0 - g.lg s → (g.sp f X j (0 - g.lg s) hint).Fits ∧ … ≤ pw ↑(0 - g.lg s) -/ simp
    --> h✝ : g.squares j ≤ 4096 * g.size j * g.size j
    --> ⊢ 0 < g.above j + 369435906932736 - pLog (g.A f X j) - g.lg s → (g.sp f X j (g.above j + 369435906932736 - pLog (g.A f X j) - g.lg s) hint).Fits ∧ … ≤ pw ↑(g.above j + 369435906932736 - pLog (g.A f X j) - g.lg s)
    rw [In.lg, Nat.sub_sub, Nat.sub_pos_iff_lt]; refine fun c => ⟨g.fits f X j ‹_› .., ?_⟩
    --> c : pLog (g.A f X j) + pLog s < g.above j + 369435906932736
    --> ⊢ … ≤ pw ↑(g.above j + 369435906932736 - (pLog (g.A f X j) + pLog s))
    grw [a, Nat.cast_sub c.le, le_log s, le_log (g.A ..)]
    --> ⊢ pw (-↑(pLog s)) / 2097152 * (pw (-↑(pLog (g.A f X j))) * pw ↑(g.small j)) * … ≤ pw (↑(g.above j + 369435906932736) - ↑(pLog (g.A f X j) + pLog s))
    have := pw_octave 21
    --> this : pw (↑21 * 2 ^ 44) = (2 ^ 21)⁻¹
    norm_num [pw_sub, pw_add, pw_neg, In.above] at this ⊢; rw [this]; /-> this : pw 369435906932736 = 1 / 2097152  ⊢ (pw ↑(pLog s))⁻¹ / 2097152 * ((pw ↑(pLog (g.A f X j)))⁻¹ * pw ↑(g.small j)) * (pw ((62 + 20 * ↑(g.m j)) * 17592186044416) * (pw ↑(iFact (g.n j)) * pw ↑(iFact (g.V j / 268435456)))) ≤ pw ((62 + 20 * ↑(g.m j)) * 17592186044416) * pw ↑(g.small j) * (pw ↑(iFact (g.n j)) * pw ↑(iFact (g.V j / 268435456))) * (1 / 2097152) / (pw ↑(pLog (g.A f X j)) * pw ↑(pLog s)) -/ exact le_of_eq (by ring)
  --> ⊢ ↑s / 2097152 * (α * g.nu j) = ↑s / 2097152 * g.amp f j * (mom g.B (g.sp f X j (g.limit f X j s) hint).k (g.sp f X j (g.limit f X j s) hint).r * ∏ v ∈ range (g.sp f X j (g.limit f X j s) hint).k, (g.sp f X j (g.limit f X j s) hint).ρ v ^ (g.sp f X j (g.limit f X j s) hint).r v / ↑((g.sp f X j (g.limit f X j s) hint).r v).factorial)
  simp only [Sp.ρ, In.sp]
  --> ⊢ ↑s / 2097152 * (α * g.nu j) = ↑s / 2097152 * g.amp f j * (mom g.B g.k (g.r j) * ∏ v ∈ range g.k, (√↑(g.r j v) / √(↑(g.site 0 v / 408) / 256)) ^ g.r j v / ↑(g.r j v).factorial)
  rw [e, In.nu, div_eq_mul_inv (mom ..), ← prod_inv_distrib, mul_assoc, mul_mul_mul_comm α, ← prod_mul_distrib, mul_assoc α]
  --> ⊢ ↑s / 2097152 * (α * (mom g.B g.k (g.r j) * ∏ x ∈ range g.k, (√↑(g.r j x).factorial * √(↑(g.site 0 x / 408) / 256) ^ g.r j x)⁻¹)) = ↑s / 2097152 * (α * (mom g.B g.k (g.r j) * ∏ x ∈ range g.k, iScale (g.r j x) * ((√↑(g.r j x) / √(↑(g.site 0 x / 408) / 256)) ^ g.r j x / ↑(g.r j x).factorial)))
  congr! 4 with v
  --> v : ℕ;  a✝ : v ∈ range g.k
  --> ⊢ (√↑(g.r j v).factorial * √(↑(g.site 0 v / 408) / 256) ^ g.r j v)⁻¹ = iScale (g.r j v) * ((√↑(g.r j v) / √(↑(g.site 0 v / 408) / 256)) ^ g.r j v / ↑(g.r j v).factorial)
  have : √(g.r j v) ^ g.r j v ≠ 0 := by simp
  rw [div_pow, iScale]; field_simp; /-> ⊢ ↑(g.r j v).factorial / … = √↑(g.r j v).factorial ^ 2 / √(↑(g.site 0 v / 408) / 256) ^ g.r j v -/ simp

theorem sample (hX : g.R * f ≤ X * 2097152) : Wp debt (range 1) 0 16777216 (fun _ d => g.sample d f X) (f / 2097152 * (g.value - g.R / 1073741824) - X) := by
  have := h.E
  --> this : 0 < g.E ∧ g.E ≤ 12
  refine ((h.chain (X := X) (by positivity) le_rfl (w := g.E) (e := g.E - 1) (F := fun w j d => if w ≠ 0 then
    if g.ends j % 2 = 0 ∧ g.best j / 16 ≤ g.m j ∧ randint d 13 (g.thin (g.m j % 2)) = 0 then g.degrees d f X j else X else X) (by simp) (fun w hw j hj => ?_)
    (M := f / 2097152 * g.R) (Φ := fun j => f / 2097152 * g.scale * g.term j * g.nu j) (by omega) (by omega)).2.mono ?_).congr fun _ _ d => ?_
  --> w : ℕ;  hw : w ≠ 0;  j : ℕ → ℕ;  hj : j ∈ cube g.k g.win
  --> ⊢ Good X (↑f / 2097152 * ↑g.R) 13 (fun d => if w ≠ 0 then if g.ends j % 2 = 0 ∧ g.best j / 16 ≤ g.m j ∧ randint d 13 (g.thin (g.m j % 2)) = 0 then g.degrees d f X j else X else X) (↑f / 2097152 * g.scale * g.term j * g.nu j) 0
  · simp only [if_pos hw]
    --> ⊢ Good X (↑f / 2097152 * ↑g.R) 13 (fun d => …) … 0
    refine h.degrees ht hR hX fun v => ?_
    --> v : ℕ  ⊢ j v < 145 ∧ (j v = 0 ↔ g.k ≤ v)
    have := (mem_cube.1 hj).imp (· v · |> mem_win.1) (· v); have := (g.site_lt v).2; /-> this✝ : (v < g.k → (2 ≤ j v ∧ g.site 0 v % 408 / 12 ≤ 2 * j v) ∧ 145 ≤ j v + g.site 1 v ∧ (g.site 1 v < 146 ∧ j v < 145 ∨ j v + 146 < g.site 1 v)) ∧ (j v ≠ 0 → v < g.k);  this : g.site 1 v < 292 -/ omega
  --> ⊢ … - ↑X ≤ ∑ j ∈ cube g.k g.win, (∏ u ∈ range g.k, pw ↑(g.L u (j u))) * g.b j g.k (g.E - 1) / pw ↑(g.S (2 * (g.c + g.k)) (g.E - 1)) * (↑f / 2097152 * g.scale * g.term j * g.nu j) - ↑g.k * (↑f / 2097152 * ↑g.R / (12 * 2 ^ 30)) - ↑X
  · refine sub_le_sub_right ((mul_sub ..).trans_le (sub_le_sub (le_of_eq ?_) (by grw [h.k.1]; push_cast; linarith))) _
    --> ⊢ ↑f / 2097152 * g.value = …
    simp only [In.value, In.sum, mul_sum, sum_div, sum_mul]
    --> ⊢ ∑ i ∈ cube g.k g.win, ↑f / 2097152 * (↑g.total * ((mom g.B g.k (g.r i) * ∏ v ∈ range g.k, ↑((g.site 0 v % 408 / 12 + g.r i v).choose (g.site 0 v % 408 / 12)) / mass 146 0) * g.z i) / (2 * g.Z) * ↑g.w) = …
    refine sum_congr rfl fun j _ => ?_
    --> j : ℕ → ℕ;  x✝ : j ∈ cube g.k g.win
    --> ⊢ ↑f / 2097152 * (↑g.total * ((mom g.B g.k (g.r j) * ∏ v ∈ range g.k, ↑((g.site 0 v % 408 / 12 + g.r j v).choose (g.site 0 v % 408 / 12)) / mass 146 0) * g.z j) / (2 * g.Z) * ↑g.w) = …
    rw [prod_congr rfl (g := fun v => pw (g.L v (j v)) * iRatio (g.site 0 v % 408 / 12) (g.site 0 v / 408) (g.r j v) /
      (√(g.r j v).factorial * √((g.site 0 v / 408 : ℕ) / 256) ^ g.r j v)) fun v hv => ?_, prod_div_distrib, prod_mul_distrib]
    --> ⊢ ↑f / 2097152 * (↑g.total * (mom g.B g.k (g.r j) * (((∏ x ∈ range g.k, pw ↑(g.L x (j x))) * ∏ x ∈ range g.k, iRatio (g.site 0 x % 408 / 12) (g.site 0 x / 408) (g.r j x)) / ∏ x ∈ range g.k, √↑(g.r j x).factorial * √(↑(g.site 0 x / 408) / 256) ^ g.r j x) * g.z j) / (2 * g.Z) * ↑g.w) = …
    · have := (g.b_pos j g.k (g.E - 1)).1
      --> this : 0 < g.b j g.k (g.E - 1)
      rw [In.scale, In.term, In.nu, Nat.cast_mul]; /-> ⊢ … = … * (↑f / 2097152 * (↑g.w * ↑g.total * pw ↑(g.S (2 * (g.c + g.k)) (g.E - 1)) / (2 * g.Z)) * (g.z j / g.b j g.k (g.E - 1) * ∏ v ∈ range g.k, iRatio (g.site 0 v % 408 / 12) (g.site 0 v / 408) (g.r j v)) * (mom g.B g.k (g.r j) / ∏ v ∈ range g.k, √↑(g.r j v).factorial * √(↑(g.site 0 v / 408) / 256) ^ g.r j v)) -/ field_simp
    --> v : ℕ;  hv : v ∈ range g.k
    --> ⊢ … = pw ↑(g.L v (j v)) * iRatio (g.site 0 v % 408 / 12) (g.site 0 v / 408) (g.r j v) / (√↑(g.r j v).factorial * √(↑(g.site 0 v / 408) / 256) ^ g.r j v)
    have := (h.site v (mem_range.1 hv)).2.1
    --> this : 16 ≤ g.site 0 v / 408
    simp only [iRatio, pMass_eq, In.L, ← In.r.eq_1]
    --> ⊢ … = pw ↑(iLegs (g.site 0 v % 408 / 12) (g.r j v) + g.r j v * iHalf (g.site 0 v / 408)) * (↑((g.site 0 v % 408 / 12 + g.r j v).choose (g.site 0 v % 408 / 12)) * … / mass 146 (iLegs (g.site 0 v % 408 / 12) (g.r j v) + g.r j v * iHalf (g.site 0 v / 408))) / (√↑(g.r j v).factorial * √(↑(g.site 0 v / 408) / 256) ^ g.r j v)
    generalize 146 = n; simp only [mass, Nat.cast_zero, pw_zero]; /-> n : ℕ  ⊢ … / (1024 ^ n * 1) = … * (… / (1024 ^ n * pw ↑…)) / … -/ field_simp
  --> x✝ : x✝¹ ∈ range 1;  d : Draw
  --> ⊢ g.sample d f X = g.chain g.k (fun w j d => if w ≠ 0 then if g.ends j % 2 = 0 ∧ g.best j / 16 ≤ g.m j ∧ randint d 13 (g.thin (g.m j % 2)) = 0 then g.degrees d f X j else X else X) g.E d
  have a : g.E = iMain.walk g.k g.E g.move d (g.k - g.k) := by rw [iMain.walk, if_pos (by simp)]
  rw [a, g.chain_eq _ _ le_rfl, funext fun u => ite_eq_left_iff.2 fun k => ?_, In.sample, ite_and]
  --> u : ℕ;  k : ¬u < g.k  ⊢ 0 = g.j d u
  rw [In.j, iMain.walk, if_pos] <;> omega

omit hR in
theorem setup {V : ℝ} (a : g.value ≤ g.held) (b : V ≤ -(1099511627776 - g.held : ℕ)) (c : V ≤ g.value + g.error - 2 ^ 40) :
    Wp debt (range 1) 0 (1 * (g.n2 + 1) + 0) (fun _ => g.setup) V := by
  unfold In.setup; split <;> rename_i k
  swap; /-> k : ¬(iMain.S g.cost (2 * (g.c + g.k) + 1) (g.E - 1) < 1152921504606846976 ∧ g.R < 9223372036854775808 ∧ g.owed ≤ 1099511627776)  ⊢ Wp debt (range 1) 0 (1 * (g.n2 + 1) + 0) (fun x d => 1099511627776 - g.held) V -/ · exact debt_ret b
  --> k : iMain.S g.cost (2 * (g.c + g.k) + 1) (g.E - 1) < 1152921504606846976 ∧ g.R < 9223372036854775808 ∧ g.owed ≤ 1099511627776
  --> ⊢ Wp debt (range 1) 0 (1 * (g.n2 + 1) + 0) (fun x d => iMain.run (g.next d) g.s2 g.n2 / 4194304) V
  refine (loop (f := fun i d => iMain.run (g.next d) g.s2 i) (x := 1099511627776 - g.owed) (fun d i => g.sample (part d i)) g.R g.step 1 0
    ((sub_le_self _ (b := (g.R / 1073741824 : ℝ)) (by positivity)).trans a) (fun _ _ => iMain.run.eq_1 ..)
    (fun i f X hX => .part i (h.sample ht (g.scale_le k.1 k.2.1) hX)) g.n2).mono ?_
  --> ⊢ V ≤ g.value - ↑g.R / 1073741824 - ↑g.held - ↑(1099511627776 - g.owed)
  push_cast [k.2.2]; push_cast [In.owed]; grw [← (div_bounds ..).1]; push_cast; /-> ⊢ V ≤ … - (1099511627776 - (↑g.held + ↑g.error + (↑g.R / 1073741824 - 1 + 1))) -/ linarith

end Ready

end

end Inner
end

section -- Inner.Main
/-! The inner estimator. -/

namespace Inner

open Finset H Numerics Prob Shape Complex

set_option maxHeartbeats 200000

variable [Eval.Facts]

theorem le_beta {s n : ℕ} (h : s ≤ n) (hn : n < lyN) (τ : ℕ) : wT n ≤ iBeta (s + 16 * min (τ / 4398046511104) 1023) / 2 ^ 20 * wM (mass 12 τ) n := by
  have := lyN_le
  --> this : 4 ≤ lyN ∧ lyN ≤ 13 ∧ 2 ≤ lyC ∧ lyC ≤ 12
  have a := (Rows.Facts.out.2.1 n hn).2.1 (s + 16 * min (τ / 4398046511104) 1023) (by omega)
  --> a : n < (s + 16 * min (τ / 4398046511104) 1023) % 16 ∨ ↑(16 * lyW n) ≤ ↑(iBeta (s + 16 * min (τ / 4398046511104) 1023)) * iOver (s + 16 * min (τ / 4398046511104) 1023) n
  simp only [iOver, fun b => dm _ 16 s b ⟨rfl, by omega⟩, h.not_gt, false_or, pMass_eq] at a
  --> a : ↑(16 * lyW n) ≤ … * (↑(hM 0 n) + (if min (τ / 4398046511104) 1023 < 1023 then mass 12 ((min (τ / 4398046511104) 1023 + 1) * 4398046511104) else 0) * ↑(hM 1 n))
  grw [show ite _ _ _ ≤ mass 12 τ from ?_] at a
  --> a : ↑(16 * lyW n) ≤ ↑(iBeta (s + 16 * min (τ / 4398046511104) 1023)) * (↑(hM 0 n) + mass 12 τ * ↑(hM 1 n))
  · push_cast [wT, wM] at a ⊢; /-> a : 16 * ↑(lyW n) ≤ ↑(iBeta (s + 16 * min (τ / 4398046511104) 1023)) * (↑(hM 0 n) + mass 12 τ * ↑(hM 1 n))  ⊢ ↑(lyW n) / 4294967296 ≤ … * ((↑(hM 0 n) + mass 12 τ * ↑(hM 1 n)) / 65536) -/ linarith
  --> ⊢ (if min (τ / 4398046511104) 1023 < 1023 then mass 12 ((min (τ / 4398046511104) 1023 + 1) * 4398046511104) else 0) ≤ mass 12 τ
  split; /-> h✝ : min (τ / 4398046511104) 1023 < 1023  ⊢ mass 12 ((min (τ / 4398046511104) 1023 + 1) * 4398046511104) ≤ mass 12 τ -/ exacts [mul_le_mul_of_nonneg_left (pw_anti.antitone (Nat.cast_le.2 (by omega))) (by simp), by positivity]

theorem est {ent W} (hW : Tables ent W) {c JJ a i w} (t τ ph pars : ℕ) (h : shapes.Enc ent c JJ a i) (hw : w ≤ 2 ^ 40) :
    Est pay (range 1) t (t + 1) (fun _ d => each% 12 (iEval d t τ ph w c pars JJ) a)
      ((I ^ ph * (shapes.Psi shapes.V (code c pars a i) / den W (mass 12 τ) (code c pars a i))).re * w / 2 ^ 40) 0 := by
  obtain ⟨g, rfl, rfl, rfl, rfl, rfl, rfl, rfl⟩ : ∃ g : In, g.tau = τ ∧ g.ph = ph ∧ g.w = w ∧ g.c = c ∧ g.pars = pars ∧ g.JJ = JJ ∧ g.a = a :=
    ⟨⟨τ, ph, w, c, pars, JJ, a⟩, by simp⟩
  --> ⊢ Est pay (range 1) t (t + 1) (fun x d => iEval d t g.tau g.ph g.w g.c g.pars g.JJ (g.a 0) (g.a 1) (g.a 2) (g.a 3) (g.a 4) (g.a 5) (g.a 6) (g.a 7) (g.a 8) (g.a 9) (g.a 10) (g.a 11)) ((I ^ g.ph * (shapes.Psi shapes.V (code g.c g.pars g.a i) / ↑(den W (mass 12 g.tau) (code g.c g.pars g.a i)))).re * ↑g.w / 2 ^ 40) 0
  have V := h.valid g.pars
  --> V : shapes.leaves.Valid (code g.c g.pars g.a i)
  have p := (mass_pos 12 g.tau).le
  --> p : 0 ≤ mass 12 g.tau
  have e := value_eq h hW
  --> e : (I ^ g.ph * (shapes.Psi (fun i => (W i).val) (code g.c g.pars g.a i) / ↑(den W (mass 12 g.tau) (code g.c g.pars g.a i)))).re * ↑g.w = g.value
  have h1 := (Shapes.norm_ratio_le hW.ok V p).1
  --> h1 : ‖shapes.Psi shapes.V (code g.c g.pars g.a i) / ↑(den W (mass 12 g.tau) (code g.c g.pars g.a i))‖ ≤ ↑hBeta / 65536
  have h0 := (Shapes.den_bounds hW.ok V p).1
  --> h0 : 0 ≤ den W (mass 12 g.tau) (code g.c g.pars g.a i)
  have pos := Pos.prod fun x hx => (hW.ok _ (Shapes.mem_of_valid V hx)).pos
  --> pos : Pos (Multiset.map (fun x => (W x.1.1).bar) (code g.c g.pars g.a i)).prod
  obtain ⟨a, b, c⟩ := Shapes.Psi_bounds hW.ok V
  --> a : ‖shapes.Psi shapes.V (code g.c g.pars g.a i)‖ ≤ 2 * zsum wT (Multiset.map (fun x => (W x.1.1).bar) (code g.c g.pars g.a i)).prod
  --> b : ‖shapes.Psi (fun i => (W i).val) (code g.c g.pars g.a i)‖ ≤ 2 * zsum wT (Multiset.map (fun x => (W x.1.1).bar) (code g.c g.pars g.a i)).prod
  --> c : ‖shapes.Psi shapes.V (code g.c g.pars g.a i) - shapes.Psi (fun i => (W i).val) (code g.c g.pars g.a i)‖ ≤ (Multiset.map (fun x => (W x.1.1).err) (code g.c g.pars g.a i)).sum * (2 * zsum wT (Multiset.map (fun x => (W x.1.1).bar) (code g.c g.pars g.a i)).prod)
  obtain ⟨n, hn, he⟩ : ∃ n : ℕ, ∑ q ∈ range g.c, (W (i q)).err ≤ n / 2 ^ 40 ∧ (g.held / 1048576 + 1) * n < 1048576 * g.error := by
    refine ⟨_, ?_, Nat.lt_mul_div_succ _ (by simp)⟩
    --> ⊢ ∑ q ∈ range g.c, (W (i q)).err ≤ ↑(∑ q ∈ range g.c, if iMode (g.head q) = 0 then tErr (g.head q / 274877906944) else 0) / 2 ^ 40
    rw [Nat.cast_sum, sum_div]; refine sum_le_sum fun q hq => ?_
    --> q : ℕ;  hq : q ∈ range g.c
    --> ⊢ (W (i q)).err ≤ ↑(if iMode (g.head q) = 0 then tErr (g.head q / 274877906944) else 0) / 2 ^ 40
    rw [mem_range] at hq; simp only [leaf h hq]
    --> hq : q < g.c  ⊢ (W (i q)).err ≤ ↑(if (i q).mode = 0 then tErr (g.a q / 274877906944) else 0) / 2 ^ 40
    split; /-> h✝ : (i q).mode = 0  ⊢ (W (i q)).err ≤ ↑(tErr (g.a q / 274877906944)) / 2 ^ 40 -/ exacts [(hW.tab ((h.head q hq).tab ‹_›) ‹_›).2.2, by simp [(hW.hil (h.head q hq) ‹_› (leaf h hq).2).1]]
  replace c := c.trans (mul_le_mul_of_nonneg_right ((sum_map_code ..).trans_le hn) (mul_nonneg zero_le_two (pos.zsum_nonneg fun n _ => wT_nonneg n)))
  --> c : … ≤ ↑n / 2 ^ 40 * …
  generalize hB : 2 * zsum wT _ = B at a b c
  --> B : ℝ;  hB : 2 * zsum wT (Multiset.map (fun x => (W x.1.1).bar) (code g.c g.pars g.a i)).prod = B
  --> a : ‖shapes.Psi shapes.V (code g.c g.pars g.a i)‖ ≤ B
  --> b : ‖shapes.Psi (fun i => (W i).val) (code g.c g.pars g.a i)‖ ≤ B;  c : … ≤ ↑n / 2 ^ 40 * B
  obtain ⟨β, hβ, hh⟩ : ∃ β : ℕ, B ≤ β / 2 ^ 20 * den W (mass 12 g.tau) (code g.c g.pars g.a i) ∧ g.w * β < 1048576 * g.held := by
    refine ⟨_, ?_, Nat.lt_mul_div_succ _ (by simp)⟩
    --> ⊢ B ≤ ↑(iBeta (lyN - g.E + 16 * min (g.tau / 4398046511104) 1023)) / 2 ^ 20 * …
    rw [← hB, den, mul_left_comm, zsum, zsum, mul_sum _ _ (_ / _)]; gcongr 2 with m hm
    --> m : ℕ;  hm : m ∈ range lyN
    --> ⊢ wT m * (PowerSeries.coeff m) (Multiset.map (fun x => (W x.1.1).bar) (code g.c g.pars g.a i)).prod ≤ … * (wM (mass 12 g.tau) m * (PowerSeries.coeff m) (Multiset.map (fun x => (W x.1.1).bar) (code g.c g.pars g.a i)).prod)
    rw [mem_range] at hm
    --> hm : m < lyN
    obtain k | k := imp_iff_not_or.1 (Fits.prod (fun x hx => (hW.ok _ (Shapes.mem_of_valid V hx)).graded) m hm)
    --> k : ¬(PowerSeries.coeff m) (Multiset.map (fun x => (W x.1.1).bar) (code g.c g.pars g.a i)).prod ≠ 0
    · rw [not_not.1 k]; /-> ⊢ wT m * 0 ≤ ↑(iBeta (lyN - g.E + 16 * min (g.tau / 4398046511104) 1023)) / 2 ^ 20 * (wM (mass 12 g.tau) m * 0) -/ simp
    --> k : (Multiset.map (fun x => shapes.size x.1.1.c) (code g.c g.pars g.a i)).sum ≤ m ∧ (Multiset.map (fun x => x.1.1.j + x.1.1.η) (code g.c g.pars g.a i)).sum ≤ 2 * lyC * m
    rw [← mul_assoc]; /-> ⊢ … ≤ … * wM (mass 12 g.tau) m * … -/ exact mul_le_mul_of_nonneg_right (le_beta (by have := E_eq h; simp at k; omega) hm _) (pos m hm)
  clear hB hn pos
  generalize den .. = D, shapes.Psi shapes.V _ = x, shapes.Psi (fun i => (W i).val) _ = y at *
  --> D : ℝ;  x y : ℂ;  e : (I ^ g.ph * (y / ↑D)).re * ↑g.w = g.value;  h1 : ‖x / ↑D‖ ≤ ↑hBeta / 65536
  --> h0 : 0 ≤ D;  a : ‖x‖ ≤ B;  b : ‖y‖ ≤ B;  c : ‖x - y‖ ≤ ↑n / 2 ^ 40 * B;  hβ : B ≤ ↑β / 2 ^ 20 * D
  --> ⊢ Est pay (range 1) t (t + 1) … ((I ^ g.ph * (x / ↑D)).re * ↑g.w / 2 ^ 40) 0
  have k {z : ℂ} {e : ℝ} (h : ‖z‖ ≤ e * B) (he : 0 ≤ e) : (I ^ g.ph * (z / D)).re * g.w ≤ e * g.held := by
    rify at hh
    --> hh : ↑g.w * ↑β < 1048576 * ↑g.held
    grw [re_le_norm, norm_mul, norm_div, h, hβ, Complex.norm_of_nonneg h0, ← mul_assoc e, mul_div_assoc, div_self_le_one]
    --> ⊢ ‖I ^ g.ph‖ * (e * (↑β / 2 ^ 20) * 1) * ↑g.w ≤ e * ↑g.held
    simp; /-> ⊢ e * (↑β / 2 ^ 20) * ↑g.w ≤ e * ↑g.held -/ linarith [mul_le_mul_of_nonneg_left hh.le he]
  replace a := k (e := 1) (z := x) (by simpa) (by simp); replace b := k (e := 1) (z := y) (by simpa) (by simp)
  --> a : (I ^ g.ph * (x / ↑D)).re * ↑g.w ≤ 1 * ↑g.held;  b : (I ^ g.ph * (y / ↑D)).re * ↑g.w ≤ 1 * ↑g.held
  replace c := (k c (by positivity)).trans (c := (g.error : ℝ)) (by
    --> ⊢ ↑n / 2 ^ 40 * ↑g.held ≤ ↑g.error
    grw [(Nat.lt_mul_div_succ g.held (b := 1048576) (by simp)).le]; generalize g.held / _ + 1 = x at he; rify at he ⊢; /-> h1 : ‖x✝ / ↑D‖ ≤ ↑hBeta / 65536;  c : ‖x✝ - y‖ ≤ ↑n / 2 ^ 40 * B;  a : (I ^ g.ph * (x✝ / ↑D)).re * ↑g.w ≤ 1 * ↑g.held;  x : ℕ;  he : ↑x * ↑n < 1048576 * ↑g.error  ⊢ ↑n / 2 ^ 40 * (1048576 * ↑x) ≤ ↑g.error -/ linarith)
  --> c : (I ^ g.ph * ((x - y) / ↑D)).re * ↑g.w ≤ ↑g.error
  rw [sub_div, mul_sub, sub_re, sub_mul, e] at c
  --> c : (I ^ g.ph * (x / ↑D)).re * ↑g.w - g.value ≤ ↑g.error
  replace h1 : |(I ^ g.ph * (x / D)).re * g.w / 2 ^ 40| ≤ 1 := by
    grw [abs_div, abs_mul, abs_re_le_norm, norm_mul, h1, H.Num.Facts.out.2.1.1, Nat.abs_cast, hw]; /-> ⊢ ‖I ^ g.ph‖ * (↑65536 / 65536) * ↑(2 ^ 40) / |2 ^ 40| ≤ 1 -/ norm_num
  generalize re (_ * (x / D)) = v at a c h1
  --> v : ℝ;  a : v * ↑g.w ≤ 1 * ↑g.held;  c : v * ↑g.w - g.value ≤ ↑g.error;  h1 : |v * ↑g.w / 2 ^ 40| ≤ 1
  --> ⊢ Est pay (range 1) t (t + 1) … (v * ↑g.w / 2 ^ 40) 0
  have r {n : ℕ} (h : v * g.w ≤ n) : v * g.w - 2 ^ 40 ≤ -(1099511627776 - n : ℕ) := by
    obtain k | k := le_total n 1099511627776 <;> push_cast [k, Nat.sub_eq_zero_of_le] <;> linarith [le_of_abs_le h1]
  unfold iEval
  --> ⊢ Est pay (range 1) t (t + 1) (fun x d => iMain (Chance.part d t) g.tau g.ph g.w g.c g.pars g.JJ (g.a 0) (g.a 1) (g.a 2) (g.a 3) (g.a 4) (g.a 5) (g.a 6) (g.a 7) (g.a 8) (g.a 9) (g.a 10) (g.a 11)) (v * ↑g.w / 2 ^ 40) 0
  refine ⟨.part t (.affine (P := debt) (V' := v * g.w - 2 ^ 40) (t := 0) (T := 1 * (g.n2 + 1) + 0) ?_ (1 / 2 ^ 40) (by simp)
    fun _ _ => ⟨trivial, by simp only [debt, pay]; linarith⟩), h1⟩
  --> ⊢ Wp debt (range 1) 0 (1 * (g.n2 + 1) + 0) (fun x a => iMain a g.tau g.ph g.w g.c g.pars g.JJ (g.a 0) (g.a 1) (g.a 2) (g.a 3) (g.a 4) (g.a 5) (g.a 6) (g.a 7) (g.a 8) (g.a 9) (g.a 10) (g.a 11)) (v * ↑g.w - 2 ^ 40)
  simp only [In.eq]; split <;> rename_i ht
  --> ht : g.total = 0
  --> ⊢ Wp debt (range 1) 0 (1 * (g.n2 + 1) + 0) (fun x a => 1099511627776 - g.error) (v * ↑g.w - 2 ^ 40)
  · exact debt_ret (r (by simpa [In.value, ht] using c))
  --> ht : ¬g.total = 0
  --> ⊢ Wp debt (range 1) 0 (1 * (g.n2 + 1) + 0) (fun x a => g.setup a) (v * ↑g.w - 2 ^ 40)
  · exact (ready h hW).setup ht (by linarith) (r (by linarith)) (by linarith)

end Inner
end

section -- Bet.Main
/-! One round of the machine is worth the flow. -/

set_option maxHeartbeats 200000

namespace Bet

open Finset Numerics H Prob Chance Dp
open Shape (shapes)

def Worth (f : Draw → ℝ) (V : ℝ) : Prop := ∃ t T, Fair cash t T f V

variable {f g : Draw → ℝ} {V W : ℝ} {μ : ℕ} {v : Ty}

theorem Worth.mono (a : Worth f V) (e : W = V) : Worth f W := e ▸ a

theorem Worth.fair (a : Worth f V) (j : ℕ) : Fair cash j (j + 1) (fun d => f (part d j)) V := have ⟨_, _, a⟩ := a; a.part j fun _ _ _ => congrArg _

theorem Worth.add (a : Worth f V) (b : Worth g W) : Worth (fun d => f (part d 0) + g (part d 1)) (V + W) :=
  ⟨0, 2, (a.fair 0).add (F := (· + ·)) (b.fair 1) (by simp)⟩

theorem Worth.sum {n} {g : ℕ → Draw → ℝ} {v : ℕ → ℝ} (h : ∀ i < n, Worth (g i) (v i)) : Worth (fun d => ∑ i ∈ range n, g i (part d i)) (∑ i ∈ range n, v i) :=
  ⟨_, _, .parts n v h⟩

def Worths (f : ℕ → Draw → ℝ) (V : ℝ) : Prop := ∃ u : ℕ → ℝ, (∀ k, Worth (f k) (u k)) ∧ V = ∑ k ∈ range 13, u k

theorem Worths.mono {f} (a : Worths f V) (e : W = V) : Worths f W := e ▸ a

theorem Worth.cons {n} {g : ℕ → Draw → ℝ} {u : ℕ → ℝ} (a : Worth f V) (b : ∀ k < n, Worth (g (k + 1)) (u k)) (h : n ≤ 12) :
    Worths (fun k d => if k = 0 then f d else if k ≤ n then g k d else 0) (V + ∑ k ∈ range n, u k) := by
  refine ⟨fun k => if k = 0 then V else if k ≤ n then u (k - 1) else 0, fun k => ?_, ?_⟩
  --> k : ℕ  ⊢ Worth (… k) ((fun k => if k = 0 then V else if k ≤ n then u (k - 1) else 0) k)
  · obtain _ | k := k; /-> ⊢ Worth (… 0) (… 0) -/ · exact a
    --> ⊢ Worth (… (k + 1)) (… (k + 1))
    by_cases e : k + 1 ≤ n <;> simp only [e, k.succ_ne_zero, if_true, if_false]
    --> e : k + 1 ≤ n  ⊢ Worth (fun d => g (k + 1) d) (u (k + 1 - 1))
    exacts [b k e, ⟨0, 0, .ret trivial le_rfl⟩]
  --> ⊢ V + ∑ k ∈ range n, u k = ∑ k ∈ range 13, (fun k => if k = 0 then V else if k ≤ n then u (k - 1) else 0) k
  rw [sum_range_succ', add_comm, show range n = {k ∈ range 12 | k < n} by ext; simp; omega, sum_filter]; /-> ⊢ (∑ a ∈ range 12, if a < n then u a else 0) + V = (∑ k ∈ range 12, if k + 1 = 0 then V else if k + 1 ≤ n then u (k + 1 - 1) else 0) + if 0 = 0 then V else if 0 ≤ n then u (0 - 1) else 0 -/ simp

theorem Worth.tasks {f : ℕ → ℕ → ℕ → Draw → ℝ} {V : ℕ → ℕ → ℝ} (h : ∀ μ < 1, ∀ v, Worths (f μ v) (V μ v)) (a b N M) (e : N = a * b ∧ M = 1 * 13 * N) :
    Worth (fun d => ∑ q ∈ range M, f (q / N / 13) (a * q % N + q % N / b) ((15 - q / N % 13) % 13) (part d q)) (∑ μ ∈ range 1, ∑ v ∈ range N, V μ v) := by
  choose! u h k using h
  --> u : ℕ → ℕ → ℕ → ℝ;  h : ∀ μ < 1, ∀ (v k : ℕ), Worth (f μ v k) (u μ v k)
  --> k : ∀ μ < 1, ∀ (v : ℕ), V μ v = ∑ k ∈ range 13, u μ v k
  have r (f : ℕ → ℝ) : ∑ k ∈ range 13, f ((15 - k) % 13) = ∑ k ∈ range 13, f k := by simp [sum_range_succ]; /-> ⊢ f 2 + f 1 + f 0 + f 12 + f 11 + f 10 + f 9 + f 8 + f 7 + f 6 + f 5 + f 4 + f 3 = f 0 + f 1 + f 2 + f 3 + f 4 + f 5 + f 6 + f 7 + f 8 + f 9 + f 10 + f 11 + f 12 -/ ring
  refine (Worth.sum fun q l => h _ (by have := Nat.div_lt_of_lt_mul (mul_comm _ N ▸ e.2 ▸ l); omega) _ _).mono ?_
  --> ⊢ ∑ μ ∈ range 1, ∑ v ∈ range N, V μ v = ∑ i ∈ range M, u (i / N / 13) (a * i % N + i % N / b) ((15 - i / N % 13) % 13)
  have := sum_div_mod (1 * 13) N fun i q => u (i / 13) (a * q % N + q / b) ((15 - i % 13) % 13)
  --> this : ∑ y ∈ range (1 * 13 * N), u (y / N / 13) (a * (y % N) % N + y % N / b) ((15 - y / N % 13) % 13) = ∑ c ∈ range (1 * 13), ∑ z ∈ range N, u (c / 13) (a * z % N + z / b) ((15 - c % 13) % 13)
  simp only [Nat.mul_mod_mod] at this
  --> this : ∑ x ∈ range (1 * 13 * N), u (x / N / 13) (a * x % N + x % N / b) ((15 - x / N % 13) % 13) = …
  rw [e.2, this, sum_div_mod 1 13 fun μ k => ∑ q ∈ range N, u μ (a * q % N + q / b) ((15 - k) % 13)]
  --> ⊢ ∑ μ ∈ range 1, ∑ v ∈ range N, V μ v = ∑ c ∈ range 1, ∑ z ∈ range 13, ∑ q ∈ range N, u c (a * q % N + q / b) ((15 - z) % 13)
  refine sum_congr rfl fun μ hμ => ?_
  --> μ : ℕ;  hμ : μ ∈ range 1
  --> ⊢ ∑ v ∈ range N, V μ v = ∑ z ∈ range 13, ∑ q ∈ range N, u μ (a * q % N + q / b) ((15 - z) % 13)
  rw [sum_comm]
  --> ⊢ ∑ v ∈ range N, V μ v = ∑ y ∈ range N, ∑ x ∈ range 13, u μ (a * y % N + y / b) ((15 - x) % 13)
  simp only [fun v => (r _).trans (k μ (mem_range.1 hμ) v).symm, e.1, Nat.mul_mod_mul_left]
  --> ⊢ ∑ x ∈ range (a * b), V μ x = ∑ x ∈ range (a * b), V μ (a * (x % b) + x / b)
  rw [sum_div_mod a b fun i j => V μ (a * j + i), sum_comm, mul_comm, sum_range_mul]; /-> ⊢ ∑ c ∈ range b, ∑ z ∈ range a, V μ (c * a + z) = ∑ y ∈ range b, ∑ x ∈ range a, V μ (a * y + x) -/ simp only [mul_comm]

variable [Bet.Top.Facts]

theorem of_pays {f} (h : ∃ t, Hil.Pays lZero 0 t f V) : Worth (fun d => f d / 17179869184 - 131072) V := by
  obtain ⟨t, h⟩ := h
  --> t : ℕ;  h : Hil.Pays lZero 0 t f V
  exact ⟨0, t, h.map (F := fun Y : ℕ => (Y / 17179869184 - 131072 : ℝ)) fun _ _ => ⟨trivial, by simp [Hil.paid, Hil.lZero_eq]; /-> x✝ : (Hil.paid lZero).ok x✝¹  ⊢ (↑x✝¹ - 2251799813685248) / 2 ^ 34 ≤ ↑x✝¹ / 17179869184 - 131072 -/ linarith⟩⟩

theorem worth_node (hμ : μ < 1) (h : Is v) (ph l : ℕ) :
    Worths (fun k d => zNode d μ v.n v.η v.j k ph l) (mass (400 - v.n + 3) l * (.I ^ ph * start μ v (fate μ 0 v)).re) := by
  have P : Mach.Parts _ _ _ _ _ := ⟨laws hμ, Tab.tables.ok, Inner.est Tab.tables⟩
  --> P : Mach.Parts Tab.ent Tab.W μ (Mach.gas shapes.leaves (bar μ) (env μ)) fun x1 x2 x3 x4 => fate μ x1 { n := x2, η := x3, j := x4 }
  have e a t : mass (a + μ) (l + μ * t) = mass a l * mass 1 t ^ μ := by simp [Nat.lt_one_iff.1 hμ]
  have a := of_pays (Tab.first P h Hil.W ph (400 - v.n + 3 + μ) (l + μ * hTilt 0 v.η v.j))
  --> a : Worth (fun d => ↑(tFirst d μ v.n v.η v.j ph (400 - v.n + 3 + μ) (l + μ * hTilt 0 v.η v.j)) / 17179869184 - 131072) (mass (400 - v.n + 3 + μ) (l + μ * hTilt 0 v.η v.j) * ∑ i ∈ shapes.tabs v.η v.j, shapes.weight (Tab.weights Hil.W) v.n i * (Complex.I ^ ph * Mach.turned shapes (fate μ 0 { n := v.n, η := v.η, j := v.j }) i).re)
  have b := a.cons (g := fun k d => lFirst d μ v.n v.η v.j k ph (400 - v.n + 3 + μ) (l + μ * hTilt 1 v.η v.j) / 17179869184 - 131072)
    (h := Nat.le_of_lt_succ (h.1.trans_le H.Num.Facts.out.1.2.1)) fun k hk => of_pays (Hil.first (k := k) (a := 400 - v.n + 3 + μ) P h hk (by clear * - hμ; omega) ph (l + μ * hTilt 1 v.η v.j))
  rw [← mul_sum, sum_range_sub fun k => ∑ i ∈ shapes.hils v.η v.j with sSize i.c ≤ k, shapes.weight Hil.W v.n i * (.I ^ ph * Mach.turned shapes (fate μ 0 v) i).re,
    Hil.sum_sizes, Hil.sum_hils h.1.pos, Hil.Walk.Facts.out.2.2.2.2.2.1.1, sum_range_zero, sub_zero] at b
  unfold zNode
  --> ⊢ Worths (fun k d => if k = 0 then ↑(tFirst d μ v.n v.η v.j ph (400 - v.n + 3 + μ) (l + μ * hTilt 0 v.η v.j)) / 17179869184 - 131072 else if k ≤ v.n then ↑(lFirst d μ v.n v.η v.j k ph (400 - v.n + 3 + μ) (l + μ * hTilt 1 v.η v.j)) / 17179869184 - 131072 else 0) …
  refine b.mono ?_
  --> ⊢ mass (400 - v.n + 3) l * … = mass (400 - v.n + 3 + μ) (l + μ * hTilt 0 v.η v.j) * ∑ i ∈ shapes.tabs v.η v.j, shapes.weight (Tab.weights Hil.W) v.n i * (Complex.I ^ ph * Mach.turned shapes (fate μ 0 { n := v.n, η := v.η, j := v.j }) i).re + mass (400 - v.n + 3 + μ) (l + μ * hTilt 1 v.η v.j) * ∑ i ∈ shapes.hils v.η v.j, shapes.weight Hil.W v.n i * (Complex.I ^ ph * Mach.turned shapes (fate μ 0 v) i).re
  rw [e, e, start, sum_range_succ, sum_range_one]
  --> ⊢ mass (400 - v.n + 3) l * (Complex.I ^ ph * (↑(mass 1 (hTilt 0 v.η v.j) ^ μ) * kind v (fate μ 0 v) 0 + ↑(mass 1 (hTilt 1 v.η v.j) ^ μ) * kind v (fate μ 0 v) 1)).re = mass (400 - v.n + 3) l * mass 1 (hTilt 0 v.η v.j) ^ μ * … + mass (400 - v.n + 3) l * mass 1 (hTilt 1 v.η v.j) ^ μ * …
  simp only [kind, if_true, one_ne_zero, if_false, mul_add, mul_sum, mul_left_comm (Complex.I ^ ph), Complex.add_re, Complex.re_sum, Complex.re_ofReal_mul, mul_assoc]

theorem worth_mach (s l : ℕ) : Worth (zMach · (2 * s) l) ((∑ μ ∈ range 1, ∑ n ∈ range lyN, hM μ n / 32768 *
    ((-1) ^ s * (flow shapes.leaves Ker.path.steps (bar μ) (kStart kS) n 2 0 (shapes.target Tab.W ·.code)).re)) / zUnit l) := by
  let g μ v := mass 3 l * (.I ^ (2 * s) * (tot μ 0 1 0 v * start μ v (fate μ 0 v))).re
  have a μ (hμ : μ < 1) q : Worths (fun k d => zTask d μ q k (2 * s) l) (if Is (ty q) then g μ (ty q) else 0) := by
    have e : uIs q = 0 ↔ ¬Is (ty q) := by simp only [uIs, Is, ty, ite_eq_right_iff, one_ne_zero, imp_false]
    split <;> rename_i h <;> simp only [zTask, e, ite_not]; swap
    --> h : ¬Is (ty q)
    --> ⊢ Worths (fun k d => if Is (ty q) then zNode d μ (q % 16) (q / 16 % 4) (q / 64) k (2 * s) (uTot (37120 * μ + (9280 + q)) + l) else 0) 0
    · simp only [if_neg h]; /-> ⊢ Worths (fun k d => 0) 0 -/ exact ⟨0, fun _ => ⟨0, 0, .ret trivial le_rfl⟩, by simp⟩
    --> h : Is (ty q)
    --> ⊢ Worths (fun k d => if Is (ty q) then zNode d μ (q % 16) (q / 16 % 4) (q / 64) k (2 * s) (uTot (37120 * μ + (9280 + q)) + l) else 0) (g μ (ty q))
    simp only [if_pos h]
    --> ⊢ Worths (fun k d => …) (g μ (ty q))
    refine (worth_node hμ h _ _).mono ?_
    --> ⊢ g μ (ty q) = mass (400 - (ty q).n + 3) (uTot (37120 * μ + (9280 + q)) + l) * (Complex.I ^ (2 * s) * start μ (ty q) (fate μ 0 (ty q))).re
    have : node (ty q) = q := by simp only [node, ty]; clear * -; /-> ⊢ q % 16 + 16 * (q / 16 % 4) + 64 * (q / 64) = q -/ omega
    rw [mass_add]; simp only [g, mul_left_comm (Complex.I ^ _), Complex.re_ofReal_mul]
    --> ⊢ mass 3 l * (tot μ 0 1 0 (ty q) * …) = mass (400 - (ty q).n) (uTot (37120 * μ + (9280 + q))) * mass 3 l * (Complex.I ^ (2 * s) * start μ (ty q) (fate μ 0 (ty q))).re
    rw [tot, urn, this, ord]; simp only [mul_zero, zero_add, mul_one, one_ne_zero, if_false]; /-> ⊢ mass 3 l * (… * …) = mass (400 - (ty q).n) (uTot (37120 * μ + (9280 + q))) * mass 3 l * (Complex.I ^ (2 * s) * start μ (ty q) (fate μ 0 (ty q))).re -/ ring
  refine (Worth.tasks a 29 320 9280 120640 (by simp)).mono ?_
  --> ⊢ … / zUnit l = ∑ μ ∈ range 1, ∑ v ∈ range 9280, if Is (ty v) then g μ (ty v) else 0
  rw [sum_div]
  --> ⊢ ∑ i ∈ range 1, (∑ n ∈ range lyN, ↑(hM i n) / 32768 * ((-1) ^ s * (flow shapes.leaves Ker.path.steps (bar i) (kStart kS) n 2 0 fun x => shapes.target Tab.W x.code).re)) / zUnit l = …
  refine sum_congr rfl fun μ hμ => ?_
  --> μ : ℕ;  hμ : μ ∈ range 1
  --> ⊢ (∑ n ∈ range lyN, ↑(hM μ n) / 32768 * ((-1) ^ s * (flow shapes.leaves Ker.path.steps (bar μ) (kStart kS) n 2 0 fun x => shapes.target Tab.W x.code).re)) / zUnit l = …
  rw [← sum_nodes, ← mul_sum, ← Complex.re_sum, ← mul_sum, sum_fate (mem_range.1 hμ), show Complex.I ^ (2 * s) = ((-1) ^ s : ℝ) by simp [pow_mul]]
  --> ⊢ … = mass 3 l * (↑((-1) ^ s) * ∑ n ∈ range lyN, ↑(hM μ n) * flow shapes.leaves Ker.path.steps (bar μ) (kStart kS) n 2 0 fun x => shapes.target Tab.W x.code).re
  simp only [Complex.re_ofReal_mul, Complex.re_sum, mul_sum, sum_mul, zUnit, pMass_eq, div_div_eq_mul_div, div_one, ← Complex.ofReal_natCast]
  --> ⊢ ∑ i ∈ range lyN, ↑(hM μ i) / 32768 * ((-1) ^ s * (flow shapes.leaves Ker.path.steps (bar μ) (kStart kS) i 2 0 fun x => shapes.target Tab.W x.code).re) * (32768 * mass 3 l) = ∑ i ∈ range lyN, mass 3 l * ((-1) ^ s * (↑(hM μ i) * (flow shapes.leaves Ker.path.steps (bar μ) (kStart kS) i 2 0 fun x => shapes.target Tab.W x.code).re))
  exact sum_congr rfl fun _ _ => by ring

end Bet
end

section -- Dia.Calc
/-! One judgement for both modes of the enumeration, and a rule for each of its moves. -/

namespace Dia

open Finset Numerics Prob Chance Complex

set_option maxHeartbeats 200000

noncomputable section

variable {lin : Prop} {O O' C C' V V' ρ : ℝ} {t T t' T' w c w' c' n k : ℕ} {f g : Draw → ℕ} {F : Draw → ℕ → ℕ → ℕ} {v v' : ℂ}

/-- `f - O` is worth `V`. Inside a sample (`lin`), nothing above the capital `C` counts. -/
structure Bets (lin : Prop) (O C : ℝ) (t T : ℕ) (f : Draw → ℕ) (V : ℝ) : Prop where
  cap : lin → Wp ⟨fun _ => True, fun Y : ℕ => min (Y - O) C⟩ (range 1) t T (fun _ => f) V
  fair : ¬lin → Fair ⟨fun _ => True, fun Y : ℕ => (Y - O) / 2 ^ 40⟩ t T f (V / 2 ^ 40)

theorem Bets.ret {Y : ℕ} (h : V ≤ Y - O) (hC : lin → V ≤ C) : Bets lin O C t T (fun _ => Y) V :=
  ⟨fun l => .ret trivial (le_min h (hC l)), fun _ => .ret trivial (by dsimp only; /-> ⊢ V / 2 ^ 40 ≤ (↑Y - O) / 2 ^ 40 -/ gcongr)⟩

theorem Bets.map (h : Bets lin O' C' t' T' g V') (φ : ℕ → ℕ) (hφ : ∀ Y : ℕ, Y - O' ≤ φ Y - O) (hC : C' ≤ C) (hV : V ≤ V')
    (ht : t ≤ t' ∧ t ≤ T' ∧ T' ≤ T := by omega) : Bets lin O C t T (fun d => φ (g d)) V :=
  ⟨fun l => (h.cap l).map (F := φ) 1 zero_le_one fun Y _ => ⟨trivial, by dsimp only; /-> ⊢ 1 * (min (↑Y - O') C' - V') ≤ min (↑(φ Y) - O) C - V -/ linarith [min_le_min (hφ Y) hC]⟩,
    fun l => (h.fair l).map (F := φ) fun Y _ => ⟨trivial, by dsimp only; /-> ⊢ V / 2 ^ 40 - V' / 2 ^ 40 + (↑Y - O') / 2 ^ 40 ≤ (↑(φ Y) - O) / 2 ^ 40 -/ linarith [hφ Y]⟩⟩

theorem Bets.mono (h : Bets lin O C' t' T' f V') (hC : C' ≤ C) (hV : V ≤ V') (ht : t ≤ t' ∧ t ≤ T' ∧ T' ≤ T := by omega) :
    Bets lin O C t T f V := h.map id (fun _ => le_rfl) hC hV

theorem Bets.pad (h : Bets lin (O - k) C t T f V) (n : ℕ) (hn : k ≤ n ∧ t ≤ T := by omega) : Bets lin O C t T (f · + n) V :=
  h.map (· + n) (fun _ => by push_cast; linarith [Nat.mono_cast (α := ℝ) hn.1]) le_rfl le_rfl

theorem Bets.part (h : Bets lin O C t' T' f V) (t : ℕ) : Bets lin O C t (t + 1) (fun d => f (part d t)) V :=
  ⟨fun l => (h.cap l).part t, fun l => (h.fair l).part t⟩

theorem Bets.add (h : Bets lin O C t t' f V) (k : Bets lin O' C' t' T g V') (ht : t ≤ t' ∧ t' ≤ T := by omega) :
    Bets lin (O + O') (C + C') t T (fun d => f d + g d) (V + V') := by
  refine ⟨fun l => ?_, fun l => (h.fair l).add (F := (· + ·)) (k.fair l) fun a b _ _ => ⟨trivial, by push_cast; /-> l : ¬lin;  a b : ℕ;  x✝¹ : { ok := fun x => True, val := fun Y => (↑Y - O) / 2 ^ 40 }.ok a;  x✝ : { ok := fun x => True, val := fun Y => (↑Y - O') / 2 ^ 40 }.ok b  ⊢ (V + V') / 2 ^ 40 - V / 2 ^ 40 + (↑a - O) / 2 ^ 40 - V' / 2 ^ 40 + (↑b - O') / 2 ^ 40 ≤ (↑a + ↑b - (O + O')) / 2 ^ 40 -/ linarith⟩⟩
  --> l : lin
  --> ⊢ Wp { ok := fun x => True, val := fun Y => min (↑Y - (O + O')) (C + C') } (range 1) t T (fun x d => f d + g d) (V + V')
  refine .bind (P := ⟨fun _ => True, fun Y : ℕ => min (Y - O) C + V'⟩) (F := fun a _ d => a + g d) ((h.cap l).affine 1 zero_le_one (by simp)) fun a _ => ?_
  --> a : ℕ;  x✝ : { ok := fun x => True, val := fun Y => min (↑Y - O) C + V' }.ok a
  --> ⊢ Wp … (range 1) t' T (fun x d => a + g d) ({ ok := fun x => True, val := fun Y => min (↑Y - O) C + V' }.val a)
  exact (k.cap l).map (F := (a + ·)) 1 zero_le_one fun b _ => ⟨trivial, by push_cast; /-> b : ℕ;  x✝ : { ok := fun x => True, val := fun Y => min (↑Y - O') C' }.ok b  ⊢ 1 * (min (↑b - O') C' - V') ≤ min (↑a + ↑b - (O + O')) (C + C') - (min (↑a - O) C + V') -/ grind⟩

theorem le_cast_sub (a b : ℕ) : (a - b : ℝ) ≤ (a - b : ℕ) := sub_le_iff_le_add.2 (mod_cast le_tsub_add)

theorem Bets.join {D W : ℝ} (h : Bets lin xO C t t' f V) (k : Bets lin xO C' t' T g V') (hC : C + C' ≤ D) (hV : W ≤ V + V')
    (ht : t ≤ t' ∧ t' ≤ T := by omega) : Bets lin xO D t T (fun d => f d + g d - xO) W :=
  (h.add k).map (· - xO) (fun Y => by linarith [le_cast_sub Y xO]) hC hV

def Ok (lin : Prop) (w c : ℕ) : Prop := (lin → w ≤ c) ∧ (¬lin → c = 0)

/-- Given a weight and a capital, `F` estimates the real part of `v`. -/
structure Sound (t T : ℕ) (F : Draw → ℕ → ℕ → ℕ) (v : ℂ) : Prop where
  le : ‖v‖ ≤ 1
  bets {lin : Prop} {w c : ℕ} : Ok lin w c → Bets lin xO c t T (F · w c) (w * v.re)

theorem mul_re_le (h : ‖v‖ ≤ 1) (h0 : 0 ≤ ρ) : ρ * v.re ≤ ρ := mul_le_of_le_one_right h0 ((re_le_norm v).trans h)

theorem Sound.ret {Y : ℕ → ℕ} (h : ‖v‖ ≤ 1) (hY : ∀ w : ℕ, w * v.re ≤ Y w - xO) : Sound t T (fun _ w _ => Y w) v :=
  ⟨h, fun o => .ret (hY _) fun l => (mul_re_le h (by simp)).trans (mod_cast o.1 l)⟩

theorem Sound.giveUp (h : ‖v‖ ≤ 1) : Sound t T (fun _ w _ => xO + w) v := .ret h fun w => by simpa using mul_re_le h w.cast_nonneg

theorem Sound.mono (h : Sound t' T' F v') (e : v' = v) (ht : t ≤ t' ∧ t ≤ T' ∧ T' ≤ T := by omega) : Sound t T F v :=
  e ▸ ⟨h.le, fun o => (h.bets o).mono le_rfl le_rfl⟩

theorem Sound.of_forall (h : ∀ w c, ∃ G : Draw → ℕ → ℕ → ℕ, (∀ d, F d w c = G d w c) ∧ Sound t T G v) : Sound t T F v :=
  ⟨(h 0 0).choose_spec.2.le, fun {_ w c} o => by obtain ⟨G, e, h⟩ := h w c; /-> G : Draw → ℕ → ℕ → ℕ;  e : ∀ (d : Draw), F d w c = G d w c;  h : Sound t T G v  ⊢ Bets x✝ (↑xO) (↑c) t T (fun x => F x w c) (↑w * v.re) -/ simpa only [e] using h.bets o⟩

theorem Sound.part (h : Sound t' T' F v) (t : ℕ) : Sound t (t + 1) (fun d => F (part d t)) v := ⟨h.le, fun o => (h.bets o).part t⟩

theorem xRe_spec (O ph a : ℕ) : a * (I ^ ph).re ≤ xRe O ph a - O := by
  grw [xRe, ← le_cast_sub, I_pow_eq_pow_mod, Nat.add_mod]
  --> ⊢ ↑a * (I ^ (ph % 4)).re ≤ ↑(O + a * min ((ph % 4 + 2 % 4) % 4) (4 - (ph % 4 + 2 % 4) % 4)) - ↑a - ↑O
  have := ph.mod_lt four_pos
  --> this : ph % 4 < 4
  interval_cases ph % 4 <;> norm_num [pow_succ]; /-> this : 0 < 4  ⊢ ↑a ≤ ↑O + ↑a * 2 - ↑a - ↑O -/ linarith

theorem Sound.re (ph : ℕ) : Sound t T (fun _ w _ => xRe xO ph w) (I ^ ph) := .ret (by simp) (xRe_spec _ _)

/-- `w'` and `c'` are the fraction `ρ` of `w` and `c`, rounded down by at most `k`. -/
structure Frac (lin : Prop) (ρ : ℝ) (k w c w' c' : ℕ) : Prop where
  ok : Ok lin w' c'
  le : w' ≤ ρ * w ∧ ρ * w ≤ w' + k
  cap : lin → c' + (ρ * w - w') ≤ ρ * c

theorem floor_spec (a n : ℕ) : ((a / n : ℕ) : ℝ) ≤ a / n ∧ (a / n : ℝ) ≤ (a / n : ℕ) + 1 :=
  ⟨Nat.cast_div_le, Nat.floor_div_eq_div (K := ℝ) a n ▸ (Nat.lt_floor_add_one _).le⟩

theorem Ok.frac (o : Ok lin w c) (q n : ℕ) : Frac lin (q / n) 1 w c (w * q / n) (xLess (w * q / n) (c * q / n)) := by
  have e (w : ℕ) : (q / n * w : ℝ) = (w * q : ℕ) / n := by push_cast; /-> ⊢ ↑q / ↑n * ↑w = ↑w * ↑q / ↑n -/ ring
  have a (l : lin) : w * q / n ≤ c * q / n ∧ ((w * q : ℕ) / n : ℝ) ≤ (c * q : ℕ) / n := by have := o.1 l; /-> this : w ≤ c -/ constructor <;> gcongr
  have h1 := floor_spec (w * q) n
  --> h1 : ↑(w * q / n) ≤ ↑(w * q) / ↑n ∧ ↑(w * q) / ↑n ≤ ↑(w * q / n) + 1
  refine ⟨⟨fun l => by simp [xLess, a l], fun l => by simp [xLess, o.2 l]⟩, by rwa [e, Nat.cast_one], fun l => ?_⟩
  --> l : lin  ⊢ ↑(xLess (w * q / n) (c * q / n)) + (↑q / ↑n * ↑w - ↑(w * q / n)) ≤ ↑q / ↑n * ↑c
  obtain ⟨a, b⟩ := a l
  --> a : w * q / n ≤ c * q / n;  b : ↑(w * q) / ↑n ≤ ↑(c * q) / ↑n
  obtain h | h : xLess (w * q / n) (c * q / n) = w * q / n ∨ xLess (w * q / n) (c * q / n) + 1 = c * q / n := by unfold xLess; generalize w * q / n = x, c * q / n = y at a; /-> x y : ℕ;  a : x ≤ y  ⊢ max (y - 1) (min y x) = x ∨ max (y - 1) (min y x) + 1 = y -/ omega
  all_goals rw [← Nat.cast_inj (R := ℝ)] at h; push_cast at h; linarith [floor_spec (c * q) n, e w, e c]

theorem xMul_eq (w q : ℕ) : xMul w q = w * q / 1099511627776 := by
  conv_rhs => rw [show w = 1099511627776 * (w / 1099511627776) + 1048576 * (w / 1048576 % 1048576) + w % 1048576 by omega]
  --> ⊢ xMul w q = (1099511627776 * (w / 1099511627776) + 1048576 * (w / 1048576 % 1048576) + w % 1048576) * q / 1099511627776
  simp only [xMul, add_mul, mul_assoc]; /-> ⊢ w / 1099511627776 * q + (w / 1048576 % 1048576 * q + w % 1048576 * q / 1048576) / 1048576 = (1099511627776 * (w / 1099511627776 * q) + 1048576 * (w / 1048576 % 1048576 * q) + w % 1048576 * q) / 1099511627776 -/ omega

theorem Ok.mul (o : Ok lin w c) (q : ℕ) : Frac lin (q / 1099511627776) 1 w c (xMul w q) (xLess (xMul w q) (xMul c q)) := by
  simpa [xMul_eq] using o.frac q 1099511627776

theorem Ok.div (o : Ok lin w c) (n : ℕ) : Frac lin (1 / n) 1 w c (w / n) (xLess (w / n) (c / n)) := by simpa using o.frac 1 n

theorem Frac.mul (h : Frac lin ρ 1 w c w' c') (k : ℕ) : Frac lin (ρ * k) k w c (w' * k) (c' * k) := by
  have m {a b : ℝ} (h : a ≤ b) := mul_le_mul_of_nonneg_right h k.cast_nonneg
  --> m : ∀ {a b : ℝ}, a ≤ b → a * ↑k ≤ b * ↑k
  refine ⟨⟨fun l => by grw [h.ok.1 l], fun l => by simp [h.ok.2 l]⟩, ⟨?_, ?_⟩, fun l => ?_⟩ <;> push_cast
  --> ⊢ ↑w' * ↑k ≤ ρ * ↑k * ↑w
  exacts [by linarith [m h.le.1], by have := m h.le.2; push_cast at this; linarith, by linarith [m (h.cap l)]]

theorem Bets.shift (h : Bets lin O C' t T f V') (hV : V ≤ V' + k) (hC : lin → C' + (V - V') ≤ C) (ht : t ≤ T) : Bets lin (O - k) C t T f V :=
  ⟨fun l => (h.cap l).affine 1 zero_le_one fun Y _ => ⟨trivial, by have := hC l; /-> this : C' + (V - V') ≤ C  ⊢ 1 * ({ ok := fun x => True, val := fun Y => min (↑Y - O) C' }.val Y - V') ≤ { ok := fun x => True, val := fun Y => min (↑Y - (O - ↑k)) C }.val Y - V -/ grind⟩,
    fun l => (h.fair l).map (F := (·)) fun Y _ => ⟨trivial, by dsimp only; /-> ⊢ V / 2 ^ 40 - V' / 2 ^ 40 + (↑Y - O) / 2 ^ 40 ≤ (↑Y - (O - ↑k)) / 2 ^ 40 -/ linarith⟩⟩

theorem Sound.frac (h : Sound t T F v) (r : Frac lin ρ k w c w' c') (ht : t ≤ T := by omega) :
    Bets lin (xO - k) (ρ * c) t T (F · w' c') (ρ * w * v.re) :=
  have := mul_re_le h.le (sub_nonneg.2 r.le.1)
  (h.bets r.ok).shift (by linarith [r.le]) (fun l => by linarith [r.cap l]) ht

theorem Sound.twins {F G : ℕ → Draw → ℕ → ℕ → ℕ} (h : ∀ t, Sound t (t + 2) (F t) v) (k : ∀ t, Sound t (t + 2) (G t) v') : Sound t (t + 4)
    (fun d w c => F t d (w / 2) (xLess (w / 2) (c / 2)) + 1 + (G (if c = 0 then t + 2 else t) d (w / 2) (xLess (w / 2) (c / 2)) + 1) - xO) ((v + v') / 2) := by
  refine ⟨by grw [norm_div, norm_add_le, (h 0).le, (k 0).le]; norm_num, fun {lin w c} o => ?_⟩
  --> lin : Prop;  w c : ℕ;  o : Ok lin w c
  --> ⊢ Bets lin (↑xO) (↑c) t (t + 4) (fun x => F t x (w / 2) (xLess (w / 2) (c / 2)) + 1 + (G (if c = 0 then t + 2 else t) x (w / 2) (xLess (w / 2) (c / 2)) + 1) - xO) (↑w * ((v + v') / 2).re)
  replace h := ((h t).frac (o.div 2)).pad 1
  --> h : Bets lin (↑xO) (1 / ↑2 * ↑c) t (t + 2) (fun x => F t x (w / 2) (xLess (w / 2) (c / 2)) + 1) (1 / ↑2 * ↑w * v.re)
  replace k t := ((k t).frac (o.div 2)).pad 1
  --> k : ∀ (t : ℕ), Bets lin (↑xO) (1 / ↑2 * ↑c) t (t + 2) (fun x => G t x (w / 2) (xLess (w / 2) (c / 2)) + 1) (1 / ↑2 * ↑w * v'.re)
  split_ifs with z; /-> z : c = 0  ⊢ Bets lin (↑xO) (↑c) t (t + 4) (fun x => … + (G (t + 2) x (w / 2) (xLess (w / 2) (c / 2)) + 1) - xO) (↑w * ((v + v') / 2).re) -/ exact h.join (k _) (by push_cast; linarith) (by simp; /-> ⊢ ↑w * ((v.re + v'.re) / 2) ≤ 2⁻¹ * ↑w * v.re + 2⁻¹ * ↑w * v'.re -/ linarith)
  --> z : ¬c = 0
  --> ⊢ Bets lin (↑xO) (↑c) t (t + 4) (fun x => … + (G t x (w / 2) (xLess (w / 2) (c / 2)) + 1) - xO) (↑w * ((v + v') / 2).re)
  refine ⟨fun l => ((h.cap l).both ((k t).cap l)).map (F := fun a => a.1 + a.2 - xO) 1 zero_le_one (fun a _ => ⟨trivial, ?_⟩) (by rintro _ _ _ rfl; rfl), fun l => (z (o.2 l)).elim⟩
  --> l : lin;  a : ℕ × ℕ
  --> x✝ : { ok := fun a => { ok := fun x => True, val := fun Y => min (↑Y - ↑xO) (1 / ↑2 * ↑c) }.ok a.1 ∧ { ok := fun x => True, val := fun Y => min (↑Y - ↑xO) (1 / ↑2 * ↑c) }.ok a.2, val := fun a => { ok := fun x => True, val := fun Y => min (↑Y - ↑xO) (1 / ↑2 * ↑c) }.val a.1 + { ok := fun x => True, val := fun Y => min (↑Y - ↑xO) (1 / ↑2 * ↑c) }.val a.2 }.ok a
  --> ⊢ (long)
  have := le_cast_sub (a.1 + a.2) xO
  --> this : ↑(a.1 + a.2) - ↑xO ≤ ↑(a.1 + a.2 - xO)  ⊢ (long)
  simp only [div_ofNat_re, add_re]; push_cast at this ⊢; clear * - this; /-> this : ↑a.1 + ↑a.2 - ↑xO ≤ ↑(a.1 + a.2 - xO)  ⊢ 1 * (min (↑a.1 - ↑xO) (1 / 2 * ↑c) + min (↑a.2 - ↑xO) (1 / 2 * ↑c) - (1 / 2 * ↑w * v.re + 1 / 2 * ↑w * v'.re)) ≤ min (↑(a.1 + a.2 - xO) - ↑xO) ↑c - ↑w * ((v.re + v'.re) / 2) -/ grind

def scale (w c a pad : ℕ) (F : ℕ → ℕ → ℕ) : ℕ :=
  if xMul w a = 0 then xO + pad else if 0 < c ∧ c < xMul w a + pad then xO + w else F (xMul w a) (c - pad) + pad

theorem Sound.scale {a : ℕ} {x : ℂ} {pad : ℕ → ℕ} (h : Sound t T F (I ^ (n + k) * v)) (hx : ‖x‖ ≤ 1) (e : ‖x - I ^ k * (a / 1099511627776 : ℝ)‖ ≤ ρ)
    (hp : ∀ w : ℕ, w * ρ + 1 ≤ pad w) (ht : t ≤ T := by omega) : Sound t T (fun d w c => scale w c a (pad w) (F d)) (I ^ n * (x * v)) := by
  have h0 : ‖v‖ ≤ 1 := by simpa using h.le
  have h1 : ‖I ^ n * (x * v)‖ ≤ 1 := by simpa using mul_le_one₀ hx (by simp) h0
  refine ⟨h1, fun {lin w c} o => ?_⟩
  --> lin : Prop;  w c : ℕ;  o : Ok lin w c
  --> ⊢ Bets lin (↑xO) (↑c) t T (fun x => Dia.scale w c a (pad w) (F x)) (↑w * (I ^ n * (x * v)).re)
  have h2 : (I ^ n * (x * v) - (a / 1099511627776 : ℝ) * (I ^ (n + k) * v)).re ≤ ρ := by
    grw [re_le_norm, show ∀ y : ℂ, I ^ n * (x * v) - y * (I ^ (n + k) * v) = I ^ n * v * (x - I ^ k * y) from fun _ => by ring, norm_mul, norm_mul, h0, ← e]; /-> ⊢ ‖I ^ n‖ * 1 * ‖x - I ^ k * ↑(↑a / 1099511627776)‖ ≤ ‖x - I ^ k * ↑(↑a / 1099511627776)‖ -/ simp
  rw [sub_re, re_ofReal_mul] at h2
  --> h2 : (I ^ n * (x * v)).re - ↑a / 1099511627776 * (I ^ (n + k) * v).re ≤ ρ
  replace h2 : w * (I ^ n * (x * v)).re ≤ xMul w a * (I ^ (n + k) * v).re + pad w := by
    linarith [mul_le_mul_of_nonneg_left h2 w.cast_nonneg, hp w, (o.mul a).le, mul_re_le h.le (sub_nonneg.2 (o.mul a).le.1)]
  unfold Dia.scale; split_ifs with h3 h4
  --> h3 : xMul w a = 0  ⊢ Bets lin (↑xO) (↑c) t T (fun x => xO + pad w) (↑w * (I ^ n * (x * v)).re)
  · exact .ret (by simpa [h3, -mul_re] using h2) fun l => (mul_re_le h1 (by simp)).trans (mod_cast o.1 l)
  --> h3 : ¬xMul w a = 0;  h4 : 0 < c ∧ c < xMul w a + pad w
  --> ⊢ Bets lin (↑xO) (↑c) t T (fun x => xO + w) (↑w * (I ^ n * (x * v)).re)
  · exact (giveUp h1).bets o
  --> h3 : ¬xMul w a = 0;  h4 : ¬(0 < c ∧ c < xMul w a + pad w)
  --> ⊢ Bets lin (↑xO) (↑c) t T (fun x => F x (xMul w a) (c - pad w) + pad w) (↑w * (I ^ n * (x * v)).re)
  have (l : lin) : xMul w a + pad w ≤ c := by have := o.1 l; have : w ≠ 0 := fun e => h3 (by simp [e, xMul_eq]); omega
  refine ((h.bets (c := c - pad w) ⟨fun l => by have := this l; omega, fun l => by simp [o.2 l]⟩).shift h2 (fun l => ?_) ht).pad _
  --> l : lin  ⊢ ↑(c - pad w) + (↑w * (I ^ n * (x * v)).re - ↑(xMul w a) * (I ^ (n + k) * v).re) ≤ ↑c
  rw [Nat.cast_sub (le_of_add_le_right (this l))]; /-> ⊢ ↑c - ↑(pad w) + (↑w * (I ^ n * (x * v)).re - ↑(xMul w a) * (I ^ (n + k) * v).re) ≤ ↑c -/ linarith

def Ratio (h : ℕ → ℕ → ℕ) : Prop := ∀ w c, 0 < h w c ∧ (h w c = 1 ∨ w * h w c ≤ xCap c 2)

theorem ratio_one : Ratio fun _ _ => 1 := by simp [Ratio]

theorem ratio (g : ℕ) : Ratio (xRatio · · g) := fun w c => by
  --> ⊢ 0 < (fun x1 x2 => xRatio x1 x2 g) w c ∧ ((fun x1 x2 => xRatio x1 x2 g) w c = 1 ∨ w * (fun x1 x2 => xRatio x1 x2 g) w c ≤ xCap c 2)
  simp only [xRatio, xOdds]; split; /-> h✝ : g = 0  ⊢ 0 < 1 ∧ (1 = 1 ∨ w * 1 ≤ xCap c 2) -/ simp
  --> h✝ : ¬g = 0
  --> ⊢ 0 < max 1 (min 32768 (min (xCap c 2) (xTheta g) / w)) ∧ (max 1 (min 32768 (min (xCap c 2) (xTheta g) / w)) = 1 ∨ w * max 1 (min 32768 (min (xCap c 2) (xTheta g) / w)) ≤ xCap c 2)
  exact ⟨by simp, (max_choice ..).imp_right fun e => by grw [e, min_le_right, Nat.mul_div_le, min_le_left]⟩

def pick (d : Draw) (t w c N h : ℕ) (F : ℕ → ℕ → ℕ → ℕ) : ℕ :=
  xPay w c (N * h) (if N ≤ xRand d t (N * h) then xO else F (xRand d t (N * h)) (w * h) (xCap c (N * h)))

theorem norm_mean_le {v : ℕ → ℂ} (h : ∀ z < n, ‖v z‖ ≤ 1) : ‖(∑ z ∈ range n, v z) / n‖ ≤ 1 := by
  grw [norm_div, norm_sum_le_of_le _ fun z hz => h z (mem_range.1 hz)]; /-> ⊢ (∑ b ∈ range n, 1) / ‖↑n‖ ≤ 1 -/ simp [div_self_le_one]

variable [X : Dia.Tile.Facts]

theorem xO_eq : xO = 4611686018427387904 := X.out.1.1

theorem Sound.pick {F : ℕ → Draw → ℕ → ℕ → ℕ} {v : ℕ → ℂ} {h} (r : Ratio h) (hF : ∀ z < n, Sound (t + 1) T (F z) (v z)) (ht : t < T := by omega) :
    Sound t T (fun d w c => pick d t w c n (h w c) (F · d)) ((∑ z ∈ range n, v z) / n) := by
  have h1 := norm_mean_le fun z hz => (hF z hz).le
  --> h1 : ‖(∑ z ∈ range n, v z) / ↑n‖ ≤ 1
  refine ⟨h1, fun {lin w c} o => ?_⟩
  --> lin : Prop;  w c : ℕ;  o : Ok lin w c
  --> ⊢ Bets lin (↑xO) (↑c) t T (fun x => Dia.pick x t w c n (h w c) fun x_1 => F x_1 x) (↑w * ((∑ z ∈ range n, v z) / ↑n).re)
  obtain ⟨h0, r⟩ := r w c
  --> h0 : 0 < h w c;  r : h w c = 1 ∨ w * h w c ≤ xCap c 2
  generalize h w c = h at h0 r
  --> r✝ : Ratio h✝;  h : ℕ;  h0 : 0 < h;  r : h = 1 ∨ w * h ≤ xCap c 2
  --> ⊢ Bets lin (↑xO) (↑c) t T (fun x => Dia.pick x t w c n h fun x_1 => F x_1 x) …
  unfold Dia.pick xPay xCash xRand
  by_cases hn : 1 < n * h; swap
  --> hn : ¬1 < n * h  ⊢ (long)
  · obtain rfl | ⟨rfl, rfl⟩ : n = 0 ∨ n = 1 ∧ h = 1 := by simpa [h0.ne'] using Nat.le_one_iff_eq_zero_or_eq_one.1 (not_lt.1 hn)
    exacts [by simpa using .ret (by simp) (by simp), by simpa [xCap] using ((hF 0 one_pos).mono (t := t) (T := T) rfl).bets o]
  --> hn : 1 < n * h  ⊢ (long)
  have key (C : ℕ) (hC : w * h ≤ C) : Wp ⟨fun _ => True, fun Y : ℕ => min (Y - xO) C⟩ (range 1) t T
      (fun _ d => if n ≤ randint d t (n * h) then xO else F (randint d t (n * h)) d (w * h) C) (w * ((∑ z ∈ range n, v z) / n).re) := by
    refine .rand t (n * h) (fun z => if z ∈ range n then (w * h : ℕ) * (v z).re else 0) (le_of_eq ?_) fun z _ => ?_
    --> ⊢ ↑(n * h) * … = ∑ a ∈ range (n * h), if a ∈ range n then ↑(w * h) * (v a).re else 0
    · have : n ≠ 0 := by rintro rfl; /-> hF : ∀ z < 0, Sound (t + 1) T (F z) (v z);  h1 : ‖(∑ z ∈ range 0, v z) / ↑0‖ ≤ 1;  hn : 1 < 0 * h  ⊢ False -/ simp at hn
      rw [sum_ite_mem, inter_eq_right.2 (range_mono (Nat.le_mul_of_pos_right n h0))]; simp [← mul_sum]; /-> ⊢ ↑n * ↑h * (↑w * ((∑ i ∈ range n, (v i).re) / ↑n)) = ↑w * ↑h * ∑ i ∈ range n, (v i).re -/ field_simp
    --> z : ℕ;  x✝ : z < n * h
    --> ⊢ Wp … (range 1) (t + 1) T (fun x d => if n ≤ z then xO else F z d (w * h) C) (if z ∈ range n then ↑(w * h) * (v z).re else 0)
    · simp only [mem_range, ← not_lt]; split_ifs with hz
      --> hz : z < n  ⊢ Wp … (range 1) (t + 1) T (fun x d => F z d (w * h) C) (↑(w * h) * (v z).re)
      exacts [((hF z hz).bets (lin := True) ⟨fun _ => hC, by simp⟩).cap trivial, .ret trivial (by simp)]
  --> key : ∀ (C : ℕ), w * h ≤ C → Wp { ok := fun x => True, val := fun Y => min (↑Y - ↑xO) ↑C } (range 1) t T (fun x d => if n ≤ randint d t (n * h) then xO else F (randint d t (n * h)) d (w * h) C) (↑w * ((∑ z ∈ range n, v z) / ↑n).re)
  --> ⊢ (long)
  simp only [xCap, hn, one_lt_two, and_true, if_true] at r ⊢
  --> r : h = 1 ∨ w * h ≤ if c = 0 then 1099511627776 else c
  --> ⊢ Bets lin (↑xO) (↑c) t T (fun x => if c = 0 then if 0 < w ∧ w ≤ 1099511627776 then xO - 1099511627776 + pLoss (1099511627776 + xO - if n ≤ randint x t (n * h) then xO else F (randint x t (n * h)) x (w * h) (if c = 0 then 1099511627776 else c)) else xO + w else if n ≤ randint x t (n * h) then xO else F (randint x t (n * h)) x (w * h) (if c = 0 then 1099511627776 else c)) …
  by_cases hc : c = 0 <;> simp only [hc, if_true, if_false] at r ⊢; swap
  --> hc : ¬c = 0;  r : h = 1 ∨ w * h ≤ c
  --> ⊢ Bets lin (↑xO) (↑c) t T (fun x => if n ≤ randint x t (n * h) then xO else F (randint x t (n * h)) x (w * h) c) …
  · exact ⟨fun l => key c (r.elim (by simpa [·] using o.1 l) id), fun l => (hc (o.2 l)).elim⟩
  --> hc : c = 0;  r : h = 1 ∨ w * h ≤ 1099511627776
  --> ⊢ Bets lin (↑xO) (↑0) t T (fun x => if 0 < w ∧ w ≤ 1099511627776 then xO - 1099511627776 + pLoss (1099511627776 + xO - if n ≤ randint x t (n * h) then xO else F (randint x t (n * h)) x (w * h) 1099511627776) else xO + w) …
  subst hc; split_ifs with hw; swap; /-> o : Ok lin w 0;  hw : ¬(0 < w ∧ w ≤ 1099511627776)  ⊢ Bets lin (↑xO) (↑0) t T (fun x => xO + w) (↑w * ((∑ z ∈ range n, v z) / ↑n).re) -/ exact (giveUp h1).bets o
  --> o : Ok lin w 0;  hw : 0 < w ∧ w ≤ 1099511627776  ⊢ Bets lin (↑xO) (↑0) t T (fun x => …) …
  refine ⟨fun l => by have := o.1 l; omega, fun _ => .sample ((key 1099511627776 (r.elim (by simp [·, hw]) id)).map
    (F := fun Y => xO - 1099511627776 + pLoss (1099511627776 + xO - Y)) (2 ^ 40)⁻¹ (by simp) (fun Y _ => ⟨trivial, ?_⟩) fun _ _ _ e => e ▸ rfl)⟩
  --> x✝¹ : ¬lin;  Y : ℕ;  x✝ : { ok := fun x => True, val := fun Y => min (↑Y - ↑xO) ↑1099511627776 }.ok Y
  --> ⊢ (2 ^ 40)⁻¹ * ({ ok := fun x => True, val := fun Y => min (↑Y - ↑xO) ↑1099511627776 }.val Y - ↑w * ((∑ z ∈ range n, v z) / ↑n).re) ≤ { ok := fun x => True, val := fun Y => (↑Y - ↑xO) / 2 ^ 40 }.lin.val (xO - 1099511627776 + pLoss (1099511627776 + xO - Y)) - ↑w * ((∑ z ∈ range n, v z) / ↑n).re / 2 ^ 40
  have := (pLoss_spec (1099511627776 + xO - Y)).trans (util_mono (V' := ((xO - 1099511627776 + pLoss (1099511627776 + xO - Y) : ℕ) - xO) / 2 ^ 40)
    (by generalize pLoss _ = y; norm_num [xO_eq]; /-> y : ℕ  ⊢ ↑y / 1099511627776 ≤ (4611684918915760128 + ↑y - 4611686018427387904) / 1099511627776 + 1 -/ linarith))
  --> this : 1 - ↑(1099511627776 + xO - Y) / 2 ^ 40 ≤ util ((↑(xO - 1099511627776 + pLoss (1099511627776 + xO - Y)) - ↑xO) / 2 ^ 40)
  have a : min (Y - xO : ℤ) 1099511627776 + (1099511627776 + xO - Y : ℕ) ≤ 1099511627776 := by omega
  rify at a
  simp only [Post.lin]; push_cast at this a ⊢; rw [inv_mul_eq_div]; /-> this : … ≤ util ((↑(xO - 1099511627776) + ↑(pLoss (1099511627776 + xO - Y)) - ↑xO) / 2 ^ 40)  ⊢ (min (↑Y - ↑xO) 1099511627776 - ↑w * ((∑ z ∈ range n, v z) / ↑n).re) / 2 ^ 40 ≤ util ((↑(xO - 1099511627776) + ↑(pLoss (1099511627776 + xO - Y)) - ↑xO) / 2 ^ 40) - … -/ linarith

theorem Sound.coin {h} (r : Ratio h) (hF : Sound (t + 1) T F v) (ht : t < T := by omega) : Sound t T (fun d w c => Dia.pick d t w c 1 (h w c) fun _ => F d) v :=
  (pick (n := 1) r fun _ _ => hF).mono (by simp)

/-- There is nothing to choose if `P`. -/
theorem Sound.pickIf {F : ℕ → Draw → ℕ → ℕ → ℕ} {v : ℕ → ℂ} {h} (P : Prop) [Decidable P] (r : Ratio h) (hF : ∀ z < n, Sound (t + 1) T (F z) (v z))
    (hP : P → ∀ z < n, v z = v 0) (ht : t < T ∧ 0 < n := by omega) :
    Sound t T (fun d w c => Dia.pick d t w c (if P then 1 else n) (h w c) (F · d)) ((∑ z ∈ range n, v z) / n) := by
  split_ifs with p; swap; /-> p : ¬P  ⊢ Sound t T (fun d w c => Dia.pick d t w c n (h w c) fun x => F x d) ((∑ z ∈ range n, v z) / ↑n) -/ exact pick r hF
  --> p : P
  --> ⊢ Sound t T (fun d w c => Dia.pick d t w c 1 (h w c) fun x => F x d) ((∑ z ∈ range n, v z) / ↑n)
  exact (pick (n := 1) r fun z _ => hF z (by omega)).mono (by simp [sum_congr rfl fun z hz => hP p z (mem_range.1 hz), ht.2.ne'])

def loop (n : ℕ) (f : ℕ → ℕ) : ℕ := ∑ i ∈ range n, (f i - (xO - 2305843009213693952 / n)) + (xO + n - 2305843009213693952 / n * n)

theorem Bets.loop {f : ℕ → Draw → ℕ} {C V : ℕ → ℝ} (h : ∀ i < n, Bets lin (xO - (1 : ℕ)) (C i) (t + k * i) (t + k * i + k) (f i) (V i))
    (ht : t + k * n ≤ T := by omega) : Bets lin xO (∑ i ∈ range n, C i) t T (fun d => loop n (f · d)) (∑ i ∈ range n, V i) := by
  have : 2305843009213693952 / n ≤ xO := by grw [Nat.div_le_self, xO_eq]; /-> ⊢ 2305843009213693952 ≤ 4611686018427387904 -/ simp
  unfold Dia.loop; generalize _ / n = o at this
  --> o : ℕ;  this : o ≤ xO
  --> ⊢ Bets lin (↑xO) (∑ i ∈ range n, C i) t T (fun d => ∑ i ∈ range n, ((fun x => f x d) i - (xO - o)) + (xO + n - o * n)) (∑ i ∈ range n, V i)
  suffices Bets lin ((o - 1) * n) (∑ i ∈ range n, C i) t (t + k * n) (fun d => ∑ i ∈ range n, (f i d - (xO - o))) (∑ i ∈ range n, V i) from
    this.map (· + _) (fun Y => by have := le_cast_sub (xO + n) (o * n); push_cast at this ⊢; linarith) le_rfl le_rfl
  --> ⊢ Bets lin ((↑o - 1) * ↑n) (∑ i ∈ range n, C i) t (t + k * n) (fun d => ∑ i ∈ range n, (f i d - (xO - o))) (∑ i ∈ range n, V i)
  clear ht
  induction n with
  --> h : ∀ i < 0, Bets lin (↑xO - ↑1) (C i) (t + k * i) (t + k * i + k) (f i) (V i)
  --> ⊢ Bets lin ((↑o - 1) * ↑0) (∑ i ∈ range 0, C i) t (t + k * 0) (fun d => ∑ i ∈ range 0, (f i d - (xO - o))) (∑ i ∈ range 0, V i)
  | zero => exact .ret (Y := 0) (by simp) (by simp)
  | succ n ih =>
    --> ih : (∀ i < n, Bets lin (↑xO - ↑1) (C i) (t + k * i) (t + k * i + k) (f i) (V i)) → Bets lin ((↑o - 1) * ↑n) (∑ i ∈ range n, C i) t (t + k * n) (fun d => ∑ i ∈ range n, (f i d - (xO - o))) (∑ i ∈ range n, V i)
    --> h : ∀ i < n + 1, Bets lin (↑xO - ↑1) (C i) (t + k * i) (t + k * i + k) (f i) (V i)
    --> ⊢ Bets lin ((↑o - 1) * ↑(n + 1)) (∑ i ∈ range (n + 1), C i) t (t + k * (n + 1)) (fun d => ∑ i ∈ range (n + 1), (f i d - (xO - o))) (∑ i ∈ range (n + 1), V i)
    simp only [sum_range_succ, Nat.cast_succ, mul_add_one, ← add_assoc]
    --> ⊢ Bets lin ((↑o - 1) * ↑n + (↑o - 1)) (∑ i ∈ range n, C i + C n) t (t + k * n + k) (fun d => ∑ i ∈ range n, (f i d - (xO - o)) + (f n d - (xO - o))) (∑ i ∈ range n, V i + V n)
    exact (ih fun i _ => h i (by omega)).add ((h n n.lt_succ_self).map (t := t + k * n) (T := t + k * n + k) (· - _)
      (fun Y => by grw [← le_cast_sub, Nat.cast_sub this, Nat.cast_one]; linarith) le_rfl le_rfl)

end

end Dia
end

section -- Dia.Defs
/-! What the diagram sampler estimates. Leaves, ends and steps are all taken from the last to the first. -/

namespace Dia

open Finset H Numerics Function

noncomputable section

def site (q v : ℕ) : Site := (xX q v, xY q v)

def Near (q q' : ℕ) (d : Site) : Prop := ∃ u < 8, ∃ v < 8, site q' v + d - site q u ∈ king

variable (p : ℕ) (q : ℕ → ℕ)

def Hit (o : ℕ → Site) (P : ℕ) : Prop := Near (q (P % 8)) (q (P / 8)) (o (P / 8) - o (P % 8))

def line (z o : ℕ → Site) (l : ℕ) : Site := o (xEnd (32 * p + (2 * l + 1)) % 8) + z (2 * l + 1) - (o (xEnd (32 * p + 2 * l) % 8) + z (2 * l))

open Classical in
def factor (R : ℕ) (z o : ℕ → Site) : ℂ := ((if ∃ k < R / 16 % 16, Hit q o (xPair (16 * p + (R / 4096 % 16 + k))) then 0 else 1) -
  if R < 2097152 then 0 else 1) * ∏ k ∈ range (R % 16), Ker.kap' (line p z o (R / 256 % 16 + k))

def shift (R : ℕ) (o : ℕ → Site) (D : Site) (t : ℕ) : Site := if R / 65536 / 2 ^ t % 2 = 1 then o t + D else o t

def place (z : ℕ → Site) : ℕ → (ℕ → Site) → ℂ
  | 0, _ => 1
  | s + 1, o => ∑' D, if par D = 0 then factor p q (xStep (4 * p + s)) z (shift (xStep (4 * p + s)) o D) * place z s (shift (xStep (4 * p + s)) o D) else 0

def ends (φ : (ℕ → Site) → ℂ) : ℕ → (ℕ → ℕ) → (ℕ → Site) → ℂ
  | 0, _, z => φ z
  | e + 1, J, z => let t := xEnd (32 * p + e) % 8; let n := xEnd (32 * p + e) / 8
    (∑ i ∈ range n, ends φ e (update J t (J t - 32 ^ xLeg (J t) i)) (update z e (site (q t) (xLeg (J t) i)))) / n

def graph (i : ℕ → ℕ) : ℂ := let q := fun t => xShape (i t) / 2
  ends p q (fun z => place p q z (xC p - 1) fun t => ((xShape (i t) % 2 : ℕ), 0)) (xEnds p) (xLegs ∘ i) 0

def walk (φ : (ℕ → ℕ) → ℂ) : ℕ → (ℕ → ℕ) → ℂ
  | 0, i => φ i
  | t + 1, i => (∑ z ∈ range 1099511627776, walk φ t (update i t (xFind (1099511627776 * i t + z)))) / 1099511627776

def sizes (φ : (ℕ → ℕ) → ℂ) : ℕ → (ℕ → ℕ) → ℂ
  | 0, u => φ u
  | t + 1, u => ∑ k ∈ range 8, xTotal (xUrn (8 * p + t) + 128 * k) * sizes φ t (update u t (xUrn (8 * p + t) + 128 * k))

def Urn (t u : ℕ) : Prop := xTotal u ≠ 0 ∧ ∃ k < 8, u = xUrn (8 * p + t) + 128 * k

/-- `ψ` is the product of the options, each divided by its width. -/
structure Spec (ψ : ℕ → (ℕ → ℕ) → ℂ) (X : ℂ) : Prop where
  small (q v) : xX q v < 8 ∧ xY q v < 8
  find {z y} : z < 1024 * 1099511627776 → y / 1099511627776 = z / 1099511627776 → xCum (xFind z) ≤ y → y < xCum (xFind z + 1) → xFind y = xFind z
  psi {p i r M} {u : ℕ → ℕ} : p < xPlans → (∀ t < xC p, Urn p t (u t)) → (∀ t < xC p, ∃ z < 1099511627776, i t = xFind (1099511627776 * u t + z)) →
    (let S := ∑ t ∈ range (xC p), xTag (u t); S < xFull → M = xBoost S) → xPsi (xC p) (i 0) (i 1) (i 2) (i 3) (i 4) = r → M * ‖ψ p i‖ ≤ 256 ∧
    ‖ψ p i - Complex.I ^ r * ((r / 2147483648 : ℕ) / 4294967296 : ℝ)‖ ≤ (r % 2147483648 : ℕ) / 17179869184
  sum : X = ∑ p ∈ range xPlans, xWeight p * sizes p (walk (fun i => ψ p i * graph p i) (xC p)) (xC p) 0

end

end Dia
end

section -- Dia.Line
/-! Words for sites and lines, the test for touching, and the exponential. -/

namespace Dia

open Finset Numerics Prob H Ker Complex

set_option maxHeartbeats 200000

noncomputable section

variable {d e : Site}

def word (d : Site) : ℕ := (1073741824 + d.1 + 4294967296 * (1073741824 + d.2)).toNat

abbrev Fits (d : Site) : Prop := rad d < 1073741824

theorem rad_lt {n : ℕ} : rad d < n ↔ (-n < d.1 ∧ d.1 < n) ∧ -n < d.2 ∧ d.2 < n := by rw [rad, max_lt_iff]; /-> ⊢ d.1.natAbs < n ∧ d.2.natAbs < n ↔ (-↑n < d.1 ∧ d.1 < ↑n) ∧ -↑n < d.2 ∧ d.2 < ↑n -/ apply and_congr <;> omega

theorem rad_add_le (d e : Site) : rad (d + e) ≤ rad d + rad e := by grw [rad, Prod.fst_add, Prod.snd_add, Int.natAbs_add_le, Int.natAbs_add_le]; /-> ⊢ max (d.1.natAbs + e.1.natAbs) (d.2.natAbs + e.2.natAbs) ≤ rad d + rad e -/ exact max_add_add_le_max_add_max

theorem rad_sub_le (d e : Site) : rad (d - e) ≤ rad d + rad e := (rad_add_le d (-e)).trans (by simp [rad])

theorem cast_word (h : Fits d) : (word d : ℤ) = 1073741824 + d.1 + 4294967296 * (1073741824 + d.2) := by have := rad_lt.1 h; unfold word; /-> this : (-↑1073741824 < d.1 ∧ d.1 < ↑1073741824) ∧ -↑1073741824 < d.2 ∧ d.2 < ↑1073741824  ⊢ ↑(1073741824 + d.1 + 4294967296 * (1073741824 + d.2)).toNat = … -/ omega

theorem word_digits (h : Fits d) : (word d % 4294967296 : ℕ) = 1073741824 + d.1 ∧ (word d / 4294967296 : ℕ) = 1073741824 + d.2 := by
  have := rad_lt.1 h; have := cast_word h; /-> this✝ : (-↑1073741824 < d.1 ∧ d.1 < ↑1073741824) ∧ -↑1073741824 < d.2 ∧ d.2 < ↑1073741824;  this : ↑(word d) = 1073741824 + d.1 + 4294967296 * (1073741824 + d.2) -/ omega

theorem word_par (h : Fits d) : (word d + word d / 4294967296) % 2 = par d := by have := word_digits h; unfold par; /-> this : ↑(word d % 4294967296) = 1073741824 + d.1 ∧ ↑(word d / 4294967296) = 1073741824 + d.2  ⊢ (word d + word d / 4294967296) % 2 = ((d.1 + d.2) % 2).toNat -/ omega

def lineWord (d : Site) : ℕ := if path.ell d < 914793674309632 then 64 * path.ell d + ph d else 1152921504606846976

theorem xWord_word (h : Fits d) : xWord (word d) = lineWord d := by
  have a := word_digits h
  --> a : ↑(word d % 4294967296) = 1073741824 + d.1 ∧ ↑(word d / 4294967296) = 1073741824 + d.2
  have b : word d / 4294967296 < 2147483648 := by have := rad_lt.1 h; /-> this : (-↑1073741824 < d.1 ∧ d.1 < ↑1073741824) ∧ -↑1073741824 < d.2 ∧ d.2 < ↑1073741824 -/ omega
  generalize word d = z at a b
  --> z : ℕ;  a : ↑(z % 4294967296) = 1073741824 + d.1 ∧ ↑(z / 4294967296) = 1073741824 + d.2
  --> b : z / 4294967296 < 2147483648  ⊢ xWord z = lineWord d
  rw [show xWord z = xSlow _ _ from ite_eq_right_iff.2 fun h => by rw [max_lt_iff] at h; /-> h : (3221225972 + z) % 4294967296 < 1000 ∧ (3221225972 + z / 4294967296) % 4294967296 < 1000  ⊢ xNear ((3221225972 + z) % 4294967296 + 1000 * ((3221225972 + z / 4294967296) % 4294967296)) = xSlow (z % 4294967296) (z / 4294967296) -/ exact congrArg₂ xSlow (by omega) (by omega)]
  --> ⊢ xSlow (z % 4294967296) (z / 4294967296) = lineWord d
  generalize z % _ = x, z / _ = y at a
  --> x y : ℕ;  a : ↑x = 1073741824 + d.1 ∧ ↑y = 1073741824 + d.2  ⊢ xSlow x y = lineWord d
  have (x : ℕ) (u : ℤ) (h : x = 1073741824 + u) : max x 1073741824 - min x 1073741824 = u.natAbs := by omega
  simp only [xSlow, this _ _ a.1, this _ _ a.2]
  --> ⊢ (if kEll (max d.1.natAbs d.2.natAbs) (min d.1.natAbs d.2.natAbs) < 914793674309632 then 64 * kEll (max d.1.natAbs d.2.natAbs) (min d.1.natAbs d.2.natAbs) + if x % 2 = y % 2 then if min x y < 1073741824 ∧ 1073741824 ≤ max x y then 0 else 2 else if d.1.natAbs < d.2.natAbs then 1 else 3 else 1152921504606846976) = lineWord d
  exact if_congr .rfl (congrArg _ (if_congr (by unfold par; omega) (if_congr (by omega) rfl rfl) rfl)) rfl

theorem lineWord_cases (d : Site) : lineWord d = 1152921504606846976 ∧ kap' d = 0 ∨
    path.ell d < 914793674309632 ∧ lineWord d = 64 * path.ell d + ph d ∧ kap' d = I ^ ph d * pw (path.ell d) := by
  by_cases h : path.ell d < 914793674309632
  --> h : path.ell d < 914793674309632
  exacts [.inr ⟨h, if_pos h, by rw [kap', weak', if_pos (by omega)]; rfl⟩, .inl ⟨if_neg h, by simp [kap', weak', h]⟩]

theorem norm_kap'_eq (h : kap' d ≠ 0) : ‖kap' d‖ = pw (lineWord d / 64 : ℕ) := by
  obtain ⟨-, a, b⟩ := (lineWord_cases d).resolve_left (h ·.2)
  --> a : lineWord d = 64 * path.ell d + ph d;  b : kap' d = I ^ ph d * ↑(pw ↑(path.ell d))
  simp [b, show lineWord d / 64 = path.ell d by have := ph_spec d; omega, (pw_pos _).le]

theorem exp_fine {r : ℕ} (h : r < 2 ^ 24) {x : ℝ} (hx : 4096 * r ≤ x ∧ x ≤ 4096 * (r + 1)) :
    |(r * (2977044472 - r * 4030332 / 16777216) / 4294967296 : ℕ) - 2 ^ 32 * (1 - pw x)| ≤ 24 := by
  have h0 : (0 : ℝ) ≤ r := r.cast_nonneg
  have h1 : (r : ℝ) ≤ 2 ^ 24 := mod_cast h.le
  have a := div_bounds (r * 4030332) 16777216
  --> a : ↑(r * 4030332) / ↑16777216 - 1 < ↑(r * 4030332 / 16777216) ∧ ↑(r * 4030332 / 16777216) ≤ ↑(r * 4030332) / ↑16777216
  have b := div_bounds (r * (2977044472 - r * 4030332 / 16777216)) 4294967296
  --> b : ↑(r * (2977044472 - r * 4030332 / 16777216)) / ↑4294967296 - 1 < ↑(r * (2977044472 - r * 4030332 / 16777216) / 4294967296) ∧ ↑(r * (2977044472 - r * 4030332 / 16777216) / 4294967296) ≤ ↑(r * (2977044472 - r * 4030332 / 16777216)) / ↑4294967296
  push_cast [show r * 4030332 / 16777216 ≤ 2977044472 by omega] at a b
  --> a : ↑r * 4030332 / 16777216 - 1 < ↑(r * 4030332 / 16777216) ∧ ↑(r * 4030332 / 16777216) ≤ ↑r * 4030332 / 16777216
  --> b : ↑r * (2977044472 - ↑(r * 4030332 / 16777216)) / 4294967296 - 1 < … ∧ … ≤ ↑r * (2977044472 - ↑(r * 4030332 / 16777216)) / 4294967296
  have lo : 4096 * r * 0.6931471803 / 2 ^ 44 ≤ x / pUnit := by grw [pUnit, div_div_eq_mul_div, Real.log_two_gt_d9, hx.1]; /-> ⊢ x * Real.log 2 / 2 ^ 44 ≤ x * Real.log 2 / 17592186044416 -/ norm_num
  have hi : x / pUnit ≤ 4096 * (r + 1) * 0.6931471808 / 2 ^ 44 := by grw [pUnit, div_div_eq_mul_div, hx.2, Real.log_two_lt_d9]; /-> ⊢ 4096 * (↑r + 1) * 0.6931471808 / 17592186044416 ≤ 4096 * (↑r + 1) * 0.6931471808 / 2 ^ 44 -/ norm_num
  rw [pw_eq_exp]
  --> ⊢ |↑(r * (2977044472 - r * 4030332 / 16777216) / 4294967296) - 2 ^ 32 * (1 - Real.exp (-(x / pUnit)))| ≤ 24
  generalize x / pUnit = y at *
  --> y : ℝ;  lo : 4096 * ↑r * 0.6931471803 / 2 ^ 44 ≤ y;  hi : y ≤ 4096 * (↑r + 1) * 0.6931471808 / 2 ^ 44
  --> ⊢ |↑(r * (2977044472 - r * 4030332 / 16777216) / 4294967296) - 2 ^ 32 * (1 - Real.exp (-y))| ≤ 24
  have y0 : 0 ≤ y := le_trans (by positivity) lo
  have y1 : |-y| ≤ 0.694 / 2 ^ 8 := by rw [abs_neg, abs_of_nonneg y0]; /-> ⊢ y ≤ 0.694 / 2 ^ 8 -/ linarith
  have e := Real.exp_bound (n := 3) (y1.trans (by norm_num)) (by simp)
  --> e : |Real.exp (-y) - ∑ m ∈ range 3, (-y) ^ m / ↑m.factorial| ≤ |(-y)| ^ 3 * (↑(Nat.succ 3) / (↑(Nat.factorial 3) * ↑3))
  grw [y1] at e
  --> e : … ≤ (0.694 / 2 ^ 8) ^ 3 * …
  norm_num [sum_range_succ, Nat.factorial, abs_le] at e
  --> e : 1 + -y + y ^ 2 / 2 ≤ Real.exp (-y) + 41781923 / 9437184000000000 ∧ Real.exp (-y) ≤ 41781923 / 9437184000000000 + (1 + -y + y ^ 2 / 2)
  rw [abs_le]; constructor
  --> ⊢ -24 ≤ ↑(r * (2977044472 - r * 4030332 / 16777216) / 4294967296) - 2 ^ 32 * (1 - Real.exp (-y))
  · linarith [pow_le_pow_left₀ (by positivity) lo 2, mul_le_mul_of_nonneg_left a.2 h0, pow_le_pow_left₀ h0 h1 2, sq_nonneg (r : ℝ)]
  --> ⊢ ↑(r * (2977044472 - r * 4030332 / 16777216) / 4294967296) - 2 ^ 32 * (1 - Real.exp (-y)) ≤ 24
  · linarith [pow_le_pow_left₀ y0 hi 2, mul_le_mul_of_nonneg_left a.1.le h0, pow_le_pow_left₀ h0 h1 2, sq_nonneg (r : ℝ)]

theorem xExp_spec (l : ℕ) : |xExp l - 2 ^ 40 * pw l| ≤ 2 ^ 13 * pw l + 1.6 := by
  unfold xExp; extract_lets a r
  --> a r : ℕ
  --> ⊢ |↑(a - a * (r * (2977044472 - r * 4030332 / 16777216) / 4294967296) / 4294967296) - 2 ^ 40 * pw ↑l| ≤ 2 ^ 13 * pw ↑l + 1.6
  obtain ⟨P, hP⟩ : ∃ P, pw (l / 68719476736 * 68719476736 : ℕ) = P := ⟨_, rfl⟩
  have e : pw l = P * pw (l % 68719476736 : ℕ) := by rw [← hP, ← pw_add, ← Nat.cast_add, Nat.div_add_mod']
  have P0 : 0 ≤ P := hP ▸ (pw_pos _).le
  have ha : (2 ^ 40 - 4) * P - 1.1 ≤ a ∧ a ≤ 2 ^ 40 * P := by
    have h (k) : (2 ^ 40 - 4) * pw (k * 68719476736 : ℕ) - 1.1 ≤ xExps k ∧ xExps k ≤ 2 ^ 40 * pw (k * 68719476736 : ℕ) := by
      rw [xExps]; generalize k * _ = l
      --> hP : pw ↑(l✝ / 68719476736 * 68719476736) = P;  e : pw ↑l✝ = P * pw ↑(l✝ % 68719476736)
      --> ⊢ (2 ^ 40 - 4) * pw ↑l - 1.1 ≤ ↑(pPw l / 4194304) ∧ ↑(pPw l / 4194304) ≤ 2 ^ 40 * pw ↑l
      have := div_bounds (pPw l) 4194304; rw [Nat.cast_ofNat] at this; /-> this : ↑(pPw l) / 4194304 - 1 < ↑(pPw l / 4194304) ∧ ↑(pPw l / 4194304) ≤ ↑(pPw l) / 4194304 -/ constructor <;> linarith [pPw_spec l]
    have s (k) (m : 10496 ≤ k) := pw_le_octave (l := k * 68719476736) 41 (by norm_num; /-> k : ℕ;  m : 10496 ≤ k  ⊢ 721279627821056 ≤ k * 68719476736 -/ linarith)
    --> s : ∀ (k : ℕ), 10496 ≤ k → pw ↑(k * 68719476736) ≤ (2 ^ 41)⁻¹
    obtain m | m := le_total (l / 68719476736) 10496
    --> m : l / 68719476736 ≤ 10496
    · simp only [a, min_eq_left m, ← hP, h, and_self]
    --> m : 10496 ≤ l / 68719476736
    rw [show a = 0 from Nat.cast_lt_one.1 ((h _).2.trans_lt (by grw [s _ (le_min m le_rfl)]; norm_num)), Nat.cast_zero]
    --> ⊢ (2 ^ 40 - 4) * P - 1.1 ≤ 0 ∧ 0 ≤ 2 ^ 40 * P
    have := hP ▸ s _ m; /-> this : P ≤ (2 ^ 41)⁻¹ -/ constructor <;> linarith
  have hd := abs_le.1 (exp_fine (r := r) (x := (l % 68719476736 : ℕ)) (Nat.mod_lt _ (by simp)) (by
    --> ⊢ 4096 * ↑r ≤ ↑(l % 68719476736) ∧ ↑(l % 68719476736) ≤ 4096 * (↑r + 1)
    have := div_bounds (l % 68719476736) 4096; rw [show l % 68719476736 / 4096 = r from l.mod_mul_right_div_self 4096 16777216] at this; push_cast at this; /-> this : ↑(l % 68719476736) / 4096 - 1 < ↑r ∧ ↑r ≤ ↑(l % 68719476736) / 4096 -/ constructor <;> linarith))
  --> hd : -24 ≤ ↑(r * (2977044472 - r * 4030332 / 16777216) / 4294967296) - 2 ^ 32 * (1 - pw ↑(l % 68719476736)) ∧ ↑(r * (2977044472 - r * 4030332 / 16777216) / 4294967296) - 2 ^ 32 * (1 - pw ↑(l % 68719476736)) ≤ 24
  have d1 : r * (2977044472 - r * 4030332 / 16777216) / 4294967296 ≤ 16777216 :=
    Nat.div_le_of_le_mul (mul_comm _ 4294967296 ▸ Nat.mul_le_mul ((Nat.mod_lt _ (by simp)).le) (by omega))
  have Q1 := pw_nat_le (l % 68719476736)
  --> Q1 : pw ↑(l % 68719476736) ≤ 1
  generalize r * _ / 4294967296 = δ, pw (l % _ : ℕ) = Q at hd d1 e Q1 ⊢
  --> δ : ℕ;  Q : ℝ;  hd : -24 ≤ ↑δ - 2 ^ 32 * (1 - Q) ∧ ↑δ - 2 ^ 32 * (1 - Q) ≤ 24;  d1 : δ ≤ 16777216
  --> e : pw ↑l = P * Q;  Q1 : Q ≤ 1  ⊢ |↑(a - a * δ / 4294967296) - 2 ^ 40 * pw ↑l| ≤ 2 ^ 13 * pw ↑l + 1.6
  clear_value a
  have c := div_bounds (a * δ) 4294967296
  --> c : ↑(a * δ) / ↑4294967296 - 1 < ↑(a * δ / 4294967296) ∧ ↑(a * δ / 4294967296) ≤ ↑(a * δ) / ↑4294967296
  rw [e, Nat.cast_sub (Nat.div_le_of_le_mul (by grw [d1]; omega)), abs_le]
  --> ⊢ -(2 ^ 13 * (P * Q) + 1.6) ≤ ↑a - ↑(a * δ / 4294967296) - 2 ^ 40 * (P * Q) ∧ ↑a - ↑(a * δ / 4294967296) - 2 ^ 40 * (P * Q) ≤ 2 ^ 13 * (P * Q) + 1.6
  generalize a * δ / _ = y at c
  --> y : ℕ;  c : ↑(a * δ) / ↑4294967296 - 1 < ↑y ∧ ↑y ≤ ↑(a * δ) / ↑4294967296
  --> ⊢ -(2 ^ 13 * (P * Q) + 1.6) ≤ ↑a - ↑y - 2 ^ 40 * (P * Q) ∧ ↑a - ↑y - 2 ^ 40 * (P * Q) ≤ 2 ^ 13 * (P * Q) + 1.6
  rify at d1; push_cast at c
  --> d1 : ↑δ ≤ 16777216;  c : ↑a * ↑δ / 4294967296 - 1 < ↑y ∧ ↑y ≤ ↑a * ↑δ / 4294967296
  have Q0 : 0 ≤ Q - 0.99 := by linarith
  have := mul_nonneg P0 Q0
  --> this : 0 ≤ P * (Q - 0.99)
  replace Q0 : 0 ≤ Q := by linarith
  constructor
  --> ⊢ -(2 ^ 13 * (P * Q) + 1.6) ≤ ↑a - ↑y - 2 ^ 40 * (P * Q)
  · linarith [mul_le_mul_of_nonneg_left hd.2 a.cast_nonneg, mul_le_mul_of_nonneg_left ha.1 Q0]
  --> ⊢ ↑a - ↑y - 2 ^ 40 * (P * Q) ≤ 2 ^ 13 * (P * Q) + 1.6
  · linarith [mul_le_mul_of_nonneg_left hd.1 a.cast_nonneg, mul_le_mul_of_nonneg_left ha.2 Q0]

class Small : Prop where out (q v : ℕ) : xX q v < 8 ∧ xY q v < 8

theorem digit_sum {B : ℕ} (n : ℕ) : ∀ f : ℕ → ℕ, (∀ u, f u < B) → ∀ v < n, (∑ u ∈ range n, B ^ u * f u) / B ^ v % B = f v := by
  induction n with
  --> ⊢ ∀ (f : ℕ → ℕ), (∀ (u : ℕ), f u < B) → ∀ v < 0, (∑ u ∈ range 0, B ^ u * f u) / B ^ v % B = f v
  | zero => simp
  | succ n ih =>
    --> ih : ∀ (f : ℕ → ℕ), (∀ (u : ℕ), f u < B) → ∀ v < n, (∑ u ∈ range n, B ^ u * f u) / B ^ v % B = f v
    --> ⊢ ∀ (f : ℕ → ℕ), (∀ (u : ℕ), f u < B) → ∀ v < n + 1, (∑ u ∈ range (n + 1), B ^ u * f u) / B ^ v % B = f v
    rintro f h (_ | v) hv <;> simp only [sum_range_succ', pow_succ', mul_assoc, ← mul_sum, pow_zero, one_mul, ← Nat.div_div_eq_div_mul]
    --> f : ℕ → ℕ;  h : ∀ (u : ℕ), f u < B;  hv : 0 < n + 1
    --> ⊢ (B * ∑ i ∈ range n, B ^ i * f (i + 1) + f 0) / 1 % B = f 0
    · simp [Nat.mod_eq_of_lt (h 0)]
    --> f : ℕ → ℕ;  h : ∀ (u : ℕ), f u < B;  v : ℕ;  hv : v + 1 < n + 1
    --> ⊢ (B * ∑ i ∈ range n, B ^ i * f (i + 1) + f 0) / B / B ^ v % B = f (v + 1)
    · rw [Nat.mul_add_div (h 0).pos, Nat.div_eq_of_lt (h 0), add_zero, ih _ (fun _ => h _) v (by omega)]

theorem xBytes_eq [S : Small] (q : ℕ) {v : ℕ} (h : v < 8) : xBytes q / 256 ^ v % 256 = xX q v + 26 * xY q v :=
  digit_sum 8 (fun v => xX q v + 26 * xY q v) (fun u => by have := S.out q u; omega) v h

theorem bit_eq (f : ℕ → ℕ) {x : ℕ} (h : x < 32) : (∑ v ∈ range 32, pTwo v * min (f v) 1) * pTwo x / 2147483648 % 2 = min (f (31 - x)) 1 := by
  have : 2147483648 = 2 ^ (31 - x + x) := by rw [Nat.sub_add_cancel (by omega)]; /-> ⊢ 2147483648 = 2 ^ 31 -/ rfl
  simp only [pTwo_eq]
  --> ⊢ (∑ v ∈ range 32, 2 ^ v * min (f v) 1) * 2 ^ x / 2147483648 % 2 = min (f (31 - x)) 1
  rw [this, pow_add, Nat.mul_div_mul_right _ _ (by simp), digit_sum _ _ (by simp) _ (by omega)]

theorem xCovers_eq (i : ℕ) : xCovers i = min (xCover i) 1 := by rw [xCovers, xBits, bit_eq _ (by omega)]; congr; /-> ⊢ 32 * (i / 32) + (31 - (31 - i % 32)) = i -/ omega

theorem xHit_eq (z a b : ℕ) : xHit z a b = 0 ↔ xMeet (676 * a + min (z % 4294967296 - xN) 18 + 26 * min (z / 4294967296 - xN) 18) b = 0 := by
  simp only [xHit]; split; swap; /-> h✝ : ¬max a b < xFew  ⊢ … ↔ xMeet (676 * a + min (z % 4294967296 - xN) 18 + 26 * min (z / 4294967296 - xN) 18) b = 0 -/ rfl
  --> h✝ : max a b < xFew
  --> ⊢ xMeetings (19 * (256 * a + b) + min (z / 4294967296 - xN) 18) * pTwo (min (z % 4294967296 - xN) 18) / 2147483648 % 2 = 0 ↔ …
  have : xFew ≤ 256 := min_le_right ..
  have hx := min_le_right (z % 4294967296 - xN) 18; have hy := min_le_right (z / 4294967296 - xN) 18
  --> hx : min (z % 4294967296 - xN) 18 ≤ 18;  hy : min (z / 4294967296 - xN) 18 ≤ 18
  generalize min (z % _ - _) 18 = x, min (z / _ - _) 18 = y at hx hy ⊢
  --> x y : ℕ;  hx : x ≤ 18;  hy : y ≤ 18
  --> ⊢ xMeetings (19 * (256 * a + b) + y) * pTwo x / 2147483648 % 2 = 0 ↔ xMeet (676 * a + x + 26 * y) b = 0
  rw [xMeetings, bit_eq _ (by omega), Nat.min_eq_zero_iff, or_iff_left one_ne_zero]
  --> ⊢ xMeet (676 * ((19 * (256 * a + b) + y) / 19 / 256) + (31 - (31 - x)) + 26 * ((19 * (256 * a + b) + y) % 19)) (min ((19 * (256 * a + b) + y) / 19 % 256) xFew) = 0 ↔ xMeet (676 * a + x + 26 * y) b = 0
  exact Eq.congr_left (congrArg₂ xMeet (by omega) (by omega))

def off (k : ℕ) : Site := (((k - 4) % 7 : ℕ) - 3, ((k - 4) / 7 : ℕ) - 3)

theorem xClose_spec (h : Fits d) {z} (e : xClose (word d) = z) : z = 0 ∨ 2 ≤ z ∧ z < 51 ∧ d = off (2 + z) := by
  have a := word_digits h; replace h := rad_lt.1 h
  --> a : ↑(word d % 4294967296) = 1073741824 + d.1 ∧ ↑(word d / 4294967296) = 1073741824 + d.2
  --> h : (-↑1073741824 < d.1 ∧ d.1 < ↑1073741824) ∧ -↑1073741824 < d.2 ∧ d.2 < ↑1073741824
  generalize word d = w at a e
  --> w : ℕ;  a : ↑(w % 4294967296) = 1073741824 + d.1 ∧ ↑(w / 4294967296) = 1073741824 + d.2
  --> e : xClose w = z
  simp only [xClose, max_lt_iff, ← Nat.add_mod_mod _ w] at e
  --> e : (if (3221225475 + w % 4294967296) % 4294967296 < 7 ∧ (3221225475 + w / 4294967296) % 4294967296 < 7 then 2 + (3221225475 + w % 4294967296) % 4294967296 + 7 * ((3221225475 + w / 4294967296) % 4294967296) else 0) = z
  generalize w % _ = x, w / _ = y at a e
  --> x y : ℕ;  a : ↑x = 1073741824 + d.1 ∧ ↑y = 1073741824 + d.2
  --> e : (if (3221225475 + x) % 4294967296 < 7 ∧ (3221225475 + y) % 4294967296 < 7 then 2 + (3221225475 + x) % 4294967296 + 7 * ((3221225475 + y) % 4294967296) else 0) = z
  simp only [off, Prod.ext_iff]; /-> ⊢ z = 0 ∨ 2 ≤ z ∧ z < 51 ∧ d.1 = ↑((2 + z - 4) % 7) - 3 ∧ d.2 = ↑((2 + z - 4) / 7) - 3 -/ split at e <;> omega

variable [X : Dia.Tile.Facts]

theorem xM_eq : xM = 4611686019501129728 := X.out.1.2

theorem word_add (h : Fits d) (k : Fits e) : word d + word e - xM = word (d + e) := by
  have := cast_word h; have := cast_word k; have := xM_eq; rw [word.eq_1 (d + e), Prod.fst_add, Prod.snd_add]; /-> this✝¹ : ↑(word d) = 1073741824 + d.1 + 4294967296 * (1073741824 + d.2);  this✝ : ↑(word e) = 1073741824 + e.1 + 4294967296 * (1073741824 + e.2);  this : xM = 4611686019501129728  ⊢ word d + word e - xM = (1073741824 + (d.1 + e.1) + 4294967296 * (1073741824 + (d.2 + e.2))).toNat -/ omega

theorem word_sub (h : Fits d) (k : Fits e) : word d + xM - word e = word (d - e) := by
  have := cast_word h; have := cast_word k; have := xM_eq; rw [word.eq_1 (d - e), Prod.fst_sub, Prod.snd_sub]; /-> this✝¹ : ↑(word d) = 1073741824 + d.1 + 4294967296 * (1073741824 + d.2);  this✝ : ↑(word e) = 1073741824 + e.1 + 4294967296 * (1073741824 + e.2);  this : xM = 4611686019501129728  ⊢ word d + xM - word e = (1073741824 + (d.1 - e.1) + 4294967296 * (1073741824 + (d.2 - e.2))).toNat -/ omega

theorem xHit_spec [S : Small] (h : Fits d) (a b : ℕ) : xHit (word d) a b ≠ 0 ↔ Near a b d := by
  rw [Ne, xHit_eq]; generalize hi : _ + 26 * _ = i; simp only [xMeet]
  --> i : ℕ;  hi : 676 * a + min (word d % 4294967296 - xN) 18 + 26 * min (word d / 4294967296 - xN) 18 = i
  --> ⊢ ¬(xHalo i (xBytes b) + if xBytes b / 4294967296 = xBytes b % 4294967296 then 0 else xHalf i (xBytes b / 4294967296)) = 0 ↔ Near a b d
  trans ¬∀ v < 8, xCover (i + xBytes b / 256 ^ v % 256) = 0
  --> ⊢ … ↔ ¬∀ v < 8, xCover (i + xBytes b / 256 ^ v % 256) = 0
  · generalize xBytes b = P; clear hi
    --> P : ℕ
    --> ⊢ ¬(xHalo i P + if P / 4294967296 = P % 4294967296 then 0 else xHalf i (P / 4294967296)) = 0 ↔ ¬∀ v < 8, xCover (i + P / 256 ^ v % 256) = 0
    have (h : P / 4294967296 = P % 4294967296) : xHalo i (P / 4294967296) = xHalo i P := by
      have : P % 4294967296 / 1 % 256 = P / 1 % 256 ∧ P % 4294967296 / 256 % 256 = P / 256 % 256 ∧
        P % 4294967296 / 65536 % 256 = P / 65536 % 256 ∧ P % 4294967296 / 16777216 % 256 = P / 16777216 % 256 := by clear * -; omega
      simp only [h, xHalo, this]
    trans ¬(xHalo i P = 0 ∧ xHalo i (P / 4294967296) = 0)
    --> ⊢ … ↔ ¬(xHalo i P = 0 ∧ xHalo i (P / 4294967296) = 0)
    · unfold xHalf; /-> ⊢ ¬(xHalo i P + if P / 4294967296 = P % 4294967296 then 0 else xHalo i (P / 4294967296)) = 0 ↔ … -/ split <;> omega
    --> ⊢ ¬(xHalo i P = 0 ∧ xHalo i (P / 4294967296) = 0) ↔ ¬∀ v < 8, xCover (i + P / 256 ^ v % 256) = 0
    · simp only [xHalo, Nat.forall_lt_succ_right]; simp [Nat.div_div_eq_div_mul, xCovers_eq, apply_ite (· = 0)]
  --> ⊢ (¬∀ v < 8, xCover (i + xBytes b / 256 ^ v % 256) = 0) ↔ Near a b d
  have c (j) : xCover j = 0 ↔ ∀ u < 8, xKing (j % 676) (xBytes (j / 676) / 256 ^ u % 256) = 0 := by simp only [xCover, Nat.forall_lt_succ_right]; simp
  obtain ⟨x, y, hx, hy, e⟩ : ∃ x y, x = min (d.1 + 9).toNat 18 ∧ y = min (d.2 + 9).toNat 18 ∧ i = 676 * a + x + 26 * y := by
    have := word_digits h; have := xM_eq
    --> this✝ : ↑(word d % 4294967296) = 1073741824 + d.1 ∧ ↑(word d / 4294967296) = 1073741824 + d.2
    --> this : xM = 4611686019501129728
    refine ⟨_, _, ?_, ?_, hi.symm⟩ <;> clear hi <;> congr 1 <;> unfold xN <;> omega
  clear hi
  suffices ∀ v < 8, ∀ u < 8, xKing ((i + xBytes b / 256 ^ v % 256) % 676) (xBytes ((i + xBytes b / 256 ^ v % 256) / 676) / 256 ^ u % 256) = 0 ↔
    site b v + d - site a u ∉ king by simp +contextual only [c, this, Near]; /-> this : ∀ v < 8, ∀ u < 8, xKing ((i + xBytes b / 256 ^ v % 256) % 676) (xBytes ((i + xBytes b / 256 ^ v % 256) / 676) / 256 ^ u % 256) = 0 ↔ site b v + d - site a u ∉ king  ⊢ (¬∀ v < 8, ∀ u < 8, site b v + d - site a u ∉ king) ↔ ∃ u < 8, ∃ v < 8, site b v + d - site a u ∈ king -/ grind only
  intro v hv u hu
  --> v : ℕ;  hv : v < 8;  u : ℕ;  hu : u < 8
  have := S.out a u; have := S.out b v
  --> this✝ : xX a u < 8 ∧ xY a u < 8;  this : xX b v < 8 ∧ xY b v < 8
  have : x ≤ 18 ∧ y ≤ 18 := by omega
  obtain ⟨h1, h2, h3⟩ : (i + (xX b v + 26 * xY b v)) / 676 = a ∧ (i + (xX b v + 26 * xY b v)) % 676 % 26 = x + xX b v ∧
    (i + (xX b v + 26 * xY b v)) % 676 / 26 = y + xY b v := by clear hx hy; omega
  have k {z : ℤ} {s t : ℕ} (_ : s < 8 ∧ t < 8) : (min (z + 9).toNat 18 + s + 56 - t) % 64 < 3 ↔ -1 ≤ s + z - t ∧ s + z - t ≤ 1 := by omega
  rw [xBytes_eq b hv, h1, xBytes_eq a hu, xKing, h2, h3, show (xX a u + 26 * xY a u) % 26 = xX a u by omega, show (xX a u + 26 * xY a u) / 26 = xY a u by omega]
  --> ⊢ (if max ((x + xX b v + 56 - xX a u) % 64) ((y + xY b v + 56 - xY a u) % 64) < 3 then 1 else 0) = 0 ↔ site b v + d - site a u ∉ king
  simp only [hx, hy, max_lt_iff, k, S.out, and_self, one_ne_zero.ite_eq_right_iff, mem_king]
  --> ⊢ ¬((-1 ≤ ↑(xX b v) + d.1 - ↑(xX a u) ∧ ↑(xX b v) + d.1 - ↑(xX a u) ≤ 1) ∧ -1 ≤ ↑(xY b v) + d.2 - ↑(xY a u) ∧ ↑(xY b v) + d.2 - ↑(xY a u) ≤ 1) ↔ ¬((-1 ≤ (site b v + d - site a u).1 ∧ -1 ≤ (site b v + d - site a u).2) ∧ (site b v + d - site a u).1 ≤ 1 ∧ (site b v + d - site a u).2 ≤ 1)
  exact and_and_and_comm.not

end

end Dia
end

section -- Dia.Tiles
/-! The tiles of an urn cover one parity, and are wide enough. -/

namespace Dia

open Finset Numerics Prob H Ker

set_option maxHeartbeats 200000

noncomputable section

variable [X : Dia.Tile.Facts] {i j k u z : ℕ} {d : Site}

def cell (i k : ℕ) : ℕ × ℕ := (xLeft i + k % xWide i, xLow i + k / xWide i)

def spot (u : ℕ) (c : ℕ × ℕ) : Site := (c.1 - 67108864, (2 * c.2 + (c.1 + u) % 2 : ℕ) - 67108864)

def point (i k : ℕ) : Site := spot (i / 4096) (cell i k)

theorem upto_urn (h : u < 107) : xUpto (4096 * u) = 1099511627776 * u := X.out.2.2.1 u h

theorem width_pos (h : i < 434176) : 0 < xWidth i := (X.out.2.2.2.1 i h).1

theorem upto_succ (h : i < 434176) : xUpto (i + 1) = xUpto i + xWidth i := by have := width_pos h; unfold xWidth at *; /-> this : 0 < xUpto (i + 1) - xUpto i  ⊢ xUpto (i + 1) = xUpto i + (xUpto (i + 1) - xUpto i) -/ omega

theorem upto_le (h : i ≤ j) (hj : j ≤ 434176) : xUpto i ≤ xUpto j := by
  induction j, h using Nat.le_induction with
  --> hj : i ≤ 434176  ⊢ xUpto i ≤ xUpto i
  | base => rfl
  --> ih : j ≤ 434176 → xUpto i ≤ xUpto j;  hj : j + 1 ≤ 434176  ⊢ xUpto i ≤ xUpto (j + 1)
  | succ j _ ih => have := upto_succ (i := j); /-> this : j < 434176 → xUpto (j + 1) = xUpto j + xWidth j -/ omega

theorem area_one (h : i < 434176) (hi : i % 4096 < 2048) : xArea i = 1 := (X.out.2.2.2.1 i h).2.2.2.1.resolve_left hi.not_ge

theorem last_tile (h : u < 106) : xArea (4096 * u + 4095) = 0 ∧ 262144 ≤ xWidth (4096 * u + 4095) ∧ ∑ k ∈ range 4096, xArea (4096 * u + k) = 9007199254740992 := by
  simpa only [Nat.add_sub_cancel] using (X.out.2.2.2.1 (4096 * u + 4095) (by omega)).2.2.2.2.resolve_left (by omega)

theorem cell_mem (h : i < 434176) (hk : k < xArea i) : (xLeft i ≤ (cell i k).1 ∧ (cell i k).1 < xLeft i + xWide i ∧ xLeft i + xWide i ≤ 134217728) ∧
    xLow i ≤ (cell i k).2 ∧ (cell i k).2 < xLow i + xHigh i ∧ xLow i + xHigh i ≤ 67108864 := by
  have := Nat.pos_of_lt_mul_left hk
  --> this : 0 < xWide i
  simp [cell, X.out.2.2.2.1 i h, Nat.mod_lt _ this, (Nat.div_lt_iff_lt_mul this).2 hk]

theorem point_spec (h : i < 434176) (hk : k < xArea i) : rad (point i k) < 67108865 ∧ xPoint i k = word (point i k) := by
  have := cell_mem h hk
  --> this : (xLeft i ≤ (cell i k).1 ∧ (cell i k).1 < xLeft i + xWide i ∧ xLeft i + xWide i ≤ 134217728) ∧ xLow i ≤ (cell i k).2 ∧ (cell i k).2 < xLow i + xHigh i ∧ xLow i + xHigh i ≤ 67108864
  simp only [rad_lt, word, xPoint, point, spot, cell] at *
  --> this : (xLeft i ≤ xLeft i + k % xWide i ∧ xLeft i + k % xWide i < xLeft i + xWide i ∧ xLeft i + xWide i ≤ 134217728) ∧ xLow i ≤ xLow i + k / xWide i ∧ xLow i + k / xWide i < xLow i + xHigh i ∧ xLow i + xHigh i ≤ 67108864
  --> ⊢ (long)
  generalize k % _ = x, k / _ = y at *; /-> x y : ℕ;  this : (xLeft i ≤ xLeft i + x ∧ xLeft i + x < xLeft i + xWide i ∧ xLeft i + xWide i ≤ 134217728) ∧ xLow i ≤ xLow i + y ∧ xLow i + y < xLow i + xHigh i ∧ xLow i + xHigh i ≤ 67108864  ⊢ (long) -/ omega

theorem hasSum_tiles (h : u < 106) {G : Site → ℂ} (hG : ∀ d, G d ≠ 0 → rad d < 67108864) :
    HasSum (fun d => if par d = u % 2 then G d else 0) (∑ i ∈ range 4096, ∑ k ∈ range (xArea (4096 * u + i)), G (point (4096 * u + i) k)) := by
  obtain ⟨A, hA, m⟩ : ∃ A, (range 4096).sigma (fun i => range (xArea (4096 * u + i))) = A ∧ ∀ x ∈ A, x.1 < 4096 ∧ x.2 < xArea (4096 * u + x.1) := ⟨_, rfl, by simp⟩
  have inj : Set.InjOn (fun x : Σ _, ℕ => cell (4096 * u + x.1) x.2) A := by
    rintro ⟨i, k⟩ a ⟨j, l⟩ b e
    --> i k : ℕ;  a : ⟨i, k⟩ ∈ ↑A;  j l : ℕ;  b : ⟨j, l⟩ ∈ ↑A
    --> e : (fun x => cell (4096 * u + x.fst) x.snd) ⟨i, k⟩ = (fun x => cell (4096 * u + x.fst) x.snd) ⟨j, l⟩
    --> ⊢ ⟨i, k⟩ = ⟨j, l⟩
    wlog o : i ≤ j generalizing i j k l; /-> this : ∀ (i k : ℕ), ⟨i, k⟩ ∈ ↑A → ∀ (j l : ℕ), ⟨j, l⟩ ∈ ↑A → (fun x => cell (4096 * u + x.fst) x.snd) ⟨i, k⟩ = (fun x => cell (4096 * u + x.fst) x.snd) ⟨j, l⟩ → i ≤ j → ⟨i, k⟩ = ⟨j, l⟩;  o : ¬i ≤ j -/ exact (this _ _ b _ _ a e.symm (by omega)).symm
    --> o : i ≤ j
    replace a := m _ a; replace b := m _ b; dsimp only at a b e
    --> e : cell (4096 * u + i) k = cell (4096 * u + j) l;  a : i < 4096 ∧ k < xArea (4096 * u + i)
    --> b : j < 4096 ∧ l < xArea (4096 * u + j)
    obtain rfl | o := o.eq_or_lt
    --> e : cell (4096 * u + i) k = cell (4096 * u + i) l;  o : i ≤ i
    --> b : i < 4096 ∧ l < xArea (4096 * u + i)  ⊢ ⟨i, k⟩ = ⟨i, l⟩
    · simp only [cell, Prod.mk.injEq, add_right_inj] at e; /-> e : k % xWide (4096 * u + i) = l % xWide (4096 * u + i) ∧ k / xWide (4096 * u + i) = l / xWide (4096 * u + i) -/ rw [Nat.ext_div_mod e.2 e.1]
    --> o : i < j
    have c := X.out.2.2.2.2.1 (4096 * u + j) (by omega) (j - i - 1) (by rw [min_eq_right (by omega)]; /-> ⊢ j - i - 1 < (4096 * u + j) % 4096 * 1 -/ omega)
    --> c : xMeets (4096 * u + j) (4096 * u + j - 1 - (j - i - 1)) = 0
    replace a := e ▸ cell_mem (by omega) a.2; replace b := cell_mem (by omega) b.2
    --> a : (xLeft (4096 * u + i) ≤ (cell (4096 * u + j) l).1 ∧ (cell (4096 * u + j) l).1 < xLeft (4096 * u + i) + xWide (4096 * u + i) ∧ xLeft (4096 * u + i) + xWide (4096 * u + i) ≤ 134217728) ∧ xLow (4096 * u + i) ≤ (cell (4096 * u + j) l).2 ∧ (cell (4096 * u + j) l).2 < xLow (4096 * u + i) + xHigh (4096 * u + i) ∧ xLow (4096 * u + i) + xHigh (4096 * u + i) ≤ 67108864
    --> b : (xLeft (4096 * u + j) ≤ (cell (4096 * u + j) l).1 ∧ (cell (4096 * u + j) l).1 < xLeft (4096 * u + j) + xWide (4096 * u + j) ∧ xLeft (4096 * u + j) + xWide (4096 * u + j) ≤ 134217728) ∧ xLow (4096 * u + j) ≤ (cell (4096 * u + j) l).2 ∧ (cell (4096 * u + j) l).2 < xLow (4096 * u + j) + xHigh (4096 * u + j) ∧ xLow (4096 * u + j) + xHigh (4096 * u + j) ≤ 67108864
    simp only [show 4096 * u + j - 1 - (j - i - 1) = 4096 * u + i by omega, xMeets, Nat.min_eq_zero_iff, Nat.sub_eq_zero_iff_le, min_le_iff, le_max_iff] at c
    omega
  --> inj : Set.InjOn (fun x => cell (4096 * u + x.fst) x.snd) ↑A
  have im : A.image (fun x => cell (4096 * u + x.1) x.2) = range 134217728 ×ˢ range 67108864 := by
    refine eq_of_subset_of_card_le (image_subset_iff.2 fun x hx => ?_) ?_
    --> x : (_ : ℕ) × ℕ;  hx : x ∈ A  ⊢ cell (4096 * u + x.fst) x.snd ∈ range 134217728 ×ˢ range 67108864
    · have a := m x hx; have := cell_mem (by omega) a.2; simp only [mem_product, mem_range]; /-> a : x.fst < 4096 ∧ x.snd < xArea (4096 * u + x.fst)  ⊢ (cell (4096 * u + x.fst) x.snd).1 < 134217728 ∧ (cell (4096 * u + x.fst) x.snd).2 < 67108864 -/ omega
    --> ⊢ #(range 134217728 ×ˢ range 67108864) ≤ #(image (fun x => cell (4096 * u + x.fst) x.snd) A)
    · rw [card_image_of_injOn inj, ← hA]; simp only [card_sigma, card_product, card_range, last_tile h]; /-> ⊢ 134217728 * 67108864 ≤ 9007199254740992 -/ norm_num
  rw [sum_sigma', hA, sum_congr rfl (g := fun x => G (spot u (cell (4096 * u + x.1) x.2))) fun x hx => by rw [point, show (4096 * u + x.1) / 4096 = u by have := m x hx; /-> x : (_ : ℕ) × ℕ;  hx : x ∈ A;  this : x.fst < 4096 ∧ x.snd < xArea (4096 * u + x.fst) -/ omega],
    ← sum_image (f := fun c => G (spot u c)) inj]
  --> ⊢ HasSum … (∑ x ∈ image (fun x => cell (4096 * u + x.fst) x.snd) A, G (spot u x))
  generalize A.image (β := ℕ × ℕ) _ = B at im
  --> B : Finset (ℕ × ℕ);  im : B = range 134217728 ×ˢ range 67108864
  --> ⊢ HasSum (fun d => if par d = u % 2 then G d else 0) (∑ x ∈ B, G (spot u x))
  have e (c) : par (spot u c) = u % 2 := by simp only [par, spot]; /-> ⊢ ((↑c.1 - 67108864 + (↑(2 * c.2 + (c.1 + u) % 2) - 67108864)) % 2).toNat = u % 2 -/ omega
  have := hasSum_sum_of_ne_finset_zero (L := .unconditional _) (s := B.image (spot u)) (f := fun d => if par d = u % 2 then G d else 0) fun d hd => ite_eq_right_iff.2 fun p => by_contra fun g => by
    --> d : Site;  hd : d ∉ image (spot u) B;  p : par d = u % 2;  g : ¬G d = 0  ⊢ False
    have := rad_lt.1 (hG d g)
    --> this : (-↑67108864 < d.1 ∧ d.1 < ↑67108864) ∧ -↑67108864 < d.2 ∧ d.2 < ↑67108864
    refine hd (mem_image.2 ⟨((67108864 + d.1).toNat, (67108864 + d.2).toNat / 2), ?_⟩)
    --> ⊢ ((67108864 + d.1).toNat, (67108864 + d.2).toNat / 2) ∈ B ∧ spot u ((67108864 + d.1).toNat, (67108864 + d.2).toNat / 2) = d
    simp only [im, mem_product, mem_range, spot, Prod.ext_iff, par] at p ⊢; /-> p : ((d.1 + d.2) % 2).toNat = u % 2  ⊢ ((67108864 + d.1).toNat < 134217728 ∧ (67108864 + d.2).toNat / 2 < 67108864) ∧ ↑(67108864 + d.1).toNat - 67108864 = d.1 ∧ ↑(2 * ((67108864 + d.2).toNat / 2) + ((67108864 + d.1).toNat + u) % 2) - 67108864 = d.2 -/ omega
  --> this : HasSum (fun d => if par d = u % 2 then G d else 0) (∑ b ∈ image (spot u) B, if par b = u % 2 then G b else 0)
  rw [sum_image fun a _ b _ e => by simp only [spot, Prod.ext_iff] at e ⊢; omega] at this
  --> this : HasSum … (∑ x ∈ B, if par (spot u x) = u % 2 then G (spot u x) else 0)
  simpa only [e, if_true] using this

/-- What an anchor of the given kind can be worth at `d`. -/
def most (kind : ℕ) (d : Site) : ℝ := if kind = 0 then if rad d < 9 then 1 else 0 else if kind = 1 then ‖kap' d‖
  else if kind = 2 then pw 17042430230528 * ‖kap' d‖ ^ 2 else if kind = 3 then if pw xCut < ‖kap' d‖ then ‖kap' d‖ else 0 else ‖kap' d‖ * ‖kap' (d + off kind)‖ / 2

theorem xInner_le (h : i < 434176) (hk : k < xArea i) : xInner i ≤ rad (point i k) := by
  have := cell_mem h hk; clear * - this; unfold xInner; /-> this : (xLeft i ≤ (cell i k).1 ∧ (cell i k).1 < xLeft i + xWide i ∧ xLeft i + xWide i ≤ 134217728) ∧ xLow i ≤ (cell i k).2 ∧ (cell i k).2 < xLow i + xHigh i ∧ xLow i + xHigh i ≤ 67108864  ⊢ max (max (xLeft i - 67108864) (67108865 - (xLeft i + xWide i))) (max (2 * xLow i - 67108864) (67108865 - 2 * (xLow i + xHigh i))) ≤ rad (point i k) -/ apply max_le_max <;> simp only [point, spot, max_le_iff, tsub_le_iff_left] <;> omega

theorem le_xTop (h : i < 434176) (hk : k < xArea i) (hd : rad d ≤ j ∧ j ≤ 3 ∧ z = word d) : ‖kap' (point i k + d)‖ ≤ xTop i z j := by
  unfold xTop; extract_lets r
  --> r : ℕ
  --> ⊢ ‖kap' (point i k + d)‖ ≤ if xArea i = 1 then pMass 0 (xWord (xCorner i + z - xM) / 64) else if r = 0 then 1 else 0.64 / ↑r ^ 2
  have hr : r ≤ rad (point i k) - j := Nat.sub_le_sub_right (xInner_le h hk) j
  clear_value r
  simp only [pMass_eq, mass_zero]; split_ifs with a c
  --> a : xArea i = 1  ⊢ ‖kap' (point i k + d)‖ ≤ pw ↑(xWord (xCorner i + z - xM) / 64)
  · obtain rfl : k = 0 := by omega
    --> ⊢ ‖kap' (point i 0 + d)‖ ≤ pw ↑(xWord (xCorner i + z - xM) / 64)
    obtain ⟨a, b⟩ := point_spec h hk
    --> a : rad (point i 0) < 67108865;  b : xPoint i 0 = word (point i 0)
    by_cases e : kap' (point i 0 + d) = 0; /-> e : kap' (point i 0 + d) = 0 -/ simp [e, (pw_pos _).le]
    --> e : ¬kap' (point i 0 + d) = 0
    rw [xCorner, b, hd.2.2, word_add (by omega) (by omega), xWord_word ((rad_add_le ..).trans_lt (by omega)), norm_kap'_eq e]
  --> a : ¬xArea i = 1;  c : r = 0  ⊢ ‖kap' (point i k + d)‖ ≤ 1
  · exact (approx_kap'.norm_le _).trans (pw_nat_le _)
  --> a : ¬xArea i = 1;  c : ¬r = 0  ⊢ ‖kap' (point i k + d)‖ ≤ 0.64 / ↑r ^ 2
  · have := rad_sub_le (point i k + d) d; rw [add_sub_cancel_right] at this
    --> this : rad (point i k) ≤ rad (point i k + d) + rad d
    grw [(norm_kap' _).1, le_abs_self (weak' _), approx_kap'.le, ← show r ≤ rad (point i k + d) by omega]

theorem most_le (h : i < 434176) (hk : k < xArea i) (hu : u < 53) : most u (point i k) ≤ xBound i u := by
  unfold xBound; extract_lets b
  --> b : ℝ
  --> ⊢ most u (point i k) ≤ if u = 0 then ↑(if xInner i < 9 then 1 else 0) else if u = 1 then b else if u = 2 then pMass 0 17042430230528 * b ^ 2 else if u = 3 then if pMass 0 xCut < b then b else 0 else b * xTop i (4611686006616227837 + (u - 4) % 7 + 4294967296 * ((u - 4) / 7)) 3 / 2
  have hb : _ ≤ b := le_xTop (d := 0) h hk (by simp [rad, word, xM_eq])
  --> hb : ‖kap' (point i k + 0)‖ ≤ b
  rw [add_zero] at hb
  --> hb : ‖kap' (point i k)‖ ≤ b
  generalize e : _ + 4294967296 * _ = z
  --> z : ℕ;  e : 4611686006616227837 + (u - 4) % 7 + 4294967296 * ((u - 4) / 7) = z
  --> ⊢ most u (point i k) ≤ if u = 0 then ↑(if xInner i < 9 then 1 else 0) else if u = 1 then b else if u = 2 then pMass 0 17042430230528 * b ^ 2 else if u = 3 then if pMass 0 xCut < b then b else 0 else b * xTop i z 3 / 2
  have hc := le_xTop (d := off u) (j := 3) (z := z) h hk ⟨Nat.le_of_lt_succ (by simp only [rad_lt, off]; omega), le_rfl, by simp only [word, off]; /-> ⊢ z = (1073741824 + (↑((u - 4) % 7) - 3) + 4294967296 * (1073741824 + (↑((u - 4) / 7) - 3))).toNat -/ omega⟩
  --> hc : ‖kap' (point i k + off u)‖ ≤ xTop i z 3
  clear e; clear_value b; have hr := xInner_le h hk; generalize xTop .. = c at hc
  --> hr : xInner i ≤ rad (point i k);  c : ℝ;  hc : ‖kap' (point i k + off u)‖ ≤ c
  --> ⊢ most u (point i k) ≤ if u = 0 then ↑(if xInner i < 9 then 1 else 0) else if u = 1 then b else if u = 2 then pMass 0 17042430230528 * b ^ 2 else if u = 3 then if pMass 0 xCut < b then b else 0 else b * c / 2
  have := (norm_nonneg _).trans hb; have := pw_pos 17042430230528
  --> this✝ : 0 ≤ b;  this : 0 < pw 17042430230528
  simp only [most, pMass_eq, mass_zero, Nat.cast_ofNat]
  split_ifs <;> first | omega | linarith | gcongr | simp

theorem gain_spec (h : i < 434176) (hk : k < xArea i) :
    |xGain i * pw (xLog i) - 1| ≤ 1e-12 ∧ xGain i * most (i / 8192) (point i k) ≤ 4294000000 * pw (xRoom (i / 8192)) := by
  have : 0 ≤ xGain i := by unfold xGain; /-> ⊢ 0 ≤ 1099511627776 * ↑(xArea i) / ↑(xWidth i) -/ positivity
  grw [most_le h hk (by omega)]
  --> ⊢ |xGain i * pw ↑(xLog i) - 1| ≤ 1e-12 ∧ xGain i * xBound i (i / 8192) ≤ 4294000000 * pw ↑(xRoom (i / 8192))
  simpa using (X.out.2.2.2.2.2.2.1 i h).resolve_left (by omega)

theorem xTile_eq (h : i < 434176) (hz : xUpto i ≤ z ∧ z < xUpto (i + 1)) : xTile z = i := by
  suffices xTile z < 434176 ∧ xUpto (xTile z) ≤ z ∧ z < xUpto (xTile z + 1) by
    --> this : xTile z < 434176 ∧ xUpto (xTile z) ≤ z ∧ z < xUpto (xTile z + 1)
    have := @upto_le _ (i + 1) (xTile z); have := @upto_le _ (xTile z + 1) i; /-> this✝ : i + 1 ≤ xTile z → xTile z ≤ 434176 → xUpto (i + 1) ≤ xUpto (xTile z);  this : xTile z + 1 ≤ i → i ≤ 434176 → xUpto (xTile z + 1) ≤ xUpto i -/ omega
  unfold xTile; extract_lets; split; /-> h✝ : i✝ < 434176 ∧ xUpto i✝ ≤ z ∧ z < xUpto (i✝ + 1)  ⊢ i✝ < 434176 ∧ xUpto i✝ ≤ z ∧ z < xUpto (i✝ + 1) -/ assumption
  --> h✝ : ¬(i✝ < 434176 ∧ xUpto i✝ ≤ z ∧ z < xUpto (i✝ + 1))
  --> ⊢ xSearch 12 (z / 1099511627776 * 4096) z < 434176 ∧ xUpto (xSearch 12 (z / 1099511627776 * 4096) z) ≤ z ∧ z < xUpto (xSearch 12 (z / 1099511627776 * 4096) z + 1)
  have s (k j) (h : xUpto j ≤ z ∧ z < xUpto (j + 2 ^ k)) : xSearch k j z < j + 2 ^ k ∧ xUpto (xSearch k j z) ≤ z ∧ z < xUpto (xSearch k j z + 1) := by
    induction k generalizing j with
    --> h : xUpto j ≤ z ∧ z < xUpto (j + 2 ^ 0)
    --> ⊢ xSearch 0 j z < j + 2 ^ 0 ∧ xUpto (xSearch 0 j z) ≤ z ∧ z < xUpto (xSearch 0 j z + 1)
    | zero => rw [xSearch]; /-> ⊢ (if 0 = 0 then j else xSearch (0 - 1) (j + pTwo (0 - 1) * if xUpto (j + pTwo (0 - 1)) ≤ z then 1 else 0) z) < j + 2 ^ 0 ∧ xUpto (if 0 = 0 then j else xSearch (0 - 1) (j + pTwo (0 - 1) * if xUpto (j + pTwo (0 - 1)) ≤ z then 1 else 0) z) ≤ z ∧ z < xUpto ((if 0 = 0 then j else xSearch (0 - 1) (j + pTwo (0 - 1) * if xUpto (j + pTwo (0 - 1)) ≤ z then 1 else 0) z) + 1) -/ simpa using h
    | succ k ih =>
      --> ih : ∀ (j : ℕ), xUpto j ≤ z ∧ z < xUpto (j + 2 ^ k) → xSearch k j z < j + 2 ^ k ∧ xUpto (xSearch k j z) ≤ z ∧ z < xUpto (xSearch k j z + 1)
      --> h : xUpto j ≤ z ∧ z < xUpto (j + 2 ^ (k + 1))
      --> ⊢ xSearch (k + 1) j z < j + 2 ^ (k + 1) ∧ xUpto (xSearch (k + 1) j z) ≤ z ∧ z < xUpto (xSearch (k + 1) j z + 1)
      rw [xSearch]; simp only [k.succ_ne_zero, if_false, Nat.add_sub_cancel, pTwo_eq, Nat.two_pow_succ, ← add_assoc] at h ⊢
      --> h : xUpto j ≤ z ∧ z < xUpto (j + 2 ^ k + 2 ^ k)
      --> ⊢ xSearch k (j + 2 ^ k * if xUpto (j + 2 ^ k) ≤ z then 1 else 0) z < j + 2 ^ k + 2 ^ k ∧ xUpto (xSearch k (j + 2 ^ k * if xUpto (j + 2 ^ k) ≤ z then 1 else 0) z) ≤ z ∧ z < xUpto (xSearch k (j + 2 ^ k * if xUpto (j + 2 ^ k) ≤ z then 1 else 0) z + 1)
      split; /-> h✝ : xUpto (j + 2 ^ k) ≤ z  ⊢ xSearch k (j + 2 ^ k * 1) z < j + 2 ^ k + 2 ^ k ∧ xUpto (xSearch k (j + 2 ^ k * 1) z) ≤ z ∧ z < xUpto (xSearch k (j + 2 ^ k * 1) z + 1) -/ exacts [by rw [mul_one]; exact ih _ (by omega), (ih j (by omega)).imp_left (Nat.lt_add_right _)]
  have := @upto_le _ (i + 1) (4096 * 106); have := upto_urn (u := 106)
  --> this✝ : i + 1 ≤ 4096 * 106 → 4096 * 106 ≤ 434176 → xUpto (i + 1) ≤ xUpto (4096 * 106)
  --> this : 106 < 107 → xUpto (4096 * 106) = 1099511627776 * 106
  have := upto_urn (u := z / 1099511627776); have := upto_urn (u := z / 1099511627776 + 1)
  --> this✝ : z / 1099511627776 < 107 → xUpto (4096 * (z / 1099511627776)) = 1099511627776 * (z / 1099511627776)
  --> this : z / 1099511627776 + 1 < 107 → xUpto (4096 * (z / 1099511627776 + 1)) = 1099511627776 * (z / 1099511627776 + 1)
  refine (s 12 _ ?_).imp_left (by omega)
  --> ⊢ xUpto (z / 1099511627776 * 4096) ≤ z ∧ z < xUpto (z / 1099511627776 * 4096 + 2 ^ 12)
  rw [mul_comm, show 2 ^ 12 = 4096 from rfl, ← mul_add_one]; /-> ⊢ xUpto (4096 * (z / 1099511627776)) ≤ z ∧ z < xUpto (4096 * (z / 1099511627776 + 1)) -/ omega

theorem sum_xTile (G : ℕ → ℝ) (h : i + k ≤ 434176) : ∑ z ∈ Ico (xUpto i) (xUpto (i + k)), G (xTile z) = ∑ j ∈ range k, xWidth (i + j) * G (i + j) := by
  induction k with
  --> h : i + 0 ≤ 434176
  --> ⊢ ∑ z ∈ Ico (xUpto i) (xUpto (i + 0)), G (xTile z) = ∑ j ∈ range 0, ↑(xWidth (i + j)) * G (i + j)
  | zero => simp
  | succ k ih =>
    --> ih : i + k ≤ 434176 → ∑ z ∈ Ico (xUpto i) (xUpto (i + k)), G (xTile z) = ∑ j ∈ range k, ↑(xWidth (i + j)) * G (i + j)
    --> h : i + (k + 1) ≤ 434176
    --> ⊢ ∑ z ∈ Ico (xUpto i) (xUpto (i + (k + 1))), G (xTile z) = ∑ j ∈ range (k + 1), ↑(xWidth (i + j)) * G (i + j)
    rw [sum_range_succ, ← ih (by omega), ← sum_Ico_consecutive _ (upto_le (i.le_add_right k) (by omega)) (upto_le (by omega) h), add_right_inj,
      sum_congr rfl fun z hz => by rw [xTile_eq (i := i + k) (by omega) (mem_Ico.1 hz)]]
    --> ⊢ ∑ z ∈ Ico (xUpto (i + k)) (xUpto (i + (k + 1))), G (i + k) = ↑(xWidth (i + k)) * G (i + k)
    simp [xWidth, add_assoc]

end

end Dia
end

section -- Dia.Term
/-! One step is shared among its anchors. Each share is bounded near its anchor, and computed as a word. -/

namespace Dia

open Finset Numerics Prob H Ker Complex

set_option maxHeartbeats 200000

noncomputable section

def share (z : ℕ) (d e : Site) : ℕ := if z = 0 then xShare (min (4096 + lineWord e / 17592186044416 - min (lineWord d / 17592186044416) 4096) 8192) else 17592186044416

theorem pw_share {z} (h : z ≠ 0) (d e) : pw (share z d e) = 1 / 2 := by simpa [share, h] using (pw_octave 1).symm.trans (congrArg pw (a₂ := 17592186044416) (by norm_num)) |>.symm

def Has (K S : ℕ) (v : ℂ) : Prop := 1152921504606846976 ≤ S ∧ v = 0 ∨
  ∃ l < 18014398509481984, ∃ k ≤ K, ∃ ρ : ℝ, S = 64 * l + k ∧ |ρ - 1| ≤ 1e-12 ∧ v = I ^ k * (pw l / ρ : ℝ)

def size (S base : ℕ) : ℕ := if S < 1152921504606846976 then xExp (562949953421312 + S / 64 - base) else 0

theorem Has.neg {S v} (h : Has 36 S v) : Has 38 (S + 2) (-v) := by
  obtain h | ⟨l, a, k, b, ρ, rfl, c, rfl⟩ := h
  --> h : 1152921504606846976 ≤ S ∧ v = 0
  exacts [.inl ⟨by omega, by simp [h]⟩, .inr ⟨l, a, k + 2, by omega, ρ, rfl, c, by simp [pow_add]⟩]

theorem Has.near {S base g : ℕ} {v x : ℂ} {κ : ℝ} (h : Has 38 S v) (hκ : |κ * pw g - 1| ≤ 1e-12)
    (e : x = κ * (v / (4294967296 * pw base : ℝ))) (hx : ‖x‖ ≤ 0.9999) :
    ‖x - I ^ (S % 4) * (size S (base + g) / 1099511627776 : ℝ)‖ ≤ (size S (base + g) / 67108864 + 2) / 1099511627776 := by
  obtain h | ⟨l, a, k, b, ρ, rfl, c, rfl⟩ := h
  --> h : 1152921504606846976 ≤ S ∧ v = 0
  · norm_num [e, h.2, size, h.1.not_gt]
  --> l : ℕ;  a : l < 18014398509481984;  k : ℕ;  b : k ≤ 38;  ρ : ℝ;  c : |ρ - 1| ≤ 1e-12
  --> e : x = ↑κ * (I ^ k * ↑(pw ↑l / ρ) / ↑(4294967296 * pw ↑base))
  --> ⊢ ‖x - I ^ ((64 * l + k) % 4) * ↑(↑(size (64 * l + k) (base + g)) / 1099511627776)‖ ≤ (↑(size (64 * l + k) (base + g)) / 67108864 + 2) / 1099511627776
  rw [abs_le] at c hκ
  --> hκ : -1e-12 ≤ κ * pw ↑g - 1 ∧ κ * pw ↑g - 1 ≤ 1e-12;  c : -1e-12 ≤ ρ - 1 ∧ ρ - 1 ≤ 1e-12
  have ρ0 : 0 < ρ := by linarith
  obtain ⟨y, hy, y0, y1⟩ : ∃ y, κ * pw g / ρ = y ∧ 1 - 3e-12 ≤ y ∧ y ≤ 1 + 3e-12 := ⟨_, rfl, (le_div_iff₀ ρ0).2 (by linarith), (div_le_iff₀ ρ0).2 (by linarith)⟩
  replace e : x = I ^ k * (y * pw ((562949953421312 + l : ℕ) - (base + g : ℕ)) : ℝ) := by
    have := pw_octave 32; norm_num at this
    --> this : pw 562949953421312 = 1 / 4294967296
    simp only [e, ← hy, pw_sub, Nat.cast_add, pw_add, Nat.cast_ofNat, this]; push_cast; /-> ⊢ ↑κ * (I ^ k * (↑(pw ↑l) / ↑ρ) / (4294967296 * ↑(pw ↑base))) = I ^ k * (↑κ * ↑(pw ↑g) / ↑ρ * (1 / 4294967296 * ↑(pw ↑l) / (↑(pw ↑base) * ↑(pw ↑g)))) -/ field_simp [(pw_pos _).ne']
  have n (y : ℝ) : ‖I ^ k * y‖ = |y| := by simp
  have : base + g ≤ 562949953421312 + l := by
    by_contra h
    --> h : ¬base + g ≤ 562949953421312 + l  ⊢ False
    grw [e, n, ← le_abs_self, ← pw_anti.antitone (sub_nonpos.2 (Nat.mono_cast (not_le.1 h).le)), pw_zero] at hx; /-> hx : y * 1 ≤ 0.9999 -/ linarith
  rw [e, size, if_pos (by omega), show (64 * l + k) / 64 = l by omega, show (64 * l + k) % 4 = k % 4 by omega, ← I_pow_eq_pow_mod,
    ← mul_sub, ← ofReal_sub, n, ← Nat.cast_sub this, abs_le]
  --> ⊢ -((↑(xExp (562949953421312 + l - (base + g))) / 67108864 + 2) / 1099511627776) ≤ y * pw ↑(562949953421312 + l - (base + g)) - ↑(xExp (562949953421312 + l - (base + g))) / 1099511627776 ∧ y * pw ↑(562949953421312 + l - (base + g)) - ↑(xExp (562949953421312 + l - (base + g))) / 1099511627776 ≤ (↑(xExp (562949953421312 + l - (base + g))) / 67108864 + 2) / 1099511627776
  generalize _ - (base + g) = l
  --> a : l✝ < 18014398509481984;  e : x = I ^ k * ↑(y * pw (↑(562949953421312 + l✝) - ↑(base + g)))
  --> this : base + g ≤ 562949953421312 + l✝
  --> ⊢ -((↑(xExp l) / 67108864 + 2) / 1099511627776) ≤ y * pw ↑l - ↑(xExp l) / 1099511627776 ∧ y * pw ↑l - ↑(xExp l) / 1099511627776 ≤ (↑(xExp l) / 67108864 + 2) / 1099511627776
  have p := (pw_pos l).le
  --> p : 0 ≤ pw ↑l
  constructor <;> linarith [abs_le.1 (xExp_spec l), mul_le_mul_of_nonneg_right y0 p, mul_le_mul_of_nonneg_right y1 p]

theorem lines_cases (d : ℕ → Site) (m : ℕ) : 1152921504606846976 ≤ ∑ k ∈ range m, lineWord (d k) ∧ ∏ k ∈ range m, kap' (d k) = 0 ∨
    ∃ l ≤ 914793674309632 * m, ∃ k ≤ 3 * m, ∑ k ∈ range m, lineWord (d k) = 64 * l + k ∧ ∏ k ∈ range m, kap' (d k) = I ^ k * pw l := by
  induction m with
  --> ⊢ 1152921504606846976 ≤ ∑ k ∈ range 0, lineWord (d k) ∧ ∏ k ∈ range 0, kap' (d k) = 0 ∨ ∃ l ≤ 914793674309632 * 0, ∃ k ≤ 3 * 0, ∑ k ∈ range 0, lineWord (d k) = 64 * l + k ∧ ∏ k ∈ range 0, kap' (d k) = I ^ k * ↑(pw ↑l)
  | zero => simp
  | succ m ih =>
    --> ih : 1152921504606846976 ≤ ∑ k ∈ range m, lineWord (d k) ∧ ∏ k ∈ range m, kap' (d k) = 0 ∨ ∃ l ≤ 914793674309632 * m, ∃ k ≤ 3 * m, ∑ k ∈ range m, lineWord (d k) = 64 * l + k ∧ ∏ k ∈ range m, kap' (d k) = I ^ k * ↑(pw ↑l)
    --> ⊢ 1152921504606846976 ≤ ∑ k ∈ range (m + 1), lineWord (d k) ∧ ∏ k ∈ range (m + 1), kap' (d k) = 0 ∨ ∃ l ≤ 914793674309632 * (m + 1), ∃ k ≤ 3 * (m + 1), ∑ k ∈ range (m + 1), lineWord (d k) = 64 * l + k ∧ ∏ k ∈ range (m + 1), kap' (d k) = I ^ k * ↑(pw ↑l)
    rw [sum_range_succ, prod_range_succ]
    --> ⊢ 1152921504606846976 ≤ ∑ x ∈ range m, lineWord (d x) + lineWord (d m) ∧ (∏ x ∈ range m, kap' (d x)) * kap' (d m) = 0 ∨ ∃ l ≤ 914793674309632 * (m + 1), ∃ k ≤ 3 * (m + 1), ∑ x ∈ range m, lineWord (d x) + lineWord (d m) = 64 * l + k ∧ (∏ x ∈ range m, kap' (d x)) * kap' (d m) = I ^ k * ↑(pw ↑l)
    obtain h | ⟨l, _, k, _, a, b⟩ := ih; /-> h : 1152921504606846976 ≤ ∑ k ∈ range m, lineWord (d k) ∧ ∏ k ∈ range m, kap' (d k) = 0 -/ exact .inl ⟨by omega, by simp [h]⟩
    --> l : ℕ;  left✝¹ : l ≤ 914793674309632 * m;  k : ℕ;  left✝ : k ≤ 3 * m
    --> a : ∑ k ∈ range m, lineWord (d k) = 64 * l + k;  b : ∏ k ∈ range m, kap' (d k) = I ^ k * ↑(pw ↑l)
    obtain h | h := lineWord_cases (d m); /-> h : lineWord (d m) = 1152921504606846976 ∧ kap' (d m) = 0 -/ exact .inl ⟨by omega, by simp [h]⟩
    --> h : path.ell (d m) < 914793674309632 ∧ lineWord (d m) = 64 * path.ell (d m) + ph (d m) ∧ kap' (d m) = I ^ ph (d m) * ↑(pw ↑(path.ell (d m)))
    have := ph_spec (d m)
    --> this : ph (d m) < 4 ∧ ph (d m) % 2 = par (d m)
    exact .inr ⟨l + path.ell (d m), by omega, k + ph (d m), by omega, by omega, by rw [b, h.2.2]; push_cast [pw_add]; /-> ⊢ I ^ k * ↑(pw ↑l) * (I ^ ph (d m) * ↑(pw ↑(path.ell (d m)))) = I ^ (k + ph (d m)) * (↑(pw ↑l) * ↑(pw ↑(path.ell (d m)))) -/ ring⟩

theorem Near.rad_lt [S : Small] {a b d} (h : Near a b d) : rad d < 9 := by
  obtain ⟨u, -, v, -, h⟩ := h
  --> u v : ℕ;  h : site b v + d - site a u ∈ king
  have := S.out a u; have := S.out b v
  --> this✝ : xX a u < 8 ∧ xY a u < 8;  this : xX b v < 8 ∧ xY b v < 8
  simp [mem_king, site, Dia.rad_lt] at h ⊢; /-> h : (↑(xX a u) ≤ ↑(xX b v) + d.1 + 1 ∧ ↑(xY a u) ≤ ↑(xY b v) + d.2 + 1) ∧ ↑(xX b v) + d.1 ≤ 1 + ↑(xX a u) ∧ ↑(xY b v) + d.2 ≤ 1 + ↑(xY a u)  ⊢ (-9 < d.1 ∧ d.1 < 9) ∧ -9 < d.2 ∧ d.2 < 9 -/ omega

/-- Line `k` is `D + δ k`, and pair `k` has the shape `b k` at `D + γ k` from the shape `a k`. -/
structure Move where
  (R z : ℕ)
  (δ γ : ℕ → Site)
  (a b : ℕ → ℕ)
  ok : 0 < R / 16 % 16 ∧ R / 16 % 16 ≤ 6 ∧ if R < 2097152 then 0 < R % 16 ∧ R % 16 ≤ 12 else R % 16 ≤ 1
  close : z = 0 ∨ 1 < R % 16 ∧ 2 ≤ z ∧ z < 51 ∧ δ 0 - δ (R % 16 - 1) = off (2 + z)

variable [X : Dia.Tile.Facts]

theorem share_spec (z : ℕ) {d e : Site} (hd : kap' d ≠ 0) (he : kap' e ≠ 0) : |pw (share z d e) + pw (share z e d) - 1| ≤ 1e-12 ∧
    (z = 0 → pw (share z d e) / (pw (share z d e) + pw (share z e d)) * ‖kap' e‖ ≤ pw 17042430230528 * ‖kap' d‖) := by
  obtain h | rfl := ne_or_eq z 0; /-> h : z ≠ 0 -/ norm_num [pw_share h, h]
  --> ⊢ |pw ↑(share 0 d e) + pw ↑(share 0 e d) - 1| ≤ 1e-12 ∧ (0 = 0 → pw ↑(share 0 d e) / (pw ↑(share 0 d e) + pw ↑(share 0 e d)) * ‖kap' e‖ ≤ pw 17042430230528 * ‖kap' d‖)
  have l {d} (h : kap' d ≠ 0) : lineWord d < 70000000000000000 := by
    obtain ⟨a, b, -⟩ := (lineWord_cases d).resolve_left (h ·.2); /-> a : path.ell d < 914793674309632;  b : lineWord d = 64 * path.ell d + ph d -/ linarith [(ph_spec d).1]
  rw [norm_kap'_eq hd, norm_kap'_eq he]; simp only [share, if_true, true_imp_iff]
  replace hd := l hd; replace he := l he; clear l
  --> hd : lineWord d < 70000000000000000;  he : lineWord e < 70000000000000000  ⊢ (long)
  generalize lineWord d = x, lineWord e = y at hd he ⊢
  --> x y : ℕ;  hd : x < 70000000000000000;  he : y < 70000000000000000  ⊢ (long)
  obtain ⟨n, hn⟩ : ∃ n, 4096 + y / 17592186044416 = x / 17592186044416 + n := Nat.exists_eq_add_of_le (by omega)
  obtain ⟨a, b⟩ := X.out.2.1.1 n (by omega)
  --> a : |pMass 0 (xShare n) + pMass 0 (xShare (8192 - n)) - 1| ≤ 1e-12
  --> b : 1143492092887040 ≤ xShare n + 274877906944 * n  ⊢ (long)
  have c := X.out.2.1.2
  --> c : pMass 0 274877906944 ≤ 0.99  ⊢ (long)
  simp only [pMass_eq, mass_zero] at a c
  --> a : |pw ↑(xShare n) + pw ↑(xShare (8192 - n)) - 1| ≤ 1e-12;  c : pw ↑274877906944 ≤ 0.99  ⊢ (long)
  have k {x y n : ℕ} (h : 4096 + y = x + n ∧ x ≤ 4096 ∧ y ≤ 4096) : min (4096 + y - min x 4096) 8192 = n := by clear * - h; omega
  rw [k (n := n) (by omega), k (n := 8192 - n) (by omega)]
  --> ⊢ |pw ↑(xShare n) + pw ↑(xShare (8192 - n)) - 1| ≤ 1e-12 ∧ pw ↑(xShare n) / (pw ↑(xShare n) + pw ↑(xShare (8192 - n))) * pw ↑(y / 64) ≤ pw 17042430230528 * pw ↑(x / 64)
  have p := pw_pos
  --> p : ∀ (l : ℝ), 0 < pw l
  refine ⟨a, (mul_le_mul_of_nonneg_right (div_le_div_of_nonneg_left (p _).le (p _) (c.trans (by linarith [abs_le.1 a]))) (p _).le).trans ?_⟩
  --> ⊢ pw ↑(xShare n) / pw ↑274877906944 * pw ↑(y / 64) ≤ pw 17042430230528 * pw ↑(x / 64)
  have : 17317308137472 + x / 64 ≤ xShare n + y / 64 := by omega
  generalize x / 64 = x, y / 64 = y at this
  --> hd : x✝ < 70000000000000000;  he : y✝ < 70000000000000000
  --> hn : 4096 + y✝ / 17592186044416 = x✝ / 17592186044416 + n;  this : 17317308137472 + x ≤ xShare n + y
  --> ⊢ pw ↑(xShare n) / pw ↑274877906944 * pw ↑y ≤ pw 17042430230528 * pw ↑x
  rify at this; simp only [← pw_sub, ← pw_add, pw_anti.le_iff_ge]; push_cast; /-> this : 17317308137472 + ↑x ≤ ↑(xShare n) + ↑y  ⊢ 17042430230528 + ↑x ≤ ↑(xShare n) - 274877906944 + ↑y -/ linarith

namespace Move

variable (M : Move) (r : ℕ) (D : Site)

open Classical in
def hits (k : ℕ) : ℕ := if ∃ i < k, Near (M.a i) (M.b i) (D + M.γ i) then 1 else 0

def own : ℕ := if r ≤ xContacts M.R then M.R % 16 - 1 else 0

def other : ℕ := if r ≤ xContacts M.R then 0 else M.R % 16 - 1

def anchor : Site := if r < xContacts M.R then M.γ r else M.δ (M.own r)

def kind : ℕ := if r < xContacts M.R then 0 else xKind M.R + M.z

def lines : ℂ := let x := D + M.δ (M.own r); let y := D + M.δ (M.other r)
  (if M.R % 16 ≤ 1 then 1 else pw (share M.z x y) / (pw (share M.z x y) + pw (share M.z y x)) : ℝ) * ∏ k ∈ range (M.R % 16), kap' (D + M.δ k)

def cost : ℕ := ∑ k ∈ range (M.R % 16), lineWord (D + M.δ k) + if M.R % 16 ≤ 1 then 0 else 64 * share M.z (D + M.δ (M.own r)) (D + M.δ (M.other r))

abbrev Dead (H : ℕ → ℕ) : Prop := if r < xContacts M.R then H (r + 1) ≤ H r else H (M.R / 16 % 16) ≠ min (xContacts M.R) 1

abbrev Mine (S : ℕ) : Prop := if r < xContacts M.R then M.R % 16 * xCut ≤ S / 64 else S / 64 < xCut

def val : ℂ := if M.Dead r (M.hits D) then 0 else if xContacts M.R = 0 then M.lines r D else if M.Mine r (M.cost r D) then -M.lines r D else 0

def term (H : ℕ → ℕ) (W : ℕ) : ℕ := let S := if M.Dead r H then 1152921504606846976 else W
  if xContacts M.R = 0 then S else if M.Mine r S then S + 2 else 1152921504606846976

omit X in
theorem kinds : M.R < 2097152 ∧ xContacts M.R = 0 ∧ xKind M.R = min (M.R % 16) 2 ∧ 0 < M.R % 16 ∧ M.R % 16 ≤ 12 ∨
    ¬M.R < 2097152 ∧ xContacts M.R = M.R / 16 % 16 ∧ xKind M.R = 3 * (M.R % 16) ∧ M.R % 16 ≤ 1 ∧ M.R / 16 % 16 ≠ 0 := by
  have := M.ok; /-> this : 0 < M.R / 16 % 16 ∧ M.R / 16 % 16 ≤ 6 ∧ if M.R < 2097152 then 0 < M.R % 16 ∧ M.R % 16 ≤ 12 else M.R % 16 ≤ 1 -/ grind only [xContacts, xKind]

omit X in
theorem own_spec (h : ¬M.R % 16 ≤ 1) : M.own r ∈ range (M.R % 16) ∧ M.other r ∈ (range (M.R % 16)).erase (M.own r) := by
  simp only [mem_erase, mem_range, own, other]; /-> ⊢ (if r ≤ xContacts M.R then M.R % 16 - 1 else 0) < M.R % 16 ∧ ((if r ≤ xContacts M.R then 0 else M.R % 16 - 1) ≠ if r ≤ xContacts M.R then M.R % 16 - 1 else 0) ∧ (if r ≤ xContacts M.R then 0 else M.R % 16 - 1) < M.R % 16 -/ split <;> omega

theorem has_term : Has 38 (M.term r (M.hits D) (M.cost r D)) (M.val r D) := by
  have : Has 36 (M.cost r D) (M.lines r D) := by
    have : M.R % 16 ≤ 12 := by have := M.kinds; /-> this : M.R < 2097152 ∧ xContacts M.R = 0 ∧ xKind M.R = min (M.R % 16) 2 ∧ 0 < M.R % 16 ∧ M.R % 16 ≤ 12 ∨ ¬M.R < 2097152 ∧ xContacts M.R = M.R / 16 % 16 ∧ xKind M.R = 3 * (M.R % 16) ∧ M.R % 16 ≤ 1 ∧ M.R / 16 % 16 ≠ 0 -/ omega
    simp only [cost, lines]
    --> ⊢ Has 36 (∑ k ∈ range (M.R % 16), lineWord (D + M.δ k) + if M.R % 16 ≤ 1 then 0 else 64 * share M.z (D + M.δ (M.own r)) (D + M.δ (M.other r))) (↑(if M.R % 16 ≤ 1 then 1 else pw ↑(share M.z (D + M.δ (M.own r)) (D + M.δ (M.other r))) / (pw ↑(share M.z (D + M.δ (M.own r)) (D + M.δ (M.other r))) + pw ↑(share M.z (D + M.δ (M.other r)) (D + M.δ (M.own r))))) * ∏ k ∈ range (M.R % 16), kap' (D + M.δ k))
    obtain h | ⟨l, _, k, _, a, b⟩ := lines_cases (D + M.δ ·) (M.R % 16); /-> h : 1152921504606846976 ≤ ∑ k ∈ range (M.R % 16), lineWord (D + M.δ k) ∧ ∏ k ∈ range (M.R % 16), kap' (D + M.δ k) = 0 -/ exact .inl ⟨by omega, by rw [h.2, mul_zero]⟩
    --> l : ℕ;  left✝¹ : l ≤ 914793674309632 * (M.R % 16);  k : ℕ;  left✝ : k ≤ 3 * (M.R % 16)
    --> a : ∑ k ∈ range (M.R % 16), lineWord (D + M.δ k) = 64 * l + k
    --> b : ∏ k ∈ range (M.R % 16), kap' (D + M.δ k) = I ^ k * ↑(pw ↑l)
    have c := prod_ne_zero_iff.1 (b.trans_ne (b := I ^ k * pw l) (c := 0) (by simp [(pw_pos _).ne']))
    --> c : ∀ a ∈ range (M.R % 16), kap' (D + M.δ a) ≠ 0
    rw [a, b]; split_ifs with m; /-> m : M.R % 16 ≤ 1  ⊢ Has 36 (64 * l + k + 0) (↑1 * (I ^ k * ↑(pw ↑l))) -/ exact .inr ⟨l, by omega, k, by omega, 1, rfl, by norm_num⟩
    --> m : ¬M.R % 16 ≤ 1  ⊢ Has 36 (64 * l + k + …) (↑(… / …) * (I ^ k * ↑(pw ↑l)))
    have s (d e) : share M.z d e < 4503599627370496 := by unfold share; /-> ⊢ (if M.z = 0 then xShare (min (4096 + lineWord e / 17592186044416 - min (lineWord d / 17592186044416) 4096) 8192) else 17592186044416) < 4503599627370496 -/ split <;> simp [ xShare, pUp, hFloor_eq]
    have h := (share_spec M.z (c _ (M.own_spec r m).1) (c _ (mem_of_mem_erase (M.own_spec r m).2))).1
    --> h : |pw ↑(share M.z (D + M.δ (M.own r)) (D + M.δ (M.other r))) + pw ↑(share M.z (D + M.δ (M.other r)) (D + M.δ (M.own r))) - 1| ≤ 1e-12
    generalize D + M.δ (M.own r) = x, D + M.δ (M.other r) = y at h
    --> x y : Site;  h : |pw ↑(share M.z x y) + pw ↑(share M.z y x) - 1| ≤ 1e-12
    --> ⊢ Has 36 (64 * l + k + 64 * share M.z x y) (↑(pw ↑(share M.z x y) / (pw ↑(share M.z x y) + pw ↑(share M.z y x))) * (I ^ k * ↑(pw ↑l)))
    exact .inr ⟨l + share M.z x y, by have := s x y; omega, k, by omega, _, by omega, h, by push_cast [pw_add]; /-> ⊢ ↑(pw ↑(share M.z x y)) / (↑(pw ↑(share M.z x y)) + ↑(pw ↑(share M.z y x))) * (I ^ k * ↑(pw ↑l)) = I ^ k * (↑(pw ↑l) * ↑(pw ↑(share M.z x y)) / (↑(pw ↑(share M.z x y)) + ↑(pw ↑(share M.z y x)))) -/ ring⟩
  unfold term val
  --> ⊢ Has 38 (have S := if M.Dead r (M.hits D) then 1152921504606846976 else M.cost r D; if xContacts M.R = 0 then S else if M.Mine r S then S + 2 else 1152921504606846976) (if M.Dead r (M.hits D) then 0 else if xContacts M.R = 0 then M.lines r D else if M.Mine r (M.cost r D) then -M.lines r D else 0)
  by_cases h : M.Dead r (M.hits D)
  --> h : M.Dead r (M.hits D)
  · simp only [if_pos h]; /-> ⊢ Has 38 (if xContacts M.R = 0 then 1152921504606846976 else if M.Mine r 1152921504606846976 then 1152921504606846976 + 2 else 1152921504606846976) 0 -/ exact .inl ⟨by split_ifs <;> simp, rfl⟩
  --> h : ¬M.Dead r (M.hits D)
  simp only [if_neg h]; split_ifs
  --> h✝ : xContacts M.R = 0  ⊢ Has 38 (M.cost r D) (M.lines r D)
  exacts [this.imp_right fun ⟨l, a, k, _, b⟩ => ⟨l, a, k, by omega, b⟩, this.neg, .inl ⟨le_rfl, rfl⟩]

omit X in
theorem hits_succ : M.hits D (r + 1) = M.hits D r ∨ M.hits D (r + 1) = 1 ∧ M.hits D r = 0 ∧ Near (M.a r) (M.b r) (D + M.γ r) := by
  unfold hits; split_ifs with h k k
  --> h : ∃ i < r + 1, Near (M.a i) (M.b i) (D + M.γ i);  k : ∃ i < r, Near (M.a i) (M.b i) (D + M.γ i)
  --> ⊢ 1 = 1 ∨ 1 = 1 ∧ False ∧ Near (M.a r) (M.b r) (D + M.γ r)
  exacts [.inl rfl, .inr ⟨rfl, rfl, (Nat.exists_lt_succ_right.1 h).resolve_left k⟩, (h (Nat.exists_lt_succ_right.2 (.inl k))).elim, .inl rfl]

omit X in
theorem sum_val : ∑ r ∈ range (xContacts M.R + min (M.R % 16) 2), M.val r D =
    (1 - M.hits D (M.R / 16 % 16) - if M.R < 2097152 then 0 else 1) * ∏ k ∈ range (M.R % 16), kap' (D + M.δ k) := by
  have b : M.hits D (M.R / 16 % 16) = 1 ∨ M.hits D (M.R / 16 % 16) = 0 := by unfold hits; /-> ⊢ (if ∃ i < M.R / 16 % 16, Near (M.a i) (M.b i) (D + M.γ i) then 1 else 0) = 1 ∨ (if ∃ i < M.R / 16 % 16, Near (M.a i) (M.b i) (D + M.γ i) then 1 else 0) = 0 -/ split <;> simp
  obtain h | h := M.kinds
  --> h : M.R < 2097152 ∧ xContacts M.R = 0 ∧ xKind M.R = min (M.R % 16) 2 ∧ 0 < M.R % 16 ∧ M.R % 16 ≤ 12
  · obtain b | b := b <;> simp [val, Dead, h, b]
    --> b : M.hits D (M.R / 16 % 16) = 0
    --> ⊢ ∑ r ∈ range (min (M.R % 16) 2), M.lines r D = ∏ k ∈ range (M.R % 16), kap' (D + M.δ k)
    obtain m | m : M.R % 16 = 1 ∨ ¬M.R % 16 ≤ 1 ∧ 2 ≤ M.R % 16 := by omega
    all_goals simp [m, lines, sum_range_succ, own, other, h, -ofReal_div]
    --> m : ¬M.R % 16 ≤ 1 ∧ 2 ≤ M.R % 16  ⊢ (long)
    rw [← add_mul, ← ofReal_add, add_comm (pw _), ← add_div, add_comm, div_self (add_pos (pw_pos _) (pw_pos _)).ne']; /-> ⊢ ↑1 * ∏ k ∈ range (M.R % 16), kap' (D + M.δ k) = ∏ k ∈ range (M.R % 16), kap' (D + M.δ k) -/ simp
  --> h : ¬M.R < 2097152 ∧ xContacts M.R = M.R / 16 % 16 ∧ xKind M.R = 3 * (M.R % 16) ∧ M.R % 16 ≤ 1 ∧ M.R / 16 % 16 ≠ 0
  have (r) (hr : r ∈ range (M.R / 16 % 16)) : M.val r D = (M.hits D r - M.hits D (r + 1)) * if M.R % 16 * xCut ≤ M.cost 0 D / 64 then M.lines 0 D else 0 := by
    obtain k | k := M.hits_succ r D <;> simp [val, Dead, Mine, lines, cost, h, mem_range.1 hr, k]
  rw [h.2.1, sum_range_add, sum_congr rfl this, ← sum_mul, sum_range_sub' fun r => (M.hits D r : ℂ), show M.hits D 0 = 0 by simp [hits]]
  --> ⊢ ((↑0 - ↑(M.hits D (M.R / 16 % 16))) * if M.R % 16 * xCut ≤ M.cost 0 D / 64 then M.lines 0 D else 0) + ∑ x ∈ range (min (M.R % 16) 2), M.val (M.R / 16 % 16 + x) D = …
  obtain m | m : M.R % 16 = 0 ∨ M.R % 16 = 1 := by omega
  all_goals obtain b | b := b <;> simp [val, Dead, Mine, lines, cost, h, b, m, Nat.one_le_iff_ne_zero]
  --> m : M.R % 16 = 1;  b : M.hits D (M.R / 16 % 16) = 1
  --> ⊢ ((if xCut ≤ lineWord (D + M.δ 0) / 64 then -kap' (D + M.δ 0) else 0) + if lineWord (D + M.δ 0) / 64 < xCut then -kap' (D + M.δ 0) else 0) = -kap' (D + M.δ 0)
  grind only

theorem norm_val_le [Small] (hr : r < xContacts M.R + min (M.R % 16) 2) (hz : M.z = 0 ∨ r = 0) :
    ‖M.val r D‖ * pw (xRoom (M.kind r)) ≤ most (M.kind r) (D + M.anchor r) * pw (xBase M.R) := by
  have p l := (pw_pos l).le
  --> p : ∀ (l : ℝ), 0 ≤ pw l
  by_cases z : M.val r D = 0
  --> z : M.val r D = 0
  · rw [z, norm_zero, zero_mul]; /-> ⊢ 0 ≤ most (M.kind r) (D + M.anchor r) * pw ↑(xBase M.R) -/ exact mul_nonneg (by have := p 17042430230528; unfold most; positivity) (p _)
  --> z : ¬M.val r D = 0
  obtain ⟨a, b, c, e⟩ : ¬M.Dead r (M.hits D) ∧ (xContacts M.R = 0 ∨ M.Mine r (M.cost r D)) ∧ M.lines r D ≠ 0 ∧ ‖M.val r D‖ = ‖M.lines r D‖ := by
    unfold val at z ⊢; /-> z : ¬(if M.Dead r (M.hits D) then 0 else if xContacts M.R = 0 then M.lines r D else if M.Mine r (M.cost r D) then -M.lines r D else 0) = 0  ⊢ ¬M.Dead r (M.hits D) ∧ … ∧ M.lines r D ≠ 0 ∧ ‖if M.Dead r (M.hits D) then 0 else if xContacts M.R = 0 then M.lines r D else if M.Mine r (M.cost r D) then -M.lines r D else 0‖ = ‖M.lines r D‖ -/ split_ifs at z ⊢ <;> simp_all only [norm_neg, neg_eq_zero] <;> tauto
  replace c := prod_ne_zero_iff.1 (right_ne_zero_of_mul c)
  --> c : ∀ a ∈ range (M.R % 16), kap' (D + M.δ a) ≠ 0
  rw [e]
  --> ⊢ ‖M.lines r D‖ * pw ↑(xRoom (M.kind r)) ≤ most (M.kind r) (D + M.anchor r) * pw ↑(xBase M.R)
  by_cases m : M.R % 16 ≤ 1
  --> m : M.R % 16 ≤ 1
  · have o : M.own r = 0 := by simp [own, m]
    have z0 := M.close.resolve_right (by omega)
    --> z0 : M.z = 0
    obtain h | h := M.kinds; /-> h : M.R < 2097152 ∧ xContacts M.R = 0 ∧ xKind M.R = min (M.R % 16) 2 ∧ 0 < M.R % 16 ∧ M.R % 16 ≤ 12 -/ simp [lines, kind, anchor, most, xBase, xRoom, z0, h, o, show M.R % 16 = 1 by omega]
    --> h : ¬M.R < 2097152 ∧ xContacts M.R = M.R / 16 % 16 ∧ xKind M.R = 3 * (M.R % 16) ∧ M.R % 16 ≤ 1 ∧ M.R / 16 % 16 ≠ 0
    by_cases k : r < M.R / 16 % 16
    --> k : r < M.R / 16 % 16
    · have n := ((M.hits_succ r D).resolve_left fun e => a (by simp [Dead, h, k, e])).2.2.rad_lt
      --> n : rad (D + M.γ r) < 9
      obtain m | m : M.R % 16 = 0 ∨ M.R % 16 = 1 := by omega
      all_goals simp [lines, kind, anchor, most, xBase, xRoom, Mine, cost, h, k, m, n] at b c ⊢
      --> m : M.R % 16 = 1;  b : xCut ≤ lineWord (D + M.δ 0) / 64;  c : ¬kap' (D + M.δ 0) = 0
      --> ⊢ ‖kap' (D + M.δ 0)‖ * pw ↑(xPar 22) ≤ pw ↑(xPar 25)
      have := X.out.2.2.2.2.2.1
      --> this : xPar 25 ≤ xPar 22 + xCut
      rw [norm_kap'_eq c, ← pw_add, pw_anti.le_iff_ge]; norm_cast; /-> ⊢ xPar 25 ≤ lineWord (D + M.δ 0) / 64 + xPar 22 -/ omega
    --> k : ¬r < M.R / 16 % 16
    simp [lines, kind, anchor, most, xBase, xRoom, z0, Mine, cost, h, k, o, show M.R % 16 = 1 by omega] at b c ⊢
    --> b : lineWord (D + M.δ 0) / 64 < xCut;  c : ¬kap' (D + M.δ 0) = 0
    --> ⊢ ‖kap' (D + M.δ 0)‖ * pw ↑(xPar 25) ≤ if pw ↑xCut < ‖kap' (D + M.δ 0)‖ then ‖kap' (D + M.δ 0)‖ * pw ↑(xPar 25) else 0
    rw [if_pos (by rwa [norm_kap'_eq c, pw_anti.lt_iff_gt, Nat.cast_lt])]
  --> m : ¬M.R % 16 ≤ 1
  have h := M.kinds.resolve_right (by omega)
  --> h : M.R < 2097152 ∧ xContacts M.R = 0 ∧ xKind M.R = min (M.R % 16) 2 ∧ 0 < M.R % 16 ∧ M.R % 16 ≤ 12
  obtain ⟨i, j⟩ := M.own_spec r m
  --> i : M.own r ∈ range (M.R % 16);  j : M.other r ∈ (range (M.R % 16)).erase (M.own r)
  obtain ⟨x, y, hx, hy⟩ : ∃ x y, D + M.δ (M.own r) = x ∧ D + M.δ (M.other r) = y := ⟨_, _, rfl, rfl⟩
  obtain ⟨s, s1⟩ : pw (share M.z x y) / (pw (share M.z x y) + pw (share M.z y x)) * ‖kap' y‖ * ‖kap' x‖ ≤ most (2 + M.z) x ∧ xRoom (2 + M.z) = xPar 24 := by
    obtain z | ⟨-, z, -, k⟩ := M.close
    --> z : M.z = 0
    · grw [(share_spec M.z (hx ▸ c _ i) (hy ▸ c _ (mem_of_mem_erase j))).2 z]; /-> ⊢ pw 17042430230528 * ‖kap' x‖ * ‖kap' x‖ ≤ most (2 + M.z) x ∧ xRoom (2 + M.z) = xPar 24 -/ simp [z, most, xRoom, sq, mul_assoc]
    --> z : 2 ≤ M.z;  k : M.δ 0 - M.δ (M.R % 16 - 1) = off (2 + M.z)
    have : x + off (2 + M.z) = y := by simp [← k, ← hx, ← hy, own, other, show r = 0 by omega]
    simp (disch := omega) only [pw_share, most, xRoom, if_neg, this, and_true]; /-> ⊢ 1 / 2 / (1 / 2 + 1 / 2) * ‖kap' y‖ * ‖kap' x‖ ≤ ‖kap' x‖ * ‖kap' y‖ / 2 -/ linarith
  have t (A : Finset ℕ) : ‖∏ k ∈ A, kap' (D + M.δ k)‖ ≤ pw (#A * kLev0 : ℕ) := by
    induction A using cons_induction with
    --> ⊢ ‖∏ k ∈ ∅, kap' (D + M.δ k)‖ ≤ pw ↑(#∅ * kLev0)
    | empty => simp
    --> h✝ : a✝ ∉ s✝;  ih : ‖∏ k ∈ s✝, kap' (D + M.δ k)‖ ≤ pw ↑(#s✝ * kLev0)
    --> ⊢ ‖∏ k ∈ cons a✝ s✝ h✝, kap' (D + M.δ k)‖ ≤ pw ↑(#(cons a✝ s✝ h✝) * kLev0)
    | cons _ _ _ ih => rw [prod_cons, card_cons, norm_mul, mul_comm, add_one_mul, Nat.cast_add, pw_add]; /-> ⊢ ‖∏ x ∈ s✝, kap' (D + M.δ x)‖ * ‖kap' (D + M.δ a✝)‖ ≤ pw ↑(#s✝ * kLev0) * pw ↑kLev0 -/ exact mul_le_mul ih (approx_kap'.norm_le _) (by simp) (p _)
  replace t := t (((range (M.R % 16)).erase (M.own r)).erase (M.other r))
  --> t : ‖∏ k ∈ ((range (M.R % 16)).erase (M.own r)).erase (M.other r), kap' (D + M.δ k)‖ ≤ pw ↑(#(((range (M.R % 16)).erase (M.own r)).erase (M.other r)) * kLev0)
  rw [card_erase_of_mem j, card_erase_of_mem i, card_range, Nat.sub_sub] at t
  --> t : … ≤ pw ↑((M.R % 16 - (1 + 1)) * kLev0)
  have := mul_le_mul_of_nonneg_right (mul_le_mul s t (norm_nonneg _) (s.trans' (mul_nonneg (mul_nonneg (div_nonneg (p _) (add_nonneg (p _) (p _))) (norm_nonneg _)) (norm_nonneg _)))) (p (xPar 24))
  --> this : pw ↑(share M.z x y) / (pw ↑(share M.z x y) + pw ↑(share M.z y x)) * ‖kap' y‖ * ‖kap' x‖ * ‖∏ k ∈ ((range (M.R % 16)).erase (M.own r)).erase (M.other r), kap' (D + M.δ k)‖ * pw ↑(xPar 24) ≤ most (2 + M.z) x * pw ↑((M.R % 16 - (1 + 1)) * kLev0) * pw ↑(xPar 24)
  simp only [lines, if_neg m, ← mul_prod_erase _ _ i, ← mul_prod_erase _ _ j, norm_mul, Complex.norm_of_nonneg (div_nonneg (p _) (add_nonneg (p _) (p _))),
    kind, anchor, h, show min (M.R % 16) 2 = 2 by omega, Nat.not_lt_zero, hx, hy, s1, reduceIte, xBase, Nat.cast_add, pw_add]
  --> ⊢ pw ↑(share M.z x y) / (pw ↑(share M.z x y) + pw ↑(share M.z y x)) * (‖kap' x‖ * (‖kap' y‖ * ‖∏ k ∈ ((range (M.R % 16)).erase (M.own r)).erase (M.other r), kap' (D + M.δ k)‖)) * pw ↑(xPar 24) ≤ most (2 + M.z) x * (pw ↑(xPar (22 + 2)) * pw ↑((M.R % 16 - 2) * kLev0))
  linarith

end Move

end

end Dia
end

section -- Dia.Step
/-! `xGeo` estimates `place`. -/

namespace Dia

open Finset Numerics Prob H Ker Complex Chance

set_option maxHeartbeats 200000

noncomputable section

macro "five% " f:term:max a:term:max : term => `($f ($a 0) ($a 1) ($a 2) ($a 3) ($a 4))

/-- `rfl`, left to the kernel, which shares subterms. -/
elab "kernel_rfl" : tactic => Lean.Elab.Tactic.liftMetaFinishingTactic fun g => do g.assign (← Lean.Meta.mkEqRefl (← g.getType').appArg!)

theorem xArg_eq (a : ℕ → ℕ) {t : ℕ} (h : t < 5) : five% (xArg t) a = a t := by interval_cases t <;> rfl

abbrev six (f : ℕ → ℕ → ℕ) : ℕ := f 0 (f 1 (f 2 (f 3 (f 4 (f 5 0)))))

def hitsM (n : ℕ) (f a b : ℕ → ℕ) (D k : ℕ) : ℕ := six fun i x =>
  if k ≤ i then 0 else if xHit (D + (if n ≤ i then 0 else f i) - xM) (if n ≤ i then 0 else a i) (if n ≤ i then 0 else b i) ≠ 0 then 1 else x

def costM (z m P : ℕ) (e : ℕ → ℕ) (r D : ℕ) : ℕ := let L := if m ≤ 0 then 0 else e (m - 1); let E k := if m ≤ k + 1 then 0 else e k
  if m = 0 then 0 else xFour D m z (if r ≤ P then L else E 0) (if r ≤ P then E 0 else L) (E 1) (E 2) +
    if m ≤ 4 then 0 else xMore D (m - 4) (E 3) (E 4) (E 5) (E 6) + xMore D (m - 8) (E 7) (E 8) (E 9) (E 10)

section

variable (d : Draw) (go : (i t w c ph D : ℕ) → ℕ) (term g1 g2 : ℕ → ℕ) (base ph e m : ℕ)

def pointG (j i t w c D : ℕ) : ℕ := let a := size (term D) (base + xLog i)
  scale w c a (xMul w a / 67108864 + w / 549755813888 + 3) fun w c => pick d t w c 1 (xRatio w c (g1 j)) fun _ w c => go j (t + 1) w c (ph + term D % 4) D

def pointM (i t w c D : ℕ) : ℕ := pointG d go term g1 base ph (i * min c 1) i t w c D

def twinM (i t w c z : ℕ) : ℕ := if m = 1 ∧ xPar 3 ≤ xRad z then pointM d go term g1 base ph i t (w / 2) (xLess (w / 2) (c / 2)) (z + xM - e) + 1 +
  (pointM d go term g1 base ph i (if c = 0 then t + 2 else t) (w / 2) (xLess (w / 2) (c / 2)) (xRot z + xM - e) + 1) - xO else pointM d go term g1 base ph i t w c (z + xM - e)

def tileM (i t w c : ℕ) : ℕ := if i % 4096 < min 2048 (if m = 1 then xOff5 else 2048) then twinM d go term g1 base ph e m i (t + 1) w c (xCorner i) else
  pick d t w c (xArea i) (xRatio w c (g2 i)) fun z w c => twinM d go term g1 base ph e m i (t + 1) w c (xPoint i z)

def lastM (i : ℕ) : ℕ := let S := term (xCorner i + xM - e); xRe 1099511627779 (ph + S % 4) (size S base) + size S base / 67108864

def anchorM (tile : (i t w c : ℕ) → ℕ) (last : ℕ → ℕ) (s u own t w c : ℕ) : ℕ :=
  let H := min (own % 4096) 2048; let a := xUpto (4096 * u + H); let rest := 1099511627776 * (u + 1) - a
  let k := min (max (own / 131072 - 1) (xMul w rest / 1099511627776)) 262143 + 1
  let j := if 16 < k ∨ 1099511627776 < w then 0 else own / 4096 % 32
  let E i := xEdge j i * (rest / xEdge j k); let W i := E (i + 1) - E i
  let V := if s = 0 then ∑ i ∈ range H, last (4096 * u + i) else 0
  (if s = 0 then xO + 1 + xMul w (V - 1099511627776 * H) - xMul w (1099511627776 * H - V) else loop H fun i =>
    tile (4096 * u + i) (t + 5 * i) (xMul w (xWidth (4096 * u + i))) (xLess (xMul w (xWidth (4096 * u + i))) (xMul c (xWidth (4096 * u + i))))) +
  loop k (fun i => pick d (10240 + t + 6 * i) (xMul w (W i)) (xLess (xMul w (W i)) (xMul c (W i))) (W i) 1 fun z => tile (xTile (a + E i + z)) (10240 + t + 6 * i + 1)) - xO

def anchorsM (anchor : (r t w c : ℕ) → ℕ) (A rule g w c : ℕ) : ℕ :=
  if rule = 0 ∧ w ≤ 1099511627776 then pick d 0 w c A (xRatio w c g) (anchor · (0 + 1)) else loop A fun r => anchor r (2097152 * r) (w / A) (xLess (w / A) (c / A))

def geoM (line gap a b own : ℕ → ℕ) (R s rule g w c : ℕ) : ℕ :=
  let L := if R % 16 ≤ 0 then 0 else line (R % 16 - 1); let E := if R % 16 ≤ 0 + 1 then 0 else line 0
  let z := if 1 < R % 16 then xClose (E + xM - L) else 0
  let e r := if r < xContacts R then gap r else if r ≤ xContacts R then L else E
  let term r D := let H := hitsM (R / 16 % 16) gap a b D
    let S := if (if r < xContacts R then H (r + 1) ≤ H r else H (R / 16 % 16) ≠ min (xContacts R) 1) then 1152921504606846976 else costM z (R % 16) (xContacts R) line r D
    if xContacts R = 0 then S else if (if r < xContacts R then R % 16 * xCut ≤ S / 64 else S / 64 < xCut) then S + 2 else 1152921504606846976
  anchorsM d (fun r => anchorM d (tileM d go (term r) g1 g2 (xBase R) ph (e r) (xKind R)) (lastM (term r) (xBase R) ph (e r)) s
    (2 * (if r < xContacts R then 0 else xKind R + z) + (e r + e r / 4294967296) % 2) (own r)) (if z = 0 then xContacts R + min (R % 16) 2 else 1) rule g w c

end

theorem edge_spec {w j k : ℕ} {E : ℕ → ℕ} (o r : ℕ) (h : 0 < k ∧ k ≤ 262144) (hj : j = if 16 < k ∨ 1099511627776 < w then 0 else o % 32)
    (hE : E = fun i => xEdge j i * (r / xEdge j k)) : Monotone E ∧ E 0 = 0 ∧ E k ≤ r ∧ r < 262144 + E k := by
  replace h : 0 < xEdge j k ∧ xEdge j k ≤ 262144 := ⟨Nat.add_pos_left h.1 _, by
    --> ⊢ xEdge j k ≤ 262144
    rw [xEdge, hj]; split; /-> h✝ : 16 < k ∨ 1099511627776 < w  ⊢ k + 0 * k * k * k ≤ 262144 -/ simpa using h.2
    --> h✝ : ¬(16 < k ∨ 1099511627776 < w)  ⊢ k + o % 32 * k * k * k ≤ 262144
    grw [show k ≤ 16 by omega, Nat.mod_lt _ (by simp)]; /-> ⊢ 16 + 32 * 16 * 16 * 16 ≤ 262144 -/ simp⟩
  have := r.div_add_mod (xEdge j k); have := r.mod_lt h.1
  --> this✝ : xEdge j k * (r / xEdge j k) + r % xEdge j k = r;  this : r % xEdge j k < xEdge j k
  subst hE; /-> ⊢ (Monotone fun i => xEdge j i * (r / xEdge j k)) ∧ (fun i => xEdge j i * (r / xEdge j k)) 0 = 0 ∧ (fun i => xEdge j i * (r / xEdge j k)) k ≤ r ∧ r < 262144 + (fun i => xEdge j i * (r / xEdge j k)) k -/ exact ⟨fun _ _ _ => by simp only [xEdge]; gcongr, by simp [xEdge], by beta_reduce; /-> ⊢ xEdge j k * (r / xEdge j k) ≤ r ∧ r < 262144 + xEdge j k * (r / xEdge j k) -/ omega⟩

variable [X : Dia.Geo.Facts]

theorem sound_anchor {tile : Draw → ℕ → ℕ → ℕ → ℕ → ℕ} {last : ℕ → ℕ} {s u own t : ℕ} (v : ℕ → ℂ) (hu : u < 106) (h0 : v (4096 * u + 4095) = 0)
    (h : ∀ i, i / 4096 = u → ∀ t, Sound t (t + 5) (tile · i t) (v i))
    (hl : s = 0 → ∀ i < 2048, 1099511627776 + xWidth (4096 * u + i) * (v (4096 * u + i)).re ≤ last (4096 * u + i)) :
    Sound t (t + 2097152) (fun d => anchorM d (tile d) last s u own t) ((∑ i ∈ range 4096, xWidth (4096 * u + i) * v (4096 * u + i)) / 1099511627776) := by
  have lo := upto_urn (u := u) (by omega)
  --> lo : xUpto (4096 * u) = 1099511627776 * u
  have hi : xUpto (4096 * u + 4096) = _ := upto_urn (u := u + 1) (by omega)
  --> hi : xUpto (4096 * u + 4096) = 1099511627776 * (u + 1)
  have sw (H) (h : H ≤ 4096) : ∑ i ∈ range H, (xWidth (4096 * u + i) : ℝ) = (xUpto (4096 * u + H) - xUpto (4096 * u) : ℕ) := by
    simpa using (sum_xTile 1 (i := 4096 * u) (k := H) (by omega)).symm
  refine ⟨?_, fun {lin w c} o => ?_⟩
  --> ⊢ ‖(∑ i ∈ range 4096, ↑(xWidth (4096 * u + i)) * v (4096 * u + i)) / 1099511627776‖ ≤ 1
  · grw [norm_div, norm_sum_le_of_le (n := fun i => xWidth (4096 * u + i)) _ fun i hi => by grw [norm_mul, (h _ (by rw [mem_range] at hi; omega) 0).le]; simp, sw _ le_rfl, lo, hi]
    --> ⊢ ↑(1099511627776 * (u + 1) - 1099511627776 * u) / ‖1099511627776‖ ≤ 1
    simp [mul_add]
  --> lin : Prop;  w c : ℕ;  o : Ok lin w c
  --> ⊢ Bets lin (↑xO) (↑c) t (t + 2097152) (fun x => anchorM x (tile x) last s u own t w c) (↑w * ….re)
  unfold anchorM; extract_lets H a rest k j E W V
  --> H a rest k j : ℕ;  E W : ℕ → ℕ;  V : ℕ  ⊢ (long)
  have hH : H ≤ 2048 := min_le_right ..
  have hk : 0 < k ∧ k ≤ 262144 := by simp [k]
  obtain ⟨mono, e3, e4⟩ := edge_spec (w := w) (j := j) (E := E) (own / 4096) rest hk rfl rfl
  --> mono : Monotone E;  e3 : E 0 = 0;  e4 : E k ≤ rest ∧ rest < 262144 + E k  ⊢ (long)
  clear_value E j k
  have cut (G : ℕ → ℝ) (k) : ∑ z ∈ range (E k), G z = ∑ i ∈ range k, ∑ z ∈ range (W i), G (E i + z) := by
    induction k with
    --> hk : 0 < k ∧ k ≤ 262144;  e4 : E k ≤ rest ∧ rest < 262144 + E k
    --> ⊢ ∑ z ∈ range (E 0), G z = ∑ i ∈ range 0, ∑ z ∈ range (W i), G (E i + z)
    | zero => rw [e3, sum_range_zero, sum_range_zero]
    --> ih : ∑ z ∈ range (E k), G z = ∑ i ∈ range k, ∑ z ∈ range (W i), G (E i + z)
    --> ⊢ ∑ z ∈ range (E (k + 1)), G z = ∑ i ∈ range (k + 1), ∑ z ∈ range (W i), G (E i + z)
    | succ k ih => rw [sum_range_succ, ← ih, ← sum_range_add, Nat.add_sub_cancel' (mono (k.le_add_right 1))]
  obtain ⟨e1, e2⟩ : xUpto (4096 * u + 4095) ≤ a + E k ∧ a + E k ≤ xUpto (4096 * u + 4096) := by
    have : a ≤ xUpto (4096 * u + 4096) := upto_le (by omega) (by omega)
    have : _ ≤ xUpto (4096 * u + 4096) - _ := (last_tile hu).2.1
    --> this : 262144 ≤ xUpto (4096 * u + 4096) - xUpto (4096 * u + 4095)
    clear_value H; omega
  have e0 : xUpto (4096 * u) ≤ a := upto_le (by simp) (by omega)
  refine .join (t' := 10240 + t) (C := ∑ i ∈ range H, xWidth (4096 * u + i) / 1099511627776 * c)
    (V := ∑ i ∈ range H, xWidth (4096 * u + i) / 1099511627776 * w * (v (4096 * u + i)).re) ?_
    (.loop (k := 6) fun i hi => (Sound.pick (v := fun z => v (xTile (a + E i + z))) ratio_one fun z hz => h _ ?_ _).frac (o.mul (W i))) ?_ (le_of_eq ?_)
  · split_ifs with hs; swap; /-> hs : ¬s = 0  ⊢ Bets lin (↑xO) (∑ i ∈ range H, ↑(xWidth (4096 * u + i)) / 1099511627776 * ↑c) t (10240 + t) (fun x => loop H fun i => tile x (4096 * u + i) (t + 5 * i) (xMul w (xWidth (4096 * u + i))) (xLess (xMul w (xWidth (4096 * u + i))) (xMul c (xWidth (4096 * u + i))))) (∑ i ∈ range H, ↑(xWidth (4096 * u + i)) / 1099511627776 * ↑w * (v (4096 * u + i)).re) -/ exact .loop (k := 5) fun i hi => (h _ (by omega) _).frac (o.mul _)
    --> hs : s = 0
    --> ⊢ Bets lin (↑xO) (∑ i ∈ range H, ↑(xWidth (4096 * u + i)) / 1099511627776 * ↑c) t (10240 + t) (fun x => xO + 1 + xMul w (V - 1099511627776 * H) - xMul w (1099511627776 * H - V)) (∑ i ∈ range H, ↑(xWidth (4096 * u + i)) / 1099511627776 * ↑w * (v (4096 * u + i)).re)
    refine .ret ?_ fun l => sum_le_sum fun i hi => (mul_re_le (h _ (by rw [mem_range] at hi; omega) 0).le (by positivity)).trans (by grw [o.1 l])
    --> ⊢ ∑ i ∈ range H, … ≤ ↑(xO + 1 + xMul w (V - 1099511627776 * H) - xMul w (1099511627776 * H - V)) - ↑xO
    have b := sum_le_sum fun i (hi : i ∈ range H) => hl hs i ((mem_range.1 hi).trans_le hH)
    --> b : ∑ i ∈ range H, (1099511627776 + ↑(xWidth (4096 * u + i)) * (v (4096 * u + i)).re) ≤ ∑ i ∈ range H, ↑(last (4096 * u + i))
    rw [← Nat.cast_sum, ← show V = _ from if_pos hs, sum_add_distrib, sum_const, card_range, nsmul_eq_mul] at b
    --> b : ↑H * 1099511627776 + ∑ x ∈ range H, ↑(xWidth (4096 * u + x)) * (v (4096 * u + x)).re ≤ ↑V
    have e : 1099511627776 * H + (V - 1099511627776 * H) = V + (1099511627776 * H - V) := by rw [add_tsub_eq_max, add_tsub_eq_max, max_comm]
    generalize V - _ = x, _ - V = y at e ⊢
    --> x y : ℕ;  e : 1099511627776 * H + x = V + y  ⊢ … ≤ ↑(xO + 1 + xMul w x - xMul w y) - ↑xO
    simp only [show ∀ x y : ℝ, x / 1099511627776 * w * y = w / 1099511627776 * (x * y) from fun _ _ => by ring, ← mul_sum]
    --> ⊢ ↑w / 1099511627776 * ∑ i ∈ range H, ↑(xWidth (4096 * u + i)) * (v (4096 * u + i)).re ≤ …
    grw [← le_cast_sub]; rify at e; have := (o.mul x).le; push_cast at this ⊢
    --> e : 1099511627776 * ↑H + ↑x = ↑V + ↑y
    --> this : ↑(xMul w x) ≤ ↑x / 1099511627776 * ↑w ∧ ↑x / 1099511627776 * ↑w ≤ ↑(xMul w x) + 1
    --> ⊢ … ≤ ↑xO + 1 + ↑(xMul w x) - ↑(xMul w y) - ↑xO
    linarith [(o.mul y).le.1, mul_le_mul_of_nonneg_left b w.cast_nonneg, congr(w * $e)]
  --> i : ℕ;  hi : i < k;  z : ℕ;  hz : z < W i  ⊢ xTile (a + E i + z) / 4096 = u
  · have : E i + z < E k := (Nat.add_lt_of_lt_sub' hz).trans_le (mono hi)
    suffices ∀ j ≤ 4096, a + E i + z < xUpto (4096 * u + j) → xTile (a + E i + z) / 4096 = u from this _ le_rfl (by omega)
    --> ⊢ ∀ j ≤ 4096, a + E i + z < xUpto (4096 * u + j) → xTile (a + E i + z) / 4096 = u
    intro j; induction j with
    --> ⊢ 0 ≤ 4096 → a + E i + z < xUpto (4096 * u + 0) → xTile (a + E i + z) / 4096 = u
    | zero => rw [add_zero]; /-> ⊢ 0 ≤ 4096 → a + E i + z < xUpto (4096 * u) → xTile (a + E i + z) / 4096 = u -/ omega
    --> ih : j ≤ 4096 → a + E i + z < xUpto (4096 * u + j) → xTile (a + E i + z) / 4096 = u
    --> ⊢ j + 1 ≤ 4096 → a + E i + z < xUpto (4096 * u + (j + 1)) → xTile (a + E i + z) / 4096 = u
    | succ j ih => exact fun _ b => (lt_or_ge ..).elim (ih (by omega)) fun c => by rw [xTile_eq (by omega) ⟨c, b⟩]; /-> o : Ok lin w c✝;  x✝ : j + 1 ≤ 4096;  b : a + E i + z < xUpto (4096 * u + (j + 1));  c : xUpto (4096 * u + j) ≤ a + E i + z  ⊢ (4096 * u + j) / 4096 = u -/ omega
  --> ⊢ ∑ i ∈ range H, ↑(xWidth (4096 * u + i)) / 1099511627776 * ↑c + ∑ i ∈ range k, ↑(W i) / 1099511627776 * ↑c ≤ ↑c
  · have : a + E k ≤ 1099511627776 + xUpto (4096 * u) := by omega
    simp only [← sum_mul, ← sum_div, sw H (by omega), show ∑ i ∈ range k, (W i : ℝ) = E k by simpa using (cut 1 k).symm]; rw [Nat.cast_sub e0]
    --> ⊢ (↑a - ↑(xUpto (4096 * u))) / 1099511627776 * ↑c + ↑(E k) / 1099511627776 * ↑c ≤ ↑c
    rify at this; /-> this : ↑a + ↑(E k) ≤ 1099511627776 + ↑(xUpto (4096 * u)) -/ linarith [mul_le_mul_of_nonneg_left this c.cast_nonneg]
  --> ⊢ ↑w * … = ∑ i ∈ range H, ↑(xWidth (4096 * u + i)) / 1099511627776 * ↑w * (v (4096 * u + i)).re + ∑ i ∈ range k, ↑(W i) / 1099511627776 * ↑w * ((∑ z ∈ range (W i), v (xTile (a + E i + z))) / ↑(W i)).re
  have b := sum_xTile (v · |>.re) (i := 4096 * u) (k := 4096) (by omega)
  --> b : ∑ z ∈ Ico (xUpto (4096 * u)) (xUpto (4096 * u + 4096)), (v (xTile z)).re = ∑ j ∈ range 4096, ↑(xWidth (4096 * u + j)) * (v (4096 * u + j)).re
  rw [← sum_Ico_consecutive _ e0 (by omega), sum_xTile (v · |>.re) (by omega), ← sum_Ico_consecutive _ (by simp) e2,
    sum_eq_zero (s := Ico (a + E k) _) fun z hz => by rw [xTile_eq (by omega) ((mem_Ico.1 hz).imp_left e1.trans), h0, zero_re],
    sum_Ico_eq_sum_range, Nat.add_sub_cancel_left, cut] at b
  --> b : ∑ j ∈ range H, … + (∑ i ∈ range k, ∑ z ∈ range (W i), (v (xTile (a + (E i + z)))).re + 0) = ∑ j ∈ range 4096, ↑(xWidth (4096 * u + j)) * (v (4096 * u + j)).re
  simp only [div_ofNat_re, div_natCast_re, re_sum, mul_re, natCast_re, natCast_im, zero_mul, sub_zero, ← b]
  --> ⊢ ↑w * ((∑ j ∈ range H, ↑(xWidth (4096 * u + j)) * (v (4096 * u + j)).re + (∑ i ∈ range k, ∑ z ∈ range (W i), (v (xTile (a + (E i + z)))).re + 0)) / 1099511627776) = … + ∑ x ∈ range k, ↑(W x) / 1099511627776 * ↑w * ((∑ i ∈ range (W x), (v (xTile (a + E x + i))).re) / ↑(W x))
  simp only [add_zero, add_div, mul_add, sum_div, mul_sum, add_assoc]
  --> ⊢ ∑ i ∈ range H, ↑w * (↑(xWidth (4096 * u + i)) * (v (4096 * u + i)).re / 1099511627776) + ∑ x ∈ range k, ∑ i ∈ range (W x), ↑w * ((v (xTile (a + (E x + i)))).re / 1099511627776) = … + ∑ x ∈ range k, ∑ i ∈ range (W x), ↑(W x) / 1099511627776 * ↑w * ((v (xTile (a + (E x + i)))).re / ↑(W x))
  refine congrArg₂ _ (sum_congr rfl fun _ _ => by ring) (sum_congr rfl fun _ _ => sum_congr rfl fun _ h => ?_)
  --> x✝¹ : x✝² ∈ range k;  h : x✝ ∈ range (W x✝²)
  --> ⊢ ↑w * ((v (xTile (a + (E x✝² + x✝)))).re / 1099511627776) = ↑(W x✝²) / 1099511627776 * ↑w * ((v (xTile (a + (E x✝² + x✝)))).re / ↑(W x✝²))
  have := (mem_range.1 h).pos; /-> this : 0 < W x✝² -/ field_simp

theorem sound_anchors {F : Draw → ℕ → ℕ → ℕ → ℕ → ℕ} {A rule g : ℕ} {v : ℕ → ℂ} (h : ∀ r < A, ∀ t, Sound t (t + 2097152) (F · r t) (v r)) (hA : A ≤ 8) :
    Sound 0 16777216 (fun d => anchorsM d (F d) A rule g) ((∑ r ∈ range A, v r) / A) := by
  have p := Sound.pick (t := 0) (T := 16777216) (ratio g) fun r hr => (h r hr 1).mono rfl
  --> p : Sound 0 16777216 (fun d w c => pick d 0 w c A (xRatio w c g) fun x => F d x 1) ((∑ z ∈ range A, v z) / ↑A)
  refine ⟨p.le, fun o => ?_⟩
  --> lin✝ : Prop;  o : Ok lin✝ w✝ c✝
  --> ⊢ Bets lin✝ (↑xO) (↑c✝) 0 16777216 (fun x => anchorsM x (F x) A rule g w✝ c✝) (↑w✝ * ((∑ r ∈ range A, v r) / ↑A).re)
  unfold anchorsM; split_ifs; /-> h✝ : rule = 0 ∧ w✝ ≤ 1099511627776  ⊢ Bets lin✝ (↑xO) (↑c✝) 0 16777216 (fun x => pick x 0 w✝ c✝ A (xRatio w✝ c✝ g) fun x_1 => F x x_1 (0 + 1)) … -/ exact p.bets o
  --> h✝ : ¬(rule = 0 ∧ w✝ ≤ 1099511627776)
  --> ⊢ Bets lin✝ (↑xO) (↑c✝) 0 16777216 (fun x => loop A fun r => F x r (2097152 * r) (w✝ / A) (xLess (w✝ / A) (c✝ / A))) …
  refine (Bets.loop (t := 0) (T := 16777216) (k := 2097152) fun r hr => ((h r hr (2097152 * r)).mono rfl).frac (o.div A)).mono ?_ (le_of_eq ?_)
  --> ⊢ ∑ i ∈ range A, 1 / ↑A * ↑c✝ ≤ ↑c✝
  · grw [sum_const, card_range, nsmul_eq_mul, ← mul_assoc, mul_one_div, div_self_le_one, one_mul]
  --> ⊢ ↑w✝ * ((∑ r ∈ range A, v r) / ↑A).re = ∑ i ∈ range A, 1 / ↑A * ↑w✝ * (v i).re
  · simp [← mul_sum]; /-> ⊢ ↑w✝ * ((∑ i ∈ range A, (v i).re) / ↑A) = (↑A)⁻¹ * ↑w✝ * ∑ i ∈ range A, (v i).re -/ ring

theorem most_ne {k d} (h : most k d ≠ 0) : rad d < 67108864 := by
  by_cases e : kap' d = 0
  --> e : kap' d = 0
  exacts [by simp [most, e] at h; omega, max_lt_iff.2 (kap'_ne e).2]

def twin (m : ℕ) (d : Site) : Site := if m = 1 ∧ xPar 3 ≤ 1073741824 + rad d then rot d else d

omit X in
theorem rad_rot (d : Site) : rad (rot d) = rad d := (rad_turn 2 d).1

omit X in
theorem hasSum_twin {G : Site → ℂ} {v} (m : ℕ) (h : HasSum G v) : HasSum (fun d => (G d + G (twin m d)) / 2) v := by
  have e (d) : twin m (twin m (twin m (twin m d))) = d := by
    by_cases h : m = 1 ∧ xPar 3 ≤ 1073741824 + rad d
    --> h : m = 1 ∧ xPar 3 ≤ 1073741824 + rad d
    exacts [by simp only [twin, rad_rot, if_pos h]; simp [rot], by simp only [twin, if_neg h]]
  simpa using (h.add ((Equiv.mk (twin m) (fun d => twin m (twin m (twin m d))) e e).hasSum_iff.2 h)).div_const 2

omit X in
theorem word_rot {d : Site} (h : Fits d) : xRad (word d) = 1073741824 + rad d ∧ xRot (word d) = word (rot d) := by
  have a := word_digits h; replace h := rad_lt.1 h
  --> a : ↑(word d % 4294967296) = 1073741824 + d.1 ∧ ↑(word d / 4294967296) = 1073741824 + d.2
  --> h : (-↑1073741824 < d.1 ∧ d.1 < ↑1073741824) ∧ -↑1073741824 < d.2 ∧ d.2 < ↑1073741824
  unfold xRad xRot; generalize word d % _ = x, word d / _ = y at a
  --> x y : ℕ;  a : ↑x = 1073741824 + d.1 ∧ ↑y = 1073741824 + d.2
  --> ⊢ max (max x (2147483648 - x)) (max y (2147483648 - y)) = 1073741824 + rad d ∧ 2147483648 - y + 4294967296 * x = word (rot d)
  exact ⟨by rw [rad, ← Nat.add_max_add_left]; exact congrArg₂ max (by omega) (by omega), by simp only [word, rot]; /-> ⊢ 2147483648 - y + 4294967296 * x = (1073741824 + -d.2 + 4294967296 * (1073741824 + d.1)).toNat -/ omega⟩

variable [Small] (M : Move) {go : Draw → ℕ → ℕ → ℕ → ℕ → ℕ → ℕ → ℕ} {g1 g2 : ℕ → ℕ} {K : Site → ℂ} {B s ph : ℕ} (hB : B < 500000000)
  (hgo : ∀ D, rad D ≤ 67108864 + B → ∀ i t ph, Sound t (t + 1) (go · i t · · ph (word D)) (I ^ ph * K D)) (hs : s = 0 → xKind M.R ≠ 1 ∧ ∀ D, K D = 1)

include hB hgo hs in
theorem sound_share {term : ℕ → ℕ} {r own : ℕ} (hr : r < xContacts M.R + min (M.R % 16) 2) (hz : M.z = 0 ∨ r = 0) (he : rad (M.anchor r) ≤ B)
    (ht : ∀ D, rad D ≤ 67108864 + B → Has 38 (term (word D)) (M.val r D)) :
    ∃ v, HasSum (fun D => if par D = 0 then I ^ ph * (M.val r D / (4294967296 * pw (xBase M.R) : ℝ) * K D) else 0) v ∧ ∀ t, Sound t (t + 2097152)
      (fun d => anchorM d (tileM d (go d) term g1 g2 (xBase M.R) ph (word (M.anchor r)) (xKind M.R)) (lastM term (xBase M.R) ph (word (M.anchor r))) s (2 * M.kind r + par (M.anchor r)) own t) v := by
  have hv d := M.norm_val_le r (d - M.anchor r) hr hz
  --> hv : ∀ (d : Site), ‖M.val r (d - M.anchor r)‖ * pw ↑(xRoom (M.kind r)) ≤ most (M.kind r) (d - M.anchor r + M.anchor r) * pw ↑(xBase M.R)
  clear hz
  have hk : M.kind r < 53 := by have := M.kinds; have := M.close.imp_right fun h => And.intro h.1 h.2.2.1; unfold Move.kind; /-> this✝ : M.R < 2097152 ∧ xContacts M.R = 0 ∧ xKind M.R = min (M.R % 16) 2 ∧ 0 < M.R % 16 ∧ M.R % 16 ≤ 12 ∨ ¬M.R < 2097152 ∧ xContacts M.R = M.R / 16 % 16 ∧ xKind M.R = 3 * (M.R % 16) ∧ M.R % 16 ≤ 1 ∧ M.R / 16 % 16 ≠ 0;  this : M.z = 0 ∨ 1 < M.R % 16 ∧ M.z < 51  ⊢ (if r < xContacts M.R then 0 else xKind M.R + M.z) < 53 -/ split <;> omega
  have hm (h : xKind M.R = 1) (d) : most (M.kind r) (rot d) = most (M.kind r) d := by
    have : M.kind r = 1 := by have := M.kinds; have := M.close.imp_right (·.1); unfold Move.kind; /-> this✝ : M.R < 2097152 ∧ xContacts M.R = 0 ∧ xKind M.R = min (M.R % 16) 2 ∧ 0 < M.R % 16 ∧ M.R % 16 ≤ 12 ∨ ¬M.R < 2097152 ∧ xContacts M.R = M.R / 16 % 16 ∧ xKind M.R = 3 * (M.R % 16) ∧ M.R % 16 ≤ 1 ∧ M.R / 16 % 16 ≠ 0;  this : M.z = 0 ∨ 1 < M.R % 16  ⊢ (if r < xContacts M.R then 0 else xKind M.R + M.z) = 1 -/ split <;> omega
    simp [this, most, kap'_rot]
  generalize M.anchor r = e, M.kind r = k, M.val r = F, xKind M.R = m at *
  --> e : Site;  k : ℕ;  F : Site → ℂ;  m : ℕ;  hs : s = 0 → m ≠ 1 ∧ ∀ (D : Site), K D = 1;  he : rad e ≤ B
  --> ht : ∀ (D : Site), rad D ≤ 67108864 + B → Has 38 (term (word D)) (F D)
  --> hv : ∀ (d : Site), ‖F (d - e)‖ * pw ↑(xRoom k) ≤ most k (d - e + e) * pw ↑(xBase M.R);  hk : k < 53
  --> hm : m = 1 → ∀ (d : Site), most k (rot d) = most k d
  --> ⊢ ∃ v, HasSum (fun D => if par D = 0 then I ^ ph * (F D / ↑(4294967296 * pw ↑(xBase M.R)) * K D) else 0) v ∧ ∀ (t : ℕ), Sound t (t + 2097152) (fun d => anchorM d (tileM d (go d) term g1 g2 (xBase M.R) ph (word e) m) (lastM term (xBase M.R) ph (word e)) s (2 * k + par e) own t) v
  have := par_lt e
  --> this : par e < 2
  generalize hu : 2 * k + par e = u
  --> u : ℕ;  hu : 2 * k + par e = u
  --> ⊢ ∃ v, … ∧ ∀ (t : ℕ), Sound t (t + 2097152) (fun d => anchorM d … … s u own t) v
  simp only [sub_add_cancel] at hv
  --> hv : ∀ (d : Site), ‖F (d - e)‖ * pw ↑(xRoom k) ≤ most k d * pw ↑(xBase M.R)
  let f (d : Site) : ℂ := F (d - e) / (4294967296 * pw (xBase M.R) : ℝ)
  let G (d : Site) := I ^ ph * (f d * K (d - e))
  let In (i : ℕ) (d : Site) := rad d < 67108865 ∧ |xGain i * pw (xLog i) - 1| ≤ 1e-12 ∧ xGain i * most k d ≤ 4294000000 * pw (xRoom k)
  have mem {i z} (hi : i / 4096 = u) (hz : z < xArea i) : In i (point i z) := ⟨(point_spec (by omega) hz).1, (show i / 8192 = k by omega) ▸ gain_spec (by omega) hz⟩
  have key {i d} (h : In i d) : rad (d - e) ≤ 67108864 + B ∧ word d + xM - word e = word (d - e) ∧ ‖xGain i * f d‖ ≤ 0.9999 := by
    obtain ⟨a, -, c⟩ := h
    --> a : rad d < 67108865;  c : xGain i * most k d ≤ 4294000000 * pw ↑(xRoom k)
    refine ⟨(rad_sub_le ..).trans (by omega), word_sub (by omega) (by omega), ?_⟩
    --> ⊢ ‖↑(xGain i) * f d‖ ≤ 0.9999
    have g : 0 ≤ xGain i := by unfold xGain; positivity
    have p := pw_pos (xBase M.R)
    --> p : 0 < pw ↑(xBase M.R)
    rw [norm_mul, norm_div, Complex.norm_of_nonneg g, Complex.norm_of_nonneg (by positivity), ← mul_div_assoc, div_le_iff₀ (by positivity)]
    --> ⊢ xGain i * ‖F (d - e)‖ ≤ 0.9999 * (4294967296 * pw ↑(xBase M.R))
    exact le_of_mul_le_mul_right (by linarith [mul_le_mul_of_nonneg_left (hv d) g, mul_le_mul_of_nonneg_left c p.le, mul_pos p (pw_pos (xRoom k))]) (pw_pos (xRoom k))
  have one {i z} (h : In i z) (t) : Sound t (t + 2) (fun d w c => pointM d (go d) term g1 (xBase M.R) ph i t w c (word z + xM - word e)) (xGain i * G z) := by
    obtain ⟨a, b, c⟩ := key h
    --> a : rad (z - e) ≤ 67108864 + B;  b : word z + xM - word e = word (z - e)
    --> c : ‖↑(xGain i) * f z‖ ≤ 0.9999
    rw [b, show xGain i * G z = I ^ ph * (xGain i * f z * K (z - e)) by ring]
    --> ⊢ Sound t (t + 2) (fun d w c => pointM d (go d) term g1 (xBase M.R) ph i t w c (word (z - e))) (I ^ ph * (↑(xGain i) * f z * K (z - e)))
    suffices ∀ j, Sound t (t + 2) (fun d w c => pointG d (go d) term g1 (xBase M.R) ph j i t w c (word (z - e))) _ from
      .of_forall fun _ c => ⟨_, fun _ => rfl, this (i * min c 1)⟩
    --> ⊢ ∀ (j : ℕ), Sound t (t + 2) (fun d w c => pointG d (go d) term g1 (xBase M.R) ph j i t w c (word (z - e))) …
    refine fun j => ((hgo _ a j (t + 1) _).coin (ratio _)).scale (c.trans (by norm_num)) ((ht _ a).near h.2.1 rfl c) fun w => ?_
    --> j w : ℕ
    --> ⊢ ↑w * ((↑(size (term (word (z - e))) (xBase M.R + xLog i)) / 67108864 + 2) / 1099511627776) + 1 ≤ ↑(xMul w (size (term (word (z - e))) (xBase M.R + xLog i)) / 67108864 + w / 549755813888 + 3)
    generalize size _ _ = a
    --> a : ℕ
    --> ⊢ ↑w * ((↑a / 67108864 + 2) / 1099511627776) + 1 ≤ ↑(xMul w a / 67108864 + w / 549755813888 + 3)
    have b := floor_spec (w * a) (1099511627776 * 67108864); have c := floor_spec w 549755813888
    --> b : ↑(w * a / (1099511627776 * 67108864)) ≤ ↑(w * a) / ↑(1099511627776 * 67108864) ∧ ↑(w * a) / ↑(1099511627776 * 67108864) ≤ ↑(w * a / (1099511627776 * 67108864)) + 1
    --> c : ↑(w / 549755813888) ≤ ↑w / ↑549755813888 ∧ ↑w / ↑549755813888 ≤ ↑(w / 549755813888) + 1
    rw [xMul_eq, Nat.div_div_eq_div_mul]; push_cast at b c ⊢; /-> c : ↑(w / 549755813888) ≤ ↑w / 549755813888 ∧ ↑w / 549755813888 ≤ ↑(w / 549755813888) + 1;  b : ↑(w * a / 73786976294838206464) ≤ ↑w * ↑a / 73786976294838206464 ∧ ↑w * ↑a / 73786976294838206464 ≤ ↑(w * a / 73786976294838206464) + 1  ⊢ ↑w * ((↑a / 67108864 + 2) / 1099511627776) + 1 ≤ ↑(w * a / 73786976294838206464) + ↑(w / 549755813888) + 3 -/ linarith
  have pt {i z} (hi : i / 4096 = u) (hz : z < xArea i) (t) : Sound t (t + 4)
      (fun d w c => twinM d (go d) term g1 (xBase M.R) ph (word e) m i t w c (xPoint i z)) (xGain i * ((G (point i z) + G (twin m (point i z))) / 2)) := by
    have h := mem hi hz
    --> h : In i (point i z)
    simp only [twinM, twin, (point_spec (by omega) hz).2, word_rot (h.1.trans (by simp))]
    split_ifs with c; swap; /-> c : ¬(m = 1 ∧ xPar 3 ≤ 1073741824 + rad (point i z))  ⊢ Sound t (t + 4) (fun d w c => pointM d (go d) term g1 (xBase M.R) ph i t w c (word (point i z) + xM - word e)) (↑(xGain i) * ((G (point i z) + G (point i z)) / 2)) -/ exact (one h t).mono (by ring)
    --> c : m = 1 ∧ xPar 3 ≤ 1073741824 + rad (point i z)
    --> ⊢ Sound t (t + 4) (fun d w c => pointM d (go d) term g1 (xBase M.R) ph i t (w / 2) (xLess (w / 2) (c / 2)) (word (point i z) + xM - word e) + 1 + (pointM d (go d) term g1 (xBase M.R) ph i (if c = 0 then t + 2 else t) (w / 2) (xLess (w / 2) (c / 2)) (word (rot (point i z)) + xM - word e) + 1) - xO) (↑(xGain i) * ((G (point i z) + G (rot (point i z))) / 2))
    exact (Sound.twins (t := t) (one h) (one (i := i) (z := rot (point i z)) (by simpa only [In, rad_rot, hm c.1] using h))).mono (by ring)
  let v (i : ℕ) := (∑ z ∈ range (xArea i), xGain i * ((G (point i z) + G (twin m (point i z))) / 2)) / xArea i
  have wv {i} (hi : i / 4096 = u) : xWidth i * v i / 1099511627776 = ∑ z ∈ range (xArea i), (G (point i z) + G (twin m (point i z))) / 2 := by
    simp only [v, xGain, sum_div, mul_sum]
    --> ⊢ ∑ i_1 ∈ range (xArea i), ↑(xWidth i) * (↑(1099511627776 * ↑(xArea i) / ↑(xWidth i)) * ((G (point i i_1) + G (twin m (point i i_1))) / 2) / ↑(xArea i)) / 1099511627776 = …
    refine sum_congr rfl fun z hz => ?_
    --> z : ℕ;  hz : z ∈ range (xArea i)
    --> ⊢ ↑(xWidth i) * (… * (… / 2) / ↑(xArea i)) / 1099511627776 = (G (point i z) + G (twin m (point i z))) / 2
    have := Nat.cast_ne_zero (R := ℂ) |>.2 (mem_range.1 hz).pos.ne'; have := Nat.cast_ne_zero (R := ℂ) |>.2 (width_pos (i := i) (by omega)).ne'
    --> this✝ : ↑(xArea i) ≠ 0;  this : ↑(xWidth i) ≠ 0
    push_cast; /-> ⊢ ↑(xWidth i) * (1099511627776 * ↑(xArea i) / ↑(xWidth i) * … / ↑(xArea i)) / 1099511627776 = … -/ field_simp
  refine ⟨_, ?_, fun t => sound_anchor v (by omega) (by simp [v, (last_tile (u := u) (by omega)).1]) (fun i hi t => ?_) fun s0 i hi => ?_⟩
  --> ⊢ HasSum … ((∑ i ∈ range 4096, ↑(xWidth (4096 * u + i)) * v (4096 * u + i)) / 1099511627776)
  · rw [sum_div, sum_congr rfl fun i hi => wv (by rw [mem_range] at hi; omega), ← (Equiv.subRight e).hasSum_iff]
    --> ⊢ HasSum (… ∘ ⇑(Equiv.subRight e)) (∑ i ∈ range 4096, ∑ z ∈ range (xArea (4096 * u + i)), (G (point (4096 * u + i) z) + G (twin m (point (4096 * u + i) z))) / 2)
    have s d (h : G d ≠ 0) := most_ne (k := k) (d := d) fun z => h <| by
      --> d : Site;  h : G d ≠ 0;  z : most k d = 0  ⊢ G d = 0
      have := hv d; rw [z, zero_mul] at this
      --> this : ‖F (d - e)‖ * pw ↑(xRoom k) ≤ 0
      simp [G, f, norm_le_zero_iff.1 (nonpos_of_mul_nonpos_left this (pw_pos _))]
    --> hs : s✝ = 0 → m ≠ 1 ∧ ∀ (D : Site), K D = 1;  s : ∀ (d : Site), G d ≠ 0 → rad d < 67108864
    have a := hasSum_tiles (u := u) (by omega) s
    --> a : HasSum (fun d => if par d = u % 2 then G d else 0) (∑ i ∈ range 4096, ∑ k ∈ range (xArea (4096 * u + i)), G (point (4096 * u + i) k))
    have t (d) : rad (twin m d) = rad d ∧ par (twin m d) = par d := by unfold twin; /-> ⊢ rad (if m = 1 ∧ xPar 3 ≤ 1073741824 + rad d then rot d else d) = rad d ∧ par (if m = 1 ∧ xPar 3 ≤ 1073741824 + rad d then rot d else d) = par d -/ split <;> simp [rad_rot]
    rw [(hasSum_tiles (u := u) (G := fun d => (G d + G (twin m d)) / 2) (by omega) fun d h => by
      --> d : Site;  h : (G d + G (twin m d)) / 2 ≠ 0  ⊢ rad d < 67108864
      by_cases z : G d = 0; exacts [(t d).1 ▸ s _ (by simpa [z] using h), s d z]).unique ((hasSum_twin m a).congr_fun fun d => by simp only [t]; /-> d : Site  ⊢ (if par d = u % 2 then (G d + G (twin m d)) / 2 else 0) = ((if par d = u % 2 then G d else 0) + if par d = u % 2 then G (twin m d) else 0) / 2 -/ split <;> simp)]
    --> ⊢ HasSum … (∑ i ∈ range 4096, ∑ k ∈ range (xArea (4096 * u + i)), G (point (4096 * u + i) k))
    exact a.congr_fun fun d => if_congr (by have := par_lt d; rw [Equiv.subRight_apply, par_sub]; omega) rfl rfl
  --> i : ℕ;  hi : i / 4096 = u;  t : ℕ
  --> ⊢ Sound t (t + 5) (fun x => tileM x (go x) term g1 g2 (xBase M.R) ph (word e) m i t) (v i)
  · unfold tileM; generalize ite (m = 1) xOff5 2048 = l; split_ifs with h
    --> l : ℕ;  h : i % 4096 < min 2048 l
    --> ⊢ Sound t (t + 5) (fun x w c => twinM x (go x) term g1 (xBase M.R) ph (word e) m i (t + 1) w c (xCorner i)) (v i)
    · have a := area_one (by omega) (h.trans_le (min_le_left ..))
      --> a : xArea i = 1
      exact (pt (z := 0) hi (by omega) (t + 1)).mono (by simp [v, a])
    --> l : ℕ;  h : ¬i % 4096 < min 2048 l
    --> ⊢ Sound t (t + 5) (fun x w c => pick x t w c (xArea i) (xRatio w c (g2 i)) fun z w c => twinM x (go x) term g1 (xBase M.R) ph (word e) m i (t + 1) w c (xPoint i z)) (v i)
    · exact .pick (ratio _) fun z hz => pt hi hz _
  --> t : ℕ;  s0 : s = 0;  i : ℕ;  hi : i < 2048
  --> ⊢ 1099511627776 + ↑(xWidth (4096 * u + i)) * (v (4096 * u + i)).re ≤ ↑(lastM term (xBase M.R) ph (word e) (4096 * u + i))
  obtain ⟨h1, h2⟩ : (4096 * u + i) / 4096 = u ∧ xArea (4096 * u + i) = 1 := ⟨by omega, area_one (by omega) (by omega)⟩
  generalize 4096 * u + i = i at h1 h2
  --> hi : i✝ < 2048;  h1 : i / 4096 = u;  h2 : xArea i = 1
  --> ⊢ 1099511627776 + ↑(xWidth i) * (v i).re ≤ ↑(lastM term (xBase M.R) ph (word e) i)
  obtain ⟨k1, k2, k3⟩ := key (mem (z := 0) h1 (by omega))
  --> k1 : rad (point i 0 - e) ≤ 67108864 + B;  k2 : word (point i 0) + xM - word e = word (point i 0 - e)
  --> k3 : ‖↑(xGain i) * f (point i 0)‖ ≤ 0.9999
  have g : 1 ≤ xGain i := by
    have := @upto_le _ (i + 1) (4096 * (u + 1)); have := @upto_le _ (4096 * u) i; have := @upto_urn _ u; have := @upto_urn _ (u + 1)
    --> this✝² : i + 1 ≤ 4096 * (u + 1) → 4096 * (u + 1) ≤ 434176 → xUpto (i + 1) ≤ xUpto (4096 * (u + 1))
    --> this✝¹ : 4096 * u ≤ i → i ≤ 434176 → xUpto (4096 * u) ≤ xUpto i
    --> this✝ : u < 107 → xUpto (4096 * u) = 1099511627776 * u
    --> this : u + 1 < 107 → xUpto (4096 * (u + 1)) = 1099511627776 * (u + 1)
    rw [xGain, h2, Nat.cast_one, mul_one]; /-> ⊢ 1 ≤ 1099511627776 / ↑(xWidth i) -/ exact (one_le_div (Nat.cast_pos.2 (width_pos (by omega)))).2 (mod_cast (by unfold xWidth; omega : xWidth i ≤ 1099511627776))
  grw [norm_mul, Complex.norm_of_nonneg (by positivity), ← g, one_mul] at k3
  --> k3 : ‖f (point i 0)‖ ≤ 0.9999
  have a := (ht _ k1).near (g := 0) (κ := 1) (by norm_num) (one_mul _).symm k3
  --> a : ‖F (point i 0 - e) / ↑(4294967296 * pw ↑(xBase M.R)) - I ^ (term (word (point i 0 - e)) % 4) * ↑(↑(size (term (word (point i 0 - e))) (xBase M.R + 0)) / 1099511627776)‖ ≤ (↑(size (term (word (point i 0 - e))) (xBase M.R + 0)) / 67108864 + 2) / 1099511627776
  have b := congrArg re (wv h1)
  --> b : (↑(xWidth i) * v i / 1099511627776).re = (∑ z ∈ range (xArea i), (G (point i z) + G (twin m (point i z))) / 2).re
  simp only [h2, sum_range_one, twin, (hs s0).1, false_and, if_false, add_self_div_two, G, f, (hs s0).2, (point_spec (i := i) (k := 0) (by omega) (by omega)).2, mul_one, div_ofNat_re, ← nsmul_eq_mul, re_nsmul, lastM, xCorner, k2, add_zero] at a b ⊢
  --> a : ‖… - … * ↑(↑(size (term (word (point i 0 - e))) (xBase M.R)) / 1099511627776)‖ ≤ (↑(size (term (word (point i 0 - e))) (xBase M.R)) / 67108864 + 2) / 1099511627776
  --> b : xWidth i • (v i).re / 1099511627776 = (I ^ ph * (F (point i 0 - e) / ↑(4294967296 * pw ↑(xBase M.R)))).re
  --> ⊢ 1099511627776 + xWidth i • (v i).re ≤ ↑(xRe 1099511627779 (ph + term (word (point i 0 - e)) % 4) (size (term (word (point i 0 - e))) (xBase M.R)) + size (term (word (point i 0 - e))) (xBase M.R) / 67108864)
  generalize size _ _ = y, term _ % 4 = S, F _ / _ = f at a b ⊢
  --> key : ∀ {i : ℕ} {d : Site}, In i d → rad (d - e) ≤ 67108864 + B ∧ word d + xM - word e = word (d - e) ∧ ‖↑(xGain i) * f✝ d‖ ≤ 0.9999
  --> k3 : ‖f✝ (point i 0)‖ ≤ 0.9999;  y S : ℕ;  f : ℂ
  --> a : ‖f - I ^ S * ↑(↑y / 1099511627776)‖ ≤ (↑y / 67108864 + 2) / 1099511627776
  --> b : xWidth i • (v i).re / 1099511627776 = (I ^ ph * f).re
  --> ⊢ 1099511627776 + xWidth i • (v i).re ≤ ↑(xRe 1099511627779 (ph + S) y + y / 67108864)
  have c := (re_le_norm _).trans ((norm_mul_le (I ^ ph) _).trans (mul_le_mul (b := 1) (by simp) a (by simp) (by simp)))
  --> c : (I ^ ph * (f - I ^ S * ↑(↑y / 1099511627776))).re ≤ 1 * ((↑y / 67108864 + 2) / 1099511627776)
  rw [mul_sub, sub_re, ← mul_assoc, ← pow_add, re_mul_ofReal] at c
  --> c : (I ^ ph * f).re - (I ^ (ph + S)).re * (↑y / 1099511627776) ≤ 1 * ((↑y / 67108864 + 2) / 1099511627776)
  have d := xRe_spec 1099511627779 (ph + S) y; have f := floor_spec y 67108864
  --> key : ∀ {i : ℕ} {d : Site}, In i d → rad (d - e) ≤ 67108864 + B ∧ word d + xM - word e = word (d - e) ∧ ‖↑(xGain i) * f✝¹ d‖ ≤ 0.9999
  --> k3 : ‖f✝¹ (point i 0)‖ ≤ 0.9999
  --> a : ‖f✝ - I ^ S * ↑(↑y / 1099511627776)‖ ≤ (↑y / 67108864 + 2) / 1099511627776
  --> b : xWidth i • (v i).re / 1099511627776 = (I ^ ph * f✝).re
  --> c : (I ^ ph * f✝).re - (I ^ (ph + S)).re * (↑y / 1099511627776) ≤ 1 * ((↑y / 67108864 + 2) / 1099511627776)
  --> d : ↑y * (I ^ (ph + S)).re ≤ ↑(xRe 1099511627779 (ph + S) y) - ↑1099511627779
  --> f : ↑(y / 67108864) ≤ ↑y / ↑67108864 ∧ ↑y / ↑67108864 ≤ ↑(y / 67108864) + 1
  push_cast at d f ⊢; /-> d : ↑y * (I ^ (ph + S)).re ≤ ↑(xRe 1099511627779 (ph + S) y) - 1099511627779;  f : ↑(y / 67108864) ≤ ↑y / 67108864 ∧ ↑y / 67108864 ≤ ↑(y / 67108864) + 1  ⊢ 1099511627776 + xWidth i • (v i).re ≤ ↑(xRe 1099511627779 (ph + S) y) + ↑(y / 67108864) -/ linarith

theorem hitsM_eq {D : Site} {k : ℕ} (h : ∀ i < M.R / 16 % 16, rad D + rad (M.γ i) < 1073741824) {f a b} (hk : k ≤ M.R / 16 % 16)
    (e : ∀ i < M.R / 16 % 16, f i = word (M.γ i) ∧ a i = M.a i ∧ b i = M.b i) : hitsM (M.R / 16 % 16) f a b (word D) k = M.hits D k := by
  rw [hitsM, show ∀ f, six f = (List.range' 0 6).foldr f 0 from fun _ => rfl]
  --> ⊢ List.foldr (fun i x => if k ≤ i then 0 else if xHit ((word D + if M.R / 16 % 16 ≤ i then 0 else f i) - xM) (if M.R / 16 % 16 ≤ i then 0 else a i) (if M.R / 16 % 16 ≤ i then 0 else b i) ≠ 0 then 1 else x) 0 (List.range' 0 6) = M.hits D k
  suffices ∀ n j, j + n = 6 → M.hits D (min j k) = 0 → (List.range' j n).foldr _ 0 = M.hits D k from this 6 0 rfl (by simp [Move.hits])
  --> ⊢ ∀ (n j : ℕ), j + n = 6 → M.hits D (min j k) = 0 → List.foldr … 0 (List.range' j n) = M.hits D k
  intro n; induction n with
  --> ⊢ ∀ (j : ℕ), j + 0 = 6 → M.hits D (min j k) = 0 → List.foldr … 0 (List.range' j 0) = M.hits D k
  | zero => intro j _ z; rw [min_eq_right (by have := M.ok.2.1; omega)] at z; /-> j : ℕ;  a✝ : j + 0 = 6;  z : M.hits D k = 0 -/ exact z.symm
  | succ n ih =>
    --> n : ℕ
    --> ih : ∀ (j : ℕ), j + n = 6 → M.hits D (min j k) = 0 → List.foldr (fun i x => if k ≤ i then 0 else if xHit ((word D + if M.R / 16 % 16 ≤ i then 0 else f i) - xM) (if M.R / 16 % 16 ≤ i then 0 else a i) (if M.R / 16 % 16 ≤ i then 0 else b i) ≠ 0 then 1 else x) 0 (List.range' j n) = M.hits D k
    --> ⊢ ∀ (j : ℕ), j + (n + 1) = 6 → M.hits D (min j k) = 0 → List.foldr … 0 (List.range' j (n + 1)) = M.hits D k
    intro j _ z
    --> j : ℕ;  a✝ : j + (n + 1) = 6;  z : M.hits D (min j k) = 0
    rw [List.range'_succ, List.foldr_cons]
    --> ⊢ (if k ≤ j then 0 else if xHit ((word D + if M.R / 16 % 16 ≤ j then 0 else f j) - xM) (if M.R / 16 % 16 ≤ j then 0 else a j) (if M.R / 16 % 16 ≤ j then 0 else b j) ≠ 0 then 1 else List.foldr … 0 (List.range' (j + 1) n)) = M.hits D k
    by_cases c : k ≤ j; /-> c : k ≤ j -/ rw [if_pos c, ← z, min_eq_right c]
    --> c : ¬k ≤ j
    have l : j < M.R / 16 % 16 := by omega
    have := h j l
    --> this : rad D + rad (M.γ j) < 1073741824
    simp only [c, l.not_ge, if_false, e j l, word_add (d := D) (e := M.γ j) (by omega) (by omega)]
    --> ⊢ (if xHit (word (D + M.γ j)) (M.a j) (M.b j) ≠ 0 then 1 else …) = M.hits D k
    have s := xHit_spec ((rad_add_le ..).trans_lt this) (M.a j) (M.b j)
    --> s : xHit (word (D + M.γ j)) (M.a j) (M.b j) ≠ 0 ↔ Near (M.a j) (M.b j) (D + M.γ j)
    split_ifs with x; /-> x : xHit (word (D + M.γ j)) (M.a j) (M.b j) ≠ 0  ⊢ 1 = M.hits D k -/ exact (if_pos ⟨j, by omega, s.1 x⟩).symm
    --> x : ¬xHit (word (D + M.γ j)) (M.a j) (M.b j) ≠ 0  ⊢ … = M.hits D k
    refine ih _ (by omega) ?_
    --> ⊢ M.hits D (min (j + 1) k) = 0
    rw [min_eq_left (by omega)] at z ⊢; have := M.hits_succ j D; /-> z : M.hits D j = 0;  this : M.hits D (j + 1) = M.hits D j ∨ M.hits D (j + 1) = 1 ∧ M.hits D j = 0 ∧ Near (M.a j) (M.b j) (D + M.γ j)  ⊢ M.hits D (j + 1) = 0 -/ grind only

omit X [Small] in
set_option maxHeartbeats 1000000 in
theorem costM_eq {D : Site} {r : ℕ} {e} (hr : r < xContacts M.R + min (M.R % 16) 2) (h : ∀ i < M.R % 16, xWord (word D + e i - xM) = lineWord (D + M.δ i)) :
    costM M.z (M.R % 16) (xContacts M.R) e r (word D) = M.cost r D := by
  have : M.R % 16 ≤ 12 := by have := M.kinds; omega
  simp only [Move.cost, Move.own, Move.other, costM, xFour, xMore, share]
  generalize M.R % 16 = m, xWord = W, lineWord = L, xShare = S, word D = x, 17592186044416 = n at *
  --> m : ℕ;  W : ℕ → ℕ;  L : Site → ℕ;  S : ℕ → ℕ;  x n : ℕ;  hr : r < xContacts M.R + min m 2
  --> h : ∀ i < m, W (x + e i - xM) = L (D + M.δ i);  this : m ≤ 12  ⊢ (long)
  by_cases c : r ≤ xContacts M.R <;> simp only [c, ↓reduceIte] <;> interval_cases m <;>
    simp only [↓reduceIte, Nat.reduceLeDiff, Nat.reduceEqDiff, Nat.reduceSub, Nat.reduceAdd, Nat.reduceLT, h, sum_range_succ, sum_range_zero] <;> omega

include hB hgo hs in
theorem sound_geo {line gap a b own rule g} (hl : ∀ i < M.R % 16, rad (M.δ i) ≤ B ∧ line i = word (M.δ i))
    (hp : ∀ i < M.R / 16 % 16, rad (M.γ i) ≤ B ∧ gap i = word (M.γ i) ∧ a i = M.a i ∧ b i = M.b i)
    (hz : M.z = if 1 < M.R % 16 then xClose (word (M.δ 0 - M.δ (M.R % 16 - 1))) else 0) :
    Sound 0 16777216 (fun d => geoM d (go d) g1 g2 ph line gap a b own M.R s rule g) ((∑' D, if par D = 0 then
      I ^ ph * ((∑ r ∈ range (xContacts M.R + min (M.R % 16) 2), M.val r D) / (4294967296 * pw (xBase M.R) : ℝ) * K D) else 0) / (xContacts M.R + min (M.R % 16) 2 : ℕ)) := by
  have hP : xContacts M.R ≤ M.R / 16 % 16 := by have := M.kinds; omega
  unfold geoM; extract_lets L E z e term
  --> L E z : ℕ;  e : ℕ → ℕ;  term : ℕ → ℕ → ℕ
  --> ⊢ Sound 0 16777216 (fun d w c => anchorsM d (fun r => anchorM d (tileM d (go d) (term r) g1 g2 (xBase M.R) ph (e r) (xKind M.R)) (lastM (term r) (xBase M.R) ph (e r)) s ((2 * if r < xContacts M.R then 0 else xKind M.R + z) + (e r + e r / 4294967296) % 2) (own r)) (if z = 0 then xContacts M.R + min (M.R % 16) 2 else 1) rule g w c) …
  replace hz : z = M.z := hz ▸ ite_congr rfl (fun m => by
    --> m : 1 < M.R % 16  ⊢ xClose (E + xM - L) = xClose (word (M.δ 0 - M.δ (M.R % 16 - 1)))
    have a := hl (M.R % 16 - 1) (by omega); have b := hl 0 (by omega)
    --> hp : ∀ i < M.R / 16 % 16, rad (M.γ i) ≤ B ∧ gap i = word (M.γ i) ∧ a✝ i = M.a i ∧ b✝ i = M.b i
    --> a : rad (M.δ (M.R % 16 - 1)) ≤ B ∧ line (M.R % 16 - 1) = word (M.δ (M.R % 16 - 1))
    --> b : rad (M.δ 0) ≤ B ∧ line 0 = word (M.δ 0)
    rw [show L = _ from if_neg (by omega), show E = _ from if_neg (by omega), a.2, b.2, word_sub (by omega) (by omega)]) fun _ => rfl
  clear_value z; subst hz
  --> ⊢ Sound 0 16777216 (fun d w c => anchorsM d (fun r => anchorM d … … s ((2 * if r < xContacts M.R then 0 else xKind M.R + M.z) + (e r + e r / 4294967296) % 2) (own r)) (if M.z = 0 then xContacts M.R + min (M.R % 16) 2 else 1) rule g w c) …
  have hA {r} (h : r < if M.z = 0 then xContacts M.R + min (M.R % 16) 2 else 1) : r < xContacts M.R + min (M.R % 16) 2 ∧ (M.z = 0 ∨ r = 0) := by
    have := M.close.imp_right (·.1); /-> this : M.z = 0 ∨ 1 < M.R % 16 -/ split at h <;> omega
  have he {r} (hr : r < xContacts M.R + min (M.R % 16) 2) : rad (M.anchor r) ≤ B ∧ e r = word (M.anchor r) := by
    simp only [e, L, E, Move.anchor, Move.own]; /-> ⊢ rad (if r < xContacts M.R then M.γ r else M.δ (if r ≤ xContacts M.R then M.R % 16 - 1 else 0)) ≤ B ∧ (if r < xContacts M.R then gap r else if r ≤ xContacts M.R then if M.R % 16 ≤ 0 then 0 else line (M.R % 16 - 1) else if M.R % 16 ≤ 0 + 1 then 0 else line 0) = word (if r < xContacts M.R then M.γ r else M.δ (if r ≤ xContacts M.R then M.R % 16 - 1 else 0)) -/ split_ifs <;> first | omega | exact hl _ (by omega) | exact (hp _ (by omega)).imp_right (·.1)
  choose! v h1 h2 using fun r hr => sound_share M (g1 := g1) (g2 := g2) (ph := ph) (own := own r) (term := term r) hB hgo hs (hA hr).1 (hA hr).2 (he (hA (r := r) hr).1).1 fun D hD => by
    --> r : ℕ;  hr : r < if M.z = 0 then xContacts M.R + min (M.R % 16) 2 else 1;  D : Site
    --> hD : rad D ≤ 67108864 + B  ⊢ Has 38 (term r (word D)) (M.val r D)
    replace hr := (hA hr).1
    --> hr : r < xContacts M.R + min (M.R % 16) 2
    have a {k} (hk) := hitsM_eq M (D := D) (k := k) (fun i hi => by have := (hp i hi).1; omega) hk fun i hi => (hp i hi).2
    --> hp : ∀ i < M.R / 16 % 16, rad (M.γ i) ≤ B ∧ gap i = word (M.γ i) ∧ a✝ i = M.a i ∧ b i = M.b i
    --> a : ∀ {k : ℕ}, k ≤ M.R / 16 % 16 → hitsM (M.R / 16 % 16) gap a✝ b (word D) k = M.hits D k
    have b := costM_eq M (D := D) (r := r) (e := line) hr fun i hi => by
      --> i : ℕ;  hi : i < M.R % 16  ⊢ xWord (word D + line i - xM) = lineWord (D + M.δ i)
      have := hl i hi; /-> this : rad (M.δ i) ≤ B ∧ line i = word (M.δ i) -/ rw [this.2, word_add (by omega) (by omega), xWord_word ((rad_add_le ..).trans_lt (by omega))]
    --> hp : ∀ i < M.R / 16 % 16, rad (M.γ i) ≤ B ∧ gap i = word (M.γ i) ∧ a✝ i = M.a i ∧ b✝ i = M.b i
    --> a : ∀ {k : ℕ}, k ≤ M.R / 16 % 16 → hitsM (M.R / 16 % 16) gap a✝ b✝ (word D) k = M.hits D k
    --> b : costM M.z (M.R % 16) (xContacts M.R) line r (word D) = M.cost r D
    convert M.has_term r D using 1
    --> ⊢ term r (word D) = M.term r (M.hits D) (M.cost r D)
    by_cases c : r < xContacts M.R <;> simp (disch := omega) only [term, Move.term, Move.Dead, Move.Mine, b, c, a, if_true, if_false]
  --> v : ℕ → ℂ
  --> h1 : ∀ r < if M.z = 0 then xContacts M.R + min (M.R % 16) 2 else 1, HasSum (fun D => if par D = 0 then I ^ ph * (M.val r D / ↑(4294967296 * pw ↑(xBase M.R)) * K D) else 0) (v r)
  --> h2 : ∀ r < if M.z = 0 then xContacts M.R + min (M.R % 16) 2 else 1, ∀ (t : ℕ), Sound t (t + 2097152) (fun d => anchorM d (tileM d (go d) (term r) g1 g2 (xBase M.R) ph (word (M.anchor r)) (xKind M.R)) (lastM (term r) (xBase M.R) ph (word (M.anchor r))) s (2 * M.kind r + par (M.anchor r)) (own r) t) (v r)
  have := hasSum_sum fun r hr => h1 r (mem_range.1 hr)
  --> this : HasSum (fun b => ∑ i ∈ range (if M.z = 0 then xContacts M.R + min (M.R % 16) 2 else 1), if par b = 0 then I ^ ph * (M.val i b / ↑(4294967296 * pw ↑(xBase M.R)) * K b) else 0) (∑ i ∈ range (if M.z = 0 then xContacts M.R + min (M.R % 16) 2 else 1), v i)
  simp only [sum_ite_irrel, sum_const_zero, ← mul_sum, ← sum_mul, ← sum_div] at this
  --> this : HasSum (fun b => if par b = 0 then I ^ ph * ((∑ i ∈ …, M.val i b) / ↑(4294967296 * pw ↑(xBase M.R)) * K b) else 0) …
  refine (sound_anchors (v := v) (fun r hr t => ?_) (by have := M.ok.2.1; split <;> omega)).mono ?_
  --> r : ℕ;  hr : r < if M.z = 0 then xContacts M.R + min (M.R % 16) 2 else 1;  t : ℕ
  --> ⊢ Sound t (t + 2097152) (fun x => anchorM x (tileM x (go x) (term r) g1 g2 (xBase M.R) ph (e r) (xKind M.R)) … s … (own r) t) (v r)
  · replace he := he (hA hr).1
    --> he : rad (M.anchor r) ≤ B ∧ e r = word (M.anchor r)
    rw [he.2, word_par (by omega)]; /-> ⊢ Sound t (t + 2097152) (fun x => anchorM x (tileM x (go x) (term r) g1 g2 (xBase M.R) ph (word (M.anchor r)) (xKind M.R)) (lastM (term r) (xBase M.R) ph (word (M.anchor r))) s (… + par (M.anchor r)) (own r) t) (v r) -/ exact h2 r hr t
  --> ⊢ (∑ r ∈ range …, v r) / ↑(if M.z = 0 then xContacts M.R + min (M.R % 16) 2 else 1) = … / ↑(xContacts M.R + min (M.R % 16) 2)
  rw [← this.tsum_eq]; split_ifs with c; /-> c : M.z = 0  ⊢ (∑' (b : Site), if par b = 0 then I ^ ph * ((∑ x ∈ …, M.val x b) / ↑(4294967296 * pw ↑(xBase M.R)) * K b) else 0) / ↑(xContacts M.R + min (M.R % 16) 2) = (∑' (D : Site), if par D = 0 then I ^ ph * ((∑ r ∈ range (xContacts M.R + min (M.R % 16) 2), M.val r D) / ↑(4294967296 * pw ↑(xBase M.R)) * K D) else 0) / ↑(xContacts M.R + min (M.R % 16) 2) -/ rfl
  --> c : ¬M.z = 0
  --> ⊢ (∑' (b : Site), if par b = 0 then I ^ ph * ((∑ x ∈ range 1, M.val x b) / ↑(4294967296 * pw ↑(xBase M.R)) * K b) else 0) / ↑1 = …
  have m := (M.close.resolve_left c).1
  --> m : 1 < M.R % 16
  have k := M.kinds.resolve_right (by omega)
  --> k : M.R < 2097152 ∧ xContacts M.R = 0 ∧ xKind M.R = min (M.R % 16) 2 ∧ 0 < M.R % 16 ∧ M.R % 16 ≤ 12
  have e D : M.val 1 D = M.val 0 D := by simp [Move.val, Move.Dead, Move.lines, k, pw_share c]
  simp only [show xContacts M.R + min (M.R % 16) 2 = 2 by omega, sum_range_succ, sum_range_zero, e, ← tsum_div_const]
  --> ⊢ ∑' (x : Site), (if par x = 0 then I ^ ph * ((0 + M.val 0 x) / ↑(4294967296 * pw ↑(xBase M.R)) * K x) else 0) / ↑1 = ∑' (x : Site), (if par x = 0 then I ^ ph * ((0 + M.val 0 x + M.val 0 x) / ↑(4294967296 * pw ↑(xBase M.R)) * K x) else 0) / ↑2
  exact tsum_congr fun D => by split <;> ring

/-- The lines from end `e` on, in one coordinate. -/
def Code (N e X : ℕ) (z : ℕ → ℤ) : Prop :=
  (∀ l, e ≤ 2 * l → 2 * l < N → (X / 16 ^ (l - e / 2) % 16 : ℕ) = 7 + z (2 * l + 1) - z (2 * l)) ∧ (e % 2 = 1 → X % 16 < 8 ∧ (X % 16 : ℕ) = z e)

def goM (d : Draw) (t s w c ph G p X Y : ℕ) (o q : ℕ → ℕ) : ℕ := if s = 0 then xRe xO ph w else five% (five% (xGeo (s - 1) (part d t) w c ph G p X Y) o) q

omit X [Small] in
theorem xGeo_eq (s ph G p X Y w c : ℕ) (o q : ℕ → ℕ) {R} (h : xStep (4 * p + s) = R) : let P k := xPair (16 * p + (R / 4096 % 16 + k))
    ∃ (G1 : ℕ → ℕ) (g1 g2 own rule g : _), ∀ d, five% (five% (xGeo s d w c ph G p X Y) o) q =
    geoM d (fun i t w c ph D => goM d t s w c ph (G1 i) p X Y (fun t => if R / 65536 / 2 ^ t % 2 = 1 then D + o t - xM else o t) q) g1 g2 ph
      (fun k => five% (xLine p (R / 256 % 16 + k) X Y) o) (fun k => five% (xGap (P k)) o) (fun k => five% (xArg (P k % 8)) q)
      (fun k => five% (xArg (P k / 8)) q) own R s rule g w c := by
  let line k := five% (xLine p (R / 256 % 16 + k) X Y) o
  let g := xLevel s G (R % 16) (if R % 16 ≤ 0 then 0 else line (R % 16 - 1)) (if R % 16 ≤ 0 + 1 then 0 else line 0)
  let far i := if s = 0 then 0 else G / 281474976710656 * (if R % 16 = 1 then 1 else 0) + xFar i
  let rule := xDesign s w c g ((if 2 < R % 16 then min (R % 16 + 1) 7 else xKind R) +
    8 * min (if 1 < R % 16 then xClose ((if R % 16 ≤ 0 + 1 then 0 else line 0) + xM - if R % 16 ≤ 0 then 0 else line (R % 16 - 1)) else 0) 1)
  refine ⟨fun i => G % 281474976710656 + 281474976710656 * far i, fun i => (if s = 0 then 0 else G / pTwo (12 * s - 12) % 4096 + xOff0) + far i,
    fun i => if R % 16 = 1 then g + xFar i + xOff1 else 0, fun r => if r < xContacts R * (R % 16) then xDesign s w c (g + xPar 2) 0 else rule, rule, g + xOff2, fun d => ?_⟩
  --> d : Draw  ⊢ (long)
  subst h; rw [xGeo.eq_def]; kernel_rfl

theorem sound_go {p U V : ℕ} {q : ℕ → ℕ} {z : ℕ → Site} (hp : p < xPlans) (hz : Code (xEnds p) 0 U (z · |>.1) ∧ Code (xEnds p) 0 V (z · |>.2)) (hs : s ≤ xC p - 1)
    (hB : (67108872 + B) * 2 ^ s ≤ 1100000000) {o : ℕ → Site} {O : ℕ → ℕ} (ho : ∀ t, O t = word (o t) ∧ rad (o t) ≤ B ∧ ∀ u, rad (o t - o u) ≤ B) (t ph G : ℕ) :
    Sound t (t + 1) (goM · t s · · ph G p U V O q) (I ^ ph * (place p q z s o / xCapital p s)) := by
  induction s generalizing B o O t ph G with
  --> hs : 0 ≤ xC p - 1;  hB : (67108872 + B) * 2 ^ 0 ≤ 1100000000
  --> ⊢ Sound t (t + 1) (fun x1 x2 x3 => goM x1 t 0 x2 x3 ph G p U V O q) (I ^ ph * (place p q z 0 o / ↑(xCapital p 0)))
  | zero => exact (Sound.re ph).mono (t' := t) (T' := t) (by simp [place, xCapital])
  | succ s ih =>
  --> ih : ∀ {B : ℕ}, s ≤ xC p - 1 → (67108872 + B) * 2 ^ s ≤ 1100000000 → ∀ {o : ℕ → Site} {O : ℕ → ℕ}, (∀ (t : ℕ), O t = word (o t) ∧ rad (o t) ≤ B ∧ ∀ (u : ℕ), rad (o t - o u) ≤ B) → ∀ (t ph G : ℕ), Sound t (t + 1) (fun x1 x2 x3 => goM x1 t s x2 x3 ph G p U V O q) (I ^ ph * (place p q z s o / ↑(xCapital p s)))
  --> hs : s + 1 ≤ xC p - 1;  hB : (67108872 + B) * 2 ^ (s + 1) ≤ 1100000000
  --> ⊢ Sound t (t + 1) (fun x1 x2 x3 => goM x1 t (s + 1) x2 x3 ph G p U V O q) (I ^ ph * (place p q z (s + 1) o / ↑(xCapital p (s + 1))))
  obtain ⟨h1, h2, h3, h4, h7, h5, h6⟩ := X.out.2.1 p hp s hs
  --> h1 : 0 < xStep (4 * p + s) / 16 % 16;  h2 : xStep (4 * p + s) / 16 % 16 ≤ 6
  --> h3 : if xStep (4 * p + s) < 2097152 then 0 < xStep (4 * p + s) % 16 ∧ xStep (4 * p + s) % 16 ≤ 12 else xStep (4 * p + s) % 16 ≤ 1
  --> h4 : 2 * (xStep (4 * p + s) / 256 % 16 + xStep (4 * p + s) % 16) ≤ xEnds p
  --> h7 : 0 < s ∨ xKind (xStep (4 * p + s)) ≠ 1
  --> h5 : ∀ k < xStep (4 * p + s) % 16, ∀ e < 2, xMoves (xStep (4 * p + s)) (xEnd (32 * p + (2 * (xStep (4 * p + s) / 256 % 16 + k) + e)) % 8) = e
  --> h6 : ∀ k < xStep (4 * p + s) / 16 % 16, xMoves (xStep (4 * p + s)) (xPair (16 * p + (xStep (4 * p + s) / 4096 % 16 + k)) % 8) = 0 ∧ xMoves (xStep (4 * p + s)) (xPair (16 * p + (xStep (4 * p + s) / 4096 % 16 + k)) / 8) = 1
  rw [place, xCapital, prod_range_succ, ← xCapital]
  --> ⊢ Sound t (t + 1) … (I ^ ph * ((∑' (D : Site), if par D = 0 then factor p q (xStep (4 * p + s)) z (shift (xStep (4 * p + s)) o D) * place p q z s (shift (xStep (4 * p + s)) o D) else 0) / ↑(xCapital p s * (↑(xContacts (xStep (4 * p + s)) + min (xStep (4 * p + s) % 16) 2) * (4294967296 * pMass 0 (xBase (xStep (4 * p + s))))))))
  generalize hR : xStep (4 * p + s) = R at *
  --> R : ℕ;  hR : xStep (4 * p + s) = R;  h1 : 0 < R / 16 % 16;  h2 : R / 16 % 16 ≤ 6
  --> h3 : if R < 2097152 then 0 < R % 16 ∧ R % 16 ≤ 12 else R % 16 ≤ 1
  --> h4 : 2 * (R / 256 % 16 + R % 16) ≤ xEnds p;  h7 : 0 < s ∨ xKind R ≠ 1
  --> h5 : ∀ k < R % 16, ∀ e < 2, xMoves R (xEnd (32 * p + (2 * (R / 256 % 16 + k) + e)) % 8) = e
  --> h6 : ∀ k < R / 16 % 16, xMoves R (xPair (16 * p + (R / 4096 % 16 + k)) % 8) = 0 ∧ xMoves R (xPair (16 * p + (R / 4096 % 16 + k)) / 8) = 1
  --> ⊢ Sound t (t + 1) … (I ^ ph * ((∑' (D : Site), if par D = 0 then factor p q R z (shift R o D) * place p q z s (shift R o D) else 0) / ↑(xCapital p s * (↑(xContacts R + min (R % 16) 2) * (4294967296 * pMass 0 (xBase R))))))
  have b : B < 490000000 := by grw [pow_succ, ← Nat.one_le_two_pow] at hB; /-> hB : (67108872 + B) * (1 * 2) ≤ 1100000000 -/ omega
  have mv {t e} (h : xMoves R t = e) (he : e < 2) : t < 5 ∧ R / 65536 / 2 ^ t % 2 = e := by unfold xMoves at h; /-> h : (if t < 5 then R / 65536 / 2 ^ t % 2 else 2) = e -/ split at h <;> omega
  replace h5 k hk := And.intro (mv (h5 k hk 0 two_pos) two_pos) (mv (h5 k hk 1 one_lt_two) one_lt_two)
  --> h5 : ∀ k < R % 16, (xEnd (32 * p + (2 * (R / 256 % 16 + k) + 0)) % 8 < 5 ∧ R / 65536 / 2 ^ (xEnd (32 * p + (2 * (R / 256 % 16 + k) + 0)) % 8) % 2 = 0) ∧ xEnd (32 * p + (2 * (R / 256 % 16 + k) + 1)) % 8 < 5 ∧ R / 65536 / 2 ^ (xEnd (32 * p + (2 * (R / 256 % 16 + k) + 1)) % 8) % 2 = 1
  replace h6 k hk := And.intro (mv (h6 k hk).1 two_pos) (mv (h6 k hk).2 one_lt_two)
  --> h6 : ∀ k < R / 16 % 16, (… % 8 < 5 ∧ R / 65536 / 2 ^ (… % 8) % 2 = 0) ∧ xPair (16 * p + (R / 4096 % 16 + k)) / 8 < 5 ∧ R / 65536 / 2 ^ (xPair (16 * p + (R / 4096 % 16 + k)) / 8) % 2 = 1
  simp only [add_zero] at h5
  --> h5 : ∀ k < R % 16, (xEnd (32 * p + 2 * (R / 256 % 16 + k)) % 8 < 5 ∧ R / 65536 / 2 ^ (xEnd (32 * p + 2 * (R / 256 % 16 + k)) % 8) % 2 = 0) ∧ …
  let P k := xPair (16 * p + (R / 4096 % 16 + k))
  let δ k := line p z o (R / 256 % 16 + k)
  have hl (k) (hk : k < R % 16) : rad (δ k) ≤ B + 8 ∧ five% (xLine p (R / 256 % 16 + k) U V) O = word (δ k) := by
    have x := hz.1.1 (R / 256 % 16 + k) (by simp) (by omega); have y := hz.2.1 (R / 256 % 16 + k) (by simp) (by omega)
    --> x : ↑(U / 16 ^ (R / 256 % 16 + k - 0 / 2) % 16) = 7 + (fun x => (z x).1) (2 * (R / 256 % 16 + k) + 1) - (fun x => (z x).1) (2 * (R / 256 % 16 + k))
    --> y : ↑(V / 16 ^ (R / 256 % 16 + k - 0 / 2) % 16) = 7 + (fun x => (z x).2) (2 * (R / 256 % 16 + k) + 1) - (fun x => (z x).2) (2 * (R / 256 % 16 + k))
    simp only [δ, xLine, xArg_eq O, h5 k hk, line, pTwo_eq, pow_mul, Nat.zero_div, tsub_zero, Nat.reducePow] at x y ⊢
    --> x : ↑(U / 16 ^ (R / 256 % 16 + k) % 16) = 7 + (z (2 * (R / 256 % 16 + k) + 1)).1 - (z (2 * (R / 256 % 16 + k))).1
    --> y : ↑(V / 16 ^ (R / 256 % 16 + k) % 16) = 7 + (z (2 * (R / 256 % 16 + k) + 1)).2 - (z (2 * (R / 256 % 16 + k))).2
    --> ⊢ (long)
    generalize xEnd (_ + (_ + 1)) % 8 = t, z (_ + 1) = z1 at x y ⊢
    --> z1 : Site;  x : ↑(U / 16 ^ (R / 256 % 16 + k) % 16) = 7 + z1.1 - (z (2 * (R / 256 % 16 + k))).1
    --> y : ↑(V / 16 ^ (R / 256 % 16 + k) % 16) = 7 + z1.2 - (z (2 * (R / 256 % 16 + k))).2
    --> ⊢ rad (o t + z1 - (o (xEnd (32 * p + 2 * (R / 256 % 16 + k)) % 8) + z (2 * (R / 256 % 16 + k)))) ≤ B + 8 ∧ O t + U / 16 ^ (R / 256 % 16 + k) % 16 + 4294967296 * (V / 16 ^ (R / 256 % 16 + k) % 16) + (xM - 30064771079) - O (xEnd (32 * p + 2 * (R / 256 % 16 + k)) % 8) = word (o t + z1 - (o (xEnd (32 * p + 2 * (R / 256 % 16 + k)) % 8) + z (2 * (R / 256 % 16 + k))))
    generalize xEnd _ % 8 = u, z _ = z0, U / _ = U, V / _ = V at x y ⊢
    --> hz : (Code (xEnds p) 0 U✝ fun x => (z x).1) ∧ Code (xEnds p) 0 V✝ fun x => (z x).2
    --> ih : ∀ {B : ℕ}, s ≤ xC p - 1 → (67108872 + B) * 2 ^ s ≤ 1100000000 → ∀ {o : ℕ → Site} {O : ℕ → ℕ}, … → ∀ (t ph G : ℕ), Sound t (t + 1) (fun x1 x2 x3 => goM x1 t s x2 x3 ph G p U✝ V✝ O q) …
    --> u : ℕ;  z0 : Site;  x : ↑(U % 16) = 7 + z1.1 - z0.1;  y : ↑(V % 16) = 7 + z1.2 - z0.2
    --> ⊢ rad (o t + z1 - (o u + z0)) ≤ B + 8 ∧ O t + U % 16 + 4294967296 * (V % 16) + (xM - 30064771079) - O u = word (o t + z1 - (o u + z0))
    obtain ⟨a1, a2, a3⟩ := ho t; obtain ⟨b1, b2, -⟩ := ho u
    --> a1 : O t = word (o t);  a2 : rad (o t) ≤ B;  a3 : ∀ (u : ℕ), rad (o t - o u) ≤ B
    --> b1 : O u = word (o u);  b2 : rad (o u) ≤ B
    replace a1 := a1 ▸ cast_word (d := o t) (by omega); replace b1 := b1 ▸ cast_word (d := o u) (by omega)
    --> a1 : ↑(O t) = 1073741824 + (o t).1 + 4294967296 * (1073741824 + (o t).2)
    --> b1 : ↑(O u) = 1073741824 + (o u).1 + 4294967296 * (1073741824 + (o u).2)
    have m := xM_eq; clear * - a1 b1 a3 x y m
    --> m : xM = 4611686019501129728
    refine ⟨by grw [add_sub_add_comm, rad_add_le, a3, Nat.le_of_lt_succ (n := 8) (rad_lt.2 (by simp; omega))], ?_⟩
    --> ⊢ O t + U % 16 + 4294967296 * (V % 16) + (xM - 30064771079) - O u = word (o t + z1 - (o u + z0))
    simp only [word, Prod.fst_sub, Prod.snd_sub, Prod.fst_add, Prod.snd_add]; /-> ⊢ … = (1073741824 + ((o t).1 + z1.1 - ((o u).1 + z0.1)) + 4294967296 * (1073741824 + ((o t).2 + z1.2 - ((o u).2 + z0.2)))).toNat -/ omega
  let M : Move := ⟨R, if 1 < R % 16 then xClose (word (δ 0 - δ (R % 16 - 1))) else 0, δ, fun k => o (P k / 8) - o (P k % 8), fun k => q (P k % 8), fun k => q (P k / 8), ⟨h1, h2, h3⟩, by
    --> ⊢ (if 1 < R % 16 then xClose (word (δ 0 - δ (R % 16 - 1))) else 0) = 0 ∨ 1 < R % 16 ∧ (2 ≤ if 1 < R % 16 then xClose (word (δ 0 - δ (R % 16 - 1))) else 0) ∧ (if 1 < R % 16 then xClose (word (δ 0 - δ (R % 16 - 1))) else 0) < 51 ∧ δ 0 - δ (R % 16 - 1) = off (2 + if 1 < R % 16 then xClose (word (δ 0 - δ (R % 16 - 1))) else 0)
    split_ifs with m; swap; /-> m : ¬1 < R % 16  ⊢ 0 = 0 ∨ 1 < R % 16 ∧ 2 ≤ 0 ∧ 0 < 51 ∧ δ 0 - δ (R % 16 - 1) = off (2 + 0) -/ exact .inl rfl
    --> m : 1 < R % 16  ⊢ … = 0 ∨ 1 < R % 16 ∧ 2 ≤ … ∧ … < 51 ∧ δ 0 - δ (R % 16 - 1) = off (2 + …)
    have := hl 0; have := hl (R % 16 - 1)
    --> this✝ : 0 < R % 16 → rad (δ 0) ≤ B + 8 ∧ xLine p (R / 256 % 16 + 0) U V (O 0) (O 1) (O 2) (O 3) (O 4) = word (δ 0)
    --> this : R % 16 - 1 < R % 16 → rad (δ (R % 16 - 1)) ≤ B + 8 ∧ xLine p (R / 256 % 16 + (R % 16 - 1)) U V (O 0) (O 1) (O 2) (O 3) (O 4) = word (δ (R % 16 - 1))
    exact (xClose_spec ((rad_sub_le ..).trans_lt (by omega)) rfl).imp_right (⟨m, ·⟩)⟩
  refine Sound.part (t' := 0) (T' := 16777216) (F := fun d w c => five% (five% (xGeo s d w c ph G p U V) O) q) (.of_forall fun w c => ?_) t
  --> w c : ℕ
  --> ⊢ ∃ G_1, (∀ (d : Draw), xGeo s d w c ph G p U V (O 0) (O 1) (O 2) (O 3) (O 4) (q 0) (q 1) (q 2) (q 3) (q 4) = G_1 d w c) ∧ Sound 0 16777216 G_1 …
  obtain ⟨G1, g1, g2, own, rule, g, e⟩ := xGeo_eq s ph G p U V w c O q hR
  --> G1 g1 g2 own : ℕ → ℕ;  rule g : ℕ
  refine ⟨fun d => geoM d _ g1 g2 ph _ _ _ _ own R s rule g, e, (sound_geo M (B := B + 8) (K := fun D => place p q z s (shift R o D) / xCapital p s) (by omega)
    (fun D hD i t ph => ih (B := 67108872 + 2 * B) (by omega) (by rw [pow_succ] at hB; linarith) (fun t => ?_) ..) (by rintro rfl; exact ⟨h7.resolve_left (by simp), by simp [place, xCapital]⟩) hl (fun k hk => ?_) rfl).mono ?_⟩
  --> D : Site;  hD : rad D ≤ 67108864 + (B + 8);  i : ℕ
  --> ⊢ (if R / 65536 / 2 ^ t % 2 = 1 then word D + O t - xM else O t) = word (shift R o D t) ∧ rad (shift R o D t) ≤ 67108872 + 2 * B ∧ ∀ (u : ℕ), rad (shift R o D t - shift R o D u) ≤ 67108872 + 2 * B
  · have := (ho t).2.1
    --> this : rad (o t) ≤ B
    simp only [shift]; refine ⟨?_, ?_, fun u => ?_⟩
    --> ⊢ … = word (if R / 65536 / 2 ^ t % 2 = 1 then o t + D else o t)
    · rw [(ho t).1, word_add (by omega) (by omega), add_comm, apply_ite word]
    --> ⊢ rad (if R / 65536 / 2 ^ t % 2 = 1 then o t + D else o t) ≤ 67108872 + 2 * B
    · have := rad_add_le (o t) D; /-> this : rad (o t + D) ≤ rad (o t) + rad D -/ split <;> omega
    --> u : ℕ
    --> ⊢ rad ((if R / 65536 / 2 ^ t % 2 = 1 then o t + D else o t) - if R / 65536 / 2 ^ u % 2 = 1 then o u + D else o u) ≤ 67108872 + 2 * B
    · have := (ho t).2.2 u; have := rad_add_le (o t - o u) D; have := rad_sub_le (o t - o u) D
      --> this✝¹ : rad (o t - o u) ≤ B;  this✝ : rad (o t - o u + D) ≤ rad (o t - o u) + rad D
      --> this : rad (o t - o u - D) ≤ rad (o t - o u) + rad D
      split_ifs <;> [rw [add_sub_add_right_eq_sub]; rw [add_sub_right_comm]; rw [← sub_sub]; skip] <;> omega
  --> k : ℕ;  hk : k < M.R / 16 % 16
  --> ⊢ rad (M.γ k) ≤ B + 8 ∧ xGap ((fun k => xPair (16 * p + (R / 4096 % 16 + k))) k) (O 0) (O 1) (O 2) (O 3) (O 4) = word (M.γ k) ∧ xArg ((fun k => xPair (16 * p + (R / 4096 % 16 + k))) k % 8) (q 0) (q 1) (q 2) (q 3) (q 4) = M.a k ∧ xArg ((fun k => xPair (16 * p + (R / 4096 % 16 + k))) k / 8) (q 0) (q 1) (q 2) (q 3) (q 4) = M.b k
  · have f t : Fits (o t) := by have := (ho t).2.1; /-> this : rad (o t) ≤ B -/ omega
    simp only [M, P, xGap, xArg_eq O, xArg_eq q, h6 k hk]; /-> ⊢ rad (o (… / 8) - o (… % 8)) ≤ B + 8 ∧ O (… / 8) + xM - O (xPair (16 * p + (R / 4096 % 16 + k)) % 8) = word (o (xPair (16 * p + (R / 4096 % 16 + k)) / 8) - o (xPair (16 * p + (R / 4096 % 16 + k)) % 8)) ∧ True ∧ True -/ simp only [ho, word_sub, f, and_true, Nat.le_add_right_of_le ((ho _).2.2 _)]
  --> ⊢ (∑' (D : Site), if par D = 0 then I ^ ph * ((∑ r ∈ range (xContacts M.R + min (M.R % 16) 2), M.val r D) / ↑(4294967296 * pw ↑(xBase M.R)) * (place p q z s (shift R o D) / ↑(xCapital p s))) else 0) / ↑(xContacts M.R + min (M.R % 16) 2) = I ^ ph * …
  rw [← tsum_div_const, ← tsum_div_const, ← tsum_mul_left]
  --> ⊢ ∑' (x : Site), (if par x = 0 then I ^ ph * ((∑ r ∈ …, M.val r x) / ↑(4294967296 * pw ↑(xBase M.R)) * (place p q z s (shift R o x) / ↑(xCapital p s))) else 0) / ↑(xContacts M.R + min (M.R % 16) 2) = ∑' (x : Site), I ^ ph * ((if par x = 0 then factor p q R z (shift R o x) * place p q z s (shift R o x) else 0) / …)
  refine tsum_congr fun D => ?_
  --> D : Site
  --> ⊢ (if par D = 0 then I ^ ph * ((∑ r ∈ …, M.val r D) / ↑(4294967296 * pw ↑(xBase M.R)) * (place p q z s (shift R o D) / ↑(xCapital p s))) else 0) / ↑(xContacts M.R + min (M.R % 16) 2) = I ^ ph * ((if par D = 0 then factor p q R z (shift R o D) * place p q z s (shift R o D) else 0) / …)
  have : factor p q R z (shift R o D) = ∑ r ∈ range (xContacts M.R + min (M.R % 16) 2), M.val r D := by
    rw [M.sum_val]; refine congrArg₂ _ (sub_left_inj.2 ?_) (prod_congr rfl fun k hk => congrArg _ (by simp [M, δ, line, shift, h5 k (mem_range.1 hk)]; /-> k : ℕ;  hk : k ∈ range (M.R % 16)  ⊢ o (xEnd (32 * p + (2 * (R / 256 % 16 + k) + 1)) % 8) + D + z (2 * (R / 256 % 16 + k) + 1) - (o (xEnd (32 * p + 2 * (R / 256 % 16 + k)) % 8) + z (2 * (R / 256 % 16 + k))) = D + (o (xEnd (32 * p + (2 * (R / 256 % 16 + k) + 1)) % 8) + z (2 * (R / 256 % 16 + k) + 1) - (o (xEnd (32 * p + 2 * (R / 256 % 16 + k)) % 8) + z (2 * (R / 256 % 16 + k)))) -/ abel))
    --> ⊢ (if ∃ k < R / 16 % 16, Hit q (shift R o D) (xPair (16 * p + (R / 4096 % 16 + k))) then 0 else 1) = 1 - ↑(M.hits D (M.R / 16 % 16))
    have (k) (hk : k < R / 16 % 16) : Hit q (shift R o D) (P k) ↔ Near (M.a k) (M.b k) (D + M.γ k) := by simp [M, P, Hit, shift, h6 k hk, add_sub_right_comm, add_comm D]
    have := exists_congr fun k => and_congr_right (this k)
    --> this : (∃ a < R / 16 % 16, Hit q (shift R o D) (P a)) ↔ ∃ a < R / 16 % 16, Near (M.a a) (M.b a) (D + M.γ a)
    split_ifs with h; /-> h : ∃ k < R / 16 % 16, Hit q (shift R o D) (xPair (16 * p + (R / 4096 % 16 + k)))  ⊢ 0 = 1 - ↑(M.hits D (M.R / 16 % 16)) -/ exacts [by simp [show M.hits D _ = 1 from if_pos (this.1 h), M], by simp [show M.hits D _ = 0 from if_neg (this.not.1 h), M]]
  split_ifs; swap; /-> h✝ : ¬par D = 0  ⊢ 0 / ↑(xContacts M.R + min (M.R % 16) 2) = I ^ ph * (0 / …) -/ simp
  --> h✝ : par D = 0  ⊢ … / ↑(xContacts M.R + min (M.R % 16) 2) = I ^ ph * (… / …)
  rw [this, pMass_eq, mass_zero]; simp only [M, ofReal_mul, ofReal_natCast]; ring

end

end Dia
end

section -- Dia.Main
/-! The ends, the leaves, and the round. -/

namespace Dia

open Finset Numerics Prob H Complex Chance Function

set_option maxHeartbeats 200000

noncomputable section

variable {lin : Prop} {N w c w' c' a b m k t T e U V p : ℕ} {v : ℕ → ℂ} {f g : Draw → ℕ}

/-- `f` estimates the options from `a` to `b - 1`, of `N` that share `w` and `c`. -/
def Span (lin : Prop) (N w c : ℕ) (v : ℕ → ℂ) (a b t T : ℕ) (f : Draw → ℕ) : Prop :=
  Bets lin xO (∑ _ ∈ Ico a b, (c / N : ℝ)) t T f (∑ i ∈ Ico a b, w / N * (v i).re)

theorem Span.giveUp {Y : ℕ} (o : Ok lin w c) (h : ∀ i < b, ‖v i‖ ≤ 1) (hY : (b - a : ℕ) / N * w ≤ (Y - xO : ℝ)) : Span lin N w c v a b t T fun _ => Y := by
  have := sum_le_sum fun i (hi : i ∈ Ico a b) => mul_re_le (ρ := w / N) (h i (mem_Ico.1 hi).2) (by positivity)
  --> this : ∑ i ∈ Ico a b, ↑w / ↑N * (v i).re ≤ ∑ i ∈ Ico a b, ↑w / ↑N
  exact .ret (this.trans (hY.trans_eq' (by simp; ring))) fun l => this.trans (by grw [o.1 l])

theorem Sound.span {F ρ} (h : Sound t T F ((∑ z ∈ range (b - a), v (a + z)) / (b - a : ℕ))) (r : Frac lin ρ k w c w' c') (e : ρ = (b - a : ℕ) / N)
    (ht : k ≤ m ∧ t ≤ T := by omega) : Span lin N w c v a b t T (F · w' c' + m) :=
  ((h.frac r).pad m).mono (le_of_eq (by simp [e]; ring)) <| le_of_eq <| by
    --> ⊢ ∑ i ∈ Ico a b, ↑w / ↑N * (v i).re = ρ * ↑w * ((∑ z ∈ range (b - a), v (a + z)) / ↑(b - a)).re
    rw [sum_Ico_eq_sum_range, e, div_natCast_re, re_sum, sum_div, mul_sum]
    --> ⊢ ∑ k ∈ range (b - a), ↑w / ↑N * (v (a + k)).re = ∑ i ∈ range (b - a), ↑(b - a) / ↑N * ↑w * ((v (a + i)).re / ↑(b - a))
    exact sum_congr rfl fun z hz => by have := (mem_range.1 hz).pos; /-> z : ℕ;  hz : z ∈ range (b - a);  this : 0 < b - a  ⊢ ↑w / ↑N * (v (a + z)).re = ↑(b - a) / ↑N * ↑w * ((v (a + z)).re / ↑(b - a)) -/ field_simp

theorem Span.join (h : Span lin N w c v a m 0 k f) (k : Span lin N w c v m b (t + 1) T g) (ht : a ≤ m ∧ m ≤ b ∧ t < T := by omega) :
    Span lin N w c v a b t T fun d => f (part d t) + g d - xO :=
  (Bets.part h t).join k (sum_Ico_consecutive _ ht.1 ht.2.1).le (sum_Ico_consecutive _ ht.1 ht.2.1).ge

theorem ite_cases {P : Prop} [Decidable P] {Q : (Draw → ℕ) → Prop} (h : P → Q f) (k : ¬P → Q g) : Q fun d => if P then f d else g d := by split_ifs <;> tauto

theorem xLeg_mono (J : ℕ) (h : a ≤ b) : xLeg J a ≤ xLeg J b := by
  have this (c) : (if c ≤ a then 1 else 0) ≤ if c ≤ b then 1 else 0 := by split_ifs <;> omega
  unfold xLeg; iterate 6 refine Nat.add_le_add ?_ (this _)
  --> ⊢ (if J % 32 ≤ a then 1 else 0) ≤ if J % 32 ≤ b then 1 else 0
  exact this _

theorem Code.push {z : ℕ → ℤ} (h : Code N (e + 1) U z) (he : e < N) (x : ℕ) (hx : x < 8) :
    Code N e (if (e + 1) % 2 = 0 then 16 * U + x else U + (7 - x)) (update z e x) := by
  have := h.2
  --> this : (e + 1) % 2 = 1 → U % 16 < 8 ∧ ↑(U % 16) = z (e + 1)
  refine ⟨fun l a b => ?_, fun _ => by rw [update_self, if_pos] <;> omega⟩
  --> l : ℕ;  a : e ≤ 2 * l;  b : 2 * l < N
  --> ⊢ ↑(… / 16 ^ (l - e / 2) % 16) = 7 + update z e (↑x) (2 * l + 1) - update z e (↑x) (2 * l)
  rw [update_of_ne (by omega)]
  --> ⊢ … = 7 + z (2 * l + 1) - update z e (↑x) (2 * l)
  obtain rfl | a := a.eq_or_lt
  --> h : Code N (2 * l + 1) U z;  he : 2 * l < N
  --> this : (2 * l + 1) % 2 = 1 → U % 16 < 8 ∧ ↑(U % 16) = z (2 * l + 1);  a : 2 * l ≤ 2 * l
  --> ⊢ ↑((if (2 * l + 1) % 2 = 0 then 16 * U + x else U + (7 - x)) / 16 ^ (l - 2 * l / 2) % 16) = 7 + z (2 * l + 1) - update z (2 * l) (↑x) (2 * l)
  · rw [update_self, if_neg (by omega), show l - 2 * l / 2 = 0 by omega]; /-> ⊢ ↑((U + (7 - x)) / 16 ^ 0 % 16) = 7 + z (2 * l + 1) - ↑x -/ omega
  --> a : e < 2 * l
  obtain ⟨k, hk⟩ : ∃ k, l - e / 2 = k + 1 := Nat.exists_eq_add_one.2 (by omega)
  rw [update_of_ne a.ne', ← h.1 l a b, hk]; congr 2; split
  --> h✝ : (e + 1) % 2 = 0  ⊢ (16 * U + x) / 16 ^ (k + 1) = U / 16 ^ (l - (e + 1) / 2)
  · rw [pow_succ', ← Nat.div_div_eq_div_mul]; /-> ⊢ (16 * U + x) / 16 / 16 ^ k = U / 16 ^ (l - (e + 1) / 2) -/ congr <;> omega
  --> h✝ : ¬(e + 1) % 2 = 0  ⊢ (U + (7 - x)) / 16 ^ (k + 1) = U / 16 ^ (l - (e + 1) / 2)
  · rw [show l - (e + 1) / 2 = k + 1 by omega]; simp only [pow_succ', ← Nat.div_div_eq_div_mul]; congr 1; /-> ⊢ (U + (7 - x)) / 16 = U / 16 -/ omega

def Codes (N e U V : ℕ) (z : ℕ → Site) : Prop := Code N e U (Prod.fst ∘ z) ∧ Code N e V (Prod.snd ∘ z)

/-- End `e` is at site `u` of leaf `t`. -/
def next {α : Type} (e U V t u : ℕ) (q J : ℕ → ℕ) (F : ℕ → ℕ → (ℕ → ℕ) → α) : α := let x := xBytes (five% (xArg t) q / 2) / pTwo (8 * u) % 256
  F (if (e + 1) % 2 = 0 then 16 * U + x % 26 else U + (7 - x % 26)) (if (e + 1) % 2 = 0 then 16 * V + x / 26 else V + (7 - x / 26))
    fun s => if t = s then five% (xArg t) J - pTwo (5 * u) else J s

theorem Codes.next [S : Small] {z} (h : Codes N (e + 1) U V z) (he : e < N) (ht : t < 5) (q J : ℕ → ℕ) (i : ℕ) : ∃ U' V', Codes N e U' V' (update z e (site (q t / 2) (xLeg (J t) i))) ∧
    ∀ F, next (α := ℕ) e U V t (xLeg (five% (xArg t) J) i) q J F = F U' V' (update J t (J t - 32 ^ xLeg (J t) i)) := by
  have : xLeg (J t) i < 8 := by
    have this (c) : (if c ≤ i then 1 else 0) ≤ 1 := by split <;> simp
    simp only [xLeg]; grw [this, this, this, this, this, this, this]; /-> ⊢ 1 + 1 + 1 + 1 + 1 + 1 + 1 < 8 -/ simp
  simp only [Dia.next, Codes, comp_update, xArg_eq _ ht, pTwo_eq, pow_mul, Nat.reducePow, xBytes_eq _ this]
  generalize xLeg _ i = u
  --> u : ℕ  ⊢ (long)
  have := S.out (q t / 2) u
  --> this : xX (q t / 2) u < 8 ∧ xY (q t / 2) u < 8  ⊢ (long)
  refine ⟨_, _, ⟨h.1.push he _ this.1, h.2.push he _ this.2⟩, fun _ => ?_⟩
  --> x✝ : ℕ → ℕ → (ℕ → ℕ) → ℕ  ⊢ (long)
  simp only [Nat.add_mul_mod_self_left, Nat.add_mul_div_left _ _ (show 0 < 26 by simp), Nat.mod_eq_of_lt (this.1.trans (show 8 < 26 by simp)), Nat.div_eq_of_lt (this.1.trans (show 8 < 26 by simp)),
    zero_add, eq_comm (a := t), ← update_apply J]

def pairs (ph p e : ℕ) (q J : ℕ → ℕ) (z : ℕ → Site) : ℂ :=
  I ^ ph / xCapital p (xC p - 1) * ends p (q · / 2) (fun z => place p (q · / 2) z (xC p - 1) fun t => ((q t % 2 : ℕ), 0)) e J z

theorem Sound.pos {F x} (h : Sound t T F x) (ht : t ≤ T := by omega) : Sound t T (fun d w c => max (F d w c) xO) (max x.re 0 : ℝ) := by
  refine ⟨by simpa [abs_of_nonneg (le_max_right x.re 0)] using (re_le_norm x).trans h.le, fun {lin w c} o => ?_⟩
  --> lin : Prop;  w c : ℕ;  o : Ok lin w c
  --> ⊢ Bets lin (↑xO) (↑c) t T (fun x => max (F x w c) xO) (↑w * (↑(max x.re 0)).re)
  obtain k | k := le_total 0 x.re
  --> k : 0 ≤ x.re
  · exact (h.bets o).map (max · xO) (by simp) le_rfl (by simp [k])
  --> k : x.re ≤ 0
  exact ⟨fun l => ((h.bets o).cap l).map (F := (max · xO)) 0 le_rfl (by simp [k]),
    fun l => ⟨((h.bets o).fair l).wp.map (F := (max · xO)) 0 le_rfl fun Y _ => ⟨trivial, by
      --> l : ¬lin;  Y : ℕ;  x✝ : { ok := fun x => True, val := fun Y => (↑Y - ↑xO) / 2 ^ 40 }.lin.ok Y
      --> ⊢ 0 * ({ ok := fun x => True, val := fun Y => (↑Y - ↑xO) / 2 ^ 40 }.lin.val Y - util (↑w * x.re / 2 ^ 40)) ≤ { ok := fun x => True, val := fun Y => (↑Y - ↑xO) / 2 ^ 40 }.lin.val (max Y xO) - util (↑w * (↑(max x.re 0)).re / 2 ^ 40)
      simpa [k, Post.lin] using util_mono (show 0 ≤ (max (Y : ℝ) xO - xO) / 2 ^ 40 from div_nonneg (by simp) (by simp))⟩⟩⟩

theorem Sound.blur {F G} {x y z : ℂ} {ρ} {pad : ℕ → ℕ} (h : Sound t U F (I ^ (m + k) * y)) (hG : Sound U T G z) (hz : ‖y‖ ≤ 4 * z.re) (hx : ‖x‖ ≤ 1)
    (e : ‖x - I ^ k * (a / 1099511627776 : ℝ)‖ ≤ ρ) (hp : ∀ w : ℕ, 4 * (w * ρ + 1) ≤ pad w) (ht : t ≤ U ∧ U ≤ T := by omega) : Sound t T (fun d w c =>
    letI r := min c (pad w + (c - xMul w a - pad w) / 256)
    if w = 0 ∨ 0 < c ∧ c < xMul w a + pad w then xO + w else (if xMul w a = 0 then xO else F d (xMul w a) (c - r)) + G d (pad w) r - xO) (I ^ m * (x * y)) := by
  have h1 : ‖I ^ m * (x * y)‖ ≤ 1 := by simpa using mul_le_one₀ hx (by simp) h.le
  refine ⟨h1, fun {lin w c} o => ite_cases (Q := (Bets _ _ _ _ _ · _)) (fun _ => (giveUp h1).bets o) fun h2 => ?_⟩
  --> lin : Prop;  w c : ℕ;  o : Ok lin w c;  h2 : ¬(w = 0 ∨ 0 < c ∧ c < xMul w a + pad w)
  --> ⊢ Bets lin (↑xO) (↑c) t T (fun x => (if xMul w a = 0 then xO else F x (xMul w a) …) + G x (pad w) … - xO) (↑w * (I ^ m * (x * y)).re)
  have h3 := o.1; have h4 := o.2
  --> h3 : lin → w ≤ c;  h4 : ¬lin → c = 0
  generalize hr : min c _ = r
  --> r : ℕ;  hr : min c (pad w + (c - xMul w a - pad w) / 256) = r
  --> ⊢ Bets lin (↑xO) (↑c) t T (fun x => (if xMul w a = 0 then xO else F x (xMul w a) (c - r)) + G x (pad w) r - xO) (↑w * (I ^ m * (x * y)).re)
  refine .join (t' := U) (C := (c - r : ℕ)) (V := xMul w a * (I ^ (m + k) * y).re) ?_ (hG.bets ⟨fun l => by have := h3 l; omega, fun l => by have := h4 l; omega⟩) (by norm_cast; omega) ?_
  --> ⊢ Bets lin (↑xO) (↑(c - r)) t U (fun x => if xMul w a = 0 then xO else F x (xMul w a) (c - r)) (↑(xMul w a) * (I ^ (m + k) * y).re)
  · split_ifs with b; /-> b : xMul w a = 0  ⊢ Bets lin (↑xO) (↑(c - r)) t U (fun x => xO) (↑(xMul w a) * (I ^ (m + k) * y).re) -/ exacts [.ret (by simp [b]) (by simp [b]), h.bets ⟨fun l => by have := h3 l; omega, fun l => by have := h4 l; /-> b : ¬xMul w a = 0;  l : ¬lin;  this : c = 0  ⊢ c - r = 0 -/ omega⟩]
  --> ⊢ ↑w * (I ^ m * (x * y)).re ≤ ↑(xMul w a) * (I ^ (m + k) * y).re + ↑(pad w) * z.re
  have h5 : (I ^ m * (x * y) - (a / 1099511627776 : ℝ) * (I ^ (m + k) * y)).re ≤ ‖y‖ * ρ := by
    grw [re_le_norm, show ∀ s : ℂ, I ^ m * (x * y) - s * (I ^ (m + k) * y) = I ^ m * y * (x - I ^ k * s) from fun _ => by ring, norm_mul, e]; /-> ⊢ ‖I ^ m * y‖ * ρ ≤ ‖y‖ * ρ -/ simp
  rw [sub_re, re_ofReal_mul] at h5
  --> h5 : (I ^ m * (x * y)).re - ↑a / 1099511627776 * (I ^ (m + k) * y).re ≤ ‖y‖ * ρ
  have h6 := (o.mul a).le
  --> h6 : ↑(xMul w a) ≤ ↑a / 1099511627776 * ↑w ∧ ↑a / 1099511627776 * ↑w ≤ ↑(xMul w a) + ↑1
  have := mul_le_mul_of_nonneg_left (show (I ^ (m + k) * y).re ≤ ‖y‖ by grw [re_le_norm]; simp) (sub_nonneg.2 h6.1)
  --> this : (↑a / 1099511627776 * ↑w - ↑(xMul w a)) * (I ^ (m + k) * y).re ≤ (↑a / 1099511627776 * ↑w - ↑(xMul w a)) * ‖y‖
  push_cast at h6; /-> h6 : ↑(xMul w a) ≤ ↑a / 1099511627776 * ↑w ∧ ↑a / 1099511627776 * ↑w ≤ ↑(xMul w a) + 1 -/ linear_combination (w : ℝ) * h5 + this + ‖y‖ * h6.2 + ‖y‖ / 4 * hp w + (pad w : ℝ) / 4 * hz

variable [X : Dia.Geo.Facts] [S : Small] (hp : p < xPlans)

include hp

theorem sound_rest (q J : ℕ → ℕ) {z} (he : e ≤ xEnds p) (hz : Codes (xEnds p) e U V z) (ph G t : ℕ) : ∃ v : ℕ → ℂ,
    (∀ r, Sound t (t + 1) (fun d w c => five% (five% (xRest e d t w c ph G p r U V) J) q) (v r)) ∧ (∑ r ∈ range (xWays p e), v r) / xWays p e = pairs ph p e q J z := by
  obtain ⟨h1, -, -, h2⟩ := X.out.1 p hp
  --> h1 : xC p ≤ 5;  h2 : ∀ e < xEnds p, xEnd (32 * p + e) % 8 < 5 ∧ 8 ≤ xEnd (32 * p + e)
  induction e generalizing U V J z with
  | zero =>
    --> he : 0 ≤ xEnds p;  hz : Codes (xEnds p) 0 U V z
    --> ⊢ ∃ v, (∀ (r : ℕ), Sound t (t + 1) (fun d w c => xRest 0 d t w c ph G p r U V (J 0) (J 1) (J 2) (J 3) (J 4) (q 0) (q 1) (q 2) (q 3) (q 4)) (v r)) ∧ (∑ r ∈ range (xWays p 0), v r) / ↑(xWays p 0) = pairs ph p 0 q J z
    have := (sound_go (q := (q · / 2)) (B := 1) (o := fun t => ((q t % 2 : ℕ), 0)) (O := (q · % 2 + xM)) hp hz le_rfl (by grw [h1] <;> simp)
      (fun t => by simp only [word, xM_eq, ← Nat.lt_succ_iff, rad_lt, Prod.mk_sub_mk]; exact ⟨by omega, by omega, by omega⟩) t ph G).mono (t := t) (T := t + 1) (mul_comm_div ..).symm
    --> this : Sound t (t + 1) (fun x1 x2 x3 => goM x1 t (xC p - 1) x2 x3 ph G p U V (fun x => q x % 2 + xM) fun x => q x / 2) (I ^ ph / ↑(xCapital p (xC p - 1)) * place p (fun x => q x / 2) z (xC p - 1) fun t => (↑(q t % 2), 0))
    exact ⟨fun _ => pairs ph p 0 q J z, fun _ => by simpa only [xRest.eq_def 0, ↓reduceIte, goM, Nat.sub_eq_zero_iff_le, Nat.sub_sub, pairs, ends] using this, by simp [xWays]⟩
  | succ e ih =>
  --> ih : ∀ {U V : ℕ} (J : ℕ → ℕ) {z : ℕ → Site}, e ≤ xEnds p → Codes (xEnds p) e U V z → ∃ v, (∀ (r : ℕ), Sound t (t + 1) (fun d w c => xRest e d t w c ph G p r U V (J 0) (J 1) (J 2) (J 3) (J 4) (q 0) (q 1) (q 2) (q 3) (q 4)) (v r)) ∧ (∑ r ∈ range (xWays p e), v r) / ↑(xWays p e) = pairs ph p e q J z
  --> he : e + 1 ≤ xEnds p;  hz : Codes (xEnds p) (e + 1) U V z
  --> ⊢ ∃ v, (∀ (r : ℕ), Sound t (t + 1) (fun d w c => xRest (e + 1) d t w c ph G p r U V (J 0) (J 1) (J 2) (J 3) (J 4) (q 0) (q 1) (q 2) (q 3) (q 4)) (v r)) ∧ (∑ r ∈ range (xWays p (e + 1)), v r) / ↑(xWays p (e + 1)) = pairs ph p (e + 1) q J z
  choose U' V' a b using hz.next he (h2 e he).1 q J
  --> U' V' : ℕ → ℕ
  --> a : ∀ (i : ℕ), Codes (xEnds p) e (U' i) (V' i) (update z e (site (q (xEnd (32 * p + e) % 8) / 2) (xLeg (J (xEnd (32 * p + e) % 8)) i)))
  --> b : ∀ (i : ℕ) (F : ℕ → ℕ → (ℕ → ℕ) → ℕ), next e U V (xEnd (32 * p + e) % 8) (xLeg (xArg (xEnd (32 * p + e) % 8) (J 0) (J 1) (J 2) (J 3) (J 4)) i) q J F = F (U' i) (V' i) (update J (xEnd (32 * p + e) % 8) (J (xEnd (32 * p + e) % 8) - 32 ^ xLeg (J (xEnd (32 * p + e) % 8)) i))
  choose v h k using fun i => ih (let t := xEnd (32 * p + e) % 8; update J t (J t - 32 ^ xLeg (J t) i)) (by omega) (a i)
  --> v : ℕ → ℕ → ℂ
  --> k : ∀ (i : ℕ), (∑ r ∈ range (xWays p e), v i r) / ↑(xWays p e) = pairs ph p e q (let t := xEnd (32 * p + e) % 8; update J t (J t - 32 ^ xLeg (J t) i)) (update z e (site (q (xEnd (32 * p + e) % 8) / 2) (xLeg (J (xEnd (32 * p + e) % 8)) i)))
  simp only [pairs] at k
  --> k : ∀ (i : ℕ), … = I ^ ph / ↑(xCapital p (xC p - 1)) * ends p (fun x => q x / 2) (fun z => place p (fun x => q x / 2) z (xC p - 1) fun t => (↑(q t % 2), 0)) e (update J (xEnd (32 * p + e) % 8) (J (xEnd (32 * p + e) % 8) - 32 ^ xLeg (J (xEnd (32 * p + e) % 8)) i)) …
  rw [pairs, ends, ← mul_div_assoc, mul_sum, xWays, prod_range_succ, ← xWays]; simp only [← k]
  --> ⊢ ∃ v_1, (∀ (r : ℕ), Sound t (t + 1) … (v_1 r)) ∧ (∑ r ∈ range (xWays p e * (xEnd (32 * p + e) / 8)), v_1 r) / ↑(xWays p e * (xEnd (32 * p + e) / 8)) = (∑ x ∈ range (xEnd (32 * p + e) / 8), (∑ r ∈ range (xWays p e), v x r) / ↑(xWays p e)) / ↑(xEnd (32 * p + e) / 8)
  generalize hn : xEnd (32 * p + e) / 8 = n
  --> n : ℕ;  hn : xEnd (32 * p + e) / 8 = n
  --> ⊢ ∃ v_1, … ∧ (∑ r ∈ range (xWays p e * n), v_1 r) / ↑(xWays p e * n) = (∑ x ∈ range n, …) / ↑n
  refine ⟨fun r => v (r % n) (r / n), fun r => .of_forall fun w c => ⟨_, fun d => ?_, h _ _⟩, ?_⟩
  --> r w c : ℕ;  d : Draw  ⊢ (long)
  · subst hn; exact (xRest.eq_def ..).trans (b (r % _) fun U V J => five% (five% (xRest e d t w c ph G p _ U V) J) q)
  --> ⊢ (∑ r ∈ range (xWays p e * n), (fun r => v (r % n) (r / n)) r) / ↑(xWays p e * n) = …
  rw [← sum_div, sum_comm, div_div, Nat.cast_mul]; congr 1
  --> ⊢ ∑ r ∈ range (xWays p e * n), (fun r => v (r % n) (r / n)) r = ∑ y ∈ range (xWays p e), ∑ x ∈ range n, v x y
  induction xWays p e with
  --> ⊢ ∑ r ∈ range (0 * n), (fun r => v (r % n) (r / n)) r = ∑ y ∈ range 0, ∑ x ∈ range n, v x y
  | zero => simp
  | succ m ih =>
    --> m : ℕ;  ih : ∑ r ∈ range (m * n), (fun r => v (r % n) (r / n)) r = ∑ y ∈ range m, ∑ x ∈ range n, v x y
    --> ⊢ ∑ r ∈ range ((m + 1) * n), (fun r => v (r % n) (r / n)) r = ∑ y ∈ range (m + 1), ∑ x ∈ range n, v x y
    rw [add_one_mul, sum_range_add, ih, sum_range_succ]
    --> ⊢ ∑ y ∈ range m, ∑ x ∈ range n, v x y + ∑ x ∈ range n, v ((m * n + x) % n) ((m * n + x) / n) = ∑ x ∈ range m, ∑ x_1 ∈ range n, v x_1 x + ∑ x ∈ range n, v x m
    exact congrArg _ (sum_congr rfl fun i hi => by rw [mem_range] at hi; /-> i : ℕ;  hi : i < n  ⊢ v ((m * n + i) % n) ((m * n + i) / n) = v i m -/ simp [add_comm, Nat.add_mul_div_right _ _ hi.pos, Nat.mod_eq_of_lt hi, Nat.div_eq_of_lt hi])

theorem sound_pairs (q J : ℕ → ℕ) {z} (he : e ≤ xEnds p) (hz : Codes (xEnds p) e U V z) (ph g G f t : ℕ) (hT : t + f < T) :
    Sound t T (fun d w c => five% (five% (xPairs f d t w c ph g G p e 0 U V) J) q) (pairs ph p e q J z) := by
  induction e using Nat.strong_induction_on generalizing U V J z f t T with | _ e ih
  --> ih : ∀ m < e, ∀ {T U V : ℕ} (J : ℕ → ℕ) {z : ℕ → Site}, m ≤ xEnds p → Codes (xEnds p) m U V z → ∀ (f t : ℕ), t + f < T → Sound t T (fun d w c => xPairs f d t w c ph g G p m 0 U V (J 0) (J 1) (J 2) (J 3) (J 4) (q 0) (q 1) (q 2) (q 3) (q 4)) (pairs ph p m q J z)
  obtain ⟨v, a, b⟩ := sound_rest hp q J he hz ph G (t + 1)
  --> v : ℕ → ℂ
  --> a : ∀ (r : ℕ), Sound (t + 1) (t + 1 + 1) (fun d w c => xRest e d (t + 1) w c ph G p r U V (J 0) (J 1) (J 2) (J 3) (J 4) (q 0) (q 1) (q 2) (q 3) (q 4)) (v r)
  --> b : (∑ r ∈ range (xWays p e), v r) / ↑(xWays p e) = pairs ph p e q J z
  replace a := b ▸ Sound.pick (t := t) ratio_one fun r _ => a r
  --> a : Sound t (t + 1 + 1) (fun d w c => pick d t w c (xWays p e) 1 fun x w c => xRest e d (t + 1) w c ph G p x U V (J 0) (J 1) (J 2) (J 3) (J 4) (q 0) (q 1) (q 2) (q 3) (q 4)) (pairs ph p e q J z)
  refine ⟨a.le, fun {lin w c} o => ?_⟩
  --> lin : Prop;  w c : ℕ;  o : Ok lin w c
  --> ⊢ Bets lin (↑xO) (↑c) t T (fun x => xPairs f x t w c ph g G p e 0 U V (J 0) (J 1) (J 2) (J 3) (J 4) (q 0) (q 1) (q 2) (q 3) (q 4)) (↑w * (pairs ph p e q J z).re)
  by_cases r : e = 0 ∨ 0 < c ∧ w ≤ xTheta (g + xOff4)
  --> r : e = 0 ∨ 0 < c ∧ w ≤ xTheta (g + xOff4)
  · simp only [xPairs.eq_def f, true_and, ↓reduceIte, r]
    --> ⊢ Bets lin (↑xO) (↑c) t T (fun x => if f = 0 then xO + w else xPay w c (xWays p e * 1) (if xWays p e ≤ xRand x t (xWays p e * 1) then xO else xRest e x (t + 1) (w * 1) (xCap c (xWays p e * 1)) ph G p (xRand x t (xWays p e * 1)) U V (J 0) (J 1) (J 2) (J 3) (J 4) (q 0) (q 1) (q 2) (q 3) (q 4))) (↑w * (pairs ph p e q J z).re)
    split_ifs; /-> h✝ : f = 0  ⊢ Bets lin (↑xO) (↑c) t T (fun x => xO + w) (↑w * (pairs ph p e q J z).re) -/ exacts [(Sound.giveUp a.le).bets o, (a.mono (t := t) (T := T) rfl).bets o]
  --> r : ¬(e = 0 ∨ 0 < c ∧ w ≤ xTheta (g + xOff4))
  clear! v a
  obtain _ | e := e; simp at r
  --> ih : ∀ m < e + 1, …;  he : e + 1 ≤ xEnds p;  hz : Codes (xEnds p) (e + 1) U V z
  --> r : ¬(e + 1 = 0 ∨ 0 < c ∧ w ≤ xTheta (g + xOff4))
  --> ⊢ Bets lin (↑xO) (↑c) t T (fun x => xPairs f x t w c ph g G p (e + 1) 0 U V (J 0) (J 1) (J 2) (J 3) (J 4) (q 0) (q 1) (q 2) (q 3) (q 4)) (↑w * (pairs ph p (e + 1) q J z).re)
  have h2 := (X.out.1 p hp).2.2.2 e he
  --> h2 : xEnd (32 * p + e) % 8 < 5 ∧ 8 ≤ xEnd (32 * p + e)
  unfold pairs
  --> ⊢ Bets lin (↑xO) (↑c) t T … (↑w * (I ^ ph / ↑(xCapital p (xC p - 1)) * ends p (fun x => q x / 2) (fun z => place p (fun x => q x / 2) z (xC p - 1) fun t => (↑(q t % 2), 0)) (e + 1) J z).re)
  rw [ends, ← mul_div_assoc, mul_sum]
  --> ⊢ Bets lin (↑xO) (↑c) t T … (↑w * ((∑ i ∈ range (xEnd (32 * p + e) / 8), I ^ ph / ↑(xCapital p (xC p - 1)) * ends p (fun x => q x / 2) … e (update J (xEnd (32 * p + e) % 8) (J (xEnd (32 * p + e) % 8) - 32 ^ xLeg (J (xEnd (32 * p + e) % 8)) i)) (update z e (site (q (xEnd (32 * p + e) % 8) / 2) (xLeg (J (xEnd (32 * p + e) % 8)) i)))) / ↑(xEnd (32 * p + e) / 8)).re)
  generalize hE : xEnd (32 * p + e) = E at h2
  --> E : ℕ;  hE : xEnd (32 * p + e) = E;  h2 : E % 8 < 5 ∧ 8 ≤ E
  --> ⊢ Bets lin (↑xO) (↑c) t T … (↑w * ((∑ i ∈ range (E / 8), I ^ ph / ↑(xCapital p (xC p - 1)) * ends p (fun x => q x / 2) … e (update J (E % 8) (J (E % 8) - 32 ^ xLeg (J (E % 8)) i)) (update z e (site (q (E % 8) / 2) (xLeg (J (E % 8)) i)))) / ↑(E / 8)).re)
  generalize hv : (fun i : ℕ => I ^ ph / _ * _) = v
  --> hv : (fun i => I ^ ph / ↑(xCapital p (xC p - 1)) * ends p (fun x => q x / 2) (fun z => place p (fun x => q x / 2) z (xC p - 1) fun t => (↑(q t % 2), 0)) e (update J (E % 8) (J (E % 8) - 32 ^ xLeg (J (E % 8)) i)) (update z e (site (q (E % 8) / 2) (xLeg (J (E % 8)) i)))) = v
  --> ⊢ Bets lin (↑xO) (↑c) t T … (↑w * ((range (E / 8)).sum v / ↑(E / 8)).re)
  let go (f : ℕ) (d : Draw) (t w c u : ℕ) := next e U V (E % 8) u q J fun U V J => five% (five% (xPairs f d t w c ph g G p e 0 U V) J) q
  have hgo (i f t T) (hT : t + f < T) : Sound t T (go f · t · · (xLeg (five% (xArg (E % 8)) J) i)) (v i) := by
    obtain ⟨U, V, a, b⟩ := hz.next he h2.1 q J i
    --> hz : Codes (xEnds p) (e + 1) U✝ V✝ z
    --> a : Codes (xEnds p) e U V (update z e (site (q (E % 8) / 2) (xLeg (J (E % 8)) i)))
    --> b : ∀ (F : ℕ → ℕ → (ℕ → ℕ) → ℕ), next e U✝ V✝ (E % 8) (xLeg (xArg (E % 8) (J 0) (J 1) (J 2) (J 3) (J 4)) i) q J F = F U V (update J (E % 8) (J (E % 8) - 32 ^ xLeg (J (E % 8)) i))
    simp only [go, ← hv, b]; exact ih e e.lt_succ_self _ (by omega) a _ _ hT
  have same {y z} (h : xLeg (five% (xArg (E % 8)) J) y = xLeg (five% (xArg (E % 8)) J) z) : v y = v z := by rw [xArg_eq _ h2.1] at h; /-> h : xLeg (J (E % 8)) y = xLeg (J (E % 8)) z -/ simp only [← hv, h]
  have le i := (hgo i 0 0 1 one_pos).le
  --> le : ∀ (i : ℕ), ‖v i‖ ≤ 1
  clear ih hv
  suffices ∀ a < E / 8, Span lin (E / 8) w c v a (E / 8) t T fun d => five% (five% (xPairs f d t w c ph g G p (e + 1) a U V) J) q from
    have h : 0 < E / 8 := by omega
    Bets.mono (this 0 h) (by simp; field_simp; rfl) (le_of_eq (by simp [← mul_sum]; /-> this : ∀ a < E / 8, Span lin (E / 8) w c v a (E / 8) t T fun d => xPairs f d t w c ph g G p (e + 1) a U V (J 0) (J 1) (J 2) (J 3) (J 4) (q 0) (q 1) (q 2) (q 3) (q 4);  h : 0 < E / 8  ⊢ ↑w * ((∑ i ∈ range (E / 8), (v i).re) / ↑(E / 8)) = ↑w / ↑(E / 8) * ∑ i ∈ range (E / 8), (v i).re -/ ring))
  induction f generalizing t with
  --> hT : t + 0 < T
  --> ⊢ ∀ a < E / 8, Span lin (E / 8) w c v a (E / 8) t T fun d => xPairs 0 d t w c ph g G p (e + 1) a U V (J 0) (J 1) (J 2) (J 3) (J 4) (q 0) (q 1) (q 2) (q 3) (q 4)
  | zero => intro a _; simp only [xPairs.eq_def 0, ↓reduceIte]; /-> a : ℕ;  a✝ : a < E / 8  ⊢ Span lin (E / 8) w c v a (E / 8) t T fun d => xO + w -/ exact .giveUp o (fun _ _ => le _) (by grw [Nat.sub_le, div_self_le_one]; /-> ⊢ 1 * ↑w ≤ ↑(xO + w) - ↑xO -/ simp)
  | succ f ih =>
  --> ih : ∀ (t : ℕ), t + f < T → ∀ a < E / 8, Span lin (E / 8) w c v a (E / 8) t T fun d => xPairs f d t w c ph g G p (e + 1) a U V (J 0) (J 1) (J 2) (J 3) (J 4) (q 0) (q 1) (q 2) (q 3) (q 4)
  --> hT : t + (f + 1) < T
  --> ⊢ ∀ a < E / 8, Span lin (E / 8) w c v a (E / 8) t T fun d => xPairs (f + 1) d t w c ph g G p (e + 1) a U V (J 0) (J 1) (J 2) (J 3) (J 4) (q 0) (q 1) (q 2) (q 3) (q 4)
  intro a ha
  --> a : ℕ;  ha : a < E / 8
  let K := five% (xArg (E % 8)) J; let y := min (a + K / pTwo (5 * xLeg K a) % 32) (E / 8) - 1
  let b := (if a < y ∧ xLeg K y = xLeg K a then y else a) + 1
  have ab : a < b := by unfold b; /-> ⊢ a < (if a < y ∧ xLeg K y = xLeg K a then y else a) + 1 -/ split <;> omega
  have hb (i) (hi : i < b - a) : xLeg K (a + i) = xLeg K a := (xLeg_mono _ (by simp)).antisymm' <| by
    --> i : ℕ;  hi : i < b - a  ⊢ xLeg K (a + i) ≤ xLeg K a
    unfold b at hi; split_ifs at hi with h; /-> h : a < y ∧ xLeg K y = xLeg K a;  hi : i < y + 1 - a -/ exacts [h.2 ▸ xLeg_mono _ (by omega), xLeg_mono _ (by omega)]
  let n := E / 8; let c0 := xLess (w / n) (c / n)
  have eq d : five% (five% (xPairs (f + 1) d t w c ph g G p (e + 1) a U V) J) q = if n ≤ b ∨ w / n * (n - a) ≤ xTheta (g + if c = 0 then xOff3 else xOff4) then
      pick d t (w / n * (n - a)) (c0 * (n - a)) (if n ≤ b then 1 else n - a) 1 (fun z w c => go f d (t + 1) w c (if z = 0 then xLeg K a else xLeg K (a + z))) + n
      else go f (part d t) 0 (w / n * (b - a)) (c0 * (b - a)) (xLeg K a) + n + five% (five% (xPairs f d (t + 1) w c ph g G p (e + 1) b U V) J) q - xO := by
    subst hE; exact (xPairs.eq_def ..).trans ((if_neg f.succ_ne_zero).trans ((if_neg fun h => r (h.imp_right (·.2))).trans rfl))
  simp only [eq, fun z => (ite_eq_right_iff (p := z = 0) (x := xLeg K a) (y := xLeg K (a + z))).2 (· ▸ rfl)]
  clear eq; clear_value b go
  refine ite_cases (fun _ => ?_) fun _ => ?_
  --> x✝ : n ≤ b ∨ w / n * (n - a) ≤ xTheta (g + if c = 0 then xOff3 else xOff4)
  --> ⊢ Span lin (E / 8) w c v a (E / 8) t T fun d => (pick d t (w / n * (n - a)) (c0 * (n - a)) (if n ≤ b then 1 else n - a) 1 fun z w c => go f d (t + 1) w c (xLeg K (a + z))) + n
  · exact (Sound.pickIf (t := t) (T := T) (n := n - a) (n ≤ b) ratio_one (fun z _ => hgo (a + z) f _ _ (by omega)) fun _ z _ => same (hb z (by omega))).span ((o.div n).mul _) (by ring)
  --> x✝ : ¬(n ≤ b ∨ w / n * (n - a) ≤ xTheta (g + if c = 0 then xOff3 else xOff4))
  --> ⊢ Span lin (E / 8) w c v a (E / 8) t T fun d => go f (part d t) 0 (w / n * (b - a)) (c0 * (b - a)) (xLeg K a) + n + xPairs f d (t + 1) w c ph g G p (e + 1) b U V (J 0) (J 1) (J 2) (J 3) (J 4) (q 0) (q 1) (q 2) (q 3) (q 4) - xO
  refine .join (Sound.span (t := 0) (T := f + 1) (m := n) ((hgo a f 0 (f + 1) (by simp)).mono ?_) ((o.div n).mul (b - a)) (by ring)) (ih _ (by omega) b (by omega))
  --> ⊢ v a = (∑ z ∈ range (b - a), v (a + z)) / ↑(b - a)
  simp [sum_congr rfl fun z hz => same (hb z (mem_range.1 hz)), Nat.sub_ne_zero_of_lt ab]

variable {ψ : ℕ → (ℕ → ℕ) → ℂ} {Z : ℂ} (H : Spec ψ Z) {M n : ℕ} {q : ℕ → ℕ}

include H

theorem sound_walk (i : ℕ → ℕ) (hn : n ≤ xC p) (hq : ∀ t < xC p, Urn p t (q t)) (hM : let S := ∑ t ∈ range (xC p), xTag (q t); S < xFull → M = xBoost S)
    (hi : ∀ t < xC p, if t < n then i t = q t else ∃ z < 1099511627776, i t = xFind (1099511627776 * q t + z)) (ph g G f t : ℕ) (hT : 804 + t + f ≤ T) :
    Sound t T (fun d w c => five% (xWalk f d t w c ph g G M p n 0 1099511627776) i) (I ^ ph * (M / 256) / xCapital p (xC p - 1) * walk (fun i => ψ p i * graph p i) n i) := by
  obtain ⟨h0, h1, h2, -⟩ := X.out.1 p hp
  --> h0 : xC p ≤ 5;  h1 : xEnds p % 2 = 0;  h2 : ∀ t < xC p, xUrn (8 * p + t) < 128
  induction n generalizing i f t T with
  | zero =>
    --> hn : 0 ≤ xC p
    --> hi : ∀ t < xC p, if t < 0 then i t = q t else ∃ z < 1099511627776, i t = xFind (1099511627776 * q t + z)
    --> ⊢ Sound t T (fun d w c => xWalk f d t w c ph g G M p 0 0 1099511627776 (i 0) (i 1) (i 2) (i 3) (i 4)) (… * walk (fun i => ψ p i * graph p i) 0 i)
    suffices Sound t T (fun d w c => five% (xEval d t w c ph G M p) i) (I ^ ph * (M / 256 * ψ p i * (graph p i / xCapital p (xC p - 1)))) by
      --> this : Sound t T (fun d w c => xEval d t w c ph G M p (i 0) (i 1) (i 2) (i 3) (i 4)) (I ^ ph * (↑M / 256 * ψ p i * (graph p i / ↑(xCapital p (xC p - 1)))))
      rw [show I ^ ph * _ = I ^ ph * (M / 256) / xCapital p (xC p - 1) * (ψ p i * graph p i) by ring] at this
      --> this : Sound t T … (I ^ ph * (↑M / 256) / ↑(xCapital p (xC p - 1)) * (ψ p i * graph p i))
      simp only [xWalk.eq_def f, ↓reduceIte]; split_ifs; /-> h✝ : f = 0  ⊢ Sound t T (fun d w c => xO + xMul w (1099511627776 - 0) + 1) … -/ exacts [.ret this.le fun w => (mul_re_le this.le w.cast_nonneg).trans (by simp [xMul_eq, add_assoc]), this]
    obtain ⟨a, b⟩ := H.psi hp hq (fun t h => (if_neg t.not_lt_zero).mp (hi t h)) hM rfl
    --> a : ↑M * ‖ψ p i‖ ≤ 256
    --> b : ‖ψ p i - I ^ xPsi (xC p) (i 0) (i 1) (i 2) (i 3) (i 4) * ↑(↑(xPsi (xC p) (i 0) (i 1) (i 2) (i 3) (i 4) / 2147483648) / 4294967296)‖ ≤ ↑(xPsi (xC p) (i 0) (i 1) (i 2) (i 3) (i 4) % 2147483648) / 17179869184
    have z (z) : Code (xEnds p) (xEnds p) 0 z := ⟨by omega, by omega⟩
    let g := G / pTwo (12 * xC p - 24) % 4096; let r := five% (xPsi (xC p)) i
    have h (ph t) := (sound_pairs hp (fun t => xShape (i t)) (fun t => xLegs (i t)) (z := 0) (T := t + 402) le_rfl ⟨z _, z _⟩ ph (g + xBias (8 * p + 3)) G 400 (t + 1) (by omega)).mono
      (t := t + 1) (T := t + 402) (v := I ^ ph * (graph p i / xCapital p (xC p - 1))) (mul_comm_div ..)
    --> h : ∀ (ph t : ℕ), Sound (t + 1) (t + 402) (fun d w c => xPairs 400 d (t + 1) w c ph (g + xBias (8 * p + 3)) G p (xEnds p) 0 0 0 (xLegs (i 0)) (xLegs (i 1)) (xLegs (i 2)) (xLegs (i 3)) (xLegs (i 4)) (xShape (i 0)) (xShape (i 1)) (xShape (i 2)) (xShape (i 3)) (xShape (i 4))) (I ^ ph * (graph p i / ↑(xCapital p (xC p - 1))))
    refine (((h (ph + r % 4) t).coin (ratio (g + xBias (8 * p + 2)))).blur (a := r / 2147483648 * M) (pad := (4 * xMul · (r % 2147483648 * (M / 4 + 1)) + 8))
      (ρ := M / 256 * ((r % 2147483648 : ℕ) / 17179869184)) (Sound.pick (n := 4) (ratio 560) fun z _ => (h z (t + 402)).pos) ?_ (by simp; linarith) ?_ fun w => ?_).mono rfl <;> clear h
    --> ⊢ ‖graph p i / ↑(xCapital p (xC p - 1))‖ ≤ 4 * ((∑ z ∈ range 4, ↑(max (I ^ z * …).re 0)) / ↑4).re
    · generalize graph p i / _ = y; grw [norm_le_abs_re_add_abs_im]; simp [sum_range_succ, pow_succ, ← max_zero_add_max_neg_zero_eq_abs_self]; /-> y : ℂ  ⊢ max y.re 0 + max (-y.re) 0 + (max y.im 0 + max (-y.im) 0) ≤ 4 * ((max y.re 0 + max (-y.im) 0 + max (-y.re) 0 + max y.im 0) / 4) -/ linarith
    --> ⊢ ‖↑M / 256 * ψ p i - I ^ (r % 4) * ↑(↑(r / 2147483648 * M) / 1099511627776)‖ ≤ ↑M / 256 * (↑(r % 2147483648) / 17179869184)
    · refine le_of_eq_of_le (b := ‖(M / 256 : ℂ)‖ * _) ?_ (mul_le_mul (by simp) b (by simp) (by positivity))
      --> ⊢ … = ‖↑M / 256‖ * ‖ψ p i - I ^ xPsi (xC p) (i 0) (i 1) (i 2) (i 3) (i 4) * ↑(↑(xPsi (xC p) (i 0) (i 1) (i 2) (i 3) (i 4) / 2147483648) / 4294967296)‖
      rw [← I_pow_eq_pow_mod, ← norm_mul]; congr 1; push_cast [r]; /-> ⊢ ↑M / 256 * ψ p i - … * (… * ↑M / 1099511627776) = ↑M / 256 * (ψ p i - I ^ xPsi (xC p) (i 0) (i 1) (i 2) (i 3) (i 4) * (↑(xPsi (xC p) (i 0) (i 1) (i 2) (i 3) (i 4) / 2147483648) / 4294967296)) -/ ring
    --> w : ℕ
    --> ⊢ 4 * (↑w * (↑M / 256 * (↑(r % 2147483648) / 17179869184)) + 1) ≤ ↑(4 * xMul w (r % 2147483648 * (M / 4 + 1)) + 8)
    · have := (floor_spec (w * (r % 2147483648 * (M / 4 + 1))) 1099511627776).2; have k := (floor_spec M 4).2
      --> this : ↑(w * (r % 2147483648 * (M / 4 + 1))) / ↑1099511627776 ≤ ↑(w * (r % 2147483648 * (M / 4 + 1)) / 1099511627776) + 1
      --> k : ↑M / ↑4 ≤ ↑(M / 4) + 1
      rw [xMul_eq]; push_cast at this k ⊢; /-> k : ↑M / 4 ≤ ↑(M / 4) + 1;  this : ↑w * (↑(r % 2147483648) * (↑(M / 4) + 1)) / 1099511627776 ≤ …  ⊢ … ≤ 4 * ↑(w * (r % 2147483648 * (M / 4 + 1)) / 1099511627776) + 8 -/ linear_combination 4 * this + (w : ℝ) * (r % 2147483648 : ℕ) / 274877906944 * k
  | succ n ih =>
  --> ih : ∀ {T : ℕ} (i : ℕ → ℕ), n ≤ xC p → (∀ t < xC p, if t < n then i t = q t else ∃ z < 1099511627776, i t = xFind (1099511627776 * q t + z)) → ∀ (f t : ℕ), 804 + t + f ≤ T → Sound t T (fun d w c => xWalk f d t w c ph g G M p n 0 1099511627776 (i 0) (i 1) (i 2) (i 3) (i 4)) (I ^ ph * (↑M / 256) / ↑(xCapital p (xC p - 1)) * walk (fun i => ψ p i * graph p i) n i)
  --> hn : n + 1 ≤ xC p
  --> hi : ∀ t < xC p, if t < n + 1 then i t = q t else ∃ z < 1099511627776, i t = xFind (1099511627776 * q t + z)
  --> ⊢ Sound t T (fun d w c => xWalk f d t w c ph g G M p (n + 1) 0 1099511627776 (i 0) (i 1) (i 2) (i 3) (i 4)) (… * walk (fun i => ψ p i * graph p i) (n + 1) i)
  replace h2 : q n < 1024 := by have := h2 n hn; obtain ⟨-, _, _⟩ := hq n hn; /-> this : xUrn (8 * p + n) < 128;  h✝ : w✝ < 8 ∧ q n = xUrn (8 * p + n) + 128 * w✝ -/ omega
  have hu : i n = q n := (if_pos n.lt_succ_self).mp (hi n hn)
  rw [walk, ← mul_div_assoc, mul_sum, hu]
  --> ⊢ Sound t T … ((∑ i_1 ∈ range 1099511627776, … * walk (fun i => ψ p i * graph p i) n (update i n (xFind (1099511627776 * q n + i_1)))) / 1099511627776)
  replace hu := (xArg_eq i (by omega)).trans hu
  --> hu : xArg n (i 0) (i 1) (i 2) (i 3) (i 4) = q n
  generalize hw : q n = u at h2 hu
  --> u : ℕ;  hw : q n = u;  h2 : u < 1024;  hu : xArg n (i 0) (i 1) (i 2) (i 3) (i 4) = u
  --> ⊢ Sound t T … ((∑ i_1 ∈ range 1099511627776, … * walk (fun i => ψ p i * graph p i) n (update i n (xFind (1099511627776 * u + i_1)))) / 1099511627776)
  generalize hv : (fun i : ℕ => I ^ ph * _ / _ * _) = v
  --> v : ℕ → ℂ
  --> hv : (fun i_1 => I ^ ph * (↑M / 256) / ↑(xCapital p (xC p - 1)) * walk (fun i => ψ p i * graph p i) n (update i n (xFind (1099511627776 * u + i_1)))) = v
  --> ⊢ Sound t T … ((range 1099511627776).sum v / 1099511627776)
  let go (f : ℕ) (d : Draw) (t w c x : ℕ) := five% (xWalk f d t w c ph g G M p n 0 1099511627776) (fun t => if n = t then x else i t)
  have hgo (z f t T) (hT : z < 1099511627776 ∧ 804 + t + f ≤ T) : Sound t T (go f · t · · (xFind (1099511627776 * u + z))) (v z) := by
    simp only [go, ← hv, eq_comm (a := n), ← update_apply i]
    refine ih _ (by omega) (fun t a => ?_) _ _ hT.2
    --> hT✝ : 804 + t✝¹ + f✝ ≤ T✝;  hT : z < 1099511627776 ∧ 804 + t✝ + f ≤ T;  a : t < xC p
    --> ⊢ if t < n then update i n (xFind (1099511627776 * u + z)) t = q t else ∃ z_1 < 1099511627776, update i n (xFind (1099511627776 * u + z)) t = xFind (1099511627776 * q t + z_1)
    obtain rfl | b := eq_or_ne t n; exacts [(if_neg t.lt_irrefl).mpr ⟨z, hT.1, by simp [hw]⟩, by simpa only [update_of_ne b, Nat.lt_succ_iff, b.le_iff_lt] using hi t a]
  have le z h := (hgo z 0 0 804 ⟨h, le_rfl⟩).le
  --> le : ∀ z < 1099511627776, ‖v z‖ ≤ 1
  have same {y z} (h : xFind (1099511627776 * u + y) = xFind (1099511627776 * u + z)) : v y = v z := by simp only [← hv, h]
  clear ih hv
  refine ⟨by simpa using norm_mean_le le, fun {lin w c} o => ?_⟩
  --> lin : Prop;  w c : ℕ;  o : Ok lin w c
  --> ⊢ Bets lin (↑xO) (↑c) t T (fun x => xWalk f x t w c ph g G M p (n + 1) 0 1099511627776 (i 0) (i 1) (i 2) (i 3) (i 4)) (↑w * ….re)
  suffices ∀ a b, a < b ∧ b ≤ 1099511627776 → Span lin 1099511627776 w c v a b t T fun d => five% (xWalk f d t w c ph g G M p (n + 1) a b) i from
    Bets.mono (this 0 1099511627776 (by simp)) (by simp; linarith) (le_of_eq (by simp [← mul_sum]; /-> this : ∀ (a b : ℕ), a < b ∧ b ≤ 1099511627776 → Span lin 1099511627776 w c v a b t T fun d => xWalk f d t w c ph g G M p (n + 1) a b (i 0) (i 1) (i 2) (i 3) (i 4)  ⊢ ↑w * ((∑ i ∈ range 1099511627776, (v i).re) / 1099511627776) = ↑w / 1099511627776 * ∑ i ∈ range 1099511627776, (v i).re -/ ring))
  induction f generalizing t with
  | zero =>
    --> hT : 804 + t + 0 ≤ T
    --> ⊢ ∀ (a b : ℕ), a < b ∧ b ≤ 1099511627776 → Span lin 1099511627776 w c v a b t T fun d => xWalk 0 d t w c ph g G M p (n + 1) a b (i 0) (i 1) (i 2) (i 3) (i 4)
    intro a b _; simp only [xWalk.eq_def 0, ↓reduceIte]
    --> a b : ℕ;  a✝ : a < b ∧ b ≤ 1099511627776
    --> ⊢ Span lin 1099511627776 w c v a b t T fun d => xO + xMul w (b - a) + 1
    exact .giveUp o (fun _ _ => le _ (by omega)) (by have := (o.mul (b - a)).le.2; push_cast at this ⊢; /-> this : ↑(b - a) / 1099511627776 * ↑w ≤ ↑(xMul w (b - a)) + 1  ⊢ ↑(b - a) / 1099511627776 * ↑w ≤ ↑xO + ↑(xMul w (b - a)) + 1 - ↑xO -/ linarith)
  | succ f ih =>
  --> ih : ∀ (t : ℕ), 804 + t + f ≤ T → ∀ (a b : ℕ), a < b ∧ b ≤ 1099511627776 → Span lin 1099511627776 w c v a b t T fun d => xWalk f d t w c ph g G M p (n + 1) a b (i 0) (i 1) (i 2) (i 3) (i 4)
  --> hT : 804 + t + (f + 1) ≤ T
  --> ⊢ ∀ (a b : ℕ), a < b ∧ b ≤ 1099511627776 → Span lin 1099511627776 w c v a b t T fun d => xWalk (f + 1) d t w c ph g G M p (n + 1) a b (i 0) (i 1) (i 2) (i 3) (i 4)
  intro a b ab
  --> a b : ℕ;  ab : a < b ∧ b ≤ 1099511627776
  let w2 := xMul w (b - a); let c2 := xLess w2 (xMul c (b - a))
  let look := if 0 < n + 1 ∧ (if g < 504 then xTheta (g + if c = 0 then xOff6 else xOff7) else 10995116277760) < w2 then 1 else 0
  let x := if look = 0 then 0 else xFind (1099511627776 * u + (a + b) / 2)
  let lo := if look = 0 then b else xCum x - 1099511627776 * u
  let up := if a < lo then b else xCum (x + 1) - 1099511627776 * u
  let k := w2 / 1097364144128 + 1
  let m := if w2 ≤ if look = 0 then 1099511627776 else xTheta (g + xOff9) then a else min (max (if look = 0 then a + (b - a) / k * (k / 2) else if a < lo then lo else up) (a + 1)) (b - 1)
  have eq d : five% (xWalk (f + 1) d t w c ph g G M p (n + 1) a b) i = if m ≤ a ∨ lo ≤ a ∧ b ≤ up then
      pick d t w2 c2 (if lo ≤ a ∧ b ≤ up then 1 else b - a) (xRatio w2 c2 (g + xOff8)) (fun z w c => go f d (t + 1) w c (if lo ≤ a ∧ b ≤ up then x else xFind (1099511627776 * u + (a + z)))) + 1
      else five% (xWalk f (part d t) 0 w c ph g G M p (n + 1) a m) i + five% (xWalk f d (t + 1) w c ph g G M p (n + 1) m b) i - xO := by
    subst hu; exact (xWalk.eq_def ..).trans rfl
  have hx (h : lo ≤ a ∧ b ≤ up) (z) (hz : z < b - a) : xFind (1099511627776 * u + (a + z)) = x := by
    have : up = _ := if_neg h.1.not_gt
    --> this : up = xCum (x + 1) - 1099511627776 * u
    have l : look ≠ 0 := fun l => by have : lo = b := if_pos l; /-> l : look = 0  ⊢ False -/ omega
    have k : lo = _ := if_neg l
    --> k : lo = xCum x - 1099511627776 * u
    rw [show x = _ from if_neg l] at this k ⊢
    --> this : up = xCum (xFind (1099511627776 * u + (a + b) / 2) + 1) - 1099511627776 * u
    --> k : lo = xCum (xFind (1099511627776 * u + (a + b) / 2)) - 1099511627776 * u
    --> ⊢ xFind (1099511627776 * u + (a + z)) = xFind (1099511627776 * u + (a + b) / 2)
    exact H.find (by omega) (by omega) (by omega) (by omega)
  have : m ≤ b - 1 := (ite_le_sup ..).trans (max_le (Nat.le_sub_one_of_lt ab.1) (min_le_right ..))
  simp only [eq]; clear eq; clear_value m k up lo x go
  refine ite_cases (fun _ => ?_) fun _ => (ih 0 (by omega) a m (by omega)).join (ih _ (by omega) m b (by omega))
  --> x✝ : m ≤ a ∨ lo ≤ a ∧ b ≤ up
  --> ⊢ Span lin 1099511627776 w c v a b t T fun d => (pick d t w2 c2 (if lo ≤ a ∧ b ≤ up then 1 else b - a) (xRatio w2 c2 (g + xOff8)) fun z w c => go f d (t + 1) w c (if lo ≤ a ∧ b ≤ up then x else xFind (1099511627776 * u + (a + z)))) + 1
  refine (Sound.pickIf (t := t) (T := T) (n := b - a) (v := fun z => v (a + z)) (F := fun z d w c => go f d (t + 1) w c (if lo ≤ a ∧ b ≤ up then x else xFind (1099511627776 * u + (a + z)))) _ (ratio _) (fun z hz => ?_)
    fun h z hz => same ((hx h z hz).trans (hx h 0 hz.pos).symm)).span (o.mul _) rfl
  --> z : ℕ;  hz : z < b - a  ⊢ Sound (t + 1) T (fun d w c => …) (v (a + z))
  rw [ite_eq_right_iff.2 fun h => (hx h z hz).symm]; /-> ⊢ Sound (t + 1) T (fun d w c => go f d (t + 1) w c (xFind (1099511627776 * u + (a + z)))) (v (a + z)) -/ exact hgo _ _ _ _ (by omega)

theorem fair_sizes (s : ℕ) (hn : n ≤ xC p) (hq : ∀ t ∈ Ico n (xC p), Urn p t (q t)) (hU : ∑ t ∈ Ico n (xC p), xTag (q t) = U) {y}
    (hy : y = (I ^ s / xCapital p (xC p - 1) * sizes p (walk (fun i => ψ p i * graph p i) (xC p)) n q).re) :
    (xFull ≤ U → y = 0) ∧ (U < xFull → ∀ x w g G, Fair cash 0 1804 (fun d => five% (xSizes n d x w s g G U p) q) (x * y / 1099511627776)) := by
  induction n generalizing q U y with
  | zero =>
    --> hn : 0 ≤ xC p;  hq : ∀ t ∈ Ico 0 (xC p), Urn p t (q t);  hU : ∑ t ∈ Ico 0 (xC p), xTag (q t) = U
    --> hy : y = (I ^ s / ↑(xCapital p (xC p - 1)) * sizes p (walk (fun i => ψ p i * graph p i) (xC p)) 0 q).re
    --> ⊢ (xFull ≤ U → y = 0) ∧ (U < xFull → ∀ (x : ℝ) (w g G : ℕ), Fair cash 0 1804 (fun d => xSizes 0 d x w s g G U p (q 0) (q 1) (q 2) (q 3) (q 4)) (x * y / 1099511627776))
    rw [← range_eq_Ico] at hU
    --> hU : ∑ t ∈ range (xC p), xTag (q t) = U
    have h (M g G) (k : U < xFull → M = xBoost U) := sound_walk (M := M) hp H q le_rfl (by simpa using hq) (hU ▸ k) (by simp +contextual) s g G 1000 0 le_rfl
    --> h : ∀ (M g G : ℕ), (U < xFull → M = xBoost U) → Sound 0 (804 + 0 + 1000) (fun d w c => xWalk 1000 d 0 w c s g G M p (xC p) 0 1099511627776 (q 0) (q 1) (q 2) (q 3) (q 4)) (I ^ s * (↑M / 256) / ↑(xCapital p (xC p - 1)) * walk (fun i => ψ p i * graph p i) (xC p) q)
    rw [sizes] at hy
    --> hy : y = (I ^ s / ↑(xCapital p (xC p - 1)) * walk (fun i => ψ p i * graph p i) (xC p) q).re
    simp only [mul_comm (I ^ s), mul_div_assoc, mul_assoc] at h
    --> h : ∀ (M g G : ℕ), (U < xFull → M = xBoost U) → Sound 0 (804 + 0 + 1000) … (↑M / 256 * (I ^ s / ↑(xCapital p (xC p - 1)) * …))
    generalize I ^ s / _ * _ = z at h hy
    --> z : ℂ;  h : ∀ (M g G : ℕ), (U < xFull → M = xBoost U) → Sound 0 (804 + 0 + 1000) … (↑M / 256 * z)
    --> hy : y = z.re
    refine ⟨fun k => by_contra fun e => ?_, fun k x w g G => ?_⟩
    --> k : xFull ≤ U;  e : ¬y = 0  ⊢ False
    · obtain ⟨M, a⟩ := exists_lt_nsmul (abs_pos.2 e) 256
      --> M : ℕ;  a : 256 < M • |y|
      have := (h M 0 0 (by omega)).le; grw [hy, abs_re_le_norm] at a; simp at a this; /-> a : 256 < ↑M * ‖z‖;  this : ↑M / 256 * ‖z‖ ≤ 1 -/ linarith
    --> k : U < xFull;  x : ℝ;  w g G : ℕ
    --> ⊢ Fair cash 0 1804 (fun d => xSizes 0 d x w s g G U p (q 0) (q 1) (q 2) (q 3) (q 4)) (x * y / 1099511627776)
    have m := X.out.2.2.1 U k
    --> m : 0 < xBoost U
    specialize h _ g G fun _ => rfl
    --> h : Sound 0 (804 + 0 + 1000) (fun d w c => xWalk 1000 d 0 w c s g G (xBoost U) p (xC p) 0 1099511627776 (q 0) (q 1) (q 2) (q 3) (q 4)) (↑(xBoost U) / 256 * z)
    simp only [xSizes.eq_def 0, ↓reduceIte]
    --> ⊢ Fair cash 0 1804 (fun d => (↑(xWalk 1000 d 0 (w / xBoost U * 256) 0 s g G (xBoost U) p (xC p) 0 1099511627776 (q 0) (q 1) (q 2) (q 3) (q 4)) - 4611686018427387904 + |x / ↑(xBoost U) * 256 - ↑(w / xBoost U * 256)|) / 1099511627776) (x * y / 1099511627776)
    generalize xBoost U = M at h m; generalize w / M * 256 = w
    --> M : ℕ
    --> h : Sound 0 (804 + 0 + 1000) (fun d w c => xWalk 1000 d 0 w c s g G M p (xC p) 0 1099511627776 (q 0) (q 1) (q 2) (q 3) (q 4)) (↑M / 256 * z)
    --> m : 0 < M
    --> ⊢ Fair cash 0 1804 (fun d => (↑(xWalk 1000 d 0 w 0 s g G M p (xC p) 0 1099511627776 (q 0) (q 1) (q 2) (q 3) (q 4)) - 4611686018427387904 + |x / ↑M * 256 - ↑w|) / 1099511627776) (x * y / 1099511627776)
    refine ((h.bets (lin := False) (w := w) (c := 0) (by simp [Ok])).fair id).map (F := fun Y : ℕ => (Y - 4611686018427387904 + |x / M * 256 - w|) / 1099511627776) (fun Y _ => ⟨trivial, ?_⟩) fun _ _ _ e => by simp [← e]
    --> Y : ℕ;  x✝ : { ok := fun x => True, val := fun Y => (↑Y - ↑xO) / 2 ^ 40 }.ok Y
    --> ⊢ x * y / 1099511627776 - ↑w * (↑M / 256 * z).re / 2 ^ 40 + { ok := fun x => True, val := fun Y => (↑Y - ↑xO) / 2 ^ 40 }.val Y ≤ cash.val ((↑Y - 4611686018427387904 + |x / ↑M * 256 - ↑w|) / 1099511627776)
    have : (x / M * 256 - w) * (M / 256 * z).re ≤ |x / M * 256 - w| := by grw [le_abs_self (_ * re _), abs_mul, abs_re_le_norm, h.le, mul_one]
    have : x * y = x / M * 256 * (M / 256 * z).re := by simp [hy]; /-> ⊢ x * z.re = x / ↑M * 256 * (↑M / 256 * z.re) -/ field_simp
    simp only [cash_val, xO_eq]; push_cast; /-> ⊢ … + (↑Y - 4611686018427387904) / 2 ^ 40 ≤ … / 1099511627776 -/ linarith
  | succ n ih =>
  --> ih : ∀ {U : ℕ} {q : ℕ → ℕ}, n ≤ xC p → (∀ t ∈ Ico n (xC p), Urn p t (q t)) → ∑ t ∈ Ico n (xC p), xTag (q t) = U → ∀ {y : ℝ}, y = (I ^ s / ↑(xCapital p (xC p - 1)) * sizes p (walk (fun i => ψ p i * graph p i) (xC p)) n q).re → (xFull ≤ U → y = 0) ∧ (U < xFull → ∀ (x : ℝ) (w g G : ℕ), Fair cash 0 1804 (fun d => xSizes n d x w s g G U p (q 0) (q 1) (q 2) (q 3) (q 4)) (x * y / 1099511627776))
  --> hn : n + 1 ≤ xC p;  hq : ∀ t ∈ Ico (n + 1) (xC p), Urn p t (q t)
  --> hU : ∑ t ∈ Ico (n + 1) (xC p), xTag (q t) = U
  --> hy : y = (I ^ s / ↑(xCapital p (xC p - 1)) * sizes p (walk (fun i => ψ p i * graph p i) (xC p)) (n + 1) q).re
  --> ⊢ (xFull ≤ U → y = 0) ∧ (U < xFull → ∀ (x : ℝ) (w g G : ℕ), Fair cash 0 1804 (fun d => xSizes (n + 1) d x w s g G U p (q 0) (q 1) (q 2) (q 3) (q 4)) (x * y / 1099511627776))
  have h (k) (a : k < 8) (b : xTotal (xUrn (8 * p + n) + 128 * k) ≠ 0) := ih (U := U + xTag (xUrn (8 * p + n) + 128 * k)) (q := update q n (xUrn (8 * p + n) + 128 * k)) (Nat.le_of_lt hn)
    (fun t c => by rw [update_apply]; split; /-> k : ℕ;  a : k < 8;  b : xTotal (xUrn (8 * p + n) + 128 * k) ≠ 0;  t : ℕ;  c : t ∈ Ico n (xC p);  h✝ : t = n  ⊢ Urn p t (xUrn (8 * p + n) + 128 * k) -/ exacts [by rw [‹t = n›]; exact ⟨b, k, a, rfl⟩, hq t (by rw [mem_Ico] at c ⊢; /-> c : n ≤ t ∧ t < xC p;  h✝ : ¬t = n  ⊢ n + 1 ≤ t ∧ t < xC p -/ omega)])
    (by rw [sum_eq_sum_Ico_succ_bot hn, update_self, add_comm, ← hU, sum_congr rfl fun t a => by rw [update_of_ne (Nat.ne_of_gt (mem_Ico.1 a).1)]]) rfl
  simp only [sizes, mul_sum, re_sum, mul_left_comm (I ^ s / _), re_ofReal_mul] at hy
  --> hy : y = ∑ x ∈ range 8, xTotal (xUrn (8 * p + n) + 128 * x) * (I ^ s / ↑(xCapital p (xC p - 1)) * sizes p … n (update q n (xUrn (8 * p + n) + 128 * x))).re
  subst hy; clear ih
  refine ⟨fun l => sum_eq_zero fun k a => mul_eq_zero_of_ne_zero_imp_eq_zero fun b => (h k (mem_range.1 a) b).1 (by omega), fun _ x w g G => ?_⟩
  --> x✝ : U < xFull;  x : ℝ;  w g G : ℕ
  --> ⊢ Fair cash 0 1804 … ((x * ∑ x ∈ range 8, xTotal (xUrn (8 * p + n) + 128 * x) * (I ^ s / ↑(xCapital p (xC p - 1)) * sizes p (walk (fun i => ψ p i * graph p i) (xC p)) n (update q n (xUrn (8 * p + n) + 128 * x))).re) / 1099511627776)
  rw [mul_sum, sum_div]
  --> ⊢ Fair cash 0 1804 … (∑ i ∈ range 8, x * (xTotal (xUrn (8 * p + n) + 128 * i) * (I ^ s / ↑(xCapital p (xC p - 1)) * sizes p … n (update q n (xUrn (8 * p + n) + 128 * i))).re) / 1099511627776)
  refine ((Fair.parts (g := fun k d => let u := xUrn (8 * p + n) + 128 * k; let v := 16 * (u % 128) + k + 1; if xFull ≤ U + xTag u ∨ xTotal u = 0 then 0 else
    five% (xSizes n d (x * xTotal u) (xMul w (xPortion u)) s (g + xHint (xBias (8 * p + 4) + v) % 4096 - xHint (xBias (8 * p + 4) + 16 * (u % 128)) % 4096)
      (G + xLanes (8 * p + n) * (xHint v / 4096)) (U + xTag u) p) (fun t => if n = t then u else q t)) 8 _ fun k a => ⟨0, 1804, ?_⟩).mono le_rfl).congr fun d => (xSizes.eq_def ..).trans rfl
  --> k : ℕ;  a : k < 8  ⊢ (long)
  simp only [eq_comm (a := n), ← update_apply q]
  split_ifs with b
  --> b : xFull ≤ U + xTag (xUrn (8 * p + n) + 128 * k) ∨ xTotal (xUrn (8 * p + n) + 128 * k) = 0
  --> ⊢ Fair cash 0 1804 (fun d => 0) (x * (xTotal (xUrn (8 * p + n) + 128 * k) * (I ^ s / ↑(xCapital p (xC p - 1)) * sizes p … n (update q n (xUrn (8 * p + n) + 128 * k))).re) / 1099511627776)
  · exact .ret trivial (by rw [mul_eq_zero_of_ne_zero_imp_eq_zero fun c => (h k a c).1 (b.resolve_right c)]; /-> ⊢ x * 0 / 1099511627776 ≤ cash.val 0 -/ simp)
  --> b : ¬(xFull ≤ U + xTag (xUrn (8 * p + n) + 128 * k) ∨ xTotal (xUrn (8 * p + n) + 128 * k) = 0)
  --> ⊢ (long)
  rw [not_or, not_le] at b
  --> b : U + xTag (xUrn (8 * p + n) + 128 * k) < xFull ∧ ¬xTotal (xUrn (8 * p + n) + 128 * k) = 0
  --> ⊢ (long)
  rw [← mul_assoc]; exact (h k a b.2).2 b.1 ..

theorem fair_plan (s : ℕ) (b : ℝ) : Fair cash 0 1804 (xPlan · s b p) ((-1) ^ s * (xWeight p * sizes p (walk (fun i => ψ p i * graph p i) (xC p)) (xC p) 0).re / b) := by
  unfold xPlan; extract_lets x g
  --> x : ℝ;  g : ℕ
  --> ⊢ Fair cash 0 1804 (fun x_1 => xSizes (xC p) x_1 x (hFloor (x * ∏ t ∈ range (xC p), xTotals (xUrn (8 * p + t)) + 0.3) 64) (2 * s) g (xLanes (8 * p + 5)) 0 p 0 0 0 0 0) …
  refine ((fair_sizes (q := 0) (U := 0) hp H (2 * s) le_rfl (by simp) (by simp) rfl).2 (by have := Num.Facts.out.1.1; rw [xFull]; omega) ..).mono (le_of_eq ?_)
  --> ⊢ … / b = x * (I ^ (2 * s) / ↑(xCapital p (xC p - 1)) * sizes p (walk (fun i => ψ p i * graph p i) (xC p)) (xC p) 0).re / 1099511627776
  have : xCapital p (xC p - 1) ≠ 0 := prod_ne_zero_iff.2 fun s hs => by
    --> hs : s ∈ range (xC p - 1)
    --> ⊢ ↑(xContacts (xStep (4 * p + s)) + min (xStep (4 * p + s) % 16) 2) * (4294967296 * pMass 0 (xBase (xStep (4 * p + s)))) ≠ 0
    obtain ⟨a, -, b, -⟩ := X.out.2.1 p hp s (mem_range.1 hs)
    --> a : 0 < xStep (4 * p + s) / 16 % 16
    --> b : if xStep (4 * p + s) < 2097152 then 0 < xStep (4 * p + s) % 16 ∧ xStep (4 * p + s) % 16 ≤ 12 else xStep (4 * p + s) % 16 ≤ 1
    exact mul_ne_zero (Nat.cast_ne_zero.2 (by unfold xContacts; split_ifs at b ⊢ <;> omega)) (by simp [(pw_pos _).ne'])
  rw [show I ^ (2 * s) = ((-1) ^ s : ℝ) by simp [pow_mul], ← ofReal_div, re_ofReal_mul, re_ofReal_mul]; unfold x; push_cast; /-> ⊢ (-1) ^ s * (xWeight p * (sizes p … (xC p) 0).re) / b = 1099511627776 * xWeight p * xCapital p (xC p - 1) / b * ((-1) ^ s / xCapital p (xC p - 1) * (sizes p … (xC p) 0).re) / 1099511627776 -/ field_simp

omit hp S in
theorem fair_round (s : ℕ) (b : ℝ) : Fair cash 0 64 (xRound · s b) ((-1) ^ s * Z.re / b) := by
  have : Small := ⟨H.small⟩
  refine (Fair.parts 64 _ fun k _ => ⟨_, _, Fair.parts (g := fun p d => if xChunk (p % 4096) % 64 = k then xPlan d s b p else 0) xPlans
    (fun p => if xChunk (p % 4096) % 64 = k then (-1) ^ s * (xWeight p * sizes p (walk (fun i => ψ p i * graph p i) (xC p)) (xC p) 0).re / b else 0) fun p hp => ⟨0, 1804, ?_⟩⟩).mono ?_
  --> k : ℕ;  x✝ : k < 64;  p : ℕ;  hp : p < xPlans
  --> ⊢ Fair cash 0 1804 (fun d => if xChunk (p % 4096) % 64 = k then xPlan d s b p else 0) (if xChunk (p % 4096) % 64 = k then (-1) ^ s * (↑(xWeight p) * sizes p (walk (fun i => ψ p i * graph p i) (xC p)) (xC p) 0).re / b else 0)
  · split_ifs; /-> h✝ : xChunk (p % 4096) % 64 = k  ⊢ Fair cash 0 1804 (fun d => xPlan d s b p) (… / b) -/ exacts [fair_plan hp H s b, .ret trivial le_rfl]
  --> ⊢ (-1) ^ s * Z.re / b ≤ ∑ i ∈ range 64, ∑ i_1 ∈ range xPlans, if xChunk (i_1 % 4096) % 64 = i then (-1) ^ s * (↑(xWeight i_1) * sizes i_1 (walk (fun i => ψ i_1 i * graph i_1 i) (xC i_1)) (xC i_1) 0).re / b else 0
  · rw [sum_comm, H.sum]; /-> ⊢ (-1) ^ s * (∑ p ∈ range xPlans, ↑(xWeight p) * sizes p (walk (fun i => ψ p i * graph p i) (xC p)) (xC p) 0).re / b ≤ ∑ y ∈ range xPlans, ∑ x ∈ range 64, if xChunk (y % 4096) % 64 = x then (-1) ^ s * (↑(xWeight y) * sizes y (walk (fun i => ψ y i * graph y i) (xC y)) (xC y) 0).re / b else 0 -/ simp [Nat.mod_lt, mul_sum, sum_div]

end

end Dia
end

section -- Flow.Star
/-! The star product of multisets of legs, its derivative in time, and Wick's theorem. -/

namespace Fl

open Finset H MvPolynomial LY MeasureTheory Filter Topology

set_option maxHeartbeats 200000

noncomputable section

namespace Der

variable {f f' g g' : ℝ → ℂ}

theorem const (c : ℂ) : Der (fun _ => c) fun _ => 0 := by simp [Der]

theorem add (hf : Der f f') (hg : Der g g') : Der (fun t => f t + g t) fun t => f' t + g' t := ⟨hf.1.add hg.1, fun t => by
  --> ⊢ (fun t => f t + g t) t = (fun t => f t + g t) 0 + ∫ (u : ℝ) in 0..t, (fun t => f' t + g' t) u
  rw [intervalIntegral.integral_add hf.1.intervalIntegrable hg.1.intervalIntegrable]; /-> ⊢ (fun t => f t + g t) t = (fun t => f t + g t) 0 + ((∫ (x : ℝ) in 0..t, f' x) + ∫ (x : ℝ) in 0..t, g' x) -/ linear_combination hf.2 t + hg.2 t⟩

theorem integral (hf : Der f f') {a b : ℝ} (h : a ≤ b) : ∫ u in .Ioc a b, f' u = f b - f a := by
  rw [hf.2 a, hf.2 b, add_sub_add_left_eq_sub, intervalIntegral.integral_interval_sub_left hf.1.intervalIntegrable
    hf.1.intervalIntegrable, intervalIntegral.integral_of_le h]

theorem mul (hf : Der f f') (hg : Der g g') : Der (fun t => f t * g t) fun t => f' t * g t + f t * g' t := by
  have h1 : Integrable fun t => f' t * g t := hf.1.mul_of_top_left hg.memLp
  have h2 : Integrable fun t => f t * g' t := hg.1.mul_of_top_right hf.memLp
  suffices ∀ a b, a ≤ b → ∫ t in .Ioc a b, f' t * g t + f t * g' t = f b * g b - f a * g a from ⟨h1.add h2, fun t => by
    --> this : ∀ (a b : ℝ), a ≤ b → ∫ (t : ℝ) in Set.Ioc a b, f' t * g t + f t * g' t = f b * g b - f a * g a
    --> t : ℝ
    --> ⊢ (fun t => f t * g t) t = (fun t => f t * g t) 0 + ∫ (u : ℝ) in 0..t, (fun t => f' t * g t + f t * g' t) u
    obtain h | h := le_total 0 t <;> simp [intervalIntegral, h, this]⟩
  intro a b h
  --> a b : ℝ;  h : a ≤ b
  have h3 := integral_integral_swap (f := fun u v => if v ≤ u then f' u * g' v else 0)
    (((hf.1.integrableOn (s := .Ioc a b)).mul_prod (hg.1.integrableOn (s := .Ioc a b))).indicator
      (measurableSet_le measurable_snd measurable_fst))
  --> h3 : ∫ (x : ℝ) in Set.Ioc a b, ∫ (y : ℝ) in Set.Ioc a b, if y ≤ x then f' x * g' y else 0 ∂volume ∂volume = ∫ (y : ℝ) in Set.Ioc a b, ∫ (x : ℝ) in Set.Ioc a b, if y ≤ x then f' x * g' y else 0 ∂volume ∂volume
  rw [setIntegral_congr_fun measurableSet_Ioc (g := fun u => f' u * g u - f' u * g a) fun u hu => ?_, eq_comm,
    setIntegral_congr_fun measurableSet_Ioc (g := fun v => f b * g' v - f v * g' v) fun v hv => ?_] at h3
  --> h3 : ∫ (x : ℝ) in Set.Ioc a b, f b * g' x - f x * g' x ∂volume = ∫ (x : ℝ) in Set.Ioc a b, f' x * g x - f' x * g a ∂volume
  · rw [integral_sub (hg.1.const_mul _).restrict h2.restrict, integral_sub h1.restrict (hf.1.mul_const _).restrict,
      integral_const_mul, integral_mul_const, hf.integral h, hg.integral h] at h3
    --> h3 : f b * (g b - g a) - ∫ (a : ℝ) in Set.Ioc a b, f a * g' a = (∫ (a : ℝ) in Set.Ioc a b, f' a * g a) - (f b - f a) * g a
    rw [integral_add h1.restrict h2.restrict]; /-> ⊢ (∫ (a : ℝ) in Set.Ioc a b, f' a * g a) + ∫ (a : ℝ) in Set.Ioc a b, f a * g' a = f b * g b - f a * g a -/ linear_combination -h3
  --> h3 : … = ∫ (x : ℝ) in Set.Ioc a b, f' x * g x - f' x * g a ∂volume;  v : ℝ;  hv : v ∈ Set.Ioc a b
  --> ⊢ ∫ (x : ℝ) in Set.Ioc a b, if v ≤ x then f' x * g' v else 0 ∂volume = (fun v => f b * g' v - f v * g' v) v
  · refine (setIntegral_indicator (t := .Ici v) (f := (f' · * g' v)) measurableSet_Ici).trans ?_
    --> ⊢ ∫ (x : ℝ) in Set.Ioc a b ∩ Set.Ici v, f' x * g' v ∂volume = (fun v => f b * g' v - f v * g' v) v
    rw [← setIntegral_congr_set (ae_eq_set_inter (ae_eq_refl (Set.Ioc a b)) (Ioi_ae_eq_Ici (μ := volume) (a := v)))]; /-> ⊢ ∫ (x : ℝ) in Set.Ioc a b ∩ Set.Ioi v, f' x * g' v = (fun v => f b * g' v - f v * g' v) v -/ simp [hv.1.le, integral_mul_const, hf.integral hv.2, sub_mul]
  --> u : ℝ;  hu : u ∈ Set.Ioc a b
  --> ⊢ ∫ (y : ℝ) in Set.Ioc a b, if y ≤ u then f' u * g' y else 0 ∂volume = (fun u => f' u * g u - f' u * g a) u
  · refine (setIntegral_indicator (t := .Iic u) (f := (f' u * g' ·)) measurableSet_Iic).trans ?_
    --> ⊢ ∫ (x : ℝ) in Set.Ioc a b ∩ Set.Iic u, f' u * g' x ∂volume = (fun u => f' u * g u - f' u * g a) u
    simp [hu.2, integral_const_mul, hg.integral hu.1.le, mul_sub]

theorem const_mul (hf : Der f f') (c : ℂ) : Der (c * f ·) (c * f' ·) := by simpa using (const c).mul hf

theorem msum {β : Type} {A : Multiset β} {f f' : β → ℝ → ℂ} (h : ∀ x, Der (f x) (f' x)) :
    Der (fun t => (A.map (f · t)).sum) fun t => (A.map (f' · t)).sum := by
  induction A using Multiset.induction <;> simp [const, add, *]

theorem sum {β : Type} {A : Finset β} {f f' : β → ℝ → ℂ} (h : ∀ x, Der (f x) (f' x)) : Der (∑ x ∈ A, f x ·) (∑ x ∈ A, f' x ·) := msum h

theorem tendsto (hf : Der f f') : ∃ c, Tendsto f atTop (𝓝 c) :=
  ⟨_, ((intervalIntegral_tendsto_integral_Ioi 0 hf.1.integrableOn tendsto_id).const_add _).congr fun t => (hf.2 t).symm⟩

end Der

def pick {E M : Type} [DecidableEq E] [AddCommMonoid M] (A : Multiset E) (f : E → Multiset E → M) : M :=
  (A.map fun x => f x (A.erase x)).sum

/-- One line from `A` to `B`. -/
def link (w : Site → ℂ) (f : Multiset Site → Multiset Site → ℂ) (A B : Multiset Site) : ℂ :=
  pick A fun x A => pick B fun y B => w (y - x) * f A B

/-- Any number of lines from `A` to `B`. -/
def str (w : Site → ℂ) (φ : Multiset Site → ℂ) (A B : Multiset Site) : ℂ := ∑ m ∈ range (A.card + 1), (m.factorial : ℂ)⁻¹ * pairs w φ m A B

variable {A B : Multiset Site} {x o : Site} {w w' : Site → ℂ} {φ : Multiset Site → ℂ} {m n : ℕ}

section

variable {E M : Type} [DecidableEq E] [CommRing M] {A B : Multiset E} {x : E}

@[simp] theorem pick_zero (f : E → _ → M) : pick 0 f = 0 := rfl

@[simp] theorem pick_cons (f : _ → _ → M) : pick (x ::ₘ A) f = f x A + pick A fun y B => f y (x ::ₘ B) := by
  simp +contextual [pick, Multiset.erase_cons_tail_of_mem]

theorem pick_congr {f g : _ → _ → M} (h : ∀ x ∈ A, f x (A.erase x) = g x (A.erase x)) : pick A f = pick A g :=
  congrArg Multiset.sum (Multiset.map_congr rfl h)

theorem pick_eq_zero {f : _ → _ → M} (h : ∀ x ∈ A, f x (A.erase x) = 0) : pick A f = 0 := Multiset.sum_eq_zero (Multiset.forall_mem_map_iff.2 h)

theorem pick_add (f g : _ → _ → M) : (pick A fun x B => f x B + g x B) = pick A f + pick A g := Multiset.sum_map_add

theorem add_pick (f : _ → _ → M) : pick (A + B) f = pick A (f · <| · + B) + pick B (f · <| A + ·) := by
  induction A using Multiset.induction generalizing f <;> simp [add_assoc, *]

theorem pick_mul (c : M) (f : _ → _ → M) : pick A (c * f · ·) = c * pick A f := Multiset.sum_map_mul_left

theorem pick_map {F} [DecidableEq F] (p : E → F) (f : _ → _ → M) : pick (A.map p) f = pick A fun x A => f (p x) (A.map p) := by
  induction A using Multiset.induction generalizing f <;> simp [*]

theorem map_pick {F N} [CommRing N] [FunLike F M N] [AddMonoidHomClass F M N] (p : F) (f : _ → _ → M) : p (pick A f) = pick A (p <| f · ·) :=
  (A.sum_hom' p _).symm

theorem pick_swap {F} [DecidableEq F] {B : Multiset F} (f : _ → _ → _ → _ → M) :
    (pick A fun x A => pick B (f x A)) = pick B fun y B => pick A (f · · y B) := A.sum_map_sum_map B

theorem pick_pick (f : _ → _ → _ → M) : (pick A fun x A => pick A (f x)) = pick A fun y A => pick A (f · y) := by
  induction A using Multiset.induction generalizing f with
  --> ⊢ (pick 0 fun x A => pick A (f x)) = pick 0 fun y A => pick A fun x => f x y
  | empty => rfl
  --> a : E
  --> ih : ∀ (f : E → E → Multiset E → M), (pick A fun x A => pick A (f x)) = pick A fun y A => pick A fun x => f x y
  --> ⊢ (pick (a ::ₘ A) fun x A => pick A (f x)) = pick (a ::ₘ A) fun y A => pick A fun x => f x y
  | cons a A ih => simp only [pick_cons, pick_add]; /-> ⊢ pick A (f a) + ((pick A fun x => f x a) + pick A fun x B => pick B fun y B => f x y (a ::ₘ B)) = (pick A fun x => f x a) + (pick A (f a) + pick A fun x B => pick B fun y B => f y x (a ::ₘ B)) -/ rw [ih, add_left_comm]

theorem pick_induction {P : Multiset E → Prop} (zero : P 0) (cons : ∀ x A, (∀ y, P (A.erase y)) → P (x ::ₘ A)) (A) : P A :=
  Multiset.case_strongInductionOn A zero fun x A h => cons x A fun y => h _ (A.erase_le y)

end

theorem pick_move (f : _ → _ → ℂ) : pick (move o A) f = pick A fun x A => f (x + o) (move o A) := pick_map ..

section

variable (f g : Multiset Site → Multiset Site → ℂ)

theorem link_cons : link w f (x ::ₘ A) B = (pick B fun y B => w (y - x) * f A B) + link w (fun A B => f (x ::ₘ A) B) A B := pick_cons _

theorem link_add : link w (fun A B => f A B + g A B) A B = link w f A B + link w g A B := by simp only [link, mul_add, pick_add]

theorem link_mul (c : ℂ) : link w (c * f · ·) A B = c * link w f A B := by simp only [link, mul_left_comm _ c, pick_mul]

theorem link_pick (v : Site → ℂ) : link w (fun A B => pick B (v · * f A ·)) A B = pick B (v · * link w f A ·) := by
  simp only [link, ← pick_mul]
  --> ⊢ (pick A fun x A => pick B fun y B => pick B fun x1 x2 => w (y - x) * (v x1 * f A x2)) = pick B fun x1 x2 => pick A fun x1_1 x2_1 => pick x2 fun x1_2 x2 => v x1 * (w (x1_2 - x1_1) * f x2_1 x2)
  refine .trans (congrArg _ (funext₂ fun _ _ => (pick_pick _).trans ?_)) (pick_swap _)
  --> x✝¹ : Site
  --> ⊢ (pick B fun y A => pick A fun x x2 => w (x - x✝¹) * (v y * f x✝ x2)) = pick B fun x1 x2 => pick x2 fun x1_1 x2 => v x1 * (w (x1_1 - x✝¹) * f x✝ x2)
  simp only [mul_left_comm]

theorem link_move : link w f (move o A) (move o B) = link w (fun A B => f (move o A) (move o B)) A B := by simp [link, pick_move]

theorem link_comm (hw : w.Even) (hf : ∀ A B, f A B = f B A) : link w f A B = link w f B A :=
  (pick_swap _).trans (congrArg _ (funext₂ fun _ _ => congrArg _ (funext₂ fun _ _ => by rw [hf, ← hw, neg_sub])))

end

theorem pairs_succ : pairs w φ (m + 1) = link w (pairs w φ m) := rfl

theorem pairs_cons : pairs w φ m (x ::ₘ A) B =
    pairs w (φ <| x ::ₘ ·) m A B + m * pick B fun y B => w (y - x) * pairs w φ (m - 1) A B := by
  induction m generalizing A B with
  --> ⊢ pairs w φ 0 (x ::ₘ A) B = pairs w (fun x_1 => φ (x ::ₘ x_1)) 0 A B + ↑0 * pick B fun y B => w (y - x) * pairs w φ (0 - 1) A B
  | zero => simp [pairs]
  --> ih : ∀ {A B : Multiset Site}, pairs w φ m (x ::ₘ A) B = pairs w (fun x_1 => φ (x ::ₘ x_1)) m A B + ↑m * pick B fun y B => w (y - x) * pairs w φ (m - 1) A B
  --> ⊢ pairs w φ (m + 1) (x ::ₘ A) B = pairs w (fun x_1 => φ (x ::ₘ x_1)) (m + 1) A B + ↑(m + 1) * pick B fun y B => w (y - x) * pairs w φ (m + 1 - 1) A B
  | succ m ih => simp only [link_cons, ih, pairs_succ, link_add, link_mul, link_pick]; /-> ⊢ (pick B fun y B => w (y - x) * pairs w φ m A B) + (link w (pairs w (fun x_1 => φ (x ::ₘ x_1)) m) A B + ↑m * pick B fun x1 x2 => w (x1 - x) * link w (pairs w φ (m - 1)) A x2) = link w (pairs w (fun x_1 => φ (x ::ₘ x_1)) m) A B + … -/ cases m <;> simp [pairs_succ] <;> ring

theorem str_eq (h : A.card < n) : str w φ A B = ∑ m ∈ range n, (m.factorial : ℂ)⁻¹ * pairs w φ m A B :=
  sum_subset (range_mono h) fun m _ hm => mul_eq_zero_of_right _
    ((lin_pairs w m A B).eq_zero fun _ h => (hm (mem_range_succ_iff.2 h.2.2.1)).elim)

@[simp] theorem str_zero : str w φ 0 B = φ B := by simp [str, pairs]

theorem str_cons : str w φ (x ::ₘ A) B = str w (φ <| x ::ₘ ·) A B + pick B fun y B => w (y - x) * str w φ A B := by
  rw [str, str_eq (n := A.card + 1 + 1) (by omega), Multiset.card_cons]
  --> ⊢ ∑ m ∈ range (A.card + 1 + 1), (↑m.factorial)⁻¹ * pairs w φ m (x ::ₘ A) B = ∑ m ∈ range (A.card + 1 + 1), (↑m.factorial)⁻¹ * pairs w (fun x_1 => φ (x ::ₘ x_1)) m A B + …
  simp only [pairs_cons, mul_add, sum_add_distrib, add_right_inj, str, mul_sum, pick, Multiset.sum_map_sum]
  --> ⊢ ∑ x_1 ∈ range (A.card + 1 + 1), (↑x_1.factorial)⁻¹ * (↑x_1 * (Multiset.map (fun x_2 => w (x_2 - x) * pairs w φ (x_1 - 1) A (B.erase x_2)) B).sum) = ∑ a ∈ range (A.card + 1), (Multiset.map (fun i => w (i - x) * ((↑a.factorial)⁻¹ * pairs w φ a A (B.erase i))) B).sum
  rw [sum_range_succ']
  --> ⊢ ∑ k ∈ range (A.card + 1), (↑(k + 1).factorial)⁻¹ * (↑(k + 1) * (Multiset.map (fun x_1 => w (x_1 - x) * pairs w φ (k + 1 - 1) A (B.erase x_1)) B).sum) + (↑(Nat.factorial 0))⁻¹ * (↑0 * (Multiset.map (fun x_1 => w (x_1 - x) * pairs w φ (0 - 1) A (B.erase x_1)) B).sum) = …
  simp [mul_left_comm (w _), Multiset.sum_map_mul_left, Nat.factorial_succ, mul_assoc, Nat.cast_add_one_ne_zero]

theorem lin_str (w : Site → ℂ) (A B : Multiset Site) : Lin (· ≤ A + B) (str w · A B) :=
  .sum fun m _ => ((lin_pairs w m A B).map id fun _ h => h.1).const_mul _

theorem str_comm (hw : w.Even) (A B) : str w φ A B = str w φ B A := by
  rw [str_eq (n := A.card + B.card + 1) (by omega), str_eq (n := A.card + B.card + 1) (by omega)]
  --> ⊢ ∑ m ∈ range (A.card + B.card + 1), (↑m.factorial)⁻¹ * pairs w φ m A B = ∑ m ∈ range (A.card + B.card + 1), (↑m.factorial)⁻¹ * pairs w φ m B A
  refine sum_congr rfl fun m h => congrArg _ ?_
  --> m : ℕ;  h : m ∈ range (A.card + B.card + 1)  ⊢ pairs w φ m A B = pairs w φ m B A
  clear h
  induction m generalizing A B with
  --> ⊢ pairs w φ 0 A B = pairs w φ 0 B A
  | zero => exact congrArg φ (add_comm _ _)
  --> ih : ∀ (A B : Multiset Site), pairs w φ m A B = pairs w φ m B A
  --> ⊢ pairs w φ (m + 1) A B = pairs w φ (m + 1) B A
  | succ m ih => exact link_comm _ hw ih

theorem str_move : str w φ (move o A) (move o B) = str w (fun J => φ (move o J)) A B := by
  refine sum_congr (by simp) fun m h => congrArg _ ?_
  --> m : ℕ;  h : m ∈ range (A.card + 1)
  --> ⊢ pairs w φ m (move o A) (move o B) = pairs w (fun J => φ (move o J)) m A B
  clear h
  induction m generalizing A B with
  --> ⊢ pairs w φ 0 (move o A) (move o B) = pairs w (fun J => φ (move o J)) 0 A B
  | zero => simp [pairs, move]
  --> ih : ∀ {A B : Multiset Site}, pairs w φ m (move o A) (move o B) = pairs w (fun J => φ (move o J)) m A B
  --> ⊢ pairs w φ (m + 1) (move o A) (move o B) = pairs w (fun J => φ (move o J)) (m + 1) A B
  | succ m ih => simp only [pairs_succ, link_move, ih]

theorem der_str {w w' : ℝ → Site → ℂ} {φ φ' : ℝ → Multiset Site → ℂ} (hw : ∀ d, Der (w · d) (-w' · d))
    (h : ∀ J, Der (φ · J) (φ' · J)) (A B) :
    Der (fun t => str (w t) (φ t) A B) fun t => str (w t) (φ' t) A B + -1 * link (w' t) (str (w t) (φ t)) A B := by
  induction A using Multiset.induction generalizing B φ φ' with
  --> ⊢ Der (fun t => str (w t) (φ t) 0 B) fun t => str (w t) (φ' t) 0 B + -1 * link (w' t) (str (w t) (φ t)) 0 B
  | empty => simpa [link] using h B
  | cons x A ih =>
    --> x : Site
    --> ih : ∀ {φ φ' : ℝ → Multiset Site → ℂ}, (∀ (J : Multiset Site), Der (fun x => φ x J) fun x => φ' x J) → ∀ (B : Multiset Site), Der (fun t => str (w t) (φ t) A B) fun t => str (w t) (φ' t) A B + -1 * link (w' t) (str (w t) (φ t)) A B
    --> ⊢ Der (fun t => str (w t) (φ t) (x ::ₘ A) B) fun t => str (w t) (φ' t) (x ::ₘ A) B + -1 * link (w' t) (str (w t) (φ t)) (x ::ₘ A) B
    refine ((ih (fun J => h (x ::ₘ J)) B).add (show Der _ fun t => pick B fun y B => -w' t (y - x) * str (w t) (φ t) A B +
      w t (y - x) * (str (w t) (φ' t) A B + -1 * link (w' t) (str (w t) (φ t)) A B) from
      .msum fun y => (hw (y - x)).mul (ih h (B.erase y)))).congr (fun _ => str_cons.symm) fun t => ?_
    --> t : ℝ
    --> ⊢ (str (w t) (fun J => φ' t (x ::ₘ J)) A B + -1 * link (w' t) (str (w t) fun J => φ t (x ::ₘ J)) A B + pick B fun y B => -w' t (y - x) * str (w t) (φ t) A B + w t (y - x) * (str (w t) (φ' t) A B + -1 * link (w' t) (str (w t) (φ t)) A B)) = …
    simp only [link_cons, str_cons, link_add, link_pick, mul_add, pick_add, neg_eq_neg_one_mul (w' _ _), mul_assoc,
      mul_left_comm _ (-1 : ℂ), pick_mul]
    ring

theorem tendsto_str {w : ℝ → Site → ℂ} {ψ : ℝ → Multiset Site → ℂ} (hw : ∀ d, Tendsto (w · d) atTop (𝓝 0))
    (h : ∀ J, Tendsto (ψ · J) atTop (𝓝 (φ J))) (A B) : Tendsto (fun t => str (w t) (ψ t) A B) atTop (𝓝 (φ (A + B))) := by
  induction A using Multiset.induction generalizing B φ ψ with
  --> ⊢ Tendsto (fun t => str (w t) (ψ t) 0 B) atTop (𝓝 (φ (0 + B)))
  | empty => simpa using h B
  | cons x A ih =>
    --> x : Site
    --> ih : ∀ {φ : Multiset Site → ℂ} {ψ : ℝ → Multiset Site → ℂ}, (∀ (J : Multiset Site), Tendsto (fun x => ψ x J) atTop (𝓝 (φ J))) → ∀ (B : Multiset Site), Tendsto (fun t => str (w t) (ψ t) A B) atTop (𝓝 (φ (A + B)))
    --> ⊢ Tendsto (fun t => str (w t) (ψ t) (x ::ₘ A) B) atTop (𝓝 (φ (x ::ₘ A + B)))
    simpa [str_cons, pick] using (ih (fun J => h (x ::ₘ J)) B).add (tendsto_multiset_sum B fun y _ => (hw (y - x)).mul (ih h (B.erase y)))

section

variable {R : Type} [CommRing R] {k : Site → Site → R} {μ : Site → R} {V W : Module.End R (MvPolynomial Site R)}

/-- Convolution with the Gaussian of covariance `k` and mean `μ`. -/
def IsHe (k : Site → Site → R) (μ : Site → R) (V : Module.End R (MvPolynomial Site R)) : Prop :=
  V 1 = 1 ∧ (∀ e Q, V (X e * Q) = X e * V Q + μ e • V Q + dd (k e) (V Q)) ∧ ∀ v Q, V (dd v Q) = dd v (V Q)

theorem exists_he (hk : ∀ e f, k e f = k f e) (μ : Site → R) : ∃ V, IsHe k μ V := by
  let A (e : Site) : Module.End R (MvPolynomial Site R) := .mulLeft R (X e) + μ e • 1 + (dd (k e)).toLinearMap
  have hA (e Q) : A e Q = X e * Q + μ e • Q + dd (k e) Q := rfl
  have : LeftCommutative (A · ·) := ⟨fun e f Q => by simp [hA, dd_comm (k e), hk e f, smul_eq_C_mul]; /-> e f : Site;  Q : MvPolynomial Site R  ⊢ (long) -/ ring⟩
  obtain ⟨V, hV⟩ : ∃ V : Module.End R (MvPolynomial Site R), ∀ α, V (monomial α 1) = α.toMultiset.foldr (A · ·) 1 :=
    ⟨_, (basisMonomials Site R).constr_basis R _⟩
  have h0 : V 1 = 1 := hV 0
  have h1 (e Q) : V (X e * Q) = A e (V Q) := by
    refine LinearMap.congr_fun (f := V ∘ₗ .mulLeft R (X e)) (g := A e ∘ₗ V) ((basisMonomials Site R).ext fun α => ?_) Q
    --> α : Site →₀ ℕ
    --> ⊢ (V ∘ₗ LinearMap.mulLeft R (X e)) ((basisMonomials Site R) α) = (A e ∘ₗ V) ((basisMonomials Site R) α)
    simp [hV, show X e * monomial α (1 : R) = monomial (.single e 1 + α) 1 by simp [X]]
  refine ⟨V, h0, h1, fun v Q => ?_⟩
  --> v : Site → R;  Q : MvPolynomial Site R  ⊢ V ((dd v) Q) = (dd v) (V Q)
  induction Q using MvPolynomial.induction_on with
  --> p : MvPolynomial Site R;  e : Site;  hp : V ((dd v) p) = (dd v) (V p)
  --> ⊢ V ((dd v) (p * X e)) = (dd v) (V (p * X e))
  | mul_X p e hp => simp only [mul_comm p, dd_X_mul, map_add, V.map_smul, Derivation.map_smul, h1, hA, hp, dd_comm v]; /-> ⊢ X e * (dd v) (V p) + μ e • (dd v) (V p) + (dd (k e)) ((dd v) (V p)) + v e • V p = X e * (dd v) (V p) + v e • V p + μ e • (dd v) (V p) + (dd (k e)) ((dd v) (V p)) -/ ring
  | _ => simp [C_eq_smul_one, *]

theorem IsHe.inv {k' μ'} (h : IsHe k μ V) (h' : IsHe k' μ' W) (hk : k' = -k) (hμ : μ' = -μ) (Q) : V (W Q) = Q := by
  induction Q using MvPolynomial.induction_on with
  --> p : MvPolynomial Site R;  e : Site;  hp : V (W p) = p  ⊢ V (W (p * X e)) = p * X e
  | mul_X p e hp => simp [mul_comm p, h.2, h'.2, dd_neg, *]; /-> ⊢ X e * p + μ e • p + (dd (k e)) p + -(μ e • p) + -(dd (k e)) p = X e * p -/ ring
  | _ => simp [C_eq_smul_one, h.1, h'.1, *]

def mon (J : Multiset Site) : MvPolynomial Site R := monomial J.toFinsupp 1

@[simp] theorem mon_zero : mon (R := R) 0 = 1 := by simp [mon]

@[simp] theorem mon_cons : mon (R := R) (x ::ₘ A) = X x * mon A := by rw [← Multiset.singleton_add, mon, map_add]; /-> ⊢ (monomial (Multiset.toFinsupp {x} + Multiset.toFinsupp A)) 1 = X x * mon A -/ simp [mon, X]

variable [Algebra ℂ R]

theorem pick_mon {v : Site → R} (h : ∀ y ∈ B, v y = algebraMap ℂ R (w y)) (Φ : MvPolynomial Site R →ₗ[ℂ] ℂ) :
    (pick B fun y B => w y * Φ (mon B)) = Φ (dd v (mon B)) := by
  induction B using Multiset.induction generalizing Φ with
  --> h : ∀ y ∈ 0, v y = (algebraMap ℂ R) (w y)  ⊢ (pick 0 fun y B => w y * Φ (mon B)) = Φ ((dd v) (mon 0))
  | empty => simp
  | cons y B ih =>
    --> y : Site
    --> ih : (∀ y ∈ B, v y = (algebraMap ℂ R) (w y)) → ∀ (Φ : MvPolynomial Site R →ₗ[ℂ] ℂ), (pick B fun y B => w y * Φ (mon B)) = Φ ((dd v) (mon B))
    --> h : ∀ y_1 ∈ y ::ₘ B, v y_1 = (algebraMap ℂ R) (w y_1)
    --> ⊢ (pick (y ::ₘ B) fun y B => w y * Φ (mon B)) = Φ ((dd v) (mon (y ::ₘ B)))
    rw [Multiset.forall_mem_cons] at h
    --> h : v y = (algebraMap ℂ R) (w y) ∧ ∀ x ∈ B, v x = (algebraMap ℂ R) (w x)
    simpa [h.1, add_comm, -Derivation.leibniz, dd_X_mul] using ih h.2 (Φ ∘ₗ .mulLeft ℂ (X y))

/-- Wick's theorem. -/
theorem IsHe.str (hW : IsHe (-k) μ W) (h : ∀ x ∈ A, ∀ y ∈ B, k x y = algebraMap ℂ R (w (y - x))) (Φ : MvPolynomial Site R →ₗ[ℂ] ℂ) :
    str w (fun J => Φ (W (mon J))) A B = Φ (W (mon A) * W (mon B)) := by
  induction A using Multiset.induction generalizing B Φ with
  --> h : ∀ x ∈ 0, ∀ y ∈ B, k x y = (algebraMap ℂ R) (w (y - x))
  --> ⊢ Fl.str w (fun J => Φ (W (mon J))) 0 B = Φ (W (mon 0) * W (mon B))
  | empty => simp [hW.1]
  | cons x A ih =>
    --> x : Site
    --> ih : ∀ {B : Multiset Site}, (∀ x ∈ A, ∀ y ∈ B, k x y = (algebraMap ℂ R) (w (y - x))) → ∀ (Φ : MvPolynomial Site R →ₗ[ℂ] ℂ), Fl.str w (fun J => Φ (W (mon J))) A B = Φ (W (mon A) * W (mon B))
    --> h : ∀ x_1 ∈ x ::ₘ A, ∀ y ∈ B, k x_1 y = (algebraMap ℂ R) (w (y - x_1))
    --> ⊢ Fl.str w (fun J => Φ (W (mon J))) (x ::ₘ A) B = Φ (W (mon (x ::ₘ A)) * W (mon B))
    rw [Multiset.forall_mem_cons] at h
    --> h : (∀ y ∈ B, k x y = (algebraMap ℂ R) (w (y - x))) ∧ ∀ x ∈ A, ∀ y ∈ B, k x y = (algebraMap ℂ R) (w (y - x))
    have h1 := ih h.2 (Φ ∘ₗ (LinearMap.mulLeft R (X x + C (μ x)) + (dd (-k x)).toLinearMap).restrictScalars ℂ)
    --> h1 : Fl.str w (fun J => (Φ ∘ₗ ↑ℂ (LinearMap.mulLeft R (X x + C (μ x)) + ↑(dd (-k x)))) (W (mon J))) A B = (Φ ∘ₗ ↑ℂ (LinearMap.mulLeft R (X x + C (μ x)) + ↑(dd (-k x)))) (W (mon A) * W (mon B))
    have h2 := pick_mon h.1 (Φ ∘ₗ (LinearMap.mulLeft R (W (mon A)) ∘ₗ W).restrictScalars ℂ)
    --> h2 : (pick B fun y B => w (y - x) * (Φ ∘ₗ ↑ℂ (LinearMap.mulLeft R (W (mon A)) ∘ₗ W)) (mon B)) = (Φ ∘ₗ ↑ℂ (LinearMap.mulLeft R (W (mon A)) ∘ₗ W)) ((dd (k x)) (mon B))
    simp only [LinearMap.comp_apply, LinearMap.restrictScalars_apply, LinearMap.add_apply, LinearMap.mulLeft_apply, pick,
      Derivation.coeFn_coe, add_mul, C_mul', str_cons, mon_cons, hW.2, Pi.neg_apply,
      fun z => ih (B := B.erase z) fun x hx y hy => h.2 x hx y (B.mem_of_mem_erase hy)] at h1 h2 ⊢
    --> h1 : Fl.str w (fun J => Φ (X x * W (mon J) + μ x • W (mon J) + (dd (-k x)) (W (mon J)))) A B = Φ (X x * (W (mon A) * W (mon B)) + μ x • (W (mon A) * W (mon B)) + (dd (-k x)) (W (mon A) * W (mon B)))
    --> h2 : (Multiset.map (fun x_1 => w (x_1 - x) * Φ (W (mon A) * W (mon (B.erase x_1)))) B).sum = Φ (W (mon A) * (dd (k x)) (W (mon B)))
    --> ⊢ Fl.str w (fun x_1 => Φ (X x * W (mon x_1) + μ x • W (mon x_1) + (dd (-k x)) (W (mon x_1)))) A B + (Multiset.map (fun x_1 => w (x_1 - x) * Φ (W (mon A) * W (mon (B.erase x_1)))) B).sum = Φ (X x * W (mon A) * W (mon B) + μ x • W (mon A) * W (mon B) + (dd (-k x)) (W (mon A)) * W (mon B))
    rw [h1, h2, ← Φ.map_add]
    --> ⊢ Φ (X x * (W (mon A) * W (mon B)) + μ x • (W (mon A) * W (mon B)) + (dd (-k x)) (W (mon A) * W (mon B)) + W (mon A) * (dd (k x)) (W (mon B))) = …
    exact congrArg _ (by simp [dd_neg, smul_eq_C_mul]; /-> ⊢ X x * (W (mon A) * W (mon B)) + C (μ x) * (W (mon A) * W (mon B)) + (-(W (mon A) * (dd (k x)) (W (mon B))) + -(W (mon B) * (dd (k x)) (W (mon A)))) + W (mon A) * (dd (k x)) (W (mon B)) = X x * W (mon A) * W (mon B) + C (μ x) * W (mon A) * W (mon B) + -((dd (k x)) (W (mon A)) * W (mon B)) -/ ring)

end

theorem str_assoc (hw : w.Even) (w' φ A B C) : str w (str w φ A) B C = str w (str w φ B) A C ∧
    str w (link w' (str w φ) A) B C = link w' (str w (str w φ B)) A C + link w' (str w (str w φ C)) A B := by
  have hk (x y) : w (y - x) = w (x - y) := by rw [← hw, neg_sub]
  obtain ⟨V, hV⟩ := exists_he hk 0
  --> V : Module.End ℂ (MvPolynomial Site ℂ);  hV : IsHe (fun e f => w (f - e)) 0 V
  obtain ⟨W, hW⟩ := exists_he (k := -fun x y => w (y - x)) (fun x y => congrArg (-·) (hk x y)) (-0)
  --> W : Module.End ℂ (MvPolynomial Site ℂ);  hW : IsHe (-fun x y => w (y - x)) (-0) W
  obtain ⟨Φ, rfl⟩ : ∃ Φ : MvPolynomial Site ℂ →ₗ[ℂ] ℂ, (fun J => Φ (W (mon J))) = φ := by
    obtain ⟨Φ, h⟩ : ∃ Φ : MvPolynomial Site ℂ →ₗ[ℂ] ℂ, ∀ α, Φ (monomial α 1) = φ α.toMultiset := ⟨_, (basisMonomials _ ℂ).constr_basis ℂ _⟩
    exact ⟨Φ ∘ₗ V, by simp [hV.inv hW rfl rfl, mon, h]⟩
  --> ⊢ str w (str w (fun J => Φ (W (mon J))) A) B C = str w (str w (fun J => Φ (W (mon J))) B) A C ∧ str w (link w' (str w fun J => Φ (W (mon J))) A) B C = link w' (str w (str w (fun J => Φ (W (mon J))) B)) A C + link w' (str w (str w (fun J => Φ (W (mon J))) C)) A B
  have h1 (Φ) := funext₂ fun A B => hW.str (w := w) (A := A) (B := B) (fun _ _ _ _ => rfl) Φ
  --> h1 : ∀ (Φ : MvPolynomial Site ℂ →ₗ[ℂ] ℂ), (str w fun J => Φ (W (mon J))) = fun A B => Φ (W (mon A) * W (mon B))
  have h2 (P) := h1 (Φ ∘ₗ .mulLeft ℂ P)
  --> h2 : ∀ (P : MvPolynomial Site ℂ), (str w fun J => (Φ ∘ₗ LinearMap.mulLeft ℂ P) (W (mon J))) = fun A B => (Φ ∘ₗ LinearMap.mulLeft ℂ P) (W (mon A) * W (mon B))
  obtain ⟨D, hD⟩ : ∃ D : Derivation ℂ (MvPolynomial Site ℂ) (MvPolynomial Site ℂ),
      ∀ Q, D Q = pick A fun x A => W (mon A) * dd (w' <| · - x) Q := ⟨pick A fun x A => W (mon A) • dd (w' <| · - x), fun Q => by
    --> Q : MvPolynomial Site ℂ
    --> ⊢ (pick A fun x A => W (mon A) • dd fun x_1 => w' (x_1 - x)) Q = pick A fun x A => W (mon A) * (dd fun x_1 => w' (x_1 - x)) Q
    unfold pick; generalize A.erase = e; /-> e : Site → Multiset Site  ⊢ (Multiset.map (fun x => (fun x A => …) x (e x)) A).sum Q = (Multiset.map (fun x => (fun x A => …) x (e x)) A).sum -/ induction A using Multiset.induction <;> simp [*]⟩
  have h3 (Φ : MvPolynomial Site ℂ →ₗ[ℂ] ℂ) : link w' (fun A B => Φ (W (mon A) * W (mon B))) A = fun B => Φ (D (W (mon B))) := by
    ext B
    --> ⊢ link w' (fun A B => Φ (W (mon A) * W (mon B))) A B = Φ (D (W (mon B)))
    have this (x P) := pick_mon (B := B) (w := (w' <| · - x)) (fun _ _ => rfl) (Φ ∘ₗ .mulLeft ℂ P ∘ₗ W)
    --> this : ∀ (x : Site) (P : MvPolynomial Site ℂ), (pick B fun y B => w' (y - x) * (Φ ∘ₗ LinearMap.mulLeft ℂ P ∘ₗ W) (mon B)) = (Φ ∘ₗ LinearMap.mulLeft ℂ P ∘ₗ W) ((dd fun x_1 => (algebraMap ℂ ℂ) (w' (x_1 - x))) (mon B))
    simp only [LinearMap.comp_apply, LinearMap.mulLeft_apply] at this
    --> this : ∀ (x : Site) (P : MvPolynomial Site ℂ), (pick B fun y B => w' (y - x) * Φ (P * W (mon B))) = Φ (P * W …)
    simp only [link, this, hD]; /-> ⊢ (pick A fun x A => Φ (W (mon A) * W ((dd fun x_1 => (algebraMap ℂ ℂ) (w' (x_1 - x))) (mon B)))) = Φ (pick A fun x A => W (mon A) * (dd fun x_1 => w' (x_1 - x)) (W (mon B))) -/ simp [pick, map_multiset_sum, hW.2]
  have h4 (P) := h3 (Φ ∘ₗ .mulLeft ℂ P)
  --> h4 : ∀ (P : MvPolynomial Site ℂ), link w' (fun A B => (Φ ∘ₗ LinearMap.mulLeft ℂ P) (W (mon A) * W (mon B))) A = fun B => (Φ ∘ₗ LinearMap.mulLeft ℂ P) (D (W (mon B)))
  have h5 := h1 (Φ ∘ₗ D.toLinearMap)
  --> h5 : (str w fun J => (Φ ∘ₗ ↑D) (W (mon J))) = fun A B => (Φ ∘ₗ ↑D) (W (mon A) * W (mon B))
  simp only [LinearMap.comp_apply, LinearMap.mulLeft_apply, Derivation.coeFn_coe] at h2 h4 h5
  --> h2 : ∀ (P : MvPolynomial Site ℂ), (str w fun J => Φ (P * W (mon J))) = fun A B => Φ (P * (W (mon A) * W (mon B)))
  --> h4 : ∀ (P : MvPolynomial Site ℂ), link w' (fun A B => Φ (P * (W (mon A) * W (mon B)))) A = fun B => Φ (P * D (W (mon B)))
  --> h5 : (str w fun J => Φ (D (W (mon J)))) = fun A B => Φ (D (W (mon A) * W (mon B)))
  simp [h1, h2, h3, h4, h5, mul_left_comm]

end

end Fl
end

section -- Flow.Core
/-! The star exponential is conserved by the flow. It starts as a gas of clumps, and ends as an ordinary exponential. -/

namespace Fl

open Finset H LY Filter Topology

set_option maxHeartbeats 200000

noncomputable section

variable {ι α : Type} (L : Leaves ι)

def Low (n : ℕ) (φ : Grp ι → ℂ) : Prop := ∀ g : Grp ι, n ≤ g.leaves.card → φ g = 0

structure Sol (p : Grp ι → Prop) (B : ℝ → Grp ι → (Grp ι → ℂ) → Grp ι → ℂ) (G G' : ℝ → (Grp ι → ℂ) → ℂ) : Prop where
  comb : Comb ⊤ p G
  comb' : Comb 1 p G'
  der : ∀ φ, Der (G · φ) (G' · φ)
  eq : ∀ t φ, Low L.N φ → (G t fun g => G t (B t g φ)) = 2 * G' t φ

/-- The number of touching pairs. -/
def tch (A B : Multiset Site) : ℕ := (A.map fun x => (B.map fun y => if y - x ∈ king then 1 else 0).sum).sum

def dpow (s : Step) (n : ℕ) : ℂ := -(n * s.core ^ (n - 1) * s.dcore)

def mulBy (s : Step) (g : Grp ι) (φ : Grp ι → ℂ) (h : Grp ι) : ℂ :=
  s.core ^ tch (L.sitesOf g.leaves) (L.sitesOf h.leaves) * str s.line (φ ⟨g.leaves + h.leaves, ·⟩) g.legs h.legs

/-- Minus the derivative of `mulBy`. -/
def br (s : Step) (g : Grp ι) (φ : Grp ι → ℂ) (h : Grp ι) : ℂ :=
  s.core ^ tch (L.sitesOf g.leaves) (L.sitesOf h.leaves) * link s.dline (str s.line (φ ⟨g.leaves + h.leaves, ·⟩)) g.legs h.legs +
    dpow s (tch (L.sitesOf g.leaves) (L.sitesOf h.leaves)) * str s.line (φ ⟨g.leaves + h.leaves, ·⟩) g.legs h.legs

def act (s : Step) (F : (Grp ι → ℂ) → ℂ) (φ : Grp ι → ℂ) (h : Grp ι) : ℂ := F (mulBy L s · φ h)

variable {L} {A B S : Multiset Site} {s : Step} {φ ψ : Grp ι → ℂ} {g h : Grp ι} {n : ℕ}

theorem king_comm {x y : Site} : y - x ∈ king ↔ x - y ∈ king := by simp only [mem_king, Prod.fst_sub, Prod.snd_sub]; /-> ⊢ (-1 ≤ y.1 - x.1 ∧ -1 ≤ y.2 - x.2) ∧ y.1 - x.1 ≤ 1 ∧ y.2 - x.2 ≤ 1 ↔ (-1 ≤ x.1 - y.1 ∧ -1 ≤ x.2 - y.2) ∧ x.1 - y.1 ≤ 1 ∧ x.2 - y.2 ≤ 1 -/ omega

theorem tch_comm (A B) : tch A B = tch B A := (A.sum_map_sum_map B).trans (by simp only [tch, king_comm])

@[simp] theorem add_tch : tch (A + B) S = tch A S + tch B S := by simp [tch]

@[simp] theorem tch_add : tch S (A + B) = tch S A + tch S B := by simp [tch]

theorem tch_eq_zero : tch A B = 0 ↔ ∀ x ∈ A, ∀ y ∈ B, y - x ∉ king := by
  simp only [tch, Multiset.sum_eq_zero_iff, Multiset.forall_mem_map_iff, ite_eq_right_iff, one_ne_zero]

theorem dpow_add (a b : ℕ) : dpow s (a + b) = dpow s a * s.core ^ b + s.core ^ a * dpow s b := by
  cases a <;> cases b <;> simp [dpow]; /-> ⊢ -((↑n✝¹ + 1 + (↑n✝ + 1)) * ↑s.core ^ (n✝¹ + 1 + n✝) * ↑s.dcore) = -((↑n✝¹ + 1) * ↑s.core ^ n✝¹ * ↑s.dcore * ↑s.core ^ (n✝ + 1)) + -(↑s.core ^ (n✝¹ + 1) * ((↑n✝ + 1) * ↑s.core ^ n✝ * ↑s.dcore)) -/ ring

theorem lin_mk (c w A B l) : Lin (·.leaves = l) fun φ : Grp ι → ℂ => c * str w (φ ⟨l, ·⟩) A B :=
  ((lin_str w A B).map (Grp.mk l) (by simp)).const_mul c

theorem lin_mulBy (s g h) : Lin (·.leaves = g.leaves + h.leaves) (mulBy L s g · h) := lin_mk ..

theorem lin_br (s g h) : Lin (·.leaves = g.leaves + h.leaves) (br L s g · h) := by
  unfold br link pick; exact .add (.const_mul (.msum fun _ _ => .msum fun _ _ => lin_mk ..) _) (lin_mk ..)

theorem mulBy_comm (hs : s.line.Even) (g h) : mulBy L s g φ h = mulBy L s h φ g := by rw [mulBy, tch_comm, str_comm hs, add_comm, mulBy]

theorem mulBy_assoc (hs : s.line.Even) (g h k) : mulBy L s h (mulBy L s g φ) k = mulBy L s g (mulBy L s h φ) k ∧
    mulBy L s h (br L s g φ) k = br L s g (mulBy L s h φ) k + br L s g (mulBy L s k φ) h := by
  have h1 (c φ) : str s.line (c * φ ·) = (c * str s.line φ · ·) := funext₂ fun _ _ => (lin_str ..).map_mul
  have h2 (φ) : str s.line (str s.line φ k.legs) g.legs h.legs = str s.line (str s.line φ g.legs) h.legs k.legs := by
    rw [(str_assoc hs 0 ..).1, str_comm hs]
  simp only [mulBy, br, (lin_str ..).map_add, h1, h2, link_mul, sitesOf_add, tch_add, add_tch, dpow_add, tch_comm _ (L.sitesOf g.leaves),
    add_left_comm _ g.leaves, add_comm k.leaves, tch_comm (L.sitesOf k.leaves), str_assoc hs s.dline _ g.legs h.legs k.legs]
  constructor <;> ring

theorem Low.mulBy (hφ : Low n φ) : Low n (mulBy L s g φ) := fun _ _ => (lin_mulBy ..).eq_zero fun _ e => hφ _ (by simp [e]; /-> ⊢ n ≤ g.leaves.card + x✝².leaves.card -/ omega)

theorem Smooth.der_mulBy {s : ℝ → Step} (hs : Smooth s) {φ φ' : ℝ → Grp ι → ℂ} (hφ : ∀ g, Der (φ · g) (φ' · g)) (g h) :
    Der (fun t => mulBy L (s t) g (φ t) h) fun t => mulBy L (s t) g (φ' t) h - br L (s t) g (φ t) h := by
  have h1 (n) : Der (fun t => (s t).core ^ n) fun t => -dpow (s t) n := by
    induction n with
    --> ⊢ Der (fun t => ↑(s t).core ^ 0) fun t => -dpow (s t) 0
    | zero => simp [dpow, Der.const]
    --> ih : Der (fun t => ↑(s t).core ^ n) fun t => -dpow (s t) n
    --> ⊢ Der (fun t => ↑(s t).core ^ (n + 1)) fun t => -dpow (s t) (n + 1)
    | succ n ih => exact (ih.mul hs.core).congr (fun _ => rfl) fun t => by rw [dpow_add]; /-> t : ℝ  ⊢ -dpow (s t) n * ↑(s t).core + ↑(s t).core ^ n * ↑(s t).dcore = -(dpow (s t) n * ↑(s t).core ^ 1 + ↑(s t).core ^ n * dpow (s t) 1) -/ simp [dpow, add_comm]
  exact ((h1 _).mul (der_str hs.line (fun _ => hφ _) _ _)).congr (fun _ => rfl) fun t => by unfold mulBy br; /-> t : ℝ  ⊢ (long) -/ ring

open Classical in
theorem Comb.eventually {q} {p : α → Prop} {F} (h : Comb q p F) :
    ∀ᶠ A : Finset α in atTop, ∀ t φ, F t φ = ∑ x ∈ A, F t (Pi.single x 1) * φ x := by
  obtain ⟨B, w, -, rfl⟩ := h.exists_sum
  --> B : Finset α;  w : α → ℝ → ℂ;  h : Comb q p fun t φ => ∑ x ∈ B, w x t * φ x
  --> ⊢ ∀ᶠ (A : Finset α) in atTop, ∀ (t : ℝ) (φ : α → ℂ), (fun t φ => ∑ x ∈ B, w x t * φ x) t φ = ∑ x ∈ A, (fun t φ => ∑ x ∈ B, w x t * φ x) t (Pi.single x 1) * φ x
  exact (eventually_ge_atTop B).mono fun A hA => by simp [Pi.single_apply, inter_eq_right.2 hA]

variable {p : Grp ι → Prop} {G G' : ℝ → (Grp ι → ℂ) → ℂ}

theorem Sol.conserved {s : ℝ → Step} (hG : Sol L p (br L <| s ·) G G') (hs : Smooth s) (he : ∀ t, (s t).line.Even)
    (hp : ∀ g, p g → 0 < g.leaves.card) (hφ : Low L.N φ) (hn : L.N + 2 ≤ n) (t : ℝ) :
    ∑ k ∈ range n, (k.factorial : ℂ)⁻¹ * (act L (s t) (G t))^[k] φ ⟨0, 0⟩ =
      ∑ k ∈ range n, (k.factorial : ℂ)⁻¹ * (act L (s 0) (G 0))^[k] φ ⟨0, 0⟩ := by
  obtain ⟨e, he'⟩ : ∃ e : ℕ → ℝ → _, ∀ k t, (act L (s t) (G t))^[k] φ = e k t := ⟨_, fun _ _ => rfl⟩
  --> e : ℕ → ℝ → Grp ι → ℂ;  he' : ∀ (k : ℕ) (t : ℝ), (act L (s t) (G t))^[k] φ = e k t
  have e0 (t) : e 0 t = φ := (he' 0 t).symm
  have e1 (k t) : act L (s t) (G t) (e k t) = e (k + 1) t := by rw [← he', ← he', Function.iterate_succ_apply']
  have h0 {F s n φ} (hF : Lin p F) (h : Low n φ) : Low (n - 1) (act L s F φ) := fun _ _ =>
    hF.eq_zero fun g hg => (lin_mulBy ..).eq_zero fun _ e => h _ (by have := hp g hg; simp [e]; omega)
  have h1 (k t) : Low (L.N - k) (e k t) := k.rec (e0 t ▸ hφ) fun k ih => e1 k t ▸ h0 (hG.comb.lin t) ih
  have h2 {φ φ' : ℝ → Grp ι → ℂ} (h : ∀ g, Der (φ · g) (φ' · g)) : Der (fun t => G t (φ t)) fun t => G' t (φ t) + G t (φ' t) := by
    obtain ⟨A, a, b⟩ := (hG.comb.eventually.and hG.comb'.eventually).exists
    --> A : Finset (Grp ι);  a : ∀ (t : ℝ) (φ : Grp ι → ℂ), G t φ = ∑ x ∈ A, G t (Pi.single x 1) * φ x
    --> b : ∀ (t : ℝ) (φ : Grp ι → ℂ), G' t φ = ∑ x ∈ A, G' t (Pi.single x 1) * φ x
    exact (Der.sum fun g => (hG.der _).mul (h g)).congr (fun t => (a ..).symm) fun t => by rw [sum_add_distrib, ← a, ← b]
  have h3 (k : ℕ) (h) : Der (e k · h) fun t => k * (act L (s t) (G' t) (e (k - 1) t) h - G t (br L (s t) · (e (k - 1) t) h) -
      (k - 1) * act L (s t) (G' t) (e (k - 2) t) h) := by
    induction k generalizing h with
    --> ⊢ Der (fun x => e 0 x h) fun t => ↑0 * ((act L (s t) (G' t) (e (0 - 1) t) h - G t fun x => br L (s t) x (e (0 - 1) t) h) - (↑0 - 1) * act L (s t) (G' t) (e (0 - 2) t) h)
    | zero => simp [e0, Der.const]
    | succ k ih =>
      --> ih : ∀ (h : Grp ι), Der (fun x => e k x h) fun t => ↑k * ((act L (s t) (G' t) (e (k - 1) t) h - G t fun x => br L (s t) x (e (k - 1) t) h) - (↑k - 1) * act L (s t) (G' t) (e (k - 2) t) h)
      --> ⊢ Der (fun x => e (k + 1) x h) fun t => ↑(k + 1) * ((act L (s t) (G' t) (e (k + 1 - 1) t) h - G t fun x => br L (s t) x (e (k + 1 - 1) t) h) - (↑(k + 1) - 1) * act L (s t) (G' t) (e (k + 1 - 2) t) h)
      refine (h2 (hs.der_mulBy ih · h)).congr (fun t => congrFun (e1 k t) h) fun t => ?_
      --> ⊢ ((G' t fun x => mulBy L (s t) x (e k t) h) + G t fun x => mulBy L (s t) x (fun g => ↑k * ((act L (s t) (G' t) (e (k - 1) t) g - G t fun x => br L (s t) x (e (k - 1) t) g) - (↑k - 1) * act L (s t) (G' t) (e (k - 2) t) g)) h - br L (s t) x (e k t) h) = …
      have l := hG.comb.lin t
      --> l : Lin p (G t)
      have l' := hG.comb'.lin t
      --> l' : Lin p (G' t)
      have a (φ) : G t (mulBy L (s t) · (act L (s t) (G' t) φ) h) = act L (s t) (G' t) (act L (s t) (G t) φ) h := by
        unfold act
        --> ⊢ (G t fun x => mulBy L (s t) x (fun h => G' t fun x => mulBy L (s t) x φ h) h) = G' t fun x => mulBy L (s t) x (fun h => G t fun x => mulBy L (s t) x φ h) h
        simp only [(lin_mulBy ..).comm l, (lin_mulBy ..).comm l', l.comm l']
        --> ⊢ (G' t fun y => G t fun x => mulBy L (s t) x (fun x => mulBy L (s t) y φ x) h) = G' t fun x => G t fun y => mulBy L (s t) x (fun x => mulBy L (s t) y φ x) h
        exact l'.congr fun _ _ => l.congr fun _ _ => (mulBy_assoc (he t) ..).1
      have b (k) : G t (mulBy L (s t) · (fun h => G t (br L (s t) · (e k t) h)) h) =
          G t (br L (s t) · (act L (s t) (G t) (e k t)) h) + 2 * act L (s t) (G' t) (e k t) h := by
        unfold act
        --> ⊢ … = (G t fun x => br L (s t) x (fun h => G t fun x => mulBy L (s t) x (e k t) h) h) + 2 * G' t fun x => mulBy L (s t) x (e k t) h
        simp only [(lin_mulBy ..).comm l, (lin_br ..).comm l]
        --> ⊢ (G t fun x => G t fun y => mulBy L (s t) x (fun x => br L (s t) y (e k t) x) h) = (G t fun x => G t fun y => br L (s t) x (fun x => mulBy L (s t) y (e k t) x) h) + …
        rw [l.comm l]
        --> ⊢ (G t fun y => G t fun x => …) = …
        simp only [(mulBy_assoc (he t) ..).2, l.map_add, hG.eq t _ (.mulBy fun g _ => h1 k t g (by omega)), mulBy_comm (he t) _ h]
      simp only [(lin_mulBy ..).map_mul, (lin_mulBy ..).map_sub, l.map_mul, l.map_sub, a, b, e1, ← act.eq_1 L _ (G' t)]
      --> ⊢ act L (s t) (G' t) (e k t) h + (↑k * (act L (s t) (G' t) (e (k - 1 + 1) t) h - ((G t fun x => br L (s t) x (e (k - 1 + 1) t) h) + 2 * act L (s t) (G' t) (e (k - 1) t) h) - (↑k - 1) * act L (s t) (G' t) (e (k - 2 + 1) t) h) - G t fun x => br L (s t) x (e k t) h) = …
      obtain _ | _ | k := k <;> simp <;> ring
  have h4 (n) : Der (∑ k ∈ range (n + 2), (k.factorial : ℂ)⁻¹ * e k · ⟨0, 0⟩)
      fun t => (n.factorial : ℂ)⁻¹ * act L (s t) (G' t) (e n t) ⟨0, 0⟩ := by
    refine (Der.sum fun k => (h3 k _).const_mul _).congr (fun _ => rfl) fun t => ?_
    --> ⊢ ∑ x ∈ range (n + 2), (↑x.factorial)⁻¹ * (↑x * ((act L (s t) (G' t) (e (x - 1) t) { leaves := 0, legs := 0 } - G t fun x_1 => br L (s t) x_1 (e (x - 1) t) { leaves := 0, legs := 0 }) - (↑x - 1) * act L (s t) (G' t) (e (x - 2) t) { leaves := 0, legs := 0 })) = …
    have this (φ) : G t (br L (s t) · φ ⟨0, 0⟩) = 0 := (hG.comb.lin t).eq_zero (by simp [br, link, pick, tch, Leaves.sitesOf, dpow])
    induction n with
    --> hn : L.N + 2 ≤ n
    --> ⊢ ∑ x ∈ range (0 + 2), … = (↑(Nat.factorial 0))⁻¹ * act L (s t) (G' t) (e 0 t) { leaves := 0, legs := 0 }
    | zero => simp [sum_range_succ, this]
    | succ n ih =>
      --> ih : ∑ x ∈ range (n + 2), (↑x.factorial)⁻¹ * (↑x * ((act L (s t) (G' t) (e (x - 1) t) { leaves := 0, legs := 0 } - G t fun x_1 => br L (s t) x_1 (e (x - 1) t) { leaves := 0, legs := 0 }) - (↑x - 1) * act L (s t) (G' t) (e (x - 2) t) { leaves := 0, legs := 0 })) = (↑n.factorial)⁻¹ * act L (s t) (G' t) (e n t) { leaves := 0, legs := 0 }
      --> ⊢ ∑ x ∈ range (n + 1 + 2), … = (↑(n + 1).factorial)⁻¹ * act L (s t) (G' t) (e (n + 1) t) { leaves := 0, legs := 0 }
      have := n.cast_add_one_ne_zero (R := ℂ)
      --> this : ↑n + 1 ≠ 0
      have : (n + 1 + 1 : ℂ) ≠ 0 := by norm_cast
      rw [sum_range_succ, ih]; simp [Nat.factorial_succ, ‹∀ φ, _ = (0 : ℂ)›]; field_simp; /-> ⊢ (act L (s t) (G' t) (e n t) { leaves := 0, legs := 0 } * (↑n + 1) * (↑n + 1 + 1) + (↑n + 2) * (… - act L (s t) (G' t) (e n t) { leaves := 0, legs := 0 } * (↑n + 2 - 1))) / ↑n.factorial = (↑n + 1 + 1) * act L (s t) (G' t) (e (n + 1) t) { leaves := 0, legs := 0 } / ↑n.factorial -/ ring
  obtain ⟨n, rfl⟩ := Nat.exists_eq_add_of_le' (le_add_self.trans hn)
  --> hn : L.N + 2 ≤ n + 2  ⊢ ∑ k ∈ range (n + 2), … = ∑ k ∈ range (n + 2), …
  simpa [he', fun t => h0 (s := s t) (hG.comb'.lin t) (h1 n t) ⟨0, 0⟩ (by omega)] using (h4 n).2 t

theorem Sol.exists_lim {B} (hG : Sol L p B G G') : ∃ (A : Finset (Grp ι)) (w : Grp ι → ℂ), ∀ (ψ : ℝ → Grp ι → ℂ) (φ : Grp ι → ℂ),
    (∀ g, p g → Tendsto (ψ · g) atTop (𝓝 (φ g))) → (∀ g ∈ A, p g) ∧ Tendsto (fun t => G t (ψ t)) atTop (𝓝 (∑ g ∈ A, w g * φ g)) := by
  classical
  obtain ⟨A, w, hA, rfl⟩ := hG.comb.exists_sum
  --> A : Finset (Grp ι);  w : Grp ι → ℝ → ℂ;  hA : ∀ x ∈ A, p x
  --> hG : Sol L p B (fun t φ => ∑ x ∈ A, w x t * φ x) G'
  --> ⊢ ∃ A_1 w_1, ∀ (ψ : ℝ → Grp ι → ℂ) (φ : Grp ι → ℂ), … → (∀ g ∈ A_1, p g) ∧ Tendsto (fun t => (fun t φ => ∑ x ∈ A, w x t * φ x) t (ψ t)) atTop (𝓝 (∑ g ∈ A_1, w_1 g * φ g))
  choose v hv using fun g => (hG.der (Pi.single g 1)).tendsto
  --> v : Grp ι → ℂ
  --> hv : ∀ (g : Grp ι), Tendsto (fun x => ∑ x_1 ∈ A, w x_1 x * Pi.single g 1 x_1) atTop (𝓝 (v g))
  exact ⟨A, v, fun ψ φ h => ⟨hA, tendsto_finsetSum _ fun g hg => .mul (by simpa [Pi.single_apply, hg] using hv g) (h g (hA g hg))⟩⟩

variable {R : Type} [CommRing R] [Algebra ℂ R]

/-- The value of a finished group. -/
def fin (y : ι × Site → R) (g : Grp ι) : R := if g.legs = 0 then (g.leaves.map y).prod else 0

theorem Sol.tendsto_act {B} (hG : Sol L p B G G') {s : ℝ → Step} (h0 : ∀ d, Tendsto (fun t => (s t).line d) atTop (𝓝 0))
    (h1 : ∀ᶠ t in atTop, (s t).core = 1) {y : ι × Site → R} {U : R}
    (hU : ∀ ℓ : R →ₗ[ℂ] ℂ, Tendsto (G · (ℓ ∘ fin y)) atTop (𝓝 (ℓ U))) (ℓ : R →ₗ[ℂ] ℂ) (k h) :
    Tendsto (fun t => (act L (s t) (G t))^[k] (ℓ ∘ fin y) h) atTop (𝓝 (ℓ (fin y h * U ^ k))) := by
  obtain ⟨A, w, hw⟩ := hG.exists_lim
  --> A : Finset (Grp ι);  w : Grp ι → ℂ
  --> hw : ∀ (ψ : ℝ → Grp ι → ℂ) (φ : Grp ι → ℂ), (∀ (g : Grp ι), p g → Tendsto (fun x => ψ x g) atTop (𝓝 (φ g))) → (∀ g ∈ A, p g) ∧ Tendsto (fun t => G t (ψ t)) atTop (𝓝 (∑ g ∈ A, w g * φ g))
  induction k generalizing h with
  --> ⊢ Tendsto (fun t => (act L (s t) (G t))^[0] (⇑ℓ ∘ fin y) h) atTop (𝓝 (ℓ (fin y h * U ^ 0)))
  | zero => simp
  | succ k ih =>
    --> ih : ∀ (h : Grp ι), Tendsto (fun t => (act L (s t) (G t))^[k] (⇑ℓ ∘ fin y) h) atTop (𝓝 (ℓ (fin y h * U ^ k)))
    --> ⊢ Tendsto (fun t => (act L (s t) (G t))^[k + 1] (⇑ℓ ∘ fin y) h) atTop (𝓝 (ℓ (fin y h * U ^ (k + 1))))
    simp only [Function.iterate_succ_apply', pow_succ, ← mul_assoc]
    --> ⊢ Tendsto (fun t => act L (s t) (G t) ((act L (s t) (G t))^[k] (⇑ℓ ∘ fin y)) h) atTop (𝓝 (ℓ (fin y h * U ^ k * U)))
    refine ((hw _ _ fun g _ => tendsto_str h0 (fun J => ih ⟨g.leaves + h.leaves, J⟩) g.legs h.legs).2.congr'
      (h1.mono fun t h => by simp [act, mulBy, h])).trans_eq (congrArg _ (.trans (sum_congr rfl fun g _ => congrArg _ (congrArg ℓ ?_))
      (tendsto_nhds_unique (hw _ (ℓ <| fin y h * U ^ k * fin y ·) fun _ _ => tendsto_const_nhds).2 (hU (ℓ ∘ₗ .mulLeft ℂ (fin y h * U ^ k))))))
    --> g : Grp ι;  x✝ : g ∈ A
    --> ⊢ fin y { leaves := g.leaves + h.leaves, legs := g.legs + h.legs } * U ^ k = fin y h * U ^ k * fin y g
    simp [fin, ite_and]; /-> ⊢ (if g.legs = 0 then if h.legs = 0 then (Multiset.map y g.leaves).prod * (Multiset.map y h.leaves).prod * U ^ k else 0 else 0) = if g.legs = 0 then if h.legs = 0 then (Multiset.map y h.leaves).prod * U ^ k * (Multiset.map y g.leaves).prod else 0 else 0 -/ ring_nf

open Classical in
/-- The connected components. -/
def comps (X : Finset Site) : Finset (Finset Site) := {C ∈ X.powerset | Clump C ∧ ∀ x ∈ C, ∀ y ∈ X, y - x ∈ king → y ∈ C}

variable {C X : Finset Site}

theorem mem_comps : C ∈ comps X ↔ C ⊆ X ∧ Clump C ∧ ∀ x ∈ C, ∀ y ∈ X, y - x ∈ king → y ∈ C := by simp only [comps, mem_filter, mem_powerset]

theorem clump_induction (h : Clump C) (p : Site → Prop) {a b : Site} (ha : a ∈ C) (hb : b ∈ C) (h0 : p a)
    (h1 : ∀ x ∈ C, ∀ y ∈ C, y - x ∈ king → p x → p y) : p b := by_contra fun h2 => by
  --> ⊢ False
  classical
  obtain ⟨x, hx, y, hy, h⟩ := h.2 (C.filter p) (filter_ssubset.2 ⟨b, hb, h2⟩) ⟨a, by simp [*]⟩
  --> x : Site;  hx : x ∈ filter p C;  y : Site;  hy : y ∈ C \ filter p C;  h : y - x ∈ king
  grind

theorem card_comps (h : C ∈ comps X) : #(comps (X \ C)) + 1 = #(comps X) := by
  rw [← card_erase_add_one h]
  --> ⊢ #(comps (X \ C)) + 1 = #((comps X).erase C) + 1
  congr; ext D
  --> D : Finset Site  ⊢ D ∈ comps (X \ C) ↔ D ∈ (comps X).erase C
  obtain ⟨h1, h2, h3⟩ := mem_comps.1 h
  --> h1 : C ⊆ X;  h2 : Clump C;  h3 : ∀ x ∈ C, ∀ y ∈ X, y - x ∈ king → y ∈ C
  simp only [mem_erase, mem_comps, subset_iff, Finset.mem_sdiff] at h1 ⊢
  --> h1 : ∀ ⦃x : Site⦄, x ∈ C → x ∈ X
  --> ⊢ ((∀ ⦃x : Site⦄, x ∈ D → x ∈ X ∧ x ∉ C) ∧ Clump D ∧ ∀ x ∈ D, ∀ (y : Site), y ∈ X ∧ y ∉ C → y - x ∈ king → y ∈ D) ↔ D ≠ C ∧ (∀ ⦃x : Site⦄, x ∈ D → x ∈ X) ∧ Clump D ∧ ∀ x ∈ D, ∀ y ∈ X, y - x ∈ king → y ∈ D
  refine ⟨fun ⟨a, b, c⟩ => ⟨b.1.elim (by grind only), by grind only, b, fun x hx y hy h =>
    c x hx y ⟨hy, fun hy => (a hx).2 (h3 y hy x (a hx).1 (king_comm.1 h))⟩ h⟩, fun ⟨e, a, b, c⟩ =>
    ⟨fun x hx => ⟨a hx, fun h => e (ext fun y => ⟨(clump_induction b (· ∈ C) hx · h ?_), (clump_induction h2 (· ∈ D) h · hx ?_)⟩)⟩, b, ?_⟩⟩ <;>
    grind only

theorem comps_eq_empty : comps X = ∅ ↔ X = ∅ := by
  refine ⟨fun h => by_contra fun hX => ?_, by simp +contextual [(comps _).eq_empty_iff_forall_notMem, mem_comps, Clump]⟩
  --> h : comps X = ∅;  hX : ¬X = ∅  ⊢ False
  obtain ⟨C, h1, ⟨h2, h3⟩, h4⟩ := exists_minimal_le_of_wellFoundedLT
    (fun C : Finset Site => C.Nonempty ∧ ∀ x ∈ C, ∀ y ∈ X, y - x ∈ king → y ∈ C) X ⟨nonempty_of_ne_empty hX, fun _ _ _ h _ => h⟩
  --> C : Finset Site;  h1 : C ⊆ X
  --> h4 : ∀ ⦃y : Finset Site⦄, (fun C => C.Nonempty ∧ ∀ x ∈ C, ∀ y ∈ X, y - x ∈ king → y ∈ C) y → y ⊆ C → C ⊆ y
  --> h2 : C.Nonempty;  h3 : ∀ x ∈ C, ∀ y ∈ X, y - x ∈ king → y ∈ C
  exact notMem_empty C (h ▸ mem_comps.2 ⟨h1, ⟨h2, fun A hA h => by_contra fun h' => hA.2 (h4 ⟨h, fun x hx y hy e => by_contra fun c =>
    h' ⟨x, hx, y, mem_sdiff.2 ⟨h3 x (hA.1 hx) y hy e, c⟩, e⟩⟩ hA.1)⟩, h3⟩)

/-- The subsets of `Λ` with `n` components that do not touch `S`. -/
def gasZ (Λ : Finset Site) (γ : Site → R) (n : ℕ) (S : Multiset Site) : R :=
  ∑ X ∈ Λ.powerset with tch S X.1 = 0 ∧ #(comps X) = n, ∏ v ∈ X, γ v

open Classical in
theorem sum_gasZ (Λ) (γ : Site → R) (n S) : ∑ C ∈ Λ.powerset with Clump C,
    (∏ v ∈ C, γ v) * (if tch S C.1 = 0 then gasZ Λ γ n (C.1 + S) else 0) = (n + 1 : ℂ) • gasZ Λ γ (n + 1) S := by
  rw [gasZ, smul_sum, eq_comm, sum_congr rfl (g := fun X => ∑ _ ∈ comps X, ∏ v ∈ X, γ v) (by simp +contextual [Algebra.smul_def])]
  --> ⊢ ∑ X ∈ Λ.powerset with tch S X.val = 0 ∧ #(comps X) = n + 1, ∑ x ∈ comps X, ∏ v ∈ X, γ v = ∑ C ∈ Λ.powerset with Clump C, …
  simp only [mul_ite, mul_zero, ← sum_filter, gasZ, mul_sum, sum_sigma']
  --> ⊢ ∑ x ∈ {X ∈ Λ.powerset | …}.sigma comps, ∏ v ∈ x.fst, γ v = ∑ x ∈ {a ∈ {C ∈ Λ.powerset | Clump C} | tch S a.val = 0}.sigma fun a => {X ∈ Λ.powerset | tch (a.val + S) X.val = 0 ∧ #(comps X) = n}, (∏ v ∈ x.fst, γ v) * ∏ v ∈ x.snd, γ v
  have h (C X : Finset Site) (h : ∀ x ∈ C, ∀ y ∈ X, y - x ∉ king) : (C ∪ X) \ C = X ∧ (Clump C → C ∈ comps (C ∪ X)) :=
    ⟨union_sdiff_cancel_left (disjoint_left.2 fun x a b => h x a x b (by simp [mem_king])), fun c => mem_comps.2 ⟨by simp, c, by grind⟩⟩
  refine sum_nbij' (fun x => ⟨x.2, x.1 \ x.2⟩) (fun x => ⟨x.1 ∪ x.2, x.1⟩) ?_ ?_ ?_ ?_ ?_ <;>
    simp only [Sigma.forall, mem_sigma, mem_filter, mem_powerset, add_tch, add_eq_zero, tch_eq_zero, mem_val] <;> intro X C ⟨a, b⟩
  --> X C : Finset Site;  a : X ⊆ Λ ∧ (∀ x ∈ S, ∀ y ∈ X, y - x ∉ king) ∧ #(comps X) = n + 1
  --> b : C ∈ comps X
  --> ⊢ ((C ⊆ Λ ∧ Clump C) ∧ ∀ x ∈ S, ∀ y ∈ C, y - x ∉ king) ∧ X \ C ⊆ Λ ∧ ((∀ x ∈ C, ∀ y ∈ X \ C, y - x ∉ king) ∧ ∀ x ∈ S, ∀ y ∈ X \ C, y - x ∉ king) ∧ #(comps (X \ C)) = n
  · have := card_comps b
    --> this : #(comps (X \ C)) + 1 = #(comps X)
    simp only [mem_comps, subset_iff, Finset.mem_sdiff] at a b ⊢; clear h; grind only
  --> X C : Finset Site;  a : (X ⊆ Λ ∧ Clump X) ∧ ∀ x ∈ S, ∀ y ∈ X, y - x ∉ king
  --> b : C ⊆ Λ ∧ ((∀ x ∈ X, ∀ y ∈ C, y - x ∉ king) ∧ ∀ x ∈ S, ∀ y ∈ C, y - x ∉ king) ∧ #(comps C) = n
  --> ⊢ (X ∪ C ⊆ Λ ∧ (∀ x ∈ S, ∀ y ∈ X ∪ C, y - x ∉ king) ∧ #(comps (X ∪ C)) = n + 1) ∧ X ∈ comps (X ∪ C)
  · obtain ⟨c, d⟩ := h _ _ b.2.1.1
    --> c : (X ∪ C) \ X = C;  d : Clump X → X ∈ comps (X ∪ C)
    exact ⟨⟨union_subset a.1.1 b.1, fun x hx => forall_mem_union.2 ⟨a.2 x hx, b.2.1.2 x hx⟩, by rw [← card_comps (d a.1.2), c, b.2.2]⟩, d a.1.2⟩
  --> X C : Finset Site;  a : X ⊆ Λ ∧ (∀ x ∈ S, ∀ y ∈ X, y - x ∉ king) ∧ #(comps X) = n + 1
  --> b : C ∈ comps X  ⊢ ⟨C ∪ X \ C, C⟩ = ⟨X, C⟩
  · rw [union_sdiff_of_subset (mem_comps.1 b).1]
  --> X C : Finset Site;  a : (X ⊆ Λ ∧ Clump X) ∧ ∀ x ∈ S, ∀ y ∈ X, y - x ∉ king
  --> b : C ⊆ Λ ∧ ((∀ x ∈ X, ∀ y ∈ C, y - x ∉ king) ∧ ∀ x ∈ S, ∀ y ∈ C, y - x ∉ king) ∧ #(comps C) = n
  --> ⊢ ⟨X, (X ∪ C) \ X⟩ = ⟨X, C⟩
  · rw [(h _ _ b.2.1.1).1]
  --> X C : Finset Site;  a : X ⊆ Λ ∧ (∀ x ∈ S, ∀ y ∈ X, y - x ∉ king) ∧ #(comps X) = n + 1
  --> b : C ∈ comps X  ⊢ ∏ v ∈ X, γ v = (∏ v ∈ C, γ v) * ∏ v ∈ X \ C, γ v
  · rw [mul_comm, prod_sdiff (mem_comps.1 b).1]

open Classical in
theorem IsHe.sum_act {k : Site → Site → R} {μ V W} (hV : IsHe k μ V) (hW : IsHe (-k) (-μ) W) (h0 : s.core = 0)
    (hk : ∀ x y, y - x ∉ king → k x y = algebraMap ℂ R (s.line (y - x))) {Y : Finset α} {g : α → Grp ι} {y : ι × Site → R} {γ : Site → _} {Λ}
    (hg : ∀ x ∈ Y, (g x).legs ⊆ L.sitesOf (g x).leaves) (hY : ∀ F : _ → MvPolynomial Site R,
      ∑ x ∈ Y, W (((g x).leaves.map y).prod • mon (g x).legs) * F (L.sitesOf (g x).leaves) =
        ∑ C ∈ powerset Λ with Clump C, (∏ v ∈ C, γ v) * F C.1) :
    ∀ᶠ n in atTop, ∀ ℓ : R →ₗ[ℂ] ℂ, ∑ k ∈ range n, (k.factorial : ℂ)⁻¹ * (act L s (∑ x ∈ Y, · (g x)))^[k] (ℓ ∘ fin y) ⟨0, 0⟩ =
      ℓ ((V (∏ v ∈ Λ, (1 + γ v))).coeff 0) := by
  filter_upwards [Λ.powerset.eventually_all.2 fun X _ => eventually_gt_atTop #(comps X)] with n hn ℓ
  --> n : ℕ;  hn : ∀ i ∈ Λ.powerset, #(comps i) < n;  ℓ : R →ₗ[ℂ] ℂ
  obtain ⟨Φ, hΦ⟩ : ∃ Φ : MvPolynomial Site R →ₗ[ℂ] ℂ, ∀ Q, ℓ ((V Q).coeff 0) = Φ Q :=
    ⟨ℓ ∘ₗ (MvPolynomial.lcoeff R 0 ∘ₗ V).restrictScalars ℂ, by simp⟩
  suffices ∀ n (h : Grp ι), h.legs ⊆ L.sitesOf h.leaves → (act L s (∑ x ∈ Y, · (g x)))^[n] (ℓ ∘ fin y) h =
      Φ ((n.factorial : ℂ) • (h.leaves.map y).prod • gasZ Λ γ n (L.sitesOf h.leaves) * W (mon h.legs)) by
    --> this : ∀ (n : ℕ) (h : Grp ι), h.legs ⊆ L.sitesOf h.leaves → (act L s fun x => ∑ x_1 ∈ Y, x (g x_1))^[n] (⇑ℓ ∘ fin y) h = Φ (↑n.factorial • (Multiset.map y h.leaves).prod • gasZ Λ γ n (L.sitesOf h.leaves) * W (mon h.legs))
    rw [hΦ, prod_one_add, ← sum_fiberwise_of_maps_to fun X h => mem_range.2 (hn X h), map_sum]
    --> ⊢ … = ∑ x ∈ range n, Φ (∑ i ∈ Λ.powerset with #(comps i) = x, ∏ i ∈ i, γ i)
    simp [fun n => this n ⟨0, 0⟩ (Multiset.zero_subset _), hW.1, gasZ, Leaves.sitesOf, tch, Nat.factorial_ne_zero]
  intro n h hh
  --> hn : ∀ i ∈ Λ.powerset, #(comps i) < n✝;  h : Grp ι;  hh : h.legs ⊆ L.sitesOf h.leaves
  induction n generalizing h with
  --> hn : ∀ i ∈ Λ.powerset, #(comps i) < n
  --> ⊢ …^[0] (⇑ℓ ∘ fin y) h = Φ (↑(Nat.factorial 0) • (Multiset.map y h.leaves).prod • gasZ Λ γ 0 (L.sitesOf h.leaves) * W (mon h.legs))
  | zero => simp +contextual [gasZ, comps_eq_empty, and_comm, sum_filter, ite_and, tch, ← hΦ, hV.inv hW rfl rfl, mon, fin]
  | succ n ih =>
    --> ih : ∀ (h : Grp ι), h.legs ⊆ L.sitesOf h.leaves → (act L s fun x => ∑ x_1 ∈ Y, x (g x_1))^[n] (⇑ℓ ∘ fin y) h = Φ (↑n.factorial • (Multiset.map y h.leaves).prod • gasZ Λ γ n (L.sitesOf h.leaves) * W (mon h.legs))
    --> ⊢ …^[n + 1] (⇑ℓ ∘ fin y) h = Φ (↑(n + 1).factorial • (Multiset.map y h.leaves).prod • gasZ Λ γ (n + 1) (L.sitesOf h.leaves) * W (mon h.legs))
    rw [Function.iterate_succ_apply', act, n.factorial_succ, mul_comm (n + 1), Nat.cast_mul, mul_smul, n.cast_succ,
      smul_comm (n + 1 : ℂ), ← sum_gasZ, ← hY fun A => if tch _ A = 0 then gasZ Λ γ n (A + _) else 0, smul_sum, smul_sum, sum_mul, map_sum]
    --> ⊢ ∑ x ∈ Y, (fun x => mulBy L s x (…^[n] (⇑ℓ ∘ fin y)) h) (g x) = ∑ x ∈ Y, Φ (↑n.factorial • (Multiset.map y h.leaves).prod • (W ((Multiset.map y (g x).leaves).prod • mon (g x).legs) * if tch (L.sitesOf h.leaves) (L.sitesOf (g x).leaves) = 0 then gasZ Λ γ n (L.sitesOf (g x).leaves + L.sitesOf h.leaves) else 0) * W (mon h.legs))
    refine sum_congr rfl fun x hx => ?_
    --> x : α;  hx : x ∈ Y
    --> ⊢ (fun x => mulBy L s x ((act L s fun x => ∑ x_1 ∈ Y, x (g x_1))^[n] (⇑ℓ ∘ fin y)) h) (g x) = Φ (↑n.factorial • (Multiset.map y h.leaves).prod • (W ((Multiset.map y (g x).leaves).prod • mon (g x).legs) * if tch (L.sitesOf h.leaves) (L.sitesOf (g x).leaves) = 0 then gasZ Λ γ n (L.sitesOf (g x).leaves + L.sitesOf h.leaves) else 0) * W (mon h.legs))
    simp only [tch_comm (L.sitesOf h.leaves), mulBy, h0]
    --> ⊢ ↑0 ^ tch (L.sitesOf (g x).leaves) (L.sitesOf h.leaves) * Fl.str s.line (fun x_1 => (act L s fun x => ∑ x_2 ∈ Y, x (g x_2))^[n] (⇑ℓ ∘ fin y) { leaves := (g x).leaves + h.leaves, legs := x_1 }) (g x).legs h.legs = Φ (↑n.factorial • (Multiset.map y h.leaves).prod • (… * if tch (L.sitesOf (g x).leaves) (L.sitesOf h.leaves) = 0 then … else 0) * W (mon h.legs))
    split_ifs with h1
    swap; /-> h1 : ¬tch (L.sitesOf (g x).leaves) (L.sitesOf h.leaves) = 0  ⊢ … = Φ (↑n.factorial • (Multiset.map y h.leaves).prod • (… * 0) * W (mon h.legs)) -/ · simp [h1]
    --> h1 : tch (L.sitesOf (g x).leaves) (L.sitesOf h.leaves) = 0
    --> ⊢ … = Φ (↑n.factorial • (Multiset.map y h.leaves).prod • (… * …) * W (mon h.legs))
    have h2 (P) := hW.str (fun a ha b hb => hk a b (tch_eq_zero.1 h1 a (hg x hx ha) b (hh hb))) (Φ ∘ₗ .mulLeft ℂ P)
    --> h2 : ∀ (P : MvPolynomial Site R), Fl.str s.line (fun J => (Φ ∘ₗ LinearMap.mulLeft ℂ P) (W (mon J))) (g x).legs h.legs = (Φ ∘ₗ LinearMap.mulLeft ℂ P) (W (mon (g x).legs) * W (mon h.legs))
    rw [(lin_str ..).congr fun J hJ => ih ⟨_, J⟩ fun v hv => by simpa using (Multiset.mem_add.1 (J.mem_of_le hJ hv)).imp (hg x hx ·) (hh ·)]
    --> ⊢ … * Fl.str s.line (fun J => Φ (↑n.factorial • (Multiset.map y { leaves := (g x).leaves + h.leaves, legs := J }.leaves).prod • gasZ Λ γ n (L.sitesOf { leaves := (g x).leaves + h.leaves, legs := J }.leaves) * W (mon { leaves := (g x).leaves + h.leaves, legs := J }.legs))) (g x).legs h.legs = …
    simp only [LinearMap.comp_apply, LinearMap.mulLeft_apply] at h2
    --> h2 : ∀ (P : MvPolynomial Site R), Fl.str s.line (fun J => Φ (P * W (mon J))) (g x).legs h.legs = Φ (P * …)
    simp only [h1, h2, pow_zero, one_mul]
    --> ⊢ Φ (↑n.factorial • (Multiset.map y ((g x).leaves + h.leaves)).prod • gasZ Λ γ n (L.sitesOf ((g x).leaves + h.leaves)) * (W (mon (g x).legs) * W (mon h.legs))) = …
    exact congrArg _ (by simp [Algebra.smul_def, ↓W.map_smul]; /-> ⊢ ↑n.factorial * (MvPolynomial.C (Multiset.map y (g x).leaves).prod * MvPolynomial.C (Multiset.map y h.leaves).prod * …) * (W (mon (g x).legs) * W (mon h.legs)) = ↑n.factorial * (MvPolynomial.C (Multiset.map y h.leaves).prod * (MvPolynomial.C (Multiset.map y (g x).leaves).prod * W (mon (g x).legs) * gasZ Λ γ n (L.sitesOf (g x).leaves + L.sitesOf h.leaves))) * W (mon h.legs) -/ ring)

end

end Fl
end

section -- Flow.Gas
/-! The flow without weights or pruning. Every `cflow` is a part of it, and its translates solve the equation of `Core`. -/

namespace Fl

open Finset H PowerSeries

set_option maxHeartbeats 200000

noncomputable section

variable {ι : Type} (L : Leaves ι)

structure Nice (s : ℝ → Step) : Prop extends Smooth s where
  even : ∀ t, (s t).line.Even
  odd : ∀ t d, (s t).dline (rot d) = -(s t).dline d
  free : ∀ {u t}, u ≤ t → (s u).core = 1 → (s t).core = 1 ∧ (s t).dcore = 0

@[simps] def shift (o : Site) (g : Grp ι) : Grp ι := ⟨g.leaves.map fun x => (x.1, x.2 + o), move o g.legs⟩

@[simps] def leaf (i : ι) : Grp ι := ⟨{(i, 0)}, L.legs i⟩

def mer (s : Step) (g : Grp ι) (φ : Grp ι → ℂ) (h : Grp ι) : ℂ := ∑ m ∈ range (g.legs.card + 1), merge L s m g h φ

def tot (f : ι → ℕ) (g : Grp ι) : ℕ := (g.leaves.map (f ·.1)).sum

def Grown (g : Grp ι) : Prop := (∀ x ∈ g.leaves, x.1 ∈ L.all) ∧ 0 < g.leaves.card ∧
  g.legs.card ≤ tot (fun i => (L.legs i).card) g ∧ (g.legs.card + tot L.eta g) % 2 = 0

def sel (η j : ℕ) (φ : Grp ι → ℂ) (g : Grp ι) : ℂ := if tot L.eta g = η ∧ g.legs.card = j then φ g else 0

def cf (bar : ι → ℝ⟦X⟧) (n : ℕ) (g : Grp ι) : ℂ := (coeff n (g.leaves.map (bar ·.1)).prod : ℝ)

/-- The translations that move `A` into `Λ`. -/
def fits (Λ : Finset Site) (A : Multiset Site) : Finset Site := {o ∈ image₂ (· - ·) Λ A.toFinset | ∀ v ∈ move o A, v ∈ Λ}

def hat (Λ : Finset Site) (φ : Grp ι → ℂ) (g : Grp ι) : ℂ := ∑ o ∈ fits Λ (L.sitesOf g.leaves), φ (shift o g)

variable {L} {φ : Grp ι → ℂ} {g h k : Grp ι} {m n η j : ℕ} {o : Site} {A : Multiset Site}

@[simp] theorem move_zero : move 0 A = A := by simp [move]

@[simp] theorem move_move (a) : move o (move a A) = move (a + o) A := by simp [move, add_assoc]

@[simp] theorem shift_shift (a) : shift o (shift a g) = shift (a + o) g := by simp [shift, add_assoc]

@[simp] theorem shift_zero : shift 0 g = g := by simp [shift]

@[simp] theorem tot_shift (f) : tot f (shift o g) = tot f g := by simp [tot]

theorem mem_fits {Λ} (h : A ≠ 0) : o ∈ fits Λ A ↔ ∀ v ∈ move o A, v ∈ Λ := mem_filter.trans (and_iff_right_of_imp fun e =>
  (A.exists_mem_of_ne_zero h).elim fun v hv => mem_image₂.2 ⟨_, e _ (Multiset.mem_map_of_mem _ hv), v, by simpa⟩)

theorem Joins.tot (hk : Joins m g h k) (f) : tot f k = tot f g + tot f h := hk.elim fun _ h => by simp [Fl.tot, h.1]

theorem Joins.card (hk : Joins m g h k) : k.leaves.card = g.leaves.card + h.leaves.card ∧
    k.legs.card + 2 * m = g.legs.card + h.legs.card ∧ m ≤ g.legs.card ∧ m ≤ h.legs.card := hk.elim fun _ h => by simpa [h.1] using h.2.2

theorem Joins.grown (hk : Joins m g h k) (hg : Grown L g) (hh : Grown L h) : Grown L k :=
  ⟨hk.elim fun _ e => by have := hg.1; have := hh.1; simp only [e.1, Multiset.mem_add, Multiset.mem_map]; /-> this✝ : ∀ x ∈ g.leaves, x.1 ∈ L.all;  this : ∀ x ∈ h.leaves, x.1 ∈ L.all  ⊢ ∀ (x : ι × Site), (x ∈ g.leaves ∨ ∃ a ∈ h.leaves, (a.1, a.2 + x✝) = x) → x.1 ∈ L.all -/ grind only,
    by have := hk.card; have := hg.2; have := hh.2; simp only [hk.tot]; omega⟩

theorem Grown.ne_zero {f} (hg : Grown L g) (hL : L.Complete f) : L.sitesOf g.leaves ≠ 0 := by
  obtain ⟨x, hx⟩ := Multiset.card_pos_iff_exists_mem.1 hg.2.1
  --> x : ι × Site;  hx : x ∈ g.leaves
  obtain ⟨l, h⟩ := Multiset.exists_cons_of_mem hx
  --> l : Multiset (ι × Site);  h : g.leaves = x ::ₘ l
  simp [h, Leaves.sitesOf, move, hL.sites _ (hg.1 x hx)]

theorem Phi_shift : L.Phi (shift o g).code = L.Phi g.code := by
  have h (a b π) : (a + (b + par o) % 2 + π) % 2 = (a + b + (π + par o)) % 2 := by omega
  refine sum_nbij' (fun π => (π + par o) % 2) (fun π => (π + par o) % 2) ?_ ?_ ?_ ?_ fun π _ => ?_
  --> ⊢ ∀ a ∈ range 2, (a + par o) % 2 ∈ range 2
  iterate 4 simp only [mem_range]; omega
  --> π : ℕ;  x✝ : π ∈ range 2  ⊢ (long)
  simp [Grp.code, par_add, h, add_comm π, add_assoc _ (par o)]

theorem br_shift (s) : br L s (shift o g) φ (shift o h) = br L s g (fun k => φ (shift o k)) h := by
  have h1 (A B) : tch (move o A) (move o B) = tch A B := by simp [tch, move]
  simp [br, shift, h1, link_move, str_move]

theorem hasSum_br {s : Step} (hs : s.dline.support.Finite) (g φ h) : HasSum (fun o => br L s g φ (shift o h)) (mer L s g φ h) := by
  have h1 {f : Site → Site → ℂ} {a : Site → ℂ} (A : Multiset Site) (h : ∀ x, HasSum (f x) (a x)) :
    HasSum (fun o => (A.map (f · o)).sum) (A.map a).sum := by induction A using Multiset.induction <;> simp [hasSum_zero, HasSum.add, *]
  have h2 (A B : Multiset Site) (D) (f : Site → Site → Site → ℂ) := h1 A fun x => h1 B fun y =>
    ((Equiv.addLeft y).trans (.subRight x)).hasSum_iff.2 (hasSum_subtype_iff_indicator.1 (Finset.hasSum D (f x y)))
  --> h2 : ∀ (A B : Multiset Site) (D : Finset Site) (f : Site → Site → Site → ℂ), HasSum (fun o => (Multiset.map (fun x => (Multiset.map (fun x_1 => ((↑D).indicator (f x x_1) ∘ ⇑(Equiv.trans (Equiv.addLeft x_1) (Equiv.subRight x))) o) B).sum) A).sum) (Multiset.map (fun x => (Multiset.map (fun y => ∑ b ∈ D, f x y b) B).sum) A).sum
  have h3 (n k g h o) (hn : g.legs.card < n) : ∑ m ∈ range n, glue L s m k g h o φ = s.core ^ (tch (L.sitesOf g.leaves)
      (move o (L.sitesOf h.leaves)) - k) * str s.line (φ ⟨g.leaves + (shift o h).leaves, ·⟩) g.legs (move o h.legs) := by
    have this (A : Multiset (Site × Site)) (p) [DecidablePred p] : A.countP p = (A.map (if p · then 1 else 0)).sum := by
      induction A using Multiset.induction <;> simp [Multiset.countP_cons, add_comm, *]
    simp [str_eq hn, mul_sum, glue, this, SProd.sprod, Multiset.product, Multiset.map_bind, tch, move, div_eq_mul_inv, mul_assoc]
  simp only [mer, merge, fun f => finsum_eq_sum_of_support_subset_of_finite _ (s.dline.support_mul_subset_left f) hs, sum_sub_distrib]
  rw [sum_range_succ', if_pos rfl, add_zero, ← mul_sum]
  refine ((hasSum_sum fun _ _ => h2 ..).sub ((hasSum_sum fun _ _ => h2 ..).mul_left _)).congr_fun fun o => ?_
  --> o : Site  ⊢ (long)
  have h4 (x y : Site) : x + (y + o - x) - y = o := by abel
  simp only [← Multiset.sum_map_sum, Function.comp_apply, Set.indicator_mul_left, Set.Finite.coe_toFinset, Set.indicator_support,
    br, link, shift, pick_move]
  rw [sub_eq_add_neg _ (_ * _)]
  congr 1
  · simp only [pick, ← Multiset.sum_map_mul_left]
    exact congrArg _ (Multiset.map_congr rfl fun x hx => by
      --> x : Site;  hx : x ∈ g.legs  ⊢ (long)
      simp [h4, ← mul_sum, fun h => h3 g.legs.card 0 ⟨g.leaves, g.legs.erase x⟩ h o (Multiset.card_erase_lt_of_mem hx), mul_left_comm])
  · simp [Set.indicator, h4, h3, ← boole_mul _ (_ * str ..), -ite_mul, Multiset.sum_map_mul_right, dpow, tch, move]; ring

namespace Nice

variable {s : ℝ → Step} (hs : Nice s) {t : ℝ} {G G' : ℝ → (Grp ι → ℂ) → ℂ} {bar : ι → ℝ⟦X⟧}
include hs

theorem finite (t) : (s t).dline.support.Finite := hs.fin.elim fun D h => D.finite_toSet.subset (h t)

theorem comb (g h) : Comb 1 (∃ m, Joins m g h ·) fun t φ => mer L (s t) g φ h := .sum fun m _ => (hs.reg.merge m g h).map id fun _ h => ⟨m, h⟩

theorem mer_eq : mer L (s t) g φ h = ∑' o, br L (s t) g φ (shift o h) := (hasSum_br (hs.finite t) ..).tsum_eq.symm

theorem mer_shift : mer L (s t) g φ (shift o h) = mer L (s t) g φ h := by
  simpa [hs.mer_eq] using (Equiv.addLeft o).tsum_eq (br L (s t) g φ <| shift · h)

theorem shift_mer : mer L (s t) (shift o g) φ h = mer L (s t) g (fun k => φ (shift o k)) h := by
  rw [← hs.mer_shift (o := o)]; /-> ⊢ mer L (s t) (shift o g) φ (shift o h) = mer L (s t) g (fun k => φ (shift o k)) h -/ simp [hs.mer_eq, ← br_shift, add_comm]

theorem mer_comm (hφ : ∀ o g, φ (shift o g) = φ g) (g h) : mer L (s t) g φ h = mer L (s t) h φ g := by
  rw [hs.mer_eq, hs.mer_eq, ← tsum_comp_neg]
  --> ⊢ ∑' (d : Site), br L (s t) g φ (shift (-d) h) = ∑' (o : Site), br L (s t) h φ (shift o g)
  refine tsum_congr fun o => .trans (b := br L (s t) (shift o g) φ (shift o (shift (-o) h))) (by simp only [br_shift, hφ]) ?_
  --> o : Site  ⊢ br L (s t) (shift o g) φ (shift o (shift (-o) h)) = br L (s t) h φ (shift o g)
  rw [shift_shift, neg_add_cancel, shift_zero, br, tch_comm, str_comm (hs.even t), add_comm _ h.leaves,
    link_comm _ (fun d => (hs.odd t (rot d)).trans (by simp [hs.odd])) (str_comm (hs.even t)), br]

theorem exists_sol {f} (hL : L.Complete f) : ∃ G G', Sol L (Grown L) (mer L <| s ·) G G' ∧ G 0 = (∑ i ∈ L.all, · (leaf L i)) := by
  let D (G : ℝ → (Grp ι → ℂ) → ℂ) (t φ) := 2⁻¹ * G t fun g => G t (mer L (s t) g φ)
  obtain ⟨G, h0, h1⟩ : ∃ G : ℕ → ℝ → (Grp ι → ℂ) → ℂ, G 0 = 0 ∧ ∀ n t φ, G (n + 1) t φ = ∑ i ∈ L.all, φ (leaf L i) + ∫ u in 0..t, D (G n) u φ :=
    ⟨Nat.rec 0 fun _ G t φ => ∑ i ∈ L.all, φ (leaf L i) + ∫ u in 0..t, D G u φ, rfl, fun _ _ _ => rfl⟩
  have h2 {G} (h : Comb ⊤ (Grown L) G) : Comb 1 (Grown L) (D G) :=
    (h.bind (q₂ := 1) fun _ a => h.bind fun _ b => (hs.comb _ _).map id fun _ ⟨_, h⟩ => h.grown a b).const_mul _
  have h3 (n) : Comb ⊤ (Grown L) (G n) := n.rec (h0 ▸ .zero) fun n ih => .of_eq (.add (.sum fun i hi => .pure
    (by simp [Grown, tot, hi, ← Nat.even_iff, hL.eta i hi])) (h2 ih).integral) fun _ _ => (h1 ..).symm
  have h4 (n) (h : ∀ t φ, Low (n + 1) φ → G (n + 1) t φ = G n t φ) (φ) (hφ : Low (n + 2) φ) (t) : D (G (n + 1)) t φ = D (G n) t φ := by
    have this (g h) (e : n + 2 ≤ g.leaves.card + h.leaves.card) :=
      ((hs.comb (L := L) g h).lin t).eq_zero fun k ⟨_, h⟩ => hφ k (h.card.1 ▸ e)
    --> this : ∀ (g h : Grp ι), n + 2 ≤ g.leaves.card + h.leaves.card → mer L (s t) g φ h = 0
    refine congrArg (2⁻¹ * ·) ((h _ _ fun g _ => ((h3 _).lin t).eq_zero fun _ ⟨_, _, _⟩ => this _ _ ?_).trans
      (((h3 _).lin t).congr fun _ ⟨_, _, _⟩ => h _ _ fun _ _ => this _ _ ?_)) <;> omega
  refine ⟨G (L.N + 1), _, ⟨h3 _, h2 (h3 L.N), fun φ => ⟨(h2 (h3 _)).integrable φ, by simp [h1]⟩, fun t φ h => ?_⟩, funext (by simp [h1])⟩
  --> t : ℝ;  φ : Grp ι → ℂ;  h : Low L.N φ
  --> ⊢ (G (L.N + 1) t fun g => G (L.N + 1) t (mer L (s t) g φ)) = 2 * D (G L.N) t φ
  rw [← h4 _ ?_ φ fun g _ => h g (by omega), mul_inv_cancel_left₀ two_ne_zero]
  --> ⊢ ∀ (t : ℝ) (φ : Grp ι → ℂ), Low (L.N + 1) φ → G (L.N + 1) t φ = G L.N t φ
  induction L.N with intro t φ h
  --> h✝ : Low L.N φ✝;  h : Low (0 + 1) φ  ⊢ G (0 + 1) t φ = G 0 t φ
  | zero => simp [h1, h0, D, fun i => h (leaf L i) le_rfl]
  --> h✝ : Low L.N φ✝;  n : ℕ;  ih : ∀ (t : ℝ) (φ : Grp ι → ℂ), Low (n + 1) φ → G (n + 1) t φ = G n t φ
  --> h : Low (n + 1 + 1) φ  ⊢ G (n + 1 + 1) t φ = G (n + 1) t φ
  | succ n ih => simp only [h1 _ t, h4 n ih φ h]

variable (hG : Sol L (Grown L) (mer L <| s ·) G G')
include hG

theorem sol_hat {f} (hL : L.Complete f) (Λ) : Sol L (0 < ·.leaves.card) (br L <| s ·) (G · <| hat L Λ ·) (G' · <| hat L Λ ·) := by
  have h1 (g) (hg : Grown L g) : Lin (0 < ·.leaves.card) (hat L Λ · g) := .sum fun _ _ => .pure (by simp [hg.2.1])
  refine ⟨hG.comb.bind h1, hG.comb'.bind h1, fun _ => hG.der _, fun t φ h => ?_⟩
  --> t : ℝ;  φ : Grp ι → ℂ;  h : Low L.N φ
  --> ⊢ G t (hat L Λ fun g => G t (hat L Λ (br L (s t) g φ))) = 2 * G' t (hat L Λ φ)
  rw [← hG.eq t (hat L Λ φ) fun g _ => sum_eq_zero fun _ _ => h _ (by simpa)]
  --> ⊢ G t (hat L Λ fun g => G t (hat L Λ (br L (s t) g φ))) = G t fun g => G t (mer L (s t) g (hat L Λ φ))
  have l := hG.comb.lin t
  --> l : Lin (Grown L) (G t)
  refine l.congr fun g hg => ((h1 g hg).comm l _).trans (l.congr fun h hh => .symm ?_)
  --> g : Grp ι;  hg : Grown L g;  h : Grp ι;  hh : Grown L h
  --> ⊢ mer L (s t) g (hat L Λ φ) h = hat L Λ (fun x => hat L Λ (br L (s t) x φ) h) g
  have l := (hs.comb (L := L) g h).lin t
  --> l : Lin (fun x => ∃ m, Joins m g h x) fun φ => mer L (s t) g φ h
  let ψ (k : Grp ι) := if ∀ v ∈ L.sitesOf k.leaves, v ∈ Λ then φ k else 0
  rw [l.congr (ψ := fun k => ∑ o ∈ fits Λ (L.sitesOf g.leaves), ψ (shift o k)), l.map_sum]
  --> ⊢ ∑ y ∈ fits Λ (L.sitesOf g.leaves), mer L (s t) g (fun x => ψ (shift y x)) h = …
  · refine sum_congr rfl fun o ho => ?_
    --> o : Site;  ho : o ∈ fits Λ (L.sitesOf g.leaves)
    --> ⊢ mer L (s t) g (fun x => ψ (shift o x)) h = (fun x => hat L Λ (br L (s t) x φ) h) (shift o g)
    rw [mem_fits (hg.ne_zero hL)] at ho
    --> ho : ∀ v ∈ move o (L.sitesOf g.leaves), v ∈ Λ
    rw [← hs.shift_mer, hs.mer_eq]
    --> ⊢ ∑' (o_1 : Site), br L (s t) (shift o g) ψ (shift o_1 h) = (fun x => hat L Λ (br L (s t) x φ) h) (shift o g)
    refine (tsum_eq_sum fun a ha => (lin_br ..).eq_zero fun k e => if_neg ?_).trans
      (sum_congr rfl fun a ha => (lin_br ..).congr fun k e => if_pos ?_) <;>
      simp only [mem_fits (hh.ne_zero hL), e, shift, sitesOf_add, sitesOf_map, Multiset.mem_add] at ha ⊢
    --> a : Site;  k : Grp ι;  e : k.leaves = (shift o g).leaves + (shift a h).leaves
    --> ha : ¬∀ v ∈ move a (L.sitesOf h.leaves), v ∈ Λ
    --> ⊢ ¬∀ (v : Site), v ∈ move o (L.sitesOf g.leaves) ∨ v ∈ move a (L.sitesOf h.leaves) → v ∈ Λ
    exacts [fun h => ha fun v e => h v (.inr e), fun v h => h.elim (ho v) (ha v)]
  --> ⊢ ∀ (x : Grp ι), (∃ m, Joins m g h x) → hat L Λ φ x = ∑ o ∈ fits Λ (L.sitesOf g.leaves), ψ (shift o x)
  intro k ⟨m, hk⟩
  --> k : Grp ι;  m : ℕ;  hk : Joins m g h k
  --> ⊢ hat L Λ φ k = ∑ o ∈ fits Λ (L.sitesOf g.leaves), ψ (shift o k)
  refine (sum_congr (ext fun o => ?_) fun _ _ => rfl).trans (sum_filter ..)
  --> o : Site
  --> ⊢ o ∈ fits Λ (L.sitesOf k.leaves) ↔ o ∈ {a ∈ fits Λ (L.sitesOf g.leaves) | ∀ v ∈ L.sitesOf (shift a k).leaves, v ∈ Λ}
  rw [mem_filter, mem_fits ((hk.grown hg hh).ne_zero hL), mem_fits (hg.ne_zero hL), shift, sitesOf_map, iff_and_self]
  --> ⊢ (∀ v ∈ move o (L.sitesOf k.leaves), v ∈ Λ) → ∀ v ∈ move o (L.sitesOf g.leaves), v ∈ Λ
  exact fun e v hv => e v (Multiset.map_subset_map (hk.elim fun _ h => by simp [h.1, Multiset.subset_add_left]) hv)

theorem sol_eq (h : ∀ g, Grown L g → φ g ≠ 0 → g.leaves.card < L.N) (t) : G' t φ = (G t fun g => G t (mer L (s t) g φ)) / 2 := by
  have h1 (g) (hg : Grown L g) : φ g = if g.leaves.card < L.N then φ g else 0 := left_eq_ite_iff.2 (not_imp_comm.1 (h g hg))
  rw [(hG.comb'.lin t).congr h1, eq_div_iff two_ne_zero, mul_comm, ← hG.eq _ _ fun _ h => if_neg h.not_gt]
  --> ⊢ (G t fun g => G t (mer L (s t) g fun x => if x.leaves.card < L.N then φ x else 0)) = G t fun g => G t (mer L (s t) g φ)
  exact (hG.comb.lin t).congr fun g a => (hG.comb.lin t).congr fun h b => ((hs.comb g h).lin t).congr fun k ⟨_, h⟩ => (h1 k (h.grown a b)).symm

omit hs hG in
theorem _root_.Fl.Grown.cf {f} (hg : Grown L g) (hL : L.Complete f) (hb : L.Graded bar) (h : cf bar n g ≠ 0) (hn : n < L.N) :
    g.leaves.card ≤ n ∧ g.legs.card ≤ 2 * L.c * n := by
  refine .imp_right hg.2.2.1.trans ?_
  --> ⊢ g.leaves.card ≤ n ∧ tot (fun i => (L.legs i).card) g ≤ 2 * L.c * n
  replace hg := hg.1
  --> hg : ∀ x ∈ g.leaves, x.1 ∈ L.all
  rw [Fl.cf, Complex.ofReal_ne_zero] at h
  --> h : (coeff n) (Multiset.map (fun x => bar x.1) g.leaves).prod ≠ 0
  unfold tot
  --> ⊢ g.leaves.card ≤ n ∧ (Multiset.map (fun x => (fun i => (L.legs i).card) x.1) g.leaves).sum ≤ 2 * L.c * n
  generalize g.leaves = l at *
  --> l : Multiset (ι × Site);  h : (coeff n) (Multiset.map (fun x => bar x.1) l).prod ≠ 0
  --> hg : ∀ x ∈ l, x.1 ∈ L.all
  --> ⊢ l.card ≤ n ∧ (Multiset.map (fun x => (fun i => (L.legs i).card) x.1) l).sum ≤ 2 * L.c * n
  induction l using Multiset.induction generalizing n with
  --> h : (coeff n) (Multiset.map (fun x => bar x.1) 0).prod ≠ 0;  hg : ∀ x ∈ 0, x.1 ∈ L.all
  --> ⊢ Multiset.card 0 ≤ n ∧ (Multiset.map (fun x => (fun i => (L.legs i).card) x.1) 0).sum ≤ 2 * L.c * n
  | empty => simp
  | cons x l ih =>
    --> x : ι × Site
    --> ih : ∀ {n : ℕ}, n < L.N → (coeff n) (Multiset.map (fun x => bar x.1) l).prod ≠ 0 → (∀ x ∈ l, x.1 ∈ L.all) → l.card ≤ n ∧ (Multiset.map (fun x => (fun i => (L.legs i).card) x.1) l).sum ≤ 2 * L.c * n
    --> h : (coeff n) (Multiset.map (fun x => bar x.1) (x ::ₘ l)).prod ≠ 0
    --> hg : ∀ x_1 ∈ x ::ₘ l, x_1.1 ∈ L.all
    --> ⊢ (x ::ₘ l).card ≤ n ∧ (Multiset.map (fun x => (fun i => (L.legs i).card) x.1) (x ::ₘ l)).sum ≤ 2 * L.c * n
    simp only [Multiset.forall_mem_cons, Multiset.map_cons, Multiset.prod_cons, coeff_mul] at hg h
    --> hg : x.1 ∈ L.all ∧ ∀ x ∈ l, x.1 ∈ L.all
    --> h : ∑ p ∈ HasAntidiagonal.antidiagonal n, (coeff p.1) (bar x.1) * (coeff p.2) (Multiset.map (fun x => bar x.1) l).prod ≠ 0
    obtain ⟨⟨a, b⟩, e, h1⟩ := exists_ne_zero_of_sum_ne_zero h
    --> a b : ℕ;  e : (a, b) ∈ HasAntidiagonal.antidiagonal n
    --> h1 : (coeff (a, b).1) (bar x.1) * (coeff (a, b).2) (Multiset.map (fun x => bar x.1) l).prod ≠ 0
    obtain rfl : a + b = n := by simpa using e
    --> ⊢ (x ::ₘ l).card ≤ a + b ∧ … ≤ 2 * L.c * (a + b)
    have := ih (n := b) (by omega) (right_ne_zero_of_mul h1) hg.2
    --> this : l.card ≤ b ∧ (Multiset.map (fun x => (fun i => (L.legs i).card) x.1) l).sum ≤ 2 * L.c * b
    have := hb _ hg.1 a (by omega) (left_ne_zero_of_mul h1)
    --> this : (L.sites x.1).card ≤ a ∧ (L.legs x.1).card + L.eta x.1 ≤ 2 * L.c * a
    have := Multiset.card_pos.2 (hL.sites _ hg.1).1
    --> this : 0 < (L.sites x.1).card
    beta_reduce at *; simp [mul_add]; /-> ih : ∀ {n : ℕ}, n < L.N → … → (∀ x ∈ l, x.1 ∈ L.all) → l.card ≤ n ∧ (Multiset.map (fun x => (L.legs x.1).card) l).sum ≤ 2 * L.c * n;  this✝¹ : l.card ≤ b ∧ (Multiset.map (fun x => (L.legs x.1).card) l).sum ≤ 2 * L.c * b  ⊢ l.card < a + b ∧ (L.legs x.1).card + (Multiset.map (fun x => (L.legs x.1).card) l).sum ≤ 2 * L.c * a + 2 * L.c * b -/ omega

variable {f : Polynomial ℝ⟦X⟧} (hL : L.Complete f)
include hL

omit hG in
theorem sum_choices (hb : L.Graded bar) (hn : n < L.N) (hj : j ≤ 2 * L.c * (L.N - 1 - n)) (hg : Grown L g) (hh : Grown L h)
    (hφ : j = 0 → (s t).core = 1 → φ.FactorsThrough Grp.code) :
    ∑ c ∈ choices L ((s t).core = 1) n η j, half n c.1 * (sel L c.2.1 (c.2.2.1 + c.2.2.2) (cf bar c.1) g *
      (sel L (η - c.2.1) (j - c.2.2.1 + c.2.2.2) (cf bar (n - c.1)) h * merge L (s t) c.2.2.2 g h φ)) =
    (∑ a ∈ range (n + 1) with n ≤ 2 * a, half n a * (cf bar a g * cf bar (n - a) h)) * mer L (s t) g (sel L η j φ) h := by
  have l (m) := lin_merge (L := L) (hs.finite t) m g h
  --> l : ∀ (m : ℕ), Lin (Joins m g h) (merge L (s t) m g h)
  have h1 (m) : merge L (s t) m g h (sel L η j φ) =
      if tot L.eta g + tot L.eta h = η ∧ j + 2 * m = g.legs.card + h.legs.card then merge L (s t) m g h φ else 0 := by
    rw [← boole_mul, ← (l m).map_mul]
    --> ⊢ merge L (s t) m g h (sel L η j φ) = merge L (s t) m g h fun x => (if … then 1 else 0) * φ x
    exact (l m).congr fun k h => by simp [sel, h.tot, ← h.card.2.1, eq_comm (a := j)]
  rw [mer, sum_mul_sum, ← sum_product']
  --> ⊢ … = ∑ x ∈ {a ∈ range (n + 1) | n ≤ 2 * a} ×ˢ range (g.legs.card + 1), ↑(half n x.1) * (cf bar x.1 g * cf bar (n - x.1) h) * merge L (s t) x.2 g h (sel L η j φ)
  refine sum_bij_ne_zero (fun c _ _ => (c.1, c.2.2.2)) ?_ ?_ ?_ ?_ <;>
    simp only [h1, sel, mem_choices, mul_ne_zero_iff, ite_ne_right_iff, mem_product, mem_filter, mem_range, Prod.forall, Prod.mk.injEq]
  · omega
  · intro _ _ _ _ _ ⟨_, ⟨_, _⟩, _⟩ _ _ _ _ _ ⟨_, ⟨_, _⟩, _⟩; omega
  swap
  · rintro a e i m ⟨_, -⟩ ⟨-, ⟨h2, -⟩, ⟨h3, -⟩, -⟩
    --> a e i m : ℕ;  left✝ : a < n ∧ e < η + 1 ∧ i < j + 1 ∧ m < L.c * L.N + 1
    --> h2 : tot L.eta g = e ∧ g.legs.card = i + m;  h3 : tot L.eta h = η - e ∧ h.legs.card = j - i + m
    --> ⊢ ↑(half n a) * ((if tot L.eta g = e ∧ g.legs.card = i + m then cf bar a g else 0) * ((if tot L.eta h = η - e ∧ h.legs.card = j - i + m then cf bar (n - a) h else 0) * merge L (s t) m g h φ)) = ↑(half n a) * (cf bar a g * cf bar (n - a) h) * if tot L.eta g + tot L.eta h = η ∧ j + 2 * m = g.legs.card + h.legs.card then merge L (s t) m g h φ else 0
    rw [if_pos h2, if_pos h3, if_pos (by omega)]; /-> ⊢ ↑(half n a) * (cf bar a g * (cf bar (n - a) h * merge L (s t) m g h φ)) = … * merge L (s t) m g h φ -/ ring
  intro a m h2 ⟨⟨h3, h4, h5⟩, h6, h7⟩
  --> a m : ℕ;  h2 : (a < n + 1 ∧ n ≤ 2 * a) ∧ m < g.legs.card + 1;  h3 : ↑(half n a) ≠ 0
  --> h4 : cf bar a g ≠ 0;  h5 : cf bar (n - a) h ≠ 0
  --> h6 : tot L.eta g + tot L.eta h = η ∧ j + 2 * m = g.legs.card + h.legs.card
  --> h7 : merge L (s t) m g h φ ≠ 0  ⊢ (long)
  have h8 : m ≤ h.legs.card := by_contra fun e => h7 ((l m).eq_zero fun _ h => (e h.card.2.2.2).elim)
  have h9 := hg.cf hL hb h4 (by omega)
  --> h9 : g.leaves.card ≤ a ∧ g.legs.card ≤ 2 * L.c * a  ⊢ (long)
  have := hh.cf hL hb h5 (by omega)
  --> this : h.leaves.card ≤ n - a ∧ h.legs.card ≤ 2 * L.c * (n - a)  ⊢ (long)
  have := hh.2.1
  --> this : 0 < h.leaves.card  ⊢ (long)
  have := hg.2.2.2
  --> this : (g.legs.card + tot L.eta g) % 2 = 0  ⊢ (long)
  have e (a b n) (h : a + b = n) : 2 * L.c * a + 2 * L.c * b = 2 * L.c * n := h ▸ (mul_add ..).symm
  refine ⟨(a, tot L.eta g, g.legs.card - m, m), ⟨?_, h2.1.2, ?_, ?_, ?_, ?_⟩, ⟨h3, ⟨?_, h4⟩, ⟨?_, h5⟩, h7⟩, rfl, rfl⟩ <;>
    simp only [Leaves.maxLegs, mul_min, le_min_iff, true_and]
  --> ⊢ a < n ∧ tot L.eta g < η + 1 ∧ g.legs.card - m < j + 1 ∧ m < L.c * L.N + 1
  · have := e a (n - a) n (by omega); have := Nat.mul_le_mul_left L.c hn.le; have := mul_assoc 2 L.c n; /-> this✝¹ : 2 * L.c * a + 2 * L.c * (n - a) = 2 * L.c * n;  this✝ : L.c * n ≤ L.c * L.N;  this : 2 * L.c * n = 2 * (L.c * n) -/ omega
  --> ⊢ (g.legs.card - m + m + tot L.eta g) % 2 = 0
  · omega
  --> ⊢ g.legs.card - m + m ≤ 2 * L.c * a ∧ g.legs.card - m + m ≤ 2 * L.c * (L.N - 1 - a)
  · have := e (L.N - 1 - n) (n - a) (L.N - 1 - a) (by omega); /-> this : 2 * L.c * (L.N - 1 - n) + 2 * L.c * (n - a) = 2 * L.c * (L.N - 1 - a) -/ omega
  --> ⊢ j - (g.legs.card - m) + m ≤ 2 * L.c * (n - a) ∧ j - (g.legs.card - m) + m ≤ 2 * L.c * (L.N - 1 - (n - a))
  · have := e (L.N - 1 - n) a (L.N - 1 - (n - a)) (by omega); /-> this : 2 * L.c * (L.N - 1 - n) + 2 * L.c * a = 2 * L.c * (L.N - 1 - (n - a)) -/ omega
  --> ⊢ ¬((s t).core = 1 ∧ j = 0 ∧ m = 1)
  · rintro ⟨c, rfl, rfl⟩
    --> c : (s t).core = 1;  hj : 0 ≤ 2 * L.c * (L.N - 1 - n)
    --> hφ : 0 = 0 → (s t).core = 1 → Function.FactorsThrough φ Grp.code
    --> h1 : ∀ (m : ℕ), merge L (s t) m g h (sel L η 0 φ) = if tot L.eta g + tot L.eta h = η ∧ 0 + 2 * m = g.legs.card + h.legs.card then merge L (s t) m g h φ else 0
    --> h2 : (a < n + 1 ∧ n ≤ 2 * a) ∧ 1 < g.legs.card + 1;  h7 : merge L (s t) 1 g h φ ≠ 0
    --> h8 : 1 ≤ h.legs.card;  h6 : tot L.eta g + tot L.eta h = η ∧ 0 + 2 * 1 = g.legs.card + h.legs.card
    --> ⊢ False
    obtain ⟨x, hx⟩ := g.legs.card_eq_one.1 (by omega)
    --> x : Site;  hx : g.legs = {x}
    obtain ⟨y, hy⟩ := h.legs.card_eq_one.1 (by omega)
    --> y : Site;  hy : h.legs = {y}
    simp [merge, hs.free le_rfl c, hx, hy, glue, pairs, move] at h7
    --> h7 : ¬∑ᶠ (d : Site), (s t).dline d * φ { leaves := g.leaves + Multiset.map (fun x_1 => (x_1.1, x_1.2 + (x + d - y))) h.leaves, legs := 0 } = 0
    refine h7 (self_eq_neg.1 ((finsum_eq_of_bijective rot (turn_bijective 2) fun d => ?_).trans (finsum_neg_distrib _)))
    --> d : Site
    --> ⊢ (s t).dline d * φ { leaves := g.leaves + Multiset.map (fun x_1 => (x_1.1, x_1.2 + (x + d - y))) h.leaves, legs := 0 } = -((s t).dline (rot d) * φ { leaves := g.leaves + Multiset.map (fun x_1 => (x_1.1, x_1.2 + (x + rot d - y))) h.leaves, legs := 0 })
    rw [hs.odd, neg_mul, neg_neg]
    --> ⊢ … = (s t).dline d * …
    exact congrArg _ (hφ rfl c (by simp [Grp.code, par_add, par_sub]))
  --> ⊢ g.legs.card = g.legs.card - m + m
  all_goals omega

variable (hG0 : G 0 = (∑ i ∈ L.all, · (leaf L i)))
include hG0

theorem cflow_eq (hb : L.Graded bar) (hn : n < L.N) (hj : j ≤ L.maxLegs n) (ht : 0 ≤ t) (h0 : ∀ o g, φ (shift o g) = φ g)
    (hφ : j = 0 → (s t).core = 1 → φ.FactorsThrough Grp.code) : cflow L s bar t n η j φ = G t fun g => sel L η j (cf bar n) g * φ g := by
  induction n using Nat.strong_induction_on generalizing η j t φ with | _ n ih
  --> ih : ∀ m < n, ∀ {φ : Grp ι → ℂ} {η j : ℕ} {t : ℝ}, m < L.N → j ≤ L.maxLegs m → 0 ≤ t → (∀ (o : Site) (g : Grp ι), φ (shift o g) = φ g) → (j = 0 → (s t).core = 1 → Function.FactorsThrough φ Grp.code) → cflow L s bar t m η j φ = G t fun g => sel L η j (cf bar m) g * φ g
  refine (Fl.cflow_eq ..).trans (.trans (congrArg₂ _ ?_ (intervalIntegral.integral_congr fun u hu => ?_)) ((hG.der _).2 t).symm)
  --> ⊢ base L bar n η j φ = (fun x => G x fun g => sel L η j (cf bar n) g * φ g) 0
  · simp [hG0, base, Leaves.withLegs, sum_filter, sel, tot, cf, leaf]
  --> u : ℝ;  hu : u ∈ Set.uIcc 0 t
  --> ⊢ step L (s u) (cflow L s bar u) n η j φ = G' u fun g => sel L η j (cf bar n) g * φ g
  rw [Set.uIcc_of_le ht] at hu
  --> hu : u ∈ Set.Icc 0 t
  have l := hG.comb.lin u
  --> l : Lin (Grown L) (G u)
  have h1 (m g h) : merge L (s u) m g h φ = mer L (s u) g (fun k => if k.legs.card + 2 * m = g.legs.card + h.legs.card then φ k else 0) h := by
    have l (m) := lin_merge (L := L) (hs.finite u) m g h
    --> l : ∀ (m : ℕ), Lin (Joins m g h) (merge L (s u) m g h)
    rw [mer, sum_eq_single m (fun _ _ _ => (l _).eq_zero fun _ h => if_neg (by have := h.card; /-> l : ∀ (m : ℕ), Lin (Joins m g h✝) (merge L (s u) m g h✝);  x✝² : x✝³ ∈ range (g.legs.card + 1);  x✝¹ : x✝³ ≠ m;  h : Joins x✝³ g h✝ x✝;  this : x✝.leaves.card = g.leaves.card + h✝.leaves.card ∧ x✝.legs.card + 2 * x✝³ = g.legs.card + h✝.legs.card ∧ x✝³ ≤ g.legs.card ∧ x✝³ ≤ h✝.legs.card  ⊢ ¬x✝.legs.card + 2 * m = g.legs.card + h✝.legs.card -/ omega))
      fun e => (l _).eq_zero fun _ h => (e (by simp [h.card])).elim]
    --> ⊢ merge L (s u) m g h φ = merge L (s u) m g h fun x => if x.legs.card + 2 * m = g.legs.card + h.legs.card then φ x else 0
    exact (l m).congr fun _ h => by simp [h.card]
  have h2 (c : (s u).core = 1) (g h) : merge L (s u) 0 g h φ = 0 := by simp [merge, hs.free le_rfl c]
  let x (g h) := (∑ a ∈ range (n + 1) with n ≤ 2 * a, half n a * (cf bar a g * cf bar (n - a) h)) * mer L (s u) g (sel L η j φ) h
  trans G u fun g => G u (x g)
  --> ⊢ step L (s u) (cflow L s bar u) n η j φ = G u fun g => G u (x g)
  · rw [← l.congr fun g hg => l.congr fun h hh => hs.sum_choices hL hb hn (hj.trans (Nat.mul_le_mul_left _ (min_le_right ..))) hg hh
      fun h c => hφ h (hs.free hu.2 c).1]
    --> ⊢ … = G u fun g => G u fun h => ∑ c ∈ choices L ((s u).core = 1) n η j, ↑(half n c.1) * (sel L c.2.1 (c.2.2.1 + c.2.2.2) (cf bar c.1) g * (sel L (η - c.2.1) (j - c.2.2.1 + c.2.2.2) (cf bar (n - c.1)) h * merge L (s u) c.2.2.2 g h φ))
    simp only [l.map_sum, l.map_mul]
    --> ⊢ … = ∑ x ∈ choices L ((s u).core = 1) n η j, ↑(half n x.1) * G u fun x_1 => sel L x.2.1 (x.2.2.1 + x.2.2.2) (cf bar x.1) x_1 * G u fun x_2 => sel L (η - x.2.1) (j - x.2.2.1 + x.2.2.2) (cf bar (n - x.1)) x_2 * merge L (s u) x.2.2.2 x_1 x_2 φ
    refine sum_congr rfl fun c hc => congrArg _ ?_
    --> c : ℕ × ℕ × ℕ × ℕ;  hc : c ∈ choices L ((s u).core = 1) n η j
    --> ⊢ (cflow L s bar u c.1 c.2.1 (c.2.2.1 + c.2.2.2) fun g => cflow L s bar u (n - c.1) (η - c.2.1) (j - c.2.2.1 + c.2.2.2) fun h => merge L (s u) c.2.2.2 g h φ) = G u fun x => sel L c.2.1 (c.2.2.1 + c.2.2.2) (cf bar c.1) x * G u fun x_1 => sel L (η - c.2.1) (j - c.2.2.1 + c.2.2.2) (cf bar (n - c.1)) x_1 * merge L (s u) c.2.2.2 x x_1 φ
    obtain ⟨⟨_, -⟩, _, -, a, b, -⟩ := mem_choices.1 hc
    --> left✝¹ : c.1 < n;  left✝ : n ≤ 2 * c.1;  a : c.2.2.1 + c.2.2.2 ≤ L.maxLegs c.1
    --> b : j - c.2.2.1 + c.2.2.2 ≤ L.maxLegs (n - c.1)
    simp only [fun η g => ih _ (by omega) (η := η) (φ := (merge L (s u) c.2.2.2 g · φ)) (by omega) b hu.1 (by simp [h1, hs.mer_shift])
      (by simp +contextual [h2, Function.FactorsThrough])]
    --> ⊢ (cflow L s bar u c.1 c.2.1 (c.2.2.1 + c.2.2.2) fun g => G u fun g_1 => sel L (η - c.2.1) (j - c.2.2.1 + c.2.2.2) (cf bar (n - c.1)) g_1 * merge L (s u) c.2.2.2 g g_1 φ) = …
    exact ih _ ‹_› (by omega) a hu.1 (by simp [h1, hs.shift_mer, h0]) (by simp +contextual [h2, Function.FactorsThrough])
  --> ⊢ (G u fun g => G u (x g)) = G' u fun g => sel L η j (cf bar n) g * φ g
  rw [hs.sol_eq hG fun g hg (h : sel L η j _ g * _ ≠ 0) => (hg.cf hL hb (ite_ne_right_iff.1 (left_ne_zero_of_mul h)).2 hn).1.trans_lt hn, eq_div_iff two_ne_zero, mul_two]
  --> ⊢ ((G u fun g => G u (x g)) + G u fun g => G u (x g)) = G u fun g => G u (mer L (s u) g …)
  nth_rw 2 [l.comm l]
  --> ⊢ ((G u fun g => G u (x g)) + G u fun y => G u fun x_1 => x x_1 y) = …
  simp only [← l.map_add]
  --> ⊢ (G u fun x_1 => G u fun x_2 => x x_1 x_2 + x x_2 x_1) = …
  refine l.congr fun g _ => l.congr fun h _ => ?_
  --> g : Grp ι;  x✝¹ : Grown L g;  h : Grp ι;  x✝ : Grown L h
  --> ⊢ x g h + x h g = mer L (s u) g (fun g => sel L η j (cf bar n) g * φ g) h
  have l := (hs.comb (L := L) g h).lin u
  --> l : Lin (fun x => ∃ m, Joins m g h x) fun φ => mer L (s u) g φ h
  simp only [x]
  --> ⊢ (∑ a ∈ range (n + 1) with n ≤ 2 * a, ↑(half n a) * (cf bar a g * cf bar (n - a) h)) * mer L (s u) g (sel L η j φ) h + (∑ a ∈ range (n + 1) with n ≤ 2 * a, ↑(half n a) * (cf bar a h * cf bar (n - a) g)) * mer L (s u) h (sel L η j φ) g = …
  rw [hs.mer_comm (by simp [sel, h0]) h, ← add_mul, ← l.map_mul]
  --> ⊢ mer L (s u) g (fun x => (∑ a ∈ range (n + 1) with n ≤ 2 * a, … + ∑ a ∈ range (n + 1) with n ≤ 2 * a, …) * sel L η j φ x) h = …
  refine l.congr fun k ⟨_, _, e, _⟩ => .trans (b := cf bar n k * _) (congrArg (· * _) ?_) (by simp [sel])
  --> k : Grp ι;  x✝ : ∃ m, Joins m g h k;  w✝ : Site
  --> e : k.leaves = g.leaves + Multiset.map (fun x => (x.1, x.2 + w✝)) h.leaves
  --> right✝ : Rest w✝¹ g.legs (move w✝ h.legs) k.legs  ⊢ … + … = cf bar n k
  rw [sum_filter, sum_filter, add_comm, ← sum_flip, ← sum_add_distrib, cf, e, Multiset.map_add, Multiset.prod_add, coeff_mul,
    Nat.sum_antidiagonal_eq_sum_range_succ_mk, Complex.ofReal_sum]
  --> ⊢ ∑ x ∈ range (n + 1), ((if n ≤ 2 * (n - x) then ↑(half n (n - x)) * (cf bar (n - x) h * cf bar (n - (n - x)) g) else 0) + if n ≤ 2 * x then ↑(half n x) * (cf bar x g * cf bar (n - x) h) else 0) = ∑ i ∈ range n.succ, ↑((coeff (i, n - i).1) (Multiset.map (fun x => bar x.1) g.leaves).prod * (coeff (i, n - i).2) (Multiset.map (fun x => bar x.1) (Multiset.map (fun x => (x.1, x.2 + w✝)) h.leaves)).prod)
  refine sum_congr rfl fun a ha => ?_
  --> a : ℕ;  ha : a ∈ range n.succ
  --> ⊢ ((if n ≤ 2 * (n - a) then ↑(half n (n - a)) * (cf bar (n - a) h * cf bar (n - (n - a)) g) else 0) + if n ≤ 2 * a then ↑(half n a) * (cf bar a g * cf bar (n - a) h) else 0) = ↑((coeff (a, n - a).1) … * (coeff (a, n - a).2) …)
  rw [mem_range_succ_iff] at ha
  --> ha : a ≤ n
  simp only [Nat.sub_sub_self ha, half, cf, Multiset.map_map, Function.comp_def]
  split_ifs <;> first | omega | (push_cast; ring)

end Nice

end

end Fl
end

section -- Flow.Graph
/-! The Ursell function of labelled leaves. Multigraphs on the labels are monomials. -/

namespace Fl

open Finset H MvPolynomial

set_option maxHeartbeats 200000

noncomputable section

abbrev Graphs := MvPolynomial (Sym2 ℕ) ℂ

variable {ι : Type} (L : Leaves ι) (κ : Site → ℂ) (x : ℕ → ι × Site)

/-- All pairings of labelled legs, without loops. -/
def graphs (J : Multiset (ℕ × Site)) : Graphs :=
  LY.gauss (fun x y => C (if x.1 = y.1 then 0 else κ (y.2 - x.2)) * X s(x.1, y.1)) (J.map X).prod

def Touch (p q : ι × Site) : Prop := ∃ u ∈ L.sites p.1, ∃ v ∈ L.sites q.1, v + q.2 - (u + p.2) ∈ king

open Classical in
def touching (S : Finset ℕ) : Finset (Sym2 ℕ) := {p ∈ S.offDiag | Touch L (x p.1) (x p.2)}.image fun p => s(p.1, p.2)

def legsOf (S : Finset ℕ) : Multiset (ℕ × Site) := ∑ a ∈ S, (move (x a).2 (L.legs (x a).1)).map (a, ·)

def mayer (S : Finset ℕ) : Graphs := (∏ e ∈ touching L x S, (1 - X e)) * graphs κ (legsOf L x S)

def Conn (S : Finset ℕ) (E : Finset (Sym2 ℕ)) : Prop := ∀ p : ℕ → Prop, (∀ a b, s(a, b) ∈ E → p a → p b) → ∀ a ∈ S, ∀ b ∈ S, p a → p b

open Classical in
def conn (S : Finset ℕ) : Graphs →ₗ[ℂ] ℂ := (basisMonomials _ ℂ).constr ℂ fun G => if Conn S G.support then 1 else 0

def Placed [Inhabited ι] (c : ℕ) : Prop := (x 0).2 = 0 ∧ (∀ a < c, (x a).1 ∈ L.all) ∧ ∀ a ∉ range c, x a = default

open Classical in
/-- The limit of the flow. -/
def dia [Inhabited ι] (φ : Multiset (ι × ℕ) → ℂ) : ℂ := ∑ c ∈ Ico 1 L.N, (∑' x, if Placed L x c then
  conn (range c) (mayer L κ x (range c)) * φ ((range c).1.map fun a => ((x a).1, par (x a).2)) else 0) / c.factorial

open Classical in
def kill (q : ℕ → ℕ → Prop) : Graphs →ₐ[ℂ] Graphs := aeval fun e => if ∀ a b, s(a, b) = e → q a b then X e else 0

variable {L κ x} {q : ℕ → ℕ → Prop} {S T : Finset ℕ} {a b : ℕ}

theorem touch_comm {p q} : Touch L p q ↔ Touch L q p := by
  constructor <;> exact fun ⟨u, a, v, b, h⟩ => ⟨v, b, u, a, king_comm.1 h⟩

theorem mem_touching : s(a, b) ∈ touching L x S ↔ a ∈ S ∧ b ∈ S ∧ a ≠ b ∧ Touch L (x a) (x b) := by
  simp only [touching, mem_image, mem_filter, mem_offDiag, Sym2.eq_iff]
  --> ⊢ (∃ a_1, ((a_1.1 ∈ S ∧ a_1.2 ∈ S ∧ a_1.1 ≠ a_1.2) ∧ Touch L (x a_1.1) (x a_1.2)) ∧ (a_1.1 = a ∧ a_1.2 = b ∨ a_1.1 = b ∧ a_1.2 = a)) ↔ …
  exact ⟨by grind only [touch_comm], fun h => ⟨(a, b), by simp [h]⟩⟩

theorem mem_legsOf {y} (h : y ∈ legsOf L x S) : y.1 ∈ S := by simp only [legsOf, Multiset.mem_sum, Multiset.mem_map] at h; /-> h : ∃ i ∈ S, ∃ a ∈ move (x i).2 (L.legs (x i).1), (i, a) = y -/ grind only

open Classical in
theorem conn_monomial (G c) : conn S (monomial G c) = if Conn S G.support then c else 0 := by
  simp [conn, Module.Basis.constr_apply, show (basisMonomials _ ℂ).repr (monomial G c) = .single G c from rfl]

open Classical in
theorem kill_monomial (G c) : kill q (monomial G c) = monomial G (if ∀ a b, s(a, b) ∈ G.support → q a b then c else 0) := by
  rw [kill, aeval_monomial]
  --> ⊢ ((algebraMap ℂ Graphs) c * G.prod fun i k => (if ∀ (a b : ℕ), s(a, b) = i → q a b then X i else 0) ^ k) = …
  split_ifs with h
  --> h : ∀ (a b : ℕ), s(a, b) ∈ G.support → q a b  ⊢ … = (monomial G) c
  · rw [monomial_eq, Finsupp.prod_congr fun e he => by rw [if_pos fun a b k => h a b (by rwa [k])]]; /-> ⊢ ((algebraMap ℂ Graphs) c * G.prod fun e => HPow.hPow (X e)) = C c * G.prod fun n e => X n ^ e -/ rfl
  --> h : ¬∀ (a b : ℕ), s(a, b) ∈ G.support → q a b  ⊢ … = (monomial G) 0
  simp only [not_forall] at h
  --> h : ∃ x x_1, ∃ (_ : s(x, x_1) ∈ G.support), ¬q x x_1
  obtain ⟨a, b, h, k⟩ := h
  --> a b : ℕ;  h : s(a, b) ∈ G.support;  k : ¬q a b
  rw [Finsupp.prod, prod_eq_zero h (by rw [if_neg (k <| · a b rfl), zero_pow (by simpa using h)])]; /-> ⊢ (algebraMap ℂ Graphs) c * 0 = (monomial G) 0 -/ simp

open Classical in
theorem kill_X : kill q (X s(a, b)) = if q a b ∧ q b a then X s(a, b) else 0 :=
  (aeval_X ..).trans (if_congr (by simp [or_imp, forall_and]) rfl rfl)

variable (hκ : κ.Even)
include hκ

theorem graphs_eq : graphs κ 0 = 1 ∧ ∀ x J, graphs κ (x ::ₘ J) =
    pick J fun y J => C (if x.1 = y.1 then 0 else κ (y.2 - x.2)) * X s(x.1, y.1) * graphs κ J := by
  have h := LY.isG (K := fun x y : ℕ × Site => C (if x.1 = y.1 then 0 else κ (y.2 - x.2)) * X s(x.1, y.1)) fun x y => by
    --> x y : ℕ × Site  ⊢ … = C (if y.1 = x.1 then 0 else κ (x.2 - y.2)) * X s(y.1, x.1)
    rw [← hκ, neg_sub, Sym2.eq_swap, if_congr eq_comm rfl rfl]
  --> h : LY.IsG (fun x y => C (if x.1 = y.1 then 0 else κ (y.2 - x.2)) * X s(x.1, y.1)) (LY.gauss fun x y => C (if x.1 = y.1 then 0 else κ (y.2 - x.2)) * X s(x.1, y.1))
  have h1 (v : _ → Graphs) (J : Multiset (ℕ × Site)) : LY.dd v (J.map X).prod = pick J fun y J => v y • (J.map X).prod := by
    induction J using Multiset.induction <;> simp [LY.dd_X_mul, -Derivation.leibniz, ← pick_mul, add_comm, *]
  exact ⟨h.one, fun x J => by simp only [graphs, J.map_cons, Multiset.prod_cons, h.X_mul, h1, map_pick, map_smul, smul_eq_mul]⟩

theorem str_graphs (h : a ≠ b) (A B) {J : Multiset (ℕ × Site)} (hJ : ∀ y ∈ J, a ≠ y.1 ∧ b ≠ y.1) :
    str κ (fun B => eval 1 (graphs κ (J + B.map (b, ·)))) A B = eval 1 (graphs κ (A.map (a, ·) + J + B.map (b, ·))) := by
  induction A using Multiset.induction generalizing B J with
  --> ⊢ str κ … 0 B = (eval 1) (graphs κ (Multiset.map (fun x => (a, x)) 0 + J + Multiset.map (fun x => (b, x)) B))
  | empty => simp
  | cons u A ih =>
    --> u : Site
    --> ih : ∀ (B : Multiset Site) {J : Multiset (ℕ × Site)}, (∀ y ∈ J, a ≠ y.1 ∧ b ≠ y.1) → str κ (fun B => (eval 1) (graphs κ (J + Multiset.map (fun x => (b, x)) B))) A B = (eval 1) (graphs κ (Multiset.map (fun x => (a, x)) A + J + Multiset.map (fun x => (b, x)) B))
    --> ⊢ str κ … (u ::ₘ A) B = (eval 1) (graphs κ (Multiset.map (fun x => (a, x)) (u ::ₘ A) + J + Multiset.map (fun x => (b, x)) B))
    simp only [str_cons, Multiset.map_cons, Multiset.add_cons, Multiset.cons_add, graphs_eq hκ, add_pick, pick_map, map_add, map_pick, ih _ hJ]
    have l := lin_str κ A B
    --> l : Lin (fun x => x ≤ A + B) fun x => str κ x A B  ⊢ (long)
    have h1 (s : Multiset (ℕ × Site)) (f : _ → _ → ℂ) : str κ (fun B => (s.map (f B)).sum) A B = (s.map fun y => str κ (f · y) A B).sum :=
      l.comm (p' := fun _ => True) (.msum fun _ _ => .pure trivial) f
    simp +contextual [pick, h, h1, l.map_mul, fun y h => (hJ y h).1, fun y h => (hJ y h).2,
      fun y => ih B (J := J.erase y) fun z h => hJ z (J.mem_of_mem_erase h)]

theorem kill_mayer (hq : ∀ a ∈ S, (∀ b ∈ S, q a b) ∧ ∀ b ∈ T, ¬q a b) :
    kill q (mayer L κ x (S ∪ T)) = mayer L κ x S * kill q (mayer L κ x T) := by
  have h : Disjoint S T := disjoint_left.2 (by grind only)
  simp only [mayer, map_mul]
  --> ⊢ (kill q) (∏ e ∈ touching L x (S ∪ T), (1 - X e)) * (kill q) (graphs κ (legsOf L x (S ∪ T))) = (∏ e ∈ touching L x S, (1 - X e)) * graphs κ (legsOf L x S) * ((kill q) (∏ e ∈ touching L x T, (1 - X e)) * (kill q) (graphs κ (legsOf L x T)))
  rw [mul_mul_mul_comm]
  --> ⊢ … = (∏ e ∈ touching L x S, (1 - X e)) * … * (graphs κ (legsOf L x S) * (kill q) (graphs κ (legsOf L x T)))
  congr 1
  --> ⊢ (kill q) (∏ e ∈ touching L x (S ∪ T), (1 - X e)) = (∏ e ∈ touching L x S, (1 - X e)) * (kill q) (∏ e ∈ touching L x T, (1 - X e))
  · simp only [map_prod, map_sub, map_one]
    --> ⊢ ∏ x ∈ touching L x (S ∪ T), (1 - (kill q) (X x)) = (∏ e ∈ touching L x S, (1 - X e)) * ∏ x ∈ touching L x T, (1 - (kill q) (X x))
    rw [← prod_subset (s₁ := touching L x S ∪ touching L x T), prod_union, prod_congr rfl] <;>
      simp only [subset_iff, disjoint_left, Sym2.forall, mem_union, mem_touching, kill_X] <;> grind only
  --> ⊢ (kill q) (graphs κ (legsOf L x (S ∪ T))) = graphs κ (legsOf L x S) * (kill q) (graphs κ (legsOf L x T))
  rw [legsOf, sum_union h, ← legsOf, ← legsOf]
  --> ⊢ (kill q) (graphs κ (legsOf L x S + legsOf L x T)) = …
  have hJ := @mem_legsOf _ L x S
  --> hJ : ∀ {y : ℕ × Site}, y ∈ legsOf L x S → y.1 ∈ S
  generalize legsOf L x S = J at hJ
  --> J : Multiset (ℕ × Site);  hJ : ∀ {y : ℕ × Site}, y ∈ J → y.1 ∈ S
  --> ⊢ (kill q) (graphs κ (J + legsOf L x T)) = graphs κ J * (kill q) (graphs κ (legsOf L x T))
  induction J using pick_induction with
  --> hJ : ∀ {y : ℕ × Site}, y ∈ 0 → y.1 ∈ S
  --> ⊢ (kill q) (graphs κ (0 + legsOf L x T)) = graphs κ 0 * (kill q) (graphs κ (legsOf L x T))
  | zero => simp [graphs_eq hκ]
  | cons y J ih =>
    --> y : ℕ × Site
    --> ih : ∀ (y : ℕ × Site), (∀ {y_1 : ℕ × Site}, y_1 ∈ J.erase y → y_1.1 ∈ S) → (kill q) (graphs κ (J.erase y + legsOf L x T)) = graphs κ (J.erase y) * (kill q) (graphs κ (legsOf L x T))
    --> hJ : ∀ {y_1 : ℕ × Site}, y_1 ∈ y ::ₘ J → y_1.1 ∈ S
    --> ⊢ (kill q) (graphs κ (y ::ₘ J + legsOf L x T)) = graphs κ (y ::ₘ J) * (kill q) (graphs κ (legsOf L x T))
    rw [Multiset.forall_mem_cons] at hJ
    --> hJ : y.1 ∈ S ∧ ∀ x ∈ J, x.1 ∈ S
    simp only [J.cons_add, graphs_eq hκ, add_pick, map_pick, map_add]
    --> ⊢ ((pick J fun x1 x2 => (kill q) (C (if y.1 = x1.1 then 0 else κ (x1.2 - y.2)) * X s(y.1, x1.1) * graphs κ (x2 + legsOf L x T))) + pick (legsOf L x T) fun x1 x2 => (kill q) (C (if y.1 = x1.1 then 0 else κ (x1.2 - y.2)) * X s(y.1, x1.1) * graphs κ (J + x2))) = (pick J fun y_1 J => C (if y.1 = y_1.1 then 0 else κ (y_1.2 - y.2)) * X s(y.1, y_1.1) * graphs κ J) * (kill q) (graphs κ (legsOf L x T))
    rw [pick_eq_zero (A := legsOf ..) fun z h => by simp [kill_X, (hq _ hJ.1).2 _ (mem_legsOf h)], add_zero, mul_comm, ← pick_mul]
    --> ⊢ … = pick J fun x1 x2 => (kill q) (graphs κ (legsOf L x T)) * (… * graphs κ x2)
    refine pick_congr fun z hz => ?_
    --> z : ℕ × Site;  hz : z ∈ J
    --> ⊢ (kill q) (C (if y.1 = z.1 then 0 else κ (z.2 - y.2)) * X s(y.1, z.1) * graphs κ (J.erase z + legsOf L x T)) = (kill q) (graphs κ (legsOf L x T)) * (C (if y.1 = z.1 then 0 else κ (z.2 - y.2)) * X s(y.1, z.1) * graphs κ (J.erase z))
    rw [map_mul, ih z fun h => hJ.2 _ (J.mem_of_mem_erase h), map_mul, algHom_C, kill_X, if_pos (c := _ ∧ _) (by grind only), algebraMap_eq]; /-> ⊢ … * (graphs κ (J.erase z) * (kill q) (graphs κ (legsOf L x T))) = … -/ ring

theorem mayer_empty : mayer L κ x ∅ = 1 := by simp [mayer, touching, legsOf, graphs_eq hκ]

/-- Split off the component of `a`. -/
theorem eval_mayer (ha : a ∉ S) : eval 1 (mayer L κ x (insert a S)) =
    ∑ T ∈ S.powerset, conn (insert a T) (mayer L κ x (insert a T)) * eval 1 (mayer L κ x (S \ T)) := by
  classical
  have h1 {q : _ → _ → Prop} {S} (h : ∀ a ∈ S, ∀ b ∈ S, q a b) : kill q (mayer L κ x S) = mayer L κ x S := by
    simpa [mayer_empty hκ] using kill_mayer hκ (L := L) (x := x) (T := ∅) fun a ha => ⟨h a ha, by simp⟩
  have h2 (S) := h1 (S := S) fun _ h _ _ => h
  --> h2 : ∀ (S : Finset ℕ), (kill fun x x_1 => x ∈ S) (mayer L κ x S) = mayer L κ x S
  trans ∑ T ∈ S.powerset, conn (insert a T) (kill (· ∈ insert a T → · ∈ insert a T) (mayer L κ x (insert a S)))
  --> ⊢ (eval 1) (mayer L κ x (insert a S)) = ∑ T ∈ S.powerset, (conn (insert a T)) ((kill fun x1 x2 => x1 ∈ insert a T → x2 ∈ insert a T) (mayer L κ x (insert a S)))
  · rw [← h2]; clear h1 h2
    --> ⊢ (eval 1) ((kill fun x x_1 => x ∈ insert a S) (mayer L κ x (insert a S))) = ∑ T ∈ S.powerset, (conn (insert a T)) (… ((kill fun x x_1 => x ∈ insert a S) (mayer L κ x (insert a S))))
    induction mayer L κ x _ using MvPolynomial.induction_on' with
    --> p✝ q✝ : MvPolynomial (Sym2 ℕ) ℂ
    --> a✝¹ : (eval 1) ((kill fun x x_1 => x ∈ insert a S) p✝) = ∑ T ∈ S.powerset, (conn (insert a T)) ((kill fun x1 x2 => x1 ∈ insert a T → x2 ∈ insert a T) ((kill fun x x_1 => x ∈ insert a S) p✝))
    --> a✝ : (eval 1) ((kill fun x x_1 => x ∈ insert a S) q✝) = ∑ T ∈ S.powerset, (conn (insert a T)) ((kill fun x1 x2 => x1 ∈ insert a T → x2 ∈ insert a T) ((kill fun x x_1 => x ∈ insert a S) q✝))
    --> ⊢ (eval 1) ((kill fun x x_1 => x ∈ insert a S) (p✝ + q✝)) = ∑ T ∈ S.powerset, (conn (insert a T)) (… ((kill fun x x_1 => x ∈ insert a S) (p✝ + q✝)))
    | add => simp only [map_add, sum_add_distrib, *]
    | monomial G c => ?_
    --> G : Sym2 ℕ →₀ ℕ;  c : ℂ
    --> ⊢ (eval 1) ((kill fun x x_1 => x ∈ insert a S) ((monomial G) c)) = ∑ T ∈ S.powerset, (conn (insert a T)) (… ((kill fun x x_1 => x ∈ insert a S) ((monomial G) c)))
    simp only [kill_monomial, conn_monomial, eval_monomial, Pi.one_apply, one_pow, Finsupp.prod_fun_one, mul_one]
    --> ⊢ (if ∀ (a_1 b : ℕ), s(a_1, b) ∈ G.support → a_1 ∈ insert a S then c else 0) = ∑ x ∈ S.powerset, if Conn (insert a x) G.support then if ∀ (a_1 b : ℕ), s(a_1, b) ∈ G.support → a_1 ∈ insert a x → b ∈ insert a x then if ∀ (a_1 b : ℕ), s(a_1, b) ∈ G.support → a_1 ∈ insert a S then c else 0 else 0 else 0
    generalize G.support = E
    --> E : Finset (Sym2 ℕ)
    --> ⊢ (if ∀ (a_1 b : ℕ), s(a_1, b) ∈ E → a_1 ∈ insert a S then c else 0) = ∑ x ∈ S.powerset, if Conn (insert a x) E then if ∀ (a_1 b : ℕ), s(a_1, b) ∈ E → a_1 ∈ insert a x → b ∈ insert a x then if ∀ (a_1 b : ℕ), s(a_1, b) ∈ E → a_1 ∈ insert a S then c else 0 else 0 else 0
    split; swap; /-> h✝ : ¬∀ (a_1 b : ℕ), s(a_1, b) ∈ E → a_1 ∈ insert a S  ⊢ 0 = ∑ x ∈ S.powerset, if Conn (insert a x) E then if … then 0 else 0 else 0 -/ simp
    --> h✝ : ∀ (a_1 b : ℕ), s(a_1, b) ∈ E → a_1 ∈ insert a S
    --> ⊢ c = ∑ x ∈ S.powerset, if Conn (insert a x) E then if … then c else 0 else 0
    obtain ⟨p, hp⟩ : ∃ p : ℕ → Prop, ∀ b, p b ↔ ∀ q : ℕ → Prop, (∀ a b, s(a, b) ∈ E → q a → q b) → (q a ↔ q b) := ⟨_, fun _ => .rfl⟩
    have h3 : p a := by simp [hp]
    have h4 (a b) (h : s(a, b) ∈ E) (k : p a) : p b := (hp _).2 fun q hq => ((hp _).1 k q hq).trans ⟨hq _ _ h, hq _ _ (Sym2.eq_swap ▸ h)⟩
    have h5 (b) : b ∈ insert a (S.filter p) ↔ p b := by have h := fun h => (hp b).1 h (· ∈ insert a S) (by grind only [Sym2.eq_swap]); clear hp; /-> h : p b → (a ∈ insert a S ↔ b ∈ insert a S) -/ grind
    simp only [← ite_and]
    --> ⊢ c = ∑ x ∈ S.powerset, if Conn (insert a x) E ∧ … then c else 0
    refine .symm ((sum_eq_single_of_mem (S.filter p) (by simp) fun T hT e => if_neg fun ⟨h, k⟩ => e (ext fun b => ?_)).trans (if_pos ?_))
    swap
    --> T : Finset ℕ;  hT : T ∈ S.powerset;  e : T ≠ filter p S
    --> x✝ : Conn (insert a T) E ∧ ∀ (a_1 b : ℕ), s(a_1, b) ∈ E → a_1 ∈ insert a T → b ∈ insert a T
    --> h : Conn (insert a T) E;  k : ∀ (a_1 b : ℕ), s(a_1, b) ∈ E → a_1 ∈ insert a T → b ∈ insert a T;  b : ℕ
    --> ⊢ b ∈ T ↔ b ∈ filter p S
    · have := Iff.intro (h p h4 a (by simp) b · h3) fun h => ((hp b).1 h _ k).1 (by simp)
      --> this : b ∈ insert a T ↔ p b
      have := @mem_powerset.1 hT b
      --> this : b ∈ T → b ∈ S
      clear hp k h4; grind
    --> ⊢ Conn (insert a (filter p S)) E ∧ ∀ (a_1 b : ℕ), s(a_1, b) ∈ E → a_1 ∈ insert a (filter p S) → b ∈ insert a (filter p S)
    simp only [Conn, h5]
    --> ⊢ (∀ (p_1 : ℕ → Prop), (∀ (a b : ℕ), s(a, b) ∈ E → p_1 a → p_1 b) → ∀ (a : ℕ), p a → ∀ (b : ℕ), p b → p_1 a → p_1 b) ∧ ∀ (a b : ℕ), s(a, b) ∈ E → p a → p b
    exact ⟨fun q h _ a _ b => ((hp _).1 b q h).1 ∘ ((hp _).1 a q h).2, h4⟩
  --> ⊢ ∑ T ∈ S.powerset, (conn (insert a T)) ((kill fun x1 x2 => x1 ∈ insert a T → x2 ∈ insert a T) (mayer L κ x (insert a S))) = …
  refine sum_congr rfl fun T hT => ?_
  --> T : Finset ℕ;  hT : T ∈ S.powerset
  --> ⊢ (conn (insert a T)) ((kill fun x1 x2 => x1 ∈ insert a T → x2 ∈ insert a T) (mayer L κ x (insert a S))) = (conn (insert a T)) (mayer L κ x (insert a T)) * (eval 1) (mayer L κ x (S \ T))
  rw [show insert a S = insert a T ∪ S \ T by grind, kill_mayer hκ (by grind), h1 (by grind), ← h2, ← h2 (S \ T)]
  --> ⊢ (conn (insert a T)) ((kill fun x x_1 => x ∈ insert a T) (mayer L κ x (insert a T)) * (kill fun x x_1 => x ∈ S \ T) (mayer L κ x (S \ T))) = (conn (insert a T)) ((kill fun x x_1 => x ∈ insert a T) (mayer L κ x (insert a T))) * (eval 1) ((kill fun x x_1 => x ∈ S \ T) (mayer L κ x (S \ T)))
  clear h1 h2
  induction mayer L κ x (insert ..) using MvPolynomial.induction_on' with
  --> p✝ q✝ : MvPolynomial (Sym2 ℕ) ℂ
  --> a✝¹ : (conn (insert a T)) ((kill fun x x_1 => x ∈ insert a T) p✝ * (kill fun x x_1 => x ∈ S \ T) (mayer L κ x (S \ T))) = (conn (insert a T)) ((kill fun x x_1 => x ∈ insert a T) p✝) * (eval 1) ((kill fun x x_1 => x ∈ S \ T) (mayer L κ x (S \ T)))
  --> a✝ : (conn (insert a T)) ((kill fun x x_1 => x ∈ insert a T) q✝ * (kill fun x x_1 => x ∈ S \ T) (mayer L κ x (S \ T))) = (conn (insert a T)) ((kill fun x x_1 => x ∈ insert a T) q✝) * (eval 1) ((kill fun x x_1 => x ∈ S \ T) (mayer L κ x (S \ T)))
  --> ⊢ (conn (insert a T)) ((kill fun x x_1 => x ∈ insert a T) (p✝ + q✝) * …) = (conn (insert a T)) ((kill fun x x_1 => x ∈ insert a T) (p✝ + q✝)) * …
  | add => simp only [map_add, add_mul, *]
  | monomial G c => ?_
  --> G : Sym2 ℕ →₀ ℕ;  c : ℂ
  --> ⊢ (conn (insert a T)) ((kill fun x x_1 => x ∈ insert a T) ((monomial G) c) * …) = (conn (insert a T)) ((kill fun x x_1 => x ∈ insert a T) ((monomial G) c)) * …
  induction mayer L κ x _ using MvPolynomial.induction_on' with
  --> p✝ q✝ : MvPolynomial (Sym2 ℕ) ℂ
  --> a✝¹ : (conn (insert a T)) ((kill fun x x_1 => x ∈ insert a T) ((monomial G) c) * (kill fun x x_1 => x ∈ S \ T) p✝) = (conn (insert a T)) ((kill fun x x_1 => x ∈ insert a T) ((monomial G) c)) * (eval 1) ((kill fun x x_1 => x ∈ S \ T) p✝)
  --> a✝ : (conn (insert a T)) ((kill fun x x_1 => x ∈ insert a T) ((monomial G) c) * (kill fun x x_1 => x ∈ S \ T) q✝) = (conn (insert a T)) ((kill fun x x_1 => x ∈ insert a T) ((monomial G) c)) * (eval 1) ((kill fun x x_1 => x ∈ S \ T) q✝)
  --> ⊢ (conn (insert a T)) (… * (kill fun x x_1 => x ∈ S \ T) (p✝ + q✝)) = … * (eval 1) ((kill fun x x_1 => x ∈ S \ T) (p✝ + q✝))
  | add => simp only [map_add, mul_add, *]
  | monomial H d => ?_
  --> H : Sym2 ℕ →₀ ℕ;  d : ℂ
  --> ⊢ (conn (insert a T)) (… * (kill fun x x_1 => x ∈ S \ T) ((monomial H) d)) = … * (eval 1) ((kill fun x x_1 => x ∈ S \ T) ((monomial H) d))
  simp only [kill_monomial, monomial_mul, conn_monomial, eval_monomial, Pi.one_apply, one_pow, Finsupp.prod_fun_one, mul_one, ← ite_and,
    ite_zero_mul_ite_zero, Finsupp.support_add_eq_union, and_assoc]
  --> ⊢ (if Conn (insert a T) (G.support ∪ H.support) ∧ (∀ (a_1 b : ℕ), s(a_1, b) ∈ G.support → a_1 ∈ insert a T) ∧ ∀ (a b : ℕ), s(a, b) ∈ H.support → a ∈ S \ T then c * d else 0) = if Conn (insert a T) G.support ∧ (∀ (a_1 b : ℕ), s(a_1, b) ∈ G.support → a_1 ∈ insert a T) ∧ ∀ (a b : ℕ), s(a, b) ∈ H.support → a ∈ S \ T then c * d else 0
  refine if_congr (and_congr_left fun ⟨h1, h2⟩ => ⟨fun h p hp u hu v hv k => (h (fun b => b ∈ insert a T ∧ p b) (fun b c e => ?_) u hu v hv ⟨hu, k⟩).2,
    fun h p hp => h p fun _ _ e => hp _ _ (mem_union_left _ e)⟩) rfl rfl
  --> x✝ : (∀ (a_1 b : ℕ), s(a_1, b) ∈ G.support → a_1 ∈ insert a T) ∧ ∀ (a b : ℕ), s(a, b) ∈ H.support → a ∈ S \ T
  --> h1 : ∀ (a_1 b : ℕ), s(a_1, b) ∈ G.support → a_1 ∈ insert a T
  --> h2 : ∀ (a b : ℕ), s(a, b) ∈ H.support → a ∈ S \ T;  h : Conn (insert a T) (G.support ∪ H.support)
  --> p : ℕ → Prop;  hp : ∀ (a b : ℕ), s(a, b) ∈ G.support → p a → p b;  u : ℕ;  hu : u ∈ insert a T;  v : ℕ
  --> hv : v ∈ insert a T;  k : p u;  b c : ℕ;  e : s(b, c) ∈ G.support ∪ H.support
  --> ⊢ b ∈ insert a T ∧ p b → c ∈ insert a T ∧ p c
  have := Sym2.eq_swap (a := b) (b := c); /-> this : s(b, c) = s(c, b) -/ grind

end

end Fl
end

section -- LY.Stable
/-! Stability of the Schwinger–Dyson recursion along a sequence of networks, up to subpolynomial factors. -/

namespace LY

open Finset MvPolynomial Filter Asymptotics

set_option maxHeartbeats 200000

noncomputable section

variable {R : Type*} [SeminormedCommRing R] {E : ℕ → Type*} {b c : ℕ → ℝ} {x y : ℕ → R}

/-- `x L = L ^ o(1) * b L`. -/
def Mod (b : ℕ → ℝ) (x : ℕ → R) : Prop := ∀ ε : ℝ, 0 < ε → x =O[atTop] fun L => (L + 1) ^ ε * b L

namespace Mod

theorem of_le (C : ℝ) (h : ∀ L, ‖x L‖ ≤ C * b L) : Mod b x := fun ε hε => isBigO_of_le' (c := ‖C‖) _ fun L => by
  --> ⊢ ‖x L‖ ≤ ‖C‖ * ‖(↑L + 1) ^ ε * b L‖
  grw [h, Real.le_norm_self (C * _), norm_mul, norm_mul, ← Real.le_norm_self (_ ^ ε), ← Real.one_le_rpow (by simp) hε.le,
    one_mul]

theorem refl (h : ∀ L, 0 < b L) : Mod b b := of_le 1 (by simp [abs_of_pos (h _)])

@[simp] theorem const (r : R) : Mod 1 fun _ => r := of_le ‖r‖ (by simp)

@[simp] theorem zero : Mod b fun _ => (0 : R) := of_le 0 (by simp)

theorem congr (hx : Mod b x) (h : ∀ L, x L = y L) : Mod b y := _root_.funext h ▸ hx

theorem add (hx : Mod b x) (hy : Mod b y) : Mod b fun L => x L + y L := fun ε hε => (hx ε hε).add (hy ε hε)

theorem sub (hx : Mod b x) (hy : Mod b y) : Mod b fun L => x L - y L := fun ε hε => (hx ε hε).sub (hy ε hε)

theorem sum {ι : Type*} {s : Finset ι} {x : ι → ℕ → R} (hx : ∀ i, Mod b (x i)) : Mod b fun L => ∑ i ∈ s, x i L := by
  induction s using cons_induction <;> simp [add, *]

theorem trans (hx : Mod b x) (hb : Mod c b) : Mod c x := fun ε hε =>
  ((hx _ (half_pos hε)).trans ((isBigO_refl _ _).mul (hb _ (half_pos hε)))).congr_right fun L => by
    --> ⊢ (↑L + 1) ^ (ε / 2) * ((↑L + 1) ^ (ε / 2) * c L) = (↑L + 1) ^ ε * c L
    rw [← mul_assoc, ← Real.rpow_add (by positivity), add_halves]

theorem mono (hx : Mod b x) (h0 : ∀ L, 0 < b L) (h : ∀ L, b L ≤ c L) : Mod c x :=
  hx.trans (of_le 1 (by simpa [abs_of_pos (h0 _)]))

theorem mul (hx : Mod 1 x) (hy : Mod b y) : Mod b fun L => x L * y L := fun ε hε =>
  ((hx _ (half_pos hε)).mul (hy _ (half_pos hε))).congr_right fun L => by
    --> ⊢ (↑L + 1) ^ (ε / 2) * 1 L * ((↑L + 1) ^ (ε / 2) * b L) = (↑L + 1) ^ ε * b L
    rw [Pi.one_apply, mul_one, ← mul_assoc, ← Real.rpow_add (by positivity), add_halves]

/-- A bound along every sequence of sites is uniform. -/
theorem avg [∀ L, Nonempty (E L)] {b : ∀ L, E L → ℝ} {x : ∀ L, E L → R} (hb : ∀ L g, 0 < b L g)
    (hx : ∀ g : ∀ L, E L, Mod (fun L => b L (g L)) fun L => x L (g L)) (Λ : ∀ L, Finset (E L)) (k : ∀ L, E L → R) :
    Mod (fun L => ∑ g ∈ Λ L, ‖k L g‖ * b L g) fun L => ∑ g ∈ Λ L, k L g * x L g := fun ε hε => by
  --> ⊢ (fun L => ∑ g ∈ Λ L, k L g * x L g) =O[atTop] fun L => (↑L + 1) ^ ε * (fun L => ∑ g ∈ Λ L, ‖k L g‖ * b L g) L
  classical
  choose g _ hg using fun L =>
    exists_max_image _ (fun g => ‖x L g‖ / b L g) (insert_nonempty (Classical.arbitrary _) (Λ L))
  --> g : (L : ℕ) → E L;  h✝ : ∀ (L : ℕ), g L ∈ insert (Classical.arbitrary (E L)) (Λ L)
  --> hg : ∀ (L : ℕ), ∀ x' ∈ insert (Classical.arbitrary (E L)) (Λ L), ‖x L x'‖ / b L x' ≤ ‖x L (g L)‖ / b L (g L)
  obtain ⟨C, h0, h⟩ := (hx g ε hε).exists_nonneg
  --> C : ℝ;  h0 : C ≥ 0
  --> h : IsBigOWith C atTop (fun L => x L (g L)) fun L => (↑L + 1) ^ ε * (fun L => b L (g L)) L
  refine .of_bound C (h.bound.mono fun L h => ?_)
  --> L : ℕ;  h : ‖x L (g L)‖ ≤ C * ‖(↑L + 1) ^ ε * (fun L => b L (g L)) L‖
  --> ⊢ ‖∑ g ∈ Λ L, k L g * x L g‖ ≤ C * ‖(↑L + 1) ^ ε * (fun L => ∑ g ∈ Λ L, ‖k L g‖ * b L g) L‖
  have := hb L (g L)
  --> this : 0 < b L (g L)
  rw [Real.norm_of_nonneg (by positivity), ← mul_assoc, ← div_le_iff₀ this] at h
  --> h : ‖x L (g L)‖ / b L (g L) ≤ C * (↑L + 1) ^ ε
  grw [← Real.le_norm_self, ← mul_assoc, mul_sum]
  --> ⊢ ‖∑ g ∈ Λ L, k L g * x L g‖ ≤ ∑ i ∈ Λ L, C * (↑L + 1) ^ ε * (‖k L i‖ * b L i)
  refine norm_sum_le_of_le _ fun e he => ?_
  --> e : E L;  he : e ∈ Λ L  ⊢ ‖k L e * x L e‖ ≤ C * (↑L + 1) ^ ε * (‖k L e‖ * b L e)
  have := hb L e
  --> this : 0 < b L e
  grw [norm_mul_le, ← h, ← hg L e (mem_insert_of_mem he), mul_left_comm, div_mul_cancel₀ _ this.ne']

end Mod

/-- A sequence of kernels with moderate entries and row sums. -/
structure Ker (Λ : ∀ L, Finset (E L)) (K : ∀ L, E L → E L → R) : Prop where
  entry : ∀ e g : ∀ L, E L, Mod 1 fun L => K L (e L) (g L)
  row : ∀ e : ∀ L, E L, Mod 1 fun L => ∑ g ∈ Λ L, ‖K L (e L) g‖

variable {Λ : ∀ L, Finset (E L)} {K : ∀ L, E L → E L → R} {U : Polynomial R} {ω : ∀ L, E L → ℝ}
  {μ : ∀ L, MvPolynomial (E L) R →ₗ[R] R}

abbrev monoL (α : List (∀ L, E L)) (L : ℕ) : MvPolynomial (E L) R := mono (· L) α

theorem Mod.aeval {g : ∀ L, E L} {α : List (∀ L, E L)} (h : ∀ k, Mod b fun L => μ L (monoL (.replicate k g ++ α) L))
    (U : Polynomial R) : Mod b fun L => μ L (U.aeval (X (g L)) * monoL α L) := by
  simp only [Polynomial.aeval_eq_sum_range, sum_mul, smul_mul_assoc, map_sum, map_smul]
  --> ⊢ Mod b fun L => ∑ x ∈ range (U.natDegree + 1), U.coeff x • (μ L) (X (g L) ^ x * monoL α L)
  exact .sum fun k => .mul (.const _) ((h k).congr (by simp [monoL, LY.mono]))

variable [∀ L, Nonempty (E L)]

theorem Ker.stable (hK : Ker Λ K) (hU : Nil U) (hc : ∀ L, 0 < c L) (h0 : ∀ L g, 0 ≤ ω L g)
    (hω : ∀ e : ∀ L, E L, Mod (fun L => ω L (e L)) fun L => ∑ g ∈ Λ L, ‖K L (e L) g‖ * ω L g)
    (φ : ∀ L, MvPolynomial (E L) R →ₗ[R] R) (h1 : Mod c (φ · 1))
    (h : ∀ (e : ∀ L, E L) α b, c ≤ b → (∀ g ∈ e :: α, ∀ L, ω L (g L) ≤ b L) →
      Mod b fun L => φ L (X (e L) * monoL α L) - φ L (nab U (Λ L) (K L (e L)) (monoL α L)))
    (α : List (∀ L, E L)) (hb : c ≤ b) (hα : ∀ g ∈ α, ∀ L, ω L (g L) ≤ b L) : Mod b fun L => φ L (monoL α L) := by
  obtain ⟨z, ⟨n, hn⟩, U, rfl⟩ := hU
  --> z : R;  n : ℕ;  hn : z ^ n = 0
  --> h : ∀ (e : (L : ℕ) → E L) (α : List ((L : ℕ) → E L)) (b : ℕ → ℝ), c ≤ b → … → Mod b fun L => (φ L) (X (e L) * monoL α L) - (φ L) ((nab (Polynomial.C z * U) (Λ L) (K L (e L))) (monoL α L))
  replace hn (L Q) : z ^ n * φ L Q = 0 := by simp [hn]
  induction n generalizing φ α b with
  --> hn : ∀ (L : ℕ) (Q : MvPolynomial (E L) R), z ^ 0 * (φ L) Q = 0
  | zero => exact Mod.zero.congr fun L => by simpa using (hn L (monoL α L)).symm
  | succ n ih =>
  --> hn : ∀ (L : ℕ) (Q : MvPolynomial (E L) R), z ^ (n + 1) * (φ L) Q = 0
  replace ih (b α hb hα) := ih (b := b) (z • φ) (.mul (.const z) h1) α hb hα fun e α b hb hα =>
    ((Mod.const z).mul (h e α b hb hα)).congr fun _ => mul_sub _ _ _
  --> ih : ∀ (b : ℕ → ℝ) (α : List ((L : ℕ) → E L)), c ≤ b → (∀ g ∈ α, ∀ (L : ℕ), ω L (g L) ≤ b L) → (∀ (L : ℕ) (Q : MvPolynomial (E L) R), z ^ n * ((z • φ) L) Q = 0) → Mod b fun L => ((z • φ) L) (monoL α L)
  induction α using (measure List.length).wf.induction with | _ α ih'
  --> ih' : ∀ (y : List ((L : ℕ) → E L)), WellFoundedRelation.rel y α → (∀ g ∈ y, ∀ (L : ℕ), ω L (g L) ≤ b L) → Mod b fun L => (φ L) (monoL y L)
  obtain _ | ⟨e, α⟩ := α
  --> ih' : ∀ (y : List ((L : ℕ) → E L)), WellFoundedRelation.rel y [] → …
  --> hα : ∀ g ∈ [], ∀ (L : ℕ), ω L (g L) ≤ b L  ⊢ Mod b fun L => (φ L) (monoL [] L)
  · exact h1.mono hc hb
  --> e : (L : ℕ) → E L;  ih' : ∀ (y : List ((L : ℕ) → E L)), WellFoundedRelation.rel y (e :: α) → …
  --> hα : ∀ g ∈ e :: α, ∀ (L : ℕ), ω L (g L) ≤ b L  ⊢ Mod b fun L => (φ L) (monoL (e :: α) L)
  obtain ⟨he, hα'⟩ := List.forall_mem_cons.1 hα
  --> he : ∀ (L : ℕ), ω L (e L) ≤ b L;  hα' : ∀ x ∈ α, ∀ (L : ℕ), ω L (x L) ≤ b L
  have hb' (L) := (hc L).trans_le (hb L)
  --> hb' : ∀ (L : ℕ), 0 < b L
  have h2 : Mod b fun L => φ L (dd (K L (e L)) (monoL α L)) := by
    simp only [dd_mono, map_sum, map_smul]
    --> ⊢ Mod b fun L => ∑ x, K L (e L) (α[x] L) • (φ L) (mono (fun x => x L) (α.eraseIdx ↑x))
    exact .sum fun i => (hK.entry _ _).mul
      (ih' _ (Nat.lt_succ_of_le (α.length_eraseIdx_le i)) fun g hg => hα' g (List.mem_of_mem_eraseIdx hg))
  have h3 := Mod.avg (b := fun L g => b L + ω L g) (x := fun L g => (z • φ) L (U.aeval (X g) * monoL α L))
    (fun L g => add_pos_of_pos_of_nonneg (hb' L) (h0 L g)) (fun g => .aeval (fun k =>
      ih _ _ (fun L => le_add_of_le_of_nonneg (hb L) (h0 _ _)) (List.forall_mem_append.2 ⟨by simp [(hb' _).le],
        fun f hf L => le_add_of_le_of_nonneg (hα' f hf L) (h0 _ _)⟩) (by simpa [pow_succ, mul_assoc] using hn)) U)
    Λ fun L => K L (e L)
  --> h3 : Mod (fun L => ∑ g ∈ Λ L, ‖K L (e L) g‖ * (b L + ω L g)) fun L => ∑ g ∈ Λ L, K L (e L) g * ((z • φ) L) ((Polynomial.aeval (X g)) U * monoL α L)
  refine ((h e α b hb hα).add (h2.add (h3.trans ?_))).congr (by simp [map_nab, C_mul', monoL, mono_cons])
  --> ⊢ Mod b fun L => ∑ g ∈ Λ L, ‖K L (e L) g‖ * (b L + ω L g)
  simp only [mul_add, sum_add_distrib, ← sum_mul]
  --> ⊢ Mod b fun L => (∑ i ∈ Λ L, ‖K L (e L) i‖) * b L + ∑ x ∈ Λ L, ‖K L (e L) x‖ * ω L x
  exact ((hK.row e).mul (.refl hb')).add ((hω e).trans (.of_le 1 (by simpa [abs_of_nonneg (h0 _ _)])))

theorem Ker.bounded (hK : Ker Λ K) (hU : Nil U) (hc : ∀ L, 0 < c L) (φ : ∀ L, MvPolynomial (E L) R →ₗ[R] R)
    (h1 : Mod c (φ · 1)) (h : ∀ (e : ∀ L, E L) α,
      Mod c fun L => φ L (X (e L) * monoL α L) - φ L (nab U (Λ L) (K L (e L)) (monoL α L)))
    (α : List (∀ L, E L)) : Mod c fun L => φ L (monoL α L) :=
  hK.stable (ω := 0) hU hc (by simp) (by simp) φ h1 (fun e α _ hb _ => (h e α).mono hc hb) α le_rfl fun _ _ L => (hc L).le

namespace Ker

variable (hK : Ker Λ K) (hU : Nil U) (hμ : ∀ L, SD U (Λ L) (K L) (μ L)) {v h : ∀ L, E L → R}
include hK hU hμ

theorem state (α : List (∀ L, E L)) : Mod 1 fun L => μ L (monoL α L) :=
  hK.bounded hU (by simp) μ (by simp [(hμ _).one]) (by simp [(hμ _).X_mul]) α

theorem resp (hc : ∀ L, 0 < c L) (hv : ∀ g : ∀ L, E L, Mod c fun L => v L (g L)) (α : List (∀ L, E L)) :
    Mod c fun L => μ L (nab U (Λ L) (v L) (monoL α L)) :=
  hK.bounded hU hc (fun L => μ L ∘ₗ nab U (Λ L) (v L)) (by simp [(hμ _).odd])
    (fun e α => ((hK.state hU hμ α).mul (hv e)).congr fun L => by
      --> ⊢ (μ L) (monoL α L) * v L (e L) = (μ L ∘ₗ nab U (Λ L) (v L)) (X (e L) * monoL α L) - (μ L ∘ₗ nab U (Λ L) (v L)) ((nab U (Λ L) (K L (e L))) (monoL α L))
      simp [nab_X_mul, (hμ _).X_mul, nab_comm (v L)]; ring) α

theorem resp₂ (hc : ∀ L, 0 < c L) (hv : ∀ g : ∀ L, E L, Mod c fun L => v L (g L))
    (hh : ∀ g : ∀ L, E L, Mod 1 fun L => h L (g L)) (α : List (∀ L, E L)) :
    Mod c fun L => μ L (nab U (Λ L) (h L) (nab U (Λ L) (v L) (monoL α L))) -
      μ L (nab U (Λ L) (h L) (nab U (Λ L) (v L) 1)) * μ L (monoL α L) :=
  hK.bounded hU hc (fun L => μ L ∘ₗ nab U (Λ L) (h L) ∘ₗ nab U (Λ L) (v L) -
    μ L (nab U (Λ L) (h L) (nab U (Λ L) (v L) 1)) • μ L) (by simp [(hμ _).one])
    (fun e α => (((hK.resp hU hμ (by simp) hh α).mul (hv e)).add ((hh e).mul (hK.resp hU hμ hc hv α))).congr fun L => by
      --> ⊢ (μ L) ((nab U (Λ L) (h L)) (monoL α L)) * v L (e L) + h L (e L) * (μ L) ((nab U (Λ L) (v L)) (monoL α L)) = (μ L ∘ₗ nab U (Λ L) (h L) ∘ₗ nab U (Λ L) (v L) - (μ L) ((nab U (Λ L) (h L)) ((nab U (Λ L) (v L)) 1)) • μ L) (X (e L) * monoL α L) - (μ L ∘ₗ nab U (Λ L) (h L) ∘ₗ nab U (Λ L) (v L) - (μ L) ((nab U (Λ L) (h L)) ((nab U (Λ L) (v L)) 1)) • μ L) ((nab U (Λ L) (K L (e L))) (monoL α L))
      simp [nab_X_mul, (hμ _).X_mul, nab_comm (K L _)]; ring) α

end Ker

/-- If two kernels differ by one with small entries that maps `h` to itself, then their responses to `h` are related by
Dyson's equation. -/
theorem Ker.compare [∀ L, Fintype (E L)] (hK : Ker (fun _ => univ) K) (hU : Nil U) (hμ : ∀ L, SD U univ (K L) (μ L))
    {E' : Type*} [Nonempty E'] {Λ : ℕ → Finset E'} {K' : ℕ → E' → E' → R} (hK' : Ker Λ K')
    {ν : ℕ → MvPolynomial E' R →ₗ[R] R} (hν : ∀ L, SD U (Λ L) (K' L) (ν L)) (σ : ∀ L, E L ↪ E')
    (hΛ : ∀ L e, σ L e ∈ Λ L) (hc : ∀ L, 0 < c L) (h0 : ∀ L g, c L ≤ ω L g)
    (hω : ∀ e : ∀ L, E L, Mod (fun L => ω L (e L)) fun L => ∑ g, ‖K L (e L) g‖ * ω L g)
    (hv : ∀ (e : ∀ L, E L) (g : ℕ → E'),
      Mod (fun L => ω L (e L)) fun L => (Function.extend (σ L) (K L (e L)) 0 - K' L (σ L (e L)) : E' → R) (g L))
    {h : E' → R} (hh : ∀ g : ℕ → E', Mod 1 fun L => h (g L)) {t : ℕ → R} (ht : Mod 1 t)
    (hm : ∀ L e, ν L (nab U (Λ L) h (nab U (Λ L) (Function.extend (σ L) (K L e) 0 - K' L (σ L e)) 1)) = t L * h (σ L e))
    (e : ∀ L, E L) : Mod (fun L => ω L (e L)) fun L =>
      (1 - t L) * μ L (nab U univ (h ∘ σ L) (U.aeval (X (e L)))) - ν L (nab U (Λ L) h (U.aeval (X (σ L (e L))))) := by
  have h1 (L g) := (hc L).trans_le (h0 L g)
  --> h1 : ∀ (L : ℕ) (g : E L), 0 < ω L g
  have h2 (b) := hK.stable (b := b) hU hc (fun L g => (h1 L g).le) hω (fun L => μ L - ν L ∘ₗ (rename (σ L)).toLinearMap)
    (by simp [(hμ _).one, (hν _).one]) fun e α b _ hα =>
    ((hK'.resp hU hν (fun _ => h1 _ _) (hv e) (α.map fun g L => σ L (g L))).mono (fun _ => h1 _ _) (hα e (by simp))).congr
      fun L => by
        --> α : List ((L : ℕ) → E L);  b : ℕ → ℝ;  x✝ : c ≤ b;  hα : ∀ g ∈ e :: α, ∀ (L : ℕ), ω L (g L) ≤ b L
        --> L : ℕ
        --> ⊢ (ν L) ((nab U (Λ L) (Function.extend (⇑(σ L)) (K L (e L)) 0 - K' L ((σ L) (e L)))) (monoL (List.map (fun g L => (σ L) (g L)) α) L)) = (μ L - ν L ∘ₗ (rename ⇑(σ L)).toLinearMap) (X (e L) * monoL α L) - (μ L - ν L ∘ₗ (rename ⇑(σ L)).toLinearMap) ((nab U univ (K L (e L))) (monoL α L))
        simp [(hμ _).X_mul, (hν _).X_mul, rename_nab _ _ _ (hΛ L), nab_sub, monoL, mono, map_list_prod, Function.comp_def]
  --> h2 : ∀ (b : ℕ → ℝ) (α : List ((L : ℕ) → E L)), c ≤ b → (∀ g ∈ α, ∀ (L : ℕ), ω L (g L) ≤ b L) → Mod b fun L => (μ L - ν L ∘ₗ (rename ⇑(σ L)).toLinearMap) (monoL α L)
  have h3 (b) := hK.stable (b := b) hU hc (fun L g => (h1 L g).le) hω
    (fun L => (1 - t L) • μ L ∘ₗ nab U univ (h ∘ σ L) - ν L ∘ₗ nab U (Λ L) h ∘ₗ (rename (σ L)).toLinearMap)
    (by simp [(hμ _).odd, (hν _).odd]) fun e α b hb hα =>
    (((hK'.resp₂ hU hν (fun _ => h1 _ _) (hv e) hh (α.map fun g L => σ L (g L))).mono (fun _ => h1 _ _) (hα e (by simp))).add
      (((Mod.const 1).sub ht).mul ((hh fun L => σ L (e L)).mul (h2 b α hb (List.forall_mem_cons.1 hα).2)))).congr fun L => by
        --> α : List ((L : ℕ) → E L);  b : ℕ → ℝ;  hb : c ≤ b;  hα : ∀ g ∈ e :: α, ∀ (L : ℕ), ω L (g L) ≤ b L
        --> L : ℕ  ⊢ (long)
        rw [show monoL (α.map fun g L => σ L (g L)) L = rename (σ L) (monoL (R := R) α L) by
          simp [monoL, mono, map_list_prod, Function.comp_def], hm]
        simp [nab_X_mul, (hμ _).X_mul, (hν _).X_mul, rename_nab _ _ _ (hΛ L), nab_sub, nab_comm h, nab_comm (K L _)]
        ring
  --> h3 : ∀ (b : ℕ → ℝ) (α : List ((L : ℕ) → E L)), c ≤ b → (∀ g ∈ α, ∀ (L : ℕ), ω L (g L) ≤ b L) → Mod b fun L => ((1 - t L) • μ L ∘ₗ nab U univ (h ∘ ⇑(σ L)) - ν L ∘ₗ nab U (Λ L) h ∘ₗ (rename ⇑(σ L)).toLinearMap) (monoL α L)
  exact (Mod.aeval (g := e) (α := []) (fun k => h3 _ _ (fun L => h0 L _) (by simp)) U).congr
    (by simp [monoL, mono, ← Polynomial.aeval_algHom_apply])

/-- Power series modulo `X ^ N`, with the `ℓ¹` norm. -/
theorem exists_trunc (N : ℕ) : ∃ (R : Type) (_ : SeminormedCommRing R) (π : PowerSeries ℝ →+* R),
    π .X ^ N = 0 ∧ ∀ p, ‖π p‖ = ∑ n ∈ range N, |p.coeff n| := by
  obtain ⟨R, _, π, h1, h2⟩ : ∃ (R : Type) (_ : CommRing R) (π : PowerSeries ℝ →+* R), Function.Surjective π ∧
    ∀ p, π p = 0 ↔ .X ^ N ∣ p := ⟨_, _, _, Ideal.Quotient.mk_surjective, Ideal.Quotient.eq_zero_iff_dvd _⟩
  --> R : Type;  w✝ : CommRing R;  π : PowerSeries ℝ →+* R;  h1 : Function.Surjective ⇑π
  --> h2 : ∀ (p : PowerSeries ℝ), π p = 0 ↔ PowerSeries.X ^ N ∣ p
  obtain ⟨f, hf⟩ : ∃ f : R → ℝ, ∀ p, f (π p) = ∑ n ∈ range N, |p.coeff n| :=
    ⟨_, Function.FactorsThrough.extend_apply (fun p q h => sum_congr rfl fun n hn => congrArg _ (sub_eq_zero.1
      (PowerSeries.X_pow_dvd_iff.1 ((h2 (p - q)).1 (by simp [h])) n (mem_range.1 hn)))) (0 : R → ℝ)⟩
  let g : RingSeminorm R := by
    refine ⟨⟨f, by simpa using hf 0, h1.forall₂.2 fun p q => ?_, h1.forall.2 fun p => ?_⟩, h1.forall₂.2 fun p q => ?_⟩ <;>
      simp only [← π.map_add, ← π.map_neg, ← π.map_mul, hf]
    --> p q : PowerSeries ℝ
    --> ⊢ ∑ n ∈ range N, |(PowerSeries.coeff n) (p + q)| ≤ ∑ n ∈ range N, |(PowerSeries.coeff n) p| + ∑ n ∈ range N, |(PowerSeries.coeff n) q|
    · exact (sum_le_sum fun _ _ => abs_add_le _ _).trans_eq sum_add_distrib
    --> p : PowerSeries ℝ
    --> ⊢ ∑ n ∈ range N, |(PowerSeries.coeff n) (-p)| = ∑ n ∈ range N, |(PowerSeries.coeff n) p|
    · simp
    --> p q : PowerSeries ℝ
    --> ⊢ ∑ n ∈ range N, |(PowerSeries.coeff n) (p * q)| ≤ (∑ n ∈ range N, |(PowerSeries.coeff n) p|) * ∑ n ∈ range N, |(PowerSeries.coeff n) q|
    · simp only [PowerSeries.coeff_mul, Nat.sum_antidiagonal_eq_sum_range_succ_mk, sum_mul_sum, ← abs_mul]
      --> ⊢ ∑ x ∈ range N, |∑ x_1 ∈ range x.succ, (PowerSeries.coeff x_1) p * (PowerSeries.coeff (x - x_1)) q| ≤ ∑ x ∈ range N, ∑ x_1 ∈ range N, |(PowerSeries.coeff x) p * (PowerSeries.coeff x_1) q|
      grw [abs_sum_le_sum_abs, sum_range_diag_flip N fun i j => |p.coeff i * q.coeff j|]
      --> ⊢ ∑ m ∈ range N, ∑ k ∈ range (N - m), |(PowerSeries.coeff m) p * (PowerSeries.coeff k) q| ≤ …
      gcongr; /-> m : ℕ;  a✝ : m ∈ range N  ⊢ N - m ≤ N -/ omega
  exact ⟨R, { g.toSeminormedRing with mul_comm }, π, map_pow π _ _ ▸ (h2 _).2 dvd_rfl, hf⟩

end

end LY
end

section -- Green.Box
/-! The projector of the free box, by the method of images, and its distance from `P`. -/

namespace Green

open Real

noncomputable section

variable {L : ℕ}

/-! ### The box inside `ℤ²` -/

def embS (s : Base.Site L) : Site := ((s.1 : ℕ), (s.2 : ℕ))

/-- The edge of `ℤ²` that an edge of the box is. -/
def emb (e : Base.Edge L) : Edge := (e.1, embS (Base.src e))

@[simp] theorem emb_fst (e : Base.Edge L) : (emb e).1 = e.1 := rfl
@[simp] theorem emb_zero (i : Fin L) (j : Fin (L + 1)) : emb (0, i, j) = (0, (i : ℤ), (j : ℤ)) := rfl
@[simp] theorem emb_one (i : Fin L) (j : Fin (L + 1)) : emb (1, i, j) = (1, (j : ℤ), (i : ℤ)) := rfl

@[elab_as_elim] theorem boxEdge_cases {p : Base.Edge L → Prop} (h0 : ∀ i j, p (0, i, j))
    (h1 : ∀ i j, p (1, i, j)) : ∀ e, p e
  | (0, x, y) => h0 x y
  | (1, x, y) => h1 x y

theorem emb_injective : Function.Injective (@emb L) := fun e f => by
  --> ⊢ emb e = emb f → e = f
  induction e using boxEdge_cases <;> induction f using boxEdge_cases <;>
    simp +contextual [Fin.val_inj]

/-- Twice the coordinates of the centre of an edge. -/
def cx (e : Edge) : ℤ := 2 * e.2.1 + (unit e.1).1

def cy (e : Edge) : ℤ := 2 * e.2.2 + (unit e.1).2

theorem ctr_eq (e : Edge) : ctr e = ⟨cx e / 2, cy e / 2⟩ := by
  apply Complex.ext <;> simp [ctr, cx, cy, add_div]

def InBox (L : ℕ) (e : Edge) : Prop := 0 ≤ cx e ∧ cx e ≤ 2 * L ∧ 0 ≤ cy e ∧ cy e ≤ 2 * L

/-- The distance from an edge to the boundary of the box. -/
def depth (L : ℕ) (e : Edge) : ℕ :=
  (min (min (cx e) (2 * L - cx e)) (min (cy e) (2 * L - cy e))).toNat / 2

theorem inBox_emb (e : Base.Edge L) : InBox L (emb e) := by
  induction e using boxEdge_cases <;> dsimp [InBox, cx, cy] <;> omega

theorem inBox_iff {e : Edge} : InBox L e ↔ e ∈ Set.range (@emb L) := by
  refine ⟨?_, fun ⟨f, h⟩ => h ▸ inBox_emb f⟩
  --> ⊢ InBox L e → e ∈ Set.range emb
  induction e using edge_cases <;> rename_i x y <;> dsimp [InBox, cx, cy] <;> intro h
  --> x y : ℤ;  h : 0 ≤ 2 * x + 1 ∧ 2 * x + 1 ≤ 2 * ↑L ∧ 0 ≤ 2 * y + 0 ∧ 2 * y + 0 ≤ 2 * ↑L
  --> ⊢ (0, x, y) ∈ Set.range emb
  · exact ⟨(0, ⟨x.toNat, by omega⟩, ⟨y.toNat, by omega⟩), by simp; /-> ⊢ 0 ≤ x ∧ 0 ≤ y -/ omega⟩
  --> x y : ℤ;  h : 0 ≤ 2 * x + 0 ∧ 2 * x + 0 ≤ 2 * ↑L ∧ 0 ≤ 2 * y + 1 ∧ 2 * y + 1 ≤ 2 * ↑L
  --> ⊢ (1, x, y) ∈ Set.range emb
  · exact ⟨(1, ⟨y.toNat, by omega⟩, ⟨x.toNat, by omega⟩), by simp; omega⟩

theorem InBox.depth_le {e : Edge} (h : InBox L e) : 2 * depth L e ≤ cx e ∧
    cx e + 2 * depth L e ≤ 2 * L ∧ 2 * depth L e ≤ cy e ∧ cy e + 2 * depth L e ≤ 2 * L := by
  unfold InBox at h; unfold depth; omega

theorem InBox.norm_le {e : Edge} (h : InBox L e) : ‖ctr e‖ ≤ 2 * L := by
  unfold InBox at h
  --> h : 0 ≤ cx e ∧ cx e ≤ 2 * ↑L ∧ 0 ≤ cy e ∧ cy e ≤ 2 * ↑L
  rify at h
  --> h : 0 ≤ ↑(cx e) ∧ ↑(cx e) ≤ 2 * ↑L ∧ 0 ≤ ↑(cy e) ∧ ↑(cy e) ≤ 2 * ↑L
  refine (Complex.norm_le_abs_re_add_abs_im _).trans ?_
  --> ⊢ |(ctr e).re| + |(ctr e).im| ≤ 2 * ↑L
  rw [ctr_eq, abs_of_nonneg, abs_of_nonneg] <;> dsimp only <;> linarith

theorem sep_le_and_le (e f : Edge) : 2 * sep e f ≤ (cx f - cx e).natAbs + (cy f - cy e).natAbs ∧
    (cx f - cx e).natAbs + (cy f - cy e).natAbs ≤ 4 * sep e f := by
  have h1 : (cx f - cx e).natAbs = 2 * |(ctr f - ctr e).re| := by
    simp [ctr_eq, ← sub_div, abs_div, mul_div_cancel₀]
  have h2 : (cy f - cy e).natAbs = 2 * |(ctr f - ctr e).im| := by
    simp [ctr_eq, ← sub_div, abs_div, mul_div_cancel₀]
  rw [h1, h2, sep]
  --> ⊢ 2 * ‖ctr f - ctr e‖ ≤ 2 * |(ctr f - ctr e).re| + 2 * |(ctr f - ctr e).im| ∧ 2 * |(ctr f - ctr e).re| + 2 * |(ctr f - ctr e).im| ≤ 4 * ‖ctr f - ctr e‖
  generalize ctr f - ctr e = w
  --> w : ℂ  ⊢ 2 * ‖w‖ ≤ 2 * |w.re| + 2 * |w.im| ∧ 2 * |w.re| + 2 * |w.im| ≤ 4 * ‖w‖
  constructor <;> linarith [w.norm_le_abs_re_add_abs_im, w.abs_re_le_norm, w.abs_im_le_norm]

theorem grad_embS (u : Site → ℝ) (e : Base.Edge L) :
    Base.grad (fun s => u (embS s)) e = grad u (emb e) := by
  induction e using boxEdge_cases <;> rfl

/-- A field with no divergence in the box, and no flow out of it, is orthogonal to gradients. -/
theorem sum_mul_grad_eq_zero {J : Edge → ℝ} (hd : ∀ s : Base.Site L, dvg J (embS s) = 0)
    (hb : ∀ x y : ℤ, x = -1 ∨ x = L → J (0, x, y) = 0 ∧ J (1, y, x) = 0) (φ : Base.Site L → ℝ) :
    ∑ e, J (emb e) * Base.grad φ e = 0 := by
  have key (j : ℤ → ℝ) (ψ : Fin (L + 1) → ℝ) (h : ∀ x : ℤ, x = -1 ∨ x = L → j x = 0) :
      ∑ i : Fin L, j i * (ψ i.succ - ψ i.castSucc) = ∑ i : Fin (L + 1), (j (i - 1) - j i) * ψ i := by
    simp only [mul_sub, sub_mul, Finset.sum_sub_distrib]
    --> ⊢ ∑ x, j ↑↑x * ψ x.succ - ∑ x, j ↑↑x * ψ x.castSucc = ∑ x, j (↑↑x - 1) * ψ x - ∑ x, j ↑↑x * ψ x
    rw [Fin.sum_univ_succ, Fin.sum_univ_castSucc]
    --> ⊢ … = j (↑↑0 - 1) * ψ 0 + ∑ i, j (↑↑i.succ - 1) * ψ i.succ - (∑ i, j ↑↑i.castSucc * ψ i.castSucc + j ↑↑(Fin.last L) * ψ (Fin.last L))
    simp [h]
  rw [Fintype.sum_prod_type, Fin.sum_univ_two, Fintype.sum_prod_type_right,
    Fintype.sum_prod_type_right]
  --> ⊢ ∑ y, ∑ x, J (emb (0, x, y)) * Base.grad φ (0, x, y) + ∑ y, ∑ x, J (emb (1, x, y)) * Base.grad φ (1, x, y) = 0
  refine (congrArg₂ (· + ·)
    (Fintype.sum_congr _ _ fun y : Fin (L + 1) =>
      key (fun x => J (0, x, y)) (fun x => φ (x, y)) fun x h => (hb x y h).1)
    (Fintype.sum_congr _ _ fun y : Fin (L + 1) =>
      key (fun x => J (1, y, x)) (fun x => φ (y, x)) fun x h => (hb x y h).2)).trans ?_
  --> ⊢ ∑ a, ∑ i, (J (0, ↑↑i - 1, ↑↑a) - J (0, ↑↑i, ↑↑a)) * φ (i, a) + ∑ a, ∑ i, (J (1, ↑↑a, ↑↑i - 1) - J (1, ↑↑a, ↑↑i)) * φ (a, i) = 0
  rw [Finset.sum_comm]
  --> ⊢ ∑ y, ∑ x, (J (0, ↑↑y - 1, ↑↑x) - J (0, ↑↑y, ↑↑x)) * φ (y, x) + … = 0
  simp only [← Finset.sum_add_distrib]
  --> ⊢ ∑ x, ∑ x_1, ((J (0, ↑↑x - 1, ↑↑x_1) - J (0, ↑↑x, ↑↑x_1)) * φ (x, x_1) + (J (1, ↑↑x, ↑↑x_1 - 1) - J (1, ↑↑x, ↑↑x_1)) * φ (x, x_1)) = 0
  refine Finset.sum_eq_zero fun x _ => Finset.sum_eq_zero fun y _ => ?_
  --> x : Fin (L + 1);  x✝¹ : x ∈ Finset.univ;  y : Fin (L + 1);  x✝ : y ∈ Finset.univ
  --> ⊢ (J (0, ↑↑x - 1, ↑↑y) - J (0, ↑↑x, ↑↑y)) * φ (x, y) + (J (1, ↑↑x, ↑↑y - 1) - J (1, ↑↑x, ↑↑y)) * φ (x, y) = 0
  have := hd (x, y)
  --> this : dvg J (embS (x, y)) = 0
  simp only [dvg, embS, unit_zero, unit_one, Prod.mk_sub_mk, sub_zero] at this
  --> this : J (0, ↑↑x, ↑↑y) - J (0, ↑↑x - 1, ↑↑y) + (J (1, ↑↑x, ↑↑y) - J (1, ↑↑x, ↑↑y - 1)) = 0
  linear_combination -φ (x, y) * this

/-- A convergent sum of gradients is a gradient. -/
theorem exists_hasSum_grad {ι : Type*} (u : ι → Site → ℝ) (h : ∀ f, Summable fun k => grad (u k) f) :
    ∃ U, ∀ f, HasSum (fun k => grad (u k) f) (grad U f) := by
  have hp (d : Fin 2) : Function.Periodic (fun v => Summable fun k => u k v - u k 0) (unit d) :=
    fun v => propext (summable_iff_of_summable_sub (by simpa using! h (d, v)))
  have hs (v : Site) : Summable fun k => u k v - u k 0 := by
    simpa [-zsmul_eq_mul] using (((hp 0).zsmul v.1).add_period ((hp 1).zsmul v.2)).eq
  exact ⟨fun v => ∑' k, (u k v - u k 0), fun f => by
    --> f : Edge  ⊢ HasSum (fun k => grad (u k) f) (grad (fun v => ∑' (k : ι), (u k v - u k 0)) f)
    simpa only [sub_sub_sub_cancel_right] using! (hs (f.2 + unit f.1)).hasSum.sub (hs f.2).hasSum⟩

/-! ### Images -/

def period (L : ℕ) (k : Site) : Site := (2 * (L + 1) * k.1, 2 * (L + 1) * k.2)

theorem norm_period (L : ℕ) (k : Site) : ‖toC (period L k)‖ = 2 * (L + 1) * ‖toC k‖ := by
  rw [← norm_smul_of_nonneg (by positivity)]
  --> ⊢ ‖toC (period L k)‖ = ‖(2 * (↑L + 1)) • toC k‖
  congr 1
  --> ⊢ toC (period L k) = (2 * (↑L + 1)) • toC k
  apply Complex.ext <;> simp [period]

/-- The potential of a dipole and its three mirror images, translated by `-a`. -/
def quad (e : Edge) (a v : Site) : ℝ :=
  dip e (v.1 + a.1, v.2 + a.2) + dip e (-1 - (v.1 + a.1), v.2 + a.2) +
    dip e (v.1 + a.1, -1 - (v.2 + a.2)) + dip e (-1 - (v.1 + a.1), -1 - (v.2 + a.2))

theorem grad_quad (e f : Edge) (a : Site) : grad (quad e a) f =
    P e (shift a f) + sgn 0 f * P e (flipX (-1) (shift a f)) +
      sgn 1 f * P e (flipY (-1) (shift a f)) - P e (flipX (-1) (flipY (-1) (shift a f))) := by
  obtain ⟨a, b⟩ := a
  --> a b : ℤ
  --> ⊢ grad (quad e (a, b)) f = P e (shift (a, b) f) + sgn 0 f * P e (flipX (-1) (shift (a, b) f)) + sgn 1 f * P e (flipY (-1) (shift (a, b) f)) - P e (flipX (-1) (flipY (-1) (shift (a, b) f)))
  induction f using edge_cases <;> dsimp [P, grad, quad, shift, flipX, flipY, sgn] <;> ring_nf

theorem dvg_grad_quad (e : Edge) (a v : Site) : dvg (grad (quad e a)) v =
    dvg (P e) (v.1 + a.1, v.2 + a.2) + dvg (P e) (-1 - (v.1 + a.1), v.2 + a.2) +
      dvg (P e) (v.1 + a.1, -1 - (v.2 + a.2)) + dvg (P e) (-1 - (v.1 + a.1), -1 - (v.2 + a.2)) := by
  obtain ⟨x, y⟩ := v
  --> x y : ℤ
  --> ⊢ dvg (grad (quad e a)) (x, y) = dvg (P e) ((x, y).1 + a.1, (x, y).2 + a.2) + dvg (P e) (-1 - ((x, y).1 + a.1), (x, y).2 + a.2) + dvg (P e) ((x, y).1 + a.1, -1 - ((x, y).2 + a.2)) + dvg (P e) (-1 - ((x, y).1 + a.1), -1 - ((x, y).2 + a.2))
  dsimp [dvg, P, grad, quad]
  ring_nf

theorem abs_P_shift_sub_cont {e f : Edge} {a : Site} {M : ℝ} (h1 : 1 ≤ M) (hM : sep e f ≤ M)
    (ha : 2 * M ≤ ‖toC a‖) : |P e (shift a f) - cont e.1 f.1 (toC a)| ≤ 14 * M / ‖toC a‖ ^ 3 := by
  have hw : ‖ctr (shift a f) - ctr e - toC a‖ ≤ M := by
    rwa [ctr_shift, sub_right_comm, add_sub_cancel_right]
  have hn := abs_le.1 ((abs_norm_sub_norm_le _ _).trans hw)
  --> hn : -M ≤ ‖ctr (shift a f) - ctr e‖ - ‖toC a‖ ∧ ‖ctr (shift a f) - ctr e‖ - ‖toC a‖ ≤ M
  have h := (P_est (e := e) (f := shift a f) fun h => by
    --> h : e = shift a f  ⊢ False
    rw [← h, sub_self, norm_zero] at hn; linarith).2
  --> h : |P e (shift a f) - cont e.1 (shift a f).1 (ctr (shift a f) - ctr e)| ≤ 17 / (4 * π * sep e (shift a f) ^ 4)
  rw [sep] at h
  --> h : … ≤ 17 / (4 * π * ‖ctr (shift a f) - ctr e‖ ^ 4)
  generalize ctr (shift a f) - ctr e = w at *
  --> w : ℂ;  hw : ‖w - toC a‖ ≤ M;  hn : -M ≤ ‖w‖ - ‖toC a‖ ∧ ‖w‖ - ‖toC a‖ ≤ M
  --> h : |P e (shift a f) - cont e.1 (shift a f).1 w| ≤ 17 / (4 * π * ‖w‖ ^ 4)
  generalize toC a = z at *
  --> z : ℂ;  ha : 2 * M ≤ ‖z‖;  hw : ‖w - z‖ ≤ M;  hn : -M ≤ ‖w‖ - ‖z‖ ∧ ‖w‖ - ‖z‖ ≤ M
  --> ⊢ |P e (shift a f) - cont e.1 f.1 z| ≤ 14 * M / ‖z‖ ^ 3
  have hz : 2 ≤ ‖z‖ := by linarith
  have hl : ‖z‖ / 2 ≤ ‖w‖ := by linarith
  have hu : ‖w + z‖ ≤ 4 * ‖z‖ := (norm_add_le _ _).trans (by linarith)
  have z0 : z ≠ 0 := norm_pos_iff.1 (by positivity)
  have w0 : w ≠ 0 := norm_pos_iff.1 (by linarith)
  have hpi := pi_gt_three.le
  --> hpi : 3 ≤ π
  have h2 : |cont e.1 f.1 w - cont e.1 f.1 z| ≤ ‖w - z‖ * ‖w + z‖ / (‖w‖ * ‖z‖) ^ 2 / (2 * π) := by
    rw [cont, cont, ← sub_div, abs_div, abs_of_pos two_pi_pos, neg_sub_neg, ← Complex.sub_re,
      show ∀ c : ℂ, c / z ^ 2 - c / w ^ 2 = c * (w - z) * (w + z) / (w * z) ^ 2 from
        fun c => by field_simp; /-> c : ℂ  ⊢ c * (w ^ 2 - z ^ 2) = c * (w - z) * (w + z) -/ ring]
    --> ⊢ |(toC (unit e.1) * toC (unit f.1) * (w - z) * (w + z) / (w * z) ^ 2).re| / (2 * π) ≤ …
    exact div_le_div_of_nonneg_right ((Complex.abs_re_le_norm _).trans (by simp)) two_pi_pos.le
  calc _ ≤ _ := (abs_sub_le _ _ _).trans (add_le_add h h2)
    _ ≤ 17 * M / (4 * 3 * ((‖z‖ / 2) ^ 3 * 1)) + M * (4 * ‖z‖) / (‖z‖ / 2 * ‖z‖) ^ 2 / (2 * 3) := by
      rw [pow_succ ‖w‖ 3]
      --> ⊢ 17 / (4 * π * (‖w‖ ^ 3 * ‖w‖)) + … ≤ …
      gcongr <;> linarith
    _ = _ := by field_simp; /-> ⊢ 2 * (17 * 2 ^ 2 + 4 ^ 2) = 4 * 3 * 14 -/ norm_num

theorem norm_ctr_flip (e : Edge) :
    ‖ctr (flipX (-1) e)‖ ≤ ‖ctr e‖ + 1 ∧ ‖ctr (flipY (-1) e)‖ ≤ ‖ctr e‖ + 1 := by
  rw [show ctr (flipX (-1) e) = -star (ctr e) - 1 by
      apply Complex.ext <;> simp [ctr_re, ctr_im, flipX]; /-> ⊢ -1 - ↑e.2.1 - ↑(unit e.1).1 + ↑(unit e.1).1 / 2 = -(↑(unit e.1).1 / 2) + -↑e.2.1 - 1 -/ ring,
    show ctr (flipY (-1) e) = star (ctr e) - Complex.I by
      apply Complex.ext <;> simp [ctr_re, ctr_im, flipY]; /-> ⊢ -1 - ↑e.2.2 - ↑(unit e.1).2 + ↑(unit e.1).2 / 2 = -(↑(unit e.1).2 / 2) + -↑e.2.2 - 1 -/ ring]
  --> ⊢ ‖-star (ctr e) - 1‖ ≤ ‖ctr e‖ + 1 ∧ ‖star (ctr e) - Complex.I‖ ≤ ‖ctr e‖ + 1
  constructor <;> exact (norm_sub_le _ _).trans (by simp)

/-- Far away, the four images cancel to leading order. -/
theorem abs_grad_quad_far {e f : Edge} {k : Site} {m : ℝ} (h1 : 1 ≤ m)
    (hm : ‖ctr e‖ + ‖ctr f‖ + 2 ≤ (L + 1) * m) (hk : m ≤ ‖toC k‖) :
    |grad (quad e (period L k)) f| ≤ 56 * m / (L + 1) ^ 2 / (1 + ‖toC k‖) ^ 3 := by
  have h (g : Edge) (hg : ‖ctr g‖ ≤ ‖ctr e‖ + 2) := abs_le.1 <|
    @abs_P_shift_sub_cont g f (period L k) ((L + 1) * m)
      (by linarith [norm_nonneg (ctr e), norm_nonneg (ctr f)]) ((norm_sub_le _ _).trans (by linarith))
      (by rw [norm_period, mul_assoc]; /-> g : Edge;  hg : ‖ctr g‖ ≤ ‖ctr e‖ + 2  ⊢ 2 * ((↑L + 1) * m) ≤ 2 * ((↑L + 1) * ‖toC k‖) -/ gcongr)
  --> h : ∀ (g : Edge), ‖ctr g‖ ≤ ‖ctr e‖ + 2 → -(14 * ((↑L + 1) * m) / ‖toC (period L k)‖ ^ 3) ≤ P g (shift (period L k) f) - cont g.1 f.1 (toC (period L k)) ∧ P g (shift (period L k) f) - cont g.1 f.1 (toC (period L k)) ≤ 14 * ((↑L + 1) * m) / ‖toC (period L k)‖ ^ 3
  have hX (e f : Edge) := P_flipX (-1) (flipX (-1) e) f
  --> hX : ∀ (e f : Edge), P (flipX (-1) (flipX (-1) e)) (flipX (-1) f) = sgn 0 (flipX (-1) e) * sgn 0 f * P (flipX (-1) e) f
  have hY (e f : Edge) := P_flipY (-1) (flipY (-1) e) f
  --> hY : ∀ (e f : Edge), P (flipY (-1) (flipY (-1) e)) (flipY (-1) f) = sgn 1 (flipY (-1) e) * sgn 1 f * P (flipY (-1) e) f
  simp only [flipX_involutive _ _, flipY_involutive _ _] at hX hY
  --> hX : ∀ (e f : Edge), P e (flipX (-1) f) = sgn 0 (flipX (-1) e) * sgn 0 f * P (flipX (-1) e) f
  --> hY : ∀ (e f : Edge), P e (flipY (-1) f) = sgn 1 (flipY (-1) e) * sgn 1 f * P (flipY (-1) e) f
  have a1 := h e (by linarith)
  --> a1 : -(14 * ((↑L + 1) * m) / ‖toC (period L k)‖ ^ 3) ≤ P e (shift (period L k) f) - cont e.1 f.1 (toC (period L k)) ∧ P e (shift (period L k) f) - cont e.1 f.1 (toC (period L k)) ≤ 14 * ((↑L + 1) * m) / ‖toC (period L k)‖ ^ 3
  have a2 := h (flipX (-1) e) (by linarith [norm_ctr_flip e])
  --> a2 : -(14 * ((↑L + 1) * m) / ‖toC (period L k)‖ ^ 3) ≤ P (flipX (-1) e) (shift (period L k) f) - cont (flipX (-1) e).1 f.1 (toC (period L k)) ∧ P (flipX (-1) e) (shift (period L k) f) - cont (flipX (-1) e).1 f.1 (toC (period L k)) ≤ 14 * ((↑L + 1) * m) / ‖toC (period L k)‖ ^ 3
  have a3 := h (flipY (-1) e) (by linarith [norm_ctr_flip e])
  --> a3 : -(14 * ((↑L + 1) * m) / ‖toC (period L k)‖ ^ 3) ≤ P (flipY (-1) e) (shift (period L k) f) - cont (flipY (-1) e).1 f.1 (toC (period L k)) ∧ P (flipY (-1) e) (shift (period L k) f) - cont (flipY (-1) e).1 f.1 (toC (period L k)) ≤ 14 * ((↑L + 1) * m) / ‖toC (period L k)‖ ^ 3
  have a4 := h (flipY (-1) (flipX (-1) e)) (by linarith [norm_ctr_flip e, norm_ctr_flip (flipX (-1) e)])
  --> a4 : -(14 * ((↑L + 1) * m) / ‖toC (period L k)‖ ^ 3) ≤ P (flipY (-1) (flipX (-1) e)) (shift (period L k) f) - cont (flipY (-1) (flipX (-1) e)).1 f.1 (toC (period L k)) ∧ P (flipY (-1) (flipX (-1) e)) (shift (period L k) f) - cont (flipY (-1) (flipX (-1) e)).1 f.1 (toC (period L k)) ≤ 14 * ((↑L + 1) * m) / ‖toC (period L k)‖ ^ 3
  have hk1 := h1.trans hk
  --> hk1 : 1 ≤ ‖toC k‖
  calc _ ≤ 4 * (14 * ((L + 1) * m) / ‖toC (period L k)‖ ^ 3) := by
        have (g : Edge) : (flipX (-1) g).1 = g.1 ∧ (flipY (-1) g).1 = g.1 ∧
          (shift (period L k) g).1 = g.1 := ⟨rfl, rfl, rfl⟩
        have hd (d : Fin 2) : d = 1 ↔ ¬d = 0 := by omega
        rw [grad_quad, hX, hX, hY, hY, abs_le]
        simp only [sgn, this, hd, ite_not] at a2 a3 a4 ⊢
        --> a2 : … ≤ … - cont e.1 f.1 (toC (period L k)) ∧ … - cont e.1 f.1 (toC (period L k)) ≤ …
        --> a3 : … ≤ … - cont e.1 f.1 (toC (period L k)) ∧ … - cont e.1 f.1 (toC (period L k)) ≤ …
        --> a4 : … ≤ … - cont e.1 f.1 (toC (period L k)) ∧ … - cont e.1 f.1 (toC (period L k)) ≤ …  ⊢ (long)
        split_ifs <;> constructor <;> linarith only [a1, a2, a3, a4]
    _ = 56 * m / (L + 1) ^ 2 / (‖toC k‖ + ‖toC k‖) ^ 3 := by rw [norm_period]; field_simp; /-> ⊢ 4 * 14 * (1 + 1) ^ 3 = 2 ^ 3 * 56 -/ norm_num
    _ ≤ _ := by gcongr

theorem summable_cube (C : ℝ) : Summable fun k : Site => C / (1 + ‖toC k‖) ^ 3 := by
  simpa [div_eq_mul_inv] using (summable_site (s := 3) (by norm_num) 0).mul_left C

theorem summable_grad_quad (L : ℕ) (e f : Edge) :
    Summable fun k => grad (quad e (period L k)) f := by
  refine (summable_cube (56 * (‖ctr e‖ + ‖ctr f‖ + 2) / (L + 1) ^ 2)).of_norm_bounded_eventually ?_
  --> ⊢ ∀ᶠ (i : Site) in Filter.cofinite, ‖grad (quad e (period L i)) f‖ ≤ 56 * (‖ctr e‖ + ‖ctr f‖ + 2) / (↑L + 1) ^ 2 / (1 + ‖toC i‖) ^ 3
  filter_upwards [(summable_cube 1).tendsto_cofinite_zero.eventually_lt_const
    (u := 1 / (1 + (‖ctr e‖ + ‖ctr f‖ + 2)) ^ 3) (by positivity)] with k hk
  --> k : Site;  hk : 1 / (1 + ‖toC k‖) ^ 3 < 1 / (1 + (‖ctr e‖ + ‖ctr f‖ + 2)) ^ 3
  --> ⊢ ‖grad (quad e (period L k)) f‖ ≤ 56 * (‖ctr e‖ + ‖ctr f‖ + 2) / (↑L + 1) ^ 2 / (1 + ‖toC k‖) ^ 3
  refine abs_grad_quad_far (le_add_of_nonneg_of_le (by positivity) one_le_two)
    (le_mul_of_one_le_left (by positivity) (by simp)) ?_
  --> ⊢ ‖ctr e‖ + ‖ctr f‖ + 2 ≤ ‖toC k‖
  contrapose! hk
  --> hk : ‖toC k‖ < ‖ctr e‖ + ‖ctr f‖ + 2  ⊢ 1 / (1 + (‖ctr e‖ + ‖ctr f‖ + 2)) ^ 3 ≤ 1 / (1 + ‖toC k‖) ^ 3
  gcongr

theorem period_cases (L : ℕ) (k : ℤ) : k = 0 ∧ 2 * (L + 1) * k = 0 ∨
    k ≠ 0 ∧ (2 * (L + 1) ≤ 2 * (L + 1) * k ∨ 2 * (L + 1) * k ≤ 2 * (L + 1) * -1) := by
  obtain h | rfl | h := lt_trichotomy k 0
  --> h : k < 0
  · exact .inr ⟨h.ne, .inr (mul_le_mul_of_nonneg_left (by omega) (by omega))⟩
  --> ⊢ 0 = 0 ∧ 2 * (↑L + 1) * 0 = 0 ∨ 0 ≠ 0 ∧ (2 * (↑L + 1) ≤ 2 * (↑L + 1) * 0 ∨ 2 * (↑L + 1) * 0 ≤ 2 * (↑L + 1) * -1)
  · simp
  --> h : 0 < k
  · exact .inr ⟨h.ne', .inl (le_mul_of_one_le_right (by omega) h)⟩

theorem dvg_P_emb (e : Base.Edge L) {x y : ℤ} (h : x < 0 ∨ L < x ∨ y < 0 ∨ L < y) :
    dvg (P (emb e)) (x, y) = 0 := by
  rw [dvg_P, if_neg, if_neg, sub_self] <;> induction e using boxEdge_cases <;> simp <;> omega

/-- The method of images. -/
theorem hasSum_PL (e f : Base.Edge L) :
    HasSum (fun k => grad (quad (emb e) (period L k)) (emb f)) (Base.PL L e f) := by
  obtain ⟨U, hU⟩ := exists_hasSum_grad _ (summable_grad_quad L (emb e))
  --> U : Site → ℝ;  hU : ∀ (f : Edge), HasSum (fun k => grad (quad (emb e) (period L k)) f) (grad U f)
  suffices (Base.PL L).mulVec (Pi.single e 1) = Base.grad fun s => U (embS s) by
    --> this : (Base.PL L).mulVec (Pi.single e 1) = Base.grad fun s => U (embS s)
    simpa [← grad_embS U, ← this, (Base.isProj_PL L).symm f] using hU (emb f)
  refine Base.PL_eq_grad fun φ => ?_
  --> φ : Base.Site L → ℝ  ⊢ Pi.single e 1 ⬝ᵥ Base.grad φ = (Base.grad fun s => U (embS s)) ⬝ᵥ Base.grad φ
  rw [← sub_eq_zero, ← sub_dotProduct,
    ← sum_mul_grad_eq_zero (J := fun g => (if g = emb e then 1 else 0) - grad U g) _ _ φ]
  --> ⊢ (Pi.single e 1 - Base.grad fun s => U (embS s)) ⬝ᵥ Base.grad φ = ∑ e_1, ((if emb e_1 = emb e then 1 else 0) - grad U (emb e_1)) * Base.grad φ e_1
  · simp only [dotProduct, Pi.sub_apply, Pi.single_apply, emb_injective.eq_iff, grad_embS]
  --> ⊢ ∀ (s : Base.Site L), dvg (fun g => (if g = emb e then 1 else 0) - grad U g) (embS s) = 0
  · intro s
    --> s : Base.Site L
    have h1 : HasSum (fun k => dvg (grad (quad (emb e) (period L k))) (embS s))
      (dvg (grad U) (embS s)) := ((hU _).sub (hU _)).add ((hU _).sub (hU _))
    have h2 (k : Site) : dvg (grad (quad (emb e) (period L k))) (embS s) =
        if k = 0 then dvg (P (emb e)) (embS s) else 0 := by
      have := period_cases L k.1
      --> this : k.1 = 0 ∧ 2 * (↑L + 1) * k.1 = 0 ∨ k.1 ≠ 0 ∧ (2 * (↑L + 1) ≤ 2 * (↑L + 1) * k.1 ∨ 2 * (↑L + 1) * k.1 ≤ 2 * (↑L + 1) * -1)
      have := period_cases L k.2
      --> this : k.2 = 0 ∧ 2 * (↑L + 1) * k.2 = 0 ∨ k.2 ≠ 0 ∧ (2 * (↑L + 1) ≤ 2 * (↑L + 1) * k.2 ∨ 2 * (↑L + 1) * k.2 ≤ 2 * (↑L + 1) * -1)
      rw [dvg_grad_quad]
      --> ⊢ dvg (P (emb e)) ((embS s).1 + (period L k).1, (embS s).2 + (period L k).2) + dvg (P (emb e)) (-1 - ((embS s).1 + (period L k).1), (embS s).2 + (period L k).2) + dvg (P (emb e)) ((embS s).1 + (period L k).1, -1 - ((embS s).2 + (period L k).2)) + dvg (P (emb e)) (-1 - ((embS s).1 + (period L k).1), -1 - ((embS s).2 + (period L k).2)) = …
      dsimp only [embS, period]
      --> ⊢ dvg (P (emb e)) (↑↑s.1 + 2 * (↑L + 1) * k.1, ↑↑s.2 + 2 * (↑L + 1) * k.2) + dvg (P (emb e)) (-1 - (↑↑s.1 + 2 * (↑L + 1) * k.1), ↑↑s.2 + 2 * (↑L + 1) * k.2) + dvg (P (emb e)) (↑↑s.1 + 2 * (↑L + 1) * k.1, -1 - (↑↑s.2 + 2 * (↑L + 1) * k.2)) + dvg (P (emb e)) (-1 - (↑↑s.1 + 2 * (↑L + 1) * k.1), -1 - (↑↑s.2 + 2 * (↑L + 1) * k.2)) = if k = 0 then dvg (P (emb e)) (↑↑s.1, ↑↑s.2) else 0
      iterate 3 rw [add_eq_left.2 (dvg_P_emb e ?_)]
      --> ⊢ dvg (P (emb e)) (↑↑s.1 + 2 * (↑L + 1) * k.1, ↑↑s.2 + 2 * (↑L + 1) * k.2) = if k = 0 then dvg (P (emb e)) (↑↑s.1, ↑↑s.2) else 0
      · split_ifs with hk
        --> hk : k = 0
        --> ⊢ dvg (P (emb e)) (↑↑s.1 + 2 * (↑L + 1) * k.1, ↑↑s.2 + 2 * (↑L + 1) * k.2) = dvg (P (emb e)) (↑↑s.1, ↑↑s.2)
        · simp [hk]
        --> hk : ¬k = 0  ⊢ dvg (P (emb e)) (↑↑s.1 + 2 * (↑L + 1) * k.1, ↑↑s.2 + 2 * (↑L + 1) * k.2) = 0
        · exact dvg_P_emb e (by simp [Prod.ext_iff] at hk; /-> hk : k.1 = 0 → ¬k.2 = 0  ⊢ ↑↑s.1 + 2 * (↑L + 1) * k.1 < 0 ∨ ↑L < ↑↑s.1 + 2 * (↑L + 1) * k.1 ∨ ↑↑s.2 + 2 * (↑L + 1) * k.2 < 0 ∨ ↑L < ↑↑s.2 + 2 * (↑L + 1) * k.2 -/ omega)
      --> ⊢ -1 - (↑↑s.1 + 2 * (↑L + 1) * k.1) < 0 ∨ ↑L < -1 - (↑↑s.1 + 2 * (↑L + 1) * k.1) ∨ ↑↑s.2 + 2 * (↑L + 1) * k.2 < 0 ∨ ↑L < ↑↑s.2 + 2 * (↑L + 1) * k.2
      all_goals omega
    have h3 := h1.unique ((hasSum_ite_eq 0 _).congr_fun h2)
    --> h3 : dvg (grad U) (embS s) = dvg (P (emb e)) (embS s)
    have h4 := dvg_single_sub_P (emb e) (embS s)
    --> h4 : dvg (fun f => (if f = emb e then 1 else 0) - P (emb e) f) (embS s) = 0
    dsimp only [dvg] at h3 h4 ⊢
    --> h3 : grad U (0, embS s) - grad U (0, embS s - unit 0) + (grad U (1, embS s) - grad U (1, embS s - unit 1)) = P (emb e) (0, embS s) - P (emb e) (0, embS s - unit 0) + (P (emb e) (1, embS s) - P (emb e) (1, embS s - unit 1))
    --> h4 : (if (0, embS s) = emb e then 1 else 0) - P (emb e) (0, embS s) - ((if (0, embS s - unit 0) = emb e then 1 else 0) - P (emb e) (0, embS s - unit 0)) + ((if (1, embS s) = emb e then 1 else 0) - P (emb e) (1, embS s) - ((if (1, embS s - unit 1) = emb e then 1 else 0) - P (emb e) (1, embS s - unit 1))) = 0
    --> ⊢ (if (0, embS s) = emb e then 1 else 0) - grad U (0, embS s) - ((if (0, embS s - unit 0) = emb e then 1 else 0) - grad U (0, embS s - unit 0)) + ((if (1, embS s) = emb e then 1 else 0) - grad U (1, embS s) - ((if (1, embS s - unit 1) = emb e then 1 else 0) - grad U (1, embS s - unit 1))) = 0
    linarith
  --> ⊢ ∀ (x y : ℤ), x = -1 ∨ x = ↑L → (if (0, x, y) = emb e then 1 else 0) - grad U (0, x, y) = 0 ∧ (if (1, y, x) = emb e then 1 else 0) - grad U (1, y, x) = 0
  · intro x y hx
    --> x y : ℤ;  hx : x = -1 ∨ x = ↑L
    obtain ⟨c, hc⟩ : ∃ c, x = -1 + c * (L + 1) := hx.elim (fun h => ⟨0, by omega⟩) fun h => ⟨1, by omega⟩
    have hne : (0, x, y) ≠ emb e ∧ (1, y, x) ≠ emb e := by
      clear hc
      induction e using boxEdge_cases <;> simp <;> omega
    simp only [hne, if_false, zero_sub, neg_eq_zero]
    --> ⊢ grad U (0, x, y) = 0 ∧ grad U (1, y, x) = 0
    subst hc
    --> hx : -1 + c * (↑L + 1) = -1 ∨ -1 + c * (↑L + 1) = ↑L
    --> hne : (0, -1 + c * (↑L + 1), y) ≠ emb e ∧ (1, y, -1 + c * (↑L + 1)) ≠ emb e
    --> ⊢ grad U (0, -1 + c * (↑L + 1), y) = 0 ∧ grad U (1, y, -1 + c * (↑L + 1)) = 0
    constructor <;> refine self_eq_neg.1 (HasSum.unique ?_ (hU _).neg) <;>
      [rw [← ((Equiv.subLeft (-c)).prodCongr (Equiv.refl ℤ)).hasSum_iff];
       rw [← ((Equiv.refl ℤ).prodCongr (Equiv.subLeft (-c))).hasSum_iff]] <;>
    · refine (hU _).congr_fun fun k => ?_
      rw [Function.comp_apply, Equiv.prodCongr_apply, Prod.map, Equiv.subLeft_apply]
      dsimp [grad, quad, period]
      ring_nf

/-! ### The distance between `PL` and `P` -/

theorem abs_P_image_le {e f : Edge} (he : InBox L e) (hf : InBox L f) (k : Site) {g : Edge}
    (hx : cx g = cx f + 2 * (period L k).1 ∨ cx g = -2 - cx f - 2 * (period L k).1)
    (hy : cy g = cy f + 2 * (period L k).2 ∨ cy g = -2 - cy f - 2 * (period L k).2) :
    cx g = cx f ∧ cy g = cy f ∨ |P e g| ≤ 32 / (1 + depth L e + sep e f) ^ 2 := by
  have key {x x' z k : ℤ} {d : ℕ} (h1 : 2 * d ≤ x) (h2 : x + 2 * d ≤ 2 * L) (h3 : 0 ≤ x')
      (h4 : x' ≤ 2 * L) (h : z = x' + 2 * (2 * (L + 1) * k) ∨ z = -2 - x' - 2 * (2 * (L + 1) * k)) :
      (x' - x).natAbs ≤ (z - x).natAbs ∧ (z = x' ∨ 2 * d ≤ (z - x).natAbs) := by
    have := period_cases L k
    --> this : k = 0 ∧ 2 * (↑L + 1) * k = 0 ∨ k ≠ 0 ∧ (2 * (↑L + 1) ≤ 2 * (↑L + 1) * k ∨ 2 * (↑L + 1) * k ≤ 2 * (↑L + 1) * -1)
    omega
  obtain ⟨d1, d2, d3, d4⟩ := he.depth_le
  --> d1 : 2 * ↑(depth L e) ≤ cx e;  d2 : cx e + 2 * ↑(depth L e) ≤ 2 * ↑L;  d3 : 2 * ↑(depth L e) ≤ cy e
  --> d4 : cy e + 2 * ↑(depth L e) ≤ 2 * ↑L
  obtain ⟨x1, x2⟩ := key d1 d2 hf.1 hf.2.1 hx
  --> x1 : (cx f - cx e).natAbs ≤ (cx g - cx e).natAbs
  --> x2 : cx g = cx f ∨ 2 * depth L e ≤ (cx g - cx e).natAbs
  obtain ⟨y1, y2⟩ := key d3 d4 hf.2.2.1 hf.2.2.2 hy
  --> y1 : (cy f - cy e).natAbs ≤ (cy g - cy e).natAbs
  --> y2 : cy g = cy f ∨ 2 * depth L e ≤ (cy g - cy e).natAbs
  refine or_iff_not_imp_left.2 fun h => (abs_P_le e g).trans ?_
  --> h : ¬(cx g = cx f ∧ cy g = cy f)  ⊢ 2 / (1 + sep e g) ^ 2 ≤ 32 / (1 + ↑(depth L e) + sep e f) ^ 2
  have h1 : 2 * depth L e ≤ (cx g - cx e).natAbs + (cy g - cy e).natAbs :=
    x2.elim (fun a => le_add_left (y2.resolve_left fun b => h ⟨a, b⟩)) le_add_right
  have h2 := add_le_add x1 y1
  --> h2 : (cx f - cx e).natAbs + (cy f - cy e).natAbs ≤ (cx g - cx e).natAbs + (cy g - cy e).natAbs
  simp only [← Nat.cast_le (α := ℝ), Nat.cast_add, Nat.cast_mul, Nat.cast_ofNat] at h1 h2
  --> h1 : 2 * ↑(depth L e) ≤ ↑(cx g - cx e).natAbs + ↑(cy g - cy e).natAbs
  --> h2 : ↑(cx f - cx e).natAbs + ↑(cy f - cy e).natAbs ≤ ↑(cx g - cx e).natAbs + ↑(cy g - cy e).natAbs
  have := sep_nonneg e f
  --> this : 0 ≤ sep e f
  calc _ ≤ 2 / ((1 + depth L e + sep e f) / 4) ^ 2 := by
        gcongr
        --> ⊢ (1 + ↑(depth L e) + sep e f) / 4 ≤ 1 + sep e g
        linarith only [h1, h2, sep_le_and_le e f, sep_le_and_le e g]
    _ = _ := by field_simp; /-> ⊢ 2 * 4 ^ 2 = 32 -/ norm_num

theorem cx_cy_rules (e : Edge) : (∀ a, cx (shift a e) = cx e + 2 * a.1) ∧
    (∀ a, cy (shift a e) = cy e + 2 * a.2) ∧ (∀ c, cx (flipX c e) = 2 * c - cx e) ∧
    (∀ c, cy (flipX c e) = cy e) ∧ (∀ c, cx (flipY c e) = cx e) ∧
    ∀ c, cy (flipY c e) = 2 * c - cy e := by
  dsimp [cx, cy, shift, flipX, flipY]
  and_intros <;> intro _ <;> ring

theorem abs_grad_quad_sub_le {e f : Edge} (he : InBox L e) (hf : InBox L f) (k : Site) :
    |grad (quad e (period L k)) f - if k = 0 then P e f else 0| ≤
      16000 / (1 + ‖toC k‖) ^ 3 / (1 + depth L e + sep e f) ^ 2 := by
  have := sep_nonneg e f
  --> this : 0 ≤ sep e f
  obtain hk | hk := le_total 4 ‖toC k‖
  --> hk : 4 ≤ ‖toC k‖
  · rw [if_neg (by rintro rfl; norm_num [Complex.norm_eq_sqrt_sq_add_sq] at hk), sub_zero]
    --> ⊢ |grad (quad e (period L k)) f| ≤ 16000 / (1 + ‖toC k‖) ^ 3 / (1 + ↑(depth L e) + sep e f) ^ 2
    have h1 : sep e f ≤ _ := norm_sub_le_of_le hf.norm_le he.norm_le
    --> h1 : sep e f ≤ 2 * ↑L + 2 * ↑L
    have h2 : (depth L e : ℝ) ≤ L := by have := he.depth_le; norm_cast; /-> this : 2 * ↑(depth L e) ≤ cx e ∧ cx e + 2 * ↑(depth L e) ≤ 2 * ↑L ∧ 2 * ↑(depth L e) ≤ cy e ∧ cy e + 2 * ↑(depth L e) ≤ 2 * ↑L  ⊢ depth L e ≤ L -/ omega
    calc _ ≤ _ := abs_grad_quad_far (by norm_num) (by linarith [he.norm_le, hf.norm_le]) hk
      _ = 5600 / (1 + ‖toC k‖) ^ 3 / (5 * (L + 1)) ^ 2 := by field_simp; /-> ⊢ 56 * 4 * 5 ^ 2 = 5600 -/ norm_num
      _ ≤ _ := by gcongr <;> linarith
  --> hk : ‖toC k‖ ≤ 4
  have h {g : Edge} (h : _ ∧ _ ∧ _) := (abs_P_image_le he hf k (g := g) h.1 h.2.1).resolve_left h.2.2
  --> h : ∀ {g : Edge}, (cx g = cx f + 2 * (period L k).1 ∨ cx g = -2 - cx f - 2 * (period L k).1) ∧ (cy g = cy f + 2 * (period L k).2 ∨ cy g = -2 - cy f - 2 * (period L k).2) ∧ ¬(cx g = cx f ∧ cy g = cy f) → |P e g| ≤ 32 / (1 + ↑(depth L e) + sep e f) ^ 2
  have c1 := period_cases L k.1
  --> c1 : k.1 = 0 ∧ 2 * (↑L + 1) * k.1 = 0 ∨ k.1 ≠ 0 ∧ (2 * (↑L + 1) ≤ 2 * (↑L + 1) * k.1 ∨ 2 * (↑L + 1) * k.1 ≤ 2 * (↑L + 1) * -1)
  have c2 := period_cases L k.2
  --> c2 : k.2 = 0 ∧ 2 * (↑L + 1) * k.2 = 0 ∨ k.2 ≠ 0 ∧ (2 * (↑L + 1) ≤ 2 * (↑L + 1) * k.2 ∨ 2 * (↑L + 1) * k.2 ≤ 2 * (↑L + 1) * -1)
  calc _ ≤ 125 / (1 + 4) ^ 3 * (4 * (32 / (1 + depth L e + sep e f) ^ 2)) := by
        have key {a b c d p B : ℝ} (h1 : |a - p| ≤ B) (h2 : |b| ≤ B) (h3 : |c| ≤ B) (h4 : |d| ≤ B) :
            |a + sgn 0 f * b + sgn 1 f * c - d - p| ≤ 125 / (1 + 4) ^ 3 * (4 * B) := by
          rw [abs_le] at *
          --> h1 : -B ≤ a - p ∧ a - p ≤ B;  h2 : -B ≤ b ∧ b ≤ B;  h3 : -B ≤ c ∧ c ≤ B;  h4 : -B ≤ d ∧ d ≤ B
          --> ⊢ -(125 / (1 + 4) ^ 3 * (4 * B)) ≤ … ∧ a + sgn 0 f * b + sgn 1 f * c - d - p ≤ 125 / (1 + 4) ^ 3 * (4 * B)
          unfold sgn
          --> ⊢ -(125 / (1 + 4) ^ 3 * (4 * B)) ≤ a + (if f.1 = 0 then -1 else 1) * b + (if f.1 = 1 then -1 else 1) * c - d - p ∧ a + (if f.1 = 0 then -1 else 1) * b + (if f.1 = 1 then -1 else 1) * c - d - p ≤ 125 / (1 + 4) ^ 3 * (4 * B)
          split_ifs <;> constructor <;> linarith only [h1, h2, h3, h4]
        rw [grad_quad]
        --> ⊢ |P e (shift (period L k) f) + sgn 0 f * P e (flipX (-1) (shift (period L k) f)) + sgn 1 f * P e (flipY (-1) (shift (period L k) f)) - P e (flipX (-1) (flipY (-1) (shift (period L k) f))) - if k = 0 then P e f else 0| ≤ …
        obtain ⟨f1, f2, f3, f4⟩ := hf
        --> f1 : 0 ≤ cx f;  f2 : cx f ≤ 2 * ↑L;  f3 : 0 ≤ cy f;  f4 : cy f ≤ 2 * ↑L
        refine key (if hk : k = 0 then by simp [hk, period, shift, Prod.mk_zero_zero]; /-> hk : k = 0  ⊢ 0 ≤ 32 / (1 + ↑(depth L e) + sep e f) ^ 2 -/ positivity
          else ?_) (h ?_) (h ?_) (h ?_)
        --> hk : ¬k = 0
        --> ⊢ |P e (shift (period L k) f) - if k = 0 then P e f else 0| ≤ 32 / (1 + ↑(depth L e) + sep e f) ^ 2
        rw [if_neg hk, sub_zero]
        --> ⊢ |P e (shift (period L k) f)| ≤ 32 / (1 + ↑(depth L e) + sep e f) ^ 2
        refine h ?_
        --> ⊢ (cx (shift (period L k) f) = cx f + 2 * (period L k).1 ∨ cx (shift (period L k) f) = -2 - cx f - 2 * (period L k).1) ∧ (cy (shift (period L k) f) = cy f + 2 * (period L k).2 ∨ cy (shift (period L k) f) = -2 - cy f - 2 * (period L k).2) ∧ ¬(cx (shift (period L k) f) = cx f ∧ cy (shift (period L k) f) = cy f)
        simp only [Prod.ext_iff, Prod.fst_zero, Prod.snd_zero] at hk
        --> hk : ¬(k.1 = 0 ∧ k.2 = 0)
        all_goals simp only [cx_cy_rules, period, true_or, true_and]; omega
    _ ≤ 125 / (1 + ‖toC k‖) ^ 3 * (4 * (32 / (1 + depth L e + sep e f) ^ 2)) := by gcongr
    _ = _ := by ring

/-- The main estimate. -/
theorem exists_abs_PL_sub_le : ∃ C, 0 ≤ C ∧ ∀ (L : ℕ) (e f : Base.Edge L),
    |Base.PL L e f - P (emb e) (emb f)| ≤ C / (1 + depth L (emb e) + sep (emb e) (emb f)) ^ 2 := by
  obtain ⟨C, hC⟩ := summable_cube 16000
  --> C : ℝ;  hC : HasSum (fun k => 16000 / (1 + ‖toC k‖) ^ 3) C
  exact ⟨C, hC.nonneg fun _ => by positivity, fun L e f =>
    ((hasSum_PL e f).sub (hasSum_ite_eq 0 _)).norm_le_of_bounded (hC.div_const _)
      (abs_grad_quad_sub_le (inBox_emb e) (inBox_emb f))⟩

theorem exists_abs_PL_le : ∃ C, 0 ≤ C ∧ ∀ (L : ℕ) (e f : Base.Edge L),
    |Base.PL L e f| ≤ C / (1 + sep (emb e) (emb f)) ^ 2 := by
  obtain ⟨C, hC, h⟩ := exists_abs_PL_sub_le
  --> C : ℝ;  hC : 0 ≤ C
  --> h : ∀ (L : ℕ) (e f : Base.Edge L), |Base.PL L e f - P (emb e) (emb f)| ≤ C / (1 + ↑(depth L (emb e)) + sep (emb e) (emb f)) ^ 2
  refine ⟨2 + C, by positivity, fun L e f => ?_⟩
  --> L : ℕ;  e f : Base.Edge L  ⊢ |Base.PL L e f| ≤ (2 + C) / (1 + sep (emb e) (emb f)) ^ 2
  have := sep_nonneg (emb e) (emb f)
  --> this : 0 ≤ sep (emb e) (emb f)
  rw [add_div]
  --> ⊢ |Base.PL L e f| ≤ 2 / (1 + sep (emb e) (emb f)) ^ 2 + C / (1 + sep (emb e) (emb f)) ^ 2
  refine (norm_le_insert' (Base.PL L e f) _).trans (add_le_add (abs_P_le _ _) ((h L e f).trans ?_))
  --> ⊢ C / (1 + ↑(depth L (emb e)) + sep (emb e) (emb f)) ^ 2 ≤ C / (1 + sep (emb e) (emb f)) ^ 2
  gcongr
  --> ⊢ 1 ≤ 1 + ↑(depth L (emb e))
  simp

theorem exists_sum_sep_le {s : ℝ} (hs : 2 < s) :
    ∃ C, 0 ≤ C ∧ ∀ (L : ℕ) (e : Edge), ∑ f : Base.Edge L, 1 / (1 + sep e (emb f)) ^ s ≤ C := by
  have h0 (e f : Edge) : 0 ≤ 1 / (1 + sep e f) ^ s := by unfold sep; /-> ⊢ 0 ≤ 1 / (1 + ‖ctr f - ctr e‖) ^ s -/ positivity
  refine (exists_hasSum_sep hs).imp fun C h => ⟨(h 0).nonneg (h0 0), fun L e => ?_⟩
  --> C : ℝ;  h : ∀ (e : Edge), HasSum (fun f => 1 / (1 + sep e f) ^ s) C;  L : ℕ;  e : Edge
  simpa using sum_le_hasSum (.map ⟨@emb L, emb_injective⟩ .univ) (fun f _ => h0 e f) (h e)

theorem exists_sum_sep_sq_le {ε : ℝ} (hε : 0 < ε) : ∃ C : ℝ, 0 ≤ C ∧ ∀ (L : ℕ) (e : Base.Edge L),
    ∑ f : Base.Edge L, 1 / (1 + sep (emb e) (emb f)) ^ 2 ≤ C * L ^ ε := by
  obtain ⟨C, hC, h⟩ := exists_sum_sep_le (lt_add_of_pos_right 2 hε)
  --> C : ℝ;  hC : 0 ≤ C;  h : ∀ (L : ℕ) (e : Edge), ∑ f, 1 / (1 + sep e (emb f)) ^ (2 + ε) ≤ C
  refine ⟨C * 5 ^ ε, by positivity, fun L e => ?_⟩
  --> L : ℕ;  e : Base.Edge L  ⊢ ∑ f, 1 / (1 + sep (emb e) (emb f)) ^ 2 ≤ C * 5 ^ ε * ↑L ^ ε
  rw [mul_assoc, ← mul_rpow (by positivity) (by positivity)]
  --> ⊢ ∑ f, 1 / (1 + sep (emb e) (emb f)) ^ 2 ≤ C * (5 * ↑L) ^ ε
  grw [← h L (emb e), Finset.sum_mul]
  --> ⊢ ∑ f, 1 / (1 + sep (emb e) (emb f)) ^ 2 ≤ ∑ i, 1 / (1 + sep (emb e) (emb i)) ^ (2 + ε) * (5 * ↑L) ^ ε
  refine Finset.sum_le_sum fun f _ => ?_
  --> f : Base.Edge L;  x✝ : f ∈ Finset.univ
  --> ⊢ 1 / (1 + sep (emb e) (emb f)) ^ 2 ≤ 1 / (1 + sep (emb e) (emb f)) ^ (2 + ε) * (5 * ↑L) ^ ε
  have h0 := one_add_sep_pos (emb e) (emb f)
  --> h0 : 0 < 1 + sep (emb e) (emb f)
  have h1 : sep _ _ ≤ _ := norm_sub_le_of_le (inBox_emb f).norm_le (inBox_emb e).norm_le
  --> h1 : sep (emb e) (emb f) ≤ 2 * ↑L + 2 * ↑L
  have h2 : (1 : ℝ) ≤ L := mod_cast e.2.1.pos
  grw [← show 1 + sep (emb e) (emb f) ≤ 5 * L by linarith, rpow_add h0, rpow_two]
  --> ⊢ 1 / (1 + sep (emb e) (emb f)) ^ 2 ≤ 1 / ((1 + sep (emb e) (emb f)) ^ 2 * (1 + sep (emb e) (emb f)) ^ ε) * (1 + sep (emb e) (emb f)) ^ ε
  exact le_of_eq (by field_simp)

/-- The rows of `PL` and `P` have `ℓ¹` norm `O(L ^ ε)` in the box. -/
theorem exists_sum_abs_PL_le {ε : ℝ} (hε : 0 < ε) : ∃ C : ℝ, 0 ≤ C ∧ ∀ (L : ℕ) (e : Base.Edge L),
    ∑ f, (|Base.PL L e f| + |P (emb e) (emb f)|) ≤ C * L ^ ε := by
  obtain ⟨C, hC, h⟩ := exists_sum_sep_sq_le hε
  --> C : ℝ;  hC : 0 ≤ C
  --> h : ∀ (L : ℕ) (e : Base.Edge L), ∑ f, 1 / (1 + sep (emb e) (emb f)) ^ 2 ≤ C * ↑L ^ ε
  obtain ⟨D, hD, h'⟩ := exists_abs_PL_le
  --> D : ℝ;  hD : 0 ≤ D
  --> h' : ∀ (L : ℕ) (e f : Base.Edge L), |Base.PL L e f| ≤ D / (1 + sep (emb e) (emb f)) ^ 2
  refine ⟨(D + 2) * C, by positivity, fun L e => ?_⟩
  --> L : ℕ;  e : Base.Edge L  ⊢ ∑ f, (|Base.PL L e f| + |P (emb e) (emb f)|) ≤ (D + 2) * C * ↑L ^ ε
  grw [mul_assoc, ← h L e, Finset.mul_sum]
  --> ⊢ ∑ f, (|Base.PL L e f| + |P (emb e) (emb f)|) ≤ ∑ i, (D + 2) * (1 / (1 + sep (emb e) (emb i)) ^ 2)
  exact Finset.sum_le_sum fun f _ => (add_le_add (h' L e f) (abs_P_le _ _)).trans_eq (by ring)

theorem exists_sum_depth_le {s : ℝ} (hs : 1 < s) : ∃ C : ℝ, 0 ≤ C ∧ ∀ L : ℕ,
    ∑ e : Base.Edge L, 1 / (1 + depth L (emb e) : ℝ) ^ s ≤ C * (L + 1) := by
  let g (n : ℕ) : ℝ := 1 / (1 + n) ^ s
  have g0 (n : ℕ) : 0 ≤ g n := by positivity
  obtain ⟨C, hC⟩ : Summable g := ((summable_one_div_nat_add_rpow 1 s).2 hs).congr fun n => by
    --> n : ℕ  ⊢ 1 / |↑n + 1| ^ s = g n
    rw [abs_of_pos (by positivity), add_comm]
  have C0 := hC.nonneg g0
  --> C0 : 0 ≤ C
  have h1 (n : ℕ) : ∑ i : Fin n, (g i + g i.rev) ≤ C + C := by
    have := Finset.sum_range g ▸ sum_le_hasSum (.range n) (fun n _ => g0 n) hC
    --> this : ∑ i, g ↑i ≤ C
    rw [Finset.sum_add_distrib]
    --> ⊢ ∑ x, g ↑x + ∑ x, g ↑x.rev ≤ C + C
    exact add_le_add this ((Equiv.sum_comp Fin.revPerm fun i => g i).trans_le this)
  have h2 (L : ℕ) (e : Base.Edge L) :
      g (depth L (emb e)) ≤ (g e.2.1 + g e.2.1.rev) + (g e.2.2 + g e.2.2.rev) := by
    obtain h | h | h | h : depth L (emb e) = e.2.1 ∨ depth L (emb e) = e.2.1.rev ∨
        depth L (emb e) = e.2.2 ∨ depth L (emb e) = e.2.2.rev := by
      induction e using boxEdge_cases <;> dsimp [depth, cx, cy] <;> omega
    all_goals rw [h]; linarith [g0 e.2.1, g0 e.2.1.rev, g0 e.2.2, g0 e.2.2.rev]
  refine ⟨8 * C, by positivity, fun L => (Finset.sum_le_sum fun e _ => h2 L e).trans ?_⟩
  --> L : ℕ  ⊢ ∑ i, (g ↑i.2.1 + g ↑i.2.1.rev + (g ↑i.2.2 + g ↑i.2.2.rev)) ≤ 8 * C * (↑L + 1)
  rw [Fintype.sum_prod_type]
  --> ⊢ ∑ x, ∑ y, (g ↑(x, y).2.1 + g ↑(x, y).2.1.rev + (g ↑(x, y).2.2 + g ↑(x, y).2.2.rev)) ≤ 8 * C * (↑L + 1)
  dsimp only
  --> ⊢ ∑ x, ∑ y, (g ↑y.1 + g ↑y.1.rev + (g ↑y.2 + g ↑y.2.rev)) ≤ 8 * C * (↑L + 1)
  rw [Fin.sum_const, Finset.sum_add_distrib, Fintype.sum_prod_type_right, Fintype.sum_prod_type]
  --> ⊢ 2 • (∑ y, ∑ x, (g ↑(x, y).1 + g ↑(x, y).1.rev) + ∑ x, ∑ y, (g ↑(x, y).2 + g ↑(x, y).2.rev)) ≤ 8 * C * (↑L + 1)
  dsimp only
  --> ⊢ 2 • (∑ y, ∑ x, (g ↑x + g ↑x.rev) + ∑ x, ∑ y, (g ↑y + g ↑y.rev)) ≤ 8 * C * (↑L + 1)
  grw [h1 L, h1 (L + 1)]
  --> ⊢ 2 • (∑ y, (C + C) + ∑ x, (C + C)) ≤ 8 * C * (↑L + 1)
  simp only [Fin.sum_const, nsmul_eq_mul, Nat.cast_succ, Nat.cast_zero]
  --> ⊢ (0 + 1 + 1) * ((↑L + 1) * (C + C) + ↑L * (C + C)) ≤ 8 * C * (↑L + 1)
  linarith

/-- The squared Hilbert-Schmidt distance between `PL` and `P` is of the order of the perimeter. -/
theorem exists_sum_sq_PL_sub_le : ∃ C : ℝ, 0 ≤ C ∧ ∀ L : ℕ,
    ∑ e, ∑ f, (Base.PL L e f - P (emb e) (emb f)) ^ 2 ≤ C * (L + 1) := by
  obtain ⟨A, A0, hA⟩ := exists_abs_PL_sub_le
  --> A : ℝ;  A0 : 0 ≤ A
  --> hA : ∀ (L : ℕ) (e f : Base.Edge L), |Base.PL L e f - P (emb e) (emb f)| ≤ A / (1 + ↑(depth L (emb e)) + sep (emb e) (emb f)) ^ 2
  obtain ⟨B, B0, hB⟩ := exists_sum_sep_le (s := 5 / 2) (by norm_num)
  --> B : ℝ;  B0 : 0 ≤ B;  hB : ∀ (L : ℕ) (e : Edge), ∑ f, 1 / (1 + sep e (emb f)) ^ (5 / 2) ≤ B
  obtain ⟨C, C0, hC⟩ := exists_sum_depth_le (s := 3 / 2) (by norm_num)
  --> C : ℝ;  C0 : 0 ≤ C;  hC : ∀ (L : ℕ), ∑ e, 1 / (1 + ↑(depth L (emb e))) ^ (3 / 2) ≤ C * (↑L + 1)
  refine ⟨A ^ 2 * B * C, by positivity, fun L => ?_⟩
  --> L : ℕ  ⊢ ∑ e, ∑ f, (Base.PL L e f - P (emb e) (emb f)) ^ 2 ≤ A ^ 2 * B * C * (↑L + 1)
  grw [mul_assoc, ← hC L, Finset.mul_sum]
  --> ⊢ ∑ e, ∑ f, (Base.PL L e f - P (emb e) (emb f)) ^ 2 ≤ ∑ i, A ^ 2 * B * (1 / (1 + ↑(depth L (emb i))) ^ (3 / 2))
  refine Finset.sum_le_sum fun e _ => ?_
  --> e : Base.Edge L;  x✝ : e ∈ Finset.univ
  --> ⊢ ∑ f, (Base.PL L e f - P (emb e) (emb f)) ^ 2 ≤ A ^ 2 * B * (1 / (1 + ↑(depth L (emb e))) ^ (3 / 2))
  grw [← hB L (emb e), Finset.mul_sum, Finset.sum_mul]
  --> ⊢ … ≤ ∑ i, A ^ 2 * (1 / (1 + sep (emb e) (emb i)) ^ (5 / 2)) * …
  refine Finset.sum_le_sum fun f _ => ?_
  --> f : Base.Edge L;  x✝ : f ∈ Finset.univ  ⊢ … ≤ A ^ 2 * (1 / (1 + sep (emb e) (emb f)) ^ (5 / 2)) * …
  have := sep_nonneg (emb e) (emb f)
  --> this : 0 ≤ sep (emb e) (emb f)
  grw [← sq_abs, hA]
  --> ⊢ (A / (1 + ↑(depth L (emb e)) + sep (emb e) (emb f)) ^ 2) ^ 2 ≤ …
  calc _ = A ^ 2 * (1 / (1 + depth L (emb e) + sep (emb e) (emb f)) ^ (5 / 2 : ℝ)) *
        (1 / (1 + depth L (emb e) + sep (emb e) (emb f)) ^ (3 / 2 : ℝ)) := by
        rw [mul_assoc, one_div_mul_one_div, ← rpow_add (by positivity), mul_one_div, div_pow, ← pow_mul]
        --> ⊢ A ^ 2 / … ^ (2 * 2) = A ^ 2 / … ^ (5 / 2 + 3 / 2)
        norm_num
    _ ≤ _ := by gcongr _ * (1 / ?_ ^ _) * (1 / ?_ ^ _) <;> simp [this]

end

end Green
end

section -- LY.Plane
/-! Dyson's equation between the free box and the plane with a kernel of finite range. -/

namespace LY

open Finset MvPolynomial Filter Green

set_option maxHeartbeats 200000

noncomputable section

/-- Twice the `ℓ¹` distance between the centres of two edges. -/
def taxi (e f : Edge) : ℕ := (cx f - cx e).natAbs + (cy f - cy e).natAbs

def KZ (e f : Edge) : ℝ := 2 * P e f - if e = f then 1 else 0

/-- The kernel `2 P - 1` of `ℤ²`, cut at range `r`. -/
def KR (r : ℕ) (e f : Edge) : ℝ := if taxi e f ≤ r then KZ e f else 0

def hZ (e : Edge) : ℝ := if e.1 = 0 then 1 else 0

theorem KR_symm (r : ℕ) (e f : Edge) : KR r e f = KR r f e :=
  if_congr (by unfold taxi; omega) (by simp only [KZ, P_symm e, eq_comm]) rfl

theorem finite_KR (r : ℕ) (e : Edge) : (KR r e).support.Finite :=
  (Set.finite_univ.prod (Set.finite_Icc (e.2.1 - r, e.2.2 - r) (e.2.1 + r, e.2.2 + r))).subset fun f h => by
    --> ⊢ f ∈ Set.univ ×ˢ Set.Icc (e.2.1 - ↑r, e.2.2 - ↑r) (e.2.1 + ↑r, e.2.2 + ↑r)
    replace h := (ite_ne_right_iff.1 h).1
    --> h : taxi e f ≤ r
    induction e using edge_cases <;> induction f using edge_cases <;> simp [taxi, cx, cy] at h ⊢ <;> omega

theorem abs_KZ_le (e f : Edge) : |KZ e f| ≤ 5 / (1 + sep e f) ^ 2 := by
  have : |if e = f then 1 else 0| ≤ 1 / (1 + sep e f) ^ 2 := by split_ifs with h <;> simp [h, sq_nonneg]
  grw [KZ, abs_sub, this, abs_mul, abs_P_le, abs_two]
  --> ⊢ 2 * (2 / (1 + sep e f) ^ 2) + 1 / (1 + sep e f) ^ 2 ≤ 5 / (1 + sep e f) ^ 2
  exact le_of_eq (by ring)

theorem abs_KR_le (r : ℕ) (e f : Edge) : |KR r e f| ≤ 5 := by
  unfold KR; split_ifs
  --> h✝ : taxi e f ≤ r  ⊢ |KZ e f| ≤ 5
  · grw [abs_KZ_le, ← sep_nonneg]; /-> ⊢ 5 / (1 + 0) ^ 2 ≤ 5 -/ simp
  --> h✝ : ¬taxi e f ≤ r  ⊢ |0| ≤ 5
  · simp

theorem exists_sum_KR_le {ε : ℝ} (hε : 0 < ε) : ∃ C : ℝ, ∀ r e Λ, ∑ g ∈ Λ, |KR r e g| ≤ C * (1 + r) ^ ε := by
  obtain ⟨C, h⟩ := exists_hasSum_sep (lt_add_of_pos_right 2 hε)
  --> C : ℝ;  h : ∀ (e : Edge), HasSum (fun f => 1 / (1 + sep e f) ^ (2 + ε)) C
  refine ⟨C * 5, fun r e Λ => ?_⟩
  --> r : ℕ;  e : Edge;  Λ : Finset Edge  ⊢ ∑ g ∈ Λ, |KR r e g| ≤ C * 5 * (1 + ↑r) ^ ε
  grw [← sum_le_hasSum Λ (fun g _ => by positivity [sep_nonneg e g]) (h e), sum_mul, sum_mul]
  --> ⊢ ∑ g ∈ Λ, |KR r e g| ≤ ∑ i ∈ Λ, 1 / (1 + sep e i) ^ (2 + ε) * 5 * (1 + ↑r) ^ ε
  gcongr with g
  --> g : Edge;  a✝ : g ∈ Λ  ⊢ |KR r e g| ≤ 1 / (1 + sep e g) ^ (2 + ε) * 5 * (1 + ↑r) ^ ε
  have := sep_nonneg e g
  --> this : 0 ≤ sep e g
  unfold KR; split_ifs with h
  --> h : taxi e g ≤ r  ⊢ |KZ e g| ≤ 1 / (1 + sep e g) ^ (2 + ε) * 5 * (1 + ↑r) ^ ε
  · grw [abs_KZ_le, ← h, taxi, Nat.cast_add, ← (sep_le_and_le e g).1, ← le_mul_of_one_le_left this one_le_two,
      Real.rpow_add (by positivity), Real.rpow_two]
    --> ⊢ 5 / (1 + sep e g) ^ 2 ≤ 1 / ((1 + sep e g) ^ 2 * (1 + sep e g) ^ ε) * 5 * (1 + sep e g) ^ ε
    exact le_of_eq (by field_simp)
  --> h : ¬taxi e g ≤ r  ⊢ |0| ≤ 1 / (1 + sep e g) ^ (2 + ε) * 5 * (1 + ↑r) ^ ε
  · rw [abs_zero]; /-> ⊢ 0 ≤ 1 / (1 + sep e g) ^ (2 + ε) * 5 * (1 + ↑r) ^ ε -/ positivity

/-- A symmetry of the kernel and the field. -/
structure Symm (r : ℕ) (σ : Edge ≃ Edge) (s : Edge → ℝ) : Prop where
  sign : ∀ e, s e = 1 ∨ s e = -1
  field : ∀ e, hZ e = s e * hZ (σ e)
  ker : ∀ e f, KR r e f = s e * s f * KR r (σ e) (σ f)

theorem eq_mul_hZ {R : Type*} [CommRing R] (h2 : IsUnit (2 : R)) (φ : ℝ →+* R) (r : ℕ) (m : Edge → R)
    (hm : ∀ σ s, Symm r σ s → ∀ e, m e = φ (s e) * m (σ e)) (e : Edge) : m e = m 0 * φ (hZ e) := by
  induction e using edge_cases with
  | h0 x y =>
    --> x y : ℤ  ⊢ m (0, x, y) = m 0 * φ (hZ (0, x, y))
    rw [hm (shiftEquiv (x, y)) 1 ⟨by simp, fun _ => (one_mul _).symm, fun e f => ?_⟩ 0]
    --> ⊢ m (0, x, y) = φ (1 0) * m ((shiftEquiv (x, y)) 0) * φ (hZ (0, x, y))
    · simp [hZ, shift]
    --> f : Edge  ⊢ KR r e f = 1 e * 1 f * KR r ((shiftEquiv (x, y)) e) ((shiftEquiv (x, y)) f)
    · simp only [KR, KZ, Equiv.apply_eq_iff_eq]; simp [taxi, cx_cy_rules, P_shift]; /-> ⊢ (if (cx f - cx e).natAbs + (cy f - cy e).natAbs ≤ r then 2 * P e f - if e = f then 1 else 0 else 0) = if (cx f - cx e).natAbs + (cy f - cy e).natAbs ≤ r then 2 * P e f - if e = f then 1 else 0 else 0 -/ rfl
  | h1 x y =>
    --> x y : ℤ  ⊢ m (1, x, y) = m 0 * φ (hZ (1, x, y))
    have := hm (flipY_involutive (2 * y + 1)).toPerm (sgn 1) ⟨fun _ => (ite_eq_or_eq _ _ _).symm,
      edge_cases (by simp [hZ, sgn]) (by simp [hZ]), fun e f => ?_⟩ (1, x, y)
    --> this : m (1, x, y) = φ (sgn 1 (1, x, y)) * m ((Function.Involutive.toPerm (flipY (2 * y + 1)) ⋯) (1, x, y))
    · rw [← h2.mul_right_inj]
      --> ⊢ 2 * m (1, x, y) = 2 * (m 0 * φ (hZ (1, x, y)))
      simpa [hZ, sgn, two_mul, add_assoc, eq_neg_iff_add_eq_zero] using this
    --> f : Edge
    --> ⊢ KR r e f = sgn 1 e * sgn 1 f * KR r ((Function.Involutive.toPerm (flipY (2 * y + 1)) ⋯) e) ((Function.Involutive.toPerm (flipY (2 * y + 1)) ⋯) f)
    simp only [KR, KZ, Equiv.apply_eq_iff_eq, mul_ite, mul_zero]
    --> ⊢ (if taxi e f ≤ r then 2 * P e f - if e = f then 1 else 0 else 0) = if taxi … … ≤ r then sgn 1 e * sgn 1 f * (2 * P ((Function.Involutive.toPerm (flipY (2 * y + 1)) ⋯) e) ((Function.Involutive.toPerm (flipY (2 * y + 1)) ⋯) f) - if e = f then 1 else 0) else 0
    refine if_congr (by simp [taxi, cx_cy_rules]; omega) ?_ rfl
    --> ⊢ (2 * P e f - if e = f then 1 else 0) = …
    rw [Function.Involutive.coe_toPerm, P_flipY]
    --> ⊢ … = sgn 1 e * sgn 1 f * (2 * (sgn 1 e * sgn 1 f * P e f) - if e = f then 1 else 0)
    induction e using edge_cases <;> induction f using edge_cases <;> simp [sgn]

/-- The cut kernel annihilates the constant field. -/
theorem finsum_KR_hZ (r : ℕ) (e : Edge) : ∑ᶠ g, KR r e g * hZ g = 0 := by
  refine (eq_mul_hZ (by simp) (.id ℝ) r (fun e => ∑ᶠ g, KR r e g * hZ g) (fun σ s h e => ?_) e).trans
    (mul_eq_zero_of_left (self_eq_neg.1 ?_) _)
  --> σ : Edge ≃ Edge;  s : Edge → ℝ;  h : Symm r σ s
  --> ⊢ ∑ᶠ (g : Edge), KR r e g * hZ g = (RingHom.id ℝ) (s e) * ∑ᶠ (g : Edge), KR r (σ e) g * hZ g
  · rw [mul_finsum]
    --> ⊢ ∑ᶠ (g : Edge), KR r e g * hZ g = ∑ᶠ (a : Edge), (RingHom.id ℝ) (s e) * (KR r (σ e) a * hZ a)
    exact finsum_eq_of_bijective σ σ.bijective fun g => by obtain h1 | h1 := h.sign g <;> simp [h.ker e, h.field g, h1, mul_assoc]
  --> ⊢ ∑ᶠ (g : Edge), KR r 0 g * hZ g = -∑ᶠ (g : Edge), KR r 0 g * hZ g
  rw [← finsum_neg_distrib]
  --> ⊢ ∑ᶠ (g : Edge), KR r 0 g * hZ g = ∑ᶠ (x : Edge), -(KR r 0 x * hZ x)
  refine finsum_eq_of_bijective _ (Function.bijective_id.prodMap Prod.swap_bijective) (edge_cases (fun x y => ?_) (by simp [hZ]))
  --> x y : ℤ
  --> ⊢ KR r 0 (0, x, y) * hZ (0, x, y) = -(KR r 0 (Prod.map id Prod.swap (0, x, y)) * hZ (Prod.map id Prod.swap (0, x, y)))
  have := P_00_add_P_11 (0, 0) (x, y)
  --> this : P (0, 0, 0) (0, x, y) + P (1, 0, 0) (1, x, y) = if (x, y) = (0, 0) then 1 else 0
  simp [KR, KZ, taxi, hZ, cx, cy, Prod.zero_eq_mk, P_00, P_11] at this ⊢
  --> this : pxx x y + pxx y x = if x = 0 ∧ y = 0 then 1 else 0
  --> ⊢ (if (2 * x).natAbs + (2 * y).natAbs ≤ r then 2 * pxx x y - if 0 = x ∧ 0 = y then 1 else 0 else 0) = -if (2 * y).natAbs + (2 * x).natAbs ≤ r then 2 * pxx y x - if 0 = y ∧ 0 = x then 1 else 0 else 0
  split_ifs at this ⊢ <;> first | omega | linarith

def KL (L : ℕ) (e f : Base.Edge L) : ℝ := 2 * Base.PL L e f - if e = f then 1 else 0

theorem KL_symm (L : ℕ) (e g : Base.Edge L) : KL L e g = KL L g e := by simp only [KL, (Base.isProj_PL _).symm e, eq_comm]

theorem exists_KL_le : ∃ C : ℝ, ∀ L e, (∀ f, |KL L e f| ≤ C * (1 / (1 + sep (emb e) (emb f)) ^ 2)) ∧ ∀ r g,
    |emb.extend (KL L e) 0 g - KR r (emb e) g| ≤ C * (1 / (1 + r) + ((1 + r) / (1 + depth L (emb e))) ^ 2) := by
  obtain ⟨C, h0, h⟩ := exists_abs_PL_sub_le
  --> C : ℝ;  h0 : 0 ≤ C
  --> h : ∀ (L : ℕ) (e f : Base.Edge L), |Base.PL L e f - P (emb e) (emb f)| ≤ C / (1 + ↑(depth L (emb e)) + sep (emb e) (emb f)) ^ 2
  replace h (L e f) : |KL L e f - KZ (emb e) (emb f)| ≤ 2 * (C / (1 + depth L (emb e) + sep (emb e) (emb f)) ^ 2) := by
    simpa [KL, KZ, emb_injective.eq_iff, ← mul_sub] using h L e f
  refine ⟨2 * C + 5, fun L e => ⟨fun f => ?_, fun r g => ?_⟩⟩
  --> L : ℕ;  e f : Base.Edge L  ⊢ |KL L e f| ≤ (2 * C + 5) * (1 / (1 + sep (emb e) (emb f)) ^ 2)
  · have := sep_nonneg (emb e) (emb f)
    --> this : 0 ≤ sep (emb e) (emb f)
    grw [← sub_add_cancel (KL L e f) (KZ (emb e) (emb f)), abs_add_le, h, abs_KZ_le, ← Nat.cast_nonneg]
    --> ⊢ 2 * (C / (1 + 0 + sep (emb e) (emb f)) ^ 2) + 5 / (1 + sep (emb e) (emb f)) ^ 2 ≤ …
    exact le_of_eq (by ring)
  --> L : ℕ;  e : Base.Edge L;  r : ℕ;  g : Edge  ⊢ … ≤ (2 * C + 5) * …
  by_cases hg : InBox L g
  --> hg : InBox L g
  · obtain ⟨f, rfl⟩ := inBox_iff.1 hg
    --> f : Base.Edge L;  hg : InBox L (emb f)
    --> ⊢ |Function.extend emb (KL L e) 0 (emb f) - KR r (emb e) (emb f)| ≤ …
    grw [emb_injective.extend_apply, abs_sub_le _ (KZ (emb e) (emb f)), h, ← sep_nonneg, add_mul, mul_assoc,
      div_eq_mul_one_div C]
    --> ⊢ 2 * (C * (1 / (1 + ↑(depth L (emb e)) + 0) ^ 2)) + |KZ (emb e) (emb f) - KR r (emb e) (emb f)| ≤ 2 * (C * …) + 5 * (1 / (1 + ↑r) + ((1 + ↑r) / (1 + ↑(depth L (emb e)))) ^ 2)
    gcongr
    --> ⊢ 1 / (1 + ↑(depth L (emb e)) + 0) ^ 2 ≤ 1 / (1 + ↑r) + ((1 + ↑r) / (1 + ↑(depth L (emb e)))) ^ 2
    · exact le_add_of_nonneg_of_le (by positivity) (by grw [← r.cast_nonneg]; /-> ⊢ 1 / (1 + ↑(depth L (emb e)) + 0) ^ 2 ≤ ((1 + 0) / (1 + ↑(depth L (emb e)))) ^ 2 -/ simp)
    --> ⊢ |KZ (emb e) (emb f) - KR r (emb e) (emb f)| ≤ 5 * (1 / (1 + ↑r) + ((1 + ↑r) / (1 + ↑(depth L (emb e)))) ^ 2)
    unfold KR; split_ifs with h
    --> h : taxi (emb e) (emb f) ≤ r
    --> ⊢ |KZ (emb e) (emb f) - KZ (emb e) (emb f)| ≤ 5 * (1 / (1 + ↑r) + ((1 + ↑r) / (1 + ↑(depth L (emb e)))) ^ 2)
    · rw [sub_self, abs_zero]; /-> ⊢ 0 ≤ 5 * (1 / (1 + ↑r) + ((1 + ↑r) / (1 + ↑(depth L (emb e)))) ^ 2) -/ positivity
    --> h : ¬taxi (emb e) (emb f) ≤ r
    --> ⊢ |KZ (emb e) (emb f) - 0| ≤ 5 * (1 / (1 + ↑r) + ((1 + ↑r) / (1 + ↑(depth L (emb e)))) ^ 2)
    have : (1 + r : ℝ) ≤ 4 * sep (emb e) (emb f) := (sep_le_and_le _ _).2.trans' (by unfold taxi at h; norm_cast; /-> h : ¬(cx (emb f) - cx (emb e)).natAbs + (cy (emb f) - cy (emb e)).natAbs ≤ r  ⊢ 1 + r ≤ (cx (emb f) - cx (emb e)).natAbs + (cy (emb f) - cy (emb e)).natAbs -/ omega)
    grw [← mul_one 4, four_mul_le_sq_add] at this
    --> this : 1 + ↑r ≤ (1 + sep (emb e) (emb f)) ^ 2
    grw [sub_zero, abs_KZ_le, ← this, mul_add, mul_one_div]
    --> ⊢ 5 / (1 + ↑r) ≤ 5 / (1 + ↑r) + 5 * ((1 + ↑r) / (1 + ↑(depth L (emb e)))) ^ 2
    exact le_add_of_nonneg_right (by positivity)
  --> hg : ¬InBox L g
  rw [Function.extend_apply' _ _ _ (mt inBox_iff.2 hg), Pi.zero_apply, zero_sub, abs_neg]
  --> ⊢ |KR r (emb e) g| ≤ (2 * C + 5) * (1 / (1 + ↑r) + ((1 + ↑r) / (1 + ↑(depth L (emb e)))) ^ 2)
  by_cases h : depth L (emb e) ≤ r
  --> h : depth L (emb e) ≤ r
  · grw [abs_KR_le, h, ← h0, div_self (by positivity)]; simp; /-> ⊢ 0 ≤ 1 + ↑r -/ positivity
  --> h : ¬depth L (emb e) ≤ r
  · have := (inBox_emb e).depth_le
    --> this : 2 * ↑(depth L (emb e)) ≤ cx (emb e) ∧ cx (emb e) + 2 * ↑(depth L (emb e)) ≤ 2 * ↑L ∧ 2 * ↑(depth L (emb e)) ≤ cy (emb e) ∧ cy (emb e) + 2 * ↑(depth L (emb e)) ≤ 2 * ↑L
    rw [KR, if_neg (by unfold taxi InBox at *; omega), abs_zero]; /-> ⊢ 0 ≤ (2 * C + 5) * (1 / (1 + ↑r) + ((1 + ↑r) / (1 + ↑(depth L (emb e)))) ^ 2) -/ positivity

theorem exists_weight {r : ℕ → ℝ} (h0 : ∀ L, 0 < r L) (hr : ∀ L, r L ^ 3 ≤ 8 * (L + 1)) :
    ∃ (S : ℕ → ℝ) (ω : ∀ L, Base.Edge (L + 1) → ℝ), Mod 1 S ∧ Mod (fun L => (L + 1) * (L + 1 + 1) / r L) (∑ e, ω · e) ∧
      ∀ L e, 1 / r L + (r L / (1 + depth (L + 1) (emb e))) ^ 2 ≤ ω L e ∧
        ∑ g : Base.Edge (L + 1), 1 / (1 + sep (emb e) (emb g)) ^ 2 ≤ S L ∧
        ∑ g, 1 / (1 + sep (emb e) (emb g)) ^ 2 * ω L g ≤ 4 * S L * ω L e := by
  let w {L} (e g : Base.Edge L) := 1 / (1 + sep (emb e) (emb g)) ^ 2
  have hw {L} (e g : Base.Edge L) : w e g = w g e := by simp only [w, sep_comm]
  obtain ⟨S, hS, h1⟩ : ∃ S, Mod 1 S ∧ ∀ L (e : Base.Edge (L + 1)), ∑ g, w e g ≤ S L := by
    choose e h using fun L => Finite.exists_max fun e : Base.Edge (L + 1) => ∑ g, w e g
    --> e : (L : ℕ) → Base.Edge (L + 1);  h : ∀ (L : ℕ) (x : Base.Edge (L + 1)), ∑ g, w x g ≤ ∑ g, w (e L) g
    refine ⟨_, fun ε hε => (exists_sum_sep_sq_le hε).elim fun C ⟨_, h⟩ => Asymptotics.isBigO_of_le' (c := C) _ fun L => ?_, h⟩
    --> ε : ℝ;  hε : 0 < ε;  C : ℝ
    --> x✝ : 0 ≤ C ∧ ∀ (L : ℕ) (e : Base.Edge L), ∑ f, 1 / (1 + sep (emb e) (emb f)) ^ 2 ≤ C * ↑L ^ ε
    --> left✝ : 0 ≤ C;  h : ∀ (L : ℕ) (e : Base.Edge L), ∑ f, 1 / (1 + sep (emb e) (emb f)) ^ 2 ≤ C * ↑L ^ ε
    --> L : ℕ  ⊢ ‖∑ g, w (e L) g‖ ≤ C * ‖(↑L + 1) ^ ε * 1 L‖
    grw [Real.norm_of_nonneg (by positivity), h, ← Real.le_norm_self]; /-> ⊢ C * ↑(L + 1) ^ ε ≤ C * ((↑L + 1) ^ ε * 1 L) -/ simp
  obtain ⟨C, hC, h2⟩ := exists_sum_depth_le one_lt_two
  --> C : ℝ;  hC : 0 ≤ C;  h2 : ∀ (L : ℕ), ∑ e, 1 / (1 + ↑(depth L (emb e))) ^ 2 ≤ C * (↑L + 1)
  simp only [Real.rpow_two] at h2
  --> h2 : ∀ (L : ℕ), ∑ x, 1 / (1 + ↑(depth L (emb x))) ^ 2 ≤ C * (↑L + 1)
  have h3 (L) : 0 ≤ S L := (h1 L 0).trans' (by positivity)
  refine ⟨S, fun L e => 1 / r L + ∑ g, w g e * (r L / (1 + depth (L + 1) (emb g))) ^ 2, hS, ?_, fun L e =>
    ⟨add_le_add le_rfl ((single_le_sum (fun _ _ => by positivity) (mem_univ e)).trans' (by simp [w])), h1 L e, ?_⟩⟩
  --> ⊢ Mod … fun x => ∑ e, (fun L e => 1 / r L + ∑ g, w g e * (r L / (1 + ↑(depth (L + 1) (emb g)))) ^ 2) x e
  · simp only [sum_add_distrib]
    --> ⊢ Mod … fun x => ∑ x_1, 1 / r x + ∑ x_1, ∑ g, w g x_1 * (r x / (1 + ↑(depth (x + 1) (emb g)))) ^ 2
    refine .add (.of_le 2 fun L => ?_) (.trans (.of_le (8 * C) fun L => ?_) (hS.mul (.refl fun L => ?_))) <;> have := h0 L
    --> L : ℕ;  this : 0 < r L  ⊢ ‖∑ x, 1 / r L‖ ≤ 2 * ((↑L + 1) * (↑L + 1 + 1) / r L)
    · rw [Real.norm_of_nonneg (by positivity)]; /-> ⊢ ∑ x, 1 / r L ≤ 2 * ((↑L + 1) * (↑L + 1 + 1) / r L) -/ exact le_of_eq (by simp; /-> ⊢ 2 * ((↑L + 1) * (↑L + 1 + 1)) * (r L)⁻¹ = 2 * ((↑L + 1) * (↑L + 1 + 1) / r L) -/ ring)
    --> L : ℕ;  this : 0 < r L
    --> ⊢ ‖∑ x, ∑ g, w g x * (r L / (1 + ↑(depth (L + 1) (emb g)))) ^ 2‖ ≤ 8 * C * (S L * ((↑L + 1) * (↑L + 1 + 1) / r L))
    · rw [Real.norm_of_nonneg (by positivity), sum_comm]
      --> ⊢ ∑ y, ∑ x, w y x * (r L / (1 + ↑(depth (L + 1) (emb y)))) ^ 2 ≤ 8 * C * (S L * ((↑L + 1) * (↑L + 1 + 1) / r L))
      simp only [← sum_mul, div_pow, div_eq_mul_one_div (r L ^ 2)]
      --> ⊢ ∑ x, (∑ i, w x i) * (r L ^ 2 * (1 / (1 + ↑(depth (L + 1) (emb x))) ^ 2)) ≤ …
      have h3 := h3 L
      --> h3 : 0 ≤ S L
      grw [h1, ← mul_sum, ← mul_sum, h2, (le_div_iff₀ (a := r L ^ 2) this).2 (hr L)]
      --> ⊢ S L * (8 * (↑L + 1) / r L * (C * (↑(L + 1) + 1))) ≤ 8 * C * (S L * ((↑L + 1) * (↑L + 1 + 1) / r L))
      exact le_of_eq (by push_cast; /-> ⊢ S L * (8 * (↑L + 1) / r L * (C * (↑L + 1 + 1))) = 8 * C * (S L * ((↑L + 1) * (↑L + 1 + 1) / r L)) -/ ring)
    --> L : ℕ;  this : 0 < r L  ⊢ 0 < (↑L + 1) * (↑L + 1 + 1) / r L
    · positivity
  --> L : ℕ;  e : Base.Edge (L + 1)
  --> ⊢ ∑ g, 1 / (1 + sep (emb e) (emb g)) ^ 2 * (fun L e => 1 / r L + ∑ g, w g e * (r L / (1 + ↑(depth (L + 1) (emb g)))) ^ 2) L g ≤ 4 * S L * (fun L e => 1 / r L + ∑ g, w g e * (r L / (1 + ↑(depth (L + 1) (emb g)))) ^ 2) L e
  have h4 (f g : Base.Edge (L + 1)) : w e g * w f g ≤ 2 * (w e g + w f g) * w f e := by
    have a := sep_nonneg (emb e) (emb g)
    --> a : 0 ≤ sep (emb e) (emb g)
    have b := sep_nonneg (emb f) (emb g)
    --> b : 0 ≤ sep (emb f) (emb g)
    have := sep_nonneg (emb f) (emb e)
    --> this : 0 ≤ sep (emb f) (emb e)
    simp only [w]; field_simp
    --> ⊢ (1 + sep (emb f) (emb e)) ^ 2 ≤ 2 * ((1 + sep (emb f) (emb g)) ^ 2 + (1 + sep (emb e) (emb g)) ^ 2)
    grw [sep_triangle (emb f) (emb g) (emb e), sep_comm (emb g)]
    --> ⊢ (1 + (sep (emb f) (emb g) + sep (emb e) (emb g))) ^ 2 ≤ …
    linarith [sq_nonneg (sep (emb e) (emb g) - sep (emb f) (emb g))]
  change ∑ g, w e g * _ ≤ _
  --> ⊢ ∑ g, w e g * … ≤ …
  simp only [mul_add, sum_add_distrib, mul_sum, ← mul_assoc]
  --> ⊢ ∑ x, w e x * (1 / r L) + ∑ x, ∑ x_1, w e x * w x_1 x * (r L / (1 + ↑(depth (L + 1) (emb x_1)))) ^ 2 ≤ 4 * S L * (1 / r L) + ∑ x, 4 * S L * w x e * (r L / (1 + ↑(depth (L + 1) (emb x)))) ^ 2
  rw [sum_comm, ← sum_mul]
  --> ⊢ (∑ i, w e i) * (1 / r L) + ∑ y, ∑ x, w e x * w y x * (r L / (1 + ↑(depth (L + 1) (emb y)))) ^ 2 ≤ …
  have := h0 L
  --> this : 0 < r L
  gcongr with f
  --> ⊢ ∑ i, w e i ≤ 4 * S L
  · linarith [h1 L e, h3 L]
  --> f : Base.Edge (L + 1);  a✝ : f ∈ univ
  --> ⊢ ∑ x, w e x * w f x * (r L / (1 + ↑(depth (L + 1) (emb f)))) ^ 2 ≤ 4 * S L * w f e * (r L / (1 + ↑(depth (L + 1) (emb f)))) ^ 2
  · grw [← sum_mul, h4, ← sum_mul, ← mul_sum, sum_add_distrib, h1, h1]; /-> ⊢ 2 * (S L + S L) * w f e * … ≤ … -/ exact le_of_eq (by ring)

variable {R : Type*} [SeminormedCommRing R] (φ : ℝ →+* R) {f U : Polynomial R}

/-- The response at `e` of the vertices in `Λ ⊆ ℤ²`. -/
def twoZ {R : Type*} [CommRing R] (φ : ℝ →+* R) (f : Polynomial R) (r : ℕ) (Λ : Finset Edge) (e : Edge) : R :=
  two (fun e g => φ (KR r e g)) f Λ (Pi.single e 1) (φ ∘ hZ)

theorem Vtx.local_twoZ (hf : Vtx f U) (r e) : Local (twoZ φ f r · e) := by
  simp only [twoZ, hf.two_eq]
  --> ⊢ Local fun x => ∑ g ∈ x, Pi.single e 1 g * (st (fun e g => φ (KR r e g)) f x) ((nab U x (⇑φ ∘ hZ)) ((Polynomial.aeval (X g)) U))
  exact .sum ((Set.finite_singleton e).subset Pi.support_single_subset) fun g => (hf.local (fun e g => congrArg φ (KR_symm r e g))
    (fun e => (finite_KR r e).subset (Function.support_comp_subset φ.map_zero _)) _ _).2

theorem Vtx.exists_plane (hf : Vtx f U) (r : ℕ) : ∃ t, ∀ e, ∀ᶠ Λ in atTop, e ∈ Λ ∧ twoZ φ f r Λ e = t * φ (hZ e) := by
  have hK (e g) := congrArg φ (KR_symm r e g)
  --> hK : ∀ (e g : Edge), φ (KR r e g) = φ (KR r g e)
  choose m h using fun e => (hf.local_twoZ φ r e).eventually
  --> m : Edge → R;  h : ∀ (e : Edge), ∀ᶠ (Λ : Finset Edge) in atTop, twoZ φ f r Λ e = m e
  have h2 (e : Edge) : ∀ᶠ Λ : Finset Edge in atTop, e ∈ Λ := (eventually_ge_atTop {e}).mono (by simp)
  refine ⟨m 0, fun e => eq_mul_hZ hf.half φ r m (fun σ s hs e => ?_) e ▸ (h2 e).and (h e)⟩
  --> e✝ : Edge;  σ : Edge ≃ Edge;  s : Edge → ℝ;  hs : Symm r σ s;  e : Edge  ⊢ m e = φ (s e) * m (σ e)
  obtain ⟨Λ, h3, h5⟩ := ((h e).and ((Monotone.tendsto_atTop_finset (f := Finset.map σ.toEmbedding)
    (fun _ _ => map_subset_map.2) fun g => ⟨{σ.symm g}, by simp⟩).eventually (h (σ e)))).exists
  --> Λ : Finset Edge;  h3 : twoZ φ f r Λ e = m e
  --> h5 : twoZ φ f r (Finset.map σ.toEmbedding Λ) (σ e) = m (σ e)
  rw [← h3, ← h5]
  --> ⊢ twoZ φ f r Λ e = φ (s e) * twoZ φ f r (Finset.map σ.toEmbedding Λ) (σ e)
  refine (map_two (φ := .id R) (s := φ ∘ s) (v' := Pi.single (σ e) (φ (s e))) (h' := φ ∘ hZ) σ.toEmbedding hf.even
    (fun g => by obtain h | h := hs.sign g <;> simp [h]) hK hK (hf.isUnit hK) (fun e g => by simp [hs.ker e])
    (fun g => ?_) fun g => by simp [hs.field g]).trans (by simp [twoZ, hf.two_eq, Pi.single_apply])
  --> g : Edge
  --> ⊢ (RingHom.id R) (Pi.single e 1 g) = (⇑φ ∘ s) g * Pi.single (σ e) (φ (s e)) (σ.toEmbedding g)
  obtain h | h := hs.sign e <;> by_cases h' : g = e <;> simp [h, h']

theorem Vtx.dyson (hf : Vtx f U) (hφ : ∀ x, ‖φ x‖ = |x|) {r : ℕ → ℕ} (hr : ∀ L, (1 + r L : ℝ) ^ 3 ≤ 8 * (L + 1))
    {t : ℕ → R} (ht : ∀ L e, ∀ᶠ Λ in atTop, e ∈ Λ ∧ twoZ φ f (r L) Λ e = t L * φ (hZ e)) :
    Mod (fun L => (L + 1) * (L + 1 + 1) / (1 + r L)) fun L =>
      (1 - t L) * two (fun e g => φ (KL (L + 1) e g)) f univ (φ ∘ Base.hL _) (φ ∘ Base.hL _) -
        t L * φ (∑ e, Base.hL (L + 1) e ^ 2) := by
  choose Λ hΛ using fun L => (eventually_all.2 fun e : Base.Edge (L + 1) =>
    (ht L (emb e)).and ((finite_KR (r L) (emb e)).eventually_all.2 fun g _ => ht L g)).exists
  --> Λ : ℕ → Finset Edge
  --> hΛ : ∀ (L : ℕ) (i : Base.Edge (L + 1)), (emb i ∈ Λ L ∧ twoZ φ f (r L) (Λ L) (emb i) = t L * φ (hZ (emb i))) ∧ ∀ i_1 ∈ Function.support (KR (r L) (emb i)), i_1 ∈ Λ L ∧ twoZ φ f (r L) (Λ L) i_1 = t L * φ (hZ i_1)
  simp +contextual only [twoZ, hf.two_eq, Pi.single_apply, ite_mul, one_mul, zero_mul, sum_ite_eq'] at hΛ
  --> hΛ : ∀ (L : ℕ) (i : Base.Edge (L + 1)), (emb i ∈ Λ L ∧ (if emb i ∈ Λ L then (st (fun e g => φ (KR (r L) e g)) f (Λ L)) ((nab U (Λ L) (⇑φ ∘ hZ)) ((Polynomial.aeval (X (emb i))) U)) else 0) = t L * φ (hZ (emb i))) ∧ ∀ i_1 ∈ Function.support (KR (r L) (emb i)), i_1 ∈ Λ L ∧ (if i_1 ∈ Λ L then (st (fun e g => φ (KR (r L) e g)) f (Λ L)) ((nab U (Λ L) (⇑φ ∘ hZ)) ((Polynomial.aeval (X i_1)) U)) else 0) = t L * φ (hZ i_1)
  have h0 {p : Prop} [Decidable p] {x y : R} (h : p ∧ (if p then x else 0) = y) := (if_pos h.1).symm.trans h.2
  --> h0 : ∀ {p : Prop} [inst : Decidable p] {x y : R}, p ∧ (if p then x else 0) = y → x = y
  obtain ⟨S, ω, hS, h1, h2⟩ := exists_weight (fun _ => by positivity) hr
  --> S : ℕ → ℝ;  ω : (L : ℕ) → Base.Edge (L + 1) → ℝ;  hS : Mod 1 S
  --> h1 : Mod (fun L => (↑L + 1) * (↑L + 1 + 1) / (1 + ↑(r L))) fun x => ∑ e, ω x e
  --> h2 : ∀ (L : ℕ) (e : Base.Edge (L + 1)), 1 / (1 + ↑(r L)) + ((1 + ↑(r L)) / (1 + ↑(depth (L + 1) (emb e)))) ^ 2 ≤ ω L e ∧ ∑ g, 1 / (1 + sep (emb e) (emb g)) ^ 2 ≤ S L ∧ ∑ g, 1 / (1 + sep (emb e) (emb g)) ^ 2 * ω L g ≤ 4 * S L * ω L e
  obtain ⟨C, hC⟩ := exists_KL_le
  --> C : ℝ
  --> hC : ∀ (L : ℕ) (e : Base.Edge L), (∀ (f : Base.Edge L), |KL L e f| ≤ C * (1 / (1 + sep (emb e) (emb f)) ^ 2)) ∧ ∀ (r : ℕ) (g : Edge), |Function.extend emb (KL L e) 0 g - KR r (emb e) g| ≤ C * (1 / (1 + ↑r) + ((1 + ↑r) / (1 + ↑(depth L (emb e)))) ^ 2)
  have C0 : 0 ≤ C := by simpa using (abs_nonneg _).trans ((hC 1 0).1 0)
  have h3 (L e) := le_of_add_le_of_nonneg_left (h2 L e).1 (sq_nonneg _)
  --> h3 : ∀ (L : ℕ) (e : Base.Edge (L + 1)), 1 / (1 + ↑(r L)) ≤ ω L e
  have h4 (L e) : 0 < ω L e := (h3 L e).trans_lt' (by positivity)
  have h5 (e) : ‖φ (hZ e)‖ ≤ 1 := by rw [hφ, hZ]; /-> ⊢ |if e.1 = 0 then 1 else 0| ≤ 1 -/ split <;> simp
  have hh (g : ℕ → Edge) : Mod 1 fun L => (φ ∘ hZ) (g L) := .of_le 1 (by simp [h5])
  have hK : Ker (fun _ => univ) fun L e g => φ (KL (L + 1) e g) := by
    refine ⟨fun e g => .of_le C fun L => ?_, fun e => .trans (.of_le C fun L => ?_) hS⟩
    --> e g : (L : ℕ) → Base.Edge (L + 1);  L : ℕ  ⊢ ‖φ (KL (L + 1) (e L) (g L))‖ ≤ C * 1 L
    · grw [hφ, (hC _ _).1, ← sep_nonneg]; /-> ⊢ C * (1 / (1 + 0) ^ 2) ≤ C * 1 L -/ simp
    --> e : (L : ℕ) → Base.Edge (L + 1);  L : ℕ  ⊢ ‖∑ g, ‖φ (KL (L + 1) (e L) g)‖‖ ≤ C * S L
    · simp only [hφ]; /-> ⊢ ‖∑ x, |KL (L + 1) (e L) x|‖ ≤ C * S L -/ grw [Real.norm_of_nonneg (by positivity), (hC _ _).1, ← mul_sum, (h2 _ _).2.1]
  --> hK : Ker (fun x => univ) fun L e g => φ (KL (L + 1) e g)
  have hK' : Ker Λ fun L e g => φ (KR (r L) e g) := by
    refine ⟨fun e g => .of_le 5 (by simp [hφ, abs_KR_le]), fun e ε hε => (exists_sum_KR_le hε).elim fun C h =>
      Asymptotics.isBigO_of_le' (c := |C| * 8 ^ ε) _ fun L => ?_⟩
    --> hC : ∀ (L : ℕ) (e : Base.Edge L), (∀ (f : Base.Edge L), |KL L e f| ≤ C✝ * (1 / (1 + sep (emb e) (emb f)) ^ 2)) ∧ ∀ (r : ℕ) (g : Edge), … ≤ C✝ * …
    --> C0 : 0 ≤ C✝;  e : ℕ → Edge;  ε : ℝ;  hε : 0 < ε
    --> h : ∀ (r : ℕ) (e : Edge) (Λ : Finset Edge), ∑ g ∈ Λ, |KR r e g| ≤ C * (1 + ↑r) ^ ε;  L : ℕ
    --> ⊢ ‖∑ g ∈ Λ L, ‖φ (KR (r L) (e L) g)‖‖ ≤ |C| * 8 ^ ε * ‖(↑L + 1) ^ ε * 1 L‖
    simp only [hφ, Pi.one_apply, mul_one]
    --> ⊢ ‖∑ x ∈ Λ L, |KR (r L) (e L) x|‖ ≤ |C| * 8 ^ ε * ‖(↑L + 1) ^ ε‖
    grw [Real.norm_of_nonneg (by positivity), h, ← Real.le_norm_self, mul_assoc,
      ← Real.mul_rpow (by positivity) (by positivity), ← hr, ← le_self_pow₀ (by simp) three_ne_zero, ← le_abs_self]
  have hν (L) := hf.sd (Λ := Λ L) fun e g => congrArg φ (KR_symm (r L) e g)
  --> hν : ∀ (L : ℕ), SD U (Λ L) (fun e g => φ (KR (r L) e g)) (st (fun e g => φ (KR (r L) e g)) f (Λ L))
  have := hK.compare hf.nil (fun L => hf.sd fun e g => congrArg φ (KL_symm _ e g)) hK' hν
    (fun _ => ⟨emb, emb_injective⟩) (fun L e => (hΛ L e).1.1) (fun _ => by positivity) h3
    (fun e => .trans (.of_le C fun L => ?_) (((Mod.const 4).mul hS).mul (.refl fun _ => h4 _ _)))
    (fun e g => .of_le C fun L => ?_) hh (t := t) ?_ fun L e => ?_
  --> this : ∀ (e : (L : ℕ) → Base.Edge (L + 1)), Mod (fun L => ω L (e L)) fun L => (1 - t L) * (st (fun e g => φ (KL (L + 1) e g)) f univ) ((nab U univ ((⇑φ ∘ hZ) ∘ ⇑{ toFun := emb, inj' := ⋯ })) ((Polynomial.aeval (X (e L))) U)) - (st (fun e g => φ (KR (r L) e g)) f (Λ L)) ((nab U (Λ L) (⇑φ ∘ hZ)) ((Polynomial.aeval (X ({ toFun := emb, inj' := ⋯ } (e L)))) U))
  · simp only [Function.Embedding.coeFn_mk, h0 (hΛ _ _).1] at this
    --> this : ∀ (e : (L : ℕ) → Base.Edge (L + 1)), Mod (fun L => ω L (e L)) fun L => (1 - t L) * … ((nab U univ ((⇑φ ∘ hZ) ∘ emb)) ((Polynomial.aeval (X (e L))) U)) - t L * φ (hZ (emb (e L)))
    refine ((Mod.avg (x := fun L e => (1 - t L) * st (fun e g => φ (KL (L + 1) e g)) f univ
      (nab U univ (φ ∘ Base.hL _) (U.aeval (X e))) - t L * φ (Base.hL _ e)) h4 this (fun _ => univ)
      fun _ e => φ (hZ (emb e))).trans (.trans (.of_le 1 fun L => ?_) h1)).congr fun L => ?_
    --> L : ℕ  ⊢ ‖∑ g, ‖φ (hZ (emb g))‖ * ω L g‖ ≤ 1 * ∑ e, ω L e
    · rw [mul_sum]
      --> ⊢ ‖∑ g, ‖φ (hZ (emb g))‖ * ω L g‖ ≤ ∑ i, 1 * ω L i
      exact norm_sum_le_of_le _ fun e _ => norm_mul_le_of_le (by simp [h5]) (abs_of_pos (h4 _ _)).le
    --> L : ℕ
    --> ⊢ ∑ g, φ (hZ (emb g)) * ((1 - t L) * (st (fun e g => φ (KL (L + 1) e g)) f univ) ((nab U univ (⇑φ ∘ Base.hL (L + 1))) ((Polynomial.aeval (X g)) U)) - t L * φ (Base.hL (L + 1) g)) = …
    · rw [hf.two_eq, map_sum, mul_sum, mul_sum, ← sum_sub_distrib]
      --> ⊢ … = ∑ x, ((1 - t L) * ((⇑φ ∘ Base.hL (L + 1)) x * (st (fun e g => φ (KL (L + 1) e g)) f univ) ((nab U univ (⇑φ ∘ Base.hL (L + 1))) ((Polynomial.aeval (X x)) U))) - t L * φ (Base.hL (L + 1) x ^ 2))
      refine sum_congr rfl fun e _ => ?_
      --> e : Base.Edge (L + 1);  x✝ : e ∈ univ
      --> ⊢ φ (hZ (emb e)) * ((1 - t L) * … ((nab U univ (⇑φ ∘ Base.hL (L + 1))) ((Polynomial.aeval (X e)) U)) - t L * φ (Base.hL (L + 1) e)) = (1 - t L) * ((⇑φ ∘ Base.hL (L + 1)) e * … ((nab U univ (⇑φ ∘ Base.hL (L + 1))) ((Polynomial.aeval (X e)) U))) - t L * φ (Base.hL (L + 1) e ^ 2)
      simp only [show hZ (emb e) = Base.hL _ e from rfl, Function.comp_apply, map_pow]
      --> ⊢ φ (Base.hL (L + 1) e) * … = (1 - t L) * (φ (Base.hL (L + 1) e) * …) - t L * φ (Base.hL (L + 1) e) ^ 2
      ring
  --> e : (L : ℕ) → Base.Edge (L + 1);  L : ℕ
  --> ⊢ ‖∑ g, ‖φ (KL (L + 1) (e L) g)‖ * ω L g‖ ≤ C * (4 * S L * ω L (e L))
  · grw [← (h2 _ _).2.2, mul_sum]
    --> ⊢ ‖∑ g, ‖φ (KL (L + 1) (e L) g)‖ * ω L g‖ ≤ ∑ i, C * (1 / (1 + sep (emb (e L)) (emb i)) ^ 2 * ω L i)
    exact norm_sum_le_of_le _ fun g _ => by
      --> g : Base.Edge (L + 1);  x✝ : g ∈ univ
      --> ⊢ ‖‖φ (KL (L + 1) (e L) g)‖ * ω L g‖ ≤ C * (1 / (1 + sep (emb (e L)) (emb g)) ^ 2 * ω L g)
      grw [norm_mul, norm_norm, hφ, (hC _ _).1, Real.norm_of_nonneg (h4 _ _).le, mul_assoc]
  --> e : (L : ℕ) → Base.Edge (L + 1);  g : ℕ → Edge;  L : ℕ
  --> ⊢ ‖(Function.extend (⇑{ toFun := emb, inj' := ⋯ }) (fun g => φ (KL (L + 1) (e L) g)) 0 - fun g => φ (KR (r L) ({ toFun := emb, inj' := ⋯ } (e L)) g)) (g L)‖ ≤ C * ω L (e L)
  · grw [← (h2 _ _).1, ← (hC _ _).2 _ (g L), ← hφ, map_sub, Function.apply_extend φ]; simp; /-> ⊢ ‖Function.extend emb (fun g => φ (KL (L + 1) (e L) g)) 0 (g L) - φ (KR (r L) (emb (e L)) (g L))‖ ≤ ‖Function.extend emb (⇑φ ∘ KL (L + 1) (e L)) 0 (g L) - φ (KR (r L) (emb (e L)) (g L))‖ -/ rfl
  --> ⊢ Mod 1 t
  · exact (Mod.aeval (μ := fun L => st _ f (Λ L) ∘ₗ nab U (Λ L) (φ ∘ hZ)) (g := fun L => emb (L := L + 1) 0) (α := [])
      (fun k => hK'.resp hf.nil hν (by simp) hh _) U).congr fun L => by simp [monoL, mono, h0 (hΛ L 0).1, hZ]
  --> L : ℕ;  e : Base.Edge (L + 1)
  --> ⊢ (st (fun e g => φ (KR (r L) e g)) f (Λ L)) ((nab U (Λ L) (⇑φ ∘ hZ)) ((nab U (Λ L) (Function.extend (⇑{ toFun := emb, inj' := ⋯ }) (fun g => φ (KL (L + 1) e g)) 0 - fun g => φ (KR (r L) ({ toFun := emb, inj' := ⋯ } e) g))) 1)) = t L * (⇑φ ∘ hZ) ({ toFun := emb, inj' := ⋯ } e)
  have h6 := rename_nab (U := U) (fun g => φ (KL _ e g)) 1 ⟨emb, emb_injective⟩ fun e => (hΛ L e).1.1
  --> h6 : (rename ⇑{ toFun := emb, inj' := ⋯ }) ((nab U univ fun g => φ (KL (L + 1) e g)) 1) = (nab U (Λ L) (Function.extend (⇑{ toFun := emb, inj' := ⋯ }) (fun g => φ (KL (L + 1) e g)) 0)) ((rename ⇑{ toFun := emb, inj' := ⋯ }) 1)
  have h7 := congrArg (t L * φ ·) ((finsum_eq_sum_of_support_subset _ (s := Λ L)
    fun g hg => ((hΛ L e).2 g (left_ne_zero_of_mul hg)).1).symm.trans (finsum_KR_hZ (r L) (emb e)))
  --> h7 : t L * φ (∑ i ∈ Λ L, KR (r L) (emb e) i * hZ i) = t L * φ 0
  have h8 : ∑ g, KL _ e g * hZ (emb g) = hZ (emb e) := by
    have : ∑ g, Base.PL _ e g * hZ (emb g) = hZ (emb e) := congrFun (Base.PL_hL _) e
    --> this : ∑ g, Base.PL (L + 1) e g * hZ (emb g) = hZ (emb e)
    simp [KL, sub_mul, mul_assoc, ← mul_sum, this]; /-> ⊢ 2 * hZ (emb e) - hZ (emb e) = hZ (emb e) -/ ring
  --> h8 : ∑ g, KL (L + 1) e g * hZ (emb g) = hZ (emb e)
  simp only [map_one, map_zero, mul_zero] at h6 h7
  --> h6 : (rename ⇑{ toFun := emb, inj' := ⋯ }) ((nab U univ fun g => φ (KL (L + 1) e g)) 1) = (nab U (Λ L) (Function.extend (⇑{ toFun := emb, inj' := ⋯ }) (fun g => φ (KL (L + 1) e g)) 0)) 1
  --> h7 : t L * φ (∑ i ∈ Λ L, KR (r L) (emb e) i * hZ i) = 0
  rw [nab_sub, ← h6, map_sub, map_sub, ← sub_zero (t L * _), Function.comp_apply, Function.Embedding.coeFn_mk, ← h8]
  --> ⊢ … ((nab U (Λ L) (⇑φ ∘ hZ)) ((rename emb) ((nab U univ fun g => φ (KL (L + 1) e g)) 1))) - (st (fun e g => φ (KR (r L) e g)) f (Λ L)) ((nab U (Λ L) (⇑φ ∘ hZ)) ((nab U (Λ L) fun g => φ (KR (r L) (emb e) g)) 1)) = t L * φ (∑ g, KL (L + 1) e g * hZ (emb g)) - 0
  refine congrArg₂ _ ?_ (.trans ?_ h7) <;> simp only [nab_one, map_sum, mul_sum] <;> refine sum_congr rfl fun g _ => ?_
  --> g : Base.Edge (L + 1);  x✝ : g ∈ univ
  --> ⊢ … ((nab U (Λ L) (⇑φ ∘ hZ)) ((rename emb) (φ (KL (L + 1) e g) • (Polynomial.aeval (X g)) U))) = t L * φ (KL (L + 1) e g * hZ (emb g))
  · simp [← Polynomial.aeval_algHom_apply, h0 (hΛ L g).1]; /-> ⊢ φ (KL (L + 1) e g) * (t L * φ (hZ (emb g))) = t L * (φ (KL (L + 1) e g) * φ (hZ (emb g))) -/ ring
  --> g : Edge;  x✝ : g ∈ Λ L
  --> ⊢ … ((nab U (Λ L) (⇑φ ∘ hZ)) (φ (KR (r L) (emb e) g) • (Polynomial.aeval (X g)) U)) = t L * φ (KR (r L) (emb e) g * hZ g)
  · by_cases h : KR (r L) (emb e) g = 0
    --> h : KR (r L) (emb e) g = 0
    · simp [h]
    --> h : ¬KR (r L) (emb e) g = 0
    · simp [h0 ((hΛ L e).2 g h)]; /-> ⊢ φ (KR (r L) (emb e) g) * (t L * φ (hZ g)) = t L * (φ (KR (r L) (emb e) g) * φ (hZ g)) -/ ring

end

end LY
end

section -- LY.Wick
/-! Wick's rule as a recursion on multi-indices. A function `a` of multi-indices is the linear functional
`w ^ α ↦ a α` on polynomials; `up e` precomposes it with multiplication by `w e`, and `dn e` with `∂ / ∂ w e`. -/

namespace LY

noncomputable section

variable {E R : Type*} [DecidableEq E] [CommRing R]

def up (e : E) : Module.End R ((E → ℕ) → R) where
  toFun a α := a (α + Pi.single e 1)
  map_add' _ _ := rfl
  map_smul' _ _ := rfl

def dn (e : E) : Module.End R ((E → ℕ) → R) where
  toFun a α := α e * a (α - Pi.single e 1)
  map_add' _ _ := funext fun _ => mul_add _ _ _
  map_smul' _ _ := funext fun _ => mul_left_comm _ _ _

theorem up_apply (e : E) (a : (E → ℕ) → R) (α : E → ℕ) : up e a α = a (α + Pi.single e 1) := rfl

theorem dn_apply (e : E) (a : (E → ℕ) → R) (α : E → ℕ) : dn e a α = α e * a (α - Pi.single e 1) := rfl

theorem exists_eq_add_single {α : E → ℕ} {e : E} (h : α e ≠ 0) : ∃ β : E → ℕ, α = β + Pi.single e 1 :=
  ⟨α - Pi.single e 1, funext fun f => by by_cases hf : f = e <;> simp [hf]; /-> hf : f = e  ⊢ α e = α e - 1 + 1 -/ omega⟩

theorem dn_add_single (e : E) (a : (E → ℕ) → R) (α : E → ℕ) :
    dn e a (α + Pi.single e 1) = (α e + 1) * a α := by
  simp [dn_apply]

theorem up_comm (e f : E) (a : (E → ℕ) → R) : up e (up f a) = up f (up e a) :=
  funext fun _ => congrArg a (add_right_comm _ _ _)

theorem up_pow_apply (e : E) (n : ℕ) (a : (E → ℕ) → R) (α : E → ℕ) :
    (up e ^ n : Module.End R _) a α = a (α + Pi.single e n) := by
  induction n generalizing a with
  --> ⊢ (up e ^ 0) a α = a (α + Pi.single e 0)
  | zero => simp
  --> ih : ∀ (a : (E → ℕ) → R), (up e ^ n) a α = a (α + Pi.single e n)
  --> ⊢ (up e ^ (n + 1)) a α = a (α + Pi.single e (n + 1))
  | succ n ih => rw [pow_succ, Module.End.mul_apply, ih, up_apply, Pi.single_add, add_assoc]

theorem up_dn (e f : E) (a : (E → ℕ) → R) : up e (dn f a) = dn f (up e a) + if f = e then a else 0 := by
  ext α
  --> α : E → ℕ  ⊢ (up e) ((dn f) a) α = ((dn f) ((up e) a) + if f = e then a else 0) α
  by_cases h : α f = 0
  --> h : α f = 0
  · by_cases hf : f = e
    --> hf : f = e
    · simp [up_apply, dn_apply, ← hf, h]
    --> hf : ¬f = e
    · simp [up_apply, dn_apply, hf, h]
  --> h : ¬α f = 0
  · obtain ⟨β, rfl⟩ := exists_eq_add_single h
    --> β : E → ℕ;  h : ¬(β + Pi.single f 1) f = 0
    --> ⊢ (up e) ((dn f) a) (β + Pi.single f 1) = ((dn f) ((up e) a) + if f = e then a else 0) (β + Pi.single f 1)
    rw [up_apply, add_right_comm, Pi.add_apply, dn_add_single, dn_add_single, up_apply]
    --> ⊢ (↑((β + Pi.single e 1) f) + 1) * a (β + Pi.single e 1) = (↑(β f) + 1) * a (β + Pi.single e 1) + (if f = e then a else 0) (β + Pi.single f 1)
    by_cases hf : f = e <;> simp [hf, add_mul]

theorem dn_comm (e f : E) (a : (E → ℕ) → R) : dn e (dn f a) = dn f (dn e a) := by
  rcases eq_or_ne e f with rfl | h
  --> ⊢ (dn e) ((dn e) a) = (dn e) ((dn e) a)
  · rfl
  --> h : e ≠ f
  · ext α
    --> α : E → ℕ  ⊢ (dn e) ((dn f) a) α = (dn f) ((dn e) a) α
    simp [dn_apply, h, h.symm, tsub_right_comm, mul_left_comm]

variable [Fintype E]

/-- The derivative in direction `h`. -/
def dnv (h : E → R) : Module.End R ((E → ℕ) → R) := ∑ e, h e • dn e

theorem dnv_eq (h : E → R) (a : (E → ℕ) → R) : dnv h a = ∑ e, h e • dn e a := by simp [dnv]

theorem dnv_apply (h : E → R) (a : (E → ℕ) → R) (α : E → ℕ) :
    dnv h a α = ∑ e, h e * (α e * a (α - Pi.single e 1)) := by simp [dnv, dn_apply]

theorem up_dnv (e : E) (h : E → R) (a : (E → ℕ) → R) : up e (dnv h a) = dnv h (up e a) + h e • a := by
  simp [dnv_eq, up_dn, Finset.sum_add_distrib]

theorem dnv_comm (h k : E → R) (a : (E → ℕ) → R) : dnv h (dnv k a) = dnv k (dnv h a) := by
  rw [dnv_eq h, dnv_eq k, dnv_eq k, dnv_eq h]
  --> ⊢ ∑ e, h e • (dn e) (∑ e, k e • (dn e) a) = ∑ e, k e • (dn e) (∑ e, h e • (dn e) a)
  simp only [map_sum, map_smul, Finset.smul_sum]
  --> ⊢ ∑ x, ∑ x_1, h x • k x_1 • (dn x) ((dn x_1) a) = ∑ x, ∑ x_1, k x • h x_1 • (dn x) ((dn x_1) a)
  rw [Finset.sum_comm]
  --> ⊢ ∑ y, ∑ x, h x • k y • (dn x) ((dn y) a) = ∑ x, ∑ x_1, k x • h x_1 • (dn x) ((dn x_1) a)
  exact Finset.sum_congr rfl fun e _ => Finset.sum_congr rfl fun f _ => by rw [dn_comm, smul_comm]

theorem sum_add_single (α : E → ℕ) (e : E) : ∑ f, (α + Pi.single e 1 : E → ℕ) f = ∑ f, α f + 1 := by
  simp [Finset.sum_add_distrib]

theorem sum_sub_single_lt {α : E → ℕ} {e : E} (h : α e ≠ 0) :
    ∑ f, (α - Pi.single e 1 : E → ℕ) f < ∑ f, α f := by
  obtain ⟨β, rfl⟩ := exists_eq_add_single h
  --> β : E → ℕ;  h : (β + Pi.single e 1) e ≠ 0
  --> ⊢ ∑ f, (β + Pi.single e 1 - Pi.single e 1) f < ∑ f, (β + Pi.single e 1) f
  rw [sum_add_single, add_tsub_cancel_right]; /-> ⊢ ∑ f, β f < ∑ f, β f + 1 -/ omega

theorem dnv_congr (h : E → R) {a b : (E → ℕ) → R} {α : E → ℕ}
    (hab : ∀ β : E → ℕ, ∑ e, β e < ∑ e, α e → a β = b β) : dnv h a α = dnv h b α := by
  simp only [dnv_apply]
  --> ⊢ ∑ e, h e * (↑(α e) * a (α - Pi.single e 1)) = ∑ e, h e * (↑(α e) * b (α - Pi.single e 1))
  refine Finset.sum_congr rfl fun e _ => ?_
  --> e : E;  x✝ : e ∈ Finset.univ
  --> ⊢ h e * (↑(α e) * a (α - Pi.single e 1)) = h e * (↑(α e) * b (α - Pi.single e 1))
  by_cases he : α e = 0
  --> he : α e = 0
  · simp [he]
  --> he : ¬α e = 0
  · rw [hab _ (sum_sub_single_lt he)]

/-- The sum over all pairings of `α e` legs at each `e`, of the product of `K` over the pairs. -/
def haf (K : Matrix E E R) (α : E → ℕ) : R :=
  if h : ∃ e, α e ≠ 0 then
    ∑ f, K h.choose f * ((α - Pi.single h.choose 1 : E → ℕ) f *
      haf K (α - Pi.single h.choose 1 - Pi.single f 1))
  else 1
termination_by ∑ e, α e
decreasing_by
  --> ⊢ ∑ e, (α - Pi.single h.choose 1 - Pi.single f 1) e < ∑ e, α e
  exact lt_of_le_of_lt (Finset.sum_le_sum fun _ _ => Nat.sub_le _ _) (sum_sub_single_lt h.choose_spec)

variable {K : Matrix E E R}

@[simp] theorem haf_zero : haf K 0 = 1 := by rw [haf]; /-> ⊢ (if h : ∃ e, 0 e ≠ 0 then ∑ f, K h.choose f * (↑((0 - Pi.single h.choose 1) f) * haf K (0 - Pi.single h.choose 1 - Pi.single f 1)) else 1) = 1 -/ simp

theorem exists_haf_eq {α : E → ℕ} (h : α ≠ 0) :
    ∃ e β, α = β + Pi.single e 1 ∧ haf K α = dnv (K e) (haf K) β := by
  have h : ∃ e, α e ≠ 0 := Function.ne_iff.1 h
  obtain ⟨β, hβ⟩ := exists_eq_add_single h.choose_spec
  --> β : E → ℕ;  hβ : α = β + Pi.single h.choose 1
  exact ⟨_, β, hβ, by rw [haf, dif_pos h, dnv_apply, tsub_eq_of_eq_add hβ]⟩

/-- Wick's recursion. -/
theorem up_haf (hK : ∀ e f, K e f = K f e) (e : E) : up e (haf K) = dnv (K e) (haf K) := by
  ext α
  --> α : E → ℕ  ⊢ (up e) (haf K) α = (dnv (K e)) (haf K) α
  induction α using (measure fun α : E → ℕ => ∑ e, α e).wf.induction generalizing e with | _ α ih
  --> ih : ∀ (y : E → ℕ), WellFoundedRelation.rel y α → ∀ (e : E), (up e) (haf K) y = (dnv (K e)) (haf K) y
  obtain ⟨f, β, h1, h2⟩ := exists_haf_eq (K := K) (α := α + Pi.single e 1)
    fun h => by simpa using congrFun h e
  --> f : E;  β : E → ℕ;  h1 : α + Pi.single e 1 = β + Pi.single f 1
  --> h2 : haf K (α + Pi.single e 1) = (dnv (K f)) (haf K) β
  rw [up_apply, h2]
  --> ⊢ (dnv (K f)) (haf K) β = (dnv (K e)) (haf K) α
  rcases eq_or_ne f e with rfl | hf
  --> h1 : α + Pi.single f 1 = β + Pi.single f 1;  h2 : haf K (α + Pi.single f 1) = (dnv (K f)) (haf K) β
  --> ⊢ (dnv (K f)) (haf K) β = (dnv (K f)) (haf K) α
  · rw [add_right_cancel h1]
  --> hf : f ≠ e
  obtain ⟨γ, rfl⟩ := exists_eq_add_single (α := α) (e := f) fun h => by simpa [hf, h] using congrFun h1 f
  --> γ : E → ℕ;  ih : ∀ (y : E → ℕ), WellFoundedRelation.rel y (γ + Pi.single f 1) → …
  --> h1 : γ + Pi.single f 1 + Pi.single e 1 = β + Pi.single f 1
  --> h2 : haf K (γ + Pi.single f 1 + Pi.single e 1) = (dnv (K f)) (haf K) β
  --> ⊢ (dnv (K f)) (haf K) β = (dnv (K e)) (haf K) (γ + Pi.single f 1)
  obtain rfl := add_right_cancel ((add_right_comm _ _ _).trans h1)
  --> h1 : γ + Pi.single f 1 + Pi.single e 1 = γ + Pi.single e 1 + Pi.single f 1
  --> h2 : haf K (γ + Pi.single f 1 + Pi.single e 1) = (dnv (K f)) (haf K) (γ + Pi.single e 1)
  --> ⊢ (dnv (K f)) (haf K) (γ + Pi.single e 1) = (dnv (K e)) (haf K) (γ + Pi.single f 1)
  have h (a b : E) : dnv (K a) (haf K) (γ + Pi.single b 1) =
      dnv (K a) (dnv (K b) (haf K)) γ + K a b * haf K γ := by
    rw [← up_apply b (dnv _ _), up_dnv, Pi.add_apply,
      dnv_congr _ fun β hβ => ih β (Nat.lt_trans hβ (by simp [Finset.sum_add_distrib])) b]
    --> ⊢ (dnv (K a)) ((dnv (K b)) (haf K)) γ + (K a b • haf K) γ = …
    rfl
  rw [h, h, dnv_comm, hK]

theorem haf_add_single (hK : ∀ e f, K e f = K f e) (α : E → ℕ) (e : E) :
    haf K (α + Pi.single e 1) = ∑ f, K e f * (α f * haf K (α - Pi.single f 1)) :=
  (congrFun (up_haf hK e) α).trans (dnv_apply _ _ _)

/-- Wick's recursion has only one solution. -/
theorem eq_haf {a : (E → ℕ) → R} (h : ∀ e, up e a = dnv (K e) a) : a = a 0 • haf K := by
  ext α
  --> α : E → ℕ  ⊢ a α = (a 0 • haf K) α
  induction α using (measure fun α : E → ℕ => ∑ e, α e).wf.induction with | _ α ih
  --> ih : ∀ (y : E → ℕ), WellFoundedRelation.rel y α → a y = (a 0 • haf K) y
  rcases eq_or_ne α 0 with rfl | hα
  --> ih : ∀ (y : E → ℕ), WellFoundedRelation.rel y 0 → a y = (a 0 • haf K) y  ⊢ a 0 = (a 0 • haf K) 0
  · simp
  --> hα : α ≠ 0
  obtain ⟨e, β, rfl, h2⟩ := exists_haf_eq (K := K) hα
  --> e : E;  β : E → ℕ
  --> ih : ∀ (y : E → ℕ), WellFoundedRelation.rel y (β + Pi.single e 1) → a y = (a 0 • haf K) y
  --> hα : β + Pi.single e 1 ≠ 0;  h2 : haf K (β + Pi.single e 1) = (dnv (K e)) (haf K) β
  --> ⊢ a (β + Pi.single e 1) = (a 0 • haf K) (β + Pi.single e 1)
  rw [← up_apply e a, h, dnv_congr _ fun γ hγ => ih γ (Nat.lt_trans hγ (by simp [Finset.sum_add_distrib])),
    map_smul, Pi.smul_apply, Pi.smul_apply, h2]

variable {S : Type*} [CommRing S] (φ : R →+* S)

theorem map_dnv (h : E → R) (a : (E → ℕ) → R) : dnv (φ ∘ h) (φ ∘ a) = φ ∘ dnv h a := by
  ext; /-> x✝ : E → ℕ  ⊢ (dnv (⇑φ ∘ h)) (⇑φ ∘ a) x✝ = (⇑φ ∘ (dnv h) a) x✝ -/ simp [dnv_apply]

theorem map_haf (hK : ∀ e f, K e f = K f e) : haf (K.map φ) = φ ∘ haf K := by
  have := eq_haf (K := K.map φ) (a := φ ∘ haf K) fun e =>
    (congrArg (φ ∘ ·) (up_haf hK e)).trans (map_dnv φ _ _).symm
  --> this : ⇑φ ∘ haf K = (⇑φ ∘ haf K) 0 • haf (K.map ⇑φ)
  simpa using this.symm

end

end LY
end

section -- LY.Temp
/-! Tempered functionals, and their value on a product of even entire functions. -/

namespace LY

open Finset Nat Filter Topology

set_option maxHeartbeats 200000

noncomputable section

variable {E : Type*} [DecidableEq E] [Fintype E] {a : (E → ℕ) → ℂ} {K : Matrix E E ℂ}

def mfac (α : E → ℕ) : ℝ := ∏ e, ((α e)! : ℝ)

theorem mfac_pos (α : E → ℕ) : 0 < mfac α := by unfold mfac; /-> ⊢ 0 < ∏ e, ↑(α e)! -/ positivity

theorem mfac_add_single (α : E → ℕ) (e : E) : mfac (α + Pi.single e 1) = (α e + 1) * mfac α := by
  rw [mfac, mfac, Fintype.prod_eq_mul_prod_compl e, Fintype.prod_eq_mul_prod_compl e, ← mul_assoc]
  --> ⊢ ↑((α + Pi.single e 1) e)! * ∏ i ∈ {e}ᶜ, ↑((α + Pi.single e 1) i)! = (↑(α e) + 1) * ↑(α e)! * ∏ i ∈ {e}ᶜ, ↑(α i)!
  exact congrArg₂ _ (by simp [factorial_succ]) (prod_congr rfl (by simp +contextual))

/-- The squared Fock norm in degree `n`. -/
def fock (n : ℕ) (a : (E → ℕ) → ℂ) : ℝ := ∑ α ∈ piAntidiag univ n, ‖a α‖ ^ 2 / mfac α

theorem fock_nonneg (n : ℕ) (a : (E → ℕ) → ℂ) : 0 ≤ fock n a := by unfold fock mfac; /-> ⊢ 0 ≤ ∑ α ∈ univ.piAntidiag n, ‖a α‖ ^ 2 / ∏ e, ↑(α e)! -/ positivity

theorem sum_piAntidiag_succ (n : ℕ) (e : E) {F : (E → ℕ) → ℝ} (hF : ∀ α, α e = 0 → F α = 0) :
    ∑ α ∈ piAntidiag univ (n + 1), F α = ∑ α ∈ piAntidiag univ n, F (α + Pi.single e 1) := by
  refine (sum_of_injOn (· + Pi.single e 1) (add_left_injective _).injOn (fun α => by simp [sum_add_distrib])
    (fun α h1 h2 => hF α (of_not_not fun h => h2 ?_)) fun _ _ => rfl).symm
  --> α : E → ℕ;  h1 : α ∈ univ.piAntidiag (n + 1)
  --> h2 : α ∉ (fun x => x + Pi.single e 1) '' ↑(univ.piAntidiag n);  h : ¬α e = 0
  --> ⊢ α ∈ (fun x => x + Pi.single e 1) '' ↑(univ.piAntidiag n)
  obtain ⟨β, rfl⟩ := exists_eq_add_single h
  --> β : E → ℕ;  h1 : β + Pi.single e 1 ∈ univ.piAntidiag (n + 1)
  --> h2 : β + Pi.single e 1 ∉ (fun x => x + Pi.single e 1) '' ↑(univ.piAntidiag n)
  --> h : ¬(β + Pi.single e 1) e = 0
  --> ⊢ β + Pi.single e 1 ∈ (fun x => x + Pi.single e 1) '' ↑(univ.piAntidiag n)
  exact ⟨β, by simpa [sum_add_distrib] using h1, rfl⟩

theorem sum_fock_up (n : ℕ) (a : (E → ℕ) → ℂ) : ∑ e, fock n (up e a) = (n + 1) * fock (n + 1) a := by
  have h (e : E) : fock n (up e a) = ∑ α ∈ piAntidiag univ (n + 1), α e * (‖a α‖ ^ 2 / mfac α) := by
    rw [sum_piAntidiag_succ n e (by simp +contextual)]
    --> ⊢ fock n ((up e) a) = ∑ α ∈ univ.piAntidiag n, ↑((α + Pi.single e 1) e) * (‖a (α + Pi.single e 1)‖ ^ 2 / mfac (α + Pi.single e 1))
    exact sum_congr rfl fun α _ => by simp [up_apply, mfac_add_single]; /-> α : E → ℕ;  x✝ : α ∈ univ.piAntidiag n  ⊢ ‖a (α + Pi.single e 1)‖ ^ 2 / mfac α = (↑(α e) + 1) * (‖a (α + Pi.single e 1)‖ ^ 2 / ((↑(α e) + 1) * mfac α)) -/ field_simp
  simp only [h]
  --> ⊢ ∑ x, ∑ α ∈ univ.piAntidiag (n + 1), ↑(α x) * (‖a α‖ ^ 2 / mfac α) = (↑n + 1) * fock (n + 1) a
  rw [sum_comm, fock, mul_sum]
  --> ⊢ ∑ y ∈ univ.piAntidiag (n + 1), ∑ x, ↑(y x) * (‖a y‖ ^ 2 / mfac y) = ∑ i ∈ univ.piAntidiag (n + 1), (↑n + 1) * (‖a i‖ ^ 2 / mfac i)
  exact sum_congr rfl fun α hα => by rw [← sum_mul, ← cast_sum, (mem_piAntidiag.1 hα).1, cast_succ]

theorem sum_fock_dn (n : ℕ) (a : (E → ℕ) → ℂ) :
    ∑ e, fock (n + 1) (dn e a) = (n + Fintype.card E) * fock n a := by
  have h (e : E) : fock (n + 1) (dn e a) = ∑ α ∈ piAntidiag univ n, (α e + 1) * (‖a α‖ ^ 2 / mfac α) := by
    rw [fock, sum_piAntidiag_succ n e (by simp +contextual [dn_apply])]
    --> ⊢ ∑ α ∈ univ.piAntidiag n, ‖(dn e) a (α + Pi.single e 1)‖ ^ 2 / mfac (α + Pi.single e 1) = …
    refine sum_congr rfl fun α _ => ?_
    --> α : E → ℕ;  x✝ : α ∈ univ.piAntidiag n
    --> ⊢ ‖(dn e) a (α + Pi.single e 1)‖ ^ 2 / mfac (α + Pi.single e 1) = (↑(α e) + 1) * (‖a α‖ ^ 2 / mfac α)
    rw [dn_add_single, mfac_add_single, norm_mul, ← cast_succ, Complex.norm_natCast, cast_succ]
    --> ⊢ ((↑(α e) + 1) * ‖a α‖) ^ 2 / ((↑(α e) + 1) * mfac α) = (↑(α e) + 1) * (‖a α‖ ^ 2 / mfac α)
    field_simp
  simp only [h]
  --> ⊢ ∑ x, ∑ α ∈ univ.piAntidiag n, (↑(α x) + 1) * (‖a α‖ ^ 2 / mfac α) = (↑n + ↑(Fintype.card E)) * fock n a
  rw [sum_comm, fock, mul_sum]
  --> ⊢ ∑ y ∈ univ.piAntidiag n, ∑ x, (↑(y x) + 1) * (‖a y‖ ^ 2 / mfac y) = ∑ i ∈ univ.piAntidiag n, (↑n + ↑(Fintype.card E)) * (‖a i‖ ^ 2 / mfac i)
  exact sum_congr rfl fun α hα => by rw [← sum_mul, sum_add_distrib, ← cast_sum, (mem_piAntidiag.1 hα).1]; /-> α : E → ℕ;  hα : α ∈ univ.piAntidiag n  ⊢ (↑n + ∑ x, 1) * (‖a α‖ ^ 2 / mfac α) = (↑n + ↑(Fintype.card E)) * (‖a α‖ ^ 2 / mfac α) -/ simp

/-- Functionals whose Fock norms grow polynomially. -/
def temp (E : Type*) [DecidableEq E] [Fintype E] : Submodule ℂ ((E → ℕ) → ℂ) where
  carrier := {a | ∃ (m : ℕ) (C : ℝ), 0 ≤ C ∧ ∀ n, fock n a ≤ C * (n + 1) ^ m}
  zero_mem' := ⟨0, 0, by simp [fock]⟩
  smul_mem' c a := fun ⟨m, C, hC, h⟩ => ⟨m, ‖c‖ ^ 2 * C, by positivity, fun n => by
    --> ⊢ fock n (c • a) ≤ ‖c‖ ^ 2 * C * (↑n + 1) ^ m
    grw [mul_assoc, ← h n]; /-> ⊢ fock n (c • a) ≤ ‖c‖ ^ 2 * fock n a -/ simp [fock, mul_sum, mul_pow, mul_div_assoc]⟩
  add_mem' {a b} := fun ⟨m, C, hC, h⟩ ⟨k, D, hD, h'⟩ => ⟨m + k, 2 * (C + D), by positivity, fun n => calc
    _ ≤ 2 * (fock n a + fock n b) := by
      simp only [fock, ← sum_add_distrib, mul_sum, ← add_div, ← mul_div_assoc]
      --> ⊢ ∑ α ∈ univ.piAntidiag n, ‖(a + b) α‖ ^ 2 / mfac α ≤ ∑ x ∈ univ.piAntidiag n, 2 * (‖a x‖ ^ 2 + ‖b x‖ ^ 2) / mfac x
      refine sum_le_sum fun α _ => div_le_div_of_nonneg_right ?_ (mfac_pos α).le
      --> α : E → ℕ;  x✝ : α ∈ univ.piAntidiag n  ⊢ ‖(a + b) α‖ ^ 2 ≤ 2 * (‖a α‖ ^ 2 + ‖b α‖ ^ 2)
      grw [Pi.add_apply, norm_add_le, add_sq_le]
    _ ≤ _ := by grw [h n, h' n, mul_assoc, add_mul]; /-> ⊢ 2 * (C * (↑n + 1) ^ m + D * (↑n + 1) ^ k) ≤ 2 * (C * (↑n + 1) ^ (m + k) + D * (↑n + 1) ^ (m + k)) -/ gcongr <;> simp⟩

theorem temp_up (e : E) : a ∈ temp E → up e a ∈ temp E := fun ⟨m, C, hC, h⟩ =>
  ⟨m + 1, C * 2 ^ m, by positivity, fun n => by
    --> ⊢ fock n ((up e) a) ≤ C * 2 ^ m * (↑n + 1) ^ (m + 1)
    refine (single_le_sum (f := fun e => fock n (up e a)) (fun _ _ => fock_nonneg _ _) (mem_univ e)).trans ?_
    --> ⊢ ∑ x, fock n ((up x) a) ≤ C * 2 ^ m * (↑n + 1) ^ (m + 1)
    grw [sum_fock_up, h, show ((n + 1 : ℕ) + 1 : ℝ) ≤ 2 * (n + 1) by norm_cast; omega, mul_pow]
    --> ⊢ (↑n + 1) * (C * (2 ^ m * (↑n + 1) ^ m)) ≤ C * 2 ^ m * (↑n + 1) ^ (m + 1)
    exact le_of_eq (by ring)⟩

theorem temp_dn (e : E) : a ∈ temp E → dn e a ∈ temp E := fun ⟨m, C, hC, h⟩ =>
  ⟨m + 1, C * (Fintype.card E + 1), by positivity, fun n => by
    --> ⊢ fock n ((dn e) a) ≤ C * (↑(Fintype.card E) + 1) * (↑n + 1) ^ (m + 1)
    rcases n with _ | n
    --> ⊢ fock 0 ((dn e) a) ≤ C * (↑(Fintype.card E) + 1) * (↑0 + 1) ^ (m + 1)
    · simp [fock, dn_apply]; /-> ⊢ 0 ≤ C * (↑(Fintype.card E) + 1) -/ positivity
    --> ⊢ fock (n + 1) ((dn e) a) ≤ C * (↑(Fintype.card E) + 1) * (↑(n + 1) + 1) ^ (m + 1)
    refine (single_le_sum (f := fun e => fock _ (dn e a)) (fun _ _ => fock_nonneg _ _) (mem_univ e)).trans ?_
    --> ⊢ ∑ x, fock (n + 1) ((dn x) a) ≤ C * (↑(Fintype.card E) + 1) * (↑(n + 1) + 1) ^ (m + 1)
    grw [sum_fock_dn, h, show (n + Fintype.card E : ℝ) ≤ (Fintype.card E + 1) * (n + 1) by norm_cast; /-> ⊢ n + Fintype.card E ≤ (Fintype.card E + 1) * (n + 1) -/ nlinarith,
      ← n.le_add_right 1]
    --> ⊢ (↑(Fintype.card E) + 1) * (↑n + 1) * (C * (↑n + 1) ^ m) ≤ C * (↑(Fintype.card E) + 1) * (↑n + 1) ^ (m + 1)
    exact le_of_eq (by ring)⟩

theorem temp_dnv (h : E → ℂ) (ha : a ∈ temp E) : dnv h a ∈ temp E :=
  dnv_eq h a ▸ Submodule.sum_mem _ fun e _ => Submodule.smul_mem _ _ (temp_dn e ha)

/-- A complex symmetric contraction. -/
structure Contr (K : Matrix E E ℂ) : Prop where
  symm : ∀ e f, K e f = K f e
  le : ∀ v : E → ℂ, ∑ e, ‖∑ f, K e f * v f‖ ^ 2 ≤ ∑ e, ‖v e‖ ^ 2

theorem Contr.fock_le (hK : Contr K) (n : ℕ) : (n + 1) * fock (n + 1) (haf K) ≤ ∑ e, fock n (dn e (haf K)) := by
  rw [← sum_fock_up]
  --> ⊢ ∑ e, fock n ((up e) (haf K)) ≤ ∑ e, fock n ((dn e) (haf K))
  simp only [fock, sum_comm (s := univ), ← sum_div, up_haf hK.symm, dnv_apply]
  --> ⊢ ∑ x ∈ univ.piAntidiag n, (∑ i, ‖∑ e, K i e * (↑(x e) * haf K (x - Pi.single e 1))‖ ^ 2) / mfac x ≤ ∑ x ∈ univ.piAntidiag n, (∑ i, ‖(dn i) (haf K) x‖ ^ 2) / mfac x
  exact sum_le_sum fun α _ => div_le_div_of_nonneg_right (hK.le _) (mfac_pos α).le

theorem Contr.temp_haf (hK : Contr K) : haf K ∈ temp E := by
  refine ⟨Fintype.card E + 1, 1, zero_le_one, fun n => ?_⟩
  --> n : ℕ  ⊢ fock n (haf K) ≤ 1 * (↑n + 1) ^ (Fintype.card E + 1)
  induction n using twoStepInduction with
  --> ⊢ fock 0 (haf K) ≤ 1 * (↑0 + 1) ^ (Fintype.card E + 1)
  | zero => simp [fock, mfac]
  --> ⊢ fock 1 (haf K) ≤ 1 * (↑1 + 1) ^ (Fintype.card E + 1)
  | one => exact le_trans (b := 0) (by simpa [fock.eq_1 0, dn_apply] using hK.fock_le 0) (by positivity)
  | more n ih _ =>
    --> ih : fock n (haf K) ≤ 1 * (↑n + 1) ^ (Fintype.card E + 1)
    --> a✝ : fock (n + 1) (haf K) ≤ 1 * (↑(n + 1) + 1) ^ (Fintype.card E + 1)
    --> ⊢ fock (n + 2) (haf K) ≤ 1 * (↑(n + 2) + 1) ^ (Fintype.card E + 1)
    refine le_of_mul_le_mul_left ((hK.fock_le _).trans ?_) (by positivity)
    --> ⊢ ∑ e, fock (n + 1) ((dn e) (haf K)) ≤ (↑(n + 1) + 1) * (1 * (↑(n + 2) + 1) ^ (Fintype.card E + 1))
    have h := pow_add_mul_le_add_pow (a := (n + 1 : ℝ)) (b := 2) (by positivity) (by positivity) (Fintype.card E + 1)
    --> h : (↑n + 1) ^ (Fintype.card E + 1) + ↑(Fintype.card E + 1) * (↑n + 1) ^ (Fintype.card E + 1 - 1) * 2 ≤ (↑n + 1 + 2) ^ (Fintype.card E + 1)
    grw [sum_fock_dn, ih, show ((n + 2 : ℕ) + 1 : ℝ) = n + 1 + 2 by push_cast; ring, ← h]
    --> ⊢ (↑n + ↑(Fintype.card E)) * (1 * (↑n + 1) ^ (Fintype.card E + 1)) ≤ (↑(n + 1) + 1) * (1 * ((↑n + 1) ^ (Fintype.card E + 1) + ↑(Fintype.card E + 1) * (↑n + 1) ^ (Fintype.card E + 1 - 1) * 2))
    push_cast
    --> ⊢ … ≤ (↑n + 1 + 1) * (1 * ((↑n + 1) ^ (Fintype.card E + 1) + (↑(Fintype.card E) + 1) * (↑n + 1) ^ Fintype.card E * 2))
    rw [_root_.pow_succ]
    --> ⊢ (↑n + ↑(Fintype.card E)) * (1 * ((↑n + 1) ^ Fintype.card E * (↑n + 1))) ≤ (↑n + 1 + 1) * (1 * ((↑n + 1) ^ Fintype.card E * (↑n + 1) + …))
    have : 0 ≤ (n + 1 : ℝ) ^ Fintype.card E * ((n + 1) * (Fintype.card E + 4) + 2 * (Fintype.card E + 1)) := by positivity
    linarith

/-- `(2 k - 1)‼`. -/
def odf : ℕ → ℕ
  | 0 => 1
  | k + 1 => (2 * k + 1) * odf k

theorem odf_pos (k : ℕ) : 0 < odf k := by induction k <;> simp [odf, *]

theorem factorial_le_odf (k : ℕ) : (2 * k)! ≤ (2 * k + 1) * odf k ^ 2 := by
  induction k with
  --> ⊢ (2 * 0)! ≤ (2 * 0 + 1) * odf 0 ^ 2
  | zero => simp [odf]
  | succ k ih =>
    --> ih : (2 * k)! ≤ (2 * k + 1) * odf k ^ 2  ⊢ (2 * (k + 1))! ≤ (2 * (k + 1) + 1) * odf (k + 1) ^ 2
    grw [mul_succ, factorial_succ, factorial_succ, ih, odf, ← (2 * k + 2).le_add_right 1]
    --> ⊢ (2 * k + 1 + 1) * ((2 * k + 1) * ((2 * k + 1) * odf k ^ 2)) ≤ (2 * k + 2) * ((2 * k + 1) * odf k) ^ 2
    exact le_of_eq (by ring)

theorem hasSum_pi {R : Type*} [RCLike R] {f : E → ℕ → R} {v : E → R} (h : ∀ e, HasSum (f e) (v e)) :
    HasSum (fun α : E → ℕ => ∏ e, f e (α e)) (∏ e, v e) := by
  have h1 : Tendsto (fun n => Fintype.piFinset fun _ : E => range n) atTop atTop :=
    tendsto_atTop_finset_of_monotone (fun _ _ h => Fintype.piFinset_subset _ _ fun _ => range_mono h)
      fun α => ⟨univ.sup α + 1, Fintype.mem_piFinset.2 fun e => mem_range_succ_iff.2 (le_sup (mem_univ e))⟩
  --> h1 : Tendsto (fun n => Fintype.piFinset fun x => range n) atTop atTop
  have h2 : Summable fun α : E → ℕ => ∏ e, f e (α e) := by
    refine .of_norm (summable_of_sum_le (c := ∏ e, ∑' k, ‖f e k‖) (fun _ => norm_nonneg _) fun s => ?_)
    --> s : Finset (E → ℕ)  ⊢ ∑ x ∈ s, ‖∏ e, f e (x e)‖ ≤ ∏ e, ∑' (k : ℕ), ‖f e k‖
    obtain ⟨n, hn⟩ := (h1.eventually_ge_atTop s).exists
    --> n : ℕ;  hn : s ⊆ Fintype.piFinset fun x => range n
    refine (sum_le_sum_of_subset_of_nonneg hn fun _ _ _ => norm_nonneg _).trans ?_
    --> ⊢ ∑ i ∈ Fintype.piFinset fun x => range n, ‖∏ e, f e (i e)‖ ≤ ∏ e, ∑' (k : ℕ), ‖f e k‖
    simp only [norm_prod]
    --> ⊢ ∑ x ∈ Fintype.piFinset fun x => range n, ∏ b, ‖f b (x b)‖ ≤ ∏ e, ∑' (k : ℕ), ‖f e k‖
    rw [← prod_univ_sum _ fun e k => ‖f e k‖]
    --> ⊢ ∏ i, ∑ j ∈ range n, ‖f i j‖ ≤ ∏ e, ∑' (k : ℕ), ‖f e k‖
    exact prod_le_prod (fun _ _ => by positivity) fun e _ => (h e).summable.norm.sum_le_tsum _ (by simp)
  refine h2.hasSum_iff.2 (tendsto_nhds_unique (Tendsto.comp h2.hasSum h1) ?_)
  --> ⊢ Tendsto ((fun s => ∑ b ∈ s, (fun α => ∏ e, f e (α e)) b) ∘ fun n => Fintype.piFinset fun x => range n) atTop (𝓝 (∏ e, v e))
  exact (tendsto_finsetProd _ fun e _ => (h e).tendsto_sum_nat).congr fun n => prod_univ_sum _ _

def term (d : E → ℕ → ℂ) (a : (E → ℕ) → ℂ) (α : E → ℕ) : ℂ := (∏ e, d e (α e) / odf (α e)) * a (2 • α)

/-- The functional `a`, applied to `∏ e, ∑ k, d e k * w e ^ (2 k) / (2 k - 1)‼`. -/
def ev (d : E → ℕ → ℂ) (a : (E → ℕ) → ℂ) : ℂ := ∑' α, term d a α

theorem exists_bound (ha : a ∈ temp E) {r C : ℝ} (h0 : 0 < r) (h1 : r < 1) : ∃ u : (E → ℕ) → ℝ, Summable u ∧
    ∀ d : E → ℕ → ℂ, (∀ e k, ‖d e k‖ ≤ C * r ^ k) → ∀ α, ‖term d a α‖ ≤ u α := by
  obtain ⟨m, B, hB, h⟩ := ha
  --> m : ℕ;  B : ℝ;  hB : 0 ≤ B;  h : ∀ (n : ℕ), fock n a ≤ B * (↑n + 1) ^ m
  have hs : Summable fun k : ℕ => C * r ^ k * (2 * (k + 1)) ^ (m + 1) := by
    have := (summable_pow_mul_geometric_of_norm_lt_one (m + 1) ((Real.norm_of_nonneg h0.le).trans_lt h1)).mul_left
      (C * 2 ^ (m + 1) / r)
    --> this : Summable fun i => C * 2 ^ (m + 1) / r * (↑i ^ (m + 1) * r ^ i)
    rw [← summable_nat_add_iff 1] at this
    --> this : Summable fun n => C * 2 ^ (m + 1) / r * (↑(n + 1) ^ (m + 1) * r ^ (n + 1))
    exact this.congr fun k => by rw [mul_pow, cast_succ]; field_simp; /-> k : ℕ  ⊢ C * r ^ (k + 1) = C * r * r ^ k -/ ring
  have hs := (hasSum_pi fun _ : E => hs.hasSum).summable.mul_left √B
  --> hs : Summable fun i => √B * ∏ e, C * r ^ i e * (2 * (↑(i e) + 1)) ^ (m + 1)
  refine ⟨_, hs, fun d hd α => ?_⟩
  --> d : E → ℕ → ℂ;  hd : ∀ (e : E) (k : ℕ), ‖d e k‖ ≤ C * r ^ k;  α : E → ℕ
  --> ⊢ ‖term d a α‖ ≤ √B * ∏ e, C * r ^ α e * (2 * (↑(α e) + 1)) ^ (m + 1)
  have h2 (s : Finset E) : ∑ e ∈ s, 2 * α e + 1 ≤ ∏ e ∈ s, (2 * α e + 1) := by
    induction s using cons_induction with
    --> ⊢ ∑ e ∈ ∅, 2 * α e + 1 ≤ ∏ e ∈ ∅, (2 * α e + 1)
    | empty => simp
    --> e : E;  h✝ : e ∉ s;  ih : ∑ e ∈ s, 2 * α e + 1 ≤ ∏ e ∈ s, (2 * α e + 1)
    --> ⊢ ∑ e ∈ cons e s h✝, 2 * α e + 1 ≤ ∏ e ∈ cons e s h✝, (2 * α e + 1)
    | cons e s _ ih => grw [sum_cons, prod_cons, ← ih]; /-> ⊢ 2 * α e + ∑ x ∈ s, 2 * α x + 1 ≤ (2 * α e + 1) * (∑ e ∈ s, 2 * α e + 1) -/ nlinarith [(α e * ∑ e ∈ s, 2 * α e).zero_le]
  have h3 : ‖a (2 • α)‖ ≤ √B * (∏ e, (2 * (α e + 1)) ^ (m + 1) * odf (α e) : ℕ) := by
    have h4 := single_le_sum (f := fun α => ‖a α‖ ^ 2 / mfac α) (s := piAntidiag univ (∑ e, 2 * α e)) (a := 2 • α)
      (fun α _ => div_nonneg (by positivity) (mfac_pos α).le) (by simp)
    --> h4 : ‖a (2 • α)‖ ^ 2 / mfac (2 • α) ≤ ∑ x ∈ univ.piAntidiag (∑ e, 2 * α e), ‖a x‖ ^ 2 / mfac x
    refine le_of_sq_le_sq (((div_le_iff₀ (mfac_pos _)).1 (h4.trans (h _))).trans ?_) (by positivity)
    --> ⊢ B * (↑(∑ e, 2 * α e) + 1) ^ m * mfac (2 • α) ≤ (√B * ↑(∏ e, (2 * (α e + 1)) ^ (m + 1) * odf (α e))) ^ 2
    rw [mul_pow, Real.sq_sqrt hB, mul_assoc, mfac]
    --> ⊢ B * ((↑(∑ e, 2 * α e) + 1) ^ m * ∏ e, ↑((2 • α) e)!) ≤ B * ↑(∏ e, (2 * (α e + 1)) ^ (m + 1) * odf (α e)) ^ 2
    refine mul_le_mul_of_nonneg_left ?_ hB
    --> ⊢ (↑(∑ e, 2 * α e) + 1) ^ m * ∏ e, ↑((2 • α) e)! ≤ ↑(∏ e, (2 * (α e + 1)) ^ (m + 1) * odf (α e)) ^ 2
    norm_cast
    --> ⊢ (∑ e, 2 * α e + 1) ^ m * ∏ i, ((2 • α) i)! ≤ (∏ e, (2 * (α e + 1)) ^ (m + 1) * odf (α e)) ^ 2
    grw [h2, ← prod_pow, ← prod_pow, ← prod_mul_distrib]
    --> ⊢ ∏ x, (2 * α x + 1) ^ m * ((2 • α) x)! ≤ ∏ x, ((2 * (α x + 1)) ^ (m + 1) * odf (α x)) ^ 2
    refine prod_le_prod' fun e _ => ?_
    --> e : E;  x✝ : e ∈ univ
    --> ⊢ (2 * α e + 1) ^ m * ((2 • α) e)! ≤ ((2 * (α e + 1)) ^ (m + 1) * odf (α e)) ^ 2
    grw [Pi.smul_apply, smul_eq_mul, factorial_le_odf, ← mul_assoc, ← _root_.pow_succ, mul_pow _ _ 2,
      ← Nat.le_self_pow two_ne_zero (_ ^ (m + 1))]
    --> ⊢ (2 * α e + 1) ^ (m + 1) * odf (α e) ^ 2 ≤ (2 * (α e + 1)) ^ (m + 1) * odf (α e) ^ 2
    gcongr; /-> ⊢ 2 * α e + 1 ≤ 2 * (α e + 1) -/ omega
  rw [term, norm_mul, norm_prod]
  --> ⊢ (∏ b, ‖d b (α b) / ↑(odf (α b))‖) * ‖a (2 • α)‖ ≤ √B * ∏ e, C * r ^ α e * (2 * (↑(α e) + 1)) ^ (m + 1)
  grw [h3, mul_left_comm, cast_prod, ← prod_mul_distrib]
  --> ⊢ √B * ∏ x, ‖d x (α x) / ↑(odf (α x))‖ * ↑((2 * (α x + 1)) ^ (m + 1) * odf (α x)) ≤ …
  refine mul_le_mul_of_nonneg_left (prod_le_prod (fun _ _ => by positivity) fun e _ => ?_) (by positivity)
  --> e : E;  x✝ : e ∈ univ  ⊢ ‖d e (α e) / ↑(odf (α e))‖ * ↑((2 * (α e + 1)) ^ (m + 1) * odf (α e)) ≤ …
  have := odf_pos (α e)
  --> this : 0 < odf (α e)
  grw [norm_div, hd, Complex.norm_natCast]
  --> ⊢ C * r ^ α e / ↑(odf (α e)) * … ≤ …
  exact le_of_eq (by push_cast; /-> ⊢ C * r ^ α e / ↑(odf (α e)) * ((2 * (↑(α e) + 1)) ^ (m + 1) * ↑(odf (α e))) = … -/ field_simp)

/-- Geometric decay. -/
def Geo (d : E → ℕ → ℂ) : Prop := ∃ r C : ℝ, 0 < r ∧ r < 1 ∧ ∀ e k, ‖d e k‖ ≤ C * r ^ k

variable {d : E → ℕ → ℂ}

theorem Geo.hasSum (hd : Geo d) (ha : a ∈ temp E) : HasSum (term d a) (ev d a) := by
  obtain ⟨r, C, h0, h1, hd⟩ := hd
  --> r C : ℝ;  h0 : 0 < r;  h1 : r < 1;  hd : ∀ (e : E) (k : ℕ), ‖d e k‖ ≤ C * r ^ k
  obtain ⟨u, hu, h⟩ := exists_bound ha (C := C) h0 h1
  --> u : (E → ℕ) → ℝ;  hu : Summable u
  --> h : ∀ (d : E → ℕ → ℂ), (∀ (e : E) (k : ℕ), ‖d e k‖ ≤ C * r ^ k) → ∀ (α : E → ℕ), ‖term d a α‖ ≤ u α
  exact (hu.of_norm_bounded (h d hd)).hasSum

theorem ev_smul (c : ℂ) (a : (E → ℕ) → ℂ) : ev d (c • a) = c * ev d a :=
  (tsum_congr fun _ => mul_left_comm _ _ _).trans tsum_mul_left

theorem Geo.ev_add (hd : Geo d) {b : (E → ℕ) → ℂ} (ha : a ∈ temp E) (hb : b ∈ temp E) :
    ev d (a + b) = ev d a + ev d b :=
  (tsum_congr fun _ => mul_add _ _ _).trans ((hd.hasSum ha).add (hd.hasSum hb)).tsum_eq

theorem Geo.ev_dnv (hd : Geo d) (h : E → ℂ) (ha : a ∈ temp E) : ev d (dnv h a) = ∑ e, h e * ev d (dn e a) :=
  ((hasSum_sum fun e _ => (hd.hasSum (temp_dn e ha)).mul_left (h e)).congr_fun fun α => by
    --> ⊢ term d ((dnv h) a) α = ∑ i, h i * term d ((dn i) a) α
    rw [term, dnv_apply, mul_sum]
    --> ⊢ ∑ i, (∏ e, d e (α e) / ↑(odf (α e))) * (h i * (↑((2 • α) i) * a (2 • α - Pi.single i 1))) = ∑ i, h i * term d ((dn i) a) α
    exact sum_congr rfl fun _ _ => mul_left_comm _ _ _).tsum_eq

end

end LY
end

section -- LY.Series
/-! Power series in one complex variable. -/

namespace LY

open PowerSeries Metric Filter Topology

noncomputable section

/-- The series `p` converges to `f` on the open disc of radius `R`. -/
def Rep (R : ℝ) (p : ℂ⟦X⟧) (f : ℂ → ℂ) : Prop := ∀ z, ‖z‖ < R → HasSum (fun k => coeff k p * z ^ k) (f z)

variable {R r M : ℝ} {p q : ℂ⟦X⟧} {f g : ℂ → ℂ} {z : ℂ}

theorem le_of_forall_lt_radius {F : ℝ → ℝ} (hR : 0 < R) (hF : ContinuousAt F R)
    (h : ∀ r, 0 < r → r < R → F r ≤ M) : F R ≤ M :=
  le_of_tendsto (hF.tendsto.mono_left (nhdsWithin_le_nhds (s := Set.Iio R)))
    (mem_of_superset (Ioo_mem_nhdsLT hR) fun r hr => h r hr.1 hr.2)

theorem hasSum_linear_geometric (h0 : 0 ≤ r) (h : r < 1) :
    HasSum (fun k : ℕ => (k + 1) * r ^ k) (1 / (1 - r) ^ 2) := by
  simpa using hasSum_choose_mul_geometric_of_norm_lt_one 1 ((Real.norm_of_nonneg h0).trans_lt h)

theorem norm_term_le (hR : 0 < R) {a : ℂ} {k : ℕ} (h : ‖a‖ * R ^ k ≤ M * (k + 1)) (z : ℂ) :
    ‖a * z ^ k‖ ≤ M * ((k + 1) * (‖z‖ / R) ^ k) := by
  grw [← mul_assoc, ← h]
  --> ⊢ ‖a * z ^ k‖ ≤ ‖a‖ * R ^ k * (‖z‖ / R) ^ k
  rw [norm_mul, norm_pow, div_pow]
  --> ⊢ ‖a‖ * ‖z‖ ^ k ≤ ‖a‖ * R ^ k * (‖z‖ ^ k / R ^ k)
  exact le_of_eq (by field_simp)

theorem rep_of_bound (hR : 0 < R) (h : ∀ k, ‖coeff k p‖ * R ^ k ≤ M * (k + 1)) :
    Rep R p fun z => ∑' k, coeff k p * z ^ k := fun z hz =>
  (((hasSum_linear_geometric (by positivity) ((div_lt_one hR).2 hz)).summable.mul_left M).of_norm_bounded
    fun k => norm_term_le hR (h k) z).hasSum

theorem exists_rep (hf : DifferentiableOn ℂ f (ball 0 R)) : ∃ p, Rep R p f :=
  ⟨mk fun k => iteratedDeriv k f 0 / k.factorial, fun z hz =>
    (Complex.hasSum_taylorSeries_on_ball hf (mem_ball_zero_iff.2 hz)).congr_fun fun k => by simp; /-> ⊢ iteratedDeriv k f 0 / ↑k.factorial * z ^ k = (↑k.factorial)⁻¹ * (z ^ k * iteratedDeriv k f 0) -/ ring⟩

namespace Rep

theorem congr (h : Rep R p f) (hp : p = q) (hf : ∀ z, ‖z‖ < R → f z = g z) : Rep R q g :=
  fun z hz => hp ▸ hf z hz ▸ h z hz

theorem mono (h : Rep R p f) (hr : r ≤ R) : Rep r p f := fun z hz => h z (hz.trans_le hr)

theorem poly (P : Polynomial ℂ) : Rep R P P.eval := fun z _ => by
  --> ⊢ HasSum (fun k => (coeff k) ↑P * z ^ k) ((fun x => Polynomial.eval x P) z)
  simp only [Polynomial.coeff_coe, P.eval_eq_sum]
  --> ⊢ HasSum (fun k => P.coeff k * z ^ k) (P.sum fun e a => a * z ^ e)
  exact hasSum_sum_of_ne_finset_zero (by simp +contextual)

theorem const (c : ℂ) : Rep R (C c) fun _ => c := by simpa using poly (.C c)

theorem var : Rep R X fun z => z := by simpa using poly .X

theorem add (h : Rep R p f) (h' : Rep R q g) : Rep R (p + q) fun z => f z + g z := fun z hz => by
  --> ⊢ HasSum (fun k => (coeff k) (p + q) * z ^ k) ((fun z => f z + g z) z)
  simpa only [map_add, add_mul] using (h z hz).add (h' z hz)

theorem sub (h : Rep R p f) (h' : Rep R q g) : Rep R (p - q) fun z => f z - g z := fun z hz => by
  --> ⊢ HasSum (fun k => (coeff k) (p - q) * z ^ k) ((fun z => f z - g z) z)
  simpa only [map_sub, sub_mul] using (h z hz).sub (h' z hz)

theorem sum {ι : Type*} (s : Finset ι) {p : ι → ℂ⟦X⟧} {f : ι → ℂ → ℂ} (h : ∀ i, Rep R (p i) (f i)) :
    Rep R (∑ i ∈ s, p i) fun z => ∑ i ∈ s, f i z := fun z hz => by
  --> ⊢ HasSum (fun k => (coeff k) (∑ i ∈ s, p i) * z ^ k) ((fun z => ∑ i ∈ s, f i z) z)
  simpa only [map_sum, Finset.sum_mul] using hasSum_sum fun i _ => h i z hz

theorem mul (h : Rep R p f) (h' : Rep R q g) : Rep R (p * q) fun z => f z * g z := fun z hz => by
  --> ⊢ HasSum (fun k => (coeff k) (p * q) * z ^ k) ((fun z => f z * g z) z)
  have := hasSum_sum_range_mul_of_summable_norm (h z hz).summable.norm (h' z hz).summable.norm
  --> this : HasSum (fun n => ∑ k ∈ Finset.range (n + 1), (coeff k) p * z ^ k * ((coeff (n - k)) q * z ^ (n - k))) ((∑' (n : ℕ), (coeff n) p * z ^ n) * ∑' (n : ℕ), (coeff n) q * z ^ n)
  rw [(h z hz).tsum_eq, (h' z hz).tsum_eq] at this
  --> this : HasSum … (f z * g z)
  refine this.congr_fun fun n => ?_
  --> n : ℕ
  --> ⊢ (coeff n) (p * q) * z ^ n = ∑ k ∈ Finset.range (n + 1), (coeff k) p * z ^ k * ((coeff (n - k)) q * z ^ (n - k))
  rw [coeff_mul, Finset.Nat.sum_antidiagonal_eq_sum_range_succ_mk, Finset.sum_mul]
  --> ⊢ ∑ i ∈ Finset.range n.succ, (coeff (i, n - i).1) p * (coeff (i, n - i).2) q * z ^ n = …
  refine Finset.sum_congr rfl fun k hk => ?_
  --> k : ℕ;  hk : k ∈ Finset.range (n + 1)  ⊢ (coeff (k, n - k).1) p * (coeff (k, n - k).2) q * z ^ n = …
  rw [← pow_mul_pow_sub z (Finset.mem_range_succ_iff.1 hk)]; /-> ⊢ … * (z ^ k * z ^ (n - k)) = … -/ ring

theorem summable_norm (h : Rep R p f) (h0 : 0 ≤ r) (hr : r < R) : Summable fun k => ‖coeff k p‖ * r ^ k := by
  have := (h r (by simpa [abs_of_nonneg h0])).summable.norm
  --> this : Summable fun x => ‖(coeff x) p * ↑r ^ x‖
  simpa [abs_of_nonneg h0] using this

theorem diff_aux (h : Rep R p f) (hz : ‖z‖ < R) : DifferentiableAt ℂ f z ∧
    HasSum (fun k => deriv (fun z => coeff k p * z ^ k) z) (deriv f z) := by
  obtain ⟨r, h1, h2⟩ := exists_between hz
  --> r : ℝ;  h1 : ‖z‖ < r;  h2 : r < R
  have hs := h.summable_norm ((norm_nonneg z).trans h1.le) h2
  --> hs : Summable fun k => ‖(coeff k) p‖ * r ^ k
  have hb (k : ℕ) (w : ℂ) (hw : w ∈ ball 0 r) : ‖coeff k p * w ^ k‖ ≤ ‖coeff k p‖ * r ^ k := by
    grw [norm_mul, norm_pow, (mem_ball_zero_iff.1 hw).le]
  have he : (fun z => ∑' k, coeff k p * z ^ k) =ᶠ[𝓝 z] f :=
    (continuous_norm.continuousAt.eventually_lt_const hz).mono fun w hw => (h w hw).tsum_eq
  have hm := mem_ball_zero_iff.2 h1
  --> hm : z ∈ ball 0 r
  rw [← he.deriv_eq, ← he.differentiableAt_iff]
  --> ⊢ DifferentiableAt ℂ (fun z => ∑' (k : ℕ), (coeff k) p * z ^ k) z ∧ HasSum … (deriv (fun z => ∑' (k : ℕ), (coeff k) p * z ^ k) z)
  exact ⟨(Complex.differentiableOn_tsum_of_summable_norm hs (by fun_prop) isOpen_ball hb).differentiableAt
    (isOpen_ball.mem_nhds hm), Complex.hasSum_deriv_of_summable_norm hs (by fun_prop) isOpen_ball hb hm⟩

theorem diffAt (h : Rep R p f) (hz : ‖z‖ < R) : DifferentiableAt ℂ f z := (h.diff_aux hz).1

theorem diffOn (h : Rep R p f) : DifferentiableOn ℂ f (ball 0 R) :=
  fun _ hz => (h.diffAt (mem_ball_zero_iff.1 hz)).differentiableWithinAt

protected theorem deriv (h : Rep R p f) : Rep R (derivative ℂ p) (deriv f) := fun z hz => by
  --> ⊢ HasSum (fun k => (coeff k) ((d⁄dX ℂ) p) * z ^ k) (deriv f z)
  simpa [coeff_derivative, mul_assoc] using (hasSum_nat_add_iff' 1).2 (h.diff_aux hz).2

theorem zero (h : Rep R p f) (hR : 0 < R) : f 0 = coeff 0 p :=
  ((h 0 (by simpa)).unique (hasSum_single 0 (by simp +contextual))).trans (by simp)

theorem iteratedDeriv_eq (h : Rep R p f) (hR : 0 < R) (k : ℕ) :
    iteratedDeriv k f 0 = k.factorial * coeff k p := by
  induction k generalizing p f with
  --> ⊢ iteratedDeriv 0 f 0 = ↑(Nat.factorial 0) * (coeff 0) p
  | zero => simp [h.zero hR]
  --> ih : ∀ {p : ℂ⟦X⟧} {f : ℂ → ℂ}, Rep R p f → iteratedDeriv k f 0 = ↑k.factorial * (coeff k) p
  --> ⊢ iteratedDeriv (k + 1) f 0 = ↑(k + 1).factorial * (coeff (k + 1)) p
  | succ k ih => rw [iteratedDeriv_succ', ih h.deriv, coeff_derivative, k.factorial_succ]; push_cast; /-> ⊢ ↑k.factorial * ((coeff (k + 1)) p * (↑k + 1)) = (↑k + 1) * ↑k.factorial * (coeff (k + 1)) p -/ ring

theorem norm_coeff_le (h : Rep R p f) (hR : 0 < R) (hM : ∀ z, ‖z‖ < R → ‖f z‖ ≤ M) (k : ℕ) :
    ‖coeff k p‖ * R ^ k ≤ M := by
  refine le_of_forall_lt_radius (F := fun r => ‖coeff k p‖ * r ^ k) hR (by fun_prop) fun r h0 hr => ?_
  --> r : ℝ;  h0 : 0 < r;  hr : r < R  ⊢ ‖(coeff k) p‖ * r ^ k ≤ M
  have := Complex.norm_iteratedDeriv_le_of_forall_mem_sphere_norm_le k h0
    (h.diffOn.diffContOnCl_ball (closedBall_subset_ball hr))
    fun z hz => hM z ((mem_sphere_zero_iff_norm.1 hz).trans_lt hr)
  --> this : ‖iteratedDeriv k f 0‖ ≤ ↑k.factorial * M / r ^ k
  rw [h.iteratedDeriv_eq hR, norm_mul, Complex.norm_natCast] at this
  --> this : ↑k.factorial * ‖(coeff k) p‖ ≤ ↑k.factorial * M / r ^ k
  field_simp at this
  --> this : ‖(coeff k) p‖ * r ^ k ≤ M
  exact this

theorem unique (h : Rep R p f) (h' : Rep R q g) (hR : 0 < R) (hf : ∀ z, ‖z‖ < R → f z = g z) : p = q := by
  ext k
  --> k : ℕ  ⊢ (coeff k) p = (coeff k) q
  simpa [k.factorial_ne_zero] using
    ((h.congr rfl hf).iteratedDeriv_eq hR k).symm.trans (h'.iteratedDeriv_eq hR k)

theorem eq (h : Rep R p f) (h' : Rep R q g) (hp : p = q) (hz : ‖z‖ < R) : f z = g z :=
  (h z hz).unique (hp ▸ h' z hz)

theorem scale (h : Rep R p f) (hr : 0 < r) : Rep (R / r) (rescale (r : ℂ) p) fun z => f (r * z) :=
  fun z hz => (h _ (by simpa [abs_of_pos hr] using (lt_div_iff₀' hr).1 hz)).congr_fun fun k => by
    --> ⊢ (coeff k) ((rescale ↑r) p) * z ^ k = (coeff k) p * (↑r * z) ^ k
    rw [coeff_rescale]; /-> ⊢ ↑r ^ k * (coeff k) p * z ^ k = (coeff k) p * (↑r * z) ^ k -/ ring

/-- A normally convergent sum can be expanded term by term. -/
theorem tsum {ι : Type*} {p : ι → ℂ⟦X⟧} {f : ι → ℂ → ℂ} (h : ∀ i, Rep 1 (p i) (f i)) {u : ι → ℝ}
    (hu : Summable u) (hf : ∀ i z, ‖z‖ < 1 → ‖f i z‖ ≤ u i) :
    ∃ q, Rep 1 q (fun z => ∑' i, f i z) ∧ ∀ k, HasSum (fun i => coeff k (p i)) (coeff k q) := by
  have hf' (i z) (hz : z ∈ ball 0 1) := hf i z (mem_ball_zero_iff.1 hz)
  --> hf' : ∀ (i : ι), ∀ z ∈ ball 0 1, ‖f i z‖ ≤ u i
  obtain ⟨q, hq⟩ := exists_rep
    (Complex.differentiableOn_tsum_of_summable_norm hu (fun i => (h i).diffOn) isOpen_ball hf')
  --> q : ℂ⟦X⟧;  hq : Rep 1 q fun w => ∑' (i : ι), f i w
  refine ⟨q, hq, fun k => nhds_basis_closedBall.tendsto_right_iff.2 fun ε hε => ?_⟩
  --> k : ℕ;  ε : ℝ;  hε : 0 < ε
  --> ⊢ ∀ᶠ (x : Finset ι) in (SummationFilter.unconditional ι).filter, ∑ b ∈ x, (fun i => (coeff k) (p i)) b ∈ closedBall ((coeff k) q) ε
  filter_upwards [Metric.tendstoUniformlyOn_iff.1 (tendstoUniformlyOn_tsum hu hf') ε hε] with s hs
  --> s : Finset ι;  hs : ∀ x ∈ ball 0 1, dist (∑' (n : ι), f n x) (∑ n ∈ s, f n x) < ε
  --> ⊢ ∑ b ∈ s, (coeff k) (p b) ∈ closedBall ((coeff k) q) ε
  have := (hq.sub (sum s h)).norm_coeff_le one_pos (M := ε)
    (fun z hz => by simpa only [dist_eq_norm] using (hs z (mem_ball_zero_iff.2 hz)).le) k
  --> this : ‖(coeff k) (q - ∑ i ∈ s, p i)‖ * 1 ^ k ≤ ε
  simpa [dist_eq_norm'] using this

end Rep

/-- `v` is the average of `f` over the unit circle. -/
def Avg (f : ℂ → ℂ) (v : ℂ) : Prop := CircleIntegrable f 0 1 ∧ Real.circleAverage f 0 1 = v

namespace Avg

open ComplexConjugate

variable {v w τ : ℂ}

theorem congr (h : Avg f v) (hf : ∀ z, ‖z‖ = 1 → f z = g z) (hv : v = w) : Avg g w := by
  have : Set.EqOn f g (sphere 0 |1|) := fun z hz => hf z (by simpa using hz)
  exact ⟨(circleIntegrable_congr this).1 h.1, by rw [← Real.circleAverage_congr_sphere this, h.2, hv]⟩

theorem add (h : Avg f v) (h' : Avg g w) : Avg (fun z => f z + g z) (v + w) :=
  ⟨h.1.add h'.1, by rw [Real.circleAverage_fun_add h.1 h'.1, h.2, h'.2]⟩

theorem sum {ι : Type*} (s : Finset ι) {f : ι → ℂ → ℂ} {v : ι → ℂ} (h : ∀ i, Avg (f i) (v i)) :
    Avg (fun z => ∑ i ∈ s, f i z) (∑ i ∈ s, v i) := by
  induction s using Finset.cons_induction with
  --> ⊢ Avg (fun z => ∑ i ∈ ∅, f i z) (∑ i ∈ ∅, v i)
  | empty => simp [Avg, Real.circleAverage_const]
  --> i : ι;  h✝ : i ∉ s;  ih : Avg (fun z => ∑ i ∈ s, f i z) (∑ i ∈ s, v i)
  --> ⊢ Avg (fun z => ∑ i ∈ Finset.cons i s h✝, f i z) (∑ i ∈ Finset.cons i s h✝, v i)
  | cons i s _ ih => simpa only [Finset.sum_cons] using (h i).add ih

theorem map (h : Avg f v) (L : ℂ →L[ℝ] ℂ) : Avg (fun z => L (f z)) (L v) :=
  ⟨⟨L.integrable_comp h.1.1, L.integrable_comp h.1.2⟩, h.2 ▸ L.circleAverage_comp_comm h.1⟩

theorem const_mul (h : Avg f v) (c : ℂ) : Avg (fun z => c * f z) (c * v) := h.map (.mul ℝ ℂ c)

theorem cauchy (hg : DifferentiableOn ℂ g (closedBall 0 1)) (hτ : ‖τ‖ < 1) :
    Avg (fun z => z / (z - τ) * g z) (g τ) := by
  constructor
  --> ⊢ CircleIntegrable (fun z => z / (z - τ) * g z) 0 1
  · refine ContinuousOn.circleIntegrable zero_le_one (.mul (.div (by fun_prop) (by fun_prop) fun z hz h => ?_)
      (hg.continuousOn.mono sphere_subset_closedBall))
    --> z : ℂ;  hz : z ∈ sphere 0 1;  h : z - τ = 0  ⊢ False
    exact hτ.ne (by simpa [sub_eq_zero.1 h] using hz)
  --> ⊢ Real.circleAverage (fun z => z / (z - τ) * g z) 0 1 = g τ
  · have := DiffContOnCl.circleAverage_smul_div (R := 1) (c := 0) (w := τ)
      (hg.diffContOnCl_ball (by simp)) (by simpa)
    --> this : Real.circleAverage (fun z => ((z - 0) / (z - τ)) • g z) 0 1 = g τ
    simpa using this

theorem mean (hg : DifferentiableOn ℂ g (closedBall 0 1)) : Avg g (g 0) :=
  (cauchy hg (τ := 0) (by simp)).congr (fun z hz => by simp [ne_zero_of_norm_ne_zero (hz ▸ one_ne_zero)]) rfl

theorem herglotz (hg : DifferentiableOn ℂ g (closedBall 0 1)) (hτ : ‖τ‖ < 1) (c : ℂ) :
    Avg (fun z => (2 * (c * (z / (z - τ))).re : ℝ) * g z) (c * g τ + conj c * g 0) := by
  have h (z : ℂ) (hz : ‖z‖ ≤ 1) : 1 - z * conj τ ≠ 0 := fun h =>
    (mul_lt_one_of_nonneg_of_lt_one_right hz (norm_nonneg _) hτ).ne'
      (by simpa using congrArg norm (sub_eq_zero.1 h))
  refine (((cauchy hg hτ).const_mul c).add ((mean (hg.fun_div (by fun_prop)
    fun z hz => h z (mem_closedBall_zero_iff.1 hz))).const_mul (conj c))).congr (fun z hz => ?_) (by simp)
  --> z : ℂ;  hz : ‖z‖ = 1
  --> ⊢ c * (z / (z - τ) * g z) + (starRingEnd ℂ) c * (g z / (1 - z * (starRingEnd ℂ) τ)) = ↑(2 * (c * (z / (z - τ))).re) * g z
  have := h z hz.le
  --> this : 1 - z * (starRingEnd ℂ) τ ≠ 0
  have := ne_zero_of_norm_ne_zero (hz ▸ one_ne_zero)
  --> this : z ≠ 0
  rw [← Complex.add_conj, map_mul, map_div₀, map_sub, ← Complex.inv_eq_conj hz]
  --> ⊢ … = (c * (z / (z - τ)) + (starRingEnd ℂ) c * (z⁻¹ / (z⁻¹ - (starRingEnd ℂ) τ))) * g z
  field_simp

theorem norm_le {k : ℂ → ℝ} {a : ℝ} (h1 : Avg (fun z => k z) a) (h : Avg (fun z => k z * g z) v)
    (hk : ∀ z, ‖z‖ = 1 → 0 ≤ k z) (hg : ∀ z, ‖z‖ = 1 → ‖g z‖ ≤ M) : ‖v‖ ≤ a * M := by
  have h2 : Real.circleAverage k 0 1 = a := (Complex.reCLM.circleAverage_comp_comm h1.1).trans (congrArg _ h1.2)
  have h3 : CircleIntegrable k 0 1 := ⟨h1.1.1.re, h1.1.2.re⟩
  rw [← h.2, ← h2, Real.circleAverage_def, Real.circleAverage_def, norm_smul_of_nonneg (by positivity),
    smul_eq_mul, mul_assoc, ← intervalIntegral.integral_mul_const]
  --> ⊢ (2 * Real.pi)⁻¹ * ‖∫ (θ : ℝ) in 0..2 * Real.pi, ↑(k (circleMap 0 1 θ)) * g (circleMap 0 1 θ)‖ ≤ (2 * Real.pi)⁻¹ * ∫ (x : ℝ) in 0..2 * Real.pi, k (circleMap 0 1 x) * M
  gcongr
  --> ⊢ ‖∫ (θ : ℝ) in 0..2 * Real.pi, ↑(k (circleMap 0 1 θ)) * g (circleMap 0 1 θ)‖ ≤ ∫ (x : ℝ) in 0..2 * Real.pi, k (circleMap 0 1 x) * M
  refine intervalIntegral.norm_integral_le_of_norm_le (by positivity) (.of_forall fun t _ => ?_)
    (IntervalIntegrable.mul_const h3 M)
  --> t : ℝ;  x✝ : t ∈ Set.Ioc 0 (2 * Real.pi)
  --> ⊢ ‖↑(k (circleMap 0 1 t)) * g (circleMap 0 1 t)‖ ≤ k (circleMap 0 1 t) * M
  have hz : ‖circleMap 0 1 t‖ = 1 := by simp
  exact norm_mul_le_of_le (Complex.norm_of_nonneg (hk _ hz)).le (hg _ hz)

end Avg

theorem half_lt_re_div {a b : ℂ} (h : ‖b‖ < ‖a‖) : 1 / 2 < (a / (a + b)).re := by
  have h0 : a + b ≠ 0 := fun h' => h.ne (by rw [eq_neg_of_add_eq_zero_left h', norm_neg])
  have := pow_lt_pow_left₀ h (norm_nonneg _) two_ne_zero
  --> this : ‖b‖ ^ 2 < ‖a‖ ^ 2
  rw [Complex.div_re, ← add_div, lt_div_iff₀ (Complex.normSq_pos.2 h0)]
  --> ⊢ 1 / 2 * Complex.normSq (a + b) < a.re * (a + b).re + a.im * (a + b).im
  simp only [Complex.sq_norm, Complex.normSq_apply, Complex.add_re, Complex.add_im] at this ⊢
  --> this : b.re * b.re + b.im * b.im < a.re * a.re + a.im * a.im
  --> ⊢ 1 / 2 * ((a.re + b.re) * (a.re + b.re) + (a.im + b.im) * (a.im + b.im)) < a.re * (a.re + b.re) + a.im * (a.im + b.im)
  linarith

/-- Herglotz's theorem for a finite combination of point evaluations. -/
theorem herglotz {J : Type*} [Fintype J] {c τ : J → ℂ} (hτ : ∀ j, ‖τ j‖ < 1) (hc : ∑ j, c j = 1) {ε : ℝ}
    (hε : ∀ z, ‖z‖ = 1 → 1 + ε ≤ 2 * (∑ j, c j / (1 + z * τ j)).re)
    (hg : ∀ z, ‖z‖ < 1 → DifferentiableAt ℂ g z) (hM : ∀ z, ‖z‖ < 1 → ‖g z‖ ≤ M) :
    ‖∑ j, c j * g (τ j) - ε * g 0‖ ≤ (1 - ε) * M := by
  have hP (g : ℂ → ℂ) (hg : DifferentiableOn ℂ g (closedBall 0 1)) :
      Avg (fun z => (2 * (∑ j, c j / (1 + -z⁻¹ * τ j)).re - (1 + ε) : ℝ) * g z)
        (∑ j, c j * g (τ j) - ε * g 0) := by
    refine ((Avg.sum .univ fun j => Avg.herglotz hg (hτ j) (c j)).add
      ((Avg.mean hg).const_mul (-(1 + ε)))).congr (fun z hz => ?_) ?_
    --> z : ℂ;  hz : ‖z‖ = 1  ⊢ ∑ i, ↑(2 * (c i * (z / (z - τ i))).re) * g z + -(1 + ↑ε) * g z = …
    · have := ne_zero_of_norm_ne_zero (hz ▸ one_ne_zero)
      --> this : z ≠ 0
      have h (j : J) : c j * (z / (z - τ j)) = c j / (1 + -z⁻¹ * τ j) := by field_simp; /-> ⊢ c j / (z - τ j) = c j / (z + -τ j) -/ ring
      simp [h, ← Finset.sum_mul, ← Finset.mul_sum]; /-> ⊢ (2 * ∑ i, ↑(c i / (1 + -(z⁻¹ * τ i))).re) * g z + (-↑ε + -1) * g z = (2 * ∑ i, ↑(c i / (1 + -(z⁻¹ * τ i))).re - (1 + ↑ε)) * g z -/ ring
    --> ⊢ ∑ i, (c i * g (τ i) + (starRingEnd ℂ) (c i) * g 0) + -(1 + ↑ε) * g 0 = ∑ j, c j * g (τ j) - ↑ε * g 0
    · rw [Finset.sum_add_distrib, ← Finset.sum_mul, ← map_sum, hc, map_one]; /-> ⊢ ∑ x, c x * g (τ x) + 1 * g 0 + -(1 + ↑ε) * g 0 = ∑ j, c j * g (τ j) - ↑ε * g 0 -/ ring
  have hcont (j : J) : ContinuousAt (fun r : ℝ => g (r * τ j)) 1 :=
    (hg _ (by simpa using hτ j)).continuousAt.comp' (by fun_prop)
  have := le_of_forall_lt_radius (M := (1 - ε) * M) (F := fun r => ‖∑ j, c j * g (r * τ j) - ε * g 0‖) one_pos
    (ContinuousAt.sub (tendsto_finsetSum _ fun j _ => (hcont j).const_mul _) continuousAt_const).norm
    fun r hr hr' => by
      --> r : ℝ;  hr : 0 < r;  hr' : r < 1  ⊢ ‖∑ j, c j * g (↑r * τ j) - ↑ε * g 0‖ ≤ (1 - ε) * M
      have hz (z : ℂ) (hz : ‖z‖ ≤ 1) : ‖r * z‖ < 1 := by
        grw [norm_mul, hz]; /-> ⊢ ‖↑r‖ * 1 < 1 -/ simpa [abs_of_pos hr]
      have := Avg.norm_le (a := 1 - ε) ((hP (fun _ => 1) (by fun_prop)).congr (fun _ _ => mul_one _) (by simp [hc]))
        (hP (fun z => g (r * z)) fun z h =>
          ((hg _ (hz z (mem_closedBall_zero_iff.1 h))).comp z (by fun_prop)).differentiableWithinAt)
        (fun z h => sub_nonneg.2 (hε _ (by simpa))) fun z h => hM _ (hz z h.le)
      --> this : ‖∑ j, c j * g (↑r * τ j) - ↑ε * g (↑r * 0)‖ ≤ (1 - ε) * M
      simpa using this
  --> this : ‖∑ j, c j * g (↑1 * τ j) - ↑ε * g 0‖ ≤ (1 - ε) * M
  simpa using this

end

end LY
end

section -- LY.HeatBath
/-! The Lee–Yang theorem for finite mixtures of Gaussians: one-site positivity, then Doeblin's argument. -/

namespace LY

open Metric Filter Topology Function ComplexConjugate

set_option maxHeartbeats 200000

noncomputable section

/-- The one-site Gaussian partition function. -/
def bb (x : ℂ) : ℂ := (1 + x) ^ (-1 / 2 : ℂ)

variable {x s z : ℂ}

theorem add_ne_zero_of_norm_lt {a b : ℂ} (h : ‖b‖ < ‖a‖) : a + b ≠ 0 :=
  fun h' => h.ne (by rw [eq_neg_of_add_eq_zero_left h', norm_neg])

theorem one_add_ne_zero (h : ‖x‖ < 1) : 1 + x ≠ 0 := add_ne_zero_of_norm_lt (by simpa)

theorem norm_mul_lt (hs : ‖s‖ ≤ 1) {r : ℝ} (h : ‖x‖ < r) : ‖s * x‖ < r :=
  (norm_mul_le_of_le hs le_rfl).trans_lt (by rwa [one_mul])

@[simp] theorem bb_zero : bb 0 = 1 := by simp [bb]

theorem bb_sq (x : ℂ) : bb x ^ 2 = (1 + x)⁻¹ := by
  rw [bb, ← Complex.cpow_nat_mul, ← Complex.cpow_neg_one]; /-> ⊢ (1 + x) ^ (↑2 * (-1 / 2)) = (1 + x) ^ (-1) -/ norm_num

theorem half_le_norm_bb (h : ‖x‖ < 1) : 1 / 2 ≤ ‖bb x‖ := by
  refine le_of_sq_le_sq ?_ (norm_nonneg _)
  --> ⊢ (1 / 2) ^ 2 ≤ ‖bb x‖ ^ 2
  rw [← norm_pow, bb_sq, norm_inv, le_inv_comm₀ (by norm_num) (norm_pos_iff.2 (one_add_ne_zero h))]
  --> ⊢ ‖1 + x‖ ≤ ((1 / 2) ^ 2)⁻¹
  exact (norm_add_le_of_le norm_one.le h.le).trans (by norm_num)

theorem hasDerivAt_bb (h : ‖x‖ < 1) : HasDerivAt bb (-(bb x / (1 + x)) / 2) x :=
  (((hasDerivAt_id' x).const_add 1).cpow_const (Complex.mem_slitPlane_of_norm_lt_one h)).congr_deriv (by
    --> ⊢ -1 / 2 * (1 + x) ^ (-1 / 2 - 1) * 1 = -(bb x / (1 + x)) / 2
    rw [Complex.cpow_sub _ _ (one_add_ne_zero h), Complex.cpow_one, bb]; /-> ⊢ -1 / 2 * ((1 + x) ^ (-1 / 2) / (1 + x)) * 1 = -((1 + x) ^ (-1 / 2) / (1 + x)) / 2 -/ ring)

theorem exists_inward {A B : ℂ} (h : ‖B‖ < ‖A‖) (hs : ‖s‖ ≤ 1) (hz : ‖z‖ = 1) :
    ∃ δ : ℝ, 0 < δ ∧ ‖s + δ * ((z - s) * (A + s * B) / (A + z * B))‖ ≤ 1 := by
  rcases eq_or_ne z s with rfl | hzs
  --> hs : ‖z‖ ≤ 1  ⊢ ∃ δ, 0 < δ ∧ ‖z + ↑δ * ((z - z) * (A + z * B) / (A + z * B))‖ ≤ 1
  · exact ⟨1, one_pos, by simpa⟩
  --> hzs : z ≠ s
  generalize hv : (z - s) * (A + s * B) / (A + z * B) = v
  --> v : ℂ;  hv : (z - s) * (A + s * B) / (A + z * B) = v  ⊢ ∃ δ, 0 < δ ∧ ‖s + ↑δ * v‖ ≤ 1
  refine ((eventually_mem_nhdsWithin (a := (0 : ℝ)) (s := Set.Ioi 0)).and (eventually_nhdsWithin_iff.2 ?_)).exists
  --> ⊢ ∀ᶠ (x : ℝ) in 𝓝 0, x ∈ Set.Ioi 0 → ‖s + ↑x * v‖ ≤ 1
  rcases hs.lt_or_eq with hs | hs
  --> hs : ‖s‖ < 1
  · exact (ContinuousAt.eventually_lt (f := fun δ : ℝ => ‖s + δ * v‖) (g := fun _ => 1) (by fun_prop)
      (by fun_prop) (by simpa)).mono fun _ h _ => h.le
  --> hs : ‖s‖ = 1
  have h1 := norm_mul_lt hz.le h
  --> h1 : ‖z * B‖ < ‖A‖
  have h2 : s * conj v + conj (s * conj v) =
      (z - s) * conj (z - s) * (1 - (A / (A + z * B) + conj (A / (A + z * B)))) := by
    have := ne_zero_of_norm_ne_zero (hz ▸ one_ne_zero)
    --> this : z ≠ 0
    have := ne_zero_of_norm_ne_zero (hs ▸ one_ne_zero)
    --> this : s ≠ 0
    have := add_ne_zero_of_norm_lt h1
    --> this : A + z * B ≠ 0
    rw [show v = (z - s) / z * (s + (z - s) * (A / (A + z * B))) by rw [← hv]; field_simp; /-> ⊢ z * (A + s * B) = s * (A + z * B) + (z - s) * A -/ ring]
    --> ⊢ s * (starRingEnd ℂ) ((z - s) / z * (s + (z - s) * (A / (A + z * B)))) + (starRingEnd ℂ) (s * (starRingEnd ℂ) ((z - s) / z * (s + (z - s) * (A / (A + z * B))))) = …
    generalize A / (A + z * B) = w
    --> w : ℂ
    --> ⊢ s * (starRingEnd ℂ) ((z - s) / z * (s + (z - s) * w)) + (starRingEnd ℂ) (s * (starRingEnd ℂ) ((z - s) / z * (s + (z - s) * w))) = (z - s) * (starRingEnd ℂ) (z - s) * (1 - (w + (starRingEnd ℂ) w))
    simp only [map_mul, map_div₀, map_sub, map_add, Complex.conj_conj]
    --> ⊢ s * (((starRingEnd ℂ) z - (starRingEnd ℂ) s) / (starRingEnd ℂ) z * ((starRingEnd ℂ) s + ((starRingEnd ℂ) z - (starRingEnd ℂ) s) * (starRingEnd ℂ) w)) + (starRingEnd ℂ) s * ((z - s) / z * (s + (z - s) * w)) = (z - s) * ((starRingEnd ℂ) z - (starRingEnd ℂ) s) * (1 - (w + (starRingEnd ℂ) w))
    rw [← Complex.inv_eq_conj hz, ← Complex.inv_eq_conj hs]
    --> ⊢ s * ((z⁻¹ - s⁻¹) / z⁻¹ * (s⁻¹ + (z⁻¹ - s⁻¹) * (starRingEnd ℂ) w)) + s⁻¹ * ((z - s) / z * (s + (z - s) * w)) = (z - s) * (z⁻¹ - s⁻¹) * (1 - (w + (starRingEnd ℂ) w))
    field_simp; /-> ⊢ (s - z) * (z + (s - z) * (starRingEnd ℂ) w) + (z - s) * (s + (z - s) * w) = (s - z) * (z - s) * (1 - (w + (starRingEnd ℂ) w)) -/ ring
  rw [Complex.add_conj, Complex.add_conj, Complex.mul_conj] at h2
  --> h2 : ↑(2 * (s * (starRingEnd ℂ) v).re) = ↑(Complex.normSq (z - s)) * (1 - ↑(2 * (A / (A + z * B)).re))
  norm_cast at h2
  --> h2 : 2 * (s * (starRingEnd ℂ) v).re = Complex.normSq (z - s) * (1 - 2 * (A / (A + z * B)).re)
  have h3 := mul_lt_mul_of_pos_left (half_lt_re_div h1) (Complex.normSq_pos.2 (sub_ne_zero.2 hzs))
  --> h3 : Complex.normSq (z - s) * (1 / 2) < Complex.normSq (z - s) * (A / (A + z * B)).re
  refine (ContinuousAt.eventually_lt (f := fun δ : ℝ => δ * v.normSq) (g := fun _ => -2 * (s * conj v).re)
    (by fun_prop) (by fun_prop) (by linarith)).mono fun δ h (hδ : 0 < δ) => ?_
  --> δ : ℝ;  h : δ * Complex.normSq v < -2 * (s * (starRingEnd ℂ) v).re;  hδ : 0 < δ  ⊢ ‖s + ↑δ * v‖ ≤ 1
  refine le_of_sq_le_sq ?_ zero_le_one
  --> ⊢ ‖s + ↑δ * v‖ ^ 2 ≤ 1 ^ 2
  rw [← hs, Complex.sq_norm, Complex.sq_norm, Complex.normSq_add, map_mul, map_mul, Complex.conj_ofReal,
    mul_left_comm, Complex.re_ofReal_mul, Complex.normSq_ofReal]
  --> ⊢ Complex.normSq s + δ * δ * Complex.normSq v + 2 * (δ * (s * (starRingEnd ℂ) v).re) ≤ Complex.normSq s
  linarith [mul_lt_mul_of_pos_left h hδ]

theorem exists_lt_re {p : ℂ → ℂ} (hz : ‖z‖ = 1) (h : ∀ s, ‖s‖ ≤ 1 → ∃ p' A B : ℂ, HasDerivAt p p' s ∧ ‖B‖ < ‖A‖ ∧
    p s = A / (A + z * B) + (2 : ℝ) * (p' * ((z - s) * (A + s * B) / (A + z * B)))) (hx : ‖x‖ ≤ 1) :
    1 / 2 < (p x).re := by
  obtain ⟨s, hs, hm⟩ := (isCompact_closedBall (0 : ℂ) 1).exists_isMinOn (f := fun s => (p s).re) ⟨0, by simp⟩
    (Complex.continuous_re.comp_continuousOn fun s hs => by
      --> s : ℂ;  hs : s ∈ closedBall 0 1  ⊢ ContinuousWithinAt p (closedBall 0 1) s
      obtain ⟨_, _, _, h, _⟩ := h s (mem_closedBall_zero_iff.1 hs)
      --> h : HasDerivAt p w✝² s
      --> right✝ : ‖w✝‖ < ‖w✝¹‖ ∧ p s = w✝¹ / (w✝¹ + z * w✝) + ↑2 * (w✝² * ((z - s) * (w✝¹ + s * w✝) / (w✝¹ + z * w✝)))
      exact h.continuousAt.continuousWithinAt)
  --> s : ℂ;  hs : s ∈ closedBall 0 1;  hm : IsMinOn (fun s => (p s).re) (closedBall 0 1) s
  refine lt_of_lt_of_le (b := (p s).re) ?_ (hm (mem_closedBall_zero_iff.2 hx))
  --> ⊢ 1 / 2 < (p s).re
  obtain ⟨p', A, B, h1, h2, h3⟩ := h s (mem_closedBall_zero_iff.1 hs)
  --> p' A B : ℂ;  h1 : HasDerivAt p p' s;  h2 : ‖B‖ < ‖A‖
  --> h3 : p s = A / (A + z * B) + ↑2 * (p' * ((z - s) * (A + s * B) / (A + z * B)))
  obtain ⟨δ, hδ, h4⟩ := exists_inward h2 (mem_closedBall_zero_iff.1 hs) hz
  --> δ : ℝ;  hδ : 0 < δ;  h4 : ‖s + ↑δ * ((z - s) * (A + s * B) / (A + z * B))‖ ≤ 1
  generalize (z - s) * (A + s * B) / (A + z * B) = v at h3 h4
  --> v : ℂ;  h3 : p s = A / (A + z * B) + ↑2 * (p' * v);  h4 : ‖s + ↑δ * v‖ ≤ 1
  have h5 : 0 ≤ (p' * (δ * v)).re := hm.localize.hasFDerivWithinAt_nonneg
    (Complex.reCLM.hasFDerivAt.comp s h1.complexToReal_fderiv).hasFDerivWithinAt
    (mem_posTangentConeAt_of_segment_subset ((convex_closedBall _ _).segment_subset hs
      (mem_closedBall_zero_iff.2 h4)))
  rw [mul_left_comm, Complex.re_ofReal_mul, mul_nonneg_iff_of_pos_left hδ] at h5
  --> h5 : 0 ≤ (p' * v).re
  rw [h3, Complex.add_re, Complex.re_ofReal_mul]
  --> ⊢ 1 / 2 < (A / (A + z * B)).re + 2 * (p' * v).re
  linarith [half_lt_re_div (norm_mul_lt hz.le h2)]

variable {J : Type*} [Fintype J] {τ : J → ℂ}

/-- A normalised finite mixture whose reflection is a strict contraction. -/
structure Mix (c τ : J → ℂ) : Prop where
  node : ∀ j, ‖τ j‖ < 1
  total : ∑ j, c j = 1
  lt : ∀ s, ‖s‖ ≤ 1 →
    ‖∑ j, c j * (τ j * (bb (s * τ j) / (1 + s * τ j)))‖ < ‖∑ j, c j * (bb (s * τ j) / (1 + s * τ j))‖

/-- The weights of the heat bath in the cavity `s`. -/
def bath (c τ : J → ℂ) (j : J) (s : ℂ) : ℂ := c j * bb (s * τ j) / ∑ i, c i * bb (s * τ i)

namespace Mix

variable {c : J → ℂ} (h : Mix c τ)
include h

theorem sum_eq (hs : ‖s‖ ≤ 1) : ∑ j, c j * bb (s * τ j) =
    ∑ j, c j * (bb (s * τ j) / (1 + s * τ j)) + s * ∑ j, c j * (τ j * (bb (s * τ j) / (1 + s * τ j))) := by
  rw [Finset.mul_sum, ← Finset.sum_add_distrib]
  --> ⊢ ∑ j, c j * bb (s * τ j) = ∑ x, (c x * (bb (s * τ x) / (1 + s * τ x)) + s * (c x * (τ x * (bb (s * τ x) / (1 + s * τ x)))))
  refine Finset.sum_congr rfl fun j _ => ?_
  --> j : J;  x✝ : j ∈ Finset.univ
  --> ⊢ c j * bb (s * τ j) = c j * (bb (s * τ j) / (1 + s * τ j)) + s * (c j * (τ j * (bb (s * τ j) / (1 + s * τ j))))
  have := one_add_ne_zero (norm_mul_lt hs (h.node j))
  --> this : 1 + s * τ j ≠ 0
  field_simp

theorem sum_ne (hs : ‖s‖ ≤ 1) : ∑ j, c j * bb (s * τ j) ≠ 0 :=
  h.sum_eq hs ▸ add_ne_zero_of_norm_lt (norm_mul_lt hs (h.lt s hs))

theorem sum_bath (hs : ‖s‖ ≤ 1) : ∑ j, bath c τ j s = 1 :=
  (Finset.sum_div _ _ _).symm.trans (div_self (h.sum_ne hs))

theorem hasDerivAt (hs : ‖s‖ ≤ 1) (j : J) :
    HasDerivAt (fun s => c j * bb (s * τ j)) (c j * (-(bb (s * τ j) / (1 + s * τ j)) / 2 * τ j)) s :=
  ((hasDerivAt_bb (norm_mul_lt hs (h.node j))).comp s (hasDerivAt_mul_const _)).const_mul _

theorem diff_bath (hs : ‖s‖ ≤ 1) (j : J) : DifferentiableAt ℂ (bath c τ j) s :=
  ((h.hasDerivAt hs j).fun_div (.fun_sum fun i _ => h.hasDerivAt hs i) (h.sum_ne hs)).differentiableAt

theorem half_lt (hs : ‖s‖ ≤ 1) (hz : ‖z‖ = 1) : 1 / 2 < (∑ j, bath c τ j s / (1 + z * τ j)).re := by
  simp only [bath, div_right_comm _ (∑ _, _ : ℂ), ← Finset.sum_div]
  --> ⊢ 1 / 2 < ((∑ i, c i * bb (s * τ i) / (1 + z * τ i)) / ∑ i, c i * bb (s * τ i)).re
  refine exists_lt_re (p := fun s => (∑ j, c j * bb (s * τ j) / (1 + z * τ j)) / ∑ j, c j * bb (s * τ j)) hz
    (fun s hs => ⟨_, _, _, (HasDerivAt.fun_sum fun j _ => (h.hasDerivAt hs j).div_const _).fun_div
      (.fun_sum fun i _ => h.hasDerivAt hs i) (h.sum_ne hs), h.lt s hs, ?_⟩) hs
  --> hs✝ : ‖s✝‖ ≤ 1  ⊢ (long)
  have key {N N' D D' A B : ℂ} (h0 : D ≠ 0) (h1 : A + z * B ≠ 0) (h2 : D = A + s * B) (h3 : D' = -1 / 2 * B)
      (h4 : N = A + 2 * (z - s) * N') : N / D =
      A / (A + z * B) + (2 : ℝ) * ((N' * D - N * D') / D ^ 2 * ((z - s) * (A + s * B) / (A + z * B))) := by
    subst h2 h3 h4; push_cast; field_simp; /-> h0 : A + s * B ≠ 0  ⊢ (A + 2 * (z - s) * N') * (A + z * B) = A * (A + s * B) + (z - s) * (2 * N' * (A + s * B) - -((A + 2 * (z - s) * N') * B)) -/ ring
  refine key (h.sum_ne hs) (add_ne_zero_of_norm_lt (norm_mul_lt hz.le (h.lt s hs))) (h.sum_eq hs) ?_ ?_
  --> ⊢ ∑ i, c i * (-(bb (s * τ i) / (1 + s * τ i)) / 2 * τ i) = -1 / 2 * ∑ j, c j * (τ j * (bb (s * τ j) / (1 + s * τ j)))
  · rw [Finset.mul_sum]
    --> ⊢ … = ∑ i, -1 / 2 * (c i * (τ i * (bb (s * τ i) / (1 + s * τ i))))
    exact Finset.sum_congr rfl fun j _ => by ring
  --> ⊢ ∑ j, c j * bb (s * τ j) / (1 + z * τ j) = ∑ j, c j * (bb (s * τ j) / (1 + s * τ j)) + 2 * (z - s) * ∑ i, c i * (-(bb (s * τ i) / (1 + s * τ i)) / 2 * τ i) / (1 + z * τ i)
  · rw [Finset.mul_sum, ← Finset.sum_add_distrib]
    --> ⊢ … = ∑ x, (c x * (bb (s * τ x) / (1 + s * τ x)) + 2 * (z - s) * (c x * (-(bb (s * τ x) / (1 + s * τ x)) / 2 * τ x) / (1 + z * τ x)))
    refine Finset.sum_congr rfl fun j _ => ?_
    --> j : J;  x✝ : j ∈ Finset.univ
    --> ⊢ c j * bb (s * τ j) / (1 + z * τ j) = c j * (bb (s * τ j) / (1 + s * τ j)) + 2 * (z - s) * (c j * (-(bb (s * τ j) / (1 + s * τ j)) / 2 * τ j) / (1 + z * τ j))
    have h1 := one_add_ne_zero (norm_mul_lt hs (h.node j))
    --> h1 : 1 + s * τ j ≠ 0
    have h2 := one_add_ne_zero (norm_mul_lt hz.le (h.node j))
    --> h2 : 1 + z * τ j ≠ 0
    generalize ha : 1 + s * τ j = a, hb : 1 + z * τ j = b at h1 h2
    --> a b : ℂ;  ha : 1 + s * τ j = a;  hb : 1 + z * τ j = b;  h1 : a ≠ 0;  h2 : b ≠ 0
    --> ⊢ c j * bb (s * τ j) / b = c j * (bb (s * τ j) / a) + 2 * (z - s) * (c j * (-(bb (s * τ j) / a) / 2 * τ j) / b)
    field_simp; rw [← ha, ← hb]; /-> ⊢ c j * bb (s * τ j) * (1 + s * τ j) = c j * bb (s * τ j) * (1 + z * τ j + -(τ j * (z - s))) -/ ring

/-- The heat bath is a contraction with an atom at `0`. -/
theorem doeblin : ∃ ε : ℝ, 0 < ε ∧ ε < 1 ∧ ∀ s, ‖s‖ ≤ 1 → ∀ (g : ℂ → ℂ) (M : ℝ),
    (∀ z, ‖z‖ < 1 → DifferentiableAt ℂ g z) → (∀ z, ‖z‖ < 1 → ‖g z‖ ≤ M) →
    ‖∑ j, bath c τ j s * g (τ j) - ε * g 0‖ ≤ (1 - ε) * M := by
  have hc (j : J) : ContinuousOn (fun p : ℂ × ℂ => bath c τ j p.1 / (1 + p.2 * τ j))
      (closedBall 0 1 ×ˢ sphere 0 1) := continuousOn_of_forall_continuousAt fun p hp => by
    --> j : J;  p : ℂ × ℂ;  hp : p ∈ closedBall 0 1 ×ˢ sphere 0 1
    --> ⊢ ContinuousAt (fun p => bath c τ j p.1 / (1 + p.2 * τ j)) p
    have := (h.diff_bath (mem_closedBall_zero_iff.1 hp.1) j).continuousAt
    --> this : ContinuousAt (bath c τ j) p.1
    exact .div₀ (by fun_prop) (by fun_prop)
      (one_add_ne_zero (norm_mul_lt (mem_sphere_zero_iff_norm.1 hp.2).le (h.node j)))
  have hc' := Complex.continuous_re.comp_continuousOn' (continuousOn_finsetSum .univ fun j _ => hc j)
  --> hc' : ContinuousOn (fun x => (∑ i, bath c τ i x.1 / (1 + x.2 * τ i)).re) (closedBall 0 1 ×ˢ sphere 0 1)
  obtain ⟨a, ha, h1⟩ := ((isCompact_closedBall (0 : ℂ) 1).prod (isCompact_sphere (0 : ℂ) 1)).exists_forall_le'
    hc' (a := 1 / 2) fun p hp => h.half_lt (by simpa using hp.1) (by simpa using hp.2)
  --> a : ℝ;  ha : 1 / 2 < a
  --> h1 : ∀ b ∈ closedBall 0 1 ×ˢ sphere 0 1, a ≤ (∑ i, bath c τ i b.1 / (1 + b.2 * τ i)).re
  obtain ⟨ε, h0, hε⟩ := exists_between (lt_min one_pos (sub_pos.2 ha))
  --> ε : ℝ;  h0 : 0 < ε;  hε : ε < min 1 (a - 1 / 2)
  rw [lt_min_iff] at hε
  --> hε : ε < 1 ∧ ε < a - 1 / 2
  refine ⟨ε, h0, hε.1, fun s hs g M => herglotz (c := fun j => bath c τ j s) h.node (h.sum_bath hs) fun z hz => ?_⟩
  --> s : ℂ;  hs : ‖s‖ ≤ 1;  g : ℂ → ℂ;  M : ℝ;  z : ℂ;  hz : ‖z‖ = 1
  --> ⊢ 1 + ε ≤ 2 * (∑ j, bath c τ j s / (1 + z * τ j)).re
  have := h1 (s, z) ⟨by simpa, by simpa⟩
  --> this : a ≤ (∑ i, bath c τ i (s, z).1 / (1 + (s, z).2 * τ i)).re
  dsimp only at this
  --> this : a ≤ (∑ i, bath c τ i s / (1 + z * τ i)).re
  generalize Complex.re _ = y at this ⊢
  --> y : ℝ;  this : a ≤ y  ⊢ 1 + ε ≤ 2 * y
  linarith

end Mix

variable {E : Type*}

/-- The open unit polydisc. -/
def InD (t : E → ℂ) : Prop := ∀ e, ‖t e‖ < 1

theorem InD.zero : InD (0 : E → ℂ) := by simp [InD]

variable [DecidableEq E] {t : E → ℂ}

theorem InD.update (ht : InD t) (e : E) (hx : ‖x‖ < 1) : InD (update t e x) := fun f => by
  --> ⊢ ‖Function.update t e x f‖ < 1
  rw [update_apply]; /-> ⊢ ‖if f = e then x else t f‖ < 1 -/ split <;> [exact hx; exact ht f]

/-- Separately holomorphic on the polydisc. -/
def Hol (g : (E → ℂ) → ℂ) : Prop := ∀ t, InD t → ∀ e x, ‖x‖ < 1 → DifferentiableAt ℂ (fun u => g (update t e u)) x

namespace Hol

variable {f g : (E → ℂ) → ℂ}

theorem const (c : ℂ) : Hol fun _ : E → ℂ => c := fun _ _ _ _ _ => differentiableAt_const c

theorem add (hf : Hol f) (hg : Hol g) : Hol fun t => f t + g t :=
  fun t ht e x hx => (hf t ht e x hx).add (hg t ht e x hx)

theorem sub (hf : Hol f) (hg : Hol g) : Hol fun t => f t - g t :=
  fun t ht e x hx => (hf t ht e x hx).sub (hg t ht e x hx)

theorem mul (hf : Hol f) (hg : Hol g) : Hol fun t => f t * g t :=
  fun t ht e x hx => (hf t ht e x hx).mul (hg t ht e x hx)

theorem sum {f : J → (E → ℂ) → ℂ} (hf : ∀ j, Hol (f j)) : Hol fun t => ∑ j, f j t :=
  fun t ht e x hx => .fun_sum fun j _ => hf j t ht e x hx

theorem comp (hf : Hol f) {F : ℂ → ℂ} (hF : ∀ t, InD t → DifferentiableAt ℂ F (f t)) : Hol fun t => F (f t) :=
  fun t ht e x hx => (hF _ (ht.update e hx)).fun_comp' x (hf t ht e x hx)

theorem div (hf : Hol f) (hg : Hol g) (h : ∀ t, InD t → g t ≠ 0) : Hol fun t => f t / g t :=
  hf.mul (hg.comp fun t ht => differentiableAt_inv (h t ht))

theorem update (hf : Hol f) (e : E) (hz : ‖z‖ < 1) : Hol fun t => f (update t e z) := fun t ht e' x hx => by
  --> ⊢ DifferentiableAt ℂ (fun u => (fun t => f (Function.update t e z)) (Function.update t e' u)) x
  rcases eq_or_ne e' e with rfl | h
  --> ⊢ DifferentiableAt ℂ (fun u => (fun t => f (Function.update t e' z)) (Function.update t e' u)) x
  · simp
  --> h : e' ≠ e
  · simpa only [update_comm h] using hf _ (ht.update e hz) e' x hx

end Hol

/-- `Φ` depends on each variable like `det (1 + K t) ^ (-1 / 2)`, for a contraction `K`. -/
def Passive (Φ : (E → ℂ) → ℂ) : Prop := ∀ e, ∃ s, Hol s ∧ ∀ t, InD t → ‖s (update t e 0)‖ ≤ 1 ∧
  ∀ u, ‖u‖ < 1 → Φ (update t e u) = Φ (update t e 0) * bb (s (update t e 0) * u)

variable [Fintype E] {c : E → J → ℂ} {Φ g : (E → ℂ) → ℂ}

def mixSum (c : E → J → ℂ) (τ : J → ℂ) (F : (E → ℂ) → ℂ) : ℂ := ∑ j : E → J, (∏ e, c e (j e)) * F (τ ∘ j)

theorem mixSum_affine (a b : ℂ) : mixSum c τ (fun t => Φ t * (a * g t + b)) =
    a * mixSum c τ (fun t => Φ t * g t) + b * mixSum c τ Φ := by
  simp only [mixSum, Finset.mul_sum, ← Finset.sum_add_distrib]
  --> ⊢ ∑ x, (∏ e, c e (x e)) * (Φ (τ ∘ x) * (a * g (τ ∘ x) + b)) = ∑ x, (a * ((∏ e, c e (x e)) * (Φ (τ ∘ x) * g (τ ∘ x))) + b * ((∏ e, c e (x e)) * Φ (τ ∘ x)))
  exact Finset.sum_congr rfl fun _ _ => by ring

variable (h : ∀ e, Mix (c e) τ)
include h

theorem mixSum_congr {F G : (E → ℂ) → ℂ} (hF : ∀ t, InD t → F t = G t) : mixSum c τ F = mixSum c τ G :=
  Finset.sum_congr rfl fun _ _ => congrArg _ (hF _ fun e => (h e).node _)

theorem mixSum_one : mixSum c τ (fun _ => 1) = 1 := by
  simp [mixSum, ← Fintype.prod_sum, fun e => (h e).total]

theorem mixSum_update (F : (E → ℂ) → ℂ) (e : E) :
    mixSum c τ F = mixSum c τ fun t => ∑ i, c e i * F (update t e (τ i)) := by
  rw [← mul_one (mixSum c τ F), ← (h e).total, mixSum, mixSum, Finset.sum_mul]
  --> ⊢ ∑ i, (∏ e, c e (i e)) * F (τ ∘ i) * ∑ j, c e j = ∑ j, (∏ e, c e (j e)) * ∑ i, c e i * F (update (τ ∘ j) e (τ i))
  simp only [Finset.mul_sum, ← Fintype.sum_prod_type']
  --> ⊢ ∑ x, (∏ e, c e (x.1 e)) * F (τ ∘ x.1) * c e x.2 = ∑ x, (∏ e, c e (x.1 e)) * (c e x.2 * F (update (τ ∘ x.1) e (τ x.2)))
  refine Fintype.sum_bijective (fun p => (update p.1 e p.2, p.1 e)) (Involutive.bijective fun _ => by simp) _ _
    fun p => ?_
  --> p : (E → J) × J
  --> ⊢ (∏ e, c e (p.1 e)) * F (τ ∘ p.1) * c e p.2 = (∏ e_1, c e_1 ((update p.1 e p.2, p.1 e).1 e_1)) * (c e (update p.1 e p.2, p.1 e).2 * F (update (τ ∘ (update p.1 e p.2, p.1 e).1) e (τ (update p.1 e p.2, p.1 e).2)))
  simp only [← comp_update, update_idem, update_eq_self, apply_update c]
  --> ⊢ … = (∏ x, update (fun k => c k (p.1 k)) e (c e p.2) x) * (c e (p.1 e) * F (τ ∘ p.1))
  rw [Finset.prod_update_of_mem (Finset.mem_univ e), Fintype.prod_eq_mul_prod_compl e, Finset.compl_eq_univ_sdiff]
  --> ⊢ (c e (p.1 e) * ∏ i ∈ Finset.univ \ {e}, c i (p.1 i)) * F (τ ∘ p.1) * c e p.2 = (c e p.2 * ∏ x ∈ Finset.univ \ {e}, c x (p.1 x)) * (c e (p.1 e) * F (τ ∘ p.1))
  ring

theorem exists_sweep (hΦ : Passive Φ) (S : Finset E) : ∃ η : ℝ, 0 < η ∧ η ≤ 1 ∧ ∀ (g : (E → ℂ) → ℂ) (M : ℝ),
    Hol g → (∀ t, InD t → ‖g t‖ ≤ M) → ∃ G, Hol G ∧ (∀ t, InD t → ‖G t‖ ≤ (1 - η) * M) ∧
    Hol (fun t => g (S.piecewise 0 t)) ∧
    mixSum c τ (fun t => Φ t * g t) = mixSum c τ fun t => Φ t * (G t + η * g (S.piecewise 0 t)) := by
  induction S using Finset.induction with
  --> ⊢ ∃ η, 0 < η ∧ η ≤ 1 ∧ ∀ (g : (E → ℂ) → ℂ) (M : ℝ), Hol g → (∀ (t : E → ℂ), InD t → ‖g t‖ ≤ M) → ∃ G, Hol G ∧ … ∧ (Hol fun t => g (∅.piecewise 0 t)) ∧ (mixSum c τ fun t => Φ t * g t) = mixSum c τ fun t => Φ t * (G t + ↑η * g (∅.piecewise 0 t))
  | empty => exact ⟨1, one_pos, le_rfl, fun g M hg _ => ⟨_, .const 0, by simpa⟩⟩
  | insert e S _ ih =>
    --> e : E;  a✝ : e ∉ S
    --> ih : ∃ η, 0 < η ∧ η ≤ 1 ∧ ∀ (g : (E → ℂ) → ℂ) (M : ℝ), Hol g → (∀ (t : E → ℂ), InD t → ‖g t‖ ≤ M) → ∃ G, Hol G ∧ (∀ (t : E → ℂ), InD t → ‖G t‖ ≤ (1 - η) * M) ∧ (Hol fun t => g (S.piecewise 0 t)) ∧ (mixSum c τ fun t => Φ t * g t) = mixSum c τ fun t => Φ t * (G t + ↑η * g (S.piecewise 0 t))
    --> ⊢ ∃ η, 0 < η ∧ η ≤ 1 ∧ ∀ (g : (E → ℂ) → ℂ) (M : ℝ), Hol g → (∀ (t : E → ℂ), InD t → ‖g t‖ ≤ M) → ∃ G, Hol G ∧ … ∧ (Hol fun t => g ((insert e S).piecewise 0 t)) ∧ (mixSum c τ fun t => Φ t * g t) = mixSum c τ fun t => Φ t * (G t + ↑η * g ((insert e S).piecewise 0 t))
    obtain ⟨η, h0, h1, ih⟩ := ih
    --> η : ℝ;  h0 : 0 < η;  h1 : η ≤ 1
    --> ih : ∀ (g : (E → ℂ) → ℂ) (M : ℝ), Hol g → (∀ (t : E → ℂ), InD t → ‖g t‖ ≤ M) → ∃ G, Hol G ∧ (∀ (t : E → ℂ), InD t → ‖G t‖ ≤ (1 - η) * M) ∧ (Hol fun t => g (S.piecewise 0 t)) ∧ (mixSum c τ fun t => Φ t * g t) = mixSum c τ fun t => Φ t * (G t + ↑η * g (S.piecewise 0 t))
    obtain ⟨ε, h2, h3, hε⟩ := (h e).doeblin
    --> ε : ℝ;  h2 : 0 < ε;  h3 : ε < 1
    --> hε : ∀ (s : ℂ), ‖s‖ ≤ 1 → ∀ (g : ℂ → ℂ) (M : ℝ), (∀ (z : ℂ), ‖z‖ < 1 → DifferentiableAt ℂ g z) → (∀ (z : ℂ), ‖z‖ < 1 → ‖g z‖ ≤ M) → ‖∑ j, bath (c e) τ j s * g (τ j) - ↑ε * g 0‖ ≤ (1 - ε) * M
    obtain ⟨s, hs, hΦ⟩ := hΦ e
    --> s : (E → ℂ) → ℂ;  hs : Hol s
    --> hΦ : ∀ (t : E → ℂ), InD t → ‖s (update t e 0)‖ ≤ 1 ∧ ∀ (u : ℂ), ‖u‖ < 1 → Φ (update t e u) = Φ (update t e 0) * bb (s (update t e 0) * u)
    refine ⟨η * ε, by positivity, mul_le_one₀ h1 h2.le h3.le, fun g M hg hM => ?_⟩
    --> g : (E → ℂ) → ℂ;  M : ℝ;  hg : Hol g;  hM : ∀ (t : E → ℂ), InD t → ‖g t‖ ≤ M
    --> ⊢ ∃ G, Hol G ∧ (∀ (t : E → ℂ), InD t → ‖G t‖ ≤ (1 - η * ε) * M) ∧ … ∧ (mixSum c τ fun t => Φ t * g t) = mixSum c τ fun t => Φ t * (G t + ↑(η * ε) * g ((insert e S).piecewise 0 t))
    obtain ⟨G, hG, hGM, hk, hZ⟩ := ih g M hg hM
    --> G : (E → ℂ) → ℂ;  hG : Hol G;  hGM : ∀ (t : E → ℂ), InD t → ‖G t‖ ≤ (1 - η) * M
    --> hk : Hol fun t => g (S.piecewise 0 t)
    --> hZ : (mixSum c τ fun t => Φ t * g t) = mixSum c τ fun t => Φ t * (G t + ↑η * g (S.piecewise 0 t))
    have hp (t : E → ℂ) : (insert e S).piecewise (0 : E → ℂ) t = S.piecewise (0 : E → ℂ) (update t e 0) := by
      ext f; /-> f : E  ⊢ (insert e S).piecewise 0 t f = S.piecewise 0 (update t e 0) f -/ by_cases hf : f = e <;> simp [Finset.piecewise, hf]
    have hkM (t) (ht : InD t) := hM (S.piecewise 0 t) fun f => by
      --> t : E → ℂ;  ht : InD t;  f : E  ⊢ ‖S.piecewise 0 t f‖ < 1
      rw [Finset.piecewise]; /-> ⊢ ‖if f ∈ S then 0 f else t f‖ < 1 -/ split <;> simp [ht f]
    --> hkM : ∀ (t : E → ℂ), InD t → ‖g (S.piecewise 0 t)‖ ≤ M
    obtain ⟨k, hk'⟩ : ∃ k : (E → ℂ) → ℂ, ∀ t, g (S.piecewise 0 t) = k t := ⟨_, fun _ => rfl⟩
    simp only [hp, hk'] at hk hZ hkM ⊢
    --> hk : Hol fun t => k t
    --> hZ : (mixSum c τ fun t => Φ t * g t) = mixSum c τ fun t => Φ t * (G t + ↑η * k t)
    --> hkM : ∀ (t : E → ℂ), InD t → ‖k t‖ ≤ M
    --> ⊢ ∃ G, Hol G ∧ … ∧ (Hol fun t => k (update t e 0)) ∧ (mixSum c τ fun t => Φ t * g t) = mixSum c τ fun t => Φ t * (G t + ↑(η * ε) * k (update t e 0))
    have z0 : ‖(0 : ℂ)‖ < 1 := by simp
    refine ⟨_, hG.add ((Hol.const η).mul (.sub (.sum fun j =>
      ((hs.update e z0).comp fun t ht => (h e).diff_bath (hΦ t ht).1 j).mul (hk.update e ((h e).node j)))
      ((Hol.const ε).mul (hk.update e z0)))), fun t ht => ?_, hk.update e z0, ?_⟩
    --> t : E → ℂ;  ht : InD t
    --> ⊢ ‖G t + ↑η * (∑ j, bath (c e) τ j (s (update t e 0)) * k (update t e (τ j)) - ↑ε * k (update t e 0))‖ ≤ (1 - η * ε) * M
    · refine (norm_add_le_of_le (hGM t ht) (norm_mul_le_of_le (Complex.norm_of_nonneg h0.le).le
        (hε _ (hΦ t ht).1 _ M (hk t ht e) fun z hz => hkM _ (ht.update e hz)))).trans_eq (by ring)
    --> ⊢ (mixSum c τ fun t => Φ t * g t) = mixSum c τ fun t => Φ t * (G t + ↑η * (∑ j, bath (c e) τ j (s (update t e 0)) * k (update t e (τ j)) - ↑ε * k (update t e 0)) + ↑(η * ε) * k (update t e 0))
    rw [hZ, mixSum_update h _ e]
    --> ⊢ (mixSum c τ fun t => ∑ i, c e i * (Φ (update t e (τ i)) * (G (update t e (τ i)) + ↑η * k (update t e (τ i))))) = …
    refine (mixSum_congr h fun t ht => ?_).trans (mixSum_update h _ e).symm
    --> t : E → ℂ;  ht : InD t
    --> ⊢ … = ∑ i, c e i * (Φ (update t e (τ i)) * (G (update t e (τ i)) + ↑η * (∑ j, bath (c e) τ j (s (update (update t e (τ i)) e 0)) * k (update (update t e (τ i)) e (τ j)) - ↑ε * k (update (update t e (τ i)) e 0)) + ↑(η * ε) * k (update (update t e (τ i)) e 0)))
    have := (h e).sum_ne (hΦ t ht).1
    --> this : ∑ j, c e j * bb (s (update t e 0) * τ j) ≠ 0
    simp only [update_idem, (hΦ t ht).2 _ ((h e).node _), bath, div_mul_eq_mul_div, ← Finset.sum_div]
    --> ⊢ ∑ x, c e x * (Φ (update t e 0) * bb (s (update t e 0) * τ x) * (G (update t e (τ x)) + ↑η * k (update t e (τ x)))) = ∑ x, c e x * (Φ (update t e 0) * bb (s (update t e 0) * τ x) * (G (update t e (τ x)) + ↑η * ((∑ i, c e i * bb (s (update t e 0) * τ i) * k (update t e (τ i))) / ∑ x, c e x * bb (s (update t e 0) * τ x) - ↑ε * k (update t e 0)) + ↑(η * ε) * k (update t e 0)))
    generalize hm : (∑ j, c e j * bb (s (update t e 0) * τ j) * k (update t e (τ j))) / _ = m
    --> m : ℂ
    --> hm : (∑ j, c e j * bb (s (update t e 0) * τ j) * k (update t e (τ j))) / ∑ x, c e x * bb (s (update t e 0) * τ x) = m
    --> ⊢ … = ∑ x, c e x * (… * (G (update t e (τ x)) + ↑η * (m - ↑ε * k (update t e 0)) + ↑(η * ε) * k (update t e 0)))
    rw [div_eq_iff this] at hm
    --> hm : ∑ j, c e j * bb (s (update t e 0) * τ j) * k (update t e (τ j)) = m * ∑ j, c e j * bb (s (update t e 0) * τ j)
    have hm := congrArg (η * Φ (update t e 0) * ·) (sub_eq_zero.2 hm)
    --> hm : ↑η * Φ (update t e 0) * (… - …) = ↑η * Φ (update t e 0) * 0
    simp only [Finset.mul_sum, ← Finset.sum_sub_distrib, mul_zero] at hm
    --> hm : ∑ i, ↑η * Φ (update t e 0) * (c e i * bb (s (update t e 0) * τ i) * k (update t e (τ i)) - m * (c e i * bb (s (update t e 0) * τ i))) = 0
    refine sub_eq_zero.1 (Eq.trans ?_ hm)
    --> ⊢ … - … = ∑ i, ↑η * Φ (update t e 0) * (c e i * bb (s (update t e 0) * τ i) * k (update t e (τ i)) - m * (c e i * bb (s (update t e 0) * τ i)))
    rw [← Finset.sum_sub_distrib]
    --> ⊢ ∑ x, (c e x * (Φ (update t e 0) * bb (s (update t e 0) * τ x) * (G (update t e (τ x)) + ↑η * k (update t e (τ x)))) - c e x * (Φ (update t e 0) * bb (s (update t e 0) * τ x) * (G (update t e (τ x)) + ↑η * (m - ↑ε * k (update t e 0)) + ↑(η * ε) * k (update t e 0)))) = ∑ i, ↑η * Φ (update t e 0) * (c e i * bb (s (update t e 0) * τ i) * k (update t e (τ i)) - m * (c e i * bb (s (update t e 0) * τ i)))
    exact Finset.sum_congr rfl fun _ _ => by push_cast; ring

theorem norm_mixSum_le (hΦ : Passive Φ) (hg : Hol g) {M : ℝ} (hM : ∀ t, InD t → ‖g t‖ ≤ M) :
    ‖mixSum c τ fun t => Φ t * g t‖ ≤ ‖mixSum c τ Φ‖ * M := by
  obtain ⟨η, h0, h1, hη⟩ := exists_sweep h hΦ .univ
  --> η : ℝ;  h0 : 0 < η;  h1 : η ≤ 1
  --> hη : ∀ (g : (E → ℂ) → ℂ) (M : ℝ), Hol g → (∀ (t : E → ℂ), InD t → ‖g t‖ ≤ M) → ∃ G, Hol G ∧ (∀ (t : E → ℂ), InD t → ‖G t‖ ≤ (1 - η) * M) ∧ (Hol fun t => g (Finset.univ.piecewise 0 t)) ∧ (mixSum c τ fun t => Φ t * g t) = mixSum c τ fun t => Φ t * (G t + ↑η * g (Finset.univ.piecewise 0 t))
  have ht := (((tendsto_pow_atTop_nhds_zero_of_lt_one (sub_nonneg.2 h1) (sub_lt_self 1 h0)).mul_const
    (∑ j : E → J, ‖(∏ e, c e (j e)) * Φ (τ ∘ j)‖ - ‖mixSum c τ Φ‖)).add_const ‖mixSum c τ Φ‖).mul_const M
  --> ht : Tendsto (fun x => ((1 - η) ^ x * (∑ j, ‖(∏ e, c e (j e)) * Φ (τ ∘ j)‖ - ‖mixSum c τ Φ‖) + ‖mixSum c τ Φ‖) * M) atTop (𝓝 ((0 * (∑ j, ‖(∏ e, c e (j e)) * Φ (τ ∘ j)‖ - ‖mixSum c τ Φ‖) + ‖mixSum c τ Φ‖) * M))
  rw [zero_mul, zero_add] at ht
  --> ht : Tendsto … atTop (𝓝 (‖mixSum c τ Φ‖ * M))
  refine ge_of_tendsto' ht fun n => ?_
  --> n : ℕ
  --> ⊢ ‖mixSum c τ fun t => Φ t * g t‖ ≤ ((1 - η) ^ n * (∑ j, ‖(∏ e, c e (j e)) * Φ (τ ∘ j)‖ - ‖mixSum c τ Φ‖) + ‖mixSum c τ Φ‖) * M
  clear ht
  induction n generalizing g M with
  | zero =>
    --> ⊢ ‖mixSum c τ fun t => Φ t * g t‖ ≤ ((1 - η) ^ 0 * … + ‖mixSum c τ Φ‖) * M
    rw [pow_zero, one_mul, sub_add_cancel, Finset.sum_mul]
    --> ⊢ ‖mixSum c τ fun t => Φ t * g t‖ ≤ ∑ i, ‖(∏ e, c e (i e)) * Φ (τ ∘ i)‖ * M
    refine norm_sum_le_of_le _ fun j _ => ?_
    --> j : E → J;  x✝ : j ∈ Finset.univ
    --> ⊢ ‖(∏ e, c e (j e)) * (fun t => Φ t * g t) (τ ∘ j)‖ ≤ ‖(∏ e, c e (j e)) * Φ (τ ∘ j)‖ * M
    rw [← mul_assoc]
    --> ⊢ ‖(∏ e, c e (j e)) * Φ (τ ∘ j) * g (τ ∘ j)‖ ≤ ‖(∏ e, c e (j e)) * Φ (τ ∘ j)‖ * M
    exact norm_mul_le_of_le le_rfl (hM _ fun e => (h e).node _)
  | succ n ih =>
    --> ih : ∀ {g : (E → ℂ) → ℂ}, Hol g → ∀ {M : ℝ}, (∀ (t : E → ℂ), InD t → ‖g t‖ ≤ M) → ‖mixSum c τ fun t => Φ t * g t‖ ≤ ((1 - η) ^ n * (∑ j, ‖(∏ e, c e (j e)) * Φ (τ ∘ j)‖ - ‖mixSum c τ Φ‖) + ‖mixSum c τ Φ‖) * M
    --> ⊢ ‖mixSum c τ fun t => Φ t * g t‖ ≤ ((1 - η) ^ (n + 1) * … + ‖mixSum c τ Φ‖) * M
    obtain ⟨G, hG, hGM, -, hZ⟩ := hη g M hg hM
    --> G : (E → ℂ) → ℂ;  hG : Hol G;  hGM : ∀ (t : E → ℂ), InD t → ‖G t‖ ≤ (1 - η) * M
    --> hZ : (mixSum c τ fun t => Φ t * g t) = mixSum c τ fun t => Φ t * (G t + ↑η * g (Finset.univ.piecewise 0 t))
    have := mixSum_affine (c := c) (τ := τ) (Φ := Φ) (g := G) 1
    --> this : ∀ (b : ℂ), (mixSum c τ fun t => Φ t * (1 * G t + b)) = (1 * mixSum c τ fun t => Φ t * G t) + b * mixSum c τ Φ
    simp only [one_mul] at this
    --> this : ∀ (b : ℂ), (mixSum c τ fun t => Φ t * (G t + b)) = (mixSum c τ fun t => Φ t * G t) + b * mixSum c τ Φ
    simp only [hZ, Finset.piecewise_univ, this]
    --> ⊢ ‖(mixSum c τ fun t => Φ t * G t) + ↑η * g 0 * mixSum c τ Φ‖ ≤ …
    exact (norm_add_le_of_le (ih hG hGM) (norm_mul_le_of_le
      (norm_mul_le_of_le (Complex.norm_of_nonneg h0.le).le (hM 0 .zero)) le_rfl)).trans_eq (by ring)

end

end LY
end

section -- LY.Main
/-! The Lee–Yang theorem for Wick sums. -/

namespace LY

open Finset hiding mk map
open Nat Filter Topology Function PowerSeries

set_option maxHeartbeats 200000

noncomputable section

/-- The coefficients `d` of the vertex `exp (-t w² / 2)`. -/
def gau (t : ℂ) (k : ℕ) : ℂ := odf k * (-t / 2) ^ k / k !

/-- The coefficients of `D + 2 s D'`. -/
def den {R : Type*} [CommRing R] (d : ℕ → R) (k : ℕ) : R := (2 * k + 1) * d k

/-- The coefficients of `-2 D'`. -/
def num {R : Type*} [CommRing R] (d : ℕ → R) (k : ℕ) : R := -2 * (k + 1) * d (k + 1)

def sm (d : ℕ → ℂ) (s : ℂ) : ℂ := ∑' k, d k * s ^ k

/-- The reflection `-2 D' / (D + 2 s D')` maps the closed disc into the open disc. -/
def Adm (d : ℕ → ℂ) : Prop := ∀ s, ‖s‖ ≤ 1 → ‖sm (num d) s‖ < ‖sm (den d) s‖

@[simp] theorem gau_zero (t : ℂ) : gau t 0 = 1 := by simp [gau, odf]

theorem gau_eq (t : ℂ) (k : ℕ) : gau t k = gau 1 k * t ^ k := by simp only [gau]; /-> ⊢ ↑(odf k) * (-t / 2) ^ k / ↑k ! = ↑(odf k) * (-1 / 2) ^ k / ↑k ! * t ^ k -/ ring

theorem gau_zero_left {k : ℕ} (h : k ≠ 0) : gau 0 k = 0 := by simp [gau, h]

theorem num_gau (t : ℂ) (k : ℕ) : num (gau t) k = t * den (gau t) k := by
  simp only [num, den, gau, odf, factorial_succ]; push_cast
  --> ⊢ -2 * (↑k + 1) * ((2 * ↑k + 1) * ↑(odf k) * (-t / 2) ^ (k + 1) / ((↑k + 1) * ↑k !)) = t * ((2 * ↑k + 1) * (↑(odf k) * (-t / 2) ^ k / ↑k !))
  have := k.cast_add_one_ne_zero (R := ℂ)
  --> this : ↑k + 1 ≠ 0
  field_simp; /-> ⊢ -(2 * (2 * ↑k + 1) * ↑(odf k) * (-(t / 2)) ^ (k + 1) / ↑k !) = (2 * ↑k + 1) * ↑(odf k) * t * (-(t / 2)) ^ k / ↑k ! -/ ring

theorem norm_den (d : ℕ → ℂ) (k : ℕ) : ‖den d k‖ = (2 * k + 1) * ‖d k‖ := by
  rw [den, norm_mul]; /-> ⊢ ‖2 * ↑k + 1‖ * ‖d k‖ = (2 * ↑k + 1) * ‖d k‖ -/ norm_cast

theorem norm_num_eq (d : ℕ → ℂ) (k : ℕ) : ‖num d k‖ = 2 * (k + 1) * ‖d (k + 1)‖ := by
  rw [num, neg_mul, norm_mul, norm_neg]; /-> ⊢ ‖2 * (↑k + 1)‖ * ‖d (k + 1)‖ = 2 * (↑k + 1) * ‖d (k + 1)‖ -/ norm_cast

theorem norm_gau_one (k : ℕ) : ‖gau 1 k‖ ≤ 1 ∧ 1 ≤ (2 * k + 1) * ‖gau 1 k‖ := by
  induction k with
  --> ⊢ ‖gau 1 0‖ ≤ 1 ∧ 1 ≤ (2 * ↑0 + 1) * ‖gau 1 0‖
  | zero => simp
  | succ k ih =>
    --> ih : ‖gau 1 k‖ ≤ 1 ∧ 1 ≤ (2 * ↑k + 1) * ‖gau 1 k‖
    --> ⊢ ‖gau 1 (k + 1)‖ ≤ 1 ∧ 1 ≤ (2 * ↑(k + 1) + 1) * ‖gau 1 (k + 1)‖
    have h := congrArg norm (num_gau 1 k)
    --> h : ‖num (gau 1) k‖ = ‖1 * den (gau 1) k‖
    rw [one_mul, norm_den, norm_num_eq] at h
    --> h : 2 * (↑k + 1) * ‖gau 1 (k + 1)‖ = (2 * ↑k + 1) * ‖gau 1 k‖
    push_cast
    --> ⊢ ‖gau 1 (k + 1)‖ ≤ 1 ∧ 1 ≤ (2 * (↑k + 1) + 1) * ‖gau 1 (k + 1)‖
    constructor <;> nlinarith [norm_nonneg (gau 1 (k + 1)), k.cast_nonneg (α := ℝ)]

theorem norm_gau_le (t : ℂ) (k : ℕ) : ‖gau t k‖ ≤ ‖t‖ ^ k := by
  grw [gau_eq, norm_mul, (norm_gau_one k).1, one_mul, norm_pow]

theorem Rep.num {R : ℝ} {d : ℕ → ℂ} {D : ℂ → ℂ} (h : Rep R (mk d) D) :
    Rep R (mk (num d)) fun s => -2 * deriv D s :=
  ((Rep.const (-2)).mul h.deriv).congr (by ext; simp [LY.num, coeff_derivative]; ring) fun _ _ => rfl

theorem mk_den {R : Type*} [CommRing R] (d : ℕ → R) : mk d - X * mk (num d) = mk (den d) := by
  ext (_ | k) <;> simp [num, den]; /-> k : ℕ  ⊢ d (k + 1) + 2 * (↑k + 1) * d (k + 1) = (2 * (↑k + 1) + 1) * d (k + 1) -/ ring

theorem Rep.den {R : ℝ} {d : ℕ → ℂ} {D : ℂ → ℂ} (h : Rep R (mk d) D) :
    Rep R (mk (den d)) fun s => D s + 2 * s * deriv D s :=
  (h.sub (Rep.var.mul h.num)).congr (mk_den d) fun _ _ => by ring

theorem exists_rep_mk {D D' : ℂ → ℂ} (h : ∀ s, ‖s‖ < 1 → HasDerivAt D (D' s) s) :
    ∃ d, Rep 1 (mk d) D ∧ d 0 = D 0 := by
  obtain ⟨p, hp⟩ := exists_rep fun s hs => (h s (mem_ball_zero_iff.1 hs)).differentiableAt.differentiableWithinAt
  --> p : ℂ⟦X⟧;  hp : Rep 1 p D
  exact ⟨(coeff · p), hp.congr (by ext; simp) fun _ _ => rfl, (hp.zero one_pos).symm⟩

theorem rep_bb : Rep 1 (mk (gau 1)) bb ∧ Rep 1 (mk (den (gau 1))) fun s => bb s / (1 + s) := by
  obtain ⟨d, h, h0⟩ := exists_rep_mk fun _ => hasDerivAt_bb
  --> d : ℕ → ℂ;  h : Rep 1 (PowerSeries.mk d) bb;  h0 : d 0 = bb 0
  have h1 := h.den.congr (g := fun s => bb s / (1 + s)) rfl fun s hs => by
    --> s : ℂ;  hs : ‖s‖ < 1  ⊢ bb s + 2 * s * deriv bb s = bb s / (1 + s)
    have := one_add_ne_zero hs
    --> this : 1 + s ≠ 0
    rw [(hasDerivAt_bb hs).deriv]; field_simp; /-> ⊢ bb s * (1 + s + -s) = bb s -/ ring
  --> h1 : Rep 1 (PowerSeries.mk (den d)) fun s => bb s / (1 + s)
  have h2 := h.num.unique h1 one_pos fun s hs => by rw [(hasDerivAt_bb hs).deriv]; /-> s : ℂ;  hs : ‖s‖ < 1  ⊢ -2 * (-(bb s / (1 + s)) / 2) = bb s / (1 + s) -/ ring
  --> h2 : PowerSeries.mk (num d) = PowerSeries.mk (den d)
  suffices d = gau 1 from this ▸ ⟨h, h1⟩
  ext k
  --> k : ℕ  ⊢ d k = gau 1 k
  induction k with
  --> ⊢ d 0 = gau 1 0
  | zero => simp [h0]
  | succ k ih =>
    --> ih : d k = gau 1 k  ⊢ d (k + 1) = gau 1 (k + 1)
    have h3 := congrArg (coeff k) h2
    --> h3 : (coeff k) (PowerSeries.mk (num d)) = (coeff k) (PowerSeries.mk (den d))
    rw [coeff_mk, coeff_mk, den, ih, ← den, ← one_mul (den _ _), ← num_gau] at h3
    --> h3 : num d k = num (gau 1) k
    exact mul_left_cancel₀ (by simp [k.cast_add_one_ne_zero]) h3

variable {E : Type*} [DecidableEq E] [Fintype E] {a : (E → ℕ) → ℂ} {K : Matrix E E ℂ} {t : E → ℂ}

/-- The value of `a` on a Gaussian. -/
abbrev evG (t : E → ℂ) (a : (E → ℕ) → ℂ) : ℂ := ev (fun e => gau (t e)) a

theorem InD.geo (ht : InD t) : Geo fun e => gau (t e) := by
  obtain ⟨r, h1, h2⟩ := exists_between ((pi_norm_lt_iff one_pos).2 ht)
  --> r : ℝ;  h1 : ‖t‖ < r;  h2 : r < 1
  exact ⟨r, 1, (norm_nonneg _).trans_lt h1, h2, fun e k => by grw [norm_gau_le, norm_le_pi_norm, h1, one_mul]⟩

theorem evG_zero : evG 0 a = a 0 := by
  refine (tsum_eq_single 0 fun α hα => ?_).trans (by simp [term, odf])
  --> α : E → ℕ;  hα : α ≠ 0  ⊢ term (fun e => gau (0 e)) a α = 0
  obtain ⟨e, he⟩ := ne_iff.1 hα
  --> e : E;  he : α e ≠ 0 e
  rw [term, prod_eq_zero (mem_univ e) (by simp [gau_zero_left he]), zero_mul]

theorem evG_dn (e : E) (a : (E → ℕ) → ℂ) : evG t (dn e a) = -(t e * evG t (up e a)) := by
  rw [evG, evG, ev, ev, ← tsum_mul_left, ← tsum_neg]
  --> ⊢ ∑' (α : E → ℕ), term (fun e => gau (t e)) ((dn e) a) α = ∑' (b : E → ℕ), -(t e * term (fun e => gau (t e)) ((up e) a) b)
  refine ((add_left_injective (Pi.single e 1 : E → ℕ)).tsum_eq fun α hα => ?_).symm.trans (tsum_congr fun α => ?_)
  --> α : E → ℕ;  hα : α ∈ support (term (fun e => gau (t e)) ((dn e) a))
  --> ⊢ α ∈ Set.range fun x => x + Pi.single e 1
  · exact (exists_eq_add_single (α := α) (e := e) fun h => hα (by simp [term, dn_apply, h])).imp fun _ => Eq.symm
  --> α : E → ℕ
  --> ⊢ term (fun e => gau (t e)) ((dn e) a) (α + Pi.single e 1) = -(t e * term (fun e => gau (t e)) ((up e) a) α)
  rw [term, term, smul_add, two_smul _ (Pi.single _ _), ← add_assoc, dn_add_single, up_apply,
    Fintype.prod_eq_mul_prod_compl e, Fintype.prod_eq_mul_prod_compl e,
    prod_congr rfl (g := fun e => gau (t e) (α e) / odf (α e)) (by simp +contextual)]
  --> ⊢ (gau (t e) ((α + Pi.single e 1) e) / ↑(odf ((α + Pi.single e 1) e)) * ∏ e ∈ {e}ᶜ, gau (t e) (α e) / ↑(odf (α e))) * ((↑((2 • α + Pi.single e 1) e) + 1) * a (2 • α + Pi.single e 1)) = -(t e * ((gau (t e) (α e) / ↑(odf (α e)) * ∏ i ∈ {e}ᶜ, gau (t i) (α i) / ↑(odf (α i))) * a (2 • α + Pi.single e 1)))
  generalize (∏ _ ∈ _, _ : ℂ) = p, a _ = q
  --> p q : ℂ
  --> ⊢ … * p * ((↑((2 • α + Pi.single e 1) e) + 1) * q) = -(t e * (gau (t e) (α e) / ↑(odf (α e)) * p * q))
  have := (α e).cast_add_one_ne_zero (R := ℂ)
  --> this : ↑(α e) + 1 ≠ 0
  simp [gau, mul_div_assoc, (odf_pos _).ne', factorial_succ]
  --> ⊢ (-t e / 2) ^ (α e + 1) / ((↑(α e) + 1) * ↑(α e)!) * p * ((2 * ↑(α e) + 1 + 1) * q) = -(t e * ((-t e / 2) ^ α e / ↑(α e)! * p * q))
  field_simp; /-> ⊢ (-(t e / 2)) ^ (α e + 1) * p * (2 * ↑(α e) + 1 + 1) * q / ↑(α e)! = -(t e * (↑(α e) + 1) * p * q * (-(t e / 2)) ^ α e / ↑(α e)!) -/ ring

theorem temp_up_pow (ha : a ∈ temp E) (e : E) (n : ℕ) : (up e ^ n : Module.End ℂ _) a ∈ temp E := by
  induction n generalizing a with
  --> ⊢ (up e ^ 0) a ∈ temp E
  | zero => exact ha
  --> ih : ∀ {a : (E → ℕ) → ℂ}, a ∈ temp E → (up e ^ n) a ∈ temp E  ⊢ (up e ^ (n + 1)) a ∈ temp E
  | succ n ih => exact ih (temp_up e ha)

theorem rep_slice (ha : a ∈ temp E) (ht : InD t) (e : E) :
    Rep 1 (mk fun k => gau 1 k / odf k * evG (update t e 0) ((up e ^ (2 * k) : Module.End ℂ _) a))
      fun u => evG (update t e u) a := fun u hu => by
  --> ⊢ HasSum (fun k => (coeff k) (PowerSeries.mk fun k => gau 1 k / ↑(odf k) * evG (update t e 0) ((up e ^ (2 * k)) a)) * u ^ k) ((fun u => evG (update t e u) a) u)
  have h1 (k : ℕ) := ((ht.update e (x := 0) (by simp)).geo.hasSum (temp_up_pow ha e (2 * k))).mul_left
    (gau u k / odf k)
  --> h1 : ∀ (k : ℕ), HasSum (fun i => gau u k / ↑(odf k) * term (fun e_1 => gau (update t e 0 e_1)) ((up e ^ (2 * k)) a) i) (gau u k / ↑(odf k) * ev (fun e_1 => gau (update t e 0 e_1)) ((up e ^ (2 * k)) a))
  refine (HasSum.prod_fiberwise (f := fun p : ℕ × (E → ℕ) => gau u p.1 / odf p.1 *
    term (fun f => gau (update t e 0 f)) ((up e ^ (2 * p.1) : Module.End ℂ _) a) p.2) ?_ h1).congr_fun
      fun k => by rw [coeff_mk, gau_eq u]; /-> k : ℕ  ⊢ … * u ^ k = gau 1 k * u ^ k / ↑(odf k) * ev (fun e_1 => gau (update t e 0 e_1)) ((up e ^ (2 * k)) a) -/ ring
  --> ⊢ HasSum (fun p => gau u p.1 / ↑(odf p.1) * term (fun f => gau (update t e 0 f)) ((up e ^ (2 * p.1)) a) p.2) ((fun u => evG (update t e u) a) u)
  have hi : LeftInverse (fun p : ℕ × (E → ℕ) => update p.2 e p.1) fun α => (α e, update α e 0) := fun _ => by simp
  refine (hi.injective.hasSum_iff fun p hp => ?_).1 (((ht.update e hu).geo.hasSum ha).congr_fun fun α => ?_)
  --> p : ℕ × (E → ℕ);  hp : p ∉ Set.range fun α => (α e, update α e 0)
  --> ⊢ gau u p.1 / ↑(odf p.1) * term (fun f => gau (update t e 0 f)) ((up e ^ (2 * p.1)) a) p.2 = 0
  · have : p.2 e ≠ 0 := fun h => hp ⟨update p.2 e p.1, by simp [← h]⟩
    rw [term, prod_eq_zero (mem_univ e) (by simp [gau_zero_left this]), zero_mul, mul_zero]
  --> α : E → ℕ  ⊢ (… ∘ fun α => (α e, update α e 0)) α = term (fun e_1 => gau (update t e u e_1)) a α
  simp only [comp_apply, term, up_pow_apply, Fintype.prod_eq_mul_prod_compl e, ← mul_assoc]
  --> ⊢ (gau u (α e) / ↑(odf (α e)) * (gau (update t e 0 e) (update α e 0 e) / ↑(odf (update α e 0 e))) * ∏ x ∈ {e}ᶜ, gau (update t e 0 x) (update α e 0 x) / ↑(odf (update α e 0 x))) * a (2 • update α e 0 + Pi.single e (2 * α e)) = (gau (update t e u e) (α e) / ↑(odf (α e)) * ∏ i ∈ {e}ᶜ, gau (update t e u i) (α i) / ↑(odf (α i))) * a (2 • α)
  refine congrArg₂ _ (congrArg₂ _ (by simp [odf]) (prod_congr rfl (by simp +contextual))) (congrArg a ?_)
  --> ⊢ 2 • update α e 0 + Pi.single e (2 * α e) = 2 • α
  ext f; /-> f : E  ⊢ (2 • update α e 0 + Pi.single e (2 * α e)) f = (2 • α) f -/ by_cases hf : f = e <;> simp [hf]

theorem hol_evG (ha : a ∈ temp E) : Hol (evG · a) := fun _ ht e _ => (rep_slice ha ht e).diffAt

namespace Contr

variable (hK : Contr K)
include hK

theorem port_le (ht : InD t) {e : E} (he : t e = 0) {v : E → ℂ} {c : ℂ}
    (h : ∀ f, v f + ∑ g, K f g * (t g * v g) = K f e * c) : ‖v e‖ ≤ ‖c‖ := by
  have h1 := hK.le fun g => (if g = e then c else 0) - t g * v g
  --> h1 : ∑ e_1, ‖∑ f, K e_1 f * ((if f = e then c else 0) - t f * v f)‖ ^ 2 ≤ ∑ e_1, ‖(if e_1 = e then c else 0) - t e_1 * v e_1‖ ^ 2
  simp only [mul_sub, sum_sub_distrib, mul_ite, mul_zero, sum_ite_eq', mem_univ, if_true, ← h,
    add_sub_cancel_right] at h1
  --> h1 : ∑ x, ‖v x‖ ^ 2 ≤ ∑ e_1, ‖(if e_1 = e then c else 0) - t e_1 * v e_1‖ ^ 2
  rw [Fintype.sum_eq_add_sum_compl e, Fintype.sum_eq_add_sum_compl e, if_pos rfl, he, zero_mul, _root_.sub_zero] at h1
  --> h1 : ‖v e‖ ^ 2 + ∑ i ∈ {e}ᶜ, ‖v i‖ ^ 2 ≤ ‖c‖ ^ 2 + ∑ i ∈ {e}ᶜ, ‖(if i = e then c else 0) - t i * v i‖ ^ 2
  refine le_of_sq_le_sq (le_of_add_le_add_right (h1.trans (add_le_add le_rfl (sum_le_sum fun g hg => ?_))))
    (norm_nonneg _)
  --> g : E;  hg : g ∈ {e}ᶜ  ⊢ ‖(if g = e then c else 0) - t g * v g‖ ^ 2 ≤ ‖v g‖ ^ 2
  grw [if_neg (by simpa using hg), _root_.zero_sub, norm_neg, norm_mul, ht g, one_mul]

theorem response (ht : InD t) (e : E) (n : ℕ) (f : E) :
    evG t (up f ((up e ^ (n + 1) : Module.End ℂ _) (haf K))) +
      ∑ g, K f g * (t g * evG t (up g ((up e ^ (n + 1) : Module.End ℂ _) (haf K)))) =
      K f e * ((n + 1) * evG t ((up e ^ n : Module.End ℂ _) (haf K))) := by
  have h : up f ((up e ^ (n + 1) : Module.End ℂ _) (haf K)) =
      dnv (K f) ((up e ^ (n + 1) : Module.End ℂ _) (haf K)) +
        (K f e * (n + 1)) • (up e ^ n : Module.End ℂ _) (haf K) := by
    induction n with
    --> ⊢ (up f) ((up e ^ (0 + 1)) (haf K)) = (dnv (K f)) ((up e ^ (0 + 1)) (haf K)) + (K f e * (↑0 + 1)) • (up e ^ 0) (haf K)
    | zero => simp [up_comm f, up_haf hK.symm f, up_dnv]
    | succ n ih =>
      --> ih : (up f) ((up e ^ (n + 1)) (haf K)) = (dnv (K f)) ((up e ^ (n + 1)) (haf K)) + (K f e * (↑n + 1)) • (up e ^ n) (haf K)
      --> ⊢ (up f) ((up e ^ (n + 1 + 1)) (haf K)) = (dnv (K f)) ((up e ^ (n + 1 + 1)) (haf K)) + (K f e * (↑(n + 1) + 1)) • (up e ^ (n + 1)) (haf K)
      rw [_root_.pow_succ', Module.End.mul_apply, up_comm, ih, map_add, up_dnv, map_smul, _root_.pow_succ',
        Module.End.mul_apply]
      --> ⊢ (dnv (K f)) ((up e) ((up e) ((up e ^ n) (haf K)))) + K f e • (up e) ((up e ^ n) (haf K)) + (K f e * (↑n + 1)) • (up e) ((up e ^ n) (haf K)) = (dnv (K f)) ((up e) ((up e) ((up e ^ n) (haf K)))) + (K f e * (↑(n + 1) + 1)) • (up e) ((up e ^ n) (haf K))
      push_cast; /-> ⊢ … = … + (K f e * (↑n + 1 + 1)) • (up e) ((up e ^ n) (haf K)) -/ module
  --> h : (up f) ((up e ^ (n + 1)) (haf K)) = (dnv (K f)) ((up e ^ (n + 1)) (haf K)) + (K f e * (↑n + 1)) • (up e ^ n) (haf K)
  have hm := temp_up_pow hK.temp_haf e
  --> hm : ∀ (n : ℕ), (up e ^ n) (haf K) ∈ temp E
  rw [h, evG, ht.geo.ev_add (temp_dnv _ (hm _)) (Submodule.smul_mem _ _ (hm _)), ht.geo.ev_dnv _ (hm _), ev_smul]
  --> ⊢ ∑ e_1, K f e_1 * ev (fun e => gau (t e)) ((dn e_1) ((up e ^ (n + 1)) (haf K))) + K f e * (↑n + 1) * ev (fun e => gau (t e)) ((up e ^ n) (haf K)) + … = …
  simp only [evG_dn, mul_neg, sum_neg_distrib]; /-> ⊢ -∑ x, K f x * (t x * evG t ((up x) ((up e ^ (n + 1)) (haf K)))) + … + … = … -/ ring

theorem cavity_le (ht : InD t) {e : E} (he : t e = 0) : ‖evG t (up e (up e (haf K))) / evG t (haf K)‖ ≤ 1 := by
  have := hK.port_le ht he (hK.response ht e 0)
  --> this : ‖evG t ((up e) ((up e ^ (0 + 1)) (haf K)))‖ ≤ ‖(↑0 + 1) * evG t ((up e ^ 0) (haf K))‖
  rw [norm_div]
  --> ⊢ ‖evG t ((up e) ((up e) (haf K)))‖ / ‖evG t (haf K)‖ ≤ 1
  exact div_le_one_of_le₀ (by simpa using this) (norm_nonneg _)

theorem evG_up_pow (ht : InD t) {e : E} (he : t e = 0) {s : ℂ}
    (hs : s * evG t (haf K) = evG t (up e (up e (haf K)))) (h0 : evG t (haf K) ≠ 0) (k : ℕ) :
    evG t ((up e ^ (2 * k) : Module.End ℂ _) (haf K)) = odf k * s ^ k * evG t (haf K) := by
  induction k with
  --> ⊢ evG t ((up e ^ (2 * 0)) (haf K)) = ↑(odf 0) * s ^ 0 * evG t (haf K)
  | zero => simp [odf]
  | succ k ih =>
    --> ih : evG t ((up e ^ (2 * k)) (haf K)) = ↑(odf k) * s ^ k * evG t (haf K)
    --> ⊢ evG t ((up e ^ (2 * (k + 1))) (haf K)) = ↑(odf (k + 1)) * s ^ (k + 1) * evG t (haf K)
    have := hK.port_le ht he (c := 0) (v := fun f => evG t (up f ((up e ^ (2 * k + 1) : Module.End ℂ _) (haf K))) -
      odf (k + 1) * s ^ k * evG t (up f (up e (haf K)))) fun f => by
        --> f : E
        --> ⊢ evG t ((up f) ((up e ^ (2 * k + 1)) (haf K))) - ↑(odf (k + 1)) * s ^ k * evG t ((up f) ((up e) (haf K))) + ∑ g, K f g * (t g * (evG t ((up g) ((up e ^ (2 * k + 1)) (haf K))) - ↑(odf (k + 1)) * s ^ k * evG t ((up g) ((up e) (haf K))))) = K f e * 0
        have h1 := hK.response ht e (2 * k) f
        --> h1 : evG t ((up f) ((up e ^ (2 * k + 1)) (haf K))) + ∑ g, K f g * (t g * evG t ((up g) ((up e ^ (2 * k + 1)) (haf K)))) = K f e * ((↑(2 * k) + 1) * evG t ((up e ^ (2 * k)) (haf K)))
        have h2 := hK.response ht e 0 f
        --> h2 : evG t ((up f) ((up e ^ (0 + 1)) (haf K))) + ∑ g, K f g * (t g * evG t ((up g) ((up e ^ (0 + 1)) (haf K)))) = K f e * ((↑0 + 1) * evG t ((up e ^ 0) (haf K)))
        simp only [mul_sub, sum_sub_distrib, mul_left_comm _ (_ * s ^ k), ← mul_sum]
        --> ⊢ … + (∑ x, K f x * (t x * evG t ((up x) ((up e ^ (2 * k + 1)) (haf K)))) - ↑(odf (k + 1)) * s ^ k * ∑ i, K f i * (t i * evG t ((up i) ((up e) (haf K))))) = K f e * 0
        simp only [ih, zero_add, _root_.pow_one, _root_.pow_zero, Module.End.one_apply] at h1 h2
        --> h1 : … = K f e * ((↑(2 * k) + 1) * (↑(odf k) * s ^ k * evG t (haf K)))
        --> h2 : evG t ((up f) ((up e) (haf K))) + ∑ x, K f x * (t x * evG t ((up x) ((up e) (haf K)))) = K f e * ((↑0 + 1) * evG t (haf K))
        rw [odf]; push_cast at h1 h2 ⊢
        --> h1 : … = K f e * ((2 * ↑k + 1) * (↑(odf k) * s ^ k * evG t (haf K)))
        --> h2 : … = K f e * ((0 + 1) * evG t (haf K))
        --> ⊢ … - (2 * ↑k + 1) * ↑(odf k) * s ^ k * evG t ((up f) ((up e) (haf K))) + (… - (2 * ↑k + 1) * ↑(odf k) * s ^ k * …) = K f e * 0
        linear_combination h1 - (2 * k + 1) * odf k * s ^ k * h2
    --> this : ‖evG t ((up e) ((up e ^ (2 * k + 1)) (haf K))) - ↑(odf (k + 1)) * s ^ k * evG t ((up e) ((up e) (haf K)))‖ ≤ ‖0‖
    rw [norm_zero, norm_le_zero_iff, sub_eq_zero] at this
    --> this : evG t ((up e) ((up e ^ (2 * k + 1)) (haf K))) = ↑(odf (k + 1)) * s ^ k * evG t ((up e) ((up e) (haf K)))
    rw [mul_succ, _root_.pow_succ', Module.End.mul_apply, this, ← hs]; /-> ⊢ ↑(odf (k + 1)) * s ^ k * (s * evG t (haf K)) = ↑(odf (k + 1)) * s ^ (k + 1) * evG t (haf K) -/ ring

theorem factor (ht : InD t) {e : E} (h0 : evG (update t e 0) (haf K) ≠ 0) {u : ℂ} (hu : ‖u‖ < 1) :
    evG (update t e u) (haf K) = evG (update t e 0) (haf K) *
      bb (evG (update t e 0) (up e (up e (haf K))) / evG (update t e 0) (haf K) * u) := by
  have h1 := ht.update e (x := 0) (by simp)
  --> h1 : InD (update t e 0)
  refine (rep_slice hK.temp_haf ht e u hu).unique
    (((rep_bb.1 _ (norm_mul_lt (hK.cavity_le h1 (update_self _ _ _)) hu)).mul_left _).congr_fun fun k => ?_)
  --> k : ℕ
  --> ⊢ (coeff k) (PowerSeries.mk fun k => gau 1 k / ↑(odf k) * evG (update t e 0) ((up e ^ (2 * k)) (haf K))) * u ^ k = evG (update t e 0) (haf K) * ((coeff k) (PowerSeries.mk (gau 1)) * … ^ k)
  have : (odf k : ℂ) ≠ 0 := cast_ne_zero.2 (odf_pos k).ne'
  rw [coeff_mk, coeff_mk, hK.evG_up_pow h1 (update_self _ _ _) (div_mul_cancel₀ _ h0) h0, mul_pow]
  --> ⊢ gau 1 k / ↑(odf k) * (↑(odf k) * (… / evG (update t e 0) (haf K)) ^ k * evG (update t e 0) (haf K)) * u ^ k = evG (update t e 0) (haf K) * (gau 1 k * ((evG (update t e 0) ((up e) ((up e) (haf K))) / evG (update t e 0) (haf K)) ^ k * u ^ k))
  field_simp

theorem le_norm_evG (ht : InD t) : (1 / 2) ^ Fintype.card E ≤ ‖evG t (haf K)‖ := by
  suffices ∀ S : Finset E, (∀ e ∉ S, t e = 0) → (1 / 2) ^ #S ≤ ‖evG t (haf K)‖ from this univ (by simp)
  intro S
  --> S : Finset E
  induction S using cons_induction generalizing t with
  --> ⊢ (∀ e ∉ ∅, t e = 0) → (1 / 2) ^ #∅ ≤ ‖evG t (haf K)‖
  | empty => exact fun h => by simp [show t = 0 from funext fun e => h e (by simp), evG_zero]
  | cons e S _ ih =>
    --> e : E;  h✝ : e ∉ S;  ih : ∀ {t : E → ℂ}, InD t → (∀ e ∉ S, t e = 0) → (1 / 2) ^ #S ≤ ‖evG t (haf K)‖
    --> ⊢ (∀ e_1 ∉ cons e S h✝, t e_1 = 0) → (1 / 2) ^ #(cons e S h✝) ≤ ‖evG t (haf K)‖
    intro h
    --> h : ∀ e_1 ∉ cons e S h✝, t e_1 = 0
    have h1 := ih (ht.update e (x := 0) (by simp)) fun f hf => by by_cases he : f = e <;> simp [he, h, hf]
    --> h1 : (1 / 2) ^ #S ≤ ‖evG (update t e 0) (haf K)‖
    have h2 := hK.factor ht (norm_pos_iff.1 (h1.trans_lt' (by positivity))) (ht e)
    --> h2 : evG (update t e (t e)) (haf K) = evG (update t e 0) (haf K) * bb (evG (update t e 0) ((up e) ((up e) (haf K))) / evG (update t e 0) (haf K) * t e)
    rw [update_eq_self] at h2
    --> h2 : evG t (haf K) = …
    grw [h2, norm_mul, ← h1, ← half_le_norm_bb (norm_mul_lt
      (hK.cavity_le (ht.update e (by simp)) (update_self _ _ _)) (ht e)), card_cons, _root_.pow_succ]

theorem evG_ne (ht : InD t) : evG t (haf K) ≠ 0 := norm_pos_iff.1 ((hK.le_norm_evG ht).trans_lt' (by positivity))

theorem passive : Passive (evG · (haf K)) := fun e =>
  ⟨_, (hol_evG (temp_up e (temp_up e hK.temp_haf))).div (hol_evG hK.temp_haf) fun _ => hK.evG_ne, fun t ht =>
    have h1 := ht.update e (x := 0) (by simp)
    ⟨hK.cavity_le h1 (update_self _ _ _), fun _ => hK.factor ht (hK.evG_ne h1)⟩⟩

/-- The Lee–Yang theorem for finite mixtures. -/
theorem leeYang_mix {J : Type*} [Fintype J] {c : E → J → ℂ} {τ : J → ℂ} (hτ : ∀ j, ‖τ j‖ < 1) {d : E → ℕ → ℂ}
    (hd : ∀ e k, d e k = ∑ j, c e j * gau (τ j) k) (h0 : ∀ e, d e 0 = 1) (hA : ∀ e, Adm (d e))
    (ha : a ∈ temp E) (hre : ∀ t, InD t → 0 ≤ (evG t a / evG t (haf K)).re) :
    (1 / 2) ^ Fintype.card E ≤ ‖ev d (haf K)‖ ∧ 0 ≤ (ev d a / ev d (haf K)).re := by
  have h (e : E) : Mix (c e) τ := by
    refine ⟨hτ, by simpa [hd] using h0 e, fun s hs => ?_⟩
    --> s : ℂ;  hs : ‖s‖ ≤ 1
    --> ⊢ ‖∑ j, c e j * (τ j * (bb (s * τ j) / (1 + s * τ j)))‖ < ‖∑ j, c e j * (bb (s * τ j) / (1 + s * τ j))‖
    have h1 (j : J) := (rep_bb.2 _ (norm_mul_lt hs (hτ j))).congr_fun (g := fun k => den (gau (τ j)) k * s ^ k)
      fun k => by rw [coeff_mk, den, den, gau_eq]; /-> j : J;  k : ℕ  ⊢ (2 * ↑k + 1) * (gau 1 k * τ j ^ k) * s ^ k = (2 * ↑k + 1) * gau 1 k * (s * τ j) ^ k -/ ring
    --> h1 : ∀ (j : J), HasSum (fun k => den (gau (τ j)) k * s ^ k) ((fun s => bb s / (1 + s)) (s * τ j))
    refine (congrArg norm ?_).symm.trans_lt ((hA e s hs).trans_eq (congrArg norm ?_))
    --> ⊢ sm (num (d e)) s = ∑ j, c e j * (τ j * (bb (s * τ j) / (1 + s * τ j)))
    · refine ((hasSum_sum fun j _ => ((h1 j).mul_left _).mul_left _).congr_fun fun k => ?_).tsum_eq
      --> k : ℕ  ⊢ num (d e) k * s ^ k = ∑ i, c e i * (τ i * (den (gau (τ i)) k * s ^ k))
      rw [num, hd, mul_sum, sum_mul]
      --> ⊢ ∑ i, -2 * (↑k + 1) * (c e i * gau (τ i) (k + 1)) * s ^ k = ∑ i, c e i * (τ i * (den (gau (τ i)) k * s ^ k))
      exact sum_congr rfl fun j _ => by rw [← mul_assoc (τ j), ← num_gau, num]; /-> j : J;  x✝ : j ∈ univ  ⊢ -2 * (↑k + 1) * (c e j * gau (τ j) (k + 1)) * s ^ k = c e j * (-2 * (↑k + 1) * gau (τ j) (k + 1) * s ^ k) -/ ring
    --> ⊢ sm (den (d e)) s = ∑ j, c e j * (bb (s * τ j) / (1 + s * τ j))
    · refine ((hasSum_sum fun j _ => (h1 j).mul_left _).congr_fun fun k => ?_).tsum_eq
      --> k : ℕ  ⊢ den (d e) k * s ^ k = ∑ i, c e i * (den (gau (τ i)) k * s ^ k)
      rw [den, hd, mul_sum, sum_mul]
      --> ⊢ ∑ i, (2 * ↑k + 1) * (c e i * gau (τ i) k) * s ^ k = ∑ i, c e i * (den (gau (τ i)) k * s ^ k)
      exact sum_congr rfl fun j _ => by rw [den]; /-> j : J;  x✝ : j ∈ univ  ⊢ (2 * ↑k + 1) * (c e j * gau (τ j) k) * s ^ k = c e j * ((2 * ↑k + 1) * gau (τ j) k * s ^ k) -/ ring
  have hj (j : E → J) : InD (τ ∘ j) := fun _ => hτ _
  have hev {a} (ha : a ∈ temp E) : ev d a = mixSum c τ (evG · a) :=
    ((hasSum_sum fun j _ => ((hj j).geo.hasSum ha).mul_left _).congr_fun fun α => by
      --> ha✝ : a✝ ∈ temp E;  hre : ∀ (t : E → ℂ), InD t → 0 ≤ (evG t a✝ / evG t (haf K)).re;  α : E → ℕ
      --> ⊢ term d a α = ∑ i, (∏ e, c e (i e)) * term (fun e => gau ((τ ∘ i) e)) a α
      simp only [term, hd, sum_div, Fintype.prod_sum, sum_mul, mul_div_assoc, prod_mul_distrib, mul_assoc,
        comp_apply]).tsum_eq
  rw [hev ha, hev hK.temp_haf]
  --> ⊢ (1 / 2) ^ Fintype.card E ≤ ‖mixSum c τ fun x => evG x (haf K)‖ ∧ 0 ≤ ((mixSum c τ fun x => evG x a) / mixSum c τ fun x => evG x (haf K)).re
  have hΦ := hol_evG hK.temp_haf
  --> hΦ : Hol fun x => evG x (haf K)
  have h1 := norm_mixSum_le h hK.passive ((Hol.const ((1 / 2) ^ Fintype.card E)).div hΦ fun _ => hK.evG_ne) (M := 1)
    fun t ht => by rw [norm_div]; /-> t : E → ℂ;  ht : InD t  ⊢ ‖(1 / 2) ^ Fintype.card E‖ / ‖evG t (haf K)‖ ≤ 1 -/ exact div_le_one_of_le₀ (by simpa using hK.le_norm_evG ht) (norm_nonneg _)
  --> h1 : ‖mixSum c τ fun t => evG t (haf K) * ((1 / 2) ^ Fintype.card E / evG t (haf K))‖ ≤ ‖mixSum c τ fun x => evG x (haf K)‖ * 1
  rw [mixSum_congr h fun t ht => mul_div_cancel₀ _ (hK.evG_ne ht), mixSum, ← sum_mul, ← Fintype.prod_sum] at h1
  --> h1 : ‖(∏ i, ∑ j, c i j) * (1 / 2) ^ Fintype.card E‖ ≤ ‖mixSum c τ fun x => evG x (haf K)‖ * 1
  replace h1 : (1 / 2) ^ Fintype.card E ≤ ‖mixSum c τ (evG · (haf K))‖ := by simpa [fun e => (h e).total] using h1
  have hZ := h1.trans_lt' (by positivity : (0 : ℝ) < _)
  --> hZ : 0 < ‖mixSum c τ fun x => evG x (haf K)‖
  refine ⟨h1, ?_⟩
  --> ⊢ 0 ≤ ((mixSum c τ fun x => evG x a) / mixSum c τ fun x => evG x (haf K)).re
  obtain ⟨g, hg, hga, hre⟩ : ∃ g, Hol g ∧ (∀ t, InD t → evG t (haf K) * g t = evG t a) ∧ ∀ t, InD t → 0 ≤ (g t).re :=
    ⟨_, (hol_evG ha).div hΦ fun _ => hK.evG_ne, fun t ht => mul_div_cancel₀ _ (hK.evG_ne ht), hre⟩
  have h2 {g} (hg : Hol g) {M} := norm_mixSum_le h hK.passive hg (M := M)
  --> h2 : ∀ {g : (E → ℂ) → ℂ}, Hol g → ∀ {M : ℝ}, (∀ (t : E → ℂ), InD t → ‖g t‖ ≤ M) → ‖mixSum c τ fun t => evG t (haf K) * g t‖ ≤ ‖mixSum c τ fun x => evG x (haf K)‖ * M
  have h3 := fun g => mixSum_affine (c := c) (τ := τ) (Φ := (evG · (haf K))) (g := g)
  --> h3 : ∀ (g : (E → ℂ) → ℂ) (a b : ℂ), (mixSum c τ fun t => evG t (haf K) * (a * g t + b)) = (a * mixSum c τ fun t => evG t (haf K) * g t) + b * mixSum c τ fun x => evG x (haf K)
  generalize mixSum c τ (evG · (haf K)) = Z at hZ h2 h3 ⊢
  --> Z : ℂ;  hZ : 0 < ‖Z‖
  --> h2 : ∀ {g : (E → ℂ) → ℂ}, Hol g → ∀ {M : ℝ}, (∀ (t : E → ℂ), InD t → ‖g t‖ ≤ M) → … ≤ ‖Z‖ * M
  --> h3 : ∀ (g : (E → ℂ) → ℂ) (a b : ℂ), … = … + b * Z  ⊢ 0 ≤ ((mixSum c τ fun x => evG x a) / Z).re
  have := le_of_forall_lt_radius (M := 0) (F := fun r =>
    -(mixSum c τ (fun t => evG t (haf K) * (g t / (1 + (1 - r : ℝ) * g t))) / Z).re) one_pos
    (Complex.continuous_re.continuousAt.comp' (ContinuousAt.div_const (tendsto_finsetSum _ fun j _ =>
      ((continuousAt_const.div₀ (by fun_prop) (by simp)).const_mul _).const_mul _) _)).neg fun r _ hr => ?_
  --> this : -((mixSum c τ fun t => evG t (haf K) * (g t / (1 + ↑(1 - 1) * g t))) / Z).re ≤ 0
  · simpa [mixSum_congr h hga] using this
  --> r : ℝ;  x✝ : 0 < r;  hr : r < 1
  --> ⊢ -((mixSum c τ fun t => evG t (haf K) * (g t / (1 + ↑(1 - r) * g t))) / Z).re ≤ 0
  replace hr := sub_pos.2 hr
  --> hr : 0 < 1 - r
  generalize 1 - r = δ at hr
  --> δ : ℝ;  hr : 0 < δ  ⊢ -((mixSum c τ fun t => evG t (haf K) * (g t / (1 + ↑δ * g t))) / Z).re ≤ 0
  have h4 (t) (ht : InD t) : 0 ≤ (δ * g t).re := by simpa [hr] using hre t ht
  have h5 (t) (ht : InD t) : 1 + δ * g t ≠ 0 := Complex.ne_zero_of_re_pos (add_pos_of_pos_of_nonneg one_pos (h4 t ht))
  have h6 := h2 (((Hol.const (-2 * δ : ℝ)).mul (hg.div ((Hol.const 1).add ((Hol.const δ).mul hg)) h5)).add (.const 1))
    (M := 1) fun t ht => by
      --> t : E → ℂ;  ht : InD t  ⊢ ‖↑(-2 * δ) * (g t / (1 + ↑δ * g t)) + 1‖ ≤ 1
      have h4 := h4 t ht
      --> h4 : 0 ≤ (↑δ * g t).re
      rw [← mul_div_assoc, div_add_one (h5 t ht), norm_div]
      --> ⊢ ‖↑(-2 * δ) * g t + (1 + ↑δ * g t)‖ / ‖1 + ↑δ * g t‖ ≤ 1
      refine div_le_one_of_le₀ (le_of_sq_le_sq ?_ (norm_nonneg _)) (norm_nonneg _)
      --> ⊢ ‖↑(-2 * δ) * g t + (1 + ↑δ * g t)‖ ^ 2 ≤ ‖1 + ↑δ * g t‖ ^ 2
      simp [Complex.sq_norm, Complex.normSq_apply] at h4 ⊢
      --> h4 : 0 ≤ δ * (g t).re
      --> ⊢ (-(2 * δ * (g t).re) + (1 + δ * (g t).re)) * (-(2 * δ * (g t).re) + (1 + δ * (g t).re)) + (-(2 * δ * (g t).im) + δ * (g t).im) * (-(2 * δ * (g t).im) + δ * (g t).im) ≤ (1 + δ * (g t).re) * (1 + δ * (g t).re) + δ * (g t).im * (δ * (g t).im)
      linarith
  --> h6 : ‖mixSum c τ fun t => evG t (haf K) * (↑(-2 * δ) * (g t / (1 + ↑δ * g t)) + 1)‖ ≤ ‖Z‖ * 1
  rw [h3, ← div_le_iff₀' hZ, ← norm_div, one_mul, ← div_add_one (norm_pos_iff.1 hZ), mul_div_assoc] at h6
  --> h6 : ‖↑(-2 * δ) * ((mixSum c τ fun t => evG t (haf K) * (g t / (1 + ↑δ * g t))) / Z) + 1‖ ≤ 1
  have h7 := (Complex.re_le_norm _).trans h6
  --> h7 : (↑(-2 * δ) * ((mixSum c τ fun t => evG t (haf K) * (g t / (1 + ↑δ * g t))) / Z) + 1).re ≤ 1
  rw [Complex.add_re, Complex.re_ofReal_mul, Complex.one_re] at h7
  --> h7 : -2 * δ * ((mixSum c τ fun t => evG t (haf K) * (g t / (1 + ↑δ * g t))) / Z).re + 1 ≤ 1
  exact le_of_mul_le_mul_left (by linarith) hr

end Contr

/-- The first `n` coefficients can be matched by a mixture on the circle of radius `r`. -/
theorem exists_nodes {r : ℝ} (hr : 0 < r) {n : ℕ} (hn : n ≠ 0) : ∃ τ : Fin n → ℂ, (∀ j, ‖τ j‖ = r) ∧
    ∀ m : ℕ → ℂ, ∃ c : Fin n → ℂ, ∀ k, m (k % n) * gau r k = ∑ j, c j * gau (τ j) k := by
  have hω := Complex.isPrimitiveRoot_exp n hn
  --> hω : IsPrimitiveRoot (Complex.exp (2 * ↑Real.pi * Complex.I / ↑n)) n
  generalize Complex.exp _ = ω at hω
  --> ω : ℂ;  hω : IsPrimitiveRoot ω n
  have h0 := hω.ne_zero hn
  --> h0 : ω ≠ 0
  refine ⟨fun j => r * ω ^ j.1, by simp [hω.norm'_eq_one hn, hr.le], fun m =>
    ⟨fun j => ∑ i ∈ range n, m i / n / (ω ^ i) ^ j.1, fun k => ?_⟩⟩
  --> m : ℕ → ℂ;  k : ℕ
  --> ⊢ m (k % n) * gau (↑r) k = ∑ j, (fun j => ∑ i ∈ range n, m i / ↑n / (ω ^ i) ^ ↑j) j * gau ((fun j => ↑r * ω ^ ↑j) j) k
  have h (i j : ℕ) : m i / n / (ω ^ i) ^ j * gau (r * ω ^ j) k = m i / n * gau r k * (ω ^ (k % n) / ω ^ i) ^ j := by
    rw [← pow_eq_pow_mod k hω.pow_eq_one, gau_eq r, gau_eq, div_pow]; /-> ⊢ m i / ↑n / (ω ^ i) ^ j * (gau 1 k * (↑r * ω ^ j) ^ k) = m i / ↑n * (gau 1 k * ↑r ^ k) * ((ω ^ k) ^ j / (ω ^ i) ^ j) -/ ring
  have hk := k.mod_lt (pos_of_ne_zero hn)
  --> hk : k % n < n
  simp only [sum_mul, h, sum_comm (s := univ), ← mul_sum, Fin.sum_univ_eq_sum_range]
  --> ⊢ m (k % n) * gau (↑r) k = ∑ x ∈ range n, m x / ↑n * gau (↑r) k * ∑ i ∈ range n, (ω ^ (k % n) / ω ^ x) ^ i
  rw [sum_eq_single_of_mem _ (mem_range.2 hk) fun i hi hne => ?_]
  --> ⊢ m (k % n) * gau (↑r) k = m (k % n) / ↑n * gau (↑r) k * ∑ i ∈ range n, (ω ^ (k % n) / ω ^ (k % n)) ^ i
  · simp [h0]; /-> ⊢ m (k % n) * gau (↑r) k = m (k % n) / ↑n * gau (↑r) k * ↑n -/ field_simp
  --> i : ℕ;  hi : i ∈ range n;  hne : i ≠ k % n
  --> ⊢ m i / ↑n * gau (↑r) k * ∑ i_1 ∈ range n, (ω ^ (k % n) / ω ^ i) ^ i_1 = 0
  rw [geom_sum_eq (div_ne_one_of_ne fun h => hne (hω.pow_inj (mem_range.1 hi) hk h.symm))]
  --> ⊢ m i / ↑n * gau (↑r) k * (((ω ^ (k % n) / ω ^ i) ^ n - 1) / (ω ^ (k % n) / ω ^ i - 1)) = 0
  simp [div_pow, pow_right_comm ω _ n, hω.pow_eq_one]

theorem Adm.eventually {d : ℕ → ℂ} (hd : Adm d) {D : ℕ → ℕ → ℂ} (h : ∀ k, Tendsto (D · k) atTop (𝓝 (d k)))
    {r C : ℝ} (h0 : 0 < r) (h1 : r < 1) (hb : ∀ n k, ‖D n k‖ ≤ C * r ^ k) : ∀ᶠ n in atTop, Adm (D n) := by
  have hC : 0 ≤ C := by simpa using (norm_nonneg _).trans (hb 0 0)
  have key (s : ℂ) {f : ℕ → ℂ} {F : ℕ → ℕ → ℂ} (h : ∀ k, Tendsto (F · k) atTop (𝓝 (f k)))
      (hb : ∀ n k, ‖F n k‖ ≤ 2 * (k + 1) * (C * r ^ k)) :
      Tendsto (fun p : ℕ × ℂ => sm (F p.1) p.2) (atTop ×ˢ 𝓝 s ⊓ 𝓟 {p | ‖p.2‖ ≤ 1}) (𝓝 (sm f s)) :=
    tendsto_tsum_of_dominated_convergence ((hasSum_linear_geometric h0.le h1).summable.mul_left (2 * C))
      (fun k => (((h k).comp tendsto_fst).mul (tendsto_snd.pow k)).mono_left inf_le_left)
      (eventually_inf_principal.2 (.of_forall fun p hp k => (norm_mul_le_of_le (hb _ _)
        ((norm_pow _ _).trans_le (pow_le_one₀ (norm_nonneg _) hp))).trans_eq (by ring)))
  have := (isCompact_closedBall (0 : ℂ) 1).mem_prod_nhdsSet_of_forall fun s _ => eventually_inf_principal.1
    ((key s (f := num d) (F := fun n => num (D n)) (fun k => (h _).const_mul _) fun n k => by
      --> s : ℂ;  x✝ : s ∈ Metric.closedBall 0 1;  n k : ℕ  ⊢ ‖num (D n) k‖ ≤ 2 * (↑k + 1) * (C * r ^ k)
      grw [norm_num_eq, hb, pow_le_pow_of_le_one h0.le h1.le k.le_succ]).norm.eventually_lt
    (key s (f := den d) (F := fun n => den (D n)) (fun k => (h _).const_mul _) fun n k => by
      --> s : ℂ;  x✝ : s ∈ Metric.closedBall 0 1;  n k : ℕ  ⊢ ‖den (D n) k‖ ≤ 2 * (↑k + 1) * (C * r ^ k)
      grw [norm_den, hb]; gcongr; linarith).norm (hd s (mem_closedBall_zero_iff.1 ‹_›)))
  --> this : {x | (fun x => x ∈ {p | ‖p.2‖ ≤ 1} → ‖sm (num (D x.1)) x.2‖ < ‖sm (den (D x.1)) x.2‖) x} ∈ atTop ×ˢ 𝓝ˢ (Metric.closedBall 0 1)
  exact (Eventually.curry this).mono fun n hn s hs => hn.self_of_nhdsSet s (by simpa) hs

theorem Geo.den {d : E → ℕ → ℂ} : Geo d → Geo fun e => den (d e) := fun ⟨r, C, h0, h1, h⟩ => by
  --> ⊢ Geo fun e => LY.den (d e)
  obtain ⟨q, h2, h3⟩ := exists_between h1
  --> q : ℝ;  h2 : r < q;  h3 : q < 1
  have hq := h0.trans h2
  --> hq : 0 < q
  refine ⟨q, 2 * |C| * (1 / (1 - r / q) ^ 2), hq, h3, fun e k => ?_⟩
  --> e : E;  k : ℕ  ⊢ ‖(fun e => LY.den (d e)) e k‖ ≤ 2 * |C| * (1 / (1 - r / q) ^ 2) * q ^ k
  grw [norm_den, h, ← le_hasSum (hasSum_linear_geometric (by positivity) ((div_lt_one hq).2 h2)) k
    fun _ _ => by positivity]
  --> ⊢ (2 * ↑k + 1) * (C * r ^ k) ≤ 2 * |C| * ((↑k + 1) * (r / q) ^ k) * q ^ k
  calc _ ≤ (2 * k + 2) * (|C| * r ^ k) := by nth_grw 1 [le_abs_self C]; gcongr; /-> ⊢ 1 ≤ 2 -/ norm_num
    _ = _ := by rw [div_pow]; /-> ⊢ (2 * ↑k + 2) * (|C| * r ^ k) = 2 * |C| * ((↑k + 1) * (r ^ k / q ^ k)) * q ^ k -/ field_simp

/-- **The Lee–Yang theorem.** If every vertex is admissible, the partition function doesn't vanish, and every
expectation lies in the closed convex hull of its values for Gaussian vertices. -/
theorem Contr.leeYang (hK : Contr K) {d : E → ℕ → ℂ} (hd : Geo d) (h0 : ∀ e, d e 0 = 1) (hA : ∀ e, Adm (d e))
    (ha : a ∈ temp E) (hre : ∀ t, InD t → 0 ≤ (evG t a / evG t (haf K)).re) :
    ev d (haf K) ≠ 0 ∧ 0 ≤ (ev d a / ev d (haf K)).re := by
  obtain ⟨r, C, hr, hr', hC⟩ := hd.den
  --> r C : ℝ;  hr : 0 < r;  hr' : r < 1;  hC : ∀ (e : E) (k : ℕ), ‖(fun e => den (d e)) e k‖ ≤ C * r ^ k
  let D (n : ℕ) (e : E) (k : ℕ) := d e (k % n) / gau r (k % n) * gau r k
  have hg (k : ℕ) : r ^ k ≤ (2 * k + 1) * ‖gau r k‖ := by
    grw [gau_eq, norm_mul, ← mul_assoc, ← (norm_gau_one k).2]; /-> ⊢ r ^ k ≤ 1 * ‖↑r ^ k‖ -/ simp [abs_of_pos hr]
  have hne (k : ℕ) : gau r k ≠ 0 := fun h => (pow_pos hr k).not_ge (by simpa [h] using hg k)
  have hb (n e k) : ‖D n e k‖ ≤ C * r ^ k := by
    have : 0 ≤ C := by simpa using (norm_nonneg _).trans (hC e 0)
    refine norm_mul_le_of_le ?_ (by simpa [abs_of_pos hr] using norm_gau_le r k)
    --> ⊢ ‖d e (k % n) / gau (↑r) (k % n)‖ ≤ C
    have h := hC e (k % n)
    --> h : ‖(fun e => den (d e)) e (k % n)‖ ≤ C * r ^ (k % n)
    grw [norm_den, hg, mul_left_comm] at h
    --> h : (2 * ↑(k % n) + 1) * ‖d e (k % n)‖ ≤ (2 * ↑(k % n) + 1) * (C * ‖gau (↑r) (k % n)‖)
    rw [norm_div, div_le_iff₀ (norm_pos_iff.2 (hne _))]
    --> ⊢ ‖d e (k % n)‖ ≤ C * ‖gau (↑r) (k % n)‖
    exact le_of_mul_le_mul_left h (by positivity)
  have hl (e k) : Tendsto (D · e k) atTop (𝓝 (d e k)) :=
    tendsto_atTop_of_eventually_const (i₀ := k + 1) fun n hn => by simp [D, mod_eq_of_lt hn, hne]
  have hev {a} (ha : a ∈ temp E) : Tendsto (fun n => ev (D n) a) atTop (𝓝 (ev d a)) := by
    obtain ⟨u, hu, h⟩ := exists_bound ha (C := C) hr hr'
    --> u : (E → ℕ) → ℝ;  hu : Summable u
    --> h : ∀ (d : E → ℕ → ℂ), (∀ (e : E) (k : ℕ), ‖d e k‖ ≤ C * r ^ k) → ∀ (α : E → ℕ), ‖term d a α‖ ≤ u α
    exact tendsto_tsum_of_dominated_convergence hu
      (fun α => (tendsto_finsetProd _ fun e _ => (hl e _).div_const _).mul_const _) (.of_forall fun n => h _ (hb n))
  have key : ∀ᶠ n in atTop, (1 / 2) ^ Fintype.card E ≤ ‖ev (D n) (haf K)‖ ∧
      0 ≤ (ev (D n) a / ev (D n) (haf K)).re := by
    filter_upwards [eventually_ne_atTop 0, eventually_all.2 fun e => (hA e).eventually (hl e) hr hr' (hb · e)]
      with n hn hA
    --> n : ℕ;  hn : n ≠ 0;  hA : ∀ (i : E), Adm (D n i)
    obtain ⟨τ, hτ, h⟩ := exists_nodes hr hn
    --> τ : Fin n → ℂ;  hτ : ∀ (j : Fin n), ‖τ j‖ = r
    --> h : ∀ (m : ℕ → ℂ), ∃ c, ∀ (k : ℕ), m (k % n) * gau (↑r) k = ∑ j, c j * gau (τ j) k
    choose c hc using fun e => h fun k => d e k / gau r k
    --> c : E → Fin n → ℂ
    --> hc : ∀ (e : E) (k : ℕ), d e (k % n) / gau (↑r) (k % n) * gau (↑r) k = ∑ j, c e j * gau (τ j) k
    exact hK.leeYang_mix (fun j => (hτ j).trans_lt hr') hc (by simp [D, h0]) hA ha hre
  have hZ : ev d (haf K) ≠ 0 := norm_pos_iff.1
    ((ge_of_tendsto (hev hK.temp_haf).norm (key.mono fun _ => And.left)).trans_lt' (by positivity))
  exact ⟨hZ, ge_of_tendsto ((Complex.continuous_re.tendsto _).comp ((hev ha).div (hev hK.temp_haf) hZ))
    (key.mono fun _ => And.right)⟩

/-- The numerator of the compliance in direction `h`. -/
def compl {R : Type*} [CommRing R] (K : Matrix E E R) (h : E → R) : (E → ℕ) → R :=
  (∑ e, h e ^ 2) • haf K + (2 : R) • dnv h (dnv h (haf K))

theorem Contr.temp_compl (hK : Contr K) (h : E → ℂ) : compl K h ∈ temp E :=
  add_mem (Submodule.smul_mem _ _ hK.temp_haf) (Submodule.smul_mem _ _ (temp_dnv _ (temp_dnv _ hK.temp_haf)))

/-- A passive network has a compliance with nonnegative real part. -/
theorem Contr.compl_nonneg (hK : Contr K) {h : E → ℝ} (hh : ∀ e, ∑ f, K e f * h f = h e) (t : E → ℂ) (ht : InD t) :
    0 ≤ (evG t (compl K (h ·)) / evG t (haf K)).re := by
  have hm := temp_dnv (h ·) hK.temp_haf
  --> hm : (dnv fun x => ↑(h x)) (haf K) ∈ temp E
  have h1 (e : E) : evG t (up e (dnv (R := ℂ) (h ·) (haf K))) =
      ∑ f, K e f * (evG t (dn f (dnv (R := ℂ) (h ·) (haf K))) + h f * evG t (haf K)) := by
    rw [up_dnv, up_haf hK.symm, dnv_comm, evG, ht.geo.ev_add (temp_dnv _ hm) (Submodule.smul_mem _ _ hK.temp_haf),
      ht.geo.ev_dnv _ hm, ev_smul, ← hh e, sum_mul, ← sum_add_distrib]
    --> ⊢ ∑ x, (K e x * ev (fun e => gau (t e)) ((dn x) ((dnv fun x => ↑(h x)) (haf K))) + K e x * ↑(h x) * ev (fun e => gau (t e)) (haf K)) = …
    exact sum_congr rfl fun _ _ => by ring
  rw [compl, evG, ht.geo.ev_add (Submodule.smul_mem _ _ hK.temp_haf) (Submodule.smul_mem _ _ (temp_dnv _ hm)),
    ev_smul, ev_smul, ht.geo.ev_dnv _ hm, _root_.add_div, mul_div_cancel_right₀ _ (hK.evG_ne ht)]
  --> ⊢ 0 ≤ (∑ e, ↑(h e) ^ 2 + (2 * ∑ e, ↑(h e) * ev (fun e => gau (t e)) ((dn e) ((dnv fun x => ↑(h x)) (haf K)))) / evG t (haf K)).re
  generalize dnv (fun e => (h e : ℂ)) (haf K) = b at h1
  --> b : (E → ℕ) → ℂ
  --> h1 : ∀ (e : E), evG t ((up e) b) = ∑ f, K e f * (evG t ((dn f) b) + ↑(h f) * evG t (haf K))
  --> ⊢ 0 ≤ (∑ e, ↑(h e) ^ 2 + (2 * ∑ e, ↑(h e) * ev (fun e => gau (t e)) ((dn e) b)) / evG t (haf K)).re
  have h2 : ∑ e, ‖evG t (dn e b) / evG t (haf K)‖ ^ 2 ≤ ∑ e, ‖evG t (dn e b) / evG t (haf K) + h e‖ ^ 2 := by
    refine le_trans (sum_le_sum fun e _ => ?_) (hK.le _)
    --> e : E;  x✝ : e ∈ univ
    --> ⊢ ‖evG t ((dn e) b) / evG t (haf K)‖ ^ 2 ≤ ‖∑ f, K e f * (evG t ((dn f) b) / evG t (haf K) + ↑(h f))‖ ^ 2
    simp only [div_add' _ _ _ (hK.evG_ne ht), ← mul_div_assoc, ← sum_div, ← h1]
    --> ⊢ ‖evG t ((dn e) b) / evG t (haf K)‖ ^ 2 ≤ ‖evG t ((up e) b) / evG t (haf K)‖ ^ 2
    grw [evG_dn, norm_div, norm_div, norm_neg, norm_mul, ht e, one_mul]
  rw [← sub_nonneg, ← sum_sub_distrib] at h2
  --> h2 : 0 ≤ ∑ x, (‖evG t ((dn x) b) / evG t (haf K) + ↑(h x)‖ ^ 2 - ‖evG t ((dn x) b) / evG t (haf K)‖ ^ 2)
  simp only [mul_sum, sum_div, mul_div_assoc, ← sum_add_distrib, Complex.re_sum]
  --> ⊢ 0 ≤ ∑ i, (↑(h i) ^ 2 + 2 * (↑(h i) * (ev (fun e => gau (t e)) ((dn i) b) / evG t (haf K)))).re
  refine h2.trans_eq (sum_congr rfl fun e _ => ?_)
  --> e : E;  x✝ : e ∈ univ
  --> ⊢ ‖evG t ((dn e) b) / evG t (haf K) + ↑(h e)‖ ^ 2 - ‖evG t ((dn e) b) / evG t (haf K)‖ ^ 2 = (↑(h e) ^ 2 + 2 * (↑(h e) * (ev (fun e => gau (t e)) ((dn e) b) / evG t (haf K)))).re
  generalize evG t (dn e b) / evG t (haf K) = x
  --> x : ℂ  ⊢ ‖x + ↑(h e)‖ ^ 2 - ‖x‖ ^ 2 = (↑(h e) ^ 2 + 2 * (↑(h e) * x)).re
  simp only [Complex.sq_norm]
  --> ⊢ Complex.normSq (x + ↑(h e)) - Complex.normSq x = (↑(h e) ^ 2 + 2 * (↑(h e) * x)).re
  simp [Complex.normSq_apply, sq]; /-> ⊢ (x.re + h e) * (x.re + h e) - x.re * x.re = h e * h e + 2 * (h e * x.re) -/ ring

end

end LY
end

section -- LY.Jet
/-! Optimal recovery of an analytic function with values in a half-plane from its first coefficients. -/

namespace LY

open Finset hiding mk map
open Filter hiding map
open Topology Metric PowerSeries ComplexConjugate

set_option maxHeartbeats 200000

noncomputable section

instance (priority := high) : Module.Finite ℂ ℂ := .self ℂ

variable {ρ : ℝ} {p : ℂ⟦X⟧} {f : ℂ → ℂ}

/-- `Rep`, up to the boundary of the unit disc. -/
structure RepC (p : ℂ⟦X⟧) (f : ℂ → ℂ) : Prop where
  rep : Rep 1 p f
  diff : DifferentiableOn ℂ f (closedBall 0 1)

theorem RepC.exists_tail (h : RepC p f) : ∃ q g, RepC q g ∧ p = C (f 0) + X * q ∧ ∀ z, f 0 + z * g z = f z := by
  have h1 := (Complex.differentiableOn_dslope (closedBall_mem_nhds 0 one_pos)).2 h.2
  --> h1 : DifferentiableOn ℂ (dslope f 0) (closedBall 0 1)
  obtain ⟨q, hq⟩ := exists_rep (h1.mono ball_subset_closedBall)
  --> q : ℂ⟦X⟧;  hq : Rep 1 q (dslope f 0)
  have h2 (z) : f 0 + z * dslope f 0 z = f z := add_eq_of_eq_sub' (by simpa using sub_smul_dslope f 0 z)
  exact ⟨q, _, ⟨hq, h1⟩, h.1.unique ((Rep.const _).add (Rep.var.mul hq)) one_pos fun z _ => (h2 z).symm, h2⟩

theorem Avg.re_nonneg {v : ℂ} (h : Avg f v) (hf : ∀ z, ‖z‖ = 1 → 0 ≤ (f z).re) : 0 ≤ v.re :=
  (Real.circleAverage_nonneg_of_nonneg (by simpa using hf)).trans_eq
    ((Complex.reCLM.circleAverage_comp_comm h.1).trans (congrArg _ h.2))

theorem RepC.recover (h : RepC p f) (h0 : 0 ≤ ρ) (hρ : ‖(ρ : ℂ)‖ < 1) {N : ℕ} (hf : ∀ z, ‖z‖ = 1 → 0 ≤ (f z / z ^ N).re) :
    ∑ n ∈ range N, (coeff n p).re * (ρ ^ n - ρ ^ (N + (N - n))) ≤ (f ρ).re := by
  obtain ⟨k, hk, hP⟩ : ∃ k : ℂ → ℝ, (∀ z, ‖z‖ = 1 → 0 ≤ k z) ∧
      ∀ g : ℂ → ℂ, DifferentiableOn ℂ g (closedBall 0 1) → Avg (fun z => k z * g z) (g ρ) :=
    ⟨fun z => 2 * (z / (z + -ρ)).re - 1,
      fun z hz => by linarith [half_lt_re_div (a := z) (b := -ρ) (by rwa [norm_neg, hz])],
      fun g hg => ((Avg.herglotz hg hρ 1).add ((Avg.mean hg).const_mul (-1))).congr
        (fun z _ => by simp [← sub_eq_add_neg]; ring) (by simp)⟩
  suffices ∃ v, Avg (fun z => k z * (f z / z ^ N)) v ∧
      ∑ n ∈ range N, (coeff n p).re * (ρ ^ n - ρ ^ (N + (N - n))) + ρ ^ N * v.re = (f ρ).re by
    --> this : ∃ v, Avg (fun z => ↑(k z) * (f z / z ^ N)) v ∧ ∑ n ∈ range N, ((coeff n) p).re * (ρ ^ n - ρ ^ (N + (N - n))) + ρ ^ N * v.re = (f ↑ρ).re
    obtain ⟨v, h1, h2⟩ := this
    --> v : ℂ;  h1 : Avg (fun z => ↑(k z) * (f z / z ^ N)) v
    --> h2 : ∑ n ∈ range N, ((coeff n) p).re * (ρ ^ n - ρ ^ (N + (N - n))) + ρ ^ N * v.re = (f ↑ρ).re
    grw [← h2, ← h1.re_nonneg fun z hz => by simpa using mul_nonneg (hk z hz) (hf z hz)]; /-> ⊢ … ≤ ∑ n ∈ range N, ((coeff n) p).re * (ρ ^ n - ρ ^ (N + (N - n))) + ρ ^ N * 0 -/ simp
  clear hf
  induction N generalizing p f with
  --> ⊢ ∃ v, Avg (fun z => ↑(k z) * (f z / z ^ 0)) v ∧ ∑ n ∈ range 0, ((coeff n) p).re * (ρ ^ n - ρ ^ (0 + (0 - n))) + ρ ^ 0 * v.re = (f ↑ρ).re
  | zero => exact ⟨f ρ, by simpa using hP f h.2⟩
  | succ N ih =>
    --> ih : ∀ {p : ℂ⟦X⟧} {f : ℂ → ℂ}, RepC p f → ∃ v, Avg (fun z => ↑(k z) * (f z / z ^ N)) v ∧ ∑ n ∈ range N, ((coeff n) p).re * (ρ ^ n - ρ ^ (N + (N - n))) + ρ ^ N * v.re = (f ↑ρ).re
    --> ⊢ ∃ v, Avg (fun z => ↑(k z) * (f z / z ^ (N + 1))) v ∧ ∑ n ∈ range (N + 1), ((coeff n) p).re * (ρ ^ n - ρ ^ (N + 1 + (N + 1 - n))) + ρ ^ (N + 1) * v.re = (f ↑ρ).re
    obtain ⟨q, g, h1, rfl, h2⟩ := h.exists_tail
    --> q : ℂ⟦X⟧;  g : ℂ → ℂ;  h1 : RepC q g;  h2 : ∀ (z : ℂ), f 0 + z * g z = f z
    --> h : RepC (C (f 0) + X * q) f
    --> ⊢ ∃ v, … ∧ ∑ n ∈ range (N + 1), ((coeff n) (C (f 0) + X * q)).re * (ρ ^ n - ρ ^ (N + 1 + (N + 1 - n))) + ρ ^ (N + 1) * v.re = (f ↑ρ).re
    obtain ⟨v, h3, h4⟩ := ih h1
    --> v : ℂ;  h3 : Avg (fun z => ↑(k z) * (g z / z ^ N)) v
    --> h4 : ∑ n ∈ range N, ((coeff n) q).re * (ρ ^ n - ρ ^ (N + (N - n))) + ρ ^ N * v.re = (g ↑ρ).re
    refine ⟨_, ((((hP (· ^ (N + 1)) (by fun_prop)).map Complex.conjCLE).const_mul (f 0)).add h3).congr (fun z hz => ?_) rfl, ?_⟩
    --> z : ℂ;  hz : ‖z‖ = 1
    --> ⊢ f 0 * ↑Complex.conjCLE (↑(k z) * z ^ (N + 1)) + ↑(k z) * (g z / z ^ N) = ↑(k z) * (f z / z ^ (N + 1))
    · have := ne_zero_of_norm_ne_zero (hz ▸ one_ne_zero)
      --> this : z ≠ 0
      simp [← h2 z, ← Complex.inv_eq_conj hz]; field_simp; /-> ⊢ ↑(k z) * (f 0 * z ^ N + z ^ (N + 1) * g z) = ↑(k z) * z ^ N * (f 0 + g z * z) -/ ring
    --> ⊢ … + ρ ^ (N + 1) * (f 0 * ↑Complex.conjCLE (↑ρ ^ (N + 1)) + v).re = (f ↑ρ).re
    · rw [← h2 ρ, sum_range_succ', Complex.add_re (f 0), Complex.re_ofReal_mul, ← h4, mul_add, mul_sum,
        add_left_comm (f 0).re, add_assoc]
      --> ⊢ ∑ k ∈ range N, ((coeff (k + 1)) (C (f 0) + X * q)).re * (ρ ^ (k + 1) - ρ ^ (N + 1 + (N + 1 - (k + 1)))) + (((coeff 0) (C (f 0) + X * q)).re * (ρ ^ 0 - ρ ^ (N + 1 + (N + 1 - 0))) + …) = ∑ i ∈ range N, ρ * (((coeff i) q).re * (ρ ^ i - ρ ^ (N + (N - i)))) + ((f 0).re + ρ * (ρ ^ N * v.re))
      exact congrArg₂ _ (sum_congr rfl fun n _ => by simp; ring) (by rw [← Complex.ofReal_pow]; simp [-Complex.ofReal_pow]; /-> ⊢ (f 0).re * (1 - ρ ^ (N + 1 + (N + 1))) + ρ ^ (N + 1) * ((f 0).re * ρ ^ (N + 1) + v.re) = (f 0).re + ρ * (ρ ^ N * v.re) -/ ring)

/-- The first `N` coefficients converge as `r → 1⁻`. -/
def Conv (N : ℕ) (q : ℝ → ℂ⟦X⟧) (p : ℂ⟦X⟧) : Prop := ∀ n < N, Tendsto (fun r => coeff n (q r)) (𝓝[<] 1) (𝓝 (coeff n p))

theorem Conv.div {N : ℕ} {q b a : ℝ → ℂ⟦X⟧} {Q B : ℂ⟦X⟧} (ha : Conv N a (Q * B)) (hb : Conv N b B)
    (h0 : coeff 0 B ≠ 0) (h : ∀ r ∈ Set.Ioo 0 1, a r = q r * b r) : Conv N q Q := fun n hn => by
  --> ⊢ Tendsto (fun r => (coeff n) (q r)) (𝓝[<] 1) (𝓝 ((coeff n) Q))
  induction n using Nat.strong_induction_on with | _ n ih
  --> ih : ∀ m < n, m < N → Tendsto (fun r => (coeff m) (q r)) (𝓝[<] 1) (𝓝 ((coeff m) Q))
  have key (Q B : ℂ⟦X⟧) (h0 : coeff 0 B ≠ 0) :
      (coeff n (Q * B) - ∑ i ∈ range n, coeff i Q * coeff (n - i) B) / coeff 0 B = coeff n Q := by
    rw [coeff_mul, Nat.sum_antidiagonal_eq_sum_range_succ_mk, sum_range_succ, div_eq_iff h0]; /-> ⊢ ∑ x ∈ range n, (coeff (x, n - x).1) Q * (coeff (x, n - x).2) B + (coeff (n, n - n).1) Q * (coeff (n, n - n).2) B - … = (coeff n) Q * (coeff 0) B -/ simp
  rw [← key Q B h0]
  --> ⊢ Tendsto (fun r => (coeff n) (q r)) (𝓝[<] 1) (𝓝 (((coeff n) (Q * B) - ∑ i ∈ range n, (coeff i) Q * (coeff (n - i)) B) / (coeff 0) B))
  refine (((ha n hn).sub (tendsto_finsetSum _ fun i hi => (ih i (mem_range.1 hi) ((mem_range.1 hi).trans hn)).mul
    (hb (n - i) (by omega)))).div (hb 0 (by omega)) h0).congr' ?_
  --> ⊢ ((fun x => (coeff n) (a x) - ∑ c ∈ range n, (coeff c) (q x) * (coeff (n - c)) (b x)) / fun r => (coeff 0) (b r)) =ᶠ[𝓝[<] 1] fun r => (coeff n) (q r)
  filter_upwards [Ioo_mem_nhdsLT one_pos, (hb 0 (by omega)).eventually_ne h0] with r hr h0
  --> r : ℝ;  hr : r ∈ Set.Ioo 0 1;  h0 : (coeff 0) (b r) ≠ 0  ⊢ … r = (coeff n) (q r)
  rw [← key (q r) (b r) h0, ← h r hr]; /-> ⊢ … = ((coeff n) (a r) - ∑ i ∈ range n, (coeff i) (q r) * (coeff (n - i)) (b r)) / (coeff 0) (b r) -/ rfl

theorem Conv.exists_div {N : ℕ} {a b : ℝ → ℂ⟦X⟧} {Q B : ℂ⟦X⟧} (ha : Conv N a (Q * B)) (hb : Conv N b B)
    (h0 : coeff 0 B ≠ 0) {f g : ℝ → ℂ → ℂ} (hf : ∀ r ∈ Set.Ioo 0 1, Rep 1 (a r) (f r))
    (hg : ∀ r ∈ Set.Ioo 0 1, Rep 1 (b r) (g r)) (h : ∀ r ∈ Set.Ioo 0 1, ∀ z, ‖z‖ < 1 → g r z ≠ 0) :
    ∃ q, Conv N q Q ∧ ∀ r ∈ Set.Ioo 0 1, Rep 1 (q r) fun z => f r z / g r z := by
  choose! q hq using fun r hr =>
    exists_rep ((hf r hr).diffOn.fun_div (hg r hr).diffOn fun z hz => h r hr z (mem_ball_zero_iff.1 hz))
  --> q : ℝ → ℂ⟦X⟧;  hq : ∀ r ∈ Set.Ioo 0 1, Rep 1 (q r) fun i => f r i / g r i
  exact ⟨q, ha.div hb h0 fun r hr =>
    (hf r hr).unique ((hq r hr).mul (hg r hr)) one_pos fun z hz => (div_mul_cancel₀ _ (h r hr z hz)).symm, hq⟩

/-- The first `N` coefficients of `σ`, and `v`, are limits of the Taylor coefficients and the value at `ρ` of analytic
functions from the unit disc to `S`. -/
def Jet (S : ℂ → Prop) (N : ℕ) (ρ : ℝ) (σ : ℝ⟦X⟧) (v : ℝ) : Prop := ρ ∈ Set.Ico 0 1 ∧
  ∃ (q : ℝ → ℂ⟦X⟧) (f : ℝ → ℂ → ℂ), Conv N q (map Complex.ofRealHom σ) ∧ Tendsto (f · ρ) (𝓝[<] 1) (𝓝 v) ∧
    (∀ r ∈ Set.Ioo 0 1, Rep 1 (q r) (f r)) ∧ ∀ r ∈ Set.Ioo 0 1, ∀ z, ‖z‖ < 1 → S (f r z)

variable {S : ℂ → Prop} {N n : ℕ} {σ : ℝ⟦X⟧} {v : ℝ}

theorem Jet.closed (h : Jet S N ρ σ v) : ∃ (q : ℝ → ℂ⟦X⟧) (f : ℝ → ℂ → ℂ), Conv N q (map Complex.ofRealHom σ) ∧
    Tendsto (f · ρ) (𝓝[<] 1) (𝓝 v) ∧ (∀ r ∈ Set.Ioo 0 1, RepC (q r) (f r)) ∧
    ∀ r ∈ Set.Ioo 0 1, ∀ z, ‖z‖ ≤ 1 → S (f r z) := by
  obtain ⟨⟨h0, h1⟩, q, f, hq, hv, hf, hS⟩ := h
  --> h0 : 0 ≤ ρ;  h1 : ρ < 1;  q : ℝ → ℂ⟦X⟧;  f : ℝ → ℂ → ℂ;  hq : Conv N q ((map Complex.ofRealHom) σ)
  --> hv : Tendsto (fun x => f x ↑ρ) (𝓝[<] 1) (𝓝 ↑v);  hf : ∀ r ∈ Set.Ioo 0 1, Rep 1 (q r) (f r)
  --> hS : ∀ r ∈ Set.Ioo 0 1, ∀ (z : ℂ), ‖z‖ < 1 → S (f r z)
  have h2 (r) (hr : r ∈ Set.Ioo 0 1) : ∃ t ∈ Set.Ioo r 1, dist (f r (t * ρ)) (f r ρ) < 1 - r :=
    (Eventually.and (Ioo_mem_nhdsLT hr.2) (Metric.tendsto_nhds.1
      (((hf r hr).diffAt (z := ρ) (by simpa [abs_of_nonneg h0])).continuousAt.tendsto.comp
      (((Complex.continuous_ofReal.mul_const ρ).tendsto' 1 _ (by simp)).mono_left nhdsWithin_le_nhds)) _ (sub_pos.2 hr.2))).exists
  choose! t ht h2 using h2
  --> t : ℝ → ℝ;  ht : ∀ r ∈ Set.Ioo 0 1, t r ∈ Set.Ioo r 1
  --> h2 : ∀ r ∈ Set.Ioo 0 1, dist (f r (↑(t r) * ↑ρ)) (f r ↑ρ) < 1 - r
  have h3 : ∀ᶠ r : ℝ in 𝓝[<] 1, r ∈ Set.Ioo 0 1 := Ioo_mem_nhdsLT one_pos
  have h4 : Tendsto (fun r : ℝ => r) (𝓝[<] 1) (𝓝 1) := nhdsWithin_le_nhds
  have h5 := h4.squeeze' tendsto_const_nhds (h3.mono fun r hr => (ht r hr).1.le) (h3.mono fun r hr => (ht r hr).2.le)
  --> h5 : Tendsto t (𝓝[<] 1) (𝓝 1)
  have h6 (r) (hr : r ∈ Set.Ioo 0 1) := hr.1.trans (ht r hr).1
  --> h6 : ∀ r ∈ Set.Ioo 0 1, 0 < t r
  refine ⟨fun r => rescale (t r : ℂ) (q r), fun r z => f r (t r * z), fun n hn => ?_, hv.congr_dist
    (squeeze_zero' (by simp) (h3.mono fun r hr => dist_comm (f r ρ) _ ▸ (h2 r hr).le) (by simpa using h4.const_sub 1)),
    fun r hr => ?_, fun r hr z hz => hS r hr _ (by grw [norm_mul, hz]; /-> r : ℝ;  hr : r ∈ Set.Ioo 0 1;  z : ℂ;  hz : ‖z‖ ≤ 1  ⊢ ‖↑(t r)‖ * 1 < 1 -/ simp [abs_of_pos (h6 r hr), (ht r hr).2])⟩
  --> n : ℕ;  hn : n < N
  --> ⊢ Tendsto (fun r => (coeff n) ((fun r => (rescale ↑(t r)) (q r)) r)) (𝓝[<] 1) (𝓝 ((coeff n) ((map Complex.ofRealHom) σ)))
  · simpa using (h5.ofReal.pow n).mul (hq n hn)
  --> r : ℝ;  hr : r ∈ Set.Ioo 0 1
  --> ⊢ RepC ((fun r => (rescale ↑(t r)) (q r)) r) ((fun r z => f r (↑(t r) * z)) r)
  · have h7 := one_lt_one_div (h6 r hr) (ht r hr).2
    --> h7 : 1 < 1 / t r
    have := (hf r hr).scale (h6 r hr)
    --> this : Rep (1 / t r) ((rescale ↑(t r)) (q r)) fun z => f r (↑(t r) * z)
    exact ⟨this.mono h7.le, this.diffOn.mono (closedBall_subset_ball h7)⟩

/-- On the circle, `Re P` bounds `Re (g τ / z ^ N)` for all `τ` with `0 ≤ Re ((1 + τ) / (1 - τ) / l)`. -/
def Dual (N : ℕ) (l g P : ℂ → ℂ) : Prop := ∀ z, ‖z‖ = 1 → 0 < (l z).re ∧
  ∀ τ : ℂ, (l z).re * (‖τ‖ ^ 2 - 1) ≤ 2 * (l z).im * τ.im → (g z / z ^ N * τ).re ≤ (P z).re

theorem cayley_mem {l x : ℂ} (hl : 0 < l.re) (hx : 0 ≤ x.re) {H : ℝ} (hH : 0 < H) : l * x + H ≠ 0 ∧
    l.re * (‖(l * x - H) / (l * x + H)‖ ^ 2 - 1) ≤ 2 * l.im * ((l * x - H) / (l * x + H)).im := by
  have h := mul_nonneg l.normSq_nonneg hx
  --> h : 0 ≤ Complex.normSq l * x.re
  have h0 : l * x + H ≠ 0 := right_ne_zero_of_mul (a := conj l) (Complex.ne_zero_of_re_pos
    ((add_pos_of_nonneg_of_pos h (mul_pos hl hH)).trans_eq (by simp [Complex.normSq_apply]; /-> ⊢ (l.re * l.re + l.im * l.im) * x.re + l.re * H = l.re * (l.re * x.re - l.im * x.im + H) + l.im * (l.re * x.im + l.im * x.re) -/ ring)))
  have := Complex.normSq_pos.2 h0
  --> this : 0 < Complex.normSq (l * x + ↑H)
  refine ⟨h0, ?_⟩
  --> ⊢ l.re * (‖(l * x - ↑H) / (l * x + ↑H)‖ ^ 2 - 1) ≤ 2 * l.im * ((l * x - ↑H) / (l * x + ↑H)).im
  rw [Complex.sq_norm, map_div₀, Complex.div_im]; field_simp
  --> ⊢ l.re * (Complex.normSq (l * x - ↑H) - Complex.normSq (l * x + ↑H)) ≤ 2 * l.im * ((l * x - ↑H).im * (l * x + ↑H).re - (l * x - ↑H).re * (l * x + ↑H).im)
  simp [Complex.normSq_apply] at h ⊢
  --> h : 0 ≤ (l.re * l.re + l.im * l.im) * x.re
  --> ⊢ l.re * ((l.re * x.re - l.im * x.im - H) * (l.re * x.re - l.im * x.im - H) - (l.re * x.re - l.im * x.im + H) * (l.re * x.re - l.im * x.im + H)) ≤ 2 * l.im * ((l.re * x.im + l.im * x.re) * (l.re * x.re - l.im * x.im + H) - (l.re * x.re - l.im * x.im - H) * (l.re * x.im + l.im * x.re))
  linear_combination 4 * H * h

theorem Jet.dual (h : Jet (0 ≤ ·.re) N ρ σ v) (hv : 0 ≤ v) {H : ℝ} (hH : 0 < H) {c : ℕ → ℝ⟦X⟧} {F : ℕ → ℂ → ℂ}
    (hF : ∀ t, RepC (map Complex.ofRealHom (c t)) (F t)) (hD : Dual N (F 0) (F 1) (F 2)) {y : ℕ → ℝ}
    (hy : ∀ t, F t ρ = y t) {τ : ℝ⟦X⟧} (hτ : τ * (c 0 * σ + C H) = c 0 * σ - C H) (h0 : coeff 0 (c 0 * σ + C H) ≠ 0) :
    y 1 * ((y 0 * v - H) / (y 0 * v + H)) ≤ ∑ n ∈ range N, coeff n (τ * c 1) * (ρ ^ n - ρ ^ (N + (N - n))) + ρ ^ N * y 2 ∧
      ∀ n < N, |coeff n τ| ≤ sSup ((fun z => 1 + |2 * (F 0 z).im / (F 0 z).re|) '' closedBall 0 1) := by
  obtain ⟨q, f, hq, hv', hf, hS⟩ := h.closed
  --> q : ℝ → ℂ⟦X⟧;  f : ℝ → ℂ → ℂ;  hq : Conv N q ((map Complex.ofRealHom) σ)
  --> hv' : Tendsto (fun x => f x ↑ρ) (𝓝[<] 1) (𝓝 ↑v);  hf : ∀ r ∈ Set.Ioo 0 1, RepC (q r) (f r)
  --> hS : ∀ r ∈ Set.Ioo 0 1, ∀ (z : ℂ), ‖z‖ ≤ 1 → 0 ≤ (f r z).re
  have hρ := (Complex.norm_of_nonneg h.1.1).trans_lt h.1.2
  --> hρ : ‖↑ρ‖ < 1
  have h1 (z) (hz : ‖z‖ ≤ 1) : 0 < (F 0 z).re := by
    obtain ⟨w, hw, h⟩ := Complex.exists_mem_frontier_isMaxOn_norm isBounded_ball (nonempty_ball.2 one_pos)
      ((hF 0).2.neg.cexp.diffContOnCl_ball subset_rfl)
    --> w : ℂ;  hw : w ∈ frontier (ball 0 1)
    --> h : IsMaxOn (norm ∘ fun x => Complex.exp ((-F 0) x)) (closure (ball 0 1)) w
    exact (hD w (mem_sphere_zero_iff_norm.1 (frontier_ball_subset_sphere hw))).1.trans_le
      (by simpa [closure_ball, hz, Complex.norm_exp] using @h z)
  have h2 (r hr z hz) := cayley_mem (h1 z hz) (hS r hr z hz) hH
  --> h2 : ∀ r ∈ Set.Ioo 0 1, ∀ (z : ℂ), ‖z‖ ≤ 1 → F 0 z * f r z + ↑H ≠ 0 ∧ (F 0 z).re * (‖(F 0 z * f r z - ↑H) / (F 0 z * f r z + ↑H)‖ ^ 2 - 1) ≤ 2 * (F 0 z).im * ((F 0 z * f r z - ↑H) / (F 0 z * f r z + ↑H)).im
  have h3 {q Q} (h : Conv N q Q) (A) : Conv N (A * q ·) (A * Q) := fun n hn => by
    --> hq : Conv N q✝ ((map Complex.ofRealHom) σ);  hf : ∀ r ∈ Set.Ioo 0 1, RepC (q✝ r) (f r);  Q : ℂ⟦X⟧
    --> h : Conv N q Q;  A : ℂ⟦X⟧;  n : ℕ;  hn : n < N
    --> ⊢ Tendsto (fun r => (coeff n) ((fun x => A * q x) r)) (𝓝[<] 1) (𝓝 ((coeff n) (A * Q)))
    simp only [coeff_mul]
    --> ⊢ Tendsto (fun r => ∑ p ∈ HasAntidiagonal.antidiagonal n, (coeff p.1) A * (coeff p.2) (q r)) (𝓝[<] 1) (𝓝 (∑ p ∈ HasAntidiagonal.antidiagonal n, (coeff p.1) A * (coeff p.2) Q))
    exact tendsto_finsetSum _ fun i hi => (h _ ((HasAntidiagonal.antidiagonal.snd_le hi).trans_lt hn)).const_mul _
  obtain ⟨s, h4, h5⟩ := Conv.exists_div (N := N) (Q := map Complex.ofRealHom τ)
    (B := map Complex.ofRealHom (c 0 * σ + C H))
    (fun n hn => by rw [← map_mul, hτ, map_sub, map_C, map_mul]; /-> n : ℕ;  hn : n < N  ⊢ Tendsto (fun r => (coeff n) ((map Complex.ofRealHom) (c 0) * q r - C ↑H)) (𝓝[<] 1) (𝓝 ((coeff n) ((map Complex.ofRealHom) (c 0) * (map Complex.ofRealHom) σ - C (Complex.ofRealHom H)))) -/ exact (h3 hq _ n hn).sub_const _)
    (fun n hn => by rw [map_add, map_C, map_mul]; exact (h3 hq _ n hn).add_const _) (Complex.ofReal_ne_zero.2 h0)
    (fun r hr => ((hF 0).1.mul (hf r hr).1).sub (.const H)) (fun r hr => ((hF 0).1.mul (hf r hr).1).add (.const H))
    fun r hr z hz => (h2 r hr z hz.le).1
  --> s : ℝ → ℂ⟦X⟧;  h4 : Conv N s ((map Complex.ofRealHom) τ)
  --> h5 : ∀ r ∈ Set.Ioo 0 1, Rep 1 (s r) fun z => (F 0 z * f r z - ↑H) / (F 0 z * f r z + ↑H)
  have h6 : ∀ᶠ r : ℝ in 𝓝[<] 1, r ∈ Set.Ioo 0 1 := Ioo_mem_nhdsLT one_pos
  refine ⟨?_, fun n hn => (Complex.norm_real _).ge.trans (le_of_tendsto (h4 n hn).norm (h6.mono fun r hr =>
    ((h5 r hr).norm_coeff_le one_pos (fun z hz => ?_) n).trans' (by simp)))⟩
  --> ⊢ y 1 * ((y 0 * v - H) / (y 0 * v + H)) ≤ ∑ n ∈ range N, (coeff n) (τ * c 1) * (ρ ^ n - ρ ^ (N + (N - n))) + ρ ^ N * y 2
  · have h7 := ((hv'.const_mul (F 0 ρ)).sub_const (H : ℂ)).div ((hv'.const_mul _).add_const _) (cayley_mem (h1 ρ hρ.le) hv hH).1
    --> h7 : Tendsto ((fun x => F 0 ↑ρ * f x ↑ρ - ↑H) / fun x => F 0 ↑ρ * f x ↑ρ + ↑H) (𝓝[<] 1) (𝓝 ((F 0 ↑ρ * ↑v - ↑H) / (F 0 ↑ρ * ↑v + ↑H)))
    have hre := Complex.continuous_re.tendsto
    --> hre : ∀ (x : ℂ), Tendsto Complex.re (𝓝 x) (𝓝 x.re)
    rw [mul_comm τ]
    --> ⊢ … ≤ ∑ n ∈ range N, (coeff n) (c 1 * τ) * (ρ ^ n - ρ ^ (N + (N - n))) + ρ ^ N * y 2
    refine le_trans (by rw [hy, hy]; norm_cast) (le_of_tendsto_of_tendsto ((hre _).comp (h7.const_mul (F 1 ρ)))
      ((tendsto_finsetSum _ fun n hn => ((hre (coeff n (map Complex.ofRealHom (c 1 * τ)))).comp
        (map_mul (map Complex.ofRealHom) _ _ ▸ h3 h4 _ n (mem_range.1 hn))).mul_const _).add_const _) (h6.mono fun r hr => ?_))
    --> r : ℝ;  hr : r ∈ Set.Ioo 0 1
    --> ⊢ (Complex.re ∘ fun x => F 1 ↑ρ * ((fun x => F 0 ↑ρ * f x ↑ρ - ↑H) / fun x => F 0 ↑ρ * f x ↑ρ + ↑H) x) r ≤ (fun x => ∑ c_1 ∈ range N, (Complex.re ∘ fun r => (coeff c_1) ((fun x => (map Complex.ofRealHom) (c 1) * s x) r)) x * (ρ ^ c_1 - ρ ^ (N + (N - c_1))) + ρ ^ N * y 2) r
    have h8 := (hF 0).2.fun_mul (hf r hr).2
    --> h8 : DifferentiableOn ℂ (fun i => F 0 i * f r i) (closedBall 0 1)
    have := RepC.recover (N := N) ⟨((Rep.poly (.X ^ N)).mul (hF 2).1).sub ((hF 1).1.mul (h5 r hr)),
      ((Polynomial.differentiableOn _).fun_mul (hF 2).2).fun_sub ((hF 1).2.fun_mul ((h8.sub_const _).fun_div (h8.add_const _)
        fun z hz => (h2 r hr z (mem_closedBall_zero_iff.1 hz)).1))⟩ h.1.1 hρ fun z hz => by
      --> z : ℂ;  hz : ‖z‖ = 1
      --> ⊢ 0 ≤ ((Polynomial.eval z (Polynomial.X ^ N) * F 2 z - F 1 z * ((F 0 z * f r z - ↑H) / (F 0 z * f r z + ↑H))) / z ^ N).re
      rw [sub_div, mul_div_right_comm (F 1 z), Complex.sub_re, sub_nonneg]
      --> ⊢ (F 1 z / z ^ N * …).re ≤ (Polynomial.eval z (Polynomial.X ^ N) * F 2 z / z ^ N).re
      exact ((hD z hz).2 _ (h2 r hr z hz.le).2).trans (by simp [ne_zero_of_norm_ne_zero (hz ▸ one_ne_zero)])
    --> this : ∑ n ∈ range N, ((coeff n) (↑(Polynomial.X ^ N) * (map Complex.ofRealHom) (c 2) - (map Complex.ofRealHom) (c 1) * s r)).re * (ρ ^ n - ρ ^ (N + (N - n))) ≤ (Polynomial.eval (↑ρ) (Polynomial.X ^ N) * F 2 ↑ρ - F 1 ↑ρ * ((F 0 ↑ρ * f r ↑ρ - ↑H) / (F 0 ↑ρ * f r ↑ρ + ↑H))).re
    rw [sum_congr rfl fun n hn => by rw [map_sub, Polynomial.coe_pow, Polynomial.coe_X, coeff_X_pow_mul',
      if_neg (mem_range.1 hn).not_ge, zero_sub, Complex.neg_re, neg_mul], sum_neg_distrib, Complex.sub_re,
      neg_le_sub_iff_le_add'] at this
    --> this : (F 1 ↑ρ * …).re ≤ ∑ x ∈ range N, ((coeff x) ((map Complex.ofRealHom) (c 1) * s r)).re * (ρ ^ x - ρ ^ (N + (N - x))) + (Polynomial.eval (↑ρ) (Polynomial.X ^ N) * F 2 ↑ρ).re
    exact this.trans_eq (congrArg _ (by rw [hy, Polynomial.eval_X_pow]; /-> ⊢ (↑ρ ^ N * ↑(y 2)).re = ρ ^ N * y 2 -/ norm_cast))
  --> n : ℕ;  hn : n < N;  r : ℝ;  hr : r ∈ Set.Ioo 0 1;  z : ℂ;  hz : ‖z‖ < 1
  --> ⊢ ‖(F 0 z * f r z - ↑H) / (F 0 z * f r z + ↑H)‖ ≤ …
  have h7 := (hF 0).2.continuousOn
  --> h7 : ContinuousOn (F 0) (closedBall 0 1)
  refine le_csSup_of_le ((isCompact_closedBall 0 1).bddAbove_image (.const_add (.abs (.div (by fun_prop) (by fun_prop)
    fun z hz => (h1 z (mem_closedBall_zero_iff.1 hz)).ne')) _)) ⟨z, mem_closedBall_zero_iff.2 hz.le, rfl⟩ ?_
  --> ⊢ ‖(F 0 z * f r z - ↑H) / (F 0 z * f r z + ↑H)‖ ≤ (fun z => 1 + |2 * (F 0 z).im / (F 0 z).re|) z
  have h8 := (h2 r hr z hz.le).2
  --> h8 : (F 0 z).re * (‖(F 0 z * f r z - ↑H) / (F 0 z * f r z + ↑H)‖ ^ 2 - 1) ≤ 2 * (F 0 z).im * ((F 0 z * f r z - ↑H) / (F 0 z * f r z + ↑H)).im
  generalize (_ - H : ℂ) / _ = x at h8 ⊢
  --> x : ℂ;  h8 : (F 0 z).re * (‖x‖ ^ 2 - 1) ≤ 2 * (F 0 z).im * x.im
  --> ⊢ ‖x‖ ≤ (fun z => 1 + |2 * (F 0 z).im / (F 0 z).re|) z
  grw [← le_div_iff₀' (h1 z hz.le), mul_div_right_comm, le_abs_self (_ * x.im), abs_mul, x.abs_im_le_norm] at h8
  --> h8 : ‖x‖ ^ 2 - 1 ≤ |2 * (F 0 z).im / (F 0 z).re| * ‖x‖
  beta_reduce
  --> ⊢ ‖x‖ ≤ 1 + |2 * (F 0 z).im / (F 0 z).re|
  nlinarith only [h8, abs_nonneg (2 * (F 0 z).im / (F 0 z).re)]

end

end LY
end

section -- LY.Family
/-! Vertices from their reflections, and Taylor expansion along a polynomial family of Schur functions. -/

namespace LY

open Finset hiding mk map
open Filter hiding map
open Topology Metric PowerSeries

set_option maxHeartbeats 200000

noncomputable section

section Algebra

variable {R S : Type*} [CommRing R] [CommRing S] {θ θ' d d' : ℕ → R}

/-- `θ` is the reflection of the normalised vertex `d`. -/
structure Refl (θ d : ℕ → R) : Prop where
  zero : d 0 = 1
  succ : ∀ k, num d k = ∑ j ∈ range (k + 1), den d j * θ (k - j)

theorem refl_iff : Refl θ d ↔ d 0 = 1 ∧ mk (num d) = mk (den d) * mk θ := by
  simp only [PowerSeries.ext_iff, coeff_mul, Nat.sum_antidiagonal_eq_sum_range_succ_mk, coeff_mk]
  --> ⊢ Refl θ d ↔ d 0 = 1 ∧ ∀ (n : ℕ), num d n = ∑ x ∈ range n.succ, den d x * θ (n - x)
  exact ⟨fun h => ⟨h.1, h.2⟩, fun h => ⟨h.1, h.2⟩⟩

theorem Refl.map (h : Refl θ d) (φ : R →+* S) : Refl (fun k => φ (θ k)) fun k => φ (d k) :=
  ⟨by simp [h.1], fun k => by simpa [num, den, map_ofNat] using congrArg φ (h.2 k)⟩

variable [Algebra ℝ R]

theorem num_eq_iff {k : ℕ} {x : R} : num d k = x ↔ d (k + 1) = (-2 * (k + 1) : ℝ)⁻¹ • x := by
  rw [eq_inv_smul_iff₀ (by positivity)]
  --> ⊢ num d k = x ↔ (-2 * (↑k + 1)) • d (k + 1) = x
  simp only [num, Algebra.smul_def, map_mul, map_neg, map_add, map_natCast, map_ofNat, map_one]

/-- The vertex with reflection `θ`. -/
def dOf (θ : ℕ → R) : ℕ → R
  | 0 => 1
  | k + 1 => (-2 * (k + 1) : ℝ)⁻¹ • ∑ j : Fin (k + 1), (2 * j.1 + 1) * dOf θ j * θ (k - j)

theorem refl_dOf (θ : ℕ → R) : Refl θ (dOf θ) :=
  ⟨by rw [dOf], fun k => by rw [num_eq_iff, dOf, sum_range]; /-> ⊢ (-2 * (↑k + 1))⁻¹ • ∑ j, (2 * ↑↑j + 1) * dOf θ ↑j * θ (k - ↑j) = (-2 * (↑k + 1))⁻¹ • ∑ i, den (dOf θ) ↑i * θ (k - ↑i) -/ rfl⟩

theorem Refl.dvd (h : Refl θ d) (h' : Refl θ' d') {x : R} (hx : ∀ k, x ∣ θ k - θ' k) (k : ℕ) : x ∣ d k - d' k := by
  induction k using Nat.case_strong_induction_on with
  --> ⊢ x ∣ d 0 - d' 0
  | hz => simp [h.1, h'.1]
  | hi k ih =>
    --> ih : ∀ m ≤ k, x ∣ d m - d' m  ⊢ x ∣ d (k + 1) - d' (k + 1)
    rw [num_eq_iff.1 (h.2 k), num_eq_iff.1 (h'.2 k), ← smul_sub, ← sum_sub_distrib, Algebra.smul_def]
    --> ⊢ x ∣ (algebraMap ℝ R) (-2 * (↑k + 1))⁻¹ * ∑ x ∈ range (k + 1), (den d x * θ (k - x) - den d' x * θ' (k - x))
    exact (dvd_sum fun j hj => dvd_mul_sub_mul (dvd_mul_sub_mul (by simp) (ih j (mem_range_succ_iff.1 hj)))
      (hx _)).mul_left _

end Algebra

/-- The Taylor coefficients of a function from the open disc to the closed disc. -/
def Schur (θ : ℕ → ℂ) : Prop := ∃ f, Rep 1 (mk θ) f ∧ ∀ s, ‖s‖ < 1 → ‖f s‖ ≤ 1

def damp (r : ℝ) (d : ℕ → ℂ) (k : ℕ) : ℂ := r ^ k * d k

theorem Schur.exists_den {θ d : ℕ → ℂ} (hθ : Schur θ) (hd : Refl θ d) : ∃ A, Rep 1 (mk (den d)) A ∧
    (∀ s, ‖s‖ < 1 → A s ≠ 0) ∧ ∀ R < 1, ∀ s, ‖s‖ < R → ‖A s‖ ≤ Real.exp (1 - R)⁻¹ * (1 - R)⁻¹ := by
  obtain ⟨f, hf, h1⟩ := hθ
  --> f : ℂ → ℂ;  hf : Rep 1 (PowerSeries.mk θ) f;  h1 : ∀ (s : ℂ), ‖s‖ < 1 → ‖f s‖ ≤ 1
  have hne (s : ℂ) (hs : ‖s‖ < 1) := one_add_ne_zero (norm_mul_lt (h1 s hs) hs)
  --> hne : ∀ (s : ℂ), ‖s‖ < 1 → 1 + f s * s ≠ 0
  obtain ⟨G, h0, hG⟩ := (DifferentiableOn.isExactOn_ball (f := fun s => -1 / 2 * f s * (1 + f s * s)⁻¹)
    ((hf.diffOn.const_mul _).mul (((hf.diffOn.mul differentiableOn_id).const_add 1).inv
      fun s hs => hne s (mem_ball_zero_iff.1 hs)))).with_val_at 0 0
  --> G : ℂ → ℂ;  h0 : G 0 = 0;  hG : ∀ x ∈ ball 0 1, HasDerivAt G (-1 / 2 * f x * (1 + f x * x)⁻¹) x
  obtain ⟨d', h2, h3⟩ := exists_rep_mk fun s hs => (hG s (mem_ball_zero_iff.2 hs)).cexp
  --> d' : ℕ → ℂ;  h2 : Rep 1 (PowerSeries.mk d') fun x => Complex.exp (G x);  h3 : d' 0 = Complex.exp (G 0)
  have h4 := h2.den.congr (g := fun s => Complex.exp (G s) * (1 + f s * s)⁻¹) rfl fun s hs => by
    --> s : ℂ;  hs : ‖s‖ < 1
    --> ⊢ Complex.exp (G s) + 2 * s * deriv (fun x => Complex.exp (G x)) s = Complex.exp (G s) * (1 + f s * s)⁻¹
    rw [(hG s (mem_ball_zero_iff.2 hs)).cexp.deriv]
    --> ⊢ Complex.exp (G s) + 2 * s * (Complex.exp (G s) * (-1 / 2 * f s * (1 + f s * s)⁻¹)) = Complex.exp (G s) * (1 + f s * s)⁻¹
    linear_combination -Complex.exp (G s) * mul_inv_cancel₀ (hne s hs)
  --> h4 : Rep 1 (PowerSeries.mk (den d')) fun s => Complex.exp (G s) * (1 + f s * s)⁻¹
  have h5 : Refl θ d' := refl_iff.2 ⟨by simp [h3, h0], h2.num.unique (h4.mul hf) one_pos fun s hs => by
    --> s : ℂ;  hs : ‖s‖ < 1
    --> ⊢ -2 * deriv (fun x => Complex.exp (G x)) s = Complex.exp (G s) * (1 + f s * s)⁻¹ * f s
    rw [(hG s (mem_ball_zero_iff.2 hs)).cexp.deriv]; /-> ⊢ -2 * (Complex.exp (G s) * (-1 / 2 * f s * (1 + f s * s)⁻¹)) = Complex.exp (G s) * (1 + f s * s)⁻¹ * f s -/ ring⟩
  obtain rfl : d = d' := funext fun k => sub_eq_zero.1 (eq_zero_of_zero_dvd (hd.dvd h5 (by simp) k))
  refine ⟨_, h4, fun s hs => by simp [hne s hs], fun R hR s hs => ?_⟩
  --> R : ℝ;  hR : R < 1;  s : ℂ;  hs : ‖s‖ < R
  --> ⊢ ‖Complex.exp (G s) * (1 + f s * s)⁻¹‖ ≤ Real.exp (1 - R)⁻¹ * (1 - R)⁻¹
  have hR' := sub_pos.2 hR
  --> hR' : 0 < 1 - R
  have h6 (s : ℂ) (hs : ‖s‖ < R) : ‖(1 + f s * s)⁻¹‖ ≤ (1 - R)⁻¹ := by
    rw [norm_inv]
    --> ⊢ ‖1 + f s * s‖⁻¹ ≤ (1 - R)⁻¹
    gcongr
    --> ⊢ 1 - R ≤ ‖1 + f s * s‖
    grw [← norm_sub_le_norm_add, norm_one, norm_mul_lt (h1 s (hs.trans hR)) hs]
  have h7 := (convex_ball (0 : ℂ) R).norm_image_sub_le_of_norm_hasDerivWithin_le (C := (1 - R)⁻¹)
    (fun s hs => (hG s (ball_subset_ball hR.le hs)).hasDerivWithinAt) (fun s hs => by
      --> hs✝ : ‖s✝‖ < R;  hs : s ∈ ball 0 R  ⊢ ‖-1 / 2 * f s * (1 + f s * s)⁻¹‖ ≤ (1 - R)⁻¹
      rw [mem_ball_zero_iff] at hs
      --> hs : ‖s‖ < R
      grw [norm_mul, norm_mul, h6 s hs, h1 s (hs.trans hR)]
      --> ⊢ ‖-1 / 2‖ * 1 * (1 - R)⁻¹ ≤ (1 - R)⁻¹
      exact mul_le_of_le_one_left (by positivity) (by norm_num))
    (mem_ball_self ((norm_nonneg s).trans_lt hs)) (mem_ball_zero_iff.2 hs)
  --> h7 : ‖G s - G 0‖ ≤ (1 - R)⁻¹ * ‖s - 0‖
  grw [h0, sub_zero, sub_zero, hs.trans hR, mul_one] at h7
  --> h7 : ‖G s‖ < (1 - R)⁻¹
  grw [norm_mul, h6 s hs, Complex.norm_exp_le_exp_norm, h7]

theorem Schur.adm {θ d : ℕ → ℂ} (hθ : Schur θ) (hd : Refl θ d) {r : ℝ} (hr : r ∈ Set.Ioo 0 1) :
    Adm (damp r d) := fun s hs => by
  --> ⊢ ‖sm (num (damp r d)) s‖ < ‖sm (den (damp r d)) s‖
  obtain ⟨A, hA, h0, -⟩ := hθ.exists_den hd
  --> A : ℂ → ℂ;  hA : Rep 1 (PowerSeries.mk (den d)) A;  h0 : ∀ (s : ℂ), ‖s‖ < 1 → A s ≠ 0
  obtain ⟨f, hf, h1⟩ := hθ
  --> f : ℂ → ℂ;  hf : Rep 1 (PowerSeries.mk θ) f;  h1 : ∀ (s : ℂ), ‖s‖ < 1 → ‖f s‖ ≤ 1
  have hr := (Complex.norm_of_nonneg hr.1.le).trans_lt hr.2
  --> hr : ‖↑r‖ < 1
  have hs := norm_mul_lt hs hr
  --> hs : ‖s * ↑r‖ < 1
  have h2 : sm (den (damp r d)) s = A (s * r) :=
    ((hA _ hs).congr_fun fun k => by simp only [coeff_mk, den, damp]; ring).tsum_eq
  have h3 : sm (num (damp r d)) s = r * (A (s * r) * f (s * r)) :=
    (((hA.mul hf _ hs).mul_left _).congr_fun fun k => by
      --> k : ℕ
      --> ⊢ num (damp r d) k * s ^ k = ↑r * ((coeff k) (PowerSeries.mk (den d) * PowerSeries.mk θ) * (s * ↑r) ^ k)
      simp only [← (refl_iff.1 hd).2, coeff_mk, num, damp]; ring).tsum_eq
  rw [h2, h3]
  --> ⊢ ‖↑r * (A (s * ↑r) * f (s * ↑r))‖ < ‖A (s * ↑r)‖
  exact (norm_mul_le_of_le le_rfl (norm_mul_le_of_le le_rfl (h1 _ hs))).trans_lt
    (by rw [mul_one]; /-> ⊢ ‖↑r‖ * ‖A (s * ↑r)‖ < ‖A (s * ↑r)‖ -/ exact mul_lt_of_lt_one_left (norm_pos_iff.2 (h0 _ hs)) hr)

theorem exists_damp_le {r : ℝ} (hr : r ∈ Set.Ioo 0 1) : ∃ q C : ℝ, 0 < q ∧ q < 1 ∧
    ∀ {θ d : ℕ → ℂ}, Schur θ → Refl θ d → ∀ k, ‖damp r d k‖ ≤ C * q ^ k := by
  obtain ⟨h0, h1⟩ := hr
  --> h0 : 0 < r;  h1 : r < 1
  obtain ⟨R, h1, h2⟩ := exists_between h1
  --> R : ℝ;  h1 : r < R;  h2 : R < 1
  have hR := h0.trans h1
  --> hR : 0 < R
  refine ⟨r / R, Real.exp (1 - R)⁻¹ * (1 - R)⁻¹, by positivity, (div_lt_one hR).2 h1, fun {θ d} hθ hd k => ?_⟩
  --> θ d : ℕ → ℂ;  hθ : Schur θ;  hd : Refl θ d;  k : ℕ
  --> ⊢ ‖damp r d k‖ ≤ Real.exp (1 - R)⁻¹ * (1 - R)⁻¹ * (r / R) ^ k
  obtain ⟨A, hA, -, h⟩ := hθ.exists_den hd
  --> A : ℂ → ℂ;  hA : Rep 1 (PowerSeries.mk (den d)) A
  --> h : ∀ R < 1, ∀ (s : ℂ), ‖s‖ < R → ‖A s‖ ≤ Real.exp (1 - R)⁻¹ * (1 - R)⁻¹
  grw [← (hA.mono h2.le).norm_coeff_le hR (h R h2) k, coeff_mk, norm_den, ← k.cast_nonneg]
  --> ⊢ ‖damp r d k‖ ≤ (2 * 0 + 1) * ‖d k‖ * R ^ k * (r / R) ^ k
  rw [damp, norm_mul, norm_pow, Complex.norm_of_nonneg h0.le, div_pow]
  --> ⊢ r ^ k * ‖d k‖ ≤ (2 * 0 + 1) * ‖d k‖ * R ^ k * (r ^ k / R ^ k)
  exact le_of_eq (by field_simp; /-> ⊢ ‖d k‖ = ‖d k‖ * (2 * 0 + 1) -/ ring)

variable {E : Type*} [DecidableEq E] [Fintype E]

/-- The functional `a`, applied to `∏ e, ∑ k < B, d e k * w e ^ (2 k) / (2 k - 1)‼`. -/
def wsum {R : Type*} [Field R] (B : ℕ) (d : E → ℕ → R⟦X⟧) (a : (E → ℕ) → R) : R⟦X⟧ :=
  ∑ α ∈ Fintype.piFinset fun _ => range B, C (a (2 • α) / ∏ e, (odf (α e) : R)) * ∏ e, d e (α e)

/-- A polynomial family of admissible vertices, which agrees below order `N` with `d'` and has degree below `B` there. -/
structure Family (N B : ℕ) (d : E → ℕ → Polynomial ℂ) (d' : E → ℕ → ℂ⟦X⟧) : Prop where
  schur : ∀ e z, ‖z‖ < 1 → ∃ θ, Schur θ ∧ Refl θ fun k => (d e k).eval z
  agree : ∀ e k, X ^ N ∣ (d e k : ℂ⟦X⟧) - d' e k
  high : ∀ e k, B ≤ k → X ^ N ∣ d' e k

variable {N B : ℕ} {d : E → ℕ → Polynomial ℂ} {d' : E → ℕ → ℂ⟦X⟧} {a b : (E → ℕ) → ℂ}

abbrev evF (d : E → ℕ → Polynomial ℂ) (a : (E → ℕ) → ℂ) (r : ℝ) (z : ℂ) : ℂ :=
  ev (fun e => damp r fun k => (d e k).eval z) a

theorem Family.exists_conv (h : Family N B d d') (ha : a ∈ temp E) :
    ∃ q, Conv N q (wsum B d' a) ∧ ∀ r ∈ Set.Ioo 0 1, Rep 1 (q r) (evF d a r) := by
  have key (r : ℝ) (hr : r ∈ Set.Ioo 0 1) : ∃ q, Rep 1 q (evF d a r) ∧ ∀ n, HasSum (fun α : E → ℕ =>
      coeff n (C ((∏ e, (r : ℂ) ^ α e) * (a (2 • α) / ∏ e, (odf (α e) : ℂ))) *
        (∏ e, d e (α e)).toPowerSeries)) (coeff n q) := by
    obtain ⟨q, C, h0, h1, h2⟩ := exists_damp_le hr
    --> q C : ℝ;  h0 : 0 < q;  h1 : q < 1
    --> h2 : ∀ {θ d : ℕ → ℂ}, Schur θ → Refl θ d → ∀ (k : ℕ), ‖damp r d k‖ ≤ C * q ^ k
    obtain ⟨u, hu, h3⟩ := exists_bound ha (C := C) h0 h1
    --> u : (E → ℕ) → ℝ;  hu : Summable u
    --> h3 : ∀ (d : E → ℕ → ℂ), (∀ (e : E) (k : ℕ), ‖d e k‖ ≤ C * q ^ k) → ∀ (α : E → ℕ), ‖term d a α‖ ≤ u α
    refine Rep.tsum (fun α => ((Rep.const _).mul (.poly _)).congr rfl fun z _ => ?_) hu
      fun α z hz => h3 _ (fun e => (h.schur e z hz).elim fun _ h => h2 h.1 h.2) α
    --> α : E → ℕ;  z : ℂ;  x✝ : ‖z‖ < 1
    --> ⊢ (∏ e, ↑r ^ α e) * (a (2 • α) / ∏ e, ↑(odf (α e))) * Polynomial.eval z (∏ e, d e (α e)) = term (fun e => damp r fun k => Polynomial.eval z (d e k)) a α
    simp only [term, damp, prod_div_distrib, prod_mul_distrib, Polynomial.eval_prod]; /-> ⊢ … * ∏ j, Polynomial.eval z (d j (α j)) = (((∏ e, ↑r ^ α e) * ∏ x, Polynomial.eval z (d x (α x))) / ∏ e, ↑(odf (α e))) * a (2 • α) -/ ring
  choose! q h1 h2 using key
  --> q : ℝ → ℂ⟦X⟧;  h1 : ∀ r ∈ Set.Ioo 0 1, Rep 1 (q r) (evF d a r)
  --> h2 : ∀ r ∈ Set.Ioo 0 1, ∀ (n : ℕ), HasSum (fun α => (coeff n) (C ((∏ e, ↑r ^ α e) * (a (2 • α) / ∏ e, ↑(odf (α e)))) * ↑(∏ e, d e (α e)))) ((coeff n) (q r))
  refine ⟨q, fun n hn => ?_, h1⟩
  --> n : ℕ;  hn : n < N  ⊢ Tendsto (fun r => (coeff n) (q r)) (𝓝[<] 1) (𝓝 ((coeff n) (wsum B d' a)))
  have h3 (α : E → ℕ) (s : Finset E) : X ^ N ∣ (∏ e ∈ s, d e (α e)).toPowerSeries - ∏ e ∈ s, d' e (α e) := by
    induction s using cons_induction with
    --> ⊢ X ^ N ∣ ↑(∏ e ∈ ∅, d e (α e)) - ∏ e ∈ ∅, d' e (α e)
    | empty => simp
    --> e : E;  h✝ : e ∉ s;  ih : X ^ N ∣ ↑(∏ e ∈ s, d e (α e)) - ∏ e ∈ s, d' e (α e)
    --> ⊢ X ^ N ∣ ↑(∏ e ∈ cons e s h✝, d e (α e)) - ∏ e ∈ cons e s h✝, d' e (α e)
    | cons e s _ ih => rw [prod_cons, prod_cons, Polynomial.coe_mul]; /-> ⊢ X ^ N ∣ ↑(d e (α e)) * ↑(∏ x ∈ s, d x (α x)) - d' e (α e) * ∏ x ∈ s, d' x (α x) -/ exact dvd_mul_sub_mul (h.agree _ _) ih
  have h4 (α : E → ℕ) := sub_eq_zero.1 ((map_sub _ _ _).symm.trans (X_pow_dvd_iff.1 (h3 α univ) n hn))
  --> h4 : ∀ (α : E → ℕ), (coeff n) ↑(∏ e, d e (α e)) = (coeff n) (∏ e, d' e (α e))
  refine Tendsto.congr' (mem_of_superset (Ioo_mem_nhdsLT one_pos) fun r hr =>
    (hasSum_sum_of_ne_finset_zero (s := Fintype.piFinset fun _ => range B) fun α hα => ?_).unique (h2 r hr n)) ?_
  --> r : ℝ;  hr : r ∈ Set.Ioo 0 1;  α : E → ℕ;  hα : α ∉ Fintype.piFinset fun x => range B
  --> ⊢ (coeff n) (C ((∏ e, ↑r ^ α e) * (a (2 • α) / ∏ e, ↑(odf (α e)))) * ↑(∏ e, d e (α e))) = 0
  · obtain ⟨e, he⟩ : ∃ e, B ≤ α e := by simpa using hα
    rw [coeff_C_mul, h4,
      X_pow_dvd_iff.1 ((h.high e _ he).trans (dvd_prod_of_mem (fun e => d' e (α e)) (mem_univ e))) n hn, mul_zero]
  --> ⊢ Tendsto (fun r => ∑ b ∈ Fintype.piFinset fun x => range B, (coeff n) (C ((∏ e, ↑r ^ b e) * (a (2 • b) / ∏ e, ↑(odf (b e)))) * ↑(∏ e, d e (b e)))) (𝓝[<] 1) (𝓝 ((coeff n) (wsum B d' a)))
  · simp only [wsum, map_sum, coeff_C_mul, h4]
    --> ⊢ Tendsto (fun r => ∑ x ∈ Fintype.piFinset fun x => range B, (∏ e, ↑r ^ x e) * (a (2 • x) / ∏ e, ↑(odf (x e))) * (coeff n) (∏ e, d' e (x e))) (𝓝[<] 1) (𝓝 (∑ x ∈ Fintype.piFinset fun x => range B, (a (2 • x) / ∏ e, ↑(odf (x e))) * (coeff n) (∏ e, d' e (x e))))
    exact (Continuous.tendsto' (by fun_prop) 1 _ (by simp)).mono_left nhdsWithin_le_nhds

theorem Family.jet (h : Family N B d d') (ha : a ∈ temp E) (hb : b ∈ temp E) {S : ℂ → Prop}
    (hS : ∀ d : E → ℕ → ℂ, Geo d → (∀ e, d e 0 = 1) → (∀ e, Adm (d e)) → ev d b ≠ 0 ∧ S (ev d a / ev d b))
    {σ : ℝ⟦X⟧} (hσ : wsum B d' a = map Complex.ofRealHom σ * wsum B d' b) (h0 : coeff 0 (wsum B d' b) ≠ 0) {ρ v : ℝ}
    (hρ : ρ ∈ Set.Ico 0 1) (hv : Tendsto (fun r => evF d a r ρ / evF d b r ρ) (𝓝[<] 1) (𝓝 v)) : Jet S N ρ σ v := by
  obtain ⟨p, hp, hp'⟩ := h.exists_conv ha
  --> p : ℝ → ℂ⟦X⟧;  hp : Conv N p (wsum B d' a);  hp' : ∀ r ∈ Set.Ioo 0 1, Rep 1 (p r) (evF d a r)
  obtain ⟨q, hq, hq'⟩ := h.exists_conv hb
  --> q : ℝ → ℂ⟦X⟧;  hq : Conv N q (wsum B d' b);  hq' : ∀ r ∈ Set.Ioo 0 1, Rep 1 (q r) (evF d b r)
  have h1 (r) (hr : r ∈ Set.Ioo 0 1) (z) (hz : ‖z‖ < 1) : evF d b r z ≠ 0 ∧ S (evF d a r z / evF d b r z) := by
    choose θ h1 h2 using fun e => h.schur e z hz
    --> θ : E → ℕ → ℂ;  h1 : ∀ (e : E), Schur (θ e)
    --> h2 : ∀ (e : E), Refl (θ e) fun k => Polynomial.eval z (d e k)
    obtain ⟨q, C, h3, h4, h5⟩ := exists_damp_le hr
    --> hq : Conv N q✝ (wsum B d' b);  hq' : ∀ r ∈ Set.Ioo 0 1, Rep 1 (q✝ r) (evF d b r);  q C : ℝ
    --> h3 : 0 < q;  h4 : q < 1
    --> h5 : ∀ {θ d : ℕ → ℂ}, Schur θ → Refl θ d → ∀ (k : ℕ), ‖damp r d k‖ ≤ C * q ^ k
    exact hS _ ⟨q, C, h3, h4, fun e => h5 (h1 e) (h2 e)⟩ (fun e => by simp [damp, (h2 e).1])
      fun e => (h1 e).adm (h2 e) hr
  obtain ⟨s, h2, h3⟩ := (hσ ▸ hp).exists_div hq h0 hp' hq' fun r hr z hz => (h1 r hr z hz).1
  --> s : ℝ → ℂ⟦X⟧;  h2 : Conv N s ((map Complex.ofRealHom) σ)
  --> h3 : ∀ r ∈ Set.Ioo 0 1, Rep 1 (s r) fun z => evF d a r z / evF d b r z
  exact ⟨hρ, s, fun r z => evF d a r z / evF d b r z, h2, hv, h3, fun r hr z hz => (h1 r hr z hz).2⟩

end

end LY
end

section -- LY.Gauss
/-! Wick sums as Gaussian integrals of Hermite series. -/

namespace LY

open Finset Filter Topology MeasureTheory Base

set_option maxHeartbeats 200000

noncomputable section

/-- The Hermite polynomials. -/
def he {R : Type*} [CommRing R] (x : R) : ℕ → R
  | 0 => 1
  | 1 => x
  | n + 2 => x * he x (n + 1) - (n + 1) * he x n

theorem mul_he {R : Type*} [CommRing R] (x : R) (n : ℕ) : x * he x n = he x (n + 1) + n * he x (n - 1) := by
  cases n <;> simp [he]

theorem map_he {R S : Type*} [CommRing R] [CommRing S] (φ : R →+* S) (x : R) (n : ℕ) : φ (he x n) = he (φ x) n := by
  fun_induction he x n <;> simp [he, *]

theorem deriv_he {R : Type*} [CommRing R] [Algebra ℝ R] (D : Derivation ℝ R R) (x : R) (n : ℕ) :
    D (he x n) = n * he x (n - 1) * D x := by
  induction n using Nat.twoStepInduction with
  --> h1 : D (he x n) = ↑n * he x (n - 1) * D x;  h2 : D (he x (n + 1)) = ↑(n + 1) * he x (n + 1 - 1) * D x
  --> ⊢ D (he x (n + 2)) = ↑(n + 2) * he x (n + 2 - 1) * D x
  | more n h1 h2 => simp [he, h1, h2]; /-> ⊢ x * ((↑n + 1) * he x n * D x) + he x (n + 1) * D x - (↑n + 1) * (↑n * he x (n - 1) * D x) = (↑n + 2) * he x (n + 1) * D x -/ linear_combination (n + 1) * D x * mul_he x n
  | _ => simp [he]

/-- The weight whose vertex is `exp (-t w² / 2)`. -/
def wG (x : ℝ) (t : ℂ) : ℂ := bb (-t) * Complex.exp ((x ^ 2 / 2 : ℝ) * (1 - (1 + -t)⁻¹))

open PowerSeries in
theorem rep_wG (x : ℝ) : Rep 1 (.mk fun k => gau 1 k / odf k * (he x (2 * k) : ℝ)) (wG x) := by
  have hd (t : ℂ) (ht : ‖-t‖ < 1) : HasDerivAt (wG x) _ t := ((hasDerivAt_bb ht).comp t (hasDerivAt_neg' t)).fun_mul
    (((((hasDerivAt_neg' t).const_add 1).fun_inv (one_add_ne_zero ht)).const_sub 1).const_mul _).cexp
  --> hd : ∀ (t : ℂ), ‖-t‖ < 1 → HasDerivAt (wG x) (-(bb (-t) / (1 + -t)) / 2 * -1 * Complex.exp (↑(x ^ 2 / 2) * (1 - (1 + -t)⁻¹)) + (bb ∘ Neg.neg) t * (Complex.exp (↑(x ^ 2 / 2) * (1 - (1 + -t)⁻¹)) * (↑(x ^ 2 / 2) * -(- -1 / (1 + -t) ^ 2)))) t
  obtain ⟨p, h, h0⟩ := exists_rep_mk fun t ht => hd t (by simpa)
  --> p : ℕ → ℂ;  h : Rep 1 (PowerSeries.mk p) (wG x);  h0 : p 0 = wG x 0
  have h1 := h.num.sub (Rep.var.mul (h.num.add (h.num.add h.den)))
  --> h1 : Rep 1 (PowerSeries.mk (num p) - X * (PowerSeries.mk (num p) + (PowerSeries.mk (num p) + PowerSeries.mk (den p)))) fun z => -2 * deriv (wG x) z - z * (-2 * deriv (wG x) z + (-2 * deriv (wG x) z + (wG x z + 2 * z * deriv (wG x) z)))
  replace h1 := h1.unique ((Rep.const (x ^ 2 - 1)).mul h) one_pos fun t ht => by
    --> t : ℂ;  ht : ‖t‖ < 1
    --> ⊢ -2 * deriv (wG x) t - t * (-2 * deriv (wG x) t + (-2 * deriv (wG x) t + (wG x t + 2 * t * deriv (wG x) t))) = (↑x ^ 2 - 1) * wG x t
    have := one_add_ne_zero (x := -t) (by simpa)
    --> this : 1 + -t ≠ 0
    rw [(hd t (by simpa)).deriv, wG]
    generalize Complex.exp _ = y
    --> y : ℂ  ⊢ (long)
    simp; field_simp; /-> ⊢ bb (-t) * y * (-(1 + -t + -↑x ^ 2) - t * (-(1 + -t + -↑x ^ 2) + (-(1 + -t + -↑x ^ 2) + ((1 + -t) ^ 2 + t * (1 + -t + -↑x ^ 2))))) = bb (-t) * (1 + -t) ^ 2 * y * (↑x ^ 2 - 1) -/ ring
  --> h1 : PowerSeries.mk (num p) - … = C (↑x ^ 2 - 1) * PowerSeries.mk p
  refine h.congr (congrArg _ (funext fun k => ?_)) fun _ _ => rfl
  --> k : ℕ  ⊢ p k = gau 1 k / ↑(odf k) * ↑(he x (2 * k))
  rw [gau, mul_div_assoc, mul_div_cancel_left₀ _ (Nat.cast_ne_zero.2 (odf_pos k).ne')]
  --> ⊢ p k = (-1 / 2) ^ k / ↑k.factorial * ↑(he x (2 * k))
  replace h0 : p 0 = 1 := by simp [h0, wG]
  induction k using Nat.twoStepInduction with
  --> ⊢ p 0 = (-1 / 2) ^ 0 / ↑(Nat.factorial 0) * ↑(he x (2 * 0))
  | zero => simpa [he]
  | one =>
    --> ⊢ p 1 = (-1 / 2) ^ 1 / ↑(Nat.factorial 1) * ↑(he x (2 * 1))
    have := congrArg (coeff 0) h1
    --> this : (coeff 0) (PowerSeries.mk (num p) - X * (PowerSeries.mk (num p) + (PowerSeries.mk (num p) + PowerSeries.mk (den p)))) = (coeff 0) (C (↑x ^ 2 - 1) * PowerSeries.mk p)
    simp [num, h0] at this
    --> this : -(2 * p 1) = ↑x ^ 2 - 1
    simp [he]; /-> ⊢ p 1 = -1 / 2 * (↑x * ↑x - 1) -/ linear_combination -this / 2
  | more k h2 h3 =>
    --> h2 : p k = (-1 / 2) ^ k / ↑k.factorial * ↑(he x (2 * k))
    --> h3 : p (k + 1) = (-1 / 2) ^ (k + 1) / ↑(k + 1).factorial * ↑(he x (2 * (k + 1)))
    --> ⊢ p (k + 2) = (-1 / 2) ^ (k + 2) / ↑(k + 2).factorial * ↑(he x (2 * (k + 2)))
    have := congrArg (coeff (k + 1)) h1
    --> this : (coeff (k + 1)) (PowerSeries.mk (num p) - X * (PowerSeries.mk (num p) + (PowerSeries.mk (num p) + PowerSeries.mk (den p)))) = (coeff (k + 1)) (C (↑x ^ 2 - 1) * PowerSeries.mk p)
    rw [coeff_C_mul, map_sub, coeff_succ_X_mul, map_add, map_add, sub_eq_iff_eq_add, coeff_mk, num_eq_iff] at this
    --> this : p (k + 1 + 1) = (-2 * (↑(k + 1) + 1))⁻¹ • ((↑x ^ 2 - 1) * (coeff (k + 1)) (PowerSeries.mk p) + ((coeff k) (PowerSeries.mk (num p)) + ((coeff k) (PowerSeries.mk (num p)) + (coeff k) (PowerSeries.mk (den p)))))
    have h4 := k.cast_add_one_ne_zero (R := ℂ)
    --> h4 : ↑k + 1 ≠ 0
    have h5 := (k + 1).cast_add_one_ne_zero (R := ℂ)
    --> h5 : ↑(k + 1) + 1 ≠ 0
    simp only [this, coeff_mk, num, den, h2, h3, Nat.mul_succ, he, Nat.factorial_succ, Complex.real_smul]
    push_cast at h5 ⊢
    --> h5 : ↑k + 1 + 1 ≠ 0  ⊢ (long)
    field_simp; ring

theorem norm_bb_le {t : ℂ} {M : ℝ} (h : ‖(1 + t)⁻¹‖ ≤ M) : ‖bb t‖ ≤ 1 + M := by
  rw [← bb_sq, norm_pow] at h
  --> h : ‖bb t‖ ^ 2 ≤ M
  linarith [sq_nonneg (‖bb t‖ - 1), norm_nonneg (bb t)]

theorem exists_he_le {R : ℝ} (h0 : 0 < R) (h1 : R < 1) : ∃ C b : ℝ, 0 < b ∧ ∀ (x : ℝ) (k : ℕ),
    |he x (2 * k)| / odf k * R ^ k ≤ (2 * k + 1) * (C * Real.exp ((1 / 4 - b) * x ^ 2)) := by
  have h2 := sub_pos.2 h1
  --> h2 : 0 < 1 - R
  refine ⟨1 + (1 - R)⁻¹, (1 - R) / (4 * (1 + R)), by positivity, fun x k => ?_⟩
  --> x : ℝ;  k : ℕ
  --> ⊢ |he x (2 * k)| / ↑(odf k) * R ^ k ≤ (2 * ↑k + 1) * ((1 + (1 - R)⁻¹) * Real.exp ((1 / 4 - (1 - R) / (4 * (1 + R))) * x ^ 2))
  have := (rep_wG x).mono h1.le |>.norm_coeff_le h0
    (M := (1 + (1 - R)⁻¹) * Real.exp ((1 / 4 - (1 - R) / (4 * (1 + R))) * x ^ 2)) (fun t ht => ?_) k
  --> this : ‖(PowerSeries.coeff k) (PowerSeries.mk fun k => gau 1 k / ↑(odf k) * ↑(he x (2 * k)))‖ * R ^ k ≤ (1 + (1 - R)⁻¹) * Real.exp ((1 / 4 - (1 - R) / (4 * (1 + R))) * x ^ 2)
  · grw [← this]
    --> ⊢ |he x (2 * k)| / ↑(odf k) * R ^ k ≤ (2 * ↑k + 1) * (‖(PowerSeries.coeff k) (PowerSeries.mk fun k => gau 1 k / ↑(odf k) * ↑(he x (2 * k)))‖ * R ^ k)
    simp only [PowerSeries.coeff_mk, norm_mul, norm_div, Complex.norm_natCast, Complex.norm_real, Real.norm_eq_abs]
    --> ⊢ |he x (2 * k)| / ↑(odf k) * R ^ k ≤ (2 * ↑k + 1) * (‖gau 1 k‖ / ↑(odf k) * |he x (2 * k)| * R ^ k)
    exact (le_mul_of_one_le_left (by positivity) (norm_gau_one k).2).trans_eq (by ring)
  --> t : ℂ;  ht : ‖t‖ < R
  --> ⊢ ‖wG x t‖ ≤ (1 + (1 - R)⁻¹) * Real.exp ((1 / 4 - (1 - R) / (4 * (1 + R))) * x ^ 2)
  rw [← norm_neg] at ht
  --> ht : ‖-t‖ < R
  refine norm_mul_le_of_le (norm_bb_le ?_) ?_
  --> ⊢ ‖(1 + -t)⁻¹‖ ≤ (1 - R)⁻¹
  · rw [norm_inv]; gcongr
    --> ⊢ 1 - R ≤ ‖1 + -t‖
    grw [← norm_sub_le_norm_add, norm_one, ht]
  --> ⊢ ‖Complex.exp (↑(x ^ 2 / 2) * (1 - (1 + -t)⁻¹))‖ ≤ Real.exp ((1 / 4 - (1 - R) / (4 * (1 + R))) * x ^ 2)
  generalize -t = u at ht
  --> u : ℂ;  ht : ‖u‖ < R
  --> ⊢ ‖Complex.exp (↑(x ^ 2 / 2) * (1 - (1 + u)⁻¹))‖ ≤ Real.exp ((1 / 4 - (1 - R) / (4 * (1 + R))) * x ^ 2)
  have h3 : 1 / (1 + R) ≤ (1 + u)⁻¹.re := by
    have h4 := Complex.sq_norm u
    --> h4 : ‖u‖ ^ 2 = Complex.normSq u
    have h5 := mul_nonneg (sub_nonneg.2 u.re_le_norm) (sub_nonneg.2 (ht.trans h1).le)
    --> h5 : 0 ≤ (‖u‖ - u.re) * (1 - ‖u‖)
    grw [← ht]
    --> ⊢ 1 / (1 + ‖u‖) ≤ (1 + u)⁻¹.re
    rw [Complex.inv_re, div_le_div_iff₀ (by positivity) (Complex.normSq_pos.2 (one_add_ne_zero (ht.trans h1)))]
    --> ⊢ 1 * Complex.normSq (1 + u) ≤ (1 + u).re * (1 + ‖u‖)
    simp [Complex.normSq_apply] at h4 ⊢
    --> h4 : ‖u‖ ^ 2 = u.re * u.re + u.im * u.im
    --> ⊢ (1 + u.re) * (1 + u.re) + u.im * u.im ≤ (1 + u.re) * (1 + ‖u‖)
    linarith
  grw [Complex.norm_exp, Real.exp_le_exp, Complex.re_ofReal_mul, Complex.sub_re, ← h3, Complex.one_re]
  --> ⊢ x ^ 2 / 2 * (1 - 1 / (1 + R)) ≤ (1 / 4 - (1 - R) / (4 * (1 + R))) * x ^ 2
  exact le_of_eq (by field_simp; /-> ⊢ x ^ 2 * (1 + R - 1) * 4 = x ^ 2 * 2 * (1 + R - (1 - R)) -/ ring)

/-- The weight whose vertex is `d`. -/
def wt (d : ℕ → ℂ) (x : ℝ) : ℂ := ∑' k, d k / odf k * (he x (2 * k) : ℝ)

/-- The Hermite series with coefficients `d` is boundedly Abel summable to `w`. -/
def Weight (d : ℕ → ℂ) (w : ℝ → ℂ) : Prop :=
  ∃ C, ∀ x, (∀ r ∈ Set.Ioo 0 1, ‖wt (damp r d) x‖ ≤ C) ∧ Tendsto (fun r => wt (damp r d) x) (𝓝[<] 1) (𝓝 (w x))

open MvPolynomial Matrix

variable {E S K : Type*} [DecidableEq E] [Fintype E] [Fintype S] [Fintype K] {P : Matrix E E ℝ}

/-- The reflection `2 P - 1`. -/
def reflM (P : Matrix E E ℝ) : Matrix E E ℝ := .of fun e f => 2 * P e f - if e = f then 1 else 0

theorem reflM_symm (hP : IsProj P) (e f : E) : reflM P e f = reflM P f e := by
  simp only [reflM, of_apply, hP.symm e, eq_comm]

theorem sum_reflM (v : E → ℝ) (e : E) : ∑ f, reflM P e f * v f = 2 * (P *ᵥ v) e - v e := by
  simp [reflM, sub_mul, mulVec, dotProduct, Finset.mul_sum, mul_assoc]

theorem contr_reflM (hP : IsProj P) : Contr ((reflM P).map Complex.ofRealHom) := by
  have h (v : E → ℝ) : ∑ e, (∑ f, reflM P e f * v f) ^ 2 = ∑ e, v e ^ 2 := by
    have := congrArg (4 * ·) (sub_eq_zero.2 (hP.dot_self v v))
    --> this : 4 * (P *ᵥ v ⬝ᵥ P *ᵥ v - v ⬝ᵥ P *ᵥ v) = 4 * 0
    simp only [dotProduct, ← sum_sub_distrib, Finset.mul_sum, mul_zero] at this
    --> this : ∑ i, 4 * ((P *ᵥ v) i * (P *ᵥ v) i - v i * (P *ᵥ v) i) = 0
    rw [← sub_eq_zero, ← sum_sub_distrib, ← this]
    --> ⊢ ∑ x, ((∑ f, reflM P x f * v f) ^ 2 - v x ^ 2) = ∑ i, 4 * ((P *ᵥ v) i * (P *ᵥ v) i - v i * (P *ᵥ v) i)
    exact sum_congr rfl fun _ _ => by rw [sum_reflM]; /-> x✝¹ : E;  x✝ : x✝¹ ∈ univ  ⊢ (2 * (P *ᵥ v) x✝¹ - v x✝¹) ^ 2 - v x✝¹ ^ 2 = 4 * ((P *ᵥ v) x✝¹ * (P *ᵥ v) x✝¹ - v x✝¹ * (P *ᵥ v) x✝¹) -/ ring
  refine ⟨fun e f => congrArg Complex.ofReal (reflM_symm hP e f), fun v => ?_⟩
  --> v : E → ℂ  ⊢ ∑ e, ‖∑ f, (reflM P).map (⇑Complex.ofRealHom) e f * v f‖ ^ 2 ≤ ∑ e, ‖v e‖ ^ 2
  simp [Complex.sq_norm, Complex.normSq_apply, sum_add_distrib, ← sq, h]

def heM (α : E → ℕ) : Obs E := ∏ e, he (X e) (α e)

theorem heM_eq {α β : E → ℕ} (e : E) (h : ∀ f, f ≠ e → β f = α f) :
    heM β = he (X e) (β e) * ∏ f ∈ {e}ᶜ, he (X f) (α f) :=
  (Fintype.prod_eq_mul_prod_compl e _).trans (congrArg _ (prod_congr rfl (by simp +contextual [h])))

theorem X_mul_heM (e : E) (α : E → ℕ) :
    X e * heM α = heM (α + Pi.single e 1) + α e • heM (α - Pi.single e 1) := by
  rw [heM_eq (α := α) e, heM_eq (α := α) e, heM_eq (α := α) e, ← mul_assoc, mul_he] <;>
    simp +contextual [add_mul, mul_assoc]

theorem pderiv_heM (e : E) (α : E → ℕ) : pderiv e (heM α) = α e • heM (α - Pi.single e 1) := by
  have : pderiv e (∏ f ∈ {e}ᶜ, he (X f : Obs E) (α f)) = 0 :=
    prod_induction _ (pderiv e · = 0) (by simp +contextual) (by simp) (by simp +contextual [deriv_he])
  rw [heM_eq (α := α) e, heM_eq (α := α) e, pderiv_mul, this, deriv_he] <;> simp +contextual [mul_assoc]

/-- Any functional that satisfies Gaussian integration by parts is Wick's rule on Hermite polynomials. -/
theorem wick_heM (hP : IsProj P) (G : Obs E →ₗ[ℝ] ℝ) (hG : ∀ e F, G (X e * F) = 2 * G (Dp P e F)) (α : E → ℕ) :
    G (heM α) = G 1 * haf (reflM P) α ∧
      ∀ h, P *ᵥ h = h → G (lin h ^ 2 * heM α) = 2 * G 1 * compl (reflM P) h α := by
  have h1 (e F) : G (X e * F) = 2 * (P *ᵥ fun f => G (pderiv f F)) e := by
    simp only [hG, Dp_apply, ← smul_eq_C_mul, map_sum, map_smul]; /-> ⊢ 2 * ∑ x, P e x • G ((pderiv x) F) = 2 * (P *ᵥ fun f => G ((pderiv f) F)) e -/ rfl
  have h2 := eq_haf (K := reflM P) (a := fun α => G (heM α)) fun e => _root_.funext fun α => by
    --> e : E  ⊢ (up e) (fun α => G (heM α)) α = (dnv (reflM P e)) (fun α => G (heM α)) α
    have := h1 e (heM α)
    --> this : G (X e * heM α) = 2 * (P *ᵥ fun f => G ((pderiv f) (heM α))) e
    simp only [X_mul_heM, pderiv_heM, map_add, map_nsmul] at this
    --> this : G (heM (α + Pi.single e 1)) + α e • G (heM (α - Pi.single e 1)) = 2 * (P *ᵥ fun f => α f • G (heM (α - Pi.single f 1))) e
    simp only [nsmul_eq_mul] at this
    --> this : G (heM (α + Pi.single e 1)) + ↑(α e) * G (heM (α - Pi.single e 1)) = 2 * (P *ᵥ fun f => ↑(α f) * G (heM (α - Pi.single f 1))) e
    rw [up_apply, dnv_apply, sum_reflM, ← this]; /-> ⊢ G (heM (α + Pi.single e 1)) = G (heM (α + Pi.single e 1)) + ↑(α e) * G (heM (α - Pi.single e 1)) - ↑(α e) * G (heM (α - Pi.single e 1)) -/ ring
  --> h2 : (fun α => G (heM α)) = G (heM 0) • haf (reflM P)
  rw [show heM (0 : E → ℕ) = 1 from prod_const_one] at h2
  --> h2 : (fun α => G (heM α)) = G 1 • haf (reflM P)
  replace h2 (α) : G (heM α) = G 1 * haf (reflM P) α := congrFun h2 α
  refine ⟨h2 α, fun h hh => ?_⟩
  --> h : E → ℝ;  hh : P *ᵥ h = h
  have h3 (F) : G (lin h * F) = 2 * ∑ e, h e * G (pderiv e F) := by
    simp only [lin, Finset.sum_mul, ← smul_eq_C_mul, smul_mul_assoc, map_sum, map_smul, h1, smul_eq_mul,
      mul_left_comm (h _), ← Finset.mul_sum]
    --> ⊢ 2 * ∑ i, h i * (P *ᵥ fun f => G ((pderiv f) F)) i = 2 * ∑ e, h e * G ((pderiv e) F)
    exact congrArg _ ((hP.dot_comm _ _).symm.trans (congrArg (· ⬝ᵥ _) hh))
  rw [sq, mul_assoc, h3]
  --> ⊢ 2 * ∑ e, h e * G ((pderiv e) (lin h * heM α)) = 2 * G 1 * compl (reflM P) h α
  simp only [pderiv_mul, pderiv_lin, map_add, h3, pderiv_heM, map_nsmul, ← smul_eq_C_mul, map_smul, h2]
  --> ⊢ 2 * ∑ x, h x * (h x • (G 1 * haf (reflM P) α) + 2 * ∑ x_1, h x_1 * α x • (α - Pi.single x 1) x_1 • (G 1 * haf (reflM P) (α - Pi.single x 1 - Pi.single x_1 1))) = 2 * G 1 * compl (reflM P) h α
  simp only [compl, Pi.add_apply, Pi.smul_apply, dnv_apply, nsmul_eq_mul, smul_eq_mul, mul_add, sum_add_distrib,
    Finset.mul_sum, Finset.sum_mul]
  --> ⊢ ∑ i, 2 * (h i * (h i * (G 1 * haf (reflM P) α))) + ∑ x, ∑ i, 2 * (h x * (2 * (h i * (↑(α x) * (↑((α - Pi.single x 1) i) * (G 1 * haf (reflM P) (α - Pi.single x 1 - Pi.single i 1))))))) = ∑ i, 2 * G 1 * (h i ^ 2 * haf (reflM P) α) + ∑ x, ∑ i, 2 * G 1 * (2 * (h x * (↑(α x) * (h i * (↑((α - Pi.single x 1) i) * haf (reflM P) (α - Pi.single x 1 - Pi.single i 1))))))
  exact congrArg₂ _ (sum_congr rfl fun _ _ => by ring) (sum_congr rfl fun _ _ => sum_congr rfl fun _ _ => by ring)

variable (c : Coords P S K)

def quad (b : ℝ) (φ : S → ℝ) : ℝ := ∑ e, b * c.A φ e ^ 2 + ∑ k, c.B φ k ^ 2 / 2

@[fun_prop] theorem continuous_quad (b : ℝ) : Continuous (quad c b) := by
  have := c.A.continuous_of_finiteDimensional
  --> this : Continuous ⇑c.A
  have := c.B.continuous_of_finiteDimensional
  --> this : Continuous ⇑c.B
  unfold quad; /-> ⊢ Continuous fun φ => ∑ e, b * c.A φ e ^ 2 + ∑ k, c.B φ k ^ 2 / 2 -/ fun_prop

theorem integrable_quad {b : ℝ} (hb : 0 < b) {f : (S → ℝ) → ℝ} (hf : Tame f) :
    Integrable fun φ => f φ * Real.exp (-quad c b φ) := by
  obtain ⟨a, ha, h⟩ := c.coercive₀
  --> a : ℝ;  ha : 0 < a;  h : ∀ (φ : S → ℝ), a * ‖φ‖ ^ 2 ≤ c.H₀ φ
  refine hf.integrable_mul _ (continuous_quad c b) ⟨min (2 * b) 1 * a, by positivity, fun φ => ?_⟩
  --> φ : S → ℝ  ⊢ min (2 * b) 1 * a * ‖φ‖ ^ 2 ≤ quad c b φ
  grw [mul_assoc, h, Coords.H₀, mul_add, Finset.mul_sum]
  --> ⊢ ∑ i, min (2 * b) 1 * (c.A φ i ^ 2 / 2) + min (2 * b) 1 * ∑ k, c.B φ k ^ 2 / 2 ≤ quad c b φ
  exact add_le_add (sum_le_sum fun _ _ => by grw [min_le_left]; linarith) (by grw [min_le_right, one_mul])

/-- The unnormalised Gaussian expectation with covariance `2 P`. -/
def gaussEx : Obs E →ₗ[ℝ] ℝ where
  toFun F := ∫ φ, eval (c.A φ) F * Real.exp (-quad c (1 / 4) φ)
  map_add' F G := by
    --> ⊢ ∫ (φ : S → ℝ), (eval (c.A φ)) (F + G) * Real.exp (-quad c (1 / 4) φ) = (∫ (φ : S → ℝ), (eval (c.A φ)) F * Real.exp (-quad c (1 / 4) φ)) + ∫ (φ : S → ℝ), (eval (c.A φ)) G * Real.exp (-quad c (1 / 4) φ)
    simp only [map_add, add_mul]
    --> ⊢ ∫ (φ : S → ℝ), … + … = (∫ (φ : S → ℝ), (eval (c.A φ)) F * Real.exp (-quad c (1 / 4) φ)) + ∫ (φ : S → ℝ), (eval (c.A φ)) G * Real.exp (-quad c (1 / 4) φ)
    exact integral_add (integrable_quad c (by norm_num) (c.tame F)) (integrable_quad c (by norm_num) (c.tame G))
  map_smul' a F := by simp [mul_assoc, integral_const_mul]

theorem gaussEx_one_pos : 0 < gaussEx c 1 := by
  have := integrable_quad c (b := 1 / 4) (by norm_num) (.const 1)
  --> this : Integrable (fun φ => 1 * Real.exp (-quad c (1 / 4) φ)) volume
  simp only [one_mul] at this
  --> this : Integrable (fun φ => Real.exp (-quad c (1 / 4) φ)) volume
  simpa [gaussEx] using integral_exp_pos this

theorem gaussEx_X_mul (e : E) (F : Obs E) : gaussEx c (X e * F) = 2 * gaussEx c (Dp P e F) := by
  obtain ⟨ψ, hA, hB⟩ := c.lift e
  --> ψ : S → ℝ;  hA : c.A ψ = P e;  hB : c.B ψ = 0
  have h1 (φ : S → ℝ) : HasDerivAt (fun t : ℝ => quad c (1 / 4) (φ + t • ψ)) (c.A φ e / 2) 0 := by
    simp only [quad, map_add, map_smul, hA, hB, smul_zero, add_zero]
    --> ⊢ HasDerivAt (fun t => ∑ x, 1 / 4 * (c.A φ + t • P e) x ^ 2 + ∑ x, c.B φ x ^ 2 / 2) (c.A φ e / 2) 0
    refine ((HasDerivAt.fun_sum fun f _ =>
      (((hasDerivAt_mul_const (P e f)).const_add (c.A φ f)).fun_pow 2).const_mul _).add_const _).congr_deriv ?_
    --> ⊢ ∑ i, 1 / 4 * (↑2 * (c.A φ i + 0 * P e i) ^ (2 - 1) * P e i) = c.A φ e / 2
    rw [← congrFun (c.proj_A φ) e, mulVec, dotProduct, sum_div]
    --> ⊢ ∑ i, 1 / 4 * (↑2 * (c.A φ i + 0 * P e i) ^ (2 - 1) * P e i) = ∑ i, P e i * c.A φ i / 2
    exact sum_congr rfl fun _ _ => by simp; /-> x✝ : x✝¹ ∈ univ  ⊢ 4⁻¹ * (2 * c.A φ x✝¹ * P e x✝¹) = P e x✝¹ * c.A φ x✝¹ / 2 -/ ring
  have hi (F) := integrable_quad c (b := 1 / 4) (by norm_num) (c.tame F)
  --> hi : ∀ (F : Obs E), Integrable (fun φ => (eval (c.A φ)) F * Real.exp (-quad c (1 / 4) φ)) volume
  have h2 : gaussEx c (Dp P e F - (1 / 2 : ℝ) • (X e * F)) = 0 := by
    refine integral_lineDeriv_eq_zero _ (v := ψ) (hi F) (hi _) ((c.tame _).1.mul (by fun_prop)) fun φ => ?_
    --> φ : S → ℝ
    --> ⊢ HasDerivAt (fun t => (eval (c.A (φ + t • ψ))) F * Real.exp (-quad c (1 / 4) (φ + t • ψ))) ((eval (c.A φ)) ((Dp P e) F - (1 / 2) • (X e * F)) * Real.exp (-quad c (1 / 4) φ)) 0
    simp only [map_add, map_smul, hA]
    --> ⊢ HasDerivAt (fun t => (eval (c.A φ + t • P e)) F * …) … 0
    exact ((hasDerivAt_eval (Dp P e) (Dp_X P e) F _ 0).fun_mul (h1 φ).fun_neg.exp).congr_deriv (by simp; /-> ⊢ (eval (c.A φ)) ((Dp P e) F) * Real.exp (-quad c 4⁻¹ φ) + -((eval (c.A φ)) F * (Real.exp (-quad c 4⁻¹ φ) * (c.A φ e / 2))) = ((eval (c.A φ)) ((Dp P e) F) - 2⁻¹ * (c.A φ e * (eval (c.A φ)) F)) * Real.exp (-quad c 4⁻¹ φ) -/ ring)
  rw [map_sub, map_smul, smul_eq_mul] at h2
  --> h2 : (gaussEx c) ((Dp P e) F) - 1 / 2 * (gaussEx c) (X e * F) = 0
  linarith

theorem ev_gaussEx {d : E → ℕ → ℂ} (hd : Geo d) (F : Obs E) : ev d (fun α => gaussEx c (F * heM α)) =
    ∫ φ, (∏ e, wt (d e) (c.A φ e)) * (eval (c.A φ) F * Real.exp (-quad c (1 / 4) φ) : ℝ) := by
  obtain ⟨r, B, h0, h1, hB⟩ := hd.den
  --> r B : ℝ;  h0 : 0 < r;  h1 : r < 1;  hB : ∀ (e : E) (k : ℕ), ‖(fun e => den (d e)) e k‖ ≤ B * r ^ k
  obtain ⟨R, h1, h2⟩ := exists_between h1
  --> R : ℝ;  h1 : r < R;  h2 : R < 1
  have hR := h0.trans h1
  --> hR : 0 < R
  obtain ⟨C, b, hb, hC⟩ := exists_he_le hR h2
  --> C b : ℝ;  hb : 0 < b
  --> hC : ∀ (x : ℝ) (k : ℕ), |he x (2 * k)| / ↑(odf k) * R ^ k ≤ (2 * ↑k + 1) * (C * Real.exp ((1 / 4 - b) * x ^ 2))
  have h3 (e k) (x : ℝ) : ‖d e k / odf k * (he x (2 * k) : ℝ)‖ ≤
      B * C * (r / R) ^ k * Real.exp ((1 / 4 - b) * x ^ 2) := by
    have h := mul_le_mul (hB e k) (hC x k) (by positivity) ((norm_nonneg _).trans (hB e k))
    --> h : ‖(fun e => den (d e)) e k‖ * (|he x (2 * k)| / ↑(odf k) * R ^ k) ≤ B * r ^ k * ((2 * ↑k + 1) * (C * Real.exp ((1 / 4 - b) * x ^ 2)))
    refine le_of_mul_le_mul_left (a := (2 * k + 1) * R ^ k) (Eq.trans_le ?_ (h.trans_eq ?_)) (by positivity)
    --> ⊢ (2 * ↑k + 1) * R ^ k * … = ‖(fun e => den (d e)) e k‖ * (|he x (2 * k)| / ↑(odf k) * R ^ k)
    · simp [norm_den]; /-> ⊢ (2 * ↑k + 1) * R ^ k * (‖d e k‖ / ↑(odf k) * |he x (2 * k)|) = (2 * ↑k + 1) * ‖d e k‖ * (|he x (2 * k)| / ↑(odf k) * R ^ k) -/ ring
    --> ⊢ B * r ^ k * ((2 * ↑k + 1) * (C * Real.exp ((1 / 4 - b) * x ^ 2))) = (2 * ↑k + 1) * R ^ k * (B * C * (r / R) ^ k * Real.exp ((1 / 4 - b) * x ^ 2))
    · rw [div_pow]; /-> ⊢ … = (2 * ↑k + 1) * R ^ k * (B * C * (r ^ k / R ^ k) * Real.exp ((1 / 4 - b) * x ^ 2)) -/ field_simp
  have h4 (x : ℝ) := ((hasSum_geometric_of_lt_one (by positivity) ((div_lt_one hR).2 h1)).mul_left (B * C)).mul_right
    (Real.exp ((1 / 4 - b) * x ^ 2))
  --> h4 : ∀ (x : ℝ), HasSum (fun i => B * C * (r / R) ^ i * Real.exp ((1 / 4 - b) * x ^ 2)) (B * C * (1 - r / R)⁻¹ * Real.exp ((1 / 4 - b) * x ^ 2))
  have h5 (φ : S → ℝ) := (hasSum_pi fun e => h4 (c.A φ e)).mul_right ‖eval (c.A φ) F * Real.exp (-quad c (1 / 4) φ)‖
  --> h5 : ∀ (φ : S → ℝ), HasSum (fun i => (∏ e, B * C * (r / R) ^ i e * Real.exp ((1 / 4 - b) * c.A φ e ^ 2)) * ‖(eval (c.A φ)) F * Real.exp (-quad c (1 / 4) φ)‖) ((∏ e, B * C * (1 - r / R)⁻¹ * Real.exp ((1 / 4 - b) * c.A φ e ^ 2)) * ‖(eval (c.A φ)) F * Real.exp (-quad c (1 / 4) φ)‖)
  have h6 (φ : S → ℝ) := (hasSum_pi fun e => ((h4 (c.A φ e)).summable.of_norm_bounded (h3 e · _)).hasSum).mul_right
    (Complex.ofReal (eval (c.A φ) F * Real.exp (-quad c (1 / 4) φ)))
  --> h6 : ∀ (φ : S → ℝ), HasSum (fun i => (∏ e, d e (i e) / ↑(odf (i e)) * ↑(he (c.A φ e) (2 * i e))) * ↑((eval (c.A φ)) F * Real.exp (-quad c (1 / 4) φ))) ((∏ e, ∑' (b : ℕ), d e b / ↑(odf b) * ↑(he (c.A φ e) (2 * b))) * ↑((eval (c.A φ)) F * Real.exp (-quad c (1 / 4) φ)))
  have h7 (α : E → ℕ) (φ : S → ℝ) (y : ℝ) : (∏ e, d e (α e) / odf (α e)) * (eval (c.A φ) (F * heM (2 • α)) * y : ℝ) =
      (∏ e, d e (α e) / odf (α e) * (he (c.A φ e) (2 * α e) : ℝ)) * (eval (c.A φ) F * y : ℝ) := by
    simp [heM, map_he, prod_mul_distrib]; /-> ⊢ ((∏ x, d x (α x)) / ∏ x, ↑(odf (α x))) * ((↑((eval (c.A φ)) F) * ∏ i, ↑(he (c.A φ i) (2 * α i))) * ↑y) = (((∏ x, d x (α x)) / ∏ x, ↑(odf (α x))) * ∏ i, ↑(he (c.A φ i) (2 * α i))) * (↑((eval (c.A φ)) F) * ↑y) -/ ring
  refine ((hasSum_integral_of_dominated_convergence _ (fun α =>
    ((integrable_quad c (b := 1 / 4) (by norm_num) (c.tame _)).ofReal.const_mul _).1) (fun α => .of_forall fun φ => ?_)
    (.of_forall fun φ => (h5 φ).summable) ?_ (.of_forall fun φ => (h6 φ).congr_fun (h7 · φ _))).congr_fun
      fun α => ?_).tsum_eq
  --> α : E → ℕ;  φ : S → ℝ
  --> ⊢ ‖(∏ e, d e (α e) / ↑(odf (α e))) * ↑((eval (c.A φ)) (F * heM (2 • α)) * Real.exp (-quad c (1 / 4) φ))‖ ≤ (∏ e, B * C * (r / R) ^ α e * Real.exp ((1 / 4 - b) * c.A φ e ^ 2)) * ‖(eval (c.A φ)) F * Real.exp (-quad c (1 / 4) φ)‖
  · exact (congrArg norm (h7 α φ _)).trans_le (norm_mul_le_of_le
      ((norm_prod _ _).trans_le (prod_le_prod (fun _ _ => norm_nonneg _) fun e _ => h3 _ _ _)) (Complex.norm_real _).le)
  --> ⊢ Integrable (fun a => ∑' (n : E → ℕ), (∏ e, B * C * (r / R) ^ n e * Real.exp ((1 / 4 - b) * c.A a e ^ 2)) * ‖(eval (c.A a)) F * Real.exp (-quad c (1 / 4) a)‖) volume
  · refine ((integrable_quad c hb (c.tame F).norm).const_mul (∏ _ : E, B * C * (1 - r / R)⁻¹)).congr
      (.of_forall fun φ => ((h5 φ).tsum_eq.trans ?_).symm)
    --> φ : S → ℝ
    --> ⊢ (∏ e, B * C * (1 - r / R)⁻¹ * Real.exp ((1 / 4 - b) * c.A φ e ^ 2)) * ‖(eval (c.A φ)) F * Real.exp (-quad c (1 / 4) φ)‖ = (fun x => (∏ x, B * C * (1 - r / R)⁻¹) * (‖(eval (c.A x)) F‖ * Real.exp (-quad c b x))) φ
    rw [prod_mul_distrib, norm_mul, mul_assoc, mul_left_comm _ ‖_‖, Real.norm_of_nonneg (Real.exp_nonneg _),
      ← Real.exp_sum, ← Real.exp_add]
    --> ⊢ (∏ x, B * C * (1 - r / R)⁻¹) * (‖(eval (c.A φ)) F‖ * Real.exp (∑ x, (1 / 4 - b) * c.A φ x ^ 2 + -quad c (1 / 4) φ)) = …
    congr 3
    --> ⊢ ∑ x, (1 / 4 - b) * c.A φ x ^ 2 + -quad c (1 / 4) φ = -quad c b φ
    simp only [quad, ← Finset.mul_sum]; /-> ⊢ (1 / 4 - b) * ∑ i, c.A φ i ^ 2 + -(1 / 4 * ∑ i, c.A φ i ^ 2 + ∑ k, c.B φ k ^ 2 / 2) = -(b * ∑ i, c.A φ i ^ 2 + ∑ k, c.B φ k ^ 2 / 2) -/ ring
  --> α : E → ℕ
  --> ⊢ term d (fun α => ↑((gaussEx c) (F * heM α))) α = ∫ (a : S → ℝ), (∏ e, d e (α e) / ↑(odf (α e))) * ↑((eval (c.A a)) (F * heM (2 • α)) * Real.exp (-quad c (1 / 4) a))
  · rw [integral_const_mul, integral_complex_ofReal]; /-> ⊢ … = (∏ e, d e (α e) / ↑(odf (α e))) * ↑(∫ (x : S → ℝ), (eval (c.A x)) (F * heM (2 • α)) * Real.exp (-quad c (1 / 4) x)) -/ rfl

theorem Weight.tendsto {d : ℕ → ℂ} {w : ℝ → ℂ} (h : Weight d w) (hd : ∀ r ∈ Set.Ioo 0 1, Geo fun _ : E => damp r d)
    (F : Obs E) : Tendsto (fun r => ev (fun _ => damp r d) fun α => gaussEx c (F * heM α)) (𝓝[<] 1)
      (𝓝 (∫ φ, (∏ e, w (c.A φ e)) * (eval (c.A φ) F * Real.exp (-quad c (1 / 4) φ) : ℝ))) := by
  obtain ⟨C, hC⟩ := h
  --> C : ℝ
  --> hC : ∀ (x : ℝ), (∀ r ∈ Set.Ioo 0 1, ‖wt (damp r d) x‖ ≤ C) ∧ Tendsto (fun r => wt (damp r d) x) (𝓝[<] 1) (𝓝 (w x))
  have h1 : ∀ᶠ r : ℝ in 𝓝[<] 1, r ∈ Set.Ioo 0 1 := Ioo_mem_nhdsLT one_pos
  have h2 := integrable_quad c (b := 1 / 4) (by norm_num) (c.tame F)
  --> h2 : Integrable (fun φ => (eval (c.A φ)) F * Real.exp (-quad c (1 / 4) φ)) volume
  have h3 (e : E) (n : ℕ) : Continuous fun φ => he (c.A φ e) n := by
    have := (c.tame (he (X e) n)).1
    --> this : Continuous fun φ => (eval (c.A φ)) (he (X e) n)
    simpa only [map_he, eval_X] using this
  refine .congr' (h1.mono fun r hr => (ev_gaussEx c (hd r hr) F).symm) ?_
  --> ⊢ Tendsto (fun r => ∫ (φ : S → ℝ), (∏ e, wt (damp r d) (c.A φ e)) * …) (𝓝[<] 1) (𝓝 (∫ (φ : S → ℝ), (∏ e, w (c.A φ e)) * ↑((eval (c.A φ)) F * Real.exp (-quad c (1 / 4) φ))))
  refine tendsto_integral_filter_of_dominated_convergence _ (.of_forall fun r => .mul ?_ h2.ofReal.1)
    (h1.mono fun r hr => .of_forall fun φ => ?_) (h2.norm.const_mul (∏ _ : E, C))
    (.of_forall fun φ => (tendsto_finsetProd _ fun e _ => (hC _).2).mul_const _)
  --> r : ℝ  ⊢ AEStronglyMeasurable (fun φ => ∏ e, wt (damp r d) (c.A φ e)) volume
  · exact (measurable_prod _ fun e _ => Measurable.tsum fun k =>
      ((Complex.continuous_ofReal.comp (h3 e _)).const_mul _).measurable).aestronglyMeasurable
  --> r : ℝ;  hr : r ∈ Set.Ioo 0 1;  φ : S → ℝ
  --> ⊢ ‖…‖ ≤ (∏ x, C) * ‖(eval (c.A φ)) F * Real.exp (-quad c (1 / 4) φ)‖
  · rw [norm_mul, norm_prod, Complex.norm_real]
    --> ⊢ (∏ b, ‖wt (damp r d) (c.A φ b)‖) * … ≤ (∏ x, C) * ‖(eval (c.A φ)) F * Real.exp (-quad c (1 / 4) φ)‖
    gcongr
    --> b : E;  a✝ : b ∈ univ  ⊢ ‖wt (damp r d) (c.A φ b)‖ ≤ C
    exact (hC _).1 r hr

end

end LY
end

section -- LY.Riccati
/-! An approximate solution of the Riccati equation of the quartic vertex is close to the true reflection. -/

namespace LY

open Metric Filter Topology ComplexConjugate

set_option maxHeartbeats 200000

noncomputable section

variable {A B θ : ℂ → ℂ} {a δ C : ℝ} {s : ℂ}

theorem hasDerivAt_line {A' v : ℂ} {t : ℝ} (h : HasDerivAt A A' (s + t * v)) :
    HasDerivAt (fun t : ℝ => A (s + t * v)) (A' * v) t :=
  (h.comp (t : ℂ) ((hasDerivAt_mul_const v).const_add s)).comp_ofReal

theorem hasDerivAt_line_sq {A' : ℂ} (h : HasDerivAt A A' s) (v : ℂ) :
    HasDerivAt (fun t : ℝ => ‖A (s + t * v)‖ ^ 2) (2 * (A' * v * conj (A s)).re) 0 := by
  refine (hasDerivAt_line (A' := A') (by simpa)).norm_sq.congr_deriv ?_
  --> ⊢ 2 * inner ℝ (A (s + ↑0 * v)) (A' * v) = 2 * (A' * v * (starRingEnd ℂ) (A s)).re
  rw [Complex.ofReal_zero, zero_mul, add_zero]; /-> ⊢ 2 * inner ℝ (A s) (A' * v) = 2 * (A' * v * (starRingEnd ℂ) (A s)).re -/ rfl

/-- A function of polynomial growth can't decay fast along the vector field `(1 + s)³`. -/
theorem nonpos_of_flow {Q : ℂ → ℝ} (hc : ContinuousOn Q (ball 0 1)) (hC : 0 < C)
    (hQ : ∀ s, ‖s‖ < 1 → Q s ≤ (C / (1 - ‖s‖) ^ 2) ^ 2)
    (hd : ∀ s, ‖s‖ < 1 → 0 < Q s → ∃ q, HasDerivAt (fun t : ℝ => Q (s + t * (1 + s) ^ 3)) q 0 ∧
      q < 10 * (s.re + ‖s‖ ^ 2) * Q s) (hs : ‖s‖ < 1) : Q s ≤ 0 := by
  refine not_lt.1 fun h0 => ?_
  --> h0 : 0 < Q s  ⊢ False
  have h1 {s : ℂ} (hs : ‖s‖ < 1) : 0 < 1 - ‖s‖ ^ 2 := sub_pos.2 (pow_lt_one₀ (norm_nonneg _) hs two_ne_zero)
  have h2 := h1 hs
  --> h2 : 0 < 1 - ‖s‖ ^ 2
  obtain ⟨R, hR, h3⟩ : ∃ R < 1, ∀ z, ‖z‖ < 1 → Q s * (1 - ‖s‖ ^ 2) ^ 5 ≤ Q z * (1 - ‖z‖ ^ 2) ^ 5 → ‖z‖ < R := by
    refine ⟨1 - Q s * (1 - ‖s‖ ^ 2) ^ 5 / (C ^ 2 * (1 + 1) ^ 5), sub_lt_self _ (by positivity), fun z hz h => ?_⟩
    --> z : ℂ;  hz : ‖z‖ < 1;  h : Q s * (1 - ‖s‖ ^ 2) ^ 5 ≤ Q z * (1 - ‖z‖ ^ 2) ^ 5
    --> ⊢ ‖z‖ < 1 - Q s * (1 - ‖s‖ ^ 2) ^ 5 / (C ^ 2 * (1 + 1) ^ 5)
    have := h1 hz
    --> this : 0 < 1 - ‖z‖ ^ 2
    have := sub_pos.2 hz
    --> this : 0 < 1 - ‖z‖
    grw [lt_sub_comm, div_lt_iff₀ (by positivity), h, hQ z hz]
    --> ⊢ (C / (1 - ‖z‖) ^ 2) ^ 2 * (1 - ‖z‖ ^ 2) ^ 5 < (1 - ‖z‖) * (C ^ 2 * (1 + 1) ^ 5)
    calc _ = (1 - ‖z‖) * (C ^ 2 * (1 + ‖z‖) ^ 5) := by field_simp; /-> ⊢ (1 - ‖z‖ ^ 2) ^ 5 = (1 - ‖z‖) ^ 5 * (1 + ‖z‖) ^ 5 -/ ring
      _ < _ := by gcongr
  obtain ⟨z, hz, h⟩ := (isCompact_closedBall 0 R).exists_isMaxOn (f := fun s => Q s * (1 - ‖s‖ ^ 2) ^ 5)
    ⟨s, mem_closedBall_zero_iff.2 (h3 s hs le_rfl).le⟩ ((hc.mono (closedBall_subset_ball hR)).mul (by fun_prop))
  --> z : ℂ;  hz : z ∈ closedBall 0 R;  h : IsMaxOn (fun s => Q s * (1 - ‖s‖ ^ 2) ^ 5) (closedBall 0 R) z
  replace hz := (mem_closedBall_zero_iff.1 hz).trans_lt hR
  --> hz : ‖z‖ < 1
  have h4 := h (mem_closedBall_zero_iff.2 (h3 s hs le_rfl).le)
  --> h4 : s ∈ {x | (fun x => (fun s => Q s * (1 - ‖s‖ ^ 2) ^ 5) x ≤ (fun s => Q s * (1 - ‖s‖ ^ 2) ^ 5) z) x}
  have h5 := h1 hz
  --> h5 : 0 < 1 - ‖z‖ ^ 2
  have h6 : 0 < Q z := pos_of_mul_pos_left (lt_of_lt_of_le (by positivity) h4) (by positivity)
  obtain ⟨q, h7, h8⟩ := hd z hz h6
  --> q : ℝ;  h7 : HasDerivAt (fun t => Q (z + ↑t * (1 + z) ^ 3)) q 0;  h8 : q < 10 * (z.re + ‖z‖ ^ 2) * Q z
  have h9 := IsLocalMax.comp_continuous (f := fun s => Q s * (1 - ‖s‖ ^ 2) ^ 5) (g := fun t : ℝ => z + t * (1 + z) ^ 3)
    (b := 0) (by simpa using h.isLocalMax (closedBall_mem_nhds_of_mem (mem_ball_zero_iff.2 (h3 z hz h4)))) (by fun_prop)
  --> h9 : IsLocalMax ((fun s => Q s * (1 - ‖s‖ ^ 2) ^ 5) ∘ fun t => z + ↑t * (1 + z) ^ 3) 0
  refine (h9.hasDerivAt_eq_zero (h7.fun_mul (((hasDerivAt_line_sq (hasDerivAt_id' z) _).const_sub 1).fun_pow 5))).not_lt ?_
  --> ⊢ q * (1 - ‖(fun t => z + ↑t * (1 + z) ^ 3) 0‖ ^ 2) ^ 5 + Q (z + ↑0 * (1 + z) ^ 3) * (↑5 * (1 - ‖z + ↑0 * (1 + z) ^ 3‖ ^ 2) ^ (5 - 1) * -(2 * (1 * (1 + z) ^ 3 * (starRingEnd ℂ) z).re)) < 0
  simp only [Complex.ofReal_zero, zero_mul, add_zero]
  --> ⊢ q * (1 - ‖z‖ ^ 2) ^ 5 + Q z * (↑5 * (1 - ‖z‖ ^ 2) ^ (5 - 1) * …) < 0
  rw [show Complex.re (1 * (1 + z) ^ 3 * conj z) = 2 * (‖z‖ * (1 + z.re)) ^ 2 + (1 - ‖z‖ ^ 2) * (z.re + ‖z‖ ^ 2) by
      simp [mul_pow, Complex.sq_norm, Complex.normSq_apply, pow_three]; /-> ⊢ ((1 + z.re) * ((1 + z.re) * (1 + z.re) - z.im * z.im) - z.im * ((1 + z.re) * z.im + z.im * (1 + z.re))) * z.re + ((1 + z.re) * ((1 + z.re) * z.im + z.im * (1 + z.re)) + z.im * ((1 + z.re) * (1 + z.re) - z.im * z.im)) * z.im = 2 * ((z.re * z.re + z.im * z.im) * (1 + z.re) ^ 2) + (1 - (z.re * z.re + z.im * z.im)) * (z.re + (z.re * z.re + z.im * z.im)) -/ ring]
  --> ⊢ q * (1 - ‖z‖ ^ 2) ^ 5 + Q z * (↑5 * (1 - ‖z‖ ^ 2) ^ (5 - 1) * -(2 * (2 * (‖z‖ * (1 + z.re)) ^ 2 + (1 - ‖z‖ ^ 2) * (z.re + ‖z‖ ^ 2)))) < 0
  generalize 1 - ‖z‖ ^ 2 = x, ‖z‖ * _ = y at h5 ⊢
  --> x y : ℝ;  h5 : 0 < x
  --> ⊢ q * x ^ 5 + Q z * (↑5 * x ^ (5 - 1) * -(2 * (2 * y ^ 2 + x * (z.re + ‖z‖ ^ 2)))) < 0
  push_cast
  --> ⊢ q * x ^ 5 + Q z * (5 * x ^ 4 * -(2 * (2 * y ^ 2 + x * (z.re + ‖z‖ ^ 2)))) < 0
  linarith [mul_lt_mul_of_pos_right h8 (pow_pos h5 5), show 0 ≤ Q z * x ^ 4 * y ^ 2 by positivity]

theorem cone_le {r β M : ℂ} (hδ : 0 < δ) (h : ‖r‖ + δ ^ 2 * ‖β‖ ≤ δ * M.re) (τ u v : ℂ) :
    ((-2 * r * v - (M + τ) * u) * conj u).re - δ ^ 2 * (((M - τ) * v + 2 * β * u) * conj v).re ≤
      -τ.re * (‖u‖ ^ 2 - δ ^ 2 * ‖v‖ ^ 2) := by
  have h1 := Complex.re_le_norm (-2 * r * (v * conj u))
  --> h1 : (-2 * r * (v * (starRingEnd ℂ) u)).re ≤ ‖-2 * r * (v * (starRingEnd ℂ) u)‖
  have h2 := neg_le_of_abs_le (Complex.abs_re_le_norm (2 * β * (u * conj v)))
  --> h2 : -‖2 * β * (u * (starRingEnd ℂ) v)‖ ≤ (2 * β * (u * (starRingEnd ℂ) v)).re
  have h3 := mul_nonneg (nonneg_of_mul_nonneg_right (h.trans' (by positivity)) hδ) (sq_nonneg (‖u‖ - δ * ‖v‖))
  --> h3 : 0 ≤ M.re * (‖u‖ - δ * ‖v‖) ^ 2
  simp only [sub_mul, add_mul, mul_assoc, Complex.mul_conj, ← Complex.sq_norm, Complex.sub_re, Complex.add_re,
    Complex.re_mul_ofReal, norm_mul, norm_neg, Complex.norm_conj, Complex.norm_two] at h1 h2 ⊢
  --> h1 : (-2 * (r * (v * (starRingEnd ℂ) u))).re ≤ 2 * (‖r‖ * (‖v‖ * ‖u‖))
  --> h2 : -(2 * (‖β‖ * (‖u‖ * ‖v‖))) ≤ (2 * (β * (u * (starRingEnd ℂ) v))).re
  --> ⊢ (-2 * (r * (v * (starRingEnd ℂ) u))).re - (M.re * ‖u‖ ^ 2 + τ.re * ‖u‖ ^ 2) - δ ^ 2 * (M.re * ‖v‖ ^ 2 - τ.re * ‖v‖ ^ 2 + (2 * (β * (u * (starRingEnd ℂ) v))).re) ≤ -τ.re * (‖u‖ ^ 2 - δ ^ 2 * ‖v‖ ^ 2)
  linear_combination h1 + δ ^ 2 * h2 + h3 + 2 * ‖u‖ * ‖v‖ * h

/-- The Riccati equation is `(1 + s)³ θ' + ric₀ + ric₁ θ + ric₂ θ² = 0`. -/
def ric₀ (a : ℝ) (s : ℂ) : ℂ := a * (a - 1) - 3 / 2 * (1 + s)

def ric₁ (a : ℝ) (s : ℂ) : ℂ := a * (a + 1) + a * (a - 1) * s + 3 * (1 + s)

def ric₂ (a : ℝ) (s : ℂ) : ℂ := a * (a + 1) * s - 3 / 2 * (1 + s)

/-- The tube of radius `δ` around `θ` is invariant under the Riccati flow. -/
structure Approx (a δ : ℝ) (θ : ℂ → ℂ) : Prop where
  one_le : 1 ≤ a
  pos : 0 < δ
  diff : DifferentiableOn ℂ θ (ball 0 1)
  le_one : ∀ s, ‖s‖ < 1 → ‖θ s‖ ≤ 1
  res : ∀ s, ‖s‖ < 1 → ‖(1 + s) ^ 3 * deriv θ s + ric₀ a s + (ric₁ a s + ric₂ a s * θ s) * θ s‖ + δ ^ 2 * ‖ric₂ a s‖ ≤
    δ * (ric₁ a s + ric₂ a s * θ s + ric₂ a s * θ s).re

/-- A solution of the linear system for `A = D + 2 s D'` and `B = -2 D'`, with polynomial growth. -/
structure Sol (a C : ℝ) (A B : ℂ → ℂ) : Prop where
  pos : 0 < C
  diffA : DifferentiableOn ℂ A (ball 0 1)
  diffB : DifferentiableOn ℂ B (ball 0 1)
  le : ∀ s, ‖s‖ < 1 → ‖B s‖ + ‖A s‖ ≤ C / (1 - ‖s‖) ^ 2
  eqA : ∀ s, ‖s‖ < 1 → (1 + s) ^ 3 * deriv A s = s * ric₀ a s * A s + ric₂ a s * B s
  eqB : ∀ s, ‖s‖ < 1 → (1 + s) ^ 3 * deriv B s = (s * ric₀ a s - ric₁ a s) * B s - ric₀ a s * A s

theorem hasDerivAt_of_ball (h : DifferentiableOn ℂ A (ball 0 1)) (hs : ‖s‖ < 1) : HasDerivAt A (deriv A s) s :=
  h.hasDerivAt (isOpen_ball.mem_nhds (mem_ball_zero_iff.2 hs))

theorem Sol.norm_sub_le (h : Sol a C A B) (hθ : Approx a δ θ) (hs : ‖s‖ < 1) : ‖B s - θ s * A s‖ ≤ δ * ‖A s‖ := by
  have hδ := hθ.pos
  --> hδ : 0 < δ
  refine le_of_sq_le_sq ?_ (by positivity)
  --> ⊢ ‖B s - θ s * A s‖ ^ 2 ≤ (δ * ‖A s‖) ^ 2
  rw [mul_pow, ← sub_nonpos]
  --> ⊢ ‖B s - θ s * A s‖ ^ 2 - δ ^ 2 * ‖A s‖ ^ 2 ≤ 0
  refine nonpos_of_flow (Q := fun s => ‖B s - θ s * A s‖ ^ 2 - δ ^ 2 * ‖A s‖ ^ 2)
    (((h.diffB.sub (hθ.diff.mul h.diffA)).continuousOn.norm.pow 2).sub ((h.diffA.continuousOn.norm.pow 2).const_mul _))
    h.pos (fun s hs => (sub_le_self _ (by positivity)).trans ?_) (fun s hs h0 => ?_) hs
  --> hs✝ : ‖s✝‖ < 1  ⊢ ‖B s - θ s * A s‖ ^ 2 ≤ (C / (1 - ‖s‖) ^ 2) ^ 2
  · grw [_root_.norm_sub_le, norm_mul, hθ.le_one s hs, one_mul, h.le s hs]
  --> hs✝ : ‖s✝‖ < 1;  h0 : 0 < ‖B s - θ s * A s‖ ^ 2 - δ ^ 2 * ‖A s‖ ^ 2
  --> ⊢ ∃ q, HasDerivAt (fun t => ‖B (s + ↑t * (1 + s) ^ 3) - θ (s + ↑t * (1 + s) ^ 3) * A (s + ↑t * (1 + s) ^ 3)‖ ^ 2 - δ ^ 2 * ‖A (s + ↑t * (1 + s) ^ 3)‖ ^ 2) q 0 ∧ q < 10 * (s.re + ‖s‖ ^ 2) * (‖B s - θ s * A s‖ ^ 2 - δ ^ 2 * ‖A s‖ ^ 2)
  have hA := hasDerivAt_of_ball h.diffA hs
  --> hA : HasDerivAt A (deriv A s) s
  refine ⟨_, (hasDerivAt_line_sq ((hasDerivAt_of_ball h.diffB hs).fun_sub ((hasDerivAt_of_ball hθ.diff hs).fun_mul hA))
    _).fun_sub ((hasDerivAt_line_sq hA _).const_mul _), Eq.trans_lt ?_
    ((cone_le hδ (hθ.res s hs) (ric₁ a s - 2 * s * ric₀ a s) _ _).trans_lt (mul_lt_mul_of_pos_right ?_ h0))⟩
  · simp only [two_mul (Complex.re _), ← Complex.add_re, ← add_mul _ _ (conj _)]
    congr 3
    --> ⊢ (deriv B s - (deriv θ s * A s + θ s * deriv A s)) * (1 + s) ^ 3 + (deriv B s - (deriv θ s * A s + θ s * deriv A s)) * (1 + s) ^ 3 = -2 * ((1 + s) ^ 3 * deriv θ s + ric₀ a s + (ric₁ a s + ric₂ a s * θ s) * θ s) * A s - (ric₁ a s + ric₂ a s * θ s + ric₂ a s * θ s + (ric₁ a s - 2 * s * ric₀ a s)) * (B s - θ s * A s)
    · linear_combination 2 * h.eqB s hs - 2 * θ s * h.eqA s hs
    --> ⊢ (deriv A s * (1 + s) ^ 3 + deriv A s * (1 + s) ^ 3) * (starRingEnd ℂ) (A s) = ((ric₁ a s + ric₂ a s * θ s + ric₂ a s * θ s - (ric₁ a s - 2 * s * ric₀ a s)) * A s + 2 * ric₂ a s * (B s - θ s * A s)) * (starRingEnd ℂ) (A s)
    · congr 1; /-> ⊢ deriv A s * (1 + s) ^ 3 + deriv A s * (1 + s) ^ 3 = … + 2 * ric₂ a s * (B s - θ s * A s) -/ linear_combination 2 * h.eqA s hs
  --> ⊢ -(ric₁ a s - 2 * s * ric₀ a s).re < 10 * (s.re + ‖s‖ ^ 2)
  · have ha := hθ.one_le
    --> ha : 1 ≤ a
    simp [ric₀, ric₁, Complex.sq_norm, Complex.normSq_apply]
    --> ⊢ 2 * s.re * (a * (a - 1) - 3 / 2 * (1 + s.re)) + 2 * s.im * (3 / 2 * s.im) - (a * (a + 1) + a * (a - 1) * s.re + 3 * (1 + s.re)) < 10 * (s.re + (s.re * s.re + s.im * s.im))
    linarith [sq_nonneg s.im, sq_nonneg (13 * s.re + 8),
      mul_nonneg (mul_nonneg (one_pos.le.trans ha) (sub_nonneg.2 ha)) (sub_nonneg.2 (s.re_le_norm.trans hs.le))]

theorem Sol.eq_zero (h : Sol a C A B) (hθ : Approx a δ θ) (hs : ‖s‖ < 1) (h0 : A s = 0) {z : ℂ} (hz : ‖z‖ < 1) :
    A z = 0 := by
  have h1 (t : ℝ) (ht : t ∈ Set.Icc 0 1) : ‖s + t * (z - s)‖ < 1 :=
    mem_ball_zero_iff.1 ((convex_ball 0 1).add_smul_sub_mem (mem_ball_zero_iff.2 hs) (mem_ball_zero_iff.2 hz) ht)
  obtain ⟨K, hK⟩ := (isCompact_Icc (a := 0) (b := 1)).bddAbove_image (f := fun t : ℝ =>
    (fun s => (‖s * ric₀ a s‖ + ‖ric₂ a s‖ * (1 + δ)) / ‖(1 + s) ^ 3‖) (s + t * (z - s)))
    (.div (by unfold ric₀ ric₂; fun_prop) (by fun_prop) fun t ht => by simp [one_add_ne_zero (h1 t ht)])
  --> K : ℝ
  --> hK : K ∈ upperBounds ((fun t => (fun s => (‖s * ric₀ a s‖ + ‖ric₂ a s‖ * (1 + δ)) / ‖(1 + s) ^ 3‖) (s + ↑t * (z - s))) '' Set.Icc 0 1)
  have h2 (t ht) := hasDerivAt_line (hasDerivAt_of_ball h.diffA (h1 t ht))
  --> h2 : ∀ t ∈ Set.Icc 0 1, HasDerivAt (fun t => A (s + ↑t * (z - s))) (deriv A (s + ↑t * (z - s)) * (z - s)) t
  have := eq_zero_of_abs_deriv_le_mul_abs_self_of_eq_zero_right (K := K * ‖z - s‖) (HasDerivAt.continuousOn h2)
    (fun t ht => (h2 t ⟨ht.1, ht.2.le⟩).hasDerivWithinAt) (by simpa) (fun t ht => ?_) 1 (by simp)
  --> this : A (s + ↑1 * (z - s)) = 0
  · simpa using this
  --> t : ℝ;  ht : t ∈ Set.Ico 0 1
  --> ⊢ ‖deriv A (s + ↑t * (z - s)) * (z - s)‖ ≤ K * ‖z - s‖ * ‖A (s + ↑t * (z - s))‖
  replace ht := Set.Ico_subset_Icc_self ht
  --> ht : t ∈ Set.Icc 0 1
  grw [← hK ⟨t, ht, rfl⟩]
  --> ⊢ … ≤ (fun t => (fun s => (‖s * ric₀ a s‖ + ‖ric₂ a s‖ * (1 + δ)) / ‖(1 + s) ^ 3‖) (s + ↑t * (z - s))) t * ‖z - s‖ * ‖A (s + ↑t * (z - s))‖
  replace h1 := h1 t ht
  --> h1 : ‖s + ↑t * (z - s)‖ < 1
  beta_reduce
  --> ⊢ … ≤ (‖(s + ↑t * (z - s)) * ric₀ a (s + ↑t * (z - s))‖ + ‖ric₂ a (s + ↑t * (z - s))‖ * (1 + δ)) / ‖(1 + (s + ↑t * (z - s))) ^ 3‖ * ‖z - s‖ * ‖A (s + ↑t * (z - s))‖
  generalize s + t * (z - s) = x at h1
  --> x : ℂ;  h1 : ‖x‖ < 1
  --> ⊢ ‖deriv A x * (z - s)‖ ≤ (‖x * ric₀ a x‖ + ‖ric₂ a x‖ * (1 + δ)) / ‖(1 + x) ^ 3‖ * ‖z - s‖ * ‖A x‖
  rw [norm_mul, mul_right_comm]
  --> ⊢ ‖deriv A x‖ * ‖z - s‖ ≤ (‖x * ric₀ a x‖ + ‖ric₂ a x‖ * (1 + δ)) / ‖(1 + x) ^ 3‖ * ‖A x‖ * ‖z - s‖
  gcongr ?_ * _
  --> ⊢ ‖deriv A x‖ ≤ (‖x * ric₀ a x‖ + ‖ric₂ a x‖ * (1 + δ)) / ‖(1 + x) ^ 3‖ * ‖A x‖
  grw [div_mul_eq_mul_div, le_div_iff₀' (by simp [one_add_ne_zero h1]), ← norm_mul, h.eqA x h1, norm_add_le, norm_mul,
    norm_mul _ (B x), norm_le_insert' (B x) (θ x * A x), h.norm_sub_le hθ h1, norm_mul (θ x), hθ.le_one x h1]
  --> ⊢ ‖x * ric₀ a x‖ * ‖A x‖ + ‖ric₂ a x‖ * (1 * ‖A x‖ + δ * ‖A x‖) ≤ … * ‖A x‖
  exact le_of_eq (by ring)

end

end LY
end

section -- LY.Quartic
/-! The quartic weight as a mixture of Gaussians, and its vertex. -/

namespace LY

open Filter hiding map
open Topology MeasureTheory PowerSeries
open Complex (I I_sq)

set_option maxHeartbeats 200000

noncomputable section

def tq (τ : ℝ) : ℂ := 1 - (1 + τ * I)⁻¹

theorem tq_aux (τ : ℝ) : 1 + τ * I ≠ 0 := Complex.ne_zero_of_re_pos (by simp)

theorem norm_one_sub_tq (r τ : ℝ) : ‖1 - r * tq τ‖ ^ 2 = 1 - ‖tq τ‖ ^ 2 + ((1 - r) * ‖tq τ‖) ^ 2 := by
  simp [mul_pow, Complex.sq_norm, Complex.normSq_apply, tq]
  --> ⊢ (1 - r * (1 - (1 + τ * τ)⁻¹)) * (1 - r * (1 - (1 + τ * τ)⁻¹)) + r * (-τ / (1 + τ * τ)) * (r * (-τ / (1 + τ * τ))) = 1 - ((1 - (1 + τ * τ)⁻¹) * (1 - (1 + τ * τ)⁻¹) + -τ / (1 + τ * τ) * (-τ / (1 + τ * τ))) + (1 - r) ^ 2 * ((1 - (1 + τ * τ)⁻¹) * (1 - (1 + τ * τ)⁻¹) + -τ / (1 + τ * τ) * (-τ / (1 + τ * τ)))
  field_simp; /-> ⊢ (1 + τ ^ 2 - r * (1 + τ ^ 2 - 1)) ^ 2 + r ^ 2 * τ ^ 2 = (1 + τ ^ 2) ^ 2 - ((1 + τ ^ 2 - 1) ^ 2 + τ ^ 2) + ((1 + τ ^ 2 - 1) ^ 2 + τ ^ 2) * (1 - r) ^ 2 -/ ring

theorem norm_tq (τ : ℝ) : ‖tq τ‖ < 1 := by
  have : 0 < ‖1 - (1 : ℝ) * tq τ‖ := by simp [tq, tq_aux]
  exact lt_of_pow_lt_pow_left₀ 2 one_pos.le (by linarith [norm_one_sub_tq 1 τ, pow_pos this 2])

def nu (a τ : ℝ) : ℂ := Complex.exp (-a ^ 2 * τ ^ 2 + a * (a - 1) * I * τ) / bb (-tq τ)

variable {a r δ : ℝ}

theorem bb_tq_ne (τ : ℝ) : bb (-tq τ) ≠ 0 :=
  norm_pos_iff.1 (one_half_pos.trans_le (half_le_norm_bb (by simp [norm_tq])))

@[fun_prop] theorem measurable_tq : Measurable tq := by unfold tq; /-> ⊢ Measurable fun τ => 1 - (1 + ↑τ * I)⁻¹ -/ fun_prop

@[fun_prop] theorem measurable_bb : Measurable bb := by unfold bb; /-> ⊢ Measurable fun x => (1 + x) ^ (-1 / 2) -/ fun_prop

@[fun_prop] theorem measurable_nu : Measurable (nu a) := by unfold nu; /-> ⊢ Measurable fun τ => Complex.exp (-↑a ^ 2 * ↑τ ^ 2 + ↑a * (↑a - 1) * I * ↑τ) / bb (-tq τ) -/ fun_prop

theorem norm_wG_nu (hr : r ∈ Set.Icc 0 1) (x τ : ℝ) : ‖wG x (r * tq τ) * nu a τ‖ ≤ Real.exp (-(a ^ 2 * τ ^ 2)) := by
  have h := norm_one_sub_tq r τ
  --> h : ‖1 - ↑r * tq τ‖ ^ 2 = 1 - ‖tq τ‖ ^ 2 + ((1 - r) * ‖tq τ‖) ^ 2
  have h1 := norm_one_sub_tq 1 τ
  --> h1 : ‖1 - ↑1 * tq τ‖ ^ 2 = 1 - ‖tq τ‖ ^ 2 + ((1 - 1) * ‖tq τ‖) ^ 2
  rw [Complex.ofReal_one, one_mul] at h1
  --> h1 : ‖1 - tq τ‖ ^ 2 = 1 - ‖tq τ‖ ^ 2 + ((1 - 1) * ‖tq τ‖) ^ 2
  have h2 : ‖1 + -tq τ‖ ≤ ‖1 + -(r * tq τ)‖ :=
    le_of_sq_le_sq (h1.trans_le (h.ge.trans' (by simp [sq_nonneg]))) (norm_nonneg _)
  have h3 : 0 < ‖1 + -tq τ‖ := by simp [tq, tq_aux]
  rw [wG, nu, mul_comm (bb _), mul_assoc, mul_div_left_comm]
  --> ⊢ ‖Complex.exp (↑(x ^ 2 / 2) * (1 - (1 + -(↑r * tq τ))⁻¹)) * (Complex.exp (-↑a ^ 2 * ↑τ ^ 2 + ↑a * (↑a - 1) * I * ↑τ) * (bb (-(↑r * tq τ)) / bb (-tq τ)))‖ ≤ Real.exp (-(a ^ 2 * τ ^ 2))
  refine (norm_mul_le_of_le (r₁ := 1) ?_ (norm_mul_le_of_le (r₂ := 1) le_rfl ?_)).trans_eq (by simp [Complex.norm_exp, sq])
  --> ⊢ ‖Complex.exp (↑(x ^ 2 / 2) * (1 - (1 + -(↑r * tq τ))⁻¹))‖ ≤ 1
  · rw [Complex.norm_exp, Real.exp_le_one_iff, Complex.re_ofReal_mul]
    --> ⊢ x ^ 2 / 2 * (1 - (1 + -(↑r * tq τ))⁻¹).re ≤ 0
    refine mul_nonpos_of_nonneg_of_nonpos (by positivity) (sub_nonpos.2 ?_)
    --> ⊢ Complex.re 1 ≤ (1 + -(↑r * tq τ))⁻¹.re
    rw [Complex.inv_re, ← Complex.sq_norm, le_div_iff₀ (pow_pos (h3.trans_le h2) 2)]
    --> ⊢ Complex.re 1 * ‖1 + -(↑r * tq τ)‖ ^ 2 ≤ (1 + -(↑r * tq τ)).re
    have h4 := mul_nonneg (mul_nonneg hr.1 (sub_nonneg.2 hr.2)) (tq τ).normSq_nonneg
    --> h4 : 0 ≤ r * (1 - r) * Complex.normSq (tq τ)
    simp [Complex.sq_norm, Complex.normSq_apply] at h1 h4 ⊢
    --> h4 : 0 ≤ r * (1 - r) * ((tq τ).re * (tq τ).re + (tq τ).im * (tq τ).im)
    --> h1 : (1 - (tq τ).re) * (1 - (tq τ).re) + (tq τ).im * (tq τ).im = 1 - ((tq τ).re * (tq τ).re + (tq τ).im * (tq τ).im)
    --> ⊢ (1 + -(r * (tq τ).re)) * (1 + -(r * (tq τ).re)) + r * (tq τ).im * (r * (tq τ).im) + r * (tq τ).re ≤ 1
    linear_combination h4 + r / 2 * h1
  --> ⊢ ‖bb (-(↑r * tq τ)) / bb (-tq τ)‖ ≤ 1
  · rw [norm_div]
    --> ⊢ ‖bb (-(↑r * tq τ))‖ / ‖bb (-tq τ)‖ ≤ 1
    refine div_le_one_of_le₀ (le_of_sq_le_sq ?_ (norm_nonneg _)) (norm_nonneg _)
    --> ⊢ ‖bb (-(↑r * tq τ))‖ ^ 2 ≤ ‖bb (-tq τ)‖ ^ 2
    simpa only [← norm_pow, bb_sq, norm_inv] using inv_anti₀ h3 h2

theorem integrable_bell (ha : 0 < a) : Integrable fun τ : ℝ => Real.exp (-(a ^ 2 * τ ^ 2)) := by
  simpa only [neg_mul] using integrable_exp_neg_mul_sq (pow_pos ha 2)

theorem norm_pow_nu (k : ℕ) (τ : ℝ) : ‖tq τ ^ k * nu a τ‖ ≤ Real.exp (-(a ^ 2 * τ ^ 2)) := by
  grw [← norm_wG_nu (r := 0) (by simp) 0, norm_mul, norm_pow, norm_tq]
  --> ⊢ 1 ^ k * ‖nu a τ‖ ≤ ‖wG 0 (↑0 * tq τ) * nu a τ‖
  simp [wG]

theorem integrable_nu (ha : 0 < a) (k : ℕ) : Integrable fun τ => tq τ ^ k * nu a τ :=
  (integrable_bell ha).mono' (Measurable.aestronglyMeasurable (by fun_prop)) (.of_forall (norm_pow_nu k))

def mom (a : ℝ) (k : ℕ) : ℂ := ∫ τ, tq τ ^ k * nu a τ

theorem mom_rec (ha : 0 < a) (k : ℕ) : (2 * k + 3) * mom a (k + 2) = 2 * k * mom a (k - 1) +
    (2 * a * (a - 1) - 6 * k - 3) * mom a k + 2 * (a * (a + 1) + 3 * k + 3) * mom a (k + 1) := by
  have h1 (τ : ℝ) : HasDerivAt tq (I * (1 - tq τ) ^ 2) τ :=
    ((((hasDerivAt_mul_const I).const_add 1).fun_inv (tq_aux τ)).const_sub 1).comp_ofReal.congr_deriv (by simp [tq]; /-> τ : ℝ  ⊢ -(-I / (1 + ↑τ * I) ^ 2) = I * ((1 + ↑τ * I) ^ 2)⁻¹ -/ ring)
  have h2 (τ : ℝ) : HasDerivAt (fun τ => (1 - tq τ) * nu a τ)
      (I * (a * (a - 1) + a * (a + 1) * tq τ - 3 / 2 * (1 - tq τ) ^ 2) * nu a τ) τ := by
    have ht : ‖-tq τ‖ < 1 := by simp [norm_tq]
    have h2 := (hasDerivAt_bb ht).comp τ (h1 τ).fun_neg
    --> h2 : HasDerivAt (bb ∘ fun i => -tq i) (-(bb (-tq τ) / (1 + -tq τ)) / 2 * -(I * (1 - tq τ) ^ 2)) τ
    refine (((h1 τ).const_sub 1).fun_mul ((((hasDerivAt_pow 2 _).const_mul _).fun_add
      (hasDerivAt_const_mul _)).cexp.comp_ofReal.fun_div h2 (bb_tq_ne τ))).congr_deriv ?_
    have h3 : (1 - tq τ) * (1 + τ * I) = 1 := by simp [tq, tq_aux]
    calc _ = (1 - tq τ) * (I * (a * (a - 1) - 3 / 2 * (1 - tq τ)) - 2 * a ^ 2 * τ) * nu a τ := by
          have := bb_tq_ne τ
          --> this : bb (-tq τ) ≠ 0
          have := one_add_ne_zero ht
          --> this : 1 + -tq τ ≠ 0
          rw [nu]
          --> ⊢ … = … * (Complex.exp (-↑a ^ 2 * ↑τ ^ 2 + ↑a * (↑a - 1) * I * ↑τ) / bb (-tq τ))
          generalize Complex.exp _ = y
          --> y : ℂ
          --> ⊢ -(I * (1 - tq τ) ^ 2) * (y / (bb ∘ fun i => -tq i) τ) + (1 - tq τ) * ((y * … * (bb ∘ fun i => -tq i) τ - y * …) / (bb ∘ fun i => -tq i) τ ^ 2) = … * (y / bb (-tq τ))
          simp; field_simp; /-> ⊢ (1 - tq τ) * y * (-(I * (1 - tq τ) * 2 * (1 + -tq τ)) + (↑a * 2 * (-(↑a * 2 * ↑τ) + I * (↑a - 1)) * (1 + -tq τ) + -(I * (1 - tq τ) ^ 2))) = (1 - tq τ) * y * (1 + -tq τ) * (I * (↑a * 2 * (↑a - 1) - (1 - tq τ) * 3) - ↑a ^ 2 * 2 ^ 2 * ↑τ) -/ ring
      _ = _ := by linear_combination 2 * a ^ 2 * nu a τ * (I * h3 - τ * (1 - tq τ) * I_sq)
  have hi := integrable_nu ha
  --> hi : ∀ (k : ℕ), Integrable (fun τ => tq τ ^ k * nu a τ) volume
  have h3 (i : Fin 4) (_ : i ∈ Finset.univ) := (hi (![k - 1, k, k + 1, k + 2] i)).const_mul
    (I / 2 * ![(2 * k : ℂ), 2 * a * (a - 1) - 6 * k - 3, 2 * (a * (a + 1) + 3 * k + 3), -(2 * k + 3)] i)
  --> h3 : ∀ i ∈ Finset.univ, Integrable (fun x => I / 2 * ![2 * ↑k, 2 * ↑a * (↑a - 1) - 6 * ↑k - 3, 2 * (↑a * (↑a + 1) + 3 * ↑k + 3), -(2 * ↑k + 3)] i * (tq x ^ ![k - 1, k, k + 1, k + 2] i * nu a x)) volume
  have := integral_eq_zero_of_hasDerivAt_of_integrable (fun τ => (((h1 τ).fun_pow k).fun_mul (h2 τ)).congr_deriv ?_)
    (integrable_finsetSum _ h3) (((hi k).sub (hi (k + 1))).congr (.of_forall fun τ => by simp; /-> τ : ℝ  ⊢ tq τ ^ k * nu a τ - tq τ ^ (k + 1) * nu a τ = tq τ ^ k * ((1 - tq τ) * nu a τ) -/ ring))
  --> this : ∫ (x : ℝ), ∑ i, I / 2 * ![2 * ↑k, 2 * ↑a * (↑a - 1) - 6 * ↑k - 3, 2 * (↑a * (↑a + 1) + 3 * ↑k + 3), -(2 * ↑k + 3)] i * (tq x ^ ![k - 1, k, k + 1, k + 2] i * nu a x) = 0
  · simp only [integral_finsetSum _ h3, integral_const_mul, ← mom.eq_1] at this
    --> this : ∑ x, I / 2 * … x * mom a (![k - 1, k, k + 1, k + 2] x) = 0
    simp only [mul_assoc (I / 2), ← Finset.mul_sum] at this
    --> this : I / 2 * ∑ i, … i * mom a (![k - 1, k, k + 1, k + 2] i) = 0
    simp [Fin.sum_univ_four] at this
    --> this : 2 * ↑k * mom a (k - 1) + (2 * ↑a * (↑a - 1) - 6 * ↑k - 3) * mom a k + 2 * (↑a * (↑a + 1) + 3 * ↑k + 3) * mom a (k + 1) + (-3 + -(2 * ↑k)) * mom a (k + 2) = 0
    linear_combination -this
  --> τ : ℝ
  --> ⊢ ↑k * tq τ ^ (k - 1) * (I * (1 - tq τ) ^ 2) * ((1 - tq τ) * nu a τ) + tq τ ^ k * (I * (↑a * (↑a - 1) + ↑a * (↑a + 1) * tq τ - 3 / 2 * (1 - tq τ) ^ 2) * nu a τ) = ∑ i, I / 2 * ![2 * ↑k, 2 * ↑a * (↑a - 1) - 6 * ↑k - 3, 2 * (↑a * (↑a + 1) + 3 * ↑k + 3), -(2 * ↑k + 3)] i * (tq τ ^ ![k - 1, k, k + 1, k + 2] i * nu a τ)
  · cases k <;> simp [Fin.sum_univ_four] <;> ring

/-- The vertex of the quartic weight, up to the factor `κ`. -/
def dq (a : ℝ) (κ : ℂ) (k : ℕ) : ℂ := κ * gau 1 k * mom a k

/-- The quartic weight, relative to the Gaussian of stiffness `a`, in the variable `x = √(2 a) η`. -/
def wq (a x : ℝ) : ℝ := Real.exp (-((a - 1) / 2 - x ^ 2 / (4 * a)) ^ 2)

theorem weight_dq (ha : 0 < a) : ∃ c : ℂ, c ≠ 0 ∧ ∀ κ, Weight (dq a κ) fun x => κ * c * wq a x := by
  have h0 : (a : ℂ) ≠ 0 := mod_cast ha.ne'
  refine ⟨(Real.pi / a ^ 2) ^ (1 / 2 : ℂ), by simp [ha.ne'], fun κ => ?_⟩
  --> κ : ℂ  ⊢ Weight (dq a κ) fun x => κ * (↑Real.pi / ↑a ^ 2) ^ (1 / 2) * ↑(wq a x)
  have h1 (x r : ℝ) (hr : r ∈ Set.Ioo 0 1) : wt (damp r (dq a κ)) x = κ * ∫ τ, wG x (r * tq τ) * nu a τ := by
    have h := (Complex.norm_of_nonneg hr.1.le).trans_lt hr.2
    --> h : ‖↑r‖ < 1
    refine (((hasSum_integral_of_dominated_convergence _ (fun k => ((integrable_nu ha k).const_mul _).1)
      (fun k => .of_forall fun τ => norm_mul_le_of_le le_rfl (norm_pow_nu k τ))
      (.of_forall fun τ => (rep_wG x r h).summable.norm.mul_right _) ?_ (.of_forall fun τ =>
      ((rep_wG x _ (norm_mul_lt h.le (norm_tq τ))).mul_right _).congr_fun fun k => by ring)).mul_left κ).congr_fun
        fun k => ?_).tsum_eq
    --> ⊢ Integrable (fun a_1 => ∑' (n : ℕ), ‖(coeff n) (PowerSeries.mk fun k => gau 1 k / ↑(odf k) * ↑(he x (2 * k))) * ↑r ^ n‖ * Real.exp (-(a ^ 2 * a_1 ^ 2))) volume
    · simp only [tsum_mul_right]; /-> ⊢ Integrable (fun a_1 => (∑' (x_1 : ℕ), ‖(coeff x_1) … * ↑r ^ x_1‖) * Real.exp (-(a ^ 2 * a_1 ^ 2))) volume -/ exact (integrable_bell ha).const_mul _
    --> k : ℕ
    --> ⊢ damp r (dq a κ) k / ↑(odf k) * ↑(he x (2 * k)) = κ * ∫ (a_1 : ℝ), (coeff k) (PowerSeries.mk fun k => gau 1 k / ↑(odf k) * ↑(he x (2 * k))) * ↑r ^ k * (tq a_1 ^ k * nu a a_1)
    · rw [integral_const_mul, damp, dq, ← mom, coeff_mk]; /-> ⊢ ↑r ^ k * (κ * gau 1 k * mom a k) / ↑(odf k) * ↑(he x (2 * k)) = κ * (… * ↑r ^ k * mom a k) -/ ring
  have h2 : ∀ᶠ r : ℝ in 𝓝[<] 1, r ∈ Set.Ioo 0 1 := Ioo_mem_nhdsLT one_pos
  have h3 (x r : ℝ) (hr : r ∈ Set.Ioo 0 1) := ae_of_all volume (norm_wG_nu (a := a) ⟨hr.1.le, hr.2.le⟩ x)
  --> h3 : ∀ (x r : ℝ), r ∈ Set.Ioo 0 1 → ∀ᵐ (a_1 : ℝ), ‖wG x (↑r * tq a_1) * nu a a_1‖ ≤ Real.exp (-(a ^ 2 * a_1 ^ 2))
  refine ⟨_, fun x => ⟨fun r hr => (congrArg norm (h1 x r hr)).trans_le (norm_mul_le_of_le le_rfl
    (norm_integral_le_of_norm_le (integrable_bell ha) (h3 x r hr))), .congr' (h2.mono fun r hr => (h1 x r hr).symm) ?_⟩⟩
  --> x : ℝ  ⊢ Tendsto (fun r => κ * ∫ (τ : ℝ), wG x (↑r * tq τ) * nu a τ) (𝓝[<] 1) (𝓝 ((fun x => …) x))
  have h4 : (Real.pi / a ^ 2 : ℂ) ^ (1 / 2 : ℂ) * wq a x = ∫ τ, wG x (tq τ) * nu a τ := by
    refine .trans ?_ ((integral_cexp_quadratic (b := -a ^ 2) (by simp [sq, ha]) (I * (a * (a - 1) - x ^ 2 / 2)) 0).symm.trans
      (congrArg _ (funext fun τ => ?_)))
    --> ⊢ … = (↑Real.pi / - -↑a ^ 2) ^ (1 / 2) * Complex.exp (0 - (I * (↑a * (↑a - 1) - ↑x ^ 2 / 2)) ^ 2 / (4 * -↑a ^ 2))
    · rw [neg_neg, wq, mul_pow, I_sq]; push_cast
      --> ⊢ (↑Real.pi / ↑a ^ 2) ^ (1 / 2) * Complex.exp (-((↑a - 1) / 2 - ↑x ^ 2 / (4 * ↑a)) ^ 2) = (↑Real.pi / ↑a ^ 2) ^ (1 / 2) * Complex.exp (0 - -1 * (↑a * (↑a - 1) - ↑x ^ 2 / 2) ^ 2 / (4 * -↑a ^ 2))
      congr 2; field_simp; /-> ⊢ -(↑a * (↑a - 1) * 4 - 2 * ↑x ^ 2) ^ 2 = 4 * (↑a ^ 2 * 2 ^ 2 * 4 * 0 - (↑a * (↑a - 1) * 2 - ↑x ^ 2) ^ 2) -/ ring
    --> τ : ℝ
    --> ⊢ Complex.exp (-↑a ^ 2 * ↑τ ^ 2 + I * (↑a * (↑a - 1) - ↑x ^ 2 / 2) * ↑τ + 0) = wG x (tq τ) * nu a τ
    · rw [wG, nu, mul_right_comm (bb _), mul_div_cancel₀ _ (bb_tq_ne τ), ← Complex.exp_add]
      --> ⊢ … = Complex.exp (-↑a ^ 2 * ↑τ ^ 2 + ↑a * (↑a - 1) * I * ↑τ + ↑(x ^ 2 / 2) * (1 - (1 + -tq τ)⁻¹))
      congr 1; simp [tq]; /-> ⊢ -(↑a ^ 2 * ↑τ ^ 2) + … = -(↑a ^ 2 * ↑τ ^ 2) + ↑a * (↑a - 1) * I * ↑τ + -(↑x ^ 2 / 2 * (↑τ * I)) -/ ring
  simp only [mul_assoc, h4]
  --> ⊢ Tendsto (fun r => κ * ∫ (τ : ℝ), wG x (↑r * tq τ) * nu a τ) (𝓝[<] 1) (𝓝 (κ * ∫ (τ : ℝ), wG x (tq τ) * nu a τ))
  refine (tendsto_integral_filter_of_dominated_convergence _ (.of_forall fun r => Measurable.aestronglyMeasurable
    (by unfold wG; fun_prop)) (h2.mono (h3 x)) (integrable_bell ha) (.of_forall fun τ =>
    (((rep_wG x).diffAt (norm_tq τ)).continuousAt.tendsto.comp ?_).mul_const _)).const_mul _
  --> τ : ℝ  ⊢ Tendsto (fun n => ↑n * tq τ) (𝓝[<] 1) (𝓝 (tq τ))
  exact (Continuous.tendsto' (by fun_prop) 1 _ (by simp)).mono_left nhdsWithin_le_nhds

theorem rep_sm {d : ℕ → ℂ} {M : ℝ} (h : ∀ k, ‖d k‖ ≤ M * (k + 1)) :
    Rep 1 (mk d) (sm d) ∧ ∀ s, ‖s‖ < 1 → ‖sm d s‖ ≤ M * (1 / (1 - ‖s‖) ^ 2) :=
  ⟨(rep_of_bound (M := M) one_pos (by simpa)).congr rfl (by simp [sm]), fun s hs =>
    tsum_of_norm_bounded ((hasSum_linear_geometric (norm_nonneg _) hs).mul_left M) fun k => by
      --> ⊢ ‖d k * s ^ k‖ ≤ M * ((↑k + 1) * ‖s‖ ^ k)
      grw [norm_mul, h, norm_pow, mul_assoc]⟩

theorem exists_sol (ha : 0 < a) (κ : ℂ) :
    ∃ C A B, Rep 1 (mk (den (dq a κ))) A ∧ Rep 1 (mk (num (dq a κ))) B ∧ Sol a C A B := by
  obtain ⟨M, hM⟩ := exists_gt (‖κ‖ * 1 * ∫ τ, Real.exp (-(a ^ 2 * τ ^ 2)))
  --> M : ℝ;  hM : ‖κ‖ * 1 * ∫ (τ : ℝ), Real.exp (-(a ^ 2 * τ ^ 2)) < M
  replace hM (k) : ‖dq a κ k‖ < M := (norm_mul_le_of_le (norm_mul_le_of_le le_rfl (norm_gau_one k).1)
    (norm_integral_le_of_norm_le (integrable_bell ha) (.of_forall (norm_pow_nu k)))).trans_lt hM
  have h0 := (norm_nonneg _).trans_lt (hM 0)
  --> h0 : 0 < M
  obtain ⟨hA, hA'⟩ := rep_sm (d := den (dq a κ)) (M := 2 * M) fun k => by grw [norm_den, hM]; /-> k : ℕ  ⊢ (2 * ↑k + 1) * M ≤ 2 * M * (↑k + 1) -/ linarith
  --> hA : Rep 1 (PowerSeries.mk (den (dq a κ))) (sm (den (dq a κ)))
  --> hA' : ∀ (s : ℂ), ‖s‖ < 1 → ‖sm (den (dq a κ)) s‖ ≤ 2 * M * (1 / (1 - ‖s‖) ^ 2)
  obtain ⟨hB, hB'⟩ := rep_sm (d := num (dq a κ)) (M := 2 * M) fun k => by grw [norm_num_eq, hM]; /-> k : ℕ  ⊢ 2 * (↑k + 1) * M ≤ 2 * M * (↑k + 1) -/ linarith
  --> hB : Rep 1 (PowerSeries.mk (num (dq a κ))) (sm (num (dq a κ)))
  --> hB' : ∀ (s : ℂ), ‖s‖ < 1 → ‖sm (num (dq a κ)) s‖ ≤ 2 * M * (1 / (1 - ‖s‖) ^ 2)
  have h1 (s) := hA.num.eq (z := s) (hB.den.add (hB.add hB)) (by ext; simp [num, den]; /-> s : ℂ;  n✝ : ℕ  ⊢ -(2 * (↑n✝ + 1) * ((2 * (↑n✝ + 1) + 1) * dq a κ (n✝ + 1))) = -((2 * ↑n✝ + 1) * (2 * (↑n✝ + 1) * dq a κ (n✝ + 1))) + (-(2 * (↑n✝ + 1) * dq a κ (n✝ + 1)) + -(2 * (↑n✝ + 1) * dq a κ (n✝ + 1))) -/ ring)
  --> h1 : ∀ (s : ℂ), ‖s‖ < 1 → -2 * deriv (sm (den (dq a κ))) s = sm (num (dq a κ)) s + 2 * s * deriv (sm (num (dq a κ))) s + (sm (num (dq a κ)) s + sm (num (dq a κ)) s)
  have h2 (s) := (hB.num.add (Rep.var.mul (hA.den.add (hA.add hA)))).eq (z := s)
    (((Rep.const 3).mul (hB.den.sub hA.den)).add
      (((Rep.const (3 + 2 * a * (a + 1))).mul hB).add ((Rep.const (2 * a * (a - 1))).mul hA))) (by
    --> s : ℂ
    --> ⊢ PowerSeries.mk (num (num (dq a κ))) + X * (PowerSeries.mk (den (den (dq a κ))) + (PowerSeries.mk (den (dq a κ)) + PowerSeries.mk (den (dq a κ)))) = C 3 * (PowerSeries.mk (den (num (dq a κ))) - PowerSeries.mk (den (den (dq a κ)))) + (C (3 + 2 * ↑a * (↑a + 1)) * PowerSeries.mk (num (dq a κ)) + C (2 * ↑a * (↑a - 1)) * PowerSeries.mk (den (dq a κ)))
    have h3 (k) : num (dq a κ) k = κ * den (gau 1) k * mom a (k + 1) := by
      rw [← one_mul (den _ _), ← num_gau, num, num, dq]; /-> ⊢ -2 * (↑k + 1) * (κ * gau 1 (k + 1) * mom a (k + 1)) = κ * (-2 * (↑k + 1) * gau 1 (k + 1)) * mom a (k + 1) -/ ring
    have h4 := num_gau 1
    --> h4 : ∀ (k : ℕ), num (gau 1) k = 1 * den (gau 1) k
    ext k
    --> k : ℕ  ⊢ (coeff k) (PowerSeries.mk (num (num (dq a κ))) + …) = (coeff k) (… + …)
    have h5 := mom_rec ha k
    --> h5 : (2 * ↑k + 3) * mom a (k + 2) = 2 * ↑k * mom a (k - 1) + (2 * ↑a * (↑a - 1) - 6 * ↑k - 3) * mom a k + 2 * (↑a * (↑a + 1) + 3 * ↑k + 3) * mom a (k + 1)
    have h6 := h4 k
    --> h6 : num (gau 1) k = 1 * den (gau 1) k
    have h7 : coeff k (X * (mk (den (den (dq a κ))) + (mk (den (dq a κ)) + mk (den (dq a κ))))) =
        -2 * k * κ * den (gau 1) k * mom a (k - 1) := by
      rcases k with _ | k
      --> h5 : (2 * ↑0 + 3) * mom a (0 + 2) = 2 * ↑0 * mom a (0 - 1) + (2 * ↑a * (↑a - 1) - 6 * ↑0 - 3) * mom a 0 + 2 * (↑a * (↑a + 1) + 3 * ↑0 + 3) * mom a (0 + 1)
      --> h6 : num (gau 1) 0 = 1 * den (gau 1) 0  ⊢ (coeff 0) … = -2 * ↑0 * κ * den (gau 1) 0 * mom a (0 - 1)
      · simp
      --> h5 : (2 * ↑(k + 1) + 3) * mom a (k + 1 + 2) = 2 * ↑(k + 1) * mom a (k + 1 - 1) + (2 * ↑a * (↑a - 1) - 6 * ↑(k + 1) - 3) * mom a (k + 1) + 2 * (↑a * (↑a + 1) + 3 * ↑(k + 1) + 3) * mom a (k + 1 + 1)
      --> h6 : num (gau 1) (k + 1) = 1 * den (gau 1) (k + 1)
      --> ⊢ (coeff (k + 1)) … = -2 * ↑(k + 1) * κ * den (gau 1) (k + 1) * mom a (k + 1 - 1)
      have := h4 k
      --> this : num (gau 1) k = 1 * den (gau 1) k
      simp [num, den, dq] at this ⊢
      --> this : -(2 * (↑k + 1) * gau 1 (k + 1)) = (2 * ↑k + 1) * gau 1 k
      --> ⊢ (2 * ↑k + 1) * ((2 * ↑k + 1) * (κ * gau 1 k * mom a k)) + ((2 * ↑k + 1) * (κ * gau 1 k * mom a k) + (2 * ↑k + 1) * (κ * gau 1 k * mom a k)) = -(2 * (↑k + 1) * κ * ((2 * (↑k + 1) + 1) * gau 1 (k + 1)) * mom a k)
      linear_combination -κ * (2 * k + 3) * mom a k * this
    simp only [(coeff k).map_add, map_sub (coeff (R := ℂ) k), coeff_C_mul, den.eq_1 (num _), coeff_mk, h7, num.eq_1 (num _), h3]
    --> ⊢ -2 * (↑k + 1) * (κ * den (gau 1) (k + 1) * mom a (k + 1 + 1)) + -2 * ↑k * κ * den (gau 1) k * mom a (k - 1) = 3 * ((2 * ↑k + 1) * (κ * den (gau 1) k * mom a (k + 1)) - den (den (dq a κ)) k) + ((3 + 2 * ↑a * (↑a + 1)) * (κ * den (gau 1) k * mom a (k + 1)) + 2 * ↑a * (↑a - 1) * den (dq a κ) k)
    simp only [num, den, dq] at h6 ⊢; push_cast
    --> h6 : -2 * (↑k + 1) * gau 1 (k + 1) = 1 * ((2 * ↑k + 1) * gau 1 k)
    --> ⊢ -2 * (↑k + 1) * (κ * ((2 * (↑k + 1) + 1) * gau 1 (k + 1)) * mom a (k + 1 + 1)) + -2 * ↑k * κ * ((2 * ↑k + 1) * gau 1 k) * mom a (k - 1) = 3 * ((2 * ↑k + 1) * (κ * ((2 * ↑k + 1) * gau 1 k) * mom a (k + 1)) - (2 * ↑k + 1) * ((2 * ↑k + 1) * (κ * gau 1 k * mom a k))) + ((3 + 2 * ↑a * (↑a + 1)) * (κ * ((2 * ↑k + 1) * gau 1 k) * mom a (k + 1)) + 2 * ↑a * (↑a - 1) * ((2 * ↑k + 1) * (κ * gau 1 k * mom a k)))
    linear_combination κ * (2 * k + 1) * gau 1 k * h5 + κ * (2 * k + 3) * mom a (k + 2) * h6)
  --> h2 : ∀ (s : ℂ), ‖s‖ < 1 → -2 * deriv (sm (num (dq a κ))) s + s * (sm (den (dq a κ)) s + 2 * s * deriv (sm (den (dq a κ))) s + (sm (den (dq a κ)) s + sm (den (dq a κ)) s)) = 3 * (sm (num (dq a κ)) s + 2 * s * deriv (sm (num (dq a κ))) s - (sm (den (dq a κ)) s + 2 * s * deriv (sm (den (dq a κ))) s)) + ((3 + 2 * ↑a * (↑a + 1)) * sm (num (dq a κ)) s + 2 * ↑a * (↑a - 1) * sm (den (dq a κ)) s)
  refine ⟨4 * M, _, _, hA, hB, by positivity, hA.diffOn, hB.diffOn,
    fun s hs => (add_le_add (hB' s hs) (hA' s hs)).trans_eq (by ring), fun s hs => ?_, fun s hs => ?_⟩
  --> s : ℂ;  hs : ‖s‖ < 1
  --> ⊢ (1 + s) ^ 3 * deriv (sm (den (dq a κ))) s = s * ric₀ a s * sm (den (dq a κ)) s + ric₂ a s * sm (num (dq a κ)) s
  · rw [ric₀, ric₂]; /-> ⊢ … = s * (↑a * (↑a - 1) - 3 / 2 * (1 + s)) * sm (den (dq a κ)) s + (↑a * (↑a + 1) * s - 3 / 2 * (1 + s)) * sm (num (dq a κ)) s -/ linear_combination -(1 + 3 * s) / 2 * h1 s hs + s / 2 * h2 s hs
  --> s : ℂ;  hs : ‖s‖ < 1
  --> ⊢ (1 + s) ^ 3 * deriv (sm (num (dq a κ))) s = (s * ric₀ a s - ric₁ a s) * sm (num (dq a κ)) s - ric₀ a s * sm (den (dq a κ)) s
  · rw [ric₀, ric₁]; /-> ⊢ … = (s * (↑a * (↑a - 1) - 3 / 2 * (1 + s)) - (↑a * (↑a + 1) + ↑a * (↑a - 1) * s + 3 * (1 + s))) * sm (num (dq a κ)) s - (↑a * (↑a - 1) - 3 / 2 * (1 + s)) * sm (den (dq a κ)) s -/ linear_combination -(3 * s + s ^ 2) / 2 * h1 s hs - h2 s hs / 2

/-- The quartic weight has a normalised vertex whose reflection is within `δ` of `θ`. -/
theorem Approx.exists_vertex {θ : ℂ → ℂ} (hθ : Approx a δ θ) : ∃ (t d : ℕ → ℂ) (f : ℂ → ℂ) (c : ℂ), c ≠ 0 ∧
    Weight d (fun x => c * wq a x) ∧ Refl t d ∧ Rep 1 (.mk t) f ∧ ∀ s, ‖s‖ < 1 → ‖f s - θ s‖ ≤ δ := by
  have ha := one_pos.trans_le hθ.one_le
  --> ha : 0 < a
  obtain ⟨c, hc, hw⟩ := weight_dq ha
  --> c : ℂ;  hc : c ≠ 0;  hw : ∀ (κ : ℂ), Weight (dq a κ) fun x => κ * c * ↑(wq a x)
  have h0 : mom a 0 ≠ 0 := fun h0 => by
    --> h0 : mom a 0 = 0  ⊢ False
    obtain ⟨C, A, B, hA, -, h⟩ := exists_sol ha 1
    --> C : ℝ;  A B : ℂ → ℂ;  hA : Rep 1 (PowerSeries.mk (den (dq a 1))) A;  h : Sol a C A B
    have h1 := hA.norm_coeff_le (M := 0) one_pos fun z hz =>
      norm_le_zero_iff.2 (h.eq_zero (s := 0) hθ (by simp) (by simp [hA.zero, den, dq, h0]) hz)
    --> h1 : ∀ (k : ℕ), ‖(coeff k) (PowerSeries.mk (den (dq a 1)))‖ * 1 ^ k ≤ 0
    have h2 (k) : dq a 1 k = 0 := norm_le_zero_iff.1 (by grw [← h1 k, coeff_mk, norm_den, ← k.cast_nonneg]; /-> k : ℕ  ⊢ ‖dq a 1 k‖ ≤ (2 * 0 + 1) * ‖dq a 1 k‖ * 1 ^ k -/ simp)
    obtain ⟨_, h3⟩ := hw 1
    --> h3 : ∀ (x : ℝ), (∀ r ∈ Set.Ioo 0 1, ‖wt (damp r (dq a 1)) x‖ ≤ w✝) ∧ Tendsto (fun r => wt (damp r (dq a 1)) x) (𝓝[<] 1) (𝓝 ((fun x => 1 * c * ↑(wq a x)) x))
    simpa [wt, damp, h2, hc, wq] using (h3 0).2
  obtain ⟨C, A, B, hA, hB, h⟩ := exists_sol ha (mom a 0)⁻¹
  --> C : ℝ;  A B : ℂ → ℂ;  hA : Rep 1 (PowerSeries.mk (den (dq a (mom a 0)⁻¹))) A
  --> hB : Rep 1 (PowerSeries.mk (num (dq a (mom a 0)⁻¹))) B;  h : Sol a C A B
  have h1 (s) (hs : ‖s‖ < 1) : A s ≠ 0 := fun h1 => by
    --> s : ℂ;  hs : ‖s‖ < 1;  h1 : A s = 0  ⊢ False
    simpa [hA.zero, den, dq, h0] using h.eq_zero (z := 0) hθ hs h1
  obtain ⟨p, hp⟩ := exists_rep (hB.diffOn.fun_div hA.diffOn fun s hs => h1 s (mem_ball_zero_iff.1 hs))
  --> p : ℂ⟦X⟧;  hp : Rep 1 p fun i => B i / A i
  replace hp := hp.congr (q := .mk (coeff · p)) (by ext; simp) fun _ _ => rfl
  --> hp : Rep 1 (PowerSeries.mk fun x => (coeff x) p) fun x => B x / A x
  refine ⟨_, _, _, _, mul_ne_zero (inv_ne_zero h0) hc, hw _, refl_iff.2 ⟨by simp [dq, h0],
    hB.unique (hA.mul hp) one_pos fun s hs => (mul_div_cancel₀ _ (h1 s hs)).symm⟩, hp, fun s hs => ?_⟩
  --> s : ℂ;  hs : ‖s‖ < 1  ⊢ ‖B s / A s - θ s‖ ≤ δ
  rw [div_sub' (h1 s hs), norm_div, mul_comm, div_le_iff₀ (norm_pos_iff.2 (h1 s hs))]
  --> ⊢ ‖B s - θ s * A s‖ ≤ δ * ‖A s‖
  exact h.norm_sub_le hθ hs

end

end LY
end

section -- LY.Final
/-! The compliance of any network and its Wick series form the jet of a function with values in the right half-plane. -/

namespace LY

open Finset hiding mk map
open Filter hiding map
open Topology MeasureTheory PowerSeries Base
open scoped Matrix

set_option maxHeartbeats 200000

noncomputable section

/-- Below order `N`, the vertex `k ↦ ∑ i, D k i * z ^ i` agrees with a family that is admissible on the unit disc and
passes through the quartic weight at `z = ρ`. -/
structure Disc (a ρ : ℝ) (N : ℕ) (D : ℕ → ℕ → ℝ) : Prop where
  pos : 0 < a
  mem : ρ ∈ Set.Ico 0 1
  zero : ∀ k, D k 0 = if k = 0 then 1 else 0
  family : ∃ (d : ℕ → Polynomial ℂ) (c : ℂ), c ≠ 0 ∧ Weight (fun k => (d k).eval (ρ : ℂ)) (fun x => c * wq a x) ∧
    (∀ z, ‖z‖ < 1 → ∃ θ, Schur θ ∧ Refl θ fun k => (d k).eval z) ∧
    ∀ k, X ^ N ∣ (d k : ℂ⟦X⟧) - map Complex.ofRealHom (.mk (D k))

variable {E S K : Type*} [DecidableEq E] [Fintype E] [Fintype S] [Fintype K] {P : Matrix E E ℝ} {a ρ : ℝ} {N B : ℕ}
  {D : ℕ → ℕ → ℝ} {h : E → ℝ}

/-- The functional `b`, applied to `∏ e, ∑ k ≤ B, ∑ i, D k i * z ^ i * w e ^ (2 k) / (2 k - 1)‼`. -/
def wick (B : ℕ) (D : ℕ → ℕ → ℝ) (b : (E → ℕ) → ℝ) : ℝ⟦X⟧ := wsum (B + 1) (fun _ k => mk (D k)) b

/-- The graphs with two external legs `h`, divided by the vacuum graphs. -/
def twoLeg (B : ℕ) (D : ℕ → ℕ → ℝ) (M : Matrix E E ℝ) (h : E → ℝ) : ℝ⟦X⟧ :=
  wick B D (dnv h (dnv h (haf M))) * (wick B D (haf M))⁻¹

theorem Disc.constantCoeff_wick (hD : Disc a ρ N D) (b : (E → ℕ) → ℝ) : constantCoeff (wick B D b) = b 0 := by
  simp [wick, wsum, hD.zero, prod_boole, ← funext_iff (g := fun _ => 0), odf]; /-> ⊢ b (2 * fun x => 0) = b 0 -/ rfl

theorem Disc.constantCoeff_twoLeg (hD : Disc a ρ N D) : constantCoeff (twoLeg B D P h) = 0 := by
  simp [twoLeg, hD.constantCoeff_wick, dnv_apply]

def scaleCoords (c : Coords P S K) {l : ℝ} (hl : l ≠ 0) : Coords P S K where
  isProj := c.isProj
  A := l • c.A
  B := c.B
  proj_A φ := (Matrix.mulVec_smul P l _).trans (congrArg _ (c.proj_A φ))
  lift e := (c.lift e).elim fun ψ h => ⟨l⁻¹ • ψ, by simp [h, hl]⟩
  inj φ h := c.inj φ ((smul_eq_zero_iff_right hl).1 h)

theorem Weight.tendsto_compl {d : ℕ → ℂ} {κ : ℂ} (hw : Weight d fun x => κ * wq a x) (hκ : κ ≠ 0) (ha : 0 < a)
    (hd : ∀ r ∈ Set.Ioo 0 1, Geo fun _ : E => damp r d) (c : Coords P S K) (hh : P *ᵥ h = h) :
    Tendsto (fun r => ev (fun _ => damp r d) (Complex.ofRealHom ∘ compl (reflM P) h) /
      ev (fun _ => damp r d) (Complex.ofRealHom ∘ haf (reflM P))) (𝓝[<] 1) (𝓝 (a * c.gibbs.ex (lin h ^ 2) : ℝ)) := by
  obtain ⟨l, hl, h1⟩ : ∃ l ≠ 0, l ^ 2 = 2 * a := ⟨√(2 * a), by positivity, Real.sq_sqrt (by positivity)⟩
  obtain ⟨c', hA, hB⟩ : ∃ c' : Coords P S K, (∀ φ e, c'.A φ e = l * c.A φ e) ∧ c'.B = c.B :=
    ⟨scaleCoords c hl, fun _ _ => rfl, rfl⟩
  obtain ⟨y, hy, h2⟩ : ∃ y : ℂ, y ≠ 0 ∧ ∀ φ u, (∏ e, κ * wq a (c'.A φ e)) * (u * Real.exp (-quad c' (1 / 4) φ) : ℝ) =
      y * (u * Real.exp (-c.H φ) : ℝ) := by
    refine ⟨(∏ _ : E, κ) * Real.exp (∑ _ : E, -((a - 1) / 2) ^ 2), by simp [hκ], fun φ u => ?_⟩
    --> φ : S → ℝ;  u : ℝ  ⊢ … = (∏ x, κ) * ↑(Real.exp (∑ x, -((a - 1) / 2) ^ 2)) * ↑(u * Real.exp (-c.H φ))
    simp only [prod_mul_distrib, mul_assoc, ← Complex.ofReal_prod, ← Complex.ofReal_mul, wq, ← Real.exp_sum,
      mul_left_comm _ u, ← Real.exp_add, quad, Coords.H, Coords.H₀, hA, hB, mul_pow, h1]
    --> ⊢ (∏ x, κ) * ↑(u * Real.exp (∑ x, -((a - 1) / 2 - 2 * (a * c.A φ x ^ 2) / (4 * a)) ^ 2 + -(∑ x, 1 / 4 * (2 * (a * c.A φ x ^ 2)) + ∑ x, c.B φ x ^ 2 / 2))) = (∏ x, κ) * ↑(u * Real.exp (∑ x, -((a - 1) / 2) ^ 2 + -(∑ e, c.A φ e ^ 2 / 2 + ∑ k, c.B φ k ^ 2 / 2 + ∑ e, c.A φ e ^ 4 / 4)))
    have (x : ℝ) : -((a - 1) / 2 - 2 * (a * x ^ 2) / (4 * a)) ^ 2 =
      -((a - 1) / 2) ^ 2 + 1 / 4 * (2 * (a * x ^ 2)) - x ^ 2 / 2 - x ^ 4 / 4 := by field_simp; /-> ⊢ -((a - 1) * 4 - 2 ^ 2 * x ^ 2) ^ 2 = 4 * (-((a - 1) ^ 2 * 4) + a * 2 ^ 3 * x ^ 2 - 2 * x ^ 2 * 4 - 2 ^ 2 * x ^ 4) -/ ring
    simp only [this, sum_sub_distrib, sum_add_distrib]
    --> ⊢ (∏ x, κ) * ↑(u * Real.exp (∑ x, -((a - 1) / 2) ^ 2 + … - ∑ x, c.A φ x ^ 2 / 2 - ∑ x, c.A φ x ^ 4 / 4 + -(∑ x, 1 / 4 * (2 * (a * c.A φ x ^ 2)) + ∑ x, c.B φ x ^ 2 / 2))) = …
    congr 4; /-> ⊢ … + … = ∑ x, -((a - 1) / 2) ^ 2 + … -/ ring
  have h3 := hw.tendsto c' hd (lin h ^ 2)
  --> h3 : Tendsto (fun r => ev (fun x => damp r d) fun α => ↑((gaussEx c') (lin h ^ 2 * heM α))) (𝓝[<] 1) (𝓝 (∫ (φ : S → ℝ), (∏ e, κ * ↑(wq a (c'.A φ e))) * ↑((MvPolynomial.eval (c'.A φ)) (lin h ^ 2) * Real.exp (-quad c' (1 / 4) φ))))
  have h4 := hw.tendsto c' hd 1
  --> h4 : Tendsto (fun r => ev (fun x => damp r d) fun α => ↑((gaussEx c') (1 * heM α))) (𝓝[<] 1) (𝓝 (∫ (φ : S → ℝ), (∏ e, κ * ↑(wq a (c'.A φ e))) * ↑((MvPolynomial.eval (c'.A φ)) 1 * Real.exp (-quad c' (1 / 4) φ))))
  have h5 := wick_heM c.isProj _ (gaussEx_X_mul c')
  --> h5 : ∀ (α : E → ℕ), (gaussEx c') (heM α) = (gaussEx c') 1 * haf (reflM P) α ∧ ∀ (h : E → ℝ), P *ᵥ h = h → (gaussEx c') (lin h ^ 2 * heM α) = 2 * (gaussEx c') 1 * compl (reflM P) h α
  have h6 (φ) : (lin h ^ 2).eval (c'.A φ) = 2 * a * (lin h ^ 2).eval (c.A φ) := by
    simp only [map_pow, eval_lin, hA, mul_left_comm _ l, ← mul_sum, mul_pow, h1]
  simp only [h2, integral_const_mul, integral_complex_ofReal] at h3 h4
  --> h3 : Tendsto … (𝓝[<] 1) (𝓝 (y * ↑(∫ (x : S → ℝ), (MvPolynomial.eval (c'.A x)) (lin h ^ 2) * Real.exp (-c.H x))))
  --> h4 : Tendsto … (𝓝[<] 1) (𝓝 (y * ↑(∫ (x : S → ℝ), (MvPolynomial.eval (c'.A x)) 1 * Real.exp (-c.H x))))
  simp only [map_one, one_mul, (h5 _).1, (h5 _).2 h hh, h6, mul_assoc (2 * a), integral_const_mul, ← Coords.Z.eq_1]
    at h3 h4
  --> h3 : Tendsto (fun r => ev (fun x => damp r d) fun α => ↑(2 * (gaussEx c') 1 * compl (reflM P) h α)) (𝓝[<] 1) (𝓝 (y * ↑(2 * a * ∫ (a : S → ℝ), (MvPolynomial.eval (c.A a)) (lin h ^ 2) * Real.exp (-c.H a))))
  --> h4 : Tendsto (fun r => ev (fun x => damp r d) fun α => ↑((gaussEx c') 1 * haf (reflM P) α)) (𝓝[<] 1) (𝓝 (y * ↑c.Z))
  have h7 := Complex.ofReal_ne_zero.2 (gaussEx_one_pos c').ne'
  --> h7 : ↑((gaussEx c') 1) ≠ 0
  have h8 (d) (x : ℝ) (b : (E → ℕ) → ℝ) : ev d (fun α => (x * b α : ℝ)) = x * ev d (Complex.ofRealHom ∘ b) := by
    push_cast; /-> ⊢ (ev d fun α => ↑x * ↑(b α)) = ↑x * ev d (⇑Complex.ofRealHom ∘ b) -/ exact ev_smul _ _
  have := (h3.div h4 (mul_ne_zero hy (Complex.ofReal_ne_zero.2 c.Z_pos.ne'))).div_const 2
  --> this : Tendsto (fun a => ((fun r => ev (fun x => damp r d) fun α => ↑(2 * (gaussEx c') 1 * compl (reflM P) h α)) / fun r => ev (fun x => damp r d) fun α => ↑((gaussEx c') 1 * haf (reflM P) α)) a / 2) (𝓝[<] 1) (𝓝 (y * ↑(2 * a * ∫ (a : S → ℝ), (MvPolynomial.eval (c.A a)) (lin h ^ 2) * Real.exp (-c.H a)) / (y * ↑c.Z) / 2))
  simp only [Pi.div_apply, h8, mul_div_mul_left _ _ hy] at this
  --> this : Tendsto (fun a => ↑(2 * (gaussEx c') 1) * ev (fun x => damp a d) (⇑Complex.ofRealHom ∘ compl (reflM P) h) / (↑((gaussEx c') 1) * ev (fun x => damp a d) (⇑Complex.ofRealHom ∘ haf (reflM P))) / 2) (𝓝[<] 1) (𝓝 (… / ↑c.Z / 2))
  refine (this.congr fun r => ?_).trans_eq (congrArg _ ?_)
  --> r : ℝ
  --> ⊢ ↑(2 * (gaussEx c') 1) * … / (↑((gaussEx c') 1) * …) / 2 = ev (fun x => damp r d) (⇑Complex.ofRealHom ∘ compl (reflM P) h) / ev (fun x => damp r d) (⇑Complex.ofRealHom ∘ haf (reflM P))
  · push_cast; /-> ⊢ 2 * ↑((gaussEx c') 1) * … / … / 2 = … -/ field_simp
  --> ⊢ ↑(2 * a * ∫ (a : S → ℝ), (MvPolynomial.eval (c.A a)) (lin h ^ 2) * Real.exp (-c.H a)) / ↑c.Z / 2 = ↑(a * c.gibbs.ex (lin h ^ 2))
  · rw [c.gibbs_ex]; push_cast; /-> ⊢ 2 * ↑a * ↑(∫ (a : S → ℝ), …) / ↑c.Z / 2 = ↑a * (↑(∫ (φ : S → ℝ), (MvPolynomial.eval (c.A φ)) (lin h ^ 2) * Real.exp (-c.H φ)) / ↑c.Z) -/ ring

namespace Disc

variable (hD : Disc a ρ N D) (hB : ∀ k, B < k → ∀ i < N, D k i = 0) (c : Coords P S K) (hh : P *ᵥ h = h)
include hD hB hh

theorem jet : Jet (0 ≤ ·.re) N ρ (C (∑ e, h e ^ 2) + C 2 * twoLeg B D (reflM P) h) (a * c.gibbs.ex (lin h ^ 2)) := by
  obtain ⟨d, κ, hκ, hw, h1, h2⟩ := hD.family
  --> d : ℕ → Polynomial ℂ;  κ : ℂ;  hκ : κ ≠ 0
  --> hw : Weight (fun k => Polynomial.eval (↑ρ) (d k)) fun x => κ * ↑(wq a x)
  --> h1 : ∀ (z : ℂ), ‖z‖ < 1 → ∃ θ, Schur θ ∧ Refl θ fun k => Polynomial.eval z (d k)
  --> h2 : ∀ (k : ℕ), X ^ N ∣ ↑(d k) - (map Complex.ofRealHom) (PowerSeries.mk (D k))
  have hF : Family N (B + 1) (fun _ : E => d) fun _ k => map Complex.ofRealHom (.mk (D k)) :=
    ⟨fun _ => h1, fun _ => h2, fun _ k hk => X_pow_dvd_iff.2 fun i hi => by simp [hB k hk i hi]⟩
  --> hF : Family N (B + 1) (fun x => d) fun x k => (map Complex.ofRealHom) (PowerSeries.mk (D k))
  have hK := contr_reflM c.isProj
  --> hK : Contr ((reflM P).map ⇑Complex.ofRealHom)
  have h3 := map_haf Complex.ofRealHom (reflM_symm c.isProj)
  --> h3 : haf ((reflM P).map ⇑Complex.ofRealHom) = ⇑Complex.ofRealHom ∘ haf (reflM P)
  have h4 : compl ((reflM P).map Complex.ofRealHom) (Complex.ofRealHom ∘ h) = Complex.ofRealHom ∘ compl (reflM P) h := by
    rw [compl, h3, map_dnv, map_dnv]; ext; /-> x✝ : E → ℕ  ⊢ ((∑ e, (⇑Complex.ofRealHom ∘ h) e ^ 2) • ⇑Complex.ofRealHom ∘ haf (reflM P) + 2 • ⇑Complex.ofRealHom ∘ (dnv h) ((dnv h) (haf (reflM P)))) x✝ = (⇑Complex.ofRealHom ∘ compl (reflM P) h) x✝ -/ simp [compl]
  have h5 (b : (E → ℕ) → ℝ) : wsum (B + 1) (fun _ k => map Complex.ofRealHom (.mk (D k))) (Complex.ofRealHom ∘ b) =
    map Complex.ofRealHom (wick B D b) := by simp [wick, wsum]
  --> h5 : ∀ (b : (E → ℕ) → ℝ), wsum (B + 1) (fun x k => (map Complex.ofRealHom) (PowerSeries.mk (D k))) (⇑Complex.ofRealHom ∘ b) = (map Complex.ofRealHom) (wick B D b)
  refine hF.jet (hK.temp_compl (Complex.ofRealHom ∘ h)) hK.temp_haf (fun d hd h0 hA => hK.leeYang hd h0 hA
    (hK.temp_compl _) (hK.compl_nonneg fun e => ?_)) ?_ ?_ hD.mem ?_
  --> hw : Weight (fun k => Polynomial.eval (↑ρ) (d✝ k)) fun x => κ * ↑(wq a x)
  --> h1 : ∀ (z : ℂ), ‖z‖ < 1 → ∃ θ, Schur θ ∧ Refl θ fun k => Polynomial.eval z (d✝ k)
  --> h2 : ∀ (k : ℕ), X ^ N ∣ ↑(d✝ k) - (map Complex.ofRealHom) (PowerSeries.mk (D k))
  --> hF : Family N (B + 1) (fun x => d✝) fun x k => (map Complex.ofRealHom) (PowerSeries.mk (D k))
  --> d : E → ℕ → ℂ;  hd : Geo d;  h0 : ∀ (e : E), d e 0 = 1;  hA : ∀ (e : E), Adm (d e);  e : E
  --> ⊢ ∑ f, (reflM P).map (⇑Complex.ofRealHom) e f * ↑(h f) = ↑(h e)
  · have := congrArg Complex.ofReal (sum_reflM (P := P) h e)
    --> this : ↑(∑ f, reflM P e f * h f) = ↑(2 * (P *ᵥ h) e - h e)
    simpa [hh, two_mul] using this
  --> ⊢ wsum (B + 1) (fun x k => (map Complex.ofRealHom) (PowerSeries.mk (D k))) (compl ((reflM P).map ⇑Complex.ofRealHom) (⇑Complex.ofRealHom ∘ h)) = (map Complex.ofRealHom) … * wsum (B + 1) (fun x k => (map Complex.ofRealHom) (PowerSeries.mk (D k))) (haf ((reflM P).map ⇑Complex.ofRealHom))
  · rw [h3, h4, h5, h5, ← map_mul, twoLeg, add_mul, mul_assoc, mul_assoc,
      PowerSeries.inv_mul_cancel _ (by simp [hD.constantCoeff_wick]), mul_one]
    --> ⊢ (map Complex.ofRealHom) (wick B D (compl (reflM P) h)) = (map Complex.ofRealHom) (C (∑ e, h e ^ 2) * wick B D (haf (reflM P)) + C 2 * wick B D ((dnv h) ((dnv h) (haf (reflM P)))))
    refine congrArg _ ?_
    --> ⊢ wick B D (compl (reflM P) h) = … + …
    simp only [wick, wsum, compl, Pi.add_apply, Pi.smul_apply, smul_eq_mul, add_div, mul_div_assoc, map_add, map_mul,
      add_mul, sum_add_distrib, mul_sum, mul_assoc]
  --> ⊢ (coeff 0) (wsum (B + 1) (fun x k => (map Complex.ofRealHom) (PowerSeries.mk (D k))) (haf ((reflM P).map ⇑Complex.ofRealHom))) ≠ 0
  · rw [h3, h5, coeff_map]; /-> ⊢ Complex.ofRealHom ((coeff 0) (wick B D (haf (reflM P)))) ≠ 0 -/ simp [hD.constantCoeff_wick]
  --> ⊢ Tendsto (fun r => evF (fun x => d) (compl ((reflM P).map ⇑Complex.ofRealHom) (⇑Complex.ofRealHom ∘ h)) r ↑ρ / evF (fun x => d) (haf ((reflM P).map ⇑Complex.ofRealHom)) r ↑ρ) (𝓝[<] 1) (𝓝 ↑(a * c.gibbs.ex (lin h ^ 2)))
  · rw [h3, h4]
    --> ⊢ Tendsto (fun r => evF (fun x => d) (⇑Complex.ofRealHom ∘ compl (reflM P) h) r ↑ρ / evF (fun x => d) (⇑Complex.ofRealHom ∘ haf (reflM P)) r ↑ρ) (𝓝[<] 1) (𝓝 ↑(a * c.gibbs.ex (lin h ^ 2)))
    refine hw.tendsto_compl hκ hD.pos (fun r hr => ?_) c hh
    --> r : ℝ;  hr : r ∈ Set.Ioo 0 1  ⊢ Geo fun x => damp r fun k => Polynomial.eval (↑ρ) (d k)
    obtain ⟨θ, h6, h7⟩ := h1 ρ ((Complex.norm_of_nonneg hD.mem.1).trans_lt hD.mem.2)
    --> θ : ℕ → ℂ;  h6 : Schur θ;  h7 : Refl θ fun k => Polynomial.eval (↑ρ) (d k)
    obtain ⟨q, C, h1, h2, h3⟩ := exists_damp_le hr
    --> q C : ℝ;  h1 : 0 < q;  h2 : q < 1
    --> h3 : ∀ {θ d : ℕ → ℂ}, Schur θ → Refl θ d → ∀ (k : ℕ), ‖damp r d k‖ ≤ C * q ^ k
    exact ⟨q, C, h1, h2, fun _ => h3 h6 h7⟩

end Disc

end

end LY
end

section -- LY.Limit
/-! The value in terms of finite Wick sums on `ℤ²`. -/

namespace LY

open Finset Filter Topology Base

set_option maxHeartbeats 200000

noncomputable section

/-- The vertex `∑ k ≤ B, ∑ i, D k i * z ^ i * w ^ (2 k) / (2 k - 1)‼`. -/
def vtx (B : ℕ) (D : ℕ → ℕ → ℝ) : Polynomial (PowerSeries ℝ) :=
  ∑ k ∈ range (B + 1), .C (.C (odf k : ℝ)⁻¹ * .mk (D k)) * .X ^ (2 * k)

variable {a ρ : ℝ} {N B : ℕ} {D : ℕ → ℕ → ℝ}

section

open MvPolynomial

variable {E R : Type*} [Fintype E] [DecidableEq E] [CommRing R]

/-- The values of a functional on monomials. -/
def moments (φ : MvPolynomial E R →ₗ[R] R) (α : E → ℕ) : R := φ (monomial (Finsupp.equivFunOnFinite.symm α) 1)

theorem moments_dd (φ : MvPolynomial E R →ₗ[R] R) (v : E → R) : moments (φ ∘ₗ (dd v).toLinearMap) = dnv v (moments φ) := by
  have h (Q) : dd v Q = ∑ e, v e • pderiv e Q := by
    induction Q using MvPolynomial.induction_on <;> simp [sum_add_distrib, mul_sum, Pi.single_apply, ← C_mul', *]
    --> n✝ : E;  a✝ : (dd v) p✝ = ∑ e, v e • (pderiv e) p✝
    --> ⊢ p✝ * C (v n✝) + ∑ i, X n✝ * (C (v i) * (pderiv i) p✝) = C (v n✝) * p✝ + ∑ x, C (v x) * (X n✝ * (pderiv x) p✝)
    simp only [mul_comm, mul_left_comm]
  ext α
  --> α : E → ℕ  ⊢ moments (φ ∘ₗ ↑(dd v)) α = (dnv v) (moments φ) α
  simp only [moments, LinearMap.comp_apply, Derivation.coeFn_coe, h, map_sum, map_smul, dnv_apply]
  --> ⊢ ∑ x, v x • φ ((pderiv x) ((monomial (Finsupp.equivFunOnFinite.symm α)) 1)) = ∑ e, v e * (↑(α e) * φ ((monomial (Finsupp.equivFunOnFinite.symm (α - Pi.single e 1))) 1))
  refine sum_congr rfl fun e _ => congrArg _ (.trans (congrArg φ ?_) (φ.map_smul _ _))
  --> e : E;  x✝ : e ∈ univ  ⊢ (pderiv e) … = ↑(α e) • … 1
  rw [pderiv_monomial, smul_monomial, mul_comm]
  --> ⊢ (monomial (Finsupp.equivFunOnFinite.symm α - fun₀ | e => 1)) (↑((Finsupp.equivFunOnFinite.symm α) e) * 1) = … (↑(α e) • 1)
  congr 2; ext; /-> ⊢ (Finsupp.equivFunOnFinite.symm α - fun₀ | e => 1) a✝ = (Finsupp.equivFunOnFinite.symm (α - Pi.single e 1)) a✝ -/ simp [Finsupp.single_eq_pi_single]

theorem moments_gauss {K : E → E → R} (hK : ∀ e f, K e f = K f e) : moments (gauss K) = haf K := by
  refine (eq_haf (K := K) fun e => _root_.funext fun α => ?_).trans ?_
  --> e : E;  α : E → ℕ  ⊢ (up e) (moments (gauss K)) α = (dnv (K e)) (moments (gauss K)) α
  · rw [← moments_dd, up_apply, moments, moments, LinearMap.comp_apply, Derivation.coeFn_coe, ← (isG hK).X_mul, X,
      monomial_mul, one_mul, add_comm]
    --> ⊢ (gauss K) ((monomial (Finsupp.equivFunOnFinite.symm (Pi.single e 1 + α))) 1) = (gauss K) ((monomial ((fun₀ | e => 1) + Finsupp.equivFunOnFinite.symm α)) 1)
    congr 3; ext; /-> ⊢ (Finsupp.equivFunOnFinite.symm (Pi.single e 1 + α)) a✝ = ((fun₀ | e => 1) + Finsupp.equivFunOnFinite.symm α) a✝ -/ simp [Finsupp.single_eq_pi_single]
  --> ⊢ moments (gauss K) 0 • haf K = haf K
  · rw [moments, show Finsupp.equivFunOnFinite.symm (0 : E → ℕ) = 0 by ext; rfl]; /-> ⊢ (gauss K) ((monomial 0) 1) • haf K = haf K -/ simp [(isG hK).one]

theorem wick_eq {φ : MvPolynomial E (PowerSeries ℝ) →ₗ[PowerSeries ℝ] PowerSeries ℝ} {b : (E → ℕ) → ℝ}
    (h : moments φ = PowerSeries.C ∘ b) : wick B D b = φ (vert (vtx B D) univ) := by
  simp only [vert, vtx, map_sum, prod_univ_sum, map_mul (Polynomial.aeval _), Polynomial.aeval_C, Polynomial.aeval_X_pow]
  --> ⊢ wick B D b = ∑ x ∈ Fintype.piFinset fun i => range (B + 1), φ (∏ i, (algebraMap (PowerSeries ℝ) (MvPolynomial E (PowerSeries ℝ))) (PowerSeries.C (↑(odf (x i)))⁻¹ * PowerSeries.mk (D (x i))) * X i ^ (2 * x i))
  refine sum_congr rfl fun α _ => ?_
  --> α : E → ℕ;  x✝ : α ∈ Fintype.piFinset fun i => range (B + 1)
  --> ⊢ PowerSeries.C (b (2 • α) / ∏ e, ↑(odf (α e))) * ∏ e, (fun x k => PowerSeries.mk (D k)) e (α e) = φ (∏ i, … (PowerSeries.C (↑(odf (α i)))⁻¹ * PowerSeries.mk (D (α i))) * X i ^ (2 * α i))
  replace h := congrFun h (2 • α)
  --> h : moments φ (2 • α) = (⇑PowerSeries.C ∘ b) (2 • α)
  simp [moments, monomial_eq] at h
  --> h : φ (∏ x, X x ^ (2 * α x)) = PowerSeries.C (b (2 * α))
  rw [prod_mul_distrib, ← map_prod, ← Algebra.smul_def, map_smul, h]
  --> ⊢ … = (∏ x, PowerSeries.C (↑(odf (α x)))⁻¹ * PowerSeries.mk (D (α x))) • PowerSeries.C (b (2 * α))
  simp [div_eq_mul_inv, prod_mul_distrib, ← map_prod PowerSeries.C]; /-> ⊢ PowerSeries.C (b (2 * α)) * PowerSeries.C (∏ e, ↑(odf (α e)))⁻¹ * ∏ x, PowerSeries.mk (D (α x)) = (PowerSeries.C (∏ x, ↑(odf (α x)))⁻¹ * ∏ x, PowerSeries.mk (D (α x))) * PowerSeries.C (b (2 * α)) -/ ring

theorem twoLeg_eq {K : Matrix E E ℝ} (hK : ∀ e f, K e f = K f e) (h : E → ℝ) :
    twoLeg B D K h = two (K.map PowerSeries.C) (vtx B D) univ (PowerSeries.C ∘ h) (PowerSeries.C ∘ h) := by
  have h1 := (moments_gauss (K := K.map PowerSeries.C) fun e f => congrArg PowerSeries.C (hK e f)).trans (map_haf _ hK)
  --> h1 : moments (gauss (K.map ⇑PowerSeries.C)) = ⇑PowerSeries.C ∘ haf K
  rw [twoLeg, wick_eq h1, wick_eq (.trans (moments_dd _ _) ((congrArg _ ((moments_dd _ _).trans
    ((congrArg _ h1).trans (map_dnv _ h _)))).trans (map_dnv _ h _))), mul_comm]
  --> ⊢ ((gauss (K.map ⇑PowerSeries.C)) (vert (vtx B D) univ))⁻¹ * ((gauss (K.map ⇑PowerSeries.C) ∘ₗ ↑(dd (⇑PowerSeries.C ∘ h))) ∘ₗ ↑(dd (⇑PowerSeries.C ∘ h))) (vert (vtx B D) univ) = …
  refine congrArg₂ _ ((fun p : PowerSeries ℝ => show p⁻¹ = Ring.inverse p from ?_) _) rfl
  --> p : PowerSeries ℝ  ⊢ p⁻¹ = Ring.inverse p
  by_cases h : IsUnit p
  --> h : IsUnit p
  · exact (PowerSeries.inv_eq_iff_mul_eq_one (h.map _).ne_zero).2 (Ring.inverse_mul_cancel _ h)
  --> h : ¬IsUnit p
  · simpa [Ring.inverse_non_unit _ h, PowerSeries.inv_eq_zero, PowerSeries.isUnit_iff_constantCoeff] using h

end

open PowerSeries

theorem vtx_even : (vtx B D).comp (-.X) = vtx B D := by simp [vtx, Polynomial.sum_comp, pow_mul, neg_sq (R := Polynomial ℝ⟦X⟧)]

theorem dvd_vtx (hD : ∀ k, D k 0 = if k = 0 then 1 else 0) : .C X ∣ vtx B D - 1 :=
  have h : (vtx B D - 1).map constantCoeff = 0 := by simp [vtx, Polynomial.map_sum, sum_range_succ', hD, odf]
  (Polynomial.C_dvd_iff_dvd_coeff _ _).2 fun i => by rw [X_dvd_iff, ← Polynomial.coeff_map, h]; /-> ⊢ Polynomial.coeff 0 i = 0 -/ rfl

section

variable {E R : Type*} [CommRing R] {f : Polynomial ℝ⟦X⟧} {K : E → E → ℝ} (h1 : .C X ∣ f - 1) (hK : ∀ e g, K e g = K g e)
include h1 hK

theorem isUnit_gauss (Λ : Finset E) : IsUnit (gauss (fun e g => C (K e g)) (vert f Λ)) := by
  have := X_dvd_iff.1 (dvd_gauss_vert (Λ := Λ) (fun e g => congrArg C (hK e g)) h1)
  --> this : constantCoeff ((gauss fun e g => C (K e g)) (vert f Λ) - 1) = 0
  rw [map_sub, sub_eq_zero] at this
  --> this : constantCoeff ((gauss fun e g => C (K e g)) (vert f Λ)) = constantCoeff 1
  simp [isUnit_iff_constantCoeff, this]

theorem map_two_C (hf : f.comp (-.X) = f) (π : ℝ⟦X⟧ →+* R) (Λ : Finset E) (v h : E → ℝ⟦X⟧) :
    π (two (fun e g => C (K e g)) f Λ v h) = two (fun e g => π (C (K e g))) (f.map π) Λ (π ∘ v) (π ∘ h) := by
  refine (map_two (s := 1) (.refl E) hf (by simp) (fun e g => by rw [hK]) (fun e g => by rw [hK e])
    (isUnit_gauss h1 hK Λ) ?_ ?_ ?_).trans (congrArg (two _ _ · _ _) map_refl) <;> simp

omit hK in
theorem map_twoZ (hf : f.comp (-.X) = f) {π : ℝ⟦X⟧ →+* R} (h : π X ^ N = 0) :
    (∃ U, Vtx (f.map π) U) ∧ ∀ r Λ, π (twoZ C f r Λ 0) = twoZ (π.comp C) (f.map π) r Λ 0 :=
  ⟨Nil.exists_vtx ⟨_, ⟨N, h⟩, by simpa using Polynomial.map_dvd π h1⟩ (map_ofNat (π.comp C) 2 ▸ .map _ (by simp))
    (by simpa [Polynomial.map_comp] using congrArg (·.map π) hf),
    fun r Λ => by simp [twoZ, map_two_C h1 (KR_symm r) hf, Function.comp_def, Pi.apply_single fun _ => π]⟩

end

theorem exists_range : ∃ r : ℕ → ℕ, Tendsto r atTop atTop ∧ (∀ L, (1 + r L : ℝ) ^ 3 ≤ 8 * (L + 1)) ∧
    ∀ x : ℕ → ℝ, Mod (fun L => 1 / (1 + r L)) x → Tendsto x atTop (𝓝 0) := by
  have h := (tendsto_rpow_atTop (y := (6 : ℕ)⁻¹) (by simp)).comp
    (tendsto_atTop_add_const_right _ 1 tendsto_natCast_atTop_atTop)
  --> h : Tendsto ((fun x => x ^ (↑6)⁻¹) ∘ fun x => ↑x + 1) atTop atTop
  refine ⟨_, tendsto_nat_floor_atTop.comp (h.atTop_mul_atTop₀ h), fun L => ?_, fun x hx =>
    (hx (6 : ℕ)⁻¹ (by simp)).trans_tendsto (squeeze_zero (fun _ => by positivity) (fun L => ?_) h.inv_tendsto_atTop)⟩ <;>
  · have h1 := Real.rpow_inv_natCast_pow (x := L + 1) (n := 6) (by positivity) (by simp)
    have h2 := Real.one_le_rpow (x := L + 1) (z := (6 : ℕ)⁻¹) (by simp) (by simp)
    simp only [Function.comp_apply, Pi.inv_apply]
    generalize (L + 1 : ℝ) ^ ((6 : ℕ)⁻¹ : ℝ) = y at h1 h2
    first
    | grw [Nat.floor_le (by positivity), ← h1, show 1 + y * y ≤ 2 * y * y by nlinarith]; exact le_of_eq (by ring)
    | grw [add_comm, ← Nat.lt_floor_add_one]; exact le_of_eq (by field_simp)

/-- Order by order, the Cayley transform of the response of the box tends to the response of the plane. -/
theorem tendsto_two {f : Polynomial ℝ⟦X⟧} (hf : f.comp (-.X) = f) (h1 : .C X ∣ f - 1) {σ : ℕ → ℝ⟦X⟧}
    (hσ : ∀ L : ℕ, X ^ N ∣ (1 - σ L) * (C ((L + 1) * (L + 1 + 1) : ℝ) +
      two (fun e g => C (KL (L + 1) e g)) f univ (C ∘ hL _) (C ∘ hL _)) - C ((L + 1) * (L + 1 + 1) : ℝ)) {M : ℝ}
    (h2 : ∀ L, ∀ n < N, |coeff n (σ L)| ≤ M) : ∃ (r : ℕ → ℕ) (t : ℕ → ℝ⟦X⟧), Tendsto r atTop atTop ∧ ∀ n ∈ range N,
      (∀ L, ∀ᶠ Λ in atTop, coeff n (twoZ C f (r L) Λ 0) = coeff n (t L)) ∧
        Tendsto (fun L => coeff n (t L - σ L)) atTop (𝓝 0) := by
  obtain ⟨R, _, π, h3, hπ⟩ := exists_trunc N
  --> R : Type;  w✝ : SeminormedCommRing R;  π : ℝ⟦X⟧ →+* R;  h3 : π X ^ N = 0
  --> hπ : ∀ (p : ℝ⟦X⟧), ‖π p‖ = ∑ n ∈ range N, |(coeff n) p|
  obtain ⟨r, hr, hr', h0⟩ := exists_range
  --> r : ℕ → ℕ;  hr : Tendsto r atTop atTop;  hr' : ∀ (L : ℕ), (1 + ↑(r L)) ^ 3 ≤ 8 * (↑L + 1)
  --> h0 : ∀ (x : ℕ → ℝ), Mod (fun L => 1 / (1 + ↑(r L))) x → Tendsto x atTop (𝓝 0)
  obtain ⟨⟨U, hU⟩, h4⟩ := map_twoZ h1 hf h3
  --> h4 : ∀ (r : ℕ) (Λ : Finset Green.Edge), π (twoZ C f r Λ 0) = twoZ (π.comp C) (Polynomial.map π f) r Λ 0
  --> U : Polynomial R;  hU : Vtx (Polynomial.map π f) U
  choose t ht using hU.exists_plane (π.comp C)
  --> t : ℕ → R
  --> ht : ∀ (r : ℕ) (e : Green.Edge), ∀ᶠ (Λ : Finset Green.Edge) in atTop, e ∈ Λ ∧ twoZ (π.comp C) (Polynomial.map π f) r Λ e = t r * (π.comp C) (hZ e)
  have h5 (r) : ∀ᶠ Λ in atTop, π (twoZ C f r Λ 0) = t r := (ht r 0).mono fun Λ h => by simp [h4, h.2, hZ]
  choose Λ hΛ using fun r => (h5 r).exists
  --> Λ : ℕ → Finset Green.Edge;  hΛ : ∀ (r : ℕ), π (twoZ C f r (Λ r) 0) = t r
  refine ⟨r, fun L => twoZ C f (r L) (Λ (r L)) 0, hr, fun n hn => ?_⟩
  --> n : ℕ;  hn : n ∈ range N
  --> ⊢ (∀ (L : ℕ), ∀ᶠ (Λ_1 : Finset Green.Edge) in atTop, (coeff n) (twoZ C f (r L) Λ_1 0) = (coeff n) ((fun L => twoZ C f (r L) (Λ (r L)) 0) L)) ∧ Tendsto (fun L => (coeff n) ((fun L => twoZ C f (r L) (Λ (r L)) 0) L - σ L)) atTop (𝓝 0)
  have h6 (p) : |coeff n p| ≤ ‖π p‖ := hπ p ▸ single_le_sum (f := fun n => |coeff n p|) (by simp) hn
  have hφ (x) : ‖π (C x)‖ = |x| := by simp [hπ, coeff_C, apply_ite abs, (mem_range.1 hn).pos]
  refine ⟨fun L => (h5 (r L)).mono fun Λ h => sub_eq_zero.1 (abs_nonpos_iff.1 ?_), h0 _ fun ε hε => ?_⟩
  --> hΛ : ∀ (r : ℕ), π (twoZ C f r (Λ✝ r) 0) = t r;  L : ℕ;  Λ : Finset Green.Edge
  --> h : π (twoZ C f (r L) Λ 0) = t (r L)
  --> ⊢ |(coeff n) (twoZ C f (r L) Λ 0) - (coeff n) ((fun L => twoZ C f (r L) (Λ✝ (r L)) 0) L)| ≤ 0
  · grw [← map_sub, h6]; /-> ⊢ ‖π (twoZ C f (r L) Λ 0 - (fun L => twoZ C f (r L) (Λ✝ (r L)) 0) L)‖ ≤ 0 -/ simp [h, hΛ]
  --> ε : ℝ;  hε : 0 < ε  ⊢ … =O[atTop] fun L => (↑L + 1) ^ ε * (fun L => 1 / (1 + ↑(r L))) L
  refine (Asymptotics.isBigO_of_le' (c := 1 + N * M) _ fun L => ?_).trans
    (((hU.dyson _ hφ hr' (fun L => ht (r L)) ε hε).norm_left.mul
      (Asymptotics.isBigO_refl (fun L : ℕ => ((L + 1) * (L + 1 + 1) : ℝ)⁻¹) _)).congr_right fun L => by field_simp)
  --> L : ℕ
  --> ⊢ ‖…‖ ≤ (1 + ↑N * M) * ‖‖(1 - t (r L)) * two (fun e g => (π.comp C) (KL (L + 1) e g)) (Polynomial.map π f) univ (⇑(π.comp C) ∘ hL (L + 1)) (⇑(π.comp C) ∘ hL (L + 1)) - t (r L) * (π.comp C) (∑ e, hL (L + 1) e ^ 2)‖ * ((↑L + 1) * (↑L + 1 + 1))⁻¹‖
  have h7 : ‖π (1 - σ L)‖ ≤ 1 + N * M := map_sub π _ _ ▸ norm_sub_le_of_le (by simpa using (hφ 1).le)
    (by grw [hπ, sum_le_sum fun n hn => h2 L n (mem_range.1 hn)]; /-> ⊢ ∑ i ∈ range N, M ≤ ↑N * M -/ simp)
  replace hσ := map_dvd π (hσ L)
  --> hσ : π (X ^ N) ∣ π (… - C ((↑L + 1) * (↑L + 1 + 1)))
  rw [map_pow, h3, zero_dvd_iff, map_sub, sub_eq_zero, π.map_mul, π.map_add (C _), map_two_C h1 (KL_symm _) hf] at hσ
  --> hσ : π (1 - σ L) * (π (C ((↑L + 1) * (↑L + 1 + 1))) + two (fun e g => π (C (KL (L + 1) e g))) (Polynomial.map π f) univ (⇑π ∘ ⇑C ∘ hL (L + 1)) (⇑π ∘ ⇑C ∘ hL (L + 1))) = π (C ((↑L + 1) * (↑L + 1 + 1)))
  simp only [hL_sq, sum_hL, Nat.cast_succ, norm_mul, norm_norm]
  --> ⊢ ‖(coeff n) (twoZ C f (r L) (Λ (r L)) 0 - σ L)‖ ≤ (1 + ↑N * M) * (‖… - t (r L) * (π.comp C) ((↑L + 1) * (↑L + 1 + 1))‖ * ‖((↑L + 1) * (↑L + 1 + 1))⁻¹‖)
  have h8 := congrArg (π.comp C) (mul_inv_cancel₀ (a := ((L + 1) * (L + 1 + 1) : ℝ)) (by positivity))
  --> h8 : (π.comp C) ((↑L + 1) * (↑L + 1 + 1) * ((↑L + 1) * (↑L + 1 + 1))⁻¹) = (π.comp C) 1
  generalize ((L + 1) * (L + 1 + 1) : ℝ) = H at hσ h8
  --> H : ℝ;  hσ : π (1 - σ L) * (π (C H) + …) = π (C H);  h8 : (π.comp C) (H * H⁻¹) = (π.comp C) 1
  --> ⊢ … ≤ (1 + ↑N * M) * (‖… - t (r L) * (π.comp C) H‖ * ‖H⁻¹‖)
  grw [Real.norm_eq_abs, h6, ← h7, Real.norm_eq_abs, ← hφ, ← norm_mul_le, ← norm_mul_le, ← norm_neg]
  --> ⊢ ‖-π (twoZ C f (r L) (Λ (r L)) 0 - σ L)‖ ≤ ‖π (1 - σ L) * ((… - t (r L) * (π.comp C) H) * π (C H⁻¹))‖
  refine (congrArg norm ?_).le
  --> ⊢ -π (twoZ C f (r L) (Λ (r L)) 0 - σ L) = π (1 - σ L) * (((1 - t (r L)) * two (fun e g => (π.comp C) (KL (L + 1) e g)) (Polynomial.map π f) univ (⇑(π.comp C) ∘ hL (L + 1)) (⇑(π.comp C) ∘ hL (L + 1)) - t (r L) * (π.comp C) H) * π (C H⁻¹))
  simp only [map_mul, map_sub, map_one, RingHom.coe_comp, Function.comp_def] at hσ h8 ⊢
  --> hσ : (1 - π (σ L)) * (π (C H) + two (fun e g => π (C (KL (L + 1) e g))) (Polynomial.map π f) univ (fun x => π (C (hL (L + 1) x))) fun x => π (C (hL (L + 1) x))) = π (C H)
  --> h8 : π (C H) * π (C H⁻¹) = 1
  --> ⊢ -(π (twoZ C f (r L) (Λ (r L)) 0) - π (σ L)) = (1 - π (σ L)) * ((((1 - t (r L)) * two (fun e g => π (C (KL (L + 1) e g))) (Polynomial.map π f) univ (fun x => π (C (hL (L + 1) x))) fun x => π (C (hL (L + 1) x))) - t (r L) * π (C H)) * π (C H⁻¹))
  linear_combination (π (twoZ C f (r L) (Λ (r L)) 0) - π (σ L)) * h8 - (1 - t (r L)) * π (C H⁻¹) * hσ -
    π (C H) * π (C H⁻¹) * hΛ (r L)

/-- In every network, the Cayley transform of the compliance is bounded by a linear function of the first `N` orders of
the Cayley transform of the response. -/
def Bound (f : Polynomial ℝ⟦X⟧) (N : ℕ) (a s b : ℝ) (w : ℕ → ℝ) : Prop :=
  ∃ M, ∀ {E S K : Type} [Fintype E] [DecidableEq E] [Fintype S] [Fintype K] {P : Matrix E E ℝ} (c : Coords P S K)
    {h : E → ℝ} {H : ℝ}, P.mulVec h = h → ∑ e, h e ^ 2 = H → 0 < H → ∃ τ : ℝ⟦X⟧,
      X ^ N ∣ (1 - τ) * (C H + two (fun e g => C (reflM P e g)) f univ (C ∘ h) (C ∘ h)) - C H ∧
      s * ((a * c.gibbs.ex (lin h ^ 2) - H) / (a * c.gibbs.ex (lin h ^ 2) + H)) ≤ ∑ n ∈ range N, coeff n τ * w n + b ∧
      ∀ n < N, |coeff n τ| ≤ M

/-- The weighted orders below `N` of the response at the origin, for vertices on `Λ` and lines of range `r`. -/
def total (f : Polynomial ℝ⟦X⟧) (N : ℕ) (w : ℕ → ℝ) (r : ℕ) (Λ : Finset Green.Edge) : ℝ :=
  ∑ n ∈ range N, coeff n (twoZ C f r Λ 0) * w n

theorem value_nonneg : 0 ≤ value := ge_of_tendsto' tendsto_value fun L => div_nonneg (tiltVariance_nonneg L) (by positivity)

/-- **The reduction to finite sums on `ℤ²`.** -/
theorem Bound.plane {f : Polynomial ℝ⟦X⟧} {s b u : ℝ} {w : ℕ → ℝ} (hb : Bound f N a s b w) (hf : f.comp (-.X) = f)
    (h1 : .C X ∣ f - 1) (ha : 0 ≤ a) (hu : ∀ᶠ r in atTop, ∃ᶠ Λ in atTop, total f N w r Λ ≤ u) :
    s * ((a * value - 1) / (a * value + 1)) ≤ u + b := by
  obtain ⟨M, hb⟩ := hb
  --> M : ℝ
  choose τ h0 hb hM using fun L : ℕ => hb (coordsL (L + 1)) (H := (L + 1) * (L + 1 + 1)) (PL_hL _)
    (by simp only [hL_sq, sum_hL, Nat.cast_succ]) (by positivity)
  --> τ : ℕ → ℝ⟦X⟧
  --> h0 : ∀ (L : ℕ), X ^ N ∣ (1 - τ L) * (C ((↑L + 1) * (↑L + 1 + 1)) + two (fun e g => C (reflM (PL (L + 1)) e g)) f univ (⇑C ∘ hL (L + 1)) (⇑C ∘ hL (L + 1))) - C ((↑L + 1) * (↑L + 1 + 1))
  --> hb : ∀ (L : ℕ), s * ((a * (coordsL (L + 1)).gibbs.ex (lin (hL (L + 1)) ^ 2) - (↑L + 1) * (↑L + 1 + 1)) / (a * (coordsL (L + 1)).gibbs.ex (lin (hL (L + 1)) ^ 2) + (↑L + 1) * (↑L + 1 + 1))) ≤ ∑ n ∈ range N, (coeff n) (τ L) * w n + b
  --> hM : ∀ (L n : ℕ), n < N → |(coeff n) (τ L)| ≤ M
  obtain ⟨r, t, hr, h⟩ := tendsto_two hf h1 h0 hM
  --> r : ℕ → ℕ;  t : ℕ → ℝ⟦X⟧;  hr : Tendsto r atTop atTop
  --> h : ∀ n ∈ range N, (∀ (L : ℕ), ∀ᶠ (Λ : Finset Green.Edge) in atTop, (coeff n) (twoZ C f (r L) Λ 0) = (coeff n) (t L)) ∧ Tendsto (fun L => (coeff n) (t L - τ L)) atTop (𝓝 0)
  have h2 := ((tendsto_value_card 0).mul_const 2).const_mul a
  --> h2 : Tendsto (fun x => a * ((gibbsL x).ex (lin (dirL x 0) ^ 2) / ↑(Fintype.card (Edge x)) * 2)) (↑ultra) (𝓝 (a * (value / 2 * 2)))
  rw [div_mul_cancel₀ _ two_ne_zero] at h2
  --> h2 : Tendsto … (↑ultra) (𝓝 (a * value))
  have h4 := (tendsto_sub_atTop_nat 1).mono_left ultra_le
  --> h4 : Tendsto (fun a => a - 1) (↑ultra) atTop
  refine (le_of_tendsto ((((h2.sub_const 1).div (h2.add_const 1) (by positivity [value_nonneg])).const_mul s).add
    (tendsto_finsetSum _ fun n hn => ((h n hn).2.comp h4).mul_const (w n))) ?_).trans' (by simp)
  --> ⊢ ∀ᶠ (c : ℕ) in ↑ultra, s * ((fun x => a * ((gibbsL x).ex (lin (dirL x 0) ^ 2) / ↑(Fintype.card (Edge x)) * 2) - 1) / fun x => a * ((gibbsL x).ex (lin (dirL x 0) ^ 2) / ↑(Fintype.card (Edge x)) * 2) + 1) c + ∑ c_1 ∈ range N, ((fun L => (coeff c_1) (t L - τ L)) ∘ fun a => a - 1) c * w c_1 ≤ u + b
  filter_upwards [h4.eventually (hr.eventually hu), ultra_le (eventually_ne_atTop 0)] with L h6 h7
  --> L : ℕ;  h6 : ∃ᶠ (Λ : Finset Green.Edge) in atTop, total f N w (r (L - 1)) Λ ≤ u;  h7 : L ≠ 0
  --> ⊢ s * … L + ∑ c ∈ range N, ((fun L => (coeff c) (t L - τ L)) ∘ fun a => a - 1) L * w c ≤ u + b
  obtain ⟨L, rfl⟩ := Nat.exists_eq_add_one_of_ne_zero h7
  --> h6 : ∃ᶠ (Λ : Finset Green.Edge) in atTop, total f N w (r (L + 1 - 1)) Λ ≤ u;  h7 : L + 1 ≠ 0
  --> ⊢ s * … (L + 1) + ∑ c ∈ range N, … (L + 1) * w c ≤ u + b
  obtain ⟨Λ, h6, hΛ⟩ := (h6.and_eventually ((eventually_all_finset _).2 fun n hn => (h n hn).1 L)).exists
  --> Λ : Finset Green.Edge;  h6 : total f N w (r (L + 1 - 1)) Λ ≤ u
  --> hΛ : ∀ i ∈ range N, (coeff i) (twoZ C f (r L) Λ 0) = (coeff i) (t L)
  rw [total, L.add_sub_cancel, sum_congr rfl fun n hn => by rw [hΛ n hn]] at h6
  --> h6 : ∑ n ∈ range N, (coeff n) (t L) * w n ≤ u
  simp only [Function.comp_apply, L.add_sub_cancel, map_sub, sub_mul, sum_sub_distrib]
  --> ⊢ … + (∑ x ∈ range N, (coeff x) (t L) * w x - ∑ x ∈ range N, (coeff x) (τ L) * w x) ≤ u + b
  grw [h6, add_sub_left_comm, ← sub_le_iff_le_add'.2 (hb L), ← gibbsL]
  --> ⊢ u + (… - …) ≤ u + (s * ((a * (gibbsL (L + 1)).ex (lin (hL (L + 1)) ^ 2) - (↑L + 1) * (↑L + 1 + 1)) / (a * (gibbsL (L + 1)).ex (lin (hL (L + 1)) ^ 2) + (↑L + 1) * (↑L + 1 + 1))) - ∑ n ∈ range N, (coeff n) (τ L) * w n)
  have := (gibbsL (L + 1)).ex_sq_nonneg (lin (hL _))
  --> this : 0 ≤ (gibbsL (L + 1)).ex (lin (hL (L + 1)) ^ 2)
  simp only [Pi.div_apply, dirL_zero, card_edge]
  --> ⊢ u + (s * ((a * (… / ↑(2 * ((L + 1) * (L + 1 + 1))) * 2) - 1) / (a * (… / ↑(2 * ((L + 1) * (L + 1 + 1))) * 2) + 1)) - ∑ x ∈ range N, (coeff x) (τ L) * w x) ≤ u + (s * ((a * (gibbsL (L + 1)).ex (lin (hL (L + 1)) ^ 2) - (↑L + 1) * (↑L + 1 + 1)) / (a * (gibbsL (L + 1)).ex (lin (hL (L + 1)) ^ 2) + (↑L + 1) * (↑L + 1 + 1))) - …)
  exact le_of_eq (by congr 3; push_cast; /-> ⊢ (a * (… / (2 * ((↑L + 1) * (↑L + 1 + 1))) * 2) - 1) / (a * (… / (2 * ((↑L + 1) * (↑L + 1 + 1))) * 2) + 1) = … / … -/ field_simp)

end

end LY
end

section -- Flow.Init
/-! In finite volume, the flow ends at the logarithm of the partition function. -/

namespace Fl

open Finset H LY MvPolynomial Filter Topology
open scoped PowerSeries

set_option maxHeartbeats 200000

noncomputable section

/-- `LY.KR` on the medial lattice. -/
def KS (r : ℕ) (a b : Site) : ℝ := if (b - a).1.natAbs ≤ r ∧ (b - a).2.natAbs ≤ r then K a b else 0

theorem KS_symm (r a b) : KS r a b = KS r b a :=
  if_congr (by simp only [Prod.fst_sub, Prod.snd_sub]; omega) (K_symm a b) rfl

theorem clump_le {S : Finset Site} (h : Clump S) {a b : Site} (ha : a ∈ S) (hb : b ∈ S) (f : Site →+ ℤ) (hf : ∀ d ∈ king, f d ≤ 1) :
    (f b - f a).toNat ≤ #S := Int.card_Ico .. ▸ card_le_card_of_surjOn f fun m hm => by
  --> ⊢ m ∈ ⇑f '' ↑S
  rw [coe_Ico] at hm
  --> hm : m ∈ Set.Ico (f a) (f b)
  exact clump_induction h (m ≤ f · → m ∈ f '' S) ha hb (fun e => ⟨a, ha, hm.1.antisymm e⟩) (fun x _ y hy e h _ =>
    (le_or_gt m (f x)).elim h fun _ => ⟨y, hy, by have := f.map_sub .. ▸ hf _ e; omega⟩) hm.2.le

section

variable {A R : Type} [CommRing A] [CommRing R] {f : Polynomial A} {S : Finset Site} {J : Multiset Site} {η : ℕ}
  {K K' : Site → Site → A} {h : Site → A}

/-- The vertices on `S`, without the legs `J`. -/
def has (f : Polynomial A) (S : Finset Site) (J : Multiset Site) : MvPolynomial Site A :=
  ∏ v ∈ S, (f.hasseDeriv (J.count v)).aeval (X v)

@[simp] theorem has_zero : has f S 0 = vert f S := by simp [has, vert]

theorem pderiv_has (x) : pderiv x (has f S J) = if x ∈ S then (J.count x + 1) • has f S (x ::ₘ J) else 0 := by
  have h (n) : (f.hasseDeriv n).derivative = (n + 1) • f.hasseDeriv (n + 1) := by
    simpa [add_comm, add_mul] using LinearMap.congr_fun (Polynomial.hasseDeriv_comp 1 n) f
  unfold has
  --> ⊢ (pderiv x) (∏ v ∈ S, (Polynomial.aeval (X v)) ((Polynomial.hasseDeriv (Multiset.count v J)) f)) = if x ∈ S then (Multiset.count x J + 1) • ∏ v ∈ S, (Polynomial.aeval (X v)) ((Polynomial.hasseDeriv (Multiset.count v (x ::ₘ J))) f) else 0
  induction S using cons_induction with
  --> ⊢ (pderiv x) (∏ v ∈ ∅, …) = if x ∈ ∅ then (Multiset.count x J + 1) • ∏ v ∈ ∅, … else 0
  | empty => simp
  | cons a S ha ih =>
    --> a : Site;  ha : a ∉ S
    --> ih : (pderiv x) (∏ v ∈ S, (Polynomial.aeval (X v)) ((Polynomial.hasseDeriv (Multiset.count v J)) f)) = if x ∈ S then (Multiset.count x J + 1) • ∏ v ∈ S, (Polynomial.aeval (X v)) ((Polynomial.hasseDeriv (Multiset.count v (x ::ₘ J))) f) else 0
    --> ⊢ (pderiv x) (∏ v ∈ cons a S ha, …) = if x ∈ cons a S ha then (Multiset.count x J + 1) • ∏ v ∈ cons a S ha, … else 0
    rw [prod_cons, prod_cons, pderiv_mul, ih]
    obtain rfl | e := eq_or_ne a x
    --> ih : (pderiv a) … = if a ∈ S then (Multiset.count a J + 1) • ∏ v ∈ S, (Polynomial.aeval (X v)) ((Polynomial.hasseDeriv (Multiset.count v (a ::ₘ J))) f) else 0
    --> ⊢ (long)
    · simp +contextual [ha, h, fun v (h : v ∈ S) => ne_of_mem_of_not_mem h ha, mul_assoc]
    --> e : a ≠ x  ⊢ (long)
    · simp [e, e.symm, mul_left_comm]

theorem gauss_odd (φ : ℝ →+* A) (hK : ∀ a b, K a b = K b a) (hf : ∀ d, d % 2 = 1 → f.coeff d = 0) (hJ : J ⊆ S.1) (e : Odd (J.card + η)) :
    gauss K ((dd h)^[η] (has f S J)) = 0 := by
  suffices ∀ η, subst (.id A) id (-1) ((dd h)^[η] (has f S J)) = (-1 : A) ^ (J.card + η) • (dd h)^[η] (has f S J) by
    --> this : ∀ (η : ℕ), (subst (RingHom.id A) id (-1)) ((⇑(dd h))^[η] (has f S J)) = (-1) ^ (J.card + η) • (⇑(dd h))^[η] (has f S J)
    rw [← (two_ne_zero.isUnit.map φ).mul_right_eq_zero, map_ofNat, two_mul, ← eq_neg_iff_add_eq_zero]
    --> ⊢ (gauss K) ((⇑(dd h))^[η] (has f S J)) = -(gauss K) ((⇑(dd h))^[η] (has f S J))
    simpa [this, e.neg_one_pow] using (isG hK).subst (φ := .id A) (σ := id) (s := -1) (isG hK) (by simp) ((dd h)^[η] (has f S J))
  refine Nat.rec ?_ fun η ih => by
    --> e : Odd (J.card + η✝)
    --> ih : (subst (RingHom.id A) id (-1)) ((⇑(dd h))^[η] (has f S J)) = (-1) ^ (J.card + η) • (⇑(dd h))^[η] (has f S J)
    --> ⊢ (subst (RingHom.id A) id (-1)) ((⇑(dd h))^[η.succ] (has f S J)) = (-1) ^ (J.card + η.succ) • (⇑(dd h))^[η.succ] (has f S J)
    rw [Function.iterate_succ_apply', subst_dd (v' := -h) (by simp), ih]; /-> ⊢ (dd (-h)) ((-1) ^ (J.card + η) • (⇑(dd h))^[η] (has f S J)) = (-1) ^ (J.card + η.succ) • (dd h) ((⇑(dd h))^[η] (has f S J)) -/ simp [dd_neg, ← add_assoc, pow_succ]
  --> ⊢ (subst (RingHom.id A) id (-1)) ((⇑(dd h))^[Nat.zero] (has f S J)) = (-1) ^ (J.card + Nat.zero) • (⇑(dd h))^[Nat.zero] (has f S J)
  rw [← Multiset.sum_count_eq_card hJ, Nat.add_zero, ← prod_pow_eq_pow_sum, Function.iterate_zero_apply, has, ← prod_smul, map_prod]
  --> ⊢ ∏ x ∈ S, (subst (RingHom.id A) id (-1)) ((Polynomial.aeval (X x)) ((Polynomial.hasseDeriv (Multiset.count x J)) f)) = ∏ i ∈ S, (-1) ^ Multiset.count i J • (Polynomial.aeval (X i)) ((Polynomial.hasseDeriv (Multiset.count i J)) f)
  simp only [Polynomial.aeval_eq_sum_range, map_sum, smul_sum, Polynomial.hasseDeriv_coeff]
  --> ⊢ ∏ x ∈ S, ∑ x_1 ∈ range (….natDegree + 1), (subst (RingHom.id A) id (-1)) ((↑((x_1 + Multiset.count x J).choose (Multiset.count x J)) * f.coeff (x_1 + Multiset.count x J)) • X x ^ x_1) = ∏ x ∈ S, ∑ x_1 ∈ range (((Polynomial.hasseDeriv (Multiset.count x J)) f).natDegree + 1), (-1) ^ Multiset.count x J • (↑((x_1 + Multiset.count x J).choose (Multiset.count x J)) * f.coeff (x_1 + Multiset.count x J)) • X x ^ x_1
  refine prod_congr rfl fun v _ => sum_congr rfl fun i _ => ?_
  --> v : Site;  x✝¹ : v ∈ S;  i : ℕ
  --> x✝ : i ∈ range (((Polynomial.hasseDeriv (Multiset.count v J)) f).natDegree + 1)
  --> ⊢ (subst (RingHom.id A) id (-1)) ((↑((i + Multiset.count v J).choose (Multiset.count v J)) * f.coeff (i + Multiset.count v J)) • X v ^ i) = (-1) ^ Multiset.count v J • (↑((i + Multiset.count v J).choose (Multiset.count v J)) * f.coeff (i + Multiset.count v J)) • X v ^ i
  by_cases e : i % 2 = J.count v % 2
  --> e : i % 2 = Multiset.count v J % 2
  · simp [smul_eq_C_mul, neg_pow (X (R := A) v), fun R [Ring R] => neg_one_pow_congr (R := R) (m := i) (n := J.count v) (by simp [Nat.even_iff, e])]
    --> ⊢ … * C (f.coeff (i + Multiset.count v J)) * ((-1) ^ Multiset.count v J * X v ^ i) = (-1) ^ Multiset.count v J * (… * C (f.coeff (i + Multiset.count v J)) * X v ^ i)
    ring
  --> e : ¬i % 2 = Multiset.count v J % 2
  · simp [hf (i + J.count v) (by omega)]

theorem gauss_has (hK : ∀ a b, K a b = K b a) (hK' : ∀ a b, K' a b = K' b a) (e : ∀ a ∈ S, ∀ b ∈ S, K a b = K' a b) :
    gauss K ((dd h)^[η] (has f S J)) = gauss K' ((dd h)^[η] (has f S J)) := by
  obtain ⟨s, hs⟩ : ∃ s : Site → A, ∀ v, s v = if v ∈ S then 1 else 0 := ⟨_, fun _ => rfl⟩
  have h1 {K : Site → Site → A} (hK : ∀ a b, K a b = K b a) := (isG (K := fun a b => s a * s b * K a b) fun a b => by rw [hK, mul_comm (s a)]).subst
    (φ := .id A) (σ := id) (isG hK) (fun _ _ => rfl) ((dd (s * h))^[η] (has f S J))
  --> h1 : ∀ {K : Site → Site → A}, (∀ (a b : Site), K a b = K b a) → (RingHom.id A) ((gauss fun a b => s a * s b * K a b) ((⇑(dd (s * h)))^[η] (has f S J))) = (gauss K) ((subst (RingHom.id A) id s) ((⇑(dd (s * h)))^[η] (has f S J)))
  have h2 : subst (.id A) id s (has f S J) = has f S J := by
    simp +contextual [has, Polynomial.aeval_eq_sum_range, smul_eq_C_mul, hs]
  rw [Function.Semiconj.iterate_right (subst_dd (φ := .id A) (σ := id) (v' := h) (by simp)), h2] at h1
  --> h1 : ∀ {K : Site → Site → A}, (∀ (a b : Site), K a b = K b a) → … = (gauss K) ((⇑(dd h))^[η] (has f S J))
  rw [← h1 hK, ← h1 hK']; /-> ⊢ (RingHom.id A) ((gauss fun a b => s a * s b * K a b) ((⇑(dd (s * h)))^[η] (has f S J))) = (RingHom.id A) ((gauss fun a b => s a * s b * K' a b) ((⇑(dd (s * h)))^[η] (has f S J))) -/ simp +contextual [hs, e]

variable {ρ : A →+* R} {σ : R} {z μ : Site → R} {k : Site → Site → R} {V W : Module.End R (MvPolynomial Site R)}

theorem IsHe.coeff_zero (hV : IsHe k μ V) (hK : ∀ a b, K a b = K b a) (hk : ∀ a b, ρ (K a b) = z a * z b * k a b)
    (hμ : ∀ a, z a * μ a = σ * ρ (h a)) (hσ : σ ^ 3 = 0) (φ : ℝ →+* A) (P) :
    constantCoeff (V (subst ρ id z P)) = ∑ η ∈ range 3, σ ^ η * ρ (φ (η.factorial : ℝ)⁻¹ * gauss K ((dd h)^[η] P)) := by
  obtain ⟨c, h0, hc⟩ : ∃ c, ρ (φ 2⁻¹) = c ∧ 2 * c = 1 := ⟨_, rfl, by rw [two_mul, ← map_add, ← map_add]; /-> ⊢ ρ (φ (2⁻¹ + 2⁻¹)) = 1 -/ norm_num⟩
  obtain ⟨δ, hδ⟩ : ∃ δ : _ → R, ∀ P, δ P = constantCoeff (V (subst ρ id z P)) -
    (ρ (gauss K P) + σ * ρ (gauss K (dd h P)) + σ ^ 2 * (c * ρ (gauss K (dd h (dd h P))))) := ⟨_, fun _ => rfl⟩
  --> δ : MvPolynomial Site A → R
  --> hδ : ∀ (P : MvPolynomial Site A), δ P = constantCoeff (V ((subst ρ id z) P)) - (ρ ((gauss K) P) + σ * ρ ((gauss K) ((dd h) P)) + σ ^ 2 * (c * ρ ((gauss K) ((dd h) ((dd h) P)))))
  have h1 (n) (ih : ∀ P, σ ^ (n + 1) * δ P = 0) (P) : σ ^ n * δ P = 0 := by
    induction P using dd_induction with simp only [hδ] at *
    --> p q : MvPolynomial Site A;  hδ : ∀ (P : MvPolynomial Site A), True
    --> ih : ∀ (P : MvPolynomial Site A), σ ^ (n + 1) * (constantCoeff (V ((subst ρ id z) P)) - (ρ ((gauss K) P) + σ * ρ ((gauss K) ((dd h) P)) + σ ^ 2 * (c * ρ ((gauss K) ((dd h) ((dd h) P)))))) = 0
    --> a : σ ^ n * (constantCoeff (V ((subst ρ id z) p)) - (ρ ((gauss K) p) + σ * ρ ((gauss K) ((dd h) p)) + σ ^ 2 * (c * ρ ((gauss K) ((dd h) ((dd h) p)))))) = 0
    --> b : σ ^ n * (constantCoeff (V ((subst ρ id z) q)) - (ρ ((gauss K) q) + σ * ρ ((gauss K) ((dd h) q)) + σ ^ 2 * (c * ρ ((gauss K) ((dd h) ((dd h) q)))))) = 0
    --> ⊢ σ ^ n * (constantCoeff (V ((subst ρ id z) (p + q))) - (ρ ((gauss K) (p + q)) + σ * ρ ((gauss K) ((dd h) (p + q))) + σ ^ 2 * (c * ρ ((gauss K) ((dd h) ((dd h) (p + q))))))) = 0
    | add p q a b => simp only [map_add]; /-> ⊢ σ ^ n * (constantCoeff (V ((subst ρ id z) p)) + constantCoeff (V ((subst ρ id z) q)) - (ρ ((gauss K) p) + ρ ((gauss K) q) + σ * (ρ ((gauss K) ((dd h) p)) + ρ ((gauss K) ((dd h) q))) + σ ^ 2 * (c * (ρ ((gauss K) ((dd h) ((dd h) p))) + ρ ((gauss K) ((dd h) ((dd h) q))))))) = 0 -/ linear_combination a + b
    --> r : A;  p : MvPolynomial Site A;  hδ : ∀ (P : MvPolynomial Site A), True
    --> ih : ∀ (P : MvPolynomial Site A), σ ^ (n + 1) * (constantCoeff (V ((subst ρ id z) P)) - (ρ ((gauss K) P) + σ * ρ ((gauss K) ((dd h) P)) + σ ^ 2 * (c * ρ ((gauss K) ((dd h) ((dd h) P)))))) = 0
    --> a : σ ^ n * (constantCoeff (V ((subst ρ id z) p)) - (ρ ((gauss K) p) + σ * ρ ((gauss K) ((dd h) p)) + σ ^ 2 * (c * ρ ((gauss K) ((dd h) ((dd h) p)))))) = 0
    --> ⊢ σ ^ n * (constantCoeff (V ((subst ρ id z) (r • p))) - (ρ ((gauss K) (r • p)) + σ * ρ ((gauss K) ((dd h) (r • p))) + σ ^ 2 * (c * ρ ((gauss K) ((dd h) ((dd h) (r • p))))))) = 0
    | smul r p a => rw [← C_mul', map_mul]; simp [C_mul']; /-> ⊢ σ ^ n * (ρ r * constantCoeff (V ((subst ρ id z) p)) - (ρ r * ρ ((gauss K) p) + σ * (ρ r * ρ ((gauss K) ((dd h) p))) + σ ^ 2 * (c * (ρ r * ρ ((gauss K) ((dd h) ((dd h) p))))))) = 0 -/ linear_combination ρ r * a
    --> hδ : ∀ (P : MvPolynomial Site A), True
    --> ih : ∀ (P : MvPolynomial Site A), σ ^ (n + 1) * (constantCoeff (V ((subst ρ id z) P)) - (ρ ((gauss K) P) + σ * ρ ((gauss K) ((dd h) P)) + σ ^ 2 * (c * ρ ((gauss K) ((dd h) ((dd h) P)))))) = 0
    --> ⊢ σ ^ n * (constantCoeff (V ((subst ρ id z) 1)) - (ρ ((gauss K) 1) + σ * ρ ((gauss K) ((dd h) 1)) + σ ^ 2 * (c * ρ ((gauss K) ((dd h) ((dd h) 1)))))) = 0
    | one => simp [hV.1, (isG hK).one]
    | X_mul e Q a =>
      --> e : Site;  Q : MvPolynomial Site A;  hδ : ∀ (P : MvPolynomial Site A), True
      --> ih : ∀ (P : MvPolynomial Site A), σ ^ (n + 1) * (constantCoeff (V ((subst ρ id z) P)) - (ρ ((gauss K) P) + σ * ρ ((gauss K) ((dd h) P)) + σ ^ 2 * (c * ρ ((gauss K) ((dd h) ((dd h) P)))))) = 0
      --> a : ∀ (v : Site → A), σ ^ n * (constantCoeff (V ((subst ρ id z) ((dd v) Q))) - (ρ ((gauss K) ((dd v) Q)) + σ * ρ ((gauss K) ((dd h) ((dd v) Q))) + σ ^ 2 * (c * ρ ((gauss K) ((dd h) ((dd h) ((dd v) Q))))))) = 0
      --> ⊢ σ ^ n * (constantCoeff (V ((subst ρ id z) (X e * Q))) - (ρ ((gauss K) (X e * Q)) + σ * ρ ((gauss K) ((dd h) (X e * Q))) + σ ^ 2 * (c * ρ ((gauss K) ((dd h) ((dd h) (X e * Q))))))) = 0
      specialize a (K e)
      --> a : σ ^ n * (constantCoeff (V ((subst ρ id z) ((dd (K e)) Q))) - (ρ ((gauss K) ((dd (K e)) Q)) + σ * ρ ((gauss K) ((dd h) ((dd (K e)) Q))) + σ ^ 2 * (c * ρ ((gauss K) ((dd h) ((dd h) ((dd (K e)) Q))))))) = 0
      rw [subst_dd (v' := z e • k e) fun f => by simp [hk]; /-> f : Site  ⊢ z e * z f * k e f = z f * (z e * k e f) -/ ring,
        show dd (z e • k e) = z e • dd (k e) from derivation_ext (by simp [smul_eq_C_mul])] at a
      --> a : σ ^ n * (constantCoeff (V ((z e • dd (k e)) ((subst ρ id z) Q))) - …) = 0
      simp [hV.2, dd_X_mul, -Derivation.leibniz, (isG hK).X_mul, dd_comm h (K e)] at a ⊢
      --> a : σ ^ n * (z e * constantCoeff ((dd (k e)) (V ((subst ρ id z) Q))) - (ρ ((gauss K) ((dd (K e)) Q)) + σ * ρ ((gauss K) ((dd (K e)) ((dd h) Q))) + σ ^ 2 * (c * ρ ((gauss K) ((dd (K e)) ((dd h) ((dd h) Q))))))) = 0
      --> ⊢ σ ^ n * (z e * (μ e * constantCoeff (V ((subst ρ id z) Q))) + z e * constantCoeff ((dd (k e)) (V ((subst ρ id z) Q))) - (ρ ((gauss K) ((dd (K e)) Q)) + σ * (ρ ((gauss K) ((dd (K e)) ((dd h) Q))) + ρ (h e) * ρ ((gauss K) Q)) + σ ^ 2 * (c * (ρ ((gauss K) ((dd (K e)) ((dd h) ((dd h) Q)))) + ρ (h e) * ρ ((gauss K) ((dd h) Q)) + ρ (h e) * ρ ((gauss K) ((dd h) Q)))))) = 0
      linear_combination a + ρ (h e) * ih Q + σ ^ n * (constantCoeff (V (subst ρ id z Q)) * hμ e +
        ρ (h e) * (c * ρ (gauss K (dd h (dd h Q))) * hσ - σ ^ 2 * ρ (gauss K (dd h Q)) * hc))
  simpa [hδ, sub_eq_zero, sum_range_succ, h0] using h1 0 (h1 1 (h1 2 (by simp [hσ]))) P

open Classical in
theorem IsHe.coeff [Algebra ℂ R] (hV : IsHe k μ V) (J : Multiset Site) : (V (subst ρ id z (vert f S))).coeff J.toFinsupp =
    if J ⊆ S.1 then (J.map z).prod * constantCoeff (V (subst ρ id z (has f S J))) else 0 := by
  obtain ⟨Q, hQ⟩ : ∃ Q : Multiset Site → _, ∀ J, Q J = if J ⊆ S.1 then (J.map z).prod • V (subst ρ id z (has f S J)) else 0 := ⟨_, fun _ => rfl⟩
  --> Q : Multiset Site → MvPolynomial Site R
  --> hQ : ∀ (J : Multiset Site), Q J = if J ⊆ S.val then (Multiset.map z J).prod • V ((subst ρ id z) (has f S J)) else 0
  have h1 (x P) : pderiv x (V (subst ρ id z P)) = z x • V (subst ρ id z (pderiv x P)) := by
    rw [show pderiv x = dd (Pi.single x (1 : R)) from derivation_ext (by simp [Pi.single_apply]), ← hV.2.2, ← V.map_smul]
    --> ⊢ V ((dd (Pi.single x 1)) ((subst ρ id z) P)) = V (z x • (subst ρ id z) ((pderiv x) P))
    refine congrArg _ ?_
    --> ⊢ (dd (Pi.single x 1)) ((subst ρ id z) P) = z x • (subst ρ id z) ((pderiv x) P)
    induction P using MvPolynomial.induction_on with
    --> p : MvPolynomial Site A;  e : Site
    --> h : (dd (Pi.single x 1)) ((subst ρ id z) p) = z x • (subst ρ id z) ((pderiv x) p)
    --> ⊢ (dd (Pi.single x 1)) ((subst ρ id z) (p * X e)) = z x • (subst ρ id z) ((pderiv x) (p * X e))
    | mul_X p e h => by_cases e = x <;> simp [smul_eq_C_mul, *] <;> ring
    | _ => simp [*]
  have h2 (x J) : pderiv x (Q J) = (J.count x + 1) • Q (x ::ₘ J) := by
    by_cases a : J ⊆ S.1 <;> by_cases b : x ∈ S <;> simp [hQ, a, b, h1, pderiv_has, -nsmul_eq_mul]; /-> a : J ⊆ S.val;  b : x ∈ S  ⊢ (Multiset.map z J).prod • z x • (Multiset.count x J + 1) • V ((subst ρ id z) (has f S (x ::ₘ J))) = (Multiset.count x J + 1) • (z x * (Multiset.map z J).prod) • V ((subst ρ id z) (has f S (x ::ₘ J))) -/ module
  have h3 (I) (hI : I ⊆ J) (I') : (∏ v ∈ J.toFinset, (I.count v).factorial : ℕ) * (∏ v ∈ J.toFinset, (I'.count v).factorial : ℕ) *
      (Q I').coeff I.toFinsupp = (∏ v ∈ J.toFinset, ((I + I').count v).factorial : ℕ) * constantCoeff (Q (I + I')) := by
    induction I using Multiset.induction generalizing I' with
    --> hI : 0 ⊆ J
    --> ⊢ ↑(∏ v ∈ J.toFinset, (Multiset.count v 0).factorial) * … * MvPolynomial.coeff (Multiset.toFinsupp 0) (Q I') = ↑(∏ v ∈ J.toFinset, (Multiset.count v (0 + I')).factorial) * constantCoeff (Q (0 + I'))
    | empty => simp [constantCoeff_eq]
    | cons x I ih =>
      --> x : Site
      --> ih : I ⊆ J → ∀ (I' : Multiset Site), ↑(∏ v ∈ J.toFinset, (Multiset.count v I).factorial) * ↑(∏ v ∈ J.toFinset, (Multiset.count v I').factorial) * MvPolynomial.coeff (Multiset.toFinsupp I) (Q I') = ↑(∏ v ∈ J.toFinset, (Multiset.count v (I + I')).factorial) * constantCoeff (Q (I + I'))
      --> hI : x ::ₘ I ⊆ J
      --> ⊢ ↑(∏ v ∈ J.toFinset, (Multiset.count v (x ::ₘ I)).factorial) * … * MvPolynomial.coeff (Multiset.toFinsupp (x ::ₘ I)) (Q I') = ↑(∏ v ∈ J.toFinset, (Multiset.count v (x ::ₘ I + I')).factorial) * constantCoeff (Q (x ::ₘ I + I'))
      rw [Multiset.cons_subset, ← J.mem_toFinset] at hI
      --> hI : x ∈ J.toFinset ∧ I ⊆ J
      have h3 (I) : ∏ v ∈ J.toFinset, ((x ::ₘ I).count v).factorial = (I.count x + 1) * ∏ v ∈ J.toFinset, (I.count v).factorial := by
        rw [← prod_ite_eq_of_mem' _ _ (I.count · + 1) hI.1, ← prod_mul_distrib]
        --> ⊢ … = ∏ x_1 ∈ J.toFinset, (if x_1 = x then Multiset.count x_1 I + 1 else 1) * (Multiset.count x_1 I).factorial
        exact prod_congr rfl fun v _ => by by_cases h : v = x <;> simp [h, Nat.factorial_succ]
      have := congrArg (MvPolynomial.coeff I.toFinsupp) (h2 x I')
      --> this : MvPolynomial.coeff (Multiset.toFinsupp I) ((pderiv x) (Q I')) = MvPolynomial.coeff (Multiset.toFinsupp I) ((Multiset.count x I' + 1) • Q (x ::ₘ I'))
      rw [coeff_pderiv, coeff_smul, nsmul_eq_mul, Multiset.toFinsupp_apply, add_comm] at this
      --> this : MvPolynomial.coeff ((fun₀ | x => 1) + Multiset.toFinsupp I) (Q I') * (↑(Multiset.count x I) + 1) = ↑(Multiset.count x I' + 1) * MvPolynomial.coeff (Multiset.toFinsupp I) (Q (x ::ₘ I'))
      rw [I.cons_add, ← I.add_cons, ← ih hI.2, h3, h3, ← I.singleton_add, map_add, Multiset.toFinsupp_singleton]
      --> ⊢ ↑((Multiset.count x I + 1) * ∏ v ∈ J.toFinset, (Multiset.count v I).factorial) * … * MvPolynomial.coeff ((fun₀ | x => 1) + Multiset.toFinsupp I) (Q I') = ↑(∏ v ∈ J.toFinset, (Multiset.count v I).factorial) * ↑((Multiset.count x I' + 1) * ∏ v ∈ J.toFinset, (Multiset.count v I').factorial) * MvPolynomial.coeff (Multiset.toFinsupp I) (Q (x ::ₘ I'))
      push_cast at this ⊢; /-> this : … = (↑(Multiset.count x I') + 1) * …  ⊢ (((↑(Multiset.count x I) + 1) * ∏ i ∈ J.toFinset, ↑(Multiset.count i I).factorial) * ∏ i ∈ J.toFinset, ↑(Multiset.count i I').factorial) * … = (∏ i ∈ J.toFinset, ↑(Multiset.count i I).factorial) * ((↑(Multiset.count x I') + 1) * ∏ i ∈ J.toFinset, ↑(Multiset.count i I').factorial) * … -/ grind only
  have h4 := ((Nat.cast_ne_zero.2 (by positivity : ∏ v ∈ J.toFinset, (J.count v).factorial ≠ 0)).isUnit.map (algebraMap ℂ R)).mul_right_inj
    (b := (Q 0).coeff J.toFinsupp) (c := constantCoeff (Q J)) |>.1 (by simpa using h3 J (Multiset.Subset.refl J) 0)
  --> h4 : MvPolynomial.coeff (Multiset.toFinsupp J) (Q 0) = constantCoeff (Q J)
  simpa [hQ, apply_ite constantCoeff] using h4

end

theorem exists_ring (N : ℕ) : ∃ (R : Type) (_ : CommRing R) (_ : Algebra ℂ R) (π : ℂ⟦X⟧ →ₐ[ℂ] R) (σ : R),
    π .X ^ N = 0 ∧ σ ^ 3 = 0 ∧ ∀ a b c d, IsUnit c → (∀ᶠ n in atTop,
      ∑ k ∈ range n, (k.factorial : ℂ)⁻¹ • (π a + σ ^ 2 * π b) ^ k = π c * (1 + σ ^ 2 * π d)) → .X ^ N ∣ d - b := by
  have h (A : Type) [CommRing A] [Algebra ℂ A] (n : ℕ) : ∃ (R : Type) (_ : CommRing R) (_ : Algebra ℂ R) (π : A⟦X⟧ →ₐ[ℂ] R),
    ∀ p, π p = 0 ↔ .X ^ n ∣ p := ⟨_, _, _, Ideal.Quotient.mkₐ _ _, Ideal.Quotient.eq_zero_iff_dvd _⟩
  --> h : ∀ (A : Type) [inst : CommRing A] [inst_1 : Algebra ℂ A] (n : ℕ), ∃ R x x_1 π, ∀ (p : A⟦X⟧), π p = 0 ↔ PowerSeries.X ^ n ∣ p
  obtain ⟨A, _, _, p, hp⟩ := h ℂ N
  --> A : Type;  w✝¹ : CommRing A;  w✝ : Algebra ℂ A;  p : ℂ⟦X⟧ →ₐ[ℂ] A
  --> hp : ∀ (p_1 : ℂ⟦X⟧), p p_1 = 0 ↔ PowerSeries.X ^ N ∣ p_1
  obtain ⟨R, _, _, q, hq⟩ := h A 3
  --> R : Type;  w✝¹ : CommRing R;  w✝ : Algebra ℂ R;  q : A⟦X⟧ →ₐ[ℂ] R
  --> hq : ∀ (p : A⟦X⟧), q p = 0 ↔ PowerSeries.X ^ 3 ∣ p
  obtain ⟨π, hπ⟩ : ∃ π : ℂ⟦X⟧ →ₐ[ℂ] R, ∀ n < 3, ∀ a, q .X ^ n * π a = 0 ↔ .X ^ N ∣ a :=
    ⟨q.comp ((IsScalarTower.toAlgHom ..).comp p), fun n hn a => by
      --> n : ℕ;  hn : n < 3;  a : ℂ⟦X⟧
      --> ⊢ q PowerSeries.X ^ n * (q.comp ((IsScalarTower.toAlgHom ℂ A A⟦X⟧).comp p)) a = 0 ↔ PowerSeries.X ^ N ∣ a
      rw [← hp, q.comp_apply, ← map_pow, ← map_mul, hq, PowerSeries.X_pow_dvd_iff]; simp [PowerSeries.coeff_X_pow]; /-> ⊢ (∀ m < 3, m = n → p a = 0) ↔ p a = 0 -/ grind only⟩
  have hσ : q .X ^ 3 = 0 := by rw [← map_pow, hq]
  generalize q .X = σ at hπ hσ
  --> σ : R;  hπ : ∀ n < 3, ∀ (a : ℂ⟦X⟧), σ ^ n * π a = 0 ↔ PowerSeries.X ^ N ∣ a;  hσ : σ ^ 3 = 0
  have h0 (a) : π a = 0 ↔ .X ^ N ∣ a := by simpa using hπ 0 three_pos a
  refine ⟨R, _, _, π, σ, by rw [← map_pow, h0], hσ, fun a b c d hc h => hc.dvd_mul_left.1 ((hπ 2 (by simp) _).1 ?_)⟩
  --> a b c d : ℂ⟦X⟧;  hc : IsUnit c
  --> h : ∀ᶠ (n : ℕ) in atTop, ∑ k ∈ range n, (↑k.factorial)⁻¹ • (π a + σ ^ 2 * π b) ^ k = π c * (1 + σ ^ 2 * π d)
  --> ⊢ σ ^ 2 * π (c * (d - b)) = 0
  obtain ⟨e, he⟩ : ∃ e : ℕ → _, ∀ n, π (e n) = ∑ k ∈ range n, (k.factorial : ℂ)⁻¹ • π a ^ k :=
    ⟨(∑ k ∈ range ·, (k.factorial : ℂ)⁻¹ • a ^ k), by simp⟩
  --> e : ℕ → ℂ⟦X⟧;  he : ∀ (n : ℕ), π (e n) = ∑ k ∈ range n, (↑k.factorial)⁻¹ • π a ^ k
  have h1 (k : ℕ) : (π a + σ ^ 2 * π b) ^ (k + 1) = π a ^ (k + 1) + (k + 1 : ℂ) • (σ ^ 2 * π b * π a ^ k) := by
    rw [← k.cast_succ, Nat.cast_smul_eq_nsmul]
    --> ⊢ (π a + σ ^ 2 * π b) ^ (k + 1) = π a ^ (k + 1) + k.succ • (σ ^ 2 * π b * π a ^ k)
    induction k with
    --> ⊢ (π a + σ ^ 2 * π b) ^ (0 + 1) = π a ^ (0 + 1) + Nat.succ 0 • (σ ^ 2 * π b * π a ^ 0)
    | zero => simp
    --> ih : (π a + σ ^ 2 * π b) ^ (k + 1) = π a ^ (k + 1) + k.succ • (σ ^ 2 * π b * π a ^ k)
    --> ⊢ (π a + σ ^ 2 * π b) ^ (k + 1 + 1) = π a ^ (k + 1 + 1) + (k + 1).succ • (σ ^ 2 * π b * π a ^ (k + 1))
    | succ k ih => simp only [Nat.succ_eq_add_one] at *; /-> ih : (π a + σ ^ 2 * π b) ^ (k + 1) = π a ^ (k + 1) + (k + 1) • (σ ^ 2 * π b * π a ^ k)  ⊢ (π a + σ ^ 2 * π b) ^ (k + 1 + 1) = π a ^ (k + 1 + 1) + (k + 1 + 1) • (σ ^ 2 * π b * π a ^ (k + 1)) -/ linear_combination (π a + σ ^ 2 * π b) * ih + (k + 1) * σ * π b ^ 2 * π a ^ k * hσ
  obtain ⟨m, h⟩ := eventually_atTop.1 h
  --> m : ℕ
  --> h : ∀ (b_1 : ℕ), m ≤ b_1 → ∑ k ∈ range b_1, (↑k.factorial)⁻¹ • (π a + σ ^ 2 * π b) ^ k = π c * (1 + σ ^ 2 * π d)
  replace h (n) (hn : m ≤ n) : π (e (n + 1)) + σ ^ 2 * π b * π (e n) = π c * (1 + σ ^ 2 * π d) := by
    simp [← h (n + 1) (by omega), he, sum_range_succ', h1, sum_add_distrib, mul_sum, smul_smul, Nat.factorial_succ, Nat.cast_add_one_ne_zero,
      add_right_comm]
  have h2 (n) (hn : m ≤ n) : π (e (n + 1) - c) = 0 := by
    rw [h0, ← hπ 2 (by simp), map_sub]; /-> ⊢ σ ^ 2 * (π (e (n + 1)) - π c) = 0 -/ linear_combination σ ^ 2 * h n hn + σ * (π c * π d - π b * π (e n)) * hσ
  simp only [map_sub, map_mul] at h2 ⊢
  --> h2 : ∀ (n : ℕ), m ≤ n → π (e (n + 1)) - π c = 0  ⊢ σ ^ 2 * (π c * (π d - π b)) = 0
  linear_combination h2 _ m.le_succ + σ ^ 2 * π b * h2 m le_rfl - h _ m.le_succ

variable {ι R : Type} [CommRing R] [Algebra ℂ R] {L : Leaves ι} {f : Polynomial ℝ⟦X⟧} (hL : L.Complete f)
  (hf : ∀ d, d % 2 = 1 → f.coeff d = 0) (hX : .C .X ∣ f) {r ω : ℕ} (hr : L.N ≤ r) (hω : ω < 2)
include hL hf hX hr hω

open Classical in
theorem IsHe.sum_leaves {ρ : ℝ⟦X⟧ →+* R} {σ : R} {z μ : Site → R} {k V} (hV : IsHe k μ V) (hρ : ρ .X ^ L.N = 0)
    (h0 : ∀ P, constantCoeff (V (subst ρ id z P)) =
      ∑ η ∈ range 3, σ ^ η * ρ (.C (η.factorial : ℝ)⁻¹ * gauss (.C <| KS r · ·) ((dd (field ω))^[η] P))) {Λ S} (hS : S ⊆ Λ) :
    ∑ x ∈ L.all.sigma (fits Λ <| L.sites ·) with move x.2 (L.sites x.1) = S.1,
      (((move x.2 (L.legs x.1)).map z).prod * (σ ^ L.eta x.1 * ρ (L.val x.1 (par x.2) ω))) • mon (move x.2 (L.legs x.1)) =
      if Clump S then V (subst ρ id z (vert f S)) else 0 := by
  have hK (a b) := congrArg PowerSeries.C (K_symm a b)
  --> hK : ∀ (a b : Site), PowerSeries.C (K a b) = PowerSeries.C (K b a)
  have h1 (h : Clump S) (J η) : ρ (.C (η.factorial : ℝ)⁻¹ * gauss (.C <| KS r · ·) ((dd (field ω))^[η] (has f S J))) = ρ (amp f S J η ω) := by
    rw [amp, ← has]
    --> ⊢ … = ρ (PowerSeries.C (↑η.factorial)⁻¹ * (gauss fun a b => PowerSeries.C (K a b)) ((⇑(dd (field ω)))^[η] (has f S J)))
    obtain e | e := le_total #S L.N
    --> e : #S ≤ L.N
    · rw [gauss_has (fun a b => congrArg PowerSeries.C (KS_symm r a b)) hK fun a ha b hb => congrArg _ (if_pos ?_)]
      --> a : Site;  ha : a ∈ S;  b : Site;  hb : b ∈ S  ⊢ (b - a).1.natAbs ≤ r ∧ (b - a).2.natAbs ≤ r
      have this {a b} (ha : a ∈ S) (hb : b ∈ S) := And.intro (clump_le h ha hb (.fst ..) fun _ h => (mem_king.1 h).2.1)
        (clump_le h ha hb (.snd ..) fun _ h => (mem_king.1 h).2.2)
      --> this : ∀ {a b : Site}, a ∈ S → b ∈ S → ((AddMonoidHom.fst ℤ ℤ) b - (AddMonoidHom.fst ℤ ℤ) a).toNat ≤ #S ∧ ((AddMonoidHom.snd ℤ ℤ) b - (AddMonoidHom.snd ℤ ℤ) a).toNat ≤ #S
      have := And.intro (this ha hb) (this hb ha)
      --> this : (… ∧ …) ∧ ((AddMonoidHom.fst ℤ ℤ) a - (AddMonoidHom.fst ℤ ℤ) b).toNat ≤ #S ∧ ((AddMonoidHom.snd ℤ ℤ) a - (AddMonoidHom.snd ℤ ℤ) b).toNat ≤ #S
      dsimp at this ⊢; /-> this : ((b.1 - a.1).toNat ≤ #S ∧ (b.2 - a.2).toNat ≤ #S) ∧ (a.1 - b.1).toNat ≤ #S ∧ (a.2 - b.2).toNat ≤ #S  ⊢ (b.1 - a.1).natAbs ≤ r ∧ (b.2 - a.2).natAbs ≤ r -/ omega
    --> e : L.N ≤ #S
    obtain ⟨f, rfl⟩ := hX
    --> hL : L.Complete (Polynomial.C PowerSeries.X * f)
    --> hf : ∀ (d : ℕ), d % 2 = 1 → (Polynomial.C PowerSeries.X * f).coeff d = 0
    --> ⊢ ρ (PowerSeries.C (↑η.factorial)⁻¹ * … ((⇑(dd (field ω)))^[η] (has (Polynomial.C PowerSeries.X * f) S J))) = ρ (PowerSeries.C (↑η.factorial)⁻¹ * … ((⇑(dd (field ω)))^[η] (has (Polynomial.C PowerSeries.X * f) S J)))
    simp [has, Polynomial.C_mul', ← smul_prod, fun c : ℝ⟦X⟧ => (Function.Commute.iterate_left ((dd (field ω)).map_smul c) η).eq,
      pow_eq_zero_of_le e hρ]
  have h2 (J η) (hη : η ∈ range 3) : (if Clump S ∧ J ⊆ S.1 then ρ (amp f S J η ω) else 0) = ρ (∑ i ∈ L.all, ∑ o ∈ fits Λ (L.sites i),
      if move o (L.sites i) = S.1 ∧ move o (L.legs i) = J ∧ L.eta i = η then L.val i (par o) ω else 0) := by
    rw [← ρ.map_zero, ← apply_ite, eq_comm, ← sub_eq_zero, ← ρ.map_sub, ← zero_dvd_iff, ← hρ, ← ρ.map_pow]
    --> ⊢ ρ (PowerSeries.X ^ L.N) ∣ ρ (… - if Clump S ∧ J ⊆ S.val then amp f S J η ω else 0)
    refine map_dvd _ (PowerSeries.X_pow_dvd_iff.2 fun n hn => ?_)
    --> n : ℕ;  hn : n < L.N  ⊢ (PowerSeries.coeff n) … = 0
    by_cases e : Even (J.card + η)
    --> e : Even (J.card + η)
    · simp only [map_sub, map_sum, apply_ite (PowerSeries.coeff n), map_zero, ← hL.sum S J η (mem_range_succ_iff.1 hη) ω hω n hn e]
      --> ⊢ ((∑ x ∈ L.all, ∑ x_1 ∈ fits Λ (L.sites x), if move x_1 (L.sites x) = S.val ∧ move x_1 (L.legs x) = J ∧ L.eta x = η then (PowerSeries.coeff n) (L.val x (par x_1) ω) else 0) - ∑ i ∈ L.all, ∑ᶠ (o : Site), if … then (PowerSeries.coeff n) (L.val i (par o) ω) else 0) = 0
      exact sub_eq_zero.2 (sum_congr rfl fun i hi => (finsum_eq_sum_of_support_subset _ fun o h =>
        (mem_fits (hL.sites i hi).1).2 ((ite_ne_right_iff.1 h).1.1 ▸ hS)).symm)
    --> e : ¬Even (J.card + η)
    rw [sum_eq_zero fun i hi => sum_eq_zero fun o _ => if_neg (by rintro ⟨-, rfl, rfl⟩; /-> i : ι;  hi : i ∈ L.all;  o : Site;  x✝ : o ∈ fits Λ (L.sites i);  hη : L.eta i ∈ range 3;  e : ¬Even ((move o (L.legs i)).card + L.eta i)  ⊢ False -/ simp [hL.eta i hi] at e)]
    --> ⊢ (PowerSeries.coeff n) (0 - if Clump S ∧ J ⊆ S.val then amp f S J η ω else 0) = 0
    split_ifs with h
    swap; /-> h : ¬(Clump S ∧ J ⊆ S.val)  ⊢ (PowerSeries.coeff n) (0 - 0) = 0 -/ · simp
    --> h : Clump S ∧ J ⊆ S.val  ⊢ (PowerSeries.coeff n) (0 - amp f S J η ω) = 0
    rw [amp, ← has, gauss_odd PowerSeries.C hK hf h.2 (by simpa using e)]; /-> ⊢ (PowerSeries.coeff n) (0 - PowerSeries.C (↑η.factorial)⁻¹ * 0) = 0 -/ simp
  ext J
  --> J : Site →₀ ℕ
  --> ⊢ MvPolynomial.coeff J (∑ x ∈ … with move x.snd (L.sites x.fst) = S.val, …) = MvPolynomial.coeff J (if Clump S then V ((subst ρ id z) (vert f S)) else 0)
  obtain ⟨J, rfl⟩ := Multiset.toFinsupp.surjective J
  --> J : Multiset Site
  --> ⊢ MvPolynomial.coeff (Multiset.toFinsupp J) … = MvPolynomial.coeff (Multiset.toFinsupp J) …
  trans ∑ η ∈ range 3, (J.map z).prod * (σ ^ η * if Clump S ∧ J ⊆ S.1 then ρ (amp f S J η ω) else 0)
  --> ⊢ … = ∑ η ∈ range 3, (Multiset.map z J).prod * (σ ^ η * if Clump S ∧ J ⊆ S.val then ρ (amp f S J η ω) else 0)
  · simp +contextual only [h2, map_sum, mul_sum, sum_comm (s := range 3), sum_filter, sum_sigma, coeff_sum]
    exact sum_congr rfl fun i hi => by simp +contextual [apply_ite, mon, ite_and, Nat.lt_succ_iff, hL.eta i hi]
  --> ⊢ ∑ η ∈ range 3, (Multiset.map z J).prod * (σ ^ η * if Clump S ∧ J ⊆ S.val then ρ (amp f S J η ω) else 0) = …
  · by_cases h : Clump S <;> simp [h, hV.coeff, h0, ↓h1, mul_sum]

variable (L) in
def phase (g : Grp ι) : ℂ := (-.I) ^ (g.leaves.map fun x => ((move x.2 (L.legs x.1)).map par).sum).sum

variable (L) in
def value (ω : ℕ) (g : Grp ι) : ℝ⟦X⟧ := (g.leaves.map fun x => L.val x.1 (par x.2) ω).prod

variable (hN : 0 < L.N) {s : ℝ → Step} {G G'} (hs : Nice s) (hG : Sol L (Grown L) (mer L <| s ·) G G') (hG0 : G 0 = (∑ i ∈ L.all, · (leaf L i)))
  (s0 : (s 0).line = kapR r ∧ (s 0).core = 0) (s1 : (∀ d, Tendsto (fun t => (s t).line d) atTop (𝓝 0)) ∧ ∀ᶠ t in atTop, (s t).core = 1)
  {A} {w : Grp ι → ℂ} (hA : ∀ g ∈ A, Grown L g) (hw : ∀ φ, Tendsto (G · φ) atTop (𝓝 (∑ g ∈ A, w g * φ g))) (Λ : Finset Site)
include hN hs hG hG0 s0 s1 hA hw

theorem exp_eq {ρ : ℝ⟦X⟧ →+* R} {σ : R} (hρ : ρ .X ^ L.N = 0) (hσ : σ ^ 3 = 0) (hC : ∀ x : ℝ, algebraMap ℂ R x = ρ (.C x)) :
    ∀ᶠ n in atTop, ∑ k ∈ range n, (k.factorial : ℂ)⁻¹ • (∑ g ∈ A, w g • ∑ o ∈ fits Λ (L.sitesOf g.leaves),
      if g.legs = 0 then phase L (shift o g) • (σ ^ tot L.eta g * ρ (value L ω (shift o g))) else 0) ^ k =
    ∑ η ∈ range 3, σ ^ η * ρ (.C (η.factorial : ℝ)⁻¹ * gauss (.C <| KS r · ·) ((dd (field ω))^[η] (vert (1 + f) Λ))) := by
  have hK (a b) := congrArg PowerSeries.C (KS_symm r a b)
  --> hK : ∀ (a b : Site), PowerSeries.C (KS r a b) = PowerSeries.C (KS r b a)
  obtain ⟨i, hi⟩ : ∃ i, algebraMap ℂ R .I = i := ⟨_, rfl⟩
  obtain ⟨z, hz⟩ : ∃ z : _ → R, ∀ a, (-i) ^ par a = z a := ⟨_, fun _ => rfl⟩
  --> z : Site → R;  hz : ∀ (a : Site), (-i) ^ par a = z a
  have h1 (a) : z a * i ^ par a = 1 := by simp [← hz, ← mul_pow, ← hi, ← map_mul]
  have hk (a b) : i ^ par a * i ^ par b * ρ (.C (KS r a b)) = i ^ par b * i ^ par a * ρ (.C (KS r b a)) := by rw [hK, mul_comm (_ ^ _)]
  obtain ⟨V, hV⟩ := exists_he hk fun a => i ^ par a * (σ * ρ (field ω a))
  --> V : Module.End R (MvPolynomial Site R)
  --> hV : IsHe (fun e f => i ^ par e * i ^ par f * ρ (PowerSeries.C (KS r e f))) (fun a => i ^ par a * (σ * ρ (field ω a))) V
  obtain ⟨W, hW⟩ := exists_he (fun a b => congrArg (-·) (hk a b)) (-fun a => i ^ par a * (σ * ρ (field ω a)))
  --> W : Module.End R (MvPolynomial Site R)
  --> hW : IsHe (fun a b => -(i ^ par a * i ^ par b * ρ (PowerSeries.C (KS r a b)))) (-fun a => i ^ par a * (σ * ρ (field ω a))) W
  have h2 := hV.coeff_zero (ρ := ρ) (h := field ω) (z := z) hK (fun a b => by rw [← mul_assoc, mul_mul_mul_comm, h1, h1, one_mul, one_mul])
    (fun a => by rw [← mul_assoc, h1, one_mul]) hσ PowerSeries.C
  --> h2 : ∀ (P : MvPolynomial Site ℝ⟦X⟧), constantCoeff (V ((subst ρ id z) P)) = ∑ η ∈ range 3, σ ^ η * ρ (PowerSeries.C (↑η.factorial)⁻¹ * (gauss fun a b => PowerSeries.C (KS r a b)) ((⇑(dd (field ω)))^[η] P))
  choose! v hv using fun (x : ι × Site) (h : x.1 ∈ L.all) => (PowerSeries.X_dvd_iff (φ := L.val x.1 (par x.2) ω)).2 (by_contra fun e =>
    (hL.sites _ h).1 (by simpa using (hL.graded _ (par_lt x.2) _ hω _ h 0 hN (by simpa)).1))
  --> v : ι × Site → ℝ⟦X⟧;  hv : ∀ (x : ι × Site), x.1 ∈ L.all → L.val x.1 (par x.2) ω = PowerSeries.X * v x
  obtain ⟨y, hy⟩ : ∃ y : ι × Site → R, ∀ x, y x = ρ .X * (((move x.2 (L.legs x.1)).map z).prod * σ ^ L.eta x.1 * ρ (v x)) := ⟨_, fun _ => rfl⟩
  have h3 (ℓ : R →ₗ[ℂ] ℂ) : Low L.N (ℓ ∘ fin y) := fun g h => by
    --> ℓ : R →ₗ[ℂ] ℂ;  g : Grp ι;  h : L.N ≤ g.leaves.card  ⊢ (⇑ℓ ∘ fin y) g = 0
    simp only [Function.comp_apply, fin, hy, Multiset.prod_map_mul]; /-> ⊢ ℓ (if g.legs = 0 then (Multiset.map (fun i => ρ PowerSeries.X) g.leaves).prod * ((Multiset.map (fun i => (Multiset.map z (move i.2 (L.legs i.1))).prod) g.leaves).prod * (Multiset.map (fun i => σ ^ L.eta i.1) g.leaves).prod * (Multiset.map (fun i => ρ (v i)) g.leaves).prod) else 0) = 0 -/ simp [pow_eq_zero_of_le h hρ]
  replace hy (x) (h : x.1 ∈ L.all) : y x = ((move x.2 (L.legs x.1)).map z).prod * (σ ^ L.eta x.1 * ρ (L.val x.1 (par x.2) ω)) := by
    rw [hy, hv x h, ρ.map_mul]; /-> ⊢ ρ PowerSeries.X * (… * σ ^ L.eta x.1 * ρ (v x)) = (Multiset.map z (move x.2 (L.legs x.1))).prod * (σ ^ L.eta x.1 * (ρ PowerSeries.X * ρ (v x))) -/ ring
  refine ((hV.sum_act (L := L) hW s0.2 (fun a b h => ?_) (Y := L.all.sigma (fits Λ <| L.sites ·)) (g := fun x => shift x.2 (leaf L x.1))
    (y := y) (Λ := Λ) (γ := fun v => subst ρ id z (f.aeval (X v))) (fun x hx => ?_) fun F => ?_).and (eventually_ge_atTop (L.N + 2))).mono
    fun n h => Module.eval_apply_injective ℂ (LinearMap.ext fun ℓ => .trans ?_ ((h.1 ℓ).trans (by simp [vert, constantCoeff_eq]) |>.trans
      (congrArg ℓ (h2 (vert (1 + f) Λ)))))
  --> a b : Site;  h : b - a ∉ king
  --> ⊢ i ^ par a * i ^ par b * ρ (PowerSeries.C (KS r a b)) = (algebraMap ℂ R) ((s 0).line (b - a))
  · simp only [s0, kapR, KS, h, kap_sub, not_false_eq_true, true_and]; /-> ⊢ i ^ par a * i ^ par b * ρ (PowerSeries.C (if (b - a).1.natAbs ≤ r ∧ (b - a).2.natAbs ≤ r then K a b else 0)) = (algebraMap ℂ R) (if (b - a).1.natAbs ≤ r ∧ (b - a).2.natAbs ≤ r then Complex.I ^ par a * Complex.I ^ par b * ↑(K a b) else 0) -/ split <;> simp [hi, hC]
  --> x : (_ : ι) × Site;  hx : x ∈ L.all.sigma fun x => fits Λ (L.sites x)
  --> ⊢ (shift x.snd (leaf L x.fst)).legs ⊆ L.sitesOf (shift x.snd (leaf L x.fst)).leaves
  · simpa [Leaves.sitesOf, move] using Multiset.map_subset_map (hL.sites _ (mem_sigma.1 hx).1).2.2
  --> F : Multiset Site → MvPolynomial Site R
  --> ⊢ ∑ x ∈ L.all.sigma fun x => fits Λ (L.sites x), W ((Multiset.map y (shift x.snd (leaf L x.fst)).leaves).prod • mon (shift x.snd (leaf L x.fst)).legs) * F (L.sitesOf (shift x.snd (leaf L x.fst)).leaves) = ∑ C ∈ Λ.powerset with Clump C, (∏ v ∈ C, (subst ρ id z) ((Polynomial.aeval (X v)) f)) * F C.val
  · rw [sum_filter, ← sum_fiberwise_of_maps_to (t := Λ.powerset.map ⟨_, val_injective⟩) (g := fun x => move x.2 (L.sites x.1)), sum_map]
    --> ⊢ ∑ x ∈ Λ.powerset, ∑ i ∈ … with move i.snd (L.sites i.fst) = { toFun := val, inj' := ⋯ } x, W ((Multiset.map y (shift i.snd (leaf L i.fst)).leaves).prod • mon (shift i.snd (leaf L i.fst)).legs) * F (L.sitesOf (shift i.snd (leaf L i.fst)).leaves) = ∑ a ∈ Λ.powerset, if Clump a then (∏ v ∈ a, …) * F a.val else 0
    · refine sum_congr rfl fun S hS => .trans ?_ ((congrArg (W · * F S.1) (hV.sum_leaves hL hf hX hr hω hρ h2 (mem_powerset.1 hS))).trans ?_)
      --> S : Finset Site;  hS : S ∈ Λ.powerset
      --> ⊢ ∑ i ∈ … with move i.snd (L.sites i.fst) = { toFun := val, inj' := ⋯ } S, … = W (∑ x ∈ L.all.sigma fun x => fits Λ (L.sites x) with move x.snd (L.sites x.fst) = S.val, ((Multiset.map z (move x.snd (L.legs x.fst))).prod * (σ ^ L.eta x.fst * ρ (L.val x.fst (par x.snd) ω))) • mon (move x.snd (L.legs x.fst))) * F S.val
      · rw [map_sum, sum_mul]; /-> ⊢ … = ∑ i ∈ … with move i.snd (L.sites i.fst) = S.val, W (((Multiset.map z (move i.snd (L.legs i.fst))).prod * (σ ^ L.eta i.fst * ρ (L.val i.fst (par i.snd) ω))) • mon (move i.snd (L.legs i.fst))) * F S.val -/ exact sum_congr rfl (by simp +contextual [Leaves.sitesOf, hy])
      --> S : Finset Site;  hS : S ∈ Λ.powerset
      --> ⊢ W (if Clump S then V ((subst ρ id z) (vert f S)) else 0) * F S.val = if Clump S then (∏ v ∈ S, …) * F S.val else 0
      · split <;> simp [hW.inv hV (neg_neg _).symm, vert]
    --> ⊢ ∀ i ∈ …, move i.snd (L.sites i.fst) ∈ Finset.map { toFun := val, inj' := ⋯ } Λ.powerset
    intro x hx
    --> x : (_ : ι) × Site;  hx : x ∈ L.all.sigma fun x => fits Λ (L.sites x)
    --> ⊢ move x.snd (L.sites x.fst) ∈ Finset.map { toFun := val, inj' := ⋯ } Λ.powerset
    have h := hL.sites _ (mem_sigma.1 hx).1
    --> h : L.sites x.fst ≠ 0 ∧ (L.sites x.fst).Nodup ∧ L.legs x.fst ⊆ L.sites x.fst
    exact mem_map.2 ⟨⟨_, h.2.1.map (add_left_injective x.2)⟩, mem_powerset.2 ((mem_fits h.1).1 (mem_sigma.1 hx).2), rfl⟩
  --> n : ℕ
  --> h : (∀ (ℓ : R →ₗ[ℂ] ℂ), ∑ k ∈ range n, (↑k.factorial)⁻¹ * (act L (s 0) fun x => ∑ x_1 ∈ L.all.sigma fun x => fits Λ (L.sites x), x (shift x_1.snd (leaf L x_1.fst)))^[k] (⇑ℓ ∘ fin y) { leaves := 0, legs := 0 } = ℓ (coeff 0 (V (∏ v ∈ Λ, (1 + (subst ρ id z) ((Polynomial.aeval (X v)) f)))))) ∧ L.N + 2 ≤ n
  --> ℓ : Module.Dual ℂ R
  --> ⊢ ((Module.Dual.eval ℂ R) (∑ k ∈ range n, …)) ℓ = ∑ k ∈ range n, (↑k.factorial)⁻¹ * (act L (s 0) fun x => ∑ x_1 ∈ L.all.sigma fun x => fits Λ (L.sites x), x (shift x_1.snd (leaf L x_1.fst)))^[k] (⇑ℓ ∘ fin y) { leaves := 0, legs := 0 }
  replace hG := hs.sol_hat hG hL Λ
  --> hG : Sol L (fun x => 0 < x.leaves.card) (fun x => br L (s x)) (fun x1 x2 => G x1 (hat L Λ x2)) fun x1 x2 => G' x1 (hat L Λ x2)
  simp only [Module.Dual.eval_apply, map_sum ℓ, ℓ.map_smul]
  --> ⊢ ∑ x ∈ range n, (↑x.factorial)⁻¹ • ℓ (… ^ x) = …
  refine .trans (sum_congr rfl fun k _ => ?_) (tendsto_nhds_unique (tendsto_finsetSum (range n) fun k _ =>
    (hG.tendsto_act s1.1 s1.2 (y := y) (U := ∑ g ∈ A, w g • ∑ o ∈ fits Λ (L.sitesOf g.leaves), fin y (shift o g))
    (fun ℓ => by simpa [hat] using hw (hat L Λ (ℓ ∘ fin y))) ℓ k ⟨0, 0⟩).const_mul _) (tendsto_const_nhds.congr fun t =>
    .symm ((hG.conserved hs.1 hs.even (fun _ => id) (h3 ℓ) h.2 t).trans (by simp only [hG0, hat, sum_sigma]; /-> t : ℝ  ⊢ ∑ x ∈ range n, (↑x.factorial)⁻¹ * (act L (s 0) fun x2 => ∑ i ∈ L.all, ∑ o ∈ fits Λ (L.sitesOf (leaf L i).leaves), x2 (shift o (leaf L i)))^[x] (⇑ℓ ∘ fin y) { leaves := 0, legs := 0 } = ∑ x ∈ range n, (↑x.factorial)⁻¹ * (act L (s 0) fun x => ∑ x_1 ∈ L.all, ∑ x_2 ∈ fits Λ (L.sites x_1), x (shift x_2 (leaf L x_1)))^[x] (⇑ℓ ∘ fin y) { leaves := 0, legs := 0 } -/ simp [Leaves.sitesOf]))))
  --> k : ℕ;  x✝ : k ∈ range n
  --> ⊢ (↑k.factorial)⁻¹ • ℓ (… ^ k) = (↑k.factorial)⁻¹ * ℓ (fin y { leaves := 0, legs := 0 } * (∑ g ∈ A, w g • ∑ o ∈ fits Λ (L.sitesOf g.leaves), fin y (shift o g)) ^ k)
  rw [show fin y ⟨0, 0⟩ = 1 from rfl, one_mul]
  --> ⊢ … = (↑k.factorial)⁻¹ * ℓ (… ^ k)
  refine congrArg (fun x => _ * ℓ (x ^ k)) (sum_congr rfl fun g hg => congrArg _ (sum_congr rfl fun o _ => if_congr (by simp [move]) ?_ rfl))
  --> g : Grp ι;  hg : g ∈ A;  o : Site;  x✝ : o ∈ fits Λ (L.sitesOf g.leaves)
  --> ⊢ phase L (shift o g) • (σ ^ tot L.eta g * ρ (value L ω (shift o g))) = (Multiset.map y (shift o g).leaves).prod
  have h (x : R) (l : Multiset ℕ) : x ^ l.sum = (l.map (x ^ ·)).prod := by induction l using Multiset.induction <;> simp [pow_add, *]
  rw [Multiset.map_congr rfl fun x e => hy x (by obtain ⟨x, h, rfl⟩ := Multiset.mem_map.1 e; /-> x : ι × Site;  h : x ∈ g.leaves;  e : (x.1, x.2 + o) ∈ (shift o g).leaves  ⊢ (x.1, x.2 + o).1 ∈ L.all -/ exact (hA g hg).1 x h)]
  --> ⊢ … = (Multiset.map (fun x => (Multiset.map z (move x.2 (L.legs x.1))).prod * (σ ^ L.eta x.1 * ρ (L.val x.1 (par x.2) ω))) (shift o g).leaves).prod
  simp [phase, value, tot, Algebra.smul_def, hi, h, map_multiset_prod, hz]

theorem two_eq {n} (hn : n < L.N) : ((two (.C <| KS r · ·) (1 + f) Λ (field ω) (field ω)).coeff n : ℝ) =
    2 * ∑ g ∈ A, w g * hat L Λ (fun g => sel L 2 0 (phase L) g * ((value L ω g).coeff n : ℝ)) g := by
  obtain ⟨R, _, _, π, σ, hπ, hσ, h0⟩ := exists_ring L.N
  --> R : Type;  w✝¹ : CommRing R;  w✝ : Algebra ℂ R;  π : ℂ⟦X⟧ →ₐ[ℂ] R;  σ : R
  --> hπ : π PowerSeries.X ^ L.N = 0;  hσ : σ ^ 3 = 0
  --> h0 : ∀ (a b c d : ℂ⟦X⟧), IsUnit c → (∀ᶠ (n : ℕ) in atTop, ∑ k ∈ range n, (↑k.factorial)⁻¹ • (π a + σ ^ 2 * π b) ^ k = π c * (1 + σ ^ 2 * π d)) → PowerSeries.X ^ L.N ∣ d - b
  obtain ⟨u, hu⟩ : ∃ u : ℕ → _, ∀ η, u η = ∑ g ∈ A, w g • ∑ o ∈ fits Λ (L.sitesOf g.leaves),
    sel L η 0 (phase L) (shift o g) • (value L ω (shift o g)).map Complex.ofRealHom := ⟨_, fun _ => rfl⟩
  --> u : ℕ → ℂ⟦X⟧
  --> hu : ∀ (η : ℕ), u η = ∑ g ∈ A, w g • ∑ o ∈ fits Λ (L.sitesOf g.leaves), sel L η 0 (phase L) (shift o g) • (PowerSeries.map Complex.ofRealHom) (value L ω (shift o g))
  obtain ⟨ρ, hρ⟩ : ∃ ρ : ℝ⟦X⟧ →+* R, ∀ p, π (p.map Complex.ofRealHom) = ρ p := ⟨π.toRingHom.comp _, fun _ => rfl⟩
  have hK (a b) := congrArg PowerSeries.C (KS_symm r a b)
  --> hK : ∀ (a b : Site), PowerSeries.C (KS r a b) = PowerSeries.C (KS r b a)
  have h1 := gauss_odd (f := 1 + f) (S := Λ) (h := field ω) (η := 1) PowerSeries.C hK
    (fun d h => by simp [hf d h, Polynomial.coeff_one]; omega) (Multiset.zero_subset _) odd_one
  --> h1 : (gauss fun a b => PowerSeries.C (KS r a b)) ((⇑(dd (field ω)))^[1] (has (1 + f) Λ 0)) = 0
  rw [has_zero] at h1
  --> h1 : (gauss fun a b => PowerSeries.C (KS r a b)) ((⇑(dd (field ω)))^[1] (vert (1 + f) Λ)) = 0
  have h2 := isUnit_gauss (f := 1 + f) (by simpa) (KS_symm r) Λ
  --> h2 : IsUnit ((gauss fun e g => PowerSeries.C (KS r e g)) (vert (1 + f) Λ))
  suffices .X ^ L.N ∣ (.C 2⁻¹ * two (.C <| KS r · ·) (1 + f) Λ (field ω) (field ω) : ℝ⟦X⟧).map Complex.ofRealHom - u 2 by
    --> this : PowerSeries.X ^ L.N ∣ (PowerSeries.map Complex.ofRealHom) (PowerSeries.C 2⁻¹ * two (fun x1 x2 => PowerSeries.C (KS r x1 x2)) (1 + f) Λ (field ω) (field ω)) - u 2
    simpa [hu, sub_eq_zero, hat, inv_mul_eq_iff_eq_mul₀] using PowerSeries.X_pow_dvd_iff.1 this n hn
  refine h0 (u 0) _ _ _ (h2.map (PowerSeries.map Complex.ofRealHom)) ((exp_eq hL hf hX hr hω hn.pos hs hG hG0 s0 s1 hA hw Λ (ρ := ρ)
    (by rwa [← hρ, PowerSeries.map_X]) hσ fun x => by rw [← hρ, ← π.commutes, PowerSeries.map_C]; rfl).mono fun n h =>
    .trans (sum_congr rfl fun k _ => congrArg _ (congrArg (· ^ k) ?_)) (h.trans ?_))
  --> hn : n✝ < L.N
  --> h : ∑ k ∈ range n, (↑k.factorial)⁻¹ • (∑ g ∈ A, w g • ∑ o ∈ fits Λ (L.sitesOf g.leaves), if g.legs = 0 then phase L (shift o g) • (σ ^ tot L.eta g * ρ (value L ω (shift o g))) else 0) ^ k = ∑ η ∈ range 3, σ ^ η * ρ (PowerSeries.C (↑η.factorial)⁻¹ * (gauss fun x1 x2 => PowerSeries.C (KS r x1 x2)) ((⇑(dd (field ω)))^[η] (vert (1 + f) Λ)))
  --> k : ℕ;  x✝ : k ∈ range n
  --> ⊢ π (u 0) + σ ^ 2 * π (u 2) = ∑ g ∈ A, w g • ∑ o ∈ fits Λ (L.sitesOf g.leaves), if g.legs = 0 then phase L (shift o g) • (σ ^ tot L.eta g * ρ (value L ω (shift o g))) else 0
  · simp only [hu, map_sum, map_smul, hρ, mul_sum, mul_smul_comm, ← sum_add_distrib, ← smul_add]
    --> ⊢ ∑ x ∈ A, w x • ∑ x_1 ∈ fits Λ (L.sitesOf x.leaves), (sel L 0 0 (phase L) (shift x_1 x) • ρ (value L ω (shift x_1 x)) + sel L 2 0 (phase L) (shift x_1 x) • (σ ^ 2 * ρ (value L ω (shift x_1 x)))) = …
    refine sum_congr rfl fun g hg => congrArg _ (sum_congr rfl fun o _ => ?_)
    --> g : Grp ι;  hg : g ∈ A;  o : Site;  x✝ : o ∈ fits Λ (L.sitesOf g.leaves)
    --> ⊢ sel L 0 0 (phase L) (shift o g) • ρ (value L ω (shift o g)) + sel L 2 0 (phase L) (shift o g) • (σ ^ 2 * ρ (value L ω (shift o g))) = …
    have := (hA g hg).2.2.2
    --> this : (g.legs.card + tot L.eta g) % 2 = 0
    by_cases h : g.legs = 0 <;> simp [sel, h] at this ⊢
    --> h : g.legs = 0;  this : tot L.eta g % 2 = 0
    --> ⊢ ((if tot L.eta g = 0 then phase L (shift o g) • ρ (value L ω (shift o g)) else 0) + if tot L.eta g = 2 then phase L (shift o g) • (σ ^ 2 * ρ (value L ω (shift o g))) else 0) = …
    generalize tot L.eta g = η at this
    --> η : ℕ;  this : η % 2 = 0
    --> ⊢ ((if η = 0 then … else 0) + if η = 2 then … else 0) = phase L (shift o g) • (σ ^ η * ρ (value L ω (shift o g)))
    obtain _ | _ | _ | η := η <;> simp [fun n => pow_eq_zero_of_le (Nat.le_add_left 3 n) hσ] at this ⊢
  --> hn : n✝ < L.N
  --> h : ∑ k ∈ range n, (↑k.factorial)⁻¹ • (∑ g ∈ A, w g • ∑ o ∈ fits Λ (L.sitesOf g.leaves), if g.legs = 0 then phase L (shift o g) • (σ ^ tot L.eta g * ρ (value L ω (shift o g))) else 0) ^ k = ∑ η ∈ range 3, σ ^ η * ρ (PowerSeries.C (↑η.factorial)⁻¹ * (gauss fun x1 x2 => PowerSeries.C (KS r x1 x2)) ((⇑(dd (field ω)))^[η] (vert (1 + f) Λ)))
  --> ⊢ ∑ η ∈ range 3, σ ^ η * ρ (PowerSeries.C (↑η.factorial)⁻¹ * (gauss fun x1 x2 => PowerSeries.C (KS r x1 x2)) ((⇑(dd (field ω)))^[η] (vert (1 + f) Λ))) = π ((PowerSeries.map Complex.ofRealHom) ((gauss fun e g => PowerSeries.C (KS r e g)) (vert (1 + f) Λ))) * (1 + σ ^ 2 * π ((PowerSeries.map Complex.ofRealHom) …))
  rw [hρ, hρ, mul_add, mul_left_comm, ← ρ.map_mul, mul_left_comm, two, Ring.mul_inverse_cancel_left _ _ h2, sum_range_succ, sum_range_succ, h1]
  simp

end

end Fl
end

section -- Flow.Ursell
/-! The flow ends at the Ursell functions. -/

namespace Fl

open Finset H MvPolynomial Filter Topology

set_option maxHeartbeats 200000

noncomputable section

variable {ι E : Type} {L : Leaves ι} {x : ℕ → ι × Site} {S : Finset ℕ} {a c : ℕ}

def sqf (S : Finset ℕ) : MvPolynomial ℕ ℂ →ₗ[ℂ] ℂ := lcoeff ℂ S.1.toFinsupp

open Classical in
def tag (x : ℕ → E) (c : ℕ) (p : E) : MvPolynomial ℕ ℂ := ∑ a ∈ range c, if x a = p then X a else 0

@[simp] theorem sqf_empty (Q) : sqf ∅ Q = constantCoeff Q := by simp [sqf, constantCoeff_eq]

theorem sqf_insert (h : a ∉ S) (Q) : sqf (insert a S) Q = sqf S (pderiv a Q) := by
  simp [sqf, coeff_pderiv, h, ← Multiset.singleton_add, add_comm]

theorem sqf_one (S) : sqf S 1 = if S = ∅ then 1 else 0 := by induction S using Finset.induction <;> simp [sqf_insert, *]

theorem sqf_mul (S P Q) : sqf S (P * Q) = ∑ T ∈ S.powerset, sqf T P * sqf (S \ T) Q := by
  induction S using Finset.induction generalizing P Q with
  --> ⊢ (sqf ∅) (P * Q) = ∑ T ∈ ∅.powerset, (sqf T) P * (sqf (∅ \ T)) Q
  | empty => simp
  | insert a S h ih =>
    --> a : ℕ;  h : a ∉ S
    --> ih : ∀ (P Q : MvPolynomial ℕ ℂ), (sqf S) (P * Q) = ∑ T ∈ S.powerset, (sqf T) P * (sqf (S \ T)) Q
    --> ⊢ (sqf (insert a S)) (P * Q) = ∑ T ∈ (insert a S).powerset, (sqf T) P * (sqf (insert a S \ T)) Q
    rw [sqf_insert h, pderiv_mul, map_add, ih, ih, sum_powerset_insert h, add_comm]
    --> ⊢ ∑ T ∈ S.powerset, (sqf T) P * (sqf (S \ T)) ((pderiv a) Q) + ∑ T ∈ S.powerset, (sqf T) ((pderiv a) P) * (sqf (S \ T)) Q = ∑ t ∈ S.powerset, (sqf t) P * (sqf (insert a S \ t)) Q + ∑ t ∈ S.powerset, (sqf (insert a t)) P * (sqf (insert a S \ insert a t)) Q
    congr 1 <;> refine sum_congr rfl fun T hT => ?_ <;> rw [← sqf_insert (by grind)] <;> congr 3 <;> grind

open Classical in
theorem sqf_tag (h : S ⊆ range c) (x : ℕ → E) (p Q) : sqf S (tag x c p * Q) = ∑ a ∈ S, if x a = p then sqf (S.erase a) Q else 0 := by
  have this (a) : sqf S (X a * Q) = if a ∈ S then sqf (S.erase a) Q else 0 := (coeff_X_mul' ..).trans (if_congr (by simp)
    (congrArg Q.coeff (Finsupp.ext fun b => by by_cases h : b = a <;> simp [h])) rfl)
  rw [tag, sum_mul, map_sum, ← sum_subset h] <;> simp +contextual [apply_ite (sqf S), this]

theorem iterate_act {s : Step} (hκ : s.line.Even) (h0 : s.core = 0) {Y : ι → Finset Site} (hx : ∀ a ∈ S, (x a).1 ∈ L.all ∧ (x a).2 ∈ Y (x a).1)
    (hS : S ⊆ range c) {F} (hF : ∀ φ, F φ = ∑ i ∈ L.all, ∑ o ∈ Y i, φ ⟨{(i, o)}, move o (L.legs i)⟩) (k) :
    (act L s F)^[k] (sqf S ∘ fin (tag x c)) ⟨0, 0⟩ = if #S = k then k.factorial * eval 1 (mayer L s.line x S) else 0 := by
  classical
  obtain ⟨φ, hφ⟩ : ∃ φ : _ → Grp ι → ℂ, ∀ U l J, φ U ⟨l, J⟩ = (if ∀ a ∈ U, (∀ b ∈ U, a ≠ b → ¬Touch L (x a) (x b)) ∧ ∀ q ∈ l, ¬Touch L (x a) q then 1 else 0) *
    sqf (S \ U) (l.map (tag x c)).prod * eval 1 (graphs s.line (legsOf L x U + J.map (c, ·))) :=
    have this (f : Finset ℕ → _ → _ → ℂ) : ∃ φ : _ → Grp ι → ℂ, ∀ U l J, φ U ⟨l, J⟩ = f U l J := ⟨fun U h => f U h.1 h.2, by simp⟩; this _
  --> φ : Finset ℕ → Grp ι → ℂ
  --> hφ : ∀ (U : Finset ℕ) (l : Multiset (ι × Site)) (J : Multiset Site), φ U { leaves := l, legs := J } = (if ∀ a ∈ U, (∀ b ∈ U, a ≠ b → ¬Touch L (x a) (x b)) ∧ ∀ q ∈ l, ¬Touch L (x a) q then 1 else 0) * (sqf (S \ U)) (Multiset.map (tag x c) l).prod * (eval 1) (graphs s.line (legsOf L x U + Multiset.map (fun x => (c, x)) J))
  suffices ∀ U ⊆ S, (act L s F)^[k] (φ U) ⟨0, 0⟩ = if #(S \ U) = k then k.factorial * eval 1 (mayer L s.line x S) else 0 by
    --> this : ∀ U ⊆ S, (act L s F)^[k] (φ U) { leaves := 0, legs := 0 } = if #(S \ U) = k then ↑k.factorial * (eval 1) (mayer L s.line x S) else 0
    rw [show _ ∘ _ = φ ∅ from funext fun ⟨l, J⟩ => ?_, this _ (empty_subset _), sdiff_empty]
    --> x✝ : Grp ι;  l : Multiset (ι × Site);  J : Multiset Site
    --> ⊢ (⇑(sqf S) ∘ fin (tag x c)) { leaves := l, legs := J } = φ ∅ { leaves := l, legs := J }
    induction J using Multiset.induction <;> simp [hφ, fin, legsOf, graphs_eq hκ, pick]
  have l (k h) : Lin (fun _ => True) ((act L s F)^[k] · h) := k.rec (.pure trivial) fun k ih => ih.bind fun h _ =>
    .of_eq (.sum fun _ _ => .sum fun _ _ => by exact (lin_mulBy ..).map id (by simp)) fun _ _ => (hF _).symm
  --> l : ∀ (k : ℕ) (h : Grp ι), Lin (fun x => True) fun x => (act L s F)^[k] x h
  induction k with intro U hU
  | zero =>
    --> U : Finset ℕ;  hU : U ⊆ S
    --> ⊢ (act L s F)^[0] (φ U) { leaves := 0, legs := 0 } = if #(S \ U) = 0 then ↑(Nat.factorial 0) * (eval 1) (mayer L s.line x S) else 0
    obtain rfl | h := hU.eq_or_ssubset
    swap; /-> h : U ⊂ S -/ · simp [hφ, sqf_one, h.2]
    --> hx : ∀ a ∈ U, (x a).1 ∈ L.all ∧ (x a).2 ∈ Y (x a).1;  hS : U ⊆ range c
    --> hφ : ∀ (U_1 : Finset ℕ) (l : Multiset (ι × Site)) (J : Multiset Site), φ U_1 { leaves := l, legs := J } = (if ∀ a ∈ U_1, (∀ b ∈ U_1, a ≠ b → ¬Touch L (x a) (x b)) ∧ ∀ q ∈ l, ¬Touch L (x a) q then 1 else 0) * (sqf (U \ U_1)) (Multiset.map (tag x c) l).prod * (eval 1) (graphs s.line (legsOf L x U_1 + Multiset.map (fun x => (c, x)) J))
    --> hU : U ⊆ U  ⊢ … = if #(U \ U) = 0 then ↑(Nat.factorial 0) * (eval 1) (mayer L s.line x U) else 0
    simp [hφ, mayer, zero_pow_eq, eq_empty_iff_forall_notMem, Sym2.forall, mem_touching]; /-> ⊢ (if ∀ a ∈ U, ∀ b ∈ U, ¬a = b → ¬Touch L (x a) (x b) then (eval 1) (graphs s.line (legsOf L x U)) else 0) = if ∀ (x_1 y : ℕ), x_1 ∈ U → y ∈ U → ¬x_1 = y → ¬Touch L (x x_1) (x y) then (eval 1) (graphs s.line (legsOf L x U)) else 0 -/ grind only
  | succ k ih =>
    --> ih : ∀ U ⊆ S, (act L s F)^[k] (φ U) { leaves := 0, legs := 0 } = if #(S \ U) = k then ↑k.factorial * (eval 1) (mayer L s.line x S) else 0
    --> U : Finset ℕ;  hU : U ⊆ S
    --> ⊢ (act L s F)^[k + 1] (φ U) { leaves := 0, legs := 0 } = if #(S \ U) = k + 1 then ↑(k + 1).factorial * (eval 1) (mayer L s.line x S) else 0
    rw [Function.iterate_succ_apply, show act L s F _ = fun h => ∑ a ∈ S \ U, φ (insert a U) h from funext fun h => ?_, (l ..).map_sum,
      sum_congr rfl fun a ha => (ih _ (by grind)).trans (if_congr (Q := #(S \ U) = k + 1) (by rw [sdiff_insert, ← card_erase_add_one ha]; omega) rfl rfl)]
    --> ⊢ (∑ a ∈ S \ U, if #(S \ U) = k + 1 then ↑k.factorial * (eval 1) (mayer L s.line x S) else 0) = …
    · split <;> simp [Nat.factorial_succ, mul_assoc, *]
    --> h : Grp ι  ⊢ act L s F (φ U) h = ∑ a ∈ S \ U, φ (insert a U) h
    simp only [act, hF, mulBy, hφ, (lin_str ..).map_mul]
    simp only [Multiset.singleton_add, Multiset.map_cons, Multiset.prod_cons, sqf_tag (sdiff_subset.trans hS), mul_sum, sum_mul, sum_comm (t := S \ U)]
    refine sum_congr rfl fun a ha => ?_
    --> a : ℕ;  ha : a ∈ S \ U  ⊢ (long)
    rw [Finset.mem_sdiff] at ha
    --> ha : a ∈ S ∧ a ∉ U  ⊢ (long)
    rw [sum_eq_single_of_mem _ (hx a ha.1).1 fun _ _ e => by simp [Prod.ext_iff, e.symm],
      sum_eq_single_of_mem _ (hx a ha.1).2 fun _ _ e => by simp [Prod.ext_iff (x := x a), e.symm], if_pos rfl,
      str_graphs (a := a) hκ (by grind) _ _ fun y h => by have := mem_legsOf h; grind, sdiff_insert, legsOf, legsOf, sum_insert ha.2]
    simp only [← mul_assoc, h0, Complex.ofReal_zero, zero_pow_eq]
    erw [ite_zero_mul_ite_zero, one_mul]
    refine congrArg (· * _ * _) (if_congr (.trans (and_congr_left' (b := ∀ q ∈ h.leaves, ¬Touch L (x a) q) ?_) ?_) rfl rfl) <;> clear * - ha
    --> ⊢ tch (L.sitesOf {((x a).1, (x a).2)}) (L.sitesOf h.leaves) = 0 ↔ ∀ q ∈ h.leaves, ¬Touch L (x a) q
    · simp only [tch_eq_zero, Leaves.sitesOf, Multiset.singleton_bind, Multiset.mem_bind, move, Multiset.mem_map, Touch]
      --> ⊢ (∀ (x_1 : Site), (∃ a_1 ∈ L.sites (x a).1, a_1 + (x a).2 = x_1) → ∀ (y : Site), (∃ a ∈ h.leaves, ∃ a_1 ∈ L.sites a.1, a_1 + a.2 = y) → y - x_1 ∉ king) ↔ ∀ q ∈ h.leaves, ¬∃ u ∈ L.sites (x a).1, ∃ v ∈ L.sites q.1, v + q.2 - (u + (x a).2) ∈ king
      exact ⟨fun h q a ⟨u, b, v, c, e⟩ => h _ ⟨u, b, rfl⟩ _ ⟨q, a, v, c, rfl⟩ e,
        by rintro h _ ⟨u, b, rfl⟩ _ ⟨q, a, v, c, rfl⟩ e; /-> ha : a✝ ∈ S ∧ a✝ ∉ U;  h : ∀ q ∈ h✝.leaves, ¬∃ u ∈ L.sites (x a✝).1, ∃ v ∈ L.sites q.1, v + q.2 - (u + (x a✝).2) ∈ king;  u : Site;  b : u ∈ L.sites (x a✝).1;  q : ι × Site;  a : q ∈ h✝.leaves;  v : Site;  c : v ∈ L.sites q.1;  e : v + q.2 - (u + (x a✝).2) ∈ king  ⊢ False -/ exact h q a ⟨u, b, v, c, e⟩⟩
    --> ⊢ ((∀ q ∈ h.leaves, ¬Touch L (x a) q) ∧ ∀ a_1 ∈ U, (∀ b ∈ U, a_1 ≠ b → ¬Touch L (x a_1) (x b)) ∧ ∀ q ∈ ((x a).1, (x a).2) ::ₘ h.leaves, ¬Touch L (x a_1) q) ↔ ∀ a_1 ∈ insert a U, (∀ b ∈ insert a U, a_1 ≠ b → ¬Touch L (x a_1) (x b)) ∧ ∀ q ∈ h.leaves, ¬Touch L (x a_1) q
    simp only [forall_mem_insert, Multiset.forall_mem_cons]; /-> ⊢ ((∀ q ∈ h.leaves, ¬Touch L (x a) q) ∧ ∀ a_1 ∈ U, … ∧ ¬Touch L (x a_1) ((x a).1, (x a).2) ∧ ∀ x_1 ∈ h.leaves, ¬Touch L (x a_1) x_1) ↔ (((a ≠ a → ¬Touch L (x a) (x a)) ∧ ∀ x_1 ∈ U, a ≠ x_1 → ¬Touch L (x a) (x x_1)) ∧ ∀ q ∈ h.leaves, ¬Touch L (x a) q) ∧ ∀ x_1 ∈ U, ((x_1 ≠ a → ¬Touch L (x x_1) (x a)) ∧ ∀ x_2 ∈ U, x_1 ≠ x_2 → ¬Touch L (x x_1) (x x_2)) ∧ ∀ q ∈ h.leaves, ¬Touch L (x x_1) q -/ grind only [touch_comm]

/-- The sum over all ways to number `l`. -/
def labs [DecidableEq E] [Inhabited E] : ℕ → Multiset E → ((ℕ → E) → ℂ) → ℂ
  | 0, l => fun F => (if l = 0 then 1 else 0) * F default
  | c + 1, l => fun F => pick l fun p l => labs c l fun z => F (Function.update z c p)

section

variable [DecidableEq E] [Inhabited E] (c) (l : Multiset E)

theorem lin_labs : Lin ((range c).1.map · = l) (labs c l) := by
  induction c generalizing l with unfold labs
  --> ⊢ Lin (fun x => Multiset.map x (range 0).val = l) fun F => (if l = 0 then 1 else 0) * F default
  | zero => split; /-> h✝ : l = 0  ⊢ Lin (fun x => Multiset.map x (range 0).val = l) fun F => 1 * F default -/ exacts [.single (MeasureTheory.memLp_top_const _) ‹l = 0›.symm, by simpa using .zero]
  | succ c ih =>
    --> ih : ∀ (l : Multiset E), Lin (fun x => Multiset.map x (range c).val = l) (labs c l)
    --> ⊢ Lin (fun x => Multiset.map x (range (c + 1)).val = l) fun F => pick l fun p l => labs c l fun z => F (Function.update z c p)
    refine .msum fun p hp => (ih _).map _ fun z h => .trans ?_ (l.cons_erase hp)
    --> p : E;  hp : p ∈ l;  z : ℕ → E;  h : Multiset.map z (range c).val = l.erase p
    --> ⊢ Multiset.map (Function.update z c p) (range (c + 1)).val = p ::ₘ l.erase p
    simpa [← h] using Multiset.map_congr rfl (by simp +contextual [Nat.ne_of_lt])

theorem labs_const (v) : labs c l (fun _ => v) = if l.card = c then c.factorial * v else 0 := by
  induction c generalizing l with
  --> ⊢ (labs 0 l fun x => v) = if l.card = 0 then ↑(Nat.factorial 0) * v else 0
  | zero => simp [labs]
  | succ c ih =>
    --> ih : ∀ (l : Multiset E), (labs c l fun x => v) = if l.card = c then ↑c.factorial * v else 0
    --> ⊢ (labs (c + 1) l fun x => v) = if l.card = c + 1 then ↑(c + 1).factorial * v else 0
    simp only [labs, pick]
    --> ⊢ (Multiset.map (fun x => labs c (l.erase x) fun z => v) l).sum = …
    rw [Multiset.map_congr rfl fun p h => (ih _).trans (if_congr (Q := l.card = c + 1) (by simp [← l.card_erase_add_one h]) rfl rfl)]
    --> ⊢ (Multiset.map (fun p => if l.card = c + 1 then ↑c.factorial * v else 0) l).sum = …
    split <;> simp [Nat.factorial_succ, *]; /-> h✝ : l.card = c + 1  ⊢ ↑c.factorial * v + ↑c * (↑c.factorial * v) = (↑c + 1) * ↑c.factorial * v -/ ring

theorem sqf_prod {y : E → _} {M : E → ℕ → ℂ} (h0 : ∀ p, constantCoeff (y p) = 0) (h : ∀ a < c, ∀ p, pderiv a (y p) = C (M p a)) :
    sqf (range c) (l.map y).prod = labs c l fun z => ∏ a ∈ range c, M (z a) a := by
  induction c generalizing l with
  --> h : ∀ a < 0, ∀ (p : E), (pderiv a) (y p) = C (M p a)
  --> ⊢ (sqf (range 0)) (Multiset.map y l).prod = labs 0 l fun z => ∏ a ∈ range 0, M (z a) a
  | zero => induction l using Multiset.induction <;> simp [labs, h0]
  | succ c ih =>
    --> ih : ∀ (l : Multiset E), (∀ a < c, ∀ (p : E), (pderiv a) (y p) = C (M p a)) → (sqf (range c)) (Multiset.map y l).prod = labs c l fun z => ∏ a ∈ range c, M (z a) a
    --> h : ∀ a < c + 1, ∀ (p : E), (pderiv a) (y p) = C (M p a)
    --> ⊢ (sqf (range (c + 1))) (Multiset.map y l).prod = labs (c + 1) l fun z => ∏ a ∈ range (c + 1), M (z a) a
    rw [Nat.forall_lt_succ_right] at h
    --> h : (∀ m < c, ∀ (p : E), (pderiv m) (y p) = C (M p m)) ∧ ∀ (p : E), (pderiv c) (y p) = C (M p c)
    have : pderiv c (l.map y).prod = pick l fun p l => M p c • (l.map y).prod := by
      induction l using Multiset.induction <;> simp [smul_eq_C_mul, ← pick_mul, mul_comm _ (C _), mul_left_comm, add_comm, *]
    simp +contextual (disch := grind) only [labs, prod_range_succ_comm, Function.update_of_ne]
    --> ⊢ … = pick l fun p l => labs c l fun z => M (Function.update z c p c) c * ∏ x ∈ range c, M (z x) x
    simp [range_add_one, sqf_insert, this, map_pick, ih _ h.1, (lin_labs ..).map_mul]

end

variable {f : Polynomial (PowerSeries ℝ)} (hL : L.Complete f) {s : ℝ → Step} {G G'} (hs : Nice s) (hG : Sol L (Grown L) (mer L <| s ·) G G')
  (hG0 : G 0 = (∑ i ∈ L.all, · (leaf L i))) (s0 : (s 0).core = 0) (s1 : (∀ d, Tendsto (fun t => (s t).line d) atTop (𝓝 0)) ∧ ∀ᶠ t in atTop, (s t).core = 1)
  {A} {w : Grp ι → ℂ} (hA : ∀ g ∈ A, Grown L g) (hw : ∀ φ, Tendsto (G · φ) atTop (𝓝 (∑ g ∈ A, w g * φ g)))
include hL hs hG hG0 s0 s1 hw

theorem conn_mayer {Λ} (hx : ∀ a ∈ range c, (x a).1 ∈ L.all ∧ (x a).2 ∈ fits Λ (L.sites (x a).1)) (hc : c ∈ Ico 1 L.N) :
    conn (range c) (mayer L (s 0).line x (range c)) = sqf (range c) (∑ g ∈ A, w g • ∑ o ∈ fits Λ (L.sitesOf g.leaves), fin (tag x c) (shift o g)) := by
  generalize hU : A.sum (M := MvPolynomial ℕ ℂ) _ = U
  --> U : MvPolynomial ℕ ℂ
  --> hU : ∑ g ∈ A, w g • ∑ o ∈ fits Λ (L.sitesOf g.leaves), fin (tag x c) (shift o g) = U
  --> ⊢ (conn (range c)) (mayer L (s 0).line x (range c)) = (sqf (range c)) U
  replace hG := hs.sol_hat hG hL Λ
  --> hG : Sol L (fun x => 0 < x.leaves.card) (fun x => br L (s x)) (fun x1 x2 => G x1 (hat L Λ x2)) fun x1 x2 => G' x1 (hat L Λ x2)
  rw [mem_Ico] at hc
  --> hc : 1 ≤ c ∧ c < L.N
  have h1 (l : Multiset _) (S) (hS : S ⊆ range c) (h : #S < l.card) : sqf S (l.map (tag x c)).prod = 0 := by
    induction l using Multiset.induction generalizing S with
    --> h : #S < Multiset.card 0  ⊢ (sqf S) (Multiset.map (tag x c) 0).prod = 0
    | empty => cases h
    | cons p l ih =>
      --> p : ι × Site;  ih : ∀ S ⊆ range c, #S < l.card → (sqf S) (Multiset.map (tag x c) l).prod = 0
      --> h : #S < (p ::ₘ l).card  ⊢ (sqf S) (Multiset.map (tag x c) (p ::ₘ l)).prod = 0
      rw [l.map_cons, Multiset.prod_cons, sqf_tag hS]
      --> ⊢ (∑ a ∈ S, if x a = p then (sqf (S.erase a)) (Multiset.map (tag x c) l).prod else 0) = 0
      exact sum_eq_zero fun a ha => by rw [ih _ (by grind) (by simpa [← card_erase_add_one ha] using h), ite_self]
  have h2 (S) (hS : S ⊆ range c) (n) (hn : L.N + 2 ≤ n) : sqf S (∑ k ∈ range n, (k.factorial : ℂ)⁻¹ • U ^ k) = eval 1 (mayer L (s 0).line x S) := by
    have := card_range c ▸ card_le_card hS
    --> this : #S ≤ c
    refine .trans (by simp [fin]) (tendsto_nhds_unique (tendsto_finsetSum (range n) fun k _ => (hG.tendsto_act s1.1 s1.2 (y := tag x c) (U := U)
      (fun ℓ => by simpa [hat, ← hU] using hw (hat L Λ (ℓ ∘ fin (tag x c)))) (sqf S) k ⟨0, 0⟩).const_mul _) (tendsto_const_nhds.congr fun t =>
      .symm ((hG.conserved hs.1 hs.even (fun _ => id) (fun g h => ?_) hn t).trans ?_)))
    --> t : ℝ;  g : Grp ι;  h : L.N ≤ g.leaves.card  ⊢ (⇑(sqf S) ∘ fin (tag x c)) g = 0
    · simp [fin, apply_ite (sqf S), h1 g.leaves S hS (by omega)]
    --> t : ℝ
    --> ⊢ ∑ k ∈ range n, (↑k.factorial)⁻¹ * (act L (s 0) fun x2 => G 0 (hat L Λ x2))^[k] (⇑(sqf S) ∘ fin (tag x c)) { leaves := 0, legs := 0 } = (eval 1) (mayer L (s 0).line x S)
    simp [iterate_act (hs.even 0) s0 (Y := (fits Λ <| L.sites ·)) (fun a h => hx a (hS h)) hS (F := (G 0 <| hat L Λ ·))
      (by simp [hG0, hat, Leaves.sitesOf, shift]), Nat.factorial_ne_zero]
    --> ⊢ n ≤ #S → 0 = (eval 1) (mayer L (s 0).line x S)
    omega
  suffices ∀ S ⊆ Ico 1 c, conn (insert 0 S) (mayer L (s 0).line x (insert 0 S)) = sqf (insert 0 S) U from
    show insert 0 (Ico 1 c) = range c by grind ▸ this _ subset_rfl
  intro S hS
  --> S : Finset ℕ;  hS : S ⊆ Ico 1 c
  induction S using strongInduction with | _ S ih
  --> ih : ∀ t ⊂ S, t ⊆ Ico 1 c → (conn (insert 0 t)) (mayer L (s 0).line x (insert 0 t)) = (sqf (insert 0 t)) U
  have h3 (n) : pderiv 0 (∑ k ∈ range (n + 1), (k.factorial : ℂ)⁻¹ • U ^ k) = pderiv 0 U * ∑ k ∈ range n, (k.factorial : ℂ)⁻¹ • U ^ k := by
    simp [sum_range_succ', sum_mul, ← Nat.cast_smul_eq_nsmul ℂ, -nsmul_eq_mul, smul_smul, Nat.factorial_succ, Nat.cast_add_one_ne_zero, mul_comm (pderiv 0 U)]
  have h0 : 0 ∉ S := fun h => by simpa using hS h
  have := h2 (insert 0 S) (by clear * - hS hc; grind) _ (L.N + 2).le_succ
  --> this : (sqf (insert 0 S)) (∑ k ∈ range (L.N + 2).succ, (↑k.factorial)⁻¹ • U ^ k) = (eval 1) (mayer L (s 0).line x (insert 0 S))
  rw [sqf_insert h0, h3, sqf_mul, eval_mayer (hs.even 0) h0, ← sub_eq_zero, ← sum_sub_distrib,
    sum_eq_single_of_mem S (by simp) fun T hT e => ?_, h2 _ (by simp) _ le_rfl] at this
  --> this : (sqf S) ((pderiv 0) U) * (eval 1) (mayer L (s 0).line x (S \ S)) - (conn (insert 0 S)) (mayer L (s 0).line x (insert 0 S)) * (eval 1) (mayer L (s 0).line x (S \ S)) = 0
  · exact .symm (by simpa [mayer_empty (hs.even 0), sub_eq_zero, sqf_insert h0] using this)
  --> this : ∑ x_1 ∈ S.powerset, ((sqf x_1) ((pderiv 0) U) * (sqf (S \ x_1)) (∑ k ∈ range (L.N + 2), (↑k.factorial)⁻¹ • U ^ k) - (conn (insert 0 x_1)) (mayer L (s 0).line x (insert 0 x_1)) * (eval 1) (mayer L (s 0).line x (S \ x_1))) = 0
  --> T : Finset ℕ;  hT : T ∈ S.powerset;  e : T ≠ S
  --> ⊢ (sqf T) ((pderiv 0) U) * (sqf (S \ T)) (∑ k ∈ range (L.N + 2), (↑k.factorial)⁻¹ • U ^ k) - (conn (insert 0 T)) (mayer L (s 0).line x (insert 0 T)) * (eval 1) (mayer L (s 0).line x (S \ T)) = 0
  rw [mem_powerset] at hT
  --> hT : T ⊆ S
  rw [ih T (hT.ssubset_of_ne e) (hT.trans hS), sqf_insert (h0 <| hT ·), h2 _ (by clear * - hS; grind) _ le_rfl, sub_self]

include hA

theorem dia_eq [Inhabited ι] {φ : _ → ℂ} (hφ : ∀ o (g : Grp ι), φ (shift o g).code = φ g.code) :
    dia L (s 0).line φ = ∑ g ∈ A, w g * if g.legs = 0 ∧ g.leaves.card < L.N then φ g.code else 0 := by
  classical
  trans ∑ c ∈ Ico 1 L.N, (∑ g ∈ A with g.legs = 0, w g * labs c g.leaves fun _ => φ g.code) / c.factorial
  swap
  --> ⊢ ∑ c ∈ Ico 1 L.N, (∑ g ∈ A with g.legs = 0, w g * labs c g.leaves fun x => φ g.code) / ↑c.factorial = …
  · simp only [sum_div, sum_comm (s := Ico ..)]
    --> ⊢ ∑ y ∈ A with y.legs = 0, ∑ x ∈ Ico 1 L.N, (w y * labs x y.leaves fun x => φ y.code) / ↑x.factorial = …
    rw [sum_filter]
    --> ⊢ (∑ a ∈ A, if a.legs = 0 then ∑ x ∈ Ico 1 L.N, (w a * labs x a.leaves fun x => φ a.code) / ↑x.factorial else 0) = …
    exact sum_congr rfl fun g hg => by
      --> g : Grp ι;  hg : g ∈ A
      --> ⊢ (if g.legs = 0 then ∑ x ∈ Ico 1 L.N, (w g * labs x g.leaves fun x => φ g.code) / ↑x.factorial else 0) = …
      simp [labs_const, ite_div, mul_left_comm (w g), Nat.factorial_ne_zero, ite_and, Nat.succ_le_iff, (hA g hg).2.1]
  --> ⊢ dia L (s 0).line φ = ∑ c ∈ Ico 1 L.N, (∑ g ∈ A with g.legs = 0, w g * labs c g.leaves fun x => φ g.code) / ↑c.factorial
  refine sum_congr rfl fun c hc => congrArg (· / _) (HasSum.tsum_eq ?_)
  --> c : ℕ;  hc : c ∈ Ico 1 L.N
  --> ⊢ HasSum (fun x => if Placed L x c then (conn (range c)) (mayer L (s 0).line x (range c)) * φ (Multiset.map (fun a => ((x a).1, par (x a).2)) (range c).val) else 0) …
  have h0 : 0 < c := (mem_Ico.1 hc).1
  have l (g : Grp ι) := lin_labs c g.leaves
  --> l : ∀ (g : Grp ι), Lin (fun x => Multiset.map x (range c).val = g.leaves) (labs c g.leaves)
  obtain ⟨N, hN⟩ : ∃ N : _ → ℕ → ι × Site, ∀ (z : ℕ → ι × Site) a, N z a = if a < c then ((z a).1, (z a).2 + -(z 0).2) else default := ⟨_, fun _ _ => rfl⟩
  --> N : (ℕ → ι × Site) → ℕ → ι × Site
  --> hN : ∀ (z : ℕ → ι × Site) (a : ℕ), N z a = if a < c then ((z a).1, (z a).2 + -(z 0).2) else default
  refine (hasSum_sum fun g _ => .mul_left (f := fun x => labs c g.leaves (if x = N · then φ g.code else 0)) _ ?_).congr_fun fun x => ?_
  --> g : Grp ι;  x✝ : g ∈ {g ∈ A | g.legs = 0}
  --> ⊢ HasSum (fun x => labs c g.leaves fun x_1 => if x = N x_1 then φ g.code else 0) (labs c g.leaves fun x => φ g.code)
  · obtain ⟨B, v, -, e⟩ := (l g).exists_sum
    --> B : Finset (ℕ → ι × Site);  v : (ℕ → ι × Site) → ℂ;  e : labs c g.leaves = fun φ => ∑ x ∈ B, v x * φ x
    exact e ▸ hasSum_sum fun _ _ => (hasSum_ite_eq _ _).mul_left _
  --> x : ℕ → ι × Site
  --> ⊢ (if Placed L x c then … else 0) = ∑ i ∈ A with i.legs = 0, w i * labs c i.leaves fun x_1 => if x = N x_1 then φ i.code else 0
  split_ifs with hx
  swap
  --> hx : ¬Placed L x c
  --> ⊢ 0 = ∑ i ∈ A with i.legs = 0, w i * labs c i.leaves fun x_1 => if x = N x_1 then φ i.code else 0
  · refine .symm (sum_eq_zero fun g hg => mul_eq_zero_of_right _ ((l g).eq_zero fun z hz => if_neg fun e => hx ?_))
    --> g : Grp ι;  hg : g ∈ {g ∈ A | g.legs = 0};  z : ℕ → ι × Site
    --> hz : Multiset.map z (range c).val = g.leaves;  e : x = N z  ⊢ Placed L x c
    have := Multiset.forall_mem_map_iff.1 (hz ▸ (hA g (mem_filter.1 hg).1).1)
    --> this : ∀ x ∈ (range c).val, (z x).1 ∈ L.all
    simpa +contextual [Placed, e, hN, h0, -not_lt] using this
  --> hx : Placed L x c
  --> ⊢ (conn (range c)) (mayer L (s 0).line x (range c)) * φ (Multiset.map (fun a => ((x a).1, par (x a).2)) (range c).val) = ∑ i ∈ A with i.legs = 0, w i * labs c i.leaves fun x_1 => if x = N x_1 then φ i.code else 0
  obtain ⟨Λ, hΛ⟩ : ∃ Λ : Finset Site, ∀ v ∈ L.sitesOf ((range c).1.map x), v ∈ Λ := ⟨_, fun _ => Multiset.mem_toFinset.2⟩
  rw [conn_mayer hL hs hG hG0 s0 s1 hw (fun a ha => have h := hx.2.1 a (mem_range.1 ha); ⟨h, (mem_fits (hL.sites _ h).1).2 fun v hv =>
    hΛ v (Multiset.mem_bind.2 ⟨_, Multiset.mem_map_of_mem x ha, hv⟩)⟩) hc, map_sum, sum_mul, sum_filter]
  --> ⊢ ∑ i ∈ A, (sqf (range c)) (w i • ∑ o ∈ fits Λ (L.sitesOf i.leaves), fin (tag x c) (shift o i)) * … = ∑ a ∈ A, if a.legs = 0 then w a * labs c a.leaves fun x_1 => if x = N x_1 then φ a.code else 0 else 0
  refine sum_congr rfl fun g hg => ?_
  --> g : Grp ι;  hg : g ∈ A
  --> ⊢ (sqf (range c)) (w g • ∑ o ∈ fits Λ (L.sitesOf g.leaves), fin (tag x c) (shift o g)) * … = if g.legs = 0 then w g * labs c g.leaves fun x_1 => if x = N x_1 then φ g.code else 0 else 0
  simp only [fin, shift, move, Multiset.map_eq_zero, Multiset.map_map]
  --> ⊢ (sqf (range c)) (w g • ∑ o ∈ fits Λ (L.sitesOf g.leaves), if g.legs = 0 then (Multiset.map (tag x c ∘ fun x => (x.1, x.2 + o)) g.leaves).prod else 0) * … = …
  split; swap; /-> h✝ : ¬g.legs = 0  ⊢ (sqf (range c)) (w g • ∑ x ∈ fits Λ (L.sitesOf g.leaves), 0) * … = 0 -/ simp
  --> h✝ : g.legs = 0
  --> ⊢ (sqf (range c)) (w g • ∑ x_1 ∈ fits Λ (L.sitesOf g.leaves), (Multiset.map (tag x c ∘ fun x => (x.1, x.2 + x_1)) g.leaves).prod) * … = …
  rw [map_smul, smul_mul_assoc, map_sum, sum_congr rfl fun o _ => sqf_prod c _ (E := ι × Site) (M := fun p a => if x a = (p.1, p.2 + o) then 1 else 0)
    (by simp [tag, apply_ite]) fun a ha p => by rw [Function.comp, tag, map_sum, sum_eq_single a] <;> simp +contextual [apply_ite (pderiv a), ha], ← (l g).map_sum, mul_comm, ← (l g).map_mul]
  --> ⊢ (w g • labs c g.leaves fun x_1 => … * ∑ y ∈ fits Λ (L.sitesOf g.leaves), ∏ a ∈ range c, if x a = ((x_1 a).1, (x_1 a).2 + y) then 1 else 0) = …
  refine congrArg _ ((l g).congr fun z hz => ?_)
  --> z : ℕ → ι × Site;  hz : Multiset.map z (range c).val = g.leaves
  --> ⊢ (… * ∑ y ∈ fits Λ (L.sitesOf g.leaves), ∏ a ∈ range c, if x a = ((z a).1, (z a).2 + y) then 1 else 0) = if x = N z then φ g.code else 0
  have this (o) : (∀ a ∈ range c, x a = ((z a).1, (z a).2 + o)) ↔ x = N z ∧ o = -(z 0).2 := ⟨fun h => by
    --> o : Site;  h : ∀ a ∈ range c, x a = ((z a).1, (z a).2 + o)  ⊢ x = N z ∧ o = -(z 0).2
    obtain rfl : o = -(z 0).2 := eq_neg_of_add_eq_zero_right (by rw [← hx.1, h 0 (by simpa)])
    --> ⊢ x = N z ∧ -(z 0).2 = -(z 0).2
    exact ⟨funext fun a => by have := hx.2.2 a; clear * - this h hN; grind, rfl⟩, by simp +contextual [hN]⟩
  simp only [prod_boole, this]
  --> ⊢ (… * ∑ x_1 ∈ fits Λ (L.sitesOf g.leaves), if x = N z ∧ x_1 = -(z 0).2 then 1 else 0) = if x = N z then φ g.code else 0
  split_ifs with e
  swap; /-> e : ¬x = N z  ⊢ (φ (Multiset.map (fun a => ((x a).1, par (x a).2)) (range c).val) * ∑ x_1 ∈ fits Λ (L.sitesOf g.leaves), if x = N z ∧ x_1 = -(z 0).2 then 1 else 0) = 0 -/ simp [e]
  --> e : x = N z  ⊢ … = φ g.code
  have : (range c).1.map x = (shift (-(z 0).2) g).leaves := by simpa [← hz] using Multiset.map_congr rfl (by simp +contextual [e, hN])
  rw [this, shift_leaves, sitesOf_map, ← mem_fits ((hA g hg).ne_zero hL)] at hΛ
  --> hΛ : -(z 0).2 ∈ fits Λ (L.sitesOf g.leaves)
  rw [← hφ (-(z 0).2), Grp.code, ← this]; /-> ⊢ … = φ (Multiset.map (fun x => (x.1, par x.2)) (Multiset.map x (range c).val)) -/ simp [← e, hΛ]

end

end Fl
end

section -- LY.Check
/-! A finite certificate for `Disc`. The definitions mirror LY/Num.py. -/

namespace LY

open Finset hiding mk map
open Metric PowerSeries

set_option maxHeartbeats 200000

noncomputable section

/-- A polynomial is bounded on the disc by its values at the `n`-th roots of unity, up to a second-order term. -/
theorem norm_le_of_grid {c : ℕ → ℂ} {J n : ℕ} (hn : 0 < n) {M : ℝ} (h : ∀ s : ℂ, s ^ n = 1 → ‖∑ j ∈ range J, c j * s ^ j‖ ≤ M)
    {s : ℂ} (hs : ‖s‖ ≤ 1) : ‖∑ j ∈ range J, c j * s ^ j‖ ≤ M + ∑ j ∈ range J, ‖c j‖ * (j * (Real.pi / n)) ^ 2 := by
  obtain ⟨z, hz, h1⟩ := Complex.exists_mem_frontier_isMaxOn_norm (f := fun s => ∑ j ∈ range J, c j * s ^ j)
    (U := ball 0 1) isBounded_ball (nonempty_ball.2 one_pos) (Differentiable.diffContOnCl (by fun_prop))
  --> z : ℂ;  hz : z ∈ frontier (ball 0 1)
  --> h1 : IsMaxOn (norm ∘ fun s => ∑ j ∈ range J, c j * s ^ j) (closure (ball 0 1)) z
  replace hz := mem_sphere_zero_iff_norm.1 (frontier_ball_subset_sphere hz)
  --> hz : ‖z‖ = 1
  simp only [closure_ball _ one_ne_zero, isMaxOn_iff, mem_closedBall_zero_iff, Function.comp_apply] at h1
  --> h1 : ∀ (x : ℂ), ‖x‖ ≤ 1 → ‖∑ j ∈ range J, c j * x ^ j‖ ≤ ‖∑ j ∈ range J, c j * z ^ j‖
  obtain ⟨ε, hε, h2⟩ : ∃ ε : ℝ, |ε| ≤ Real.pi / n ∧ (z * Complex.exp (ε * .I)) ^ n = 1 := by
    obtain ⟨φ, rfl⟩ := z.norm_eq_one_iff.1 hz
    --> φ : ℝ;  hz : ‖Complex.exp (↑φ * Complex.I)‖ = 1
    --> h1 : ∀ (x : ℂ), ‖x‖ ≤ 1 → ‖∑ j ∈ range J, c j * x ^ j‖ ≤ ‖∑ j ∈ range J, c j * Complex.exp (↑φ * Complex.I) ^ j‖
    --> ⊢ ∃ ε, |ε| ≤ Real.pi / ↑n ∧ (Complex.exp (↑φ * Complex.I) * Complex.exp (↑ε * Complex.I)) ^ n = 1
    obtain ⟨x, rfl⟩ := mul_right_surjective₀ (a := 2 * Real.pi / n) (by positivity) φ
    --> x : ℝ;  hz : ‖Complex.exp (↑((fun g => g * (2 * Real.pi / ↑n)) x) * Complex.I)‖ = 1
    --> h1 : ∀ (x_1 : ℂ), ‖x_1‖ ≤ 1 → ‖∑ j ∈ range J, c j * x_1 ^ j‖ ≤ ‖∑ j ∈ range J, c j * Complex.exp (↑((fun g => g * (2 * Real.pi / ↑n)) x) * Complex.I) ^ j‖
    --> ⊢ ∃ ε, |ε| ≤ Real.pi / ↑n ∧ (Complex.exp (↑((fun g => g * (2 * Real.pi / ↑n)) x) * Complex.I) * Complex.exp (↑ε * Complex.I)) ^ n = 1
    refine ⟨(round x - x) * (2 * Real.pi / n), ?_, ?_⟩
    --> ⊢ |(↑(round x) - x) * (2 * Real.pi / ↑n)| ≤ Real.pi / ↑n
    · grw [abs_mul, abs_sub_comm, abs_sub_round, abs_of_pos (by positivity)]; /-> ⊢ 1 / 2 * (2 * Real.pi / ↑n) ≤ Real.pi / ↑n -/ exact le_of_eq (by ring)
    --> ⊢ (… * Complex.exp (↑((↑(round x) - x) * (2 * Real.pi / ↑n)) * Complex.I)) ^ n = 1
    · have := hn.ne'
      --> this : n ≠ 0
      rw [← Complex.exp_add, ← Complex.exp_nat_mul, ← Complex.exp_int_mul_two_pi_mul_I (round x)]
      --> ⊢ Complex.exp (↑n * (… * Complex.I + … * Complex.I)) = Complex.exp (↑(round x) * (2 * ↑Real.pi * Complex.I))
      congr 1; push_cast; field_simp; /-> ⊢ ↑x + (↑(round x) - ↑x) = ↑(round x) -/ ring
  have h3 : 2 * ∑ j ∈ range J, c j * z ^ j = ∑ j ∈ range J, c j * (z * Complex.exp (ε * .I)) ^ j +
      ∑ j ∈ range J, c j * (z * Complex.exp ((-ε : ℝ) * .I)) ^ j +
      ∑ j ∈ range J, c j * ((2 - 2 * Real.cos (j * ε) : ℝ) * z ^ j) := by
    simp only [mul_sum, ← sum_add_distrib, mul_pow, ← Complex.exp_nat_mul]
    --> ⊢ ∑ i ∈ range J, 2 * (c i * z ^ i) = ∑ x ∈ range J, (c x * (z ^ x * Complex.exp (↑x * (↑ε * Complex.I))) + c x * (z ^ x * Complex.exp (↑x * (↑(-ε) * Complex.I))) + c x * (↑(2 - 2 * Real.cos (↑x * ε)) * z ^ x))
    exact sum_congr rfl fun j _ => by simp [Complex.two_cos, mul_assoc]; /-> j : ℕ;  x✝ : j ∈ range J  ⊢ 2 * (c j * z ^ j) = c j * (z ^ j * Complex.exp (↑j * (↑ε * Complex.I))) + c j * (z ^ j * Complex.exp (-(↑j * (↑ε * Complex.I)))) + c j * ((2 - (Complex.exp (↑j * (↑ε * Complex.I)) + Complex.exp (-(↑j * (↑ε * Complex.I))))) * z ^ j) -/ ring
  have h5 (j : ℕ) : ‖(2 - 2 * Real.cos (j * ε) : ℝ) * z ^ j‖ ≤ (j * (Real.pi / n)) ^ 2 := by
    grw [← hε, norm_mul, Complex.norm_of_nonneg (by linarith [Real.cos_le_one (j * ε)]),
      ← Real.one_sub_sq_div_two_le_cos, norm_pow, hz, mul_pow _ |ε|, sq_abs]
    --> ⊢ (2 - 2 * (1 - (↑j * ε) ^ 2 / 2)) * 1 ^ j ≤ ↑j ^ 2 * ε ^ 2
    exact le_of_eq (by ring)
  have h4 := (congrArg norm h3).le
  --> h4 : ‖2 * ∑ j ∈ range J, c j * z ^ j‖ ≤ ‖∑ j ∈ range J, c j * (z * Complex.exp (↑ε * Complex.I)) ^ j + ∑ j ∈ range J, c j * (z * Complex.exp (↑(-ε) * Complex.I)) ^ j + ∑ j ∈ range J, c j * (↑(2 - 2 * Real.cos (↑j * ε)) * z ^ j)‖
  grw [norm_add₃_le, h _ h2, h1 (z * _) (by simp [hz, Complex.norm_exp]),
    norm_sum_le_of_le _ fun j _ => norm_mul_le_of_le (le_refl ‖c j‖) (h5 j), norm_mul, Complex.norm_two] at h4
  --> h4 : 2 * ‖∑ j ∈ range J, c j * z ^ j‖ ≤ M + ‖∑ j ∈ range J, c j * z ^ j‖ + ∑ b ∈ range J, ‖c b‖ * (↑b * (Real.pi / ↑n)) ^ 2
  linarith [h1 s hs]

/-- `f` is the polynomial of degree less than `n` with coefficients `c`. -/
structure Pol (n : ℕ) (c : ℕ → ℝ) (f : ℂ → ℂ) : Prop where
  zero : ∀ k, n ≤ k → c k = 0
  rep : Rep 1 (.mk (c ·)) f

def cub (a b c d : ℝ) (k : ℕ) : ℝ := if k = 0 then a else if k = 1 then b else if k = 2 then c else if k = 3 then d else 0

def conv (c d : ℕ → ℝ) (k : ℕ) : ℝ := ∑ j ∈ range (k + 1), c j * d (k - j)

theorem mk_mul_mk (c d : ℕ → ℝ) : mk c * mk d = mk (conv c d) := by
  ext; /-> n✝ : ℕ  ⊢ (coeff n✝) (mk c * mk d) = (coeff n✝) (mk (conv c d)) -/ simp [coeff_mul, Nat.sum_antidiagonal_eq_sum_range_succ_mk, conv]

namespace Pol

variable {n m : ℕ} {c d : ℕ → ℝ} {f g : ℂ → ℂ} {s : ℂ}

theorem of_zero (h : ∀ k, n ≤ k → c k = 0) : Pol n c fun s => ∑ k ∈ range n, c k * s ^ k :=
  ⟨h, fun _ _ => by simp only [coeff_mk]; /-> ⊢ HasSum (fun k => ↑(c k) * x✝¹ ^ k) (∑ k ∈ range n, ↑(c k) * x✝¹ ^ k) -/ exact hasSum_sum_of_ne_finset_zero (by simp +contextual [h])⟩

theorem eq (h : Pol n c f) (hm : n ≤ m) (hs : ‖s‖ < 1) : f s = ∑ k ∈ range m, c k * s ^ k :=
  h.rep.eq (of_zero fun k hk => h.zero k (hm.trans hk)).rep rfl hs

theorem cub (a b c d : ℝ) (h : ∀ s, a + b * s + c * s ^ 2 + d * s ^ 3 = f s) : Pol 4 (cub a b c d) f :=
  have h1 := of_zero (n := 4) (c := LY.cub a b c d) fun k hk => by obtain ⟨k, rfl⟩ := Nat.exists_eq_add_of_le' hk; /-> hk : 4 ≤ k + 4  ⊢ LY.cub a b c d (k + 4) = 0 -/ rfl
  ⟨h1.1, h1.2.congr rfl fun s _ => by simp [sum_range_succ, LY.cub, h]⟩

theorem add (h : Pol n c f) (h' : Pol m d g) : Pol (max n m) (c + d) (f + g) :=
  ⟨by simp +contextual [h.1, h'.1], (h.2.add h'.2).congr (by ext; simp) fun _ _ => rfl⟩

theorem mul (h : Pol n c f) (h' : Pol m d g) : Pol (n + m) (conv c d) (f * g) :=
  ⟨fun k hk => sum_eq_zero fun j _ => mul_eq_zero.2 (.imp (h.1 _) (h'.1 _) (by omega)),
    (h.2.mul h'.2).congr (by ext; simp [coeff_mul, Nat.sum_antidiagonal_eq_sum_range_succ_mk, conv]) fun _ _ => rfl⟩

protected theorem deriv (h : Pol n c f) : Pol n (fun k => c (k + 1) * (k + 1)) (deriv f) :=
  ⟨fun k hk => mul_eq_zero_of_left (h.1 _ (by omega)) _, h.2.deriv.congr (by ext; simp [coeff_derivative]) fun _ _ => rfl⟩

end Pol

theorem norm_sum_le_abs (c : ℕ → ℝ) (n : ℕ) {s : ℂ} (hs : ‖s‖ ≤ 1) : ‖∑ k ∈ range n, c k * s ^ k‖ ≤ ∑ k ∈ range n, |c k| :=
  norm_sum_le_of_le _ fun k _ => by grw [norm_mul, norm_pow, hs]; /-> ⊢ ‖↑(c k)‖ * 1 ^ k ≤ |c k| -/ simp

/-- The vertex `k ↦ ∑ i, D k i * z ^ i` is `1` at order `0`, and has at most `2 c i` legs at order `i`. -/
structure Gr (c : ℕ) (D : ℕ → ℕ → ℝ) : Prop where
  one : D 0 0 = 1
  zero : ∀ {k i}, c * i < k → D k i = 0

variable {c : ℕ} {D : ℕ → ℕ → ℝ}

theorem Gr.const (h : Gr c D) (k : ℕ) : D k 0 = if k = 0 then 1 else 0 := by cases k <;> simp [h.one, h.zero]

theorem Gr.high (h : Gr c D) (N k : ℕ) (hk : c * N < k) (i : ℕ) (hi : i < N) : D k i = 0 :=
  h.zero ((Nat.mul_le_mul_left _ hi.le).trans_lt hk)

structure Data where
  (a ρ δ top : ℝ)
  (N I J n : ℕ)
  raw : ℕ → ℕ → ℝ

namespace Data

variable (x : Data)

def coef (i j : ℕ) : ℝ := if j < x.J then x.raw i j else 0

def cos (k : ℕ) : ℝ := Real.cos (k * (Real.pi / 2 / x.n))

def sin (k : ℕ) : ℝ := Real.sin (k * (Real.pi / 2 / x.n))

def re (k i : ℕ) : ℝ := ∑ j ∈ range x.J, x.coef i j * x.cos (k * j)

def im (k i : ℕ) : ℝ := ∑ j ∈ range x.J, x.coef i j * x.sin (k * j)

def th (j : ℕ) : ℝ := if j < x.J then ∑ i ∈ range x.I, x.coef i j * x.ρ ^ i else 0

def U : ℕ → ℝ := conv (cub (-1.5) (x.a * (x.a + 1) - 1.5) 0 0) x.th

def V : ℕ → ℝ := cub (x.a * (x.a + 1) + 3) (x.a * (x.a - 1) + 3) 0 0 + x.U

def res : ℕ → ℝ :=
  conv (cub 1 3 3 1) (fun k => x.th (k + 1) * (k + 1)) + cub (x.a * (x.a - 1) - 1.5) (-1.5) 0 0 + conv x.V x.th

def Ok : Prop := 1 ≤ x.a ∧ 0 < x.ρ ∧ x.ρ < 1 ∧ 0 < x.δ ∧ 0 < x.n ∧
  (∀ k < 2 * x.n + 1, ∀ l < x.n, √((∑ i ∈ range x.I, (x.re k i * x.cos (4 * l * i) - x.im k i * x.sin (4 * l * i))) ^ 2 +
    (∑ i ∈ range x.I, (x.re k i * x.sin (4 * l * i) + x.im k i * x.cos (4 * l * i))) ^ 2) ≤
    x.top - ∑ i ∈ range x.I, √(x.re k i ^ 2 + x.im k i ^ 2) * (i * (Real.pi / x.n)) ^ 2) ∧
  x.top + ∑ j ∈ range x.J, (∑ i ∈ range x.I, |x.coef i j|) * (j * (Real.pi / (4 * x.n : ℕ))) ^ 2 + x.δ / x.ρ ^ x.N ≤ 1 ∧
  ∑ k ∈ range (2 * x.J + 4), |x.res k| + x.δ ^ 2 * (x.a * (x.a + 1)) ≤
    x.δ * ((x.V + x.U) 0 - ∑ k ∈ range (2 * x.J + 3), |(x.V + x.U) (k + 1)|)

def F (z s : ℂ) : ℂ := ∑ j ∈ range x.J, (∑ i ∈ range x.I, x.coef i j * z ^ i) * s ^ j

theorem rep_F (z : ℂ) : Rep 1 (.mk fun j => ∑ i ∈ range x.I, x.coef i j * z ^ i) (x.F z) := fun _ _ => by
  --> ⊢ HasSum (fun k => (coeff k) (PowerSeries.mk fun j => ∑ i ∈ range x.I, ↑(x.coef i j) * z ^ i) * x✝¹ ^ k) (x.F z x✝¹)
  simp only [coeff_mk]; /-> ⊢ HasSum (fun k => (∑ i ∈ range x.I, ↑(x.coef i k) * z ^ i) * x✝¹ ^ k) (x.F z x✝¹) -/ exact hasSum_sum_of_ne_finset_zero fun j hj => by simp [coef, mt mem_range.2 hj]

variable {x} {z s : ℂ}

theorem Ok.norm_le (h : x.Ok) (hz : ‖z‖ < 1) (hs : ‖s‖ < 1) : ‖x.F z s‖ + x.δ / x.ρ ^ x.N ≤ 1 := by
  obtain ⟨-, -, -, -, hn, h1, h2, -⟩ := h
  --> hn : 0 < x.n
  --> h1 : ∀ k < 2 * x.n + 1, ∀ l < x.n, √((∑ i ∈ range x.I, (x.re k i * x.cos (4 * l * i) - x.im k i * x.sin (4 * l * i))) ^ 2 + (∑ i ∈ range x.I, (x.re k i * x.sin (4 * l * i) + x.im k i * x.cos (4 * l * i))) ^ 2) ≤ x.top - ∑ i ∈ range x.I, √(x.re k i ^ 2 + x.im k i ^ 2) * (↑i * (Real.pi / ↑x.n)) ^ 2
  --> h2 : x.top + ∑ j ∈ range x.J, (∑ i ∈ range x.I, |x.coef i j|) * (↑j * (Real.pi / ↑(4 * x.n))) ^ 2 + x.δ / x.ρ ^ x.N ≤ 1
  have h0 : 0 < 4 * x.n := by omega
  have := NeZero.of_pos hn
  --> this : NeZero x.n
  obtain ⟨ω, hω, h3⟩ : ∃ ω : ℂ, IsPrimitiveRoot ω (4 * x.n) ∧ ∀ k, ω ^ k = ⟨x.cos k, x.sin k⟩ := by
    refine ⟨_, Complex.isPrimitiveRoot_exp _ h0.ne', fun k => ?_⟩
    --> k : ℕ  ⊢ Complex.exp (2 * ↑Real.pi * Complex.I / ↑(4 * x.n)) ^ k = { re := x.cos k, im := x.sin k }
    rw [← Complex.exp_nat_mul, Complex.mk_eq_add_mul_I, cos, sin]; push_cast
    --> ⊢ Complex.exp (↑k * (2 * ↑Real.pi * Complex.I / (4 * ↑x.n))) = Complex.cos (↑k * (↑Real.pi / 2 / ↑x.n)) + Complex.sin (↑k * (↑Real.pi / 2 / ↑x.n)) * Complex.I
    rw [← Complex.exp_mul_I]; congr 1; /-> ⊢ ↑k * (2 * ↑Real.pi * Complex.I / (4 * ↑x.n)) = ↑k * (↑Real.pi / 2 / ↑x.n) * Complex.I -/ ring
  have h4 (k) (hk : k < 2 * x.n + 1) {z : ℂ} (hz : ‖z‖ ≤ 1) := (norm_le_of_grid (c := fun i => ∑ j ∈ range x.J, x.coef i j * (ω ^ k) ^ j) (J := x.I) hn
    (fun z hz => ?_) hz).trans_eq (sub_add_cancel x.top _)
  swap
  --> hz✝¹ : ‖z✝¹‖ < 1;  k : ℕ;  hk : k < 2 * x.n + 1;  hz✝ : ‖z✝‖ ≤ 1;  hz : z ^ x.n = 1
  --> ⊢ ‖∑ j ∈ range x.I, (∑ j_1 ∈ range x.J, ↑(x.coef j j_1) * (ω ^ k) ^ j_1) * z ^ j‖ ≤ x.top - ∑ j ∈ range x.I, ‖∑ j_1 ∈ range x.J, ↑(x.coef j j_1) * (ω ^ k) ^ j_1‖ * (↑j * (Real.pi / ↑x.n)) ^ 2
  · obtain ⟨l, hl, rfl⟩ := (hω.pow h0 rfl).eq_pow_of_pow_eq_one hz
    --> hz✝¹ : ‖z✝‖ < 1;  hz✝ : ‖z‖ ≤ 1;  l : ℕ;  hl : l < x.n;  hz : ((ω ^ 4) ^ l) ^ x.n = 1
    --> ⊢ ‖∑ j ∈ range x.I, … * ((ω ^ 4) ^ l) ^ j‖ ≤ …
    simp only [← pow_mul, Complex.norm_eq_sqrt_sq_add_sq]
    --> ⊢ √((∑ x_1 ∈ range x.I, (∑ x_2 ∈ range x.J, ↑(x.coef x_1 x_2) * ω ^ (k * x_2)) * ω ^ (4 * l * x_1)).re ^ 2 + (∑ x_1 ∈ range x.I, (∑ x_2 ∈ range x.J, ↑(x.coef x_1 x_2) * ω ^ (k * x_2)) * ω ^ (4 * l * x_1)).im ^ 2) ≤ x.top - ∑ x_1 ∈ range x.I, √((∑ x_2 ∈ range x.J, ↑(x.coef x_1 x_2) * ω ^ (k * x_2)).re ^ 2 + (∑ x_2 ∈ range x.J, ↑(x.coef x_1 x_2) * ω ^ (k * x_2)).im ^ 2) * (↑x_1 * (Real.pi / ↑x.n)) ^ 2
    simpa [h3, re, im] using h1 k hk l hl
  --> h4 : ∀ k < 2 * x.n + 1, ∀ {z : ℂ}, ‖z‖ ≤ 1 → ‖∑ j ∈ range x.I, (∑ j_1 ∈ range x.J, ↑(x.coef j j_1) * (ω ^ k) ^ j_1) * z ^ j‖ ≤ x.top
  grw [← h2, F, norm_le_of_grid h0 (M := x.top) (fun s hs => ?_) hs.le]
  --> ⊢ x.top + ∑ j ∈ range x.J, ‖∑ i ∈ range x.I, ↑(x.coef i j) * z ^ i‖ * (↑j * (Real.pi / ↑(4 * x.n))) ^ 2 + x.δ / x.ρ ^ x.N ≤ x.top + ∑ j ∈ range x.J, (∑ i ∈ range x.I, |x.coef i j|) * (↑j * (Real.pi / ↑(4 * x.n))) ^ 2 + x.δ / x.ρ ^ x.N
  · gcongr; /-> j : ℕ;  a✝ : j ∈ range x.J  ⊢ ‖∑ i ∈ range x.I, ↑(x.coef i j) * z ^ i‖ ≤ ∑ i ∈ range x.I, |x.coef i j| -/ exact norm_sum_le_abs _ _ hz.le
  --> hs✝ : ‖s✝‖ < 1;  hs : s ^ (4 * x.n) = 1
  --> ⊢ ‖∑ j ∈ range x.J, (∑ i ∈ range x.I, ↑(x.coef i j) * z ^ i) * s ^ j‖ ≤ x.top
  obtain ⟨k, hk, rfl⟩ := hω.eq_pow_of_pow_eq_one hs
  --> k : ℕ;  hk : k < 4 * x.n;  hs : (ω ^ k) ^ (4 * x.n) = 1
  --> ⊢ ‖∑ j ∈ range x.J, (∑ i ∈ range x.I, ↑(x.coef i j) * z ^ i) * (ω ^ k) ^ j‖ ≤ x.top
  simp only [sum_mul, mul_right_comm _ ((ω ^ _) ^ _), sum_comm (s := range x.I) (t := range x.J)] at h4
  --> h4 : ∀ k < 2 * x.n + 1, ∀ {z : ℂ}, ‖z‖ ≤ 1 → ‖∑ y ∈ range x.J, ∑ x_1 ∈ range x.I, ↑(x.coef x_1 y) * z ^ x_1 * (ω ^ k) ^ y‖ ≤ x.top
  simp only [sum_mul]
  --> ⊢ ‖∑ x_1 ∈ range x.J, ∑ i ∈ range x.I, ↑(x.coef i x_1) * z ^ i * (ω ^ k) ^ x_1‖ ≤ x.top
  refine (lt_or_ge k _).elim (h4 k · hz.le) fun h => le_of_eq_of_le ?_ (h4 (4 * x.n - k) (by omega) (z.norm_conj.trans_le hz.le))
  --> h : 2 * x.n + 1 ≤ k
  --> ⊢ … = ‖∑ y ∈ range x.J, ∑ x_1 ∈ range x.I, ↑(x.coef x_1 y) * (starRingEnd ℂ) z ^ x_1 * (ω ^ (4 * x.n - k)) ^ y‖
  rw [← Complex.norm_conj]; /-> ⊢ ‖(starRingEnd ℂ) (∑ x_1 ∈ range x.J, …)‖ = … -/ simp [pow_sub₀ _ (hω.ne_zero h0.ne') hk.le, hω.1, Complex.inv_eq_conj, hω.norm'_eq_one h0.ne']

theorem Ok.approx (h : x.Ok) : Approx x.a x.δ (x.F x.ρ) := by
  obtain ⟨ha, h0, h1, hδ, -, -, -, h2⟩ := id h
  --> ha : 1 ≤ x.a;  h0 : 0 < x.ρ;  h1 : x.ρ < 1;  hδ : 0 < x.δ
  --> h2 : ∑ k ∈ range (2 * x.J + 4), |x.res k| + x.δ ^ 2 * (x.a * (x.a + 1)) ≤ x.δ * ((x.V + x.U) 0 - ∑ k ∈ range (2 * x.J + 3), |(x.V + x.U) (k + 1)|)
  have hθ : Pol x.J x.th (x.F x.ρ) := ⟨fun k hk => if_neg hk.not_gt, (x.rep_F _).congr
    (congrArg _ (funext fun j => by rw [th]; split_ifs with h; simp; simp [h, coef])) fun _ _ => rfl⟩
  have hU : Pol _ x.U (ric₂ x.a * _) := .mul (.cub _ _ _ _ fun s => by simp [ric₂]; ring) hθ
  --> hU : Pol (4 + x.J) x.U (ric₂ x.a * x.F ↑x.ρ)
  have hV : Pol _ x.V (ric₁ x.a + _) := .add (.cub _ _ _ _ fun s => by simp [ric₁]; ring) hU
  --> hV : Pol (max 4 (4 + x.J)) x.V (ric₁ x.a + ric₂ x.a * x.F ↑x.ρ)
  have hR : Pol _ x.res ((fun s => (1 + s) ^ 3) * _ + ric₀ x.a + _) :=
    .add (.add (.mul (.cub _ _ _ _ fun s => by simp; ring) hθ.deriv) (.cub _ _ _ _ fun s => by simp [ric₀]; ring)) (hV.mul hθ)
  --> hR : Pol (max (max (4 + x.J) 4) (max 4 (4 + x.J) + x.J)) x.res ((fun s => (1 + s) ^ 3) * deriv (x.F ↑x.ρ) + ric₀ x.a + (ric₁ x.a + ric₂ x.a * x.F ↑x.ρ) * x.F ↑x.ρ)
  refine ⟨ha, hδ, hθ.2.diffOn, fun s hs => le_of_add_le_of_nonneg_left
    (h.norm_le ((Complex.norm_of_nonneg h0.le).trans_lt h1) hs) (by positivity), fun s hs => le_trans ?_ (h2.trans ?_)⟩
  --> s : ℂ;  hs : ‖s‖ < 1
  --> ⊢ ‖(1 + s) ^ 3 * deriv (x.F ↑x.ρ) s + ric₀ x.a s + (ric₁ x.a s + ric₂ x.a s * x.F (↑x.ρ) s) * x.F (↑x.ρ) s‖ + x.δ ^ 2 * ‖ric₂ x.a s‖ ≤ ∑ k ∈ range (2 * x.J + 4), |x.res k| + x.δ ^ 2 * (x.a * (x.a + 1))
  · gcongr
    --> ⊢ ‖(1 + s) ^ 3 * deriv (x.F ↑x.ρ) s + ric₀ x.a s + (ric₁ x.a s + ric₂ x.a s * x.F (↑x.ρ) s) * x.F (↑x.ρ) s‖ ≤ ∑ k ∈ range (2 * x.J + 4), |x.res k|
    · exact (congrArg norm (hR.eq (by omega) hs)).trans_le (norm_sum_le_abs _ _ hs.le)
    --> ⊢ ‖ric₂ x.a s‖ ≤ x.a * (x.a + 1)
    · grw [show ric₂ x.a s = (x.a * (x.a + 1) - 3 / 2 : ℝ) * s - 3 / 2 by simp [ric₂]; ring, norm_sub_le, norm_mul, hs,
        Complex.norm_of_nonneg (by linarith [sq_nonneg (x.a - 1)])]
      --> ⊢ (x.a * (x.a + 1) - 3 / 2) * 1 + ‖3 / 2‖ ≤ x.a * (x.a + 1)
      simp
  --> s : ℂ;  hs : ‖s‖ < 1
  --> ⊢ x.δ * ((x.V + x.U) 0 - ∑ k ∈ range (2 * x.J + 3), |(x.V + x.U) (k + 1)|) ≤ x.δ * (ric₁ x.a s + ric₂ x.a s * x.F (↑x.ρ) s + ric₂ x.a s * x.F (↑x.ρ) s).re
  · gcongr
    --> ⊢ (x.V + x.U) 0 - … ≤ …
    refine le_trans ?_ (congrArg Complex.re ((hV.add hU).eq (m := 2 * x.J + 3 + 1) (by omega) hs)).ge
    --> ⊢ … ≤ (∑ k ∈ range (2 * x.J + 3 + 1), ↑((x.V + x.U) k) * s ^ k).re
    rw [sum_range_succ' _ (_ + 3), Complex.add_re, sub_eq_neg_add]
    --> ⊢ -… + (x.V + x.U) 0 ≤ (∑ k ∈ range (2 * x.J + 3), ↑((x.V + x.U) (k + 1)) * s ^ (k + 1)).re + (↑((x.V + x.U) 0) * s ^ 0).re
    exact add_le_add (neg_le_of_abs_le ((Complex.abs_re_le_norm _).trans (norm_sum_le_of_le _ fun k _ => by
      --> k : ℕ;  x✝ : k ∈ range (2 * x.J + 3)
      --> ⊢ ‖↑((x.V + x.U) (k + 1)) * s ^ (k + 1)‖ ≤ |(x.V + x.U) (k + 1)|
      grw [norm_mul, norm_pow, hs, Complex.norm_real]; simp))) (by simp)

theorem Ok.disc (h : x.Ok) (hI : x.N ≤ x.I) (hG : Gr c D) {T : ℕ → ℕ → ℝ} (hT : ∀ i < x.N, T i = x.coef i)
    (hD : Refl (fun j => PowerSeries.mk (T · j)) fun k => .mk (D k)) : Disc x.a x.ρ x.N D := by
  obtain ⟨ha, h0, h1, hδ, -⟩ := id h
  --> ha : 1 ≤ x.a;  h0 : 0 < x.ρ;  h1 : x.ρ < 1;  hδ : 0 < x.δ
  obtain ⟨t, d, f, c, hc, hw, hd, hf, h2⟩ := h.approx.exists_vertex
  --> hG : Gr c✝ D;  t d : ℕ → ℂ;  f : ℂ → ℂ;  c : ℂ;  hc : c ≠ 0
  --> hw : Weight d fun x_1 => c * ↑(wq x.a x_1);  hd : Refl t d;  hf : Rep 1 (PowerSeries.mk t) f
  --> h2 : ∀ (s : ℂ), ‖s‖ < 1 → ‖f s - x.F (↑x.ρ) s‖ ≤ x.δ
  refine ⟨by positivity, ⟨h0.le, h1⟩, hG.const, ?_⟩
  --> ⊢ ∃ d c, c ≠ 0 ∧ (Weight (fun k => Polynomial.eval (↑x.ρ) (d k)) fun x_1 => c * ↑(wq x.a x_1)) ∧ (∀ (z : ℂ), ‖z‖ < 1 → ∃ θ, Schur θ ∧ Refl θ fun k => Polynomial.eval z (d k)) ∧ ∀ (k : ℕ), X ^ x.N ∣ ↑(d k) - (map Complex.ofRealHom) (PowerSeries.mk (D k))
  have h3 := refl_dOf (R := Polynomial ℂ) fun j => ∑ i ∈ range x.I, .C (x.coef i j : ℂ) * .X ^ i +
    .X ^ x.N * .C ((x.ρ ^ x.N : ℂ)⁻¹ * (t j - ∑ i ∈ range x.I, x.coef i j * (x.ρ : ℂ) ^ i))
  --> h3 : Refl (fun j => ∑ i ∈ range x.I, Polynomial.C ↑(x.coef i j) * Polynomial.X ^ i + Polynomial.X ^ x.N * Polynomial.C ((↑x.ρ ^ x.N)⁻¹ * (t j - ∑ i ∈ range x.I, ↑(x.coef i j) * ↑x.ρ ^ i))) (dOf fun j => ∑ i ∈ range x.I, Polynomial.C ↑(x.coef i j) * Polynomial.X ^ i + Polynomial.X ^ x.N * Polynomial.C ((↑x.ρ ^ x.N)⁻¹ * (t j - ∑ i ∈ range x.I, ↑(x.coef i j) * ↑x.ρ ^ i)))
  generalize dOf (R := Polynomial ℂ) _ = p at h3
  --> p : ℕ → Polynomial ℂ
  --> h3 : Refl (fun j => ∑ i ∈ range x.I, Polynomial.C ↑(x.coef i j) * Polynomial.X ^ i + Polynomial.X ^ x.N * Polynomial.C ((↑x.ρ ^ x.N)⁻¹ * (t j - ∑ i ∈ range x.I, ↑(x.coef i j) * ↑x.ρ ^ i))) p
  have h4 (z : ℂ) := h3.map (Polynomial.evalRingHom z)
  --> h4 : ∀ (z : ℂ), Refl (fun k => (Polynomial.evalRingHom z) (∑ i ∈ range x.I, Polynomial.C ↑(x.coef i k) * Polynomial.X ^ i + Polynomial.X ^ x.N * Polynomial.C ((↑x.ρ ^ x.N)⁻¹ * (t k - ∑ i ∈ range x.I, ↑(x.coef i k) * ↑x.ρ ^ i)))) fun k => (Polynomial.evalRingHom z) (p k)
  simp only [Polynomial.coe_evalRingHom, Polynomial.eval_add, Polynomial.eval_finsetSum, Polynomial.eval_mul,
    Polynomial.eval_C, Polynomial.eval_X_pow] at h4
  --> h4 : ∀ (z : ℂ), Refl (fun k => ∑ x_1 ∈ range x.I, ↑(x.coef x_1 k) * z ^ x_1 + z ^ x.N * …) fun k => Polynomial.eval z (p k)
  refine ⟨p, c, hc, ?_, fun z hz => ⟨_, ⟨_, ((x.rep_F z).add ((Rep.const (z ^ x.N)).mul ((Rep.const (x.ρ ^ x.N)⁻¹).mul
    (hf.sub (x.rep_F x.ρ))))).congr ?_ fun _ _ => rfl, fun s hs => ?_⟩, h4 z⟩,
    (h3.map Polynomial.coeToPowerSeries.ringHom).dvd (hD.map _) fun j => X_pow_dvd_iff.2 fun i hi => ?_⟩
  --> ⊢ Weight (fun k => Polynomial.eval (↑x.ρ) (p k)) fun x_1 => c * ↑(wq x.a x_1)
  · rwa [← funext fun k => sub_eq_zero.1 (eq_zero_of_zero_dvd (hd.dvd (h4 x.ρ) (by simp [h0.ne']) k))]
  --> z : ℂ;  hz : ‖z‖ < 1
  --> ⊢ (PowerSeries.mk fun j => ∑ i ∈ range x.I, ↑(x.coef i j) * z ^ i) + C (z ^ x.N) * (C (↑x.ρ ^ x.N)⁻¹ * (PowerSeries.mk t - PowerSeries.mk fun j => ∑ i ∈ range x.I, ↑(x.coef i j) * ↑x.ρ ^ i)) = PowerSeries.mk fun k => ∑ x_1 ∈ range x.I, ↑(x.coef x_1 k) * z ^ x_1 + z ^ x.N * ((↑x.ρ ^ x.N)⁻¹ * (t k - ∑ i ∈ range x.I, ↑(x.coef i k) * ↑x.ρ ^ i))
  · ext; /-> ⊢ (coeff n✝) (… + …) = (coeff n✝) (PowerSeries.mk …) -/ simp only [map_add, coeff_C_mul, map_sub, coeff_mk]
  --> z : ℂ;  hz : ‖z‖ < 1;  s : ℂ;  hs : ‖s‖ < 1
  --> ⊢ ‖x.F z s + z ^ x.N * ((↑x.ρ ^ x.N)⁻¹ * (f s - x.F (↑x.ρ) s))‖ ≤ 1
  · grw [← h.norm_le hz hs, norm_add_le, norm_mul, norm_mul, h2 s hs, norm_pow, hz]
    --> ⊢ ‖x.F z s‖ + 1 ^ x.N * (‖(↑x.ρ ^ x.N)⁻¹‖ * x.δ) ≤ ‖x.F z s‖ + x.δ / x.ρ ^ x.N
    simp [abs_of_pos h0, inv_mul_eq_div]
  --> j i : ℕ;  hi : i < x.N
  --> ⊢ (coeff i) (Polynomial.coeToPowerSeries.ringHom (∑ i ∈ range x.I, Polynomial.C ↑(x.coef i j) * Polynomial.X ^ i + Polynomial.X ^ x.N * Polynomial.C ((↑x.ρ ^ x.N)⁻¹ * (t j - ∑ i ∈ range x.I, ↑(x.coef i j) * ↑x.ρ ^ i))) - (map Complex.ofRealHom) (PowerSeries.mk fun x => T x j)) = 0
  · rw [map_sub, Polynomial.coeToPowerSeries.ringHom_apply, Polynomial.coeff_coe, Polynomial.coeff_add,
      Polynomial.coeff_X_pow_mul', if_neg hi.not_ge]
    --> ⊢ (∑ i ∈ range x.I, …).coeff i + 0 - (coeff i) ((map Complex.ofRealHom) (PowerSeries.mk fun x => T x j)) = 0
    simp [hi.trans_le hI, hT i hi]

end Data

end

end LY
end

section -- LY.Regauge
/-! Rescaling the field acts on vertices by `exp (ε (∂² - w²))`, and multiplies the compliance by `exp (-4 ε)`. -/

namespace LY

open Finset MvPolynomial
open IsNilpotent (exp exp_eq_sum exp_add_of_commute)

set_option maxHeartbeats 200000

noncomputable section

variable {E R M M' : Type*} [CommRing R] [DecidableEq E]

def dil : Module.End R (Polynomial R) := Polynomial.derivative ∘ₗ Polynomial.derivative - .mulLeft R (.X ^ 2)

def dilAt (e : E) : Module.End R (MvPolynomial E R) :=
  (dd (Pi.single e 1)).toLinearMap ∘ₗ (dd (Pi.single e 1)).toLinearMap - .mulLeft R (X e ^ 2)

theorem dilAt_mul {e g : E} (h : e ≠ g) (p : Polynomial R) (Q : MvPolynomial E R) :
    dilAt e (p.aeval (X g) * Q) = p.aeval (X g) * dilAt e Q := by simp [dilAt, h]; /-> ⊢ (Polynomial.aeval (X g)) p * (dd (Pi.single e 1)) ((dd (Pi.single e 1)) Q) - X e ^ 2 * ((Polynomial.aeval (X g)) p * Q) = (Polynomial.aeval (X g)) p * ((dd (Pi.single e 1)) ((dd (Pi.single e 1)) Q) - X e ^ 2 * Q) -/ ring

theorem dd_dilAt (h : E → R) (e : E) (Q : MvPolynomial E R) :
    dd h (dilAt e Q) = dilAt e (dd h Q) - (2 : R) • h e • (X e * Q) := by
  simp [dilAt, dd_comm h, smul_eq_C_mul, map_ofNat]; /-> ⊢ (dd (Pi.single e 1)) ((dd (Pi.single e 1)) ((dd h) Q)) - (X e ^ 2 * (dd h) Q + Q * (2 * (X e * C (h e)))) = (dd (Pi.single e 1)) ((dd (Pi.single e 1)) ((dd h) Q)) - X e ^ 2 * (dd h) Q - 2 * (C (h e) * (X e * Q)) -/ ring

theorem dilAt_comm {e g : E} (h : e ≠ g) : Commute (dilAt (R := R) e) (dilAt g) := LinearMap.ext fun Q => by
  --> ⊢ (dilAt e * dilAt g) Q = (dilAt g * dilAt e) Q
  have := dilAt_mul h.symm (.X ^ 2) Q
  --> this : (dilAt g) ((Polynomial.aeval (X e)) (Polynomial.X ^ 2) * Q) = (Polynomial.aeval (X e)) (Polynomial.X ^ 2) * (dilAt g) Q
  rw [Polynomial.aeval_X_pow] at this
  --> this : (dilAt g) (X e ^ 2 * Q) = X e ^ 2 * (dilAt g) Q
  simp [dilAt.eq_1 e, dd_dilAt, h, this]

theorem dd_eq_sum [Fintype E] (v : E → R) (Q : MvPolynomial E R) : dd v Q = ∑ e, v e • dd (Pi.single e 1) Q := by
  induction Q using MvPolynomial.induction_on <;> simp [sum_add_distrib, mul_sum, Pi.single_apply, ← C_mul', *]
  --> n✝ : E;  a✝ : (dd v) p✝ = ∑ e, v e • (dd (Pi.single e 1)) p✝
  --> ⊢ p✝ * C (v n✝) + ∑ i, X n✝ * (C (v i) * (dd (Pi.single i 1)) p✝) = C (v n✝) * p✝ + ∑ x, C (v x) * (X n✝ * (dd (Pi.single x 1)) p✝)
  simp only [mul_comm, mul_left_comm]

variable [Algebra ℚ R] [AddCommGroup M] [Module R M] [Module ℚ M] [AddCommGroup M'] [Module R M'] [Module ℚ M'] {ε : R}

theorem exp_apply {n : ℕ} (hε : ε ^ n = 0) (A : Module.End R M) (x : M) :
    exp (ε • A) x = ∑ i ∈ range n, ((i.factorial : ℚ)⁻¹ • ε ^ i) • A^[i] x := by
  rw [exp_eq_sum (k := n) (by simp [smul_pow, hε])]; /-> ⊢ (∑ i ∈ range n, (↑i.factorial)⁻¹ • (ε • A) ^ i) x = ∑ i ∈ range n, ((↑i.factorial)⁻¹ • ε ^ i) • (⇑A)^[i] x -/ simp [smul_pow, Module.End.pow_apply]

theorem exp_comm (hε : IsNilpotent ε) {A : Module.End R M} {B : Module.End R M'} (g : M →ₗ[R] M')
    (h : Function.Semiconj g A B) (x : M) : g (exp (ε • A) x) = exp (ε • B) (g x) :=
  hε.elim fun _ hε => by simp only [exp_apply hε, map_sum, g.map_smul, h.iterate_right _ x]

theorem vert_exp (hε : IsNilpotent ε) (f : Polynomial R) (Λ : Finset E) :
    vert (exp (ε • dil (R := R)) f) Λ = exp (ε • ∑ e ∈ Λ, dilAt (R := R) e) (vert f Λ) := by
  unfold vert
  --> ⊢ ∏ e ∈ Λ, (Polynomial.aeval (X e)) ((exp (ε • dil)) f) = (exp (ε • ∑ e ∈ Λ, dilAt e)) (∏ e ∈ Λ, (Polynomial.aeval (X e)) f)
  induction Λ using cons_induction with
  --> ⊢ ∏ e ∈ ∅, … = (exp (ε • ∑ e ∈ ∅, dilAt e)) (∏ e ∈ ∅, (Polynomial.aeval (X e)) f)
  | empty => simp
  | cons e Λ he ih =>
    --> e : E;  he : e ∉ Λ
    --> ih : ∏ e ∈ Λ, (Polynomial.aeval (X e)) ((exp (ε • dil)) f) = (exp (ε • ∑ e ∈ Λ, dilAt e)) (∏ e ∈ Λ, (Polynomial.aeval (X e)) f)
    --> ⊢ ∏ e ∈ cons e Λ he, … = (exp (ε • ∑ e ∈ cons e Λ he, dilAt e)) (∏ e ∈ cons e Λ he, (Polynomial.aeval (X e)) f)
    have h (g) (hg : g ∈ Λ) := ne_of_mem_of_not_mem hg he
    --> h : ∀ g ∈ Λ, g ≠ e
    have h1 (A : Module.End R (MvPolynomial E R)) : IsNilpotent (ε • A) := hε.imp (by simp +contextual [smul_pow])
    have h2 : dd (Pi.single e 1) (vert f Λ) = 0 :=
      prod_induction _ (dd _ · = 0) (by simp +contextual) (by simp) fun g hg => by simp [h g hg]
    rw [prod_cons, prod_cons, ih, sum_cons, add_comm, smul_add, exp_add_of_commute
      (((Commute.sum_left _ _ _ fun g hg => dilAt_comm (h g hg)).smul_left ε).smul_right ε) (h1 _) (h1 _), Module.End.mul_apply]
    --> ⊢ … * (exp (ε • ∑ e ∈ Λ, dilAt e)) (∏ e ∈ Λ, (Polynomial.aeval (X e)) f) = (exp (ε • ∑ i ∈ Λ, dilAt i)) ((exp (ε • dilAt e)) ((Polynomial.aeval (X e)) f * ∏ x ∈ Λ, (Polynomial.aeval (X x)) f))
    have h3 (p : MvPolynomial E R) := exp_comm hε (A := ∑ e ∈ Λ, dilAt e) (B := ∑ e ∈ Λ, dilAt e) (.mulLeft R p)
    --> h3 : ∀ (p : MvPolynomial E R), Function.Semiconj ⇑(LinearMap.mulLeft R p) ⇑(∑ e ∈ Λ, dilAt e) ⇑(∑ e ∈ Λ, dilAt e) → ∀ (x : MvPolynomial E R), (LinearMap.mulLeft R p) ((exp (ε • ∑ e ∈ Λ, dilAt e)) x) = (exp (ε • ∑ e ∈ Λ, dilAt e)) ((LinearMap.mulLeft R p) x)
    have h4 := exp_comm hε (A := dil) (B := dilAt e) (.mulRight R (vert f Λ) ∘ₗ (Polynomial.aeval (X e)).toLinearMap)
      (fun p => by simp [dil, dilAt, h2]; ring) f
    --> h4 : (LinearMap.mulRight R (vert f Λ) ∘ₗ (Polynomial.aeval (X e)).toLinearMap) ((exp (ε • dil)) f) = (exp (ε • dilAt e)) ((LinearMap.mulRight R (vert f Λ) ∘ₗ (Polynomial.aeval (X e)).toLinearMap) f)
    simp only [LinearMap.mulLeft_apply, LinearMap.comp_apply, LinearMap.mulRight_apply, AlgHom.toLinearMap_apply, vert] at h3 h4
    --> h3 : ∀ (p : MvPolynomial E R), … → ∀ (x : MvPolynomial E R), p * (exp (ε • ∑ e ∈ Λ, dilAt e)) x = (exp (ε • ∑ e ∈ Λ, dilAt e)) (p * x)
    --> h4 : (Polynomial.aeval (X e)) ((exp (ε • dil)) f) * ∏ e ∈ Λ, (Polynomial.aeval (X e)) f = (exp (ε • dilAt e)) ((Polynomial.aeval (X e)) f * ∏ e ∈ Λ, (Polynomial.aeval (X e)) f)
    rw [h3 _ fun Q => by simp +contextual [dilAt_mul, h], h4]

theorem two_exp [Fintype E] (hε : IsNilpotent ε) {K : E → E → R} (hK : ∀ e f, K e f = K f e)
    (hK2 : ∀ f g, ∑ e, K f e * K e g = if f = g then 1 else 0) {h : E → R} (hh : ∀ f, ∑ e, K f e * h e = h f)
    {f : Polynomial R} (hf : IsUnit (gauss K (vert f univ))) {u : R} (hu : IsUnit u) :
    exp (4 * ε) * (∑ e, h e ^ 2 + 2 * two K (u • exp (ε • dil (R := R)) f) univ h h) =
      ∑ e, h e ^ 2 + 2 * two K f univ h h := by
  have h0 (v : E → MvPolynomial E R) : ∑ e, gauss K (X e * v e) = ∑ g, gauss K (dd (Pi.single g 1) (∑ e, K g e • v e)) := by
    simp only [(isG hK).X_mul, dd_eq_sum (K _), map_sum, Derivation.map_smul]
    --> ⊢ ∑ x, ∑ x_1, (gauss K) (K x x_1 • (dd (Pi.single x_1 1)) (v x)) = ∑ x, ∑ x_1, (gauss K) (K x x_1 • (dd (Pi.single x 1)) (v x_1))
    exact sum_comm.trans (sum_congr rfl fun g _ => by simp only [hK g])
  have h1 (Q) : ∑ e, h e * gauss K (X e * Q) = gauss K (dd h Q) := by
    simpa [smul_smul, ← sum_smul, hh, dd_eq_sum h] using h0 (h · • Q)
  have h2 (Q) : ∑ e, gauss K (dilAt e Q) = (-∑ e, K e e) * gauss K Q := by
    have (g : E) : ∑ e, K g e • dd (K e) Q = dd (Pi.single g 1) Q := by
      simp only [dd_eq_sum (K _), smul_sum, smul_smul]; rw [sum_comm]; /-> ⊢ ∑ y, ∑ x, (K g x * K x y) • (dd (Pi.single y 1)) Q = (dd (Pi.single g 1)) Q -/ simp [← sum_smul, hK2]
    simp [dilAt, sq, (isG hK).X_mul _ (_ * _), dd_X_mul, -Derivation.leibniz, sum_add_distrib, h0, this, sum_mul]
  have h3 (c : R) := (Commute.all c _).isNilpotent_mul_left hε
  --> h3 : ∀ (c : R), IsNilpotent (c * ε)
  have h4 (φ : MvPolynomial E R →ₗ[R] R) (c : R) (h : ∀ Q, ∑ e, φ (dilAt e Q) = c * φ Q) :
      φ (vert (u • exp (ε • dil (R := R)) f) univ) = u ^ #(univ : Finset E) * exp (c * ε) * φ (vert f univ) := by
    rw [vert, prod_congr rfl fun _ _ => map_smul _ _ _, ← smul_prod, ← vert, vert_exp hε, map_smul,
      exp_comm hε (B := algebraMap R _ c) φ fun Q => by simpa using h Q, Algebra.smul_def ε, ← map_mul, mul_comm ε,
      ← (h3 c).map_exp, mul_assoc]
    --> ⊢ u ^ #univ • ((algebraMap R (Module.End R R)) (exp (c * ε))) (φ (vert f univ)) = u ^ #univ * (exp (c * ε) * φ (vert f univ))
    rfl
  have h5 := h4 ((∑ e, h e ^ 2) • gauss K + (2 : R) • gauss K ∘ₗ (dd h).toLinearMap ∘ₗ (dd h).toLinearMap)
    (-∑ e, K e e - 4) fun Q => by
      --> Q : MvPolynomial E R
      --> ⊢ ∑ e, ((∑ e, h e ^ 2) • gauss K + 2 • gauss K ∘ₗ ↑(dd h) ∘ₗ ↑(dd h)) ((dilAt e) Q) = (-∑ e, K e e - 4) * ((∑ e, h e ^ 2) • gauss K + 2 • gauss K ∘ₗ ↑(dd h) ∘ₗ ↑(dd h)) Q
      simp [dd_dilAt, dd_X_mul, -Derivation.leibniz, sum_add_distrib, ← mul_sum, h1, h2, ← mul_assoc (h _) (h _), ← sum_mul, sq]
      --> ⊢ -((∑ x, h x * h x) * ((∑ e, K e e) * (gauss K) Q)) + 2 * (-((∑ e, K e e) * (gauss K) ((dd h) ((dd h) Q))) - 2 * (gauss K) ((dd h) ((dd h) Q)) - (2 * (gauss K) ((dd h) ((dd h) Q)) + 2 * ((∑ i, h i * h i) * (gauss K) Q))) = (-∑ e, K e e - 4) * ((∑ x, h x * h x) * (gauss K) Q + 2 * (gauss K) ((dd h) ((dd h) Q)))
      ring
  --> h5 : ((∑ e, h e ^ 2) • gauss K + 2 • gauss K ∘ₗ ↑(dd h) ∘ₗ ↑(dd h)) (vert (u • (exp (ε • dil)) f) univ) = u ^ #univ * exp ((-∑ e, K e e - 4) * ε) * ((∑ e, h e ^ 2) • gauss K + 2 • gauss K ∘ₗ ↑(dd h) ∘ₗ ↑(dd h)) (vert f univ)
  have h6 := exp_add_of_commute (.all _ _) (h3 4) (h3 (-∑ e, K e e - 4))
  --> h6 : exp (4 * ε + (-∑ e, K e e - 4) * ε) = exp (4 * ε) * exp ((-∑ e, K e e - 4) * ε)
  rw [← add_mul, add_sub_cancel] at h6
  --> h6 : exp ((-∑ e, K e e) * ε) = exp (4 * ε) * exp ((-∑ e, K e e - 4) * ε)
  have h7 := ((hu.pow #(univ : Finset E)).mul (h3 (-∑ e, K e e)).isUnit_exp).mul hf
  --> h7 : IsUnit (u ^ #univ * exp ((-∑ e, K e e) * ε) * (gauss K) (vert f univ))
  simp only [LinearMap.add_apply, LinearMap.smul_apply, LinearMap.comp_apply, Derivation.coeFn_coe, smul_eq_mul,
    h4 _ _ h2, two] at h5 ⊢
  --> h5 : (∑ e, h e ^ 2) * (u ^ #univ * exp ((-∑ e, K e e) * ε) * (gauss K) (vert f univ)) + 2 * (gauss K) ((dd h) ((dd h) (vert (u • (exp (ε • dil)) f) univ))) = … * ((∑ e, h e ^ 2) * (gauss K) (vert f univ) + 2 * (gauss K) ((dd h) ((dd h) (vert f univ))))
  --> ⊢ exp (4 * ε) * (∑ e, h e ^ 2 + 2 * (Ring.inverse (u ^ #univ * exp ((-∑ e, K e e) * ε) * (gauss K) (vert f univ)) * (gauss K) ((dd h) ((dd h) (vert (u • (exp (ε • dil)) f) univ))))) = ∑ e, h e ^ 2 + 2 * (Ring.inverse ((gauss K) (vert f univ)) * (gauss K) ((dd h) ((dd h) (vert f univ))))
  refine h7.mul_left_cancel ?_
  --> ⊢ u ^ #univ * exp ((-∑ e, K e e) * ε) * (gauss K) (vert f univ) * (exp (4 * ε) * …) = u ^ #univ * exp ((-∑ e, K e e) * ε) * (gauss K) (vert f univ) * (∑ e, h e ^ 2 + …)
  rw [mul_left_comm, mul_add, mul_left_comm _ 2, Ring.mul_inverse_cancel_left _ _ h7, mul_comm _ (∑ e, h e ^ 2), h5,
    mul_assoc _ (gauss K _), mul_add (gauss K _), mul_left_comm _ 2, Ring.mul_inverse_cancel_left _ _ hf, h6]
  --> ⊢ exp (4 * ε) * (u ^ #univ * exp ((-∑ e, K e e - 4) * ε) * ((∑ e, h e ^ 2) * (gauss K) (vert f univ) + 2 * …)) = u ^ #univ * (exp (4 * ε) * exp ((-∑ e, K e e - 4) * ε)) * ((gauss K) (vert f univ) * ∑ e, h e ^ 2 + 2 * (gauss K) ((dd h) ((dd h) (vert f univ))))
  ring

end

end LY
end

section -- LY.Cert
/-! The full certificate: a given vertex is a rescaled admissible one, and given weights recover the value.
The definitions mirror LY/Num.py. -/

namespace LY

open Finset hiding mk map
open PowerSeries Base

set_option maxHeartbeats 200000

noncomputable section

section

variable {R : Type*} [CommRing R] {f : Polynomial R} {d : ℕ → R}

/-- `f` is the vertex with coefficients `d`. -/
def IsV (f : Polynomial R) (d : ℕ → R) : Prop := ∀ k, odf k * f.coeff (2 * k) = d k ∧ f.coeff (2 * k + 1) = 0

theorem IsV.dil (h : IsV f d) : IsV (dil f) fun k => 2 * (k + 1) * d (k + 1) - (2 * k - 1 : ℕ) * d (k - 1) := fun k => by
  --> ⊢ ↑(odf k) * (LY.dil f).coeff (2 * k) = (fun k => 2 * (↑k + 1) * d (k + 1) - ↑(2 * k - 1) * d (k - 1)) k ∧ (LY.dil f).coeff (2 * k + 1) = 0
  have h1 := (h (k + 1)).2
  --> h1 : f.coeff (2 * (k + 1) + 1) = 0
  have h2 := (h (k - 1)).2
  --> h2 : f.coeff (2 * (k - 1) + 1) = 0
  simp only [← (h _).1]
  --> ⊢ ↑(odf k) * (LY.dil f).coeff (2 * k) = 2 * (↑k + 1) * (↑(odf (k + 1)) * f.coeff (2 * (k + 1))) - ↑(2 * k - 1) * (↑(odf (k - 1)) * f.coeff (2 * (k - 1))) ∧ (LY.dil f).coeff (2 * k + 1) = 0
  cases k <;> simp_all [LY.dil, Polynomial.coeff_derivative, Polynomial.coeff_X_pow_mul', odf, Nat.mul_succ] <;> ring

theorem Gr.isV {c N : ℕ} {D : ℕ → ℕ → ℝ} (h : Gr c D) {π : ℝ⟦X⟧ →+* R} (hπ : ∀ p, π p = 0 ↔ X ^ N ∣ p) :
    IsV ((vtx (c * N) D).map π) fun k => π (.mk (D k)) := fun k => by
  --> ⊢ ↑(odf k) * (Polynomial.map π (vtx (c * N) D)).coeff (2 * k) = (fun k => π (PowerSeries.mk (D k))) k ∧ (Polynomial.map π (vtx (c * N) D)).coeff (2 * k + 1) = 0
  simp only [Polynomial.coeff_map, vtx, Polynomial.finsetSum_coeff, Polynomial.coeff_C_mul_X_pow]
  --> ⊢ ↑(odf k) * π (∑ x ∈ range (c * N + 1), if 2 * k = 2 * x then C (↑(odf x))⁻¹ * PowerSeries.mk (D x) else 0) = π (PowerSeries.mk (D k)) ∧ π (∑ x ∈ range (c * N + 1), if 2 * k + 1 = 2 * x then C (↑(odf x))⁻¹ * PowerSeries.mk (D x) else 0) = 0
  refine ⟨?_, by simp [Nat.two_mul_ne_two_mul_add_one.symm]⟩
  --> ⊢ ↑(odf k) * π (∑ x ∈ range (c * N + 1), if 2 * k = 2 * x then C (↑(odf x))⁻¹ * PowerSeries.mk (D x) else 0) = π (PowerSeries.mk (D k))
  simp only [Nat.mul_right_inj two_ne_zero, sum_ite_eq, mem_range_succ_iff]
  --> ⊢ ↑(odf k) * π (if k ≤ c * N then C (↑(odf k))⁻¹ * PowerSeries.mk (D k) else 0) = π (PowerSeries.mk (D k))
  split_ifs with hk
  --> hk : k ≤ c * N  ⊢ ↑(odf k) * π (C (↑(odf k))⁻¹ * PowerSeries.mk (D k)) = π (PowerSeries.mk (D k))
  · rw [← map_natCast (π.comp C), RingHom.comp_apply, ← map_mul, ← mul_assoc, ← map_mul]; /-> ⊢ π (C (↑(odf k) * (↑(odf k))⁻¹) * PowerSeries.mk (D k)) = π (PowerSeries.mk (D k)) -/ simp [(odf_pos k).ne']
  --> hk : ¬k ≤ c * N  ⊢ ↑(odf k) * π 0 = π (PowerSeries.mk (D k))
  · simp [(hπ (.mk (D k))).2 (X_pow_dvd_iff.2 (by simpa using h.high N k (by omega)))]

end

structure Cert where
  (a ρ δ top : ℝ)
  (N c I J n L m : ℕ)
  (vertex raw dual pow inv : ℕ → ℕ → ℝ)
  eps : ℕ → ℝ
  Y : ℕ → ℕ → ℕ → ℝ

namespace Cert

variable (x : Cert)

def D (k i : ℕ) : ℝ := if i < x.N ∧ 2 ≤ k ∧ k ≤ x.c * i then x.vertex k i else (if k + i = 0 then 1 else 0 : ℕ)

def hat (k i : ℕ) : ℝ := ∑ n ∈ range x.N, conv (x.pow n) (x.Y n k) i

structure Eqs : Prop where
  pow : ∀ n i, x.pow n i =
    if n = 0 then ((if i = 0 then 1 else 0 : ℕ) : ℝ) else (∑ l ∈ range i, x.eps l * x.pow (n - 1) (i - 1 - l)) / n
  Y : ∀ n k i, x.Y n k i = if n = 0 then x.D k i else if x.c * i + n < k then 0 else
    2 * (k + 1) * x.Y (n - 1) (k + 1) i - (2 * k - 1 : ℕ) * x.Y (n - 1) (k - 1) i
  inv : ∀ i k, x.inv i k = if i = 0 ∨ x.c * i ≤ k then 0 else -2 * (k + 1) * x.hat (k + 1) i -
    ∑ j ∈ range (k + 1), (2 * j + 1) * ∑ l ∈ range i, x.hat j (l + 1) * x.inv (i - (l + 1)) (k - j)

def data : Data := ⟨x.a, x.ρ, x.δ, x.top, x.N, x.I, x.J, x.n, fun i j => if i < x.N then x.inv i j else x.raw i j⟩

def pol (t k : ℕ) : ℝ :=
  if k < x.L then if t = 0 ∧ k < x.N then ∑ n ∈ range x.N, 4 ^ n * x.pow n k else x.dual t k else 0

def val (t : ℕ) : ℝ := ∑ k ∈ range x.L, x.pol t k * x.ρ ^ k

def trig (t v : ℕ) (n : ℝ) : ℝ :=
  ∑ k ∈ range x.L, x.pol t k * Real.cos ((k - (t % 2 * x.N : ℕ)) * (n * (2 * Real.pi / x.m)) - v * (Real.pi / 2))

def lip (t : ℕ) : ℝ := ∑ k ∈ range x.L, |x.pol t k| * (((k - (t % 2 * x.N : ℕ)) * (2 * Real.pi / x.m)) ^ 2 / 8)

def margin (a e l m p q r u : ℝ) : ℝ := min (min u (l - a))
  (4 * (u * (l - a)) * (r - u * (l + a)) - ((|p| + e) ^ 2 + (|2 * u * m - q| + (2 * u * a + e)) ^ 2))

def room (k n : ℕ) : ℝ := margin (x.lip 0) (x.lip 1) (x.trig 0 0 n) (x.trig 0 1 n) (x.trig 1 0 n) (x.trig 1 1 n) (x.trig 2 0 n - x.lip 2)
  (√((x.trig 1 0 k ^ 2 + x.trig 1 1 k ^ 2) / (x.trig 0 0 k ^ 2 + x.trig 0 1 k ^ 2)) / 2)

def Ok : Prop := 0 < x.N ∧ 0 < x.c ∧ x.N ≤ x.I ∧ x.c * x.N ≤ x.J ∧ x.N ≤ x.L ∧ 0 < x.m ∧
  ∀ k < x.m + 1, 0 < x.room k k ∧ 0 < x.room k (k + 1)

def w (i : ℕ) : ℝ := ∑ j ∈ range (x.N - i), x.pol 1 j * (x.ρ ^ (i + j) - x.ρ ^ (x.N + (x.N - (i + j))))

def F (t : ℕ) (z : ℂ) : ℂ := ∑ k ∈ range x.L, x.pol t k * z ^ k

theorem gr : Gr x.c x.D := ⟨by simp [D], fun h => by simp [D, h.not_ge]; /-> ⊢ k✝ = 0 → ¬i✝ = 0 -/ omega⟩

theorem of_margin {a e l m p q r u A A' B B' : ℝ} (h : 0 < margin a e l m p q r u) (hA : |A| ≤ a ∧ |A'| ≤ a) (hB : |B| ≤ e ∧ |B'| ≤ e) :
    0 < u ∧ 0 < l + A ∧ ∀ x y, (p + B) * x - (q + B') * y ≤ r + u * ((l + A) * (x * x + y * y - 1) - 2 * (m + A') * y) := by
  simp only [margin, lt_min_iff] at h
  --> h : (0 < u ∧ 0 < l - a) ∧ 0 < 4 * (u * (l - a)) * (r - u * (l + a)) - ((|p| + e) ^ 2 + (|2 * u * m - q| + (2 * u * a + e)) ^ 2)
  obtain ⟨⟨hu, hl⟩, h⟩ := h
  --> h : 0 < 4 * (u * (l - a)) * (r - u * (l + a)) - ((|p| + e) ^ 2 + (|2 * u * m - q| + (2 * u * a + e)) ^ 2)
  --> hu : 0 < u;  hl : 0 < l - a
  have h1 := abs_le.1 hA.1
  --> h1 : -a ≤ A ∧ A ≤ a
  have h2 : |p + B| ≤ |p| + e := by grw [← hB.1, ← abs_add_le]
  have h3 : |2 * u * (m + A') - (q + B')| ≤ |2 * u * m - q| + (|2 * u| * a + e) := by
    grw [← hA.2, ← hB.2, ← abs_mul, ← abs_sub, ← abs_add_le]; /-> ⊢ |2 * u * (m + A') - (q + B')| ≤ |2 * u * m - q + (2 * u * A' - B')| -/ exact (congrArg _ (by ring)).le
  rw [abs_of_pos (mul_pos two_pos hu)] at h3
  --> h3 : |2 * u * (m + A') - (q + B')| ≤ |2 * u * m - q| + (2 * u * a + e)
  grw [← h2, ← h3, sq_abs, sq_abs] at h
  --> h : 0 < 4 * (u * (l - a)) * (r - u * (l + a)) - ((p + B) ^ 2 + (2 * u * (m + A') - (q + B')) ^ 2)
  refine ⟨hu, by linarith, fun x y => le_of_mul_le_mul_left ?_ (mul_pos hu hl)⟩
  --> x y : ℝ  ⊢ u * (l - a) * ((p + B) * x - (q + B') * y) ≤ u * (l - a) * (r + …)
  linear_combination u * (u * (l - a)) * ((x ^ 2 + y ^ 2) * h1.1 + h1.2) + (h.le + sq_nonneg (2 * u * (l - a) * x - (p + B)) +
    sq_nonneg (2 * u * (l - a) * y - (2 * u * (m + A') - (q + B')))) / 4

theorem abs_sub_trig {θ : ℝ} (h0 : 0 ≤ θ) (h1 : 0 < 1 - θ) (n : ℝ) (t v : ℕ) :
    |x.trig t v (n + θ) - ((1 - θ) * x.trig t v n + θ * x.trig t v (n + 1))| ≤ x.lip t := by
  have h (σ a b : ℝ) (hσ : |σ| = 1) := (convexOn_of_hasDerivWithinAt2_nonneg convex_univ (f := fun x => x * x + σ * 2 * x.cos) (by fun_prop)
    (fun x _ => (((hasDerivAt_id' x).mul (hasDerivAt_id' x)).add (x.hasDerivAt_cos.const_mul _)).hasDerivWithinAt)
    (fun x _ => (((hasDerivAt_const_mul _).add (hasDerivAt_mul_const _)).add (x.hasDerivAt_sin.neg.const_mul _)).hasDerivWithinAt)
    fun x _ => by linarith [le_of_abs_le ((abs_mul σ x.cos).trans_le (mul_le_one₀ hσ.le (abs_nonneg _) x.abs_cos_le_one))]).2
    (x := a) trivial (y := b) trivial h1.le h0 (by simp)
  --> h : ∀ (σ a b : ℝ), |σ| = 1 → (fun x => x * x + σ * 2 * Real.cos x) ((1 - θ) • a + θ • b) ≤ (1 - θ) • (fun x => x * x + σ * 2 * Real.cos x) a + θ • (fun x => x * x + σ * 2 * Real.cos x) b
  have h {a b c d : ℝ} (hb : b = a + d) (hc : c = (1 - θ) * a + θ * b) : |c.cos - ((1 - θ) * a.cos + θ * b.cos)| ≤ d ^ 2 / 8 := by
    simp only [smul_eq_mul] at h; subst hb hc
    --> h : ∀ (σ a b : ℝ), |σ| = 1 → ((1 - θ) * a + θ * b) * ((1 - θ) * a + θ * b) + σ * 2 * Real.cos ((1 - θ) * a + θ * b) ≤ (1 - θ) * (a * a + σ * 2 * Real.cos a) + θ * (b * b + σ * 2 * Real.cos b)
    --> ⊢ |Real.cos ((1 - θ) * a + θ * (a + d)) - ((1 - θ) * Real.cos a + θ * Real.cos (a + d))| ≤ d ^ 2 / 8
    refine abs_le.2 ⟨?_, ?_⟩ <;> linarith [h 1 a (a + d) abs_one, h (-1) a (a + d) (by simp), sq_nonneg (d * (1 - 2 * θ))]
  simp only [trig, mul_sum, ← sum_add_distrib, ← sum_sub_distrib, mul_left_comm _ (x.pol _ _), ← mul_add, ← mul_sub]
  --> ⊢ |∑ x_1 ∈ range x.L, x.pol t x_1 * (Real.cos ((↑x_1 - ↑(t % 2 * x.N)) * ((n + θ) * (2 * Real.pi / ↑x.m)) - ↑v * (Real.pi / 2)) - ((1 - θ) * Real.cos ((↑x_1 - ↑(t % 2 * x.N)) * (n * (2 * Real.pi / ↑x.m)) - ↑v * (Real.pi / 2)) + θ * Real.cos ((↑x_1 - ↑(t % 2 * x.N)) * ((n + 1) * (2 * Real.pi / ↑x.m)) - ↑v * (Real.pi / 2))))| ≤ x.lip t
  exact norm_sum_le_of_le (E := ℝ) _ fun k _ => norm_mul_le_of_le le_rfl (h (by ring) (by ring))

variable {x}

theorem Ok.dual (h : x.Ok) : Dual x.N (x.F 0) (x.F 1) (x.F 2) := fun z hz => by
  --> ⊢ 0 < (x.F 0 z).re ∧ ∀ (τ : ℂ), (x.F 0 z).re * (‖τ‖ ^ 2 - 1) ≤ 2 * (x.F 0 z).im * τ.im → (x.F 1 z / z ^ x.N * τ).re ≤ (x.F 2 z).re
  obtain ⟨-, -, -, -, -, hm, h⟩ := h
  --> hm : 0 < x.m;  h : ∀ k < x.m + 1, 0 < x.room k k ∧ 0 < x.room k (k + 1)
  obtain ⟨φ, hφ, rfl⟩ := (image_circleMap_Ioc 0 1).ge (show z ∈ _ by simpa)
  --> φ : ℝ;  hφ : φ ∈ Set.Ioc 0 (2 * Real.pi);  hz : ‖circleMap 0 1 φ‖ = 1
  --> ⊢ 0 < (x.F 0 (circleMap 0 1 φ)).re ∧ ∀ (τ : ℂ), (x.F 0 (circleMap 0 1 φ)).re * (‖τ‖ ^ 2 - 1) ≤ 2 * (x.F 0 (circleMap 0 1 φ)).im * τ.im → (x.F 1 (circleMap 0 1 φ) / circleMap 0 1 φ ^ x.N * τ).re ≤ (x.F 2 (circleMap 0 1 φ)).re
  obtain ⟨y, rfl⟩ := mul_right_surjective₀ (a := 2 * Real.pi / x.m) (by positivity) φ
  --> y : ℝ;  hφ : (fun g => g * (2 * Real.pi / ↑x.m)) y ∈ Set.Ioc 0 (2 * Real.pi)
  --> hz : ‖circleMap 0 1 ((fun g => g * (2 * Real.pi / ↑x.m)) y)‖ = 1  ⊢ (long)
  have h0 := (pos_of_mul_pos_left hφ.1 (by positivity)).le
  --> h0 : 0 ≤ y  ⊢ (long)
  have h1 (t) : x.F t (circleMap 0 1 (y * (2 * Real.pi / x.m))) / circleMap 0 1 (y * (2 * Real.pi / x.m)) ^ (t % 2 * x.N) =
      ⟨x.trig t 0 y, x.trig t 1 y⟩ := by
    simp only [F, trig, circleMap_zero, Complex.ofReal_one, one_mul]
    --> ⊢ (∑ x_1 ∈ range x.L, ↑(x.pol t x_1) * Complex.exp (↑(y * (2 * Real.pi / ↑x.m)) * Complex.I) ^ x_1) / Complex.exp (↑(y * (2 * Real.pi / ↑x.m)) * Complex.I) ^ (t % 2 * x.N) = { re := ∑ k ∈ range x.L, x.pol t k * Real.cos ((↑k - ↑(t % 2 * x.N)) * (y * (2 * Real.pi / ↑x.m)) - ↑0 * (Real.pi / 2)), im := ∑ k ∈ range x.L, x.pol t k * Real.cos ((↑k - ↑(t % 2 * x.N)) * (y * (2 * Real.pi / ↑x.m)) - ↑1 * (Real.pi / 2)) }
    generalize y * _ = φ, _ * x.N = m
    --> m : ℕ
    --> ⊢ (∑ x_1 ∈ range x.L, ↑(x.pol t x_1) * Complex.exp (↑φ * Complex.I) ^ x_1) / Complex.exp (↑φ * Complex.I) ^ m = { re := ∑ k ∈ range x.L, x.pol t k * Real.cos ((↑k - ↑m) * φ - ↑0 * (Real.pi / 2)), im := ∑ k ∈ range x.L, x.pol t k * Real.cos ((↑k - ↑m) * φ - ↑1 * (Real.pi / 2)) }
    simp only [sum_div, mul_div_assoc, ← Complex.exp_nat_mul, ← Complex.exp_sub, ← sub_mul]
    --> ⊢ ∑ x_1 ∈ range x.L, ↑(x.pol t x_1) * Complex.exp ((↑x_1 - ↑m) * (↑φ * Complex.I)) = …
    simp [Complex.ext_iff, Complex.exp_re, Complex.exp_im, Real.cos_sub_pi_div_two]
  have h4 := hφ.2
  --> h4 : (fun g => g * (2 * Real.pi / ↑x.m)) y ≤ 2 * Real.pi  ⊢ (long)
  field_simp at h4
  --> h4 : y ≤ ↑x.m  ⊢ (long)
  obtain ⟨a, b⟩ := h ⌊y⌋₊ (Nat.lt_succ_of_le (Nat.floor_le_of_le h4))
  --> a : 0 < x.room ⌊y⌋₊ ⌊y⌋₊;  b : 0 < x.room ⌊y⌋₊ (⌊y⌋₊ + 1)  ⊢ (long)
  have h2 := sub_nonneg.2 (Nat.floor_le h0)
  --> h2 : 0 ≤ y - ↑⌊y⌋₊  ⊢ (long)
  have h3 := sub_pos.2 (Nat.self_sub_floor_lt_one y)
  --> h3 : 0 < 1 - (y - ↑⌊y⌋₊)  ⊢ (long)
  have e := x.abs_sub_trig h2 h3 ⌊y⌋₊
  --> e : ∀ (t v : ℕ), |x.trig t v (↑⌊y⌋₊ + (y - ↑⌊y⌋₊)) - ((1 - (y - ↑⌊y⌋₊)) * x.trig t v ↑⌊y⌋₊ + (y - ↑⌊y⌋₊) * x.trig t v (↑⌊y⌋₊ + 1))| ≤ x.lip t
  --> ⊢ (long)
  rw [add_sub_cancel, ← Nat.cast_add_one] at e
  --> e : ∀ (t v : ℕ), |x.trig t v y - (… + (y - ↑⌊y⌋₊) * x.trig t v ↑(⌊y⌋₊ + 1))| ≤ x.lip t  ⊢ (long)
  generalize y - _ = θ at h2 h3 e
  --> θ : ℝ;  h2 : 0 ≤ θ;  h3 : 0 < 1 - θ
  --> e : ∀ (t v : ℕ), |x.trig t v y - ((1 - θ) * x.trig t v ↑⌊y⌋₊ + θ * x.trig t v ↑(⌊y⌋₊ + 1))| ≤ x.lip t
  --> ⊢ (long)
  obtain ⟨hu, a0, a⟩ := of_margin a ⟨e 0 0, e 0 1⟩ ⟨e 1 0, e 1 1⟩
  --> hu : 0 < √((x.trig 1 0 ↑⌊y⌋₊ ^ 2 + x.trig 1 1 ↑⌊y⌋₊ ^ 2) / (x.trig 0 0 ↑⌊y⌋₊ ^ 2 + x.trig 0 1 ↑⌊y⌋₊ ^ 2)) / 2
  --> a0 : 0 < x.trig 0 0 ↑⌊y⌋₊ + (x.trig 0 0 y - ((1 - θ) * x.trig 0 0 ↑⌊y⌋₊ + θ * x.trig 0 0 ↑(⌊y⌋₊ + 1)))
  --> ⊢ (long)
  obtain ⟨-, b0, b⟩ := of_margin b ⟨e 0 0, e 0 1⟩ ⟨e 1 0, e 1 1⟩
  --> b0 : 0 < x.trig 0 0 ↑(⌊y⌋₊ + 1) + (x.trig 0 0 y - ((1 - θ) * x.trig 0 0 ↑⌊y⌋₊ + θ * x.trig 0 0 ↑(⌊y⌋₊ + 1)))
  --> ⊢ (long)
  have := And.intro (h1 0) (And.intro (h1 1) (h1 2))
  simp only [Nat.reduceMod, zero_mul, one_mul, pow_zero, div_one] at this
  --> this : x.F 0 (circleMap 0 1 (y * (2 * Real.pi / ↑x.m))) = { re := x.trig 0 0 y, im := x.trig 0 1 y } ∧ x.F 1 (circleMap 0 1 (y * (2 * Real.pi / ↑x.m))) / circleMap 0 1 (y * (2 * Real.pi / ↑x.m)) ^ x.N = { re := x.trig 1 0 y, im := x.trig 1 1 y } ∧ x.F 2 (circleMap 0 1 (y * (2 * Real.pi / ↑x.m))) = { re := x.trig 2 0 y, im := x.trig 2 1 y }
  --> ⊢ (long)
  simp only [this, Complex.sq_norm, Complex.normSq_apply, Complex.mul_re]
  --> ⊢ 0 < x.trig 0 0 y ∧ ∀ (τ : ℂ), x.trig 0 0 y * (τ.re * τ.re + τ.im * τ.im - 1) ≤ 2 * x.trig 0 1 y * τ.im → x.trig 1 0 y * τ.re - x.trig 1 1 y * τ.im ≤ x.trig 2 0 y
  exact ⟨by linear_combination (1 - θ) * a0 + θ * b0.le, fun τ hτ => by
    --> τ : ℂ;  hτ : x.trig 0 0 y * (τ.re * τ.re + τ.im * τ.im - 1) ≤ 2 * x.trig 0 1 y * τ.im
    linear_combination (1 - θ) * a τ.re τ.im + θ * b τ.re τ.im + mul_le_mul_of_nonneg_left hτ hu.le + neg_le_of_abs_le (e 2 0)⟩

namespace Eqs

variable (h : x.Eqs)
include h

theorem mk_pow (n : ℕ) : .mk (x.pow n) = (n.factorial : ℚ)⁻¹ • (X * .mk x.eps) ^ n := by
  induction n with
  --> ⊢ PowerSeries.mk (x.pow 0) = (↑(Nat.factorial 0))⁻¹ • (X * PowerSeries.mk x.eps) ^ 0
  | zero => ext; /-> ⊢ (coeff n✝) (PowerSeries.mk (x.pow 0)) = (coeff n✝) ((↑(Nat.factorial 0))⁻¹ • (X * PowerSeries.mk x.eps) ^ 0) -/ simp [h.pow 0]
  | succ n ih =>
    --> ih : PowerSeries.mk (x.pow n) = (↑n.factorial)⁻¹ • (X * PowerSeries.mk x.eps) ^ n
    --> ⊢ PowerSeries.mk (x.pow (n + 1)) = (↑(n + 1).factorial)⁻¹ • (X * PowerSeries.mk x.eps) ^ (n + 1)
    rw [n.factorial_succ, Nat.cast_mul, mul_inv, mul_smul, pow_succ', ← mul_smul_comm, ← ih, mul_assoc, mk_mul_mk]
    --> ⊢ PowerSeries.mk (x.pow (n + 1)) = (↑(n + 1))⁻¹ • (X * PowerSeries.mk (conv x.eps (x.pow n)))
    ext (_ | i) <;> simp only [coeff_smul, coeff_mk, h.pow (n + 1)] <;> simp [conv, Rat.smul_def, div_eq_inv_mul]

theorem pow_zero {n l : ℕ} (hl : l < n) : x.pow n l = 0 := by
  rw [← coeff_mk l (x.pow n), h.mk_pow, coeff_smul, mul_pow, coeff_X_pow_mul', if_neg hl.not_ge, smul_zero]

theorem Y_zero {n k i : ℕ} (hk : x.c * i + n < k) : x.Y n k i = 0 := by
  rw [h.Y, if_pos hk, x.gr.zero (by omega), ite_self]

theorem mk_Y (n k : ℕ) : PowerSeries.mk (x.Y (n + 1) k) =
    C (2 * (k + 1) : ℝ) * .mk (x.Y n (k + 1)) - C ((2 * k - 1 : ℕ) : ℝ) * .mk (x.Y n (k - 1)) := by
  ext i
  --> i : ℕ  ⊢ (coeff i) (PowerSeries.mk (x.Y (n + 1) k)) = (coeff i) (… - …)
  simp only [map_sub, coeff_C_mul, coeff_mk]
  --> ⊢ x.Y (n + 1) k i = 2 * (↑k + 1) * x.Y n (k + 1) i - ↑(2 * k - 1) * x.Y n (k - 1) i
  rw [h.Y, if_neg n.succ_ne_zero]
  --> ⊢ (if x.c * i + (n + 1) < k then 0 else 2 * (↑k + 1) * x.Y (n + 1 - 1) (k + 1) i - ↑(2 * k - 1) * x.Y (n + 1 - 1) (k - 1) i) = …
  exact ite_eq_right_iff.2 fun _ => by simp (disch := omega) [h.Y_zero]

theorem gr_hat (hx : x.Ok) : Gr x.c x.hat := by
  refine ⟨(sum_eq_single_of_mem 0 (mem_range.2 hx.1) fun n _ hn => ?_).trans ?_, fun {k i} hk =>
    sum_eq_zero fun n _ => sum_eq_zero fun l hl => mul_eq_zero.2 (.imp h.pow_zero h.Y_zero ?_)⟩
  --> n : ℕ;  x✝ : n ∈ range x.N;  hn : n ≠ 0  ⊢ conv (x.pow n) (x.Y n 0) 0 = 0
  · simp [conv, h.pow_zero (Nat.pos_of_ne_zero hn)]
  --> ⊢ conv (x.pow 0) (x.Y 0 0) 0 = 1
  · simp [conv, h.pow 0, h.Y 0, x.gr.one]
  --> k i : ℕ;  hk : x.c * i < k;  n : ℕ;  x✝ : n ∈ range x.N;  l : ℕ;  hl : l ∈ range (i + 1)
  --> ⊢ l < n ∨ x.c * (i - l) + n < k
  obtain ⟨m, rfl⟩ := Nat.exists_eq_add_of_le (mem_range_succ_iff.1 hl)
  --> m : ℕ;  hk : x.c * (l + m) < k;  hl : l ∈ range (l + m + 1)  ⊢ l < n ∨ x.c * (l + m - l) + n < k
  have := Nat.le_mul_of_pos_left l hx.2.1
  --> this : l ≤ x.c * l
  rw [mul_add] at hk
  --> hk : x.c * l + x.c * m < k
  rw [Nat.add_sub_cancel_left]; /-> ⊢ l < n ∨ x.c * m + n < k -/ omega

theorem exists_refl (hx : x.Ok) : ∃ D u, IsUnit u ∧ Gr x.c D ∧ (∀ k, PowerSeries.mk (D k) = u * .mk (x.hat k)) ∧
    Refl (fun j => PowerSeries.mk (x.inv · j)) fun k => .mk (D k) := by
  have h1 := h.gr_hat hx
  --> h1 : Gr x.c x.hat
  obtain ⟨u, hu⟩ := (isUnit_iff_constantCoeff (φ := .mk (x.hat 0))).2 (by simp [h1.one]) |>.exists_left_inv
  --> u : ℝ⟦X⟧;  hu : u * PowerSeries.mk (x.hat 0) = 1
  obtain ⟨u, rfl⟩ : ∃ v, .mk v = u := ⟨(coeff · u), by ext; /-> n✝ : ℕ  ⊢ (coeff n✝) (PowerSeries.mk fun x => (coeff x) u) = (coeff n✝) u -/ simp⟩
  refine ⟨fun k => conv u (x.hat k), _, .of_mul_eq_one _ hu, ⟨by simpa [mk_mul_mk] using congrArg (coeff 0) hu, fun hk =>
    sum_eq_zero fun _ _ => mul_eq_zero_of_right _ (h1.zero (hk.trans_le' (by gcongr; /-> k✝ i✝ : ℕ;  hk : x.c * i✝ < k✝;  x✝¹ : ℕ;  x✝ : x✝¹ ∈ range (i✝ + 1)  ⊢ i✝ - x✝¹ ≤ i✝ -/ omega)))⟩,
    fun _ => (mk_mul_mk _ _).symm, mk_mul_mk _ _ ▸ hu, fun k => ?_⟩
  --> k : ℕ
  --> ⊢ num (fun k => PowerSeries.mk ((fun k => conv u (x.hat k)) k)) k = ∑ j ∈ range (k + 1), den (fun k => PowerSeries.mk ((fun k => conv u (x.hat k)) k)) j * PowerSeries.mk fun x_1 => x.inv x_1 (k - j)
  suffices C (-2 * (k + 1) : ℝ) * .mk (x.hat (k + 1)) =
      ∑ j ∈ range (k + 1), C (2 * j + 1 : ℝ) * (.mk (x.hat j) * .mk (x.inv · (k - j))) by
    --> this : C (-2 * (↑k + 1)) * PowerSeries.mk (x.hat (k + 1)) = ∑ j ∈ range (k + 1), C (2 * ↑j + 1) * (PowerSeries.mk (x.hat j) * PowerSeries.mk fun x_1 => x.inv x_1 (k - j))
    simp only [map_mul, map_add, map_neg, map_ofNat, map_natCast, map_one, mul_assoc] at this
    --> this : -2 * ((↑k + 1) * PowerSeries.mk (x.hat (k + 1))) = ∑ x_1 ∈ range (k + 1), (2 * ↑x_1 + 1) * (PowerSeries.mk (x.hat x_1) * PowerSeries.mk fun x_2 => x.inv x_2 (k - x_1))
    simp only [num, den, ← mk_mul_mk, mul_left_comm _ (PowerSeries.mk u), mul_assoc, this, mul_sum]
  ext i
  --> i : ℕ
  --> ⊢ (coeff i) (C (-2 * (↑k + 1)) * PowerSeries.mk (x.hat (k + 1))) = (coeff i) (∑ j ∈ range (k + 1), …)
  simp only [map_sum, coeff_C_mul, mk_mul_mk, coeff_mk]
  --> ⊢ -2 * (↑k + 1) * x.hat (k + 1) i = ∑ x_1 ∈ range (k + 1), (2 * ↑x_1 + 1) * conv (x.hat x_1) (fun x_2 => x.inv x_2 (k - x_1)) i
  by_cases hk : x.c * i ≤ k
  --> hk : x.c * i ≤ k
  · rw [h1.zero (by omega), mul_zero, sum_eq_zero]
    --> ⊢ ∀ x_1 ∈ range (k + 1), (2 * ↑x_1 + 1) * conv (x.hat x_1) (fun x_2 => x.inv x_2 (k - x_1)) i = 0
    refine fun j hj => mul_eq_zero_of_right _ (sum_eq_zero fun l hl =>
      mul_eq_zero.2 (.imp h1.zero (fun h' => (h.inv _ _).trans (if_pos (.inr h'))) ?_))
    --> j : ℕ;  hj : j ∈ range (k + 1);  l : ℕ;  hl : l ∈ range (i + 1)
    --> ⊢ x.c * l < j ∨ x.c * (i - l) ≤ k - j
    obtain ⟨m, rfl⟩ := Nat.exists_eq_add_of_le (mem_range_succ_iff.1 hl)
    --> m : ℕ;  hk : x.c * (l + m) ≤ k;  hl : l ∈ range (l + m + 1)
    --> ⊢ x.c * l < j ∨ x.c * (l + m - l) ≤ k - j
    rw [mul_add] at hk
    --> hk : x.c * l + x.c * m ≤ k
    rw [Nat.add_sub_cancel_left]; /-> ⊢ x.c * l < j ∨ x.c * m ≤ k - j -/ omega
  --> hk : ¬x.c * i ≤ k
  · simp [conv, sum_range_succ' _ i, mul_add (2 * _ + 1 : ℝ), sum_add_distrib, h1.const, h.inv i k, hk,
      right_ne_zero_of_mul (not_le.1 hk).ne_zero]

theorem regauge (hx : x.Ok) {D : ℕ → ℕ → ℝ} {u : ℝ⟦X⟧} (hu : IsUnit u) (hG : Gr x.c D)
    (hD : ∀ k, .mk (D k) = u * .mk (x.hat k)) {E : Type*} [Fintype E] [DecidableEq E] {P : Matrix E E ℝ} (hP : IsProj P)
    {v : E → ℝ} (hv : P.mulVec v = v) : X ^ x.N ∣
      .mk (x.pol 0) * (C (∑ e, v e ^ 2) + C 2 * two (fun e g => C (reflM P e g)) (vtx (x.c * x.N) D) univ (C ∘ v) (C ∘ v)) -
        (C (∑ e, v e ^ 2) + C 2 * two (fun e g => C (reflM P e g)) (vtx (x.c * x.N) x.D) univ (C ∘ v) (C ∘ v)) := by
  obtain ⟨R, _, _, π, hπ⟩ : ∃ (R : Type) (_ : CommRing R) (_ : Algebra ℚ R) (π : ℝ⟦X⟧ →+* R),
    ∀ p, π p = 0 ↔ X ^ x.N ∣ p := ⟨_, _, by infer_instance, _, Ideal.Quotient.eq_zero_iff_dvd _⟩
  --> R : Type;  w✝¹ : CommRing R;  w✝ : Algebra ℚ R;  π : ℝ⟦X⟧ →+* R
  --> hπ : ∀ (p : ℝ⟦X⟧), π p = 0 ↔ X ^ x.N ∣ p
  obtain ⟨ε, hε, h1⟩ : ∃ ε : R, ε ^ x.N = 0 ∧ ∀ n, (n.factorial : ℚ)⁻¹ • ε ^ n = π (.mk (x.pow n)) :=
    ⟨π (X * .mk x.eps), by rw [← map_pow, hπ, mul_pow]; simp, fun n => by rw [h.mk_pow, map_rat_smul, map_pow]⟩
  have h2 (n) : IsV (dil^[n] ((vtx (x.c * x.N) x.D).map π)) fun k => π (.mk (x.Y n k)) := by
    induction n with
    --> ⊢ IsV ((⇑dil)^[0] (Polynomial.map π (vtx (x.c * x.N) x.D))) fun k => π (PowerSeries.mk (x.Y 0 k))
    | zero => exact funext₂ (h.Y 0) ▸ x.gr.isV hπ
    --> ih : IsV ((⇑dil)^[n] (Polynomial.map π (vtx (x.c * x.N) x.D))) fun k => π (PowerSeries.mk (x.Y n k))
    --> ⊢ IsV ((⇑dil)^[n + 1] (Polynomial.map π (vtx (x.c * x.N) x.D))) fun k => π (PowerSeries.mk (x.Y (n + 1) k))
    | succ n ih => rw [Function.iterate_succ_apply']; /-> ⊢ IsV (dil ((⇑dil)^[n] (Polynomial.map π (vtx (x.c * x.N) x.D)))) fun k => π (PowerSeries.mk (x.Y (n + 1) k)) -/ simpa [h.mk_Y, map_ofNat] using ih.dil
  have h3 : (vtx (x.c * x.N) D).map π = π u • IsNilpotent.exp (ε • dil (R := R)) ((vtx (x.c * x.N) x.D).map π) := by
    ext j
    --> j : ℕ  ⊢ (Polynomial.map π (vtx (x.c * x.N) D)).coeff j = (π u • …).coeff j
    simp only [exp_apply hε, h1, Polynomial.coeff_smul, Polynomial.finsetSum_coeff, smul_eq_mul]
    --> ⊢ … = π u * ∑ x_1 ∈ range x.N, π (PowerSeries.mk (x.pow x_1)) * ((⇑dil)^[x_1] …).coeff j
    obtain ⟨k, rfl | rfl⟩ := j.even_or_odd'
    --> k : ℕ  ⊢ … (2 * k) = π u * ∑ x_1 ∈ range x.N, π (PowerSeries.mk (x.pow x_1)) * … (2 * k)
    · refine ((Nat.cast_ne_zero.2 (odf_pos k).ne').isUnit.map (algebraMap ℚ R)).mul_left_cancel ?_
      --> ⊢ (algebraMap ℚ R) ↑(odf k) * … = (algebraMap ℚ R) ↑(odf k) * (π u * …)
      rw [map_natCast, (hG.isV hπ k).1, mul_left_comm, mul_sum]
      --> ⊢ (fun k => π (PowerSeries.mk (D k))) k = π u * ∑ i ∈ range x.N, ↑(odf k) * (π (PowerSeries.mk (x.pow i)) * ((⇑dil)^[i] …).coeff (2 * k))
      simp only [mul_left_comm (odf k : R), (h2 _ k).1, ← map_mul, ← map_sum, hD, mk_mul_mk]
      --> ⊢ π (u * PowerSeries.mk (x.hat k)) = π (u * ∑ x_1 ∈ range x.N, PowerSeries.mk (conv (x.pow x_1) (x.Y x_1 k)))
      congr 2; ext; /-> ⊢ (coeff n✝) (PowerSeries.mk (x.hat k)) = (coeff n✝) (∑ x_1 ∈ range x.N, …) -/ simp [hat]
    --> k : ℕ  ⊢ … (2 * k + 1) = π u * ∑ x_1 ∈ range x.N, π (PowerSeries.mk (x.pow x_1)) * … (2 * k + 1)
    · simp only [(hG.isV hπ k).2, (h2 _ k).2, mul_zero, sum_const_zero]
  have h4 : π (.mk (x.pol 0)) = IsNilpotent.exp (4 * ε) := by
    rw [IsNilpotent.exp_eq_sum (k := x.N) (by simp [mul_pow, hε])]
    --> ⊢ π (PowerSeries.mk (x.pol 0)) = ∑ i ∈ range x.N, (↑i.factorial)⁻¹ • (4 * ε) ^ i
    simp only [mul_pow, ← mul_smul_comm, h1]
    --> ⊢ π (PowerSeries.mk (x.pol 0)) = ∑ x_1 ∈ range x.N, 4 ^ x_1 * π (PowerSeries.mk (x.pow x_1))
    refine .trans (b := π (∑ n ∈ range x.N, C (4 ^ n) * .mk (x.pow n))) ?_ (by simp [map_ofNat])
    --> ⊢ π (PowerSeries.mk (x.pol 0)) = π (∑ n ∈ range x.N, C (4 ^ n) * PowerSeries.mk (x.pow n))
    rw [← sub_eq_zero, ← map_sub, hπ, X_pow_dvd_iff]
    --> ⊢ ∀ m < x.N, (coeff m) (PowerSeries.mk (x.pol 0) - ∑ n ∈ range x.N, C (4 ^ n) * PowerSeries.mk (x.pow n)) = 0
    exact fun i hi => by simp [-map_pow, pol, hi, hi.trans_le hx.2.2.2.2.1]
  have hK := reflM_symm hP
  --> hK : ∀ (e f : E), reflM P e f = reflM P f e
  have hK' (e g) := congrArg (fun r => π (C r)) (hK e g)
  --> hK' : ∀ (e g : E), π (C (reflM P e g)) = π (C (reflM P g e))
  obtain ⟨g, hg⟩ := dvd_gauss_vert (Λ := univ) (z := π X) (f := (vtx (x.c * x.N) x.D).map π) hK'
    (by simpa using Polynomial.map_dvd π (dvd_vtx x.gr.const))
  --> g : R
  --> hg : (gauss fun e f => π (C (reflM P e f))) (vert (Polynomial.map π (vtx (x.c * x.N) x.D)) univ) - 1 = π X * g
  simp only [← hπ, map_sub, sub_eq_zero, map_mul, map_add, map_sum, map_pow, map_ofNat, h3, h4,
    map_two_C (dvd_vtx hG.const) hK vtx_even, map_two_C (dvd_vtx x.gr.const) hK vtx_even]
  --> ⊢ IsNilpotent.exp (4 * ε) * (∑ x, π (C (v x)) ^ 2 + 2 * two (fun e g => π (C (reflM P e g))) (π u • (IsNilpotent.exp (ε • dil)) (Polynomial.map π (vtx (x.c * x.N) x.D))) univ (⇑π ∘ ⇑C ∘ v) (⇑π ∘ ⇑C ∘ v)) = ∑ x, π (C (v x)) ^ 2 + 2 * two (fun e g => π (C (reflM P e g))) (Polynomial.map π (vtx (x.c * x.N) x.D)) univ (⇑π ∘ ⇑C ∘ v) (⇑π ∘ ⇑C ∘ v)
  refine two_exp ⟨_, hε⟩ hK' (fun f g => ?_) (fun f => ?_) (eq_add_of_sub_eq hg ▸
    ((Commute.all _ g).isNilpotent_mul_right ⟨_, map_pow π _ _ ▸ (hπ _).2 dvd_rfl⟩).isUnit_add_one) (hu.map π) <;>
    simp only [← map_mul, ← map_sum, sum_reflM]
  --> hg : (gauss fun e f => π (C (reflM P e f))) (vert (Polynomial.map π (vtx (x.c * x.N) x.D)) univ) - 1 = π X * g✝
  --> f g : E  ⊢ π (C (2 * P.mulVec (fun f => reflM P f g) f - reflM P f g)) = if f = g then 1 else 0
  · rw [show P.mulVec (reflM P · g) f = P f g by
      simp [Matrix.mulVec, dotProduct, reflM, mul_sub, mul_left_comm _ (2 : ℝ), ← mul_sum, hP.sum_mul]; /-> ⊢ 2 * P f g - P f g = P f g -/ ring]
    --> ⊢ π (C (2 * P f g - reflM P f g)) = if f = g then 1 else 0
    simp [reflM]
  --> f : E  ⊢ π (C (2 * P.mulVec v f - v f)) = π (C (v f))
  · simp [hv, two_mul]

theorem bound (h1 : x.data.Ok) (hx : x.Ok) :
    Bound (vtx (x.c * x.N) x.D) x.N (x.val 0 * x.a) (x.val 1) (x.ρ ^ x.N * x.val 2) x.w := by
  obtain ⟨D, u, hu, hG, h2, h3⟩ := h.exists_refl hx
  --> D : ℕ → ℕ → ℝ;  u : ℝ⟦X⟧;  hu : IsUnit u;  hG : Gr x.c D
  --> h2 : ∀ (k : ℕ), PowerSeries.mk (D k) = u * PowerSeries.mk (x.hat k)
  --> h3 : Refl (fun j => PowerSeries.mk fun x_1 => x.inv x_1 j) fun k => PowerSeries.mk (D k)
  obtain ⟨hN, -, hI, hJ, hL, -⟩ := id hx
  --> hN : 0 < x.N;  hI : x.N ≤ x.I;  hJ : x.c * x.N ≤ x.J;  hL : x.N ≤ x.L
  have hD : Disc x.a x.ρ x.N D := h1.disc hI hG (fun i (hi : i < x.N) => funext fun j => by
    --> i : ℕ;  hi : i < x.N;  j : ℕ  ⊢ x.inv i j = x.data.coef i j
    have := Nat.mul_le_mul_left x.c hi.le
    --> this : x.c * i ≤ x.c * x.N
    simpa [Data.coef, data, hi] using fun _ : x.J ≤ j => (h.inv i j).trans (if_pos (by omega))) h3
  refine ⟨sSup ((fun z => 1 + |2 * (x.F 0 z).im / (x.F 0 z).re|) '' Metric.closedBall 0 1), ?_⟩
  intro E S K _ _ _ _ P c v H hv hH h0
  --> E S K : Type;  P : Matrix E E ℝ;  c : Coords P S K;  v : E → ℝ;  H : ℝ;  hv : P.mulVec v = v
  --> hH : ∑ e, v e ^ 2 = H;  h0 : 0 < H
  --> ⊢ ∃ τ, X ^ x.N ∣ (1 - τ) * (C H + two (fun e g => C (reflM P e g)) (vtx (x.c * x.N) x.D) univ (⇑C ∘ v) (⇑C ∘ v)) - C H ∧ x.val 1 * ((x.val 0 * x.a * c.gibbs.ex (lin v ^ 2) - H) / (x.val 0 * x.a * c.gibbs.ex (lin v ^ 2) + H)) ≤ ∑ n ∈ range x.N, (coeff n) τ * x.w n + x.ρ ^ x.N * x.val 2 ∧ ∀ n < x.N, |(coeff n) τ| ≤ sSup ((fun z => 1 + |2 * (x.F 0 z).im / (x.F 0 z).re|) '' Metric.closedBall 0 1)
  have h4 := h.regauge hx hu hG h2 c.isProj hv
  --> h4 : X ^ x.N ∣ PowerSeries.mk (x.pol 0) * (C (∑ e, v e ^ 2) + C 2 * two (fun e g => C (reflM P e g)) (vtx (x.c * x.N) D) univ (⇑C ∘ v) (⇑C ∘ v)) - (C (∑ e, v e ^ 2) + C 2 * two (fun e g => C (reflM P e g)) (vtx (x.c * x.N) x.D) univ (⇑C ∘ v) (⇑C ∘ v))
  have h5 := hD.jet (hG.high _) c hv
  --> h5 : Jet (fun x => 0 ≤ x.re) x.N x.ρ (C (∑ e, v e ^ 2) + C 2 * twoLeg (x.c * x.N) D (reflM P) v) (x.a * c.gibbs.ex (lin v ^ 2))
  have h6 := hD.constantCoeff_twoLeg (B := x.c * x.N) (P := reflM P) (h := v)
  --> h6 : constantCoeff (twoLeg (x.c * x.N) D (reflM P) v) = 0
  rw [show two (fun e g => C (reflM P e g)) _ _ _ _ = _ from (twoLeg_eq (reflM_symm c.isProj) v).symm] at h4
  --> h4 : X ^ x.N ∣ PowerSeries.mk (x.pol 0) * (C (∑ e, v e ^ 2) + C 2 * twoLeg (x.c * x.N) D (reflM P) v) - …
  rw [hH] at h4 h5
  --> h4 : X ^ x.N ∣ PowerSeries.mk (x.pol 0) * (C H + …) - (C H + …)
  --> h5 : Jet (fun x => 0 ≤ x.re) x.N x.ρ (C H + C 2 * twoLeg (x.c * x.N) D (reflM P) v) (x.a * c.gibbs.ex (lin v ^ 2))
  generalize twoLeg _ D _ v = T at h4 h5 h6
  --> T : ℝ⟦X⟧;  h4 : X ^ x.N ∣ PowerSeries.mk (x.pol 0) * (C H + C 2 * T) - …
  --> h5 : Jet (fun x => 0 ≤ x.re) x.N x.ρ (C H + C 2 * T) (x.a * c.gibbs.ex (lin v ^ 2))
  --> h6 : constantCoeff T = 0
  have h7 : coeff 0 (.mk (x.pol 0) * (C H + C 2 * T) + C H) ≠ 0 := by
    have (n : ℕ) : x.pow n 0 = if n = 0 then 1 else 0 := by rw [h.pow]; /-> ⊢ (if n = 0 then ↑(if 0 = 0 then 1 else 0) else (∑ l ∈ range 0, x.eps l * x.pow (n - 1) (0 - 1 - l)) / ↑n) = if n = 0 then 1 else 0 -/ simp
    simp [h6, pol, hN, hN.trans_le hL, this, h0.ne']
  obtain ⟨τ, hτ⟩ := exists_eq_mul_left_of_dvd ((isUnit_iff_constantCoeff.2
    (coeff_zero_eq_constantCoeff_apply (R := ℝ) _ ▸ h7.isUnit)).dvd (a := .mk (x.pol 0) * (C H + C 2 * T) - C H))
  --> τ : ℝ⟦X⟧
  --> hτ : PowerSeries.mk (x.pol 0) * (C H + C 2 * T) - C H = τ * (PowerSeries.mk (x.pol 0) * (C H + C 2 * T) + C H)
  refine ⟨τ, ?_, (h5.dual (mul_nonneg hD.pos.le (c.gibbs.ex_sq_nonneg _)) h0 (c := fun t => .mk (x.pol t)) (y := x.val)
    (fun t => ⟨(Pol.of_zero (c := x.pol t) fun k hk => if_neg hk.not_gt).2, by fun_prop⟩) hx.dual
    (by simp [val]) hτ.symm h7).imp_left fun h => ?_⟩
  --> ⊢ X ^ x.N ∣ (1 - τ) * (C H + two (fun e g => C (reflM P e g)) (vtx (x.c * x.N) x.D) univ (⇑C ∘ v) (⇑C ∘ v)) - C H
  · rw [← ((two_ne_zero' ℝ).isUnit.map C).dvd_mul_left]
    --> ⊢ X ^ x.N ∣ C 2 * (… - C H)
    exact (h4.mul_left (τ - 1)).trans (dvd_of_eq (by simp only [map_ofNat] at hτ ⊢; /-> hτ : PowerSeries.mk (x.pol 0) * (C H + 2 * T) - C H = τ * (PowerSeries.mk (x.pol 0) * (C H + 2 * T) + C H)  ⊢ (τ - 1) * (PowerSeries.mk (x.pol 0) * (C H + 2 * T) - (C H + 2 * …)) = 2 * ((1 - τ) * (C H + two (fun e g => C (reflM P e g)) (vtx (x.c * x.N) x.D) univ (⇑C ∘ v) (⇑C ∘ v)) - C H) -/ linear_combination -hτ))
  --> h : x.val 1 * ((x.val 0 * (x.a * c.gibbs.ex (lin v ^ 2)) - H) / (x.val 0 * (x.a * c.gibbs.ex (lin v ^ 2)) + H)) ≤ ∑ n ∈ range x.N, (coeff n) (τ * PowerSeries.mk (x.pol 1)) * (x.ρ ^ n - x.ρ ^ (x.N + (x.N - n))) + x.ρ ^ x.N * x.val 2
  --> ⊢ x.val 1 * ((x.val 0 * x.a * c.gibbs.ex (lin v ^ 2) - H) / (x.val 0 * x.a * c.gibbs.ex (lin v ^ 2) + H)) ≤ ∑ n ∈ range x.N, (coeff n) τ * x.w n + x.ρ ^ x.N * x.val 2
  · simp only [coeff_mul, Nat.sum_antidiagonal_eq_sum_range_succ_mk, sum_mul, coeff_mk] at h
    --> h : … ≤ ∑ x_1 ∈ range x.N, ∑ i ∈ range x_1.succ, (coeff i) τ * x.pol 1 (x_1 - i) * (x.ρ ^ x_1 - x.ρ ^ (x.N + (x.N - x_1))) + x.ρ ^ x.N * x.val 2
    simp only [w, mul_sum, ← sum_range_diag_flip, mul_assoc] at h ⊢
    --> h : … ≤ ∑ x_1 ∈ range x.N, ∑ x_2 ∈ range x_1.succ, (coeff x_2) τ * (x.pol 1 (x_1 - x_2) * …) + x.ρ ^ x.N * x.val 2
    --> ⊢ x.val 1 * ((x.val 0 * (x.a * c.gibbs.ex (lin v ^ 2)) - H) / (x.val 0 * (x.a * c.gibbs.ex (lin v ^ 2)) + H)) ≤ ∑ m ∈ range x.N, ∑ k ∈ range (m + 1), (coeff k) τ * (x.pol 1 (m - k) * (x.ρ ^ (k + (m - k)) - x.ρ ^ (x.N + (x.N - (k + (m - k)))))) + x.ρ ^ x.N * x.val 2
    exact h.trans_eq (congrArg₂ _ (sum_congr rfl fun n _ => sum_congr rfl fun i hi => by
      --> n : ℕ;  x✝ : n ∈ range x.N;  i : ℕ;  hi : i ∈ range (n + 1)
      --> ⊢ (coeff i) τ * (x.pol 1 (n - i) * (x.ρ ^ n - x.ρ ^ (x.N + (x.N - n)))) = (coeff i) τ * (x.pol 1 (n - i) * (x.ρ ^ (i + (n - i)) - x.ρ ^ (x.N + (x.N - (i + (n - i))))))
      rw [Nat.add_sub_cancel' (mem_range_succ_iff.1 hi)]) rfl)

end Eqs

end Cert

end

end LY
end

section -- LY.Glue
/-! The whole Lee–Yang reduction. -/

namespace LY

open Numerics Filter Finset PowerSeries

set_option maxHeartbeats 200000

noncomputable def lyCert (s : ℕ) : Cert := ⟨lyA, lyRho, lyDelta, lyTop, lyN, lyC, lyI, lyJ, lyGrid, lyLen, lyFine, lyVertex, lyRaw,
  fun t k => if t = 1 ∧ k < lyN then (-1) ^ s * lyHead k else lyDual s t k, lyPow, lyInv, lyEps, lyDil⟩

theorem lyGr : Gr lyC lyD := (lyCert 0).gr

/-- What remains to be shown about the finite Wick sums, for the bound `b` on side `s`. -/
def Goal (s : ℕ) (b : ℝ) : Prop :=
  ∀ᶠ r in atTop, ∃ᶠ Λ in atTop, (-1) ^ s * ∑ n ∈ range lyN, H.wT n * coeff n (twoZ C (1 + H.vx) r Λ 0) ≤ lyCut s b

theorem map_vtx : (vtx (lyC * lyN) lyD).map (rescale lyRho) = 1 + H.vx := by
  have h (n) : ∏ k ∈ range n, (2 * k + 1 : ℝ) = odf n := by induction n <;> simp [prod_range_succ_comm, odf, *]
  ext d i
  --> d i : ℕ
  --> ⊢ (coeff i) ((Polynomial.map (rescale lyRho) (vtx (lyC * lyN) lyD)).coeff d) = (coeff i) ((1 + H.vx).coeff d)
  simp only [Polynomial.coeff_map, vtx, Polynomial.finsetSum_coeff, Polynomial.coeff_C_mul_X_pow]
  --> ⊢ (coeff i) ((rescale lyRho) (∑ x ∈ range (lyC * lyN + 1), if d = 2 * x then C (↑(odf x))⁻¹ * PowerSeries.mk (lyD x) else 0)) = (coeff i) ((1 + H.vx).coeff d)
  obtain ⟨k, rfl | rfl⟩ := d.even_or_odd'
  swap; /-> k : ℕ  ⊢ (coeff i) ((rescale lyRho) (∑ x ∈ range (lyC * lyN + 1), if 2 * k + 1 = 2 * x then … else 0)) = (coeff i) ((1 + H.vx).coeff (2 * k + 1)) -/ · simp [Nat.two_mul_ne_two_mul_add_one.symm, Polynomial.coeff_one, hG]
  --> k : ℕ
  --> ⊢ (coeff i) ((rescale lyRho) (∑ x ∈ range (lyC * lyN + 1), if 2 * k = 2 * x then … else 0)) = (coeff i) ((1 + H.vx).coeff (2 * k))
  obtain rfl | hk := k.eq_zero_or_pos
  --> ⊢ (coeff i) ((rescale lyRho) (∑ x ∈ range (lyC * lyN + 1), if 2 * 0 = 2 * x then … else 0)) = (coeff i) ((1 + H.vx).coeff (2 * 0))
  · cases i <;> simp [hG, lyD, odf]
  --> hk : k > 0
  by_cases h1 : k ≤ lyC * lyN <;> simp [-map_mul, Polynomial.coeff_one, hG, hk, hk.ne', h1, h]
  --> h1 : k ≤ lyC * lyN  ⊢ lyRho ^ i * ((↑(odf k))⁻¹ * lyD k i) = lyD k i * lyRho ^ i / ↑(odf k)
  · ring
  --> h1 : ¬k ≤ lyC * lyN  ⊢ 0 = lyD k i * lyRho ^ i / ↑(odf k)
  · rw [lyD, if_neg fun h => h1 (h.2.2.trans (Nat.mul_le_mul_left _ h.1.le))]; /-> ⊢ 0 = ↑(if k + i = 0 then 1 else 0) * lyRho ^ i / ↑(odf k) -/ simp [hk.ne']

def Digit (n : ℕ) (x : ℝ) : Prop := n ≤ 2 ^ 28 ∧ |n / 2 ^ 27 - 1 - x| ≤ 1 / 2 ^ 28 ∧ |x| ≤ 1

theorem Digit.mul {m n x y} (h : Digit m x) (k : Digit n y) :
    |(m / 2 ^ 27 - 1) * (n / 2 ^ 27 - 1 : ℝ)| ≤ 1 ∧ |(m / 2 ^ 27 - 1) * (n / 2 ^ 27 - 1 - y) + (m / 2 ^ 27 - 1 - x) * y| ≤ 1 / 2 ^ 27 := by
  have a {n : ℕ} (h : n ≤ 2 ^ 28) : |(n / 2 ^ 27 - 1 : ℝ)| ≤ 1 := by rify at h; /-> h : ↑n ≤ 2 ^ 28 -/ exact abs_le.2 ⟨by linarith [n.cast_nonneg (α := ℝ)], by linarith⟩
  exact ⟨by grw [abs_mul, a h.1, a k.1, one_mul], by grw [abs_add_le, abs_mul, abs_mul, a h.1, h.2.1, k.2.1, k.2.2]; /-> ⊢ 1 * (1 / 2 ^ 28) + 1 / 2 ^ 28 * 1 ≤ 1 / 2 ^ 27 -/ norm_num⟩

theorem digit_lyPair {x y : ℝ} (hx : |x| ≤ 1) (hy : |y| ≤ 1) : Digit (lyPair x y % 536870912) x ∧ Digit (lyPair x y / 536870912 % 536870912) y := by
  have h {x : ℝ} (h : |x| ≤ 1) : Digit (hFloor ((1 + x) * 134217728 + 0.5) 29) x := by
    have := abs_le.1 h
    --> this : -1 ≤ x ∧ x ≤ 1
    rw [H.hFloor_eq]; generalize e : ⌊(_ : ℝ)⌋₊ = n
    --> n : ℕ;  e : ⌊(1 + x) * 134217728 + 0.5⌋₊ = n  ⊢ Digit (min n (2 ^ 29 - 1)) x
    rw [Nat.floor_eq_iff (by linarith)] at e
    --> e : ↑n ≤ (1 + x) * 134217728 + 0.5 ∧ (1 + x) * 134217728 + 0.5 < ↑n + 1
    have l : n < 2 ^ 28 + 1 := by rify; /-> ⊢ ↑n < 2 ^ 28 + 1 -/ linarith
    rw [min_eq_left (by omega)]
    --> ⊢ Digit n x
    exact ⟨by omega, abs_le.2 ⟨by linarith, by linarith⟩, h⟩
  have := (h hx).1; have := (h hy).1
  --> this✝ : hFloor ((1 + x) * 134217728 + 0.5) 29 ≤ 2 ^ 28
  --> this : hFloor ((1 + y) * 134217728 + 0.5) 29 ≤ 2 ^ 28
  convert And.intro (h hx) (h hy) using 2 <;> rw [lyPair] <;> omega

theorem le_lyDot {k l : ℕ} (c s : ℕ → ℝ) (h : ∀ i < lyI, (|lyRe k i| ≤ 1 ∧ |lyIm k i| ≤ 1) ∧ |c i| ≤ 1 ∧ |s i| ≤ 1 ∧ lyCol (i + lyI * l) = lyPair (c i) (s i)) :
    |∑ i ∈ range lyI, (lyRe k i * c i + lyIm k i * s i)| ≤ lyDot k l / 2 ^ 29 := by
  have a i (hi : i ∈ range lyI) : |lyMul (lyRow (i + lyI * k)) (lyCol (i + lyI * l)) - 2 ^ 55 - 2 ^ 54 * (lyRe k i * c i + lyIm k i * s i)| ≤ 2 ^ 28 := by
    rw [mem_range] at hi
    --> hi : i < lyI
    obtain ⟨a, b, d, e⟩ := h i hi
    --> a : |lyRe k i| ≤ 1 ∧ |lyIm k i| ≤ 1;  b : |c i| ≤ 1;  d : |s i| ≤ 1
    --> e : lyCol (i + lyI * l) = lyPair (c i) (s i)
    replace a := digit_lyPair a.1 a.2; replace b := digit_lyPair b d; replace a := And.intro (a.1.mul b.1) (a.2.mul b.2)
    --> b : Digit (lyPair (c i) (s i) % 536870912) (c i) ∧ Digit (lyPair (c i) (s i) / 536870912 % 536870912) (s i)
    simp only [lyMul, lyRow, e, (Nat.div_mod_unique hi.pos).2 ⟨rfl, hi⟩, abs_le] at a ⊢
    rw [Nat.cast_sub (Nat.cast_le (α := ℝ).1 (by push_cast; linarith))]; push_cast; constructor <;> linarith
  replace a := (abs_sum_le_sum_abs ..).trans (sum_le_sum a)
  --> a : |∑ i ∈ range lyI, (… - …)| ≤ ∑ i ∈ range lyI, 2 ^ 28
  simp only [lyDot, sum_sub_distrib, ← mul_sum, ← Nat.cast_sum, sum_const, card_range, nsmul_eq_mul, abs_le] at a ⊢
  --> a : -(↑lyI * 2 ^ 28) ≤ ↑(∑ x ∈ range lyI, lyMul (lyRow (x + lyI * k)) (lyCol (x + lyI * l))) - ↑lyI * 2 ^ 55 - 2 ^ 54 * ∑ i ∈ range lyI, (lyRe k i * c i + lyIm k i * s i) ∧ ↑(∑ x ∈ range lyI, lyMul (lyRow (x + lyI * k)) (lyCol (x + lyI * l))) - ↑lyI * 2 ^ 55 - 2 ^ 54 * ∑ i ∈ range lyI, (lyRe k i * c i + lyIm k i * s i) ≤ ↑lyI * 2 ^ 28
  --> ⊢ (long)
  generalize (Finset.sum .. : ℕ) = S at a ⊢; generalize e : _ + 1 = D
  --> S : ℕ;  a : -(↑lyI * 2 ^ 28) ≤ ↑S - ↑lyI * 2 ^ 55 - … ∧ ↑S - ↑lyI * 2 ^ 55 - … ≤ ↑lyI * 2 ^ 28;  D : ℕ
  --> e : max (S - 36028797018963968 * lyI) (36028797018963968 * lyI - S) / 33554432 + 8 * lyI + 1 = D
  --> ⊢ -(↑D / 2 ^ 29) ≤ … ∧ ∑ i ∈ range lyI, (lyRe k i * c i + lyIm k i * s i) ≤ ↑D / 2 ^ 29
  have : S ≤ 2 ^ 55 * lyI + 2 ^ 25 * (D - 8 * lyI) ∧ 2 ^ 55 * lyI ≤ S + 2 ^ 25 * (D - 8 * lyI) := by omega
  rify [show 8 * lyI ≤ D by omega] at this; /-> this : ↑S ≤ 2 ^ 55 * ↑lyI + 2 ^ 25 * (↑D - 8 * ↑lyI) ∧ 2 ^ 55 * ↑lyI ≤ ↑S + 2 ^ 25 * (↑D - 8 * ↑lyI) -/ constructor <;> linarith

theorem le_lyRoof {k l : ℕ} (h0 : 0 ≤ lyRoof k) (h1 : ∀ i < lyI, |lyRe k i| ≤ 1 ∧ |lyIm k i| ≤ 1)
    (h2 : (lyDot k (2 * l) ^ 2 + lyDot k (2 * l + 1) ^ 2 : ℕ) ≤ lyMax k) {x y : ℝ}
    (hx : x = ∑ i ∈ range lyI, (lyRe k i * lyCos (4 * l * i) - lyIm k i * lySin (4 * l * i)))
    (hy : y = ∑ i ∈ range lyI, (lyRe k i * lySin (4 * l * i) + lyIm k i * lyCos (4 * l * i))) : √(x ^ 2 + y ^ 2) ≤ lyRoof k := by
  have b j : |lyCos j| ≤ 1 ∧ |lySin j| ≤ 1 := ⟨Real.abs_cos_le_one _, Real.abs_sin_le_one _⟩
  rw [Real.sqrt_le_left h0, ← sq_abs x, ← sq_abs y]; simp only [hx, hy, sub_eq_add_neg, ← mul_neg]
  --> ⊢ |∑ x ∈ range lyI, (lyRe k x * lyCos (4 * l * x) + lyIm k x * -lySin (4 * l * x))| ^ 2 + |∑ i ∈ range lyI, (lyRe k i * lySin (4 * l * i) + lyIm k i * lyCos (4 * l * i))| ^ 2 ≤ lyRoof k ^ 2
  grw [le_lyDot (l := 2 * l), le_lyDot (l := 2 * l + 1)]
  --> ⊢ (↑(lyDot k (2 * l)) / 2 ^ 29) ^ 2 + (↑(lyDot k (2 * l + 1)) / 2 ^ 29) ^ 2 ≤ lyRoof k ^ 2
  · push_cast [lyMax] at h2; /-> h2 : ↑(lyDot k (2 * l)) ^ 2 + ↑(lyDot k (2 * l + 1)) ^ 2 ≤ (536870912 * lyRoof k) ^ 2 -/ linarith
  --> ⊢ ∀ i < lyI, (|lyRe k i| ≤ 1 ∧ |lyIm k i| ≤ 1) ∧ |lySin (4 * l * i)| ≤ 1 ∧ |lyCos (4 * l * i)| ≤ 1 ∧ lyCol (i + lyI * (2 * l + 1)) = lyPair (lySin (4 * l * i)) (lyCos (4 * l * i))
  all_goals exact fun i hi => ⟨h1 i hi, by simp only [lyCol, (Nat.div_mod_unique hi.pos).2 ⟨rfl, hi⟩]; simp [b, Nat.mul_add_div]⟩

theorem lyTrig_eq (h : 0 < lyFine) (s t v n : ℕ) : lyTrig s t v n = (lyCert s).trig t v n := sum_congr rfl fun k _ => congrArg _ <| by
  --> ⊢ lyWave ((4 * n * k + (4 * n * (lyFine - 1) * (t % 2 * lyN) + 3 * lyFine * v)) % (4 * lyFine)) = Real.cos ((↑k - ↑(t % 2 * (lyCert s).N)) * (↑n * (2 * Real.pi / ↑(lyCert s).m)) - ↑v * (Real.pi / 2))
  generalize e : 4 * n * k + _ = j
  --> j : ℕ;  e : 4 * n * k + (4 * n * (lyFine - 1) * (t % 2 * lyN) + 3 * lyFine * v) = j
  --> ⊢ lyWave (j % (4 * lyFine)) = …
  replace e := congrArg (Nat.cast (R := ℝ)) ((j.mod_add_div (4 * lyFine)).trans e.symm)
  --> e : ↑(j % (4 * lyFine) + 4 * lyFine * (j / (4 * lyFine))) = ↑(4 * n * k + …)
  generalize j / _ = q at e
  --> q : ℕ
  --> e : ↑(j % (4 * lyFine) + 4 * lyFine * q) = ↑(4 * n * k + (4 * n * (lyFine - 1) * (t % 2 * lyN) + 3 * lyFine * v))
  refine (Real.cos_add_nat_mul_two_pi _ q).symm.trans (.trans (congrArg _ ?_) (Real.cos_add_nat_mul_two_pi _ (n * (t % 2 * lyN) + v)))
  --> ⊢ ↑(j % (4 * lyFine)) * (Real.pi / 2 / ↑lyFine) + ↑q * (2 * Real.pi) = … - ↑v * (Real.pi / 2) + ↑(n * (t % 2 * lyN) + v) * (2 * Real.pi)
  push_cast [lyCert, Nat.cast_pred h] at e ⊢; field_simp; /-> e : ↑(j % (4 * lyFine)) + 4 * ↑lyFine * ↑q = 4 * ↑n * ↑k + (4 * ↑n * (↑lyFine - 1) * (↑(t % 2) * ↑lyN) + 3 * ↑lyFine * ↑v)  ⊢ ↑(j % (4 * lyFine)) + 2 ^ 2 * ↑lyFine * ↑q = 2 ^ 2 * (↑k - ↑(t % 2) * ↑lyN) * ↑n - ↑lyFine * ↑v + 2 ^ 2 * ↑lyFine * (↑(t % 2) * ↑lyN * ↑n + ↑v) -/ linarith

variable [h : Num.Facts] {b : ℝ} (h0 : 0 ≤ b) {s : ℕ}

theorem lyCert_w {i : ℕ} (hi : i < lyN) : (lyCert s).w i = (-1) ^ s * H.wT i * lyRho ^ i := by
  have h0 := h.out.1.2.1
  --> h0 : 0 < lyRho
  have h1 : lyN ≤ lyLen := (h.out.2.1.1 0 two_pos).2.2.2.2.1
  have h2 := (sub_pos.2 (pow_lt_one₀ h0.le h.out.1.2.2.1 two_ne_zero)).ne'
  --> h2 : 1 - lyRho ^ 2 ≠ 0
  refine (sum_range_induction _ (fun m => (-1) ^ s / (lyRho ^ lyN * (1 - lyRho ^ 2)) * ((lyWt m - lyRho * lyWt (m - 1)) * lyRho ^ (i + m) -
    (lyRho ^ 2 * lyWt m - lyRho * lyWt (m - 1)) * (lyRho ^ lyN) ^ 2 / lyRho ^ (i + m))) (by simp [lyWt]) (lyN - i) fun j hj => ?_).trans ?_
  swap; /-> ⊢ (-1) ^ s / (lyRho ^ lyN * (1 - lyRho ^ 2)) * ((lyWt (lyN - i) - lyRho * lyWt (lyN - i - 1)) * lyRho ^ (i + (lyN - i)) - (lyRho ^ 2 * lyWt (lyN - i) - lyRho * lyWt (lyN - i - 1)) * (lyRho ^ lyN) ^ 2 / lyRho ^ (i + (lyN - i))) = (-1) ^ s * H.wT i * lyRho ^ i -/ · rw [lyWt, if_neg (by omega), Nat.sub_sub_self hi.le, Nat.add_sub_cancel' hi.le, H.wT]; /-> ⊢ … * ((↑(lyW i) / 4294967296 * lyRho ^ i - lyRho * lyWt (lyN - i - 1)) * lyRho ^ lyN - (lyRho ^ 2 * (↑(lyW i) / 4294967296 * lyRho ^ i) - lyRho * lyWt (lyN - i - 1)) * (lyRho ^ lyN) ^ 2 / lyRho ^ lyN) = (-1) ^ s * (↑(lyW i) / 4294967296) * lyRho ^ i -/ field
  --> j : ℕ;  hj : j < lyN - i  ⊢ (long)
  simp only [Cert.pol, lyCert, show j < lyN ∧ j < lyLen by omega, one_ne_zero, false_and, and_self, ↓reduceIte, lyHead, j.add_sub_cancel]
  rw [pow_add _ lyN, pow_sub₀ _ h0.ne' (by omega)]; field

include h0

theorem Goal.le (hu : Goal s b) (hs : s < 2) (ha : 0 < lyAt s 0) : lyAt s 1 * value ≤ lyAt s 1 * b := by
  replace ha := mul_pos ha (one_pos.trans_le h.out.1.1)
  --> ha : 0 < lyAt s 0 * lyA
  have h1 (r Λ) : total (vtx (lyC * lyN) lyD) lyN (lyCert s).w r Λ = (-1) ^ s * ∑ n ∈ range lyN, H.wT n * coeff n (twoZ C (1 + H.vx) r Λ 0) := by
    have h1 (x) : rescale lyRho (C x) = C x := by ext; /-> ⊢ (coeff n✝) ((rescale lyRho) (C x)) = (coeff n✝) (C x) -/ simp +contextual [coeff_C]
    have : rescale lyRho (twoZ C (vtx (lyC * lyN) lyD) r Λ 0) = twoZ C (1 + H.vx) r Λ 0 := by
      simp [twoZ, map_two_C (dvd_vtx lyGr.const) (KR_symm r) vtx_even, Function.comp_def, Pi.apply_single fun _ => rescale lyRho, h1, map_vtx]
    rw [mul_sum, ← this]
    --> ⊢ … = ∑ i ∈ range lyN, (-1) ^ s * (H.wT i * (coeff i) ((rescale lyRho) (twoZ C (vtx (lyC * lyN) lyD) r Λ 0)))
    exact sum_congr rfl fun i hi => by rw [lyCert_w (mem_range.1 hi), coeff_rescale]; /-> i : ℕ;  hi : i ∈ range lyN  ⊢ (coeff i) … * ((-1) ^ s * H.wT i * lyRho ^ i) = (-1) ^ s * (H.wT i * (lyRho ^ i * (coeff i) (twoZ C (vtx (lyC * lyN) lyD) r Λ 0))) -/ ring
  simp only [Goal, ← h1] at hu
  --> hu : ∀ᶠ (r : ℕ) in atTop, ∃ᶠ (Λ : Finset Green.Edge) in atTop, total (vtx (lyC * lyN) lyD) lyN (lyCert s).w r Λ ≤ lyCut s b
  have := ((Cert.Eqs.bound (x := lyCert s) ⟨lyPow.eq_1, lyDil.eq_1, lyInv.eq_1⟩ (have ⟨a, b, c, d, e, f, g⟩ := h.out.1
    ⟨a, b, c, d, e, fun k hk l hl => le_lyRoof (f k hk).1 (f k hk).2.1 ((f k hk).2.2 l hl) rfl rfl, g⟩) (by have a := h.out.2.1.1 s hs; simp only [lyRoom, lyTrig_eq a.2.2.2.2.2.1] at a; exact a)).plane
    (a := lyAt s 0 * lyA) (s := lyAt s 1) vtx_even (dvd_vtx lyGr.const) ha.le hu).trans_eq (sub_add_cancel _ _)
  --> this : lyAt s 1 * ((lyAt s 0 * lyA * value - 1) / (lyAt s 0 * lyA * value + 1)) ≤ lyAt s 1 * ((lyAt s 0 * lyA * b - 1) / (lyAt s 0 * lyA * b + 1))
  rw [← mul_div_assoc, ← mul_div_assoc, div_le_div_iff₀ (by positivity [value_nonneg]) (by positivity)] at this
  --> this : lyAt s 1 * (lyAt s 0 * lyA * value - 1) * (lyAt s 0 * lyA * b + 1) ≤ lyAt s 1 * (lyAt s 0 * lyA * b - 1) * (lyAt s 0 * lyA * value + 1)
  exact le_of_mul_le_mul_left (by linarith) ha

theorem Goal.upper (hu : Goal 0 b) : Upper b := le_of_mul_le_mul_left (hu.le h0 two_pos h.out.2.1.2.1) h.out.2.1.2.2.1

theorem Goal.lower (hu : Goal 1 b) : Lower b := (mul_le_mul_left_of_neg h.out.2.1.2.2.2.2).1 (hu.le h0 one_lt_two h.out.2.1.2.2.2.1)

end LY
end

section -- Ker.Near
/-! How errors in the lines and in the children pass through a `step`, and through the Euler scheme. -/

namespace Ker

open Finset H Fl

set_option maxHeartbeats 200000

/-- Both numbers are bounded by `M`, and they differ by at most `ε * M`. -/
structure R (x y : ℂ) (M ε : ℝ) : Prop where
  l : ‖x‖ ≤ M
  r : ‖y‖ ≤ M
  d : ‖x - y‖ ≤ ε * M

variable {ι α : Type} {x y z w : ℂ} {M N ε δ : ℝ}

namespace R

theorem nonneg (h : R x y M ε) : 0 ≤ M := (norm_nonneg _).trans h.l

theorem zero : R 0 0 0 ε := by constructor <;> simp

theorem refl (h : ‖x‖ ≤ M) : R x x M 0 := ⟨h, h, by simp⟩

theorem real {x y : ℝ} (h : |x| ≤ M ∧ |y| ≤ M ∧ |x - y| ≤ ε * M) : R x y M ε := by constructor <;> norm_cast <;> simp [h]

theorem self (h : 0 ≤ M) : R M M M 0 := refl (Complex.norm_of_nonneg h).le

theorem cast (h : R x y M ε) (h1 : M = N := by ring) (h2 : ε = δ := by ring) : R x y N δ := h1 ▸ h2 ▸ h

theorem mono (h : R x y M ε) (h1 : M ≤ N) (h2 : ε ≤ δ) (h0 : 0 ≤ δ := by positivity) : R x y N δ :=
  ⟨h.l.trans h1, h.r.trans h1, h.d.trans (mul_le_mul h2 h1 h.nonneg h0)⟩

theorem add (h : R x y M ε) (k : R z w N ε) : R (x + z) (y + w) (M + N) ε :=
  ⟨norm_add_le_of_le h.l k.l, norm_add_le_of_le h.r k.r, by rw [add_sub_add_comm, mul_add]; /-> ⊢ ‖x - y + (z - w)‖ ≤ ε * M + ε * N -/ exact norm_add_le_of_le h.d k.d⟩

theorem trans (h : R x y M ε) (k : R (z - x) (w - y) N ε) : R z w (M + N) ε := by simpa using h.add k

theorem mul (h : R x y M ε) (k : R z w N δ) : R (x * z) (y * w) (M * N) (ε + δ) :=
  ⟨norm_mul_le_of_le h.l k.l, norm_mul_le_of_le h.r k.r, by
    --> ⊢ ‖x * z - y * w‖ ≤ (ε + δ) * (M * N)
    rw [show x * z - y * w = (x - y) * z + y * (z - w) by ring]
    --> ⊢ ‖(x - y) * z + y * (z - w)‖ ≤ (ε + δ) * (M * N)
    linarith [norm_add_le_of_le (norm_mul_le_of_le h.d k.l) (norm_mul_le_of_le h.r k.d)]⟩

theorem unit (h : R x y M ε) (hz : ‖z‖ = 1) : R (z * x) (z * y) M ε := ((refl hz.le).mul h).cast

theorem sub (h : R x y M ε) (k : R z w N ε) : R (x - z) (y - w) (M + N) ε := h.trans (by simpa using k.unit (z := -1))

theorem pow (h : R x y 1 ε) (n : ℕ) : R (x ^ n) (y ^ n) 1 (n * ε) := by
  induction n with
  --> ⊢ R (x ^ 0) (y ^ 0) 1 (↑0 * ε)
  | zero => simpa using self zero_le_one
  --> ih : R (x ^ n) (y ^ n) 1 (↑n * ε)  ⊢ R (x ^ (n + 1)) (y ^ (n + 1)) 1 (↑(n + 1) * ε)
  | succ n ih => simpa [pow_succ, add_mul] using ih.mul h

variable {f g : α → ℂ}

theorem msum {A : Multiset α} {M : α → ℝ} (h : ∀ a ∈ A, R (f a) (g a) (M a) ε) : R (A.map f).sum (A.map g).sum (A.map M).sum ε := by
  induction A using Multiset.induction <;> simp_all [zero, add]

theorem sum {A : Finset α} {M : α → ℝ} (h : ∀ a ∈ A, R (f a) (g a) (M a) ε) : R (∑ a ∈ A, f a) (∑ a ∈ A, g a) (∑ a ∈ A, M a) ε := msum h

theorem card {A : Multiset α} (h : ∀ a ∈ A, R (f a) (g a) M ε) : R (A.map f).sum (A.map g).sum (A.card * M) ε := by simpa using msum h

theorem pairs {v w : Site → ℂ} (hw : ∀ d, R (v d) (w d) M ε) {φ ψ : Multiset Site → ℂ} {m : ℕ} {A B : Multiset Site}
    (h : ∀ J, Rest m A B J → R (φ J) (ψ J) N δ) :
    R (pairs v φ m A B) (pairs w ψ m A B) (A.card.descFactorial m * B.card.descFactorial m * M ^ m * N) (m * ε + δ) := by
  induction m generalizing A B with
  --> h : ∀ (J : Multiset Site), Rest 0 A B J → R (φ J) (ψ J) N δ
  --> ⊢ R (H.pairs v φ 0 A B) (H.pairs w ψ 0 A B) (↑(A.card.descFactorial 0) * ↑(B.card.descFactorial 0) * M ^ 0 * N) (↑0 * ε + δ)
  | zero => exact (h _ (by simp [Rest])).cast (by simp)
  | succ m ih =>
    --> ih : ∀ {A B : Multiset Site}, (∀ (J : Multiset Site), Rest m A B J → R (φ J) (ψ J) N δ) → R (H.pairs v φ m A B) (H.pairs w ψ m A B) (↑(A.card.descFactorial m) * ↑(B.card.descFactorial m) * M ^ m * N) (↑m * ε + δ)
    --> h : ∀ (J : Multiset Site), Rest (m + 1) A B J → R (φ J) (ψ J) N δ
    --> ⊢ R (H.pairs v φ (m + 1) A B) (H.pairs w ψ (m + 1) A B) (↑(A.card.descFactorial (m + 1)) * ↑(B.card.descFactorial (m + 1)) * M ^ (m + 1) * N) (↑(m + 1) * ε + δ)
    refine (card fun x hx => card fun y hy => (hw _).mul (M := M) (δ := m * ε + δ)
      (N := (A.card - 1).descFactorial m * (B.card - 1).descFactorial m * M ^ m * N) ?_).cast ?_ (by push_cast; /-> ⊢ ε + (↑m * ε + δ) = (↑m + 1) * ε + δ -/ ring)
    --> x : Site;  hx : x ∈ A;  y : Site;  hy : y ∈ B
    --> ⊢ R (H.pairs v φ m (A.erase x) (B.erase y)) (H.pairs w ψ m (A.erase x) (B.erase y)) (↑((A.card - 1).descFactorial m) * ↑((B.card - 1).descFactorial m) * M ^ m * N) (↑m * ε + δ)
    · simpa [hx, hy] using ih fun J hJ => h J (hJ.succ hx hy)
    --> ⊢ ↑A.card * (↑B.card * (M * (↑((A.card - 1).descFactorial m) * ↑((B.card - 1).descFactorial m) * M ^ m * N))) = … * N
    · cases A.card <;> cases B.card <;> simp [-Nat.descFactorial_succ, Nat.succ_descFactorial_succ]; /-> ⊢ (↑n✝¹ + 1) * ((↑n✝ + 1) * (M * (↑(n✝¹.descFactorial m) * ↑(n✝.descFactorial m) * M ^ m * N))) = (↑n✝¹ + 1) * ↑(n✝¹.descFactorial m) * ((↑n✝ + 1) * ↑(n✝.descFactorial m)) * M ^ (m + 1) * N -/ ring

end R

open MeasureTheory in
theorem euler {f f' : ℝ → ℂ} {g : ℕ → ℂ} {e : ℕ → ℝ} {a b t : ℕ} {u : ℝ} (hi : Integrable f') (hf : ∀ x y, f y - f x = ∫ u in x..y, f' u)
    (h : ∀ t ∈ Ico a b, ∀ u : ℝ, t ≤ u ∧ u < t + 1 → R (f' u) (g (t + 1) - g t) M (e t))
    (he : ∑ t ∈ Ico a b, e t + 1 ≤ (b - a : ℕ) * ε) (ht : a < b ∧ a ≤ t) (hu : t ≤ u ∧ u ≤ t + 1 ∧ u ≤ b) :
    R (f u - f a) (g t - g a) ((b - a : ℕ) * M) ε := by
  have h0 (t ht) := h t ht t (by simp)
  --> h0 : ∀ t ∈ Ico a b, R (f' ↑t) (g (t + 1) - g t) M (e t)
  have hM := (h0 a (by simp [ht])).nonneg
  --> hM : 0 ≤ M
  have h1 {x y C : ℝ} (z : ℂ) (hx : x ≤ y) (h : ∀ u, x ≤ u ∧ u < y → ‖f' u - z‖ ≤ C) : ‖f y - f x - (y - x) * z‖ ≤ C * (y - x) := by
    have := norm_setIntegral_le_of_norm_le_const (μ := volume) measure_Ioo_lt_top fun u hu => h u ⟨hu.1.le, hu.2⟩
    --> this : ‖∫ (x : ℝ) in Set.Ioo x y, f' x - z‖ ≤ C * volume.real (Set.Ioo x y)
    simpa [← integral_Ioc_eq_integral_Ioo, ← intervalIntegral.integral_of_le hx, hi.intervalIntegrable, hf, hx] using this
  have hb : t ≤ b := Nat.cast_le.1 (hu.1.trans hu.2.2)
  have h2 : ‖f u - f t‖ ≤ M * (u - t) := by
    simpa using h1 0 hu.1 fun v hv => by simpa using (h t (mem_Ico.2 ⟨ht.2, by rify; linarith⟩) v ⟨hv.1, by linarith⟩).l
  have h3 (i) (hi : i ∈ Ico a t) : R (f (i + 1 : ℕ) - f i) (g (i + 1) - g i) M (e i) := by
    grw [hb] at hi
    --> hi : i ∈ Ico a b
    exact ⟨by simpa using h1 0 (lt_add_one _).le fun v hv => (sub_zero (f' v)).symm ▸ (h i hi v hv).l, (h0 i hi).r,
      by simpa using h1 _ (by simp) fun v hv => (h i hi v hv).d⟩
  have h4 := norm_sum_le_of_le _ fun i hi => (h3 i hi).l
  --> h4 : ‖∑ b ∈ Ico a t, (f ↑(b + 1) - f ↑b)‖ ≤ ∑ b ∈ Ico a t, M
  have h5 := norm_sum_le_of_le _ fun i hi => (h3 i hi).r
  --> h5 : ‖∑ b ∈ Ico a t, (g (b + 1) - g b)‖ ≤ ∑ b ∈ Ico a t, M
  have h6 := (norm_sum_le_of_le _ fun i hi => (h3 i hi).d).trans
    (sum_le_sum_of_subset_of_nonneg (Ico_subset_Ico_right hb) fun i hi _ => (norm_nonneg _).trans (h0 i hi).d)
  --> h6 : ‖∑ b ∈ Ico a t, (f ↑(b + 1) - f ↑b - (g (b + 1) - g b))‖ ≤ ∑ i ∈ Ico a b, e i * M
  rw [sum_sub_distrib, ← sum_mul] at h6
  --> h6 : ‖∑ x ∈ Ico a t, (f ↑(x + 1) - f ↑x) - ∑ x ∈ Ico a t, (g (x + 1) - g x)‖ ≤ (∑ i ∈ Ico a b, e i) * M
  simp only [sum_Ico_sub (f ·) ht.2, sum_Ico_sub g ht.2, sum_const, Nat.card_Ico, nsmul_eq_mul, Nat.cast_sub, ht, ht.1.le] at h4 h5 h6 he ⊢
  --> h4 : ‖f ↑t - f ↑a‖ ≤ (↑t - ↑a) * M;  h5 : ‖g t - g a‖ ≤ (↑t - ↑a) * M
  --> h6 : ‖f ↑t - f ↑a - (g t - g a)‖ ≤ (∑ i ∈ Ico a b, e i) * M
  --> he : ∑ t ∈ Ico a b, e t + 1 ≤ (↑b - ↑a) * ε  ⊢ R (f u - f ↑a) (g t - g a) ((↑b - ↑a) * M) ε
  have h7 := norm_add_le_of_le h2 h4
  --> h7 : ‖f u - f ↑t + (f ↑t - f ↑a)‖ ≤ M * (u - ↑t) + (↑t - ↑a) * M
  have h8 := norm_add_le_of_le h2 h6
  --> h8 : ‖f u - f ↑t + (f ↑t - f ↑a - (g t - g a))‖ ≤ M * (u - ↑t) + (∑ i ∈ Ico a b, e i) * M
  rw [sub_add_sub_cancel] at h7
  --> h7 : ‖f u - f ↑a‖ ≤ M * (u - ↑t) + (↑t - ↑a) * M
  rw [add_sub, sub_add_sub_cancel] at h8
  --> h8 : ‖f u - f ↑a - (g t - g a)‖ ≤ M * (u - ↑t) + (∑ i ∈ Ico a b, e i) * M
  exact ⟨by linear_combination h7 + M * hu.2.2, by linear_combination h5 + M * (hu.1 + hu.2.2), by linear_combination h8 + M * (hu.2.1 + he)⟩

def Near (p : α → Prop) (F G : (α → ℂ) → ℂ) (M ε : ℝ) : Prop :=
  ∀ ⦃φ ψ N δ⦄, (∀ a, p a → R (φ a) (ψ a) N δ) → 0 ≤ N → 0 ≤ δ → R (F φ) (G ψ) (M * N) (ε + δ)

theorem Near.nonneg {p : α → Prop} {F G} (h : Near p F G M ε) : 0 ≤ M := by
  simpa using (h (fun _ _ => .self zero_le_one) zero_le_one le_rfl).nonneg

theorem Near.on {p : α → Prop} {F G φ ψ} (h : Near p F G M ε) (k : ∀ a, p a → R (φ a) (ψ a) N δ)
    (h1 : 0 ≤ N := by positivity) (h2 : 0 ≤ δ := by positivity) : R (F φ) (G ψ) (M * N) (ε + δ) := h k h1 h2

theorem near_finsum {f g : α → ℂ} {e : α → ℝ} {A : Finset α} (hf : f.support ⊆ A) (hg : g.support ⊆ A) (h : ∀ a, R (f a) (g a) M (e a)) :
    Near ⊤ (∑ᶠ a, f a * · a) (∑ᶠ a, g a * · a) (M * #A) (A.expect e) := fun φ ψ N δ k _ _ => by
  --> ⊢ R ((fun x => ∑ᶠ (a : α), f a * x a) φ) ((fun x => ∑ᶠ (a : α), g a * x a) ψ) (M * ↑(#A) * N) (A.expect e + δ)
  have k (a) (_ : a ∈ A) := (h a).mul (k a ⟨⟩)
  --> k : ∀ a ∈ A, R (f a * φ a) (g a * ψ a) (M * N) (e a + δ)
  simp only [fun (f g : α → ℂ) h => finsum_eq_sum_of_support_subset (s := A) _ ((Function.support_mul_subset_left f g).trans h), hf, hg]
  --> ⊢ R (∑ i ∈ A, f i * φ i) (∑ i ∈ A, g i * ψ i) (M * ↑(#A) * N) (A.expect e + δ)
  refine ⟨(norm_sum_le_of_le _ (k · · |>.l)).trans_eq ?_, (norm_sum_le_of_le _ (k · · |>.r)).trans_eq ?_,
    sum_sub_distrib (G := ℂ) .. ▸ (norm_sum_le_of_le _ (k · · |>.d)).trans_eq ?_⟩ <;>
    simp only [← sum_mul, sum_add_distrib, sum_const, ← card_mul_expect A e] <;> ring

structure Close (s s' : Step) (h D Q ℓ q e : ℝ) : Prop where
  line : ∀ d, R (s.line d) (s'.line d) h (2 * ℓ)
  core : R s.core s'.core 1 q
  dline : Near ⊤ (∑ᶠ d, s.dline d * · d) (∑ᶠ d, s'.dline d * · d) (h * D) e
  dcore : R s.dcore s'.dcore Q 0
  nonneg : 0 ≤ h ∧ 0 ≤ D ∧ 0 ≤ Q ∧ 0 ≤ ℓ ∧ 0 ≤ q ∧ 0 ≤ e

variable {L : Leaves ι} {s s' : Step} {h D Q ℓ q e κ Λ θ : ℝ} {a b m n η η' i j : ℕ} {g k : Grp ι}

theorem Close.glue (C : Close s s' h D Q ℓ q e) (p : ℕ) {o : Site} {φ ψ : Grp ι → ℂ}
    (hφ : ∀ J, Rest m g.legs (move o k.legs) J → ∀ l, l = g.leaves + k.leaves.map (fun x => (x.1, x.2 + o)) → R (φ ⟨l, J⟩) (ψ ⟨l, J⟩) N δ)
    (hδ : 0 ≤ δ) (h1 : (L.sitesOf g.leaves).card * (L.sitesOf k.leaves).card ≤ 36 ∧ g.legs.card = i ∧ k.legs.card = j) :
    R (glue L s m p g k o φ) (glue L s' m p g k o ψ) (i.descFactorial m * j.descFactorial m * h ^ m / m.factorial * N)
      (36 * q + m * (2 * ℓ) + δ) := by
  obtain ⟨-, -, -, -, hq, -⟩ := C.nonneg
  --> hq : 0 ≤ q
  simp only [H.glue, div_eq_mul_inv, Complex.ofReal_mul, Complex.ofReal_pow]
  refine ((((C.core.pow _).mono (δ := 36 * q) le_rfl ?_).mul (.self (by positivity))).mul
    (.pairs C.line fun J hJ => hφ J hJ _ rfl)).cast (by simp only [card_move, h1]; /-> ⊢ 1 * (↑m.factorial)⁻¹ * (… * N) = ↑(i.descFactorial m) * ↑(j.descFactorial m) * h ^ m * (↑m.factorial)⁻¹ * N -/ ring)
  --> ⊢ ↑(Multiset.countP (fun p => p.2 + o - p.1 ∈ king) (L.sitesOf g.leaves ×ˢ L.sitesOf k.leaves) - p) * q ≤ 36 * q
  grw [Nat.sub_le, Multiset.countP_le_card, Multiset.card_product, h1.1]; /-> ⊢ ↑36 * q ≤ 36 * q -/ rfl

theorem Close.merge (C : Close s s' h D Q ℓ q e) (hg : Typ L a η i g) (hk : Typ L b η' j k) (hab : a + b ≤ 12) :
    Near (Joins m g k) (merge L s m g k) (merge L s' m g k)
      (h ^ m / m.factorial * (m * D + 9 * a * b * Q) * i.descFactorial m * j.descFactorial m) (36 * q + m * (2 * ℓ) + e) := by
  intro φ ψ N δ hφ hN hδ
  --> φ ψ : Grp ι → ℂ;  N δ : ℝ;  hφ : ∀ (a : Grp ι), Joins m g k a → R (φ a) (ψ a) N δ;  hN : 0 ≤ N
  --> hδ : 0 ≤ δ
  --> ⊢ R (H.merge L s m g k φ) (H.merge L s' m g k ψ) (… * ↑(j.descFactorial m) * N) (36 * q + ↑m * (2 * ℓ) + e + δ)
  obtain ⟨_, _, _, _, _, _⟩ := C.nonneg
  --> left✝⁴ : 0 ≤ h;  left✝³ : 0 ≤ D;  left✝² : 0 ≤ Q;  left✝¹ : 0 ≤ ℓ;  left✝ : 0 ≤ q;  right✝ : 0 ≤ e
  have h1 : (L.sitesOf g.leaves).card * (L.sitesOf k.leaves).card ≤ 36 := by
    grw [hg.size, hk.size]; /-> ⊢ a * b ≤ 36 -/ linarith [four_mul_le_sq_add a b, Nat.pow_le_pow_left hab 2]
  refine (R.sub (M := h ^ m / m.factorial * m * D * i.descFactorial m * j.descFactorial m * N) ?_
    ((C.dcore.mul (.card fun x _ => .card fun y _ => .card fun d _ => C.glue 1 (fun J hJ l hl => hφ _ ⟨_, hl, hJ⟩) hδ
      ⟨h1, hg.legs, hk.legs⟩)).mono (δ := 36 * q + m * (2 * ℓ) + e + δ) le_rfl (by linarith))).mono ?_ le_rfl
  swap
  --> ⊢ h ^ m / ↑m.factorial * ↑m * D * ↑(i.descFactorial m) * ↑(j.descFactorial m) * N + Q * (↑(L.sitesOf g.leaves).card * (↑(L.sitesOf k.leaves).card * (↑king.val.card * (↑(i.descFactorial m) * ↑(j.descFactorial m) * h ^ m / ↑m.factorial * N)))) ≤ … * N
  · grw [hg.size, hk.size, show king.val.card = 9 from rfl]; /-> ⊢ … + Q * (↑a * (↑b * (↑9 * …))) ≤ … -/ exact le_of_eq (by ring)
  obtain _ | m := m
  --> hφ : ∀ (a : Grp ι), Joins 0 g k a → R (φ a) (ψ a) N δ  ⊢ (long)
  · simp [R.zero]
  --> hφ : ∀ (a : Grp ι), Joins (m + 1) g k a → R (φ a) (ψ a) N δ  ⊢ (long)
  refine (R.card fun x hx => .card fun y hy => C.dline.on fun d _ => C.glue (m := m) (i := i - 1) (j := j - 1) 0 (fun J hJ l hl => hφ _
    ⟨_, by exact hl, .succ hx (Multiset.mem_map_of_mem _ hy) (move_erase _ _ _ ▸ hJ)⟩) hδ (by simp [h1, hx, hy, hg.legs, hk.legs])).mono
    (le_of_eq ?_) (by push_cast; /-> ⊢ e + (36 * q + ↑m * (2 * ℓ) + δ) ≤ 36 * q + (↑m + 1) * (2 * ℓ) + e + δ -/ linarith)
  --> ⊢ ↑g.legs.card * (↑k.legs.card * (h * D * (↑((i - 1).descFactorial m) * ↑((j - 1).descFactorial m) * h ^ m / ↑m.factorial * N))) = h ^ (m + 1) / ↑(m + 1).factorial * ↑(m + 1) * D * ↑(i.descFactorial (m + 1)) * ↑(j.descFactorial (m + 1)) * N
  rw [hg.legs, hk.legs]
  --> ⊢ ↑i * (↑j * …) = …
  cases i <;> cases j <;> simp [-Nat.descFactorial_succ, Nat.succ_descFactorial_succ, Nat.factorial_succ]; /-> hg : Typ L a η (n✝¹ + 1) g;  hk : Typ L b η' (n✝ + 1) k  ⊢ (↑n✝¹ + 1) * ((↑n✝ + 1) * (h * D * (↑(n✝¹.descFactorial m) * ↑(n✝.descFactorial m) * h ^ m / ↑m.factorial * N))) = h ^ (m + 1) / ((↑m + 1) * ↑m.factorial) * (↑m + 1) * D * ((↑n✝¹ + 1) * ↑(n✝¹.descFactorial m)) * ((↑n✝ + 1) * ↑(n✝.descFactorial m)) * N -/ field

def err (L : Leaves ι) (ℓ κ : ℝ) (n j : ℕ) : ℝ := (2 * L.c * n - j : ℕ) * ℓ + (n - 1 : ℕ) * κ

abbrev Ok (L : Leaves ι) (n η j : ℕ) : Prop := n < L.N ∧ η ≤ 2 ∧ j ≤ L.maxLegs n ∧ (j + η) % 2 = 0

theorem Close.step (C : Close s s' h D Q ℓ q e) {F G : Gas ι} {U : ℕ → ℕ → ℕ → ℝ} {P : H.Path} {σ : ℕ} {free : Prop} [Decidable free]
    (hs : (s.core = 1 ↔ free) ∧ (s'.core = 1 ↔ free)) (hN : L.N ≤ 13) (ok : Ok L n η j) (hκ : 0 ≤ κ)
    (hθ : ∀ a b m : ℕ, ¬(free ∧ j = 0 ∧ m = 1) → h ^ m / m.factorial * (m * D + 9 * a * b * Q) ≤ θ * Λ * P.rate σ a b m)
    (ih : ∀ a < n, ∀ η j, Ok L a η j → Near (Typ L a η j) (F a η j) (G a η j) (Λ ^ (a - 1) * U a η j) (err L ℓ κ a j)) :
    Near (Typ L n η j) (step L s F n η j) (step L s' G n η j) (θ * Λ ^ (n - 1) * ∑ c ∈ choices L free n η j, P.term U σ n η j c)
      (err L ℓ κ n j - κ + (36 * q + e)) := by
  intro φ ψ N δ hφ _ _
  --> φ ψ : Grp ι → ℂ;  N δ : ℝ;  hφ : ∀ (a : Grp ι), Typ L n η j a → R (φ a) (ψ a) N δ;  a✝¹ : 0 ≤ N
  --> a✝ : 0 ≤ δ
  --> ⊢ R (H.step L s F n η j φ) (H.step L s' G n η j ψ) (… * N) (err L ℓ κ n j - κ + (36 * q + e) + δ)
  obtain ⟨_, _, _, _, _, _⟩ := C.nonneg
  --> left✝⁴ : 0 ≤ h;  left✝³ : 0 ≤ D;  left✝² : 0 ≤ Q;  left✝¹ : 0 ≤ ℓ;  left✝ : 0 ≤ q;  right✝ : 0 ≤ e
  simp only [H.step, hs, mul_sum, sum_mul]
  --> ⊢ R (∑ x ∈ choices L free n η j, ↑(half n x.1) * F x.1 x.2.1 (x.2.2.1 + x.2.2.2) fun g => F (n - x.1) (η - x.2.1) (j - x.2.2.1 + x.2.2.2) fun h => H.merge L s x.2.2.2 g h φ) (∑ x ∈ choices L free n η j, ↑(half n x.1) * G x.1 x.2.1 (x.2.2.1 + x.2.2.2) fun g => G (n - x.1) (η - x.2.1) (j - x.2.2.1 + x.2.2.2) fun h => H.merge L s' x.2.2.2 g h ψ) (∑ i ∈ choices L free n η j, θ * Λ ^ (n - 1) * P.term U σ n η j i * N) …
  refine .sum fun ⟨a, f, i, m⟩ hc => ?_
  --> x✝ : ℕ × ℕ × ℕ × ℕ;  a f i m : ℕ;  hc : (a, f, i, m) ∈ choices L free n η j  ⊢ (long)
  obtain ⟨h1, h2, h3, h4, h5, h6⟩ := mem_choices.1 hc
  --> h1 : (a, f, i, m).1 < n ∧ (a, f, i, m).2.1 < η + 1 ∧ (a, f, i, m).2.2.1 < j + 1 ∧ (a, f, i, m).2.2.2 < L.c * L.N + 1
  --> h2 : n ≤ 2 * (a, f, i, m).1
  --> h3 : ((a, f, i, m).2.2.1 + (a, f, i, m).2.2.2 + (a, f, i, m).2.1) % 2 = 0
  --> h4 : (a, f, i, m).2.2.1 + (a, f, i, m).2.2.2 ≤ L.maxLegs (a, f, i, m).1
  --> h5 : j - (a, f, i, m).2.2.1 + (a, f, i, m).2.2.2 ≤ L.maxLegs (n - (a, f, i, m).1)
  --> h6 : ¬(free ∧ j = 0 ∧ (a, f, i, m).2.2.2 = 1)  ⊢ (long)
  dsimp only [Path.term, err] at *
  --> ih : ∀ a < n, ∀ (η j : ℕ), Ok L a η j → Near (Typ L a η j) (F a η j) (G a η j) (Λ ^ (a - 1) * U a η j) (↑(2 * L.c * a - j) * ℓ + ↑(a - 1) * κ)
  --> h1 : a < n ∧ f < η + 1 ∧ i < j + 1 ∧ m < L.c * L.N + 1;  h2 : n ≤ 2 * a;  h3 : (i + m + f) % 2 = 0
  --> h4 : i + m ≤ L.maxLegs a;  h5 : j - i + m ≤ L.maxLegs (n - a);  h6 : ¬(free ∧ j = 0 ∧ m = 1)
  --> ⊢ (long)
  have A := ih a h1.1 f (i + m) (by omega)
  --> A : Near (Typ L a f (i + m)) (F a f (i + m)) (G a f (i + m)) (Λ ^ (a - 1) * U a f (i + m)) (↑(2 * L.c * a - (i + m)) * ℓ + ↑(a - 1) * κ)
  --> ⊢ (long)
  have B := ih (n - a) (by omega) (η - f) (j - i + m) (by omega)
  --> B : Near (Typ L (n - a) (η - f) (j - i + m)) (F (n - a) (η - f) (j - i + m)) (G (n - a) (η - f) (j - i + m)) (Λ ^ (n - a - 1) * U (n - a) (η - f) (j - i + m)) (↑(2 * L.c * (n - a) - (j - i + m)) * ℓ + ↑(n - a - 1) * κ)
  --> ⊢ (long)
  have := A.nonneg; have := B.nonneg
  --> this✝ : 0 ≤ Λ ^ (a - 1) * U a f (i + m);  this : 0 ≤ Λ ^ (n - a - 1) * U (n - a) (η - f) (j - i + m)
  --> ⊢ (long)
  rw [show n - 1 = a - 1 + (n - a - 1) + 1 by omega, show 2 * L.c * n - j = 2 * L.c * a - (i + m) + (2 * L.c * (n - a) - (j - i + m)) + 2 * m by
    grw [Leaves.maxLegs, min_le_left] at h4 h5
    --> h4 : i + m ≤ 2 * L.c * a;  h5 : j - i + m ≤ 2 * L.c * (n - a)
    have := mul_add (2 * L.c) (n - a) a
    --> this : 2 * L.c * (n - a + a) = 2 * L.c * (n - a) + 2 * L.c * a
    rw [Nat.sub_add_cancel] at this <;> omega]
  refine (((R.self (by unfold half; positivity)).mul (A.on fun g hg => B.on fun k hk =>
    (C.merge hg hk (by omega)).on fun l hl => hφ l (hg.join hk hl (by omega)))).mono ?_ le_rfl).cast rfl (by push_cast; /-> ⊢ 0 + (↑(2 * L.c * a - (i + m)) * ℓ + ↑(a - 1) * κ + (↑(2 * L.c * (n - a) - (j - i + m)) * ℓ + ↑(n - a - 1) * κ + (36 * q + ↑m * (2 * ℓ) + e + δ))) = (↑(2 * L.c * a - (i + m)) + ↑(2 * L.c * (n - a) - (j - i + m)) + 2 * ↑m) * ℓ + (↑(a - 1) + ↑(n - a - 1) + 1) * κ - κ + (36 * q + e) + δ -/ ring)
  --> ⊢ half n a * (Λ ^ (a - 1) * U a f (i + m) * (Λ ^ (n - a - 1) * U (n - a) (η - f) (j - i + m) * (h ^ m / ↑m.factorial * (↑m * D + 9 * ↑a * ↑(n - a) * Q) * ↑((i + m).descFactorial m) * ↑((j - i + m).descFactorial m) * N))) ≤ θ * Λ ^ (a - 1 + (n - a - 1) + 1) * (half n a * P.rate σ a (n - a) m * (↑((i + m).descFactorial m) * U a f (i + m)) * (↑((j - i + m).descFactorial m) * U (n - a) (η - f) (j - i + m))) * N
  grw [hθ _ _ _ h6]
  --> ⊢ half n a * (Λ ^ (a - 1) * U a f (i + m) * (… * (θ * Λ * P.rate σ a (n - a) m * ↑((i + m).descFactorial m) * ↑((j - i + m).descFactorial m) * N))) ≤ …
  exacts [le_of_eq (by ring), by unfold half; /-> ⊢ 0 ≤ if n = 2 * a then 1 / 2 else 1 -/ positivity]

end Ker
end

section -- Ker.Close
/-! The exact path is `Close` to the program's in each cell, and to itself afterwards. -/

namespace Ker

open Finset H Fl Numerics
open Complex (I)

set_option maxHeartbeats 200000

variable {κ : Site → ℂ} {w : Site → ℝ} {s t : ℕ} {u ℓ : ℝ} {d : Site}

theorem cstep_eq (hr : Approx κ w) (h : -pw (clev path u) < w d) :
    (cstep path κ u).line d = I ^ path.ph d * (min (pw (clev path u)) (w d) : ℝ) ∧ (cstep path κ u).dline d =
      I ^ path.ph d * (if ¬(path.t1 ≤ u ∧ u < path.t2) ∧ pw (clev path u) ≤ w d then speed * pw (clev path u) else 0 : ℝ) := by
  have h0 := pw_pos (clev path u)
  --> h0 : 0 < pw (clev path u)
  simp only [cstep, hr.eq, speed, apply_ite Complex.ofReal]
  --> ⊢ I ^ path.ph d * ↑(w d) / ↑‖I ^ path.ph d * ↑(w d)‖ * ↑(min (pw (clev path u)) ‖I ^ path.ph d * ↑(w d)‖) = … ∧ (if ¬(↑path.t1 ≤ u ∧ u < ↑path.t2) ∧ pw (clev path u) ≤ ‖I ^ path.ph d * ↑(w d)‖ then I ^ path.ph d * ↑(w d) / ↑‖I ^ path.ph d * ↑(w d)‖ * ↑(Real.log 2 / 2 ^ 44 * pw (clev path u)) else 0) = I ^ path.ph d * if … then ↑(Real.log 2 / 2 ^ 44 * pw (clev path u)) else ↑0
  generalize pw _ = a, w d = w at *
  --> hr : Approx κ w✝;  a w : ℝ;  h : -a < w;  h0 : 0 < a
  --> ⊢ I ^ path.ph d * ↑w / ↑‖I ^ path.ph d * ↑w‖ * ↑(min a ‖I ^ path.ph d * ↑w‖) = I ^ path.ph d * ↑(min a w) ∧ (if ¬(↑path.t1 ≤ u ∧ u < ↑path.t2) ∧ a ≤ ‖I ^ path.ph d * ↑w‖ then I ^ path.ph d * ↑w / ↑‖I ^ path.ph d * ↑w‖ * ↑(Real.log 2 / 2 ^ 44 * a) else 0) = I ^ path.ph d * if ¬(↑path.t1 ≤ u ∧ u < ↑path.t2) ∧ a ≤ w then ↑(Real.log 2 / 2 ^ 44 * a) else ↑0
  obtain e | rfl | e := lt_trichotomy w 0
  --> e : w < 0
  · rw [neg_lt] at h; /-> h : -w < a -/ simp [abs_of_neg e, h.le, h.not_ge, (e.trans h0).not_ge, (e.trans h0).le, e.ne, div_neg]
  --> w : Site → ℝ;  hr : Approx κ w;  h : -a < 0
  --> ⊢ I ^ path.ph d * ↑0 / ↑‖I ^ path.ph d * ↑0‖ * ↑(min a ‖I ^ path.ph d * ↑0‖) = I ^ path.ph d * ↑(min a 0) ∧ (if ¬(↑path.t1 ≤ u ∧ u < ↑path.t2) ∧ a ≤ ‖I ^ path.ph d * ↑0‖ then I ^ path.ph d * ↑0 / ↑‖I ^ path.ph d * ↑0‖ * ↑(Real.log 2 / 2 ^ 44 * a) else 0) = I ^ path.ph d * if ¬(↑path.t1 ≤ u ∧ u < ↑path.t2) ∧ a ≤ 0 then ↑(Real.log 2 / 2 ^ 44 * a) else ↑0
  · simp [h0.le, h0.not_ge]
  --> e : 0 < w
  · simp [abs_of_pos e, e.ne']

theorem steps_eq (t : ℕ) (d : Site) : (path.steps t).line d = I ^ path.ph d * (min (pw (path.ell d)) (pw (path.lev t)) : ℝ) ∧
    (path.steps t).dline d =
      I ^ path.ph d * (if ¬path.Mayer t ∧ pw (path.lev t) ≤ pw (path.ell d) then (1 - pw 1) * pw (path.lev t) else 0 : ℝ) := by
  simp only [H.Path.steps, Nat.cast_max, pw_anti.antitone.map_max, pw_anti.le_iff_ge, Nat.cast_le, apply_ite Complex.ofReal,
    Complex.ofReal_zero, mul_ite_zero, and_self]

theorem pw_succ (t : ℕ) : pw (path.lev t) - pw (path.lev (t + 1)) = if path.Mayer t then 0 else (1 - pw 1) * pw (path.lev t) := by
  rw [show path.lev (t + 1) = path.lev t + if path.Mayer t then 0 else 1 by unfold H.Path.lev H.Path.Mayer; /-> ⊢ path.lev0 + (t + 1 - (min (t + 1) path.t2 - path.t1)) = path.lev0 + (t - (min t path.t2 - path.t1)) + if path.t1 ≤ t ∧ t < path.t2 then 0 else 1 -/ split <;> omega]
  --> ⊢ pw ↑(path.lev t) - pw ↑(path.lev t + if path.Mayer t then 0 else 1) = …
  split <;> simp [pw_add]; /-> h✝ : ¬path.Mayer t  ⊢ pw ↑(path.lev t) - pw ↑(path.lev t) * pw 1 = (1 - pw 1) * pw ↑(path.lev t) -/ ring

/-- Its decrease with the level `a` pays for the error in `dline`, if the exact modulus is within `E` of `x`. -/
noncomputable def purse (E x a : ℝ) : ℝ := speed * a + max (-E) (min E (a - x))

theorem purse_le {E x a b : ℝ} (h : a ≤ b) : speed * b - speed * a ≤ purse E x b - purse E x a ∧
    (x - E ≤ a → b ≤ x + E → b - a + speed * b - speed * a ≤ purse E x b - purse E x a) := by
  refine ⟨by unfold purse; grw [sub_le_sub_right h x]; simp, fun _ _ => ?_⟩
  --> x✝¹ : x - E ≤ a;  x✝ : b ≤ x + E  ⊢ b - a + speed * b - speed * a ≤ purse E x b - purse E x a
  rw [purse, purse, min_eq_right, min_eq_right, max_eq_right, max_eq_right] <;> linarith

variable [F : Ker.Num.Facts]

theorem ccore_eq_one : (cstep path κ u).core = 1 ↔ path.t2 ≤ u := by
  have : (path.t1 : ℝ) < path.t2 := Nat.cast_lt.2 t1_lt_t2
  simp only [cstep, Nat.cast_sub t1_lt_t2.le, div_eq_one_iff_eq (sub_ne_zero.2 this.ne'), pause]
  --> ⊢ max (min u ↑path.t2 - ↑path.t1) 0 = ↑path.t2 - ↑path.t1 ↔ ↑path.t2 ≤ u
  grind only [= max_def, = min_def]

theorem kRel_pos (s : ℕ) : 0 < kRel s := by unfold kRel; /-> ⊢ 0 < 4e-14 + kDelta / kLevel s -/ positivity [delta_pos.1, kLevel_pos s]

theorem close (hr : Approx κ w) (hs : s < kS) (hℓ : kRel s ≤ ℓ) : ∃ e : ℕ → ℝ, ∑ t ∈ Ico (kStart s) (kStart (s + 1)), e t ≤ 1.3e14 * kRel s ∧
    ∀ t ∈ Ico (kStart s) (kStart (s + 1)), ∀ u : ℝ, t ≤ u ∧ u < t + 1 → (∀ n : ℕ, n ≤ u ↔ n ≤ t) ∧
      Close (cstep path κ u) (path.steps t) (kLevel s) ((if path.Mayer t then 0 else 3.95e-14) * #(path.ball s))
        (path.steps t).dcore ℓ (1 / (path.t2 - path.t1 : ℕ)) (e t) := by
  have h0 := kLevel_pos s
  --> h0 : 0 < kLevel s
  have h1 := kRel_pos s
  --> h1 : 0 < kRel s
  have hρ : 0 < speed := by linarith [speed_mem]
  let p (d : Site) (t : ℕ) := purse (2 * kRel s * kLevel s) (min (kLevel s) (pw (path.ell d))) (pw (path.lev t))
  refine ⟨fun t => (path.ball s).expect fun d => (p d t - p d (t + 1)) / (kLevel s * 3.95e-14), ?_, fun t ht u hu => ?_⟩
  --> ⊢ ∑ t ∈ Ico (kStart s) (kStart (s + 1)), (fun t => (path.ball s).expect fun d => (p d t - p d (t + 1)) / (kLevel s * 395e-16)) t ≤ 13e13 * kRel s
  · refine (expect_sum_comm ..).ge.trans (expect_le (card_pos.1 ((count_pos s).trans_eq (card_ball s).symm)) fun d _ => ?_)
    --> d : Site;  x✝ : d ∈ path.ball s
    --> ⊢ ∑ j ∈ Ico (kStart s) (kStart (s + 1)), (p d j - p d (j + 1)) / (kLevel s * 395e-16) ≤ 13e13 * kRel s
    simp only [← sum_div, ← neg_sub (p d (_ + 1)), sum_neg_distrib, sum_Ico_sub _ (start_succ hs.le).le]
    --> ⊢ -(p d (kStart (s + 1)) - p d (kStart s)) / (kLevel s * 395e-16) ≤ 13e13 * kRel s
    unfold p purse
    --> ⊢ -(speed * pw ↑(path.lev (kStart (s + 1))) + max (-(2 * kRel s * kLevel s)) (min (2 * kRel s * kLevel s) (pw ↑(path.lev (kStart (s + 1))) - min (kLevel s) (pw ↑(path.ell d)))) - (speed * pw ↑(path.lev (kStart s)) + max (-(2 * kRel s * kLevel s)) (min (2 * kRel s * kLevel s) (pw ↑(path.lev (kStart s)) - min (kLevel s) (pw ↑(path.ell d)))))) / (kLevel s * 395e-16) ≤ 13e13 * kRel s
    grw [neg_sub, min_le_left (_ * _), max_eq_right (neg_le_self (by positivity)), ← le_max_left, ← kLevel_eq, ← (pw_pos _).le,
      div_le_iff₀ (by positivity)]
    --> ⊢ speed * kLevel s + 2 * kRel s * kLevel s - (speed * 0 + -(2 * kRel s * kLevel s)) ≤ 13e13 * kRel s * (kLevel s * 395e-16)
    linear_combination kLevel s * (speed_mem.2 + 1.135 * (le_add_of_nonneg_right (div_pos delta_pos.1 h0).le).trans_eq (kRel.eq_1 s).symm) +
      5.9e-15 * h0
  --> t : ℕ;  ht : t ∈ Ico (kStart s) (kStart (s + 1));  u : ℝ;  hu : ↑t ≤ u ∧ u < ↑t + 1
  --> ⊢ (∀ (n : ℕ), ↑n ≤ u ↔ n ≤ t) ∧ Close (cstep path κ u) (path.steps t) (kLevel s) … (path.steps t).dcore ℓ (1 / ↑(path.t2 - path.t1)) ((fun t => (path.ball s).expect fun d => (p d t - p d (t + 1)) / (kLevel s * 395e-16)) t)
  rw [mem_Ico] at ht
  --> ht : kStart s ≤ t ∧ t < kStart (s + 1)
  have hn (n : ℕ) : n ≤ u ↔ n ≤ t := by rw [← Nat.le_floor_iff (t.cast_nonneg.trans hu.1), Nat.floor_eq_on_Ico t u hu]
  have hm : path.t1 ≤ u ∧ u < path.t2 ↔ path.Mayer t := by simp only [H.Path.Mayer, ← not_le, hn]
  have a0 : kDelta < pw (path.lev (t + 1)) := by
    have := (le_add_of_nonneg_left (by positivity)).trans_lt (F.out.2.2.2.2.2.2.1 s hs)
    --> this : 2 * kDelta < (1 - 4e-14) * kLevel (s + 1)
    linarith [kLevel_eq (s + 1), pw_lev_anti (Nat.add_one_le_of_lt ht.2), delta_pos]
  have a1 : pw (path.lev (t + 1)) ≤ pw (clev path u) := by rw [← clev_natCast]; /-> ⊢ pw (clev path ↑(t + 1)) ≤ pw (clev path u) -/ exact pw_anti.antitone (clev_mono _ (mod_cast hu.2.le))
  have a2 : pw (clev path u) ≤ pw (path.lev t) := by rw [← clev_natCast]; /-> ⊢ pw (clev path u) ≤ pw (clev path ↑t) -/ exact pw_anti.antitone (clev_mono _ hu.1)
  have a3 : pw (path.lev t) ≤ kLevel s := (pw_lev_anti ht.1).trans (kLevel_eq s).ge
  have a4 := pw_succ t
  --> a4 : pw ↑(path.lev t) - pw ↑(path.lev (t + 1)) = if path.Mayer t then 0 else (1 - pw 1) * pw ↑(path.lev t)
  have a5 (d) : _ ≤ p d t - p d (t + 1) ∧ (_ → _ → _ ≤ p d t - p d (t + 1)) := purse_le (a1.trans a2)
  --> a5 : ∀ (d : Site), speed * pw ↑(path.lev t) - speed * pw ↑(path.lev (t + 1)) ≤ p d t - p d (t + 1) ∧ (min (kLevel s) (pw ↑(path.ell d)) - 2 * kRel s * kLevel s ≤ pw ↑(path.lev (t + 1)) → pw ↑(path.lev t) ≤ min (kLevel s) (pw ↑(path.ell d)) + 2 * kRel s * kLevel s → pw ↑(path.lev t) - pw ↑(path.lev (t + 1)) + speed * pw ↑(path.lev t) - speed * pw ↑(path.lev (t + 1)) ≤ p d t - p d (t + 1))
  have a6 : (1 - pw 1) * pw (path.lev t) ≤ speed * pw (path.lev t) ∧ speed * pw (path.lev t) ≤ kLevel s * 3.95e-14 :=
    ⟨mul_le_mul_of_nonneg_right pw_one.1 (pw_pos _).le, by grw [a3, speed_mem.2, mul_comm]⟩
  have a7 : 2 * kRel s * kLevel s = 8e-14 * kLevel s + 2 * kDelta ∧ 0 < kDelta := ⟨by rw [kRel]; field, delta_pos.1⟩
  have a8 (d) := And.intro (pw_pos (path.ell d)) ((weak_le hr d).imp_right (abs_le.1 <| · _ h0))
  --> a8 : ∀ (d : Site), 0 < pw ↑(path.ell d) ∧ -kDelta ≤ w d ∧ -(4e-14 * kLevel s + kDelta) ≤ min (kLevel s) (w d) - min (kLevel s) (pw ↑(path.ell d)) ∧ min (kLevel s) (w d) - min (kLevel s) (pw ↑(path.ell d)) ≤ 4e-14 * kLevel s + kDelta
  have e (d) := cstep_eq hr ((neg_lt_neg (a0.trans_le a1)).trans_le (a8 d).2.1)
  --> e : ∀ (d : Site), (cstep path κ u).line d = I ^ path.ph d * ↑(min (pw (clev path u)) (w d)) ∧ (cstep path κ u).dline d = I ^ path.ph d * ↑(if ¬(↑path.t1 ≤ u ∧ u < ↑path.t2) ∧ pw (clev path u) ≤ w d then speed * pw (clev path u) else 0)
  have hQ : 0 ≤ (path.steps t).dcore := by dsimp only [H.Path.steps]; /-> ⊢ 0 ≤ if path.Mayer t then 1 / ↑(path.t2 - path.t1) else 0 -/ positivity
  clear_value p
  refine ⟨hn, fun d => .mono ?_ le_rfl (mul_le_mul_of_nonneg_left hℓ zero_le_two) (by linarith), .real ?_, ?_, ?_, h0.le, by positivity, hQ,
    h1.le.trans hℓ, by positivity, expect_nonneg fun d _ => by grw [← (a5 d).1, a1, a2, sub_self, zero_div]⟩
  --> d : Site  ⊢ R ((cstep path κ u).line d) ((path.steps t).line d) (kLevel s) (2 * kRel s)
  · rw [(e d).1, (steps_eq t d).1]
    --> ⊢ R (I ^ path.ph d * ↑(min (pw (clev path u)) (w d))) (I ^ path.ph d * ↑(min (pw ↑(path.ell d)) (pw ↑(path.lev t)))) (kLevel s) (2 * kRel s)
    obtain ⟨_, _, h⟩ := a8 d
    --> left✝¹ : 0 < pw ↑(path.ell d);  left✝ : -kDelta ≤ w d
    --> h : -(4e-14 * kLevel s + kDelta) ≤ min (kLevel s) (w d) - min (kLevel s) (pw ↑(path.ell d)) ∧ min (kLevel s) (w d) - min (kLevel s) (pw ↑(path.ell d)) ≤ 4e-14 * kLevel s + kDelta
    refine .unit (.real ⟨abs_le.2 ⟨le_min ?_ ?_, min_le_of_left_le (a2.trans a3)⟩, abs_le.2 ⟨le_min ?_ ?_, min_le_of_right_le a3⟩, ?_⟩) (by simp)
    --> ⊢ -kLevel s ≤ pw (clev path u)
    iterate 4 linarith
    --> ⊢ |min (pw (clev path u)) (w d) - min (pw ↑(path.ell d)) (pw ↑(path.lev t))| ≤ 2 * kRel s * kLevel s
    grw [min_comm (pw (path.ell d)), ← min_eq_left a3, ← min_eq_left (a2.trans a3), min_assoc, min_assoc, abs_min_sub_min_le_max, abs_le.2 h,
      abs_of_nonpos (sub_nonpos.2 a2)]
    --> ⊢ max (-(pw (clev path u) - pw ↑(path.lev t))) (4e-14 * kLevel s + kDelta) ≤ 2 * kRel s * kLevel s
    split at a4 <;> apply max_le <;> linarith
  --> ⊢ |(cstep path κ u).core| ≤ 1 ∧ |(path.steps t).core| ≤ 1 ∧ |(cstep path κ u).core - (path.steps t).core| ≤ 1 / ↑(path.t2 - path.t1) * 1
  · have h := t1_lt_t2
    --> h : path.t1 < path.t2
    have : (0 : ℝ) < (path.t2 - path.t1 : ℕ) := Nat.cast_pos.2 (by omega)
    simp only [cstep, H.Path.steps, ← pause_natCast, ← sub_div, abs_div, Nat.abs_cast, div_le_one this, mul_one, div_le_div_iff_of_pos_right this]
    --> ⊢ |pause path u| ≤ ↑(path.t2 - path.t1) ∧ |pause path ↑t| ≤ ↑(path.t2 - path.t1) ∧ |pause path u - pause path ↑t| ≤ 1
    simp only [Nat.cast_sub h.le, pause, abs_le] at this ⊢
    --> this : 0 < ↑path.t2 - ↑path.t1
    --> ⊢ (-(↑path.t2 - ↑path.t1) ≤ max (min u ↑path.t2 - ↑path.t1) 0 ∧ max (min u ↑path.t2 - ↑path.t1) 0 ≤ ↑path.t2 - ↑path.t1) ∧ (-(↑path.t2 - ↑path.t1) ≤ max (min ↑t ↑path.t2 - ↑path.t1) 0 ∧ max (min ↑t ↑path.t2 - ↑path.t1) 0 ≤ ↑path.t2 - ↑path.t1) ∧ -1 ≤ max (min u ↑path.t2 - ↑path.t1) 0 - max (min ↑t ↑path.t2 - ↑path.t1) 0 ∧ max (min u ↑path.t2 - ↑path.t1) 0 - max (min ↑t ↑path.t2 - ↑path.t1) 0 ≤ 1
    clear * - this hu; grind only [= max_def, = min_def]
  --> ⊢ Near ⊤ (fun x => ∑ᶠ (d : Site), (cstep path κ u).dline d * x d) (fun x => ∑ᶠ (d : Site), (path.steps t).dline d * x d) (kLevel s * …) …
  · rw [← mul_assoc]
    --> ⊢ Near ⊤ … … ((kLevel s * if path.Mayer t then 0 else 395e-16) * ↑(#(path.ball s))) …
    refine near_finsum (Function.support_subset_iff'.2 fun d hd => ?_) (support_dline hs ht.2.le) fun d => ?_ <;> rw [(e d).2]
    --> d : Site;  hd : d ∉ ↑(path.ball s)
    --> ⊢ I ^ path.ph d * ↑(if ¬(↑path.t1 ≤ u ∧ u < ↑path.t2) ∧ pw (clev path u) ≤ w d then speed * pw (clev path u) else 0) = 0
    · rw [if_neg fun h => by linarith [abs_lt.1 (outside hr hs hd).1, kLevel_eq (s + 1), pw_lev_anti (Nat.add_one_le_of_lt ht.2)]]; /-> ⊢ I ^ path.ph d * ↑0 = 0 -/ simp
    --> d : Site
    --> ⊢ R (I ^ path.ph d * ↑(if ¬(↑path.t1 ≤ u ∧ u < ↑path.t2) ∧ pw (clev path u) ≤ w d then speed * pw (clev path u) else 0)) ((path.steps t).dline d) … ((p d t - p d (t + 1)) / (kLevel s * 395e-16))
    rw [(steps_eq t d).2]
    --> ⊢ R … (I ^ path.ph d * ↑(if ¬path.Mayer t ∧ pw ↑(path.lev t) ≤ pw ↑(path.ell d) then (1 - pw 1) * pw ↑(path.lev t) else 0)) … …
    refine .unit (.real ?_) (by simp)
    by_cases h : path.Mayer t <;> simp only [hm] <;> [simp [eq_true h]; simp only [h, not_false_eq_true, true_and, if_false] at a4 ⊢]
    --> h : ¬path.Mayer t;  a4 : pw ↑(path.lev t) - pw ↑(path.lev (t + 1)) = (1 - pw 1) * pw ↑(path.lev t)
    --> ⊢ |if pw (clev path u) ≤ w d then speed * pw (clev path u) else 0| ≤ kLevel s * 395e-16 ∧ |if pw ↑(path.lev t) ≤ pw ↑(path.ell d) then (1 - pw 1) * pw ↑(path.lev t) else 0| ≤ kLevel s * 395e-16 ∧ |(if pw (clev path u) ≤ w d then speed * pw (clev path u) else 0) - if pw ↑(path.lev t) ≤ pw ↑(path.ell d) then (1 - pw 1) * pw ↑(path.lev t) else 0| ≤ (p d t - p d (t + 1)) / (kLevel s * 395e-16) * (kLevel s * 395e-16)
    have b : 0 < speed * pw (path.lev (t + 1)) ∧ speed * pw (path.lev (t + 1)) ≤ (1 - pw 1) * pw (path.lev t) :=
      ⟨mul_pos hρ (pw_pos _), by have := pw_pos (path.lev t); /-> this : 0 < pw ↑(path.lev t)  ⊢ speed * pw ↑(path.lev (t + 1)) ≤ (1 - pw 1) * pw ↑(path.lev t) -/ linear_combination pw (path.lev t) * pw_one.2 - speed * a4⟩
    have b1 := mul_le_mul_of_nonneg_left a1 hρ.le
    --> b1 : speed * pw ↑(path.lev (t + 1)) ≤ speed * pw (clev path u)
    have b2 := mul_le_mul_of_nonneg_left a2 hρ.le
    --> b2 : speed * pw (clev path u) ≤ speed * pw ↑(path.lev t)
    rw [div_mul_cancel₀ _ (by positivity)]
    --> ⊢ … ∧ … ∧ … ≤ p d t - p d (t + 1)
    specialize a5 d; specialize a8 d
    --> a8 : 0 < pw ↑(path.ell d) ∧ -kDelta ≤ w d ∧ -(4e-14 * kLevel s + kDelta) ≤ min (kLevel s) (w d) - min (kLevel s) (pw ↑(path.ell d)) ∧ min (kLevel s) (w d) - min (kLevel s) (pw ↑(path.ell d)) ≤ 4e-14 * kLevel s + kDelta
    --> a5 : speed * pw ↑(path.lev t) - speed * pw ↑(path.lev (t + 1)) ≤ p d t - p d (t + 1) ∧ (min (kLevel s) (pw ↑(path.ell d)) - 2 * kRel s * kLevel s ≤ pw ↑(path.lev (t + 1)) → pw ↑(path.lev t) ≤ min (kLevel s) (pw ↑(path.ell d)) + 2 * kRel s * kLevel s → pw ↑(path.lev t) - pw ↑(path.lev (t + 1)) + speed * pw ↑(path.lev t) - speed * pw ↑(path.lev (t + 1)) ≤ p d t - p d (t + 1))
    clear e hn hm
    generalize min (kLevel s) (pw _) = x, hx : min (kLevel s) (pw (path.ell d)) = x at a5
    --> x : ℝ;  hx : min (kLevel s) (pw ↑(path.ell d)) = x
    --> a5 : … ∧ (x - 2 * kRel s * kLevel s ≤ pw ↑(path.lev (t + 1)) → pw ↑(path.lev t) ≤ x + 2 * kRel s * kLevel s → …)
    simp only [abs_le]; grind only [= min_def]
  --> ⊢ R (↑(cstep path κ u).dcore) (↑(path.steps t).dcore) (path.steps t).dcore 0
  · simpa only [cstep, H.Path.steps, hm] using R.self hQ

theorem t2_le : path.t2 ≤ kStart kS := start_le bounds.2.2.1.le kS.le_succ

theorem close_tail (hr : Approx κ w) (hu : kStart kS ≤ u) :
    let h := kLevel kS * pw (u - kStart kS); Close (cstep path κ u) (cstep path κ u) h (3 * speed / h) 0 0 0 0 := by
  intro h
  --> h : ℝ  ⊢ Close (cstep path κ u) (cstep path κ u) h (3 * speed / h) 0 0 0 0
  have h2 : (path.t2 : ℝ) ≤ kStart kS := Nat.cast_le.2 t2_le
  have e : pw (clev path u) = h := by
    simp only [h, kLevel_eq, ← pw_add, ← clev_natCast, clev, pause, min_eq_right h2, min_eq_right (h2.trans hu)]; /-> ⊢ pw (↑path.lev0 + (u - max (↑path.t2 - ↑path.t1) 0)) = pw (↑path.lev0 + (↑(kStart kS) - max (↑path.t2 - ↑path.t1) 0) + (u - ↑(kStart kS))) -/ ring_nf
  have h0 : 0 < h := e ▸ pw_pos _
  have h1 : h ≤ 1e-6 := by unfold h; /-> ⊢ kLevel kS * pw (u - ↑(kStart kS)) ≤ 1e-6 -/ grw [F.out.2.2.2.2.2.2.2.2.1.2, pw_anti.antitone (sub_nonneg.2 hu)] <;> simp [(pw_pos _).le]
  have hρ : 0 < speed := by linarith [speed_mem]
  have h3 (z : ℂ) {x : ℝ} (hx : 0 ≤ x) : ‖z / ‖z‖ * x‖ ≤ x := by simpa [abs_of_nonneg hx] using mul_le_of_le_one_left hx (div_self_le_one ‖z‖)
  clear_value h
  refine ⟨fun d => (R.refl ((h3 _ (le_min (pw_pos _).le (norm_nonneg _))).trans (min_le_of_left_le e.le))).cast,
    by rw [ccore_eq_one.2 (h2.trans hu)]; /-> ⊢ R (↑1) (↑1) 1 0 -/ exact .self zero_le_one,
    fun φ ψ N δ k _ _ => ?_, by simp only [cstep, (h2.trans hu).not_gt]; simp [R.zero], by simp [h0.le]; /-> ⊢ 0 ≤ 3 * speed / h -/ positivity⟩
  --> φ ψ : Site → ℂ;  N δ : ℝ;  k : ∀ (a : Site), ⊤ a → R (φ a) (ψ a) N δ;  x✝¹ : 0 ≤ N;  x✝ : 0 ≤ δ
  --> ⊢ R ((fun x => ∑ᶠ (d : Site), (cstep path κ u).dline d * x d) φ) ((fun x => ∑ᶠ (d : Site), (cstep path κ u).dline d * x d) ψ) (h * (3 * speed / h) * N) (0 + δ)
  obtain ⟨x, hx, rfl⟩ : ∃ x > 0, x ^ 2 = h := ⟨√h, by positivity, Real.sq_sqrt h0.le⟩
  --> ⊢ R … … (x ^ 2 * (3 * speed / x ^ 2) * N) (0 + δ)
  refine ((near_finsum (A := (range ((2 * ⌊0.8 / x⌋₊ + 1) ^ 2)).image (square ⌊0.8 / x⌋₊)) (M := speed * x ^ 2) ?A ?A fun d => .refl ?_).on k).mono
    ?_ (by simp)
  --> ⊢ Function.support (cstep path κ u).dline ⊆ ↑(image (square ⌊0.8 / x⌋₊) (range ((2 * ⌊0.8 / x⌋₊ + 1) ^ 2)))
  · refine fun d hd => by_contra fun h => h.elim (mem_image.2 ((square_surj (Nat.le_floor ?_)).imp fun _ => And.imp_left mem_range.2))
    --> d : Site;  hd : d ∈ Function.support (cstep path κ u).dline
    --> h : d ∉ ↑(image (square ⌊0.8 / x⌋₊) (range ((2 * ⌊0.8 / x⌋₊ + 1) ^ 2)))  ⊢ ↑(rad d) ≤ 0.8 / x
    have : x ^ 2 ≤ |w d| := by simpa [e, hr.eq] using (ite_ne_right_iff.1 hd).1.2
    grw [le_div_iff₀ hx, ← sq_le_sq₀ (by positivity) (by positivity), mul_pow, this, hr.le, mul_div_left_comm, div_self_le_one]; /-> ⊢ 0.64 * 1 ≤ 0.8 ^ 2 -/ norm_num
  --> d : Site  ⊢ ‖(cstep path κ u).dline d‖ ≤ speed * x ^ 2
  · simp only [cstep, e]; split
    --> h✝ : ¬(↑path.t1 ≤ u ∧ u < ↑path.t2) ∧ x ^ 2 ≤ ‖κ d‖
    --> ⊢ ‖κ d / ↑‖κ d‖ * ↑(Real.log 2 / 2 ^ 44 * x ^ 2)‖ ≤ speed * x ^ 2
    exacts [h3 _ (by positivity), by rw [norm_zero]; /-> h✝ : ¬(¬(↑path.t1 ≤ u ∧ u < ↑path.t2) ∧ x ^ 2 ≤ ‖κ d‖)  ⊢ 0 ≤ speed * x ^ 2 -/ positivity]
  --> ⊢ speed * x ^ 2 * ↑(#(image (square ⌊0.8 / x⌋₊) (range ((2 * ⌊0.8 / x⌋₊ + 1) ^ 2)))) * N ≤ x ^ 2 * (3 * speed / x ^ 2) * N
  gcongr ?_ * N
  --> ⊢ … ≤ x ^ 2 * (3 * speed / x ^ 2)
  grw [card_image_le, card_range]; push_cast
  --> ⊢ speed * x ^ 2 * (2 * ↑⌊0.8 / x⌋₊ + 1) ^ 2 ≤ x ^ 2 * (3 * speed / x ^ 2)
  grw [Nat.floor_le (by positivity)]
  --> ⊢ speed * x ^ 2 * (2 * (0.8 / x) + 1) ^ 2 ≤ x ^ 2 * (3 * speed / x ^ 2)
  field_simp
  --> ⊢ (2 * 0.8 + x) ^ 2 ≤ 3
  linarith [sq_nonneg (x - 0.1)]

end Ker
end

section -- Ker.Main
/-! The Euler scheme on the program's path is close to the exact flow. Exported: `cflow_near`, and all of Ker/Path.lean. -/

namespace Ker

open Finset H Fl Numerics

set_option maxHeartbeats 200000

variable {ι : Type} (L : Leaves ι) (bar : ι → PowerSeries ℝ) (U : Env)

noncomputable abbrev exactFlow (κ : Site → ℂ) := cflow L (cstep path κ) bar

/-- What the two flows add in cell `s`. -/
def Inc (κ : Site → ℂ) (s n η j : ℕ) (ε : ℝ) : Prop := ∀ t ≥ kStart s, ∀ u : ℝ, t ≤ u ∧ u ≤ t + 1 ∧ u ≤ kStart (s + 1) →
  Near (Typ L n η j) (exactFlow L bar κ u n η j - exactFlow L bar κ (kStart s) n η j)
    (flow L path.steps bar t n η j - flow L path.steps bar (kStart s) n η j) (1.003 ^ (n - 1) * U.inc s n η j) ε

theorem near_self {α : Type} {p : α → Prop} {F} {M : ℝ} (h : Lin p F) (hF : ∀ φ N, (∀ a, p a → ‖φ a‖ ≤ N) → 0 ≤ N → ‖F φ‖ ≤ M * N) :
    Near p F F M 0 := fun φ ψ N δ k h1 h2 => ⟨hF _ _ (k · · |>.l) h1, hF _ _ (k · · |>.r) h1, by
  --> ⊢ ‖F φ - F ψ‖ ≤ (0 + δ) * (M * N)
  rw [← h.map_sub]; /-> ⊢ ‖F fun x => φ x - ψ x‖ ≤ (0 + δ) * (M * N) -/ linarith [hF _ _ (k · · |>.d) (mul_nonneg h2 h1)]⟩

theorem Near.norm_le {α : Type} {p : α → Prop} {F G φ} {M N ε : ℝ} (h : Near p F G M ε) (k : ∀ a, p a → ‖φ a‖ ≤ N) (hN : 0 ≤ N) :
    R (F φ) (G φ) (M * N) ε := (h.on fun a ha => .refl (k a ha)).cast

theorem le_one_sub : 3.939e-14 ≤ 1 - pw 1 := by grw [← pw_one.2, ← sub_le_comm.1 pw_one.1] <;> nlinarith [speed_mem]

variable [F : Ker.Num.Facts] {L bar U} {f : Polynomial (PowerSeries ℝ)} (hL : L.Complete f) (S : Super L path bar U) {κ : Site → ℂ} {w : Site → ℝ} {s σ n η j : ℕ}
  {ε u Λ N : ℝ} {φ : Grp ι → ℂ}

theorem Approx.smooth (h : Approx κ w) : Smooth (cstep path κ) := smooth_cstep _ t1_lt_t2.le h.fin

theorem approx_kapR {r : ℕ} (hr : 10 ^ 9 ≤ r) : Approx (kapR r) (weak r) := by
  refine ⟨fun d => ?_, finite_kapR r, fun d => (abs_weak_le r d).trans (by gcongr; norm_num), fun d => (weak_near hr d).imp fun _ => (·.2)⟩
  --> d : Site  ⊢ kapR r d = Complex.I ^ path.ph d * ↑(weak r d)
  rw [weak, apply_ite Complex.ofReal, Complex.ofReal_zero, mul_ite_zero]
  --> ⊢ kapR r d = if 2 ≤ rad d ∧ rad d ≤ r then Complex.I ^ path.ph d * ↑(-K 0 (↑(rad d), ↑(low d))) else 0
  exact if_congr (by rw [king_iff, not_lt, rad, max_le_iff]) (kap_fold d) rfl

theorem norm_kap_le {d : Site} (h : d ∉ king) : ‖kap d‖ ≤ pw path.lev0 := by
  simpa [kapR, h, rad] using (approx_kapR (le_max_left _ (rad d))).norm_le d

theorem Inc.all (h : Inc L bar U κ s n η j ε) (hs : s < kS) :
    type_of% (h (kStart (s + 1)) (start_succ hs.le).le (kStart (s + 1)) (by simp)) := h _ (start_succ hs.le).le _ (by simp)

include hL S

theorem total (ok : Ok L n η j) (hs : s ≤ kS) (h : ∀ i < s, Inc L bar U κ i n η j ε) (hε : 0 ≤ ε) :
    Near (Typ L n η j) (exactFlow L bar κ (kStart s) n η j) (flow L path.steps bar (kStart s) n η j)
      (1.003 ^ (n - 1) * (U.tot s n η j - U.inc s n η j)) ε := by
  intro φ ψ N δ k _ _
  --> φ ψ : Grp ι → ℂ;  N δ : ℝ;  k : ∀ (a : Grp ι), Typ L n η j a → R (φ a) (ψ a) N δ;  a✝¹ : 0 ≤ N
  --> a✝ : 0 ≤ δ
  --> ⊢ R (exactFlow L bar κ (↑(kStart s)) n η j φ) (flow L path.steps bar (kStart s) n η j ψ) (1.003 ^ (n - 1) * (U.tot s n η j - U.inc s n η j) * N) (ε + δ)
  obtain ⟨h1, h2⟩ := S.le n ok.1 η ok.2.1 j ok.2.2.1 ok.2.2.2
  --> h1 : ∑ i ∈ L.withLegs η j, (PowerSeries.coeff n) (bar i) ≤ U.leaf n η j
  --> h2 : ∀ s < path.S, ∑ c ∈ choices L (path.t2 ≤ path.start s) n η j, path.term (U.tot s) s n η j c ≤ U.inc s n η j ∧ U.leaf n η j + ∑ s' ∈ range (s + 1), U.inc s' n η j ≤ U.tot s n η j
  refine R.mono (M := 1.003 ^ (n - 1) * (∑ i ∈ L.withLegs η j, (bar i).coeff n + ∑ i ∈ range s, U.inc i n η j) * N) ?_
    (by grw [← (h2 s (Nat.lt_succ_of_le hs)).2, sum_range_succ, ← add_assoc, add_sub_cancel_right, h1]) le_rfl
  --> ⊢ R … … (1.003 ^ (n - 1) * (∑ i ∈ L.withLegs η j, (PowerSeries.coeff n) (bar i) + ∑ i ∈ range s, U.inc i n η j) * N) (ε + δ)
  induction s with
  | zero =>
    --> hs : 0 ≤ kS;  h : ∀ i < 0, Inc L bar U κ i n η j ε
    --> ⊢ R (exactFlow L bar κ (↑(kStart 0)) n η j φ) (flow L path.steps bar (kStart 0) n η j ψ) (1.003 ^ (n - 1) * (… + ∑ i ∈ range 0, U.inc i n η j) * N) (ε + δ)
    rw [start_zero, Nat.cast_zero, exactFlow, cflow_zero, sum_range_zero, add_zero, mul_sum, sum_mul]
    --> ⊢ R (base L bar n η j φ) (flow L path.steps bar 0 n η j ψ) (∑ i ∈ L.withLegs η j, 1.003 ^ (n - 1) * (PowerSeries.coeff n) (bar i) * N) (ε + δ)
    refine .sum fun i hi => ?_
    --> i : ι;  hi : i ∈ L.withLegs η j
    --> ⊢ R (↑((PowerSeries.coeff n) (bar i)) * φ { leaves := {(i, 0)}, legs := L.legs i }) (↑((PowerSeries.coeff n) (bar i)) * ψ { leaves := {(i, 0)}, legs := L.legs i }) (… * N) (ε + δ)
    obtain ⟨hi, h⟩ := mem_filter.1 hi
    --> hi : i ∈ L.all;  h : L.eta i = η ∧ (L.legs i).card = j
    obtain h0 | h0 := (S.nonneg i hi n ok.1).eq_or_lt'
    --> h0 : (PowerSeries.coeff n) (bar i) = 0
    · simp [h0, R.zero]
    --> h0 : 0 < (PowerSeries.coeff n) (bar i)
    exact ((R.self h0.le).mul (k _ (by constructor <;> simp [Leaves.sitesOf, move, hi, h, hL.sites i hi, S.graded i hi n ok.1 h0.ne']))).mono
      (by grw [← one_le_pow₀ (by norm_num), one_mul]) (by simpa)
  --> ih : s ≤ kS → (∀ i < s, Inc L bar U κ i n η j ε) → R (exactFlow L bar κ (↑(kStart s)) n η j φ) (flow L path.steps bar (kStart s) n η j ψ) (1.003 ^ (n - 1) * (∑ i ∈ L.withLegs η j, (PowerSeries.coeff n) (bar i) + ∑ i ∈ range s, U.inc i n η j) * N) (ε + δ)
  --> hs : s + 1 ≤ kS;  h : ∀ i < s + 1, Inc L bar U κ i n η j ε
  --> ⊢ R (exactFlow L bar κ (↑(kStart (s + 1))) n η j φ) (flow L path.steps bar (kStart (s + 1)) n η j ψ) (1.003 ^ (n - 1) * (… + ∑ i ∈ range (s + 1), U.inc i n η j) * N) (ε + δ)
  | succ s ih => exact ((ih (by omega) fun i hi => h i (by omega)).trans (((h s s.lt_succ_self).all hs).on k)).cast (by rw [sum_range_succ]; /-> ⊢ 1.003 ^ (n - 1) * (… + ∑ i ∈ range s, U.inc i n η j) * N + 1.003 ^ (n - 1) * U.inc s n η j * N = 1.003 ^ (n - 1) * (∑ i ∈ L.withLegs η j, (PowerSeries.coeff n) (bar i) + (∑ x ∈ range s, U.inc x n η j + U.inc s n η j)) * N -/ ring)

variable (hN : L.N ≤ 13) (hr : Approx κ w)

omit hL S in
theorem kEps_nonneg (hs : s < kS) : 0 ≤ kEps s :=
  le_trans (by unfold kRaw; positivity [kRel_pos s]) (F.out.2.2.2.2.2.2.2.2.2.1 s hs s s.lt_succ_self)

include hN hr

omit hL in
theorem tail_step (ok : Ok L n η j) (hu : kStart kS ≤ u) (hΛ : 0 < Λ) (k : ∀ g, Typ L n η j g → ‖φ g‖ ≤ N) (h0 : 0 ≤ N)
    (ih : ∀ a < n, ∀ η j, Ok L a η j → Near (Typ L a η j) (exactFlow L bar κ u a η j) (exactFlow L bar κ u a η j) (Λ ^ (a - 1) * U.tot kS a η j) 0)
    {x : ℝ} (hx : ∀ m, ¬(j = 0 ∧ m = 0) → pw (u - kStart kS) ^ m ≤ x) :
    ‖step L (cstep path κ u) (exactFlow L bar κ u) n η j φ‖ ≤ speed / 20 * x / Λ * Λ ^ (n - 1) * U.inc kS n η j * N := by
  have := (pow_pos (pw_pos _) _).trans_le (hx 1 (by simp))
  --> this : 0 < x
  have hρ : 0 < speed := by linarith [speed_mem]
  have h1 := iff_of_true ((ccore_eq_one (κ := κ)).2 ((Nat.cast_le.2 t2_le).trans hu)) t2_le
  --> h1 : (cstep path κ u).core = 1 ↔ path.t2 ≤ kStart kS
  grw [← ((S.le n ok.1 η ok.2.1 j ok.2.2.1 ok.2.2.2).2 kS kS.lt_succ_self).1]
  --> ⊢ … ≤ (speed / 20 * x / Λ * Λ ^ (n - 1) * ∑ c ∈ choices L (path.t2 ≤ path.start kS) n η j, path.term (U.tot kS) kS n η j c) * N
  refine (((close_tail hr hu).step ⟨h1, h1⟩ hN ok le_rfl (fun a b m hm => ?_) (by simpa only [err, mul_zero, add_zero] using ih)).norm_le k h0).l
  --> a b m : ℕ;  hm : ¬(path.t2 ≤ kStart kS ∧ j = 0 ∧ m = 1)
  --> ⊢ (kLevel kS * pw (u - ↑(kStart kS))) ^ m / ↑m.factorial * (↑m * (3 * speed / (kLevel kS * pw (u - ↑(kStart kS)))) + 9 * ↑a * ↑b * 0) ≤ speed / 20 * x / Λ * Λ * path.rate kS a b m
  rw [H.Path.rate, if_neg (t2_le.not_gt ·.2), path_start, path_start, ← kLevel_eq, card_ball]
  --> ⊢ … ≤ speed / 20 * x / Λ * Λ * (↑(kStart (kS + 1) - kStart kS) * kLevel kS ^ m / ↑m.factorial * (↑m * ↑(kCount kS) * (1 - pw 1)))
  obtain _ | m := m
  --> hm : ¬(path.t2 ≤ kStart kS ∧ j = 0 ∧ 0 = 1)
  --> ⊢ (kLevel kS * pw (u - ↑(kStart kS))) ^ 0 / ↑(Nat.factorial 0) * (↑0 * … + 9 * ↑a * ↑b * 0) ≤ speed / 20 * x / Λ * Λ * (↑(kStart (kS + 1) - kStart kS) * kLevel kS ^ 0 / ↑(Nat.factorial 0) * (↑0 * ↑(kCount kS) * (1 - pw 1)))
  · simp
  --> hm : ¬(path.t2 ≤ kStart kS ∧ j = 0 ∧ m + 1 = 1)
  --> ⊢ (kLevel kS * pw (u - ↑(kStart kS))) ^ (m + 1) / ↑(m + 1).factorial * (↑(m + 1) * … + 9 * ↑a * ↑b * 0) ≤ speed / 20 * x / Λ * Λ * (↑(kStart (kS + 1) - kStart kS) * kLevel kS ^ (m + 1) / ↑(m + 1).factorial * (↑(m + 1) * ↑(kCount kS) * (1 - pw 1)))
  have := kLevel_pos kS; have := pw_pos (u - kStart kS)
  --> this✝ : 0 < kLevel kS;  this : 0 < pw (u - ↑(kStart kS))
  simp only [mul_zero, add_zero, pow_succ, mul_pow]
  --> ⊢ kLevel kS ^ m * pw (u - ↑(kStart kS)) ^ m * (kLevel kS * pw (u - ↑(kStart kS))) / ↑(m + 1).factorial * (↑(m + 1) * …) ≤ speed / 20 * x / Λ * Λ * (↑(kStart (kS + 1) - kStart kS) * (kLevel kS ^ m * kLevel kS) / ↑(m + 1).factorial * …)
  grw [hx m fun h => hm ⟨t2_le, by omega⟩]
  --> ⊢ kLevel kS ^ m * x * (kLevel kS * pw (u - ↑(kStart kS))) / ↑(m + 1).factorial * … ≤ …
  field_simp
  --> ⊢ 3 * 20 ≤ kLevel kS * ↑(kStart (kS + 1) - kStart kS) * ↑(kCount kS) * (1 - pw 1)
  have := F.out.2.2.2.2.2.2.2.2.1.1
  --> this : 60 ≤ ↑(kStart (kS + 1) - kStart kS) * kLevel kS * ↑(kCount kS) * (1 - kPw 1)
  rw [kPw_eq, Nat.cast_one] at this; /-> this : 60 ≤ ↑(kStart (kS + 1) - kStart kS) * kLevel kS * ↑(kCount kS) * (1 - pw 1) -/ linarith

theorem cell (hσ : σ < kS) (hs : s ≤ σ) (ok : Ok L n η j) : Inc L bar U κ s n η j (err L (kRel σ) (kEps σ) n j) := by
  have := kRel_pos σ; have hκ := kEps_nonneg hσ
  --> this : 0 < kRel σ;  hκ : 0 ≤ kEps σ
  induction n using Nat.strong_induction_on generalizing s η j with | _ n ih
  --> ih : ∀ m < n, ∀ {s η j : ℕ}, s ≤ σ → Ok L m η j → Inc L bar U κ s m η j (err L (kRel σ) (kEps σ) m j)
  intro t ht u hu φ ψ N δ k _ _
  --> t : ℕ;  ht : t ≥ kStart s;  u : ℝ;  hu : ↑t ≤ u ∧ u ≤ ↑t + 1 ∧ u ≤ ↑(kStart (s + 1));  φ ψ : Grp ι → ℂ
  --> N δ : ℝ;  k : ∀ (a : Grp ι), Typ L n η j a → R (φ a) (ψ a) N δ;  a✝¹ : 0 ≤ N;  a✝ : 0 ≤ δ
  --> ⊢ R ((exactFlow L bar κ u n η j - exactFlow L bar κ (↑(kStart s)) n η j) φ) ((flow L path.steps bar t n η j - flow L path.steps bar (kStart s) n η j) ψ) (1.003 ^ (n - 1) * U.inc s n η j * N) (err L (kRel σ) (kEps σ) n j + δ)
  have h0 (n j) : 0 ≤ err L (kRel σ) (kEps σ) n j := by unfold err; /-> ⊢ 0 ≤ ↑(2 * L.c * n - j) * kRel σ + ↑(n - 1) * kEps σ -/ positivity
  have h1 := hs.trans_lt hσ
  --> h1 : s < kS
  have h2 := Nat.sub_pos_of_lt (start_succ h1.le)
  --> h2 : 0 < kStart (s + 1) - kStart s
  obtain ⟨e, he, C⟩ := close hr h1 (ℓ := kRel σ) (by unfold kRel; grw [level_le hs (by omega)]; /-> ⊢ 0 ≤ kDelta -/ exacts [delta_pos.1.le, kLevel_pos σ])
  --> e : ℕ → ℝ;  he : ∑ t ∈ Ico (kStart s) (kStart (s + 1)), e t ≤ 13e13 * kRel s
  --> C : ∀ t ∈ Ico (kStart s) (kStart (s + 1)), ∀ (u : ℝ), ↑t ≤ u ∧ u < ↑t + 1 → (∀ (n : ℕ), ↑n ≤ u ↔ n ≤ t) ∧ Close (cstep path κ u) (path.steps t) (kLevel s) ((if path.Mayer t then 0 else 395e-16) * ↑(#(path.ball s))) (path.steps t).dcore (kRel σ) (1 / ↑(path.t2 - path.t1)) (e t)
  refine (euler (g := (flow L path.steps bar · n η j ψ)) (ε := err L (kRel σ) (kEps σ) n j + δ)
    (e := fun t => err L (kRel σ) (kEps σ) n j - kEps σ + (36 * (1 / (kT2 - kT1 : ℕ)) + e t) + δ)
    (M := 1 / (kStart (s + 1) - kStart s : ℕ) * 1.003 ^ (n - 1) * (∑ c ∈ choices L (kT2 ≤ kStart s) n η j, path.term (U.tot s) s n η j c) * N)
    (integrable_step hL S.graded hr.smooth ok.1 η j φ) (cflow_sub hL S.graded hr.smooth ok.1 η j φ) (fun t ht u hu => ?_) ?_
    ⟨by omega, ht⟩ hu).mono ?_ le_rfl (by positivity [h0 n j])
  --> ht✝ : t✝ ≥ kStart s;  hu✝ : ↑t✝ ≤ u✝ ∧ u✝ ≤ ↑t✝ + 1 ∧ u✝ ≤ ↑(kStart (s + 1))
  --> ht : t ∈ Ico (kStart s) (kStart (s + 1));  hu : ↑t ≤ u ∧ u < ↑t + 1
  --> ⊢ R (step L (cstep path κ u) (cflow L (cstep path κ) bar u) n η j φ) (flow L path.steps bar (t + 1) n η j ψ - flow L path.steps bar t n η j ψ) ((1 / ↑(kStart (s + 1) - kStart s) * 1.003 ^ (n - 1) * ∑ c ∈ choices L (kT2 ≤ kStart s) n η j, path.term (U.tot s) s n η j c) * N) (err L (kRel σ) (kEps σ) n j - kEps σ + (36 * (1 / ↑(kT2 - kT1)) + e t) + δ)
  · obtain ⟨h3, C⟩ := C t ht u hu
    --> h3 : ∀ (n : ℕ), ↑n ≤ u ↔ n ≤ t
    --> C : Close (cstep path κ u) (path.steps t) (kLevel s) ((if path.Mayer t then 0 else 395e-16) * ↑(#(path.ball s))) (path.steps t).dcore (kRel σ) (1 / ↑(path.t2 - path.t1)) (e t)
    rw [mem_Ico] at ht
    --> ht : kStart s ≤ t ∧ t < kStart (s + 1)
    have h4 := And.intro (le_refl (kStart s)) (start_succ h1.le)
    --> h4 : kStart s ≤ kStart s ∧ kStart s < kStart (s + 1)
    simp only [flow, Pi.add_apply, add_sub_cancel_left]
    --> ⊢ R … (step L (path.steps t) (flow L path.steps bar t) n η j ψ) … …
    refine (C.step (by simp [ccore_eq_one, core_eq_one, h3, cell_iff h1.le ht, cell_iff h1.le h4]) hN ok hκ (fun a b m _ => ?_)
      fun a ha η j ok φ ψ N δ k _ _ => (((total hL S ok h1.le (fun i hi => ih a ha (by omega) ok) (h0 ..)).on k).trans
        ((ih a ha hs ok t ht.1 u ⟨hu.1, hu.2.le, hu.2.le.trans (mod_cast ht.2)⟩).on k)).cast).on k
    --> a b m : ℕ;  x✝ : ¬(kT2 ≤ kStart s ∧ j = 0 ∧ m = 1)
    --> ⊢ kLevel s ^ m / ↑m.factorial * (↑m * ((if path.Mayer t then 0 else 395e-16) * ↑(#(path.ball s))) + 9 * ↑a * ↑b * (path.steps t).dcore) ≤ 1 / ↑(kStart (s + 1) - kStart s) * 1.003 * path.rate s a b m
    have := kLevel_pos s
    --> this : 0 < kLevel s
    simp only [H.Path.rate, H.Path.steps, path_start, mayer_iff h1.le ht, mayer_iff h1.le h4, ← kLevel_eq]
    --> ⊢ kLevel s ^ m / ↑m.factorial * (↑m * ((if kM1 ≤ s ∧ s < kM2 then 0 else 395e-16) * ↑(#(path.ball s))) + 9 * ↑a * ↑b * if kM1 ≤ s ∧ s < kM2 then 1 / ↑(path.t2 - path.t1) else 0) ≤ … * (↑(kStart (s + 1) - kStart s) * kLevel s ^ m / ↑m.factorial * if kM1 ≤ s ∧ s < kM2 then 9 * ↑a * ↑b / ↑(path.t2 - path.t1) else ↑m * ↑(#(path.ball s)) * (1 - pw 1))
    rw [← sub_nonneg]
    --> ⊢ 0 ≤ … - kLevel s ^ m / ↑m.factorial * (↑m * ((if kM1 ≤ s ∧ s < kM2 then 0 else 395e-16) * ↑(#(path.ball s))) + 9 * ↑a * ↑b * if kM1 ≤ s ∧ s < kM2 then 1 / ↑(path.t2 - path.t1) else 0)
    split <;> [skip; grw [← le_one_sub]] <;> field_simp <;> ring_nf <;> positivity
  --> ⊢ ∑ t ∈ Ico (kStart s) (kStart (s + 1)), (err L (kRel σ) (kEps σ) n j - kEps σ + (36 * (1 / ↑(kT2 - kT1)) + e t) + δ) + 1 ≤ ↑(kStart (s + 1) - kStart s) * (err L (kRel σ) (kEps σ) n j + δ)
  · simp only [sum_add_distrib, sum_const, Nat.card_Ico, nsmul_eq_mul]
    --> ⊢ ↑(kStart (s + 1) - kStart s) * (err L (kRel σ) (kEps σ) n j - kEps σ) + (↑(kStart (s + 1) - kStart s) * (36 * (1 / ↑(kT2 - kT1))) + ∑ x ∈ Ico (kStart s) (kStart (s + 1)), e x) + ↑(kStart (s + 1) - kStart s) * δ + 1 ≤ …
    generalize err L _ _ n j = ε
    --> ε : ℝ
    --> ⊢ ↑(kStart (s + 1) - kStart s) * (ε - kEps σ) + … + ↑(kStart (s + 1) - kStart s) * δ + 1 ≤ ↑(kStart (s + 1) - kStart s) * (ε + δ)
    grw [he, ← F.out.2.2.2.2.2.2.2.2.2.1 σ hσ s (by omega), kRaw]
    --> ⊢ ↑(kStart (s + 1) - kStart s) * (ε - (36 / ↑(kT2 - kT1) + (130000000000000 * kRel s + 1) / ↑(kStart (s + 1) - kStart s))) + (… + 13e13 * kRel s) + ↑(kStart (s + 1) - kStart s) * δ + 1 ≤ …
    exact le_of_eq (by field)
  --> ⊢ ↑(kStart (s + 1) - kStart s) * ((1 / ↑(kStart (s + 1) - kStart s) * 1.003 ^ (n - 1) * ∑ c ∈ choices L (kT2 ≤ kStart s) n η j, path.term (U.tot s) s n η j c) * N) ≤ 1.003 ^ (n - 1) * U.inc s n η j * N
  · grw [← ((S.le n ok.1 η ok.2.1 j ok.2.2.1 ok.2.2.2).2 s (Nat.lt_succ_of_lt h1)).1]
    --> ⊢ … ≤ (1.003 ^ (n - 1) * ∑ c ∈ choices L (path.t2 ≤ path.start s) n η j, path.term (U.tot s) s n η j c) * N
    field_simp; /-> ⊢ (∑ c ∈ choices L (kT2 ≤ kStart s) n η j, path.term (U.tot s) s n η j c) * N ≤ N * … -/ exact (mul_comm ..).le

theorem tail_mass (ok : Ok L n η j) (hu : kStart kS ≤ u) (hΛ : 1.003 + speed / 20 * (u - kStart kS) ≤ Λ) :
    Near (Typ L n η j) (exactFlow L bar κ u n η j) (exactFlow L bar κ u n η j) (Λ ^ (n - 1) * U.tot kS n η j) 0 ∧ 0 ≤ U.inc kS n η j := by
  have hρ : 0 < speed := by linarith [speed_mem]
  have h1 : 1.003 ≤ Λ := by grw [← hΛ, ← hu]; /-> ⊢ 1.003 ≤ 1.003 + speed / 20 * (↑(kStart kS) - ↑(kStart kS)) -/ simp
  have h2 := Nat.sub_one_lt bounds.2.2.1.ne_zero
  --> h2 : kS - 1 < kS
  induction n using Nat.strong_induction_on generalizing u η j with | _ n ih
  --> ih : ∀ m < n, ∀ {η j : ℕ} {u : ℝ}, Ok L m η j → ↑(kStart kS) ≤ u → 1.003 + speed / 20 * (u - ↑(kStart kS)) ≤ Λ → Near (Typ L m η j) (exactFlow L bar κ u m η j) (exactFlow L bar κ u m η j) (Λ ^ (m - 1) * U.tot kS m η j) 0 ∧ 0 ≤ U.inc kS m η j
  have A := total hL S ok le_rfl (fun i hi => cell hL S hN hr h2 (by omega) ok) (by unfold err; /-> ⊢ 0 ≤ ↑(2 * L.c * n - j) * kRel (kS - 1) + ↑(n - 1) * kEps (kS - 1) -/ positivity [kRel_pos (kS - 1), kEps_nonneg h2])
  --> A : Near (Typ L n η j) (exactFlow L bar κ (↑(kStart kS)) n η j) (flow L path.steps bar (kStart kS) n η j) (1.003 ^ (n - 1) * (U.tot kS n η j - U.inc kS n η j)) (err L (kRel (kS - 1)) (kEps (kS - 1)) n j)
  have B {v : ℝ} (hv : kStart kS ≤ v) (hu : v ≤ u) (φ N k h0) := tail_step (φ := φ) (N := N) S hN hr ok hv (by positivity) k h0
    (fun a ha _ _ ok => (ih a ha ok hv (by grw [hu, hΛ])).1) fun _ _ => pow_le_one₀ (pw_pos _).le (pw_zero ▸ pw_anti.antitone (sub_nonneg.2 hv))
  --> B : ∀ {v : ℝ}, ↑(kStart kS) ≤ v → v ≤ u → ∀ (φ : Grp ι → ℂ) (N : ℝ), (∀ (g : Grp ι), Typ L n η j g → ‖φ g‖ ≤ N) → 0 ≤ N → ‖step L (cstep path κ v) (exactFlow L bar κ v) n η j φ‖ ≤ speed / 20 * 1 / Λ * Λ ^ (n - 1) * U.inc kS n η j * N
  have h3 := nonneg_of_mul_nonneg_right ((norm_nonneg _).trans ((B le_rfl hu 0 1 (by simp) zero_le_one).trans_eq (mul_one _))) (by positivity)
  --> h3 : 0 ≤ U.inc kS n η j
  have := nonneg_of_mul_nonneg_right A.nonneg (by positivity)
  --> this : 0 ≤ U.tot kS n η j - U.inc kS n η j
  refine ⟨near_self (good_cflow hL S.graded hr.smooth u n ok.1 η j) fun φ N k h0 => ?_, h3⟩
  --> φ : Grp ι → ℂ;  N : ℝ;  k : ∀ (a : Grp ι), Typ L n η j a → ‖φ a‖ ≤ N;  h0 : 0 ≤ N
  --> ⊢ ‖exactFlow L bar κ u n η j φ‖ ≤ Λ ^ (n - 1) * U.tot kS n η j * N
  grw [norm_le_insert' _ (exactFlow L bar κ (kStart kS) n η j φ), (A.norm_le k h0).l, exactFlow, cflow_sub hL S.graded hr.smooth ok.1,
    intervalIntegral.norm_integral_le_of_norm_le_const fun v hv => have h := Set.uIoc_of_le hu ▸ hv; B h.1.le h.2 φ N k h0,
    abs_of_nonneg (sub_nonneg.2 hu), h1, show u - kStart kS ≤ 20 * Λ / speed by field_simp; /-> ⊢ (u - ↑(kStart kS)) * speed ≤ 20 * Λ -/ linarith]
  --> ⊢ Λ ^ (n - 1) * (U.tot kS n η j - U.inc kS n η j) * N + speed / 20 * 1 / Λ * Λ ^ (n - 1) * U.inc kS n η j * N * (20 * Λ / speed) ≤ Λ ^ (n - 1) * U.tot kS n η j * N
  exact le_of_eq (by field)

theorem tail (hn : n < L.N) (hu : kStart kS ≤ u) (k : ∀ g, Typ L n 2 0 g → ‖φ g‖ ≤ 1) :
    ‖exactFlow L bar κ u n 2 0 φ - exactFlow L bar κ (kStart kS) n 2 0 φ‖ ≤ 0.11 * U.inc kS n 2 0 := by
  have ok : Ok L n 2 0 := by omega
  have hρ : 0 < speed := by linarith [speed_mem]
  have h0 := (tail_mass hL S hN hr ok hu le_rfl).2
  --> h0 : 0 ≤ U.inc kS n 2 0
  rw [exactFlow, cflow_sub hL S.graded hr.smooth hn]
  --> ⊢ ‖∫ (u : ℝ) in ↑(kStart kS)..u, step L (cstep path κ u) (cflow L (cstep path κ) bar u) n 2 0 φ‖ ≤ 0.11 * U.inc kS n 2 0
  refine (intervalIntegral.norm_integral_le_of_norm_le (g := fun v => 0.11 * U.inc kS n 2 0 * (speed / 2 * (speed / 2 * kStart kS - speed / 2 * v).exp))
    hu (.of_forall fun v hv => ?_) (Continuous.intervalIntegrable (by fun_prop) ..)).trans ?_
  --> v : ℝ;  hv : v ∈ Set.Ioc (↑(kStart kS)) u
  --> ⊢ ‖step L (cstep path κ v) (cflow L (cstep path κ) bar v) n 2 0 φ‖ ≤ 0.11 * U.inc kS n 2 0 * (speed / 2 * Real.exp (speed / 2 * ↑(kStart kS) - speed / 2 * v))
  · have h1 := sub_pos.2 hv.1
    --> h1 : 0 < v - ↑(kStart kS)
    have h2 := Real.add_one_le_exp (speed / 20 * (v - kStart kS))
    --> h2 : speed / 20 * (v - ↑(kStart kS)) + 1 ≤ Real.exp (speed / 20 * (v - ↑(kStart kS)))
    have h3 := mul_pos hρ h1
    --> h3 : 0 < speed * (v - ↑(kStart kS))
    have := pw_pos (v - kStart kS)
    --> this : 0 < pw (v - ↑(kStart kS))
    grw [tail_step (Λ := 1.003 * (speed / 20 * (v - kStart kS)).exp) S hN hr ok hv.1.le (by positivity) k zero_le_one
      (fun _ _ _ _ ok => (tail_mass hL S hN hr ok hv.1.le (by linarith)).1)
      fun m hm => pow_le_of_le_one (pw_pos _).le (pw_zero ▸ (pw_anti h1).le) (by omega), pow_le_pow_right₀ (by linarith) (show n - 1 ≤ 11 by omega),
      show speed / 2 * kStart kS - speed / 2 * v = -(speed * (v - kStart kS)) + (10 : ℕ) * (speed / 20 * (v - kStart kS)) by ring,
      Real.exp_add, ← pw_exp, Real.exp_nat_mul]
    --> ⊢ speed / 20 * pw (v - ↑(kStart kS)) / (1.003 * Real.exp (speed / 20 * (v - ↑(kStart kS)))) * (1.003 * Real.exp (speed / 20 * (v - ↑(kStart kS)))) ^ 11 * U.inc kS n 2 0 * 1 ≤ 0.11 * U.inc kS n 2 0 * (speed / 2 * (pw (v - ↑(kStart kS)) * Real.exp (speed / 20 * (v - ↑(kStart kS))) ^ 10))
    field_simp; /-> ⊢ 1.003 ^ 10 * U.inc kS n 2 0 * 2 ≤ 20 * U.inc kS n 2 0 * 0.11 -/ linarith
  --> ⊢ ∫ (t : ℝ) in ↑(kStart kS)..u, 0.11 * U.inc kS n 2 0 * (speed / 2 * Real.exp (speed / 2 * ↑(kStart kS) - speed / 2 * t)) ≤ 0.11 * U.inc kS n 2 0
  simp only [intervalIntegral.integral_const_mul, intervalIntegral.mul_integral_comp_sub_mul, integral_exp]
  --> ⊢ 0.11 * U.inc kS n 2 0 * (Real.exp (speed / 2 * ↑(kStart kS) - speed / 2 * ↑(kStart kS)) - Real.exp (speed / 2 * ↑(kStart kS) - speed / 2 * u)) ≤ 0.11 * U.inc kS n 2 0
  exact mul_le_of_le_one_right (by positivity) (by simp [Real.exp_nonneg])

/-- For `hr`, use `approx_kapR` or `approx_kap'`. -/
theorem cflow_near (hc : L.c ≤ 12) (hn : n < L.N) (hu : kStart kS ≤ u) {φ : Multiset (ι × ℕ) → ℂ} (k : ∀ l, L.Valid l → ‖φ l‖ ≤ 1) :
    ‖cflow L (cstep path κ) bar u n 2 0 (φ ·.code) - flow L path.steps bar (kStart kS) n 2 0 (φ ·.code)‖ ≤
      ∑ s ∈ range (kS + 1), kErr s * U.inc s n 2 0 := by
  replace k (g) (h : Typ L n 2 0 g) := k _ h.valid
  --> k : ∀ (g : Grp ι), Typ L n 2 0 g → ‖φ g.code‖ ≤ 1
  have h := sum_range_sub (fun s => exactFlow L bar κ (kStart s) n 2 0 (φ ·.code) - flow L path.steps bar (kStart s) n 2 0 (φ ·.code)) kS
  rw [start_zero, Nat.cast_zero, exactFlow, cflow_zero, flow_zero, sub_self, sub_zero] at h
  --> h : ∑ i ∈ range kS, (((cflow L (cstep path κ) bar (↑(kStart (i + 1))) n 2 0 fun x => φ x.code) - flow L path.steps bar (kStart (i + 1)) n 2 0 fun x => φ x.code) - ((cflow L (cstep path κ) bar (↑(kStart i)) n 2 0 fun x => φ x.code) - flow L path.steps bar (kStart i) n 2 0 fun x => φ x.code)) = (cflow L (cstep path κ) bar (↑(kStart kS)) n 2 0 fun x => φ x.code) - flow L path.steps bar (kStart kS) n 2 0 fun x => φ x.code
  grw [norm_sub_le_norm_sub_add_norm_sub _ (exactFlow L bar κ (kStart kS) n 2 0 (φ ·.code)), tail hL S hN hr hn hu k, ← h, sum_range_succ_comm]
  --> ⊢ 0.11 * U.inc kS n 2 0 + ‖∑ i ∈ range kS, (((cflow L (cstep path κ) bar (↑(kStart (i + 1))) n 2 0 fun x => φ x.code) - flow L path.steps bar (kStart (i + 1)) n 2 0 fun x => φ x.code) - ((cflow L (cstep path κ) bar (↑(kStart i)) n 2 0 fun x => φ x.code) - flow L path.steps bar (kStart i) n 2 0 fun x => φ x.code))‖ ≤ kErr kS * U.inc kS n 2 0 + ∑ x ∈ range kS, kErr x * U.inc x n 2 0
  refine add_le_add (by simp [kErr]) (norm_sum_le_of_le _ fun s hs => ?_)
  --> s : ℕ;  hs : s ∈ range kS
  --> ⊢ ‖((cflow L (cstep path κ) bar (↑(kStart (s + 1))) n 2 0 fun x => φ x.code) - flow L path.steps bar (kStart (s + 1)) n 2 0 fun x => φ x.code) - ((cflow L (cstep path κ) bar (↑(kStart s)) n 2 0 fun x => φ x.code) - flow L path.steps bar (kStart s) n 2 0 fun x => φ x.code)‖ ≤ kErr s * U.inc s n 2 0
  rw [mem_range] at hs
  --> hs : s < kS
  have A := (cell (n := n) (η := 2) (j := 0) hL S hN hr hs le_rfl (by omega)).all hs
  --> A : Near (Typ L n 2 0) (exactFlow L bar κ (↑(kStart (s + 1))) n 2 0 - exactFlow L bar κ (↑(kStart s)) n 2 0) (flow L path.steps bar (kStart (s + 1)) n 2 0 - flow L path.steps bar (kStart s) n 2 0) (1.003 ^ (n - 1) * U.inc s n 2 0) (err L (kRel s) (kEps s) n 0)
  have h0 := nonneg_of_mul_nonneg_right A.nonneg (by positivity)
  --> h0 : 0 ≤ U.inc s n 2 0
  have := kRel_pos s; have := kEps_nonneg hs
  --> this✝ : 0 < kRel s;  this : 0 ≤ kEps s
  rw [sub_sub_sub_comm, kErr, if_pos hs]
  --> ⊢ ‖(… - cflow L (cstep path κ) bar (↑(kStart s)) n 2 0 fun x => φ x.code) - ((flow L path.steps bar (kStart (s + 1)) n 2 0 fun x => φ x.code) - …)‖ ≤ (300 * kRel s + 12 * kEps s) * U.inc s n 2 0
  refine (A.norm_le k zero_le_one).d.trans ?_
  --> ⊢ err L (kRel s) (kEps s) n 0 * (1.003 ^ (n - 1) * U.inc s n 2 0 * 1) ≤ …
  rw [mul_one, ← mul_assoc]
  --> ⊢ err L (kRel s) (kEps s) n 0 * 1.003 ^ (n - 1) * U.inc s n 2 0 ≤ (300 * kRel s + 12 * kEps s) * U.inc s n 2 0
  gcongr ?_ * _
  --> ⊢ err L (kRel s) (kEps s) n 0 * 1.003 ^ (n - 1) ≤ 300 * kRel s + 12 * kEps s
  grw [err, hc, pow_le_pow_right₀ (by norm_num) (show n - 1 ≤ 11 by omega), show n ≤ 12 by omega]; norm_num; /-> ⊢ (288 * kRel s + 11 * kEps s) * (1033499481842603520793648214716147 / 1000000000000000000000000000000000) ≤ 300 * kRel s + 12 * kEps s -/ linarith

end Ker
end

section -- Flow.Main
/-! The exact flow tends to the response of the plane. -/

namespace Fl

open Finset H LY PowerSeries Filter Topology Numerics Ker

set_option maxHeartbeats 200000

noncomputable def sq (n : ℕ) : Finset Site := Ico (-n : ℤ) n ×ˢ Ico (-n : ℤ) n

theorem mem_sq {n : ℕ} {o : Site} : o ∈ sq n ↔ (-n ≤ o.1 ∧ o.1 < n) ∧ -n ≤ o.2 ∧ o.2 < n := by simp [sq]

theorem density {Y : ℕ → Finset Site} {x : ℕ → Site → ℂ} (c : ℕ → ℂ) (m) {D : Finset ℂ} (hD : ∀ n o, x n o ∈ D)
    (h1 : ∀ n, Y n ⊆ sq (n + m)) (h2 : ∀ n, ∀ o ∈ sq n, o ∈ Y n ∧ x n o = c (par o)) :
    Tendsto (fun n => (∑ o ∈ Y n, x n o) / n ^ 2) atTop (𝓝 (2 * ∑ π ∈ range 2, c π)) := by
  obtain ⟨M, h0, hM⟩ := D.finite_toSet.isBounded.exists_pos_norm_le
  --> M : ℝ;  h0 : M > 0;  hM : ∀ x ∈ ↑D, ‖x‖ ≤ M
  have h3 (n) : #(sq n) = 4 * n ^ 2 := by simp [sq, Int.toNat_add]; /-> ⊢ (n + n) * (n + n) = 4 * n ^ 2 -/ ring
  have h4 (n) : ∑ o ∈ sq n, (2 * c (par o) - (c 0 + c 1)) = 0 := sum_involution (fun o _ => (-1 - o.1, o.2))
    (fun o _ => by
      --> n : ℕ;  o : Site;  x✝ : o ∈ sq n
      --> ⊢ 2 * c (par o) - (c 0 + c 1) + (2 * c (par (-1 - o.1, o.2)) - (c 0 + c 1)) = 0
      rw [show par (-1 - o.1, o.2) = 1 - par o by simp only [par]; omega]; /-> ⊢ 2 * c (par o) - (c 0 + c 1) + (2 * c (1 - par o) - (c 0 + c 1)) = 0 -/ obtain h | h := par_cases o <;> rw [h] <;> ring)
    (by grind only) (by grind only [mem_sq]) (by simp)
  have h5 := ((((tendsto_const_div_atTop_nhds_zero_nat (m : ℝ)).const_add 1).pow 2).sub_const 1).mul_const (4 * M)
  --> h5 : Tendsto (fun x => ((1 + ↑m / ↑x) ^ 2 - 1) * (4 * M)) atTop (𝓝 (((1 + 0) ^ 2 - 1) * (4 * M)))
  rw [add_zero, one_pow, sub_self, zero_mul] at h5
  --> h5 : Tendsto (fun x => ((1 + ↑m / ↑x) ^ 2 - 1) * (4 * M)) atTop (𝓝 0)
  refine tendsto_sub_nhds_zero_iff.1 (squeeze_zero_norm' ((eventually_ne_atTop 0).mono fun n hn => ?_) h5)
  --> n : ℕ;  hn : n ≠ 0
  --> ⊢ ‖(∑ o ∈ Y n, x n o) / ↑n ^ 2 - 2 * ∑ π ∈ range 2, c π‖ ≤ ((1 + ↑m / ↑n) ^ 2 - 1) * (4 * M)
  have h6 : sq n ⊆ Y n := fun o h => (h2 n o h).1
  have := Nat.cast_ne_zero (R := ℂ).2 hn
  --> this : ↑n ≠ 0
  simp only [sum_sub_distrib, ← mul_sum, sum_const, h3] at h4
  --> h4 : ∀ (n : ℕ), 2 * ∑ i ∈ sq n, c (par i) - (4 * n ^ 2) • (c 0 + c 1) = 0
  rw [← sum_sdiff h6, sum_congr (s₁ := sq n) rfl fun o h => (h2 n o h).2, add_div, add_sub_assoc,
    sub_eq_zero.2 (by simp only [sum_range_succ, sum_range_zero]; field_simp; linear_combination h4 n / 2), add_zero, norm_div]
  --> ⊢ ‖∑ x_1 ∈ Y n \ sq n, x n x_1‖ / ‖↑n ^ 2‖ ≤ ((1 + ↑m / ↑n) ^ 2 - 1) * (4 * M)
  grw [norm_sum_le_of_le _ fun o _ => hM _ (hD n o), sum_const, nsmul_eq_mul, cast_card_sdiff h6, h1 n]
  --> ⊢ (↑(#(sq (n + m))) - ↑(#(sq n))) * M / ‖↑n ^ 2‖ ≤ ((1 + ↑m / ↑n) ^ 2 - 1) * (4 * M)
  exact le_of_eq (by simp [h3]; /-> ⊢ (4 * (↑n + ↑m) ^ 2 - 4 * ↑n ^ 2) * M / ↑n ^ 2 = ((1 + ↑m / ↑n) ^ 2 - 1) * (4 * M) -/ field_simp)

variable {ι : Type} {L : Leaves ι} {f : Polynomial ℝ⟦X⟧} {κ : Site → ℂ} {u : Site → ℝ} {r : ℕ}

theorem nice_cstep [Ker.Num.Facts] (hκ : Approx κ u) (h1 : ∀ d, κ (rot d) = -κ d) {s} (hs : s = cstep path κ) :
    Nice s ∧ ((s 0).line = κ ∧ (s 0).core = 0) ∧ (∀ d, Tendsto (fun t => (s t).line d) atTop (𝓝 0)) ∧ ∀ᶠ t in atTop, (s t).core = 1 := by
  have hP : path.t1 < path.t2 := t1_lt_t2
  have h0 := hκ.norm_le
  --> h0 : ∀ (d : Site), ‖κ d‖ ≤ pw ↑path.lev0
  generalize path = P at *
  --> P : H.Path;  hs : s = cstep P κ;  hP : P.t1 < P.t2;  h0 : ∀ (d : Site), ‖κ d‖ ≤ pw ↑P.lev0
  have h2 (d) : κ (-d) = κ d := (h1 (rot d)).trans (by simp [h1])
  have h3 : (P.t1 : ℝ) < P.t2 := by simpa
  have h4 (t) : (s t).core = 1 ↔ P.t2 ≤ t := by
    simp only [hs, cstep, Nat.cast_sub hP.le, div_eq_one_iff_eq (sub_pos.2 h3).ne', pause]; /-> ⊢ max (min t ↑P.t2 - ↑P.t1) 0 = ↑P.t2 - ↑P.t1 ↔ ↑P.t2 ≤ t -/ grind only [max_def, min_def]
  have h5 : Tendsto (clev P) atTop atTop := tendsto_atTop_atTop_of_monotone (clev_mono P) fun b =>
    ⟨b + P.t2 - P.t1 - P.lev0, by grind only [clev, pause, max_def, min_def]⟩
  subst hs
  --> h4 : ∀ (t : ℝ), (cstep P κ t).core = 1 ↔ ↑P.t2 ≤ t
  --> ⊢ Nice (cstep P κ) ∧ ((cstep P κ 0).line = κ ∧ (cstep P κ 0).core = 0) ∧ (∀ (d : Site), Tendsto (fun t => (cstep P κ t).line d) atTop (𝓝 0)) ∧ ∀ᶠ (t : ℝ) in atTop, (cstep P κ t).core = 1
  refine ⟨⟨smooth_cstep P hP.le hκ.fin, fun t d => by simp only [cstep, h2], by simp [cstep, h1, neg_div, neg_ite],
    fun h e => have h := ((h4 _).1 e).trans h; ⟨(h4 _).2 h, if_neg fun e => e.2.not_ge h⟩⟩, ⟨funext fun d => ?_, by simp [cstep, pause]⟩,
    fun d => ?_, by simp only [h4, eventually_ge_atTop]⟩
  --> d : Site  ⊢ (cstep P κ 0).line d = κ d
  · simp [cstep, clev, pause, h0, div_mul_cancel_of_imp]
  --> d : Site  ⊢ Tendsto (fun t => (cstep P κ t).line d) atTop (𝓝 0)
  · simpa [cstep, pw] using (((tendsto_rpow_atBot_of_base_gt_one 2 one_lt_two).comp ((tendsto_neg_atTop_atBot.comp h5).atBot_div_const
      (pow_pos two_pos 44))).min (tendsto_const_nhds (x := ‖κ d‖))).ofReal.const_mul (κ d / ‖κ d‖)

/-- The symmetry that takes `o` to the origin. -/
noncomputable def frame (o : Site) : Site ≃ Green.Edge :=
  (Equiv.subRight o).trans (.ofBijective _ (edge_bijective.comp (turn_bijective (3 * par o))))

theorem KR_frame (o a b) : KR r (frame o a) (frame o b) = KS (r / 2) a b := by
  have h1 (a) : Green.cx (edge a) = a.1 + a.2 + 1 ∧ Green.cy (edge a) = a.1 - a.2 := by
    unfold edge par; /-> ⊢ Green.cx (if ((a.1 + a.2) % 2).toNat = 0 then 0 else 1, (a.1 + a.2 + 1) / 2, (a.1 - a.2) / 2) = a.1 + a.2 + 1 ∧ Green.cy (if ((a.1 + a.2) % 2).toNat = 0 then 0 else 1, (a.1 + a.2 + 1) / 2, (a.1 - a.2) / 2) = a.1 - a.2 -/ split <;> simp [Green.cx, Green.cy] <;> omega
  refine if_congr ?_ (.trans (b := K (turn (3 * par o) (a + -o)) (turn (3 * par o) (b + -o)))
    (by simp [KZ, K, frame, edge_bijective.1.eq_iff, sub_eq_add_neg]) ?_) rfl
  --> ⊢ taxi ((frame o) a) ((frame o) b) ≤ r ↔ (b - a).1.natAbs ≤ r / 2 ∧ (b - a).2.natAbs ≤ r / 2
  · obtain h | h := par_cases o <;> simp [taxi, frame, h1, h, turn, rot] <;> omega
  --> ⊢ K (turn (3 * par o) (a + -o)) (turn (3 * par o) (b + -o)) = K a b
  rw [K_turn, K_add, ← mul_assoc, ← pow_add, Even.neg_one_pow, one_mul]
  --> ⊢ Even (3 * par o / 2 + 3 * par o % 2 * (par (a + -o) + par (b + -o)) + par (-o) * (1 + par a + par b))
  obtain h | h := par_cases o <;> simp only [par_add, par_neg, h, Nat.even_iff] <;> omega

theorem sum_twoZ (hf : f.comp (-.X) = f) (h1 : .C X ∣ f - 1) (Λ) :
    ∑ o ∈ Λ, twoZ C f r (Λ.map (frame o)) 0 = ∑ ω ∈ range 2, two (C <| KS (r / 2) · ·) f Λ (field ω) (field ω) := by
  have h (v) : dd v (vert f Λ) = ∑ o ∈ Λ, v o • dd (Pi.single o 1) (vert f Λ) :=
    prod_induction _ (fun Q => dd v Q = ∑ o ∈ Λ, v o • dd (Pi.single o 1) Q)
      (fun _ _ a b => by simp [a, b, sum_add_distrib, mul_sum]) (by simp) fun a h => by
        --> v : Site → ℝ⟦X⟧;  a : Site;  h : a ∈ Λ
        --> ⊢ (dd v) ((Polynomial.aeval (MvPolynomial.X a)) f) = ∑ o ∈ Λ, v o • (dd (Pi.single o 1)) ((Polynomial.aeval (MvPolynomial.X a)) f)
        simp [Pi.single_apply, h]; /-> ⊢ … (Polynomial.derivative f) * MvPolynomial.C (v a) = v a • … (Polynomial.derivative f) -/ simp [MvPolynomial.smul_eq_C_mul, mul_comm]
  simp only [two, h (field _), map_sum, mul_sum, sum_comm (s := range 2)]
  --> ⊢ … = ∑ y ∈ Λ, ∑ x ∈ range 2, Ring.inverse ((gauss fun x1 x2 => C (KS (r / 2) x1 x2)) (vert f Λ)) * (gauss fun x1 x2 => C (KS (r / 2) x1 x2)) ((dd (field x)) (field x y • (dd (Pi.single y 1)) (vert f Λ)))
  refine sum_congr rfl fun o _ => .trans (by rw [Polynomial.map_id]; rfl) ((map_two (φ := .id _) (s := 1) (v := Pi.single o 1) (h := field (par o))
    (v' := Pi.single 0 1) (h' := C ∘ hZ) (frame o).toEmbedding hf (by simp) (fun a b => congrArg C (KS_symm _ a b))
    (fun a b => congrArg C (KR_symm r a b)) (isUnit_gauss h1 (KS_symm (r / 2)) Λ) (by simp [KR_frame]) ?_ fun a => ?_).symm.trans ?_)
  --> o : Site;  x✝ : o ∈ Λ
  --> ⊢ ∀ (e : Site), (RingHom.id ℝ⟦X⟧) (Pi.single o 1 e) = 1 e * Pi.single 0 1 ((frame o).toEmbedding e)
  · simp [show 0 = frame o o by obtain h | h := par_cases o <;> simp [frame, h] <;> rfl, Pi.single_apply]
  --> o : Site;  x✝ : o ∈ Λ;  a : Site
  --> ⊢ (RingHom.id ℝ⟦X⟧) (field (par o) a) = 1 a * (⇑C ∘ hZ) ((frame o).toEmbedding a)
  · obtain h | h := par_cases o <;> obtain e | e := par_cases a <;> simp [field, hZ, frame, edge, par_sub, h, e]
  --> o : Site;  x✝ : o ∈ Λ
  --> ⊢ (RingHom.id ℝ⟦X⟧) (two (fun a b => C (KS (r / 2) a b)) f Λ (Pi.single o 1) (field (par o))) = ∑ x ∈ range 2, … * … ((dd (field x)) (field x o • (dd (Pi.single o 1)) (vert f Λ)))
  · simp [two, field, (Nat.le_of_lt_succ (par_lt o)).not_gt, apply_ite (dd _), apply_ite (gauss _)]

theorem tot_code (f) (g : Grp ι) : (g.code.map (f ·.1)).sum = tot f g := by simp [Grp.code, tot]

noncomputable def whole [Inhabited ι] (L : Leaves ι) (κ : Site → ℂ) (φ : Multiset (ι × ℕ) → ℂ) : ℂ :=
  dia L κ fun l => if (l.map (L.eta ·.1)).sum = 2 then φ l else 0

theorem whole_Phi [Inhabited ι] [Ker.Num.Facts] (hL : L.Complete f) (hf : ∀ d, d % 2 = 1 → f.coeff d = 0) (he : (1 + f).comp (-.X) = 1 + f)
    (hX : .C X ∣ f) (hN : 2 ≤ L.N) (hr : L.N ≤ r / 2) (hκ : Approx (kapR (r / 2)) u) (h0 : ∀ d, kapR (r / 2) (rot d) = -kapR (r / 2) d)
    (hφ : ∀ g, Grown L g → tot L.eta g = 2 → L.N ≤ g.leaves.card → L.Phi g.code = 0) :
    ∀ᶠ Λ in atTop, whole L (kapR (r / 2)) L.Phi = (∑ n ∈ range L.N, L.w n * coeff n (twoZ C (1 + f) r Λ 0) : ℝ) := by
  classical
  obtain ⟨hs, s0, s1⟩ := nice_cstep hκ h0 rfl
  --> hs : Nice (cstep path (kapR (r / 2)))
  --> s0 : (cstep path (kapR (r / 2)) 0).line = kapR (r / 2) ∧ (cstep path (kapR (r / 2)) 0).core = 0
  --> s1 : (∀ (d : Site), Tendsto (fun t => (cstep path (kapR (r / 2)) t).line d) atTop (𝓝 0)) ∧ ∀ᶠ (t : ℝ) in atTop, (cstep path (kapR (r / 2)) t).core = 1
  obtain ⟨G, G', hG, hG0⟩ := hs.exists_sol hL
  --> G G' : ℝ → (Grp ι → ℂ) → ℂ;  hG : Sol L (Grown L) (fun x => mer L (cstep path (kapR (r / 2)) x)) G G'
  --> hG0 : G 0 = fun x => ∑ i ∈ L.all, x (leaf L i)
  obtain ⟨A, w, hw⟩ := hG.exists_lim
  --> A : Finset (Grp ι);  w : Grp ι → ℂ
  --> hw : ∀ (ψ : ℝ → Grp ι → ℂ) (φ : Grp ι → ℂ), (∀ (g : Grp ι), Grown L g → Tendsto (fun x => ψ x g) atTop (𝓝 (φ g))) → (∀ g ∈ A, Grown L g) ∧ Tendsto (fun t => G t (ψ t)) atTop (𝓝 (∑ g ∈ A, w g * φ g))
  replace hw (φ) := hw _ φ fun _ _ => tendsto_const_nhds
  --> hw : ∀ (φ : Grp ι → ℂ), (∀ g ∈ A, Grown L g) ∧ Tendsto (fun t => G t φ) atTop (𝓝 (∑ g ∈ A, w g * φ g))
  rw [whole, ← s0.1, dia_eq hL hs hG hG0 s0.2 s1 (hw 0).1 (hw · |>.2) (by simp only [Phi_shift]; /-> ⊢ ∀ (o : Site) (g : Grp ι), (if (Multiset.map (fun x => L.eta x.1) (shift o g).code).sum = 2 then L.Phi g.code else 0) = if (Multiset.map (fun x => L.eta x.1) g.code).sum = 2 then L.Phi g.code else 0 -/ simp [Grp.code]),
    sum_congr rfl (g := fun g => w g * sel L 2 0 (L.Phi ·.code) g) fun g hg => by
      --> g : Grp ι;  hg : g ∈ A
      --> ⊢ (w g * if g.legs = 0 ∧ g.leaves.card < L.N then if (Multiset.map (fun x => L.eta x.1) g.code).sum = 2 then L.Phi g.code else 0 else 0) = w g * sel L 2 0 (fun x => L.Phi x.code) g
      have := hφ g ((hw 0).1 g hg); simp only [sel, tot_code, Multiset.card_eq_zero]; clear * - this; /-> this : tot L.eta g = 2 → L.N ≤ g.leaves.card → L.Phi g.code = 0  ⊢ (w g * if g.legs = 0 ∧ g.leaves.card < L.N then if tot L.eta g = 2 then L.Phi g.code else 0 else 0) = w g * if tot L.eta g = 2 ∧ g.legs = 0 then L.Phi g.code else 0 -/ grind only]
  --> ⊢ ∀ᶠ (Λ : Finset Green.Edge) in atTop, ∑ g ∈ A, w g * sel L 2 0 (fun x => L.Phi x.code) g = …
  have h1 : .C X ∣ 1 + f - 1 := by simpa
  obtain ⟨y, hy⟩ : ∃ y : _ → ℂ, ∀ Λ, (∑ n ∈ range L.N, L.w n * coeff n (twoZ C (1 + f) r Λ 0) : ℝ) = y Λ := ⟨_, fun _ => rfl⟩
  --> y : Finset Green.Edge → ℂ
  --> hy : ∀ (Λ : Finset Green.Edge), ↑(∑ n ∈ range L.N, L.w n * (coeff n) (twoZ C (1 + f) r Λ 0)) = y Λ
  have h2 : Local y := by
    obtain ⟨R, _, π, h, hπ⟩ := exists_trunc L.N
    --> R : Type;  w✝ : SeminormedCommRing R;  π : ℝ⟦X⟧ →+* R;  h : π X ^ L.N = 0
    --> hπ : ∀ (p : ℝ⟦X⟧), ‖π p‖ = ∑ n ∈ range L.N, |(coeff n) p|
    obtain ⟨⟨U, hU⟩, h⟩ := map_twoZ h1 he h
    --> h : ∀ (r : ℕ) (Λ : Finset Green.Edge), π (twoZ C (1 + f) r Λ 0) = twoZ (π.comp C) (Polynomial.map π (1 + f)) r Λ 0
    --> U : Polynomial R;  hU : Vtx (Polynomial.map π (1 + f)) U
    refine (hU.local_twoZ (π.comp C) r 0).mono fun S hS Λ Λ' e => ?_
    --> S : Finset Green.Edge
    --> hS : ∀ (Λ Λ' : Finset Green.Edge), (∀ e ∈ S, e ∈ Λ ↔ e ∈ Λ') → (fun x => twoZ (π.comp C) (Polynomial.map π (1 + f)) r x 0) Λ = (fun x => twoZ (π.comp C) (Polynomial.map π (1 + f)) r x 0) Λ'
    --> Λ Λ' : Finset Green.Edge;  e : ∀ e ∈ S, e ∈ Λ ↔ e ∈ Λ'  ⊢ y Λ = y Λ'
    rw [← hy, ← hy, Complex.ofReal_inj]
    --> ⊢ ∑ n ∈ range L.N, L.w n * (coeff n) (twoZ C (1 + f) r Λ 0) = ∑ n ∈ range L.N, L.w n * (coeff n) (twoZ C (1 + f) r Λ' 0)
    refine sum_congr rfl fun n hn => congrArg _ (eq_of_abs_sub_nonpos ?_)
    --> n : ℕ;  hn : n ∈ range L.N
    --> ⊢ |(coeff n) (twoZ C (1 + f) r Λ 0) - (coeff n) (twoZ C (1 + f) r Λ' 0)| ≤ 0
    grw [← map_sub, single_le_sum (f := (|coeff (R := ℝ) · _|)) (fun _ _ => abs_nonneg _) hn, ← hπ]; /-> ⊢ ‖π (twoZ C (1 + f) r Λ 0 - twoZ C (1 + f) r Λ' 0)‖ ≤ 0 -/ simp only [map_sub, h, hS _ _ e, sub_self, norm_zero, le_rfl]
  refine h2.mono fun S h2 => mul_left_cancel₀ (a := 4) (by simp) ?_
  --> S : Finset Green.Edge;  h2 : ∀ (Λ Λ' : Finset Green.Edge), (∀ e ∈ S, e ∈ Λ ↔ e ∈ Λ') → y Λ = y Λ'
  --> ⊢ 4 * … = 4 * ↑(∑ n ∈ range L.N, L.w n * (coeff n) (twoZ C (1 + f) r S 0))
  have h3 (v) : ∀ᶠ m in atTop, v ∈ sq m := (eventually_gt_atTop (v.1.natAbs + v.2.natAbs)).mono fun _ _ => mem_sq.2 (by omega)
  obtain ⟨m, h3, h4⟩ := ((A.eventually_all.2 fun g _ => (L.sitesOf g.leaves).finite_toSet.eventually_all.2 fun v _ => h3 v).and
    (S.eventually_all.2 fun e _ => (range 2).eventually_all.2 fun π _ =>
    h3 ((Equiv.ofBijective _ (edge_bijective.comp (turn_bijective (3 * π)))).symm e))).exists
  --> m : ℕ;  h3 : ∀ i ∈ A, ∀ i_1 ∈ {x | x ∈ L.sitesOf i.leaves}, i_1 ∈ sq m
  --> h4 : ∀ i ∈ S, ∀ i_1 ∈ range 2, (Equiv.ofBijective (edge ∘ turn (3 * i_1)) ⋯).symm i ∈ sq m
  have h5 {n v o} (a : v ∈ sq m) : (o ∈ sq n → v + o ∈ sq (n + m)) ∧ (v + o ∈ sq (n + m) → o ∈ sq (n + 2 * m)) := by
    simp only [mem_sq, Prod.fst_add, Prod.snd_add] at a ⊢; /-> a : (-↑m ≤ v.1 ∧ v.1 < ↑m) ∧ -↑m ≤ v.2 ∧ v.2 < ↑m  ⊢ ((-↑n ≤ o.1 ∧ o.1 < ↑n) ∧ -↑n ≤ o.2 ∧ o.2 < ↑n → (-↑(n + m) ≤ v.1 + o.1 ∧ v.1 + o.1 < ↑(n + m)) ∧ -↑(n + m) ≤ v.2 + o.2 ∧ v.2 + o.2 < ↑(n + m)) ∧ ((-↑(n + m) ≤ v.1 + o.1 ∧ v.1 + o.1 < ↑(n + m)) ∧ -↑(n + m) ≤ v.2 + o.2 ∧ v.2 + o.2 < ↑(n + m) → (-↑(n + 2 * m) ≤ o.1 ∧ o.1 < ↑(n + 2 * m)) ∧ -↑(n + 2 * m) ≤ o.2 ∧ o.2 < ↑(n + 2 * m)) -/ omega
  have h6 := density (x := fun n o => y ((sq (n + m)).map (frame o))) (fun _ => y S) m (D := S.powerset.image y)
    (fun _ _ => mem_image.2 ⟨_, mem_powerset.2 inter_subset_left, h2 _ _ fun _ h => mem_inter.trans (and_iff_right h)⟩)
    (fun _ => subset_rfl) fun n o h => ⟨by rw [mem_sq] at h ⊢; omega, h2 _ _ fun e he =>
      iff_of_true (mem_map_equiv.2 ((h5 (h4 e he _ (mem_range.2 (par_lt o)))).1 h)) he⟩
  --> h6 : Tendsto (fun n => (∑ o ∈ sq (n + m), y (Finset.map (frame o).toEmbedding (sq (n + m)))) / ↑n ^ 2) atTop (𝓝 (2 * ∑ π ∈ range 2, y S))
  have h7 (g) (hg : g ∈ A) (c) := have e := ((hw 0).1 g hg).ne_zero hL
    density (Y := fun n => fits (sq (n + m)) (L.sitesOf g.leaves)) c (2 * m) (fun _ o => mem_image_of_mem c (mem_range.2 (par_lt o)))
    (fun n o h => (Multiset.exists_mem_of_ne_zero e).elim fun v hv => (h5 (h3 g hg v hv)).2 ((mem_fits e).1 h _ (Multiset.mem_map_of_mem _ hv)))
    fun n o h => ⟨(mem_fits e).2 (Multiset.forall_mem_map_iff.2 fun v hv => (h5 (h3 g hg v hv)).1 h), rfl⟩
  --> h7 : ∀ g ∈ A, ∀ (c : ℕ → ℂ), Tendsto (fun n => (∑ o ∈ fits (sq (n + m)) (L.sitesOf g.leaves), c (par o)) / ↑n ^ 2) atTop (𝓝 (2 * ∑ π ∈ range 2, c π))
  refine .trans ?_ ((tendsto_nhds_unique (tendsto_finsetSum A fun g hg => h7 g hg fun π => ∑ n ∈ range L.N, ∑ ω ∈ range 2,
    L.w n * (2 * (w g * (sel L 2 0 (phase L) (shift (π, 0) g) * (coeff n (value L ω (shift (π, 0) g)) : ℝ))))) (h6.congr fun k => ?_)).trans (by rw [hy]; simp; /-> ⊢ 2 * (2 * y S) = 4 * y S -/ ring))
  --> ⊢ … = ∑ c ∈ A, 2 * ∑ π ∈ range 2, ∑ n ∈ range L.N, ∑ ω ∈ range 2, ↑(L.w n) * (2 * (w c * (sel L 2 0 (phase L) (shift (↑π, 0) c) * ↑((coeff n) (value L ω (shift (↑π, 0) c))))))
  all_goals have h8 (π : ℕ) : par (π, 0) = π % 2 := by simp only [par]; omega
  --> h8 : ∀ (π : ℕ), par (↑π, 0) = π % 2
  · refine (mul_sum ..).trans (sum_congr rfl fun g _ => ?_)
    --> g : Grp ι;  x✝ : g ∈ A
    --> ⊢ 4 * (w g * sel L 2 0 (fun x => L.Phi x.code) g) = 2 * ∑ π ∈ range 2, ∑ n ∈ range L.N, ∑ ω ∈ range 2, ↑(L.w n) * (2 * (w g * (sel L 2 0 (phase L) (shift (↑π, 0) g) * ↑((coeff n) (value L ω (shift (↑π, 0) g))))))
    simp only [sum_comm (s := range L.N)]
    --> ⊢ … = 2 * ∑ x ∈ range 2, ∑ y ∈ range 2, ∑ x_1 ∈ range L.N, ↑(L.w x_1) * (2 * (w g * (sel L 2 0 (phase L) (shift (↑x, 0) g) * ↑((coeff x_1) (value L y (shift (↑x, 0) g))))))
    simp [sel, Leaves.Phi, phase, value, Grp.code, move, par_add, h8, ← mul_sum, add_assoc, mul_left_comm (L.w _ : ℂ)]; ring_nf
  --> k : ℕ;  h8 : ∀ (π : ℕ), par (↑π, 0) = π % 2
  --> ⊢ (∑ o ∈ sq (k + m), y (Finset.map (frame o).toEmbedding (sq (k + m)))) / ↑k ^ 2 = ∑ c ∈ A, (∑ o ∈ fits (sq (k + m)) (L.sitesOf c.leaves), ∑ n ∈ range L.N, ∑ ω ∈ range 2, ↑(L.w n) * (2 * (w c * (sel L 2 0 (phase L) (shift (↑(par o), 0) c) * ↑((coeff n) (value L ω (shift (↑(par o), 0) c))))))) / ↑k ^ 2
  rw [← sum_div]
  --> ⊢ … = (∑ i ∈ A, ∑ o ∈ fits (sq (k + m)) (L.sitesOf i.leaves), ∑ n ∈ range L.N, ∑ ω ∈ range 2, ↑(L.w n) * (2 * (w i * (sel L 2 0 (phase L) (shift (↑(par o), 0) i) * ↑((coeff n) (value L ω (shift (↑(par o), 0) i))))))) / ↑k ^ 2
  refine congrArg (· / _) ?_
  --> ⊢ ∑ o ∈ sq (k + m), … = ∑ i ∈ A, …
  simp only [← hy, sum_comm (t := range L.N), Complex.ofReal_sum, sum_comm (t := range 2) (s := fits ..), A.sum_comm (t := range 2)]
  --> ⊢ ∑ y ∈ range L.N, ∑ x ∈ sq (k + m), ↑(L.w y * (coeff y) (twoZ C (1 + f) r (Finset.map (frame x).toEmbedding (sq (k + m))) 0)) = ∑ x ∈ range L.N, ∑ y ∈ range 2, ∑ x_1 ∈ A, ∑ x_2 ∈ fits (sq (k + m)) (L.sitesOf x_1.leaves), ↑(L.w x) * (2 * (w x_1 * (sel L 2 0 (phase L) (shift (↑(par x_2), 0) x_1) * ↑((coeff x) (value L y (shift (↑(par x_2), 0) x_1))))))
  refine sum_congr rfl fun n hn => ?_
  --> n : ℕ;  hn : n ∈ range L.N
  --> ⊢ ∑ x ∈ sq (k + m), ↑(L.w n * (coeff n) …) = ∑ y ∈ range 2, ∑ x ∈ A, ∑ x_1 ∈ fits (sq (k + m)) (L.sitesOf x.leaves), ↑(L.w n) * (2 * (w x * (sel L 2 0 (phase L) (shift (↑(par x_1), 0) x) * ↑((coeff n) (value L y (shift (↑(par x_1), 0) x))))))
  simp only [Complex.ofReal_mul, ← mul_sum _ _ (L.w n : ℂ)]
  --> ⊢ ↑(L.w n) * ∑ i ∈ sq (k + m), ↑((coeff n) (twoZ C (1 + f) r (Finset.map (frame i).toEmbedding (sq (k + m))) 0)) = ↑(L.w n) * ∑ i ∈ range 2, ∑ i_1 ∈ A, ∑ i_2 ∈ fits (sq (k + m)) (L.sitesOf i_1.leaves), 2 * (w i_1 * (sel L 2 0 (phase L) (shift (↑(par i_2), 0) i_1) * ↑((coeff n) (value L i (shift (↑(par i_2), 0) i_1)))))
  rw [← Complex.ofReal_sum, ← map_sum, sum_twoZ he h1, map_sum, Complex.ofReal_sum]
  --> ⊢ ↑(L.w n) * ∑ i ∈ range 2, ↑((coeff n) (two (fun x1 x2 => C (KS (r / 2) x1 x2)) (1 + f) (sq (k + m)) (field i) (field i))) = …
  congr 1
  --> ⊢ ∑ i ∈ range 2, ↑((coeff n) (two (fun x1 x2 => C (KS (r / 2) x1 x2)) (1 + f) (sq (k + m)) (field i) (field i))) = ∑ i ∈ range 2, ∑ i_1 ∈ A, ∑ i_2 ∈ fits (sq (k + m)) (L.sitesOf i_1.leaves), 2 * (w i_1 * (sel L 2 0 (phase L) (shift (↑(par i_2), 0) i_1) * ↑((coeff n) (value L i (shift (↑(par i_2), 0) i_1)))))
  refine sum_congr rfl fun ω hω => (two_eq hL hf hX hr (mem_range.1 hω) (by omega) hs hG hG0 s0 s1 (hw 0).1 (hw · |>.2) _ (mem_range.1 hn)).trans ?_
  --> ω : ℕ;  hω : ω ∈ range 2
  --> ⊢ 2 * ∑ g ∈ A, w g * hat L (sq (k + m)) (fun g => sel L 2 0 (phase L) g * ↑((coeff n) (value L ω g))) g = ∑ i ∈ A, ∑ i_1 ∈ fits (sq (k + m)) (L.sitesOf i.leaves), 2 * (w i * (sel L 2 0 (phase L) (shift (↑(par i_1), 0) i) * ↑((coeff n) (value L ω (shift (↑(par i_1), 0) i)))))
  simp only [hat, mul_sum]
  --> ⊢ ∑ x ∈ A, ∑ i ∈ fits (sq (k + m)) (L.sitesOf x.leaves), 2 * (w x * (sel L 2 0 (phase L) (shift i x) * ↑((coeff n) (value L ω (shift i x))))) = …
  simp [sel, phase, value, move, par_add, h8]

instance : Inhabited Leaf := ⟨0, 0, 0, 0, 0, 0⟩

/-- What lean/Dia sums. -/
noncomputable def plain (S : Shapes) : ℂ := whole S.leaves kap' fun l => if Plain (l.map (·.1.1)) then S.leaves.Phi l else 0

noncomputable def ratio (S : Shapes) (W : Leaf → H.Weight) (l : Code) : ℂ := S.leaves.Phi l / (l.map fun x => (S.wt x.1.1.c / 8 : ℝ)).prod / den W (l.map (tilt ·.1.1)).prod l

open Shapes

variable [F : H.Num.Facts] {S : Shapes} {W : Leaf → H.Weight} (hS : S.Ok) (hW : ∀ i, S.Mem i → (W i).Ok S i) {l : Code}
include hS hW

theorem sum_ratio {g} (hg : Grown S.leaves g) (e : tot S.leaves.eta g = 2) :
    ∑ μ ∈ range 2, ∑ n ∈ range lyN, (hM μ n / 32768 : ℝ) * (cf (S.bar W μ) n g * ratio S W g.code) = S.leaves.Phi g.code := by
  have h : S.leaves.Valid g.code := ⟨Multiset.forall_mem_map_iff.2 fun x hx => ⟨hg.1 x hx, par_lt _⟩, by rwa [tot_code]⟩
  trans (∑ μ ∈ range 2, ∑ n ∈ range lyN, hM μ n / 32768 * coeff n (g.code.map (S.bar W μ ·.1)).prod : ℝ) * ratio S W g.code
  --> ⊢ … = ↑(∑ μ ∈ range 2, ∑ n ∈ range lyN, ↑(hM μ n) / 32768 * (coeff n) (Multiset.map (fun x => S.bar W μ x.1) g.code).prod) * ratio S W g.code
  · simp [cf, Grp.code, sum_mul, mul_assoc]
  --> ⊢ ↑(∑ μ ∈ range 2, ∑ n ∈ range lyN, ↑(hM μ n) / 32768 * (coeff n) (Multiset.map (fun x => S.bar W μ x.1) g.code).prod) * ratio S W g.code = S.leaves.Phi g.code
  generalize g.code = l at h
  --> l : Multiset ((Leaf × ℕ) × ℕ);  h : S.leaves.Valid l
  --> ⊢ ↑(∑ μ ∈ range 2, ∑ n ∈ range lyN, ↑(hM μ n) / 32768 * (coeff n) (Multiset.map (fun x => S.bar W μ x.1) l).prod) * ratio S W l = S.leaves.Phi l
  have h1 (μ x) : S.bar W μ x = C (tilt x.1 ^ μ * (S.wt x.1.c / 8)) * (W x.1).bar := by
    ext; rw [coeff_C_mul, bar, coeff_mk, weight]; ring
  rw [show ∑ μ ∈ range 2, _ = (l.map fun x => (S.wt x.1.1.c / 8 : ℝ)).prod * den W (l.map (tilt ·.1.1)).prod l from ?_, ratio]
  --> ⊢ ↑((Multiset.map (fun x => ↑(S.wt x.1.1.c) / 8) l).prod * H.den W (Multiset.map (fun x => tilt x.1.1) l).prod l) * (S.leaves.Phi l / ↑(Multiset.map (fun x => ↑(S.wt x.1.1.c) / 8) l).prod / ↑(H.den W (Multiset.map (fun x => tilt x.1.1) l).prod l)) = S.leaves.Phi l
  · rw [div_div, ← Complex.ofReal_mul]
    --> ⊢ … * (S.leaves.Phi l / ↑(… * H.den W … l)) = S.leaves.Phi l
    refine mul_div_cancel_of_imp' fun e => ?_
    --> e : ↑((Multiset.map (fun x => ↑(S.wt x.1.1.c) / 8) l).prod * H.den W (Multiset.map (fun x => tilt x.1.1) l).prod l) = 0
    --> ⊢ S.leaves.Phi l = 0
    rw [Complex.ofReal_eq_zero, mul_eq_zero_iff_left (prod_wt_pos h hS).ne'] at e
    --> e : H.den W (Multiset.map (fun x => tilt x.1.1) l).prod l = 0
    rw [Phi_eq h, norm_le_zero_iff.1 ((Psi_bounds hW h).1.trans ((den_bounds hW h (Multiset.prod_map_nonneg fun _ _ => (tilt_pos _).le)).2.trans_eq
      (mul_eq_zero_of_right _ e))), mul_zero]
  --> ⊢ ∑ μ ∈ range 2, … = (Multiset.map (fun x => ↑(S.wt x.1.1.c) / 8) l).prod * H.den W (Multiset.map (fun x => tilt x.1.1) l).prod l
  simp only [h1, Multiset.prod_map_mul, Multiset.prod_hom' l C, coeff_C_mul, H.den, zsum, mul_sum, sum_comm (s := range 2)]
  --> ⊢ ∑ y ∈ range lyN, ∑ x ∈ range 2, ↑(hM x y) / 32768 * ((Multiset.map (fun i => tilt i.1.1 ^ x) l).prod * (Multiset.map (fun i => ↑(S.wt i.1.1.c) / 8) l).prod * (coeff y) (Multiset.map (fun i => (W i.1.1).bar) l).prod) = ∑ i ∈ range lyN, (Multiset.map (fun i => ↑(S.wt i.1.1.c) / 8) l).prod * (2 * (wM … i * (coeff i) (Multiset.map (fun i => (W i.1.1).bar) l).prod))
  exact sum_congr rfl fun _ _ => by simp [sum_range_succ, wM, -Multiset.prod_map_div]; ring

theorem Phi_eq_zero (g) (hg : Grown S.leaves g) (e : tot S.leaves.eta g = 2) (h : lyN ≤ g.leaves.card) : S.leaves.Phi g.code = 0 := by
  rw [← sum_ratio hS hW hg e]
  --> ⊢ ∑ μ ∈ range 2, ∑ n ∈ range lyN, ↑(↑(hM μ n) / 32768) * (cf (S.bar W μ) n g * ratio S W g.code) = 0
  refine sum_eq_zero fun μ _ => sum_eq_zero fun n hn => by_contra fun k => ?_
  --> μ : ℕ;  x✝ : μ ∈ range 2;  n : ℕ;  hn : n ∈ range lyN
  --> k : ¬↑(↑(hM μ n) / 32768) * (cf (S.bar W μ) n g * ratio S W g.code) = 0  ⊢ False
  have := hg.cf hS.complete (graded_bar hW μ) (left_ne_zero_of_mul (right_ne_zero_of_mul k)) (mem_range.1 hn)
  --> this : g.leaves.card ≤ n ∧ g.legs.card ≤ 2 * S.leaves.c * n
  rw [mem_range] at hn; /-> hn : n < lyN -/ omega

variable [Ker.Num.Facts] {U : ℕ → Env} (hU : ∀ μ < 2, ∀ n < lyN, hM μ n = 0 ∨ Super S.leaves path (S.bar W μ) (U μ))
include hU

theorem whole_near (hκ : Approx κ u) (h0 : ∀ d, κ (rot d) = -κ d) (p : _ → Prop) [DecidablePred p] (s : ℕ) :
    (-1) ^ s * (whole S.leaves κ fun l => if p (l.map (·.1.1)) then S.leaves.Phi l else 0).re ≤ ∑ μ ∈ range 2, ∑ n ∈ range lyN, hM μ n / 32768 *
      ((-1) ^ s * (flow S.leaves path.steps (S.bar W μ) (kStart kS) n 2 0 fun g => if p (g.code.map (·.1.1)) then ratio S W g.code else 0).re +
        ∑ s ∈ range (kS + 1), kErr s * (U μ).inc s n 2 0) := by
  obtain ⟨hs, s0, s1⟩ := nice_cstep hκ h0 rfl
  --> hs : Nice (cstep path κ);  s0 : (cstep path κ 0).line = κ ∧ (cstep path κ 0).core = 0
  --> s1 : (∀ (d : Site), Tendsto (fun t => (cstep path κ t).line d) atTop (𝓝 0)) ∧ ∀ᶠ (t : ℝ) in atTop, (cstep path κ t).core = 1
  obtain ⟨-, hN, -, hC⟩ := F.out.1
  --> hN : lyN ≤ 13;  hC : lyC ≤ 12
  have hL := hS.complete
  --> hL : S.leaves.Complete vx
  obtain ⟨G, G', hG, hG0⟩ := hs.exists_sol hL
  --> G G' : ℝ → (Grp (Leaf × ℕ) → ℂ) → ℂ
  --> hG : Sol S.leaves (Grown S.leaves) (fun x => mer S.leaves (cstep path κ x)) G G'
  --> hG0 : G 0 = fun x => ∑ i ∈ S.leaves.all, x (leaf S.leaves i)
  obtain ⟨A, w, hw⟩ := hG.exists_lim
  --> A : Finset (Grp (Leaf × ℕ));  w : Grp (Leaf × ℕ) → ℂ
  --> hw : ∀ (ψ : ℝ → Grp (Leaf × ℕ) → ℂ) (φ : Grp (Leaf × ℕ) → ℂ), (∀ (g : Grp (Leaf × ℕ)), Grown S.leaves g → Tendsto (fun x => ψ x g) atTop (𝓝 (φ g))) → (∀ g ∈ A, Grown S.leaves g) ∧ Tendsto (fun t => G t (ψ t)) atTop (𝓝 (∑ g ∈ A, w g * φ g))
  replace hw (φ) := hw _ φ fun _ _ => tendsto_const_nhds
  --> hw : ∀ (φ : Grp (Leaf × ℕ) → ℂ), (∀ g ∈ A, Grown S.leaves g) ∧ Tendsto (fun t => G t φ) atTop (𝓝 (∑ g ∈ A, w g * φ g))
  rw [whole, ← s0.1, dia_eq hL hs hG hG0 s0.2 s1 (hw 0).1 (hw · |>.2) (by simp only [Phi_shift]; /-> ⊢ ∀ (o : Site) (g : Grp (Leaf × ℕ)), (if (Multiset.map (fun x => S.leaves.eta x.1) (shift o g).code).sum = 2 then if p (Multiset.map (fun x => x.1.1) (shift o g).code) then S.leaves.Phi g.code else 0 else 0) = if (Multiset.map (fun x => S.leaves.eta x.1) g.code).sum = 2 then if … then S.leaves.Phi g.code else 0 else 0 -/ simp [Grp.code])]
  --> ⊢ (-1) ^ s * (∑ g ∈ A, w g * if g.legs = 0 ∧ g.leaves.card < S.leaves.N then if (Multiset.map (fun x => S.leaves.eta x.1) g.code).sum = 2 then if … then S.leaves.Phi g.code else 0 else 0 else 0).re ≤ ∑ μ ∈ range 2, ∑ n ∈ range lyN, ↑(hM μ n) / 32768 * ((-1) ^ s * (flow S.leaves path.steps (S.bar W μ) (kStart kS) n 2 0 fun g => if p (Multiset.map (fun x => x.1.1) g.code) then ratio S W g.code else 0).re + …)
  refine le_of_eq_of_le (congrArg (_ * Complex.re ·) ?_) (le_of_tendsto (((Complex.continuous_re.tendsto _).comp (tendsto_finsetSum (range 2) fun μ _ =>
    tendsto_finsetSum (range lyN) fun n _ => (hw fun g => sel S.leaves 2 0 (cf (S.bar W μ) n) g *
    if p (g.code.map (·.1.1)) then ratio S W g.code else 0).2.const_mul ↑(hM μ n / 32768 : ℝ))).const_mul _)
    ((eventually_ge_atTop (kStart kS : ℝ)).mono fun t ht => ?_))
  --> ⊢ … = ∑ c ∈ range 2, ∑ c_1 ∈ range lyN, ↑(↑(hM c c_1) / 32768) * ∑ g ∈ A, w g * (sel S.leaves 2 0 (cf (S.bar W c) c_1) g * …)
  · simp only [mul_sum, sum_comm (t := A), mul_left_comm _ (w _)]
    --> ⊢ … = ∑ y ∈ A, ∑ x ∈ range 2, ∑ x_1 ∈ range lyN, w y * (↑(↑(hM x x_1) / 32768) * (sel S.leaves 2 0 (cf (S.bar W x) x_1) y * if p (Multiset.map (fun x => x.1.1) y.code) then ratio S W y.code else 0))
    refine sum_congr rfl fun g hg => ?_
    --> g : Grp (Leaf × ℕ);  hg : g ∈ A
    --> ⊢ (w g * …) = ∑ x ∈ range 2, ∑ x_1 ∈ range lyN, w g * (↑(↑(hM x x_1) / 32768) * (sel S.leaves 2 0 (cf (S.bar W x) x_1) g * if p (Multiset.map (fun x => x.1.1) g.code) then ratio S W g.code else 0))
    replace hg := (hw 0).1 g hg
    --> hg : Grown S.leaves g
    simp only [← mul_sum, sel, tot_code]
    --> ⊢ (w g * if … then if tot S.leaves.eta g = 2 then … else 0 else 0) = w g * ∑ i ∈ range 2, ∑ i_1 ∈ range lyN, ↑(↑(hM i i_1) / 32768) * ((if tot S.leaves.eta g = 2 ∧ g.legs.card = 0 then cf (S.bar W i) i_1 g else 0) * …)
    by_cases h : g.legs = 0 ∧ tot S.leaves.eta g = 2 ∧ p (g.code.map (·.1.1))
    --> h : g.legs = 0 ∧ tot S.leaves.eta g = 2 ∧ p (Multiset.map (fun x => x.1.1) g.code)
    · simp only [h, Multiset.card_zero, true_and, if_true, sum_ratio hS hW hg]
      --> ⊢ (w g * if g.leaves.card < S.leaves.N then S.leaves.Phi g.code else 0) = w g * S.leaves.Phi g.code
      exact congrArg _ (ite_eq_left_iff.2 fun e => (Phi_eq_zero hS hW g hg h.2.1 (not_lt.1 e)).symm)
    --> h : ¬(g.legs = 0 ∧ tot S.leaves.eta g = 2 ∧ p (Multiset.map (fun x => x.1.1) g.code))
    simp only [not_and_or] at h
    --> h : ¬g.legs = 0 ∨ ¬tot S.leaves.eta g = 2 ∨ ¬p (Multiset.map (fun x => x.1.1) g.code)
    obtain h | h | h := h <;> simp [h]
  --> t : ℝ;  ht : ↑(kStart kS) ≤ t
  --> ⊢ (-1) ^ s * (Complex.re ∘ fun b => ∑ c ∈ range 2, ∑ c_1 ∈ range lyN, ↑(↑(hM c c_1) / 32768) * G b fun g => sel S.leaves 2 0 (cf (S.bar W c) c_1) g * …) t ≤ ∑ μ ∈ range 2, ∑ n ∈ range lyN, ↑(hM μ n) / 32768 * ((-1) ^ s * (flow S.leaves path.steps (S.bar W μ) (kStart kS) n 2 0 fun g => if p (Multiset.map (fun x => x.1.1) g.code) then ratio S W g.code else 0).re + …)
  simp only [Function.comp_apply, Complex.re_sum, mul_sum _ _ (_ ^ _), Complex.re_ofReal_mul, mul_left_comm (_ ^ _)]
  --> ⊢ ∑ x ∈ range 2, ∑ x_1 ∈ range lyN, ↑(hM x x_1) / 32768 * ((-1) ^ s * (G t fun g => sel S.leaves 2 0 (cf (S.bar W x) x_1) g * …).re) ≤ …
  refine sum_le_sum fun μ hμ => sum_le_sum fun n hn => ?_
  --> μ : ℕ;  hμ : μ ∈ range 2;  n : ℕ;  hn : n ∈ range lyN
  --> ⊢ ↑(hM μ n) / 32768 * ((-1) ^ s * (G t fun g => sel S.leaves 2 0 (cf (S.bar W μ) n) g * …).re) ≤ …
  rw [mem_range] at hμ hn
  --> hμ : μ < 2;  hn : n < lyN
  obtain k | k := hU μ hμ n hn; /-> k : hM μ n = 0 -/ simp [k]
  --> k : Super S.leaves path (S.bar W μ) (U μ)
  gcongr
  --> ⊢ (-1) ^ s * … ≤ … + …
  rw [← hs.cflow_eq hG hL hG0 (graded_bar hW μ) hn (Nat.zero_le _) (ht.trans' (by simp)) (by simp only [ratio, Phi_shift]; simp [Grp.code, H.den])
    fun _ _ _ _ e => by simp only [e], ← sub_le_iff_le_add']
  --> ⊢ (-1) ^ s * (cflow S.leaves (cstep path κ) (S.bar W μ) t n 2 0 …).re - (-1) ^ s * (flow S.leaves path.steps (S.bar W μ) (kStart kS) n 2 0 fun g => if p (Multiset.map (fun x => x.1.1) g.code) then ratio S W g.code else 0).re ≤ …
  refine le_of_abs_le (le_of_eq_of_le (by simp [← mul_sub]) ((Complex.abs_re_le_norm _).trans
    (cflow_near (φ := fun l => if p (l.map (·.1.1)) then ratio S W l else 0) hL k hN hκ hC hn ht fun l h => ?_)))
  --> l : Multiset ((Leaf × ℕ) × ℕ);  h : S.leaves.Valid l
  --> ⊢ ‖if p (Multiset.map (fun x => x.1.1) l) then ratio S W l else 0‖ ≤ 1
  rw [ratio]; split; swap; /-> h✝ : ¬p (Multiset.map (fun x => x.1.1) l)  ⊢ ‖0‖ ≤ 1 -/ simp
  --> h✝ : p (Multiset.map (fun x => x.1.1) l)
  --> ⊢ ‖S.leaves.Phi l / ↑(Multiset.map (fun x => ↑(S.wt x.1.1.c) / 8) l).prod / ↑(H.den W (Multiset.map (fun x => tilt x.1.1) l).prod l)‖ ≤ 1
  grw [Phi_eq h, mul_div_right_comm, mul_div_assoc, norm_mul, norm_div, div_self_le_one,
    (norm_ratio_le hW h (Multiset.prod_map_nonneg fun _ _ => (tilt_pos _).le)).1, F.out.2.1.1]; simp

theorem goal {s : ℕ} {b} (h : (-1) ^ s * (plain S).re + ∑ μ ∈ range 2, ∑ n ∈ range lyN, hM μ n / 32768 *
    ((-1) ^ s * (flow S.leaves path.steps (S.bar W μ) (kStart kS) n 2 0 (S.target W ·.code)).re +
      2 * ∑ s ∈ range (kS + 1), kErr s * (U μ).inc s n 2 0) ≤ lyCut s b) : Goal s b := by
  have h0 (r d) : kapR r (rot d) = -kapR r d := by
    rw [kapR, kapR, kap_rot, neg_ite, neg_zero]; /-> ⊢ (if rot d ∉ king ∧ (rot d).1.natAbs ≤ r ∧ (rot d).2.natAbs ≤ r then -kap d else 0) = if d ∉ king ∧ d.1.natAbs ≤ r ∧ d.2.natAbs ≤ r then -kap d else 0 -/ exact if_congr (by simp only [mem_king, rot]; omega) rfl rfl
  have h1 (d) (h : d % 2 = 1) : vx.coeff d = 0 := ext fun i => by_contra fun e => by have := hG_ne_zero (i := i) (d := d) (by simpa using e); /-> d : ℕ;  h : d % 2 = 1;  i : ℕ;  e : ¬(coeff i) (vx.coeff d) = (coeff i) 0;  this : i < lyN ∧ d % 2 = 0 ∧ 4 ≤ d ∧ d ≤ 2 * lyC * i  ⊢ False -/ omega
  have h2 : (1 + vx).comp (-.X) = 1 + vx := by
    rw [show (-.X : Polynomial ℝ⟦X⟧) = .C (-1) * .X by rw [map_neg, map_one]; ring, Polynomial.add_comp, Polynomial.one_comp]
    --> ⊢ 1 + vx.comp (Polynomial.C (-1) * Polynomial.X) = 1 + vx
    refine congrArg _ (Polynomial.ext fun d => ?_)
    --> d : ℕ  ⊢ (vx.comp (Polynomial.C (-1) * Polynomial.X)).coeff d = vx.coeff d
    rw [Polynomial.comp_C_mul_X_coeff, neg_one_pow_eq_pow_mod_two]
    --> ⊢ vx.coeff d * (-1) ^ (d % 2) = vx.coeff d
    obtain h | h := d.mod_two_eq_zero_or_one <;> simp only [h, h1, pow_zero, mul_one, zero_mul]
  filter_upwards [eventually_ge_atTop (10 ^ 10)] with r hr
  --> r : ℕ;  hr : 10 ^ 10 ≤ r
  --> ⊢ ∃ᶠ (Λ : Finset Green.Edge) in atTop, (-1) ^ s * ∑ n ∈ range lyN, wT n * (coeff n) (twoZ C (1 + vx) r Λ 0) ≤ lyCut s b
  have hκ := approx_kapR (r := r / 2) (by omega)
  --> hκ : Ker.Approx (kapR (r / 2)) (weak (r / 2))
  have := F.out.1
  --> this : 4 ≤ lyN ∧ lyN ≤ 13 ∧ 2 ≤ lyC ∧ lyC ≤ 12
  have hN : S.leaves.N = lyN := rfl
  refine ((whole_Phi hS.complete h1 h2 ((vx.C_dvd_iff_dvd_coeff _).2 fun d => X_dvd_iff.2 (by_contra fun e => ?_))
    (by omega) (by omega) hκ (h0 _) (Phi_eq_zero hS hW)).mono fun Λ e => h.trans' ?_).frequently
  --> d : ℕ;  e : ¬constantCoeff (vx.coeff d) = 0  ⊢ False
  · have := hG_ne_zero (i := 0) (d := d) (by simpa using e); /-> this : 0 < lyN ∧ d % 2 = 0 ∧ 4 ≤ d ∧ d ≤ 2 * lyC * 0 -/ omega
  --> Λ : Finset Green.Edge
  --> e : whole S.leaves (kapR (r / 2)) S.leaves.Phi = ↑(∑ n ∈ range S.leaves.N, S.leaves.w n * (coeff n) (twoZ C (1 + vx) r Λ 0))
  --> ⊢ … ≤ (-1) ^ s * (plain S).re + ∑ μ ∈ range 2, ∑ n ∈ range lyN, ↑(hM μ n) / 32768 * ((-1) ^ s * (flow S.leaves path.steps (S.bar W μ) (kStart kS) n 2 0 fun x => S.target W x.code).re + 2 * ∑ s ∈ range (kS + 1), kErr s * (U μ).inc s n 2 0)
  have := add_le_add (whole_near hS hW hU approx_kap' kap'_rot Plain (s + 1)) (whole_near hS hW hU hκ (h0 _) (fun _ => True) s)
  simp only [if_true, e, pow_succ', neg_mul, one_mul, neg_add_le_iff_le_add, ← sum_add_distrib] at this
  refine this.trans_eq (congrArg _ (sum_congr rfl fun μ _ => sum_congr rfl fun n hn => ?_))
  --> μ : ℕ;  x✝ : μ ∈ range 2;  n : ℕ;  hn : n ∈ range lyN  ⊢ (long)
  rw [show (S.target W <| Grp.code ·) = fun g => ratio S W g.code - if Plain (g.code.map (·.1.1)) then ratio S W g.code else 0 by
    simp [target, ratio, sub_ite], (good_flow hS.complete (graded_bar hW μ) (fun _ h => finite_dline h.le) n (mem_range.1 hn) 2 0).map_sub, Complex.sub_re]
  ring

end Fl
end

section -- Green.Graph
/-! Feynman graphs: tree bounds, absolute convergence on `ℤ²`, and the limit of the box.

A graph is a finite set `G` of lines, where `l` joins the vertices `s l` and `t l`. -/

namespace Green

open Real Finset Filter

noncomputable section

variable {V Λ : Type*} [Fintype V] [DecidableEq V] {G : Finset Λ} {s t : Λ → V}

/-- Every cut has at least `k` lines: connected for `k = 1`, and also bridgeless for `k = 2`. -/
def CutGe (k : ℕ) (G : Finset Λ) (s t : Λ → V) : Prop :=
  ∀ S : Finset V, S.Nonempty → S ≠ univ → k ≤ #{l ∈ G | ¬(s l ∈ S ↔ t l ∈ S)}

theorem CutGe.mono {j k : ℕ} (h : CutGe k G s t) (hj : j ≤ k) : CutGe j G s t :=
  fun S a b => hj.trans (h S a b)

theorem CutGe.erase [DecidableEq Λ] {k : ℕ} (h : CutGe (k + 1) G s t) (l : Λ) :
    CutGe k (G.erase l) s t := fun S a b => by
  --> ⊢ k ≤ #({l ∈ G.erase l | ¬(s l ∈ S ↔ t l ∈ S)})
  rw [filter_erase]
  --> ⊢ k ≤ #({l ∈ G | ¬(s l ∈ S ↔ t l ∈ S)}.erase l)
  exact (Nat.le_sub_one_of_lt (h S a b)).trans pred_card_le_card_erase

theorem CutGe.exists_line (h : CutGe 1 G s t) {S : Finset V} (hS : S.Nonempty) {r : V} (hr : r ∉ S) :
    ∃ l ∈ G, ∃ u ∉ S, ∃ v ∈ S, s l = u ∧ t l = v ∨ s l = v ∧ t l = u := by
  obtain ⟨l, hl⟩ := card_pos.1 (h S hS fun h => hr (h ▸ mem_univ r))
  --> l : Λ;  hl : l ∈ {l ∈ G | ¬(s l ∈ S ↔ t l ∈ S)}
  rw [mem_filter] at hl
  --> hl : l ∈ G ∧ ¬(s l ∈ S ↔ t l ∈ S)
  by_cases hs : s l ∈ S
  --> hs : s l ∈ S
  exacts [⟨l, hl.1, t l, by simpa [hs] using hl.2, s l, hs, by simp⟩,
    ⟨l, hl.1, s l, hs, t l, by simpa [hs] using hl.2, by simp⟩]

/-- The spanning tree bound. -/
theorem CutGe.sum_prod_le (h : CutGe 1 G s t) {E : Type*} {w : E → E → ℝ} {A : ℝ}
    (h0 : ∀ e f, 0 ≤ w e f) (h1 : ∀ e f, w e f ≤ 1) (hw : ∀ e f, w e f = w f e)
    (hA : ∀ e U, ∑ f ∈ U, w e f ≤ A) {r : V} {e : E} {T : Finset (V → E)} (hT : ∀ p ∈ T, p r = e) :
    ∑ p ∈ T, ∏ l ∈ G, w (p (s l)) (p (t l)) ≤ A ^ (Fintype.card V - 1) := by
  classical
  have A0 : 0 ≤ A := by simpa using hA e ∅
  have drop (p : V → E) {H H' : Finset Λ} (hH : H ⊆ H') :
      ∏ l ∈ H', w (p (s l)) (p (t l)) ≤ ∏ l ∈ H, w (p (s l)) (p (t l)) :=
    prod_le_prod_of_subset_of_le_one hH (fun _ _ => h0 _ _) fun _ _ _ => h1 _ _
  suffices key : ∀ n (S : Finset V) (q : V → E) (T : Finset (V → E)), #S = n → r ∉ S →
      (∀ p ∈ T, ∀ v ∉ S, p v = q v) →
      ∑ p ∈ T, ∏ l ∈ G with s l ∈ S ∨ t l ∈ S, w (p (s l)) (p (t l)) ≤ A ^ n from
    (sum_le_sum fun p _ => drop p (filter_subset _ _)).trans
      (key _ (univ.erase r) (fun _ => e) T (by simp) (by simp) (by simpa))
  --> ⊢ ∀ (n : ℕ) (S : Finset V) (q : V → E) (T : Finset (V → E)), #S = n → r ∉ S → (∀ p ∈ T, ∀ v ∉ S, p v = q v) → ∑ p ∈ T, ∏ l ∈ G with s l ∈ S ∨ t l ∈ S, w (p (s l)) (p (t l)) ≤ A ^ n
  intro n
  --> n : ℕ  ⊢ ∀ (S : Finset V) (q : V → E) (T : Finset (V → E)), …
  induction n with
  | zero =>
    --> ⊢ ∀ (S : Finset V) (q : V → E) (T : Finset (V → E)), #S = 0 → r ∉ S → (∀ p ∈ T, ∀ v ∉ S, p v = q v) → … ≤ A ^ 0
    intro S q T hS _ hT
    --> hT✝ : ∀ p ∈ T✝, p r = e;  S : Finset V;  q : V → E;  hS : #S = 0;  a✝ : r ∉ S
    --> hT : ∀ p ∈ T, ∀ v ∉ S, p v = q v
    obtain rfl := card_eq_zero.1 hS
    --> hS : #∅ = 0;  a✝ : r ∉ ∅;  hT : ∀ p ∈ T, ∀ v ∉ ∅, p v = q v
    --> ⊢ ∑ p ∈ T, ∏ l ∈ G with s l ∈ ∅ ∨ t l ∈ ∅, w (p (s l)) (p (t l)) ≤ A ^ 0
    have hT (p hp) : p = q := funext fun v => hT p hp v (notMem_empty v)
    simpa using card_le_one.2 fun a ha b hb => (hT a ha).trans (hT b hb).symm
  | succ n ih =>
    --> ih : ∀ (S : Finset V) (q : V → E) (T : Finset (V → E)), #S = n → r ∉ S → (∀ p ∈ T, ∀ v ∉ S, p v = q v) → ∑ p ∈ T, ∏ l ∈ G with s l ∈ S ∨ t l ∈ S, w (p (s l)) (p (t l)) ≤ A ^ n
    --> ⊢ ∀ (S : Finset V) (q : V → E) (T : Finset (V → E)), #S = n + 1 → r ∉ S → (∀ p ∈ T, ∀ v ∉ S, p v = q v) → … ≤ A ^ (n + 1)
    intro S q T hS hr hT
    --> hT✝ : ∀ p ∈ T✝, p r = e;  S : Finset V;  q : V → E;  hS : #S = n + 1;  hr : r ∉ S
    --> hT : ∀ p ∈ T, ∀ v ∉ S, p v = q v
    obtain ⟨l, hl, u, hu, v, hv, huv⟩ := h.exists_line (card_pos.1 (by omega)) hr
    --> l : Λ;  hl : l ∈ G;  u : V;  hu : u ∉ S;  v : V;  hv : v ∈ S
    --> huv : s l = u ∧ t l = v ∨ s l = v ∧ t l = u
    rw [← sum_fiberwise_of_maps_to (s := T) fun p => mem_image_of_mem fun p : V → E => p v, pow_succ']
    --> ⊢ ∑ j ∈ image (fun p => p v) T, ∑ i ∈ T with i v = j, ∏ l ∈ G with s l ∈ S ∨ t l ∈ S, w (i (s l)) (i (t l)) ≤ A * A ^ n
    refine le_trans ?_ (mul_le_mul_of_nonneg_right (hA (q u) (T.image (· v))) (by positivity))
    --> ⊢ … ≤ (∑ f ∈ image (fun x => x v) T, w (q u) f) * A ^ n
    rw [sum_mul]
    --> ⊢ … ≤ ∑ i ∈ image (fun x => x v) T, w (q u) i * A ^ n
    refine sum_le_sum fun f _ => le_trans ?_ (mul_le_mul_of_nonneg_left
      (ih (S.erase v) (Function.update q v f) {p ∈ T | p v = f} (by simp [hv, hS]) (by simp [hr])
        fun p hp x hx => by
          --> f : E;  x✝ : f ∈ image (fun p => p v) T;  p : V → E;  hp : p ∈ {p ∈ T | p v = f};  x : V
          --> hx : x ∉ S.erase v  ⊢ p x = Function.update q v f x
          rw [mem_filter] at hp
          --> hp : p ∈ T ∧ p v = f
          obtain rfl | h := eq_or_ne x v
          --> hv : x ∈ S;  huv : s l = u ∧ t l = x ∨ s l = x ∧ t l = u;  x✝ : f ∈ image (fun p => p x) T
          --> hp : p ∈ T ∧ p x = f;  hx : x ∉ S.erase x  ⊢ p x = Function.update q x f x
          exacts [by simp [hp], by simp [h, hT p hp.1 x (by simpa [h] using hx)]]) (h0 _ _))
    --> f : E;  x✝ : f ∈ image (fun p => p v) T
    --> ⊢ ∑ i ∈ T with i v = f, … ≤ w (q u) f * ∑ p ∈ T with p v = f, ∏ l ∈ G with s l ∈ S.erase v ∨ t l ∈ S.erase v, w (p (s l)) (p (t l))
    rw [mul_sum]
    --> ⊢ … ≤ ∑ i ∈ T with i v = f, w (q u) f * ∏ l ∈ G with s l ∈ S.erase v ∨ t l ∈ S.erase v, w (i (s l)) (i (t l))
    refine sum_le_sum fun p hp => (drop p (H := insert l {l ∈ G | s l ∈ S.erase v ∨ t l ∈ S.erase v})
      (by clear ih drop hT; grind)).trans_eq ?_
    --> p : V → E;  hp : p ∈ {i ∈ T | i v = f}
    --> ⊢ ∏ l ∈ insert l ({l ∈ G | s l ∈ S.erase v ∨ t l ∈ S.erase v}), w (p (s l)) (p (t l)) = w (q u) f * ∏ l ∈ G with s l ∈ S.erase v ∨ t l ∈ S.erase v, w (p (s l)) (p (t l))
    rw [mem_filter] at hp
    --> hp : p ∈ T ∧ p v = f
    rw [prod_insert (by clear ih drop hT; grind), ← hp.2, ← hT p hp.1 u hu]
    --> ⊢ w (p (s l)) (p (t l)) * ∏ x ∈ G with s x ∈ S.erase v ∨ t x ∈ S.erase v, w (p (s x)) (p (t x)) = w (p u) (p v) * …
    obtain h | h := huv <;> rw [h.1, h.2]
    --> h : s l = v ∧ t l = u  ⊢ w (p v) (p u) * … = …
    rw [hw]

/-- In a connected graph with short lines, all vertices are close. -/
theorem CutGe.sep_le (h : CutGe 1 G s t) {p : V → Edge} {R : ℝ} (h0 : 0 ≤ R)
    (hR : ∀ l ∈ G, sep (p (s l)) (p (t l)) ≤ R) (r v : V) : sep (p r) (p v) ≤ Fintype.card V * R := by
  let S (n : ℕ) : Finset V := {v | n * R < sep (p r) (p v)}
  suffices ∀ n, #(S n) ≤ Fintype.card V - n by
    --> this : ∀ (n : ℕ), #(S n) ≤ Fintype.card V - n
    revert v; /-> ⊢ ∀ (v : V), sep (p r) (p v) ≤ ↑(Fintype.card V) * R -/ simpa [S] using this (Fintype.card V)
  intro n
  --> n : ℕ
  induction n with
  --> ⊢ #(S 0) ≤ Fintype.card V - 0
  | zero => exact card_le_univ _
  | succ n ih =>
    --> ih : #(S n) ≤ Fintype.card V - n  ⊢ #(S (n + 1)) ≤ Fintype.card V - (n + 1)
    have hs : S (n + 1) ⊆ S n := fun v => by simp [S]; intro; /-> a✝ : (↑n + 1) * R < sep (p r) (p v)  ⊢ ↑n * R < sep (p r) (p v) -/ linarith
    obtain hn | hn := (S n).eq_empty_or_nonempty
    --> hn : S n = ∅
    · simp [subset_empty.1 (hn ▸ hs)]
    --> hn : (S n).Nonempty
    obtain ⟨l, hl, u, hu, v, hv, huv⟩ := h.exists_line hn (r := r) (by simp [S]; /-> ⊢ 0 ≤ ↑n * R -/ positivity)
    --> l : Λ;  hl : l ∈ G;  u : V;  hu : u ∉ S n;  hv : v ∈ S n;  huv : s l = u ∧ t l = v ∨ s l = v ∧ t l = u
    have h1 := hR l hl
    --> h1 : sep (p (s l)) (p (t l)) ≤ R
    have := card_lt_card ⟨hs, fun h => by
      --> h : S n ⊆ S (n + 1)  ⊢ False
      have h2 := h hv
      --> h2 : v ∈ S (n + 1)
      simp [S] at hu h2
      --> hu : sep (p r) (p u) ≤ ↑n * R;  h2 : (↑n + 1) * R < sep (p r) (p v)
      obtain h | h := huv <;> rw [h.1, h.2] at h1 <;>
        linarith [sep_triangle (p r) (p u) (p v), sep_comm (p u) (p v)]⟩
    --> this : #(S (n + 1)) < #(S n)
    omega

/-- The size of a graph whose lines decay with the power `a`. -/
def decay (a : ℝ) (G : Finset Λ) (s t : Λ → V) (p : V → Edge) : ℝ :=
  ∏ l ∈ G, 1 / (1 + sep (p (s l)) (p (t l))) ^ a

omit [Fintype V] [DecidableEq V] in
theorem decay_pos (a : ℝ) (G : Finset Λ) (s t : Λ → V) (p : V → Edge) : 0 < decay a G s t p := by
  unfold decay sep; /-> ⊢ 0 < ∏ l ∈ G, 1 / (1 + ‖ctr (p (t l)) - ctr (p (s l))‖) ^ a -/ positivity

theorem CutGe.sum_decay_le (h : CutGe 1 G s t) {E : Type*} (i : E → Edge) {a A : ℝ} (ha : 0 ≤ a)
    (hA : ∀ e U, ∑ f ∈ U, 1 / (1 + sep (i e) (i f)) ^ a ≤ A) {r : V} {e : E} {T : Finset (V → E)}
    (hT : ∀ p ∈ T, p r = e) : ∑ p ∈ T, decay a G s t (i ∘ p) ≤ A ^ (Fintype.card V - 1) :=
  h.sum_prod_le (fun _ _ => by unfold sep; /-> ⊢ 0 ≤ 1 / (1 + ‖ctr (i x✝) - ctr (i x✝¹)‖) ^ a -/ positivity)
    (fun _ _ => div_le_self zero_le_one (one_le_rpow (by simp [sep_nonneg]) ha))
    (fun _ _ => by rw [sep_comm]) hA hT

/-- How far a configuration reaches from the vertex `r`. -/
def reach (r : V) (p : V → Edge) : ℝ := ∑ v, (2 + sep (p r) (p v))

omit [DecidableEq V] in
theorem le_reach (r v : V) (p : V → Edge) : 2 + sep (p r) (p v) ≤ reach r p :=
  single_le_sum (f := fun v => 2 + sep (p r) (p v)) (fun _ _ => by unfold sep; positivity) (mem_univ v)

omit [DecidableEq V] in
theorem one_le_reach (r : V) (p : V → Edge) : 1 ≤ reach r p := le_trans (by simp) (le_reach r r p)

/-- A bridgeless graph converges absolutely, with one power of distance to spare. -/
theorem CutGe.exists_sum_reach_le (h : CutGe 2 G s t) (r : V) : ∃ C, ∀ e (T : Finset (V → Edge)),
    ∑ p ∈ T, (if p r = e then reach r p * decay 2 G s t p else 0) ≤ C := by
  classical
  simp only [← sum_filter]
  --> ⊢ ∃ C, ∀ (e : Edge) (T : Finset (V → Edge)), ∑ a ∈ T with a r = e, reach r a * decay 2 G s t a ≤ C
  obtain rfl | hG := G.eq_empty_or_nonempty
  --> h : CutGe 2 ∅ s t
  --> ⊢ ∃ C, ∀ (e : Edge) (T : Finset (V → Edge)), ∑ a ∈ T with a r = e, reach r a * decay 2 ∅ s t a ≤ C
  · have hv (v : V) : v = r := by
      by_contra hv
      --> hv : ¬v = r  ⊢ False
      simpa using h {r} (by simp) fun h => hv (mem_singleton.1 (h ▸ mem_univ v))
    refine ⟨∑ _ : V, 2, fun e T => (sum_le_sum_of_subset_of_nonneg (t := {fun _ => e})
      (by simp +contextual [subset_iff, funext_iff, hv])
      fun p _ _ => by simp [reach, decay, hv]).trans (by simp [reach, decay])⟩
  --> hG : G.Nonempty
  have hm : (0 : ℝ) < #G := mod_cast hG.card_pos
  obtain ⟨A, hA⟩ := exists_hasSum_sep (lt_add_of_pos_right 2 (inv_pos.2 hm))
  --> A : ℝ;  hA : ∀ (e : Edge), HasSum (fun f => 1 / (1 + sep e f) ^ (2 + (↑(#G))⁻¹)) A
  let n : ℝ := Fintype.card V
  have key (p : V → Edge) : reach r p * decay 2 G s t p ≤
      n * (2 + n) * ∑ l ∈ G, decay (2 + (#G : ℝ)⁻¹) (G.erase l) s t p := by
    obtain ⟨l, hl, hmax⟩ := G.exists_max_image (fun l => sep (p (s l)) (p (t l))) hG
    --> l : Λ;  hl : l ∈ G;  hmax : ∀ x' ∈ G, sep (p (s x')) (p (t x')) ≤ sep (p (s l)) (p (t l))
    have h0 := sep_nonneg (p (s l)) (p (t l))
    --> h0 : 0 ≤ sep (p (s l)) (p (t l))
    grw [← single_le_sum (fun _ _ => (decay_pos ..).le) hl, decay, ← mul_prod_erase _ _ hl, ← decay]
    --> ⊢ reach r p * (1 / (1 + sep (p (s l)) (p (t l))) ^ 2 * decay 2 (G.erase l) s t p) ≤ n * (2 + n) * …
    generalize sep (p (s l)) (p (t l)) = R at *
    --> R : ℝ;  hmax : ∀ x' ∈ G, sep (p (s x')) (p (t x')) ≤ R;  h0 : 0 ≤ R
    --> ⊢ reach r p * (1 / (1 + R) ^ 2 * decay 2 (G.erase l) s t p) ≤ …
    have h1 : reach r p ≤ n * (2 + n) * (1 + R) := by
      grw [reach, (h.mono one_le_two).sep_le h0 hmax, sum_const, card_univ, nsmul_eq_mul, mul_assoc]
      --> ⊢ ↑(Fintype.card V) * (2 + ↑(Fintype.card V) * R) ≤ n * ((2 + n) * (1 + R))
      gcongr
      --> ⊢ 2 + ↑(Fintype.card V) * R ≤ (2 + n) * (1 + R)
      linarith [show 0 ≤ n by positivity]
    have h2 : (1 / (1 + R) ^ (#G : ℝ)⁻¹) ^ #G * decay 2 (G.erase l) s t p ≤
        decay (2 + (#G : ℝ)⁻¹) (G.erase l) s t p := by
      refine (mul_le_mul_of_nonneg_right (pow_le_pow_of_le_one (by positivity)
        (div_le_self zero_le_one (one_le_rpow (by linarith) (by positivity)))
        (card_erase_le (a := l))) (decay_pos ..).le).trans ?_
      --> ⊢ (1 / (1 + R) ^ (↑(#G))⁻¹) ^ #(G.erase l) * decay 2 (G.erase l) s t p ≤ decay (2 + (↑(#G))⁻¹) (G.erase l) s t p
      rw [decay, pow_card_mul_prod]
      --> ⊢ ∏ a ∈ G.erase l, 1 / (1 + R) ^ (↑(#G))⁻¹ * (1 / (1 + sep (p (s a)) (p (t a))) ^ 2) ≤ …
      refine prod_le_prod (fun _ _ => by unfold sep; positivity) fun k hk => ?_
      --> k : Λ;  hk : k ∈ G.erase l
      --> ⊢ 1 / (1 + R) ^ (↑(#G))⁻¹ * (1 / (1 + sep (p (s k)) (p (t k))) ^ 2) ≤ 1 / (1 + sep (p (s k)) (p (t k))) ^ (2 + (↑(#G))⁻¹)
      have := one_add_sep_pos (p (s k)) (p (t k))
      --> this : 0 < 1 + sep (p (s k)) (p (t k))
      grw [rpow_add this, ← hmax k (mem_of_mem_erase hk), one_div_mul_one_div_rev]
    have := decay_pos 2 (G.erase l) s t p
    --> this : 0 < decay 2 (G.erase l) s t p
    grw [h1, ← h2, one_div_pow, rpow_inv_natCast_pow (by positivity) hG.card_ne_zero, rpow_two]
    --> ⊢ n * (2 + n) * (1 + R) * … ≤ n * (2 + n) * (1 / (1 + R) * decay 2 (G.erase l) s t p)
    exact le_of_eq (by field_simp)
  refine ⟨n * (2 + n) * ∑ _ ∈ G, A ^ (Fintype.card V - 1), fun e T => ?_⟩
  --> e : Edge;  T : Finset (V → Edge)
  --> ⊢ ∑ a ∈ T with a r = e, reach r a * decay 2 G s t a ≤ n * (2 + n) * ∑ x ∈ G, A ^ (Fintype.card V - 1)
  grw [key, ← mul_sum, sum_comm]
  --> ⊢ n * (2 + n) * ∑ y ∈ G, ∑ x ∈ T with x r = e, decay (2 + (↑(#G))⁻¹) (G.erase y) s t x ≤ …
  gcongr with l
  --> l : Λ;  a✝ : l ∈ G
  --> ⊢ ∑ x ∈ T with x r = e, decay (2 + (↑(#G))⁻¹) (G.erase l) s t x ≤ A ^ (Fintype.card V - 1)
  exact (h.erase l).sum_decay_le id (by positivity)
    (fun e U => sum_le_hasSum U (fun _ _ => by unfold sep; positivity) (hA e))
    fun p hp => (mem_filter.1 hp).2

/-! ### Lines -/

/-- Kernels on the boxes that decay like `PL`, and approach `K` as `PL` approaches `P`. -/
def Line (KL : ∀ L, Base.Edge L → Base.Edge L → ℝ) (K : Edge → Edge → ℝ) : Prop :=
  ∀ᶠ C in atTop, (∀ e f, |K e f| ≤ C / (1 + sep e f) ^ 2) ∧ ∀ L e f,
    |KL L e f - K (emb e) (emb f)| ≤ C / (1 + depth L (emb e) + sep (emb e) (emb f)) ^ 2

section Line

variable {KL KL' : ∀ L, Base.Edge L → Base.Edge L → ℝ} {K K' : Edge → Edge → ℝ}

theorem Line.of_le (A B : ℝ) (hA : ∀ e f, |K e f| ≤ A / (1 + sep e f) ^ 2) (hB : ∀ L e f,
    |KL L e f - K (emb e) (emb f)| ≤ B / (1 + depth L (emb e) + sep (emb e) (emb f)) ^ 2) :
    Line KL K := by
  filter_upwards [eventually_ge_atTop A, eventually_ge_atTop B] with C a b
  --> C : ℝ;  a : A ≤ C;  b : B ≤ C
  --> ⊢ (∀ (e f : Edge), |K e f| ≤ C / (1 + sep e f) ^ 2) ∧ ∀ (L : ℕ) (e f : Base.Edge L), |KL L e f - K (emb e) (emb f)| ≤ C / (1 + ↑(depth L (emb e)) + sep (emb e) (emb f)) ^ 2
  exact ⟨fun e f => by grw [hA, a], fun L e f => by grw [hB, b]⟩

theorem line_PL : Line (fun L e f => Base.PL L e f) P :=
  exists_abs_PL_sub_le.elim fun _ h => .of_le _ _ abs_P_le h.2

theorem line_delta : Line (fun _ e f => if e = f then 1 else 0) fun e f => if e = f then 1 else 0 :=
  .of_le 1 0 (fun e f => by split_ifs with h <;> simp [h, sq_nonneg])
    fun L e f => by simp [emb_injective.eq_iff]

theorem Line.comb (h : Line KL K) (h' : Line KL' K') (a b : ℝ) :
    Line (fun L e f => a * KL L e f + b * KL' L e f) fun e f => a * K e f + b * K' e f := by
  obtain ⟨C, h, h'⟩ := (h.and h').exists
  --> C : ℝ
  --> h : (∀ (e f : Edge), |K e f| ≤ C / (1 + sep e f) ^ 2) ∧ ∀ (L : ℕ) (e f : Base.Edge L), |KL L e f - K (emb e) (emb f)| ≤ C / (1 + ↑(depth L (emb e)) + sep (emb e) (emb f)) ^ 2
  --> h' : (∀ (e f : Edge), |K' e f| ≤ C / (1 + sep e f) ^ 2) ∧ ∀ (L : ℕ) (e f : Base.Edge L), |KL' L e f - K' (emb e) (emb f)| ≤ C / (1 + ↑(depth L (emb e)) + sep (emb e) (emb f)) ^ 2
  have key {x y D : ℝ} (hx : |x| ≤ C / D) (hy : |y| ≤ C / D) : |a * x + b * y| ≤ (|a| + |b|) * C / D := by
    grw [abs_add_le, abs_mul, abs_mul, hx, hy, ← add_mul, mul_div_assoc]
  exact .of_le _ _ (fun e f => key (h.1 e f) (h'.1 e f))
    fun L e f => le_trans (by ring_nf; rfl) (key (h.2 L e f) (h'.2 L e f))

end Line

/-- The product over the lines of a graph, with its vertices at `p`. -/
def amp {E : Type*} (G : Finset Λ) (s t : Λ → V) (K : Λ → E → E → ℝ) (p : V → E) : ℝ :=
  ∏ l ∈ G, K l (p (s l)) (p (t l))

/-- The sum over the positions of all vertices but `r`, which is at `e`. -/
def rooted {E : Type*} [DecidableEq E] (r : V) (F : (V → E) → ℝ) (e : E) : ℝ :=
  ∑' p, if p r = e then F p else 0

theorem depth_le (L : ℕ) (e f : Edge) : depth L e ≤ depth L f + 1 + sep e f := by
  have h1 := (Complex.abs_re_le_norm (ctr f - ctr e)).trans (Nat.le_ceil (sep e f))
  --> h1 : |(ctr f - ctr e).re| ≤ ↑⌈sep e f⌉₊
  have h2 := (Complex.abs_im_le_norm (ctr f - ctr e)).trans (Nat.le_ceil (sep e f))
  --> h2 : |(ctr f - ctr e).im| ≤ ↑⌈sep e f⌉₊
  have h3 := Nat.ceil_lt_add_one (sep_nonneg e f)
  --> h3 : ↑⌈sep e f⌉₊ < sep e f + 1
  generalize ⌈sep e f⌉₊ = n at *
  --> n : ℕ;  h1 : |(ctr f - ctr e).re| ≤ ↑n;  h2 : |(ctr f - ctr e).im| ≤ ↑n;  h3 : ↑n < sep e f + 1
  simp only [ctr_eq, Complex.sub_re, Complex.sub_im, ← sub_div, abs_div, abs_two,
    div_le_iff₀ (zero_lt_two' ℝ)] at h1 h2
  --> h1 : |↑(cx f) - ↑(cx e)| ≤ ↑n * 2;  h2 : |↑(cy f) - ↑(cy e)| ≤ ↑n * 2
  norm_cast at h1 h2
  --> h1 : |cx f - cx e| ≤ ↑(n * 2);  h2 : |cy f - cy e| ≤ ↑(n * 2)
  have : depth L e ≤ depth L f + n := by rw [abs_le] at h1 h2; unfold depth; /-> h1 : -↑(n * 2) ≤ cx f - cx e ∧ cx f - cx e ≤ ↑(n * 2);  h2 : -↑(n * 2) ≤ cy f - cy e ∧ cy f - cy e ≤ ↑(n * 2)  ⊢ (min (min (cx e) (2 * ↑L - cx e)) (min (cy e) (2 * ↑L - cy e))).toNat / 2 ≤ (min (min (cx f) (2 * ↑L - cx f)) (min (cy f) (2 * ↑L - cy f))).toNat / 2 + n -/ omega
  rify at this
  --> this : ↑(depth L e) ≤ ↑(depth L f) + ↑n
  linarith

omit [DecidableEq V] in
theorem depth_le_reach (L : ℕ) (r v : V) (p : V → Edge) :
    1 + depth L (p r) ≤ depth L (p v) + reach r p := by
  linarith [le_reach r v p, depth_le L (p r) (p v)]

theorem abs_prod_sub_le {a b m : Λ → ℝ} {δ : ℝ} (G : Finset Λ)
    (h : ∀ l ∈ G, |a l| ≤ m l ∧ |b l| ≤ m l ∧ |a l - b l| ≤ δ * m l) :
    |∏ l ∈ G, a l| ≤ ∏ l ∈ G, m l ∧ |∏ l ∈ G, b l| ≤ ∏ l ∈ G, m l ∧
      |∏ l ∈ G, a l - ∏ l ∈ G, b l| ≤ #G * δ * ∏ l ∈ G, m l := by
  induction G using cons_induction with
  --> h : ∀ l ∈ ∅, |a l| ≤ m l ∧ |b l| ≤ m l ∧ |a l - b l| ≤ δ * m l
  --> ⊢ |∏ l ∈ ∅, a l| ≤ ∏ l ∈ ∅, m l ∧ |∏ l ∈ ∅, b l| ≤ ∏ l ∈ ∅, m l ∧ |∏ l ∈ ∅, a l - ∏ l ∈ ∅, b l| ≤ ↑(#∅) * δ * ∏ l ∈ ∅, m l
  | empty => simp
  | cons l G hl ih =>
    --> l : Λ;  hl : l ∉ G
    --> ih : (∀ l ∈ G, |a l| ≤ m l ∧ |b l| ≤ m l ∧ |a l - b l| ≤ δ * m l) → |∏ l ∈ G, a l| ≤ ∏ l ∈ G, m l ∧ |∏ l ∈ G, b l| ≤ ∏ l ∈ G, m l ∧ |∏ l ∈ G, a l - ∏ l ∈ G, b l| ≤ ↑(#G) * δ * ∏ l ∈ G, m l
    --> h : ∀ l_1 ∈ cons l G hl, |a l_1| ≤ m l_1 ∧ |b l_1| ≤ m l_1 ∧ |a l_1 - b l_1| ≤ δ * m l_1
    --> ⊢ |∏ l ∈ cons l G hl, a l| ≤ ∏ l ∈ cons l G hl, m l ∧ |∏ l ∈ cons l G hl, b l| ≤ ∏ l ∈ cons l G hl, m l ∧ |∏ l ∈ cons l G hl, a l - ∏ l ∈ cons l G hl, b l| ≤ ↑(#(cons l G hl)) * δ * ∏ l ∈ cons l G hl, m l
    obtain ⟨⟨h1, h2, h3⟩, h⟩ := (forall_mem_cons ..).1 h
    --> h : ∀ x ∈ G, |a x| ≤ m x ∧ |b x| ≤ m x ∧ |a x - b x| ≤ δ * m x;  h1 : |a l| ≤ m l;  h2 : |b l| ≤ m l
    --> h3 : |a l - b l| ≤ δ * m l
    obtain ⟨i1, i2, i3⟩ := ih h
    --> i1 : |∏ l ∈ G, a l| ≤ ∏ l ∈ G, m l;  i2 : |∏ l ∈ G, b l| ≤ ∏ l ∈ G, m l
    --> i3 : |∏ l ∈ G, a l - ∏ l ∈ G, b l| ≤ ↑(#G) * δ * ∏ l ∈ G, m l
    simp only [prod_cons, card_cons, Nat.cast_succ, ← norm_eq_abs] at *
    --> ih : (∀ l ∈ G, ‖a l‖ ≤ m l ∧ ‖b l‖ ≤ m l ∧ ‖a l - b l‖ ≤ δ * m l) → ‖∏ l ∈ G, a l‖ ≤ ∏ l ∈ G, m l ∧ ‖∏ l ∈ G, b l‖ ≤ ∏ l ∈ G, m l ∧ ‖∏ l ∈ G, a l - ∏ l ∈ G, b l‖ ≤ ↑(#G) * δ * ∏ l ∈ G, m l
    --> h✝ : ∀ l_1 ∈ cons l G hl, ‖a l_1‖ ≤ m l_1 ∧ ‖b l_1‖ ≤ m l_1 ∧ ‖a l_1 - b l_1‖ ≤ δ * m l_1
    --> h : ∀ x ∈ G, ‖a x‖ ≤ m x ∧ ‖b x‖ ≤ m x ∧ ‖a x - b x‖ ≤ δ * m x;  h1 : ‖a l‖ ≤ m l;  h2 : ‖b l‖ ≤ m l
    --> h3 : ‖a l - b l‖ ≤ δ * m l;  i1 : ‖∏ l ∈ G, a l‖ ≤ ∏ l ∈ G, m l;  i2 : ‖∏ l ∈ G, b l‖ ≤ ∏ l ∈ G, m l
    --> i3 : ‖∏ l ∈ G, a l - ∏ l ∈ G, b l‖ ≤ ↑(#G) * δ * ∏ l ∈ G, m l
    --> ⊢ ‖a l * ∏ l ∈ G, a l‖ ≤ m l * ∏ l ∈ G, m l ∧ ‖b l * ∏ l ∈ G, b l‖ ≤ m l * ∏ l ∈ G, m l ∧ ‖a l * ∏ l ∈ G, a l - b l * ∏ l ∈ G, b l‖ ≤ (↑(#G) + 1) * δ * (m l * ∏ l ∈ G, m l)
    exact ⟨norm_mul_le_of_le h1 i1, norm_mul_le_of_le h2 i2, le_trans (by ring_nf; /-> ⊢ ‖a l * ∏ l ∈ G, a l - b l * ∏ l ∈ G, b l‖ ≤ ‖a l * ∏ l ∈ G, a l - b l * ∏ l ∈ G, b l‖ -/ rfl)
      ((norm_add_le_of_le (norm_mul_le_of_le h1 i3) (norm_mul_le_of_le h3 i2)).trans_eq (by ring))⟩

variable {KL : ∀ L, Λ → Base.Edge L → Base.Edge L → ℝ} {K : Λ → Edge → Edge → ℝ}

omit [DecidableEq V] in
theorem exists_amp_le (hK : ∀ l ∈ G, Line (KL · l) (K l)) (s t : Λ → V) (r : V) : ∃ C, 0 ≤ C ∧
    (∀ p, |amp G s t K p| ≤ C * decay 2 G s t p) ∧ ∀ L p,
      |amp G s t (KL L) p| ≤ C * decay 2 G s t (emb ∘ p) ∧
      |amp G s t (KL L) p - amp G s t K (emb ∘ p)| ≤
        #G * (3 * reach r (emb ∘ p) / (1 + depth L (emb (p r)))) * (C * decay 2 G s t (emb ∘ p)) := by
  obtain ⟨C, C0, h⟩ := ((eventually_ge_atTop 0).and (G.eventually_all.2 hK)).exists
  --> C : ℝ;  C0 : 0 ≤ C
  --> h : ∀ i ∈ G, (∀ (e f : Edge), |K i e f| ≤ C / (1 + sep e f) ^ 2) ∧ ∀ (L : ℕ) (e f : Base.Edge L), |(fun x => KL x i) L e f - K i (emb e) (emb f)| ≤ C / (1 + ↑(depth L (emb e)) + sep (emb e) (emb f)) ^ 2
  have h1 (l) (hl : l ∈ G) (e f) : |K l e f| ≤ (C + C) / (1 + sep e f) ^ 2 := by
    grw [(h l hl).1]; gcongr; /-> ⊢ C ≤ C + C -/ linarith
  refine ⟨(C + C) ^ #G, by positivity, ?_⟩
  --> ⊢ (∀ (p : V → Edge), |amp G s t K p| ≤ (C + C) ^ #G * decay 2 G s t p) ∧ ∀ (L : ℕ) (p : V → Base.Edge L), |amp G s t (KL L) p| ≤ (C + C) ^ #G * decay 2 G s t (emb ∘ p) ∧ … ≤ … * ((C + C) ^ #G * decay 2 G s t (emb ∘ p))
  simp only [decay, pow_card_mul_prod, rpow_two, mul_one_div]
  --> ⊢ (∀ (p : V → Edge), |amp G s t K p| ≤ ∏ x ∈ G, (C + C) / (1 + sep (p (s x)) (p (t x))) ^ 2) ∧ ∀ (L : ℕ) (p : V → Base.Edge L), |amp G s t (KL L) p| ≤ ∏ x ∈ G, (C + C) / (1 + sep ((emb ∘ p) (s x)) ((emb ∘ p) (t x))) ^ 2 ∧ … ≤ … * ∏ x ∈ G, (C + C) / (1 + sep ((emb ∘ p) (s x)) ((emb ∘ p) (t x))) ^ 2
  refine ⟨fun p => (abs_prod _ _).trans_le (prod_le_prod (by simp) fun l hl => h1 l hl _ _),
    fun L p => (abs_prod_sub_le G fun l hl => ⟨?_, h1 l hl _ _, ?_⟩).imp_right And.right⟩
  --> L : ℕ;  p : V → Base.Edge L;  l : Λ;  hl : l ∈ G
  --> ⊢ |KL L l (p (s l)) (p (t l))| ≤ (C + C) / (1 + sep ((emb ∘ p) (s l)) ((emb ∘ p) (t l))) ^ 2
  all_goals have := sep_nonneg (emb (p (s l))) (emb (p (t l)))
  --> this : 0 ≤ sep (emb (p (s l))) (emb (p (t l)))
  · rw [add_div]
    --> ⊢ |KL L l (p (s l)) (p (t l))| ≤ C / … + C / (1 + sep ((emb ∘ p) (s l)) ((emb ∘ p) (t l))) ^ 2
    refine (norm_le_insert' (E := ℝ) _ _).trans (add_le_add ((h l hl).1 _ _) (((h l hl).2 ..).trans ?_))
    --> ⊢ C / (1 + ↑(depth L (emb (p (s l)))) + sep (emb (p (s l))) (emb (p (t l)))) ^ 2 ≤ …
    dsimp; gcongr; /-> ⊢ 1 ≤ 1 + ↑(depth L (emb (p (s l)))) -/ simp
  --> this : 0 ≤ sep (emb (p (s l))) (emb (p (t l)))
  --> ⊢ |KL L l (p (s l)) (p (t l)) - K l ((emb ∘ p) (s l)) ((emb ∘ p) (t l))| ≤ 3 * reach r (emb ∘ p) / (1 + ↑(depth L (emb (p r)))) * ((C + C) / …)
  · have h2 := depth_le_reach L r (s l) (emb ∘ p)
    --> h2 : 1 + ↑(depth L ((emb ∘ p) r)) ≤ ↑(depth L ((emb ∘ p) (s l))) + reach r (emb ∘ p)
    have h3 := le_reach r (s l) (emb ∘ p)
    --> h3 : 2 + sep ((emb ∘ p) r) ((emb ∘ p) (s l)) ≤ reach r (emb ∘ p)
    have h4 := le_reach r (t l) (emb ∘ p)
    --> h4 : 2 + sep ((emb ∘ p) r) ((emb ∘ p) (t l)) ≤ reach r (emb ∘ p)
    have h5 := one_le_reach r (emb ∘ p)
    --> h5 : 1 ≤ reach r (emb ∘ p)
    dsimp only [Function.comp_apply] at h2 h3 h4 ⊢
    --> h2 : 1 + ↑(depth L (emb (p r))) ≤ ↑(depth L (emb (p (s l)))) + reach r (emb ∘ p)
    --> h3 : 2 + sep (emb (p r)) (emb (p (s l))) ≤ reach r (emb ∘ p)
    --> h4 : 2 + sep (emb (p r)) (emb (p (t l))) ≤ reach r (emb ∘ p)
    --> ⊢ |KL L l (p (s l)) (p (t l)) - K l (emb (p (s l))) (emb (p (t l)))| ≤ … * ((C + C) / (1 + sep (emb (p (s l))) (emb (p (t l)))) ^ 2)
    have key {x d d' R : ℝ} (x0 : 0 ≤ x) (d0 : 0 ≤ d) (d1 : 0 < d') (R0 : 1 ≤ R) (h : d' ≤ d + R)
        (hx : 1 + x ≤ 2 * R) : C / (1 + d + x) ^ 2 ≤ 3 * R / d' * ((C + C) / (1 + x) ^ 2) :=
      calc _ = (1 + x) / (1 + d + x) * ((C + 0) / ((1 + x) * (1 + d + x))) := by field_simp; /-> ⊢ C = C + 0 -/ ring
        _ ≤ _ := by
          refine mul_le_mul ?_ (by rw [sq]; gcongr; linarith) (by positivity) (by positivity)
          --> ⊢ (1 + x) / (1 + d + x) ≤ 3 * R / d'
          grw [div_le_div_iff₀ (by positivity) d1, h]
          --> ⊢ (1 + x) * (d + R) ≤ 3 * R * (1 + d + x)
          linarith only [mul_le_mul_of_nonneg_right hx d0, show 0 ≤ R * (2 + d + 2 * x) by positivity]
    exact ((h l hl).2 ..).trans (key this (by positivity) (by positivity) h5 h2 (by
      --> ⊢ 1 + sep (emb (p (s l))) (emb (p (t l))) ≤ 2 * reach r (emb ∘ p)
      linarith [sep_triangle (emb (p (s l))) (emb (p r)) (emb (p (t l))),
        sep_comm (emb (p (s l))) (emb (p r))]))

theorem rooted_eq_sum {E : Type*} [DecidableEq E] [Fintype E] (r : V) (F : (V → E) → ℝ) (e : E) :
    rooted r F e = ∑ p with p r = e, F p := by rw [rooted, tsum_fintype, sum_filter]

theorem sum_rooted {E : Type*} [DecidableEq E] [Fintype E] (r : V) (F : (V → E) → ℝ) :
    ∑ e, rooted r F e = ∑ p, F p := by simp only [rooted_eq_sum, sum_fiberwise]

/-- A rooted bridgeless graph, with any bounded weight, converges absolutely on `ℤ²`, and its value
in the box differs by `O(1 / depth)`. -/
theorem CutGe.exists_rooted_sub_le (h : CutGe 2 G s t) (hK : ∀ l ∈ G, Line (KL · l) (K l)) (r : V)
    {W : (V → Edge) → ℝ} {B : ℝ} (hW : ∀ p, |W p| ≤ B) : ∃ C,
    (∀ e, (Summable fun p => if p r = e then W p * amp G s t K p else 0) ∧
      |rooted r (fun p => W p * amp G s t K p) e| ≤ C) ∧
    ∀ L e, |rooted r (fun p => W (emb ∘ p) * amp G s t (KL L) p) e -
      rooted r (fun p => W p * amp G s t K p) (emb e)| ≤ (3 * #G + 1) * C / (1 + depth L (emb e)) := by
  obtain ⟨A, hA⟩ := h.exists_sum_reach_le r
  --> A : ℝ
  --> hA : ∀ (e : Edge) (T : Finset (V → Edge)), (∑ p ∈ T, if p r = e then reach r p * decay 2 G s t p else 0) ≤ A
  obtain ⟨C, C0, h1, h2⟩ := exists_amp_le hK s t r
  --> C : ℝ;  C0 : 0 ≤ C;  h1 : ∀ (p : V → Edge), |amp G s t K p| ≤ C * decay 2 G s t p
  --> h2 : ∀ (L : ℕ) (p : V → Base.Edge L), |amp G s t (KL L) p| ≤ C * decay 2 G s t (emb ∘ p) ∧ |amp G s t (KL L) p - amp G s t K (emb ∘ p)| ≤ ↑(#G) * (3 * reach r (emb ∘ p) / (1 + ↑(depth L (emb (p r))))) * (C * decay 2 G s t (emb ∘ p))
  have B0 := (abs_nonneg _).trans (hW 0)
  --> B0 : 0 ≤ B
  have key {e : Edge} {F : (V → Edge) → ℝ} {D : ℝ} (D0 : 0 ≤ D)
      (hF : ∀ p, p r = e → |F p| ≤ D * reach r p * (C * decay 2 G s t p)) :
      (Summable fun p => if p r = e then W p * F p else 0) ∧
        |rooted r (fun p => W p * F p) e| ≤ D * B * C * A := by
    have m0 (p : V → Edge) : 0 ≤ if p r = e then reach r p * decay 2 G s t p else 0 := by
      have := one_le_reach r p; have := decay_pos 2 G s t p; /-> this✝ : 1 ≤ reach r p;  this : 0 < decay 2 G s t p -/ positivity
    have hs := (summable_of_sum_le m0 (hA e)).hasSum.mul_left (D * B * C)
    --> hs : HasSum (fun i => D * B * C * if i r = e then reach r i * decay 2 G s t i else 0) (D * B * C * ∑' (b : V → Edge), if b r = e then reach r b * decay 2 G s t b else 0)
    refine (fun hb => ⟨hs.summable.of_norm_bounded hb, (tsum_of_norm_bounded hs hb).trans
      (mul_le_mul_of_nonneg_left (Real.tsum_le_of_sum_le m0 (hA e)) (by positivity))⟩) fun p => ?_
    --> p : V → Edge
    --> ⊢ ‖if p r = e then W p * F p else 0‖ ≤ D * B * C * if p r = e then reach r p * decay 2 G s t p else 0
    split_ifs with hp
    --> hp : p r = e  ⊢ ‖W p * F p‖ ≤ D * B * C * (reach r p * decay 2 G s t p)
    exacts [(norm_mul_le_of_le (hW p) (hF p hp)).trans_eq (by ring), by simp]
  have hs (e : Edge) := key (e := e) (F := amp G s t K) zero_le_one fun p _ => (h1 p).trans
    (le_mul_of_one_le_left (mul_nonneg C0 (decay_pos ..).le) (by simp [one_le_reach]))
  --> hs : ∀ (e : Edge), (Summable fun p => if p r = e then W p * amp G s t K p else 0) ∧ |rooted r (fun p => W p * amp G s t K p) e| ≤ 1 * B * C * A
  refine ⟨_, hs, fun L e => ?_⟩
  --> L : ℕ;  e : Base.Edge L  ⊢ … ≤ (3 * ↑(#G) + 1) * (1 * B * C * A) / (1 + ↑(depth L (emb e)))
  have hi : Function.Injective fun p : V → Base.Edge L => emb ∘ p := emb_injective.comp_left
  obtain ⟨h3, h4⟩ := @key (emb e) (fun p => (fun p : V → Base.Edge L => emb ∘ p).extend
    (amp G s t (KL L)) 0 p - amp G s t K p) ((3 * #G + 1) / (1 + depth L (emb e))) (by positivity)
    fun p hp => by
      --> p : V → Edge;  hp : p r = emb e
      --> ⊢ |Function.extend (fun p => emb ∘ p) (amp G s t (KL L)) 0 p - amp G s t K p| ≤ (3 * ↑(#G) + 1) / (1 + ↑(depth L (emb e))) * reach r p * (C * decay 2 G s t p)
      have := one_le_reach r p
      --> this : 1 ≤ reach r p
      have := decay_pos 2 G s t p
      --> this : 0 < decay 2 G s t p
      rw [← hp, div_mul_eq_mul_div]
      --> ⊢ … ≤ (3 * ↑(#G) + 1) * reach r p / (1 + ↑(depth L (p r))) * (C * decay 2 G s t p)
      by_cases hq : ∃ q : V → Base.Edge L, emb ∘ q = p
      --> hq : ∃ q, emb ∘ q = p
      · obtain ⟨q, rfl⟩ := hq
        --> q : V → Base.Edge L;  hp : (emb ∘ q) r = emb e;  this✝ : 1 ≤ reach r (emb ∘ q)
        --> this : 0 < decay 2 G s t (emb ∘ q)
        --> ⊢ |Function.extend (fun p => emb ∘ p) (amp G s t (KL L)) 0 (emb ∘ q) - amp G s t K (emb ∘ q)| ≤ (3 * ↑(#G) + 1) * reach r (emb ∘ q) / (1 + ↑(depth L ((emb ∘ q) r))) * (C * decay 2 G s t (emb ∘ q))
        grw [hi.extend_apply, (h2 L q).2, ← mul_div_assoc]
        --> ⊢ ↑(#G) * (3 * reach r (emb ∘ q)) / (1 + ↑(depth L (emb (q r)))) * (C * decay 2 G s t (emb ∘ q)) ≤ …
        gcongr ?_ / _ * _
        --> ⊢ ↑(#G) * (3 * reach r (emb ∘ q)) ≤ (3 * ↑(#G) + 1) * reach r (emb ∘ q)
        linarith
      --> hq : ¬∃ q, emb ∘ q = p
      · grw [Function.extend_apply' _ _ _ hq, Pi.zero_apply, zero_sub, abs_neg, h1]
        --> ⊢ C * decay 2 G s t p ≤ (3 * ↑(#G) + 1) * reach r p / (1 + ↑(depth L (p r))) * (C * decay 2 G s t p)
        obtain ⟨v, hv⟩ : ∃ v, depth L (p v) = 0 := by
          contrapose! hq
          --> hq : ∀ (v : V), depth L (p v) ≠ 0  ⊢ ∃ q, emb ∘ q = p
          choose q hq using fun v => (@inBox_iff L (p v)).1 (by
            --> v : V  ⊢ InBox L (p v)
            have := hq v; unfold depth at this; unfold InBox; /-> this : (min (min (cx (p v)) (2 * ↑L - cx (p v))) (min (cy (p v)) (2 * ↑L - cy (p v)))).toNat / 2 ≠ 0  ⊢ 0 ≤ cx (p v) ∧ cx (p v) ≤ 2 * ↑L ∧ 0 ≤ cy (p v) ∧ cy (p v) ≤ 2 * ↑L -/ omega)
          --> q : V → Base.Edge L;  hq : ∀ (v : V), emb (q v) = p v
          exact ⟨q, funext hq⟩
        refine le_mul_of_one_le_left (by positivity) ((one_le_div (by positivity)).2 ?_)
        --> ⊢ 1 + ↑(depth L (p r)) ≤ (3 * ↑(#G) + 1) * reach r p
        grw [depth_le_reach L r v, hv, Nat.cast_zero, add_one_mul]
        --> ⊢ 0 + reach r p ≤ 3 * ↑(#G) * reach r p + reach r p
        gcongr
        --> ⊢ 0 ≤ 3 * ↑(#G) * reach r p
        positivity
  --> h3 : Summable fun p => if p r = emb e then W p * (Function.extend (fun p => emb ∘ p) (amp G s t (KL L)) 0 p - amp G s t K p) else 0
  --> h4 : |rooted r (fun p => W p * (Function.extend (fun p => emb ∘ p) (amp G s t (KL L)) 0 p - amp G s t K p)) (emb e)| ≤ (3 * ↑(#G) + 1) / (1 + ↑(depth L (emb e))) * B * C * A
  refine le_trans (le_of_eq (congrArg _ ?_)) (h4.trans_eq (by ring))
  --> ⊢ … = rooted r (fun p => W p * (Function.extend (fun p => emb ∘ p) (amp G s t (KL L)) 0 p - amp G s t K p)) (emb e)
  rw [sub_eq_iff_eq_add, rooted, rooted, rooted, ← h3.tsum_add (hs _).1, ← hi.tsum_eq]
  --> ⊢ (∑' (p : V → Base.Edge L), if p r = e then W (emb ∘ p) * amp G s t (KL L) p else 0) = ∑' (c : V → Base.Edge L), ((if (emb ∘ c) r = emb e then W (emb ∘ c) * (Function.extend (fun p => emb ∘ p) (amp G s t (KL L)) 0 (emb ∘ c) - amp G s t K (emb ∘ c)) else 0) + if (emb ∘ c) r = emb e then W (emb ∘ c) * amp G s t K (emb ∘ c) else 0)
  · simp only [hi.extend_apply, ite_add_ite, ← mul_add, sub_add_cancel, add_zero,
      Function.comp_apply, emb_injective.eq_iff]
  --> ⊢ (Function.support fun b => (if b r = emb e then W b * (Function.extend (fun p => emb ∘ p) (amp G s t (KL L)) 0 b - amp G s t K b) else 0) + if b r = emb e then W b * amp G s t K b else 0) ⊆ Set.range fun p => emb ∘ p
  · refine Function.support_subset_iff'.2 fun p hp => ?_
    --> p : V → Edge;  hp : p ∉ Set.range fun p => emb ∘ p
    --> ⊢ ((if p r = emb e then W p * (Function.extend (fun p => emb ∘ p) (amp G s t (KL L)) 0 p - amp G s t K p) else 0) + if p r = emb e then W p * amp G s t K p else 0) = 0
    simp [Function.extend_apply' _ _ _ hp, ite_add_ite]

/-- A rooted connected graph in the box is `O(L ^ ε)`, even with absolute values. -/
theorem CutGe.exists_sum_abs_amp_le (h : CutGe 1 G s t) (hK : ∀ l ∈ G, Line (KL · l) (K l)) (r : V)
    {ε : ℝ} (hε : 0 < ε) :
    ∃ C : ℝ, ∀ (L : ℕ) e, ∑ p with p r = e, |amp G s t (KL L) p| ≤ C * L ^ ε := by
  have hn : 0 < Fintype.card V := Fintype.card_pos_iff.2 ⟨r⟩
  obtain ⟨C, C0, -, hC⟩ := exists_amp_le hK s t r
  --> C : ℝ;  C0 : 0 ≤ C
  --> hC : ∀ (L : ℕ) (p : V → Base.Edge L), |amp G s t (KL L) p| ≤ C * decay 2 G s t (emb ∘ p) ∧ |amp G s t (KL L) p - amp G s t K (emb ∘ p)| ≤ ↑(#G) * (3 * reach r (emb ∘ p) / (1 + ↑(depth L (emb (p r))))) * (C * decay 2 G s t (emb ∘ p))
  obtain ⟨A, A0, hA⟩ := exists_sum_sep_sq_le (ε := ε / Fintype.card V) (by positivity)
  --> A : ℝ;  A0 : 0 ≤ A
  --> hA : ∀ (L : ℕ) (e : Base.Edge L), ∑ f, 1 / (1 + sep (emb e) (emb f)) ^ 2 ≤ A * ↑L ^ (ε / ↑(Fintype.card V))
  refine ⟨C * A ^ (Fintype.card V - 1), fun L e => ?_⟩
  --> L : ℕ;  e : Base.Edge L
  --> ⊢ ∑ p with p r = e, |amp G s t (KL L) p| ≤ C * A ^ (Fintype.card V - 1) * ↑L ^ ε
  grw [fun p => (hC L p).1, ← mul_sum, h.sum_decay_le emb zero_le_two
    (fun e U => le_trans (by
      --> U : Finset (Base.Edge L)
      --> ⊢ ∑ f ∈ U, 1 / (1 + sep (emb e) (emb f)) ^ 2 ≤ ∑ f, 1 / (1 + sep (emb e) (emb f)) ^ 2
      simpa only [rpow_two] using sum_le_univ_sum_of_nonneg fun _ => by positivity) (hA L e))
    fun p hp => (mem_filter.1 hp).2, mul_pow, mul_assoc, ← rpow_mul_natCast L.cast_nonneg]
  --> ⊢ C * (A ^ (Fintype.card V - 1) * ↑L ^ (ε / ↑(Fintype.card V) * ↑(Fintype.card V - 1))) ≤ C * (A ^ (Fintype.card V - 1) * ↑L ^ ε)
  gcongr
  --> ⊢ 1 ≤ ↑L
  · exact_mod_cast e.2.1.pos
  --> ⊢ ε / ↑(Fintype.card V) * ↑(Fintype.card V - 1) ≤ ε
  · grw [Nat.sub_le, div_mul_cancel₀ _ (by positivity)]

theorem tendsto_sum_of_depth {X : ∀ L, Base.Edge L → ℝ} {B : ℝ}
    (hX : ∀ (L : ℕ) e, |X L e| ≤ B * L ^ (1 / 4 : ℝ) / (1 + depth L (emb e))) :
    Tendsto (fun L : ℕ => (∑ e, X L e) / L ^ 2) atTop (nhds 0) := by
  obtain ⟨C, C0, hC⟩ := exists_sum_depth_le (s := 1 / 4 + 1) (by norm_num)
  --> C : ℝ;  C0 : 0 ≤ C;  hC : ∀ (L : ℕ), ∑ e, 1 / (1 + ↑(depth L (emb e))) ^ (1 / 4 + 1) ≤ C * (↑L + 1)
  refine squeeze_zero_norm' ?_ ((tendsto_const_nhds (x := 2 * |B| * C)).div_atTop
    ((tendsto_rpow_atTop one_half_pos).comp tendsto_natCast_atTop_atTop))
  --> ⊢ ∀ᶠ (n : ℕ) in atTop, ‖(∑ e, X n e) / ↑n ^ 2‖ ≤ 2 * |B| * C / ((fun x => x ^ (1 / 2)) ∘ Nat.cast) n
  filter_upwards [eventually_gt_atTop 0] with L hL
  --> L : ℕ;  hL : 0 < L  ⊢ ‖(∑ e, X L e) / ↑L ^ 2‖ ≤ 2 * |B| * C / ((fun x => x ^ (1 / 2)) ∘ Nat.cast) L
  have h1 : (1 : ℝ) ≤ L := mod_cast hL
  have h2 (e : Base.Edge L) : |X L e| ≤
      |B| * L ^ (1 / 4 + 1 / 4 : ℝ) * (1 / (1 + depth L (emb e) : ℝ) ^ (1 / 4 + 1 : ℝ)) := by
    have : (1 + depth L (emb e) : ℝ) ≤ L := by have := (inBox_emb e).depth_le; norm_cast; /-> this : 2 * ↑(depth L (emb e)) ≤ cx (emb e) ∧ cx (emb e) + 2 * ↑(depth L (emb e)) ≤ 2 * ↑L ∧ 2 * ↑(depth L (emb e)) ≤ cy (emb e) ∧ cy (emb e) + 2 * ↑(depth L (emb e)) ≤ 2 * ↑L  ⊢ 1 + depth L (emb e) ≤ L -/ omega
    calc _ ≤ |B| * L ^ (1 / 4 : ℝ) / (1 + depth L (emb e)) := by grw [hX, ← le_abs_self]
      _ = |B| * (L ^ (1 / 4 : ℝ) * (1 + depth L (emb e) : ℝ) ^ (1 / 4 : ℝ)) *
          (1 / (1 + depth L (emb e) : ℝ) ^ (1 / 4 + 1 : ℝ)) := by
        rw [rpow_add_one (by positivity)]; /-> ⊢ … = … * (1 / ((1 + ↑(depth L (emb e))) ^ (1 / 4) * (1 + ↑(depth L (emb e))))) -/ field_simp
      _ ≤ _ := by rw [rpow_add (x := L) (by positivity)]; /-> ⊢ … ≤ |B| * (↑L ^ (1 / 4) * ↑L ^ (1 / 4)) * … -/ gcongr
  calc _ ≤ |B| * L ^ (1 / 4 + 1 / 4 : ℝ) * (C * (L + L)) / L ^ 2 := by
        grw [norm_eq_abs, abs_div, abs_sq, abs_sum_le_sum_abs, h2, ← mul_sum, hC]
        --> ⊢ |B| * ↑L ^ (1 / 4 + 1 / 4) * (C * (↑L + 1)) / ↑L ^ 2 ≤ |B| * ↑L ^ (1 / 4 + 1 / 4) * (C * (↑L + ↑L)) / ↑L ^ 2
        gcongr
    _ = _ := by
      norm_num [← sqrt_eq_rpow]
      --> ⊢ |B| * √↑L * (C * (↑L + ↑L)) / ↑L ^ 2 = 2 * |B| * C / √↑L
      field_simp
      --> ⊢ |B| * √↑L ^ 2 * C * (1 + 1) = |B| * C * ↑L * 2
      rw [sq_sqrt L.cast_nonneg]
      --> ⊢ |B| * ↑L * C * (1 + 1) = |B| * C * ↑L * 2
      ring

/-- A connected graph with a factor `O(1 / depth)` at one vertex is negligible. -/
theorem CutGe.tendsto_zero (h : CutGe 1 G s t) (hK : ∀ l ∈ G, Line (KL · l) (K l)) (r : V)
    {X : ∀ L, (V → Base.Edge L) → ℝ} {B : ℝ} (hX : ∀ L p, |X L p| ≤ B / (1 + depth L (emb (p r)))) :
    Tendsto (fun L : ℕ => (∑ p, X L p * amp G s t (KL L) p) / L ^ 2) atTop (nhds 0) := by
  obtain ⟨C, hC⟩ := h.exists_sum_abs_amp_le hK r (ε := 1 / 4) (by norm_num)
  --> C : ℝ;  hC : ∀ (L : ℕ) (e : Base.Edge L), ∑ p with p r = e, |amp G s t (KL L) p| ≤ C * ↑L ^ (1 / 4)
  simp only [← sum_rooted r, rooted_eq_sum]
  --> ⊢ Tendsto (fun L => (∑ x, ∑ p with p r = x, X L p * amp G s t (KL L) p) / ↑L ^ 2) atTop (nhds 0)
  refine tendsto_sum_of_depth (B := |B| * C) fun L e => ?_
  --> L : ℕ;  e : Base.Edge L
  --> ⊢ |∑ p with p r = e, X L p * amp G s t (KL L) p| ≤ |B| * C * ↑L ^ (1 / 4) / (1 + ↑(depth L (emb e)))
  grw [mul_assoc, ← hC L e, abs_sum_le_sum_abs, mul_sum, sum_div]
  --> ⊢ ∑ i with i r = e, |X L i * amp G s t (KL L) i| ≤ ∑ i with i r = e, |B| * |amp G s t (KL L) i| / (1 + ↑(depth L (emb e)))
  refine sum_le_sum fun p hp => ?_
  --> p : V → Base.Edge L;  hp : p ∈ {p | p r = e}
  --> ⊢ |X L p * amp G s t (KL L) p| ≤ |B| * |amp G s t (KL L) p| / (1 + ↑(depth L (emb e)))
  grw [abs_mul, hX, (mem_filter.1 hp).2, ← le_abs_self B, div_mul_eq_mul_div]

omit [Fintype V] [DecidableEq V] in
theorem rooted_equiv {E : Type*} [DecidableEq E] (σ : E ≃ E) {r : V} {F F' : (V → E) → ℝ} {e : E}
    (c : ℝ) (h : ∀ p, p r = e → F (σ ∘ p) = c * F' p) : rooted r F (σ e) = c * rooted r F' e := by
  rw [rooted, rooted, ← tsum_mul_left, ← (Equiv.piCongrRight fun _ => σ).tsum_eq]
  --> ⊢ (∑' (c : V → E), if (Equiv.piCongrRight fun x => σ) c r = σ e then F ((Equiv.piCongrRight fun x => σ) c) else 0) = ∑' (x : V → E), c * if x r = e then F' x else 0
  exact tsum_congr fun p => by
    --> p : V → E
    --> ⊢ (if (Equiv.piCongrRight fun x => σ) p r = σ e then F ((Equiv.piCongrRight fun x => σ) p) else 0) = c * if p r = e then F' p else 0
    rw [mul_ite, mul_zero]; /-> ⊢ … = if p r = e then c * F' p else 0 -/ exact if_ctx_congr σ.injective.eq_iff (h p) fun _ => rfl

/-- The value per site of a bridgeless graph in the box tends to its value on `ℤ²`. -/
theorem CutGe.tendsto_amp (h : CutGe 2 G s t) (hK : ∀ l ∈ G, Line (KL · l) (K l)) (r : V)
    (hs : ∀ l a e f, K l (shift a e) (shift a f) = K l e f) {W : (V → Edge) → ℝ} {B : ℝ}
    (hW : ∀ p, |W p| ≤ B) (hW' : ∀ a p, W (shift a ∘ p) = W p) :
    Tendsto (fun L : ℕ => (∑ p, W (emb ∘ p) * amp G s t (KL L) p) / L ^ 2) atTop
      (nhds (∑ d, rooted r (fun p => W p * amp G s t K p) (d, 0))) := by
  obtain ⟨C, h0, hC⟩ := h.exists_rooted_sub_le hK r hW
  --> C : ℝ
  --> h0 : ∀ (e : Edge), (Summable fun p => if p r = e then W p * amp G s t K p else 0) ∧ |rooted r (fun p => W p * amp G s t K p) e| ≤ C
  --> hC : ∀ (L : ℕ) (e : Base.Edge L), |rooted r (fun p => W (emb ∘ p) * amp G s t (KL L) p) e - rooted r (fun p => W p * amp G s t K p) (emb e)| ≤ (3 * ↑(#G) + 1) * C / (1 + ↑(depth L (emb e)))
  have C0 := (abs_nonneg _).trans (h0 0).2
  --> C0 : 0 ≤ C
  set F := rooted r fun p => W p * amp G s t K p
  --> ⊢ Tendsto (fun L => (∑ p, W (emb ∘ p) * amp G s t (KL L) p) / ↑L ^ 2) atTop (nhds (∑ d, F (d, 0)))
  have h1 (e : Edge) : F e = F (e.1, 0) := by
    simpa [shift] using show F (shiftEquiv e.2 (e.1, 0)) = 1 * F (e.1, 0) from
      rooted_equiv _ _ fun p _ => by simp [show ⇑(shiftEquiv e.2) = shift e.2 from rfl, amp, hs, hW']
  have h2 := (tendsto_sum_of_depth fun L e => (hC L e).trans (div_le_div_of_nonneg_right
    (le_mul_of_one_le_right (by positivity) (one_le_rpow (mod_cast e.2.1.pos) (by norm_num)))
    (by positivity))).add (((tendsto_const_div_atTop_nhds_zero_nat 1).const_add 1).mul_const
      (∑ d, F (d, 0)))
  --> h2 : Tendsto (fun x => (∑ e, (rooted r (fun p => W (emb ∘ p) * amp G s t (KL x) p) e - F (emb e))) / ↑x ^ 2 + (1 + 1 / ↑x) * ∑ d, F (d, 0)) atTop (nhds (0 + (1 + 0) * ∑ d, F (d, 0)))
  rw [zero_add, add_zero, one_mul] at h2
  --> h2 : Tendsto … atTop (nhds (∑ d, F (d, 0)))
  refine h2.congr' ?_
  --> ⊢ (fun x => (∑ e, (rooted r (fun p => W (emb ∘ p) * amp G s t (KL x) p) e - F (emb e))) / ↑x ^ 2 + (1 + 1 / ↑x) * ∑ d, F (d, 0)) =ᶠ[atTop] fun L => …
  filter_upwards [eventually_gt_atTop 0] with L hL
  --> L : ℕ;  hL : 0 < L
  --> ⊢ (∑ e, (rooted r (fun p => W (emb ∘ p) * amp G s t (KL L) p) e - F (emb e))) / ↑L ^ 2 + (1 + 1 / ↑L) * ∑ d, F (d, 0) = …
  simp only [sum_sub_distrib, sum_rooted, h1 (emb _), emb_fst]
  --> ⊢ (∑ p, W (emb ∘ p) * amp G s t (KL L) p - ∑ x, F (x.1, 0)) / ↑L ^ 2 + (1 + 1 / ↑L) * ∑ d, F (d, 0) = …
  simp only [Base.sum_edge, Fin.sum_const, Fin.sum_univ_two, nsmul_eq_mul, Nat.cast_succ]
  --> ⊢ (… - ↑L * ((↑L + 1) * (F (0, 0) + F (1, 0)))) / ↑L ^ 2 + (1 + 1 / ↑L) * (F (0, 0) + F (1, 0)) = …
  field_simp
  --> ⊢ ∑ x, W (emb ∘ x) * amp G s t (KL L) x - ↑L * (↑L + 1) * (F (0, 0) + F (1, 0)) + ↑L * (↑L + 1) * (F (0, 0) + F (1, 0)) = ∑ x, W (emb ∘ x) * amp G s t (KL L) x
  ring

/-! ### Symmetries of rooted graphs -/

omit [Fintype V] [DecidableEq V] in
/-- Without external legs, the value is the same at every edge. -/
theorem rooted_amp_P (G : Finset Λ) (s t : Λ → V) (r : V) (e f : Edge) :
    rooted r (amp G s t fun _ => P) e = rooted r (amp G s t fun _ => P) f := by
  obtain ⟨σ, rfl, hσ⟩ := exists_symmetry f e
  --> σ : Edge ≃ Edge;  hσ : ∀ (a b : Edge), P (σ a) (σ b) = P a b ∧ sep (σ a) (σ b) = sep a b
  --> ⊢ rooted r (amp G s t fun x => P) (σ f) = rooted r (amp G s t fun x => P) f
  exact (rooted_equiv σ 1 fun p _ => by simp [amp, hσ]).trans (one_mul _)

/-- With one external leg at `u`, the value vanishes unless the root is parallel to that leg. -/
theorem rooted_leg_eq_zero {r u : V} (hG : ∀ v, Even (#{l ∈ G | s l = v} + #{l ∈ G | t l = v} +
    (if r = v then 1 else 0) + if u = v then 1 else 0)) {d : Fin 2} {e : Edge} (he : e.1 ≠ d) :
    rooted r (fun p => (if (p u).1 = d then 1 else 0) * amp G s t (fun _ => P) p) e = 0 := by
  have key (σ : V → ℝ) (hσ : ∀ v, |σ v| = 1) : (∏ l ∈ G, σ (s l) * σ (t l)) * σ r * σ u = 1 := by
    rw [← Fintype.prod_eq_one _ fun v => ((hG v).pow_abs (σ v)).symm.trans (by rw [hσ, one_pow])]
    --> ⊢ … = ∏ a, σ a ^ ((#({l ∈ G | s l = a}) + #({l ∈ G | t l = a}) + if r = a then 1 else 0) + if u = a then 1 else 0)
    simp only [pow_add, prod_mul_distrib, ← prod_const, prod_fiberwise', prod_pow_boole, mem_univ,
      if_true]
  rw [← self_eq_neg, neg_eq_neg_one_mul, ← rooted_equiv (flipX_involutive (cx e)).toPerm]
  --> ⊢ … = rooted r ?m.156 ((Function.Involutive.toPerm (flipX (cx e)) ⋯) e)
  · exact congrArg _ (Prod.ext rfl (Prod.ext (by simp [flipX, cx]; ring) rfl))
  --> ⊢ ∀ (p : V → Edge), p r = e → (if ((⇑(Function.Involutive.toPerm (flipX (cx e)) ⋯) ∘ p) u).1 = d then 1 else 0) * amp G s t (fun x => P) (⇑(Function.Involutive.toPerm (flipX (cx e)) ⋯) ∘ p) = -1 * ((if (p u).1 = d then 1 else 0) * amp G s t (fun x => P) p)
  rintro p rfl
  --> p : V → Edge;  he : (p r).1 ≠ d
  --> ⊢ (if ((⇑(Function.Involutive.toPerm (flipX (cx (p r))) ⋯) ∘ p) u).1 = d then 1 else 0) * amp G s t (fun x => P) (⇑(Function.Involutive.toPerm (flipX (cx (p r))) ⋯) ∘ p) = …
  have := key (fun v => sgn 0 (p v)) fun _ => abs_sgn _ _
  --> this : (∏ l ∈ G, sgn 0 (p (s l)) * sgn 0 (p (t l))) * sgn 0 (p r) * sgn 0 (p u) = 1
  simp only [amp, Function.comp_apply, Function.Involutive.coe_toPerm, P_flipX,
    show (flipX _ (p u)).1 = (p u).1 from rfl]
  --> ⊢ (if (p u).1 = d then 1 else 0) * ∏ l ∈ G, sgn 0 (p (s l)) * sgn 0 (p (t l)) * P (p (s l)) (p (t l)) = -1 * ((if (p u).1 = d then 1 else 0) * ∏ x ∈ G, P (p (s x)) (p (t x)))
  split_ifs with hu
  --> hu : (p u).1 = d  ⊢ 1 * … = -1 * (1 * ∏ x ∈ G, P (p (s x)) (p (t x)))
  · rw [mul_assoc, show sgn 0 (p r) * sgn 0 (p u) = -1 by
      unfold sgn; split_ifs <;> first | omega | norm_num] at this
    --> this : (∏ l ∈ G, sgn 0 (p (s l)) * sgn 0 (p (t l))) * -1 = 1
    rw [prod_mul_distrib, show ∏ l ∈ G, sgn 0 (p (s l)) * sgn 0 (p (t l)) = -1 by linarith, one_mul,
      one_mul]
  --> hu : ¬(p u).1 = d  ⊢ 0 * … = -1 * (0 * ∏ x ∈ G, P (p (s x)) (p (t x)))
  · simp

end

end Green
end

section -- Green.Table
/-! The tables of `Green/Num.py` are exactly the values of `P`.

The theorems are about any functions that satisfy the program's equations. `Green/TableDemo.lean`
shows how to apply them to a translated program. -/

namespace Green

open Real

noncomputable section

/-- The gradient of `pot` along row `y`, from the diagonal: alternately upwards and rightwards. -/
def zig (y k : ℕ) : ℝ :=
  (if k % 2 = 0 then pot (y + (k / 2 : ℕ)) (y + 1) else pot (y + (k / 2 : ℕ) + 1) y) -
    pot (y + (k / 2 : ℕ)) y

def zigL (y k : ℕ) : ℕ := k / 2 + 2 * y * (1 - k % 2)

def zigR (y k : ℕ) : ℕ := k / 2 + (2 * y + 1) * (k % 2)

theorem zig_even (y j : ℕ) : zig y (2 * j) = pot (y + j) (y + 1) - pot (y + j) y ∧
    zigL y (2 * j) = j + 2 * y ∧ zigR y (2 * j) = j ∧ 2 * j % 2 = 0 := by
  simp [zig, zigL, zigR]

theorem zig_odd (y j : ℕ) : zig y (2 * j + 1) = pot (y + j + 1) y - pot (y + j) y ∧
    zigL y (2 * j + 1) = j ∧ zigR y (2 * j + 1) = j + (2 * y + 1) ∧ (2 * j + 1) % 2 = 1 := by
  simp [zig, zigL, zigR, Nat.mul_add_div]

theorem zigR_pos (y k : ℕ) : (0 : ℝ) < zigR y (k + 1) := by
  obtain ⟨j, rfl | rfl⟩ := k.even_or_odd' <;>
    simp only [show 2 * j + 1 + 1 = 2 * (j + 1) from rfl, zig_even, zig_odd y] <;> positivity

theorem zig_rec (y k : ℕ) : zigR y (k + 1) * zig y (k + 1 + 1) =
    zigL y (k + 1) * zig y k - (2 * y + (k + 1) : ℕ) * zig y (k + 1) + ((k + 1) % 2 : ℕ) / π := …  -- left out, as it's much like another proof

theorem abs_zig_le (y k : ℕ) : |zig y k| ≤ 2 := …  -- left out, as it's much like another proof

theorem zig_one (y : ℕ) : zig y 1 = zig y 0 := by simp [zig, pot_comm]

theorem zig_two (y : ℕ) : zig y 2 = zig (y + 1) 0 := …  -- left out, as it's much like another proof

/-- The equations of `Green/Num.py`, with `R = gR` and `K = gK`. -/
structure TableEqs (R K : ℕ) (diag : ℕ → ℝ) (rough mul add back dx xx xy : ℕ → ℕ → ℝ) : Prop where
  size : 2 * R < K
  diag_eq : ∀ y, diag y = if y = 0 then 1 / 4 else 1 / π / (2 * y - 1 : ℕ) - diag (y - 1)
  rough_eq : ∀ y k, rough y k = if k < 2 then diag y else min 2 (max (-2)
    ((zigL y (k - 1) * rough y (k - 2) - (2 * y + (k - 1) : ℕ) * rough y (k - 1) +
      ((k - 1) % 2 : ℕ) / π) / zigR y (k - 1)))
  mul_eq : ∀ y k, mul y k =
    if k = 0 then 0 else zigR y k / ((2 * y + k : ℕ) + zigL y k * mul y (k - 1))
  add_eq : ∀ y k, add y k =
    if k = 0 then diag y else (zigL y k * add y (k - 1) + (k % 2 : ℕ) / π) * mul y k / zigR y k
  back_eq : ∀ y i, back y i =
    if i = 0 then rough y K else add y (K - i) - mul y (K - i) * back y (i - 1)
  dx_eq : ∀ x y, dx x y =
    if y ≤ x then back y (K - (2 * (x - y) + 1)) else back x (K - 2 * (y - x))
  xx_eq : ∀ x y, xx x y = if x = 0 then 2 * dx 0 y else dx x y - dx (x - 1) y
  xy_eq : ∀ x y, xy x y = dx x (y + 1) - dx x y

def lookup01 (xy : ℕ → ℕ → ℝ) (x y x' y' : ℕ) : ℝ :=
  if x < x' then if y ≤ y' then xy (x' - x - 1) (y' - y) else -xy (x' - x - 1) (y - y' - 1)
  else if y ≤ y' then -xy (x - x') (y' - y) else xy (x - x') (y - y' - 1)

/-- The function `gP` of `Green/Num.py`. -/
def lookup (xx xy : ℕ → ℕ → ℝ) (d x y d' x' y' : ℕ) : ℝ :=
  if d = 0 then if d' = 0 then xx (x.dist x') (y.dist y') else lookup01 xy x y x' y'
  else if d' = 0 then lookup01 xy x' y' x y else xx (y.dist y') (x.dist x')

namespace TableEqs

variable {R K : ℕ} {diag : ℕ → ℝ} {rough mul add back dx xx xy : ℕ → ℕ → ℝ}
  (T : TableEqs R K diag rough mul add back dx xx xy)
include T

theorem diag_spec (y : ℕ) : diag y = zig y 0 := by
  induction y with
  --> ⊢ diag 0 = zig 0 0
  | zero => simp [T.diag_eq 0, zig, pot_comm 0 1, pot_one_zero, pot_zero]
  | succ y ih =>
    --> ih : diag y = zig y 0  ⊢ diag (y + 1) = zig (y + 1) 0
    have h := zig_rec y 0
    --> h : ↑(zigR y (0 + 1)) * zig y (0 + 1 + 1) = ↑(zigL y (0 + 1)) * zig y 0 - ↑(2 * y + (0 + 1)) * zig y (0 + 1) + ↑((0 + 1) % 2) / π
    simp [zigL, zigR, zig_one, zig_two] at h
    --> h : (2 * ↑y + 1) * zig (y + 1) 0 = -((2 * ↑y + 1) * zig y 0) + π⁻¹
    rw [T.diag_eq, if_neg y.succ_ne_zero, Nat.add_sub_cancel, ih, sub_eq_iff_eq_add,
      show 2 * (y + 1) - 1 = 2 * y + 1 from rfl, div_eq_iff (by positivity)]
    --> ⊢ 1 / π = (zig (y + 1) 0 + zig y 0) * ↑(2 * y + 1)
    push_cast
    --> ⊢ 1 / π = (zig (y + 1) 0 + zig y 0) * (2 * ↑y + 1)
    linear_combination -h

theorem rough_spec (y k : ℕ) : rough y k = zig y k := by
  induction k using Nat.twoStepInduction with
  --> ⊢ rough y 0 = zig y 0
  | zero => rw [T.rough_eq, if_pos two_pos, T.diag_spec]
  --> ⊢ rough y 1 = zig y 1
  | one => rw [T.rough_eq, if_pos one_lt_two, T.diag_spec, zig_one]
  | more k h0 h1 =>
    --> h0 : rough y k = zig y k;  h1 : rough y (k + 1) = zig y (k + 1)  ⊢ rough y (k + 2) = zig y (k + 2)
    have h := abs_le.1 (abs_zig_le y (k + 2))
    --> h : -2 ≤ zig y (k + 2) ∧ zig y (k + 2) ≤ 2
    rw [T.rough_eq, if_neg (by omega), Nat.add_sub_cancel, Nat.add_succ_sub_one, h0, h1, ← zig_rec,
      mul_div_cancel_left₀ _ (zigR_pos y k).ne', max_eq_right h.1, min_eq_right h.2]

theorem sweep_spec (y k : ℕ) : 0 ≤ mul y k ∧ zig y k = add y k - mul y k * zig y (k + 1) := by
  induction k with
  --> ⊢ 0 ≤ mul y 0 ∧ zig y 0 = add y 0 - mul y 0 * zig y (0 + 1)
  | zero => simp [T.mul_eq y 0, T.add_eq y 0, T.diag_spec]
  | succ k ih =>
    --> ih : 0 ≤ mul y k ∧ zig y k = add y k - mul y k * zig y (k + 1)
    --> ⊢ 0 ≤ mul y (k + 1) ∧ zig y (k + 1) = add y (k + 1) - mul y (k + 1) * zig y (k + 1 + 1)
    obtain ⟨h0, h1⟩ := ih
    --> h0 : 0 ≤ mul y k;  h1 : zig y k = add y k - mul y k * zig y (k + 1)
    have := zigR_pos y k
    --> this : 0 < ↑(zigR y (k + 1))
    rw [T.add_eq, T.mul_eq, if_neg k.succ_ne_zero, if_neg k.succ_ne_zero, Nat.add_sub_cancel]
    --> ⊢ 0 ≤ ↑(zigR y (k + 1)) / (↑(2 * y + (k + 1)) + ↑(zigL y (k + 1)) * mul y k) ∧ zig y (k + 1) = (↑(zigL y (k + 1)) * add y k + ↑((k + 1) % 2) / π) * (↑(zigR y (k + 1)) / (↑(2 * y + (k + 1)) + ↑(zigL y (k + 1)) * mul y k)) / ↑(zigR y (k + 1)) - ↑(zigR y (k + 1)) / (↑(2 * y + (k + 1)) + ↑(zigL y (k + 1)) * mul y k) * zig y (k + 1 + 1)
    refine ⟨by positivity, ?_⟩
    --> ⊢ zig y (k + 1) = (↑(zigL y (k + 1)) * add y k + ↑((k + 1) % 2) / π) * (↑(zigR y (k + 1)) / (↑(2 * y + (k + 1)) + ↑(zigL y (k + 1)) * mul y k)) / ↑(zigR y (k + 1)) - ↑(zigR y (k + 1)) / (↑(2 * y + (k + 1)) + ↑(zigL y (k + 1)) * mul y k) * zig y (k + 1 + 1)
    field_simp
    --> ⊢ zig y (k + 1) * π * … = ↑(zigL y (k + 1)) * add y k * π + ↑((k + 1) % 2) - π * ↑(zigR y (k + 1)) * zig y (k + 1 + 1)
    linear_combination (norm := skip) π * (zig_rec y k + zigL y (k + 1) * h1)
    --> ⊢ … + π * (↑(zigL y (k + 1)) * zig y k - ↑(2 * y + (k + 1)) * zig y (k + 1) + ↑((k + 1) % 2) / π + ↑(zigL y (k + 1)) * (add y k - mul y k * zig y (k + 1))) - (… + π * (↑(zigR y (k + 1)) * zig y (k + 1 + 1) + ↑(zigL y (k + 1)) * zig y k)) = 0
    field_simp
    --> ⊢ … + (π * (↑(zigL y (k + 1)) * zig y k - zig y (k + 1) * ↑(2 * y + (k + 1))) + ↑((k + 1) % 2) + π * ↑(zigL y (k + 1)) * (add y k - zig y (k + 1) * mul y k)) - (π * ↑(zigL y (k + 1)) * add y k + ↑((k + 1) % 2) - … + …) = 0
    ring

theorem back_spec (y : ℕ) {k : ℕ} (h : k ≤ K) : back y (K - k) = zig y k := by
  induction h using Nat.decreasingInduction with
  --> ⊢ back y (K - K) = zig y K
  | self => rw [T.back_eq, if_pos K.sub_self, T.rough_spec]
  | of_succ k h ih =>
    --> h : k < K;  ih : back y (K - (k + 1)) = zig y (k + 1)
    rw [T.back_eq, if_neg (by omega), Nat.sub_sub_self h.le, Nat.sub_sub, ih, (T.sweep_spec y k).2]

theorem dx_spec {x y : ℕ} (hx : x ≤ R) (hy : y ≤ R) : dx x y = pot (x + 1) y - pot x y := by
  have := T.size
  --> this : 2 * R < K
  rw [T.dx_eq, T.back_spec _ (by omega), T.back_spec _ (by omega), (zig_odd _ _).1, (zig_even _ _).1]
  --> ⊢ (if y ≤ x then pot (↑y + ↑(x - y) + 1) ↑y - pot (↑y + ↑(x - y)) ↑y else pot (↑x + ↑(y - x)) (↑x + 1) - pot (↑x + ↑(y - x)) ↑x) = pot (↑x + 1) ↑y - pot ↑x ↑y
  split_ifs with h
  --> h : y ≤ x  ⊢ pot (↑y + ↑(x - y) + 1) ↑y - pot (↑y + ↑(x - y)) ↑y = pot (↑x + 1) ↑y - pot ↑x ↑y
  · simp [h]
  --> h : ¬y ≤ x  ⊢ pot (↑x + ↑(y - x)) (↑x + 1) - pot (↑x + ↑(y - x)) ↑x = pot (↑x + 1) ↑y - pot ↑x ↑y
  · simp [le_of_not_ge h, pot_comm]

theorem xx_spec {x y : ℕ} (hx : x < R) (hy : y < R) : xx x y = pxx x y := by
  rw [T.xx_eq, pxx]
  --> ⊢ (if x = 0 then 2 * dx 0 y else dx x y - dx (x - 1) y) = pot (↑x + 1) ↑y + pot (↑x - 1) ↑y - 2 * pot ↑x ↑y
  simp (disch := omega) only [T.dx_spec]
  --> ⊢ (if x = 0 then 2 * (pot (↑0 + 1) ↑y - pot ↑0 ↑y) else pot (↑x + 1) ↑y - pot ↑x ↑y - (pot (↑(x - 1) + 1) ↑y - pot ↑(x - 1) ↑y)) = …
  cases x <;> simp [pot_neg_left] <;> ring

theorem xy_spec {x y : ℕ} (hx : x < R) (hy : y < R) : xy x y = pxy x y := by
  rw [T.xy_eq, pxy, T.dx_spec hx.le hy, T.dx_spec hx.le hy.le]
  --> ⊢ pot (↑x + 1) ↑y.succ - pot ↑x ↑y.succ - (pot (↑x + 1) ↑y - pot ↑x ↑y) = pot (↑x + 1) (↑y + 1) + pot ↑x ↑y - pot (↑x + 1) ↑y - pot (↑x) (↑y + 1)
  push_cast
  --> ⊢ pot (↑x + 1) (↑y + 1) - pot (↑x) (↑y + 1) - (pot (↑x + 1) ↑y - pot ↑x ↑y) = …
  ring

theorem lookup_spec (d d' : Fin 2) {x y x' y' : ℕ} (hx : x.dist x' < R) (hy : y.dist y' < R) :
    lookup xx xy d x y d' x' y' = P (d, x, y) (d', x', y') := by
  have h1 (x y x' y' : ℕ) : pxx (x.dist x') (y.dist y') = pxx (x' - x) (y' - y) := by
    have h (a b : ℕ) : (a.dist b : ℤ) = b - a ∨ (a.dist b : ℤ) = -(b - a) := by
      unfold Nat.dist; /-> ⊢ ↑(a - b + (b - a)) = ↑b - ↑a ∨ ↑(a - b + (b - a)) = -(↑b - ↑a) -/ omega
    obtain a | a := h x x' <;> obtain b | b := h y y' <;>
      simp only [a, b, pxx_neg_left, pxx_neg_right]
  have h2 {x y x' y' : ℕ} (hx : x.dist x' < R) (hy : y.dist y' < R) :
      lookup01 xy x y x' y' = P (0, x, y) (1, x', y') := by
    unfold Nat.dist at hx hy
    --> hx : x - x' + (x' - x) < R;  hy : y - y' + (y' - y) < R
    rw [lookup01, P_01]
    --> ⊢ (if x < x' then if y ≤ y' then xy (x' - x - 1) (y' - y) else -xy (x' - x - 1) (y - y' - 1) else if y ≤ y' then -xy (x - x') (y' - y) else xy (x - x') (y - y' - 1)) = pxy (↑x' - ↑x - 1) (↑y' - ↑y)
    split_ifs <;> rw [T.xy_spec (by omega) (by omega)] <;>
      [skip; rw [← pxy_flip_right]; rw [← pxy_flip_left];
        rw [← neg_neg (pxy _ _), ← pxy_flip_left, ← pxy_flip_right]] <;>
      exact congrArg₂ _ (by omega) (by omega)
  match d, d' with
  --> ⊢ lookup xx xy (↑0) x y (↑0) x' y' = P (0, ↑x, ↑y) (0, ↑x', ↑y')
  | 0, 0 => exact (T.xx_spec hx hy).trans (by rw [h1, P_00])
  --> ⊢ lookup xx xy (↑0) x y (↑1) x' y' = P (0, ↑x, ↑y) (1, ↑x', ↑y')
  | 0, 1 => exact h2 hx hy
  --> ⊢ lookup xx xy (↑1) x y (↑0) x' y' = P (1, ↑x, ↑y) (0, ↑x', ↑y')
  | 1, 0 => exact (h2 (x.dist_comm x' ▸ hx) (y.dist_comm y' ▸ hy)).trans (P_symm _ _)
  --> ⊢ lookup xx xy (↑1) x y (↑1) x' y' = P (1, ↑x, ↑y) (1, ↑x', ↑y')
  | 1, 1 => exact (T.xx_spec hy hx).trans (by rw [h1, P_11])

end TableEqs

end

end Green
end

section -- Green.TableDemo
/-! Copy this file, with the import of any program that contains the text of `Green/Num.py`. -/

namespace Green

open Numerics

theorem tableEqs : TableEqs gR gK gDiag gRough gMul gAdd gBack gDx gPxx gPxy :=
  ⟨Nat.lt_add_of_pos_right (by norm_num), gDiag.eq_def, gRough.eq_def, gMul.eq_def, gAdd.eq_def,
    gBack.eq_def, gDx.eq_def, gPxx.eq_def, gPxy.eq_def⟩

theorem gPxx_eq {x y : ℕ} (hx : x < gR) (hy : y < gR) : gPxx x y = pxx x y := tableEqs.xx_spec hx hy

theorem gPxy_eq {x y : ℕ} (hx : x < gR) (hy : y < gR) : gPxy x y = pxy x y := tableEqs.xy_spec hx hy

theorem gP_eq (d d' : Fin 2) {x y x' y' : ℕ} (hx : x.dist x' < gR) (hy : y.dist y' < gR) :
    gP d x y d' x' y' = P (d, x, y) (d', x', y') := tableEqs.lookup_spec d d' hx hy

end Green
end

section -- Pack.Linear
/-! Certificates that replace those of `omega` in the bundle (Pack/Omega.lean). A linear identity is checked at the powers of one large number. -/

namespace Linear

open Lean (RArray)
open Finset

inductive E | lit (n : ℕ) | var (i : ℕ) | add (a b : E) | neg (a : E) | mul (k : ℕ) (a : E)

@[simp] def E.val (f : ℕ → ℤ) : E → ℤ
  | lit n => n * f 0
  | var i => f (i + 1)
  | add a b => a.val f + b.val f
  | neg a => -a.val f
  | mul k a => k * a.val f

/-- The positive terms count `p` times, and the negative ones `q` times. -/
noncomputable def E.ev (B : ℕ) (e : E) : ℕ → ℕ → ℕ := e.rec (fun n p _ => p.mul n) (fun i p _ => p.mul (B.pow i.succ))
  (fun _ _ f g p q => (f p q).add (g p q)) (fun _ f p q => f q p) fun k _ f p q => k.mul (f p q)

noncomputable def null (B : ℕ) (e : E) : Bool :=
  (B.ble (e.ev (nat_lit 1) (nat_lit 1) (nat_lit 1))).rec ((e.ev B (nat_lit 1) (nat_lit 0)).beq (e.ev B (nat_lit 0) (nat_lit 1))) false

theorem null_val {B e} (h : null B e) (f) : e.val f = 0 := by
  let c (e : E) (i) := e.val (if · = i then 1 else 0)
  have h1 (e : E) : e.val (B ^ ·) = e.ev B 1 0 - e.ev B 0 1 ∧ (∀ i, (c e i).natAbs ≤ e.ev 1 1 1) ∧
      ∀ᶠ n in .atTop, ∀ f, e.val f = ∑ i ∈ range n, c e i * f i := by
    induction e with simp only [c, E.val, E.ev, Nat.mul_eq, Nat.add_eq] at *
    --> h : null B e = true;  n : ℕ
    --> ⊢ ↑n * ↑B ^ 0 = ↑(1 * n) - ↑(0 * n) ∧ (∀ (i : ℕ), (↑n * if 0 = i then 1 else 0).natAbs ≤ 1 * n) ∧ ∀ᶠ (n_1 : ℕ) in Filter.atTop, ∀ (f : ℕ → ℤ), ↑n * f 0 = ∑ x ∈ range n_1, (↑n * if 0 = x then 1 else 0) * f x
    | lit n => exact ⟨by simp, fun i => by split <;> simp, (Filter.eventually_gt_atTop 0).mono (by simp +contextual)⟩
    --> h : null B e = true;  j : ℕ
    --> ⊢ ↑B ^ (j + 1) = ↑(1 * B.pow j.succ) - ↑(0 * B.pow j.succ) ∧ (∀ (i : ℕ), (if j + 1 = i then 1 else 0).natAbs ≤ 1 * Nat.pow 1 j.succ) ∧ ∀ᶠ (n : ℕ) in Filter.atTop, ∀ (f : ℕ → ℤ), f (j + 1) = ∑ x ∈ range n, (if j + 1 = x then 1 else 0) * f x
    | var j => exact ⟨by simp, fun i => by split <;> simp, (Filter.eventually_gt_atTop (j + 1)).mono (by simp +contextual)⟩
    --> h : null B e = true  ⊢ (long)
    | add _ _ a b => exact ⟨by rw [a.1, b.1, sub_add_sub_comm]; rfl, fun i => (Int.natAbs_add_le _ _).trans (Nat.add_le_add (a.2.1 i) (b.2.1 i)),
        (a.2.2.and b.2.2).mono fun n h f => by simp only [h.1 f, h.2 f, add_mul, sum_add_distrib]⟩
    --> h : null B e = true  ⊢ (long)
    | neg _ a => exact ⟨by simp [a.1], by simpa using a.2.1, a.2.2.mono fun n h f => by simp [h f]⟩
    --> h : null B e = true;  k : ℕ  ⊢ (long)
    | mul k _ a => exact ⟨by simp [a.1, mul_sub], fun i => (Int.natAbs_mul _ _).trans_le (Nat.mul_le_mul_left k (a.2.1 i)),
        a.2.2.mono fun n h f => by simp only [h f, mul_sum, mul_assoc]⟩
  obtain ⟨h1, h2, h3⟩ := h1 e
  --> h1 : E.val (fun x => ↑B ^ x) e = ↑(E.ev B e 1 0) - ↑(E.ev B e 0 1)
  --> h2 : ∀ (i : ℕ), (c e i).natAbs ≤ E.ev 1 e 1 1
  --> h3 : ∀ᶠ (n : ℕ) in Filter.atTop, ∀ (f : ℕ → ℤ), E.val f e = ∑ i ∈ range n, c e i * f i
  obtain ⟨n, h3⟩ := h3.exists
  --> n : ℕ;  h3 : ∀ (f : ℕ → ℤ), E.val f e = ∑ i ∈ range n, c e i * f i
  replace h : e.ev 1 1 1 < B ∧ e.ev B 1 0 = e.ev B 0 1 := by simpa [null, Bool.rec_eq] using h
  rw [h.2, sub_self, h3] at h1
  --> h1 : ∑ i ∈ range n, c e i * ↑B ^ i = 0
  rw [h3]; clear h3
  --> h3 : ∀ᶠ (n : ℕ) in Filter.atTop, ∀ (f : ℕ → ℤ), E.val f e = ∑ i ∈ range n, c e i * f i
  --> ⊢ ∑ i ∈ range n, c e i * f i = 0
  generalize c e = d at h1 h2
  --> d : ℕ → ℤ;  h1 : ∑ i ∈ range n, d i * ↑B ^ i = 0;  h2 : ∀ (i : ℕ), (d i).natAbs ≤ E.ev 1 e 1 1
  --> ⊢ ∑ i ∈ range n, d i * f i = 0
  induction n generalizing d f with
  --> h1 : ∑ i ∈ range 0, d i * ↑B ^ i = 0  ⊢ ∑ i ∈ range 0, d i * f i = 0
  | zero => rfl
  | succ n ih =>
    --> ih : ∀ (f d : ℕ → ℤ), ∑ i ∈ range n, d i * ↑B ^ i = 0 → (∀ (i : ℕ), (d i).natAbs ≤ E.ev 1 e 1 1) → ∑ i ∈ range n, d i * f i = 0
    --> h1 : ∑ i ∈ range (n + 1), d i * ↑B ^ i = 0  ⊢ ∑ i ∈ range (n + 1), d i * f i = 0
    simp only [sum_range_succ', pow_succ, ← mul_assoc, ← sum_mul, pow_zero, mul_one] at h1 ⊢
    --> h1 : (∑ i ∈ range n, d (i + 1) * ↑B ^ i) * ↑B + d 0 = 0
    --> ⊢ ∑ k ∈ range n, d (k + 1) * f (k + 1) + d 0 * f 0 = 0
    have := Int.eq_zero_of_dvd_of_natAbs_lt_natAbs ((Int.dvd_add_right (Int.dvd_mul_left _ B)).1 (h1 ▸ dvd_zero _)) ((h2 0).trans_lt h.1)
    --> this : d 0 = 0
    simp [this, ih _ (d <| · + 1) (by simpa [this, h.1.pos.ne'] using h1) fun _ => h2 _]

noncomputable def den (v : RArray ℤ) : ℕ → ℤ := Nat.rec 1 fun i _ => v.get i

structure Is (v : RArray ℤ) (x : ℤ) (e : E) : Prop where out : x = e.val (den v)

structure Pos (v : RArray ℤ) (e : E) : Prop where out : 0 ≤ e.val (den v)

variable (v : RArray ℤ) (B k r : ℕ) (x y : ℤ) (a b : E)

theorem lit (h : .ofNat k = x) : Is v x (.lit k) := ⟨h ▸ (mul_one _).symm⟩
theorem nlit (h : .negOfNat k = x) : Is v x (.neg (.lit k)) := ⟨h ▸ congrArg (-·) (mul_one (k : ℤ)).symm⟩
theorem var (h : v.rec (motive := fun _ => ℤ) (fun x => x) (fun p _ _ l r => (p.ble k).rec l r) = x) : Is v x (.var k) := ⟨h.symm⟩
theorem rw (h : x = y) (p : Is v y a) : Is v x a := h ▸ p
theorem conv (p : Is v x a) (h : null B (a.add b.neg)) : Is v x b := ⟨p.1.trans (add_neg_eq_zero.1 (null_val h _))⟩
theorem add (p : Is v x a) (q : Is v y b) : Is v (x + y) (a.add b) := ⟨congrArg₂ _ p.1 q.1⟩
theorem sub (p : Is v x a) (q : Is v y b) : Is v (x - y) (a.add b.neg) := ⟨congrArg₂ (· - ·) p.1 q.1⟩
theorem neg (p : Is v x a) : Is v (-x) a.neg := ⟨congrArg _ p.1⟩
theorem mul (p : Is v x (.lit k)) (q : Is v y b) : Is v (x * y) (b.mul k) := ⟨by simp [p.1, q.1, den]⟩
theorem nmul (p : Is v x (.neg (.lit k))) (q : Is v y b) : Is v (x * y) (b.mul k).neg := ⟨by simp [p.1, q.1, den]⟩
theorem le (h : 0 ≤ x) (p : Is v x a) : Pos v a := ⟨p.1 ▸ h⟩
theorem eq (h : x = 0) (p : Is v x a) : Pos v a := le v x a h.ge p
theorem neq (h : x = 0) (p : Is v x a) : Pos v a.neg := ⟨by simp [← p.1, h]⟩
theorem sum (p : Pos v a) (q : Pos v b) : Pos v (a.add b) := ⟨Int.add_nonneg p.1 q.1⟩
theorem scale (p : Pos v a) : Pos v (a.mul k) := ⟨Int.mul_nonneg (Int.natCast_nonneg k) p.1⟩

theorem cut (p : Pos v a) (e : r.succ.ble k) (h : null B (a.add (.neg (.add (b.mul k) (.lit r))))) : Pos v b := ⟨by_contra fun c => by
  --> ⊢ False
  have h := null_val h (den v)
  --> h : E.val (den v) (a.add ((E.mul k b).add (E.lit r)).neg) = 0
  have := Int.mul_le_mul_of_nonneg_left (Int.add_one_le_of_lt (not_le.1 c)) (Int.natCast_nonneg k)
  --> this : ↑k * (E.val (den v) b + 1) ≤ ↑k * 0
  simp at h e; rw [show den v 0 = 1 from rfl] at h; /-> h : E.val (den v) a + (-(↑r * 1) + -(↑k * E.val (den v) b)) = 0;  e : r < k -/ linarith [p.1, Int.ofNat_lt.2 e]⟩

theorem absurd (p : Pos v a) (h : null B (a.add (.lit k.succ))) : False := by
  have h : a.val _ + (k + 1) * 1 = 0 := null_val h (den v)
  --> h : E.val (den v) a + (↑k + 1) * 1 = 0
  have := p.1; /-> this : 0 ≤ E.val (den v) a -/ omega

end Linear
end

section -- Pack.Cheap
/-! Lean proves the equation of a recursive function once per argument, with every local definition inlined.
`#cheap_equations` proves each again as `cheap.f.eq_def`, in one step, and the bundle uses that.
It runs on the final translation, whose auxiliary lemmas may be numbered differently from those of our modules. So it calls them `given.name`. -/

open Lean Meta

elab "#cheap_equations" : command => Elab.Command.liftTermElabM do
  let env ← getEnv
  for (m, d) in env.header.moduleNames.zip env.header.moduleData do
    if m != `Proof then continue
    let aux := d.constants.filter fun c => c matches .thmInfo _ && c.name.isInternal
    for c in aux do
      addDecl (.thmDecl { c.toConstantVal with name := Name.appendCore `given c.name, value := .const c.name (c.levelParams.map .param) })
    let names := NameSet.ofArray (aux.map (·.name))
    let rename := Expr.replace fun | .const n l => if names.contains n then some (.const (Name.appendCore `given n) l) else none | _ => none
    for c in d.constants do
      let .str f "eq_def" := c.name | continue
      unless f.getRoot == `Numerics && env.contains (f ++ `_unary) do continue
      let value ← forallTelescope c.type fun xs eq => do
        let some unary ← delta? eq.appFn!.appArg! | throwError f
        let some fix ← delta? unary | throwError f
        let .const n us := fix.getAppFn | throwError f
        let F := fix.appFn!.appArg!.app fix.appArg!
        let mid ← forallBoundedTelescope (← whnf (← inferType F)).bindingDomain! (some 2) fun ys _ => F.app <$> mkLambdaFVars ys (unary.appFn!.app ys[0]!)
        let r ← Elab.WF.preprocess eq.appArg!
        let ty := eq.getArg! 0
        mkLambdaFVars xs <| mkApp6 (.const ``Eq.trans [1]) ty (eq.getArg! 1) mid eq.appArg!
          (mkAppN (.const (n.appendAfter "_eq") us) fix.getAppArgs) (mkApp4 (.const ``Eq.symm [1]) ty eq.appArg! mid (← r.getProof))
      addDecl (.thmDecl { name := Name.appendCore `cheap c.name, levelParams := [], type := c.type, value := rename (← instantiateMVars value) })
end

section -- Pack.Omega
/-! Rewrites the certificates of `omega` with the lemmas of Pack/Linear.lean. Its auxiliary variables are substituted away. -/

namespace Om

open Lean Std Omega

/-- A `Linear.E`, its constant term and coefficients, the sum of the sizes of its terms, and a proof about it. -/
structure Form where
  e : Expr
  c : Array Int
  size : Nat
  p : Expr := default
  deriving Inhabited

def use (n : Name) (xs : Array Expr) := mkAppN (mkConst (`Linear ++ n)) xs

instance : Coe Nat Expr := ⟨mkRawNatLit⟩

namespace Form

def add (a b : Form) : Form := { e := use `E.add #[a.e, b.e], c := a.c.zipWithAll (·.getD 0 + ·.getD 0) b.c, size := a.size + b.size }
def neg (a : Form) : Form := { a with e := use `E.neg #[a.e], c := a.c.map (-·) }
def sign (k : Int) (a : Form) := if k < 0 then a.neg else a
def mul (k : Int) (a : Form) := sign k { e := use `E.mul #[k.natAbs, a.e], c := a.c.map (k.natAbs * ·), size := k.natAbs * a.size }
def lit (k : Int) := sign k { e := use `E.lit #[k.natAbs], c := #[k.natAbs], size := k.natAbs }
def var (i : Nat) : Form := { e := use `E.var #[i], c := .push (.replicate (i + 1) 0) 1, size := 1 }
def base (a b : Form) : Nat := 2 ^ 128 <<< ((a.size + b.size).log2 / 64).log2
def via (a : Form) (n xs) := { a with p := use n xs }
def isConst (a : Form) := a.c.all (· == 0) 1

end Form

structure Seen where
  atoms : Array Nat := #[]
  terms : HashMap Expr Form := {}
  bounds : HashMap Expr (Option Form × Option Form) := {}
  done : HashMap Expr Expr := {}

abbrev O := OptionT (StateRefT Seen IO)

@[noinline] def seen {α} (f : Seen → α) : O α := f <$> get

def reflInt (x : Expr) := mkApp2 (.const ``Eq.refl [1]) (mkConst ``Int) x

/-- From a proof of `x = LinearCombo.eval ..`. -/
partial def term (v p : Expr) : O Form := do
  if let some f ← seen (·.terms[p]?) then return f
  let atom (x : Expr) (n : Nat) : O Form := do
    let i ← seen (·.atoms.idxOf n)
    modify fun s => { s with atoms := if i < s.atoms.size then s.atoms else s.atoms.push n }
    return .via (.var i) `var #[v, i, x, reflInt x]
  let times (x y : Expr) (a b : Form) : Form := let k := a.c[0]!; let l := Form.lit k
    (b.mul k).via (if k < 0 then `nmul else `mul)
      #[v, k.natAbs, x, y, b.e, if a.e == l.e then a.p else use `conv #[v, a.base l, x, a.e, l.e, a.p, reflBoolTrue], b.p]
  let f : O Form := match p.getAppFnArgs with
    | (``id, #[t, _]) => do
      let k ← .mk (pure (t.appArg!.getArg! 0 |>.getArg! 0).int?)
      return .via (.lit k) (if k < 0 then `nlit else `lit) #[v, k.natAbs, t.getArg! 1, reflInt (t.getArg! 1)]
    | (``Eq.symm, #[_, _, x, h]) => atom x (h.getAppNumArgs - 2)
    | (``Eq.trans, #[_, x, y, _, h, q]) => do
      let some n := if q.isAppOfArity ``Eq.symm 4 then q.appArg!.getAppFn.constName? else some .anonymous | failure
      match n, h.getAppArgs with
      | ``LinearCombo.coordinate_eval, _ => atom x (← .mk (pure (q.appArg!.getArg! 0).nat?))
      | ``LinearCombo.neg_eval, #[x, _, p] => let a ← term v p; return a.neg.via `neg #[v, x, a.e, a.p]
      | ``LinearCombo.add_eval, #[x, _, y, _, p, q] | ``LinearCombo.sub_eval, #[x, _, y, _, p, q] | ``LinearCombo.mul_eval, #[x, _, y, _, p, q] =>
        let (a, b) := (← term v p, ← term v q)
        if n == ``LinearCombo.add_eval then return (a.add b).via `add #[v, x, y, a.e, b.e, a.p, b.p]
        if n == ``LinearCombo.sub_eval then return (a.add b.neg).via `sub #[v, x, y, a.e, b.e, a.p, b.p]
        if a.isConst then return times x y a b
        let f := times y x b a
        return f.via `rw #[v, mkIntMul x y, mkIntMul y x, f.e, mkApp2 (mkConst ``Int.mul_comm) x y, f.p]
      | _, _ => let a ← term v q; return a.via `rw #[v, x, y, a.e, h, a.p]
    | _ => failure
  let f ← f
  modifyGet fun s => (f, { s with terms := s.terms.insert p f })

def plus (v : Expr) (a b : Form) := (a.add b).via `sum #[v, a.e, b.e, a.p, b.p]

/-- The slack in the lower and upper bounds, from a proof of `Constraint.sat' ..`. -/
partial def bounds (v p : Expr) : O (Option Form × Option Form) := do
  if let some f ← seen (·.bounds[p]?) then return f
  let both (f : Form → Form) := Prod.map (Option.map f) (Option.map f)
  let scale (k p : Expr) : O _ := do
    let k ← .mk (pure k.int?); guard (k ≠ 0)
    let r := both (fun a => if k.natAbs = 1 then a else (a.mul k.natAbs).via `scale #[v, k.natAbs, a.e, a.p]) (← bounds v p)
    return if k < 0 then r.swap else r
  let f : O (Option Form × Option Form) := do match p.getAppFnArgs with
    | (``Constraint.addInequality_sat, #[_, _, _, p]) =>
      let (``le_of_le_of_eq, #[_, _, x, _, _, h, p]) := p.getAppFnArgs | failure
      let a ← term v p; return (a.via `le #[v, x, a.e, h, a.p], none)
    | (``Constraint.addEquality_sat, #[_, _, _, p]) =>
      let (``Eq.trans, #[_, _, x, _, p, h]) := p.getAppFnArgs | failure
      let a ← term v p.appArg!; return (a.via `eq #[v, x, a.e, h, a.p], a.neg.via `neq #[v, x, a.e, h, a.p])
    | (``bmod_sat, _) => bounds v p.appArg!
    | (``combo_sat', #[_, _, k, _, l, _, _, p, q]) => let (a, b) := (← scale k p, ← scale l q); return (plus v <$> a.1 <*> b.1, plus v <$> a.2 <*> b.2)
    | (``Constraint.combine_sat', #[_, _, _, _, p, q]) =>
      let best := Option.merge fun a b : Form => if a.c[0]! ≤ b.c[0]! then a else b
      let a ← bounds v p; return (← bounds v q).map (best a.1) (best a.2)
    | (``tidy_sat, #[_, x, _, p]) =>
      let x : Coeffs ← .mk (pure (x.listLit? >>= (·.2.mapM Expr.int?)))
      let (r, g) := (← bounds v p, x.gcd)
      if g = 0 then let f := r.1.filter (·.c[0]! < 0) <|> r.2.filter (·.c[0]! < 0); return (f, f)
      return (if x.leading < 0 then r.swap else r) |> both fun a => if g = 1 then a else
        let b := a.c.zipIdx.foldl (fun b (k, i) => if k = 0 then b else b.add (.mul (k / g) (.var (i - 1)))) (Form.lit (a.c[0]! / g)) 1
        let r := a.c[0]! % g
        b.via `cut #[v, a.base ((b.mul g).add (.lit r)), g, r.toNat, a.e, b.e, a.p, reflBoolTrue, reflBoolTrue]
    | _ => failure
  let f ← f
  modifyGet fun s => (f, { s with bounds := s.bounds.insert p f })

partial def tree (xs : Array Expr) (a b : Nat) : Expr := let m := (a + b) / 2
  if a < m then mkApp4 (.const ``RArray.branch [0]) (mkConst ``Int) m (tree xs a m) (tree xs m b)
  else mkApp2 (.const ``RArray.leaf [0]) (mkConst ``Int) (xs.getD a (mkIntLit 0))

partial def rewrite (e : Expr) : O Expr := do
  if let some r ← seen (·.done[e]?) then return r
  let leaf : O Expr := do
    let (_, l) ← .mk (pure (e.getArg! 3).appArg!.listLit?)
    let xs ← seen (·.atoms.map (l.getD · (mkIntLit 0)))
    let v := tree xs 0 xs.size
    let (some a, some b) ← bounds v e.appArg! | failure
    let a := plus v a b
    guard (a.isConst && a.c[0]! < 0)
    return use `absurd #[v, a.base (.lit a.c[0]!), (a.c[0]!.natAbs - 1 : Nat), a.e, a.p, reflBoolTrue]
  let r ← if e.isAppOfArity ``Constraint.not_sat'_of_isImpossible 5 then leaf <|> (do IO.println "Kept an omega certificate."; pure e : O Expr)
    else e.traverseChildren rewrite
  modifyGet fun s => (r, { s with done := s.done.insert e r })

/-- The first pass numbers the atoms that are used. -/
def fast (e : Expr) : IO Expr := StateRefT'.run' (s := ({} : Seen)) do
  if (e.find? (·.isConstOf ``Constraint.not_sat'_of_isImpossible)).isNone || (← IO.getEnv "KEEP_OMEGA").isSome then return e
  discard (rewrite e).run; modify fun s => { atoms := s.atoms }
  return ShareCommon.shareCommon' (← (rewrite e).run).get!

end Om
end

section -- Pack.Unpack
/-! `#unpack header code` rebuilds declarations from their elaborated terms, and gives each to `addDecl`, which has the kernel check it.
The code, from Pack/Write.lean, is a postfix program of binary operations and copies of earlier results, compressed by rANS. -/

namespace Pack

open Lean

/-- A name is held as a constant, and a level as a sort. -/
def node (op : Nat) (a b : Expr) : Expr :=
  let nat (e : Expr) := e.rawNatLit?.get!
  match op with
  | 1 => .lam `x a b .default
  | 2 => .forallE `x a b .default
  | 3 => let d := a.looseBVarRange - b.looseBVarRange
    if d = 0 then a.liftLooseBVars 0 (b.looseBVarRange - a.looseBVarRange) else a.lowerLooseBVars d d
  | 4 => .letE `x a.bindingDomain! b a.bindingBody! false
  | 5 => .proj a.appFn!.constName! (nat a.appArg!) b
  | 6 => .sort (.max a.sortLevel! b.sortLevel!)
  | 7 => .sort (.imax a.sortLevel! b.sortLevel!)
  | 8 => match b with
    | .lit (.strVal s) => .const (.str a.constName! s) []
    | .lit (.natVal n) => .const (.num a.constName! n) []
    | _ => .const a.constName! (a.constLevels! ++ [b.sortLevel!])
  | _ => match a with
    | .lit (.strVal s) => mkRawNatLit s.toNat!
    | .lit (.natVal n) => .bvar n
    | .const n _ => .sort (.param n)
    | _ => .sort a.sortLevel!.succ

abbrev M := StateRefT (Std.HashMap (Expr × List Name) (List Name)) CoreM

/-- Adds a declaration under a fresh name. The names of auxiliary lemmas depend on the file, so these are looked up by type first. -/
def declare (a b : Expr) : M Name := do
  let x := (ShareCommon.shareCommon' b).getAppArgs
  let v : ConstantVal := ⟨Name.appendCore `packed a.constName!, a.constLevels!.map fun | .param n => n | _ => .anonymous, x[0]!⟩
  match b.getAppFn.rawNatLit?.get! with
  | 0 =>
    if a.constName!.isInternal then
      if let some l := (← get)[(v.type, v.levelParams)]? then return if l.contains a.constName! then a.constName! else l.head!
      modify (·.insert (v.type, v.levelParams) [v.name])
    addDecl (.thmDecl { v with value := x[1]! })
  | 1 => addDecl (.inductDecl v.levelParams x[1]!.rawNatLit?.get!
      [⟨v.name, v.type, (x.toList.drop 2).map fun c => ⟨Name.appendCore `packed c.appFn!.constName!, c.appArg!⟩⟩] false)
  | 2 => addDecl (.opaqueDecl { v with value := x[1]!, isUnsafe := false })
  | k => addDecl (.defnDecl ⟨v, x[1]!, if k = 3 then .opaque else if k = 4 then .abbrev else .regular (k - 5).toUInt32, .safe, [v.name]⟩)
  return v.name

inductive Kind | copy | app | node | word | decl deriving Inhabited

structure Slot where (count rank arg next : Nat) (kind : Kind) deriving Inhabited

/-- This is interpreted, and a tail call is much faster there than a `while`. -/
partial def go (table : Array Slot) (code : ByteArray) (length low : Nat) (past : Array Expr) (stack : List Expr) (words : List String) (x p row : Nat) : M Unit :=
  if x < low then go table code length low past stack words (92 * (92 * x + code[p]!.toNat) + code[p + 1]!.toNat - 3255) (p + 2) row else
  let ⟨count, rank, arg, row, kind⟩ := table[row + x % 4096]!
  let x := count * (x / 4096) + rank
  match kind, stack with
  | .copy, s => let e := past[past.size - arg - x % arg]!; go table code length low (past.push e) (e :: s) words (x / arg) p row
  | .app, b :: a :: s => let e := a.app b; go table code length low (past.push e) (e :: s) words x p row
  | .node, b :: a :: s => let e := node arg a b; go table code length low (past.push e) (e :: s) words x p row
  | .word, _ :: _ :: s => let e := mkStrLit words.head!; go table code length low (past.push e) (e :: s) words.tail x p row
  | .decl, b :: a :: s => do
    let e := mkConst (← declare a b)
    if past.size + 1 < length then go table code length low (past.push e) (e :: s) words x p row
  | _, _ => throwError "bad code"

def run (words : Array String) (freq : Array (Array Nat)) (length : Nat) (code : ByteArray) : CoreM Unit := StateRefT'.run' (s := ({} : Std.HashMap (Expr × List Name) (List Name))) do
  for c in ← (← getEnv).getLocalConstantInfos do
    if c.kind matches .thm && c.name.isInternal then
      modify (Std.HashMap.alter · (c.sig.get.type, c.sig.get.levelParams) fun l => some (l.getD [] ++ [c.name]))
  let table := freq.flatMap fun f => (f.zipIdx.flatMap fun (n, s) => (Array.range n).map fun r => ⟨n, r, if s < 12 then s else 1 <<< (s - 12), 4096 * s,
    if s = 0 then .app else if s < 10 then .node else if s = 10 then .word else if s = 11 then .decl else .copy⟩).rightpad 4096 default
  go table code length (2 ^ 48) #[.const .anonymous [], .sort .zero] [] words.toList 0 0 0

elab "#unpack " header:str code:str : command => Elab.Command.liftCoreM do
  let (words, freq, length) ← ofExcept (Json.parse header.getString >>= fromJson?)
  run words freq length code.getString.toUTF8

end Pack
end

section -- Pack.Write
/-! `write out root oleans.. -- oleans..` writes the `#unpack` command for `root` and what it uses.
The first group of modules is what the checker puts in front of Solution.lean. Built and run by `b.py bundle`. -/

open Lean Std

structure Packer where
  decls : HashMap Name (ConstantInfo × String) := {}
  ids : HashMap Expr Nat := {}
  shapes : HashMap Expr (UInt64 × Nat) := {}
  shifts : HashMap UInt64 Expr := {}
  index : HashMap (Nat × Nat × Nat) Nat := {}
  nodes : Array (Nat × Nat × Nat) := #[default, default]
  sizes : HashMap String Nat := {}
  strings : HashMap Nat String := {}
  words : Array String := #[]
  code : Array Nat := #[0, 0]  -- an operation, or 12 + d for a copy from d places back
  last : Array Nat := #[1, 2]  -- where each node last occurs in the code, counting from 1

abbrev M := StateRefT Packer IO

@[noinline] def peek {α} (f : Packer → α) : M α := f <$> get

def emit (k : Nat × Nat × Nat) : M Nat := do
  let i ← peek (·.nodes.size)
  modifyGet fun s => (i, { s with nodes := s.nodes.push k, index := s.index.insert k i, last := s.last.push 0 })

def node (op a b : Nat) : M Nat := do (← peek (·.index[(op, a, b)]?)).getDM (emit (op, a, b))

def unary (a : Nat) := node 9 a a

/-- A hash that ignores the indices of variables, and the set of loose ones. -/
partial def shape (e : Expr) : M (UInt64 × Nat) := do
  unless e.hasLooseBVars do return (e.hash, 0)
  if let some k ← peek (·.shapes[e]?) then return k
  let two (a b : UInt64 × Nat) (n : Nat) := (mixHash a.1 b.1 + n.toUInt64, a.2 ||| b.2 >>> n)
  let k ← match e with
    | .app a b => do pure (two (← shape a) (← shape b) 0)
    | .lam _ a b _ | .forallE _ a b _ => do pure (two (← shape a) (← shape b) 1)
    | .letE _ a v b _ => do pure (two (← shape (a.app v)) (← shape b) 1)
    | .proj _ _ a | .mdata _ a => shape a
    | _ => pure (1, 1 <<< e.bvarIdx!)
  modifyGet fun s => (k, { s with shapes := s.shapes.insert e k })

mutual

partial def name : Name → M Nat
  | .anonymous => pure 0
  | .str p s => do node 8 (← name p) (← expr (mkStrLit s))
  | .num p n => do node 8 (← name p) (← expr (mkRawNatLit n))

partial def const (n : Name) : M Nat := do
  let decls ← peek (·.decls)
  if decls.contains (Name.appendCore `cheap n) then return ← expr (mkConst (Name.appendCore `cheap n))
  let some (c, file) := decls[n]? | name n
  if n.getRoot == `given then return ← name (n.replacePrefix `given .anonymous)
  let go (k : Nat) (xs : List Expr) := do
    let e := mkAppN (mkRawNatLit k) ⟨c.type :: xs⟩
    for d in e.getUsedConstants do
      if d == ``sorryAx then IO.println s!"{n} uses sorry."
      discard (expr (mkConst d))
    let start ← peek (·.nodes.size)
    let i ← node 11 (← c.levelParams.foldlM (fun a u => do node 8 a (← expr (.sort (.param u)))) (← name n)) (← expr e)
    modifyGet fun s => (i, { s with sizes := s.sizes.insert file (s.sizes.getD file 0 + i - start) })
  match c with
  | .thmInfo v => go 0 [← if n.getRoot == `Linear then pure v.value else Om.fast v.value]
  | .opaqueInfo v => go 2 [v.value]
  | .defnInfo v => go (match v.hints with | .opaque => 3 | .abbrev => 4 | .regular h => h.toNat + 5) [v.value]
  | .inductInfo v =>
    if v.all.length ≠ 1 then throw (.userError s!"{n}: mutual inductive types are not supported")
    for (a, b) in (n, Name.appendCore `packed n) :: v.ctors.map fun c => (c.num 0, c) do
      let i ← name b
      modify fun s => { s with ids := s.ids.insert (mkConst a) i }
    go 1 (mkRawNatLit v.numParams :: v.ctors.map fun c => .app (mkConst (c.num 0)) decls[c]!.1.type)
  | .ctorInfo { induct := t, .. } | .recInfo { all := t :: _, .. } => expr (mkConst t) *> name (Name.appendCore `packed n)
  | _ => throw (.userError s!"{n} is an axiom")

partial def expr (e : Expr) : M Nat := do
  let e := e.consumeMData
  if let some i ← peek (·.ids[e]?) then return i
  let i ← fresh e
  modifyGet fun s => (i, { s with ids := s.ids.insert e i })

partial def fresh (e : Expr) : M Nat := do
  let r := e.looseBVarRange
  if r ≠ 0 && !e.isBVar then
    let (k, m) ← shape e
    let k := mixHash k (hash (2 * m / ((m ^^^ (m - 1)) + 1) % 4294967291))
    let old ← peek (·.shifts[k]?)
    modify fun s => { s with shifts := s.shifts.insert k e }
    if let some a := old then
      if a.liftLooseBVars 0 (r - a.looseBVarRange) == e.liftLooseBVars 0 (a.looseBVarRange - r) then
        return ← node 3 (← expr a) (← expr (.bvar (r - 1)))
  let two (op a b) := do node op (← expr a) (← expr b)
  match e with
  | .app a b => two 0 a b
  | .lam _ a b _ => two 1 a b
  | .forallE _ a b _ => two 2 a b
  | .letE _ a v b _ => two 4 (.lam `x a b .default) v
  | .proj n i a => two 5 (.app (mkConst n) (mkRawNatLit i)) a
  | .const n [] => const n
  | .const n l => two 8 (.const n l.dropLast) (.sort l.getLast!)
  | .sort .zero => pure 1
  | .sort (.succ a) => expr (.sort a) >>= unary
  | .sort (.max a b) => two 6 (.sort a) (.sort b)
  | .sort (.imax a b) => two 7 (.sort a) (.sort b)
  | .sort (.param n) => name n >>= unary
  | .bvar n => expr (mkRawNatLit n) >>= unary
  | .lit (.natVal n) => expr (mkStrLit (toString n)) >>= unary
  | .lit (.strVal w) => let i ← emit (10, 0, 0); modifyGet fun s => (i, { s with strings := s.strings.insert i w })
  | _ => throw (.userError "a free variable")

end

partial def flatten (i : Nat) : M Unit := do
  let (p, op, a, b) ← peek fun s => (s.last[i]!, s.nodes[i]!)
  if p = 0 then
    flatten a; flatten b
    if op = 10 then modify fun s => { s with words := s.words.push s.strings[i]! }
  let n ← peek (·.code.size + 1)
  modify fun s => { s with code := s.code.push (if p = 0 then op else 12 + n - p), last := s.last.set! i n }

def compress (code : Array Nat) : Array (Array Nat) × String := Id.run do
  let sym := code.map fun c => if c < 12 then c else 12 + (c - 12).log2
  let mut freq := Array.replicate 40 (Array.replicate 40 0)
  for i in [2:code.size] do freq := freq.modify sym[i - 1]! (·.modify sym[i]! (· + 1))
  freq := freq.map fun f => f.map fun n => (4056 * n + f.sum - 1) / f.sum
  let put (n total : Nat) : Nat × List Char → _ := 5 |>.repeat fun (x, l) =>
    if x < 8464 * (2 ^ 48 / total) * n || x = 0 then (x, l) else (x / 8464, .ofNat (35 + x / 92 % 92) :: .ofNat (35 + x % 92) :: l)
  let mut s := (2 ^ 48, [])
  for j in [2:code.size] do
    let i := code.size + 1 - j
    let (f, c) := (freq[sym[i - 1]!]!, sym[i]!)
    let w := 1 <<< (c - 12)
    let (x, l) := put f[c]! (4096 * w) s
    let x := x * w + (code[i]! - 12 - w)
    s := (x / f[c]! * 4096 + x % f[c]! + f.foldl (· + ·) 0 0 c, l)
  return (freq, .ofList (put 0 1 s).2)

def main (args : List String) : IO Unit := StateRefT'.run' (s := ({} : Packer)) do
  let out :: root :: files := args | return
  let mut (given, all) := (true, #[])
  for f in files do
    if f == "--" then given := false; continue
    for c in (← readModuleData f).1.constants do
      let l := c.name.components  -- b.py adds `X.Facts` and `X.facts` to the translation.
      all := all.push (c, f, given && !(isPrivateName c.name || l.tail.any [`Facts, `facts].contains || c matches .thmInfo _ && l.getLast!.isInternal))
  for (c, f, known) in (ShareCommon.shareCommon' all).reverse do
    modify fun s => { s with decls := if known then s.decls.erase c.name else s.decls.insert c.name (c, f) }
  for (c, _) in all do  -- An equation keeps the statement that our modules saw, before hot.py.
    modify fun s => { s with decls := s.decls.modify (Name.appendCore `cheap c.name) fun | (.thmInfo v, f) => (.thmInfo { v with type := c.type }, f) | x => x }
  discard (expr (mkConst root.toName))
  for (k, i) in ← peek (·.nodes.zipIdx) do if k.1 = 11 then flatten i
  let s ← get
  let (freq, text) := compress s.code
  let top := ((s.sizes.toArray.qsort (·.2 > ·.2)).take 12).map fun (f, n) => s!"{".".intercalate ((f.splitOn "/").reverse.take 2).reverse |>.dropEnd 6} {n / 1000}k"
  IO.println s!"{s.nodes.size} nodes, {text.length} bytes: {top}"
  IO.FS.writeFile out s!"#unpack {(toJson (s.words, freq, s.code.size)).compress.quote}\nr\"{text}\"\n"
end

section -- Plan.Fig
/-! One multigraph, summed over the positions of its leaves. -/

namespace Plan

open Finset H Fl Ker MvPolynomial Complex

set_option maxHeartbeats 200000

noncomputable section

/-- Sites and legs. -/
abbrev Fig := Multiset Site × Multiset Site

@[simps] def figs : Leaves Fig := ⟨0, 0, 0, ∅, Prod.fst, Prod.snd, 0, 0⟩

def Fig.map (h : Site → Site) : Fig →+ Fig := .prodMap (Multiset.mapAddMonoidHom h) (Multiset.mapAddMonoidHom h)

variable (c : ℕ) (U U' : Finset (Sym2 ℕ) → ℂ) (G : Sym2 ℕ →₀ ℕ) (f f' : ℕ → Fig) (π π' : ℕ → ℕ) (o : ℕ → Site) (J : Multiset (ℕ × Site))

def Free : Prop := o 0 = 0 ∧ (∀ t < c, par (o t) = (π t + π 0) % 2) ∧ ∀ t, ¬t < c → o t = 0

def wick : ℂ := coeff G (graphs kap' J)

open Classical in
def geo : ℂ := if Free c π o then U (touching figs (fun t => (f t, o t)) (range c)) * wick G (legsOf figs (fun t => (f t, o t)) (range c)) else 0

def urs (E : Finset (Sym2 ℕ)) : ℂ := conn (range c) ((∏ e ∈ E, (1 - X e)) * monomial G 1)

def deg (a : ℕ) : ℕ := ∑ b ∈ range 5, G s(a, b)

def sg (τ n : ℕ) : ℂ := I ^ (τ / 2 + 2 * τ * n)

variable {c U U' G f f' π π' o J} {a b : ℕ}

theorem I_congr (h : a % 4 = b % 4) : I ^ a = I ^ b := pow_eq_pow_of_modEq h I_pow_four

theorem urs_perm {ρ : ℕ ≃ ℕ} (hρ : ∀ t, ρ t < c ↔ t < c) (E : Finset _) : urs c (G.mapDomain (.map ρ)) (E.image (.map ρ)) = urs c G E := by
  classical
  have i := Sym2.map.injective ρ.injective
  --> i : Function.Injective (Sym2.map ⇑ρ)
  suffices ∀ P, conn (range c) (rename (.map ρ) P) = conn (range c) P from .trans (by simp [urs, prod_image i.injOn, rename_monomial]) (this _)
  --> ⊢ ∀ (P : MvPolynomial (Sym2 ℕ) ℂ), (conn (range c)) ((rename (Sym2.map ⇑ρ)) P) = (conn (range c)) P
  refine fun P => P.induction_on' (fun G _ => ?_) (by simp +contextual)
  --> P : MvPolynomial (Sym2 ℕ) ℂ;  x✝ : ℂ
  --> ⊢ (conn (range c)) ((rename (Sym2.map ⇑ρ)) ((monomial G) x✝)) = (conn (range c)) ((monomial G) x✝)
  simp only [rename_monomial, conn_monomial]
  --> ⊢ (if Conn (range c) (Finsupp.mapDomain (Sym2.map ⇑ρ) G).support then x✝ else 0) = if Conn (range c) G.support then x✝ else 0
  refine if_congr ((ρ.arrowCongr (.refl Prop)).forall_congr fun p => imp_congr ?_ ?_).symm rfl rfl
  --> p : ℕ → Prop
  --> ⊢ (∀ (a b : ℕ), s(a, b) ∈ G.support → p a → p b) ↔ ∀ (a b : ℕ), s(a, b) ∈ … → (ρ.arrowCongr (Equiv.refl Prop)) p a → (ρ.arrowCongr (Equiv.refl Prop)) p b
  · exact ρ.forall₂_congr ρ (by simp [fun a b => show G.mapDomain _ s(ρ a, ρ b) = _ from G.mapDomain_apply i s(a, b)])
  --> p : ℕ → Prop
  --> ⊢ (∀ a ∈ range c, ∀ b ∈ range c, p a → p b) ↔ ∀ a ∈ range c, ∀ b ∈ range c, (ρ.arrowCongr (Equiv.refl Prop)) p a → (ρ.arrowCongr (Equiv.refl Prop)) p b
  · exact ρ.forall_congr fun _ => imp_congr (by simp [hρ]) (ρ.forall_congr (by simp [hρ]))

theorem deg_add (h : a ≠ b) (k : a < 5 ∧ b < 5) (t) : deg (G + .single s(a, b) 1) t = deg G t + (if t = b then 1 else 0) + if t = a then 1 else 0 := by
  by_cases u : a = t <;> by_cases v : b = t <;> simp_all [deg, sum_add_distrib, Finsupp.single_apply, @eq_comm _ t]

variable [Ker.Num.Facts]

theorem wick_turn (ρ : ℕ ≃ ℕ) (τ w) : wick G J = (J.map (sg τ <| par ·.2)).prod * wick (G.mapDomain (.map ρ)) (J.map (.map ρ (turn τ · + w))) := by
  suffices rename (.map ρ) (graphs kap' J) = C (J.map (sg τ <| par ·.2)).prod * graphs kap' (J.map (.map ρ (turn τ · + w))) by
    --> this : (rename (Sym2.map ⇑ρ)) (graphs kap' J) = C (Multiset.map (fun x => sg τ (par x.2)) J).prod * graphs kap' (Multiset.map (Prod.map ⇑ρ fun x => turn τ x + w) J)
    rw [wick, wick, ← coeff_C_mul, ← this, coeff_rename_mapDomain _ (Sym2.map.injective ρ.injective)]
  have h (u v) : sg τ (par u) * sg τ (par v) * (-1) ^ (τ / 2 + τ % 2 * par (v - u)) = 1 := by
    simp only [sg, ← I_sq, ← pow_mul, ← pow_add, par_sub]
    --> ⊢ I ^ (τ / 2 + 2 * τ * par u + (τ / 2 + 2 * τ * par v) + 2 * (τ / 2 + τ % 2 * ((par v + par u) % 2))) = 1
    refine I_congr (b := 0) ?_
    --> ⊢ (τ / 2 + 2 * τ * par u + (τ / 2 + 2 * τ * par v) + 2 * (τ / 2 + τ % 2 * ((par v + par u) % 2))) % 4 = 0 % 4
    obtain a | a := par_cases u <;> obtain b | b := par_cases v <;> simp only [a, b] <;> omega
  induction J using pick_induction with simp only [Multiset.map_cons, Multiset.map_zero, graphs_eq kap'_neg, map_pick, pick_map, ← pick_mul]
  --> ⊢ (rename (Sym2.map ⇑ρ)) 1 = C (Multiset.prod 0) * 1
  | zero => simp
  | cons x J ih =>
    --> x : ℕ × Site
    --> ih : ∀ (y : ℕ × Site), (rename (Sym2.map ⇑ρ)) (graphs kap' (J.erase y)) = C (Multiset.map (fun x => sg τ (par x.2)) (J.erase y)).prod * graphs kap' (Multiset.map (Prod.map ⇑ρ fun x => turn τ x + w) (J.erase y))
    --> ⊢ (long)
    refine pick_congr fun y hy => ?_
    --> y : ℕ × Site;  hy : y ∈ J  ⊢ (long)
    rw [map_mul, ih, Multiset.prod_cons, ← J.prod_map_erase hy, ← one_mul (kap' _), ← h x.2 y.2]
    by_cases e : x.1 = y.1 <;> simp [e, ← turn_sub, kap'_turn]; /-> e : ¬x.1 = y.1  ⊢ (long) -/ ring

theorem geo_congr (ρ : ℕ ≃ ℕ) (τ ε) (s : ℕ → Site) (h0 : 0 < c) (hρ : ∀ t, ρ t < c ↔ t < c) (hU : ∀ E : Finset _, U' (E.image (.map ρ)) = U E)
    (hf : ∀ t < c, f' (ρ t) = Fig.map (turn τ · + s t) (f t)) (hπ : ∀ t < c, (π' (ρ t) + par (s t) + π t) % 2 = ε) : ∃ e : Equiv.Perm _, geo c U G f π =
      fun o => (∏ t ∈ range c, ((f t).2.map fun v => sg τ ((par v + (π t + π 0)) % 2)).prod) * geo c U' (G.mapDomain (.map ρ)) f' π' (e o) := by
  obtain ⟨T, hT⟩ : ∃ T : Site ≃+ Site, turn τ = T := ⟨.ofBijective (AddMonoidHom.ofMapSub _ (turn_sub τ)) (turn_bijective τ), rfl⟩
  obtain ⟨r, hr⟩ := ρ.surjective 0
  --> r : ℕ;  hr : ρ r = 0
  have h1 := And.intro ((hρ r).1 (hr ▸ h0)) (ρ.symm_apply_eq.2 hr.symm)
  --> h1 : r < c ∧ ρ.symm 0 = r
  obtain ⟨e, he⟩ : ∃ e : Equiv.Perm (ℕ → Site), ∀ o t, e o (ρ t) = if t < c then T (o t) - s t + (o 0 - T (o r) + s r) else o t := by
    refine ⟨⟨fun o => (fun t => if t < c then T (o t) - s t + (o 0 - T (o r) + s r) else o t) ∘ ρ.symm,
      fun o t => if t < c then T.symm (o (ρ t) + s t - o (ρ 0) - s 0) + o 0 else o (ρ t), fun o => funext fun t => ?_,
      fun o => funext (ρ.surjective.forall.2 fun t => ?_)⟩, by simp⟩ <;> by_cases h : t < c <;> simp [h, h0, h1, hr] <;> abel
  refine ⟨e, funext fun o => ?_⟩
  --> o : ℕ → Site  ⊢ geo c U G f π o = …
  specialize he o
  --> he : ∀ (t : ℕ), e o (ρ t) = if t < c then T (o t) - s t + (o 0 - T (o r) + s r) else o t
  generalize e o = o' at he
  --> o' : ℕ → Site
  --> he : ∀ (t : ℕ), o' (ρ t) = if t < c then T (o t) - s t + (o 0 - T (o r) + s r) else o t
  --> ⊢ geo c U G f π o = … * geo c U' (Finsupp.mapDomain (Sym2.map ⇑ρ) G) f' π' o'
  have h2 : o' 0 = o 0 := by rw [← hr, he, if_pos h1.1, hr]; /-> ⊢ T (o r) - s r + (o 0 - T (o r) + s r) = o 0 -/ abel
  generalize _ + s r = w at he
  --> w : Site;  he : ∀ (t : ℕ), o' (ρ t) = if t < c then T (o t) - s t + w else o t
  have h3 : Free c π' o' ↔ Free c π o := by
    rw [Free, h2]
    --> ⊢ (o 0 = 0 ∧ (∀ t < c, par (o' t) = (π' t + π' 0) % 2) ∧ ∀ (t : ℕ), ¬t < c → o' t = 0) ↔ Free c π o
    refine and_congr_right fun k => and_congr (ρ.surjective.forall.trans ?_) (ρ.surjective.forall.trans (by simp +contextual only [hρ, he, if_false]))
    --> k : o 0 = 0
    --> ⊢ (∀ (x : ℕ), ρ x < c → par (o' (ρ x)) = (π' (ρ x) + π' 0) % 2) ↔ ∀ t < c, par (o t) = (π t + π 0) % 2
    have a (t) (h : t < c) : (par (o' (ρ t)) + π' (ρ t) + par (o t) + π t) % 2 = (ε + par w) % 2 := by
      rw [he, if_pos h, par_add, par_sub, ← hT, par_turn, ← hπ t h]; /-> ⊢ (((par (o t) + par (s t)) % 2 + par w) % 2 + π' (ρ t) + par (o t) + π t) % 2 = ((π' (ρ t) + par (s t) + π t) % 2 + par w) % 2 -/ omega
    replace a (u v t h) := And.intro ((a t h).trans (a u v).symm) (And.intro (par_lt (o t)) (par_lt (o' (ρ t))))
    --> a : ∀ u < c, ∀ t < c, … = (par (o' (ρ u)) + π' (ρ u) + par (o u) + π u) % 2 ∧ par (o t) < 2 ∧ par (o' (ρ t)) < 2
    simp only [hρ]
    --> ⊢ (∀ x < c, par (o' (ρ x)) = (π' (ρ x) + π' 0) % 2) ↔ ∀ t < c, par (o t) = (π t + π 0) % 2
    constructor <;> intro h t ht <;> [specialize a 0 h0 t ht; specialize a r h1.1 t ht] <;> simp only [h, ht, h0, h1, hr, h2, k, par_zero] at a <;> omega
  rw [geo, geo, h3]; split <;> rename_i k
  swap; /-> k : ¬Free c π o  ⊢ 0 = (∏ t ∈ range c, (Multiset.map (fun v => sg τ ((par v + (π t + π 0)) % 2)) (f t).2).prod) * 0 -/ simp
  --> k : Free c π o
  --> ⊢ U (touching figs (fun t => (f t, o t)) (range c)) * wick G (legsOf figs (fun t => (f t, o t)) (range c)) = … * (U' (touching figs (fun t => (f' t, o' t)) (range c)) * wick (Finsupp.mapDomain (Sym2.map ⇑ρ) G) (legsOf figs (fun t => (f' t, o' t)) (range c)))
  have h4 (t) (h : t < c) (v) : turn τ v + s t + o' (ρ t) = turn τ (v + o t) + w := by rw [he, if_pos h, hT, map_add]; /-> ⊢ T v + s t + (T (o t) - s t + w) = T v + T (o t) + w -/ abel
  rw [wick_turn ρ τ w, mul_left_comm, ← hU]
  --> ⊢ (Multiset.map (fun x => sg τ (par x.2)) …).prod * (U' (image (Sym2.map ⇑ρ) (touching figs (fun t => (f t, o t)) (range c))) * wick (Finsupp.mapDomain (Sym2.map ⇑ρ) G) (Multiset.map (Prod.map ⇑ρ fun x => turn τ x + w) (legsOf figs (fun t => (f t, o t)) (range c)))) = …
  refine congrArg₂ _ ?_ (congrArg₂ (U' · * wick _ ·) ?_ ?_)
  --> ⊢ … = ∏ t ∈ range c, …
  · simp only [legsOf, ← Multiset.coe_mapAddMonoidHom, map_sum, Multiset.prod_sum]
    --> ⊢ ∏ x ∈ range c, ((Multiset.mapAddMonoidHom fun x => sg τ (par x.2)) ((Multiset.mapAddMonoidHom fun x_1 => (x, x_1)) (move (o x) (figs.legs (f x))))).prod = ∏ t ∈ range c, ((Multiset.mapAddMonoidHom fun v => sg τ ((par v + (π t + π 0)) % 2)) (f t).2).prod
    exact prod_congr rfl (by simp +contextual [move, par_add, k.2.1])
  --> ⊢ image (Sym2.map ⇑ρ) … = touching figs (fun t => (f' t, o' t)) (range c)
  · refine Finset.ext (Sym2.forall.2 (ρ.surjective.forall₂.2 fun a b => ((Sym2.map.injective ρ.injective).mem_finset_image (a := s(a, b))).trans ?_))
    --> a b : ℕ  ⊢ s(a, b) ∈ touching figs (fun t => (f t, o t)) (range c) ↔ s(ρ a, ρ b) ∈ …
    have h5 (d) : turn τ d ∈ king ↔ d ∈ king := turn_induction (P := fun _ _ f => f d ∈ king ↔ d ∈ king) .rfl (by simp [mem_king, and_comm])
      (fun _ _ _ => .trans (by simp only [mem_king, rot, Function.comp]; omega)) τ
    simp only [mem_touching, mem_range, hρ]
    --> ⊢ a < c ∧ b < c ∧ a ≠ b ∧ Touch figs (f a, o a) (f b, o b) ↔ a < c ∧ b < c ∧ ρ a ≠ ρ b ∧ Touch figs (f' (ρ a), o' (ρ a)) (f' (ρ b), o' (ρ b))
    exact and_congr_right fun a => and_congr_right fun b => by simp [Touch, hf, a, b, Fig.map, -Prod.exists, h4, ← turn_sub, h5]
  --> ⊢ Multiset.map (Prod.map ⇑ρ fun x => turn τ x + w) … = legsOf figs (fun t => (f' t, o' t)) (range c)
  · exact (map_sum (Multiset.mapAddMonoidHom _) ..).trans (sum_equiv ρ (by simp [hρ]) (by simp +contextual [hf, Fig.map, move, h4]))

theorem wick_cons (x) : wick G (x ::ₘ J) = pick J fun y J =>
    if G s(x.1, y.1) = 0 ∨ x.1 = y.1 then 0 else kap' (y.2 - x.2) * wick (G - .single s(x.1, y.1) 1) J := by
  rw [wick, (graphs_eq kap'_neg).2]
  --> ⊢ coeff G (pick J fun y J => C (if x.1 = y.1 then 0 else kap' (y.2 - x.2)) * X s(x.1, y.1) * graphs kap' J) = …
  exact (map_pick (lcoeff ℂ G) _).trans (pick_congr fun y _ => by by_cases h : x.1 = y.1 <;> simp [h, mul_assoc, coeff_X_mul', wick])

theorem wick_ne (hJ : ∀ y ∈ J, y.1 < 5) (h : wick G J ≠ 0) (a) : deg G a = (J.map Prod.fst).count a ∧ ∀ b, G s(a, b) ≠ 0 → a ≠ b ∧ a < 5 ∧ b < 5 := by
  induction J using pick_induction generalizing G with
  --> hJ : ∀ y ∈ 0, y.1 < 5;  h : wick G 0 ≠ 0
  --> ⊢ deg G a = Multiset.count a (Multiset.map Prod.fst 0) ∧ ∀ (b : ℕ), G s(a, b) ≠ 0 → a ≠ b ∧ a < 5 ∧ b < 5
  | zero => simp [← show 0 = G by simpa [wick, graphs_eq kap'_neg, coeff_one] using h, deg]
  | cons x J ih =>
    --> x : ℕ × Site
    --> ih : ∀ (y : ℕ × Site) {G : Sym2 ℕ →₀ ℕ}, (∀ y_1 ∈ J.erase y, y_1.1 < 5) → wick G (J.erase y) ≠ 0 → deg G a = Multiset.count a (Multiset.map Prod.fst (J.erase y)) ∧ ∀ (b : ℕ), G s(a, b) ≠ 0 → a ≠ b ∧ a < 5 ∧ b < 5
    --> hJ : ∀ y ∈ x ::ₘ J, y.1 < 5;  h : wick G (x ::ₘ J) ≠ 0
    --> ⊢ deg G a = Multiset.count a (Multiset.map Prod.fst (x ::ₘ J)) ∧ …
    rw [wick_cons] at h
    --> h : (pick J fun y J => if G s(x.1, y.1) = 0 ∨ x.1 = y.1 then 0 else kap' (y.2 - x.2) * wick (G - fun₀ | s(x.1, y.1) => 1) J) ≠ 0
    obtain ⟨y, hy, h⟩ := not_forall₂.1 (mt pick_eq_zero h)
    --> y : ℕ × Site;  hy : y ∈ J
    --> h : ¬(if G s(x.1, y.1) = 0 ∨ x.1 = y.1 then 0 else kap' (y.2 - x.2) * wick (G - fun₀ | s(x.1, y.1) => 1) (J.erase y)) = 0
    simp only [ite_eq_left_iff, Classical.not_imp, mul_eq_zero, not_or] at h
    --> h : (¬G s(x.1, y.1) = 0 ∧ ¬x.1 = y.1) ∧ ¬kap' (y.2 - x.2) = 0 ∧ ¬… = 0
    rw [Multiset.forall_mem_cons] at hJ
    --> hJ : x.1 < 5 ∧ ∀ x ∈ J, x.1 < 5
    replace ih := ih y (hJ.2 · <| J.mem_of_mem_erase ·) h.2.2
    --> ih : deg (G - fun₀ | s(x.1, y.1) => 1) a = … ∧ ∀ (b : ℕ), (G - fun₀ | s(x.1, y.1) => 1) s(a, b) ≠ 0 → a ≠ b ∧ a < 5 ∧ b < 5
    replace hJ := hJ.imp_right (· y hy)
    --> hJ : x.1 < 5 ∧ y.1 < 5
    rw [← Finsupp.sub_add_single_one_cancel h.1.1, ← J.cons_erase hy]
    --> ⊢ deg ((G - fun₀ | s(x.1, y.1) => 1) + fun₀ | s(x.1, y.1) => 1) a = Multiset.count a (Multiset.map Prod.fst (x ::ₘ y ::ₘ J.erase y)) ∧ ∀ (b : ℕ), ((G - fun₀ | s(x.1, y.1) => 1) + fun₀ | s(x.1, y.1) => 1) s(a, b) ≠ 0 → a ≠ b ∧ a < 5 ∧ b < 5
    generalize G - _ = G' at ih
    --> G' : Sym2 ℕ →₀ ℕ;  ih : deg G' a = … ∧ ∀ (b : ℕ), G' s(a, b) ≠ 0 → a ≠ b ∧ a < 5 ∧ b < 5
    --> ⊢ deg (G' + fun₀ | s(x.1, y.1) => 1) a = … ∧ ∀ (b : ℕ), (G' + fun₀ | s(x.1, y.1) => 1) s(a, b) ≠ 0 → a ≠ b ∧ a < 5 ∧ b < 5
    simp only [deg_add h.1.2 hJ, Finsupp.add_apply, Multiset.map_cons, Multiset.count_cons, ← ih.1, Finsupp.single_apply, Sym2.eq_iff]; /-> ⊢ True ∧ ∀ (b : ℕ), (G' s(a, b) + if x.1 = a ∧ y.1 = b ∨ x.1 = b ∧ y.1 = a then 1 else 0) ≠ 0 → a ≠ b ∧ a < 5 ∧ b < 5 -/ grind only

theorem wick_add (h : a ≠ b) : wick (G + .single s(a, b) 1) J * (G s(a, b) + 1) =
    pick J fun y J => pick J fun x J => if y.1 = b ∧ x.1 = a then kap' (y.2 - x.2) * wick G J else 0 := by
  obtain ⟨K, hK⟩ : ∃ K : ℕ × Site → ℕ × Site → Graphs, ∀ x y, K x y = C (if y.1 = b ∧ x.1 = a then kap' (y.2 - x.2) else 0) := ⟨_, fun _ _ => rfl⟩
  suffices pderiv s(a, b) (graphs kap' J) = pick J fun y J => pick J fun x J => K x y * graphs kap' J by
    --> this : (pderiv s(a, b)) (graphs kap' J) = pick J fun y J => pick J fun x J => K x y * graphs kap' J
    replace := congrArg (lcoeff ℂ G) this
    --> this : (lcoeff ℂ G) ((pderiv s(a, b)) (graphs kap' J)) = (lcoeff ℂ G) (pick J …)
    simp only [map_pick] at this; /-> this : … = pick J fun x1 x2 => pick x2 fun x1_1 x2 => (lcoeff ℂ G) (K x1_1 x1 * graphs kap' x2) -/ simpa [hK, coeff_pderiv, wick] using this
  obtain ⟨W, hW, h1⟩ : ∃ W : _ → _ → Graphs, (∀ x J, graphs kap' (x ::ₘ J) = pick J (W x · * graphs kap' ·)) ∧ ∀ x y, pderiv s(a, b) (W x y) = K y x + K x y :=
    ⟨_, (graphs_eq kap'_neg).2, fun x y => by
      --> x y : ℕ × Site
      --> ⊢ (pderiv s(a, b)) (C (if x.1 = y.1 then 0 else kap' (y.2 - x.2)) * X s(x.1, y.1)) = K y x + K x y
      simp only [hK, pderiv_C_mul, pderiv_X, Pi.single_apply, Sym2.eq_iff, ← neg_sub y.2 x.2, kap'_neg]
      --> ⊢ (… * if x.1 = a ∧ y.1 = b ∨ x.1 = b ∧ y.1 = a then 1 else 0) = C (if x.1 = b ∧ y.1 = a then kap' (y.2 - x.2) else 0) + C (if y.1 = b ∧ x.1 = a then kap' (y.2 - x.2) else 0)
      clear hK; split_ifs <;> first | omega | simp⟩
  --> W : ℕ × Site → ℕ × Site → Graphs
  --> hW : ∀ (x : ℕ × Site) (J : Multiset (ℕ × Site)), graphs kap' (x ::ₘ J) = pick J fun x1 x2 => W x x1 * graphs kap' x2
  --> h1 : ∀ (x y : ℕ × Site), (pderiv s(a, b)) (W x y) = K y x + K x y
  induction J using pick_induction with
  --> ⊢ (pderiv s(a, b)) (graphs kap' 0) = pick 0 fun y J => pick J fun x J => K x y * graphs kap' J
  | zero => simp [graphs_eq kap'_neg]
  | cons x J ih =>
    --> x : ℕ × Site
    --> ih : ∀ (y : ℕ × Site), (pderiv s(a, b)) (graphs kap' (J.erase y)) = pick (J.erase y) fun y J => pick J fun x J => K x y * graphs kap' J
    --> ⊢ (pderiv s(a, b)) (graphs kap' (x ::ₘ J)) = pick (x ::ₘ J) fun y J => pick J fun x J => K x y * graphs kap' J
    simp only [hW, map_pick, pderiv_mul, h1, pick_cons, pick_add, add_mul, add_assoc, ← pick_mul, add_right_inj]
    --> ⊢ (pick J fun x_1 B => W x x_1 * (pderiv s(a, b)) (graphs kap' B)) = pick J fun x_1 B => pick B fun y B => pick B fun x1 x2 => K y x_1 * (W x x1 * graphs kap' x2)
    conv_rhs => enter [2, y, B]; rw [pick_pick]
    --> ⊢ … = pick J fun y B => pick B fun y_1 A => pick A fun x_1 x2 => K x_1 y * (W x y_1 * graphs kap' x2)
    rw [pick_pick]; /-> ⊢ … = pick J fun y A => pick A fun x_1 A => pick A fun x_2 x2 => K x_2 x_1 * (W x y * graphs kap' x2) -/ exact pick_congr fun _ _ => by simp only [ih, ← pick_mul, mul_left_comm]

/-- The legs with label `a` are `u 0`, ..., `u (i - 1)`. -/
def Lists (J : Multiset (ℕ × Site)) (a i : ℕ) (u : ℕ → Site) : Prop :=
  ∀ F : _ → ℂ, (J.map fun x => if x.1 = a then F x else 0).sum = ∑ k ∈ range i, F (a, u k)

variable {i j m n : ℕ} {u v : ℕ → Site}

omit [Ker.Num.Facts] in
theorem Lists.erase (h : Lists J a i u) (e : b ≠ a) (y) : Lists (J.erase (b, y)) a i u := fun F => by
  --> ⊢ (Multiset.map (fun x => if x.1 = a then F x else 0) (J.erase (b, y))).sum = ∑ k ∈ range i, F (a, u k)
  by_cases k : (b, y) ∈ J
  --> k : (b, y) ∈ J
  · simp [← h F, ← J.sum_map_erase k, e]
  --> k : (b, y) ∉ J
  · rw [J.erase_of_notMem k, h F]

theorem wick_end (h : a ≠ b) (hv : Lists J b j v) {x} (hx : (a, x) ∈ J) (hG : ∀ t ≠ b, G s(a, t) = 0) :
    ∑ l ∈ range j, kap' (v l - x) * wick G ((J.erase (a, x)).erase (b, v l)) = wick (G + .single s(a, b) 1) J := by
  conv_rhs => rw [← J.cons_erase hx, wick_cons]
  --> ⊢ … = pick (J.erase (a, x)) fun y J => if (G + fun₀ | s(a, b) => 1) s((a, x).1, y.1) = 0 ∨ (a, x).1 = y.1 then 0 else kap' (y.2 - (a, x).2) * wick ((G + fun₀ | s(a, b) => 1) - fun₀ | s((a, x).1, y.1) => 1) J
  refine (hv.erase h x fun y => kap' (y.2 - x) * wick G ((J.erase _).erase y)).symm.trans (congrArg _ (Multiset.map_congr rfl fun y _ => ?_))
  --> y : ℕ × Site;  x✝ : y ∈ J.erase (a, x)
  --> ⊢ (if y.1 = b then kap' (y.2 - x) * wick G ((J.erase (a, x)).erase y) else 0) = (fun y J => …) y ((J.erase (a, x)).erase y)
  by_cases e : y.1 = b <;> simp [e, h, hG]

theorem wick_line (h : a ≠ b) (hu : Lists J a i u ∧ ∀ k < m, (a, u k) ∈ J) (hv : Lists J b j v ∧ ∀ l < n, (b, v l) ∈ J) (h0 : m ≠ 0 ∧ n ≠ 0)
    (e : m = i ∧ (n = j ∨ j = G s(a, b) + 1) ∨ n = j ∧ i = G s(a, b) + 1)
    (ha : i = G s(a, b) + 1 → ∀ t ≠ b, G s(a, t) = 0) (hb : j = G s(a, b) + 1 → ∀ t ≠ a, G s(b, t) = 0) : wick (G + .single s(a, b) 1) J =
      i * j / (G s(a, b) + 1) / m / n * ∑ l ∈ range n, ∑ k ∈ range m, kap' (v l - u k) * wick G ((J.erase (b, v l)).erase (a, u k)) := by
  have := Nat.cast_add_one_ne_zero (R := ℂ) (G s(a, b))
  --> this : ↑(G s(a, b)) + 1 ≠ 0
  obtain ⟨_, _⟩ : (m : ℂ) ≠ 0 ∧ (n : ℂ) ≠ 0 := mod_cast h0
  obtain ⟨rfl, rfl | rfl⟩ | ⟨rfl, rfl⟩ := e
  --> hu : Lists J a m u ∧ ∀ k < m, (a, u k) ∈ J;  ha : m = G s(a, b) + 1 → ∀ (t : ℕ), t ≠ b → G s(a, t) = 0
  --> hv : Lists J b n v ∧ ∀ l < n, (b, v l) ∈ J;  hb : n = G s(a, b) + 1 → ∀ (t : ℕ), t ≠ a → G s(b, t) = 0
  --> ⊢ wick (G + fun₀ | s(a, b) => 1) J = ↑m * ↑n / (↑(G s(a, b)) + 1) / ↑m / ↑n * …
  · suffices ∑ l ∈ range n, _ = wick (G + .single s(a, b) 1) J * (G s(a, b) + 1) by rw [this]; /-> this : ∑ l ∈ range n, ∑ k ∈ range m, kap' (v l - u k) * wick G ((J.erase (b, v l)).erase (a, u k)) = wick (G + fun₀ | s(a, b) => 1) J * (↑(G s(a, b)) + 1)  ⊢ wick (G + fun₀ | s(a, b) => 1) J = … * (wick (G + fun₀ | s(a, b) => 1) J * (↑(G s(a, b)) + 1)) -/ field_simp
    --> ⊢ … = wick (G + fun₀ | s(a, b) => 1) J * (↑(G s(a, b)) + 1)
    rw [wick_add h, pick, Multiset.map_congr rfl fun y _ => ?_, hv.1 fun y => pick (J.erase y) fun x J => if x.1 = a then kap' (y.2 - x.2) * wick G J else 0]
    --> ⊢ … = ∑ k ∈ range n, pick (J.erase (b, v k)) fun x J => if x.1 = a then kap' ((b, v k).2 - x.2) * wick G J else 0
    · simp only [pick, hu.1.erase h.symm _ _]
    --> y : ℕ × Site;  x✝ : y ∈ J
    --> ⊢ (pick (J.erase y) fun x J => if y.1 = b ∧ x.1 = a then kap' (y.2 - x.2) * wick G J else 0) = if y.1 = b then pick (J.erase y) fun x J => if x.1 = a then kap' (y.2 - x.2) * wick G J else 0 else 0
    · split <;> simp [pick, *]
  --> hu : Lists J a m u ∧ ∀ k < m, (a, u k) ∈ J;  ha : m = G s(a, b) + 1 → ∀ (t : ℕ), t ≠ b → G s(a, t) = 0
  --> hv : Lists J b (G s(a, b) + 1) v ∧ ∀ l < n, (b, v l) ∈ J
  --> hb : G s(a, b) + 1 = G s(a, b) + 1 → ∀ (t : ℕ), t ≠ a → G s(b, t) = 0
  --> ⊢ wick (G + fun₀ | s(a, b) => 1) J = ↑m * ↑(G s(a, b) + 1) / (↑(G s(a, b)) + 1) / ↑m / ↑n * …
  · rw [sum_eq_card_nsmul fun l k => .trans (by simp only [← neg_sub (v l), kap'_neg]) (wick_end h.symm hu.1 (hv.2 l (mem_range.1 k)) (hb rfl))]
    --> ⊢ wick (G + fun₀ | s(a, b) => 1) J = … * #(range n) • wick (G + fun₀ | s(b, a) => 1) J
    simp [Sym2.eq_swap (a := b)]; /-> ⊢ wick (G + fun₀ | s(a, b) => 1) J = ↑m * (↑(G s(a, b)) + 1) / (↑(G s(a, b)) + 1) / ↑m / ↑n * (↑n * wick (G + fun₀ | s(a, b) => 1) J) -/ field_simp
  --> hv : Lists J b n v ∧ ∀ l < n, (b, v l) ∈ J;  hb : n = G s(a, b) + 1 → ∀ (t : ℕ), t ≠ a → G s(b, t) = 0
  --> hu : Lists J a (G s(a, b) + 1) u ∧ ∀ k < m, (a, u k) ∈ J
  --> ha : G s(a, b) + 1 = G s(a, b) + 1 → ∀ (t : ℕ), t ≠ b → G s(a, t) = 0
  --> ⊢ wick (G + fun₀ | s(a, b) => 1) J = ↑(G s(a, b) + 1) * ↑n / (↑(G s(a, b)) + 1) / ↑m / ↑n * …
  · rw [sum_comm, sum_eq_card_nsmul fun l k => .trans (by simp only [J.erase_comm]) (wick_end h hv.1 (hu.2 l (mem_range.1 k)) (ha rfl))]
    --> ⊢ wick (G + fun₀ | s(a, b) => 1) J = … * #(range m) • wick (G + fun₀ | s(a, b) => 1) J
    simp; /-> ⊢ wick (G + fun₀ | s(a, b) => 1) J = (↑(G s(a, b)) + 1) * ↑n / (↑(G s(a, b)) + 1) / ↑m / ↑n * (↑m * wick (G + fun₀ | s(a, b) => 1) J) -/ field_simp

end

end Plan
end

section -- Plan.Keys
/-! The classes of multigraphs, and their Ursell factors. -/

namespace Plan

open Finset H Fl MvPolynomial Numerics

set_option maxHeartbeats 200000

noncomputable section

variable {a b c i k n p x y : ℕ}

theorem digits (b n c) (g : ℕ → ℕ) (h : ∀ k, g k < b) : ∃ x, ∀ y, y = x ↔ y / b ^ n = c ∧ ∀ k < n, y / b ^ k % b = g k := by
  induction n generalizing c with
  --> ⊢ ∃ x, ∀ (y : ℕ), y = x ↔ y / b ^ 0 = c ∧ ∀ k < 0, y / b ^ k % b = g k
  | zero => exact ⟨c, by simp⟩
  | succ n ih =>
    --> ih : ∀ (c : ℕ), ∃ x, ∀ (y : ℕ), y = x ↔ y / b ^ n = c ∧ ∀ k < n, y / b ^ k % b = g k
    --> ⊢ ∃ x, ∀ (y : ℕ), y = x ↔ y / b ^ (n + 1) = c ∧ ∀ k < n + 1, y / b ^ k % b = g k
    refine (ih (g n + b * c)).imp fun x k y => ?_
    --> x : ℕ;  k : ∀ (y : ℕ), y = x ↔ y / b ^ n = g n + b * c ∧ ∀ k < n, y / b ^ k % b = g k;  y : ℕ
    rw [k, Nat.forall_lt_succ_right, pow_succ, ← Nat.div_div_eq_div_mul, ← and_assoc, and_right_comm, Nat.div_mod_unique (h n).pos, eq_comm]; /-> ⊢ (g n + b * c = y / b ^ n ∧ ∀ k < n, y / b ^ k % b = g k) ↔ (g n + b * c = y / b ^ n ∧ g n < b) ∧ ∀ m < n, y / b ^ m % b = g m -/ simp [h]

def pair (k : ℕ) : Sym2 ℕ := s(yLow k, yHigh k)

def dec (x : ℕ) : Sym2 ℕ →₀ ℕ := ∑ k ∈ range 10, .single (pair k) (yDig x k)

def cnt (x : ℕ) : ℕ := x / 1152921504606846976

theorem idx : ∀ a < 5, ∀ b < 5, a ≠ b → yIdx a b < 10 ∧ pair (yIdx a b) = s(a, b) := by decide +kernel

theorem low : ∀ k < 10, yLow k < yHigh k ∧ ∀ l ∈ range 10, l ≠ k → pair k ≠ pair l := by decide +kernel

theorem exists_bits (E : Finset _) : ∃ T < 1024, ∀ k < 10, T / 2 ^ k % 2 = if pair k ∈ E then 1 else 0 :=
  (digits 2 10 0 _ fun _ => by split <;> simp).imp fun x h => ((h x).1 rfl).imp_left (by simp)

def bits (E : Finset (Sym2 ℕ)) : ℕ := (exists_bits E).choose

theorem bits_eq (E) (h : k < 10) : bits E / 2 ^ k % 2 = if pair k ∈ E then 1 else 0 := (exists_bits E).choose_spec.2 k h

theorem yDig_eq : yDig x k = x / 16 ^ k % 16 := by simp [yDig, pTwo, pow_mul]

theorem dec_pair (h : k < 10) : dec x (pair k) = yDig x k := by
  rw [dec, Finsupp.finsetSum_apply, sum_eq_single_of_mem k (mem_range.2 h) fun l a b => Finsupp.single_eq_of_ne ((low k h).2 l a b), Finsupp.single_eq_same]

theorem dec_apply : dec x s(a, b) = if a ≠ b ∧ a < 5 ∧ b < 5 then yDig x (yIdx a b) else 0 := by
  split <;> rename_i h
  --> h : a ≠ b ∧ a < 5 ∧ b < 5  ⊢ (dec x) s(a, b) = yDig x (yIdx a b)
  · replace h := idx a h.2.1 b h.2.2 h.1; /-> h : yIdx a b < 10 ∧ pair (yIdx a b) = s(a, b) -/ rw [← h.2, dec_pair h.1]
  --> h : ¬(a ≠ b ∧ a < 5 ∧ b < 5)  ⊢ (dec x) s(a, b) = 0
  refine (Finsupp.finsetSum_apply ..).trans (sum_eq_zero fun k hk => Finsupp.single_eq_of_ne ?_)
  --> k : ℕ;  hk : k ∈ range 10  ⊢ s(a, b) ≠ pair k
  have := (low k (mem_range.1 hk)).1
  --> this : yLow k < yHigh k
  rw [pair, Ne, Sym2.eq_iff]; /-> ⊢ ¬(a = yLow k ∧ b = yHigh k ∨ a = yHigh k ∧ b = yLow k) -/ grind only [yHigh]

theorem yDeg_eq (h : a < 5) : yDeg x a = deg (dec x) a := by
  simp only [deg, sum_range_succ, dec_apply, yDig_eq]; /-> ⊢ yDeg x a = (((((∑ x_1 ∈ range 0, if a ≠ x_1 ∧ a < 5 ∧ x_1 < 5 then x / 16 ^ yIdx a x_1 % 16 else 0) + if a ≠ 0 ∧ a < 5 ∧ 0 < 5 then x / 16 ^ yIdx a 0 % 16 else 0) + if a ≠ 1 ∧ a < 5 ∧ 1 < 5 then x / 16 ^ yIdx a 1 % 16 else 0) + if a ≠ 2 ∧ a < 5 ∧ 2 < 5 then x / 16 ^ yIdx a 2 % 16 else 0) + if a ≠ 3 ∧ a < 5 ∧ 3 < 5 then x / 16 ^ yIdx a 3 % 16 else 0) + if a ≠ 4 ∧ a < 5 ∧ 4 < 5 then x / 16 ^ yIdx a 4 % 16 else 0 -/ interval_cases a <;> simp [yDeg, yIdx]

structure Valid (x : ℕ) : Prop where
  le : cnt x ≤ 5
  even : ∀ t < 5, if t < cnt x then (yDeg x t + yDig x (10 + t)) % 2 = 0 else yDeg x t = 0 ∧ yDig x (10 + t) = 0
  η : ∑ t ∈ range (cnt x), yDig x (10 + t) = 2
  lt : ∑ t ∈ range (cnt x), yDeg x t < hCut (cnt x)

theorem flag {P} [Decidable P] : (if P then 1 else 0) ≠ 0 ↔ P := by simp

theorem sum_five (g : ℕ → ℕ) (h : c ≤ 5) (k : ∀ t < 5, c ≤ t → g t = 0) : ∑ t ∈ range c, g t = g 0 + g 1 + g 2 + g 3 + g 4 := by
  rw [sum_subset (range_mono h) (by simpa)]; /-> ⊢ ∑ x ∈ range 5, g x = g 0 + g 1 + g 2 + g 3 + g 4 -/ simp [sum_range_succ]

theorem forall_five {P : ℕ → Prop} : (∀ t < 5, P t) ↔ P 0 ∧ P 1 ∧ P 2 ∧ P 3 ∧ P 4 := by simp only [Nat.forall_lt_succ_right, and_assoc]; /-> ⊢ (∀ m < 0, P m) ∧ P 0 ∧ P 1 ∧ P 2 ∧ P 3 ∧ P 4 ↔ P 0 ∧ P 1 ∧ P 2 ∧ P 3 ∧ P 4 -/ simp

theorem valid_iff : yValid x ≠ 0 ↔ Valid x := by
  refine flag.trans ((and_congr_left' (forall_five (P := fun t => (yDeg x t + yDig x (10 + t)) % (if t < cnt x then 2 else 0) = 0)).symm).trans ?_)
  --> ⊢ (∀ t < 5, ((yDeg x t + yDig x (10 + t)) % if t < cnt x then 2 else 0) = 0) ∧ yDig x 10 + yDig x 11 + yDig x 12 + yDig x 13 + yDig x 14 = 2 ∧ yDeg x 0 + yDeg x 1 + yDeg x 2 + yDeg x 3 + yDeg x 4 < hCut (x / 1152921504606846976) ∧ x / 1152921504606846976 < 6 ↔ Valid x
  rw [← cnt]
  --> ⊢ … ∧ … ∧ … < hCut (cnt x) ∧ cnt x < 6 ↔ Valid x
  refine ⟨fun ⟨_, _, _, _⟩ => ⟨?_, ?_, .trans (sum_five _ ?_ ?_) ‹_›, lt_of_eq_of_lt (sum_five _ ?_ ?_) ‹_›⟩,
    fun ⟨_, _, a, b⟩ => ⟨?_, (a.symm.trans (sum_five _ ‹_› ?_)).symm, b.trans_eq' (sum_five _ ‹_› ?_), ?_⟩⟩ <;> grind only

theorem Valid.pos (h : Valid x) : 0 < cnt x := Nat.pos_of_ne_zero fun e => by simpa [e] using h.η

theorem Valid.zero (h : Valid x) (t) (k : t < 5) (e : cnt x ≤ t) : yDeg x t = 0 ∧ yDig x (10 + t) = 0 := (if_neg e.not_gt).mp (h.even t k)

theorem Valid.dec (h : Valid x) (e : cnt x ≤ a) : dec x s(a, b) = 0 := by
  by_cases k : a < 5 ∧ b < 5
  --> k : a < 5 ∧ b < 5
  · exact sum_eq_zero_iff.1 ((yDeg_eq k.1).symm.trans (h.zero a k.1 e).1) b (mem_range.2 k.2)
  --> k : ¬(a < 5 ∧ b < 5)
  · simp only [dec_apply, k, and_false, if_false]

theorem urs_eq {E : Finset _} (hx : Valid x) (hE : ∀ a b, s(a, b) ∈ E → a < cnt x ∧ b < cnt x ∧ a ≠ b) :
    urs (cnt x) (dec x) E = yUrsell 10 x (bits E) 0 1 2 3 4 := by
  classical
  have hc := And.intro hx.pos hx.le
  --> hc : 0 < cnt x ∧ cnt x ≤ 5
  suffices ∀ k ≤ 10, ∀ (G : Sym2 ℕ →₀ ℕ) (r : ℕ → ℕ), (∀ p : ℕ → Prop, (∀ a b, G s(a, b) ≠ 0 → p a → p b) ↔ ∀ a b, r a = r b → p a → p b) →
      conn (range (cnt x)) ((∏ i ∈ range k, X (pair i) ^ yDig x i * if pair i ∈ E then 1 - X (pair i) else 1) * monomial G 1) =
      yUrsell k x (bits E) (r 0) (r 1) (r 2) (r 3) (r 4) by
    --> this : ∀ k ≤ 10, ∀ (G : Sym2 ℕ →₀ ℕ) (r : ℕ → ℕ), (∀ (p : ℕ → Prop), (∀ (a b : ℕ), G s(a, b) ≠ 0 → p a → p b) ↔ ∀ (a b : ℕ), r a = r b → p a → p b) → (conn (range (cnt x))) ((∏ i ∈ range k, X (pair i) ^ yDig x i * if pair i ∈ E then 1 - X (pair i) else 1) * (monomial G) 1) = ↑(yUrsell k x (bits E) (r 0) (r 1) (r 2) (r 3) (r 4))
    rw [← this 10 le_rfl 0 (·) (by simp), urs]
    --> ⊢ (conn (range (cnt x))) ((∏ e ∈ E, (1 - X e)) * (monomial (dec x)) 1) = (conn (range (cnt x))) ((∏ i ∈ range 10, X (pair i) ^ yDig x i * if pair i ∈ E then 1 - X (pair i) else 1) * (monomial 0) 1)
    refine congrArg _ ?_
    --> ⊢ (∏ e ∈ E, (1 - X e)) * (monomial (dec x)) 1 = … * (monomial 0) 1
    rw [prod_mul_distrib, ← prod_filter, prod_nbij pair (t := E) (g := (1 - X ·)) (by simp) (fun i a k b e => ?_) (Sym2.ind fun a b h => ?_) fun _ _ => rfl]
    --> ⊢ … = ((∏ x_1 ∈ range 10, X (pair x_1) ^ yDig x x_1) * ∏ x ∈ E, (1 - X x)) * (monomial 0) 1
    · simp [dec, monomial_sum_one, X_pow_eq_monomial, mul_comm]
    --> i : ℕ;  a : i ∈ ↑({a ∈ range 10 | pair a ∈ E});  k : ℕ;  b : k ∈ ↑({a ∈ range 10 | pair a ∈ E})
    --> e : pair i = pair k  ⊢ i = k
    · exact by_contra fun h => (low k (mem_range.1 (mem_filter.1 b).1)).2 i (mem_filter.1 a).1 h e.symm
    --> a b : ℕ;  h : s(a, b) ∈ ↑E  ⊢ s(a, b) ∈ pair '' ↑({a ∈ range 10 | pair a ∈ E})
    · have := hE a b h; /-> this : a < cnt x ∧ b < cnt x ∧ a ≠ b -/ exact ⟨yIdx a b, by simpa [idx a (by omega) b (by omega) this.2.2] using h⟩
  intro k hk
  --> k : ℕ;  hk : k ≤ 10
  induction k with (intro G r h; rw [yUrsell, ← cnt])
  | zero =>
    --> hk : 0 ≤ 10;  G : Sym2 ℕ →₀ ℕ;  r : ℕ → ℕ
    --> h : ∀ (p : ℕ → Prop), (∀ (a b : ℕ), G s(a, b) ≠ 0 → p a → p b) ↔ ∀ (a b : ℕ), r a = r b → p a → p b
    --> ⊢ (long)
    simp only [prod_range_zero, one_mul, conn_monomial, if_true, apply_ite (Nat.cast (R := ℂ)), Complex.ofReal_natCast]
    --> ⊢ (if Conn (range (cnt x)) G.support then 1 else 0) = if (cnt x ≤ 0 ∨ True) ∧ (cnt x ≤ 1 ∨ r 1 = r 0) ∧ (cnt x ≤ 2 ∨ r 2 = r 0) ∧ (cnt x ≤ 3 ∨ r 3 = r 0) ∧ (cnt x ≤ 4 ∨ r 4 = r 0) then ↑1 else ↑0
    refine if_congr (.trans ?_ ((forall_five (P := fun t => cnt x ≤ t ∨ r t = r 0)).trans (by simp))) (by simp) (by simp)
    --> ⊢ Conn (range (cnt x)) G.support ↔ ∀ t < 5, cnt x ≤ t ∨ r t = r 0
    simp only [Conn, Finsupp.mem_support_iff, h, mem_range]; clear * - hc
    --> ⊢ (∀ (p : ℕ → Prop), (∀ (a b : ℕ), r a = r b → p a → p b) → ∀ a < cnt x, ∀ b < cnt x, p a → p b) ↔ ∀ t < 5, cnt x ≤ t ∨ r t = r 0
    exact ⟨fun h t _ => (le_or_gt ..).imp_right (h (r · = r 0) (by omega) 0 hc.1 t · rfl), fun h p k a _ b _ => k _ _ (by have := h a; have := h b; /-> h : ∀ t < 5, cnt x ≤ t ∨ r t = r 0;  p : ℕ → Prop;  k : ∀ (a b : ℕ), r a = r b → p a → p b;  a : ℕ;  x✝¹ : a < cnt x;  b : ℕ;  x✝ : b < cnt x;  this✝ : a < 5 → cnt x ≤ a ∨ r a = r 0;  this : b < 5 → cnt x ≤ b ∨ r b = r 0  ⊢ r a = r b -/ omega)⟩
  | succ k ih =>
    --> ih : k ≤ 10 → ∀ (G : Sym2 ℕ →₀ ℕ) (r : ℕ → ℕ), (∀ (p : ℕ → Prop), (∀ (a b : ℕ), G s(a, b) ≠ 0 → p a → p b) ↔ ∀ (a b : ℕ), r a = r b → p a → p b) → (conn (range (cnt x))) ((∏ i ∈ range k, X (pair i) ^ yDig x i * if pair i ∈ E then 1 - X (pair i) else 1) * (monomial G) 1) = ↑(yUrsell k x (bits E) (r 0) (r 1) (r 2) (r 3) (r 4))
    --> hk : k + 1 ≤ 10;  G : Sym2 ℕ →₀ ℕ;  r : ℕ → ℕ
    --> h : ∀ (p : ℕ → Prop), (∀ (a b : ℕ), G s(a, b) ≠ 0 → p a → p b) ↔ ∀ (a b : ℕ), r a = r b → p a → p b
    --> ⊢ (long)
    have h1 := (low k hk).1
    --> h1 : yLow k < yHigh k  ⊢ (long)
    have h2 (t) (h : t ≤ yHigh k) : yArg t (r 0) (r 1) (r 2) (r 3) (r 4) = r t := by clear * - h; grind only [yArg, yHigh]
    have h3 : (if yHigh k < cnt x then bits E / pTwo k % 2 else 0) = if pair k ∈ E then 1 else 0 := by
      rw [pTwo, bits_eq _ hk, ← ite_and]; /-> ⊢ (if yHigh k < cnt x ∧ pair k ∈ E then 1 else 0) = if pair k ∈ E then 1 else 0 -/ exact if_congr (and_iff_right_of_imp (hE _ _ · |>.2.1)) rfl rfl
    have h4 (n) (e : r (yLow k) = r (yHigh k) ∨ n ≠ 0) := ih (by omega) (G + .single (pair k) n) (fun t => if r t = r (yHigh k) then r (yLow k) else r t) fun p => by
      --> n : ℕ;  e : r (yLow k) = r (yHigh k) ∨ n ≠ 0;  p : ℕ → Prop
      --> ⊢ (∀ (a b : ℕ), (G + fun₀ | pair k => n) s(a, b) ≠ 0 → p a → p b) ↔ ∀ (a b : ℕ), ((if r a = r (yHigh k) then r (yLow k) else r a) = if r b = r (yHigh k) then r (yLow k) else r b) → p a → p b
      simp only [Finsupp.add_apply, Ne, Nat.add_eq_zero_iff, not_and_or, or_imp, forall_and, h, Finsupp.single_apply, pair, Sym2.eq_iff]
      --> ⊢ ((∀ (a b : ℕ), r a = r b → p a → p b) ∧ ∀ (x x_1 : ℕ), ¬(if yLow k = x ∧ yHigh k = x_1 ∨ yLow k = x_1 ∧ yHigh k = x then n else 0) = 0 → p x → p x_1) ↔ …
      generalize yLow k = u, yHigh k = v at e; clear * - e
      --> u v : ℕ;  e : r u = r v ∨ n ≠ 0
      --> ⊢ (… ∧ ∀ (x x_1 : ℕ), ¬(if u = x ∧ v = x_1 ∨ u = x_1 ∧ v = x then n else 0) = 0 → p x → p x_1) ↔ ∀ (a b : ℕ), ((if r a = r v then r u else r a) = if r b = r v then r u else r b) → p a → p b
      exact ⟨fun h a b => by have := h.2 u v; have := h.2 v u; have := h.1; clear h; grind only, fun h => ⟨fun a b e => h a b (by rw [e]), fun a b e => h a b (by grind only)⟩⟩
    have h5 := h4 (yDig x k + 1) (by simp)
    simp only [monomial_add_single] at h4 h5
    simp only [Nat.add_sub_cancel, Nat.add_one_ne_zero, if_false, h2 _ le_rfl, h2 _ h1.le, h3, apply_ite Complex.ofReal, Complex.ofReal_sub, ← ih (by omega) G r h, ← h5, prod_range_succ]
    replace h4 (e) := (h4 (yDig x k) e).trans h5.symm
    --> h4 : r (yLow k) = r (yHigh k) ∨ yDig x k ≠ 0 → (conn (range (cnt x))) ((∏ i ∈ range k, X (pair i) ^ yDig x i * if pair i ∈ E then 1 - X (pair i) else 1) * ((monomial G) 1 * X (pair k) ^ yDig x k)) = (conn (range (cnt x))) ((∏ i ∈ range k, X (pair i) ^ yDig x i * if pair i ∈ E then 1 - X (pair i) else 1) * ((monomial G) 1 * X (pair k) ^ (yDig x k + 1)))
    --> ⊢ (long)
    generalize ∏ i ∈ range k, (_ : Graphs) = P at h4; clear * - h4
    --> P : Graphs;  h4 : … → (conn (range (cnt x))) (P * …) = (conn (range (cnt x))) (P * …)  ⊢ (long)
    simp only [mul_comm, mul_left_comm, mul_assoc] at h4 ⊢
    --> h4 : … → (conn (range (cnt x))) (P * (X (pair k) ^ yDig x k * (monomial G) 1)) = (conn (range (cnt x))) (P * (X (pair k) ^ (yDig x k + 1) * (monomial G) 1))
    --> ⊢ (long)
    by_cases e : r (yLow k) = r (yHigh k) ∨ yDig x k ≠ 0
    --> e : r (yLow k) = r (yHigh k) ∨ yDig x k ≠ 0  ⊢ (long)
    · specialize h4 e; rw [if_pos e, ← h4]; /-> h4 : (conn (range (cnt x))) (P * (X (pair k) ^ yDig x k * (monomial G) 1)) = (conn (range (cnt x))) (P * (X (pair k) ^ (yDig x k + 1) * (monomial G) 1))  ⊢ (conn (range (cnt x))) (P * (X (pair k) ^ yDig x k * ((if pair k ∈ E then 1 - X (pair k) else 1) * (monomial G) 1))) = if (if pair k ∈ E then 1 else 0) = 0 then (conn (range (cnt x))) (P * (X (pair k) ^ yDig x k * (monomial G) 1)) else ↑0 -/ split <;> simp [sub_mul, mul_sub, mul_assoc, h4, pow_succ]
    --> e : ¬(r (yLow k) = r (yHigh k) ∨ yDig x k ≠ 0)  ⊢ (long)
    · rw [if_neg e, show yDig x k = 0 by omega]; /-> ⊢ (conn (range (cnt x))) (P * (X (pair k) ^ 0 * ((if pair k ∈ E then 1 - X (pair k) else 1) * (monomial G) 1))) = if (if pair k ∈ E then 1 else 0) = 0 then (conn (range (cnt x))) (P * (monomial G) 1) else (conn (range (cnt x))) (P * (monomial G) 1) - (conn (range (cnt x))) (P * (X (pair k) ^ (0 + 1) * (monomial G) 1)) -/ split <;> simp [sub_mul, mul_sub, mul_comm, mul_left_comm]

variable [F : Plan.Top.Facts]

theorem cut_le (h : c ≤ 5) : hCut c ≤ 26 := by simpa using (F.out.2.1 (c * 1048576) (by omega)).1

theorem Valid.found (h : Valid x) : yPos x < 120 * yClasses ∧ yImage (yPos x) = x := by
  suffices ∀ k ≤ 10, ∀ B, ∑ i ∈ range k, yDig x i ≤ B → yScan k (cnt x) B (x / 16 ^ k) = 0 → yPos x < 120 * yClasses ∧ yImage (yPos x) = x by
    --> this : ∀ k ≤ 10, ∀ (B : ℕ), ∑ i ∈ range k, yDig x i ≤ B → yScan k (cnt x) B (x / 16 ^ k) = 0 → yPos x < 120 * yClasses ∧ yImage (yPos x) = x
    have e : x / 16 ^ 10 / 1048576 = cnt x := by rw [cnt]; /-> ⊢ x / 16 ^ 10 / 1048576 = x / 1152921504606846976 -/ omega
    have k := F.out.2.1 (x / 16 ^ 10) (by have := h.le; /-> this : cnt x ≤ 5  ⊢ x / 16 ^ 10 < 6291456 -/ omega)
    --> k : hCut (x / 16 ^ 10 / 1048576) ≤ 26 ∧ (yDig (x / 16 ^ 10) 0 + yDig (x / 16 ^ 10) 1 + yDig (x / 16 ^ 10) 2 + yDig (x / 16 ^ 10) 3 + yDig (x / 16 ^ 10) 4 ≠ 2 ∨ yScan 10 (x / 16 ^ 10 / 1048576) ((hCut (x / 16 ^ 10 / 1048576) - 1) / 2) (x / 16 ^ 10) = 0)
    rw [e] at k
    --> k : hCut (cnt x) ≤ 26 ∧ (… ∨ yScan 10 (cnt x) ((hCut (cnt x) - 1) / 2) (x / 16 ^ 10) = 0)
    refine this 10 le_rfl _ ?_ (k.2.resolve_left (not_not.2 ?_))
    --> ⊢ ∑ i ∈ range 10, yDig x i ≤ (hCut (cnt x) - 1) / 2
    · have := h.lt
      --> this : ∑ t ∈ range (cnt x), yDeg x t < hCut (cnt x)
      rw [sum_five _ h.le (h.zero · · · |>.1)] at this
      --> this : yDeg x 0 + yDeg x 1 + yDeg x 2 + yDeg x 3 + yDeg x 4 < hCut (cnt x)
      simp only [yDeg, sum_range_succ, sum_range_zero, yDig_eq, Nat.reduceEqDiff, if_true, if_false, Nat.reducePow] at this ⊢
      --> this : x / 1 % 16 + x / 16 % 16 + x / 4096 % 16 + x / 16777216 % 16 + (x / 1 % 16 + x / 256 % 16 + x / 65536 % 16 + x / 268435456 % 16) + (x / 16 % 16 + x / 256 % 16 + x / 1048576 % 16 + x / 4294967296 % 16) + (x / 4096 % 16 + x / 65536 % 16 + x / 1048576 % 16 + x / 68719476736 % 16) + (x / 16777216 % 16 + x / 268435456 % 16 + x / 4294967296 % 16 + x / 68719476736 % 16) < hCut (cnt x)
      --> ⊢ 0 + x / 1 % 16 + x / 16 % 16 + x / 256 % 16 + x / 4096 % 16 + x / 65536 % 16 + x / 1048576 % 16 + x / 16777216 % 16 + x / 268435456 % 16 + x / 4294967296 % 16 + x / 68719476736 % 16 ≤ (hCut (cnt x) - 1) / 2
      exact (Nat.le_div_iff_mul_le two_pos).2 (Nat.le_sub_one_of_lt (this.trans_eq' (by ring)))
    --> ⊢ yDig (x / 16 ^ 10) 0 + yDig (x / 16 ^ 10) 1 + yDig (x / 16 ^ 10) 2 + yDig (x / 16 ^ 10) 3 + yDig (x / 16 ^ 10) 4 = 2
    · refine .trans ?_ h.η
      --> ⊢ … = ∑ t ∈ range (cnt x), yDig x (10 + t)
      rw [sum_five _ h.le (h.zero · · · |>.2)]; generalize 10 = n; /-> n : ℕ  ⊢ yDig (x / 16 ^ n) 0 + yDig (x / 16 ^ n) 1 + yDig (x / 16 ^ n) 2 + yDig (x / 16 ^ n) 3 + yDig (x / 16 ^ n) 4 = yDig x (n + 0) + yDig x (n + 1) + yDig x (n + 2) + yDig x (n + 3) + yDig x (n + 4) -/ simp only [yDig_eq, pow_add, Nat.div_div_eq_div_mul]
  intro k hk
  --> k : ℕ;  hk : k ≤ 10
  induction k with (intro B hB e; rw [yScan] at e)
  --> hk : 0 ≤ 10;  B : ℕ;  hB : ∑ i ∈ range 0, yDig x i ≤ B
  --> e : (if 0 = 0 then if yValid (x / 16 ^ 0) = 0 ∨ yPos (x / 16 ^ 0) < 120 * yClasses ∧ yImage (yPos (x / 16 ^ 0)) = x / 16 ^ 0 then 0 else 1 else ∑ d ∈ range (if yHigh (0 - 1) < cnt x then B + 1 else 1), yScan (0 - 1) (cnt x) (B - d) (16 * (x / 16 ^ 0) + d)) = 0
  | zero => simpa [valid_iff.2 h] using e
  | succ k ih =>
    --> ih : k ≤ 10 → ∀ (B : ℕ), ∑ i ∈ range k, yDig x i ≤ B → yScan k (cnt x) B (x / 16 ^ k) = 0 → yPos x < 120 * yClasses ∧ yImage (yPos x) = x
    --> hk : k + 1 ≤ 10;  B : ℕ;  hB : ∑ i ∈ range (k + 1), yDig x i ≤ B
    --> e : (if k + 1 = 0 then if yValid (x / 16 ^ (k + 1)) = 0 ∨ yPos (x / 16 ^ (k + 1)) < 120 * yClasses ∧ yImage (yPos (x / 16 ^ (k + 1))) = x / 16 ^ (k + 1) then 0 else 1 else ∑ d ∈ range (if yHigh (k + 1 - 1) < cnt x then B + 1 else 1), yScan (k + 1 - 1) (cnt x) (B - d) (16 * (x / 16 ^ (k + 1)) + d)) = 0
    rw [sum_range_succ] at hB
    --> hB : ∑ x_1 ∈ range k, yDig x x_1 + yDig x k ≤ B
    rw [if_neg k.succ_ne_zero, Nat.add_sub_cancel, sum_eq_zero_iff] at e
    --> e : ∀ i ∈ range (if yHigh k < cnt x then B + 1 else 1), yScan k (cnt x) (B - i) (16 * (x / 16 ^ (k + 1)) + i) = 0
    refine ih (by omega) (B - yDig x k) (by omega) (.trans (congrArg _ ?_) (e _ (mem_range.2 ?_)))
    --> ⊢ x / 16 ^ k = 16 * (x / 16 ^ (k + 1)) + yDig x k
    · rw [yDig_eq, pow_succ, ← Nat.div_div_eq_div_mul, Nat.div_add_mod]
    --> ⊢ yDig x k < if yHigh k < cnt x then B + 1 else 1
    split; /-> h✝ : yHigh k < cnt x  ⊢ yDig x k < B + 1 -/ omega
    --> h✝ : ¬yHigh k < cnt x  ⊢ yDig x k < 1
    rw [← dec_pair hk, pair, Sym2.eq_swap, h.dec] <;> omega

def keys : Finset ℕ := {i ∈ range yClasses ×ˢ range 120 | yPos (yImage (120 * i.1 + i.2)) = 120 * i.1 + i.2}.image fun i => yImage (120 * i.1 + i.2)

theorem mem_keys : x ∈ keys ↔ Valid x := mem_image.trans ⟨fun ⟨i, h, e⟩ => e ▸ valid_iff.1 (F.out.2.2.1 _ (by simp at h; omega)).1,
  fun h => ⟨(yPos x / 120, yPos x % 120), by have := h.found; simp [Nat.div_add_mod, this]; /-> this : yPos x < 120 * yClasses ∧ yImage (yPos x) = x  ⊢ yPos x / 120 < yClasses ∧ yPos x % 120 < 120 -/ omega⟩⟩

/-- `y` is `x`, relabelled by `ρ`. -/
structure Same (x y : ℕ) (ρ : ℕ ≃ ℕ) : Prop where
  c : cnt y = cnt x
  lt : ∀ t, ρ t < cnt x ↔ t < cnt x
  dec : (dec x).mapDomain (.map ρ) = dec y
  legs : ∀ t < cnt x, yDeg y (ρ t) = yDeg x t ∧ yDig y (10 + ρ t) = yDig x (10 + t)

theorem Valid.same (hx : Valid x) : ∃ ρ, Same x (yKey (yPos x / 120)) ρ := by
  have h (a) (ha : a < 5) (b) (hb : b < 5) := flag.1 ((F.out.2.2.1 _ hx.found.1).2 (5 * a + b) (by omega))
  simp +contextual only [hx.found.2, Nat.mul_add_mod, Nat.mul_add_div (Nat.succ_pos 4), Nat.div_eq_of_lt, Nat.mod_eq_of_lt, add_zero, ← cnt.eq_1] at h
  generalize yKey _ = y, yPos x % 120 = n at h
  --> y n : ℕ
  --> h : ∀ a < 5, ∀ b < 5, cnt x = cnt y ∧ (cnt y ≤ a ∨ yPerm (cnt y) n a < cnt y) ∧ (a = b ∨ yPerm (cnt y) n a ≠ yPerm (cnt y) n b) ∧ yDig x (yIdx a b) = yDig y (yIdx (yPerm (cnt y) n a) (yPerm (cnt y) n b))
  --> ⊢ ∃ ρ, Same x y ρ
  have e := (h 0 (by simp) 0 (by simp)).1.symm
  --> e : cnt y = cnt x
  have k (t) (h : ¬t < cnt y) : yPerm (cnt y) n t = t := if_neg h
  have := hx.le
  --> this : cnt x ≤ 5
  generalize yPerm _ n = ρ at h k
  --> ρ : ℕ → ℕ
  --> h : ∀ a < 5, ∀ b < 5, cnt x = cnt y ∧ (cnt y ≤ a ∨ ρ a < cnt y) ∧ (a = b ∨ ρ a ≠ ρ b) ∧ yDig x (yIdx a b) = yDig y (yIdx (ρ a) (ρ b))
  --> k : ∀ (t : ℕ), ¬t < cnt y → ρ t = t
  have h1 (t) : (ρ t < cnt x ↔ t < cnt x) ∧ (ρ t < 5 ↔ t < 5) := by have := k t; have := (h t · 0 (by simp) |>.2.1); /-> this✝ : ¬t < cnt y → ρ t = t;  this : t < 5 → cnt y ≤ t ∨ ρ t < cnt y -/ omega
  have h2 : ρ.Injective := fun a b _ => by have := h1 a; have := h1 b; have := k a; have := k b; have := (h a · b · |>.2.2.1); /-> a b : ℕ;  x✝ : ρ a = ρ b;  this✝³ : (ρ a < cnt x ↔ a < cnt x) ∧ (ρ a < 5 ↔ a < 5);  this✝² : (ρ b < cnt x ↔ b < cnt x) ∧ (ρ b < 5 ↔ b < 5);  this✝¹ : ¬a < cnt y → ρ a = a;  this✝ : ¬b < cnt y → ρ b = b;  this : a < 5 → b < 5 → a = b ∨ ρ a ≠ ρ b  ⊢ a = b -/ omega
  have h3 := (Set.finite_Iio 5).injOn_iff_bijOn_of_mapsTo (fun t => (h1 t).2.2) |>.1 h2.injOn
  --> h3 : Set.BijOn ρ (Set.Iio 5) (Set.Iio 5)
  obtain ⟨ρ, rfl⟩ : ∃ e : ℕ ≃ ℕ, e = ρ := ⟨.ofBijective ρ ⟨h2, fun t => if h : t < 5 then (h3.surjOn h).imp (by simp) else ⟨t, k t (by omega)⟩⟩, rfl⟩
  have h4 (a b) : Plan.dec x s(a, b) = Plan.dec y s(ρ a, ρ b) := by simp +contextual [dec_apply, h1, (h a · b · |>.2.2.2)]
  refine ⟨ρ, e, (h1 · |>.1), Finsupp.ext (Sym2.ind (ρ.surjective.forall₂.2 fun a b =>
    (Finsupp.mapDomain_apply (Sym2.map.injective h2) _ s(a, b)).trans (h4 a b))), fun t ht => ?_⟩
  --> t : ℕ;  ht : t < cnt x  ⊢ yDeg y (ρ t) = yDeg x t ∧ yDig y (10 + ρ t) = yDig x (10 + t)
  replace ht := ht.trans_le this
  --> ht : t < 5
  rw [yDeg_eq ht, yDeg_eq ((h1 t).2.2 ht)]
  --> ⊢ deg (Plan.dec y) (ρ t) = deg (Plan.dec x) t ∧ yDig y (10 + ρ t) = yDig x (10 + t)
  exact ⟨.symm (sum_equiv ρ (by simp [h1]) fun _ _ => h4 ..), by simpa [yIdx] using (h t ht t ht).2.2.2.symm⟩

def plans (a : ℕ) : Finset ℕ := Ico (yPlan a) (yPlan (a + 1))

theorem plans_spec (h : a < yClasses) : yPlan a < yPlan (a + 1) ∧ (∀ p ∈ plans a, p < xPlans ∧ yClass p = a) ∧
    ∀ E, yUrsell 10 (yKey a) (bits E) 0 1 2 3 4 = ∑ p ∈ plans a, yFactor (cnt (yKey a) - 1) p (bits E) := by
  have h (T) (k : T < 1024) := flag.1 ((by congr! 2 <;> omega : _ ↔ yClassOk a T ≠ 0).1 (F.out.2.2.2.2.2.1 (1024 * a + T) (by omega)))
  --> h : ∀ T < 1024, (0 < yPlan (a + 1) - yPlan a ∧ yPlan (a + 1) - yPlan a ≤ 1024 ∧ yPlan (a + 1) ≤ xPlans) ∧ (yPlan (a + 1) - yPlan a ≤ T ∨ yClass (yPlan a + T) = a) ∧ yUrsell 10 (yKey a) T 0 1 2 3 4 = ∑ k ∈ range (yPlan (a + 1) - yPlan a), yFactor (yKey a / 1152921504606846976 - 1) (yPlan a + k) T
  have := (h 0 (by simp)).1
  --> this : 0 < yPlan (a + 1) - yPlan a ∧ yPlan (a + 1) - yPlan a ≤ 1024 ∧ yPlan (a + 1) ≤ xPlans
  refine ⟨by omega, fun p hp => ?_, fun E => (h _ (exists_bits E).choose_spec.1).2.2.trans (by rw [plans, sum_Ico_eq_sum_range]; /-> E : Finset (Sym2 ℕ)  ⊢ ∑ k ∈ range (yPlan (a + 1) - yPlan a), yFactor (yKey a / 1152921504606846976 - 1) (yPlan a + k) ⋯.choose = ∑ k ∈ range (yPlan (a + 1) - yPlan a), yFactor (cnt (yKey a) - 1) (yPlan a + k) (bits E) -/ rfl)⟩
  --> p : ℕ;  hp : p ∈ plans a  ⊢ p < xPlans ∧ yClass p = a
  obtain ⟨⟨k, rfl⟩, _⟩ := (mem_Ico.1 hp).imp_left Nat.exists_eq_add_of_le
  --> k : ℕ;  hp : yPlan a + k ∈ plans a;  right✝ : yPlan a + k < yPlan (a + 1)
  --> ⊢ yPlan a + k < xPlans ∧ yClass (yPlan a + k) = a
  have := (h k (by omega)).2.1; /-> this : yPlan (a + 1) - yPlan a ≤ k ∨ yClass (yPlan a + k) = a -/ omega

theorem sum_keys (g : ℕ → ℂ) : ∑ x ∈ keys, ∑ p ∈ plans (yPos x / 120), g p = ∑ p ∈ range xPlans, yOrbit (yClass p) * g p := by
  rw [keys, sum_image fun i a k b e => by simp [e] at a b; ext <;> omega, sum_filter, sum_product, ← F.out.2.2.2.1.2.2]
  --> ⊢ (∑ x ∈ range yClasses, ∑ y ∈ range 120, if yPos (yImage (120 * (x, y).1 + (x, y).2)) = 120 * (x, y).1 + (x, y).2 then ∑ p ∈ plans (yPos (yImage (120 * (x, y).1 + (x, y).2)) / 120), g p else 0) = ∑ p ∈ range (yPlan yClasses), ↑(yOrbit (yClass p)) * g p
  refine sum_range_induction (M := ℂ) _ (fun a => ∑ p ∈ range (yPlan a), yOrbit (yClass p) * g p) (by rw [F.out.2.2.2.1.2.1]; exact sum_range_zero _) _ fun a ha => ?_
  --> a : ℕ;  ha : a < yClasses
  --> ⊢ ∑ p ∈ range (yPlan (a + 1)), ↑(yOrbit (yClass p)) * g p = ∑ p ∈ range (yPlan a), ↑(yOrbit (yClass p)) * g p + ∑ y ∈ range 120, if yPos (yImage (120 * (a, y).1 + (a, y).2)) = 120 * (a, y).1 + (a, y).2 then ∑ p ∈ plans (yPos (yImage (120 * (a, y).1 + (a, y).2)) / 120), g p else 0
  obtain ⟨h, k, -⟩ := plans_spec ha
  --> h : yPlan a < yPlan (a + 1);  k : ∀ p ∈ plans a, p < xPlans ∧ yClass p = a
  rw [← sum_range_add_sum_Ico _ h.le, ← plans, sum_congr (s₁ := plans a) rfl fun p h => by rw [(k p h).2], ← mul_sum, yOrbit, Nat.cast_sum, sum_mul]
  --> ⊢ ∑ k ∈ range (yPlan a), ↑(yOrbit (yClass k)) * g k + ∑ i ∈ range 120, ↑(if yPos (yImage (120 * a + i)) = 120 * a + i then 1 else 0) * ∑ i ∈ plans a, g i = …
  exact congrArg _ (sum_congr rfl (by simp +contextual [Nat.mul_add_div, Nat.div_eq_of_lt]))

end

end Plan
end

section -- Plan.Lane
/-! Products of series in fixed point. -/

namespace Plan

open Finset H Numerics PowerSeries Prob

set_option maxHeartbeats 200000

noncomputable section

variable {c e k m n p : ℕ} {P A Z : ℕ → ℕ} {f g : ℝ⟦X⟧} {y : ℕ → ℝ⟦X⟧}

def acc (f : ℕ → ℕ) : ℕ → ℕ := Nat.rec (f 0) fun n x => x + f (n + 1)

theorem acc_eq : acc P n = ∑ h ∈ range (n + 1), P h := n.rec (by simp [acc]) fun _ h => by rw [sum_range_succ, ← h]; /-> ⊢ acc P x✝.succ = acc P x✝ + P (x✝ + 1) -/ rfl

def conv (A Z : ℕ → ℕ) (m : ℕ) : ℕ := yEnd (acc (fun h => A h * Z (m - h) / 16) m + (67108864 + 288230376151711744 * (m + 2))) (acc (fun h => A h + Z h) m)

structure Rep (e p : ℕ) (g : ℝ⟦X⟧) : Prop where
  place : p % 12 = 0 ∧ e < 12
  near : ∀ h ≤ e, (p < yLimit → yCoefs (p + h) = yCoef (p + h)) ∧ |yCoef (p + h) - 2 ^ 31 - 2 ^ 31 * coeff h g| ≤ 0.54
  sum : ∑ h ∈ range (e + 1), |coeff h g| ≤ 1

def Val (e n Z : ℕ) (x : ℝ) : Prop := Z ≤ 4294967296 ∧ |x| ≤ 1 ∧ |Z - 2 ^ 31 - 2 ^ 31 * x| ≤ (n * (e + 3) + 1 : ℝ) / 2

def tail : ℝ⟦X⟧ := .mk fun e => wT (lyN - 1 - e)

theorem zsum_tail (h : lyN = k + e + 1) : zsum wT (X ^ k * f) = coeff e (f * tail) := by
  rw [zsum, h, add_assoc, sum_range_add, sum_eq_zero fun n hn => by simp [coeff_X_pow_mul', mem_range.1 hn], coeff_mul]
  --> ⊢ 0 + ∑ x ∈ range (e + 1), wT (k + x) * (coeff (k + x)) (X ^ k * f) = ∑ p ∈ HasAntidiagonal.antidiagonal e, (coeff p.1) f * (coeff p.2) tail
  simp [coeff_X_pow_mul', Nat.sum_antidiagonal_eq_sum_range_succ_mk, tail, h, mul_comm (wT _), Nat.add_sub_assoc, sum_range, Nat.sub_sub_self, Fin.is_le]

theorem clamp {x ε : ℝ} (h : |x| ≤ 1) (k : |m - n - 2 ^ 31 - 2 ^ 31 * x| ≤ ε) : |(min (m - n) 4294967296 : ℕ) - 2 ^ 31 - 2 ^ 31 * x| ≤ ε := by
  rw [abs_le] at h k ⊢
  --> h : -1 ≤ x ∧ x ≤ 1;  k : -ε ≤ ↑m - ↑n - 2 ^ 31 - 2 ^ 31 * x ∧ ↑m - ↑n - 2 ^ 31 - 2 ^ 31 * x ≤ ε
  --> ⊢ -ε ≤ ↑(min (m - n) 4294967296) - 2 ^ 31 - 2 ^ 31 * x ∧ ↑(min (m - n) 4294967296) - 2 ^ 31 - 2 ^ 31 * x ≤ ε
  obtain ⟨a, b⟩ | ⟨a, b⟩ | ⟨a, b⟩ : min (m - n) 4294967296 = 0 ∧ m ≤ n ∨ min (m - n) 4294967296 + n = m ∧ n ≤ m ∨ min (m - n) 4294967296 = 4294967296 ∧ n + 4294967296 ≤ m := by omega
  all_goals generalize min (m - n) _ = r at a; rify at a b; constructor <;> linarith

theorem abs_coeff_le (h : ∑ h ∈ range (e + 1), |coeff h g| ≤ 1) (k : ∀ h ≤ e, |coeff h f| ≤ 1) (m) (hm : m ≤ e) : |coeff m (g * f)| ≤ 1 := by
  grw [coeff_mul, Nat.sum_antidiagonal_eq_sum_range_succ_mk, abs_sum_le_sum_abs, ← h]
  --> ⊢ ∑ i ∈ range m.succ, |(coeff (i, m - i).1) g * (coeff (i, m - i).2) f| ≤ ∑ h ∈ range (e + 1), |(coeff h) g|
  refine (sum_le_sum fun _ _ => ?_).trans (sum_le_sum_of_subset_of_nonneg (by simpa) fun _ _ _ => abs_nonneg _); /-> x✝ : x✝¹ ∈ range m.succ  ⊢ |(coeff (x✝¹, m - x✝¹).1) g * (coeff (x✝¹, m - x✝¹).2) f| ≤ |(coeff x✝¹) g| -/ grw [abs_mul, k _ (by dsimp; omega), mul_one]

theorem Rep.step (h : Rep e p g) (k : ∀ j ≤ e, Val e n (Z j) (coeff j f)) (hA : ∀ j ≤ e, A j = yCoef (p + j)) (m) (hm : m ≤ e) :
    Val e (n + 1) (conv A Z m) (coeff m (g * f)) := by
  have h0 := abs_coeff_le h.sum (k · · |>.2.1) m hm
  --> h0 : |(coeff m) (g * f)| ≤ 1
  refine ⟨min_le_right .., h0, ?_⟩
  --> ⊢ |↑(conv A Z m) - 2 ^ 31 - 2 ^ 31 * (coeff m) (g * f)| ≤ (↑(n + 1) * (↑e + 3) + 1) / 2
  rw [conv, yEnd, ← Nat.sub_eq_max_sub, acc_eq, acc_eq]
  --> ⊢ |↑(min ((∑ h ∈ range (m + 1), A h * Z (m - h) / 16 + (67108864 + 288230376151711744 * (m + 2))) / 134217728 - ∑ h ∈ range (m + 1), (A h + Z h)) 4294967296) - 2 ^ 31 - 2 ^ 31 * (coeff m) (g * f)| ≤ (↑(n + 1) * (↑e + 3) + 1) / 2
  refine clamp h0 ?_
  --> ⊢ |↑(… / 134217728) - ↑(∑ h ∈ range (m + 1), (A h + Z h)) - 2 ^ 31 - 2 ^ 31 * (coeff m) (g * f)| ≤ (↑(n + 1) * (↑e + 3) + 1) / 2
  have a (j) (hj : j ∈ range (m + 1)) : |(A j * Z (m - j) / 16 : ℕ) / 2 ^ 27 - A j - Z (m - j) + 2 ^ 31 - 2 ^ 31 * (coeff j g * coeff (m - j) f)| ≤
      0.541 + (n * (e + 3) + 1) / 2 * |coeff j g| := by
    replace hj := (mem_range_succ_iff.1 hj).trans hm
    --> hj : j ≤ e
    obtain ⟨a, -, b⟩ := k (m - j) (by omega)
    --> a : Z (m - j) ≤ 4294967296
    --> b : |↑(Z (m - j)) - 2 ^ 31 - 2 ^ 31 * (coeff (m - j)) f| ≤ (↑n * (↑e + 3) + 1) / 2
    replace a := abs_le.1 (norm_mul_le_of_le (α := ℝ) (a₂ := Z (m - j) - 2 ^ 31) (r₂ := 2 ^ 31) (hA j hj ▸ (h.near j hj).2) (abs_le.2 (by norm_num [a])))
    --> a : -(0.54 * 2 ^ 31) ≤ (↑(A j) - 2 ^ 31 - 2 ^ 31 * (coeff j) g) * (↑(Z (m - j)) - 2 ^ 31) ∧ (↑(A j) - 2 ^ 31 - 2 ^ 31 * (coeff j) g) * (↑(Z (m - j)) - 2 ^ 31) ≤ 0.54 * 2 ^ 31
    replace b := abs_le.1 (norm_mul_le_of_le (α := ℝ) b (le_refl |coeff j g|))
    --> b : -((↑n * (↑e + 3) + 1) / 2 * |(coeff j) g|) ≤ (↑(Z (m - j)) - 2 ^ 31 - 2 ^ 31 * (coeff (m - j)) f) * (coeff j) g ∧ (↑(Z (m - j)) - 2 ^ 31 - 2 ^ 31 * (coeff (m - j)) f) * (coeff j) g ≤ (↑n * (↑e + 3) + 1) / 2 * |(coeff j) g|
    have := div_bounds (A j * Z (m - j)) 16
    --> this : ↑(A j * Z (m - j)) / ↑16 - 1 < ↑(A j * Z (m - j) / 16) ∧ ↑(A j * Z (m - j) / 16) ≤ ↑(A j * Z (m - j)) / ↑16
    push_cast [abs_le] at this ⊢; /-> this : ↑(A j) * ↑(Z (m - j)) / 16 - 1 < ↑(A j * Z (m - j) / 16) ∧ ↑(A j * Z (m - j) / 16) ≤ ↑(A j) * ↑(Z (m - j)) / 16  ⊢ -(0.541 + …) ≤ ↑(A j * Z (m - j) / 16) / 2 ^ 27 - ↑(A j) - ↑(Z (m - j)) + 2 ^ 31 - 2 ^ 31 * ((coeff j) g * (coeff (m - j)) f) ∧ ↑(A j * Z (m - j) / 16) / 2 ^ 27 - ↑(A j) - ↑(Z (m - j)) + 2 ^ 31 - 2 ^ 31 * ((coeff j) g * (coeff (m - j)) f) ≤ 0.541 + (↑n * (↑e + 3) + 1) / 2 * |(coeff j) g| -/ constructor <;> linarith
  replace a := abs_le.1 ((abs_sum_le_sum_abs ..).trans (sum_le_sum a))
  --> a : -∑ i ∈ range (m + 1), (0.541 + (↑n * (↑e + 3) + 1) / 2 * |(coeff i) g|) ≤ ∑ i ∈ range (m + 1), (↑(A i * Z (m - i) / 16) / 2 ^ 27 - ↑(A i) - ↑(Z (m - i)) + 2 ^ 31 - 2 ^ 31 * ((coeff i) g * (coeff (m - i)) f)) ∧ ∑ i ∈ range (m + 1), (↑(A i * Z (m - i) / 16) / 2 ^ 27 - ↑(A i) - ↑(Z (m - i)) + 2 ^ 31 - 2 ^ 31 * ((coeff i) g * (coeff (m - i)) f)) ≤ ∑ i ∈ range (m + 1), (0.541 + (↑n * (↑e + 3) + 1) / 2 * |(coeff i) g|)
  have b : ∑ j ∈ range (m + 1), |coeff j g| ≤ 1 := le_trans (by gcongr) h.sum
  replace b := mul_le_mul_of_nonneg_left b (a := (n * (e + 3) + 1 : ℝ)) (by positivity)
  --> b : (↑n * (↑e + 3) + 1) * ∑ j ∈ range (m + 1), |(coeff j) g| ≤ (↑n * (↑e + 3) + 1) * 1
  simp only [sum_sub_distrib, sum_add_distrib, ← mul_sum, ← sum_div, ← Nat.cast_sum, sum_const, card_range, nsmul_eq_mul, sum_flip Z] at a ⊢
  --> ⊢ |… - ↑(∑ x ∈ range (m + 1), A x + ∑ x ∈ range (m + 1), Z x) - 2 ^ 31 - 2 ^ 31 * (coeff m) (g * f)| ≤ (↑(n + 1) * (↑e + 3) + 1) / 2
  generalize ∑ j ∈ _, A j * _ / 16 = s, ∑ j ∈ _, A j = u, ∑ j ∈ _, Z j = v at a
  --> s u v : ℕ
  --> a : -(↑(m + 1) * 0.541 + (↑n * (↑e + 3) + 1) / 2 * ∑ i ∈ range (m + 1), |(coeff i) g|) ≤ ↑s / 2 ^ 27 - ↑u - ↑v + ↑(m + 1) * 2 ^ 31 - 2 ^ 31 * ∑ i ∈ range (m + 1), (coeff i) g * (coeff (m - i)) f ∧ ↑s / 2 ^ 27 - ↑u - ↑v + ↑(m + 1) * 2 ^ 31 - 2 ^ 31 * ∑ i ∈ range (m + 1), (coeff i) g * (coeff (m - i)) f ≤ ↑(m + 1) * 0.541 + (↑n * (↑e + 3) + 1) / 2 * ∑ i ∈ range (m + 1), |(coeff i) g|
  --> ⊢ |↑((s + …) / 134217728) - ↑(u + v) - 2 ^ 31 - 2 ^ 31 * (coeff m) (g * f)| ≤ (↑(n + 1) * (↑e + 3) + 1) / 2
  have c := div_bounds (s + (67108864 + 288230376151711744 * (m + 2))) 134217728
  --> c : ↑(s + (67108864 + 288230376151711744 * (m + 2))) / ↑134217728 - 1 < ↑((s + (67108864 + 288230376151711744 * (m + 2))) / 134217728) ∧ ↑((s + (67108864 + 288230376151711744 * (m + 2))) / 134217728) ≤ ↑(s + (67108864 + 288230376151711744 * (m + 2))) / ↑134217728
  have d : e ≤ 11 := Nat.le_of_lt_succ h.1.2
  generalize (_ / 134217728 : ℕ) = w at c
  --> w : ℕ;  c : … < ↑w ∧ ↑w ≤ …
  --> ⊢ |↑w - ↑(u + v) - 2 ^ 31 - 2 ^ 31 * (coeff m) (g * f)| ≤ (↑(n + 1) * (↑e + 3) + 1) / 2
  rify at d hm
  --> d : ↑e ≤ 11;  hm : ↑m ≤ ↑e
  push_cast [abs_le, coeff_mul, Nat.sum_antidiagonal_eq_sum_range_succ_mk] at a c ⊢; constructor <;> linarith

def Steps (e N : ℕ) (F : ℕ → (ℕ → ℕ) → (ℕ → ℕ) → ℕ) : Prop := ∀ n P Z, F n P Z =
  let Y m := let y := conv (fun h => if P 0 < yLimit then yCoefs (P 0 + h) else yCold e (P 0) h) Z m; if e = m ∨ m < e ∧ n ≠ 0 then y else 0
  if n = 0 then (List.range' 0 N).foldr (fun m x => if e = m then Y m else x) 0 else F (n - 1) (fun t => P (min (t + 1) 4)) Y

theorem Steps.val {N F} (hF : Steps e N F) (hN : e < N) (hn : n < 5) (h : ∀ t < n + 1, Rep e (P t) (y t)) (hZ : ∀ h ≤ e, Val e k (Z h) (coeff h f)) :
    Val e (n + 1 + k) (F n P Z) (coeff e ((∏ t ∈ range (n + 1), y t) * f)) := by
  induction n using Nat.strong_induction_on generalizing P y Z k f with | _ n ih
  --> ih : ∀ m < n, ∀ {k : ℕ} {P Z : ℕ → ℕ} {f : ℝ⟦X⟧} {y : ℕ → ℝ⟦X⟧}, m < 5 → (∀ t < m + 1, Rep e (P t) (y t)) → (∀ h ≤ e, Val e k (Z h) ((coeff h) f)) → Val e (m + 1 + k) (F m P Z) ((coeff e) ((∏ t ∈ range (m + 1), y t) * f))
  rw [hF, prod_range_succ', mul_assoc, add_right_comm]; extract_lets Y
  --> Y : ℕ → ℕ
  --> ⊢ Val e (n + k + 1) (if n = 0 then List.foldr (fun m x => if e = m then Y m else x) 0 (List.range' 0 N) else F (n - 1) (fun t => P (min (t + 1) 4)) Y) ((coeff e) ((∏ k ∈ range n, y (k + 1)) * (y 0 * f)))
  have a (m) (a : m ≤ e) (b : e = m ∨ m < e ∧ n ≠ 0) : Val e (k + 1) (Y m) (coeff m (y 0 * f)) := by
    simp only [Y, if_pos b]
    --> ⊢ Val e (k + 1) (conv (fun h => if P 0 < yLimit then yCoefs (P 0 + h) else yCold e (P 0) h) Z m) ((coeff m) (y 0 * f))
    exact (h 0 (by simp)).step hZ (fun j a => by simp +contextual [yCold, a.not_gt, (h 0 (by simp)).near j a]) m a
  clear hF hZ; clear_value Y
  obtain _ | n := n
  --> ih : ∀ m < 0, ∀ {k : ℕ} {P Z : ℕ → ℕ} {f : ℝ⟦X⟧} {y : ℕ → ℝ⟦X⟧}, m < 5 → (∀ t < m + 1, Rep e (P t) (y t)) → (∀ h ≤ e, Val e k (Z h) ((coeff h) f)) → Val e (m + 1 + k) (F m P Z) ((coeff e) ((∏ t ∈ range (m + 1), y t) * f))
  --> hn : 0 < 5;  h : ∀ t < 0 + 1, Rep e (P t) (y t)
  --> a : ∀ m ≤ e, e = m ∨ m < e ∧ 0 ≠ 0 → Val e (k + 1) (Y m) ((coeff m) (y 0 * f))
  --> ⊢ Val e (0 + k + 1) (if 0 = 0 then … else F (0 - 1) (fun t => P (min (t + 1) 4)) Y) ((coeff e) ((∏ k ∈ range 0, y (k + 1)) * (y 0 * f)))
  · rw [if_pos rfl, (fun l => by clear * -; induction l <;> simp +contextual [or_iff_not_imp_left, *] :
      ∀ l : List _, e ∈ l → l.foldr (fun m x => if e = m then Y m else x) 0 = Y e) _ (by simpa), zero_add, prod_range_zero, one_mul]
    --> ⊢ Val e (k + 1) (Y e) ((coeff e) (y 0 * f))
    exact a e le_rfl (.inl rfl)
  --> ih : ∀ m < n + 1, …;  hn : n + 1 < 5;  h : ∀ t < n + 1 + 1, Rep e (P t) (y t)
  --> a : ∀ m ≤ e, e = m ∨ m < e ∧ n + 1 ≠ 0 → Val e (k + 1) (Y m) ((coeff m) (y 0 * f))
  --> ⊢ Val e (n + 1 + k + 1) (if n + 1 = 0 then … else F (n + 1 - 1) (fun t => P (min (t + 1) 4)) Y) ((coeff e) ((∏ k ∈ range (n + 1), y (k + 1)) * (y 0 * f)))
  rw [if_neg n.succ_ne_zero, Nat.add_sub_cancel, add_assoc _ k]
  --> ⊢ Val e (n + 1 + (k + 1)) (F n (fun t => P (min (t + 1) 4)) Y) …
  exact @ih n (by simp) _ (fun t => P (min (t + 1) 4)) _ _ (fun t => y (t + 1)) (by omega) (fun t a => by rw [min_eq_left (by omega)]; exact h _ (by omega)) fun m b => a m b (by omega)
variable [F : H.Num.Facts]

theorem val_tail : Val e 0 (yNone m) (coeff m tail) := by
  have a := (F.out.2.1.2 (lyN - 1 - m) (by have := F.out.1; omega)).1
  --> a : lyW (lyN - 1 - m) ≤ 4294967296
  have b := (by omega : ∀ x, x / 2 * 2 ≤ x ∧ x ≤ x / 2 * 2 + 1) (lyW (lyN - 1 - m))
  --> b : lyW (lyN - 1 - m) / 2 * 2 ≤ lyW (lyN - 1 - m) ∧ lyW (lyN - 1 - m) ≤ lyW (lyN - 1 - m) / 2 * 2 + 1
  rw [Val, yNone, tail, coeff_mk, abs_of_nonneg (wT_nonneg _), wT, abs_le]
  --> ⊢ 2147483648 + lyW (lyN - 1 - m) / 2 ≤ 4294967296 ∧ ↑(lyW (lyN - 1 - m)) / 4294967296 ≤ 1 ∧ -((↑0 * (↑e + 3) + 1) / 2) ≤ ↑(2147483648 + lyW (lyN - 1 - m) / 2) - 2 ^ 31 - 2 ^ 31 * (↑(lyW (lyN - 1 - m)) / 4294967296) ∧ ↑(2147483648 + lyW (lyN - 1 - m) / 2) - 2 ^ 31 - 2 ^ 31 * (↑(lyW (lyN - 1 - m)) / 4294967296) ≤ (↑0 * (↑e + 3) + 1) / 2
  refine ⟨by omega, ?_⟩
  --> ⊢ ↑(lyW (lyN - 1 - m)) / 4294967296 ≤ 1 ∧ -((↑0 * (↑e + 3) + 1) / 2) ≤ ↑(2147483648 + lyW (lyN - 1 - m) / 2) - 2 ^ 31 - 2 ^ 31 * (↑(lyW (lyN - 1 - m)) / 4294967296) ∧ ↑(2147483648 + lyW (lyN - 1 - m) / 2) - 2 ^ 31 - 2 ^ 31 * (↑(lyW (lyN - 1 - m)) / 4294967296) ≤ (↑0 * (↑e + 3) + 1) / 2
  generalize lyW _ / 2 = x at b; rify at a b; push_cast; /-> x : ℕ;  a : ↑(lyW (lyN - 1 - m)) ≤ 4294967296;  b : ↑x * 2 ≤ ↑(lyW (lyN - 1 - m)) ∧ ↑(lyW (lyN - 1 - m)) ≤ ↑x * 2 + 1  ⊢ … ∧ -((0 * (↑e + 3) + 1) / 2) ≤ 2147483648 + ↑x - 2 ^ 31 - … ∧ 2147483648 + ↑x - 2 ^ 31 - … ≤ (0 * (↑e + 3) + 1) / 2 -/ and_intros <;> linarith

theorem val_lane (hc : 0 < c ∧ c ≤ 5) (h : ∀ t < c, Rep e (P t) (y t)) (k : ∀ t, c ≤ t → yLimit ≤ P t) :
    Val e c (yLane c e (P 0) (P 1) (P 2) (P 3) (P 4)) (coeff e ((∏ t ∈ range c, y t) * tail)) := by
  rw [yLane]; split <;> rename_i a
  --> a : min (yLive (min (P 0) yLimit / 12)) (min (yLive (min (P 1) yLimit / 12)) (min (yLive (min (P 2) yLimit / 12)) (min (yLive (min (P 3) yLimit / 12)) (min (yLive (min (P 4) yLimit / 12)) 1)))) = 0
  --> ⊢ Val e c 2147483648 ((coeff e) ((∏ t ∈ range c, y t) * tail))
  · obtain ⟨t, a⟩ : ∃ t, yLive (min (P t) yLimit / 12) = 0 := by by_contra! h; /-> h : ∀ (t : ℕ), yLive (min (P t) yLimit / 12) ≠ 0  ⊢ False -/ simp [h] at a
    obtain ⟨b, a⟩ := not_not.1 (mt (if_neg ·) (a.trans_ne zero_ne_one))
    --> b : 12 * (min (P t) yLimit / 12) < yLimit
    obtain ⟨b, d⟩ : t < c ∧ P t < yLimit := by have := k t; have := yLimit.eq_1; clear a; /-> this✝ : c ≤ t → yLimit ≤ P t;  this : yLimit = 48 * yCached -/ omega
    have r := h t b
    --> r : Rep e (P t) (y t)
    rw [min_eq_left d.le, Nat.mul_div_cancel' (Nat.dvd_of_mod_eq_zero r.1.1)] at a
    --> a : yCoefs (P t + 0) = 2147483648 ∧ yCoefs (P t + 1) = 2147483648 ∧ yCoefs (P t + 2) = 2147483648 ∧ yCoefs (P t + 3) = 2147483648 ∧ yCoefs (P t + 4) = 2147483648 ∧ yCoefs (P t + 5) = 2147483648 ∧ yCoefs (P t + 6) = 2147483648 ∧ yCoefs (P t + 7) = 2147483648 ∧ yCoefs (P t + 8) = 2147483648 ∧ yCoefs (P t + 9) = 2147483648 ∧ yCoefs (P t + 10) = 2147483648 ∧ yCoefs (P t + 11) = 2147483648
    have z (s) (a : s ⊆ range c) : ∃ Z : ℕ → ℕ, ∀ m ≤ e, Val e #s (Z m) (coeff m ((∏ t ∈ s, y t) * tail)) := by
      induction s using cons_induction with
      --> a : ∅ ⊆ range c  ⊢ ∃ Z, ∀ m ≤ e, Val e (#∅) (Z m) ((coeff m) ((∏ t ∈ ∅, y t) * tail))
      | empty => exact ⟨yNone, by simp [val_tail]⟩
      | cons t s _ ih =>
        --> a✝¹ : yLive (min (P t✝) yLimit / 12) = 0;  b✝ : 12 * (min (P t✝) yLimit / 12) < yLimit
        --> a✝ : yCoefs (P t✝ + 0) = 2147483648 ∧ yCoefs (P t✝ + 1) = 2147483648 ∧ yCoefs (P t✝ + 2) = 2147483648 ∧ yCoefs (P t✝ + 3) = 2147483648 ∧ yCoefs (P t✝ + 4) = 2147483648 ∧ yCoefs (P t✝ + 5) = 2147483648 ∧ yCoefs (P t✝ + 6) = 2147483648 ∧ yCoefs (P t✝ + 7) = 2147483648 ∧ yCoefs (P t✝ + 8) = 2147483648 ∧ yCoefs (P t✝ + 9) = 2147483648 ∧ yCoefs (P t✝ + 10) = 2147483648 ∧ yCoefs (P t✝ + 11) = 2147483648
        --> b : t✝ < c;  d : P t✝ < yLimit;  r : Rep e (P t✝) (y t✝);  h✝ : t ∉ s
        --> ih : s ⊆ range c → ∃ Z, ∀ m ≤ e, Val e (#s) (Z m) ((coeff m) ((∏ t ∈ s, y t) * tail))
        --> a : cons t s h✝ ⊆ range c
        --> ⊢ ∃ Z, ∀ m ≤ e, Val e (#(cons t s h✝)) (Z m) ((coeff m) ((∏ t ∈ cons t s h✝, y t) * tail))
        rw [cons_subset, mem_range] at a
        --> a : t < c ∧ s ⊆ range c
        rw [card_cons, prod_cons, mul_assoc]; /-> ⊢ ∃ Z, ∀ m ≤ e, Val e (#s + 1) (Z m) ((coeff m) (y t * ((∏ x ∈ s, y x) * tail))) -/ exact (ih a.2).elim fun _ k => ⟨_, (h t a.1).step k fun _ _ => rfl⟩
    obtain ⟨Z, z⟩ := z _ (erase_subset t _)
    --> Z : ℕ → ℕ
    --> z : ∀ m ≤ e, Val e (#((range c).erase t)) (Z m) ((coeff m) ((∏ t ∈ (range c).erase t, y t) * tail))
    replace z := r.step (A := fun _ => 2147483648) z (fun j k => by
      --> j : ℕ;  k : j ≤ e  ⊢ 2147483648 = yCoef (P t + j)
      rw [← (r.near j k).1 d]; replace k := k.trans_lt r.1.2; clear * - a k; interval_cases j <;> simp only [a]) e le_rfl
    --> z : Val e (#((range c).erase t) + 1) (conv (fun x => 2147483648) Z e) ((coeff e) (y t * …))
    rw [← mul_assoc, mul_prod_erase _ _ (mem_range.2 b), card_erase_add_one (mem_range.2 b), card_range, conv, acc_eq, acc_eq,
      sum_congr (g := fun h => 134217728 * Z (e - h)) rfl (by clear * -; omega), ← mul_sum, sum_flip Z, sum_add_distrib, sum_const, card_range, smul_eq_mul] at z
    --> z : Val e c (yEnd (134217728 * ∑ k ∈ range (e + 1), Z k + (67108864 + 288230376151711744 * (e + 2))) ((e + 1) * 2147483648 + ∑ x ∈ range (e + 1), Z x)) ((coeff e) ((∏ x ∈ range c, y x) * tail))
    rwa [show yEnd _ _ = 2147483648 by clear * -; rw [yEnd]; omega] at z
  --> a : ¬min (yLive (min (P 0) yLimit / 12)) (min (yLive (min (P 1) yLimit / 12)) (min (yLive (min (P 2) yLimit / 12)) (min (yLive (min (P 3) yLimit / 12)) (min (yLive (min (P 4) yLimit / 12)) 1)))) = 0
  --> ⊢ Val e c (if c < 2 ∨ yLimit ≤ P 0 ∨ 6 ≤ e then yLong c e (P 0) (P 1) (P 2) (P 3) (P 4) else if e < 4 then yConv4 (c - 2) e (P 1) (P 2) (P 3) (P 4) (P 4) (yOne (P 0 + 0)) (yOne (P 0 + 1)) (yOne (P 0 + 2)) (yOne (P 0 + 3)) else yConv6 (c - 2) e (P 1) (P 2) (P 3) (P 4) (P 4) (yOne (P 0 + 0)) (yOne (P 0 + 1)) (yOne (P 0 + 2)) (yOne (P 0 + 3)) (yOne (P 0 + 4)) (yOne (P 0 + 5))) …
  clear a
  have r := h 0 hc.1
  --> r : Rep e (P 0) (y 0)
  have one {N F} (hF : Steps e N F) (a : e < N ∧ 2 ≤ c ∧ P 0 < yLimit) :
      Val e c (F (c - 2) (fun t => P (min (t + 1) 4)) fun m => yOne (P 0 + m)) (coeff e ((∏ t ∈ range c, y t) * tail)) := by
    obtain ⟨n, rfl⟩ := Nat.exists_eq_add_of_le' a.2.1
    --> n : ℕ;  hc : 0 < n + 2 ∧ n + 2 ≤ 5;  h : ∀ t < n + 2, Rep e (P t) (y t)
    --> k : ∀ (t : ℕ), n + 2 ≤ t → yLimit ≤ P t;  a : e < N ∧ 2 ≤ n + 2 ∧ P 0 < yLimit
    --> ⊢ Val e (n + 2) (F (n + 2 - 2) (fun t => P (min (t + 1) 4)) fun m => yOne (P 0 + m)) ((coeff e) ((∏ t ∈ range (n + 2), y t) * tail))
    rw [prod_range_succ', mul_assoc]
    --> ⊢ Val e (n + 2) … ((coeff e) ((∏ k ∈ range (n + 1), y (k + 1)) * (y 0 * tail)))
    refine hF.val (n := n) (k := 0 + 1) a.1 (by omega) (fun t a => by rw [min_eq_left (by omega)]; exact h _ (by omega)) fun m k => ?_
    --> m : ℕ;  k : m ≤ e  ⊢ Val e (0 + 1) (yOne (P 0 + m)) ((coeff m) (y 0 * tail))
    simpa only [yOne, show (P 0 + m) % 12 = m by have := r.1; omega, Nat.add_sub_cancel, conv, acc_eq] using r.step (fun _ _ => val_tail) (r.near · · |>.1 a.2.2) m k
  have s : (Steps e 4 fun n P Z => yConv4 n e (P 0) (P 1) (P 2) (P 3) (P 4) (Z 0) (Z 1) (Z 2) (Z 3)) ∧
      (Steps e 6 fun n P Z => yConv6 n e (P 0) (P 1) (P 2) (P 3) (P 4) (Z 0) (Z 1) (Z 2) (Z 3) (Z 4) (Z 5)) ∧
      Steps e 12 fun n P Z => yConv12 n e (P 0) (P 1) (P 2) (P 3) (P 4) (Z 0) (Z 1) (Z 2) (Z 3) (Z 4) (Z 5) (Z 6) (Z 7) (Z 8) (Z 9) (Z 10) (Z 11) := by
    refine ⟨fun n P Z => (yConv4.eq_1 ..).trans ?_, fun n P Z => (yConv6.eq_1 ..).trans ?_, fun n P Z => (yConv12.eq_1 ..).trans ?_⟩ <;>
      (unfold conv; obtain ⟨E, h⟩ := @exists_eq' _ yEnd; rw [h]; rfl)
  have := r.1
  --> this : P 0 % 12 = 0 ∧ e < 12
  rw [yLong]; split_ifs
  swap; /-> h✝¹ : c < 2 ∨ yLimit ≤ P 0 ∨ 6 ≤ e;  h✝ : ¬(c < 2 ∨ yLimit ≤ P 0)  ⊢ Val e c (yConv12 (c - 2) e (P 1) (P 2) (P 3) (P 4) (P 4) (yOne (P 0 + 0)) (yOne (P 0 + 1)) (yOne (P 0 + 2)) (yOne (P 0 + 3)) (yOne (P 0 + 4)) (yOne (P 0 + 5)) (yOne (P 0 + 6)) (yOne (P 0 + 7)) (yOne (P 0 + 8)) (yOne (P 0 + 9)) (yOne (P 0 + 10)) (yOne (P 0 + 11))) … -/ exact one s.2.2 (by omega)
  --> h✝¹ : c < 2 ∨ yLimit ≤ P 0 ∨ 6 ≤ e;  h✝ : c < 2 ∨ yLimit ≤ P 0
  --> ⊢ Val e c (yConv12 (c - 1) e (P 0) (P 1) (P 2) (P 3) (P 4) (yNone 0) (yNone 1) (yNone 2) (yNone 3) (yNone 4) (yNone 5) (yNone 6) (yNone 7) (yNone 8) (yNone 9) (yNone 10) (yNone 11)) …
  · simpa only [Nat.sub_add_cancel hc.1, add_zero] using s.2.2.val (n := c - 1) r.1.2 (by omega) (fun t _ => h t (by omega)) fun _ _ => val_tail
  --> h✝¹ : ¬(c < 2 ∨ yLimit ≤ P 0 ∨ 6 ≤ e);  h✝ : e < 4
  --> ⊢ Val e c (yConv4 (c - 2) e (P 1) (P 2) (P 3) (P 4) (P 4) (yOne (P 0 + 0)) (yOne (P 0 + 1)) (yOne (P 0 + 2)) (yOne (P 0 + 3))) …
  exacts [one s.1 (by omega), one s.2.1 (by omega)]

end

end Plan
end

section -- Plan.Place
/-! A plan sums its multigraph over all pairings and positions. -/

namespace Plan

open Finset H Fl Ker Numerics Function

set_option maxHeartbeats 200000

noncomputable section

variable {a b c k l p s v : ℕ} {π q J : ℕ → ℕ} {o : ℕ → Site}

def legs (J : ℕ) : Multiset ℕ := ∑ v ∈ range 8, (J / 32 ^ v % 32) • {v}

theorem map_xLeg (J) : (range (legs J).card).1.map (xLeg J) = legs J := by
  obtain ⟨C, h⟩ : ∃ C : ℕ → ℕ, ∀ n, ∑ v ∈ range n, J / 32 ^ v % 32 = C n := ⟨_, fun _ => rfl⟩
  have h1 (n) : C (n + 1) = C n + J / 32 ^ n % 32 := by rw [← h, sum_range_succ, h]
  have h2 : Monotone C := monotone_nat_of_le_succ (by simp [h1])
  have h3 (i) : xLeg J i = #{v ∈ range 7 | C (v + 1) ≤ i} := by
    simp only [card_filter, ← h, sum_range_succ, sum_range_zero, zero_add, Nat.reducePow, Nat.div_one, xLeg]
  suffices ∀ n ≤ 8, (Multiset.range (C n)).map (xLeg J) = ∑ v ∈ range n, (J / 32 ^ v % 32) • {v} by simp [legs, h, this]
  intro n hn
  --> n : ℕ;  hn : n ≤ 8
  induction n with
  --> hn : 0 ≤ 8  ⊢ Multiset.map (xLeg J) (Multiset.range (C 0)) = ∑ v ∈ range 0, (J / 32 ^ v % 32) • {v}
  | zero => rw [← h]; /-> ⊢ Multiset.map (xLeg J) (Multiset.range (∑ v ∈ range 0, J / 32 ^ v % 32)) = … -/ rfl
  | succ n ih =>
    --> ih : n ≤ 8 → Multiset.map (xLeg J) (Multiset.range (C n)) = ∑ v ∈ range n, (J / 32 ^ v % 32) • {v}
    --> hn : n + 1 ≤ 8
    --> ⊢ Multiset.map (xLeg J) (Multiset.range (C (n + 1))) = ∑ v ∈ range (n + 1), (J / 32 ^ v % 32) • {v}
    rw [h1, Multiset.range_add, Multiset.map_add, ih (by omega), sum_range_succ, Multiset.map_map, Multiset.map_congr (g := fun _ => n) rfl]; /-> ⊢ ∑ v ∈ range n, (J / 32 ^ v % 32) • {v} + Multiset.map (fun x => n) (Multiset.range (J / 32 ^ n % 32)) = ∑ x ∈ range n, (J / 32 ^ x % 32) • {x} + (J / 32 ^ n % 32) • {n} -/ simp [Multiset.nsmul_singleton]
    --> ⊢ ∀ x ∈ Multiset.range (J / 32 ^ n % 32), (xLeg J ∘ fun x => C n + x) x = n
    refine fun i hi => (h3 _).trans ((congrArg _ (ext fun v => ?_)).trans (card_range n))
    --> i : ℕ;  hi : i ∈ Multiset.range (J / 32 ^ n % 32);  v : ℕ
    --> ⊢ v ∈ {v ∈ range 7 | C (v + 1) ≤ (fun x => C n + x) i} ↔ v ∈ range n
    have := @h2 (v + 1) n; have := @h2 (n + 1) (v + 1); have := h1 n; simp at hi ⊢; /-> this✝¹ : v + 1 ≤ n → C (v + 1) ≤ C n;  this✝ : n + 1 ≤ v + 1 → C (n + 1) ≤ C (v + 1);  this : C (n + 1) = C n + J / 32 ^ n % 32;  hi : i < J / 32 ^ n % 32  ⊢ v < 7 ∧ C (v + 1) ≤ C n + i ↔ v < n -/ omega

theorem digit_sub (J u) (h : J / 32 ^ v % 32 ≠ 0) : J / 32 ^ u % 32 = (J - 32 ^ v) / 32 ^ u % 32 + if u = v then 1 else 0 := by
  induction v generalizing J u with (cases u <;> simp only [pow_succ', pow_zero, ← Nat.div_div_eq_div_mul] at h ⊢)
  | zero => first | rw [show (J - 1) / 32 = J / 32 by omega]; rfl | simp; omega
  | succ v ih => first | simpa only [Nat.sub_mul_div, add_left_inj] using ih _ _ h | have := @Nat.div_eq_of_lt (J / 32) (32 ^ v); simp; omega

theorem legs_sub {J} (h : k < (legs J).card) : legs J = xLeg J k ::ₘ legs (J - 32 ^ xLeg J k) := by
  replace h := Multiset.count_ne_zero.2 (map_xLeg J ▸ Multiset.mem_map_of_mem (xLeg J) (mem_range.2 h))
  --> h : Multiset.count (xLeg J k) (legs J) ≠ 0
  simp [legs, Multiset.mem_sum] at h
  --> h : xLeg J k < 8 ∧ ¬J / 32 ^ xLeg J k % 32 = 0
  rw [legs, sum_congr rfl fun u _ => by rw [digit_sub J u h.2]]; /-> ⊢ ∑ u ∈ range 8, ((J - 32 ^ xLeg J k) / 32 ^ u % 32 + if u = xLeg J k then 1 else 0) • {u} = … -/ simp [legs, add_smul, sum_add_distrib, h, ← Multiset.singleton_add, add_comm]

def all (c : ℕ) (q J : ℕ → ℕ) (o : ℕ → Site) : Multiset (ℕ × Site) := ∑ t ∈ range c, (legs (J t)).map fun v => (t, Dia.site (q t) v + o t)

theorem all_eq (q o) (ha : a < c) (h : k < (legs (J a)).card) :
    all c q J o = (a, Dia.site (q a) (xLeg (J a) k) + o a) ::ₘ all c q (update J a (J a - 32 ^ xLeg (J a) k)) o := by
  simp only [all, ← add_sum_erase _ _ (mem_range.2 ha)]
  --> ⊢ Multiset.map (fun v => (a, Dia.site (q a) v + o a)) (legs (J a)) + ∑ t ∈ (range c).erase a, Multiset.map (fun v => (t, Dia.site (q t) v + o t)) (legs (J t)) = … ::ₘ (Multiset.map (fun v => (a, Dia.site (q a) v + o a)) (legs (update J a (J a - 32 ^ xLeg (J a) k) a)) + ∑ t ∈ (range c).erase a, Multiset.map (fun v => (t, Dia.site (q t) v + o t)) (legs (update J a (J a - 32 ^ xLeg (J a) k) t)))
  rw [legs_sub h]; /-> ⊢ Multiset.map … (xLeg (J a) k ::ₘ legs (J a - 32 ^ xLeg (J a) k)) + … = … -/ simpa using sum_congr rfl (by simp +contextual)

theorem lists (q o) (ha : a < c) (h : l ≤ (legs (J a)).card) : let u k := Dia.site (q a) (xLeg (J a) k) + o a
    Lists (all c q J o) a (legs (J a)).card u ∧ ∀ k < l, (a, u k) ∈ all c q J o := by
  refine ⟨fun F => ?_, fun k hk => by simp [all_eq q o ha (hk.trans_le h)]⟩
  --> F : ℕ × Site → ℂ
  --> ⊢ (Multiset.map (fun x => if x.1 = a then F x else 0) (all c q J o)).sum = ∑ k ∈ range (legs (J a)).card, F (a, (fun k => Dia.site (q a) (xLeg (J a) k) + o a) k)
  rw [all, ← Multiset.coe_mapAddMonoidHom, map_sum, Multiset.sum_sum, sum_eq_single_of_mem a (by simpa) (by simp +contextual)]
  --> ⊢ ((Multiset.mapAddMonoidHom fun x => if x.1 = a then F x else 0) (Multiset.map (fun v => (a, Dia.site (q a) v + o a)) (legs (J a)))).sum = …
  nth_rw 1 [← map_xLeg]; simp; /-> ⊢ (Multiset.map (fun x => F (a, Dia.site (q a) (xLeg (J a) x) + o a)) (Multiset.range (legs (J a)).card)).sum = ∑ x ∈ range (legs (J a)).card, F (a, Dia.site (q a) (xLeg (J a) x) + o a) -/ rfl

theorem hasSum_ends {F : (ℕ → Site) → _ → ℂ} {A : _ → ℂ} {φ} (h : ∀ z, HasSum (fun o => A o * F o z) (φ z)) (e J z) :
    HasSum (fun o => A o * Dia.ends p q (F o) e J z) (Dia.ends p q φ e J z) := by
  induction e generalizing J z with simp only [Dia.ends, ← mul_div_assoc, mul_sum, h]
  --> ih : ∀ (J : ℕ → ℕ) (z : ℕ → Site), HasSum (fun o => A o * Dia.ends p q (F o) e J z) (Dia.ends p q φ e J z)
  --> ⊢ (long)
  | succ e ih => exact (hasSum_sum fun _ _ => ih ..).div_const _

def key (p : ℕ) : ℕ := yKey (yClass p)

def Reach (p s : ℕ) (δ : ℕ → Site) : Prop := ∀ a < xC p, ∀ b < xC p, yGroup s p a = yGroup s p b → δ a = δ b

def rule (p : ℕ) (E : Finset (Sym2 ℕ)) : ℂ := yFactor (xC p - 1) p (bits E)

theorem shift_eq (D t) : Dia.shift (xStep (4 * p + s)) o D t = if yMoves p s t = 1 then o t + D else o t := rfl

variable [F : Plan.Top.Facts] (hp : p < xPlans)
include hp

theorem checks (l k) (h : l < 12 ∧ k < 25 := by omega) :
    yPlanOk p (key p) k ≠ 0 ∧ (xC p - 1 ≤ l ∨ yStepOk p l k ≠ 0) ∧ xEnds p ≤ 24 ∧ (xEnds p / 2 ≤ l ∨ 10 ≤ k ∨ yLineOk p l k ≠ 0) := by
  obtain ⟨i, rfl, rfl, rfl⟩ : ∃ i, i / 300 = p ∧ i / 25 % 12 = l ∧ i % 25 = k := ⟨300 * p + 25 * l + k, by omega⟩
  --> ⊢ yPlanOk (i / 300) (key (i / 300)) (i % 25) ≠ 0 ∧ (xC (i / 300) - 1 ≤ i / 25 % 12 ∨ yStepOk (i / 300) (i / 25 % 12) (i % 25) ≠ 0) ∧ xEnds (i / 300) ≤ 24 ∧ (xEnds (i / 300) / 2 ≤ i / 25 % 12 ∨ 10 ≤ i % 25 ∨ yLineOk (i / 300) (i / 25 % 12) (i % 25) ≠ 0)
  exact F.out.2.2.2.2.1 i (by omega)

theorem plan : xC p = cnt (key p) ∧ Valid (key p) ∧ xEnds p % 2 = 0 ∧ yPart (16 * p) = 0 := valid_iff.eq ▸ (flag.1 (checks hp 0 0).1).1

theorem size_le : 0 < xC p ∧ xC p ≤ 5 := (plan hp).1 ▸ ⟨(plan hp).2.1.pos, (plan hp).2.1.le⟩

theorem urns (ha : a < xC p) (hb : b < xC p) : (xUrn (8 * p + b) = 8 * yDeg (key p) b + 2 * yDig (key p) (10 + b) + (if b + 1 = xC p then 1 else 0) ∧
    xUrn (8 * p + b) / 2 < yTop) ∧ (b ≤ a ∨ yGroup (xC p - 1) p a ≠ yGroup (xC p - 1) p b) := by
  have := size_le hp
  --> this : 0 < xC p ∧ xC p ≤ 5
  obtain ⟨k, rfl, rfl⟩ : ∃ k, k / 5 = a ∧ k % 5 = b := ⟨5 * a + b, by omega⟩
  --> ⊢ ((xUrn (8 * p + k % 5) = 8 * yDeg (key p) (k % 5) + 2 * yDig (key p) (10 + k % 5) + if k % 5 + 1 = xC p then 1 else 0) ∧ xUrn (8 * p + k % 5) / 2 < yTop) ∧ (k % 5 ≤ k / 5 ∨ yGroup (xC p - 1) p (k / 5) ≠ yGroup (xC p - 1) p (k % 5))
  exact (flag.1 (checks hp 0 k).1).2.2.resolve_left hb.not_ge

variable [Ker.Num.Facts]

theorem ends_eq (hl : l ≤ xEnds p / 2) (hJ : ∀ t < xC p, (legs (J t)).card = deg (dec (yPart (16 * p + l))) t) (z) :
    yPairings p l * Dia.ends p q (fun z => ∏ k ∈ range (xEnds p / 2), kap' (Dia.line p z o k)) (2 * l) J z =
      wick (dec (yPart (16 * p + l))) (all (xC p) q J o) * ∏ k ∈ Ico l (xEnds p / 2), kap' (Dia.line p z o k) := by
  induction l generalizing J z with
  | zero =>
    --> hl : 0 ≤ xEnds p / 2;  hJ : ∀ t < xC p, (legs (J t)).card = deg (dec (yPart (16 * p + 0))) t
    --> ⊢ ↑(yPairings p 0) * Dia.ends p q … (2 * 0) J z = wick (dec (yPart (16 * p + 0))) (all (xC p) q J o) * ∏ k ∈ Ico 0 (xEnds p / 2), kap' (Dia.line p z o k)
    simp [(plan hp).2.2, dec, yDig, deg] at hJ ⊢
    --> hJ : ∀ t < xC p, legs (J t) = 0
    --> ⊢ ↑(yPairings p 0) * Dia.ends p q … 0 J z = wick 0 (all (xC p) q J o) * ∏ x ∈ range (xEnds p / 2), kap' (Dia.line p z o x)
    simp [all, sum_range, hJ, wick, graphs_eq kap'_neg, yPairings, Dia.ends]
  | succ l ih =>
    --> ih : ∀ {J : ℕ → ℕ}, l ≤ xEnds p / 2 → (∀ t < xC p, (legs (J t)).card = deg (dec (yPart (16 * p + l))) t) → ∀ (z : ℕ → Site), ↑(yPairings p l) * Dia.ends p q (fun z => ∏ k ∈ range (xEnds p / 2), kap' (Dia.line p z o k)) (2 * l) J z = wick (dec (yPart (16 * p + l))) (all (xC p) q J o) * ∏ k ∈ Ico l (xEnds p / 2), kap' (Dia.line p z o k)
    --> hl : l + 1 ≤ xEnds p / 2;  hJ : ∀ t < xC p, (legs (J t)).card = deg (dec (yPart (16 * p + (l + 1)))) t
    --> ⊢ ↑(yPairings p (l + 1)) * Dia.ends p q … (2 * (l + 1)) J z = wick (dec (yPart (16 * p + (l + 1)))) (all (xC p) q J o) * ∏ k ∈ Ico (l + 1) (xEnds p / 2), kap' (Dia.line p z o k)
    have n := And.intro (size_le hp) (checks hp 0 0).2.2.1
    --> n : (0 < xC p ∧ xC p ≤ 5) ∧ xEnds p ≤ 24
    have h (k) (hk : k < 10) := flag.1 (((checks hp l k).2.2.2.resolve_left (by omega)).resolve_left hk.not_ge)
    obtain ⟨⟨ha, hb, e⟩, -, ⟨h0, h1, h2, h3, h4⟩, -⟩ := h 0 (by simp)
    --> ha : xEnd (32 * p + 2 * l) % 8 < xC p;  hb : xEnd (32 * p + (2 * l + 1)) % 8 < xC p
    --> e : xEnd (32 * p + 2 * l) % 8 ≠ xEnd (32 * p + (2 * l + 1)) % 8;  h0 : 8 ≤ xEnd (32 * p + 2 * l)
    --> h1 : 8 ≤ xEnd (32 * p + (2 * l + 1))
    --> h2 : xEnd (32 * p + 2 * l) / 8 ≤ yDeg (yPart (16 * p + (l + 1))) (xEnd (32 * p + 2 * l) % 8)
    --> h3 : xEnd (32 * p + (2 * l + 1)) / 8 ≤ yDeg (yPart (16 * p + (l + 1))) (xEnd (32 * p + (2 * l + 1)) % 8)
    have i := idx _ (ha.trans_le n.1.2) _ (hb.trans_le n.1.2) e
    --> i : yIdx (xEnd (32 * p + 2 * l) % 8) (xEnd (32 * p + (2 * l + 1)) % 8) < 10 ∧ pair (yIdx (xEnd (32 * p + 2 * l) % 8) (xEnd (32 * p + (2 * l + 1)) % 8)) = s(xEnd (32 * p + 2 * l) % 8, xEnd (32 * p + (2 * l + 1)) % 8)
    replace h := (dec.eq_1 _).trans (sum_congr rfl fun k a => congrArg _ (h k (mem_range.1 a)).2.1)
    --> h : dec (yPart (16 * p + (l + 1))) = ∑ k ∈ range 10, fun₀ | pair k => yDig (yPart (16 * p + l)) k + if k = yIdx (xEnd (32 * p + 2 * l) % 8) (xEnd (32 * p + (2 * l + 1)) % 8) then 1 else 0
    simp only [Finsupp.single_add, sum_add_distrib, ← dec.eq_1, apply_ite (Finsupp.single _), Finsupp.single_zero, sum_ite_eq', mem_range, i, if_true] at h
    --> h : dec (yPart (16 * p + (l + 1))) = dec (yPart (16 * p + l)) + fun₀ | s(xEnd (32 * p + 2 * l) % 8, xEnd (32 * p + (2 * l + 1)) % 8) => 1
    rw [yPairings, prod_range_succ, ← yPairings, mul_add 2, mul_one, yWays]
    --> ⊢ ↑(yPairings p l * (↑(yDeg (yPart (16 * p + (l + 1))) (xEnd (32 * p + 2 * l) % 8)) * ↑(yDeg (yPart (16 * p + (l + 1))) (xEnd (32 * p + (2 * l + 1)) % 8)) / ↑(yDig (yPart (16 * p + (l + 1))) (yIdx (xEnd (32 * p + 2 * l) % 8) (xEnd (32 * p + (2 * l + 1)) % 8))))) * Dia.ends p q … (2 * l + 2) J z = …
    simp only [← dec_pair i.1, i, yDeg_eq (ha.trans_le n.1.2), yDeg_eq (hb.trans_le n.1.2), ← hJ _ ha, ← hJ _ hb, Dia.ends] at h2 h3 h4 ⊢
    --> h2 : xEnd (32 * p + 2 * l) / 8 ≤ (legs (J (xEnd (32 * p + 2 * l) % 8))).card
    --> h3 : xEnd (32 * p + (2 * l + 1)) / 8 ≤ (legs (J (xEnd (32 * p + (2 * l + 1)) % 8))).card  ⊢ (long)
    rw [h] at hJ h4 ⊢
    --> hJ : ∀ t < xC p, (legs (J t)).card = deg (dec (yPart (16 * p + l)) + fun₀ | s(xEnd (32 * p + 2 * l) % 8, xEnd (32 * p + (2 * l + 1)) % 8) => 1) t
    --> ⊢ (long)
    replace h0 := And.intro (Nat.div_pos h0 (by simp)).ne' (Nat.div_pos h1 (by simp)).ne'
    --> h0 : xEnd (32 * p + 2 * l) / 8 ≠ 0 ∧ xEnd (32 * p + (2 * l + 1)) / 8 ≠ 0  ⊢ (long)
    have h5 (z) := Dia.line.eq_1 p z o l
    --> h5 : ∀ (z : ℕ → Site), Dia.line p z o l = o (xEnd (32 * p + (2 * l + 1)) % 8) + z (2 * l + 1) - (o (xEnd (32 * p + 2 * l) % 8) + z (2 * l))
    --> ⊢ (long)
    clear h i h1
    have h6 {a b} (hb : b < xC p) (h : deg (dec (yPart (16 * p + l))) a = dec (yPart (16 * p + l)) s(a, b)) (t) (e : t ≠ b) : dec (yPart (16 * p + l)) s(a, t) = 0 := by
      rw [deg, ← add_sum_erase _ _ (mem_range.2 (hb.trans_le n.1.2)), Nat.add_eq_left, sum_eq_zero_iff] at h
      --> h : ∀ i ∈ (range 5).erase b, (dec (yPart (16 * p + l))) s(a, i) = 0
      by_cases k : t < 5; /-> k : t < 5 -/ exacts [h t (by simp [e, k]), by simp [dec_apply, k]]
    generalize dec _ = G, xEnd (32 * p + 2 * l) % 8 = a, xEnd (32 * p + (2 * l + 1)) % 8 = b at *
    --> G : Sym2 ℕ →₀ ℕ;  a b : ℕ
    --> ih : ∀ {J : ℕ → ℕ}, l ≤ xEnds p / 2 → (∀ t < xC p, (legs (J t)).card = deg G t) → ∀ (z : ℕ → Site), … = wick G (all (xC p) q J o) * …
    --> hJ : ∀ t < xC p, (legs (J t)).card = deg (G + fun₀ | s(a, b) => 1) t;  ha : a < xC p;  hb : b < xC p
    --> e : a ≠ b;  h2 : xEnd (32 * p + 2 * l) / 8 ≤ (legs (J a)).card
    --> h3 : xEnd (32 * p + (2 * l + 1)) / 8 ≤ (legs (J b)).card
    --> h4 : xEnd (32 * p + 2 * l) / 8 = (legs (J a)).card ∧ (xEnd (32 * p + (2 * l + 1)) / 8 = (legs (J b)).card ∨ (legs (J b)).card = (G + fun₀ | s(a, b) => 1) s(a, b)) ∨ xEnd (32 * p + (2 * l + 1)) / 8 = (legs (J b)).card ∧ (legs (J a)).card = (G + fun₀ | s(a, b) => 1) s(a, b)
    --> h5 : ∀ (z : ℕ → Site), Dia.line p z o l = o b + z (2 * l + 1) - (o a + z (2 * l))
    --> h6 : ∀ {a b : ℕ}, b < xC p → deg G a = G s(a, b) → ∀ (t : ℕ), t ≠ b → G s(a, t) = 0  ⊢ (long)
    simp only [deg_add e (by omega), Finsupp.add_apply, Finsupp.single_eq_same] at hJ h4 ⊢
    --> hJ : ∀ t < xC p, (legs (J t)).card = (deg G t + if t = b then 1 else 0) + if t = a then 1 else 0
    --> h4 : … ∧ (… ∨ (legs (J b)).card = G s(a, b) + 1) ∨ … ∧ (legs (J a)).card = G s(a, b) + 1  ⊢ (long)
    rw [wick_line e (lists q o ha h2) (lists q o hb h3) h0 h4 (fun k => h6 hb (by simpa [hJ a ha, e] using k)) fun k => h6 ha (by simpa [hJ b hb, e.symm, Sym2.eq_swap] using k)]
    simp only [sum_div, mul_sum, sum_mul]
    refine sum_congr rfl fun j hj => sum_congr rfl fun i hi => ?_
    --> j : ℕ;  hj : j ∈ range (xEnd (32 * p + (2 * l + 1)) / 8);  i : ℕ
    --> hi : i ∈ range (xEnd (32 * p + 2 * l) / 8)  ⊢ (long)
    replace hj := (mem_range.1 hj).trans_le h3
    --> hj : j < (legs (J b)).card  ⊢ (long)
    replace hi : i < (legs (update J b (J b - 32 ^ xLeg (J b) j) a)).card := by simpa [e] using (mem_range.1 hi).trans_le h2
    rw [Complex.ofReal_mul, mul_right_comm, ← mul_div_assoc, ← mul_div_assoc, ih (by omega) fun t ht => ?_, all_eq q o hb hj, all_eq q o ha hi,
      prod_eq_prod_Ico_succ_bot hl, h5, prod_congr (g := (kap' <| Dia.line p z o ·)) rfl fun k a => by rw [mem_Ico] at a; simp (disch := omega) only [Dia.line, update_of_ne]]
    · simp [e, add_comm]; ring
    --> t : ℕ;  ht : t < xC p
    --> ⊢ (legs (update (update J b (J b - 32 ^ xLeg (J b) j)) a (update J b (J b - 32 ^ xLeg (J b) j) a - 32 ^ xLeg (update J b (J b - 32 ^ xLeg (J b) j) a) i) t)).card = deg G t
    replace hi := congrArg Multiset.card (legs_sub hi)
    --> hi : … = (xLeg (update J b (J b - 32 ^ xLeg (J b) j) a) i ::ₘ legs (update J b (J b - 32 ^ xLeg (J b) j) a - 32 ^ xLeg (update J b (J b - 32 ^ xLeg (J b) j) a) i)).card
    replace hj := congrArg Multiset.card (legs_sub hj)
    --> hj : (legs (J b)).card = (xLeg (J b) j ::ₘ legs (J b - 32 ^ xLeg (J b) j)).card
    specialize hJ t ht; rw [Multiset.card_cons] at hi hj; clear * - hi hj hJ e; /-> hJ : (legs (J t)).card = (deg G t + if t = b then 1 else 0) + if t = a then 1 else 0;  hi : … = (legs …).card + 1;  hj : (legs (J b)).card = (legs (J b - 32 ^ xLeg (J b) j)).card + 1 -/ grind only [update_apply]

open Classical in
theorem hasSum_place {T : _ → ℕ} (hT : ∀ δ : ℕ → Site, ∀ a < xC p, ∀ b < xC p, a ≠ b → (T δ / pTwo (yIdx a b) % 2 = 0 ↔ ¬Dia.Near (q a) (q b) (δ b - δ a)))
    (hs : s ≤ xC p - 1) (ho : ∀ t, par (o t) = π t % 2) (z) : HasSum (fun δ => (if Free (xC p) π δ ∧ Reach p s (δ - o) then yFactor s p (T δ) else 0 : ℂ) *
      ∏ l ∈ range (xEnds p / 2), kap' (Dia.line p z δ l) ^ ∑ r ∈ range s, yHas (xStep (4 * p + r)) l) (Dia.place p q z s o) := by
  have n := size_le hp
  --> n : 0 < xC p ∧ xC p ≤ 5
  induction s generalizing o with
  | zero =>
    --> hs : 0 ≤ xC p - 1
    --> ⊢ HasSum (fun δ => (if Free (xC p) π δ ∧ Reach p 0 (δ - o) then ↑(yFactor 0 p (T δ)) else 0) * ∏ l ∈ range (xEnds p / 2), kap' (Dia.line p z δ l) ^ ∑ r ∈ range 0, yHas (xStep (4 * p + r)) l) (Dia.place p q z 0 o)
    refine (hasSum_ite_eq (fun t => if t < xC p then o t - o 0 else 0) 1).congr_fun fun δ => ?_
    --> δ : ℕ → Site  ⊢ … = if δ = fun t => if t < xC p then o t - o 0 else 0 then 1 else 0
    rw [yFactor, if_pos rfl, prod_eq_one (by simp), mul_one]
    --> ⊢ (if Free (xC p) π δ ∧ Reach p 0 (δ - o) then ↑1 else 0) = …
    refine if_congr ⟨fun ⟨h, k⟩ => funext fun t => ?_, by simp +contextual [Free, Reach, par_sub, ho, -not_lt]⟩ rfl rfl
    --> x✝ : Free (xC p) π δ ∧ Reach p 0 (δ - o);  h : Free (xC p) π δ;  k : Reach p 0 (δ - o);  t : ℕ
    --> ⊢ δ t = if t < xC p then o t - o 0 else 0
    split
    --> h✝ : t < xC p  ⊢ δ t = o t - o 0
    · have : δ t - o t = δ 0 - o 0 := k t ‹_› 0 n.1 (by simp [yGroup]); linear_combination this + h.1
    --> h✝ : ¬t < xC p  ⊢ δ t = 0
    · exact h.2.2 t ‹_›
  | succ s ih =>
    --> ih : ∀ {o : ℕ → Site}, s ≤ xC p - 1 → (∀ (t : ℕ), par (o t) = π t % 2) → HasSum (fun δ => (if Free (xC p) π δ ∧ Reach p s (δ - o) then ↑(yFactor s p (T δ)) else 0) * ∏ l ∈ range (xEnds p / 2), kap' (Dia.line p z δ l) ^ ∑ r ∈ range s, yHas (xStep (4 * p + r)) l) (Dia.place p q z s o)
    --> hs : s + 1 ≤ xC p - 1
    --> ⊢ HasSum (fun δ => (if Free (xC p) π δ ∧ Reach p (s + 1) (δ - o) then ↑(yFactor (s + 1) p (T δ)) else 0) * ∏ l ∈ range (xEnds p / 2), kap' (Dia.line p z δ l) ^ ∑ r ∈ range (s + 1), yHas (xStep (4 * p + r)) l) (Dia.place p q z (s + 1) o)
    have h (k) (hk : k < 25) := flag.1 ((checks hp s k).2.1.resolve_left (by omega))
    have e := @shift_eq p s o
    --> e : ∀ (D : Site) (t : ℕ), Dia.shift (xStep (4 * p + s)) o D t = if yMoves p s t = 1 then o t + D else o t
    have h0 (T) := yFactor.eq_1 (s + 1) p T
    simp only [Dia.place, sum_range_succ, pow_add, prod_mul_distrib, Nat.add_sub_cancel, Nat.add_one_ne_zero, if_false] at h0 ⊢
    --> ⊢ HasSum (fun δ => … * ((∏ x ∈ range (xEnds p / 2), kap' (Dia.line p z δ x) ^ ∑ r ∈ range s, yHas (xStep (4 * p + r)) x) * ∏ x ∈ range (xEnds p / 2), kap' (Dia.line p z δ x) ^ yHas (xStep (4 * p + s)) x)) (∑' (D : Site), if par D = 0 then Dia.factor p q (xStep (4 * p + s)) z (Dia.shift (xStep (4 * p + s)) o D) * Dia.place p q z s (Dia.shift (xStep (4 * p + s)) o D) else 0)
    generalize xStep (4 * p + s) = R at h e h0
    --> R : ℕ;  e : ∀ (D : Site) (t : ℕ), Dia.shift R o D t = if yMoves p s t = 1 then o t + D else o t
    --> h0 : ∀ (T : ℕ), yFactor (s + 1) p T = if min (∑ x ∈ range (R / 16 % 16), T / pTwo (yIdx (xPair (16 * p + (R / 4096 % 16 + x)) % 8) (xPair (16 * p + (R / 4096 % 16 + x)) / 8)) % 2) 1 ≠ if R < 2097152 ∨ s + 1 = 1 ∧ R % 16 = 1 then 0 else 1 then 0 else (1 - 2 * ↑(if R < 2097152 ∨ s + 1 = 1 ∧ R % 16 = 1 then 0 else 1)) * yFactor s p T
    --> ⊢ HasSum (fun δ => … * (… * ∏ x ∈ range (xEnds p / 2), kap' (Dia.line p z δ x) ^ yHas R x)) (∑' (D : Site), if par D = 0 then Dia.factor p q R z (Dia.shift R o D) * Dia.place p q z s (Dia.shift R o D) else 0)
    have h1 (k) (hk : k < R / 16 % 16) := flag.1 ((h k (by omega)).2.1.resolve_left hk.not_ge)
    --> h1 : ∀ k < R / 16 % 16, xPair (16 * p + (R / 4096 % 16 + k)) % 8 < xC p ∧ xPair (16 * p + (R / 4096 % 16 + k)) / 8 < xC p ∧ yMoves p s (xPair (16 * p + (R / 4096 % 16 + k)) % 8) = 0 ∧ yMoves p s (xPair (16 * p + (R / 4096 % 16 + k)) / 8) = 1 ∧ yGroup s p (xPair (16 * p + (R / 4096 % 16 + k)) % 8) = yGroup s p (xPair (16 * p + (R / 4096 % 16 + k)) / 8)
    have h2 (k) (hk : k < R % 16) := ((h k (by omega)).2.2.1.resolve_left hk.not_ge).imp_right flag.1
    --> h2 : ∀ k < R % 16, R / 256 % 16 + k < xEnds p / 2 ∧ xEnd (32 * p + 2 * (R / 256 % 16 + k)) % 8 < xC p ∧ xEnd (32 * p + (2 * (R / 256 % 16 + k) + 1)) % 8 < xC p ∧ yMoves p s (xEnd (32 * p + 2 * (R / 256 % 16 + k)) % 8) = 0 ∧ yMoves p s (xEnd (32 * p + (2 * (R / 256 % 16 + k) + 1)) % 8) = 1 ∧ yGroup s p (xEnd (32 * p + 2 * (R / 256 % 16 + k)) % 8) = yGroup s p (xEnd (32 * p + (2 * (R / 256 % 16 + k) + 1)) % 8)
    obtain ⟨n0, -, n1⟩ := (h 0 (by simp)).1
    --> n0 : 0 < R / 16 % 16;  n1 : 2097152 ≤ R ∨ 0 < R % 16
    obtain ⟨g, hg⟩ : ∃ g : _ → ℂ, ∀ δ, g δ = ((if ∃ k < R / 16 % 16, Dia.Hit q δ (xPair (16 * p + (R / 4096 % 16 + k))) then 0 else 1) -
      if R < 2097152 ∨ s + 1 = 1 ∧ R % 16 = 1 then 0 else 1) * ∏ k ∈ range (R % 16), kap' (Dia.line p z δ (R / 256 % 16 + k)) := ⟨_, fun _ => rfl⟩
    --> g : (ℕ → Site) → ℂ
    --> hg : ∀ (δ : ℕ → Site), g δ = ((if ∃ k < R / 16 % 16, Dia.Hit q δ (xPair (16 * p + (R / 4096 % 16 + k))) then 0 else 1) - if R < 2097152 ∨ s + 1 = 1 ∧ R % 16 = 1 then 0 else 1) * ∏ k ∈ range (R % 16), kap' (Dia.line p z δ (R / 256 % 16 + k))
    have h3 (k : 0 < R % 16) (D) : Dia.line p z (Dia.shift R o D) (R / 256 % 16 + 0) = D + Dia.line p z o (R / 256 % 16 + 0) := by
      simp only [Dia.line, e, h2 0 k, if_true, zero_ne_one, if_false]; /-> ⊢ o (xEnd (32 * p + (2 * (R / 256 % 16 + 0) + 1)) % 8) + D + z (2 * (R / 256 % 16 + 0) + 1) - (o (xEnd (32 * p + 2 * (R / 256 % 16 + 0)) % 8) + z (2 * (R / 256 % 16 + 0))) = D + (o (xEnd (32 * p + (2 * (R / 256 % 16 + 0) + 1)) % 8) + z (2 * (R / 256 % 16 + 0) + 1) - (o (xEnd (32 * p + 2 * (R / 256 % 16 + 0)) % 8) + z (2 * (R / 256 % 16 + 0)))) -/ abel
    have h4 (d) : ∀ᶠ D in .cofinite, kap' (D + d) = 0 := (add_left_injective d).tendsto_cofinite.eventually (p := (kap' · = 0)) approx_kap'.fin
    have h5 : ∀ᶠ D in .cofinite, g (Dia.shift R o D) = 0 := by
      by_cases k : 0 < R % 16
      --> k : 0 < R % 16
      · exact (h4 _).mono fun D e => by rw [hg, prod_eq_zero (mem_range.2 k) (by rwa [h3 k]), mul_zero]
      --> k : ¬0 < R % 16
      suffices ∀ᶠ D in .cofinite, ∀ k < R / 16 % 16, ¬Dia.Hit q (Dia.shift R o D) (xPair (16 * p + (R / 4096 % 16 + k))) from
        this.mono fun D e => by rw [hg, if_neg (by simpa), if_neg (by omega), sub_self, zero_mul]
      simp only [Dia.Hit, Dia.Near, not_exists, not_and, ← mem_range, Filter.eventually_all_finset]
      --> ⊢ ∀ i ∈ range (R / 16 % 16), ∀ i_1 ∈ range 8, ∀ i_2 ∈ range 8, ∀ᶠ (x : Site) in Filter.cofinite, Dia.site (q (xPair (16 * p + (R / 4096 % 16 + i)) / 8)) i_2 + (Dia.shift R o x (xPair (16 * p + (R / 4096 % 16 + i)) / 8) - Dia.shift R o x (xPair (16 * p + (R / 4096 % 16 + i)) % 8)) - Dia.site (q (xPair (16 * p + (R / 4096 % 16 + i)) % 8)) i_1 ∉ king
      exact fun k a _ _ _ _ => (Injective.tendsto_cofinite (β := Site) fun _ _ => by simp [e, h1 k (mem_range.1 a)]).eventually (p := (· ∉ king)) king.eventually_cofinite_notMem
    obtain ⟨B, hB⟩ : ∃ B : Finset _, ∀ D ∉ B, g (Dia.shift R o D) = 0 := ⟨Set.Finite.toFinset h5, fun _ => not_imp_comm.1 (Set.Finite.mem_toFinset h5).2⟩
    --> B : Finset Site;  hB : ∀ D ∉ B, g (Dia.shift R o D) = 0
    have h6 (v : _ → ℂ) := hasSum_sum_of_ne_finset_zero (L := .unconditional _) (s := B) (f := fun D => if par D = 0 then g (Dia.shift R o D) * v D else 0) (by simp +contextual [hB])
    --> h6 : ∀ (v : Site → ℂ), HasSum (fun D => if par D = 0 then g (Dia.shift R o D) * v D else 0) (∑ b ∈ B, if par b = 0 then g (Dia.shift R o b) * v b else 0)
    rw [HasSum.tsum_eq (a := ∑ D ∈ B, if par D = 0 then g (Dia.shift R o D) * Dia.place p q z s (Dia.shift R o D) else 0)]
    swap
    --> ⊢ HasSum (fun D => …) (∑ D ∈ B, if par D = 0 then g (Dia.shift R o D) * Dia.place p q z s (Dia.shift R o D) else 0)
    · by_cases k : ¬R < 2097152 ∧ s = 0 ∧ R % 16 = 1
      swap; /-> k : ¬(¬R < 2097152 ∧ s = 0 ∧ R % 16 = 1) -/ · exact (h6 _).congr_fun fun D => by rw [hg, if_congr (or_iff_left_of_imp (by omega)) rfl rfl, Dia.factor]
      --> k : ¬R < 2097152 ∧ s = 0 ∧ R % 16 = 1
      have h7 (d) : HasSum (fun D => if par D = 0 then kap' (D + d) else 0) 0 := by
        refine (summable_of_hasFiniteSupport ((h4 d).mono (q := fun D => _ = 0) (by simp +contextual))).hasSum_iff.2
          (.trans (b := ∑' D, if (par D + par d) % 2 = 0 then kap' D else 0) (((Equiv.subRight d).tsum_eq _).symm.trans (by simp [par_sub])) ?_)
        --> ⊢ (∑' (D : Site), if (par D + par d) % 2 = 0 then kap' D else 0) = 0
        exact self_eq_neg.1 (((Equiv.ofBijective rot (turn_bijective 2)).tsum_eq _).symm.trans (by simp [Equiv.ofBijective, ← tsum_neg, kap'_rot, neg_ite]))
      refine (sub_zero (B.sum _ : ℂ) ▸ (h6 _).sub (h7 (Dia.line p z o (R / 256 % 16 + 0)))).congr_fun fun D => ?_
      --> D : Site
      --> ⊢ (if par D = 0 then … else 0) = (if par D = 0 then … else 0) - if par D = 0 then kap' (D + Dia.line p z o (R / 256 % 16 + 0)) else 0
      simp only [hg, Dia.factor, k, prod_range_one, h3 (by omega), Dia.place, zero_add, and_self, or_true, if_true, if_false]; /-> ⊢ (if par D = 0 then ((if ∃ k < R / 16 % 16, Dia.Hit q (Dia.shift R o D) (xPair (16 * p + (R / 4096 % 16 + k))) then 0 else 1) - 1) * … * 1 else 0) = (if par D = 0 then ((if ∃ k < R / 16 % 16, Dia.Hit q (Dia.shift R o D) (xPair (16 * p + (R / 4096 % 16 + k))) then 0 else 1) - 0) * kap' (D + Dia.line p z o (R / 256 % 16 + 0)) * 1 else 0) - if par D = 0 then kap' (D + Dia.line p z o (R / 256 % 16 + 0)) else 0 -/ split_ifs <;> ring
    --> ⊢ HasSum … (∑ D ∈ B, if par D = 0 then g (Dia.shift R o D) * Dia.place p q z s (Dia.shift R o D) else 0)
    rw [← sum_filter]
    --> ⊢ HasSum … (∑ a ∈ B with par a = 0, g (Dia.shift R o a) * Dia.place p q z s (Dia.shift R o a))
    refine (hasSum_sum fun D (k : D ∈ B.filter (par · = 0)) => (@ih (Dia.shift R o D) (by omega) fun t => by
      --> D : Site;  k : D ∈ {x ∈ B | par x = 0};  t : ℕ  ⊢ par (Dia.shift R o D t) = π t % 2
      rw [e]; split <;> simp [par_add, (mem_filter.1 k).2, ho]).mul_left (g (Dia.shift R o D))).congr_fun fun δ => ?_
    --> δ : ℕ → Site
    --> ⊢ … = ∑ i ∈ B with par i = 0, g (Dia.shift R o i) * ((if Free (xC p) π δ ∧ Reach p s (δ - Dia.shift R o i) then ↑(yFactor s p (T δ)) else 0) * ∏ l ∈ range (xEnds p / 2), kap' (Dia.line p z δ l) ^ ∑ r ∈ range s, yHas (xStep (4 * p + r)) l)
    by_cases hδ : Free (xC p) π δ
    swap; /-> hδ : ¬Free (xC p) π δ -/ · simp [hδ]
    --> hδ : Free (xC p) π δ
    obtain ⟨D, hD, h7⟩ : ∃ D, par D = 0 ∧ ∀ D', Reach p s (δ - Dia.shift R o D') ↔ Reach p (s + 1) (δ - o) ∧ D' = D := by
      replace h (a) (_ : a < xC p) (b) (_ : b < xC p) : yMoves p s a = 0 ∨ yMoves p s b = 0 ∨ yGroup s p a = yGroup s p b := by
        obtain ⟨k, rfl, rfl⟩ : ∃ k, k / 5 = a ∧ k % 5 = b := ⟨5 * a + b, by omega⟩
        --> ⊢ yMoves p s (k / 5) = 0 ∨ yMoves p s (k % 5) = 0 ∨ yGroup s p (k / 5) = yGroup s p (k % 5)
        exact (h k (by omega)).2.2.2
      specialize h1 0 n0
      --> h1 : xPair (16 * p + (R / 4096 % 16 + 0)) % 8 < xC p ∧ xPair (16 * p + (R / 4096 % 16 + 0)) / 8 < xC p ∧ yMoves p s (xPair (16 * p + (R / 4096 % 16 + 0)) % 8) = 0 ∧ yMoves p s (xPair (16 * p + (R / 4096 % 16 + 0)) / 8) = 1 ∧ yGroup s p (xPair (16 * p + (R / 4096 % 16 + 0)) % 8) = yGroup s p (xPair (16 * p + (R / 4096 % 16 + 0)) / 8)
      generalize xPair _ % 8 = a, xPair _ / 8 = b at h1
      --> a b : ℕ;  h1 : a < xC p ∧ b < xC p ∧ yMoves p s a = 0 ∧ yMoves p s b = 1 ∧ yGroup s p a = yGroup s p b
      refine ⟨δ b - o b - (δ a - o a), by simp only [par_sub, hδ.2.1, h1, ho]; omega, fun D => ?_⟩
      --> D : Site  ⊢ Reach p s (δ - Dia.shift R o D) ↔ Reach p (s + 1) (δ - o) ∧ D = δ b - o b - (δ a - o a)
      have m (t) : yMoves p s t < 2 ∧ yGroup (s + 1) p t = 2 * yGroup s p t + yMoves p s t := ⟨Nat.mod_lt _ two_pos, by rw [yGroup]; /-> t : ℕ  ⊢ (if s + 1 = 0 then 0 else 2 * yGroup (s + 1 - 1) p t + yMoves p (s + 1 - 1) t) = 2 * yGroup s p t + yMoves p s t -/ rfl⟩
      replace e (t) : δ t - Dia.shift R o D t = δ t - o t - if yMoves p s t = 1 then D else 0 := by rw [e]; /-> ⊢ (δ t - if yMoves p s t = 1 then o t + D else o t) = δ t - o t - if yMoves p s t = 1 then D else 0 -/ split <;> abel
      simp only [Reach, Pi.sub_apply, e, m]; replace m (t) := (m t).1; clear * - m h h1
      --> m : ∀ (t : ℕ), yMoves p s t < 2
      --> ⊢ (∀ a < xC p, ∀ b < xC p, yGroup s p a = yGroup s p b → (δ a - o a - if yMoves p s a = 1 then D else 0) = δ b - o b - if yMoves p s b = 1 then D else 0) ↔ (∀ a < xC p, ∀ b < xC p, 2 * yGroup s p a + yMoves p s a = 2 * yGroup s p b + yMoves p s b → δ a - o a = δ b - o b) ∧ D = δ b - o b - (δ a - o a)
      refine ⟨fun k => ⟨fun u hu v hv e => ?_, by simp [h1, (sub_eq_iff_eq_add.1 (k a h1.1 b h1.2.1 h1.2.2.2.2))]⟩, fun k u hu v hv e => ?_⟩ <;> have := And.intro (m u) (m v)
      --> k : ∀ a < xC p, ∀ b < xC p, yGroup s p a = yGroup s p b → (δ a - o a - if yMoves p s a = 1 then D else 0) = δ b - o b - if yMoves p s b = 1 then D else 0
      --> u : ℕ;  hu : u < xC p;  v : ℕ;  hv : v < xC p
      --> e : 2 * yGroup s p u + yMoves p s u = 2 * yGroup s p v + yMoves p s v
      --> this : yMoves p s u < 2 ∧ yMoves p s v < 2  ⊢ δ u - o u = δ v - o v
      · simpa [show yMoves p s u = yMoves p s v by omega] using k u hu v hv (by omega)
      --> k : (∀ a < xC p, ∀ b < xC p, 2 * yGroup s p a + yMoves p s a = 2 * yGroup s p b + yMoves p s b → δ a - o a = δ b - o b) ∧ D = δ b - o b - (δ a - o a)
      --> u : ℕ;  hu : u < xC p;  v : ℕ;  hv : v < xC p;  e : yGroup s p u = yGroup s p v
      --> this : yMoves p s u < 2 ∧ yMoves p s v < 2
      --> ⊢ (δ u - o u - if yMoves p s u = 1 then D else 0) = δ v - o v - if yMoves p s v = 1 then D else 0
      by_cases i : yMoves p s u = yMoves p s v
      --> i : yMoves p s u = yMoves p s v
      · rw [i, k.1 u hu v hv (by omega)]
      --> i : ¬yMoves p s u = yMoves p s v
      have j (u) (hu : u < xC p) (e : yGroup s p u = yGroup s p b) : δ u - o u - (if yMoves p s u = 1 then D else 0) = δ a - o a := by
        have := m u; /-> this : yMoves p s u < 2 -/ split <;> [rw [k.1 u hu b h1.2.1 (by omega), k.2]; rw [k.1 u hu a h1.1 (by omega)]] <;> abel
      have := And.intro (h u hu b h1.2.1) (h v hv b h1.2.1)
      --> this : (yMoves p s u = 0 ∨ yMoves p s b = 0 ∨ yGroup s p u = yGroup s p b) ∧ (yMoves p s v = 0 ∨ yMoves p s b = 0 ∨ yGroup s p v = yGroup s p b)
      rw [j u hu, j v hv] <;> omega
    rw [sum_eq_single D (by simp +contextual [h7]) (by simp +contextual [hD, hB])]
    --> ⊢ … = g (Dia.shift R o D) * ((if Free (xC p) π δ ∧ Reach p s (δ - Dia.shift R o D) then ↑(yFactor s p (T δ)) else 0) * …)
    simp only [h7, hδ, true_and, and_true]
    --> ⊢ (if Reach p (s + 1) (δ - o) then ↑(yFactor (s + 1) p (T δ)) else 0) * … = g (Dia.shift R o D) * ((if Reach p (s + 1) (δ - o) then ↑(yFactor s p (T δ)) else 0) * ∏ x ∈ range (xEnds p / 2), kap' (Dia.line p z δ x) ^ ∑ r ∈ range s, yHas (xStep (4 * p + r)) x)
    split; swap; /-> h✝ : ¬Reach p (s + 1) (δ - o)  ⊢ 0 * … = g (Dia.shift R o D) * (0 * …) -/ simp
    --> h✝ : Reach p (s + 1) (δ - o)
    --> ⊢ ↑(yFactor (s + 1) p (T δ)) * … = g (Dia.shift R o D) * (↑(yFactor s p (T δ)) * …)
    have h8 (a b) (k : a < xC p ∧ b < xC p ∧ yMoves p s a = 0 ∧ yMoves p s b = 1 ∧ yGroup s p a = yGroup s p b) : Dia.shift R o D b - Dia.shift R o D a = δ b - δ a := by
      have : δ a - _ = δ b - _ := (h7 D).2 ⟨‹_›, rfl⟩ a k.1 b k.2.1 k.2.2.2.2; /-> this : δ a - Dia.shift R o D a = δ b - Dia.shift R o D b -/ linear_combination this
    rw [hg, prod_congr (s₁ := range (R % 16)) rfl fun k a => by rw [Dia.line, add_sub_add_comm, h8 _ _ (h2 k (mem_range.1 a)).2, ← add_sub_add_comm, ← Dia.line],
      prod_of_injOn (s := range (R % 16)) (t := range (xEnds p / 2)) (g := fun l => kap' (Dia.line p z δ l) ^ yHas R l) (R / 256 % 16 + ·) (by simp)
      (fun k a => mem_range.2 (h2 k (mem_range.1 a)).1) (fun l _ a => by rw [yHas, if_neg fun _ => a ⟨l - R / 256 % 16, by simp; omega⟩, pow_zero]) (by simp +contextual [yHas]), h0]
    generalize hS : ∑ k ∈ range (R / 16 % 16), (_ : ℕ) = S
    --> S : ℕ
    --> hS : ∑ k ∈ range (R / 16 % 16), T δ / pTwo (yIdx (xPair (16 * p + (R / 4096 % 16 + k)) % 8) (xPair (16 * p + (R / 4096 % 16 + k)) / 8)) % 2 = S
    --> ⊢ ↑(if min S 1 ≠ if R < 2097152 ∨ s + 1 = 1 ∧ R % 16 = 1 then 0 else 1 then 0 else (1 - 2 * ↑(if R < 2097152 ∨ s + 1 = 1 ∧ R % 16 = 1 then 0 else 1)) * yFactor s p (T δ)) * … = (((if ∃ k < R / 16 % 16, Dia.Hit q (Dia.shift R o D) (xPair (16 * p + (R / 4096 % 16 + k))) then 0 else 1) - if R < 2097152 ∨ s + 1 = 1 ∧ R % 16 = 1 then 0 else 1) * ∏ j ∈ range (xEnds p / 2), kap' (Dia.line p z δ j) ^ yHas R j) * …
    replace hS : S = 0 ↔ ¬∃ k < R / 16 % 16, Dia.Hit q (Dia.shift R o D) (xPair (16 * p + (R / 4096 % 16 + k))) := by
      simp only [← hS, sum_eq_zero_iff, not_exists, not_and, mem_range]
      --> ⊢ (∀ i < R / 16 % 16, T δ / pTwo (yIdx (xPair (16 * p + (R / 4096 % 16 + i)) % 8) (xPair (16 * p + (R / 4096 % 16 + i)) / 8)) % 2 = 0) ↔ ∀ x < R / 16 % 16, ¬Dia.Hit q (Dia.shift R o D) (xPair (16 * p + (R / 4096 % 16 + x)))
      exact forall₂_congr fun k a => have h := h1 k a; by rw [hT _ _ h.1 _ h.2.1 fun e => by rw [e] at h; omega, Dia.Hit, h8 _ _ h]
    simp only [← not_iff_comm.1 hS.symm]; clear * -
    --> ⊢ … = (((if ¬S = 0 then 0 else 1) - …) * ∏ x ∈ range (xEnds p / 2), kap' (Dia.line p z δ x) ^ yHas R x) * …
    by_cases h : R < 2097152 ∨ s + 1 = 1 ∧ R % 16 = 1 <;> simp only [h] <;> cases S <;> simp <;> ring

theorem hasSum_plan {f : ℕ → Fig} (h : ∀ t < xC p, (∀ u, u ∈ (f t).1 ↔ ∃ v < 8, Dia.site (q t) v = u) ∧ (f t).2 = (legs (J t)).map (Dia.site (q t)) ∧ (legs (J t)).card = yDeg (key p) t) :
    HasSum (geo (xC p) (rule p) (dec (key p)) f π)
      (yPairings p (xEnds p / 2) * Dia.ends p q (fun z => Dia.place p q z (xC p - 1) fun t => ((π t % 2 : ℕ), 0)) (xEnds p) J 0) := by
  have n := And.intro (size_le hp) <| And.intro (checks hp 0 0).2.2.1 (plan hp).2.2.1
  --> n : (0 < xC p ∧ xC p ≤ 5) ∧ xEnds p ≤ 24 ∧ xEnds p % 2 = 0
  have h1 : dec (yPart (16 * p + xEnds p / 2)) = dec (key p) := sum_congr rfl fun k a => have a := mem_range.1 a
    congrArg _ ((flag.1 (checks hp 0 k).1).2.1.resolve_left a.not_ge)
  have h2 (l) (a : l ∈ range (xEnds p / 2)) : ∑ r ∈ range (xC p - 1), yHas (xStep (4 * p + r)) l = 1 := by
    rw [mem_range] at a
    --> a : l < xEnds p / 2
    refine .trans ?_ (flag.1 (((checks hp l 0).2.2.2.resolve_left a.not_ge).resolve_left (by simp))).2.2.2
    --> ⊢ … = (((if 0 < xC p - 1 then yHas (xStep (4 * p + 0)) l else 0) + if 1 < xC p - 1 then yHas (xStep (4 * p + 1)) l else 0) + if 2 < xC p - 1 then yHas (xStep (4 * p + 2)) l else 0) + if 3 < xC p - 1 then yHas (xStep (4 * p + 3)) l else 0
    rw [← sum_ite_of_true (fun _ => mem_range.1) _ fun _ => 0, sum_five _ (by omega) fun _ _ h => if_neg h.not_gt, if_neg (c := 4 < _) (by omega), add_zero]
  refine ((hasSum_ends (p := p) (q := q) (hasSum_place hp (π := π) (q := q) (o := fun t => ((π t % 2 : ℕ), 0)) (T := fun δ => bits (touching figs (fun t => (f t, δ t)) (range (xC p)))) (fun δ a ha b hb e => ?_) le_rfl
    fun t => by simp only [par]; omega) (xEnds p) J 0).mul_left ↑(yPairings p (xEnds p / 2))).congr_fun fun δ => ?_
  --> δ : ℕ → Site;  a : ℕ;  ha : a < xC p;  b : ℕ;  hb : b < xC p;  e : a ≠ b
  --> ⊢ bits (touching figs (fun t => (f t, δ t)) (range (xC p))) / pTwo (yIdx a b) % 2 = 0 ↔ ¬Dia.Near (q a) (q b) (δ b - δ a)
  · have i := idx a (by omega) b (by omega) e
    --> i : yIdx a b < 10 ∧ pair (yIdx a b) = s(a, b)
    simp [pTwo, bits_eq, i, mem_touching, ha, hb, e, Touch, h, Dia.Near, -Prod.exists, sub_add_eq_sub_sub_swap, add_sub_assoc']
  --> δ : ℕ → Site
  --> ⊢ geo (xC p) (rule p) (dec (key p)) f π δ = ↑(yPairings p (xEnds p / 2)) * ((if Free (xC p) π δ ∧ Reach p (xC p - 1) (δ - fun t => (↑(π t % 2), 0)) then ↑(yFactor (xC p - 1) p (bits (touching figs (fun t => (f t, δ t)) (range (xC p))))) else 0) * Dia.ends p q (fun z => ∏ l ∈ range (xEnds p / 2), kap' (Dia.line p z δ l) ^ ∑ r ∈ range (xC p - 1), yHas (xStep (4 * p + r)) l) (xEnds p) J 0)
  simp +contextual only [h2, pow_one]
  --> ⊢ … = ↑(yPairings p (xEnds p / 2)) * (… * Dia.ends p q (fun z => ∏ x ∈ range (xEnds p / 2), kap' (Dia.line p z δ x)) (xEnds p) J 0)
  have := ends_eq hp (q := q) (o := δ) le_rfl (fun t a => by rw [h1, ← yDeg_eq (by omega)]; exact (h t a).2.2) 0
  --> this : ↑(yPairings p (xEnds p / 2)) * Dia.ends p q (fun z => ∏ k ∈ range (xEnds p / 2), kap' (Dia.line p z δ k)) (2 * (xEnds p / 2)) J 0 = wick (dec (yPart (16 * p + xEnds p / 2))) (all (xC p) q J δ) * ∏ k ∈ Ico (xEnds p / 2) (xEnds p / 2), kap' (Dia.line p 0 δ k)
  rw [show 2 * _ = xEnds p by omega, h1, Ico_self, prod_empty, mul_one] at this
  --> this : ↑(yPairings p (xEnds p / 2)) * Dia.ends p q … (xEnds p) J 0 = wick (dec (key p)) (all (xC p) q J δ)
  rw [mul_left_comm, this, ite_zero_mul, geo]
  --> ⊢ (if Free (xC p) π δ then rule p … * wick (dec (key p)) (legsOf figs (fun t => (f t, δ t)) (range (xC p))) else 0) = if Free (xC p) π δ ∧ Reach p (xC p - 1) (δ - fun t => (↑(π t % 2), 0)) then ↑(yFactor (xC p - 1) p (bits (touching figs (fun t => (f t, δ t)) (range (xC p))))) * wick (dec (key p)) (all (xC p) q J δ) else 0
  refine @if_congr _ _ _ (_) (_) _ _ _ _ (iff_self_and.2 fun _ a ha b hb e => ?_) (congrArg (_ * wick _ ·) (sum_congr rfl (by simp +contextual [h, move]))) rfl
  --> x✝ : Free (xC p) π δ;  a : ℕ;  ha : a < xC p;  b : ℕ;  hb : b < xC p
  --> e : yGroup (xC p - 1) p a = yGroup (xC p - 1) p b
  --> ⊢ (δ - fun t => (↑(π t % 2), 0)) a = (δ - fun t => (↑(π t % 2), 0)) b
  rw [show a = b by have := (urns hp ha hb).2; have := (urns hp hb ha).2; /-> this✝ : b ≤ a ∨ yGroup (xC p - 1) p a ≠ yGroup (xC p - 1) p b;  this : a ≤ b ∨ yGroup (xC p - 1) p b ≠ yGroup (xC p - 1) p a -/ omega]

end

end Plan
end

section -- Plan.Tab
/-! What Plan uses of the tables. -/

namespace Plan

open Finset H Numerics Shape PowerSeries

export Tab (leaf)

noncomputable def W (i : Leaf) : H.Weight := Tab.entry (Tab.idx i)

structure Entry (e : ℕ) : Prop where
  mem : shapes.Mem (leaf e)
  mode : (leaf e).mode = 0
  c : (leaf e).c = yClump e
  J : (leaf e).J = sDig (tLegs e)
  ok : (W (leaf e)).Ok shapes (leaf e)
  bar : ∀ n < lyN, sWt (yClump e) * coeff n (W (leaf e)).bar = if yLook e n = 0 then 0 else mass n (yLook e n)
  val : ∀ n < lyN, ∀ α < 2, ∀ ω ≤ (leaf e).η % 2, coeff n ((W (leaf e)).val α ω) = if tLook e n = 0 then 0 else (tFix e α ω n - 2 ^ 61 : ℝ) * 1024 ^ n / 2 ^ tEx e n
  err : (W (leaf e)).err ≤ tErr e / 2 ^ 40
  peak {α ω n} : α < 2 → ω ≤ (leaf e).η % 2 → n < lyN → |coeff n ((W (leaf e)).val α ω)| * pw (tLift (sSize (leaf e).c) n) ≤ coeff n (W (leaf e)).bar

theorem entries [Plan.Opt.Facts] {η j : ℕ} (hj : η ≤ 2 ∧ (j + η) % 2 = 0 ∧ j < 16) :
  Set.BijOn leaf (Ico (tStart (4 * j + η)) (tStart (4 * j + η + 1))) (shapes.tabs η j) ∧ ∀ e ∈ Ico (tStart (4 * j + η)) (tStart (4 * j + η + 1)), Entry e := by
  refine ⟨Tab.bijOn_leaf hj.1 hj.2.1, fun e k => ?_⟩
  --> e : ℕ;  k : e ∈ Ico (tStart (4 * j + η)) (tStart (4 * j + η + 1))
  have h := Tab.ent_of_mem k
  --> h : Tab.ent e (leaf e)
  obtain ⟨-, a, b, c⟩ := Shapes.mem_tabs.1 (h.mem.2 ⟨rfl, rfl⟩)
  --> a : (leaf e).c ∈ shapes.all;  b : (leaf e).J ∈ shapes.spread (leaf e).c (leaf e).j
  --> c : (leaf e).j + (leaf e).η < shapes.capA (leaf e).c ∧ (leaf e).F = 0
  refine ⟨⟨a, Nat.le_of_lt_succ h.le.1, h.le.2.1, ?_, b, fun _ => c, (· rfl |>.elim)⟩, rfl, by rw [Tab.leaf_c, yClump], rfl, ?_, fun n hn => ?_, fun n _ _ _ _ _ => ?_, ?_, ?_⟩
  --> ⊢ (leaf e).j + (leaf e).η < 2 * lyC * lyN
  · have := h.mem.1 ((Tab.bijOn_leaf hj.1 hj.2.1).1 k)
    --> this : (leaf e).η = η ∧ (leaf e).j = j
    grw [← lyN_le.2.2.1, ← Top.Facts.out.1.1.le]; /-> ⊢ (leaf e).j + (leaf e).η < 2 * 2 * 5 -/ omega
  --> ⊢ (W (leaf e)).Ok shapes (leaf e)
  all_goals rw [W, h.eq]
  --> ⊢ (Tab.entry e).Ok shapes (leaf e)
  · exact h.entry_ok
  --> n : ℕ;  hn : n < lyN
  --> ⊢ ↑(sWt (yClump e)) * (coeff n) (Tab.entry e).bar = if yLook e n = 0 then 0 else mass n (yLook e n)
  · rw [yClump, ← Tab.leaf_c, h.bar_eq hn]; simp only [← (h.look hn).1, yLook, tLook]; clear * -; /-> ⊢ (if (if n = 0 ∨ tBar e n = 0 then 0 else 68719476736 * tBar e n + 17592186044416 * tCopies (tKey e % 32768)) ≠ 0 then mass n (68719476736 * tBar e n) else 0) = if (if n = 0 then 0 else 68719476736 * tBar e n) = 0 then 0 else mass n (if n = 0 then 0 else 68719476736 * tBar e n) -/ grind only
  --> n : ℕ;  x✝⁴ : n < lyN;  x✝² : x✝³ < 2;  x✝ : x✝¹ ≤ (leaf e).η % 2
  --> ⊢ (coeff n) ((Tab.entry e).val x✝³ x✝¹) = if tLook e n = 0 then 0 else (↑(tFix e x✝³ x✝¹ n) - 2 ^ 61) * 1024 ^ n / 2 ^ tEx e n
  · rw [Tab.entry_val, coeff_mk, mass, mul_div_assoc, div_eq_mul_inv, ← Prob.pw_octave, mul_comm (2 ^ 44)]; push_cast; /-> ⊢ (if tLook e n = 0 then 0 else (↑(tFix e x✝³ x✝¹ n) - 2 ^ 61) * (1024 ^ n * pw (↑(tEx e n) * 17592186044416))) = if tLook e n = 0 then 0 else (↑(tFix e x✝³ x✝¹ n) - 2 ^ 61) * (1024 ^ n * pw (↑(tEx e n) * 2 ^ 44)) -/ norm_num
  --> ⊢ (Tab.entry e).err ≤ ↑(tErr e) / 2 ^ 40
  · rfl
  --> ⊢ ∀ {α ω n : ℕ}, α < 2 → ω ≤ (leaf e).η % 2 → n < lyN → |(coeff n) ((Tab.entry e).val α ω)| * pw ↑(tLift (sSize (leaf e).c) n) ≤ (coeff n) (Tab.entry e).bar
  · exact h.peak

end Plan
end

section -- Plan.Slot
/-! The plain groups, as a sum over plans and slots. -/

namespace Plan

open Finset H Fl Numerics Shape Complex

set_option maxHeartbeats 200000

attribute [-simp] Tab.leaf_c Tab.leaf_η Tab.leaf_j Tab.leaf_J

noncomputable section

attribute [local simp] Multiset.map_nsmul

variable {b c d p s t x : ℕ} {y z : ℕ → ℕ}

def slots (b : ℕ) : Finset ℕ := Ico (16 * tStart b) (16 * tStart (b + 1))

def box (x : ℕ) : Finset (ℕ → ℕ) := cube (cnt x) fun t => slots (4 * yDeg x t + yDig x (10 + t))

abbrev turned (s : ℕ) : Leaf × ℕ := (leaf (s / 16), s / 2 % 8)

def fig (i : Leaf × ℕ) : Fig := (shapes.leaves.sites i, shapes.leaves.legs i)

def centred (s : ℕ) : Fig := ∑ v ∈ range (sSize (yClump (s / 16))), ({Dia.site (yKind s / 2) v}, sDig (tLegs (s / 16)) v • {Dia.site (yKind s / 2) v})

def value (c : ℕ) (z : ℕ → ℕ) : ℂ := shapes.leaves.Phi ((range c).1.map fun t => (turned (z t), z t % 2))

def term (x : ℕ) (U : Finset (Sym2 ℕ) → ℂ) (z : ℕ → ℕ) : ℂ := value (cnt x) z * tsum (geo (cnt x) U (dec x) (fig <| turned <| z ·) z)

def act (d s : ℕ) : ℕ := 16 * (s / 16) + 2 * (comp (.ofNat 8 (d / 2)) (.ofNat 8 (s / 2))).1 + (s + d) % 2

theorem mem_slots : s ∈ slots b ↔ s / 16 ∈ Ico (tStart b) (tStart (b + 1)) := by simp only [slots, mem_Ico]; /-> ⊢ 16 * tStart b ≤ s ∧ s < 16 * tStart (b + 1) ↔ tStart b ≤ s / 16 ∧ s / 16 < tStart (b + 1) -/ omega

theorem act_eq (d s) : act d s / 16 = s / 16 ∧ act d s / 2 % 8 = comp (.ofNat 8 (d / 2)) (.ofNat 8 (s / 2)) ∧ act d s % 2 = (s + d) % 2 := by rw [act]; /-> ⊢ (16 * (s / 16) + 2 * … + (s + d) % 2) / 16 = s / 16 ∧ (16 * (s / 16) + 2 * ↑(comp (Fin.ofNat 8 (d / 2)) (Fin.ofNat 8 (s / 2))) + (s + d) % 2) / 2 % 8 = ↑(comp (Fin.ofNat 8 (d / 2)) (Fin.ofNat 8 (s / 2))) ∧ (16 * (s / 16) + 2 * ↑(comp (Fin.ofNat 8 (d / 2)) (Fin.ofNat 8 (s / 2))) + (s + d) % 2) % 2 = (s + d) % 2 -/ omega

theorem act_inj (d) : (act d).Injective := fun s t e => by
  --> ⊢ s = t
  have := (by decide +kernel : ∀ a b c, (comp a b).1 = comp a c → b.1 = c) (.ofNat 8 (d / 2)) (.ofNat 8 (s / 2)) (.ofNat 8 (t / 2))
    (by rw [← (act_eq d s).2.1, e, (act_eq d t).2.1])
  --> this : ↑(Fin.ofNat 8 (s / 2)) = ↑(Fin.ofNat 8 (t / 2))
  rw [Fin.val_ofNat, Fin.val_ofNat] at this
  --> this : s / 2 % 8 = t / 2 % 8
  rw [act, act] at e; /-> e : 16 * (s / 16) + 2 * ↑(comp (Fin.ofNat 8 (d / 2)) (Fin.ofNat 8 (s / 2))) + (s + d) % 2 = 16 * (t / 16) + 2 * ↑(comp (Fin.ofNat 8 (d / 2)) (Fin.ofNat 8 (t / 2))) + (t + d) % 2 -/ omega

theorem phase_act {i τ k σ' π ω} (h : shapes.Mem i) (hτ : τ < 8) (h3 : k = 1 ∨ k = 0 ∧ i.η % 2 = 0) (h4 : σ' % 2 = (τ + s / 2 % 8) % 2) :
    I ^ shapes.phase i (s / 2 % 8) ((s % 2 + (π + (d + τ / 2) * 1) % 2) % 2) ((ω + τ / 2 * k) % 2) * ((fig (i, s / 2 % 8)).2.map fun v => sg τ ((par v + (s + t)) % 2)).prod =
      I ^ (shapes.phase i σ' (((s + d) % 2 + π) % 2) ω + 2 * i.η * (τ / 4 + (τ + τ / 2) * ω + τ * (d + π + t))) := by
  have h5 (n) : sg τ (n % 2) = sg τ n := I_congr (Nat.ModEq.add_left _ (by rw [mul_assoc, mul_assoc]; /-> n : ℕ  ⊢ 2 * (τ * (n % 2)) ≡ 2 * (τ * n) [MOD 4] -/ exact ((n.mod_modEq 2).mul_left τ).mul_left' 2))
  simp only [fig, Shapes.leaves, ← Multiset.coe_mapAddMonoidHom, map_sum, Multiset.prod_sum, h5]
  --> ⊢ … * ∏ x ∈ range (shapes.size i.c), ((Multiset.mapAddMonoidHom fun x => sg τ (par x + (s + t))) (i.J x • {turn (s / 2 % 8) (shapes.site i.c x)})).prod = …
  rw [show ∏ v ∈ range _, _ = I ^ (2 * τ * shapes.odd i + (τ / 2 + 2 * τ * (s + t)) * i.j) by
    rw [← (mem_piAntidiag.1 h.J).1, Shapes.odd, mul_sum, mul_sum, ← sum_add_distrib, ← prod_pow_eq_pow_sum]
    --> ⊢ … = ∏ i_1 ∈ range (shapes.size i.c), I ^ (2 * τ * (i.J i_1 * par (shapes.site i.c i_1)) + (τ / 2 + 2 * τ * (s + t)) * i.J i_1)
    exact prod_congr rfl fun _ _ => by simp [Multiset.prod_nsmul, sg]; ring, ← pow_add]
  --> ⊢ I ^ (… + (2 * τ * shapes.odd i + (τ / 2 + 2 * τ * (s + t)) * i.j)) = …
  refine I_congr ((ZMod.natCast_eq_natCast_iff' ..).1 ?_)
  --> ⊢ ↑(shapes.phase i (s / 2 % 8) ((s % 2 + (π + (d + τ / 2) * 1) % 2) % 2) ((ω + τ / 2 * k) % 2) + (2 * τ * shapes.odd i + (τ / 2 + 2 * τ * (s + t)) * i.j)) = ↑(shapes.phase i σ' (((s + d) % 2 + π) % 2) ω + 2 * i.η * (τ / 4 + (τ + τ / 2) * ω + τ * (d + π + t)))
  have m {a b : ℕ} (h : a % 2 = b % 2) : ∃ x : ZMod 4, a = b + 2 * x := (Nat.ModEq.dvd h.symm).elim fun x h => ⟨x, by simpa [sub_eq_iff_eq_add'] using congrArg (Int.cast (R := ZMod 4)) h⟩
  obtain ⟨Q, e⟩ : ∃ Q, ((s + d) % 2 + π) % 2 = Q := ⟨_, rfl⟩
  have h6 := (by decide +kernel : ∀ Q < 2, ∀ τ < 8, (((Q + τ / 2) % 2 : ℕ) : ZMod 4) = Q + (1 + 2 * Q) * (τ / 2 : ℕ) + 2 * (τ / 4 : ℕ)) Q (by omega) τ hτ
  --> h6 : ↑((Q + τ / 2) % 2) = ↑Q + (1 + 2 * ↑Q) * ↑(τ / 2) + 2 * ↑(τ / 4)
  rw [e, show (s % 2 + _) % 2 = (Q + τ / 2) % 2 by omega]
  --> ⊢ ↑(shapes.phase i (s / 2 % 8) ((Q + τ / 2) % 2) ((ω + τ / 2 * k) % 2) + …) = ↑(shapes.phase i σ' Q ω + …)
  obtain ⟨_, a⟩ := m h4
  --> w✝ : ZMod 4;  a : ↑σ' = ↑(τ + s / 2 % 8) + 2 * w✝
  obtain ⟨_, b⟩ := @m Q (s + d + π) (by omega)
  --> a : ↑σ' = ↑(τ + s / 2 % 8) + 2 * w✝¹;  b : ↑Q = ↑(s + d + π) + 2 * w✝
  obtain ⟨_, c⟩ := @m i.η i.j (by have := h.even; clear * - this; /-> this : (i.j + i.η) % 2 = 0  ⊢ i.η % 2 = i.j % 2 -/ omega)
  --> a : ↑σ' = ↑(τ + s / 2 % 8) + 2 * w✝²;  b : ↑Q = ↑(s + d + π) + 2 * w✝¹;  c : ↑i.η = ↑i.j + 2 * w✝
  obtain ⟨_, e⟩ := m (Nat.mod_mod (ω + τ / 2 * k) 2)
  --> a : ↑σ' = ↑(τ + s / 2 % 8) + 2 * w✝³;  b : ↑Q = ↑(s + d + π) + 2 * w✝²;  c : ↑i.η = ↑i.j + 2 * w✝¹
  --> e : ↑((ω + τ / 2 * k) % 2) = ↑(ω + τ / 2 * k) + 2 * w✝
  push_cast [Shapes.phase, h6, a, b, c, e]
  obtain rfl | ⟨rfl, _, h⟩ := h3.imp_right (·.imp_right fun e => @m i.j 0 (by have := h.even; clear * - e this; omega)) <;> [skip; rw [h]] <;>
    (rw [← sub_eq_zero]; push_cast; ring_nf; simp (disch := decide) only [CharP.ofNat_eq_zero' (ZMod 4) 4, mul_zero, add_zero, sub_zero, neg_zero])

variable [F : Plan.Opt.Facts]

theorem Valid.plans (hx : Valid x) : (plans (yPos x / 120)).Nonempty ∧ ∀ p ∈ plans (yPos x / 120), p < xPlans ∧ key p = yKey (yPos x / 120) :=
  (plans_spec (Nat.div_lt_of_lt_mul hx.found.1)).imp nonempty_Ico.2 fun h p a => (h.1 p a).imp_right (congrArg yKey)

theorem Valid.urn (hx : Valid x) (h : t < cnt x) : yDig x (10 + t) ≤ 2 ∧ (yDeg x t + yDig x (10 + t)) % 2 = 0 ∧ yDeg x t < 16 := by
  refine ⟨by grw [← hx.η, ← single_le_sum (by simp) (mem_range.2 h)], (if_pos h).mp (hx.even t (h.trans_le hx.le)), ?_⟩
  --> ⊢ yDeg x t < 16
  obtain ⟨ρ, k⟩ := hx.same
  --> ρ : ℕ ≃ ℕ;  k : Same x (yKey (yPos x / 120)) ρ
  obtain ⟨p, a, e⟩ := Exists.imp hx.plans.2 hx.plans.1
  --> p : ℕ;  a : p < xPlans;  e : key p = yKey (yPos x / 120)
  rw [← e] at k
  --> k : Same x (key p) ρ
  have b : ρ t < xC p := by rwa [(plan a).1, k.c, k.lt]
  have := (urns a b b).1; have := k.legs t h; have := F.i0.out.2.2.2.1.1; /-> this✝¹ : (xUrn (8 * p + ρ t) = 8 * yDeg (key p) (ρ t) + 2 * yDig (key p) (10 + ρ t) + if ρ t + 1 = xC p then 1 else 0) ∧ xUrn (8 * p + ρ t) / 2 < yTop;  this✝ : yDeg (key p) (ρ t) = yDeg x t ∧ yDig (key p) (10 + ρ t) = yDig x (10 + t);  this : yTop ≤ 64 -/ omega

theorem Valid.slot (hx : Valid x) (h : t < cnt x) (hs : s ∈ slots (4 * yDeg x t + yDig x (10 + t))) :
    Entry (s / 16) ∧ (leaf (s / 16)).η = yDig x (10 + t) ∧ (leaf (s / 16)).j = yDeg x t ∧ (leaf (s / 16)).mode = 0 :=
  ⟨(entries (hx.urn h)).2 _ (mem_slots.1 hs), (Shapes.mem_tabs.1 ((entries (hx.urn h)).1.1 (mem_slots.1 hs))).1⟩

theorem Entry.fig (h : Entry (s / 16)) : let w := Dia.site (yKind s / 2); let J := legs (tLegs (s / 16))
    ((∀ u, u ∈ (centred s).1 ↔ ∃ v < 8, w v = u) ∧ (centred s).2 = J.map w ∧ J.card = (leaf (s / 16)).j) ∧
    ∃ o, centred s = Fig.map (turn 0 · + o) (fig (turned s)) ∧ (yKind s + par o + s) % 2 = 0 := by
  have h0 : sCapA (yClump (s / 16)) ≠ 0 := h.c ▸ (h.mem.tab h.mode).1.ne_zero
  have h1 := not_le.1 (mt cap_eq_zero h0)
  --> h1 : yClump (s / 16) < sTabs
  have h2 : yShape (s / 16) = yClump (s / 16) := by have := F.out.1.1; rw [yShape, yInfo]; /-> this : sTabs ≤ 268435456  ⊢ ((∑ v ∈ range (sSize (yClump (s / 16))), sDig (tLegs (s / 16)) v * ((sDig (sX (yClump (s / 16))) v + sDig (sY (yClump (s / 16))) v) % 2)) % 4 + 4 * yClump (s / 16) + 1073741824 * sSize (yClump (s / 16)) + 68719476736 * (tErr (s / 16) / 256 + 1)) / 4 % 268435456 = yClump (s / 16) -/ omega
  have h3 := (size_bounds (mem_range.1 h.mem.c)).1
  --> h3 : 0 < sSize (leaf (s / 16)).c
  have h4 := mem_piAntidiag.1 h.mem.J
  --> h4 : (range (shapes.size (leaf (s / 16)).c)).sum (leaf (s / 16)).J = (leaf (s / 16)).j ∧ ∀ (i : ℕ), (leaf (s / 16)).J i ≠ 0 → i ∈ range (shapes.size (leaf (s / 16)).c)
  obtain ⟨q, e⟩ : ∃ q, 8 * yClump (s / 16) + s / 2 % 8 = q := ⟨_, rfl⟩
  have h5 := yKind.eq_1 s
  --> h5 : yKind s = 2 * (8 * yShape (s / 16) + s / 2 % 8) + (s + yLeft (2 * (8 * yShape (s / 16) + s / 2 % 8)) + yLeft (2 * (8 * yShape (s / 16) + s / 2 % 8) + 1)) % 2
  simp only [h2, e, h.c, h.J, shapes_size, mem_range] at h3 h4 h5
  --> h3 : 0 < sSize (yClump (s / 16))
  --> h4 : ∑ x ∈ range (sSize (yClump (s / 16))), sDig (tLegs (s / 16)) x = (leaf (s / 16)).j ∧ ∀ (i : ℕ), sDig (tLegs (s / 16)) i ≠ 0 → i < sSize (yClump (s / 16))
  --> h5 : yKind s = 2 * q + (s + yLeft (2 * q) + yLeft (2 * q + 1)) % 2
  obtain ⟨a, b, c⟩ : yKind s / 2 = q ∧ q / 8 = yClump (s / 16) ∧ q % 8 = s / 2 % 8 := by omega
  have h6 (v) (hv : v < 8) := (flag.1 (show yFits q v ≠ 0 by
    obtain ⟨u, rfl, k⟩ : ∃ u, u / 8 = v ∧ u % 8 = s / 2 % 8 := ⟨8 * v + s / 2 % 8, by omega⟩
    --> ⊢ yFits q (u / 8) ≠ 0
    rw [← e, ← k]
    --> ⊢ yFits (8 * yClump (s / 16) + u % 8) (u / 8) ≠ 0
    have h : yClump (s / 16) < sTabs * (1 - u / 64) := by rwa [show 1 - u / 64 = 1 by omega, mul_one]
    exact ((F.out.1.2 u (by omega)).2.2 _ (by omega)).2.2.2.resolve_left h.not_ge)).resolve_left (b ▸ h0)
  --> h6 : ∀ v < 8, sSize (q / 8) ≤ 8 ∧ xX q v + yLeft (2 * q) = yTurn q 0 v ∧ xY q v + yLeft (2 * q + 1) = yTurn q 6 v
  have h7 := b ▸ (h6 0 (by simp)).1
  --> h7 : sSize (yClump (s / 16)) ≤ 8
  have h8 (v) (k : v < sSize (yClump (s / 16))) : v < 8 ∧ yPad (sSize (yClump (s / 16))) v = v := by clear * - k h7; rw [yPad]; /-> ⊢ v < 8 ∧ min (if sSize (yClump (s / 16)) ≤ 4 then v % 4 else v) (sSize (yClump (s / 16)) - 1) = v -/ split <;> omega
  replace h6 (v) (hv : v < 8) : Dia.site q v = turn (s / 2 % 8) (shapes.site (yClump (s / 16)) (yPad (sSize (yClump (s / 16))) v)) +
      ((512 - yLeft (2 * q), 512 - yLeft (2 * q + 1)) : Site) := by
    specialize h6 v hv
    --> h6 : sSize (q / 8) ≤ 8 ∧ xX q v + yLeft (2 * q) = yTurn q 0 v ∧ xY q v + yLeft (2 * q + 1) = yTurn q 6 v
    simp only [yTurn, add_zero, b, c, shapes_site, sDig_eq] at h6 ⊢
    --> ⊢ Dia.site q v = turn (s / 2 % 8) (↑(sX (yClump (s / 16)) / 32 ^ yPad (sSize (yClump (s / 16))) v % 32), ↑(sY (yClump (s / 16)) / 32 ^ yPad (sSize (yClump (s / 16))) v % 32)) + …
    generalize sX _ / _ = X, sY _ / _ = Y at h6; clear * - h6
    --> X Y : ℕ
    --> h6 : sSize (yClump (s / 16)) ≤ 8 ∧ xX q v + yLeft (2 * q) = sTurn (s / 2 % 8) (X % 32 + 512) (Y % 32 + 512) ∧ xY q v + yLeft (2 * q + 1) = sTurn (s / 2 % 8 + 6) (X % 32 + 512) (Y % 32 + 512)
    --> ⊢ Dia.site q v = turn (s / 2 % 8) (↑(X % 32), ↑(Y % 32)) + (512 - ↑(yLeft (2 * q)), 512 - ↑(yLeft (2 * q + 1)))
    have := sTurn_eq (X := X % 32 + 512) (Y := Y % 32 + 512) (.ofNat 8 (s / 2)) (by omega)
    --> this : (T (Fin.ofNat 8 (s / 2))) (↑(X % 32 + 512) - 512, ↑(Y % 32 + 512) - 512) = (↑(sTurn (↑(Fin.ofNat 8 (s / 2))) (X % 32 + 512) (Y % 32 + 512)) - 512, ↑(sTurn (↑(Fin.ofNat 8 (s / 2)) + 6) (X % 32 + 512) (Y % 32 + 512)) - 512)
    simp [T] at this; simp [this, Dia.site]; /-> this : turn (s / 2 % 8) (↑X % 32, ↑Y % 32) = (↑(sTurn (s / 2 % 8) (X % 32 + 512) (Y % 32 + 512)) - 512, ↑(sTurn (s / 2 % 8 + 6) (X % 32 + 512) (Y % 32 + 512)) - 512)  ⊢ ↑(xX q v) = ↑(sTurn (s / 2 % 8) (X % 32 + 512) (Y % 32 + 512)) - ↑(yLeft (2 * q)) ∧ ↑(xY q v) = ↑(sTurn (s / 2 % 8 + 6) (X % 32 + 512) (Y % 32 + 512)) - ↑(yLeft (2 * q + 1)) -/ omega
  have h9 : legs (tLegs (s / 16)) = ∑ v ∈ range (sSize (yClump (s / 16))), sDig (tLegs (s / 16)) v • {v} :=
    .symm (sum_subset (range_mono h7) fun v _ a => by rw [not_imp_comm.1 (h4.2 v) (by simpa using a), zero_smul])
  simp only [centred, a, h9]
  refine ⟨⟨fun u => ?_, ?_, by simpa using h4.1⟩, (512 - yLeft (2 * q), 512 - yLeft (2 * q + 1)), ?_, by simp only [par, h5]; clear * -; /-> ⊢ (2 * q + (s + yLeft (2 * q) + yLeft (2 * q + 1)) % 2 + ((512 - ↑(yLeft (2 * q)) + (512 - ↑(yLeft (2 * q + 1)))) % 2).toNat + s) % 2 = 0 -/ omega⟩
  --> u : Site
  --> ⊢ u ∈ (∑ x ∈ range (sSize (yClump (s / 16))), ({Dia.site q x}, sDig (tLegs (s / 16)) x • {Dia.site q x})).1 ↔ ∃ v < 8, Dia.site q v = u
  · simp only [Prod.fst_sum, Multiset.mem_sum, mem_range, Multiset.mem_singleton]
    --> ⊢ (∃ i < sSize (yClump (s / 16)), u = Dia.site q i) ↔ ∃ v < 8, Dia.site q v = u
    refine ⟨.imp fun v k => ⟨(h8 v k.1).1, k.2.symm⟩, fun ⟨v, a, e⟩ => ?_⟩
    --> x✝ : ∃ v < 8, Dia.site q v = u;  v : ℕ;  a : v < 8;  e : Dia.site q v = u
    --> ⊢ ∃ i < sSize (yClump (s / 16)), u = Dia.site q i
    have k : yPad _ v < _ := (min_le_right ..).trans_lt (Nat.sub_one_lt h3.ne')
    --> k : yPad (sSize (yClump (s / 16))) v < sSize (yClump (s / 16))
    exact ⟨_, k, by rw [← e, h6 v a, h6 _ (h8 _ k).1, (h8 _ k).2]⟩
  --> ⊢ (∑ x ∈ range (sSize (yClump (s / 16))), ({Dia.site q x}, sDig (tLegs (s / 16)) x • {Dia.site q x})).2 = Multiset.map (fun x => Dia.site q x) (∑ v ∈ range (sSize (yClump (s / 16))), sDig (tLegs (s / 16)) v • {v})
  · rw [← Multiset.coe_mapAddMonoidHom, map_sum]; /-> ⊢ … = ∑ x ∈ range (sSize (yClump (s / 16))), (Multiset.mapAddMonoidHom fun x => Dia.site q x) (sDig (tLegs (s / 16)) x • {x}) -/ simp [Prod.snd_sum]
  --> ⊢ ∑ x ∈ range (sSize (yClump (s / 16))), ({Dia.site q x}, sDig (tLegs (s / 16)) x • {Dia.site q x}) = (Fig.map fun x => turn 0 x + (512 - ↑(yLeft (2 * q)), 512 - ↑(yLeft (2 * q + 1)))) (Plan.fig (turned s))
  · simp only [Plan.fig, Shapes.leaves, prod_mk_sum, map_sum, h.c]
    --> ⊢ … = ∑ x ∈ range (shapes.size (yClump (s / 16))), … ({turn (s / 2 % 8) (shapes.site (yClump (s / 16)) x)}, (leaf (s / 16)).J x • {turn (s / 2 % 8) (shapes.site (yClump (s / 16)) x)})
    exact sum_congr rfl (by simp +contextual [Fig.map, h.J, h6, h8, show turn 0 = id from rfl])

theorem hasSum_slots (hp : p < xPlans) (hz : z ∈ box (key p))
    (h : ∀ t < xC p, y t ∈ slots (4 * yDeg (key p) t + yDig (key p) (10 + t)) ∧ centred (y t) = centred (z t) ∧ yKind (y t) % 2 = yKind (z t) % 2) :
    let q t := yKind (y t) / 2
    HasSum (geo (cnt (key p)) (rule p) (dec (key p)) (fig <| turned <| z ·) z) (yPairings p (xEnds p / 2) *
      Dia.ends p q (fun z => Dia.place p q z (xC p - 1) fun t => ((yKind (y t) % 2 : ℕ), 0)) (xEnds p) (fun t => tLegs (y t / 16)) 0) := by
  obtain ⟨c, hx, -⟩ := plan hp
  --> c : xC p = cnt (key p);  hx : Valid (key p)
  choose! o a b using fun t a => (hx.slot a ((mem_cube.1 hz).1 t a)).1.fig.2
  --> o : ℕ → Site
  --> a : ∀ t < cnt (key p), centred (z t) = (Fig.map fun x => turn 0 x + o t) (fig (turned (z t)))
  --> b : ∀ t < cnt (key p), (yKind (z t) + par (o t) + z t) % 2 = 0
  obtain ⟨e, k⟩ := geo_congr (U' := rule p) (U := rule p) (G := dec (key p)) (f' := (centred <| y ·)) (π' := (yKind <| y ·)) (π := z) (f := (fig <| turned <| z ·)) (.refl _) 0 0 o hx.pos
    (by simp) (by simp) (fun t k => (h t (c ▸ k)).2.1.trans (a t k)) fun t k => by have := (h t (c ▸ k)).2.2; have := b t k; dsimp; /-> t : ℕ;  k : t < cnt (key p);  this✝ : yKind (y t) % 2 = yKind (z t) % 2;  this : (yKind (z t) + par (o t) + z t) % 2 = 0  ⊢ (yKind (y t) + par (o t) + z t) % 2 = 0 -/ omega
  --> e : Equiv.Perm (ℕ → Site)
  --> k : geo (cnt (key p)) (rule p) (dec (key p)) (fun x => fig (turned (z x))) z = fun o => (∏ t ∈ range (cnt (key p)), (Multiset.map (fun v => sg 0 ((par v + (z t + z 0)) % 2)) (fig (turned (z t))).2).prod) * geo (cnt (key p)) (rule p) (Finsupp.mapDomain (Sym2.map ⇑(Equiv.refl ℕ)) (dec (key p))) (fun x => centred (y x)) (fun x => yKind (y x)) (e o)
  simp only [k]
  simpa [sg, c] using! e.hasSum_iff.2 (hasSum_plan hp (π := (yKind <| y ·)) fun t a => have k := hx.slot (c ▸ a) (h t a).1; k.2.2.1 ▸ k.1.fig.1)

variable (hx : Valid x)
include hx

theorem Valid.value (hz : z ∈ box x) : ∑ t ∈ range (cnt x), (leaf (z t / 16)).η = 2 ∧ value (cnt x) z =
    (∏ t ∈ range (cnt x), sWt (leaf (z t / 16)).c / 8 : ℝ) * ∑ π ∈ range 2, ∑ ω ∈ range ((∑ t ∈ range (cnt x), (leaf (z t / 16)).η % 2) / 2 + 1),
      I ^ (∑ t ∈ range (cnt x), shapes.phase (leaf (z t / 16)) (z t / 2 % 8) ((z t % 2 + π) % 2) ω) *
      zsum wT (∏ t ∈ range (cnt x), shapes.V (leaf (z t / 16)) ((z t / 2 % 8 / 2 + z t % 2 + π) % 2) ((ω + z t % 2 + π) * (leaf (z t / 16)).η % 2)) := by
  have h (t) (a : t ∈ range (cnt x)) := hx.slot (mem_range.1 a) ((mem_cube.1 hz).1 t (mem_range.1 a))
  --> h : ∀ t ∈ range (cnt x), Entry (z t / 16) ∧ (leaf (z t / 16)).η = yDig x (10 + t) ∧ (leaf (z t / 16)).j = yDeg x t ∧ (leaf (z t / 16)).mode = 0
  have e := (sum_congr rfl (h · · |>.2.1)).trans hx.η
  --> e : ∑ x1 ∈ range (cnt x), (leaf (z x1 / 16)).η = 2
  refine ⟨e, .trans (Shapes.Phi_eq ⟨Multiset.forall_mem_map_iff.2 fun t a => ⟨Shapes.mem_all.2 ⟨(h t a).1.mem, Nat.mod_lt _ (by simp)⟩, Nat.mod_lt _ two_pos⟩,
    by rwa [Multiset.map_map]⟩) (by simp only [Shapes.Psi, Multiset.map_map]; rfl)⟩

theorem Valid.term_act {U} (hd : d < 16) (hz : z ∈ box x) (hy : y ∈ box x) (e : ∀ t < cnt x, y t = act d (z t)) : term x U z = term x U y := by
  replace e (t a) := e t a ▸ act_eq d (z t)
  --> e : ∀ t < cnt x, y t / 16 = z t / 16 ∧ y t / 2 % 8 = ↑(comp (Fin.ofNat 8 (d / 2)) (Fin.ofNat 8 (z t / 2))) ∧ y t % 2 = (z t + d) % 2
  generalize Fin.ofNat 8 (d / 2) = τ at e
  --> τ : Fin 8
  --> e : ∀ t < cnt x, y t / 16 = z t / 16 ∧ y t / 2 % 8 = ↑(comp τ (Fin.ofNat 8 (z t / 2))) ∧ y t % 2 = (z t + d) % 2
  obtain ⟨ρ, h⟩ := geo_congr (U' := U) (U := U) (G := Plan.dec x) (f' := (fig <| turned <| y ·)) (π' := y) (π := z) (f := (fig <| turned <| z ·)) (.refl _) τ (d % 2) 0 hx.pos
    (by simp) (by simp) (fun t a => by
      --> t : ℕ;  a : t < cnt x
      --> ⊢ fig (turned (y ((Equiv.refl ℕ) t))) = (Fig.map fun x => turn (↑τ) x + 0 t) (fig (turned (z t)))
      simp only [fig, Shapes.leaves, prod_mk_sum, map_sum, Equiv.refl_apply, e t a]
      simp [Fig.map, Multiset.map_nsmul, fun v => show turn τ (turn (z t / 2 % 8) v) = turn _ v from T_T τ (.ofNat 8 (z t / 2)) v])
    fun t a => by have := (e t a).2.2; dsimp; /-> t : ℕ;  a : t < cnt x;  this : y t % 2 = (z t + d) % 2  ⊢ (y t + z t) % 2 = d % 2 -/ omega
  --> ρ : Equiv.Perm (ℕ → Site)
  --> h : geo (cnt x) U (Plan.dec x) (fun x => fig (turned (z x))) z = fun o => (∏ t ∈ range (cnt x), (Multiset.map (fun v => sg (↑τ) ((par v + (z t + z 0)) % 2)) (fig (turned (z t))).2).prod) * geo (cnt x) U (Finsupp.mapDomain (Sym2.map ⇑(Equiv.refl ℕ)) (Plan.dec x)) (fun x => fig (turned (y x))) y (ρ o)
  rw [term, h, tsum_mul_left, ρ.tsum_eq, ← mul_assoc]
  --> ⊢ (Plan.value (cnt x) z * ∏ t ∈ range (cnt x), (Multiset.map (fun v => sg (↑τ) ((par v + (z t + z 0)) % 2)) (fig (turned (z t))).2).prod) * ∑' (b : ℕ → Site), geo (cnt x) U (Finsupp.mapDomain (Sym2.map ⇑(Equiv.refl ℕ)) (Plan.dec x)) (fun x => fig (turned (y x))) y b = term x U y
  refine congrArg₂ _ ?_ (by simp)
  --> ⊢ Plan.value (cnt x) z * … = Plan.value (cnt x) y
  obtain ⟨h2, h⟩ := hx.value hz
  --> h2 : ∑ t ∈ range (cnt x), (leaf (z t / 16)).η = 2
  --> h : Plan.value (cnt x) z = ↑(∏ t ∈ range (cnt x), ↑(sWt (leaf (z t / 16)).c) / 8) * ∑ π ∈ range 2, ∑ ω ∈ range ((∑ t ∈ range (cnt x), (leaf (z t / 16)).η % 2) / 2 + 1), (I ^ ∑ t ∈ range (cnt x), shapes.phase (leaf (z t / 16)) (z t / 2 % 8) ((z t % 2 + π) % 2) ω) * ↑(zsum wT (∏ t ∈ range (cnt x), shapes.V (leaf (z t / 16)) ((z t / 2 % 8 / 2 + z t % 2 + π) % 2) ((ω + z t % 2 + π) * (leaf (z t / 16)).η % 2)))
  simp +contextual only [h, hx.value hy, fun t a => e t (mem_range.1 a), mul_assoc, sum_mul]
  obtain ⟨k, hk, h3⟩ : ∃ k, (∑ t ∈ range (cnt x), (leaf (z t / 16)).η % 2) / 2 = k ∧ (k = 1 ∨ k = 0 ∧ ∀ t ∈ range (cnt x), (leaf (z t / 16)).η % 2 = 0) := by
    have := (sum_le_sum fun t _ => Nat.mod_le _ 2).trans_eq h2
    --> this : ∑ i ∈ range (cnt x), (leaf (z i / 16)).η % 2 ≤ 2
    have := (sum_nat_mod _ 2 _).symm.trans (congrArg (· % 2) h2)
    --> this : (∑ i ∈ range (cnt x), (leaf (z i / 16)).η % 2) % 2 = 2 % 2
    exact ⟨_, rfl, by rw [← sum_eq_zero_iff]; /-> ⊢ … = 1 ∨ (∑ t ∈ range (cnt x), (leaf (z t / 16)).η % 2) / 2 = 0 ∧ ∑ i ∈ range (cnt x), (leaf (z i / 16)).η % 2 = 0 -/ omega⟩
  have r {n} {f g : _ → ℂ} (b) (hn : n = 1 ∨ n = 0) (h : ∀ i, f ((i + b * n) % 2) = g i) : ∑ i ∈ range (n + 1), f i = ∑ i ∈ range (n + 1), g i := by
    obtain rfl | rfl := hn <;> obtain e | e := b.mod_two_eq_zero_or_one <;> simp [← h, sum_range_succ, Nat.add_mod, e, add_comm]
  rw [hk]
  refine congrArg _ (r (d + τ / 2) (.inl rfl) fun π => r (τ / 2) (h3.imp_right (·.1)) fun ω => ?_)
  --> π ω : ℕ  ⊢ (long)
  rw [mul_comm (ofReal _), ← mul_assoc]
  have h4 : ∀ a b, (comp a b).1 % 2 = (a + b) % 2 ∧ (comp a b).1 / 2 % 2 = (a / 2 + b / 2) % 2 := by decide +kernel
  replace h4 (t) := h4 τ (.ofNat 8 (z t / 2))
  --> h4 : ∀ (t : ℕ), ↑(comp τ (Fin.ofNat 8 (z t / 2))) % 2 = (↑τ + ↑(Fin.ofNat 8 (z t / 2))) % 2 ∧ ↑(comp τ (Fin.ofNat 8 (z t / 2))) / 2 % 2 = (↑τ / 2 + ↑(Fin.ofNat 8 (z t / 2)) / 2) % 2
  --> ⊢ (long)
  simp only [Fin.val_ofNat] at h4
  --> h4 : ∀ (t : ℕ), … = (↑τ + z t / 2 % 8) % 2 ∧ … = (↑τ / 2 + z t / 2 % 8 / 2) % 2  ⊢ (long)
  clear * - h2 h3 h4 hx hz F
  refine congrArg₂ (fun (a : ℂ) b => a * zsum wT b) ?_ (prod_congr rfl fun t a => congrArg₂ _ (by have := h4 t; omega) ?_)
  swap
  --> t : ℕ;  a : t ∈ range (cnt x)
  --> ⊢ ((ω + ↑τ / 2 * k) % 2 + z t % 2 + (π + (d + ↑τ / 2) * 1) % 2) * (leaf (z t / 16)).η % 2 = (ω + (z t + d) % 2 + π) * (leaf (z t / 16)).η % 2
  · obtain rfl | h := h3
    --> ⊢ ((ω + ↑τ / 2 * 1) % 2 + z t % 2 + (π + (d + ↑τ / 2) * 1) % 2) * (leaf (z t / 16)).η % 2 = …
    exacts [Nat.ModEq.mul_right _ (by rw [Nat.ModEq]; omega), by simp [← Nat.mul_mod_mod _ (leaf _).η, h.2 t a, -Nat.mul_mod_mod]]
  --> ⊢ (I ^ ∑ t ∈ range (cnt x), shapes.phase (leaf (z t / 16)) (z t / 2 % 8) ((z t % 2 + (π + (d + ↑τ / 2) * 1) % 2) % 2) ((ω + ↑τ / 2 * k) % 2)) * … = I ^ ∑ x ∈ range (cnt x), shapes.phase (leaf (z x / 16)) (↑(comp τ (Fin.ofNat 8 (z x / 2)))) (((z x + d) % 2 + π) % 2) ω
  refine .trans ?_ (I_congr (Nat.add_mul_mod_self_left _ _ (τ / 4 + (τ + τ / 2) * ω + τ * (d + π + z 0))))
  --> ⊢ … = I ^ (… + 4 * (↑τ / 4 + (↑τ + ↑τ / 2) * ω + ↑τ * (d + π + z 0)))
  nth_rw 1 [show 4 = 2 * _ from congrArg (2 * ·) h2.symm]
  --> ⊢ … = I ^ (… + (2 * ∑ t ∈ range (cnt x), (leaf (z t / 16)).η) * …)
  rw [mul_sum, sum_mul, ← sum_add_distrib, ← prod_pow_eq_pow_sum, ← prod_pow_eq_pow_sum, ← prod_mul_distrib]
  --> ⊢ ∏ x ∈ range (cnt x), I ^ shapes.phase (leaf (z x / 16)) (z x / 2 % 8) ((z x % 2 + (π + (d + ↑τ / 2) * 1) % 2) % 2) ((ω + ↑τ / 2 * k) % 2) * (Multiset.map (fun v => sg (↑τ) ((par v + (z x + z 0)) % 2)) (fig (turned (z x))).2).prod = ∏ i ∈ range (cnt x), I ^ (shapes.phase (leaf (z i / 16)) (↑(comp τ (Fin.ofNat 8 (z i / 2)))) (((z i + d) % 2 + π) % 2) ω + 2 * (leaf (z i / 16)).η * …)
  refine prod_congr rfl fun t a => ?_
  --> t : ℕ;  a : t ∈ range (cnt x)
  --> ⊢ I ^ shapes.phase (leaf (z t / 16)) (z t / 2 % 8) ((z t % 2 + (π + (d + ↑τ / 2) * 1) % 2) % 2) ((ω + ↑τ / 2 * k) % 2) * (Multiset.map (fun v => sg (↑τ) ((par v + (z t + z 0)) % 2)) (fig (turned (z t))).2).prod = I ^ (shapes.phase (leaf (z t / 16)) (↑(comp τ (Fin.ofNat 8 (z t / 2)))) (((z t + d) % 2 + π) % 2) ω + 2 * (leaf (z t / 16)).η * …)
  exact phase_act (hx.slot (mem_range.1 a) ((mem_cube.1 hz).1 t (mem_range.1 a))).1.mem τ.2 (h3.imp_right (·.imp_right (· t a))) (h4 t).1

theorem Valid.sum_act (U) (hd : d < 16) (ht : t < cnt x) (w : ℕ → ℂ) : ∑ z ∈ box x, w (act d (z t)) * term x U z = ∑ z ∈ box x, w (z t) * term x U z := by
  obtain ⟨f, e⟩ : ∃ f : _ → ℕ → ℕ, ∀ (z : ℕ → ℕ) t, f z t = if t < cnt x then act d (z t) else z t := ⟨_, fun _ _ => rfl⟩
  --> f : (ℕ → ℕ) → ℕ → ℕ;  e : ∀ (z : ℕ → ℕ) (t : ℕ), f z t = if t < cnt x then act d (z t) else z t
  have a : Set.MapsTo f (box x) (box x) := fun z h => mem_cube.2 ((mem_cube.1 h).imp (by simp +contextual only [e, if_true, mem_slots, act_eq, implies_true]) (by grind only))
  have b : f.Injective := fun y z h => funext fun t => by have := congrFun h t; rw [e, e] at this; split_ifs at this; /-> ht : t✝ < cnt x;  y z : ℕ → ℕ;  h : f y = f z;  this : act d (y t) = act d (z t)  ⊢ y t = z t -/ exacts [act_inj _ this, this]
  exact sum_nbij f a b.injOn (surjOn_of_injOn_of_card_le f a b.injOn le_rfl) fun z h => by rw [e, if_pos ht, hx.term_act hd h (a h) (by simp +contextual [e])]

theorem Valid.sum_urs : (∀ z ∈ box x, Summable (geo (cnt x) (urs (cnt x) (Plan.dec x)) (Plan.dec x) (fig <| turned <| z ·) z)) ∧
    ∑ z ∈ box x, term x (urs (cnt x) (Plan.dec x)) z = ∑ p ∈ Plan.plans (yPos x / 120), ∑ z ∈ box (key p), term (key p) (rule p) z := by
  classical
  obtain ⟨ρ, h⟩ := hx.same
  --> ρ : ℕ ≃ ℕ;  h : Same x (yKey (yPos x / 120)) ρ
  obtain ⟨⟨p, hy⟩, k⟩ := hx.plans
  --> k : ∀ p ∈ Plan.plans (yPos x / 120), p < xPlans ∧ key p = yKey (yPos x / 120);  p : ℕ
  --> hy : p ∈ Plan.plans (yPos x / 120)
  replace hy := (k p hy).2 ▸ (plan (k p hy).1).2.1
  --> hy : Valid (yKey (yPos x / 120))
  have h1 := (plans_spec (Nat.div_lt_of_lt_mul hx.found.1)).2.2
  --> h1 : ∀ (E : Finset (Sym2 ℕ)), yUrsell 10 (yKey (yPos x / 120)) (bits E) 0 1 2 3 4 = ∑ p ∈ Plan.plans (yPos x / 120), yFactor (cnt (yKey (yPos x / 120)) - 1) p (bits E)
  generalize yKey _ = y, Plan.plans _ = P at h k hy h1
  --> y : ℕ;  P : Finset ℕ;  h : Same x y ρ;  k : ∀ p ∈ P, p < xPlans ∧ key p = y;  hy : Valid y
  --> h1 : ∀ (E : Finset (Sym2 ℕ)), yUrsell 10 y (bits E) 0 1 2 3 4 = ∑ p ∈ P, yFactor (cnt y - 1) p (bits E)
  --> ⊢ … ∧ … = ∑ p ∈ P, …
  have h2 (z : ℕ → ℕ) : z ∈ box x ↔ z ∘ ρ.symm ∈ box y := by
    simp only [box, mem_cube, h.c]; /-> ⊢ ((∀ v < cnt x, z v ∈ slots (4 * yDeg x v + yDig x (10 + v))) ∧ ∀ (v : ℕ), z v ≠ 0 → v < cnt x) ↔ (∀ v < cnt x, (z ∘ ⇑ρ.symm) v ∈ slots (4 * yDeg y v + yDig y (10 + v))) ∧ ∀ (v : ℕ), (z ∘ ⇑ρ.symm) v ≠ 0 → v < cnt x -/ exact and_congr (ρ.forall_congr (by simp +contextual [h.lt, h.legs])) (ρ.forall_congr (by simp [h.lt]))
  suffices ∀ z ∈ box x, HasSum (geo (cnt x) (urs (cnt x) (Plan.dec x)) (Plan.dec x) (fig <| turned <| z ·) z)
      (∑ p ∈ P, tsum (geo (cnt y) (rule p) (Plan.dec y) (fig <| turned <| z <| ρ.symm ·) (z ∘ ρ.symm))) by
    --> this : ∀ z ∈ box x, HasSum (geo (cnt x) (urs (cnt x) (Plan.dec x)) (Plan.dec x) (fun x => fig (turned (z x))) z) (∑ p ∈ P, tsum (geo (cnt y) (rule p) (Plan.dec y) (fun x => fig (turned (z (ρ.symm x)))) (z ∘ ⇑ρ.symm)))
    refine ⟨(this · · |>.summable), ?_⟩
    --> ⊢ ∑ z ∈ box x, term x (urs (cnt x) (Plan.dec x)) z = ∑ p ∈ P, ∑ z ∈ box (key p), term (key p) (rule p) z
    rw [sum_congr (s₁ := P) rfl fun p a => by rw [(k p a).2], sum_comm]
    --> ⊢ ∑ z ∈ box x, term x (urs (cnt x) (Plan.dec x)) z = ∑ y_1 ∈ box y, ∑ x ∈ P, term y (rule x) y_1
    refine sum_equiv (ρ.arrowCongr (.refl _)) h2 fun z a => .trans (congrArg₂ (· * ·) (congrArg shapes.leaves.Phi ?_) (this z a).tsum_eq) (mul_sum ..)
    --> z : ℕ → ℕ;  a : z ∈ box x
    --> ⊢ Multiset.map (fun t => (turned (z t), z t % 2)) (range (cnt x)).val = Multiset.map (fun t => (turned ((ρ.arrowCongr (Equiv.refl ℕ)) z t), (ρ.arrowCongr (Equiv.refl ℕ)) z t % 2)) (range (cnt y)).val
    rw [show range (cnt y) = (range (cnt x)).map ρ from ext (ρ.surjective.forall.2 (by simp [h.c, h.lt]))]; /-> ⊢ … = Multiset.map … (map ρ.toEmbedding (range (cnt x))).val -/ simp
  intro z hz
  --> z : ℕ → ℕ;  hz : z ∈ box x
  obtain ⟨e, h3⟩ := geo_congr (U := urs (cnt x) (Plan.dec x)) (G := Plan.dec x) (f' := (fig <| turned <| z <| ρ.symm ·)) (π' := z ∘ ρ.symm) (π := z) (f := (fig <| turned <| z ·)) ρ 0 0 0 hx.pos
    h.lt (urs_perm h.lt) (by simp [Fig.map, turn, Prod.map]) (by simp [← two_mul])
  --> e : Equiv.Perm (ℕ → Site)
  --> h3 : geo (cnt x) (urs (cnt x) (Plan.dec x)) (Plan.dec x) (fun x => fig (turned (z x))) z = fun o => (∏ t ∈ range (cnt x), (Multiset.map (fun v => sg 0 ((par v + (z t + z 0)) % 2)) (fig (turned (z t))).2).prod) * geo (cnt x) (urs (cnt x) (Finsupp.mapDomain (Sym2.map ⇑ρ) (Plan.dec x))) (Finsupp.mapDomain (Sym2.map ⇑ρ) (Plan.dec x)) (fun x => fig (turned (z (ρ.symm x)))) (z ∘ ⇑ρ.symm) (e o)
  simp [sg, h.dec] at h3
  --> h3 : … = fun o => geo (cnt x) (urs (cnt x) (Plan.dec y)) (Plan.dec y) … (z ∘ ⇑ρ.symm) (e o)
  rw [h3]
  --> ⊢ HasSum (fun o => geo (cnt x) (urs (cnt x) (Plan.dec y)) (Plan.dec y) … (z ∘ ⇑ρ.symm) (e o)) (∑ p ∈ P, tsum (geo (cnt y) (rule p) (Plan.dec y) (fun x => fig (turned (z (ρ.symm x)))) (z ∘ ⇑ρ.symm)))
  refine (e.hasSum_iff (f := geo _ _ _ _ _)).2 (.congr_fun (hasSum_sum fun p a => Summable.hasSum (α := ℂ) ?_) fun o => ?_)
  --> a : p ∈ P
  --> ⊢ Summable (geo (cnt y) (rule p) (Plan.dec y) (fun x => fig (turned (z (ρ.symm x)))) (z ∘ ⇑ρ.symm))
  · obtain ⟨a, rfl⟩ := k p a
    --> a : p < xPlans;  h : Same x (key p) ρ;  k : ∀ p_1 ∈ P, p_1 < xPlans ∧ key p_1 = key p
    --> hy : Valid (key p)
    --> h1 : ∀ (E : Finset (Sym2 ℕ)), yUrsell 10 (key p) (bits E) 0 1 2 3 4 = ∑ p_1 ∈ P, yFactor (cnt (key p) - 1) p_1 (bits E)
    --> h2 : ∀ (z : ℕ → ℕ), z ∈ box x ↔ z ∘ ⇑ρ.symm ∈ box (key p)
    --> h3 : … = fun o => geo (cnt x) (urs (cnt x) (Plan.dec (key p))) (Plan.dec (key p)) … (z ∘ ⇑ρ.symm) (e o)
    --> ⊢ Summable (geo (cnt (key p)) (rule p) (Plan.dec (key p)) (fun x => fig (turned (z (ρ.symm x)))) (z ∘ ⇑ρ.symm))
    exact (hasSum_slots a ((h2 z).1 hz) fun t b => ⟨(mem_cube.1 ((h2 z).1 hz)).1 t ((plan a).1 ▸ b), rfl, rfl⟩).summable
  --> o : ℕ → Site
  --> ⊢ geo (cnt x) (urs (cnt x) (Plan.dec y)) (Plan.dec y) … (z ∘ ⇑ρ.symm) o = ∑ i ∈ P, geo (cnt y) (rule i) (Plan.dec y) … (z ∘ ⇑ρ.symm) o
  simp only [geo, ← h.c, sum_ite_irrel, sum_const_zero, ← sum_mul]
  rw [urs_eq hy (by simp +contextual [mem_touching]), h1, ofReal_sum]
  exact if_congr (by rw [h.c]) (congrArg (· * _) (sum_congr rfl fun p a => by rw [rule, (plan (k p a).1).1, (k p a).2])) rfl

omit hx

theorem sum_wick (hc : c < lyN) {X} (hX : Placed shapes.leaves X c) (u : _ → ℂ) : let J := legsOf shapes.leaves X (range c)
    (∑ x ∈ keys with cnt x = c, if ∀ t < c, (X t).1.1.η = yDig x (10 + t) ∧ (X t).1.1.j = yDeg x t ∧ (X t).1.1.mode = 0 then u (dec x) * wick (dec x) J else 0) =
    if ∑ t ∈ range c, (X t).1.1.η = 2 ∧ ∑ t ∈ range c, (X t).1.1.mode = 0 ∧ ∑ t ∈ range c, (X t).1.1.j < hCut c then ∑ G ∈ (graphs Ker.kap' J).support, u G * wick G J else 0 := by
  intro J
  --> J : Multiset (ℕ × Site)
  --> ⊢ (∑ x ∈ keys with cnt x = c, if ∀ t < c, (X t).1.1.η = yDig x (10 + t) ∧ (X t).1.1.j = yDeg x t ∧ (X t).1.1.mode = 0 then u (dec x) * wick (dec x) J else 0) = if ∑ t ∈ range c, (X t).1.1.η = 2 ∧ ∑ t ∈ range c, (X t).1.1.mode = 0 ∧ ∑ t ∈ range c, (X t).1.1.j < hCut c then ∑ G ∈ MvPolynomial.support (graphs Ker.kap' J), u G * wick G J else 0
  split <;> rename_i h
  swap
  --> h : ¬(∑ t ∈ range c, (X t).1.1.η = 2 ∧ ∑ t ∈ range c, (X t).1.1.mode = 0 ∧ ∑ t ∈ range c, (X t).1.1.j < hCut c)
  --> ⊢ (∑ x ∈ keys with cnt x = c, if ∀ t < c, (X t).1.1.η = yDig x (10 + t) ∧ (X t).1.1.j = yDeg x t ∧ (X t).1.1.mode = 0 then u (dec x) * wick (dec x) J else 0) = 0
  · refine sum_eq_zero fun x a => if_neg fun k => h ?_
    --> x : ℕ;  a : x ∈ {x ∈ keys | cnt x = c}
    --> k : ∀ t < c, (X t).1.1.η = yDig x (10 + t) ∧ (X t).1.1.j = yDeg x t ∧ (X t).1.1.mode = 0
    --> ⊢ ∑ t ∈ range c, (X t).1.1.η = 2 ∧ ∑ t ∈ range c, (X t).1.1.mode = 0 ∧ ∑ t ∈ range c, (X t).1.1.j < hCut c
    obtain ⟨b, rfl⟩ := (mem_filter.1 a).imp_left mem_keys.1
    --> b : Valid x;  hc : cnt x < lyN;  hX : Placed shapes.leaves X (cnt x)
    --> h : ¬(∑ t ∈ range (cnt x), (X t).1.1.η = 2 ∧ ∑ t ∈ range (cnt x), (X t).1.1.mode = 0 ∧ ∑ t ∈ range (cnt x), (X t).1.1.j < hCut (cnt x))
    --> a : x ∈ {x_1 ∈ keys | cnt x_1 = cnt x}
    --> k : ∀ t < cnt x, (X t).1.1.η = yDig x (10 + t) ∧ (X t).1.1.j = yDeg x t ∧ (X t).1.1.mode = 0
    --> ⊢ ∑ t ∈ range (cnt x), (X t).1.1.η = 2 ∧ ∑ t ∈ range (cnt x), (X t).1.1.mode = 0 ∧ ∑ t ∈ range (cnt x), (X t).1.1.j < hCut (cnt x)
    simpa [sum_range, k] using And.intro b.η b.lt
  --> h : ∑ t ∈ range c, (X t).1.1.η = 2 ∧ ∑ t ∈ range c, (X t).1.1.mode = 0 ∧ ∑ t ∈ range c, (X t).1.1.j < hCut c
  --> ⊢ (∑ x ∈ keys with cnt x = c, if ∀ t < c, (X t).1.1.η = yDig x (10 + t) ∧ (X t).1.1.j = yDeg x t ∧ (X t).1.1.mode = 0 then u (dec x) * wick (dec x) J else 0) = ∑ G ∈ MvPolynomial.support (graphs Ker.kap' J), u G * wick G J
  replace hc : c ≤ 5 := not_lt.1 fun k => h.2.2.ne_zero (by have := hc.trans_le lyN_le.2.1; clear * - F k this; /-> k : 5 < c;  this : c < 13  ⊢ hCut c = 0 -/ interval_cases c <;> simp only [F.i0.out.1.2])
  have h1 {G} (h : wick G J ≠ 0) (a) : deg G a = (if a < c then (X a).1.1.j else 0) ∧ _ := (wick_ne (fun _ h => (mem_range.1 (mem_legsOf h)).trans_le hc) h a).imp_left fun e => by
    --> G : Sym2 ℕ →₀ ℕ;  h : wick G J ≠ 0;  a : ℕ
    --> e : deg G a = Multiset.count a (Multiset.map Prod.fst (legsOf shapes.leaves X (range c)))
    --> ⊢ deg G a = if a < c then (X a).1.1.j else 0
    rw [e, ← Multiset.coe_mapAddMonoidHom]; simp only [J, legsOf, map_sum]
    --> ⊢ Multiset.count a (∑ x ∈ range c, (Multiset.mapAddMonoidHom Prod.fst) (Multiset.map (fun x_1 => (x, x_1)) (move (X x).2 (shapes.leaves.legs (X x).1)))) = if a < c then (X a).1.1.j else 0
    simp +contextual [Multiset.count_sum', Multiset.count_replicate, fun h => (Shapes.mem_all.1 (hX.2.1 a h)).1.card_legs]
  --> h1 : ∀ {G : Sym2 ℕ →₀ ℕ}, wick G J ≠ 0 → ∀ (a : ℕ), (deg G a = if a < c then (X a).1.1.j else 0) ∧ ∀ (b : ℕ), G s(a, b) ≠ 0 → a ≠ b ∧ a < 5 ∧ b < 5
  rw [← sum_filter]
  --> ⊢ ∑ a ∈ {x ∈ keys | cnt x = c} with ∀ t < c, (X t).1.1.η = yDig a (10 + t) ∧ (X t).1.1.j = yDeg a t ∧ (X t).1.1.mode = 0, u (dec a) * wick (dec a) J = …
  refine sum_bij_ne_zero (fun x _ _ => dec x) (fun _ _ h => by simpa [wick] using right_ne_zero_of_mul h) (fun x a _ y b _ e => ?_) (fun G a b => ?_) fun _ _ _ => rfl
  --> x : ℕ
  --> a : x ∈ {a ∈ {x ∈ keys | cnt x = c} | ∀ t < c, (X t).1.1.η = yDig a (10 + t) ∧ (X t).1.1.j = yDeg a t ∧ (X t).1.1.mode = 0}
  --> x✝¹ : u (dec x) * wick (dec x) J ≠ 0;  y : ℕ
  --> b : y ∈ {a ∈ {x ∈ keys | cnt x = c} | ∀ t < c, (X t).1.1.η = yDig a (10 + t) ∧ (X t).1.1.j = yDeg a t ∧ (X t).1.1.mode = 0}
  --> x✝ : u (dec y) * wick (dec y) J ≠ 0;  e : dec x = dec y  ⊢ x = y
  · simp only [mem_filter, mem_keys] at a b
    --> a : (Valid x ∧ cnt x = c) ∧ ∀ t < c, (X t).1.1.η = yDig x (10 + t) ∧ (X t).1.1.j = yDeg x t ∧ (X t).1.1.mode = 0
    --> b : (Valid y ∧ cnt y = c) ∧ ∀ t < c, (X t).1.1.η = yDig y (10 + t) ∧ (X t).1.1.j = yDeg y t ∧ (X t).1.1.mode = 0
    obtain ⟨z, h⟩ := digits 16 15 c (yDig y) fun _ => Nat.mod_lt _ (by simp)
    --> z : ℕ;  h : ∀ (y_1 : ℕ), y_1 = z ↔ y_1 / 16 ^ 15 = c ∧ ∀ k < 15, y_1 / 16 ^ k % 16 = yDig y k
    simp only [← yDig_eq, Nat.reducePow, ← cnt.eq_1] at h
    --> h : ∀ (y_1 : ℕ), y_1 = z ↔ cnt y_1 = c ∧ ∀ k < 15, yDig y_1 k = yDig y k
    refine ((h x).2 ⟨a.1.2, fun k _ => ?_⟩).trans ((h y).2 ⟨b.1.2, by simp⟩).symm
    --> k : ℕ;  x✝ : k < 15  ⊢ yDig x k = yDig y k
    obtain k | ⟨t, rfl⟩ := (k.lt_or_ge 10).imp_right Nat.exists_eq_add_of_le
    --> x✝ : k✝ < 15;  k : k✝ < 10  ⊢ yDig x k✝ = yDig y k✝
    · rw [← dec_pair k, e, dec_pair k]
    --> t : ℕ;  x✝ : 10 + t < 15  ⊢ yDig x (10 + t) = yDig y (10 + t)
    have := a.2 t; have := b.2 t; have := a.1.1.zero t; have := b.1.1.zero t; /-> this✝² : t < c → (X t).1.1.η = yDig x (10 + t) ∧ (X t).1.1.j = yDeg x t ∧ (X t).1.1.mode = 0;  this✝¹ : t < c → (X t).1.1.η = yDig y (10 + t) ∧ (X t).1.1.j = yDeg y t ∧ (X t).1.1.mode = 0;  this✝ : t < 5 → cnt x ≤ t → yDeg x t = 0 ∧ yDig x (10 + t) = 0;  this : t < 5 → cnt y ≤ t → yDeg y t = 0 ∧ yDig y (10 + t) = 0 -/ omega
  --> G : Sym2 ℕ →₀ ℕ;  a : G ∈ MvPolynomial.support (graphs Ker.kap' J);  b : u G * wick G J ≠ 0
  --> ⊢ ∃ a, ∃ (_ : a ∈ {a ∈ {x ∈ keys | cnt x = c} | …}) (_ : u (dec a) * wick (dec a) J ≠ 0), dec a = G
  replace h1 := h1 (right_ne_zero_of_mul b)
  --> h1 : ∀ (a : ℕ), (deg G a = if a < c then (X a).1.1.j else 0) ∧ ∀ (b : ℕ), G s(a, b) ≠ 0 → a ≠ b ∧ a < 5 ∧ b < 5
  have h2 (a b) : G s(a, b) ≤ if a < c then (X a).1.1.j else 0 := by
    by_cases e : G s(a, b) = 0; /-> e : G s(a, b) = 0 -/ omega
    --> e : ¬G s(a, b) = 0
    grw [← (h1 a).1, deg, ← single_le_sum (by simp) (mem_range.2 ((h1 a).2 b e).2.2)]
  obtain ⟨x, k⟩ := digits 16 15 c (fun k => if k < 10 then G (pair k) else if k - 10 < c then (X (k - 10)).1.1.η else 0) fun k => by
    --> k : ℕ  ⊢ (if k < 10 then G (pair k) else if k - 10 < c then (X (k - 10)).1.1.η else 0) < 16
    split_ifs with a b
    --> a : k < 10  ⊢ G (pair k) < 16
    · have := fun u v => (add_le_sum (by simp) (mem_range.2 u) (mem_range.2 v) (low k a).1.ne).trans_lt h.2.2
      --> this : yLow k < c → yHigh k < c → (X (yLow k)).1.1.j + (X (yHigh k)).1.1.j < hCut c
      have := h2 (yLow k) (yHigh k); have := Sym2.eq_swap ▸ h2 (yHigh k) (yLow k); have := cut_le hc; clear h1 h2; /-> this✝¹ : G s(yLow k, yHigh k) ≤ if yLow k < c then (X (yLow k)).1.1.j else 0;  this✝ : G s(yLow k, yHigh k) ≤ if yHigh k < c then (X (yHigh k)).1.1.j else 0;  this : hCut c ≤ 26 -/ grind only [pair]
    --> a : ¬k < 10;  b : k - 10 < c  ⊢ (X (k - 10)).1.1.η < 16
    · exact (single_le_sum (f := (X · |>.1.1.η)) (by simp) (mem_range.2 b)).trans_lt (by omega)
    --> a : ¬k < 10;  b : ¬k - 10 < c  ⊢ 0 < 16
    · simp
  --> x : ℕ
  --> k : ∀ (y : ℕ), y = x ↔ y / 16 ^ 15 = c ∧ ∀ k < 15, y / 16 ^ k % 16 = if k < 10 then G (pair k) else if k - 10 < c then (X (k - 10)).1.1.η else 0
  simp only [← yDig_eq, Nat.reducePow, ← cnt.eq_1] at k
  --> k : ∀ (y : ℕ), y = x ↔ cnt y = c ∧ ∀ k < 15, yDig y k = …
  obtain ⟨rfl, k⟩ := (k x).1 rfl
  --> hX : Placed shapes.leaves X (cnt x)
  --> h : ∑ t ∈ range (cnt x), (X t).1.1.η = 2 ∧ ∑ t ∈ range (cnt x), (X t).1.1.mode = 0 ∧ ∑ t ∈ range (cnt x), (X t).1.1.j < hCut (cnt x)
  --> hc : cnt x ≤ 5
  --> h1 : ∀ (a : ℕ), (deg G a = if a < cnt x then (X a).1.1.j else 0) ∧ ∀ (b : ℕ), G s(a, b) ≠ 0 → a ≠ b ∧ a < 5 ∧ b < 5
  --> h2 : ∀ (a b : ℕ), G s(a, b) ≤ if a < cnt x then (X a).1.1.j else 0
  --> k✝ : ∀ (y : ℕ), y = x ↔ cnt y = cnt x ∧ ∀ k < 15, yDig y k = if k < 10 then G (pair k) else if k - 10 < cnt x then (X (k - 10)).1.1.η else 0
  --> k : ∀ k < 15, yDig x k = if k < 10 then G (pair k) else if k - 10 < cnt x then (X (k - 10)).1.1.η else 0
  --> ⊢ ∃ a, ∃ (_ : a ∈ {a ∈ {x_1 ∈ keys | cnt x_1 = cnt x} | ∀ t < cnt x, …}) (_ : u (dec a) * wick (dec a) J ≠ 0), dec a = G
  obtain rfl : dec x = G := Finsupp.ext (Sym2.ind fun a b => by rw [dec_apply]; have := (idx a · b); have := (h1 a).2 b; have := k (yIdx a b); clear h1 h2 k; grind only)
  --> ⊢ ∃ a, ∃ (_ : …) (_ : u (dec a) * wick (dec a) J ≠ 0), dec a = dec x
  have h3 (t) (a : t < 5) := And.intro ((yDeg_eq a).trans (h1 t).1) (k (10 + t) (by omega))
  --> h3 : ∀ t < 5, (yDeg x t = if t < cnt x then (X t).1.1.j else 0) ∧ yDig x (10 + t) = if 10 + t < 10 then (dec x) (pair (10 + t)) else if 10 + t - 10 < cnt x then (X (10 + t - 10)).1.1.η else 0
  have h4 (t) (a : t < cnt x) := h3 t (by omega)
  --> h4 : ∀ t < cnt x, (yDeg x t = if t < cnt x then (X t).1.1.j else 0) ∧ yDig x (10 + t) = if 10 + t < 10 then (dec x) (pair (10 + t)) else if 10 + t - 10 < cnt x then (X (10 + t - 10)).1.1.η else 0
  exact ⟨x, mem_filter.2 ⟨mem_filter.2 ⟨mem_keys.2 ⟨hc, fun t a => by simp +contextual [h3 t a, -not_lt, fun h => (Shapes.mem_all.1 (hX.2.1 t h)).1.even],
    by simpa [sum_range, h4] using h.1, by simpa [sum_range, h4] using h.2.2⟩, rfl⟩, fun t a => by simp [h4, a, sum_eq_zero_iff.1 h.2.1]⟩, b, rfl⟩

open Classical in
theorem Valid.hasSum (hx : Valid x) : HasSum (fun X => (if Placed shapes.leaves X (cnt x) then shapes.leaves.Phi ((range (cnt x)).1.map fun a => ((X a).1, par (X a).2)) else 0) *
    if ∀ t < cnt x, (X t).1.1.η = yDig x (10 + t) ∧ (X t).1.1.j = yDeg x t ∧ (X t).1.1.mode = 0 then
      urs (cnt x) (Plan.dec x) (touching shapes.leaves X (range (cnt x))) * wick (Plan.dec x) (legsOf shapes.leaves X (range (cnt x))) else 0)
    ((∑ z ∈ box x, term x (urs (cnt x) (Plan.dec x)) z) / 2) := by
  have h := hx.sum_urs.1
  --> h : ∀ z ∈ box x, Summable (geo (cnt x) (urs (cnt x) (Plan.dec x)) (Plan.dec x) (fun x => fig (turned (z x))) z)
  generalize urs _ _ = U at h
  --> U : Finset (Sym2 ℕ) → ℂ
  --> h : ∀ z ∈ box x, Summable (geo (cnt x) U (Plan.dec x) (fun x => fig (turned (z x))) z)
  --> ⊢ HasSum (fun X => … * if … then U … * … else 0) ((∑ z ∈ box x, term x U z) / 2)
  rw [show _ / 2 = ∑ z ∈ box x, (if z 0 % 2 = 0 then 1 else 0) * term x U z by
    rw [div_eq_iff two_ne_zero, mul_two]; nth_rw 1 [← hx.sum_act (d := 1) U (by simp) hx.pos (if · % 2 = 0 then 1 else 0)]
    --> ⊢ ∑ z ∈ box x, term x U z = ∑ z ∈ box x, (if act 1 (z 0) % 2 = 0 then 1 else 0) * term x U z + …
    exact .trans (sum_congr rfl fun z _ => by simp only [act_eq]; split_ifs <;> first | omega | simp) sum_add_distrib]
  --> ⊢ HasSum … (∑ z ∈ box x, (if z 0 % 2 = 0 then 1 else 0) * term x U z)
  obtain ⟨f, e⟩ : ∃ f : _ → _ → ℕ → _ × Site, ∀ (z : ℕ → ℕ) (o : ℕ → _) t, f z o t = (if t < cnt x then turned (z t) else default, o t) := ⟨_, fun _ _ _ => rfl⟩
  --> f : (ℕ → ℕ) → (ℕ → Site) → ℕ → (Leaf × ℕ) × Site
  --> e : ∀ (z : ℕ → ℕ) (o : ℕ → Site) (t : ℕ), f z o t = (if t < cnt x then turned (z t) else default, o t)
  refine (hasSum_sum fun z a => .mul_left _ (.mul_left (f := fun X => if X = f z (X · |>.2) then geo (cnt x) U (Plan.dec x) (fig <| turned <| z ·) z (X · |>.2) else 0) _ ?_)).congr_fun fun X => ?_
  --> z : ℕ → ℕ;  a : z ∈ box x
  --> ⊢ HasSum (fun X => if X = f z fun x => (X x).2 then geo (cnt x) U (Plan.dec x) (fun x => fig (turned (z x))) z fun x => (X x).2 else 0) (tsum (geo (cnt x) U (Plan.dec x) (fun x => fig (turned (z x))) z))
  · exact (Function.Injective.hasSum_iff (g := f z) (fun _ _ => by simp [funext_iff, e]) fun _ h => if_neg fun e => h ⟨_, e.symm⟩).1 ((h z a).hasSum.congr_fun (by simp [e]))
  --> X : ℕ → (Leaf × ℕ) × Site
  --> ⊢ (… * …) = ∑ i ∈ box x, (if i 0 % 2 = 0 then 1 else 0) * (Plan.value (cnt x) i * if X = f i fun x => (X x).2 then geo (cnt x) U (Plan.dec x) (fun x => fig (turned (i x))) i fun x => (X x).2 else 0)
  simp only [geo, mul_ite, ite_mul, mul_zero, zero_mul, one_mul, ← ite_and]
  have k (z) (hz : z ∈ box x) : (X = f z (X · |>.2) ∧ Free (cnt x) z (X · |>.2)) ∧ z 0 % 2 = 0 ↔ (∀ t < cnt x, (X t).1 = turned (z t) ∧ par (X t).2 = z t % 2) ∧ Placed shapes.leaves X (cnt x) := by
    have a (t a) := Shapes.mem_all (x := turned (z t)).2 ⟨(hx.slot a ((mem_cube.1 hz).1 t a)).1.mem, Nat.mod_lt _ (by simp)⟩
    --> a : ∀ t < cnt x, turned (z t) ∈ shapes.leaves.all
    have b := And.intro hx.pos par_zero
    --> b : 0 < cnt x ∧ par 0 = 0
    simp only [funext_iff, e, Free, Placed, Prod.ext_iff (x := X _), mem_range, show (default : (Leaf × ℕ) × Site) = (default, 0) from rfl]
    --> ⊢ ((∀ (x_1 : ℕ), ((X x_1).1 = if x_1 < cnt x then turned (z x_1) else default) ∧ True) ∧ (X 0).2 = 0 ∧ (∀ t < cnt x, par (X t).2 = (z t + z 0) % 2) ∧ ∀ (t : ℕ), ¬t < cnt x → (X t).2 = 0) ∧ z 0 % 2 = 0 ↔ … ∧ (X 0).2 = 0 ∧ (∀ a < cnt x, (X a).1 ∈ shapes.leaves.all) ∧ ∀ (a : ℕ), ¬a < cnt x → (X a).1 = default ∧ (X a).2 = 0
    clear * - a b; constructor <;> grind only
  rw [sum_congr rfl fun z a => if_congr (k z a) rfl rfl]
  split <;> rename_i a
  swap; · exact .symm (sum_eq_zero fun z hz => if_neg fun h => by exact a ⟨fun t a => (h.1 t a).1 ▸ (hx.slot a ((mem_cube.1 hz).1 t a)).2, h.2⟩)
  --> a : (∀ t < cnt x, (X t).1.1.η = yDig x (10 + t) ∧ (X t).1.1.j = yDeg x t ∧ (X t).1.1.mode = 0) ∧ Placed shapes.leaves X (cnt x)
  --> ⊢ … * (… * …) = ∑ z ∈ box x, if (∀ t < cnt x, (X t).1 = turned (z t) ∧ par (X t).2 = z t % 2) ∧ Placed shapes.leaves X (cnt x) then Plan.value (cnt x) z * (U (touching figs (fun t => (fig (turned (z t)), (X t).2)) (range (cnt x))) * wick (Plan.dec x) (legsOf figs (fun t => (fig (turned (z t)), (X t).2)) (range (cnt x)))) else 0
  have b (t) (h : t < cnt x) : ∃! s, s ∈ slots (4 * yDeg x t + yDig x (10 + t)) ∧ (X t).1 = turned s ∧ par (X t).2 = s % 2 := by
    obtain ⟨b, c⟩ := Shapes.mem_all.1 (a.2.2.1 t h)
    --> b : shapes.Mem (X t).1.1;  c : (X t).1.2 < 8
    replace a := a.1 t h
    --> a : (X t).1.1.η = yDig x (10 + t) ∧ (X t).1.1.j = yDeg x t ∧ (X t).1.1.mode = 0
    obtain ⟨-, i, k⟩ := (entries (hx.urn h)).1
    --> i : Set.InjOn leaf ↑(Ico (tStart (4 * yDeg x t + yDig x (10 + t))) (tStart (4 * yDeg x t + yDig x (10 + t) + 1)))
    --> k : Set.SurjOn leaf ↑(Ico (tStart (4 * yDeg x t + yDig x (10 + t))) (tStart (4 * yDeg x t + yDig x (10 + t) + 1))) ↑(shapes.tabs (yDig x (10 + t)) (yDeg x t))
    obtain ⟨e, a, b⟩ := k (Shapes.mem_tabs.2 ⟨a, b.c, a.1 ▸ a.2.1 ▸ ⟨b.J, b.tab a.2.2⟩⟩)
    --> e : ℕ
    --> a : e ∈ ↑(Ico (tStart (4 * yDeg x t + yDig x (10 + t))) (tStart (4 * yDeg x t + yDig x (10 + t) + 1)))
    --> b : leaf e = (X t).1.1
    obtain ⟨s, rfl, c, d⟩ : ∃ s, s / 16 = e ∧ (X t).1.2 = s / 2 % 8 ∧ par (X t).2 = s % 2 := ⟨16 * e + 2 * (X t).1.2 + par (X t).2, by have := par_lt (X t).2; /-> this : par (X t).2 < 2  ⊢ (16 * e + 2 * (X t).1.2 + par (X t).2) / 16 = e ∧ (X t).1.2 = (16 * e + 2 * (X t).1.2 + par (X t).2) / 2 % 8 ∧ par (X t).2 = (16 * e + 2 * (X t).1.2 + par (X t).2) % 2 -/ omega⟩
    simp only [mem_slots, Prod.ext_iff]
    --> ⊢ ∃! s, s / 16 ∈ Ico (tStart (4 * yDeg x t + yDig x (10 + t))) (tStart (4 * yDeg x t + yDig x (10 + t) + 1)) ∧ ((X t).1.1 = leaf (s / 16) ∧ (X t).1.2 = s / 2 % 8) ∧ par (X t).2 = s % 2
    exact ⟨s, ⟨a, ⟨b.symm, c⟩, d⟩, fun r h => by have := i a h.1 (b.trans h.2.1.1); have := h.2; /-> r : ℕ;  h : (fun s => s / 16 ∈ Ico (tStart (4 * yDeg x t + yDig x (10 + t))) (tStart (4 * yDeg x t + yDig x (10 + t) + 1)) ∧ ((X t).1.1 = leaf (s / 16) ∧ (X t).1.2 = s / 2 % 8) ∧ par (X t).2 = s % 2) r;  this✝ : s / 16 = r / 16;  this : ((X t).1.1 = leaf (r / 16) ∧ (X t).1.2 = r / 2 % 8) ∧ par (X t).2 = r % 2  ⊢ r = s -/ omega⟩
  choose! z b c using b
  --> z : ℕ → ℕ;  b : ∀ t < cnt x, (fun s => …) (z t)
  --> c : ∀ t < cnt x, ∀ (y : ℕ), (fun s => s ∈ slots (4 * yDeg x t + yDig x (10 + t)) ∧ (X t).1 = turned s ∧ par (X t).2 = s % 2) y → y = z t
  rw [box, sum_eq_single_of_mem (fun t => if t < cnt x then z t else 0) (mem_cube.2 (by simp +contextual [b])) fun y hy e => if_neg fun h => e (funext fun t => ?_), if_pos ⟨by simp +contextual [b], a.2⟩]
  --> ⊢ … = (Plan.value (cnt x) fun t => if t < cnt x then z t else 0) * (U (touching figs (fun t => (fig (turned ((fun t => if t < cnt x then z t else 0) t)), (X t).2)) (range (cnt x))) * wick (Plan.dec x) (legsOf figs (fun t => (fig (turned ((fun t => if t < cnt x then z t else 0) t)), (X t).2)) (range (cnt x))))
  · refine congrArg₂ _ (congrArg _ (Multiset.map_congr rfl (by simp +contextual [b]))) (congrArg₂ (U · * wick _ ·) (congrArg _ (filter_congr ?_)) (sum_congr rfl ?_))
    --> ⊢ ∀ x_1 ∈ (range (cnt x)).offDiag, Touch shapes.leaves (X x_1.1) (X x_1.2) ↔ Touch figs (… x_1.1) (… x_1.2)
    all_goals simp +contextual [Touch, b, fig]
  --> y : ℕ → ℕ;  hy : y ∈ cube (cnt x) fun t => slots (4 * yDeg x t + yDig x (10 + t))
  --> e : y ≠ fun t => if t < cnt x then z t else 0
  --> h : (∀ t < cnt x, (X t).1 = turned (y t) ∧ par (X t).2 = y t % 2) ∧ Placed shapes.leaves X (cnt x)
  --> t : ℕ  ⊢ y t = if t < cnt x then z t else 0
  rw [mem_cube] at hy
  --> hy : (∀ v < cnt x, y v ∈ slots (4 * yDeg x v + yDig x (10 + v))) ∧ ∀ (v : ℕ), y v ≠ 0 → v < cnt x
  split <;> rename_i k; /-> k : t < cnt x  ⊢ y t = z t -/ exacts [c t k _ ⟨hy.1 t k, h.1 t k⟩, not_imp_comm.1 (hy.2 t) k]

theorem plain_eq : plain shapes = ∑ p ∈ range xPlans, yOrbit (yClass p) * ((∑ z ∈ box (key p), term (key p) (rule p) z) / 2 / (xC p).factorial) := by
  rw [plain, whole, dia, ← sum_keys, ← sum_fiberwise_of_maps_to (t := Ico 1 lyN) (g := cnt) fun x h => mem_Ico.2 ⟨(mem_keys.1 h).pos, (mem_keys.1 h).le.trans_lt F.i0.out.1.1⟩]
  refine sum_congr rfl fun c hc => .trans (congrArg (· / (c.factorial : ℂ)) ((hasSum_sum (s := {x ∈ keys | cnt x = c}) fun x h =>
    (mem_keys.1 (mem_filter.1 h).1).hasSum).congr_fun fun X => ?_).tsum_eq) ((sum_div ..).trans (sum_congr rfl fun x h => ?_))
  swap
  --> c : ℕ;  hc : c ∈ Ico 1 lyN;  x : ℕ;  h : x ∈ {i ∈ keys | cnt i = c}
  --> ⊢ (∑ z ∈ box x, term x (urs (cnt x) (dec x)) z) / 2 / ↑c.factorial = ∑ p ∈ plans (yPos x / 120), … / ↑(xC p).factorial
  · replace h := (mem_filter.1 h).imp_left mem_keys.1; obtain ⟨h, rfl⟩ := h
    --> h : Valid x;  hc : cnt x ∈ Ico 1 lyN  ⊢ … / ↑(cnt x).factorial = …
    rw [h.sum_urs.2, sum_div, sum_div]
    --> ⊢ ∑ i ∈ plans (yPos x / 120), (∑ z ∈ box (key i), term (key i) (rule i) z) / 2 / ↑(cnt x).factorial = …
    exact sum_congr rfl fun p a => have k := h.plans.2 p a; by rw [(plan k.1).1, k.2, h.same.choose_spec.c]
  --> c : ℕ;  hc : c ∈ Ico 1 lyN;  X : ℕ → (Leaf × ℕ) × Site  ⊢ (long)
  rw [sum_congr rfl fun x h => by rw [(mem_filter.1 h).2], ← mul_sum]
  split; swap; /-> h✝ : ¬Placed shapes.leaves X c  ⊢ 0 = 0 * ∑ i ∈ keys with cnt i = c, if ∀ t < c, (X t).1.1.η = yDig i (10 + t) ∧ (X t).1.1.j = yDeg i t ∧ (X t).1.1.mode = 0 then urs c (dec i) (touching shapes.leaves X (range c)) * wick (dec i) (legsOf shapes.leaves X (range c)) else 0 -/ simp
  --> h✝ : Placed shapes.leaves X c  ⊢ (long)
  rw [sum_wick (mem_Ico.1 hc).2 ‹_› (urs c · _)]
  simp only [mul_ite, mul_zero, ← ite_and, Plain, Multiset.map_map, Multiset.card_map, card_val, card_range]
  refine if_congr .rfl ?_ rfl
  --> ⊢ (conn (range c)) (mayer shapes.leaves Ker.kap' X (range c)) * shapes.leaves.Phi (Multiset.map (fun a => ((X a).1, par (X a).2)) (range c).val) = shapes.leaves.Phi (Multiset.map (fun a => ((X a).1, par (X a).2)) (range c).val) * ∑ G ∈ MvPolynomial.support (graphs Ker.kap' (legsOf shapes.leaves X (range c))), urs c G (touching shapes.leaves X (range c)) * wick G (legsOf shapes.leaves X (range c))
  nth_rw 1 [mul_comm, mayer, (graphs ..).as_sum, mul_sum, map_sum]
  --> ⊢ … * ∑ x ∈ …, (conn (range c)) ((∏ e ∈ touching shapes.leaves X (range c), (1 - MvPolynomial.X e)) * (MvPolynomial.monomial x) (MvPolynomial.coeff x (graphs Ker.kap' (legsOf shapes.leaves X (range c))))) = shapes.leaves.Phi (Multiset.map (fun a => ((X a).1, par (X a).2)) (range c).val) * ∑ G ∈ MvPolynomial.support (graphs Ker.kap' (legsOf shapes.leaves X (range c))), …
  exact congrArg _ (sum_congr rfl fun G _ => by rw [mul_comm (urs ..), urs, ← smul_eq_mul (wick ..), ← map_smul, ← mul_smul_comm, ← map_smul]; /-> G : Sym2 ℕ →₀ ℕ;  x✝ : G ∈ MvPolynomial.support (graphs Ker.kap' (legsOf shapes.leaves X (range c)))  ⊢ (conn (range c)) (… * (MvPolynomial.monomial G) (MvPolynomial.coeff G …)) = (conn (range c)) ((∏ e ∈ touching shapes.leaves X (range c), (1 - MvPolynomial.X e)) * (MvPolynomial.monomial G) (… • 1)) -/ simp [wick])

end

end Plan
end

section -- Plan.Rows
/-! The options of an urn contain each slot once, or one slot of each entry. -/

namespace Plan

open Finset H Numerics Shape

set_option maxHeartbeats 200000

noncomputable section

variable {a b d i p s t u z R : ℕ}

def sub (u R z : ℕ) : ℕ := if yWhole u R ≠ 0 then 15 else (z - yAt u R) / ((yAt u (R + 1) - yAt u R) / 16)

structure Opt (i u R : ℕ) : Prop where
  urn : u < 1024
  row : R < yRows u
  eq : i / 4294967296 = u ∧ i / 16 % 268435456 = R

def bin (u : ℕ) : Finset ℕ := Ico (16 * yFirst u) (16 * yFirst (u + 128))

def members (u R : ℕ) : Finset ℕ := {a ∈ range (yCount u R) | yMember u R a ≠ 0}

def slotOf (u R d a : ℕ) : ℕ := if R < ySmall u then yMember u R a % 4294967296 else ySlot u R d

def part (i s : ℕ) : ℂ := let u := i / 4294967296; let R := i / 16 % 268435456
  2 ^ 61 / yDen u R * ∑ a ∈ members u R, if slotOf u R (i % 16) a = s then 1 else 0

def chosen (u e : ℕ) : ℕ := if e < yBig u then yMem (16 * yOff u + yPlace u (e - yFirst u)) else 15

def psi (p : ℕ) (i : ℕ → ℕ) : ℂ := (∑ z ∈ box (key p), (∏ t ∈ range (xC p), part (i t) (z t)) * value (xC p) z) / 2

theorem walk_eq {B : Finset (ℕ → ℕ)} {φ} {i q : ℕ → ℕ} (v : _ → ℂ) (e : ∀ u < t, i u = q u) (h : ∀ j : ℕ → ℕ, (∀ u, if u < t then ∃ z < 1099511627776, j u = xFind (1099511627776 * q u + z) else j u = i u) →
    φ j = ∑ z ∈ B, (∏ u ∈ range t, part (j u) (z u)) * v z) : Dia.walk φ t i =
    ∑ z ∈ B, (∏ u ∈ range t, (∑ y ∈ range 1099511627776, part (xFind (1099511627776 * q u + y)) (z u)) / 1099511627776) * v z := by
  induction t generalizing i v with
  --> e : ∀ u < 0, i u = q u
  --> h : ∀ (j : ℕ → ℕ), (∀ (u : ℕ), if u < 0 then … else j u = i u) → φ j = ∑ z ∈ B, (∏ u ∈ range 0, part (j u) (z u)) * v z
  --> ⊢ Dia.walk φ 0 i = ∑ z ∈ B, (∏ u ∈ range 0, …) * v z
  | zero => rw [Dia.walk, h i (by simp)]; /-> ⊢ ∑ z ∈ B, (∏ u ∈ range 0, part (i u) (z u)) * v z = … -/ simp only [prod_range_zero]
  | succ t ih =>
    --> ih : ∀ {i : ℕ → ℕ} (v : (ℕ → ℕ) → ℂ), (∀ u < t, i u = q u) → (∀ (j : ℕ → ℕ), (∀ (u : ℕ), if u < t then ∃ z < 1099511627776, j u = xFind (1099511627776 * q u + z) else j u = i u) → φ j = ∑ z ∈ B, (∏ u ∈ range t, part (j u) (z u)) * v z) → Dia.walk φ t i = ∑ z ∈ B, (∏ u ∈ range t, (∑ y ∈ range 1099511627776, part (xFind (1099511627776 * q u + y)) (z u)) / 1099511627776) * v z
    --> e : ∀ u < t + 1, i u = q u
    --> h : ∀ (j : ℕ → ℕ), (∀ (u : ℕ), if u < t + 1 then … else j u = i u) → φ j = ∑ z ∈ B, (∏ u ∈ range (t + 1), part (j u) (z u)) * v z
    --> ⊢ Dia.walk φ (t + 1) i = ∑ z ∈ B, (∏ u ∈ range (t + 1), …) * v z
    rw [Dia.walk, e t t.lt_succ_self]
    --> ⊢ (∑ z ∈ range 1099511627776, Dia.walk φ t (Function.update i t (xFind (1099511627776 * q t + z)))) / 1099511627776 = …
    generalize (1099511627776 : ℕ) = N at *
    --> N : ℕ
    --> ih : ∀ {i : ℕ → ℕ} (v : (ℕ → ℕ) → ℂ), (∀ u < t, i u = q u) → (∀ (j : ℕ → ℕ), (∀ (u : ℕ), if u < t then ∃ z < N, j u = xFind (N * q u + z) else j u = i u) → …) → Dia.walk φ t i = ∑ z ∈ B, (∏ u ∈ range t, (∑ y ∈ range N, part (xFind (N * q u + y)) (z u)) / 1099511627776) * v z
    --> h : ∀ (j : ℕ → ℕ), (∀ (u : ℕ), if u < t + 1 then ∃ z < N, j u = xFind (N * q u + z) else j u = i u) → …
    --> ⊢ (∑ z ∈ range N, Dia.walk φ t (Function.update i t (xFind (N * q t + z)))) / 1099511627776 = ∑ z ∈ B, (∏ u ∈ range (t + 1), (∑ y ∈ range N, part (xFind (N * q u + y)) (z u)) / 1099511627776) * v z
    rw [sum_congr rfl fun y a => ih (fun z => part (xFind (N * q t + y)) (z t) * v z) (fun u a => by simp [a.ne, e u (by omega)]) fun j k => (h j (fun u => by have : ∃ z < N, j t = xFind (N * q t + z) := ⟨y, mem_range.1 a, by simpa using k t⟩; specialize k u; clear * - k this; grind only [Function.update_apply])).trans ?_, sum_comm, sum_div]
    --> ⊢ ∑ i ∈ B, (∑ x ∈ range N, (∏ u ∈ range t, (∑ y ∈ range N, part (xFind (N * q u + y)) (i u)) / 1099511627776) * (part (xFind (N * q t + x)) (i t) * v i)) / 1099511627776 = …
    · exact sum_congr rfl fun z _ => by rw [prod_range_succ, ← mul_sum, ← sum_mul]; /-> z : ℕ → ℕ;  x✝ : z ∈ B  ⊢ (∏ u ∈ range t, …) * ((∑ i ∈ range N, part (xFind (N * q t + i)) (z t)) * v z) / 1099511627776 = (∏ x ∈ range t, (∑ y ∈ range N, part (xFind (N * q x + y)) (z x)) / 1099511627776) * ((∑ y ∈ range N, part (xFind (N * q t + y)) (z t)) / 1099511627776) * v z -/ ring
    --> y : ℕ;  a : y ∈ range N;  j : ℕ → ℕ
    --> k : ∀ (u : ℕ), if u < t then ∃ z < N, j u = xFind (N * q u + z) else j u = Function.update i t (xFind (N * q t + y)) u
    --> ⊢ ∑ z ∈ B, (∏ u ∈ range (t + 1), part (j u) (z u)) * v z = ∑ z ∈ B, (∏ u ∈ range t, part (j u) (z u)) * (part (xFind (N * q t + y)) (z t) * v z)
    · simp [prod_range_succ, mul_assoc, (if_neg t.lt_irrefl).mp (k t)]

theorem sizes_eq {B : Finset (ℕ → ℕ)} {φ i c} (g : ℕ → ℕ → ℂ) (v : _ → ℂ) (h : ∀ q : ℕ → ℕ, (∀ u, if u < t then Dia.Urn p u (q u) else q u = i u) →
    c * φ q = ∑ z ∈ B, (∏ u ∈ range t, g (q u) (z u)) * v z) : c * Dia.sizes p φ t i =
    ∑ z ∈ B, (∏ u ∈ range t, ∑ k ∈ range 8, xTotal (xUrn (8 * p + u) + 128 * k) * g (xUrn (8 * p + u) + 128 * k) (z u)) * v z := by
  induction t generalizing i v with
  --> h : ∀ (q : ℕ → ℕ), (∀ (u : ℕ), if u < 0 then Dia.Urn p u (q u) else q u = i u) → c * φ q = ∑ z ∈ B, (∏ u ∈ range 0, g (q u) (z u)) * v z
  --> ⊢ c * Dia.sizes p φ 0 i = ∑ z ∈ B, (∏ u ∈ range 0, …) * v z
  | zero => rw [Dia.sizes, h i (by simp)]; /-> ⊢ ∑ z ∈ B, (∏ u ∈ range 0, g (i u) (z u)) * v z = … -/ simp only [prod_range_zero]
  | succ t ih =>
    --> ih : ∀ {i : ℕ → ℕ} (v : (ℕ → ℕ) → ℂ), (∀ (q : ℕ → ℕ), (∀ (u : ℕ), if u < t then Dia.Urn p u (q u) else q u = i u) → c * φ q = ∑ z ∈ B, (∏ u ∈ range t, g (q u) (z u)) * v z) → c * Dia.sizes p φ t i = ∑ z ∈ B, (∏ u ∈ range t, ∑ k ∈ range 8, ↑(xTotal (xUrn (8 * p + u) + 128 * k)) * g (xUrn (8 * p + u) + 128 * k) (z u)) * v z
    --> h : ∀ (q : ℕ → ℕ), (∀ (u : ℕ), if u < t + 1 then Dia.Urn p u (q u) else q u = i u) → c * φ q = ∑ z ∈ B, (∏ u ∈ range (t + 1), g (q u) (z u)) * v z
    --> ⊢ c * Dia.sizes p φ (t + 1) i = ∑ z ∈ B, (∏ u ∈ range (t + 1), …) * v z
    simp only [Dia.sizes, prod_range_succ, mul_sum, sum_mul]
    --> ⊢ ∑ i_1 ∈ range 8, c * (↑(xTotal (xUrn (8 * p + t) + 128 * i_1)) * Dia.sizes p φ t (Function.update i t (xUrn (8 * p + t) + 128 * i_1))) = ∑ x ∈ B, ∑ i ∈ range 8, (∏ u ∈ range t, ∑ k ∈ range 8, … * g (xUrn (8 * p + u) + 128 * k) (x u)) * (↑(xTotal (xUrn (8 * p + t) + 128 * i)) * g (xUrn (8 * p + t) + 128 * i) (x t)) * v x
    refine .trans (sum_congr rfl fun k a => ?_) sum_comm
    --> k : ℕ;  a : k ∈ range 8
    --> ⊢ c * (↑(xTotal (xUrn (8 * p + t) + 128 * k)) * Dia.sizes p φ t (Function.update i t (xUrn (8 * p + t) + 128 * k))) = ∑ y ∈ B, (∏ u ∈ range t, ∑ k ∈ range 8, … * g (xUrn (8 * p + u) + 128 * k) (y u)) * (↑(xTotal (xUrn (8 * p + t) + 128 * k)) * g (xUrn (8 * p + t) + 128 * k) (y t)) * v y
    by_cases e : xTotal (xUrn (8 * p + t) + 128 * k) = 0; /-> e : xTotal (xUrn (8 * p + t) + 128 * k) = 0 -/ simp [e]
    --> e : ¬xTotal (xUrn (8 * p + t) + 128 * k) = 0
    replace e : Dia.Urn p t _ := ⟨e, k, mem_range.1 a, rfl⟩
    --> e : Dia.Urn p t (xUrn (8 * p + t) + 128 * k)
    generalize xUrn (8 * p + t) + _ = u at e
    --> u : ℕ;  e : Dia.Urn p t u
    --> ⊢ c * (↑(xTotal u) * Dia.sizes p φ t (Function.update i t u)) = ∑ y ∈ B, … * (↑(xTotal u) * g u (y t)) * v y
    rw [mul_left_comm, ih (fun z => g u (z t) * v z) fun j k => (h j (by clear ih h; grind only [Function.update_apply])).trans ?_, mul_sum]
    --> ⊢ ∑ i ∈ B, ↑(xTotal u) * ((∏ u ∈ range t, ∑ k ∈ range 8, … * g (xUrn (8 * p + u) + 128 * k) (i u)) * (g u (i t) * v i)) = ∑ y ∈ B, (∏ u ∈ range t, ∑ k ∈ range 8, ↑(xTotal (xUrn (8 * p + u) + 128 * k)) * …) * (↑(xTotal u) * g u (y t)) * v y
    · exact sum_congr rfl fun z _ => by ring
    --> a : k✝ ∈ range 8;  j : ℕ → ℕ
    --> k : ∀ (u_1 : ℕ), if u_1 < t then Dia.Urn p u_1 (j u_1) else j u_1 = Function.update i t u u_1
    --> ⊢ ∑ z ∈ B, (∏ u ∈ range (t + 1), g (j u) (z u)) * v z = ∑ z ∈ B, (∏ u ∈ range t, g (j u) (z u)) * (g u (z t) * v z)
    · simp [prod_range_succ, mul_assoc, (if_neg t.lt_irrefl).mp (k t)]

theorem walk_mul (c φ i) : c * Dia.walk φ t i = Dia.walk (c * φ ·) t i := by
  induction t generalizing i <;> simp only [Dia.walk, ← mul_div_assoc, mul_sum, *]

variable [F : Plan.Opt.Facts] (hu : u < 1024)
include hu

theorem row_ok (h : R < yRows u) : yRowOk u R ≠ 0 := ((F.out.1.2 u hu).2.2 R (by omega)).1.resolve_left h.not_ge

theorem at_le (h : a ≤ b) (k : b ≤ yRows u) : yAt u a ≤ yAt u b := by
  induction h with
  --> k : a ≤ yRows u  ⊢ yAt u a ≤ yAt u a
  | refl => rfl
  --> a✝ : a.le m✝;  ih : m✝ ≤ yRows u → yAt u a ≤ yAt u m✝;  k : m✝.succ ≤ yRows u
  --> ⊢ yAt u a ≤ yAt u m✝.succ
  | step _ ih => exact (ih (Nat.le_of_lt k)).trans (flag.1 (row_ok hu k)).1.1.le

theorem width (h : R < yRows u) : ∃ w, 0 < w ∧ yAt u (R + 1) = yAt u R + 16 * w := by
  have := (flag.1 (row_ok hu h)).1
  --> this : yAt u R < yAt u (R + 1) ∧ yAt u R % 16 = 0
  have : yAt u (R + 1) % 16 = 0 := (Nat.eq_or_lt_of_le h).elim (fun e : R + 1 = _ => by rw [e, (F.out.1.2 u hu).1.2.2.2.2]; omega) fun h => (flag.1 (row_ok hu h)).1.2
  exact ⟨yAt u (R + 1) / 16 - yAt u R / 16, by omega⟩

theorem xFind_eq (h : R < yRows u) (k : yAt u R ≤ z ∧ z < yAt u (R + 1)) : xFind z = 4294967296 * u + 16 * R + sub u R z ∧ Opt (xFind z) u R ∧ xFind z % 16 = sub u R z := by
  have a := (F.out.1.2 u hu).1
  --> a : 0 < ySmall u ∧ ySmall u ≤ yRows u ∧ yBig u + yRows u < 268435456 ∧ yAt u 0 = 1099511627776 * u ∧ yAt u (yRows u) = 1099511627776 * (u + 1)
  have b : z / 1099511627776 = u := by have := at_le hu R.zero_le h.le; have := @at_le (R + 1) _ _ _ hu h le_rfl; /-> this✝ : yAt u 0 ≤ yAt u R;  this : yAt u (R + 1) ≤ yAt u (yRows u) -/ omega
  have c : sub u R z < 16 := by obtain ⟨w, -, _⟩ := width hu h; rw [sub]; split; simp; /-> w : ℕ;  right✝ : yAt u (R + 1) = yAt u R + 16 * w;  h✝ : ¬yWhole u R ≠ 0  ⊢ (z - yAt u R) / ((yAt u (R + 1) - yAt u R) / 16) < 16 -/ exact Nat.div_lt_of_lt_mul (by omega)
  suffices xFind z = _ from ⟨this, ⟨hu, h, by omega⟩, by omega⟩
  --> ⊢ xFind z = 4294967296 * u + 16 * R + sub u R z
  have e (r) (hr : r ∈ range (yRows u)) : yOption u r (yAt u r) (yAt u (r + 1)) z = if r = R then 4294967296 * u + 16 * R + sub u R z else 0 :=
    if_ctx_congr ⟨fun _ => by have := @at_le (r + 1) R _ _ hu; have := @at_le (R + 1) r _ _ hu; rw [mem_range] at hr; omega, (· ▸ k)⟩ (fun e => by rw [e, sub]) fun _ => rfl
  simp only [xFind, b]
  rw [yNever, sum_congr rfl e, e _ (by simp [h.pos])]; simp +contextual [h, -Nat.add_eq_zero_iff]

theorem exists_row (h : z / 1099511627776 = u) : ∃ R < yRows u, yAt u R ≤ z ∧ z < yAt u (R + 1) := by
  by_contra! k
  --> k : ∀ R < yRows u, yAt u R ≤ z → yAt u (R + 1) ≤ z  ⊢ False
  have a (R) : R ≤ yRows u → yAt u R ≤ z := R.rec (by rw [Nat.zero_eq, (F.out.1.2 u hu).1.2.2.2.1]; omega) fun R ih h => k R h (ih (by omega))
  have := a _ le_rfl; have := (F.out.1.2 u hu).1; /-> this✝ : yAt u (yRows u) ≤ z;  this : 0 < ySmall u ∧ ySmall u ≤ yRows u ∧ yBig u + yRows u < 268435456 ∧ yAt u 0 = 1099511627776 * u ∧ yAt u (yRows u) = 1099511627776 * (u + 1) -/ omega

theorem opt_xFind (h : z < 1099511627776) : ∃ R, Opt (xFind (1099511627776 * u + z)) u R :=
  (exists_row hu (by omega)).imp fun _ h => (xFind_eq hu h.1 h.2).2.1

theorem find (h : z / 1099511627776 = u) (h1 : xCum (xFind z) ≤ a) (h2 : a < xCum (xFind z + 1)) : xFind a = xFind z := by
  obtain ⟨R, h, k⟩ := exists_row hu h
  --> R : ℕ;  h : R < yRows u;  k : yAt u R ≤ z ∧ z < yAt u (R + 1)
  obtain ⟨e, ⟨-, -, b⟩, c⟩ := xFind_eq hu h k
  --> e : xFind z = 4294967296 * u + 16 * R + sub u R z;  c : xFind z % 16 = sub u R z
  --> b : xFind z / 4294967296 = u ∧ xFind z / 16 % 268435456 = R
  obtain ⟨w, h0, hw⟩ := width hu h
  --> w : ℕ;  h0 : 0 < w;  hw : yAt u (R + 1) = yAt u R + 16 * w
  have h3 (i R) (h : i / 4294967296 = u ∧ i / 16 % 268435456 = R) : xCum i = yAt u R + if yWhole u R ≠ 0 then 0 else (yAt u (R + 1) - yAt u R) / 16 * (i % 16) := by
    simp +contextual [xCum, h, ite_or]
  have h4 : xCum (xFind z + 1) = yAt u R + w * (sub u R z + 1) := by
    have := (F.out.1.2 u hu).1.2.2.1
    --> this : yBig u + yRows u < 268435456
    by_cases l : sub u R z = 15
    --> l : sub u R z = 15
    · rw [h3 _ (R + 1) (by omega), show _ % 16 = 0 by omega]; /-> ⊢ (yAt u (R + 1) + if yWhole u (R + 1) ≠ 0 then 0 else (yAt u (R + 1 + 1) - yAt u (R + 1)) / 16 * 0) = yAt u R + w * (sub u R z + 1) -/ simp [hw, l, mul_comm]
    --> l : ¬sub u R z = 15
    · rw [h3 _ R (by omega), show _ % 16 = sub u R z + 1 by omega, if_neg fun h => l (if_pos h)]; /-> ⊢ yAt u R + (yAt u (R + 1) - yAt u R) / 16 * (sub u R z + 1) = yAt u R + w * (sub u R z + 1) -/ simp [hw]
  rw [h3 _ R b, c] at h1
  --> h1 : (yAt u R + if yWhole u R ≠ 0 then 0 else (yAt u (R + 1) - yAt u R) / 16 * sub u R z) ≤ a
  rw [h4] at h2
  --> h2 : a < yAt u R + w * (sub u R z + 1)
  rw [e, (xFind_eq hu h ⟨le_self_add.trans h1, by grw [h2, hw, show sub u R z ≤ 15 by omega, mul_comm]⟩).1, add_right_inj]
  --> ⊢ sub u R a = sub u R z
  refine if_ctx_congr .rfl (fun _ => rfl) fun l => ?_
  --> l : ¬yWhole u R ≠ 0
  --> ⊢ (a - yAt u R) / ((yAt u (R + 1) - yAt u R) / 16) = (z - yAt u R) / ((yAt u (R + 1) - yAt u R) / 16)
  simp [sub, not_not.1 l, hw] at h1 h2 ⊢
  --> h1 : yAt u R + w * ((z - yAt u R) / w) ≤ a;  h2 : a < yAt u R + w * ((z - yAt u R) / w + 1)
  --> ⊢ (a - yAt u R) / w = (z - yAt u R) / w
  exact Nat.div_eq_of_lt_le (by rw [mul_comm]; omega) (by rw [mul_comm]; /-> ⊢ a - yAt u R < w * ((z - yAt u R) / w + 1) -/ omega)

theorem member_eq (h : R < ySmall u) (a) : let m := 16 * R + a; let w := yMem (16 * yOff u + m) % 4294967296
    (yMember u R a ≠ 0 ↔ yItem u m < yItems u ∧ yPlace u (yItem u m) = m) ∧ (yMember u R a ≠ 0 → yMember u R a % 4294967296 = 16 * yFirst u + w ∧ yFirst u + w / 16 < yBig u) := by
  have := (F.out.1.2 u hu).1.2.2.1
  --> this : yBig u + yRows u < 268435456
  intro m w
  --> m w : ℕ
  --> ⊢ (yMember u R a ≠ 0 ↔ yItem u m < yItems u ∧ yPlace u (yItem u m) = m) ∧ (yMember u R a ≠ 0 → yMember u R a % 4294967296 = 16 * yFirst u + w ∧ yFirst u + w / 16 < yBig u)
  rw [yMember, if_pos h]; split <;> rename_i k
  swap; /-> k : ¬(yItem u (16 * R + a) < yItems u ∧ yPlace u (yItem u (16 * R + a)) = 16 * R + a)  ⊢ (0 ≠ 0 ↔ …) ∧ (0 ≠ 0 → 0 % 4294967296 = 16 * yFirst u + w ∧ yFirst u + w / 16 < yBig u) -/ simp [m, k]
  --> k : yItem u (16 * R + a) < yItems u ∧ yPlace u (yItem u (16 * R + a)) = 16 * R + a
  --> ⊢ (16 * yFirst u + yMem (16 * yOff u + (16 * R + a)) + 17592186044416 ≠ 0 ↔ …) ∧ (16 * yFirst u + yMem (16 * yOff u + (16 * R + a)) + 17592186044416 ≠ 0 → (16 * yFirst u + yMem (16 * yOff u + (16 * R + a)) + 17592186044416) % 4294967296 = 16 * yFirst u + w ∧ yFirst u + w / 16 < yBig u)
  have e : yFirst u + w / 16 < yBig u := by replace k := k.1; /-> k : yItem u (16 * R + a) < yItems u -/ obtain e | e := u.mod_two_eq_zero_or_one <;> rw [show yItem u m = w / _ from rfl, yItems, e] at k <;> omega
  exact ⟨iff_of_true (by omega) k, fun _ => ⟨by dsimp only [w, m] at e ⊢; clear * - e this; omega, e⟩⟩

theorem exists_member (hs : yFirst u ≤ s / 16 ∧ s / 16 < yBig u ∨ yBig u ≤ s / 16 ∧ s / 16 + ySmall u < yBig u + yRows u) :
    ∃ r < yRows u, ∃ b < yCount u r, ∀ R, ∀ a < yCount u R, yMember u R a ≠ 0 ∧ slotOf u R (if yWhole u R ≠ 0 then 15 else s % 16) a = s ↔
      R = r ∧ a = b ∧ (u % 2 = 0 ∨ s % 16 = chosen u (s / 16) % 16) := by
  obtain k | k := hs
  swap
  --> k : yBig u ≤ s / 16 ∧ s / 16 + ySmall u < yBig u + yRows u
  · refine ⟨s / 16 - yBig u + ySmall u, by omega, 0, by simp [yCount], fun R a => ?_⟩
    --> R a : ℕ  ⊢ a < yCount u R → (… ↔ R = s / 16 - yBig u + ySmall u ∧ a = 0 ∧ …)
    rw [chosen, if_neg k.1.not_gt, slotOf, yCount]; split <;> rename_i h
    --> h : R < ySmall u
    --> ⊢ a < 16 → (yMember u R a ≠ 0 ∧ yMember u R a % 4294967296 = s ↔ R = s / 16 - yBig u + ySmall u ∧ a = 0 ∧ (u % 2 = 0 ∨ s % 16 = 15 % 16))
    · have := (member_eq hu h a).2; /-> this : yMember u R a ≠ 0 → yMember u R a % 4294967296 = 16 * yFirst u + yMem (16 * yOff u + (16 * R + a)) % 4294967296 ∧ yFirst u + yMem (16 * yOff u + (16 * R + a)) % 4294967296 / 16 < yBig u -/ omega
    --> h : ¬R < ySmall u
    --> ⊢ a < 1 → (yMember u R a ≠ 0 ∧ ySlot u R … = s ↔ R = s / 16 - yBig u + ySmall u ∧ a = 0 ∧ (u % 2 = 0 ∨ s % 16 = 15 % 16))
    simp only [yMember, ySlot, h, if_false, yWhole, Nat.sub_eq_zero_of_le (not_lt.1 h)]; /-> ⊢ a < 1 → (16 * (yBig u + (R - ySmall u)) + 0 + 24773371363328 ≠ 0 ∧ (16 * (yBig u + (R - ySmall u)) + if 0 + u % 2 ≠ 0 then 15 else s % 16) = s ↔ …) -/ split <;> omega
  --> k : yFirst u ≤ s / 16 ∧ s / 16 < yBig u
  obtain ⟨n, e⟩ : ∃ n, u % 2 = 0 ∧ s - 16 * yFirst u = n ∨ u % 2 = 1 ∧ s / 16 - yFirst u = n := by simp [exists_or, u.mod_two_eq_zero_or_one]
  have l : n < yItems u := by obtain e | e := e <;> rw [yItems, e.1] <;> omega
  have e (m) : 16 * yFirst u + yMem (16 * yOff u + m) % 4294967296 = s ↔ yItem u m = n ∧ (u % 2 = 0 ∨ s / 16 - yFirst u = n ∧ s % 16 = yMem (16 * yOff u + m) % 16) := by
    rw [yItem, ← Nat.mod_mod_of_dvd (yMem _) (by simp : 16 ∣ 4294967296)]; generalize yMem _ % _ = w
    --> w : ℕ
    --> ⊢ 16 * yFirst u + w = s ↔ w / (1 + 15 * (u % 2)) = n ∧ (u % 2 = 0 ∨ s / 16 - yFirst u = n ∧ s % 16 = w % 16)
    obtain e | e := e <;> rw [e.1] <;> omega
  obtain ⟨h3, h4⟩ := ((F.out.1.2 u hu).2.2 n (by omega)).2.1.resolve_left l.not_ge
  --> h3 : yPlace u n < 16 * ySmall u;  h4 : yItem u (yPlace u n) = n
  refine ⟨yPlace u n / 16, (Nat.div_lt_of_lt_mul h3).trans_le (F.out.1.2 u hu).1.2.1, yPlace u n % 16, by rw [yCount, if_pos] <;> omega, fun R a => ?_⟩
  --> R a : ℕ  ⊢ a < yCount u R → (… ↔ R = yPlace u n / 16 ∧ a = yPlace u n % 16 ∧ …)
  rw [chosen, if_pos k.2, slotOf, yCount]; split <;> rename_i h
  swap; /-> h : ¬R < ySmall u  ⊢ a < 1 → (yMember u R a ≠ 0 ∧ ySlot u R … = s ↔ R = yPlace u n / 16 ∧ a = yPlace u n % 16 ∧ (u % 2 = 0 ∨ s % 16 = yMem (16 * yOff u + yPlace u (s / 16 - yFirst u)) % 16)) -/ · rw [ySlot, if_neg h]; /-> ⊢ a < 1 → (yMember u R a ≠ 0 ∧ (16 * (yBig u + (R - ySmall u)) + if yWhole u R ≠ 0 then 15 else s % 16) = s ↔ …) -/ omega
  --> h : R < ySmall u
  --> ⊢ a < 16 → (yMember u R a ≠ 0 ∧ yMember u R a % 4294967296 = s ↔ R = yPlace u n / 16 ∧ a = yPlace u n % 16 ∧ (u % 2 = 0 ∨ s % 16 = yMem (16 * yOff u + yPlace u (s / 16 - yFirst u)) % 16))
  intro ha
  --> ha : a < 16
  --> ⊢ yMember u R a ≠ 0 ∧ yMember u R a % 4294967296 = s ↔ R = yPlace u n / 16 ∧ a = yPlace u n % 16 ∧ (u % 2 = 0 ∨ s % 16 = yMem (16 * yOff u + yPlace u (s / 16 - yFirst u)) % 16)
  rw [← and_assoc, show R = _ ∧ a = _ ↔ 16 * R + a = yPlace u n by omega]
  --> ⊢ … ↔ 16 * R + a = yPlace u n ∧ …
  replace h := member_eq hu h a
  --> h : have m := 16 * R + a; have w := yMem (16 * yOff u + m) % 4294967296; (yMember u R a ≠ 0 ↔ yItem u m < yItems u ∧ yPlace u (yItem u m) = m) ∧ (yMember u R a ≠ 0 → yMember u R a % 4294967296 = 16 * yFirst u + w ∧ yFirst u + w / 16 < yBig u)
  generalize 16 * R + a = m at h
  --> m : ℕ;  h : have m := m; …  ⊢ … ↔ m = yPlace u n ∧ …
  replace e := And.intro (e m) (by omega : u % 2 = 0 ∨ s / 16 - yFirst u = n)
  --> e : (… ↔ …) ∧ (u % 2 = 0 ∨ s / 16 - yFirst u = n)
  dsimp only at h; generalize yMem _ % 4294967296 = w, yMember .. % _ = t at h e; clear * - h e h4 l; /-> w t : ℕ;  h : … ∧ (yMember u R a ≠ 0 → t = 16 * yFirst u + w ∧ yFirst u + w / 16 < yBig u);  e : (16 * yFirst u + w = s ↔ …) ∧ (u % 2 = 0 ∨ s / 16 - yFirst u = n)  ⊢ yMember u R a ≠ 0 ∧ t = s ↔ … -/ grind only

theorem slots_iff : s ∈ bin u ↔ yFirst u ≤ s / 16 ∧ s / 16 < yBig u ∨ yBig u ≤ s / 16 ∧ s / 16 + ySmall u < yBig u + yRows u := by
  have := (F.out.1.2 u hu).2.1.2; rw [bin, mem_Ico]; /-> this : yFirst u ≤ yBig u ∧ yFirst (u + 128) = yBig u + (yRows u - ySmall u)  ⊢ 16 * yFirst u ≤ s ∧ s < 16 * yFirst (u + 128) ↔ … -/ omega

variable (h0 : yRows u ≠ 1)
include h0

theorem sum_part (hs : s ∈ bin u) : xTotal u * ((∑ z ∈ range 1099511627776, part (xFind (1099511627776 * u + z)) s) / 1099511627776) =
    (1 + 15 * (u % 2 : ℕ)) * if u % 2 = 0 ∨ s % 16 = chosen u (s / 16) % 16 then 1 else 0 := by
  obtain ⟨h1, -, h2⟩ := F.out.1.2 u hu
  --> h1 : 0 < ySmall u ∧ ySmall u ≤ yRows u ∧ yBig u + yRows u < 268435456 ∧ yAt u 0 = 1099511627776 * u ∧ yAt u (yRows u) = 1099511627776 * (u + 1)
  --> h2 : ∀ m < yRows u + yItems u + 64 * ySmall u + sTabs * (1 - u / 64), (yRows u ≤ m ∨ yRowOk u m ≠ 0) ∧ (yItems u ≤ m ∨ yPlace u m < 16 * ySmall u ∧ yItem u (yPlace u m) = m) ∧ (64 * ySmall u ≤ m ∨ yMerged u (ySlot u (m / 64) 0) (yMember u (m / 64) (m / 4 % 16)) (m % 4) ≠ 0) ∧ (sTabs * (1 - u / 64) ≤ m ∨ yFits (8 * m + u % 8) (u / 8) ≠ 0)
  have h3 (g : _ → ℂ) := sum_range_induction (fun R => ∑ z ∈ Ico (yAt u R) (yAt u (R + 1)), g z) (fun R => ∑ z ∈ Ico (yAt u 0) (yAt u R), g z) (by simp) (yRows u)
    fun R h => (sum_Ico_consecutive _ (at_le hu R.zero_le h.le) (at_le hu R.le_succ h)).symm
  --> h3 : ∀ (g : ℕ → ℂ), ∑ k ∈ range (yRows u), ∑ z ∈ Ico (yAt u k) (yAt u (k + 1)), g z = ∑ z ∈ Ico (yAt u 0) (yAt u (yRows u)), g z
  specialize h3 fun z => part (xFind z) s
  --> h3 : ∑ k ∈ range (yRows u), ∑ z ∈ Ico (yAt u k) (yAt u (k + 1)), part (xFind z) s = ∑ z ∈ Ico (yAt u 0) (yAt u (yRows u)), part (xFind z) s
  rw [h1.2.2.2.1, h1.2.2.2.2, sum_Ico_eq_sum_range, Nat.mul_succ, Nat.add_sub_cancel_left] at h3
  --> h3 : … = ∑ k ∈ range 1099511627776, part (xFind (1099511627776 * u + k)) s
  trans (1 + 15 * (u % 2 : ℕ)) * ∑ R ∈ range (yRows u), ∑ a ∈ members u R, if slotOf u R (if yWhole u R ≠ 0 then 15 else s % 16) a = s then 1 else 0
  --> ⊢ … = (1 + 15 * ↑(u % 2)) * ∑ R ∈ range (yRows u), ∑ a ∈ members u R, if slotOf u R (if yWhole u R ≠ 0 then 15 else s % 16) a = s then 1 else 0
  · rw [← h3, sum_div, mul_sum, mul_sum]; clear h2 h3
    --> ⊢ ∑ i ∈ range (yRows u), ↑(xTotal u) * ((∑ z ∈ Ico (yAt u i) (yAt u (i + 1)), part (xFind z) s) / 1099511627776) = ∑ i ∈ range (yRows u), (1 + 15 * ↑(u % 2)) * ∑ a ∈ members u i, if slotOf u i (if yWhole u i ≠ 0 then 15 else s % 16) a = s then 1 else 0
    refine sum_congr rfl fun R h => ?_
    --> R : ℕ;  h : R ∈ range (yRows u)
    --> ⊢ ↑(xTotal u) * ((∑ z ∈ Ico (yAt u R) (yAt u (R + 1)), part (xFind z) s) / 1099511627776) = (1 + 15 * ↑(u % 2)) * ∑ a ∈ members u R, if slotOf u R (if yWhole u R ≠ 0 then 15 else s % 16) a = s then 1 else 0
    rw [mem_range] at h
    --> h : R < yRows u
    obtain ⟨w, a, e⟩ := width hu h
    --> w : ℕ;  a : 0 < w;  e : yAt u (R + 1) = yAt u R + 16 * w
    have b : yUnit u ≠ 0 := left_ne_zero_of_mul (flag.1 (row_ok hu h)).2.2.2.1.ne_zero
    rw [sum_congr rfl fun z k => have k := (xFind_eq hu h (mem_Ico.1 k)).2; by rw [part, k.1.eq.1, k.1.eq.2, k.2], ← mul_sum, sum_comm]
    --> ⊢ ↑(xTotal u) * ((2 ^ 61 / ↑(yDen u R) * ∑ y ∈ members u R, ∑ x ∈ Ico (yAt u R) (yAt u (R + 1)), if slotOf u R (sub u R x) y = s then 1 else 0) / 1099511627776) = …
    simp only [mul_sum (members u R), sum_div (members u R), sum_Ico_eq_sum_range, yDen, sub, e, Nat.add_sub_cancel_left, xTotal, if_neg h0]
    --> ⊢ ∑ i ∈ members u R, ↑(↑(yUnit u * (1 + 15 * (u % 2))) / 2097152) * ((2 ^ 61 / ↑(yUnit u * (16 * w / if yWhole u R ≠ 0 then 1 else 16)) * ∑ x ∈ range (16 * w), if slotOf u R (if yWhole u R ≠ 0 then 15 else x / (16 * w / 16)) i = s then 1 else 0) / 1099511627776) = ∑ i ∈ members u R, (1 + 15 * ↑(u % 2)) * if slotOf u R … i = s then 1 else 0
    obtain ⟨_, _⟩ : (w : ℂ) ≠ 0 ∧ (yUnit u : ℂ) ≠ 0 := by simp [a.ne', b]
    refine sum_congr rfl fun _ _ => ?_
    --> x✝ : x✝¹ ∈ members u R
    --> ⊢ … * ((… * ∑ x ∈ range (16 * w), if slotOf u R … x✝¹ = s then 1 else 0) / 1099511627776) = (1 + 15 * ↑(u % 2)) * if slotOf u R … x✝¹ = s then 1 else 0
    by_cases k : yWhole u R = 0
    swap; /-> k : ¬yWhole u R = 0 -/ · simp [k]; /-> ⊢ ↑(yUnit u) * (1 + 15 * ↑(u % 2)) / 2097152 * ((if slotOf u R 15 x✝¹ = s then 2 ^ 61 / (↑(yUnit u) * (16 * ↑w)) * (16 * ↑w) else 0) / 1099511627776) = if slotOf u R 15 x✝¹ = s then 1 + 15 * ↑(u % 2) else 0 -/ split <;> field_simp <;> ring
    --> k : yWhole u R = 0
    rw [sum_congr rfl (g := fun z => if z ∈ Ico (s % 16 * w) (s % 16 * w + w) then if ySlot u R (s % 16) = s then 1 else 0 else 0) fun z c => ?_, sum_ite_mem,
      inter_eq_right.2 (range_eq_Ico _ ▸ Ico_subset_Ico (by simp) (by grw [show s % 16 ≤ 15 by omega]; /-> ⊢ 15 * w + w ≤ 16 * w -/ omega))]
    --> ⊢ … * ((… * ∑ i ∈ Ico (s % 16 * w) (s % 16 * w + w), if ySlot u R (s % 16) = s then 1 else 0) / 1099511627776) = …
    all_goals have l : ¬R < ySmall u := by rw [yWhole] at k; omega
    --> l : ¬R < ySmall u
    · simp [k, l, slotOf]; /-> ⊢ ↑(yUnit u) * (1 + 15 * ↑(u % 2)) / 2097152 * ((if ySlot u R (s % 16) = s then 2 ^ 61 / (↑(yUnit u) * ↑w) * ↑w else 0) / 1099511627776) = if ySlot u R (s % 16) = s then 1 + 15 * ↑(u % 2) else 0 -/ split <;> field_simp <;> ring
    --> z : ℕ;  c : z ∈ range (16 * w);  l : ¬R < ySmall u
    --> ⊢ (if slotOf u R (if yWhole u R ≠ 0 then 15 else z / (16 * w / 16)) x✝¹ = s then 1 else 0) = if z ∈ Ico (s % 16 * w) (s % 16 * w + w) then … else 0
    replace c := (Nat.div_lt_iff_lt_mul a).2 (mem_range.1 c)
    --> c : z / w < 16
    rw [← ite_and]; refine if_congr ?_ rfl rfl
    --> ⊢ … ↔ … ∧ ySlot u R (s % 16) = s
    simp [k, l, slotOf, ySlot, ← add_one_mul, ← Nat.div_lt_iff_lt_mul a, ← Nat.le_div_iff_mul_le a]; generalize z / w = z at c; /-> c : z < 16  ⊢ 16 * (yBig u + (R - ySmall u)) + z = s ↔ (s % 16 ≤ z ∧ z ≤ s % 16) ∧ 16 * (yBig u + (R - ySmall u)) + s % 16 = s -/ omega
  --> ⊢ ((1 + 15 * ↑(u % 2)) * ∑ R ∈ range (yRows u), ∑ a ∈ members u R, if slotOf u R (if yWhole u R ≠ 0 then 15 else s % 16) a = s then 1 else 0) = …
  clear h3
  obtain ⟨r, a, b, c, h⟩ := exists_member hu ((slots_iff hu).1 hs)
  --> r : ℕ;  a : r < yRows u;  b : ℕ;  c : b < yCount u r
  --> h : ∀ (R a : ℕ), a < yCount u R → (yMember u R a ≠ 0 ∧ slotOf u R (if yWhole u R ≠ 0 then 15 else s % 16) a = s ↔ R = r ∧ a = b ∧ (u % 2 = 0 ∨ s % 16 = chosen u (s / 16) % 16))
  simp +contextual only [members, sum_filter, ← ite_and, fun R a k => h R a (mem_range.1 k)]; /-> ⊢ ((1 + 15 * ↑(u % 2)) * ∑ R ∈ range (yRows u), ∑ x ∈ range (yCount u R), if R = r ∧ x = b ∧ (u % 2 = 0 ∨ s % 16 = chosen u (s / 16) % 16) then 1 else 0) = … -/ simp [ite_and, a, c, -sum_boole]

theorem member (h : R < yRows u) (hd : d < 16) : ySlot u R d ∈ bin u ∧ ∀ a ∈ members u R, let s := ySlot u R d; let t := slotOf u R d a
    (t ∈ bin u ∧ yMember u R a % 4294967296 / 16 = t / 16) ∧ (centred s = centred t ∧ yKind s % 2 = yKind t % 2) ∧ ∀ l < 4,
    let g := yMember u R a / 4294967296 / pTwo (3 * ySpot (ySort u s) l) % 8
    (yClump (t / 16) = yClump (s / 16) ∧ tErr (t / 16) ≤ yInfo (s / 16) / 68719476736 * 256) ∧
      g % 4 = ySpot (ySort u t) l ∧ (yPhase (ySort u s) l + 2 * (g / 4)) % 4 = yPhase (ySort u t) l := by
  have h1 := And.intro ((flag.1 (row_ok hu h)).2.2.2.2.2.2.resolve_left h0).2 (F.out.1.2 u hu).1.2.2.1
  --> h1 : (ySmall u ≤ R ∨ yFirst u ≤ ySlot u R 0 / 16 ∧ ySlot u R 0 / 16 + ySmall u < yBig u + yRows u) ∧ yBig u + yRows u < 268435456
  by_cases k : R < ySmall u <;> simp only [slots_iff hu, slotOf, members, yCount, mem_filter, mem_range, k, if_true, if_false]
  swap
  --> k : ¬R < ySmall u  ⊢ (long)
  · have e (d) : ySlot u R d = _ := if_neg k
    --> e : ∀ (d : ℕ), ySlot u R d = 16 * (yBig u + (R - ySmall u)) + d  ⊢ (long)
    simp only [yMember, k, if_false, e 0]
    refine ⟨by rw [e]; omega, fun _ _ => ⟨by rw [e]; omega, by simp, fun l _ => ⟨⟨trivial, by rw [yInfo]; omega⟩, ?_⟩⟩⟩
    --> x✝¹ : x✝² < 1 ∧ 16 * (yBig u + (R - ySmall u)) + 0 + 24773371363328 ≠ 0;  l : ℕ;  x✝ : l < 4
    --> ⊢ (16 * (yBig u + (R - ySmall u)) + 0 + 24773371363328) / 4294967296 / pTwo (3 * ySpot (ySort u (ySlot u R d)) l) % 8 % 4 = ySpot (ySort u (ySlot u R d)) l ∧ (yPhase (ySort u (ySlot u R d)) l + 2 * ((16 * (yBig u + (R - ySmall u)) + 0 + 24773371363328) / 4294967296 / pTwo (3 * ySpot (ySort u (ySlot u R d)) l) % 8 / 4)) % 4 = yPhase (ySort u (ySlot u R d)) l
    rw [show _ / 4294967296 = 5768 by omega, (by decide +kernel : ∀ y < 4, 5768 / pTwo (3 * y) % 8 = y)] <;> simp only [ySpot, yPhase] <;> omega
  --> k : R < ySmall u  ⊢ (long)
  rw [show ySlot u R d = ySlot u R 0 by simp [ySlot, k]]
  refine ⟨by omega, fun a ha => ⟨⟨.inl ?_, trivial⟩, ?_⟩⟩
  --> a : ℕ;  ha : a < 16 ∧ yMember u R a ≠ 0
  --> ⊢ yFirst u ≤ yMember u R a % 4294967296 / 16 ∧ yMember u R a % 4294967296 / 16 < yBig u
  · have := (member_eq hu k a).2 ha.2; /-> this : yMember u R a % 4294967296 = 16 * yFirst u + yMem (16 * yOff u + (16 * R + a)) % 4294967296 ∧ yFirst u + yMem (16 * yOff u + (16 * R + a)) % 4294967296 / 16 < yBig u -/ omega
  --> a : ℕ;  ha : a < 16 ∧ yMember u R a ≠ 0  ⊢ (long)
  have h2 (l) (hl : l < 4) := (flag.1 (show yMerged u (ySlot u R 0) (yMember u R a) l ≠ 0 by
    obtain ⟨m, rfl, rfl, rfl⟩ : ∃ m, m / 64 = R ∧ m / 4 % 16 = a ∧ m % 4 = l := ⟨64 * R + 4 * a + l, by omega⟩
    --> ⊢ yMerged u (ySlot u (m / 64) 0) (yMember u (m / 64) (m / 4 % 16)) (m % 4) ≠ 0
    exact ((F.out.1.2 u hu).2.2 m (by omega)).2.2.1.resolve_left (by omega))).resolve_left ha.2
  obtain ⟨⟨e, -⟩, -, b, c, -⟩ := h2 0 (by simp)
  --> e : yClump (yMember u R a % 4294967296 / 16) = yClump (ySlot u R 0 / 16)
  --> b : sSize (yClump (ySlot u R 0 / 16)) ≤ 4
  --> c : yKind (ySlot u R 0) % 2 = yKind (yMember u R a % 4294967296) % 2  ⊢ (long)
  refine ⟨⟨?_, c⟩, (h2 · · |>.imp_right (·.1))⟩
  --> ⊢ centred (ySlot u R 0) = centred (yMember u R a % 4294967296)
  replace h2 (l h) := (h2 l h).2.2.2.2
  --> h2 : ∀ l < 4, yOcc (ySlot u R 0) (ySlot u R 0) l = yOcc (ySlot u R 0) (yMember u R a % 4294967296) l
  generalize ySlot .. = s, yMember .. % _ = t at h2 e b
  --> s t : ℕ;  h2 : ∀ l < 4, yOcc s s l = yOcc s t l;  e : yClump (t / 16) = yClump (s / 16)
  --> b : sSize (yClump (s / 16)) ≤ 4  ⊢ centred s = centred t
  let m s := (range (sSize (yClump (s / 16)))).1.map fun v => (Dia.site (yKind s / 2) v, sDig (tLegs (s / 16)) v)
  suffices m s = m t by replace := congrArg (fun m => (m.map (β := Fig) fun x => ({x.1}, x.2 • {x.1})).sum) this; simp only [m, Multiset.map_map] at this; /-> this : (Multiset.map ((fun x => ({x.1}, x.2 • {x.1})) ∘ fun v => (Dia.site (yKind s / 2) v, sDig (tLegs (s / 16)) v)) (range (sSize (yClump (s / 16)))).val).sum = (Multiset.map ((fun x => ({x.1}, x.2 • {x.1})) ∘ fun v => (Dia.site (yKind t / 2) v, sDig (tLegs (t / 16)) v)) (range (sSize (yClump (t / 16)))).val).sum -/ exact this
  refine Multiset.eq_of_le_of_card_le (Multiset.le_iff_count.2 fun x => ?_) (by simp [m, e])
  --> x : Site × ℕ  ⊢ Multiset.count x (m s) ≤ Multiset.count x (m t)
  by_cases h : x ∈ m s
  swap; /-> h : x ∉ m s -/ · simp [h]
  --> h : x ∈ m s
  obtain ⟨l, h, rfl⟩ := Multiset.mem_map.1 h
  --> l : ℕ;  h✝ : l ∈ (range (sSize (yClump (s / 16)))).val
  --> h : (Dia.site (yKind s / 2) l, sDig (tLegs (s / 16)) l) ∈ m s
  --> ⊢ Multiset.count (Dia.site (yKind s / 2) l, sDig (tLegs (s / 16)) l) (m s) ≤ Multiset.count (Dia.site (yKind s / 2) l, sDig (tLegs (s / 16)) l) (m t)
  refine le_of_eq (.trans (.trans ?_ (h2 l ((mem_range.1 ‹l ∈ _›).trans_le b))) ?_) <;> simp [m, Multiset.count_map, yOcc, Dia.site, and_assoc] <;> rfl

theorem part_ne (hz : z < 1099511627776) (e : i = xFind (1099511627776 * u + z)) (h : part i s ≠ 0) :
    s ∈ bin u ∧ ySlotOf i ∈ bin u ∧ centred (ySlotOf i) = centred s ∧ yKind (ySlotOf i) % 2 = yKind s % 2 := by
  obtain ⟨R, o⟩ := e ▸ opt_xFind hu hz
  --> R : ℕ;  o : Opt i u R
  obtain ⟨a, b, c⟩ := exists_ne_zero_of_sum_ne_zero (right_ne_zero_of_mul h)
  --> a : ℕ;  b : a ∈ members (i / 4294967296) (i / 16 % 268435456)
  --> c : (if slotOf (i / 4294967296) (i / 16 % 268435456) (i % 16) a = s then 1 else 0) ≠ 0
  rw [← (ite_ne_right_iff.1 c).1]
  --> ⊢ slotOf (i / 4294967296) (i / 16 % 268435456) (i % 16) a ∈ bin u ∧ ySlotOf i ∈ bin u ∧ centred (ySlotOf i) = centred (slotOf (i / 4294967296) (i / 16 % 268435456) (i % 16) a) ∧ yKind (ySlotOf i) % 2 = yKind (slotOf (i / 4294967296) (i / 16 % 268435456) (i % 16) a) % 2
  simp only [ySlotOf, o.eq] at b ⊢
  --> b : a ∈ members u R
  --> ⊢ slotOf u R (i % 16) a ∈ bin u ∧ ySlot u R (i % 16) ∈ bin u ∧ centred (ySlot u R (i % 16)) = centred (slotOf u R (i % 16) a) ∧ yKind (ySlot u R (i % 16)) % 2 = yKind (slotOf u R (i % 16) a) % 2
  have := member (d := i % 16) hu h0 o.row (Nat.mod_lt _ (by simp))
  exact ⟨(this.2 a b).1.1, this.1, (this.2 a b).2.1⟩

omit hu h0

theorem first_le (hu : u < 128) (h : a ≤ b) (k : b ≤ 8) : yFirst (u + 128 * a) ≤ yFirst (u + 128 * b) := by
  induction h with
  --> k : a ≤ 8  ⊢ yFirst (u + 128 * a) ≤ yFirst (u + 128 * a)
  | refl => rfl
  --> a✝ : a.le b;  ih : b ≤ 8 → yFirst (u + 128 * a) ≤ yFirst (u + 128 * b);  k : b.succ ≤ 8
  --> ⊢ yFirst (u + 128 * a) ≤ yFirst (u + 128 * b.succ)
  | @step b _ ih => have := (F.out.1.2 (u + 128 * b) (by omega)).2.1.2; rw [Nat.mul_succ, ← add_assoc]; /-> this : yFirst (u + 128 * b) ≤ yBig (u + 128 * b) ∧ yFirst (u + 128 * b + 128) = yBig (u + 128 * b) + (yRows (u + 128 * b) - ySmall (u + 128 * b))  ⊢ yFirst (u + 128 * a) ≤ yFirst (u + 128 * b + 128) -/ omega

theorem urn_ok (hp : p < xPlans) (h : t < xC p) : (xUrn (8 * p + t) < 128 ∧ slots (xUrn (8 * p + t) / 2) = Ico (16 * yFirst (xUrn (8 * p + t) + 128 * 0)) (16 * yFirst (xUrn (8 * p + t) + 128 * 8)) ∧ (1 < xC p ∨ xUrn (8 * p + t) < 8)) ∧
    4 * yDeg (key p) t + yDig (key p) (10 + t) = xUrn (8 * p + t) / 2 ∧ xUrn (8 * p + t) % 2 = if t + 1 = xC p then 1 else 0 := by
  have a := (urns hp h h).1; have := F.i0.out.2.2.2.1.1; have := size_le hp; have b := F.out.2.1 (8 * p + t)
  --> a : (xUrn (8 * p + t) = 8 * yDeg (key p) t + 2 * yDig (key p) (10 + t) + if t + 1 = xC p then 1 else 0) ∧ xUrn (8 * p + t) / 2 < yTop
  --> this✝ : yTop ≤ 64;  this : 0 < xC p ∧ xC p ≤ 5
  --> b : 8 * p + t < 8 * xPlans → xC ((8 * p + t) / 8) ≤ (8 * p + t) % 8 ∨ (yFirst (xUrn (8 * p + t)) = tStart (xUrn (8 * p + t) / 2) ∧ yFirst (xUrn (8 * p + t) + 1024) = tStart (xUrn (8 * p + t) / 2 + 1)) ∧ (1 < xC ((8 * p + t) / 8) ∨ xUrn (8 * p + t) < 8)
  rw [show _ / 8 = p by omega] at b
  --> b : 8 * p + t < 8 * xPlans → xC p ≤ (8 * p + t) % 8 ∨ … ∧ (1 < xC p ∨ xUrn (8 * p + t) < 8)
  replace b := (b (by omega)).resolve_left (by omega)
  --> b : (yFirst (xUrn (8 * p + t)) = tStart (xUrn (8 * p + t) / 2) ∧ yFirst (xUrn (8 * p + t) + 1024) = tStart (xUrn (8 * p + t) / 2 + 1)) ∧ (1 < xC p ∨ xUrn (8 * p + t) < 8)
  simp only [slots, mul_zero, add_zero, Nat.reduceMul, b.1, true_and]; /-> ⊢ (xUrn (8 * p + t) < 128 ∧ (1 < xC p ∨ xUrn (8 * p + t) < 8)) ∧ … -/ split_ifs at a ⊢ <;> omega

theorem bin_ok (hp : p < xPlans) (h : t < xC p) (k : Dia.Urn p t u) : (u < 1024 ∧ u % 128 = xUrn (8 * p + t)) ∧ yRows u ≠ 1 ∧ bin u ⊆ slots (4 * yDeg (key p) t + yDig (key p) (10 + t)) := by
  obtain ⟨⟨a, b, -⟩, c, -⟩ := urn_ok hp h
  --> a : xUrn (8 * p + t) < 128
  --> b : slots (xUrn (8 * p + t) / 2) = Ico (16 * yFirst (xUrn (8 * p + t) + 128 * 0)) (16 * yFirst (xUrn (8 * p + t) + 128 * 8))
  --> c : 4 * yDeg (key p) t + yDig (key p) (10 + t) = xUrn (8 * p + t) / 2
  obtain ⟨e, k, l, rfl⟩ := k
  --> k : ℕ;  l : k < 8;  e : xTotal (xUrn (8 * p + t) + 128 * k) ≠ 0
  --> ⊢ (xUrn (8 * p + t) + 128 * k < 1024 ∧ (xUrn (8 * p + t) + 128 * k) % 128 = xUrn (8 * p + t)) ∧ yRows (xUrn (8 * p + t) + 128 * k) ≠ 1 ∧ bin (xUrn (8 * p + t) + 128 * k) ⊆ …
  rw [c, b]
  --> ⊢ … ∧ … ∧ bin (xUrn (8 * p + t) + 128 * k) ⊆ Ico (16 * yFirst (xUrn (8 * p + t) + 128 * 0)) (16 * yFirst (xUrn (8 * p + t) + 128 * 8))
  exact ⟨by omega, fun k => e (if_pos k), Ico_subset_Ico (Nat.mul_le_mul_left _ (first_le a k.zero_le l.le)) (Nat.mul_le_mul_left _ (first_le a l le_rfl))⟩

theorem sum_bins (hu : u < 128) (hs : s ∈ Ico (16 * yFirst (u + 128 * 0)) (16 * yFirst (u + 128 * 8))) :
    ∑ k ∈ range 8, xTotal (u + 128 * k) * ((∑ z ∈ range 1099511627776, part (xFind (1099511627776 * (u + 128 * k) + z)) s) / 1099511627776) = (1 + 15 * (u % 2 : ℕ)) *
      if u % 2 = 0 ∨ s % 16 = (∑ k ∈ range 8 with 16 * (s / 16) ∈ bin (u + 128 * k), chosen (u + 128 * k) (s / 16)) % 16 then 1 else 0 := by
  obtain ⟨k, a, b⟩ : ∃ k < 8, s ∈ bin (u + 128 * k) := by
    by_contra! h; simp only [Nat.forall_lt_succ_right, bin, mem_Ico, add_assoc, Nat.reduceMul, Nat.reduceAdd] at h hs; /-> hs : 16 * yFirst (u + 0) ≤ s ∧ s < 16 * yFirst (u + 1024)  ⊢ False -/ omega
  have c (l) (hl : l < 8) (e : l ≠ k) : s ∉ bin (u + 128 * l) := by
    have h := first_le (a := k + 1) (b := l) hu; have := first_le (a := l + 1) (b := k) hu
    --> h : k + 1 ≤ l → l ≤ 8 → yFirst (u + 128 * (k + 1)) ≤ yFirst (u + 128 * l)
    --> this : l + 1 ≤ k → k ≤ 8 → yFirst (u + 128 * (l + 1)) ≤ yFirst (u + 128 * k)
    simp only [bin, mem_Ico, Nat.mul_succ 128, ← add_assoc] at b h this ⊢; /-> b : 16 * yFirst (u + 128 * k) ≤ s ∧ s < 16 * yFirst (u + 128 * k + 128);  h : k + 1 ≤ l → l ≤ 8 → yFirst (u + 128 * k + 128) ≤ yFirst (u + 128 * l);  this : l + 1 ≤ k → k ≤ 8 → yFirst (u + 128 * l + 128) ≤ yFirst (u + 128 * k)  ⊢ ¬(16 * yFirst (u + 128 * l) ≤ s ∧ s < 16 * yFirst (u + 128 * l + 128)) -/ omega
  have d (l) (hl : l < 1024) (h : s ∈ bin l) : yRows l ≠ 1 := by have := (F.out.1.2 l hl).2.1.1; have := (F.out.1.2 l hl).1.1; rw [slots_iff hl] at h; /-> h : yFirst l ≤ s / 16 ∧ s / 16 < yBig l ∨ yBig l ≤ s / 16 ∧ s / 16 + ySmall l < yBig l + yRows l;  this✝ : yRows l ≠ 1 ∨ yFirst l = yBig l;  this : 0 < ySmall l -/ omega
  simp only [sum_filter, fun u => show 16 * (s / 16) ∈ bin u ↔ s ∈ bin u by simp only [bin, mem_Ico]; /-> ⊢ 16 * yFirst u ≤ 16 * (s / 16) ∧ 16 * (s / 16) < 16 * yFirst (u + 128) ↔ 16 * yFirst u ≤ s ∧ s < 16 * yFirst (u + 128) -/ omega]
  --> ⊢ … = (1 + 15 * ↑(u % 2)) * if u % 2 = 0 ∨ s % 16 = (∑ a ∈ range 8, if s ∈ bin (u + 128 * a) then chosen (u + 128 * a) (s / 16) else 0) % 16 then 1 else 0
  rw [sum_eq_single_of_mem k (mem_range.2 a) fun l hl e => ?_, sum_part (by omega) (d _ (by omega) b) b, sum_eq_single_of_mem k (mem_range.2 a) fun l hl e => if_neg (c l (mem_range.1 hl) e),
    if_pos b, show (u + 128 * k) % 2 = u % 2 by omega]
  --> l : ℕ;  hl : l ∈ range 8;  e : l ≠ k
  --> ⊢ ↑(xTotal (u + 128 * l)) * ((∑ z ∈ range 1099511627776, part (xFind (1099511627776 * (u + 128 * l) + z)) s) / 1099511627776) = 0
  rw [mem_range] at hl
  --> hl : l < 8
  refine mul_eq_zero_of_ne_zero_imp_eq_zero fun h => div_eq_zero_iff.2 (.inl (sum_eq_zero fun z a => by_contra fun k => c l hl e ?_))
  --> a✝ : k✝ < 8;  b : s ∈ bin (u + 128 * k✝);  c : ∀ l < 8, l ≠ k✝ → s ∉ bin (u + 128 * l);  e : l ≠ k✝
  --> h : ↑(xTotal (u + 128 * l)) ≠ 0;  z : ℕ;  a : z ∈ range 1099511627776
  --> k : ¬part (xFind (1099511627776 * (u + 128 * l) + z)) s = 0  ⊢ s ∈ bin (u + 128 * l)
  exact (part_ne (by omega) (fun e => h (by simp [xTotal, e])) (mem_range.1 a) rfl k).1

theorem sum_walk (hp : p < xPlans) : xWeight p * Dia.sizes p (Dia.walk (fun i => psi p i * Dia.graph p i) (xC p)) (xC p) 0 =
    yOrbit (yClass p) * ((∑ z ∈ box (key p), term (key p) (rule p) z) / 2 / (xC p).factorial) := by
  obtain ⟨c, hx, -⟩ := plan hp
  --> c : xC p = cnt (key p);  hx : Valid (key p)
  suffices 2 * yPairings p (xEnds p / 2) * Dia.sizes p (Dia.walk (fun i => psi p i * Dia.graph p i) (xC p)) (xC p) 0 =
    ∑ z ∈ box (key p), term (key p) (rule p) z by rw [← this, xWeight]; push_cast; /-> this : 2 * ↑(yPairings p (xEnds p / 2)) * Dia.sizes p (Dia.walk (fun i => psi p i * Dia.graph p i) (xC p)) (xC p) 0 = ∑ z ∈ box (key p), term (key p) (rule p) z  ⊢ ↑(yOrbit (yClass p)) / ↑(xC p).factorial * ↑(yPairings p (xEnds p / 2)) * … = ↑(yOrbit (yClass p)) * (2 * ↑(yPairings p (xEnds p / 2)) * Dia.sizes p (Dia.walk (fun i => psi p i * Dia.graph p i) (xC p)) (xC p) 0 / 2 / ↑(xC p).factorial) -/ ring
  rw [sizes_eq (fun u s => (∑ y ∈ range 1099511627776, part (xFind (1099511627776 * u + y)) s) / 1099511627776) _ fun q hq =>
    (walk_mul ..).trans (walk_eq (B := box (key p)) (q := q) (term (key p) (rule p)) (by simp) fun i h => ?_)]
  --> ⊢ ∑ z ∈ box (key p), (∏ u ∈ range (xC p), ∑ k ∈ range 8, ↑(xTotal (xUrn (8 * p + u) + 128 * k)) * ((∑ y ∈ range 1099511627776, part (xFind (1099511627776 * (xUrn (8 * p + u) + 128 * k) + y)) (z u)) / 1099511627776)) * term (key p) (rule p) z = …
  · obtain ⟨n, e⟩ := Nat.exists_eq_add_one.2 (size_le hp).1
    --> n : ℕ;  e : xC p = n + 1
    have k (d) (h : d ∈ range 16) := hx.sum_act (t := n) (rule p) (mem_range.1 h) (by omega) fun s => if s % 16 = (∑ k ∈ range 8 with 16 * (s / 16) ∈ bin (xUrn (8 * p + n) + 128 * k), chosen (xUrn (8 * p + n) + 128 * k) (s / 16)) % 16 then 1 else 0
    refine .trans (sum_congr rfl fun z hz => ?_) ((sum_comm.trans ((sum_eq_card_nsmul k).trans smul_sum)).symm.trans (sum_congr rfl fun z _ => ?_))
    --> z : ℕ → ℕ;  hz : z ∈ box (key p)
    --> ⊢ … = #(range 16) • ((if z n % 16 = (∑ k ∈ range 8 with 16 * (z n / 16) ∈ bin (xUrn (8 * p + n) + 128 * k), chosen (xUrn (8 * p + n) + 128 * k) (z n / 16)) % 16 then 1 else 0) * term (key p) (rule p) z)
    · rw [prod_congr rfl fun t a => have h := urn_ok hp (mem_range.1 a); by
        --> t : ℕ;  a : t ∈ range (xC p)
        --> h : (xUrn (8 * p + t) < 128 ∧ slots (xUrn (8 * p + t) / 2) = Ico (16 * yFirst (xUrn (8 * p + t) + 128 * 0)) (16 * yFirst (xUrn (8 * p + t) + 128 * 8)) ∧ (1 < xC p ∨ xUrn (8 * p + t) < 8)) ∧ 4 * yDeg (key p) t + yDig (key p) (10 + t) = xUrn (8 * p + t) / 2 ∧ xUrn (8 * p + t) % 2 = if t + 1 = xC p then 1 else 0
        --> ⊢ ∑ k ∈ range 8, ↑(xTotal (xUrn (8 * p + t) + 128 * k)) * ((∑ y ∈ range 1099511627776, part (xFind (1099511627776 * (xUrn (8 * p + t) + 128 * k) + y)) (z t)) / 1099511627776) = ?m.369 t
        rw [sum_bins h.1.1 (h.1.2.1 ▸ h.2.1 ▸ (mem_cube.1 hz).1 t (c ▸ mem_range.1 a)), h.2.2], e, prod_range_succ, prod_eq_one (by simp +contextual [Nat.ne_of_lt])]
      --> ⊢ 1 * ((1 + 15 * ↑(if n + 1 = n + 1 then 1 else 0)) * if (if n + 1 = n + 1 then 1 else 0) = 0 ∨ … then 1 else 0) * term (key p) (rule p) z = #(range 16) • ((if z n % 16 = (∑ k ∈ range 8 with 16 * (z n / 16) ∈ bin (xUrn (8 * p + n) + 128 * k), chosen (xUrn (8 * p + n) + 128 * k) (z n / 16)) % 16 then 1 else 0) * term (key p) (rule p) z)
      norm_num
    --> z : ℕ → ℕ;  x✝ : z ∈ box (key p)
    --> ⊢ ∑ y ∈ range 16, (if act y (z n) % 16 = (∑ k ∈ range 8 with 16 * (act y (z n) / 16) ∈ bin (xUrn (8 * p + n) + 128 * k), chosen (xUrn (8 * p + n) + 128 * k) (act y (z n) / 16)) % 16 then 1 else 0) * term (key p) (rule p) z = term (key p) (rule p) z
    have a : Set.InjOn (act · (z n) % 16) (range 16) := fun d a e b k => by
      --> d : ℕ;  a : d ∈ ↑(range 16);  e : ℕ;  b : e ∈ ↑(range 16)
      --> k : (fun x => act x (z n) % 16) d = (fun x => act x (z n) % 16) e  ⊢ d = e
      have := (by decide +kernel : ∀ a b c, (comp a c).1 = comp b c → a.1 = b) (.ofNat 8 (d / 2)) (.ofNat 8 (e / 2)) (.ofNat 8 (z n / 2))
      --> this : ↑(comp (Fin.ofNat 8 (d / 2)) (Fin.ofNat 8 (z n / 2))) = ↑(comp (Fin.ofNat 8 (e / 2)) (Fin.ofNat 8 (z n / 2))) → ↑(Fin.ofNat 8 (d / 2)) = ↑(Fin.ofNat 8 (e / 2))
      simp only [act, Fin.val_ofNat, mem_coe, mem_range] at this k a b; /-> k : (16 * (z n / 16) + 2 * ↑(comp (Fin.ofNat 8 (d / 2)) (Fin.ofNat 8 (z n / 2))) + (z n + d) % 2) % 16 = (16 * (z n / 16) + 2 * ↑(comp (Fin.ofNat 8 (e / 2)) (Fin.ofNat 8 (z n / 2))) + (z n + e) % 2) % 16;  this : … → d / 2 % 8 = e / 2 % 8;  a : d < 16;  b : e < 16 -/ omega
    have b : Set.MapsTo (act · (z n) % 16) (range 16) (range 16) := fun _ _ => by simp [Nat.mod_lt]
    simp only [act_eq, ← sum_mul]; generalize ∑ k ∈ _, chosen .. = r
    --> r : ℕ
    --> ⊢ (∑ i ∈ range 16, if act i (z n) % 16 = r % 16 then 1 else 0) * term (key p) (rule p) z = term (key p) (rule p) z
    rw [sum_nbij (g := (if · = r % 16 then 1 else 0)) _ b a (surjOn_of_injOn_of_card_le _ b a le_rfl) fun _ _ => rfl]; /-> ⊢ (∑ x ∈ range 16, if x = r % 16 then 1 else 0) * term (key p) (rule p) z = term (key p) (rule p) z -/ simp [Nat.mod_lt]
  --> q : ℕ → ℕ;  hq : ∀ (u : ℕ), if u < xC p then Dia.Urn p u (q u) else q u = 0 u;  i : ℕ → ℕ
  --> h : ∀ (u : ℕ), if u < xC p then ∃ z < 1099511627776, i u = xFind (1099511627776 * q u + z) else i u = q u
  --> ⊢ 2 * ↑(yPairings p (xEnds p / 2)) * (psi p i * Dia.graph p i) = ∑ z ∈ box (key p), (∏ u ∈ range (xC p), part (i u) (z u)) * term (key p) (rule p) z
  rw [psi, sum_div, sum_mul, mul_sum]
  --> ⊢ ∑ i_1 ∈ box (key p), 2 * ↑(yPairings p (xEnds p / 2)) * ((∏ t ∈ range (xC p), part (i t) (i_1 t)) * value (xC p) i_1 / 2 * Dia.graph p i) = …
  refine sum_congr rfl fun z hz => ?_
  --> z : ℕ → ℕ;  hz : z ∈ box (key p)
  --> ⊢ 2 * ↑(yPairings p (xEnds p / 2)) * ((∏ t ∈ range (xC p), part (i t) (z t)) * value (xC p) z / 2 * Dia.graph p i) = …
  by_cases e : ∏ t ∈ range (xC p), part (i t) (z t) = 0
  --> e : ∏ t ∈ range (xC p), part (i t) (z t) = 0
  · simp [e]
  --> e : ¬∏ t ∈ range (xC p), part (i t) (z t) = 0
  rw [term, (hasSum_slots (y := (ySlotOf <| i ·)) hp hz fun t a => ?_).tsum_eq, ← c]
  --> ⊢ … = … * (value (xC p) z * (↑(yPairings p (xEnds p / 2)) * Dia.ends p (fun t => yKind (ySlotOf (i t)) / 2) (fun z => Dia.place p (fun t => yKind (ySlotOf (i t)) / 2) z (xC p - 1) fun t => (↑(yKind (ySlotOf (i t)) % 2), 0)) (xEnds p) (fun t => tLegs (ySlotOf (i t) / 16)) 0))
  · change _ = _ * (_ * (_ * Dia.graph p i)); /-> ⊢ … = … * (value (xC p) z * (↑(yPairings p (xEnds p / 2)) * Dia.graph p i)) -/ ring
  --> t : ℕ;  a : t < xC p
  --> ⊢ ySlotOf (i t) ∈ slots (4 * yDeg (key p) t + yDig (key p) (10 + t)) ∧ centred (ySlotOf (i t)) = centred (z t) ∧ yKind (ySlotOf (i t)) % 2 = yKind (z t) % 2
  have k := bin_ok hp a ((if_pos a).mp (hq t))
  --> k : (q t < 1024 ∧ q t % 128 = xUrn (8 * p + t)) ∧ yRows (q t) ≠ 1 ∧ bin (q t) ⊆ slots (4 * yDeg (key p) t + yDig (key p) (10 + t))
  obtain ⟨y, b, c⟩ := (if_pos a).mp (h t)
  --> y : ℕ;  b : y < 1099511627776;  c : i t = xFind (1099511627776 * q t + y)
  exact (part_ne k.1.1 k.2.1 b c (prod_ne_zero_iff.1 e t (mem_range.2 a))).2.imp_left (k.2.2 ·)

end

end Plan
end

section -- Plan.Mix
/-! The series of a row. -/

namespace Plan

open Finset H Numerics PowerSeries Prob Shape

set_option maxHeartbeats 200000

attribute [-simp] Tab.leaf_c Tab.leaf_η Tab.leaf_j Tab.leaf_J

noncomputable section

variable (u R a y : ℕ) {e k l n s : ℕ}

def entry : ℕ := yMember u R a % 4294967296 / 16

def link : ℕ := yMember u R a / 4294967296 / pTwo (3 * y) % 8

def scale : ℝ := 2 ^ 58 / yDen u R * sWt (yClump (entry u R a))

def mix (val : Leaf → ℕ → ℕ → ℝ⟦X⟧) : ℝ⟦X⟧ := ∑ a ∈ members u R,
  ((-1) ^ (link u R a y / 4) * scale u R a) • val (leaf (entry u R a)) (link u R a y % 2) (link u R a y / 2 % 2 * (u / 2 % 2))

def bar : ℝ⟦X⟧ := ∑ a ∈ members u R, scale u R a • (W (leaf (entry u R a))).bar

def Holds (e : ℕ) : Prop := Entry e ∧ (leaf e).η = u / 2 % 4 ∧ (leaf e).j = u / 8 % 16

def halved (i : Leaf) (α ω : ℕ) : ℝ⟦X⟧ := (2 ^ min (u / 256) 1 : ℝ)⁻¹ • (W i).val α ω

variable {u R a y}

theorem yQuot_near (v A B m : ℕ) : |yQuot v A B m - v * (2 ^ A / 2 ^ B : ℝ) / m| ≤ 1 := by
  have h : yQuot v A B m = v * 2 ^ (A - B) / (2 ^ (B - A) * m) := .trans (ite_eq_right_iff.2 fun h => by
    --> h : v = 0 ∨ 64 ≤ B - A ∧ v < 9223372036854775808  ⊢ 0 = v * pTwo (A - B) / pTwo (B - A) / m
    obtain h | h := h; /-> h : v = 0 -/ simp [h]
    --> h : 64 ≤ B - A ∧ v < 9223372036854775808
    rw [show A - B = 0 by omega, pTwo, pow_zero, mul_one, Nat.div_eq_of_lt (a := v) (by grw [pTwo, ← h.1] <;> omega), Nat.zero_div]) (Nat.div_div_eq_div_mul ..)
  rw [show (2 ^ A / 2 ^ B : ℝ) = 2 ^ (A - B) / 2 ^ (B - A) by rw [div_eq_div_iff (by simp) (by simp), ← pow_add, ← pow_add]; congr 1; /-> ⊢ A + (B - A) = A - B + B -/ omega]
  --> ⊢ |↑(yQuot v A B m) - ↑v * (2 ^ (A - B) / 2 ^ (B - A)) / ↑m| ≤ 1
  have := h ▸ div_bounds (v * 2 ^ (A - B)) (2 ^ (B - A) * m)
  --> this : ↑(v * 2 ^ (A - B)) / ↑(2 ^ (B - A) * m) - 1 < ↑(yQuot v A B m) ∧ ↑(yQuot v A B m) ≤ ↑(v * 2 ^ (A - B)) / ↑(2 ^ (B - A) * m)
  push_cast [abs_le, ← div_div, mul_div_assoc] at this ⊢; /-> this : ↑v * (2 ^ (A - B) / 2 ^ (B - A) / ↑m) - 1 < ↑(yQuot v A B m) ∧ ↑(yQuot v A B m) ≤ ↑v * (2 ^ (A - B) / 2 ^ (B - A) / ↑m)  ⊢ -1 ≤ ↑(yQuot v A B m) - ↑v * (2 ^ (A - B) / 2 ^ (B - A) / ↑m) ∧ ↑(yQuot v A B m) - ↑v * (2 ^ (A - B) / 2 ^ (B - A) / ↑m) ≤ 1 -/ constructor <;> linarith

theorem yTerm_near {M g Z D : ℕ} (h : M ≠ 0 ∧ M % 4294967296 / 16 = e ∧ M / 4294967296 / pTwo (3 * y) % 8 = g ∧
    tFix e (g % 2) (g / 2 % 2 * (u / 2 % 2)) n = Z ∧ yShape e = yClump e) (c : pTwo (yZeros D) ∣ D) :
    letI x := ((-1) ^ (g / 4) * (2 ^ 58 / D * sWt (yClump e)) : ℝ) • (2 ^ min (u / 256) 1 : ℝ)⁻¹ • if tLook e n = 0 then 0 else (Z - 2 ^ 61 : ℝ) * 1024 ^ n / 2 ^ tEx e n
    |x| ≤ 1 → |yTerm u D n y M - 2 ^ 41 - 2 ^ 40 * x| ≤ 1 := by
  have hg : g / 4 = 0 ∨ g / 4 = 1 := by omega
  simp only [yTerm, h, false_or]
  intro h1
  --> h1 : |((-1) ^ (g / 4) * (2 ^ 58 / ↑D * ↑(sWt (yClump e)))) • (2 ^ min (u / 256) 1)⁻¹ • if tLook e n = 0 then 0 else (↑Z - 2 ^ 61) * 1024 ^ n / 2 ^ tEx e n| ≤ 1
  --> ⊢ (long)
  generalize g / 4 = g at h1 hg; clear h
  --> h1 : |((-1) ^ g * (2 ^ 58 / ↑D * ↑(sWt (yClump e)))) • …| ≤ 1;  hg : g = 0 ∨ g = 1  ⊢ (long)
  by_cases b : tLook e n = 0
  --> b : tLook e n = 0  ⊢ (long)
  · norm_num [b]
  --> b : ¬tLook e n = 0  ⊢ (long)
  by_cases a : Z = 2305843009213693952
  --> a : Z = 2305843009213693952  ⊢ (long)
  · norm_num [a]
  --> a : ¬Z = 2305843009213693952  ⊢ (long)
  simp only [a, b, if_false, mul_smul ((-1) ^ g : ℝ)] at h1 ⊢
  --> h1 : |(-1) ^ g • (2 ^ 58 / ↑D * ↑(sWt (yClump e))) • (2 ^ min (u / 256) 1)⁻¹ • ((↑Z - 2 ^ 61) * 1024 ^ n / 2 ^ tEx e n)| ≤ 1
  --> ⊢ (long)
  generalize hx : (2 ^ 58 / D * _ : ℝ) • (_ : ℝ) = x at h1
  --> x : ℝ
  --> hx : (2 ^ 58 / ↑D * ↑(sWt (yClump e))) • (2 ^ min (u / 256) 1)⁻¹ • ((↑Z - 2 ^ 61) * 1024 ^ n / 2 ^ tEx e n) = x
  --> h1 : |(-1) ^ g • x| ≤ 1  ⊢ (long)
  have d (A : ℕ) (s : ℝ) (h : A = s * (Z - 2 ^ 61)) : |yQuot (A * sWt (yClump e)) (98 + 10 * n) (tEx e n + yZeros D + min (u / 256) 1) (D / pTwo (yZeros D)) - s * 2 ^ 40 * x| ≤ 1 :=
    (yQuot_near ..).trans_eq' (congrArg (|_ - ·|) (by rw [Nat.cast_div_charZero c, ← hx]; norm_num [h, pow_add, pow_mul, div_div_eq_mul_div]; field_simp; /-> A : ℕ;  s : ℝ;  h : ↑A = s * (↑Z - 2 ^ 61)  ⊢ s * (↑Z - 2305843009213693952) * ↑(sWt (yClump e)) * 316912650057057350374175801344 / ↑D = s * (↑Z - 2305843009213693952) * ↑(sWt (yClump e)) * 1099511627776 * 288230376151711744 / ↑D -/ ring))
  by_cases k : Z < 2305843009213693952 <;> [(rw [if_pos k, max_eq_right (by omega)]; specialize d (2305843009213693952 - Z) (-1) (by push_cast [k.le]; ring));
    (rw [if_neg k, max_eq_left (by omega)]; specialize d (Z - 2305843009213693952) 1 (by push_cast [not_lt.1 k]; /-> k : ¬Z < 2305843009213693952  ⊢ ↑Z - 2305843009213693952 = 1 * (↑Z - 2 ^ 61) -/ ring))]
  --> d : |↑(yQuot ((2305843009213693952 - Z) * sWt (yClump e)) (98 + 10 * n) … (D / pTwo (yZeros D))) - -1 * 2 ^ 40 * x| ≤ 1
  --> k : Z < 2305843009213693952
  --> ⊢ |↑(if g = 1 then 2199023255552 + yQuot ((2305843009213693952 - Z) * sWt (yClump e)) (98 + 10 * n) (tEx e n + yZeros D + min (u / 256) 1) (D / pTwo (yZeros D)) else 2199023255552 - yQuot ((2305843009213693952 - Z) * sWt (yClump e)) (98 + 10 * n) (tEx e n + yZeros D + min (u / 256) 1) (D / pTwo (yZeros D))) - 2 ^ 41 - 2 ^ 40 * (-1) ^ g • x| ≤ 1
  all_goals
    generalize yQuot .. = v at d
    have : v ≤ 2199023255552 := by simp at h1; rify; linarith [abs_le.1 d, abs_le.1 h1]
    obtain rfl | rfl := hg <;> simp [this, abs_le] <;> constructor <;> linarith [abs_le.1 d]

theorem ySort_eq (u s) : letI y := ySort u s
    y % 2 = s % 2 ∧ y / 2 % 8 = s / 2 % 8 ∧ y / 16 % 4 = u / 2 % 4 ∧ y / 64 % 4 = u / 8 % 16 % 4 ∧ y / 256 = yInfo (s / 16) % 4 := by
  have := (yInfo (s / 16)).mod_lt four_pos
  --> this : yInfo (s / 16) % 4 < 4
  rw [ySort]; generalize yInfo _ % 4 = x at this; /-> x : ℕ;  this : x < 4  ⊢ (s % 16 + 16 * (u / 2 % 16) + 256 * x) % 2 = s % 2 ∧ (s % 16 + 16 * (u / 2 % 16) + 256 * x) / 2 % 8 = s / 2 % 8 ∧ (s % 16 + 16 * (u / 2 % 16) + 256 * x) / 16 % 4 = u / 2 % 4 ∧ (s % 16 + 16 * (u / 2 % 16) + 256 * x) / 64 % 4 = u / 8 % 16 % 4 ∧ (s % 16 + 16 * (u / 2 % 16) + 256 * x) / 256 = x -/ and_intros <;> omega

theorem lt_lyN (h : n < yOrders u) : n < lyN := h.trans_le (Nat.sub_le ..)

theorem cdf_le (s e) : 0 ≤ yCdf s e ∧ yCdf s e ≤ 1 := by
  induction s generalizing e with rw [yCdf]
  --> ⊢ (0 ≤ if 0 = 0 then 1 else (15 * yCdf (0 - 1) e + if e = 0 then 0 else yCdf (0 - 1) (e - 1)) / 16) ∧ (if 0 = 0 then 1 else (15 * yCdf (0 - 1) e + if e = 0 then 0 else yCdf (0 - 1) (e - 1)) / 16) ≤ 1
  | zero => simp
  --> h : ∀ (e : ℕ), 0 ≤ yCdf s e ∧ yCdf s e ≤ 1
  --> ⊢ (0 ≤ if s + 1 = 0 then 1 else (15 * yCdf (s + 1 - 1) e + if e = 0 then 0 else yCdf (s + 1 - 1) (e - 1)) / 16) ∧ (if s + 1 = 0 then 1 else (15 * yCdf (s + 1 - 1) e + if e = 0 then 0 else yCdf (s + 1 - 1) (e - 1)) / 16) ≤ 1
  | succ s h => simp; /-> ⊢ 0 ≤ (15 * yCdf s e + if e = 0 then 0 else yCdf s (e - 1)) / 16 ∧ (15 * yCdf s e + if e = 0 then 0 else yCdf s (e - 1)) / 16 ≤ 1 -/ split <;> constructor <;> linarith [h e, h (e - 1)]

theorem cdf_conv {g : ℕ → ℝ} (h : ∀ m ≤ e, ∑ n ∈ range (m + 1), g n ≤ yCdf s m) : ∑ n ∈ range (e + 1), g n * yCdf k (e - n) ≤ yCdf (s + k) e := by
  induction k generalizing e with
  --> ⊢ ∑ n ∈ range (e + 1), g n * yCdf 0 (e - n) ≤ yCdf (s + 0) e
  | zero => simpa [yCdf.eq_def 0] using h e
  | succ k ih =>
    --> ih : ∀ {e : ℕ}, (∀ m ≤ e, ∑ n ∈ range (m + 1), g n ≤ yCdf s m) → ∑ n ∈ range (e + 1), g n * yCdf k (e - n) ≤ yCdf (s + k) e
    --> ⊢ ∑ n ∈ range (e + 1), g n * yCdf (k + 1) (e - n) ≤ yCdf (s + (k + 1)) e
    simp [yCdf.eq_def (k + 1), yCdf.eq_def (s + (k + 1)), ← mul_div_assoc, ← sum_div, mul_add, sum_add_distrib, mul_left_comm (g _), ← mul_sum]
    --> ⊢ (15 * ∑ i ∈ range (e + 1), g i * yCdf k (e - i) + ∑ x ∈ range (e + 1), if e - x = 0 then 0 else g x * yCdf k (e - x - 1)) / 16 ≤ (15 * yCdf (s + k) e + if e = 0 then 0 else yCdf (s + k) (e - 1)) / 16
    grw [ih h]; gcongr
    --> ⊢ (∑ x ∈ range (e + 1), …) ≤ …
    obtain _ | e := e; /-> h : ∀ m ≤ 0, ∑ n ∈ range (m + 1), g n ≤ yCdf s m  ⊢ (∑ x ∈ range (0 + 1), if 0 - x = 0 then 0 else g x * yCdf k (0 - x - 1)) ≤ if 0 = 0 then 0 else yCdf (s + k) (0 - 1) -/ simp
    --> h : ∀ m ≤ e + 1, ∑ n ∈ range (m + 1), g n ≤ yCdf s m
    --> ⊢ (∑ x ∈ range (e + 1 + 1), if e + 1 - x = 0 then 0 else g x * yCdf k (e + 1 - x - 1)) ≤ if e + 1 = 0 then 0 else yCdf (s + k) (e + 1 - 1)
    rw [sum_range_succ, sum_ite_of_false (by simp; /-> ⊢ ∀ x ≤ e, ¬e + 1 - x = 0 -/ omega)]
    --> ⊢ (∑ x ∈ range (e + 1), g x * yCdf k (e + 1 - x - 1) + if e + 1 - (e + 1) = 0 then 0 else g (e + 1) * yCdf k (e + 1 - (e + 1) - 1)) ≤ …
    simpa [Nat.sub_sub] using ih (e := e) fun m _ => h m (by omega)

theorem le_yMost (h : e ≤ k) : (s + ∑ n ∈ range (e + 1), ∑ a ∈ range (yCount u R), yOrder (yMember u R a) (l + n + (u / 128 + 1))) *
    (yGain (12 * (yLate u % 26) + (l + e)) + 1) ≤ 4096 * yMost k u R (yMember u R 0) l s := by
  induction e using Nat.strong_induction_on generalizing k l s with | _ e ih
  --> ih : ∀ m < e, ∀ {k l s : ℕ}, m ≤ k → (s + ∑ n ∈ range (m + 1), ∑ a ∈ range (yCount u R), yOrder (yMember u R a) (l + n + (u / 128 + 1))) * (yGain (12 * (yLate u % 26) + (l + m)) + 1) ≤ 4096 * yMost k u R (yMember u R 0) l s
  rw [yMost]; generalize hS : s + ite (ySmall u ≤ R) _ _ = S
  --> S : ℕ
  --> hS : (s + if ySmall u ≤ R then yOrder (yMember u R 0) (l + (u / 128 + 1)) else ∑ a ∈ range 16, yOrder (yMember u R a) (l + (u / 128 + 1))) = S
  --> ⊢ … ≤ 4096 * max ((S / 4096 + 1) * (yGain (12 * (yLate u % 26) + l) + 1)) (if k = 0 then 0 else yMost (k - 1) u R (yMember u R 0) (l + 1) S)
  rw [sum_range_succ', ← add_assoc, add_right_comm, show s + _ = S by by_cases h : R < ySmall u <;> simp [← hS, yCount, ← not_lt, h]]
  --> ⊢ (S + ∑ k ∈ range e, ∑ a ∈ range (yCount u R), yOrder (yMember u R a) (l + (k + 1) + (u / 128 + 1))) * … ≤ …
  obtain _ | e := e
  --> ih : ∀ m < 0, ∀ {k l s : ℕ}, m ≤ k → (s + ∑ n ∈ range (m + 1), ∑ a ∈ range (yCount u R), yOrder (yMember u R a) (l + n + (u / 128 + 1))) * (yGain (12 * (yLate u % 26) + (l + m)) + 1) ≤ 4096 * yMost k u R (yMember u R 0) l s
  --> h : 0 ≤ k  ⊢ (S + ∑ k ∈ range 0, …) * (yGain (12 * (yLate u % 26) + (l + 0)) + 1) ≤ …
  · grw [← le_max_left, ← mul_assoc, ← Nat.lt_mul_div_succ] <;> simp
  --> ih : ∀ m < e + 1, …;  h : e + 1 ≤ k
  --> ⊢ (S + ∑ k ∈ range (e + 1), …) * (yGain (12 * (yLate u % 26) + (l + (e + 1))) + 1) ≤ …
  grw [← le_max_right, if_neg (by omega), ← ih e (by simp) (by omega)]; /-> ⊢ … ≤ (S + ∑ n ∈ range (e + 1), ∑ a ∈ range (yCount u R), yOrder (yMember u R a) (l + 1 + n + (u / 128 + 1))) * (yGain (12 * (yLate u % 26) + (l + 1 + e)) + 1) -/ simp only [add_assoc l 1, add_comm 1, le_rfl]

theorem lane_lt (y l) : ySpot y l < 4 ∧ yPhase y l < 4 := by rw [ySpot, yPhase]; /-> ⊢ (y / 2 % 8 / 2 + y % 2 + l % 2) % 2 + 2 * ((l / 2 + y % 2 + l % 2) * (y / 16 % 4) % 2) < 4 ∧ ((3 + 2 * (y / 2 % 8)) * (y / 256) + 3 * ((y % 2 + l % 2) % 2) * (y / 64 % 4) + 2 * (y / 16 % 4) * (y / 2 % 8 + (y % 2 + l % 2) % 2) * (l / 2 + (y % 2 + l % 2) % 2)) % 4 < 4 -/ omega

theorem mix_maj {p z val δ} {T : ℕ → _} (h : ∀ a ∈ members u R, let f y := val (leaf (entry u R a)) (link u R a y % 2) (link u R a y / 2 % 2 * (u / 2 % 2))
    ∃ ε ≤ (δ : ℝ), Pos (T a) ∧ Maj2 p (f y) (f z) (ε • T a)) : Maj2 p (mix u R y val) (mix u R z val) (δ • ∑ a ∈ members u R, scale u R a • T a) := fun n hn => by
  --> ⊢ nm p ((coeff n) (mix u R y val)) ((coeff n) (mix u R z val)) ≤ (coeff n) (δ • ∑ a ∈ members u R, scale u R a • T a)
  simp only [mix, smul_sum, map_sum, map_smul, smul_eq_mul, mul_left_comm δ]
  --> ⊢ nm p (∑ x ∈ members u R, (-1) ^ (link u R x y / 4) * scale u R x * (coeff n) (val (leaf (entry u R x)) (link u R x y % 2) (link u R x y / 2 % 2 * (u / 2 % 2)))) (∑ x ∈ members u R, (-1) ^ (link u R x z / 4) * scale u R x * (coeff n) (val (leaf (entry u R x)) (link u R x z % 2) (link u R x z / 2 % 2 * (u / 2 % 2)))) ≤ ∑ x ∈ members u R, scale u R x * (δ * (coeff n) (T x))
  refine (nm_sum ..).trans (sum_le_sum fun a ha => (nm_mul' 0 ..).trans ?_)
  --> a : ℕ;  ha : a ∈ members u R
  --> ⊢ nm 0 ((-1) ^ (link u R a y / 4) * scale u R a) ((-1) ^ (link u R a z / 4) * scale u R a) * nm p ((coeff n) (val (leaf (entry u R a)) (link u R a y % 2) (link u R a y / 2 % 2 * (u / 2 % 2)))) ((coeff n) (val (leaf (entry u R a)) (link u R a z % 2) (link u R a z / 2 % 2 * (u / 2 % 2)))) ≤ scale u R a * (δ * (coeff n) (T a))
  obtain ⟨ε, b, c, d⟩ := h a ha
  --> ε : ℝ;  b : ε ≤ δ;  c : Pos (T a)
  --> d : Maj2 p ((fun y => val (leaf (entry u R a)) (link u R a y % 2) (link u R a y / 2 % 2 * (u / 2 % 2))) y) ((fun y => val (leaf (entry u R a)) (link u R a y % 2) (link u R a y / 2 % 2 * (u / 2 % 2))) z) (ε • T a)
  have e : 0 ≤ scale u R a := by unfold scale; /-> ⊢ 0 ≤ 2 ^ 58 / ↑(yDen u R) * ↑(sWt (yClump (entry u R a))) -/ positivity
  have := c n hn
  --> this : 0 ≤ (coeff n) (T a)
  rw [show nm 0 _ _ = scale u R a by simp [nm, e]]; grw [d n hn, ← b]; /-> ⊢ scale u R a * (coeff n) (ε • T a) ≤ scale u R a * (ε * (coeff n) (T a)) -/ rfl

variable [F : Plan.Opt.Facts]

theorem Entry.info (h : Entry e) : yShape e = yClump e ∧ yInfo e % 4 = shapes.odd (leaf e) % 4 ∧ yInfo e / 1073741824 % 64 = sSize (yClump e) ∧
    0 < sSize (yClump e) ∧ sSize (yClump e) < lyN := by
  have a := h.c ▸ And.intro ((not_le.1 (mt cap_eq_zero (h.mem.tab h.mode).1.ne_zero)).trans_le F.out.1.1) (size_bounds (mem_range.1 h.mem.c))
  --> a : yClump e < 268435456 ∧ 0 < sSize (yClump e) ∧ sSize (yClump e) < lyN ∧ 0 < sWt (yClump e)
  have := lyN_le.2.1
  --> this : lyN ≤ 13
  rw [yShape, yInfo, show ∑ v ∈ range _, _ = shapes.odd (leaf e) from sum_congr (by simp [h.c]) fun v _ => by
    --> v : ℕ;  x✝ : v ∈ range (shapes.size (leaf e).c)
    --> ⊢ sDig (tLegs e) v * ((sDig (sX (yClump e)) v + sDig (sY (yClump e)) v) % 2) = (leaf e).J v * par (shapes.site (leaf e).c v)
    simp only [h.c, h.J, shapes_site, par]; exact congrArg _ (by clear * -; omega)]; omega

theorem gain_near (h : s < 128 ∧ e < 12) : yGain (12 * s + e) * yCdf s e ≤ 4096 ∧ 4096 ≤ (yGain (12 * s + e) + 1) * yCdf s e := by
  obtain ⟨i, rfl, rfl⟩ : ∃ i, i / 12 = s ∧ i % 12 = e := ⟨12 * s + e, by omega⟩
  --> ⊢ ↑(yGain (12 * (i / 12) + i % 12)) * yCdf (i / 12) (i % 12) ≤ 4096 ∧ 4096 ≤ (↑(yGain (12 * (i / 12) + i % 12)) + 1) * yCdf (i / 12) (i % 12)
  simpa [Nat.div_add_mod] using F.out.2.2.1 i (by omega)

theorem Holds.lane (h : Holds u (s / 16)) (l) : yPhase (ySort u s) l = shapes.phase (leaf (s / 16)) (s / 2 % 8) ((s % 2 + l % 2) % 2) (l / 2) % 4 ∧
    ySpot (ySort u s) l = (s / 2 % 8 / 2 + s % 2 + l % 2) % 2 + 2 * ((l / 2 + s % 2 + l % 2) * (leaf (s / 16)).η % 2) := by
  simp only [yPhase, ySpot, ySort_eq, h.1.info, Shapes.phase, h.2, and_true]
  --> ⊢ ((3 + 2 * (s / 2 % 8)) * (shapes.odd (leaf (s / 16)) % 4) + 3 * ((s % 2 + l % 2) % 2) * (u / 8 % 16 % 4) + 2 * (u / 2 % 4) * (s / 2 % 8 + (s % 2 + l % 2) % 2) * (l / 2 + (s % 2 + l % 2) % 2)) % 4 = ((3 + 2 * (s / 2 % 8)) * shapes.odd (leaf (s / 16)) + 3 * ((s % 2 + l % 2) % 2) * (u / 8 % 16) + 2 * (u / 2 % 4) * (s / 2 % 8 + (s % 2 + l % 2) % 2) * (l / 2 + (s % 2 + l % 2) % 2)) % 4
  exact (((Nat.mod_modEq ..).mul_left _).add ((Nat.mod_modEq ..).mul_left _)).add_right _

theorem Holds.spot (h : Holds u (s / 16)) (e : y % 4 = ySpot (ySort u s) l) : (y % 2 = (s / 2 % 8 / 2 + s % 2 + l % 2) % 2 ∧
    y / 2 % 2 * (u / 2 % 2) = (l / 2 + s % 2 + l % 2) * (leaf (s / 16)).η % 2) ∧ y / 2 % 2 ≤ u / 2 % 2 := by
  rw [(h.lane l).2] at e
  --> e : y % 4 = (s / 2 % 8 / 2 + s % 2 + l % 2) % 2 + 2 * ((l / 2 + s % 2 + l % 2) * (leaf (s / 16)).η % 2)
  rw [← Nat.mul_mod_mod, h.2.1, Nat.mod_mod_of_dvd _ (by simp : 2 ∣ 4)] at e ⊢
  --> e : y % 4 = (s / 2 % 8 / 2 + s % 2 + l % 2) % 2 + 2 * ((l / 2 + s % 2 + l % 2) * (u / 2 % 2) % 2)
  --> ⊢ (… ∧ y / 2 % 2 * (u / 2 % 2) = (l / 2 + s % 2 + l % 2) * (u / 2 % 2) % 2) ∧ y / 2 % 2 ≤ u / 2 % 2
  generalize s / 2 % 8 / 2 + _ + _ = a, l / 2 + _ + _ = b at e
  --> a b : ℕ;  e : y % 4 = a % 2 + 2 * (b * (u / 2 % 2) % 2)
  --> ⊢ (y % 2 = a % 2 ∧ y / 2 % 2 * (u / 2 % 2) = b * (u / 2 % 2) % 2) ∧ y / 2 % 2 ≤ u / 2 % 2
  obtain k | k := (u / 2).mod_two_eq_zero_or_one <;> obtain l | l := b.mod_two_eq_zero_or_one <;> simp only [k, l, mul_one, mul_zero] at e ⊢ <;> clear * - e <;> omega

variable (hu : u < 1024) (hR : R < yRows u) (h : ∀ a ∈ members u R, Holds u (entry u R a) ∧ sSize (yClump (entry u R a)) = u / 128 + 1)
include hu hR

theorem need_le (he : u / 128 + 1 + e < yOrders u) : 1.0000001 * (∑ a ∈ members u R, ∑ n ∈ range (e + 1),
    (yMass (yLook (entry u R a) (n + (u / 128 + 1))) (10 * (n + (u / 128 + 1))) + 1) : ℕ) ≤ yCdf (yLate u % 26) e * yDen u R := by
  obtain ⟨a, b, -⟩ := (flag.1 (row_ok hu hR)).2.2
  --> a : R ≤ yBase u ∧ yPage ((yBase u - R + yCached + 1023) / 1024) = u
  --> b : yNeeds (yBase u - R) + yNeeds (yBase u - R) / 1048576 < yDen u R
  have c := le_yMost (u := u) (R := R) (e := e) (k := yOrders u - (u / 128 + 2)) (l := 0) (s := 0) (by omega)
  --> c : (0 + ∑ n ∈ range (e + 1), ∑ a ∈ range (yCount u R), yOrder (yMember u R a) (0 + n + (u / 128 + 1))) * (yGain (12 * (yLate u % 26) + (0 + e)) + 1) ≤ 4096 * yMost (yOrders u - (u / 128 + 2)) u R (yMember u R 0) 0 0
  simp only [yNeeds, a, Nat.sub_sub_self, hR, if_true, members, sum_filter, entry, ite_not, zero_add, sum_comm (s := range (e + 1)), yOrder, sum_ite_irrel, sum_const_zero] at b c ⊢
  --> b : yMost (yOrders u - (u / 128 + 2)) u R (yMember u R 0) 0 0 + yMost (yOrders u - (u / 128 + 2)) u R (yMember u R 0) 0 0 / 1048576 < yDen u R
  --> c : (∑ x ∈ range (yCount u R), if yMember u R x = 0 then 0 else ∑ x_1 ∈ range (e + 1), (yMass (yLook (yMember u R x % 4294967296 / 16) (x_1 + (u / 128 + 1))) (10 * (x_1 + (u / 128 + 1))) + 1)) * (yGain (12 * (yLate u % 26) + e) + 1) ≤ …
  --> ⊢ 1.0000001 * ↑(∑ x ∈ range (yCount u R), if yMember u R x = 0 then 0 else ∑ n ∈ range (e + 1), (yMass (yLook (yMember u R x % 4294967296 / 16) (n + (u / 128 + 1))) (10 * (n + (u / 128 + 1))) + 1)) ≤ yCdf (yLate u % 26) e * ↑(yDen u R)
  have d := (@gain_near e (yLate u % 26) _ (by have := lt_lyN he; have := lyN_le.2.1; omega)).2
  --> d : 4096 ≤ (↑(yGain (12 * (yLate u % 26) + e)) + 1) * yCdf (yLate u % 26) e
  have h := (cdf_le (yLate u % 26) e).1
  --> h : 0 ≤ yCdf (yLate u % 26) e
  generalize yMost .. = N, (Finset.sum .. : ℕ) = S, yCdf .. = q at b c d h ⊢
  --> N S : ℕ;  q : ℝ;  b : N + N / 1048576 < yDen u R
  --> c : S * (yGain (12 * (yLate u % 26) + e) + 1) ≤ 4096 * N
  --> d : 4096 ≤ (↑(yGain (12 * (yLate u % 26) + e)) + 1) * q;  h : 0 ≤ q
  --> ⊢ 1.0000001 * ↑S ≤ q * ↑(yDen u R)
  replace b : 1.0000001 * N ≤ (yDen u R : ℝ) := by have : 1048577 * N ≤ 1048576 * yDen u R := (by clear * - b; omega); rify at this; /-> this : 1048577 * ↑N ≤ 1048576 * ↑(yDen u R) -/ linarith [N.cast_nonneg (α := ℝ)]
  rify at c; /-> c : ↑S * (↑(yGain (12 * (yLate u % 26) + e)) + 1) ≤ 4096 * ↑N -/ linear_combination q * b + 1.0000001 / 4096 * (q * c + (S : ℝ) * d)

include h

theorem sum_bar (e) (hk : u / 128 + 1 = k) (he : k + e < yOrders u) : ∑ n ∈ range (e + 1), coeff (n + k) (bar u R) ≤ yCdf (yLate u % 26) e := by
  have b := hk ▸ need_le hu hR (hk ▸ he)
  --> b : 1.0000001 * ↑(∑ a ∈ members u R, ∑ n ∈ range (e + 1), (yMass (yLook (entry u R a) (n + k)) (10 * (n + k)) + 1)) ≤ yCdf (yLate u % 26) e * ↑(yDen u R)
  set N : ℕ := Finset.sum ..
  simp only [bar, map_sum, map_smul, smul_eq_mul, scale, mul_assoc, ← mul_sum]
  --> ⊢ 2 ^ 58 / ↑(yDen u R) * ∑ i ∈ range (e + 1), ∑ i_1 ∈ members u R, ↑(sWt (yClump (entry u R i_1))) * (coeff (i + k)) (W (leaf (entry u R i_1))).bar ≤ yCdf (yLate u % 26) e
  rw [div_mul_eq_mul_div, sum_comm]
  --> ⊢ (2 ^ 58 * ∑ y ∈ members u R, ∑ x ∈ range (e + 1), ↑(sWt (yClump (entry u R y))) * (coeff (x + k)) (W (leaf (entry u R y))).bar) / ↑(yDen u R) ≤ yCdf (yLate u % 26) e
  refine div_le_of_le_mul₀ (by simp) (cdf_le ..).1 (b.trans' ?_)
  --> ⊢ 2 ^ 58 * … ≤ 1.0000001 * ↑N
  grw [(cdf_le ..).2, (flag.1 (row_ok hu hR)).2.2.2.2.2.1.1] at b
  --> b : 1.0000001 * ↑N < 1 * ↑2305843009213693952
  replace b : N ≤ 2 ^ 61 := by clear_value N; rify; push_cast at b; /-> b : 1.0000001 * ↑N < 1 * 2305843009213693952  ⊢ ↑N ≤ 2 ^ 61 -/ linarith
  simp only [N, Nat.cast_sum, mul_sum]
  --> ⊢ ∑ x ∈ members u R, ∑ i ∈ range (e + 1), 2 ^ 58 * (↑(sWt (yClump (entry u R x))) * (coeff (i + k)) (W (leaf (entry u R x))).bar) ≤ ∑ x ∈ members u R, ∑ i ∈ range (e + 1), 1.0000001 * ↑(yMass (yLook (entry u R x) (i + k)) (10 * (i + k)) + 1)
  refine sum_le_sum fun a ha => sum_le_sum fun n hn => ?_
  --> a : ℕ;  ha : a ∈ members u R;  n : ℕ;  hn : n ∈ range (e + 1)
  --> ⊢ 2 ^ 58 * (↑(sWt (yClump (entry u R a))) * (coeff (n + k)) (W (leaf (entry u R a))).bar) ≤ 1.0000001 * ↑(yMass (yLook (entry u R a) (n + k)) (10 * (n + k)) + 1)
  have c : yMass (yLook (entry u R a) (n + k)) (10 * (n + k)) + 1 ≤ N := by dsimp only [N]; /-> ⊢ … ≤ ∑ a ∈ members u R, ∑ n ∈ range (e + 1), (yMass (yLook (entry u R a) (n + k)) (10 * (n + k)) + 1) -/ grw [← single_le_sum (by simp) ha, ← single_le_sum (by simp) hn]
  replace c := c.trans (by omega : N ≤ 2 ^ 61)
  --> c : yMass (yLook (entry u R a) (n + k)) (10 * (n + k)) + 1 ≤ 2 ^ 61
  rw [(h a ha).1.1.bar _ (@lt_lyN u _ (by rw [mem_range] at hn; omega))]; generalize n + k = n at c; split; simp; /-> hn : n✝ ∈ range (e + 1);  c : yMass (yLook (entry u R a) n) (10 * n) + 1 ≤ 2 ^ 61;  h✝ : yLook (entry u R a) n = 0  ⊢ 0 ≤ 1.0000001 * (↑(yMass (yLook (entry u R a) n) (10 * n)) + 1) -/ positivity
  --> hn : n✝ ∈ range (e + 1);  c : yMass (yLook (entry u R a) n) (10 * n) + 1 ≤ 2 ^ 61
  --> h✝ : ¬yLook (entry u R a) n = 0
  --> ⊢ 2 ^ 58 * mass n (yLook (entry u R a) n) ≤ 1.0000001 * ↑(yMass (yLook (entry u R a) n) (10 * n) + 1)
  rw [yMass, if_neg ‹_›] at c ⊢
  --> c : pPw (yLook (entry u R a) n + 70368744177664 - 10 * n * 17592186044416) + 1 ≤ 2 ^ 61
  --> ⊢ … ≤ 1.0000001 * ↑(pPw (yLook (entry u R a) n + 70368744177664 - 10 * n * 17592186044416) + 1)
  generalize yLook _ n = l at c; clear * - c
  --> l : ℕ;  c : pPw (l + 70368744177664 - 10 * n * 17592186044416) + 1 ≤ 2 ^ 61
  --> ⊢ 2 ^ 58 * mass n l ≤ 1.0000001 * ↑(pPw (l + 70368744177664 - 10 * n * 17592186044416) + 1)
  generalize e : l + _ - _ = m at c
  --> m : ℕ;  e : l + 70368744177664 - 10 * n * 17592186044416 = m;  c : pPw m + 1 ≤ 2 ^ 61
  --> ⊢ 2 ^ 58 * mass n l ≤ 1.0000001 * ↑(pPw m + 1)
  have d := (pPw_spec m).1
  --> d : (2 ^ 62 - 2 ^ 24) * pw ↑m - 1 ≤ ↑(pPw m)
  rify at c
  --> c : ↑(pPw m) + 1 ≤ 2 ^ 61
  obtain rfl | e : m = 0 ∨ m + 10 * n * 2 ^ 44 = l + 4 * 2 ^ 44 := by omega
  --> ⊢ 2 ^ 58 * mass n l ≤ 1.0000001 * ↑(pPw 0 + 1)
  · rw [Nat.cast_zero, pw_zero] at d; /-> d : (2 ^ 62 - 2 ^ 24) * 1 - 1 ≤ ↑(pPw 0) -/ linarith
  rw [show mass n l = 16 * pw m by
    rw [mass, show (l : ℝ) = m + (10 * n : ℕ) * 2 ^ 44 - (4 : ℕ) * 2 ^ 44 by rify at e; push_cast; linarith, pw_sub, pw_add, pw_octave, pw_octave, pow_mul]; norm_num; /-> ⊢ 1024 ^ n * (pw ↑m * (1024 ^ n)⁻¹ / (1 / 16)) = 16 * pw ↑m -/ field_simp]
  --> ⊢ 2 ^ 58 * (16 * pw ↑m) ≤ 1.0000001 * ↑(pPw m + 1)
  push_cast; /-> ⊢ 2 ^ 58 * (16 * pw ↑m) ≤ 1.0000001 * (↑(pPw m) + 1) -/ linarith [pw_pos m]

omit hu hR in
theorem val_le (y) (hn : n < lyN) (a) (ha : a ∈ members u R) : let g := link u R a y; let i := leaf (entry u R a)
    g / 2 % 2 * (u / 2 % 2) ≤ i.η % 2 ∧ |coeff n (((-1) ^ (g / 4) * scale u R a) • halved u i (g % 2) (g / 2 % 2 * (u / 2 % 2)))| ≤ coeff n (scale u R a • (W i).bar) := by
  obtain ⟨⟨h, k, -⟩, s⟩ := h a ha
  --> s : sSize (yClump (entry u R a)) = u / 128 + 1;  h : Entry (entry u R a)
  --> k : (leaf (entry u R a)).η = u / 2 % 4
  have b (g) : g % 2 * (u / 2 % 2) ≤ (leaf (entry u R a)).η % 2 := by grw [show g % 2 ≤ 1 by omega]; /-> ⊢ 1 * (u / 2 % 2) ≤ (leaf (entry u R a)).η % 2 -/ omega
  have e : 0 ≤ scale u R a := by unfold scale; positivity
  have p : (2 ^ min (u / 256) 1 : ℝ)⁻¹ ≤ pw (tLift (sSize (leaf (entry u R a)).c) n) := by
    rw [← pw_octave, pw_anti.le_iff_ge, h.c, s, tLift]; have := lyN_le.2.1; clear * - this hn; norm_cast; /-> this : lyN ≤ 13  ⊢ (if u / 128 + 1 < 3 then 0 else 17592186044416 * n / 12) ≤ min (u / 256) 1 * 2 ^ 44 -/ split <;> omega
  simpa [b, abs_of_nonneg e, halved, abs_div, inv_mul_eq_div, ← div_eq_mul_inv] using
    mul_le_mul_of_nonneg_left ((mul_le_mul_of_nonneg_left p (abs_nonneg _)).trans (h.peak (Nat.mod_lt _ two_pos) (b _) hn)) e

theorem yCoef_near {p} (hp : yUrnOf (p / 48) = u ∧ yRowOf (p / 48) = R ∧ p / 12 % 4 = y ∧ p % 12 + yInfo (ySlot u R 0 / 16) / 1073741824 % 64 = n) (hk : n = e + (u / 128 + 1)) (hn : n < yOrders u) :
    |yCoef p - 2 ^ 31 - 2 ^ 31 * coeff n (mix u R y (halved u))| ≤ 0.54 := by
  have h1 := (sum_le_sum (val_le h y (lt_lyN hn) · · |>.2)).trans (c := 1) (by
    --> ⊢ ∑ i ∈ members u R, (coeff n) (scale u R i • (W (leaf (entry u R i))).bar) ≤ 1
    grw [← (cdf_le ..).2, ← sum_bar hu hR h e rfl (by omega), ← single_le_sum (fun m k => ?_) (self_mem_range_succ e), bar, map_sum, hk]
    --> m : ℕ;  k : m ∈ range (e + 1)  ⊢ 0 ≤ (coeff (m + (u / 128 + 1))) (bar u R)
    rw [bar, map_sum]; /-> ⊢ 0 ≤ ∑ x ∈ members u R, (coeff (m + (u / 128 + 1))) (scale u R x • (W (leaf (entry u R x))).bar) -/ exact sum_nonneg fun a b => (abs_nonneg _).trans (val_le h y (@lt_lyN u _ (by rw [mem_range] at k; clear hp; omega)) a b).2)
  --> h1 : ∑ i ∈ members u R, |(coeff n) (((-1) ^ (link u R i y / 4) * scale u R i) • halved u (leaf (entry u R i)) (link u R i y % 2) (link u R i y / 2 % 2 * (u / 2 % 2)))| ≤ 1
  suffices |(∑ a ∈ range (yCount u R), yTerm u (yDen u R) n y (yMember u R a) : ℕ) - ∑ a ∈ range (yCount u R), 2 ^ 41 - 2 ^ 40 * coeff n (mix u R y (halved u))| ≤ ∑ a ∈ range (yCount u R), 1 by
    --> this : |↑(∑ a ∈ range (yCount u R), yTerm u (yDen u R) n y (yMember u R a)) - ∑ a ∈ range (yCount u R), 2 ^ 41 - 2 ^ 40 * (coeff n) (mix u R y (halved u))| ≤ ∑ a ∈ range (yCount u R), 1
    simp only [yCoef, hp, hn.not_ge, if_false]
    --> ⊢ |↑(min ((∑ x ∈ range (yCount u R), yTerm u (yDen u R) n y (yMember u R x) + 1099511628032 - 2199023255552 * yCount u R) / 512) 4294967296) - 2 ^ 31 - …| ≤ 0.54
    rw [show 2199023255552 = 512 * 4294967296 by simp, mul_assoc, Nat.sub_mul_div]
    --> ⊢ |↑(min ((… + 1099511628032) / 512 - 4294967296 * yCount u R) 4294967296) - 2 ^ 31 - …| ≤ 0.54
    refine clamp (by grw [mix, map_sum, abs_sum_le_sum_abs, h1]) ?_
    --> ⊢ |↑(… / 512) - ↑(4294967296 * yCount u R) - 2 ^ 31 - …| ≤ 0.54
    generalize ∑ a ∈ _, yTerm .. = S at this
    --> S : ℕ;  this : |↑S - ∑ a ∈ range (yCount u R), 2 ^ 41 - …| ≤ ∑ a ∈ range (yCount u R), 1
    --> ⊢ |↑((S + 1099511628032) / 512) - ↑(4294967296 * yCount u R) - 2 ^ 31 - …| ≤ 0.54
    have a := div_bounds (S + 1099511628032) 512
    --> a : ↑(S + 1099511628032) / ↑512 - 1 < ↑((S + 1099511628032) / 512) ∧ ↑((S + 1099511628032) / 512) ≤ ↑(S + 1099511628032) / ↑512
    have b : yCount u R ≤ (16 : ℝ) := by rw [yCount]; /-> ⊢ ↑(if R < ySmall u then 16 else 1) ≤ 16 -/ split <;> simp
    push_cast [abs_le, sum_const, card_range, nsmul_eq_mul] at a this ⊢; constructor <;> linarith
  rw [mix, map_sum, mul_sum, members, sum_filter, Nat.cast_sum, ← sum_sub_distrib, ← sum_sub_distrib]
  --> ⊢ |∑ x ∈ range (yCount u R), (↑(yTerm u (yDen u R) n y (yMember u R x)) - 2 ^ 41 - if yMember u R x ≠ 0 then 2 ^ 40 * (coeff n) (((-1) ^ (link u R x y / 4) * scale u R x) • halved u (leaf (entry u R x)) (link u R x y % 2) (link u R x y / 2 % 2 * (u / 2 % 2))) else 0)| ≤ ∑ a ∈ range (yCount u R), 1
  refine (abs_sum_le_sum_abs ..).trans (sum_le_sum fun a ha => ?_)
  --> a : ℕ;  ha : a ∈ range (yCount u R)
  --> ⊢ |↑(yTerm u (yDen u R) n y (yMember u R a)) - 2 ^ 41 - if yMember u R a ≠ 0 then 2 ^ 40 * (coeff n) (((-1) ^ (link u R a y / 4) * scale u R a) • halved u (leaf (entry u R a)) (link u R a y % 2) (link u R a y / 2 % 2 * (u / 2 % 2))) else 0| ≤ 1
  by_cases b : yMember u R a = 0
  --> b : yMember u R a = 0
  · simp only [yTerm, eq_true b, true_or, if_pos]; /-> ⊢ |↑(if yMember u R a / 4294967296 / pTwo (3 * y) % 8 / 4 = if 2305843009213693952 < 2305843009213693952 then 1 else 0 then 2199023255552 + 0 else 2199023255552 - 0) - 2 ^ 41 - …| ≤ 1 -/ norm_num [b]
  --> b : ¬yMember u R a = 0
  replace ha : a ∈ members u R := mem_filter.2 ⟨ha, b⟩
  have c := Nat.dvd_of_mod_eq_zero ((flag.1 (row_ok hu hR)).2.2.2.2.1.resolve_right fun e => b (sum_eq_zero_iff.1 e a (mem_filter.1 ha).1)).2
  --> c : pTwo (yZeros (yDen u R)) ∣ yDen u R
  replace h1 := (single_le_sum (fun _ _ => abs_nonneg _) ha).trans h1
  --> h1 : |(coeff n) (((-1) ^ (link u R a y / 4) * scale u R a) • halved u (leaf (entry u R a)) (link u R a y % 2) (link u R a y / 2 % 2 * (u / 2 % 2)))| ≤ 1
  simp only [if_pos b, halved, map_smul, (h a ha).1.1.val n (lt_lyN hn) _ (Nat.mod_lt _ two_pos) _ (val_le h y (lt_lyN hn) a ha).1, scale] at h1 ⊢
  --> h1 : |((-1) ^ (link u R a y / 4) * (2 ^ 58 / ↑(yDen u R) * ↑(sWt (yClump (entry u R a))))) • (2 ^ min (u / 256) 1)⁻¹ • if tLook (entry u R a) n = 0 then 0 else (↑(tFix (entry u R a) (link u R a y % 2) … n) - 2 ^ 61) * 1024 ^ n / 2 ^ tEx (entry u R a) n| ≤ 1
  --> ⊢ |… - 2 ^ 40 * ((-1) ^ (link u R a y / 4) * (2 ^ 58 / ↑(yDen u R) * ↑(sWt (yClump (entry u R a))))) • (2 ^ min (u / 256) 1)⁻¹ • if tLook (entry u R a) n = 0 then 0 else (↑(tFix (entry u R a) (link u R a y % 2) … n) - 2 ^ 61) * 1024 ^ n / 2 ^ tEx (entry u R a) n| ≤ 1
  exact yTerm_near ⟨b, (entry.eq_1 ..).symm, (link.eq_1 ..).symm, rfl, (h a ha).1.1.info.1⟩ c h1

theorem rep (hy : y < 4 ∧ y / 2 % 2 ≤ u / 2 % 2) (hk : yInfo (ySlot u R 0 / 16) / 1073741824 % 64 = k) (h0 : u / 128 + 1 = k) (he : k + e < yOrders u ∧ e < 12) :
    Rep e (48 * yRow u R + 12 * y) (.mk fun n => coeff (n + k) (mix u R y (halved u))) := by
  refine ⟨by omega, fun n hn => ?_, (sum_le_sum fun n hn => ?_).trans ((sum_bar hu hR h e h0 he.1).trans (cdf_le ..).2)⟩
  swap; /-> n : ℕ;  hn : n ∈ range (e + 1)  ⊢ |(coeff n) (PowerSeries.mk fun n => (coeff (n + k)) (mix u R y (halved u)))| ≤ (coeff (n + k)) (bar u R) -/ · grw [coeff_mk, mix, bar, map_sum, map_sum, abs_sum_le_sum_abs]; /-> ⊢ ∑ i ∈ members u R, |(coeff (n + k)) (((-1) ^ (link u R i y / 4) * scale u R i) • halved u (leaf (entry u R i)) (link u R i y % 2) (link u R i y / 2 % 2 * (u / 2 % 2)))| ≤ ∑ x ∈ members u R, (coeff (n + k)) (scale u R x • (W (leaf (entry u R x))).bar) -/ exact sum_le_sum (val_le h y (@lt_lyN u _ (by simp at hn; omega)) · · |>.2)
  --> n : ℕ;  hn : n ≤ e
  --> ⊢ (48 * yRow u R + 12 * y < yLimit → yCoefs (48 * yRow u R + 12 * y + n) = yCoef (48 * yRow u R + 12 * y + n)) ∧ |↑(yCoef (48 * yRow u R + 12 * y + n)) - 2 ^ 31 - 2 ^ 31 * (coeff n) …| ≤ 0.54
  generalize a : _ + 12 * y + n = p
  --> p : ℕ;  a : 48 * yRow u R + 12 * y + n = p
  --> ⊢ (48 * yRow u R + 12 * y < yLimit → yCoefs p = yCoef p) ∧ |↑(yCoef p) - 2 ^ 31 - …| ≤ 0.54
  replace a : p / 48 = yRow u R ∧ p / 12 % 4 = y ∧ p % 12 = n ∧ p / 24 % 2 = y / 2 % 2 := by omega
  have b := (flag.1 (row_ok hu hR)).2.1
  --> b : yUrnOf (yRow u R) = u ∧ yRowOf (yRow u R) = R
  rw [coeff_mk]; /-> ⊢ … ∧ |↑(yCoef p) - 2 ^ 31 - 2 ^ 31 * …| ≤ 0.54 -/ exact ⟨fun _ => if_pos (by simp only [a, b, hR, hy, and_self]), yCoef_near hu hR h (by simp only [a, b, hk, and_self]) (congrArg _ h0.symm) (by omega)⟩

end

end Plan
end

section -- Plan.Main
/-! What Dia/Defs.lean asks for. -/

namespace Plan

open Finset H Numerics PowerSeries Shape Complex

set_option maxHeartbeats 200000

attribute [-simp] Tab.leaf_c Tab.leaf_η Tab.leaf_j Tab.leaf_J

noncomputable section

variable {a b c i p u R Z : ℕ}

def series (l s : ℕ) : ℂ⟦X⟧ := (sWt (leaf (s / 16)).c / 8 * I ^ shapes.phase (leaf (s / 16)) (s / 2 % 8) ((s % 2 + l % 2) % 2) (l / 2)) •
  (shapes.V (leaf (s / 16)) ((s / 2 % 8 / 2 + s % 2 + l % 2) % 2) ((l / 2 + s % 2 + l % 2) * (leaf (s / 16)).η % 2)).map ofRealHom

/-- In lane `l`, an option is `I ^ ph l • Y l`. The program has `Z l`. `T π` bounds both, and has the mean `B`. -/
structure Row where
  (k err low d : ℕ)
  ph : ℕ → ℕ
  B : ℝ⟦X⟧
  (T Y Z y : ℕ → ℝ⟦X⟧)
  deriving Nonempty

structure Row.Ok (r : Row) (u i : ℕ) : Prop where
  le : r.k ≤ 12 ∧ r.err ≤ 16777216 ∧ r.low ≤ 255 ∧ 0 < r.k
  ph : ∀ l, r.ph l ≤ 3 ∧ (r.ph l + r.ph 0) % 2 = l % 2 * (u / 2 % 2)
  word : yWord i = r.low + 2048 * (r.ph 0 + 16 * (r.ph 1 + 16 * (r.ph 2 + 16 * (r.ph 3 + 16 * (u / 2 % 2 + 8 * (r.k + 64 * r.err))))))
  rep : ∀ e, r.k + e < yOrders u → ∀ l < 4, Rep e (48 * yRow (i / 4294967296) (i / 16 % 268435456) + 12 * (yWord i % 256 * (64 / 4 ^ l) / 64 % 4)) (r.y l)
  dvd : X ^ r.k ∣ r.B
  bar : ∀ e, r.k + e < yOrders u → ∑ n ∈ range (e + 1), coeff (n + r.k) r.B ≤ yCdf (yLate u % 26) e
  size : u / 128 + 1 = r.k
  half : min (i / 1099511627776) 1 = r.d ∧ ∀ l, r.Z l = (2 ^ r.d : ℝ) • (X ^ r.k * r.y l)
  mean : Pos r.B ∧ Holder r.T r.B
  maj : ∀ π < 2, Maj2 (u / 2 % 2) (r.Y π) (r.Y (π + 2)) (r.T π) ∧ Maj2 (u / 2 % 2) (r.Z π) (r.Z (π + 2)) (r.T π) ∧
    Maj2 (u / 2 % 2) (r.Y π - r.Z π) (r.Y (π + 2) - r.Z (π + 2)) ((r.err / 4294967296 : ℝ) • r.T π)
  sum : ∀ l < 4, ∑ s ∈ bin u, part i s • series l s = I ^ r.ph l • (r.Y l).map ofRealHom

theorem zsum_smul (x : ℝ) (f) : zsum wT (x • f) = x * zsum wT f := .trans (sum_congr rfl fun _ _ => mul_left_comm ..) (mul_sum ..).symm

theorem ySign_eq (h : Z ≤ 4294967296) (e : (b + a) % 2 = 0) : I ^ a * (ySign a b Z - 2147483648) = I ^ b * (Z - 2147483648) := by
  rw [ySign]; split; /-> h✝ : a % 4 = b % 4  ⊢ I ^ a * (↑Z - 2147483648) = I ^ b * (↑Z - 2147483648) -/ rw [I_congr ‹_›]
  --> h✝ : ¬a % 4 = b % 4  ⊢ I ^ a * (↑(4294967296 - Z) - 2147483648) = I ^ b * (↑Z - 2147483648)
  rw [@I_congr a (b + 2) (by omega), pow_add, I_sq]; push_cast [h]; /-> ⊢ I ^ b * -1 * (4294967296 - ↑Z - 2147483648) = I ^ b * (↑Z - 2147483648) -/ ring

theorem yResult_eq (h : a < 536870912) (e : yResult u Z a b = c) : I ^ c * (c / 2147483648 : ℕ) = u * (I ^ b * (Z - 8589934592)) ∧ 4 * a ≤ c % 2147483648 := by
  rw [yResult] at e
  --> e : 2147483648 * (u * (max Z 8589934592 - min Z 8589934592)) + 4 * a + (b + if Z < 8589934592 then 2 else 0) % 4 = c
  split_ifs at e with k
  --> k : Z < 8589934592
  --> e : 2147483648 * (u * (max Z 8589934592 - min Z 8589934592)) + 4 * a + (b + 2) % 4 = c
  · rw [max_eq_right k.le, min_eq_left k.le] at e
    --> e : 2147483648 * (u * (8589934592 - Z)) + 4 * a + (b + 2) % 4 = c
    exact ⟨by rw [@I_congr c (b + 2) (by omega), pow_add, I_sq, show c / _ = u * (8589934592 - Z) by omega]; push_cast [k.le]; ring, by omega⟩
  --> k : ¬Z < 8589934592
  --> e : 2147483648 * (u * (max Z 8589934592 - min Z 8589934592)) + 4 * a + (b + 0) % 4 = c
  · rw [not_lt] at k; rw [max_eq_left k, min_eq_right k] at e
    --> k : 8589934592 ≤ Z;  e : 2147483648 * (u * (Z - 8589934592)) + 4 * a + (b + 0) % 4 = c
    exact ⟨by rw [@I_congr c b (by omega), show c / _ = u * (Z - 8589934592) by omega]; push_cast [k]; ring, by omega⟩

variable [F : Plan.Opt.Facts]

theorem Opt.exists_row (o : Opt i u R) (h0 : yRows u ≠ 1) (h : ∀ s ∈ bin u, Holds u (s / 16)) : ∃ r : Row, r.Ok u i := by
  obtain ⟨hs, m⟩ := (member (d := i % 16) o.urn h0 o.row (by omega)).imp_left (h _)
  --> hs : Holds u (ySlot u R (i % 16) / 16)
  have e : ySlot u R 0 / 16 = ySlot u R (i % 16) / 16 := by rw [ySlot, ySlot]; /-> ⊢ (if R < ySmall u then yOwn (yOff u + R) else 16 * (yBig u + (R - ySmall u)) + 0) / 16 = (if R < ySmall u then yOwn (yOff u + R) else 16 * (yBig u + (R - ySmall u)) + i % 16) / 16 -/ split <;> omega
  have w := yWord.eq_1 i
  --> w : yWord i = (if i / 16 % 268435456 = 0 then yInfo (ySlotOf i / 16) % 68719476736 else yInfo (ySlotOf i / 16)) / 1073741824 * 1073741824 + yLanes (ySort (i / 4294967296) (ySlotOf i))
  simp only [ySlotOf, o.eq, yLanes] at w m
  generalize ySlot u R (i % 16) = s at hs m e w
  --> s : ℕ;  hs : Holds u (s / 16);  e : ySlot u R 0 / 16 = s / 16
  --> w : yWord i = (if R = 0 then yInfo (s / 16) % 68719476736 else yInfo (s / 16)) / 1073741824 * 1073741824 + (1 * ySpot (ySort u s) 0 + 2048 * yPhase (ySort u s) 0 + 4 * ySpot (ySort u s) 1 + 32768 * yPhase (ySort u s) 1 + 16 * ySpot (ySort u s) 2 + 524288 * yPhase (ySort u s) 2 + 64 * ySpot (ySort u s) 3 + 8388608 * yPhase (ySort u s) 3 + 134217728 * (ySort u s / 16 % 2))
  have h1 (a) (k : a ∈ members u R) : Holds u (entry u R a) := by rw [entry, (m a k).1.2]; /-> ⊢ Holds u (slotOf u R (i % 16) a / 16) -/ exact h _ (m a k).1.1
  have h2 (a) (k : a ∈ members u R) : yClump (entry u R a) = yClump (s / 16) ∧ tErr (entry u R a) ≤ (if R = 0 then 0 else yInfo (s / 16) / 68719476736) * 256 := by
    have b := mem_filter.1 k
    --> b : a ∈ range (yCount u R) ∧ yMember u R a ≠ 0
    rw [if_neg ((flag.1 (row_ok o.urn o.row)).2.2.2.2.1.resolve_right fun e => b.2 (sum_eq_zero_iff.1 e a b.1)).1, entry, (m a k).1.2]; /-> ⊢ yClump (slotOf u R (i % 16) a / 16) = yClump (s / 16) ∧ tErr (slotOf u R (i % 16) a / 16) ≤ yInfo (s / 16) / 68719476736 * 256 -/ exact ((m a k).2.2 0 (by simp)).1
  have n := And.intro hs.1.info.2.2 lyN_le.2.1
  --> n : (yInfo (s / 16) / 1073741824 % 64 = sSize (yClump (s / 16)) ∧ 0 < sSize (yClump (s / 16)) ∧ sSize (yClump (s / 16)) < lyN) ∧ lyN ≤ 13
  have h7 := e ▸ ((flag.1 (row_ok o.urn o.row)).2.2.2.2.2.2.resolve_left h0).1.symm
  --> h7 : u / 128 + 1 = sSize (yClump (s / 16))
  have h8 (a) (k : a ∈ members u R) := And.intro (h1 a k) ((congrArg _ (h2 a k).1).trans h7.symm)
  --> h8 : ∀ a ∈ members u R, Holds u (entry u R a) ∧ sSize (yClump (entry u R a)) = u / 128 + 1
  have h9 (a) : 0 ≤ scale u R a := by unfold scale; positivity
  choose! T _ hT t using (h1 · · |>.1.ok.lanes)
  --> T : ℕ → ℕ → ℝ⟦X⟧;  h✝ : ∀ x1 ∈ members u R, 0 ≤ (W (leaf (entry u R x1))).err
  --> hT : ∀ x1 ∈ members u R, Holder (T x1) (W (leaf (entry u R x1))).bar
  --> t : ∀ x1 ∈ members u R, ∀ α < 2, H.Small (leaf (entry u R x1)).η (fun x => shapes.V (leaf (entry u R x1)) α) (T x1 α) ∧ H.Small (leaf (entry u R x1)).η (fun x => (W (leaf (entry u R x1))).val α) (T x1 α) ∧ H.Small (leaf (entry u R x1)).η (fun x => shapes.V (leaf (entry u R x1)) α - (W (leaf (entry u R x1))).val α) ((W (leaf (entry u R x1))).err • T x1 α)
  obtain ⟨α, hα⟩ : ∃ α : ℕ → ℕ, ∀ a, α a = slotOf u R (i % 16) a / 2 % 8 / 2 + slotOf u R (i % 16) a % 2 := ⟨_, fun _ => rfl⟩
  obtain ⟨U, mean, hU⟩ : ∃ U, Holder U (bar u R) ∧ ∀ l, ∑ a ∈ members u R, scale u R a • T a ((α a + l) % 2) = U l :=
    ⟨_, Holder.sum fun a k => ((hT a k).shift (α a)).smul (h9 a), fun _ => rfl⟩
  have h3 {v : _ → ℕ → _} {δ} (k : ∀ a ∈ members u R, let i := leaf (entry u R a); ∃ ε ≤ (δ : ℝ), ∀ α < 2, H.Small i.η (fun _ => v i α) (ε • T a α)) (l) :
      Maj2 (u / 2 % 2) (mix u R (ySpot (ySort u s) (l % 2)) v) (mix u R (ySpot (ySort u s) (l % 2 + 2)) v) (δ • U (l % 2)) :=
    hU _ ▸ mix_maj fun a ha => (k a ha).imp fun ε k => ⟨k.1, (t a ha _ (Nat.mod_lt _ two_pos)).1.pos, by
      --> v : Leaf → ℕ → ℕ → ℝ⟦X⟧;  δ : ℝ
      --> k✝ : ∀ a ∈ members u R, let i := leaf (entry u R a); ∃ ε ≤ δ, ∀ α < 2, H.Small i.η (fun x => v i α) (ε • T a α)
      --> l a : ℕ;  ha : a ∈ members u R;  ε : ℝ
      --> k : ε ≤ δ ∧ ∀ α < 2, H.Small (leaf (entry u R a)).η (fun x => v (leaf (entry u R a)) α) (ε • T a α)
      --> ⊢ Maj2 (u / 2 % 2) ((fun y => v (leaf (entry u R a)) (link u R a y % 2) (link u R a y / 2 % 2 * (u / 2 % 2))) (ySpot (ySort u s) (l % 2))) ((fun y => v (leaf (entry u R a)) (link u R a y % 2) (link u R a y / 2 % 2 * (u / 2 % 2))) (ySpot (ySort u s) (l % 2 + 2))) (ε • T a ((α a + l % 2) % 2))
      have e (l k) := ((h _ (m a ha).1.1).spot ((m a ha).2.2 l k).2.1).1
      --> e : ∀ l < 4, yMember u R a / 4294967296 / pTwo (3 * ySpot (ySort u s) l) % 8 % 2 = (slotOf u R (i % 16) a / 2 % 8 / 2 + slotOf u R (i % 16) a % 2 + l % 2) % 2 ∧ yMember u R a / 4294967296 / pTwo (3 * ySpot (ySort u s) l) % 8 / 2 % 2 * (u / 2 % 2) = (l / 2 + slotOf u R (i % 16) a % 2 + l % 2) * (leaf (slotOf u R (i % 16) a / 16)).η % 2
      simp only [← (m a ha).1.2, ← entry.eq_1, ← link.eq_1] at e
      --> e : ∀ l < 4, link u R a (ySpot (ySort u s) l) % 2 = … ∧ link u R a (ySpot (ySort u s) l) / 2 % 2 * (u / 2 % 2) = … * (leaf (entry u R a)).η % 2
      rw [hα]; generalize slotOf .. = s at e
      --> hs : Holds u (s✝ / 16);  e✝ : ySlot u R 0 / 16 = s✝ / 16
      --> w : yWord i = (if R = 0 then yInfo (s✝ / 16) % 68719476736 else yInfo (s✝ / 16)) / 1073741824 * 1073741824 + (1 * ySpot (ySort u s✝) 0 + 2048 * yPhase (ySort u s✝) 0 + 4 * ySpot (ySort u s✝) 1 + 32768 * yPhase (ySort u s✝) 1 + 16 * ySpot (ySort u s✝) 2 + 524288 * yPhase (ySort u s✝) 2 + 64 * ySpot (ySort u s✝) 3 + 8388608 * yPhase (ySort u s✝) 3 + 134217728 * (ySort u s✝ / 16 % 2))
      --> h2 : ∀ a ∈ members u R, yClump (entry u R a) = yClump (s✝ / 16) ∧ tErr (entry u R a) ≤ (if R = 0 then 0 else yInfo (s✝ / 16) / 68719476736) * 256
      --> n : (yInfo (s✝ / 16) / 1073741824 % 64 = sSize (yClump (s✝ / 16)) ∧ 0 < sSize (yClump (s✝ / 16)) ∧ sSize (yClump (s✝ / 16)) < lyN) ∧ lyN ≤ 13
      --> h7 : u / 128 + 1 = sSize (yClump (s✝ / 16))
      --> e : ∀ l < 4, link u R a (ySpot (ySort u s✝) l) % 2 = (s / 2 % 8 / 2 + s % 2 + l % 2) % 2 ∧ link u R a (ySpot (ySort u s✝) l) / 2 % 2 * (u / 2 % 2) = (l / 2 + s % 2 + l % 2) * (leaf (entry u R a)).η % 2
      --> ⊢ Maj2 (u / 2 % 2) (… (ySpot (ySort u s✝) (l % 2))) (… (ySpot (ySort u s✝) (l % 2 + 2))) (ε • T a ((s / 2 % 8 / 2 + s % 2 + l % 2) % 2))
      simpa [e (l % 2) (by clear * -; omega), e (l % 2 + 2) (by clear * -; omega), (h1 a ha).2.1] using (k.2 _ ((s / 2 % 8 / 2 + s % 2 + l % 2).mod_lt two_pos)).maj2 0 (s % 2) (l % 2)⟩
  have h4 (a) (ha : a ∈ members u R) (j) (k : j < sSize (yClump (s / 16))) : coeff j (scale u R a • (W (leaf (entry u R a))).bar) = 0 :=
    (coeff_smul ..).trans <| smul_eq_zero_of_right _ (by_contra fun e => k.not_ge ((h2 a ha).1 ▸ (h1 a ha).1.c ▸ ((h1 a ha).1.ok.graded j (k.trans n.1.2.2) e).1))
  obtain ⟨y, hy⟩ : ∃ y : _ → ℝ⟦X⟧, ∀ l, y l = .mk fun n => coeff (n + sSize (yClump (s / 16))) (mix u R (ySpot (ySort u s) l) (halved u)) := ⟨_, fun _ => rfl⟩
  --> y : ℕ → ℝ⟦X⟧
  --> hy : ∀ (l : ℕ), y l = PowerSeries.mk fun n => (coeff (n + sSize (yClump (s / 16)))) (mix u R (ySpot (ySort u s) l) (halved u))
  have h5 (l) : X ^ sSize (yClump (s / 16)) * y l = mix u R (ySpot (ySort u s) l) (halved u) := ext fun j => by
    --> l j : ℕ
    --> ⊢ (coeff j) (X ^ sSize (yClump (s / 16)) * y l) = (coeff j) (mix u R (ySpot (ySort u s) l) (halved u))
    rw [coeff_X_pow_mul']; split <;> rename_i k; /-> k : sSize (yClump (s / 16)) ≤ j  ⊢ (coeff (j - sSize (yClump (s / 16)))) (y l) = (coeff j) (mix u R (ySpot (ySort u s) l) (halved u)) -/ simp [hy, k]
    --> k : ¬sSize (yClump (s / 16)) ≤ j  ⊢ 0 = (coeff j) (mix u R (ySpot (ySort u s) l) (halved u))
    exact .symm ((map_sum ..).trans (sum_eq_zero fun a ha => abs_nonpos_iff.1 ((val_le h8 _ ((not_le.1 k).trans n.1.2.2) a ha).2.trans_eq (h4 a ha j (not_le.1 k)))))
  have b := lane_lt (ySort u s)
  --> b : ∀ (l : ℕ), ySpot (ySort u s) l < 4 ∧ yPhase (ySort u s) l < 4
  have c : ySort u s / 16 % 2 = u / 2 % 2 ∧ ySort u s / 64 % 4 % 2 = u / 2 % 2 := by
    have a := And.intro (hs.2.1 ▸ hs.2.2 ▸ hs.1.mem.even) (ySort_eq u s).2.2.1
    --> a : (u / 8 % 16 + u / 2 % 4) % 2 = 0 ∧ ySort u s / 16 % 4 = u / 2 % 4
    rw [(ySort_eq u s).2.2.2.1]; clear * - a; /-> ⊢ ySort u s / 16 % 2 = u / 2 % 2 ∧ u / 8 % 16 % 4 % 2 = u / 2 % 2 -/ omega
  refine ⟨⟨sSize (yClump (s / 16)), if R = 0 then 0 else yInfo (s / 16) / 68719476736, yWord i % 256, min (u / 256) 1, yPhase (ySort u s), bar u R, U,
    fun l => mix u R (ySpot (ySort u s) l) shapes.V, fun l => mix u R (ySpot (ySort u s) l) (W · |>.val), y⟩, ?_⟩
  --> ⊢ { k := sSize (yClump (s / 16)), err := if R = 0 then 0 else yInfo (s / 16) / 68719476736, low := yWord i % 256, d := min (u / 256) 1, ph := yPhase (ySort u s), B := bar u R, T := U, Y := fun l => mix u R (ySpot (ySort u s) l) shapes.V, Z := fun l => mix u R (ySpot (ySort u s) l) fun x => (W x).val, y := y }.Ok u i
  have d := And.intro (b 0) <| And.intro (b 1) <| And.intro (b 2) (b 3)
  --> d : (ySpot (ySort u s) 0 < 4 ∧ yPhase (ySort u s) 0 < 4) ∧ (ySpot (ySort u s) 1 < 4 ∧ yPhase (ySort u s) 1 < 4) ∧ (ySpot (ySort u s) 2 < 4 ∧ yPhase (ySort u s) 2 < 4) ∧ ySpot (ySort u s) 3 < 4 ∧ yPhase (ySort u s) 3 < 4
  have h6 : yWord i % 256 = ySpot (ySort u s) 0 + 4 * ySpot (ySort u s) 1 + 16 * ySpot (ySort u s) 2 + 64 * ySpot (ySort u s) 3 := by clear * - w d; omega
  refine ⟨?_, fun l => ⟨Nat.le_of_lt_succ (b l).2, ?_⟩, ?_, fun j hj l hl => ?_, X_pow_dvd_iff.2 fun j k => (map_sum ..).trans (sum_eq_zero (h4 · · j k)),
    (sum_bar o.urn o.row h8 · h7), h7, ⟨?_, ?_⟩, ⟨fun n k => ?_, mean⟩, fun π k => ?_, fun l hl => ?_⟩ <;> dsimp only
  --> ⊢ sSize (yClump (s / 16)) ≤ 12 ∧ (if R = 0 then 0 else yInfo (s / 16) / 68719476736) ≤ 16777216 ∧ yWord i % 256 ≤ 255 ∧ 0 < sSize (yClump (s / 16))
  · have := e ▸ (flag.1 (row_ok o.urn o.row)).2.2.2.2.2.1.2; clear * - n this; /-> this : yInfo (s / 16) < 1152921504606846976 -/ split <;> omega
  --> l : ℕ  ⊢ (yPhase (ySort u s) l + yPhase (ySort u s) 0) % 2 = l % 2 * (u / 2 % 2)
  · simp only [← c.2, yPhase, mul_assoc 2]; generalize ySort u s = y; generalize y / 64 % 4 = j; clear * -
    --> y j : ℕ
    --> ⊢ (((3 + 2 * (y / 2 % 8)) * (y / 256) + 3 * ((y % 2 + l % 2) % 2) * j + 2 * (y / 16 % 4 * (y / 2 % 8 + (y % 2 + l % 2) % 2) * (l / 2 + (y % 2 + l % 2) % 2))) % 4 + ((3 + 2 * (y / 2 % 8)) * (y / 256) + 3 * ((y % 2 + 0 % 2) % 2) * j + 2 * (y / 16 % 4 * (y / 2 % 8 + (y % 2 + 0 % 2) % 2) * (0 / 2 + (y % 2 + 0 % 2) % 2))) % 4) % 2 = l % 2 * (j % 2)
    obtain a | a := l.mod_two_eq_zero_or_one <;> obtain b | b := y.mod_two_eq_zero_or_one <;> simp only [a, b, Nat.reduceMod, Nat.reduceAdd] <;> omega
  --> ⊢ yWord i = yWord i % 256 + 2048 * (yPhase (ySort u s) 0 + 16 * (yPhase (ySort u s) 1 + 16 * (yPhase (ySort u s) 2 + 16 * (yPhase (ySort u s) 3 + 16 * (u / 2 % 2 + 8 * (sSize (yClump (s / 16)) + 64 * …))))))
  · rw [h6, w, c.1, ← n.1.1]; clear * -; split <;> omega
  --> j : ℕ
  --> hj : { k := sSize (yClump (s / 16)), err := if R = 0 then 0 else yInfo (s / 16) / 68719476736, low := yWord i % 256, d := min (u / 256) 1, ph := yPhase (ySort u s), B := bar u R, T := U, Y := fun l => mix u R (ySpot (ySort u s) l) shapes.V, Z := fun l => mix u R (ySpot (ySort u s) l) fun x => (W x).val, y := y }.k + j < yOrders u
  --> l : ℕ;  hl : l < 4
  --> ⊢ Rep j (48 * yRow (i / 4294967296) (i / 16 % 268435456) + 12 * (yWord i % 256 * (64 / 4 ^ l) / 64 % 4)) (y l)
  · rw [o.eq.1, o.eq.2, hy, show _ / 64 % 4 = ySpot (ySort u s) l by rw [h6]; clear * - d hl; /-> ⊢ (ySpot (ySort u s) 0 + 4 * ySpot (ySort u s) 1 + 16 * ySpot (ySort u s) 2 + 64 * ySpot (ySort u s) 3) * (64 / 4 ^ l) / 64 % 4 = ySpot (ySort u s) l -/ interval_cases l <;> omega]
    --> ⊢ Rep j (48 * yRow u R + 12 * ySpot (ySort u s) l) (PowerSeries.mk fun n => (coeff (n + sSize (yClump (s / 16)))) (mix u R (ySpot (ySort u s) l) (halved u)))
    exact rep o.urn o.row h8 ⟨(b l).1, (hs.spot (Nat.mod_eq_of_lt (b l).1)).2⟩ (by rw [e, n.1.1]) h7 ⟨hj, by replace hj := lt_lyN hj; dsimp only at hj; clear * - n hj; /-> hj : sSize (yClump (s / 16)) + j < lyN  ⊢ j < 12 -/ omega⟩
  --> ⊢ min (i / 1099511627776) 1 = min (u / 256) 1
  · rw [← o.eq.1, Nat.div_div_eq_div_mul]
  --> ⊢ ∀ (l : ℕ), (mix u R (ySpot (ySort u s) l) fun x => (W x).val) = 2 ^ min (u / 256) 1 • (X ^ sSize (yClump (s / 16)) * y l)
  · simp [h5, mix, halved, smul_comm _ (_⁻¹ : ℝ), ← smul_sum]
  --> n : ℕ;  k : n < lyN  ⊢ 0 ≤ (coeff n) (bar u R)
  · simp only [bar, map_sum, map_smul]; /-> ⊢ 0 ≤ ∑ x ∈ members u R, scale u R x • (coeff n) (W (leaf (entry u R x))).bar -/ exact sum_nonneg fun a b => smul_nonneg (h9 a) ((h1 a b).1.ok.pos n k)
  --> π : ℕ;  k : π < 2  ⊢ (long)
  · rw [← Nat.mod_eq_of_lt k]
    refine ⟨one_smul ℝ (U (π % 2)) ▸ h3 (fun a k => ⟨1, le_rfl, by simpa only [one_smul] using (t a k · · |>.1)⟩) π,
      one_smul ℝ (U (π % 2)) ▸ h3 (fun a k => ⟨1, le_rfl, by simpa only [one_smul] using (t a k · · |>.2.1)⟩) π, ?_⟩
    --> ⊢ Maj2 (u / 2 % 2) (mix u R (ySpot (ySort u s) (π % 2)) shapes.V - mix u R (ySpot (ySort u s) (π % 2)) fun x => (W x).val) (mix u R (ySpot (ySort u s) (π % 2 + 2)) shapes.V - mix u R (ySpot (ySort u s) (π % 2 + 2)) fun x => (W x).val) ((↑(if R = 0 then 0 else yInfo (s / 16) / 68719476736) / 4294967296) • U (π % 2))
    simp only [mix, ← sum_sub_distrib, ← smul_sub]
    exact @h3 (fun i => shapes.V i - (W i).val) _ (fun a k => ⟨_, by grw [(h1 a k).1.err, (h2 a k).2]; exact le_of_eq (by push_cast; ring), (t a k · · |>.2.2)⟩) π
  --> l : ℕ;  hl : l < 4
  --> ⊢ ∑ s ∈ bin u, part i s • series l s = I ^ yPhase (ySort u s) l • (PowerSeries.map ofRealHom) (mix u R (ySpot (ySort u s) l) shapes.V)
  simp only [part, o.eq, mul_sum, sum_smul, mix, map_sum, smul_sum]
  --> ⊢ ∑ x ∈ bin u, ∑ i_1 ∈ members u R, (2 ^ 61 / ↑(yDen u R) * if slotOf u R (i % 16) i_1 = x then 1 else 0) • series l x = ∑ x ∈ members u R, I ^ yPhase (ySort u s) l • (PowerSeries.map ofRealHom) (((-1) ^ (link u R x (ySpot (ySort u s) l) / 4) * scale u R x) • shapes.V (leaf (entry u R x)) (link u R x (ySpot (ySort u s) l) % 2) (link u R x (ySpot (ySort u s) l) / 2 % 2 * (u / 2 % 2)))
  refine sum_comm.trans (sum_congr rfl fun a ha => ?_)
  --> a : ℕ;  ha : a ∈ members u R
  --> ⊢ ∑ x ∈ bin u, (2 ^ 61 / ↑(yDen u R) * if slotOf u R (i % 16) a = x then 1 else 0) • series l x = I ^ yPhase (ySort u s) l • (PowerSeries.map ofRealHom) (((-1) ^ (link u R a (ySpot (ySort u s) l) / 4) * scale u R a) • shapes.V (leaf (entry u R a)) (link u R a (ySpot (ySort u s) l) % 2) (link u R a (ySpot (ySort u s) l) / 2 % 2 * (u / 2 % 2)))
  obtain ⟨⟨a, b⟩, -, m⟩ := m a ha
  --> ha : a✝ ∈ members u R;  a : slotOf u R (i % 16) a✝ ∈ bin u
  --> b : yMember u R a✝ % 4294967296 / 16 = slotOf u R (i % 16) a✝ / 16
  --> m : ∀ l < 4, (yClump (slotOf u R (i % 16) a✝ / 16) = yClump (s / 16) ∧ tErr (slotOf u R (i % 16) a✝ / 16) ≤ yInfo (s / 16) / 68719476736 * 256) ∧ yMember u R a✝ / 4294967296 / pTwo (3 * ySpot (ySort u s) l) % 8 % 4 = ySpot (ySort u (slotOf u R (i % 16) a✝)) l ∧ (yPhase (ySort u s) l + 2 * (yMember u R a✝ / 4294967296 / pTwo (3 * ySpot (ySort u s) l) % 8 / 4)) % 4 = yPhase (ySort u (slotOf u R (i % 16) a✝)) l
  --> ⊢ ∑ x ∈ bin u, (2 ^ 61 / ↑(yDen u R) * if slotOf u R (i % 16) a✝ = x then 1 else 0) • series l x = I ^ yPhase (ySort u s) l • (PowerSeries.map ofRealHom) (((-1) ^ (link u R a✝ (ySpot (ySort u s) l) / 4) * scale u R a✝) • shapes.V (leaf (entry u R a✝)) (link u R a✝ (ySpot (ySort u s) l) % 2) (link u R a✝ (ySpot (ySort u s) l) / 2 % 2 * (u / 2 % 2)))
  replace m := (m l hl).2
  --> m : yMember u R a✝ / 4294967296 / pTwo (3 * ySpot (ySort u s) l) % 8 % 4 = ySpot (ySort u (slotOf u R (i % 16) a✝)) l ∧ (yPhase (ySort u s) l + 2 * (yMember u R a✝ / 4294967296 / pTwo (3 * ySpot (ySort u s) l) % 8 / 4)) % 4 = yPhase (ySort u (slotOf u R (i % 16) a✝)) l
  replace h := h _ a
  --> h : Holds u (slotOf u R (i % 16) a✝ / 16)
  simp only [mul_ite, mul_zero, ite_smul, zero_smul, sum_ite_eq, a, if_true, link, h.spot m.1, scale, entry, b, series, I_congr (m.2.trans (h.lane l).1).symm, h.1.c]
  ext; simp [pow_add, pow_mul]; ring

variable {i u : ℕ → ℕ} {r : ℕ → Row} (h : ∀ t ∈ range c, (r t).Ok (u t) (i t))
include h

theorem zsum_le (e : lyN = ∑ t ∈ range c, (r t).k + a + 1) (k : ∀ t ∈ range c, (r t).k + a < yOrders (u t)) : zsum wT (∏ t ∈ range c, (r t).B) ≤ yCdf (∑ t ∈ range c, yLate (u t) % 26) a := by
  choose! B b using (h · · |>.dvd)
  --> B : ℕ → ℝ⟦X⟧;  b : ∀ x1 ∈ range c, (r x1).B = X ^ (r x1).k * B x1
  rw [prod_congr rfl b, prod_mul_distrib, prod_pow_eq_pow_sum, zsum_tail e]
  --> ⊢ (coeff a) ((∏ x ∈ range c, B x) * tail) ≤ yCdf (∑ t ∈ range c, yLate (u t) % 26) a
  refine le_of_abs_le ((range c).induction_on' (motive := fun s => ∀ e ≤ a, |coeff e ((∏ t ∈ s, B t) * tail)| ≤ yCdf (∑ t ∈ s, yLate (u t) % 26) e) (by simp [yCdf.eq_def 0, (val_tail (e := 0)).2.1]) (fun t s m _ n ih e he => ?_) a le_rfl)
  --> t : ℕ;  s : Finset ℕ;  m : t ∈ range c;  x✝ : s ⊆ range c;  n : t ∉ s
  --> ih : ∀ e ≤ a, |(coeff e) ((∏ t ∈ s, B t) * tail)| ≤ yCdf (∑ t ∈ s, yLate (u t) % 26) e;  e : ℕ
  --> he : e ≤ a
  --> ⊢ |(coeff e) ((∏ t ∈ insert t s, B t) * tail)| ≤ yCdf (∑ t ∈ insert t s, yLate (u t) % 26) e
  grw [prod_insert n, sum_insert n, mul_assoc, coeff_mul, Nat.sum_antidiagonal_eq_sum_range_succ_mk, abs_sum_le_sum_abs]
  --> ⊢ ∑ i ∈ range e.succ, |(coeff (i, e - i).1) (B t) * (coeff (i, e - i).2) ((∏ x ∈ s, B x) * tail)| ≤ yCdf (yLate (u t) % 26 + ∑ x ∈ s, yLate (u x) % 26) e
  refine le_trans (sum_le_sum fun n _ => ?_) (cdf_conv (g := fun n => |coeff n (B t)|) fun j _ => ((h t m).bar j (by have := k t m; omega)).trans_eq' (sum_congr rfl fun n l => ?_))
  --> n : ℕ;  x✝ : n ∈ range e.succ
  --> ⊢ |(coeff (n, e - n).1) (B t) * (coeff (n, e - n).2) ((∏ x ∈ s, B x) * tail)| ≤ |(coeff n) (B t)| * yCdf (∑ x ∈ s, yLate (u x) % 26) (e - n)
  · grw [abs_mul, ih _ (by dsimp; /-> ⊢ e - n ≤ a -/ omega)]
  --> j : ℕ;  x✝ : j ≤ e;  n : ℕ;  l : n ∈ range (j + 1)
  --> ⊢ (coeff (n + (r t).k)) (r t).B = |(coeff n) (B t)|
  rw [← coeff_X_pow_mul (B t) (r t).k, ← b t m, abs_of_nonneg]
  --> ⊢ 0 ≤ (coeff (n + (r t).k)) (r t).B
  exact (h t m).mean.1 _ (by have := lt_lyN (k t m); rw [mem_range] at l; /-> l : n < j + 1;  this : (r t).k + a < lyN  ⊢ n + (r t).k < lyN -/ omega)

theorem xPsi_eq (hc : 0 < c ∧ c ≤ 5) (hu : ∀ t < c, 1 < c ∨ u t % 128 < 8) (hk : ∑ t ∈ range c, u t / 2 % 2 = 2 * b ∧ b ≤ 1) (e : xPsi c (i 0) (i 1) (i 2) (i 3) (i 4) = R) :
    lyN ≤ ∑ t ∈ range c, (r t).k ∧ R = 0 ∨ ∑ t ∈ range c, (r t).k < lyN ∧ zsum wT (∏ t ∈ range c, (r t).B) ≤ yCdf (∑ t ∈ range c, yLate (u t) % 26) (lyN - 1 - ∑ t ∈ range c, (r t).k) ∧
      ∃ (z : _ → ℝ) (n : ℕ), (∀ l < 4, |z l - zsum wT (∏ t ∈ range c, (r t).Z l)| ≤ n / 4294967296) ∧
      I ^ R * (R / 2147483648 : ℕ) = 2147483648 * ∑ π ∈ range 2, ∑ ω ∈ range (b + 1), I ^ (∑ t ∈ range c, (r t).ph (π + 2 * ω)) * z (π + 2 * ω) ∧
      4 * (∑ t ∈ range c, (r t).err + (b + 1) * n) ≤ R % 2147483648 := by
  obtain ⟨L, hL⟩ : ∃ L : ℕ → ℕ, ∀ d, let P t := (if c ≤ t then yLimit else 48 * yRow (i t / 4294967296) (i t / 16 % 268435456)) + 12 * ((if c ≤ t then 0 else yWord (i t)) % 256 * d / 64 % 4)
    yLane c (lyN - ∑ t ∈ range c, (r t).k - 1) (P 0) (P 1) (P 2) (P 3) (P 4) = L d := ⟨_, fun _ => rfl⟩
  obtain ⟨P, hP⟩ : ∃ P : ℕ → ℕ, ∀ l, ∑ t ∈ range c, (r t).ph l = P l := ⟨_, fun _ => rfl⟩
  have s {f : _ → ℕ} {n} (h : ∀ t ∈ range c, f t ≤ n) : ∑ t ∈ range c, f t ≤ 5 * n := by grw [sum_le_card_nsmul _ _ _ h, card_range, hc.2]; /-> ⊢ 5 • n ≤ 5 * n -/ rfl
  have h1 (l) := hP l ▸ s (h · · |>.ph l |>.1)
  --> h1 : ∀ (l : ℕ), P l ≤ 5 * 3
  have h2 := And.intro (s (h · · |>.le.1)) <| And.intro (s (h · · |>.le.2.1)) <| And.intro (s (h · · |>.le.2.2.1)) <|
    And.intro (sum_pos (h · · |>.le.2.2.2) ⟨0, mem_range.2 hc.1⟩) lyN_le.2.1
  --> h2 : ∑ t ∈ range c, (r t).k ≤ 5 * 12 ∧ ∑ t ∈ range c, (r t).err ≤ 5 * 16777216 ∧ ∑ t ∈ range c, (r t).low ≤ 5 * 255 ∧ 0 < ∑ i ∈ range c, (r i).k ∧ lyN ≤ 13
  have h3 (l) : (P l + P 0) % 2 = 0 := by rw [← hP, ← hP, ← sum_add_distrib, sum_nat_mod, sum_congr rfl (h · · |>.ph l |>.2), ← mul_sum, hk.1, mul_left_comm, Nat.mul_mod_right]
  simp only [xPsi, ← sum_five (fun t => if c ≤ t then 0 else yWord (i t)) hc.2 fun _ _ h => if_pos h,
    ← sum_five (fun t => if c ≤ t then 0 else min (i t / 1099511627776) 1) hc.2 fun _ _ h => if_pos h] at e
  generalize hd : ∑ t ∈ range c, ite (c ≤ t) 0 (min _ 1) = d at e
  --> d : ℕ;  hd : (∑ t ∈ range c, if c ≤ t then 0 else min (i t / 1099511627776) 1) = d
  rw [sum_ite_of_false (by simp)] at hd
  --> hd : ∑ x ∈ range c, min (i x / 1099511627776) 1 = d
  have d5 : pTwo d ≤ 32 := by grw [pTwo, ← hd, s fun _ _ => min_le_right ..] <;> simp
  rw [sum_congr rfl (h · · |>.half.1)] at hd
  --> hd : ∑ x1 ∈ range c, (r x1).d = d
  generalize hS : ∑ t ∈ range c, ite (c ≤ t) 0 _ = S at e
  --> S : ℕ;  hS : (∑ t ∈ range c, if c ≤ t then 0 else yWord (i t)) = S
  rw [sum_ite_of_false (by simp), sum_congr rfl (h · · |>.word)] at hS
  --> hS : ∑ x1 ∈ range c, ((r x1).low + 2048 * ((r x1).ph 0 + 16 * ((r x1).ph 1 + 16 * ((r x1).ph 2 + 16 * ((r x1).ph 3 + 16 * (u x1 / 2 % 2 + 8 * ((r x1).k + 64 * (r x1).err))))))) = S
  simp only [sum_add_distrib, ← mul_sum, hP, hk] at hS
  --> hS : ∑ x ∈ range c, (r x).low + 2048 * (P 0 + 16 * (P 1 + 16 * (P 2 + 16 * (P 3 + 16 * (2 * b + 8 * (∑ x ∈ range c, (r x).k + 64 * ∑ i ∈ range c, (r i).err)))))) = S
  obtain ⟨k, p⟩ : (S / 1073741824 % 64 = ∑ t ∈ range c, (r t).k ∧ S / 68719476736 = ∑ t ∈ range c, (r t).err ∧ S / 268435456 % 2 = b) ∧
      S / 2048 % 4 = P 0 % 4 ∧ S / 32768 % 4 = P 1 % 4 ∧ S / 524288 % 4 = P 2 % 4 ∧ S / 8388608 % 4 = P 3 % 4 := by
    have := h1 0; have := h1 1; have := h1 2; have := h1 3; clear e; /-> this✝² : P 0 ≤ 5 * 3;  this✝¹ : P 1 ≤ 5 * 3;  this✝ : P 2 ≤ 5 * 3;  this : P 3 ≤ 5 * 3 -/ and_intros <;> omega
  simp only [k, hL] at e
  --> e : (if lyN - ∑ t ∈ range c, (r t).k = 0 then 0 else yResult (pTwo d) (ySign (S / 2048) (S / 2048) (L 64) + ySign (S / 2048) (S / 32768) (L 16) + if b = 0 then 4294967296 else ySign (S / 2048) (S / 524288) (L 4) + ySign (S / 2048) (S / 8388608) (L 1)) (∑ t ∈ range c, (r t).err + (b + 1) * (pTwo d * (c * (lyN - ∑ t ∈ range c, (r t).k + 2) + 1))) (S / 2048)) = R
  clear hS k h1 s
  by_cases k : lyN - ∑ t ∈ range c, (r t).k = 0
  --> k : lyN - ∑ t ∈ range c, (r t).k = 0
  · exact .inl ⟨Nat.le_of_sub_eq_zero k, e.symm.trans (if_pos k)⟩
  --> k : ¬lyN - ∑ t ∈ range c, (r t).k = 0
  obtain ⟨n, hn⟩ := Nat.exists_eq_add_one_of_ne_zero k
  --> n : ℕ;  hn : lyN - ∑ t ∈ range c, (r t).k = n + 1
  rw [if_neg k, hn] at e
  --> e : yResult (pTwo d) … (∑ t ∈ range c, (r t).err + (b + 1) * (pTwo d * (c * (n + 1 + 2) + 1))) (S / 2048) = R
  replace e := yResult_eq (by grw [h2.2.1, d5, hk.2, hc.2, show n ≤ 12 by clear * - hn h2; omega]; simp) e
  --> e : I ^ R * ↑(R / 2147483648) = ↑(pTwo d) * (I ^ (S / 2048) * (↑… - 8589934592)) ∧ 4 * … ≤ R % 2147483648
  have o (t) (a : t ∈ range c) : (r t).k + n < yOrders (u t) := by
    have b := card_nsmul_le_sum ((range c).erase t) (r · |>.k) 1 fun t a => (h t (mem_of_mem_erase a)).le.2.2.2
    --> hk : ∑ t ∈ range c, u t / 2 % 2 = 2 * b✝ ∧ b✝ ≤ 1
    --> e : I ^ R * ↑(R / 2147483648) = ↑(pTwo d) * (I ^ (S / 2048) * (↑(… + if b✝ = 0 then 4294967296 else …) - 8589934592)) ∧ 4 * (∑ t ∈ range c, (r t).err + (b✝ + 1) * (pTwo d * (c * (n + 1 + 2) + 1))) ≤ R % 2147483648
    --> b : #((range c).erase t) • 1 ≤ ∑ x ∈ (range c).erase t, (r x).k
    rw [card_erase_of_mem a, card_range, smul_eq_mul] at b
    --> b : (c - 1) * 1 ≤ ∑ x ∈ (range c).erase t, (r x).k
    rw [← add_sum_erase _ _ a] at hn
    --> hn : lyN - ((r t).k + ∑ x ∈ (range c).erase t, (r x).k) = n + 1
    specialize hu t (mem_range.1 a); clear * - hn b hu; rw [yOrders]; /-> hu : 1 < c ∨ u t % 128 < 8  ⊢ (r t).k + n < lyN - min (u t / 8 % 16) 1 -/ omega
  have v (l) (hl : l < 4) : Val n c (L (64 / 4 ^ l)) (zsum wT (∏ t ∈ range c, X ^ (r t).k * (r t).y l)) := by
    clear e p h2
    rw [← hL, prod_mul_distrib, prod_pow_eq_pow_sum, zsum_tail (e := n) (by omega), hn, Nat.add_sub_cancel]
    refine val_lane (P := fun t => ite (c ≤ t) _ (48 * yRow (i t / _) (i t / _ % _)) + 12 * (ite (c ≤ t) 0 (yWord (i t)) % _ * _ / _ % _)) hc (fun t a => ?_) (by simp +contextual)
    --> t : ℕ;  a : t < c
    --> ⊢ Rep n ((if c ≤ t then yLimit else 48 * yRow (i t / 4294967296) (i t / 16 % 268435456)) + 12 * ((if c ≤ t then 0 else yWord (i t)) % 256 * (64 / 4 ^ l) / 64 % 4)) ((r t).y l)
    rw [if_neg a.not_ge, if_neg a.not_ge]
    --> ⊢ Rep n (… + 12 * (yWord (i t) % 256 * (64 / 4 ^ l) / 64 % 4)) ((r t).y l)
    exact (h t (mem_range.2 a)).rep n (o t (mem_range.2 a)) l hl
  refine .inr ⟨Nat.lt_of_sub_ne_zero k, zsum_le h (by clear * - hn; omega) (by rwa [Nat.sub_right_comm, hn]), fun l => 2 ^ d * (L (64 / 4 ^ l) / 2147483648 - 1), _, fun l k => ?_, e.1.trans ?_, e.2⟩
  --> l : ℕ;  k : l < 4
  --> ⊢ |(fun l => 2 ^ d * (↑(L (64 / 4 ^ l)) / 2147483648 - 1)) l - zsum wT (∏ t ∈ range c, (r t).Z l)| ≤ ↑(pTwo d * (c * (n + 1 + 2) + 1)) / 4294967296
  · rw [prod_congr rfl (h · · |>.half.2 l), prod_smul, prod_pow_eq_pow_sum, hd, zsum_smul, ← mul_sub, abs_mul, Nat.cast_mul, mul_div_assoc]
    --> ⊢ |2 ^ d| * |↑(L (64 / 4 ^ l)) / 2147483648 - 1 - zsum wT (∏ i ∈ range c, X ^ (r i).k * (r i).y l)| ≤ ↑(pTwo d) * (↑(c * (n + 1 + 2) + 1) / 4294967296)
    refine mul_le_mul (by simp) ?_ (abs_nonneg _) (by simp)
    --> ⊢ … ≤ ↑(c * (n + 1 + 2) + 1) / 4294967296
    have := abs_le.1 (v l k).2.2; clear * - this; push_cast [abs_le]; /-> this : -((↑c * (↑n + 3) + 1) / 2) ≤ ↑(L (64 / 4 ^ l)) - 2 ^ 31 - 2 ^ 31 * zsum wT (∏ t ∈ range c, X ^ (r t).k * (r t).y l) ∧ ↑(L (64 / 4 ^ l)) - 2 ^ 31 - 2 ^ 31 * zsum wT (∏ t ∈ range c, X ^ (r t).k * (r t).y l) ≤ (↑c * (↑n + 3) + 1) / 2  ⊢ -((↑c * (↑n + 1 + 2) + 1) / 4294967296) ≤ … ∧ ↑(L (64 / 4 ^ l)) / 2147483648 - 1 - zsum wT (∏ i ∈ range c, X ^ (r i).k * (r i).y l) ≤ (↑c * (↑n + 1 + 2) + 1) / 4294967296 -/ constructor <;> linarith
  --> ⊢ ↑(pTwo d) * (I ^ (S / 2048) * (↑(ySign (S / 2048) (S / 2048) (L 64) + ySign (S / 2048) (S / 32768) (L 16) + if b = 0 then 4294967296 else ySign (S / 2048) (S / 524288) (L 4) + ySign (S / 2048) (S / 8388608) (L 1)) - 8589934592)) = 2147483648 * ∑ π ∈ range 2, ∑ ω ∈ range (b + 1), … * ↑((fun l => 2 ^ d * (↑(L (64 / 4 ^ l)) / 2147483648 - 1)) (π + 2 * ω))
  have s (l) {x} (e : x % 4 = P l % 4) (k : l < 4) := (@ySign_eq (S / 2048) x _ (v l k).1 (by have := And.intro p.1 (h3 l); clear * - this e; omega)).trans (congrArg (· * _) (I_congr e))
  --> s : ∀ (l : ℕ) {x : ℕ}, x % 4 = P l % 4 → l < 4 → I ^ (S / 2048) * (↑(ySign (S / 2048) x (L (64 / 4 ^ l))) - 2147483648) = I ^ P l * (↑(L (64 / 4 ^ l)) - 2147483648)
  replace s := And.intro (s 0 p.1) <| And.intro (s 1 p.2.1) <| And.intro (s 2 p.2.2.1) (s 3 p.2.2.2)
  simp only [Nat.reduceLT, Nat.reducePow, Nat.reduceDiv, true_imp_iff] at s
  obtain rfl | rfl := Nat.le_one_iff_eq_zero_or_eq_one.1 hk.2 <;> simp [sum_range_succ, hP]
  --> hk : ∑ t ∈ range c, u t / 2 % 2 = 2 * 0 ∧ 0 ≤ 1
  --> e : I ^ R * ↑(R / 2147483648) = ↑(pTwo d) * (I ^ (S / 2048) * (↑(… + if 0 = 0 then 4294967296 else …) - 8589934592)) ∧ 4 * (∑ t ∈ range c, (r t).err + (0 + 1) * (pTwo d * (c * (n + 1 + 2) + 1))) ≤ R % 2147483648
  --> ⊢ 2 ^ d * (I ^ (S / 2048) * (↑(ySign (S / 2048) (S / 2048) (L 64)) + ↑(ySign (S / 2048) (S / 32768) (L 16)) + 4294967296 - 8589934592)) = 2147483648 * (I ^ P 0 * (2 ^ d * (↑(L 64) / 2147483648 - 1)) + I ^ P 1 * (2 ^ d * (↑(L 16) / 2147483648 - 1)))
  · linear_combination (2 : ℂ) ^ d * (s.1 + s.2.1)
  --> hk : ∑ t ∈ range c, u t / 2 % 2 = 2 * 1 ∧ 1 ≤ 1
  --> e : I ^ R * ↑(R / 2147483648) = ↑(pTwo d) * (I ^ (S / 2048) * (↑(… + if 1 = 0 then 4294967296 else …) - 8589934592)) ∧ 4 * (∑ t ∈ range c, (r t).err + (1 + 1) * (pTwo d * (c * (n + 1 + 2) + 1))) ≤ R % 2147483648
  --> ⊢ 2 ^ d * (I ^ (S / 2048) * (↑(ySign (S / 2048) (S / 2048) (L 64)) + ↑(ySign (S / 2048) (S / 32768) (L 16)) + (↑(ySign (S / 2048) (S / 524288) (L 4)) + ↑(ySign (S / 2048) (S / 8388608) (L 1))) - 8589934592)) = 2147483648 * (I ^ P 0 * (2 ^ d * (↑(L 64) / 2147483648 - 1)) + I ^ P 2 * (2 ^ d * (↑(L 4) / 2147483648 - 1)) + (I ^ P 1 * (2 ^ d * (↑(L 16) / 2147483648 - 1)) + I ^ P 3 * (2 ^ d * (↑(L 1) / 2147483648 - 1))))
  · linear_combination (2 : ℂ) ^ d * (s.1 + s.2.1 + s.2.2.1 + s.2.2.2)

theorem sum_series {l} (hl : l < 4) : ∑ z ∈ cube c (fun t => bin (u t)), ∑ n ∈ range lyN, wT n * coeff n (∏ t ∈ range c, part (i t) (z t) • series l (z t)) =
    I ^ (∑ t ∈ range c, (r t).ph l) * zsum wT (∏ t ∈ range c, (r t).Y l) := by
  simp only [sum_comm (t := range lyN), ← mul_sum, ← map_sum, sum_cube_prod _ _ fun t s => part (i t) s • series l s, prod_congr rfl (h · · |>.sum l hl)]
  --> ⊢ ∑ x ∈ range lyN, ↑(wT x) * (coeff x) (∏ x1 ∈ range c, I ^ (r x1).ph l • (PowerSeries.map ofRealHom) ((r x1).Y l)) = …
  simp [prod_smul, prod_pow_eq_pow_sum, ← map_prod, zsum, mul_sum, mul_left_comm]

theorem near (hc : 0 < c ∧ c ≤ 5) (hu : ∀ t < c, 1 < c ∨ u t % 128 < 8) (hk : ∑ t ∈ range c, u t / 2 % 2 = 2 * b ∧ b ≤ 1) (e : xPsi c (i 0) (i 1) (i 2) (i 3) (i 4) = R) {x}
    (hx : x = ∑ π ∈ range 2, ∑ ω ∈ range (b + 1), I ^ (∑ t ∈ range c, (r t).ph (π + 2 * ω)) * zsum wT (∏ t ∈ range c, (r t).Y (π + 2 * ω))) :
    ((let S := ∑ t ∈ range c, xTag (u t); S < xFull → Z = xBoost S) → Z * ‖x / 2‖ ≤ 256) ∧ ‖x / 2 - I ^ R * ((R / 2147483648 : ℕ) / 4294967296 : ℝ)‖ ≤ (R % 2147483648 : ℕ) / 17179869184 := by
  have h1 {e : ℕ → ℕ → ℕ} {f : ℕ → ℕ → _} {T B} (m : Holder T B) (h : ∀ π < 2, Maj2 (∑ t ∈ range c, u t / 2 % 2) (f π 0) (f π 1) (T π)) :
      ‖(∑ π ∈ range 2, ∑ ω ∈ range (b + 1), I ^ e π ω * zsum wT (f π ω)) / 2‖ ≤ zsum wT B := by simpa [hk, div_le_iff₀'] using m.norm_le (by omega) h
  have h2 := Holder.prod fun t (a : t ∈ (range c).1) => (h t a).mean.2
  --> h2 : Holder (fun π => (Multiset.map (fun x => (r x).T π) (range c).val).prod) (Multiset.map (fun t => (r t).B) (range c).val).prod
  have h3 (π k) := Maj2.prod fun t (a : t ∈ (range c).1) => (h t a).maj π k
  have h4 : ‖x / 2‖ ≤ zsum wT (∏ t ∈ range c, (r t).B) := hx ▸ h1 h2 fun π k => (h3 π k).1
  obtain ⟨k, rfl⟩ | ⟨h6, h5, z, n, a, e, k⟩ := xPsi_eq h hc hu hk e
  --> k : lyN ≤ ∑ t ∈ range c, (r t).k;  e : xPsi c (i 0) (i 1) (i 2) (i 3) (i 4) = 0
  --> ⊢ … ∧ ‖x / 2 - I ^ 0 * ↑(↑(0 / 2147483648) / 4294967296)‖ ≤ ↑(0 % 2147483648) / 17179869184
  · rw [zsum, sum_eq_zero fun n a => mul_eq_zero_of_right _ (X_pow_dvd_iff.1 (prod_pow_eq_pow_sum _ (r · |>.k) (X : ℝ⟦X⟧) ▸
      prod_dvd_prod_of_dvd _ _ (h · · |>.dvd)) n ((mem_range.1 a).trans_le k))] at h4
    --> h4 : ‖x / 2‖ ≤ 0
    simp [norm_le_zero_iff.1 h4]
  --> h6 : ∑ t ∈ range c, (r t).k < lyN
  --> h5 : zsum wT (∏ t ∈ range c, (r t).B) ≤ yCdf (∑ t ∈ range c, yLate (u t) % 26) (lyN - 1 - ∑ t ∈ range c, (r t).k)
  --> z : ℕ → ℝ;  n : ℕ;  a : ∀ l < 4, |z l - zsum wT (∏ t ∈ range c, (r t).Z l)| ≤ ↑n / 4294967296
  --> e : I ^ R * ↑(R / 2147483648) = 2147483648 * ∑ π ∈ range 2, ∑ ω ∈ range (b + 1), (I ^ ∑ t ∈ range c, (r t).ph (π + 2 * ω)) * ↑(z (π + 2 * ω))
  --> k : 4 * (∑ t ∈ range c, (r t).err + (b + 1) * n) ≤ R % 2147483648
  refine ⟨fun e => ?_, ?_⟩
  --> e : let S := ∑ t ∈ range c, xTag (u t); S < xFull → Z = xBoost S  ⊢ ↑Z * ‖x / 2‖ ≤ 256
  · have a := sum_le_card_nsmul (range c) (fun t => yLate (u t) % 26) 25 (by clear * -; /-> ⊢ ∀ x ∈ range c, yLate (u x) % 26 ≤ 25 -/ omega)
    --> a : ∑ t ∈ range c, yLate (u t) % 26 ≤ #(range c) • 25
    have b := And.intro (sum_pos (h · · |>.le.2.2.2) ⟨0, mem_range.2 hc.1⟩) lyN_le.2.1
    --> hk : ∑ t ∈ range c, u t / 2 % 2 = 2 * b✝ ∧ b✝ ≤ 1;  hx : x = ∑ π ∈ range 2, ∑ ω ∈ range (b✝ + 1), …
    --> h1 : ∀ {e : ℕ → ℕ → ℕ} {f : ℕ → ℕ → ℝ⟦X⟧} {T : ℕ → ℝ⟦X⟧} {B : ℝ⟦X⟧}, Holder T B → … → ‖(∑ π ∈ range 2, ∑ ω ∈ range (b✝ + 1), I ^ e π ω * ↑(zsum wT (f π ω))) / 2‖ ≤ zsum wT B
    --> e✝ : I ^ R * ↑(R / 2147483648) = 2147483648 * ∑ π ∈ range 2, ∑ ω ∈ range (b✝ + 1), (I ^ ∑ t ∈ range c, (r t).ph (π + 2 * ω)) * ↑(z (π + 2 * ω))
    --> k : 4 * (∑ t ∈ range c, (r t).err + (b✝ + 1) * n) ≤ R % 2147483648
    --> b : 0 < ∑ i ∈ range c, (r i).k ∧ lyN ≤ 13
    simp only [xTag, sum_add_distrib (g := fun t => yLate (u t) % 26), ← mul_sum, sum_congr rfl (h · · |>.size), xFull, xBoost, card_range, smul_eq_mul] at a e
    --> a : ∑ t ∈ range c, yLate (u t) % 26 ≤ c * 25
    --> e : 128 * ∑ x1 ∈ range c, (r x1).k + ∑ x ∈ range c, yLate (u x) % 26 < 128 * lyN → Z = yGain (12 * ((128 * ∑ x1 ∈ range c, (r x1).k + ∑ x ∈ range c, yLate (u x) % 26) % 128) + (lyN - 1 - (128 * ∑ x1 ∈ range c, (r x1).k + ∑ x ∈ range c, yLate (u x) % 26) / 128)) / 16
    grw [h4, h5]; generalize ∑ t ∈ _, _ % 26 = s, ∑ t ∈ _, (r t).k = k at a b e h6; clear * - F a b e h6 hc
    --> s k : ℕ;  a : s ≤ c * 25;  b : 0 < k ∧ lyN ≤ 13
    --> e : 128 * k + s < 128 * lyN → Z = yGain (12 * ((128 * k + s) % 128) + (lyN - 1 - (128 * k + s) / 128)) / 16
    --> h6 : k < lyN  ⊢ ↑Z * yCdf s (lyN - 1 - k) ≤ 256
    rw [show _ % 128 = s by omega, show _ / 128 = k by omega] at e
    --> e : 128 * k + s < 128 * lyN → Z = yGain (12 * s + (lyN - 1 - k)) / 16
    have k : Z * 16 * yCdf s (lyN - 1 - k) ≤ 4096 := (gain_near (by omega)).1.trans' (mul_le_mul_of_nonneg_right (by norm_cast; omega) (cdf_le ..).1)
    --> ⊢ ↑Z * yCdf s (lyN - 1 - k✝) ≤ 256
    linarith
  --> ⊢ ‖x / 2 - I ^ R * ↑(↑(R / 2147483648) / 4294967296)‖ ≤ ↑(R % 2147483648) / 17179869184
  grw [(cdf_le ..).2] at h5
  --> h5 : zsum wT (∏ t ∈ range c, (r t).B) ≤ 1
  refine (norm_sub_le_norm_sub_add_norm_sub _ ((∑ π ∈ range 2, ∑ ω ∈ range (b + 1), I ^ (∑ t ∈ range c, (r t).ph (π + 2 * ω)) *
    zsum wT (∏ t ∈ range c, (r t).Z (π + 2 * ω))) / 2) _).trans ((add_le_add (b := ∑ t ∈ range c, ((r t).err / 4294967296 : ℝ)) (d := ∑ _ ∈ range (b + 1), (n / 4294967296 : ℝ)) ?_ ?_).trans ?_)
  --> ⊢ ‖x / 2 - (∑ π ∈ range 2, ∑ ω ∈ range (b + 1), (I ^ ∑ t ∈ range c, (r t).ph (π + 2 * ω)) * ↑(zsum wT (∏ t ∈ range c, (r t).Z (π + 2 * ω)))) / 2‖ ≤ ∑ t ∈ range c, ↑(r t).err / 4294967296
  · simp only [hx, ← sub_div, ← sum_sub_distrib, ← mul_sub, ← ofReal_sub, zsum, ← map_sub]
    --> ⊢ ‖(∑ x ∈ range 2, ∑ x_1 ∈ range (b + 1), (I ^ ∑ t ∈ range c, (r t).ph (x + 2 * x_1)) * ↑(∑ x_2 ∈ range lyN, wT x_2 * (coeff x_2) (∏ t ∈ range c, (r t).Y (x + 2 * x_1) - ∏ t ∈ range c, (r t).Z (x + 2 * x_1)))) / 2‖ ≤ …
    exact (h1 (h2.smul (sum_nonneg fun _ _ => by positivity)) fun π k => by exact (h3 π k).2.2).trans ((zsum_smul ..).trans_le (mul_le_of_le_one_right (by positivity) h5))
  --> ⊢ ‖(∑ π ∈ range 2, ∑ ω ∈ range (b + 1), (I ^ ∑ t ∈ range c, (r t).ph (π + 2 * ω)) * ↑(zsum wT (∏ t ∈ range c, (r t).Z (π + 2 * ω)))) / 2 - …‖ ≤ ∑ x ∈ range (b + 1), ↑n / 4294967296
  · rw [ofReal_div, ← mul_div_assoc, ofReal_natCast, e, (fun _ => by push_cast; ring : ∀ x : ℂ, 2147483648 * x / (4294967296 : ℝ) = x / 2)]
    --> ⊢ ‖… - (∑ π ∈ range 2, ∑ ω ∈ range (b + 1), (I ^ ∑ t ∈ range c, (r t).ph (π + 2 * ω)) * ↑(z (π + 2 * ω))) / 2‖ ≤ …
    simp only [← sub_div, ← sum_sub_distrib, ← mul_sub, ← ofReal_sub]
    --> ⊢ ‖(∑ x ∈ range 2, ∑ x_1 ∈ range (b + 1), (I ^ ∑ t ∈ range c, (r t).ph (x + 2 * x_1)) * ↑(zsum wT (∏ t ∈ range c, (r t).Z (x + 2 * x_1)) - z (x + 2 * x_1))) / 2‖ ≤ …
    rw [norm_div, div_le_iff₀' (by simp)]
    --> ⊢ ‖∑ x ∈ range 2, …‖ ≤ ‖2‖ * …
    refine (norm_sum_le_of_le _ fun π k => norm_sum_le_of_le _ (n := fun _ => n / 4294967296) fun ω l => ?_).trans (by simp)
    --> π : ℕ;  k : π ∈ range 2;  ω : ℕ;  l : ω ∈ range (b + 1)
    --> ⊢ ‖(I ^ ∑ t ∈ range c, (r t).ph (π + 2 * ω)) * ↑(zsum wT (∏ t ∈ range c, (r t).Z (π + 2 * ω)) - z (π + 2 * ω))‖ ≤ ↑n / 4294967296
    simpa [abs_sub_comm, -ofReal_sub] using a (π + 2 * ω) (by rw [mem_range] at k l; clear * - k l hk; /-> k : π < 2;  l : ω < b + 1  ⊢ π + 2 * ω < 4 -/ omega)
  --> ⊢ ∑ t ∈ range c, ↑(r t).err / 4294967296 + ∑ x ∈ range (b + 1), ↑n / 4294967296 ≤ ↑(R % 2147483648) / 17179869184
  · grw [← k]; /-> ⊢ … ≤ ↑(4 * (∑ t ∈ range c, (r t).err + (b + 1) * n)) / 17179869184 -/ exact le_of_eq (by simp [← sum_div]; /-> ⊢ (∑ i ∈ range c, ↑(r i).err) / 4294967296 + (↑b + 1) * (↑n / 4294967296) = 4 * (∑ x ∈ range c, ↑(r x).err + (↑b + 1) * ↑n) / 17179869184 -/ ring)

omit h

theorem spec : Dia.Spec psi (Fl.plain shapes) where
  small _ _ := ⟨Nat.mod_lt _ (by simp), Nat.mod_lt _ (by simp)⟩
  find _ _ := find (by omega) rfl
  sum := plain_eq.trans (sum_congr rfl fun _ h => (sum_walk (mem_range.1 h)).symm)
  psi {p i R M q} hp hq hi hM e := by
    --> ⊢ ↑M * ‖psi p i‖ ≤ 256 ∧ ‖psi p i - I ^ R * ↑(↑(R / 2147483648) / 4294967296)‖ ≤ ↑(R % 2147483648) / 17179869184
    obtain ⟨c, hx, -⟩ := plan hp
    --> c : xC p = cnt (key p);  hx : Valid (key p)
    have v (t a) := bin_ok hp a (hq t a)
    --> v : ∀ t < xC p, (q t < 1024 ∧ q t % 128 = xUrn (8 * p + t)) ∧ yRows (q t) ≠ 1 ∧ bin (q t) ⊆ slots (4 * yDeg (key p) t + yDig (key p) (10 + t))
    have u (t) (a : t ∈ range (xC p)) := have a := mem_range.1 a; And.intro (urn_ok hp a).2.1 <| And.intro (hx.urn (c ▸ a)).1 (v t a).1.2
    --> u : ∀ t ∈ range (xC p), 4 * yDeg (key p) t + yDig (key p) (10 + t) = xUrn (8 * p + t) / 2 ∧ yDig (key p) (10 + t) ≤ 2 ∧ q t % 128 = xUrn (8 * p + t)
    have h (t) (a : t ∈ range (xC p)) (s) (k : s ∈ bin (q t)) : Holds (q t) (s / 16) :=
      (hx.slot (c ▸ mem_range.1 a) ((v t (mem_range.1 a)).2.2 k)).imp_right (by have := u t a; clear * - this; /-> t s : ℕ;  this : 4 * yDeg (key p) t + yDig (key p) (10 + t) = xUrn (8 * p + t) / 2 ∧ yDig (key p) (10 + t) ≤ 2 ∧ q t % 128 = xUrn (8 * p + t)  ⊢ (leaf (s / 16)).η = yDig (key p) (10 + t) ∧ (leaf (s / 16)).j = yDeg (key p) t ∧ (leaf (s / 16)).mode = 0 → (leaf (s / 16)).η = q t / 2 % 4 ∧ (leaf (s / 16)).j = q t / 8 % 16 -/ omega)
    choose! r hr using fun t a => have k := v t (mem_range.1 a); show ∃ r : Row, r.Ok (q t) (i t) from
      (hi t (mem_range.1 a)).elim fun _ e => e.2 ▸ (opt_xFind k.1.1 e.1).choose_spec.exists_row k.2.1 (h t a)
    --> r : ℕ → Row;  hr : ∀ t ∈ range (xC p), (r t).Ok (q t) (i t)
    obtain ⟨b, k⟩ : ∃ b, ∑ t ∈ range (xC p), q t / 2 % 2 = 2 * b ∧ b ≤ 1 := by
      rw [sum_congr (g := fun t => yDig (key p) (10 + t) % 2) rfl fun t a => by have := u t a; omega, c]
      --> ⊢ ∃ b, ∑ t ∈ range (cnt (key p)), yDig (key p) (10 + t) % 2 = 2 * b ∧ b ≤ 1
      have := (sum_le_sum fun t _ => Nat.mod_le _ 2).trans_eq hx.η
      --> this : ∑ i ∈ range (cnt (key p)), yDig (key p) (10 + i) % 2 ≤ 2
      exact Exists.imp (by omega) (Nat.dvd_of_mod_eq_zero ((sum_nat_mod _ 2 _).symm.trans (congrArg (· % 2) hx.η)))
    refine (near hr (size_le hp) (fun t h => (v t h).1.2 ▸ (urn_ok hp h).1.2.2) k e (.symm ?_)).imp_left (· hM)
    --> ⊢ ∑ π ∈ range 2, ∑ ω ∈ range (b + 1), (I ^ ∑ t ∈ range (xC p), (r t).ph (π + 2 * ω)) * ↑(zsum wT (∏ t ∈ range (xC p), (r t).Y (π + 2 * ω))) = ∑ z ∈ box (key p), (∏ t ∈ range (xC p), part (i t) (z t)) * value (xC p) z
    rw [sum_congr rfl fun π a => sum_congr rfl fun ω b => (sum_series hr (by rw [mem_range] at a b; omega)).symm]
    --> ⊢ ∑ π ∈ range 2, ∑ ω ∈ range (b + 1), ∑ z ∈ cube (xC p) fun t => bin (q t), ∑ n ∈ range lyN, ↑(wT n) * (coeff n) (∏ t ∈ range (xC p), part (i t) (z t) • series (π + 2 * ω) (z t)) = …
    simp only [sum_comm (t := cube _ _)]
    --> ⊢ ∑ y ∈ cube (xC p) fun t => bin (q t), ∑ x ∈ range 2, ∑ x_1 ∈ range (b + 1), ∑ n ∈ range lyN, ↑(wT n) * (coeff n) (∏ t ∈ range (xC p), part (i t) (y t) • series (x + 2 * x_1) (y t)) = …
    have a : cube (xC p) (bin <| q ·) ⊆ box (key p) := fun z k => mem_cube.2 (c ▸ (mem_cube.1 k).imp_left fun k t a => (v t a).2.2 (k t a))
    refine .trans (sum_congr rfl fun z hy => ?_) (sum_subset a fun z k => not_imp_comm.1 fun e => mem_cube.2 ⟨fun t a => (hi t a).elim fun _ k =>
      (part_ne (v t a).1.1 (v t a).2.1 k.1 k.2 (prod_ne_zero_iff.1 (left_ne_zero_of_mul e) t (mem_range.2 a))).1, c ▸ (mem_cube.1 k).2⟩)
    --> z : ℕ → ℕ;  hy : z ∈ cube (xC p) fun t => bin (q t)
    --> ⊢ ∑ x ∈ range 2, ∑ x_1 ∈ range (b + 1), ∑ n ∈ range lyN, ↑(wT n) * (coeff n) (∏ t ∈ range (xC p), part (i t) (z t) • series (x + 2 * x_1) (z t)) = …
    have hz := a hy
    --> hz : z ∈ box (key p)
    rw [c, (hx.value hz).2, ← c, show ∑ t ∈ _, (leaf (z t / 16)).η % 2 = 2 * b from
      .trans (sum_congr rfl fun t k => by rw [(h t k _ ((mem_cube.1 hy).1 t (mem_range.1 k))).2.1]; omega) k.1, Nat.mul_div_cancel_left _ two_pos]
    --> ⊢ … = … * (↑(∏ t ∈ range (xC p), ↑(sWt (leaf (z t / 16)).c) / 8) * ∑ π ∈ range 2, ∑ ω ∈ range (b + 1), (I ^ ∑ t ∈ range (xC p), shapes.phase (leaf (z t / 16)) (z t / 2 % 8) ((z t % 2 + π) % 2) ω) * ↑(zsum wT (∏ t ∈ range (xC p), shapes.V (leaf (z t / 16)) ((z t / 2 % 8 / 2 + z t % 2 + π) % 2) ((ω + z t % 2 + π) * (leaf (z t / 16)).η % 2))))
    simp only [zsum, ofReal_sum, mul_sum]
    --> ⊢ … = ∑ x ∈ range 2, ∑ x_1 ∈ range (b + 1), ∑ i_1 ∈ range lyN, … * (… * ((I ^ ∑ t ∈ range (xC p), shapes.phase (leaf (z t / 16)) (z t / 2 % 8) ((z t % 2 + x) % 2) x_1) * ↑(wT i_1 * (coeff i_1) (∏ t ∈ range (xC p), shapes.V (leaf (z t / 16)) ((z t / 2 % 8 / 2 + z t % 2 + x) % 2) ((x_1 + z t % 2 + x) * (leaf (z t / 16)).η % 2)))))
    refine sum_congr rfl fun π a => sum_congr rfl fun ω _ => sum_congr rfl fun n _ => ?_
    --> π : ℕ;  a : π ∈ range 2;  ω : ℕ;  x✝¹ : ω ∈ range (b + 1);  n : ℕ;  x✝ : n ∈ range lyN
    --> ⊢ ↑(wT n) * (coeff n) (∏ t ∈ range (xC p), part (i t) (z t) • series (π + 2 * ω) (z t)) = … * (… * ((I ^ ∑ t ∈ range (xC p), shapes.phase (leaf (z t / 16)) (z t / 2 % 8) ((z t % 2 + π) % 2) ω) * ↑(wT n * (coeff n) (∏ t ∈ range (xC p), shapes.V (leaf (z t / 16)) ((z t / 2 % 8 / 2 + z t % 2 + π) % 2) ((ω + z t % 2 + π) * (leaf (z t / 16)).η % 2)))))
    replace a : (π + 2 * ω) % 2 = π ∧ (π + 2 * ω) / 2 = ω := by rw [mem_range] at a; clear * - a; /-> a : π < 2 -/ omega
    simp only [series, a, prod_smul, prod_mul_distrib, prod_pow_eq_pow_sum, ← map_prod, coeff_smul, coeff_map, ofRealHom_eq_coe, smul_eq_mul]; push_cast; ring

end

end Plan
end

section -- Top.Main
/-! If the bound is false, the wealth is a supermartingale. -/

set_option maxHeartbeats 200000

namespace Top

open Finset Numerics Prob Chance Bet Real MeasureTheory

variable {s : ℕ} {b c V : ℝ}

theorem win (h : ∀ l, Worth (zRound · s l / zUnit l) (V / zUnit l)) (hw : 1 / 10 ^ 9 < law.real {d | zLeft d s c < 0}) : V ≤ c - zError := by
  unfold zLeft at hw; generalize c - _ = c at hw ⊢
  --> hw : 1 / 10 ^ 9 < law.real {d | zBet zRounds d s c (log 1000000000) < 0}  ⊢ V ≤ c
  contrapose! hw
  --> hw : c < V  ⊢ law.real {d | zBet zRounds d s c (log 1000000000) < 0} ≤ 1 / 10 ^ 9
  have a k x : Fair ⟨fun _ => True, (257 / 256 * ·)⟩ 0 2 (zBet k · s c x) (257 / 256 * x) := by
    induction k using Nat.strong_induction_on generalizing x with | _ k ih
    --> ih : ∀ m < k, ∀ (x : ℝ), Fair { ok := fun x => True, val := fun x => 257 / 256 * x } 0 2 (fun x_1 => zBet m x_1 s c x) (257 / 256 * x)
    unfold zBet; extract_lets l; clear_value l; split
    --> l : ℕ;  h✝ : k = 0 ∨ x < 0
    --> ⊢ Fair { ok := fun x => True, val := fun x => 257 / 256 * x } 0 2 (fun x_1 => x) (257 / 256 * x)
    · exact .ret trivial le_rfl
    --> l : ℕ;  h✝ : ¬(k = 0 ∨ x < 0)
    --> ⊢ Fair … 0 2 (fun x_1 => zBet (k - 1) (part x_1 1) s c (x - 256 / 257 * ((c - zRound (part x_1 0) s l) / zUnit l))) (257 / 256 * x)
    simp only [sub_div]
    --> ⊢ Fair … 0 2 (fun x_1 => zBet (k - 1) (part x_1 1) s c (x - 256 / 257 * (c / zUnit l - zRound (part x_1 0) s l / zUnit l))) (257 / 256 * x)
    refine ((h l).fair 0).bind fun y _ => ?_
    --> y : ℝ;  x✝ : cash.ok y
    --> ⊢ Fair … (0 + 1) 2 (fun d => zBet (k - 1) (part d 1) s c (x - 256 / 257 * (c / zUnit l - y))) (257 / 256 * x - V / zUnit l + cash.val y)
    refine .part (t' := 0) (T' := 2) 1 ?_
    --> ⊢ Fair … 0 2 (fun a => zBet (k - 1) a s c (x - 256 / 257 * (c / zUnit l - y))) …
    have : 0 < zUnit l := by rw [zUnit, pMass_eq]; /-> ⊢ 0 < 1 / (32768 * H.mass 3 l) -/ positivity [H.mass_pos 3 l]
    exact (ih _ (by omega) _).mono (by rw [cash_val]; /-> ⊢ 257 / 256 * x - V / zUnit l + y ≤ 257 / 256 * (x - 256 / 257 * (c / zUnit l - y)) -/ linarith [div_lt_div_of_pos_right hw this])
  --> a : ∀ (k : ℕ) (x : ℝ), Fair { ok := fun x => True, val := fun x => 257 / 256 * x } 0 2 (fun x_1 => zBet k x_1 s c x) (257 / 256 * x)
  obtain ⟨⟨a, -⟩, b⟩ := Wp.iff_one.1 <| (a zRounds (log 1000000000)).wp.affine (Q := ⟨fun _ => True, fun r => -if r < 0 then 1 else 0⟩)
    (V := -exp (-log 1000000000)) (256 / 257) (by positivity) fun r _ => ⟨trivial, by
      --> r : ℝ;  x✝ : { ok := fun x => True, val := fun x => 257 / 256 * x }.lin.ok r
      --> ⊢ 256 / 257 * ({ ok := fun x => True, val := fun x => 257 / 256 * x }.lin.val r - util (257 / 256 * log 1000000000)) ≤ { ok := fun x => True, val := fun r => -if r < 0 then 1 else 0 }.val r - -rexp (-log 1000000000)
      simp only [Post.lin, util, show ∀ x : ℝ, 256 / 257 * (257 / 256 * x) = x by intro; /-> ⊢ 256 / 257 * (257 / 256 * x✝) = x✝ -/ ring]
      --> ⊢ 256 / 257 * (257 / 256 * (1 - rexp (-r)) - 257 / 256 * (1 - rexp (-log 1000000000))) ≤ (-if r < 0 then 1 else 0) - -rexp (-log 1000000000)
      split <;> linarith [exp_pos (-r), add_one_le_exp (-r)]⟩
  --> b : -rexp (-log 1000000000) ≤ ∫ (d : Draw), { ok := fun x => True, val := fun r => -if r < 0 then 1 else 0 }.val (zBet zRounds d s c (log 1000000000)) ∂law
  --> a : Uses 0 2 fun x => zBet zRounds x s c (log 1000000000)
  rw [integral_neg, neg_le_neg_iff, exp_neg, exp_log (by simp)] at b
  --> b : ∫ (a : Draw), if zBet zRounds a s c (log 1000000000) < 0 then 1 else 0 ∂law ≤ 1000000000⁻¹
  exact (integral_indicator_one (a.measurable (measurableSet_Iio (a := 0)))).ge.trans (b.trans (by norm_num))

theorem goal [Bet.Num.Facts] (h : 1 / 10 ^ 9 < law.real {d | zLeft d s (lyCut s b) < 0}) : LY.Goal s b := by
  have z := Bet.Top.Facts.out.1
  --> z : ∀ n < lyN, hM 1 n = 0
  refine Fl.goal (U := Dp.env) Shape.ok Tab.tables.ok (fun μ _ n h => by interval_cases μ; exacts [.inr (Dp.super one_pos), .inl (z n h)]) ?_
  --> ⊢ (-1) ^ s * (Fl.plain Shape.shapes).re + ∑ μ ∈ range 2, ∑ n ∈ range lyN, ↑(hM μ n) / 32768 * ((-1) ^ s * (H.flow Shape.shapes.leaves Ker.path.steps (Shape.shapes.bar Tab.W μ) (kStart kS) n 2 0 fun x => Shape.shapes.target Tab.W x.code).re + 2 * ∑ s ∈ range (kS + 1), kErr s * (Dp.env μ).inc s n 2 0) ≤ lyCut s b
  rw [← sum_subset (range_mono one_le_two) fun μ a b => sum_eq_zero fun n h => by simp [show μ = 1 by clear * - a b; simp at a b; omega, z n (mem_range.1 h)]]
  --> ⊢ … + ∑ x ∈ range 1, ∑ x_1 ∈ range lyN, ↑(hM x x_1) / 32768 * ((-1) ^ s * (H.flow Shape.shapes.leaves Ker.path.steps (Shape.shapes.bar Tab.W x) (kStart kS) x_1 2 0 …).re + 2 * ∑ s ∈ range (kS + 1), kErr s * (Dp.env x).inc s x_1 2 0) ≤ lyCut s b
  simp only [mul_add, sum_add_distrib, ← add_assoc]
  --> ⊢ … + ∑ x ∈ range 1, ∑ x_1 ∈ range lyN, ↑(hM x x_1) / 32768 * ((-1) ^ s * …) + ∑ x ∈ range 1, ∑ x_1 ∈ range lyN, ↑(hM x x_1) / 32768 * (2 * …) ≤ lyCut s b
  refine (add_le_add (win (fun l => ?_) h) (le_of_eq ?_)).trans_eq (sub_add_cancel ..)
  --> l : ℕ  ⊢ Worth (fun x => zRound x s l / zUnit l) ((… + …) / zUnit l)
  · have : zUnit l ≠ 0 := by rw [zUnit, pMass_eq]; /-> ⊢ 1 / (32768 * H.mass 3 l) ≠ 0 -/ positivity [H.mass_pos 3 l]
    simp only [zRound, ← mul_add, mul_div_cancel_left₀ _ this]
    --> ⊢ Worth (fun x => zMach (part x 0) (2 * s) l + xRound (part x 1) s (zUnit l)) …
    exact ((worth_mach s l).add ⟨_, _, Dia.fair_round Plan.spec s _⟩).mono (by rw [add_comm, add_div])
  --> ⊢ … = zError
  simp [zError, Dp.env, Dp.tot, Dp.ord, Dp.urn, Dp.node, pMass_eq, show ∀ n, 18560 + (n + 32) = 18592 + n by omega]

end Top
end

section -- Top.Lower
end

section -- Top.Upper
theorem main : Facts → Upper (0.56634201821) :=
  fun h => have := Top.Up.facts h
  LY.Goal.upper (by norm_num) (Top.goal (by simpa only [Passes, and_true] using this.out.1))
end
```
